# Pressure of repelling electrons on the cubic lattice at positive temperature: bounds proved in Lean

## Problem

Fermions with spin s = ↑ or ↓ on an L by L by L torus have the Hamiltonian

H = −Σ over neighbouring pairs {x, y} and s of [ c†(x,s) c(y,s) + c†(y,s) c(x,s) ] + (9/5) Σ over x of n(x,↑) n(x,↓),

where n = c† c. At temperature 1 and chemical potential 0, the partition function is Z(L) = trace of exp(−H), over all particle numbers. The number is the pressure: the limit of log Z(L) / L³, with the natural logarithm.

## Result

The exact value is between 2.1133323788188 and 2.1133323788456. The gap is 1.3e-11 of its size. This result is probabilistic: some of the numerical facts use random numbers, and the proof shows that the chance of a false bound passing is at most 10⁻⁹.

## The claim in Lean 4

```lean
import Mathlib

namespace Problem

noncomputable section

open Matrix

abbrev Site (L : ℕ) := Fin 3 → ZMod L

/-- A site and a spin. -/
abbrev Mode (L : ℕ) := Site L × Fin 2

/-- The basis states are the sets of occupied modes. -/
abbrev Operator (L : ℕ) := Matrix (Finset (Mode L)) (Finset (Mode L)) ℝ

variable (L : ℕ) [NeZero L]

/-- A numbering of the modes, which fixes the fermionic signs. -/
def rank (a : Mode L) : ℕ := a.2.val + 2 * ((a.1 0).val + L * ((a.1 1).val + L * (a.1 2).val))

/-- The annihilation operator of mode `a`. Its transpose is the creation operator. -/
def c (a : Mode L) : Operator L := Matrix.of fun S T =>
  if a ∉ S ∧ T = insert a S then (-1) ^ (S.filter fun b => rank L b < rank L a).card else 0

def occupation (a : Mode L) : Operator L := (c L a)ᵀ * c L a

def hop (a b : Mode L) : Operator L := (c L a)ᵀ * c L b + (c L b)ᵀ * c L a

def hamiltonian : Operator L :=
  ∑ x : Site L, ((9 / 5 : ℝ) • (occupation L (x, 0) * occupation L (x, 1))
    - ∑ i : Fin 3, ∑ s : Fin 2, hop L (x, s) (x + Pi.single i 1, s))

def partition : ℝ := (NormedSpace.exp (-hamiltonian L)).trace

end

end Problem

noncomputable def value : ℝ :=
  Filter.limsup (fun n : ℕ => Real.log (Problem.partition (n + 1)) / ((n : ℝ) + 1) ^ 3) Filter.atTop

def Lower (b : ℝ) : Prop := b ≤ value

def Upper (b : ℝ) : Prop := value ≤ b
```

## Numerical facts

The proof assumes some finite numerical facts, as the proposition `Facts`, with their definitions in the namespace `Numerics`. They were checked in ball arithmetic by a generated program, which isn't shown.

Some assertions are random. `Passes d` says that those hold for a draw `d` of independent uniform numbers, whose law is `Chance.law`. Of them, `Facts` says only that they hold with probability above 10⁻⁹.

## Proof

These are the proof's source modules, each compiled separately. Generated modules, and some other modules and declarations, are left out, often including the final theorem. Some of these lemmas weren't needed in the end, and some belong to baselines or tests with numerical facts of their own. Only the facts behind the result above were checked. Comments that start with `-->` or `/->` are Lean's own output: what is new in the first goal and its hypotheses before the next tactic, apart from very long entries. In them, … is a subterm that hasn't changed since that goal or hypothesis was last shown.

```lean
section -- Hub.Prob.Basic
/-! Simple random variables and their expectation. See NOTES.md and Example.lean. -/

namespace Hub.Prob
noncomputable section
open MeasureTheory ProbabilityTheory Chance Finset

/-- `(false, j)` is the number `randint d j _`, and `(true, j)` is `part d j`. -/
abbrev Src := Bool × ℕ

abbrev slot (j : ℕ) : Src := (false, j)
abbrev sub (j : ℕ) : Src := (true, j)
abbrev From (j : ℕ) : Set Src := {k | j ≤ k.2}
abbrev Below (j : ℕ) : Set Src := {k | k.2 < j}

/-- Proves membership, inclusion and disjointness of sets of sources. -/
macro "pr_side" : tactic => `(tactic| first
  | exact Set.subset_univ _
  | exact Set.mem_univ _
  | exact subset_rfl
  | (simp [Set.subset_def, Set.disjoint_left, slot, sub, From, Below] <;> first | omega | grind))

def srcOf (k : List ℕ × ℕ) : Src := (!k.1.isEmpty, k.1.headD k.2)

abbrev alg (S : Set Src) : MeasurableSpace Draw :=
  ⨆ k ∈ srcOf ⁻¹' S, MeasurableSpace.comap (fun d : Draw => d k) inferInstance

theorem alg_le (S : Set Src) : alg S ≤ MeasurableSpace.pi :=
  iSup₂_le fun k _ => (measurable_pi_apply k).comap_le

variable {α β γ ι : Type} {S T U : Set Src} {X : Draw → α}

theorem alg_mono (h : S ⊆ T) : alg S ≤ alg T := biSup_mono fun _ hk => h hk

theorem measurable_alg {k} (h : srcOf k ∈ S) : Measurable[alg S] fun d : Draw => d k :=
  .of_comap_le (le_iSup₂_of_le k h le_rfl)

/-- `X` takes finitely many values, and depends only on the sources in `S`. -/
structure Simple (S : Set Src) (X : Draw → α) : Prop where
  finite : (Set.range X).Finite
  meas : ∀ s, MeasurableSet[alg S] (X ⁻¹' s)

/-- Evaluate `X`, then go on with `F`. The tactic `pr_bind` puts a goal in this form. -/
def andThen (X : Draw → α) (F : α → Draw → β) (d : Draw) : β := F (X d) d

namespace Simple

theorem const (a : α) : Simple S fun _ => a :=
  ⟨Set.finite_range_const, fun s => @MeasurableSet.const _ (alg S) (a ∈ s)⟩

theorem mono (h : Simple S X) (hS : S ⊆ T := by pr_side) : Simple T X :=
  ⟨h.1, fun s => alg_mono hS _ (h.2 s)⟩

theorem congr {Y : Draw → α} (h : Simple S X) (e : ∀ d, Y d = X d) : Simple S Y := funext e ▸ h

theorem map (h : Simple S X) (f : α → β) : Simple S fun d => f (X d) :=
  ⟨(Set.range_comp f X).symm ▸ h.1.image f, fun s => h.2 (f ⁻¹' s)⟩

theorem ofCast {X : Draw → ℕ} (h : Simple S fun d => (X d : ℝ)) : Simple S X :=
  (h.map Nat.floor).congr (by simp)

theorem bind {F : α → Draw → β} (h : Simple S X) (hF : ∀ d, Simple S (F (X d))) : Simple S (andThen X F) := by
  refine ⟨(h.1.biUnion (t := fun a => Set.range (F a)) ?_).subset ?_, fun s => ?_⟩
  --> ⊢ ∀ i ∈ Set.range X, (Set.range (F i)).Finite
  · rintro _ ⟨d, rfl⟩; /-> d : Draw  ⊢ (Set.range (F (X d))).Finite -/ exact (hF d).1
  --> ⊢ Set.range (andThen X F) ⊆ ⋃ i ∈ Set.range X, Set.range (F i)
  · rintro _ ⟨d, rfl⟩; /-> d : Draw  ⊢ andThen X F d ∈ ⋃ i ∈ Set.range X, Set.range (F i) -/ exact Set.mem_biUnion ⟨d, rfl⟩ ⟨d, rfl⟩
  --> s : Set β  ⊢ MeasurableSet (andThen X F ⁻¹' s)
  · have : andThen X F ⁻¹' s = ⋃ a ∈ Set.range X, X ⁻¹' {a} ∩ F a ⁻¹' s := by
      ext d; simp [andThen]; /-> d : Draw  ⊢ F (X d) d ∈ s ↔ ∃ i, X d = X i ∧ F (X i) d ∈ s -/ grind
    rw [this]
    --> ⊢ MeasurableSet (⋃ a ∈ Set.range X, X ⁻¹' {a} ∩ F a ⁻¹' s)
    refine h.1.measurableSet_biUnion ?_
    --> ⊢ ∀ b ∈ Set.range X, MeasurableSet (X ⁻¹' {b} ∩ F b ⁻¹' s)
    rintro _ ⟨d, rfl⟩; /-> d : Draw  ⊢ MeasurableSet (X ⁻¹' {X d} ∩ F (X d) ⁻¹' s) -/ exact (h.2 _).inter ((hF d).2 _)

theorem map₂ {Y : Draw → β} (h : Simple S X) (hY : Simple S Y) (f : α → β → γ) :
    Simple S fun d => f (X d) (Y d) := h.bind (F := fun a d => f a (Y d)) fun _ => hY.map _

theorem sum [AddCommMonoid α] {s : Finset ι} {X : ι → Draw → α} (h : ∀ i ∈ s, Simple S (X i)) :
    Simple S fun d => ∑ i ∈ s, X i d :=
  (sum_induction X (Simple S) (fun _ _ a b => a.map₂ b _) (const 0) h).congr (by simp)

theorem prod [CommMonoid α] {s : Finset ι} {X : ι → Draw → α} (h : ∀ i ∈ s, Simple S (X i)) :
    Simple S fun d => ∏ i ∈ s, X i d :=
  (prod_induction X (Simple S) (fun _ _ a b => a.map₂ b _) (const 1) h).congr (by simp)

theorem of_fibre (h : (Set.range X).Finite) (hm : ∀ a, MeasurableSet[alg S] (X ⁻¹' {a})) : Simple S X :=
  ⟨h, @SimpleFunc.measurableSet_preimage _ _ (alg S) (@SimpleFunc.mk _ (alg S) _ X hm h)⟩

theorem pi [Finite ι] {X : ι → Draw → α} (h : ∀ i, Simple S (X i)) : Simple S fun d i => X i d := by
  refine of_fibre ((Set.Finite.pi' fun i => (h i).1).subset ?_) fun a => ?_
  --> ⊢ (Set.range fun d i => X i d) ⊆ {f | ∀ (i : ι), f i ∈ Set.range (X i)}
  · rintro _ ⟨d, rfl⟩ i; /-> d : Draw;  i : ι  ⊢ (fun d i => X i d) d i ∈ Set.range (X i) -/ exact ⟨d, rfl⟩
  --> a : ι → α  ⊢ MeasurableSet ((fun d i => X i d) ⁻¹' {a})
  · convert MeasurableSet.iInter fun i => (h i).2 {a i}
    --> ⊢ (fun d i => X i d) ⁻¹' {a} = ⋂ b, X b ⁻¹' {a b}
    ext; /-> x✝ : Draw  ⊢ x✝ ∈ (fun d i => X i d) ⁻¹' {a} ↔ x✝ ∈ ⋂ b, X b ⁻¹' {a b} -/ simp [funext_iff]

theorem randint (j n : ℕ) (h : slot j ∈ S := by pr_side) : Simple S (Chance.randint · j n) := by
  refine ⟨(Set.finite_Iic n).subset ?_, fun s => ?_⟩
  --> ⊢ (Set.range fun x => Chance.randint x j n) ⊆ Set.Iic n
  · rintro _ ⟨d, rfl⟩
    --> d : Draw  ⊢ (fun x => Chance.randint x j n) d ∈ Set.Iic n
    obtain rfl | hn := n.eq_zero_or_pos
    --> ⊢ (fun x => Chance.randint x j 0) d ∈ Set.Iic 0
    · simp [Chance.randint]
    --> hn : n > 0
    · exact (randint_lt d j hn).le
  --> s : Set ℕ  ⊢ MeasurableSet ((fun x => Chance.randint x j n) ⁻¹' s)
  · exact measurable_alg (k := … (left out)

theorem part (hX : Simple T X) (j : ℕ) (h : sub j ∈ S := by pr_side) : Simple S fun d => X (Chance.part d j) := by
  refine ⟨hX.1.subset (Set.range_comp_subset_range _ X), fun s => ?_⟩
  --> s : Set α  ⊢ MeasurableSet ((fun d => X (Chance.part d j)) ⁻¹' s)
  exact (@measurable_pi_iff _ _ _ (alg S) _ (Chance.part · j)).2
    (fun k => measurable_alg (k := (j :: k.1, k.2)) h) (alg_le T _ (hX.2 s))

theorem rand {j n : ℕ} {F : ℕ → Draw → β} (hF : ∀ r, Simple S (F r)) (h : slot j ∈ S := by pr_side) :
    Simple S (andThen (Chance.randint · j n) F) := (randint j n h).bind fun _ => hF _

theorem integrable {X : Draw → ℝ} (h : Simple S X) : Integrable X law :=
  SimpleFunc.integrable_of_isFiniteMeasure ⟨X, fun _ => alg_le S _ (h.2 _), h.1⟩

end Simple

theorem exists_E : ∃ L : (Draw → ℝ) →ₗ[ℝ] ℝ, ∀ X, Integrable X law → L X = ∫ d, X d ∂law := by
  let p : Submodule ℝ (Draw → ℝ) :=
    ⟨⟨⟨{X | Integrable X law}, Integrable.add⟩, integrable_zero _ _ _⟩, fun c _ h => Integrable.smul c h⟩
  obtain ⟨L, h⟩ := LinearMap.exists_extend (p := p) (V' := ℝ)
    ⟨⟨fun X => ∫ d, X.1 d ∂law, fun X Y => integral_add X.2 Y.2⟩, fun c X => integral_smul c _⟩
  --> L : (Draw → ℝ) →ₗ[ℝ] ℝ
  --> h : L ∘ₗ p.subtype = { toFun := fun X => ∫ (d : Draw), ↑X d ∂law, map_add' := ⋯, map_smul' := ⋯ }
  exact ⟨L, fun X hX => LinearMap.congr_fun h ⟨X, hX⟩⟩

variable {V W : Type} [AddCommGroup V] [Module ℝ V] [FiniteDimensional ℝ V]
  [AddCommGroup W] [Module ℝ W] [FiniteDimensional ℝ W]

theorem exists_E' (X : Draw → V) : ∃ v : V, ∀ l : V →ₗ[ℝ] ℝ, l v = exists_E.choose fun d => l (X d) :=
  ⟨(Module.evalEquiv ℝ V).symm (exists_E.choose ∘ₗ LinearMap.pi fun d => Module.Dual.eval ℝ V (X d)),
    fun l => Module.apply_evalEquiv_symm_apply ℝ V l _⟩

/-- The expectation, extended linearly to ALL functions, so that linearity has no side goals. -/
irreducible_def E (X : Draw → V) : V := (exists_E' X).choose

theorem apply_E (l : V →ₗ[ℝ] ℝ) (X : Draw → V) : l (E X) = exists_E.choose fun d => l (X d) := by
  rw [E_def]; /-> ⊢ l ⋯.choose = exists_E.choose fun d => l (X d) -/ exact (exists_E' X).choose_spec l

theorem dual_ext {v w : V} (h : ∀ l : V →ₗ[ℝ] ℝ, l v = l w) : v = w :=
  (Module.evalEquiv ℝ V).injective (LinearMap.ext h)

theorem E_map (L : V →ₗ[ℝ] W) (X : Draw → V) : E (fun d => L (X d)) = L (E X) :=
  dual_ext fun l => (apply_E l _).trans (apply_E (l ∘ₗ L) X).symm

theorem Simple.E_eq {X : Draw → ℝ} (h : Simple S X) : E X = ∫ d, X d ∂law :=
  (apply_E .id X).trans (exists_E.choose_spec X h.integrable)

@[scoped simp] theorem E_const (v : V) : E (fun _ => v) = v := dual_ext fun l => by
  --> ⊢ l (E fun x => v) = l v
  rw [← E_map, (Simple.const (S := ∅) _).E_eq]; /-> ⊢ ∫ (d : Draw), l v ∂law = l v -/ simp

@[scoped simp] theorem E_add (X Y : Draw → V) : E (fun d => X d + Y d) = E X + E Y := dual_ext fun l => by
  --> ⊢ l (E fun d => X d + Y d) = l (E X + E Y)
  simp only [apply_E, map_add]; /-> ⊢ (exists_E.choose fun d => l (X d) + l (Y d)) = (exists_E.choose fun d => l (X d)) + exists_E.choose fun d => l (Y d) -/ exact map_add exists_E.choose _ _

@[scoped simp] theorem E_smul (c : ℝ) (X : Draw → V) : E (fun d => c • X d) = c • E X := E_map (c • .id) X
@[scoped simp] theorem E_neg (X : Draw → V) : E (fun d => -X d) = -E X := E_map (-.id) X
@[scoped simp] theorem E_sub (X Y : Draw → V) : E (fun d => X d - Y d) = E X - E Y := by simp [sub_eq_add_neg]
@[scoped simp] theorem E_sum (s : Finset ι) (X : ι → Draw → V) : E (fun d => ∑ i ∈ s, X i d) = ∑ i ∈ s, E (X i) := by
  induction s using Finset.cons_induction <;> simp [*]

variable {K : Type} [Field K] [Algebra ℝ K] [FiniteDimensional ℝ K]

@[scoped simp] theorem E_const_mul (c : K) (X : Draw → K) : E (fun d => c * X d) = c * E X := E_map (.mulLeft ℝ c) X
@[scoped simp] theorem E_mul_const (c : K) (X : Draw → K) : E (fun d => X d * c) = E X * c := E_map (.mulRight ℝ c) X
@[scoped simp] theorem E_div_const (c : K) (X : Draw → K) : E (fun d => X d / c) = E X / c := by simp [div_eq_mul_inv]
@[scoped simp] theorem E_re (X : Draw → ℂ) : E (fun d => (X d).re) = (E X).re := E_map Complex.reLm X
@[scoped simp] theorem E_im (X : Draw → ℂ) : E (fun d => (X d).im) = (E X).im := E_map Complex.imLm X
@[scoped simp] theorem E_ofReal (X : Draw → ℝ) : E (fun d => (X d : ℂ)) = (E X : ℝ) :=
  E_map Complex.ofRealAm.toLinearMap X
@[scoped simp] theorem E_conj (X : Draw → ℂ) : E (fun d => starRingEnd ℂ (X d)) = starRingEnd ℂ (E X) :=
  E_map Complex.conjAe.toLinearMap X

theorem E_apply [Finite ι] (X : Draw → ι → V) (i : ι) : E X i = E fun d => X d i := (E_map (.proj i) X).symm

theorem E_mono {X Y : Draw → ℝ} (hX : Simple S X) (hY : Simple T Y) (h : ∀ d, X d ≤ Y d) : E X ≤ E Y := by
  rw [hX.E_eq, hY.E_eq]; /-> ⊢ ∫ (d : Draw), X d ∂law ≤ ∫ (d : Draw), Y d ∂law -/ exact integral_mono hX.integrable hY.integrable h

theorem Simple.E_le (hX : Simple S X) (f g : α → ℝ) (h : ∀ d, f (X d) ≤ g (X d)) :
    E (fun d => f (X d)) ≤ E fun d => g (X d) := E_mono (hX.map f) (hX.map g) h

theorem E_part {X : Draw → V} (h : Simple S X) (j : ℕ) : E (fun d => X (part d j)) = E X := dual_ext fun l => by
  --> ⊢ l (E fun d => X (part d j)) = l (E X)
  have := h.map l
  --> this : Simple S fun d => l (X d)
  rw [← E_map, ← E_map, this.E_eq, (this.part (S := Set.univ) j).E_eq,
    ← integral_map (f := … (left out)
  --> ⊢ AEStronglyMeasurable (fun d => l (X d)) (Measure.map (fun x => part x j) law)
  rw [(law_part j).map_eq]; /-> ⊢ AEStronglyMeasurable (fun d => l (X d)) law -/ exact this.integrable.1

theorem E_mul_real {X Y : Draw → ℝ} (hX : Simple S X) (hY : Simple T Y) (h : Disjoint S T) :
    E (fun d => X d * Y d) = E X * E Y := by
  rw [hX.E_eq, hY.E_eq, ((hX.mono (T := .univ)).map₂ hY.mono _).E_eq]
  --> ⊢ ∫ (d : Draw), X d * Y d ∂law = (∫ (d : Draw), X d ∂law) * ∫ (d : Draw), Y d ∂law
  refine IndepFun.integral_fun_mul_eq_mul_integral ?_ hX.integrable.1 hY.integrable.1
  --> ⊢ X ⟂ᵢ[law] Y
  have : Indep (alg S) (alg T) law := indep_iSup_of_disjoint (fun k => (measurable_pi_apply k).comap_le)
    (iIndepFun_infinitePi (X := … (left out)
  exact indep_of_indep_of_le_right (indep_of_indep_of_le_left this (Measurable.comap_le fun s _ => hX.2 s))
    (Measurable.comap_le fun s _ => hY.2 s)

open Classical in
theorem Simple.expand (hX : Simple S X) (f : α → ℝ) (d : Draw) :
    f (X d) = ∑ a ∈ hX.1.toFinset, (if X d = a then 1 else 0) * f a := by simp

/-- The tower rule. -/
theorem E_bind {F : α → Draw → V} (hX : Simple S X) (hF : ∀ d, Simple T (F (X d))) (h : Disjoint S T := by pr_side) :
    E (andThen X F) = E fun d => E (F (X d)) := dual_ext fun l => by
  --> ⊢ l (E (andThen X F)) = l (E fun d => E (F (X d)))
  classical
  simp only [← E_map, andThen]
  --> ⊢ (E fun d => l (F (X d) d)) = E fun d => E fun d_1 => l (F (X d) d_1)
  rw [funext fun d => hX.expand (fun a => l (F a d)) d, funext (hX.expand fun a => E fun d => l (F a d))]
  --> ⊢ (E fun d => ∑ a ∈ ⋯.toFinset, (if X d = a then 1 else 0) * l (F a d)) = E fun x => ∑ a ∈ ⋯.toFinset, (if X x = a then 1 else 0) * E fun d => l (F a d)
  simp only [E_sum, E_mul_const]
  --> ⊢ (∑ i ∈ ⋯.toFinset, E fun d => (if X d = i then 1 else 0) * l (F i d)) = ∑ x ∈ ⋯.toFinset, (E fun d => if X d = x then 1 else 0) * E fun d => l (F x d)
  refine sum_congr rfl fun a ha => ?_
  --> a : α;  ha : a ∈ ⋯.toFinset
  --> ⊢ (E fun d => (if X d = a then 1 else 0) * l (F a d)) = (E fun d => if X d = a then 1 else 0) * E fun d => l (F a d)
  obtain ⟨d, rfl⟩ := hX.1.mem_toFinset.1 ha
  --> d : Draw;  ha : X d ∈ ⋯.toFinset
  --> ⊢ (E fun d_1 => (if X d_1 = X d then 1 else 0) * l (F (X d) d_1)) = (E fun d_1 => if X d_1 = X d then 1 else 0) * E fun d_1 => l (F (X d) d_1)
  exact E_mul_real (hX.map fun b => if b = X d then 1 else 0) ((hF d).map l) h

theorem E_mul {X Y : Draw → K} (hX : Simple S X) (hY : Simple T Y) (h : Disjoint S T := by pr_side) :
    E (fun d => X d * Y d) = E X * E Y :=
  (E_bind (F := fun a d => a * Y d) hX (fun _ => hY.map _) h).trans (by simp)

/-- The sets `T i` are disjoint subsets of `S`. -/
@[scoped simp] def Apart (s : Finset ι) (T : ι → Set Src) (S : Set Src) : Prop :=
  ∀ i ∈ s, ∀ k ∈ T i, k ∈ S ∧ ∀ j ∈ s, k ∈ T j → i = j

theorem Apart.subset {s : Finset ι} {T : ι → Set Src} (h : Apart s T S) {i} (hi : i ∈ s) : T i ⊆ S :=
  fun k hk => (h i hi k hk).1

theorem E_prod {s : Finset ι} {X : ι → Draw → K} (T : ι → Set Src) (hX : ∀ i ∈ s, Simple (T i) (X i))
    (h : Apart s T S) : E (fun d => ∏ i ∈ s, X i d) = ∏ i ∈ s, E (X i) := by
  induction s using Finset.cons_induction with
  --> hX : ∀ i ∈ ∅, Simple (T i) (X i);  h : Apart ∅ T S  ⊢ (E fun d => ∏ i ∈ ∅, X i d) = ∏ i ∈ ∅, E (X i)
  | empty => simp
  | cons a s ha ih =>
    --> a : ι;  ha : a ∉ s
    --> ih : (∀ i ∈ s, Simple (T i) (X i)) → Apart s T S → (E fun d => ∏ i ∈ s, X i d) = ∏ i ∈ s, E (X i)
    --> hX : ∀ i ∈ cons a s ha, Simple (T i) (X i);  h : Apart (cons a s ha) T S
    --> ⊢ (E fun d => ∏ i ∈ cons a s ha, X i d) = ∏ i ∈ cons a s ha, E (X i)
    simp only [prod_cons]
    --> ⊢ (E fun d => X a d * ∏ i ∈ s, X i d) = E (X a) * ∏ i ∈ s, E (X i)
    simp only [Apart, mem_cons] at h hX ih
    --> ih : (∀ i ∈ s, Simple (T i) (X i)) → (∀ i ∈ s, ∀ k ∈ T i, k ∈ S ∧ ∀ j ∈ s, k ∈ T j → i = j) → …
    --> h : ∀ (i : ι), i = a ∨ i ∈ s → ∀ k ∈ T i, k ∈ S ∧ ∀ (j : ι), j = a ∨ j ∈ s → k ∈ T j → i = j
    --> hX : ∀ (i : ι), i = a ∨ i ∈ s → Simple (T i) (X i)
    rw [E_mul (T := (T a)ᶜ) (hX a (by simp)) (.prod fun i hi => (hX i (.inr hi)).mono fun k hk => by grind)
      disjoint_compl_right, ih (by grind) (by grind)]

/-- The mean of `w 0, …, w (n - 1)`. -/
def avg (n : ℕ) (w : ℕ → V) : V := (n : ℝ)⁻¹ • ∑ r ∈ range n, w r

theorem avg_eq (n : ℕ) (w : ℕ → K) : avg n w = (∑ r ∈ range n, w r) / n := by
  simp [avg, Algebra.smul_def, div_eq_inv_mul]

theorem Simple.prob (hX : Simple S X) (p : α → Prop) [DecidablePred p] :
    law.real {d | p (X d)} = E fun d => if p (X d) then (1 : ℝ) else 0 := by
  rw [(hX.map fun a => if p a then (1 : ℝ) else 0).E_eq, ← integral_indicator_one (s := {d | p (X d)}) (alg_le S _ (hX.2 {a | p a}))]
  --> ⊢ ∫ (x : Draw), {d | p (X d)}.indicator 1 x ∂law = ∫ (d : Draw), if p (X d) then 1 else 0 ∂law
  simp [Set.indicator]

theorem E_uniform [DecidableEq α] (s : Finset α) (hs : ∀ d, X d ∈ s) (c : ℝ)
    (h : ∀ a ∈ s, E (fun d => if X d = a then (1 : ℝ) else 0) = c) (w : α → V) :
    E (fun d => w (X d)) = c • ∑ a ∈ s, w a := dual_ext fun l => by
  --> ⊢ l (E fun d => w (X d)) = l (c • ∑ a ∈ s, w a)
  have (d : Draw) : l (w (X d)) = ∑ a ∈ s, (if X d = a then 1 else 0) * l (w a) := by simp [hs]
  rw [← E_map, funext this]
  --> ⊢ (E fun x => ∑ a ∈ s, (if X x = a then 1 else 0) * l (w a)) = l (c • ∑ a ∈ s, w a)
  simp +contextual only [E_sum, E_mul_const, h, map_smul, map_sum, smul_eq_mul, mul_sum]

theorem E_randint_eq (j : ℕ) {n k : ℕ} (h : k < n) : E (fun d => if randint d j n = k then (1 : ℝ) else 0) = (n : ℝ)⁻¹ := by
  rw [← (Simple.randint (S := Set.univ) j n).prob (· = k), law_randint j h, one_div]

theorem E_randint (w : ℕ → V) (j : ℕ) {n : ℕ} (hn : 0 < n) : E (fun d => w (randint d j n)) = avg n w :=
  E_uniform _ (fun d => mem_range.2 (randint_lt d j hn)) _ (fun _ h => E_randint_eq j (mem_range.1 h)) w

/-- Many `randint`s at once. They are simple by `Simple.pi`. -/
theorem E_randints [Fintype ι] [DecidableEq ι] (w : (ι → ℕ) → V) (j n : ι → ℕ) (hj : j.Injective) (hn : ∀ i, 0 < n i) :
    E (fun d => w fun i => randint d (j i) (n i)) = (∏ i, (n i : ℝ))⁻¹ • ∑ r ∈ Fintype.piFinset fun i => range (n i), w r := by
  refine E_uniform _ (by simp [randint_lt, hn]) _ (fun a ha => ?_) w
  --> a : ι → ℕ;  ha : a ∈ Fintype.piFinset fun i => range (n i)
  --> ⊢ (E fun d => if (fun i => randint d (j i) (n i)) = a then 1 else 0) = (∏ i, ↑(n i))⁻¹
  simp only [Fintype.mem_piFinset, mem_range] at ha
  --> ha : ∀ (a_1 : ι), a a_1 < n a_1
  have := E_prod (s := univ) (S := Set.univ) (fun i => {slot (j i)})
    (fun i _ => (Simple.randint (j i) (n i)).map fun r => if r = a i then (1 : ℝ) else 0) (by simp [hj.eq_iff])
  --> this : (E fun d => ∏ i, if randint d (j i) (n i) = a i then 1 else 0) = ∏ i, E fun d => if randint d (j i) (n i) = a i then 1 else 0
  simpa [E_randint_eq, ha, prod_boole, funext_iff] using this

open Lean Meta Elab Tactic in
/-- `pr_bind X` turns the first argument `fun d => … X d …` of the goal (or of a subterm) into `andThen X fun r d => … r …`.
`X` may have holes. The default is `(randint · _ _)`. Use `extract_lets` or `dsimp only` first if `X` uses a `let`. -/
elab "pr_bind" t:(ppSpace colGt term)? : tactic => withMainContext do
  let t ← t.getDM `(fun d : Draw => Chance.randint d _ _)
  let D := mkConst ``Chance.Draw
  let X ← Term.elabTerm t (← mkArrow D (← mkFreshTypeMVar))
  Term.synthesizeSyntheticMVarsNoPostponing (ignoreStuckTC := true)
  let goal ← instantiateMVars (← getMainTarget)
  let found ← IO.mkRef false
  let new ← Meta.transform goal (pre := fun e => do
    if ← found.get then return .done e
    unless e.isLambda && e.bindingDomain!.cleanupAnnotations == D do return .continue
    withLocalDeclD `d D fun d => do
      let x := (← instantiateMVars X).beta #[d]
      let body ← kabstract (e.beta #[d]) x
      unless body.hasLooseBVars do return .continue
      found.set true
      withLocalDeclD `r (← inferType x) fun r => do
        return .done (← mkAppM ``andThen #[← instantiateMVars X, ← mkLambdaFVars #[r, d] (body.instantiate1 r)]))
  unless ← found.get do throwError "pr_bind: found no{indentExpr X}"
  replaceMainGoal [← (← getMainGoal).replaceTargetDefEq new]

end
end Hub.Prob
end

section -- Hub.Prob.Est
/-! Unbiased (`Mean`), linear (`Lin`) and exponential (`Safe`) estimators. -/

namespace Hub.Prob
noncomputable section
open MeasureTheory Chance Finset Numerics

variable {α ι V W K : Type} [AddCommGroup V] [Module ℝ V] [FiniteDimensional ℝ V]
  [AddCommGroup W] [Module ℝ W] [FiniteDimensional ℝ W] [Field K] [Algebra ℝ K] [FiniteDimensional ℝ K]
  {S T : Set Src} {j n : ℕ} {s : Finset ι}

/-- `X` has mean `v`, and all its values satisfy `R`. -/
structure Mean (S : Set Src) (X : Draw → V) (v : V) (R : V → Prop) : Prop where
  simple : Simple S X
  mem : ∀ d, R (X d)
  mean : E X = v

structure Lin (S : Set Src) (X : Draw → ℝ) (v b : ℝ) : Prop where
  simple : Simple S X
  le : ∀ d, X d ≤ b
  mean : v ≤ E X

structure Safe (S : Set Src) (Y : Draw → ℝ) (v : ℝ) : Prop where
  simple : Simple S Y
  mean : E (fun d => Real.exp (-Y d)) ≤ Real.exp (-v)

theorem bind_aux {X : Draw → α} {F : α → Draw → V} (hX : Simple T X) (hF : ∀ d, Simple (S \ T) (F (X d))) (hT : T ⊆ S) :
    Simple S (andThen X F) ∧ E (andThen X F) = E fun d => E (F (X d)) :=
  ⟨(hX.mono hT).bind fun d => (hF d).mono Set.diff_subset, E_bind hX hF Set.disjoint_sdiff_right⟩

namespace Mean
variable {X Y : Draw → V} {v w : V} {R R' R'' : V → Prop}

theorem const (h : R v) (e : v = w := by rfl) : Mean S (fun _ => v) w R := ⟨.const _, fun _ => h, by simp [e]⟩

theorem mono (h : Mean T X v R) (hT : T ⊆ S := by pr_side) : Mean S X v R := ⟨h.1.mono hT, h.2, h.3⟩

theorem imp (h : Mean S X v R) (hR : ∀ x, R x → R' x) : Mean S X v R' := ⟨h.1, fun d => hR _ (h.2 d), h.3⟩

theorem congr (h : Mean S X v R) (e : ∀ d, Y d = X d) (hv : w = v) : Mean S Y w R := hv ▸ funext e ▸ h

theorem part (h : Mean T X v R) (j : ℕ) (hj : sub j ∈ S := by pr_side) : Mean S (fun d => X (Chance.part d j)) v R :=
  ⟨h.1.part j hj, fun _ => h.2 _, (E_part h.1 j).trans h.3⟩

theorem bind {X : Draw → α} {F : α → Draw → V} (hX : Simple T X) (w : α → V)
    (hF : ∀ d, Mean (S \ T) (F (X d)) (w (X d)) R) (hv : E (fun d => w (X d)) = v) (hT : T ⊆ S := by pr_side) :
    Mean S (andThen X F) v R := by
  obtain ⟨a, b⟩ := bind_aux hX (fun d => (hF d).1) hT
  --> a : Simple S (andThen X F);  b : E (andThen X F) = E fun d => E (F (X d))
  exact ⟨a, fun d => (hF d).2 d, by simp only [b, (hF _).3, hv]⟩

theorem rand {F : ℕ → Draw → V} (hn : 0 < n) (w : ℕ → V) (hF : ∀ r < n, Mean (S \ {slot j}) (F r) (w r) R)
    (hv : avg n w = v) (hj : slot j ∈ S := by pr_side) : Mean S (andThen (randint · j n) F) v R :=
  bind (.randint (S := {slot j}) j n) w (fun d => hF _ (randint_lt d j hn)) ((E_randint w j hn).trans hv) (Set.singleton_subset_iff.2 hj)

/-- For affine `f`, `simp [hX]` proves `hv`. -/
theorem map {Q : W → Prop} {w : W} (h : Mean S X v R) (f : V → W) (hR : ∀ x, R x → Q (f x))
    (hv : ∀ X : Draw → V, E X = v → E (fun d => f (X d)) = w := by intro X hX; simp [hX]) :
    Mean S (fun d => f (X d)) w Q := ⟨h.1.map f, fun d => hR _ (h.2 d), hv X h.3⟩

/-- Sums need no independence. -/
theorem add (h : Mean S X v R) (hY : Mean S Y w R') (hR : ∀ x y, R x → R' y → R'' (x + y)) :
    Mean S (fun d => X d + Y d) (v + w) R'' := ⟨h.1.map₂ hY.1 _, fun d => hR _ _ (h.2 d) (hY.2 d), by simp [h.3, hY.3]⟩

theorem sum {X : ι → Draw → V} {v : ι → V} {Q : ι → V → Prop} (h : ∀ i ∈ s, Mean S (X i) (v i) (Q i))
    (hR : ∀ x : ι → V, (∀ i ∈ s, Q i (x i)) → R (∑ i ∈ s, x i)) : Mean S (fun d => ∑ i ∈ s, X i d) (∑ i ∈ s, v i) R :=
  ⟨.sum fun i hi => (h i hi).1, fun d => hR _ fun i hi => (h i hi).2 d, (E_sum ..).trans (sum_congr rfl fun i hi => (h i hi).3)⟩

theorem mul {X Y : Draw → K} {v w : K} {R R' R'' : K → Prop} (h : Mean T X v R) (hY : Mean (S \ T) Y w R')
    (hR : ∀ x y, R x → R' y → R'' (x * y)) (hT : T ⊆ S := by pr_side) : Mean S (fun d => X d * Y d) (v * w) R'' :=
  bind (F := fun a d => a * Y d) h.1 (· * w) (fun d => hY.map (X d * ·) (hR _ · (h.2 d))) (by simp [h.3]) hT

theorem prod {X : ι → Draw → K} {v : ι → K} {Q : ι → K → Prop} {R : K → Prop} (T : ι → Set Src)
    (h : ∀ i ∈ s, Mean (T i) (X i) (v i) (Q i)) (hR : ∀ x : ι → K, (∀ i ∈ s, Q i (x i)) → R (∏ i ∈ s, x i))
    (hT : Apart s T S := by pr_side) : Mean S (fun d => ∏ i ∈ s, X i d) (∏ i ∈ s, v i) R :=
  ⟨.prod fun i hi => (h i hi).1.mono (hT.subset hi), fun d => hR _ fun i hi => (h i hi).2 d,
    (E_prod T (fun i hi => (h i hi).1) hT).trans (prod_congr rfl fun i hi => (h i hi).3)⟩

/-- For affine `f`, `simp [hX]` proves `hv`. -/
theorem lin {w b : ℝ} (h : Mean S X v R) (f : V → ℝ) (hR : ∀ x, R x → f x ≤ b)
    (hv : ∀ X : Draw → V, E X = v → w ≤ E (fun d => f (X d)) := by intro X hX; simp [hX]) :
    Lin S (fun d => f (X d)) w b := ⟨h.1.map f, fun d => hR _ (h.2 d), hv X h.3⟩

end Mean

variable {X Y : Draw → ℝ} {v w b c : ℝ}

namespace Lin

theorem const (hv : v ≤ c) (hb : c ≤ b) : Lin S (fun _ => c) v b := ⟨.const _, fun _ => hb, by simpa⟩

theorem mono (h : Lin T X v b) (hT : T ⊆ S := by pr_side) : Lin S X v b := ⟨h.1.mono hT, h.2, h.3⟩

theorem imp (h : Lin S X v b) (hv : w ≤ v) (hb : b ≤ c := by rfl) : Lin S X w c :=
  ⟨h.1, fun d => (h.2 d).trans hb, hv.trans h.3⟩

theorem congr (h : Lin S X v b) (e : ∀ d, Y d = X d) : Lin S Y v b := funext e ▸ h

theorem value_le (h : Lin S X v b) : v ≤ b := h.3.trans (by simpa using E_mono h.1 (.const (S := S) b) h.2)

theorem part (h : Lin T X v b) (j : ℕ) (hj : sub j ∈ S := by pr_side) : Lin S (fun d => X (Chance.part d j)) v b :=
  ⟨h.1.part j hj, fun _ => h.2 _, (E_part h.1 j).symm ▸ h.3⟩

theorem bind {X : Draw → α} {F : α → Draw → ℝ} (hX : Simple T X) (w : α → ℝ)
    (hF : ∀ d, Lin (S \ T) (F (X d)) (w (X d)) b) (hv : v ≤ E fun d => w (X d)) (hT : T ⊆ S := by pr_side) :
    Lin S (andThen X F) v b := by
  obtain ⟨a, e⟩ := bind_aux hX (fun d => (hF d).1) hT
  --> a : Simple S (andThen X F);  e : E (andThen X F) = E fun d => E (F (X d))
  exact ⟨a, fun d => (hF d).2 d, e ▸ hv.trans (hX.E_le w (fun a => E (F a)) fun d => (hF d).3)⟩

theorem rand {F : ℕ → Draw → ℝ} (hn : 0 < n) (w : ℕ → ℝ) (hF : ∀ r < n, Lin (S \ {slot j}) (F r) (w r) b)
    (hv : v ≤ avg n w) (hj : slot j ∈ S := by pr_side) : Lin S (andThen (randint · j n) F) v b :=
  bind (.randint (S := {slot j}) j n) w (fun d => hF _ (randint_lt d j hn)) (E_randint w j hn ▸ hv) (Set.singleton_subset_iff.2 hj)

theorem const_mul (h : Lin S X v b) (hc : 0 ≤ c) : Lin S (fun d => c * X d) (c * v) (c * b) :=
  ⟨h.1.map _, fun d => by grw [h.2 d], by grw [E_const_mul, h.3]⟩

/-- Sums need no independence. -/
theorem add (h : Lin S X v b) (hY : Lin S Y w c) : Lin S (fun d => X d + Y d) (v + w) (b + c) :=
  ⟨h.1.map₂ hY.1 _, fun d => add_le_add (h.2 d) (hY.2 d), by grw [E_add, h.3, hY.3]⟩

theorem sum {X : ι → Draw → ℝ} {v b : ι → ℝ} (h : ∀ i ∈ s, Lin S (X i) (v i) (b i)) :
    Lin S (fun d => ∑ i ∈ s, X i d) (∑ i ∈ s, v i) (∑ i ∈ s, b i) :=
  ⟨.sum fun i hi => (h i hi).1, fun d => sum_le_sum fun i hi => (h i hi).2 d, by
    --> ⊢ ∑ i ∈ s, v i ≤ E fun d => ∑ i ∈ s, X i d
    rw [E_sum]; /-> ⊢ ∑ i ∈ s, v i ≤ ∑ i ∈ s, E (X i) -/ exact sum_le_sum fun i hi => (h i hi).3⟩

theorem map (h : Lin S X v b) (f : ℝ → ℝ) (hf : ∀ d, X d ≤ f (X d) ∧ f (X d) ≤ c) : Lin S (fun d => f (X d)) v c :=
  ⟨h.1.map f, fun d => (hf d).2, h.3.trans (h.1.E_le id f fun d => (hf d).1)⟩

theorem safe_of (h : Lin T X v b) (hY : Simple S Y) (hf : ∀ d, Real.exp (-Y d) ≤ 1 - X d) : Safe S Y v := by
  refine ⟨hY, (E_mono (hY.map fun y => Real.exp (-y)) (h.1.map (1 - ·)) hf).trans ?_⟩
  --> ⊢ (E fun d => 1 - X d) ≤ Real.exp (-v)
  simp only [E_sub, E_const]
  --> ⊢ 1 - E X ≤ Real.exp (-v)
  linarith [h.3, Real.add_one_le_exp (-v)]

end Lin

theorem exp_neg_up {x : ℝ} (hx : x < 1) : Real.exp (-pr_up x) ≤ 1 - x := by
  have key {b : ℝ} (hb : b < 1) {t : ℝ} (ht : t < 1) : HasDerivAt (fun t => t + t * t / (2 * (1 - b)) + Real.log (1 - t))
      (t * (b - t) / ((1 - b) * (1 - t))) t := by
    have i := hasDerivAt_id' t
    --> i : HasDerivAt (fun x => x) 1 t
    have := sub_pos.2 hb; have := sub_pos.2 ht
    --> this✝ : 0 < 1 - b;  this : 0 < 1 - t
    refine ((i.add ((i.mul i).div_const _)).add ((i.const_sub 1).log this.ne')).congr_deriv ?_
    --> ⊢ 1 + (1 * t + t * 1) / (2 * (1 - b)) + -1 / (1 - t) = t * (b - t) / ((1 - b) * (1 - t))
    field_simp; /-> ⊢ (2 * (1 - b) + t * (1 + 1)) * (1 - t) + -(2 * (1 - b)) = t * 2 * (b - t) -/ ring
  rw [← Real.le_log_iff_exp_le (by linarith), pr_up]
  --> ⊢ -(x + x * x / (2 * (1 - max x 0))) ≤ Real.log (1 - x)
  obtain h | rfl | h := lt_trichotomy x 0
  --> h : x < 0
  · obtain ⟨t, ht, e⟩ := exists_hasDerivAt_eq_slope _ _ h
      (fun t ht => (key one_pos (by grind)).continuousAt.continuousWithinAt) fun t ht => key one_pos (by grind)
    --> t : ℝ;  ht : t ∈ Set.Ioo x 0
    --> e : t * (0 - t) / ((1 - 0) * (1 - t)) = (0 + 0 * 0 / (2 * (1 - 0)) + Real.log (1 - 0) - (x + x * x / (2 * (1 - 0)) + Real.log (1 - x))) / (0 - x)
    have : t * (0 - t) / ((1 - 0) * (1 - t)) ≤ 0 := div_nonpos_of_nonpos_of_nonneg (by nlinarith [ht.2]) (by grind)
    rw [e, div_le_iff₀ (by linarith)] at this
    --> this : 0 + 0 * 0 / (2 * (1 - 0)) + Real.log (1 - 0) - (x + x * x / (2 * (1 - 0)) + Real.log (1 - x)) ≤ 0 * (0 - x)
    simp [h.le] at this ⊢; /-> this : -(x * x / 2) ≤ Real.log (1 - x) + x  ⊢ -(x * x / 2) ≤ Real.log (1 - x) + x -/ linarith
  --> hx : 0 < 1  ⊢ -(0 + 0 * 0 / (2 * (1 - max 0 0))) ≤ Real.log (1 - 0)
  · simp
  --> h : 0 < x
  · obtain ⟨t, ht, e⟩ := exists_hasDerivAt_eq_slope _ _ h
      (fun t ht => (key hx (by grind)).continuousAt.continuousWithinAt) fun t ht => key hx (by grind)
    --> t : ℝ;  ht : t ∈ Set.Ioo 0 x
    --> e : t * (x - t) / ((1 - x) * (1 - t)) = (x + x * x / (2 * (1 - x)) + Real.log (1 - x) - (0 + 0 * 0 / (2 * (1 - x)) + Real.log (1 - 0))) / (x - 0)
    have : 0 ≤ t * (x - t) / ((1 - x) * (1 - t)) := div_nonneg (mul_nonneg (by grind) (by grind)) (mul_nonneg (by grind) (by grind))
    rw [e, le_div_iff₀ (by linarith)] at this
    --> this : 0 * (x - 0) ≤ x + x * x / (2 * (1 - x)) + Real.log (1 - x) - (0 + 0 * 0 / (2 * (1 - x)) + Real.log (1 - 0))
    simp [h.le] at this ⊢; /-> this : 0 ≤ x + x * x / (2 * (1 - x)) + Real.log (1 - x)  ⊢ -(x * x / (2 * (1 - x))) ≤ Real.log (1 - x) + x -/ linarith

theorem Lin.safe (h : Lin S X v b) (hb : b < 1) : Safe S (fun d => pr_up (X d)) v :=
  h.safe_of (h.1.map _) fun d => exp_neg_up ((h.2 d).trans_lt hb)

theorem Lin.safe_log (h : Lin S X v b) (hb : b < 1) : Safe S (fun d => -Real.log (1 - X d)) v :=
  h.safe_of (h.1.map fun x => -Real.log (1 - x)) fun d => by rw [neg_neg, Real.exp_log (by linarith [h.2 d])]

/-- For sums of `X` and `X ^ 2` in fixed point. -/
theorem Lin.safe_sq (h : Lin S X v b) (h0 : 0 ≤ b) (hb : b < 1) : Safe S (fun d => X d + X d ^ 2 / (2 * (1 - b))) v :=
  h.safe_of (h.1.map fun x => x + x ^ 2 / (2 * (1 - b))) fun d => le_trans (by
    --> ⊢ Real.exp (-(X d + X d ^ 2 / (2 * (1 - b)))) ≤ Real.exp (-pr_up (X d))
    have := sub_pos.2 hb
    --> this : 0 < 1 - b
    rw [pr_up, ← sq]; gcongr; exact max_le (h.2 d) h0) (exp_neg_up ((h.2 d).trans_lt hb))

/-- For counts of rare successes. -/
theorem Lin.safe_count (h : Lin S X v 1) (h0 : ∀ d, 0 ≤ X d) {t : ℝ} (ht : 0 ≤ t) :
    Safe S (fun d => t * X d) ((1 - Real.exp (-t)) * v) := by
  refine (h.const_mul (by simpa)).safe_of (h.1.map _) fun d => ?_
  --> d : Draw  ⊢ Real.exp (-(t * X d)) ≤ 1 - (1 - Real.exp (-t)) * X d
  have := convexOn_exp.2 (Set.mem_univ (-t)) (Set.mem_univ 0) (h0 d) (sub_nonneg.2 (h.2 d)) (by ring)
  --> this : Real.exp (X d • -t + (1 - X d) • 0) ≤ X d • Real.exp (-t) + (1 - X d) • Real.exp 0
  simp [mul_comm t] at this ⊢; /-> this : Real.exp (-(X d * t)) ≤ X d * Real.exp (-t) + (1 - X d)  ⊢ Real.exp (-(X d * t)) ≤ 1 - (1 - Real.exp (-t)) * X d -/ linarith

namespace Safe

theorem const (hv : v ≤ c) : Safe S (fun _ => c) v := ⟨.const _, by simpa⟩

theorem mono (h : Safe T X v) (hT : T ⊆ S := by pr_side) : Safe S X v := ⟨h.1.mono hT, h.2⟩

theorem imp (h : Safe S X v) (hv : w ≤ v) : Safe S X w := ⟨h.1, h.2.trans (by simpa)⟩

theorem congr (h : Safe S X v) (e : ∀ d, Y d = X d) : Safe S Y v := funext e ▸ h

theorem of_le (h : Safe T X v) (hY : Simple S Y) (e : ∀ d, X d ≤ Y d) : Safe S Y v :=
  ⟨hY, (E_mono (hY.map fun y => Real.exp (-y)) (h.1.map fun y => Real.exp (-y)) (by simpa)).trans h.2⟩

theorem part (h : Safe T X v) (j : ℕ) (hj : sub j ∈ S := by pr_side) : Safe S (fun d => X (Chance.part d j)) v :=
  ⟨h.1.part j hj, (E_part (h.1.map fun y => Real.exp (-y)) j).trans_le h.2⟩

theorem bind {X : Draw → α} {F : α → Draw → ℝ} {U : Set Src} (hX : Simple T X) (w : α → ℝ)
    (hF : ∀ d, Safe (S \ T) (F (X d)) (w (X d))) (hv : Safe U (fun d => w (X d)) v) (hT : T ⊆ S := by pr_side) :
    Safe S (andThen X F) v :=
  ⟨(bind_aux hX (fun d => (hF d).1) hT).1,
    (bind_aux (F := fun a d => Real.exp (-F a d)) hX (fun d => (hF d).1.map fun y => Real.exp (-y)) hT).2.trans_le <|
    (hX.E_le (fun a => E fun d => Real.exp (-F a d)) (fun a => Real.exp (-w a)) fun d => (hF d).2).trans hv.2⟩

/-- A random choice. For Russian roulette, `w r` is `0`, or `v / p` with `u r = pr_up (v / p)`: see `exp_neg_up`. -/
theorem rand {F : ℕ → Draw → ℝ} (hn : 0 < n) (w u : ℕ → ℝ) (hF : ∀ r < n, Safe (S \ {slot j}) (F r) (u r))
    (hu : ∀ r < n, Real.exp (-u r) ≤ 1 - w r) (hv : v ≤ avg n w) (hj : slot j ∈ S := by pr_side) :
    Safe S (andThen (randint · j n) F) v := by
  have h := Simple.randint (S := {slot j}) j n rfl
  --> h : Simple {slot j} fun x => randint x j n
  have hu (d) := hu _ (randint_lt d j hn)
  --> hu : ∀ (d : Draw), Real.exp (-u (randint d j n)) ≤ 1 - w (randint d j n)
  refine bind h u (fun d => hF _ (randint_lt d j hn)) (Lin.safe_of (b := 1)
    ⟨h.map w, fun d => ?_, E_randint w j hn ▸ hv⟩ (h.map u) hu) (Set.singleton_subset_iff.2 hj)
  --> d : Draw  ⊢ w (randint d j n) ≤ 1
  linarith [(Real.exp_pos _).trans_le (hu d)]

theorem const_add (h : Safe S X v) (c : ℝ) : Safe S (fun d => c + X d) (c + v) :=
  ⟨h.1.map _, by simp only [neg_add, Real.exp_add, E_const_mul]; /-> ⊢ (Real.exp (-c) * E fun d => Real.exp (-X d)) ≤ Real.exp (-c) * Real.exp (-v) -/ grw [h.2]⟩

theorem add (h : Safe T X v) (hY : Safe (S \ T) Y w) (hT : T ⊆ S := by pr_side) : Safe S (fun d => X d + Y d) (v + w) :=
  bind (F := fun a d => a + Y d) (U := T) h.1 (· + w) (fun _ => hY.const_add _) (by simpa only [add_comm] using h.const_add w) hT

/-- Independent sums. Usually `T` is `({sub ·})` and `h` is `fun i hi => (…).part i`. -/
theorem sum {X : ι → Draw → ℝ} {v : ι → ℝ} (T : ι → Set Src) (h : ∀ i ∈ s, Safe (T i) (X i) (v i))
    (hT : Apart s T S := by pr_side) : Safe S (fun d => ∑ i ∈ s, X i d) (∑ i ∈ s, v i) := by
  refine ⟨.sum fun i hi => (h i hi).1.mono (hT.subset hi), ?_⟩
  --> ⊢ (E fun d => Real.exp (-∑ i ∈ s, X i d)) ≤ Real.exp (-∑ i ∈ s, v i)
  simp only [← sum_neg_distrib, Real.exp_sum]
  --> ⊢ (E fun d => ∏ x ∈ s, Real.exp (-X x d)) ≤ ∏ x ∈ s, Real.exp (-v x)
  rw [E_prod T (fun i hi => (h i hi).1.map fun y => Real.exp (-y)) hT]
  --> ⊢ (∏ i ∈ s, E fun d => Real.exp (-X i d)) ≤ ∏ x ∈ s, Real.exp (-v x)
  refine prod_le_prod (fun i hi => ?_) fun i hi => (h i hi).2
  --> i : ι;  hi : i ∈ s  ⊢ 0 ≤ E fun d => Real.exp (-X i d)
  simpa using (h i hi).1.E_le (fun _ => 0) (fun y => Real.exp (-y)) fun _ => by positivity

theorem sum_part {X : ℕ → Draw → ℝ} {v : ℕ → ℝ} (h : ∀ i < n, Safe T (X i) (v i)) :
    Safe {k | k.1 ∧ k.2 < n} (fun d => ∑ i ∈ range n, X i (Chance.part d i)) (∑ i ∈ range n, v i) :=
  sum ({sub ·}) fun i hi => (h i (mem_range.1 hi)).part i

theorem iid (h : Safe T X v) (n : ℕ) : Safe {k | k.1 ∧ k.2 < n} (fun d => ∑ i ∈ range n, X (Chance.part d i)) (n * v) :=
  (sum_part fun _ _ => h).imp (by simp)

theorem exp_le (h : Safe S X v) : E (fun d => Real.exp (v - X d)) ≤ 1 := by
  simp only [sub_eq_add_neg, Real.exp_add, E_const_mul]
  --> ⊢ (Real.exp v * E fun d => Real.exp (-X d)) ≤ 1
  grw [h.2, ← Real.exp_add]; /-> ⊢ Real.exp (v + -v) ≤ 1 -/ simp

theorem const_mul (h : Safe S X v) (h0 : 0 ≤ c) (h1 : c ≤ 1) : Safe S (fun d => c * X d) (c * v) := by
  refine ⟨h.1.map _, (h.1.E_le (fun x => Real.exp (-(c * x)))
    (fun x => Real.exp (-(c * v)) * (c * Real.exp (v - x) + (1 - c))) fun d => ?_).trans ?_⟩
  --> d : Draw  ⊢ Real.exp (-(c * X d)) ≤ Real.exp (-(c * v)) * (c * Real.exp (v - X d) + (1 - c))
  · have := convexOn_exp.2 (Set.mem_univ (v - X d)) (Set.mem_univ 0) h0 (sub_nonneg.2 h1) (by ring)
    --> this : Real.exp (c • (v - X d) + (1 - c) • 0) ≤ c • Real.exp (v - X d) + (1 - c) • Real.exp 0
    simp at this
    --> this : Real.exp (c * (v - X d)) ≤ c * Real.exp (v - X d) + (1 - c)
    grw [← this, ← Real.exp_add]; apply le_of_eq; /-> ⊢ Real.exp (-(c * X d)) = Real.exp (-(c * v) + c * (v - X d)) -/ ring_nf
  --> ⊢ (E fun d => Real.exp (-(c * v)) * (c * Real.exp (v - X d) + (1 - c))) ≤ Real.exp (-(c * v))
  · simp only [E_const_mul, E_add, E_const]; grw [h.exp_le]; /-> ⊢ Real.exp (-(c * v)) * (c * 1 + (1 - c)) ≤ Real.exp (-(c * v)) -/ simp

theorem lin (h : Safe S X (c * v)) (hc : 0 < c) (hv : c * v ≤ c - 1) : Lin S (fun d => pr_down (X d) c) v 1 := by
  refine ⟨h.1.map (pr_down · c), fun d => ?_, le_trans ?_
    (h.1.E_le (fun x => (c * v + 1 - Real.exp (c * v - x)) / c) (pr_down · c) fun d => ?_)⟩
  --> d : Draw  ⊢ pr_down (X d) c ≤ 1
  · unfold pr_down; split_ifs
    --> h✝ : X d ≤ c - 1  ⊢ X d / c ≤ 1
    · rw [div_le_one hc]; /-> ⊢ X d ≤ c -/ linarith
    --> h✝ : ¬X d ≤ c - 1  ⊢ 1 - Real.exp (c - 1 - X d) / c ≤ 1
    · simp; /-> ⊢ 0 ≤ Real.exp (c - 1 - X d) / c -/ positivity
  --> ⊢ v ≤ E fun d => (c * v + 1 - Real.exp (c * v - X d)) / c
  · simp only [E_div_const, E_sub, E_const]; grw [h.exp_le]; /-> ⊢ v ≤ (c * v + 1 - 1) / c -/ simp [hc.ne']
  --> d : Draw  ⊢ (c * v + 1 - Real.exp (c * v - X d)) / c ≤ pr_down (X d) c
  · unfold pr_down; split_ifs with hx
    --> hx : X d ≤ c - 1  ⊢ (c * v + 1 - Real.exp (c * v - X d)) / c ≤ X d / c
    · gcongr; /-> ⊢ c * v + 1 - Real.exp (c * v - X d) ≤ X d -/ linarith [Real.add_one_le_exp (c * v - X d)]
    --> hx : ¬X d ≤ c - 1  ⊢ (c * v + 1 - Real.exp (c * v - X d)) / c ≤ 1 - Real.exp (c - 1 - X d) / c
    · rw [one_sub_div hc.ne']; gcongr ?_ / _
      --> ⊢ c * v + 1 - Real.exp (c * v - X d) ≤ c - Real.exp (c - 1 - X d)
      have : Real.exp (c * v - X d) = Real.exp (c - 1 - X d) * Real.exp (c * v - (c - 1)) := by rw [← Real.exp_add]; /-> ⊢ Real.exp (c * v - X d) = Real.exp (c - 1 - X d + (c * v - (c - 1))) -/ ring_nf
      nlinarith [Real.add_one_le_exp (c * v - (c - 1)), Real.exp_le_one_iff.2 (by linarith : c - 1 - X d ≤ 0),
        Real.exp_le_one_iff.2 (by linarith : c * v - (c - 1) ≤ 0)]

/-- The end of the argument. `hP` is the fact that an assertion about `draw` becomes. -/
theorem final' (h : Safe S X v) {P : Draw → Prop} (hP : (1 : ℝ) / 10 ^ 9 < law.real {d | P d})
    (hc : ∀ d, P d → X d ≤ c) : v ≤ c + 20.724 := by
  classical
  have h1 := hP.trans_le (measureReal_mono (s₂ := {d | X d ≤ c}) hc)
  --> h1 : 1 / 10 ^ 9 < law.real {d | X d ≤ c}
  grw [h.1.prob (· ≤ c), h.1.E_le (fun x => if x ≤ c then 1 else 0) (fun x => Real.exp c * Real.exp (-x))
    (fun d => by rw [← Real.exp_add]; split_ifs <;> simp [*, Real.exp_nonneg]), E_const_mul, h.2, ← Real.exp_add] at h1
  --> h1 : 1 / 10 ^ 9 < Real.exp (c + -v)
  by_contra! hv
  --> hv : c + 20.724 < v  ⊢ False
  grw [show c + -v ≤ -((36 : ℕ) * 0.57566) by norm_num; linarith, Real.exp_neg, Real.exp_nat_mul,
    ← Real.sum_le_exp_of_nonneg (by norm_num) 8] at h1
  --> h1 : 1 / 10 ^ 9 < ((∑ i ∈ range 8, 0.57566 ^ i / ↑i.factorial) ^ 36)⁻¹
  norm_num [sum_range_succ, Nat.factorial] at h1

theorem final (h : Safe S X v) {P : Draw → Prop} (hP : (1 : ℝ) / 10 ^ 9 < law.real {d | P d})
    (hc : ∀ d, P d → X d ≤ c := by exact fun _ h => h) : v ≤ c + 20.73 := by linarith [h.final' hP hc]

end Safe

theorem pr_down_lt (y : ℝ) (hc : 0 < c) : pr_down y c < 1 := by
  unfold pr_down; split_ifs
  --> h✝ : y ≤ c - 1  ⊢ y / c < 1
  · rw [div_lt_one hc]; /-> ⊢ y < c -/ linarith
  --> h✝ : ¬y ≤ c - 1  ⊢ 1 - Real.exp (c - 1 - y) / c < 1
  · simp; /-> ⊢ 0 < Real.exp (c - 1 - y) / c -/ positivity

/-- At most `c` successes in `n` trials. The best `t` is about `log (1 + 22 / c)`. -/
theorem Lin.count {X : ℕ → Draw → ℝ} {v : ℕ → ℝ} (h : ∀ i < n, Lin S (X i) (v i) 1) (h0 : ∀ i d, 0 ≤ X i d)
    {P : Draw → Prop} (hP : (1 : ℝ) / 10 ^ 9 < law.real {d | P d}) (hc : ∀ d, P d → ∑ i ∈ range n, X i (Chance.part d i) ≤ c)
    {t : ℝ} (ht : 0 ≤ t) : (1 - Real.exp (-t)) * ∑ i ∈ range n, v i ≤ t * c + 20.724 := by
  rw [mul_sum]
  --> ⊢ ∑ i ∈ range n, (1 - Real.exp (-t)) * v i ≤ t * c + 20.724
  exact (Safe.sum_part fun i hi => (h i hi).safe_count (h0 i) ht).final' hP fun d hd => by grw [← mul_sum, hc d hd]

/-- No success in `n` trials. -/
theorem Lin.none {X : ℕ → Draw → ℝ} {v : ℕ → ℝ} (h : ∀ i < n, Lin S (X i) (v i) 1) (h0 : ∀ i d, 0 ≤ X i d)
    {P : Draw → Prop} (hP : (1 : ℝ) / 10 ^ 9 < law.real {d | P d}) (hc : ∀ d, P d → ∀ i < n, X i (Chance.part d i) = 0) :
    ∑ i ∈ range n, v i ≤ 20.73 := by
  have := Lin.count (c := 0) h h0 hP (fun d hd => (sum_eq_zero fun i hi => hc d hd i (mem_range.1 hi)).le)
    (t := Real.log 10000) (by positivity)
  --> this : (1 - Real.exp (-Real.log 10000)) * ∑ i ∈ range n, v i ≤ Real.log 10000 * 0 + 20.724
  rw [Real.exp_neg, Real.exp_log (by norm_num)] at this
  --> this : (1 - 10000⁻¹) * ∑ i ∈ range n, v i ≤ Real.log 10000 * 0 + 20.724
  linarith

end
end Hub.Prob
end

section -- Hub.Prob.Sample
/-! Sums over the values of one `randint`. Import this module to get the whole package. -/

namespace Hub.Prob
open Finset

variable {A V : Type} [AddCommMonoid A] [AddCommGroup V] [Module ℝ V] {n k m r i : ℕ} {cum : ℕ → ℕ}

theorem sum_div_mod (a b : ℕ) (w : ℕ → ℕ → A) : ∑ r ∈ range (a * b), w (r / b) (r % b) = ∑ q ∈ range a, ∑ s ∈ range b, w q s := by
  induction a with
  | zero => simp
  | succ a ih =>
    rw [Nat.succ_mul, sum_range_add, ih, sum_range_succ]
    refine congrArg _ (sum_congr rfl fun s hs => ?_)
    rw [mem_range] at hs
    rw [add_comm, Nat.add_mul_div_right _ _ (by omega)]
    simp [Nat.div_eq_of_lt hs, Nat.mod_eq_of_lt hs]

/-- Splitting a `randint` into two independent ones. -/
theorem avg_div_mod (a b : ℕ) (w : ℕ → ℕ → V) (h : n = a * b := by norm_num) :
    avg n (fun r => w (r / b) (r % b)) = avg a fun q => avg b fun s => w q s := by
  simp only [avg, h, sum_div_mod, ← smul_sum, smul_smul, Nat.cast_mul, mul_inv]

theorem avg_comm (a b : ℕ) (w : ℕ → ℕ → V) : (avg a fun q => avg b fun s => w q s) = avg b fun s => avg a fun q => w q s := by
  simp only [avg, ← smul_sum]; /-> ⊢ (↑a)⁻¹ • (↑b)⁻¹ • ∑ x ∈ range a, ∑ x_1 ∈ range b, w x x_1 = (↑b)⁻¹ • (↑a)⁻¹ • ∑ x ∈ range b, ∑ x_1 ∈ range a, w x_1 x -/ rw [smul_comm, sum_comm]

theorem avg_congr {w u : ℕ → V} (h : ∀ r < n, w r = u r) : avg n w = avg n u :=
  congrArg ((n : ℝ)⁻¹ • ·) (sum_congr rfl fun r hr => h r (mem_range.1 hr))

theorem avg_mono {w u : ℕ → ℝ} (h : ∀ r < n, w r ≤ u r) : avg n w ≤ avg n u := by
  simp only [avg_eq]; gcongr with r hr; /-> r : ℕ;  hr : r ∈ range n  ⊢ w r ≤ u r -/ exact h r (mem_range.1 hr)

theorem avg_const (h : 0 < n) (v : V) : avg n (fun _ => v) = v := by
  simp [avg, ← Nat.cast_smul_eq_nsmul ℝ, h.ne']

theorem avg_add (w u : ℕ → V) : avg n (fun r => w r + u r) = avg n w + avg n u := by simp [avg, sum_add_distrib]

theorem avg_const_mul {K : Type} [Ring K] [Algebra ℝ K] (c : K) (w : ℕ → K) : avg n (fun r => c * w r) = c * avg n w := by
  simp [avg, ← mul_sum]

theorem avg_mul_const {K : Type} [Ring K] [Algebra ℝ K] (c : K) (w : ℕ → K) : avg n (fun r => w r * c) = avg n w * c := by
  simp [avg, ← sum_mul]

theorem sum_lt_ite (n k : ℕ) (w : ℕ → A) : ∑ r ∈ range n, (if r < k then w r else 0) = ∑ r ∈ range (min k n), w r := by
  rw [← sum_filter]; congr 1; ext; /-> ⊢ a✝ ∈ {a ∈ range n | a < k} ↔ a✝ ∈ range (min k n) -/ simp [and_comm]

/-- Acceptance with probability `k / n`. -/
theorem avg_lt (n k : ℕ) (v : V) : avg n (fun r => if r < k then v else 0) = ((min k n : ℕ) / n : ℝ) • v := by
  simp only [avg, sum_lt_ite, sum_const, card_range, ← Nat.cast_smul_eq_nsmul ℝ, smul_smul, div_eq_inv_mul]

theorem avg_ite (hn : 0 < n) (h : k ≤ n) (v w : V) :
    avg n (fun r => if r < k then v else w) = (k / n : ℝ) • v + (1 - k / n : ℝ) • w := by
  rw [avg_congr (u := fun r => (if r < k then v - w else 0) + w) fun r _ => by split_ifs <;> simp,
    avg_add, avg_lt, avg_const hn, min_eq_left h]
  --> ⊢ (↑k / ↑n) • (v - w) + w = (↑k / ↑n) • v + (1 - ↑k / ↑n) • w
  module

theorem sum_round (hn : 0 < n) (a : ℕ) : ∑ r ∈ range n, (a + r) / n = a := by
  induction a with
  --> ⊢ ∑ r ∈ range n, (0 + r) / n = 0
  | zero => simp +contextual
  | succ a ih =>
    --> ih : ∑ r ∈ range n, (a + r) / n = a  ⊢ ∑ r ∈ range n, (a + 1 + r) / n = a + 1
    have := sum_range_succ' (fun r => (a + r) / n) n
    --> this : ∑ k ∈ range (n + 1), (a + k) / n = ∑ k ∈ range n, (a + (k + 1)) / n + (a + 0) / n
    simp only [sum_range_succ, ih, Nat.add_div_right _ hn, add_zero, ← add_assoc, add_right_comm a 1] at this ⊢
    --> this : a + a / n + 1 = ∑ x ∈ range n, (a + x + 1) / n + a / n
    --> ⊢ ∑ x ∈ range n, (a + x + 1) / n = a + 1
    omega

/-- Stochastic rounding. -/
theorem avg_round (hn : 0 < n) (a : ℕ) : avg n (fun r => (((a + r) / n : ℕ) : ℝ)) = a / n := by
  rw [avg_eq, ← Nat.cast_sum, sum_round hn]

theorem round_le {a b : ℕ} (hr : r < n) (h : a ≤ b * n) : (a + r) / n ≤ b :=
  Nat.le_of_lt_succ (Nat.div_lt_of_lt_mul (by grind))

/-- Rotating a uniform number, as in systematic sampling. -/
theorem sum_rotate (n a : ℕ) (w : ℕ → V) : ∑ r ∈ range n, w ((a + r) % n) = ∑ r ∈ range n, w r := by
  induction a with
  --> ⊢ ∑ r ∈ range n, w ((0 + r) % n) = ∑ r ∈ range n, w r
  | zero => exact sum_congr rfl (by simp +contextual [Nat.mod_eq_of_lt])
  --> ih : ∑ r ∈ range n, w ((a + r) % n) = ∑ r ∈ range n, w r
  --> ⊢ ∑ r ∈ range n, w ((a + 1 + r) % n) = ∑ r ∈ range n, w r
  | succ a ih => simpa [sum_range_succ, ih, ← add_assoc, add_right_comm a 1] using (sum_range_succ' (fun r => w ((a + r) % n)) n).symm

/-- `r` falls in the `i`-th of the `m` intervals of the cumulative weights `cum`. -/
def Picks (cum : ℕ → ℕ) (m r i : ℕ) : Prop := i < m ∧ cum i ≤ r ∧ r < cum (i + 1)

theorem cum_mono (h : ∀ i < m, cum i ≤ cum (i + 1)) (hi : i ≤ k) (hk : k ≤ m) : cum i ≤ cum k := by
  induction k, hi using Nat.le_induction <;> grind

/-- Sampling from cumulative weights. The rest `r - cum (pick r)` is uniform again. -/
theorem sum_pick' {pick : ℕ → ℕ} (h0 : cum 0 = 0) (h : ∀ i < m, cum i ≤ cum (i + 1)) (hp : ∀ r < cum m, Picks cum m r (pick r))
    (w : ℕ → ℕ → A) : ∑ r ∈ range (cum m), w (pick r) r = ∑ i ∈ range m, ∑ s ∈ range (cum (i + 1) - cum i), w i (cum i + s) := by
  suffices ∀ k ≤ m, ∑ r ∈ range (cum k), w (pick r) r = ∑ i ∈ range k, ∑ s ∈ range (cum (i + 1) - cum i), w i (cum i + s) from this m le_rfl
  intro k hk
  --> k : ℕ;  hk : k ≤ m
  induction k with
  --> hk : 0 ≤ m
  --> ⊢ ∑ r ∈ range (cum 0), w (pick r) r = ∑ i ∈ range 0, ∑ s ∈ range (cum (i + 1) - cum i), w i (cum i + s)
  | zero => simp [h0]
  | succ k ih =>
    --> ih : k ≤ m → ∑ r ∈ range (cum k), w (pick r) r = ∑ i ∈ range k, ∑ s ∈ range (cum (i + 1) - cum i), w i (cum i + s)
    --> hk : k + 1 ≤ m  ⊢ ∑ r ∈ range (cum (k + 1)), w (pick r) r = ∑ i ∈ range (k + 1), …
    conv_lhs => rw [← Nat.add_sub_cancel' (h k hk), sum_range_add, ih (by omega)]
    --> ⊢ ∑ i ∈ range k, … + ∑ x ∈ range (cum (k + 1) - cum k), w (pick (cum k + x)) (cum k + x) = ∑ i ∈ range (k + 1), ∑ s ∈ range (cum (i + 1) - cum i), w i (cum i + s)
    rw [sum_range_succ]
    --> ⊢ … = ∑ x ∈ range k, ∑ s ∈ range (cum (x + 1) - cum x), w x (cum x + s) + ∑ s ∈ range (cum (k + 1) - cum k), w k (cum k + s)
    refine congrArg _ (sum_congr rfl fun s hs => ?_)
    --> s : ℕ;  hs : s ∈ range (cum (k + 1) - cum k)  ⊢ w (pick (cum k + s)) (cum k + s) = w k (cum k + s)
    rw [mem_range] at hs
    --> hs : s < cum (k + 1) - cum k
    obtain ⟨a, b, c⟩ := hp (cum k + s) (by have := cum_mono h hk le_rfl; /-> this : cum (k + 1) ≤ cum m  ⊢ cum k + s < cum m -/ omega)
    --> a : pick (cum k + s) < m;  b : cum (pick (cum k + s)) ≤ cum k + s
    --> c : cum k + s < cum (pick (cum k + s) + 1)
    have := @cum_mono k m (pick (cum k + s) + 1) cum h
    --> this : pick (cum k + s) + 1 ≤ k → k ≤ m → cum (pick (cum k + s) + 1) ≤ cum k
    have := @cum_mono (pick (cum k + s)) m (k + 1) cum h
    --> this : k + 1 ≤ pick (cum k + s) → pick (cum k + s) ≤ m → cum (k + 1) ≤ cum (pick (cum k + s))
    congr 1; /-> ⊢ pick (cum k + s) = k -/ omega

theorem sum_pick {pick p : ℕ → ℕ} (h0 : cum 0 = 0) (h : ∀ i < m, cum (i + 1) = cum i + p i)
    (hp : ∀ r < cum m, Picks cum m r (pick r)) (w : ℕ → A) : ∑ r ∈ range (cum m), w (pick r) = ∑ i ∈ range m, p i • w i :=
  (sum_pick' h0 (by grind) hp fun i _ => w i).trans (sum_congr rfl (by simp +contextual [h]))

/-- The weights may add up to less than `n`; the rest gives 0. -/
theorem avg_pick {pick p : ℕ → ℕ} (h0 : cum 0 = 0) (h : ∀ i < m, cum (i + 1) = cum i + p i)
    (hp : ∀ r < cum m, Picks cum m r (pick r)) (hn : cum m ≤ n) (w : ℕ → V) :
    avg n (fun r => if r < cum m then w (pick r) else 0) = ∑ i ∈ range m, (p i / n : ℝ) • w i := by
  rw [avg, sum_lt_ite, min_eq_left hn, sum_pick h0 h hp]
  --> ⊢ (↑n)⁻¹ • ∑ i ∈ range m, p i • w i = ∑ i ∈ range m, (↑(p i) / ↑n) • w i
  simp only [smul_sum, ← Nat.cast_smul_eq_nsmul ℝ, smul_smul, div_eq_inv_mul]

/-- `f(lo, n) = lo if n <= 1 else f(lo, n // 2) if r < cum(lo + n // 2) else f(lo + n // 2, n - n // 2)`. -/
theorem picks_bisect (f : ℕ → ℕ → ℕ)
    (hf : ∀ lo n, f lo n = if n ≤ 1 then lo else if r < cum (lo + n / 2) then f lo (n / 2) else f (lo + n / 2) (n - n / 2))
    {lo n : ℕ} (h : cum lo ≤ r) (h' : r < cum (lo + n)) (hm : lo + n ≤ m) : Picks cum m r (f lo n) := by
  induction n using Nat.strong_induction_on generalizing lo with
  | _ n ih =>
    --> ih : ∀ m_1 < n, ∀ {lo : ℕ}, cum lo ≤ r → r < cum (lo + m_1) → lo + m_1 ≤ m → Picks cum m r (f lo m_1)
    rw [hf]
    --> ⊢ Picks cum m r (if n ≤ 1 then lo else if r < cum (lo + n / 2) then f lo (n / 2) else f (lo + n / 2) (n - n / 2))
    split_ifs with a b
    --> a : n ≤ 1  ⊢ Picks cum m r lo
    · unfold Picks; /-> ⊢ lo < m ∧ cum lo ≤ r ∧ r < cum (lo + 1) -/ interval_cases n <;> grind
    --> a : ¬n ≤ 1;  b : r < cum (lo + n / 2)  ⊢ Picks cum m r (f lo (n / 2))
    · exact ih _ (by omega) h b (by omega)
    --> a : ¬n ≤ 1;  b : ¬r < cum (lo + n / 2)  ⊢ Picks cum m r (f (lo + n / 2) (n - n / 2))
    · exact ih _ (by omega) (by omega) (by convert h' using 2; omega) (by omega)

/-- `f(i) = 0 if i == 0 else i if cum(i) <= r else f(i - 1)`. Start at `m - 1`, or at an entry of a guide table. -/
theorem picks_down (f : ℕ → ℕ) (hf : ∀ i, f i = if i = 0 then 0 else if cum i ≤ r then i else f (i - 1))
    (h0 : cum 0 = 0) (h : r < cum (i + 1)) (hm : i < m) : Picks cum m r (f i) := by
  unfold Picks
  --> ⊢ f i < m ∧ cum (f i) ≤ r ∧ r < cum (f i + 1)
  induction i <;> rw [hf] <;> clear hf <;> grind

/-- `f(i, n) = i if n == 0 else i if r < cum(i + 1) else f(i + 1, n - 1)`. -/
theorem picks_up (f : ℕ → ℕ → ℕ) (hf : ∀ i n, f i n = if n = 0 then i else if r < cum (i + 1) then i else f (i + 1) (n - 1))
    (h : cum i ≤ r) (h' : r < cum m) (hi : i ≤ m) (hm : m ≤ i + n + 1) : Picks cum m r (f i n) := by
  unfold Picks
  --> ⊢ f i n < m ∧ cum (f i n) ≤ r ∧ r < cum (f i n + 1)
  induction n generalizing i with
  --> hm : m ≤ i + 0 + 1  ⊢ f i 0 < m ∧ cum (f i 0) ≤ r ∧ r < cum (f i 0 + 1)
  | zero => rw [hf]; clear hf; /-> ⊢ (if 0 = 0 then i else if r < cum (i + 1) then i else f (i + 1) (0 - 1)) < m ∧ cum (if 0 = 0 then i else if r < cum (i + 1) then i else f (i + 1) (0 - 1)) ≤ r ∧ r < cum ((if 0 = 0 then i else if r < cum (i + 1) then i else f (i + 1) (0 - 1)) + 1) -/ grind
  --> ih : ∀ {i : ℕ}, cum i ≤ r → i ≤ m → m ≤ i + n + 1 → f i n < m ∧ cum (f i n) ≤ r ∧ r < cum (f i n + 1)
  --> hm : m ≤ i + (n + 1) + 1  ⊢ f i (n + 1) < m ∧ cum (f i (n + 1)) ≤ r ∧ r < cum (f i (n + 1) + 1)
  | succ n ih => rw [hf]; clear hf; have := @ih (i + 1); /-> this : cum (i + 1) ≤ r → i + 1 ≤ m → m ≤ i + 1 + n + 1 → f (i + 1) n < m ∧ cum (f (i + 1) n) ≤ r ∧ r < cum (f (i + 1) n + 1)  ⊢ (if n + 1 = 0 then i else if r < cum (i + 1) then i else f (i + 1) (n + 1 - 1)) < m ∧ cum (if n + 1 = 0 then i else if r < cum (i + 1) then i else f (i + 1) (n + 1 - 1)) ≤ r ∧ r < cum ((if n + 1 = 0 then i else if r < cum (i + 1) then i else f (i + 1) (n + 1 - 1)) + 1) -/ grind

/-- `sum(1 if cum(i + 1) <= r else 0 for i in range(m))`. -/
theorem picks_count (h0 : cum 0 = 0) (h : ∀ i < m, cum i ≤ cum (i + 1)) (hr : r < cum m) :
    Picks cum m r (∑ i ∈ range m, if cum (i + 1) ≤ r then 1 else 0) := by
  unfold Picks
  --> ⊢ … < m ∧ cum (∑ i ∈ range m, if cum (i + 1) ≤ r then 1 else 0) ≤ r ∧ r < cum ((∑ i ∈ range m, if cum (i + 1) ≤ r then 1 else 0) + 1)
  induction m with
  --> h : ∀ i < 0, cum i ≤ cum (i + 1);  hr : r < cum 0
  --> ⊢ (∑ i ∈ range 0, if cum (i + 1) ≤ r then 1 else 0) < 0 ∧ cum (∑ i ∈ range 0, if cum (i + 1) ≤ r then 1 else 0) ≤ r ∧ r < cum ((∑ i ∈ range 0, if cum (i + 1) ≤ r then 1 else 0) + 1)
  | zero => omega
  | succ m ih =>
    --> ih : (∀ i < m, cum i ≤ cum (i + 1)) → r < cum m → (∑ i ∈ range m, if cum (i + 1) ≤ r then 1 else 0) < m ∧ cum (∑ i ∈ range m, if cum (i + 1) ≤ r then 1 else 0) ≤ r ∧ r < cum ((∑ i ∈ range m, if cum (i + 1) ≤ r then 1 else 0) + 1)
    --> h : ∀ i < m + 1, cum i ≤ cum (i + 1);  hr : r < cum (m + 1)
    --> ⊢ (∑ i ∈ range (m + 1), if cum (i + 1) ≤ r then 1 else 0) < m + 1 ∧ cum (∑ i ∈ range (m + 1), if cum (i + 1) ≤ r then 1 else 0) ≤ r ∧ r < cum ((∑ i ∈ range (m + 1), if cum (i + 1) ≤ r then 1 else 0) + 1)
    rw [sum_range_succ, if_neg hr.not_ge, add_zero]
    --> ⊢ (∑ x ∈ range m, if cum (x + 1) ≤ r then 1 else 0) < m + 1 ∧ cum (∑ x ∈ range m, if cum (x + 1) ≤ r then 1 else 0) ≤ r ∧ r < cum ((∑ x ∈ range m, if cum (x + 1) ≤ r then 1 else 0) + 1)
    by_cases hm : r < cum m
    --> hm : r < cum m
    · grind
    --> hm : ¬r < cum m
    · rw [sum_congr rfl fun i hi => if_pos ((cum_mono h (mem_range.1 hi) (by omega)).trans (not_lt.1 hm))]
      --> ⊢ ∑ x ∈ range m, 1 < m + 1 ∧ cum (∑ x ∈ range m, 1) ≤ r ∧ r < cum (∑ x ∈ range m, 1 + 1)
      simp; /-> ⊢ cum m ≤ r ∧ r < cum (m + 1) -/ omega

end Hub.Prob
end

section -- Hub.Prob.Soft
/-! `Soft` replaces `Safe` in inner sums that are turned back into `Lin`, so that small samples don't pay `x ^ 2 / 2` twice. -/

namespace Hub.Prob
noncomputable section
open Chance Finset Numerics

variable {ι : Type} {S T : Set Src} {s : Finset ι} {X Y : Draw → ℝ} {v w b c r t : ℝ}

def Soft (S : Set Src) (Y : Draw → ℝ) (v r : ℝ) : Prop := ∃ A : Draw → ℝ, Mean S A 0 (|·| ≤ r) ∧ Safe S (fun d => Y d - A d) v

theorem Safe.soft (h : Safe S Y v) (hr : 0 ≤ r := by positivity) : Soft S Y v r := ⟨fun _ => 0, .const (by simpa), by simpa⟩

/-- For `x if abs(x) < r else up(x)`. -/
theorem Lin.soft_of (h : Lin S X v b) (hY : Simple S Y) (hr : 0 ≤ r)
    (hf : ∀ d, X d ≤ Y d ∧ |Y d| ≤ r ∨ Real.exp (-Y d) ≤ 1 - X d) : Soft S Y v (2 * r) := by
  obtain ⟨A, a, l, e⟩ : ∃ A, Simple S A ∧ (∀ d, |A d| ≤ r) ∧ ∀ d, Real.exp (-(Y d - A d)) ≤ 1 - (X d - A d) :=
    ⟨_, h.1.map₂ hY fun x y => if x ≤ y ∧ |y| ≤ r then y else 0, fun d => by split_ifs <;> simp [*], fun d => by
      --> d : Draw
      --> ⊢ Real.exp (-(Y d - if X d ≤ Y d ∧ |Y d| ≤ r then Y d else 0)) ≤ 1 - (X d - if X d ≤ Y d ∧ |Y d| ≤ r then Y d else 0)
      split_ifs with p
      --> p : X d ≤ Y d ∧ |Y d| ≤ r  ⊢ Real.exp (-(Y d - Y d)) ≤ 1 - (X d - Y d)
      exacts [by simp [p], by simpa using (hf d).resolve_left p]⟩
  simp only [abs_le] at l
  --> l : ∀ (d : Draw), -r ≤ A d ∧ A d ≤ r
  have p := E_mono a (.const (S := S) r) (l · |>.2)
  --> p : E A ≤ E fun x => r
  have q := E_mono (.const (S := S) (-r)) a (l · |>.1)
  --> q : (E fun x => -r) ≤ E A
  rw [E_const] at p q
  --> p : E A ≤ r;  q : -r ≤ E A
  have : Lin S (fun d => X d - A d) (v - E A) (b + r) := ⟨h.1.map₂ a _, fun d => by linarith [h.2 d, l d], by simpa using h.3⟩
  exact ⟨fun d => A d - E A, ⟨a.map (· - _), fun d => abs_le.2 (by constructor <;> linarith [l d]), by simp⟩,
    (((this.safe_of (hY.map₂ a (· - ·)) e).const_add (E A)).congr fun d => by ring).imp (by simp)⟩

namespace Soft

theorem simple : Soft S Y v r → Simple S Y
  | ⟨_, a, b⟩ => (a.1.map₂ b.1 (· + ·)).congr (by simp)

theorem safe (h : Soft S Y v r) (hr : r ≤ 0) : Safe S Y v :=
  let ⟨_, a, b⟩ := h; b.congr fun d => by rw [abs_nonpos_iff.1 ((a.2 d).trans hr), sub_zero]

theorem const (hv : v ≤ c) (hr : 0 ≤ r := by positivity) : Soft S (fun _ => c) v r := (Safe.const hv).soft hr

theorem mono (h : Soft T Y v r) (hT : T ⊆ S := by pr_side) : Soft S Y v r := Exists.imp (fun _ => .imp (·.mono hT) (·.mono hT)) h

theorem imp (h : Soft S Y v r) (hv : w ≤ v) (hr : r ≤ t := by rfl) : Soft S Y w t :=
  let ⟨_, a, b⟩ := h; ⟨_, a.imp fun _ => hr.trans', b.imp hv⟩

theorem congr (h : Soft S X v r) (e : ∀ d, Y d = X d) : Soft S Y v r := funext e ▸ h

theorem part (h : Soft T Y v r) (j : ℕ) (hj : sub j ∈ S := by pr_side) : Soft S (fun d => Y (Chance.part d j)) v r :=
  let ⟨_, a, b⟩ := h; ⟨_, a.part j hj, b.part j hj⟩

theorem const_add (h : Soft S Y v r) (c : ℝ) : Soft S (fun d => c + Y d) (c + v) r :=
  let ⟨_, a, b⟩ := h; ⟨_, a, (b.const_add c).congr fun _ => add_sub_assoc ..⟩

theorem const_mul (h : Soft S Y v r) (h0 : 0 ≤ c) (h1 : c ≤ 1) : Soft S (fun d => c * Y d) (c * v) r :=
  let ⟨_, a, b⟩ := h
  ⟨_, a.map (c * ·) fun x e => by grw [abs_mul, abs_of_nonneg h0, h1, one_mul, e], (b.const_mul h0 h1).congr fun _ => by ring⟩

theorem add (h : Soft T X v r) (hY : Soft (S \ T) Y w t) (hT : T ⊆ S := by pr_side) : Soft S (fun d => X d + Y d) (v + w) (r + t) :=
  let ⟨A, a, b⟩ := h; let ⟨B, c, e⟩ := hY
  ⟨fun d => A d + B d, by simpa using (a.mono hT).add (c.mono Set.diff_subset) (R'' := (|·| ≤ r + t)) fun x y p q => by grw [abs_add_le, p, q],
    (b.add e hT).congr fun _ => by ring⟩

theorem sum {X : ι → Draw → ℝ} {v r : ι → ℝ} (T : ι → Set Src) (h : ∀ i ∈ s, Soft (T i) (X i) (v i) (r i))
    (hT : Apart s T S := by pr_side) : Soft S (fun d => ∑ i ∈ s, X i d) (∑ i ∈ s, v i) (∑ i ∈ s, r i) := by
  choose! A a b using h
  --> A : ι → Draw → ℝ;  a : ∀ i ∈ s, Mean (T i) (A i) 0 fun x => |x| ≤ r i
  --> b : ∀ i ∈ s, Safe (T i) (fun d => X i d - A i d) (v i)
  refine ⟨_, (Mean.sum (fun i hi => (a i hi).mono (hT.subset hi)) fun x e => ?_).congr (fun _ => rfl) (by simp),
    (Safe.sum T b hT).congr (by simp)⟩
  --> x : ι → ℝ;  e : ∀ i ∈ s, |x i| ≤ r i  ⊢ |∑ i ∈ s, x i| ≤ ∑ i ∈ s, r i
  exact (abs_sum_le_sum_abs ..).trans (sum_le_sum e)

theorem iid (h : Soft T X v r) (n : ℕ) : Soft {k | k.1 ∧ k.2 < n} (fun d => ∑ i ∈ range n, X (Chance.part d i)) (n * v) (n * r) :=
  (sum ({sub ·}) fun i (hi : i ∈ range n) => h.part i).imp (by simp) (by simp)

theorem lin_of (h : Soft S Y v r) (f : ℝ → ℝ) (hb : ∀ y, f y ≤ b) (hf : ∀ y, ∀ u ≤ v + r, u + 1 - Real.exp (u - y) ≤ f y) :
    Lin S (fun d => f (Y d)) v b := by
  have s := h.simple.map f
  --> s : Simple S fun d => f (Y d)
  obtain ⟨A, a, b⟩ := h
  --> hb : ∀ (y : ℝ), f y ≤ b✝;  A : Draw → ℝ;  a : Mean S A 0 fun x => |x| ≤ r
  --> b : Safe S (fun d => Y d - A d) v  ⊢ Lin S (fun d => f (Y d)) v b✝
  refine ⟨s, fun _ => hb _, le_trans ?_ (E_mono (a.1.map₂ b.1 fun a y => v + a + 1 - Real.exp (v - y)) s fun d => ?_)⟩
  --> ⊢ v ≤ E fun d => v + A d + 1 - Real.exp (v - (Y d - A d))
  · simp [a.3]; /-> ⊢ v ≤ v + 1 - E fun d => Real.exp (v - (Y d - A d)) -/ linarith [b.exp_le]
  --> d : Draw  ⊢ v + A d + 1 - Real.exp (v - (Y d - A d)) ≤ f (Y d)
  · rw [sub_sub_eq_add_sub]; /-> ⊢ v + A d + 1 - Real.exp (v + A d - Y d) ≤ f (Y d) -/ exact hf _ _ (by grw [le_abs_self (A d), a.2 d])

theorem clip (h : Soft S Y v r) (hb : v + r + 1 ≤ b) : Lin S (fun d => min (Y d) b) v b :=
  h.lin_of (min · b) (by simp) fun y u _ => le_min (by linarith [Real.add_one_le_exp (u - y)]) (by linarith [Real.exp_pos (u - y)])

end Soft

/-- Markov's inequality with a random threshold, which gains 1 on average. -/
theorem Safe.final_rand (h : Safe {k | k.1} X v) {P : Draw → Prop} (hP : (1 : ℝ) / 10 ^ 9 < law.real {d | P d})
    (hc : ∀ d, P d → X d + Real.log ((randint d 0 1000 + 1) / 1000) ≤ c) : v ≤ c + 20.724 := by
  let F (x : ℝ) (d : Draw) : Prop := randint d 0 1000 < ⌊Real.exp (c - x) * 1000⌋₊
  have s x : Simple {slot 0} (F x) := (Simple.randint 0 1000).map (· < _)
  have k x : E (fun d => if F x d then 1 else 0) ≤ Real.exp c * Real.exp (-x) := by
    have := Nat.floor_le (a := Real.exp (c - x) * 1000) (by positivity)
    --> this : ↑⌊Real.exp (c - x) * 1000⌋₊ ≤ Real.exp (c - x) * 1000
    rw [E_randint (fun r => if r < ⌊Real.exp (c - x) * 1000⌋₊ then 1 else 0) 0 (by simp), avg_eq, sum_boole, ← Real.exp_add, ← sub_eq_add_neg]
    --> ⊢ ↑(#({x_1 ∈ range 1000 | x_1 < ⌊Real.exp (c - x) * 1000⌋₊})) / ↑1000 ≤ Real.exp (c - x)
    grw [card_le_card (t := range ⌊Real.exp (c - x) * 1000⌋₊) (by intro; simp), card_range, this]; /-> ⊢ Real.exp (c - x) * 1000 / ↑1000 ≤ Real.exp (c - x) -/ simp
  have h1 := hP.trans_le (MeasureTheory.measureReal_mono (s₂ := {d | F (X d) d}) fun d p => Nat.le_floor (by
    --> d : Draw;  p : d ∈ {d | P d}  ⊢ ↑(randint d 0 1000).succ ≤ Real.exp (c - X d) * 1000
    grw [← hc d p, add_sub_cancel_left, Real.exp_log (by positivity)]; /-> ⊢ ↑(randint d 0 1000).succ ≤ (↑(randint d 0 1000) + 1) / 1000 * 1000 -/ simp))
  --> h1 : 1 / 10 ^ 9 < law.real {d | F (X d) d}
  have e := E_bind (F := fun x d => if F x d then (1 : ℝ) else 0) (T := {slot 0}) h.1 (fun d => (Simple.randint 0 1000).map fun r => if r < _ then _ else _) (by simp)
  --> e : E (andThen X fun x d => if F x d then 1 else 0) = E fun d => E fun d_1 => if F (X d) d_1 then 1 else 0
  have p := ((h.1.mono (T := .univ)).map₂ (Simple.randint 0 1000) Prod.mk).prob fun x => x.2 < ⌊Real.exp (c - x.1) * 1000⌋₊
  --> p : law.real {d | (X d, randint d 0 1000).2 < ⌊Real.exp (c - (X d, randint d 0 1000).1) * 1000⌋₊} = E fun d => if (X d, randint d 0 1000).2 < ⌊Real.exp (c - (X d, randint d 0 1000).1) * 1000⌋₊ then 1 else 0
  replace h1 := h1.trans_le ((p.trans e).trans_le (h.1.E_le (fun x => E fun d => if F x d then 1 else 0) (fun x => Real.exp c * Real.exp (-x)) fun _ => k _))
  --> h1 : 1 / 10 ^ 9 < E fun d => Real.exp c * Real.exp (-X d)
  grw [E_const_mul, h.2, ← Real.exp_add] at h1
  --> h1 : 1 / 10 ^ 9 < Real.exp (c + -v)
  by_contra! hv
  --> hv : c + 20.724 < v  ⊢ False
  grw [show c + -v ≤ -((36 : ℕ) * 0.57566) by norm_num; linarith, Real.exp_neg, Real.exp_nat_mul,
    ← Real.sum_le_exp_of_nonneg (by norm_num) 8] at h1
  --> h1 : 1 / 10 ^ 9 < ((∑ i ∈ range 8, 0.57566 ^ i / ↑i.factorial) ^ 36)⁻¹
  norm_num [sum_range_succ, Nat.factorial] at h1

end
end Hub.Prob
end

section -- Hub.Defs
/-! Shared definitions (frozen; ask lead). See ./DESIGN.md. -/

namespace Hub
noncomputable section
open Matrix Finset
open scoped Polynomial ComplexConjugate
export Problem (Site)

/-! ## Time and frequency -/

/-- The number of time slices. Opaque even to the kernel: use `M_def`. -/
irreducible_def M : ℕ := 2 ^ 56

instance M_neZero : NeZero M := ⟨by simp [M_def]⟩

abbrev Time := Fin M

/-- `n` stands for the frequency `ω = (2n+1)π`, and `-1 - n` for `-ω`. -/
abbrev Freq := ZMod M

/-- `|ω| = (2 * level n + 1)π`. -/
def level (n : Freq) : ℕ := min n.val (M - 1 - n.val)

def angle (n : Freq) : ℝ := Real.pi * (2 * n.val + 1) / (2 * M)

/-- `exp (-iωτ)` at `τ = t / M`. -/
def wave (n : Freq) (t : ℕ) : ℂ := Complex.exp ((-(2 * angle n * t) : ℝ) * Complex.I)

/-- About `|ω|`. -/
def chord (n : Freq) : ℝ := 2 * M * Real.sin (angle n)

/-- About `i / ω`. -/
def atom (n : Freq) : ℂ := (Real.cos (angle n) / chord n : ℝ) * Complex.I

/-- About `exp (-e / M)`: the transfer factor of an orbital of energy `e`. -/
def decay (e : ℝ) : ℝ := (2 * M - e) / (2 * M + e)

/-- About `1 / (e - iω)`: the propagator of that orbital, with `1/2 - occupation` at equal times. -/
def prop (e : ℝ) (n : Freq) : ℂ := atom n + e / (chord n ^ 2 * (1 + atom n * e))

def poles (m : ℕ) (w e : ℕ → ℝ) (n : Freq) : ℂ := ∑ j ∈ range m, w j * prop (e j) n

/-- The reference size of a line, about `‖K‖` between nearest neighbours. -/
def weight (n : Freq) : ℝ := 1 / (chord n ^ 2 + 23 / 2)

def ballCentre (E : ℝ) (n : Freq) : ℂ := (prop E n + prop (-E) n) / 2

/-- Equal to `β * (prop E n - prop (-E) n) / (2 * E)`. -/
def ballRadius (E β : ℝ) (n : Freq) : ℝ := β / (chord n ^ 2 + (E * Real.cos (angle n)) ^ 2)

def ballPoint (E β : ℝ) (t : ℂ) (n : Freq) : ℂ := ballCentre E n + Complex.I * t * ballRadius E β n

def timeKer (g : Freq → ℂ) : Matrix Time Time ℂ := of fun t t' => ∑ n, g n * wave n t * conj (wave n t')

def fullKer {X : Type} (G : Freq → Matrix X X ℂ) : Matrix (Time × X) (Time × X) ℂ :=
  of fun a b => timeKer (fun n => G n a.2 b.2) a.1 b.1

/-- A complex number in numerics is a function of a last argument: 0 for re, 1 for im. -/
def cx (f : ℕ → ℝ) : ℂ := ⟨f 0, f 1⟩

/-! ## The interacting partition function divided by the free one -/

def coupling : ℝ := 9 / (5 * M)

def pm {ι : Type} [DecidableEq ι] (A : Matrix ι ι ℂ) (S : Finset ι) : ℂ :=
  (A.submatrix (Subtype.val : S → ι) Subtype.val).det

def pairing {ι : Type} [DecidableEq ι] [Fintype ι] (A B : Matrix ι ι ℂ) : ℂ :=
  ∑ S : Finset ι, (-coupling : ℂ) ^ S.card * pm A S * pm B S

def zloc (g g' : Freq → ℂ) : ℂ := pairing (timeKer g) (timeKer g')

def zball (E β : ℝ) (t : ℂ) : ℂ := zloc (ballPoint E β t) (ballPoint E β (-t))

/-! ## The lattice -/

def hopping (L : ℕ) : Matrix (Site L) (Site L) ℂ := of fun x y =>
  -∑ i, ((if y = x + Pi.single i 1 then 1 else 0) + if x = y + Pi.single i 1 then 1 else 0)

theorem hopping_isHermitian (L : ℕ) : (hopping L).IsHermitian := by
  ext x y
  --> x y : Site L  ⊢ (hopping L)ᴴ x y = hopping L x y
  simp [hopping, add_comm]

def energy (L : ℕ) [NeZero L] : Site L → ℝ := (hopping_isHermitian L).eigenvalues

def modes (L : ℕ) [NeZero L] : Matrix (Site L) (Site L) ℂ := (hopping_isHermitian L).eigenvectorUnitary

def ofEnergy (L : ℕ) [NeZero L] (f : ℝ → ℂ) : Matrix (Site L) (Site L) ℂ :=
  modes L * diagonal (fun k => f (energy L k)) * (modes L)ᴴ

def zlattice (L : ℕ) [NeZero L] (G : Freq → ℝ → ℂ) : ℂ :=
  pairing (fullKer fun n => ofEnergy L (G n)) (fullKer fun n => ofEnergy L (G n))

def trueG (n : Freq) (ε : ℝ) : ℂ := prop (ε + 9 / 10) n

def freePressure (L : ℕ) [NeZero L] : ℝ :=
  9 / 20 + (∑ k, 2 * Real.log (1 + Real.exp (-(energy L k + 9 / 10)))) / (L : ℝ) ^ 3

abbrev Vec := Fin 3 → ℤ

def toSite (L : ℕ) (x : Vec) : Site L := fun i => x i

def hopOp : Module.End ℂ (Vec → ℂ) :=
  -∑ i, (LinearMap.funLeft ℂ ℂ (· + Pi.single i 1) + LinearMap.funLeft ℂ ℂ (· - Pi.single i 1))

/-- The kernel of `p (hopping)` on `ℤ³`. -/
def realSpace (p : ℂ[X]) : Vec → ℂ := Polynomial.aeval hopOp p (Pi.single 0 1)

/-- The displacements that a line can have. Opaque even to the kernel: use `mem_reach`. -/
irreducible_def reach : Finset Vec := (Fintype.piFinset fun _ => Icc (-63) 63).erase 0

theorem mem_reach {x : Vec} : x ∈ reach ↔ x ≠ 0 ∧ ∀ i, |x i| ≤ 63 := by
  rw [reach_def, mem_erase, Fintype.mem_piFinset]
  --> ⊢ (x ≠ 0 ∧ ∀ (a : Fin 3), x a ∈ Icc (-63) 63) ↔ x ≠ 0 ∧ ∀ (i : Fin 3), |x i| ≤ 63
  simp only [mem_Icc, abs_le]

/-! ## Vertices. The flavours of legs are 0 = ↑ source, 1 = ↑ destination, 2 = ↓ source, 3 = ↓ destination. -/

abbrev Count := Fin 4 → ℕ

abbrev Legs := Fin 4 → List Freq

abbrev Neutral (t : Count) : Prop := t 0 = t 1 ∧ t 2 = t 3

def borderMat {τ ι : Type} (g T : Freq → ℂ) (t : τ → Time) (src dst : ι → Freq) : Matrix (τ ⊕ ι) (τ ⊕ ι) ℂ :=
  fromBlocks ((timeKer g).submatrix t t) (of fun p i => wave (src i) (t p))
    (of fun j p => -conj (wave (dst j) (t p))) (of fun j i => if dst j = src i then T (src i) else 0)

def border (g T : Freq → ℂ) (S : Finset Time) (src dst : List Freq) : ℂ :=
  if src.length = dst.length then
    (borderMat g T (Subtype.val : S → Time) (fun i : Fin src.length => src.getD i 0) fun i => dst.getD i 0).det
  else 0

def moment (g T : Freq → ℂ) (ν : Legs) : ℂ :=
  ∑ S : Finset Time, (-coupling : ℂ) ^ S.card * border g T S (ν 0) (ν 1) * border g T S (ν 2) (ν 3)

def vertex (g T : Freq → ℂ) (ν : Legs) : ℂ := moment g T ν / zloc g g

def lists {α : Type} (s : Finset α) (m : ℕ) : Finset (List α) :=
  (Fintype.piFinset fun _ : Fin m => s).map ⟨List.ofFn, List.ofFn_injective⟩

def tuples {α : Type} (s : Finset α) (e : Count) : Finset (Fin 4 → List α) :=
  Fintype.piFinset fun i => lists s (e i)

def legProd {α : Type} (w : α → ℝ) (ν : Fin 4 → List α) : ℝ := ∏ i, ((ν i).map w).prod

/-- Schur test: `‖f‖`, as a map from `β` absorbed legs to `e` emitted ones, has norm `≤ c` on `ℓ²(weight)`. -/
def OpBound (f : Legs → ℂ) (β e : Count) (c : ℝ) : Prop :=
  ∃ p q : Legs → Legs → ℝ, (∀ μ ν, 0 ≤ p μ ν ∧ 0 ≤ q μ ν) ∧
    (∀ μ ∈ tuples univ β, ∀ ν ∈ tuples univ e, ‖f fun i => μ i ++ ν i‖ ^ 2 ≤ p μ ν * q μ ν) ∧
    (∀ μ ∈ tuples univ β, ∑ ν ∈ tuples univ e, legProd weight ν * p μ ν ≤ c) ∧
    (∀ ν ∈ tuples univ e, ∑ μ ∈ tuples univ β, legProd weight μ * q μ ν ≤ c)

/-! ## The analytic family from the local propagator `g` at `ζ = 0` to `trueG` at some `ζ = z < 1` -/

structure Family where
  g : Freq → ℂ
  T : Freq → ℂ
  D : ℕ
  /-- The coefficient of `ζ ^ (m + 1)`, a polynomial in the band energy. -/
  coeff : ℕ → Freq → ℂ[X]
  degree_le : ∀ m n, (coeff m n).natDegree ≤ 63
  mean_zero : ∀ m n, realSpace (coeff m n) 0 = 0

namespace Family
variable (F : Family)

def poly (ζ : ℂ) (n : Freq) : ℂ[X] := ∑ m ∈ range F.D, ζ ^ (m + 1) • F.coeff m n

def K (ζ : ℂ) (x : Vec) (n : Freq) : ℂ := realSpace (F.poly ζ n) x

def den (ζ : ℂ) (n : Freq) (ε : ℝ) : ℂ := 1 + F.T n * (F.poly ζ n).eval (ε : ℂ)

def G (ζ : ℂ) (n : Freq) (ε : ℝ) : ℂ := F.g n + (F.poly ζ n).eval (ε : ℂ) / F.den ζ n ε

def denProd (L : ℕ) [NeZero L] (ζ : ℂ) : ℂ := (∏ n, ∏ k, F.den ζ n (energy L k)) ^ 2

def dualZ (L : ℕ) [NeZero L] (ζ : ℂ) : ℂ := F.denProd L ζ * zlattice L (F.G ζ) / zloc F.g F.g ^ L ^ 3

def InBall (E β ρ R : ℝ) : Prop := ∀ ζ : ℂ, ‖ζ‖ ≤ ρ → ∀ n, ∀ ε : ℝ, |ε| ≤ 6 →
  F.den ζ n ε ≠ 0 ∧ ‖F.G ζ n ε - ballCentre E n‖ ≤ R * ballRadius E β n

/-- `F.G z` is within `δ` of `trueG`, summed over frequencies, in units of the ball's radius. -/
def Close (E β z δ : ℝ) : Prop := ∃ d : Freq → ℝ, ∑ n, d n ≤ δ ∧
  ∀ n, ∀ ε : ℝ, |ε| ≤ 6 → ‖F.G z n ε - trueG n ε‖ ≤ d n * ballRadius E β n

/-- `log (dualZ L ζ) / L³ = ∑ k, (P k).eval ζ` as formal power series, to any order on a large enough torus. -/
structure IsLog (P : ℕ → ℂ[X]) : Prop where
  zero : P 0 = 0
  dvd : ∀ k, Polynomial.X ^ k ∣ P k
  newton : ∀ N, ∀ᶠ L in Filter.atTop, ∃ Z : ℂ[X],
    (∀ ζ, F.denProd (L + 1) ζ ≠ 0 → Z.eval ζ = F.dualZ (L + 1) ζ) ∧
    Polynomial.X ^ N ∣ Z.derivative - (L + 1) ^ 3 • (∑ k ∈ range (N + 1), P k).derivative * Z

end Family

/-- The Taylor polynomial of degree `N`, at `z`. -/
def truncAt (N : ℕ) (z : ℂ) (p : ℂ[X]) : ℂ := ∑ m ∈ range (N + 1), p.coeff m * z ^ m

/-! ## Graphs -/

@[ext] structure Edge (V : Type) where
  spin : Fin 2
  src : V
  dst : V
deriving DecidableEq

/-- An edge with its propagator. -/
abbrev Line (V : Type) := Edge V × (Freq → ℂ)

/-- The flavour at the other end of a line. -/
def mate : Fin 4 → Fin 4 := ![1, 0, 3, 2]

variable {V : Type} [DecidableEq V]

/-- The edge between `v` and `w` that has flavour `i` at `v`. -/
def edge (i : Fin 4) (v w : V) : Edge V := ![⟨0, v, w⟩, ⟨0, w, v⟩, ⟨1, v, w⟩, ⟨1, w, v⟩] i

def Edge.tip (e : Edge V) (i : Fin 4) : V := if i.val % 2 = 0 then e.src else e.dst

abbrev Edge.At (e : Edge V) (i : Fin 4) (v : V) : Prop := e.spin.val = i.val / 2 ∧ e.tip i = v

def verts (G : Multiset (Edge V)) : Finset V := (G.map (·.src) + G.map (·.dst)).toFinset

/-- The legs at `v` whose other end satisfies `p`. -/
def legCount (G : Multiset (Edge V)) (v : V) (p : V → Prop) [DecidablePred p] : Count :=
  fun i => G.countP fun e => e.At i v ∧ p (e.tip (mate i))

/-- The sign of the stable permutation taking one list to the other, or 0 if there is none. -/
def matchSign : List V → List V → ℤ
  | [], ds => if ds = [] then 1 else 0
  | s :: ss, ds => if s ∈ ds then (-1) ^ ds.idxOf s * matchSign ss (ds.erase s) else 0

def graphSign (G : List (Edge V)) : ℤ := matchSign (G.map fun e => (e.spin, e.src)) (G.map fun e => (e.spin, e.dst))

def legsAt (G : List (Edge V × Freq)) (v : V) : Legs := fun i => (G.filter fun l => l.1.At i v).map (·.2)

def graphValue (f : V → Legs → ℂ) (G : List (Line V)) : ℂ :=
  graphSign (G.map (·.1)) * ∑ ν ∈ lists univ G.length,
    (G.zipWith (fun l n => l.2 n) ν).prod * ∏ v ∈ verts (G.map (·.1)), f v (legsAt ((G.map (·.1)).zip ν) v)

def latticeValue (K : Vec → Freq → ℂ) (f : Legs → ℂ) (G : Multiset (Edge Vec)) : ℂ :=
  graphValue (fun _ => f) (G.toList.map fun e => (e, K (e.dst - e.src)))

def Antisym (f : Legs → ℂ) : Prop := ∀ (ν : Legs) i l a b r,
  f (Function.update ν i (l ++ a :: b :: r)) = -f (Function.update ν i (l ++ b :: a :: r))

/-! ## The expansion -/

/-- The counts with at most `k` legs in total. -/
def counts (k : ℕ) : Finset Count := (Fintype.piFinset fun _ => range (k + 1)).filter fun e => ∑ i, e i ≤ k

def symFactor (e : Count) : ℕ := ∏ i, (e i).factorial

/-- For each `x` in `d i`, an edge between `y` and `y + x` with flavour `i` at `y`. -/
def fan (y : Vec) (d : Fin 4 → List Vec) : Multiset (Edge Vec) :=
  ∑ i, (d i : Multiset Vec).map fun x => edge i y (y + x)

/-- Finish site `y` by giving it `e` more lines, to unfinished sites. -/
def grow (C : ℕ → Finset Vec → Multiset (Edge Vec) → ℂ) (k : ℕ) (X : Finset Vec) (G : Multiset (Edge Vec))
    (y : Vec) (e : Count) : ℂ :=
  (∑ d ∈ tuples (reach.filter (y + · ∉ X)) e, C (k - ∑ i, e i) (insert y X) (G + fan y d)) / symFactor e

/-- `C k X G` is the coefficient of `λ ^ k` in `(∑ H, λ ^ |H| * latticeValue (G + H) / H!) / Z λ`, where the
multisets of edges `H` avoid the finished sites `X`, and `Z` is the same sum for `X = ∅` and `G = 0`. -/
structure Expansion (K : Vec → Freq → ℂ) (f : Legs → ℂ) (C : ℕ → Finset Vec → Multiset (Edge Vec) → ℂ) : Prop where
  zero : ∀ X G, C 0 X G = latticeValue K f G
  empty : ∀ k, C (k + 1) ∅ 0 = 0
  step : ∀ k X G, ∀ y ∉ X, C k X G = ∑ e ∈ counts k, grow C k X G y e
  close : ∀ k X G, verts G ⊆ X → C k X G = latticeValue K f G * C k X 0
  charged : ∀ k X G, ∀ y ∈ X, ¬Neutral (legCount G y fun _ => True) → C k X G = 0

/-- The sum per site of the connected graphs with `k` lines. -/
def rootSum (C : ℕ → Finset Vec → Multiset (Edge Vec) → ℂ) (k : ℕ) : ℂ :=
  ∑ e ∈ counts k, (e 0 + e 2 : ℕ) / (k : ℂ) * grow C k ∅ 0 0 e

/-! ## Its majorant -/

/-- An open line: the flavour that it has at the unfinished site where it ends, and that site. -/
abbrev Stub := Fin 4 × Vec

def stubs (y : Vec) (d : Fin 4 → List Vec) : Multiset Stub :=
  ∑ i, (d i : Multiset Vec).map fun x => (mate i, y + x)

def arrivals (S : Multiset Stub) (y : Vec) : Count := fun i => S.count (i, y)

def spawn (κ : Vec → ℝ) (c : Count → Count → ℝ) (N : ℕ → Finset Vec → Multiset Stub → ℝ)
    (k : ℕ) (X : Finset Vec) (S : Multiset Stub) (y : Vec) (e : Count) : ℝ :=
  c (arrivals S y) e / symFactor e *
    ∑ d ∈ tuples reach e, legProd κ d * N (k - ∑ i, e i) (insert y X) (S.filter (·.2 ≠ y) + stubs y d)

/-- `N k X S` bounds `‖C k X G‖`, divided by the `κ` of the lines and the `c` of the finished vertices of `G`,
for all `G` with open lines `S`. Here `k` counts the lines that are still to be emitted. -/
structure Majorant (κ : Vec → ℝ) (c : Count → Count → ℝ) (N : ℕ → Finset Vec → Multiset Stub → ℝ) : Prop where
  nonneg : ∀ k X S, 0 ≤ N k X S
  empty : ∀ k, N k ∅ 0 ≤ if k = 0 then 1 else 0
  blocked : ∀ k X S, ∀ s ∈ S, s.2 ∈ X → N k X S = 0
  step : ∀ k X S, ∀ s ∈ S, N k X S ≤ ∑ e ∈ counts k with Neutral (arrivals S s.2 + e), spawn κ c N k X S s.2 e
  restart : ∀ k X, ∀ y ∉ X,
    N k (insert y X) 0 ≤ N k X 0 + ∑ e ∈ counts k with Neutral e ∧ e ≠ 0, spawn κ c N k X 0 y e

def rootMass (κ : Vec → ℝ) (c : Count → Count → ℝ) (N : ℕ → Finset Vec → Multiset Stub → ℝ) (k : ℕ) : ℝ :=
  ∑ e ∈ counts k with Neutral e, (e 0 + e 2 : ℕ) / (k : ℝ) * spawn κ c N k ∅ 0 0 e

/-- `c` bounds all the operator norms of `f`. -/
def NormBound (f : Legs → ℂ) (c : Count → Count → ℝ) : Prop :=
  ∀ β e, Neutral (β + e) → β + e ≠ 0 → OpBound f β e (c β e)

def LineBound (K : Vec → Freq → ℂ) (κ : Vec → ℝ) : Prop := ∀ x ∈ reach, ∀ n, ‖K x n‖ ≤ κ x * weight n

end
end Hub
end

section -- Hub.Lib.Wave
namespace Hub
open Finset
open scoped ComplexConjugate Real

theorem M_pos : 0 < M := NeZero.pos M

theorem M_real : (M : ℝ) = 2 ^ 56 := by norm_num [M_def]

theorem M_real_pos : (0 : ℝ) < M := by exact_mod_cast M_pos

/-! ## Reflection and levels -/

theorem val_rev (n : Freq) : (-1 - n).val = M - 1 - n.val := by
  have h := n.val_lt
  --> h : ZMod.val n < M
  have : -1 - n = ((M - 1 - n.val : ℕ) : Freq) := by
    rw [Nat.cast_sub (by omega), Nat.cast_sub M_pos]; /-> ⊢ -1 - n = ↑M - ↑(Nat.succ 0) - ↑(ZMod.val n) -/ simp
  rw [this, ZMod.val_natCast_of_lt (by omega)]

theorem level_rev (n : Freq) : level (-1 - n) = level n := by
  have h := n.val_lt
  --> h : ZMod.val n < M
  simp only [level, val_rev]; /-> ⊢ min (M - 1 - ZMod.val n) (M - 1 - (M - 1 - ZMod.val n)) = min (ZMod.val n) (M - 1 - ZMod.val n) -/ omega

theorem level_lt (n : Freq) : level n < M / 2 := by
  have := M_def
  --> this : M = 2 ^ 56
  unfold level; /-> ⊢ min (ZMod.val n) (M - 1 - ZMod.val n) < M / 2 -/ omega

theorem level_natCast {l : ℕ} (h : l < M / 2) : level l = l := by
  rw [level, ZMod.val_natCast_of_lt (by omega)]; /-> ⊢ min l (M - 1 - l) = l -/ omega

theorem eq_level_or (n : Freq) : n = level n ∨ n = -1 - level n := by
  unfold level
  --> ⊢ n = ↑(min (ZMod.val n) (M - 1 - ZMod.val n)) ∨ n = -1 - ↑(min (ZMod.val n) (M - 1 - ZMod.val n))
  rcases min_choice n.val (M - 1 - n.val) with h | h <;> rw [h]
  --> h : min (ZMod.val n) (M - 1 - ZMod.val n) = ZMod.val n  ⊢ n = ↑(ZMod.val n) ∨ n = -1 - ↑(ZMod.val n)
  · simp
  --> h : min (ZMod.val n) (M - 1 - ZMod.val n) = M - 1 - ZMod.val n
  --> ⊢ n = ↑(M - 1 - ZMod.val n) ∨ n = -1 - ↑(M - 1 - ZMod.val n)
  · simp [← val_rev]

theorem sum_freq_range {R : Type*} [AddCommMonoid R] (f : Freq → R) : ∑ n, f n = ∑ m ∈ range M, f m :=
  sum_nbij' ZMod.val Nat.cast (by simp [ZMod.val_lt]) (by simp) (by simp)
    (fun _ h => ZMod.val_natCast_of_lt (mem_range.1 h)) (by simp)

theorem sum_freq_level {R : Type*} [AddCommMonoid R] (f : Freq → R) :
    ∑ n, f n = ∑ l ∈ range (M / 2), (f l + f (-1 - l)) := by
  have h : M = M / 2 + M / 2 := by have := M_def; /-> this : M = 2 ^ 56 -/ omega
  rw [sum_freq_range, congrArg range h, sum_range_add, sum_add_distrib, ← sum_range_reflect (fun x => f ↑(M / 2 + x))]
  --> ⊢ ∑ x ∈ range (M / 2), f ↑x + ∑ j ∈ range (M / 2), f ↑(M / 2 + (M / 2 - 1 - j)) = ∑ x ∈ range (M / 2), f ↑x + ∑ x ∈ range (M / 2), f (-1 - ↑x)
  refine congrArg _ (sum_congr rfl fun l hl => congrArg f ?_)
  --> l : ℕ;  hl : l ∈ range (M / 2)  ⊢ ↑(M / 2 + (M / 2 - 1 - l)) = -1 - ↑l
  have : M / 2 + (M / 2 - 1 - l) = M - (1 + l) := by grind
  rw [this, Nat.cast_sub (by grind)]; simp; /-> ⊢ -↑l + -1 = -1 - ↑l -/ ring

theorem angle_pos (n : Freq) : 0 < angle n := by have := M_pos; unfold angle; /-> this : 0 < M  ⊢ 0 < π * (2 * ↑(ZMod.val n) + 1) / (2 * ↑M) -/ positivity

theorem angle_rev (n : Freq) : angle (-1 - n) = π - angle n := by
  have := M_real_pos
  --> this : 0 < ↑M
  have h := n.val_lt
  --> h : ZMod.val n < M
  rw [angle, angle, val_rev, Nat.cast_sub (by omega), Nat.cast_sub M_pos]
  --> ⊢ π * (2 * (↑M - ↑(Nat.succ 0) - ↑(ZMod.val n)) + 1) / (2 * ↑M) = π - π * (2 * ↑(ZMod.val n) + 1) / (2 * ↑M)
  field_simp; push_cast; /-> ⊢ 2 * (↑M - 1 - ↑(ZMod.val n)) + 1 = 2 * ↑M - (2 * ↑(ZMod.val n) + 1) -/ ring

theorem angle_lt_pi (n : Freq) : angle n < π := by simpa [angle_rev] using angle_pos (-1 - n)

theorem sin_angle_pos (n : Freq) : 0 < Real.sin (angle n) := Real.sin_pos_of_pos_of_lt_pi (angle_pos n) (angle_lt_pi n)

theorem chord_pos (n : Freq) : 0 < chord n := by have := M_pos; have := sin_angle_pos n; unfold chord; /-> this✝ : 0 < M;  this : 0 < Real.sin (angle n)  ⊢ 0 < 2 * ↑M * Real.sin (angle n) -/ positivity

theorem weight_pos (n : Freq) : 0 < weight n := by unfold weight; /-> ⊢ 0 < 1 / (chord n ^ 2 + 23 / 2) -/ positivity

theorem chord_rev (n : Freq) : chord (-1 - n) = chord n := by simp [chord, angle_rev]

theorem weight_rev (n : Freq) : weight (-1 - n) = weight n := by simp [weight, chord_rev]

theorem conj_atom (n : Freq) : conj (atom n) = -atom n := by
  simp only [atom, map_mul, Complex.conj_ofReal, Complex.conj_I, mul_neg]

theorem atom_re (n : Freq) : (atom n).re = 0 := by rw [atom, Complex.re_ofReal_mul]; /-> ⊢ Real.cos (angle n) / chord n * Complex.I.re = 0 -/ simp

theorem atom_im (n : Freq) : (atom n).im = Real.cos (angle n) / chord n := by rw [atom, Complex.im_ofReal_mul]; /-> ⊢ Real.cos (angle n) / chord n * Complex.I.im = Real.cos (angle n) / chord n -/ simp

theorem atom_rev (n : Freq) : atom (-1 - n) = -atom n := by
  simp only [atom, chord_rev, angle_rev, Real.cos_pi_sub, neg_div, Complex.ofReal_neg, neg_mul]

theorem prop_rev (e : ℝ) (n : Freq) : prop e (-1 - n) = conj (prop e n) := by
  simp [prop, atom_rev, conj_atom, chord_rev]

theorem poles_rev (m : ℕ) (w e : ℕ → ℝ) (n : Freq) : poles m w e (-1 - n) = conj (poles m w e n) := by
  simp [poles, prop_rev]

theorem chord_level (n : Freq) : chord (level n) = chord n := by
  rcases eq_level_or n with h | h
  --> h : n = ↑(level n)
  · rw [← h]
  --> h : n = -1 - ↑(level n)
  · rw [← chord_rev, ← h]

theorem weight_level (n : Freq) : weight (level n) = weight n := by simp [weight, chord_level]

theorem chord_eq (n : Freq) : chord n = 2 * M * Real.sin (π * (2 * level n + 1) / (2 * M)) := by
  rw [← chord_level, chord, angle, ZMod.val_natCast_of_lt (by have := level_lt n; /-> this : level n < M / 2  ⊢ level n < M -/ omega)]

theorem angle_level_le (n : Freq) : π * (2 * level n + 1) / (2 * M) ≤ π / 2 := by
  have := M_real_pos
  --> this : 0 < ↑M
  have : (2 * level n + 1 : ℝ) ≤ M := by have := level_lt n; norm_cast; /-> this : level n < M / 2  ⊢ 2 * level n + 1 ≤ M -/ omega
  grw [this]; field_simp; /-> ⊢ 1 ≤ 1 -/ rfl

theorem le_chord (n : Freq) : 2 * (2 * level n + 1) ≤ chord n := by
  have := M_real_pos
  --> this : 0 < ↑M
  grw [chord_eq, ← Real.mul_le_sin (by positivity) (angle_level_le n)]
  --> ⊢ 2 * (2 * ↑(level n) + 1) ≤ 2 * ↑M * (2 / π * (π * (2 * ↑(level n) + 1) / (2 * ↑M)))
  field_simp; rfl

theorem chord_le (n : Freq) : chord n ≤ π * (2 * level n + 1) := by
  have := M_real_pos
  --> this : 0 < ↑M
  grw [chord_eq, Real.sin_le (by positivity)]
  --> ⊢ 2 * ↑M * (π * (2 * ↑(level n) + 1) / (2 * ↑M)) ≤ π * (2 * ↑(level n) + 1)
  field_simp; rfl

theorem chord_mono {n m : Freq} (h : level n ≤ level m) : chord n ≤ chord m := by
  rw [chord_eq, chord_eq]
  --> ⊢ 2 * ↑M * Real.sin (π * (2 * ↑(level n) + 1) / (2 * ↑M)) ≤ 2 * ↑M * Real.sin (π * (2 * ↑(level m) + 1) / (2 * ↑M))
  gcongr 1
  --> ⊢ Real.sin (π * (2 * ↑(level n) + 1) / (2 * ↑M)) ≤ Real.sin (π * (2 * ↑(level m) + 1) / (2 * ↑M))
  exact Real.sin_le_sin_of_le_of_le_pi_div_two (le_trans (b := 0) (by linarith [Real.pi_pos]) (by positivity))
    (angle_level_le m) (by gcongr)

theorem weight_anti {n m : Freq} (h : level n ≤ level m) : weight m ≤ weight n := by
  have := chord_pos n
  --> this : 0 < chord n
  have := chord_mono h
  --> this : chord n ≤ chord m
  unfold weight; /-> ⊢ 1 / (chord m ^ 2 + 23 / 2) ≤ 1 / (chord n ^ 2 + 23 / 2) -/ gcongr

theorem weight_le (n : Freq) : weight n ≤ 1 / (2 * (2 * level n + 1)) ^ 2 := by
  unfold weight
  --> ⊢ 1 / (chord n ^ 2 + 23 / 2) ≤ 1 / (2 * (2 * ↑(level n) + 1)) ^ 2
  gcongr
  --> ⊢ (2 * (2 * ↑(level n) + 1)) ^ 2 ≤ chord n ^ 2 + 23 / 2
  grw [le_chord]; /-> ⊢ chord n ^ 2 ≤ chord n ^ 2 + 23 / 2 -/ norm_num

theorem one_add_atom_mul_ne (n : Freq) (e : ℝ) : 1 + atom n * e ≠ 0 := fun h => by
  --> ⊢ False
  simpa [atom_re] using congrArg Complex.re h

theorem atom_sq (n : Freq) : atom n ^ 2 = 1 / (2 * M) ^ 2 - 1 / (chord n : ℂ) ^ 2 := by
  have := M_real_pos
  --> this : 0 < ↑M
  have := sin_angle_pos n
  --> this : 0 < Real.sin (angle n)
  have : -(Real.cos (angle n) / chord n) ^ 2 = 1 / (2 * M) ^ 2 - 1 / chord n ^ 2 := by
    unfold chord; field_simp; /-> ⊢ -Real.cos (angle n) ^ 2 = Real.sin (angle n) ^ 2 - 1 -/ linarith [Real.sin_sq_add_cos_sq (angle n)]
  rw [atom, mul_pow, Complex.I_sq, mul_neg_one, ← Complex.ofReal_pow, ← Complex.ofReal_neg, this]; /-> ⊢ ↑(1 / (2 * ↑M) ^ 2 - 1 / chord n ^ 2) = 1 / (2 * ↑M) ^ 2 - 1 / ↑(chord n) ^ 2 -/ simp

/-! ## Waves -/

theorem norm_wave (n : Freq) (t : ℕ) : ‖wave n t‖ = 1 := Complex.norm_exp_ofReal_mul_I _

theorem wave_ne_zero (n : Freq) (t : ℕ) : wave n t ≠ 0 := Complex.exp_ne_zero _

theorem conj_wave (n : Freq) (t : ℕ) : conj (wave n t) = (wave n t)⁻¹ := (Complex.inv_eq_conj (norm_wave n t)).symm

theorem wave_eq_pow (n : Freq) (t : ℕ) : wave n t = wave n 1 ^ t := by
  simp only [wave, ← Complex.exp_nat_mul]; push_cast; /-> ⊢ Complex.exp (-(2 * ↑(angle n) * ↑t) * Complex.I) = Complex.exp (↑t * (-(2 * ↑(angle n) * 1) * Complex.I)) -/ ring_nf

theorem wave_zero (n : Freq) : wave n 0 = 1 := by simp [wave]

theorem wave_add (n : Freq) (t s : ℕ) : wave n (t + s) = wave n t * wave n s := by
  rw [wave_eq_pow, pow_add, ← wave_eq_pow, ← wave_eq_pow]

theorem wave_eq_char (n : Freq) (t : ℕ) : wave n t = wave 0 t * ZMod.stdAddChar (-(n * (t : Freq))) := by
  have h : -(n * (t : Freq)) = ((-(n.val * t) : ℤ) : Freq) := by simp
  have : (M : ℂ) ≠ 0 := NeZero.ne _
  rw [h, ZMod.stdAddChar_coe, wave, wave, ← Complex.exp_add, angle, angle, ZMod.val_zero]
  --> ⊢ Complex.exp (↑(-(2 * (π * (2 * ↑(ZMod.val n) + 1) / (2 * ↑M)) * ↑t)) * Complex.I) = Complex.exp (↑(-(2 * (π * (2 * ↑0 + 1) / (2 * ↑M)) * ↑t)) * Complex.I + 2 * ↑π * Complex.I * ↑(-(↑(ZMod.val n) * ↑t)) / ↑M)
  congr 1; push_cast; field_simp; /-> ⊢ -((2 * ↑(ZMod.val n) + 1) * ↑t) = ↑t * (-(2 * 0 + 1) + -(2 * ↑(ZMod.val n))) -/ ring

theorem wave_intCast (m : ℤ) (t : ℕ) : wave m t = Complex.exp ((-(π * (2 * m + 1) * t / M) : ℝ) * Complex.I) := by
  have : (M : ℂ) ≠ 0 := NeZero.ne _
  rw [wave_eq_char, show -(m * t : Freq) = (-(m * t) : ℤ) by simp, ZMod.stdAddChar_coe, wave, ← Complex.exp_add, angle,
    ZMod.val_zero]
  --> ⊢ Complex.exp (↑(-(2 * (π * (2 * ↑0 + 1) / (2 * ↑M)) * ↑t)) * Complex.I + 2 * ↑π * Complex.I * ↑(-(m * ↑t)) / ↑M) = …
  congr 1; push_cast; field_simp; /-> ⊢ ↑t * (-(2 * 0 + 1) + -(2 * ↑m)) = -(↑t * (2 * ↑m + 1)) -/ ring

theorem wave_M (n : Freq) : wave n M = -1 := by
  simpa [wave_eq_char n M, M_pos.ne'] using wave_intCast 0 M

theorem wave_rev (n : Freq) (t : ℕ) : wave (-1 - n) t = conj (wave n t) := by
  obtain ⟨m, rfl⟩ := ZMod.intCast_surjective n
  --> m : ℤ  ⊢ wave (-1 - ↑m) t = (starRingEnd ℂ) (wave (↑m) t)
  rw [show (-1 - m : Freq) = (-1 - m : ℤ) by simp, conj_wave, wave_intCast, wave_intCast, ← Complex.exp_neg]
  --> ⊢ Complex.exp (↑(-(π * (2 * ↑(-1 - m) + 1) * ↑t / ↑M)) * Complex.I) = Complex.exp (-(↑(-(π * (2 * ↑m + 1) * ↑t / ↑M)) * Complex.I))
  congr 1; push_cast; /-> ⊢ -(↑π * (2 * (-1 - ↑m) + 1) * ↑t / ↑M) * Complex.I = -(-(↑π * (2 * ↑m + 1) * ↑t / ↑M) * Complex.I) -/ ring

def timeEquiv : Time ≃ Freq :=
  ⟨fun t => (t : ℕ), fun n => ⟨n.val, n.val_lt⟩, fun t => Fin.ext (ZMod.val_natCast_of_lt t.2), fun n => by simp⟩

theorem wave_mul_conj (n n' : Freq) (t t' : ℕ) :
    wave n t * conj (wave n' t') = wave 0 t / wave 0 t' * ZMod.stdAddChar (n' * (t' : Freq) - n * (t : Freq)) := by
  rw [conj_wave, wave_eq_char n, wave_eq_char n']
  --> ⊢ wave 0 t * ZMod.stdAddChar (-(n * ↑t)) * (wave 0 t' * ZMod.stdAddChar (-(n' * ↑t')))⁻¹ = …
  simp [AddChar.map_neg_eq_inv, AddChar.map_sub_eq_div]; /-> ⊢ wave 0 t * (ZMod.stdAddChar (n * ↑t))⁻¹ * (ZMod.stdAddChar (n' * ↑t') * (wave 0 t')⁻¹) = wave 0 t / wave 0 t' * (ZMod.stdAddChar (n' * ↑t') / ZMod.stdAddChar (n * ↑t)) -/ ring

theorem sum_wave_time (n n' : Freq) : ∑ t : Time, wave n t * conj (wave n' t) = if n = n' then (M : ℂ) else 0 := by
  have := AddChar.sum_mulShift (n' - n) (ZMod.isPrimitive_stdAddChar M)
  --> this : ∑ x, ZMod.stdAddChar (x * (n' - n)) = ↑(if n' - n = 0 then Fintype.card Freq else 0)
  rw [← timeEquiv.sum_comp] at this
  --> this : ∑ i, ZMod.stdAddChar (timeEquiv i * (n' - n)) = ↑(if n' - n = 0 then Fintype.card Freq else 0)
  simp only [wave_mul_conj, div_self (wave_ne_zero _ _), ← sub_mul]
  --> ⊢ ∑ x, 1 * ZMod.stdAddChar ((n' - n) * ↑↑x) = if n = n' then ↑M else 0
  simpa [timeEquiv, mul_comm, sub_eq_zero, eq_comm (a := n')] using this

theorem sum_wave_freq (t t' : Time) : ∑ n, wave n t * conj (wave n t') = if t = t' then (M : ℂ) else 0 := by
  have := AddChar.sum_mulShift (timeEquiv t' - timeEquiv t) (ZMod.isPrimitive_stdAddChar M)
  --> this : ∑ x, ZMod.stdAddChar (x * (timeEquiv t' - timeEquiv t)) = ↑(if timeEquiv t' - timeEquiv t = 0 then Fintype.card Freq else 0)
  simp only [wave_mul_conj, ← mul_sum, ← mul_sub]
  --> ⊢ wave 0 ↑t / wave 0 ↑t' * ∑ i, ZMod.stdAddChar (i * (↑↑t' - ↑↑t)) = if t = t' then ↑M else 0
  erw [this]
  --> ⊢ wave 0 ↑t / wave 0 ↑t' * ↑(if timeEquiv t' - timeEquiv t = 0 then Fintype.card Freq else 0) = if t = t' then ↑M else 0
  rcases eq_or_ne t t' with rfl | h
  --> this : ∑ x, ZMod.stdAddChar (x * (timeEquiv t - timeEquiv t)) = ↑(if timeEquiv t - timeEquiv t = 0 then Fintype.card Freq else 0)
  --> ⊢ wave 0 ↑t / wave 0 ↑t * ↑(if timeEquiv t - timeEquiv t = 0 then Fintype.card Freq else 0) = if t = t then ↑M else 0
  · simp [wave_ne_zero]
  --> h : t ≠ t'
  · simp [sub_eq_zero, h, h.symm]

/-! ## Kernels in time -/

theorem timeKer_add (g g' : Freq → ℂ) : timeKer (g + g') = timeKer g + timeKer g' := by
  ext; /-> i✝ j✝ : Time  ⊢ timeKer (g + g') i✝ j✝ = (timeKer g + timeKer g') i✝ j✝ -/ simp [timeKer, add_mul, sum_add_distrib]

theorem timeKer_smul (c : ℂ) (g : Freq → ℂ) : timeKer (c • g) = c • timeKer g := by
  ext; /-> i✝ j✝ : Time  ⊢ timeKer (c • g) i✝ j✝ = (c • timeKer g) i✝ j✝ -/ simp [timeKer, mul_sum, mul_assoc]

theorem timeKer_poles (m : ℕ) (w e : ℕ → ℝ) (t t' : Time) :
    timeKer (poles m w e) t t' = ∑ j ∈ range m, w j * timeKer (prop (e j)) t t' := by
  simp only [timeKer, poles, Matrix.of_apply, sum_mul, mul_sum, mul_assoc]
  --> ⊢ ∑ x, ∑ x_1 ∈ range m, ↑(w x_1) * (prop (e x_1) x * (wave x ↑t * (starRingEnd ℂ) (wave x ↑t'))) = ∑ x ∈ range m, ∑ i, ↑(w x) * (prop (e x) i * (wave i ↑t * (starRingEnd ℂ) (wave i ↑t')))
  exact sum_comm

theorem prop_mul {e : ℝ} (he : 0 < 2 * M + e) (n : Freq) :
    2 * M * prop e n * (1 - decay e * conj (wave n 1)) = 1 + decay e * conj (wave n 1) := by
  have h1 := one_add_atom_mul_ne n e
  --> h1 : 1 + atom n * ↑e ≠ 0
  have h2 : (2 * M + e : ℂ) ≠ 0 := by exact_mod_cast he.ne'
  have h3 : (M : ℂ) ≠ 0 := NeZero.ne _
  have h4 : Complex.sin (angle n) ≠ 0 := by exact_mod_cast (sin_angle_pos n).ne'
  have hw : conj (wave n 1) = (Complex.cos (angle n) + Complex.sin (angle n) * Complex.I) ^ 2 := by
    rw [← Complex.exp_mul_I, conj_wave, wave, ← Complex.exp_neg, ← Complex.exp_nat_mul]; push_cast; /-> ⊢ Complex.exp (-(-(2 * ↑(angle n) * 1) * Complex.I)) = Complex.exp (2 * (↑(angle n) * Complex.I)) -/ ring_nf
  have ha : 2 * M * atom n * (1 - conj (wave n 1)) = 1 + conj (wave n 1) := by
    have := Complex.sin_sq_add_cos_sq (angle n)
    --> this : Complex.sin ↑(angle n) ^ 2 + Complex.cos ↑(angle n) ^ 2 = 1
    have := Complex.I_sq
    --> this : Complex.I ^ 2 = -1
    rw [hw, atom, chord]; push_cast; field_simp; /-> ⊢ Complex.cos ↑(angle n) * Complex.I * (1 - (Complex.cos ↑(angle n) + Complex.sin ↑(angle n) * Complex.I) ^ 2) = Complex.sin ↑(angle n) * (1 + (Complex.cos ↑(angle n) + Complex.sin ↑(angle n) * Complex.I) ^ 2) -/ grind
  have hp : prop e n = atom n + e * (1 / (2 * M) ^ 2 - atom n ^ 2) / (1 + atom n * e) := by
    rw [atom_sq, prop, ← div_div]; /-> ⊢ atom n + ↑e / ↑(chord n) ^ 2 / (1 + atom n * ↑e) = atom n + ↑e * (1 / (2 * ↑M) ^ 2 - (1 / (2 * ↑M) ^ 2 - 1 / ↑(chord n) ^ 2)) / (1 + atom n * ↑e) -/ ring
  rw [hp, decay]; push_cast; field_simp
  --> ⊢ (2 ^ 2 * ↑M ^ 2 * atom n * (1 + atom n * ↑e) + ↑e * (1 - 2 ^ 2 * ↑M ^ 2 * atom n ^ 2)) * (2 * ↑M + ↑e - (2 * ↑M - ↑e) * (starRingEnd ℂ) (wave n 1)) = 2 * ↑M * (1 + atom n * ↑e) * (2 * ↑M + ↑e + (2 * ↑M - ↑e) * (starRingEnd ℂ) (wave n 1))
  linear_combination (4 * M ^ 2 - e ^ 2) * ha

/-- The discrete `exp (-e τ) / (1 + exp (-e))`, with the mean of the two limits at 0. -/
noncomputable def propTime (e : ℝ) (s : ℕ) : ℝ := decay e ^ s / (1 + decay e ^ M) - if s = 0 then 1 / 2 else 0

theorem decay_pos {e : ℝ} (he : |e| < 2 * M) : 0 < decay e := by
  rw [abs_lt] at he
  --> he : -(2 * ↑M) < e ∧ e < 2 * ↑M
  exact div_pos (by linarith) (by linarith)

theorem prop_eq_sum {e : ℝ} (he : |e| < 2 * M) (n : Freq) :
    prop e n = ∑ s : Time, propTime e s * conj (wave n s) / M := by
  have hd := decay_pos he
  --> hd : 0 < decay e
  have h1 : (1 + decay e ^ M : ℂ) ≠ 0 := by norm_cast; /-> ⊢ ¬1 + decay e ^ M = 0 -/ positivity
  have h3 : (M : ℂ) ≠ 0 := NeZero.ne _
  have hg := geom_sum_mul_neg (decay e * conj (wave n 1)) M
  --> hg : (∑ i ∈ range M, (↑(decay e) * (starRingEnd ℂ) (wave n 1)) ^ i) * (1 - ↑(decay e) * (starRingEnd ℂ) (wave n 1)) = 1 - (↑(decay e) * (starRingEnd ℂ) (wave n 1)) ^ M
  simp only [mul_pow, ← map_pow, ← wave_eq_pow, wave_M, map_neg, map_one, mul_neg_one, sub_neg_eq_add] at hg
  --> hg : (∑ x ∈ range M, ↑(decay e) ^ x * (starRingEnd ℂ) (wave n x)) * … = 1 + ↑(decay e) ^ M
  have hp := prop_mul (e := e) (by linarith [abs_lt.1 he]) n
  --> hp : 2 * ↑M * prop e n * (1 - ↑(decay e) * (starRingEnd ℂ) (wave n 1)) = 1 + ↑(decay e) * (starRingEnd ℂ) (wave n 1)
  have : ∑ s ∈ range M, propTime e s * conj (wave n s) =
      (∑ s ∈ range M, decay e ^ s * conj (wave n s)) / (1 + decay e ^ M) - 1 / 2 := by
    simp [propTime, sub_mul, apply_ite Complex.ofReal, M_pos, wave_zero, sum_div, div_mul_eq_mul_div]
  rw [← sum_div, Fin.sum_univ_eq_sum_range fun s => propTime e s * conj (wave n s), this]
  --> ⊢ prop e n = ((∑ s ∈ range M, ↑(decay e) ^ s * (starRingEnd ℂ) (wave n s)) / (1 + ↑(decay e) ^ M) - 1 / 2) / ↑M
  rw [← hg] at h1 ⊢
  --> h1 : (∑ x ∈ range M, ↑(decay e) ^ x * (starRingEnd ℂ) (wave n x)) * (1 - ↑(decay e) * (starRingEnd ℂ) (wave n 1)) ≠ 0
  --> ⊢ prop e n = (… / ((∑ x ∈ range M, ↑(decay e) ^ x * (starRingEnd ℂ) (wave n x)) * (1 - ↑(decay e) * (starRingEnd ℂ) (wave n 1))) - 1 / 2) / ↑M
  obtain ⟨_, _⟩ := mul_ne_zero_iff.1 h1
  --> left✝ : ∑ x ∈ range M, ↑(decay e) ^ x * (starRingEnd ℂ) (wave n x) ≠ 0
  --> right✝ : 1 - ↑(decay e) * (starRingEnd ℂ) (wave n 1) ≠ 0
  field_simp
  --> ⊢ prop e n * … * 2 * ↑M = 2 - (1 - ↑(decay e) * (starRingEnd ℂ) (wave n 1))
  linear_combination hp

theorem sum_prop_wave {e : ℝ} (he : |e| < 2 * M) {s : ℕ} (hs : s < M) : ∑ n, prop e n * wave n s = propTime e s := by
  simp only [prop_eq_sum he, sum_mul]
  --> ⊢ ∑ x, ∑ i, ↑(propTime e ↑i) * (starRingEnd ℂ) (wave x ↑i) / ↑M * wave x s = ↑(propTime e s)
  rw [sum_comm]
  --> ⊢ ∑ y, ∑ x, ↑(propTime e ↑y) * (starRingEnd ℂ) (wave x ↑y) / ↑M * wave x s = ↑(propTime e s)
  trans ∑ t : Time, propTime e t / M * ∑ n, wave n (⟨s, hs⟩ : Time) * conj (wave n t)
  --> ⊢ … = ∑ t, ↑(propTime e ↑t) / ↑M * ∑ n, wave n ↑⟨s, hs⟩ * (starRingEnd ℂ) (wave n ↑t)
  · simp only [mul_sum]; congr! 2; /-> x✝¹ : Time;  a✝¹ : x✝¹ ∈ univ;  x✝ : Freq;  a✝ : x✝ ∈ univ  ⊢ ↑(propTime e ↑x✝¹) * (starRingEnd ℂ) (wave x✝ ↑x✝¹) / ↑M * wave x✝ s = ↑(propTime e ↑x✝¹) / ↑M * (wave x✝ s * (starRingEnd ℂ) (wave x✝ ↑x✝¹)) -/ ring
  --> ⊢ ∑ t, ↑(propTime e ↑t) / ↑M * ∑ n, wave n ↑⟨s, hs⟩ * (starRingEnd ℂ) (wave n ↑t) = ↑(propTime e s)
  · simp only [sum_wave_freq ⟨s, hs⟩]; /-> ⊢ (∑ x, ↑(propTime e ↑x) / ↑M * if ⟨s, hs⟩ = x then ↑M else 0) = ↑(propTime e s) -/ simp [M_pos.ne']

theorem timeKer_eq (g : Freq → ℂ) (t t' : Time) :
    timeKer g t t' = if (t' : ℕ) ≤ t then ∑ n, g n * wave n (t - t') else -∑ n, g n * wave n (M + t - t') := by
  simp only [timeKer, Matrix.of_apply, ← sum_neg_distrib, mul_assoc, ← mul_neg, conj_wave]
  --> ⊢ ∑ x, g x * (wave x ↑t * (wave x ↑t')⁻¹) = if ↑t' ≤ ↑t then ∑ n, g n * wave n (↑t - ↑t') else ∑ x, g x * -wave x (M + ↑t - ↑t')
  split_ifs with h <;> congr! 2 with n <;> rw [mul_inv_eq_iff_eq_mul₀ (wave_ne_zero _ _)]
  --> h : ↑t' ≤ ↑t;  n : Freq;  a✝ : n ∈ univ  ⊢ wave n ↑t = wave n (↑t - ↑t') * wave n ↑t'
  · rw [← wave_add, Nat.sub_add_cancel h]
  --> h : ¬↑t' ≤ ↑t;  n : Freq;  a✝ : n ∈ univ  ⊢ wave n ↑t = -wave n (M + ↑t - ↑t') * wave n ↑t'
  · rw [neg_mul, ← wave_add, Nat.sub_add_cancel (by omega)]; /-> ⊢ wave n ↑t = -wave n (M + ↑t) -/ simp [wave_add, wave_M]

theorem timeKer_prop {e : ℝ} (he : |e| < 2 * M) (t t' : Time) :
    timeKer (prop e) t t' = (if (t' : ℕ) ≤ t then propTime e (t - t') else -propTime e (M + t - t') : ℝ) := by
  rw [timeKer_eq]
  --> ⊢ (if ↑t' ≤ ↑t then ∑ n, prop e n * wave n (↑t - ↑t') else -∑ n, prop e n * wave n (M + ↑t - ↑t')) = …
  split_ifs <;> rw [sum_prop_wave he (by omega)]; /-> h✝ : ¬↑t' ≤ ↑t  ⊢ -↑(propTime e (M + ↑t - ↑t')) = ↑(-propTime e (M + ↑t - ↑t')) -/ simp

theorem timeKer_poles_eq {m : ℕ} {w e : ℕ → ℝ} (he : ∀ j < m, |e j| < 2 * M) (t t' : Time) :
    timeKer (poles m w e) t t' = (if (t' : ℕ) ≤ t then ∑ j ∈ range m, w j * propTime (e j) (t - t')
      else -∑ j ∈ range m, w j * propTime (e j) (M + t - t') : ℝ) := by
  rw [timeKer_poles, sum_congr rfl fun j hj => by rw [timeKer_prop (he j (mem_range.1 hj))]]
  --> ⊢ ∑ j ∈ range m, ↑(w j) * ↑(if ↑t' ≤ ↑t then propTime (e j) (↑t - ↑t') else -propTime (e j) (M + ↑t - ↑t')) = …
  split_ifs <;> simp

end Hub
end

section -- Hub.Lib.Util
namespace Hub
open Numerics

@[simp] theorem cx_re (f : ℕ → ℝ) : (cx f).re = f 0 := rfl

@[simp] theorem cx_im (f : ℕ → ℝ) : (cx f).im = f 1 := rfl

theorem norm_cx (f : ℕ → ℝ) : ‖cx f‖ = √(f 0 ^ 2 + f 1 ^ 2) := Complex.norm_eq_sqrt_sq_add_sq _

theorem M_lit : M = 72057594037927936 := M_def

theorem u_level_eq (n : ℕ) : u_level n = level n := by rw [level, ZMod.val_natCast, M_lit]; /-> ⊢ u_level n = min (n % 72057594037927936) (72057594037927936 - 1 - n % 72057594037927936) -/ rfl

theorem u_angle_eq (n : ℕ) : u_angle n = angle n := by rw [angle, ZMod.val_natCast, M_lit]; /-> ⊢ u_angle n = Real.pi * (2 * ↑(n % 72057594037927936) + 1) / (2 * ↑72057594037927936) -/ norm_num [u_angle]

theorem u_chord_eq (n : ℕ) : u_chord n = chord n := by
  rw [← chord_level, chord, u_chord, u_angle_eq, u_level_eq, M_real]; /-> ⊢ 144115188075855872 * Real.sin (angle ↑(level ↑n)) = 2 * 2 ^ 56 * Real.sin (angle ↑(level ↑n)) -/ norm_num

theorem u_atom_eq (n : ℕ) : u_atom n = (atom n).im := by rw [atom_im, u_atom, u_angle_eq, u_chord_eq]

theorem u_weight_eq (n : ℕ) : u_weight n = weight n := by rw [u_weight, u_chord_eq, weight]

theorem u_prop_eq (e : ℝ) (n : ℕ) : cx (u_prop e n) = prop e n := by
  have := chord_pos n
  --> this : 0 < chord ↑n
  rw [prop, ← Complex.ofReal_pow]
  --> ⊢ cx (u_prop e n) = atom ↑n + ↑e / (↑(chord ↑n ^ 2) * (1 + atom ↑n * ↑e))
  apply Complex.ext <;>
    simp [u_prop, u_atom_eq, u_chord_eq, atom_re, Complex.div_re, Complex.div_im, Complex.normSq_apply, -Complex.ofReal_pow] <;>
    field_simp
  --> ⊢ (atom ↑n).im * (chord ↑n ^ 2 * (1 + (atom ↑n).im ^ 2 * e ^ 2) - e ^ 2) = (atom ↑n).im * (chord ↑n ^ 2 * (1 + (atom ↑n).im ^ 2 * e ^ 2) + -e ^ 2)
  ring

theorem u_wave_eq (n t : ℕ) : cx (u_wave n t) = wave n t := by
  apply Complex.ext <;> simp [u_wave, wave, u_angle_eq, Complex.exp_re, Complex.exp_im]

theorem u_decay_eq (e : ℝ) : u_decay e = decay e := by norm_num [u_decay, decay, M_real]

theorem u_propTime_eq (e : ℝ) (s : ℕ) : u_propTime e s = propTime e s := by rw [u_propTime, u_decay_eq, propTime, M_lit]

theorem u_search_eq (x : ℝ) (lo b : ℕ) (h : lo ≤ ⌊x⌋₊) : u_search x lo b = min ⌊x⌋₊ (lo + 2 ^ b - 1) := by
  induction b generalizing lo with
  --> ⊢ u_search x lo 0 = min ⌊x⌋₊ (lo + 2 ^ 0 - 1)
  | zero => simp [u_search, h]
  | succ b ih =>
    --> ih : ∀ lo ≤ ⌊x⌋₊, u_search x lo b = min ⌊x⌋₊ (lo + 2 ^ b - 1)
    --> ⊢ u_search x lo (b + 1) = min ⌊x⌋₊ (lo + 2 ^ (b + 1) - 1)
    have := Nat.two_pow_pos b
    --> this : 0 < 2 ^ b
    rw [u_search, if_neg b.succ_ne_zero]
    --> ⊢ u_search x (if x < ↑(lo + 2 ^ (b + 1 - 1)) then lo else lo + 2 ^ (b + 1 - 1)) (b + 1 - 1) = min ⌊x⌋₊ (lo + 2 ^ (b + 1) - 1)
    simp only [Nat.add_sub_cancel, ← Nat.floor_lt' (show lo + 2 ^ b ≠ 0 by omega)]
    --> ⊢ u_search x (if ⌊x⌋₊ < lo + 2 ^ b then lo else lo + 2 ^ b) b = min ⌊x⌋₊ (lo + 2 ^ (b + 1) - 1)
    split_ifs <;> rw [ih] <;> omega

theorem u_floor_eq (x : ℝ) : u_floor x = min ⌊x⌋₊ (2 ^ 64 - 1) := by
  simp only [u_floor, u_search_eq _ _ _ (Nat.zero_le _)]
  --> ⊢ (if x < 4294967296 then min ⌊x⌋₊ (0 + 2 ^ 32 - 1) else min ⌊x⌋₊ (0 + 2 ^ 64 - 1)) = min ⌊x⌋₊ (2 ^ 64 - 1)
  split_ifs with h
  --> h : x < 4294967296  ⊢ min ⌊x⌋₊ (0 + 2 ^ 32 - 1) = min ⌊x⌋₊ (2 ^ 64 - 1)
  · have : ⌊x⌋₊ < 4294967296 := (Nat.floor_lt' (by simp)).2 (by simpa)
    omega
  --> h : ¬x < 4294967296  ⊢ min ⌊x⌋₊ (0 + 2 ^ 64 - 1) = min ⌊x⌋₊ (2 ^ 64 - 1)
  · omega

theorem u_floor_of_lt {x : ℝ} (h : x < 2 ^ 64) : u_floor x = ⌊x⌋₊ := by
  have : ⌊x⌋₊ < 2 ^ 64 := (Nat.floor_lt' (by simp)).2 (by exact_mod_cast h)
  rw [u_floor_eq]; /-> ⊢ min ⌊x⌋₊ (2 ^ 64 - 1) = ⌊x⌋₊ -/ omega

theorem u_round_near {x : ℝ} (h0 : 0 ≤ x) (h : x ≤ 2 ^ 63) : |u_round x - x| ≤ 0.50000001 := by
  rw [u_round, u_floor_of_lt (by linarith), abs_le]
  --> ⊢ -0.50000001 ≤ ↑⌊x + 0.4999999917⌋₊ - x ∧ ↑⌊x + 0.4999999917⌋₊ - x ≤ 0.50000001
  constructor <;> linarith [Nat.floor_le (a := x + 0.4999999917) (by positivity), Nat.lt_floor_add_one (x + 0.4999999917)]

end Hub
end

section -- Hub.Oracle.Code
/-! A tuple is four words, one for each flavour, of at most 4 legs with levels below 32767. -/

namespace Hub.Oracle
noncomputable section
open Numerics

def freq (m : ℕ) : Freq := m - 32768

def word (s : ℕ) : List Freq := (Nat.digits 65536 s).map freq

def legs (s0 s1 s2 s3 : ℕ) : Legs := ![word s0, word s1, word s2, word s3]

def digit (n : Freq) : ℕ := (n + 32768).val

def pack (l : List Freq) : ℕ := Nat.ofDigits 65536 (l.map digit)

def unpack (c : ℕ) : ℂ := ⟨(c / 2 ^ 32 : ℕ) / 2 ^ 31 - 1, (c % 2 ^ 32 : ℕ) / 2 ^ 31 - 1⟩

/-- The words fit in 64 bits, and have the type `(a, b)`. -/
structure HasType (s0 s1 s2 s3 a b : ℕ) : Prop where
  le : a ≤ 4 ∧ b ≤ 4
  len : (word s0).length = a ∧ (word s1).length = a ∧ (word s2).length = b ∧ (word s3).length = b

/-- The largest level. -/
def top (ν : Legs) : ℕ := Finset.univ.sup fun i => (ν i).toFinset.sup level

theorem top_le {ν : Legs} {l : ℕ} : top ν ≤ l ↔ ∀ i, ∀ n ∈ ν i, level n ≤ l := by simp [top]

theorem cx_unpack (c : ℕ) : cx (vx_unpack c) = unpack c := by norm_num [cx, vx_unpack, unpack, div_eq_mul_inv]

theorem word_zero : word 0 = [] := by simp [word]

theorem word_of_pos {s : ℕ} (h : 0 < s) : word s = freq (s % 65536) :: word (s / 65536) := by
  rw [word, Nat.digits_def' (by simp) h]; /-> ⊢ List.map freq (s % 65536 :: Nat.digits 65536 (s / 65536)) = freq (s % 65536) :: word (s / 65536) -/ rfl

theorem word_cons {m : ℕ} (h0 : 0 < m) (h : m < 65536) (s : ℕ) : word (m + 65536 * s) = freq m :: word s := by
  rw [word_of_pos (by omega)]; /-> ⊢ freq ((m + 65536 * s) % 65536) :: word ((m + 65536 * s) / 65536) = freq m :: word s -/ congr 2 <;> omega

theorem length_word_le {s a : ℕ} : (word s).length ≤ a ↔ s < 65536 ^ a := by
  rw [word, List.length_map, Nat.digits_length_le_iff (by simp)]

theorem vx_len_eq (s : ℕ) : vx_len s = min (word s).length 4 := by
  have h := @length_word_le s
  --> h : ∀ {a : ℕ}, (word s).length ≤ a ↔ s < 65536 ^ a
  have := h (a := 0); have := h (a := 1); have := h (a := 2); have := h (a := 3)
  --> this✝² : (word s).length ≤ 0 ↔ s < 65536 ^ 0;  this✝¹ : (word s).length ≤ 1 ↔ s < 65536 ^ 1
  --> this✝ : (word s).length ≤ 2 ↔ s < 65536 ^ 2;  this : (word s).length ≤ 3 ↔ s < 65536 ^ 3
  unfold vx_len; /-> ⊢ (if s = 0 then 0 else if s < 65536 then 1 else if s < 4294967296 then 2 else if s < 281474976710656 then 3 else 4) = min (word s).length 4 -/ split_ifs <;> omega

theorem word_getD {s i : ℕ} (h : i < vx_len s) : (word s).getD i 0 = freq (vx_digit s i) := by
  rw [vx_len_eq, lt_min_iff, word, List.length_map] at h
  --> h : i < (Nat.digits 65536 s).length ∧ i < 4
  have := Nat.getD_digits s i (b := 65536) (by simp)
  --> this : (Nat.digits 65536 s).getD i 0 = s / 65536 ^ i % 65536
  obtain ⟨h, h4⟩ := h
  --> h : i < (Nat.digits 65536 s).length;  h4 : i < 4
  simp [h] at this
  --> this : (Nat.digits 65536 s)[i] = s / 65536 ^ i % 65536
  simp [word, h, this]
  --> ⊢ freq (s / 65536 ^ i % 65536) = freq (vx_digit s i)
  interval_cases i <;> simp [vx_digit]

theorem word_eq {s a : ℕ} (h : (word s).length = a) (ha : a ≤ 4) : word s = .ofFn fun i : Fin a => freq (vx_digit s i) :=
  List.ext_getElem (by simpa) fun i hi _ => by simpa [hi] using word_getD (s := s) (i := i) (by rw [vx_len_eq]; /-> ⊢ i < min (word s).length 4 -/ omega)

theorem val_freq {m : ℕ} (h : m < 65536) : (freq m).val = (m + (M - 32768)) % M := by
  rw [← ZMod.val_natCast, Nat.cast_add, Nat.cast_sub (by simp [M_def])]; /-> ⊢ ZMod.val (freq m) = (↑m + (↑M - ↑32768)).val -/ simp [freq, sub_eq_add_neg]

theorem level_freq {m : ℕ} (h : m < 65536) : level (freq m) = vx_level m := by
  rw [level, val_freq h, M_lit, vx_level]; /-> ⊢ min ((m + (72057594037927936 - 32768)) % 72057594037927936) (72057594037927936 - 1 - (m + (72057594037927936 - 32768)) % 72057594037927936) = m - 32768 + (32767 - m) -/ omega

theorem freq_digit (n : Freq) : freq (digit n) = n := by simp [freq, digit]

theorem digit_freq {m : ℕ} (h : m < 65536) : digit (freq m) = m := by simp [freq, digit, M_lit]; /-> ⊢ m < 72057594037927936 -/ omega

theorem digit_mem {n : Freq} (h : level n < 32767) : 0 < digit n ∧ digit n < 65536 := by
  have : digit n = (n.val + 32768) % M := by rw [← ZMod.val_natCast]; /-> ⊢ digit n = (↑(ZMod.val n + 32768)).val -/ simp [digit]
  have h1 := n.val_lt
  --> h1 : ZMod.val n < M
  rw [level] at h
  --> h : min (ZMod.val n) (M - 1 - ZMod.val n) < 32767
  generalize n.val = v at *
  --> v : ℕ;  h : min v (M - 1 - v) < 32767;  this : digit n = (v + 32768) % M;  h1 : v < M
  rw [M_lit] at *; /-> h : min v (72057594037927936 - 1 - v) < 32767;  this : digit n = (v + 32768) % 72057594037927936;  h1 : v < 72057594037927936 -/ omega

theorem pack_cons (n : Freq) (l : List Freq) : pack (n :: l) = digit n + 65536 * pack l := rfl

theorem word_pack {l : List Freq} (h : ∀ n ∈ l, level n < 32767) : word (pack l) = l := by
  induction l with
  --> h : ∀ n ∈ [], level n < 32767  ⊢ word (pack []) = []
  | nil => exact word_zero
  | cons n l ih =>
    --> n : Freq;  ih : (∀ n ∈ l, level n < 32767) → word (pack l) = l;  h : ∀ n_1 ∈ n :: l, level n_1 < 32767
    --> ⊢ word (pack (n :: l)) = n :: l
    rw [List.forall_mem_cons] at h
    --> h : level n < 32767 ∧ ∀ x ∈ l, level x < 32767
    rw [pack_cons, word_cons (digit_mem h.1).1 (digit_mem h.1).2, freq_digit, ih h.2]

end
end Hub.Oracle
end

section -- Hub.Bulk.Base
/-! Costs and estimators. -/

namespace Hub.Bulk
noncomputable section
open Finset Numerics Prob Chance
open scoped ComplexConjugate

abbrev ρ (x : ℝ) : ℝ := Real.exp (-(x * bk_ln))

abbrev pw (c : ℕ) : ℝ := ρ (c - 16777216)

theorem rho_eq (x) : bk_rho x = ρ x := rfl

theorem rho_add (x y) : ρ (x + y) = ρ x * ρ y := by rw [← Real.exp_add, ρ]; /-> ⊢ Real.exp (-((x + y) * bk_ln)) = Real.exp (-(x * bk_ln) + -(y * bk_ln)) -/ ring_nf

theorem rho_sub (x y) : ρ (x - y) = ρ x / ρ y := by rw [← Real.exp_sub, ρ]; /-> ⊢ Real.exp (-((x - y) * bk_ln)) = Real.exp (-(x * bk_ln) - -(y * bk_ln)) -/ ring_nf

theorem rho_zero : ρ 0 = 1 := by simp

theorem rho_anti {x y} (h : x ≤ y) : ρ y ≤ ρ x := by unfold ρ bk_ln; /-> ⊢ Real.exp (-(y * (Real.log 2 / 64))) ≤ Real.exp (-(x * (Real.log 2 / 64))) -/ gcongr

theorem rho_le_one {x} (h : 0 ≤ x) : ρ x ≤ 1 := rho_zero ▸ rho_anti h

theorem rho_sum {ι : Type} (s : Finset ι) (f : ι → ℝ) : ρ (∑ i ∈ s, f i) = ∏ i ∈ s, ρ (f i) := by
  simp [← Real.exp_sum, sum_mul]

theorem rho_64 (n : ℕ) {x} (h : x = 64 * (n : ℝ) := by norm_num) : ρ x = (2 ^ n)⁻¹ := by
  rw [ρ, h, Real.exp_neg, show 64 * n * bk_ln = n * Real.log 2 by rw [bk_ln]; ring, Real.exp_nat_mul, Real.exp_log two_pos]

theorem pw_eq (c) : bk_pw c = pw c := by
  unfold bk_pw bk_pwT; split_ifs with h
  --> h : 16773120 ≤ c ∧ c < 16789504  ⊢ bk_rho (↑(c - 16773120) - 4096) = pw c
  · rw [Nat.cast_sub h.1]; /-> ⊢ bk_rho (↑c - ↑16773120 - 4096) = pw c -/ exact congrArg ρ (by push_cast; /-> ⊢ ↑c - 16773120 - 4096 = ↑c - 16777216 -/ ring)
  --> h : ¬(16773120 ≤ c ∧ c < 16789504)  ⊢ bk_rho (↑c - 16777216) = pw c
  · rfl

theorem pw_add (c a) : pw (c + a) = pw c * ρ a := by rw [← rho_add]; /-> ⊢ pw (c + a) = ρ (↑c - 16777216 + ↑a) -/ exact congrArg ρ (by push_cast; /-> ⊢ ↑c + ↑a - 16777216 = ↑c - 16777216 + ↑a -/ ring)

theorem pw_anti {b c} (h : b ≤ c) : pw c ≤ pw b := rho_anti (by gcongr)

theorem pw_off (a) : pw (16777216 + a) = ρ a := by simp

/-- Vertex costs have an offset. -/
abbrev vpw (c : ℝ) : ℝ := ρ (c - 3072)

theorem pw_voff (a) : pw (16774144 + a) = vpw a := congrArg ρ (by push_cast; /-> ⊢ 16774144 + ↑a - 16777216 = ↑a - 3072 -/ ring)

theorem pw_top : pw 16777217 < 1 := by norm_num [bk_ln, Real.log_pos]

theorem floor_near {x e : ℝ} {N : ℕ} (h0 : 0 ≤ x) (h : x ≤ N) (he : 0 ≤ e) :
    (min ⌊x - e⌋₊ N : ℕ) ≤ x ∧ x ≤ (min ⌊x - e⌋₊ N : ℕ) + 1 + e := by
  rw [min_eq_left (Nat.floor_le_of_le (by linarith))]
  --> ⊢ ↑⌊x - e⌋₊ ≤ x ∧ x ≤ ↑⌊x - e⌋₊ + 1 + e
  exact ⟨by grw [sub_le_self x he, Nat.floor_le h0], by linarith [Nat.lt_floor_add_one (x - e)]⟩

theorem width_near (c : ℕ) : bk_width c ≤ 2 ^ 63 * ρ c ∧ 2 ^ 63 * ρ c ≤ bk_width c + 2 := by
  rw [bk_width, bk_widthT, u_floor_eq, rho_eq]
  --> ⊢ ↑(min ⌊9223372036854775808 * ρ ↑(min c 4032) - 0.3⌋₊ (2 ^ 64 - 1)) ≤ 2 ^ 63 * ρ ↑c ∧ 2 ^ 63 * ρ ↑c ≤ ↑(min ⌊9223372036854775808 * ρ ↑(min c 4032) - 0.3⌋₊ (2 ^ 64 - 1)) + 2
  obtain h | h := le_total c 4032
  --> h : c ≤ 4032
  · have := floor_near (x := 9223372036854775808 * ρ c) (e := 0.3) (N := 2 ^ 64 - 1) (by positivity)
      (by grw [rho_le_one c.cast_nonneg]; norm_num) (by norm_num)
    --> this : ↑(min ⌊9223372036854775808 * ρ ↑c - 0.3⌋₊ (2 ^ 64 - 1)) ≤ 9223372036854775808 * ρ ↑c ∧ 9223372036854775808 * ρ ↑c ≤ ↑(min ⌊9223372036854775808 * ρ ↑c - 0.3⌋₊ (2 ^ 64 - 1)) + 1 + 0.3
    rw [min_eq_left h]; /-> ⊢ ↑(min ⌊9223372036854775808 * ρ ↑c - 0.3⌋₊ (2 ^ 64 - 1)) ≤ 2 ^ 63 * ρ ↑c ∧ 2 ^ 63 * ρ ↑c ≤ ↑(min ⌊9223372036854775808 * ρ ↑c - 0.3⌋₊ (2 ^ 64 - 1)) + 2 -/ constructor <;> linarith
  --> h : 4032 ≤ c
  have := rho_anti (Nat.cast_le.2 h)
  --> this : ρ ↑c ≤ ρ ↑4032
  rw [min_eq_right h]
  --> ⊢ ↑(min ⌊9223372036854775808 * ρ ↑4032 - 0.3⌋₊ (2 ^ 64 - 1)) ≤ 2 ^ 63 * ρ ↑c ∧ 2 ^ 63 * ρ ↑c ≤ ↑(min ⌊9223372036854775808 * ρ ↑4032 - 0.3⌋₊ (2 ^ 64 - 1)) + 2
  rw [rho_64 63 (x := (4032 : ℕ))] at *
  --> this : ρ ↑c ≤ (2 ^ 63)⁻¹
  --> ⊢ ↑(min ⌊9223372036854775808 * (2 ^ 63)⁻¹ - 0.3⌋₊ (2 ^ 64 - 1)) ≤ 2 ^ 63 * ρ ↑c ∧ 2 ^ 63 * ρ ↑c ≤ ↑(min ⌊9223372036854775808 * (2 ^ 63)⁻¹ - 0.3⌋₊ (2 ^ 64 - 1)) + 2
  rw [Nat.floor_eq_zero.2 (by norm_num), zero_min, Nat.cast_zero]
  --> ⊢ 0 ≤ 2 ^ 63 * ρ ↑c ∧ 2 ^ 63 * ρ ↑c ≤ 0 + 2
  exact ⟨by positivity, by linarith⟩

theorem pr_near (c : ℕ) : bk_pr c ≤ 2 ^ 52 * ρ c ∧ 2 ^ 52 * ρ c ≤ bk_pr c + 2 := by
  have := width_near (c + 704)
  --> this : ↑(bk_width (c + 704)) ≤ 2 ^ 63 * ρ ↑(c + 704) ∧ 2 ^ 63 * ρ ↑(c + 704) ≤ ↑(bk_width (c + 704)) + 2
  rw [Nat.cast_add, rho_add, rho_64 11 (x := (704 : ℕ))] at this
  --> this : ↑(bk_width (c + 704)) ≤ 2 ^ 63 * (ρ ↑c * (2 ^ 11)⁻¹) ∧ 2 ^ 63 * (ρ ↑c * (2 ^ 11)⁻¹) ≤ ↑(bk_width (c + 704)) + 2
  rw [bk_pr]; /-> ⊢ ↑(bk_width (c + 704)) ≤ 2 ^ 52 * ρ ↑c ∧ 2 ^ 52 * ρ ↑c ≤ ↑(bk_width (c + 704)) + 2 -/ constructor <;> linarith

theorem le_lg {n : ℕ} (h : n ≤ 2 ^ 52) : n ≤ 2 ^ 52 * ρ (bk_lg n) := by
  suffices ∀ c i : ℕ, n ≤ 2 ^ 52 * ρ c → n ≤ 2 ^ 52 * ρ (bk_lgGo n c i) from this _ _ (by grw [h]; /-> this : ∀ (c i : ℕ), ↑n ≤ 2 ^ 52 * ρ ↑c → ↑n ≤ 2 ^ 52 * ρ ↑(bk_lgGo n c i)  ⊢ ↑(2 ^ 52) ≤ 2 ^ 52 * ρ ↑0 -/ norm_num [rho_zero])
  --> ⊢ ∀ (c i : ℕ), ↑n ≤ 2 ^ 52 * ρ ↑c → ↑n ≤ 2 ^ 52 * ρ ↑(bk_lgGo n c i)
  intro c i hc
  --> c i : ℕ;  hc : ↑n ≤ 2 ^ 52 * ρ ↑c
  fun_induction bk_lgGo n c i with
  --> hc : ↑n ≤ 2 ^ 52 * ρ ↑c✝  ⊢ ↑n ≤ 2 ^ 52 * ρ ↑c✝
  | case1 => exact hc
  --> h✝ : ¬i = 0
  --> ih : ↑n ≤ 2 ^ 52 * ρ ↑(if h : n ≤ bk_pr (c + i) then c + i else c) → ↑n ≤ 2 ^ 52 * ρ ↑(bk_lgGo n (if h : n ≤ bk_pr (c + i) then c + i else c) (i / 2))
  --> ⊢ ↑n ≤ 2 ^ 52 * ρ ↑(bk_lgGo n (if n ≤ bk_pr (c + i) then c + i else c) (i / 2))
  | case2 c i _ ih => apply ih; split_ifs with h; /-> h : n ≤ bk_pr (c + i)  ⊢ ↑n ≤ 2 ^ 52 * ρ ↑(c + i) -/ exacts [(Nat.cast_le.2 h).trans (pr_near _).1, hc]

theorem lg_le (n) : bk_lg n ≤ 4096 := by
  have (c i : _) : bk_lgGo n c i ≤ c + 2 * i := by fun_induction bk_lgGo n c i <;> grind
  exact this _ _

/-- `Soft`, with the radius in units of `2 ^ (-24)`. -/
abbrev Mild (S : Set Src) (X : Chance.Draw → ℝ) (v : ℝ) (r : ℕ) : Prop := Soft S X v (r / 2 ^ 24)

theorem lift_le {x} (h : x < 1) : Real.exp (-bk_lift x) ≤ 1 - x := by
  dsimp only [bk_lift]; split_ifs with b
  --> b : x * x < 23365020751953125e-20  ⊢ Real.exp (-(x + x * x * 0.5078125)) ≤ 1 - x
  · refine (exp_neg_up h).trans' (Real.exp_le_exp.2 (neg_le_neg ?_))
    --> ⊢ pr_up x ≤ x + x * x * 0.5078125
    have := mul_self_nonneg x
    --> this : 0 ≤ x * x
    grw [pr_up, max_le (show x ≤ 1 / 65 by nlinarith only [b]) (by norm_num)] <;> norm_num; /-> ⊢ x * x / (128 / 65) ≤ x * x * (65 / 128) -/ nlinarith
  --> b : ¬x * x < 23365020751953125e-20  ⊢ Real.exp (- -Real.log (1 - x)) ≤ 1 - x
  rw [neg_neg, Real.exp_log (by linarith)]

theorem up_zero (r) : bk_up 0 r = 0 := by simp +contextual [bk_up, bk_lift]

theorem mild_up {S X v} (h : Lin S X v (pw 16777217)) (r) : Mild S (fun d => bk_up (X d) r) v r := by
  have (x) (h : x < 1) : ∃ a : ℝ, |a| ≤ r / 2 ^ 25 ∧ Real.exp (-(bk_up x r - a)) ≤ 1 - (x - a) := by
    dsimp only [bk_up]; split_ifs
    --> h✝ : r = 0  ⊢ ∃ a, |a| ≤ ↑r / 2 ^ 25 ∧ Real.exp (-(bk_lift x - a)) ≤ 1 - (x - a)
    · exact ⟨0, by simp [*], by simpa using lift_le h⟩
    --> h✝¹ : ¬r = 0;  h✝ : |x| * 33554433 < ↑r  ⊢ ∃ a, |a| ≤ ↑r / 2 ^ 25 ∧ Real.exp (-(x - a)) ≤ 1 - (x - a)
    · exact ⟨x, by linarith [abs_nonneg x], by simp⟩
    --> h✝¹ : ¬r = 0;  h✝ : ¬|x| * 33554433 < ↑r
    --> ⊢ ∃ a, |a| ≤ ↑r / 2 ^ 25 ∧ Real.exp (-(bk_clamp x (↑r * 298e-10) + bk_lift (x - bk_clamp x (↑r * 298e-10)) - a)) ≤ 1 - (x - a)
    have := r.cast_nonneg (α := ℝ)
    --> this : 0 ≤ ↑r
    refine ⟨_, ?_, by rw [add_sub_cancel_left]; /-> ⊢ Real.exp (-bk_lift (x - bk_clamp x (↑r * 298e-10))) ≤ 1 - (x - bk_clamp x (↑r * 298e-10)) -/ exact lift_le (by unfold bk_clamp; /-> ⊢ x - max (-(↑r * 298e-10)) (min x (↑r * 298e-10)) < 1 -/ grind)⟩
    --> ⊢ |bk_clamp x (↑r * 298e-10)| ≤ ↑r / 2 ^ 25
    unfold bk_clamp; /-> ⊢ |max (-(↑r * 298e-10)) (min x (↑r * 298e-10))| ≤ ↑r / 2 ^ 25 -/ grind
  choose! f l e using this
  --> f : ℝ → ℝ;  l : ∀ x < 1, |f x| ≤ ↑r / 2 ^ 25
  --> e : ∀ x < 1, Real.exp (-(bk_up x r - f x)) ≤ 1 - (x - f x)
  have lt d := (h.2 d).trans_lt pw_top
  --> lt : ∀ (d : Draw), X d < 1
  replace l d := abs_le.1 (l _ (lt d))
  --> l : ∀ (d : Draw), -(↑r / 2 ^ 25) ≤ f (X d) ∧ f (X d) ≤ ↑r / 2 ^ 25
  have a := h.1.map f
  --> a : Simple S fun d => f (X d)
  have p := E_mono a (.const (S := S) _) (l · |>.2)
  --> p : (E fun d => f (X d)) ≤ E fun x => ↑r / 2 ^ 25
  have q := E_mono (.const (S := S) _) a (l · |>.1)
  --> q : (E fun x => -(↑r / 2 ^ 25)) ≤ E fun d => f (X d)
  rw [E_const] at p q
  --> p : (E fun d => f (X d)) ≤ ↑r / 2 ^ 25;  q : -(↑r / 2 ^ 25) ≤ E fun d => f (X d)
  let m := E fun d => f (X d)
  have : Lin S (fun d => X d - f (X d)) (v - m) (1 + r / 2 ^ 25) := ⟨h.1.map₂ a _, fun d => by linarith [lt d, l d], by simpa [m] using h.3⟩
  exact ⟨fun d => f (X d) - m, ⟨a.map (· - _), fun d => abs_le.2 (by constructor <;> linarith [l d]), by simp [m]⟩,
    (((this.safe_of (h.1.map fun x => bk_up x r - f x) fun d => e _ (lt d)).const_add m).congr fun d => by ring).imp (by simp)⟩

theorem mild_sum {X : ℕ → _} {v : ℕ → ℝ} {n r} (h : ∀ i < n, Mild {k | k.2 = i} (X i) (v i) (r / n)) :
    Mild .univ (∑ i ∈ Finset.range n, X i ·) (∑ i ∈ Finset.range n, v i) r :=
  (Soft.sum (s := .range n) (fun i => {k | k.2 = i}) fun i a => h i (Finset.mem_range.1 a)).imp le_rfl (by
    --> ⊢ ∑ i ∈ range n, ↑(r / n) / 2 ^ 24 ≤ ↑r / 2 ^ 24
    rw [← Finset.sum_div, ← Nat.cast_sum]; gcongr; /-> ⊢ ∑ x ∈ range n, r / n ≤ r -/ simp [Nat.mul_div_le])

theorem dist_eq (a b : ℕ) : (bk_dist a b : ℝ) = |(a : ℝ) - b| := by
  exact_mod_cast congrArg (Int.cast (R := ℝ)) (by grind [bk_dist] : (bk_dist a b : ℤ) = |(a : ℤ) - b|)

/-- `X d c b` estimates `pw c * v`. -/
structure Good (X : Draw → ℕ → ℕ → ℝ) (v : ℝ) : Prop where
  le : v ≤ 1
  mild : ∀ c, ∀ b ≤ 16777216, Mild .univ (X · c b) (pw c * v) b
  lin : ∀ c b, 16777216 < b → b + 13 ≤ c → Lin .univ (X · c b) (pw c * v) (pw b)

namespace Good
variable {X : Draw → ℕ → ℕ → ℝ} {v w : ℝ}

theorem imp (h : Good X v) (e : w ≤ v) : Good X w :=
  ⟨e.trans h.1, fun c b p => (h.2 c b p).imp (by gcongr), fun c b p q => (h.3 c b p q).imp (by gcongr)⟩

theorem const {f : ℕ → ℝ} (w) (hf : ∀ c, f c = pw c * w) (hv : v ≤ w) (hw : w ≤ 1) : Good (fun _ c _ => f c) v :=
  imp ⟨hw, fun c _ _ => .const (hf c).ge, fun c b _ _ => .const (hf c).ge (by grw [hf, hw, mul_one]; exact pw_anti (by omega))⟩ hv

theorem zero (h : v ≤ 0) : Good (fun _ _ _ => 0) v := const 0 (by simp) h (by simp)

theorem giveUp {a : ℕ} (h : v ≤ ρ a) : Good (fun _ c _ => bk_pw (c + a)) v :=
  const _ (fun _ => by rw [pw_eq, pw_add]) h (rho_le_one a.cast_nonneg)

theorem shift (h : Good X v) (a : ℕ) : Good (fun d c => X d (c + a)) (ρ a * v) := by
  refine ⟨by grw [h.1, rho_le_one a.cast_nonneg, mul_one], fun c b p => ?_, fun c b p q => ?_⟩ <;> rw [← mul_assoc, ← pw_add]
  --> c b : ℕ;  p : b ≤ 16777216  ⊢ Mild Set.univ (fun x => X x (c + a) b) (pw (c + a) * v) b
  exacts [h.2 _ _ p, h.3 _ _ p (by omega)]

theorem shift_sub {a f : ℕ} (h : Good X (v / ρ a)) (hf : f ≤ a) : Good (fun d c => X d (c + (a - f))) (v / ρ f) :=
  (h.shift _).imp (by rw [Nat.cast_sub hf, rho_sub]; field_simp; /-> ⊢ v ≤ v -/ rfl)

theorem div (h : Good X v) (n : ℕ) : Good (fun d c b => X d c b / n) (v / n) := by
  have := n.cast_inv_le_one (α := ℝ)
  --> this : (↑n)⁻¹ ≤ 1
  refine ⟨by grw [h.1, one_div, this], fun c b p => ?_, fun c b p q => ?_⟩ <;> simp only [div_eq_inv_mul, mul_left_comm (pw c)]
  --> c b : ℕ;  p : b ≤ 16777216  ⊢ Mild Set.univ (fun x => (↑n)⁻¹ * X x c b) ((↑n)⁻¹ * (pw c * v)) b
  exacts [(h.2 c b p).const_mul (by positivity) this, ((h.3 c b p q).const_mul (by positivity)).imp le_rfl (by grw [this, one_mul])]

end Good

theorem pw_less {c a} (h : a ≤ c) : pw (c - a) = pw c / ρ a := by rw [eq_div_iff (by positivity), ← pw_add, Nat.sub_add_cancel h]

theorem Good.gate {X v} (h : Good X v) (t) : Good (fun d c b => let e := min (c - b - 13 - t) 1280 / 64
    if b ≤ 16777216 ∨ e = 0 then X d c b else if randint d 0 (bk_two e) < 1 then X (part d 0) (c - 64 * e) b else 0) v := by
  refine ⟨h.1, fun c b p => by simpa [p] using h.2 c b p, fun c b p q => ?_⟩
  --> c b : ℕ;  p : 16777216 < b;  q : b + 13 ≤ c
  --> ⊢ Lin Set.univ (fun x => let e := min (c - b - 13 - t) 1280 / 64; if b ≤ 16777216 ∨ e = 0 then X x c b else if randint x 0 (bk_two e) < 1 then X (part x 0) (c - 64 * e) b else 0) (pw c * v) (pw b)
  dsimp only
  --> ⊢ Lin Set.univ (fun x => if b ≤ 16777216 ∨ min (c - b - 13 - t) 1280 / 64 = 0 then X x c b else if randint x 0 (bk_two (min (c - b - 13 - t) 1280 / 64)) < 1 then X (part x 0) (c - 64 * (min (c - b - 13 - t) 1280 / 64)) b else 0) (pw c * v) (pw b)
  generalize a : _ / 64 = e
  --> e : ℕ;  a : min (c - b - 13 - t) 1280 / 64 = e
  --> ⊢ Lin Set.univ (fun x => if b ≤ 16777216 ∨ e = 0 then X x c b else if randint x 0 (bk_two e) < 1 then X (part x 0) (c - 64 * e) b else 0) (pw c * v) (pw b)
  replace a : b + 13 + 64 * e ≤ c := by omega
  split_ifs; /-> h✝ : b ≤ 16777216 ∨ e = 0  ⊢ Lin Set.univ (fun x => X x c b) (pw c * v) (pw b) -/ · exact h.3 c b p q
  --> h✝ : ¬(b ≤ 16777216 ∨ e = 0)  ⊢ Lin Set.univ (fun x => …) (pw c * v) (pw b)
  pr_bind
  --> ⊢ Lin Set.univ (andThen (fun d => randint d 0 (bk_two e)) fun r d => if r < 1 then X (part d 0) (c - 64 * e) b else 0) (pw c * v) (pw b)
  refine .rand e.two_pow_pos (if · < 1 then pw (c - 64 * e) * v else 0) (fun r _ => ?_) ?_
  --> r : ℕ;  x✝ : r < bk_two e
  --> ⊢ Lin (Set.univ \ {slot 0}) (fun d => …) (if r < 1 then pw (c - 64 * e) * v else 0) (pw b)
  · split; /-> h✝ : r < 1  ⊢ Lin (Set.univ \ {slot 0}) (fun d => X (part d 0) (c - 64 * e) b) (pw (c - 64 * e) * v) (pw b) -/ exacts [(h.3 _ b p (by omega)).part 0, .const le_rfl (by positivity)]
  --> ⊢ pw c * v ≤ avg (bk_two e) fun x => if x < 1 then pw (c - 64 * e) * v else 0
  rw [avg_lt, bk_two, min_eq_left e.one_le_two_pow, pw_less (by omega), rho_64 e (Nat.cast_mul ..)]
  --> ⊢ pw c * v ≤ (↑1 / ↑(2 ^ e)) • (pw c / (2 ^ e)⁻¹ * v)
  simp [bk_two]; field_simp; rfl

theorem vpw_eq (x) : ρ (x - 3072) = ρ x * ρ (-3072) := by rw [← rho_add]; /-> ⊢ ρ (x - 3072) = ρ (x + -3072) -/ exact congrArg ρ (by ring)

theorem norm_rho (x) : ‖(ρ x : ℂ)‖ = ρ x := Complex.norm_of_nonneg (by positivity)

/-- For the macro `scaled`. -/
theorem safe_scaled {X : Draw → ℕ → ℝ} {v x : ℝ} (h : ∀ c, Mild .univ (X · c) (pw c * v) 0) (hv : v ≤ 1) (hx : 0 ≤ x) :
    Safe .univ (fun d => if bk_start x = 0 then x else x / bk_pw (bk_start x) * X d (bk_start x)) (x * v) := by
  split_ifs with e
  --> e : bk_start x = 0  ⊢ Safe Set.univ (fun d => x) (x * v)
  · exact .const (by grw [hv, mul_one])
  --> e : ¬bk_start x = 0  ⊢ Safe Set.univ (fun d => x / bk_pw (bk_start x) * X d (bk_start x)) (x * v)
  replace e := (ite_ne_right_iff.1 e).1
  --> e : x ≤ bk_pw (16769024 + bk_cst x 8192)
  rw [show bk_start x = _ from if_pos e]
  --> ⊢ Safe Set.univ (fun d => x / bk_pw (16769024 + bk_cst x 8192) * X d (16769024 + bk_cst x 8192)) (x * v)
  rw [pw_eq] at *
  --> e : x ≤ pw (16769024 + bk_cst x 8192)
  --> ⊢ Safe Set.univ (fun d => x / pw (16769024 + bk_cst x 8192) * X d (16769024 + bk_cst x 8192)) (x * v)
  exact (((h _).safe (by simp)).const_mul (by positivity) (div_le_one_of_le₀ e (by positivity))).imp (by field_simp; /-> ⊢ x * v ≤ x * v -/ rfl)

variable [hB : Fact NumBkBase.Facts]

theorem zoom_le {r} (hr : r < 8) (c b) : bk_zoom r c b ≤ b - 16777216 + 300 := by
  unfold bk_zoom; split_ifs; /-> h✝ : b ≤ 16777216  ⊢ 0 ≤ b - 16777216 + 300 -/ exacts [Nat.zero_le _, Nat.add_le_add_left (hB.1.1 r hr _ (by omega)).2.le _]

theorem lin_nest {S Y v n c b} (hn : n < 8) (h : Mild S Y (pw c / ρ (bk_zoom n c b) * v) (2097152 * n)) (hv : v ≤ 1) (hb : 16777216 < b) (hc : b + 13 ≤ c) :
    Lin S (fun d => bk_nest (Y d) n c b) (pw c * v) (pw b) := by
  have a : pw c * v + (1 + n / 8) * ρ (bk_zoom n c b) ≤ pw b := by
    grw [hv, mul_one, pw_anti (by omega : b + (min (c - b - 13) 499 + 13) ≤ c), pw_add, bk_zoom, if_neg hb.not_ge, Nat.cast_add (b - _), rho_add, Nat.cast_sub hb.le, mul_left_comm]
    --> ⊢ pw b * ρ ↑(min (c - b - 13) 499 + 13) + ρ (↑b - ↑16777216) * ((1 + ↑n / 8) * ρ ↑(bk_zoomT n (min (c - b - 13) 499))) ≤ pw b
    exact (mul_add ..).ge.trans (mul_le_of_le_one_right (by positivity) (hB.1.1 n hn _ (by omega)).1)
  simp only [bk_nest, pw_eq, pw_off]
  --> ⊢ Lin S (fun d => min (Y d * ρ ↑(bk_zoom n c b)) (pw b)) (pw c * v) (pw b)
  have p : 0 < ρ (bk_zoom n c b) := by positivity
  generalize ρ (bk_zoom n c b) = r at *
  --> r : ℝ;  h : Mild S Y (pw c / r * v) (2097152 * n);  a : pw c * v + (1 + ↑n / 8) * r ≤ pw b;  p : 0 < r
  --> ⊢ Lin S (fun d => min (Y d * r) (pw b)) (pw c * v) (pw b)
  refine (((h.clip (b := pw b / r) ?_).const_mul p.le).congr fun d => ?_).imp (by field_simp; rfl) (by field_simp; rfl)
  --> ⊢ pw c / r * v + ↑(2097152 * n) / 2 ^ 24 + 1 ≤ pw b / r
  · field_simp; push_cast; /-> ⊢ pw c * v * 2 ^ 24 + r * (2097152 * ↑n) + r * 2 ^ 24 ≤ 2 ^ 24 * pw b -/ linarith
  --> d : Draw  ⊢ min (Y d * r) (pw b) = r * min (Y d) (pw b / r)
  · rw [mul_min_of_nonneg _ _ p.le]; /-> ⊢ min (Y d * r) (pw b) = min (r * Y d) (r * (pw b / r)) -/ congr 1 <;> field

theorem Good.nest {X : ℕ → Draw → ℕ → ℕ → ℝ} {v n} (hn : n < 8) (hv : v ≤ 1) (h : ∀ e, ∀ c ≥ 1048576, ∀ b ≤ 16777216, Mild .univ (X e · c b) (pw c * v) b) :
    Good (fun d c b => if c < 1048576 then bk_pw c else if b ≤ 16777216 then X 0 d (c - 0) b else
      bk_nest (X (bk_zoom n c b) d (c - bk_zoom n c b) (2097152 * n)) n c b) v := by
  refine ⟨hv, fun c b p => ?_, fun c b p q => ?_⟩
  --> c b : ℕ;  p : b ≤ 16777216
  --> ⊢ Mild Set.univ (fun x => if c < 1048576 then bk_pw c else if b ≤ 16777216 then X 0 x (c - 0) b else bk_nest (X (bk_zoom n c b) x (c - bk_zoom n c b) (2097152 * n)) n c b) (pw c * v) b
  · split_ifs
    --> h✝ : c < 1048576  ⊢ Mild Set.univ (fun x => bk_pw c) (pw c * v) b
    exacts [.const (by grw [hv, pw_eq, mul_one]), h _ _ (by omega) _ p]
  --> c b : ℕ;  p : 16777216 < b;  q : b + 13 ≤ c
  --> ⊢ Lin Set.univ (fun x => if c < 1048576 then bk_pw c else if b ≤ 16777216 then X 0 x (c - 0) b else bk_nest (X (bk_zoom n c b) x (c - bk_zoom n c b) (2097152 * n)) n c b) (pw c * v) (pw b)
  have := zoom_le hn c b
  --> this : bk_zoom n c b ≤ b - 16777216 + 300
  simp (disch := omega) only [if_neg]
  --> ⊢ Lin Set.univ (fun x => …) (pw c * v) (pw b)
  exact lin_nest hn ((h _ _ (by omega) _ (by omega)).imp (by rw [pw_less (by omega)])) hv p q

end
end Hub.Bulk
end

section -- Hub.Bulk.Mant
/-! Complex numbers in fixed point. -/

namespace Hub.Bulk
noncomputable section
open Finset Numerics
open scoped ComplexConjugate

def mant (m : ℕ) : ℂ := ⟨(m / 4294967296 : ℕ) / 2 ^ 30 - 1, (m % 4294967296 : ℕ) / 2 ^ 30 - 1⟩

theorem mant_pack (a : ℕ) {b : ℕ} (h : (b : ℝ) < 4294967296) : mant (4294967296 * a + b) = ⟨a / 2 ^ 30 - 1, b / 2 ^ 30 - 1⟩ := by
  norm_cast at h; rw [mant]; /-> h : b < 4294967296  ⊢ { re := ↑((4294967296 * a + b) / 4294967296) / 2 ^ 30 - 1, im := ↑((4294967296 * a + b) % 4294967296) / 2 ^ 30 - 1 } = … -/ congr <;> omega

structure Near (m : ℕ) (z : ℂ) (e : ℝ) : Prop where
  norm : ‖z‖ ≤ 1
  nonneg : 0 ≤ e
  err : e ≤ 100000 → ‖mant m - z‖ ≤ e / 2 ^ 30

def Rounds (a : ℕ) (x : ℝ) : Prop := |a / 2 ^ 30 - 1 - max x (-1)| ≤ 0.5001 / 2 ^ 30

variable {a b m n : ℕ} {z w : ℂ} {e f x t : ℝ}

theorem norm_le_parts (a : |z.re| ≤ |w.re|) (b : |z.im| ≤ |w.im|) : ‖z‖ ≤ ‖w‖ := by
  simp only [Complex.norm_eq_sqrt_sq_add_sq]
  --> ⊢ √(z.re ^ 2 + z.im ^ 2) ≤ √(w.re ^ 2 + w.im ^ 2)
  grw [sq_le_sq.2 a, sq_le_sq.2 b]

theorem clamp_le (h : |t| ≤ 1) : |max x (-1) - t| ≤ |x - t| := by grind

theorem Rounds.pack (ha : Rounds a w.re) (hb : Rounds b w.im) (hz : ‖z‖ ≤ 1) (h : ‖w - z‖ ≤ (e - 0.708) / 2 ^ 30) (he : e ≤ 100000) :
    ‖mant (4294967296 * a + b) - z‖ ≤ e / 2 ^ 30 := by
  have i := z.abs_im_le_norm.trans hz
  --> i : |z.im| ≤ 1
  replace h := (norm_le_parts (z := ⟨max w.re (-1), max w.im (-1)⟩ - z) (clamp_le (z.abs_re_le_norm.trans hz)) (clamp_le i)).trans h
  --> h : ‖{ re := max w.re (-1), im := max w.im (-1) } - z‖ ≤ (e - 0.708) / 2 ^ 30
  have : max w.im (-1) - z.im ≤ _ := (h.trans' (Complex.im_le_norm _) :)
  --> this : max w.im (-1) - z.im ≤ (e - 0.708) / 2 ^ 30
  unfold Rounds at *
  --> ha : |↑a / 2 ^ 30 - 1 - max w.re (-1)| ≤ 0.5001 / 2 ^ 30
  --> hb : |↑b / 2 ^ 30 - 1 - max w.im (-1)| ≤ 0.5001 / 2 ^ 30
  grw [mant_pack a (by linarith [le_of_abs_le hb, le_of_abs_le i]), norm_sub_le_norm_sub_add_norm_sub, h,
    Complex.norm_eq_sqrt_sq_add_sq, ← sq_abs, ← sq_abs (Complex.im _), Complex.sub_re, Complex.sub_im]
  --> ⊢ √(|{ re := ↑a / 2 ^ 30 - 1, im := ↑b / 2 ^ 30 - 1 }.re - { re := max w.re (-1), im := max w.im (-1) }.re| ^ 2 + |{ re := ↑a / 2 ^ 30 - 1, im := ↑b / 2 ^ 30 - 1 }.im - { re := max w.re (-1), im := max w.im (-1) }.im| ^ 2) + (e - 0.708) / 2 ^ 30 ≤ e / 2 ^ 30
  grw [ha, hb, ← le_sub_iff_add_le, ← sub_div, sub_sub_cancel, Real.sqrt_le_iff]; /-> ⊢ 0 ≤ 0.708 / 2 ^ 30 ∧ (0.5001 / 2 ^ 30) ^ 2 + (0.5001 / 2 ^ 30) ^ 2 ≤ (0.708 / 2 ^ 30) ^ 2 -/ norm_num

theorem rounds_floor (t : ℝ) (e : a = ⌊t⌋₊) (h : |t - 2 ^ 30 * (x + 1) - 0.5| ≤ 0.0001) : Rounds a x := by
  have p := e ▸ Nat.lt_floor_add_one t
  --> p : t < ↑a + 1
  have q : a ≤ max t 0 := by grw [e, ← Nat.floor_le (le_max_right t 0), ← le_max_left]
  have := a.cast_nonneg (α := ℝ)
  --> this : 0 ≤ ↑a
  clear e; unfold Rounds; generalize (a : ℝ) = a at *; /-> a : ℝ;  p : t < a + 1;  q : a ≤ max t 0;  this : 0 ≤ a  ⊢ |a / 2 ^ 30 - 1 - max x (-1)| ≤ 0.5001 / 2 ^ 30 -/ grind

theorem Rounds.neg (h : Rounds a x) (g : |x| ≤ 1) : a ≤ 2147483648 ∧ Rounds (2147483648 - a) (-x) := by
  have : a ≤ 2147483648 := Nat.le_of_lt_succ ((Nat.cast_lt (α := ℝ)).1 (by unfold Rounds at h; generalize (a : ℝ) = a at *; push_cast; /-> a : ℝ;  h : |a / 2 ^ 30 - 1 - max x (-1)| ≤ 0.5001 / 2 ^ 30  ⊢ a < 2147483649 -/ grind))
  use this
  --> ⊢ Rounds (2147483648 - a) (-x)
  unfold Rounds at *; push_cast [this]; generalize (a : ℝ) = a at *; /-> this : a✝ ≤ 2147483648;  a : ℝ;  h : |a / 2 ^ 30 - 1 - max x (-1)| ≤ 0.5001 / 2 ^ 30  ⊢ |(2147483648 - a) / 2 ^ 30 - 1 - max (-x) (-1)| ≤ 0.5001 / 2 ^ 30 -/ grind

theorem rounds_round (h : |x| ≤ 1) : Rounds (bk_round x) x := by
  rw [bk_round, u_search_eq _ _ _ (Nat.zero_le _)]
  --> ⊢ Rounds (min ⌊1073741824 * x + 1073741824.4999917⌋₊ (0 + 2 ^ 32 - 1)) x
  exact rounds_floor _ (min_eq_left (Nat.floor_le_of_le (by push_cast; grind))) (by ring_nf; /-> ⊢ |-83 / 10000000| ≤ 1 / 10000 -/ norm_num)

theorem mag_near (m : ℕ) : 2 ^ 30 * ‖mant m‖ ≤ bk_mag m ∧ bk_mag m ≤ 1.6 * 2 ^ 30 * ‖mant m‖ + 1 := by
  unfold bk_mag; extract_lets a b
  --> a b : ℕ
  --> ⊢ 2 ^ 30 * ‖mant m‖ ≤ ↑(a + b - min a b / 2) ∧ ↑(a + b - min a b / 2) ≤ 1.6 * 2 ^ 30 * ‖mant m‖ + 1
  have ha : |(mant m).re| = a / 2 ^ 30 := by norm_num [a, dist_eq, mant]; /-> ⊢ |↑(m / 4294967296) / 1073741824 - 1| = |↑(m / 4294967296) - 1073741824| / 1073741824 -/ grind
  have hb : |(mant m).im| = b / 2 ^ 30 := by norm_num [b, dist_eq, mant]; /-> ⊢ |↑(m % 4294967296) / 1073741824 - 1| = |↑(m % 4294967296) - 1073741824| / 1073741824 -/ grind
  have h := (mant m).sq_norm
  --> h : ‖mant m‖ ^ 2 = Complex.normSq (mant m)
  rw [Complex.normSq_apply, ← abs_mul_abs_self, ← abs_mul_abs_self (mant m).im, ha, hb] at h
  --> h : ‖mant m‖ ^ 2 = ↑a / 2 ^ 30 * (↑a / 2 ^ 30) + ↑b / 2 ^ 30 * (↑b / 2 ^ 30)
  clear_value a b
  generalize hn : a + b - min a b / 2 = n
  --> n : ℕ;  hn : a + b - min a b / 2 = n  ⊢ 2 ^ 30 * ‖mant m‖ ≤ ↑n ∧ ↑n ≤ 1.6 * 2 ^ 30 * ‖mant m‖ + 1
  obtain ⟨p, q, r⟩ | ⟨p, q, r⟩ : a ≤ b ∧ 2 * b + a ≤ 2 * n ∧ 2 * n ≤ 3 * b + 1 ∨ b ≤ a ∧ 2 * a + b ≤ 2 * n ∧ 2 * n ≤ 3 * a + 1 := by omega
  all_goals
    rify at p q r
    exact ⟨le_of_sq_le_sq (by nlinarith [a.cast_nonneg (α := ℝ), b.cast_nonneg (α := ℝ)]) n.cast_nonneg,
      by linarith [(mant m).abs_re_le_norm, (mant m).abs_im_le_norm, norm_nonneg (mant m)]⟩

theorem lg_cases (n) : bk_lg n = 0 ∨ n ≤ 2 ^ 52 * ρ (bk_lg n) := by
  suffices ∀ c i : ℕ, c = 0 ∨ n ≤ 2 ^ 52 * ρ c → bk_lgGo n c i = 0 ∨ n ≤ 2 ^ 52 * ρ (bk_lgGo n c i) from this _ _ (.inl rfl)
  --> ⊢ ∀ (c i : ℕ), c = 0 ∨ ↑n ≤ 2 ^ 52 * ρ ↑c → bk_lgGo n c i = 0 ∨ ↑n ≤ 2 ^ 52 * ρ ↑(bk_lgGo n c i)
  intro c i hc
  --> c i : ℕ;  hc : c = 0 ∨ ↑n ≤ 2 ^ 52 * ρ ↑c
  fun_induction bk_lgGo n c i with
  --> hc : c✝ = 0 ∨ ↑n ≤ 2 ^ 52 * ρ ↑c✝  ⊢ c✝ = 0 ∨ ↑n ≤ 2 ^ 52 * ρ ↑c✝
  | case1 => exact hc
  --> h✝ : ¬i = 0
  --> ih : (if h : n ≤ bk_pr (c + i) then c + i else c) = 0 ∨ ↑n ≤ 2 ^ 52 * ρ ↑(if h : n ≤ bk_pr (c + i) then c + i else c) → bk_lgGo n (if h : n ≤ bk_pr (c + i) then c + i else c) (i / 2) = 0 ∨ ↑n ≤ 2 ^ 52 * ρ ↑(bk_lgGo n (if h : n ≤ bk_pr (c + i) then c + i else c) (i / 2))
  --> ⊢ bk_lgGo n (if n ≤ bk_pr (c + i) then c + i else c) (i / 2) = 0 ∨ ↑n ≤ 2 ^ 52 * ρ ↑(bk_lgGo n (if n ≤ bk_pr (c + i) then c + i else c) (i / 2))
  | case2 c i _ ih => apply ih; split_ifs with h; /-> h : n ≤ bk_pr (c + i)  ⊢ c + i = 0 ∨ ↑n ≤ 2 ^ 52 * ρ ↑(c + i) -/ exacts [.inr ((Nat.cast_le.2 h).trans (pr_near _).1), hc]

namespace Near

theorem refl (h : ‖mant m‖ ≤ 1) : Near m (mant m) 0 := ⟨h, le_rfl, by simp⟩

theorem mono (h : Near m z e) (he : e ≤ f) (hz : z = w := by rfl) : Near m w f := hz ▸ ⟨h.1, h.2.trans he, fun g => by grw [h.3 (he.trans g), he]⟩

theorem mul (h : Near m z e) (g : Near n w f) (hf : f ≤ 20 := by norm_num) : Near (bk_mul m n) (z * w) (e + f + 0.71) := by
  have := h.2; have := g.2
  --> this✝ : 0 ≤ e;  this : 0 ≤ f
  have l : ‖z * w‖ ≤ 1 := by grw [norm_mul, h.1, g.1, mul_one]
  have a {p q : ℕ} {x : ℝ} (h : (p - q) / 1073741824 - 2 ^ 30 * (x + 1) - 0.5 = 0) : Rounds ((p - q) / 1073741824) x :=
    rounds_floor ((p - q) / 1073741824) (by simp [Nat.floor_div_ofNat]) (by rw [h]; /-> p q : ℕ;  x : ℝ;  h : (↑p - ↑q) / 1073741824 - 2 ^ 30 * (x + 1) - 0.5 = 0  ⊢ |0| ≤ 1e-4 -/ norm_num)
  have b {p q : ℕ} {x : ℝ} (h : p / 1073741824 - q - 2 ^ 30 * (x + 1) - 0.5 = 0) : Rounds (p / 1073741824 - q) x :=
    rounds_floor (p / 1073741824 - q) (by simp [Nat.floor_div_ofNat]) (by rw [h]; /-> p q : ℕ;  x : ℝ;  h : ↑p / 1073741824 - ↑q - 2 ^ 30 * (x + 1) - 0.5 = 0  ⊢ |0| ≤ 1e-4 -/ norm_num)
  refine ⟨l, by positivity, fun k => Rounds.pack (w := mant m * mant n) (a (by simp [mant]; ring)) (b (by simp [mant]; ring)) l ?_ k⟩
  --> k : e + f + 0.71 ≤ 100000  ⊢ ‖mant m * mant n - z * w‖ ≤ (e + f + 0.71 - 0.708) / 2 ^ 30
  have e (a b : ℂ) : a * b - z * w = (a - z) * w + z * (b - w) + (a - z) * (b - w) := by ring
  --> ⊢ ‖mant m * mant n - z * w‖ ≤ (e✝ + f + 0.71 - 0.708) / 2 ^ 30
  grw [e, norm_add₃_le, norm_mul, norm_mul, norm_mul, h.1, g.1, h.3 (by linarith), g.3 (by linarith)]
  --> ⊢ e✝ / 2 ^ 30 * 1 + 1 * (f / 2 ^ 30) + e✝ / 2 ^ 30 * (f / 2 ^ 30) ≤ (e✝ + f + 0.71 - 0.708) / 2 ^ 30
  nlinarith

theorem star (h : Near m z e) : Near (bk_conj m) (conj z) e := by
  refine ⟨by simpa using h.1, h.2, fun g => (h.3 g).trans' ?_⟩
  --> g : e ≤ 100000  ⊢ ‖mant (bk_conj m) - (starRingEnd ℂ) z‖ ≤ ‖mant m - z‖
  rw [bk_conj, mant_pack _ (by norm_cast; /-> ⊢ 2147483648 - m % 4294967296 < 4294967296 -/ omega)]
  --> ⊢ ‖{ re := ↑(m / 4294967296) / 2 ^ 30 - 1, im := ↑(2147483648 - m % 4294967296) / 2 ^ 30 - 1 } - (starRingEnd ℂ) z‖ ≤ ‖mant m - z‖
  refine norm_le_parts le_rfl ?_
  --> ⊢ |(… - (starRingEnd ℂ) z).im| ≤ |(mant m - z).im|
  have := z.abs_im_le_norm.trans h.1
  --> this : |z.im| ≤ 1
  simp only [mant, Complex.sub_im, Complex.conj_im]
  --> ⊢ |↑(2147483648 - m % 4294967296) / 2 ^ 30 - 1 - -z.im| ≤ |↑(m % 4294967296) / 2 ^ 30 - 1 - z.im|
  rw [← tsub_min (α := ℕ), Nat.cast_sub (min_le_left ..), Nat.cast_min]
  --> ⊢ |(↑2147483648 - min ↑2147483648 ↑(m % 4294967296)) / 2 ^ 30 - 1 - -z.im| ≤ …
  generalize ((m % _ : ℕ) : ℝ) = x; push_cast; /-> x : ℝ  ⊢ |(2147483648 - min 2147483648 x) / 2 ^ 30 - 1 - -z.im| ≤ |x / 2 ^ 30 - 1 - z.im| -/ grind

theorem re_le (h : Near m z e) (he : e ≤ 100000) : |(mant m).re - z.re| ≤ e / 2 ^ 30 := (mant m - z).abs_re_le_norm.trans (h.3 he)

theorem shift (h : Near m z e) (he : e ≤ 128) : ‖z‖ ≤ ρ (bk_shift m) := by
  have a : 2 ^ 30 * ‖z‖ ≤ (bk_mag m + 128 : ℕ) := by push_cast; /-> ⊢ 2 ^ 30 * ‖z‖ ≤ ↑(bk_mag m) + 128 -/ linarith [h.3 (by linarith), (mag_near m).1, norm_le_insert (mant m) z]
  grw [bk_shift, ← rho_anti (Nat.cast_le.2 (min_le_left ..))]
  --> ⊢ ‖z‖ ≤ ρ ↑(if 1073741824 ≤ bk_mag m + 128 then 0 else if 16777216 ≤ bk_mag m + 128 then bk_lgT ((bk_mag m + 128) / 1048576) else if 262144 ≤ bk_mag m + 128 then 384 + bk_lgT ((bk_mag m + 128) / 16384) else 768 + bk_lgT ((bk_mag m + 128) / 256))
  generalize bk_mag m + 128 = n at a
  --> n : ℕ;  a : 2 ^ 30 * ‖z‖ ≤ ↑n
  --> ⊢ ‖z‖ ≤ ρ ↑(if 1073741824 ≤ n then 0 else if 16777216 ≤ n then bk_lgT (n / 1048576) else if 262144 ≤ n then 384 + bk_lgT (n / 16384) else 768 + bk_lgT (n / 256))
  have b (k : ℕ) (g : n < k * 1024) : n ≤ k * (1024 * ρ (bk_lgT (n / k))) := by
    have := le_lg (n := 4398046511104 * (n / k + 1)) (by linarith only [Nat.div_lt_of_lt_mul g])
    --> this : ↑(4398046511104 * (n / k + 1)) ≤ 2 ^ 52 * ρ ↑(bk_lg (4398046511104 * (n / k + 1)))
    refine (Nat.cast_le.2 (Nat.lt_mul_div_succ n (by omega : 0 < k)).le).trans ?_
    --> ⊢ ↑(k * (n / k + 1)) ≤ ↑k * (1024 * ρ ↑(bk_lgT (n / k)))
    rw [Nat.cast_mul] at this ⊢
    --> this : ↑4398046511104 * ↑(n / k + 1) ≤ 2 ^ 52 * ρ ↑(bk_lg (4398046511104 * (n / k + 1)))
    --> ⊢ ↑k * ↑(n / k + 1) ≤ ↑k * (1024 * ρ ↑(bk_lgT (n / k)))
    gcongr; rw [bk_lgT]; rw [Nat.cast_ofNat] at this; /-> this : 4398046511104 * ↑(n / k + 1) ≤ 2 ^ 52 * ρ ↑(bk_lg (4398046511104 * (n / k + 1)))  ⊢ ↑(n / k + 1) ≤ 1024 * ρ ↑(bk_lg (4398046511104 * (n / k + 1))) -/ linarith
  split_ifs with p <;> push_cast [rho_add, rho_zero, rho_64 6 (x := 384), rho_64 12 (x := 768)]
  --> p : 1073741824 ≤ n  ⊢ ‖z‖ ≤ 1
  exacts [h.1, by have := b 1048576 (by omega); push_cast at this; linarith, by have := b 16384 (by omega); push_cast at this; /-> p : ¬1073741824 ≤ n;  h✝¹ : ¬16777216 ≤ n;  h✝ : 262144 ≤ n;  this : ↑n ≤ 16384 * (1024 * ρ ↑(bk_lgT (n / 16384)))  ⊢ ‖z‖ ≤ (2 ^ 6)⁻¹ * ρ ↑(bk_lgT (n / 16384)) -/ linarith,
    by have := b 256 (by omega); push_cast at this; /-> p : ¬1073741824 ≤ n;  h✝¹ : ¬16777216 ≤ n;  h✝ : ¬262144 ≤ n;  this : ↑n ≤ 256 * (1024 * ρ ↑(bk_lgT (n / 256)))  ⊢ ‖z‖ ≤ (2 ^ 12)⁻¹ * ρ ↑(bk_lgT (n / 256)) -/ linarith]

end Near

theorem near_sign (n) : Near (bk_sign n) ((-1) ^ n) 0 := by
  refine ⟨by simp, le_rfl, fun _ => ?_⟩
  --> x✝ : 0 ≤ 100000  ⊢ ‖mant (bk_sign n) - (-1) ^ n‖ ≤ 0 / 2 ^ 30
  obtain h | h := n.mod_two_eq_zero_or_one <;> norm_num [neg_one_pow_eq_pow_mod_two n, bk_sign, h, mant, Complex.ext_iff]

theorem near_round (h : ‖z‖ ≤ 1) : Near (4294967296 * bk_round z.re + bk_round z.im) z 0.71 :=
  ⟨h, by norm_num, Rounds.pack (rounds_round (z.abs_re_le_norm.trans h)) (rounds_round (z.abs_im_le_norm.trans h)) h (by norm_num)⟩

theorem near_mant (h0 : 0 ≤ x) (h1 : x ≤ 1) (h : ‖Oracle.unpack a‖ ≤ 1) (g) : Near (bk_mant (bk_share x) g a) ((-1) ^ g * (x * Oracle.unpack a)) 0.96 := by
  obtain ⟨p, q⟩ : bk_share x ≤ 2147483648 ∧ |bk_share x / 2 ^ 31 - x| ≤ 0.251 / 2 ^ 30 := by
    rw [bk_share, u_search_eq _ _ _ (Nat.zero_le _)]
    --> ⊢ min ⌊2147483648 * x + 0.4999917⌋₊ (0 + 2 ^ 32 - 1) ≤ 2147483648 ∧ |↑(min ⌊2147483648 * x + 0.4999917⌋₊ (0 + 2 ^ 32 - 1)) / 2 ^ 31 - x| ≤ 0.251 / 2 ^ 30
    have := floor_near (x := 2147483648 * x + 0.4999917) (N := 2 ^ 32 - 1) (by positivity) (by push_cast; linarith) le_rfl
    --> this : ↑(min ⌊2147483648 * x + 0.4999917 - 0⌋₊ (2 ^ 32 - 1)) ≤ 2147483648 * x + 0.4999917 ∧ 2147483648 * x + 0.4999917 ≤ ↑(min ⌊2147483648 * x + 0.4999917 - 0⌋₊ (2 ^ 32 - 1)) + 1 + 0
    rw [sub_zero] at this
    --> this : ↑(min ⌊2147483648 * x + 0.4999917⌋₊ (2 ^ 32 - 1)) ≤ 2147483648 * x + 0.4999917 ∧ 2147483648 * x + 0.4999917 ≤ ↑(min ⌊2147483648 * x + 0.4999917⌋₊ (2 ^ 32 - 1)) + 1 + 0
    rw [Nat.zero_add, ← Nat.lt_add_one_iff, ← Nat.cast_lt (α := ℝ), Nat.cast_add, Nat.cast_ofNat, Nat.cast_one, abs_le]; /-> ⊢ ↑(min ⌊2147483648 * x + 0.4999917⌋₊ (2 ^ 32 - 1)) < 2147483648 + 1 ∧ -(0.251 / 2 ^ 30) ≤ ↑(min ⌊2147483648 * x + 0.4999917⌋₊ (2 ^ 32 - 1)) / 2 ^ 31 - x ∧ ↑(min ⌊2147483648 * x + 0.4999917⌋₊ (2 ^ 32 - 1)) / 2 ^ 31 - x ≤ 0.251 / 2 ^ 30 -/ and_intros <;> linarith
  generalize bk_share x = m at *
  --> m : ℕ;  p : m ≤ 2147483648;  q : |↑m / 2 ^ 31 - x| ≤ 0.251 / 2 ^ 30
  --> ⊢ Near (bk_mant m g a) ((-1) ^ g * (↑x * Oracle.unpack a)) 0.96
  have R (y : ℕ) {t} (ht : t = (m / 2 ^ 31 * (y / 2 ^ 31 - 1) : ℝ)) : Rounds (bk_field m y) t :=
    rounds_floor _ (Nat.floor_div_eq_div ..).symm (by push_cast [ht, show m ≤ 2147483649 by omega]; ring_nf; /-> y : ℕ;  t : ℝ;  ht : t = ↑m / 2 ^ 31 * (↑y / 2 ^ 31 - 1)  ⊢ |0| ≤ 1 / 10000 -/ norm_num)
  let w : ℂ := (m / 2 ^ 31 : ℝ) * Oracle.unpack a
  have k : ‖w‖ ≤ 1 := by grw [norm_mul, h, Complex.norm_of_nonneg (by positivity), p]; /-> ⊢ ↑2147483648 / 2 ^ 31 * 1 ≤ 1 -/ norm_num
  have A := R _ (t := w.re) (Complex.re_ofReal_mul ..)
  --> A : Rounds (bk_field m (a / 2 ^ 32)) w.re
  have B := R _ (t := w.im) (Complex.im_ofReal_mul ..)
  --> B : Rounds (bk_field m (a % 2 ^ 32)) w.im
  obtain ⟨u, v, e, A, B⟩ : ∃ u v, bk_mant m g a = 4294967296 * u + v ∧ Rounds u ((-1) ^ g * w).re ∧ Rounds v ((-1) ^ g * w).im := by
    rw [bk_mant, neg_one_pow_eq_ite]
    --> ⊢ ∃ u v, (if g % 2 = 0 then 4294967296 * bk_field m (a / 4294967296) + bk_field m (a % 4294967296) else 9223372039002259456 - (4294967296 * bk_field m (a / 4294967296) + bk_field m (a % 4294967296))) = 4294967296 * u + v ∧ Rounds u ((if Even g then 1 else -1) * w).re ∧ Rounds v ((if Even g then 1 else -1) * w).im
    simp only [Nat.even_iff]; split_ifs
    --> h✝ : g % 2 = 0  ⊢ ∃ u v, … = 4294967296 * u + v ∧ Rounds u (1 * w).re ∧ Rounds v (1 * w).im
    · rw [one_mul]; /-> ⊢ ∃ u v, … ∧ Rounds u w.re ∧ Rounds v w.im -/ exact ⟨_, _, rfl, A, B⟩
    --> h✝ : ¬g % 2 = 0  ⊢ ∃ u v, … = 4294967296 * u + v ∧ Rounds u (-1 * w).re ∧ Rounds v (-1 * w).im
    replace A := A.neg (w.abs_re_le_norm.trans k)
    --> A : bk_field m (a / 2 ^ 32) ≤ 2147483648 ∧ Rounds (2147483648 - bk_field m (a / 2 ^ 32)) (-w.re)
    replace B := B.neg (w.abs_im_le_norm.trans k)
    --> B : bk_field m (a % 2 ^ 32) ≤ 2147483648 ∧ Rounds (2147483648 - bk_field m (a % 2 ^ 32)) (-w.im)
    have (u v : ℕ) (_ : u ≤ 2147483648) (_ : v ≤ 2147483648) :
      9223372039002259456 - (4294967296 * u + v) = 4294967296 * (2147483648 - u) + (2147483648 - v) := by omega
    rw [neg_one_mul]; /-> ⊢ ∃ u v, … ∧ Rounds u (-w).re ∧ Rounds v (-w).im -/ exact ⟨_, _, this _ _ A.1 B.1, A.2, B.2⟩
  have l : ‖(-1) ^ g * (x * Oracle.unpack a)‖ ≤ 1 := by grw [norm_mul, norm_mul, h, Complex.norm_of_nonneg h0, h1]; /-> ⊢ ‖(-1) ^ g‖ * (1 * 1) ≤ 1 -/ simp
  refine ⟨l, by norm_num, e ▸ A.pack B l ?_⟩
  --> ⊢ ‖(-1) ^ g * w - (-1) ^ g * (↑x * Oracle.unpack a)‖ ≤ (0.96 - 0.708) / 2 ^ 30
  grw [← mul_sub, ← sub_mul, ← Complex.ofReal_sub, norm_mul, norm_mul, h, Complex.norm_real, Real.norm_eq_abs, q]; /-> ⊢ ‖(-1) ^ g‖ * (0.251 / 2 ^ 30 * 1) ≤ (0.96 - 0.708) / 2 ^ 30 -/ norm_num

end
end Hub.Bulk
end

section -- Hub.Model.Local
/-! The local propagator and T-matrix. In numerics, `md_g(n, p)` and `md_T(n, p)` take `n` modulo `M` (10 µs). -/

namespace Hub.Model
open Finset Numerics
open scoped ComplexConjugate

noncomputable def g₀ : Freq → ℂ := poles md_np md_w md_e

noncomputable def T₀ (n : Freq) : ℂ := md_Tinf + poles md_nt md_tw md_te n

theorem md_pole_eq (e : ℝ) (n : ℕ) : prop e n = cx (md_pole e (u_atom n) (u_chord n ^ 2)) := (u_prop_eq e n).symm

theorem md_g_eq (n : ℕ) : cx (md_g n) = g₀ n := by apply Complex.ext <;> simp [g₀, poles, md_g, md_pole_eq]

theorem md_T_eq (n : ℕ) : cx (md_T n) = T₀ n := by apply Complex.ext <;> simp [T₀, poles, md_T, md_pole_eq]

theorem g₀_eq (n : Freq) : g₀ n = cx (md_g n.val) := by simp [md_g_eq]

theorem T₀_eq (n : Freq) : T₀ n = cx (md_T n.val) := by simp [md_T_eq]

theorem g₀_rev (n : Freq) : g₀ (-1 - n) = conj (g₀ n) := poles_rev ..

theorem T₀_rev (n : Freq) : T₀ (-1 - n) = conj (T₀ n) := by simp [T₀, poles_rev]

theorem norm_prop_le {e : ℝ} (he : |e| ≤ 2 * M) (n : Freq) : ‖prop e n‖ ≤ 1 / chord n := by
  have := one_add_atom_mul_ne n e
  --> this : 1 + atom n * ↑e ≠ 0
  have := chord_pos n
  --> this : 0 < chord n
  have := sin_angle_pos n
  --> this : 0 < Real.sin (angle n)
  have := M_real_pos
  --> this : 0 < ↑M
  have h : prop e n = ((e / (2 * M) ^ 2 : ℝ) + atom n) / (1 + atom n * e) := by
    rw [prop, ← div_div, add_div' _ _ _ ‹_›]; congr 1; push_cast; /-> ⊢ atom n * (1 + atom n * ↑e) + ↑e / ↑(chord n) ^ 2 = ↑e / (2 * ↑M) ^ 2 + atom n -/ linear_combination e * atom_sq n
  have h1 : 1 ≤ ‖1 + atom n * e‖ := le_trans (by simp [atom_re]) (Complex.re_le_norm _)
  grw [h, norm_div, ← h1, div_one, atom, Complex.norm_add_mul_I, Real.sqrt_le_left (by positivity), div_pow, ← sq_abs e, he]
  --> ⊢ (2 * ↑M) ^ 2 / ((2 * ↑M) ^ 2) ^ 2 + (Real.cos (angle n) / chord n) ^ 2 ≤ (1 / chord n) ^ 2
  unfold chord; field_simp; /-> ⊢ Real.sin (angle n) ^ 2 + Real.cos (angle n) ^ 2 ≤ 1 -/ simp

theorem norm_poles_le {m : ℕ} {w e : ℕ → ℝ} (h : ∀ j < m, 0 < w j ∧ |e j| ≤ 15) (n : Freq) :
    ‖poles m w e n‖ ≤ (∑ j ∈ range m, w j) / chord n := by
  rw [sum_div]
  --> ⊢ ‖poles m w e n‖ ≤ ∑ i ∈ range m, w i / chord n
  refine norm_sum_le_of_le _ fun j hj => ?_
  --> j : ℕ;  hj : j ∈ range m  ⊢ ‖↑(w j) * prop (e j) n‖ ≤ w j / chord n
  obtain ⟨h1, h2⟩ := h j (mem_range.1 hj)
  --> h1 : 0 < w j;  h2 : |e j| ≤ 15
  grw [norm_mul, norm_prop_le (h2.trans (by norm_num [M_real])), Complex.norm_of_nonneg h1.le, mul_one_div]

variable (h : NumLocal.Facts)
include h

theorem w_pos {j : ℕ} (hj : j < md_np) : 0 < md_w j := (h.2.1 j hj).1

theorem abs_e_le {j : ℕ} (hj : j < md_np) : |md_e j| ≤ 15 := (h.2.1 j hj).2

theorem tw_pos {j : ℕ} (hj : j < md_nt) : 0 < md_tw j := (h.2.2.1 j hj).1

theorem abs_te_le {j : ℕ} (hj : j < md_nt) : |md_te j| ≤ 15 := (h.2.2.1 j hj).2

theorem abs_Tinf_le : |md_Tinf| ≤ 0.17 := h.2.2.2.1.1

theorem sum_tw_le : ∑ j ∈ range md_nt, md_tw j ≤ 0.811 := h.2.2.2.1.2

theorem sum_w : ∑ j ∈ range md_np, md_w j = 1 := by simp [md_w, ← sum_div, h.1.ne']

theorem sum_we : ∑ j ∈ range md_np, md_w j * md_e j = 9 / 10 := by
  simp [md_e, mul_add, sum_add_distrib, ← sum_mul, sum_w h]

theorem norm_g₀_le (n : Freq) : ‖g₀ n‖ ≤ 1 / chord n :=
  sum_w h ▸ norm_poles_le h.2.1 n

theorem norm_T₀_sub_le (n : Freq) : ‖T₀ n - md_Tinf‖ ≤ 0.811 / chord n := by
  have := chord_pos n
  --> this : 0 < chord n
  grw [T₀, add_sub_cancel_left, norm_poles_le h.2.2.1, sum_tw_le h]

theorem norm_T₀_le (n : Freq) : ‖T₀ n‖ ≤ md_Tmax := by
  grw [norm_le_norm_add_norm_sub' _ (md_Tinf : ℂ), norm_T₀_sub_le h, Complex.norm_real, Real.norm_eq_abs, abs_Tinf_le h,
    ← le_chord, ← Nat.zero_le (level n)]
  --> ⊢ 0.17 + 0.811 / (2 * (2 * ↑0 + 1)) ≤ md_Tmax
  norm_num [md_Tmax]

end Hub.Model
end

section -- Hub.Lib.Vertex
namespace Hub
open Finset Matrix
open scoped ComplexConjugate

variable (g T : Freq → ℂ)

section
variable {τ τ' ι : Type} [Fintype τ] [DecidableEq τ] [Fintype τ'] [DecidableEq τ'] [Fintype ι] [DecidableEq ι]
  (src dst : ι → Freq)

/-- `borderMat` with arbitrary waves. -/
noncomputable def waveMat (w : Freq → τ → ℂ) (src dst : ι → Freq) : Matrix (τ ⊕ ι) (τ ⊕ ι) ℂ :=
  fromBlocks (of fun p q => ∑ n, g n * w n p * conj (w n q)) (of fun p i => w (src i) p)
    (of fun j p => -conj (w (dst j) p)) (of fun j i => if dst j = src i then T (src i) else 0)

theorem borderMat_eq (t : τ → Time) : borderMat g T t src dst = waveMat g T (fun n p => wave n (t p)) src dst := rfl

theorem det_waveMat_gauge (w : Freq → τ → ℂ) (σ : τ → ℂ) (φ : Freq → ℂ) (hσ : ∀ p, σ p * conj (σ p) = 1)
    (hφ : ∀ n, φ n * conj (φ n) = 1) : (waveMat g T (fun n p => σ p * w n p * φ n) src dst).det =
      (∏ i, φ (src i)) * conj (∏ i, φ (dst i)) * (waveMat g T w src dst).det := by
  have : waveMat g T (fun n p => σ p * w n p * φ n) src dst = diagonal (Sum.elim σ fun j => conj (φ (dst j))) *
      waveMat g T w src dst * diagonal (Sum.elim (fun p => conj (σ p)) fun i => φ (src i)) := by
    ext (p | j) (q | i) <;> simp [waveMat, mul_sum, sum_mul]
    --> p q : τ
    --> ⊢ ∑ x, g x * (σ p * w x p * φ x) * ((starRingEnd ℂ) (σ q) * (starRingEnd ℂ) (w x q) * (starRingEnd ℂ) (φ x)) = ∑ i, σ p * (g i * w i p * (starRingEnd ℂ) (w i q)) * (starRingEnd ℂ) (σ q)
    · exact sum_congr rfl fun n _ => by have := hφ n; /-> n : Freq;  x✝ : n ∈ univ;  this : φ n * (starRingEnd ℂ) (φ n) = 1  ⊢ g n * (σ p * w n p * φ n) * ((starRingEnd ℂ) (σ q) * (starRingEnd ℂ) (w n q) * (starRingEnd ℂ) (φ n)) = σ p * (g n * w n p * (starRingEnd ℂ) (w n q)) * (starRingEnd ℂ) (σ q) -/ grind
    --> j : ι;  q : τ
    --> ⊢ (starRingEnd ℂ) (σ q) * (starRingEnd ℂ) (w (dst j) q) * (starRingEnd ℂ) (φ (dst j)) = (starRingEnd ℂ) (φ (dst j)) * (starRingEnd ℂ) (w (dst j) q) * (starRingEnd ℂ) (σ q)
    · ring
    --> j i : ι
    --> ⊢ (if dst j = src i then T (src i) else 0) = if dst j = src i then (starRingEnd ℂ) (φ (dst j)) * T (src i) * φ (src i) else 0
    · have := hφ (src i); /-> this : φ (src i) * (starRingEnd ℂ) (φ (src i)) = 1 -/ grind
  have h : (∏ p, σ p) * ∏ p, conj (σ p) = 1 := by simp [← prod_mul_distrib, hσ]
  simp [this]; /-> ⊢ ((∏ a₁, σ a₁) * ∏ j, (starRingEnd ℂ) (φ (dst j))) * (waveMat g T w src dst).det * ((∏ p, (starRingEnd ℂ) (σ p)) * ∏ i, φ (src i)) = ((∏ i, φ (src i)) * ∏ j, (starRingEnd ℂ) (φ (dst j))) * (waveMat g T w src dst).det -/ grind

theorem det_waveMat_conj (w : Freq → τ → ℂ) :
    (waveMat g T (fun n p => -conj (w n p)) src dst).det = (waveMat g T w dst src).det := by
  rw [← det_transpose]; congr 1
  --> ⊢ (waveMat g T (fun n p => -(starRingEnd ℂ) (w n p)) src dst)ᵀ = waveMat g T w dst src
  ext (p | j) (q | i) <;> simp [waveMat, mul_right_comm]; /-> j i : ι  ⊢ (if dst i = src j then T (src j) else 0) = if src j = dst i then T (dst i) else 0 -/ grind

theorem det_borderMat_equiv (t : τ → Time) (e : τ' ≃ τ) :
    (borderMat g T (t ∘ e) src dst).det = (borderMat g T t src dst).det := by
  rw [← det_submatrix_equiv_self (e.sumCongr (.refl ι))]; congr 1
  --> ⊢ borderMat g T (t ∘ ⇑e) src dst = (borderMat g T t src dst).submatrix ⇑(e.sumCongr (Equiv.refl ι)) ⇑(e.sumCongr (Equiv.refl ι))
  ext (p | j) (q | i) <;> rfl

theorem det_borderMat_perm (t : τ → Time) (σ σ' : Equiv.Perm ι) :
    (borderMat g T t (src ∘ σ) (dst ∘ σ')).det = σ.sign * σ'.sign * (borderMat g T t src dst).det := by
  have : borderMat g T t (src ∘ σ) (dst ∘ σ') =
      ((borderMat g T t src dst).submatrix (Equiv.Perm.sumCongr 1 σ') id).submatrix id (Equiv.Perm.sumCongr 1 σ) := by
    ext (p | j) (q | i) <;> rfl
  rw [this, det_permute', det_permute]; /-> ⊢ ↑↑(Equiv.Perm.sign (Equiv.Perm.sumCongr 1 σ)) * (↑↑(Equiv.Perm.sign (Equiv.Perm.sumCongr 1 σ')) * (borderMat g T t src dst).det) = … -/ simp [mul_assoc]

theorem border_map {a : ℕ} (t : τ ↪ Time) (src dst : Fin a → Freq) :
    border g T (univ.map t) (.ofFn src) (.ofFn dst) = (borderMat g T t src dst).det := by
  have (S) (s d : List Freq) (h : s.length = a) (h' : d.length = a) : border g T S s d =
      (borderMat g T (Subtype.val : S → Time) (fun i : Fin a => s.getD i 0) fun i => d.getD i 0).det := by
    subst h; /-> src dst : Fin s.length → Freq;  h' : d.length = s.length -/ exact if_pos h'.symm
  rw [this _ _ _ (by simp) (by simp), ← det_borderMat_equiv _ _ _ _ _
    (.ofBijective (fun p : τ => (⟨t p, by simp⟩ : univ.map t)) ⟨fun _ _ => by simp, fun ⟨_, h⟩ => by simpa using h⟩)]
  --> ⊢ (borderMat g T (Subtype.val ∘ ⇑(Equiv.ofBijective (fun p => ⟨t p, ⋯⟩) ⋯)) (fun i => (List.ofFn src).getD (↑i) 0) fun i => (List.ofFn dst).getD (↑i) 0).det = (borderMat g T (⇑t) src dst).det
  congr 2 <;> simp

theorem border_ofFn {a : ℕ} (S : Finset Time) (src dst : Fin a → Freq) :
    border g T S (.ofFn src) (.ofFn dst) = (borderMat g T (Subtype.val : S → Time) src dst).det := by
  exact .trans (congrArg (border g T · _ _) S.attach_map_val.symm) (border_map g T (.subtype (· ∈ S)) src dst)

theorem border_map_equiv {a : ℕ} (S : Finset Time) (e : Time ≃ Time) (src dst : Fin a → Freq) :
    border g T (e.finsetCongr S) (.ofFn src) (.ofFn dst) = (borderMat g T (fun p : S => e p) src dst).det := by
  refine .trans ?_ (border_map g T (.trans (.subtype (· ∈ S)) e.toEmbedding) src dst)
  --> ⊢ … = border g T (Finset.map ((Function.Embedding.subtype fun x => x ∈ S).trans e.toEmbedding) univ) (List.ofFn src) (List.ofFn dst)
  rw [← Finset.map_map, univ_eq_attach, attach_map_val]; /-> ⊢ … = border g T (Finset.map e.toEmbedding S) (List.ofFn src) (List.ofFn dst) -/ rfl

end

theorem border_of_ne (S : Finset Time) {s d : List Freq} (h : s.length ≠ d.length) : border g T S s d = 0 := if_neg h

theorem border_nil (S : Finset Time) : border g T S [] [] = pm (timeKer g) S :=
  (border_ofFn g T S ![] ![]).trans (det_submatrix_equiv_self (Equiv.sumEmpty S (Fin 0)).symm _).symm

@[elab_as_elim] theorem list_pair_cases {P : List Freq → List Freq → Prop} (s d) (ne : ∀ s d, s.length ≠ d.length → P s d)
    (eq : ∀ a (s d : Fin a → Freq), P (.ofFn s) (.ofFn d)) : P s d := by
  obtain ⟨⟨a, s⟩, rfl⟩ := List.equivSigmaTuple.symm.surjective s
  --> a : ℕ;  s : Fin a → Freq  ⊢ P (List.equivSigmaTuple.symm ⟨a, s⟩) d
  obtain ⟨⟨b, d⟩, rfl⟩ := List.equivSigmaTuple.symm.surjective d
  --> b : ℕ;  d : Fin b → Freq  ⊢ P (List.equivSigmaTuple.symm ⟨a, s⟩) (List.equivSigmaTuple.symm ⟨b, d⟩)
  rcases eq_or_ne a b with rfl | h
  --> d : Fin a → Freq  ⊢ P (List.equivSigmaTuple.symm ⟨a, s⟩) (List.equivSigmaTuple.symm ⟨a, d⟩)
  exacts [eq .., ne _ _ (by simpa)]

theorem ofFn_swap {α : Type} {m : ℕ} {s : Fin m → α} {l r : List α} {a b : α} (h : List.ofFn s = l ++ b :: a :: r) :
    ∃ σ : Equiv.Perm (Fin m), σ.sign = -1 ∧ l ++ a :: b :: r = .ofFn (s ∘ σ) := by
  have hm : m = l.length + (r.length + 2) := by simpa using congrArg List.length h
  have hs (i : Fin m) : s i = (l ++ b :: a :: r)[i.1]'(by simp; omega) := by simp [← h]
  refine ⟨.swap ⟨l.length, by omega⟩ ⟨l.length + 1, by omega⟩, by simp, List.ext_getElem (by simp; omega) fun i _ _ => ?_⟩
  --> i : ℕ;  x✝¹ : i < (l ++ a :: b :: r).length
  --> x✝ : i < (List.ofFn (s ∘ ⇑(Equiv.swap ⟨l.length, ⋯⟩ ⟨l.length + 1, ⋯⟩))).length
  --> ⊢ (l ++ a :: b :: r)[i] = (List.ofFn (s ∘ ⇑(Equiv.swap ⟨l.length, ⋯⟩ ⟨l.length + 1, ⋯⟩)))[i]
  simp only [List.getElem_ofFn, Function.comp, Equiv.swap_apply_def, Fin.mk.injEq]
  --> ⊢ (l ++ a :: b :: r)[i] = s (if i = l.length then ⟨l.length + 1, ⋯⟩ else if i = l.length + 1 then ⟨l.length, ⋯⟩ else ⟨i, ⋯⟩)
  split_ifs <;> rw [hs] <;> grind

theorem border_swap (S : Finset Time) (l r : List Freq) (a b : Freq) (s d : List Freq) :
    (s = l ++ b :: a :: r → border g T S (l ++ a :: b :: r) d = -border g T S s d) ∧
    (d = l ++ b :: a :: r → border g T S s (l ++ a :: b :: r) = -border g T S s d) := by
  induction s, d using list_pair_cases with
  --> h : s.length ≠ d.length
  | ne s d h => constructor <;> rintro rfl <;> rw [border_of_ne _ _ _ h, border_of_ne _ _ _ (by simpa using h), neg_zero]
  | eq m s d =>
    --> m : ℕ;  s d : Fin m → Freq
    --> ⊢ (List.ofFn s = l ++ b :: a :: r → border g T S (l ++ a :: b :: r) (List.ofFn d) = -border g T S (List.ofFn s) (List.ofFn d)) ∧ (List.ofFn d = l ++ b :: a :: r → border g T S (List.ofFn s) (l ++ a :: b :: r) = -border g T S (List.ofFn s) (List.ofFn d))
    constructor <;> intro h <;> obtain ⟨σ, hσ, h⟩ := ofFn_swap h <;> simp only [h, border_ofFn]
    --> h✝ : List.ofFn s = l ++ b :: a :: r;  σ : Equiv.Perm (Fin m);  hσ : Equiv.Perm.sign σ = -1
    --> h : l ++ a :: b :: r = List.ofFn (s ∘ ⇑σ)
    --> ⊢ (borderMat g T Subtype.val (s ∘ ⇑σ) d).det = -(borderMat g T Subtype.val s d).det
    · simpa [hσ] using det_borderMat_perm g T s d _ σ 1
    --> h✝ : List.ofFn d = l ++ b :: a :: r;  σ : Equiv.Perm (Fin m);  hσ : Equiv.Perm.sign σ = -1
    --> h : l ++ a :: b :: r = List.ofFn (d ∘ ⇑σ)
    --> ⊢ (borderMat g T Subtype.val s (d ∘ ⇑σ)).det = -(borderMat g T Subtype.val s d).det
    · simpa [hσ] using det_borderMat_perm g T s d _ 1 σ

theorem moment_antisym : Antisym (moment g T) := fun ν i l a b r => by
  --> ⊢ moment g T (Function.update ν i (l ++ a :: b :: r)) = -moment g T (Function.update ν i (l ++ b :: a :: r))
  fin_cases i <;> simp [moment, (border_swap g T _ l r a b _ _).1 rfl, (border_swap g T _ l r a b _ _).2 rfl]

theorem vertex_antisym : Antisym (vertex g T) := fun ν i l a b r => by
  --> ⊢ vertex g T (Function.update ν i (l ++ a :: b :: r)) = -vertex g T (Function.update ν i (l ++ b :: a :: r))
  rw [vertex, moment_antisym, vertex, neg_div]

theorem Antisym.norm_update {f : Legs → ℂ} (hf : Antisym f) (ν : Legs) (i) {s s' : List Freq} (h : s.Perm s') (l) :
    ‖f (Function.update ν i (l ++ s))‖ = ‖f (Function.update ν i (l ++ s'))‖ := by
  induction h generalizing l with
  --> ⊢ ‖f (Function.update ν i (l ++ []))‖ = ‖f (Function.update ν i (l ++ []))‖
  | nil => rfl
  --> a : Freq;  a✝ : l₁✝.Perm l₂✝
  --> ih : ∀ (l : List Freq), ‖f (Function.update ν i (l ++ l₁✝))‖ = ‖f (Function.update ν i (l ++ l₂✝))‖
  --> ⊢ ‖f (Function.update ν i (l ++ a :: l₁✝))‖ = ‖f (Function.update ν i (l ++ a :: l₂✝))‖
  | cons a _ ih => simpa using ih (l ++ [a])
  --> a b : Freq;  r : List Freq
  --> ⊢ ‖f (Function.update ν i (l ++ b :: a :: r))‖ = ‖f (Function.update ν i (l ++ a :: b :: r))‖
  | swap a b r => rw [hf, norm_neg]
  --> a✝¹ : l₁✝.Perm l₂✝;  a✝ : l₂✝.Perm l₃✝
  --> h : ∀ (l : List Freq), ‖f (Function.update ν i (l ++ l₁✝))‖ = ‖f (Function.update ν i (l ++ l₂✝))‖
  --> h' : ∀ (l : List Freq), ‖f (Function.update ν i (l ++ l₂✝))‖ = ‖f (Function.update ν i (l ++ l₃✝))‖
  --> ⊢ ‖f (Function.update ν i (l ++ l₁✝))‖ = ‖f (Function.update ν i (l ++ l₃✝))‖
  | trans _ _ h h' => rw [h, h']

theorem Antisym.norm_perm {f : Legs → ℂ} (hf : Antisym f) {μ ν : Legs} (h : ∀ i, (μ i).Perm (ν i)) : ‖f μ‖ = ‖f ν‖ := by
  suffices ∀ A : Finset (Fin 4), ‖f (A.piecewise μ ν)‖ = ‖f ν‖ by simpa using this univ
  intro A
  --> A : Finset (Fin 4)
  induction A using Finset.induction with
  --> ⊢ ‖f (∅.piecewise μ ν)‖ = ‖f ν‖
  | empty => simp
  | insert i A hi ih =>
    --> i : Fin 4;  hi : i ∉ A;  ih : ‖f (A.piecewise μ ν)‖ = ‖f ν‖
    --> ⊢ ‖f ((insert i A).piecewise μ ν)‖ = ‖f ν‖
    rw [piecewise_insert, ← ih]
    --> ⊢ ‖f (Function.update (A.piecewise μ ν) i (μ i))‖ = ‖f (A.piecewise μ ν)‖
    exact (hf.norm_update _ i (h i) []).trans (by congr 2; /-> ⊢ Function.update (A.piecewise μ ν) i ([] ++ ν i) = A.piecewise μ ν -/ simp [hi])

theorem moment_nil : moment g T (fun _ => []) = zloc g g := by simp only [moment, border_nil]; /-> ⊢ ∑ x, (-↑coupling) ^ #x * pm (timeKer g) x * pm (timeKer g) x = zloc g g -/ rfl

theorem moment_charged {ν : Legs} (h : ¬Neutral fun i => (ν i).length) : moment g T ν = 0 := by
  rcases not_and_or.1 h with h | h <;> simp [moment, border_of_ne g T _ h]

theorem moment_flip (ν : Legs) : moment g T ![ν 2, ν 3, ν 0, ν 1] = moment g T ν :=
  sum_congr rfl fun _ _ => mul_right_comm ..

theorem prod_wave {a : ℕ} (s d : Fin a → Freq) (t : ℕ) :
    (∏ i, wave (s i) t) * conj (∏ i, wave (d i) t) = ZMod.stdAddChar ((∑ i, d i - ∑ i, s i) * (t : Freq)) := by
  simp only [map_prod, ← prod_mul_distrib, wave_mul_conj, div_self (wave_ne_zero _ _), ← sum_sub_distrib, sum_mul, one_mul, sub_mul]
  --> ⊢ ∏ x, ZMod.stdAddChar (d x * ↑t - s x * ↑t) = ZMod.stdAddChar (∑ x, (d x * ↑t - s x * ↑t))
  induction (univ : Finset (Fin a)) using Finset.induction <;> simp [*, -sum_sub_distrib, AddChar.map_add_eq_mul]

theorem wave_mul_conj_self (n : Freq) (t : ℕ) : wave n t * conj (wave n t) = 1 := by simp [conj_wave, wave_ne_zero]

theorem border_shift (S : Finset Time) (t : Time) (s d : List Freq) :
    border g T ((Equiv.addRight t).finsetCongr S) s d = ZMod.stdAddChar ((d.sum - s.sum) * (t.1 : Freq)) * border g T S s d := by
  induction s, d using list_pair_cases with
  --> h : s.length ≠ d.length
  | ne s d h => simp [border_of_ne _ _ _ h]
  | eq m s d =>
    --> m : ℕ;  s d : Fin m → Freq
    --> ⊢ border g T … (List.ofFn s) (List.ofFn d) = ZMod.stdAddChar (((List.ofFn d).sum - (List.ofFn s).sum) * ↑↑t) * border g T S (List.ofFn s) (List.ofFn d)
    rw [border_map_equiv, border_ofFn, List.sum_ofFn, List.sum_ofFn, ← prod_wave, borderMat_eq, borderMat_eq,
      ← det_waveMat_gauge g T s d _ (fun p : S => if M ≤ p.1.1 + t then -1 else 1) (wave · t)
        (fun p => by split_ifs <;> simp) (wave_mul_conj_self · t)]
    --> ⊢ (waveMat g T (fun n p => wave n ↑((Equiv.addRight t) ↑p)) s d).det = (waveMat g T (fun n p => (if M ≤ ↑↑p + ↑t then -1 else 1) * wave n ↑↑p * wave n ↑t) s d).det
    congr! 4 with n p
    --> n : Freq;  p : ↥S
    --> ⊢ wave n ↑((Equiv.addRight t) ↑p) = (if M ≤ ↑↑p + ↑t then -1 else 1) * wave n ↑↑p * wave n ↑t
    rw [mul_assoc, ← wave_add, Equiv.coe_addRight, Fin.val_add_eq_ite]
    --> ⊢ wave n (if M ≤ ↑↑p + ↑t then ↑↑p + ↑t - M else ↑↑p + ↑t) = (if M ≤ ↑↑p + ↑t then -1 else 1) * wave n (↑↑p + ↑t)
    split_ifs with h
    --> h : M ≤ ↑↑p + ↑t  ⊢ wave n (↑↑p + ↑t - M) = -1 * wave n (↑↑p + ↑t)
    · conv_rhs => rw [← Nat.add_sub_cancel' h, wave_add, wave_M]; simp
    --> h : ¬M ≤ ↑↑p + ↑t  ⊢ wave n (↑↑p + ↑t) = 1 * wave n (↑↑p + ↑t)
    · simp

theorem moment_conserve {ν : Legs} (h : (ν 0).sum + (ν 2).sum ≠ (ν 1).sum + (ν 3).sum) : moment g T ν = 0 := by
  refine eq_zero_of_mul_eq_self_left (b := ZMod.stdAddChar ((ν 1).sum - (ν 0).sum + ((ν 3).sum - (ν 2).sum))) ?_ ?_
  --> ⊢ ZMod.stdAddChar ((ν 1).sum - (ν 0).sum + ((ν 3).sum - (ν 2).sum)) ≠ 1
  · rw [Ne, (ZMod.isPrimitive_stdAddChar M).zmod_char_eq_one_iff]; /-> ⊢ ¬(ν 1).sum - (ν 0).sum + ((ν 3).sum - (ν 2).sum) = 0 -/ grind
  --> ⊢ ZMod.stdAddChar ((ν 1).sum - (ν 0).sum + ((ν 3).sum - (ν 2).sum)) * moment g T ν = moment g T ν
  · rw [moment, mul_sum]
    --> ⊢ ∑ i, … * ((-↑coupling) ^ #i * border g T i (ν 0) (ν 1) * border g T i (ν 2) (ν 3)) = ∑ S, (-↑coupling) ^ #S * border g T S (ν 0) (ν 1) * border g T S (ν 2) (ν 3)
    refine Fintype.sum_equiv (Equiv.addRight (⟨1, by simp [M_def]⟩ : Time)).finsetCongr _ _ fun S => ?_
    --> S : Finset (Fin M)
    --> ⊢ … * (… * border g T S (ν 2) (ν 3)) = (-↑coupling) ^ #((Equiv.finsetCongr (Equiv.addRight ⟨1, ⋯⟩)) S) * border g T ((Equiv.finsetCongr (Equiv.addRight ⟨1, ⋯⟩)) S) (ν 0) (ν 1) * border g T ((Equiv.finsetCongr (Equiv.addRight ⟨1, ⋯⟩)) S) (ν 2) (ν 3)
    rw [border_shift, border_shift]; simp [AddChar.map_add_eq_mul]; /-> ⊢ ZMod.stdAddChar ((ν 1).sum - (ν 0).sum) * ZMod.stdAddChar ((ν 3).sum - (ν 2).sum) * … = (-↑coupling) ^ #S * (ZMod.stdAddChar ((ν 1).sum - (ν 0).sum) * border g T S (ν 0) (ν 1)) * (ZMod.stdAddChar ((ν 3).sum - (ν 2).sum) * border g T S (ν 2) (ν 3)) -/ ring

theorem border_reverse (S : Finset Time) (s d : List Freq) :
    border g T S d s = ZMod.stdAddChar (d.sum - s.sum) * border g T (Fin.revPerm.finsetCongr S) s d := by
  induction s, d using list_pair_cases with
  --> h : s.length ≠ d.length
  | ne s d h => simp [border_of_ne _ _ _ h, border_of_ne _ _ _ h.symm]
  | eq m s d =>
    --> m : ℕ;  s d : Fin m → Freq
    --> ⊢ border g T S (List.ofFn d) (List.ofFn s) = ZMod.stdAddChar ((List.ofFn d).sum - (List.ofFn s).sum) * border g T ((Equiv.finsetCongr Fin.revPerm) S) (List.ofFn s) (List.ofFn d)
    have := prod_wave s d 1
    --> this : (∏ i, wave (s i) 1) * (starRingEnd ℂ) (∏ i, wave (d i) 1) = ZMod.stdAddChar ((∑ i, d i - ∑ i, s i) * ↑1)
    rw [Nat.cast_one, mul_one] at this
    --> this : (∏ i, wave (s i) 1) * (starRingEnd ℂ) (∏ i, wave (d i) 1) = ZMod.stdAddChar (∑ i, d i - ∑ i, s i)
    rw [border_map_equiv, border_ofFn, List.sum_ofFn, List.sum_ofFn, ← this, borderMat_eq, borderMat_eq,
      ← det_waveMat_conj g T s d, ← det_waveMat_gauge g T s d _ 1 (wave · 1) (by simp) (wave_mul_conj_self · 1)]
    --> ⊢ (waveMat g T (fun n p => -(starRingEnd ℂ) (wave n ↑↑p)) s d).det = (waveMat g T (fun n p => 1 p * wave n ↑(Fin.revPerm ↑p) * wave n 1) s d).det
    congr! 4 with n p
    --> n : Freq;  p : ↥S  ⊢ -(starRingEnd ℂ) (wave n ↑↑p) = 1 p * wave n ↑(Fin.revPerm ↑p) * wave n 1
    rw [Pi.one_apply, one_mul, ← wave_add, conj_wave, ← neg_one_mul, mul_inv_eq_iff_eq_mul₀ (wave_ne_zero _ _), ← wave_add,
      ← wave_M n]
    --> ⊢ wave n M = wave n (↑(Fin.revPerm ↑p) + 1 + ↑↑p)
    congr 1; simp; /-> ⊢ M = M - (↑↑p + 1) + 1 + ↑↑p -/ omega

theorem moment_reverse (ν : Legs) : moment g T ![ν 1, ν 0, ν 3, ν 2] = moment g T ν := by
  by_cases h : (ν 0).sum + (ν 2).sum = (ν 1).sum + (ν 3).sum
  --> h : (ν 0).sum + (ν 2).sum = (ν 1).sum + (ν 3).sum
  · refine Fintype.sum_equiv Fin.revPerm.finsetCongr _ _ fun S => ?_
    --> S : Finset (Fin M)
    --> ⊢ (-↑coupling) ^ #S * border g T S (![ν 1, ν 0, ν 3, ν 2] 0) (![ν 1, ν 0, ν 3, ν 2] 1) * border g T S (![ν 1, ν 0, ν 3, ν 2] 2) (![ν 1, ν 0, ν 3, ν 2] 3) = (-↑coupling) ^ #((Equiv.finsetCongr Fin.revPerm) S) * border g T ((Equiv.finsetCongr Fin.revPerm) S) (ν 0) (ν 1) * border g T ((Equiv.finsetCongr Fin.revPerm) S) (ν 2) (ν 3)
    have : ZMod.stdAddChar ((ν 1).sum - (ν 0).sum) * ZMod.stdAddChar ((ν 3).sum - (ν 2).sum) = 1 := by
      rw [← AddChar.map_add_eq_mul, (ZMod.isPrimitive_stdAddChar M).zmod_char_eq_one_iff]; /-> ⊢ (ν 1).sum - (ν 0).sum + ((ν 3).sum - (ν 2).sum) = 0 -/ grind
    change _ * border g T S (ν 1) (ν 0) * border g T S (ν 3) (ν 2) = _
    --> ⊢ (-↑coupling) ^ #S * border g T S (ν 1) (ν 0) * border g T S (ν 3) (ν 2) = …
    rw [border_reverse g T S, border_reverse g T S, Equiv.finsetCongr_apply, card_map]; /-> ⊢ (-↑coupling) ^ #S * (ZMod.stdAddChar ((ν 1).sum - (ν 0).sum) * border g T (Finset.map (Equiv.toEmbedding Fin.revPerm) S) (ν 0) (ν 1)) * (ZMod.stdAddChar ((ν 3).sum - (ν 2).sum) * border g T (Finset.map (Equiv.toEmbedding Fin.revPerm) S) (ν 2) (ν 3)) = (-↑coupling) ^ #S * border g T (Finset.map (Equiv.toEmbedding Fin.revPerm) S) (ν 0) (ν 1) * border g T (Finset.map (Equiv.toEmbedding Fin.revPerm) S) (ν 2) (ν 3) -/ grind
  --> h : ¬(ν 0).sum + (ν 2).sum = (ν 1).sum + (ν 3).sum
  · rw [moment_conserve g T h]; /-> ⊢ moment g T ![ν 1, ν 0, ν 3, ν 2] = 0 -/ exact moment_conserve g T (Ne.symm h)

variable {g T} (hg : ∀ n, g (-1 - n) = conj (g n)) (hT : ∀ n, T (-1 - n) = conj (T n))
include hg

theorem conj_timeKer (t t' : Time) : conj (timeKer g t t') = timeKer g t t' := by
  rw [timeKer, of_apply, map_sum]
  --> ⊢ ∑ x, (starRingEnd ℂ) (g x * wave x ↑t * (starRingEnd ℂ) (wave x ↑t')) = ∑ n, g n * wave n ↑t * (starRingEnd ℂ) (wave n ↑t')
  exact Fintype.sum_equiv (.subLeft (-1)) _ _ (by simp [hg, wave_rev])

include hT

theorem border_conj (S : Finset Time) (s d : List Freq) :
    border g T S (s.map (-1 - ·)) (d.map (-1 - ·)) = conj (border g T S s d) := by
  induction s, d using list_pair_cases with
  --> h : s.length ≠ d.length
  | ne s d h => simp [border_of_ne, h]
  | eq m s d =>
    --> m : ℕ;  s d : Fin m → Freq
    --> ⊢ border g T S (List.map (fun x => -1 - x) (List.ofFn s)) (List.map (fun x => -1 - x) (List.ofFn d)) = (starRingEnd ℂ) (border g T S (List.ofFn s) (List.ofFn d))
    simp only [List.map_ofFn, border_ofFn, RingHom.map_det]
    --> ⊢ (borderMat g T Subtype.val ((fun x => -1 - x) ∘ s) ((fun x => -1 - x) ∘ d)).det = ((starRingEnd ℂ).mapMatrix (borderMat g T Subtype.val s d)).det
    congr 1
    --> ⊢ borderMat g T Subtype.val ((fun x => -1 - x) ∘ s) ((fun x => -1 - x) ∘ d) = (starRingEnd ℂ).mapMatrix (borderMat g T Subtype.val s d)
    ext (p | j) (q | i) <;> simp [borderMat, conj_timeKer hg, wave_rev, hT, apply_ite conj]

theorem moment_conj (ν : Legs) : moment g T (fun i => (ν i).map (-1 - ·)) = conj (moment g T ν) := by
  simp [moment, border_conj hg hT]

theorem conj_zloc : conj (zloc g g) = zloc g g := by rw [← moment_nil g T, ← moment_conj hg hT]; /-> ⊢ (moment g T fun i => List.map (fun x => -1 - x) []) = moment g T fun x => [] -/ rfl

end Hub
end

section -- Hub.Bulk.Spec
/-! Bulk will prove: `∃ C, (∀ k, Expansion (model.K md_z) (f₁ k) (C k)) ∧
Safe .univ (fun d => bk_sum d lam) (lam * ∑ k ∈ range 20, (rootSum (C k) k).re)`, and `rootSum (C k) k = 0` for `20 ≤ k`. -/

namespace Hub.Bulk

noncomputable def f₁ (k : ℕ) (ν : Legs) : ℂ :=
  if k ≤ Numerics.bk_lim (ν 0).length (ν 2).length then vertex Model.g₀ Model.T₀ ν else 0

/-- So `Graph.exists_expansion` applies. -/
theorem f₁_antisym (k : ℕ) : Antisym (f₁ k) := fun ν i l a b r => by
  --> ⊢ f₁ k (Function.update ν i (l ++ a :: b :: r)) = -f₁ k (Function.update ν i (l ++ b :: a :: r))
  simp [f₁, vertex_antisym _ _ ν i l a b r, Function.apply_update fun _ (l : List Freq) => l.length, neg_ite]

end Hub.Bulk
end

section -- Hub.Graph.Sign
namespace Hub.Graph
open Finset

variable {α V W R : Type} [DecidableEq V] [DecidableEq W] [CommRing R]

theorem perm_invariant {β : Type} {F : List α → β} (h : ∀ l a b r, F (l ++ a :: b :: r) = F (l ++ b :: a :: r))
    {s t : List α} (p : s.Perm t) : F s = F t := by
  induction p generalizing F with
  --> ⊢ F [] = F []
  | nil => rfl
  --> x : α;  a✝ : l₁✝.Perm l₂✝
  --> ih : ∀ {F : List α → β}, (∀ (l : List α) (a b : α) (r : List α), F (l ++ a :: b :: r) = F (l ++ b :: a :: r)) → F l₁✝ = F l₂✝
  --> ⊢ F (x :: l₁✝) = F (x :: l₂✝)
  | cons x _ ih => exact ih (F := fun l => F (x :: l)) fun l => h (x :: l)
  --> a b : α;  r : List α  ⊢ F (b :: a :: r) = F (a :: b :: r)
  | swap a b r => exact h [] ..
  --> a✝¹ : l₁✝.Perm l₂✝;  a✝ : l₂✝.Perm l₃✝
  --> i : ∀ {F : List α → β}, (∀ (l : List α) (a b : α) (r : List α), F (l ++ a :: b :: r) = F (l ++ b :: a :: r)) → F l₁✝ = F l₂✝
  --> j : ∀ {F : List α → β}, (∀ (l : List α) (a b : α) (r : List α), F (l ++ a :: b :: r) = F (l ++ b :: a :: r)) → F l₂✝ = F l₃✝
  --> ⊢ F l₁✝ = F l₃✝
  | trans _ _ i j => exact (i h).trans (j h)

/-- Changes sign when two different neighbours are swapped. -/
def Skew (H : List V → R) : Prop := ∀ l a b r, a ≠ b → H (l ++ a :: b :: r) = -H (l ++ b :: a :: r)

theorem Skew.cons {H : List V → R} (h : Skew H) (x : V) : Skew fun l => H (x :: l) := fun l => h (x :: l)

theorem Skew.swap {H : List V → R} (h : Skew H) (l a b r) :
    H (l ++ a :: b :: r) = -(if a = b then -1 else 1) * H (l ++ b :: a :: r) := by
  split_ifs with e
  --> e : a = b  ⊢ H (l ++ a :: b :: r) = - -1 * H (l ++ b :: a :: r)
  · simp [e]
  --> e : ¬a = b  ⊢ H (l ++ a :: b :: r) = -1 * H (l ++ b :: a :: r)
  · simp [h l a b r e]

theorem Skew.front {H : List V → R} (h : Skew H) {x : V} {l : List V} (hx : x ∈ l) :
    H l = (-1) ^ l.idxOf x * H (x :: l.erase x) := by
  induction l generalizing H with
  --> hx : x ∈ []  ⊢ H [] = (-1) ^ List.idxOf x [] * H (x :: [].erase x)
  | nil => simp at hx
  | cons d l ih =>
    --> d : V;  ih : ∀ {H : List V → R}, Skew H → x ∈ l → H l = (-1) ^ List.idxOf x l * H (x :: l.erase x)
    --> hx : x ∈ d :: l  ⊢ H (d :: l) = (-1) ^ List.idxOf x (d :: l) * H (x :: (d :: l).erase x)
    by_cases e : d = x
    --> e : d = x
    · simp [e]
    --> e : ¬d = x
    · have := h [] d x (l.erase x) e
      --> this : H ([] ++ d :: x :: l.erase x) = -H ([] ++ x :: d :: l.erase x)
      rw [ih (h.cons d) (by grind)]
      --> ⊢ (-1) ^ List.idxOf x l * H (d :: x :: l.erase x) = (-1) ^ List.idxOf x (d :: l) * H (x :: (d :: l).erase x)
      simp only [List.nil_append] at this
      --> this : H (d :: x :: l.erase x) = -H (x :: d :: l.erase x)
      simp [e, this, pow_succ]

def pull (s : V) (H : List V → ℤ) (ds : List V) : ℤ := if s ∈ ds then (-1) ^ ds.idxOf s * H (ds.erase s) else 0

theorem pull_cons (s d : V) (H ds) : pull s H (d :: ds) = if d = s then H ds else -pull s (fun l => H (d :: l)) ds := by
  by_cases e : d = s
  --> e : d = s
  · simp [pull, e]
  --> e : ¬d = s
  · simp [pull, e, Ne.symm e, pow_succ, neg_ite]

theorem pull_neg (s : V) (H : List V → ℤ) (ds) : pull s (fun l => -H l) ds = -pull s H ds := by simp [pull, neg_ite]

theorem Skew.pull {H : List V → ℤ} (h : Skew H) (s : V) : Skew (pull s H) := by
  intro l a b r e
  --> l : List V;  a b : V;  r : List V;  e : a ≠ b
  --> ⊢ Graph.pull s H (l ++ a :: b :: r) = -Graph.pull s H (l ++ b :: a :: r)
  induction l generalizing H with
  | nil =>
    --> ⊢ Graph.pull s H ([] ++ a :: b :: r) = -Graph.pull s H ([] ++ b :: a :: r)
    have (r : _) : H (a :: b :: r) = -H (b :: a :: r) := h [] a b r e
    simp only [List.nil_append, pull_cons, this, pull_neg]
    --> ⊢ (if a = s then H (b :: r) else -if b = s then H (a :: r) else - -Graph.pull s (fun l => H (b :: a :: l)) r) = -if b = s then H (a :: r) else -if a = s then H (b :: r) else -Graph.pull s (fun l => H (b :: a :: l)) r
    grind
  --> d : V
  --> ih : ∀ {H : List V → ℤ}, Skew H → Graph.pull s H (l ++ a :: b :: r) = -Graph.pull s H (l ++ b :: a :: r)
  --> ⊢ Graph.pull s H (d :: l ++ a :: b :: r) = -Graph.pull s H (d :: l ++ b :: a :: r)
  | cons d l ih => simp only [List.cons_append, pull_cons, ih (h.cons d), h l a b r e, neg_ite]

theorem matchSign_skew (ss : List V) : Skew (matchSign ss) := by
  induction ss with
  --> ⊢ Skew (matchSign [])
  | nil => simp [Skew, matchSign]
  --> s : V;  ih : Skew (matchSign ss)  ⊢ Skew (matchSign (s :: ss))
  | cons s ss ih => exact ih.pull s

theorem matchSign_eq_zero {ss ds : List V} (h : ¬ss.Perm ds) : matchSign ss ds = 0 := by
  induction ss generalizing ds with
  --> h : ¬[].Perm ds  ⊢ matchSign [] ds = 0
  | nil => simpa [matchSign] using h
  --> s : V;  ih : ∀ {ds : List V}, ¬ss.Perm ds → matchSign ss ds = 0;  h : ¬(s :: ss).Perm ds
  --> ⊢ matchSign (s :: ss) ds = 0
  | cons s ss ih => simp_all [matchSign, List.cons_perm_iff_perm_erase]

theorem abs_matchSign (ss ds : List V) : |matchSign ss ds| = if ss.Perm ds then 1 else 0 := by
  induction ss generalizing ds <;>
    simp [matchSign, List.cons_perm_iff_perm_erase, apply_ite (|·|), ite_and, *]

theorem matchSign_cons_self (x : V) (ss ds) : matchSign (x :: ss) (x :: ds) = matchSign ss ds := by simp [matchSign]

theorem matchSign_append_self (l ss ds : List V) : matchSign (l ++ ss) (l ++ ds) = matchSign ss ds := by
  induction l <;> simp [matchSign_cons_self, *]

theorem matchSign_self (l : List V) : matchSign l l = 1 := by induction l <;> simp [matchSign, *]

theorem pull_comm {a b : V} (e : a ≠ b) (H t) : pull a (pull b H) t = -pull b (pull a H) t := by
  induction t generalizing H with
  --> ⊢ pull a (pull b H) [] = -pull b (pull a H) []
  | nil => simp [pull]
  --> d : V;  ih : ∀ (H : List V → ℤ), pull a (pull b H) t = -pull b (pull a H) t
  --> ⊢ pull a (pull b H) (d :: t) = -pull b (pull a H) (d :: t)
  | cons d t ih => by_cases da : d = a <;> by_cases db : d = b <;> simp_all [pull_cons, pull_neg]

theorem matchSign_skew_left (t : List V) : Skew fun l => matchSign l t := by
  intro l a b r e
  --> l : List V;  a b : V;  r : List V;  e : a ≠ b
  --> ⊢ (fun l => matchSign l t) (l ++ a :: b :: r) = -(fun l => matchSign l t) (l ++ b :: a :: r)
  induction l generalizing t with
  --> ⊢ (fun l => matchSign l t) ([] ++ a :: b :: r) = -(fun l => matchSign l t) ([] ++ b :: a :: r)
  | nil => exact pull_comm e (matchSign r) t
  --> d : V
  --> ih : ∀ (t : List V), (fun l => matchSign l t) (l ++ a :: b :: r) = -(fun l => matchSign l t) (l ++ b :: a :: r)
  --> ⊢ (fun l => matchSign l t) (d :: l ++ a :: b :: r) = -(fun l => matchSign l t) (d :: l ++ b :: a :: r)
  | cons d l ih => simp_all [matchSign, neg_ite]

theorem matchSign_comm (ss ds : List V) : matchSign ss ds = matchSign ds ss := by
  induction ss generalizing ds with
  --> ⊢ matchSign [] ds = matchSign ds []
  | nil => cases ds <;> simp [matchSign]
  | cons s ss ih =>
    --> s : V;  ih : ∀ (ds : List V), matchSign ss ds = matchSign ds ss
    --> ⊢ matchSign (s :: ss) ds = matchSign ds (s :: ss)
    by_cases h : s ∈ ds
    --> h : s ∈ ds
    · simp [(matchSign_skew_left (s :: ss)).front h, matchSign, h, ih]
    --> h : s ∉ ds
    · simp [matchSign_eq_zero fun p : ds.Perm (s :: ss) => h (by simp [p.mem_iff]), matchSign, h]

theorem matchSign_map (ψ : V → W) {ss ds : List V} (h : ∀ s ∈ ss, ∀ d ∈ ds, ψ d = ψ s → d = s) :
    matchSign (ss.map ψ) (ds.map ψ) = matchSign ss ds := by
  induction ss generalizing ds with
  --> h : ∀ s ∈ [], ∀ d ∈ ds, ψ d = ψ s → d = s
  --> ⊢ matchSign (List.map ψ []) (List.map ψ ds) = matchSign [] ds
  | nil => simp [matchSign]
  | cons s ss ih =>
    --> s : V
    --> ih : ∀ {ds : List V}, (∀ s ∈ ss, ∀ d ∈ ds, ψ d = ψ s → d = s) → matchSign (List.map ψ ss) (List.map ψ ds) = matchSign ss ds
    --> h : ∀ s_1 ∈ s :: ss, ∀ d ∈ ds, ψ d = ψ s_1 → d = s_1
    --> ⊢ matchSign (List.map ψ (s :: ss)) (List.map ψ ds) = matchSign (s :: ss) ds
    have (H : _) : pull (ψ s) H (ds.map ψ) = pull s (fun l => H (l.map ψ)) ds := by
      induction ds generalizing H with
      --> h : ∀ s_1 ∈ s :: ss, ∀ d ∈ [], ψ d = ψ s_1 → d = s_1
      --> ⊢ pull (ψ s) H (List.map ψ []) = pull s (fun l => H (List.map ψ l)) []
      | nil => simp [pull]
      --> d : V;  t : List V
      --> j : (∀ s_1 ∈ s :: ss, ∀ d ∈ t, ψ d = ψ s_1 → d = s_1) → ∀ (H : List W → ℤ), pull (ψ s) H (List.map ψ t) = pull s (fun l => H (List.map ψ l)) t
      --> h : ∀ s_1 ∈ s :: ss, ∀ d_1 ∈ d :: t, ψ d_1 = ψ s_1 → d_1 = s_1
      --> ⊢ pull (ψ s) H (List.map ψ (d :: t)) = pull s (fun l => H (List.map ψ l)) (d :: t)
      | cons d t j => simp [pull_cons, j (by grind), show ψ d = ψ s ↔ d = s by grind]
    refine (this _).trans ?_
    --> ⊢ pull s (fun l => matchSign (List.map ψ ss) (List.map ψ l)) ds = matchSign (s :: ss) ds
    simp only [pull, matchSign, ih (ds := ds.erase s) (by grind [List.mem_of_mem_erase])]

theorem matchSign_append {s d s' d' : List V} (h : ∀ x ∈ s, x ∉ d') (h' : ∀ x ∈ d, x ∉ s') :
    matchSign (s ++ s') (d ++ d') = matchSign s d * matchSign s' d' := by
  induction s generalizing d with
  | nil =>
    --> h : ∀ x ∈ [], x ∉ d'  ⊢ matchSign ([] ++ s') (d ++ d') = matchSign [] d * matchSign s' d'
    rcases d with _ | ⟨x, d⟩
    --> h' : ∀ x ∈ [], x ∉ s'  ⊢ matchSign ([] ++ s') ([] ++ d') = matchSign [] [] * matchSign s' d'
    · simp [matchSign]
    --> x : V;  h' : ∀ x_1 ∈ x :: d, x_1 ∉ s'
    --> ⊢ matchSign ([] ++ s') (x :: d ++ d') = matchSign [] (x :: d) * matchSign s' d'
    · simpa [matchSign] using matchSign_eq_zero fun p => h' x (by simp) (by simp [p.mem_iff])
  | cons x s ih =>
    --> x : V
    --> ih : ∀ {d : List V}, (∀ x ∈ s, x ∉ d') → (∀ x ∈ d, x ∉ s') → matchSign (s ++ s') (d ++ d') = matchSign s d * matchSign s' d'
    --> h : ∀ x_1 ∈ x :: s, x_1 ∉ d'
    --> ⊢ matchSign (x :: s ++ s') (d ++ d') = matchSign (x :: s) d * matchSign s' d'
    by_cases e : x ∈ d
    --> e : x ∈ d
    · simp [matchSign, e, List.idxOf_append, List.erase_append_left, mul_assoc,
        ih (d := d.erase x) (by grind) (by grind [List.mem_of_mem_erase])]
    --> e : x ∉ d
    · simp [matchSign, e, h x]

theorem legs_factor {f : Legs → ℂ} {μ μ' : Legs} {ε : Fin 4 → ℂ}
    (h : ∀ i ν, f (Function.update ν i (μ i)) = ε i * f (Function.update ν i (μ' i))) : f μ = (∏ i, ε i) * f μ' := by
  suffices ∀ s : Finset (Fin 4), f (s.piecewise μ μ') = (∏ i ∈ s, ε i) * f μ' by simpa using this univ
  intro s
  --> s : Finset (Fin 4)
  induction s using Finset.induction with
  --> ⊢ f (∅.piecewise μ μ') = (∏ i ∈ ∅, ε i) * f μ'
  | empty => simp
  | insert i s hi ih =>
    --> i : Fin 4;  hi : i ∉ s;  ih : f (s.piecewise μ μ') = (∏ i ∈ s, ε i) * f μ'
    --> ⊢ f ((insert i s).piecewise μ μ') = (∏ i ∈ insert i s, ε i) * f μ'
    rw [piecewise_insert, h, prod_insert hi, mul_assoc, ← ih, Function.update_eq_self_iff.2 (by simp [hi])]

theorem antisym_norm_perm {f : Legs → ℂ} (hf : Antisym f) {μ μ' : Legs} (h : ∀ i, (μ i).Perm (μ' i)) : ‖f μ‖ = ‖f μ'‖ := by
  suffices ∀ s : Finset (Fin 4), ‖f (s.piecewise μ μ')‖ = ‖f μ'‖ by simpa using this univ
  intro s
  induction s using Finset.induction with
  | empty => simp
  | insert i s hi ih =>
    rw [piecewise_insert, perm_invariant (F := fun l => ‖f (Function.update (s.piecewise μ μ') i l)‖)
      (fun l a b r => by rw [hf, norm_neg]) (h i), ← ih, Function.update_eq_self_iff.2 (by simp [hi])]

end Hub.Graph
end

section -- Hub.Lib.Tuples
namespace Hub
open Finset

variable {α : Type} {R : Type*} {s : Finset α}

theorem mem_lists {m : ℕ} {l : List α} : l ∈ lists s m ↔ l.length = m ∧ ∀ a ∈ l, a ∈ s := by
  simp only [lists, mem_map, Fintype.mem_piFinset, Function.Embedding.coeFn_mk]
  --> ⊢ (∃ a, (∀ (a_1 : Fin m), a a_1 ∈ s) ∧ List.ofFn a = l) ↔ l.length = m ∧ ∀ a ∈ l, a ∈ s
  constructor
  --> ⊢ (∃ a, (∀ (a_1 : Fin m), a a_1 ∈ s) ∧ List.ofFn a = l) → l.length = m ∧ ∀ a ∈ l, a ∈ s
  · rintro ⟨f, h, rfl⟩; /-> f : Fin m → α;  h : ∀ (a : Fin m), f a ∈ s  ⊢ (List.ofFn f).length = m ∧ ∀ a ∈ List.ofFn f, a ∈ s -/ simpa
  --> ⊢ (l.length = m ∧ ∀ a ∈ l, a ∈ s) → ∃ a, (∀ (a_1 : Fin m), a a_1 ∈ s) ∧ List.ofFn a = l
  · rintro ⟨rfl, h⟩; /-> h : ∀ a ∈ l, a ∈ s  ⊢ ∃ a, (∀ (a_1 : Fin l.length), a a_1 ∈ s) ∧ List.ofFn a = l -/ exact ⟨l.get, fun i => h _ (by simp), by simp⟩

theorem lists_zero : lists s 0 = {[]} := by ext; /-> a✝ : List α  ⊢ a✝ ∈ lists s 0 ↔ a✝ ∈ {[]} -/ simp +contextual [mem_lists]

theorem mem_tuples {e : Count} {ν : Fin 4 → List α} :
    ν ∈ tuples s e ↔ ∀ i, (ν i).length = e i ∧ ∀ a ∈ ν i, a ∈ s := by simp [tuples, mem_lists]

theorem tuples_zero : tuples s 0 = {fun _ => []} := by ext; /-> a✝ : Fin 4 → List α  ⊢ a✝ ∈ tuples s 0 ↔ a✝ ∈ {fun x => []} -/ simp [tuples, lists_zero, funext_iff]

theorem mem_counts {k : ℕ} {e : Count} : e ∈ counts k ↔ ∑ i, e i ≤ k := by
  simp [counts, Fin.forall_fin_succ, Fin.sum_univ_four]; /-> ⊢ e 0 + e 1 + e 2 + e 3 ≤ k → e 0 ≤ k ∧ e 1 ≤ k ∧ e 2 ≤ k ∧ e 3 ≤ k -/ omega

section
variable [AddCommMonoid R]

theorem sum_lists (m : ℕ) (f : List α → R) :
    ∑ l ∈ lists s m, f l = ∑ v ∈ Fintype.piFinset fun _ : Fin m => s, f (List.ofFn v) := sum_map ..

theorem sum_piFinset_succ {n : ℕ} (t : Fin (n + 1) → Finset α) (f : (Fin (n + 1) → α) → R) :
    ∑ v ∈ Fintype.piFinset t, f v = ∑ a ∈ t 0, ∑ v ∈ Fintype.piFinset fun i => t i.succ, f (Matrix.vecCons a v) := by
  rw [← sum_product']
  --> ⊢ ∑ v ∈ Fintype.piFinset t, f v = ∑ x ∈ t 0 ×ˢ Fintype.piFinset fun i => t i.succ, f (Matrix.vecCons x.1 x.2)
  exact (sum_equiv (Fin.consEquiv fun _ => α) (by simp [Fin.forall_fin_succ]) fun _ _ => rfl).symm

theorem sum_piFinset_four (t : Fin 4 → Finset α) (f : (Fin 4 → α) → R) :
    ∑ v ∈ Fintype.piFinset t, f v = ∑ a ∈ t 0, ∑ b ∈ t 1, ∑ c ∈ t 2, ∑ d ∈ t 3, f ![a, b, c, d] := by
  simp [sum_piFinset_succ, Matrix.empty_eq]

theorem sum_lists_succ (m : ℕ) (f : List α → R) :
    ∑ l ∈ lists s (m + 1), f l = ∑ a ∈ s, ∑ l ∈ lists s m, f (a :: l) := by
  simp [sum_lists, sum_piFinset_succ]

theorem sum_lists_add (m n : ℕ) (f : List α → R) :
    ∑ l ∈ lists s (m + n), f l = ∑ l ∈ lists s m, ∑ r ∈ lists s n, f (l ++ r) := by
  induction m generalizing f with
  --> ⊢ ∑ l ∈ lists s (0 + n), f l = ∑ l ∈ lists s 0, ∑ r ∈ lists s n, f (l ++ r)
  | zero => simp [lists_zero]
  --> ih : ∀ (f : List α → R), ∑ l ∈ lists s (m + n), f l = ∑ l ∈ lists s m, ∑ r ∈ lists s n, f (l ++ r)
  --> ⊢ ∑ l ∈ lists s (m + 1 + n), f l = ∑ l ∈ lists s (m + 1), ∑ r ∈ lists s n, f (l ++ r)
  | succ m ih => simp [Nat.add_right_comm m 1, sum_lists_succ, ih]

theorem sum_tuples (e : Count) (f : (Fin 4 → List α) → R) : ∑ ν ∈ tuples s e, f ν =
    ∑ a ∈ lists s (e 0), ∑ b ∈ lists s (e 1), ∑ c ∈ lists s (e 2), ∑ d ∈ lists s (e 3), f ![a, b, c, d] :=
  sum_piFinset_four ..

theorem sum_tuples_add (β e : Count) (f : (Fin 4 → List α) → R) :
    ∑ ν ∈ tuples s (β + e), f ν = ∑ μ ∈ tuples s β, ∑ ν ∈ tuples s e, f fun i => μ i ++ ν i := by
  rw [← sum_product']
  --> ⊢ ∑ ν ∈ tuples s (β + e), f ν = ∑ x ∈ tuples s β ×ˢ tuples s e, f fun i => x.1 i ++ x.2 i
  refine sum_nbij' (fun ν => (fun i => (ν i).take (β i), fun i => (ν i).drop (β i))) (fun p i => p.1 i ++ p.2 i)
    ?_ ?_ (by simp) ?_ (by simp) <;> simp only [mem_product, mem_tuples, Pi.add_apply]
  --> ⊢ ∀ (a : Fin 4 → List α), (∀ (i : Fin 4), (a i).length = β i + e i ∧ ∀ a_1 ∈ a i, a_1 ∈ s) → (∀ (i : Fin 4), (List.take (β i) (a i)).length = β i ∧ ∀ a_2 ∈ List.take (β i) (a i), a_2 ∈ s) ∧ ∀ (i : Fin 4), (List.drop (β i) (a i)).length = e i ∧ ∀ a_2 ∈ List.drop (β i) (a i), a_2 ∈ s
  · grind [List.mem_of_mem_take, List.mem_of_mem_drop]
  --> ⊢ ∀ (a : (Fin 4 → List α) × (Fin 4 → List α)), ((∀ (i : Fin 4), (a.1 i).length = β i ∧ ∀ a_1 ∈ a.1 i, a_1 ∈ s) ∧ ∀ (i : Fin 4), (a.2 i).length = e i ∧ ∀ a_1 ∈ a.2 i, a_1 ∈ s) → ∀ (i : Fin 4), (a.1 i ++ a.2 i).length = β i + e i ∧ ∀ a_2 ∈ a.1 i ++ a.2 i, a_2 ∈ s
  · grind
  --> ⊢ ∀ (a : (Fin 4 → List α) × (Fin 4 → List α)), ((∀ (i : Fin 4), (a.1 i).length = β i ∧ ∀ a_1 ∈ a.1 i, a_1 ∈ s) ∧ ∀ (i : Fin 4), (a.2 i).length = e i ∧ ∀ a_1 ∈ a.2 i, a_1 ∈ s) → (fun i => List.take (β i) (a.1 i ++ a.2 i), fun i => List.drop (β i) (a.1 i ++ a.2 i)) = a
  · intro p h; /-> p : (Fin 4 → List α) × (Fin 4 → List α);  h : (∀ (i : Fin 4), (p.1 i).length = β i ∧ ∀ a ∈ p.1 i, a ∈ s) ∧ ∀ (i : Fin 4), (p.2 i).length = e i ∧ ∀ a ∈ p.2 i, a ∈ s  ⊢ (fun i => List.take (β i) (p.1 i ++ p.2 i), fun i => List.drop (β i) (p.1 i ++ p.2 i)) = p -/ simp [← (h.1 _).1]

theorem sum_tuples_single (i : Fin 4) (f : (Fin 4 → List α) → R) :
    ∑ ν ∈ tuples s (Pi.single i 1), f ν = ∑ a ∈ s, f fun j => if j = i then [a] else [] := by
  fin_cases i <;> simp [sum_tuples, sum_lists_succ, lists_zero] <;> congr! 2 <;> ext1 j <;> fin_cases j <;> rfl

theorem sum_tuples_succ (i : Fin 4) (e : Count) (f : (Fin 4 → List α) → R) :
    ∑ ν ∈ tuples s (e + Pi.single i 1), f ν = ∑ a ∈ s, ∑ ν ∈ tuples s e, f (Function.update ν i (a :: ν i)) := by
  rw [add_comm, sum_tuples_add, sum_tuples_single]
  --> ⊢ (∑ a ∈ s, ∑ ν ∈ tuples s e, f fun i_1 => (fun j => if j = i then [a] else []) i_1 ++ ν i_1) = …
  congr! 3; ext1 j; /-> x✝¹ : α;  a✝¹ : x✝¹ ∈ s;  x✝ : Fin 4 → List α;  a✝ : x✝ ∈ tuples s e;  j : Fin 4  ⊢ (fun j => if j = i then [x✝¹] else []) j ++ x✝ j = Function.update x✝ i (x✝¹ :: x✝ i) j -/ grind

theorem sum_counts (k : ℕ) (f : Count → R) : ∑ e ∈ counts k, f e =
    ∑ a ∈ range (k + 1), ∑ b ∈ range (k + 1), ∑ c ∈ range (k + 1), ∑ d ∈ range (k + 1),
      if a + b + c + d ≤ k then f ![a, b, c, d] else 0 := by
  simp [counts, sum_filter, sum_piFinset_four, Fin.sum_univ_four]; /-> ⊢ (∑ a ∈ range (k + 1), …) = ∑ a ∈ range (k + 1), ∑ b ∈ range (k + 1), ∑ c ∈ range (k + 1), ∑ d ∈ range (k + 1), if a + b + c + d ≤ k then f ![a, b, c, d] else 0 -/ rfl

end

theorem sum_lists_prod [CommSemiring R] (m : ℕ) (w : α → R) : ∑ l ∈ lists s m, (l.map w).prod = (∑ a ∈ s, w a) ^ m := by
  induction m <;> simp [lists_zero, sum_lists_succ, ← mul_sum, ← sum_mul, pow_succ', *]

theorem sum_legProd (e : Count) (w : α → ℝ) : ∑ ν ∈ tuples s e, legProd w ν = (∑ a ∈ s, w a) ^ ∑ i, e i := by
  simp only [← prod_pow_eq_pow_sum]
  --> ⊢ ∑ ν ∈ tuples s e, legProd w ν = ∏ i, (∑ a ∈ s, w a) ^ e i
  simp only [← sum_lists_prod, prod_univ_sum, tuples, legProd]

theorem legProd_nonneg {w : α → ℝ} (h : ∀ a, 0 ≤ w a) (ν : Fin 4 → List α) : 0 ≤ legProd w ν :=
  prod_nonneg fun _ _ => List.prod_nonneg (by simp [h])

theorem legProd_weight_pos (ν : Legs) : 0 < legProd weight ν :=
  prod_pos fun _ _ => List.prod_pos (List.forall_mem_map.2 fun _ _ => by unfold weight; /-> ⊢ 0 < 1 / (chord x✝¹ ^ 2 + 23 / 2) -/ positivity)

theorem legProd_append (w : α → ℝ) (μ ν : Fin 4 → List α) :
    legProd w (fun i => μ i ++ ν i) = legProd w μ * legProd w ν := by simp [legProd, prod_mul_distrib]

/-! ## Operator norms -/

theorem append_mem_tuples {β e : Count} {μ ν : Fin 4 → List α} (hμ : μ ∈ tuples s β) (hν : ν ∈ tuples s e) :
    (fun i => μ i ++ ν i) ∈ tuples s (β + e) := by
  simp only [mem_tuples, Pi.add_apply] at *; /-> hμ : ∀ (i : Fin 4), (μ i).length = β i ∧ ∀ a ∈ μ i, a ∈ s;  hν : ∀ (i : Fin 4), (ν i).length = e i ∧ ∀ a ∈ ν i, a ∈ s  ⊢ ∀ (i : Fin 4), (μ i ++ ν i).length = β i + e i ∧ ∀ a ∈ μ i ++ ν i, a ∈ s -/ grind

/-- The squared Hilbert–Schmidt norm. -/
noncomputable def hsSq (f : Legs → ℂ) (t : Count) : ℝ := ∑ ν ∈ tuples univ t, legProd weight ν * ‖f ν‖ ^ 2

namespace OpBound
variable {f f' g : Legs → ℂ} {β e : Count} {c c' a : ℝ}

theorem nonneg (h : OpBound f β e c) : 0 ≤ c := by
  obtain ⟨p, q, h0, -, h, -⟩ := h
  --> p q : Legs → Legs → ℝ;  h0 : ∀ (μ ν : Legs), 0 ≤ p μ ν ∧ 0 ≤ q μ ν
  --> h : ∀ μ ∈ tuples univ β, ∑ ν ∈ tuples univ e, legProd weight ν * p μ ν ≤ c
  exact (sum_nonneg fun _ _ => mul_nonneg (legProd_weight_pos _).le (h0 ..).1).trans
    (h (fun i => .replicate (β i) 0) (by simp [mem_tuples]))

theorem mono (h : OpBound f β e c) (ha : 0 ≤ a) (hf : ∀ ν ∈ tuples univ (β + e), ‖g ν‖ ≤ a * ‖f ν‖) (hc : a * c ≤ c') :
    OpBound g β e c' := by
  obtain ⟨p, q, h0, h1, h2, h3⟩ := h
  --> p q : Legs → Legs → ℝ;  h0 : ∀ (μ ν : Legs), 0 ≤ p μ ν ∧ 0 ≤ q μ ν
  --> h1 : ∀ μ ∈ tuples univ β, ∀ ν ∈ tuples univ e, ‖f fun i => μ i ++ ν i‖ ^ 2 ≤ p μ ν * q μ ν
  --> h2 : ∀ μ ∈ tuples univ β, ∑ ν ∈ tuples univ e, legProd weight ν * p μ ν ≤ c
  --> h3 : ∀ ν ∈ tuples univ e, ∑ μ ∈ tuples univ β, legProd weight μ * q μ ν ≤ c
  refine ⟨fun μ ν => a * p μ ν, fun μ ν => a * q μ ν, fun μ ν => (h0 μ ν).imp (mul_nonneg ha) (mul_nonneg ha),
    fun μ hμ ν hν => ?_, fun μ hμ => ?_, fun ν hν => ?_⟩
  --> μ : Fin 4 → List Freq;  hμ : μ ∈ tuples univ β;  ν : Fin 4 → List Freq;  hν : ν ∈ tuples univ e
  --> ⊢ ‖g fun i => μ i ++ ν i‖ ^ 2 ≤ (fun μ ν => a * p μ ν) μ ν * (fun μ ν => a * q μ ν) μ ν
  · grw [hf _ (append_mem_tuples hμ hν), mul_pow, h1 μ hμ ν hν]; /-> ⊢ a ^ 2 * (p μ ν * q μ ν) ≤ (fun μ ν => a * p μ ν) μ ν * (fun μ ν => a * q μ ν) μ ν -/ linarith
  --> μ : Fin 4 → List Freq;  hμ : μ ∈ tuples univ β
  --> ⊢ ∑ ν ∈ tuples univ e, legProd weight ν * (fun μ ν => a * p μ ν) μ ν ≤ c'
  · simp only [mul_left_comm _ a, ← mul_sum]; /-> ⊢ a * ∑ i ∈ tuples univ e, legProd weight i * p μ i ≤ c' -/ grw [h2 μ hμ, hc]
  --> ν : Fin 4 → List Freq;  hν : ν ∈ tuples univ e
  --> ⊢ ∑ μ ∈ tuples univ β, legProd weight μ * (fun μ ν => a * q μ ν) μ ν ≤ c'
  · simp only [mul_left_comm _ a, ← mul_sum]; /-> ⊢ a * ∑ i ∈ tuples univ β, legProd weight i * q i ν ≤ c' -/ grw [h3 ν hν, hc]

theorem add (h : OpBound f β e c) (h' : OpBound f' β e c') (hf : ∀ ν ∈ tuples univ (β + e), ‖g ν‖ ≤ ‖f ν‖ + ‖f' ν‖) :
    OpBound g β e (c + c') := by
  obtain ⟨p, q, h0, h1, h2, h3⟩ := h
  --> p q : Legs → Legs → ℝ;  h0 : ∀ (μ ν : Legs), 0 ≤ p μ ν ∧ 0 ≤ q μ ν
  --> h1 : ∀ μ ∈ tuples univ β, ∀ ν ∈ tuples univ e, ‖f fun i => μ i ++ ν i‖ ^ 2 ≤ p μ ν * q μ ν
  --> h2 : ∀ μ ∈ tuples univ β, ∑ ν ∈ tuples univ e, legProd weight ν * p μ ν ≤ c
  --> h3 : ∀ ν ∈ tuples univ e, ∑ μ ∈ tuples univ β, legProd weight μ * q μ ν ≤ c
  obtain ⟨p', q', h0', h1', h2', h3'⟩ := h'
  --> p' q' : Legs → Legs → ℝ;  h0' : ∀ (μ ν : Legs), 0 ≤ p' μ ν ∧ 0 ≤ q' μ ν
  --> h1' : ∀ μ ∈ tuples univ β, ∀ ν ∈ tuples univ e, ‖f' fun i => μ i ++ ν i‖ ^ 2 ≤ p' μ ν * q' μ ν
  --> h2' : ∀ μ ∈ tuples univ β, ∑ ν ∈ tuples univ e, legProd weight ν * p' μ ν ≤ c'
  --> h3' : ∀ ν ∈ tuples univ e, ∑ μ ∈ tuples univ β, legProd weight μ * q' μ ν ≤ c'
  refine ⟨p + p', q + q', fun μ ν => by simp; grind, fun μ hμ ν hν => ?_, fun μ hμ => ?_, fun ν hν => ?_⟩
  --> μ : Fin 4 → List Freq;  hμ : μ ∈ tuples univ β;  ν : Fin 4 → List Freq;  hν : ν ∈ tuples univ e
  --> ⊢ ‖g fun i => μ i ++ ν i‖ ^ 2 ≤ (p + p') μ ν * (q + q') μ ν
  · grw [hf _ (append_mem_tuples hμ hν)]
    --> ⊢ (‖f fun i => μ i ++ ν i‖ + ‖f' fun i => μ i ++ ν i‖) ^ 2 ≤ (p + p') μ ν * (q + q') μ ν
    simpa using sum_sq_le_sum_mul_sum_of_sq_le_mul univ (r := ![‖f fun i => μ i ++ ν i‖, ‖f' fun i => μ i ++ ν i‖])
      (f := ![p μ ν, p' μ ν]) (g := ![q μ ν, q' μ ν]) (by simp [h0, h0']) (by simp [h0, h0']) (by simp [*])
  --> μ : Fin 4 → List Freq;  hμ : μ ∈ tuples univ β
  --> ⊢ ∑ ν ∈ tuples univ e, legProd weight ν * (p + p') μ ν ≤ c + c'
  · simpa [mul_add, sum_add_distrib] using add_le_add (h2 μ hμ) (h2' μ hμ)
  --> ν : Fin 4 → List Freq;  hν : ν ∈ tuples univ e
  --> ⊢ ∑ μ ∈ tuples univ β, legProd weight μ * (q + q') μ ν ≤ c + c'
  · simpa [mul_add, sum_add_distrib] using add_le_add (h3 ν hν) (h3' ν hν)

/-- A block diagonal matrix is bounded by the largest Hilbert–Schmidt norm of a block. -/
theorem of_blocks {Q : Type} [DecidableEq Q] (A B : Legs → Q) (hc : 0 < c)
    (h0 : ∀ μ ∈ tuples univ β, ∀ ν ∈ tuples univ e, (f fun i => μ i ++ ν i) ≠ 0 → A μ = B ν)
    (h : ∀ q, ∑ μ ∈ tuples univ β with A μ = q, legProd weight μ *
      ∑ ν ∈ tuples univ e, legProd weight ν * ‖f fun i => μ i ++ ν i‖ ^ 2 ≤ c ^ 2) : OpBound f β e c := by
  set r := fun μ : Legs => ∑ ν ∈ tuples univ e, legProd weight ν * ‖f fun i => μ i ++ ν i‖ ^ 2 with hr
  have t0 (μ ν : Legs) : 0 ≤ legProd weight ν * ‖f fun i => μ i ++ ν i‖ ^ 2 := by
    have := legProd_weight_pos ν; /-> this : 0 < legProd weight ν -/ positivity
  have r0 (μ) : 0 ≤ r μ := sum_nonneg fun ν _ => t0 μ ν
  refine ⟨fun μ ν => ‖f fun i => μ i ++ ν i‖ ^ 2 * (c / r μ), fun μ ν => (if A μ = B ν then r μ else 0) / c,
    fun μ ν => by have := r0 μ; constructor <;> positivity, fun μ hμ ν hν => ?_, fun μ hμ => ?_, fun ν hν => ?_⟩
  --> μ : Fin 4 → List Freq;  hμ : μ ∈ tuples univ β;  ν : Fin 4 → List Freq;  hν : ν ∈ tuples univ e
  --> ⊢ ‖f fun i => μ i ++ ν i‖ ^ 2 ≤ (fun μ ν => ‖f fun i => μ i ++ ν i‖ ^ 2 * (c / r μ)) μ ν * (fun μ ν => (if A μ = B ν then r μ else 0) / c) μ ν
  · by_cases hf : (f fun i => μ i ++ ν i) = 0
    --> hf : (f fun i => μ i ++ ν i) = 0
    · simp [hf]
    --> hf : ¬(f fun i => μ i ++ ν i) = 0
    have : 0 < r μ := sum_pos' (fun ν _ => t0 μ ν) ⟨ν, hν, by have := legProd_weight_pos ν; /-> this : 0 < legProd weight ν  ⊢ 0 < legProd weight ν * ‖f fun i => μ i ++ ν i‖ ^ 2 -/ positivity⟩
    simp only [if_pos (h0 μ hμ ν hν hf)]; field_simp; rfl
  --> μ : Fin 4 → List Freq;  hμ : μ ∈ tuples univ β
  --> ⊢ ∑ ν ∈ tuples univ e, legProd weight ν * (fun μ ν => ‖f fun i => μ i ++ ν i‖ ^ 2 * (c / r μ)) μ ν ≤ c
  · simp only [← mul_assoc, ← sum_mul]
    --> ⊢ (∑ i ∈ tuples univ e, legProd weight i * ‖f fun i_1 => μ i_1 ++ i i_1‖ ^ 2) * (c / r μ) ≤ c
    rw [mul_div_left_comm]
    --> ⊢ c * ((∑ i ∈ tuples univ e, legProd weight i * ‖f fun i_1 => μ i_1 ++ i i_1‖ ^ 2) / r μ) ≤ c
    exact mul_le_of_le_one_right hc.le (div_self_le_one _)
  --> ν : Fin 4 → List Freq;  hν : ν ∈ tuples univ e
  --> ⊢ ∑ μ ∈ tuples univ β, legProd weight μ * (fun μ ν => (if A μ = B ν then r μ else 0) / c) μ ν ≤ c
  · simp only [← mul_div_assoc, ← sum_div, mul_ite, mul_zero, ← sum_filter]
    --> ⊢ (∑ a ∈ tuples univ β with A a = B ν, legProd weight a * r a) / c ≤ c
    grw [h]; field_simp; rfl

theorem of_hsSq (hc : 0 < c) (h : hsSq f (β + e) ≤ c ^ 2) : OpBound f β e c :=
  of_blocks (fun _ => ()) (fun _ => ()) hc (by simp) fun _ => by
    --> ⊢ ∑ μ ∈ tuples univ β with () = x✝, legProd weight μ * ∑ ν ∈ tuples univ e, legProd weight ν * ‖f fun i => μ i ++ ν i‖ ^ 2 ≤ c ^ 2
    simpa [hsSq, sum_tuples_add, legProd_append, mul_sum, mul_assoc] using h

end OpBound
end Hub
end

section -- Hub.Graph.Value
namespace Hub.Graph
noncomputable section
open Finset

variable {α β V W R : Type} [DecidableEq V] [DecidableEq W] [CommSemiring R]

/-- The weighted sum over all ways to give each line a frequency. -/
def integ : List (α × (Freq → R)) → (List (α × Freq) → R) → R
  | [], F => F []
  | l :: G, F => ∑ n, l.2 n * integ G fun A => F ((l.1, n) :: A)

section
variable (G G' : List (α × (Freq → R))) (F F' : List (α × Freq) → R)

theorem integ_eq : integ G F =
    ∑ ν ∈ lists univ G.length, (G.zipWith (fun l n => l.2 n) ν).prod * F ((G.map (·.1)).zip ν) := by
  induction G generalizing F <;> simp [integ, lists_zero, sum_lists_succ, mul_sum, mul_assoc, *]

theorem integ_mul (c : R) : integ G (fun A => c * F A) = c * integ G F := by
  simp [integ_eq, mul_sum, mul_left_comm]

theorem integ_mul_right (c : R) : integ G (fun A => F A * c) = integ G F * c := by
  simp [integ_eq, sum_mul, mul_assoc]

theorem integ_add : integ G (fun A => F A + F' A) = integ G F + integ G F' := by
  simp [integ_eq, mul_add, sum_add_distrib]

theorem integ_sum (s : Finset β) (F : β → List (α × Freq) → R) :
    integ G (fun A => ∑ b ∈ s, F b A) = ∑ b ∈ s, integ G (F b) := by
  simp only [integ_eq, mul_sum]; /-> ⊢ ∑ x ∈ lists univ G.length, ∑ i ∈ s, (List.zipWith (fun l n => l.2 n) G x).prod * F i ((List.map (fun x => x.1) G).zip x) = ∑ x ∈ s, ∑ ν ∈ lists univ G.length, (List.zipWith (fun l n => l.2 n) G ν).prod * F x ((List.map (fun x => x.1) G).zip ν) -/ exact sum_comm

theorem integ_append : integ (G ++ G') F = integ G fun A => integ G' fun B => F (A ++ B) := by
  induction G generalizing F <;> simp [integ, *]

theorem integ_map (φ : α → β) (F : List (β × Freq) → R) :
    integ (G.map fun l => (φ l.1, l.2)) F = integ G fun A => F (A.map fun l => (φ l.1, l.2)) := by
  induction G generalizing F <;> simp [integ, *]

variable {G G' F F'}

theorem integ_congr (h : ∀ A : List (α × Freq), A.map (·.1) = G.map (·.1) → F A = F' A) : integ G F = integ G F' := by
  induction G generalizing F F' with
  --> h : ∀ (A : List (α × Freq)), List.map (fun x => x.1) A = List.map (fun x => x.1) [] → F A = F' A
  --> ⊢ integ [] F = integ [] F'
  | nil => exact h _ rfl
  --> l : α × (Freq → R)
  --> ih : ∀ {F F' : List (α × Freq) → R}, (∀ (A : List (α × Freq)), List.map (fun x => x.1) A = List.map (fun x => x.1) G → F A = F' A) → integ G F = integ G F'
  --> h : ∀ (A : List (α × Freq)), List.map (fun x => x.1) A = List.map (fun x => x.1) (l :: G) → F A = F' A
  --> ⊢ integ (l :: G) F = integ (l :: G) F'
  | cons l G ih => exact sum_congr rfl fun n _ => congrArg _ (ih fun A e => h _ (by simp [e]))

theorem integ_perm (h : ∀ l a b r, F (l ++ a :: b :: r) = F (l ++ b :: a :: r)) (p : G.Perm G') :
    integ G F = integ G' F := by
  refine perm_invariant (F := (integ · F)) (fun l a b r => ?_) p
  --> l : List (α × (Freq → R));  a b : α × (Freq → R);  r : List (α × (Freq → R))
  --> ⊢ integ (l ++ a :: b :: r) F = integ (l ++ b :: a :: r) F
  simp only [integ_append, integ, mul_sum]
  --> ⊢ (integ l fun A => ∑ x, ∑ i, a.2 x * (b.2 i * integ r fun A_1 => F (A ++ (a.1, x) :: (b.1, i) :: A_1))) = integ l fun A => ∑ x, ∑ i, b.2 x * (a.2 i * integ r fun A_1 => F (A ++ (b.1, x) :: (a.1, i) :: A_1))
  refine integ_congr fun A _ => sum_comm.trans (sum_congr rfl fun m _ => sum_congr rfl fun n _ => ?_)
  --> A : List (α × Freq);  x✝² : List.map (fun x => x.1) A = List.map (fun x => x.1) l;  m : Freq
  --> x✝¹ : m ∈ univ;  n : Freq;  x✝ : n ∈ univ
  --> ⊢ a.2 n * (b.2 m * integ r fun A_1 => F (A ++ (a.1, n) :: (b.1, m) :: A_1)) = b.2 m * (a.2 n * integ r fun A_1 => F (A ++ (b.1, m) :: (a.1, n) :: A_1))
  simp only [h A (a.1, n), mul_left_comm]

end

/-! ## Edges -/

def emap (ψ : V → W) (e : Edge V) : Edge W := ⟨e.spin, ψ e.src, ψ e.dst⟩

/-- Reverses the edge if `r` holds for its spin. -/
def eflip (r : Fin 2 → Bool) (e : Edge V) : Edge V := if r e.spin then ⟨e.spin, e.dst, e.src⟩ else e

def eswap (e : Edge V) : Edge V := ⟨1 - e.spin, e.src, e.dst⟩

theorem mem_verts {G : Multiset (Edge V)} {v : V} : v ∈ verts G ↔ ∃ e ∈ G, e.src = v ∨ e.dst = v := by
  simp [verts, and_or_left, exists_or]

theorem verts_zero : verts (0 : Multiset (Edge V)) = ∅ := rfl

theorem verts_add (G H : Multiset (Edge V)) : verts (G + H) = verts G ∪ verts H := by
  ext; /-> a✝ : V  ⊢ a✝ ∈ verts (G + H) ↔ a✝ ∈ verts G ∪ verts H -/ simp [mem_verts, or_and_right, exists_or]

theorem verts_emap (ψ : V → W) (G : Multiset (Edge V)) : verts (G.map (emap ψ)) = (verts G).image ψ := by
  ext; simp [mem_verts, emap]; /-> a✝ : W  ⊢ (∃ a ∈ G, ψ a.src = a✝ ∨ ψ a.dst = a✝) ↔ ∃ a, (∃ e ∈ G, e.src = a ∨ e.dst = a) ∧ ψ a = a✝ -/ grind

theorem tip_mem_verts {G : Multiset (Edge V)} {e : Edge V} (h : e ∈ G) (i) : e.tip i ∈ verts G :=
  mem_verts.2 ⟨e, h, by grind [Edge.tip]⟩

theorem src_mem_verts {G : Multiset (Edge V)} {e : Edge V} (h : e ∈ G) : e.src ∈ verts G := tip_mem_verts h 0

theorem dst_mem_verts {G : Multiset (Edge V)} {e : Edge V} (h : e ∈ G) : e.dst ∈ verts G := tip_mem_verts h 1

theorem legsAt_eq_nil {A : List (Edge V × Freq)} {v : V} (h : v ∉ verts (V := V) (A.map (·.1))) (i) : legsAt A v i = [] := by
  simp only [legsAt, List.map_eq_nil_iff, List.filter_eq_nil_iff, decide_eq_true_eq]
  --> ⊢ ∀ a ∈ A, ¬a.1.At i v
  exact fun a ha e => h (e.2 ▸ tip_mem_verts (List.mem_map_of_mem ha) i)

theorem legsAt_append (A B : List (Edge V × Freq)) (v : V) : legsAt (A ++ B) v = fun i => legsAt A v i ++ legsAt B v i := by
  ext1; /-> x✝ : Fin 4  ⊢ legsAt (A ++ B) v x✝ = legsAt A v x✝ ++ legsAt B v x✝ -/ simp [legsAt]

theorem legsAt_cons (a) (A : List (Edge V × Freq)) (v : V) (i) :
    legsAt (a :: A) v i = if a.1.At i v then a.2 :: legsAt A v i else legsAt A v i := by
  simp only [legsAt, List.filter_cons, decide_eq_true_eq, apply_ite (List.map _), List.map_cons]

theorem legsAt_mem (A : List (Edge V × Freq)) (v : V) :
    legsAt A v ∈ tuples univ (legCount ↑(A.map (·.1)) v fun _ => True) := by
  simp [mem_tuples, legsAt, legCount, ← List.countP_eq_length_filter, Function.comp_def]

/-! ## Values -/

/-- The value of a graph with fixed frequencies, without its lines. -/
def term (f : V → Legs → ℂ) (A : List (Edge V × Freq)) : ℂ :=
  graphSign (A.map (·.1)) * ∏ v ∈ verts (A.map (·.1)), f v (legsAt A v)

theorem graphValue_eq (f : V → Legs → ℂ) (G : List (Line V)) : graphValue f G = integ G (term f) := by
  rw [integ_congr (F' := fun A => graphSign (G.map (·.1)) * ∏ v ∈ verts (G.map (·.1)), f v (legsAt A v))
    fun A h => by rw [term, h], integ_mul, integ_eq, graphValue]

variable {f f' : V → Legs → ℂ} {G H : List (Line V)}

theorem graphValue_nil : graphValue f [] = 1 := by simp [graphValue_eq, integ, term, graphSign, matchSign, verts]

theorem term_swap (hf : ∀ v, Antisym (f v)) (l a b r) : term f (l ++ a :: b :: r) = term f (l ++ b :: a :: r) := by
  have h (v) : f v (legsAt (l ++ a :: b :: r) v) =
      (∏ i, if a.1.At i v ∧ b.1.At i v then -1 else 1) * f v (legsAt (l ++ b :: a :: r) v) :=
    legs_factor fun i ν => by
      --> v : V;  i : Fin 4;  ν : Fin 4 → List Freq
      --> ⊢ f v (Function.update ν i (legsAt (l ++ a :: b :: r) v i)) = (if a.1.At i v ∧ b.1.At i v then -1 else 1) * f v (Function.update ν i (legsAt (l ++ b :: a :: r) v i))
      have := hf v ν i (legsAt l v i) a.2 b.2 (legsAt r v i)
      --> this : f v (Function.update ν i (legsAt l v i ++ a.2 :: b.2 :: legsAt r v i)) = -f v (Function.update ν i (legsAt l v i ++ b.2 :: a.2 :: legsAt r v i))
      simp only [legsAt_append, legsAt_cons]; /-> ⊢ f v (Function.update ν i (legsAt l v i ++ if a.1.At i v then a.2 :: if b.1.At i v then b.2 :: legsAt r v i else legsAt r v i else if b.1.At i v then b.2 :: legsAt r v i else legsAt r v i)) = … * f v (Function.update ν i (legsAt l v i ++ if b.1.At i v then b.2 :: if a.1.At i v then a.2 :: legsAt r v i else legsAt r v i else if a.1.At i v then a.2 :: legsAt r v i else legsAt r v i)) -/ grind
  have e : verts (V := V) ((l ++ a :: b :: r).map (·.1)) = verts (V := V) ((l ++ b :: a :: r).map (·.1)) :=
    congrArg _ (Multiset.coe_eq_coe.2 (.map _ (.append_left _ (.swap ..))))
  have p (i) : ∏ v ∈ verts (V := V) ((l ++ b :: a :: r).map (·.1)), (if a.1.At i v ∧ b.1.At i v then -1 else 1 : ℂ) =
      if a.1.At i (a.1.tip i) ∧ b.1.At i (a.1.tip i) then -1 else 1 :=
    prod_eq_single_of_mem _ (tip_mem_verts (by simp) i) (by grind)
  simp only [term, h, e, prod_mul_distrib, prod_comm (t := univ), p]
  --> ⊢ ↑(graphSign (List.map (fun x => x.1) (l ++ a :: b :: r))) * ((∏ x, if a.1.At x (a.1.tip x) ∧ b.1.At x (a.1.tip x) then -1 else 1) * ∏ x ∈ verts ↑(List.map (fun x => x.1) (l ++ b :: a :: r)), f x (legsAt (l ++ b :: a :: r) x)) = ↑(graphSign (List.map (fun x => x.1) (l ++ b :: a :: r))) * ∏ x ∈ verts ↑(List.map (fun x => x.1) (l ++ b :: a :: r)), f x (legsAt (l ++ b :: a :: r) x)
  simp only [← mul_assoc]
  --> ⊢ (… * ∏ x, …) * … = …
  congr 1
  --> ⊢ (↑(graphSign (List.map (fun x => x.1) (l ++ a :: b :: r))) * ∏ x, if a.1.At x (a.1.tip x) ∧ b.1.At x (a.1.tip x) then -1 else 1) = ↑(graphSign (List.map (fun x => x.1) (l ++ b :: a :: r)))
  simp only [graphSign, List.map_append, List.map_cons]
  rw [(matchSign_skew _).swap, (matchSign_skew_left _).swap]
  generalize matchSign (V := Fin 2 × V) _ _ = m
  --> m : ℤ
  --> ⊢ (↑((-if (a.1.spin, a.1.dst) = (b.1.spin, b.1.dst) then -1 else 1) * ((-if (a.1.spin, a.1.src) = (b.1.spin, b.1.src) then -1 else 1) * m)) * …) = ↑m
  obtain ⟨⟨s, x, y⟩, _⟩ := a
  --> snd✝ : Freq;  s : Fin 2;  x y : V
  --> h : ∀ (v : V), f v (legsAt (l ++ ({ spin := s, src := x, dst := y }, snd✝) :: b :: r) v) = (∏ i, if ({ spin := s, src := x, dst := y }, snd✝).1.At i v ∧ b.1.At i v then -1 else 1) * f v (legsAt (l ++ b :: ({ spin := s, src := x, dst := y }, snd✝) :: r) v)
  --> e : verts ↑(List.map (fun x => x.1) (l ++ ({ spin := s, src := x, dst := y }, snd✝) :: b :: r)) = verts ↑(List.map (fun x => x.1) (l ++ b :: ({ spin := s, src := x, dst := y }, snd✝) :: r))
  --> p : ∀ (i : Fin 4), (∏ v ∈ verts ↑(List.map (fun x => x.1) (l ++ b :: ({ spin := s, src := x, dst := y }, snd✝) :: r)), if ({ spin := s, src := x, dst := y }, snd✝).1.At i v ∧ b.1.At i v then -1 else 1) = if ({ spin := s, src := x, dst := y }, snd✝).1.At i (({ spin := s, src := x, dst := y }, snd✝).1.tip i) ∧ b.1.At i (({ spin := s, src := x, dst := y }, snd✝).1.tip i) then -1 else 1
  --> ⊢ (long)
  obtain ⟨⟨t, x', y'⟩, _⟩ := b
  --> t : Fin 2;  x' y' : V
  --> h : ∀ (v : V), f v (legsAt (l ++ ({ spin := s, src := x, dst := y }, snd✝¹) :: ({ spin := t, src := x', dst := y' }, snd✝) :: r) v) = (∏ i, if ({ spin := s, src := x, dst := y }, snd✝¹).1.At i v ∧ ({ spin := t, src := x', dst := y' }, snd✝).1.At i v then -1 else 1) * f v (legsAt (l ++ ({ spin := t, src := x', dst := y' }, snd✝) :: ({ spin := s, src := x, dst := y }, snd✝¹) :: r) v)
  --> e : verts ↑(List.map (fun x => x.1) (l ++ ({ spin := s, src := x, dst := y }, snd✝¹) :: ({ spin := t, src := x', dst := y' }, snd✝) :: r)) = verts ↑(List.map (fun x => x.1) (l ++ ({ spin := t, src := x', dst := y' }, snd✝) :: ({ spin := s, src := x, dst := y }, snd✝¹) :: r))
  --> ⊢ (long)
  clear h e p
  fin_cases s <;> fin_cases t <;> simp [Fin.prod_univ_four, Edge.At, Edge.tip] <;> grind

theorem graphValue_perm (hf : ∀ v, Antisym (f v)) (p : G.Perm H) : graphValue f G = graphValue f H := by
  simpa only [graphValue_eq] using integ_perm (term_swap hf) p

theorem graphValue_congr (h : ∀ v ∈ verts (V := V) (G.map (·.1)),
    ∀ ν ∈ tuples univ (legCount ↑(G.map (·.1)) v fun _ => True), f v ν = f' v ν) : graphValue f G = graphValue f' G := by
  simp only [graphValue_eq]
  --> ⊢ integ G (term f) = integ G (term f')
  refine integ_congr fun A e => ?_
  --> A : List (Edge V × Freq);  e : List.map (fun x => x.1) A = List.map (fun x => x.1) G
  --> ⊢ term f A = term f' A
  rw [← e] at h
  --> h : ∀ v ∈ verts ↑(List.map (fun x => x.1) A), ∀ ν ∈ tuples univ (legCount (↑(List.map (fun x => x.1) A)) v fun x => True), f v ν = f' v ν
  exact congrArg _ (prod_congr rfl fun v hv => h v hv _ (legsAt_mem A v))

theorem graphValue_append (h : Disjoint (verts (V := V) (G.map (·.1))) (verts (V := V) (H.map (·.1)))) :
    graphValue f (G ++ H) = graphValue f G * graphValue f H := by
  simp only [graphValue_eq, integ_append, ← integ_mul_right G]
  --> ⊢ (integ G fun A => integ H fun B => term f (A ++ B)) = integ G fun A => term f A * integ H (term f)
  refine integ_congr fun A a => (integ_congr fun B b => ?_).trans (integ_mul ..)
  --> A : List (Edge V × Freq);  a : List.map (fun x => x.1) A = List.map (fun x => x.1) G
  --> B : List (Edge V × Freq);  b : List.map (fun x => x.1) B = List.map (fun x => x.1) H
  --> ⊢ term f (A ++ B) = term f A * term f B
  rw [← a, ← b] at h
  --> h : Disjoint (verts ↑(List.map (fun x => x.1) A)) (verts ↑(List.map (fun x => x.1) B))
  have d := disjoint_left.1 h
  --> d : ∀ ⦃a : V⦄, a ∈ verts ↑(List.map (fun x => x.1) A) → a ∉ verts ↑(List.map (fun x => x.1) B)
  simp only [term, graphSign, List.map_append, ← Multiset.coe_add, verts_add, prod_union h]
  rw [matchSign_append, Int.cast_mul, mul_mul_mul_comm]
  · congr 2 <;> refine prod_congr rfl fun v hv => ?_
    --> v : V;  hv : v ∈ verts ↑(List.map (fun x => x.1) A)  ⊢ f v (legsAt (A ++ B) v) = f v (legsAt A v)
    · simp [legsAt_append, legsAt_eq_nil (d hv)]
    --> v : V;  hv : v ∈ verts ↑(List.map (fun x => x.1) B)  ⊢ f v (legsAt (A ++ B) v) = f v (legsAt B v)
    · simp [legsAt_append, legsAt_eq_nil (disjoint_right.1 h hv)]
  --> ⊢ ∀ x ∈ List.map (fun e => (e.spin, e.src)) (List.map (fun x => x.1) A), x ∉ List.map (fun e => (e.spin, e.dst)) (List.map (fun x => x.1) B)
  all_goals simp only [mem_verts, Multiset.mem_coe, List.mem_map] at d ⊢; clear a b h; grind

theorem graphSign_charged {G : List (Edge V)} {v : V} (h : ¬Neutral (legCount G v fun _ => True)) : graphSign G = 0 := by
  refine matchSign_eq_zero fun p => h ?_
  --> p : (List.map (fun e => (e.spin, e.src)) G).Perm (List.map (fun e => (e.spin, e.dst)) G)
  --> ⊢ Neutral (legCount (↑G) v fun x => True)
  have (s : _) := p.countP_eq (· = (s, v))
  --> this : ∀ (s : Fin 2), List.countP (fun x => decide (x = (s, v))) (List.map (fun e => (e.spin, e.src)) G) = List.countP (fun x => decide (x = (s, v))) (List.map (fun e => (e.spin, e.dst)) G)
  simpa [Neutral, legCount, Edge.At, Edge.tip, Function.comp_def, Fin.ext_iff, -Fin.val_eq_zero_iff] using this

theorem graphValue_charged {v : V} (h : ¬Neutral (legCount ↑(G.map (·.1)) v fun _ => True)) : graphValue f G = 0 := by
  simp [graphValue, graphSign_charged h]

theorem graphValue_emap (f : W → Legs → ℂ) {ψ : V → W} (h : Set.InjOn ψ (verts (V := V) (G.map (·.1)))) :
    graphValue f (G.map fun l => (emap ψ l.1, l.2)) = graphValue (fun v => f (ψ v)) G := by
  simp only [graphValue_eq, integ_map]
  --> ⊢ (integ G fun A => term f (List.map (fun l => (emap ψ l.1, l.2)) A)) = integ G (term fun v => f (ψ v))
  refine integ_congr fun A a => ?_
  --> A : List (Edge V × Freq);  a : List.map (fun x => x.1) A = List.map (fun x => x.1) G
  --> ⊢ term f (List.map (fun l => (emap ψ l.1, l.2)) A) = term (fun v => f (ψ v)) A
  rw [← a] at h
  --> h : Set.InjOn ψ ↑(verts ↑(List.map (fun x => x.1) A))
  rw [term, term, show (A.map fun l => (emap ψ l.1, l.2)).map (·.1) = (A.map (·.1)).map (emap ψ) by simp,
    ← Multiset.map_coe, verts_emap, prod_image h]
  --> ⊢ ↑(graphSign (List.map (emap ψ) (List.map (fun x => x.1) A))) * ∏ x ∈ verts ↑(List.map (fun x => x.1) A), f (ψ x) (legsAt … (ψ x)) = ↑(graphSign (List.map (fun x => x.1) A)) * ∏ v ∈ verts ↑(List.map (fun x => x.1) A), f (ψ v) (legsAt A v)
  congr 1
  --> ⊢ ↑(graphSign (List.map (emap ψ) (List.map (fun x => x.1) A))) = ↑(graphSign (List.map (fun x => x.1) A))
  · rw [graphSign, graphSign, eq_comm, ← matchSign_map (Prod.map id ψ)]
    --> ⊢ ↑(matchSign (List.map (Prod.map id ψ) (List.map (fun e => (e.spin, e.src)) (List.map (fun x => x.1) A))) (List.map (Prod.map id ψ) (List.map (fun e => (e.spin, e.dst)) (List.map (fun x => x.1) A)))) = ↑(matchSign (List.map (fun e => (e.spin, e.src)) …) (List.map (fun e => (e.spin, e.dst)) (List.map (emap ψ) (List.map (fun x => x.1) A))))
    · simp [emap, Function.comp_def]
    --> ⊢ ∀ s ∈ List.map (fun e => (e.spin, e.src)) (List.map (fun x => x.1) A), ∀ d ∈ List.map (fun e => (e.spin, e.dst)) (List.map (fun x => x.1) A), Prod.map id ψ d = Prod.map id ψ s → d = s
    simp only [List.forall_mem_map (l := A.map _), Prod.map_apply, Prod.mk.injEq]
    --> ⊢ ∀ j ∈ List.map (fun x => x.1) A, ∀ j_1 ∈ List.map (fun x => x.1) A, id j_1.spin = id j.spin ∧ ψ j_1.dst = ψ j.src → j_1.spin = j.spin ∧ j_1.dst = j.src
    exact fun a ha b hb => And.imp_right (h (dst_mem_verts hb) (src_mem_verts ha))
  --> ⊢ ∏ x ∈ verts ↑(List.map (fun x => x.1) A), f (ψ x) (legsAt (List.map (fun l => (emap ψ l.1, l.2)) A) (ψ x)) = ∏ v ∈ verts ↑(List.map (fun x => x.1) A), f (ψ v) (legsAt A v)
  refine prod_congr rfl fun v hv => congrArg _ (funext fun i => ?_)
  --> v : V;  hv : v ∈ verts ↑(List.map (fun x => x.1) A);  i : Fin 4
  --> ⊢ legsAt (List.map (fun l => (emap ψ l.1, l.2)) A) (ψ v) i = legsAt A v i
  simp only [legsAt, List.filter_map, List.map_map]
  --> ⊢ List.map ((fun x => x.2) ∘ fun l => (emap ψ l.1, l.2)) (List.filter ((fun l => decide (l.1.At i (ψ v))) ∘ fun l => (emap ψ l.1, l.2)) A) = List.map (fun x => x.2) (List.filter (fun l => decide (l.1.At i v)) A)
  refine congrArg _ (List.filter_congr fun l hl => ?_)
  --> l : Edge V × Freq;  hl : l ∈ A
  --> ⊢ ((fun l => decide (l.1.At i (ψ v))) ∘ fun l => (emap ψ l.1, l.2)) l = decide (l.1.At i v)
  have := h (tip_mem_verts (List.mem_map_of_mem hl) i) hv
  --> this : ψ (l.1.tip i) = ψ v → l.1.tip i = v
  simp only [Function.comp, decide_eq_decide]
  --> ⊢ (emap ψ l.1).At i (ψ v) ↔ l.1.At i v
  grind [Edge.tip, emap]

theorem graphSign_split (G : List (Edge V)) :
    graphSign G = ∏ s, matchSign ((G.filter (·.spin = s)).map (·.src)) ((G.filter (·.spin = s)).map (·.dst)) := by
  have mv (e : Edge V) (r m : List (Edge V)) (hm : ∀ x ∈ m, e.spin ≠ x.spin) (l) :
      graphSign (l ++ e :: (m ++ r)) = graphSign (l ++ (m ++ e :: r)) := by
    induction m generalizing l with
    --> hm : ∀ x ∈ [], e.spin ≠ x.spin  ⊢ graphSign (l ++ e :: ([] ++ r)) = graphSign (l ++ ([] ++ e :: r))
    | nil => rfl
    | cons x m ih =>
      --> x : Edge V
      --> ih : (∀ x ∈ m, e.spin ≠ x.spin) → ∀ (l : List (Edge V)), graphSign (l ++ e :: (m ++ r)) = graphSign (l ++ (m ++ e :: r))
      --> hm : ∀ x_1 ∈ x :: m, e.spin ≠ x_1.spin
      --> ⊢ graphSign (l ++ e :: (x :: m ++ r)) = graphSign (l ++ (x :: m ++ e :: r))
      refine .trans ?_ (by simpa using ih (by grind) (l ++ [x]))
      --> ⊢ graphSign (l ++ e :: (x :: m ++ r)) = graphSign (l ++ x :: e :: (m ++ r))
      simp only [graphSign, List.map_append, List.map_cons, List.cons_append]
      rw [(matchSign_skew _).swap, (matchSign_skew_left _).swap]
      simp [hm x]
  have (l : _) : graphSign (l ++ G) = graphSign (l ++ (G.filter (·.spin = 0) ++ G.filter (·.spin = 1))) := by
    induction G generalizing l with
    --> ⊢ graphSign (l ++ []) = graphSign (l ++ (List.filter (fun x => decide (x.spin = 0)) [] ++ List.filter (fun x => decide (x.spin = 1)) []))
    | nil => rfl
    | cons e G ih =>
      --> e : Edge V
      --> ih : ∀ (l : List (Edge V)), graphSign (l ++ G) = graphSign (l ++ (List.filter (fun x => decide (x.spin = 0)) G ++ List.filter (fun x => decide (x.spin = 1)) G))
      --> ⊢ graphSign (l ++ e :: G) = graphSign (l ++ (List.filter (fun x => decide (x.spin = 0)) (e :: G) ++ List.filter (fun x => decide (x.spin = 1)) (e :: G)))
      refine .trans (by simpa using ih (l ++ [e])) ?_
      --> ⊢ graphSign (l ++ e :: (List.filter (fun x => decide (x.spin = 0)) G ++ List.filter (fun x => decide (x.spin = 1)) G)) = …
      obtain h | h : e.spin = 0 ∨ e.spin = 1 := by omega
      · simp [h]
      · simpa [h] using mv e _ _ (by simp +contextual [h]) l
  have one (s) : graphSign (G.filter (·.spin = s)) =
      matchSign ((G.filter (·.spin = s)).map (·.src)) ((G.filter (·.spin = s)).map (·.dst)) := by
    rw [← matchSign_map (Prod.mk s) (by simp), graphSign]
    --> ⊢ matchSign (List.map (fun e => (e.spin, e.src)) …) (List.map (fun e => (e.spin, e.dst)) …) = matchSign (List.map (Prod.mk s) (List.map (fun x => x.src) …)) (List.map (Prod.mk s) (List.map (fun x => x.dst) (List.filter (fun x => decide (x.spin = s)) G)))
    congr 1 <;> simp
  refine (this []).trans ?_
  --> ⊢ graphSign ([] ++ (List.filter (fun x => decide (x.spin = 0)) G ++ List.filter (fun x => decide (x.spin = 1)) G)) = …
  simp only [Fin.prod_univ_two, ← one, graphSign, List.nil_append, List.map_append]
  apply matchSign_append <;> clear * - <;> simp only [List.mem_map, List.mem_filter] <;> grind

theorem graphValue_legs (f : V → Legs → ℂ) (φ : Edge V → Edge V) (σ : Fin 4 → Fin 4)
    (hs : ∀ G : List (Edge V), graphSign (G.map φ) = graphSign G) (h : ∀ e i v, (φ e).At i v ↔ e.At (σ i) v)
    (hv : ∀ e v, (φ e).src = v ∨ (φ e).dst = v ↔ e.src = v ∨ e.dst = v) :
    graphValue f (G.map fun l => (φ l.1, l.2)) = graphValue (fun v ν => f v fun i => ν (σ i)) G := by
  simp only [graphValue_eq, integ_map]
  --> ⊢ (integ G fun A => term f (List.map (fun l => (φ l.1, l.2)) A)) = integ G (term fun v ν => f v fun i => ν (σ i))
  refine integ_congr fun A _ => ?_
  --> A : List (Edge V × Freq);  x✝ : List.map (fun x => x.1) A = List.map (fun x => x.1) G
  --> ⊢ term f (List.map (fun l => (φ l.1, l.2)) A) = term (fun v ν => f v fun i => ν (σ i)) A
  rw [term, term, show (A.map fun l => (φ l.1, l.2)).map (·.1) = (A.map (·.1)).map φ by simp, hs]
  --> ⊢ ↑(graphSign (List.map (fun x => x.1) A)) * ∏ v ∈ verts ↑(List.map φ (List.map (fun x => x.1) A)), f v (legsAt … v) = ↑(graphSign (List.map (fun x => x.1) A)) * ∏ v ∈ verts ↑(List.map (fun x => x.1) A), f v fun i => legsAt A v (σ i)
  refine congrArg _ (prod_congr (by ext; simp [mem_verts, hv, -List.map_map]) fun v _ => congrArg _ (funext fun i => ?_))
  --> v : V;  x✝ : v ∈ verts ↑(List.map (fun x => x.1) A);  i : Fin 4
  --> ⊢ legsAt (List.map (fun l => (φ l.1, l.2)) A) v i = legsAt A v (σ i)
  simp only [legsAt, List.filter_map, List.map_map, Function.comp_def, h]

theorem graphValue_eflip (f : V → Legs → ℂ) (r : Fin 2 → Bool) : graphValue f (G.map fun l => (eflip r l.1, l.2)) =
    graphValue (fun v ν => f v fun i => ν (if r (![0, 0, 1, 1] i) then mate i else i)) G := by
  refine graphValue_legs f _ _ (fun G => ?_) (fun ⟨s, x, y⟩ i v => ?_) (by grind [eflip])
  --> G : List (Edge V)  ⊢ graphSign (List.map (eflip r) G) = graphSign G
  · have (e : Edge V) : (eflip r e).spin = e.spin := by grind [eflip]
    simp only [graphSign_split, List.filter_map, List.map_map, Function.comp_def, this]
    --> ⊢ ∏ x, matchSign (List.map (fun x => (eflip r x).src) (List.filter (fun x_1 => decide (x_1.spin = x)) G)) (List.map (fun x => (eflip r x).dst) (List.filter (fun x_1 => decide (x_1.spin = x)) G)) = ∏ s, matchSign (List.map (fun x => x.src) (List.filter (fun x => decide (x.spin = s)) G)) (List.map (fun x => x.dst) (List.filter (fun x => decide (x.spin = s)) G))
    refine prod_congr rfl fun s _ => ?_
    --> s : Fin 2;  x✝ : s ∈ univ
    --> ⊢ matchSign (List.map (fun x => (eflip r x).src) …) (List.map (fun x => (eflip r x).dst) …) = matchSign (List.map (fun x => x.src) (List.filter (fun x => decide (x.spin = s)) G)) (List.map (fun x => x.dst) (List.filter (fun x => decide (x.spin = s)) G))
    by_cases h : r s
    --> h : r s = true
    · rw [matchSign_comm]; /-> ⊢ matchSign … (List.map (fun x => (eflip r x).src) …) = matchSign (List.map (fun x => x.src) …) (List.map (fun x => x.dst) (List.filter (fun x => decide (x.spin = s)) G)) -/ congr 1 <;> simp +contextual [eflip, h]
    --> h : ¬r s = true
    · congr 1 <;> simp +contextual [eflip, h]
  --> x✝ : Edge V;  i : Fin 4;  v : V;  s : Fin 2;  x y : V
  --> ⊢ (eflip r { spin := s, src := x, dst := y }).At i v ↔ { spin := s, src := x, dst := y }.At … v
  · by_cases h0 : r 0 <;> by_cases h1 : r 1 <;> fin_cases s <;> fin_cases i <;>
      simp [eflip, Edge.At, Edge.tip, mate, h0, h1]

theorem graphValue_eswap (f : V → Legs → ℂ) : graphValue f (G.map fun l => (eswap l.1, l.2)) =
    graphValue (fun v ν => f v fun i => ν (i + 2)) G := by
  refine graphValue_legs f _ _ (fun G => ?_) (fun ⟨s, x, y⟩ i v => ?_) (by simp [eswap])
  --> G : List (Edge V)  ⊢ graphSign (List.map eswap G) = graphSign G
  · rw [eq_comm, graphSign, ← matchSign_map (Prod.map (1 - ·) id) (by simp +contextual [Prod.ext_iff])]
    --> ⊢ matchSign (List.map (Prod.map (fun x => 1 - x) id) (List.map (fun e => (e.spin, e.src)) G)) (List.map (Prod.map (fun x => 1 - x) id) (List.map (fun e => (e.spin, e.dst)) G)) = graphSign (List.map eswap G)
    simp [graphSign, eswap, Function.comp_def]
  --> x✝ : Edge V;  i : Fin 4;  v : V;  s : Fin 2;  x y : V
  --> ⊢ (eswap { spin := s, src := x, dst := y }).At i v ↔ { spin := s, src := x, dst := y }.At (i + 2) v
  · fin_cases s <;> fin_cases i <;> simp [eswap, Edge.At, Edge.tip]

open scoped ComplexConjugate in
theorem graphValue_conj (ρ : Freq ≃ Freq) (hG : ∀ l ∈ G, ∀ n, l.2 (ρ n) = conj (l.2 n))
    (hf : ∀ v ν, f v (fun i => (ν i).map ρ) = conj (f v ν)) : conj (graphValue f G) = graphValue f G := by
  have (A : List (Edge V × Freq)) : term f (A.map fun l => (l.1, ρ l.2)) = conj (term f A) := by
    simp [term, ← hf, Function.comp_def]
    --> ⊢ (∏ x ∈ verts ↑(List.map (fun x => x.1) A), f x (legsAt … x) = ∏ x ∈ verts ↑(List.map (fun x => x.1) A), f x fun i => List.map (⇑ρ) (legsAt A x i)) ∨ graphSign (List.map (fun x => x.1) A) = 0
    unfold legsAt
    --> ⊢ ((∏ x ∈ verts ↑(List.map (fun x => x.1) A), f x fun i => List.map (fun x => x.2) (List.filter (fun l => decide (l.1.At i x)) …)) = ∏ x ∈ verts ↑(List.map (fun x => x.1) A), f x fun i => List.map (⇑ρ) (List.map (fun x => x.2) (List.filter (fun l => decide (l.1.At i x)) A))) ∨ …
    simp [List.filter_map, Function.comp_def]
  suffices ∀ F F' : List (Edge V × Freq) → ℂ, (∀ A, F' (A.map fun l => (l.1, ρ l.2)) = conj (F A)) →
    conj (integ G F) = integ G F' by rw [graphValue_eq]; apply this; /-> this : ∀ (F F' : List (Edge V × Freq) → ℂ), (∀ (A : List (Edge V × Freq)), F' … = (starRingEnd ℂ) (F A)) → (starRingEnd ℂ) (integ G F) = integ G F'  ⊢ ∀ (A : List (Edge V × Freq)), term f (List.map (fun l => (l.1, ρ l.2)) A) = (starRingEnd ℂ) (term f A) -/ assumption
  induction G with
  --> hG : ∀ l ∈ [], ∀ (n : Freq), l.2 (ρ n) = (starRingEnd ℂ) (l.2 n)
  --> ⊢ ∀ (F F' : List (Edge V × Freq) → ℂ), … → (starRingEnd ℂ) (integ [] F) = integ [] F'
  | nil => exact fun F F' h => (h []).symm
  | cons l G ih =>
    --> l : Line V
    --> ih : (∀ l ∈ G, ∀ (n : Freq), l.2 (ρ n) = (starRingEnd ℂ) (l.2 n)) → ∀ (F F' : List (Edge V × Freq) → ℂ), (∀ (A : List (Edge V × Freq)), F' (List.map (fun l => (l.1, ρ l.2)) A) = (starRingEnd ℂ) (F A)) → (starRingEnd ℂ) (integ G F) = integ G F'
    --> hG : ∀ l_1 ∈ l :: G, ∀ (n : Freq), l_1.2 (ρ n) = (starRingEnd ℂ) (l_1.2 n)
    --> ⊢ ∀ (F F' : List (Edge V × Freq) → ℂ), … → (starRingEnd ℂ) (integ (l :: G) F) = integ (l :: G) F'
    intro F F' h
    --> F F' : List (Edge V × Freq) → ℂ
    --> h : ∀ (A : List (Edge V × Freq)), F' (List.map (fun l => (l.1, ρ l.2)) A) = (starRingEnd ℂ) (F A)
    simp only [integ, map_sum, map_mul]
    --> ⊢ ∑ x, (starRingEnd ℂ) (l.2 x) * (starRingEnd ℂ) (integ G fun A => F ((l.1, x) :: A)) = ∑ n, l.2 n * integ G fun A => F' ((l.1, n) :: A)
    refine Fintype.sum_equiv ρ _ _ fun n => ?_
    --> n : Freq
    --> ⊢ (starRingEnd ℂ) (l.2 n) * (starRingEnd ℂ) (integ G fun A => F ((l.1, n) :: A)) = l.2 (ρ n) * integ G fun A => F' ((l.1, ρ n) :: A)
    rw [hG l (by simp), ih (List.forall_mem_cons.1 hG).2]
    --> ⊢ ∀ (A : List (Edge V × Freq)), F' ((l.1, ρ n) :: List.map (fun l => (l.1, ρ l.2)) A) = (starRingEnd ℂ) (F ((l.1, n) :: A))
    exact fun A => h ((l.1, n) :: A)

/-- Linearity in the first line. -/
theorem graphValue_line_sum (s : Finset α) (a : α → ℂ) (k : α → Freq → ℂ) (e : Edge V) :
    graphValue f ((e, fun n => ∑ j ∈ s, a j * k j n) :: G) = ∑ j ∈ s, a j * graphValue f ((e, k j) :: G) := by
  simp only [graphValue_eq, integ, sum_mul, mul_sum, mul_assoc]; /-> ⊢ ∑ x, ∑ x_1 ∈ s, a x_1 * (k x_1 x * integ G fun A => term f ((e, x) :: A)) = ∑ x ∈ s, ∑ i, a x * (k x i * integ G fun A => term f ((e, i) :: A)) -/ exact sum_comm

/-- Linearity in one vertex. -/
theorem graphValue_vertex_sum (s : Finset α) (a : α → ℂ) (g : α → Legs → ℂ) {v : V} (hv : v ∈ verts (V := V) (G.map (·.1))) :
    graphValue (Function.update f v fun ν => ∑ j ∈ s, a j * g j ν) G =
      ∑ j ∈ s, a j * graphValue (Function.update f v (g j)) G := by
  simp only [graphValue_eq, ← integ_mul, ← integ_sum]
  --> ⊢ integ G (term …) = integ G fun A => ∑ b ∈ s, a b * term (Function.update f v (g b)) A
  refine integ_congr fun A e => ?_
  --> A : List (Edge V × Freq);  e : List.map (fun x => x.1) A = List.map (fun x => x.1) G
  --> ⊢ term (Function.update f v fun ν => ∑ j ∈ s, a j * g j ν) A = ∑ b ∈ s, a b * term (Function.update f v (g b)) A
  simp only [term, e, Function.apply_update fun w (h : Legs → ℂ) => h (legsAt A w), prod_update_of_mem hv, sum_mul, mul_sum]
  --> ⊢ ∑ i ∈ s, ↑(graphSign (List.map (fun x => x.1) G)) * (a i * g i (legsAt A v) * ∏ k ∈ verts ↑(List.map (fun x => x.1) G) \ {v}, f k (legsAt A k)) = ∑ x ∈ s, a x * (↑(graphSign (List.map (fun x => x.1) G)) * (g x (legsAt A v) * ∏ k ∈ verts ↑(List.map (fun x => x.1) G) \ {v}, f k (legsAt A k)))
  exact sum_congr rfl fun _ _ => by ring

/-! ## On the lattice -/

section
variable {K : Vec → Freq → ℂ} {f : Legs → ℂ} {G H : Multiset (Edge Vec)}

theorem latticeValue_coe (hf : Antisym f) (G : List (Edge Vec)) :
    latticeValue K f G = graphValue (fun _ => f) (G.map fun e => (e, K (e.dst - e.src))) :=
  graphValue_perm (fun _ => hf) (.map _ (Multiset.coe_eq_coe.1 (by simp)))

theorem latticeValue_zero : latticeValue K f 0 = 1 := by simp [latticeValue, graphValue_nil]

theorem latticeValue_add (hf : Antisym f) (h : Disjoint (verts G) (verts H)) :
    latticeValue K f (G + H) = latticeValue K f G * latticeValue K f H := by
  induction G, H using Quotient.inductionOn₂
  --> a✝ b✝ : List (Edge Vec);  h : Disjoint (verts ⟦a✝⟧) (verts ⟦b✝⟧)
  --> ⊢ latticeValue K f (⟦a✝⟧ + ⟦b✝⟧) = latticeValue K f ⟦a✝⟧ * latticeValue K f ⟦b✝⟧
  simp only [Multiset.quot_mk_to_coe, Multiset.coe_add, latticeValue_coe hf, List.map_append]
  --> ⊢ graphValue (fun x => f) (List.map (fun e => (e, K (e.dst - e.src))) a✝ ++ List.map (fun e => (e, K (e.dst - e.src))) b✝) = graphValue (fun x => f) (List.map (fun e => (e, K (e.dst - e.src))) a✝) * graphValue (fun x => f) (List.map (fun e => (e, K (e.dst - e.src))) b✝)
  exact graphValue_append (by simpa [Function.comp_def] using h)

theorem latticeValue_charged {v : Vec} (h : ¬Neutral (legCount G v fun _ => True)) : latticeValue K f G = 0 :=
  graphValue_charged (v := v) (by simpa [Function.comp_def] using h)

theorem latticeValue_emap (hf : Antisym f) {G : List (Edge V)} {ψ : V → Vec} (h : Set.InjOn ψ (verts (V := V) G)) :
    latticeValue K f ↑(G.map (emap ψ)) = graphValue (fun _ => f) (G.map fun e => (e, K (ψ e.dst - ψ e.src))) := by
  rw [latticeValue_coe hf, eq_comm, ← graphValue_emap (fun _ => f) (ψ := ψ) (by simpa [Function.comp_def] using h)]
  --> ⊢ graphValue (fun x => f) (List.map (fun l => (emap ψ l.1, l.2)) …) = graphValue (fun x => f) (List.map (fun e => (e, K (e.dst - e.src))) (List.map (emap ψ) G))
  simp [Function.comp_def, emap]

theorem latticeValue_symm (hf : Antisym f) {ψ : Vec → Vec} (h : ψ.Injective) (hK : ∀ x y, K (ψ x - ψ y) = K (x - y)) :
    latticeValue K f (G.map (emap ψ)) = latticeValue K f G := by
  induction G using Quotient.inductionOn
  --> a✝ : List (Edge Vec)  ⊢ latticeValue K f (Multiset.map (emap ψ) ⟦a✝⟧) = latticeValue K f ⟦a✝⟧
  simp only [Multiset.quot_mk_to_coe, Multiset.map_coe, latticeValue_emap hf h.injOn, hK]
  --> ⊢ graphValue (fun x => f) (List.map (fun e => (e, K (e.dst - e.src))) a✝) = latticeValue K f ↑a✝
  rw [latticeValue_coe hf]

end
end
end Hub.Graph
end

section -- Hub.Model.Lattice
/-! Polynomials in the hopping, on `ℤ³` and on the torus. -/

namespace Hub.Model
open Matrix Finset Polynomial

theorem poly_induction {P : ℂ[X] → Prop} (const : ∀ a, P (C a)) (add : ∀ p q, P p → P q → P (p + q))
    (mul : ∀ p, P p → P (X * p)) (p : ℂ[X]) : P p :=
  Polynomial.induction_on p const add fun n a h => by convert mul _ h using 1; /-> ⊢ C a * X ^ (n + 1) = X * (C a * X ^ n) -/ ring

theorem realSpace_C (a : ℂ) (x : Vec) : realSpace (C a) x = if x = 0 then a else 0 := by
  simp [realSpace, Pi.single_apply]

theorem realSpace_add (p q : ℂ[X]) (x : Vec) : realSpace (p + q) x = realSpace p x + realSpace q x := by
  simp [realSpace]

theorem realSpace_sub (p q : ℂ[X]) (x : Vec) : realSpace (p - q) x = realSpace p x - realSpace q x := by
  simp [realSpace]

theorem realSpace_smul (a : ℂ) (p : ℂ[X]) (x : Vec) : realSpace (a • p) x = a * realSpace p x := by
  simp [realSpace]

theorem realSpace_sum {ι : Type} (s : Finset ι) (p : ι → ℂ[X]) (x : Vec) :
    realSpace (∑ i ∈ s, p i) x = ∑ i ∈ s, realSpace (p i) x := by
  simp [realSpace]

theorem realSpace_X_mul (p : ℂ[X]) (x : Vec) :
    realSpace (X * p) x = -∑ i, (realSpace p (x + Pi.single i 1) + realSpace p (x - Pi.single i 1)) := by
  have : realSpace (X * p) = hopOp (realSpace p) := by simp [realSpace]
  simp [this, hopOp]

theorem K_eq_sum (F : Family) (ζ : ℂ) (x : Vec) (n : Freq) :
    F.K ζ x n = ∑ m ∈ range F.D, ζ ^ (m + 1) * realSpace (F.coeff m n) x := by
  simp [Family.K, Family.poly, realSpace_sum, realSpace_smul]

theorem natDegree_poly (F : Family) (ζ : ℂ) (n : Freq) : (F.poly ζ n).natDegree ≤ 63 :=
  natDegree_sum_le_of_forall_le _ _ fun m _ => (natDegree_smul_le _ _).trans (F.degree_le m n)

theorem K_zero (F : Family) (ζ : ℂ) (n : Freq) : F.K ζ 0 n = 0 := by simp [K_eq_sum, F.mean_zero]

theorem realSpace_eq_zero {p : ℂ[X]} {x : Vec} (h : p.natDegree < (x 0).natAbs + (x 1).natAbs + (x 2).natAbs) :
    realSpace p x = 0 := by
  have key (n : ℕ) : ∀ x : Vec, n < (x 0).natAbs + (x 1).natAbs + (x 2).natAbs → realSpace (X ^ n) x = 0 := by
    induction n with
    --> ⊢ ∀ (x : Vec), 0 < (x 0).natAbs + (x 1).natAbs + (x 2).natAbs → realSpace (X ^ 0) x = 0
    | zero => intro x h; rw [pow_zero, ← C_1, realSpace_C, if_neg]; rintro rfl; /-> h : 0 < (0 0).natAbs + (0 1).natAbs + (0 2).natAbs  ⊢ False -/ simp at h
    | succ n ih =>
      --> ih : ∀ (x : Vec), n < (x 0).natAbs + (x 1).natAbs + (x 2).natAbs → realSpace (X ^ n) x = 0
      --> ⊢ ∀ (x : Vec), n + 1 < (x 0).natAbs + (x 1).natAbs + (x 2).natAbs → realSpace (X ^ (n + 1)) x = 0
      intro x h
      --> h✝ : p.natDegree < (x✝ 0).natAbs + (x✝ 1).natAbs + (x✝ 2).natAbs
      --> h : n + 1 < (x 0).natAbs + (x 1).natAbs + (x 2).natAbs
      rw [pow_succ', realSpace_X_mul, sum_eq_zero, neg_zero]
      --> ⊢ ∀ x_1 ∈ univ, realSpace (X ^ n) (x + Pi.single x_1 1) + realSpace (X ^ n) (x - Pi.single x_1 1) = 0
      intro i _
      --> i : Fin 3;  a✝ : i ∈ univ
      --> ⊢ realSpace (X ^ n) (x + Pi.single i 1) + realSpace (X ^ n) (x - Pi.single i 1) = 0
      rw [ih, ih, add_zero] <;> fin_cases i <;> simp <;> omega
  rw [p.as_sum_range_C_mul_X_pow, realSpace_sum]
  --> ⊢ ∑ i ∈ range (p.natDegree + 1), realSpace (C (p.coeff i) * X ^ i) x = 0
  refine sum_eq_zero fun i hi => ?_
  --> i : ℕ;  hi : i ∈ range (p.natDegree + 1)
  rw [← smul_eq_C_mul, realSpace_smul, key i x (by grind), mul_zero]

theorem realSpace_off_reach {p : ℂ[X]} (hp : p.natDegree ≤ 63) {x : Vec} (h0 : x ≠ 0) (h : x ∉ reach) :
    realSpace p x = 0 := by
  refine realSpace_eq_zero (lt_of_not_ge fun h' => h (mem_reach.2 ⟨h0, fun i => ?_⟩))
  --> h' : (x 0).natAbs + (x 1).natAbs + (x 2).natAbs ≤ p.natDegree;  i : Fin 3  ⊢ |x i| ≤ 63
  fin_cases i <;> simp [abs_le] <;> omega

/-- Cubic symmetry. -/
theorem realSpace_symm (p : ℂ[X]) (σ : Equiv.Perm (Fin 3)) {x y : Vec} (h : ∀ i, (y i).natAbs = (x (σ i)).natAbs) :
    realSpace p y = realSpace p x := by
  induction p using poly_induction generalizing x y with
  | const a =>
    --> a : ℂ  ⊢ realSpace (C a) y = realSpace (C a) x
    simp only [realSpace_C, funext_iff]
    --> ⊢ (if ∀ (x : Fin 3), y x = 0 x then a else 0) = if ∀ (x_1 : Fin 3), x x_1 = 0 x_1 then a else 0
    exact if_congr (σ.forall_congr fun i => by have := h i; simp; omega) rfl rfl
  --> q : ℂ[X]
  --> hp : ∀ {x y : Vec}, (∀ (i : Fin 3), (y i).natAbs = (x (σ i)).natAbs) → realSpace p y = realSpace p x
  --> hq : ∀ {x y : Vec}, (∀ (i : Fin 3), (y i).natAbs = (x (σ i)).natAbs) → realSpace q y = realSpace q x
  --> ⊢ realSpace (p + q) y = realSpace (p + q) x
  | add p q hp hq => simp [realSpace_add, hp h, hq h]
  | mul p ih =>
    --> ih : ∀ {x y : Vec}, (∀ (i : Fin 3), (y i).natAbs = (x (σ i)).natAbs) → realSpace p y = realSpace p x
    --> ⊢ realSpace (X * p) y = realSpace (X * p) x
    rw [realSpace_X_mul, realSpace_X_mul, neg_inj]
    --> ⊢ ∑ i, (realSpace p (y + Pi.single i 1) + realSpace p (y - Pi.single i 1)) = ∑ i, (realSpace p (x + Pi.single i 1) + realSpace p (x - Pi.single i 1))
    refine Fintype.sum_equiv σ _ _ fun i => ?_
    --> i : Fin 3
    --> ⊢ realSpace p (y + Pi.single i 1) + realSpace p (y - Pi.single i 1) = realSpace p (x + Pi.single (σ i) 1) + realSpace p (x - Pi.single (σ i) 1)
    rcases Int.natAbs_eq_natAbs_iff.1 (h i) with e | e
    on_goal 2 => rw [add_comm]
    --> e : y i = x (σ i)
    all_goals congr 1 <;> refine ih fun j => ?_ <;> by_cases hj : j = i <;> simp [hj, h j] <;> omega

theorem realSpace_neg (p : ℂ[X]) (x : Vec) : realSpace p (-x) = realSpace p x :=
  realSpace_symm p 1 (by simp)

theorem toSite_zero (L : ℕ) : toSite L 0 = 0 := by ext; /-> x✝ : Fin 3  ⊢ toSite L 0 x✝ = 0 x✝ -/ simp [toSite]

theorem toSite_add (L : ℕ) (x y : Vec) : toSite L (x + y) = toSite L x + toSite L y := by ext; /-> x✝ : Fin 3  ⊢ toSite L (x + y) x✝ = (toSite L x + toSite L y) x✝ -/ simp [toSite]

theorem toSite_sub (L : ℕ) (x y : Vec) : toSite L (x - y) = toSite L x - toSite L y := by ext; /-> x✝ : Fin 3  ⊢ toSite L (x - y) x✝ = (toSite L x - toSite L y) x✝ -/ simp [toSite]

theorem toSite_single (L : ℕ) (i : Fin 3) : toSite L (Pi.single i 1) = Pi.single i 1 := by
  ext; /-> ⊢ toSite L (Pi.single i 1) x✝ = Pi.single i 1 x✝ -/ simp [toSite, Pi.single_apply]

variable (L : ℕ) [NeZero L]

theorem hopping_sum (v : Site L → ℂ) (x : Site L) :
    ∑ y, hopping L x y * v y = -∑ i, (v (x + Pi.single i 1) + v (x - Pi.single i 1)) := by
  simp only [hopping, of_apply, neg_mul, sum_neg_distrib, sum_mul, ← sub_eq_iff_eq_add (a := x)]
  --> ⊢ -∑ x_1, ∑ i, ((if x_1 = x + Pi.single i 1 then 1 else 0) + if x - Pi.single i 1 = x_1 then 1 else 0) * v x_1 = …
  rw [sum_comm]
  --> ⊢ -∑ y, ∑ x_1, ((if x_1 = x + Pi.single y 1 then 1 else 0) + if x - Pi.single y 1 = x_1 then 1 else 0) * v x_1 = …
  simp [add_mul, sum_add_distrib]

theorem abs_energy_le (k : Site L) : |energy L k| ≤ 6 := by
  have h := (hopping_isHermitian L).mulVec_eigenvectorBasis k
  --> h : hopping L *ᵥ (⋯.eigenvectorBasis k).ofLp = ⋯.eigenvalues k • (⋯.eigenvectorBasis k).ofLp
  have h0 : ⇑((hopping_isHermitian L).eigenvectorBasis k) ≠ 0 := by
    simpa using (hopping_isHermitian L).eigenvectorBasis.orthonormal.ne_zero k
  generalize ⇑((hopping_isHermitian L).eigenvectorBasis k) = v at h h0
  --> v : (i : Site L) → (fun x => ℂ) i;  h : hopping L *ᵥ v = ⋯.eigenvalues k • v;  h0 : v ≠ 0
  refine le_of_mul_le_mul_right ?_ (norm_pos_iff.2 h0)
  --> ⊢ |energy L k| * ‖v‖ ≤ 6 * ‖v‖
  rw [← Real.norm_eq_abs, ← norm_smul, energy, ← h]
  --> ⊢ ‖hopping L *ᵥ v‖ ≤ 6 * ‖v‖
  refine (pi_norm_le_iff_of_nonneg (by positivity)).2 fun x => ?_
  --> x : Site L  ⊢ ‖(hopping L *ᵥ v) x‖ ≤ 6 * ‖v‖
  simp only [mulVec, dotProduct, hopping_sum, norm_neg]
  --> ⊢ ‖∑ i, (v (x + Pi.single i 1) + v (x - Pi.single i 1))‖ ≤ 6 * ‖v‖
  refine (norm_sum_le_of_le _ fun i _ => norm_add_le_of_le (norm_le_pi_norm v _) (norm_le_pi_norm v _)).trans_eq ?_
  --> ⊢ ∑ b, (‖v‖ + ‖v‖) = 6 * ‖v‖
  simp; /-> ⊢ 3 * ‖v‖ + 3 * ‖v‖ = 6 * ‖v‖ -/ ring

theorem ofEnergy_eq (f : ℝ → ℂ) : ofEnergy L f =
    Unitary.conjStarAlgAut ℂ _ (hopping_isHermitian L).eigenvectorUnitary (diagonalAlgHom ℂ (f ∘ energy L)) := rfl

theorem ofEnergy_add (f g : ℝ → ℂ) : ofEnergy L (fun ε => f ε + g ε) = ofEnergy L f + ofEnergy L g := by
  simp only [ofEnergy_eq, ← map_add]; /-> ⊢ ((Unitary.conjStarAlgAut ℂ (Matrix (Site L) (Site L) ℂ)) ⋯.eigenvectorUnitary) ((diagonalAlgHom ℂ) ((fun ε => f ε + g ε) ∘ energy L)) = ((Unitary.conjStarAlgAut ℂ (Matrix (Site L) (Site L) ℂ)) ⋯.eigenvectorUnitary) ((diagonalAlgHom ℂ) (f ∘ energy L + g ∘ energy L)) -/ rfl

theorem ofEnergy_mul (f g : ℝ → ℂ) : ofEnergy L (fun ε => f ε * g ε) = ofEnergy L f * ofEnergy L g := by
  simp only [ofEnergy_eq, ← map_mul]; /-> ⊢ ((Unitary.conjStarAlgAut ℂ (Matrix (Site L) (Site L) ℂ)) ⋯.eigenvectorUnitary) ((diagonalAlgHom ℂ) ((fun ε => f ε * g ε) ∘ energy L)) = ((Unitary.conjStarAlgAut ℂ (Matrix (Site L) (Site L) ℂ)) ⋯.eigenvectorUnitary) ((diagonalAlgHom ℂ) (f ∘ energy L * g ∘ energy L)) -/ rfl

theorem ofEnergy_const (a : ℂ) : ofEnergy L (fun _ => a) = a • 1 := by
  have : (fun _ => a) ∘ energy L = a • 1 := by ext; /-> x✝ : Site L  ⊢ ((fun x => a) ∘ energy L) x✝ = (a • 1) x✝ -/ simp
  --> this : (fun x => a) ∘ energy L = a • 1
  simp only [ofEnergy_eq, this, map_smul, map_one]

theorem ofEnergy_id : ofEnergy L (fun ε => ε) = hopping L := (hopping_isHermitian L).spectral_theorem.symm

theorem modes_unitary : (modes L)ᴴ * modes L = 1 := Unitary.coe_star_mul_self _

theorem det_ofEnergy (f : ℝ → ℂ) : (ofEnergy L f).det = ∏ k, f (energy L k) := by
  rw [ofEnergy, det_mul_comm, ← mul_assoc, modes_unitary]; /-> ⊢ (1 * diagonal fun k => f (energy L k)).det = ∏ k, f (energy L k) -/ simp

theorem trace_ofEnergy (f : ℝ → ℂ) : (ofEnergy L f).trace = ∑ k, f (energy L k) := by
  rw [ofEnergy, trace_mul_comm, ← mul_assoc, modes_unitary]; /-> ⊢ (1 * diagonal fun k => f (energy L k)).trace = ∑ k, f (energy L k) -/ simp

theorem ofEnergy_poly (p : ℂ[X]) : ofEnergy L (fun ε => p.eval (ε : ℂ)) = aeval (hopping L) p := by
  induction p using poly_induction <;>
    simp [ofEnergy_const, ofEnergy_add, ofEnergy_mul, ofEnergy_id, Algebra.algebraMap_eq_smul_one, *]

theorem hasSum_realSpace (p : ℂ[X]) (x y : Site L) :
    HasSum (fun d : Vec => if x + toSite L d = y then realSpace p d else 0) (aeval (hopping L) p x y) := by
  induction p using poly_induction generalizing x with
  | const a =>
    --> a : ℂ
    --> ⊢ HasSum (fun d => if x + toSite L d = y then realSpace (C a) d else 0) ((aeval (hopping L)) (C a) x y)
    convert hasSum_ite_eq (0 : Vec) (aeval (hopping L) (C a) x y) using 2 with d
    --> d : Vec
    --> ⊢ (if x + toSite L d = y then realSpace (C a) d else 0) = if d = 0 then (aeval (hopping L)) (C a) x y else 0
    by_cases h : d = 0 <;> simp [h, realSpace_C, toSite_zero, algebraMap_matrix_apply]
  --> q : ℂ[X]
  --> hp : ∀ (x : Site L), HasSum (fun d => if x + toSite L d = y then realSpace p d else 0) ((aeval (hopping L)) p x y)
  --> hq : ∀ (x : Site L), HasSum (fun d => if x + toSite L d = y then realSpace q d else 0) ((aeval (hopping L)) q x y)
  --> ⊢ HasSum (fun d => if x + toSite L d = y then realSpace (p + q) d else 0) ((aeval (hopping L)) (p + q) x y)
  | add p q hp hq => simpa [realSpace_add, ite_add_zero] using (hp x).add (hq x)
  | mul p ih =>
    --> ih : ∀ (x : Site L), HasSum (fun d => if x + toSite L d = y then realSpace p d else 0) ((aeval (hopping L)) p x y)
    --> ⊢ HasSum (fun d => if x + toSite L d = y then realSpace (X * p) d else 0) ((aeval (hopping L)) (X * p) x y)
    rw [map_mul, aeval_X, Matrix.mul_apply, hopping_sum]
    --> ⊢ HasSum … (-∑ i, ((aeval (hopping L)) p (x + Pi.single i 1) y + (aeval (hopping L)) p (x - Pi.single i 1) y))
    refine (hasSum_sum fun i _ => ((Equiv.subRight (Pi.single i 1)).hasSum_iff.2 (ih _)).add
      ((Equiv.addRight (Pi.single i 1)).hasSum_iff.2 (ih _))).neg.congr_fun fun d => ?_
    --> d : Fin 3 → ℤ
    --> ⊢ (if x + toSite L d = y then realSpace (X * p) d else 0) = -∑ i, (((fun d => if x + Pi.single i 1 + toSite L d = y then realSpace p d else 0) ∘ ⇑(Equiv.subRight (Pi.single i 1))) d + ((fun d => if x - Pi.single i 1 + toSite L d = y then realSpace p d else 0) ∘ ⇑(Equiv.addRight (Pi.single i 1))) d)
    by_cases h : x + toSite L d = y <;> simp [h, realSpace_X_mul, toSite_add, toSite_sub, toSite_single]
    --> h : x + toSite L d = y
    --> ⊢ ∑ i, (realSpace p (d + Pi.single i 1) + realSpace p (d - Pi.single i 1)) = ∑ x, (realSpace p (d - Pi.single x 1) + realSpace p (d + Pi.single x 1))
    exact sum_congr rfl fun _ _ => add_comm _ _

/-- The entries of `F.poly ζ n (hopping L)`, on any torus. -/
theorem ofEnergy_poly_apply (F : Family) (ζ : ℂ) (n : Freq) (x y : Site L) :
    ofEnergy L (fun ε => (F.poly ζ n).eval (ε : ℂ)) x y =
      ∑ d ∈ reach, if x + toSite L d = y then F.K ζ d n else 0 := by
  rw [ofEnergy_poly]
  --> ⊢ (aeval (hopping L)) (F.poly ζ n) x y = ∑ d ∈ reach, if x + toSite L d = y then F.K ζ d n else 0
  refine (hasSum_realSpace L _ x y).unique (hasSum_sum_of_ne_finset_zero fun d hd => ite_eq_right_iff.2 fun _ => ?_)
  --> d : Vec;  hd : d ∉ reach;  x✝ : x + toSite L d = y  ⊢ realSpace (F.poly ζ n) d = 0
  rcases eq_or_ne d 0 with rfl | h
  --> hd : 0 ∉ reach;  x✝ : x + toSite L 0 = y  ⊢ realSpace (F.poly ζ n) 0 = 0
  exacts [K_zero F ζ n, realSpace_off_reach (natDegree_poly F ζ n) h hd]

theorem sum_energy {p : ℂ[X]} (hp : p.natDegree < L) : ∑ k, p.eval (energy L k : ℂ) = L ^ 3 * realSpace p 0 := by
  have (x : Site L) : aeval (hopping L) p x x = realSpace p 0 := by
    refine ((hasSum_realSpace L p x x).unique (hasSum_single 0 fun d hd => ite_eq_right_iff.2 fun h => ?_)).trans
      (by simp [toSite_zero])
    --> d : Vec;  hd : d ≠ 0;  h : x + toSite L d = x  ⊢ realSpace p d = 0
    obtain ⟨i, hi⟩ := Function.ne_iff.1 hd
    --> i : Fin 3;  hi : d i ≠ 0 i
    have h := (ZMod.intCast_zmod_eq_zero_iff_dvd _ _).1 (congr_fun (add_eq_left.1 h) i)
    --> h : ↑L ∣ d i
    have := Int.natAbs_le_of_dvd_ne_zero h hi
    --> this : (↑L).natAbs ≤ (d i).natAbs
    refine realSpace_eq_zero ?_
    --> ⊢ p.natDegree < (d 0).natAbs + (d 1).natAbs + (d 2).natAbs
    fin_cases i <;> simp at this <;> omega
  rw [← trace_ofEnergy L fun ε => p.eval (ε : ℂ), ofEnergy_poly]
  --> ⊢ ((aeval (hopping L)) p).trace = ↑L ^ 3 * realSpace p 0
  simp [Matrix.trace, this]

end Hub.Model
end

section -- Hub.Model.Spec
/-! The family, and what is proved about it (`Model.modelOK` in Main.lean). In numerics write `md_z()`, `md_E()`, ... -/

namespace Hub
noncomputable section
open Finset Numerics Polynomial
open scoped ComplexConjugate

namespace Model

def cheb : ℕ → ℂ[X]
  | 0 => 1
  | 1 => (6⁻¹ : ℂ) • X
  | j + 2 => (3⁻¹ : ℂ) • (X * cheb (j + 1)) - cheb j

theorem natDegree_cheb (j : ℕ) : (cheb j).natDegree ≤ j := by
  fun_induction cheb j with
  --> ⊢ natDegree 1 ≤ 0
  | case1 => simp
  --> ⊢ (6⁻¹ • X).natDegree ≤ 1
  | case2 => grw [natDegree_smul_le, natDegree_X]
  --> h1 : (cheb (j + 1)).natDegree ≤ j + 1;  h0 : (cheb j).natDegree ≤ j
  --> ⊢ (3⁻¹ • (X * cheb (j + 1)) - cheb j).natDegree ≤ j.succ.succ
  | case3 j h1 h0 => grw [natDegree_sub_le, natDegree_smul_le, natDegree_mul_le, natDegree_X]; /-> ⊢ max (1 + (cheb (j + 1)).natDegree) (cheb j).natDegree ≤ j.succ.succ -/ omega

def series (c : ℕ → ℂ) : ℂ[X] := ∑ j ∈ range 63, c j • (cheb (j + 1) - C (realSpace (cheb (j + 1)) 0))

def grp (l : ℕ) : ℕ := md_grp (min l 20000)

def ref (i m j : ℕ) : ℂ := if j < md_J i then cx (md_ref i m j) else 0

def refAt (i : ℕ) (ζ : ℂ) (j : ℕ) : ℂ := ∑ m ∈ range md_D, ζ ^ (m + 1) * ref i m j

/-- The Chebyshev coefficients of the true `K / weight`. -/
def trueCoeff (l j : ℕ) : ℂ := md_unit l * cx (md_at 0 (u_atom l) 1) * cx (md_at 0 (u_atom l) 0) ^ j

def resid (l j : ℕ) : ℂ := trueCoeff l j - refAt (grp l) md_z j

/-- Conjugation at negative frequencies. -/
def signConj (n : Freq) : ℂ →+* ℂ := if n.val = level n then .id ℂ else conj

end Model

open Model in
def model : Family where
  g := g₀
  T := T₀
  D := md_D
  coeff m n := series fun j => weight n * signConj n
    (ref (grp (level n)) m j + if m = md_m0 then resid (level n) j / md_z ^ (m + 1) else 0)
  degree_le m n := natDegree_sum_le_of_forall_le _ _ fun j hj => by
    --> ⊢ ((fun j => ↑(weight n) * (signConj n) (ref (grp (level n)) m j + if m = md_m0 then resid (level n) j / ↑md_z ^ (m + 1) else 0)) j • (cheb (j + 1) - C (realSpace (cheb (j + 1)) 0))).natDegree ≤ 63
    grw [natDegree_smul_le, natDegree_sub_C, natDegree_cheb]; /-> ⊢ j + 1 ≤ 63 -/ exact mem_range.1 hj
  mean_zero m n := by simp [series, realSpace_sum, realSpace_smul, realSpace_sub, realSpace_C]

theorem model_g : model.g = Model.g₀ := rfl

theorem model_T : model.T = Model.T₀ := rfl

/-- A function of the absolute values of the coordinates. -/
abbrev atAbs {α : Type} (f : ℕ → ℕ → ℕ → α) (x : Vec) : α := f (x 0).natAbs (x 1).natAbs (x 2).natAbs

/-- For cubic symmetry see `Model.realSpace_symm`. -/
structure ModelOK : Prop where
  loc : NumLocal.Facts
  z_pos : 0 < md_z
  z_lt : md_z < 1
  beta_pos : 0 < md_beta
  inBall : ∀ i < 4, model.InBall md_E md_beta (md_rho i) (md_R i)
  close : model.Close md_E md_beta md_z md_delta
  base : ∀ᶠ L : ℕ in Filter.atTop,
    |freePressure (L + 1) - Real.log ‖model.denProd (L + 1) md_z‖ / ((L : ℝ) + 1) ^ 3 - md_base| ≤ 1e-12
  line : ∀ j < md_ns, ∀ ζ : ℂ, ‖ζ‖ ≤ md_s j → LineBound (model.K ζ) (atAbs (md_kappa j))
  line0 : LineBound (model.K md_z) (atAbs md_kappa0)
  env : ∀ x ∈ reach, ∀ n, ∀ l ≤ 16, l ≤ level n → ‖model.K md_z x n‖ ≤ atAbs md_env x l * weight n
  K_eq : ∀ x ∈ reach, ∀ n : ℕ, model.K md_z x n = cx (atAbs md_K x n)
  K_rev : ∀ ζ x n, model.K (conj ζ) x (-1 - n) = conj (model.K ζ x n)

theorem md_kappa_nonneg (j a b c : ℕ) : 0 ≤ md_kappa j a b c := abs_nonneg _

theorem md_env_nonneg (a b c l : ℕ) : 0 ≤ md_env a b c l := abs_nonneg _

theorem md_kappa0_nonneg (a b c : ℕ) : 0 ≤ md_kappa0 a b c := abs_nonneg _

end
end Hub
end

section -- Hub.Bulk.Sem
/-! The sum that the numerics estimates. -/

namespace Hub.Bulk
noncomputable section
open Finset Numerics Function

variable {α V R : Type} [AddCommMonoid R]

/-- The functions with values in `S` below `i`, and equal to `x` from there on. -/
def funs (S : Finset α) (i : ℕ) (x : ℕ → α) : Finset (ℕ → α) :=
  (Fintype.piFinset fun _ : Fin i => S).map ⟨fun y l => if h : l < i then y ⟨l, h⟩ else x l,
    fun _ _ e => funext fun l => by simpa using congrFun e l⟩

theorem mem_funs {S : Finset α} {i x y} : y ∈ funs S i x ↔ (∀ l < i, y l ∈ S) ∧ ∀ l, i ≤ l → y l = x l := by
  simp only [funs, mem_map, Fintype.mem_piFinset]
  --> ⊢ (∃ a, (∀ (a_1 : Fin i), a a_1 ∈ S) ∧ { toFun := fun y l => if h : l < i then y ⟨l, h⟩ else x l, inj' := ⋯ } a = y) ↔ …
  refine ⟨?_, fun h => ⟨(y ·), by grind, funext fun l => dite_eq_iff'.2 (by grind)⟩⟩
  --> ⊢ (∃ a, (∀ (a_1 : Fin i), a a_1 ∈ S) ∧ { toFun := fun y l => if h : l < i then y ⟨l, h⟩ else x l, inj' := ⋯ } a = y) → (∀ l < i, y l ∈ S) ∧ ∀ (l : ℕ), i ≤ l → y l = x l
  rintro ⟨y, h, rfl⟩
  --> y : Fin i → α;  h : ∀ (a : Fin i), y a ∈ S
  --> ⊢ (∀ l < i, … y l ∈ S) ∧ ∀ (l : ℕ), i ≤ l → { toFun := fun y l => if h : l < i then y ⟨l, h⟩ else x l, inj' := ⋯ } y l = x l
  exact ⟨fun l hl => show dite (l < i) _ _ ∈ S by simp [hl, h], fun l hl => dif_neg hl.not_gt⟩

attribute [irreducible] funs

theorem funs_zero (S : Finset α) (x) : funs S 0 x = {x} := by ext; /-> ⊢ a✝ ∈ funs S 0 x ↔ a✝ ∈ {x} -/ simp [mem_funs, funext_iff]

theorem sum_funs_succ (S : Finset α) (i x) (F : (ℕ → α) → R) :
    ∑ y ∈ funs S (i + 1) x, F y = ∑ a ∈ S, ∑ y ∈ funs S i (update x i a), F y := by
  classical
  rw [← sum_fiberwise_of_maps_to (g := (· i)) fun y h => (mem_funs.1 h).1 i i.lt_succ_self]
  --> ⊢ ∑ j ∈ S, ∑ i ∈ funs S i.succ x with i i = j, F i = ∑ a ∈ S, ∑ y ∈ funs S i (update x i a), F y
  congr! 2
  --> x✝ : α;  a✝ : x✝ ∈ S  ⊢ {i_1 ∈ funs S i.succ x | i_1 i = x✝} = funs S i (update x i x✝)
  ext y
  --> y : ℕ → α  ⊢ y ∈ {i_1 ∈ funs S i.succ x | i_1 i = x✝} ↔ y ∈ funs S i (update x i x✝)
  simp only [mem_filter, mem_funs]; /-> ⊢ ((∀ l < i.succ, y l ∈ S) ∧ ∀ (l : ℕ), i.succ ≤ l → y l = x l) ∧ y i = x✝ ↔ (∀ l < i, y l ∈ S) ∧ ∀ (l : ℕ), i ≤ l → y l = update x i x✝ l -/ grind

irreducible_def cube (r : ℕ) : Finset Vec := Fintype.piFinset fun _ => Icc (-r : ℤ) r

theorem mem_cube {r x} : x ∈ cube r ↔ ∀ i, (x i).natAbs ≤ r := by
  simp only [cube_def, Fintype.mem_piFinset, mem_Icc]; /-> ⊢ (∀ (a : Fin 3), -↑r ≤ x a ∧ x a ≤ ↑r) ↔ ∀ (i : Fin 3), (x i).natAbs ≤ r -/ exact forall_congr' fun i => by omega

def places (v : ℕ) : Finset (ℕ → Vec) := {x ∈ funs (cube 504) (v - 1) 0 | ∀ u < v, ∀ w < u, x w ≠ x u}

/-- The codes 0, 3, 2, 1 give the flavours 0, 1, 2, 3 at `a`. -/
def edgeOf (x : ℕ) (a b : V) : Edge V := ⟨.ofNat 2 (x + x / 2), if x % 2 = 0 then a else b, if x % 2 = 0 then b else a⟩

def turn (x : ℕ) (n : Freq) : Freq := if x % 2 = 0 then n else -1 - n

def clash (t o : ℕ) : ℕ := if t < 4 ∧ o < 4 ∧ (o = 0 ∨ t % 3 ≠ 0 ∧ o ≠ 1) then 1 else 0

variable (s : ℕ) (c : ℕ → ℕ) (ν : ℕ → Freq) (u : ℕ)

def lines : List (Edge ℕ × Freq) := (List.range (bk_k s)).map fun l => (edgeOf (c l) (bk_a s l) (bk_b s l), turn (c l) (ν l))

/-- The code of line `l` as vertex `u` sees it, or 4. -/
def codeAt (l : ℕ) : ℕ := if bk_a s l = u then c l % 4 else if bk_b s l = u then 3 - c l % 4 else 4

/-- `bk_parity` computes this mod 2. -/
def swaps : ℕ := ∑ j ∈ range (bk_k s), ∑ i ∈ Ico (j + 1) (bk_k s), clash (codeAt s c u j) (codeAt s c u i)

def vertexAt : ℂ := (-1) ^ swaps s c u * f₁ (bk_k s) (legsAt (lines s c ν) u)

def lineProd (x : ℕ → Vec) : ℂ :=
  ∏ l ∈ range (bk_k s), (-1) ^ c l * model.K md_z (x (bk_site s (bk_a s l)) - x (bk_site s (bk_b s l))) (turn (c l) (ν l))

def summand : ℂ := (-1) ^ bk_odd s * (∏ u ∈ range (bk_nv s), vertexAt s c ν u) * ∑ x ∈ places (bk_v s), lineProd s c ν x

/-- The last line breaks the 8 symmetries. -/
def reduced : ℝ := if c (bk_k s - 1) = 0 ∧ (ν (bk_k s - 1)).val = level (ν (bk_k s - 1)) then (summand s c ν).re else 0

def graphSum : ℝ := ∑ ν ∈ funs univ (bk_k s) 0, ∑ c ∈ funs (range 4) (bk_k s) 0, reduced s c ν

structure Skel : Prop where
  lt : s < bk_ns
  two_le : 2 ≤ bk_v s
  v_le : bk_v s ≤ 9
  nv_le : bk_nv s ≤ 9
  k_pos : 0 < bk_k s
  k_le : bk_k s ≤ 18
  ends : ∀ l < bk_k s, bk_b s l < bk_a s l ∧ bk_a s l < bk_nv s ∧ bk_site s (bk_a s l) ≠ bk_site s (bk_b s l)
  mono : ∀ l < bk_k s, ∀ i < l + 1, bk_a s i ≤ bk_a s l
  site : ∀ u < bk_nv s, bk_site s u < bk_v s
  deg : ∀ u < bk_nv s, bk_deg s u % 2 = 0 ∧ 4 ≤ bk_deg s u ∧ bk_deg s u ≤ 12
  lim : ∀ u < bk_nv s, ∀ a < 5, bk_lim a (bk_deg s u / 2 - a) = 0 ∨ bk_k s ≤ bk_lim a (bk_deg s u / 2 - a)

theorem skel (h : NumBkSkel.Facts) (hs : s < bk_ns) : Skel s :=
  have ⟨a, b, c, d, e, f, g, i, j, k⟩ := h.1 s hs
  ⟨hs, a, b, c, d, e, f, g, i, j, k⟩

end
end Hub.Bulk
end

section -- Hub.Model.Cx
/-! The meaning of the complex arithmetic in NumFam.py. -/

namespace Hub.Model
noncomputable section
open Finset Numerics
open scoped ComplexConjugate

def cp (a b : ℝ) : ℂ := ⟨a, b⟩

section
variable (a b c d : ℝ)
theorem cp_re : (cp a b).re = a := rfl
theorem cp_im : (cp a b).im = b := rfl
attribute [local simp] cp_re cp_im Complex.ext_iff
theorem cx_cp (f : ℕ → ℝ) : cx f = cp (f 0) (f 1) := rfl
theorem abs_cp : md_abs a b = ‖cp a b‖ := rfl
theorem cp_real : cp a 0 = a := rfl
theorem cp_cx : cp (md_cx a b 0) (md_cx a b 1) = cp a b := rfl
theorem cp_conj : cp (md_conj a b 0) (md_conj a b 1) = conj (cp a b) := rfl
theorem cp_add : cp (a + c) (b + d) = cp a b + cp c d := rfl
theorem cp_sub : cp (a - c) (b - d) = cp a b - cp c d := rfl
theorem cp_smul : cp (c * a) (c * b) = c * cp a b := by simp
theorem cp_mul : cp (md_mul a b c d 0) (md_mul a b c d 1) = cp a b * cp c d := rfl
theorem cp_div : cp (md_div a b c d 0) (md_div a b c d 1) = cp a b / cp c d := by
  simp [md_div, Complex.div_re, Complex.div_im, Complex.normSq_apply, add_div, sub_div]
theorem cp_sum (s : Finset ℕ) (f g : ℕ → ℝ) : cp (∑ i ∈ s, f i) (∑ i ∈ s, g i) = ∑ i ∈ s, cp (f i) (g i) := by simp
theorem cp_ite (p : Prop) [Decidable p] : cp (if p then a else c) (if p then b else d) = if p then cp a b else cp c d := by
  split_ifs <;> rfl
theorem cp_sqrt : cp (md_sqrt a b 0) (md_sqrt a b 1) = (cp a b).sqrt := by
  have h1 : (cp a b).sqrt.re = √((md_abs a b + a) / 2) := Complex.cpow_inv_two_re _
  have h2 : (cp a b).sqrt ^ 2 = cp a b := Complex.cpow_ofNat_inv_pow _ 2
  refine Complex.ext h1.symm ?_
  --> ⊢ (cp (md_sqrt a b 0) (md_sqrt a b 1)).im = (cp a b).sqrt.im
  simp only [cp_im, md_sqrt, one_ne_zero, if_false, ← h1]
  --> ⊢ (if 0 < (cp a b).sqrt.re then b / (2 * (cp a b).sqrt.re) else √((md_abs a b - a) / 2) * if 0 ≤ b then 1 else -1) = (cp a b).sqrt.im
  split_ifs with h3 h4
  --> h3 : 0 < (cp a b).sqrt.re  ⊢ b / (2 * (cp a b).sqrt.re) = (cp a b).sqrt.im
  · have := congrArg Complex.im h2
    --> this : ((cp a b).sqrt ^ 2).im = (cp a b).im
    simp [sq] at this; field_simp; /-> this : (cp a b).sqrt.re * (cp a b).sqrt.im + (cp a b).sqrt.im * (cp a b).sqrt.re = b  ⊢ b = 2 * (cp a b).sqrt.re * (cp a b).sqrt.im -/ linarith
  --> h3 : ¬0 < (cp a b).sqrt.re;  h4 : 0 ≤ b  ⊢ √((md_abs a b - a) / 2) * 1 = (cp a b).sqrt.im
  · rw [mul_one]; /-> ⊢ √((md_abs a b - a) / 2) = (cp a b).sqrt.im -/ exact (Complex.cpow_inv_two_im_eq_sqrt (x := cp a b) h4).symm
  --> h3 : ¬0 < (cp a b).sqrt.re;  h4 : ¬0 ≤ b  ⊢ √((md_abs a b - a) / 2) * -1 = (cp a b).sqrt.im
  · rw [mul_neg_one]; /-> ⊢ -√((md_abs a b - a) / 2) = (cp a b).sqrt.im -/ exact (Complex.cpow_inv_two_im_eq_neg_sqrt (x := cp a b) (not_le.1 h4)).symm
end

open Lean.Parser.Tactic in
scoped macro "cx_simp" "[" t:simpLemma,* "]" l:(location)? : tactic => `(tactic| simp -implicitDefEqProofs only [cx_cp, abs_cp, cp_real,
  cp_cx, cp_conj, cp_add, cp_sub, cp_smul, cp_mul, cp_div, cp_sum, cp_ite, cp_sqrt, Complex.ofReal_mul, Complex.ofReal_div, Complex.ofReal_ofNat,
  Complex.ofReal_neg, Complex.ofReal_one, Complex.ofReal_zero, Complex.ofReal_pow, $t,*] $(l)?)

section
variable (a : ℂ)
/-- In units of `cq a = 1 / chord²`, at `a = atom n`: `g₀ - a = gh`, the true `K = (cA ε + cB) / (cC ε + cD)`. -/
def gh : ℂ := ∑ j ∈ range md_np, md_w j * md_e j / (1 + md_e j * a)
def cq : ℂ := md_eta - a * a
def cT : ℂ := md_Tinf + ∑ j ∈ range md_nt, md_tw j * ((a + md_te j * md_eta) / (1 + md_te j * a))
def tau : ℂ := cT a * cq a
def cA : ℂ := 1 - a * gh a
def cB : ℂ := 9 / 10 * cA a - gh a
def cC : ℂ := a - tau a * cA a
def cD : ℂ := 1 + 9 / 10 * a - tau a * cB a
def cS : ℂ := cD a * cD a - 36 * (cC a * cC a)
def cw : ℂ := cD a + (cS a).sqrt
def cr : ℂ := -6 * cC a / cw a
def ck : ℂ := 12 / ((cS a).sqrt * cw a)
def cδ : ℂ := (cB a - 3 * (ck a * cC a)) / cD a + ∑ j ∈ range 63, md_mu (j + 1) * (ck a * cr a ^ j)
def err : ℝ := ‖cδ a‖ + ‖ck a‖ * (8 / 5 * ‖cr a‖ ^ 63)
end

variable (x y u v : ℝ) (l : ℕ)

theorem cp_gh : cp (md_gh x y 0) (md_gh x y 1) = gh (cp x y) := by cx_simp [md_gh, gh]

theorem cp_tau : cp (md_tau x y 0) (md_tau x y 1) = tau (cp x y) := by cx_simp [md_tau, tau, cT, cq]

theorem cp_mean (n j e : ℕ) : cp (md_mean n j e x y u v 0) (md_mean n j e x y u v 1) =
    ∑ i ∈ range n, md_mu (i + j) / ((i + j : ℕ) : ℂ) ^ e * (cp x y * cp u v ^ i) := by
  induction n generalizing j x y with
  --> ⊢ cp (md_mean 0 j e x y u v 0) (md_mean 0 j e x y u v 1) = ∑ i ∈ range 0, …
  | zero => unfold md_mean; /-> ⊢ cp (if 0 = 0 then md_cx 0 0 0 else md_mu j / ↑(j ^ e) * md_cx x y 0 + md_mean (0 - 1) (j + 1) e (md_mul x y u v 0) (md_mul x y u v 1) u v 0) (if 0 = 0 then md_cx 0 0 1 else md_mu j / ↑(j ^ e) * md_cx x y 1 + md_mean (0 - 1) (j + 1) e (md_mul x y u v 0) (md_mul x y u v 1) u v 1) = … -/ rfl
  | succ n ih =>
    --> ih : ∀ (x y : ℝ) (j : ℕ), cp (md_mean n j e x y u v 0) (md_mean n j e x y u v 1) = ∑ i ∈ range n, ↑(md_mu (i + j)) / ↑(i + j) ^ e * (cp x y * cp u v ^ i)
    --> ⊢ cp (md_mean (n + 1) j e x y u v 0) (md_mean (n + 1) j e x y u v 1) = ∑ i ∈ range (n + 1), …
    unfold md_mean
    --> ⊢ cp (if n + 1 = 0 then md_cx 0 0 0 else md_mu j / ↑(j ^ e) * md_cx x y 0 + md_mean (n + 1 - 1) (j + 1) e (md_mul x y u v 0) (md_mul x y u v 1) u v 0) (if n + 1 = 0 then md_cx 0 0 1 else md_mu j / ↑(j ^ e) * md_cx x y 1 + md_mean (n + 1 - 1) (j + 1) e (md_mul x y u v 0) (md_mul x y u v 1) u v 1) = …
    cx_simp [n.succ_ne_zero, if_false, Nat.add_sub_cancel, ih, sum_range_succ']
    --> ⊢ ↑(md_mu j) / ↑↑(j ^ e) * cp x y + ∑ x_1 ∈ range n, ↑(md_mu (x_1 + (j + 1))) / ↑(x_1 + (j + 1)) ^ e * (cp x y * cp u v * cp u v ^ x_1) = ∑ k ∈ range n, ↑(md_mu (k + 1 + j)) / ↑(k + 1 + j) ^ e * (cp x y * cp u v ^ (k + 1)) + ↑(md_mu (0 + j)) / ↑(0 + j) ^ e * (cp x y * cp u v ^ 0)
    simp [add_comm, add_left_comm, pow_succ', mul_assoc]

theorem cp_at : cp (md_at x y 0 0) (md_at x y 0 1) = cr (cp x y) ∧ cp (md_at x y 1 0) (md_at x y 1 1) = ck (cp x y) ∧
    cp (md_at x y 2 0) (md_at x y 2 1) = cw (cp x y) ∧ cp (md_at x y 3 0) (md_at x y 3 1) = cδ (cp x y) := by
  cx_simp [md_at, md_moebius, cp_gh, cp_tau, cp_mean]
  simp [cδ, cr, ck, cw, cS, cD, cC, cB, cA]

theorem cp_atom : cp (md_atom l 0) (md_atom l 1) = atom l := Complex.ext (atom_re _).symm (u_atom_eq l)

theorem cp_aT : cp (md_aT l 0) (md_aT l 1) = atom l ∧ cp (md_ghT l 0) (md_ghT l 1) = gh (atom l) ∧
    cp (md_tauT l 0) (md_tauT l 1) = tau (atom l) := by
  simp only [md_aT, md_ghT, md_tauT, cp_gh, cp_tau, cp_atom, and_self]

theorem cp_atT : cp (md_atT l 0 0) (md_atT l 0 1) = cr (atom l) ∧ cp (md_atT l 1 0) (md_atT l 1 1) = ck (atom l) ∧
    cp (md_atT l 2 0) (md_atT l 2 1) = cw (atom l) ∧ cp (md_atT l 3 0) (md_atT l 3 1) = cδ (atom l) := by
  rw [← cp_atom]; /-> ⊢ cp (md_atT l 0 0) (md_atT l 0 1) = cr (cp (md_atom l 0) (md_atom l 1)) ∧ cp (md_atT l 1 0) (md_atT l 1 1) = ck (cp (md_atom l 0) (md_atom l 1)) ∧ cp (md_atT l 2 0) (md_atT l 2 1) = cw (cp (md_atom l 0) (md_atom l 1)) ∧ cp (md_atT l 3 0) (md_atT l 3 1) = cδ (cp (md_atom l 0) (md_atom l 1)) -/ exact cp_at _ _

theorem trueCoeff_eq (j : ℕ) : trueCoeff l j = md_unit l * ck (atom l) * cr (atom l) ^ j := by
  cx_simp [trueCoeff, cp_at, ← cp_atom, md_atom]

theorem cp_kT (j : ℕ) : cp (md_kT l j 0) (md_kT l j 1) = trueCoeff l j := by
  induction j <;> unfold md_kT <;> cx_simp [cp_atT] <;> simp [*, trueCoeff_eq, pow_succ, mul_assoc]

theorem cp_horner (n j a b c : ℕ) : cp (md_horner n j a b c x y u v 0) (md_horner n j a b c x y u v 1) =
    ∑ i ∈ range n, md_V (i + j) a b c * (cp x y * cp u v ^ i) := by
  induction n generalizing j x y with
  --> ⊢ cp (md_horner 0 j a b c x y u v 0) (md_horner 0 j a b c x y u v 1) = ∑ i ∈ range 0, …
  | zero => unfold md_horner; /-> ⊢ cp (if 0 = 0 then md_cx 0 0 0 else md_V j a b c * md_cx x y 0 + md_horner (0 - 1) (j + 1) a b c (md_mul x y u v 0) (md_mul x y u v 1) u v 0) (if 0 = 0 then md_cx 0 0 1 else md_V j a b c * md_cx x y 1 + md_horner (0 - 1) (j + 1) a b c (md_mul x y u v 0) (md_mul x y u v 1) u v 1) = … -/ rfl
  | succ n ih =>
    --> ih : ∀ (x y : ℝ) (j : ℕ), cp (md_horner n j a b c x y u v 0) (md_horner n j a b c x y u v 1) = ∑ i ∈ range n, ↑(md_V (i + j) a b c) * (cp x y * cp u v ^ i)
    --> ⊢ cp (md_horner (n + 1) j a b c x y u v 0) (md_horner (n + 1) j a b c x y u v 1) = ∑ i ∈ range (n + 1), …
    unfold md_horner
    --> ⊢ cp (if n + 1 = 0 then md_cx 0 0 0 else md_V j a b c * md_cx x y 0 + md_horner (n + 1 - 1) (j + 1) a b c (md_mul x y u v 0) (md_mul x y u v 1) u v 0) (if n + 1 = 0 then md_cx 0 0 1 else md_V j a b c * md_cx x y 1 + md_horner (n + 1 - 1) (j + 1) a b c (md_mul x y u v 0) (md_mul x y u v 1) u v 1) = …
    cx_simp [n.succ_ne_zero, if_false, Nat.add_sub_cancel, ih, sum_range_succ']
    --> ⊢ ↑(md_V j a b c) * cp x y + ∑ x_1 ∈ range n, ↑(md_V (x_1 + (j + 1)) a b c) * (cp x y * cp u v * cp u v ^ x_1) = ∑ k ∈ range n, ↑(md_V (k + 1 + j) a b c) * (cp x y * cp u v ^ (k + 1)) + ↑(md_V (0 + j) a b c) * (cp x y * cp u v ^ 0)
    simp [add_comm, add_left_comm, pow_succ', mul_assoc]

theorem cx_Kl (a b c : ℕ) : cx (md_Kl a b c l) = ∑ j ∈ range 63, md_V (j + 1) a b c * trueCoeff l j := by
  cx_simp [md_Kl, cp_horner, cp_kT, cp_at, cp_atom, trueCoeff_eq, ite_self]

/-! ## Chebyshev polynomials -/

def natSpace (p : Polynomial ℂ) (a b c : ℕ) : ℂ := realSpace p ![a, b, c]

theorem realSpace_abs (p : Polynomial ℂ) (x : Vec) : realSpace p x = atAbs (natSpace p) x :=
  realSpace_symm p 1 fun i => by fin_cases i <;> rfl

theorem sort_induction {P : ℕ → ℕ → ℕ → Prop} (h0 : ∀ a b c, b ≤ a → c ≤ b → P a b c) (h1 : ∀ a b c, P a b c → P b a c)
    (h2 : ∀ a b c, P a b c → P a c b) (a b c : ℕ) : P a b c := by
  have := h0 a b c; have := h0 a c b; have := h0 b a c; have := h0 b c a; have := h0 c a b; have := h0 c b a
  --> this✝⁴ : b ≤ a → c ≤ b → P a b c;  this✝³ : c ≤ a → b ≤ c → P a c b;  this✝² : a ≤ b → c ≤ a → P b a c
  --> this✝¹ : c ≤ b → a ≤ c → P b c a;  this✝ : a ≤ c → b ≤ a → P c a b;  this : b ≤ c → a ≤ b → P c b a
  grind

def Sym3 {α : Type} (f : ℕ → ℕ → ℕ → α) : Prop := ∀ a b c, f b a c = f a b c ∧ f a c b = f a b c

theorem sym3_sorted {α : Type} (f : ℕ → ℕ → ℕ → ℕ → α) : Sym3 fun a b c => f (a + b + c) (md_hi a b c) (md_mid a b c) (md_lo a b c) := by
  intro a b c
  --> a b c : ℕ
  --> ⊢ (fun a b c => …) b a c = (fun a b c => f (a + b + c) (md_hi a b c) (md_mid a b c) (md_lo a b c)) a b c ∧ (fun a b c => f (a + b + c) (md_hi a b c) (md_mid a b c) (md_lo a b c)) a c b = (fun a b c => f (a + b + c) (md_hi a b c) (md_mid a b c) (md_lo a b c)) a b c
  simp only [md_mid, md_hi, md_lo]
  --> ⊢ f (b + a + c) (max b (max a c)) (b + a + c - max b (max a c) - min b (min a c)) (min b (min a c)) = f (a + b + c) (max a (max b c)) (a + b + c - max a (max b c) - min a (min b c)) (min a (min b c)) ∧ f (a + c + b) (max a (max c b)) (a + c + b - max a (max c b) - min a (min c b)) (min a (min c b)) = f (a + b + c) (max a (max b c)) (a + b + c - max a (max b c) - min a (min b c)) (min a (min b c))
  constructor <;> congr 1 <;> ac_rfl

theorem Sym3.sort {α : Type} {f : ℕ → ℕ → ℕ → α} (h : Sym3 f) : ∀ a b c, f (md_hi a b c) (md_mid a b c) (md_lo a b c) = f a b c := by
  have h' := sym3_sorted fun _ => f
  --> h' : Sym3 fun a b c => f (md_hi a b c) (md_mid a b c) (md_lo a b c)
  refine sort_induction (fun a b c _ _ => ?_) (fun a b c e => ((h' a b c).1.trans e).trans (h a b c).1.symm)
    fun a b c e => ((h' a b c).2.trans e).trans (h a b c).2.symm
  --> a b c : ℕ;  x✝¹ : b ≤ a;  x✝ : c ≤ b
  congr 1 <;> simp only [md_mid, md_hi, md_lo] <;> omega

theorem sym3_natSpace (p : Polynomial ℂ) : Sym3 (natSpace p) := fun _ _ _ =>
  ⟨realSpace_symm p (.swap 0 1) fun i => by fin_cases i <;> rfl, realSpace_symm p (.swap 1 2) fun i => by fin_cases i <;> rfl⟩

theorem V_eq (j a b c : ℕ) : md_V j a b c = natSpace (cheb j) a b c := by
  induction j using Nat.strong_induction_on generalizing a b c with | _ j ih => ?_
  --> ih : ∀ m < j, ∀ (a b c : ℕ), ↑(md_V m a b c) = natSpace (cheb m) a b c
  have h0 (a b c : ℕ) (h : j < a + b + c) : natSpace (cheb j) a b c = 0 := realSpace_eq_zero ((natDegree_cheb j).trans_lt h)
  suffices ∀ a b c, md_VT j a b c = natSpace (cheb j) a b c by
    --> this : ∀ (a b c : ℕ), ↑(md_VT j a b c) = natSpace (cheb j) a b c
    rw [md_V]; split_ifs
    --> h✝ : a + b + c ≤ j  ⊢ ↑(md_VT j (md_hi a b c) (md_mid a b c) (md_lo a b c)) = natSpace (cheb j) a b c
    exacts [(this ..).trans ((sym3_natSpace _).sort ..), (h0 _ _ _ (by omega)).symm]
  intro a b c
  rw [md_VT]; dsimp only
  by_cases h : j < a + b + c
  --> h : j < a + b + c  ⊢ (long)
  · simp [h, h0]
  --> h : ¬j < a + b + c  ⊢ (long)
  have hd (a : ℕ) : ((a : ℤ) - 1).natAbs = md_dec a ∧ ((a : ℤ) + 1).natAbs = a + 1 := by unfold md_dec; /-> ⊢ (↑a - 1).natAbs = a - 1 + (1 - a) ∧ (↑a + 1).natAbs = a + 1 -/ omega
  simp only [if_neg h, ite_and, ← md_V.eq_1]
  rw [natSpace]
  match j with
  --> ih : ∀ m < 0, ∀ (a b c : ℕ), ↑(md_V m a b c) = natSpace (cheb m) a b c
  --> h0 : ∀ (a b c : ℕ), 0 < a + b + c → natSpace (cheb 0) a b c = 0;  h : ¬0 < a + b + c  ⊢ (long)
  | 0 => simp_all [cheb, realSpace, Pi.single_apply]
  | 1 =>
    --> ih : ∀ m < 1, ∀ (a b c : ℕ), ↑(md_V m a b c) = natSpace (cheb m) a b c
    --> h0 : ∀ (a b c : ℕ), 1 < a + b + c → natSpace (cheb 1) a b c = 0;  h : ¬1 < a + b + c  ⊢ (long)
    rw [cheb, ← mul_one Polynomial.X, realSpace_smul, realSpace_X_mul]
    simp [ih, cheb, realSpace_abs, atAbs, Fin.sum_univ_three, hd, -Matrix.cons_add, -Matrix.cons_sub]; /-> ⊢ (-natSpace 1 a b (md_dec c) + (-natSpace 1 a b (c + 1) + (-natSpace 1 a (md_dec b) c + (-natSpace 1 a (b + 1) c + (-natSpace 1 (md_dec a) b c + -natSpace 1 (a + 1) b c))))) / 6 = 6⁻¹ * (-natSpace 1 a b (md_dec c) + -natSpace 1 a b (c + 1) + (-natSpace 1 a (md_dec b) c + -natSpace 1 a (b + 1) c + (-natSpace 1 (md_dec a) b c + -natSpace 1 (a + 1) b c))) -/ ring
  | j + 2 =>
    --> ih : ∀ m < j + 2, ∀ (a b c : ℕ), ↑(md_V m a b c) = natSpace (cheb m) a b c
    --> h0 : ∀ (a b c : ℕ), j + 2 < a + b + c → natSpace (cheb (j + 2)) a b c = 0;  h : ¬j + 2 < a + b + c
    --> ⊢ (long)
    rw [cheb, realSpace_sub, realSpace_smul, realSpace_X_mul]
    simp [ih, realSpace_abs, atAbs, Fin.sum_univ_three, hd, -Matrix.cons_add, -Matrix.cons_sub]; ring

theorem realSpace_cheb (j : ℕ) (x : Vec) : realSpace (cheb j) x = atAbs (md_V j) x := by rw [realSpace_abs, atAbs, V_eq]

theorem mu_eq (j : ℕ) : realSpace (cheb j) 0 = md_mu j := realSpace_cheb j 0

theorem eval_cheb (j : ℕ) (φ : ℂ) : (cheb j).eval (6 * Complex.cos φ) = Complex.cos (j * φ) := by
  rw [← Int.cast_natCast, ← Polynomial.Chebyshev.T_complex_cos]
  --> ⊢ Polynomial.eval (6 * Complex.cos φ) (cheb j) = Polynomial.eval (Complex.cos φ) (Polynomial.Chebyshev.T ℂ ↑j)
  fun_induction cheb j <;> simp_all [-Polynomial.Chebyshev.T_complex_cos, add_assoc]; ring

theorem realSpace_series (c : ℕ → ℂ) {x : Vec} (h : x ≠ 0) :
    realSpace (series c) x = ∑ j ∈ range 63, atAbs (md_V (j + 1)) x * c j := by
  simp only [series, realSpace_sum, realSpace_smul, realSpace_sub, realSpace_C, if_neg h, sub_zero, realSpace_cheb, mul_comm]

/-- The value of the basis polynomial `j` at the energy `6 cos φ`. -/
def band (φ : ℝ) (j : ℕ) : ℝ := Real.cos ((j + 1) * φ) - md_mu (j + 1)

theorem eval_series (c : ℕ → ℂ) (φ : ℝ) : (series c).eval ((6 * Real.cos φ : ℝ) : ℂ) = ∑ j ∈ range 63, band φ j * c j := by
  simp [series, Polynomial.eval_finset_sum, eval_cheb, mu_eq, band, mul_comm (c _)]

theorem exists_angle {ε : ℝ} (h : |ε| ≤ 6) : ∃ φ ∈ Set.Icc 0 Real.pi, ε = 6 * Real.cos φ := by
  refine ⟨Real.arccos (ε / 6), ⟨Real.arccos_nonneg _, Real.arccos_le_pi _⟩, ?_⟩
  --> ⊢ ε = 6 * Real.cos (Real.arccos (ε / 6))
  rw [Real.cos_arccos] <;> linarith [abs_le.1 h]

/-! ## The family -/

def coef (ζ : ℂ) (l j : ℕ) : ℂ := refAt (grp l) ζ j + (ζ / md_z) ^ (md_m0 + 1) * resid l j

theorem signConj_real (n : Freq) (x : ℝ) : signConj n x = x := by unfold signConj; /-> ⊢ (if ZMod.val n = level n then RingHom.id ℂ else starRingEnd ℂ) ↑x = ↑x -/ split_ifs <;> simp

theorem signConj_signConj (n : Freq) (z : ℂ) : signConj n (signConj n z) = z := by unfold signConj; /-> ⊢ (if ZMod.val n = level n then RingHom.id ℂ else starRingEnd ℂ) ((if ZMod.val n = level n then RingHom.id ℂ else starRingEnd ℂ) z) = z -/ split_ifs <;> simp

theorem norm_signConj (n : Freq) (z : ℂ) : ‖signConj n z‖ = ‖z‖ := by unfold signConj; /-> ⊢ ‖(if ZMod.val n = level n then RingHom.id ℂ else starRingEnd ℂ) z‖ = ‖z‖ -/ split_ifs <;> simp

theorem signConj_rev (n : Freq) (z : ℂ) : signConj (-1 - n) z = conj (signConj n z) ∧ signConj (-1 - n) (conj z) = signConj n z := by
  have := M_def
  --> this : M = 2 ^ 56
  have := n.val_lt
  --> this : ZMod.val n < M
  simp only [signConj, level, val_rev]
  by_cases h : n.val ≤ M - 1 - n.val
  --> h : ZMod.val n ≤ M - 1 - ZMod.val n  ⊢ (long)
  · rw [if_neg (by omega)]; /-> ⊢ (starRingEnd ℂ) z = (starRingEnd ℂ) ((if ZMod.val n = min (ZMod.val n) (M - 1 - ZMod.val n) then RingHom.id ℂ else starRingEnd ℂ) z) ∧ (starRingEnd ℂ) ((starRingEnd ℂ) z) = (if ZMod.val n = min (ZMod.val n) (M - 1 - ZMod.val n) then RingHom.id ℂ else starRingEnd ℂ) z -/ simp [h]
  --> h : ¬ZMod.val n ≤ M - 1 - ZMod.val n  ⊢ (long)
  · rw [if_pos (by omega)]; /-> ⊢ (RingHom.id ℂ) z = (starRingEnd ℂ) ((if ZMod.val n = min (ZMod.val n) (M - 1 - ZMod.val n) then RingHom.id ℂ else starRingEnd ℂ) z) ∧ (RingHom.id ℂ) ((starRingEnd ℂ) z) = (if ZMod.val n = min (ZMod.val n) (M - 1 - ZMod.val n) then RingHom.id ℂ else starRingEnd ℂ) z -/ simp [h]

theorem signConj_level {f : Freq → ℂ} (h : ∀ n, f (-1 - n) = conj (f n)) (n : Freq) : f n = signConj n (f (level n)) := by
  unfold signConj; split_ifs with e
  --> e : ZMod.val n = level n  ⊢ f n = (RingHom.id ℂ) (f ↑(level n))
  · simp [← e]
  --> e : ¬ZMod.val n = level n  ⊢ f n = (starRingEnd ℂ) (f ↑(level n))
  · rw [← h, show level n = (-1 - n).val by rw [val_rev]; unfold level at *; omega]; /-> ⊢ f n = f (-1 - ↑(ZMod.val (-1 - n))) -/ simp

theorem poly_eq (h : md_m0 < md_D) (ζ : ℂ) (n : Freq) :
    model.poly ζ n = series fun j => weight n * signConj n (coef (signConj n ζ) (level n) j) := by
  simp only [Family.poly, model, series, smul_sum, smul_smul]
  --> ⊢ ∑ x ∈ range md_D, ∑ x_1 ∈ range 63, (ζ ^ (x + 1) * (↑(weight n) * (signConj n) (ref (grp (level n)) x x_1 + if x = md_m0 then resid (level n) x_1 / ↑md_z ^ (x + 1) else 0))) • (cheb (x_1 + 1) - Polynomial.C (realSpace (cheb (x_1 + 1)) 0)) = ∑ x ∈ range 63, (↑(weight n) * (signConj n) (coef ((signConj n) ζ) (level n) x)) • (cheb (x + 1) - Polynomial.C (realSpace (cheb (x + 1)) 0))
  rw [sum_comm]
  --> ⊢ ∑ y ∈ range 63, ∑ x ∈ range md_D, (ζ ^ (x + 1) * (↑(weight n) * (signConj n) (ref (grp (level n)) x y + if x = md_m0 then resid (level n) y / ↑md_z ^ (x + 1) else 0))) • (cheb (y + 1) - Polynomial.C (realSpace (cheb (y + 1)) 0)) = …
  simp only [← sum_smul, mul_left_comm _ (weight n : ℂ), ← mul_sum]
  --> ⊢ ∑ x ∈ range 63, (↑(weight n) * ∑ i ∈ range md_D, ζ ^ (i + 1) * (signConj n) (ref (grp (level n)) i x + if i = md_m0 then resid (level n) x / ↑md_z ^ (i + 1) else 0)) • … = ∑ x ∈ range 63, (↑(weight n) * (signConj n) (coef ((signConj n) ζ) (level n) x)) • (cheb (x + 1) - Polynomial.C (realSpace (cheb (x + 1)) 0))
  congr! 3 with j
  --> j : ℕ;  a✝ : j ∈ range 63
  --> ⊢ ∑ i ∈ range md_D, ζ ^ (i + 1) * (signConj n) (ref (grp (level n)) i j + if i = md_m0 then resid (level n) j / ↑md_z ^ (i + 1) else 0) = (signConj n) (coef ((signConj n) ζ) (level n) j)
  simp [coef, refAt, mul_add, sum_add_distrib, apply_ite (signConj n), h, signConj_signConj]; /-> ⊢ ζ ^ (md_m0 + 1) * ((signConj n) (resid (level n) j) / (signConj n) ↑md_z ^ (md_m0 + 1)) = (ζ / (signConj n) ↑md_z) ^ (md_m0 + 1) * (signConj n) (resid (level n) j) -/ ring

theorem coef_z (h : 0 < md_z) : coef md_z = trueCoeff := by ext; /-> x✝¹ x✝ : ℕ  ⊢ coef (↑md_z) x✝¹ x✝ = trueCoeff x✝¹ x✝ -/ simp [coef, resid, h.ne']

end
end Hub.Model
end

section -- Hub.Bulk.Line
/-! A line is a product of costs and of two factors of norm at most 1. -/

namespace Hub.Bulk
noncomputable section
open Finset Numerics Model Oracle

abbrev Low (n : Freq) : Prop := level n < 32764

def env (n : Freq) : ℝ := if Low n then ρ (bk_wc (level n)) else 1.01 * weight n / bk_w0

abbrev kc (x : Vec) : ℕ := atAbs bk_kc x

def lineN (n : Freq) : ℂ := signConj n (cx (bk_Nx (level n)))

def ratio (i : ℕ) (n : Freq) : ℂ := if i = 1 then 1 else signConj n (cx (bk_ratio i (level n) (bk_K i (level n) 0) (bk_K i (level n) 1)))

structure Digit (m : ℕ) (n : Freq) : Prop where
  eq : m = digit n
  low : Low n

def Holds (s w0 w1 w2 w3 w4 : ℕ) (ν : ℕ → Freq) : Prop := ∀ l < bk_k s, Digit (bk_get w0 w1 w2 w3 w4 l) (ν l)

variable {m l c D y : ℕ} {n : Freq} {z : ℂ} {e : ℝ}

theorem level_turn (c n) : level (turn c n) = level n := by unfold turn; /-> ⊢ level (if c % 2 = 0 then n else -1 - n) = level n -/ split_ifs <;> simp [level_rev]

theorem signConj_turn (c n z) : signConj (turn c n) z = signConj n (if c % 2 = 0 then z else starRingEnd _ z) := by
  unfold turn; split_ifs; /-> h✝ : c % 2 = 0  ⊢ (signConj n) z = (signConj n) z -/ rfl
  --> h✝ : ¬c % 2 = 0  ⊢ (signConj (-1 - n)) z = (signConj n) ((starRingEnd ℂ) z)
  rw [(signConj_rev ..).1, signConj]; /-> ⊢ (starRingEnd ℂ) ((if ZMod.val n = level n then RingHom.id ℂ else starRingEnd ℂ) z) = (if ZMod.val n = level n then RingHom.id ℂ else starRingEnd ℂ) ((starRingEnd ℂ) z) -/ split_ifs <;> rfl

theorem Digit.mem (h : Digit m n) : 0 < m ∧ m < 65536 := h.1 ▸ digit_mem (h.2.trans (by simp))

theorem Digit.freq (h : Digit m n) : freq m = n := h.1 ▸ freq_digit n

theorem Digit.level (h : Digit m n) : vx_level m = level n := by rw [← level_freq h.mem.2, h.freq]

theorem Digit.neg (h : Digit m n) : m < 32768 ↔ ¬n.val = Hub.level n := by
  have := h.mem
  --> this : 0 < m ∧ m < 65536
  rw [← h.level, ← h.freq, val_freq this.2, M_lit, vx_level]; /-> ⊢ m < 32768 ↔ ¬(m + (72057594037927936 - 32768)) % 72057594037927936 = m - 32768 + (32767 - m) -/ omega

theorem Digit.signed (h : Digit m n) {x} (g : Near x z e) : Near (bk_signed m x) (signConj n z) e := by
  simp only [bk_signed, signConj, h.neg]; split_ifs; /-> h✝ : ZMod.val n = Hub.level n  ⊢ Near x ((RingHom.id ℂ) z) e -/ exacts [g, g.star]

theorem Digit.cp (h : Digit m n) (f : ℕ → ℝ) : cp (f 0) ((if m < 32768 then -1 else 1) * f 1) = signConj n (cx f) := by
  simp only [signConj, h.neg]; /-> ⊢ Model.cp (f 0) ((if ¬ZMod.val n = Hub.level n then -1 else 1) * f 1) = (if ZMod.val n = Hub.level n then RingHom.id ℂ else starRingEnd ℂ) (cx f) -/ split_ifs <;> simp [Complex.ext_iff, Model.cp]

theorem cp_times (x y a b : ℝ) : cp (x * a - y * b) (x * b + y * a) = cp x y * cp a b := rfl

theorem cx_div (f : ℕ → ℝ) (x : ℝ) : cx (f · / x) = cx f / x := by simp [Complex.ext_iff]

theorem sym3_idx : Sym3 md_idx := sym3_sorted fun _ h m l => h * (h + 1) * (h + 2) / 6 + m * (m + 1) / 2 + l

theorem sym3_id : Sym3 bk_id := fun _ _ _ => sym3_idx ..

variable [hL : Fact NumBkLine.Facts]

theorem absN_pos (h : l < 32765) : 0 < bk_absN l :=
  (mul_pos (hL.1.1 l h).1 (u_weight_eq l ▸ weight_pos _)).trans_le (hL.1.1 l h).2.1

theorem w0_pos : 0 < bk_w0 := mul_pos (absN_pos (by simp)) (by norm_num)

theorem env_pos (n) : 0 < env n := by have := w0_pos; have := weight_pos n; unfold env; /-> this✝ : 0 < bk_w0;  this : 0 < weight n  ⊢ 0 < if Low n then ρ ↑(bk_wc (level n)) else 1.01 * weight n / bk_w0 -/ positivity

theorem floor_le (l) : bk_floorN (min l 1) * u_weight l ≤ bk_absN l := by
  by_cases h : l < 32765
  --> h : l < 32765
  · exact (hL.1.1 l h).2.1
  --> h : ¬l < 32765
  have := (hL.1.1 32764 (by simp)).2.1
  --> this : bk_floorN (min 32764 1) * u_weight 32764 ≤ bk_absN 32764
  rwa [bk_absN, if_neg (by omega), min_eq_right (by omega), u_weight_eq, mul_le_mul_iff_left₀ (weight_pos _)] at this ⊢

theorem K_one : bk_K 1 = bk_N := by
  obtain ⟨a, b, c, -⟩ : bk_rep 0 1 = 1 ∧ bk_rep 1 1 = 0 ∧ bk_rep 2 1 = 0 ∧ _ := hL.1.2.1.2.2 1 (by simp) 0 (by simp) 0 (by simp)
  --> a : bk_rep 0 1 = 1;  b : bk_rep 1 1 = 0;  c : bk_rep 2 1 = 0
  ext; /-> x✝¹ x✝ : ℕ  ⊢ bk_K 1 x✝¹ x✝ = bk_N x✝¹ x✝ -/ simp [bk_K, bk_N, a, b, c]

omit hL in
theorem reach_iff {x : Vec} : x ∈ reach ↔ 0 < atAbs md_hi x ∧ atAbs md_hi x < 64 := by
  simp [mem_reach, funext_iff, Fin.forall_fin_succ, atAbs, md_hi, abs_le]; /-> ⊢ (x 0 = 0 → x 1 = 0 → ¬x 2 = 0) ∧ (-63 ≤ x 0 ∧ x 0 ≤ 63) ∧ (-63 ≤ x 1 ∧ x 1 ≤ 63) ∧ -63 ≤ x 2 ∧ x 2 ≤ 63 ↔ (¬x 0 = 0 ∨ ¬x 1 = 0 ∨ ¬x 2 = 0) ∧ (x 0).natAbs < 64 ∧ (x 1).natAbs < 64 ∧ (x 2).natAbs < 64 -/ omega

variable [hM : Fact ModelOK]

theorem cx_K (x l) : cx (bk_K (atAbs bk_id x) l) = model.K md_z x l := by
  obtain ⟨a, b, c, -⟩ := hL.1.2.1.2.2 (min (x 0).natAbs 64) (by omega) (min (x 1).natAbs 64) (by omega) (min (x 2).natAbs 64) (by omega)
  --> a : bk_rep 0 (bk_id (min (x 0).natAbs 64) (min (x 1).natAbs 64) (min (x 2).natAbs 64)) = md_hi (min (x 0).natAbs 64) (min (x 1).natAbs 64) (min (x 2).natAbs 64)
  --> b : bk_rep 1 (bk_id (min (x 0).natAbs 64) (min (x 1).natAbs 64) (min (x 2).natAbs 64)) = md_mid (min (x 0).natAbs 64) (min (x 1).natAbs 64) (min (x 2).natAbs 64)
  --> c : bk_rep 2 (bk_id (min (x 0).natAbs 64) (min (x 1).natAbs 64) (min (x 2).natAbs 64)) = md_lo (min (x 0).natAbs 64) (min (x 1).natAbs 64) (min (x 2).natAbs 64)
  simp only [bk_id, min_assoc, min_self] at a b c
  --> a : bk_rep 0 (bk_idT (min (x 0).natAbs 64) (min (x 1).natAbs 64) (min (x 2).natAbs 64)) = …
  --> b : bk_rep 1 (bk_idT (min (x 0).natAbs 64) (min (x 1).natAbs 64) (min (x 2).natAbs 64)) = …
  --> c : bk_rep 2 (bk_idT (min (x 0).natAbs 64) (min (x 1).natAbs 64) (min (x 2).natAbs 64)) = …
  have r := @reach_iff x
  --> r : x ∈ reach ↔ 0 < atAbs md_hi x ∧ atAbs md_hi x < 64
  unfold bk_K
  --> ⊢ (cx fun p => if 0 < bk_rep 0 (atAbs bk_id x) ∧ bk_rep 0 (atAbs bk_id x) < 64 then md_K (bk_rep 0 (atAbs bk_id x)) (bk_rep 1 (atAbs bk_id x)) (bk_rep 2 (atAbs bk_id x)) l p else 0) = model.K (↑md_z) x ↑l
  simp only [atAbs, bk_id, a, b, c] at r ⊢
  --> r : x ∈ reach ↔ 0 < md_hi (x 0).natAbs (x 1).natAbs (x 2).natAbs ∧ md_hi (x 0).natAbs (x 1).natAbs (x 2).natAbs < 64
  --> ⊢ (long)
  clear a b c
  split_ifs with h <;> unfold md_hi at h r
  --> r : x ∈ reach ↔ 0 < max (x 0).natAbs (max (x 1).natAbs (x 2).natAbs) ∧ max (x 0).natAbs (max (x 1).natAbs (x 2).natAbs) < 64
  --> h : 0 < max (min (x 0).natAbs 64) (max (min (x 1).natAbs 64) (min (x 2).natAbs 64)) ∧ max (min (x 0).natAbs 64) (max (min (x 1).natAbs 64) (min (x 2).natAbs 64)) < 64
  --> ⊢ (cx fun p => md_K (md_hi (min (x 0).natAbs 64) (min (x 1).natAbs 64) (min (x 2).natAbs 64)) (md_mid (min (x 0).natAbs 64) (min (x 1).natAbs 64) (min (x 2).natAbs 64)) (md_lo (min (x 0).natAbs 64) (min (x 1).natAbs 64) (min (x 2).natAbs 64)) l p) = model.K (↑md_z) x ↑l
  · rw [hM.1.K_eq x (r.2 (by omega)), min_eq_left (by omega), min_eq_left (by omega), min_eq_left (by omega)]
    --> ⊢ (cx fun p => md_K (md_hi (x 0).natAbs (x 1).natAbs (x 2).natAbs) (md_mid (x 0).natAbs (x 1).natAbs (x 2).natAbs) (md_lo (x 0).natAbs (x 1).natAbs (x 2).natAbs) l p) = cx (atAbs md_K x l)
    refine Sym3.sort (f := fun a b c => cx (md_K a b c l)) (fun a b c => ?_) ..
    --> a b c : ℕ
    --> ⊢ (fun a b c => cx (md_K a b c l)) b a c = (fun a b c => cx (md_K a b c l)) a b c ∧ (fun a b c => cx (md_K a b c l)) a c b = (fun a b c => cx (md_K a b c l)) a b c
    have (a b c l : _) := Complex.ext_iff.1 (cx_Kl l a b c)
    --> this : ∀ (a b c l : ℕ), (cx (md_Kl a b c l)).re = (∑ j ∈ range 63, ↑(md_V (j + 1) a b c) * trueCoeff l j).re ∧ (cx (md_Kl a b c l)).im = (∑ j ∈ range 63, ↑(md_V (j + 1) a b c) * trueCoeff l j).im
    simp only [cx_re, cx_im, V_eq] at this
    --> this : ∀ (a b c l : ℕ), md_Kl a b c l 0 = (∑ x ∈ range 63, natSpace (cheb (x + 1)) a b c * trueCoeff l x).re ∧ md_Kl a b c l 1 = (∑ x ∈ range 63, natSpace (cheb (x + 1)) a b c * trueCoeff l x).im
    simp only [cx, md_K, this, sym3_natSpace _ a b c, and_self]
  --> r : x ∈ reach ↔ 0 < max (x 0).natAbs (max (x 1).natAbs (x 2).natAbs) ∧ max (x 0).natAbs (max (x 1).natAbs (x 2).natAbs) < 64
  --> h : ¬(0 < max (min (x 0).natAbs 64) (max (min (x 1).natAbs 64) (min (x 2).natAbs 64)) ∧ max (min (x 0).natAbs 64) (max (min (x 1).natAbs 64) (min (x 2).natAbs 64)) < 64)
  --> ⊢ (cx fun p => 0) = model.K (↑md_z) x ↑l
  by_cases h0 : x = 0
  --> h0 : x = 0
  · rw [h0, K_zero]; /-> ⊢ (cx fun p => 0) = 0 -/ rfl
  --> h0 : ¬x = 0
  · exact (realSpace_off_reach (natDegree_poly ..) h0 (r.not.2 (by omega))).symm

theorem K_level (x n) : model.K md_z x n = signConj n (model.K md_z x (level n)) :=
  signConj_level (fun n => by simpa using hM.1.K_rev md_z x n) n

theorem norm_K_le (x n) : ‖model.K md_z x n‖ ≤ bk_absN (level n) * ρ (kc x) := by
  have h0 : 0 ≤ bk_absN (level n) := by unfold bk_absN u_weight; /-> ⊢ 0 ≤ if level n < 32764 then √(bk_N (level n) 0 ^ 2 + bk_N (level n) 1 ^ 2) else 1.01 * (1 / (u_chord (level n) ^ 2 + 23 / 2)) -/ positivity
  by_cases hx : x ∉ reach
  --> hx : x ∉ reach
  · rw [show model.K md_z x n = 0 from if h : x = 0 then h ▸ K_zero .. else realSpace_off_reach (natDegree_poly ..) h hx, norm_zero]
    --> ⊢ 0 ≤ bk_absN (level n) * ρ ↑(kc x)
    positivity
  --> hx : ¬x ∉ reach
  have h := hM.1.env x (not_not.1 hx) n (min (level n) 1) (by omega) (by omega)
  --> h : ‖model.K (↑md_z) x n‖ ≤ atAbs md_env x (min (level n) 1) * weight n
  have w := weight_pos n
  --> w : 0 < weight n
  rw [not_not, reach_iff, atAbs, md_hi] at hx
  --> hx : 0 < max (x 0).natAbs (max (x 1).natAbs (x 2).natAbs) ∧ max (x 0).natAbs (max (x 1).natAbs (x 2).natAbs) < 64
  have e : atAbs bk_id x = atAbs md_idx x := by unfold atAbs bk_id bk_idT; /-> ⊢ md_idx (min (x 0).natAbs 64) (min (x 1).natAbs 64) (min (x 2).natAbs 64) = md_idx (x 0).natAbs (x 1).natAbs (x 2).natAbs -/ congr 1 <;> omega
  obtain a | a | a := (hL.1.2.1.2.2 (x 0).natAbs (by omega) (x 1).natAbs (by omega) (x 2).natAbs (by omega)).2.2.2.2
  --> a : md_hi (x 0).natAbs (x 1).natAbs (x 2).natAbs = 64
  · exact absurd a hx.2.ne
  --> a : md_idx (x 0).natAbs (x 1).natAbs (x 2).natAbs ≤ 1
  · replace a := a.antisymm (le_add_right (le_add_right (by grw [← show 1 ≤ md_hi _ _ _ from hx.1])))
    --> a : md_idx (x 0).natAbs (x 1).natAbs (x 2).natAbs = 1
    replace e := e.trans a
    --> e : atAbs bk_id x = 1
    rw [show kc x = 0 from (congrArg _ e).trans hL.1.2.1.1, Nat.cast_zero, rho_zero, mul_one, bk_absN]
    --> ⊢ ‖model.K (↑md_z) x n‖ ≤ if level n < 32764 then √(bk_N (level n) 0 ^ 2 + bk_N (level n) 1 ^ 2) else 1.01 * u_weight (level n)
    split_ifs
    --> h✝ : level n < 32764  ⊢ ‖model.K (↑md_z) x n‖ ≤ √(bk_N (level n) 0 ^ 2 + bk_N (level n) 1 ^ 2)
    · rw [K_level, norm_signConj, ← cx_K, e, K_one, norm_cx]
    --> h✝ : ¬level n < 32764  ⊢ ‖model.K (↑md_z) x n‖ ≤ 1.01 * u_weight (level n)
    · grw [h, u_weight_eq, weight_level, ← hL.1.2.1.2.1, min_eq_right (by omega), atAbs, md_env, a]; /-> ⊢ |md_envT 1 1| * weight n ≤ md_env 1 0 0 1 * weight n -/ rfl
  --> a : ∀ l < 2, md_env (x 0).natAbs (x 1).natAbs (x 2).natAbs l ≤ bk_floorN l * bk_pw (16777216 + bk_kc (x 0).natAbs (x 1).natAbs (x 2).natAbs)
  · grw [h, atAbs, a _ (by omega), pw_eq, pw_off, ← floor_le, u_weight_eq, weight_level, mul_right_comm]

theorem norm_K (x c n) : ‖model.K md_z x (turn c n)‖ ≤ bk_w0 * env n * ρ (kc x) := by
  grw [norm_K_le, level_turn, env]; gcongr; split_ifs with h
  --> h : Low n  ⊢ bk_absN (level n) ≤ bk_w0 * ρ ↑(bk_wc (level n))
  · exact (hL.1.1 _ (Nat.lt_succ_of_lt h)).2.2
  --> h : ¬Low n  ⊢ bk_absN (level n) ≤ bk_w0 * (1.01 * weight n / bk_w0)
  rw [bk_absN, if_neg h, u_weight_eq, weight_level, mul_div_cancel₀ _ w0_pos.ne']

theorem cx_ratio (x l) : let i := atAbs bk_id x
    cx (bk_ratio i l (bk_K i l 0) (bk_K i l 1)) = model.K md_z x l / cx (bk_N l) / ρ (kc x) := by
  unfold bk_ratio; intro i
  --> i : ℕ
  --> ⊢ (cx fun p => md_div (bk_K i l 0) (bk_K i l 1) (bk_N l 0) (bk_N l 1) p / bk_pw (16777216 + bk_kci i)) = …
  rw [cx_div, pw_eq, pw_off, cx_cp, cp_div, ← cx_K]; /-> ⊢ cp (bk_K i l 0) (bk_K i l 1) / cp (bk_N l 0) (bk_N l 1) / ↑(ρ ↑(bk_kci i)) = cx (bk_K (atAbs bk_id x) l) / cx (bk_N l) / ↑(ρ ↑(kc x)) -/ rfl

omit hL hM in
theorem norm_N (h : Low n) : ‖cx (bk_N (level n))‖ = bk_absN (level n) := by rw [bk_absN, if_pos h, norm_cx]

theorem K_split (x) (h : Low n) :
    model.K md_z x n = (bk_w0 * ρ (bk_wc (level n)) : ℝ) * lineN n * (ρ (kc x) * ratio (atAbs bk_id x) n) := by
  have a := norm_pos_iff.1 (norm_N h ▸ absN_pos (Nat.lt_succ_of_lt h))
  --> a : cx (bk_N (level n)) ≠ 0
  have (x : _) : (ρ x : ℂ) ≠ 0 := by simp
  rw [lineN, ← signConj_real n (_ * _), ← map_mul]
  --> ⊢ model.K (↑md_z) x n = (signConj n) (↑(bk_w0 * ρ ↑(bk_wc (level n))) * cx (bk_Nx (level n))) * …
  unfold bk_Nx ratio
  --> ⊢ model.K (↑md_z) x n = (signConj n) (↑(bk_w0 * ρ ↑(bk_wc (level n))) * cx fun p => bk_N (level n) p / (bk_w0 * bk_pw (16777216 + bk_wc (level n)))) * (↑(ρ ↑(kc x)) * if atAbs bk_id x = 1 then 1 else (signConj n) (cx (bk_ratio (atAbs bk_id x) (level n) (bk_K (atAbs bk_id x) (level n) 0) (bk_K (atAbs bk_id x) (level n) 1))))
  rw [cx_div, pw_eq, pw_off, mul_div_cancel₀ _ (by simp [w0_pos.ne']), K_level]
  --> ⊢ (signConj n) (model.K (↑md_z) x ↑(level n)) = (signConj n) (cx (bk_N (level n))) * …
  split_ifs with e
  --> e : atAbs bk_id x = 1
  --> ⊢ (signConj n) (model.K (↑md_z) x ↑(level n)) = (signConj n) (cx (bk_N (level n))) * (↑(ρ ↑(kc x)) * 1)
  · rw [show kc x = 0 from (congrArg _ e).trans hL.1.2.1.1, ← cx_K, e, K_one]; /-> ⊢ (signConj n) (cx (bk_N (level n))) = (signConj n) (cx (bk_N (level n))) * (↑(ρ ↑0) * 1) -/ simp
  --> e : ¬atAbs bk_id x = 1  ⊢ … = (signConj n) (cx (bk_N (level n))) * (↑(ρ ↑(kc x)) * …)
  · rw [cx_ratio, ← signConj_real n (ρ _), ← map_mul, ← map_mul, signConj_real, mul_div_cancel₀ _ (this _), mul_div_cancel₀ _ a]

theorem norm_lineN (h : Low n) : ‖lineN n‖ ≤ 1 := by
  have := w0_pos
  --> this : 0 < bk_w0
  unfold lineN bk_Nx
  --> ⊢ ‖(signConj n) (cx fun p => bk_N (level n) p / (bk_w0 * bk_pw (16777216 + bk_wc (level n))))‖ ≤ 1
  rw [norm_signConj, cx_div, pw_eq, pw_off, norm_div, norm_N h, Complex.norm_of_nonneg (by positivity)]
  --> ⊢ bk_absN (level n) / (bk_w0 * ρ ↑(bk_wc (level n))) ≤ 1
  exact div_le_one_of_le₀ (hL.1.1 _ (Nat.lt_succ_of_lt h)).2.2 (by positivity)

theorem near_N (h : Digit m n) : Near (bk_signed m (bk_NT (vx_level m) (c % 2))) ((-1) ^ c * lineN (turn c n)) 0.71 := by
  have := norm_lineN h.2
  --> this : ‖lineN n‖ ≤ 1
  rw [lineN, norm_signConj] at this
  --> this : ‖cx (bk_Nx (level n))‖ ≤ 1
  rw [h.level, lineN, signConj_turn, level_turn, neg_one_pow_eq_pow_mod_two]
  --> ⊢ Near (bk_signed m (bk_NT (level n) (c % 2))) ((-1) ^ (c % 2) * (signConj n) (if c % 2 = 0 then cx (bk_Nx (level n)) else (starRingEnd ℂ) (cx (bk_Nx (level n))))) 0.71
  obtain e | e := c.mod_two_eq_zero_or_one
  --> e : c % 2 = 0
  · simpa [e, bk_NT] using h.signed (near_round this)
  --> e : c % 2 = 1
  · have := h.signed (near_round (z := -starRingEnd _ (cx (bk_Nx (level n)))) (by simpa))
    --> this : Near (bk_signed m (4294967296 * bk_round (-(starRingEnd ℂ) (cx (bk_Nx (level n)))).re + bk_round (-(starRingEnd ℂ) (cx (bk_Nx (level n)))).im)) ((signConj n) (-(starRingEnd ℂ) (cx (bk_Nx (level n))))) 0.71
    norm_num [e, bk_NT] at this ⊢; /-> this : Near (bk_signed m (4294967296 * bk_round (-bk_Nx (level n) 0) + bk_round (bk_Nx (level n) 1))) (-(signConj n) ((starRingEnd ℂ) (cx (bk_Nx (level n))))) (71 / 100)  ⊢ Near (bk_signed m (4294967296 * bk_round (-bk_Nx (level n) 0) + bk_round (bk_Nx (level n) 1))) (-(signConj n) ((starRingEnd ℂ) (cx (bk_Nx (level n))))) (71 / 100) -/ exact this

theorem near_lines {s w0 w1 w2 w3 w4 ν} {c : ℕ → ℕ} (h : Holds s w0 w1 w2 w3 w4 ν) (hc : ∀ l < bk_k s, D / 2 ^ l % 2 = c l % 2) (g : Near y z e) :
    Near (bk_lines w0 w1 w2 w3 w4 D 0 (bk_k s) y) (z * ∏ l ∈ range (bk_k s), (-1) ^ c l * lineN (turn (c l) (ν l))) (e + 1.42 * bk_k s) := by
  suffices ∀ n l, l + n = bk_k s → Near (bk_lines w0 w1 w2 w3 w4 (D / 2 ^ l) l n y) (z * ∏ l ∈ Ico l (bk_k s), (-1) ^ c l * lineN (turn (c l) (ν l))) (e + 1.42 * n) by
    --> this : ∀ (n l : ℕ), l + n = bk_k s → Near (bk_lines w0 w1 w2 w3 w4 (D / 2 ^ l) l n y) (z * ∏ l ∈ Ico l (bk_k s), (-1) ^ c l * lineN (turn (c l) (ν l))) (e + 1.42 * ↑n)
    simpa using this _ 0 (zero_add _)
  intro n l a
  --> n l : ℕ;  a : l + n = bk_k s
  induction n generalizing l y z e with (unfold bk_lines)
  --> a : l + 0 = bk_k s
  --> ⊢ Near (have m := bk_get w0 w1 w2 w3 w4 l; if 0 = 0 then y else bk_lines w0 w1 w2 w3 w4 (D / 2 ^ l / 2) (l + 1) (0 - 1) (bk_mul y (bk_signed m (bk_NT (vx_level m) (D / 2 ^ l % 2))))) … (e + 1.42 * ↑0)
  | zero => simpa [← a]
  | succ n ih =>
    --> ih : ∀ {y : ℕ} {z : ℂ} {e : ℝ}, Near y z e → ∀ (l : ℕ), l + n = bk_k s → Near (bk_lines w0 w1 w2 w3 w4 (D / 2 ^ l) l n y) (z * ∏ l ∈ Ico l (bk_k s), (-1) ^ c l * lineN (turn (c l) (ν l))) (e + 1.42 * ↑n)
    --> a : l + (n + 1) = bk_k s
    --> ⊢ Near (have m := bk_get w0 w1 w2 w3 w4 l; if n + 1 = 0 then y else bk_lines w0 w1 w2 w3 w4 (D / 2 ^ l / 2) (l + 1) (n + 1 - 1) (bk_mul y (bk_signed m (bk_NT (vx_level m) (D / 2 ^ l % 2))))) … (e + 1.42 * ↑(n + 1))
    have b : l < bk_k s := by omega
    rw [Nat.div_div_eq_div_mul, hc l b, prod_eq_prod_Ico_succ_bot b, ← mul_assoc]
    --> ⊢ Near (have m := bk_get w0 w1 w2 w3 w4 l; if n + 1 = 0 then y else bk_lines w0 w1 w2 w3 w4 (D / (2 ^ l * 2)) (l + 1) (n + 1 - 1) (bk_mul y (bk_signed m (bk_NT (vx_level m) (c l % 2))))) (z * ((-1) ^ c l * lineN (turn (c l) (ν l))) * ∏ k ∈ Ico (l + 1) (bk_k s), (-1) ^ c k * lineN (turn (c k) (ν k))) (e + 1.42 * ↑(n + 1))
    exact (ih (g.mul (near_N (h l b))) (l + 1) (by omega)).mono (by push_cast; /-> ⊢ e + 0.71 + 0.71 + 1.42 * ↑n ≤ e + 1.42 * (↑n + 1) -/ linarith)

theorem near_Rslow (x) (h : Low n) : let i := atAbs bk_id x
    Near (bk_Rslow i (level n)) (cx (bk_ratio i (level n) (bk_K i (level n) 0) (bk_K i (level n) 1))) 0.71 := by
  refine near_round (z := cx (bk_ratio _ _ _ _)) ?_
  --> ⊢ ‖cx (bk_ratio (atAbs bk_id x) (level n) (bk_K (atAbs bk_id x) (level n) 0) (bk_K (atAbs bk_id x) (level n) 1))‖ ≤ 1
  have := absN_pos (Nat.lt_succ_of_lt h)
  --> this : 0 < bk_absN (level n)
  rw [cx_ratio]
  --> ⊢ ‖model.K (↑md_z) x ↑(level n) / cx (bk_N (level n)) / ↑(ρ ↑(kc x))‖ ≤ 1
  grw [norm_div, norm_div, ← norm_signConj n, ← K_level, norm_K_le, norm_N h, Complex.norm_of_nonneg (by positivity),
    div_div, div_self_le_one]

theorem near_step {i} (hi : i ∈ Set.range (atAbs bk_id)) (h : Digit m n) (hc : D % 2 = c % 2) (g : Near y z e) :
    Near (bk_step (bk_factorOf i m) D y) (z * ratio i (turn c n)) (e + 1.42 * (if i = 1 then 0 else 1 : ℕ)) := by
  have : bk_R i m = bk_Rany i m := ite_eq_right_iff.2 fun h => by
    --> h : i < 364 ∧ 32640 ≤ m ∧ m < 32896  ⊢ bk_RT (364 * (m - 32640) + i) = bk_Rany i m
    rw [bk_RT, Nat.mul_add_mod, Nat.mod_eq_of_lt h.1, Nat.mul_add_div (by simp), Nat.div_eq_of_lt h.1, add_zero, Nat.sub_add_cancel h.2.1]
  rw [bk_factorOf, ratio, this]
  --> ⊢ Near (bk_step (if i = 1 then 0 else bk_Rany i m + 1) D y) (z * if i = 1 then 1 else (signConj (turn c n)) (cx (bk_ratio i (level (turn c n)) (bk_K i (level (turn c n)) 0) (bk_K i (level (turn c n)) 1)))) …
  split_ifs
  --> h✝ : i = 1  ⊢ Near (bk_step 0 D y) (z * 1) (e + 1.42 * ↑0)
  · simpa [bk_step]
  --> h✝ : ¬i = 1  ⊢ Near (bk_step (bk_Rany i m + 1) D y) (z * …) (e + 1.42 * ↑1)
  obtain ⟨x, rfl⟩ := hi
  --> x : Vec;  this : bk_R (atAbs bk_id x) m = bk_Rany (atAbs bk_id x) m;  h✝ : ¬atAbs bk_id x = 1
  --> ⊢ Near (bk_step (bk_Rany (atAbs bk_id x) m + 1) D y) (z * (signConj (turn c n)) (cx (bk_ratio (atAbs bk_id x) (level (turn c n)) (bk_K (atAbs bk_id x) (level (turn c n)) 0) (bk_K (atAbs bk_id x) (level (turn c n)) 1)))) (e + 1.42 * ↑1)
  simp only [bk_step, bk_Rany, bk_Rfar, bk_Rnear, ite_self, h.level, hc, signConj_turn, level_turn, Nat.add_sub_cancel, Nat.add_one_ne_zero, if_false]
  refine (g.mul (f := 0.71) ?_).mono (by push_cast; /-> ⊢ e + 0.71 + 0.71 ≤ e + 1.42 * 1 -/ linarith)
  --> ⊢ Near (if c % 2 = 0 then bk_signed m (bk_Rslow (atAbs bk_id x) (level n)) else bk_conj (bk_signed m (bk_Rslow (atAbs bk_id x) (level n)))) ((signConj n) (if c % 2 = 0 then cx (bk_ratio (atAbs bk_id x) (level n) (bk_K (atAbs bk_id x) (level n) 0) (bk_K (atAbs bk_id x) (level n) 1)) else (starRingEnd ℂ) (cx (bk_ratio (atAbs bk_id x) (level n) (bk_K (atAbs bk_id x) (level n) 0) (bk_K (atAbs bk_id x) (level n) 1))))) 0.71
  have := h.signed (near_Rslow x h.2)
  --> this : Near (bk_signed m (bk_Rslow (atAbs bk_id x) (level n))) ((signConj n) (cx (bk_ratio (atAbs bk_id x) (level n) (bk_K (atAbs bk_id x) (level n) 0) (bk_K (atAbs bk_id x) (level n) 1)))) 0.71
  split_ifs
  --> h✝ : c % 2 = 0  ⊢ Near … ((signConj n) …) 0.71
  exacts [this, this.star.mono le_rfl (by rw [signConj]; /-> h✝ : ¬c % 2 = 0  ⊢ (starRingEnd ℂ) ((if ZMod.val n = level n then RingHom.id ℂ else starRingEnd ℂ) …) = (if ZMod.val n = level n then RingHom.id ℂ else starRingEnd ℂ) ((starRingEnd ℂ) (cx (bk_ratio (atAbs bk_id x) (level n) (bk_K (atAbs bk_id x) (level n) 0) (bk_K (atAbs bk_id x) (level n) 1)))) -/ split_ifs <;> rfl)]

theorem near_times {i} (hi : i ∈ Set.range (atAbs bk_id)) (h : Digit m n) (g : Near y z e) :
    Near (if i = 1 then y else bk_mul y (bk_R i m)) (z * ratio i n) (e + 1.42) := by
  have := (near_step (D := 0) (c := 0) hi h rfl g).mono (f := e + 1.42) (by split <;> norm_num)
  --> this : Near (bk_step (bk_factorOf i m) 0 y) (z * ratio i (turn 0 n)) (e + 1.42)
  by_cases a : i = 1 <;> simpa [bk_step, bk_factorOf, turn, a] using this

theorem norm_ratio {i} (hi : i ∈ Set.range (atAbs bk_id)) (h : Low n) : ‖ratio i (turn c n)‖ ≤ 1 := by
  simpa using (near_times (n := turn c n) hi ⟨rfl, (level_turn ..).trans_lt h⟩ (near_sign 0)).1

theorem Digit.turn (h : Digit m n) (c) : Digit (bk_dist m (65535 * (c % 2))) (turn c n) := by
  refine ⟨?_, (level_turn ..).trans_lt h.2⟩
  --> ⊢ bk_dist m (65535 * (c % 2)) = digit (Bulk.turn c n)
  have a := Nat.le_of_lt_succ h.mem.2
  --> a : m ≤ 65535
  obtain e | e := c.mod_two_eq_zero_or_one <;> simp [Bulk.turn, e, bk_dist, ← h.1, Nat.sub_eq_zero_of_le a]
  --> e : c % 2 = 1  ⊢ 65535 - m = digit (-1 - n)
  rw [← digit_freq (Nat.sub_lt_succ 65535 m), ← h.freq]
  --> ⊢ digit (Oracle.freq (65535 - m)) = digit (-1 - Oracle.freq m)
  exact congrArg _ (by simp only [Oracle.freq, Nat.cast_sub a]; /-> ⊢ ↑65535 - ↑m - 32768 = -1 - (↑m - 32768) -/ ring)

end
end Hub.Bulk
end

section -- Hub.Oracle.Spec
/-! What is proved about the vertex. Take `VertexOK` as a hypothesis, and unfold nothing from NumVertex.py.
`h = vx_find s0 s1 s2 s3` is a handle (the lookup; legs in any order); `vx_class h` and `vx_approx h` are then nearly free.
Unproved: `vx_resid` with effort `n ≤ 255` takes `n * vx_time c` µs (0 is the cheapest possible), and `vx_range c` times it has standard
deviation `vx_noise c / √n` at `n = 8`, falling faster than that. `vx_miss c` is the rms of `J - approx`. -/

namespace Hub.Oracle
noncomputable section
open Numerics Prob

def J : Legs → ℂ := vertex Model.g₀ Model.T₀

def approx (h : ℕ) : ℂ := vx_unit (vx_class h) * unpack (vx_approx h)

def cost (ν : Legs) : ℕ := ∑ i, ((ν i).map fun n => vx_cost (level n)).sum

def low (l : List Freq) : ℕ := (if 0 ∈ l then 1 else 0) + if -1 ∈ l then 2 else 0

/-- Which flavours have a leg at `π`, and at `-π`. -/
def pattern (ν : Legs) : ℕ := low (ν 0) + 4 * low (ν 1) + 16 * low (ν 2) + 64 * low (ν 3)

/-- With 5 or 6 legs of some flavour, all four words have base 1024 and digits `n + 512`. -/
def wideWord (a s : ℕ) : List Freq := .ofFn fun i : Fin a => freq (s / 1024 ^ i.val % 1024 + 32256)

def wideLegs (a b s0 s1 s2 s3 : ℕ) : Legs := ![wideWord a s0, wideWord a s1, wideWord b s2, wideWord b s3]

theorem wideWord_cons {m : ℕ} (h : m < 1024) (a s : ℕ) : wideWord (a + 1) (m + 1024 * s) = freq (m + 32256) :: wideWord a s := by
  simp [wideWord, List.ofFn_succ, Nat.mod_eq_of_lt h, pow_succ', ← Nat.div_div_eq_div_mul, show (m + 1024 * s) / 1024 = s by omega]

structure Entry (s0 s1 s2 s3 a b h c : ℕ) (ν : Legs) : Prop where
  /-- Class 0 is for tuples that break Pauli or conservation. -/
  cls : c = 0 ∧ J ν = 0 ∧ approx h = 0 ∨ c ≠ 0 ∧ c = vx_classAt a b (min (cost ν) 127) (pattern ν)
  lt : c < vx_classes
  norm : ‖unpack (vx_approx h)‖ ≤ 1
  top : ∀ x, min (cost ν) 127 ≤ x → vx_unit c + vx_range c + vx_bias c ≤ vx_top a b x
  peak : ∀ x, min (cost ν) 127 ≤ x → vx_unit c + vx_err c + vx_bias c ≤ vx_peak a b x
  err : ‖J ν - approx h‖ ≤ vx_err c
  resid : ∀ n, ∃ v, Mean .univ (fun d => unpack (vx_resid d s0 s1 s2 s3 h n)) v (‖·‖ ≤ 1) ∧
    ‖J ν - approx h - vx_range c * v‖ ≤ vx_bias c

structure VertexOK : Prop where
  entry : ∀ {s0 s1 s2 s3 a b}, HasType s0 s1 s2 s3 a b →
    Entry s0 s1 s2 s3 a b (vx_find s0 s1 s2 s3) (vx_class (vx_find s0 s1 s2 s3)) (legs s0 s1 s2 s3)
  wide : ∀ a ≤ 6, ∀ b ≤ 6, 4 < max a b → ∀ s0 s1 s2 s3, Entry s0 s1 s2 s3 a b (vx_findWide a b s0 s1 s2 s3)
    (vx_class (vx_findWide a b s0 s1 s2 s3)) (wideLegs a b s0 s1 s2 s3)
  /-- For all frequencies. `vx_plain` is the class off the tables, which is also `vx_classAt a b 127`. -/
  plain : ∀ a ≤ 6, ∀ b ≤ 6, ∀ ν ∈ tuples .univ ![a, a, b, b], ‖J ν‖ ≤ vx_err (vx_plain a b (pattern ν))
  /-- `l` is ignored. -/
  sup : ∀ a ≤ 6, ∀ b ≤ 6, ∀ ν ∈ tuples .univ ![a, a, b, b], ∀ l, ‖J ν‖ ≤ vx_sup a b l
  nonneg : ∀ c < vx_classes, 0 ≤ vx_unit c ∧ 0 ≤ vx_err c ∧ 0 ≤ vx_range c ∧ 0 ≤ vx_bias c
  logz : ∀ lam, |lam| ≤ 1e13 → Safe .univ (fun d => vx_logz d lam) (lam * Real.log ‖zloc Model.g₀ Model.g₀‖)
  one_le : 1 ≤ ‖zloc Model.g₀ Model.g₀‖

end
end Hub.Oracle
end

section -- Hub.Bulk.Terms
/-! The terms of a graph. -/

namespace Hub.Bulk
noncomputable section
open Finset Numerics Oracle

def codeOf (D O l : ℕ) : ℕ := D / 2 ^ l % 2 + 2 * (O / 2 ^ l % 2)

def handle (μ : Legs) : ℕ := vx_find (pack (μ 0)) (pack (μ 1)) (pack (μ 2)) (pack (μ 3))

abbrev Covered (μ : Legs) : Prop := (μ 0).length = (μ 1).length ∧ (μ 2).length = (μ 3).length ∧ bk_lim (μ 0).length (μ 2).length ≠ 0

def apx (g : ℕ) : ℂ := (-1) ^ g * approx (g / 2)

def eighteen {α : Type} (f : ℕ → ℕ → ℕ → ℕ → ℕ → ℕ → ℕ → ℕ → ℕ → ℕ → ℕ → ℕ → ℕ → ℕ → ℕ → ℕ → ℕ → ℕ → α) (i : ℕ → ℕ) : α :=
  f (i 0) (i 1) (i 2) (i 3) (i 4) (i 5) (i 6) (i 7) (i 8) (i 9) (i 10) (i 11) (i 12) (i 13) (i 14) (i 15) (i 16) (i 17)

variable (s : ℕ) (c : ℕ → ℕ) (ν : ℕ → Freq) (u : ℕ)

def flows : Finset (ℕ → Freq) := {ν ∈ funs univ (bk_k s) 0 | (ν (bk_k s - 1)).val = level (ν (bk_k s - 1))}

open Classical in
/-- Bit `l` of `t` ties lines `l` and `l + 1`. -/
def codes (t : ℕ) : Finset (ℕ → ℕ) :=
  {c ∈ funs (range 4) (bk_k s - 1) 0 | ∀ l, t / 2 ^ l % 2 = 0 ∨ 2 * (c l % 2) + c l / 2 < 2 * (c (l + 1) % 2) + c (l + 1) / 2}

abbrev legsOf : Legs := legsAt (lines s c ν) u

def signed : ℕ := if Covered (legsOf s c ν u) then 2 * handle (legsOf s c ν u) + swaps s c u % 2 else 0

def sheet : ℕ := 30 * bk_h s u + 3 * min (∑ l ∈ range (bk_k s) with bk_a s l = u ∨ bk_b s l = u, (1 - level (ν l))) 9 +
  bk_zone (bk_h s u) (∑ l ∈ range (bk_k s) with bk_a s l = u ∨ bk_b s l = u, if Low (ν l) then min (vx_cost (level (ν l))) 127 else 127)

/-- With the product of the vertices replaced by `z`. -/
def termWith (z : ℂ) : ℝ := ((-1) ^ (bk_neg + bk_odd s) * z * ∑ x ∈ places (bk_v s), lineProd s c ν x).re

def term : ℝ := termWith s c ν (∏ u ∈ range (bk_nv s), vertexAt s c ν u)

def approxTerm : ℝ := termWith s c ν (∏ u ∈ range (bk_nv s), apx (signed s c ν u))

def termOf (mode : ℕ) : ℝ := term s c ν - if mode = 4 then approxTerm s c ν else 0

def flowSum : ℝ := ∑ c ∈ codes s 0, term s c ν

/-- The classes of the lines' displacements. -/
def Ids (i : ℕ → ℕ) : Prop := ∀ l, i l ∈ Set.range (atAbs bk_id) ∧ (bk_k s ≤ l → i l = 1)

def termAt (z : ℂ) (i : ℕ → ℕ) : ℝ := (∏ l ∈ range (bk_k s), env (ν l)) * ((-1) ^ (bk_neg + bk_odd s) * z *
  (∏ l ∈ range (bk_k s), (-1) ^ c l * lineN (turn (c l) (ν l))) * ∏ l ∈ range (bk_k s), ratio (i l) (turn (c l) (ν l))).re

end
end Hub.Bulk
end

section -- Hub.Bulk.Legs
/-! The legs of a vertex, and how the numerics finds them. -/

namespace Hub.Bulk
noncomputable section
open Finset Numerics Oracle

section
variable (s : ℕ) (c : ℕ → ℕ) (ν : ℕ → Freq) (u : ℕ)

abbrev Touch (l : ℕ) : Prop := bk_a s l = u ∨ bk_b s l = u

def outAt (l : ℕ) : Freq := if bk_a s l = u then ν l else -1 - ν l

def cnt (i o : ℕ) : ℕ := ∑ l ∈ Ico i (bk_k s), if codeAt s c u l = o then 1 else 0

def state (i : ℕ) : ℕ := if i < bk_k s then if Touch s u i then bk_add (state (i + 1)) (codeAt s c u i) else state (i + 1) else 624

def trail (i : ℕ) : ℕ := if i < bk_k s then if Touch s u i then 4 * trail (i + 1) + codeAt s c u i else trail (i + 1) else 1

def Ordered (t D O : ℕ) : Prop := ∀ l, t / 2 ^ l % 2 = 0 ∨ 2 * (D / 2 ^ l % 2) + O / 2 ^ l % 2 < 2 * (D / 2 ^ (l + 1) % 2) + O / 2 ^ (l + 1) % 2

end

variable {R : Type} [AddCommMonoid R] {s w0 w1 w2 w3 w4 D O u l i n o js : ℕ} {c : ℕ → ℕ} {ν : ℕ → Freq}

open Classical in
theorem sorted_eq (t D O) : bk_sorted t D O = if Ordered t D O then 1 else 0 := by
  have s (P : ℕ → Prop) : (∀ l, P l) ↔ (∀ l ∈ range 4, P l) ∧ ∀ l, P (4 + l) :=
    ⟨fun h => by simp [h], fun h l => (lt_or_ge l 4).elim (h.1 l <| mem_range.2 ·) fun a => Nat.add_sub_cancel' a ▸ h.2 _⟩
  have m (x n) {l} (h : l < n) : x % 2 ^ n / 2 ^ l % 2 = x / 2 ^ l % 2 := by simp only [← Nat.toNat_testBit]; /-> ⊢ ((x % 2 ^ n).testBit l).toNat = (x.testBit l).toNat -/ simp [h]
  have (t D O : ℕ) : bk_sortedT (t % 2 ^ 4) (D % 2 ^ 5) (O % 2 ^ 5) = bk_sortedT t D O := prod_congr rfl fun l h => if_congr (by
    --> l : ℕ;  h : l ∈ range 4
    --> ⊢ t % 2 ^ 4 / bk_two l % 2 = 0 ∨ (fun l => 2 * (D % 2 ^ 5 / bk_two l % 2) + O % 2 ^ 5 / bk_two l % 2) l < (fun l => 2 * (D % 2 ^ 5 / bk_two l % 2) + O % 2 ^ 5 / bk_two l % 2) (l + 1) ↔ t / bk_two l % 2 = 0 ∨ (fun l => 2 * (D / bk_two l % 2) + O / bk_two l % 2) l < (fun l => 2 * (D / bk_two l % 2) + O / bk_two l % 2) (l + 1)
    rw [mem_range] at h; simp (disch := omega) only [bk_two, m]) rfl rfl
  simp only [Nat.reducePow] at this
  --> this : ∀ (t D O : ℕ), bk_sortedT (t % 16) (D % 32) (O % 32) = bk_sortedT t D O
  fun_induction bk_sorted t D O with
  --> ⊢ 1 = if Ordered 0 D✝ O✝ then 1 else 0
  | case1 => simp [Ordered]
  --> h✝ : ¬t = 0;  h : bk_sortedT (t % 16) (D % 32) (O % 32) = 0  ⊢ 0 = if Ordered t D O then 1 else 0
  | case2 t D O _ h => exact (if_neg fun c : Ordered .. => one_ne_zero (((this ..).trans (prod_eq_one fun l _ => if_pos (c l))).symm.trans h)).symm
  | case3 t D O _ h ih =>
    --> h✝ : ¬t = 0;  h : ¬bk_sortedT (t % 16) (D % 32) (O % 32) = 0
    --> ih : bk_sorted (t / 16) (D / 16) (O / 16) = if Ordered (t / 16) (D / 16) (O / 16) then 1 else 0
    --> ⊢ bk_sorted (t / 16) (D / 16) (O / 16) = if Ordered t D O then 1 else 0
    refine ih.trans (if_congr (.trans ?_ ((s _).trans (and_iff_right fun l a => by_contra fun c => h ((this ..).trans (prod_eq_zero a (if_neg c))))).symm) rfl rfl)
    --> ⊢ Ordered (t / 16) (D / 16) (O / 16) ↔ ∀ (l : ℕ), t / bk_two (4 + l) % 2 = 0 ∨ (fun l => 2 * (D / bk_two l % 2) + O / bk_two l % 2) (4 + l) < (fun l => 2 * (D / bk_two l % 2) + O / bk_two l % 2) (4 + l + 1)
    simp [Ordered, bk_two, Nat.div_div_eq_div_mul, pow_add, mul_assoc]

theorem peak_le (m h n y x e) : bk_peak m h n y (x / 2 ^ e) e ≤ bk_peak m h n y x 0 := by
  induction e with
  --> ⊢ bk_peak m h n y (x / 2 ^ 0) 0 ≤ bk_peak m h n y x 0
  | zero => simp
  | succ e ih =>
    --> ih : bk_peak m h n y (x / 2 ^ e) e ≤ bk_peak m h n y x 0
    --> ⊢ bk_peak m h n y (x / 2 ^ (e + 1)) (e + 1) ≤ bk_peak m h n y x 0
    refine le_trans ?_ ih
    --> ⊢ bk_peak m h n y (x / 2 ^ (e + 1)) (e + 1) ≤ bk_peak m h n y (x / 2 ^ e) e
    rw [bk_peak, if_pos e.add_one_ne_zero, pow_succ, ← Nat.div_div_eq_div_mul]
    --> ⊢ min (bk_peak m h n y (2 * (x / 2 ^ e / 2)) (e + 1 - 1)) (bk_peak m h n y (2 * (x / 2 ^ e / 2) + 1) (e + 1 - 1)) ≤ bk_peak m h n y (x / 2 ^ e) e
    have := (x / 2 ^ e).div_add_mod 2
    --> this : 2 * (x / 2 ^ e / 2) + x / 2 ^ e % 2 = x / 2 ^ e
    obtain h | h := (x / 2 ^ e).mod_two_eq_zero_or_one <;> simp [h] at this <;> simp [this]

theorem peak_cell {m h n y a x z e} (ha : a ≤ h + 2) (hx : x < 128) (hz : z < 256) (hi : (x + 128 * z + 32768 * a) / 2 ^ e = i) (H : m = 0 ∨ bk_zeros z = n ∧
    max (bk_zeros (z % 4)) (bk_zeros (z / 4 % 4)) ≤ a ∧ max (bk_zeros (z / 16 % 4)) (bk_zeros (z / 64)) ≤ h + 2 - a ∧ bk_zone h x ≤ y) :
    bk_peak m h n y i e ≤ bk_vc (vx_classAt a (h + 2 - a) x z) m := by
  generalize hq : _ + 32768 * a = q at hi
  --> q : ℕ;  hq : x + 128 * z + 32768 * a = q;  hi : q / 2 ^ e = i
  have : q % 128 = x ∧ q / 128 % 256 = z ∧ q / 32768 = a := by clear * - hq hx hz; omega
  grw [← hi, peak_le, bk_peak]
  simp only [this, min_eq_left ha, if_pos H]; /-> ⊢ (if 0 ≠ 0 then min (bk_peak m h n y (2 * q) (0 - 1)) (bk_peak m h n y (2 * q + 1) (0 - 1)) else …) ≤ bk_vc (vx_classAt a (h + 2 - a) x z) m -/ rfl

theorem lo_mono (s) : Monotone (bk_lo s) := fun _ _ _ => sum_le_sum fun _ _ => by split_ifs <;> omega

theorem lo_zero : bk_lo s 0 = 0 := by simp [bk_lo]

theorem lo_le (s u) : bk_lo s u ≤ bk_k s := by grw [bk_lo, ← card_filter, card_filter_le, card_range]

theorem codeAt_lt : codeAt s c u l < 4 ↔ Touch s u l := by unfold codeAt Touch; /-> ⊢ (if bk_a s l = u then c l % 4 else if bk_b s l = u then 3 - c l % 4 else 4) < 4 ↔ bk_a s l = u ∨ bk_b s l = u -/ split_ifs <;> omega

theorem level_outAt : level (outAt s ν u l) = level (ν l) := by simp [outAt, apply_ite level, level_rev]

theorem Digit.reverse {n} (h : Digit i n) : Digit (65535 - i) (-1 - n) := by
  refine ⟨(digit_freq (by omega)).symm.trans (congrArg _ ?_), (level_rev n).trans_lt h.2⟩
  --> ⊢ Oracle.freq (65535 - i) = -1 - n
  rw [← h.freq, Oracle.freq, Oracle.freq, Nat.cast_sub (Nat.le_of_lt_succ h.mem.2)]; push_cast; /-> ⊢ 65535 - ↑i - 32768 = -1 - (↑i - 32768) -/ ring

theorem cnt_succ (h : i < bk_k s) : cnt s c u i o = (if codeAt s c u i = o then 1 else 0) + cnt s c u (i + 1) o := sum_eq_sum_Ico_succ_bot h _

theorem sum_cnt : cnt s c u i 0 + cnt s c u i 1 + cnt s c u i 2 + cnt s c u i 3 = ∑ l ∈ Ico i (bk_k s), if Touch s u l then 1 else 0 := by
  trans ∑ o ∈ range 4, cnt s c u i o; /-> ⊢ cnt s c u i 0 + cnt s c u i 1 + cnt s c u i 2 + cnt s c u i 3 = ∑ o ∈ range 4, cnt s c u i o -/ · simp [sum_range_succ]
  --> ⊢ ∑ o ∈ range 4, cnt s c u i o = ∑ l ∈ Ico i (bk_k s), if Touch s u l then 1 else 0
  exact sum_comm.trans (by simp only [sum_ite_eq, mem_range, codeAt_lt])

theorem add_dead : bk_add 0 o = 0 := by simp [bk_add]

theorem state_lt (s c u i) : state s c u i < 625 := by
  fun_induction state s c u i <;> first | omega | (rw [bk_add]; split; simp; exact Nat.sub_lt_of_lt ‹_›)

theorem decode_eq (s c u i) : bk_decode (trail s c u i) = 1024 * bk_reverse (trail s c u i) 0 0 + state s c u i ∧ 0 < trail s c u i := by
  rw [bk_decode, bk_decodeT, ite_self, bk_decode_, add_right_inj]
  --> ⊢ bk_state (trail s c u i) = state s c u i ∧ 0 < trail s c u i
  fun_induction trail s c u i with rw [state]
  --> a : i < bk_k s;  b : Touch s u i
  --> ih : bk_state (trail s c u (i + 1)) = state s c u (i + 1) ∧ 0 < trail s c u (i + 1)
  --> ⊢ (bk_state (4 * trail s c u (i + 1) + codeAt s c u i) = if i < bk_k s then if Touch s u i then bk_add (state s c u (i + 1)) (codeAt s c u i) else state s c u (i + 1) else 624) ∧ 0 < 4 * trail s c u (i + 1) + codeAt s c u i
  | case1 i a b ih => have := (codeAt_lt (c := c)).2 b; rw [if_pos a, if_pos b, ← ih.1, bk_state, if_neg (by omega)]; /-> this : codeAt s c u i < 4  ⊢ bk_add (bk_state (… / 4)) ((4 * trail s c u (i + 1) + codeAt s c u i) % 4) = bk_add (bk_state (trail s c u (i + 1))) (codeAt s c u i) ∧ … -/ exact ⟨by congr <;> omega, by omega⟩
  --> a : i < bk_k s;  b : ¬Touch s u i
  --> ih : bk_state (trail s c u (i + 1)) = state s c u (i + 1) ∧ 0 < trail s c u (i + 1)
  --> ⊢ (bk_state (trail s c u (i + 1)) = if i < bk_k s then if Touch s u i then bk_add (state s c u (i + 1)) (codeAt s c u i) else state s c u (i + 1) else 624) ∧ 0 < trail s c u (i + 1)
  | case2 i a b ih => rwa [if_pos a, if_neg b]
  --> a : ¬i < bk_k s
  --> ⊢ (bk_state 1 = if i < bk_k s then if Touch s u i then bk_add (state s c u (i + 1)) (codeAt s c u i) else state s c u (i + 1) else 624) ∧ 0 < 1
  | case3 i a => simp [a, bk_state]

theorem decode_mod : bk_decode (trail s c u i) % 1024 = state s c u i := by have := state_lt s c u i; have := decode_eq s c u i; /-> this✝ : state s c u i < 625;  this : bk_decode (trail s c u i) = 1024 * bk_reverse (trail s c u i) 0 0 + state s c u i ∧ 0 < trail s c u i -/ omega

theorem has_state (h : state s c u i ≠ 0 ∨ ∀ o < 4, cnt s c u i o ≤ 4) : ∀ o < 4, bk_has (state s c u i) o = cnt s c u i o := by
  fun_induction state s c u i with
  | case1 i a b ih =>
    --> a : i < bk_k s;  b : Touch s u i
    --> ih : (state s c u (i + 1) ≠ 0 ∨ ∀ o < 4, cnt s c u (i + 1) o ≤ 4) → ∀ o < 4, bk_has (state s c u (i + 1)) o = cnt s c u (i + 1) o
    --> h : bk_add (state s c u (i + 1)) (codeAt s c u i) ≠ 0 ∨ ∀ o < 4, cnt s c u i o ≤ 4
    --> ⊢ ∀ o < 4, bk_has (bk_add (state s c u (i + 1)) (codeAt s c u i)) o = cnt s c u i o
    simp only [cnt_succ a] at h ⊢
    --> h : … ∨ ∀ o < 4, (if codeAt s c u i = o then 1 else 0) + cnt s c u (i + 1) o ≤ 4
    --> ⊢ ∀ o < 4, … = (if codeAt s c u i = o then 1 else 0) + cnt s c u (i + 1) o
    replace ih := ih (h.imp (mt fun e => e ▸ add_dead) fun h o l => le_add_self.trans (h o l))
    --> ih : ∀ o < 4, bk_has (state s c u (i + 1)) o = cnt s c u (i + 1) o
    replace b := (codeAt_lt (c := c)).2 b
    --> b : codeAt s c u i < 4
    generalize state .. = n, codeAt .. = t at *
    --> n t : ℕ;  h : bk_add n t ≠ 0 ∨ ∀ o < 4, (if t = o then 1 else 0) + cnt s c u (i + 1) o ≤ 4
    --> ih : ∀ o < 4, bk_has n o = cnt s c u (i + 1) o;  b : t < 4
    --> ⊢ ∀ o < 4, bk_has (bk_add n t) o = (if t = o then 1 else 0) + cnt s c u (i + 1) o
    replace h : n / 5 ^ t % 5 ≠ 0 := fun e => h.elim (· (if_pos e)) fun h => by simpa [← ih t b, bk_has, e] using h t b
    intro o ho
    --> o : ℕ;  ho : o < 4
    rw [← ih o ho, bk_add, if_neg h, bk_has, bk_has]
    --> ⊢ 4 - (n - 5 ^ t) / 5 ^ o % 5 = (if t = o then 1 else 0) + (4 - n / 5 ^ o % 5)
    clear * - h ho b
    interval_cases t <;> interval_cases o <;> simp <;> omega
  --> a : i < bk_k s;  b : ¬Touch s u i
  --> ih : (state s c u (i + 1) ≠ 0 ∨ ∀ o < 4, cnt s c u (i + 1) o ≤ 4) → ∀ o < 4, bk_has (state s c u (i + 1)) o = cnt s c u (i + 1) o
  --> h : state s c u (i + 1) ≠ 0 ∨ ∀ o < 4, cnt s c u i o ≤ 4
  --> ⊢ ∀ o < 4, bk_has (state s c u (i + 1)) o = cnt s c u i o
  | case2 i a b ih => simp +contextual (disch := have := mt (codeAt_lt (c := c)).1 b; omega) only [cnt_succ a, if_neg, zero_add] at h ⊢; /-> h : state s c u (i + 1) ≠ 0 ∨ ∀ o < 4, cnt s c u (i + 1) o ≤ 4  ⊢ ∀ o < 4, bk_has (state s c u (i + 1)) o = cnt s c u (i + 1) o -/ exact ih h
  --> a : ¬i < bk_k s;  h : 624 ≠ 0 ∨ ∀ o < 4, cnt s c u i o ≤ 4  ⊢ ∀ o < 4, bk_has 624 o = cnt s c u i o
  | case3 i a => simp only [cnt, Ico_eq_empty a, sum_empty]; /-> ⊢ ∀ o < 4, bk_has 624 o = 0 -/ decide

theorem legsOf_eq (f) : legsOf s c ν u f = ((List.range (bk_k s)).filter fun l => (edgeOf (c l) (bk_a s l) (bk_b s l)).At f u).map fun l => turn (c l) (ν l) := by
  rw [legsOf, legsAt, lines, List.filter_map, List.map_map]; /-> ⊢ List.map ((fun x => x.2) ∘ fun l => (edgeOf (c l) (bk_a s l) (bk_b s l), turn (c l) (ν l))) (List.filter ((fun l => decide (l.1.At f u)) ∘ fun l => (edgeOf (c l) (bk_a s l) (bk_b s l), turn (c l) (ν l))) (List.range (bk_k s))) = … -/ rfl

theorem bit_eq (D) (h : i ≤ 31) : D * 2 ^ (31 - i) / 2147483648 = D / 2 ^ i := by
  rw [← Nat.mul_div_mul_right D _ (Nat.two_pow_pos (31 - i)), pow_mul_pow_sub _ h]; /-> ⊢ D * 2 ^ (31 - i) / 2147483648 = D * 2 ^ (31 - i) / 2 ^ 31 -/ norm_num

theorem local_step (hn : n < 31) (h : Touch s u n) (a : js % 32 = n + 1) (b : n + 1 ≤ i ↔ bk_a s n = u) :
    (bk_local D i js + 2 * bk_local O i js) % 4 = codeAt s (codeOf D O) u n ∧
    (bk_local D i js + 2 * bk_local O i js) / 4 = bk_local D i (js / 32) + 2 * bk_local O i (js / 32) := by
  rw [bk_local.eq_1 D i js, bk_local.eq_1 O i js]
  simp only [if_neg (show js ≠ 0 by omega), a, b, bk_two, show 32 - (n + 1) = 31 - n by simp, bit_eq _ hn.le, codeAt, codeOf]
  clear * - h; split_ifs <;> omega

variable (S : Skel s)
include S

theorem lt_lo (h : l < bk_k s) : l < bk_lo s u ↔ bk_a s l < u := by
  rw [bk_lo, ← card_filter]
  --> ⊢ l < #({i ∈ range (bk_k s) | bk_a s i < u}) ↔ bk_a s l < u
  refine ⟨fun a => not_le.1 fun b => a.not_ge ((card_le_card fun i m => ?_).trans (card_range l).le), fun a => (card_range (l + 1)).ge.trans (card_le_card fun i m => ?_)⟩ <;>
    simp only [mem_filter, mem_range] at m ⊢
  --> a : l < #({i ∈ range (bk_k s) | bk_a s i < u});  b : u ≤ bk_a s l;  i : ℕ
  --> m : i < bk_k s ∧ bk_a s i < u  ⊢ i < l
  · have := S.mono i m.1 l; /-> this : l < i + 1 → bk_a s l ≤ bk_a s i -/ omega
  --> a : bk_a s l < u;  i : ℕ;  m : i < l + 1  ⊢ i < bk_k s ∧ bk_a s i < u
  · have := S.mono l h i m; /-> this : bk_a s i ≤ bk_a s l -/ omega

theorem lo_top : bk_lo s (bk_nv s) = bk_k s := (lo_le ..).eq_of_not_lt fun h => ((lt_lo S h).2 (S.ends _ h).2.1).false

theorem emitter_iff (h : l < bk_k s) : bk_a s l = u ↔ bk_lo s u ≤ l ∧ l < bk_lo s (u + 1) := by rw [← not_lt, lt_lo S h, lt_lo S h]; /-> ⊢ bk_a s l = u ↔ ¬bk_a s l < u ∧ bk_a s l < u + 1 -/ omega

theorem deg_eq (hu : u < bk_nv s) : bk_deg s u = 2 * bk_h s u + 4 ∧ bk_h s u < 5 := by have := S.deg u hu; unfold bk_h; /-> this : bk_deg s u % 2 = 0 ∧ 4 ≤ bk_deg s u ∧ bk_deg s u ≤ 12  ⊢ bk_deg s u = 2 * (bk_deg s u / 2 - 2) + 4 ∧ bk_deg s u / 2 - 2 < 5 -/ omega

theorem a_last : bk_a s (bk_k s - 1) + 1 = bk_nv s := by
  have k := Nat.sub_one_lt S.k_pos.ne'
  --> k : bk_k s - 1 < bk_k s
  have := (S.ends _ k).2.1
  --> this : bk_a s (bk_k s - 1) < bk_nv s
  obtain ⟨l, m, h⟩ := exists_ne_zero_of_sum_ne_zero (four_pos.trans_le (S.deg _ (Nat.sub_one_lt this.ne_zero)).2.1).ne'
  --> l : ℕ;  m : l ∈ range (bk_k s)
  --> h : (if bk_a s l = bk_nv s - 1 ∨ bk_b s l = bk_nv s - 1 then 1 else 0) ≠ 0
  rw [mem_range] at m
  --> m : l < bk_k s
  have := (ite_ne_right_iff.1 h).1; have := S.ends l m; have := S.mono _ k l; /-> this✝¹ : bk_a s l = bk_nv s - 1 ∨ bk_b s l = bk_nv s - 1;  this✝ : bk_b s l < bk_a s l ∧ bk_a s l < bk_nv s ∧ bk_site s (bk_a s l) ≠ bk_site s (bk_b s l);  this : l < bk_k s - 1 + 1 → bk_a s l ≤ bk_a s (bk_k s - 1) -/ omega

theorem legs_induction (u) (P : ℕ → ℕ → Prop) (zero : P 0 0) (skip : ∀ n < bk_k s, ∀ js, ¬Touch s u n → P n js → P (n + 1) js)
    (step : ∀ n < bk_k s, ∀ js ≠ 0, n < 31 → Touch s u n → js % 32 = n + 1 → (n + 1 ≤ bk_lo s (u + 1) ↔ bk_a s n = u) → P n (js / 32) → P (n + 1) js) :
    P (bk_k s) (bk_legs s u) := by
  suffices ∀ n ≤ bk_k s, P n (bk_legsGo s u n) from this _ le_rfl
  --> ⊢ ∀ n ≤ bk_k s, P n (bk_legsGo s u n)
  intro n h
  --> n : ℕ;  h : n ≤ bk_k s
  induction n with rw [bk_legsGo]
  --> h : 0 ≤ bk_k s
  --> ⊢ P 0 (if 0 = 0 then 0 else if bk_a s (0 - 1) = u ∨ bk_b s (0 - 1) = u then 32 * bk_legsGo s u (0 - 1) + 0 else bk_legsGo s u (0 - 1))
  | zero => exact zero
  | succ n ih =>
    --> ih : n ≤ bk_k s → P n (bk_legsGo s u n);  h : n + 1 ≤ bk_k s
    --> ⊢ P (n + 1) (if n + 1 = 0 then 0 else if bk_a s (n + 1 - 1) = u ∨ bk_b s (n + 1 - 1) = u then 32 * bk_legsGo s u (n + 1 - 1) + (n + 1) else bk_legsGo s u (n + 1 - 1))
    rw [if_neg n.add_one_ne_zero, Nat.add_sub_cancel]
    --> ⊢ P (n + 1) (if bk_a s n = u ∨ bk_b s n = u then 32 * bk_legsGo s u n + (n + 1) else bk_legsGo s u n)
    replace ih := ih (by omega)
    --> ih : P n (bk_legsGo s u n)
    have := S.k_le; have := (S.ends n h).1
    --> this✝ : bk_k s ≤ 18;  this : bk_b s n < bk_a s n
    split_ifs with t
    --> t : bk_a s n = u ∨ bk_b s n = u  ⊢ P (n + 1) (32 * bk_legsGo s u n + (n + 1))
    exacts [step n h _ (by omega) (by omega) t (by omega) ((lt_lo S h).trans (by omega)) (by convert ih; omega), skip n h _ t ih]

theorem legs_eq (f) : legsOf s c ν u f = ((List.range (bk_k s)).filter (codeAt s c u · = (4 - f) % 4)).map fun l => turn f (outAt s ν u l) := by
  rw [legsOf_eq, List.filter_congr (q := (codeAt s c u · = (4 - f) % 4)) fun l h => decide_eq_decide.2 ?_]
  --> ⊢ List.map (fun l => turn (c l) (ν l)) … = List.map (fun l => turn (↑f) (outAt s ν u l)) (List.filter (fun x => decide (codeAt s c u x = (4 - ↑f) % 4)) (List.range (bk_k s)))
  · refine List.map_congr_left fun l h => ?_
    --> l : ℕ;  h : l ∈ List.filter (fun x => decide (codeAt s c u x = (4 - ↑f) % 4)) (List.range (bk_k s))
    --> ⊢ turn (c l) (ν l) = turn (↑f) (outAt s ν u l)
    replace h := of_decide_eq_true (List.mem_filter.1 h).2
    --> h : codeAt s c u l = (4 - ↑f) % 4
    simp only [turn, outAt, codeAt] at h ⊢
    --> h : (if bk_a s l = u then c l % 4 else if bk_b s l = u then 3 - c l % 4 else 4) = (4 - ↑f) % 4
    --> ⊢ (if c l % 2 = 0 then ν l else -1 - ν l) = if ↑f % 2 = 0 then if bk_a s l = u then ν l else -1 - ν l else -1 - if bk_a s l = u then ν l else -1 - ν l
    split_ifs at h ⊢ <;> first | omega | ring
  --> l : ℕ;  h : l ∈ List.range (bk_k s)
  --> ⊢ (edgeOf (c l) (bk_a s l) (bk_b s l)).At f u ↔ codeAt s c u l = (4 - ↑f) % 4
  have := (S.ends l (List.mem_range.1 h)).1
  --> this : bk_b s l < bk_a s l
  simp only [Edge.At, Edge.tip, edgeOf, codeAt, Fin.val_ofNat]; /-> ⊢ (c l + c l / 2) % 2 = ↑f / 2 ∧ (if ↑f % 2 = 0 then if c l % 2 = 0 then bk_a s l else bk_b s l else if c l % 2 = 0 then bk_b s l else bk_a s l) = u ↔ (if bk_a s l = u then c l % 4 else if bk_b s l = u then 3 - c l % 4 else 4) = (4 - ↑f) % 4 -/ split_ifs <;> omega

theorem sum_flavour (f) (g : Freq → R) : ((legsOf s c ν u f).map fun n => g (turn f n)).sum =
    ∑ l ∈ range (bk_k s), if codeAt s c u l = (4 - f) % 4 then g (outAt s ν u l) else 0 := by
  rw [legs_eq S, List.map_map, ← sum_filter]
  --> ⊢ (List.map ((fun n => g (turn (↑f) n)) ∘ fun l => turn (↑f) (outAt s ν u l)) (List.filter (fun x => decide (codeAt s c u x = (4 - ↑f) % 4)) (List.range (bk_k s)))).sum = ∑ a ∈ range (bk_k s) with codeAt s c u a = (4 - ↑f) % 4, g (outAt s ν u a)
  exact congrArg List.sum (List.map_congr_left fun l _ => congrArg g (by unfold turn; /-> l : ℕ;  x✝ : l ∈ List.filter (fun x => decide (codeAt s c u x = (4 - ↑f) % 4)) (List.range (bk_k s))  ⊢ (if ↑f % 2 = 0 then (fun l => if ↑f % 2 = 0 then outAt s ν u l else -1 - outAt s ν u l) l else -1 - (fun l => if ↑f % 2 = 0 then outAt s ν u l else -1 - outAt s ν u l) l) = outAt s ν u l -/ split <;> simp))

theorem length_legs (f) : (legsOf s c ν u f).length = cnt s c u 0 ((4 - f) % 4) := by
  rw [cnt, ← range_eq_Ico, ← sum_flavour S (ν := ν) f fun _ => (1 : ℕ)]; /-> ⊢ (legsOf s c ν u f).length = (List.map (fun n => 1) (legsOf s c ν u f)).sum -/ simp

theorem sum_legs (c) (g : Freq → R) : ∑ f, ((legsOf s c ν u f).map fun n => g (turn f n)).sum = ∑ l ∈ range (bk_k s) with Touch s u l, g (outAt s ν u l) := by
  simp only [sum_flavour S, sum_filter, ← codeAt_lt (c := c)]
  --> ⊢ (∑ x, ∑ l ∈ range (bk_k s), if codeAt s c u l = (4 - ↑x) % 4 then g (outAt s ν u l) else 0) = ∑ a ∈ range (bk_k s), if codeAt s c u a < 4 then g (outAt s ν u a) else 0
  refine sum_comm.trans (sum_congr rfl fun l _ => ?_)
  --> l : ℕ;  x✝ : l ∈ range (bk_k s)  ⊢ (∑ x, …) = if codeAt s c u l < 4 then g (outAt s ν u l) else 0
  rw [← sum_range fun f => if codeAt s c u l = (4 - f) % 4 then _ else 0]
  --> ⊢ (∑ i ∈ range 4, if codeAt s c u l = (4 - i) % 4 then g (outAt s ν u l) else 0) = …
  rcases codeAt s c u l with _ | _ | _ | _ | n <;> simp [sum_range_succ, add_assoc]

theorem out_eq (h : Digit (bk_get w0 w1 w2 w3 w4 n) (ν n)) (b : n + 1 ≤ i ↔ bk_a s n = u) : Digit (bk_out w0 w1 w2 w3 w4 i (n + 1)) (outAt s ν u n) := by
  simp only [bk_out, b, outAt]; split; /-> h✝ : bk_a s n = u  ⊢ Digit (bk_get w0 w1 w2 w3 w4 (n + 1 - 1)) (ν n) -/ exacts [h, h.reverse]

theorem summary_eq (h : ∀ j < bk_k s, l ≤ j → Digit (bk_get w0 w1 w2 w3 w4 j) (ν j)) :
    bk_summary s w0 w1 w2 w3 w4 u l = bk_h s u + 2 + ∑ j ∈ Ico l (bk_k s) with Touch s u j, bk_info (bk_h s u) (digit (outAt s ν u j)) := by
  rw [bk_summary, sum_filter]
  --> ⊢ bk_load w0 w1 w2 w3 w4 (bk_lo s (u + 1)) (bk_legs s u) (bk_h s u) l (bk_h s u + 2) = bk_h s u + 2 + ∑ a ∈ Ico l (bk_k s), if Touch s u a then bk_info (bk_h s u) (digit (outAt s ν u a)) else 0
  generalize bk_h s u = H
  --> H : ℕ
  --> ⊢ bk_load w0 w1 w2 w3 w4 (bk_lo s (u + 1)) (bk_legs s u) H l (H + 2) = H + 2 + ∑ a ∈ Ico l (bk_k s), if Touch s u a then bk_info H (digit (outAt s ν u a)) else 0
  apply legs_induction S u fun n js => ∀ z, bk_load w0 w1 w2 w3 w4 (bk_lo s (u + 1)) js H l z = z + ∑ j ∈ Ico l n, if Touch s u j then bk_info H (digit (outAt s ν u j)) else 0
  --> ⊢ ∀ (z : ℕ), bk_load w0 w1 w2 w3 w4 (bk_lo s (u + 1)) 0 H l z = z + ∑ j ∈ Ico l 0, if Touch s u j then bk_info H (digit (outAt s ν u j)) else 0
  · unfold bk_load; /-> ⊢ ∀ (z : ℕ), (if 0 % 32 ≤ l then z else bk_load w0 w1 w2 w3 w4 (bk_lo s (u + 1)) (0 / 32) H l (z + bk_info H (bk_out w0 w1 w2 w3 w4 (bk_lo s (u + 1)) (0 % 32)))) = … -/ simp
  --> ⊢ ∀ n < bk_k s, ∀ (js : ℕ), ¬Touch s u n → (∀ (z : ℕ), bk_load w0 w1 w2 w3 w4 (bk_lo s (u + 1)) js H l z = z + ∑ j ∈ Ico l n, if Touch s u j then bk_info H (digit (outAt s ν u j)) else 0) → ∀ (z : ℕ), bk_load w0 w1 w2 w3 w4 (bk_lo s (u + 1)) js H l z = z + ∑ j ∈ Ico l (n + 1), if Touch s u j then bk_info H (digit (outAt s ν u j)) else 0
  · intro n _ js t ih z
    --> n : ℕ;  a✝ : n < bk_k s;  js : ℕ;  t : ¬Touch s u n
    --> ih : ∀ (z : ℕ), bk_load w0 w1 w2 w3 w4 (bk_lo s (u + 1)) js H l z = z + ∑ j ∈ Ico l n, if Touch s u j then bk_info H (digit (outAt s ν u j)) else 0
    --> z : ℕ
    obtain e | e := le_or_gt l n
    --> e : l ≤ n
    · rw [sum_Ico_succ_top e, if_neg t, ih]; /-> ⊢ (z + ∑ j ∈ Ico l n, …) = z + ((∑ k ∈ Ico l n, if Touch s u k then bk_info H (digit (outAt s ν u k)) else 0) + 0) -/ rfl
    --> e : n < l
    · simp [ih, e, e.le]
  intro n hn js _ _ t a b ih z
  --> n : ℕ;  hn : n < bk_k s;  js : ℕ;  a✝¹ : js ≠ 0;  a✝ : n < 31;  t : Touch s u n;  a : js % 32 = n + 1
  --> b : n + 1 ≤ bk_lo s (u + 1) ↔ bk_a s n = u
  --> ih : ∀ (z : ℕ), bk_load w0 w1 w2 w3 w4 (bk_lo s (u + 1)) (js / 32) H l z = z + ∑ j ∈ Ico l n, if Touch s u j then bk_info H (digit (outAt s ν u j)) else 0
  --> z : ℕ
  --> ⊢ bk_load w0 w1 w2 w3 w4 (bk_lo s (u + 1)) js H l z = z + ∑ j ∈ Ico l (n + 1), if Touch s u j then bk_info H (digit (outAt s ν u j)) else 0
  rw [bk_load, a]; split
  --> h✝ : n + 1 ≤ l
  --> ⊢ z = z + ∑ j ∈ Ico l (n + 1), if Touch s u j then bk_info H (digit (outAt s ν u j)) else 0
  · simp [*]
  --> h✝ : ¬n + 1 ≤ l
  --> ⊢ bk_load w0 w1 w2 w3 w4 (bk_lo s (u + 1)) (js / 32) H l (z + bk_info H (bk_out w0 w1 w2 w3 w4 (bk_lo s (u + 1)) (n + 1))) = …
  rw [sum_Ico_succ_top (by omega), if_pos t, ih, (out_eq S (h n hn (by omega)) b).1]; /-> ⊢ (z + bk_info H (digit (outAt s ν u n)) + ∑ j ∈ Ico l n, …) = z + ((∑ k ∈ Ico l n, if Touch s u k then bk_info H (digit (outAt s ν u k)) else 0) + bk_info H (digit (outAt s ν u n))) -/ ring

theorem trail_eq : bk_trail D O (bk_lo s (u + 1)) (bk_legs s u) 1 = trail s (codeOf D O) u (bk_lo s (u + 1)) := by
  refine .trans (by rw [trail, if_neg (by omega)]) (legs_induction S u (fun n js =>
    bk_trail D O (bk_lo s (u + 1)) js (trail s (codeOf D O) u (max n (bk_lo s (u + 1)))) = trail s (codeOf D O) u (bk_lo s (u + 1)))
    (by unfold bk_trail; simp) (fun n hn js t ih => ?_) fun n hn js z k t a b ih => ?_) <;>
    generalize bk_lo s (u + 1) = i at * <;> obtain e | e := le_or_gt (n + 1) i
  --> n : ℕ;  hn : n < bk_k s;  js : ℕ;  t : ¬Touch s u n;  i : ℕ
  --> ih : bk_trail D O i js (trail s (codeOf D O) u (max n i)) = trail s (codeOf D O) u i;  e : n + 1 ≤ i
  --> ⊢ bk_trail D O i js (trail s (codeOf D O) u (max (n + 1) i)) = trail s (codeOf D O) u i
  · convert ih using 3; /-> ⊢ max (n + 1) i = max n i -/ omega
  --> n : ℕ;  hn : n < bk_k s;  js : ℕ;  t : ¬Touch s u n;  i : ℕ
  --> ih : bk_trail D O i js (trail s (codeOf D O) u (max n i)) = trail s (codeOf D O) u i;  e : i < n + 1
  --> ⊢ bk_trail D O i js (trail s (codeOf D O) u (max (n + 1) i)) = trail s (codeOf D O) u i
  · rw [← ih, max_eq_left e.le, max_eq_left (by omega), trail.eq_1 _ _ _ n, if_pos hn, if_neg t]
  --> n : ℕ;  hn : n < bk_k s;  js : ℕ;  z : js ≠ 0;  k : n < 31;  t : Touch s u n;  a : js % 32 = n + 1
  --> i : ℕ;  b : n + 1 ≤ i ↔ bk_a s n = u
  --> ih : bk_trail D O i (js / 32) (trail s (codeOf D O) u (max n i)) = trail s (codeOf D O) u i
  --> e : n + 1 ≤ i
  --> ⊢ bk_trail D O i js (trail s (codeOf D O) u (max (n + 1) i)) = trail s (codeOf D O) u i
  · rw [bk_trail, a, if_pos e, max_eq_right e]
  --> n : ℕ;  hn : n < bk_k s;  js : ℕ;  z : js ≠ 0;  k : n < 31;  t : Touch s u n;  a : js % 32 = n + 1
  --> i : ℕ;  b : n + 1 ≤ i ↔ bk_a s n = u
  --> ih : bk_trail D O i (js / 32) (trail s (codeOf D O) u (max n i)) = trail s (codeOf D O) u i
  --> e : i < n + 1
  --> ⊢ bk_trail D O i js (trail s (codeOf D O) u (max (n + 1) i)) = trail s (codeOf D O) u i
  have := mt b.2 e.not_ge
  --> this : ¬bk_a s n = u
  rw [bk_trail, a, if_neg e.not_ge, ← ih, max_eq_left e.le, max_eq_left (by omega), trail.eq_1 _ _ _ n, if_pos hn, if_pos t]
  --> ⊢ (fun y => if js = 0 then 0 else bk_trail D O i (js / 32) (4 * trail s (codeOf D O) u (n + 1) + (3 - (D * y / 2147483648 % 2 + 2 * (O * y / 2147483648 % 2))))) (bk_two (32 - (n + 1))) = bk_trail D O i (js / 32) (4 * trail s (codeOf D O) u (n + 1) + codeAt s (codeOf D O) u n)
  simp only [z, if_false]
  --> ⊢ bk_trail D O i (js / 32) (4 * trail s (codeOf D O) u (n + 1) + (3 - (D * bk_two (32 - (n + 1)) / 2147483648 % 2 + 2 * (O * bk_two (32 - (n + 1)) / 2147483648 % 2)))) = …
  rw [codeAt, if_neg this, if_pos (t.resolve_left this), bk_two, show 32 - (n + 1) = 31 - n by simp, bit_eq _ k.le, bit_eq _ k.le, codeOf, Nat.mod_eq_of_lt (b := 4) (by omega)]

/-- For the macro `gather`. -/
theorem gather_eq (h : Holds s w0 w1 w2 w3 w4 ν) (F : ℕ → ℕ → ℕ → ℕ → ℕ → ℕ → ℕ → ℕ) (K : ℕ → ℕ → ℕ → ℕ → ℕ)
    (e : ∀ i js t a b c d, F i js t a b c d = let m := bk_out w0 w1 w2 w3 w4 i (js % 32); let f (o m x : ℕ) := if t % 4 = o then m + 65536 * x else x
      if js = 0 then K a b c d else if js = 0 then 0 else F i (js / 32) (t / 4) (f 0 m a) (f 3 (65535 - m) b) (f 2 m c) (f 1 (65535 - m) d)) :
    let μ := legsOf s (codeOf D O) ν u; F (bk_lo s (u + 1)) (bk_legs s u) (bk_codesAt s D O u) 0 0 0 0 = K (pack (μ 0)) (pack (μ 1)) (pack (μ 2)) (pack (μ 3)) := by
  let p (f n x : ℕ) := ((List.range n).filter (codeAt s (codeOf D O) u · = (4 - f) % 4)).foldr (fun l => (digit (turn f (outAt s ν u l)) + 65536 * ·)) x
  have (f : _) : pack (legsOf s (codeOf D O) ν u f) = p f (bk_k s) 0 := by rw [legs_eq S, pack, Nat.ofDigits_eq_foldr, List.foldr_map, List.foldr_map]; /-> ⊢ List.foldr (fun x y => ↑(digit (turn (↑f) (outAt s ν u x))) + 65536 * y) 0 (List.filter (fun x => decide (codeAt s (codeOf D O) u x = (4 - ↑f) % 4)) (List.range (bk_k s))) = p (↑f) (bk_k s) 0 -/ rfl
  have q (f n x) : p f (n + 1) x = p f n (if codeAt s (codeOf D O) u n = (4 - f) % 4 then digit (turn f (outAt s ν u n)) + 65536 * x else x) := by
    simp [p, List.range_succ, List.foldr_filter]
  simp only [this]
  --> ⊢ … = K (p (↑0) (bk_k s) 0) (p (↑1) (bk_k s) 0) (p (↑2) (bk_k s) 0) (p (↑3) (bk_k s) 0)
  refine legs_induction S u (fun n js => ∀ a b c d, F (bk_lo s (u + 1)) js (bk_local D (bk_lo s (u + 1)) js + 2 * bk_local O (bk_lo s (u + 1)) js) a b c d =
    K (p 0 n a) (p 1 n b) (p 2 n c) (p 3 n d)) (e _ _ _) (fun n _ js t ih => ?_) (fun n hn js z k t a b ih _ _ _ _ => ?_) ..
  --> n : ℕ;  x✝ : n < bk_k s;  js : ℕ;  t : ¬Touch s u n
  --> ih : ∀ (a b c d : ℕ), F (bk_lo s (u + 1)) js (bk_local D (bk_lo s (u + 1)) js + 2 * bk_local O (bk_lo s (u + 1)) js) a b c d = K (p 0 n a) (p 1 n b) (p 2 n c) (p 3 n d)
  --> ⊢ ∀ (a b c d : ℕ), F (bk_lo s (u + 1)) js (bk_local D (bk_lo s (u + 1)) js + 2 * bk_local O (bk_lo s (u + 1)) js) a b c d = K (p 0 (n + 1) a) (p 1 (n + 1) b) (p 2 (n + 1) c) (p 3 (n + 1) d)
  · simpa only [q, if_neg fun e : codeAt s _ u n = _ % 4 => t (codeAt_lt.1 (e.trans_lt (Nat.mod_lt _ four_pos)))]
  --> n : ℕ;  hn : n < bk_k s;  js : ℕ;  z : js ≠ 0;  k : n < 31;  t : Touch s u n;  a : js % 32 = n + 1
  --> b : n + 1 ≤ bk_lo s (u + 1) ↔ bk_a s n = u
  --> ih : ∀ (a b c d : ℕ), F (bk_lo s (u + 1)) (js / 32) (bk_local D (bk_lo s (u + 1)) (js / 32) + 2 * bk_local O (bk_lo s (u + 1)) (js / 32)) a b c d = K (p 0 n a) (p 1 n b) (p 2 n c) (p 3 n d)
  --> ⊢ F (bk_lo s (u + 1)) js (bk_local D (bk_lo s (u + 1)) js + 2 * bk_local O (bk_lo s (u + 1)) js) x✝³ x✝² x✝¹ x✝ = K (p 0 (n + 1) x✝³) (p 1 (n + 1) x✝²) (p 2 (n + 1) x✝¹) (p 3 (n + 1) x✝)
  have := out_eq S (h n hn) b
  --> this : Digit (bk_out w0 w1 w2 w3 w4 (bk_lo s (u + 1)) (n + 1)) (outAt s ν u n)
  rw [e]
  --> ⊢ (let m := bk_out w0 w1 w2 w3 w4 (bk_lo s (u + 1)) (js % 32); let f := fun o m x => if … % 4 = o then m + 65536 * x else x; if js = 0 then K x✝³ x✝² x✝¹ x✝ else if js = 0 then 0 else F (bk_lo s (u + 1)) (js / 32) ((bk_local D (bk_lo s (u + 1)) js + 2 * bk_local O (bk_lo s (u + 1)) js) / 4) (f 0 m x✝³) (f 3 (65535 - m) x✝²) (f 2 m x✝¹) (f 1 (65535 - m) x✝)) = …
  simp only [z, if_false, local_step k t a b, ih, q, a]
  simp [turn, ← this.1, ← this.reverse.1]

theorem covered_iff : Covered (legsOf s c ν u) ↔ cnt s c u 0 0 = cnt s c u 0 3 ∧ cnt s c u 0 1 = cnt s c u 0 2 ∧ bk_lim (cnt s c u 0 0) (cnt s c u 0 2) ≠ 0 := by
  simp only [Covered, length_legs S, eq_comm (a := cnt s c u 0 1)]; /-> ⊢ cnt s c u 0 ((4 - ↑0) % 4) = cnt s c u 0 ((4 - ↑1) % 4) ∧ cnt s c u 0 ((4 - ↑2) % 4) = cnt s c u 0 ((4 - ↑3) % 4) ∧ bk_lim (cnt s c u 0 ((4 - ↑0) % 4)) (cnt s c u 0 ((4 - ↑2) % 4)) ≠ 0 ↔ cnt s c u 0 0 = cnt s c u 0 3 ∧ cnt s c u 0 2 = cnt s c u 0 1 ∧ … -/ rfl

theorem covered_cnt (hu : u < bk_nv s) (h : Covered (legsOf s c ν u)) : cnt s c u 0 0 + cnt s c u 0 2 = bk_h s u + 2 ∧ ∀ i, ∀ o < 4, cnt s c u i o ≤ 4 := by
  rw [covered_iff S] at h
  --> h : cnt s c u 0 0 = cnt s c u 0 3 ∧ cnt s c u 0 1 = cnt s c u 0 2 ∧ bk_lim (cnt s c u 0 0) (cnt s c u 0 2) ≠ 0
  have := (ite_ne_right_iff.1 h.2.2).1
  --> this : cnt s c u 0 0 < 5 ∧ cnt s c u 0 2 < 5 ∧ 2 ≤ cnt s c u 0 0 + cnt s c u 0 2
  have d := @sum_cnt s u 0 c
  --> d : cnt s c u 0 0 + cnt s c u 0 1 + cnt s c u 0 2 + cnt s c u 0 3 = ∑ l ∈ Ico 0 (bk_k s), if Touch s u l then 1 else 0
  rw [← range_eq_Ico, ← bk_deg, (deg_eq S hu).1] at d
  --> d : cnt s c u 0 0 + cnt s c u 0 1 + cnt s c u 0 2 + cnt s c u 0 3 = 2 * bk_h s u + 4
  exact ⟨by omega, fun i o _ => le_trans (b := cnt s c u 0 o) (sum_le_sum_of_subset (Ico_subset_Ico_left i.zero_le)) (by interval_cases o <;> omega)⟩

theorem ok_state [F : Fact NumBkLegs.Facts] (hu : u < bk_nv s) (ν) : bk_ok (state s c u 0) = if Covered (legsOf s c ν u) then bk_h s u + 2 else 0 := by
  by_cases h : state s c u 0 ≠ 0 ∨ Covered (legsOf s c ν u)
  --> h : state s c u 0 ≠ 0 ∨ Covered (legsOf s c ν u)
  · simp (disch := decide) only [bk_ok, has_state (h.imp_right fun h => (covered_cnt S hu h).2 0)]
    --> ⊢ (if cnt s c u 0 0 = cnt s c u 0 3 ∧ cnt s c u 0 1 = cnt s c u 0 2 ∧ bk_lim (cnt s c u 0 0) (cnt s c u 0 2) ≠ 0 then cnt s c u 0 0 + cnt s c u 0 2 else 0) = …
    exact if_ctx_congr (covered_iff S).symm (fun h => (covered_cnt S hu h).1) fun _ => rfl
  --> h : ¬(state s c u 0 ≠ 0 ∨ Covered (legsOf s c ν u))
  rw [not_or, not_not] at h
  --> h : state s c u 0 = 0 ∧ ¬Covered (legsOf s c ν u)
  rw [h.1, if_neg h.2]; /-> ⊢ bk_ok 0 = 0 -/ exact if_neg (·.2.2 F.1.1.1)

theorem at_eq [Fact NumBkLegs.Facts] (h : Holds s w0 w1 w2 w3 w4 ν) (hu : u < bk_nv s) : bk_at s w0 w1 w2 w3 w4 u (bk_codesAt s D O u) = signed s (codeOf D O) ν u := by
  suffices bk_parity (bk_legs s u) (bk_codesAt s D O u) (state s (codeOf D O) u (bk_k s)) 0 = if Covered (legsOf s (codeOf D O) ν u) then (swaps s (codeOf D O) u + 0) % 2 else 2 by
    --> this : bk_parity (bk_legs s u) (bk_codesAt s D O u) (state s (codeOf D O) u (bk_k s)) 0 = if Covered (legsOf s (codeOf D O) ν u) then (swaps s (codeOf D O) u + 0) % 2 else 2
    rw [state, if_neg (lt_irrefl _)] at this
    --> this : bk_parity (bk_legs s u) (bk_codesAt s D O u) 624 0 = …
    rw [bk_at, bk_handle, this, gather_eq S h (bk_tuple w0 w1 w2 w3 w4) vx_find (bk_tuple.eq_1 _ _ _ _ _), signed]
    split; /-> h✝ : Covered (legsOf s (codeOf D O) ν u)  ⊢ (if (swaps s (codeOf D O) u + 0) % 2 = 2 then 0 else 2 * vx_find (pack (legsOf s (codeOf D O) ν u 0)) (pack (legsOf s (codeOf D O) ν u 1)) (pack (legsOf s (codeOf D O) ν u 2)) (pack (legsOf s (codeOf D O) ν u 3)) + (swaps s (codeOf D O) u + 0) % 2) = 2 * handle (legsOf s (codeOf D O) ν u) + swaps s (codeOf D O) u % 2 -/ exacts [if_neg (Nat.mod_lt _ two_pos).ne, rfl]
  refine legs_induction S u (fun n js => ∀ e, bk_parity js (bk_local D (bk_lo s (u + 1)) js + 2 * bk_local O (bk_lo s (u + 1)) js) (state s (codeOf D O) u n) e =
    if Covered (legsOf s (codeOf D O) ν u) then (∑ j ∈ range n, ∑ i ∈ Ico (j + 1) (bk_k s), clash (codeAt s (codeOf D O) u j) (codeAt s (codeOf D O) u i) + e) % 2 else 2)
    (fun e => ?_) (fun n hn js t ih => ?_) (fun n hn js z k t a b ih e => ?_) 0
  --> e : ℕ
  --> ⊢ bk_parity 0 (bk_local D (bk_lo s (u + 1)) 0 + 2 * bk_local O (bk_lo s (u + 1)) 0) (state s (codeOf D O) u 0) e = if Covered (legsOf s (codeOf D O) ν u) then (∑ j ∈ range 0, ∑ i ∈ Ico (j + 1) (bk_k s), clash (codeAt s (codeOf D O) u j) (codeAt s (codeOf D O) u i) + e) % 2 else 2
  · rw [bk_parity, if_pos rfl, ok_state S hu ν]; /-> ⊢ (if (if Covered (legsOf s (codeOf D O) ν u) then bk_h s u + 2 else 0) = 0 then 2 else e % 2) = … -/ split <;> simp
  --> n : ℕ;  hn : n < bk_k s;  js : ℕ;  t : ¬Touch s u n
  --> ih : ∀ (e : ℕ), bk_parity js (bk_local D (bk_lo s (u + 1)) js + 2 * bk_local O (bk_lo s (u + 1)) js) (state s (codeOf D O) u n) e = if Covered (legsOf s (codeOf D O) ν u) then (∑ j ∈ range n, ∑ i ∈ Ico (j + 1) (bk_k s), clash (codeAt s (codeOf D O) u j) (codeAt s (codeOf D O) u i) + e) % 2 else 2
  --> ⊢ ∀ (e : ℕ), bk_parity js (bk_local D (bk_lo s (u + 1)) js + 2 * bk_local O (bk_lo s (u + 1)) js) (state s (codeOf D O) u (n + 1)) e = if Covered (legsOf s (codeOf D O) ν u) then (∑ j ∈ range (n + 1), ∑ i ∈ Ico (j + 1) (bk_k s), clash (codeAt s (codeOf D O) u j) (codeAt s (codeOf D O) u i) + e) % 2 else 2
  · rw [state, if_pos hn, if_neg t] at ih
    --> ih : ∀ (e : ℕ), bk_parity js … (state s (codeOf D O) u (n + 1)) e = …
    rwa [sum_range_succ, sum_eq_zero (f := fun _ => clash ..) fun _ _ => if_neg (not_and_of_not_left _ (mt codeAt_lt.1 t))]
  --> n : ℕ;  hn : n < bk_k s;  js : ℕ;  z : js ≠ 0;  k : n < 31;  t : Touch s u n;  a : js % 32 = n + 1
  --> b : n + 1 ≤ bk_lo s (u + 1) ↔ bk_a s n = u
  --> ih : ∀ (e : ℕ), bk_parity (js / 32) (bk_local D (bk_lo s (u + 1)) (js / 32) + 2 * bk_local O (bk_lo s (u + 1)) (js / 32)) (state s (codeOf D O) u n) e = if Covered (legsOf s (codeOf D O) ν u) then (∑ j ∈ range n, ∑ i ∈ Ico (j + 1) (bk_k s), clash (codeAt s (codeOf D O) u j) (codeAt s (codeOf D O) u i) + e) % 2 else 2
  --> e : ℕ
  --> ⊢ bk_parity js (bk_local D (bk_lo s (u + 1)) js + 2 * bk_local O (bk_lo s (u + 1)) js) (state s (codeOf D O) u (n + 1)) e = if Covered (legsOf s (codeOf D O) ν u) then (∑ j ∈ range (n + 1), ∑ i ∈ Ico (j + 1) (bk_k s), clash (codeAt s (codeOf D O) u j) (codeAt s (codeOf D O) u i) + e) % 2 else 2
  rw [state, if_pos hn, if_pos t] at ih
  --> ih : ∀ (e : ℕ), bk_parity (js / 32) … (bk_add (state s (codeOf D O) u (n + 1)) (codeAt s (codeOf D O) u n)) e = …
  rw [bk_parity, if_neg z, (local_step k t a b).2, (local_step k t a b).1, ih, sum_range_succ]
  refine if_ctx_congr .rfl (fun h => ?_) fun _ => rfl
  --> h : Covered (legsOf s (codeOf D O) ν u)  ⊢ (long)
  replace h := has_state (.inr ((covered_cnt S hu h).2 (n + 1)))
  --> h : ∀ o < 4, bk_has (state s (codeOf D O) u (n + 1)) o = cnt s (codeOf D O) u (n + 1) o  ⊢ (long)
  rw [← (local_step k t a b).1]
  generalize bk_local D _ js + _ = x, codeOf D O = c at h ⊢
  --> x : ℕ;  c : ℕ → ℕ;  h : ∀ o < 4, bk_has (state s c u (n + 1)) o = cnt s c u (n + 1) o
  --> ⊢ (∑ j ∈ range n, ∑ i ∈ Ico (j + 1) (bk_k s), clash (codeAt s c u j) (codeAt s c u i) + (e + if (x + x / 2) % 2 = 0 then state s c u (n + 1) % 5 else state s c u (n + 1) + state s c u (n + 1) / 5 % 5)) % 2 = (∑ x ∈ range n, ∑ i ∈ Ico (x + 1) (bk_k s), clash (codeAt s c u x) (codeAt s c u i) + ∑ i ∈ Ico (n + 1) (bk_k s), clash (x % 4) (codeAt s c u i) + e) % 2
  clear * - h
  have p : ∀ n < 625, n % 5 ≡ bk_has n 0 [MOD 2] ∧ n + n / 5 % 5 ≡ bk_has n 0 + (bk_has n 2 + bk_has n 3) [MOD 2] := by clear * -; decide +kernel
  rw [add_assoc, add_comm e]
  --> ⊢ (… + ((if (x + x / 2) % 2 = 0 then state s c u (n + 1) % 5 else …) + e)) % 2 = (… + (… + e)) % 2
  refine Nat.ModEq.add_left _ (.add_right _ ?_)
  --> ⊢ … ≡ … [MOD 2]
  have (o : ℕ) : clash (x % 4) o = (if o = 0 then 1 else 0) + if (x + x / 2) % 2 = 0 then 0 else (if o = 2 then 1 else 0) + if o = 3 then 1 else 0 := by
    rw [show (x + x / 2) % 2 = (x % 4 + x % 4 / 2) % 2 by rw [Nat.add_mod (x % 4), Nat.mod_mul_right_div_self x 2 2]; /-> ⊢ (x + x / 2) % 2 = (x % 4 % 2 + x / 2 % 2 % 2) % 2 -/ simp]
    --> ⊢ clash (x % 4) o = (if o = 0 then 1 else 0) + if (x % 4 + x % 4 / 2) % 2 = 0 then 0 else …
    have := x.mod_lt four_pos
    --> this : x % 4 < 4
    interval_cases x % 4 <;> rcases o with _ | _ | _ | _ | o <;> simp [clash, add_assoc]
  split_ifs with e <;> simp (disch := decide) only [this, e, if_true, add_zero, if_false, sum_add_distrib, ← cnt.eq_1, ← h, p _ (state_lt ..)]

theorem reverse_eq : ∃ e < 3, bk_parity (bk_legs s u) (bk_codesAt s D O u) 624 0 = e ∧ bk_reverse (trail s (codeOf D O) u 0) 0 0 = 4 * bk_codesAt s D O u + e := by
  have (js t n e : _) : bk_parity js t n e < 3 := by fun_induction bk_parity js t n e <;> first | assumption | omega
  refine ⟨_, this .., rfl, (legs_induction S u (fun n js => ∃ y, bk_parity y = bk_parity js ∧ bk_reverse (trail s (codeOf D O) u 0) 0 0 =
    bk_reverse (trail s (codeOf D O) u n) y (bk_local D (bk_lo s (u + 1)) js + 2 * bk_local O (bk_lo s (u + 1)) js)) ⟨0, rfl, by simp [bk_local]⟩
    (fun n hn js t ih => by rwa [trail.eq_1 _ _ _ n, if_pos hn, if_neg t] at ih) fun n hn js z k t a b ⟨y, p, q⟩ => ⟨32 * y + 1, ?_, ?_⟩).elim fun y h => ?_⟩
  --> n : ℕ;  hn : n < bk_k s;  js : ℕ;  z : js ≠ 0;  k : n < 31;  t : Touch s u n;  a : js % 32 = n + 1
  --> b : n + 1 ≤ bk_lo s (u + 1) ↔ bk_a s n = u
  --> x✝ : ∃ y, bk_parity y = bk_parity (js / 32) ∧ bk_reverse (trail s (codeOf D O) u 0) 0 0 = bk_reverse (trail s (codeOf D O) u n) y (bk_local D (bk_lo s (u + 1)) (js / 32) + 2 * bk_local O (bk_lo s (u + 1)) (js / 32))
  --> y : ℕ;  p : bk_parity y = bk_parity (js / 32)
  --> q : bk_reverse (trail s (codeOf D O) u 0) 0 0 = bk_reverse (trail s (codeOf D O) u n) y (bk_local D (bk_lo s (u + 1)) (js / 32) + 2 * bk_local O (bk_lo s (u + 1)) (js / 32))
  --> ⊢ bk_parity (32 * y + 1) = bk_parity js
  · ext; /-> ⊢ bk_parity (32 * y + 1) x✝² x✝¹ x✝ = bk_parity js x✝² x✝¹ x✝ -/ rw [bk_parity.eq_1 js, bk_parity, if_neg z, if_neg (by omega), ← p, show (32 * y + 1) / 32 = y by omega]
  --> n : ℕ;  hn : n < bk_k s;  js : ℕ;  z : js ≠ 0;  k : n < 31;  t : Touch s u n;  a : js % 32 = n + 1
  --> b : n + 1 ≤ bk_lo s (u + 1) ↔ bk_a s n = u
  --> x✝ : ∃ y, bk_parity y = bk_parity (js / 32) ∧ bk_reverse (trail s (codeOf D O) u 0) 0 0 = bk_reverse (trail s (codeOf D O) u n) y (bk_local D (bk_lo s (u + 1)) (js / 32) + 2 * bk_local O (bk_lo s (u + 1)) (js / 32))
  --> y : ℕ;  p : bk_parity y = bk_parity (js / 32)
  --> q : bk_reverse (trail s (codeOf D O) u 0) 0 0 = bk_reverse (trail s (codeOf D O) u n) y (bk_local D (bk_lo s (u + 1)) (js / 32) + 2 * bk_local O (bk_lo s (u + 1)) (js / 32))
  --> ⊢ … = bk_reverse (trail s (codeOf D O) u (n + 1)) (32 * y + 1) (bk_local D (bk_lo s (u + 1)) js + 2 * bk_local O (bk_lo s (u + 1)) js)
  · have := @local_step s D O u _ n js k t a b; have := (decode_eq s (codeOf D O) u (n + 1)).2
    --> this✝ : (bk_local D (bk_lo s (u + 1)) js + 2 * bk_local O (bk_lo s (u + 1)) js) % 4 = codeAt s (codeOf D O) u n ∧ (bk_local D (bk_lo s (u + 1)) js + 2 * bk_local O (bk_lo s (u + 1)) js) / 4 = bk_local D (bk_lo s (u + 1)) (js / 32) + 2 * bk_local O (bk_lo s (u + 1)) (js / 32)
    --> this : 0 < trail s (codeOf D O) u (n + 1)
    rw [q, trail, if_pos hn, if_pos t, bk_reverse, if_neg (by omega)]; /-> ⊢ bk_reverse ((4 * trail s (codeOf D O) u (n + 1) + codeAt s (codeOf D O) u n) / 4) (32 * y + 1) (4 * (bk_local D (bk_lo s (u + 1)) (js / 32) + 2 * bk_local O (bk_lo s (u + 1)) (js / 32)) + (4 * trail s (codeOf D O) u (n + 1) + codeAt s (codeOf D O) u n) % 4) = … -/ congr 1 <;> omega
  --> y : ℕ
  --> h : bk_parity y = bk_parity (bk_legs s u) ∧ bk_reverse (trail s (codeOf D O) u 0) 0 0 = bk_reverse (trail s (codeOf D O) u (bk_k s)) y (bk_local D (bk_lo s (u + 1)) (bk_legs s u) + 2 * bk_local O (bk_lo s (u + 1)) (bk_legs s u))
  --> ⊢ … = 4 * bk_codesAt s D O u + bk_parity (bk_legs s u) (bk_codesAt s D O u) 624 0
  rw [h.2, trail, if_neg (lt_irrefl _), bk_reverse, h.1]; /-> ⊢ (if 1 < 4 then 4 * (bk_local D (bk_lo s (u + 1)) (bk_legs s u) + 2 * bk_local O (bk_lo s (u + 1)) (bk_legs s u)) + bk_parity (bk_legs s u) (bk_local D (bk_lo s (u + 1)) (bk_legs s u) + 2 * bk_local O (bk_lo s (u + 1)) (bk_legs s u)) 624 0 else bk_reverse (1 / 4) (32 * y + 1) (4 * (bk_local D (bk_lo s (u + 1)) (bk_legs s u) + 2 * bk_local O (bk_lo s (u + 1)) (bk_legs s u)) + 1 % 4)) = … -/ rfl

theorem vertexAt_eq (hu : u < bk_nv s) : vertexAt s c ν u = if Covered (legsOf s c ν u) then (-1) ^ signed s c ν u * J (legsOf s c ν u) else 0 := by
  rw [vertexAt, signed]
  --> ⊢ (-1) ^ swaps s c u * f₁ (bk_k s) (legsAt (lines s c ν) u) = if Covered (legsOf s c ν u) then ((-1) ^ if Covered (legsOf s c ν u) then 2 * handle (legsOf s c ν u) + swaps s c u % 2 else 0) * J (legsOf s c ν u) else 0
  split_ifs with h
  --> h : Covered (legsOf s c ν u)
  --> ⊢ … = (-1) ^ (2 * handle (legsOf s c ν u) + swaps s c u % 2) * J (legsOf s c ν u)
  · obtain ⟨a, b⟩ := covered_cnt S hu h
    --> a : cnt s c u 0 0 + cnt s c u 0 2 = bk_h s u + 2;  b : ∀ (i o : ℕ), o < 4 → cnt s c u i o ≤ 4
    have := S.lim u hu _ (Nat.lt_succ_of_le (b 0 0 four_pos))
    --> this : bk_lim (cnt s c u 0 0) (bk_deg s u / 2 - cnt s c u 0 0) = 0 ∨ bk_k s ≤ bk_lim (cnt s c u 0 0) (bk_deg s u / 2 - cnt s c u 0 0)
    rw [show bk_deg s u / 2 - cnt s c u 0 0 = cnt s c u 0 2 by have := deg_eq S hu; omega] at this
    --> this : bk_lim (cnt s c u 0 0) (cnt s c u 0 2) = 0 ∨ bk_k s ≤ bk_lim (cnt s c u 0 0) (cnt s c u 0 2)
    rw [f₁, if_pos (by simpa [length_legs S] using this.resolve_left ((covered_iff S).1 h).2.2), pow_add, pow_mul, ← neg_one_pow_eq_pow_mod_two]; /-> ⊢ (-1) ^ swaps s c u * vertex Model.g₀ Model.T₀ (legsAt (lines s c ν) u) = ((-1) ^ 2) ^ handle (legsOf s c ν u) * (-1) ^ swaps s c u * J (legsOf s c ν u) -/ simp [J]
  --> h : ¬Covered (legsOf s c ν u)  ⊢ (-1) ^ swaps s c u * f₁ (bk_k s) (legsAt (lines s c ν) u) = 0
  exact mul_eq_zero_of_right _ (ite_eq_right_iff.2 fun g => div_eq_zero_iff.2 (.inl (moment_charged _ _ fun e => h ⟨e.1, e.2, (S.k_pos.trans_le g).ne'⟩)))

theorem hasType {μ} (h : ∀ l < bk_k s, Touch s u l → Low (ν l)) (e : μ = legsOf s c ν u) (g : Covered μ) :
    HasType (pack (μ 0)) (pack (μ 1)) (pack (μ 2)) (pack (μ 3)) (μ 0).length (μ 2).length ∧ legs (pack (μ 0)) (pack (μ 1)) (pack (μ 2)) (pack (μ 3)) = μ := by
  have (f : _) : word (pack (μ f)) = μ f := word_pack (by
    --> f : Fin 4  ⊢ ∀ n ∈ μ f, level n < 32767
    simp only [e, legs_eq S, List.forall_mem_map, level_turn, level_outAt, List.mem_filter, List.mem_range, decide_eq_true_eq]
    --> ⊢ ∀ (j : ℕ), j < bk_k s ∧ codeAt s c u j = (4 - ↑f) % 4 → level (ν j) < 32767
    exact fun l m => (h l m.1 (codeAt_lt.1 (m.2.trans_lt (Nat.mod_lt _ four_pos)))).trans (by simp))
  have l := (ite_ne_right_iff.1 g.2.2).1
  --> l : (μ 0).length < 5 ∧ (μ 2).length < 5 ∧ 2 ≤ (μ 0).length + (μ 2).length
  exact ⟨⟨by omega, by simp only [this, g.1, g.2.1, and_self]⟩, by simp only [legs, this]; /-> ⊢ ![μ 0, μ 1, μ 2, μ 3] = μ -/ exact FinVec.etaExpand_eq μ⟩

theorem entry [V : Fact VertexOK] (h : ∀ l < bk_k s, Low (ν l)) (hu : u < bk_nv s) {g μ} (hg : g = signed s c ν u) (hμ : μ = legsOf s c ν u) :
    g = 0 ∧ vertexAt s c ν u = 0 ∨ vertexAt s c ν u = (-1) ^ g * J μ ∧
    ∃ a ≤ 4, ∃ b ≤ 4, a + b = bk_h s u + 2 ∧ Entry (pack (μ 0)) (pack (μ 1)) (pack (μ 2)) (pack (μ 3)) a b (g / 2) (vx_class (g / 2)) μ := by
  rw [vertexAt_eq S hu, ← hg]
  --> ⊢ g = 0 ∧ (if Covered (legsOf s c ν u) then (-1) ^ g * J (legsOf s c ν u) else 0) = 0 ∨ (if Covered (legsOf s c ν u) then (-1) ^ g * J (legsOf s c ν u) else 0) = (-1) ^ g * J μ ∧ …
  rw [signed] at hg
  --> hg : g = if Covered (legsOf s c ν u) then 2 * handle (legsOf s c ν u) + swaps s c u % 2 else 0
  split_ifs at hg ⊢ with C
  swap; /-> C : ¬Covered (legsOf s c ν u);  hg : g = 0  ⊢ g = 0 ∧ 0 = 0 ∨ 0 = (-1) ^ g * J μ ∧ … -/ · exact .inl ⟨hg, rfl⟩
  --> C : Covered (legsOf s c ν u);  hg : g = 2 * handle (legsOf s c ν u) + swaps s c u % 2
  --> ⊢ g = 0 ∧ (-1) ^ g * J (legsOf s c ν u) = 0 ∨ (-1) ^ g * J (legsOf s c ν u) = (-1) ^ g * J μ ∧ …
  obtain ⟨T, e⟩ := hasType S (fun l a _ => h l a) hμ (hμ ▸ C)
  --> T : HasType (pack (μ 0)) (pack (μ 1)) (pack (μ 2)) (pack (μ 3)) (μ 0).length (μ 2).length
  --> e : legs (pack (μ 0)) (pack (μ 1)) (pack (μ 2)) (pack (μ 3)) = μ
  refine .inr ⟨hμ ▸ rfl, _, T.le.1, _, T.le.2, by simpa [hμ, length_legs S] using (covered_cnt S hu C).1, ?_⟩
  --> ⊢ Entry (pack (μ 0)) (pack (μ 1)) (pack (μ 2)) (pack (μ 3)) (μ 0).length (μ 2).length (g / 2) (vx_class (g / 2)) μ
  have := V.1.entry T
  --> this : Entry (pack (μ 0)) (pack (μ 1)) (pack (μ 2)) (pack (μ 3)) (μ 0).length (μ 2).length (vx_find (pack (μ 0)) (pack (μ 1)) (pack (μ 2)) (pack (μ 3))) (vx_class (vx_find (pack (μ 0)) (pack (μ 1)) (pack (μ 2)) (pack (μ 3)))) (legs (pack (μ 0)) (pack (μ 1)) (pack (μ 2)) (pack (μ 3)))
  rwa [e, ← handle, show handle μ = g / 2 by rw [hμ]; omega] at this

theorem graphSum_eq : (-1) ^ bk_neg * graphSum s = ∑ ν ∈ flows s, flowSum s ν := by
  have : codes s 0 = {c ∈ funs (range 4) (bk_k s) 0 | c (bk_k s - 1) = 0} := by
    ext c; have := S.k_pos
    --> c : ℕ → ℕ;  this : 0 < bk_k s
    --> ⊢ c ∈ codes s 0 ↔ c ∈ {c ∈ funs (range 4) (bk_k s) 0 | c (bk_k s - 1) = 0}
    simp [codes, mem_funs]; clear S; /-> ⊢ ((∀ l < bk_k s - 1, c l < 4) ∧ ∀ (l : ℕ), bk_k s ≤ l + 1 → c l = 0) ↔ ((∀ l < bk_k s, c l < 4) ∧ ∀ (l : ℕ), bk_k s ≤ l → c l = 0) ∧ c (bk_k s - 1) = 0 -/ grind
  rw [graphSum, flows, sum_filter]
  --> ⊢ (-1) ^ bk_neg * ∑ ν ∈ funs univ (bk_k s) 0, ∑ c ∈ funs (range 4) (bk_k s) 0, reduced s c ν = ∑ a ∈ funs univ (bk_k s) 0, if ZMod.val (a (bk_k s - 1)) = level (a (bk_k s - 1)) then flowSum s a else 0
  simp only [flowSum, this, sum_filter, mul_sum, ite_sum_zero, reduced, mul_ite, mul_zero, ← ite_and, ← Complex.re_ofReal_mul]
  --> ⊢ (∑ x ∈ funs univ (bk_k s) 0, ∑ x_1 ∈ funs (range 4) (bk_k s) 0, if x_1 (bk_k s - 1) = 0 ∧ ZMod.val (x (bk_k s - 1)) = level (x (bk_k s - 1)) then (↑((-1) ^ bk_neg) * summand s x_1 x).re else 0) = ∑ x ∈ funs univ (bk_k s) 0, ∑ x_1 ∈ funs (range 4) (bk_k s) 0, if ZMod.val (x (bk_k s - 1)) = level (x (bk_k s - 1)) ∧ x_1 (bk_k s - 1) = 0 then term s x_1 x else 0
  refine sum_congr rfl fun _ _ => sum_congr rfl fun _ _ => if_congr and_comm (congrArg _ ?_) rfl
  --> x✝³ : ℕ → Freq;  x✝² : x✝³ ∈ funs univ (bk_k s) 0;  x✝¹ : ℕ → ℕ;  x✝ : x✝¹ ∈ funs (range 4) (bk_k s) 0
  --> ⊢ ↑((-1) ^ bk_neg) * summand s x✝¹ x✝³ = ((-1) ^ (bk_neg + bk_odd s) * ∏ u ∈ range (bk_nv s), vertexAt s x✝¹ x✝³ u) * ∑ x ∈ places (bk_v s), lineProd s x✝¹ x✝³ x
  push_cast [summand]; /-> ⊢ (-1) ^ bk_neg * (((-1) ^ bk_odd s * …) * …) = ((-1) ^ (bk_neg + bk_odd s) * ∏ u ∈ range (bk_nv s), vertexAt s x✝¹ x✝³ u) * ∑ x ∈ places (bk_v s), lineProd s x✝¹ x✝³ x -/ ring

end
end Hub.Bulk
end

section -- Hub.Bulk.Sign
/-! The sign of a graph is a product of local signs. -/

namespace Hub.Bulk.Th
noncomputable section
open Finset Numerics Hub.Graph

def parity : List ℕ → ℤ
  | [] => 1
  | a :: l => (-1) ^ l.countP (· < a) * parity l

theorem parity_skew : Skew parity := fun l a b r h => by
  --> ⊢ parity (l ++ a :: b :: r) = -parity (l ++ b :: a :: r)
  induction l with
  --> ⊢ parity ([] ++ a :: b :: r) = -parity ([] ++ b :: a :: r)
  | nil => rcases h.lt_or_gt with h | h <;> simp [parity, h, h.not_gt] <;> ring
  --> x : ℕ;  ih : parity (l ++ a :: b :: r) = -parity (l ++ b :: a :: r)
  --> ⊢ parity (x :: l ++ a :: b :: r) = -parity (x :: l ++ b :: a :: r)
  | cons x l ih => simp [parity, ih, ((List.Perm.swap b a r).countP_eq _)]

theorem matchSign_parity {a b : List ℕ} (h : a.Perm b) : matchSign a b = parity a * parity b := by
  induction a generalizing b with
  --> h : [].Perm b  ⊢ matchSign [] b = parity [] * parity b
  | nil => rw [← h.nil_eq]; /-> ⊢ matchSign [] [] = parity [] * parity [] -/ rfl
  | cons x a ih =>
    --> x : ℕ;  ih : ∀ {b : List ℕ}, a.Perm b → matchSign a b = parity a * parity b;  h : (x :: a).Perm b
    --> ⊢ matchSign (x :: a) b = parity (x :: a) * parity b
    rw [List.cons_perm_iff_perm_erase] at h
    --> h : x ∈ b ∧ a.Perm (b.erase x)
    rw [matchSign, if_pos h.1, ih h.2, parity_skew.front h.1, parity, parity, h.2.countP_eq]
    --> ⊢ (-1) ^ List.idxOf x b * (parity a * parity (b.erase x)) = (-1) ^ List.countP (fun x_1 => decide (x_1 < x)) (b.erase x) * parity a * ((-1) ^ List.idxOf x b * ((-1) ^ List.countP (fun x_1 => decide (x_1 < x)) (b.erase x) * parity (b.erase x)))
    ring_nf; /-> ⊢ parity a * parity (b.erase x) * (-1) ^ List.idxOf x b = parity a * parity (b.erase x) * (-1) ^ List.idxOf x b * (-1) ^ (… * 2) -/ simp [pow_mul']

theorem parity_range (n) (f : ℕ → ℕ) : parity ((List.range n).map f) = (-1) ^ ∑ l ∈ range n, ∑ i ∈ range l, if f l < f i then 1 else 0 := by
  induction n generalizing f with
  --> ⊢ parity (List.map f (List.range 0)) = (-1) ^ ∑ l ∈ range 0, ∑ i ∈ range l, if f l < f i then 1 else 0
  | zero => rfl
  | succ n ih =>
    --> ih : ∀ (f : ℕ → ℕ), parity (List.map f (List.range n)) = (-1) ^ ∑ l ∈ range n, ∑ i ∈ range l, if f l < f i then 1 else 0
    --> ⊢ parity (List.map f (List.range (n + 1))) = (-1) ^ ∑ l ∈ range (n + 1), …
    simp only [List.range_succ_eq_map, List.map_cons, List.map_map, parity, ih, sum_range_succ', sum_add_distrib, sum_range_zero, add_zero]
    --> ⊢ ((-1) ^ List.countP (fun x => decide (x < f 0)) (List.map (f ∘ Nat.succ) (List.range n)) * (-1) ^ ∑ l ∈ range n, ∑ i ∈ range l, if (f ∘ Nat.succ) l < (f ∘ Nat.succ) i then 1 else 0) = (-1) ^ ((∑ x ∈ range n, ∑ k ∈ range x, if f (x + 1) < f (k + 1) then 1 else 0) + ∑ x ∈ range n, if f (x + 1) < f 0 then 1 else 0)
    rw [pow_add, mul_comm, ← card_filter, List.countP_map, List.countP_eq_length_filter]; /-> ⊢ ((-1) ^ …) * (-1) ^ (List.filter ((fun x => decide (x < f 0)) ∘ f ∘ Nat.succ) (List.range n)).length = ((-1) ^ ∑ x ∈ range n, …) * (-1) ^ #({i ∈ range n | f (i + 1) < f 0}) -/ rfl

def key (x t : ℕ) : ℕ := (t + t / 2) % 2 + 2 * x

def less (x y : ℕ) : ℕ := if x < y then 1 else 0

theorem two_ends (x y) {t o} (ht : t < 4) (ho : o < 4) : (less y x + (if x = y then clash t o else 0) + o + 1 +
    o * less (key y o) (key x t) + (o + 1) * less (key x t) (key y o)) % 2 = 0 := by
  have (x y t o : ℕ) : less (key x t) (key y o) = if x = y then less (key 0 t) (key 0 o) else less x y := by
    split <;> exact if_congr (by unfold key; omega) rfl rfl
  rw [this, this x]
  --> ⊢ ((… + o * if y = x then less (key 0 o) (key 0 t) else less y x) + (o + 1) * if x = y then less (key 0 t) (key 0 o) else less x y) % 2 = 0
  obtain h | rfl | h := lt_trichotomy x y
  --> h : x < y
  · simp [h, h.ne, h.ne', less, h.not_gt]; /-> ⊢ (o + 1 + (o + 1)) % 2 = 0 -/ omega
  --> ⊢ (((less x x + if x = x then clash t o else 0) + o + 1 + o * if x = x then less (key 0 o) (key 0 t) else less x x) + (o + 1) * if x = x then less (key 0 t) (key 0 o) else less x x) % 2 = 0
  · simp only [less, lt_irrefl, if_true]; clear this; revert ho; revert o; revert t; /-> ⊢ ∀ {t : ℕ}, t < 4 → ∀ {o : ℕ}, o < 4 → (((if False then 1 else 0) + clash t o + o + 1 + o * if key 0 o < key 0 t then 1 else 0) + (o + 1) * if key 0 t < key 0 o then 1 else 0) % 2 = 0 -/ decide
  --> h : y < x
  · simp [h, h.ne, h.ne', less, h.not_gt]; /-> ⊢ (1 + o + 1 + o) % 2 = 0 -/ omega

theorem sum_square (F : ℕ → ℕ → ℕ) (n) : ∑ i ∈ range n, ∑ j ∈ range n, F i j = ∑ i ∈ range n, (F i i + ∑ j ∈ range i, (F i j + F j i)) := by
  induction n <;> simp [sum_range_succ, sum_add_distrib, *]; ring

variable {s : ℕ} (hs : Skel s) (c : ℕ → ℕ) (ν : ℕ → Freq)
include hs

theorem verts_lines : verts (V := ℕ) ((lines s c ν).map (·.1)) = range (bk_nv s) := by
  ext u
  --> u : ℕ  ⊢ u ∈ verts ↑(List.map (fun x => x.1) (lines s c ν)) ↔ u ∈ range (bk_nv s)
  trans ∃ l < bk_k s, bk_a s l = u ∨ bk_b s l = u
  --> ⊢ u ∈ verts ↑(List.map (fun x => x.1) (lines s c ν)) ↔ ∃ l < bk_k s, bk_a s l = u ∨ bk_b s l = u
  · simp [mem_verts, lines, edgeOf]
    --> ⊢ (∃ a < bk_k s, (if c a % 2 = 0 then bk_a s a else bk_b s a) = u ∨ (if c a % 2 = 0 then bk_b s a else bk_a s a) = u) ↔ …
    exact exists_congr fun l => by split <;> omega
  --> ⊢ (∃ l < bk_k s, bk_a s l = u ∨ bk_b s l = u) ↔ u ∈ range (bk_nv s)
  refine ⟨fun ⟨l, a, b⟩ => mem_range.2 (by have := hs.ends l a; omega), fun h => ?_⟩
  --> h : u ∈ range (bk_nv s)  ⊢ ∃ l < bk_k s, bk_a s l = u ∨ bk_b s l = u
  simpa [bk_deg, card_pos, filter_nonempty_iff] using four_pos.trans_le (hs.deg u (mem_range.1 h)).2.1

theorem sign_lines (h : ∀ u, Neutral fun f => (legsAt (lines s c ν) u f).length) :
    (-1) ^ sk_cross s * graphSign ((lines s c ν).map (·.1)) = (-1) ^ (∑ l ∈ range (bk_k s), c l + ∑ u ∈ range (bk_nv s), swaps s c u) := by
  have p : (((lines s c ν).map (·.1)).map fun e => (e.spin, e.src)).Perm (((lines s c ν).map (·.1)).map fun e => (e.spin, e.dst)) := by
    refine List.perm_iff_count.2 fun ⟨σ, u⟩ => ?_
    --> x✝ : Fin 2 × ℕ;  σ : Fin 2;  u : ℕ  ⊢ List.count (σ, u) … = List.count (σ, u) …
    simp only [List.count, List.countP_map]
    --> ⊢ List.countP (((fun x => x == (σ, u)) ∘ fun e => (e.spin, e.src)) ∘ fun x => x.1) (lines s c ν) = List.countP (((fun x => x == (σ, u)) ∘ fun e => (e.spin, e.dst)) ∘ fun x => x.1) (lines s c ν)
    simp only [Neutral, legsAt, List.length_map, ← List.countP_eq_length_filter] at h
    --> h : ∀ (u : ℕ), List.countP (fun l => decide (l.1.At 0 u)) (lines s c ν) = List.countP (fun l => decide (l.1.At 1 u)) (lines s c ν) ∧ List.countP (fun l => decide (l.1.At 2 u)) (lines s c ν) = List.countP (fun l => decide (l.1.At 3 u)) (lines s c ν)
    fin_cases σ <;> [convert (h u).1 using 3; convert (h u).2 using 3] <;> rw [Bool.eq_iff_iff] <;> simp [Edge.At, Edge.tip] <;> omega
  let g (x : Fin 2 × ℕ) := x.1 + 2 * x.2
  let S l := key (if c l % 2 = 0 then bk_a s l else bk_b s l) (c l)
  let T l := key (if c l % 2 = 0 then bk_b s l else bk_a s l) (c l)
  replace p := p.map g
  --> p : (List.map g …).Perm (List.map g …)
  rw [graphSign, ← matchSign_map g fun _ _ _ _ e => by unfold g at e; ext <;> omega, matchSign_parity p]
  --> ⊢ (-1) ^ sk_cross s * (parity (List.map g (List.map (fun e => (e.spin, e.src)) …)) * parity (List.map g (List.map (fun e => (e.spin, e.dst)) (List.map (fun x => x.1) (lines s c ν))))) = …
  simp only [lines, List.map_map] at p ⊢
  --> p : (List.map (g ∘ (fun e => (e.spin, e.src)) ∘ (fun x => x.1) ∘ fun l => (edgeOf (c l) (bk_a s l) (bk_b s l), turn (c l) (ν l))) (List.range (bk_k s))).Perm (List.map (g ∘ (fun e => (e.spin, e.dst)) ∘ (fun x => x.1) ∘ fun l => (edgeOf (c l) (bk_a s l) (bk_b s l), turn (c l) (ν l))) (List.range (bk_k s)))
  --> ⊢ (-1) ^ sk_cross s * (parity (List.map (g ∘ (fun e => (e.spin, e.src)) ∘ (fun x => x.1) ∘ fun l => (edgeOf (c l) (bk_a s l) (bk_b s l), turn (c l) (ν l))) (List.range (bk_k s))) * parity (List.map (g ∘ (fun e => (e.spin, e.dst)) ∘ (fun x => x.1) ∘ fun l => (edgeOf (c l) (bk_a s l) (bk_b s l), turn (c l) (ν l))) (List.range (bk_k s)))) = …
  change List.Perm (.map S _) (.map T _) at p
  --> p : (List.map S (List.range (bk_k s))).Perm (List.map T (List.range (bk_k s)))
  change _ * (parity (.map S _) * parity (.map T _)) = _
  --> ⊢ (-1) ^ sk_cross s * (parity (List.map S (List.range (bk_k s))) * parity (List.map T (List.range (bk_k s)))) = …
  have b (x) : ∑ j ∈ range (bk_k s), less (S j) x = ∑ j ∈ range (bk_k s), less (T j) x := by
    have := (p.map (less · x)).sum_eq; /-> this : (List.map (fun x_1 => less x_1 x) (List.map S (List.range (bk_k s)))).sum = (List.map (fun x_1 => less x_1 x) (List.map T (List.range (bk_k s)))).sum -/ rwa [List.map_map, List.map_map] at this
  have e := sum_square (fun i j => less (S j) (S i) + less (T j) (S i)) (bk_k s)
  --> e : ∑ i ∈ range (bk_k s), ∑ j ∈ range (bk_k s), (less (S j) (S i) + less (T j) (S i)) = ∑ i ∈ range (bk_k s), (less (S i) (S i) + less (T i) (S i) + ∑ j ∈ range i, (less (S j) (S i) + less (T j) (S i) + (less (S i) (S j) + less (T i) (S j))))
  conv_lhs at e => simp only [sum_add_distrib, b, ← two_mul, ← mul_sum]
  --> e : 2 * ∑ i ∈ range (bk_k s), ∑ j ∈ range (bk_k s), less (T j) (S i) = …
  have w : ∑ u ∈ range (bk_nv s), swaps s c u = ∑ i ∈ range (bk_k s), ∑ j ∈ range i, ∑ u ∈ range (bk_nv s), clash (codeAt s c u j) (codeAt s c u i) := by
    simp only [swaps, sum_comm (s := range (bk_nv s))]
    --> ⊢ ∑ x ∈ range (bk_k s), ∑ y ∈ Ico (x + 1) (bk_k s), ∑ x_1 ∈ range (bk_nv s), clash (codeAt s c x_1 x) (codeAt s c x_1 y) = …
    exact sum_comm' (by simp; /-> ⊢ ∀ (x y : ℕ), x < y → y < bk_k s → x < bk_k s -/ omega)
  rw [parity_range, parity_range, ← pow_add, ← pow_add, neg_one_pow_eq_pow_mod_two, ← Nat.add_mul_mod_self_left _ 2, e,
    neg_one_pow_eq_pow_mod_two (_ + _), w, sk_cross]
  simp only [← sum_add_distrib]
  refine congrArg _ (Nat.ModEq.sum fun i hi => ?_)
  --> i : ℕ;  hi : i ∈ range (bk_k s)
  --> ⊢ 1 + ∑ j ∈ range i, (sk_less s i (bk_a s j) + sk_less s i (bk_b s j)) + ∑ x ∈ range i, ((if S i < S x then 1 else 0) + if T i < T x then 1 else 0) + (less (S i) (S i) + less (T i) (S i) + ∑ j ∈ range i, (less (S j) (S i) + less (T j) (S i) + (less (S i) (S j) + less (T i) (S j)))) ≡ c i + ∑ j ∈ range i, ∑ u ∈ range (bk_nv s), clash (codeAt s c u j) (codeAt s c u i) [MOD 2]
  have I := hs.ends i (mem_range.1 hi)
  --> I : bk_b s i < bk_a s i ∧ bk_a s i < bk_nv s ∧ bk_site s (bk_a s i) ≠ bk_site s (bk_b s i)
  have d : (less (S i) (S i) + less (T i) (S i) + c i) % 2 = 1 := by simp only [less, S, T, key]; clear * - I; /-> ⊢ (((if ((c i + c i / 2) % 2 + 2 * if c i % 2 = 0 then bk_a s i else bk_b s i) < (c i + c i / 2) % 2 + 2 * if c i % 2 = 0 then bk_a s i else bk_b s i then 1 else 0) + if ((c i + c i / 2) % 2 + 2 * if c i % 2 = 0 then bk_b s i else bk_a s i) < (c i + c i / 2) % 2 + 2 * if c i % 2 = 0 then bk_a s i else bk_b s i then 1 else 0) + c i) % 2 = 1 -/ split_ifs <;> omega
  suffices ∑ j ∈ range i, (sk_less s i (bk_a s j) + sk_less s i (bk_b s j) + less (S i) (S j) + less (T i) (T j) +
      (less (S j) (S i) + less (T j) (S i) + (less (S i) (S j) + less (T i) (S j)))) ≡
      ∑ j ∈ range i, ∑ u ∈ range (bk_nv s), clash (codeAt s c u j) (codeAt s c u i) [MOD 2] by
    --> this : ∑ j ∈ range i, (sk_less s i (bk_a s j) + sk_less s i (bk_b s j) + less (S i) (S j) + less (T i) (T j) + (less (S j) (S i) + less (T j) (S i) + (less (S i) (S j) + less (T i) (S j)))) ≡ ∑ j ∈ range i, ∑ u ∈ range (bk_nv s), clash (codeAt s c u j) (codeAt s c u i) [MOD 2]
    simp only [sum_add_distrib, Nat.ModEq, ← less.eq_1] at this ⊢; clear * - this d; omega
  refine Nat.ModEq.sum fun j hj => ?_
  --> j : ℕ;  hj : j ∈ range i  ⊢ … + … ≡ … [MOD 2]
  have J := hs.ends j ((mem_range.1 hj).trans (mem_range.1 hi))
  --> J : bk_b s j < bk_a s j ∧ bk_a s j < bk_nv s ∧ bk_site s (bk_a s j) ≠ bk_site s (bk_b s j)
  have A (t u : ℕ) : clash t (codeAt s c u i) = (if u = bk_a s i then clash t (c i % 4) else 0) + if u = bk_b s i then clash t (3 - c i % 4) else 0 := by
    simp only [codeAt, eq_comm (b := u)]; /-> ⊢ clash t (if u = bk_a s i then c i % 4 else if u = bk_b s i then 3 - c i % 4 else 4) = … -/ split_ifs <;> first | omega | simp [clash]
  rw [sum_eq_add_of_mem (bk_a s j) (bk_b s j) (mem_range.2 J.2.1) (mem_range.2 (by omega)) J.1.ne' fun u _ h => by simp [codeAt, clash, h.1.symm, h.2.symm]]
  --> ⊢ … ≡ clash (codeAt s c (bk_a s j) j) (codeAt s c (bk_a s j) i) + clash (codeAt s c (bk_b s j) j) (codeAt s c (bk_b s j) i) [MOD 2]
  simp only [A]
  --> ⊢ … ≡ ((if bk_a s j = bk_a s i then clash (codeAt s c (bk_a s j) j) (c i % 4) else 0) + if bk_a s j = bk_b s i then clash (codeAt s c (bk_a s j) j) (3 - c i % 4) else 0) + ((if bk_b s j = bk_a s i then clash (codeAt s c (bk_b s j) j) (c i % 4) else 0) + if bk_b s j = bk_b s i then clash (codeAt s c (bk_b s j) j) (3 - c i % 4) else 0) [MOD 2]
  simp only [codeAt, if_true, if_neg J.1.ne', sk_less, ← less.eq_1, Nat.ModEq, S, T]
  clear * -
  have K (x t) : key x (t % 4) = key x t ∧ key x (3 - t % 4) = key x t := by unfold key; /-> ⊢ (t % 4 + t % 4 / 2) % 2 + 2 * x = (t + t / 2) % 2 + 2 * x ∧ (3 - t % 4 + (3 - t % 4) / 2) % 2 + 2 * x = (t + t / 2) % 2 + 2 * x -/ omega
  have L (t : ℕ) : t % 4 < 4 ∧ 3 - t % 4 < 4 := by omega
  have := And.intro (And.intro (two_ends (bk_a s j) (bk_a s i) (L (c j)).1 (L (c i)).1) (two_ends (bk_a s j) (bk_b s i) (L (c j)).1 (L (c i)).2))
    (And.intro (two_ends (bk_b s j) (bk_a s i) (L (c j)).2 (L (c i)).1) (two_ends (bk_b s j) (bk_b s i) (L (c j)).2 (L (c i)).2))
  simp only [K, ← Nat.dvd_iff_mod_eq_zero] at this
  replace := (this.1.1.add this.1.2).add (this.2.1.add this.2.2)
  rw [← Nat.mod_mod_of_dvd (c i) (show 2 ∣ 4 by simp)]
  have l := (L (c i)).1
  --> l : c i % 4 < 4  ⊢ (long)
  generalize ite (bk_a s j = bk_a s i) _ 0 = p, ite (bk_a s j = bk_b s i) _ 0 = q, ite (bk_b s j = bk_a s i) _ 0 = r, ite (bk_b s j = bk_b s i) _ 0 = w at this ⊢
  --> p q r w : ℕ  ⊢ (long)
  interval_cases c i % 4 <;> simp only [Nat.reduceMod, Nat.reduceSub, Nat.reduceAdd, if_true, if_neg one_ne_zero] at this ⊢ <;> split <;> omega

theorem term_lines : (-1) ^ sk_cross s * term (fun _ => f₁ (bk_k s)) (lines s c ν) =
    (∏ u ∈ range (bk_nv s), vertexAt s c ν u) * ∏ l ∈ range (bk_k s), (-1) ^ c l := by
  simp only [term, verts_lines hs, vertexAt, prod_mul_distrib, prod_pow_eq_pow_sum]
  --> ⊢ (-1) ^ sk_cross s * (↑(graphSign (List.map (fun x => x.1) (lines s c ν))) * ∏ x ∈ range (bk_nv s), f₁ (bk_k s) (legsAt (lines s c ν) x)) = (((-1) ^ ∑ i ∈ range (bk_nv s), swaps s c i) * ∏ x ∈ range (bk_nv s), f₁ (bk_k s) (legsAt (lines s c ν) x)) * (-1) ^ ∑ i ∈ range (bk_k s), c i
  rw [← mul_assoc, ← mul_rotate _ (_ ^ _) (∏ _ ∈ _, _), ← pow_add, mul_eq_mul_right_iff, or_iff_not_imp_right]
  --> ⊢ ¬… = 0 → (-1) ^ sk_cross s * ↑(graphSign (List.map (fun x => x.1) (lines s c ν))) = (-1) ^ (∑ i ∈ range (bk_k s), c i + ∑ i ∈ range (bk_nv s), swaps s c i)
  refine fun h => mod_cast sign_lines hs c ν fun u => by_contra fun n => h (prod_eq_zero (i := u) (by_contra fun m => n ?_) ?_)
  --> h : ¬∏ x ∈ range (bk_nv s), f₁ (bk_k s) (legsAt (lines s c ν) x) = 0;  u : ℕ
  --> n : ¬Neutral fun f => (legsAt (lines s c ν) u f).length;  m : u ∉ range (bk_nv s)
  --> ⊢ Neutral fun f => (legsAt (lines s c ν) u f).length
  · simp [Neutral, legsAt_eq_nil ((verts_lines hs c ν).symm ▸ m)]
  --> h : ¬∏ x ∈ range (bk_nv s), f₁ (bk_k s) (legsAt (lines s c ν) x) = 0;  u : ℕ
  --> n : ¬Neutral fun f => (legsAt (lines s c ν) u f).length  ⊢ f₁ (bk_k s) (legsAt (lines s c ν) u) = 0
  · simp [f₁, vertex, moment_charged _ _ n]

theorem summand_eq : summand s c ν = ∑ x ∈ places (bk_v s), ((-1) ^ bk_odd s * (-1) ^ sk_cross s : ℝ) * (term (fun _ => f₁ (bk_k s)) (lines s c ν) *
    ∏ l ∈ range (bk_k s), model.K md_z (x (bk_site s (bk_a s l)) - x (bk_site s (bk_b s l))) (turn (c l) (ν l))) := by
  simp only [summand, lineProd, prod_mul_distrib, ← mul_sum]
  --> ⊢ ((-1) ^ bk_odd s * ∏ u ∈ range (bk_nv s), vertexAt s c ν u) * ((∏ x ∈ range (bk_k s), (-1) ^ c x) * ∑ i ∈ places (bk_v s), ∏ x ∈ range (bk_k s), model.K (↑md_z) (i (bk_site s (bk_a s x)) - i (bk_site s (bk_b s x))) (turn (c x) (ν x))) = … * (… * ∑ i ∈ places (bk_v s), ∏ x ∈ range (bk_k s), model.K (↑md_z) (i (bk_site s (bk_a s x)) - i (bk_site s (bk_b s x))) (turn (c x) (ν x)))
  push_cast
  --> ⊢ … = (-1) ^ bk_odd s * (-1) ^ sk_cross s * …
  rw [← mul_assoc _ (term ..), mul_assoc _ _ (term ..), term_lines hs]; /-> ⊢ … = (-1) ^ bk_odd s * ((∏ u ∈ range (bk_nv s), vertexAt s c ν u) * ∏ l ∈ range (bk_k s), (-1) ^ c l) * … -/ ring

end
end Hub.Bulk.Th
end

section -- Hub.Bulk.Swap
/-! The symmetries of a term. -/

namespace Hub.Bulk
noncomputable section
open Hub.Graph Finset Numerics Function
open scoped ComplexConjugate

variable {s k l j : ℕ} {c : ℕ → ℕ} {ν : ℕ → Freq}

namespace Th
variable (A : List (Edge ℕ × Freq))

theorem term_delta (f) : term f A = graphValue f (A.map fun l => (l.1, Pi.single l.2 1)) := by
  rw [graphValue_eq]
  --> ⊢ term f A = integ (List.map (fun l => (l.1, Pi.single l.2 1)) A) (term f)
  generalize term f = F
  --> F : List (Edge ℕ × Freq) → ℂ  ⊢ F A = integ (List.map (fun l => (l.1, Pi.single l.2 1)) A) F
  induction A generalizing F with
  --> ⊢ F [] = integ (List.map (fun l => (l.1, Pi.single l.2 1)) []) F
  | nil => rfl
  --> a : Edge ℕ × Freq
  --> h : ∀ (F : List (Edge ℕ × Freq) → ℂ), F A = integ (List.map (fun l => (l.1, Pi.single l.2 1)) A) F
  --> ⊢ F (a :: A) = integ (List.map (fun l => (l.1, Pi.single l.2 1)) (a :: A)) F
  | cons a A h => simp [integ, ← h, Pi.single_apply]

theorem term_eswap (hl : ∀ a b, bk_lim a b = bk_lim b a) :
    term (fun _ => f₁ k) (A.map fun l => (eswap l.1, l.2)) = term (fun _ => f₁ k) A := by
  have (ν : Legs) : (fun i => ν (i + 2)) = ![ν 2, ν 3, ν 0, ν 1] := (FinVec.etaExpand_eq _).symm
  simp only [term_delta]
  --> ⊢ graphValue (fun x => f₁ k) (List.map (fun l => (l.1, Pi.single l.2 1)) …) = graphValue (fun x => f₁ k) (List.map (fun l => (l.1, Pi.single l.2 1)) A)
  convert graphValue_eswap (G := A.map fun l => (l.1, Pi.single l.2 1)) fun _ => f₁ k using 2
  --> ⊢ List.map (fun l => (l.1, Pi.single l.2 1)) … = List.map (fun l => (eswap l.1, l.2)) …
  · simp
  --> ⊢ (fun x => f₁ k) = fun v ν => f₁ k fun i => ν (i + 2)
  · ext _ ν; simp only [this, f₁, vertex, moment_flip]; rw [hl]; /-> ν : Legs  ⊢ (if k ≤ bk_lim (ν 2).length (ν 0).length then moment Model.g₀ Model.T₀ ν / zloc Model.g₀ Model.g₀ else 0) = if k ≤ bk_lim (ν (0 + 2)).length (ν (2 + 2)).length then moment Model.g₀ Model.T₀ ν / zloc Model.g₀ Model.g₀ else 0 -/ rfl

theorem term_eflip : term (fun _ => f₁ k) (A.map fun l => (eflip (fun _ => true) l.1, l.2)) = term (fun _ => f₁ k) A := by
  have (ν : Legs) : (fun i => ν (mate i)) = ![ν 1, ν 0, ν 3, ν 2] := (FinVec.etaExpand_eq _).symm
  simp only [term_delta]
  --> ⊢ graphValue (fun x => f₁ k) (List.map (fun l => (l.1, Pi.single l.2 1)) …) = graphValue (fun x => f₁ k) (List.map (fun l => (l.1, Pi.single l.2 1)) A)
  convert graphValue_eflip (G := A.map fun l => (l.1, Pi.single l.2 1)) (fun _ => f₁ k) fun _ => true using 2
  --> ⊢ List.map (fun l => (l.1, Pi.single l.2 1)) … = List.map (fun l => (eflip (fun x => true) l.1, l.2)) …
  · simp
  --> ⊢ (fun x => f₁ k) = fun v ν => f₁ k fun i => ν (if true = true then mate i else i)
  ext _ ν; simp only [if_true, this, f₁, vertex, moment_reverse]
  --> ν : Legs
  --> ⊢ (if k ≤ bk_lim (ν 0).length (ν 2).length then moment Model.g₀ Model.T₀ ν / zloc Model.g₀ Model.g₀ else 0) = if k ≤ bk_lim (ν (mate 0)).length (ν (mate 2)).length then moment Model.g₀ Model.T₀ ν / zloc Model.g₀ Model.g₀ else 0
  by_cases h : (ν 0).length = (ν 1).length ∧ (ν 2).length = (ν 3).length
  --> h : (ν 0).length = (ν 1).length ∧ (ν 2).length = (ν 3).length
  · rw [h.1, h.2]; /-> ⊢ (if k ≤ bk_lim (ν 1).length (ν 3).length then … else 0) = … -/ rfl
  --> h : ¬((ν 0).length = (ν 1).length ∧ (ν 2).length = (ν 3).length)
  · simp [moment_charged _ _ h]

theorem term_rev : term (fun _ => f₁ k) (A.map fun l => (l.1, -1 - l.2)) = conj (term (fun _ => f₁ k) A) := by
  have (ν : _) : conj (f₁ k ν) = f₁ k fun i => (ν i).map (-1 - ·) := by
    simp [f₁, vertex, apply_ite conj, moment_conj Model.g₀_rev Model.T₀_rev, conj_zloc Model.g₀_rev Model.T₀_rev]
  simp [term, this, comp_def]
  --> ⊢ (∏ x ∈ verts ↑(List.map (fun x => x.1) A), f₁ k (legsAt … x) = ∏ x ∈ verts ↑(List.map (fun x => x.1) A), f₁ k fun i => List.map (fun x => -1 - x) (legsAt A x i)) ∨ graphSign (List.map (fun x => x.1) A) = 0
  unfold legsAt
  --> ⊢ ((∏ x ∈ verts ↑(List.map (fun x => x.1) A), f₁ k fun i => List.map (fun x => x.2) (List.filter (fun l => decide (l.1.At i x)) …)) = ∏ x ∈ verts ↑(List.map (fun x => x.1) A), f₁ k fun i => List.map (fun x => -1 - x) (List.map (fun x => x.2) (List.filter (fun l => decide (l.1.At i x)) A))) ∨ …
  simp [List.filter_map, comp_def]

theorem term_perm {A B : List (Edge ℕ × Freq)} : A.Perm B → term (fun _ => f₁ k) A = term (fun _ => f₁ k) B :=
  perm_invariant (term_swap fun _ => f₁_antisym k)

theorem term_dup (h : term (fun _ => f₁ k) A ≠ 0) : A.Nodup := List.nodup_iff_sublist.2 fun a s => h <| by
  --> ⊢ term (fun x => f₁ k) A = 0
  obtain ⟨r, p⟩ := s.exists_perm_append
  --> r : List (Edge ℕ × Freq);  p : A.Perm ([a, a] ++ r)
  obtain ⟨i, hi⟩ : ∃ i, a.1.At i a.1.src := ⟨⟨2 * a.1.spin, by omega⟩, by simp [Edge.At, Edge.tip]⟩
  refine (term_perm p).trans (mul_eq_zero_of_right _ (prod_eq_zero (src_mem_verts (e := a.1) (by simp)) ?_))
  --> ⊢ (fun x => f₁ k) a.1.src (legsAt ([a, a] ++ r) a.1.src) = 0
  have := f₁_antisym k (legsAt (a :: a :: r) a.1.src) i [] a.2 a.2 (legsAt r a.1.src i)
  --> this : f₁ k (update (legsAt (a :: a :: r) a.1.src) i ([] ++ a.2 :: a.2 :: legsAt r a.1.src i)) = -f₁ k (update (legsAt (a :: a :: r) a.1.src) i ([] ++ a.2 :: a.2 :: legsAt r a.1.src i))
  rwa [update_eq_self_iff.2 (by simp only [legsAt_cons, if_pos hi]; rfl), CharZero.eq_neg_self_iff] at this

end Th

namespace Skel
variable (hl : l < bk_k s) (hj : j < bk_k s) (e : bk_grp s j = bk_grp s l)
include hl hj e

theorem parallel : bk_a s l = bk_a s j ∧ bk_b s l = bk_b s j ∧ (l = j ∨ bk_k s - 1 ≠ l ∧ bk_k s - 1 ≠ j) := by
  have (l : ℕ) : bk_a s (bk_grp s l) = bk_a s l ∧ bk_b s (bk_grp s l) = bk_b s l ∧ bk_grp s l ≤ l ∧ (bk_k s ≤ l + 1 → bk_grp s l = l) := by
    clear * -; fun_induction bk_grp s l <;> omega
  have a := e ▸ this j; have := this l; /-> a : bk_a s (bk_grp s l) = bk_a s j ∧ bk_b s (bk_grp s l) = bk_b s j ∧ bk_grp s l ≤ j ∧ (bk_k s ≤ j + 1 → bk_grp s l = j);  this : bk_a s (bk_grp s l) = bk_a s l ∧ bk_b s (bk_grp s l) = bk_b s l ∧ bk_grp s l ≤ l ∧ (bk_k s ≤ l + 1 → bk_grp s l = l) -/ omega

variable (hs : Skel s)
include hs

theorem swap (c ν) : reduced s (c ∘ Equiv.swap l j) (ν ∘ Equiv.swap l j) = reduced s c ν := by
  obtain ⟨a, b, rfl | h⟩ := parallel hl hj e
  --> hj : l < bk_k s;  e : bk_grp s l = bk_grp s l;  a : bk_a s l = bk_a s l;  b : bk_b s l = bk_b s l
  --> ⊢ reduced s (c ∘ ⇑(Equiv.swap l l)) (ν ∘ ⇑(Equiv.swap l l)) = reduced s c ν
  · simp
  --> a : bk_a s l = bk_a s j;  b : bk_b s l = bk_b s j;  h : bk_k s - 1 ≠ l ∧ bk_k s - 1 ≠ j
  have m (i : ℕ) : i ∈ range (bk_k s) ↔ Equiv.swap l j i ∈ range (bk_k s) := (Equiv.apply_swap_eq_self (v := (· ∈ range _)) (by simp [hl, hj]) i).symm.to_iff
  simp only [reduced, Th.summand_eq hs, comp_apply, Equiv.swap_apply_of_ne_of_ne h.1 h.2]
  refine if_congr .rfl (congrArg _ (sum_congr rfl fun x _ => congrArg _ (congrArg₂ _ ?_ ?_))) rfl
  --> x : ℕ → Vec;  x✝ : x ∈ places (bk_v s)
  --> ⊢ term (fun x => f₁ (bk_k s)) (lines s (c ∘ ⇑(Equiv.swap l j)) (ν ∘ ⇑(Equiv.swap l j))) = term (fun x => f₁ (bk_k s)) (lines s c ν)
  · refine Th.term_perm (Multiset.coe_eq_coe.1 ?_)
    --> ⊢ ↑(lines s (c ∘ ⇑(Equiv.swap l j)) (ν ∘ ⇑(Equiv.swap l j))) = ↑(lines s c ν)
    simp only [lines, ← Multiset.map_coe, ← Multiset.bind_singleton]
    --> ⊢ ((↑(List.range (bk_k s))).bind fun x => {(edgeOf ((c ∘ ⇑(Equiv.swap l j)) x) (bk_a s x) (bk_b s x), turn ((c ∘ ⇑(Equiv.swap l j)) x) ((ν ∘ ⇑(Equiv.swap l j)) x))}) = (↑(List.range (bk_k s))).bind fun x => {(edgeOf (c x) (bk_a s x) (bk_b s x), turn (c x) (ν x))}
    exact sum_equiv _ m (by simp [Equiv.apply_swap_eq_self a, Equiv.apply_swap_eq_self b])
  --> x : ℕ → Vec;  x✝ : x ∈ places (bk_v s)
  --> ⊢ ∏ x_1 ∈ range (bk_k s), model.K (↑md_z) (x (bk_site s (bk_a s x_1)) - x (bk_site s (bk_b s x_1))) (turn (c ((Equiv.swap l j) x_1)) (ν ((Equiv.swap l j) x_1))) = ∏ l ∈ range (bk_k s), model.K (↑md_z) (x (bk_site s (bk_a s l)) - x (bk_site s (bk_b s l))) (turn (c l) (ν l))
  exact prod_equiv _ m (by simp [Equiv.apply_swap_eq_self a, Equiv.apply_swap_eq_self b])

theorem pauli (n : l ≠ j) (a : ν j = ν l) (b : c j = c l) : reduced s c ν = 0 := by
  have := not_imp_comm.1 (Th.term_dup (k := bk_k s) (lines s c ν)) fun h =>
    n (List.inj_on_of_nodup_map h (by simpa) (by simpa) (by simp [a, b, parallel hl hj e]))
  --> this : term (fun x => f₁ (bk_k s)) (lines s c ν) = 0
  simp [reduced, Th.summand_eq hs, this]

end Skel
end
end Hub.Bulk
end

section -- Hub.Bulk.Auto
/-! The sum over codes is invariant under the symmetries of the graph. -/

namespace Hub.Bulk.Li
noncomputable section
open Finset Numerics
open Hub.Graph (emap eswap eflip)

variable {α R : Type} [AddCommMonoid R] {s n : ℕ} {σ τ π : ℕ → ℕ}

theorem map_self {S : Finset α} {φ : α → α} (a : Set.MapsTo φ S S) (b : Set.InjOn φ S) : S.1.map φ = S.1 :=
  Multiset.eq_of_le_of_card_le ((Multiset.le_iff_subset (S.2.map_on b)).2 (Multiset.forall_mem_map_iff.2 a)) (by simp)

theorem sum_self {S : Finset α} {F G : α → R} (φ : α → α) (a : ∀ x ∈ S, φ x ∈ S) (b : ∀ x ∈ S, ∀ y ∈ S, φ x = φ y → x = y) (h : ∀ x ∈ S, F (φ x) = G x) :
    S.sum F = S.sum G := by
  rw [← sum_congr rfl h, Finset.sum, ← map_self a b, Multiset.map_map]; /-> ⊢ (Multiset.map (F ∘ φ) S.val).sum = ∑ x ∈ S, F (φ x) -/ rfl

def Permutes (n : ℕ) (σ : ℕ → ℕ) : Prop := ∀ i < n, σ i < n ∧ ∀ j < i, σ j ≠ σ i

theorem Permutes.inj (h : Permutes n σ) : Set.InjOn σ (range n) := fun i a j b e => by
  --> ⊢ i = j
  have := (h i (mem_range.1 a)).2 j; have := (h j (mem_range.1 b)).2 i; /-> this✝ : j < i → σ j ≠ σ i;  this : i < j → σ i ≠ σ j -/ omega

theorem Permutes.map (h : Permutes n σ) : ((List.range n).map σ).Perm (.range n) :=
  Multiset.coe_eq_coe.1 (map_self (fun i a => mem_range.2 (h i (mem_range.1 a)).1) h.inj)

theorem Permutes.surj (h : Permutes n σ) {j} (a : j < n) : ∃ i < n, σ i = j := by simpa using h.map.mem_iff.2 (List.mem_range.2 a)

def Anchored (s : ℕ) : Prop := ∀ u < bk_v s - 1, ∑ l ∈ range (bk_k s), (if min (bk_site s (bk_a s l)) (bk_site s (bk_b s l)) = u then 1 else 0) ≠ 0

/-- Line `l` goes to `σ l / 2`, and is reversed if `σ l` is odd. -/
def Auto (s : ℕ) (σ τ π : ℕ → ℕ) : Prop := Permutes (bk_k s) (σ · / 2) ∧ Permutes (bk_nv s) τ ∧ Permutes (bk_v s) π ∧
  (∀ u < bk_nv s, bk_site s (τ u) = π (bk_site s u)) ∧ ∀ l < bk_k s,
    τ (bk_a s l) = (if σ l % 2 = 0 then bk_a s (σ l / 2) else bk_b s (σ l / 2)) ∧ τ (bk_b s l) = if σ l % 2 = 0 then bk_b s (σ l / 2) else bk_a s (σ l / 2)

def close (v : ℕ) : Finset (ℕ → Vec) := {x ∈ places v | ∀ u < v, ∀ w < v, ∀ i, (x u i - x w i).natAbs ≤ 504}

theorem mem_close {x} : x ∈ close n ↔ (∀ u, n - 1 ≤ u → x u = 0) ∧ (∀ u < n, ∀ w < u, x w ≠ x u) ∧ ∀ u < n, ∀ w < n, ∀ i, (x u i - x w i).natAbs ≤ 504 := by
  simp only [close, places, mem_filter, mem_funs, and_assoc, mem_cube]
  --> ⊢ ((∀ l < n - 1, ∀ (i : Fin 3), (x l i).natAbs ≤ 504) ∧ (∀ (l : ℕ), n - 1 ≤ l → x l = 0 l) ∧ …) ↔ (∀ (u : ℕ), n - 1 ≤ u → x u = 0) ∧ (∀ u < n, ∀ w < u, x w ≠ x u) ∧ ∀ u < n, ∀ w < n, ∀ (i : Fin 3), (x u i - x w i).natAbs ≤ 504
  exact and_iff_right_of_imp fun h u a => by simpa [h.1 _ le_rfl] using h.2.2 u (by omega) (n - 1) (by omega)

theorem sum_close (P : Permutes n π) (h : n - 1 < n) {F G : _ → R} (e : ∀ x y : ℕ → Vec, (∀ u < n, ∀ w < n, y u - y w = x (π u) - x (π w)) → F y = G x) :
    (close n).sum F = (close n).sum G := by
  refine sum_self (fun x u => if u < n then x (π u) - x (π (n - 1)) else 0) (fun x a => ?_) (fun x a y b e => funext fun u => ?_) fun _ _ => e _ _ (by simp +contextual)
  --> x : ℕ → Vec;  a : x ∈ close n  ⊢ (fun u => if u < n then x (π u) - x (π (n - 1)) else 0) ∈ close n
  all_goals rw [mem_close] at *
  --> a : (∀ (u : ℕ), n - 1 ≤ u → x u = 0) ∧ (∀ u < n, ∀ w < u, x w ≠ x u) ∧ ∀ u < n, ∀ w < n, ∀ (i : Fin 3), (x u i - x w i).natAbs ≤ 504
  --> ⊢ (∀ (u : ℕ), n - 1 ≤ u → (if u < n then x (π u) - x (π (n - 1)) else 0) = 0) ∧ (∀ u < n, ∀ w < u, (if w < n then x (π w) - x (π (n - 1)) else 0) ≠ …) ∧ ∀ u < n, ∀ w < n, ∀ (i : Fin 3), ((if u < n then x (π u) - x (π (n - 1)) else 0) i - (if w < n then x (π w) - x (π (n - 1)) else 0) i).natAbs ≤ 504
  · refine ⟨fun u b => ite_eq_right_iff.2 fun _ => by simp [show n - 1 = u by omega], fun u b w c => ?_, fun u b w c => ?_⟩
    --> u : ℕ;  b : u < n;  w : ℕ;  c : w < u
    --> ⊢ (if w < n then x (π w) - x (π (n - 1)) else 0) ≠ if u < n then x (π u) - x (π (n - 1)) else 0
    · simp only [b, c.trans b, if_true, Ne, sub_left_inj]
      --> ⊢ ¬x (π w) = x (π u)
      exact ((P u b).2 w c).lt_or_gt.elim (a.2.1 _ (P u b).1 _) fun l => (a.2.1 _ (P w (c.trans b)).1 _ l).symm
    --> u : ℕ;  b : u < n;  w : ℕ;  c : w < n
    simpa [b, c] using a.2.2 _ (P u b).1 _ (P w c).1
  --> a : (∀ (u : ℕ), n - 1 ≤ u → x u = 0) ∧ (∀ u < n, ∀ w < u, x w ≠ x u) ∧ ∀ u < n, ∀ w < n, ∀ (i : Fin 3), (x u i - x w i).natAbs ≤ 504
  --> y : ℕ → Vec
  --> b : (∀ (u : ℕ), n - 1 ≤ u → y u = 0) ∧ (∀ u < n, ∀ w < u, y w ≠ y u) ∧ ∀ u < n, ∀ w < n, ∀ (i : Fin 3), (y u i - y w i).natAbs ≤ 504
  --> e : (fun u => if u < n then x (π u) - x (π (n - 1)) else 0) = fun u => if u < n then y (π u) - y (π (n - 1)) else 0
  --> u : ℕ  ⊢ x u = y u
  obtain c | c := le_or_gt (n - 1) u
  --> c : n - 1 ≤ u
  · rw [a.1 u c, b.1 u c]
  --> c : u < n - 1
  obtain ⟨i, p, q⟩ := P.surj h
  --> i : ℕ;  p : i < n;  q : π i = n - 1
  obtain ⟨j, r, rfl⟩ := P.surj (c.trans h)
  --> j : ℕ;  r : j < n;  c : π j < n - 1  ⊢ x (π j) = y (π j)
  simpa [p, q, r, a.1 _ le_rfl, b.1 _ le_rfl] using congr($e j - $e i)

def val (s : ℕ) (A : List (Edge ℕ × Freq)) : ℝ := (Graph.term (fun _ => f₁ (bk_k s)) A *
  ∑ x ∈ close (bk_v s), (A.map fun l => model.K md_z (x (bk_site s l.1.src) - x (bk_site s l.1.dst)) l.2).prod).re

theorem val_perm {A B : List _} (h : A.Perm B) : val s A = val s B := by simp only [val, Th.term_perm h, (h.map _).prod_eq]

theorem K_comm (x y) : model.K md_z (x - y) = model.K md_z (y - x) := funext fun _ => (Model.realSpace_neg ..).symm.trans (by rw [neg_sub]; /-> ⊢ realSpace (model.poly (↑md_z) x✝) (y - x) = model.K (↑md_z) (y - x) x✝ -/ rfl)

theorem turn_add (a b n) : turn a (turn b n) = turn (a + b) n := by unfold turn; /-> ⊢ (if a % 2 = 0 then if b % 2 = 0 then n else -1 - n else -1 - if b % 2 = 0 then n else -1 - n) = if (a + b) % 2 = 0 then n else -1 - n -/ split_ifs <;> first | omega | ring

def twist (a : ℕ) (e : Edge ℕ) : Edge ℕ := (if a % 2 = 0 then id else eflip fun _ => true) (if a % 3 = 0 then e else eswap e)

theorem twist_edge {a c} (ha : a < 4) (hc : c < 4) (f x y) :
    emap τ (twist a (edgeOf (c ^^^ f % 2 * 3 ^^^ a) x y)) = if f % 2 = 0 then edgeOf c (τ x) (τ y) else edgeOf c (τ y) (τ x) := by
  have := f.mod_lt two_pos
  --> this : f % 2 < 2
  interval_cases f % 2 <;> interval_cases a <;> interval_cases c <;> simp [twist, edgeOf, emap, eswap, eflip]

variable [hM : Fact ModelOK] (hl : ∀ a b, bk_lim a b = bk_lim b a) (S : Skel s) (C : Anchored s)

include hl in
theorem val_twist (a g) (A : List (_ × _)) : val s (A.map fun l => (twist a l.1, turn g l.2)) = val s A := by
  have p (A : List (_ × _)) : val s (A.map fun l => (l.1, turn g l.2)) = val s A := by
    have (x n : _) : model.K md_z x (-1 - n) = starRingEnd _ (model.K md_z x n) := by rw [← hM.1.K_rev, Complex.conj_ofReal]
    --> this : ∀ (x : Vec) (n : Freq), model.K (↑md_z) x (-1 - n) = (starRingEnd ℂ) (model.K (↑md_z) x n)
    unfold turn; split; /-> h✝ : g % 2 = 0  ⊢ val s (List.map (fun l => (l.1, l.2)) A) = val s A -/ simp
    --> h✝ : ¬g % 2 = 0  ⊢ val s (List.map (fun l => (l.1, -1 - l.2)) A) = val s A
    refine (Complex.conj_re _).symm.trans (congrArg _ ?_)
    --> ⊢ (starRingEnd ℂ) (Graph.term (fun x => f₁ (bk_k s)) … * ∑ x ∈ close (bk_v s), (List.map (fun l => model.K (↑md_z) (x (bk_site s l.1.src) - x (bk_site s l.1.dst)) l.2) (List.map (fun l => (l.1, -1 - l.2)) A)).prod) = Graph.term (fun x => f₁ (bk_k s)) A * ∑ x ∈ close (bk_v s), (List.map (fun l => model.K (↑md_z) (x (bk_site s l.1.src) - x (bk_site s l.1.dst)) l.2) A).prod
    simp [Th.term_rev, map_list_prod, Function.comp_def, this]
  have q (A : List (_ × _)) : val s (A.map fun l => ((if a % 2 = 0 then id else eflip fun _ => true) l.1, l.2)) = val s A := by
    split; /-> h✝ : a % 2 = 0  ⊢ val s (List.map (fun l => (id l.1, l.2)) A) = val s A -/ simp
    --> h✝ : ¬a % 2 = 0  ⊢ val s (List.map (fun l => (eflip (fun x => true) l.1, l.2)) A) = val s A
    rw [val, Th.term_eflip]; /-> ⊢ (Graph.term (fun x => f₁ (bk_k s)) A * ∑ x ∈ close (bk_v s), (List.map (fun l => model.K (↑md_z) (x (bk_site s l.1.src) - x (bk_site s l.1.dst)) l.2) …).prod).re = val s A -/ simp [val, Function.comp_def, eflip, K_comm]
  --> q : ∀ (A : List (Edge ℕ × Freq)), val s (List.map (fun l => ((if a % 2 = 0 then id else eflip fun x => true) l.1, l.2)) A) = val s A
  have r : val s (A.map fun l => (if a % 3 = 0 then l.1 else eswap l.1, l.2)) = val s A := by
    split; /-> h✝ : a % 3 = 0  ⊢ val s (List.map (fun l => (l.1, l.2)) A) = val s A -/ simp
    --> h✝ : ¬a % 3 = 0  ⊢ val s (List.map (fun l => (eswap l.1, l.2)) A) = val s A
    simp only [val, Th.term_eswap _ hl, List.map_map]; /-> ⊢ (Graph.term (fun x => f₁ (bk_k s)) A * ∑ x ∈ close (bk_v s), (List.map ((fun l => model.K (↑md_z) (x (bk_site s l.1.src) - x (bk_site s l.1.dst)) l.2) ∘ fun l => (eswap l.1, l.2)) A).prod).re = (Graph.term (fun x => f₁ (bk_k s)) A * ∑ x ∈ close (bk_v s), (List.map (fun l => model.K (↑md_z) (x (bk_site s l.1.src) - x (bk_site s l.1.dst)) l.2) A).prod).re -/ rfl
  rw [eq_comm, ← r, ← q, ← p, List.map_map, List.map_map]; /-> ⊢ val s (List.map (((fun l => (l.1, turn g l.2)) ∘ fun l => ((if a % 2 = 0 then id else eflip fun x => true) l.1, l.2)) ∘ fun l => (if a % 3 = 0 then l.1 else eswap l.1, l.2)) A) = … -/ rfl

include S

omit hM in
theorem val_emap (h : Auto s σ τ π) {A : List (Edge ℕ × _)} (m : ∀ l ∈ A, l.1.src < bk_nv s ∧ l.1.dst < bk_nv s) :
    val s A = val s (A.map fun l => (emap τ l.1, l.2)) := by
  refine congrArg Complex.re (congrArg₂ _ ?_ (sum_close h.2.2.1 (by have := S.two_le; omega) fun x y e => congrArg List.prod ?_))
  --> ⊢ Graph.term (fun x => f₁ (bk_k s)) A = Graph.term (fun x => f₁ (bk_k s)) …
  · rw [Th.term_delta, Th.term_delta, ← Graph.graphValue_emap (fun _ => f₁ _) (h.2.1.inj.mono fun u v => ?_), List.map_map, List.map_map]; /-> ⊢ graphValue (fun x => f₁ (bk_k s)) (List.map ((fun l => (emap τ l.1, l.2)) ∘ fun l => (l.1, Pi.single l.2 1)) A) = graphValue (fun x => f₁ (bk_k s)) (List.map ((fun l => (l.1, Pi.single l.2 1)) ∘ fun l => (emap τ l.1, l.2)) A) -/ rfl
    --> u : ℕ;  v : u ∈ ↑(verts ↑(List.map (fun x => x.1) (List.map (fun l => (l.1, Pi.single l.2 1)) A)))
    --> ⊢ u ∈ ↑(range (bk_nv s))
    obtain ⟨e, a, b⟩ := Graph.mem_verts.1 v
    --> e : Edge ℕ;  a : e ∈ ↑(List.map (fun x => x.1) (List.map (fun l => (l.1, Pi.single l.2 1)) A))
    --> b : e.src = u ∨ e.dst = u
    obtain ⟨n, a⟩ : ∃ n, (e, n) ∈ A := by simpa using a
    obtain rfl | rfl := b <;> simp [m _ a]
  --> x y : ℕ → Vec;  e : ∀ u < bk_v s, ∀ w < bk_v s, y u - y w = x (π u) - x (π w)
  --> ⊢ List.map (fun l => model.K (↑md_z) (y (bk_site s l.1.src) - y (bk_site s l.1.dst)) l.2) A = List.map (fun l => model.K (↑md_z) (x (bk_site s l.1.src) - x (bk_site s l.1.dst)) l.2) …
  rw [List.map_map]
  --> ⊢ … = List.map (… ∘ fun l => (emap τ l.1, l.2)) A
  exact List.map_congr_left fun l a => by simp [e, emap, S.site, m l a, h.2.2.2.1]

include C

omit hM in
theorem term_val (c ν) : term s c ν = (-1) ^ bk_neg * ((-1) ^ bk_odd s * (-1) ^ sk_cross s * val s (lines s c ν)) := by
  trans (((-1) ^ bk_neg : ℝ) * summand s c ν).re
  --> ⊢ term s c ν = (↑((-1) ^ bk_neg) * summand s c ν).re
  · exact congrArg Complex.re (by push_cast [summand]; /-> ⊢ ((-1) ^ (bk_neg + bk_odd s) * ∏ u ∈ range (bk_nv s), vertexAt s c ν u) * ∑ x ∈ places (bk_v s), lineProd s c ν x = (-1) ^ bk_neg * (((-1) ^ bk_odd s * ∏ u ∈ range (bk_nv s), vertexAt s c ν u) * ∑ x ∈ places (bk_v s), lineProd s c ν x) -/ ring)
  --> ⊢ (↑((-1) ^ bk_neg) * summand s c ν).re = …
  rw [Th.summand_eq S, ← mul_sum, ← mul_sum, Complex.re_ofReal_mul, Complex.re_ofReal_mul, val]
  congr 4
  --> ⊢ ∑ i ∈ places (bk_v s), ∏ l ∈ range (bk_k s), model.K (↑md_z) (i (bk_site s (bk_a s l)) - i (bk_site s (bk_b s l))) (turn (c l) (ν l)) = ∑ x ∈ close (bk_v s), (List.map (fun l => model.K (↑md_z) (x (bk_site s l.1.src) - x (bk_site s l.1.dst)) l.2) (lines s c ν)).prod
  refine (sum_filter_of_ne fun x _ h => ?_).symm.trans (sum_congr rfl fun x _ => ?_)
  swap
  --> x : ℕ → Vec;  x✝ : x ∈ close (bk_v s)
  --> ⊢ ∏ l ∈ range (bk_k s), model.K (↑md_z) (x (bk_site s (bk_a s l)) - x (bk_site s (bk_b s l))) (turn (c l) (ν l)) = …
  · rw [lines, List.map_map]
    --> ⊢ … = (List.map (… ∘ fun l => (edgeOf (c l) (bk_a s l) (bk_b s l), turn (c l) (ν l))) (List.range (bk_k s))).prod
    exact congrArg List.prod (List.map_congr_left fun l _ => congrFun (by dsimp only [edgeOf]; split; exacts [rfl, K_comm ..]) _)
  --> x : ℕ → Vec;  x✝ : x ∈ places (bk_v s)
  --> h : ∏ l ∈ range (bk_k s), model.K (↑md_z) (x (bk_site s (bk_a s l)) - x (bk_site s (bk_b s l))) (turn (c l) (ν l)) ≠ 0
  --> ⊢ ∀ u < bk_v s, ∀ w < bk_v s, ∀ (i : Fin 3), (x u i - x w i).natAbs ≤ 504
  intro u a w b i
  --> u : ℕ;  a : u < bk_v s;  w : ℕ;  b : w < bk_v s;  i : Fin 3
  have step (u) (a : u < bk_v s - 1) : ∃ w < bk_v s, u < w ∧ (x u i - x w i).natAbs ≤ 63 := by
    obtain ⟨l, m, e⟩ := exists_ne_zero_of_sum_ne_zero (C u a)
    --> l : ℕ;  m : l ∈ range (bk_k s)
    --> e : (if min (bk_site s (bk_a s l)) (bk_site s (bk_b s l)) = u then 1 else 0) ≠ 0
    obtain rfl := (ite_ne_right_iff.1 e).1
    --> a✝ : u < bk_v s;  a : min (bk_site s (bk_a s l)) (bk_site s (bk_b s l)) < bk_v s - 1
    --> e : (if … = min (bk_site s (bk_a s l)) (bk_site s (bk_b s l)) then 1 else 0) ≠ 0
    --> ⊢ ∃ w < bk_v s, min (bk_site s (bk_a s l)) (bk_site s (bk_b s l)) < w ∧ (x (min (bk_site s (bk_a s l)) (bk_site s (bk_b s l))) i - x w i).natAbs ≤ 63
    have (y : Vec) (h : model.K md_z y (turn (c l) (ν l)) ≠ 0) : |y i| ≤ 63 := if z : y = 0 then by simp [z] else
      (mem_reach.1 (not_imp_comm.1 (Model.realSpace_off_reach (Model.natDegree_poly ..) z) h)).2 i
    replace := abs_le.1 (this _ (prod_ne_zero_iff.1 h l m))
    --> this : -63 ≤ (x (bk_site s (bk_a s l)) - x (bk_site s (bk_b s l))) i ∧ (x (bk_site s (bk_a s l)) - x (bk_site s (bk_b s l))) i ≤ 63
    obtain ⟨p, q, r⟩ := S.ends l (mem_range.1 m)
    --> p : bk_b s l < bk_a s l;  q : bk_a s l < bk_nv s;  r : bk_site s (bk_a s l) ≠ bk_site s (bk_b s l)
    refine ⟨_, max_lt (S.site _ q) (S.site _ (p.trans q)), by omega, ?_⟩
    --> ⊢ (… - x (max (bk_site s (bk_a s l)) (bk_site s (bk_b s l))) i).natAbs ≤ 63
    rw [Pi.sub_apply] at this; rw [min_def, max_def]; /-> this : -63 ≤ x (bk_site s (bk_a s l)) i - x (bk_site s (bk_b s l)) i ∧ x (bk_site s (bk_a s l)) i - x (bk_site s (bk_b s l)) i ≤ 63  ⊢ (x (if bk_site s (bk_a s l) ≤ bk_site s (bk_b s l) then bk_site s (bk_a s l) else bk_site s (bk_b s l)) i - x (if bk_site s (bk_a s l) ≤ bk_site s (bk_b s l) then bk_site s (bk_b s l) else bk_site s (bk_a s l)) i).natAbs ≤ 63 -/ split <;> omega
  suffices ∀ n, ∀ u < bk_v s, ∀ w < bk_v s, bk_v s ≤ min u w + n + 1 → (x u i - x w i).natAbs ≤ 63 * n from this 8 u a w b (by have := S.v_le; /-> this✝ : ∀ (n u : ℕ), u < bk_v s → ∀ w < bk_v s, bk_v s ≤ min u w + n + 1 → (x u i - x w i).natAbs ≤ 63 * n;  this : bk_v s ≤ 9  ⊢ bk_v s ≤ min u w + 8 + 1 -/ omega)
  clear * - step
  intro n
  --> n : ℕ  ⊢ ∀ u < bk_v s, ∀ w < bk_v s, bk_v s ≤ min u w + n + 1 → (x u i - x w i).natAbs ≤ 63 * n
  induction n with intro u a w b c
  --> c : bk_v s ≤ min u w + 0 + 1  ⊢ (x u i - x w i).natAbs ≤ 63 * 0
  | zero => simp [show u = w by omega]
  | succ n ih =>
    --> ih : ∀ u < bk_v s, ∀ w < bk_v s, bk_v s ≤ min u w + n + 1 → (x u i - x w i).natAbs ≤ 63 * n
    --> c : bk_v s ≤ min u w + (n + 1) + 1  ⊢ (x u i - x w i).natAbs ≤ 63 * (n + 1)
    obtain h | rfl | h := lt_trichotomy u w
    --> h : u < w
    · obtain ⟨y, p, q⟩ := step u (by omega); have := ih y p w b; /-> y : ℕ;  p : y < bk_v s;  q : u < y ∧ (x u i - x y i).natAbs ≤ 63;  this : bk_v s ≤ min y w + n + 1 → (x y i - x w i).natAbs ≤ 63 * n -/ omega
    --> b : u < bk_v s;  c : bk_v s ≤ min u u + (n + 1) + 1  ⊢ (x u i - x u i).natAbs ≤ 63 * (n + 1)
    · simp
    --> h : w < u
    · obtain ⟨y, p, q⟩ := step w (by omega); have := ih y p u a; /-> y : ℕ;  p : y < bk_v s;  q : w < y ∧ (x w i - x y i).natAbs ≤ 63;  this : bk_v s ≤ min y u + n + 1 → (x y i - x u i).natAbs ≤ 63 * n -/ omega

include hl in
theorem flowSum_auto (h : Auto s σ τ π) {g ν μ} (e : ∀ l < bk_k s, μ l = turn (σ l + g) (ν (σ l / 2))) : flowSum s μ = flowSum s ν := by
  have k := Nat.sub_one_lt S.k_pos.ne'
  --> k : bk_k s - 1 < bk_k s
  have M {c} : c ∈ codes s 0 ↔ (∀ l, c l < 2 ^ 2) ∧ ∀ l, bk_k s - 1 ≤ l → c l = 0 := by clear * -; simp [codes, mem_funs]; /-> ⊢ (∀ (l : ℕ), bk_k s ≤ l + 1 → c l = 0) → ((∀ l < bk_k s - 1, c l < 4) ↔ ∀ (l : ℕ), c l < 4) -/ grind
  let f (c : ℕ → ℕ) l := c (σ l / 2) ^^^ σ l % 2 * 3
  have L {c} (m : c ∈ _) (l) : f c l < 2 ^ 2 := Nat.xor_lt_two_pow ((M.1 m).1 _) (by omega)
  refine sum_self (fun c l => if l < bk_k s then f c l ^^^ f c (bk_k s - 1) else 0) (fun c m => M.2 ⟨fun l => ?_, fun l a => ?_⟩) (fun x a y b e => funext fun l => ?_) fun c m => ?_
  --> c : ℕ → ℕ;  m : c ∈ codes s 0;  l : ℕ
  --> ⊢ (if l < bk_k s then f c l ^^^ f c (bk_k s - 1) else 0) < 2 ^ 2
  · split; /-> h✝ : l < bk_k s  ⊢ f c l ^^^ f c (bk_k s - 1) < 2 ^ 2 -/ exacts [Nat.xor_lt_two_pow (L m _) (L m _), by simp]
  --> c : ℕ → ℕ;  m : c ∈ codes s 0;  l : ℕ;  a : bk_k s - 1 ≤ l
  --> ⊢ (if l < bk_k s then f c l ^^^ f c (bk_k s - 1) else 0) = 0
  · exact ite_eq_right_iff.2 fun _ => by simp [show bk_k s - 1 = l by omega]
  --> x : ℕ → ℕ;  a : x ∈ codes s 0;  y : ℕ → ℕ;  b : y ∈ codes s 0
  --> e : (fun l => if l < bk_k s then f x l ^^^ f x (bk_k s - 1) else 0) = fun l => if l < bk_k s then f y l ^^^ f y (bk_k s - 1) else 0
  --> l : ℕ  ⊢ x l = y l
  · rw [M] at a b
    --> a : (∀ (l : ℕ), x l < 2 ^ 2) ∧ ∀ (l : ℕ), bk_k s - 1 ≤ l → x l = 0
    --> b : (∀ (l : ℕ), y l < 2 ^ 2) ∧ ∀ (l : ℕ), bk_k s - 1 ≤ l → y l = 0
    obtain c | c := le_or_gt (bk_k s - 1) l
    --> c : bk_k s - 1 ≤ l
    · rw [a.2 l c, b.2 l c]
    --> c : l < bk_k s - 1
    obtain ⟨i, p, q⟩ := h.1.surj k
    --> i : ℕ;  p : i < bk_k s;  q : σ i / 2 = bk_k s - 1
    obtain ⟨j, r, rfl⟩ := h.1.surj (c.trans k)
    --> j : ℕ;  r : j < bk_k s;  c : σ j / 2 < bk_k s - 1  ⊢ x (σ j / 2) = y (σ j / 2)
    have : f x i = f y i := by simp only [f, q, a.2 _ le_rfl, b.2 _ le_rfl]
    replace : f x (bk_k s - 1) = f y (bk_k s - 1) := by simpa [p, this] using congrFun e i
    simpa [f] using (by simpa [r, this] using congrFun e j : f x j = f y j)
  --> c : ℕ → ℕ;  m : c ∈ codes s 0
  --> ⊢ term s (fun l => if l < bk_k s then f c l ^^^ f c (bk_k s - 1) else 0) μ = term s c ν
  rw [term_val S C, term_val S C, ← val_twist hl (f c (bk_k s - 1)) (f c (bk_k s - 1) + g), val_emap S h, lines, lines, ← val_perm (h.1.map.map _)]
  · simp only [List.map_map]
    congr 3
    refine List.map_congr_left fun l a => ?_
    --> l : ℕ;  a : l ∈ List.range (bk_k s)
    --> ⊢ ((fun l => (emap τ l.1, l.2)) ∘ (fun l => (twist (f c (bk_k s - 1)) l.1, turn (f c (bk_k s - 1) + g) l.2)) ∘ fun l => (edgeOf (if l < bk_k s then f c l ^^^ f c (bk_k s - 1) else 0) (bk_a s l) (bk_b s l), turn (if l < bk_k s then f c l ^^^ f c (bk_k s - 1) else 0) (μ l))) l = ((fun l => (edgeOf (c l) (bk_a s l) (bk_b s l), turn (c l) (ν l))) ∘ fun x => σ x / 2) l
    rw [List.mem_range] at a
    --> a : l < bk_k s
    have := L m (bk_k s - 1)
    --> this : f c (bk_k s - 1) < 2 ^ 2
    generalize f c (bk_k s - 1) = x at *
    --> x : ℕ;  this : x < 2 ^ 2
    --> ⊢ ((fun l => (emap τ l.1, l.2)) ∘ (fun l => (twist x l.1, turn (x + g) l.2)) ∘ fun l => (edgeOf (if l < bk_k s then f c l ^^^ x else 0) (bk_a s l) (bk_b s l), turn (if l < bk_k s then f c l ^^^ x else 0) (μ l))) l = …
    simp only [Function.comp, if_pos a, f, twist_edge this ((M.1 m).1 _), h.2.2.2.2 l a, e l a, turn_add]
    refine congrArg₂ _ (by split <;> rfl) (if_congr ?_ rfl rfl)
    --> ⊢ (x + g + ((c (σ l / 2) ^^^ σ l % 2 * 3 ^^^ x) + (σ l + g))) % 2 = 0 ↔ c (σ l / 2) % 2 = 0
    have := @Nat.xor_mod_two_eq (c (σ l / 2)) (σ l % 2 * 3); have := @Nat.xor_mod_two_eq (c (σ l / 2) ^^^ σ l % 2 * 3) x; /-> this✝ : (c (σ l / 2) ^^^ σ l % 2 * 3) % 2 = (c (σ l / 2) + σ l % 2 * 3) % 2;  this : (c (σ l / 2) ^^^ σ l % 2 * 3 ^^^ x) % 2 = ((c (σ l / 2) ^^^ σ l % 2 * 3) + x) % 2 -/ omega
  --> ⊢ ∀ l ∈ List.map (fun l => (twist (f c (bk_k s - 1)) l.1, turn (f c (bk_k s - 1) + g) l.2)) (lines s … μ), l.1.src < bk_nv s ∧ l.1.dst < bk_nv s
  simp only [lines, List.forall_mem_map, List.mem_range]
  --> ⊢ ∀ j < bk_k s, (twist (f c (bk_k s - 1)) (edgeOf (if j < bk_k s then f c j ^^^ f c (bk_k s - 1) else 0) (bk_a s j) (bk_b s j))).src < bk_nv s ∧ (twist (f c (bk_k s - 1)) (edgeOf (if j < bk_k s then f c j ^^^ f c (bk_k s - 1) else 0) (bk_a s j) (bk_b s j))).dst < bk_nv s
  intro l a
  --> l : ℕ;  a : l < bk_k s
  --> ⊢ (twist (f c (bk_k s - 1)) (edgeOf (if l < bk_k s then f c l ^^^ f c (bk_k s - 1) else 0) (bk_a s l) (bk_b s l))).src < bk_nv s ∧ (twist (f c (bk_k s - 1)) (edgeOf (if l < bk_k s then f c l ^^^ f c (bk_k s - 1) else 0) (bk_a s l) (bk_b s l))).dst < bk_nv s
  have := S.ends l a
  --> this : bk_b s l < bk_a s l ∧ bk_a s l < bk_nv s ∧ bk_site s (bk_a s l) ≠ bk_site s (bk_b s l)
  simp only [twist, edgeOf, if_pos a]
  split_ifs <;> simp [eflip, eswap] <;> omega

end
end Hub.Bulk.Li
end

section -- Hub.Bulk.Split
/-! The ways of splitting a momentum, and the weights of frequencies. -/

namespace Hub.Bulk.Fl
noncomputable section
open Finset Numerics Oracle

def mom (n : Freq) : ℤ := 2 * n.val + 1

irreducible_def centre (K : ℤ) : ℤ := (K + 2 ^ 56) % 2 ^ 57 - 2 ^ 56

variable {K q : ℤ} {k o l i j p : ℕ} {n : Freq}

theorem mom_cast : mom q = 2 * (q % 2 ^ 56) + 1 := by rw [mom, ZMod.val_intCast, M_lit]; /-> ⊢ 2 * (q % ↑72057594037927936) + 1 = 2 * (q % 2 ^ 56) + 1 -/ norm_num

theorem cast_eq_iff : q = n ↔ (2 * q + 1 - mom n) % 2 ^ 57 = 0 := by
  obtain ⟨n, rfl⟩ := ZMod.intCast_surjective n
  --> n : ℤ  ⊢ ↑q = ↑n ↔ (2 * q + 1 - mom ↑n) % 2 ^ 57 = 0
  rw [ZMod.intCast_eq_intCast_iff', mom_cast, M_lit]; /-> ⊢ q % ↑72057594037927936 = n % ↑72057594037927936 ↔ (2 * q + 1 - (2 * (n % 2 ^ 56) + 1)) % 2 ^ 57 = 0 -/ omega

theorem level_eq (n) : level n = (centre (mom n)).natAbs / 2 := by
  have := n.val_lt
  --> this : ZMod.val n < M
  rw [level, mom, centre_def]; generalize n.val = x at *; rw [M_lit] at *; /-> x : ℕ;  this : x < 72057594037927936  ⊢ min x (72057594037927936 - 1 - x) = ((2 * ↑x + 1 + 2 ^ 56) % 2 ^ 57 - 2 ^ 56).natAbs / 2 -/ omega

theorem level_cast (h : q.natAbs < 3 * 2 ^ 54) : min (level q) 32764 = min ((2 * q + 1).natAbs / 2) 32764 := by
  rw [level_eq, centre_def, mom_cast]; /-> ⊢ min (((2 * (q % 2 ^ 56) + 1 + 2 ^ 56) % 2 ^ 57 - 2 ^ 56).natAbs / 2) 32764 = min ((2 * q + 1).natAbs / 2) 32764 -/ omega

theorem mom_digit {m} (h : Digit m n) : (2 * m - 65535 - mom n) % 2 ^ 57 = 0 := by
  have := (cast_eq_iff (q := m - 32768)).1 (.trans (by simp [freq]) h.freq); /-> this : (2 * (↑m - 32768) + 1 - mom n) % 2 ^ 57 = 0 -/ omega

abbrev Beyond (k o l : ℕ) : Prop := o % 4 < 2 ∧ k < 2 * bk_lesser k o l + o % 2

def share (k o l : ℕ) : ℤ := if o % 4 = 0 then 2 * l + 1 else if o % 4 = 2 then -1 - 2 * l else if o % 4 = 1 then k + k % 2 - 1 - 2 * l else k + k % 2 + 1 + 2 * l

def choice (K : ℤ) (o l : ℕ) : ℤ := (if K < 0 then -share K.natAbs o l else share K.natAbs o l) / 2

theorem share_spec (h : ¬Beyond k o l) : share k o l % 2 = 1 ∧ (share k o l < 0 ↔ o % 4 = 2) ∧ (2 * share k o l - k).natAbs ≤ k + 4 * l + 4 ∧
    (share k o l).natAbs = bk_portion k o (bk_lesser k o l) 0 ∧ (k - share k o l).natAbs = bk_portion k o (bk_lesser k o l) 1 := by
  have : o % 4 = 0 ∧ o % 2 = 0 ∨ o % 4 = 1 ∧ o % 2 = 1 ∨ o % 4 = 2 ∧ o % 2 = 0 ∨ o % 4 = 3 ∧ o % 2 = 1 := by clear h; omega
  obtain e | e | e | e := this <;> simp +decide only [Beyond, share, bk_portion, bk_lesser, e, ↓reduceIte, true_or, false_or, true_and, iff_true, iff_false] at h ⊢ <;> lia

theorem share_mem : (∃ o < 4, ∃ l < 32764, ¬Beyond k o l ∧ share k o l = q) ∨ q % 2 = 0 ∨ 65528 ≤ q.natAbs ∧ 65528 ≤ (k - q).natAbs := by
  refine or_iff_not_imp_right.2 fun h => ?_
  --> h : ¬(q % 2 = 0 ∨ 65528 ≤ q.natAbs ∧ 65528 ≤ (↑k - q).natAbs)
  --> ⊢ ∃ o < 4, ∃ l < 32764, ¬Beyond k o l ∧ share k o l = q
  obtain a | a | a | a : q < 0 ∨ 0 < q ∧ 2 * q ≤ k ∨ k < 2 * q ∧ q ≤ k ∨ k < q := by omega
  map_tacs [refine ⟨2, by simp, q.natAbs / 2, ?_⟩; refine ⟨0, by simp, q.natAbs / 2, ?_⟩; refine ⟨1, by simp, (k - q).natAbs / 2, ?_⟩; refine ⟨3, by simp, ((k - q).natAbs - 1) / 2, ?_⟩]
  --> ⊢ q.natAbs / 2 < 32764 ∧ ¬Beyond k 2 (q.natAbs / 2) ∧ share k 2 (q.natAbs / 2) = q
  all_goals simp +decide only [Beyond, share, bk_lesser, ↓reduceIte, not_false_iff, true_or, false_or, true_and, false_and]; lia

theorem choice_inj (ho : o < 4) (hl : l < 32764) (a : ¬Beyond K.natAbs o l) (hi : i < 4) (hj : j < 32764) (b : ¬Beyond K.natAbs i j)
    (h : (choice K o l : Freq) = choice K i j) (hK : K.natAbs ≤ 2 ^ 56) : o = i ∧ l = j := by
  rw [ZMod.intCast_eq_intCast_iff_dvd_sub, M_lit, choice, choice] at h
  --> h : ↑72057594037927936 ∣ (if K < 0 then -share K.natAbs i j else share K.natAbs i j) / 2 - (if K < 0 then -share K.natAbs o l else share K.natAbs o l) / 2
  generalize K.natAbs = k at *
  --> k : ℕ;  a : ¬Beyond k o l;  b : ¬Beyond k i j
  --> h : ↑72057594037927936 ∣ (if K < 0 then -share k i j else share k i j) / 2 - (if K < 0 then -share k o l else share k o l) / 2
  --> hK : k ≤ 2 ^ 56
  replace h : share k o l = share k i j := by
    obtain ⟨_, -, _, -⟩ := share_spec a; obtain ⟨_, -, _, -⟩ := share_spec b; clear a b
    --> left✝³ : share k o l % 2 = 1;  left✝² : (2 * share k o l - ↑k).natAbs ≤ k + 4 * l + 4
    --> left✝¹ : share k i j % 2 = 1;  left✝ : (2 * share k i j - ↑k).natAbs ≤ k + 4 * j + 4
    split_ifs at h <;> have := Int.eq_zero_of_dvd_of_natAbs_lt_natAbs h (by clear h; omega) <;> clear h <;> omega
  clear hK hl hj
  interval_cases o <;> interval_cases i <;> simp [Beyond, share, bk_lesser] at a b h <;> lia

theorem sum_choice (hK : K.natAbs ≤ 2 ^ 56) (g : Freq → ℝ) : ∃ T : Finset Freq, (∀ n ∈ T, ¬Low n ∧ 65528 ≤ (centre (K - mom n)).natAbs) ∧
    ∑ n, g n = (∑ o ∈ range 4, ∑ l ∈ range 32764, if Beyond K.natAbs o l then 0 else g (choice K o l)) + ∑ n ∈ T, g n := by
  generalize hL : 32764 = L
  --> L : ℕ;  hL : 32764 = L  ⊢ ∃ T, … ∧ ∑ n, g n = (∑ o ∈ range 4, ∑ l ∈ range L, …) + ∑ n ∈ T, g n
  let A := {p ∈ range 4 ×ˢ range L | ¬Beyond K.natAbs p.1 p.2}.image fun p => (choice K p.1 p.2 : Freq)
  refine ⟨Aᶜ, fun n hn => ?_, ?_⟩
  --> n : Freq;  hn : n ∈ Aᶜ  ⊢ ¬Low n ∧ 65528 ≤ (centre (K - mom n)).natAbs
  · have H (q) (h : (q - mom n) % 2 ^ 57 = 0) : 65528 ≤ q.natAbs ∧ 65528 ≤ (K - q).natAbs := by
      have := mom.eq_1 n
      --> this : mom n = 2 * ↑(ZMod.val n) + 1
      obtain ⟨o, ho, l, hl, a, e⟩ | h := @share_mem (if K < 0 then -q else q) K.natAbs
      --> o : ℕ;  ho : o < 4;  l : ℕ;  hl : l < 32764;  a : ¬Beyond K.natAbs o l
      --> e : share K.natAbs o l = if K < 0 then -q else q
      · exact (mem_compl.1 hn (mem_image.2 ⟨(o, l), mem_filter.2 ⟨by simp [ho, hL ▸ hl], a⟩, by rw [cast_eq_iff, choice, e]; clear a e; split <;> omega⟩)).elim
      --> h : (if K < 0 then -q else q) % 2 = 0 ∨ 65528 ≤ (if K < 0 then -q else q).natAbs ∧ 65528 ≤ (↑K.natAbs - if K < 0 then -q else q).natAbs
      · omega
    have a := (H (centre (mom n)) (by rw [centre_def]; omega)).1
    --> a : 65528 ≤ (centre (mom n)).natAbs
    exact ⟨by rw [Low, level_eq]; omega, by simpa using (H (K - centre (K - mom n)) (by rw [centre_def]; omega)).2⟩
  --> ⊢ ∑ n, g n = … + ∑ n ∈ Aᶜ, g n
  rw [← sum_add_sum_compl A, sum_image, sum_filter, sum_product]
  --> ⊢ (∑ x ∈ range 4, ∑ y ∈ range L, if ¬Beyond K.natAbs (x, y).1 (x, y).2 then g ↑(choice K (x, y).1 (x, y).2) else 0) + ∑ i ∈ Aᶜ, g i = …
  · simp only [ite_not]
  --> ⊢ Set.InjOn (fun p => ↑(choice K p.1 p.2)) ↑({p ∈ range 4 ×ˢ range L | ¬Beyond K.natAbs p.1 p.2})
  intro p hp q hq e
  --> p : ℕ × ℕ;  hp : p ∈ ↑({p ∈ range 4 ×ˢ range L | ¬Beyond K.natAbs p.1 p.2});  q : ℕ × ℕ
  --> hq : q ∈ ↑({p ∈ range 4 ×ˢ range L | ¬Beyond K.natAbs p.1 p.2})
  --> e : (fun p => ↑(choice K p.1 p.2)) p = (fun p => ↑(choice K p.1 p.2)) q  ⊢ p = q
  simp only [coe_filter, mem_product, mem_range] at hp hq
  --> hp : p ∈ {x | (x.1 < 4 ∧ x.2 < L) ∧ ¬Beyond K.natAbs x.1 x.2}
  --> hq : q ∈ {x | (x.1 < 4 ∧ x.2 < L) ∧ ¬Beyond K.natAbs x.1 x.2}
  subst hL
  --> hp : p ∈ {x | (x.1 < 4 ∧ x.2 < 32764) ∧ ¬Beyond K.natAbs x.1 x.2}
  --> hq : q ∈ {x | (x.1 < 4 ∧ x.2 < 32764) ∧ ¬Beyond K.natAbs x.1 x.2}
  exact Prod.ext_iff.2 (choice_inj hp.1.1 hp.1.2 hp.2 hq.1.1 hq.1.2 hq.2 e hK)

theorem weight_sharp (n) : weight n ≤ 1 / (3.13 * (2 * level n + 1)) ^ 2 + 1e-26 := by
  obtain h | h := le_total (2 * level n + 1 : ℝ) 1e13
  --> h : 2 * ↑(level n) + 1 ≤ 1e13
  · refine le_add_of_le_of_nonneg (one_div_le_one_div_of_le (by positivity) (le_add_of_le_of_nonneg ?_ (by norm_num))) (by norm_num)
    --> ⊢ (3.13 * (2 * ↑(level n) + 1)) ^ 2 ≤ chord n ^ 2
    gcongr
    --> ⊢ 3.13 * (2 * ↑(level n) + 1) ≤ chord n
    grw [chord_eq, ← Real.sin_ge_sub_cube (by positivity), pow_succ, M_lit]
    --> ⊢ 3.13 * (2 * ↑(level n) + 1) ≤ 2 * ↑72057594037927936 * (Real.pi * (2 * ↑(level n) + 1) / (2 * ↑72057594037927936) - (Real.pi * (2 * ↑(level n) + 1) / (2 * ↑72057594037927936)) ^ 2 * (Real.pi * (2 * ↑(level n) + 1) / (2 * ↑72057594037927936)) / 6)
    nth_grw 2 [Real.pi_le_four]; nth_grw 3 [h]
    --> ⊢ 3.13 * (2 * ↑(level n) + 1) ≤ 2 * ↑72057594037927936 * (… - (4 * 1e13 / (2 * ↑72057594037927936)) ^ 2 * … / 6)
    have := mul_le_mul_of_nonneg_right Real.pi_gt_d2.le (by positivity : (0 : ℝ) ≤ 2 * level n + 1)
    --> this : 3.14 * (2 * ↑(level n) + 1) ≤ Real.pi * (2 * ↑(level n) + 1)
    push_cast; /-> ⊢ 3.13 * (2 * ↑(level n) + 1) ≤ 2 * 72057594037927936 * (Real.pi * (2 * ↑(level n) + 1) / (2 * 72057594037927936) - (4 * 1e13 / (2 * 72057594037927936)) ^ 2 * (Real.pi * (2 * ↑(level n) + 1) / (2 * 72057594037927936)) / 6) -/ linarith
  --> h : 1e13 ≤ 2 * ↑(level n) + 1
  grw [weight_le]; /-> ⊢ 1 / (2 * (2 * ↑(level n) + 1)) ^ 2 ≤ 1 / (3.13 * (2 * ↑(level n) + 1)) ^ 2 + 1e-26 -/ exact le_add_of_nonneg_of_le (by positivity) (by grw [← h]; /-> ⊢ 1 / (2 * 1e13) ^ 2 ≤ 1e-26 -/ norm_num)

theorem sum_high : ∑ t, (if Low t then 0 else 630000 * weight t) ≤ 1 := by
  let g (l : ℕ) : ℝ := 32200 / (max l 32764 : ℕ) - 2e-20 * l
  rw [sum_freq_level]
  --> ⊢ ∑ l ∈ range (M / 2), ((if Low ↑l then 0 else 630000 * weight ↑l) + if Low (-1 - ↑l) then 0 else 630000 * weight (-1 - ↑l)) ≤ 1
  refine (sum_le_sum fun l hl => ?_).trans ((sum_range_sub' g _).trans_le (by norm_num [g, M_lit]))
  --> l : ℕ;  hl : l ∈ range (M / 2)  ⊢ … ≤ g l - g (l + 1)
  have a := weight_sharp l
  --> a : weight ↑l ≤ 1 / (3.13 * (2 * ↑(level ↑l) + 1)) ^ 2 + 1e-26
  have b := weight_sharp (-1 - l)
  --> b : weight (-1 - ↑l) ≤ 1 / (3.13 * (2 * ↑(level (-1 - ↑l)) + 1)) ^ 2 + 1e-26
  simp only [Low, level_rev, level_natCast (mem_range.1 hl), g] at a b ⊢
  --> a : weight ↑l ≤ 1 / (3.13 * (2 * ↑l + 1)) ^ 2 + 1e-26
  --> b : weight (-1 - ↑l) ≤ 1 / (3.13 * (2 * ↑l + 1)) ^ 2 + 1e-26
  --> ⊢ ((if l < 32764 then 0 else 630000 * weight ↑l) + if l < 32764 then 0 else 630000 * weight (-1 - ↑l)) ≤ 32200 / ↑(max l 32764) - 2e-20 * ↑l - (32200 / ↑(max (l + 1) 32764) - 2e-20 * ↑(l + 1))
  split_ifs with h
  --> h : l < 32764
  --> ⊢ 0 + 0 ≤ 32200 / ↑(max l 32764) - 2e-20 * ↑l - (32200 / ↑(max (l + 1) 32764) - 2e-20 * ↑(l + 1))
  · rw [max_eq_right h.le, max_eq_right h]; /-> ⊢ 0 + 0 ≤ 32200 / ↑32764 - 2e-20 * ↑l - (32200 / ↑32764 - 2e-20 * ↑(l + 1)) -/ norm_num
  --> h : ¬l < 32764  ⊢ 630000 * weight ↑l + 630000 * weight (-1 - ↑l) ≤ …
  grw [a, b, max_eq_left (by omega), max_eq_left (by omega)]
  --> ⊢ 630000 * (1 / (3.13 * (2 * ↑l + 1)) ^ 2 + 1e-26) + 630000 * (1 / (3.13 * (2 * ↑l + 1)) ^ 2 + 1e-26) ≤ 32200 / ↑l - 2e-20 * ↑l - (32200 / ↑(l + 1) - 2e-20 * ↑(l + 1))
  have : 0 < l := by omega
  have : (1260000 * (1 / (3.13 * (2 * l + 1)) ^ 2) : ℝ) ≤ 32200 / l - 32200 / (l + 1) := by field_simp; /-> ⊢ 1260000 * ↑l * (↑l + 1) ≤ 3.13 ^ 2 * (2 * ↑l + 1) ^ 2 * 32200 * (↑l + 1 - ↑l) -/ nlinarith
  push_cast; /-> ⊢ … ≤ 32200 / ↑l - 2e-20 * ↑l - (32200 / (↑l + 1) - 2e-20 * (↑l + 1)) -/ linarith

abbrev tilt (h : ℕ) (n : Freq) : ℕ := bk_tiltAt h (level n)

theorem tilt_min (h l) : bk_tiltAt h (min l 32764) = bk_tiltAt h l := by
  obtain a | a := le_total l 32764
  --> a : l ≤ 32764
  · rw [min_eq_left a]
  --> a : 32764 ≤ l
  · simp (disch := omega) only [bk_tiltAt, if_neg, @min_eq_right ℕ _ _ 1]

def wt (p : ℕ) (n : Freq) : ℝ := env n * ρ (1024 - (tilt (p / 5) n + tilt (p % 5) n : ℕ))

variable [C : Fact NumBkCell.Facts]

theorem edge_mono (h : i ≤ j) (hj : j ≤ 33) : bk_edge i ≤ bk_edge j := Prob.cum_mono C.1.2.1.2.2.2.1 h hj

theorem bucket_spec (k) : bk_bucket k < 33 ∧ bk_edge (bk_bucket k) ≤ min (k / 2) 32764 ∧ min (k / 2) 32764 < bk_edge (bk_bucket k + 1) :=
  C.1.2.1.2.2.2.2 _ (by omega)

theorem le_bucket (hj : j < 33) (h : bk_edge j ≤ min (k / 2) 32764) : j ≤ bk_bucket k := by
  have := bucket_spec k; have := @edge_mono (bk_bucket k + 1) j _; /-> this✝ : bk_bucket k < 33 ∧ bk_edge (bk_bucket k) ≤ min (k / 2) 32764 ∧ min (k / 2) 32764 < bk_edge (bk_bucket k + 1);  this : bk_bucket k + 1 ≤ j → j ≤ 33 → bk_edge (bk_bucket k + 1) ≤ bk_edge j -/ omega

theorem bucket_top : bk_bucketT 32764 = 32 := by
  obtain ⟨-, a, -, -, b⟩ := C.1.2.1
  --> a : bk_edge 32 = 32764
  --> b : ∀ l < 32765, bk_bucketT l < 33 ∧ bk_edge (bk_bucketT l) ≤ l ∧ l < bk_edge (bk_bucketT l + 1)
  have := b 32764; have := @edge_mono (bk_bucketT 32764 + 1) 32 _; /-> this✝ : 32764 < 32765 → bk_bucketT 32764 < 33 ∧ bk_edge (bk_bucketT 32764) ≤ 32764 ∧ 32764 < bk_edge (bk_bucketT 32764 + 1);  this : bk_bucketT 32764 + 1 ≤ 32 → 32 ≤ 33 → bk_edge (bk_bucketT 32764 + 1) ≤ bk_edge 32 -/ omega

theorem bucket_mono (h : i / 2 ≤ j / 2) : bk_bucket i ≤ bk_bucket j := by have := bucket_spec i; /-> this : bk_bucket i < 33 ∧ bk_edge (bk_bucket i) ≤ min (i / 2) 32764 ∧ min (i / 2) 32764 < bk_edge (bk_bucket i + 1) -/ apply le_bucket <;> omega

theorem sum_buckets (F : ℕ → ℕ → ℝ) : ∑ o ∈ range 128, ∑ i ∈ range (bk_wide (o / 4)), F (o % 4) (bk_edge (o / 4) + i) = ∑ o ∈ range 4, ∑ l ∈ range 32764, F o l := by
  rw [← C.1.2.1.2.1]
  --> ⊢ … = ∑ o ∈ range 4, ∑ l ∈ range (bk_edge 32), F o l
  suffices ∀ j < 33, ∑ o ∈ range (4 * j), ∑ i ∈ range (bk_wide (o / 4)), F (o % 4) (bk_edge (o / 4) + i) = ∑ o ∈ range 4, ∑ l ∈ range (bk_edge j), F o l from this 32 (by simp)
  intro j hj
  --> j : ℕ;  hj : j < 33
  induction j with
  --> hj : 0 < 33  ⊢ ∑ o ∈ range (4 * 0), … = ∑ o ∈ range 4, ∑ l ∈ range (bk_edge 0), F o l
  | zero => simp [C.1.2.1.1]
  | succ j ih =>
    --> ih : j < 33 → ∑ o ∈ range (4 * j), ∑ i ∈ range (bk_wide (o / 4)), F (o % 4) (bk_edge (o / 4) + i) = ∑ o ∈ range 4, ∑ l ∈ range (bk_edge j), F o l
    --> hj : j + 1 < 33  ⊢ ∑ o ∈ range (4 * (j + 1)), … = ∑ o ∈ range 4, ∑ l ∈ range (bk_edge (j + 1)), F o l
    rw [mul_add_one, sum_range_add, ih (by omega), ← sum_add_distrib, ← Nat.add_sub_cancel' (edge_mono (j.le_add_right 1) hj.le)]
    --> ⊢ ∑ x ∈ range 4, (∑ l ∈ range (bk_edge j), F x l + ∑ i ∈ range (bk_wide ((4 * j + x) / 4)), F ((4 * j + x) % 4) (bk_edge ((4 * j + x) / 4) + i)) = ∑ o ∈ range 4, ∑ l ∈ range (bk_edge j + (bk_edge (j + 1) - bk_edge j)), F o l
    refine sum_congr rfl fun o ho => ?_
    --> o : ℕ;  ho : o ∈ range 4
    --> ⊢ ∑ l ∈ range (bk_edge j), F o l + ∑ i ∈ range (bk_wide ((4 * j + o) / 4)), F ((4 * j + o) % 4) (bk_edge ((4 * j + o) / 4) + i) = …
    rw [mem_range] at ho
    --> ho : o < 4
    rw [sum_range_add, show _ / 4 = j by omega, show _ % 4 = o by omega, bk_wide]

theorem within_le {f} (hf : k % 2 = bk_length f % 2) (ho : o < 128) (hl : l < bk_wide (o / 4)) (h : ¬Beyond k o (bk_edge (o / 4) + l)) :
    ¬(o % 4 < 2 ∧ bk_bucket k < bk_bucket (2 * bk_lesser (bk_length f) o (bk_edge (o / 4)) + o % 2 + 1 - bk_length f % 2)) ∧
    ∀ i, bk_within f (bk_bucket k) o i ≤ bk_bucket (bk_portion k o (bk_lesser k o (bk_edge (o / 4) + l)) i) := by
  have := (bucket_spec k).2.1.trans (min_le_left ..)
  --> this : bk_edge (bk_bucket k) ≤ k / 2
  simp only [Beyond, bk_within, bk_portion, bk_lesser, bk_wide, ho.ne, if_false, ← hf, Nat.mul_add_mod, Nat.mod_mod] at h hl ⊢
  --> hl : l < bk_edge (o / 4 + 1) - bk_edge (o / 4)
  --> h : ¬(o % 4 < 2 ∧ k < 2 * (2 * (bk_edge (o / 4) + l) + if o % 2 = 0 ∨ k % 2 = 0 then 1 else o % 4 - 1) + o % 2)
  --> ⊢ (long)
  generalize ite (o % 2 = 0 ∨ k % 2 = 0) 1 (o % 4 - 1) = a at h ⊢
  --> a : ℕ;  h : ¬(o % 4 < 2 ∧ k < 2 * (2 * (bk_edge (o / 4) + l) + a) + o % 2)  ⊢ (long)
  exact ⟨fun b => b.2.not_ge (bucket_mono (by omega)), fun i => bucket_mono (Nat.div_le_div_right (by split_ifs <;> omega))⟩

theorem within_lt (f j o i) : bk_within f j o i < 33 := by
  rw [bk_within]; split; /-> h✝ : o = 128  ⊢ 32 < 33 -/ exacts [by simp, (bucket_spec _).1]

theorem light_mono (hp : p < 25) (h : i ≤ j) (hj : j < 33) : bk_light p i ≤ bk_light p j := Prob.cum_mono (C.1.2.2.1.2 p hp).2.1 h (by omega)

variable [hL : Fact NumBkLine.Facts] (hp : p < 25)
include hp

theorem tilted_le (n) : ρ (bk_wc (min (level n) 32764)) * ρ (1024 - (tilt (p / 5) n + tilt (p % 5) n : ℕ)) ≤ ρ (bk_light p (bk_bucketT (min (level n) 32764)) + 1024 : ℕ) := by
  grw [← rho_add, rho_anti]
  --> ⊢ … ≤ ↑(bk_wc (min (level n) 32764)) + (1024 - ↑(tilt (p / 5) n + tilt (p % 5) n))
  grw [← (C.1.2.2.1.2 p hp).2.2 _ (by omega), tilt_min, tilt_min]; push_cast; /-> ⊢ ↑(bk_light p (bk_bucketT (min (level n) 32764))) + 1024 ≤ ↑(bk_light p (bk_bucketT (min (level n) 32764))) + (↑(bk_tiltAt (p / 5) (level n)) + ↑(bk_tiltAt (p % 5) (level n))) + (1024 - (↑(tilt (p / 5) n) + ↑(tilt (p % 5) n))) -/ linarith

theorem wt_le (n) : wt p n ≤ ρ (bk_light p (bk_bucketT (min (level n) 32764)) + 1024 : ℕ) := by
  grw [← tilted_le hp, wt, env]; gcongr ?_ * _
  --> ⊢ (if Low n then ρ ↑(bk_wc (level n)) else 1.01 * weight n / bk_w0) ≤ ρ ↑(bk_wc (min (level n) 32764))
  split_ifs with h
  --> h : Low n  ⊢ ρ ↑(bk_wc (level n)) ≤ ρ ↑(bk_wc (min (level n) 32764))
  · rw [min_eq_left h.le]
  --> h : ¬Low n  ⊢ 1.01 * weight n / bk_w0 ≤ ρ ↑(bk_wc (min (level n) 32764))
  grw [min_eq_right (not_lt.1 h), div_le_iff₀' w0_pos, ← rho_eq, ← (hL.1.1 32764 (by simp)).2.2, bk_absN, if_neg (by simp), u_weight_eq, weight_anti]
  --> ⊢ level ↑32764 ≤ level n
  exact (level_natCast (by simp [M_lit])).trans_le (not_lt.1 h)

theorem wt_low (h : Low n) : wt p n = ρ (bk_weight p (level n) + 1024 : ℕ) ∧ bk_light p (bk_bucketT (min (level n) 32764)) ≤ bk_weight p (level n) := by
  have := (C.1.2.2.1.2 p hp).2.2 _ (h.trans (by simp))
  --> this : bk_light p (bk_bucketT (level n)) + (bk_tiltAt (p / 5) (level n) + bk_tiltAt (p % 5) (level n)) ≤ bk_wc (level n)
  rw [wt, env, if_pos h, ← rho_add, bk_weight, min_eq_left h.le]
  --> ⊢ ρ (↑(bk_wc (level n)) + (1024 - ↑(tilt (p / 5) n + tilt (p % 5) n))) = ρ ↑(bk_wc (level n) - (bk_tiltAt (p / 5) (level n) + bk_tiltAt (p % 5) (level n)) + 1024) ∧ bk_light p (bk_bucketT (level n)) ≤ bk_wc (level n) - (bk_tiltAt (p / 5) (level n) + bk_tiltAt (p % 5) (level n))
  exact ⟨congrArg ρ (by push_cast [le_of_add_le_right this]; ring), by omega⟩

theorem sum_wt {T : Finset Freq} (h : ∀ n ∈ T, ¬Low n) : ∑ n ∈ T, wt p n ≤ ρ (bk_light p 32 - 4 : ℕ) := by
  refine le_trans ?_ (mul_le_of_le_one_left (by positivity) ((sum_le_univ_sum_of_nonneg (s := T) fun n => by have := weight_pos n; positivity).trans sum_high))
  --> ⊢ ∑ n ∈ T, wt p n ≤ (∑ x ∈ T, if Low x then 0 else 630000 * weight x) * ρ ↑(bk_light p 32 - 4)
  rw [sum_mul]; gcongr with n hn
  --> n : Freq;  hn : n ∈ T  ⊢ wt p n ≤ (if Low n then 0 else 630000 * weight n) * ρ ↑(bk_light p 32 - 4)
  have a := tilted_le hp n
  --> a : ρ ↑(bk_wc (min (level n) 32764)) * ρ (1024 - ↑(tilt (p / 5) n + tilt (p % 5) n)) ≤ ρ ↑(bk_light p (bk_bucketT (min (level n) 32764)) + 1024)
  have := weight_pos n
  --> this : 0 < weight n
  rw [min_eq_right (not_lt.1 (h n hn)), bucket_top] at a
  --> a : ρ ↑(bk_wc 32764) * ρ (1024 - ↑(tilt (p / 5) n + tilt (p % 5) n)) ≤ ρ ↑(bk_light p 32 + 1024)
  grw [wt, env, if_neg (h n hn), if_neg (h n hn), show 1.01 * weight n / bk_w0 = 630000 * weight n * (1.01 / 630000 / bk_w0) by ring, C.1.2.2.1.1,
    mul_assoc, rho_eq, rho_sub, div_mul_eq_mul_div, a, ← rho_sub, rho_anti]
  --> ⊢ ↑(bk_light p 32 - 4) ≤ ↑(bk_light p 32 + 1024) - 1028
  push_cast [(C.1.2.2.1.2 p hp).1]; /-> ⊢ ↑(bk_light p 32) - 4 ≤ ↑(bk_light p 32) + 1024 - 1028 -/ linarith

end
end Hub.Bulk.Fl
end

section -- Hub.Bulk.Engine
/-! The sampler for a row of options. -/

namespace Hub.Bulk
noncomputable section
open Finset Numerics Prob Chance

/-- The macro `branch`. -/
def branch (split : ℕ) (kid : Draw → ℕ → ℕ → ℕ → ℝ) (d : Draw) (p n c b t : ℕ) : ℝ :=
  let j := if b ≤ 16777216 then 0 else min ((16777248 + t - c) / 64) split
  let c1 := if b ≤ 16777216 then max (max (c - 703) 16777230) (min (16777216 + t) (c + 2400)) else c + 64 * j - min (c - max (16777216 + t) (b + 13)) 703
  let w := bk_width (c1 + 704 - c)
  let h := if b ≤ 16777216 ∧ c < c1 then bk_head (c1 + 32 - c) p n 2 else 0
  let lo := if h = 0 then 0 else bk_cum (p + h)
  let call (i o c b : ℕ) := kid (part d i) (o % 1048576) (if b ≤ 16777216 then c + o / 1048576 else c) b
  let hit (i y out : ℕ) := let q := bk_pick y p (n + 1) 4
    if q < p + n ∧ out = 0 then call i (bk_option q) c1 (max b 16777217 + 64 * j) else if out ≠ 0 ∨ y < bk_cum (p + n) + 2 * n then bk_pw c1 else 0
  let one (i rad : ℕ) := let y := randint d i (w + 2)
    let val out := hit i (lo + (i - h) * w + y) out
    if 4503599627370496 ≤ y ∧ y < w then 0 else if b ≤ 16777216 then bk_up (val (y + 1 - w)) rad else val (y + 1 - w)
  let many (N : ℕ) := let rad := b / N
    ∑ i ∈ range N, if i < h then call i (bk_option (p + i)) c rad else one i rad
  if w = 0 then bk_pw c else if c1 ≤ c then one 0 b else many (h + (bk_cum (p + n) + 2 * n - lo + w - 1) / w)

/-- Row `r` has `n` options, with costs `f`. -/
structure Row (r n : ℕ) (f : ℕ → ℕ) : Prop where
  lt : r < bk_rows
  len : bk_len r = n
  cost : ∀ o < n, bk_base r o + bk_tot (bk_next r o) + bk_tot (bk_side r o) = f o

variable {r p n o : ℕ} {f : ℕ → ℕ} {v : ℕ → ℝ} {V : ℝ}

theorem sum_sorted {σ : ℕ → ℕ} (key : ℕ → ℕ) (h : ∀ i < n, σ i < n ∧ (i + 1 = n ∨ key (σ i) < key (σ (i + 1)))) (F : ℕ → ℝ) :
    ∑ i ∈ range n, F (σ i) = ∑ i ∈ range n, F i := by
  have {i j} (a : i < j) (b : j < n) : key (σ i) < key (σ j) := by induction a <;> grind
  replace : Set.InjOn σ (range n) := .of_comp (g := key) (StrictMonoOn.injOn fun _ _ _ b a => this a (mem_range.1 b))
  replace h : Set.MapsTo σ (range n) (range n) := fun i hi => mem_range.2 (h i (mem_range.1 hi)).1
  exact sum_nbij σ h this (surjOn_of_injOn_of_card_le σ h this le_rfl) fun _ _ => rfl

theorem pick_spec {y g} (hg : g ≠ 0) (hn : n ≠ 0) (h : bk_cum p ≤ y) : p ≤ bk_pick y p n g ∧ bk_pick y p n g < p + n ∧
    bk_cum (bk_pick y p n g) ≤ y ∧ (bk_pick y p n g + 1 < p + n → y < bk_cum (bk_pick y p n g + 1)) := by
  fun_induction bk_pick y p n g <;> grind

theorem head_le (c p n g) : bk_head c p n g ≤ n := by fun_induction bk_head c p n g <;> omega

variable [hR : Fact NumBkRows.Facts] (R : Row r n f)
include R

theorem Row.baseT (h : o < n) : bk_baseT (bk_row r + o) = bk_base r o := by
  simp [bk_baseT, ((Ne.ite_eq_left_iff one_ne_zero).1 (hR.1.1 r R.1)).2.2.1 o (by rw [R.2]; omega), R.2, h]

theorem Row.entry (h : o < n) : bk_entry (bk_row r + o) / 1048576 = f o - bk_tot r := by
  obtain ⟨a, -, c, -⟩ := (Ne.ite_eq_left_iff one_ne_zero).1 (R.2 ▸ hR.1.1 r R.1)
  --> a : n < 1048576;  c : ∀ i < n + 1, bk_rowOf (bk_row r + i) = r
  simp only [bk_entry, c o (by omega), Nat.add_sub_cancel_left, R.2, h, R.baseT h, R.3 _ h, if_true]; /-> ⊢ (1048576 * (f o - bk_tot r) + o) / 1048576 = f o - bk_tot r -/ omega

theorem Row.sorted (hp : bk_row r = p) : ∃ σ : ℕ → ℕ, (∀ F : ℕ → ℝ, ∑ i ∈ range n, F (σ i) = ∑ i ∈ range n, F i) ∧ bk_cum p = 0 ∧ bk_cum (p + n) + 2 * n + 2 ^ 31 ≤ 2 ^ 52 ∧
    ∀ i < n, σ i < n ∧ (bk_option (p + i) % 1048576 = σ i ∧ bk_option (p + i) / 1048576 = f (σ i) - bk_tot r) ∧ bk_cum (p + (i + 1)) = bk_cum (p + i) + bk_pr (f (σ i) - bk_tot r) := by
  have := hR.1.1 r R.1
  --> this : bk_isRow r (bk_row r) (bk_len r) = 1
  rw [R.2, hp] at this
  --> this : bk_isRow r p n = 1
  obtain ⟨a, b, c, d⟩ := (Ne.ite_eq_left_iff one_ne_zero).1 this
  --> a : n < 1048576;  b : bk_cum (p + n) ≤ 4502500115742720;  c : ∀ i < n + 1, bk_rowOf (p + i) = r
  --> d : ∀ i < n, bk_option (p + i) = bk_entry (p + bk_option (p + i) % 1048576) ∧ bk_option (p + i) % 1048576 < n ∧ (i + 1 = n ∨ bk_rank (bk_option (p + i)) < bk_rank (bk_option (p + (i + 1))))
  let σ i := bk_option (p + i) % 1048576
  refine ⟨σ, sum_sorted (fun o => bk_rank (bk_entry (p + o))) fun i hi => ?_, ?_, by omega, fun i hi => ?_⟩
  --> i : ℕ;  hi : i < n
  --> ⊢ σ i < n ∧ (i + 1 = n ∨ bk_rank (bk_entry (p + σ i)) < bk_rank (bk_entry (p + σ (i + 1))))
  · refine ⟨(d i hi).2.1, or_iff_not_imp_left.2 fun e => ?_⟩
    --> e : ¬i + 1 = n  ⊢ bk_rank (bk_entry (p + σ i)) < bk_rank (bk_entry (p + σ (i + 1)))
    rw [← (d i hi).1, ← (d (i + 1) (by omega)).1]; /-> ⊢ bk_rank (bk_option (p + i)) < bk_rank (bk_option (p + (i + 1))) -/ exact (d i hi).2.2.resolve_left e
  --> ⊢ bk_cum p = 0
  · rw [bk_cum, show bk_rowOf p = r from c 0 n.succ_pos, if_pos hp.ge]
  --> i : ℕ;  hi : i < n
  have h : σ i < n := (d i hi).2.1
  have e : _ = bk_entry (p + σ i) := (d i hi).1
  --> e : bk_option (p + i) = bk_entry (p + σ i)
  replace e : bk_option (p + i) / 1048576 = f (σ i) - bk_tot r := by rw [e, ← hp, R.entry h]
  refine ⟨h, ⟨rfl, e⟩, ?_⟩
  --> ⊢ bk_cum (p + (i + 1)) = bk_cum (p + i) + bk_pr (f (σ i) - bk_tot r)
  rw [bk_cum, c _ (by omega), if_neg (by omega), ← add_assoc, Nat.add_sub_cancel]
  --> ⊢ bk_cum (p + i) + bk_pr (bk_option (p + i) / 1048576) = bk_cum (p + i) + bk_pr (f (σ i) - bk_tot r)
  rw [e]

theorem Row.le (h : o < n) : bk_tot r ≤ f o := by
  obtain ⟨σ, a, -, b, H⟩ := R.sorted rfl
  --> σ : ℕ → ℕ;  a : ∀ (F : ℕ → ℝ), ∑ i ∈ range n, F (σ i) = ∑ i ∈ range n, F i
  --> b : bk_cum (bk_row r + n) + 2 * n + 2 ^ 31 ≤ 2 ^ 52
  --> H : ∀ i < n, σ i < n ∧ (bk_option (bk_row r + i) % 1048576 = σ i ∧ bk_option (bk_row r + i) / 1048576 = f (σ i) - bk_tot r) ∧ bk_cum (bk_row r + (i + 1)) = bk_cum (bk_row r + i) + bk_pr (f (σ i) - bk_tot r)
  obtain ⟨i, hi, e⟩ := exists_ne_zero_of_sum_ne_zero ((a (if · = o then 1 else 0)).trans_ne (by simpa))
  --> i : ℕ;  hi : i ∈ range n;  e : (if σ i = o then 1 else 0) ≠ 0
  simp at hi e
  --> hi : i < n;  e : σ i = o
  have := cum_mono (cum := fun i => bk_cum (bk_row r + i)) (fun i hi => Nat.le.intro (H i hi).2.2.symm) hi le_rfl
  --> this : bk_cum (bk_row r + i.succ) ≤ bk_cum (bk_row r + n)
  by_contra! c
  --> c : f o < bk_tot r  ⊢ False
  rw [(H i hi).2.2, e, Nat.sub_eq_zero_of_le c.le] at this
  --> this : bk_cum (bk_row r + i) + bk_pr 0 ≤ bk_cum (bk_row r + n)
  have d := (pr_near 0).2
  --> d : 2 ^ 52 * ρ ↑0 ≤ ↑(bk_pr 0) + 2
  rw [Nat.cast_zero, rho_zero] at d; norm_cast at d; /-> d : 2 ^ 52 * 1 ≤ bk_pr 0 + 2 -/ omega

/-- `u` is the value of an entry, and `U` that of a ticket. -/
theorem Row.tickets (hp : bk_row r = p) {kid : Draw → ℕ → ℕ → ℕ → ℝ} (hk : ∀ o < n, Good (kid · o) (v o / ρ (f o))) :
    ∃ u U : ℕ → ℝ, (∀ i < n, Good (kid · (bk_option (p + i) % 1048576)) (u i)) ∧
    (∀ y, if bk_pick y p (n + 1) 4 < p + n then y < bk_cum (p + n) ∧ ∃ i < n, bk_pick y p (n + 1) 4 = p + i ∧ U y = u i else U y = if y < bk_cum (p + n) + 2 * n then 1 else 0) ∧
    bk_cum p = 0 ∧ bk_cum (p + n) + 2 * n + 2 ^ 31 ≤ 2 ^ 52 ∧ ∀ h ≤ n, ∀ N, bk_cum (p + n) + 2 * n ≤ N → (∑ o ∈ range n, v o) / ρ (bk_tot r) ≤
      ∑ i ∈ range h, ρ (bk_option (p + i) / 1048576 : ℕ) * u i + (∑ y ∈ range N, U y - ∑ y ∈ range (bk_cum (p + h)), U y) / 2 ^ 52 := by
  obtain ⟨σ, hσ, h0, h1, H⟩ := R.sorted hp
  --> σ : ℕ → ℕ;  hσ : ∀ (F : ℕ → ℝ), ∑ i ∈ range n, F (σ i) = ∑ i ∈ range n, F i;  h0 : bk_cum p = 0
  --> h1 : bk_cum (p + n) + 2 * n + 2 ^ 31 ≤ 2 ^ 52
  --> H : ∀ i < n, σ i < n ∧ (bk_option (p + i) % 1048576 = σ i ∧ bk_option (p + i) / 1048576 = f (σ i) - bk_tot r) ∧ bk_cum (p + (i + 1)) = bk_cum (p + i) + bk_pr (f (σ i) - bk_tot r)
  let u i := v (σ i) / ρ (f (σ i))
  have hu {i} (hi : i < n) : v (σ i) / ρ (bk_tot r) = ρ (f (σ i) - bk_tot r : ℕ) * u i := by
    rw [Nat.cast_sub (R.le (H i hi).1), rho_sub]; unfold u; /-> ⊢ v (σ i) / ρ ↑(bk_tot r) = ρ ↑(f (σ i)) / ρ ↑(bk_tot r) * (v (σ i) / ρ ↑(f (σ i))) -/ field_simp
  have hm {i j} := @cum_mono j n i (fun i => bk_cum (p + i)) fun i hi => Nat.le.intro (H i hi).2.2.symm
  --> hm : ∀ {i j : ℕ}, i ≤ j → j ≤ n → bk_cum (p + i) ≤ bk_cum (p + j)
  have hq y := @pick_spec p (n + 1) y 4 (by simp) (by simp) (by omega)
  --> hq : ∀ (y : ℕ), p ≤ bk_pick y p (n + 1) 4 ∧ bk_pick y p (n + 1) 4 < p + (n + 1) ∧ bk_cum (bk_pick y p (n + 1) 4) ≤ y ∧ (bk_pick y p (n + 1) 4 + 1 < p + (n + 1) → y < bk_cum (bk_pick y p (n + 1) 4 + 1))
  have lt {h} (hh : h ≤ n) y : bk_pick y p (n + 1) 4 < p + h ↔ y < bk_cum (p + h) := by
    have a := hq y
    --> a : p ≤ bk_pick y p (n + 1) 4 ∧ bk_pick y p (n + 1) 4 < p + (n + 1) ∧ bk_cum (bk_pick y p (n + 1) 4) ≤ y ∧ (bk_pick y p (n + 1) 4 + 1 < p + (n + 1) → y < bk_cum (bk_pick y p (n + 1) 4 + 1))
    have b := @hm h (bk_pick y p (n + 1) 4 - p)
    --> b : h ≤ bk_pick y p (n + 1) 4 - p → bk_pick y p (n + 1) 4 - p ≤ n → bk_cum (p + h) ≤ bk_cum (p + (bk_pick y p (n + 1) 4 - p))
    have c := @hm (bk_pick y p (n + 1) 4 - p + 1) h
    --> c : bk_pick y p (n + 1) 4 - p + 1 ≤ h → h ≤ n → bk_cum (p + (bk_pick y p (n + 1) 4 - p + 1)) ≤ bk_cum (p + h)
    simp only [← add_assoc, Nat.add_sub_cancel' a.1] at b c; /-> b : h ≤ bk_pick y p (n + 1) 4 - p → bk_pick y p (n + 1) 4 - p ≤ n → bk_cum (p + h) ≤ bk_cum (bk_pick y p (n + 1) 4);  c : bk_pick y p (n + 1) 4 - p + 1 ≤ h → h ≤ n → bk_cum (bk_pick y p (n + 1) 4 + 1) ≤ bk_cum (p + h) -/ omega
  let U y := if y < bk_cum (p + n) then u (bk_pick y p (n + 1) 4 - p) else if y < bk_cum (p + n) + 2 * n then 1 else 0
  have hS {h} (hh : h ≤ n) : ∑ y ∈ range (bk_cum (p + h)), U y = ∑ i ∈ range h, bk_pr (f (σ i) - bk_tot r) • u i := by
    rw [sum_congr rfl fun r hr => if_pos ((mem_range.1 hr).trans_le (hm hh le_rfl))]
    --> ⊢ ∑ y ∈ range (bk_cum (p + h)), u (bk_pick y p (n + 1) 4 - p) = ∑ i ∈ range h, bk_pr (f (σ i) - bk_tot r) • u i
    refine sum_pick (cum := fun i => bk_cum (p + i)) h0 (fun i _ => (H i (by omega)).2.2) (fun y hy => ?_) u
    --> y : ℕ;  hy : y < bk_cum (p + h)  ⊢ Picks (fun i => bk_cum (p + i)) h y (bk_pick y p (n + 1) 4 - p)
    have a := hq y; have := (lt hh y).2 hy
    --> a : p ≤ bk_pick y p (n + 1) 4 ∧ bk_pick y p (n + 1) 4 < p + (n + 1) ∧ bk_cum (bk_pick y p (n + 1) 4) ≤ y ∧ (bk_pick y p (n + 1) 4 + 1 < p + (n + 1) → y < bk_cum (bk_pick y p (n + 1) 4 + 1))
    --> this : bk_pick y p (n + 1) 4 < p + h
    simp only [Picks, ← add_assoc, Nat.add_sub_cancel' a.1]; /-> ⊢ bk_pick y p (n + 1) 4 - p < h ∧ bk_cum (bk_pick y p (n + 1) 4) ≤ y ∧ y < bk_cum (bk_pick y p (n + 1) 4 + 1) -/ omega
  refine ⟨u, U, fun i hi => by simpa only [H i hi] using hk _ (H i hi).1, fun y => ?_, h0, h1, fun h hh N hN => ?_⟩
  --> y : ℕ
  --> ⊢ if bk_pick y p (n + 1) 4 < p + n then y < bk_cum (p + n) ∧ ∃ i < n, bk_pick y p (n + 1) 4 = p + i ∧ U y = u i else U y = if y < bk_cum (p + n) + 2 * n then 1 else 0
  · have a := lt le_rfl y; have := (hq y).1
    --> a : bk_pick y p (n + 1) 4 < p + n ↔ y < bk_cum (p + n);  this : p ≤ bk_pick y p (n + 1) 4
    by_cases h : y < bk_cum (p + n) <;> simp only [U, a, h, if_true, if_false]
    --> h : y < bk_cum (p + n)
    --> ⊢ True ∧ ∃ i < n, bk_pick y p (n + 1) 4 = p + i ∧ u (bk_pick y p (n + 1) 4 - p) = u i
    exact ⟨trivial, bk_pick y p (n + 1) 4 - p, by omega, by omega, rfl⟩
  --> h : ℕ;  hh : h ≤ n;  N : ℕ;  hN : bk_cum (p + n) + 2 * n ≤ N
  obtain ⟨N, rfl⟩ := Nat.exists_eq_add_of_le (le_of_add_le_left hN)
  --> hN : bk_cum (p + n) + 2 * n ≤ bk_cum (p + n) + N
  --> ⊢ … ≤ … + (∑ y ∈ range (bk_cum (p + n) + N), U y - ∑ y ∈ range (bk_cum (p + h)), U y) / 2 ^ 52
  have a : ∑ r ∈ range N, U (bk_cum (p + n) + r) = 2 * n := by
    simp only [U, Nat.add_lt_add_iff_left, add_lt_iff_neg_left, Nat.not_lt_zero, if_false, sum_lt_ite]
    --> ⊢ ∑ r ∈ range (min (2 * n) N), 1 = 2 * ↑n
    simp [Nat.le_of_add_le_add_left hN]
  have b := sum_le_card_nsmul (Ico h n) (fun i => 2 ^ 52 * (v (σ i) / ρ (bk_tot r)) - bk_pr (f (σ i) - bk_tot r) • u i) 2 fun i hi => by
    --> i : ℕ;  hi : i ∈ Ico h n  ⊢ 2 ^ 52 * (v (σ i) / ρ ↑(bk_tot r)) - bk_pr (f (σ i) - bk_tot r) • u i ≤ 2
    have a : u i ≤ 1 := (hk _ (H i (mem_Ico.1 hi).2).1).1
    rw [hu (mem_Ico.1 hi).2, nsmul_eq_mul]
    --> ⊢ 2 ^ 52 * (ρ ↑(f (σ i) - bk_tot r) * u i) - ↑(bk_pr (f (σ i) - bk_tot r)) * u i ≤ 2
    nlinarith only [a, pr_near (f (σ i) - bk_tot r)]
  --> b : ∑ i ∈ Ico h n, (2 ^ 52 * (v (σ i) / ρ ↑(bk_tot r)) - bk_pr (f (σ i) - bk_tot r) • u i) ≤ #(Ico h n) • 2
  grw [Nat.card_Ico, Nat.sub_le n, sum_sub_distrib, ← mul_sum, sum_Ico_eq_sub _ hh, sum_Ico_eq_sub _ hh, nsmul_eq_mul] at b
  --> b : 2 ^ 52 * (∑ k ∈ range n, v (σ k) / ρ ↑(bk_tot r) - ∑ k ∈ range h, v (σ k) / ρ ↑(bk_tot r)) - (∑ k ∈ range n, bk_pr (f (σ k) - bk_tot r) • u k - ∑ k ∈ range h, bk_pr (f (σ k) - bk_tot r) • u k) ≤ ↑n * 2
  rw [sum_range_add, a, hS hh, hS le_rfl, sum_div, ← hσ,
    sum_congr (s₁ := range h) rfl fun i hi => ((H i ((mem_range.1 hi).trans_le hh)).2.1.2 ▸ hu ((mem_range.1 hi).trans_le hh)).symm]
  --> ⊢ ∑ i ∈ range n, v (σ i) / ρ ↑(bk_tot r) ≤ ∑ i ∈ range h, v (σ i) / ρ ↑(bk_tot r) + (∑ i ∈ range n, bk_pr (f (σ i) - bk_tot r) • u i + 2 * ↑n - ∑ i ∈ range h, bk_pr (f (σ i) - bk_tot r) • u i) / 2 ^ 52
  linarith

theorem Row.good (split kid) (v : ℕ → ℝ) (hk : ∀ o < n, Good (kid · o) (v o / ρ (f o))) (hV : V ≤ ∑ o ∈ range n, v o) {t} (hs : split ≤ 30 := by decide) :
    Good (fun d c b => branch split kid d (bk_row r) n c b t) (V / ρ (bk_tot r)) := by
  refine .imp ?_ (div_le_div_of_nonneg_right hV (by positivity))
  --> ⊢ Good (fun d c b => branch split kid d (bk_row r) n c b t) ((∑ o ∈ range n, v o) / ρ ↑(bk_tot r))
  obtain ⟨u, U, hu, hU, h0, h1, H⟩ := R.tickets rfl hk
  --> u U : ℕ → ℝ;  hu : ∀ i < n, Good (fun x => kid x (bk_option (bk_row r + i) % 1048576)) (u i)
  --> hU : ∀ (y : ℕ), if bk_pick y (bk_row r) (n + 1) 4 < bk_row r + n then y < bk_cum (bk_row r + n) ∧ ∃ i < n, bk_pick y (bk_row r) (n + 1) 4 = bk_row r + i ∧ U y = u i else U y = if y < bk_cum (bk_row r + n) + 2 * n then 1 else 0
  --> h0 : bk_cum (bk_row r) = 0;  h1 : bk_cum (bk_row r + n) + 2 * n + 2 ^ 31 ≤ 2 ^ 52
  --> H : ∀ h ≤ n, ∀ (N : ℕ), bk_cum (bk_row r + n) + 2 * n ≤ N → (∑ o ∈ range n, v o) / ρ ↑(bk_tot r) ≤ ∑ i ∈ range h, ρ ↑(bk_option (bk_row r + i) / 1048576) * u i + (∑ y ∈ range N, U y - ∑ y ∈ range (bk_cum (bk_row r + h)), U y) / 2 ^ 52
  generalize (∑ o ∈ range n, v o) / _ = V, bk_row r = p at *
  --> hV : V✝ ≤ ∑ o ∈ range n, v o;  p : ℕ
  --> hu : ∀ i < n, Good (fun x => kid x (bk_option (p + i) % 1048576)) (u i)
  --> hU : ∀ (y : ℕ), if bk_pick y p (n + 1) 4 < p + n then y < bk_cum (p + n) ∧ ∃ i < n, bk_pick y p (n + 1) 4 = p + i ∧ U y = u i else U y = if y < bk_cum (p + n) + 2 * n then 1 else 0
  --> h0 : bk_cum p = 0;  h1 : bk_cum (p + n) + 2 * n + 2 ^ 31 ≤ 2 ^ 52
  --> H : ∀ h ≤ n, ∀ (N : ℕ), bk_cum (p + n) + 2 * n ≤ N → V ≤ ∑ i ∈ range h, ρ ↑(bk_option (p + i) / 1048576) * u i + (∑ y ∈ range N, U y - ∑ y ∈ range (bk_cum (p + h)), U y) / 2 ^ 52
  --> ⊢ Good (fun d c b => branch split kid d p n c b t) V
  have le (lo w : _) : ∑ r ∈ range w, U (lo + r) ≤ w := by
    refine (sum_le_card_nsmul _ _ 1 fun r _ => ?_).trans (by simp)
    --> R : Row r✝ n f;  x✝ : r ∈ range w  ⊢ U (lo + r) ≤ 1
    have := hU (lo + r)
    --> this : if bk_pick (lo + r) p (n + 1) 4 < p + n then lo + r < bk_cum (p + n) ∧ ∃ i < n, bk_pick (lo + r) p (n + 1) 4 = p + i ∧ U (lo + r) = u i else U (lo + r) = if lo + r < bk_cum (p + n) + 2 * n then 1 else 0
    split_ifs at this
    --> h✝ : bk_pick (lo + r) p (n + 1) 4 < p + n
    --> this : lo + r < bk_cum (p + n) ∧ ∃ i < n, bk_pick (lo + r) p (n + 1) 4 = p + i ∧ U (lo + r) = u i
    · obtain ⟨-, i, hi, -, e⟩ := this; /-> i : ℕ;  hi : i < n;  e : U (lo + r) = u i -/ exact e ▸ (hu i hi).1
    --> h✝¹ : ¬bk_pick (lo + r) p (n + 1) 4 < p + n;  h✝ : lo + r < bk_cum (p + n) + 2 * n
    --> this : U (lo + r) = 1
    all_goals linarith
  have H0 N (h : _ ≤ N) : V ≤ (∑ r ∈ range N, U r) / 2 ^ 52 := (H 0 n.zero_le N h).trans (by simp [h0])
  have hV : V ≤ 1 := (H0 _ (le_of_add_le_left h1)).trans (div_le_one_of_le₀ (by
    --> ⊢ ∑ r ∈ range (2 ^ 52), U r ≤ 2 ^ 52
    have := le 0 (2 ^ 52); simp only [zero_add] at this; grw [this]; norm_num) (by simp))
  suffices ∀ c b, if b ≤ 16777216 then Mild .univ (branch split kid · p n c b t) (pw c * V) b else
    16777216 < b → b + 13 ≤ c → Lin .univ (branch split kid · p n c b t) (pw c * V) (pw b) from
    ⟨hV, fun c b h => (if_pos h).mp (this c b), fun c b h => (if_neg (by omega)).mp (this c b) h⟩
  intro c b
  --> c b : ℕ
  have G : Good (fun _ c _ => bk_pw c) V := .giveUp (a := 0) (by simpa [rho_zero])
  --> G : Good (fun x c x_1 => bk_pw c) V
  unfold branch
  extract_lets j c1 w h lo
  --> j c1 w h lo : ℕ  ⊢ (long)
  have hh : h ≤ n ∧ (b ≤ 16777216 ∧ c < c1 ∨ h = 0) := by unfold h; /-> ⊢ (if b ≤ 16777216 ∧ c < c1 then bk_head (c1 + 32 - c) p n 2 else 0) ≤ n ∧ (b ≤ 16777216 ∧ c < c1 ∨ (if b ≤ 16777216 ∧ c < c1 then bk_head (c1 + 32 - c) p n 2 else 0) = 0) -/ split_ifs with a <;> simp [a, head_le]
  have hl : lo = bk_cum (p + h) := ite_eq_right_iff.2 fun e => by simp [e, h0]
  have hj : j ≤ 30 ∧ c ≤ c1 + 704 ∧ (b ≤ 16777216 → j = 0 ∧ 16777230 ≤ c1) ∧ (16777216 < b → b + 13 ≤ c → b + 64 * j + 13 ≤ c1 ∧ c1 ≤ c + 64 * j) := by
    clear * - hs; unfold c1 j; split_ifs <;> omega
  clear_value lo h c1 j
  by_cases hw : w = 0 <;> simp only [hw, if_true, if_false]
  --> hw : w = 0
  --> ⊢ if b ≤ 16777216 then Mild Set.univ (fun x => bk_pw c) (pw c * V) b else 16777216 < b → b + 13 ≤ c → Lin Set.univ (fun x => bk_pw c) (pw c * V) (pw b)
  · split_ifs with h; /-> hh : h✝ ≤ n ∧ (b ≤ 16777216 ∧ c < c1 ∨ h✝ = 0);  hl : lo = bk_cum (p + h✝);  h : b ≤ 16777216  ⊢ Mild Set.univ (fun x => bk_pw c) (pw c * V) b -/ exacts [G.2 c b h, G.3 c b]
  --> hw : ¬w = 0  ⊢ (long)
  let S (N : ℕ) : ℝ := pw c * (∑ r ∈ range N, U r) / 2 ^ 52
  let X i lo b := andThen (randint · i (w + 2)) fun y d => if 4503599627370496 ≤ y ∧ y < w then 0 else
    let q := bk_pick (lo + y) p (n + 1) 4
    if q < p + n ∧ y + 1 - w = 0 then kid (part d i) (bk_option q % 1048576) (if b ≤ 16777216 then c1 + bk_option q / 1048576 else c1) b
    else if y + 1 - w ≠ 0 ∨ lo + y < bk_cum (p + n) + 2 * n then bk_pw c1 else 0
  have one i lo b (hb : 16777216 < b) (hc : b + 13 ≤ c1) : Lin {k | k.2 = i} (X i lo b) (S (lo + w) - S lo) (pw b) := by
    refine .rand (by omega) (fun y => pw c1 * if w ≤ y then 1 else U (lo + y)) (fun y _ => ?_) ?_
    --> y : ℕ;  x✝ : y < w + 2
    --> ⊢ Lin ({k | k.2 = i} \ {slot i}) (fun d => if 4503599627370496 ≤ y ∧ y < w then 0 else let q := bk_pick (lo + y) p (n + 1) 4; if q < p + n ∧ y + 1 - w = 0 then kid (part d i) (bk_option q % 1048576) (if b ≤ 16777216 then c1 + bk_option q / 1048576 else c1) b else if y + 1 - w ≠ 0 ∨ lo + y < bk_cum (p + n) + 2 * n then bk_pw c1 else 0) (pw c1 * if w ≤ y then 1 else U (lo + y)) (pw b)
    · have := hU (lo + y)
      --> this : if bk_pick (lo + y) p (n + 1) 4 < p + n then lo + y < bk_cum (p + n) ∧ ∃ i < n, bk_pick (lo + y) p (n + 1) 4 = p + i ∧ U (lo + y) = u i else U (lo + y) = if lo + y < bk_cum (p + n) + 2 * n then 1 else 0
      have a : pw c1 ≤ pw b := pw_anti (by omega)
      obtain h | h := le_or_gt w y
      --> hh : h✝ ≤ n ∧ (b✝ ≤ 16777216 ∧ c < c1 ∨ h✝ = 0);  hl : lo✝ = bk_cum (p + h✝);  h : w ≤ y
      · simpa [Nat.sub_eq_zero_iff_le, h, h.not_gt, pw_eq] using Lin.const le_rfl a
      --> hh : h✝ ≤ n ∧ (b✝ ≤ 16777216 ∧ c < c1 ∨ h✝ = 0);  hl : lo✝ = bk_cum (p + h✝);  h : y < w
      simp only [pw_eq, h, h.not_ge, hb.not_ge, Nat.sub_eq_zero_of_le h, and_true, if_false, ne_eq, not_true, false_or]
      --> ⊢ Lin ({k | k.2 = i} \ {slot i}) (fun d => if 4503599627370496 ≤ y then 0 else if bk_pick (lo + y) p (n + 1) 4 < p + n then kid (part d i) (bk_option (bk_pick (lo + y) p (n + 1) 4) % 1048576) c1 b else if lo + y < bk_cum (p + n) + 2 * n then pw c1 else 0) (pw c1 * U (lo + y)) (pw b)
      clear hh hj
      split_ifs at this ⊢ <;> try first | omega | exact .const (by simp [this]) (by first | exact a | positivity)
      --> hl : lo✝ = bk_cum (p + h✝²);  h✝¹ : ¬4503599627370496 ≤ y;  h✝ : bk_pick (lo + y) p (n + 1) 4 < p + n
      --> this : lo + y < bk_cum (p + n) ∧ ∃ i < n, bk_pick (lo + y) p (n + 1) 4 = p + i ∧ U (lo + y) = u i
      --> ⊢ Lin ({k | k.2 = i} \ {slot i}) (fun d => …) (pw c1 * U (lo + y)) (pw b)
      obtain ⟨-, o, ho, a, e⟩ := this
      --> o : ℕ;  ho : o < n;  a : bk_pick (lo + y) p (n + 1) 4 = p + o;  e : U (lo + y) = u o
      rw [a, e]; /-> ⊢ Lin ({k | k.2 = i} \ {slot i}) (fun d => kid (part d i) (bk_option (p + o) % 1048576) c1 b) (pw c1 * u o) (pw b) -/ exact ((hu o ho).3 _ _ hb hc).part i
    --> ⊢ S (lo + w) - S lo ≤ avg (w + 2) fun y => pw c1 * if w ≤ y then 1 else U (lo + y)
    have a := width_near (c1 + 704 - c)
    --> a : ↑(bk_width (c1 + 704 - c)) ≤ 2 ^ 63 * ρ ↑(c1 + 704 - c) ∧ 2 ^ 63 * ρ ↑(c1 + 704 - c) ≤ ↑(bk_width (c1 + 704 - c)) + 2
    have e : pw c1 = pw c * (2 ^ 11 * ρ (c1 + 704 - c : ℕ)) := by
      rw [mul_left_comm, ← pw_add, Nat.add_sub_cancel' (by omega), pw_add, rho_64 11 (x := (704 : ℕ))]; /-> ⊢ pw c1 = 2 ^ 11 * (pw c1 * (2 ^ 11)⁻¹) -/ ring
    rw [avg_const_mul, avg_eq, sum_range_add, sum_congr rfl fun r hr => if_neg (by simpa using hr), e]
    --> ⊢ S (lo + w) - S lo ≤ pw c * (2 ^ 11 * ρ ↑(c1 + 704 - c)) * ((∑ x ∈ range w, U (lo + x) + ∑ x ∈ range 2, if w ≤ w + x then 1 else U (lo + (w + x))) / ↑(w + 2))
    simp only [S, sum_range_add U, Nat.le_add_right, if_true, sum_const, card_range, nsmul_eq_mul]
    --> ⊢ pw c * (∑ r ∈ range lo, U r + ∑ x ∈ range w, U (lo + x)) / 2 ^ 52 - (pw c * ∑ r ∈ range lo, U r) / 2 ^ 52 ≤ pw c * (2 ^ 11 * ρ ↑(c1 + 704 - c)) * ((∑ x ∈ range w, U (lo + x) + ↑2 * 1) / ↑(w + 2))
    generalize ρ (c1 + 704 - c : ℕ) = x at a
    --> x : ℝ;  a : ↑(bk_width (c1 + 704 - c)) ≤ 2 ^ 63 * x ∧ 2 ^ 63 * x ≤ ↑(bk_width (c1 + 704 - c)) + 2
    --> ⊢ … ≤ pw c * (2 ^ 11 * x) * …
    field_simp; push_cast
    --> ⊢ (∑ r ∈ range lo, U r + ∑ x ∈ range w, U (lo + x) - ∑ r ∈ range lo, U r) * (↑w + 2) ≤ 2 ^ 63 * x * (∑ x ∈ range w, U (lo + x) + 2)
    nlinarith only [a, le lo w, w.cast_nonneg (α := ℝ)]
  have tele lo N : ∑ i ∈ range N, (S (lo + i * w + w) - S (lo + i * w)) = S (lo + N * w) - S lo := by
    simpa [add_mul, add_assoc] using sum_range_sub (fun i => S (lo + i * w)) N
  have ceil a : a ≤ (a + w - 1) / w * w := by have := Nat.lt_div_mul_add (a := a + w - 1) (b := w); /-> this : 0 < w → a + w - 1 < (a + w - 1) / w * w + w -/ omega
  have H1 N (h : _ ≤ N) : pw c * V ≤ S (0 + N) - S 0 := (mul_le_mul_of_nonneg_left (H0 N h) (by positivity)).trans (by simp [S, mul_div_assoc])
  have big j (hj : j ≤ 30) (h : c1 ≤ c + 64 * j) : bk_cum (p + n) + 2 * n ≤ 2 ^ j * w := by
    have : _ ≤ (w + 2 : ℝ) := (width_near _).2
    --> this : 2 ^ 63 * ρ ↑(c1 + 704 - c) ≤ ↑w + 2
    grw [← rho_anti (Nat.cast_le.2 (by omega : c1 + 704 - c ≤ 64 * (j + 11))), rho_64 (j + 11) (by push_cast; rfl), pow_add _ j] at this
    --> this : 2 ^ 63 * (2 ^ j * 2 ^ 11)⁻¹ ≤ ↑w + 2
    field_simp at this; norm_cast at this
    --> this : 2 ^ 52 ≤ 2 ^ j * (w + 2)
    linarith only [this, h1, Nat.pow_le_pow_right two_pos hj]
  have up (P : Prop) [Decidable P] (x r : _) : (if P then 0 else bk_up x r) = bk_up (if P then 0 else x) r := by split_ifs <;> simp [up_zero]
  by_cases hc : c1 ≤ c <;> by_cases hb : b ≤ 16777216 <;> simp only [hb, hc, if_true, if_false, up]
  on_goal 3 =>
    --> hc : ¬c1 ≤ c;  hb : b ≤ 16777216  ⊢ (long)
    subst hl; obtain rfl : j = 0 := by omega
    rw [max_eq_right (by omega)]
    refine (mild_sum (v := fun i => if i < h then pw (c + bk_option (p + i) / 1048576) * u i else
      S (bk_cum (p + h) + (i - h) * w + w) - S (bk_cum (p + h) + (i - h) * w)) fun i _ => ?_).imp ?_
    --> i : ℕ;  x✝ : i < h + (bk_cum (p + n) + 2 * n - bk_cum (p + h) + w - 1) / w  ⊢ (long)
    · have := (Nat.div_le_self _ ·|>.trans hb)
      --> this : ∀ (x : ℕ), b / x ≤ 16777216  ⊢ (long)
      by_cases hi : i < h <;> simp only [this, hi, if_true, if_false]
      --> hi : i < h
      --> ⊢ Mild {k | k.2 = i} (fun x => kid (part x i) (bk_option (p + i) % 1048576) (c + bk_option (p + i) / 1048576) (b / (h + (bk_cum (p + n) + 2 * n - bk_cum (p + h) + w - 1) / w))) (pw (c + bk_option (p + i) / 1048576) * u i) (b / (h + (bk_cum (p + n) + 2 * n - bk_cum (p + h) + w - 1) / w))
      exacts [((hu i (by omega)).2 _ _ (this _)).part i, mild_up (one _ _ _ (by omega) (by omega)) _]
    --> ⊢ pw c * V ≤ ∑ i ∈ range (h + (bk_cum (p + n) + 2 * n - bk_cum (p + h) + w - 1) / w), if i < h then pw (c + bk_option (p + i) / 1048576) * u i else S (bk_cum (p + h) + (i - h) * w + w) - S (bk_cum (p + h) + (i - h) * w)
    rw [sum_range_add, sum_congr rfl fun r hr => if_pos (mem_range.1 hr)]
    --> ⊢ pw c * V ≤ ∑ x ∈ range h, pw (c + bk_option (p + x) / 1048576) * u x + ∑ x ∈ range (… / w), if h + x < h then pw (c + bk_option (p + (h + x)) / 1048576) * u (h + x) else S (bk_cum (p + h) + (h + x - h) * w + w) - S (bk_cum (p + h) + (h + x - h) * w)
    simp only [add_lt_iff_neg_left, Nat.not_lt_zero, if_false, Nat.add_sub_cancel_left, tele, pw_add, mul_assoc, ← mul_sum]
    --> ⊢ pw c * V ≤ pw c * ∑ i ∈ range h, ρ ↑(bk_option (p + i) / 1048576) * u i + (S (bk_cum (p + h) + … / w * w) - S (bk_cum (p + h)))
    grw [H h hh.1 _ (Nat.sub_le_iff_le_add'.1 (ceil (bk_cum (p + n) + 2 * n - bk_cum (p + h))))]
    --> ⊢ pw c * (… + (∑ y ∈ range …, U y - ∑ y ∈ range (bk_cum (p + h)), U y) / 2 ^ 52) ≤ pw c * ∑ i ∈ range h, ρ ↑(bk_option (p + i) / 1048576) * u i + (S (bk_cum (p + h) + (bk_cum (p + n) + 2 * n - bk_cum (p + h) + w - 1) / w * w) - S (bk_cum (p + h)))
    unfold S; /-> ⊢ … ≤ … + ((pw c * ∑ r ∈ range …, U r) / 2 ^ 52 - (pw c * ∑ r ∈ range (bk_cum (p + h)), U r) / 2 ^ 52) -/ linarith
  --> hc : c1 ≤ c;  hb : b ≤ 16777216  ⊢ (long)
  all_goals obtain rfl : h = 0 := (by omega); obtain rfl := hl.trans h0
  --> hh : 0 ≤ n ∧ (b ≤ 16777216 ∧ c < c1 ∨ 0 = 0);  hl : 0 = bk_cum (p + 0)  ⊢ (long)
  · rw [max_eq_right (by omega), show j = 0 by omega]
    exact mild_up ((one 0 _ _ (by omega) (by omega)).mono.imp (by simpa using H1 _ (big 0 (by simp) hc))) _
  --> hb : ¬b ≤ 16777216;  hh : 0 ≤ n ∧ (b ≤ 16777216 ∧ c < c1 ∨ 0 = 0);  hl : 0 = bk_cum (p + 0)  ⊢ (long)
  all_goals intro a _; rw [max_eq_left a]
  --> a : 16777216 < b;  a✝ : b + 13 ≤ c  ⊢ (long)
  · exact (one 0 _ _ (by omega) (by omega)).mono.imp (by simpa using H1 _ (big 0 (by simp) hc)) (pw_anti le_self_add)
  --> hc : ¬c1 ≤ c;  a : 16777216 < b;  a✝ : b + 13 ≤ c  ⊢ (long)
  simp only [Nat.not_lt_zero, if_false]
  refine (Lin.sum fun i _ => (one i _ (b + 64 * j) (by omega) (by omega)).mono).imp ((H1 _ (ceil _)).trans ?_) ?_
  --> ⊢ S (0 + (bk_cum (p + n) + 2 * n + w - 1) / w * w) - S 0 ≤ ∑ i ∈ range (0 + (bk_cum (p + n) + 2 * n - 0 + w - 1) / w), (S (0 + (i - 0) * w + w) - S (0 + (i - 0) * w))
  · rw [← tele]; /-> ⊢ ∑ i ∈ range ((bk_cum (p + n) + 2 * n + w - 1) / w), (S (0 + i * w + w) - S (0 + i * w)) ≤ … -/ simp
  --> ⊢ ∑ i ∈ range (0 + (bk_cum (p + n) + 2 * n - 0 + w - 1) / w), pw (b + 64 * j) ≤ pw b
  rw [sum_const, card_range, pw_add, rho_64 j (Nat.cast_mul ..)]
  --> ⊢ (0 + (bk_cum (p + n) + 2 * n - 0 + w - 1) / w) • (pw b * (2 ^ j)⁻¹) ≤ pw b
  have := big j hj.1 (by omega)
  --> this : bk_cum (p + n) + 2 * n ≤ 2 ^ j * w
  grw [(Nat.div_le_iff_le_mul (y := 2 ^ j) (by omega)).2 (by omega)]
  --> ⊢ (0 + 2 ^ j) • (pw b * (2 ^ j)⁻¹) ≤ pw b
  simp [mul_comm (pw b)]

theorem Row.sum_le : ∑ o ∈ range n, ρ (f o) ≤ ρ (bk_tot r) :=
  (div_le_one (by positivity)).1 (R.good 0 (fun _ _ c _ => bk_pw c) _ (fun _ _ => .giveUp (a := 0) (by simp)) le_rfl (t := 0)).1

end
end Hub.Bulk
end

section -- Hub.Bulk.Rows
/-! The rows, and their least totals. -/

namespace Hub.Bulk
open Finset Numerics

variable {r m n o a y h f t s : ℕ}

theorem lists_eq : bk_lists = 97243 + 33 * bk_shapes := rfl

theorem tot_zero : bk_tot 0 = 0 := (if_pos ⟨if_pos rfl, by simp [lists_eq]⟩).trans (by simp [bk_base])

theorem least_le (r e) (h : o < n) (ha : a = 16 ∨ bk_has o 0 + bk_has o 1 + bk_has o 2 + bk_has o 3 = a) : bk_least r a n e ≤ bk_tot (r + o) := by
  have (n e : _) : bk_least r a n e ≤ e := by fun_induction bk_least r a n e <;> grind
  induction n generalizing e with
  --> h : o < 0  ⊢ bk_least r a 0 e ≤ bk_tot (r + o)
  | zero => omega
  | succ n ih =>
    --> ih : ∀ (e : ℕ), o < n → bk_least r a n e ≤ bk_tot (r + o);  h : o < n + 1
    --> ⊢ bk_least r a (n + 1) e ≤ bk_tot (r + o)
    rw [bk_least, if_neg (by simp)]
    --> ⊢ bk_least r a (n + 1 - 1) (if a = 16 ∨ bk_has (n + 1 - 1) 0 + bk_has (n + 1 - 1) 1 + bk_has (n + 1 - 1) 2 + bk_has (n + 1 - 1) 3 = a then min e (bk_tot (r + (n + 1 - 1))) else e) ≤ bk_tot (r + o)
    obtain h | rfl := Nat.lt_succ_iff_lt_or_eq.1 h
    --> h : o < n
    exacts [ih _ h, (this ..).trans (by simp [ha])]

theorem xAny_le (hr : r < 216) (h : r = 0 ↔ m < 4) : bk_xAny m ≤ bk_tot (5 + 216 * m + r) := by
  unfold bk_xAny; split_ifs with a
  --> a : m < 4  ⊢ bk_tot (5 + 216 * m) ≤ bk_tot (5 + 216 * m + r)
  · rw [h.2 a, add_zero]
  --> a : ¬m < 4  ⊢ bk_least (6 + 216 * m) 16 215 9999 ≤ bk_tot (5 + 216 * m + r)
  · exact (least_le (o := r - 1) _ _ (by omega) (.inl rfl)).trans (congrArg bk_tot (by omega)).le

theorem cAny_le (y) (hn : n < 625) (h : bk_has n 0 + bk_has n 1 + bk_has n 2 + bk_has n 3 = a) : bk_cAny y a ≤ bk_tot (3493 + 625 * y + n) :=
  least_le _ _ hn (.inr h)

macro "bk_row" : tactic => `(tactic| (have := lists_eq; simp (disch := omega) only [bk_len, bk_base, bk_next, bk_side, if_pos, if_neg, tot_zero, Nat.zero_sub, add_zero, Nat.zero_min, mul_zero, Nat.sub_zero, Nat.add_sub_cancel_left]))

theorem lt_rows (h : r < 97243 + 33 * bk_shapes + bk_nl := by omega) : r < bk_rows := h

theorem row_far (h : m < 4) : Row (1 + m) 185194 (3072 + bk_xFar m ·) := ⟨lt_rows, by bk_row, fun o _ => by bk_row⟩

theorem row_near (h : m < 16) (hr : r < 216) (e : bk_nearLen m r = 730 := by assumption) : Row (5 + 216 * m + r) 730 fun o => (if o < 729 then 3072 else bk_tot (1 + m % 4)) + bk_xNear m r o := by
  refine ⟨lt_rows, by bk_row; convert e using 2 <;> omega, fun o _ => ?_⟩
  --> o : ℕ;  x✝ : o < 730
  --> ⊢ bk_base (5 + 216 * m + r) o + bk_tot (bk_next (5 + 216 * m + r) o) + bk_tot (bk_side (5 + 216 * m + r) o) = …
  split_ifs <;> bk_row <;> rw [show _ / 216 = m by omega, show _ % 216 = r by omega] <;> omega

theorem row_code (h : y < 150) (hn : n < 625) : Row (3493 + 625 * y + n) (4 ^ bk_chunk y n) fun o =>
    if bk_chunk y n = 0 then if bk_ok n = y / 30 + 2 then bk_peak 2 (y / 30) (y % 30 / 3) (y % 3) (bk_has n 0) 15 else 9999 else
    bk_tot (3493 + 625 * y + bk_adds n (bk_chunk y n) o) := by
  have : (3493 + 625 * y + n - 3493) / 625 = y ∧ (3493 + 625 * y + n - 3493) % 625 = n := by omega
  refine ⟨lt_rows, ?_, fun o _ => ?_⟩ <;> bk_row <;> rw [this.1, this.2]
  --> o : ℕ;  x✝ : o < 4 ^ bk_chunk y n;  this✝ : bk_lists = 97243 + 33 * bk_shapes
  --> ⊢ (if bk_chunk y n ≠ 0 then 0 else …) + bk_tot (if bk_chunk y n = 0 then 0 else 3493 + 625 * y + bk_adds n (bk_chunk y n) o) = if bk_chunk y n = 0 then if bk_ok n = y / 30 + 2 then bk_peak 2 (y / 30) (y % 30 / 3) (y % 3) (bk_has n 0) 15 else 9999 else …
  by_cases e : bk_chunk y n = 0 <;> simp [e, tot_zero]

theorem row_list (h : s < bk_nl) : Row (bk_lists + s) (bk_chunks s) fun o => bk_chunkCost (bk_chunk0 s + o) :=
  ⟨Nat.add_lt_add_left h _, by bk_row, fun o _ => by bk_row⟩

variable [Fact NumBkRows.Facts]

theorem baseT_far (h : m < 4) (ho : o < 185194) : bk_baseT (bk_row (1 + m) + o) = 3072 + bk_xFar m o := by rw [(row_far h).baseT ho]; /-> ⊢ bk_base (1 + m) o = 3072 + bk_xFar m o -/ bk_row

theorem baseT_near (h : m < 16) (hr : r < 216) (ho : o < 729) (e : bk_nearLen m r = 730 := by assumption) : bk_baseT (bk_row (5 + 216 * m + r) + o) = 3072 + bk_xNear m r o := by
  rw [(row_near h hr).baseT (by omega)]; bk_row; /-> this✝ : bk_lists = 97243 + 33 * bk_shapes  ⊢ 3072 + bk_xNear ((5 + 216 * m + r - 5) / 216) ((5 + 216 * m + r - 5) % 216) o = 3072 + bk_xNear m r o -/ rw [show _ / 216 = m by omega, show _ % 216 = r by omega]

end Hub.Bulk
end

section -- Hub.Bulk.Cell
/-! The sum over the frequency of one line. -/

namespace Hub.Bulk.Fl
noncomputable section
open Finset Numerics Oracle Chance

def left (f : ℕ) (K : ℤ) : ℕ := bk_tot (bk_cell f (bk_bucket K.natAbs))

theorem left_centre {f K K'} (h : (K - K') % 2 ^ 57 = 0) (a : K'.natAbs < 3 * 2 ^ 55) : left f (centre K) = left f K' := by
  rw [left, left, bk_bucket, bk_bucket, centre_def, show min _ 32764 = min (K'.natAbs / 2) 32764 by omega]

structure Shape (f : ℕ) : Prop where
  lt : f < bk_shapes
  rest : bk_rest f < bk_shapes
  prof : bk_prof f < 25
  ne : f ≠ 0
  pos : 0 < bk_length f

abbrev signed (P : Prop) [Decidable P] (o q : ℕ) : ℕ := if (if o % 4 = 2 then 1 else 0) ≠ (if P then 1 else 0) then 32767 - q / 2 else 32768 + q / 2

/-- The inner function `emit` of `bk_flow`. -/
def emit (put : Draw → ℕ → ℕ → ℕ → ℕ → ℝ) (f k : ℕ) (P : Prop) [Decidable P] (t : ℕ) (d : Draw) (c b : ℕ) : ℝ :=
  let r := bk_cell f (bk_bucket k)
  let pick (o d i e c b) := if o % 4 < 2 ∧ k < 2 * bk_lesser k o (bk_edge (o / 4) + i) + o % 2 then 0 else put d (signed P o (bk_portion k o (bk_lesser k o (bk_edge (o / 4) + i)) 0)) e c b
  if bk_length f < 2 then put d (signed P 0 k) (bk_tot r) c b else branch 0 (fun d o c b => let e := bk_tot r + bk_entry (bk_row r + o) / 1048576
    if o = 128 then bk_pw c else if bk_wide (o / 4) = 1 then pick o d 0 e c b else
    branch 0 (fun d i => pick o d i (e + 1024 - bk_tot (3461 + o / 4))) d (bk_row (3461 + o / 4)) (bk_wide (o / 4)) c b t) d (bk_row r) 129 c b t

variable {f i j : ℕ} {K : ℤ}

theorem row_flat (h : j < 32) : Row (3461 + j) (bk_wide j) fun _ => 1024 := ⟨lt_rows, by bk_row, fun _ _ => by bk_row⟩

theorem cell_eq (f) (h : j < 33) : ∃ x, bk_cell f j = 97243 + x ∧ x / 33 = f ∧ 32 - x % 33 = j := ⟨33 * f + (32 - j), by unfold bk_cell; /-> ⊢ 97275 + 33 * f - j = 97243 + (33 * f + (32 - j)) ∧ (33 * f + (32 - j)) / 33 = f ∧ 32 - (33 * f + (32 - j)) % 33 = j -/ omega⟩

theorem tot_last (F : Shape f) (h : j < 33) (a : bk_length f < 2) : bk_tot (bk_cell f j) = bk_light (bk_prof f) j + 1024 := by
  obtain ⟨x, e, rfl, rfl⟩ := cell_eq f h
  --> x : ℕ;  F : Shape (x / 33);  a : bk_length (x / 33) < 2;  h : 32 - x % 33 < 33
  --> e : bk_cell (x / 33) (32 - x % 33) = 97243 + x
  --> ⊢ bk_tot (bk_cell (x / 33) (32 - x % 33)) = bk_light (bk_prof (x / 33)) (32 - x % 33) + 1024
  cases F; rw [e, bk_tot, if_pos ⟨by bk_row, by rw [lists_eq]; omega⟩]; bk_row; /-> lt✝ : x / 33 < bk_shapes;  rest✝ : bk_rest (x / 33) < bk_shapes;  prof✝ : bk_prof (x / 33) < 25;  ne✝ : x / 33 ≠ 0;  pos✝ : 0 < bk_length (x / 33);  this✝ : bk_lists = 97243 + 33 * bk_shapes  ⊢ bk_cellCost (x / 33) (32 - x % 33) 0 = bk_light (bk_prof (x / 33)) (32 - x % 33) + 1024 -/ rwa [bk_cellCost, if_neg, if_pos a]

variable [C : Fact NumBkCell.Facts]

theorem row_cell (F : Shape f) (h : j < 33) (a : ¬bk_length f < 2) : Row (bk_cell f j) 129 fun o =>
    bk_cellCost f j o + bk_tot (bk_cell (bk_rest f) (bk_within f j o 1)) + if o < 128 ∧ bk_wide (o / 4) ≠ 1 then bk_tot (3461 + o / 4) else 0 := by
  obtain ⟨x, e, rfl, rfl⟩ := cell_eq f h
  --> x : ℕ;  F : Shape (x / 33);  a : ¬bk_length (x / 33) < 2;  h : 32 - x % 33 < 33
  --> e : bk_cell (x / 33) (32 - x % 33) = 97243 + x
  --> ⊢ Row (bk_cell (x / 33) (32 - x % 33)) 129 fun o => bk_cellCost (x / 33) (32 - x % 33) o + bk_tot (bk_cell (bk_rest (x / 33)) (bk_within (x / 33) (32 - x % 33) o 1)) + …
  cases F; rw [e]; /-> lt✝ : x / 33 < bk_shapes;  rest✝ : bk_rest (x / 33) < bk_shapes;  prof✝ : bk_prof (x / 33) < 25;  ne✝ : x / 33 ≠ 0;  pos✝ : 0 < bk_length (x / 33)  ⊢ Row (97243 + x) 129 … -/ exact ⟨lt_rows, by bk_row, fun _ _ => by split <;> bk_row⟩

variable [hR : Fact NumBkRows.Facts]

theorem le_left (hf : f < bk_shapes) (h : i ≤ bk_bucket K.natAbs) : bk_tot (bk_cell f i) ≤ left f K :=
  Prob.cum_mono (cum := fun j => bk_tot (bk_cell f j)) (hR.1.2.1 f hf) h (Nat.le_of_lt_succ (bucket_spec _).1)

theorem choice_spec {o i} (F : Shape f) (hf : ¬bk_length f < 2) (hK : K.natAbs ≤ 2 ^ 56 ∧ K.natAbs % 2 = bk_length f % 2) (ho : o < 128) (hi : i < bk_wide (o / 4))
    (h : ¬Beyond K.natAbs o (bk_edge (o / 4) + i)) {q} (hq : q = choice K o (bk_edge (o / 4) + i)) :
    (signed (K < 0) o (bk_portion K.natAbs o (bk_lesser K.natAbs o (bk_edge (o / 4) + i)) 0) = (q + 32768).toNat ∧ (4 * q - K).natAbs < 3 * 2 ^ 55) ∧
    bk_cellCost f (bk_bucket K.natAbs) o + bk_tot (bk_cell (bk_rest f) (bk_within f (bk_bucket K.natAbs) o 1)) ≤
      bk_light (bk_prof f) (bk_bucket (2 * q + 1).natAbs) + (if bk_wide (o / 4) = 1 then 1024 else 0) + left (bk_rest f) (K - (2 * q + 1)) := by
  obtain ⟨a, b⟩ := within_le hK.2 ho hi h
  --> a : ¬(o % 4 < 2 ∧ bk_bucket K.natAbs < bk_bucket (2 * bk_lesser (bk_length f) o (bk_edge (o / 4)) + o % 2 + 1 - bk_length f % 2))
  --> b : ∀ (i_1 : ℕ), bk_within f (bk_bucket K.natAbs) o i_1 ≤ bk_bucket (bk_portion K.natAbs o (bk_lesser K.natAbs o (bk_edge (o / 4) + i)) i_1)
  obtain ⟨x, y, z, e0, e1⟩ := share_spec h
  --> x : share K.natAbs o (bk_edge (o / 4) + i) % 2 = 1
  --> y : share K.natAbs o (bk_edge (o / 4) + i) < 0 ↔ o % 4 = 2
  --> z : (2 * share K.natAbs o (bk_edge (o / 4) + i) - ↑K.natAbs).natAbs ≤ K.natAbs + 4 * (bk_edge (o / 4) + i) + 4
  --> e0 : (share K.natAbs o (bk_edge (o / 4) + i)).natAbs = bk_portion K.natAbs o (bk_lesser K.natAbs o (bk_edge (o / 4) + i)) 0
  --> e1 : (↑K.natAbs - share K.natAbs o (bk_edge (o / 4) + i)).natAbs = bk_portion K.natAbs o (bk_lesser K.natAbs o (bk_edge (o / 4) + i)) 1
  have l := (edge_mono (i := o / 4 + 1) (j := 32) (by omega) (by simp)).trans_eq C.1.2.1.2.1
  --> l : bk_edge (o / 4 + 1) ≤ 32764
  rw [bk_cellCost, if_neg F.ne, if_neg hf, if_neg ho.ne, if_neg a, Nat.div_eq_of_lt ho, zero_mul, Nat.sub_zero, ← e0]
  --> ⊢ (signed (K < 0) o (share K.natAbs o (bk_edge (o / 4) + i)).natAbs = (q + 32768).toNat ∧ (4 * q - K).natAbs < 3 * 2 ^ 55) ∧ (bk_light (bk_prof f) (bk_within f (bk_bucket K.natAbs) o 0) + …) + bk_tot (bk_cell (bk_rest f) (bk_within f (bk_bucket K.natAbs) o 1)) ≤ (bk_light (bk_prof f) (bk_bucket (2 * q + 1).natAbs) + if bk_wide (o / 4) = 1 then 1024 else 0) + left (bk_rest f) (K - (2 * q + 1))
  rw [choice] at hq; rw [bk_wide] at hi
  --> hi : i < bk_edge (o / 4 + 1) - bk_edge (o / 4)
  --> hq : q = (if K < 0 then -share K.natAbs o (bk_edge (o / 4) + i) else share K.natAbs o (bk_edge (o / 4) + i)) / 2
  generalize share .. = t at hq x y z e0 e1
  --> t : ℤ;  hq : q = (if K < 0 then -t else t) / 2;  x : t % 2 = 1;  y : t < 0 ↔ o % 4 = 2
  --> z : (2 * t - ↑K.natAbs).natAbs ≤ K.natAbs + 4 * (bk_edge (o / 4) + i) + 4
  --> e0 : t.natAbs = bk_portion K.natAbs o (bk_lesser K.natAbs o (bk_edge (o / 4) + i)) 0
  --> e1 : (↑K.natAbs - t).natAbs = bk_portion K.natAbs o (bk_lesser K.natAbs o (bk_edge (o / 4) + i)) 1
  --> ⊢ (signed (K < 0) o t.natAbs = (q + 32768).toNat ∧ (4 * q - K).natAbs < 3 * 2 ^ 55) ∧ …
  have : (2 * q + 1).natAbs = t.natAbs ∧ (K - (2 * q + 1)).natAbs = (K.natAbs - t).natAbs := by clear * - hq x; omega
  refine ⟨?_, by grw [light_mono F.prof (b 0) (bucket_spec _).1, le_left F.rest (K := K - (2 * q + 1)) (by rw [this.2, e1]; exact b 1), this.1, e0]⟩
  --> ⊢ signed (K < 0) o t.natAbs = (q + 32768).toNat ∧ (4 * q - K).natAbs < 3 * 2 ^ 55
  clear * - hq x y z l hi hK; simp only [signed, ← y]; /-> ⊢ (if (if t < 0 then 1 else 0) ≠ if K < 0 then 1 else 0 then 32767 - t.natAbs / 2 else 32768 + t.natAbs / 2) = (q + 32768).toNat ∧ (4 * q - K).natAbs < 3 * 2 ^ 55 -/ split_ifs at hq ⊢ <;> omega

variable [Fact NumBkLine.Facts]

theorem good_emit (F : Shape f) (hK : K.natAbs ≤ 2 ^ 56 ∧ K.natAbs % 2 = bk_length f % 2) {g : Freq → ℝ}
    (hg : ∀ n, g n ≤ ρ (left (bk_rest f) (centre (K - mom n)))) (h1 : bk_length f < 2 → ∀ n, centre (K - mom n) ≠ 0 → g n = 0) (X : Draw → ℕ → ℕ → ℕ → ℕ → ℝ)
    (hX : ∀ m n e, Digit m n → e ≤ bk_weight (bk_prof f) (level n) + 1024 + left (bk_rest f) (centre (K - mom n)) →
      wt (bk_prof f) n * g n / ρ e ≤ 1 → Good (X · m e) (wt (bk_prof f) n * g n / ρ e)) (t) :
    Good (emit (fun d m e c b => if 32764 ≤ vx_level m then bk_pw c else X d m e c b) f K.natAbs (K < 0) t) ((∑ n, wt (bk_prof f) n * g n) / ρ (left f K)) := by
  have pos (n) : 0 < wt (bk_prof f) n := mul_pos (env_pos n) (Real.exp_pos _)
  have up {v} (h : v ≤ 1) : Good (fun _ c _ => bk_pw c) v := .giveUp (a := 0) (by simpa [rho_zero])
  --> up : ∀ {v : ℝ}, v ≤ 1 → Good (fun x c x_1 => bk_pw c) v
  generalize hY : (fun d m e c b => ite (32764 ≤ vx_level m) (bk_pw c) (X d m e c b)) = Y
  --> Y : Draw → ℕ → ℕ → ℕ → ℕ → ℝ
  --> hY : (fun d m e c b => if 32764 ≤ vx_level m then bk_pw c else X d m e c b) = Y
  --> ⊢ Good (emit Y f K.natAbs (K < 0) t) ((∑ n, wt (bk_prof f) n * g n) / ρ ↑(left f K))
  have put (q : ℤ) {m e} (hm : m = (q + 32768).toNat ∧ (4 * q - K).natAbs < 3 * 2 ^ 55)
      (he : e ≤ bk_light (bk_prof f) (bk_bucket (2 * q + 1).natAbs) + 1024 + left (bk_rest f) (K - (2 * q + 1))) : Good (Y · m e) (wt (bk_prof f) q * g q / ρ e) := by
    rw [← left_centre (K := K - mom q) (by rw [mom_cast]; omega) (by omega), bk_bucket, ← level_cast (by omega)] at he
    --> he : e ≤ bk_light (bk_prof f) (bk_bucketT (min (level ↑q) 32764)) + 1024 + left (bk_rest f) (centre (K - mom ↑q))
    have : wt (bk_prof f) q * g q / ρ e ≤ 1 := by
      have := pos q
      --> this : 0 < wt (bk_prof f) ↑q
      grw [div_le_one (by positivity), hg, wt_le F.prof, ← rho_add, ← Nat.cast_add, rho_anti (Nat.cast_le.2 he)]
    subst hY; beta_reduce; split_ifs with h; /-> h : 32764 ≤ vx_level m  ⊢ Good (fun x c b => bk_pw c) (wt (bk_prof f) ↑q * g ↑q / ρ ↑e) -/ · exact up this
    --> h : ¬32764 ≤ vx_level m  ⊢ Good (fun x c b => X x m e c b) (wt (bk_prof f) ↑q * g ↑q / ρ ↑e)
    rw [vx_level] at h
    --> h : ¬32764 ≤ m - 32768 + (32767 - m)
    have a : m < 65536 ∧ q = m - 32768 := by clear * - h hm; omega
    have b : freq m = q := by simp [freq, a.2]
    have D : Digit m q := b ▸ ⟨(digit_freq a.1).symm, (level_freq a.1).trans_lt (not_le.1 h)⟩
    exact hX _ _ _ D (by grw [he, (wt_low F.prof D.2).2]) this
  have j := (bucket_spec K.natAbs).1
  --> j : bk_bucket K.natAbs < 33
  clear hX hY
  unfold emit left
  by_cases a : bk_length f < 2 <;> simp only [a, if_true, if_false]
  --> a : bk_length f < 2
  --> ⊢ Good (fun d c b => Y d (signed (K < 0) 0 K.natAbs) (bk_tot (bk_cell f (bk_bucket K.natAbs))) c b) ((∑ n, wt (bk_prof f) n * g n) / ρ ↑(bk_tot (bk_cell f (bk_bucket K.natAbs))))
  · obtain ⟨q, e⟩ : ∃ q, 2 * q + 1 = K := ⟨K / 2, by have := F.pos; /-> this : 0 < bk_length f  ⊢ 2 * (K / 2) + 1 = K -/ omega⟩
    rw [Fintype.sum_eq_single (q : Freq) fun n h => by rw [h1 a n (mt (fun h => (cast_eq_iff.2 (by rw [centre_def] at h; omega)).symm) h), mul_zero]]
    --> ⊢ Good … (wt (bk_prof f) ↑q * g ↑q / …)
    exact put q (by by_cases h : K < 0 <;> simp +decide only [signed, h, ↓reduceIte] <;> omega) (by rw [tot_last F j a, e]; /-> ⊢ bk_light (bk_prof f) (bk_bucket K.natAbs) + 1024 ≤ bk_light (bk_prof f) (bk_bucket K.natAbs) + 1024 + left (bk_rest f) (K - K) -/ exact le_self_add)
  --> a : ¬bk_length f < 2  ⊢ (long)
  have R := row_cell F j a
  --> R : Row (bk_cell f (bk_bucket K.natAbs)) 129 fun o => bk_cellCost f (bk_bucket K.natAbs) o + bk_tot (bk_cell (bk_rest f) (bk_within f (bk_bucket K.natAbs) o 1)) + if o < 128 ∧ bk_wide (o / 4) ≠ 1 then bk_tot (3461 + o / 4) else 0
  --> ⊢ (long)
  obtain ⟨T, hT, e⟩ := sum_choice hK.1 fun n => wt (bk_prof f) n * g n
  --> T : Finset Freq;  hT : ∀ n ∈ T, ¬Low n ∧ 65528 ≤ (centre (K - mom n)).natAbs
  --> e : ∑ n, wt (bk_prof f) n * g n = (∑ o ∈ range 4, ∑ l ∈ range 32764, if Beyond K.natAbs o l then 0 else wt (bk_prof f) ↑(choice K o l) * g ↑(choice K o l)) + ∑ n ∈ T, wt (bk_prof f) n * g n
  --> ⊢ (long)
  let v (o l) := if Beyond K.natAbs o l then 0 else wt (bk_prof f) (choice K o l) * g (choice K o l)
  refine R.good 0 _ (fun o => if o = 128 then ∑ n ∈ T, wt (bk_prof f) n * g n else ∑ i ∈ range (bk_wide (o / 4)), v o (bk_edge (o / 4) + i)) (fun o ho => ?_) (le_of_eq ?_)
  on_goal 2 =>
    --> ⊢ ∑ n, wt (bk_prof f) n * g n = ∑ o ∈ range 129, if o = 128 then ∑ n ∈ T, wt (bk_prof f) n * g n else ∑ i ∈ range (bk_wide (o / 4)), v o (bk_edge (o / 4) + i)
    rw [sum_range_succ, if_pos rfl, e, ← sum_buckets, add_left_inj]
    --> ⊢ (∑ o ∈ range 128, ∑ i ∈ range (bk_wide (o / 4)), if Beyond K.natAbs (o % 4) (bk_edge (o / 4) + i) then 0 else wt (bk_prof f) ↑(choice K (o % 4) (bk_edge (o / 4) + i)) * g ↑(choice K (o % 4) (bk_edge (o / 4) + i))) = ∑ x ∈ range 128, if x = 128 then ∑ n ∈ T, wt (bk_prof f) n * g n else ∑ i ∈ range (bk_wide (x / 4)), v x (bk_edge (x / 4) + i)
    exact sum_congr rfl fun o ho => by simp only [(mem_range.1 ho).ne, if_false, v, Beyond, choice, share, bk_lesser, Nat.mod_mod, show o % 4 % 2 = o % 2 by omega]; /-> o : ℕ;  ho : o ∈ range 128  ⊢ (long) -/ congr!
  --> o : ℕ;  ho : o < 129  ⊢ (long)
  rw [R.entry ho, Nat.add_sub_cancel' (R.le ho)]
  obtain ho | rfl := Nat.lt_succ_iff_lt_or_eq.1 ho
  on_goal 2 =>
    --> ho : 128 < 129  ⊢ (long)
    simp only [bk_cellCost, bk_within, F.ne, a, lt_irrefl, false_and, ↓reduceIte, add_zero, Nat.reduceDiv, one_mul]
    --> ⊢ Good (fun x c b => bk_pw c) ((∑ n ∈ T, wt (bk_prof f) n * g n) / ρ ↑(bk_light (bk_prof f) 32 - 4 + bk_tot (bk_cell (bk_rest f) 32)))
    refine up (div_le_one_of_le₀ ?_ (by positivity))
    --> ⊢ ∑ n ∈ T, wt (bk_prof f) n * g n ≤ ρ ↑(bk_light (bk_prof f) 32 - 4 + bk_tot (bk_cell (bk_rest f) 32))
    grw [Nat.cast_add, rho_add, ← sum_wt F.prof (hT · · |>.1), sum_mul]
    --> ⊢ ∑ n ∈ T, wt (bk_prof f) n * g n ≤ ∑ i ∈ T, wt (bk_prof f) i * ρ ↑(bk_tot (bk_cell (bk_rest f) 32))
    refine sum_le_sum fun n h => mul_le_mul_of_nonneg_left ((hg n).trans (rho_anti (Nat.cast_le.2 (le_left F.rest (le_bucket (by simp) ?_))))) (pos n).le
    --> n : Freq;  h : n ∈ T  ⊢ bk_edge 32 ≤ min ((centre (K - mom n)).natAbs / 2) 32764
    have := (hT n h).2; rw [C.1.2.1.2.1]; /-> this : 65528 ≤ (centre (K - mom n)).natAbs  ⊢ 32764 ≤ min ((centre (K - mom n)).natAbs / 2) 32764 -/ omega
  --> ho : o < 128  ⊢ (long)
  have pick (i x) (hi : i < bk_wide (o / 4)) (hx : (if bk_wide (o / 4) = 1 then 1024 else 0) + x = 1024) (e)
      (he : e = bk_cellCost f (bk_bucket K.natAbs) o + bk_tot (bk_cell (bk_rest f) (bk_within f (bk_bucket K.natAbs) o 1)) + x) : let l := bk_edge (o / 4) + i
      Good (fun d c b => if Beyond K.natAbs o l then 0 else Y d (signed (K < 0) o (bk_portion K.natAbs o (bk_lesser K.natAbs o l) 0)) e c b) (v o l / ρ e) := by
    dsimp only [v]; split_ifs with h; /-> h : Beyond K.natAbs o (bk_edge (o / 4) + i)  ⊢ Good (fun d c b => 0) (0 / ρ ↑e) -/ · exact .zero (by simp)
    --> h : ¬Beyond K.natAbs o (bk_edge (o / 4) + i)
    --> ⊢ Good (fun d c b => Y d (signed (K < 0) o (bk_portion K.natAbs o (bk_lesser K.natAbs o (bk_edge (o / 4) + i)) 0)) e c b) (wt (bk_prof f) ↑(choice K o (bk_edge (o / 4) + i)) * g ↑(choice K o (bk_edge (o / 4) + i)) / ρ ↑e)
    obtain ⟨b, c⟩ := choice_spec F a hK ho hi h rfl
    --> b : signed (K < 0) o (bk_portion K.natAbs o (bk_lesser K.natAbs o (bk_edge (o / 4) + i)) 0) = (choice K o (bk_edge (o / 4) + i) + 32768).toNat ∧ (4 * choice K o (bk_edge (o / 4) + i) - K).natAbs < 3 * 2 ^ 55
    --> c : bk_cellCost f (bk_bucket K.natAbs) o + bk_tot (bk_cell (bk_rest f) (bk_within f (bk_bucket K.natAbs) o 1)) ≤ (bk_light (bk_prof f) (bk_bucket (2 * choice K o (bk_edge (o / 4) + i) + 1).natAbs) + if bk_wide (o / 4) = 1 then 1024 else 0) + left (bk_rest f) (K - (2 * choice K o (bk_edge (o / 4) + i) + 1))
    exact put _ b (by clear * - c hx he; /-> ⊢ e ≤ bk_light (bk_prof f) (bk_bucket (2 * choice K o (bk_edge (o / 4) + i) + 1).natAbs) + 1024 + left (bk_rest f) (K - (2 * choice K o (bk_edge (o / 4) + i) + 1)) -/ omega)
  by_cases w : bk_wide (o / 4) = 1 <;> simp only [ho, ho.ne, ne_eq, w, not_true, not_false_iff, true_and, if_true, if_false, add_zero]
  --> w : bk_wide (o / 4) = 1  ⊢ (long)
  · simpa only [sum_range_one, add_zero] using pick 0 0 w.ge (by simp [w]) _ rfl
  --> w : ¬bk_wide (o / 4) = 1  ⊢ (long)
  rw [add_right_comm _ _ 1024, Nat.add_sub_cancel, Nat.cast_add _ (bk_tot _), rho_add, ← div_div, sum_div]
  exact (row_flat (by omega)).good 0 _ _ (fun i hi => (pick i 1024 hi (by simp [w]) _ rfl).imp (by rw [div_div, ← rho_add, ← Nat.cast_add])) le_rfl

end
end Hub.Bulk.Fl
end

section -- Hub.Bulk.Site
/-! Sampling one site near two anchors. -/

namespace Hub.Bulk.Place
noncomputable section
open Finset Numerics Prob

variable {x y z δ : Vec} {m o r n : ℕ}

theorem all3 {P : Fin 3 → Prop} : (∀ i, P i) ↔ P 0 ∧ P 1 ∧ P 2 := by simp [Fin.forall_fin_succ]

theorem dist_nat (a b : ℕ) : bk_dist a b = ((a : ℤ) - b).natAbs := by unfold bk_dist; /-> ⊢ a - b + (b - a) = (↑a - ↑b).natAbs -/ omega

theorem cube_mono (h : x ∈ cube m) (e : m ≤ n := by omega) : x ∈ cube n := mem_cube.2 fun i => (mem_cube.1 h i).trans e

theorem cube_hi : x ∈ cube r ↔ atAbs md_hi x ≤ r := by simp [mem_cube, all3, atAbs, md_hi]

theorem sum_cube (r) (F : Vec → ℝ) : ∑ x ∈ cube r, F x =
    ∑ a ∈ range (2 * r + 1), ∑ b ∈ range (2 * r + 1), ∑ c ∈ range (2 * r + 1), F ![a - r, b - r, c - r] := by
  simp [cube_def, sum_piFinset_succ, Int.Icc_eq_finset_map, show (r + 1 + r : ℤ).toNat = 2 * r + 1 by omega, neg_add_eq_sub, Matrix.empty_eq]

theorem sum_flat (r n) (h : 2 * r + 1 = n) (F : Vec → ℝ) : ∑ x ∈ cube r, F x =
    ∑ o ∈ range (n * n * n), F ![(o % n : ℕ) - r, (o / n % n : ℕ) - r, (o / n / n % n : ℕ) - r] := by
  rw [sum_cube, h, sum_div_mod _ n fun q a => F ![a - r, (q % n : ℕ) - r, (q / n % n : ℕ) - r], eq_comm, sum_comm]
  --> ⊢ ∑ y ∈ range n, ∑ x ∈ range (n * n), F ![↑y - ↑r, ↑(x % n) - ↑r, ↑(x / n % n) - ↑r] = ∑ a ∈ range n, ∑ b ∈ range n, ∑ c ∈ range n, F ![↑a - ↑r, ↑b - ↑r, ↑c - ↑r]
  congr! 1 with a
  --> a : ℕ;  a✝ : a ∈ range n  ⊢ ∑ x ∈ range (n * n), F ![↑a - ↑r, ↑(x % n) - ↑r, ↑(x / n % n) - ↑r] = …
  rw [sum_div_mod _ n fun c b => F ![a - r, b - r, (c % n : ℕ) - r], sum_comm]
  --> ⊢ ∑ y ∈ range n, ∑ x ∈ range n, F ![↑a - ↑r, ↑y - ↑r, ↑(x % n) - ↑r] = …
  simp +contextual only [Nat.mod_eq_of_lt, ← mem_range]

def pack (x : Vec) : ℕ := (x 0 + 520).toNat + 1040 * ((x 1 + 520).toNat + 1040 * (x 2 + 520).toNat)

theorem pack_zero : pack 0 = 562973320 := rfl

theorem cast_pack (h : x ∈ cube 504) : (pack x : ℤ) = 562973320 + x 0 + 1040 * x 1 + 1081600 * x 2 := by
  have (i : _) : 0 ≤ x i + 520 := by have := mem_cube.1 h i; /-> this : (x i).natAbs ≤ 504 -/ omega
  simp only [pack, Nat.cast_add, Nat.cast_mul, Int.toNat_of_nonneg (this _)]; /-> ⊢ x 0 + 520 + ↑1040 * (x 1 + 520 + ↑1040 * (x 2 + 520)) = 562973320 + x 0 + 1040 * x 1 + 1081600 * x 2 -/ ring

theorem coord_pack (h : x ∈ cube 504) (i : Fin 3) : bk_coord (pack x) i = x i + 520 := by
  have (a b c : ℕ) (h : a < 1040 ∧ b < 1040 ∧ c < 1040) : bk_coord (a + 1040 * (b + 1040 * c)) i = ![a, b, c] i := by
    rw [bk_coord, show 1081600 = 1040 * 1040 from rfl, ← Nat.div_div_eq_div_mul]
    --> ⊢ (if ↑i = 0 then a + 1040 * (b + 1040 * c) else if ↑i = 1 then (a + 1040 * (b + 1040 * c)) / 1040 else (a + 1040 * (b + 1040 * c)) / 1040 / 1040) % 1040 = ![a, b, c] i
    fin_cases i <;> simp [Nat.add_mul_div_left, Nat.div_eq_of_lt, h]
  rw [mem_cube, all3] at h
  --> h : (x 0).natAbs ≤ 504 ∧ (x 1).natAbs ≤ 504 ∧ (x 2).natAbs ≤ 504
  rw [pack, this _ _ _ (by omega)]
  --> ⊢ ↑(![(x 0 + 520).toNat, (x 1 + 520).toNat, (x 2 + 520).toNat] i) = x i + 520
  clear this; fin_cases i <;> simp <;> omega

theorem pack_inj (h : x ∈ cube 504) (g : y ∈ cube 504) : pack x = pack y ↔ x = y :=
  ⟨fun e => funext fun i => by simpa [e, coord_pack g, eq_comm] using coord_pack h i, congrArg _⟩

theorem pack_sub (h : x ∈ cube 504) (g : y ∈ cube 504) (k : x - y ∈ cube 504) : pack x + 562973320 = pack y + pack (x - y) := by
  zify; simp only [cast_pack, Pi.sub_apply, *]; /-> ⊢ 562973320 + x 0 + 1040 * x 1 + 1081600 * x 2 + 562973320 = 562973320 + y 0 + 1040 * y 1 + 1081600 * y 2 + (562973320 + (x 0 - y 0) + 1040 * (x 1 - y 1) + 1081600 * (x 2 - y 2)) -/ ring

theorem dist_pack (h : x ∈ cube 504) : ∀ i : Fin 3, bk_dist (bk_coord (pack x) i) 520 = (x i).natAbs ∧ min (bk_coord (pack x) i - 520) 1 = if x i ≤ 0 then 0 else 1 := by
  intro i; have := coord_pack h i; rw [dist_nat]; /-> i : Fin 3;  this : ↑(bk_coord (pack x) ↑i) = x i + 520  ⊢ (↑(bk_coord (pack x) ↑i) - ↑520).natAbs = (x i).natAbs ∧ … -/ split <;> omega

theorem cached (f : ℕ → ℕ) (e h) : let y := 4294967296 * f (bk_short h) + bk_short h; (if y % 4294967296 = e then y / 4294967296 else f e) = f e := by
  have a : bk_short h < 4294967296 := by unfold bk_short; /-> ⊢ (have y := (h + 3584) % 4096; (y % 16 + 1040 * (y / 16 % 16 + 1040 * ((y / 256 + 12 * (y / 16)) % 16)) + 554312192) % 4294967296) < 4294967296 -/ exact Nat.mod_lt _ (by simp)
  simp only [Nat.mul_add_mod, Nat.mod_eq_of_lt a, Nat.mul_add_div (Nat.zero_lt_of_lt a), Nat.div_eq_of_lt a, add_zero]
  --> ⊢ (if bk_short h = e then f (bk_short h) else f e) = f e
  exact ite_eq_right_iff.2 (congrArg f)

theorem hop_pack (h : x ∈ cube 504) : bk_hop (pack x) % 65536 = atAbs bk_id x ∧ bk_hop (pack x) / 65536 = kc x := by
  have := dist_pack h
  --> this : ∀ (i : Fin 3), bk_dist (bk_coord (pack x) ↑i) 520 = (x i).natAbs ∧ min (bk_coord (pack x) ↑i - 520) 1 = if x i ≤ 0 then 0 else 1
  simp only [all3, Fin.val_zero, Fin.val_one, Fin.val_two] at this
  --> this : (bk_dist (bk_coord (pack x) 0) 520 = (x 0).natAbs ∧ min (bk_coord (pack x) 0 - 520) 1 = if x 0 ≤ 0 then 0 else 1) ∧ (bk_dist (bk_coord (pack x) 1) 520 = (x 1).natAbs ∧ min (bk_coord (pack x) 1 - 520) 1 = if x 1 ≤ 0 then 0 else 1) ∧ bk_dist (bk_coord (pack x) 2) 520 = (x 2).natAbs ∧ min (bk_coord (pack x) 2 - 520) 1 = if x 2 ≤ 0 then 0 else 1
  have a (a b c : _) : bk_id a b c < 65536 := by
    have : md_hi (min a 64) (min b 64) (min c 64) ≤ 64 ∧ md_mid (min a 64) (min b 64) (min c 64) ≤ 64 ∧ md_lo (min a 64) (min b 64) (min c 64) ≤ 64 := by
      clear * -; grind [md_hi, md_mid, md_lo]
    simp only [bk_id, bk_idT, md_idx]; grw [this.1, this.2.1, this.2.2]; /-> ⊢ 64 * (64 + 1) * (64 + 2) / 6 + 64 * (64 + 1) / 2 + 64 < 65536 -/ norm_num
  rw [bk_hop, bk_hopT, cached bk_hop_]
  --> ⊢ bk_hop_ (pack x) % 65536 = atAbs bk_id x ∧ bk_hop_ (pack x) / 65536 = kc x
  simp [bk_hop_, this, kc, atAbs, bk_kc, Nat.mul_add_div, a]

def capped (x : Vec) : ℕ := min (x 0).natAbs 5 + 6 * (min (x 1).natAbs 5 + 6 * min (x 2).natAbs 5)
def offset (o : ℕ) : Vec := fun i => bk_offset o i - 28
def move (o : ℕ) : Vec := if 729 ≤ o ∧ offset o ∈ cube 4 then 0 else offset o
def toward (y z δ : Vec) : Vec := fun i => y i + if y i ≤ z i then δ i else -δ i

theorem capped_spec (x) : capped x < 216 ∧ capped x % 6 = min (x 0).natAbs 5 ∧ capped x / 6 % 6 = min (x 1).natAbs 5 ∧ capped x / 36 = min (x 2).natAbs 5 := by
  unfold capped; /-> ⊢ min (x 0).natAbs 5 + 6 * (min (x 1).natAbs 5 + 6 * min (x 2).natAbs 5) < 216 ∧ (min (x 0).natAbs 5 + 6 * (min (x 1).natAbs 5 + 6 * min (x 2).natAbs 5)) % 6 = min (x 0).natAbs 5 ∧ (min (x 0).natAbs 5 + 6 * (min (x 1).natAbs 5 + 6 * min (x 2).natAbs 5)) / 6 % 6 = min (x 1).natAbs 5 ∧ (min (x 0).natAbs 5 + 6 * (min (x 1).natAbs 5 + 6 * min (x 2).natAbs 5)) / 36 = min (x 2).natAbs 5 -/ grind only [= Nat.min_def]

theorem offset_mem (o) : offset o ∈ cube (if o < 729 then 4 else 28) := mem_cube.2 fun i => by
  --> ⊢ (offset o i).natAbs ≤ if o < 729 then 4 else 28
  unfold offset bk_offset; /-> ⊢ (↑(if o < 729 then (if ↑i = 0 then o else if ↑i = 1 then o / 9 else o / 81) % 9 + 24 else (if ↑i = 0 then o - 729 else if ↑i = 1 then (o - 729) / 57 else (o - 729) / 3249) % 57) - 28).natAbs ≤ if o < 729 then 4 else 28 -/ split <;> omega

theorem offset_le (o) : offset o ∈ cube 28 := cube_mono (offset_mem o) (by split <;> omega)

theorem toward_sub (i) : ((toward y z δ - y) i).natAbs = (δ i).natAbs ∧ ((toward y z δ - z) i).natAbs = (δ i - ((y - z) i).natAbs).natAbs := by
  simp only [toward, Pi.sub_apply]; /-> ⊢ ((y i + if y i ≤ z i then δ i else -δ i) - y i).natAbs = (δ i).natAbs ∧ ((y i + if y i ≤ z i then δ i else -δ i) - z i).natAbs = (δ i - ↑(y i - z i).natAbs).natAbs -/ split <;> omega

theorem kc_comm (x y : Vec) : kc (x - y) = kc (y - x) := by simp only [kc, atAbs, ← neg_sub x y, Pi.neg_apply, Int.natAbs_neg]

theorem toward_mem : toward y z δ - y ∈ cube r ↔ δ ∈ cube r := by simp only [mem_cube, toward_sub]

theorem toward_zero : toward y z 0 = y := by ext; /-> x✝ : Fin 3  ⊢ toward y z 0 x✝ = y x✝ -/ simp [toward]

theorem move_mem (o) : move o ∈ cube 63 := by unfold move; split; /-> h✝ : 729 ≤ o ∧ offset o ∈ cube 4  ⊢ 0 ∈ cube 63 -/ exacts [by simp [mem_cube], cube_mono (offset_le o)]

def choice (t r o : ℕ) : ℕ := if t % 2 = 0 then 729 + o else bk_shuffle (bk_sorting r) 9 o

theorem frame_pack [hS : Fact NumBkSite.Facts] (h : y - z ∈ cube 504) : bk_frame (pack (y - z)) / 64 = bk_canon (capped (y - z)) ∧
    ∀ t, ∀ o < if t % 2 = 0 then 185193 else 729, bk_move t o (bk_frame (pack (y - z)) % 64) = pack (toward y z (move (choice t (capped (y - z)) o)) - y) := by
  let σ (i : Fin 3) : ℕ := if y i ≤ z i then 0 else 1
  have := dist_pack h
  --> this : ∀ (i : Fin 3), bk_dist (bk_coord (pack (y - z)) ↑i) 520 = ((y - z) i).natAbs ∧ min (bk_coord (pack (y - z)) ↑i - 520) 1 = if (y - z) i ≤ 0 then 0 else 1
  simp only [all3, Fin.val_zero, Fin.val_one, Fin.val_two] at this
  --> this : (bk_dist (bk_coord (pack (y - z)) 0) 520 = ((y - z) 0).natAbs ∧ min (bk_coord (pack (y - z)) 0 - 520) 1 = if (y - z) 0 ≤ 0 then 0 else 1) ∧ (bk_dist (bk_coord (pack (y - z)) 1) 520 = ((y - z) 1).natAbs ∧ min (bk_coord (pack (y - z)) 1 - 520) 1 = if (y - z) 1 ≤ 0 then 0 else 1) ∧ bk_dist (bk_coord (pack (y - z)) 2) 520 = ((y - z) 2).natAbs ∧ min (bk_coord (pack (y - z)) 2 - 520) 1 = if (y - z) 2 ≤ 0 then 0 else 1
  replace : bk_frame (pack (y - z)) = 64 * bk_canon (capped (y - z)) + (8 * bk_sorting (capped (y - z)) + (σ 0 + 2 * (σ 1 + 2 * σ 2))) := by
    rw [bk_frame, bk_frameT, cached bk_frame_]
    --> ⊢ bk_frame_ (pack (y - z)) = …
    simp only [bk_frame_, this, capped, σ, Pi.sub_apply, sub_nonpos]
  have a (i) : σ i < 2 := by unfold σ; /-> ⊢ (if y i ≤ z i then 0 else 1) < 2 -/ split <;> simp
  have b (i) : y i ≤ z i ↔ σ i = 0 := by simp [σ]
  have s := (hS.1.2.2.1 _ (capped_spec (y - z)).1).1
  --> s : bk_sorting (capped (y - z)) < 6
  rw [all3] at a
  --> a : σ 0 < 2 ∧ σ 1 < 2 ∧ σ 2 < 2
  clear_value σ; generalize bk_frame _ = f, capped _ = r at *
  --> f r : ℕ;  this : f = 64 * bk_canon r + (8 * bk_sorting r + (σ 0 + 2 * (σ 1 + 2 * σ 2)))
  --> s : bk_sorting r < 6
  --> ⊢ f / 64 = bk_canon r ∧ ∀ (t o : ℕ), … → bk_move t o (f % 64) = pack (toward y z (move (choice t r o)) - y)
  refine ⟨by omega, fun t o ho => ?_⟩
  --> t o : ℕ;  ho : o < if t % 2 = 0 then 185193 else 729
  generalize e : f % 64 = n
  --> n : ℕ;  e : f % 64 = n  ⊢ bk_move t o n = pack (toward y z (move (choice t r o)) - y)
  replace e : n / 8 = bk_sorting r ∧ n / 1 % 2 = σ 0 ∧ n / 2 % 2 = σ 1 ∧ n / 4 % 2 = σ 2 := by clear ho; omega
  trans bk_move_ (choice t r o) n
  --> ⊢ bk_move t o n = bk_move_ (choice t r o) n
  · unfold bk_move choice; split_ifs at ho ⊢; /-> h✝ : t % 2 = 0;  ho : o < 185193  ⊢ bk_move_ (729 + o) n = bk_move_ (729 + o) n -/ rfl
    --> h✝ : ¬t % 2 = 0;  ho : o < 729  ⊢ bk_moveT (729 * n + o) = bk_move_ (bk_shuffle (bk_sorting r) 9 o) n
    rw [bk_moveT, Nat.mul_add_mod, Nat.mod_eq_of_lt ho, Nat.mul_add_div (by simp), Nat.div_eq_of_lt ho, add_zero, e.1]
  --> ⊢ bk_move_ (choice t r o) n = pack (toward y z (move (choice t r o)) - y)
  clear ho; generalize choice t r o = o
  --> ⊢ bk_move_ o n = pack (toward y z (move o) - y)
  have hi : md_hi (bk_dist (bk_offset o 0) 28) (bk_dist (bk_offset o 1) 28) (bk_dist (bk_offset o 2) 28) ≤ 4 ↔ offset o ∈ cube 4 := by
    simp only [cube_hi, dist_nat]; /-> ⊢ md_hi (↑(bk_offset o 0) - ↑28).natAbs (↑(bk_offset o 1) - ↑28).natAbs (↑(bk_offset o 2) - ↑28).natAbs ≤ 4 ↔ atAbs md_hi (offset o) ≤ 4 -/ rfl
  have c (i : Fin 3) : ((toward y z (offset o) - y) i + 520).toNat = if σ i = 0 then 492 + bk_offset o i else 548 - bk_offset o i := by
    simp only [toward, offset, b, Pi.sub_apply]; clear * -; /-> ⊢ ((y i + if σ i = 0 then ↑(bk_offset o ↑i) - 28 else -(↑(bk_offset o ↑i) - 28)) - y i + 520).toNat = … -/ split <;> omega
  simp only [bk_move_, e, hi, move]
  --> ⊢ (if 729 ≤ o ∧ offset o ∈ cube 4 then 562973320 else (if σ 0 = 0 then 492 + bk_offset o 0 else 548 - bk_offset o 0) + 1040 * ((if σ 1 = 0 then 492 + bk_offset o 1 else 548 - bk_offset o 1) + 1040 * if σ 2 = 0 then 492 + bk_offset o 2 else 548 - bk_offset o 2)) = pack (toward y z (if 729 ≤ o ∧ offset o ∈ cube 4 then 0 else offset o) - y)
  by_cases p : 729 ≤ o ∧ offset o ∈ cube 4
  --> p : 729 ≤ o ∧ offset o ∈ cube 4
  · rw [if_pos p, if_pos p, toward_zero, sub_self, pack_zero]
  --> p : ¬(729 ≤ o ∧ offset o ∈ cube 4)
  · simp only [if_neg p, pack, c, Fin.val_zero, Fin.val_one, Fin.val_two]

theorem sum_shell (F : Vec → ℝ) (h : m ≤ n) : ∑ x ∈ cube n, F x = ∑ x ∈ cube m, F x + ∑ x ∈ cube n \ cube m, F x := by
  rw [← sum_sdiff fun _ => (cube_mono · h), add_comm]

theorem sum_near (F : Vec → ℝ) : ∑ o ∈ range 729, F (move o) = ∑ x ∈ cube 4, F x := by
  rw [sum_flat 4 9 rfl]
  --> ⊢ ∑ o ∈ range 729, F (move o) = ∑ o ∈ range (9 * 9 * 9), F ![↑(o % 9) - ↑4, ↑(o / 9 % 9) - ↑4, ↑(o / 9 / 9 % 9) - ↑4]
  refine sum_congr (by norm_num) fun o h => congrArg F ?_
  --> o : ℕ;  h : o ∈ range (9 * 9 * 9)
  --> ⊢ move o = ![↑(o % 9) - ↑4, ↑(o / 9 % 9) - ↑4, ↑(o / 9 / 9 % 9) - ↑4]
  have h : o < 729 := mem_range.1 h
  simp [move, h.not_ge, funext_iff, all3, offset, bk_offset, h, Nat.div_div_eq_div_mul]; /-> ⊢ ↑o % 9 + 24 - 28 = ↑o % 9 - 4 ∧ ↑o / 9 % 9 + 24 - 28 = ↑o / 9 % 9 - 4 ∧ ↑o / 81 % 9 + 24 - 28 = ↑o / 81 % 9 - 4 -/ omega

theorem sum_far (F : Vec → ℝ) (h : F 0 = 0) : ∑ o ∈ range 185193, F (move (729 + o)) = ∑ x ∈ cube 28 \ cube 4, F x := by
  rw [sdiff_eq_filter, sum_filter, sum_flat 28 57 rfl]
  --> ⊢ … = ∑ o ∈ range (57 * 57 * 57), if ![↑(o % 57) - ↑28, ↑(o / 57 % 57) - ↑28, ↑(o / 57 / 57 % 57) - ↑28] ∉ cube 4 then F ![↑(o % 57) - ↑28, ↑(o / 57 % 57) - ↑28, ↑(o / 57 / 57 % 57) - ↑28] else 0
  refine sum_congr (congrArg _ (by norm_num)) fun o _ => ?_
  --> o : ℕ;  x✝ : o ∈ range (57 * 57 * 57)  ⊢ F (move (729 + o)) = …
  simp only [move, Nat.le_add_right, true_and, apply_ite F, h, ite_not]
  --> ⊢ (if offset (729 + o) ∈ cube 4 then 0 else F (offset (729 + o))) = if … ∈ cube 4 then 0 else …
  exact congrArg (fun x => if x ∈ cube 4 then 0 else F x) (by simp [funext_iff, all3, offset, bk_offset, Nat.div_div_eq_div_mul])

theorem eq_of_abs (h : ∀ i, ((x - y) i).natAbs = 0) : x = y := by simpa [funext_iff, sub_eq_zero] using h

def anchored (m : ℕ) (y z q : Vec) : ℕ := (m % 4 + 1) * kc (q - y) + m / 4 * kc (q - z)

/-- The normalised sum over all positions if `t` is odd, and over the far ones if it is even. -/
def site (t m : ℕ) (y z : Vec) (G : Vec → ℝ) : ℝ :=
  if t % 2 = 0 then (∑ δ ∈ cube 63 \ cube 4, G (toward y z δ)) / ρ (bk_tot (1 + m % 4) + bk_xNear m (capped (y - z)) 729 : ℕ)
  else (∑ δ ∈ cube 63, G (toward y z δ)) / ρ (bk_xAny m)

structure Site (m : ℕ) (y z : Vec) (G : Vec → ℝ) (B : ℝ) : Prop where
  lt : m < 16
  eq : y = z ↔ m < 4
  nonneg : 0 ≤ B
  zero : G y = 0 ∧ G z = 0
  le : ∀ q, G q ≤ ρ (3072 + anchored m y z q : ℕ) * B

variable [hL : Fact NumBkLine.Facts]

theorem kc_mono {a b c a' b' c'} (ha : a ≤ a') (hb : b ≤ b') (hc : c ≤ c') : bk_kc a b c ≤ bk_kc a' b' c' := by
  have {a a' b c} : a ≤ a' → bk_kc a b c ≤ bk_kc a' b c := fun h =>
    monotone_nat_of_le_succ (f := (bk_kc · b c)) (fun a => by
      --> ha : a✝¹ ≤ a'✝;  hb : b✝ ≤ b';  hc : c✝ ≤ c';  h : a✝ ≤ a'  ⊢ bk_kc a b c ≤ bk_kc (a + 1) b c
      simpa [bk_kc, bk_id, show min (min a 64 + 1) 64 = min (a + 1) 64 by omega] using
        (le_min_iff.1 (hL.out.2.1.2.2 (min a 64) (by simp) (min b 64) (by simp) (min c 64) (by simp)).2.2.2.1).1) h
  have e (a b c) : bk_kc a b c = bk_kc b c a := congrArg bk_kci ((sym3_id b a c).1.trans (sym3_id b c a).2)
  grw [this ha, e, this hb, e, this hc, e]

theorem near_le (h : o < 729) (a : toward y z (move o) ≠ y) (b : toward y z (move o) ≠ z) :
    bk_xNear m (capped (y - z)) o ≤ anchored m y z (toward y z (move o)) := by
  rw [move, if_neg (h.not_ge ·.1)] at a b ⊢
  --> a : toward y z (offset o) ≠ y;  b : toward y z (offset o) ≠ z
  --> ⊢ bk_xNear m (capped (y - z)) o ≤ anchored m y z (toward y z (offset o))
  have d (i : Fin 3) : bk_dist (bk_offset o i) 28 = ((toward y z (offset o) - y) i).natAbs := by simp only [toward_sub, dist_nat]; /-> ⊢ (↑(bk_offset o ↑i) - ↑28).natAbs = (offset o i).natAbs -/ rfl
  have e (i : Fin 3) : bk_dist (bk_offset o i) (28 + min ((y - z) i).natAbs 5) ≤ ((toward y z (offset o) - z) i).natAbs ∧
      (bk_dist (bk_offset o i) (28 + min ((y - z) i).natAbs 5) = 0 → ((toward y z (offset o) - z) i).natAbs = 0) := by
    have := mem_cube.1 (offset_mem o) i
    --> this : (offset o i).natAbs ≤ if o < 729 then 4 else 28
    simp only [toward_sub, dist_nat, offset, if_pos h] at this ⊢
    --> this : (↑(bk_offset o ↑i) - 28).natAbs ≤ 4
    --> ⊢ (↑(bk_offset o ↑i) - ↑(28 + min ((y - z) i).natAbs 5)).natAbs ≤ (↑(bk_offset o ↑i) - 28 - ↑((y - z) i).natAbs).natAbs ∧ ((↑(bk_offset o ↑i) - ↑(28 + min ((y - z) i).natAbs 5)).natAbs = 0 → (↑(bk_offset o ↑i) - 28 - ↑((y - z) i).natAbs).natAbs = 0)
    clear * - this; generalize ((y - z) i).natAbs = d; /-> d : ℕ  ⊢ (↑(bk_offset o ↑i) - ↑(28 + min d 5)).natAbs ≤ (↑(bk_offset o ↑i) - 28 - ↑d).natAbs ∧ ((↑(bk_offset o ↑i) - ↑(28 + min d 5)).natAbs = 0 → (↑(bk_offset o ↑i) - 28 - ↑d).natAbs = 0) -/ omega
  simp only [all3, Fin.val_zero, Fin.val_one, Fin.val_two] at d e
  --> d : bk_dist (bk_offset o 0) 28 = ((toward y z (offset o) - y) 0).natAbs ∧ bk_dist (bk_offset o 1) 28 = ((toward y z (offset o) - y) 1).natAbs ∧ bk_dist (bk_offset o 2) 28 = ((toward y z (offset o) - y) 2).natAbs
  simp only [bk_xNear, h.not_ge, if_false, d, capped_spec, Nat.add_eq_zero_iff, and_assoc]
  rw [if_neg (not_or.2 ⟨fun h => a (eq_of_abs (all3.2 h)), fun h => b (eq_of_abs (all3.2 (h.imp e.1.2 (.imp e.2.1.2 e.2.2.2))))⟩)]
  --> ⊢ (m % 4 + 1) * bk_kc ((toward y z (offset o) - y) 0).natAbs ((toward y z (offset o) - y) 1).natAbs ((toward y z (offset o) - y) 2).natAbs + m / 4 * bk_kc (bk_dist (bk_offset o 0) (28 + min ((y - z) 0).natAbs 5)) (bk_dist (bk_offset o 1) (28 + min ((y - z) 1).natAbs 5)) (bk_dist (bk_offset o 2) (28 + min ((y - z) 2).natAbs 5)) ≤ …
  grw [kc_mono e.1.1 e.2.1.1 e.2.2.1]; /-> ⊢ … + m / 4 * bk_kc ((toward y z (offset o) - z) 0).natAbs ((toward y z (offset o) - z) 1).natAbs ((toward y z (offset o) - z) 2).natAbs ≤ … -/ rfl

theorem out_le (h : δ ∉ cube 4) : (m % 4 + 1) * kc δ + bk_xNear m (capped (y - z)) 729 ≤ anchored m y z (toward y z δ) := by
  simp only [bk_xNear, le_refl, if_true, anchored, kc, atAbs, toward_sub, capped_spec]
  --> ⊢ (m % 4 + 1) * bk_kc (δ 0).natAbs (δ 1).natAbs (δ 2).natAbs + m / 4 * min (bk_kc (5 - min ((y - z) 0).natAbs 5) 0 0) (min (bk_kc 0 (5 - min ((y - z) 1).natAbs 5) 0) (bk_kc 0 0 (5 - min ((y - z) 2).natAbs 5))) ≤ (m % 4 + 1) * bk_kc (δ 0).natAbs (δ 1).natAbs (δ 2).natAbs + m / 4 * bk_kc (δ 0 - ↑((y - z) 0).natAbs).natAbs (δ 1 - ↑((y - z) 1).natAbs).natAbs (δ 2 - ↑((y - z) 2).natAbs).natAbs
  gcongr
  --> ⊢ min (bk_kc (5 - min ((y - z) 0).natAbs 5) 0 0) (min (bk_kc 0 (5 - min ((y - z) 1).natAbs 5) 0) (bk_kc 0 0 (5 - min ((y - z) 2).natAbs 5))) ≤ bk_kc (δ 0 - ↑((y - z) 0).natAbs).natAbs (δ 1 - ↑((y - z) 1).natAbs).natAbs (δ 2 - ↑((y - z) 2).natAbs).natAbs
  simp only [mem_cube, all3, not_and_or, min_le_iff] at h ⊢
  --> h : ¬(δ 0).natAbs ≤ 4 ∨ ¬(δ 1).natAbs ≤ 4 ∨ ¬(δ 2).natAbs ≤ 4
  --> ⊢ bk_kc (5 - min ((y - z) 0).natAbs 5) 0 0 ≤ … ∨ bk_kc 0 (5 - min ((y - z) 1).natAbs 5) 0 ≤ bk_kc (δ 0 - ↑((y - z) 0).natAbs).natAbs (δ 1 - ↑((y - z) 1).natAbs).natAbs (δ 2 - ↑((y - z) 2).natAbs).natAbs ∨ bk_kc 0 0 (5 - min ((y - z) 2).natAbs 5) ≤ bk_kc (δ 0 - ↑((y - z) 0).natAbs).natAbs (δ 1 - ↑((y - z) 1).natAbs).natAbs (δ 2 - ↑((y - z) 2).natAbs).natAbs
  refine h.imp ?_ (.imp ?_ ?_) <;> intro h <;> apply kc_mono <;> clear * - h <;> omega

theorem far_le (h : o < 185193) (a : toward y z (move (729 + o)) ≠ y) :
    bk_xFar (m % 4) o + bk_xNear m (capped (y - z)) 729 ≤ anchored m y z (toward y z (move (729 + o))) := by
  have b : offset (729 + o) ∉ cube 4 := fun b => a (by simp [move, b, toward_zero])
  grw [move, if_neg (b ·.2), ← out_le b, add_le_add_iff_right]
  --> ⊢ bk_xFar (m % 4) o ≤ (m % 4 + 1) * kc (offset (729 + o))
  simp only [bk_xFar, h.not_ge, if_false, dist_nat]
  --> ⊢ (if md_hi (↑(bk_offset (729 + o) 0) - ↑28).natAbs (↑(bk_offset (729 + o) 1) - ↑28).natAbs (↑(bk_offset (729 + o) 2) - ↑28).natAbs ≤ 4 then 9999 else (m % 4 + 1) * bk_kc (↑(bk_offset (729 + o) 0) - ↑28).natAbs (↑(bk_offset (729 + o) 1) - ↑28).natAbs (↑(bk_offset (729 + o) 2) - ↑28).natAbs) ≤ (m % 4 + 1) * kc (offset (729 + o))
  exact (if_neg (mt cube_hi.2 b)).le

variable [hS : Fact NumBkSite.Facts] {G : Vec → ℝ} {B : ℝ} (H : Site m y z G B)
include H

theorem Site.out : ∑ δ ∈ cube 63 \ cube 28, G (toward y z δ) ≤ ρ (3072 + bk_xFar (m % 4) 185193 : ℕ) * B * ρ (bk_xNear m (capped (y - z)) 729) := by
  have ite_le_ite {p} [Decidable p] {a b c d : ℝ} (h : a ≤ c) (g : b ≤ d) : ite p a b ≤ ite p c d := by split <;> assumption
  have a : ∑ δ ∈ cube 63 \ cube 28, ρ (kc δ) ≤ ρ (bk_lg (bk_outside 0)) := by
    refine le_of_mul_le_mul_left (le_trans ?_ (le_lg (hS.1.1.trans (by norm_num)))) (by positivity)
    --> ⊢ 2 ^ 52 * ∑ δ ∈ cube 63 \ cube 28, ρ ↑(kc δ) ≤ ↑(bk_outside 0)
    simp only [sdiff_eq_filter, sum_filter, sum_cube, bk_outside, Nat.cast_sum, mul_sum, cube_hi, dist_nat, not_le, Nat.reduceMul, Nat.reduceAdd, one_mul]
    --> ⊢ (∑ x ∈ range 127, ∑ x_1 ∈ range 127, ∑ i ∈ range 127, 2 ^ 52 * if 28 < atAbs md_hi ![↑x - ↑63, ↑x_1 - ↑63, ↑i - ↑63] then ρ ↑(kc ![↑x - ↑63, ↑x_1 - ↑63, ↑i - ↑63]) else 0) ≤ ∑ x ∈ range 127, ∑ x_1 ∈ range 127, ∑ x_2 ∈ range 127, ↑(if 28 < md_hi (↑x - ↑63).natAbs (↑x_1 - ↑63).natAbs (↑x_2 - ↑63).natAbs then bk_pr (bk_kc (↑x - ↑63).natAbs (↑x_1 - ↑63).natAbs (↑x_2 - ↑63).natAbs) + 2 else 0)
    iterate 3 refine sum_le_sum fun _ _ => ?_
    --> x✝⁴ : x✝⁵ ∈ range 127;  x✝² : x✝³ ∈ range 127;  x✝ : x✝¹ ∈ range 127
    --> ⊢ (2 ^ 52 * if 28 < atAbs md_hi ![↑x✝⁵ - ↑63, ↑x✝³ - ↑63, ↑x✝¹ - ↑63] then ρ ↑(kc ![↑x✝⁵ - ↑63, ↑x✝³ - ↑63, ↑x✝¹ - ↑63]) else 0) ≤ ↑(if 28 < md_hi (↑x✝⁵ - ↑63).natAbs (↑x✝³ - ↑63).natAbs (↑x✝¹ - ↑63).natAbs then bk_pr (bk_kc (↑x✝⁵ - ↑63).natAbs (↑x✝³ - ↑63).natAbs (↑x✝¹ - ↑63).natAbs) + 2 else 0)
    rw [Nat.cast_ite, mul_ite]
    --> ⊢ (if … then 2 ^ 52 * … else 2 ^ 52 * 0) ≤ if … then ↑(… + 2) else ↑0
    exact ite_le_ite (by push_cast; exact (pr_near _).2) (by simp)
  simp only [bk_xFar, le_refl, if_true, Nat.cast_add, rho_add]
  --> ⊢ … ≤ ρ ↑3072 * (ρ ↑(bk_lg (bk_outside 0)) * ρ ↑(m % 4 * bk_kc 29 0 0)) * B * …
  have := H.nonneg
  --> this : 0 ≤ B
  grw [← a, sum_mul, mul_sum, sum_mul, sum_mul]
  --> ⊢ … ≤ ∑ i ∈ cube 63 \ cube 28, ρ ↑3072 * (ρ ↑(kc i) * ρ ↑(m % 4 * bk_kc 29 0 0)) * B * …
  refine sum_le_sum fun δ h => ?_
  --> δ : Vec;  h : δ ∈ cube 63 \ cube 28
  --> ⊢ G (toward y z δ) ≤ ρ ↑3072 * (ρ ↑(kc δ) * ρ ↑(m % 4 * bk_kc 29 0 0)) * B * …
  have c := (mem_sdiff.1 h).2
  --> c : δ ∉ cube 28
  have k : bk_kc 29 0 0 ≤ kc δ := by
    simp only [mem_cube, all3, not_and_or, not_le] at c
    --> c : 28 < (δ 0).natAbs ∨ 28 < (δ 1).natAbs ∨ 28 < (δ 2).natAbs
    have e (a b c) : bk_kc a b c = bk_kc b c a := congrArg bk_kci ((sym3_id b a c).1.trans (sym3_id b c a).2)
    unfold kc atAbs
    --> ⊢ bk_kc 29 0 0 ≤ bk_kc (δ 0).natAbs (δ 1).natAbs (δ 2).natAbs
    obtain c | c | c := c <;> [skip; rw [← e]; rw [e]] <;> apply kc_mono <;> clear * - c <;> omega
  grw [H.le, mul_right_comm, ← rho_add, ← rho_add, ← rho_add]
  --> ⊢ ρ ↑(3072 + anchored m y z (toward y z δ)) * B ≤ ρ (↑3072 + (↑(kc δ) + ↑(m % 4 * bk_kc 29 0 0)) + ↑(bk_xNear m (capped (y - z)) 729)) * B
  refine mul_le_mul_of_nonneg_right (rho_anti ?_) this
  --> ⊢ … + ↑(bk_xNear m (capped (y - z)) 729) ≤ ↑(3072 + anchored m y z (toward y z δ))
  simp only [← Nat.cast_add, Nat.cast_le]
  --> ⊢ 3072 + (kc δ + m % 4 * bk_kc 29 0 0) + bk_xNear m (capped (y - z)) 729 ≤ 3072 + anchored m y z (toward y z δ)
  grw [← out_le (mt (cube_mono · (by simp)) c), k]; /-> ⊢ 3072 + (kc δ + m % 4 * kc δ) + bk_xNear m (capped (y - z)) 729 ≤ 3072 + ((m % 4 + 1) * kc δ + bk_xNear m (capped (y - z)) 729) -/ exact le_of_eq (by ring)

variable [Fact NumBkRows.Facts]

theorem Site.row (t : ℕ) : let r := bk_canon (capped (y - z)); let row := if t % 2 = 0 then 1 + m % 4 else 5 + 216 * m + r
    let n := if t % 2 = 0 then 185193 else 729; let far := if t % 2 = 0 then bk_xNear m r 729 else 0
    let Q o := toward y z (move (choice t (capped (y - z)) o))
    ∃ f, Row row (n + 1) f ∧ (∀ o < n, bk_baseT (bk_row row + o) = f o ∧ (Q o ≠ y → Q o ≠ z → f o + far ≤ 3072 + anchored m y z (Q o))) ∧
    site t m y z G ≤ ρ (if t % 2 = 0 then 0 else bk_tot row - bk_xAny m : ℕ) * ((∑ o ∈ range (n + 1),
      ρ (f o) * if o < n then G (Q o) / ρ (f o + far : ℕ) else if t % 2 = 0 then B else site (t - 1) m y z G) / ρ (bk_tot row)) := by
  have e (n a) (f : ℕ → ℕ) (G : ℕ → ℝ) (B) : ∑ o ∈ range (n + 1), ρ (f o) * (if o < n then G o / ρ (f o + a : ℕ) else B) = (∑ o ∈ range n, G o) / ρ a + ρ (f n) * B := by
    rw [sum_range_succ, if_neg (lt_irrefl n), sum_div]
    --> ⊢ (∑ x ∈ range n, ρ ↑(f x) * if x < n then G x / ρ ↑(f x + a) else B) + ρ ↑(f n) * B = ∑ i ∈ range n, G i / ρ ↑a + ρ ↑(f n) * B
    congr! 2 with o h
    --> o : ℕ;  h : o ∈ range n  ⊢ (ρ ↑(f o) * if o < n then G o / ρ ↑(f o + a) else B) = G o / ρ ↑a
    rw [if_pos (mem_range.1 h), Nat.cast_add, rho_add]; /-> ⊢ ρ ↑(f o) * (G o / (ρ ↑(f o) * ρ ↑a)) = G o / ρ ↑a -/ field_simp
  have hr := capped_spec (y - z)
  --> hr : capped (y - z) < 216 ∧ capped (y - z) % 6 = min ((y - z) 0).natAbs 5 ∧ capped (y - z) / 6 % 6 = min ((y - z) 1).natAbs 5 ∧ capped (y - z) / 36 = min ((y - z) 2).natAbs 5
  have hm := Nat.mod_lt m four_pos
  --> hm : m % 4 < 4
  simp only [e]; clear e
  obtain ⟨s, lt, ok, zero, e⟩ := hS.1.2.2.1 _ hr.1
  --> s : bk_sorting (capped (y - z)) < 6;  lt : bk_canon (capped (y - z)) < 216
  --> ok : bk_sorting (bk_canon (capped (y - z))) = 0
  --> zero : min (bk_canon (capped (y - z))) 1 = min (capped (y - z)) 1
  --> e : ∀ m < 16, ∀ o < 730, bk_xNear m (bk_canon (capped (y - z))) o = bk_xNear m (capped (y - z)) (bk_shuffle (bk_sorting (capped (y - z))) 9 o)
  --> ⊢ (long)
  replace e := e m H.lt
  --> e : ∀ o < 730, bk_xNear m (bk_canon (capped (y - z))) o = bk_xNear m (capped (y - z)) (bk_shuffle (bk_sorting (capped (y - z))) 9 o)
  --> ⊢ (long)
  replace s := hS.1.2.1 _ s
  --> s : ∀ o < 729, bk_shuffle (bk_sorting (capped (y - z))) 9 o < 729 ∧ bk_unshuffle (bk_sorting (capped (y - z))) 9 (bk_shuffle (bk_sorting (capped (y - z))) 9 o) = o
  --> ⊢ (long)
  have last : _ = bk_xNear m (capped (y - z)) 729 := e 729 (by simp)
  --> last : bk_xNear m (bk_canon (capped (y - z))) 729 = bk_xNear m (capped (y - z)) 729  ⊢ (long)
  by_cases h : t % 2 = 0 <;> simp only [site, choice, last, h, if_true, if_false]
  --> h : t % 2 = 0  ⊢ (long)
  · refine ⟨_, row_far hm, fun o ho => ⟨baseT_far hm (by omega), fun a _ => by grw [← far_le ho a, add_assoc]⟩, ?_⟩
    --> ⊢ (∑ δ ∈ cube 63 \ cube 4, G (toward y z δ)) / ρ ↑(bk_tot (1 + m % 4) + bk_xNear m (capped (y - z)) 729) ≤ ρ ↑0 * (((∑ x ∈ range 185193, G (toward y z (move (729 + x)))) / ρ ↑(bk_xNear m (capped (y - z)) 729) + ρ ↑(3072 + bk_xFar (m % 4) 185193) * B) / ρ ↑(bk_tot (1 + m % 4)))
    have (m n : ℕ) := @sum_shell m n fun δ => G (toward y z δ)
    --> this : ∀ (m n : ℕ), m ≤ n → ∑ x ∈ cube n, G (toward y z x) = ∑ x ∈ cube m, G (toward y z x) + ∑ x ∈ cube n \ cube m, G (toward y z x)
    rw [sum_far (fun δ => G (toward y z δ)) (by rw [toward_zero, H.zero.1]), Nat.cast_zero, rho_zero, one_mul, Nat.cast_add, rho_add, ← div_div, div_right_comm, div_add' _ _ _ (by positivity)]
    --> ⊢ … / … / ρ ↑(bk_tot (1 + m % 4)) ≤ (∑ x ∈ cube 28 \ cube 4, G (toward y z x) + … * ρ ↑(bk_xNear m (capped (y - z)) 729)) / ρ ↑(bk_xNear m (capped (y - z)) 729) / ρ ↑(bk_tot (1 + m % 4))
    gcongr ?_ / _ / _
    --> ⊢ ∑ δ ∈ cube 63 \ cube 4, G (toward y z δ) ≤ … + …
    linarith only [H.out, this 4 63 (by simp), this 4 28 (by simp), this 28 63 (by simp)]
  --> h : ¬t % 2 = 0  ⊢ (long)
  replace zero : bk_canon (capped (y - z)) = 0 ↔ m < 4 := .trans (b := capped (y - z) = 0) (by clear * - zero; /-> ⊢ bk_canon (capped (y - z)) = 0 ↔ capped (y - z) = 0 -/ omega)
    (.trans ⟨fun h => eq_of_abs (all3.2 (by simpa [h, eq_comm (a := 0)] using hr)), by simp +contextual [capped]⟩ H.eq)
  have : bk_nearLen m _ = 730 := if_pos ⟨ok, (le_or_gt ..).imp_right zero.2⟩
  --> this : bk_nearLen m (bk_canon (capped (y - z))) = 730  ⊢ (long)
  refine ⟨_, row_near H.lt lt, fun o ho => ⟨by rw [baseT_near H.lt lt ho, if_pos ho],
    fun a b => by grw [if_pos ho, e o (Nat.lt_succ_of_lt ho), near_le (s o ho).1 a b, add_zero]⟩, ?_⟩
  have := xAny_le lt zero
  --> this : bk_xAny m ≤ bk_tot (5 + 216 * m + bk_canon (capped (y - z)))  ⊢ (long)
  have i : Set.InjOn (bk_shuffle (bk_sorting (capped (y - z))) 9) (range 729) := Set.LeftInvOn.injOn fun o h => (s o (mem_range.1 h)).2
  have j (o) (h : o ∈ range 729) := mem_range.2 (s o (mem_range.1 h)).1
  --> j : ∀ o ∈ range 729, bk_shuffle (bk_sorting (capped (y - z))) 9 o ∈ range 729  ⊢ (long)
  rw [sum_nbij (g := fun o => G (toward y z (move o))) _ j i (surjOn_of_injOn_of_card_le _ j i le_rfl) fun _ _ => rfl,
    sum_near fun δ => G (toward y z δ), last, if_neg (lt_irrefl _), if_pos (by clear * - h; omega), mul_div_cancel₀ _ (by positivity),
    Nat.cast_zero, rho_zero, div_one, ← sum_shell _ (by simp), Nat.cast_sub this, rho_sub, div_mul_div_cancel₀' (by positivity)]

omit hL hS H in
theorem _root_.Hub.Bulk.Row.mean_le {f} {v : ℕ → ℝ} (R : Row r n f) (hB : 0 ≤ B) (h : ∀ o < n, v o ≤ B) : (∑ o ∈ range n, ρ (f o) * v o) / ρ (bk_tot r) ≤ B := by
  grw [div_le_iff₀' (by positivity), ← R.sum_le, sum_mul]
  --> ⊢ ∑ o ∈ range n, ρ ↑(f o) * v o ≤ ∑ i ∈ range n, ρ ↑(f i) * B
  gcongr with o a; /-> o : ℕ;  a : o ∈ range n  ⊢ v o ≤ B -/ exact h o (mem_range.1 a)

theorem Site.bound (t) : site t m y z G ≤ B := by
  induction t using Nat.strong_induction_on with | _ t ih
  --> ih : ∀ m_1 < t, site m_1 m y z G ≤ B
  have := H.row t
  extract_lets r row n far Q at this
  --> r row n far : ℕ;  Q : ℕ → Vec
  --> this : ∃ f, Row row (n + 1) f ∧ (∀ o < n, bk_baseT (bk_row row + o) = f o ∧ (Q o ≠ y → Q o ≠ z → f o + far ≤ 3072 + anchored m y z (Q o))) ∧ site t m y z G ≤ ρ ↑(if t % 2 = 0 then 0 else bk_tot row - bk_xAny m) * ((∑ o ∈ range (n + 1), ρ ↑(f o) * if o < n then G (Q o) / ρ ↑(f o + far) else if t % 2 = 0 then B else site (t - 1) m y z G) / ρ ↑(bk_tot row))
  obtain ⟨f, R, a, b⟩ := this
  --> f : ℕ → ℕ;  R : Row row (n + 1) f
  --> a : ∀ o < n, bk_baseT (bk_row row + o) = f o ∧ (Q o ≠ y → Q o ≠ z → f o + far ≤ 3072 + anchored m y z (Q o))
  --> b : site t m y z G ≤ ρ ↑(if t % 2 = 0 then 0 else bk_tot row - bk_xAny m) * ((∑ o ∈ range (n + 1), ρ ↑(f o) * if o < n then G (Q o) / ρ ↑(f o + far) else if t % 2 = 0 then B else site (t - 1) m y z G) / ρ ↑(bk_tot row))
  have := H.nonneg
  --> this : 0 ≤ B
  grw [b, R.mean_le this fun o _ => ?_, rho_le_one (Nat.cast_nonneg _), one_mul]
  --> o : ℕ;  x✝ : o < n + 1
  --> ⊢ (if o < n then G (Q o) / ρ ↑(f o + far) else if t % 2 = 0 then B else site (t - 1) m y z G) ≤ B
  split_ifs with h
  --> h : o < n  ⊢ G (Q o) / ρ ↑(f o + far) ≤ B
  · by_cases c : Q o = y ∨ Q o = z
    --> c : Q o = y ∨ Q o = z
    · obtain c | c := c <;> simpa [c, H.zero]
    --> c : ¬(Q o = y ∨ Q o = z)
    grw [div_le_iff₀' (by positivity), H.le, rho_anti (Nat.cast_le.2 ((a o h).2 (by tauto) (by tauto)))]
  --> h : ¬o < n;  h✝ : t % 2 = 0  ⊢ B ≤ B
  exacts [le_rfl, ih _ (by omega)]

end
end Hub.Bulk.Place
end

section -- Hub.Bulk.Ready
namespace Hub.Bulk
noncomputable section
open Finset Numerics Oracle Prob Chance

class Ready : Prop where
  [model : Fact ModelOK] [vertex : Fact VertexOK] [base : Fact NumBkBase.Facts] [line : Fact NumBkLine.Facts] [vert : Fact NumBkVert.Facts]
  [legs : Fact NumBkLegs.Facts] [cell : Fact NumBkCell.Facts] [copy : Fact NumBkCopy.Facts] [list : Fact NumBkList.Facts] [site : Fact NumBkSite.Facts] [rows : Fact NumBkRows.Facts] [place : Fact NumBkPlace.Facts] [term : Fact NumBkTerm.Facts]

attribute [instance] Ready.model Ready.vertex Ready.base Ready.line Ready.vert Ready.legs Ready.cell Ready.copy Ready.list Ready.site Ready.rows Ready.place Ready.term

def lineBound (s : ℕ) (ν : ℕ → Freq) : ℝ := bk_tight s * ∏ l ∈ range (bk_k s), env (ν l)

variable [Ready]

theorem scale_pos (s) : 0 < bk_scale s := mul_pos (pow_pos w0_pos _) (Real.exp_pos _)

theorem tight_pos (s) : 0 < bk_tight s := mul_pos (scale_pos s) (Real.exp_pos _)

theorem lineBound_pos (s ν) : 0 < lineBound s ν := mul_pos (tight_pos s) (prod_pos fun _ _ => env_pos _)

end
end Hub.Bulk
end

section -- Hub.Bulk.Sum
/-! The sum over positions, site by site. -/

namespace Hub.Bulk.Place
noncomputable section
open Finset Numerics Function

variable (s u : ℕ) (x : ℕ → Vec) (q : Vec) (F : (ℕ → Vec) → ℝ)

def ids (l : ℕ) : ℕ := if l < bk_k s then atAbs bk_id (x (bk_under s l) - x (bk_over s l)) else 1

def linkCost : ℕ := ∑ l ∈ range (bk_k s), if bk_under s l = u then kc (q - x (bk_over s l)) else 0

open Classical in
def link : ℝ := if q - x (bk_anchor s u % 16) ∈ cube 63 ∧ ∀ w, u < w → q ≠ x w then ρ (3072 + linkCost s u x q : ℕ) else 0

def links : ℝ := ∏ w ∈ range u, link s w x (x w) / ρ (bk_xAny (bk_kind s w))

def mass : ℝ := links s (bk_v s - 1) x

def val : ℝ := ∑ y ∈ funs (cube 504) u x, links s u y * F y

def rest : ℝ := site u (bk_kind s (u / 2)) (x (bk_anchor s (u / 2) % 16)) (x (bk_anchor s (u / 2) / 16)) fun q =>
  link s (u / 2) x q * val s (u / 2) (update x (u / 2) q) F

structure State : Prop where
  le : u ≤ bk_v s - 1
  mem : ∀ a b, x a - x b ∈ cube (63 * (bk_v s - 1 - u))
  zero : ∀ w, w < u ∨ bk_v s - 1 ≤ w → x w = 0
  ne : ∀ a ≥ u, ∀ b < bk_v s, a < b → x a ≠ x b

def Pos (p1 p2 p3 p4 p5 p6 p7 : ℕ) : Prop :=
  p1 = pack (x 1) ∧ p2 = pack (x 2) ∧ p3 = pack (x 3) ∧ p4 = pack (x 4) ∧ p5 = pack (x 5) ∧ p6 = pack (x 6) ∧ p7 = pack (x 7)

structure Anchor : Prop where
  y : u < bk_anchor s u % 16 ∧ bk_anchor s u % 16 < bk_v s
  z : u < bk_anchor s u / 16 ∧ bk_anchor s u / 16 < bk_v s
  lt : bk_kind s u < 16
  my : bk_kind s u % 4 + 1 ≤ bk_mult s u (bk_anchor s u % 16)
  mz : bk_kind s u / 4 ≤ bk_mult s u (bk_anchor s u / 16)
  eq : bk_anchor s u % 16 = bk_anchor s u / 16 ↔ bk_kind s u < 4

variable {s u x q F} {n t l w p1 p2 p3 p4 p5 p6 p7 : ℕ} {B : ℝ}

theorem ids_spec (s x) : Ids s (ids s x) := fun l => by
  --> ⊢ ids s x l ∈ Set.range (atAbs bk_id) ∧ (bk_k s ≤ l → ids s x l = 1)
  unfold ids; split
  --> h✝ : l < bk_k s
  --> ⊢ atAbs bk_id (x (bk_under s l) - x (bk_over s l)) ∈ Set.range (atAbs bk_id) ∧ (bk_k s ≤ l → atAbs bk_id (x (bk_under s l) - x (bk_over s l)) = 1)
  exacts [⟨⟨_, rfl⟩, by omega⟩, ⟨⟨![1, 0, 0], rfl⟩, by simp⟩]

theorem links_nonneg : 0 ≤ links s n x := prod_nonneg fun _ _ => by unfold link; /-> ⊢ 0 ≤ (if x x✝¹ - x (bk_anchor s x✝¹ % 16) ∈ cube 63 ∧ ∀ (w : ℕ), x✝¹ < w → x x✝¹ ≠ x w then ρ ↑(3072 + linkCost s x✝¹ x (x x✝¹)) else 0) / ρ ↑(bk_xAny (bk_kind s x✝¹)) -/ positivity

theorem val_congr {G} (h : ∀ y : ℕ → Vec, (∀ l < u, y l ∈ cube 504) → (∀ l, u ≤ l → y l = x l) → F y = G y) : val s u x F = val s u x G :=
  sum_congr rfl fun y a => congrArg _ ((mem_funs.1 a).elim (h y))

theorem Anchor.le (A : Anchor s u) : anchored (bk_kind s u) (x (bk_anchor s u % 16)) (x (bk_anchor s u / 16)) q ≤ linkCost s u x q := by
  by_cases e : bk_anchor s u % 16 = bk_anchor s u / 16 <;> [grw [anchored, A.my, Nat.div_eq_of_lt (A.eq.1 e)]; grw [anchored, A.my, A.mz]]
  --> e : bk_anchor s u % 16 = bk_anchor s u / 16
  --> ⊢ bk_mult s u (bk_anchor s u % 16) * kc (q - x (bk_anchor s u % 16)) + 0 * kc (q - x (bk_anchor s u / 16)) ≤ linkCost s u x q
  all_goals
    simp only [bk_mult, sum_mul, zero_mul, add_zero, ← sum_add_distrib, ite_mul, one_mul]
    exact sum_le_sum fun l _ => by clear * - e; generalize bk_anchor s u % 16 = a, bk_anchor s u / 16 = b at *; grind

theorem State.start : State s (bk_v s - 1) 0 := ⟨le_rfl, by simp [mem_cube], by simp, by omega⟩

theorem Pos.start : Pos 0 562973320 562973320 562973320 562973320 562973320 562973320 562973320 := by simp [Pos, pack_zero]

theorem Pos.next (h : Pos x p1 p2 p3 p4 p5 p6 p7) (u q) : Pos (update x u q) (if u = 1 then pack q else p1) (if u = 2 then pack q else p2) (if u = 3 then pack q else p3)
    (if u = 4 then pack q else p4) (if u = 5 then pack q else p5) (if u = 6 then pack q else p6) (if u = 7 then pack q else p7) := by
  unfold Pos at *; simp only [h, update_apply, apply_ite pack, eq_comm (b := u), and_self]

theorem State.next (h : State s (u + 1) x) (c : q - x w ∈ cube 63 ∧ ∀ w, u < w → q ≠ x w) : State s u (update x u q) := by
  have l := h.le
  --> l : u + 1 ≤ bk_v s - 1
  refine ⟨by omega, fun a b => mem_cube.2 fun i => ?_, by have := h.zero; clear c; grind, by have := h.ne; have := c.2; clear c; /-> this✝ : ∀ a ≥ u + 1, ∀ b < bk_v s, a < b → x a ≠ x b;  this : ∀ (w : ℕ), u < w → q ≠ x w  ⊢ ∀ a ≥ u, ∀ b < bk_v s, a < b → update x u q a ≠ update x u q b -/ grind⟩
  --> a b : ℕ;  i : Fin 3  ⊢ ((update x u q a - update x u q b) i).natAbs ≤ 63 * (bk_v s - 1 - u)
  have (a b : _) := mem_cube.1 (h.mem a b) i
  --> this : ∀ (a b : ℕ), ((x a - x b) i).natAbs ≤ 63 * (bk_v s - 1 - (u + 1))
  replace := And.intro (this a b) <| And.intro (this a w) <| And.intro (this b w) (mem_cube.1 c.1 i)
  --> this : … ∧ ((x a - x w) i).natAbs ≤ 63 * (bk_v s - 1 - (u + 1)) ∧ ((x b - x w) i).natAbs ≤ 63 * (bk_v s - 1 - (u + 1)) ∧ ((q - x w) i).natAbs ≤ 63
  rw [show bk_v s - 1 - u = bk_v s - 1 - (u + 1) + 1 by clear this; omega, mul_add]
  --> ⊢ ((update x u q a - update x u q b) i).natAbs ≤ 63 * (bk_v s - 1 - (u + 1)) + 63 * 1
  simp only [update_apply, Pi.sub_apply] at this ⊢
  --> this : (x a i - x b i).natAbs ≤ 63 * (bk_v s - 1 - (u + 1)) ∧ (x a i - x w i).natAbs ≤ 63 * (bk_v s - 1 - (u + 1)) ∧ (x b i - x w i).natAbs ≤ 63 * (bk_v s - 1 - (u + 1)) ∧ (q i - x w i).natAbs ≤ 63
  --> ⊢ ((if a = u then q else x a) i - (if b = u then q else x b) i).natAbs ≤ 63 * (bk_v s - 1 - (u + 1)) + 63 * 1
  clear * - this; generalize 63 * (_ - _) = n at *; /-> n : ℕ;  this : (x a i - x b i).natAbs ≤ n ∧ (x a i - x w i).natAbs ≤ n ∧ (x b i - x w i).natAbs ≤ n ∧ (q i - x w i).natAbs ≤ 63  ⊢ ((if a = u then q else x a) i - (if b = u then q else x b) i).natAbs ≤ n + 63 * 1 -/ split_ifs <;> omega

variable (S : Skel s)
include S

theorem under_lt (h : l < bk_k s) : bk_under s l < bk_over s l ∧ bk_over s l < bk_v s := by
  obtain ⟨a, b, c⟩ := S.ends l h
  --> a : bk_b s l < bk_a s l;  b : bk_a s l < bk_nv s;  c : bk_site s (bk_a s l) ≠ bk_site s (bk_b s l)
  exact ⟨min_lt_max.2 c, max_lt (S.site _ b) (S.site _ (a.trans b))⟩

theorem last_spec (h : l < bk_k s) : ∃ e, bk_last s u (l + 1) = (if bk_under s l = u then e else bk_last s u l) ∧
    e ≠ 0 ∧ e / 16 = l + 1 ∧ e % 16 = bk_over s l ∧ bk_plan (32 * s + (l + 1)) = bk_last s (bk_under s l) l := by
  have := under_lt S h; have := S.v_le; have := S.k_le
  --> this✝¹ : bk_under s l < bk_over s l ∧ bk_over s l < bk_v s;  this✝ : bk_v s ≤ 9;  this : bk_k s ≤ 18
  refine ⟨16 * (l + 1) + bk_over s l, by rw [bk_last]; rfl, by omega, by omega, by omega, ?_⟩
  --> ⊢ bk_plan (32 * s + (l + 1)) = bk_last s (bk_under s l) l
  simp only [bk_plan, show (32 * s + (l + 1)) / 32 = s ∧ (32 * s + (l + 1)) % 32 = l + 1 ∧ l + 1 ≤ bk_k s by omega, if_true, Nat.add_sub_cancel]

theorem last_lt (h : l ≤ bk_k s) : bk_last s u l < 512 := by
  have := S.v_le; have := S.k_le
  --> this✝ : bk_v s ≤ 9;  this : bk_k s ≤ 18
  fun_induction bk_last s u l with
  --> h✝¹ : ¬l = 0;  h✝ : bk_under s (l - 1) = u  ⊢ 16 * l + bk_over s (l - 1) < 512
  | case2 l => have := under_lt (l := l - 1) S (by omega); /-> this : bk_under s (l - 1) < bk_over s (l - 1) ∧ bk_over s (l - 1) < bk_v s -/ omega
  | _ => omega

theorem State.diff (h : State s n x) (a b) : x a - x b ∈ cube 504 := have := S.v_le; cube_mono (h.mem a b)

theorem State.cube (h : State s n x) (w) : x w ∈ cube 504 := by simpa [h.zero _ (.inr le_rfl)] using h.diff S w (bk_v s - 1)

theorem State.sub (h : State s n x) (a b) : pack (x a) + 562973320 - pack (x b) = pack (x a - x b) :=
  Nat.sub_eq_of_eq_add' (pack_sub (h.cube S a) (h.cube S b) (h.diff S a b))

theorem State.sel (h : State s n x) (P : Pos x p1 p2 p3 p4 p5 p6 p7) (e : u < w) : bk_sel p1 p2 p3 p4 p5 p6 p7 w = pack (x w) := by
  replace e := Nat.zero_lt_of_lt e
  --> e : 0 < w
  unfold Pos at P
  --> P : p1 = pack (x 1) ∧ p2 = pack (x 2) ∧ p3 = pack (x 3) ∧ p4 = pack (x 4) ∧ p5 = pack (x 5) ∧ p6 = pack (x 6) ∧ p7 = pack (x 7)
  obtain c | c := lt_or_ge w 8
  --> c : w < 8
  · interval_cases w <;> simp [bk_sel, P]
  --> c : 8 ≤ w
  have := S.v_le; clear P
  --> this : bk_v s ≤ 9
  simp (disch := omega) only [h.zero w, bk_sel, if_neg, pack_zero]

theorem State.gap (h : State s n x) (P : Pos x p1 p2 p3 p4 p5 p6 p7) (g : State s u (update x u q)) (e : u < w) :
    let e := pack q + 562973320 - bk_sel p1 p2 p3 p4 p5 p6 p7 w; bk_hop e % 65536 = atAbs bk_id (q - x w) ∧ bk_hop e / 65536 = kc (q - x w) := by
  have := And.intro (g.sub S u w) (g.diff S u w)
  --> this : pack (update x u q u) + 562973320 - pack (update x u q w) = pack (update x u q u - update x u q w) ∧ update x u q u - update x u q w ∈ Bulk.cube 504
  rw [update_self, update_of_ne e.ne'] at this
  --> this : pack q + 562973320 - pack (x w) = pack (q - x w) ∧ q - x w ∈ Bulk.cube 504
  rw [h.sel S P e, this.1]; /-> ⊢ let e := pack (q - x w); bk_hop e % 65536 = atAbs bk_id (q - x w) ∧ bk_hop e / 65536 = kc (q - x w) -/ exact hop_pack this.2

theorem State.linked (h : State s n x) (P : Pos x p1 p2 p3 p4 p5 p6 p7) (g : State s u (update x u q)) (c) :
    bk_link 18 s p1 p2 p3 p4 p5 p6 p7 (pack q + 562973320) (bk_last s u (bk_k s)) c = c + linkCost s u x q := by
  have G {w} (e : u < w) := (h.gap S P g e).2
  --> G : ∀ {w : ℕ}, u < w → bk_hop (pack q + 562973320 - bk_sel p1 p2 p3 p4 p5 p6 p7 w) / 65536 = kc (q - x w)
  generalize pack q + _ = p at *
  --> p : ℕ;  G : ∀ {w : ℕ}, u < w → bk_hop (p - bk_sel p1 p2 p3 p4 p5 p6 p7 w) / 65536 = kc (q - x w)
  --> ⊢ bk_link 18 s p1 p2 p3 p4 p5 p6 p7 p (bk_last s u (bk_k s)) c = c + linkCost s u x q
  suffices ∀ l ≤ bk_k s, ∀ n ≥ l, bk_link n s p1 p2 p3 p4 p5 p6 p7 p (bk_last s u l) c = c + ∑ l ∈ range l, if bk_under s l = u then kc (q - x (bk_over s l)) else 0 from
    this _ le_rfl _ S.k_le
  --> ⊢ ∀ l ≤ bk_k s, ∀ n ≥ l, bk_link n s p1 p2 p3 p4 p5 p6 p7 p (bk_last s u l) c = c + ∑ l ∈ range l, if bk_under s l = u then kc (q - x (bk_over s l)) else 0
  intro l a n b
  --> h : State s n✝ x;  l : ℕ;  a : l ≤ bk_k s;  b : n ≥ l
  induction l generalizing n c with
  --> a : 0 ≤ bk_k s;  b : n ≥ 0
  --> ⊢ bk_link n s p1 p2 p3 p4 p5 p6 p7 p (bk_last s u 0) c = c + ∑ l ∈ range 0, …
  | zero => rw [bk_link, bk_last]; simp
  | succ l ih =>
    --> ih : ∀ (c : ℕ), l ≤ bk_k s → ∀ n ≥ l, bk_link n s p1 p2 p3 p4 p5 p6 p7 p (bk_last s u l) c = c + ∑ l ∈ range l, if bk_under s l = u then kc (q - x (bk_over s l)) else 0
    --> a : l + 1 ≤ bk_k s;  b : n ≥ l + 1
    --> ⊢ bk_link n s p1 p2 p3 p4 p5 p6 p7 p (bk_last s u (l + 1)) c = c + ∑ l ∈ range (l + 1), …
    obtain ⟨e, he⟩ := last_spec (u := u) S a
    --> e : ℕ
    --> he : (bk_last s u (l + 1) = if bk_under s l = u then e else bk_last s u l) ∧ e ≠ 0 ∧ e / 16 = l + 1 ∧ e % 16 = bk_over s l ∧ bk_plan (32 * s + (l + 1)) = bk_last s (bk_under s l) l
    rw [he.1, sum_range_succ]; split_ifs with d
    --> d : bk_under s l = u
    --> ⊢ bk_link n s p1 p2 p3 p4 p5 p6 p7 p e c = c + ((∑ x_1 ∈ range l, if bk_under s x_1 = u then kc (q - x (bk_over s x_1)) else 0) + kc (q - x (bk_over s l)))
    · rw [bk_link, if_neg (by omega)]
      --> ⊢ bk_link (n - 1) s p1 p2 p3 p4 p5 p6 p7 p (bk_plan (32 * s + e / 16)) (c + bk_hop (p - bk_sel p1 p2 p3 p4 p5 p6 p7 (e % 16)) / 65536) = …
      simp only [he, d, G (d ▸ (under_lt S a).1)]
      --> ⊢ bk_link (n - 1) s p1 p2 p3 p4 p5 p6 p7 p (bk_last s u l) (c + kc (q - x (bk_over s l))) = …
      rw [ih] <;> omega
    --> d : ¬bk_under s l = u
    --> ⊢ bk_link n s p1 p2 p3 p4 p5 p6 p7 p (bk_last s u l) c = c + ((∑ x_1 ∈ range l, if bk_under s x_1 = u then kc (q - x (bk_over s x_1)) else 0) + 0)
    · exact ih _ (by omega) _ (by omega)

theorem State.toward (h : State s (u + 1) x) {δ z} (c : δ ∈ Bulk.cube 63) : toward (x w) z δ ∈ Bulk.cube 504 := mem_cube.2 fun i => by
  --> ⊢ (Place.toward (x w) z δ i).natAbs ≤ 504
  have a := mem_cube.1 (h.mem w (bk_v s - 1)) i
  --> a : ((x w - x (bk_v s - 1)) i).natAbs ≤ 63 * (bk_v s - 1 - (u + 1))
  have := mem_cube.1 c i; have := h.le; have := S.v_le
  --> this✝¹ : (δ i).natAbs ≤ 63;  this✝ : u + 1 ≤ bk_v s - 1;  this : bk_v s ≤ 9
  rw [h.zero _ (.inr le_rfl), sub_zero] at a
  --> a : (x w i).natAbs ≤ 63 * (bk_v s - 1 - (u + 1))
  unfold Place.toward; /-> ⊢ (x w i + if x w i ≤ z i then δ i else -δ i).natAbs ≤ 504 -/ split <;> omega

variable [R : Ready]

theorem anchor (h : u < bk_v s - 1) : Anchor s u := by
  have := R.place.1.1 s S.lt u h
  --> this : u < min (bk_anchor s u % 16) (bk_anchor s u / 16) ∧ max (bk_anchor s u % 16) (bk_anchor s u / 16) < bk_v s ∧ bk_mult s u (bk_anchor s u % 16) ≠ 0 ∧ bk_mult s u (bk_anchor s u / 16) ≠ 0
  constructor <;> (try simp only [bk_kind]; split) <;> omega

theorem State.val_eq (h : State s (t / 2) x) : val s (t / 2) x F = if t < 2 then F x else rest s (t - 1 - t % 2) x F := by
  split_ifs with a
  --> a : t < 2  ⊢ val s (t / 2) x F = F x
  · simp [Nat.div_eq_of_lt a, val, funs_zero, links]
  --> a : ¬t < 2  ⊢ val s (t / 2) x F = rest s (t - 1 - t % 2) x F
  rw [rest, site, if_neg (by omega)]
  --> ⊢ val s (t / 2) x F = (∑ δ ∈ Bulk.cube 63, link s ((t - 1 - t % 2) / 2) x (Place.toward (x (bk_anchor s ((t - 1 - t % 2) / 2) % 16)) (x (bk_anchor s ((t - 1 - t % 2) / 2) / 16)) δ) * val s ((t - 1 - t % 2) / 2) (update x ((t - 1 - t % 2) / 2) (Place.toward (x (bk_anchor s ((t - 1 - t % 2) / 2) % 16)) (x (bk_anchor s ((t - 1 - t % 2) / 2) / 16)) δ)) F) / ρ ↑(bk_xAny (bk_kind s ((t - 1 - t % 2) / 2)))
  rw [show t / 2 = (t - 1 - t % 2) / 2 + 1 by omega] at h ⊢
  --> h : State s ((t - 1 - t % 2) / 2 + 1) x  ⊢ val s ((t - 1 - t % 2) / 2 + 1) x F = …
  generalize (t - _ - _) / 2 = u at *
  --> u : ℕ;  h : State s (u + 1) x
  --> ⊢ val s (u + 1) x F = (∑ δ ∈ Bulk.cube 63, link s u x (Place.toward (x (bk_anchor s u % 16)) (x (bk_anchor s u / 16)) δ) * val s u (update x u (Place.toward (x (bk_anchor s u % 16)) (x (bk_anchor s u / 16)) δ)) F) / ρ ↑(bk_xAny (bk_kind s u))
  let Q := Place.toward (x (bk_anchor s u % 16)) (x (bk_anchor s u / 16))
  rw [sum_of_injOn (t := Bulk.cube 504) (g := fun q => link s u x q * val s u (update x u q) F) Q (fun a _ b _ c => funext fun i => by
    --> a : Vec;  x✝¹ : a ∈ ↑(Bulk.cube 63);  b : Vec;  x✝ : b ∈ ↑(Bulk.cube 63);  c : Q a = Q b;  i : Fin 3
    --> ⊢ a i = b i
    have := congrFun c i; simp only [Q, Place.toward] at this; clear * - this; split at this <;> omega) (fun _ => h.toward S) (fun q _ c => ?_) fun _ _ => rfl]
  --> ⊢ val s (u + 1) x F = (∑ j ∈ Bulk.cube 504, link s u x j * val s u (update x u j) F) / ρ ↑(bk_xAny (bk_kind s u))
  · simp only [val, sum_funs_succ, mul_sum, sum_div]
    --> ⊢ ∑ a ∈ Bulk.cube 504, ∑ y ∈ funs (Bulk.cube 504) u (update x u a), links s (u + 1) y * F y = ∑ x_1 ∈ Bulk.cube 504, ∑ i ∈ funs (Bulk.cube 504) u (update x u x_1), link s u x x_1 * (links s u i * F i) / ρ ↑(bk_xAny (bk_kind s u))
    congr! 2 with q _ y hy
    --> q : Vec;  a✝ : q ∈ Bulk.cube 504;  y : ℕ → Vec;  hy : y ∈ funs (Bulk.cube 504) u (update x u q)
    --> ⊢ links s (u + 1) y * F y = link s u x q * (links s u y * F y) / ρ ↑(bk_xAny (bk_kind s u))
    have b := (mem_funs.1 hy).2
    --> b : ∀ (l : ℕ), u ≤ l → y l = update x u q l
    have c (w) (h : u < w) : y w = x w := by simp [b w h.le, h.ne']
    have : linkCost s u y q = linkCost s u x q := sum_congr rfl fun l a => ite_congr rfl (fun e => by rw [c _ (e ▸ (under_lt S (mem_range.1 a)).1)]) fun _ => rfl
    classical
    replace : link s u y q = link s u x q := if_congr (by simp +contextual only [c, (anchor S h.le).y]) (by rw [this]) rfl
    simp only [links, prod_range_succ, b u le_rfl, update_self, this]; /-> ⊢ (∏ w ∈ range u, link s w y (y w) / ρ ↑(bk_xAny (bk_kind s w))) * (link s u x q / ρ ↑(bk_xAny (bk_kind s u))) * F y = link s u x q * ((∏ w ∈ range u, link s w y (y w) / ρ ↑(bk_xAny (bk_kind s w))) * F y) / ρ ↑(bk_xAny (bk_kind s u)) -/ ring
  --> q : Vec;  x✝ : q ∈ Bulk.cube 504;  c : q ∉ Q '' ↑(Bulk.cube 63)
  --> ⊢ link s u x q * val s u (update x u q) F = 0
  obtain ⟨δ, rfl⟩ : ∃ δ, Q δ = q := ⟨fun i => let a := x (bk_anchor s u % 16) i; if a ≤ x (bk_anchor s u / 16) i then q i - a else a - q i,
    funext fun i => by simp only [Q, Place.toward]; /-> i : Fin 3  ⊢ (x (bk_anchor s u % 16) i + if x (bk_anchor s u % 16) i ≤ x (bk_anchor s u / 16) i then if x (bk_anchor s u % 16) i ≤ x (bk_anchor s u / 16) i then q i - x (bk_anchor s u % 16) i else x (bk_anchor s u % 16) i - q i else -if x (bk_anchor s u % 16) i ≤ x (bk_anchor s u / 16) i then q i - x (bk_anchor s u % 16) i else x (bk_anchor s u % 16) i - q i) = q i -/ split_ifs <;> ring⟩
  --> ⊢ link s u x (Q δ) * val s u (update x u (Q δ)) F = 0
  exact mul_eq_zero_of_left (if_neg fun a => c ⟨δ, toward_mem.1 a.1, rfl⟩) _

theorem rest_start : State s ((2 * bk_v s - 3) / 2 + 1) 0 ∧ ∀ F, rest s (2 * bk_v s - 3) 0 F = val s (bk_v s - 1) 0 F := by
  have := S.two_le
  --> this : 2 ≤ bk_v s
  have a {n} (h : n = bk_v s - 1) : State s n 0 := h ▸ .start
  refine ⟨a (by omega), fun F => ?_⟩
  --> F : (ℕ → Vec) → ℝ
  rw [show bk_v s - 1 = (2 * bk_v s - 1) / 2 by omega, (a (by omega)).val_eq S, if_neg (by omega)]
  --> ⊢ rest s (2 * bk_v s - 3) 0 F = rest s (2 * bk_v s - 1 - 1 - (2 * bk_v s - 1) % 2) 0 F
  congr 1; /-> ⊢ 2 * bk_v s - 3 = 2 * bk_v s - 1 - 1 - (2 * bk_v s - 1) % 2 -/ omega

theorem State.site (h : State s (u + 1) x) (hB : 0 ≤ B) (hF : ∀ y, F y ≤ B) :
    Site (bk_kind s u) (x (bk_anchor s u % 16)) (x (bk_anchor s u / 16)) (fun q => link s u x q * val s u (update x u q) F) B := by
  induction u using Nat.strong_induction_on generalizing x with | _ u ih
  --> ih : ∀ m < u, ∀ {x : ℕ → Vec}, State s (m + 1) x → Site (bk_kind s m) (x (bk_anchor s m % 16)) (x (bk_anchor s m / 16)) (fun q => link s m x q * val s m (update x m q) F) B
  have A := anchor S h.le
  --> A : Anchor s u
  have z {w} (a : u < w) (y) : link s u x (x w) * y = 0 := mul_eq_zero_of_left (if_neg (·.2 w a rfl)) _
  refine ⟨A.lt, .trans ⟨fun e => ?_, congrArg x⟩ A.eq, hB, ⟨z A.y.1 _, z A.z.1 _⟩, fun q => ?_⟩
  --> e : x (bk_anchor s u % 16) = x (bk_anchor s u / 16)  ⊢ bk_anchor s u % 16 = bk_anchor s u / 16
  · exact le_antisymm (not_lt.1 (h.ne _ A.z.1 _ A.y.2 · e.symm)) (not_lt.1 (h.ne _ A.y.1 _ A.z.2 · e))
  --> q : Vec
  --> ⊢ … ≤ ρ ↑(3072 + anchored (bk_kind s u) (x (bk_anchor s u % 16)) (x (bk_anchor s u / 16)) q) * B
  unfold link; split_ifs with c
  swap; rw [zero_mul]; /-> c : ¬(q - x (bk_anchor s u % 16) ∈ Bulk.cube 63 ∧ ∀ (w : ℕ), u < w → q ≠ x w)  ⊢ 0 ≤ ρ ↑(3072 + anchored (bk_kind s u) (x (bk_anchor s u % 16)) (x (bk_anchor s u / 16)) q) * B -/ positivity
  --> c : q - x (bk_anchor s u % 16) ∈ Bulk.cube 63 ∧ ∀ (w : ℕ), u < w → q ≠ x w
  --> ⊢ ρ ↑(3072 + linkCost s u x q) * val s u (update x u q) F ≤ …
  have : val s u (update x u q) F ≤ B := by
    have g := h.next c
    --> g : State s u (update x u q)
    generalize update x u q = y at g
    --> y : ℕ → Vec;  g : State s u y  ⊢ val s u y F ≤ B
    rw [show u = 2 * u / 2 by simp] at g ⊢
    --> g : State s (2 * u / 2) y  ⊢ val s (2 * u / 2) y F ≤ B
    rw [g.val_eq S]; split
    --> h✝ : 2 * u < 2  ⊢ F y ≤ B
    exacts [hF _, (ih _ (by omega) (by convert g using 1; omega)).bound _]
  grw [this]; /-> ⊢ ρ ↑(3072 + linkCost s u x q) * B ≤ … -/ exact mul_le_mul_of_nonneg_right (rho_anti (by grw [A.le])) hB

/-- The macro `FRAME`: `f` and `v` are the costs and the values of the options. -/
theorem State.stage {an m ya frame row size gain} (h : State s (t / 2 + 1) x) (P : Pos x p1 p2 p3 p4 p5 p6 p7) (hB : 0 ≤ B) (hF : ∀ y, F y ≤ B)
    (e : u = t / 2 ∧ an = bk_plan (32 * s + (24 + u)) ∧ m = an / 256 % 16 ∧ ya = bk_sel p1 p2 p3 p4 p5 p6 p7 (an % 16) ∧
      frame = bk_frame (ya + 562973320 - bk_sel p1 p2 p3 p4 p5 p6 p7 (an / 16 % 16)) ∧ row = (if t % 2 = 0 then 1 + m % 4 else 5 + 216 * m + frame / 64) ∧
      size = (if t % 2 = 0 then 185193 else 729) ∧ gain = if t % 2 = 0 then 0 else bk_tot row - bk_xAny m) :
    ∃ f, ∃ v : ℕ → ℝ, Row row (size + 1) f ∧ rest s t x F ≤ ρ gain * ((∑ o ∈ range (size + 1), ρ (f o) * v o) / ρ (bk_tot row)) ∧
      an / 4096 % 512 = bk_last s u (bk_k s) ∧ v size = (if t % 2 = 0 then B else rest s (t - 1) x F) ∧ ∀ o < size, bk_baseT (bk_row row + o) = f o ∧
      ∃ q, ya + bk_move t o (frame % 64) - 562973320 = q ∧
      if q = 562973320 ∨ q = p1 ∨ q = p2 ∨ q = p3 ∨ q = p4 ∨ q = p5 ∨ q = p6 ∨ q = p7 then v o = 0 else ∃ p, q = pack p ∧ State s u (update x u p) ∧
      v o = ρ (bk_link 18 s p1 p2 p3 p4 p5 p6 p7 (q + 562973320) (an / 4096 % 512) 3072 - (f o + if t % 2 = 0 then bk_xNear m (frame / 64) 729 else 0) : ℕ) *
        val s u (update x u p) F := by
  obtain ⟨rfl, ea, em, ey, ef, er, rfl, rfl⟩ := e
  --> ea : an = bk_plan (32 * s + (24 + t / 2));  em : m = an / 256 % 16
  --> ey : ya = bk_sel p1 p2 p3 p4 p5 p6 p7 (an % 16)
  --> ef : frame = bk_frame (ya + 562973320 - bk_sel p1 p2 p3 p4 p5 p6 p7 (an / 16 % 16))
  --> er : row = if t % 2 = 0 then 1 + m % 4 else 5 + 216 * m + frame / 64  ⊢ (long)
  have A := anchor S h.le
  --> A : Anchor s (t / 2)  ⊢ (long)
  have v9 := S.v_le
  --> v9 : bk_v s ≤ 9  ⊢ (long)
  replace ea : an % 16 = bk_anchor s (t / 2) % 16 ∧ an / 16 % 16 = bk_anchor s (t / 2) / 16 ∧ an / 256 % 16 = bk_kind s (t / 2) ∧ an / 4096 % 512 = bk_last s (t / 2) (bk_k s) := by
    clear em ey ef er; generalize t / 2 = u at *
    --> h : State s (u + 1) x;  ea : an = bk_plan (32 * s + (24 + u));  A : Anchor s u
    --> ⊢ an % 16 = bk_anchor s u % 16 ∧ an / 16 % 16 = bk_anchor s u / 16 ∧ an / 256 % 16 = bk_kind s u ∧ an / 4096 % 512 = bk_last s u (bk_k s)
    have := A.z; have := A.lt; have := last_lt (u := u) S le_rfl; have := S.k_le
    --> this✝² : u < bk_anchor s u / 16 ∧ bk_anchor s u / 16 < bk_v s;  this✝¹ : bk_kind s u < 16
    --> this✝ : bk_last s u (bk_k s) < 512;  this : bk_k s ≤ 18
    simp (disch := omega) only [bk_plan, show (32 * s + (24 + u)) / 32 = s ∧ (32 * s + (24 + u)) % 32 = 24 + u by omega, if_neg, Nat.add_sub_cancel_left] at ea
    --> ea : an = bk_anchor s u + 256 * (bk_kind s u + 16 * (512 * bk_bonus s u + bk_last s u (bk_k s)))
    omega
  rw [ea.2.2.1] at em; rw [ea.1, h.sel S P A.y.1] at ey; rw [ey, ea.2.1, h.sel S P A.z.1, h.sub S] at ef
  --> em : m = bk_kind s (t / 2);  ey : ya = pack (x (bk_anchor s (t / 2) % 16))
  --> ef : frame = bk_frame (pack (x (bk_anchor s (t / 2) % 16) - x (bk_anchor s (t / 2) / 16)))  ⊢ (long)
  replace ef := ef ▸ frame_pack (h.diff S (bk_anchor s (t / 2) % 16) (bk_anchor s (t / 2) / 16))
  --> ef : frame / 64 = bk_canon (capped …) ∧ ∀ (t_1 o : ℕ), (o < if t_1 % 2 = 0 then 185193 else 729) → bk_move t_1 o (frame % 64) = pack (Place.toward (x (bk_anchor s (t / 2) % 16)) (x (bk_anchor s (t / 2) / 16)) (move (choice t_1 (capped (x (bk_anchor s (t / 2) % 16) - x (bk_anchor s (t / 2) / 16))) o)) - x (bk_anchor s (t / 2) % 16))
  --> ⊢ (long)
  rw [ef.1] at er ⊢; subst em ey er
  obtain ⟨f, a, b, c⟩ := (h.site S hB hF).row t
  --> f : ℕ → ℕ
  --> a : Row (if t % 2 = 0 then 1 + bk_kind s (t / 2) % 4 else 5 + 216 * bk_kind s (t / 2) + bk_canon (capped (x (bk_anchor s (t / 2) % 16) - x (bk_anchor s (t / 2) / 16)))) ((if t % 2 = 0 then 185193 else 729) + 1) f
  --> ⊢ (long)
  refine ⟨f, _, a, c, ea.2.2.2, (if_neg (lt_irrefl _)).trans (ite_congr rfl (fun _ => rfl) fun e => ?_), fun o ho => (b o ho).imp_right fun b => ?_⟩
  --> e : ¬t % 2 = 0
  --> ⊢ (Place.site (t - 1) (bk_kind s (t / 2)) (x (bk_anchor s (t / 2) % 16)) (x (bk_anchor s (t / 2) / 16)) fun q => link s (t / 2) x q * val s (t / 2) (update x (t / 2) q) F) = rest s (t - 1) x F
  · rw [rest, show (t - 1) / 2 = t / 2 by clear * - e; omega]
  --> o : ℕ;  ho : o < if t % 2 = 0 then 185193 else 729  ⊢ (long)
  rw [if_pos ho, ef.2 t o ho, ea.2.2.2]; beta_reduce at b ⊢
  clear * - b h S P A v9 R
  generalize t / 2 = u at *
  --> h : State s (u + 1) x;  A : Anchor s u  ⊢ (long)
  generalize choice t _ o = i, f o + _ = c at b ⊢
  --> i c : ℕ
  --> b : Place.toward (x (bk_anchor s u % 16)) (x (bk_anchor s u / 16)) (move i) ≠ x (bk_anchor s u % 16) → Place.toward (x (bk_anchor s u % 16)) (x (bk_anchor s u / 16)) (move i) ≠ x (bk_anchor s u / 16) → c ≤ 3072 + anchored (bk_kind s u) (x (bk_anchor s u % 16)) (x (bk_anchor s u / 16)) (Place.toward (x (bk_anchor s u % 16)) (x (bk_anchor s u / 16)) (move i))
  --> ⊢ (long)
  have q5 := h.toward S (w := bk_anchor s u % 16) (z := x (bk_anchor s u / 16)) (move_mem i)
  --> q5 : Place.toward (x (bk_anchor s u % 16)) (x (bk_anchor s u / 16)) (move i) ∈ Bulk.cube 504
  --> ⊢ (long)
  have q6 := (toward_mem (y := x (bk_anchor s u % 16)) (z := x (bk_anchor s u / 16))).2 (move_mem i)
  --> q6 : Place.toward (x (bk_anchor s u % 16)) (x (bk_anchor s u / 16)) (move i) - x (bk_anchor s u % 16) ∈ Bulk.cube 63
  --> ⊢ (long)
  generalize Place.toward _ _ _ = q at *
  --> q : Vec
  --> b : q ≠ x (bk_anchor s u % 16) → q ≠ x (bk_anchor s u / 16) → c ≤ 3072 + anchored (bk_kind s u) (x (bk_anchor s u % 16)) (x (bk_anchor s u / 16)) q
  --> q5 : q ∈ Bulk.cube 504;  q6 : q - x (bk_anchor s u % 16) ∈ Bulk.cube 63  ⊢ (long)
  refine ⟨pack q, Nat.sub_eq_of_eq_add (pack_sub q5 (h.cube S _) (cube_mono q6)).symm, ?_⟩
  --> ⊢ if pack q = 562973320 ∨ pack q = p1 ∨ pack q = p2 ∨ pack q = p3 ∨ pack q = p4 ∨ pack q = p5 ∨ pack q = p6 ∨ pack q = p7 then link s u x q * val s u (update x u q) F / ρ ↑c = 0 else ∃ p, pack q = pack p ∧ State s u (update x u p) ∧ link s u x q * val s u (update x u q) F / ρ ↑c = ρ ↑(bk_link 18 s p1 p2 p3 p4 p5 p6 p7 (pack q + 562973320) (bk_last s u (bk_k s)) 3072 - c) * val s u (update x u p) F
  have hit : pack q = 562973320 ∨ pack q = p1 ∨ pack q = p2 ∨ pack q = p3 ∨ pack q = p4 ∨ pack q = p5 ∨ pack q = p6 ∨ pack q = p7 ↔ ¬∀ w, u < w → q ≠ x w := by
    trans ∃ w < 8, q = x w
    --> ⊢ … ↔ ∃ w < 8, q = x w
    · unfold Pos at P
      --> P : p1 = pack (x 1) ∧ p2 = pack (x 2) ∧ p3 = pack (x 3) ∧ p4 = pack (x 4) ∧ p5 = pack (x 5) ∧ p6 = pack (x 6) ∧ p7 = pack (x 7)
      simp only [P, ← pack_zero, pack_inj q5, h.cube S, show 0 ∈ Bulk.cube 504 by simp [mem_cube], Nat.exists_lt_succ_right]
      --> ⊢ q = 0 ∨ q = x 1 ∨ q = x 2 ∨ q = x 3 ∨ q = x 4 ∨ q = x 5 ∨ q = x 6 ∨ q = x 7 ↔ ((((((((∃ m < 0, q = x m) ∨ q = x 0) ∨ q = x 1) ∨ q = x 2) ∨ q = x 3) ∨ q = x 4) ∨ q = x 5) ∨ q = x 6) ∨ q = x 7
      simp [h.zero 0 (by simp), or_assoc]
    --> ⊢ (∃ w < 8, q = x w) ↔ ¬∀ (w : ℕ), u < w → q ≠ x w
    push Not
    --> ⊢ (∃ w < 8, q = x w) ↔ ∃ w, u < w ∧ q = x w
    refine ⟨fun ⟨w, _, e⟩ => ?_, fun ⟨w, _, e⟩ => ?_⟩ <;> [by_cases c : u < w; by_cases c : w < 8]
    --> b : q ≠ x (bk_anchor s u % 16) → q ≠ x (bk_anchor s u / 16) → c✝ ≤ …;  x✝ : ∃ w < 8, q = x w;  w : ℕ
    --> left✝ : w < 8;  e : q = x w;  c : u < w  ⊢ ∃ w, u < w ∧ q = x w
    exacts [⟨w, c, e⟩, ⟨u + 9, by simp, by rw [e, h.zero, h.zero] <;> omega⟩, ⟨w, c, e⟩, ⟨0, by simp, by rw [e, h.zero, h.zero] <;> omega⟩]
  by_cases d : ∀ w, u < w → q ≠ x w
  swap; /-> d : ¬∀ (w : ℕ), u < w → q ≠ x w -/ rw [if_pos (hit.2 d), link, if_neg (d ·.2), zero_mul, zero_div]
  --> d : ∀ (w : ℕ), u < w → q ≠ x w
  have g := h.next ⟨q6, d⟩
  --> g : State s u (update x u q)
  rw [if_neg (hit.1 · d), link, if_pos ⟨q6, d⟩, h.linked S P g]
  --> ⊢ ∃ p, pack q = pack p ∧ State s u (update x u p) ∧ ρ ↑(3072 + linkCost s u x q) * val s u (update x u q) F / ρ ↑c = ρ ↑(3072 + linkCost s u x q - c) * val s u (update x u p) F
  refine ⟨q, rfl, g, ?_⟩
  --> ⊢ … = ρ ↑(3072 + linkCost s u x q - c) * val s u (update x u q) F
  rw [Nat.cast_sub (by grw [b (d _ A.y.1) (d _ A.z.1), A.le]), rho_sub, div_mul_eq_mul_div]

end
end Hub.Bulk.Place
end

section -- Hub.Bulk.Walk
/-! Sampling positions with integers only. The tickets of a level share one random number. -/

namespace Hub.Bulk
noncomputable section
open Finset Numerics Prob Chance Function

theorem mild_repeat {S X v c1} (h : Lin S X (pw c1 * v) (pw c1)) (hc : 16777217 ≤ c1) (c0 b) :
    Mild .univ (fun d => let w := bk_pr (c1 - c0); let p := bk_pr (c0 - c1) + 2; let n := (p + w - 1) / w
      if w = 0 then bk_pw c0 else ∑ i ∈ range n, if i * w + randint d i w < p then bk_up (bk_pw c0 * w / (bk_pw c1 * p) * X (part d i)) (b / n) else 0) (pw c0 * v) b := by
  extract_lets w p n
  --> w p n : ℕ  ⊢ Mild Set.univ (fun d => …) (pw c0 * v) b
  split_ifs with hw
  --> hw : w = 0  ⊢ Mild Set.univ (fun d => bk_pw c0) (pw c0 * v) b
  · exact .const (by grw [(mul_le_iff_le_one_right (by positivity)).1 h.value_le, pw_eq, mul_one])
  --> hw : ¬w = 0  ⊢ Mild Set.univ (fun d => …) (pw c0 * v) b
  have hp : 0 < p := Nat.succ_pos _
  have a : pw c0 * w ≤ pw c1 * p := by
    unfold w p; push_cast
    --> ⊢ pw c0 * ↑(bk_pr (c1 - c0)) ≤ pw c1 * (↑(bk_pr (c0 - c1)) + 2)
    grw [← (pr_near _).2, (pr_near _).1, mul_left_comm, mul_left_comm (pw c1), ← pw_add, ← pw_add, add_tsub_eq_max, add_tsub_eq_max, max_comm]
  have hn : p ≤ n * w := by have := Nat.lt_div_mul_add (a := p + w - 1) (b := w); unfold n; /-> this : 0 < w → p + w - 1 < (p + w - 1) / w * w + w  ⊢ p ≤ (p + w - 1) / w * w -/ omega
  clear_value n p w
  have up (P : Prop) [Decidable P] (x r : _) : (if P then bk_up x r else 0) = bk_up (if P then x else 0) r := by split_ifs <;> simp [up_zero]
  simp only [up, pw_eq]
  --> ⊢ Mild Set.univ (fun d => ∑ x ∈ range n, bk_up (if x * w + randint d x w < p then pw c0 * ↑w / (pw c1 * ↑p) * X (part d x) else 0) (b / n)) (pw c0 * v) b
  let T (i : ℕ) := pw c0 * v / p * (min p (i * w) : ℕ)
  refine (mild_sum (v := fun i => T (i + 1) - T i) fun i _ => mild_up ?_ _).imp (by rw [sum_range_sub]; /-> ⊢ pw c0 * v ≤ T n - T 0 -/ simp [T, hn, hp.ne', -Nat.cast_min])
  --> i : ℕ;  x✝ : i < n
  --> ⊢ Lin {k | k.2 = i} (fun d => if i * w + randint d i w < p then pw c0 * ↑w / (pw c1 * ↑p) * X (part d i) else 0) (T (i + 1) - T i) (pw 16777217)
  pr_bind
  --> ⊢ Lin {k | k.2 = i} (andThen (fun d => randint d i w) fun r d => if i * w + r < p then … else 0) (T (i + 1) - T i) (pw 16777217)
  refine .rand (by omega) (fun r => if r < p - i * w then pw c0 * w / (pw c1 * p) * (pw c1 * v) else 0) (fun r _ => ?_) ?_
  --> r : ℕ;  x✝ : r < w
  --> ⊢ Lin ({k | k.2 = i} \ {slot i}) (fun d => …) (if r < p - i * w then pw c0 * ↑w / (pw c1 * ↑p) * (pw c1 * v) else 0) (pw 16777217)
  · simp only [Nat.lt_sub_iff_add_lt']; split_ifs
    --> h✝ : i * w + r < p
    --> ⊢ Lin ({k | k.2 = i} \ {slot i}) (fun d => …) (pw c0 * ↑w / (pw c1 * ↑p) * (pw c1 * v)) (pw 16777217)
    · exact ((h.part i).const_mul (by positivity)).imp le_rfl (by grw [a, div_self_le_one, one_mul, pw_anti hc])
    --> h✝ : ¬i * w + r < p  ⊢ Lin ({k | k.2 = i} \ {slot i}) (fun d => 0) 0 (pw 16777217)
    · exact .const le_rfl (by positivity)
  --> ⊢ T (i + 1) - T i ≤ avg w fun r => if r < p - i * w then pw c0 * ↑w / (pw c1 * ↑p) * (pw c1 * v) else 0
  simp only [avg_lt, T, show min p ((i + 1) * w) = min p (i * w) + min (p - i * w) w by rw [add_mul]; omega, Nat.cast_add, smul_eq_mul]
  --> ⊢ pw c0 * v / ↑p * (↑(min p (i * w)) + ↑(min (p - i * w) w)) - pw c0 * v / ↑p * ↑(min p (i * w)) ≤ ↑(min (p - i * w) w) / ↑w * (pw c0 * ↑w / (pw c1 * ↑p) * (pw c1 * v))
  exact le_of_eq (by field)

namespace Place

abbrev Walks (S : Set Src) (X : Draw → ℕ) (v : ℝ) : Prop := Lin S (X ·) (2 ^ 52 * (1 + v)) (2 ^ 53)

theorem Walks.zero {S v} (h : v ≤ 0) : Walks S (fun _ => 4503599627370496) v := .const (by grw [h]; norm_num) (by norm_num)

theorem Walks.one {S v} (h : v ≤ 1) : Walks S (fun _ => 9007199254740992) v := .const (by grw [h]; norm_num) (by norm_num)

theorem Walks.close {S x z} {e c : ℕ} (h : Near x z e) (he : e ≤ 128) (hc : ‖z‖ ≤ ρ (1920 - c)) :
    Walks S (fun _ => bk_close (x / 4294967296 + e) (bk_width c)) (z.re / ρ (1920 - c)) := by
  have a := neg_le_of_abs_le (h.re_le (by grw [he]; /-> ⊢ ↑128 ≤ 100000 -/ norm_num))
  --> a : -(↑e / 2 ^ 30) ≤ (mant x).re - z.re
  replace a : 2 ^ 30 * z.re ≤ (x / 4294967296 + e : ℕ) - (1073741824 : ℕ) := by simp only [mant] at a; push_cast; /-> a : -(↑e / 2 ^ 30) ≤ ↑(x / 4294967296) / 2 ^ 30 - 1 - z.re  ⊢ 2 ^ 30 * z.re ≤ ↑(x / 4294967296) + ↑e - 1073741824 -/ linarith
  have b (x y t : ℕ) (r : ℝ) (h : t ≤ r ∧ r ≤ t + 2) : (x - y) * r ≤ ((x - y) * (t + 2) : ℕ) - ((y - x) * t : ℕ) := by
    obtain e | e := le_total x y <;> rw [Nat.sub_eq_zero_of_le e] <;> push_cast [e] <;> rify at e <;> nlinarith only [e, h]
  have f (a p q : ℕ) : 2048 * a + p ≤ 2048 * (a + p / 2048 + 1 - q / 2048 : ℕ) + (q : ℝ) := by clear * -; norm_cast; /-> ⊢ 2048 * a + p ≤ 2048 * (a + p / 2048 + 1 - q / 2048) + q -/ omega
  replace b := (mul_le_mul_of_nonneg_right a (by positivity)).trans (b _ _ _ _ (width_near c))
  --> b : 2 ^ 30 * z.re * (2 ^ 63 * ρ ↑c) ≤ ↑((x / 4294967296 + e - 1073741824) * (bk_width c + 2)) - ↑((1073741824 - (x / 4294967296 + e)) * bk_width c)
  rw [bk_close]
  --> ⊢ Walks S (fun x_1 => min (4503599627370496 + (x / 4294967296 + e - 1073741824) * (bk_width c + 2) / 2048 + 1 - (1073741824 - (x / 4294967296 + e)) * bk_width c / 2048) 9007199254740992) (z.re / ρ (1920 - ↑c))
  generalize (_ * (bk_width c + 2) : ℕ) = p, (_ * bk_width c : ℕ) = q at b ⊢
  --> p q : ℕ;  b : 2 ^ 30 * z.re * (2 ^ 63 * ρ ↑c) ≤ ↑p - ↑q
  --> ⊢ Walks S (fun x => min (4503599627370496 + p / 2048 + 1 - q / 2048) 9007199254740992) (z.re / ρ (1920 - ↑c))
  refine .const ?_ (by grw [min_le_right]; /-> ⊢ ↑9007199254740992 ≤ 2 ^ 53 -/ norm_num)
  --> ⊢ 2 ^ 52 * (1 + z.re / ρ (1920 - ↑c)) ≤ ↑(min (4503599627370496 + p / 2048 + 1 - q / 2048) 9007199254740992)
  rw [Nat.cast_min]
  --> ⊢ 2 ^ 52 * (1 + z.re / ρ (1920 - ↑c)) ≤ min ↑(4503599627370496 + p / 2048 + 1 - q / 2048) ↑9007199254740992
  refine le_min ?_ (by grw [z.re_le_norm, hc, div_self_le_one]; /-> ⊢ 2 ^ 52 * (1 + 1) ≤ ↑9007199254740992 -/ norm_num)
  --> ⊢ 2 ^ 52 * (1 + z.re / ρ (1920 - ↑c)) ≤ ↑(4503599627370496 + p / 2048 + 1 - q / 2048)
  replace f := f 4503599627370496 p q
  --> f : 2048 * ↑4503599627370496 + ↑p ≤ 2048 * ↑(4503599627370496 + p / 2048 + 1 - q / 2048) + ↑q
  rw [Nat.cast_ofNat] at f
  --> f : 2048 * 4503599627370496 + ↑p ≤ 2048 * ↑(4503599627370496 + p / 2048 + 1 - q / 2048) + ↑q
  rw [rho_sub, rho_64 30, div_div_eq_mul_div, div_inv_eq_mul]; /-> ⊢ 2 ^ 52 * (1 + z.re * ρ ↑c * 2 ^ 30) ≤ ↑(4503599627370496 + p / 2048 + 1 - q / 2048) -/ linarith only [f, b]

theorem guide_eq [Fact NumBkRows.Facts] {r m f y} (R : Row r (m + 1) f) (h : y < 4503599627370496) : let p := bk_guide (128 * r + y / 35184372088832)
    (if p ≤ bk_row r + m ∧ y < bk_cum (p + 1) then p else bk_pick y p (bk_row r + m + 2 - p) 1) = bk_pick y (bk_row r) (m + 1 + 1) 4 := by
  obtain ⟨σ, -, h0, -, H⟩ := R.sorted rfl
  --> σ : ℕ → ℕ;  h0 : bk_cum (bk_row r) = 0
  --> H : ∀ i < m + 1, σ i < m + 1 ∧ (bk_option (bk_row r + i) % 1048576 = σ i ∧ bk_option (bk_row r + i) / 1048576 = f (σ i) - bk_tot r) ∧ bk_cum (bk_row r + (i + 1)) = bk_cum (bk_row r + i) + bk_pr (f (σ i) - bk_tot r)
  have k : y / 35184372088832 < 128 := Nat.div_lt_of_lt_mul h
  have l := Nat.mul_div_le y 35184372088832
  --> l : 35184372088832 * (y / 35184372088832) ≤ y
  rw [bk_guide, Nat.mul_add_mod, Nat.mod_eq_of_lt k, Nat.mul_add_div (by simp), Nat.div_eq_of_lt k, add_zero, R.2]
  --> ⊢ let p := bk_pick (35184372088832 * (y / 35184372088832)) (bk_row r) (m + 1 + 1) 4; …
  clear k h; generalize _ * (y / _) = z, bk_row r = a at *
  --> z a : ℕ;  h0 : bk_cum a = 0
  --> H : ∀ i < m + 1, σ i < m + 1 ∧ (bk_option (a + i) % 1048576 = σ i ∧ bk_option (a + i) / 1048576 = f (σ i) - bk_tot r) ∧ bk_cum (a + (i + 1)) = bk_cum (a + i) + bk_pr (f (σ i) - bk_tot r)
  --> l : z ≤ y
  --> ⊢ let p := bk_pick z a (m + 1 + 1) 4; (if p ≤ a + m ∧ y < bk_cum (p + 1) then p else bk_pick y p (a + m + 2 - p) 1) = bk_pick y a (m + 1 + 1) 4
  have mono {i j} (h : a ≤ i) (g : i ≤ j) (e : j ≤ a + m + 1) : bk_cum i ≤ bk_cum j := by
    simpa [h, h.trans g] using @cum_mono (j - a) (m + 1) (i - a) (fun i => bk_cum (a + i)) (fun i hi => Nat.le.intro (H i hi).2.2.symm) (by omega) (by omega)
  have P y := @pick_spec a (m + 1 + 1) y 4 (by simp) (by simp) (by omega)
  --> P : ∀ (y : ℕ), a ≤ bk_pick y a (m + 1 + 1) 4 ∧ bk_pick y a (m + 1 + 1) 4 < a + (m + 1 + 1) ∧ bk_cum (bk_pick y a (m + 1 + 1) 4) ≤ y ∧ (bk_pick y a (m + 1 + 1) 4 + 1 < a + (m + 1 + 1) → y < bk_cum (bk_pick y a (m + 1 + 1) 4 + 1))
  have p := P z; have q := P y
  --> p : a ≤ bk_pick z a (m + 1 + 1) 4 ∧ bk_pick z a (m + 1 + 1) 4 < a + (m + 1 + 1) ∧ bk_cum (bk_pick z a (m + 1 + 1) 4) ≤ z ∧ (bk_pick z a (m + 1 + 1) 4 + 1 < a + (m + 1 + 1) → z < bk_cum (bk_pick z a (m + 1 + 1) 4 + 1))
  --> q : a ≤ bk_pick y a (m + 1 + 1) 4 ∧ bk_pick y a (m + 1 + 1) 4 < a + (m + 1 + 1) ∧ bk_cum (bk_pick y a (m + 1 + 1) 4) ≤ y ∧ (bk_pick y a (m + 1 + 1) 4 + 1 < a + (m + 1 + 1) → y < bk_cum (bk_pick y a (m + 1 + 1) 4 + 1))
  generalize bk_pick z a _ _ = g, bk_pick y a _ _ = i at p q ⊢
  --> g i : ℕ
  --> p : a ≤ g ∧ g < a + (m + 1 + 1) ∧ bk_cum g ≤ z ∧ (g + 1 < a + (m + 1 + 1) → z < bk_cum (g + 1))
  --> q : a ≤ i ∧ i < a + (m + 1 + 1) ∧ bk_cum i ≤ y ∧ (i + 1 < a + (m + 1 + 1) → y < bk_cum (i + 1))
  --> ⊢ let p := g; (if p ≤ a + m ∧ y < bk_cum (p + 1) then p else bk_pick y p (a + m + 2 - p) 1) = i
  have (j) (h : a ≤ j ∧ j ≤ a + m + 1 ∧ bk_cum j ≤ y ∧ (j ≤ a + m → y < bk_cum (j + 1))) : j = i := by
    have := @mono (i + 1) j; have := @mono (j + 1) i; /-> this✝ : a ≤ i + 1 → i + 1 ≤ j → j ≤ a + m + 1 → bk_cum (i + 1) ≤ bk_cum j;  this : a ≤ j + 1 → j + 1 ≤ i → i ≤ a + m + 1 → bk_cum (j + 1) ≤ bk_cum i -/ omega
  have s := @pick_spec g (a + m + 2 - g) y 1 (by simp) (by omega) (by omega)
  --> s : g ≤ bk_pick y g (a + m + 2 - g) 1 ∧ bk_pick y g (a + m + 2 - g) 1 < g + (a + m + 2 - g) ∧ bk_cum (bk_pick y g (a + m + 2 - g) 1) ≤ y ∧ (bk_pick y g (a + m + 2 - g) 1 + 1 < g + (a + m + 2 - g) → y < bk_cum (bk_pick y g (a + m + 2 - g) 1 + 1))
  dsimp only; /-> ⊢ (if g ≤ a + m ∧ y < bk_cum (g + 1) then g else bk_pick y g (a + m + 2 - g) 1) = i -/ split <;> apply this <;> omega

theorem walks_row [Fact NumBkRows.Facts] {r m f t n e} (R : Row r (m + 1) f) (kid : Draw → ℕ → ℕ → ℕ → ℕ) (v : ℕ → ℝ) (a : ℕ → ℕ) (b : ℕ) (hn : 0 < n) (he : e ≤ 9)
    (hk : ∀ o < m + 1, ∀ i, Walks (Below t) (kid · o (f o - bk_tot r) i) (v o)) :
    Walks (Below (t + 1)) (fun d => if (b + randint d t 2305843009213693952 / 4503599627370496) % 512 < bk_two (9 - e) then
      ((∑ j ∈ range n, let y := (a j + randint d t 2305843009213693952 % 4503599627370496) % 4503599627370496; let p := bk_guide (128 * r + y / 35184372088832)
        let i := if p ≤ bk_row r + m ∧ y < bk_cum (p + 1) then p else bk_pick y p (bk_row r + m + 2 - p) 1
        if i ≤ bk_row r + m then kid d (bk_option i % 1048576) (bk_option i / 1048576) j else
          if y < bk_cum i + 2 * (m + 1) then 9007199254740992 else 4503599627370496) + n - 1) / n else 4503599627370496)
      (ρ (64 * e) * ((∑ o ∈ range (m + 1), ρ (f o) * v o) / ρ (bk_tot r))) := by
  have v1 (o) (h : o < m + 1) : v o ≤ 1 := by linarith [(hk o h 0).value_le]
  obtain ⟨u, U, hu, hU, h0, h1, H⟩ := R.tickets (kid := fun _ o c _ => pw c * v o) (v := fun o => ρ (f o) * v o) rfl fun o h => .const (v o) (fun _ => rfl) (by simp) (v1 o h)
  --> u U : ℕ → ℝ
  --> hu : ∀ i < m + 1, Good (fun x c x_1 => pw c * v (bk_option (bk_row r + i) % 1048576)) (u i)
  --> hU : ∀ (y : ℕ), if bk_pick y (bk_row r) (m + 1 + 1) 4 < bk_row r + (m + 1) then y < bk_cum (bk_row r + (m + 1)) ∧ ∃ i < m + 1, bk_pick y (bk_row r) (m + 1 + 1) 4 = bk_row r + i ∧ U y = u i else U y = if y < bk_cum (bk_row r + (m + 1)) + 2 * (m + 1) then 1 else 0
  --> h0 : bk_cum (bk_row r) = 0;  h1 : bk_cum (bk_row r + (m + 1)) + 2 * (m + 1) + 2 ^ 31 ≤ 2 ^ 52
  --> H : ∀ h ≤ m + 1, ∀ (N : ℕ), bk_cum (bk_row r + (m + 1)) + 2 * (m + 1) ≤ N → (∑ o ∈ range (m + 1), ρ ↑(f o) * v o) / ρ ↑(bk_tot r) ≤ ∑ i ∈ range h, ρ ↑(bk_option (bk_row r + i) / 1048576) * u i + (∑ y ∈ range N, U y - ∑ y ∈ range (bk_cum (bk_row r + h)), U y) / 2 ^ 52
  obtain ⟨σ, -, -, -, hσ⟩ := R.sorted rfl
  --> σ : ℕ → ℕ
  --> hσ : ∀ i < m + 1, σ i < m + 1 ∧ (bk_option (bk_row r + i) % 1048576 = σ i ∧ bk_option (bk_row r + i) / 1048576 = f (σ i) - bk_tot r) ∧ bk_cum (bk_row r + (i + 1)) = bk_cum (bk_row r + i) + bk_pr (f (σ i) - bk_tot r)
  replace H := H 0 (by simp) 4503599627370496 (le_of_add_le_left h1)
  --> H : … ≤ ∑ i ∈ range 0, … + (∑ y ∈ range 4503599627370496, U y - ∑ y ∈ range (bk_cum (bk_row r + 0)), U y) / 2 ^ 52
  simp only [add_zero, h0, sum_range_zero, zero_add, sub_zero] at H
  --> H : (∑ o ∈ range (m + 1), ρ ↑(f o) * v o) / ρ ↑(bk_tot r) ≤ (∑ y ∈ range 4503599627370496, U y) / 2 ^ 52
  let T (y : ℕ) : ℝ := 2 ^ 52 * (1 + U y)
  let A (x y : ℕ) : ℝ := if x < bk_two (9 - e) then (∑ j ∈ range n, T ((a j + y) % 4503599627370496)) / n else 2 ^ 52
  unfold Walks; beta_reduce; pr_bind
  --> ⊢ Lin (Below (t + 1)) (andThen (fun d => randint d t 2305843009213693952) fun r_1 d => ↑(if (b + r_1 / 4503599627370496) % 512 < bk_two (9 - e) then ((∑ j ∈ range n, let y := (a j + r_1 % 4503599627370496) % 4503599627370496; …) + n - 1) / n else 4503599627370496)) (2 ^ 52 * (1 + ρ (64 * ↑e) * …)) (2 ^ 53)
  refine .rand (by simp) (fun r => A ((b + r / 4503599627370496) % 512) (r % 4503599627370496)) (fun x _ => ?_) ?_
  swap
  --> ⊢ 2 ^ 52 * … ≤ avg 2305843009213693952 fun r => A ((b + r / 4503599627370496) % 512) (r % 4503599627370496)
  · have (x : ℕ) : avg 4503599627370496 (A x) = if x < bk_two (9 - e) then avg 4503599627370496 T else 2 ^ 52 := by
      unfold A; split_ifs; swap; /-> h✝ : ¬x < bk_two (9 - e)  ⊢ (avg 4503599627370496 fun y => 2 ^ 52) = 2 ^ 52 -/ exact avg_const (by simp) _
      --> h✝ : x < bk_two (9 - e)
      --> ⊢ (avg 4503599627370496 fun y => (∑ j ∈ range n, T ((a j + y) % 4503599627370496)) / ↑n) = avg 4503599627370496 T
      clear * - hn; generalize 4503599627370496 = N
      --> N : ℕ  ⊢ (avg N fun y => (∑ j ∈ range n, T ((a j + y) % N)) / ↑n) = avg N T
      rw [avg_eq, avg_eq, ← sum_div, sum_comm]; /-> ⊢ (∑ y ∈ range n, ∑ x ∈ range N, T ((a y + x) % N)) / ↑n / ↑N = (∑ r ∈ range N, T r) / ↑N -/ simp [sum_rotate N _ T, hn.ne']
    rw [avg_div_mod 512 _ fun x => A ((b + x) % 512), avg, sum_rotate 512 b fun x => avg _ (A x), ← avg, funext this, bk_two,
      avg_ite (n := 512) (by simp) (Nat.pow_le_pow_right two_pos (Nat.sub_le 9 e)), avg_eq, ← mul_sum, sum_add_distrib, sum_const, card_range]
    --> ⊢ … ≤ (↑(2 ^ (9 - e)) / ↑512) • (2 ^ 52 * (4503599627370496 • 1 + ∑ x ∈ range 4503599627370496, U x) / ↑4503599627370496) + (1 - ↑(2 ^ (9 - e)) / ↑512) • 2 ^ 52
    grw [H, rho_64 e rfl, Nat.cast_pow, pow_sub₀ _ (by simp) he]
    --> ⊢ 2 ^ 52 * (1 + (2 ^ e)⁻¹ * ((∑ y ∈ range 4503599627370496, U y) / 2 ^ 52)) ≤ (↑2 ^ 9 * (↑2 ^ e)⁻¹ / ↑512) • … + (1 - ↑2 ^ 9 * (↑2 ^ e)⁻¹ / ↑512) • 2 ^ 52
    generalize ∑ y ∈ range _, U y = x
    --> x : ℝ
    --> ⊢ 2 ^ 52 * (1 + (2 ^ e)⁻¹ * (x / 2 ^ 52)) ≤ (↑2 ^ 9 * (↑2 ^ e)⁻¹ / ↑512) • (2 ^ 52 * (4503599627370496 • 1 + x) / ↑4503599627370496) + …
    simp only [smul_eq_mul, nsmul_eq_mul, Nat.cast_ofNat]; /-> ⊢ … ≤ 2 ^ 9 * (2 ^ e)⁻¹ / 512 * (2 ^ 52 * (4503599627370496 * 1 + x) / 4503599627370496) + (1 - 2 ^ 9 * (2 ^ e)⁻¹ / 512) * 2 ^ 52 -/ exact le_of_eq (by ring)
  --> x : ℕ;  x✝ : x < 2305843009213693952
  --> ⊢ Lin (Below (t + 1) \ {slot t}) (fun d => ↑(if (b + x / 4503599627370496) % 512 < bk_two (9 - e) then ((∑ j ∈ range n, let y := (a j + x % 4503599627370496) % 4503599627370496; …) + n - 1) / n else 4503599627370496)) (A ((b + x / 4503599627370496) % 512) (x % 4503599627370496)) (2 ^ 53)
  unfold A; split_ifs
  swap; /-> h✝ : ¬(b + x / 4503599627370496) % 512 < bk_two (9 - e)  ⊢ Lin (Below (t + 1) \ {slot t}) (fun d => ↑4503599627370496) (2 ^ 52) (2 ^ 53) -/ exact .const (by norm_num) (by norm_num)
  --> h✝ : (b + x / 4503599627370496) % 512 < bk_two (9 - e)
  --> ⊢ Lin (Below (t + 1) \ {slot t}) (fun d => ↑(((∑ x_1 ∈ range n, have y := (a x_1 + x % 4503599627370496) % 4503599627370496; have p := …; have i := …; if i ≤ bk_row r + m then kid d (bk_option i % 1048576) (bk_option i / 1048576) x_1 else …) + n - 1) / n)) ((∑ j ∈ range n, T ((a j + x % 4503599627370496) % 4503599627370496)) / ↑n) (2 ^ 53)
  have ceil {S v} {X : Draw → ℕ} (h : Lin S (X ·) v (n * 2 ^ 53)) : Lin S (fun d => ((X d + n - 1) / n : ℕ)) (v / n) (2 ^ 53) := by
    have s := h.1.ofCast.map fun x => (((x + n - 1) / n : ℕ) : ℝ)
    --> s : Simple S fun d => ↑((X d + n - 1) / n)
    have k (d y) : (X d + n - 1) / n ≤ y ↔ X d ≤ n * y := ceilDiv_le_iff_le_mul hn
    refine ⟨s, fun d => mod_cast (k d _).2 (mod_cast h.2 d), ?_⟩
    --> ⊢ v / ↑n ≤ E fun d => ↑((X d + n - 1) / n)
    grw [div_le_iff₀' (by positivity), h.3, ← E_const_mul]
    --> ⊢ (E fun x => ↑(X x)) ≤ E fun d => ↑n * ↑((X d + n - 1) / n)
    exact E_mono h.1 (s.map _) fun d => mod_cast (k d _).1 le_rfl
  refine ceil (.mono (T := Below t) ?_ (by clear * -; /-> ⊢ Below t ⊆ Below (t + 1) \ {slot t} -/ pr_side))
  --> ⊢ Lin (Below t) (fun x_1 => ↑(∑ x_2 ∈ range n, have y := (a x_2 + x % 4503599627370496) % 4503599627370496; have p := …; have i := …; if i ≤ bk_row r + m then kid x_1 (bk_option i % 1048576) (bk_option i / 1048576) x_2 else …)) … (↑n * 2 ^ 53)
  simp only [Nat.cast_sum]
  refine (Lin.sum (b := fun _ => 2 ^ 53) fun i _ => ?_).imp le_rfl (by simp)
  --> i : ℕ;  x✝ : i ∈ range n  ⊢ (long)
  rw [guide_eq R (Nat.mod_lt _ (by simp))]
  generalize (a i + _) % _ = y
  --> y : ℕ
  --> ⊢ Lin (Below t) (fun x => ↑(if bk_pick y (bk_row r) (m + 1 + 1) 4 ≤ bk_row r + m then kid x (bk_option (bk_pick y (bk_row r) (m + 1 + 1) 4) % 1048576) (bk_option (bk_pick y (bk_row r) (m + 1 + 1) 4) / 1048576) i else if y < bk_cum (bk_pick y (bk_row r) (m + 1 + 1) 4) + 2 * (m + 1) then 9007199254740992 else 4503599627370496)) (T y) (2 ^ 53)
  have a := hU y
  --> a : if bk_pick y (bk_row r) (m + 1 + 1) 4 < bk_row r + (m + 1) then y < bk_cum (bk_row r + (m + 1)) ∧ ∃ i < m + 1, bk_pick y (bk_row r) (m + 1 + 1) 4 = bk_row r + i ∧ U y = u i else U y = if y < bk_cum (bk_row r + (m + 1)) + 2 * (m + 1) then 1 else 0
  have b := (@pick_spec (bk_row r) (m + 1 + 1) y 4 (by simp) (by simp) (by simp [h0])).2.1
  --> h✝ : (b✝ + x / 4503599627370496) % 512 < bk_two (9 - e)
  --> b : bk_pick y (bk_row r) (m + 1 + 1) 4 < bk_row r + (m + 1 + 1)
  unfold T; clear * - a b hk hu hσ
  --> ⊢ Lin (Below t) … (2 ^ 52 * (1 + U y)) (2 ^ 53)
  generalize bk_pick y _ _ 4 = q at a b ⊢; generalize bk_row r = p at *
  --> q p : ℕ;  hu : ∀ i < m + 1, Good (fun x c x_1 => pw c * v (bk_option (p + i) % 1048576)) (u i)
  --> hσ : ∀ i < m + 1, σ i < m + 1 ∧ (bk_option (p + i) % 1048576 = σ i ∧ bk_option (p + i) / 1048576 = f (σ i) - bk_tot r) ∧ bk_cum (p + (i + 1)) = bk_cum (p + i) + bk_pr (f (σ i) - bk_tot r)
  --> a : if q < p + (m + 1) then y < bk_cum (p + (m + 1)) ∧ ∃ i < m + 1, q = p + i ∧ U y = u i else U y = if y < bk_cum (p + (m + 1)) + 2 * (m + 1) then 1 else 0
  --> b : q < p + (m + 1 + 1)
  --> ⊢ Lin (Below t) (fun x => ↑(if q ≤ p + m then kid x (bk_option q % 1048576) (bk_option q / 1048576) i else if y < bk_cum q + 2 * (m + 1) then 9007199254740992 else 4503599627370496)) (2 ^ 52 * (1 + U y)) (2 ^ 53)
  split at a
  --> h✝ : q < p + (m + 1);  a : y < bk_cum (p + (m + 1)) ∧ ∃ i < m + 1, q = p + i ∧ U y = u i
  · obtain ⟨a, o, ho, rfl, c⟩ := a
    --> a : y < bk_cum (p + (m + 1));  o : ℕ;  ho : o < m + 1;  c : U y = u o;  b : p + o < p + (m + 1 + 1)
    --> h✝ : p + o < p + (m + 1)
    --> ⊢ Lin (Below t) (fun x => ↑(if p + o ≤ p + m then kid x (bk_option (p + o) % 1048576) (bk_option (p + o) / 1048576) i else if y < bk_cum (p + o) + 2 * (m + 1) then 9007199254740992 else 4503599627370496)) (2 ^ 52 * (1 + U y)) (2 ^ 53)
    simp (disch := omega) only [if_pos, hσ o ho, c]
    --> ⊢ Lin (Below t) (fun x => ↑(kid x (σ o) (f (σ o) - bk_tot r) i)) (2 ^ 52 * (1 + u o)) (2 ^ 53)
    refine (hk _ (hσ o ho).1 i).imp ?_
    --> ⊢ 2 ^ 52 * (1 + u o) ≤ 2 ^ 52 * (1 + v (σ o))
    simpa [hσ o ho, Real.exp_pos] using ((hu o ho).3 16777230 16777217 (by simp) (by simp)).3
  --> h✝ : ¬q < p + (m + 1);  a : U y = if y < bk_cum (p + (m + 1)) + 2 * (m + 1) then 1 else 0
  obtain rfl : q = p + (m + 1) := by omega
  --> ⊢ Lin (Below t) (fun x => ↑(if p + (m + 1) ≤ p + m then kid x (bk_option (p + (m + 1)) % 1048576) (bk_option (p + (m + 1)) / 1048576) i else if y < bk_cum (p + (m + 1)) + 2 * (m + 1) then 9007199254740992 else 4503599627370496)) (2 ^ 52 * (1 + U y)) (2 ^ 53)
  rw [a]; /-> ⊢ Lin (Below t) … (2 ^ 52 * (1 + if y < bk_cum (p + (m + 1)) + 2 * (m + 1) then 1 else 0)) (2 ^ 53) -/ split_ifs <;> first | omega | with_reducible first | exact Walks.one le_rfl | exact Walks.zero le_rfl

section
variable {s p1 p2 p3 p4 p5 p6 p7 w0 w1 w2 w3 w4 q e x : ℕ}

theorem plan_zero : bk_plan (32 * s) = 0 := by simp [bk_plan]; rw [bk_last]; /-> ⊢ (if 0 = 0 then 0 else if bk_under s (0 - 1) = bk_under s 0 then 16 * 0 + bk_over s (0 - 1) else bk_last s (bk_under s 0) (0 - 1)) = 0 -/ rfl

theorem link_zero (n) : bk_link n s p1 p2 p3 p4 p5 p6 p7 q 0 x = x := by rw [bk_link]; /-> ⊢ (if 0 = 0 ∨ n = 0 then x else bk_link (n - 1) s p1 p2 p3 p4 p5 p6 p7 q (bk_plan (32 * s + 0 / 16)) (x + bk_hop (q - bk_sel p1 p2 p3 p4 p5 p6 p7 (0 % 16)) / 65536)) = x -/ simp

theorem chain_nil (n) : bk_chain n s p1 p2 p3 p4 p5 p6 p7 w0 w1 w2 w3 w4 q 0 x = x := by rw [bk_chain]; /-> ⊢ (if 0 = 0 ∨ n = 0 then x else bk_chain (n - 1) s p1 p2 p3 p4 p5 p6 p7 w0 w1 w2 w3 w4 q (bk_plan (32 * s + 0 / 16)) (bk_times (bk_hop (q - bk_sel p1 p2 p3 p4 p5 p6 p7 (0 % 16)) % 65536) (bk_get w0 w1 w2 w3 w4 (0 / 16 - 1)) x)) = x -/ simp

theorem link_succ (n) : bk_link (n + 1) s p1 p2 p3 p4 p5 p6 p7 q e x = bk_link n s p1 p2 p3 p4 p5 p6 p7 q (bk_plan (32 * s + e / 16))
    (x + (if e = 0 then 1 else bk_hop (q - if e = 0 then 0 else bk_sel p1 p2 p3 p4 p5 p6 p7 (e % 16))) / 65536) := by
  rw [bk_link]; /-> ⊢ (if e = 0 ∨ n + 1 = 0 then x else bk_link (n + 1 - 1) s p1 p2 p3 p4 p5 p6 p7 q (bk_plan (32 * s + e / 16)) (x + bk_hop (q - …) / 65536)) = bk_link n s p1 p2 p3 p4 p5 p6 p7 q (bk_plan (32 * s + e / 16)) (x + (if e = 0 then 1 else bk_hop (q - if e = 0 then 0 else bk_sel p1 p2 p3 p4 p5 p6 p7 (e % 16))) / 65536) -/ by_cases e = 0 <;> simp [plan_zero, link_zero, *]

theorem chain_succ (h : w0 ≠ 0) (n) : bk_chain (n + 1) s p1 p2 p3 p4 p5 p6 p7 w0 w1 w2 w3 w4 q e x = bk_chain n s p1 p2 p3 p4 p5 p6 p7 w0 w1 w2 w3 w4 q (bk_plan (32 * s + e / 16))
    (bk_times ((if e = 0 then 1 else bk_hop (q - if e = 0 then 0 else bk_sel p1 p2 p3 p4 p5 p6 p7 (e % 16))) % 65536) (if e = 0 ∨ w0 = 0 then 0 else bk_get w0 w1 w2 w3 w4 (e / 16 - 1)) x) := by
  rw [bk_chain]; /-> ⊢ (if e = 0 ∨ n + 1 = 0 then x else bk_chain (n + 1 - 1) s p1 p2 p3 p4 p5 p6 p7 w0 w1 w2 w3 w4 q (bk_plan (32 * s + e / 16)) (bk_times (bk_hop (q - …) % 65536) (bk_get w0 w1 w2 w3 w4 (e / 16 - 1)) x)) = bk_chain n s p1 p2 p3 p4 p5 p6 p7 w0 w1 w2 w3 w4 q (bk_plan (32 * s + e / 16)) (bk_times ((if e = 0 then 1 else bk_hop (q - if e = 0 then 0 else bk_sel p1 p2 p3 p4 p5 p6 p7 (e % 16))) % 65536) … x) -/ by_cases e = 0 <;> simp [plan_zero, chain_nil, bk_times.eq_1 1, *]

end

def ratios (s : ℕ) (R : ℕ → Vec → ℂ) (n : ℕ) (x : ℕ → Vec) : ℂ := ∏ l ∈ range (bk_k s), if bk_under s l < n then R l (x (bk_under s l) - x (bk_over s l)) else 1

def budget (s n : ℕ) : ℝ := 72 - ∑ l ∈ range (bk_k s), if bk_under s l < n then 1.42 else 0

structure Chain (s w0 w1 w2 w3 w4 : ℕ) (R : ℕ → Vec → ℂ) : Prop where
  norm : ∀ l < bk_k s, ∀ x, ‖R l x‖ ≤ 1
  near {n u X q p1 p2 p3 p4 p5 p6 p7 x z e} : State s n X → Pos X p1 p2 p3 p4 p5 p6 p7 → State s u (update X u q) → Near x z e →
    Near (if w0 = 0 then x else bk_chain 18 s p1 p2 p3 p4 p5 p6 p7 w0 w1 w2 w3 w4 (pack q + 562973320) (bk_last s u (bk_k s)) x)
      (z * ∏ l ∈ range (bk_k s), if bk_under s l = u then R l (q - X (bk_over s l)) else 1) (e + ∑ l ∈ range (bk_k s), if bk_under s l = u then 1.42 else 0)

variable {s w0 w1 w2 w3 w4 x n : ℕ} {R : ℕ → Vec → ℂ} {z : ℂ}

theorem chain_zero : Chain s 0 0 0 0 0 1 := ⟨by simp, fun _ _ _ h => by rw [if_pos rfl]; /-> ⊢ Near x✝³ (z✝ * ∏ l ∈ range (bk_k s), if bk_under s l = u✝ then 1 l (q✝ - X✝ (bk_over s l)) else 1) (e✝ + ∑ l ∈ range (bk_k s), if bk_under s l = u✝ then 1.42 else 0) -/ exact h.mono (le_add_of_nonneg_right (by positivity)) (by simp)⟩

theorem Chain.le (C : Chain s w0 w1 w2 w3 w4 R) {p : ℕ → Prop} [DecidablePred p] {x : ℕ → Vec} : ‖z * ∏ l ∈ range (bk_k s), if p l then R l (x l) else 1‖ ≤ ‖z‖ := by
  grw [norm_mul, norm_prod, prod_le_one (by simp) fun l h => ?_, mul_one]
  --> l : ℕ;  h : l ∈ range (bk_k s)  ⊢ ‖if p l then R l (x l) else 1‖ ≤ 1
  split; /-> h✝ : p l  ⊢ ‖R l (x l)‖ ≤ 1 -/ exacts [C.1 l (mem_range.1 h) _, by simp]

variable [hR : Ready] (S : Skel s)
include S

theorem holds_mirror {ν} (H : Holds s w0 w1 w2 w3 w4 ν) (D O) : Holds s (bk_mirror w0 (D / 1)) (bk_mirror w1 (D / 16)) (bk_mirror w2 (D / 256))
    (bk_mirror w3 (D / 4096)) (bk_mirror w4 (D / 65536)) fun l => turn (codeOf D O l) (ν l) := fun l h => by
  --> ⊢ Digit (bk_get (bk_mirror w0 (D / 1)) (bk_mirror w1 (D / 16)) (bk_mirror w2 (D / 256)) (bk_mirror w3 (D / 4096)) (bk_mirror w4 (D / 65536)) l) ((fun l => turn (codeOf D O l) (ν l)) l)
  have (f : ℕ → ℕ) (h : ∀ i, f i < 65536) (i) (e : i < 4) : vx_digit (f 0 + 65536 * (f 1 + 65536 * (f 2 + 65536 * f 3))) i = f i := by
    rw [vx_digit, show 281474976710656 = 4294967296 * 65536 from rfl, show 4294967296 = 65536 * 65536 from rfl]
    --> ⊢ (if i = 0 then f 0 + … else if i = 1 then (f 0 + 65536 * (f 1 + 65536 * (f 2 + 65536 * f 3))) / 65536 else if i = 2 then (f 0 + 65536 * (f 1 + 65536 * (f 2 + 65536 * f 3))) / (65536 * 65536) else (f 0 + 65536 * (f 1 + 65536 * (f 2 + 65536 * f 3))) / (65536 * 65536 * 65536)) % 65536 = f i
    simp only [← Nat.div_div_eq_div_mul]
    --> ⊢ (if i = 0 then … else if i = 1 then … else if i = 2 then … / 65536 / 65536 else … / 65536 / 65536 / 65536) % 65536 = f i
    interval_cases i <;> simp [Nat.add_mul_div_left, Nat.div_eq_of_lt, h]
  replace (w D i) (e : i < 4) : vx_digit (bk_mirror w D) i = bk_dist (vx_digit w i) (65535 * (D / 2 ^ i % 2)) := by
    refine this (fun i => bk_dist (vx_digit w i) (65535 * (D / 2 ^ i % 2))) (fun i => ?_) i e
    --> e : i✝ < 4  ⊢ bk_dist (vx_digit w i) (65535 * (D / 2 ^ i % 2)) < 65536
    have : vx_digit w i < 65536 := Nat.mod_lt _ (by simp)
    rw [dist_nat]; /-> ⊢ (↑(vx_digit w i) - ↑(65535 * (D / 2 ^ i % 2))).natAbs < 65536 -/ omega
  have a := (H l h).turn (codeOf D O l)
  --> a : Digit (bk_dist (bk_get w0 w1 w2 w3 w4 l) (65535 * (codeOf D O l % 2))) (turn (codeOf D O l) (ν l))
  refine ⟨.trans ?_ a.1, a.2⟩
  --> ⊢ bk_get (bk_mirror w0 (D / 1)) (bk_mirror w1 (D / 16)) (bk_mirror w2 (D / 256)) (bk_mirror w3 (D / 4096)) (bk_mirror w4 (D / 65536)) l = bk_dist (bk_get w0 w1 w2 w3 w4 l) (65535 * (codeOf D O l % 2))
  have := h.trans_le S.k_le
  --> this : l < 18
  rw [codeOf, Nat.add_mul_mod_self_left, Nat.mod_mod]
  --> ⊢ … = bk_dist (bk_get w0 w1 w2 w3 w4 l) (65535 * (D / 2 ^ l % 2))
  clear a h; interval_cases l <;> simp [bk_get, Nat.div_div_eq_div_mul, *]

theorem chain_holds {ν} (H : Holds s w0 w1 w2 w3 w4 ν) : Chain s w0 w1 w2 w3 w4 fun l x => ratio (atAbs bk_id x) (ν l) := by
  refine ⟨fun l h x => norm_ratio (c := 0) ⟨x, rfl⟩ (H l h).2, fun {_ u X q p1 p2 p3 p4 p5 p6 p7 x z e} h P g N => ?_⟩
  --> u : ℕ;  X : ℕ → Vec;  q : Vec;  p1 p2 p3 p4 p5 p6 p7 x : ℕ;  z : ℂ;  e : ℝ;  h : State s x✝ X
  --> P : Pos X p1 p2 p3 p4 p5 p6 p7;  g : State s u (update X u q);  N : Near x z e
  --> ⊢ Near (if w0 = 0 then x else bk_chain 18 s p1 p2 p3 p4 p5 p6 p7 w0 w1 w2 w3 w4 (pack q + 562973320) (bk_last s u (bk_k s)) x) (z * ∏ l ∈ range (bk_k s), if bk_under s l = u then ratio (atAbs bk_id (q - X (bk_over s l))) (ν l) else 1) (e + ∑ l ∈ range (bk_k s), if bk_under s l = u then 1.42 else 0)
  rw [if_neg fun e => by simpa [e, bk_get, vx_digit] using (H 0 S.k_pos).mem.1]
  --> ⊢ Near (bk_chain 18 s p1 p2 p3 p4 p5 p6 p7 w0 w1 w2 w3 w4 (pack q + 562973320) (bk_last s u (bk_k s)) x) … …
  have G {w} (e : u < w) := (h.gap S P g e).1
  --> G : ∀ {w : ℕ}, u < w → bk_hop (pack q + 562973320 - bk_sel p1 p2 p3 p4 p5 p6 p7 w) % 65536 = atAbs bk_id (q - X w)
  have b := S.k_le
  --> b : bk_k s ≤ 18
  generalize pack q + _ = p, 18 = n at *
  --> p n : ℕ
  --> G : ∀ {w : ℕ}, u < w → bk_hop (p - bk_sel p1 p2 p3 p4 p5 p6 p7 w) % 65536 = atAbs bk_id (q - X w)
  --> b : bk_k s ≤ n
  --> ⊢ Near (bk_chain n s p1 p2 p3 p4 p5 p6 p7 w0 w1 w2 w3 w4 p (bk_last s u (bk_k s)) x) … …
  generalize hl : bk_k s = l at b ⊢
  --> l : ℕ;  hl : bk_k s = l;  b : l ≤ n
  --> ⊢ Near (bk_chain n s p1 p2 p3 p4 p5 p6 p7 w0 w1 w2 w3 w4 p (bk_last s u l) x) (z * ∏ l ∈ range l, …) (e + ∑ l ∈ range l, …)
  replace hl := hl.ge
  --> hl : l ≤ bk_k s
  induction l generalizing n x z e with
  --> b : 0 ≤ n;  hl : 0 ≤ bk_k s
  --> ⊢ Near (bk_chain n s p1 p2 p3 p4 p5 p6 p7 w0 w1 w2 w3 w4 p (bk_last s u 0) x) (z * ∏ l ∈ range 0, …) (e + ∑ l ∈ range 0, …)
  | zero => rw [bk_chain, bk_last]; simpa
  | succ l ih =>
    --> ih : ∀ {x : ℕ} {z : ℂ} {e : ℝ}, Near x z e → ∀ (n : ℕ), l ≤ n → l ≤ bk_k s → Near (bk_chain n s p1 p2 p3 p4 p5 p6 p7 w0 w1 w2 w3 w4 p (bk_last s u l) x) (z * ∏ l ∈ range l, if bk_under s l = u then ratio (atAbs bk_id (q - X (bk_over s l))) (ν l) else 1) (e + ∑ l ∈ range l, if bk_under s l = u then 1.42 else 0)
    --> b : l + 1 ≤ n;  hl : l + 1 ≤ bk_k s
    --> ⊢ Near (bk_chain n s p1 p2 p3 p4 p5 p6 p7 w0 w1 w2 w3 w4 p (bk_last s u (l + 1)) x) (z * ∏ l ∈ range (l + 1), …) (e + ∑ l ∈ range (l + 1), …)
    obtain ⟨i, he⟩ := last_spec (u := u) S hl
    --> i : ℕ
    --> he : (bk_last s u (l + 1) = if bk_under s l = u then i else bk_last s u l) ∧ i ≠ 0 ∧ i / 16 = l + 1 ∧ i % 16 = bk_over s l ∧ bk_plan (32 * s + (l + 1)) = bk_last s (bk_under s l) l
    rw [he.1, sum_range_succ_comm, prod_range_succ_comm, ← mul_assoc, ← add_assoc]; split_ifs with d
    --> d : bk_under s l = u
    --> ⊢ Near (bk_chain n s p1 p2 p3 p4 p5 p6 p7 w0 w1 w2 w3 w4 p i x) (z * … * ∏ x ∈ range l, if bk_under s x = u then ratio (atAbs bk_id (q - X (bk_over s x))) (ν x) else 1) (e + 1.42 + ∑ x ∈ range l, if bk_under s x = u then 1.42 else 0)
    · rw [bk_chain, if_neg (by omega)]
      --> ⊢ Near (bk_chain (n - 1) s p1 p2 p3 p4 p5 p6 p7 w0 w1 w2 w3 w4 p (bk_plan (32 * s + i / 16)) (bk_times (bk_hop (p - bk_sel p1 p2 p3 p4 p5 p6 p7 (i % 16)) % 65536) (bk_get w0 w1 w2 w3 w4 (i / 16 - 1)) x)) … …
      simp only [he, d, G (d ▸ (under_lt S hl).1)]
      --> ⊢ Near (bk_chain (n - 1) s p1 p2 p3 p4 p5 p6 p7 w0 w1 w2 w3 w4 p (bk_last s u l) (bk_times (atAbs bk_id (q - X (bk_over s l))) (bk_get w0 w1 w2 w3 w4 (l + 1 - 1)) x)) … …
      exact ih (near_times ⟨_, rfl⟩ (H l hl) N) _ (by omega) (by omega)
    --> d : ¬bk_under s l = u
    --> ⊢ Near (bk_chain n s p1 p2 p3 p4 p5 p6 p7 w0 w1 w2 w3 w4 p (bk_last s u l) x) (z * 1 * ∏ x ∈ range l, if bk_under s x = u then ratio (atAbs bk_id (q - X (bk_over s x))) (ν x) else 1) (e + 0 + ∑ x ∈ range l, if bk_under s x = u then 1.42 else 0)
    · exact ih (by simpa) _ (by omega) (by omega)

theorem Chain.walk (C : Chain s w0 w1 w2 w3 w4 R) {t X p1 p2 p3 p4 p5 p6 p7 salt} {c : ℕ} (h : State s (t / 2 + 1) X) (P : Pos X p1 p2 p3 p4 p5 p6 p7)
    (N : Near x z (budget s (t / 2 + 1))) (hc : ‖z‖ ≤ ρ (1920 - c)) :
    Walks (Below (t + 1)) (fun d => bk_walk d (randint d 1 2305843009213693952) (randint d 3 2305843009213693952) (randint d 5 2305843009213693952) t s n salt p1 p2 p3 p4 p5 p6 p7 w0 w1 w2 w3 w4 x c) (rest s t X (fun y => (z * ratios s R (t / 2 + 1) y).re) / ρ (1920 - c)) := by
  induction t using Nat.strong_induction_on generalizing X p1 p2 p3 p4 p5 p6 p7 salt c x z n with | _ t ih
  have k := S.k_le
  --> k : bk_k s ≤ 18
  unfold bk_walk
  extract_lets u an m e0 ya frame row size pos tot gain far c0 height e c1 fan count step phase e1 y0 m0 e2 y1 m1 e3 y2 m2 e4 y3 m3 go put kid
  --> u an m e0 ya frame row size pos tot gain far c0 height e c1 fan count step phase e1 y0 m0 e2 y1 m1 e3 y2 m2 e4 y3 m3 : ℕ
  --> go : Draw → ℕ → ℕ → ℕ → ℕ → ℕ → ℕ → ℕ → ℕ;  put kid : Draw → ℕ → ℕ → ℕ → ℕ → ℕ → ℕ → ℕ  ⊢ (long)
  have he : e ≤ 9 ∧ c1 + 64 * e = c + gain ∧ (c ≤ c1 ∨ 1920 ≤ c1 + bk_shift x) := by
    have : bk_shift x ≤ 1920 := min_le_right ..
    clear * - this; unfold c1 e c0; clear_value height gain; /-> ⊢ min (c + gain + bk_shift x - 1920) (600 - height) / 64 ≤ 9 ∧ c + gain - 64 * (min (c + gain + bk_shift x - 1920) (600 - height) / 64) + 64 * (min (c + gain + bk_shift x - 1920) (600 - height) / 64) = c + gain ∧ (c ≤ c + gain - 64 * (min (c + gain + bk_shift x - 1920) (600 - height) / 64) ∨ 1920 ≤ c + gain - 64 * (min (c + gain + bk_shift x - 1920) (600 - height) / 64) + bk_shift x) -/ omega
  have cache (d a N) : (if t = a then randint d a N else randint d t N) = randint d t N := by simp +contextual
  have put_eq (d s1 s3 s5 q y f) : put d s1 s3 s5 q y f = go d s1 s3 s5 q y (if w0 = 0 then x else bk_chain 18 s p1 p2 p3 p4 p5 p6 p7 w0 w1 w2 w3 w4 (q + 562973320) e0 x)
      (c1 + (bk_link 18 s p1 p2 p3 p4 p5 p6 p7 (q + 562973320) e0 3072 - f)) := by
    unfold put; generalize q + 562973320 = z
    --> N : Near x z✝ (budget s (t / 2 + 1));  hc : ‖z✝‖ ≤ ρ (1920 - ↑c);  z : ℕ  ⊢ (long)
    refine congrArg₂ (fun a b => go d s1 s3 s5 q y a (c1 + (b - f))) ?_ ?_
    · by_cases a : w0 = 0
      --> a : w0 = 0  ⊢ (long)
      · rw [if_pos (.inr a), if_pos a, if_pos a]
      --> a : ¬w0 = 0  ⊢ (long)
      rw [if_neg a, if_neg a, chain_succ a 17, chain_succ a 16, chain_succ a 15, chain_succ a 14]
      exact ite_eq_right_iff.2 fun e => by rw [e.resolve_right a, chain_nil]
    rw [link_succ 17, link_succ 16, link_succ 15, link_succ 14]
    exact ite_eq_right_iff.2 fun e => by rw [e, link_zero]
  simp -zeta only [cache]
  replace hc : ‖z‖ ≤ ρ (1920 - c1) := by
    obtain a | a := he.2.2 <;> rify at a
    --> a : ↑c ≤ ↑c1
    exacts [hc.trans (rho_anti (by linarith only [a])), (N.shift ((sub_le_self _ (by positivity)).trans (by norm_num))).trans (rho_anti (by linarith only [a]))]
  obtain ⟨f, v, r, a, b, last, H⟩ := h.stage S (u := u) (an := an) (m := m) (ya := ya) (frame := frame) (row := row) (size := size) (gain := gain)
    (F := fun y => (z * ratios s R (u + 1) y).re) P (Real.exp_nonneg _) (fun y => (Complex.re_le_norm _).trans (C.le.trans hc)) ⟨rfl, rfl, rfl, rfl, rfl, rfl, rfl, rfl⟩
  --> f : ℕ → ℕ;  v : ℕ → ℝ;  r : Row row (size + 1) f
  --> a : (rest s t X fun y => (z * ratios s R (u + 1) y).re) ≤ ρ ↑gain * ((∑ o ∈ range (size + 1), ρ ↑(f o) * v o) / ρ ↑(bk_tot row))
  --> b : an / 4096 % 512 = bk_last s u (bk_k s)
  --> last : v size = if t % 2 = 0 then Real.exp (-((1920 - ↑c1) * bk_ln)) else rest s (t - 1) X fun y => (z * ratios s R (u + 1) y).re
  --> ⊢ (long)
  refine (walks_row r (fun d o f i => kid d (randint d 1 2305843009213693952) (randint d 3 2305843009213693952) (randint d 5 2305843009213693952) o f ((salt * count + i) % 1048576))
    (v · / ρ (1920 - c1)) (fun j => (1048576 * j + phase) * step) (phase / 2048) (n := count) (Nat.succ_pos _) he.1 fun o ho i => ?_).imp ?_
  swap
  --> ⊢ 2 ^ 52 * (1 + … / ρ (1920 - ↑c)) ≤ 2 ^ 52 * (1 + ρ (64 * ↑e) * ((∑ o ∈ range (size + 1), ρ ↑(f o) * (v o / ρ (1920 - ↑c1))) / ρ ↑(bk_tot row)))
  · have := congrArg (Nat.cast (R := ℝ)) he.2.1
    --> this : ↑(c1 + 64 * e) = ↑(c + gain)
    push_cast at this
    --> this : ↑c1 + 64 * ↑e = ↑c + ↑gain
    grw [a, show (c : ℝ) = c1 + 64 * e - gain by linarith only [this]]
    --> ⊢ 2 ^ 52 * (1 + ρ ↑gain * ((∑ o ∈ range (size + 1), ρ ↑(f o) * v o) / ρ ↑(bk_tot row)) / ρ (1920 - (↑c1 + 64 * ↑e - ↑gain))) ≤ …
    simp only [← mul_div_assoc, ← sum_div, rho_sub, rho_add]; /-> ⊢ 2 ^ 52 * (1 + (ρ ↑gain * ∑ o ∈ range (size + 1), ρ ↑(f o) * v o) / ρ ↑(bk_tot row) / (ρ 1920 / (ρ ↑c1 * ρ (64 * ↑e) / ρ ↑gain))) ≤ 2 ^ 52 * (1 + (ρ (64 * ↑e) * ∑ i ∈ range (size + 1), ρ ↑(f i) * v i) / (ρ 1920 / ρ ↑c1) / ρ ↑(bk_tot row)) -/ exact le_of_eq (by field)
  --> o : ℕ;  ho : o < size + 1;  i : ℕ
  --> ⊢ Walks (Below t) (fun x => kid x (randint x 1 2305843009213693952) (randint x 3 2305843009213693952) (randint x 5 2305843009213693952) o (f o - bk_tot row) ((salt * count + i) % 1048576)) (v o / ρ (1920 - ↑c1))
  have sub {a} (h : a < t) : Below (a + 1) ⊆ Below t := fun _ e => Nat.lt_of_lt_of_le e h
  clear a he
  unfold kid
  obtain a | rfl := Nat.lt_succ_iff_lt_or_eq.1 ho
  swap
  --> ho : size < size + 1  ⊢ (long)
  · simp only [lt_irrefl, if_false, last]; split_ifs with a
    --> a : t % 2 = 0
    --> ⊢ Walks (Below t) (fun x => 9007199254740992) (Real.exp (-((1920 - ↑c1) * bk_ln)) / ρ (1920 - ↑c1))
    · exact .one (div_self_le_one _)
    --> a : ¬t % 2 = 0
    --> ⊢ Walks (Below t) (fun x_1 => bk_walk x_1 (randint x_1 1 2305843009213693952) (randint x_1 3 2305843009213693952) (randint x_1 5 2305843009213693952) (t - 1) s (n - fan % 1024) ((salt * count + i) % 1048576) p1 p2 p3 p4 p5 p6 p7 w0 w1 w2 w3 w4 x c1) ((rest s (t - 1) X fun y => (z * ratios s R (u + 1) y).re) / ρ (1920 - ↑c1))
    replace a : t - 1 < t ∧ t / 2 = (t - 1) / 2 := by clear * - a; omega
    unfold u; rw [a.2] at h N ⊢
    --> h : State s ((t - 1) / 2 + 1) X;  N : Near x z (budget s ((t - 1) / 2 + 1))
    --> ⊢ Walks (Below t) … ((rest s (t - 1) X fun y => (z * ratios s R ((t - 1) / 2 + 1) y).re) / ρ (1920 - ↑c1))
    exact (ih _ a.1 h P N hc).mono (sub a.1)
  --> a : o < size  ⊢ (long)
  obtain ⟨-, q, e, H⟩ := H o a
  --> q : ℕ;  e : ya + bk_move t o (frame % 64) - 562973320 = q
  --> H : if q = 562973320 ∨ q = p1 ∨ q = p2 ∨ q = p3 ∨ q = p4 ∨ q = p5 ∨ q = p6 ∨ q = p7 then v o = 0 else ∃ p, q = pack p ∧ State s u (update X u p) ∧ v o = ρ ↑(bk_link 18 s p1 p2 p3 p4 p5 p6 p7 (q + 562973320) (an / 4096 % 512) 3072 - (f o + if t % 2 = 0 then bk_xNear m (frame / 64) 729 else 0)) * val s u (update X u p) fun y => (z * ratios s R (u + 1) y).re
  --> ⊢ (long)
  simp only [a, if_true, e, tot, Nat.sub_add_cancel (r.le ho), put_eq, e0]
  obtain ⟨a, H⟩ | ⟨a, q, rfl, g, H⟩ := (ite_prop_iff_or ..).1 H
  --> a : q = 562973320 ∨ q = p1 ∨ q = p2 ∨ q = p3 ∨ q = p4 ∨ q = p5 ∨ q = p6 ∨ q = p7;  H : v o = 0
  --> ⊢ (long)
  · simp only [if_pos a, H]; /-> ⊢ Walks (Below t) (fun x => 4503599627370496) (0 / ρ (1920 - ↑c1)) -/ exact .zero (by simp)
  --> q : Vec;  e : ya + bk_move t o (frame % 64) - 562973320 = pack q
  --> H✝ : if pack q = 562973320 ∨ pack q = p1 ∨ pack q = p2 ∨ pack q = p3 ∨ pack q = p4 ∨ pack q = p5 ∨ pack q = p6 ∨ pack q = p7 then v o = 0 else ∃ p, pack q = pack p ∧ State s u (update X u p) ∧ v o = ρ ↑(bk_link 18 s p1 p2 p3 p4 p5 p6 p7 (pack q + 562973320) (an / 4096 % 512) 3072 - (f o + if t % 2 = 0 then bk_xNear m (frame / 64) 729 else 0)) * val s u (update X u p) fun y => (z * ratios s R (u + 1) y).re
  --> a : ¬(pack q = 562973320 ∨ pack q = p1 ∨ pack q = p2 ∨ pack q = p3 ∨ pack q = p4 ∨ pack q = p5 ∨ pack q = p6 ∨ pack q = p7)
  --> g : State s u (update X u q)
  --> H : v o = ρ ↑(bk_link 18 s p1 p2 p3 p4 p5 p6 p7 (pack q + 562973320) (an / 4096 % 512) 3072 - …) * val s u (update X u q) …
  --> ⊢ (long)
  simp only [if_neg a, H, far]
  generalize bk_link 18 _ _ _ _ _ _ _ _ _ _ _ - _ = j
  --> j : ℕ
  --> ⊢ Walks (Below t) (fun x_1 => go x_1 (randint x_1 1 2305843009213693952) (randint x_1 3 2305843009213693952) (randint x_1 5 2305843009213693952) (pack q) ((salt * count + i) % 1048576) (if w0 = 0 then x else bk_chain 18 s p1 p2 p3 p4 p5 p6 p7 w0 w1 w2 w3 w4 (pack q + 562973320) (an / 4096 % 512) x) (c1 + j)) ((ρ ↑j * val s u (update X u q) fun y => (z * ratios s R (u + 1) y).re) / ρ (1920 - ↑c1))
  replace N := (C.near h P g N).mono (f := budget s u) (by
    --> ⊢ (budget s (t / 2 + 1) + ∑ l ∈ range (bk_k s), if bk_under s l = u then 1.42 else 0) ≤ budget s u
    grw [budget, budget, sub_add, ← sum_sub_distrib, sub_le_sub_iff_left]
    --> ⊢ (∑ l ∈ range (bk_k s), if bk_under s l < u then 1.42 else 0) ≤ ∑ x ∈ range (bk_k s), ((if bk_under s x < t / 2 + 1 then 1.42 else 0) - if bk_under s x = u then 1.42 else 0)
    exact sum_le_sum fun l _ => by unfold u; clear * -; /-> l : ℕ  ⊢ (if bk_under s l < t / 2 then 1.42 else 0) ≤ (if bk_under s l < t / 2 + 1 then 1.42 else 0) - if bk_under s l = t / 2 then 1.42 else 0 -/ split_ifs <;> first | omega | norm_num)
  --> N : Near (if w0 = 0 then x else bk_chain 18 s p1 p2 p3 p4 p5 p6 p7 w0 w1 w2 w3 w4 (pack q + 562973320) (bk_last s u (bk_k s)) x) (z * ∏ l ∈ range (bk_k s), if bk_under s l = u then R l (q - X (bk_over s l)) else 1) (budget s u)
  rw [b, val_congr (G := fun y => ((z * ∏ l ∈ range (bk_k s), if bk_under s l = u then R l (q - X (bk_over s l)) else 1) * ratios s R u y).re) fun y _ e => ?_]
  swap
  --> y : ℕ → Vec;  x✝ : ∀ l < u, y l ∈ cube 504;  e : ∀ (l : ℕ), u ≤ l → y l = update X u q l
  --> ⊢ (z * ratios s R (u + 1) y).re = ((z * ∏ l ∈ range (bk_k s), if bk_under s l = u then R l (q - X (bk_over s l)) else 1) * ratios s R u y).re
  · simp only [ratios, mul_assoc, ← prod_mul_distrib]
    --> ⊢ (z * ∏ l ∈ range (bk_k s), if bk_under s l < u + 1 then R l (y (bk_under s l) - y (bk_over s l)) else 1).re = (z * ∏ x ∈ range (bk_k s), (if bk_under s x = u then R x (q - X (bk_over s x)) else 1) * if bk_under s x < u then R x (y (bk_under s x) - y (bk_over s x)) else 1).re
    refine congrArg (fun x => (z * x).re) (prod_congr rfl fun l hl => ?_)
    --> l : ℕ;  hl : l ∈ range (bk_k s)
    --> ⊢ (if bk_under s l < u + 1 then … else 1) = (if bk_under s l = u then R l (q - X (bk_over s l)) else 1) * if bk_under s l < u then R l (y (bk_under s l) - y (bk_over s l)) else 1
    have := (under_lt S (mem_range.1 hl)).1
    --> this : bk_under s l < bk_over s l
    clear * - e this; clear_value u
    obtain a | rfl | a := lt_trichotomy (bk_under s l) u <;> simp (disch := omega) [if_pos, if_neg, e]
  replace hc := (C.le (p := (bk_under s · = u)) (x := fun l => q - X (bk_over s l))).trans (hc.trans (rho_anti (x := 1920 - (c1 + j : ℕ)) (by grw [← Nat.le_add_right])))
  --> hc : ‖z * ∏ l ∈ range (bk_k s), if bk_under s l = u then R l (q - X (bk_over s l)) else 1‖ ≤ ρ (1920 - ↑(c1 + j))
  --> ⊢ (long)
  generalize (if w0 = 0 then x else _) = x1, z * ∏ l ∈ _, _ = z1 at N hc ⊢
  --> x1 : ℕ;  z1 : ℂ;  N : Near x1 z1 (budget s u);  hc : ‖z1‖ ≤ ρ (1920 - ↑(c1 + j))
  --> ⊢ Walks (Below t) (fun x => go x (randint x 1 2305843009213693952) (randint x 3 2305843009213693952) (randint x 5 2305843009213693952) (pack q) ((salt * count + i) % 1048576) x1 (c1 + j)) ((ρ ↑j * val s u (update X u q) fun y => (z1 * ratios s R u y).re) / ρ (1920 - ↑c1))
  rw [show ∀ v, ρ j * v / ρ (1920 - c1) = v / ρ (1920 - (c1 + j : ℕ)) by simp only [Nat.cast_add, rho_sub, rho_add]; intro; field, g.val_eq S]
  --> ⊢ Walks (Below t) … ((if t < 2 then (z1 * ratios s R u (update X u q)).re else rest s (t - 1 - t % 2) (update X u q) fun y => (z1 * ratios s R u y).re) / ρ (1920 - ↑(c1 + j)))
  unfold go
  by_cases a : t < 2 <;> simp only [a, if_true, if_false]
  --> a : t < 2
  --> ⊢ Walks (Below t) (fun x => bk_close (x1 / 4294967296 + 72) (bk_width (c1 + j))) (… / ρ (1920 - ↑(c1 + j)))
  · simp only [u, Nat.div_eq_of_lt a, ratios, budget, Nat.not_lt_zero, if_false, prod_const_one, mul_one] at N ⊢
    --> N : Near x1 z1 (72 - ∑ x ∈ range (bk_k s), 0)
    --> ⊢ Walks (Below t) (fun x => bk_close (x1 / 4294967296 + 72) (bk_width (c1 + j))) (z1.re / ρ (1920 - ↑(c1 + j)))
    exact .close (by simpa using N) (by simp) hc
  --> a : ¬t < 2  ⊢ (long)
  replace a : t - 1 - t % 2 < t ∧ u = (t - 1 - t % 2) / 2 + 1 := by clear * - a; omega
  have := fun {n salt} => ih _ a.1 (n := n) (salt := salt) (by rw [← a.2]; exact g) (P.next u q) (by rw [← a.2]; exact N) hc
  rw [← a.2] at this
  exact this.mono (sub a.1)

theorem Chain.walks (C : Chain s w0 w1 w2 w3 w4 R) {c : ℕ} (N : Near x z (1.42 * bk_k s + 1.67 * bk_nv s)) (hc : ‖z‖ ≤ ρ (1920 - c)) :
    Walks .univ (bk_walks · s n w0 w1 w2 w3 w4 x c)
      ((z * ∑ x ∈ funs (cube 504) (bk_v s - 1) 0, mass s x * ∏ l ∈ range (bk_k s), R l (x (bk_under s l) - x (bk_over s l))).re / ρ (1920 - c)) := by
  have e : (2 * bk_v s - 3) / 2 + 1 = bk_v s - 1 := by have := S.two_le; /-> this : 2 ≤ bk_v s -/ omega
  have a (l) (h : l ∈ range (bk_k s)) : bk_under s l < bk_v s - 1 := by have := under_lt S (mem_range.1 h); /-> this : bk_under s l < bk_over s l ∧ bk_over s l < bk_v s -/ omega
  refine (C.walk S (rest_start S).1 .start (N.mono ?_) hc).mono.imp ?_
  --> ⊢ 1.42 * ↑(bk_k s) + 1.67 * ↑(bk_nv s) ≤ budget s ((2 * bk_v s - 3) / 2 + 1)
  · rw [budget, e, sum_congr rfl fun l h => if_pos (a l h)]; grw [sum_const, card_range, nsmul_eq_mul, S.k_le, S.nv_le]; /-> ⊢ 1.42 * ↑18 + 1.67 * ↑9 ≤ 72 - ↑18 * 1.42 -/ norm_num
  --> ⊢ 2 ^ 52 * (1 + … / ρ (1920 - ↑c)) ≤ 2 ^ 52 * (1 + (rest s (2 * bk_v s - 3) 0 fun y => (z * ratios s R ((2 * bk_v s - 3) / 2 + 1) y).re) / ρ (1920 - ↑c))
  · simp +contextual only [rest_start S, e, val, mass, ratios, a, if_true, mul_sum, Complex.re_sum, mul_left_comm z, Complex.re_ofReal_mul, le_refl]

theorem sum_mass : ∑ x ∈ funs (cube 504) (bk_v s - 1) 0, mass s x ≤ ρ (bk_drop s) := by
  have h := chain_zero.walks S (n := 0) (c := 1920) ((near_sign 0).mono (by positivity)) (by simp [rho_zero])
  --> h : Walks Set.univ (fun x => bk_walks x s 0 0 0 0 0 0 (bk_sign 0) 1920) (((-1) ^ 0 * ∑ x ∈ funs (cube 504) (bk_v s - 1) 0, ↑(mass s x) * ∏ l ∈ range (bk_k s), 1 l (x (bk_under s l) - x (bk_over s l))).re / ρ (1920 - ↑1920))
  simp [rho_zero, bk_sign] at h
  --> h : Walks Set.univ (fun x => bk_walks x s 0 0 0 0 0 0 9223372037928517632 1920) (∑ x ∈ funs (cube 504) (bk_v s - 1) 0, mass s x)
  generalize ∑ x ∈ _, mass s x = v at *
  --> v : ℝ;  h : Walks Set.univ (fun x => bk_walks x s 0 0 0 0 0 0 9223372037928517632 1920) v
  --> ⊢ v ≤ ρ ↑(bk_drop s)
  by_cases h0 : bk_drop s = 0
  --> h0 : bk_drop s = 0
  · rw [h0, Nat.cast_zero, rho_zero]; /-> ⊢ v ≤ 1 -/ linarith [h.value_le]
  --> h0 : ¬bk_drop s = 0
  by_contra! hv
  --> hv : ρ ↑(bk_drop s) < v  ⊢ False
  let f (x : ℕ) : ℝ := ((x - 4503599627370496 + 1048575) / 1048576 : ℕ) / 4294967296
  have hf (x : ℕ) (h : (x : ℝ) ≤ 2 ^ 53) : f x ≤ 1 ∧ x ≤ 2 ^ 52 * (1 + f x) := by
    have (u K : ℕ) : x - K = u → u ≤ 4503599627370496 → (u + 1048575) / 1048576 ≤ 4294967296 ∧ x ≤ K + 1048576 * ((u + 1048575) / 1048576) := by clear * -; omega
    obtain ⟨a, b⟩ := this _ 4503599627370496 rfl (Nat.sub_le_of_le_add (mod_cast h))
    --> a : (x - 4503599627370496 + 1048575) / 1048576 ≤ 4294967296
    --> b : x ≤ 4503599627370496 + 1048576 * ((x - 4503599627370496 + 1048575) / 1048576)
    unfold f; generalize (_ / 1048576 : ℕ) = y at a b ⊢
    --> y : ℕ;  a : y ≤ 4294967296;  b : x ≤ 4503599627370496 + 1048576 * y
    --> ⊢ ↑y / 4294967296 ≤ 1 ∧ ↑x ≤ 2 ^ 52 * (1 + ↑y / 4294967296)
    rify at a b; /-> a : ↑y ≤ 4294967296;  b : ↑x ≤ 4503599627370496 + 1048576 * ↑y -/ constructor <;> linarith only [a, b]
  have g := h.1.ofCast.map f
  --> g : Simple Set.univ fun d => f (bk_walks d s 0 0 0 0 0 0 9223372037928517632 1920)
  replace g : Lin _ _ (ρ (bk_drop s)) 1 := ⟨g, fun d => (hf _ (h.2 d)).1, by
    --> ⊢ ρ ↑(bk_drop s) ≤ E fun d => f (bk_walks d s 0 0 0 0 0 0 9223372037928517632 1920)
    have := h.3.trans (E_mono h.1 (g.map fun x => 2 ^ 52 * (1 + x)) fun d => (hf _ (h.2 d)).2)
    --> this : 2 ^ 52 * (1 + v) ≤ E fun d => 2 ^ 52 * (1 + f (bk_walks d s 0 0 0 0 0 0 9223372037928517632 1920))
    simp at this; /-> this : v ≤ E fun d => f (bk_walks d s 0 0 0 0 0 0 9223372037928517632 1920) -/ linarith only [this, hv]⟩
  --> g : Lin Set.univ (fun d => f (bk_walks d s 0 0 0 0 0 0 9223372037928517632 1920)) (ρ ↑(bk_drop s)) 1
  suffices ∀ n t y, Safe .univ (bk_test · n s t y) y by
    --> this : ∀ (n t : ℕ) (y : ℝ), Safe Set.univ (fun x => bk_test x n s t y) y
    have := ((this ..).part (S := .univ) _).final hR.place.1.2.2.1 fun d e => (e s S.lt).resolve_left h0
    --> this : 20.75 ≤ 0 + 20.73
    norm_num at this
  intro n t y
  --> n t : ℕ;  y : ℝ
  induction n using Nat.strong_induction_on generalizing y with | _ n ih
  --> ih : ∀ m < n, ∀ (y : ℝ), Safe Set.univ (fun x => bk_test x m s t y) y
  unfold bk_test; split_ifs with a
  --> a : n = 0 ∨ y ≤ 0  ⊢ Safe Set.univ (fun x => y) y
  · exact .const le_rfl
  --> a : ¬(n = 0 ∨ y ≤ 0)
  --> ⊢ Safe Set.univ (fun x => bk_test (part x 1) (n - 1) s t (y + (↑t * bk_ln * bk_count (part x 0) s (bk_trials s) - (1 - bk_pw (16777216 + t)) * (↑(bk_trials s) * bk_pw (16777216 + bk_drop s))))) y
  replace g := ((g.safe_count (fun _ => by positivity) (t := t * bk_ln) (by unfold bk_ln; positivity)).iid (bk_trials s)).congr
    (Y := fun d => t * bk_ln * bk_count d s (bk_trials s)) fun d => by simp only [bk_count, f, Nat.cast_sum, sum_div, mul_sum]
  --> g : Safe {k | k.1 = true ∧ k.2 < bk_trials s} (fun d => ↑t * bk_ln * bk_count d s (bk_trials s)) (↑(bk_trials s) * ((1 - Real.exp (-(↑t * bk_ln))) * ρ ↑(bk_drop s)))
  replace g := g.part (S := {sub 0}) 0
  --> g : Safe {sub 0} (fun d => ↑t * bk_ln * bk_count (part d 0) s (bk_trials s)) …
  pr_bind fun d => _ * bk_count (part d 0) _ _
  --> ⊢ Safe Set.univ (andThen (fun d => ↑t * bk_ln * bk_count (part d 0) s (bk_trials s)) fun r d => bk_test (part d 1) (n - 1) s t (y + (r - …))) y
  refine .bind (U := {sub 0}) g.1 (fun x => y + (x - _)) (fun d => (ih _ (Nat.sub_one_lt (a <| .inl ·)) _).part 1) ?_
  --> ⊢ Safe {sub 0} (fun d => y + (… - …)) y
  simp only [pw_eq, pw_off]
  --> ⊢ Safe {sub 0} (fun d => y + (… - (1 - ρ ↑t) * (↑(bk_trials s) * ρ ↑(bk_drop s)))) y
  exact ((g.const_add (y - (1 - ρ t) * (bk_trials s * ρ (bk_drop s)))).congr fun _ => by ring).imp (le_of_eq (by ring))

end Place
end
end Hub.Bulk
end

section -- Hub.Bulk.Place
/-! The sum over positions, for one assignment of frequencies or for a list. The latter breaks the 48 symmetries. -/

namespace Hub.Bulk
noncomputable section
open Finset Numerics Prob Chance Function

def posSum (s : ℕ) : ((ℕ → ℕ) → ℝ) →ₗ[ℝ] ℝ := ∑ x ∈ funs (cube 504) (bk_v s - 1) 0, Place.mass s x • .proj (Place.ids s x)

theorem posSum_apply (s V) : posSum s V = ∑ x ∈ funs (cube 504) (bk_v s - 1) 0, Place.mass s x * V (Place.ids s x) := by simp [posSum]

variable {s n : ℕ} {ν : ℕ → Freq} {V : (ℕ → ℕ) → ℝ}

namespace Place

def cmp (g : ℕ) (x : ℤ) : ℕ := if g = 1 then min (x + 1).toNat 2 else g
def col (n : ℕ) (x : ℕ → Vec) (i : Fin 3) : ℤ := ∑ u ∈ range n, x u i * 2000 ^ u
def tie (g0 g1 g2 : ℕ) : ℝ := if g0 * g1 * g2 = 0 then 0 else 1 / bk_fixers g0 g1 g2
def chamber (g0 g1 g2 : ℕ) (x : Vec) : ℝ := tie (cmp g0 (x 0 - x 1)) (cmp g1 (x 1 - x 2)) (cmp g2 (x 2))

theorem cmp_zero (g) : cmp g 0 = g := by simp +contextual [cmp]

theorem chamber_succ {x : ℕ → Vec} (h : ∀ u < n, x u ∈ cube 504) (g0 g1 g2) : chamber g0 g1 g2 (col (n + 1) x) =
    chamber (cmp g0 (x n 0 - x n 1)) (cmp g1 (x n 1 - x n 2)) (cmp g2 (x n 2)) (col n x) := by
  have a (i) : 2 * (col n x i).natAbs < 2000 ^ n := by
    induction n with
    --> h : ∀ u < 0, x u ∈ cube 504  ⊢ 2 * (col 0 x i).natAbs < 2000 ^ 0
    | zero => simp [col]
    | succ n ih =>
      --> ih : (∀ u < n, x u ∈ cube 504) → 2 * (col n x i).natAbs < 2000 ^ n;  h : ∀ u < n + 1, x u ∈ cube 504
      --> ⊢ 2 * (col (n + 1) x i).natAbs < 2000 ^ (n + 1)
      have := ih fun u hu => h u (by omega)
      --> this : 2 * (col n x i).natAbs < 2000 ^ n
      grw [col, sum_range_succ, Int.natAbs_add_le, Int.natAbs_mul, mem_cube.1 (h n (by simp)) i]
      --> ⊢ 2 * ((∑ x_1 ∈ range n, x x_1 i * 2000 ^ x_1).natAbs + 504 * (2000 ^ n).natAbs) < 2000 ^ (n + 1)
      simp [col] at this ⊢; /-> this : 2 * (∑ u ∈ range n, x u i * 2000 ^ u).natAbs < 2000 ^ n  ⊢ 2 * ((∑ x_1 ∈ range n, x x_1 i * 2000 ^ x_1).natAbs + 504 * 2000 ^ n) < 2000 ^ (n + 1) -/ omega
  have b (g a b) (h : Int.natAbs a < 2000 ^ n) : cmp (cmp g b) a = cmp g (a + b * 2000 ^ n) := by
    zify at h
    --> h : |a| < 2000 ^ n
    rw [abs_lt] at h
    --> h : -2000 ^ n < a ∧ a < 2000 ^ n
    have : b < 0 ∧ a + b * 2000 ^ n < 0 ∨ b = 0 ∧ a + b * 2000 ^ n = a ∨ 0 < b ∧ 0 < a + b * 2000 ^ n :=
      (lt_trichotomy b 0).imp (fun c => ⟨c, by nlinarith⟩) (.imp (by simp) fun c => ⟨c, by nlinarith⟩)
    clear * - this; generalize a + _ = c at *; /-> c : ℤ;  this : b < 0 ∧ c < 0 ∨ b = 0 ∧ c = a ∨ 0 < b ∧ 0 < c  ⊢ cmp (cmp g b) a = cmp g c -/ grind [cmp]
  have := a 0; have := a 1; have := a 2
  --> this✝¹ : 2 * (col n x 0).natAbs < 2000 ^ n;  this✝ : 2 * (col n x 1).natAbs < 2000 ^ n
  --> this : 2 * (col n x 2).natAbs < 2000 ^ n
  rw [chamber, chamber, b, b, b] <;> try omega
  --> ⊢ tie (cmp g0 (col (n + 1) x 0 - col (n + 1) x 1)) (cmp g1 (col (n + 1) x 1 - col (n + 1) x 2)) (cmp g2 (col (n + 1) x 2)) = tie (cmp g0 (col n x 0 - col n x 1 + (x n 0 - x n 1) * 2000 ^ n)) (cmp g1 (col n x 1 - col n x 2 + (x n 1 - x n 2) * 2000 ^ n)) (cmp g2 (col n x 2 + x n 2 * 2000 ^ n))
  simp only [col, sum_range_succ]; ring_nf

def flip3 (σ : Equiv.Perm (Fin 3)) (e : Fin 3 → ℤˣ) : Vec ≃+ Vec where
  toFun x i := e i * x (σ i)
  invFun x i := e (σ.symm i) * x (σ.symm i)
  left_inv x := by simp [← mul_assoc]
  right_inv x := by simp [← mul_assoc]
  map_add' x y := by ext; /-> x✝ : Fin 3  ⊢ ↑(e x✝) * (x + y) (σ x✝) = ((fun i => ↑(e i) * x (σ i)) + fun i => ↑(e i) * y (σ i)) x✝ -/ simp [mul_add]

theorem sum_chamber (I : (Vec → ℝ) → ℝ) (add : ∀ f g, I (fun x => f x + g x) = I f + I g) (mul : ∀ c f, I (c * f ·) = c * I f)
    (h : ∀ σ e (f : Vec → ℝ), I (fun x => f (flip3 σ e x)) = I f) : 48 * I (chamber 1 1 1) = I (chamber 2 2 2) := by
  have c (x : ℤ) : cmp 1 x = if x < 0 then 0 else if 0 < x then 2 else 1 := by grind [cmp]
  have sign (i : Fin 3) (f : Vec → ℝ) (hf : ∀ x, f (flip3 1 (Pi.mulSingle i (-1)) x) = f x) : I (fun x => cmp 1 (x i) * f x) = I f := by
    refine mul_left_cancel₀ two_ne_zero ?_
    --> ⊢ (2 * I fun x => ↑(cmp 1 (x i)) * f x) = 2 * I f
    nth_rw 1 [two_mul, ← h 1 (Pi.mulSingle i (-1)), ← add, ← mul]
    --> ⊢ (I fun x => ↑(cmp 1 ((flip3 1 (Pi.mulSingle i (-1))) x i)) * f ((flip3 1 (Pi.mulSingle i (-1))) x) + ↑(cmp 1 (x i)) * f x) = I fun x => 2 * f x
    congr; ext x
    --> x : Vec
    --> ⊢ ↑(cmp 1 ((flip3 1 (Pi.mulSingle i (-1))) x i)) * f ((flip3 1 (Pi.mulSingle i (-1))) x) + ↑(cmp 1 (x i)) * f x = 2 * f x
    rw [hf, ← add_mul]; congr
    --> ⊢ ↑(cmp 1 ((flip3 1 (Pi.mulSingle i (-1))) x i)) + ↑(cmp 1 (x i)) = 2
    simp [flip3, c]; /-> ⊢ ((if 0 < x i then 0 else if x i < 0 then 2 else 1) + if x i < 0 then 0 else if 0 < x i then 2 else 1) = 2 -/ grind
  have : I (fun x => cmp 1 (x 0) * (cmp 1 (x 1) * (cmp 1 (x 2) * 1))) = I (chamber 2 2 2) := by
    rw [sign, sign, sign]
    --> ⊢ (I fun x => 1) = I (chamber 2 2 2)
    · congr; ext; /-> x✝ : Vec  ⊢ 1 = chamber 2 2 2 x✝ -/ simp [chamber, cmp, tie, bk_fixers]
    --> ⊢ ∀ (x : Vec), 1 = 1
    all_goals simp [flip3]
  let f (x) := chamber 1 1 1 x + chamber 1 1 1 (flip3 (.swap 0 1) 1 x)
  have e : I (fun x => 8 * (f x + f (flip3 (.swap 0 2) 1 x) + f (flip3 (.swap 1 2) 1 x))) = 48 * I (chamber 1 1 1) := by
    simp only [mul, add, h]; simp only [f, add, h]; /-> ⊢ 8 * (I (chamber 1 1 1) + I (chamber 1 1 1) + (I (chamber 1 1 1) + I (chamber 1 1 1)) + (I (chamber 1 1 1) + I (chamber 1 1 1))) = 48 * I (chamber 1 1 1) -/ ring
  rw [← e, ← this]
  --> ⊢ (I fun x => 8 * (f x + f ((flip3 (Equiv.swap 0 2) 1) x) + f ((flip3 (Equiv.swap 1 2) 1) x))) = I fun x => ↑(cmp 1 (x 0)) * (↑(cmp 1 (x 1)) * (↑(cmp 1 (x 2)) * 1))
  congr; ext x
  --> x : Vec
  --> ⊢ 8 * (f x + f ((flip3 (Equiv.swap 0 2) 1) x) + f ((flip3 (Equiv.swap 1 2) 1) x)) = ↑(cmp 1 (x 0)) * (↑(cmp 1 (x 1)) * (↑(cmp 1 (x 2)) * 1))
  simp [f, chamber, flip3, Equiv.swap_apply_def]
  --> ⊢ 8 * (tie (cmp 1 (x 0 - x 1)) (cmp 1 (x 1 - x 2)) (cmp 1 (x 2)) + tie (cmp 1 (x 1 - x 0)) (cmp 1 (x 0 - x 2)) (cmp 1 (x 2)) + (tie (cmp 1 (x 2 - x 1)) (cmp 1 (x 1 - x 0)) (cmp 1 (x 0)) + tie (cmp 1 (x 1 - x 2)) (cmp 1 (x 2 - x 0)) (cmp 1 (x 0))) + (tie (cmp 1 (x 0 - x 2)) (cmp 1 (x 2 - x 1)) (cmp 1 (x 1)) + tie (cmp 1 (x 2 - x 0)) (cmp 1 (x 0 - x 1)) (cmp 1 (x 1)))) = ↑(cmp 1 (x 0)) * (↑(cmp 1 (x 1)) * ↑(cmp 1 (x 2)))
  generalize x 0 = a, x 1 = b, x 2 = d
  --> a b d : ℤ
  --> ⊢ 8 * (tie (cmp 1 (a - b)) (cmp 1 (b - d)) (cmp 1 d) + tie (cmp 1 (b - a)) (cmp 1 (a - d)) (cmp 1 d) + (tie (cmp 1 (d - b)) (cmp 1 (b - a)) (cmp 1 a) + tie (cmp 1 (b - d)) (cmp 1 (d - a)) (cmp 1 a)) + (tie (cmp 1 (a - d)) (cmp 1 (d - b)) (cmp 1 b) + tie (cmp 1 (d - a)) (cmp 1 (a - b)) (cmp 1 b))) = ↑(cmp 1 a) * (↑(cmp 1 b) * ↑(cmp 1 d))
  clear * - c
  wlog h : b ≤ a ∧ d ≤ b
  --> h : ¬(b ≤ a ∧ d ≤ b)
  · obtain h | h | h | h | h : d ≤ a ∧ b ≤ d ∨ a ≤ b ∧ d ≤ a ∨ d ≤ b ∧ a ≤ d ∨ a ≤ d ∧ b ≤ a ∨ b ≤ d ∧ a ≤ b := by omega
    all_goals linarith only [this c _ _ _ h]
  --> h : b ≤ a ∧ d ≤ b
  simp only [c]
  obtain h1 | h1 := h.1.eq_or_lt <;> obtain h2 | h2 := h.2.eq_or_lt <;> obtain h3 | h3 | h3 := lt_trichotomy d 0 <;>
    simp (disch := omega) only [if_pos, if_neg] <;> norm_num [tie, bk_fixers]

theorem sym3_flip {α} {f : ℕ → ℕ → ℕ → α} (h : Model.Sym3 f) (σ e x) : atAbs f (flip3 σ e x) = atAbs f x := by
  have : ∀ σ : Equiv.Perm (Fin 3), (σ 0, σ 1, σ 2) ∈ [(0, 1, 2), (0, 2, 1), (1, 0, 2), (1, 2, 0), (2, 0, 1), (2, 1, 0)] := by decide
  simp [atAbs, flip3, Int.natAbs_mul] at this ⊢
  --> this : ∀ (σ : Equiv.Perm (Fin 3)), σ 0 = 0 ∧ σ 1 = 1 ∧ σ 2 = 2 ∨ σ 0 = 0 ∧ σ 1 = 2 ∧ σ 2 = 1 ∨ σ 0 = 1 ∧ σ 1 = 0 ∧ σ 2 = 2 ∨ σ 0 = 1 ∧ σ 1 = 2 ∧ σ 2 = 0 ∨ σ 0 = 2 ∧ σ 1 = 0 ∧ σ 2 = 1 ∨ σ 0 = 2 ∧ σ 1 = 1 ∧ σ 2 = 0
  --> ⊢ f (x (σ 0)).natAbs (x (σ 1)).natAbs (x (σ 2)).natAbs = f (x 0).natAbs (x 1).natAbs (x 2).natAbs
  obtain e | e | e | e | e | e := this σ <;> simp only [e, (h _ _ _).1, (h _ _ _).2]

def cell (s : ℕ) (V : (ℕ → ℕ) → ℝ) (n g0 g1 g2 : ℕ) (x : ℕ → Vec) : ℝ := chamber g0 g1 g2 (col n x) * V (ids s x)

theorem val_two : val s (bk_v s - 1) 0 (cell s V n 2 2 2) = posSum s V := by simp [val, mass, cell, posSum_apply, chamber, cmp, tie, bk_fixers]

theorem val_one : 48 * val s (bk_v s - 1) 0 (cell s V n 1 1 1) = posSum s V := by
  refine (sum_chamber (fun f => val s _ 0 fun x => f (col n x) * V (ids s x)) (by simp [val, add_mul, mul_add, sum_add_distrib])
    (by simp [val, mul_assoc, mul_left_comm, mul_sum]) fun σ e f => ?_).trans val_two
  --> σ : Equiv.Perm (Fin 3);  e : Fin 3 → ℤˣ;  f : Vec → ℝ
  --> ⊢ (val s (bk_v s - 1) 0 fun x => (fun x => f ((flip3 σ e) x)) (col n x) * V (ids s x)) = val s (bk_v s - 1) 0 fun x => f (col n x) * V (ids s x)
  have a (x r) : flip3 σ e x ∈ cube r ↔ x ∈ cube r := by simp only [cube_hi, sym3_flip (f := md_hi) (Model.sym3_sorted fun _ a _ _ => a)]
  refine sum_equiv (.piCongrRight fun _ => flip3 σ e) (by simp [mem_funs, a]) fun y _ => congrArg₂ _ ?_ (congrArg₂ (f · * V ·) ?_ ?_)
  --> y : ℕ → Vec;  x✝ : y ∈ funs (cube 504) (bk_v s - 1) 0
  --> ⊢ links s (bk_v s - 1) y = links s (bk_v s - 1) ((Equiv.piCongrRight fun x => ↑(flip3 σ e)) y)
  · change _ = links s _ fun w => flip3 σ e (y w)
    --> ⊢ links s (bk_v s - 1) y = links s (bk_v s - 1) fun w => (flip3 σ e) (y w)
    classical
    simp [links, link, linkCost, kc, ← map_sub, a, sym3_flip sym3_id, show ∀ x, atAbs bk_kc x = bk_kci (atAbs bk_id x) from fun _ => rfl]
  --> y : ℕ → Vec;  x✝ : y ∈ funs (cube 504) (bk_v s - 1) 0
  --> ⊢ (flip3 σ e) (col n y) = col n ((Equiv.piCongrRight fun x => ↑(flip3 σ e)) y)
  · ext; /-> x✝ : Fin 3  ⊢ (flip3 σ e) (col n y) x✝ = col n ((Equiv.piCongrRight fun x => ↑(flip3 σ e)) y) x✝ -/ simp [col, flip3, mul_sum, mul_assoc]
  --> y : ℕ → Vec;  x✝ : y ∈ funs (cube 504) (bk_v s - 1) 0
  --> ⊢ ids s y = ids s ((Equiv.piCongrRight fun x => ↑(flip3 σ e)) y)
  · ext; /-> ⊢ ids s y x✝ = ids s ((Equiv.piCongrRight fun x => ↑(flip3 σ e)) y) x✝ -/ simp [ids, ← map_sub, sym3_flip sym3_id]

theorem atAbs_line {α} (f : ℕ → ℕ → ℕ → α) (x : ℕ → Vec) (l) :
    atAbs f (x (bk_site s (bk_a s l)) - x (bk_site s (bk_b s l))) = atAbs f (x (bk_under s l) - x (bk_over s l)) := by
  obtain h | h := le_total (bk_site s (bk_a s l)) (bk_site s (bk_b s l)) <;> simp [bk_under, bk_over, h]
  --> h : bk_site s (bk_b s l) ≤ bk_site s (bk_a s l)
  --> ⊢ … = atAbs f (x (bk_site s (bk_b s l)) - x (bk_site s (bk_a s l)))
  rw [← neg_sub]; /-> ⊢ atAbs f (-…) = atAbs f (x (bk_site s (bk_b s l)) - x (bk_site s (bk_a s l))) -/ simp only [atAbs, Pi.neg_apply, Int.natAbs_neg]

variable [Ready] (S : Skel s) (hV : ∀ i, Ids s i → Good (fun d => eighteen (bk_list d s) i) (V i))
include S hV

theorem good_place {t x g0 g1 g2 p1 p2 p3 p4 p5 p6 p7} (h : State s (t / 2 + 1) x) (P : Pos x p1 p2 p3 p4 p5 p6 p7) :
    Good (bk_place · t s g0 g1 g2 p1 p2 p3 p4 p5 p6 p7 · ·) (rest s t x (cell s V (t / 2 + 1) g0 g1 g2)) := by
  induction t using Nat.strong_induction_on generalizing x g0 g1 g2 p1 p2 p3 p4 p5 p6 p7 with | _ t ih
  --> ih : ∀ m < t, ∀ {x : ℕ → Vec} {g0 g1 g2 p1 p2 p3 p4 p5 p6 p7 : ℕ}, State s (m / 2 + 1) x → Pos x p1 p2 p3 p4 p5 p6 p7 → Good (fun x1 x2 x3 => bk_place x1 m s g0 g1 g2 p1 p2 p3 p4 p5 p6 p7 x2 x3) (rest s m x (cell s V (m / 2 + 1) g0 g1 g2))
  unfold bk_place
  extract_lets u an m e0 ya frame row size pos tot gain far go put kid
  --> u an m e0 ya frame row size pos tot gain far : ℕ;  go : Draw → ℕ → ℕ → ℕ → ℕ → ℕ → ℕ → ℝ
  --> put : Draw → ℕ → ℕ → ℕ → ℕ → ℝ;  kid : Draw → ℕ → ℕ → ℕ → ℝ;  run✝ : Draw → ℕ → ℕ → ℕ → ℕ → ℕ → ℝ
  --> ⊢ Good (fun x1 x2 x3 => run✝ x1 pos (size + 1) (x2 + gain) x3 (bk_theta s 1 - bk_slack s * (u + 1) / (bk_v s + 1))) …
  obtain ⟨f, v, r, a, -, last, H⟩ := h.stage S (u := u) (an := an) (m := m) (ya := ya) (frame := frame) (row := row) (size := size) (gain := gain)
    (F := cell s V (u + 1) g0 g1 g2) P zero_le_one (fun y => by
      --> y : ℕ → Vec  ⊢ cell s V (u + 1) g0 g1 g2 y ≤ 1
      unfold cell chamber tie; split; /-> h✝ : cmp g0 (col (u + 1) y 0 - col (u + 1) y 1) * cmp g1 (col (u + 1) y 1 - col (u + 1) y 2) * cmp g2 (col (u + 1) y 2) = 0  ⊢ 0 * V (ids s y) ≤ 1 -/ simp
      --> h✝ : ¬cmp g0 (col (u + 1) y 0 - col (u + 1) y 1) * cmp g1 (col (u + 1) y 1 - col (u + 1) y 2) * cmp g2 (col (u + 1) y 2) = 0
      --> ⊢ 1 / ↑(bk_fixers (cmp g0 (col (u + 1) y 0 - col (u + 1) y 1)) (cmp g1 (col (u + 1) y 1 - col (u + 1) y 2)) (cmp g2 (col (u + 1) y 2))) * V (ids s y) ≤ 1
      grw [(hV _ (ids_spec s y)).1, one_div, Nat.cast_inv_le_one, one_mul]) ⟨rfl, rfl, rfl, rfl, rfl, rfl, rfl, rfl⟩
  --> f : ℕ → ℕ;  v : ℕ → ℝ;  r : Row row (size + 1) f
  --> a : rest s t x (cell s V (u + 1) g0 g1 g2) ≤ ρ ↑gain * ((∑ o ∈ range (size + 1), ρ ↑(f o) * v o) / ρ ↑(bk_tot row))
  --> last : v size = if t % 2 = 0 then 1 else rest s (t - 1) x (cell s V (u + 1) g0 g1 g2)
  refine ((r.good 30 kid _ (fun o ho => ?_) le_rfl (t := bk_theta s 1 - bk_slack s * (u + 1) / (bk_v s + 1))).shift gain).imp a
  --> o : ℕ;  ho : o < size + 1  ⊢ Good (fun x => kid x o) (ρ ↑(f o) * v o / ρ ↑(f o))
  rw [mul_div_cancel_left₀ _ (by positivity)]
  --> ⊢ Good (fun x => kid x o) (v o)
  clear a; unfold kid
  --> ⊢ Good (fun x c1 b1 => if o < size then put x (ya + bk_move t o (frame % 64) - 562973320) (bk_baseT (pos + o) + far) c1 b1 else if t % 2 = 0 then bk_pw c1 else bk_place x (t - 1) s g0 g1 g2 p1 p2 p3 p4 p5 p6 p7 c1 b1) (v o)
  obtain a | rfl := Nat.lt_succ_iff_lt_or_eq.1 ho
  swap
  --> ho : size < size + 1
  --> ⊢ Good (fun x c1 b1 => if size < size then put x (ya + bk_move t size (frame % 64) - 562973320) (bk_baseT (pos + size) + far) c1 b1 else …) (v size)
  · simp only [lt_irrefl, if_false, last]; split_ifs with a
    --> a : t % 2 = 0  ⊢ Good (fun x c1 b1 => bk_pw c1) 1
    · exact .const 1 (by simp [pw_eq]) le_rfl le_rfl
    --> a : ¬t % 2 = 0  ⊢ Good (fun x c1 b1 => …) (rest s (t - 1) x (cell s V (u + 1) g0 g1 g2))
    replace a : t - 1 < t ∧ t / 2 = (t - 1) / 2 := by clear * - a; omega
    unfold u; rw [a.2] at h ⊢
    --> h : State s ((t - 1) / 2 + 1) x  ⊢ Good … (rest s (t - 1) x (cell s V ((t - 1) / 2 + 1) g0 g1 g2))
    exact ih _ a.1 h P
  --> a : o < size
  obtain ⟨b, q, e, H⟩ := H o a
  --> b : bk_baseT (bk_row row + o) = f o;  q : ℕ;  e : ya + bk_move t o (frame % 64) - 562973320 = q
  --> H : if q = 562973320 ∨ q = p1 ∨ q = p2 ∨ q = p3 ∨ q = p4 ∨ q = p5 ∨ q = p6 ∨ q = p7 then v o = 0 else ∃ p, q = pack p ∧ State s u (update x u p) ∧ v o = ρ ↑(bk_link 18 s p1 p2 p3 p4 p5 p6 p7 (q + 562973320) (an / 4096 % 512) 3072 - (f o + if t % 2 = 0 then bk_xNear m (frame / 64) 729 else 0)) * val s u (update x u p) (cell s V (u + 1) g0 g1 g2)
  simp only [a, if_true, e, pos, b, put]
  --> ⊢ Good (fun x c1 b1 => if q = 562973320 ∨ q = p1 ∨ q = p2 ∨ q = p3 ∨ q = p4 ∨ q = p5 ∨ q = p6 ∨ q = p7 then 0 else go x q (bk_cmp g0 (bk_coord q 0) (bk_coord q 1)) (bk_cmp g1 (bk_coord q 1) (bk_coord q 2)) (bk_cmp g2 (bk_coord q 2) 520) (c1 + (bk_link 18 s p1 p2 p3 p4 p5 p6 p7 (q + 562973320) e0 3072 - (f o + far))) b1) (v o)
  obtain ⟨a, H⟩ | ⟨a, q, rfl, g, H⟩ := (ite_prop_iff_or ..).1 H
  --> a : q = 562973320 ∨ q = p1 ∨ q = p2 ∨ q = p3 ∨ q = p4 ∨ q = p5 ∨ q = p6 ∨ q = p7;  H : v o = 0
  · simp only [if_pos a]; /-> ⊢ Good (fun x c1 b1 => 0) (v o) -/ exact .zero H.le
  --> q : Vec;  e : ya + bk_move t o (frame % 64) - 562973320 = pack q
  --> H✝ : if pack q = 562973320 ∨ pack q = p1 ∨ pack q = p2 ∨ pack q = p3 ∨ pack q = p4 ∨ pack q = p5 ∨ pack q = p6 ∨ pack q = p7 then v o = 0 else ∃ p, pack q = pack p ∧ State s u (update x u p) ∧ v o = ρ ↑(bk_link 18 s p1 p2 p3 p4 p5 p6 p7 (pack q + 562973320) (an / 4096 % 512) 3072 - (f o + if t % 2 = 0 then bk_xNear m (frame / 64) 729 else 0)) * val s u (update x u p) (cell s V (u + 1) g0 g1 g2)
  --> a : ¬(pack q = 562973320 ∨ pack q = p1 ∨ pack q = p2 ∨ pack q = p3 ∨ pack q = p4 ∨ pack q = p5 ∨ pack q = p6 ∨ pack q = p7)
  --> g : State s u (update x u q)
  --> H : v o = ρ ↑(bk_link 18 s p1 p2 p3 p4 p5 p6 p7 (pack q + 562973320) (an / 4096 % 512) 3072 - …) * val s u (update x u q) (cell s V (u + 1) g0 g1 g2)
  --> ⊢ Good (fun x c1 b1 => if pack q = 562973320 ∨ pack q = p1 ∨ pack q = p2 ∨ pack q = p3 ∨ pack q = p4 ∨ pack q = p5 ∨ pack q = p6 ∨ pack q = p7 then 0 else go x (pack q) (bk_cmp g0 (bk_coord (pack q) 0) (bk_coord (pack q) 1)) (bk_cmp g1 (bk_coord (pack q) 1) (bk_coord (pack q) 2)) (bk_cmp g2 (bk_coord (pack q) 2) 520) (c1 + (bk_link 18 s p1 p2 p3 p4 p5 p6 p7 (pack q + 562973320) e0 3072 - (f o + far))) b1) (v o)
  have q5 : q ∈ cube 504 := by simpa using g.cube S u
  have c (g) : ∀ i j : Fin 3, bk_cmp g (bk_coord (pack q) i) (bk_coord (pack q) j) = cmp g (q i - q j) ∧ bk_cmp g (bk_coord (pack q) i) 520 = cmp g (q i) := fun i j => by
    --> g : ℕ;  i j : Fin 3
    --> ⊢ bk_cmp g (bk_coord (pack q) ↑i) (bk_coord (pack q) ↑j) = cmp g (q i - q j) ∧ bk_cmp g (bk_coord (pack q) ↑i) 520 = cmp g (q i)
    have a := coord_pack q5 i; have b := coord_pack q5 j
    --> a : ↑(bk_coord (pack q) ↑i) = q i + 520;  b : ↑(bk_coord (pack q) ↑j) = q j + 520
    clear * - a b; unfold bk_cmp cmp; /-> ⊢ ((if g = 1 then min (bk_coord (pack q) ↑i + 1 - bk_coord (pack q) ↑j) 2 else g) = if g = 1 then min (q i - q j + 1).toNat 2 else g) ∧ (if g = 1 then min (bk_coord (pack q) ↑i + 1 - 520) 2 else g) = if g = 1 then min (q i + 1).toNat 2 else g -/ split <;> omega
  simp only [all3, Fin.val_zero, Fin.val_one, Fin.val_two] at c
  simp only [if_neg a, H, c]
  --> ⊢ Good (fun x c1 b1 => go x (pack q) (cmp g0 (q 0 - q 1)) (cmp g1 (q 1 - q 2)) (cmp g2 (q 2)) … b1) (ρ ↑(bk_link 18 s p1 p2 p3 p4 p5 p6 p7 (pack q + 562973320) (an / 4096 % 512) 3072 - (f o + if t % 2 = 0 then bk_xNear m (frame / 64) 729 else 0)) * val s u (update x u q) (cell s V (u + 1) g0 g1 g2))
  refine .shift (X := (go · (pack q) _ _ _)) ?_ _
  --> ⊢ Good (fun x => go x (pack q) (cmp g0 (q 0 - q 1)) (cmp g1 (q 1 - q 2)) (cmp g2 (q 2))) (val s u (update x u q) (cell s V (u + 1) g0 g1 g2))
  rw [val_congr (G := cell s V u (cmp g0 (q 0 - q 1)) (cmp g1 (q 1 - q 2)) (cmp g2 (q 2))) fun y a b => by simp only [cell, chamber_succ a, b u le_rfl, update_self]]
  --> ⊢ Good … (val s u (update x u q) (cell s V u (cmp g0 (q 0 - q 1)) (cmp g1 (q 1 - q 2)) (cmp g2 (q 2))))
  clear H c a b e last
  --> H✝ : ∀ o < size, bk_baseT (bk_row row + o) = f o ∧ ∃ q, ya + bk_move t o (frame % 64) - 562973320 = q ∧ if q = 562973320 ∨ q = p1 ∨ q = p2 ∨ q = p3 ∨ q = p4 ∨ q = p5 ∨ q = p6 ∨ q = p7 then v o = 0 else ∃ p, q = pack p ∧ State s u (update x u p) ∧ v o = ρ ↑(bk_link 18 s p1 p2 p3 p4 p5 p6 p7 (q + 562973320) (an / 4096 % 512) 3072 - …) * …
  --> a : o < size
  --> H : if pack q = 562973320 ∨ pack q = p1 ∨ pack q = p2 ∨ pack q = p3 ∨ pack q = p4 ∨ pack q = p5 ∨ pack q = p6 ∨ pack q = p7 then v o = 0 else ∃ p, pack q = pack p ∧ State s u (update x u p) ∧ v o = … * val s u (update x u p) (cell s V (u + 1) g0 g1 g2)
  generalize cmp g0 _ = h0, cmp g1 _ = h1, cmp g2 _ = h2
  --> h0 h1 h2 : ℕ  ⊢ Good (fun x => go x (pack q) h0 h1 h2) (val s u (update x u q) (cell s V u h0 h1 h2))
  by_cases a : h0 * h1 * h2 = 0 <;> simp only [go, a, if_true, if_false]
  --> a : h0 * h1 * h2 = 0  ⊢ Good (fun x c1 b1 => 0) (val s u (update x u q) (cell s V u h0 h1 h2))
  · refine .zero (sum_eq_zero fun _ _ => mul_eq_zero_of_right _ (mul_eq_zero_of_left (if_pos ?_) _)).le
    --> x✝ : x✝¹ ∈ funs (cube 504) u (update x u q)
    --> ⊢ cmp h0 (col u x✝¹ 0 - col u x✝¹ 1) * cmp h1 (col u x✝¹ 1 - col u x✝¹ 2) * cmp h2 (col u x✝¹ 2) = 0
    simp only [mul_eq_zero] at a; /-> a : (h0 = 0 ∨ h1 = 0) ∨ h2 = 0 -/ obtain (rfl | rfl) | rfl := a <;> simp [cmp]
  --> a : ¬h0 * h1 * h2 = 0  ⊢ (long)
  rw [g.val_eq S]
  by_cases b : t < 2 <;> simp only [b, if_true, if_false]
  swap
  --> b : ¬t < 2
  --> ⊢ Good (fun x c1 b1 => bk_place x (t - 1 - t % 2) s h0 h1 h2 (if u = 1 then pack q else p1) (if u = 2 then pack q else p2) (if u = 3 then pack q else p3) (if u = 4 then pack q else p4) (if u = 5 then pack q else p5) (if u = 6 then pack q else p6) (if u = 7 then pack q else p7) c1 b1) (rest s (t - 1 - t % 2) (update x u q) (cell s V u h0 h1 h2))
  · replace b : t - 1 - t % 2 < t ∧ u = (t - 1 - t % 2) / 2 + 1 := by clear * - b; omega
    exact (ih _ b.1 (by rw [← b.2]; exact g) (P.next u q)).imp (by rw [← b.2])
  --> b : t < 2
  --> ⊢ Good (fun x c1 b1 => if bk_fixers h0 h1 h2 = 1 then bk_placed x s (pack q) p1 p2 p3 p4 p5 p6 p7 c1 b1 else bk_placed x s (pack q) p1 p2 p3 p4 p5 p6 p7 c1 b1 / ↑(bk_fixers h0 h1 h2)) (cell s V u h0 h1 h2 (update x u q))
  rw [show u = 0 from Nat.div_eq_of_lt b] at g ⊢
  --> g : State s 0 (update x 0 q)  ⊢ Good … (cell s V 0 h0 h1 h2 (update x 0 q))
  replace P : Pos (update x 0 q) p1 p2 p3 p4 p5 p6 p7 := by simpa using P.next 0 q
  have e (w) : (if w = 0 then pack q else bk_sel p1 p2 p3 p4 p5 p6 p7 w) = pack (update x 0 q w) := by
    split_ifs with a; /-> a : w = 0  ⊢ pack q = pack (update x 0 q w) -/ exacts [by simp [a], g.sel S P (Nat.pos_of_ne_zero a)]
  have f (l) (a : l < bk_k s) := g.sel S P (under_lt S a).1
  --> r : Row row (size + 1) f✝
  --> H✝ : ∀ o < size, bk_baseT (bk_row row + o) = f✝ o ∧ ∃ q, … ∧ if … then v o = 0 else ∃ p, q = pack p ∧ State s u (update x u p) ∧ v o = ρ ↑(… - (f✝ o + …)) * …
  --> H : if … then v o = 0 else ∃ p, pack q = pack p ∧ State s u (update x u p) ∧ v o = ρ ↑(… - (f✝ o + …)) * …
  --> f : ∀ l < bk_k s, bk_sel p1 p2 p3 p4 p5 p6 p7 (bk_over s l) = pack (update x 0 q (bk_over s l))
  have c (m : ℕ) (c : ℝ) : (if m = 1 then c else c / m) = c / m := by simp +contextual
  simp only [c, cell, chamber, col, sum_range_zero, sub_self, cmp_zero, tie, if_neg a, one_div_mul_eq_div]
  --> ⊢ Good (fun x c1 b1 => …) (V (ids s (update x 0 q)) / ↑(bk_fixers h0 h1 h2))
  unfold bk_placed; extract_lets i
  --> i : ℕ → ℕ
  --> ⊢ Good (fun x c1 b1 => bk_list x s (i 0) (i 1) (i 2) (i 3) (i 4) (i 5) (i 6) (i 7) (i 8) (i 9) (i 10) (i 11) (i 12) (i 13) (i 14) (i 15) (i 16) (i 17) c1 b1 / ↑(bk_fixers h0 h1 h2)) …
  rw [show i = ids s (update x 0 q) by ext; /-> ⊢ i x✝ = ids s (update x 0 q) x✝ -/ simp +contextual only [i, e, f, g.sub S, hop_pack (g.diff S _ _), ids]]
  exact (hV _ (ids_spec _ _)).div _

theorem good_places : (∀ c, Mild .univ (bk_places · s c) (pw c * posSum s V) 0) ∧ posSum s V ≤ 1 := by
  have (g : _) := good_place (g0 := g) (g1 := g) (g2 := g) S hV (rest_start S).1 .start
  --> this : ∀ (g : ℕ), Good (fun x1 x2 x3 => bk_place x1 (2 * bk_v s - 3) s g g g 562973320 562973320 562973320 562973320 562973320 562973320 562973320 x2 x3) (rest s (2 * bk_v s - 3) 0 (cell s V ((2 * bk_v s - 3) / 2 + 1) g g g))
  simp only [rest_start S] at this
  --> this : ∀ (g : ℕ), Good … (val s (bk_v s - 1) 0 …)
  refine ⟨fun c => ?_, val_two.ge.trans (this 2).1⟩
  --> c : ℕ  ⊢ Mild Set.univ (fun x => bk_places x s c) (pw c * (posSum s) V) 0
  simp only [bk_places]; split_ifs with h
  swap; /-> h : ¬(358 ≤ c ∧ c + bk_par 12 + bk_slack s < 16777216 + bk_theta s 1)  ⊢ Mild Set.univ (fun x => bk_place x (2 * bk_v s - 3) s 2 2 2 562973320 562973320 562973320 562973320 562973320 562973320 562973320 c 0) (pw c * (posSum s) V) 0 -/ exact ((this 2).imp val_two.ge).2 c 0 (by simp)
  --> h : 358 ≤ c ∧ c + bk_par 12 + bk_slack s < 16777216 + bk_theta s 1
  --> ⊢ Mild Set.univ (fun x => bk_sym * bk_place x (2 * bk_v s - 3) s 1 1 1 562973320 562973320 562973320 562973320 562973320 562973320 562973320 (c - 358) 0) (pw c * (posSum s) V) 0
  have a : ρ 358 ^ 32 = (2 ^ 179)⁻¹ := by rw [← rho_64 179 rfl, ← Real.exp_nat_mul]; /-> ⊢ Real.exp (↑32 * -(358 * bk_ln)) = ρ (64 * ↑179) -/ exact congrArg _ (by ring)
  refine (((this 1).2 _ 0 (by simp)).const_mul (c := 48 * ρ 358) (by positivity) ?_).imp ?_
  --> ⊢ 48 * ρ 358 ≤ 1
  · exact le_of_pow_le_pow_left₀ (n := 32) (by simp) zero_le_one (by norm_num [mul_pow, a])
  --> ⊢ pw c * (posSum s) V ≤ 48 * ρ 358 * (pw (c - 358) * val s (bk_v s - 1) 0 (cell s V ((2 * bk_v s - 3) / 2 + 1) 1 1 1))
  rw [← val_one (n := (2 * bk_v s - 3) / 2 + 1), pw_less h.1, Nat.cast_ofNat]
  --> ⊢ pw c * (48 * …) ≤ 48 * ρ 358 * (pw c / ρ 358 * val s (bk_v s - 1) 0 (cell s V ((2 * bk_v s - 3) / 2 + 1) 1 1 1))
  exact le_of_eq (by field)

omit hV

theorem norm_mass {f : _ → ℂ} {B} (h : ∀ x, ‖f x‖ ≤ B) : ‖∑ x ∈ funs (cube 504) (bk_v s - 1) 0, mass s x * f x‖ ≤ ρ (bk_drop s) * B := by
  have := (norm_nonneg _).trans (h 0)
  --> this : 0 ≤ B
  grw [← sum_mass S, sum_mul]
  --> ⊢ ‖∑ x ∈ funs (cube 504) (bk_v s - 1) 0, ↑(mass s x) * f x‖ ≤ ∑ i ∈ funs (cube 504) (bk_v s - 1) 0, mass s i * B
  exact norm_sum_le_of_le _ fun x _ => norm_mul_le_of_le (Complex.norm_of_nonneg links_nonneg).le (h x)

theorem sum_places (c ν) : ∑ x ∈ places (bk_v s), lineProd s c ν x = bk_scale s * ∑ x ∈ funs (cube 504) (bk_v s - 1) 0, mass s x * ∏ l ∈ range (bk_k s),
    let e := x (bk_site s (bk_a s l)) - x (bk_site s (bk_b s l)); (-1) ^ c l * model.K md_z e (turn (c l) (ν l)) / (bk_w0 * ρ (kc e) : ℝ) := by
  simp only [places, sum_filter, mul_sum, prod_div_distrib, ← lineProd.eq_1]
  --> ⊢ (∑ a ∈ funs (cube 504) (bk_v s - 1) 0, if ∀ u < bk_v s, ∀ w < u, a w ≠ a u then lineProd s c ν a else 0) = ∑ i ∈ funs (cube 504) (bk_v s - 1) 0, ↑(bk_scale s) * (↑(mass s i) * (lineProd s c ν i / ∏ x ∈ range (bk_k s), ↑(bk_w0 * ρ ↑(kc (i (bk_site s (bk_a s x)) - i (bk_site s (bk_b s x)))))))
  refine sum_congr rfl fun x hx => ?_
  --> x : ℕ → Vec;  hx : x ∈ funs (cube 504) (bk_v s - 1) 0
  --> ⊢ (if ∀ u < bk_v s, ∀ w < u, x w ≠ x u then lineProd s c ν x else 0) = ↑(bk_scale s) * (↑(mass s x) * (lineProd s c ν x / ∏ x_1 ∈ range (bk_k s), ↑(bk_w0 * ρ ↑(kc (x (bk_site s (bk_a s x_1)) - x (bk_site s (bk_b s x_1)))))))
  by_cases z : lineProd s c ν x = 0
  --> z : lineProd s c ν x = 0
  · simp [z]
  --> z : ¬lineProd s c ν x = 0
  have a (u) (hu : u < bk_v s - 1) : x u - x (bk_anchor s u % 16) ∈ cube 63 := by
    obtain ⟨l, h, e⟩ := exists_ne_zero_of_sum_ne_zero (Nat.ne_zero_of_lt (anchor S hu).my)
    --> l : ℕ;  h : l ∈ range (bk_k s)
    --> e : (if bk_under s l = u ∧ bk_over s l = bk_anchor s u % 16 then 1 else 0) ≠ 0
    obtain ⟨rfl, e⟩ := (ite_ne_right_iff.1 e).1
    --> hu : bk_under s l < bk_v s - 1
    --> e✝ : (if bk_under s l = bk_under s l ∧ bk_over s l = bk_anchor s (bk_under s l) % 16 then 1 else 0) ≠ 0
    --> e : bk_over s l = bk_anchor s (bk_under s l) % 16
    --> ⊢ x (bk_under s l) - x (bk_anchor s (bk_under s l) % 16) ∈ cube 63
    rw [← e, cube_hi, ← atAbs_line]
    --> ⊢ atAbs md_hi (x (bk_site s (bk_a s l)) - x (bk_site s (bk_b s l))) ≤ 63
    have := right_ne_zero_of_mul (prod_ne_zero_iff.1 z l h)
    --> this : model.K (↑md_z) (x (bk_site s (bk_a s l)) - x (bk_site s (bk_b s l))) (turn (c l) (ν l)) ≠ 0
    generalize x _ - x _ = y at this ⊢
    --> y : Vec;  this : model.K (↑md_z) y (turn (c l) (ν l)) ≠ 0  ⊢ atAbs md_hi y ≤ 63
    contrapose! this
    --> this : 63 < atAbs md_hi y  ⊢ model.K (↑md_z) y (turn (c l) (ν l)) = 0
    exact Model.realSpace_off_reach (Model.natDegree_poly ..) (by rintro rfl; simp [atAbs, md_hi] at this) (reach_iff.not.2 (by omega))
  have b : ∑ u ∈ range (bk_v s - 1), linkCost s u x (x u) = ∑ l ∈ range (bk_k s), kc (x (bk_site s (bk_a s l)) - x (bk_site s (bk_b s l))) :=
    sum_comm.trans (sum_congr rfl fun l h => by
      --> l : ℕ;  h : l ∈ range (bk_k s)
      --> ⊢ (∑ x_1 ∈ range (bk_v s - 1), if bk_under s l = x_1 then kc (x x_1 - x (bk_over s l)) else 0) = kc (x (bk_site s (bk_a s l)) - x (bk_site s (bk_b s l)))
      have := under_lt S (mem_range.1 h)
      --> this : bk_under s l < bk_over s l ∧ bk_over s l < bk_v s
      rw [sum_ite_eq, if_pos (mem_range.2 (by omega))]; /-> ⊢ kc (x (bk_under s l) - x (bk_over s l)) = kc (x (bk_site s (bk_a s l)) - x (bk_site s (bk_b s l))) -/ exact (atAbs_line ..).symm)
  simp only [mass, links, link, prod_div_distrib, prod_ite_zero, ← Complex.ofReal_prod, prod_mul_distrib, ← rho_sum, ← Nat.cast_sum, sum_add_distrib, b]
  simp only [apply_ite Complex.ofReal, ite_mul, mul_ite, ite_div]
  classical
  refine ite_congr (propext ⟨fun h u hu => ⟨a u (mem_range.1 hu), fun w e => ?_⟩, fun h u a w b => (h w (mem_range.2 (by omega))).2 u b⟩) (fun _ => ?_) fun _ => by simp
  --> h : ∀ u < bk_v s, ∀ w < u, x w ≠ x u;  u : ℕ;  hu : u ∈ range (bk_v s - 1);  w : ℕ;  e : u < w
  --> ⊢ x u ≠ x w
  · have := (mem_funs.1 hx).2
    --> this : ∀ (l : ℕ), bk_v s - 1 ≤ l → x l = 0 l
    by_cases c : w < bk_v s; /-> z : ¬lineProd s c✝ ν x = 0;  c : w < bk_v s -/ exact h w c u e
    --> z : ¬lineProd s c✝ ν x = 0;  c : ¬w < bk_v s
    rw [this w (by omega)]; /-> ⊢ x u ≠ 0 w -/ exact (h _ (Nat.sub_one_lt_of_lt S.two_le) u (mem_range.1 hu)).trans_eq (this _ le_rfl)
  --> x✝ : ∀ i ∈ range (bk_v s - 1), x i - x (bk_anchor s i % 16) ∈ cube 63 ∧ ∀ (w : ℕ), i < w → x i ≠ x w
  --> ⊢ lineProd s c ν x = ↑(bk_scale s) * (↑(ρ ↑(∑ x ∈ range (bk_v s - 1), 3072 + ∑ l ∈ range (bk_k s), kc (x (bk_site s (bk_a s l)) - x (bk_site s (bk_b s l)))) / ρ ↑(∑ x ∈ range (bk_v s - 1), bk_xAny (bk_kind s x))) * (lineProd s c ν x / ↑((∏ x ∈ range (bk_k s), bk_w0) * ρ ↑(∑ l ∈ range (bk_k s), kc (x (bk_site s (bk_a s l)) - x (bk_site s (bk_b s l)))))))
  have := Complex.ofReal_ne_zero.2 w0_pos.ne'
  --> this : ↑bk_w0 ≠ 0
  have r (x) : (ρ x : ℂ) ≠ 0 := by simp
  simp only [bk_scale, rho_eq, rho_sub, Nat.cast_add, rho_add, sum_const, prod_const, card_range, smul_eq_mul, mul_comm _ 3072, Complex.ofReal_div, Complex.ofReal_mul, Complex.ofReal_pow]
  --> ⊢ lineProd s c ν x = ↑bk_w0 ^ bk_k s * (↑(ρ ↑(∑ u ∈ range (bk_v s - 1), bk_xAny (bk_kind s u))) / ↑(ρ ↑(3072 * (bk_v s - 1)))) * (↑(ρ ↑(3072 * (bk_v s - 1))) * ↑(ρ …) / ↑(ρ ↑(∑ u ∈ range (bk_v s - 1), bk_xAny (bk_kind s u))) * (lineProd s c ν x / (↑bk_w0 ^ bk_k s * ↑(ρ ↑(∑ l ∈ range (bk_k s), kc (x (bk_site s (bk_a s l)) - x (bk_site s (bk_b s l))))))))
  field_simp [r]

theorem termWith_low (h : ∀ l < bk_k s, Low (ν l)) (c z) : termWith s c ν z = bk_scale s * ((∏ l ∈ range (bk_k s), env (ν l)) * ((-1) ^ (bk_neg + bk_odd s) * z *
    (∏ l ∈ range (bk_k s), (-1) ^ c l * lineN (turn (c l) (ν l))) * ∑ x ∈ funs (cube 504) (bk_v s - 1) 0, mass s x * ∏ l ∈ range (bk_k s), ratio (ids s x l) (turn (c l) (ν l))).re) := by
  simp only [termWith, sum_places S, ← Complex.re_ofReal_mul, mul_sum]
  congr! 2 with x
  --> x : ℕ → Vec;  a✝ : x ∈ funs (cube 504) (bk_v s - 1) 0
  --> ⊢ (-1) ^ (bk_neg + bk_odd s) * z * (↑(bk_scale s) * (↑(mass s x) * ∏ x_1 ∈ range (bk_k s), (-1) ^ c x_1 * model.K (↑md_z) (x (bk_site s (bk_a s x_1)) - x (bk_site s (bk_b s x_1))) (turn (c x_1) (ν x_1)) / ↑(bk_w0 * ρ ↑(kc (x (bk_site s (bk_a s x_1)) - x (bk_site s (bk_b s x_1))))))) = ↑(bk_scale s) * (↑(∏ l ∈ range (bk_k s), env (ν l)) * (… * (↑(mass s x) * …)))
  rw [prod_congr (g := fun l => env (ν l) * ((-1) ^ c l * lineN (turn (c l) (ν l))) * ratio (ids s x l) (turn (c l) (ν l))) rfl fun l a => ?_]
  --> ⊢ (-1) ^ (bk_neg + bk_odd s) * z * (↑(bk_scale s) * (↑(mass s x) * ∏ l ∈ range (bk_k s), ↑(env (ν l)) * ((-1) ^ c l * lineN (turn (c l) (ν l))) * …)) = ↑(bk_scale s) * (↑(∏ l ∈ range (bk_k s), env (ν l)) * (((-1) ^ (bk_neg + bk_odd s) * z * ∏ l ∈ range (bk_k s), (-1) ^ c l * lineN (turn (c l) (ν l))) * (↑(mass s x) * ∏ l ∈ range (bk_k s), ratio (ids s x l) (turn (c l) (ν l)))))
  · rw [prod_mul_distrib, prod_mul_distrib]; push_cast; ring
  --> l : ℕ;  a : l ∈ range (bk_k s)
  --> ⊢ (-1) ^ c l * model.K (↑md_z) (x (bk_site s (bk_a s l)) - x (bk_site s (bk_b s l))) (turn (c l) (ν l)) / ↑(bk_w0 * ρ ↑(kc (x (bk_site s (bk_a s l)) - x (bk_site s (bk_b s l))))) = ↑(env (ν l)) * ((-1) ^ c l * lineN (turn (c l) (ν l))) * …
  rw [mem_range] at a
  --> a : l < bk_k s
  rw [div_eq_iff (by simp [w0_pos.ne']), K_split _ (by simpa [Low, level_turn] using h l a), env, if_pos (h l a), ids, if_pos a, atAbs_line bk_id, level_turn]
  --> ⊢ (-1) ^ c l * (↑(bk_w0 * ρ ↑(bk_wc (level (ν l)))) * lineN (turn (c l) (ν l)) * (↑(ρ …) * ratio (atAbs bk_id (x (bk_under s l) - x (bk_over s l))) (turn (c l) (ν l)))) = ↑(ρ ↑(bk_wc (level (ν l)))) * … * ratio (atAbs bk_id (x (bk_under s l) - x (bk_over s l))) (turn (c l) (ν l)) * ↑(bk_w0 * ρ ↑(kc (x (bk_site s (bk_a s l)) - x (bk_site s (bk_b s l)))))
  simp only [Complex.ofReal_mul]; /-> ⊢ (-1) ^ c l * (↑bk_w0 * ↑(ρ ↑(bk_wc (level (ν l)))) * lineN (turn (c l) (ν l)) * …) = … * (↑bk_w0 * ↑(ρ …)) -/ ring

end Place
open Place
variable [Ready] (S : Skel s)
include S

theorem termWith_le (c ν z) : |termWith s c ν z| ≤ lineBound s ν * ‖z‖ := by
  have := scale_pos s; have w := w0_pos
  --> this : 0 < bk_scale s;  w : 0 < bk_w0
  grw [termWith, Complex.abs_re_le_norm, sum_places S, norm_mul, norm_mul, norm_mul, norm_mass S (B := ∏ l ∈ range (bk_k s), env (ν l)) fun x => ?_]
  --> ⊢ ‖(-1) ^ (bk_neg + bk_odd s)‖ * ‖z‖ * (‖↑(bk_scale s)‖ * (ρ ↑(bk_drop s) * ∏ l ∈ range (bk_k s), env (ν l))) ≤ lineBound s ν * ‖z‖
  · simp [lineBound, bk_tight, rho_eq, abs_of_pos this, mul_comm ‖z‖, mul_assoc]
  --> x : ℕ → Vec
  --> ⊢ ‖∏ l ∈ range (bk_k s), have e := x (bk_site s (bk_a s l)) - x (bk_site s (bk_b s l)); (-1) ^ c l * model.K (↑md_z) e (turn (c l) (ν l)) / ↑(bk_w0 * ρ ↑(kc e))‖ ≤ ∏ l ∈ range (bk_k s), env (ν l)
  rw [norm_prod]; gcongr with l
  --> l : ℕ;  a✝ : l ∈ range (bk_k s)  ⊢ ‖…‖ ≤ env (ν l)
  grw [norm_div, norm_mul, norm_K, Complex.norm_of_nonneg (by positivity), norm_pow, norm_neg, norm_one, one_pow]
  --> ⊢ 1 * (bk_w0 * env (ν l) * ρ ↑(kc (x (bk_site s (bk_a s l)) - x (bk_site s (bk_b s l))))) / (bk_w0 * ρ ↑(kc (x (bk_site s (bk_a s l)) - x (bk_site s (bk_b s l))))) ≤ env (ν l)
  exact le_of_eq (by field)

theorem termWith_eq (h : ∀ l < bk_k s, Low (ν l)) (c z) : termWith s c ν z = bk_scale s * posSum s (termAt s c ν z) := by
  simp only [termWith_low S h, posSum_apply, termAt, mul_sum, Complex.re_sum, mul_left_comm _ (mass s _ : ℂ), Complex.re_ofReal_mul, mul_left_comm (mass s _)]

theorem listSum_safe {V y} (h : ∀ i, Ids s i → Good (fun d => eighteen (bk_list d s) i) (V i)) (hy : 0 ≤ y) :
    Safe .univ (bk_listSum · s y) (y * bk_scale s * posSum s V) :=
  safe_scaled (good_places S h).1 (good_places S h).2 (mul_nonneg hy (scale_pos s).le)

theorem embed_safe {w0 w1 w2 w3 w4} (h : Holds s w0 w1 w2 w3 w4 ν) (D O) : ∃ E : ℂ, ‖E‖ ≤ 1 ∧
    (∀ z, termWith s (codeOf D O) ν z = lineBound s ν *
      ((-1) ^ (bk_neg + bk_odd s) * (∏ l ∈ range (bk_k s), (-1) ^ codeOf D O l * lineN (turn (codeOf D O l) (ν l))) * z * E).re) ∧
    ∀ x z zm a, ∀ b ≤ 16777216, Near x z (1.42 * bk_k s + 1.67 * bk_nv s) → Mild .univ (bk_embed · s w0 w1 w2 w3 w4 D x zm a b) (pw (a + bk_drop s) * (z * E).re) b := by
  let E := ∑ x ∈ funs (cube 504) (bk_v s - 1) 0, mass s x * ∏ l ∈ range (bk_k s), ratio (ids s x l) (turn (codeOf D O l) (ν l))
  refine ⟨E / ρ (bk_drop s), ?_, fun z => ?_, fun x z zm a b _ N => ?_⟩
  --> ⊢ ‖E / ↑(ρ ↑(bk_drop s))‖ ≤ 1
  · rw [norm_div, norm_rho, div_le_iff₀' (by positivity)]
    --> ⊢ ‖E‖ ≤ ρ ↑(bk_drop s) * 1
    exact norm_mass S fun x => (norm_prod ..).trans_le (prod_le_one (by simp) fun l a => norm_ratio (ids_spec s x l).1 (h l (mem_range.1 a)).2)
  --> z : ℂ  ⊢ termWith s (codeOf D O) ν z = lineBound s ν * (… * (E / ↑(ρ ↑(bk_drop s)))).re
  · rw [termWith_low S fun l a => (h l a).2, ← mul_div_assoc, Complex.div_ofReal_re, mul_right_comm _ z, lineBound, bk_tight, rho_eq]
    --> ⊢ bk_scale s * ((∏ l ∈ range (bk_k s), env (ν l)) * (… * ∑ x ∈ funs (cube 504) (bk_v s - 1) 0, ↑(mass s x) * ∏ l ∈ range (bk_k s), ratio (ids s x l) (turn (codeOf D O l) (ν l))).re) = (bk_scale s * ρ ↑(bk_drop s) * ∏ l ∈ range (bk_k s), env (ν l)) * ((((-1) ^ (bk_neg + bk_odd s) * ∏ l ∈ range (bk_k s), (-1) ^ codeOf D O l * lineN (turn (codeOf D O l) (ν l))) * z * E).re / ρ ↑(bk_drop s))
    generalize Complex.re _ = r; /-> r : ℝ  ⊢ bk_scale s * ((∏ l ∈ range (bk_k s), env (ν l)) * r) = … * (r / ρ ↑(bk_drop s)) -/ field
  --> x : ℕ;  z : ℂ;  zm a b : ℕ;  x✝ : b ≤ 16777216;  N : Near x z (1.42 * ↑(bk_k s) + 1.67 * ↑(bk_nv s))
  --> ⊢ Mild Set.univ … (pw (a + bk_drop s) * (z * (E / ↑(ρ ↑(bk_drop s)))).re) b
  unfold bk_embed; extract_lets sh c0 th c1 trial
  --> sh c0 th c1 : ℕ;  trial : Draw → ℝ
  --> ⊢ Mild Set.univ (fun x => if c1 = c0 then bk_up (trial x) b else if w✝ = 0 then bk_pw c0 else ∑ i ∈ range count✝, if i * w✝ + randint x i w✝ < p✝ then bk_up (bk_pw c0 * ↑w✝ / (bk_pw c1 * ↑p✝) * trial (part x i)) (b / count✝) else 0) … b
  have e : 1920 - ((1920 - sh : ℕ) : ℝ) = sh := by rw [Nat.cast_sub (show sh ≤ 1920 from min_le_right ..)]; /-> ⊢ 1920 - (↑1920 - ↑sh) = ↑sh -/ simp
  have L : Lin .univ trial (pw c1 * ((z * E).re / ρ sh)) (pw c1) := by
    have := (chain_holds S (holds_mirror S h D O)).walks S (n := 16779136 + th - (c1 + zm)) N (e ▸ N.shift (by grw [S.k_le, S.nv_le]; /-> ⊢ 1.42 * ↑18 + 1.67 * ↑9 ≤ 128 -/ norm_num))
    --> this : Walks Set.univ (fun x_1 => bk_walks x_1 s (16779136 + th - (c1 + zm)) (bk_mirror w0 (D / 1)) (bk_mirror w1 (D / 16)) (bk_mirror w2 (D / 256)) (bk_mirror w3 (D / 4096)) (bk_mirror w4 (D / 65536)) x (1920 - sh)) ((z * ∑ x ∈ funs (cube 504) (bk_v s - 1) 0, ↑(mass s x) * ∏ l ∈ range (bk_k s), ratio (atAbs bk_id (x (bk_under s l) - x (bk_over s l))) (turn (codeOf D O l) (ν l))).re / ρ (1920 - ↑(1920 - sh)))
    rw [e, show (∑ x ∈ _, _) = E by simp +contextual only [E, ids, ← mem_range, if_true]] at this
    --> this : Walks Set.univ … ((z * E).re / ρ ↑sh)
    refine (((this.add (.const (c := -2 ^ 52) le_rfl le_rfl)).const_mul (c := pw c1 / 2 ^ 52) (by positivity)).congr fun d => ?_).imp (le_of_eq (by ring)) (le_of_eq (by ring))
    --> d : Draw
    --> ⊢ trial d = pw c1 / 2 ^ 52 * (↑((fun x_1 => bk_walks x_1 s (16779136 + th - (c1 + zm)) (bk_mirror w0 (D / 1)) (bk_mirror w1 (D / 16)) (bk_mirror w2 (D / 256)) (bk_mirror w3 (D / 4096)) (bk_mirror w4 (D / 65536)) x (1920 - sh)) d) + -2 ^ 52)
    simp only [trial, pw_eq, pw_add, rho_64 52 (x := (3328 : ℕ))]
    generalize bk_walks .. = n; /-> n : ℕ  ⊢ (↑n - 4503599627370496) * (pw c1 * (2 ^ 52)⁻¹) = pw c1 / 2 ^ 52 * (↑n + -2 ^ 52) -/ ring
  have l : 16777217 ≤ c1 := le_max_of_le_right (le_add_right (by simp))
  refine .imp (v := pw c0 * ((z * E).re / ρ sh)) ?_ (by rw [← mul_div_assoc z, Complex.div_ofReal_re, pw_add, pw_add]; /-> ⊢ pw a * ρ ↑(bk_drop s) * ((z * E).re / ρ ↑(bk_drop s)) ≤ pw a * ρ ↑sh * ((z * E).re / ρ ↑sh) -/ exact le_of_eq (by field))
  --> ⊢ Soft Set.univ … (pw c0 * ((z * E).re / ρ ↑sh)) (↑b / 2 ^ 24)
  by_cases e : c1 = c0
  --> e : c1 = c0
  · simp only [if_pos e]; /-> ⊢ Soft Set.univ (fun x => bk_up (trial x) b) (pw c0 * ((z * E).re / ρ ↑sh)) (↑b / 2 ^ 24) -/ exact mild_up (L.imp (by rw [e]) (pw_anti l)) b
  --> e : ¬c1 = c0
  · simp only [if_neg e]; /-> ⊢ Soft Set.univ (fun x => …) (pw c0 * ((z * E).re / ρ ↑sh)) (↑b / 2 ^ 24) -/ exact mild_repeat L l c0 b

end
end Hub.Bulk
end

section -- Hub.Oracle.Fix
/-! Packed fixed point arithmetic. The result 0 means failure. -/

namespace Hub.Oracle
noncomputable section
open Numerics Matrix Finset
open scoped ComplexConjugate

def raw (x y : ℝ) : ℂ := ⟨x / 2 ^ 30 - 2, y / 2 ^ 30 - 2⟩

def fx (c : ℕ) : ℂ := raw (vx_hi c) (vx_lo c)

def Near (c : ℕ) (z : ℂ) (e : ℝ) : Prop := c ≠ 0 → ‖fx c - z‖ ≤ e / 2 ^ 30

variable {a b c x y s t m : ℕ} {z w : ℂ} {e f : ℝ}

theorem cast_div (a b : ℕ) : ((a / b : ℕ) : ℝ) ≤ a / b ∧ a / b < ((a / b : ℕ) : ℝ) + 1 :=
  ⟨Nat.cast_div_le, Nat.floor_div_eq_div (K := ℝ) a b ▸ Nat.lt_floor_add_one _⟩

theorem norm_le_parts (h : |z.re| ≤ 0.7 * e ∧ |z.im| ≤ 0.7 * e) : ‖z‖ ≤ e := by
  have := (abs_nonneg _).trans h.1
  --> this : 0 ≤ 0.7 * e
  grw [Complex.norm_eq_sqrt_sq_add_sq, Real.sqrt_le_left (by linarith), ← sq_abs, h.1, ← sq_abs z.im, h.2]; /-> ⊢ (0.7 * e) ^ 2 + (0.7 * e) ^ 2 ≤ e ^ 2 -/ nlinarith

theorem norm_mul_sub (x y z w : ℂ) : ‖x * y - z * w‖ ≤ ‖x - z‖ * (‖w‖ + ‖y - w‖) + ‖z‖ * ‖y - w‖ := by
  grw [show x * y - z * w = (x - z) * (w + (y - w)) + z * (y - w) by ring, norm_add_le, norm_mul, norm_mul, norm_add_le]

theorem Near.trans (h : Near c z e) (h' : ‖z - w‖ ≤ (f - e) / 2 ^ 30) : Near c w f := fun hc => by
  --> ⊢ ‖fx c - w‖ ≤ f / 2 ^ 30
  linarith [h hc, norm_sub_le_norm_sub_add_norm_sub (fx c) z w]

theorem hi_lt (c : ℕ) : vx_hi c < 4294967296 := Nat.mod_lt _ (by simp)

theorem lo_lt (c : ℕ) : vx_lo c < 4294967296 := Nat.mod_lt _ (by simp)

theorem norm_fx (c : ℕ) : ‖fx c‖ ≤ 2.86 := by
  have h1 : (vx_hi c : ℝ) < 4294967296 := mod_cast hi_lt c
  have h2 : (vx_lo c : ℝ) < 4294967296 := mod_cast lo_lt c
  apply norm_le_parts; simp only [fx, raw, abs_le]
  --> ⊢ (-(0.7 * 2.86) ≤ ↑(vx_hi c) / 2 ^ 30 - 2 ∧ ↑(vx_hi c) / 2 ^ 30 - 2 ≤ 0.7 * 2.86) ∧ -(0.7 * 2.86) ≤ ↑(vx_lo c) / 2 ^ 30 - 2 ∧ ↑(vx_lo c) / 2 ^ 30 - 2 ≤ 0.7 * 2.86
  split_ands <;> linarith [(vx_hi c).cast_nonneg (α := ℝ), (vx_lo c).cast_nonneg (α := ℝ)]

theorem fx_zero : fx 9223372039002259456 = 0 := by norm_num [fx, raw, vx_hi, vx_lo, Complex.ext_iff]

theorem fx_pack (hx : x < 4294967296) (hy : y < 4294967296) : fx (x * 4294967296 + y) = raw x y := by
  unfold fx vx_hi vx_lo; /-> ⊢ raw ↑((x * 4294967296 + y) / 4294967296 % 4294967296) ↑((x * 4294967296 + y) % 4294967296) = raw ↑x ↑y -/ congr 2 <;> omega

theorem unpack_eq (h : c < 2 ^ 64) : unpack c = fx c / 2 := by
  rw [fx, vx_hi, Nat.mod_eq_of_lt (by omega)]
  --> ⊢ unpack c = raw ↑(c / 4294967296) ↑(vx_lo c) / 2
  apply Complex.ext <;> simp [unpack, raw, vx_lo] <;> ring

theorem mk_lt (x y : ℕ) : vx_mk x y < 2 ^ 64 := by unfold vx_mk; /-> ⊢ (if 0 < x ∧ x < 4294967296 ∧ 0 < y ∧ y < 4294967296 then x * 4294967296 + y else 0) < 2 ^ 64 -/ split_ifs <;> omega

theorem of_mk (h : vx_mk x y ≠ 0) : fx (vx_mk x y) = raw x y ∧ 0 < x ∧ 0 < y ∧ x < 4294967296 := by
  have h := (ite_ne_right_iff.1 h).1
  --> h : 0 < x ∧ x < 4294967296 ∧ 0 < y ∧ y < 4294967296
  simp [vx_mk, h, fx_pack]

theorem of_mk_sub (h : vx_mk (x - a) (y - b) ≠ 0) : fx (vx_mk (x - a) (y - b)) = raw (x - a) (y - b) := by
  have := of_mk h
  --> this : fx (vx_mk (x - a) (y - b)) = raw ↑(x - a) ↑(y - b) ∧ 0 < x - a ∧ 0 < y - b ∧ x - a < 4294967296
  rw [this.1, Nat.cast_sub, Nat.cast_sub] <;> omega

theorem dev_eq (x : ℕ) : vx_dev x = |(x / 2 ^ 30 - 2 : ℝ)| * 2 ^ 30 := by
  unfold vx_dev
  --> ⊢ ↑(2 * max x 2147483648 - (2147483648 + x)) = |↑x / 2 ^ 30 - 2| * 2 ^ 30
  rewrite [Nat.cast_sub (by grind)]
  --> ⊢ ↑(2 * max x 2147483648) - ↑(2147483648 + x) = |↑x / 2 ^ 30 - 2| * 2 ^ 30
  push_cast
  --> ⊢ 2 * max (↑x) 2147483648 - (2147483648 + ↑x) = |↑x / 2 ^ 30 - 2| * 2 ^ 30
  grind

theorem norm_le_size (c : ℕ) : ‖fx c‖ ≤ vx_size c / 2 ^ 30 :=
  (Complex.norm_le_abs_re_add_abs_im _).trans (by unfold vx_size; rewrite [Nat.cast_add, dev_eq, dev_eq]; /-> ⊢ |(fx c).re| + |(fx c).im| ≤ (|↑(vx_hi c) / 2 ^ 30 - 2| * 2 ^ 30 + |↑(vx_lo c) / 2 ^ 30 - 2| * 2 ^ 30) / 2 ^ 30 -/ simp [fx, raw, add_div])

theorem prd_near (b c : ℕ) : ‖raw (2 ^ 31 + vx_rp b c - vx_rn b c) (2 ^ 31 + vx_ip b c - vx_in b c) - fx b * fx c‖ ≤ 2 / 2 ^ 30 := by
  have h (x y : ℕ) := cast_div (x * y) 1073741824
  --> h : ∀ (x y : ℕ), ↑(x * y / 1073741824) ≤ ↑(x * y) / ↑1073741824 ∧ ↑(x * y) / ↑1073741824 < ↑(x * y / 1073741824) + 1
  apply norm_le_parts
  --> ⊢ |(… - fx b * fx c).re| ≤ 0.7 * (2 / 2 ^ 30) ∧ |(raw (2 ^ 31 + ↑(vx_rp b c) - ↑(vx_rn b c)) (2 ^ 31 + ↑(vx_ip b c) - ↑(vx_in b c)) - fx b * fx c).im| ≤ 0.7 * (2 / 2 ^ 30)
  push_cast [fx, raw, abs_le, vx_rp, vx_rn, vx_ip, vx_in, Complex.sub_re, Complex.sub_im, Complex.mul_re, Complex.mul_im] at h ⊢
  --> h : ∀ (x y : ℕ), ↑(x * y / 1073741824) ≤ ↑x * ↑y / 1073741824 ∧ ↑x * ↑y / 1073741824 < ↑(x * y / 1073741824) + 1
  --> ⊢ (long)
  split_ands <;> linarith [h (vx_hi b) (vx_hi c), h (vx_lo b) (vx_lo c), h (vx_hi b) (vx_lo c), h (vx_lo b) (vx_hi c)]

theorem of_fms (h : vx_fms a b c ≠ 0) : ‖fx (vx_fms a b c) - (fx a - fx b * fx c)‖ ≤ 2 / 2 ^ 30 ∧ a ≠ 0 ∧ b ≠ 0 ∧ c ≠ 0 := by
  obtain ⟨h1, h2⟩ := ite_ne_left_iff.1 h
  --> h1 : ¬(a = 0 ∨ b = 0 ∨ c = 0)
  --> h2 : 0 ≠ vx_mk (vx_hi a + vx_rn b c - vx_rp b c) (vx_lo a + vx_in b c - vx_ip b c)
  refine ⟨le_of_eq_of_le ?_ (prd_near b c), by omega⟩
  --> ⊢ … = ‖raw (2 ^ 31 + ↑(vx_rp b c) - ↑(vx_rn b c)) (2 ^ 31 + ↑(vx_ip b c) - ↑(vx_in b c)) - fx b * fx c‖
  rw [vx_fms, if_neg h1, of_mk_sub h2.symm, ← norm_neg]; congr 1
  --> ⊢ -(raw (↑(vx_hi a + vx_rn b c) - ↑(vx_rp b c)) (↑(vx_lo a + vx_in b c) - ↑(vx_ip b c)) - (fx a - fx b * fx c)) = …
  apply Complex.ext <;> simp [raw, fx] <;> ring

theorem of_mul (h : vx_fms 9223372039002259456 b c ≠ 0) : ‖fx (vx_fms 9223372039002259456 b c) - -fx b * fx c‖ ≤ 2 / 2 ^ 30 := by
  simpa [fx_zero] using (of_fms h).1

theorem neg_eq (h : 0 < vx_neg x s) : (vx_neg x s : ℝ) / 2 ^ 30 - 2 = (-1) ^ s * (x / 2 ^ 30 - 2) := by
  rw [vx_neg, Nat.cast_sub (Nat.lt_of_sub_pos h).le, neg_one_pow_eq_pow_mod_two]
  --> ⊢ (↑(x + s % 2 * 4294967296) - ↑(s % 2 * 2 * x)) / 2 ^ 30 - 2 = (-1) ^ (s % 2) * (↑x / 2 ^ 30 - 2)
  rcases s.mod_two_eq_zero_or_one with e | e <;> simp [e]; /-> e : s % 2 = 1  ⊢ (↑x + 4294967296 - 2 * ↑x) / 2 ^ 30 - 2 = 2 - ↑x / 2 ^ 30 -/ ring

theorem of_flip (h : vx_flip c s t ≠ 0) : fx (vx_flip c s t) = ⟨(-1) ^ s * (fx c).re, (-1) ^ t * (fx c).im⟩ ∧ c ≠ 0 := by
  obtain ⟨e, h1, h2, h3⟩ := of_mk h
  --> e : fx (vx_mk (vx_neg (vx_hi c) s) (vx_neg (vx_lo c) t)) = raw ↑(vx_neg (vx_hi c) s) ↑(vx_neg (vx_lo c) t)
  --> h1 : 0 < vx_neg (vx_hi c) s;  h2 : 0 < vx_neg (vx_lo c) t;  h3 : vx_neg (vx_hi c) s < 4294967296
  refine ⟨e.trans congr(⟨$(neg_eq h1), $(neg_eq h2)⟩), fun h => ?_⟩
  --> h : c = 0  ⊢ False
  simp [h, vx_neg, vx_hi] at h1 h3; /-> h1 : 0 < s % 2;  h3 : s % 2 = 0 -/ omega

theorem of_sign (h : vx_flip c s s ≠ 0) : fx (vx_flip c s s) = (-1) ^ s * fx c :=
  (of_flip h).1.trans (by simp [← Complex.ofReal_mul'])

theorem times_near (h : 0 < vx_times x m) : |(vx_times x m : ℝ) / 2 ^ 30 - 2 - m / 2 ^ 30 * (x / 2 ^ 30 - 2)| ≤ 0.7 * (2 / 2 ^ 30) := by
  have h1 := cast_div ((max x 2147483648 - 2147483648) * m) 1073741824
  --> h1 : ↑((max x 2147483648 - 2147483648) * m / 1073741824) ≤ ↑((max x 2147483648 - 2147483648) * m) / ↑1073741824 ∧ ↑((max x 2147483648 - 2147483648) * m) / ↑1073741824 < ↑((max x 2147483648 - 2147483648) * m / 1073741824) + 1
  have h2 := cast_div ((2147483648 - min x 2147483648) * m) 1073741824
  --> h2 : ↑((2147483648 - min x 2147483648) * m / 1073741824) ≤ ↑((2147483648 - min x 2147483648) * m) / ↑1073741824 ∧ ↑((2147483648 - min x 2147483648) * m) / ↑1073741824 < ↑((2147483648 - min x 2147483648) * m / 1073741824) + 1
  rw [vx_times, Nat.cast_sub (Nat.lt_of_sub_pos h).le, abs_le]
  --> ⊢ -(0.7 * (2 / 2 ^ 30)) ≤ (↑(2147483648 + (max x 2147483648 - 2147483648) * m / 1073741824) - ↑((2147483648 - min x 2147483648) * m / 1073741824)) / 2 ^ 30 - 2 - ↑m / 2 ^ 30 * (↑x / 2 ^ 30 - 2) ∧ (↑(2147483648 + (max x 2147483648 - 2147483648) * m / 1073741824) - ↑((2147483648 - min x 2147483648) * m / 1073741824)) / 2 ^ 30 - 2 - ↑m / 2 ^ 30 * (↑x / 2 ^ 30 - 2) ≤ 0.7 * (2 / 2 ^ 30)
  push_cast [le_max_right, min_le_right] at *
  --> h1 : … ≤ (max (↑x) 2147483648 - 2147483648) * ↑m / 1073741824 ∧ (max (↑x) 2147483648 - 2147483648) * ↑m / 1073741824 < …
  --> h2 : … ≤ (2147483648 - min (↑x) 2147483648) * ↑m / 1073741824 ∧ (2147483648 - min (↑x) 2147483648) * ↑m / 1073741824 < …
  --> ⊢ -(0.7 * (2 / 2 ^ 30)) ≤ (2147483648 + ↑((max x 2147483648 - 2147483648) * m / 1073741824) - …) / 2 ^ 30 - 2 - ↑m / 2 ^ 30 * (↑x / 2 ^ 30 - 2) ∧ (2147483648 + ↑((max x 2147483648 - 2147483648) * m / 1073741824) - …) / 2 ^ 30 - 2 - ↑m / 2 ^ 30 * (↑x / 2 ^ 30 - 2) ≤ 0.7 * (2 / 2 ^ 30)
  constructor <;> linarith [congr($(min_add_max (x : ℝ) 2147483648) * m)]

theorem of_scale (h : vx_scale c m ≠ 0) : ‖fx (vx_scale c m) - (m / 2 ^ 30 : ℝ) * fx c‖ ≤ 2 / 2 ^ 30 ∧ c ≠ 0 := by
  have hc : c ≠ 0 := by rintro rfl; /-> h : vx_scale 0 m ≠ 0  ⊢ False -/ exact h rfl
  simp only [vx_scale, if_neg hc] at h ⊢
  --> h : vx_mk (vx_times (vx_hi c) m) (vx_times (vx_lo c) m) ≠ 0
  --> ⊢ ‖fx (vx_mk (vx_times (vx_hi c) m) (vx_times (vx_lo c) m)) - ↑(↑m / 2 ^ 30) * fx c‖ ≤ 2 / 2 ^ 30 ∧ c ≠ 0
  obtain ⟨e, h1, h2, -⟩ := of_mk h
  --> e : fx (vx_mk (vx_times (vx_hi c) m) (vx_times (vx_lo c) m)) = raw ↑(vx_times (vx_hi c) m) ↑(vx_times (vx_lo c) m)
  --> h1 : 0 < vx_times (vx_hi c) m;  h2 : 0 < vx_times (vx_lo c) m
  rw [e, Complex.ofReal_mul']
  --> ⊢ ‖raw ↑(vx_times (vx_hi c) m) ↑(vx_times (vx_lo c) m) - { re := ↑m / 2 ^ 30 * (fx c).re, im := ↑m / 2 ^ 30 * (fx c).im }‖ ≤ 2 / 2 ^ 30 ∧ c ≠ 0
  exact ⟨norm_le_parts ⟨times_near h1, times_near h2⟩, hc⟩

theorem round_near (h : ‖z‖ ≤ 1.995) : ‖fx (vx_round z.re z.im) - z‖ ≤ 1 / 2 ^ 30 := by
  have key (x : ℝ) (hx : |x| ≤ ‖z‖) : let n := u_round ((x + 2) * 1073741824)
      (0 < n ∧ n < 4294967296) ∧ |n / 2 ^ 30 - 2 - x| ≤ 0.7 * (1 / 2 ^ 30) := by
    have hx := abs_le.1 hx
    --> hx : -‖z‖ ≤ x ∧ x ≤ ‖z‖
    have := abs_le.1 (u_round_near (x := (x + 2) * 1073741824) (by linarith) (by linarith))
    --> this : -0.50000001 ≤ ↑(u_round ((x + 2) * 1073741824)) - (x + 2) * 1073741824 ∧ ↑(u_round ((x + 2) * 1073741824)) - (x + 2) * 1073741824 ≤ 0.50000001
    simp only [abs_le]; rify; /-> ⊢ (0 < ↑(u_round ((x + 2) * 1073741824)) ∧ ↑(u_round ((x + 2) * 1073741824)) < 4294967296) ∧ -(0.7 * (1 / 2 ^ 30)) ≤ ↑(u_round ((x + 2) * 1073741824)) / 2 ^ 30 - 2 - x ∧ ↑(u_round ((x + 2) * 1073741824)) / 2 ^ 30 - 2 - x ≤ 0.7 * (1 / 2 ^ 30) -/ split_ands <;> linarith
  have h1 := key _ z.abs_re_le_norm
  --> h1 : let n := u_round ((z.re + 2) * 1073741824); (0 < n ∧ n < 4294967296) ∧ |↑n / 2 ^ 30 - 2 - z.re| ≤ 0.7 * (1 / 2 ^ 30)
  have h2 := key _ z.abs_im_le_norm
  --> h2 : let n := u_round ((z.im + 2) * 1073741824); (0 < n ∧ n < 4294967296) ∧ |↑n / 2 ^ 30 - 2 - z.im| ≤ 0.7 * (1 / 2 ^ 30)
  rw [vx_round, vx_mk, if_pos ⟨h1.1.1, h1.1.2, h2.1⟩, fx_pack h1.1.2 h2.1.2]
  --> ⊢ ‖raw ↑(u_round ((z.re + 2) * 1073741824)) ↑(u_round ((z.im + 2) * 1073741824)) - z‖ ≤ 1 / 2 ^ 30
  exact norm_le_parts ⟨h1.2, h2.2⟩

theorem inside (h : ‖fx c‖ < 2) : 0 < vx_hi c ∧ 0 < vx_lo c := by
  have h1 := (abs_lt.1 ((fx c).abs_re_le_norm.trans_lt h)).1
  --> h1 : -2 < (fx c).re
  have h2 := (abs_lt.1 ((fx c).abs_im_le_norm.trans_lt h)).1
  --> h2 : -2 < (fx c).im
  simpa [fx, raw] using And.intro h1 h2

theorem flip_ne (h : ‖fx c‖ < 2) : vx_flip c s t ≠ 0 := by
  have key (x s : ℕ) (h : 0 < x) (h' : x < 4294967296) : 0 < vx_neg x s ∧ vx_neg x s < 4294967296 := by
    rcases s.mod_two_eq_zero_or_one with e | e <;> rw [vx_neg, e] <;> omega
  have := key _ s (inside h).1 (hi_lt c)
  --> this : 0 < vx_neg (vx_hi c) s ∧ vx_neg (vx_hi c) s < 4294967296
  have := key _ t (inside h).2 (lo_lt c)
  --> this : 0 < vx_neg (vx_lo c) t ∧ vx_neg (vx_lo c) t < 4294967296
  rw [vx_flip, vx_mk, if_pos] <;> omega

end
end Hub.Oracle
end

section -- Hub.Fock.Minor
/-! Principal minors and `pairing`. -/

namespace Hub.Fock
noncomputable section
open Matrix Finset
open scoped ComplexConjugate

variable {ι κ X : Type} [DecidableEq ι] [DecidableEq κ] [DecidableEq X]

theorem pm_eq_det [Fintype κ] (A : Matrix ι ι ℂ) {S : Finset ι} (f : κ → ι) (hf : f.Injective)
    (h : ∀ i, i ∈ S ↔ ∃ k, f k = i) : pm A S = (A.submatrix f f).det := by
  have b : (fun k => (⟨f k, (h _).2 ⟨k, rfl⟩⟩ : S)).Bijective :=
    ⟨fun a b e => hf (by simpa using e), fun i => ((h i).1 i.2).imp fun k e => Subtype.ext e⟩
  --> b : Function.Bijective fun k => ⟨f k, ⋯⟩
  exact (det_submatrix_equiv_self (.ofBijective _ b) _).symm

theorem pm_empty (A : Matrix ι ι ℂ) : pm A ∅ = 1 := det_isEmpty

theorem pm_singleton (A : Matrix ι ι ℂ) (i : ι) : pm A {i} = A i i := by simp [pm]

theorem pm_map (A : Matrix ι ι ℂ) (e : κ ↪ ι) (S : Finset κ) : pm A (S.map e) = pm (A.submatrix e e) S :=
  pm_eq_det A (fun k : S => e k) (e.injective.comp Subtype.val_injective) (by simp)

theorem pm_transpose (A : Matrix ι ι ℂ) (S : Finset ι) : pm Aᵀ S = pm A S := by
  rw [pm, ← transpose_submatrix, det_transpose, pm]

theorem pm_conj (A : Matrix ι ι ℂ) (S : Finset ι) : pm (A.map conj) S = conj (pm A S) := by
  rw [pm, pm, RingHom.map_det]; /-> ⊢ ((A.map ⇑(starRingEnd ℂ)).submatrix Subtype.val Subtype.val).det = ((starRingEnd ℂ).mapMatrix (A.submatrix Subtype.val Subtype.val)).det -/ rfl

theorem pm_smul (c : ℂ) (A : Matrix ι ι ℂ) (S : Finset ι) : pm (c • A) S = c ^ S.card * pm A S := by
  simp [pm, submatrix_smul]

theorem pm_neg (A : Matrix ι ι ℂ) (S : Finset ι) : pm (-A) S = (-1) ^ S.card * pm A S := by
  simp [← pm_smul]

theorem pm_diagonal (d : ι → ℂ) (S : Finset ι) : pm (diagonal d) S = ∏ i ∈ S, d i := by
  simp [pm, submatrix_diagonal _ _ Subtype.val_injective, prod_attach]

variable [Fintype ι] [Fintype κ] [Fintype X]

theorem pm_univ (A : Matrix ι ι ℂ) : pm A univ = A.det := pm_eq_det A id Function.injective_id (by simp)

theorem pm_diagonal_mul (x : ι → ℂ) (A : Matrix ι ι ℂ) (S : Finset ι) :
    pm (diagonal x * A) S = (∏ i ∈ S, x i) * pm A S := by
  rw [pm, pm, ← prod_coe_sort, ← det_mul_column]
  --> ⊢ ((diagonal x * A).submatrix Subtype.val Subtype.val).det = (of fun i j => x ↑i * A.submatrix Subtype.val Subtype.val i j).det
  congr 1; ext; /-> i✝ j✝ : ↥S  ⊢ (diagonal x * A).submatrix Subtype.val Subtype.val i✝ j✝ = of (fun i j => …) i✝ j✝ -/ simp

theorem pm_mul_diagonal (x : ι → ℂ) (A : Matrix ι ι ℂ) (S : Finset ι) :
    pm (A * diagonal x) S = (∏ i ∈ S, x i) * pm A S := by
  rw [← pm_transpose, transpose_mul, diagonal_transpose, pm_diagonal_mul, pm_transpose]

theorem pm_eq_pad (A : Matrix ι ι ℂ) (S : Finset ι) :
    pm A S = (of fun i j => if i ∈ S then A i j else if i = j then 1 else 0).det := by
  rw [pm, ← det_piecewise_one_eq_submatrix_det]
  --> ⊢ (of (S.piecewise A.row (row 1))).det = (of fun i j => if i ∈ S then A i j else if i = j then 1 else 0).det
  congr 1; ext i j; /-> i j : ι  ⊢ of (S.piecewise A.row (row 1)) i j = of (fun i j => if i ∈ S then A i j else if i = j then 1 else 0) i j -/ by_cases h : i ∈ S <;> simp [h, one_apply]

theorem det_diagonal_add (d : ι → ℂ) (A : Matrix ι ι ℂ) :
    (diagonal d + A).det = ∑ S : Finset ι, (∏ i ∈ Sᶜ, d i) * pm A S := by
  rw [add_comm]
  --> ⊢ (A + diagonal d).det = ∑ S, (∏ i ∈ Sᶜ, d i) * pm A S
  refine (detRowAlternating.map_add_univ A.row (diagonal d).row).trans (sum_congr rfl fun S _ => ?_)
  --> S : Finset ι;  x✝ : S ∈ univ
  --> ⊢ detRowAlternating (S.piecewise A.row (diagonal d).row) = (∏ i ∈ Sᶜ, d i) * pm A S
  rw [pm_eq_pad, ← Fintype.prod_ite_mem, ← det_mul_column]
  --> ⊢ … = (of fun i j => (if i ∈ Sᶜ then d i else 1) * of (fun i j => if i ∈ S then A i j else if i = j then 1 else 0) i j).det
  change (of (S.piecewise A.row (diagonal d).row)).det = _
  --> ⊢ (of …).det = …
  congr 1; ext i j; /-> i j : ι  ⊢ of … i j = of (fun i j => …) i j -/ by_cases h : i ∈ S <;> simp [h, diagonal_apply]

theorem det_one_add (A : Matrix ι ι ℂ) : (1 + A).det = ∑ S : Finset ι, pm A S := by
  simpa using det_diagonal_add (fun _ => 1) A

theorem det_one_add_diagonal_mul (x : ι → ℂ) (A : Matrix ι ι ℂ) :
    (1 + diagonal x * A).det = ∑ S : Finset ι, (∏ i ∈ S, x i) * pm A S := by
  simp only [det_one_add, pm_diagonal_mul]

/-- From tuples to sets. -/
theorem sum_injective (F : (κ → ι) → ℂ) (G : Finset ι → ℂ) (h0 : ∀ f, ¬f.Injective → F f = 0)
    (h1 : ∀ f, f.Injective → F f = G (univ.image f)) :
    ∑ f, F f = (Fintype.card κ).factorial * ∑ S ∈ powersetCard (Fintype.card κ) univ, G S := by
  rw [← sum_filter_of_ne (p := Function.Injective) fun f _ => not_imp_comm.1 (h0 f), mul_sum,
    ← sum_fiberwise_of_maps_to (t := powersetCard (Fintype.card κ) univ) (g := fun f => univ.image f)
      (by simp +contextual [card_image_of_injective])]
  --> ⊢ ∑ j ∈ powersetCard (Fintype.card κ) univ, ∑ i ∈ {x | Function.Injective x} with image i univ = j, F i = ∑ i ∈ powersetCard (Fintype.card κ) univ, ↑(Fintype.card κ).factorial * G i
  refine sum_congr rfl fun S hS => ?_
  --> S : Finset ι;  hS : S ∈ powersetCard (Fintype.card κ) univ
  --> ⊢ ∑ i ∈ {x | Function.Injective x} with image i univ = S, F i = ↑(Fintype.card κ).factorial * G S
  rw [← Fintype.card_equiv (β := S) (Fintype.equivOfCardEq (by simp_all)), ← nsmul_eq_mul, ← card_univ, ← sum_const]
  --> ⊢ ∑ i ∈ {x | Function.Injective x} with image i univ = S, F i = ∑ _x, G S
  have key (e : κ ≃ S) : (Subtype.val ∘ e).Injective ∧ univ.image (Subtype.val ∘ e) = S :=
    ⟨Subtype.val_injective.comp e.injective, by simp [← image_image]⟩
  symm
  --> ⊢ ∑ _x, G S = ∑ i ∈ {x | Function.Injective x} with image i univ = S, F i
  refine sum_bij (fun e _ => Subtype.val ∘ e) (fun e _ => by simpa using key e) (fun a _ b _ h => ?_) (fun f hf => ?_)
    fun e _ => by rw [h1 _ (key e).1, (key e).2]
  --> a : κ ≃ ↥S;  x✝¹ : a ∈ univ;  b : κ ≃ ↥S;  x✝ : b ∈ univ;  h : Subtype.val ∘ ⇑a = Subtype.val ∘ ⇑b
  --> ⊢ a = b
  · ext k; /-> k : κ  ⊢ ↑(a k) = ↑(b k) -/ exact congrFun h k
  --> f : κ → ι;  hf : f ∈ {i ∈ {x | Function.Injective x} | image i univ = S}
  --> ⊢ ∃ a, ∃ (_ : a ∈ univ), Subtype.val ∘ ⇑a = f
  · obtain ⟨hi, rfl⟩ : f.Injective ∧ univ.image f = S := by simpa using hf
    exact ⟨.ofBijective (fun k => ⟨f k, by simp⟩) ⟨fun a b e => hi (by simpa using e), fun ⟨i, h⟩ => by simpa using h⟩,
      mem_univ _, rfl⟩

theorem det_submatrix_of_not_injective {α β : Type} (A : Matrix α β ℂ) (g : κ → α) {f : κ → β} (h : ¬f.Injective) :
    (A.submatrix g f).det = 0 := by
  obtain ⟨a, b, e, h⟩ := Function.not_injective_iff.1 h
  --> a b : κ;  e : f a = f b;  h : a ≠ b
  exact det_zero_of_column_eq h (by simp [e])

theorem sum_det_submatrix (A : Matrix ι ι ℂ) (k : ℕ) :
    ∑ f : Fin k → ι, (A.submatrix f f).det = k.factorial * ∑ S ∈ powersetCard k univ, pm A S := by
  simpa using sum_injective (κ := Fin k) _ (pm A) (fun f => det_submatrix_of_not_injective A f)
    fun f h => (pm_eq_det A f h (by simp)).symm

theorem det_mul_expand (A : Matrix κ ι ℂ) (B : Matrix ι κ ℂ) :
    (A * B).det = ∑ f : κ → ι, (A.submatrix id f).det * ∏ k, B (f k) k := by
  simp only [det_apply', mul_apply, Fintype.prod_sum, mul_sum, sum_mul, prod_mul_distrib, mul_assoc]
  --> ⊢ ∑ x, ∑ i, ↑↑(Equiv.Perm.sign x) * ((∏ x_1, A (x x_1) (i x_1)) * ∏ x, B (i x) x) = ∑ x, ∑ x_1, ↑↑(Equiv.Perm.sign x_1) * ((∏ i, A.submatrix id x (x_1 i) i) * ∏ k, B (x k) k)
  exact sum_comm

theorem cauchy_binet (A : Matrix κ ι ℂ) (B : Matrix ι κ ℂ) :
    ∑ f : κ → ι, (A.submatrix id f).det * (B.submatrix f id).det = (Fintype.card κ).factorial * (A * B).det := by
  simp only [← det_transpose (B.submatrix _ _), det_apply' (B.submatrix _ _)ᵀ, mul_sum]
  --> ⊢ ∑ x, ∑ i, (A.submatrix id x).det * (↑↑(Equiv.Perm.sign i) * ∏ i_1, (B.submatrix x id)ᵀ (i i_1) i_1) = …
  rw [sum_comm, ← Fintype.card_perm, ← nsmul_eq_mul, ← card_univ, ← sum_const]
  --> ⊢ ∑ y, ∑ x, (A.submatrix id x).det * (↑↑(Equiv.Perm.sign y) * ∏ i, (B.submatrix x id)ᵀ (y i) i) = ∑ _x, (A * B).det
  refine sum_congr rfl fun σ _ => ?_
  --> σ : Equiv.Perm κ;  x✝ : σ ∈ univ
  --> ⊢ ∑ x, (A.submatrix id x).det * (↑↑(Equiv.Perm.sign σ) * ∏ i, (B.submatrix x id)ᵀ (σ i) i) = (A * B).det
  have := (det_mul_expand A (B.submatrix id σ)).symm.trans (det_permute' σ (A * B))
  --> this : ∑ f, (A.submatrix id f).det * ∏ k, B.submatrix id (⇑σ) (f k) k = ↑↑(Equiv.Perm.sign σ) * (A * B).det
  simp only [mul_left_comm (det _), ← mul_sum]
  --> ⊢ ↑↑(Equiv.Perm.sign σ) * ∑ i, (A.submatrix id i).det * ∏ i_1, (B.submatrix i id)ᵀ (σ i_1) i_1 = (A * B).det
  erw [this]
  --> ⊢ ↑↑(Equiv.Perm.sign σ) * (↑↑(Equiv.Perm.sign σ) * (A * B).det) = (A * B).det
  rcases Int.units_eq_one_or σ.sign with h | h <;> simp [h]

theorem det_add_corner (A : Matrix (κ ⊕ ι) (κ ⊕ ι) ℂ) :
    (A + fromBlocks 0 0 0 1).det = ∑ S : Finset ι, pm A (univ.disjSum S) := by
  rw [add_comm, ← diagonal_one, ← diagonal_zero, fromBlocks_diagonal, det_diagonal_add,
    ← sumEquiv.symm.toEquiv.sum_comp, Fintype.sum_prod_type, Fintype.sum_eq_single univ]
  --> ⊢ ∑ y, (∏ i ∈ (sumEquiv.symm.toEquiv (univ, y))ᶜ, ((fun x => 0) ⊕ᵥ fun x => 1) i) * pm A (sumEquiv.symm.toEquiv (univ, y)) = ∑ S, pm A (univ.disjSum S)
  · refine sum_congr rfl fun S _ => ?_
    --> S : Finset ι;  x✝ : S ∈ univ
    --> ⊢ (∏ i ∈ (sumEquiv.symm.toEquiv (univ, S))ᶜ, ((fun x => 0) ⊕ᵥ fun x => 1) i) * pm A (sumEquiv.symm.toEquiv (univ, S)) = pm A (univ.disjSum S)
    rw [prod_eq_one (by simp)]; /-> ⊢ 1 * pm A (sumEquiv.symm.toEquiv (univ, S)) = pm A (univ.disjSum S) -/ simp
  --> ⊢ ∀ (x : Finset κ), x ≠ univ → ∑ y, (∏ i ∈ (sumEquiv.symm.toEquiv (x, y))ᶜ, ((fun x => 0) ⊕ᵥ fun x => 1) i) * pm A (sumEquiv.symm.toEquiv (x, y)) = 0
  · refine fun T hT => sum_eq_zero fun S _ => ?_
    --> T : Finset κ;  hT : T ≠ univ;  S : Finset ι;  x✝ : S ∈ univ
    --> ⊢ (∏ i ∈ (sumEquiv.symm.toEquiv (T, S))ᶜ, ((fun x => 0) ⊕ᵥ fun x => 1) i) * pm A (sumEquiv.symm.toEquiv (T, S)) = 0
    obtain ⟨k, hk⟩ : ∃ k, k ∉ T := by simpa [eq_univ_iff_forall] using hT
    rw [prod_eq_zero (i := .inl k) (by simpa) rfl, zero_mul]

/-- The Fredholm series of a bordered determinant. -/
theorem det_add_corner_tuples (A : Matrix (κ ⊕ ι) (κ ⊕ ι) ℂ) {N : ℕ} (hN : Fintype.card ι < N) :
    (A + fromBlocks 0 0 0 1).det =
      ∑ k ∈ range N, (∑ f : Fin k → ι, (A.submatrix (Sum.map id f) (Sum.map id f)).det) / k.factorial := by
  rw [det_add_corner, ← sum_fiberwise_of_maps_to (t := range N) (g := card)
    fun S _ => mem_range.2 (S.card_le_univ.trans_lt hN)]
  --> ⊢ ∑ j ∈ range N, ∑ i with #i = j, pm A (univ.disjSum i) = …
  refine sum_congr rfl fun k _ => ?_
  --> k : ℕ;  x✝ : k ∈ range N
  --> ⊢ ∑ i with #i = k, pm A (univ.disjSum i) = (∑ f, (A.submatrix (Sum.map id f) (Sum.map id f)).det) / ↑k.factorial
  rw [sum_injective _ (fun S => pm A (univ.disjSum S))
    (fun f h => det_submatrix_of_not_injective _ _ (by simp [h]))
    fun f h => (pm_eq_det A _ (Function.injective_id.sumMap h) (by simp)).symm]
  --> ⊢ … = (↑(Fintype.card (Fin k)).factorial * ∑ S ∈ powersetCard (Fintype.card (Fin k)) univ, pm A (univ.disjSum S)) / ↑k.factorial
  simp [Nat.factorial_ne_zero]

theorem pm_blockDiagonal (A : X → Matrix ι ι ℂ) (S : Finset (ι × X)) :
    pm (blockDiagonal A) S = ∏ x, pm (A x) {i | (i, x) ∈ S} := by
  simp only [pm_eq_pad, ← det_blockDiagonal]
  --> ⊢ (of fun i j => if i ∈ S then blockDiagonal A i j else if i = j then 1 else 0).det = (blockDiagonal fun k => of fun i j => if i ∈ {i | (i, k) ∈ S} then A k i j else if i = j then 1 else 0).det
  congr 1; ext ⟨i, x⟩ ⟨j, y⟩
  --> i : ι;  x : X;  j : ι;  y : X
  --> ⊢ of (fun i j => …) (i, x) (j, y) = blockDiagonal (fun k => …) (i, x) (j, y)
  by_cases h : x = y <;> simp [blockDiagonal_apply, h]

theorem pm_fromBlocks (A : Matrix ι ι ℂ) (B : Matrix κ κ ℂ) (S : Finset (ι ⊕ κ)) :
    pm (fromBlocks A 0 0 B) S = pm A S.toLeft * pm B S.toRight := by
  simp only [pm_eq_pad, ← det_fromBlocks_zero₂₁ (m := ι) _ 0]
  --> ⊢ (of fun i j => if i ∈ S then fromBlocks A 0 0 B i j else if i = j then 1 else 0).det = (fromBlocks (of fun i j => if i ∈ S.toLeft then A i j else if i = j then 1 else 0) 0 0 (of fun i j => if i ∈ S.toRight then B i j else if i = j then 1 else 0)).det
  congr 1; /-> ⊢ … = fromBlocks … 0 0 … -/ ext (i | i) (j | j) <;> simp

/-- A set of pairs as a family of sets, indexed by the second component. -/
def slices : Finset (ι × X) ≃ (X → Finset ι) where
  toFun S x := {i | (i, x) ∈ S}
  invFun F := {p | p.1 ∈ F p.2}
  left_inv S := by simp
  right_inv F := by simp

theorem pairing_blockDiagonal (A B : X → Matrix ι ι ℂ) :
    pairing (blockDiagonal A) (blockDiagonal B) = ∏ x, pairing (A x) (B x) := by
  simp only [pairing, Fintype.prod_sum, pm_blockDiagonal, prod_mul_distrib, prod_pow_eq_pow_sum]
  --> ⊢ ∑ x, ((-↑coupling) ^ #x * ∏ x_1, pm (A x_1) {i | (i, x_1) ∈ x}) * ∏ x_1, pm (B x_1) {i | (i, x_1) ∈ x} = ∑ x, (((-↑coupling) ^ ∑ i, #(x i)) * ∏ x_1, pm (A x_1) (x x_1)) * ∏ x_1, pm (B x_1) (x x_1)
  refine Fintype.sum_equiv slices _ _ fun S => ?_
  --> S : Finset (ι × X)
  --> ⊢ ((-↑coupling) ^ #S * ∏ x, pm (A x) {i | (i, x) ∈ S}) * ∏ x, pm (B x) {i | (i, x) ∈ S} = (((-↑coupling) ^ ∑ i, #(slices S i)) * ∏ x, pm (A x) (slices S x)) * ∏ x, pm (B x) (slices S x)
  congr 3
  --> ⊢ #S = ∑ i, #(slices S i)
  simp only [slices, Equiv.coe_fn_mk, card_filter, ← Fintype.sum_prod_type_right']
  --> ⊢ #S = ∑ x, if (x.1, x.2) ∈ S then 1 else 0
  simp

theorem pairing_comm (A B : Matrix ι ι ℂ) : pairing A B = pairing B A := by
  simp only [pairing, mul_right_comm]

theorem pairing_submatrix (A B : Matrix ι ι ℂ) (e : κ ≃ ι) :
    pairing (A.submatrix e e) (B.submatrix e e) = pairing A B :=
  Fintype.sum_equiv e.finsetCongr _ _ fun S => by simp [pm_map]

theorem pairing_transpose (A B : Matrix ι ι ℂ) : pairing Aᵀ B = pairing A B := by
  simp only [pairing, pm_transpose]

theorem pairing_neg (A B : Matrix ι ι ℂ) : pairing (-A) (-B) = pairing A B := by
  refine sum_congr rfl fun S _ => ?_
  --> S : Finset ι;  x✝ : S ∈ univ
  --> ⊢ (-↑coupling) ^ #S * pm (-A) S * pm (-B) S = (-↑coupling) ^ #S * pm A S * pm B S
  rcases neg_one_pow_eq_or ℂ S.card with h | h <;> simp [pm_neg, h]

theorem pairing_conj (A B : Matrix ι ι ℂ) : pairing (A.map conj) (B.map conj) = conj (pairing A B) := by
  simp [pairing, pm_conj]

/-- The Hubbard–Stratonovich form. -/
theorem pairing_eq_mean (A B : Matrix ι ι ℂ) {r : ℂ} (hr : r ^ 2 = coupling) :
    pairing A B = (∑ σ : ι → Bool, (1 + diagonal (fun i => if σ i then r else -r) * A).det *
      (1 - diagonal (fun i => if σ i then r else -r) * B).det) / 2 ^ Fintype.card ι := by
  have key (S T : Finset ι) : ∑ σ : ι → Bool, (∏ i ∈ S, if σ i then r else -r) * (∏ i ∈ T, if σ i then r else -r)
      = if S = T then 2 ^ Fintype.card ι * (coupling : ℂ) ^ S.card else 0 := by
    simp only [← Fintype.prod_ite_mem S, ← Fintype.prod_ite_mem T, ← prod_mul_distrib]
    --> ⊢ (∑ x, ∏ x_1, (if x_1 ∈ S then if x x_1 = true then r else -r else 1) * if x_1 ∈ T then if x x_1 = true then r else -r else 1) = …
    rw [← Fintype.prod_sum fun i (b : Bool) =>
      (if i ∈ S then if b then r else -r else 1) * if i ∈ T then if b then r else -r else 1]
    --> ⊢ (∏ i, ∑ j, (if i ∈ S then if j = true then r else -r else 1) * if i ∈ T then if j = true then r else -r else 1) = …
    split_ifs with h
    --> h : S = T  ⊢ … = 2 ^ Fintype.card ι * ↑coupling ^ #S
    · rw [← card_univ, ← prod_const, ← prod_const, ← Fintype.prod_ite_mem S, ← prod_mul_distrib, ← h, ← hr]
      --> ⊢ (∏ i, ∑ j, … * if i ∈ S then if j = true then r else -r else 1) = ∏ x, 2 * if x ∈ S then r ^ 2 else 1
      refine prod_congr rfl fun i _ => ?_
      --> i : ι;  x✝ : i ∈ univ  ⊢ (∑ j, …) = 2 * if i ∈ S then r ^ 2 else 1
      split_ifs <;> simp; /-> h✝ : i ∈ S  ⊢ r * r + r * r = 2 * r ^ 2 -/ ring
    --> h : ¬S = T
    --> ⊢ (∏ i, ∑ j, (if i ∈ S then if j = true then r else -r else 1) * if i ∈ T then if j = true then r else -r else 1) = 0
    · obtain ⟨i, hi⟩ := not_forall.1 (mt Finset.ext h)
      --> i : ι;  hi : ¬(i ∈ S ↔ i ∈ T)
      refine prod_eq_zero (mem_univ i) ?_
      --> ⊢ (∑ j, (if i ∈ S then if j = true then r else -r else 1) * if i ∈ T then if j = true then r else -r else 1) = 0
      split_ifs <;> simp_all
  simp only [sub_eq_add_neg, ← mul_neg, det_one_add_diagonal_mul, sum_mul_sum, mul_mul_mul_comm _ (pm A _)]
  --> ⊢ pairing A B = (∑ x, ∑ x_1, ∑ x_2, ((∏ i ∈ x_1, if x i = true then r else -r) * ∏ i ∈ x_2, if x i = true then r else -r) * (pm A x_1 * pm (-B) x_2)) / 2 ^ Fintype.card ι
  rw [sum_comm, sum_div]
  --> ⊢ pairing A B = ∑ i, (∑ x, ∑ x_1, ((∏ i ∈ i, if x i = true then r else -r) * ∏ i ∈ x_1, if x i = true then r else -r) * (pm A i * pm (-B) x_1)) / 2 ^ Fintype.card ι
  refine sum_congr rfl fun S _ => ?_
  --> S : Finset ι;  x✝ : S ∈ univ
  --> ⊢ (-↑coupling) ^ #S * pm A S * pm B S = (∑ x, ∑ x_1, ((∏ i ∈ S, if x i = true then r else -r) * …) * (pm A S * pm (-B) x_1)) / 2 ^ Fintype.card ι
  rw [sum_comm, neg_pow]
  --> ⊢ (-1) ^ #S * ↑coupling ^ #S * pm A S * pm B S = (∑ y, ∑ x, (… * ∏ i ∈ y, if x i = true then r else -r) * (pm A S * pm (-B) y)) / 2 ^ Fintype.card ι
  simp only [← sum_mul, key]
  --> ⊢ … = (∑ x, (if S = x then 2 ^ Fintype.card ι * ↑coupling ^ #S else 0) * (pm A S * pm (-B) x)) / 2 ^ Fintype.card ι
  simp [pm_neg]
  --> ⊢ … = 2 ^ Fintype.card ι * ↑coupling ^ #S * (pm A S * ((-1) ^ #S * pm B S)) / 2 ^ Fintype.card ι
  field_simp

theorem fullKer_smul_one (g : Freq → ℂ) :
    fullKer (fun n => g n • (1 : Matrix X X ℂ)) = blockDiagonal fun _ => timeKer g := by
  ext ⟨t, x⟩ ⟨s, y⟩
  --> t : Time;  x : X;  s : Time;  y : X
  --> ⊢ fullKer (fun n => g n • 1) (t, x) (s, y) = blockDiagonal (fun x => timeKer g) (t, x) (s, y)
  by_cases h : x = y <;> simp [fullKer, blockDiagonal_apply, h, timeKer]

theorem pairing_local (g g' : Freq → ℂ) :
    pairing (fullKer fun n => g n • (1 : Matrix X X ℂ)) (fullKer fun n => g' n • (1 : Matrix X X ℂ))
      = zloc g g' ^ Fintype.card X := by
  simp [fullKer_smul_one, pairing_blockDiagonal, zloc]

end
end Hub.Fock
end

section -- Hub.Oracle.Hadamard
/-! Hadamard bounds on bordered determinants (`m = 0`) and on their differences (`m ≠ 0`). -/

namespace Hub.Oracle
noncomputable section
open Numerics Matrix Finset
open scoped ComplexConjugate

variable {ι κ α : Type} [Fintype ι] [Fintype κ] [Fintype α] [DecidableEq ι] [DecidableEq κ] {a j : ℕ}

theorem amgm (s : Finset ι) (y : ι → ℝ) (hy : ∀ i, 0 ≤ y i) {μ : ℝ} (h0 : 0 ≤ μ) (h : ∑ i ∈ s, y i ≤ #s * μ) :
    ∏ i ∈ s, y i ≤ μ ^ #s ∧ ∑ i ∈ s, ∏ l ∈ s.erase i, y l ≤ #s * μ ^ (#s - 1) := by
  induction s using Finset.induction generalizing μ with
  --> h : ∑ i ∈ ∅, y i ≤ ↑(#∅) * μ
  --> ⊢ ∏ i ∈ ∅, y i ≤ μ ^ #∅ ∧ ∑ i ∈ ∅, ∏ l ∈ ∅.erase i, y l ≤ ↑(#∅) * μ ^ (#∅ - 1)
  | empty => simp
  | insert x s hx ih =>
    --> x : ι;  hx : x ∉ s
    --> ih : ∀ {μ : ℝ}, 0 ≤ μ → ∑ i ∈ s, y i ≤ ↑(#s) * μ → ∏ i ∈ s, y i ≤ μ ^ #s ∧ ∑ i ∈ s, ∏ l ∈ s.erase i, y l ≤ ↑(#s) * μ ^ (#s - 1)
    --> h : ∑ i ∈ insert x s, y i ≤ ↑(#(insert x s)) * μ
    --> ⊢ ∏ i ∈ insert x s, y i ≤ μ ^ #(insert x s) ∧ ∑ i ∈ insert x s, ∏ l ∈ (insert x s).erase i, y l ≤ ↑(#(insert x s)) * μ ^ (#(insert x s) - 1)
    rcases s.eq_empty_or_nonempty with rfl | hs
    --> hx : x ∉ ∅
    --> ih : ∀ {μ : ℝ}, 0 ≤ μ → ∑ i ∈ ∅, y i ≤ ↑(#∅) * μ → ∏ i ∈ ∅, y i ≤ μ ^ #∅ ∧ ∑ i ∈ ∅, ∏ l ∈ ∅.erase i, y l ≤ ↑(#∅) * μ ^ (#∅ - 1)
    --> h : ∑ i ∈ insert x ∅, y i ≤ ↑(#(insert x ∅)) * μ
    --> ⊢ ∏ i ∈ insert x ∅, y i ≤ μ ^ #(insert x ∅) ∧ ∑ i ∈ insert x ∅, ∏ l ∈ (insert x ∅).erase i, y l ≤ ↑(#(insert x ∅)) * μ ^ (#(insert x ∅) - 1)
    · simpa using h
    --> hs : s.Nonempty
    obtain ⟨ν, h1, h2⟩ : ∃ ν, 0 ≤ ν ∧ ∑ i ∈ s, y i = #s * ν :=
      ⟨(∑ i ∈ s, y i) / #s, div_nonneg (sum_nonneg' hy) (by simp), by field_simp⟩
    obtain ⟨p, q⟩ := ih h1 h2.le
    --> p : ∏ i ∈ s, y i ≤ ν ^ #s;  q : ∑ i ∈ s, ∏ l ∈ s.erase i, y l ≤ ↑(#s) * ν ^ (#s - 1)
    have e : ∑ i ∈ s, ∏ l ∈ (insert x s).erase i, y l = y x * ∑ i ∈ s, ∏ l ∈ s.erase i, y l := by
      rw [mul_sum]; /-> ⊢ ∑ i ∈ s, ∏ l ∈ (insert x s).erase i, y l = ∑ i ∈ s, y x * ∏ l ∈ s.erase i, y l -/ exact sum_congr rfl fun i hi => by rw [erase_insert_of_ne (by grind), prod_insert (by grind)]
    have := hy x
    --> this : 0 ≤ y x
    have t := pow_add_mul_le_add_pow h1 (b := μ - ν) (by linarith)
    --> t : ∀ (n : ℕ), ν ^ n + ↑n * ν ^ (n - 1) * (μ - ν) ≤ (ν + (μ - ν)) ^ n
    simp only [sum_insert hx, prod_insert hx, card_insert_of_notMem hx, erase_insert hx, e, h2, add_sub_cancel] at h t ⊢
    --> h : y x + ↑(#s) * ν ≤ ↑(#s + 1) * μ;  t : ∀ (n : ℕ), ν ^ n + ↑n * ν ^ (n - 1) * (μ - ν) ≤ μ ^ n
    --> ⊢ y x * ∏ i ∈ s, y i ≤ μ ^ (#s + 1) ∧ ∏ i ∈ s, y i + y x * ∑ i ∈ s, ∏ i ∈ s.erase i, y i ≤ ↑(#s + 1) * μ ^ (#s + 1 - 1)
    push_cast at h ⊢
    --> h : y x + ↑(#s) * ν ≤ (↑(#s) + 1) * μ
    --> ⊢ y x * ∏ i ∈ s, y i ≤ μ ^ (#s + 1) ∧ ∏ i ∈ s, y i + y x * ∑ i ∈ s, ∏ i ∈ s.erase i, y i ≤ (↑(#s) + 1) * μ ^ #s
    obtain ⟨n, hn⟩ := Nat.exists_eq_add_one.2 hs.card_pos
    --> n : ℕ;  hn : #s = n + 1
    grw [p, q, le_sub_iff_add_le.2 h, ← t, ← t, hn]
    --> ⊢ ((↑(n + 1) + 1) * μ - ↑(n + 1) * ν) * ν ^ (n + 1) ≤ ν ^ (n + 1 + 1) + ↑(n + 1 + 1) * ν ^ (n + 1 + 1 - 1) * (μ - ν) ∧ ν ^ (n + 1) + ((↑(n + 1) + 1) * μ - ↑(n + 1) * ν) * (↑(n + 1) * ν ^ (n + 1 - 1)) ≤ (↑(n + 1) + 1) * (ν ^ (n + 1) + ↑(n + 1) * ν ^ (n + 1 - 1) * (μ - ν))
    push_cast; /-> ⊢ ((↑n + 1 + 1) * μ - (↑n + 1) * ν) * ν ^ (n + 1) ≤ ν ^ (n + 1 + 1) + (↑n + 1 + 1) * ν ^ (n + 1) * (μ - ν) ∧ ν ^ (n + 1) + ((↑n + 1 + 1) * μ - (↑n + 1) * ν) * ((↑n + 1) * ν ^ n) ≤ (↑n + 1 + 1) * (ν ^ (n + 1) + (↑n + 1) * ν ^ n * (μ - ν)) -/ constructor <;> apply le_of_eq <;> ring

def sqn (v : κ → ℂ) : ℝ := ∑ i, ‖v i‖ ^ 2

def fro (A : Matrix α κ ℂ) : ℝ := ∑ i, sqn (A i)

theorem sqn_nonneg (v : α → ℂ) : 0 ≤ sqn v := by unfold sqn; /-> ⊢ 0 ≤ ∑ i, ‖v i‖ ^ 2 -/ positivity

theorem sqn_eq (v : α → ℂ) : (sqn v : ℂ) = star v ⬝ᵥ v := by simp [sqn, dotProduct, Complex.conj_mul']

theorem fro_cols (A : Matrix α κ ℂ) : fro A = ∑ i, sqn (Aᵀ i) := sum_comm

theorem fro_star (A : Matrix ι κ ℂ) : fro Aᴴ = fro A := by rw [fro_cols]; /-> ⊢ ∑ i, sqn (Aᴴᵀ i) = fro A -/ simp [fro, sqn]

theorem qr (h : Fintype.card κ = a + j) (E : Matrix κ (Fin a) ℂ) (u : ℕ → κ → ℂ) :
    ∃ (P : Matrix (Fin a) κ ℂ) (U : Matrix (Fin j) κ ℂ), Uᴴ * U + Pᴴ * P = 1 ∧ U * E = 0 ∧
      (P * E).BlockTriangular id ∧ ∀ i : Fin j, ∀ l < i.1, (U *ᵥ u l) i = 0 := by
  have h' : Module.finrank ℂ (EuclideanSpace ℂ κ) = Fintype.card (Fin (a + j)) := by simpa
  let f (i) : EuclideanSpace ℂ κ := .toLp 2 (Fin.append (fun i p => E p i) (fun i : Fin j => u i) i)
  have t (i l) := InnerProductSpace.gramSchmidtOrthonormalBasis_inv_triangular h' f (i := i) (j := l)
  --> t : ∀ (i l : Fin (a + j)), i < l → inner ℂ ((InnerProductSpace.gramSchmidtOrthonormalBasis h' f) l) (f i) = 0
  generalize InnerProductSpace.gramSchmidtOrthonormalBasis h' f = b at t
  --> b : OrthonormalBasis (Fin (a + j)) ℂ (EuclideanSpace ℂ κ)
  --> t : ∀ (i l : Fin (a + j)), i < l → inner ℂ (b l) (f i) = 0
  simp only [PiLp.inner_apply, RCLike.inner_apply', f] at t
  --> t : ∀ (i l : Fin (a + j)), i < l → ∑ x, (starRingEnd ℂ) ((b l).ofLp x) * Fin.append (fun i p => E p i) (fun i => u ↑i) i x = 0
  refine ⟨of fun i p => conj (b (i.castAdd j) p), of fun i p => conj (b (i.natAdd a) p), ?_, ?_, fun i l h => ?_, fun i l h => ?_⟩
  --> ⊢ (((of fun i p => (starRingEnd ℂ) ((b (Fin.natAdd a i)).ofLp p))ᴴ * of fun i p => (starRingEnd ℂ) ((b (Fin.natAdd a i)).ofLp p)) + (of fun i p => (starRingEnd ℂ) ((b (Fin.castAdd j i)).ofLp p))ᴴ * of fun i p => (starRingEnd ℂ) ((b (Fin.castAdd j i)).ofLp p)) = 1
  · ext p q
    --> p q : κ  ⊢ … p q = 1 p q
    simpa [EuclideanSpace.inner_single_left, EuclideanSpace.inner_single_right, Fin.sum_univ_add, mul_apply, one_apply, add_comm, @eq_comm _ q]
      using b.sum_inner_mul_inner (.single p 1) (.single q 1)
  --> ⊢ (of fun i p => (starRingEnd ℂ) ((b (Fin.natAdd a i)).ofLp p)) * E = 0
  · ext i l; /-> i : Fin j;  l : Fin a  ⊢ ((of fun i p => (starRingEnd ℂ) ((b (Fin.natAdd a i)).ofLp p)) * E) i l = 0 i l -/ simpa [mul_apply] using t (l.castAdd j) (i.natAdd a) (by simp [Fin.lt_def]; /-> ⊢ ↑l < a + ↑i -/ omega)
  --> i l : Fin a;  h : id l < id i
  --> ⊢ ((of fun i p => (starRingEnd ℂ) ((b (Fin.castAdd j i)).ofLp p)) * E) i l = 0
  · simpa [mul_apply] using t (l.castAdd j) (i.castAdd j) h
  --> i : Fin j;  l : ℕ;  h : l < ↑i
  --> ⊢ ((of fun i p => (starRingEnd ℂ) ((b (Fin.natAdd a i)).ofLp p)) *ᵥ u l) i = 0
  · have := t (.natAdd a ⟨l, by omega⟩) (i.natAdd a) (by simpa [Fin.lt_def])
    --> this : ∑ x, (starRingEnd ℂ) ((b (Fin.natAdd a i)).ofLp x) * Fin.append (fun i p => E p i) (fun i => u ↑i) (Fin.natAdd a ⟨l, ⋯⟩) x = 0
    rwa [Fin.append_right] at this

def vol (E : Matrix κ (Fin a) ℂ) : ℝ := (Eᴴ * E).det.re

section
variable {P : Matrix (Fin a) κ ℂ} {U : Matrix (Fin j) κ ℂ} (h : Uᴴ * U + Pᴴ * P = 1)
include h

theorem bessel (v : κ → ℂ) : sqn (U *ᵥ v) ≤ sqn v := by
  have : sqn (U *ᵥ v) + sqn (P *ᵥ v) = sqn v := Complex.ofReal_injective <| by
    --> ⊢ ↑(sqn (U *ᵥ v) + sqn (P *ᵥ v)) = ↑(sqn v)
    simp [sqn_eq, star_mulVec, ← dotProduct_mulVec, ← dotProduct_add, ← add_mulVec, h]
  linarith [sqn_nonneg (P *ᵥ v)]

theorem fro_mul_le (A : Matrix κ ι ℂ) : fro (U * A) ≤ fro A := by
  rw [fro_cols, fro_cols]; /-> ⊢ ∑ i, sqn ((U * A)ᵀ i) ≤ ∑ i, sqn (Aᵀ i) -/ exact sum_le_sum fun i _ => bessel h _

theorem det_gram {E : Matrix κ (Fin a) ℂ} (hE : U * E = 0) : vol E = ‖(P * E).det‖ ^ 2 := by
  have : Eᴴ * E = (P * E)ᴴ * (P * E) := by simpa [Matrix.add_mul, Matrix.mul_assoc, hE] using congr(Eᴴ * ($h.symm * E))
  rw [vol, this, det_mul, det_conjTranspose, Complex.star_def, Complex.conj_mul']; /-> ⊢ (↑‖(P * E).det‖ ^ 2).re = ‖(P * E).det‖ ^ 2 -/ norm_cast

end

theorem vol_le (h : a ≤ Fintype.card κ) (E : Matrix κ (Fin a) ℂ) : 0 ≤ vol E ∧ vol E ≤ ∏ i, sqn (Eᵀ i) := by
  obtain ⟨P, U, h1, h2, h3, -⟩ := qr (Nat.add_sub_cancel' h).symm E 0
  --> P : Matrix (Fin a) κ ℂ;  U : Matrix (Fin (Fintype.card κ - a)) κ ℂ;  h1 : Uᴴ * U + Pᴴ * P = 1
  --> h2 : U * E = 0;  h3 : (P * E).BlockTriangular id
  rw [det_gram h1 h2, det_of_isUpperTriangular h3, norm_prod, ← prod_pow]
  --> ⊢ 0 ≤ ∏ x, ‖(P * E) x x‖ ^ 2 ∧ ∏ x, ‖(P * E) x x‖ ^ 2 ≤ ∏ i, sqn (Eᵀ i)
  refine ⟨by positivity, prod_le_prod (by simp) fun i _ => le_trans ?_ (bessel ((add_comm _ _).trans h1) _)⟩
  --> i : Fin a;  x✝ : i ∈ univ  ⊢ ‖(P * E) i i‖ ^ 2 ≤ sqn (P *ᵥ Eᵀ i)
  exact single_le_sum (f := fun l => ‖(P *ᵥ Eᵀ i) l‖ ^ 2) (by simp) (mem_univ i)

theorem hadamard (A : Matrix (Fin j) (Fin j) ℂ) : ‖A.det‖ ≤ ∏ i, √(sqn (A i)) := by
  refine le_of_le_of_eq ?_ (Real.sqrt_prod _ fun _ _ => sqn_nonneg _)
  --> ⊢ ‖A.det‖ ≤ √(∏ i, sqn (A i))
  refine Real.le_sqrt_of_sq_le (le_of_eq_of_le ?_ (vol_le (by simp) Aᵀ).2)
  --> ⊢ ‖A.det‖ ^ 2 = vol Aᵀ
  simp [det_gram (P := 1) (U := (0 : Matrix (Fin 0) _ _)) (by simp) (Matrix.zero_mul Aᵀ)]

def onn (m : ℕ) : ℂ := if m = 0 then 0 else 1

theorem had_nonneg (m j : ℕ) {f e : ℝ} (hf : 0 ≤ f) (he : 0 ≤ e) : 0 ≤ vx_had m j f e := by unfold vx_had; /-> ⊢ 0 ≤ if m = 0 then (f / √↑j) ^ j else if j = 0 then 0 else √↑j * e * ((f + e) / √↑j) ^ (j - 1) -/ positivity

theorem det_sub_le (m : ℕ) (A B : Matrix (Fin j) (Fin j) ℂ) {f e : ℝ} (hf : 0 ≤ f) (he : 0 ≤ e) (hA : fro A ≤ f ^ 2)
    (hB : m ≠ 0 → fro (A - B) ≤ e ^ 2) : ‖A.det - onn m * B.det‖ ≤ vx_had m j f e := by
  rcases j.eq_zero_or_pos with rfl | hj
  --> A B : Matrix (Fin 0) (Fin 0) ℂ  ⊢ ‖A.det - onn m * B.det‖ ≤ vx_had m 0 f e
  · by_cases hm : m = 0 <;> simp [vx_had, onn, hm]
  --> hj : j > 0
  have key (x : Fin j → ℝ) (c : ℝ) (h : ∑ i, x i ^ 2 ≤ c ^ 2) :=
    amgm univ (x · ^ 2) (fun _ => sq_nonneg _) (sq_nonneg (c / √j)) (by simp [div_pow]; field_simp; /-> x : Fin j → ℝ;  c : ℝ;  h : ∑ i, x i ^ 2 ≤ c ^ 2  ⊢ ∑ x_1, x x_1 ^ 2 ≤ c ^ 2 -/ exact h)
  --> key : ∀ (x : Fin j → ℝ) (c : ℝ), ∑ i, x i ^ 2 ≤ c ^ 2 → ∏ i, x i ^ 2 ≤ ((c / √↑j) ^ 2) ^ #univ ∧ ∑ i, ∏ l ∈ univ.erase i, x l ^ 2 ≤ ↑(#univ) * ((c / √↑j) ^ 2) ^ (#univ - 1)
  simp only [card_univ, Fintype.card_fin, prod_pow, pow_right_comm (_ / _) 2] at key
  --> key : ∀ (x : Fin j → ℝ) (c : ℝ), ∑ i, x i ^ 2 ≤ c ^ 2 → (∏ x_1, x x_1) ^ 2 ≤ ((c / √↑j) ^ j) ^ 2 ∧ ∑ x_1, (∏ x_2 ∈ univ.erase x_1, x x_2) ^ 2 ≤ ↑j * ((c / √↑j) ^ (j - 1)) ^ 2
  by_cases hm : m = 0 <;> simp only [vx_had, onn, hm, hj.ne', if_true, if_false, zero_mul, sub_zero, one_mul]
  --> hm : m = 0  ⊢ ‖A.det‖ ≤ (f / √↑j) ^ j
  · exact (hadamard A).trans (le_of_sq_le_sq (key _ f (by simpa [sqn_nonneg])).1 (by positivity))
  --> hm : ¬m = 0  ⊢ ‖A.det - B.det‖ ≤ √↑j * e * ((f + e) / √↑j) ^ (j - 1)
  have hn (v : Fin j → ℂ) : ‖WithLp.toLp 2 v‖ = √(sqn v) := EuclideanSpace.norm_eq _
  have h := (detRowAlternating.compLinearMap (WithLp.linearEquiv 2 ℂ (Fin j → ℂ)).toLinearMap).norm_image_sub_le_of_bound'
    zero_le_one (fun x => (hadamard _).trans (by simp [← hn])) (fun i => .toLp 2 (A i)) (fun i => .toLp 2 (B i))
  --> h : ‖((detRowAlternating.compLinearMap ↑(WithLp.linearEquiv 2 ℂ (Fin j → ℂ))) fun i => WithLp.toLp 2 (A i)) - (detRowAlternating.compLinearMap ↑(WithLp.linearEquiv 2 ℂ (Fin j → ℂ))) fun i => WithLp.toLp 2 (B i)‖ ≤ 1 * ∑ i, ∏ j_1, if j_1 = i then ‖WithLp.toLp 2 (A i) - WithLp.toLp 2 (B i)‖ else max ‖WithLp.toLp 2 (A j_1)‖ ‖WithLp.toLp 2 (B j_1)‖
  have h1 (C : Matrix (Fin j) (Fin j) ℂ) : ∑ i, √(sqn (C i)) ^ 2 = fro C := by simp [sqn_nonneg, fro]
  have h2 := (key (fun i => √(sqn (A i)) + √(sqn ((A - B) i))) (f + e) (by
    --> ⊢ ∑ i, (√(sqn (A i)) + √(sqn ((A - B) i))) ^ 2 ≤ (f + e) ^ 2
    simp only [add_sq, sum_add_distrib, mul_assoc, ← mul_sum]
    --> ⊢ ∑ x, √(sqn (A x)) ^ 2 + 2 * ∑ i, √(sqn (A i)) * √(sqn ((A - B) i)) + ∑ x, √(sqn ((A - B) x)) ^ 2 ≤ f ^ 2 + 2 * (f * e) + e ^ 2
    grw [Real.sum_mul_le_sqrt_mul_sqrt, h1, h1, hA, hB hm]; simp [hf, he])).2
  --> h2 : ∑ x, (∏ x ∈ univ.erase x, (√(sqn (A x)) + √(sqn ((A - B) x)))) ^ 2 ≤ ↑j * (((f + e) / √↑j) ^ (j - 1)) ^ 2
  refine h.trans (le_trans (b := ∑ i, √(sqn ((A - B) i)) * ∏ l ∈ univ.erase i, (√(sqn (A l)) + √(sqn ((A - B) l)))) ?_ ?_)
  --> ⊢ (1 * ∑ i, ∏ j_1, if j_1 = i then ‖WithLp.toLp 2 (A i) - WithLp.toLp 2 (B i)‖ else max ‖WithLp.toLp 2 (A j_1)‖ ‖WithLp.toLp 2 (B j_1)‖) ≤ ∑ i, √(sqn ((A - B) i)) * ∏ l ∈ univ.erase i, (√(sqn (A l)) + √(sqn ((A - B) l)))
  · rw [one_mul]; gcongr with i
    --> i : Fin j;  a✝ : i ∈ univ  ⊢ (∏ j_1, …) ≤ …
    rw [← mul_prod_erase _ _ (mem_univ i), if_pos rfl]
    --> ⊢ (… * ∏ x ∈ univ.erase i, if x = i then ‖WithLp.toLp 2 (A i) - WithLp.toLp 2 (B i)‖ else max ‖WithLp.toLp 2 (A x)‖ ‖WithLp.toLp 2 (B x)‖) ≤ …
    gcongr with l hl
    --> ⊢ ‖WithLp.toLp 2 (A i) - WithLp.toLp 2 (B i)‖ ≤ √(sqn ((A - B) i))
    · exact (hn _).le
    --> l : Fin j;  hl : l ∈ univ.erase i
    --> ⊢ (if l = i then … else max ‖WithLp.toLp 2 (A l)‖ ‖WithLp.toLp 2 (B l)‖) ≤ √(sqn (A l)) + √(sqn ((A - B) l))
    · rw [if_neg (by simpa using hl), ← hn, ← hn]; /-> ⊢ max ‖WithLp.toLp 2 (A l)‖ ‖WithLp.toLp 2 (B l)‖ ≤ ‖WithLp.toLp 2 (A l)‖ + ‖WithLp.toLp 2 ((A - B) l)‖ -/ exact max_le (by simp) (norm_le_insert _ _)
  --> ⊢ ∑ i, √(sqn ((A - B) i)) * ∏ l ∈ univ.erase i, (√(sqn (A l)) + √(sqn ((A - B) l))) ≤ √↑j * e * ((f + e) / √↑j) ^ (j - 1)
  · grw [Real.sum_mul_le_sqrt_mul_sqrt, h1, hB hm, h2, Real.sqrt_sq he, Real.sqrt_mul (by simp), Real.sqrt_sq (by positivity)]
    --> ⊢ e * (√↑j * ((f + e) / √↑j) ^ (j - 1)) ≤ √↑j * e * ((f + e) / √↑j) ^ (j - 1)
    linarith

def bord (G : Matrix κ κ ℂ) (E E' : Matrix κ (Fin a) ℂ) : ℂ := (fromBlocks G E (-E'ᴴ) 0).det

theorem bord_of_lt (h : Fintype.card κ < a) (G) (E E' : Matrix κ (Fin a) ℂ) : bord G E E' = 0 := by
  obtain ⟨v, h1, h2⟩ := Submodule.exists_mem_ne_zero_of_ne_bot (E.mulVecLin.ker_ne_bot_of_finrank_lt (by simpa))
  --> v : Fin a → ℂ;  h1 : v ∈ E.mulVecLin.ker;  h2 : v ≠ 0
  exact exists_mulVec_eq_zero_iff.1 ⟨Sum.elim 0 v, fun h => h2 congr($h ∘ Sum.inr), by simp_all [fromBlocks_mulVec]⟩

theorem det_sandwich (L : Matrix ι κ ℂ) (R : Matrix κ ι ℂ) (h : Fintype.card ι = Fintype.card κ) (hL : Lᴴ * L = 1)
    (hR : R * Rᴴ = 1) : ∃ c : ℂ, ‖c‖ = 1 ∧ ∀ A : Matrix κ κ ℂ, A.det = (L * A * R).det / c := by
  let e := Fintype.equivOfCardEq h.symm
  have h1 := CStarRing.norm_of_mem_unitary (det_of_mem_unitary (A := L.submatrix e id)
    (mem_unitaryGroup_iff'.2 (by simpa [star_eq_conjTranspose])))
  --> h1 : ‖(L.submatrix (⇑e) id).det‖ = 1
  have h2 := CStarRing.norm_of_mem_unitary (det_of_mem_unitary (A := R.submatrix id e)
    (mem_unitaryGroup_iff.2 (by simpa [star_eq_conjTranspose])))
  --> h2 : ‖(R.submatrix id ⇑e).det‖ = 1
  have h3 := congr($h1 * $h2)
  --> h3 : ‖(L.submatrix (⇑e) id).det‖ * ‖(R.submatrix id ⇑e).det‖ = 1 * 1
  rw [← norm_mul, one_mul] at h3
  --> h3 : ‖(L.submatrix (⇑e) id).det * (R.submatrix id ⇑e).det‖ = 1
  refine ⟨_, h3, fun A => eq_div_of_mul_eq (fun h => by simp [h] at h3) ?_⟩
  --> A : Matrix κ κ ℂ  ⊢ A.det * ((L.submatrix (⇑e) id).det * (R.submatrix id ⇑e).det) = (L * A * R).det
  rw [mul_left_comm, ← det_mul, ← det_mul, ← det_submatrix_equiv_self e, Matrix.mul_assoc]; /-> ⊢ (L.submatrix (⇑e) id * (A * R.submatrix id ⇑e)).det = ((L * (A * R)).submatrix ⇑e ⇑e).det -/ rfl

theorem reduce (h : Fintype.card κ = a + j) (E E' : Matrix κ (Fin a) ℂ) (u : ℕ → κ → ℂ) :
    ∃ (c : ℂ) (U V : Matrix (Fin j) κ ℂ), ‖c‖ = √(vol E * vol E') ∧ (∀ G, bord G E E' = c * (U * G * Vᴴ).det) ∧
      (∀ G : Matrix κ κ ℂ, fro (U * G * Vᴴ) ≤ fro G) ∧ U * E = 0 ∧ E'ᴴ * Vᴴ = 0 ∧ ∀ i : Fin j, ∀ l < i.1, (U *ᵥ u l) i = 0 := by
  obtain ⟨P, U, h1, h2, -, h3⟩ := qr h E u
  --> P : Matrix (Fin a) κ ℂ;  U : Matrix (Fin j) κ ℂ;  h1 : Uᴴ * U + Pᴴ * P = 1;  h2 : U * E = 0
  --> h3 : ∀ (i : Fin j), ∀ l < ↑i, (U *ᵥ u l) i = 0
  obtain ⟨Q, V, g1, g2, -⟩ := qr h E' u
  --> Q : Matrix (Fin a) κ ℂ;  V : Matrix (Fin j) κ ℂ;  g1 : Vᴴ * V + Qᴴ * Q = 1;  g2 : V * E' = 0
  have g3 : E'ᴴ * Vᴴ = 0 := by simpa using congr($g2ᴴ)
  obtain ⟨c, hc, e⟩ := det_sandwich (fromBlocks (fromRows U P) 0 0 (1 : Matrix (Fin a) (Fin a) ℂ))
    (fromBlocks (fromCols Vᴴ 0) Qᴴ (fromCols 0 (1 : Matrix (Fin a) (Fin a) ℂ)) 0) (by simp; /-> ⊢ j + a = Fintype.card κ -/ omega)
    (by simp [fromBlocks_conjTranspose, fromBlocks_multiply, conjTranspose_fromRows_eq_fromCols_conjTranspose, fromCols_mul_fromRows, h1])
    (by simp [fromBlocks_conjTranspose, fromBlocks_multiply, conjTranspose_fromCols_eq_fromRows_conjTranspose, fromCols_mul_fromRows, g1])
  --> c : ℂ;  hc : ‖c‖ = 1
  --> e : ∀ (A : Matrix (κ ⊕ Fin a) (κ ⊕ Fin a) ℂ), A.det = (fromBlocks (U.fromRows P) 0 0 1 * A * fromBlocks (Vᴴ.fromCols 0) Qᴴ (fromCols 0 1) 0).det / c
  refine ⟨(P * E).det * (-(Q * E')ᴴ).det / c, U, V, ?_, fun G => ?_, fun G => ?_, h2, g3, h3⟩
  --> ⊢ ‖(P * E).det * (-(Q * E')ᴴ).det / c‖ = √(vol E * vol E')
  · simp [hc, det_neg, det_gram h1 h2, det_gram g1 g2, -conjTranspose_mul]
  --> G : Matrix κ κ ℂ  ⊢ bord G E E' = (P * E).det * (-(Q * E')ᴴ).det / c * (U * G * Vᴴ).det
  · have : fromCols (fromRows (U * G * Vᴴ) (P * G * Vᴴ)) 0 + fromCols 0 (fromRows (U * E) (P * E)) =
        fromBlocks (U * G * Vᴴ) 0 (P * G * Vᴴ) (P * E) := by ext (_ | _) (_ | _) <;> simp [h2]
    rw [bord, e]
    --> ⊢ (fromBlocks (U.fromRows P) 0 0 1 * fromBlocks G E (-E'ᴴ) 0 * fromBlocks (Vᴴ.fromCols 0) Qᴴ (fromCols 0 1) 0).det / c = …
    simp [fromBlocks_multiply, this, g3]; /-> ⊢ (U * G * Vᴴ).det * (P * E).det * (-(E'ᴴ * Qᴴ)).det / c = (P * E).det * (-(E'ᴴ * Qᴴ)).det / c * (U * G * Vᴴ).det -/ ring
  --> G : Matrix κ κ ℂ  ⊢ fro (U * G * Vᴴ) ≤ fro G
  · grw [← fro_star, conjTranspose_mul, conjTranspose_conjTranspose, fro_mul_le g1, fro_star, fro_mul_le h1]

theorem bord_le (m : ℕ) (h : Fintype.card κ = a + j) (G G' : Matrix κ κ ℂ) (E E' : Matrix κ (Fin a) ℂ) {f e : ℝ} (hf : 0 ≤ f)
    (he : 0 ≤ e) (hA : fro G ≤ f ^ 2) (hB : fro (G - G') ≤ e ^ 2) :
    ‖bord G E E' - onn m * bord G' E E'‖ ≤ √(vol E * vol E') * vx_had m j f e := by
  obtain ⟨c, U, V, h1, h2, h3, -⟩ := reduce h E E' 0
  --> c : ℂ;  U V : Matrix (Fin j) κ ℂ;  h1 : ‖c‖ = √(vol E * vol E')
  --> h2 : ∀ (G : Matrix κ κ ℂ), bord G E E' = c * (U * G * Vᴴ).det
  --> h3 : ∀ (G : Matrix κ κ ℂ), fro (U * G * Vᴴ) ≤ fro G
  grw [h2, h2, mul_left_comm, ← mul_sub, norm_mul, h1, det_sub_le m _ _ hf he ((h3 _).trans hA)]
  --> ⊢ m ≠ 0 → fro (U * G * Vᴴ - U * G' * Vᴴ) ≤ e ^ 2
  intro; /-> a✝ : m ≠ 0 -/ grw [← Matrix.sub_mul, ← Matrix.mul_sub, h3, hB]

theorem abel_le (x τ s : ℕ → ℝ) (hs : Antitone s) (h0 : ∀ i, 0 < s i) (hj : τ j = 0) (h : ∀ l < j, ∑ i ∈ Ico l j, x i ≤ τ l) :
    ∑ i ∈ range j, x i / s i ≤ ∑ i ∈ range j, (τ i - τ (i + 1)) / s i := by
  have h (l) (hl : l ≤ j) : 0 ≤ τ l - ∑ i ∈ Ico l j, x i := by rcases hl.eq_or_lt with rfl | hl <;> simp [*]
  suffices ∀ l ≤ j, ∑ i ∈ range l, x i / s i ≤ ∑ i ∈ range l, (τ i - τ (i + 1)) / s i + (τ l - ∑ i ∈ Ico l j, x i) / s l by
    --> this : ∀ l ≤ j, ∑ i ∈ range l, x i / s i ≤ ∑ i ∈ range l, (τ i - τ (i + 1)) / s i + (τ l - ∑ i ∈ Ico l j, x i) / s l
    simpa [hj] using this j le_rfl
  intro l hl
  --> l : ℕ;  hl : l ≤ j
  induction l with
  --> hl : 0 ≤ j
  --> ⊢ ∑ i ∈ range 0, x i / s i ≤ ∑ i ∈ range 0, (τ i - τ (i + 1)) / s i + (τ 0 - ∑ i ∈ Ico 0 j, x i) / s 0
  | zero => simpa using div_nonneg (h 0 hl) (h0 0).le
  | succ l ih =>
    --> ih : l ≤ j → ∑ i ∈ range l, x i / s i ≤ ∑ i ∈ range l, (τ i - τ (i + 1)) / s i + (τ l - ∑ i ∈ Ico l j, x i) / s l
    --> hl : l + 1 ≤ j
    --> ⊢ ∑ i ∈ range (l + 1), x i / s i ≤ ∑ i ∈ range (l + 1), (τ i - τ (i + 1)) / s i + (τ (l + 1) - ∑ i ∈ Ico (l + 1) j, x i) / s (l + 1)
    grw [sum_range_succ, sum_range_succ, ih (by omega), sum_eq_sum_Ico_succ_bot hl,
      ← div_le_div_of_nonneg_left (h _ hl) (h0 _) (hs l.le_succ)]
    --> ⊢ ∑ i ∈ range l, (τ i - τ (i + 1)) / s i + (τ l - (x l + ∑ k ∈ Ico (l + 1) j, x k)) / s l + x l / s l ≤ ∑ x ∈ range l, (τ x - τ (x + 1)) / s x + (τ l - τ (l + 1)) / s l + … / s l
    apply le_of_eq; /-> ⊢ ∑ i ∈ range l, (τ i - τ (i + 1)) / s i + (τ l - (x l + ∑ k ∈ Ico (l + 1) j, x k)) / s l + x l / s l = ∑ x ∈ range l, (τ x - τ (x + 1)) / s x + (τ l - τ (l + 1)) / s l + (τ (l + 1) - ∑ i ∈ Ico (l + 1) j, x i) / s l -/ ring

/-- The first `n` rank one updates are invisible, and the others bound the tails of the singular values. -/
theorem bord_le_cert (m : ℕ) (h : Fintype.card κ = a + j) (G G' : Matrix κ κ ℂ) (E E' : Matrix κ (Fin a) ℂ) (u v : ℕ → κ → ℂ)
    (n : ℕ) (τ s : ℕ → ℝ) {e : ℝ} (hs : Antitone s) (h0 : ∀ i, 0 < s i) (hj : τ j = 0) (he : 0 ≤ e)
    (hn : ∀ l < n, (∃ c, u l = E *ᵥ c) ∨ ∃ c, v l = c ᵥ* E'ᴴ)
    (hτ : ∀ i < j, fro (G - ∑ l ∈ range (n + i), vecMulVec (u l) (v l)) ≤ τ i) (hB : m ≠ 0 → fro (G - G') ≤ e) :
    ‖bord G E E' - onn m * bord G' E E'‖ ≤ √(vol E * vol E') *
      (√(∏ i ∈ range j, s i) * vx_had m j √(∑ i ∈ range j, (τ i - τ (i + 1)) / s i) √(e / s (j - 1))) := by
  obtain ⟨c, U, V, h1, h2, h3, h4, h5, h6⟩ := reduce h E E' fun l => u (n + l)
  --> c : ℂ;  U V : Matrix (Fin j) κ ℂ;  h1 : ‖c‖ = √(vol E * vol E')
  --> h2 : ∀ (G : Matrix κ κ ℂ), bord G E E' = c * (U * G * Vᴴ).det
  --> h3 : ∀ (G : Matrix κ κ ℂ), fro (U * G * Vᴴ) ≤ fro G;  h4 : U * E = 0;  h5 : E'ᴴ * Vᴴ = 0
  --> h6 : ∀ (i : Fin j), ∀ l < ↑i, (U *ᵥ u (n + l)) i = 0
  let D := diagonal fun i : Fin j => (√(s i) : ℂ)⁻¹
  have hD (A : Matrix (Fin j) (Fin j) ℂ) : A.det = √(∏ i ∈ range j, s i) * (D * A).det := by
    rw [det_mul, det_diagonal, Real.sqrt_prod _ fun i _ => (h0 i).le, prod_range, Complex.ofReal_prod, ← mul_assoc, ← prod_mul_distrib]
    --> ⊢ A.det = (∏ x, ↑√(s ↑x) * (↑√(s ↑x))⁻¹) * A.det
    simp [fun i => (Real.sqrt_pos.2 (h0 i)).ne']
  have hF (A : Matrix (Fin j) (Fin j) ℂ) : fro (D * A) = ∑ i, sqn (A i) / s i := by
    simp [fro, sqn, D, inv_mul_eq_div, div_pow, sum_div, fun i => (h0 i).le]
  rw [h2, h2, mul_left_comm, ← mul_sub, norm_mul, h1, hD, hD (U * G' * _), mul_left_comm (onn m), ← mul_sub, norm_mul,
    Complex.norm_of_nonneg (by simp)]
  --> ⊢ √(vol E * vol E') * (√(∏ i ∈ range j, s i) * ‖(D * (U * G * Vᴴ)).det - onn m * (D * (U * G' * Vᴴ)).det‖) ≤ …
  gcongr
  --> ⊢ ‖(D * (U * G * Vᴴ)).det - onn m * (D * (U * G' * Vᴴ)).det‖ ≤ vx_had m j √(∑ i ∈ range j, (τ i - τ (i + 1)) / s i) √(e / s (j - 1))
  refine det_sub_le m _ _ (by simp) (by simp) ?_ fun hm => ?_ <;> grw [Real.sq_sqrt', ← le_max_left]
  --> ⊢ fro (D * (U * G * Vᴴ)) ≤ ∑ i ∈ range j, (τ i - τ (i + 1)) / s i
  · let x (i) := if h : i < j then sqn ((U * G * Vᴴ) ⟨i, h⟩) else 0
    refine le_trans (by simp [hF, sum_range, x]) (abel_le x τ s hs h0 hj fun l hl => ?_)
    --> l : ℕ;  hl : l < j  ⊢ ∑ i ∈ Ico l j, x i ≤ τ l
    grw [← hτ l hl, ← h3, show Ico l j = {i ∈ range j | l ≤ i} by grind, sum_filter, sum_range]
    --> ⊢ (∑ i, if l ≤ ↑i then x ↑i else 0) ≤ fro (U * (G - ∑ l ∈ range (n + l), vecMulVec (u l) (v l)) * Vᴴ)
    refine sum_le_sum fun i _ => ?_
    --> i : Fin j;  x✝ : i ∈ univ
    --> ⊢ (if l ≤ ↑i then x ↑i else 0) ≤ sqn ((U * (G - ∑ l ∈ range (n + l), vecMulVec (u l) (v l)) * Vᴴ) i)
    split_ifs with hi
    swap; /-> hi : ¬l ≤ ↑i  ⊢ 0 ≤ sqn ((U * (G - ∑ l ∈ range (n + l), vecMulVec (u l) (v l)) * Vᴴ) i) -/ exact sqn_nonneg _
    --> hi : l ≤ ↑i  ⊢ x ↑i ≤ sqn ((U * (G - ∑ l ∈ range (n + l), vecMulVec (u l) (v l)) * Vᴴ) i)
    have (q : _) : ∑ r ∈ range (n + l), (U *ᵥ u r) i * (v r ᵥ* Vᴴ) q = 0 := sum_eq_zero fun r hr => by
      --> q : Fin j;  r : ℕ;  hr : r ∈ range (n + l)  ⊢ (U *ᵥ u r) i * (v r ᵥ* Vᴴ) q = 0
      rcases lt_or_ge r n with h | h
      --> h : r < n
      · obtain ⟨c, e⟩ | ⟨c, e⟩ := hn r h <;> simp [e, h4, h5]
      --> h : n ≤ r
      · rw [← Nat.add_sub_cancel' h, h6 i _ (by grind), zero_mul]
    simp [x, sqn, Matrix.mul_sub, Matrix.sub_mul, Matrix.mul_sum, Matrix.sum_mul, mul_vecMulVec, vecMulVec_mul, Matrix.sum_apply, vecMulVec_apply, this]
  --> hm : m ≠ 0  ⊢ fro (D * (U * G * Vᴴ) - D * (U * G' * Vᴴ)) ≤ e / s (j - 1)
  · have := h0 (j - 1)
    --> this : 0 < s (j - 1)
    grw [← hB hm, ← h3 (G - G'), ← Matrix.mul_sub, ← Matrix.sub_mul, ← Matrix.mul_sub, hF, fro, sum_div]
    --> ⊢ ∑ i, sqn ((U * (G - G') * Vᴴ) i) / s ↑i ≤ ∑ i, sqn ((U * (G - G') * Vᴴ) i) / s (j - 1)
    exact sum_le_sum fun i _ => div_le_div_of_nonneg_left (sqn_nonneg _) this (hs (by omega))

end
end Hub.Oracle
end

section -- Hub.Oracle.Det
/-! The fixed point determinants, and the exact one. -/

namespace Hub.Oracle
noncomputable section
open Numerics Matrix Finset
open scoped ComplexConjugate

variable {n : ℕ} {a b : ℕ → ℕ} {F : (ℕ → ℕ → ℕ) → ℕ} {D : (ℕ → ℕ) → (ℕ → ℕ) → ℕ}

def altSum (a b : ℕ → ℕ) (f g : ℕ → ℕ → ℕ) : ℕ → ℕ
  | 0 => 0
  | n + 1 => f (a n) (b n) + altSum a b g f n

def guarded (a b : ℕ → ℕ) (z : ℕ) : ℕ → ℕ
  | 0 => z
  | n + 1 => if a n = 0 ∨ b n = 0 then 0 else guarded a b z n

def IsDot (n : ℕ) (D : (ℕ → ℕ) → (ℕ → ℕ) → ℕ) : Prop := ∀ a b, D a b = guarded a b (vx_mk
  (2147483648 + altSum a b vx_rp vx_rn n - altSum a b vx_rn vx_rp n) (2147483648 + altSum a b vx_ip vx_in n - altSum a b vx_in vx_ip n)) n

theorem IsDot.near (hD : IsDot n D) (h : D a b ≠ 0) : (∀ i < n, a i ≠ 0 ∧ b i ≠ 0) ∧
    ‖fx (D a b) + (-1) ^ n * ∑ i ∈ range n, (-1) ^ i * fx (a i) * fx (b i)‖ ≤ n * 2 / 2 ^ 30 := by
  rewrite [hD] at h ⊢
  --> h : guarded a b (vx_mk (2147483648 + altSum a b vx_rp vx_rn n - altSum a b vx_rn vx_rp n) (2147483648 + altSum a b vx_ip vx_in n - altSum a b vx_in vx_ip n)) n ≠ 0
  --> ⊢ (∀ i < n, a i ≠ 0 ∧ b i ≠ 0) ∧ ‖fx (guarded a b (vx_mk (2147483648 + altSum a b vx_rp vx_rn n - altSum a b vx_rn vx_rp n) (2147483648 + altSum a b vx_ip vx_in n - altSum a b vx_in vx_ip n)) n) + …‖ ≤ ↑n * 2 / 2 ^ 30
  have {z n : ℕ} (h : guarded a b z n ≠ 0) : (∀ i < n, a i ≠ 0 ∧ b i ≠ 0) ∧ guarded a b z n = z := by induction n <;> grind [guarded]
  obtain ⟨h1, e⟩ := this h
  --> h1 : ∀ i < n, a i ≠ 0 ∧ b i ≠ 0
  --> e : guarded a b (vx_mk (2147483648 + altSum a b vx_rp vx_rn n - altSum a b vx_rn vx_rp n) (2147483648 + altSum a b vx_ip vx_in n - altSum a b vx_in vx_ip n)) n = vx_mk (2147483648 + altSum a b vx_rp vx_rn n - altSum a b vx_rn vx_rp n) (2147483648 + altSum a b vx_ip vx_in n - altSum a b vx_in vx_ip n)
  rewrite [e] at h ⊢
  --> h : vx_mk … … ≠ 0  ⊢ (∀ i < n, a i ≠ 0 ∧ b i ≠ 0) ∧ ‖fx … + …‖ ≤ ↑n * 2 / 2 ^ 30
  use h1; rewrite [of_mk_sub h]; clear * -
  --> ⊢ ‖raw (↑(2147483648 + altSum a b vx_rp vx_rn n) - ↑(altSum a b vx_rn vx_rp n)) (↑(2147483648 + altSum a b vx_ip vx_in n) - ↑(altSum a b vx_in vx_ip n)) + …‖ ≤ ↑n * 2 / 2 ^ 30
  induction n with
  --> ⊢ ‖raw (↑(2147483648 + altSum a b vx_rp vx_rn 0) - ↑(altSum a b vx_rn vx_rp 0)) (↑(2147483648 + altSum a b vx_ip vx_in 0) - ↑(altSum a b vx_in vx_ip 0)) + (-1) ^ 0 * ∑ i ∈ range 0, (-1) ^ i * fx (a i) * fx (b i)‖ ≤ ↑0 * 2 / 2 ^ 30
  | zero => norm_num [altSum, raw, Complex.ext_iff]
  | succ n ih =>
    --> ih : ‖raw (↑(2147483648 + altSum a b vx_rp vx_rn n) - ↑(altSum a b vx_rn vx_rp n)) (↑(2147483648 + altSum a b vx_ip vx_in n) - ↑(altSum a b vx_in vx_ip n)) + (-1) ^ n * ∑ i ∈ range n, (-1) ^ i * fx (a i) * fx (b i)‖ ≤ ↑n * 2 / 2 ^ 30
    --> ⊢ ‖raw (↑(2147483648 + altSum a b vx_rp vx_rn (n + 1)) - ↑(altSum a b vx_rn vx_rp (n + 1))) (↑(2147483648 + altSum a b vx_ip vx_in (n + 1)) - ↑(altSum a b vx_in vx_ip (n + 1))) + (-1) ^ (n + 1) * ∑ i ∈ range (n + 1), (-1) ^ i * fx (a i) * fx (b i)‖ ≤ ↑(n + 1) * 2 / 2 ^ 30
    refine (le_of_eq_of_le (congrArg _ ?_) (norm_sub_le_of_le (prd_near (a n) (b n)) ih)).trans (by push_cast; /-> ⊢ 2 / 2 ^ 30 + ↑n * 2 / 2 ^ 30 ≤ (↑n + 1) * 2 / 2 ^ 30 -/ linarith)
    --> ⊢ … = raw (2 ^ 31 + ↑(vx_rp (a n) (b n)) - ↑(vx_rn (a n) (b n))) (2 ^ 31 + ↑(vx_ip (a n) (b n)) - ↑(vx_in (a n) (b n))) - fx (a n) * fx (b n) - (raw (↑(2147483648 + altSum a b vx_rp vx_rn n) - ↑(altSum a b vx_rn vx_rp n)) (↑(2147483648 + altSum a b vx_ip vx_in n) - ↑(altSum a b vx_in vx_ip n)) + (-1) ^ n * ∑ i ∈ range n, (-1) ^ i * fx (a i) * fx (b i))
    simp [altSum, raw, Complex.mk_eq_add_mul_I, sum_range_succ]; ring_nf; simp

def mat (n : ℕ) (Z : ℕ → ℕ → ℂ) : Matrix (Fin n) (Fin n) ℂ := of fun i j => Z i j

def omitting (j l : ℕ) : ℕ := if l < j then l else l + 1

theorem val_succAbove (j : Fin (n + 1)) (l : Fin n) : (j.succAbove l).1 = omitting j l := apply_ite ..

def IsLap (n : ℕ) (F : (ℕ → ℕ → ℕ) → ℕ) : Prop := ∀ A, F A ≠ 0 → (∀ i < n, ∀ j < n, A i j ≠ 0) ∧
  ∀ B, 0 ≤ B → (∀ i < n, ∀ j < n, ‖fx (A i j)‖ ≤ B) → ‖fx (F A) - (mat n fun i j => fx (A i j)).det‖ ≤ vx_lap B n / 2 ^ 30

theorem IsLap.step (hF : IsLap (n + 1) F) (hD : IsDot (n + 2) D) :
    IsLap (n + 2) fun A => D (A (n + 1)) fun j => F fun i l => A i (omitting j l) := fun A h => by
  --> ⊢ (∀ i < n + 2, ∀ j < n + 2, A i j ≠ 0) ∧ ∀ (B : ℝ), 0 ≤ B → (∀ i < n + 2, ∀ j < n + 2, ‖fx (A i j)‖ ≤ B) → ‖fx ((fun A => D (A (n + 1)) fun j => F fun i l => A i (omitting j l)) A) - (mat (n + 2) fun i j => fx (A i j)).det‖ ≤ vx_lap B (n + 2) / 2 ^ 30
  obtain ⟨h1, h2⟩ := hD.near h
  --> h1 : ∀ i < n + 2, A (n + 1) i ≠ 0 ∧ (F fun i_1 l => A i_1 (omitting i l)) ≠ 0
  --> h2 : ‖fx (D (A (n + 1)) fun j => F fun i l => A i (omitting j l)) + (-1) ^ (n + 2) * ∑ i ∈ range (n + 2), (-1) ^ i * fx (A (n + 1) i) * fx (F fun i_1 l => A i_1 (omitting i l))‖ ≤ ↑(n + 2) * 2 / 2 ^ 30
  have ih (j : ℕ) (hj) := hF _ (h1 j hj).2
  --> ih : ∀ j < n + 2, (∀ i < n + 1, ∀ j_1 < n + 1, A i (omitting j j_1) ≠ 0) ∧ ∀ (B : ℝ), 0 ≤ B → (∀ i < n + 1, ∀ j_1 < n + 1, ‖fx (A i (omitting j j_1))‖ ≤ B) → ‖fx (F fun i l => A i (omitting j l)) - (mat (n + 1) fun i j_1 => fx (A i (omitting j j_1))).det‖ ≤ vx_lap B (n + 1) / 2 ^ 30
  refine ⟨fun i hi j hj => ?_, fun B h0 hB => ?_⟩
  --> i : ℕ;  hi : i < n + 2;  j : ℕ;  hj : j < n + 2  ⊢ A i j ≠ 0
  · have := (h1 j hj).1; have := (ih 0 (by simp)).1 i (j := j - 1); have := (ih 1 (by simp)).1 i (j := 0)
    --> this✝¹ : A (n + 1) j ≠ 0;  this✝ : i < n + 1 → j - 1 < n + 1 → A i (omitting 0 (j - 1)) ≠ 0
    --> this : i < n + 1 → 0 < n + 1 → A i (omitting 1 0) ≠ 0
    clear ih h2; simp [omitting] at *; /-> h : ¬(D (A (n + 1)) fun j => F fun i l => A i (if l < j then l else l + 1)) = 0;  h1 : ∀ i < n + 2, ¬A (n + 1) i = 0 ∧ ¬(F fun i_1 l => A i_1 (if l < i then l else l + 1)) = 0;  this✝¹ : ¬A (n + 1) j = 0;  this✝ : i ≤ n → j ≤ n + 1 → ¬A i (j - 1 + 1) = 0;  this : i ≤ n → ¬A i 0 = 0  ⊢ ¬A i j = 0 -/ grind
  --> B : ℝ;  h0 : 0 ≤ B;  hB : ∀ i < n + 2, ∀ j < n + 2, ‖fx (A i j)‖ ≤ B
  have : ‖(-1) ^ (n + 2) * ∑ j ∈ range (n + 2), (-1) ^ j * fx (A (n + 1) j) * fx (F fun i l => A i (omitting j l)) +
      (mat (n + 2) fun i j => fx (A i j)).det‖ ≤ ∑ _ : Fin (n + 2), B * (vx_lap B (n + 1) / 2 ^ 30) := by
    rw [det_succ_row _ (.last _), sum_range, mul_sum, ← sum_add_distrib]
    --> ⊢ ‖∑ x, ((-1) ^ (n + 2) * ((-1) ^ ↑x * fx (A (n + 1) ↑x) * fx (F fun i l => A i (omitting (↑x) l))) + (-1) ^ (↑(Fin.last (n + 1)) + ↑x) * mat (n + 2) (fun i j => fx (A i j)) (Fin.last (n + 1)) x * ((mat (n + 2) fun i j => fx (A i j)).submatrix (Fin.last (n + 1)).succAbove x.succAbove).det)‖ ≤ …
    refine norm_sum_le_of_le _ fun j _ => ?_
    --> j : Fin (n + 2);  x✝ : j ∈ univ
    --> ⊢ ‖(-1) ^ (n + 2) * ((-1) ^ ↑j * fx (A (n + 1) ↑j) * fx (F fun i l => A i (omitting (↑j) l))) + (-1) ^ (↑(Fin.last (n + 1)) + ↑j) * mat (n + 2) (fun i j => fx (A i j)) (Fin.last (n + 1)) j * (… (Fin.last (n + 1)).succAbove j.succAbove).det‖ ≤ B * (vx_lap B (n + 1) / 2 ^ 30)
    refine le_trans ?_ (norm_mul_le_of_le (hB (n + 1) (by simp) j j.2) ((ih j j.2).2 B h0 fun _ _ _ _ => hB _ (by omega) _ (by unfold omitting; /-> x✝² : x✝³ < n + 1;  x✝ : x✝¹ < n + 1  ⊢ (if x✝¹ < ↑j then x✝¹ else x✝¹ + 1) < n + 2 -/ split <;> omega)))
    --> ⊢ … ≤ ‖fx (A (n + 1) ↑j) * (fx (F fun i l => A i (omitting (↑j) l)) - (mat (n + 1) fun i j_1 => fx (A i (omitting (↑j) j_1))).det)‖
    refine (congrArg _ ?_).trans_le ((by simp : ∀ z : ℂ, ‖(-1) ^ (n + j) * z‖ ≤ ‖z‖) _)
    --> ⊢ … = (-1) ^ (n + ↑j) * (fx (A (n + 1) ↑j) * …)
    simp [mat, submatrix, val_succAbove]; /-> ⊢ … + (-1) ^ (n + 1 + ↑j) * fx (A (n + 1) ↑j) * (of fun i j_1 => fx (A (↑i) (omitting ↑j ↑j_1))).det = (-1) ^ (n + ↑j) * (fx (A (n + 1) ↑j) * (… - (of fun i j_1 => fx (A (↑i) (omitting ↑j ↑j_1))).det)) -/ ring
  --> this : ‖(-1) ^ (n + 2) * ∑ j ∈ range (n + 2), (-1) ^ j * fx (A (n + 1) j) * fx (F fun i l => A i (omitting j l)) + (mat (n + 2) fun i j => fx (A i j)).det‖ ≤ ∑ x, B * (vx_lap B (n + 1) / 2 ^ 30)
  exact (le_of_eq_of_le (congrArg _ (by ring)) (norm_sub_le_of_le h2 this)).trans (by rw [vx_lap.eq_1 B (n + 2)]; simp; /-> ⊢ (↑n + 2) * 2 / 2 ^ 30 + (↑n + 2) * (B * (vx_lap B (n + 1) / 2 ^ 30)) ≤ (↑n + 2) * (2 + B * vx_lap B (n + 1)) / 2 ^ 30 -/ linarith)

def Elim (n : ℕ) (A : ℕ → ℕ → ℕ) (x : ℕ) : Prop := x ≠ 0 → ∃ C : Matrix (Fin n) (Fin n) ℂ,
  (∀ i j : Fin n, A i j ≠ 0 ∧ ‖C i j - fx (A i j)‖ ≤ (2 * n + 4) / 2 ^ 30) ∧ ‖fx x - C.det‖ ≤ (2.86 ^ (n - 5) * 6800 - 2) / 2 ^ 30

def IsElim (n : ℕ) (F : (ℕ → ℕ → ℕ) → ℕ) : Prop := ∀ A, Elim n A (F A)

def pivotRow (A : ℕ → ℕ → ℕ) (p j : ℕ) : ℕ → ℕ
  | 0 => A 0 j
  | i + 1 => if i < p then A (i + 1) j else pivotRow A p j i

def elimStep (n : ℕ) (F : (ℕ → ℕ → ℕ) → ℕ) (A : ℕ → ℕ → ℕ) (key : ℕ) : ℕ :=
  let p := key % (n + 1)
  let h := key / (n + 1) + 1
  let r j := pivotRow A p j n
  let a i j := if i < p then A i j else A (i + 1) j
  let m i := vx_quot (a i n) (r n) (vx_inv (r n) h) h
  vx_flip_ (vx_fms_ 9223372039002259456 (r n) (F fun i j => vx_fms_ (a i j) (m i) (r j))) (p + (n + 1)) (p + (n + 1))

theorem fms_eq : vx_fms_ = vx_fms := rfl
theorem flip_eq : vx_flip_ = vx_flip := rfl
theorem scale_eq : vx_scale_ = vx_scale := rfl
theorem kerFix_eq : vx_kerFix_ = vx_kerFix := rfl
theorem wave_eq : vx_wave_ = vx_wave := rfl

theorem of_quot {a c w h m : ℕ} (e : m = vx_quot a c w h) (h0 : m ≠ 0) : a ≠ 0 ∧ ‖fx m * fx c - fx a‖ ≤ 14 / 2 ^ 30 := by
  obtain ⟨x, e⟩ : ∃ x, m = if vx_size (vx_fms_ a x c) ≤ 12 then x else 0 := ⟨_, e⟩
  split_ifs at e with h; swap; /-> e✝ : m = vx_quot a c w h✝;  h : ¬vx_size (vx_fms_ a x c) ≤ 12;  e : m = 0 -/ omega
  --> e✝ : m = vx_quot a c w h✝;  h : vx_size (vx_fms_ a x c) ≤ 12;  e : m = x
  rewrite [← e, fms_eq] at h
  --> h : vx_size (vx_fms a m c) ≤ 12
  have h1 := norm_le_size (vx_fms a m c)
  --> h1 : ‖fx (vx_fms a m c)‖ ≤ ↑(vx_size (vx_fms a m c)) / 2 ^ 30
  grw [h] at h1
  --> h1 : ‖fx (vx_fms a m c)‖ ≤ ↑12 / 2 ^ 30
  obtain ⟨h2, h3, -⟩ := of_fms (a := a) (b := m) (c := c) fun e => by rewrite [e] at h; revert h; /-> h : ℕ;  e : vx_fms a m c = 0  ⊢ vx_size 0 ≤ 12 → False -/ decide
  --> h2 : ‖fx (vx_fms a m c) - (fx a - fx m * fx c)‖ ≤ 2 / 2 ^ 30;  h3 : a ≠ 0
  exact ⟨h3, (le_of_eq_of_le (by simp) (norm_sub_le_of_le h2 h1)).trans (by norm_num)⟩

theorem IsElim.step (hF : IsElim n F) (A key) (hn : 5 ≤ n := by simp) : Elim (n + 1) A (elimStep n F A key) := by
  unfold elimStep; extract_lets p w r a m
  --> p w : ℕ;  r : ℕ → ℕ;  a : ℕ → ℕ → ℕ;  m : ℕ → ℕ
  --> ⊢ Elim (n + 1) A (vx_flip_ (vx_fms_ 9223372039002259456 (r n) (F fun i j => vx_fms_ (a i j) (m i) (r j))) (p + (n + 1)) (p + (n + 1)))
  obtain ⟨P, hP⟩ : ∃ P : Fin (n + 1), P = p := ⟨.ofNat _ _, rfl⟩
  have hr (j : ℕ) : r j = A P j := by
    have (i : ℕ) : pivotRow A p j i = A (min i p) j := by fun_induction pivotRow <;> grind
    rw [← min_eq_right P.is_le, hP, ← this]
  have ha (i : Fin n) (j) : a i j = A (P.succAbove i) j := by rw [val_succAbove, hP, omitting, apply_ite (A · j)]
  have hm (i : ℕ) := of_quot (m := m i) rfl
  --> hm : ∀ (i : ℕ), m i ≠ 0 → a i n ≠ 0 ∧ ‖fx (m i) * fx (r n) - fx (a i n)‖ ≤ 14 / 2 ^ 30
  clear_value m a r w p; subst hP
  --> ⊢ Elim (n + 1) A (vx_flip_ … (↑P + (n + 1)) (↑P + (n + 1)))
  rewrite [flip_eq, fms_eq]; intro h
  --> h : vx_flip (vx_fms 9223372039002259456 (r n) (F fun i j => vx_fms (a i j) (m i) (r j))) (↑P + (n + 1)) (↑P + (n + 1)) ≠ 0
  --> ⊢ ∃ C, (∀ (i j : Fin (n + 1)), A ↑i ↑j ≠ 0 ∧ ‖C i j - fx (A ↑i ↑j)‖ ≤ (2 * ↑(n + 1) + 4) / 2 ^ 30) ∧ ‖fx (vx_flip (vx_fms 9223372039002259456 (r n) (F fun i j => vx_fms (a i j) (m i) (r j))) (↑P + (n + 1)) (↑P + (n + 1))) - C.det‖ ≤ (2.86 ^ (n + 1 - 5) * 6800 - 2) / 2 ^ 30
  have h1 := (of_flip h).2
  --> h1 : vx_fms 9223372039002259456 (r n) (F fun i j => vx_fms (a i j) (m i) (r j)) ≠ 0
  obtain ⟨C, h2, h3⟩ := hF _ (of_fms h1).2.2.2
  --> C : Matrix (Fin n) (Fin n) ℂ
  --> h2 : ∀ (i j : Fin n), (fun i j => vx_fms (a i j) (m i) (r j)) ↑i ↑j ≠ 0 ∧ ‖C i j - fx ((fun i j => vx_fms (a i j) (m i) (r j)) ↑i ↑j)‖ ≤ (2 * ↑n + 4) / 2 ^ 30
  --> h3 : ‖fx (F fun i j => vx_fms (a i j) (m i) (r j)) - C.det‖ ≤ (2.86 ^ (n - 5) * 6800 - 2) / 2 ^ 30
  have h4 (i j : Fin n) := of_fms (h2 i j).1
  --> h4 : ∀ (i j : Fin n), ‖fx (vx_fms (a ↑i ↑j) (m ↑i) (r ↑j)) - (fx (a ↑i ↑j) - fx (m ↑i) * fx (r ↑j))‖ ≤ 2 / 2 ^ 30 ∧ a ↑i ↑j ≠ 0 ∧ m ↑i ≠ 0 ∧ r ↑j ≠ 0
  have z : Fin n := ⟨0, by omega⟩
  let c : Fin (n + 1) → ℂ := P.insertNth 0 (fx <| m ·)
  let E : Matrix (Fin (n + 1)) (Fin (n + 1)) ℂ := of (P.insertNth (fx <| r ·) fun i => Fin.snoc (C i ·) 0)
  refine ⟨of fun i j => E i j + c i * E P j, fun i j => ?_, ?_⟩
  --> i j : Fin (n + 1)
  --> ⊢ A ↑i ↑j ≠ 0 ∧ ‖of (fun i j => E i j + c i * E P j) i j - fx (A ↑i ↑j)‖ ≤ (2 * ↑(n + 1) + 4) / 2 ^ 30
  · cases i using P.succAboveCases <;> cases j using Fin.lastCases <;> simp [E, c, ← hr, ← ha]
    --> ⊢ ¬r n = 0 ∧ 0 ≤ (2 * (↑n + 1) + 4) / 2 ^ 30
    · exact ⟨(of_fms h1).2.2.1, by positivity⟩
    --> ⊢ ¬r ↑i✝ = 0 ∧ 0 ≤ (2 * (↑n + 1) + 4) / 2 ^ 30
    · exact ⟨(h4 z _).2.2.2, by positivity⟩
    --> ⊢ ¬a (↑j✝) n = 0 ∧ ‖fx (m ↑j✝) * fx (r n) - fx (a (↑j✝) n)‖ ≤ (2 * (↑n + 1) + 4) / 2 ^ 30
    · exact (hm _ (h4 _ z).2.2.1).imp_right (·.trans (by grw [← hn]; /-> x✝ : ‖fx (m ↑j✝) * fx (r n) - fx (a (↑j✝) n)‖ ≤ 14 / 2 ^ 30  ⊢ 14 / 2 ^ 30 ≤ (2 * (↑5 + 1) + 4) / 2 ^ 30 -/ norm_num))
    --> ⊢ ¬a ↑j✝ ↑i✝ = 0 ∧ ‖C j✝ i✝ + fx (m ↑j✝) * fx (r ↑i✝) - fx (a ↑j✝ ↑i✝)‖ ≤ (2 * (↑n + 1) + 4) / 2 ^ 30
    · exact ⟨(h4 _ _).2.1, by rename_i i j; /-> i j : Fin n  ⊢ ‖C i j + fx (m ↑i) * fx (r ↑j) - fx (a ↑i ↑j)‖ ≤ (2 * (↑n + 1) + 4) / 2 ^ 30 -/ exact (le_of_eq_of_le (by ring_nf) (norm_add_le_of_le (h2 i j).2 (h4 i j).1)).trans (by linarith)⟩
  --> ⊢ ‖… - (of fun i j => E i j + c i * E P j).det‖ ≤ …
  have : E.det = (-1) ^ (P + (n + 1)) * (-fx (r n) * C.det) := by
    simp [det_succ_column _ (.last n), Fin.sum_univ_succAbove _ P, E, submatrix, ← add_assoc, pow_succ]; /-> ⊢ (-1) ^ (↑P + n) * fx (r n) * (of fun i j => C i j).det = (-1) ^ (↑P + n) * (fx (r n) * C.det) -/ exact mul_assoc ..
  grw [det_eq_of_forall_row_eq_smul_add_const (A := of _) (B := E) c P (by simp [c]) (by exact fun _ _ => rfl), of_sign h, this, ← mul_sub, norm_mul,
    norm_sub_le_norm_sub_add_norm_sub, of_mul h1, ← mul_sub, norm_mul, norm_neg, norm_fx, h3, Nat.sub_add_comm hn, pow_succ 2.86]
  --> ⊢ ‖(-1) ^ (↑P + (n + 1))‖ * (2 / 2 ^ 30 + 2.86 * ((2.86 ^ (n - 5) * 6800 - 2) / 2 ^ 30)) ≤ (2.86 ^ (n - 5) * 2.86 * 6800 - 2) / 2 ^ 30
  simp; /-> ⊢ 2 / 2 ^ 30 + 2.86 * ((2.86 ^ (n - 5) * 6800 - 2) / 2 ^ 30) ≤ (2.86 ^ (n - 5) * 2.86 * 6800 - 2) / 2 ^ 30 -/ linarith

def IsDet (n : ℕ) (F : (ℕ → ℕ → ℕ) → ℕ) : Prop :=
  ∀ A Z, (∀ i < n, ∀ j < n, Near (A i j) (Z i j) 6 ∧ ‖Z i j‖ ≤ 0.62) → Near (F A) (mat n Z).det (vx_eta n)

theorem det_close {C Z : Matrix (Fin n) (Fin n) ℂ} {e : ℕ} (h : ∀ i j, ‖C i j - Z i j‖ ≤ e / 2 ^ 30 ∧ ‖Z i j‖ ≤ 0.62) :
    ‖C.det - Z.det‖ ≤ vx_had 1 n (n * 0.62) (n * (e / 1073741824)) := by
  have {A : Matrix (Fin n) (Fin n) ℂ} {x : ℝ} (h : ∀ i j, ‖A i j‖ ≤ x) : fro A ≤ (n * x) ^ 2 := by
    unfold fro sqn; grw [h]; simp; /-> ⊢ ↑n * (↑n * x ^ 2) ≤ (↑n * x) ^ 2 -/ linarith
  grw [← det_sub_le 1 Z C (by positivity) (by positivity) (this (h · · |>.2)) fun _ => this fun i j =>
    (norm_sub_rev ..).trans_le ((h i j).1.trans (by norm_num))]
  --> ⊢ ‖C.det - Z.det‖ ≤ ‖Z.det - onn 1 * C.det‖
  simp [onn, norm_sub_rev]

theorem IsLap.isDet (hF : IsLap n F) (hn : n ≤ 5 := by simp) : IsDet n F := fun A Z hA h => by
  --> ⊢ ‖fx (F A) - (mat n Z).det‖ ≤ vx_eta n / 2 ^ 30
  obtain ⟨h1, h2⟩ := hF A h
  --> h1 : ∀ i < n, ∀ j < n, A i j ≠ 0
  --> h2 : ∀ (B : ℝ), 0 ≤ B → (∀ i < n, ∀ j < n, ‖fx (A i j)‖ ≤ B) → ‖fx (F A) - (mat n fun i j => fx (A i j)).det‖ ≤ vx_lap B n / 2 ^ 30
  have hA (i : ℕ) (hi j hj) := (hA i hi j hj).imp_left (· (h1 i hi j hj))
  --> hA : ∀ i < n, ∀ j < n, ‖fx (A i j) - Z i j‖ ≤ 6 / 2 ^ 30 ∧ ‖Z i j‖ ≤ 0.62
  grw [norm_sub_le_norm_sub_add_norm_sub, h2 0.621 (by norm_num) fun i hi j hj => by linarith [hA i hi j hj, norm_sub_norm_le (fx (A i j)) (Z i j)],
    det_close (e := 6) fun i j => by exact hA i i.2 j j.2, vx_eta, if_pos hn, if_pos hn]
  --> ⊢ vx_lap 0.621 n / 2 ^ 30 + vx_had 1 n (↑n * 0.62) (↑n * (↑6 / 1073741824)) ≤ (vx_lap 0.621 n + vx_had 1 n (↑n * 0.62) (↑n * (↑6 / 1073741824)) * 1073741824) / 2 ^ 30
  linarith

theorem IsElim.isDet (hF : IsElim n F) (hn : ¬n ≤ 5 := by simp) : IsDet n F := fun A Z hA h => by
  --> ⊢ ‖fx (F A) - (mat n Z).det‖ ≤ vx_eta n / 2 ^ 30
  obtain ⟨C, h1, h2⟩ := hF A h
  --> C : Matrix (Fin n) (Fin n) ℂ
  --> h1 : ∀ (i j : Fin n), A ↑i ↑j ≠ 0 ∧ ‖C i j - fx (A ↑i ↑j)‖ ≤ (2 * ↑n + 4) / 2 ^ 30
  --> h2 : ‖fx (F A) - C.det‖ ≤ (2.86 ^ (n - 5) * 6800 - 2) / 2 ^ 30
  grw [norm_sub_le_norm_sub_add_norm_sub, h2, det_close (e := 2 * n + 10) fun i j => ?_, vx_eta, if_neg hn, if_neg hn]
  --> ⊢ (2.86 ^ (n - 5) * 6800 - 2) / 2 ^ 30 + vx_had 1 n (↑n * 0.62) (↑n * (↑(2 * n + 10) / 1073741824)) ≤ (2.86 ^ (n - 5) * 6800 + vx_had 1 n (↑n * 0.62) (↑n * (↑(2 * n + 10) / 1073741824)) * 1073741824) / 2 ^ 30
  · linarith
  --> i j : Fin n  ⊢ ‖C i j - mat n Z i j‖ ≤ ↑(2 * n + 10) / 2 ^ 30 ∧ ‖mat n Z i j‖ ≤ 0.62
  refine (hA i i.2 j j.2).imp_left fun h => ?_
  --> h : Near (A ↑i ↑j) (Z ↑i ↑j) 6  ⊢ ‖C i j - mat n Z i j‖ ≤ ↑(2 * n + 10) / 2 ^ 30
  grw [norm_sub_le_norm_sub_add_norm_sub, (h1 i j).2, mat, of_apply, h (h1 i j).1]; push_cast; /-> ⊢ (2 * ↑n + 4) / 2 ^ 30 + 6 / 2 ^ 30 ≤ (2 * ↑n + 10) / 2 ^ 30 -/ linarith


theorem cx_mul (x y : ℕ → ℝ) : cx (vx_mul (x 0) (x 1) (y 0) (y 1)) = cx x * cx y := rfl

theorem bird (A : ℕ → ℕ → ℕ → ℕ → ℝ) (size : ℕ → ℕ) (v : ℕ) :
    cx (fun p => if size v = 0 then (1 - p : ℕ) else vx_slow.F A size (size v - 1) v 0 0 p) = (mat (size v) fun i j => cx (A v i j)).det := by
  rcases e : size v with _ | n
  --> e : size v = 0
  --> ⊢ (cx fun p => if 0 = 0 then ↑(1 - p) else vx_slow.F A size (0 - 1) v 0 0 p) = (mat 0 fun i j => cx (A v i j)).det
  · simp [Complex.ext_iff]
  --> n : ℕ;  e : size v = n + 1
  --> ⊢ (cx fun p => if n + 1 = 0 then ↑(1 - p) else vx_slow.F A size (n + 1 - 1) v 0 0 p) = (mat (n + 1) fun i j => cx (A v i j)).det
  obtain ⟨B, hB, h⟩ : ∃ B : Array ℂ, B.size = (n + 1) * (n + 1) ∧ ∀ i ≤ n, ∀ j ≤ n, BirdDet.get (n + 1) B i j = cx (A v i j) :=
    ⟨.ofFn fun x => cx (A v (x / (n + 1)) (x % (n + 1))), Array.size_ofFn, fun i hi j hj => by
      --> i : ℕ;  hi : i ≤ n;  j : ℕ;  hj : j ≤ n
      --> ⊢ BirdDet.get (n + 1) (Array.ofFn fun x => cx (A v (↑x / (n + 1)) (↑x % (n + 1)))) i j = cx (A v i j)
      simp [BirdDet.get_eq, show (n + 1) * i + j < (n + 1) * (n + 1) by nlinarith, Nat.mul_add_div, Nat.div_eq_of_lt, Nat.mod_eq_of_lt, hj]⟩
  have hs (i : ℕ) (f : ℕ → ℂ) : BirdDet.sumFrom (n + 1) i f = ∑ x ∈ Ico i (n + 1), f x := by
    induction i using BirdDet.sumFrom_induct (n + 1) with
    --> h : i < n + 1;  ih : BirdDet.sumFrom (n + 1) (i + 1) f = ∑ x ∈ Ico (i + 1) (n + 1), f x
    | step i h ih => rw [BirdDet.sumFrom_step _ _ _ h, ih, sum_eq_sum_Ico_succ_bot h]
    --> h : ¬i < n + 1
    | stop i h => rw [BirdDet.sumFrom_stop _ _ _ h, Ico_eq_empty h, sum_empty]
  have key (l i j : ℕ) (hl : ¬(j < i ∨ n + 1 ≤ j ∨ n + 1 ≤ l + min j 1)) :
      (BirdDet.stepEntry (n + 1) B)^[l] (BirdDet.get (n + 1) B) i j = (-1) ^ l * cx (vx_slow.F A size l v i j) := by
    induction l generalizing i j with
    --> hl : ¬(j < i ∨ n + 1 ≤ j ∨ n + 1 ≤ 0 + min j 1)
    --> ⊢ (BirdDet.stepEntry (n + 1) B)^[0] (BirdDet.get (n + 1) B) i j = (-1) ^ 0 * cx (vx_slow.F A size 0 v i j)
    | zero => simp [h i (by omega) j (by omega)]; congr 1; ext; /-> ⊢ A v i j x✝ = vx_slow.F A size 0 v i j x✝ -/ rw [vx_slow.F.eq_1, e, if_neg hl, if_pos rfl]
    | succ l ih =>
      --> ih : ∀ (i j : ℕ), ¬(j < i ∨ n + 1 ≤ j ∨ n + 1 ≤ l + min j 1) → (BirdDet.stepEntry (n + 1) B)^[l] (BirdDet.get (n + 1) B) i j = (-1) ^ l * cx (vx_slow.F A size l v i j)
      --> hl : ¬(j < i ∨ n + 1 ≤ j ∨ n + 1 ≤ l + 1 + min j 1)
      --> ⊢ (BirdDet.stepEntry (n + 1) B)^[l + 1] (BirdDet.get (n + 1) B) i j = (-1) ^ (l + 1) * cx (vx_slow.F A size (l + 1) v i j)
      rw [Function.iterate_succ_apply', BirdDet.stepEntry_eq, hs, hs, h i (by omega) j (by omega),
        sum_congr rfl fun x hx => ih x x (by rw [mem_Ico] at hx; /-> x : ℕ;  hx : i + 1 ≤ x ∧ x < n + 1  ⊢ ¬(x < x ∨ n + 1 ≤ x ∨ n + 1 ≤ l + min x 1) -/ omega),
        sum_congr rfl fun x (hx : x ∈ Ico _ _) => have := mem_Ico.1 hx; congrArg₂ (· * ·) (ih i x (by omega)) (h x (by omega) j (by omega))]
      --> ⊢ (-∑ x ∈ Ico (i + 1) (n + 1), (-1) ^ l * cx (vx_slow.F A size l v x x)) * cx (A v i j) + ∑ x ∈ Ico (i + 1) (n + 1), (-1) ^ l * cx (vx_slow.F A size l v i x) * cx (A v x j) = …
      simp only [mul_assoc, ← mul_sum, neg_mul_comm, ← mul_add, pow_succ]; congr 1
      --> ⊢ (∑ i ∈ Ico (i + 1) (n + 1), cx (vx_slow.F A size l v i i)) * -cx (A v i j) + ∑ i_1 ∈ Ico (i + 1) (n + 1), cx (vx_slow.F A size l v i i_1) * cx (A v i_1 j) = 1 * -cx (vx_slow.F A size (l + 1) v i j)
      simp only [cx, vx_slow.F.eq_1 (l := l + 1), e, if_neg hl]
      apply Complex.ext <;> simp [vx_mul, sum_Ico_eq_sum_range] <;> ring
  rw [show mat _ _ = .ofArray B hB by ext i j; rw [ofArray_eq_of_getD]; /-> i j : Fin (n + 1)  ⊢ mat (n + 1) (fun i j => cx (A v i j)) i j = of (fun i j => B.getD ((n + 1) * ↑i + ↑j) 0) i j -/ exact (h i i.is_le j j.is_le).symm,
    BirdDet.det_eq_birdDet, BirdDet.birdDet_succ, key _ _ _ (by simp), ← mul_assoc, ← mul_pow]
  --> ⊢ … = (-1 * -1) ^ n * cx (vx_slow.F A size n v 0 0)
  simp

end
end Hub.Oracle
end

section -- Hub.Oracle.Dets
/-! The generated code is an instance of the two schemes. -/

namespace Hub.Oracle
noncomputable section
open Numerics Matrix Finset
open scoped ComplexConjugate

open Lean in
scoped macro "spread% " f:term:max n:num : term => do
  let r := (Array.range n.getNat).map Syntax.mkNatLit
  `(fun A : ℕ → ℕ → ℕ => $f $(← r.flatMapM fun i => r.mapM fun j => `(A $i $j))*)

open Lean in
scoped macro "times% " f:term:max t:term:max : term => do `($f $(← (Array.range 15).mapM fun i => `($t $(Syntax.mkNatLit i)))*)

theorem lap0 : IsLap 0 fun _ => 13835058057429647360 := by unfold IsLap vx_lap; /-> ⊢ ∀ (A : ℕ → ℕ → ℕ), (fun x => 13835058057429647360) A ≠ 0 → (∀ i < 0, ∀ j < 0, A i j ≠ 0) ∧ ∀ (B : ℝ), 0 ≤ B → (∀ i < 0, ∀ j < 0, ‖fx (A i j)‖ ≤ B) → ‖fx ((fun x => 13835058057429647360) A) - (mat 0 fun i j => fx (A i j)).det‖ ≤ (if 0 ≤ 1 then 0 else ↑0 * (2 + B * vx_lap B (0 - 1))) / 2 ^ 30 -/ norm_num [ fx, raw, vx_hi, vx_lo, Complex.ext_iff]
theorem lap1 : IsLap 1 (· 0 0) := by simp +contextual [IsLap, vx_lap, mat]
theorem dot2 : IsDot 2 fun a b => vx_dot2 (a 0) (b 0) (a 1) (b 1) := fun _ _ => rfl
theorem lap2 : IsLap 2 (spread% vx_det2 2) := lap1.step dot2
theorem lap3 : IsLap 3 (spread% vx_det3 3) := lap2.step (D := fun a b => vx_dot3 (a 0) (b 0) (a 1) (b 1) (a 2) (b 2)) fun _ _ => rfl
theorem lap4 : IsLap 4 (spread% vx_det4 4) := lap3.step (D := fun a b => vx_dot4 (a 0) (b 0) (a 1) (b 1) (a 2) (b 2) (a 3) (b 3)) fun _ _ => rfl
theorem lap5 : IsLap 5 (spread% vx_det5 5) :=
  lap4.step (D := fun a b => vx_dot5 (a 0) (b 0) (a 1) (b 1) (a 2) (b 2) (a 3) (b 3) (a 4) (b 4)) fun _ _ => rfl
theorem elim5 : IsElim 5 (spread% vx_det5 5) := fun A h => ⟨_, fun i j => ⟨(lap5 A h).1 i i.2 j j.2, by norm_num [mat]⟩,
  ((lap5 A h).2 2.86 (by norm_num) fun _ _ _ _ => norm_fx _).trans (by unfold vx_lap vx_lap vx_lap vx_lap vx_lap; /-> ⊢ (if 5 ≤ 1 then 0 else ↑5 * (2 + 2.86 * if 5 - 1 ≤ 1 then 0 else ↑(5 - 1) * (2 + 2.86 * if 5 - 1 - 1 ≤ 1 then 0 else ↑(5 - 1 - 1) * (2 + 2.86 * if 5 - 1 - 1 - 1 ≤ 1 then 0 else ↑(5 - 1 - 1 - 1) * (2 + 2.86 * if 5 - 1 - 1 - 1 - 1 ≤ 1 then 0 else ↑(5 - 1 - 1 - 1 - 1) * (2 + 2.86 * vx_lap 2.86 (5 - 1 - 1 - 1 - 1 - 1))))))) / 2 ^ 30 ≤ (2.86 ^ (5 - 5) * 6800 - 2) / 2 ^ 30 -/ norm_num)⟩

open Lean.Elab.Tactic in
/-- `exact`, leaving the comparison of types to the kernel, which is faster. -/
local elab "kernel_exact " t:term : tactic => withMainContext do (← getMainGoal).assign (← elabTerm t none)

local macro "eliminate " f:ident h:ident : tactic =>
  `(tactic| (intro A; delta $f; beta_reduce; extract_lets +onlyGivenNames key; clear_value key; kernel_exact IsElim.step $h A key))

theorem elim6 : IsElim 6 (spread% vx_det6 6) := by eliminate vx_det6 elim5
theorem elim7 : IsElim 7 (spread% vx_det7 7) := by eliminate vx_det7 elim6
theorem elim8 : IsElim 8 (spread% vx_det8 8) := by eliminate vx_det8 elim7
theorem elim9 : IsElim 9 (spread% vx_det9 9) := by eliminate vx_det9 elim8
theorem elim10 : IsElim 10 (spread% vx_det10 10) := by eliminate vx_det10 elim9
theorem elim11 : IsElim 11 (spread% vx_det11 11) := by eliminate vx_det11 elim10
theorem elim12 : IsElim 12 (spread% vx_det12 12) := by eliminate vx_det12 elim11
theorem elim13 : IsElim 13 (spread% vx_det13 13) := by eliminate vx_det13 elim12
theorem elim14 : IsElim 14 (spread% vx_det14 14) := by eliminate vx_det14 elim13
theorem elim15 : IsElim 15 (spread% vx_det15 15) := by eliminate vx_det15 elim14

theorem one_near (u N k w src dst : ℕ) (t : ℕ → ℕ) (Z : ℕ → ℕ → ℂ) (h : ∀ i j, Near (
    if i < k then if j < k then vx_kerFix u (t i) (t j) else vx_wave (vx_leg w src (j - k)) (t i)
    else if j < k then vx_wave (65535 - vx_leg w dst (i - k)) (t j)
    else if vx_leg w dst (i - k) = vx_leg w src (j - k) then vx_TFix (vx_leg w src (j - k)) else 9223372039002259456) (Z i j) 6 ∧ ‖Z i j‖ ≤ 0.62) :
    Near (times% (vx_one u N k w src dst) t) (mat N Z).det (vx_eta N) := by
  delta vx_one; beta_reduce; extract_lets A
  --> A : ℕ → ℕ → ℕ → ℕ → ℕ  ⊢ (long)
  have s {n F y} (hF : IsDet n F) (hy : Near y (mat N Z).det (vx_eta N)) :
      Near (if N = n then F fun i j => A i j (t i) (t j) else y) (mat N Z).det (vx_eta N) := by
    have e (s t : ℕ) : vx_kerFix u s t = if s = t then vx_diagFix u else vx_kerFix_ u s t := by
      rw [kerFix_eq]; split_ifs with h; /-> h : s = t  ⊢ vx_kerFix u s t = vx_diagFix u -/ exacts [if_pos h, rfl]
    split_ifs with hN; swap; /-> hN : ¬N = n  ⊢ Near y (mat N Z).det (vx_eta N) -/ exact hy
    --> hN : N = n  ⊢ Near (F fun i j => A i j (t i) (t j)) (mat N Z).det (vx_eta N)
    subst hN; refine hF _ _ fun i _ j _ => ?_
    --> hF : IsDet N F;  i : ℕ;  x✝¹ : i < N;  j : ℕ;  x✝ : j < N
    --> ⊢ Near (A i j (t i) (t j)) (Z i j) 6 ∧ ‖Z i j‖ ≤ 0.62
    specialize h i j; rewrite [e, ← wave_eq] at h; /-> h : Near (if i < k then if j < k then if t i = t j then vx_diagFix u else vx_kerFix_ u (t i) (t j) else vx_wave_ (vx_leg w src (j - k)) (t i) else if j < k then vx_wave_ (65535 - vx_leg w dst (i - k)) (t j) else …) (Z i j) 6 ∧ ‖Z i j‖ ≤ 0.62 -/ exact h
  clear_value A
  kernel_exact s lap0.isDet <| s lap1.isDet <| s lap2.isDet <| s lap3.isDet <| s lap4.isDet <| s lap5.isDet <| s elim6.isDet <|
    s elim7.isDet <| s elim8.isDet <| s elim9.isDet <| s elim10.isDet <| s elim11.isDet <| s elim12.isDet <| s elim13.isDet <|
    s elim14.isDet <| s elim15.isDet (absurd rfl)

end
end Hub.Oracle
end

section -- Hub.ED.Moment
namespace Hub.ED
open Numerics

noncomputable def gm (m spin : ℕ) : Freq → ℂ := poles m (ed_w m spin) (ed_e m spin)

/-- `moment` with a propagator for each spin. -/
noncomputable def moment₂ (g g' T : Freq → ℂ) (ν : Legs) : ℂ :=
  ∑ S : Finset Time, (-coupling : ℂ) ^ S.card * border g T S (ν 0) (ν 1) * border g' T S (ν 2) (ν 3)

end Hub.ED
end

section -- Hub.Oracle.Kernel
/-! The matrix entries, exactly and in fixed point. -/

namespace Hub.Oracle
noncomputable section
open Numerics Matrix Finset
open scoped ComplexConjugate

def gu (u : ℕ) : Freq → ℂ := poles (vx_np u) (vx_w u) (vx_e u)

variable {u m s t : ℕ}

theorem gu_low (h : u < 4) : gu u = Model.g₀ := by unfold gu vx_w vx_e; /-> ⊢ (poles (vx_np u) (fun j => if u < 4 then md_w j else ed_w (u / 2) (u % 2) j) fun j => if u < 4 then md_e j else ed_e (u / 2) (u % 2) j) = Model.g₀ -/ simp [Model.g₀, vx_np, h]

theorem gu_high (h : 2 ≤ m) (hs : s < 2) : gu (2 * m + s) = ED.gm m s := by
  unfold gu vx_w vx_e; /-> ⊢ (poles (vx_np (2 * m + s)) (fun j => if 2 * m + s < 4 then md_w j else ed_w ((2 * m + s) / 2) ((2 * m + s) % 2) j) fun j => if 2 * m + s < 4 then md_e j else ed_e ((2 * m + s) / 2) ((2 * m + s) % 2) j) = ED.gm m s -/ simp [ED.gm, vx_np, show ¬2 * m + s < 4 ∧ (2 * m + s) / 2 = m ∧ s % 2 = s by omega]

theorem log_eq {x : ℝ} (h : |x| ≤ 1 / 2) : vx_log x = Real.log (1 - x) := by
  have := Real.abs_log_sub_add_sum_range_le (x := x) (by linarith) 3
  --> this : |∑ i ∈ range 3, x ^ (i + 1) / (↑i + 1) + Real.log (1 - x)| ≤ |x| ^ (3 + 1) / (1 - |x|)
  grw [Even.pow_abs (by decide), h, abs_le] at this
  swap; /-> this : |∑ i ∈ range 3, x ^ (i + 1) / (↑i + 1) + Real.log (1 - x)| ≤ x ^ (3 + 1) / (1 - |x|)  ⊢ 0 ≤ x ^ (3 + 1) -/ exact Even.pow_nonneg (by decide) _
  --> this : -(x ^ (3 + 1) / (1 - 1 / 2)) ≤ … ∧ ∑ i ∈ range 3, x ^ (i + 1) / (↑i + 1) + Real.log (1 - x) ≤ x ^ (3 + 1) / (1 - 1 / 2)
  norm_num [sum_range_succ] at this
  --> this : -(x ^ 4 / (1 / 2)) ≤ x + x ^ 2 / 2 + x ^ 3 / 3 + Real.log (1 - x) ∧ x + x ^ 2 / 2 + x ^ 3 / 3 + Real.log (1 - x) ≤ x ^ 4 / (1 / 2)
  have : vx_clamp x (Real.log (1 - x)) = Real.log (1 - x) := by
    rw [vx_clamp, min_eq_right, max_eq_right] <;> linarith
  rw [vx_log, this, this]

theorem freq_rev (h : m < 65536) : freq (65535 - m) = -1 - freq m := by
  rewrite [freq, freq, Nat.cast_sub (by omega)]; ring

theorem freq_inj (h : m < 65536) (h' : s < 65536) : freq m = freq s ↔ m = s :=
  ⟨fun e => by rw [← digit_freq h, e, digit_freq h'], congrArg _⟩

theorem wave_freq (m t : ℕ) : wave (freq m) t = Complex.exp ((Real.pi * (65535 - 2 * m) * t / 72057594037927936 : ℝ) * .I) := by
  rw [show freq m = (m - 32768 : ℤ) by simp [freq], wave_intCast, M_real]; push_cast; /-> ⊢ Complex.exp (-(↑Real.pi * (2 * (↑m - 32768) + 1) * ↑t / 2 ^ 56) * Complex.I) = Complex.exp (↑Real.pi * (65535 - 2 * ↑m) * ↑t / 72057594037927936 * Complex.I) -/ ring_nf

theorem cis_eq (m t : ℕ) : cx (vx_cis m t) = wave (freq m) t / 2 := by
  rw [wave_freq]
  --> ⊢ cx (vx_cis m t) = Complex.exp (↑(Real.pi * (65535 - 2 * ↑m) * ↑t / 72057594037927936) * Complex.I) / 2
  apply Complex.ext <;> simp only [Complex.div_ofNat_re, Complex.div_ofNat_im, Complex.exp_ofReal_mul_I_re, Complex.exp_ofReal_mul_I_im] <;> rfl

theorem T_eq_T0 : vx_T m = vx_T0 m := by
  ext p; unfold vx_T vx_T1; split_ifs with h
  --> p : ℕ;  h : 30720 ≤ m ∧ m < 34816  ⊢ vx_T0 (m - 30720 + 30720) p = vx_T0 m p
  exacts [congrArg (vx_T0 · p) (Nat.sub_add_cancel h.1), rfl]

theorem T_eq (h : m < 65536) : cx (vx_T m) = -Model.T₀ (freq m) / 4 := by
  have : freq m = if m < 32768 then (-1 - vx_level m : Freq) else (vx_level m : Freq) := by
    split_ifs
    --> h✝ : m < 32768  ⊢ freq m = -1 - ↑(vx_level m)
    · linear_combination (norm := (push_cast [freq]; ring)) congrArg (Nat.cast (R := Freq)) (show m + vx_level m = 32767 by unfold vx_level; /-> ⊢ m + (m - 32768 + (32767 - m)) = 32767 -/ omega)
    --> h✝ : ¬m < 32768  ⊢ freq m = ↑(vx_level m)
    · linear_combination (norm := (push_cast [freq]; ring)) congrArg (Nat.cast (R := Freq)) (show m = 32768 + vx_level m by unfold vx_level; /-> ⊢ m = 32768 + (m - 32768 + (32767 - m)) -/ omega)
  rw [this, T_eq_T0]
  --> ⊢ cx (vx_T0 m) = -Model.T₀ (if m < 32768 then -1 - ↑(vx_level m) else ↑(vx_level m)) / 4
  split_ifs with h <;> apply Complex.ext <;> simp [Model.T₀_rev, ← Model.md_T_eq, vx_T0, h, div_neg, neg_div]

theorem T_le (hL : NumLocal.Facts) (h : m < 65536) : ‖cx (vx_T m)‖ ≤ 0.62 := by
  grw [T_eq h, norm_div, norm_neg, Model.norm_T₀_le hL]; /-> ⊢ md_Tmax / ‖4‖ ≤ 0.62 -/ norm_num [md_Tmax]

theorem TFix_near (hL : NumLocal.Facts) (h : m < 65536) : ‖fx (vx_TFix m) - cx (vx_T m)‖ ≤ 1 / 2 ^ 30 := by
  have : vx_TFix m = vx_round (vx_T m 0) (vx_T m 1) := by unfold vx_TFix vx_T vx_T2; /-> ⊢ (if 30720 ≤ m ∧ m < 34816 then vx_round (vx_T1 (m - 30720) 0) (vx_T1 (m - 30720) 1) else vx_round (vx_T0 m 0) (vx_T0 m 1)) = vx_round (if 30720 ≤ m ∧ m < 34816 then vx_T1 (m - 30720) 0 else vx_T0 m 0) (if 30720 ≤ m ∧ m < 34816 then vx_T1 (m - 30720) 1 else vx_T0 m 1) -/ split_ifs <;> rfl
  exact this ▸ round_near (z := cx (vx_T m)) (by linarith [T_le hL h])

theorem small_angle {y : ℕ} {θ : ℝ} (hy : y ≤ 1650000) (h : |θ + y / 2 ^ 30| ≤ 3 / 2 ^ 30) :
    ‖raw (3221225472 - (y * y / 2147483648 : ℕ)) (2147483648 - y) - Complex.exp (θ * .I)‖ ≤ 5 / 2 ^ 30 := by
  rify at hy
  --> hy : ↑y ≤ 1650000
  have h1 := Complex.exp_bound (x := (-y / 2 ^ 30 : ℝ) * .I) (by simp; linarith) (n := 3) (by simp)
  --> h1 : ‖Complex.exp (↑(-↑y / 2 ^ 30) * Complex.I) - ∑ m ∈ range 3, (↑(-↑y / 2 ^ 30) * Complex.I) ^ m / ↑m.factorial‖ ≤ ‖↑(-↑y / 2 ^ 30) * Complex.I‖ ^ 3 * (↑(Nat.succ 3) * (↑(Nat.factorial 3) * ↑3)⁻¹)
  have h2 := Real.norm_exp_I_mul_ofReal_sub_one_le.trans h
  --> h2 : ‖Complex.exp (Complex.I * ↑(θ + ↑y / 2 ^ 30)) - 1‖ ≤ 3 / 2 ^ 30
  rw [← mul_one ‖_‖, ← Complex.norm_exp_ofReal_mul_I (-y / 2 ^ 30), ← norm_mul, sub_mul, ← Complex.exp_add] at h2
  --> h2 : ‖Complex.exp (Complex.I * ↑(θ + ↑y / 2 ^ 30) + ↑(-↑y / 2 ^ 30) * Complex.I) - 1 * Complex.exp (↑(-↑y / 2 ^ 30) * Complex.I)‖ ≤ 3 / 2 ^ 30
  have h3 : ‖((y * y / 2 ^ 61 - (y * y / 2147483648 : ℕ) / 2 ^ 30 : ℝ) : ℂ)‖ ≤ 1 / 2 ^ 30 := by
    have := cast_div (y * y) 2147483648
    --> this : ↑(y * y / 2147483648) ≤ ↑(y * y) / ↑2147483648 ∧ ↑(y * y) / ↑2147483648 < ↑(y * y / 2147483648) + 1
    push_cast at this; /-> this : ↑(y * y / 2147483648) ≤ ↑y * ↑y / 2147483648 ∧ ↑y * ↑y / 2147483648 < ↑(y * y / 2147483648) + 1 -/ rw [Complex.norm_of_nonneg] <;> linarith
  refine (le_of_eq_of_le (congrArg _ ?_) (norm_sub_le_of_le (norm_sub_le_of_le h3 h2) h1)).trans ?_
  --> ⊢ … = ↑(↑y * ↑y / 2 ^ 61 - ↑(y * y / 2147483648) / 2 ^ 30) - (Complex.exp (Complex.I * ↑(θ + ↑y / 2 ^ 30) + ↑(-↑y / 2 ^ 30) * Complex.I) - 1 * Complex.exp (↑(-↑y / 2 ^ 30) * Complex.I)) - (Complex.exp (↑(-↑y / 2 ^ 30) * Complex.I) - ∑ m ∈ range 3, (↑(-↑y / 2 ^ 30) * Complex.I) ^ m / ↑m.factorial)
  · simp [raw, Complex.mk_eq_add_mul_I, sum_range_succ, mul_pow]; /-> ⊢ … / 2 ^ 30 - 2 + ((2147483648 - ↑y) / 2 ^ 30 - 2) * Complex.I - Complex.exp (↑θ * Complex.I) = ↑y * ↑y / 2 ^ 61 - ↑(y * y / 2147483648) / 2 ^ 30 - (Complex.exp (Complex.I * (↑θ + ↑y / 2 ^ 30) + -↑y / 2 ^ 30 * Complex.I) - Complex.exp (-↑y / 2 ^ 30 * Complex.I)) - (Complex.exp (-↑y / 2 ^ 30 * Complex.I) - (1 + -↑y / 2 ^ 30 * Complex.I + -(-↑y / 2 ^ 30) ^ 2 / 2)) -/ ring_nf
  --> ⊢ 1 / 2 ^ 30 + 3 / 2 ^ 30 + ‖↑(-↑y / 2 ^ 30) * Complex.I‖ ^ 3 * (↑(Nat.succ 3) * (↑(Nat.factorial 3) * ↑3)⁻¹) ≤ 5 / 2 ^ 30
  · simp [Nat.factorial]; grw [hy]; /-> ⊢ (2 ^ 30)⁻¹ + 3 / 2 ^ 30 + (1650000 / 2 ^ 30) ^ 3 * (4 * (3⁻¹ * 6⁻¹)) ≤ 5 / 2 ^ 30 -/ norm_num

theorem wave_near (hm : m < 65536) (ht : t < 72057594037927936) : Near (vx_wave m t) (wave (freq m) t / 2) 6 := by
  unfold vx_wave; extract_lets x y; intro h
  --> x y : ℕ
  --> h : vx_fms 9223372039002259456 (vx_roots (x / 68719476736)) (vx_mk (3221225472 - y * y / 2147483648) (2147483648 - y)) ≠ 0
  --> ⊢ ‖fx (vx_fms 9223372039002259456 (vx_roots (x / 68719476736)) (vx_mk (3221225472 - y * y / 2147483648) (2147483648 - y))) - wave (freq m) t / 2‖ ≤ 6 / 2 ^ 30
  obtain ⟨q, hq⟩ : (2 ^ 48 : ℤ) ∣ x + 65536 * (t / 512 : ℕ) - ((2 * m + 1) * (t / 512) : ℕ) := by omega
  have h1 := small_angle (y := y) (θ := Real.pi * ((65535 - 2 * m) * (t % 512 : ℕ) / 2 ^ 56) - Real.pi * (x % 68719476736 : ℕ) / 2 ^ 47) (by omega) (by
    --> ⊢ |Real.pi * ((65535 - 2 * ↑m) * ↑(t % 512) / 2 ^ 56) - Real.pi * ↑(x % 68719476736) / 2 ^ 47 + ↑y / 2 ^ 30| ≤ 3 / 2 ^ 30
    have h1 : (y : ℝ) ≤ _ ∧ _ < (y : ℝ) + 1 := cast_div _ _
    --> h1 : ↑y ≤ ↑(x % 68719476736 * 105414357) / ↑4398046511104 ∧ ↑(x % 68719476736 * 105414357) / ↑4398046511104 < ↑y + 1
    have h2 : x % 68719476736 < 68719476736 ∧ t % 512 < 512 := by omega
    generalize x % 68719476736 = r, t % 512 = p at *
    --> r p : ℕ;  h1 : ↑y ≤ ↑(r * 105414357) / ↑4398046511104 ∧ ↑(r * 105414357) / ↑4398046511104 < ↑y + 1
    --> h2 : r < 68719476736 ∧ p < 512
    --> ⊢ |Real.pi * ((65535 - 2 * ↑m) * ↑p / 2 ^ 56) - Real.pi * ↑r / 2 ^ 47 + ↑y / 2 ^ 30| ≤ 3 / 2 ^ 30
    rify at h1 h2 hm
    --> h1 : ↑y ≤ ↑r * 105414357 / 4398046511104 ∧ ↑r * 105414357 / 4398046511104 < ↑y + 1
    --> h2 : ↑r < 68719476736 ∧ ↑p < 512;  hm : ↑m < 65536
    have := r.cast_nonneg (α := ℝ)
    --> this : 0 ≤ ↑r
    have h3 : |(65535 - 2 * m : ℝ)| ≤ 65537 := abs_le.2 (by constructor <;> linarith [m.cast_nonneg (α := ℝ)])
    have h4 : |Real.pi * r / 2 ^ 47 - y / 2 ^ 30| ≤ 1.1 / 2 ^ 30 := abs_le.2 (by constructor <;> nlinarith only [h1, h2, this, Real.pi_gt_d20, Real.pi_lt_d20])
    grw [sub_add, abs_sub, h4, abs_mul, abs_div, abs_mul, h3, Nat.abs_cast, h2.2, abs_of_pos Real.pi_pos, Real.pi_lt_d2]; /-> ⊢ 3.15 * (65537 * 512 / |2 ^ 56|) + 1.1 / 2 ^ 30 ≤ 3 / 2 ^ 30 -/ norm_num)
  --> h1 : ‖raw (3221225472 - ↑(y * y / 2147483648)) (2147483648 - ↑y) - Complex.exp (↑(Real.pi * ((65535 - 2 * ↑m) * ↑(t % 512) / 2 ^ 56) - Real.pi * ↑(x % 68719476736) / 2 ^ 47) * Complex.I)‖ ≤ 5 / 2 ^ 30
  set e := Complex.exp _ with he
  let z := -Complex.exp ((-(Real.pi * (x / 68719476736 : ℕ) / 2048) : ℝ) * .I) / 2
  have hz : ‖z‖ = 1 / 2 := by rw [norm_div, norm_neg, Complex.norm_exp_ofReal_mul_I]; /-> ⊢ 1 / ‖2‖ = 1 / 2 -/ simp
  have h2 := round_near (z := z) (by linarith)
  --> h2 : ‖fx (vx_round z.re z.im) - z‖ ≤ 1 / 2 ^ 30
  have h3 := of_mk_sub (of_fms h).2.2.2
  --> h3 : fx (vx_mk (3221225472 - y * y / 2147483648) (2147483648 - y)) = raw (↑3221225472 - ↑(y * y / 2147483648)) (↑2147483648 - ↑y)
  simp only [Nat.cast_ofNat] at h3
  --> h3 : … = raw (3221225472 - ↑(y * y / 2147483648)) (2147483648 - ↑y)
  simp only [z, Complex.div_ofNat_re, Complex.div_ofNat_im, Complex.neg_re, Complex.neg_im, Complex.exp_ofReal_mul_I_re,
    Complex.exp_ofReal_mul_I_im, Real.cos_neg, Real.sin_neg, neg_neg] at h2
  --> h2 : ‖fx (vx_round (-Real.cos (Real.pi * ↑(x / 68719476736) / 2048) / 2) (Real.sin (Real.pi * ↑(x / 68719476736) / 2048) / 2)) - -Complex.exp (↑(-(Real.pi * ↑(x / 68719476736) / 2048)) * Complex.I) / 2‖ ≤ 1 / 2 ^ 30
  have : wave (freq m) t / 2 = -z * e := by
    rw [wave_freq, he, ← neg_div, neg_neg, div_mul_eq_mul_div, ← Complex.exp_add]
    --> ⊢ Complex.exp (↑(Real.pi * (65535 - 2 * ↑m) * ↑t / 72057594037927936) * Complex.I) / 2 = Complex.exp (↑(-(Real.pi * ↑(x / 68719476736) / 2048)) * Complex.I + ↑(Real.pi * ((65535 - 2 * ↑m) * ↑(t % 512) / 2 ^ 56) - Real.pi * ↑(x % 68719476736) / 2 ^ 47) * Complex.I) / 2
    refine congrArg (· / 2) (Complex.exp_eq_exp_iff_exists_int.2 ⟨q, ?_⟩)
    --> ⊢ … * Complex.I = … + … + ↑q * (2 * ↑Real.pi * Complex.I)
    have e1 := congrArg (Nat.cast (R := ℂ)) (Nat.div_add_mod t 512)
    --> e1 : ↑(512 * (t / 512) + t % 512) = ↑t
    have e2 := congrArg (Nat.cast (R := ℂ)) (Nat.div_add_mod x 68719476736)
    --> e2 : ↑(68719476736 * (x / 68719476736) + x % 68719476736) = ↑x
    generalize t / 512 = p at hq e1
    --> p : ℕ;  hq : ↑x + 65536 * ↑p - ↑((2 * m + 1) * p) = 2 ^ 48 * q;  e1 : ↑(512 * p + t % 512) = ↑t
    have e3 := congrArg (Int.cast (R := ℂ)) hq
    --> e3 : ↑(↑x + 65536 * ↑p - ↑((2 * m + 1) * p)) = ↑(2 ^ 48 * q)
    push_cast at e1 e2 e3 ⊢
    --> e1 : 512 * ↑p + ↑(t % 512) = ↑t;  e2 : 68719476736 * ↑(x / 68719476736) + ↑(x % 68719476736) = ↑x
    --> e3 : ↑x + 65536 * ↑p - (2 * ↑m + 1) * ↑p = 281474976710656 * ↑q
    --> ⊢ ↑Real.pi * (65535 - 2 * ↑m) * ↑t / 72057594037927936 * Complex.I = -(↑Real.pi * ↑(x / 68719476736) / 2048) * Complex.I + (↑Real.pi * … - ↑Real.pi * ↑(x % 68719476736) / 2 ^ 47) * Complex.I + ↑q * (2 * ↑Real.pi * Complex.I)
    linear_combination Real.pi * Complex.I * ((e3 + e2) / 2 ^ 47 - (65535 - 2 * (m : ℂ)) * e1 / 2 ^ 56)
  grw [norm_sub_le_norm_sub_add_norm_sub _ (-fx _ * fx _), of_mul h, this, norm_mul_sub, h3, h1, ← neg_sub', norm_neg, norm_neg, hz,
    Complex.norm_exp_ofReal_mul_I, vx_roots, h2]
  --> ⊢ 2 / 2 ^ 30 + (1 / 2 ^ 30 * (1 + 5 / 2 ^ 30) + 1 / 2 * (5 / 2 ^ 30)) ≤ 6 / 2 ^ 30
  norm_num

variable (hF : NumVxFix.Facts) (hu : u < 12)
include hF hu

theorem ker_eq (s t : Time) : timeKer (gu u) s t = vx_ker u s t := by
  have he (j) (hj : j < vx_np u) : |vx_e u j| < 2 * M := (hF.1 u hu j hj).1.trans_lt (by norm_num [M_real])
  have h (s : ℕ) : vx_g u s = ∑ j ∈ range (vx_np u), vx_w u j * (decay (vx_e u j) ^ s / (1 + decay (vx_e u j) ^ M)) :=
    sum_congr rfl fun j hj => by
      --> s j : ℕ;  hj : j ∈ range (vx_np u)
      --> ⊢ vx_amp u j * Real.exp (vx_rate u j * ↑s) = vx_w u j * (decay (vx_e u j) ^ s / (1 + decay (vx_e u j) ^ M))
      rw [mem_range] at hj
      --> hj : j < vx_np u
      have h := abs_le.1 (hF.1 u hu j hj).1
      --> h : -15 ≤ vx_e u j ∧ vx_e u j ≤ 15
      have : Real.exp (vx_rate u j) = decay (vx_e u j) := by
        rw [vx_rate, if_pos hj, log_eq (by grind), log_eq (by grind), Real.exp_sub, Real.exp_log, Real.exp_log, decay, M_real,
          div_eq_div_iff] <;> linarith
      simp only [vx_amp, if_pos hj, ← this, ← Real.exp_nat_mul, M_real]; /-> ⊢ vx_w u j / (1 + Real.exp (vx_rate u j * 72057594037927936)) * Real.exp (vx_rate u j * ↑s) = vx_w u j * (Real.exp (↑s * vx_rate u j) / (1 + Real.exp (2 ^ 56 * vx_rate u j))) -/ ring_nf
  rw [gu, timeKer_poles_eq he, vx_ker, vx_diag, ← M_lit]; congr 1
  --> ⊢ (if ↑t ≤ ↑s then ∑ j ∈ range (vx_np u), vx_w u j * propTime (vx_e u j) (↑s - ↑t) else -∑ j ∈ range (vx_np u), vx_w u j * propTime (vx_e u j) (M + ↑s - ↑t)) = if ↑t < ↑s then vx_g u (↑s - ↑t) else if ↑s < ↑t then -vx_g u (M + ↑s - ↑t) else (vx_g u 0 - vx_g u M) / 2
  have := t.2
  --> this : ↑t < M
  rcases lt_trichotomy s.1 t with e | e | e
  --> e : ↑s < ↑t
  · simp [-Fin.val_fin_lt, -Fin.val_fin_le, e, e.not_ge, e.not_gt, h, propTime, show M + s - t ≠ 0 by omega]
  --> e : ↑s = ↑t
  · simp only [e, le_refl, lt_irrefl, if_true, if_false, h, ← sum_sub_distrib, sum_div]
    --> ⊢ ∑ x ∈ range (vx_np u), vx_w u x * propTime (vx_e u x) (↑t - ↑t) = ∑ i ∈ range (vx_np u), (vx_w u i * (decay (vx_e u i) ^ 0 / (1 + decay (vx_e u i) ^ M)) - vx_w u i * (decay (vx_e u i) ^ M / (1 + decay (vx_e u i) ^ M))) / 2
    refine sum_congr rfl fun j hj => ?_
    --> j : ℕ;  hj : j ∈ range (vx_np u)
    --> ⊢ vx_w u j * propTime (vx_e u j) (↑t - ↑t) = (vx_w u j * (decay (vx_e u j) ^ 0 / (1 + decay (vx_e u j) ^ M)) - vx_w u j * (decay (vx_e u j) ^ M / (1 + decay (vx_e u j) ^ M))) / 2
    have := decay_pos (he j (mem_range.1 hj))
    --> this : 0 < decay (vx_e u j)
    simp [propTime]; /-> ⊢ vx_w u j * ((1 + decay (vx_e u j) ^ M)⁻¹ - 2⁻¹) = (vx_w u j * (1 + decay (vx_e u j) ^ M)⁻¹ - …) / 2 -/ field
  --> e : ↑t < ↑s
  · simp [-Fin.val_fin_lt, -Fin.val_fin_le, e, e.le, h, propTime, show s.1 - t ≠ 0 by omega]

def frac (s : ℕ) : ℝ := (s % 35184372088832 : ℕ) / 35184372088832

omit hF hu in
theorem frac_le (s : ℕ) : |frac s| ≤ 1 := by
  rw [frac, abs_of_nonneg (by positivity), div_le_one (by simp)]; norm_cast; /-> ⊢ s % 35184372088832 ≤ 35184372088832 -/ omega

theorem g_taylor (hs : s < 72057594037927936) :
    |vx_g u s - ∑ i ∈ range 3, vx_taylor u (s / 35184372088832) i * frac s ^ i| ≤ vx_taylor u (s / 35184372088832) 3 := by
  simp only [vx_g, vx_taylor, sum_mul]
  grw [sum_comm, ← sum_sub_distrib, abs_sum_le_sum_abs]
  gcongr with j hj
  --> j : ℕ;  hj : j ∈ range (vx_np u)  ⊢ (long)
  have h := Real.exp_bound (x := vx_rate u j * 35184372088832 * frac s) (by grw [abs_mul, frac_le, (hF.1 u hu j (mem_range.1 hj)).2]; norm_num) (n := 3) (by simp)
  --> h : |Real.exp (vx_rate u j * 35184372088832 * frac s) - ∑ m ∈ range 3, (vx_rate u j * 35184372088832 * frac s) ^ m / ↑m.factorial| ≤ |vx_rate u j * 35184372088832 * frac s| ^ 3 * (↑(Nat.succ 3) / (↑(Nat.factorial 3) * ↑3))
  --> ⊢ (long)
  have e : (s : ℝ) = (s / 35184372088832 * 35184372088832 : ℕ) + 35184372088832 * frac s := by
    rw [frac, mul_div_cancel₀ _ (by simp), ← Nat.cast_add, Nat.div_add_mod']
  grw [abs_mul _ (frac s), frac_le] at h
  --> h : … ≤ (|vx_rate u j * 35184372088832| * 1) ^ 3 * …  ⊢ (long)
  rw [e, mul_add, Real.exp_add, ← mul_assoc, ← mul_assoc, if_neg (by simp), abs_mul, abs_pow, mul_div_assoc]
  grw [← h.trans (c := |vx_rate u j * 35184372088832| ^ 3 / 4) (by rw [mul_one, div_eq_mul_inv _ 4]; gcongr; norm_num [Nat.factorial]), ← abs_mul]
  apply le_of_eq; congr 1; simp [sum_range_succ]; ring

theorem g_cubic (s : ℕ) : |vx_g u s - ∑ i ∈ range 4, vx_cubic u (s / 35184372088832) i * frac s ^ i| ≤ vx_taylor u (s / 35184372088832) 3 / 400 := by
  simp +contextual only [vx_g, vx_cubic, vx_taylor, if_true, ite_self, sum_mul]
  grw [sum_comm, ← sum_sub_distrib, abs_sum_le_sum_abs, sum_div]
  gcongr with j hj
  --> j : ℕ;  hj : j ∈ range (vx_np u)  ⊢ (long)
  have r := (hF.1 u hu j (mem_range.1 hj)).2
  --> r : |vx_rate u j * 35184372088832| ≤ 1e-2  ⊢ (long)
  have h := Real.exp_bound (x := vx_rate u j * 35184372088832 * frac s) (by grw [abs_mul, frac_le, r]; norm_num) (n := 4) (by simp)
  --> h : |Real.exp (vx_rate u j * 35184372088832 * frac s) - ∑ m ∈ range 4, (vx_rate u j * 35184372088832 * frac s) ^ m / ↑m.factorial| ≤ |vx_rate u j * 35184372088832 * frac s| ^ 4 * (↑(Nat.succ 4) / (↑(Nat.factorial 4) * ↑4))
  --> ⊢ (long)
  have e : (s : ℝ) = (s / 35184372088832 * 35184372088832 : ℕ) + 35184372088832 * frac s := by
    rw [frac, mul_div_cancel₀ _ (by simp), ← Nat.cast_add, Nat.div_add_mod']
  grw [abs_mul _ (frac s), frac_le] at h
  --> h : … ≤ (|vx_rate u j * 35184372088832| * 1) ^ 4 * …  ⊢ (long)
  rw [e, mul_add, Real.exp_add, ← mul_assoc, ← mul_assoc, if_neg (by simp), abs_mul, abs_pow, div_div, mul_div_assoc]
  --> ⊢ |vx_amp u j * Real.exp (vx_rate u j * ↑(s / 35184372088832 * 35184372088832)) * Real.exp (vx_rate u j * 35184372088832 * frac s) - ∑ x ∈ range 4, vx_amp u j * Real.exp (vx_rate u j * ↑(s / 35184372088832 * 35184372088832)) * (vx_rate u j * 35184372088832) ^ x / ↑x.factorial * frac s ^ x| ≤ |vx_amp u j * Real.exp (vx_rate u j * ↑(s / 35184372088832 * 35184372088832))| * (|vx_rate u j * 35184372088832| ^ 3 / (4 * 400))
  have (x : ℝ) (h : |x| ≤ 0.01) : (|x| * 1) ^ 4 * (Nat.succ 4 / (Nat.factorial 4 * (4 : ℕ))) ≤ |x| ^ 3 / (4 * 400) := by
    norm_num [Nat.factorial]; /-> ⊢ |x| ^ 4 * (5 / 96) ≤ |x| ^ 3 / 1600 -/ nlinarith only [h, pow_nonneg (abs_nonneg x) 3]
  grw [← h.trans (this _ r), ← abs_mul]
  --> ⊢ … ≤ |… * (Real.exp (vx_rate u j * 35184372088832 * frac s) - ∑ m ∈ range 4, (vx_rate u j * 35184372088832 * frac s) ^ m / ↑m.factorial)|
  apply le_of_eq; congr 1; simp [sum_range_succ]; ring

theorem g_cell (hs : s < 72057594037927936) : |vx_g u s - vx_taylor u (s / 35184372088832) 0| ≤ 0.0007 := by
  obtain ⟨-, h1, h2, h3⟩ := hF.2.2.1 u hu (s / 35184372088832) (by omega)
  --> h1 : |vx_taylor u (s / 35184372088832) 1| ≤ 69e-5;  h2 : |vx_taylor u (s / 35184372088832) 2| ≤ 1e-6
  --> h3 : vx_taylor u (s / 35184372088832) 3 ≤ 1e-9
  grw [abs_sub_le _ (∑ i ∈ range 3, _), g_taylor hF hu hs, h3]
  --> ⊢ 1e-9 + |∑ i ∈ range 3, vx_taylor u (s / 35184372088832) i * frac s ^ i - vx_taylor u (s / 35184372088832) 0| ≤ 7e-4
  simp [sum_range_succ, add_assoc]
  --> ⊢ 1e-9 + |vx_taylor u (s / 35184372088832) 1 * frac s + vx_taylor u (s / 35184372088832) 2 * frac s ^ 2| ≤ 7e-4
  grw [abs_add_le, abs_mul, abs_mul, abs_pow, frac_le, h1, h2]; /-> ⊢ 1e-9 + (69e-5 * 1 + 1e-6 * 1 ^ 2) ≤ 7e-4 -/ norm_num

theorem ker_le (hs : s < 72057594037927936) (ht : t < 72057594037927936) : |vx_ker u s t| ≤ 0.62 := by
  have h (s) (hs : s < 72057594037927936) : |vx_g u s| ≤ 0.62 := by
    linarith [(abs_sub_abs_le_abs_sub _ _).trans (g_cell hF hu hs), (hF.2.2.1 u hu (s / 35184372088832) (by omega)).1]
  unfold vx_ker; split_ifs
  --> h✝ : t < s  ⊢ |vx_g u (s - t)| ≤ 0.62
  exacts [h _ (by omega), (abs_neg _).trans_le (h _ (by omega)), by linarith [hF.2.2.2.1 u hu]]

theorem gFix_near (hs : s < 72057594037927936) : |vx_gFix u s / 2 ^ 30 - 2 - vx_g u s| ≤ 6 / 2 ^ 30 := by
  obtain ⟨-, h1, h2, h3⟩ := hF.2.2.1 u hu (s / 35184372088832) (by omega)
  --> h1 : |vx_taylor u (s / 35184372088832) 1| ≤ 69e-5;  h2 : |vx_taylor u (s / 35184372088832) 2| ≤ 1e-6
  --> h3 : vx_taylor u (s / 35184372088832) 3 ≤ 1e-9
  obtain ⟨g0, g1, g2⟩ := hF.2.1 u hu (s / 35184372088832) (by omega)
  --> g0 : |↑(vx_poly (2048 * u + s / 35184372088832) / 17179869184) - vx_taylor u (s / 35184372088832) 0 * 1073741824| ≤ 0.51
  --> g1 : |↑(vx_poly (2048 * u + s / 35184372088832) / 4096 % 4194304) - (vx_taylor u (s / 35184372088832) 1 * 1073741824 + 2097152)| ≤ 0.51
  --> g2 : |↑(vx_poly (2048 * u + s / 35184372088832) % 4096) - vx_taylor u (s / 35184372088832) 2 * 1073741824| ≤ 0.51
  have h := g_taylor hF hu hs
  --> h : |vx_g u s - ∑ i ∈ range 3, vx_taylor u (s / 35184372088832) i * frac s ^ i| ≤ vx_taylor u (s / 35184372088832) 3
  unfold vx_gFix
  --> ⊢ |↑(have c := vx_poly (2048 * u + s / 35184372088832); have r := s / 33554432 % 1048576; c / 17179869184 + (c / 4096 % 4194304 * 1048576 + c % 4096 * r) * r / 1099511627776 + (2147483648 - 2 * r)) / 2 ^ 30 - 2 - vx_g u s| ≤ 6 / 2 ^ 30
  generalize vx_poly _ = c, vx_taylor u _ = T at *
  --> c : ℕ;  T : ℕ → ℝ;  h1 : |T 1| ≤ 69e-5;  h2 : |T 2| ≤ 1e-6;  h3 : T 3 ≤ 1e-9
  --> g0 : |↑(c / 17179869184) - T 0 * 1073741824| ≤ 0.51
  --> g1 : |↑(c / 4096 % 4194304) - (T 1 * 1073741824 + 2097152)| ≤ 0.51
  --> g2 : |↑(c % 4096) - T 2 * 1073741824| ≤ 0.51;  h : |vx_g u s - ∑ i ∈ range 3, T i * frac s ^ i| ≤ T 3
  --> ⊢ |↑(have c := c; …) / 2 ^ 30 - 2 - vx_g u s| ≤ 6 / 2 ^ 30
  dsimp only
  --> ⊢ |↑(c / 17179869184 + (c / 4096 % 4194304 * 1048576 + c % 4096 * (s / 33554432 % 1048576)) * (s / 33554432 % 1048576) / 1099511627776 + (2147483648 - 2 * (s / 33554432 % 1048576))) / 2 ^ 30 - 2 - vx_g u s| ≤ 6 / 2 ^ 30
  generalize hr : s / 33554432 % 1048576 = r, c / 17179869184 = a, c / 4096 % 4194304 = b, c % 4096 = d at *
  --> r a b d : ℕ;  hr : s / 33554432 % 1048576 = r;  g0 : |↑a - T 0 * 1073741824| ≤ 0.51
  --> g1 : |↑b - (T 1 * 1073741824 + 2097152)| ≤ 0.51;  g2 : |↑d - T 2 * 1073741824| ≤ 0.51
  --> ⊢ |↑(a + (b * 1048576 + d * r) * r / 1099511627776 + (2147483648 - 2 * r)) / 2 ^ 30 - 2 - vx_g u s| ≤ 6 / 2 ^ 30
  have r1 : |(r / 2 ^ 20 : ℝ)| ≤ 1 ∧ |r / 2 ^ 20 - frac s| ≤ 1 / 2 ^ 20 := by
    have : r ≤ 2 ^ 20 ∧ 2 ^ 25 * r ≤ s % 35184372088832 ∧ s % 35184372088832 ≤ 2 ^ 25 * (1 + r) := by omega
    simp only [frac, abs_le]; generalize s % _ = v at this; rify at this; /-> v : ℕ;  this : ↑r ≤ 2 ^ 20 ∧ 2 ^ 25 * ↑r ≤ ↑v ∧ ↑v ≤ 2 ^ 25 * (1 + ↑r)  ⊢ (-1 ≤ ↑r / 2 ^ 20 ∧ ↑r / 2 ^ 20 ≤ 1) ∧ -(1 / 2 ^ 20) ≤ ↑r / 2 ^ 20 - ↑v / 35184372088832 ∧ ↑r / 2 ^ 20 - ↑v / 35184372088832 ≤ 1 / 2 ^ 20 -/ split_ands <;> linarith [r.cast_nonneg (α := ℝ)]
  have f := cast_div ((b * 1048576 + d * r) * r) 1099511627776
  --> f : ↑((b * 1048576 + d * r) * r / 1099511627776) ≤ ↑((b * 1048576 + d * r) * r) / ↑1099511627776 ∧ ↑((b * 1048576 + d * r) * r) / ↑1099511627776 < ↑((b * 1048576 + d * r) * r / 1099511627776) + 1
  generalize (_ / 1099511627776 : ℕ) = y at *
  --> y : ℕ
  --> f : ↑y ≤ ↑((b * 1048576 + d * r) * r) / ↑1099511627776 ∧ ↑((b * 1048576 + d * r) * r) / ↑1099511627776 < ↑y + 1
  --> ⊢ |↑(a + y + (2147483648 - 2 * r)) / 2 ^ 30 - 2 - vx_g u s| ≤ 6 / 2 ^ 30
  have : |(b - (T 1 * 1073741824 + 2097152)) * (r / 2 ^ 20) + (d - T 2 * 1073741824) * (r / 2 ^ 20) ^ 2 +
      2 ^ 30 * (T 1 + T 2 * (r / 2 ^ 20 + frac s)) * (r / 2 ^ 20 - frac s)| ≤ 2 := by
    grw [abs_add_three]; simp only [abs_mul, abs_pow]
    --> ⊢ |↑b - (T 1 * 1073741824 + 2097152)| * |↑r / 2 ^ 20| + |↑d - T 2 * 1073741824| * |↑r / 2 ^ 20| ^ 2 + |2| ^ 30 * |T 1 + T 2 * (↑r / 2 ^ 20 + frac s)| * |↑r / 2 ^ 20 - frac s| ≤ 2
    grw [abs_add_le, abs_mul, abs_add_le, g1, g2, h1, h2, r1.1, r1.2, frac_le]; /-> ⊢ 0.51 * 1 + 0.51 * 1 ^ 2 + |2| ^ 30 * (69e-5 + 1e-6 * (1 + 1)) * (1 / 2 ^ 20) ≤ 2 -/ norm_num
  push_cast [show 2 * r ≤ 2147483648 by omega, abs_le, sum_range_succ, sum_range_zero] at this f h g0 ⊢
  --> this : -2 ≤ … ∧ (↑b - (T 1 * 1073741824 + 2097152)) * (↑r / 2 ^ 20) + (↑d - T 2 * 1073741824) * (↑r / 2 ^ 20) ^ 2 + 2 ^ 30 * (T 1 + T 2 * (↑r / 2 ^ 20 + frac s)) * (↑r / 2 ^ 20 - frac s) ≤ 2
  --> f : ↑y ≤ (↑b * 1048576 + ↑d * ↑r) * ↑r / 1099511627776 ∧ (↑b * 1048576 + ↑d * ↑r) * ↑r / 1099511627776 < ↑y + 1
  --> h : -T 3 ≤ vx_g u s - (0 + T 0 * frac s ^ 0 + T 1 * frac s ^ 1 + T 2 * frac s ^ 2) ∧ vx_g u s - (0 + T 0 * frac s ^ 0 + T 1 * frac s ^ 1 + T 2 * frac s ^ 2) ≤ T 3
  --> g0 : -0.51 ≤ ↑a - T 0 * 1073741824 ∧ ↑a - T 0 * 1073741824 ≤ 0.51
  --> ⊢ -(6 / 2 ^ 30) ≤ (↑a + ↑y + (2147483648 - 2 * ↑r)) / 2 ^ 30 - 2 - vx_g u s ∧ (↑a + ↑y + (2147483648 - 2 * ↑r)) / 2 ^ 30 - 2 - vx_g u s ≤ 6 / 2 ^ 30
  constructor <;> linarith

theorem kerFix_near (hs : s < 72057594037927936) (ht : t < 72057594037927936) : Near (vx_kerFix u s t) (vx_ker u s t) 6 := by
  unfold vx_kerFix; extract_lets w x; split_ifs with e <;> intro h
  --> w x : ℕ;  e : s = t;  h : vx_diagFix u ≠ 0  ⊢ ‖fx (vx_diagFix u) - ↑(vx_ker u s t)‖ ≤ 6 / 2 ^ 30
  · have := round_near (z := vx_diag u) (by simp; /-> ⊢ |vx_diag u| ≤ 1.995 -/ linarith [hF.2.2.2.1 u hu])
    --> this : ‖fx (vx_round (↑(vx_diag u)).re (↑(vx_diag u)).im) - ↑(vx_diag u)‖ ≤ 1 / 2 ^ 30
    simpa [vx_ker, e, vx_diagFix] using this.trans (c := 6 / 2 ^ 30) (by norm_num)
  --> w x : ℕ;  e : ¬s = t;  h : vx_mk x 2147483648 ≠ 0
  --> ⊢ ‖fx (vx_mk x 2147483648) - ↑(vx_ker u s t)‖ ≤ 6 / 2 ^ 30
  have : vx_ker u s t = (-1) ^ (w / 72057594037927936 + 1) * vx_g u (w % 72057594037927936) := by
    unfold vx_ker; split_ifs
    --> h✝ : t < s  ⊢ vx_g u (s - t) = (-1) ^ (w / 72057594037927936 + 1) * vx_g u (w % 72057594037927936)
    · simp [show w / 72057594037927936 = 1 ∧ w % 72057594037927936 = s - t by omega]
    --> h✝¹ : ¬t < s;  h✝ : s < t
    --> ⊢ -vx_g u (72057594037927936 + s - t) = (-1) ^ (w / 72057594037927936 + 1) * vx_g u (w % 72057594037927936)
    · simp [show w / 72057594037927936 = 0 ∧ w % 72057594037927936 = w by omega]; /-> ⊢ vx_g u (72057594037927936 + s - t) = vx_g u w -/ rfl
    --> h✝¹ : ¬t < s;  h✝ : ¬s < t
    --> ⊢ vx_diag u = (-1) ^ (w / 72057594037927936 + 1) * vx_g u (w % 72057594037927936)
    · omega
  refine le_of_eq_of_le ?_ (gFix_near hF hu (Nat.mod_lt w (by simp)))
  --> ⊢ … = |↑(vx_gFix u (w % 72057594037927936)) / 2 ^ 30 - 2 - vx_g u (w % 72057594037927936)|
  rewrite [(of_mk h).1, raw, neg_eq (of_mk h).2.1, this]
  --> ⊢ ‖{ re := (-1) ^ (w / 72057594037927936 + 1) * (… - 2), im := ↑2147483648 / 2 ^ 30 - 2 } - ↑((-1) ^ (w / 72057594037927936 + 1) * vx_g u (w % 72057594037927936))‖ = |↑(vx_gFix u (w % 72057594037927936)) / 2 ^ 30 - 2 - vx_g u (w % 72057594037927936)|
  norm_num [Complex.mk_eq_add_mul_I, ← mul_sub]
  --> ⊢ ‖… / 1073741824 - 2 - ↑(vx_g u (w % 72057594037927936))‖ = |… / 1073741824 - 2 - vx_g u (w % 72057594037927936)|
  rw [← Real.norm_eq_abs, ← Complex.norm_real]; push_cast; /-> ⊢ … = ‖… - ↑(vx_g u (w % 72057594037927936))‖ -/ rfl

end
end Hub.Oracle
end

section -- Hub.Oracle.Mix
/-! Subtracting `x` times the next row makes the kernel and the lowest waves small. -/

namespace Hub.Oracle
noncomputable section
open Numerics Matrix Finset
open scoped ComplexConjugate

variable {k r r' u v w : ℕ}

def kerM (u : ℕ) (t : Fin k → Time) : Matrix (Fin k) (Fin k) ℂ := of fun p q => vx_ker u (t p) (t q)

def gap (u w : ℕ) : ℕ := if w ≤ u then u - w else 72057594037927936 + u - w

def wrap (u v : ℕ) : ℝ := if u < v then 1 else -1

def mixM (x : ℝ) (k : ℕ) : Matrix (Fin (k + 2)) (Fin (k + 2)) ℂ :=
  1 - of fun p q : Fin (k + 2) => if q = p + 1 then (x * wrap p (p + 1).1 : ℂ) else 0

theorem det_mixM (x : ℝ) (k : ℕ) : (mixM x k).det = (1 + x ^ (k + 2) : ℝ) := by
  let w (p : Fin (k + 2)) : ℂ := if p.1 = 0 then 1 else -x ^ (k + 2 - p)
  have e (p) : ∑ i, w i • mixM x k p i = if p = 0 then (1 + x ^ (k + 2) : ℂ) else 0 := by
    simp [mixM, mul_sub, one_apply]
    --> ⊢ w p - w (p + 1) * (↑x * ↑(wrap ↑p ↑(p + 1))) = if p = 0 then 1 + ↑x ^ (k + 2) else 0
    induction p using Fin.lastCases with
    --> ⊢ w (Fin.last (k + 1)) - w (Fin.last (k + 1) + 1) * (↑x * ↑(wrap ↑(Fin.last (k + 1)) ↑(Fin.last (k + 1) + 1))) = if Fin.last (k + 1) = 0 then 1 + ↑x ^ (k + 2) else 0
    | last => simp [w, wrap]
    --> p : Fin (k + 1)
    --> ⊢ w p.castSucc - w (p.castSucc + 1) * (↑x * ↑(wrap ↑p.castSucc ↑(p.castSucc + 1))) = if p.castSucc = 0 then 1 + ↑x ^ (k + 2) else 0
    | cast p => by_cases h : p = 0 <;> simp [w, wrap, h, ← pow_succ]; rw [← Nat.sub_add_comm p.2.le]; /-> h : ¬p = 0  ⊢ -↑x ^ (k + 2 - ↑p) + ↑x ^ (k + 1 + 1 - ↑p) = 0 -/ simp
  rw [← one_smul ℂ (det _), ← show w 0 = 1 from rfl, ← det_updateCol_sum, funext e, det_of_isUpperTriangular, Fin.prod_univ_succ]
  --> ⊢ (mixM x k).updateCol 0 (fun x_1 => if x_1 = 0 then 1 + ↑x ^ (k + 2) else 0) 0 0 * ∏ i, (mixM x k).updateCol 0 (fun x_1 => if x_1 = 0 then 1 + ↑x ^ (k + 2) else 0) i.succ i.succ = ↑(1 + x ^ (k + 2))
  · simp [mixM]
  --> ⊢ ((mixM x k).updateCol 0 fun x_1 => if x_1 = 0 then 1 + ↑x ^ (k + 2) else 0).IsUpperTriangular
  · intro p q (h : q < p)
    --> p q : Fin (k + 2);  h : q < p
    --> ⊢ (mixM x k).updateCol 0 (fun x_1 => if x_1 = 0 then 1 + ↑x ^ (k + 2) else 0) p q = 0
    have : q = p + 1 → q = 0 := by rw [Fin.ext_iff, Fin.val_add_one]; /-> ⊢ (↑q = if p = Fin.last (k + 1) then 0 else ↑p + 1) → q = 0 -/ grind
    simp [updateCol_apply, mixM, h.ne', h.ne_zero]; /-> ⊢ ¬q = 0 → q = p + 1 → x = 0 ∨ wrap ↑p ↑(p + 1) = 0 -/ tauto

theorem sqn_mixM (x : ℝ) (f : Fin (k + 2) → ℂ) :
    sqn (mixM x k *ᵥ f) = (1 - x) ^ 2 * sqn f + x * ∑ p : Fin (k + 2), ‖f p - wrap p (p + 1).1 * f (p + 1)‖ ^ 2 := by
  have (p : _) : ‖(mixM x k *ᵥ f) p‖ ^ 2 =
      (1 - x) * ‖f p‖ ^ 2 + (x ^ 2 - x) * ‖f (p + 1)‖ ^ 2 + x * ‖f p - wrap p (p + 1).1 * f (p + 1)‖ ^ 2 := by
    rw [mixM, sub_mulVec, one_mulVec]
    --> ⊢ ‖(f - (of fun p q => if q = p + 1 then ↑x * ↑(wrap ↑p ↑(p + 1)) else 0) *ᵥ f) p‖ ^ 2 = …
    simp [mulVec, dotProduct]
    --> ⊢ ‖f p - ↑x * ↑(wrap ↑p ↑(p + 1)) * f (p + 1)‖ ^ 2 = …
    simp [Complex.sq_norm, Complex.normSq_apply]; unfold wrap; split_ifs <;> ring
  simp only [sqn, this, sum_add_distrib, ← mul_sum]
  --> ⊢ (1 - x) * ∑ i, ‖f i‖ ^ 2 + (x ^ 2 - x) * ∑ i, ‖f (i + 1)‖ ^ 2 + x * ∑ i, ‖f i - ↑(wrap ↑i ↑(i + 1)) * f (i + 1)‖ ^ 2 = (1 - x) ^ 2 * ∑ i, ‖f i‖ ^ 2 + x * ∑ i, ‖f i - ↑(wrap ↑i ↑(i + 1)) * f (i + 1)‖ ^ 2
  linear_combination (x ^ 2 - x) * Fintype.sum_equiv (.addRight 1) (fun p => ‖f (p + 1)‖ ^ 2) (‖f ·‖ ^ 2) fun _ => rfl

variable (hF : NumVxFix.Facts) (hS : NumVxSup.Facts)
include hS

theorem wave_step {n : Freq} (hn : n = 0 ∨ n = -1) (hu : u < 72057594037927936) (hv : v < 72057594037927936) (h : u ≠ v) :
    ‖wave n u - wrap u v * wave n v‖ ^ 2 ≤ 4.57 / 2 ^ 56 * gap v u + 0.00001 := by
  have e : wrap u v * wave n v = wave n u * wave n (gap v u) := by
    rw [← wave_add, wrap]; split_ifs
    --> h✝ : u < v  ⊢ ↑1 * wave n v = wave n (u + gap v u)
    · simp [show u + gap v u = v by grind [gap]]
    --> h✝ : ¬u < v  ⊢ ↑(-1) * wave n v = wave n (u + gap v u)
    · simp [show u + gap v u = M + v by grind [gap, M_lit], wave_add, wave_M]
  have hr : gap v u < 72057594037927936 := by grind [gap]
  generalize gap v u = r at *
  --> r : ℕ;  e : ↑(wrap u v) * wave n v = wave n u * wave n r;  hr : r < 72057594037927936
  --> ⊢ ‖wave n u - ↑(wrap u v) * wave n v‖ ^ 2 ≤ 4.57 / 2 ^ 56 * ↑r + 1e-5
  have h1 := hS.2.2.2.2.2.1 (r / 2 ^ 45) (by omega)
  --> h1 : 2 - 2 * Real.cos (Real.pi * ↑(r / 2 ^ 45 + 1) / 2048) ≤ 4.57 * ↑(r / 2 ^ 45) / 2048 + 1e-5
  have h2 := cast_div r (2 ^ 45)
  --> h2 : ↑(r / 2 ^ 45) ≤ ↑r / ↑(2 ^ 45) ∧ ↑r / ↑(2 ^ 45) < ↑(r / 2 ^ 45) + 1
  have h3 : r / 2 ^ 45 ≤ 2047 := by omega
  generalize r / 2 ^ 45 = c at *
  --> c : ℕ;  h1 : 2 - 2 * Real.cos (Real.pi * ↑(c + 1) / 2048) ≤ 4.57 * ↑c / 2048 + 1e-5
  --> h2 : ↑c ≤ ↑r / ↑(2 ^ 45) ∧ ↑r / ↑(2 ^ 45) < ↑c + 1;  h3 : c ≤ 2047
  rify at h1 h2 h3
  --> h1 : 2 - 2 * Real.cos (Real.pi * (↑c + 1) / 2048) ≤ 4.57 * ↑c / 2048 + 1e-5
  --> h2 : ↑c ≤ ↑r / 2 ^ 45 ∧ ↑r / 2 ^ 45 < ↑c + 1;  h3 : ↑c ≤ 2047
  have := Real.cos_le_cos_of_nonneg_of_le_pi (x := Real.pi * r / 72057594037927936) (y := Real.pi * (c + 1) / 2048) (by positivity)
    (by nlinarith only [h3, Real.pi_pos]) (by nlinarith only [h2, Real.pi_pos])
  --> this : Real.cos (Real.pi * (↑c + 1) / 2048) ≤ Real.cos (Real.pi * ↑r / 72057594037927936)
  have : (wave n r).re = Real.cos (Real.pi * r / 72057594037927936) := by
    obtain e | e : n = freq 32768 ∨ n = freq 32767 := by norm_num [freq, hn]
    all_goals rw [e, wave_freq, Complex.exp_ofReal_mul_I_re]; norm_num [neg_div]
  rw [e, ← mul_one_sub, norm_mul, norm_wave, one_mul, norm_sub_rev, Complex.norm_sub_one_sq_eq_of_norm_eq_one (norm_wave _ _)]
  --> ⊢ 2 * (1 - (wave n r).re) ≤ 4.57 / 2 ^ 56 * ↑r + 1e-5
  linarith

include hF

theorem ker_sub (hw : w < 12) (hu : u < 72057594037927936) (hv : v < 72057594037927936) :
    |vx_ker w u v - vx_ker 0 u v| ≤ vx_eps (w / 2) := by
  have h (s) (hs : s < 72057594037927936) : |vx_g w s - vx_g 0 s| ≤ vx_eps (w / 2) := by
    grw [← hS.2.1 w hw (s / 35184372088832) (by omega), ← g_taylor hF hw hs, ← g_taylor hF (by simp) hs]
    --> ⊢ |vx_g w s - vx_g 0 s| ≤ ∑ i ∈ range 3, |vx_taylor w (s / 35184372088832) i - vx_taylor 0 (s / 35184372088832) i| + |vx_g w s - ∑ i ∈ range 3, vx_taylor w (s / 35184372088832) i * frac s ^ i| + |vx_g 0 s - ∑ i ∈ range 3, vx_taylor 0 (s / 35184372088832) i * frac s ^ i|
    generalize s / _ = c
    --> c : ℕ
    --> ⊢ |vx_g w s - vx_g 0 s| ≤ ∑ i ∈ range 3, |vx_taylor w c i - vx_taylor 0 c i| + |vx_g w s - ∑ i ∈ range 3, vx_taylor w c i * frac s ^ i| + |vx_g 0 s - ∑ i ∈ range 3, vx_taylor 0 c i * frac s ^ i|
    have : |∑ i ∈ range 3, vx_taylor w c i * frac s ^ i - ∑ i ∈ range 3, vx_taylor 0 c i * frac s ^ i| ≤
        ∑ i ∈ range 3, |vx_taylor w c i - vx_taylor 0 c i| := by
      grw [← sum_sub_distrib, abs_sum_le_sum_abs]; gcongr 1; grw [← sub_mul, abs_mul, abs_pow, frac_le]; /-> i : ℕ;  a✝ : i ∈ range 3  ⊢ |vx_taylor w c i - vx_taylor 0 c i| * 1 ^ i ≤ |vx_taylor w c i - vx_taylor 0 c i| -/ simp
    grw [← this]; /-> ⊢ |vx_g w s - vx_g 0 s| ≤ |… - …| + |vx_g w s - ∑ i ∈ range 3, vx_taylor w c i * frac s ^ i| + |vx_g 0 s - ∑ i ∈ range 3, vx_taylor 0 c i * frac s ^ i| -/ exact (by clear * -; grind : ∀ a b c d : ℝ, |a - b| ≤ |c - d| + |a - c| + |b - d|) _ _ _ _
  have h' : |vx_g w 72057594037927936 - vx_g 0 72057594037927936| ≤ vx_eps (w / 2) := by
    have (w : _) : 0 ≤ vx_taylor w 2048 3 := by simp only [vx_taylor, lt_irrefl, if_false]; /-> ⊢ 0 ≤ ∑ x ∈ range (vx_np w), |vx_amp w x * Real.exp (vx_rate w x * ↑(2048 * 35184372088832)) * (vx_rate w x * 35184372088832) ^ 3| / 4 -/ positivity
    grw [← hS.2.1 w hw 2048 (by simp), ← this, ← this, ← single_le_sum (a := 0) (by simp) (by simp)]
    --> ⊢ |vx_g w 72057594037927936 - vx_g 0 72057594037927936| ≤ |vx_taylor w 2048 0 - vx_taylor 0 2048 0| + 0 + 0
    simp [vx_g, vx_taylor]
  unfold vx_ker vx_diag; split_ifs
  --> h✝ : v < u  ⊢ |vx_g w (u - v) - vx_g 0 (u - v)| ≤ vx_eps (w / 2)
  · exact h _ (by omega)
  --> h✝¹ : ¬v < u;  h✝ : u < v
  --> ⊢ |-vx_g w (72057594037927936 + u - v) - -vx_g 0 (72057594037927936 + u - v)| ≤ vx_eps (w / 2)
  · rw [← neg_sub', abs_neg]; /-> ⊢ |vx_g w (72057594037927936 + u - v) - vx_g 0 (72057594037927936 + u - v)| ≤ vx_eps (w / 2) -/ exact h _ (by omega)
  --> h✝¹ : ¬v < u;  h✝ : ¬u < v
  --> ⊢ |(vx_g w 0 - vx_g w 72057594037927936) / 2 - (vx_g 0 0 - vx_g 0 72057594037927936) / 2| ≤ vx_eps (w / 2)
  · have := h 0 (by simp); rw [abs_le] at *; /-> h' : -vx_eps (w / 2) ≤ … ∧ vx_g w 72057594037927936 - vx_g 0 72057594037927936 ≤ vx_eps (w / 2);  this : -vx_eps (w / 2) ≤ vx_g w 0 - vx_g 0 0 ∧ vx_g w 0 - vx_g 0 0 ≤ vx_eps (w / 2)  ⊢ -vx_eps (w / 2) ≤ … ∧ (vx_g w 0 - vx_g w 72057594037927936) / 2 - (vx_g 0 0 - vx_g 0 72057594037927936) / 2 ≤ vx_eps (w / 2) -/ constructor <;> linarith

theorem ker_mean (hw : w < 2) (hu : u < 72057594037927936) : |(vx_ker (8 + 2 * w) u v + vx_ker (8 + 2 * w + 1) u v) / 2 - vx_ker 0 u v| ≤ vx_eps (6 + w) := by
  have h (s) (hs : s ≤ 72057594037927936) : |vx_g (8 + 2 * w) s + vx_g (8 + 2 * w + 1) s - 2 * vx_g 0 s| ≤ 2 * vx_eps (6 + w) := by
    have p (f : ℕ → ℝ) : |∑ i ∈ range 4, f i * frac s ^ i| ≤ ∑ i ∈ range 4, |f i| := by
      grw [abs_sum_le_sum_abs]; gcongr 1; grw [abs_mul, abs_pow, frac_le]; /-> i : ℕ;  a✝ : i ∈ range 4  ⊢ |f i| * 1 ^ i ≤ |f i| -/ simp
    have := abs_le.1 ((p _).trans (le_sub_right_of_add_le ((hS.2.2.2.2.2.2.1 w hw).2.2 (s / 35184372088832) (by omega))))
    simp only [sub_mul, add_mul, mul_assoc, sum_sub_distrib, sum_add_distrib, ← mul_sum] at this
    have q (u : ℕ) (hu) := abs_le.1 (g_cubic (u := u) hF hu s)
    --> q : ∀ u < 12, -(vx_taylor u (s / 35184372088832) 3 / 400) ≤ vx_g u s - ∑ i ∈ range 4, vx_cubic u (s / 35184372088832) i * frac s ^ i ∧ vx_g u s - ∑ i ∈ range 4, vx_cubic u (s / 35184372088832) i * frac s ^ i ≤ vx_taylor u (s / 35184372088832) 3 / 400
    rw [abs_le]; /-> ⊢ -(2 * vx_eps (6 + w)) ≤ … ∧ vx_g (8 + 2 * w) s + vx_g (8 + 2 * w + 1) s - 2 * vx_g 0 s ≤ 2 * vx_eps (6 + w) -/ constructor <;> linarith only [this, q 0 (by simp), q (8 + 2 * w) (by omega), q (8 + 2 * w + 1) (by omega)]
  simp only [abs_le] at h ⊢
  --> h : ∀ s ≤ 72057594037927936, -(2 * vx_eps (6 + w)) ≤ … ∧ vx_g (8 + 2 * w) s + vx_g (8 + 2 * w + 1) s - 2 * vx_g 0 s ≤ 2 * vx_eps (6 + w)
  --> ⊢ -vx_eps (6 + w) ≤ … ∧ (vx_ker (8 + 2 * w) u v + vx_ker (8 + 2 * w + 1) u v) / 2 - vx_ker 0 u v ≤ vx_eps (6 + w)
  unfold vx_ker vx_diag; split_ifs
  --> h✝ : v < u
  --> ⊢ -vx_eps (6 + w) ≤ (vx_g (8 + 2 * w) (u - v) + vx_g (8 + 2 * w + 1) (u - v)) / 2 - vx_g 0 (u - v) ∧ (vx_g (8 + 2 * w) (u - v) + vx_g (8 + 2 * w + 1) (u - v)) / 2 - vx_g 0 (u - v) ≤ vx_eps (6 + w)
  · constructor <;> linarith [h (u - v) (by omega)]
  --> h✝¹ : ¬v < u;  h✝ : u < v
  --> ⊢ -vx_eps (6 + w) ≤ (-vx_g (8 + 2 * w) (72057594037927936 + u - v) + -vx_g (8 + 2 * w + 1) (72057594037927936 + u - v)) / 2 - -vx_g 0 (72057594037927936 + u - v) ∧ (-vx_g (8 + 2 * w) (72057594037927936 + u - v) + -vx_g (8 + 2 * w + 1) (72057594037927936 + u - v)) / 2 - -vx_g 0 (72057594037927936 + u - v) ≤ vx_eps (6 + w)
  · constructor <;> linarith [h (72057594037927936 + u - v) (by omega)]
  --> h✝¹ : ¬v < u;  h✝ : ¬u < v
  --> ⊢ -vx_eps (6 + w) ≤ ((vx_g (8 + 2 * w) 0 - vx_g (8 + 2 * w) 72057594037927936) / 2 + (vx_g (8 + 2 * w + 1) 0 - vx_g (8 + 2 * w + 1) 72057594037927936) / 2) / 2 - (vx_g 0 0 - vx_g 0 72057594037927936) / 2 ∧ ((vx_g (8 + 2 * w) 0 - vx_g (8 + 2 * w) 72057594037927936) / 2 + (vx_g (8 + 2 * w + 1) 0 - vx_g (8 + 2 * w + 1) 72057594037927936) / 2) / 2 - (vx_g 0 0 - vx_g 0 72057594037927936) / 2 ≤ vx_eps (6 + w)
  · constructor <;> linarith [h 0 (by simp), h _ le_rfl]

omit hF hS in
theorem fro_le {A : Matrix (Fin k) (Fin k) ℂ} {e : ℝ} (h : ∀ p q, ‖A p q‖ ≤ e) : fro A ≤ (k * e) ^ 2 := by
  unfold fro sqn; grw [h]; simp; /-> ⊢ ↑k * (↑k * e ^ 2) ≤ (↑k * e) ^ 2 -/ linarith

theorem g_v (h : r < 72057594037927936) : |vx_g 0 r - (0.3113 + |vx_v (r / 35184372088832)|)| ≤ 0.0008 := by
  grw [abs_sub_le, g_cell hF (by simp) h, abs_sub_comm, hS.2.2.1 _ (by omega)]; /-> ⊢ 7e-4 + 1e-4 ≤ 8e-4 -/ norm_num

theorem g_diff (h : r ≤ r') (h' : r' < 72057594037927936) :
    (vx_g 0 r - vx_g 0 r') ^ 2 ≤ vx_phi (r' / 35184372088832) - vx_phi (r / 35184372088832) + 0.00014 := by
  have h1 := abs_le.1 (g_v hF hS (h.trans_lt h'))
  --> h1 : -8e-4 ≤ vx_g 0 r - (0.3113 + |vx_v (r / 35184372088832)|) ∧ vx_g 0 r - (0.3113 + |vx_v (r / 35184372088832)|) ≤ 8e-4
  have h2 := abs_le.1 (g_v hF hS h')
  --> h2 : -8e-4 ≤ vx_g 0 r' - (0.3113 + |vx_v (r' / 35184372088832)|) ∧ vx_g 0 r' - (0.3113 + |vx_v (r' / 35184372088832)|) ≤ 8e-4
  have h3 := monotone_nat_of_le_succ (f := vx_v) (fun n => by rw [vx_v.eq_1 (n + 1)]; simp) (Nat.div_le_div_right (c := 35184372088832) h)
  --> h3 : vx_v (r / 35184372088832) ≤ vx_v (r' / 35184372088832)
  unfold vx_phi
  --> ⊢ (vx_g 0 r - vx_g 0 r') ^ 2 ≤ 1.02 * (vx_v (r' / 35184372088832) * |vx_v (r' / 35184372088832)|) - 1.02 * (vx_v (r / 35184372088832) * |vx_v (r / 35184372088832)|) + 14e-5
  generalize vx_v (r / _) = a, vx_v (r' / _) = b, vx_g 0 r = x, vx_g 0 r' = y at *
  --> a b x y : ℝ;  h1 : -8e-4 ≤ x - (0.3113 + |a|) ∧ x - (0.3113 + |a|) ≤ 8e-4
  --> h2 : -8e-4 ≤ y - (0.3113 + |b|) ∧ y - (0.3113 + |b|) ≤ 8e-4;  h3 : a ≤ b
  --> ⊢ (x - y) ^ 2 ≤ 1.02 * (b * |b|) - 1.02 * (a * |a|) + 14e-5
  have : (|a| - |b|) ^ 2 ≤ b * |b| - a * |a| := by
    rcases abs_cases a with ⟨e, p⟩ | ⟨e, p⟩ <;> rcases abs_cases b with ⟨f, q⟩ | ⟨f, q⟩ <;> rw [e, f] <;> nlinarith only [p, q, h3]
  have : (x - y - |a| + |b|) ^ 2 ≤ 0.0016 ^ 2 := sq_le_sq' (by linarith) (by linarith)
  linarith [sq_nonneg (|a| - |b| - 50 * (x - y - |a| + |b|))]

theorem g_pair (h : r < 72057594037927936 ∧ r' < 72057594037927936 ∧ r + r' = 72057594037927936) :
    vx_g 0 r ^ 2 + vx_g 0 r' ^ 2 ≤ 0.53 ∧ (vx_g 0 r - vx_diag 0) ^ 2 + (vx_g 0 r' + vx_diag 0) ^ 2 -
      vx_phi (r / 35184372088832) + vx_phi (r' / 35184372088832) ≤ 0.605 + 0.115 / 2 ^ 56 * r := by
  obtain ⟨i, hi, e⟩ : ∃ i < 2, 2047 + i - r / 35184372088832 = r' / 35184372088832 :=
    ⟨1 - r % 35184372088832, by omega⟩
  have p := hS.2.2.2.2.1 (r / 35184372088832) (by omega) i hi
  --> p : (vx_taylor 0 (r / 35184372088832) 0 + 7e-4) ^ 2 + (vx_taylor 0 (2047 + i - r / 35184372088832) 0 + 7e-4) ^ 2 ≤ 0.53 ∧ (vx_taylor 0 (r / 35184372088832) 0 - 0.1173) ^ 2 + (vx_taylor 0 (2047 + i - r / 35184372088832) 0 + 0.1197) ^ 2 - vx_phi (r / 35184372088832) + vx_phi (2047 + i - r / 35184372088832) ≤ 0.605 + 0.115 * ↑(r / 35184372088832) / 2048
  have q (r) (h : r < 72057594037927936) := And.intro (abs_le.1 (g_cell (u := 0) hF (by simp) h))
    (And.intro (abs_le.1 (g_v hF hS h)) (abs_nonneg (vx_v (r / 35184372088832))))
  --> q : ∀ r < 72057594037927936, (-7e-4 ≤ vx_g 0 r - vx_taylor 0 (r / 35184372088832) 0 ∧ vx_g 0 r - vx_taylor 0 (r / 35184372088832) 0 ≤ 7e-4) ∧ (-8e-4 ≤ vx_g 0 r - (0.3113 + |vx_v (r / 35184372088832)|) ∧ vx_g 0 r - (0.3113 + |vx_v (r / 35184372088832)|) ≤ 8e-4) ∧ 0 ≤ |vx_v (r / 35184372088832)|
  have := q r h.1; have := q r' h.2.1; have := hS.2.2.2.1; have := cast_div r 35184372088832
  --> this✝² : (-7e-4 ≤ vx_g 0 r - vx_taylor 0 (r / 35184372088832) 0 ∧ vx_g 0 r - vx_taylor 0 (r / 35184372088832) 0 ≤ 7e-4) ∧ (-8e-4 ≤ vx_g 0 r - (0.3113 + |vx_v (r / 35184372088832)|) ∧ vx_g 0 r - (0.3113 + |vx_v (r / 35184372088832)|) ≤ 8e-4) ∧ 0 ≤ |vx_v (r / 35184372088832)|
  --> this✝¹ : (-7e-4 ≤ vx_g 0 r' - vx_taylor 0 (r' / 35184372088832) 0 ∧ vx_g 0 r' - vx_taylor 0 (r' / 35184372088832) 0 ≤ 7e-4) ∧ (-8e-4 ≤ vx_g 0 r' - (0.3113 + |vx_v (r' / 35184372088832)|) ∧ vx_g 0 r' - (0.3113 + |vx_v (r' / 35184372088832)|) ≤ 8e-4) ∧ 0 ≤ |vx_v (r' / 35184372088832)|
  --> this✝ : 0.118 ≤ vx_diag 0 ∧ vx_diag 0 ≤ 0.119
  --> this : ↑(r / 35184372088832) ≤ ↑r / ↑35184372088832 ∧ ↑r / ↑35184372088832 < ↑(r / 35184372088832) + 1
  push_cast [e] at p this
  --> this : ↑(r / 35184372088832) ≤ ↑r / 35184372088832 ∧ ↑r / 35184372088832 < ↑(r / 35184372088832) + 1
  --> p : … + (vx_taylor 0 (r' / 35184372088832) 0 + 7e-4) ^ 2 ≤ 0.53 ∧ … + (vx_taylor 0 (r' / 35184372088832) 0 + 0.1197) ^ 2 - vx_phi (r / 35184372088832) + vx_phi (r' / 35184372088832) ≤ …
  refine ⟨le_trans ?_ p.1, le_trans (le_trans ?_ p.2) (by linarith)⟩
  --> ⊢ vx_g 0 r ^ 2 + vx_g 0 r' ^ 2 ≤ (vx_taylor 0 (r / 35184372088832) 0 + 7e-4) ^ 2 + (vx_taylor 0 (r' / 35184372088832) 0 + 7e-4) ^ 2
  · gcongr <;> linarith
  --> ⊢ … ≤ (vx_taylor 0 (r / 35184372088832) 0 - 0.1173) ^ 2 + (vx_taylor 0 (r' / 35184372088832) 0 + 0.1197) ^ 2 - vx_phi (r / 35184372088832) + vx_phi (r' / 35184372088832)
  · gcongr ?_ ^ 2 + ?_ ^ 2 - _ + _ <;> linarith

theorem ker_step (hu : u < 72057594037927936) (hv : v < 72057594037927936) (hw : w < 72057594037927936)
    (h : u < v ∧ (w ≤ u ∨ v ≤ w) ∨ v < u ∧ v ≤ w ∧ w ≤ u) :
    let A := (vx_g 0 (gap v u) - vx_diag 0) ^ 2 - vx_phi (gap v u / 35184372088832) + vx_phi 0
    (vx_ker 0 u w - wrap u v * vx_ker 0 v w) ^ 2 ≤ vx_phi (gap v w / 35184372088832) - vx_phi (gap u w / 35184372088832) + 0.00014 +
      (if w = u then A else 0) + if w = v then 0.605 + 0.115 / 2 ^ 56 * gap v u - A else 0 := by
  have h0 (u) : gap u u / 35184372088832 = 0 := by simp [gap]
  dsimp only; split_ifs with h1 h2 h2
  --> h1 : w = u;  h2 : w = v
  --> ⊢ … ≤ … + ((vx_g 0 (gap v u) - vx_diag 0) ^ 2 - vx_phi (gap v u / 35184372088832) + vx_phi 0) + (0.605 + 0.115 / 2 ^ 56 * ↑(gap v u) - ((vx_g 0 (gap v u) - vx_diag 0) ^ 2 - vx_phi (gap v u / 35184372088832) + vx_phi 0))
  · omega
  --> h1 : w = u;  h2 : ¬w = v
  --> ⊢ … ≤ … + ((vx_g 0 (gap v u) - vx_diag 0) ^ 2 - vx_phi (gap v u / 35184372088832) + vx_phi 0) + 0
  · subst h1
    --> hu : w < 72057594037927936;  h : w < v ∧ (w ≤ w ∨ v ≤ w) ∨ v < w ∧ v ≤ w ∧ w ≤ w
    --> ⊢ (vx_ker 0 w w - wrap w v * vx_ker 0 v w) ^ 2 ≤ vx_phi (gap v w / 35184372088832) - vx_phi (gap w w / 35184372088832) + 14e-5 + ((vx_g 0 (gap v w) - vx_diag 0) ^ 2 - vx_phi (gap v w / 35184372088832) + vx_phi 0) + 0
    refine le_of_eq_of_le (b := (vx_g 0 (gap v w) - vx_diag 0) ^ 2) ?_ (by rw [h0]; /-> ⊢ (vx_g 0 (gap v w) - vx_diag 0) ^ 2 ≤ vx_phi (gap v w / 35184372088832) - vx_phi 0 + 14e-5 + … + 0 -/ linarith)
    --> ⊢ (vx_ker 0 w w - wrap w v * vx_ker 0 v w) ^ 2 = (vx_g 0 (gap v w) - vx_diag 0) ^ 2
    unfold vx_ker wrap gap; /-> ⊢ ((if w < w then vx_g 0 (w - w) else if w < w then -vx_g 0 (72057594037927936 + w - w) else vx_diag 0) - (if w < v then 1 else -1) * if w < v then vx_g 0 (v - w) else if v < w then -vx_g 0 (72057594037927936 + v - w) else vx_diag 0) ^ 2 = (vx_g 0 (if w ≤ v then v - w else 72057594037927936 + v - w) - vx_diag 0) ^ 2 -/ split_ifs <;> first | omega | ring1
  --> h1 : ¬w = u;  h2 : w = v
  --> ⊢ … ≤ … + 0 + (0.605 + 0.115 / 2 ^ 56 * ↑(gap v u) - ((vx_g 0 (gap v u) - vx_diag 0) ^ 2 - vx_phi (gap v u / 35184372088832) + vx_phi 0))
  · subst h2
    --> hv : w < 72057594037927936;  h : u < w ∧ (w ≤ u ∨ w ≤ w) ∨ w < u ∧ w ≤ w ∧ w ≤ u
    --> ⊢ (vx_ker 0 u w - wrap u w * vx_ker 0 w w) ^ 2 ≤ vx_phi (gap w w / 35184372088832) - vx_phi (gap u w / 35184372088832) + 14e-5 + 0 + (0.605 + 0.115 / 2 ^ 56 * ↑(gap w u) - ((vx_g 0 (gap w u) - vx_diag 0) ^ 2 - vx_phi (gap w u / 35184372088832) + vx_phi 0))
    have := (g_pair hF hS (r := gap w u) (r' := gap u w) (by unfold gap; split_ifs <;> omega)).2
    --> this : (vx_g 0 (gap w u) - vx_diag 0) ^ 2 + (vx_g 0 (gap u w) + vx_diag 0) ^ 2 - vx_phi (gap w u / 35184372088832) + vx_phi (gap u w / 35184372088832) ≤ 0.605 + 0.115 / 2 ^ 56 * ↑(gap w u)
    refine le_of_eq_of_le (b := (vx_g 0 (gap u w) + vx_diag 0) ^ 2) ?_ (by rw [h0]; /-> ⊢ (vx_g 0 (gap u w) + vx_diag 0) ^ 2 ≤ vx_phi 0 - vx_phi (gap u w / 35184372088832) + 14e-5 + 0 + … -/ linarith)
    --> ⊢ (vx_ker 0 u w - wrap u w * vx_ker 0 w w) ^ 2 = (vx_g 0 (gap u w) + vx_diag 0) ^ 2
    unfold vx_ker wrap gap; /-> ⊢ ((if w < u then vx_g 0 (u - w) else if u < w then -vx_g 0 (72057594037927936 + u - w) else vx_diag 0) - (if u < w then 1 else -1) * if w < w then vx_g 0 (w - w) else if w < w then -vx_g 0 (72057594037927936 + w - w) else vx_diag 0) ^ 2 = (vx_g 0 (if w ≤ u then u - w else 72057594037927936 + u - w) + vx_diag 0) ^ 2 -/ split_ifs <;> first | omega | ring1
  --> h1 : ¬w = u;  h2 : ¬w = v
  --> ⊢ (vx_ker 0 u w - wrap u v * vx_ker 0 v w) ^ 2 ≤ vx_phi (gap v w / 35184372088832) - vx_phi (gap u w / 35184372088832) + 14e-5 + 0 + 0
  · grw [← g_diff hF hS] <;> simp only [vx_ker, wrap, gap] <;> split_ifs <;> first | omega | exact le_of_eq (by ring)

theorem fro_ker {t : Fin k → Time} (ht : t.Injective) : fro (kerM 0 t) ≤ k * (0.265 * k - 0.25) := by
  have h (p q : Fin k) : vx_ker 0 (t p) (t q) ^ 2 + vx_ker 0 (t q) (t p) ^ 2 ≤ 0.53 - if (t p).1 = t q then 0.5 else 0 := by
    have := (t p).2.trans_eq M_lit; have := (t q).2.trans_eq M_lit
    --> this✝ : ↑(t p) < 72057594037927936;  this : ↑(t q) < 72057594037927936
    rcases lt_trichotomy (t p).1 (t q) with e | e | e
    on_goal 2 => simp [vx_ker, e]; /-> e : ↑(t p) = ↑(t q)  ⊢ vx_diag 0 ^ 2 + vx_diag 0 ^ 2 ≤ 0.53 - 0.5 -/ nlinarith [hS.2.2.2.1]
    --> e : ↑(t p) < ↑(t q)
    all_goals simpa only [vx_ker, e, e.not_gt, e.ne, e.ne', if_true, if_false, neg_sq, sub_zero] using (g_pair hF hS (by omega)).1
  have := sum_le_sum (s := univ) fun p _ => sum_le_sum (s := univ) fun q _ => h p q
  --> this : ∑ i, ∑ i_1, (vx_ker 0 ↑(t i) ↑(t i_1) ^ 2 + vx_ker 0 ↑(t i_1) ↑(t i) ^ 2) ≤ ∑ i, ∑ i_1, (0.53 - if ↑(t i) = ↑(t i_1) then 0.5 else 0)
  simp [sum_add_distrib, Fin.val_inj, ht.eq_iff] at this
  --> this : ∑ x, ∑ x_1, vx_ker 0 ↑(t x) ↑(t x_1) ^ 2 + ∑ x, ∑ x_1, vx_ker 0 ↑(t x_1) ↑(t x) ^ 2 ≤ ↑k * (↑k * 0.53) - ↑k * 0.5
  nth_rw 2 [sum_comm] at this
  --> this : ∑ x, ∑ x_1, vx_ker 0 ↑(t x) ↑(t x_1) ^ 2 + ∑ y, ∑ x, vx_ker 0 ↑(t y) ↑(t x) ^ 2 ≤ ↑k * (↑k * 0.53) - ↑k * 0.5
  simp [fro, sqn, kerM]; /-> ⊢ ∑ i, ∑ x, vx_ker 0 ↑(t i) ↑(t x) ^ 2 ≤ ↑k * (0.265 * ↑k - 0.25) -/ linarith

theorem exists_mix {t : Fin k → Time} (ht : StrictMono t) {x : ℝ} (h0 : 0 ≤ x) (hx : k ≤ 1 → x = 0) :
    ∃ W : Matrix (Fin k) (Fin k) ℂ, W.det = (if 1 < k then 1 + x ^ k else 1 : ℝ) ∧ (∀ f, sqn (W *ᵥ f) ≤ (1 + x) ^ 2 * sqn f) ∧
      fro (W * kerM 0 t) ≤ (1 - x) ^ 2 * k * (0.265 * k - 0.25) + x * (0.605 * k + 0.115 + 0.00014 * k * k) ∧
      ∀ n, n = 0 ∨ n = -1 → sqn (W *ᵥ fun p => wave n (t p)) ≤ (1 - x) ^ 2 * k + x * (4.57 + 0.00001 * k) := by
  have h1 := fro_ker hF hS ht.injective
  --> h1 : fro (kerM 0 t) ≤ ↑k * (0.265 * ↑k - 0.25)
  split_ifs with hk
  swap; /-> hk : ¬1 < k  ⊢ ∃ W, W.det = ↑1 ∧ … -/ exact ⟨1, by simpa [hx (by omega), sqn, norm_wave]⟩
  --> hk : 1 < k  ⊢ ∃ W, W.det = ↑(1 + x ^ k) ∧ …
  obtain ⟨k, rfl⟩ := Nat.exists_eq_add_of_le' (m := 2) hk
  --> t : Fin (k + 2) → Time;  hx : k + 2 ≤ 1 → x = 0
  --> h1 : fro (kerM 0 t) ≤ ↑(k + 2) * (0.265 * ↑(k + 2) - 0.25);  hk : 1 < k + 2
  --> ⊢ ∃ W, W.det = ↑(1 + x ^ (k + 2)) ∧ (∀ (f : Fin (k + 2) → ℂ), sqn (W *ᵥ f) ≤ (1 + x) ^ 2 * sqn f) ∧ fro (W * kerM 0 t) ≤ (1 - x) ^ 2 * ↑(k + 2) * (0.265 * ↑(k + 2) - 0.25) + x * (0.605 * ↑(k + 2) + 0.115 + 14e-5 * ↑(k + 2) * ↑(k + 2)) ∧ ∀ (n : Freq), n = 0 ∨ n = -1 → sqn (W *ᵥ fun p => wave n ↑(t p)) ≤ (1 - x) ^ 2 * ↑(k + 2) + x * (4.57 + 1e-5 * ↑(k + 2))
  have lt (p) := (t p).2.trans_eq M_lit
  --> lt : ∀ (p : Fin (k + 2)), ↑(t p) < 72057594037927936
  have hw (p q : Fin (k + 2)) : wrap p q = wrap (t p) (t q) := by simp [wrap, ht.lt_iff_lt]
  have adj (p q : Fin (k + 2)) : t p < t (p + 1) ∧ (t q ≤ t p ∨ t (p + 1) ≤ t q) ∨ t (p + 1) < t p ∧ t (p + 1) ≤ t q ∧ t q ≤ t p := by
    simp only [ht.lt_iff_lt, ht.le_iff_le]; have := p.val_add_one; /-> this : ↑(p + 1) = if p = Fin.last (k + 1) then 0 else ↑p + 1  ⊢ p < p + 1 ∧ (q ≤ p ∨ p + 1 ≤ q) ∨ p + 1 < p ∧ p + 1 ≤ q ∧ q ≤ p -/ grind
  have rot (f : Fin (k + 2) → ℝ) : ∑ p, f (p + 1) = ∑ p, f p := Equiv.sum_comp (.addRight 1) f
  have hg : ∑ p, (gap (t (p + 1)) (t p) : ℝ) = 2 ^ 56 := by
    have (p : _) : (gap (t (p + 1)) (t p) + t p : ℝ) = t (p + 1) + if p = Fin.last _ then 2 ^ 56 else 0 := by
      have := lt p; have := p.val_add_one; have := ht.le_iff_le (a := p) (b := p + 1)
      --> this✝¹ : ↑(t p) < 72057594037927936;  this✝ : ↑(p + 1) = if p = Fin.last (k + 1) then 0 else ↑p + 1
      --> this : t p ≤ t (p + 1) ↔ p ≤ p + 1
      unfold gap; /-> ⊢ ↑(if ↑(t p) ≤ ↑(t (p + 1)) then ↑(t (p + 1)) - ↑(t p) else 72057594037927936 + ↑(t (p + 1)) - ↑(t p)) + ↑↑(t p) = … -/ split_ifs <;> norm_cast <;> grind
    --> this : ∀ (p : Fin (k + 2)), ↑(gap ↑(t (p + 1)) ↑(t p)) + ↑↑(t p) = ↑↑(t (p + 1)) + if p = Fin.last (k + 1) then 2 ^ 56 else 0
    simp [fun p => eq_sub_of_add_eq (this p), sum_add_distrib, rot (t ·)]
  refine ⟨mixM x k, det_mixM x k, fun f => ?_, ?_, fun n hn => ?_⟩
  --> f : Fin (k + 2) → ℂ  ⊢ sqn (mixM x k *ᵥ f) ≤ (1 + x) ^ 2 * sqn f
  · have := mul_nonneg h0 (sqn_nonneg (mixM (-1) k *ᵥ f))
    --> this : 0 ≤ x * sqn (mixM (-1) k *ᵥ f)
    rw [sqn_mixM] at *; /-> this : 0 ≤ x * ((1 - -1) ^ 2 * sqn f + -1 * ∑ p, ‖f p - ↑(wrap ↑p ↑(p + 1)) * f (p + 1)‖ ^ 2)  ⊢ (1 - x) ^ 2 * sqn f + x * ∑ p, ‖f p - ↑(wrap ↑p ↑(p + 1)) * f (p + 1)‖ ^ 2 ≤ (1 + x) ^ 2 * sqn f -/ linarith
  --> ⊢ fro (mixM x k * kerM 0 t) ≤ …
  · rw [fro_cols] at h1 ⊢
    --> h1 : ∑ i, sqn ((kerM 0 t)ᵀ i) ≤ ↑(k + 2) * (0.265 * ↑(k + 2) - 0.25)
    --> ⊢ ∑ i, sqn ((mixM x k * kerM 0 t)ᵀ i) ≤ …
    refine (sum_congr rfl fun q _ => sqn_mixM x ((kerM 0 t)ᵀ q)).trans_le ?_
    --> ⊢ ∑ q, ((1 - x) ^ 2 * sqn ((kerM 0 t)ᵀ q) + x * ∑ p, ‖(kerM 0 t)ᵀ q p - ↑(wrap ↑p ↑(p + 1)) * (kerM 0 t)ᵀ q (p + 1)‖ ^ 2) ≤ …
    grw [sum_add_distrib, ← mul_sum, ← mul_sum, h1, ← mul_assoc, sum_comm]
    --> ⊢ … + x * ∑ y, ∑ x, ‖(kerM 0 t)ᵀ x y - ↑(wrap ↑y ↑(y + 1)) * (kerM 0 t)ᵀ x (y + 1)‖ ^ 2 ≤ (1 - x) ^ 2 * ↑(k + 2) * (0.265 * ↑(k + 2) - 0.25) + …
    gcongr
    --> ⊢ … ≤ 0.605 * ↑(k + 2) + 0.115 + 14e-5 * ↑(k + 2) * ↑(k + 2)
    have := sum_le_sum (s := univ) fun p _ => sum_le_sum (s := univ) fun q _ => ker_step hF hS (lt p) (lt _) (lt q) (adj p q)
    convert this using 1
    --> ⊢ … = ∑ i, ∑ i_1, (vx_ker 0 ↑(t i) ↑(t i_1) - wrap ↑(t i) ↑(t (i + 1)) * vx_ker 0 ↑(t (i + 1)) ↑(t i_1)) ^ 2
    · simp [hw, kerM, ← Complex.ofReal_mul, ← Complex.ofReal_sub]
    · simp [sum_add_distrib, Fin.val_inj, ht.injective.eq_iff, ← mul_sum, hg, rot fun p => ∑ q, vx_phi (gap (t p) (t q) / 35184372088832)]; /-> ⊢ 0.605 * (↑k + 2) + 0.115 + 14e-5 * (↑k + 2) * (↑k + 2) = (↑k + 2) * ((↑k + 2) * 14e-5) + ((↑k + 2) * 0.605 + 0.115) -/ ring
  --> n : Freq;  hn : n = 0 ∨ n = -1
  --> ⊢ sqn (mixM x k *ᵥ fun p => wave n ↑(t p)) ≤ (1 - x) ^ 2 * ↑(k + 2) + x * (4.57 + 1e-5 * ↑(k + 2))
  · rw [sqn_mixM]; gcongr
    --> ⊢ (sqn fun p => wave n ↑(t p)) ≤ ↑(k + 2)
    · simp [sqn, norm_wave]
    --> ⊢ ∑ p, ‖wave n ↑(t p) - ↑(wrap ↑p ↑(p + 1)) * wave n ↑(t (p + 1))‖ ^ 2 ≤ 4.57 + 1e-5 * ↑(k + 2)
    simp only [hw]
    --> ⊢ ∑ x, ‖wave n ↑(t x) - ↑(wrap ↑(t x) ↑(t (x + 1))) * wave n ↑(t (x + 1))‖ ^ 2 ≤ 4.57 + 1e-5 * ↑(k + 2)
    refine (sum_le_sum fun (p : Fin (k + 2)) _ => wave_step hS hn (lt p) (lt (p + 1)) (by simp [Fin.val_inj, ht.injective.eq_iff])).trans ?_
    --> ⊢ ∑ i, (4.57 / 2 ^ 56 * ↑(gap ↑(t (i + 1)) ↑(t i)) + 1e-5) ≤ 4.57 + 1e-5 * ↑(k + 2)
    simp [sum_add_distrib, ← mul_sum, hg]; /-> ⊢ (↑k + 2) * 1e-5 ≤ 1e-5 * (↑k + 2) -/ linarith

end
end Hub.Oracle
end

section -- Hub.Oracle.Base
/-! One spin, as a function of the times: symmetries and the uniform bound without `T`. -/

namespace Hub.Oracle
noncomputable section
open Numerics Matrix Finset
open scoped ComplexConjugate

variable {k a m v w : ℕ} (g T : Freq → ℂ) (t : Fin k → Time)

def bd (s d : List Freq) (t : Fin k → Time) : ℂ := if t.Injective then border g T (univ.image t) s d else 0

def comb (m v : ℕ) (F : ℕ → ℂ) : ℂ := if m = 1 then vx_rho v ^ 2 * (F 0 - (F (8 + 2 * v) + F (8 + 2 * v + 1)) / 2) else F 0 - onn m * F (2 * m + v)

def dY (m v : ℕ) (T : Freq → ℂ) (s d : List Freq) (t : Fin k → Time) : ℂ := comb m v fun u => bd (gu u) T s d t

theorem schwarz {f : ℂ → ℂ} {r B : ℝ} (hf : Differentiable ℂ f) (hr : 1 < r) (h : ∀ z, ‖z‖ ≤ r → ‖f 0 - f z‖ ≤ B) :
    ‖r ^ 2 * (f 0 - (f 1 + f (-1)) / 2)‖ ≤ B := by
  have := Complex.dist_le_mul_div_pow_of_mapsTo_ball_of_isLittleO (f := fun z => f z + f (-z)) (c := 0) (z := 1) (R₁ := r) (R₂ := B + B) (n := 1)
    (by fun_prop) (fun z hz => ?_) ?_ (by simpa)
  --> this : dist (f 1 + f (-1)) (f 0 + f (-0)) ≤ (B + B) * (dist 1 0 / r) ^ (1 + 1)
  · rw [norm_mul, norm_sub_rev, ← add_self_div_two (f 0), ← sub_div]
    --> ⊢ ‖↑r ^ 2‖ * ‖(f 1 + f (-1) - (f 0 + f 0)) / 2‖ ≤ B
    simp only [dist_eq_norm, neg_zero] at this
    --> this : ‖f 1 + f (-1) - (f 0 + f 0)‖ ≤ (B + B) * (‖1 - 0‖ / r) ^ (1 + 1)
    generalize f 1 + f (-1) - (f 0 + f 0) = y at *
    --> y : ℂ;  this : ‖y‖ ≤ (B + B) * (‖1 - 0‖ / r) ^ (1 + 1)  ⊢ ‖↑r ^ 2‖ * ‖y / 2‖ ≤ B
    simp at this ⊢; field_simp at this; /-> this : ‖y‖ * r ^ 2 ≤ B * (1 + 1)  ⊢ r ^ 2 * (‖y‖ / 2) ≤ B -/ linarith
  --> z : ℂ;  hz : z ∈ Metric.ball 0 r
  --> ⊢ (fun z => f z + f (-z)) z ∈ Metric.closedBall (f 0 + f (-0)) (B + B)
  · simp at hz ⊢; /-> hz : ‖z‖ < r  ⊢ dist (f z + f (-z)) (f 0 + f 0) ≤ B + B -/ grw [dist_add_add_le, dist_eq_norm', dist_eq_norm', h _ hz.le, h _ (by simp [hz.le])]
  --> ⊢ (fun x => f x + f (-x) - (f 0 + f (-0))) =o[nhds 0] fun w => ‖w - 0‖ ^ 1
  · simpa using ((hf 0).hasDerivAt.add ((hf _).hasDerivAt.comp 0 (hasDerivAt_neg 0))).isLittleO.norm_right

def waveM (s : Fin a → Freq) : Matrix (Fin k) (Fin a) ℂ := of fun p i => wave (s i) (t p)

theorem bd_ofFn (s d : Fin a → Freq) : bd g T (.ofFn s) (.ofFn d) t = (borderMat g T t s d).det := by
  unfold bd; split_ifs with h
  --> h : Function.Injective t
  --> ⊢ border g T (image t univ) (List.ofFn s) (List.ofFn d) = (borderMat g T t s d).det
  · simpa [map_eq_image] using border_map g T ⟨t, h⟩ s d
  --> h : ¬Function.Injective t  ⊢ 0 = (borderMat g T t s d).det
  obtain ⟨p, q, e, h⟩ := Function.not_injective_iff.1 h
  --> p q : Fin k;  e : t p = t q;  h : p ≠ q
  exact (det_zero_of_row_eq (Sum.inl_injective.ne h) (by ext (_ | _) <;> simp [borderMat, e])).symm

theorem bd_zero (hF : NumVxFix.Facts) (hw : w < 12) (s d : Fin a → Freq) :
    bd (gu w) 0 (.ofFn s) (.ofFn d) t = bord (kerM w t) (waveM t s) (waveM t d) := by
  rw [bd_ofFn, bord]; congr 1
  --> ⊢ borderMat (gu w) 0 t s d = fromBlocks (kerM w t) (waveM t s) (-(waveM t d)ᴴ) 0
  ext (_ | _) (_ | _) <;> simp [borderMat, kerM, waveM, ker_eq hF hw]

theorem bd_reverse (s d : List Freq) : bd g T s d (-t) = bd g T d s t := by
  induction s, d using list_pair_cases with
  --> h : s.length ≠ d.length
  | ne s d h => simp [bd, border_of_ne _ _ _ h, border_of_ne _ _ _ h.symm]
  | eq m s d =>
    --> m : ℕ;  s d : Fin m → Freq
    --> ⊢ bd g T (List.ofFn s) (List.ofFn d) (-t) = bd g T (List.ofFn d) (List.ofFn s) t
    have := det_waveMat_gauge g T s d (fun n p => -conj (wave n (t p))) (fun p => if t p = 0 then -1 else 1) 1
      (fun p => by split_ifs <;> simp) (by simp)
    --> this : (waveMat g T (fun n p => (if t p = 0 then -1 else 1) * -(starRingEnd ℂ) (wave n ↑(t p)) * 1 n) s d).det = (∏ i, 1 (s i)) * (starRingEnd ℂ) (∏ i, 1 (d i)) * (waveMat g T (fun n p => -(starRingEnd ℂ) (wave n ↑(t p))) s d).det
    simp only [Pi.one_apply, prod_const_one, map_one, one_mul, det_waveMat_conj] at this
    --> this : (waveMat g T (fun n p => … * 1) s d).det = (waveMat g T (fun n p => wave n ↑(t p)) d s).det
    rw [bd_ofFn, bd_ofFn, borderMat_eq, borderMat_eq, ← this]
    --> ⊢ (waveMat g T (fun n p => wave n ↑((-t) p)) s d).det = (waveMat g T (fun n p => (if t p = 0 then -1 else 1) * -(starRingEnd ℂ) (wave n ↑(t p)) * 1) s d).det
    congr! 4 with n p
    --> n : Freq;  p : Fin k
    --> ⊢ wave n ↑((-t) p) = (if t p = 0 then -1 else 1) * -(starRingEnd ℂ) (wave n ↑(t p)) * 1
    rw [Pi.neg_apply, Fin.val_neg]; split_ifs with h
    --> h : t p = 0  ⊢ wave n 0 = -1 * -(starRingEnd ℂ) (wave n ↑(t p)) * 1
    · simp [h, wave_zero]
    --> h : ¬t p = 0  ⊢ wave n (M - ↑(t p)) = 1 * -(starRingEnd ℂ) (wave n ↑(t p)) * 1
    · have := wave_add n (M - t p) (t p)
      --> this : wave n (M - ↑(t p) + ↑(t p)) = wave n (M - ↑(t p)) * wave n ↑(t p)
      rw [Nat.sub_add_cancel (t p).2.le, wave_M] at this
      --> this : -1 = wave n (M - ↑(t p)) * wave n ↑(t p)
      have := wave_mul_conj_self n (t p); /-> this : wave n ↑(t p) * (starRingEnd ℂ) (wave n ↑(t p)) = 1 -/ grind

theorem dY_antisym : Antisym fun ν => dY m v T (ν 0) (ν 1) t * if ν 2 = [] ∧ ν 3 = [] then 1 else 0 := fun ν i l a b r => by
  --> ⊢ (fun ν => dY m v T (ν 0) (ν 1) t * if ν 2 = [] ∧ ν 3 = [] then 1 else 0) (Function.update ν i (l ++ a :: b :: r)) = -(fun ν => dY m v T (ν 0) (ν 1) t * if ν 2 = [] ∧ ν 3 = [] then 1 else 0) (Function.update ν i (l ++ b :: a :: r))
  have (F : ℕ → ℂ) : comb m v (-F ·) = -comb m v F := by unfold comb; /-> ⊢ (if m = 1 then ↑(vx_rho v) ^ 2 * ((fun x => -F x) 0 - ((fun x => -F x) (8 + 2 * v) + (fun x => -F x) (8 + 2 * v + 1)) / 2) else (fun x => -F x) 0 - onn m * (fun x => -F x) (2 * m + v)) = -if m = 1 then ↑(vx_rho v) ^ 2 * (F 0 - (F (8 + 2 * v) + F (8 + 2 * v + 1)) / 2) else F 0 - onn m * F (2 * m + v) -/ split <;> ring
  have z : comb m v (fun _ => 0) = 0 := by simp [comb]
  --> z : (comb m v fun x => 0) = 0
  by_cases h : t.Injective <;> fin_cases i <;>
    simp [dY, bd, h, (border_swap _ T _ l r a b _ _).1 rfl, (border_swap _ T _ l r a b _ _).2 rfl, -mul_ite, this, z]

theorem dY_perm {s d s' d' : List Freq} (hs : s.Perm s') (hd : d.Perm d') : ‖dY m v T s d t‖ = ‖dY m v T s' d' t‖ := by
  simpa using (dY_antisym T t).norm_perm (μ := ![s, d, [], []]) (ν := ![s', d', [], []]) (by simp [Fin.forall_fin_succ, hs, hd])

def nrm (w : ℕ) (F : (Fin k → Time) → ℂ) : ℝ := if w = 0 then ‖F‖ else √(sqn F) / √(M ^ k)

section
variable {F G H : (Fin k → Time) → ℂ} {c : ℝ}

theorem nrm_le (h : ∀ t, ‖F t‖ ≤ c) : nrm w F ≤ c := by
  have := (norm_nonneg _).trans (h 0)
  --> this : 0 ≤ c
  unfold nrm; split_ifs
  --> h✝ : w = 0  ⊢ ‖F‖ ≤ c
  · exact (pi_norm_le_iff_of_nonneg this).2 h
  --> h✝ : ¬w = 0  ⊢ √(sqn F) / √(↑M ^ k) ≤ c
  · grw [sqn, h]; have := M_pos; simp [*]; field_simp; /-> this : 0 < M  ⊢ c ≤ c -/ rfl

theorem nrm_congr (σ : Equiv.Perm _) (h : ∀ t, ‖F t‖ = ‖G (σ t)‖) : nrm w F = nrm w G := by
  simp only [nrm, sqn, h, Equiv.sum_comp σ (‖G ·‖ ^ 2)]; congr 1
  --> ⊢ ‖F‖ = ‖G‖
  exact eq_of_forall_ge_iff fun c => by simp only [pi_norm_le_iff_of_nonempty, h, σ.forall_congr_right (q := (‖G ·‖ ≤ c))]

theorem nrm_add (hc : 0 ≤ c) (h : ∀ t, ‖F t‖ ≤ ‖G t‖ + c * ‖H t‖) : nrm w F ≤ nrm w G + c * nrm w H := by
  unfold nrm; split_ifs
  --> h✝ : w = 0  ⊢ ‖F‖ ≤ ‖G‖ + c * ‖H‖
  · exact (pi_norm_le_iff_of_nonempty _).2 fun t => by grw [h, norm_le_pi_norm G, norm_le_pi_norm H]
  --> h✝ : ¬w = 0  ⊢ √(sqn F) / √(↑M ^ k) ≤ √(sqn G) / √(↑M ^ k) + c * (√(sqn H) / √(↑M ^ k))
  rw [mul_div, ← add_div]; gcongr
  --> ⊢ √(sqn F) ≤ √(sqn G) + c * √(sqn H)
  grw [Real.sqrt_le_left (by positivity), sqn, h]
  --> ⊢ ∑ i, (‖G i‖ + c * ‖H i‖) ^ 2 ≤ (√(sqn G) + c * √(sqn H)) ^ 2
  simp only [add_sq, mul_pow, Real.sq_sqrt (sqn_nonneg _), sum_add_distrib, mul_mul_mul_comm 2 _ c, ← mul_sum]
  --> ⊢ ∑ x, ‖G x‖ ^ 2 + 2 * c * ∑ i, ‖G i‖ * ‖H i‖ + c ^ 2 * ∑ i, ‖H i‖ ^ 2 ≤ sqn G + 2 * c * (√(sqn G) * √(sqn H)) + c ^ 2 * sqn H
  grw [Real.sum_mul_le_sqrt_mul_sqrt]; /-> ⊢ ∑ x, ‖G x‖ ^ 2 + 2 * c * (√(∑ i, ‖G i‖ ^ 2) * √(∑ i, ‖H i‖ ^ 2)) + c ^ 2 * ∑ i, ‖H i‖ ^ 2 ≤ … -/ rfl

end

theorem zero_ne_neg : (0 : Freq) ≠ -1 := by
  have := (freq_inj (m := 32768) (s := 32767) (by simp) (by simp)).not
  --> this : ¬freq 32768 = freq 32767 ↔ ¬32768 = 32767
  norm_num [freq] at this ⊢; /-> this : ¬1 = 0  ⊢ ¬1 = 0 -/ exact this

theorem low_lt (l : List Freq) : low l < 4 := by grind [low]

theorem pop_low (l : List Freq) : vx_pop (low l) = #({0, -1} ∩ l.toFinset) := by
  unfold low; /-> ⊢ vx_pop ((if 0 ∈ l then 1 else 0) + if -1 ∈ l then 2 else 0) = #({0, -1} ∩ l.toFinset) -/ split_ifs <;> simp [*, vx_pop, card_pair zero_ne_neg]

theorem vol_wave (h : a ≤ k) (s : Fin a → Freq) : 0 ≤ vol (waveM t s) ∧ vol (waveM t s) ≤ k ^ a := by
  simpa [sqn, waveM, norm_wave] using vol_le (by simpa) (waveM t s)

variable (hF : NumVxFix.Facts) (hS : NumVxSup.Facts) (hm : m < 6) (hv : v < 2)
include hF hS hm hv

theorem le_mix (ht : StrictMono t) (h : a ≤ k) (s d : Fin a → Freq) {x : ℝ} (h0 : 0 ≤ x) (hx : k ≤ 1 → x = 0) :
    ‖dY m v 0 (.ofFn s) (.ofFn d) t‖ ≤ vx_mix m a #{i | s i = 0 ∨ s i = -1} k x := by
  obtain ⟨W, h1, h2, h3, h4⟩ := exists_mix hF hS ht h0 hx
  --> W : Matrix (Fin k) (Fin k) ℂ;  h1 : W.det = ↑(if 1 < k then 1 + x ^ k else 1)
  --> h2 : ∀ (f : Fin k → ℂ), sqn (W *ᵥ f) ≤ (1 + x) ^ 2 * sqn f
  --> h3 : fro (W * kerM 0 t) ≤ (1 - x) ^ 2 * ↑k * (0.265 * ↑k - 0.25) + x * (0.605 * ↑k + 0.115 + 14e-5 * ↑k * ↑k)
  --> h4 : ∀ (n : Freq), n = 0 ∨ n = -1 → sqn (W *ᵥ fun p => wave n ↑(t p)) ≤ (1 - x) ^ 2 * ↑k + x * (4.57 + 1e-5 * ↑k)
  have e (G : _) : bord (W * G) (W * waveM t s) (waveM t d) = bord G (waveM t s) (waveM t d) * W.det := by
    simpa [-det_mul, bord, fromBlocks_multiply, mul_comm] using det_mul (fromBlocks W 0 0 1) (fromBlocks G (waveM t s) (-(waveM t d)ᴴ) 0)
  have h5 := (hS.1 m hm).1
  --> h5 : 0 ≤ vx_eps m
  suffices key : ∀ G : Matrix _ _ ℂ, (∀ p q, ‖G p q - kerM 0 t p q‖ ≤ vx_eps m) →
      ‖bord (kerM 0 t) (waveM t s) (waveM t d) - onn m * bord G (waveM t s) (waveM t d)‖ ≤ vx_mix m a #{i | s i = 0 ∨ s i = -1} k x by
    --> key : ∀ (G : Matrix (Fin k) (Fin k) ℂ), (∀ (p q : Fin k), ‖G p q - kerM 0 t p q‖ ≤ vx_eps m) → ‖bord (kerM 0 t) (waveM t s) (waveM t d) - onn m * bord G (waveM t s) (waveM t d)‖ ≤ vx_mix m a (#{i | s i = 0 ∨ s i = -1}) k x
    have lt (p : _) := (t p).2.trans_eq M_lit
    --> lt : ∀ (p : Fin k), ↑(t p) < 72057594037927936
    have near (u n : ℕ) (h : u < 12 ∧ u / 2 = n) (p q) : ‖kerM u t p q - kerM 0 t p q‖ ≤ vx_eps n := by
      simp only [kerM, of_apply, ← Complex.ofReal_sub, Complex.norm_real, ← h.2]
      --> ⊢ ‖vx_ker u ↑(t p) ↑(t q) - vx_ker 0 ↑(t p) ↑(t q)‖ ≤ vx_eps (u / 2)
      exact ker_sub hF hS h.1 (lt p) (lt q)
    simp (disch := omega) only [dY, comb, bd_zero t hF]
    --> ⊢ ‖if m = 1 then ↑(vx_rho v) ^ 2 * (bord (kerM 0 t) (waveM t s) (waveM t d) - (bord (kerM (8 + 2 * v) t) (waveM t s) (waveM t d) + bord (kerM (8 + 2 * v + 1) t) (waveM t s) (waveM t d)) / 2) else bord (kerM 0 t) (waveM t s) (waveM t d) - onn m * bord (kerM (2 * m + v) t) (waveM t s) (waveM t d)‖ ≤ …
    split_ifs with m1; swap; /-> m1 : ¬m = 1  ⊢ ‖bord (kerM 0 t) (waveM t s) (waveM t d) - onn m * bord (kerM (2 * m + v) t) (waveM t s) (waveM t d)‖ ≤ vx_mix m a (#{i | s i = 0 ∨ s i = -1}) k x -/ exact key _ (near _ _ (by omega))
    --> m1 : m = 1
    --> ⊢ ‖↑(vx_rho v) ^ 2 * (bord (kerM 0 t) (waveM t s) (waveM t d) - (bord (kerM (8 + 2 * v) t) (waveM t s) (waveM t d) + bord (kerM (8 + 2 * v + 1) t) (waveM t s) (waveM t d)) / 2)‖ ≤ vx_mix m a (#{i | s i = 0 ∨ s i = -1}) k x
    subst m1
    --> hm : 1 < 6;  h5 : 0 ≤ vx_eps 1
    --> key : ∀ (G : Matrix (Fin k) (Fin k) ℂ), (∀ (p q : Fin k), ‖G p q - kerM 0 t p q‖ ≤ vx_eps 1) → ‖… - onn 1 * bord G (waveM t s) (waveM t d)‖ ≤ vx_mix 1 a (#{i | s i = 0 ∨ s i = -1}) k x
    --> ⊢ … ≤ vx_mix 1 a (#{i | s i = 0 ∨ s i = -1}) k x
    obtain ⟨r1, r2, -⟩ := hS.2.2.2.2.2.2.1 v hv
    --> r1 : 1 < vx_rho v;  r2 : vx_rho v * vx_eps (4 + v) + vx_rho v ^ 2 * vx_eps (6 + v) ≤ vx_eps 1
    let A := kerM (8 + 2 * v) t; let B := kerM (8 + 2 * v + 1) t; let C := kerM 0 t
    let G (z : ℂ) := of fun p q => C p q + (z * ((A p q - C p q - (B p q - C p q)) / 2) + z ^ 2 * ((A p q + B p q) / 2 - C p q))
    obtain ⟨g0, g1, g2⟩ : G 0 = C ∧ G 1 = A ∧ G (-1) = B := by split_ands <;> ext <;> simp [G] <;> ring
    have := schwarz (f := fun z => bord (G z) (waveM t s) (waveM t d)) ?_ r1 fun z hz => le_trans (by simp [g0, onn, C]) (key (G z) fun p q => ?_)
    --> this : ‖↑(vx_rho v) ^ 2 * (bord (G 0) (waveM t s) (waveM t d) - (bord (G 1) (waveM t s) (waveM t d) + bord (G (-1)) (waveM t s) (waveM t d)) / 2)‖ ≤ vx_mix 1 a (#{i | s i = 0 ∨ s i = -1}) k x
    · simpa only [g0, g1, g2] using this
    --> ⊢ Differentiable ℂ fun z => bord (G z) (waveM t s) (waveM t d)
    · simp only [bord, det_apply']
      --> ⊢ Differentiable ℂ fun z => ∑ σ, ↑↑(Equiv.Perm.sign σ) * ∏ i, fromBlocks (G z) (waveM t s) (-(waveM t d)ᴴ) 0 (σ i) i
      refine .fun_sum fun σ _ => .const_mul (.fun_finset_prod fun i _ => ?_) _
      --> σ : Equiv.Perm (Fin k ⊕ Fin a);  x✝¹ : σ ∈ univ;  i : Fin k ⊕ Fin a;  x✝ : i ∈ univ
      --> ⊢ Differentiable ℂ fun x => fromBlocks (G x) (waveM t s) (-(waveM t d)ᴴ) 0 (σ i) i
      cases σ i <;> cases i <;> simp only [G, fromBlocks, of_apply, Sum.elim] <;> fun_prop
    --> z : ℂ;  hz : ‖z‖ ≤ vx_rho v;  p q : Fin k  ⊢ ‖G z p q - kerM 0 t p q‖ ≤ vx_eps 1
    grw [← r2, ← ker_mean (v := t q) hF hS hv (lt p), ← Real.norm_eq_abs, ← Complex.norm_real]
    --> ⊢ ‖G z p q - kerM 0 t p q‖ ≤ vx_rho v * vx_eps (4 + v) + vx_rho v ^ 2 * ‖↑((vx_ker (8 + 2 * v) ↑(t p) ↑(t q) + vx_ker (8 + 2 * v + 1) ↑(t p) ↑(t q)) / 2 - vx_ker 0 ↑(t p) ↑(t q))‖
    simp only [G, C, of_apply, add_sub_cancel_left]
    --> ⊢ ‖z * ((A p q - kerM 0 t p q - (B p q - kerM 0 t p q)) / 2) + z ^ 2 * ((A p q + B p q) / 2 - kerM 0 t p q)‖ ≤ …
    grw [norm_add_le, norm_mul, norm_mul, norm_pow, hz, norm_div, norm_sub_le, near _ (4 + v) (by omega), near _ (4 + v) (by omega)]
    --> ⊢ vx_rho v * ((vx_eps (4 + v) + vx_eps (4 + v)) / ‖2‖) + vx_rho v ^ 2 * ‖(A p q + B p q) / 2 - kerM 0 t p q‖ ≤ …
    simp [A, B, kerM]
  --> ⊢ ∀ (G : Matrix (Fin k) (Fin k) ℂ), (∀ (p q : Fin k), ‖G p q - kerM 0 t p q‖ ≤ vx_eps m) → ‖bord (kerM 0 t) (waveM t s) (waveM t d) - onn m * bord G (waveM t s) (waveM t d)‖ ≤ …
  intro G hG
  --> G : Matrix (Fin k) (Fin k) ℂ;  hG : ∀ (p q : Fin k), ‖G p q - kerM 0 t p q‖ ≤ vx_eps m
  have := bord_le (j := k - a) (e := (1 + x) * (k * vx_eps m)) m (by simp [h]) _ (W * G) (W * waveM t s) (waveM t d)
    (Real.sqrt_nonneg _) (by positivity) (h3.trans ((le_max_left _ _).trans Real.sq_sqrt'.ge)) (by
      --> ⊢ fro (W * kerM 0 t - W * G) ≤ ((1 + x) * (↑k * vx_eps m)) ^ 2
      have := fro_le (A := kerM 0 t - G) fun p q => (norm_sub_rev _ _).trans_le (hG p q)
      --> this : fro (kerM 0 t - G) ≤ (↑k * vx_eps m) ^ 2
      grw [mul_pow, ← this, ← mul_sub, fro_cols, fro_cols, mul_sum]
      --> ⊢ ∑ i, sqn ((W * (kerM 0 t - G))ᵀ i) ≤ ∑ i, (1 + x) ^ 2 * sqn ((kerM 0 t - G)ᵀ i)
      exact sum_le_sum fun _ _ => h2 _)
  --> this : ‖bord (W * kerM 0 t) (W * waveM t s) (waveM t d) - onn m * bord (W * G) (W * waveM t s) (waveM t d)‖ ≤ √(vol (W * waveM t s) * vol (waveM t d)) * vx_had m (k - a) (√((1 - x) ^ 2 * ↑k * (0.265 * ↑k - 0.25) + x * (0.605 * ↑k + 0.115 + 14e-5 * ↑k * ↑k))) ((1 + x) * (↑k * vx_eps m))
  rw [e, e, ← mul_assoc, ← sub_mul, norm_mul, h1, Complex.norm_of_nonneg (by positivity)] at this
  --> this : (‖bord (kerM 0 t) (waveM t s) (waveM t d) - onn m * bord G (waveM t s) (waveM t d)‖ * if 1 < k then 1 + x ^ k else 1) ≤ …
  grw [vx_mix, le_div_iff₀ (by positivity), this]
  obtain ⟨h6, h7⟩ := vol_wave t h d
  --> h6 : 0 ≤ vol (waveM t d);  h7 : vol (waveM t d) ≤ ↑k ^ a  ⊢ (long)
  gcongr
  --> ⊢ 0 ≤ vx_had m (k - a) (√((1 - x) ^ 2 * ↑k * (0.265 * ↑k - 0.25) + x * (0.605 * ↑k + 0.115 + 14e-5 * ↑k * ↑k))) ((1 + x) * (↑k * vx_eps m))
  · apply had_nonneg <;> positivity
  --> ⊢ vol (W * waveM t s) ≤ ((1 - x) ^ 2 * ↑k + x * (4.57 + 1e-5 * ↑k)) ^ #{i | s i = 0 ∨ s i = -1} * ((1 + x) ^ 2 * ↑k) ^ (a - #{i | s i = 0 ∨ s i = -1})
  refine (vol_le (by simpa) _).2.trans ((prod_le_prod (g := fun i => if s i = 0 ∨ s i = -1 then (1 - x) ^ 2 * k + x * (4.57 + 0.00001 * k)
    else (1 + x) ^ 2 * k) (fun _ _ => sqn_nonneg _) fun i _ => ?_).trans ?_)
  --> i : Fin a;  x✝ : i ∈ univ
  --> ⊢ sqn ((W * waveM t s)ᵀ i) ≤ if s i = 0 ∨ s i = -1 then (1 - x) ^ 2 * ↑k + x * (4.57 + 1e-5 * ↑k) else (1 + x) ^ 2 * ↑k
  · split_ifs with h
    --> h : s i = 0 ∨ s i = -1  ⊢ sqn ((W * waveM t s)ᵀ i) ≤ (1 - x) ^ 2 * ↑k + x * (4.57 + 1e-5 * ↑k)
    exacts [h4 _ h, (h2 fun p => wave (s i) (t p)).trans (by simp [sqn, norm_wave])]
  --> ⊢ (∏ i, if s i = 0 ∨ s i = -1 then (1 - x) ^ 2 * ↑k + x * (4.57 + 1e-5 * ↑k) else (1 + x) ^ 2 * ↑k) ≤ …
  · rw [prod_ite, prod_const, prod_const, ← compl_filter, card_compl, Fintype.card_fin]

theorem le_sup0 (s d : Fin a → Freq) (hs : s.Injective) : ‖dY m v 0 (.ofFn s) (.ofFn d) t‖ ≤ vx_sup0 m a (vx_pop (low (.ofFn s))) k := by
  have e : vx_pop (low (.ofFn s)) = #{i | s i = 0 ∨ s i = -1} := by
    rw [pop_low, ← card_image_of_injective _ hs]; congr 1; ext; simp; /-> a✝ : Freq  ⊢ ((a✝ = 0 ∨ a✝ = -1) ∧ ∃ i, s i = a✝) ↔ ∃ a, (s a = 0 ∨ s a = -1) ∧ s a = a✝ -/ grind
  have key {x : ℝ} (h : a ≤ k) (h0 : 0 ≤ x) (hx : k ≤ 1 → x = 0) : ‖dY m v 0 (.ofFn s) (.ofFn d) t‖ ≤ vx_mix m a (vx_pop (low (.ofFn s))) k x := by
    by_cases ht : t.Injective
    --> ht : Function.Injective t
    · let f := (univ.image t).orderEmbOfFin (k := k) (by simp [card_image_of_injective _ ht])
      simpa [dY, bd, ht, f.injective, f, e] using le_mix f hF hS hm hv f.strictMono h s d h0 hx
    --> ht : ¬Function.Injective t
    · have := (hS.1 m hm).1
      --> this : 0 ≤ vx_eps m
      simp only [dY, comb, bd, ht, if_false, add_zero, zero_div, ite_self, mul_zero, sub_zero, norm_zero, vx_mix, vx_had]; positivity
  unfold vx_sup0; split_ifs with h
  --> h : k < a ∨ a < vx_pop (low (List.ofFn s)) ∨ k = a ∧ m ≠ 0
  --> ⊢ ‖dY m v 0 (List.ofFn s) (List.ofFn d) t‖ ≤ 0
  · simp (disch := omega) only [dY, comb, bd_zero t hF]
    --> ⊢ ‖if m = 1 then ↑(vx_rho v) ^ 2 * (bord (kerM 0 t) (waveM t s) (waveM t d) - (bord (kerM (8 + 2 * v) t) (waveM t s) (waveM t d) + bord (kerM (8 + 2 * v + 1) t) (waveM t s) (waveM t d)) / 2) else bord (kerM 0 t) (waveM t s) (waveM t d) - onn m * bord (kerM (2 * m + v) t) (waveM t s) (waveM t d)‖ ≤ 0
    obtain h | h | h := h
    --> h : k < a
    · simp [bord_of_lt, h]
    --> h : a < vx_pop (low (List.ofFn s))
    · exact absurd ((card_le_univ _).trans_eq (Fintype.card_fin a)) (e ▸ h.not_ge)
    --> h : k = a ∧ m ≠ 0
    · obtain ⟨c, U, V, -, e, -⟩ := reduce (j := 0) (by simp [h]) (waveM t s) (waveM t d) 0
      --> c : ℂ;  U V : Matrix (Fin 0) (Fin k) ℂ
      --> e : ∀ (G : Matrix (Fin k) (Fin k) ℂ), bord G (waveM t s) (waveM t d) = c * (U * G * Vᴴ).det
      simp [e, onn, h]
  --> h : ¬(k < a ∨ a < vx_pop (low (List.ofFn s)) ∨ k = a ∧ m ≠ 0)
  --> ⊢ ‖dY m v 0 (List.ofFn s) (List.ofFn d) t‖ ≤ vx_best m a (vx_pop (low (List.ofFn s))) k 6
  generalize 6 = i
  --> i : ℕ  ⊢ ‖dY m v 0 (List.ofFn s) (List.ofFn d) t‖ ≤ vx_best m a (vx_pop (low (List.ofFn s))) k i
  fun_induction vx_best with
  --> h✝ : x✝ = 0 ∨ k ≤ 1
  --> ⊢ ‖dY m v 0 (List.ofFn s) (List.ofFn d) t‖ ≤ vx_mix m a (vx_pop (low (List.ofFn s))) k 0
  | case1 => exact key (by omega) le_rfl fun _ => rfl
  --> h✝ : ¬(x✝ = 0 ∨ k ≤ 1)
  --> ih : ‖dY m v 0 (List.ofFn s) (List.ofFn d) t‖ ≤ vx_best m a (vx_pop (low (List.ofFn s))) k (x✝ - 1)
  --> ⊢ … ≤ min (vx_mix m a (vx_pop (low (List.ofFn s))) k (↑x✝ / 6)) (vx_best m a (vx_pop (low (List.ofFn s))) k (x✝ - 1))
  | case2 _ _ ih => exact le_min (key (by omega) (by positivity) (by omega)) ih

end
end Hub.Oracle
end

section -- Hub.Oracle.Cert
/-! Monte Carlo bounds on the mean square over times. -/

namespace Hub.Oracle
noncomputable section
open Numerics Matrix Finset
open scoped ComplexConjugate

open Prob Chance

variable {k a m v r x y : ℕ}

def tm (x : ℕ) : Time := ⟨x % 72057594037927936, by rw [M_lit]; /-> ⊢ x % 72057594037927936 < 72057594037927936 -/ omega⟩

theorem E_times {K : Type} [RCLike K] (F : (Fin k → Time) → K) (c j : Fin k → ℕ) (hj : j.Injective) :
    E (fun d => F fun p => tm (c p + randint d (j p) 72057594037927936)) = (∑ t, F t) / M ^ k := by
  rw [← M_lit, E_randints (fun r => F fun p => tm (c p + r p)) j _ hj fun _ => M_pos, Algebra.smul_def, div_eq_inv_mul,
    ← Equiv.sum_comp (.addLeft (tm ∘ c))]
  --> ⊢ ((algebraMap ℝ K) (∏ i, ↑M)⁻¹ * ∑ r ∈ Fintype.piFinset fun i => range M, F fun p => tm (c p + r p)) = (↑M ^ k)⁻¹ * ∑ i, F ((Equiv.addLeft (tm ∘ c)) i)
  congr 1; /-> ⊢ (algebraMap ℝ K) (∏ i, ↑M)⁻¹ = (↑M ^ k)⁻¹ -/ simp
  --> ⊢ (∑ r ∈ Fintype.piFinset fun i => range M, F fun p => tm (c p + r p)) = ∑ i, F ((Equiv.addLeft (tm ∘ c)) i)
  refine sum_nbij' (tm ∘ ·) (Fin.val ∘ ·) ?_ ?_ ?_ ?_ fun _ _ => congrArg F ?_ <;>
    simp +contextual [funext_iff, tm, ← M_lit, Nat.mod_eq_of_lt, Fin.add_def]

theorem slater (s : Fin a → Freq) (hs : s.Injective) : ∑ t : Fin k → Time, vol (waveM t s) = a.factorial * k.choose a * M ^ k := by
  suffices ∑ t : Fin k → Time, ((waveM t s)ᴴ * waveM t s).det = (a.factorial * k.choose a * M ^ k : ℝ) from
    (Complex.re_sum ..).symm.trans (congrArg _ this)
  --> ⊢ ∑ t, ((waveM t s)ᴴ * waveM t s).det = ↑(↑a.factorial * ↑(k.choose a) * ↑M ^ k)
  simp only [Fock.det_mul_expand]
  --> ⊢ ∑ x, ∑ f, ((waveM x s)ᴴ.submatrix id f).det * ∏ k_1, waveM x s (f k_1) k_1 = …
  rw [sum_comm, Fock.sum_injective _ (fun _ => M ^ k) (by simp +contextual [Fock.det_submatrix_of_not_injective]) fun f hf => ?_]
  --> ⊢ ↑(Fintype.card (Fin a)).factorial * ∑ S ∈ powersetCard (Fintype.card (Fin a)) univ, ↑M ^ k = …
  · simp [mul_assoc]
  --> f : Fin a → Fin k;  hf : Function.Injective f
  --> ⊢ ∑ x, ((waveM x s)ᴴ.submatrix id f).det * ∏ k_1, waveM x s (f k_1) k_1 = ↑M ^ k
  have hM : (M : ℂ) ≠ 0 := NeZero.ne _
  have key (φ : Fin a → Time → ℂ) : ∑ t : Fin k → Time, ∏ i, φ i (t (f i)) = M ^ k * ∏ i, (∑ x, φ i x) / M := by
    have e (H : Fin k → (Time → ℂ) → ℂ) (h : ∀ p, H p 1 = 1) : ∏ i, H (f i) (φ i) = ∏ p, H p (f.extend φ 1 p) :=
      Fintype.prod_of_injective f hf _ _ (fun p hp => by rw [f.extend_apply' _ _ _ hp]; exact h p) (by simp [hf.extend_apply])
    rw [e (fun _ g => (∑ x, g x) / M) (by simp), sum_congr rfl fun t _ => e (fun p g => g (t p)) (by simp), ← Fintype.prod_sum]
    --> ⊢ ∏ i, ∑ j, Function.extend f φ 1 i j = ↑M ^ k * ∏ p, (∑ x, Function.extend f φ 1 p x) / ↑M
    simp; /-> ⊢ ∏ i, ∑ j, Function.extend f φ 1 i j = ↑M ^ k * ((∏ x, ∑ x_1, Function.extend f φ 1 x x_1) / ↑M ^ k) -/ field_simp
  simp only [det_apply', sum_mul, mul_assoc, ← prod_mul_distrib]
  --> ⊢ ∑ x, ∑ x_1, ↑↑(Equiv.Perm.sign x_1) * ∏ x_2, (waveM x s)ᴴ.submatrix id f (x_1 x_2) x_2 * waveM x s (f x_2) x_2 = ↑M ^ k
  rw [sum_comm]
  --> ⊢ ∑ y, ∑ x, ↑↑(Equiv.Perm.sign y) * ∏ x_1, (waveM x s)ᴴ.submatrix id f (y x_1) x_1 * waveM x s (f x_1) x_1 = ↑M ^ k
  have (σ : Equiv.Perm (Fin a)) := key fun i x => wave (s i) x * conj (wave (s (σ i)) x)
  --> this : ∀ (σ : Equiv.Perm (Fin a)), ∑ t, ∏ i, wave (s i) ↑(t (f i)) * (starRingEnd ℂ) (wave (s (σ i)) ↑(t (f i))) = ↑M ^ k * ∏ i, (∑ x, wave (s i) ↑x * (starRingEnd ℂ) (wave (s (σ i)) ↑x)) / ↑M
  simp only [sum_wave_time, hs.eq_iff, ite_div, div_self hM, zero_div, Fintype.prod_boole] at this
  --> this : ∀ (σ : Equiv.Perm (Fin a)), … = ↑M ^ k * if ∀ (i : Fin a), i = σ i then 1 else 0
  rw [Fintype.sum_eq_single 1] <;> simp [waveM, ← mul_sum, this, mul_comm (conj _), Equiv.ext_iff]
  --> ⊢ ∑ x, ∏ x_1, wave (s x_1) ↑(x (f x_1)) * (starRingEnd ℂ) (wave (s x_1) ↑(x (f x_1))) = ↑M ^ k
  exacts [by simpa using this 1, by grind]

theorem le_dist {z w : ℂ} {e f : ℝ} (hx : Near x z e) (hy : Near y w f) (he : e + f ≤ 1024) (h : ‖z‖ + ‖w‖ ≤ 256) : ‖z - w‖ ^ 2 ≤
    (if x = 0 ∨ y = 0 then 72057594037927936 else vx_sq (vx_hi x) (vx_hi y) + vx_sq (vx_lo x) (vx_lo y) : ℕ) / 1099511627776 := by
  split_ifs with h0
  --> h0 : x = 0 ∨ y = 0  ⊢ ‖z - w‖ ^ 2 ≤ ↑72057594037927936 / 1099511627776
  · grw [norm_sub_le, h]; /-> ⊢ 256 ^ 2 ≤ ↑72057594037927936 / 1099511627776 -/ norm_num
  --> h0 : ¬(x = 0 ∨ y = 0)
  --> ⊢ ‖z - w‖ ^ 2 ≤ ↑(vx_sq (vx_hi x) (vx_hi y) + vx_sq (vx_lo x) (vx_lo y)) / 1099511627776
  have key (x y : ℕ) (z w : ℝ) (hx : |x / 2 ^ 30 - 2 - z| ≤ e / 2 ^ 30) (hy : |y / 2 ^ 30 - 2 - w| ≤ f / 2 ^ 30) :
      (z - w) ^ 2 ≤ vx_sq x y / 2 ^ 40 := by
    obtain ⟨n, e, hn⟩ : ∃ n, vx_sq x y = n * n ∧ 1024 + x ≤ y + 1024 * n ∧ 1024 + y ≤ x + 1024 * n := ⟨_, rfl, by omega⟩
    rify at e hn; rw [abs_le] at hx hy
    --> hx : -(e✝ / 2 ^ 30) ≤ ↑x / 2 ^ 30 - 2 - z ∧ ↑x / 2 ^ 30 - 2 - z ≤ e✝ / 2 ^ 30
    --> hy : -(f / 2 ^ 30) ≤ ↑y / 2 ^ 30 - 2 - w ∧ ↑y / 2 ^ 30 - 2 - w ≤ f / 2 ^ 30
    --> e : ↑(vx_sq x y) = ↑n * ↑n;  hn : 1024 + ↑x ≤ ↑y + 1024 * ↑n ∧ 1024 + ↑y ≤ ↑x + 1024 * ↑n
    linarith [sq_le_sq' (a := z - w) (b := n / 2 ^ 20) (by linarith) (by linarith)]
  have h1 := key _ _ _ _ ((Complex.abs_re_le_norm _).trans (hx (by omega))) ((Complex.abs_re_le_norm _).trans (hy (by omega)))
  --> h1 : (z.re - w.re) ^ 2 ≤ ↑(vx_sq (vx_hi x) (vx_hi y)) / 2 ^ 40
  have h2 := key _ _ _ _ ((Complex.abs_im_le_norm _).trans (hx (by omega))) ((Complex.abs_im_le_norm _).trans (hy (by omega)))
  --> h2 : (z.im - w.im) ^ 2 ≤ ↑(vx_sq (vx_lo x) (vx_lo y)) / 2 ^ 40
  simp [Complex.sq_norm, Complex.normSq_apply]; /-> ⊢ (z.re - w.re) * (z.re - w.re) + (z.im - w.im) * (z.im - w.im) ≤ (↑(vx_sq (vx_hi x) (vx_hi y)) + ↑(vx_sq (vx_lo x) (vx_lo y))) / 1099511627776 -/ linarith

theorem R_near {G u v : ℕ → ℕ → ℕ} {g : ℂ} {U V : ℕ → ℂ} (hG : Near (G x y) g 6 ∧ ‖g‖ ≤ 0.62)
    (hu : ∀ l, Near (u l x) (U l) 6 ∧ ‖U l‖ ≤ 2.86) (hv : ∀ l, Near (v l y) (V l) 6 ∧ ‖V l‖ ≤ 2.86) (n : ℕ) :
    Near (vx_cert.R G u v n x y) (g - ∑ l ∈ range n, U l * V l) (6 + 40 * n) ∧ ‖g - ∑ l ∈ range n, U l * V l‖ ≤ 0.62 + 9 * n := by
  induction n with
  --> ⊢ Near (vx_cert.R G u v 0 x y) (g - ∑ l ∈ range 0, U l * V l) (6 + 40 * ↑0) ∧ ‖g - ∑ l ∈ range 0, U l * V l‖ ≤ 0.62 + 9 * ↑0
  | zero => simpa [vx_cert.R]
  | succ n ih =>
    --> ih : Near (vx_cert.R G u v n x y) (g - ∑ l ∈ range n, U l * V l) (6 + 40 * ↑n) ∧ ‖g - ∑ l ∈ range n, U l * V l‖ ≤ 0.62 + 9 * ↑n
    --> ⊢ Near (vx_cert.R G u v (n + 1) x y) (g - ∑ l ∈ range (n + 1), U l * V l) (6 + 40 * ↑(n + 1)) ∧ ‖g - ∑ l ∈ range (n + 1), U l * V l‖ ≤ 0.62 + 9 * ↑(n + 1)
    rw [vx_cert.R, if_neg (by simp), sum_range_succ, ← sub_sub]; push_cast
    --> ⊢ Near (vx_fms (vx_cert.R G u v n x y) (u n x) (v n y)) (g - ∑ x ∈ range n, U x * V x - U n * V n) (6 + 40 * (↑n + 1)) ∧ ‖g - ∑ x ∈ range n, U x * V x - U n * V n‖ ≤ 0.62 + 9 * (↑n + 1)
    refine ⟨fun h => ?_, by grw [norm_sub_le, ih.2, norm_mul, (hu n).2, (hv n).2]; /-> ⊢ 0.62 + 9 * ↑n + 2.86 * 2.86 ≤ 0.62 + 9 * (↑n + 1) -/ linarith⟩
    --> h : vx_fms (vx_cert.R G u v n x y) (u n x) (v n y) ≠ 0  ⊢ ‖fx … - …‖ ≤ (6 + 40 * (↑n + 1)) / 2 ^ 30
    obtain ⟨h, h1, h2, h3⟩ := of_fms h
    --> h : ‖fx (vx_fms (vx_cert.R G u v n x y) (u n x) (v n y)) - (fx (vx_cert.R G u v n x y) - fx (u n x) * fx (v n y))‖ ≤ 2 / 2 ^ 30
    --> h1 : vx_cert.R G u v n x y ≠ 0;  h2 : u n x ≠ 0;  h3 : v n y ≠ 0
    refine (norm_sub_le_norm_sub_add_norm_sub ..).trans ((add_le_add_left h _).trans ?_)
    --> ⊢ 2 / 2 ^ 30 + ‖fx (vx_cert.R G u v n x y) - fx (u n x) * fx (v n y) - …‖ ≤ (6 + 40 * (↑n + 1)) / 2 ^ 30
    grw [sub_sub_sub_comm, norm_sub_le, ih.1 h1, norm_mul_sub, (hu n).1 h2, (hv n).1 h3, (hu n).2, (hv n).2]; /-> ⊢ 2 / 2 ^ 30 + ((6 + 40 * ↑n) / 2 ^ 30 + (6 / 2 ^ 30 * (2.86 + 6 / 2 ^ 30) + 2.86 * (6 / 2 ^ 30))) ≤ (6 + 40 * (↑n + 1)) / 2 ^ 30 -/ linarith

theorem mode_mem {s : List Freq} (h : x < vx_pop (low s)) : freq (vx_mode (low s) x) ∈ s := by
  have : freq 32768 = 0 ∧ freq 32767 = -1 := by norm_num [freq]
  unfold vx_mode low vx_pop at *; /-> h : x < ((if 0 ∈ s then 1 else 0) + if -1 ∈ s then 2 else 0) % 2 + ((if 0 ∈ s then 1 else 0) + if -1 ∈ s then 2 else 0) / 2  ⊢ freq (if x = 0 ∧ ((if 0 ∈ s then 1 else 0) + if -1 ∈ s then 2 else 0) % 2 = 1 then 32768 else 32767) ∈ s -/ split_ifs at * <;> simp_all

variable (hF : NumVxFix.Facts) (hm : m < 6) (hv : v < 2) (s s' : Fin a → Freq) (h1 : vx_src r = low (.ofFn s)) (h2 : vx_dst r = low (.ofFn s'))
include hF hm hv h1 h2

theorem le_cert (m1 : m ≠ 1) (ha : a < k) (hk : k < 14) (d : Draw) (T : Fin k → Time) (hT : ∀ p, (T p).1 = randint d (p % k) 72057594037927936) :
    ‖dY m v 0 (.ofFn s) (.ofFn s') T‖ ≤ √(vol (waveM T s) * vol (waveM T s')) * vx_cert d m a r k := by
  rw [dY, comb, if_neg m1, bd_zero T hF (by simp), bd_zero T hF (by omega)]
  --> ⊢ ‖bord (kerM 0 T) (waveM T s) (waveM T s') - onn m * bord (kerM (2 * m + v) T) (waveM T s) (waveM T s')‖ ≤ …
  unfold vx_cert; extract_lets ns nl t G leg u w dist delta D tau F
  --> ns nl : ℕ;  t : ℕ → ℕ;  G leg u w dist : ℕ → ℕ → ℕ;  delta : ℕ → ℕ;  D : ℕ;  tau : ℕ → ℕ;  F : ℝ
  --> ⊢ … ≤ … * (√(∏ i ∈ range (k - a), ↑(vx_cert.s a k D tau (k - a - i)) / 1099511627776) * vx_had m (k - a) √F √(↑D / ↑(vx_cert.s a k D tau 1)))
  have ht (p) : t p < 72057594037927936 := randint_lt _ _ (by simp)
  have hT (p) : (T p).1 = t p := hT p
  have hG (u) (hu : u < 12) (p q) := And.intro (kerFix_near hF hu (ht p) (ht q)) ((Complex.norm_real _).trans_le (ker_le hF hu (ht p) (ht q)))
  --> hG : ∀ u < 12, ∀ (p q : ℕ), Near (vx_kerFix u (t p) (t q)) (↑(vx_ker u (t p) (t q))) 6 ∧ ‖↑(vx_ker u (t p) (t q))‖ ≤ 0.62
  have lt (z l) : vx_mode z l < 65536 := by grind [vx_mode]
  let U (l p) := if l < ns then wave (freq (vx_mode (vx_src r) l)) (t p) / 2 else fx (u l p)
  let V (l p) := if ns ≤ l ∧ l < nl then wave (freq (65535 - vx_mode (vx_dst r) (l - ns))) (t p) / 2 else fx (w l p)
  have key {P : Prop} [Decidable P] {c n p : ℕ} (hn : n < 65536) (h : P → c = vx_wave n (t p)) :
      let z := if P then wave (freq n) (t p) / 2 else fx c; Near c z 6 ∧ ‖z‖ ≤ 2.86 := by
    dsimp only; split_ifs with hP
    --> hP : P  ⊢ Near c (wave (freq n) (t p) / 2) 6 ∧ ‖wave (freq n) (t p) / 2‖ ≤ 2.86
    exacts [⟨h hP ▸ wave_near hn (ht p), by norm_num [norm_wave]⟩, ⟨by norm_num [Near], norm_fx c⟩]
  have mono : Monotone (vx_cert.s a k D tau) := monotone_nat_of_le_succ fun n => by rw [vx_cert.s.eq_1 (i := n + 1)]; /-> n : ℕ  ⊢ vx_cert.s a k D tau n ≤ if n + 1 = 0 then 4 * D + 1 else max (vx_cert.s a k D tau (n + 1 - 1)) (tau (k - a - (n + 1)) - tau (k - a - (n + 1) + 1)) -/ simp
  refine (bord_le_cert (κ := Fin k) (j := k - a) (e := D / 1099511627776) m (by simp [ha.le]) _ _ _ _ (U · ·) (V · ·) nl (tau · / 1099511627776)
    (fun i => vx_cert.s a k D tau (k - a - i) / 1099511627776) (fun i j h => ?_) (fun i => ?_) (by simp [tau]) (by positivity)
    (fun l hl => ?_) (fun i hi => ?_) fun h0 => ?_).trans_eq ?_
  --> i j : ℕ;  h : i ≤ j
  --> ⊢ (fun i => …) j ≤ (fun i => ↑(vx_cert.s a k D tau (k - a - i)) / 1099511627776) i
  · dsimp only; gcongr; /-> ⊢ vx_cert.s a k D tau (k - a - j) ≤ vx_cert.s a k D tau (k - a - i) -/ exact mono (by omega)
  --> i : ℕ  ⊢ 0 < ↑(vx_cert.s a k D tau (k - a - i)) / 1099511627776
  · grw [← mono (Nat.zero_le _), vx_cert.s, if_pos rfl]; /-> ⊢ 0 < ↑(4 * D + 1) / 1099511627776 -/ positivity
  --> l : ℕ;  hl : l < nl
  --> ⊢ (∃ c, (fun x2 => U l ↑x2) = waveM T s *ᵥ c) ∨ ∃ c, (fun x2 => V l ↑x2) = c ᵥ* (waveM T s')ᴴ
  · rcases lt_or_ge l ns with h | h
    --> h : l < ns
    · obtain ⟨i, hi⟩ := List.mem_ofFn.1 (mode_mem (x := l) (s := .ofFn s) (by rwa [← h1]))
      --> i : Fin a;  hi : s i = freq (vx_mode (low (List.ofFn s)) l)
      exact .inl ⟨Pi.single i 2⁻¹, by ext; /-> x✝ : Fin k  ⊢ U l ↑x✝ = (waveM T s *ᵥ Pi.single i 2⁻¹) x✝ -/ simp [U, h, waveM, hT, hi, h1, div_eq_mul_inv, mul_comm]⟩
    --> h : ns ≤ l
    · obtain ⟨i, hi⟩ := List.mem_ofFn.1 (mode_mem (x := l - ns) (s := .ofFn s') (by rw [← h2]; /-> ⊢ l - ns < vx_pop (vx_dst r) -/ omega))
      --> i : Fin a;  hi : s' i = freq (vx_mode (low (List.ofFn s')) (l - ns))
      exact .inr ⟨Pi.single i 2⁻¹, by ext; /-> x✝ : Fin k  ⊢ V l ↑x✝ = (Pi.single i 2⁻¹ ᵥ* (waveM T s')ᴴ) x✝ -/ simp [V, h, hl, waveM, hT, hi, h2, freq_rev (lt _ _), wave_rev, div_eq_inv_mul]⟩
  --> i : ℕ;  hi : i < k - a
  --> ⊢ fro (kerM 0 T - ∑ l ∈ range (nl + i), vecMulVec (fun x2 => U l ↑x2) fun x2 => V l ↑x2) ≤ ↑(tau i) / 1099511627776
  · simp only [tau, if_pos hi, Nat.cast_sum, sum_div, sum_range (n := k)]
    --> ⊢ … ≤ ∑ x, ∑ i_1, ↑(dist (vx_cert.R G u w (nl + i) ↑x ↑i_1) 9223372039002259456) / 1099511627776
    refine sum_le_sum fun p _ => sum_le_sum fun q _ => ?_
    --> p : Fin k;  x✝¹ : p ∈ univ;  q : Fin k;  x✝ : q ∈ univ
    --> ⊢ ‖… p q‖ ^ 2 ≤ ↑(dist (vx_cert.R G u w (nl + i) ↑p ↑q) 9223372039002259456) / 1099511627776
    have := R_near (G := G) (u := u) (v := w) (U := (U · p)) (V := (V · q)) (hG 0 (by simp) p q)
      (fun l => key (lt _ _) (by simp +contextual [u, leg])) (fun l => key (by omega) fun h => by simp [w, leg, h, h.1.not_gt]) (nl + i)
    --> this : Near (vx_cert.R G u w (nl + i) ↑p ↑q) (↑(vx_ker 0 (t ↑p) (t ↑q)) - ∑ l ∈ range (nl + i), U l ↑p * V l ↑q) (6 + 40 * ↑(nl + i)) ∧ ‖↑(vx_ker 0 (t ↑p) (t ↑q)) - ∑ l ∈ range (nl + i), U l ↑p * V l ↑q‖ ≤ 0.62 + 9 * ↑(nl + i)
    have hn : ((nl + i : ℕ) : ℝ) ≤ 20 := by
      have := low_lt (.ofFn s); have := low_lt (.ofFn s'); norm_cast; unfold nl ns vx_pop; /-> this✝ : low (List.ofFn s) < 4;  this : low (List.ofFn s') < 4  ⊢ vx_src r % 2 + vx_src r / 2 + (vx_dst r % 2 + vx_dst r / 2) + i ≤ 20 -/ omega
    simpa [Matrix.sum_apply, vecMulVec_apply, kerM, dist, hT] using
      le_dist (y := 9223372039002259456) (w := 0) (f := 0) this.1 (by simp [Near, fx_zero]) (by linarith) (by rw [norm_zero]; /-> ⊢ ‖↑(vx_ker 0 (t ↑p) (t ↑q)) - ∑ l ∈ range (nl + i), U l ↑p * V l ↑q‖ + 0 ≤ 256 -/ linarith)
  --> h0 : m ≠ 0  ⊢ fro (kerM 0 T - kerM (2 * m + v) T) ≤ ↑D / 1099511627776
  · refine le_trans (b := (delta (2 * m + v) / 1099511627776 : ℝ)) ?_ (by gcongr; /-> ⊢ delta (2 * m + v) ≤ D -/ interval_cases v <;> simp [D, h0])
    --> ⊢ fro (kerM 0 T - kerM (2 * m + v) T) ≤ ↑(delta (2 * m + v)) / 1099511627776
    simp only [delta, Nat.cast_sum, sum_div, sum_range]
    --> ⊢ fro (kerM 0 T - kerM (2 * m + v) T) ≤ ∑ x, ∑ i, ↑(dist (vx_kerFix (2 * m + v) (t ↑x) (t ↑i)) (G ↑x ↑i)) / 1099511627776
    refine sum_le_sum fun p _ => sum_le_sum fun q _ => ?_
    --> p : Fin k;  x✝¹ : p ∈ univ;  q : Fin k;  x✝ : q ∈ univ
    --> ⊢ ‖(kerM 0 T - kerM (2 * m + v) T) p q‖ ^ 2 ≤ ↑(dist (vx_kerFix (2 * m + v) (t ↑p) (t ↑q)) (G ↑p ↑q)) / 1099511627776
    have p1 := hG 0 (by simp) p q; have p2 := hG (2 * m + v) (by omega) p q
    --> p1 : Near (vx_kerFix 0 (t ↑p) (t ↑q)) (↑(vx_ker 0 (t ↑p) (t ↑q))) 6 ∧ ‖↑(vx_ker 0 (t ↑p) (t ↑q))‖ ≤ 0.62
    --> p2 : Near (vx_kerFix (2 * m + v) (t ↑p) (t ↑q)) (↑(vx_ker (2 * m + v) (t ↑p) (t ↑q))) 6 ∧ ‖↑(vx_ker (2 * m + v) (t ↑p) (t ↑q))‖ ≤ 0.62
    simp only [kerM, hT, Matrix.sub_apply, of_apply]
    --> ⊢ ‖↑(vx_ker 0 (t ↑p) (t ↑q)) - ↑(vx_ker (2 * m + v) (t ↑p) (t ↑q))‖ ^ 2 ≤ …
    exact (congrArg (· ^ 2) (norm_sub_rev _ _)).trans_le (le_dist p2.1 p1.1 (by norm_num) (by linarith))
  --> ⊢ … * (… * vx_had m (k - a) √(∑ i ∈ range (k - a), (↑(tau i) / 1099511627776 - ↑(tau (i + 1)) / 1099511627776) / (↑(vx_cert.s a k D tau (k - a - i)) / 1099511627776)) √(↑D / 1099511627776 / (↑(vx_cert.s a k D tau (k - a - (k - a - 1))) / 1099511627776))) = √(vol (waveM T s) * vol (waveM T s')) * (√(∏ i ∈ range (k - a), ↑(vx_cert.s a k D tau (k - a - i)) / 1099511627776) * …)
  · simp [F, ← sub_div, div_div_div_cancel_right₀, show k - a - (k - a - 1) = 1 by omega]

theorem le_base (hS : NumVxSup.Facts) (hM : NumVxMean.Facts) (hs : s.Injective) (ha : a < 7) (hr : r < 7) (w : ℕ) :
    nrm w (dY (k := k) m v 0 (.ofFn s) (.ofFn s')) ≤ vx_base w m a r k := by
  unfold vx_base; extract_lets S V
  --> S V : ℝ
  --> ⊢ … ≤ if w = 0 ∨ 14 ≤ k ∨ k < a then S else if k = a then min S √V else if m = 1 then S else if vx_mcN m a r k = 0 then S else min S √(V * vx_mcC m a r k ^ 2 + S ^ 2 * ((vx_mcT m a r k + 20.73) / (↑(vx_mcN m a r k) * 0.95)))
  have sup (t : Fin k → Time) : _ ≤ S := (le_sup0 t hF hS hm hv s s' hs).trans_eq (by rw [← h1])
  --> sup : ∀ (t : Fin k → Time), ‖dY m v 0 (List.ofFn s) (List.ofFn s') t‖ ≤ S
  have key (C B : ℝ) (X : (Fin k → Time) → ℝ) (hX : (∑ t, X t) / M ^ k ≤ B)
      (h : ∀ t, ‖dY m v 0 (.ofFn s) (.ofFn s') t‖ ^ 2 ≤ vol (waveM t s) * k ^ a * C + X t) (hw : w ≠ 0) :
      nrm w (dY (k := k) m v 0 (.ofFn s) (.ofFn s')) ≤ min S √(V * C + B) := le_min (nrm_le sup) <| by
    --> C B : ℝ;  X : (Fin k → Time) → ℝ;  hX : (∑ t, X t) / ↑M ^ k ≤ B
    --> h : ∀ (t : Fin k → Time), ‖dY m v 0 (List.ofFn s) (List.ofFn s') t‖ ^ 2 ≤ vol (waveM t s) * ↑k ^ a * C + X t
    --> hw : w ≠ 0  ⊢ nrm w (dY m v 0 (List.ofFn s) (List.ofFn s')) ≤ √(V * C + B)
    have := M_pos
    --> this : 0 < M
    grw [nrm, if_neg hw, ← Real.sqrt_div (sqn_nonneg _), sqn, h, ← hX, sum_add_distrib, ← sum_mul, ← sum_mul, slater s hs]
    --> ⊢ √((↑a.factorial * ↑(k.choose a) * ↑M ^ k * ↑k ^ a * C + ∑ x, X x) / ↑M ^ k) ≤ √(V * C + (∑ t, X t) / ↑M ^ k)
    exact Real.sqrt_le_sqrt (le_of_eq (by unfold V; /-> ⊢ … / ↑M ^ k = ↑k ^ a * (↑a.factorial * ↑(k.choose a)) * C + (∑ t, X t) / ↑M ^ k -/ field))
  split_ifs with h e m1 hN <;> try exact nrm_le sup
  --> h : ¬(w = 0 ∨ 14 ≤ k ∨ k < a);  e : k = a  ⊢ nrm w (dY m v 0 (List.ofFn s) (List.ofFn s')) ≤ min S √V
  · refine (key 1 0 0 (by simp) (fun t => ?_) (by omega)).trans (by simp)
    --> t : Fin k → Time
    --> ⊢ ‖dY m v 0 (List.ofFn s) (List.ofFn s') t‖ ^ 2 ≤ vol (waveM t s) * ↑k ^ a * 1 + 0 t
    obtain ⟨p, q⟩ := vol_wave t e.ge s; obtain ⟨p', q'⟩ := vol_wave t e.ge s'
    --> p : 0 ≤ vol (waveM t s);  q : vol (waveM t s) ≤ ↑k ^ a;  p' : 0 ≤ vol (waveM t s')
    --> q' : vol (waveM t s') ≤ ↑k ^ a
    obtain ⟨c, U, V, hc, e, -⟩ := reduce (j := 0) (by simp [e]) (waveM t s) (waveM t s') 0
    --> key : ∀ (C B : ℝ) (X : (Fin k → Time) → ℝ), (∑ t, X t) / ↑M ^ k ≤ B → … → w ≠ 0 → … ≤ min S √(V✝ * C + B)
    --> c : ℂ;  U V : Matrix (Fin 0) (Fin k) ℂ;  hc : ‖c‖ = √(vol (waveM t s) * vol (waveM t s'))
    --> e : ∀ (G : Matrix (Fin k) (Fin k) ℂ), bord G (waveM t s) (waveM t s') = c * (U * G * Vᴴ).det
    simp (disch := omega) only [dY, comb, bd_zero t hF]
    --> ⊢ ‖if m = 1 then ↑(vx_rho v) ^ 2 * (bord (kerM 0 t) (waveM t s) (waveM t s') - (bord (kerM (8 + 2 * v) t) (waveM t s) (waveM t s') + bord (kerM (8 + 2 * v + 1) t) (waveM t s) (waveM t s')) / 2) else bord (kerM 0 t) (waveM t s) (waveM t s') - onn m * bord (kerM (2 * m + v) t) (waveM t s) (waveM t s')‖ ^ 2 ≤ vol (waveM t s) * ↑k ^ a * 1 + 0 t
    grw [← q', onn]
    --> ⊢ ‖if m = 1 then … else … - (if m = 0 then 0 else 1) * …‖ ^ 2 ≤ vol (waveM t s) * vol (waveM t s') * 1 + 0 t
    split_ifs <;> simp [e, hc, mul_nonneg p p']
  --> h : ¬(w = 0 ∨ 14 ≤ k ∨ k < a);  e : ¬k = a;  m1 : ¬m = 1;  hN : ¬vx_mcN m a r k = 0
  --> ⊢ nrm w (dY m v 0 (List.ofFn s) (List.ofFn s')) ≤ min S √(V * vx_mcC m a r k ^ 2 + S ^ 2 * ((vx_mcT m a r k + 20.73) / (↑(vx_mcN m a r k) * 0.95)))
  have : NeZero k := ⟨by omega⟩
  let T (d : Draw) (p : Fin k) := tm (0 + randint d p 72057594037927936)
  have hT (d p) : (T d (.ofNat k p)).1 = randint d (p % k) 72057594037927936 := by simp [T, tm, randint_lt]
  have sT : Simple .univ T := .pi fun p => (Simple.randint _ _).map fun x => tm (0 + x)
  obtain ⟨X, hX⟩ : ∃ X : (Fin k → Time) → ℝ, (vx_excess · m a r k) = X ∘ T :=
    (Function.factorsThrough_iff _).1 fun d d' e => by unfold vx_excess vx_cert; /-> d d' : Draw;  e : T d = T d'  ⊢ (long) -/ simp -zeta only [← hT, e]
  have sX : Simple .univ (vx_excess · m a r k) := hX ▸ sT.map X
  have fin := ((Lin.safe (b := 0.95 * 1) ⟨sX.map (0.95 * ·), fun d => by gcongr; exact min_le_left _ _, le_rfl⟩ (by norm_num)).iid
    (vx_mcN m a r k)).final' (c := vx_mcT m a r k) hM.1 fun d hd => by
      --> d : Draw;  hd : ∀ x < 4116, vx_job d (x / 686) (x / 98 % 7) (x / 14 % 7) (x % 14) ≤ 0
      --> ⊢ ∑ i ∈ range (vx_mcN m a r k), pr_up (0.95 * vx_excess (part d i) m a r k) ≤ vx_mcT m a r k
      obtain ⟨x, hx, rfl, rfl, rfl, rfl⟩ : ∃ x < 4116, x / 686 = m ∧ x / 98 % 7 = a ∧ x / 14 % 7 = r ∧ x % 14 = k :=
        ⟨686 * m + 98 * a + 14 * r + k, by omega⟩
      --> ⊢ ∑ i ∈ range (vx_mcN (x / 686) (x / 98 % 7) (x / 14 % 7) (x % 14)), pr_up (0.95 * vx_excess (part d i) (x / 686) (x / 98 % 7) (x / 14 % 7) (x % 14)) ≤ vx_mcT (x / 686) (x / 98 % 7) (x / 14 % 7) (x % 14)
      exact sub_nonpos.1 (hd x hx)
  --> fin : (↑(vx_mcN m a r k) * E fun d => 0.95 * vx_excess d m a r k) ≤ vx_mcT m a r k + 20.724
  refine key _ _ _ ?_ (fun t => (add_sub_cancel _ _).ge) (by omega)
  --> ⊢ (∑ t, (‖dY m v 0 (List.ofFn s) (List.ofFn s') t‖ ^ 2 - vol (waveM t s) * ↑k ^ a * vx_mcC m a r k ^ 2)) / ↑M ^ k ≤ …
  rw [← E_times _ 0 _ Fin.val_injective]
  --> ⊢ (E fun d => ‖dY m v 0 (List.ofFn s) (List.ofFn s') fun p => tm (0 p + randint d (↑p) 72057594037927936)‖ ^ 2 - vol (waveM (fun p => tm (0 p + randint d (↑p) 72057594037927936)) s) * ↑k ^ a * vx_mcC m a r k ^ 2) ≤ …
  refine (E_mono (sT.map fun t => ‖dY m v 0 _ _ t‖ ^ 2 - vol (waveM t s) * _ * _) (sX.map (S ^ 2 * ·)) fun d => ?_).trans ?_
  --> d : Draw
  --> ⊢ ‖dY m v 0 (List.ofFn s) (List.ofFn s') (T d)‖ ^ 2 - vol (waveM (T d) s) * ↑k ^ a * vx_mcC m a r k ^ 2 ≤ S ^ 2 * vx_excess d m a r k
  · obtain ⟨p, q⟩ := vol_wave (T d) (by omega) s; obtain ⟨p', q'⟩ := vol_wave (T d) (by omega) s'
    --> p : 0 ≤ vol (waveM (T d) s);  q : vol (waveM (T d) s) ≤ ↑k ^ a;  p' : 0 ≤ vol (waveM (T d) s')
    --> q' : vol (waveM (T d) s') ≤ ↑k ^ a
    have h3 := (sub_le_self _ (b := vol (waveM (T d) s) * k ^ a * vx_mcC m a r k ^ 2) (by positivity)).trans (pow_le_pow_left₀ (by simp) (sup (T d)) 2)
    --> h3 : ‖dY m v 0 (List.ofFn s) (List.ofFn s') (T d)‖ ^ 2 - vol (waveM (T d) s) * ↑k ^ a * vx_mcC m a r k ^ 2 ≤ S ^ 2
    rcases eq_or_ne S 0 with e | e
    --> e : S = 0
    · exact h3.trans (by simp [e])
    --> e : S ≠ 0
    rw [vx_excess, mul_min_of_nonneg _ _ (sq_nonneg _), mul_one]
    --> ⊢ … ≤ min (S ^ 2) (S ^ 2 * (max 0 (vx_cert d m a r k ^ 2 - vx_mcC m a r k ^ 2) * (↑k ^ a / vx_sup0 m a (vx_pop (vx_src r)) k) ^ 2))
    refine le_min h3 (le_of_le_of_eq (b := k ^ a * k ^ a * max 0 (vx_cert d m a r k ^ 2 - vx_mcC m a r k ^ 2)) ?_ (by unfold S at e ⊢; /-> e : vx_sup0 m a (vx_pop (vx_src r)) k ≠ 0  ⊢ ↑k ^ a * ↑k ^ a * … = vx_sup0 m a (vx_pop (vx_src r)) k ^ 2 * (max 0 (vx_cert d m a r k ^ 2 - vx_mcC m a r k ^ 2) * …) -/ field))
    --> ⊢ … ≤ ↑k ^ a * ↑k ^ a * …
    grw [le_cert hF hm hv s s' h1 h2 m1 (by omega) (by omega) d (T d) fun p => by simp [← hT], mul_pow, Real.sq_sqrt (by positivity), q', ← mul_sub, ← q]
    --> ⊢ vol (waveM (T d) s) * ↑k ^ a * … ≤ vol (waveM (T d) s) * ↑k ^ a * max 0 (vx_cert d m a r k ^ 2 - vx_mcC m a r k ^ 2)
    gcongr; /-> ⊢ vx_cert d m a r k ^ 2 - vx_mcC m a r k ^ 2 ≤ max 0 (vx_cert d m a r k ^ 2 - vx_mcC m a r k ^ 2) -/ simp
  --> ⊢ (E fun d => S ^ 2 * vx_excess d m a r k) ≤ S ^ 2 * ((vx_mcT m a r k + 20.73) / (↑(vx_mcN m a r k) * 0.95))
  · rw [E_const_mul] at fin ⊢; gcongr
    --> fin : ↑(vx_mcN m a r k) * (0.95 * E fun d => vx_excess d m a r k) ≤ vx_mcT m a r k + 20.724
    --> ⊢ (E fun d => vx_excess d m a r k) ≤ (vx_mcT m a r k + 20.73) / (↑(vx_mcN m a r k) * 0.95)
    rw [le_div_iff₀ (by positivity)]; /-> ⊢ (E fun d => vx_excess d m a r k) * (↑(vx_mcN m a r k) * 0.95) ≤ vx_mcT m a r k + 20.73 -/ linarith

end
end Hub.Oracle
end

section -- Hub.Oracle.Spin
/-! Expanding in `T`. -/

namespace Hub.Oracle
noncomputable section
open Numerics Matrix Finset
open scoped ComplexConjugate

open Model

variable {k a m v w n y z x : ℕ} {s d c : List Freq} {f : Freq} (g : Freq → ℂ) {T T' : Freq → ℂ} (t : Fin k → Time)

theorem bd_congr (h : ∀ n ∈ s, n ∈ d → T n = T' n) : bd g T s d t = bd g T' s d t := by
  induction s, d using list_pair_cases with
  --> e : s.length ≠ d.length
  | ne s d e => simp [bd, border_of_ne, e]
  --> m : ℕ;  s d : Fin m → Freq;  h : ∀ n ∈ List.ofFn s, n ∈ List.ofFn d → T n = T' n
  --> ⊢ bd g T (List.ofFn s) (List.ofFn d) t = bd g T' (List.ofFn s) (List.ofFn d) t
  | eq m s d => simp only [bd_ofFn, borderMat]; congr! 6 with j i e; /-> j i : Fin m;  e : d j = s i  ⊢ T (s i) = T' (s i) -/ exact h _ (by simp) (by simp [← e])

theorem bd_dup (h : ¬(s.Nodup ∧ d.Nodup)) : bd g T s d t = 0 := by
  induction s, d using list_pair_cases with
  --> e : s.length ≠ d.length
  | ne s d e => simp [bd, border_of_ne, e]
  | eq m s d =>
    --> m : ℕ;  s d : Fin m → Freq;  h : ¬((List.ofFn s).Nodup ∧ (List.ofFn d).Nodup)
    --> ⊢ bd g T (List.ofFn s) (List.ofFn d) t = 0
    simp only [not_and_or, List.nodup_ofFn, Function.not_injective_iff, bd_ofFn] at h ⊢
    --> h : (∃ a b, s a = s b ∧ a ≠ b) ∨ ∃ a b, d a = d b ∧ a ≠ b  ⊢ (borderMat g T t s d).det = 0
    obtain ⟨p, q, e, h⟩ | ⟨p, q, e, h⟩ := h
    --> p q : Fin m;  e : s p = s q;  h : p ≠ q
    · exact det_zero_of_column_eq (Sum.inr_injective.ne h) (by simp [borderMat, e])
    --> p q : Fin m;  e : d p = d q;  h : p ≠ q
    · exact det_zero_of_row_eq (Sum.inr_injective.ne h) (by ext (_ | _) <;> simp [borderMat, e])

theorem bd_cons (hs : f ∉ s) (hd : f ∉ d) (h0 : T' f = 0) (h : ∀ n ≠ f, T n = T' n) :
    bd g T (f :: s) (f :: d) t = bd g T' (f :: s) (f :: d) t + T f * bd g T' s d t := by
  induction s, d using list_pair_cases with
  --> e : s.length ≠ d.length
  | ne s d e => simp [bd, border_of_ne, e]
  | eq m s d =>
    --> m : ℕ;  s d : Fin m → Freq;  hs : f ∉ List.ofFn s;  hd : f ∉ List.ofFn d
    --> ⊢ bd g T (f :: List.ofFn s) (f :: List.ofFn d) t = bd g T' (f :: List.ofFn s) (f :: List.ofFn d) t + T f * bd g T' (List.ofFn s) (List.ofFn d) t
    simp only [← List.ofFn_cons, bd_ofFn]
    --> ⊢ (borderMat g T t (Fin.cons f s) (Fin.cons f d)).det = (borderMat g T' t (Fin.cons f s) (Fin.cons f d)).det + T f * (borderMat g T' t s d).det
    set A := borderMat g T' t (Fin.cons f s) (Fin.cons f d)
    --> ⊢ (borderMat g T t (Fin.cons f s) (Fin.cons f d)).det = A.det + T f * (borderMat g T' t s d).det
    have e := (Fock.pm_eq_det (S := {.inr 0}ᶜ) A (Sum.map id Fin.succ) (by simp [Function.Injective]) (by simp)).symm.trans (Fock.pm_eq_pad ..)
    --> e : (A.submatrix (Sum.map id Fin.succ) (Sum.map id Fin.succ)).det = (of fun i j => if i ∈ {Sum.inr 0}ᶜ then A i j else if i = j then 1 else 0).det
    simp at hs hd
    --> hs : ∀ (x : Fin m), ¬s x = f;  hd : ∀ (x : Fin m), ¬d x = f
    convert det_updateRow_add A (.inr 0) (A (.inr 0)) (T f • Pi.single (.inr 0) 1) using 2
    --> ⊢ borderMat g T t (Fin.cons f s) (Fin.cons f d) = A.updateRow (Sum.inr 0) (A (Sum.inr 0) + T f • Pi.single (Sum.inr 0) 1)
    · ext (_ | i) (_ | j) <;> simp [updateRow_apply, A, borderMat]
      --> i : Fin (m + 1);  val✝ : Fin k
      --> ⊢ i = 0 → (starRingEnd ℂ) (wave (Fin.cons f d i) ↑(t val✝)) = (starRingEnd ℂ) (wave f ↑(t val✝))
      · simp +contextual
      --> i j : Fin (m + 1)
      --> ⊢ (if Fin.cons f d i = Fin.cons f s j then T (Fin.cons f s j) else 0) = if i = 0 then (if f = Fin.cons f s j then T' (Fin.cons f s j) else 0) + T f * Pi.single (Sum.inr 0) 1 (Sum.inr j) else if Fin.cons f d i = Fin.cons f s j then T' (Fin.cons f s j) else 0
      cases i using Fin.cases <;> cases j using Fin.cases <;> simp <;> grind
    --> ⊢ A.det = (A.updateRow (Sum.inr 0) (A (Sum.inr 0))).det
    · simp
    --> ⊢ T f * (borderMat g T' t s d).det = (A.updateRow (Sum.inr 0) (T f • Pi.single (Sum.inr 0) 1)).det
    · rw [det_updateRow_smul]; congr 1; convert e using 2
      --> ⊢ borderMat g T' t s d = A.submatrix (Sum.map id Fin.succ) (Sum.map id Fin.succ)
      · ext (_ | i) (_ | j) <;> rfl
      --> ⊢ A.updateRow (Sum.inr 0) (Pi.single (Sum.inr 0) 1) = of fun i j => if i ∈ {Sum.inr 0}ᶜ then A i j else if i = j then 1 else 0
      · ext; simp [updateRow_apply]; /-> i✝ j✝ : Fin k ⊕ Fin (m + 1)  ⊢ (if i✝ = Sum.inr 0 then Pi.single (Sum.inr 0) 1 j✝ else A i✝ j✝) = if i✝ = Sum.inr 0 then if i✝ = j✝ then 1 else 0 else A i✝ j✝ -/ grind

def Ton (c : List Freq) (n : Freq) : ℂ := if n ∈ c then T₀ n else 0

theorem T₀_le (hL : NumLocal.Facts) (hM : NumVxMean.Facts) (f : Freq) : ‖T₀ f‖ ≤ if low [f] = 0 then 0.19 else 0.21 := by
  refine le_trans (b := if level f = 0 then 0.21 else 0.19) ?_ (by have := eq_level_or f; split_ifs <;> norm_num; simp_all [low]; /-> this : f = 0 ∨ f = -1;  h✝¹ : level f = 0;  h✝ : ¬0 = f ∧ ¬-1 = f  ⊢ False -/ tauto)
  --> ⊢ ‖T₀ f‖ ≤ if level f = 0 then 0.21 else 0.19
  rcases lt_or_ge (level f) 11 with h | h
  --> h : level f < 11
  · have := Real.sqrt_le_iff.2 ⟨by positivity, hM.2.1 _ h⟩
    --> this : √(md_T (level f) 0 ^ 2 + md_T (level f) 1 ^ 2) ≤ if level f = 0 then 0.21 else 0.19
    rw [← norm_cx, md_T_eq] at this
    --> this : ‖T₀ ↑(level f)‖ ≤ if level f = 0 then 0.21 else 0.19
    rcases eq_level_or f with e | e <;> nth_rw 1 [e] <;> simpa [T₀_rev]
  --> h : 11 ≤ level f
  · grw [norm_le_norm_add_norm_sub' _ (md_Tinf : ℂ), norm_T₀_sub_le hL, Complex.norm_real, Real.norm_eq_abs, abs_Tinf_le hL,
      ← le_chord, if_neg (by omega), ← h]
    --> ⊢ 0.17 + 0.811 / (2 * (2 * ↑11 + 1)) ≤ 0.19
    norm_num

theorem low_erase (hs : s.Nodup) (h : f ∈ s) : low (s.erase f) = low s - low [f] := by
  have := zero_ne_neg
  --> this : 0 ≠ -1
  simp only [low, hs.mem_erase_iff, List.mem_singleton]; /-> ⊢ ((if 0 ≠ f ∧ 0 ∈ s then 1 else 0) + if -1 ≠ f ∧ -1 ∈ s then 2 else 0) = ((if 0 ∈ s then 1 else 0) + if -1 ∈ s then 2 else 0) - ((if 0 = f then 1 else 0) + if -1 = f then 2 else 0) -/ grind (splits := 20)

theorem withT_nonneg : 0 ≤ vx_withT w m k n a y z x := by fun_induction vx_withT <;> positivity

structure Given : Prop where
  loc : NumLocal.Facts
  fix : NumVxFix.Facts
  sup : NumVxSup.Facts
  mean : NumVxMean.Facts

variable (H : Given) (hm : m < 6) (hv : v < 2) (ha : a < 7)
include H hm hv ha

theorem nrm_base (hs : s.Nodup ∧ s.length = a) (hd : d.Nodup ∧ d.length = a) :
    nrm w (dY (k := k) m v 0 s d) ≤ vx_base w m a (vx_rep (low s) (low d)) k := by
  let bar (y : ℕ) := y % 2 * 2 + y / 2
  obtain ⟨hr, h⟩ := (by decide : ∀ y < 4, ∀ z < 4, vx_rep y z < 7 ∧
    (vx_src (vx_rep y z), vx_dst (vx_rep y z)) ∈ [(y, z), (z, y), (bar y, bar z), (bar z, bar y)]) _ (low_lt s) _ (low_lt d)
  --> hr : vx_rep (low s) (low d) < 7
  --> h : (vx_src (vx_rep (low s) (low d)), vx_dst (vx_rep (low s) (low d))) ∈ [(low s, low d), (low d, low s), (bar (low s), bar (low d)), (bar (low d), bar (low s))]
  generalize vx_rep _ _ = r at *
  --> r : ℕ;  hr : r < 7;  h : (vx_src r, vx_dst r) ∈ …  ⊢ nrm w (dY m v 0 s d) ≤ vx_base w m a r k
  have h1 {s d} (hs : s.Nodup ∧ s.length = a) (hd : d.length = a) (h : vx_src r = low s ∧ vx_dst r = low d) :
      nrm w (dY (k := k) m v 0 s d) ≤ vx_base w m a r k := by
    induction s, d using list_pair_cases with
    --> h✝ : (vx_src r, vx_dst r) ∈ [(low s, low d), (low d, low s), (bar (low s), bar (low d)), (bar (low d), bar (low s))]
    --> a✝ : s✝.length ≠ d✝.length;  hs : s✝.Nodup ∧ s✝.length = a;  hd : d✝.length = a
    --> h : vx_src r = low s✝ ∧ vx_dst r = low d✝  ⊢ nrm w (dY m v 0 s✝ d✝) ≤ vx_base w m a r k
    | ne => omega
    | eq b s d =>
      --> b : ℕ;  s d : Fin b → Freq;  hs : (List.ofFn s).Nodup ∧ (List.ofFn s).length = a
      --> hd : (List.ofFn d).length = a;  h : vx_src r = low (List.ofFn s) ∧ vx_dst r = low (List.ofFn d)
      --> ⊢ nrm w (dY m v 0 (List.ofFn s) (List.ofFn d)) ≤ vx_base w m a r k
      obtain rfl : b = a := by simpa using hd
      --> ⊢ nrm w (dY m v 0 (List.ofFn s) (List.ofFn d)) ≤ vx_base w m b r k
      exact le_base H.fix hm hv s d h.1 h.2 H.sup H.mean (List.nodup_ofFn.1 hs.1) ha hr w
  have h2 {s d} (hs : s.Nodup ∧ s.length = a) (hd : d.length = a) (h : vx_src r = bar (low s) ∧ vx_dst r = bar (low d)) :
      nrm w (dY (k := k) m v 0 s d) ≤ vx_base w m a r k := by
    have (l : List Freq) : low (l.map (-1 - ·)) = bar (low l) := by simp [low, sub_eq_zero]; /-> ⊢ ((if -1 ∈ l then 1 else 0) + if 0 ∈ l then 2 else 0) = bar ((if 0 ∈ l then 1 else 0) + if -1 ∈ l then 2 else 0) -/ split_ifs <;> rfl
    refine (nrm_congr 1 fun t => ?_).trans_le (h1 (s := s.map (-1 - ·)) (d := d.map (-1 - ·))
      ⟨hs.1.map sub_right_injective, by simp [hs]⟩ (by simpa) (by simpa [this]))
    --> t : Fin k → Time
    --> ⊢ ‖dY m v 0 s d t‖ = ‖dY m v 0 (List.map (fun x => -1 - x) s) (List.map (fun x => -1 - x) d) (1 t)‖
    rw [← Complex.norm_conj]
    --> ⊢ ‖(starRingEnd ℂ) (dY m v 0 s d t)‖ = …
    simp [dY, comb, map_ofNat, bd, onn, gu, border_conj (T := 0) (poles_rev _ _ _) (by simp), apply_ite conj]
  have h3 : nrm w (dY (k := k) m v 0 s d) = nrm w (dY m v 0 d s) := nrm_congr (.neg _) (by simp [dY, bd_reverse])
  simp at h
  --> h : vx_src r = low s ∧ vx_dst r = low d ∨ vx_src r = low d ∧ vx_dst r = low s ∨ vx_src r = bar (low s) ∧ vx_dst r = bar (low d) ∨ vx_src r = bar (low d) ∧ vx_dst r = bar (low s)
  obtain h | h | h | h := h
  --> h : vx_src r = low s ∧ vx_dst r = low d
  exacts [h1 hs hd.2 h, h3 ▸ h1 hd hs.2 h, h2 hs hd.2 h, h3 ▸ h2 hd hs.2 h]

theorem nrm_withT (hs : s.Nodup ∧ s.length = a) (hd : d.Nodup ∧ d.length = a) (hc : c.Nodup ∧ c.length ≤ n)
    (h : ∀ f ∈ c, f ∈ s ∧ f ∈ d) : nrm w (dY (k := k) m v (Ton c) s d) ≤ vx_withT w m k n a (low s) (low d) (low c) := by
  induction n using Nat.strong_induction_on generalizing a s d c with | _ n ih
  --> ih : ∀ m_1 < n, ∀ {a : ℕ} {s d c : List Freq}, a < 7 → s.Nodup ∧ s.length = a → d.Nodup ∧ d.length = a → c.Nodup ∧ c.length ≤ m_1 → (∀ f ∈ c, f ∈ s ∧ f ∈ d) → nrm w (dY m v (Ton c) s d) ≤ vx_withT w m k m_1 a (low s) (low d) (low c)
  unfold vx_withT; extract_lets e; split
  --> e : ℕ;  h✝ : n = 0 ∨ a = 0  ⊢ nrm w (dY m v (Ton c) s d) ≤ |vx_base w m a (vx_rep (low s) (low d)) k|
  · obtain rfl : c = [] := by cases c <;> cases s <;> simp at h <;> grind
    --> ⊢ nrm w (dY m v (Ton []) s d) ≤ |vx_base w m a (vx_rep (low s) (low d)) k|
    exact (nrm_base H hm hv ha hs hd).trans (le_abs_self _)
  --> e : ℕ;  h✝ : ¬(n = 0 ∨ a = 0)
  --> ⊢ nrm w (dY m v (Ton c) s d) ≤ vx_withT w m k (n - 1) a (low s) (low d) (low c - e) + (if e = 0 then 0.19 else 0.21) * vx_withT w m k (n - 1) (a - 1) (low s - e) (low d - e) (low c - e)
  by_cases h0 : c = []
  --> h0 : c = []
  · subst h0; /-> hc : [].Nodup ∧ [].length ≤ n;  h : ∀ f ∈ [], f ∈ s ∧ f ∈ d  ⊢ nrm w (dY m v (Ton []) s d) ≤ vx_withT w m k (n - 1) a (low s) (low d) (low [] - e) + (if e = 0 then 0.19 else 0.21) * vx_withT w m k (n - 1) (a - 1) (low s - e) (low d - e) (low [] - e) -/ exact (ih (n - 1) (by omega) ha hs hd (by simp) h).trans (le_add_of_nonneg_right (mul_nonneg (by positivity) withT_nonneg))
  --> h0 : ¬c = []
  obtain ⟨f, hf, he⟩ : ∃ f ∈ c, e = low [f] := by
    obtain ⟨f, hf⟩ := c.exists_mem_of_ne_nil h0
    --> f : Freq;  hf : f ∈ c
    have := zero_ne_neg
    --> this : 0 ≠ -1
    exact ⟨if 0 ∈ c then 0 else if -1 ∈ c then -1 else f, by clear ih; simp only [e, low]; /-> ⊢ (if 0 ∈ c then 0 else if -1 ∈ c then -1 else f) ∈ c ∧ (if ((if 0 ∈ c then 1 else 0) + if -1 ∈ c then 2 else 0) % 2 = 1 then 1 else (if 0 ∈ c then 1 else 0) + if -1 ∈ c then 2 else 0) = (if 0 ∈ [if 0 ∈ c then 0 else if -1 ∈ c then -1 else f] then 1 else 0) + if -1 ∈ [if 0 ∈ c then 0 else if -1 ∈ c then -1 else f] then 2 else 0 -/ split_ifs <;> grind⟩
  obtain ⟨p, q⟩ := h f hf
  --> p : f ∈ s;  q : f ∈ d
  have ih' := ih (n - 1) (c := c.erase f) (by omega) ha hs hd (by simp [hc.1.erase, hf]; omega) fun _ p => h _ (List.mem_of_mem_erase p)
  --> ih' : nrm w (dY m v (Ton (c.erase f)) s d) ≤ vx_withT w m k (n - 1) a (low s) (low d) (low (c.erase f))
  specialize @ih (n - 1) (by omega) (a - 1) (s.erase f) (d.erase f) (c.erase f) (by omega) (by simp [hs, hs.1.erase, p])
    (by simp [hd, hd.1.erase, q]) (by simp [hc.1.erase, hf]; omega) (by simp +contextual [hc.1.mem_erase_iff, h])
  --> ih : nrm w (dY m v (Ton (c.erase f)) (s.erase f) (d.erase f)) ≤ vx_withT w m k (n - 1) (a - 1) (low (s.erase f)) (low (d.erase f)) (low (c.erase f))
  grw [he, ← low_erase hs.1 p, ← low_erase hd.1 q, ← low_erase hc.1 hf, ← ih, ← ih']
  --> ⊢ nrm w (dY m v (Ton c) s d) ≤ nrm w (dY m v (Ton (c.erase f)) s d) + (if low [f] = 0 then 0.19 else 0.21) * nrm w (dY m v (Ton (c.erase f)) (s.erase f) (d.erase f))
  refine nrm_add (by positivity) fun t => ?_
  --> t : Fin k → Time
  --> ⊢ ‖dY m v (Ton c) s d t‖ ≤ ‖dY m v (Ton (c.erase f)) s d t‖ + … * ‖dY m v (Ton (c.erase f)) (s.erase f) (d.erase f) t‖
  simp only [dY_perm _ t (List.perm_cons_erase p) (List.perm_cons_erase q)]
  --> ⊢ ‖dY m v (Ton c) (f :: s.erase f) (f :: d.erase f) t‖ ≤ ‖dY m v (Ton (c.erase f)) (f :: s.erase f) (f :: d.erase f) t‖ + …
  grw [← T₀_le H.loc H.mean, ← norm_mul, ← norm_add_le]
  --> ⊢ … ≤ ‖… + T₀ f * …‖
  simp only [dY, bd_cons (T := Ton c) (T' := Ton (c.erase f)) (f := f) _ t hs.1.not_mem_erase hd.1.not_mem_erase
    (if_neg hc.1.not_mem_erase) (by simp +contextual [Ton])]
  --> ⊢ ‖comb m v fun u => bd (gu u) (Ton (c.erase f)) (f :: s.erase f) (f :: d.erase f) t + Ton c f * bd (gu u) (Ton (c.erase f)) (s.erase f) (d.erase f) t‖ ≤ ‖(comb m v fun u => bd (gu u) (Ton (c.erase f)) (f :: s.erase f) (f :: d.erase f) t) + T₀ f * comb m v fun u => bd (gu u) (Ton (c.erase f)) (s.erase f) (d.erase f) t‖
  rw [Ton, if_pos hf]; refine (congrArg _ ?_).le; unfold comb; split <;> ring

omit H hm hv ha in
theorem worst_le {i r : ℕ} {B : ℝ} : vx_worst w m a r k i ≤ B ↔ 0 ≤ B ∧ ∀ j < i, vx_rep (j % 4) (j / 4) = r →
    vx_withT w m k (a + vx_pop (vx_and (j % 4) (j / 4)) - max (vx_pop (j % 4)) (vx_pop (j / 4))) a (j % 4) (j / 4) (vx_and (j % 4) (j / 4)) ≤ B := by
  induction i with
  --> ⊢ vx_worst w m a r k 0 ≤ B ↔ 0 ≤ B ∧ ∀ j < 0, …
  | zero => simp [vx_worst]
  --> ih : vx_worst w m a r k i ≤ B ↔ 0 ≤ B ∧ ∀ j < i, vx_rep (j % 4) (j / 4) = r → vx_withT w m k (a + vx_pop (vx_and (j % 4) (j / 4)) - max (vx_pop (j % 4)) (vx_pop (j / 4))) a (j % 4) (j / 4) (vx_and (j % 4) (j / 4)) ≤ B
  --> ⊢ vx_worst w m a r k (i + 1) ≤ B ↔ 0 ≤ B ∧ ∀ j < i + 1, …
  | succ i ih => rw [vx_worst, if_neg (by simp), max_le_iff, Nat.forall_lt_succ_right, Nat.add_sub_cancel, ih]; split_ifs <;> tauto

theorem nrm_spin (hs : s.length = a) (hd : d.length = a) : nrm w (dY (k := k) m v T₀ s d) ≤ vx_spin w m a (vx_rep (low s) (low d)) k := by
  obtain ⟨h0, h1⟩ := worst_le.1 (le_refl (vx_spin w m a (vx_rep (low s) (low d)) k))
  --> h0 : 0 ≤ vx_spin w m a (vx_rep (low s) (low d)) k
  --> h1 : ∀ j < 16, vx_rep (j % 4) (j / 4) = vx_rep (low s) (low d) → vx_withT w m k (a + vx_pop (vx_and (j % 4) (j / 4)) - max (vx_pop (j % 4)) (vx_pop (j / 4))) a (j % 4) (j / 4) (vx_and (j % 4) (j / 4)) ≤ vx_spin w m a (vx_rep (low s) (low d)) k
  by_cases h : s.Nodup ∧ d.Nodup
  swap; /-> h : ¬(s.Nodup ∧ d.Nodup) -/ exact nrm_le fun t => by simpa [dY, comb, bd_dup _ t h]
  --> h : s.Nodup ∧ d.Nodup
  have := low_lt s; have := low_lt d
  --> this✝ : low s < 4;  this : low d < 4
  specialize h1 (low s + 4 * low d) (by omega)
  --> h1 : vx_rep ((low s + 4 * low d) % 4) ((low s + 4 * low d) / 4) = vx_rep (low s) (low d) → vx_withT w m k (a + vx_pop (vx_and ((low s + 4 * low d) % 4) ((low s + 4 * low d) / 4)) - max (vx_pop ((low s + 4 * low d) % 4)) (vx_pop ((low s + 4 * low d) / 4))) a ((low s + 4 * low d) % 4) ((low s + 4 * low d) / 4) (vx_and ((low s + 4 * low d) % 4) ((low s + 4 * low d) / 4)) ≤ …
  have e : vx_and (low s) (low d) = low (s ∩ d) := by simp only [low, List.mem_inter_iff, ite_and]; /-> ⊢ vx_and ((if 0 ∈ s then 1 else 0) + if -1 ∈ s then 2 else 0) ((if 0 ∈ d then 1 else 0) + if -1 ∈ d then 2 else 0) = (if 0 ∈ s then if 0 ∈ d then 1 else 0 else 0) + if -1 ∈ s then if -1 ∈ d then 2 else 0 else 0 -/ split_ifs <;> rfl
  rw [show (low s + 4 * low d) % 4 = low s by omega, show (low s + 4 * low d) / 4 = low d by omega, e] at h1
  --> h1 : vx_rep (low s) (low d) = vx_rep (low s) (low d) → vx_withT w m k (a + vx_pop (low (s ∩ d)) - max (vx_pop (low s)) (vx_pop (low d))) a (low s) (low d) (low (s ∩ d)) ≤ …
  refine (nrm_congr 1 fun t => ?_).trans_le ((nrm_withT H hm hv ha ⟨h.1, hs⟩ ⟨h.2, hd⟩ ⟨h.1.inter d, ?_⟩ (by simp)).trans (h1 rfl))
  --> t : Fin k → Time  ⊢ ‖dY m v T₀ s d t‖ = ‖dY m v (Ton (s ∩ d)) s d (1 t)‖
  · simp [dY, bd_congr (s := s) (d := d) (T := Ton (s ∩ d)) (T' := T₀) _ t (by simp +contextual [Ton])]
  --> ⊢ (s ∩ d).length ≤ a + vx_pop (low (s ∩ d)) - max (vx_pop (low s)) (vx_pop (low d))
  have key (l : List Freq) (hl : s ∩ d ⊆ l) : (s ∩ d).length + vx_pop (low l) ≤ l.length + vx_pop (low (s ∩ d)) := by
    have : #((s ∩ d).toFinset \ {0, -1}) ≤ #(l.toFinset \ {0, -1}) := by gcongr; /-> ⊢ (s ∩ d).toFinset ⊆ l.toFinset -/ exact Multiset.toFinset_subset.2 hl
    grw [← List.toFinset_card_of_nodup (h.1.inter d), ← l.toFinset_card_le, ← card_sdiff_add_card_inter _ {0, -1}, ← card_sdiff_add_card_inter l.toFinset {0, -1}]
    --> ⊢ #((s ∩ d).toFinset \ {0, -1}) + #((s ∩ d).toFinset ∩ {0, -1}) + vx_pop (low l) ≤ #(l.toFinset \ {0, -1}) + #(l.toFinset ∩ {0, -1}) + vx_pop (low (s ∩ d))
    rw [pop_low, pop_low, inter_comm, inter_comm l.toFinset]; /-> ⊢ #((s ∩ d).toFinset \ {0, -1}) + #({0, -1} ∩ (s ∩ d).toFinset) + #({0, -1} ∩ l.toFinset) ≤ #(l.toFinset \ {0, -1}) + #({0, -1} ∩ l.toFinset) + #({0, -1} ∩ (s ∩ d).toFinset) -/ omega
  have := key s List.inter_subset_left; have := key d List.inter_subset_right; /-> this✝ : (s ∩ d).length + vx_pop (low s) ≤ s.length + vx_pop (low (s ∩ d));  this : (s ∩ d).length + vx_pop (low d) ≤ d.length + vx_pop (low (s ∩ d)) -/ omega

omit hv in
theorem sup0_large (hk : 64 ≤ k) : |vx_sup0 m a n k| ≤ (2 * k) ^ 6 * (k * k * (√k / 8) ^ k) := by
  obtain ⟨e0, e1⟩ := H.sup.1 m hm
  --> e0 : 0 ≤ vx_eps m;  e1 : vx_eps m ≤ 5e-3
  unfold vx_sup0; split_ifs with h
  --> h : k < a ∨ a < n ∨ k = a ∧ m ≠ 0  ⊢ |0| ≤ (2 * ↑k) ^ 6 * (↑k * ↑k * (√↑k / 8) ^ k)
  · rw [abs_zero]; /-> ⊢ 0 ≤ (2 * ↑k) ^ 6 * (↑k * ↑k * (√↑k / 8) ^ k) -/ positivity
  --> h : ¬(k < a ∨ a < n ∨ k = a ∧ m ≠ 0)
  --> ⊢ |vx_best m a n k 6| ≤ (2 * ↑k) ^ 6 * (↑k * ↑k * (√↑k / 8) ^ k)
  have (i : ℕ) : 0 ≤ vx_best m a n k i := by fun_induction vx_best <;> simp only [vx_mix, vx_had] <;> positivity
  have hk' : (64 : ℝ) ≤ k := mod_cast hk
  have h8 : 1 ≤ √k / 8 := by linarith [Real.le_sqrt_of_sq_le (x := 8) (y := k) (by linarith)]
  have hj : 0.9 * √k ≤ √(k - a : ℕ) := Real.le_sqrt_of_sq_le <| by
    --> ⊢ (0.9 * √↑k) ^ 2 ≤ ↑(k - a)
    rw [mul_pow, Real.sq_sqrt (by simp), Nat.cast_sub (by omega)]; rify at ha; /-> ha : ↑a < 7  ⊢ 0.9 ^ 2 * ↑k ≤ ↑k - ↑a -/ linarith
  grw [abs_of_nonneg (this 6), vx_best, if_neg (by omega), min_le_left, show ((6 : ℕ) : ℝ) / 6 = 1 by simp, vx_mix, div_le_self]
  rotate_left; unfold vx_had; positivity; /-> ⊢ 1 ≤ if 1 < k then 1 + 1 ^ k else 1 -/ split_ifs <;> simp
  --> ⊢ √(((1 - 1) ^ 2 * ↑k + 1 * (4.57 + 1e-5 * ↑k)) ^ n * ((1 + 1) ^ 2 * ↑k) ^ (a - n) * ↑k ^ a) * vx_had m (k - a) (√((1 - 1) ^ 2 * ↑k * (0.265 * ↑k - 0.25) + 1 * (0.605 * ↑k + 0.115 + 14e-5 * ↑k * ↑k))) ((1 + 1) * (↑k * vx_eps m)) ≤ …
  gcongr ?_ * ?_
  --> ⊢ 0 ≤ vx_had m (k - a) (√((1 - 1) ^ 2 * ↑k * (0.265 * ↑k - 0.25) + 1 * (0.605 * ↑k + 0.115 + 14e-5 * ↑k * ↑k))) ((1 + 1) * (↑k * vx_eps m))
  · unfold vx_had; /-> ⊢ 0 ≤ if m = 0 then (√… / √↑(k - a)) ^ (k - a) else if k - a = 0 then 0 else √↑(k - a) * ((1 + 1) * (↑k * vx_eps m)) * ((√((1 - 1) ^ 2 * ↑k * (0.265 * ↑k - 0.25) + 1 * (0.605 * ↑k + 0.115 + 14e-5 * ↑k * ↑k)) + (1 + 1) * (↑k * vx_eps m)) / √↑(k - a)) ^ (k - a - 1) -/ positivity
  --> ⊢ √(((1 - 1) ^ 2 * ↑k + 1 * (4.57 + 1e-5 * ↑k)) ^ n * ((1 + 1) ^ 2 * ↑k) ^ (a - n) * ↑k ^ a) ≤ (2 * ↑k) ^ 6
  · grw [Real.sqrt_le_left (by positivity), ← pow_le_pow_right₀ (a := (2 * k : ℝ)) (by linarith) (Nat.le_of_lt_succ ha),
      show (1 - 1) ^ 2 * k + 1 * (4.57 + 0.00001 * k) ≤ (1 + 1) ^ 2 * (k : ℝ) by linarith, pow_mul_pow_sub _ (by omega), ← mul_pow, pow_right_comm]
    --> ⊢ ((1 + 1) ^ 2 * ↑k * ↑k) ^ a ≤ ((2 * ↑k) ^ 2) ^ a
    gcongr; /-> ⊢ (1 + 1) ^ 2 * ↑k * ↑k ≤ (2 * ↑k) ^ 2 -/ linarith
  --> ⊢ … ≤ ↑k * ↑k * (√↑k / 8) ^ k
  generalize hF : Real.sqrt (_ + _) = f
  --> f : ℝ
  --> hF : √((1 - 1) ^ 2 * ↑k * (0.265 * ↑k - 0.25) + 1 * (0.605 * ↑k + 0.115 + 14e-5 * ↑k * ↑k)) = f
  --> ⊢ vx_had m (k - a) f ((1 + 1) * (↑k * vx_eps m)) ≤ ↑k * ↑k * (√↑k / 8) ^ k
  have f0 : 0 ≤ f := by simp [← hF]
  have f1 : f ≤ k / 10 := hF ▸ Real.sqrt_le_iff.2 ⟨by positivity, by nlinarith only [hk']⟩
  have key : (f + (1 + 1) * (k * vx_eps m)) / √(k - a : ℕ) ≤ √k / 8 := by
    grw [f1, e1, ← hj]; field_simp; rw [Real.sq_sqrt (by simp)]; /-> ⊢ ↑k * (1 + 10 * (1 + 1) * 5e-3) * 8 ≤ 10 * 0.9 * ↑k -/ linarith
  unfold vx_had; split_ifs
  --> h✝ : m = 0  ⊢ (f / √↑(k - a)) ^ (k - a) ≤ ↑k * ↑k * (√↑k / 8) ^ k
  · grw [le_add_of_nonneg_right (a := f) (b := (1 + 1) * (k * vx_eps m)) (by positivity), key, pow_le_pow_right₀ h8 (k.sub_le a)]
    --> ⊢ (√↑k / 8) ^ k ≤ ↑k * ↑k * (√↑k / 8) ^ k
    exact le_mul_of_one_le_left (by positivity) (by nlinarith only [hk'])
  --> h✝¹ : ¬m = 0;  h✝ : k - a = 0  ⊢ 0 ≤ ↑k * ↑k * (√↑k / 8) ^ k
  · positivity
  --> h✝¹ : ¬m = 0;  h✝ : ¬k - a = 0
  --> ⊢ √↑(k - a) * ((1 + 1) * (↑k * vx_eps m)) * ((f + (1 + 1) * (↑k * vx_eps m)) / √↑(k - a)) ^ (k - a - 1) ≤ ↑k * ↑k * (√↑k / 8) ^ k
  · grw [key]; gcongr ?_ * ?_ * _ ^ ?_
    --> ⊢ √↑(k - a) ≤ ↑k
    exacts [Real.sqrt_le_iff.2 ⟨by simp, mod_cast (k.sub_le a).trans (Nat.le_self_pow (by simp) k)⟩, by grw [e1]; linarith, by omega]

omit hv in
theorem spin_large (hk : 64 ≤ k) (r : ℕ) : vx_spin 0 m a r k ≤ 2 ^ 9 * ((2 * k) ^ 6 * (k * k * (√k / 8) ^ k)) := by
  have (n y z x : ℕ) : vx_withT 0 m k n a y z x ≤ 2 ^ n * ((2 * k) ^ 6 * (k * k * (√k / 8) ^ k)) := by
    fun_induction vx_withT with
    --> h✝ : n = 0 ∨ a = 0
    --> ⊢ |vx_base 0 m a (vx_rep y✝ z✝) k| ≤ 2 ^ n * ((2 * ↑k) ^ 6 * (↑k * ↑k * (√↑k / 8) ^ k))
    | case1 n a => grw [vx_base, if_pos (.inl rfl), sup0_large H hm ha hk, ← n.zero_le] <;> simp
    | case2 n a y z x e h p q =>
      --> e : ℕ;  h : ¬(n = 0 ∨ a = 0)
      --> p : a < 7 → vx_withT 0 m k (n - 1) a y z (x - e) ≤ 2 ^ (n - 1) * ((2 * ↑k) ^ 6 * (↑k * ↑k * (√↑k / 8) ^ k))
      --> q : a - 1 < 7 → vx_withT 0 m k (n - 1) (a - 1) (y - e) (z - e) (x - e) ≤ 2 ^ (n - 1) * ((2 * ↑k) ^ 6 * (↑k * ↑k * (√↑k / 8) ^ k))
      --> ⊢ vx_withT 0 m k (n - 1) a y z (x - e) + (if e = 0 then 0.19 else 0.21) * vx_withT 0 m k (n - 1) (a - 1) (y - e) (z - e) (x - e) ≤ …
      grw [p ha, q (by omega), ← pow_sub_one_mul (n := n) (by omega), ← one_add_mul, mul_comm (2 ^ _) (2 : ℝ), mul_assoc 2]
      --> ⊢ (1 + if e = 0 then 0.19 else 0.21) * (2 ^ (n - 1) * …) ≤ 2 * (2 ^ (n - 1) * ((2 * ↑k) ^ 6 * (↑k * ↑k * (√↑k / 8) ^ k)))
      gcongr; /-> ⊢ (1 + if e = 0 then 0.19 else 0.21) ≤ 2 -/ split_ifs <;> norm_num
  refine worst_le.2 ⟨by positivity, fun j hj _ => (this ..).trans ?_⟩
  --> j : ℕ;  hj : j < 16;  x✝ : vx_rep (j % 4) (j / 4) = r
  --> ⊢ 2 ^ (a + vx_pop (vx_and (j % 4) (j / 4)) - max (vx_pop (j % 4)) (vx_pop (j / 4))) * … ≤ 2 ^ 9 * ((2 * ↑k) ^ 6 * (↑k * ↑k * (√↑k / 8) ^ k))
  gcongr; simp; unfold vx_pop vx_and; /-> ⊢ a + ((min (j % 4 % 2) (j / 4 % 2) + 2 * min (j % 4 / 2) (j / 4 / 2)) % 2 + (min (j % 4 % 2) (j / 4 % 2) + 2 * min (j % 4 / 2) (j / 4 / 2)) / 2) - max (j % 4 % 2 + j % 4 / 2) (j / 4 % 2 + j / 4 / 2) ≤ 9 -/ omega

end
end Hub.Oracle
end

section -- Hub.Oracle.Series
/-! The moment as a series of averages over times, and the bounds on its terms. -/

namespace Hub.Oracle
noncomputable section
open Numerics Matrix Finset
open scoped ComplexConjugate

open Model

variable {k m q n : ℕ} {ν : Legs}

def pr2 (g g' : Freq → ℂ) (ν : Legs) (t : Fin k → Time) : ℂ := bd g T₀ (ν 0) (ν 1) t * bd g' T₀ (ν 2) (ν 3) t

def model (m : ℕ) (F : (Freq → ℂ) → (Freq → ℂ) → ℂ) : ℂ := onn m / 2 * (F (gu (2 * m)) (gu (2 * m + 1)) + F (gu (2 * m + m / 4)) (gu (2 * m + (1 - m / 4))))

def itg (m : ℕ) (ν : Legs) (t : Fin k → Time) : ℂ := pr2 (gu 0) (gu 0) ν t - model m (pr2 · · ν t)

def target (m : ℕ) (ν : Legs) : ℂ := moment g₀ T₀ ν - model m (ED.moment₂ · · T₀ ν)

def coef (m : ℕ) (ν : Legs) (k : ℕ) : ℂ := (-1) ^ k * vx_uk k * ((∑ t : Fin k → Time, itg m ν t) / M ^ k)

theorem moment_series (g g' : Freq → ℂ) (h : M < n) :
    ED.moment₂ g g' T₀ ν = ∑ k ∈ range n, (-1) ^ k * vx_uk k * ((∑ t : Fin k → Time, pr2 g g' ν t) / M ^ k) := by
  rw [ED.moment₂, ← sum_fiberwise_of_maps_to (g := card) (t := range n) fun S _ => mem_range.2 (S.card_le_univ.trans_lt (by simpa))]
  --> ⊢ ∑ j ∈ range n, ∑ i with #i = j, (-↑coupling) ^ #i * border g T₀ i (ν 0) (ν 1) * border g' T₀ i (ν 2) (ν 3) = …
  refine sum_congr rfl fun k _ => ?_
  --> k : ℕ;  x✝ : k ∈ range n  ⊢ ∑ i with #i = k, … = …
  rw [Fock.sum_injective _ (fun S => border g T₀ S (ν 0) (ν 1) * border g' T₀ S (ν 2) (ν 3)) (by simp +contextual [pr2, bd])
    (by simp +contextual [pr2, bd]), mul_sum, sum_div, mul_sum]
  --> ⊢ … = ∑ i ∈ powersetCard (Fintype.card (Fin k)) univ, (-1) ^ k * ↑(vx_uk k) * (↑(Fintype.card (Fin k)).factorial * (border g T₀ i (ν 0) (ν 1) * border g' T₀ i (ν 2) (ν 3)) / ↑M ^ k)
  refine sum_congr (by simp) fun S hS => ?_
  --> S : Finset Time;  hS : S ∈ powersetCard (Fintype.card (Fin k)) univ
  --> ⊢ (-↑coupling) ^ #S * border g T₀ S (ν 0) (ν 1) * border g' T₀ S (ν 2) (ν 3) = (-1) ^ k * ↑(vx_uk k) * (↑(Fintype.card (Fin k)).factorial * (border g T₀ S (ν 0) (ν 1) * border g' T₀ S (ν 2) (ν 3)) / ↑M ^ k)
  simp at hS; rw [neg_pow]; simp [hS, vx_uk, coupling]; field_simp [k.factorial_ne_zero]; /-> hS : #S = k  ⊢ (9 / (5 * ↑M)) ^ k * border g T₀ S (ν 0) (ν 1) * border g' T₀ S (ν 2) (ν 3) = border g T₀ S (ν 0) (ν 1) * border g' T₀ S (ν 2) (ν 3) * 1.8 ^ k / ↑M ^ k -/ ring

theorem target_series (h : M < n) : target m ν = ∑ k ∈ range n, coef m ν k := by
  simp only [target, model, show moment g₀ = ED.moment₂ g₀ g₀ from rfl, moment_series _ _ h]
  --> ⊢ ∑ k ∈ range n, (-1) ^ k * ↑(vx_uk k) * ((∑ t, pr2 g₀ g₀ ν t) / ↑M ^ k) - onn m / 2 * (∑ k ∈ range n, (-1) ^ k * ↑(vx_uk k) * ((∑ t, pr2 (gu (2 * m)) (gu (2 * m + 1)) ν t) / ↑M ^ k) + ∑ k ∈ range n, (-1) ^ k * ↑(vx_uk k) * ((∑ t, pr2 (gu (2 * m + m / 4)) (gu (2 * m + (1 - m / 4))) ν t) / ↑M ^ k)) = ∑ k ∈ range n, coef m ν k
  rw [← sum_add_distrib, mul_sum, ← sum_sub_distrib]
  --> ⊢ ∑ x ∈ range n, ((-1) ^ x * ↑(vx_uk x) * ((∑ t, pr2 g₀ g₀ ν t) / ↑M ^ x) - onn m / 2 * ((-1) ^ x * ↑(vx_uk x) * (… / ↑M ^ x) + (-1) ^ x * ↑(vx_uk x) * (… / ↑M ^ x))) = ∑ k ∈ range n, coef m ν k
  simp only [coef, itg, model, sum_add_distrib (s := univ), gu_low (u := 0) (by simp), sum_sub_distrib (s := univ), ← mul_sum (s := univ)]
  --> ⊢ … = ∑ k ∈ range n, (-1) ^ k * ↑(vx_uk k) * ((∑ x, pr2 g₀ g₀ ν x - onn m / 2 * (∑ x, pr2 (gu (2 * m)) (gu (2 * m + 1)) ν x + ∑ x, pr2 (gu (2 * m + m / 4)) (gu (2 * m + (1 - m / 4))) ν x)) / ↑M ^ k)
  exact sum_congr rfl fun _ _ => by ring

structure Kind (q : ℕ) (ν : Legs) : Prop where
  lt : q < 14406
  len : (ν 0).length = q / 343 % 7 ∧ (ν 1).length = q / 343 % 7 ∧ (ν 2).length = q / 49 % 7 ∧ (ν 3).length = q / 49 % 7
  up : vx_rep (low (ν 0)) (low (ν 1)) = q / 7 % 7
  dn : vx_rep (low (ν 2)) (low (ν 3)) = q % 7

theorem uk_pos (k : ℕ) : 0 < vx_uk k := by unfold vx_uk; /-> ⊢ 0 < 1.8 ^ k / ↑k.factorial -/ positivity

theorem nrm_nonneg (w : ℕ) (F : (Fin k → Time) → ℂ) : 0 ≤ nrm w F := by unfold nrm; /-> ⊢ 0 ≤ if w = 0 then ‖F‖ else √(sqn F) / √(↑M ^ k) -/ positivity

variable (H : Given) (K : Kind q ν) (hm : m < 6)
include H hm

theorem term_large (hk : 64 ≤ k) : vx_term 0 m q k ≤ 1e23 * 4⁻¹ ^ k := by
  have h0 (m a r : ℕ) : 0 ≤ vx_spin 0 m a r k := (worst_le.1 le_rfl).1
  have h (m a r : ℕ) (hm : m < 6) := spin_large H hm (a.mod_lt (y := 7) (by simp)) hk r
  --> h : ∀ (m a r : ℕ), m < 6 → vx_spin 0 m (a % 7) r k ≤ 2 ^ 9 * ((2 * ↑k) ^ 6 * (↑k * ↑k * (√↑k / 8) ^ k))
  have := uk_pos k
  --> this : 0 < vx_uk k
  have h1 := Real.pow_div_factorial_le_exp k (by simp)
  --> h1 : ∀ (n : ℕ), ↑k ^ n / ↑n.factorial ≤ Real.exp ↑k
  refine le_trans (b := vx_uk k * (3 * (2 ^ 9 * ((2 * k) ^ 6 * (k * k * (√k / 8) ^ k))) ^ 2)) ?_ ?_
  --> ⊢ vx_term 0 m q k ≤ vx_uk k * (3 * (2 ^ 9 * ((2 * ↑k) ^ 6 * (↑k * ↑k * (√↑k / 8) ^ k))) ^ 2)
  · have p (m m' : ℕ) (hm hm') := mul_le_mul (h m (q / 343) (q / 7 % 7) hm) (h m' (q / 49) (q % 7) hm') (h0 ..) (by positivity)
    --> p : ∀ (m m' : ℕ), m < 6 → m' < 6 → vx_spin 0 m (q / 343 % 7) (q / 7 % 7) k * vx_spin 0 m' (q / 49 % 7) (q % 7) k ≤ 2 ^ 9 * ((2 * ↑k) ^ 6 * (↑k * ↑k * (√↑k / 8) ^ k)) * (2 ^ 9 * ((2 * ↑k) ^ 6 * (↑k * ↑k * (√↑k / 8) ^ k)))
    unfold vx_term; dsimp only; gcongr
    generalize (2 : ℝ) ^ 9 * _ = B at *
    --> B : ℝ;  h : ∀ (m a r : ℕ), m < 6 → vx_spin 0 m (a % 7) r k ≤ B
    --> p : ∀ (m m' : ℕ), m < 6 → m' < 6 → … ≤ B * B  ⊢ (long)
    split_ifs <;> (try grw [min_le_left]) <;> linarith [p 0 0 (by simp) (by simp), sq_nonneg B, p m 0 hm (by simp), p 0 m (by simp) hm, p m m hm hm]
  --> ⊢ vx_uk k * (3 * (2 ^ 9 * ((2 * ↑k) ^ 6 * (↑k * ↑k * (√↑k / 8) ^ k))) ^ 2) ≤ 1e23 * 4⁻¹ ^ k
  refine le_of_eq_of_le (b := 3 * 2 ^ 30 * Nat.factorial 16 * ((1.8 * (√k ^ 2 / k) / 64) ^ k * (k ^ 16 / Nat.factorial 16) * (k ^ k / k.factorial))) ?_ ?_
  --> ⊢ … = 3 * 2 ^ 30 * ↑(Nat.factorial 16) * ((1.8 * (√↑k ^ 2 / ↑k) / 64) ^ k * (↑k ^ 16 / ↑(Nat.factorial 16)) * (↑k ^ k / ↑k.factorial))
  · simp only [vx_uk, mul_pow, div_pow, pow_right_comm _ k 2]; field_simp; /-> ⊢ 64 ^ k = (8 ^ 2) ^ k -/ ring
  --> ⊢ 3 * 2 ^ 30 * ↑(Nat.factorial 16) * ((1.8 * (√↑k ^ 2 / ↑k) / 64) ^ k * (↑k ^ 16 / ↑(Nat.factorial 16)) * (↑k ^ k / ↑k.factorial)) ≤ 1e23 * 4⁻¹ ^ k
  grw [h1, h1, Real.sq_sqrt (by simp), div_self_le_one, ← Real.exp_one_pow, ← mul_pow, ← mul_pow, Real.exp_one_lt_d9, Real.exp_one_lt_d9]
  --> ⊢ 3 * 2 ^ 30 * ↑(Nat.factorial 16) * (1.8 * 1 / 64 * 2.7182818286 * 2.7182818286) ^ k ≤ 1e23 * 4⁻¹ ^ k
  gcongr <;> norm_num [Nat.factorial]

include K

theorem itg_le (w : ℕ) (c : (Fin k → Time) → ℝ) (h0 : ∀ t, 0 ≤ c t)
    (h : ∀ F G : (Fin k → Time) → ℂ, ∑ t, c t * (‖F t‖ * ‖G t‖) ≤ nrm w F * nrm w G) :
    vx_uk k * ∑ t, c t * ‖itg m ν t‖ ≤ vx_term w m q k := by
  have p (m v m' v' : ℕ) (e : m < 6 ∧ v < 2 ∧ m' < 6 ∧ v' < 2) := (h _ _).trans (mul_le_mul (nrm_spin H e.1 e.2.1 (by omega) K.len.1 K.len.2.1)
    (nrm_spin H e.2.2.1 e.2.2.2 (by omega) K.len.2.2.1 K.len.2.2.2) (nrm_nonneg ..) (worst_le.1 le_rfl).1)
  --> p : ∀ (m v m' v' : ℕ), m < 6 ∧ v < 2 ∧ m' < 6 ∧ v' < 2 → ∑ t, c t * (‖dY m v T₀ (ν 0) (ν 1) t‖ * ‖dY m' v' T₀ (ν 2) (ν 3) t‖) ≤ vx_spin w m (q / 343 % 7) (vx_rep (low (ν 0)) (low (ν 1))) k * vx_spin w m' (q / 49 % 7) (vx_rep (low (ν 2)) (low (ν 3))) k
  rw [K.up, K.dn] at p
  --> p : ∀ (m v m' v' : ℕ), m < 6 ∧ v < 2 ∧ m' < 6 ∧ v' < 2 → … ≤ vx_spin w m (q / 343 % 7) (q / 7 % 7) k * vx_spin w m' (q / 49 % 7) (q % 7) k
  unfold vx_term; extract_lets x y
  --> x y : ℕ → ℝ
  --> ⊢ vx_uk k * ∑ t, c t * ‖itg m ν t‖ ≤ vx_uk k * if m = 0 then x 0 * y 0 else if m = 1 then 0 else x m * y m + if m < 4 then x m * y 0 + x 0 * y m else min (x m * y 0 + x 0 * y m) ((x 1 * y 0 + x 0 * y 1) / vx_rho (m - 4) ^ 2)
  refine mul_le_mul_of_nonneg_left ?_ (uk_pos k).le
  --> ⊢ ∑ t, c t * ‖itg m ν t‖ ≤ …
  have key (n u v u' v' : ℕ) (r : ℝ) (e : n < 6 ∧ u < 2 ∧ v < 2 ∧ u' < 2 ∧ v' < 2) (h : ∀ t : Fin k → Time,
      letI P m v m' v' := dY m v T₀ (ν 0) (ν 1) t * dY m' v' T₀ (ν 2) (ν 3) t
      itg m ν t * 2 = (P n u 0 0 + P n u' 0 0 + P 0 0 n v + P 0 0 n v') / r ^ 2 - P m 0 m 1 - P m (m / 4) m (1 - m / 4)) :
      ∑ t, c t * ‖itg m ν t‖ ≤ x m * y m + (x n * y 0 + x 0 * y n) / r ^ 2 := by
    have := sum_le_sum (s := univ) fun t _ => mul_le_mul_of_nonneg_left ((congrArg norm (h t)).trans_le (norm_sub_le_of_le (norm_sub_le_of_le
      (norm_mul_le_of_le (a₂ := (r ^ 2 : ℂ)⁻¹) norm_add₄_le le_rfl) le_rfl) le_rfl)) (h0 t)
    simp only [norm_mul, ← mul_assoc _ _ ‖(2 : ℂ)‖, ← mul_assoc _ _ ‖(_ : ℂ)⁻¹‖, mul_add, sum_add_distrib, ← sum_mul] at this
    iterate 6 grw [p _ _ _ _ (by omega)] at this
    simp at this; simp only [x, y]; /-> ⊢ ∑ t, c t * ‖itg m ν t‖ ≤ vx_spin w m (q / 343 % 7) (q / 7 % 7) k * vx_spin w m (q / 49 % 7) (q % 7) k + (vx_spin w n (q / 343 % 7) (q / 7 % 7) k * vx_spin w 0 (q / 49 % 7) (q % 7) k + vx_spin w 0 (q / 343 % 7) (q / 7 % 7) k * vx_spin w n (q / 49 % 7) (q % 7) k) / r ^ 2 -/ linear_combination this / 2
  split_ifs with e0 e1 e4
  --> e0 : m = 0  ⊢ ∑ t, c t * ‖itg m ν t‖ ≤ x 0 * y 0
  · simpa [itg, model, pr2, dY, comb, onn, e0] using p 0 0 0 0
  --> e0 : ¬m = 0;  e1 : m = 1  ⊢ ∑ t, c t * ‖itg m ν t‖ ≤ 0
  · simp [itg, model, e1, gu_low, onn, ← two_mul]
  --> e0 : ¬m = 0;  e1 : ¬m = 1;  e4 : m < 4
  --> ⊢ ∑ t, c t * ‖itg m ν t‖ ≤ x m * y m + (x m * y 0 + x 0 * y m)
  all_goals have := key m 0 1 (m / 4) (1 - m / 4) 1 (by omega) fun t => by simp [itg, model, pr2, dY, comb, onn, e0, e1]; ring
  --> this : ∑ t, c t * ‖itg m ν t‖ ≤ x m * y m + (x m * y 0 + x 0 * y m) / 1 ^ 2
  · simpa using this
  --> e4 : ¬m < 4;  this : ∑ t, c t * ‖itg m ν t‖ ≤ x m * y m + (x m * y 0 + x 0 * y m) / 1 ^ 2
  --> ⊢ ∑ t, c t * ‖itg m ν t‖ ≤ x m * y m + min (x m * y 0 + x 0 * y m) ((x 1 * y 0 + x 0 * y 1) / vx_rho (m - 4) ^ 2)
  rw [add_min]
  --> ⊢ ∑ t, c t * ‖itg m ν t‖ ≤ min (x m * y m + (x m * y 0 + x 0 * y m)) (x m * y m + (x 1 * y 0 + x 0 * y 1) / vx_rho (m - 4) ^ 2)
  refine le_min (by simpa using this) (key 1 (m - 4) (m - 4) (m - 4) (m - 4) _ (by omega) fun t => ?_)
  --> t : Fin k → Time  ⊢ (long)
  have := (one_pos.trans (H.sup.2.2.2.2.2.2.1 (m - 4) (by omega)).1).ne'
  --> this : vx_rho (m - 4) ≠ 0  ⊢ (long)
  obtain rfl | rfl : m = 4 ∨ m = 5 := by omega
  all_goals simp [itg, model, pr2, dY, comb, onn] at this ⊢; field [this]

theorem itg_sup (t : Fin k → Time) : vx_uk k * ‖itg m ν t‖ ≤ vx_term 0 m q k := by
  simpa using itg_le H K hm 0 (if · = t then 1 else 0) (fun _ => by positivity) fun F G => by
    --> F G : (Fin k → Time) → ℂ
    --> ⊢ ∑ t_1, (if t_1 = t then 1 else 0) * (‖F t_1‖ * ‖G t_1‖) ≤ nrm 0 F * nrm 0 G
    simp [nrm]; /-> ⊢ ‖F t‖ * ‖G t‖ ≤ ‖F‖ * ‖G‖ -/ gcongr <;> exact norm_le_pi_norm _ t

theorem coef_le (w : ℕ) : ‖coef m ν k‖ ≤ vx_term w m q k := by
  have := M_pos; have := uk_pos k
  --> this✝ : 0 < M;  this : 0 < vx_uk k
  grw [← itg_le H K hm w (fun _ => (M ^ k)⁻¹) (by simp) fun F G => ?_]
  --> ⊢ ‖coef m ν k‖ ≤ vx_uk k * ∑ t, (↑M ^ k)⁻¹ * ‖itg m ν t‖
  · simp [coef, abs_of_pos this, ← mul_sum]; /-> ⊢ vx_uk k * (‖∑ t, itg m ν t‖ / ↑M ^ k) ≤ vx_uk k * ((↑M ^ k)⁻¹ * ∑ i, ‖itg m ν i‖) -/ grw [norm_sum_le, div_eq_inv_mul]
  --> F G : (Fin k → Time) → ℂ  ⊢ ∑ t, (↑M ^ k)⁻¹ * (‖F t‖ * ‖G t‖) ≤ nrm w F * nrm w G
  rw [← mul_sum, nrm, nrm]; split_ifs
  --> h✝ : w = 0  ⊢ (↑M ^ k)⁻¹ * ∑ i, ‖F i‖ * ‖G i‖ ≤ ‖F‖ * ‖G‖
  · grw [norm_le_pi_norm F, norm_le_pi_norm G]; /-> ⊢ (↑M ^ k)⁻¹ * ∑ i, ‖F‖ * ‖G‖ ≤ ‖F‖ * ‖G‖ -/ simp [M_pos.ne']
  --> h✝ : ¬w = 0  ⊢ (↑M ^ k)⁻¹ * ∑ i, ‖F i‖ * ‖G i‖ ≤ √(sqn F) / √(↑M ^ k) * (√(sqn G) / √(↑M ^ k))
  · grw [Real.sum_mul_le_sqrt_mul_sqrt, div_mul_div_comm, Real.mul_self_sqrt (by simp), div_eq_inv_mul]; /-> ⊢ (↑M ^ k)⁻¹ * (√(∑ i, ‖F i‖ ^ 2) * √(∑ i, ‖G i‖ ^ 2)) ≤ (↑M ^ k)⁻¹ * (√(sqn F) * √(sqn G)) -/ rfl

theorem target_sub_le (w : ℕ) (hn : n ≤ 64) :
    ‖target m ν - ∑ k ∈ range n, coef m ν k‖ ≤ ∑ k ∈ range (64 - n), vx_term w m q (n + k) + 1e-15 := by
  grw [target_series (n := n + (64 - n) + M) (by omega), sum_range_add, sum_range_add, add_assoc, add_sub_cancel_left, norm_add_le, norm_sum_le]
  --> ⊢ ∑ i ∈ range (64 - n), ‖coef m ν (n + i)‖ + ‖∑ x ∈ range M, coef m ν (n + (64 - n) + x)‖ ≤ …
  gcongr; /-> i : ℕ;  a✝ : i ∈ range (64 - n)  ⊢ ‖coef m ν (n + i)‖ ≤ vx_term w m q (n + i) -/ exact coef_le H K hm w
  --> ⊢ ‖∑ x ∈ range M, coef m ν (n + (64 - n) + x)‖ ≤ 1e-15
  grw [Nat.add_sub_cancel' hn, norm_sum_le_of_le _ fun k _ => (coef_le H K hm 0).trans (term_large H hm (Nat.le_add_right 64 k))]
  --> ⊢ ∑ b ∈ range M, 1e23 * 4⁻¹ ^ (64 + b) ≤ 1e-15
  simp only [pow_add, ← mul_sum, range_eq_Ico]
  --> ⊢ 1e23 * (4⁻¹ ^ 64 * ∑ i ∈ Ico 0 M, 4⁻¹ ^ i) ≤ 1e-15
  grw [geom_sum_Ico_le_of_lt_one] <;> norm_num

end
end Hub.Oracle
end

section -- Hub.Oracle.Sample
/-! The sampler is nearly unbiased. -/

namespace Hub.Oracle
noncomputable section
open Numerics Matrix Finset
open scoped ComplexConjugate

open Model Prob Chance

variable {u k w a b s s' s0 s1 s2 s3 n o m q y : ℕ}

def lg (w s a : ℕ) : List Freq := .ofFn fun i : Fin a => freq (vx_leg w s i)

def legsOf (a b s0 s1 s2 s3 : ℕ) : Legs := ![lg (max a b) s0 a, lg (max a b) s1 a, lg (max a b) s2 b, lg (max a b) s3 b]

theorem leg_lt (w s i : ℕ) : vx_leg w s i < 65536 := by unfold vx_leg vx_digit; /-> ⊢ (if w ≤ 4 then (if i = 0 then s else if i = 1 then s / 65536 else if i = 2 then s / 4294967296 else s / 281474976710656) % 65536 else s / 1024 ^ i % 1024 + 32256) < 65536 -/ split <;> omega

def ent (u k w s s' : ℕ) (t : ℕ → Time) (i j : ℕ) : ℂ :=
  if i < k then if j < k then vx_ker u (t i) (t j) else cx (vx_cis (vx_leg w s (j - k)) (t i))
  else if j < k then cx (vx_cis (65535 - vx_leg w s' (i - k)) (t j))
  else if vx_leg w s' (i - k) = vx_leg w s (j - k) then cx (vx_T (vx_leg w s (j - k))) else 0

def pts (d : Draw) (n o p : ℕ) : Time := tm (o * vx_gen n (p + 1) + randint d (p + 1) 72057594037927936)

def roundC (z : ℂ) : ℕ := vx_round z.re z.im

def oneAt (u a w s s' : ℕ) (t : Fin k → Time) : ℕ := times% (vx_one u (k + a) k w s s') fun i => if h : i < k then (t ⟨i, h⟩).1 else 0

def Est (S : Set Src) (X : Draw → ℂ) (v : ℂ) (e : ℝ) : Prop := ∃ w, Mean S X w (‖·‖ ≤ 1.99 + e / 2 ^ 30) ∧ ‖w - v‖ ≤ e / 2 ^ 30

section
variable {S T : Set Src} {e : ℝ} {W : ℕ → ℕ} {v : ℕ → ℂ}

theorem Est.bind {α : Type} {X : Draw → α} {F : α → Draw → ℂ} {z : ℂ} (hX : Simple T X) (v : α → ℂ)
    (h : ∀ d, Est (S \ T) (F (X d)) (v (X d)) e) (hv : E (fun d => v (X d)) = z) (hT : T ⊆ S) : Est S (andThen X F) z e := by
  choose w h1 h2 using h
  --> w : Draw → ℂ;  h1 : ∀ (d : Draw), Mean (S \ T) (F (X d)) (w d) fun x => ‖x‖ ≤ 1.99 + e / 2 ^ 30
  --> h2 : ∀ (d : Draw), ‖w d - v (X d)‖ ≤ e / 2 ^ 30
  refine ⟨_, .bind hX (E <| F ·) (fun d => (h1 d).mean ▸ h1 d) rfl hT, ?_⟩
  --> ⊢ ‖(E fun d => E (F (X d))) - z‖ ≤ e / 2 ^ 30
  obtain ⟨c, hc, h⟩ := Complex.exists_norm_eq_mul_self (E fun d => E (F (X d)) - v (X d))
  --> c : ℂ;  hc : ‖c‖ = 1;  h : ↑‖E fun d => E (F (X d)) - v (X d)‖ = c * E fun d => E (F (X d)) - v (X d)
  rw [← hv, ← E_sub, ← Complex.ofReal_re ‖_‖, h, ← E_const_mul, ← E_re, ← E_const (e / 2 ^ 30)]
  --> ⊢ (E fun d => (c * (E (F (X d)) - v (X d))).re) ≤ E fun x => e / 2 ^ 30
  exact hX.E_le (fun x => (c * (E (F x) - v x)).re) (fun _ => e / 2 ^ 30) fun d => by grw [Complex.re_le_norm, norm_mul, hc, (h1 d).mean, h2, one_mul]

theorem norm_avg_le (hm : ∑ j ∈ range n, W j = m) (h0 : 0 < m) (h : ∀ j < n, ‖v j‖ ≤ e) : ‖(∑ j ∈ range n, W j * v j) / m‖ ≤ e := by
  grw [norm_div, norm_sum_le_of_le _ fun j hj => norm_mul_le_of_le le_rfl (h j (mem_range.1 hj))]
  --> ⊢ (∑ b ∈ range n, ‖↑(W b)‖ * e) / ‖↑m‖ ≤ e
  simp [← sum_mul, ← Nat.cast_sum, hm, h0.ne']

theorem Est.avg {Y : ℕ → Draw → ℕ} (h : ∀ j < n, Est S (fx <| Y j ·) (v j) e) (hm : ∑ j ∈ range n, W j = m) (h0 : 0 < m) :
    Est S (fun d => fx ((∑ j ∈ range n, W j * vx_hi (Y j d)) / m * 4294967296 + (∑ j ∈ range n, W j * vx_lo (Y j d)) / m))
      ((∑ j ∈ range n, W j * v j) / m) (e + 2) ∧
    ∀ d, (∑ j ∈ range n, W j * vx_hi (Y j d)) / m * 4294967296 + (∑ j ∈ range n, W j * vx_lo (Y j d)) / m < 2 ^ 64 := by
  choose! w h1 h2 using h
  --> w : ℕ → ℂ;  h1 : ∀ j < n, Mean S (fun x => fx (Y j x)) (w j) fun x => ‖x‖ ≤ 1.99 + e / 2 ^ 30
  --> h2 : ∀ j < n, ‖w j - v j‖ ≤ e / 2 ^ 30
  have lt {f : ℕ → ℕ} (h : ∀ j, f j < 4294967296) : (∑ j ∈ range n, W j * f j) / m < 4294967296 := by
    grw [sum_le_sum fun j _ => Nat.mul_le_mul_left _ (Nat.le_sub_one_of_lt (h j)), ← sum_mul, hm]; /-> ⊢ m * (4294967296 - 1) / m < 4294967296 -/ simp [h0]
  refine (and_iff_left fun d => by have := lt (hi_lt <| Y · d); have := lt (lo_lt <| Y · d); omega).2 ?_
  --> ⊢ Est S (fun d => fx ((∑ j ∈ range n, W j * vx_hi (Y j d)) / m * 4294967296 + (∑ j ∈ range n, W j * vx_lo (Y j d)) / m)) ((∑ j ∈ range n, ↑(W j) * v j) / ↑m) (e + 2)
  let R (z : ℂ) := raw ⌊(z.re + 2) * 2 ^ 30⌋₊ ⌊(z.im + 2) * 2 ^ 30⌋₊
  let X (d) := (∑ j ∈ range n, W j * fx (Y j d)) / m
  have hX (d : _) : X d = raw ((∑ j ∈ range n, W j * vx_hi (Y j d) : ℕ) / m) ((∑ j ∈ range n, W j * vx_lo (Y j d) : ℕ) / m) := by
    rify at hm
    --> hm : ∑ x ∈ range n, ↑(W x) = ↑m
    apply Complex.ext <;> simp [X, fx, raw, mul_sub, mul_div, ← sum_div, ← sum_mul, hm] <;> field
  have hR (d : _) : ‖R (X d) - X d‖ ≤ 2 / 2 ^ 30 := by
    have (x : ℕ) : |(x / m : ℕ) / 2 ^ 30 - (x / m / 2 ^ 30 : ℝ)| ≤ 0.7 * (2 / 2 ^ 30) := by rw [abs_le]; /-> ⊢ -(0.7 * (2 / 2 ^ 30)) ≤ … ∧ ↑(x / m) / 2 ^ 30 - ↑x / ↑m / 2 ^ 30 ≤ 0.7 * (2 / 2 ^ 30) -/ constructor <;> linarith [cast_div x m]
    apply norm_le_parts; /-> ⊢ |(R (X d) - X d).re| ≤ 0.7 * (2 / 2 ^ 30) ∧ |(R (X d) - X d).im| ≤ 0.7 * (2 / 2 ^ 30) -/ simp [R, hX, raw, -Nat.cast_sum, Nat.floor_div_eq_div, this]
  have sX : Simple S X := (Simple.sum fun j hj => (h1 j (mem_range.1 hj)).1.map _).map (· / (m : ℂ))
  obtain ⟨z, p, q⟩ := Est.bind (S := S) (F := fun x _ => R x - x) (e := 2) sX 0 (fun d => ⟨_, .const (by linarith [hR d]) rfl, by simp [hR]⟩) (E_const 0) le_rfl
  --> z : ℂ;  p : Mean S (andThen X fun x x_1 => R x - x) z fun x => ‖x‖ ≤ 1.99 + 2 / 2 ^ 30
  --> q : ‖z - 0‖ ≤ 2 / 2 ^ 30
  suffices Est S (R <| X ·) _ _ by simpa [R, hX, raw, -Nat.cast_sum, Nat.floor_div_eq_div, fx_pack, lt, hi_lt, lo_lt] using this
  --> ⊢ Est S (fun x => R (X x)) ((∑ j ∈ range n, ↑(W j) * v j) / ↑m) (e + 2)
  refine ⟨_, ⟨sX.map R, fun d => ?_, rfl⟩, ?_⟩
  --> d : Draw  ⊢ ‖R (X d)‖ ≤ 1.99 + (e + 2) / 2 ^ 30
  · linarith [hR d, norm_sub_norm_le (R (X d)) (X d), norm_avg_le hm h0 fun j hj => (h1 j hj).mem d]
  --> ⊢ ‖(E fun x => R (X x)) - (∑ j ∈ range n, ↑(W j) * v j) / ↑m‖ ≤ (e + 2) / 2 ^ 30
  refine (le_of_eq_of_le (congrArg _ ?_) (norm_add_le_of_le q (norm_avg_le hm h0 h2))).trans (by linarith)
  --> ⊢ (E fun x => R (X x)) - (∑ j ∈ range n, ↑(W j) * v j) / ↑m = z - 0 + (∑ j ∈ range n, ↑(W j) * (w j - v j)) / ↑m
  unfold andThen at p
  --> p : Mean S (fun d => (fun x x_1 => R x - x) (X d) d) z fun x => ‖x‖ ≤ 1.99 + 2 / 2 ^ 30
  simp +contextual [← p.mean, X, mul_sub, fun j hj => (h1 j (mem_range.1 hj)).mean]; /-> ⊢ (E fun x => R ((∑ j ∈ range n, ↑(W j) * fx (Y j x)) / ↑m)) - (∑ j ∈ range n, ↑(W j) * v j) / ↑m = (E fun d => R ((∑ j ∈ range n, ↑(W j) * fx (Y j d)) / ↑m)) - (∑ x ∈ range n, ↑(W x) * w x) / ↑m + (∑ x ∈ range n, ↑(W x) * w x - ∑ x ∈ range n, ↑(W x) * v x) / ↑m -/ ring

theorem debias {P : ℕ} {z : ℂ} (hz : ‖z‖ ≤ 1.99 - e) (he : 0 ≤ e) (h0 : 0 < P) (hP : P ≤ 72057594037927936)
    (h : P = 72057594037927936 ∨ ‖fx y - z‖ ≤ e * P / 72057594037927936) (hS : slot 0 ∈ S) :
    Est S (fun d => fx (if vx_point d n o 0 < P then roundC (fx y + (72057594037927936 / P : ℝ) * (z - fx y)) else y)) z 1 := by
  generalize hx : fx y + _ = x
  --> x : ℂ;  hx : fx y + ↑(72057594037927936 / ↑P) * (z - fx y) = x
  --> ⊢ Est S (fun d => fx (if vx_point d n o 0 < P then roundC x else y)) z 1
  have h1 : ‖x‖ ≤ 1.99 := by
    rw [show x = z - (72057594037927936 / P - 1 : ℝ) * (fx y - z) by push_cast [← hx]; /-> ⊢ fx y + 72057594037927936 / ↑P * (z - fx y) = z - (72057594037927936 / ↑P - 1) * (fx y - z) -/ ring]
    --> ⊢ ‖z - ↑(72057594037927936 / ↑P - 1) * (fx y - z)‖ ≤ 1.99
    rcases h with rfl | h
    --> h0 : 0 < 72057594037927936;  hP : 72057594037927936 ≤ 72057594037927936
    --> hx : fx y + ↑(72057594037927936 / ↑72057594037927936) * (z - fx y) = x
    --> ⊢ ‖z - ↑(72057594037927936 / ↑72057594037927936 - 1) * (fx y - z)‖ ≤ 1.99
    · simp; /-> ⊢ ‖z‖ ≤ 1.99 -/ linarith
    --> h : ‖fx y - z‖ ≤ e * ↑P / 72057594037927936
    grw [norm_sub_le, norm_mul, h, hz, Complex.norm_of_nonneg (by grw [hP]; simp), sub_le_self (_ / _) zero_le_one]
    --> ⊢ 1.99 - e + 72057594037927936 / ↑P * (e * ↑P / 72057594037927936) ≤ 1.99
    field_simp; /-> ⊢ 1.99 - e + e ≤ 1.99 -/ linarith
  have h2 : ‖fx (roundC x) - x‖ ≤ _ := round_near (by linarith)
  --> h2 : ‖fx (roundC x) - x‖ ≤ 1 / 2 ^ 30
  let f (r : ℕ) := if r < P then fx (roundC x) else fx y
  simp only [apply_ite fx]
  --> ⊢ Est S (fun d => if vx_point d n o 0 < P then fx (roundC x) else fx y) z 1
  refine ⟨_, ⟨(Simple.randint 0 _ hS).map (f <| vx_shift · n o 0), fun d => ?_, E_randint (f <| vx_shift · n o 0) 0 (by simp)⟩, ?_⟩
  --> d : Draw  ⊢ ‖if vx_point d n o 0 < P then fx (roundC x) else fx y‖ ≤ 1.99 + 1 / 2 ^ 30
  · have : vx_point d n o 0 < 72057594037927936 := Nat.mod_lt _ (by simp)
    split_ifs
    --> h✝ : vx_point d n o 0 < P  ⊢ ‖fx (roundC x)‖ ≤ 1.99 + 1 / 2 ^ 30
    · linarith [norm_sub_norm_le (fx (roundC x)) x]
    --> h✝ : ¬vx_point d n o 0 < P  ⊢ ‖fx y‖ ≤ 1.99 + 1 / 2 ^ 30
    · grw [norm_le_norm_add_norm_sub' _ z, h.resolve_left (by omega), hz, hP]; /-> ⊢ 1.99 - e + e * ↑72057594037927936 / 72057594037927936 ≤ 1.99 + 1 / 2 ^ 30 -/ norm_num
  --> ⊢ ‖(avg 72057594037927936 fun x => f (vx_shift x n o 0)) - z‖ ≤ 1 / 2 ^ 30
  unfold vx_shift
  --> ⊢ ‖(avg 72057594037927936 fun x => f ((o * vx_gen n 0 + x) % 72057594037927936)) - z‖ ≤ 1 / 2 ^ 30
  rw [Prob.avg, sum_rotate _ _ f, ← Prob.avg, avg_ite (by simp) hP]
  --> ⊢ ‖(↑P / ↑72057594037927936) • fx (roundC x) + (1 - ↑P / ↑72057594037927936) • fx y - z‖ ≤ 1 / 2 ^ 30
  refine (congrArg _ ?_).trans_le ((norm_mul_le_of_le (a₁ := (P / 72057594037927936 : ℂ)) le_rfl h2).trans (by simp; grw [hP]; /-> ⊢ ↑72057594037927936 / 72057594037927936 ≤ 1 -/ simp))
  --> ⊢ … = ↑P / 72057594037927936 * (fx (roundC x) - x)
  generalize fx (roundC x) = r
  --> r : ℂ
  --> ⊢ (↑P / ↑72057594037927936) • r + (1 - ↑P / ↑72057594037927936) • fx y - z = ↑P / 72057594037927936 * (r - x)
  simp [← hx]; /-> ⊢ ↑P / 72057594037927936 * r + (1 - ↑P / 72057594037927936) * fx y - z = ↑P / 72057594037927936 * (r - (fx y + 72057594037927936 / ↑P * (z - fx y))) -/ field [h0.ne']

end

def mu (q : ℕ) (ν : Legs) (k : ℕ) : ℂ := ((2 * vx_cum q (vx_kmax q + 1) : ℕ) / (vx_kRange q * vx_weight q k) : ℝ) * coef (q / 2401) ν k

theorem kRange_pos (q : ℕ) : 0 < vx_kRange q := by unfold vx_kRange; /-> ⊢ 0 < |1.006 * ∑ k ∈ range (vx_kmax q + 1), vx_room q k| + 1e-12 -/ positivity

theorem cum_mono (q : ℕ) : StrictMono (vx_cum q) := strictMono_nat_of_lt_succ (by simp [vx_cum, sum_range_succ, vx_weight])

theorem upto_mono (q : ℕ) : StrictMono (vx_upto q) := strictMono_nat_of_lt_succ (by simp [vx_upto, sum_range_succ, vx_weight])

variable (H : Given)
include H

theorem det_ent (hu : u < 12) (t : ℕ → Time) :
    (mat (k + a) (ent u k w s s' t)).det = (-1 / 4) ^ a * bd (k := k) (gu u) T₀ (lg w s a) (lg w s' a) (t ·) := by
  rw [lg, lg, bd_ofFn, ← det_submatrix_equiv_self finSumFinEquiv]
  --> ⊢ ((mat (k + a) (ent u k w s s' t)).submatrix ⇑finSumFinEquiv ⇑finSumFinEquiv).det = (-1 / 4) ^ a * (borderMat (gu u) T₀ (fun x => t ↑x) (fun i => freq (vx_leg w s ↑i)) fun i => freq (vx_leg w s' ↑i)).det
  generalize hB : borderMat _ _ _ _ _ = B
  --> B : Matrix (Fin k ⊕ Fin a) (Fin k ⊕ Fin a) ℂ
  --> hB : (borderMat (gu u) T₀ (fun x => t ↑x) (fun i => freq (vx_leg w s ↑i)) fun i => freq (vx_leg w s' ↑i)) = B
  --> ⊢ ((mat (k + a) (ent u k w s s' t)).submatrix ⇑finSumFinEquiv ⇑finSumFinEquiv).det = (-1 / 4) ^ a * B.det
  trans (diagonal (Sum.elim 1 fun _ => -1 / 2) * B * diagonal (Sum.elim 1 fun _ => 1 / 2)).det
  --> ⊢ … = (diagonal (1 ⊕ᵥ fun x => -1 / 2) * B * diagonal (1 ⊕ᵥ fun x => 1 / 2)).det
  · congr 1
    --> ⊢ … ⇑finSumFinEquiv ⇑finSumFinEquiv = diagonal (1 ⊕ᵥ fun x => -1 / 2) * B * diagonal (1 ⊕ᵥ fun x => 1 / 2)
    ext (_ | _) (_ | _) <;> simp [← hB, mat, ent, borderMat, ker_eq H.fix hu, cis_eq, T_eq, freq_rev, freq_inj, leg_lt, wave_rev] <;> ring_nf
  --> ⊢ (diagonal (1 ⊕ᵥ fun x => -1 / 2) * B * diagonal (1 ⊕ᵥ fun x => 1 / 2)).det = (-1 / 4) ^ a * B.det
  · simp [mul_right_comm _ B.det, ← inv_pow, ← div_pow, ← mul_pow]; /-> ⊢ (-1 / 2 * 2⁻¹) ^ a = (-1 / 4) ^ a ∨ B.det = 0 -/ norm_num

theorem oneAt_near (hu : u < 12) (t : Fin k → Time) :
    Near (oneAt u a w s s' t) ((-1 / 4) ^ a * bd (gu u) T₀ (lg w s a) (lg w s' a) t) (vx_eta (k + a)) := by
  obtain ⟨t, rfl⟩ : ∃ f : ℕ → Time, (fun i : Fin k => f i) = t := Fin.val_injective.surjective_comp_right t
  --> ⊢ Near (oneAt u a w s s' fun i => t ↑i) ((-1 / 4) ^ a * bd (gu u) T₀ (lg w s a) (lg w s' a) fun i => t ↑i) (vx_eta (k + a))
  rw [← det_ent H hu]
  --> ⊢ Near (oneAt u a w s s' fun i => t ↑i) (mat (k + a) (ent u k w s s' t)).det (vx_eta (k + a))
  refine one_near _ _ _ _ _ _ (fun i => if i < k then t i else 0) _ fun i j => ?_
  --> i j : ℕ  ⊢ (long)
  have lt (p : ℕ) := (t p).2.trans_eq M_lit
  --> lt : ∀ (p : ℕ), ↑(t p) < 72057594037927936  ⊢ (long)
  unfold ent; split_ifs
  --> h✝¹ : i < k;  h✝ : j < k
  --> ⊢ Near (vx_kerFix u ↑(t i) ↑(t j)) (↑(vx_ker u ↑(t i) ↑(t j))) 6 ∧ ‖↑(vx_ker u ↑(t i) ↑(t j))‖ ≤ 0.62
  · exact ⟨kerFix_near H.fix hu (lt _) (lt _), by simp [ker_le H.fix hu, lt]⟩
  --> h✝¹ : i < k;  h✝ : ¬j < k
  --> ⊢ Near (vx_wave (vx_leg w s (j - k)) ↑(t i)) (cx (vx_cis (vx_leg w s (j - k)) ↑(t i))) 6 ∧ ‖cx (vx_cis (vx_leg w s (j - k)) ↑(t i))‖ ≤ 0.62
  iterate 2 rw [cis_eq]; exact ⟨wave_near (by grind [leg_lt]) (lt _), by norm_num [norm_wave]⟩
  --> h✝² : ¬i < k;  h✝¹ : ¬j < k;  h✝ : vx_leg w s' (i - k) = vx_leg w s (j - k)
  --> ⊢ Near (vx_TFix (vx_leg w s (j - k))) (cx (vx_T (vx_leg w s (j - k)))) 6 ∧ ‖cx (vx_T (vx_leg w s (j - k)))‖ ≤ 0.62
  · exact ⟨fun _ => (TFix_near H.loc (leg_lt ..)).trans (by norm_num), T_le H.loc (leg_lt ..)⟩
  --> h✝² : ¬i < k;  h✝¹ : ¬j < k;  h✝ : ¬vx_leg w s' (i - k) = vx_leg w s (j - k)
  --> ⊢ Near 9223372039002259456 0 6 ∧ ‖0‖ ≤ 0.62
  · norm_num [Near, fx_zero]

theorem slow_eq (hm : m < 6) (hy : y < 2 ^ 64) (d : Draw) (K r : ℝ) : vx_slow d n o k m a b s0 s1 s2 s3 K y r =
    roundC (fx y + r * (K * ((-1 / 4) ^ (a + b) * itg (k := k) m (legsOf a b s0 s1 s2 s3) (pts d n o ·)) - fx y)) := by
  unfold vx_slow; extract_lets V N t B G A size D P Z
  --> V N : ℕ;  t : ℕ → ℕ;  B : ℕ → ℕ → ℕ → ℕ → ℝ;  G : ℕ → ℕ → ℕ → ℝ;  A : ℕ → ℕ → ℕ → ℕ → ℝ;  size : ℕ → ℕ
  --> D P : ℕ → ℕ → ℝ;  Z : ℕ → ℝ  ⊢ vx_round (Z 0) (Z 1) = …
  have h (v : ℕ) : cx (D v) = (mat (k + if v % 2 = 0 then a else b) (ent (if min (v - 1) (6 - v) = 0 then 0 else 2 * m + (min (v - 1) (6 - v) - 1)) k (max a b)
      (if v % 2 = 0 then s0 else s2) (if v % 2 = 0 then s1 else s3) (pts d n o))).det := by
    refine (bird A size v).trans (congrArg (det <| mat _ ·) (funext₂ fun i j => ?_))
    --> i j : ℕ
    --> ⊢ cx (A v i j) = ent … k (max a b) (if v % 2 = 0 then s0 else s2) (if v % 2 = 0 then s1 else s3) (pts d n o) i j
    by_cases hi : i < k <;> by_cases hj : j < k <;> simp only [A, B, ent, hi, hj, if_true, if_false, true_and, false_and] <;> try rfl
    --> hi : ¬i < k;  hj : ¬j < k
    --> ⊢ (cx fun p => if vx_leg (max a b) (if v % 2 = 0 then s1 else s3) (i - k) = vx_leg (max a b) (if v % 2 = 0 then s0 else s2) (j - k) then vx_T (vx_leg (max a b) (if v % 2 = 0 then s0 else s2) (j - k)) p else 0) = if vx_leg (max a b) (if v % 2 = 0 then s1 else s3) (i - k) = vx_leg (max a b) (if v % 2 = 0 then s0 else s2) (j - k) then cx (vx_T (vx_leg (max a b) (if v % 2 = 0 then s0 else s2) (j - k))) else 0
    split_ifs <;> rfl
  have e : (-1 / 4) ^ (a + b) * itg (k := k) m (legsOf a b s0 s1 s2 s3) (pts d n o ·) = cx (D 0) * cx (D 1) -
      onn m / 2 * (cx (D 2) * cx (D 3) + cx (D (2 + m / 4 * 2)) * cx (D (2 + m / 4 * 2 + 1))) := by
    simp (disch := grind) only [h, det_ent H]
    obtain e | e : m / 4 = 0 ∨ m / 4 = 1 := by omega
    all_goals simp [itg, model, pr2, legsOf, e]; ring
  refine congrArg roundC (a₁ := cx Z) ?_
  --> ⊢ cx Z = fx y + ↑r * (↑K * ((-1 / 4) ^ (a + b) * itg m (legsOf a b s0 s1 s2 s3) fun x => pts d n o ↑x) - fx y)
  rw [e, show fx y = 2 * cx (vx_unpack y) by rw [cx_unpack, unpack_eq hy]; ring, onn]
  --> ⊢ cx Z = 2 * cx (vx_unpack y) + ↑r * (↑K * (cx (D 0) * cx (D 1) - (if m = 0 then 0 else 1) / 2 * (cx (D 2) * cx (D 3) + cx (D (2 + m / 4 * 2)) * cx (D (2 + m / 4 * 2 + 1)))) - 2 * cx (vx_unpack y))
  split_ifs with h <;> apply Complex.ext <;> simp [Z, P, vx_mul, h, inv_mul_eq_div]

variable (hK : NumVxKind.Facts) (K : Kind q (legsOf (q / 343 % 7) (q / 49 % 7) s0 s1 s2 s3))
include hK K

local notation "ν" => legsOf (q / 343 % 7) (q / 49 % 7) s0 s1 s2 s3

omit H in
theorem finish_spec {x0 x1 x2 x3 : ℕ} {z0 z1 z2 z3 : ℂ} (hk : k < vx_kmax q + 1) (ha : q / 343 % 7 = a) (hb : q / 49 % 7 = b)
    (h0 : Near x0 z0 (vx_eta (k + a))) (h1 : Near x1 z1 (vx_eta (k + b))) (h2 : Near x2 z2 (vx_eta (k + a))) (h3 : Near x3 z3 (vx_eta (k + b))) :
    ∃ y P : ℕ, (∀ d, vx_finish d (vx_r d 0) x0 x1 x2 x3 n o k m a b s0 s1 s2 s3 (vx_K q k) (vx_par q k 0) (vx_par q k 1) (vx_par q k 2) =
      if vx_point d n o 0 < P then vx_slow d n o k m a b s0 s1 s2 s3 ((-1) ^ (k + a + b) * vx_K q k) y (72057594037927936 / P) else y) ∧
      y < 2 ^ 64 ∧ 0 < P ∧ P ≤ 72057594037927936 ∧
      (P = 72057594037927936 ∨ m < 4 ∧ ‖fx y - ((-1) ^ (k + a + b) * vx_K q k : ℝ) * (z0 * z1 - z2 * z3)‖ ≤ vx_slack q k * P / 72057594037927936) := by
  obtain ⟨p0, p⟩ := (hK.1 q K.lt).2 k hk
  --> p0 : 0 ≤ vx_slack q k
  --> p : vx_par q k 2 ≤ vx_par q k 1 ∨ |↑(vx_par q k 0) - vx_K q k * 1073741824| ≤ 1 ∧ vx_error q k (↑(vx_par q k 2)) 0 ≤ vx_slack q k ∧ vx_error q k 0 ↑(vx_par q k 2) ≤ vx_slack q k * ↑(vx_par q k 1)
  generalize vx_par q k 0 = mult, vx_par q k 1 = β, vx_par q k 2 = γ at *
  --> mult β γ : ℕ
  --> p : γ ≤ β ∨ |↑mult - vx_K q k * 1073741824| ≤ 1 ∧ vx_error q k (↑γ) 0 ≤ vx_slack q k ∧ vx_error q k 0 ↑γ ≤ vx_slack q k * ↑β
  --> ⊢ ∃ y P, (∀ (d : Draw), vx_finish d (vx_r d 0) x0 x1 x2 x3 n o k m a b s0 s1 s2 s3 (vx_K q k) mult β γ = …) ∧ …
  delta vx_finish; beta_reduce; extract_lets +onlyGivenNames size
  --> size : ℕ
  --> ⊢ ∃ y P, (∀ (d : Draw), (have e := k + a + b; have y := if size + β < γ ∧ m < 4 then vx_flip_ (vx_scale_ (vx_dot2 x2 x3 x0 x1) mult) e e else 0; have P := if y = 0 then 72057594037927936 else min 72057594037927936 ((size + β + 1) * (72057594037927936 / γ + 1)); if (o * vx_gen n 0 + vx_r d 0) % 72057594037927936 < P then vx_slow d n o k m a b s0 s1 s2 s3 ((-1) ^ e * vx_K q k) y (72057594037927936 / ↑P) else y) = …) ∧ …
  have hsize : size = max (max (vx_size x0) (vx_size x1)) (max (vx_size x2) (vx_size x3)) := rfl
  clear_value size; extract_lets e y P
  --> e y P : ℕ
  --> ⊢ ∃ y_1 P_1, (∀ (d : Draw), (if … then … else y) = if vx_point d n o 0 < P_1 then vx_slow d n o k m a b s0 s1 s2 s3 ((-1) ^ (k + a + b) * vx_K q k) y_1 (72057594037927936 / ↑P_1) else y_1) ∧ y_1 < 2 ^ 64 ∧ 0 < P_1 ∧ P_1 ≤ 72057594037927936 ∧ (P_1 = 72057594037927936 ∨ m < 4 ∧ ‖fx y_1 - …‖ ≤ vx_slack q k * ↑P_1 / 72057594037927936)
  refine ⟨y, P, fun _ => rfl, by unfold y; split; exacts [flip_eq ▸ mk_lt .., by simp], by positivity, by unfold P; split <;> omega, ?_⟩
  --> ⊢ P = 72057594037927936 ∨ m < 4 ∧ ‖fx y - …‖ ≤ vx_slack q k * ↑P / 72057594037927936
  refine or_iff_not_imp_left.2 fun hP => ?_
  --> hP : ¬P = 72057594037927936
  --> ⊢ m < 4 ∧ ‖fx y - ↑((-1) ^ (k + a + b) * vx_K q k) * (z0 * z1 - z2 * z3)‖ ≤ vx_slack q k * ↑P / 72057594037927936
  have hy := (ite_ne_left_iff.1 hP).1
  --> hy : ¬y = 0
  replace hP : P = (size + β + 1) * (72057594037927936 / γ + 1) := by simp only [P, if_neg hy] at hP ⊢; /-> hP : ¬min 72057594037927936 ((size + β + 1) * (72057594037927936 / γ + 1)) = 72057594037927936  ⊢ min 72057594037927936 ((size + β + 1) * (72057594037927936 / γ + 1)) = … -/ omega
  obtain ⟨hs, hy⟩ := ite_ne_right_iff.1 hy
  --> hs : size + β < γ ∧ m < 4;  hy : vx_flip_ (vx_scale_ (vx_dot2 x2 x3 x0 x1) mult) e e ≠ 0
  refine ⟨hs.2, ?_⟩
  --> ⊢ ‖fx y - ↑((-1) ^ (k + a + b) * vx_K q k) * (z0 * z1 - z2 * z3)‖ ≤ vx_slack q k * ↑P / 72057594037927936
  obtain ⟨p1, p2, p3⟩ := p.resolve_left (by omega)
  --> p1 : |↑mult - vx_K q k * 1073741824| ≤ 1;  p2 : vx_error q k (↑γ) 0 ≤ vx_slack q k
  --> p3 : vx_error q k 0 ↑γ ≤ vx_slack q k * ↑β
  rewrite [show y = _ from if_pos hs]; rewrite [flip_eq, scale_eq] at hy ⊢
  --> hy : vx_flip (vx_scale (vx_dot2 x2 x3 x0 x1) mult) e e ≠ 0
  --> ⊢ ‖fx (vx_flip (vx_scale (vx_dot2 x2 x3 x0 x1) mult) e e) - …‖ ≤ …
  obtain ⟨g1, g2⟩ := of_scale (of_flip hy).2
  --> g1 : ‖fx (vx_scale (vx_dot2 x2 x3 x0 x1) mult) - ↑(↑mult / 2 ^ 30) * fx (vx_dot2 x2 x3 x0 x1)‖ ≤ 2 / 2 ^ 30
  --> g2 : vx_dot2 x2 x3 x0 x1 ≠ 0
  obtain ⟨g3, g4⟩ := dot2.near (a := (if · = 0 then x2 else x0)) (b := (if · = 0 then x3 else x1)) g2
  --> g3 : ∀ i < 2, (if i = 0 then x2 else x0) ≠ 0 ∧ (if i = 0 then x3 else x1) ≠ 0
  --> g4 : ‖fx (vx_dot2 ((fun x => if x = 0 then x2 else x0) 0) ((fun x => if x = 0 then x3 else x1) 0) ((fun x => if x = 0 then x2 else x0) 1) ((fun x => if x = 0 then x3 else x1) 1)) + (-1) ^ 2 * ∑ i ∈ range 2, (-1) ^ i * fx (if i = 0 then x2 else x0) * fx (if i = 0 then x3 else x1)‖ ≤ ↑2 * 2 / 2 ^ 30
  simp [sum_range_succ] at g4
  --> g4 : ‖fx (vx_dot2 x2 x3 x0 x1) + (fx x2 * fx x3 + -(fx x0 * fx x1))‖ ≤ 2 * 2 / 2 ^ 30
  have key {x y : ℕ} {z w : ℂ} {e f : ℝ} (hx : Near x z e) (hy : Near y w f) (h : x ≠ 0 ∧ y ≠ 0) (p : vx_size x ≤ size) (q : vx_size y ≤ size) :
      ‖z * w - fx x * fx y‖ ≤ ((e + f) * size + e * f) / 2 ^ 60 := by
    have := (norm_nonneg _).trans (hx h.1)
    --> this : 0 ≤ e / 2 ^ 30
    grw [norm_mul_sub, norm_le_size, norm_le_size, p, q, norm_sub_rev z, norm_sub_rev w, hx h.1, hy h.2]; /-> ⊢ e / 2 ^ 30 * (↑size / 2 ^ 30 + f / 2 ^ 30) + ↑size / 2 ^ 30 * (f / 2 ^ 30) ≤ ((e + f) * ↑size + e * f) / 2 ^ 60 -/ linarith
  have K0 : 0 ≤ vx_K q k := by have := kRange_pos q; have := uk_pos k; unfold vx_K; /-> this✝ : 0 < vx_kRange q;  this : 0 < vx_uk k  ⊢ 0 ≤ if vx_kmax q < k then 0 else ↑(2 * vx_cum q (vx_kmax q + 1)) / (vx_kRange q * ↑(vx_weight q k)) * (vx_uk k * ↑(4 ^ (q / 343 % 7 + q / 49 % 7))) -/ positivity
  rewrite [of_sign hy]; push_cast
  --> ⊢ ‖(-1) ^ e * fx … - (-1) ^ (k + a + b) * ↑(vx_K q k) * (z0 * z1 - z2 * z3)‖ ≤ …
  rewrite [mul_assoc, ← mul_sub, norm_mul, norm_pow, norm_neg, norm_one, one_pow, one_mul]
  --> ⊢ ‖… - ↑(vx_K q k) * (z0 * z1 - z2 * z3)‖ ≤ …
  refine (le_of_eq_of_le (congrArg _ (by push_cast; ring)) (norm_add_le_of_le (norm_add_le_of_le g1
    (norm_mul_le_of_le (le_refl ‖(2⁻¹ ^ 30 : ℂ)‖) (norm_mul_le_of_le ((Complex.norm_real _).trans_le p1) (norm_fx (vx_dot2 x2 x3 x0 x1)))))
    (norm_mul_le_of_le (Complex.norm_of_nonneg K0).le (norm_add_le_of_le g4 (norm_sub_le_of_le
      (key h2 h3 (g3 0 (by simp)) (by omega) (by omega)) (key h0 h1 (g3 1 (by simp)) (by omega) (by omega))))))).trans ?_
  --> ⊢ 2 / 2 ^ 30 + ‖2⁻¹ ^ 30‖ * (1 * 2.86) + vx_K q k * (2 * 2 / 2 ^ 30 + (((vx_eta (k + a) + vx_eta (k + b)) * ↑size + vx_eta (k + a) * vx_eta (k + b)) / 2 ^ 60 + ((vx_eta (k + a) + vx_eta (k + b)) * ↑size + vx_eta (k + a) * vx_eta (k + b)) / 2 ^ 60)) ≤ …
  have hγ : 0 < γ := by omega
  have : (size + β) * 72057594037927936 ≤ γ * P := by rw [hP, mul_left_comm]; /-> ⊢ (size + β) * 72057594037927936 ≤ (size + β + 1) * (γ * (72057594037927936 / γ + 1)) -/ exact Nat.mul_le_mul (by simp) (Nat.lt_mul_div_succ _ hγ).le
  rify at this hγ
  --> this : (↑size + ↑β) * 72057594037927936 ≤ ↑γ * ↑P;  hγ : 0 < ↑γ
  simp only [vx_error, ha, hb] at p2 p3
  --> p2 : (vx_K q k * (2 * ((vx_eta (k + a) + vx_eta (k + b)) * ↑γ + vx_eta (k + a) * vx_eta (k + b) * 0) / 1073741824 + 4 * 0) + 5 * 0) / 1073741824 ≤ vx_slack q k
  --> p3 : (vx_K q k * (2 * ((vx_eta (k + a) + vx_eta (k + b)) * 0 + vx_eta (k + a) * vx_eta (k + b) * ↑γ) / 1073741824 + 4 * ↑γ) + 5 * ↑γ) / 1073741824 ≤ vx_slack q k * ↑β
  refine le_of_mul_le_mul_left ?_ hγ
  --> ⊢ ↑γ * (… + …) ≤ ↑γ * (vx_slack q k * ↑P / 72057594037927936)
  norm_num; /-> ⊢ ↑γ * (243 / 53687091200 + vx_K q k * (1 / 268435456 + (… / 1152921504606846976 + … / 1152921504606846976))) ≤ … -/ linarith [mul_le_mul_of_nonneg_left this p0, mul_le_mul_of_nonneg_left p2 size.cast_nonneg]

theorem est_fast (hk : k < vx_kmax q + 1) : Est (Below 64) (fun d => fx (vx_fast d (vx_r d 0) (vx_r d 1) (vx_r d 2) (vx_r d 3) (vx_r d 4) n o k
    (q / 2401) (q / 343 % 7) (q / 49 % 7) s0 s1 s2 s3 (vx_K q k) (vx_par q k 0) (vx_par q k 1) (vx_par q k 2))) (mu q ν k) 1 := by
  have hm : q / 2401 < 6 := by have := K.lt; /-> this : q < 14406 -/ omega
  have sup := itg_sup (k := k) H K hm
  --> sup : ∀ (t : Fin k → Time), vx_uk k * ‖itg (q / 2401) ν t‖ ≤ vx_term 0 (q / 2401) q k
  have fin := @finish_spec k (q / 343 % 7) (q / 49 % 7) _ _ _ _ n o (q / 2401) _ hK K
  have eK : vx_K q k = _ := if_neg (by omega)
  --> eK : vx_K q k = ↑(2 * vx_cum q (vx_kmax q + 1)) / (vx_kRange q * ↑(vx_weight q k)) * (vx_uk k * ↑(4 ^ (q / 343 % 7 + q / 49 % 7)))
  have eS := vx_slack.eq_1 q k
  --> eS : vx_slack q k = 1.99 - ↑(2 * vx_cum q (vx_kmax q + 1)) / (vx_kRange q * ↑(vx_weight q k)) * vx_term 0 (q / 2401) q k
  have := kRange_pos q; have := uk_pos k
  --> this✝ : 0 < vx_kRange q;  this : 0 < vx_uk k
  unfold mu
  --> ⊢ Est (Below 64) … (↑(↑(2 * vx_cum q (vx_kmax q + 1)) / (vx_kRange q * ↑(vx_weight q k))) * coef (q / 2401) ν k) 1
  generalize q / 2401 = m, q / 343 % 7 = a, q / 49 % 7 = b, hc : _ / (vx_kRange q * _) = c at *
  --> m a b : ℕ;  c : ℝ;  hc : ↑(2 * vx_cum q (vx_kmax q + 1)) / (vx_kRange q * ↑(vx_weight q k)) = c
  --> K : Kind q (legsOf a b s0 s1 s2 s3);  hm : m < 6
  --> sup : ∀ (t : Fin k → Time), vx_uk k * ‖itg m (legsOf a b s0 s1 s2 s3) t‖ ≤ vx_term 0 m q k
  --> eK : vx_K q k = c * (vx_uk k * ↑(4 ^ (a + b)));  eS : vx_slack q k = 1.99 - c * vx_term 0 m q k
  --> ⊢ Est (Below 64) (fun d => fx (vx_fast d (vx_r d 0) (vx_r d 1) (vx_r d 2) (vx_r d 3) (vx_r d 4) n o k m a b s0 s1 s2 s3 (vx_K q k) (vx_par q k 0) (vx_par q k 1) (vx_par q k 2))) (↑c * coef m (legsOf a b s0 s1 s2 s3) k) 1
  have c0 : 0 ≤ c := by rw [← hc]; /-> ⊢ 0 ≤ ↑(2 * vx_cum q (vx_kmax q + 1)) / (vx_kRange q * ↑(vx_weight q k)) -/ positivity
  have near (v l s s' : ℕ) (hv : v < 2) (t : Fin k → Time) : Near (if m = 0 then 9223372039002259456 else oneAt (2 * m + v) l (max a b) s s' t)
      (onn m * ((-1 / 4) ^ l * bd (gu (2 * m + v)) T₀ (lg (max a b) s l) (lg (max a b) s' l) t)) (vx_eta (k + l)) := by
    have (n : ℕ) : 0 ≤ vx_lap 0.621 n := by fun_induction vx_lap <;> positivity
    have := this (k + l)
    --> this : 0 ≤ vx_lap 0.621 (k + l)
    unfold onn; split
    --> h✝ : m = 0  ⊢ Near 9223372039002259456 (0 * …) (vx_eta (k + l))
    · simp [Near, fx_zero]; unfold vx_eta vx_had; /-> ⊢ 0 ≤ ((if k + l ≤ 5 then vx_lap 0.621 (k + l) else 2.86 ^ (k + l - 5) * 6800) + (if 1 = 0 then (↑(k + l) * 0.62 / √↑(k + l)) ^ (k + l) else if k + l = 0 then 0 else √↑(k + l) * (↑(k + l) * (↑(if k + l ≤ 5 then 6 else 2 * (k + l) + 10) / 1073741824)) * ((↑(k + l) * 0.62 + ↑(k + l) * (↑(if k + l ≤ 5 then 6 else 2 * (k + l) + 10) / 1073741824)) / √↑(k + l)) ^ (k + l - 1)) * 1073741824) / 2 ^ 30 -/ positivity
    --> h✝ : ¬m = 0  ⊢ Near (oneAt (2 * m + v) l (max a b) s s' t) (1 * …) (vx_eta (k + l))
    · rewrite [one_mul]; /-> ⊢ Near … … (vx_eta (k + l)) -/ exact oneAt_near H (by omega) t
  choose Y P h1 h2 h3 h4 h5 using fun t : Fin k → Time => fin hk rfl rfl (oneAt_near (u := 0) (w := max a b) (s := s0) (s' := s1) H (by simp) t)
    (oneAt_near (u := 0) (w := max a b) (s := s2) (s' := s3) H (by simp) t) (near 0 a s0 s1 (by simp) t) (near 1 b s2 s3 (by simp) t)
  --> Y P : (Fin k → Time) → ℕ;  h2 : ∀ (t : Fin k → Time), Y t < 2 ^ 64
  --> h3 : ∀ (t : Fin k → Time), 0 < P t;  h4 : ∀ (t : Fin k → Time), P t ≤ 72057594037927936
  let Z (t : Fin k → Time) : ℂ := ((-1) ^ (k + a + b) * vx_K q k : ℝ) * ((-1 / 4) ^ (a + b) * itg m (legsOf a b s0 s1 s2 s3) t)
  have hZ (t : _) : Z t = c * ((-1) ^ k * vx_uk k * itg m (legsOf a b s0 s1 s2 s3) t) := by
    simp [Z, eK, div_pow]; field_simp; ring_nf; /-> ⊢ ↑c * ↑(vx_uk k) * itg m (legsOf a b s0 s1 s2 s3) t * (-1) ^ k * (-1) ^ (a * 2) * (-1) ^ (b * 2) = ↑c * ↑(vx_uk k) * itg m (legsOf a b s0 s1 s2 s3) t * (-1) ^ k -/ simp
  convert Est.bind (T := Below 64 \ {slot 0}) (X := fun d (p : Fin k) => pts d n o p)
    (.pi fun p => (Simple.randint _ _ (by have := (hK.1 q K.lt).1; simp; omega)).map fun r => tm (_ + r)) Z
    (fun d => (fun t => debias (n := n) (o := o) (y := Y t) (z := Z t) ?_ ((hK.1 q K.lt).2 k hk).1 (h3 t) (h4 t) ?_ (by simp)) _) ?_ Set.diff_subset
    (F := fun t d => fx (if vx_point d n o 0 < P t then roundC (fx (Y t) + (72057594037927936 / P t : ℝ) * (Z t - fx (Y t))) else Y t)) using 2 with d
  --> d : Draw
  --> ⊢ … = andThen (fun d p => pts d n o ↑p) (fun t d => fx (if vx_point d n o 0 < P t then roundC (fx (Y t) + ↑(72057594037927936 / ↑(P t)) * (Z t - fx (Y t))) else Y t)) d
  · have := h1 (pts d n o ·) d
    rewrite [slow_eq H hm (h2 _)] at this
    simp only [andThen, Z, ← this]
    --> ⊢ … = fx (vx_finish d (vx_r d 0) (oneAt 0 a (max a b) s0 s1 fun p => pts d n o ↑p) (oneAt 0 b (max a b) s2 s3 fun p => pts d n o ↑p) (if m = 0 then 9223372039002259456 else oneAt (2 * m + 0) a (max a b) s0 s1 fun x => pts d n o ↑x) (if m = 0 then 9223372039002259456 else oneAt (2 * m + 1) b (max a b) s2 s3 fun x => pts d n o ↑x) n o k m a b s0 s1 s2 s3 (vx_K q k) (vx_par q k 0) (vx_par q k 1) (vx_par q k 2))
    simp [vx_fast, oneAt, pts, tm, vx_point, vx_shift, vx_r]
  --> d : Draw;  t : Fin k → Time  ⊢ ‖Z t‖ ≤ 1.99 - vx_slack q k
  · grw [hZ, eS, ← sup t]; /-> ⊢ ‖↑c * ((-1) ^ k * ↑(vx_uk k) * itg m (legsOf a b s0 s1 s2 s3) t)‖ ≤ 1.99 - (1.99 - c * (vx_uk k * ‖itg m (legsOf a b s0 s1 s2 s3) t‖)) -/ simp [abs_of_nonneg c0, abs_of_pos this]
  --> d : Draw;  t : Fin k → Time
  --> ⊢ P t = 72057594037927936 ∨ ‖fx (Y t) - Z t‖ ≤ vx_slack q k * ↑(P t) / 72057594037927936
  · refine (h5 t).imp_right fun h => ?_
    --> ⊢ ‖fx (Y t) - Z t‖ ≤ vx_slack q k * ↑(P t) / 72057594037927936
    convert h.2 using 3; simp [Z, itg, model, Nat.div_eq_of_lt h.1, pr2, legsOf, onn, -mul_eq_mul_left_iff]; split <;> ring
  --> ⊢ (E fun d => Z fun p => pts d n o ↑p) = ↑c * coef m (legsOf a b s0 s1 s2 s3) k
  · simp only [hZ, E_const_mul]; congr 2; /-> ⊢ (E fun d => itg m (legsOf a b s0 s1 s2 s3) fun p => pts d n o ↑p) = (∑ t, itg m (legsOf a b s0 s1 s2 s3) t) / ↑M ^ k -/ exact E_times _ _ _ fun _ _ => by omega

theorem est_rule (hk : k < vx_kmax q + 1) (n : ℕ) :
    Est (Below 64) (fun d => fx (vx_rule d (vx_r d 0) (vx_r d 1) (vx_r d 2) (vx_r d 3) (vx_r d 4) q s0 s1 s2 s3 k (n + 1))) (mu q ν k) (1 + 2) ∧
    ∀ d, vx_rule d (vx_r d 0) (vx_r d 1) (vx_r d 2) (vx_r d 3) (vx_r d 4) q s0 s1 s2 s3 k (n + 1) < 2 ^ 64 := by
  unfold vx_rule
  simpa [Nat.cast_add_one_ne_zero] using Est.avg (n := n + 1) (W := 1) (fun o _ => est_fast (n := n + 1) (o := o) H hK K hk) (by simp) n.succ_pos

theorem bias_le (h0 : 0 < vx_kmax q) {v : ℂ}
    (h : ‖v - (∑ k ∈ range (vx_kmax q + 1), vx_weight q k * mu q ν k) / n‖ ≤ 13 / 2 ^ 30) (n0 : 0 < n)
    (hn : n ≤ vx_upto q (vx_kmax q + 1) + vx_extra q 2 + vx_extra q 3 + vx_extra q 4) :
    ‖target (q / 2401) ν - (vx_kRange q * n / vx_cum q (vx_kmax q + 1) : ℝ) * (v / 2)‖ ≤ vx_kBias q := by
  have := kRange_pos q
  --> this : 0 < vx_kRange q
  have h1 := target_sub_le (m := q / 2401) (n := vx_kmax q + 1) H K (by have := K.lt; omega) 0 (by have := (hK.1 q K.lt).1; /-> this : vx_kmax q < 26  ⊢ vx_kmax q + 1 ≤ 64 -/ omega)
  --> h1 : ‖target (q / 2401) ν - ∑ k ∈ range (vx_kmax q + 1), coef (q / 2401) ν k‖ ≤ ∑ k ∈ range (64 - (vx_kmax q + 1)), vx_term 0 (q / 2401) q (vx_kmax q + 1 + k) + 1e-15
  refine (le_of_eq_of_le (congrArg _ ?_) (norm_sub_le_of_le h1 (norm_mul_le_of_le (le_refl ‖(vx_kRange q * n / vx_cum q (vx_kmax q + 1) / 2 : ℂ)‖) h))).trans ?_
  --> ⊢ … = target (q / 2401) ν - ∑ k ∈ range (vx_kmax q + 1), coef (q / 2401) ν k - ↑(vx_kRange q) * ↑n / ↑(vx_cum q (vx_kmax q + 1)) / 2 * (v - (∑ k ∈ range (vx_kmax q + 1), ↑(vx_weight q k) * mu q ν k) / ↑n)
  · have e (k : ℕ) : vx_weight q k * mu q ν k = 2 * vx_cum q (vx_kmax q + 1) / vx_kRange q * coef (q / 2401) ν k := by
      have : vx_weight q k ≠ 0 := Nat.succ_ne_zero _
      push_cast [mu]; /-> ⊢ ↑(vx_weight q k) * (2 * ↑(vx_cum q (vx_kmax q + 1)) / (↑(vx_kRange q) * ↑(vx_weight q k)) * coef (q / 2401) ν k) = … -/ field
    simp only [e, ← mul_sum]; push_cast; /-> ⊢ target (q / 2401) ν - … * (v / 2) = target (q / 2401) ν - ∑ k ∈ range (vx_kmax q + 1), coef (q / 2401) ν k - ↑(vx_kRange q) * ↑n / ↑(vx_cum q (vx_kmax q + 1)) / 2 * (v - (2 * ↑(vx_cum q (vx_kmax q + 1)) / ↑(vx_kRange q) * ∑ k ∈ range (vx_kmax q + 1), coef (q / 2401) ν k) / ↑n) -/ field [this.ne', n0.ne', (cum_mono q (vx_kmax q).succ_pos).ne_zero]
  --> ⊢ ∑ k ∈ range (64 - (vx_kmax q + 1)), vx_term 0 (q / 2401) q (vx_kmax q + 1 + k) + 1e-15 + ‖↑(vx_kRange q) * ↑n / ↑(vx_cum q (vx_kmax q + 1)) / 2‖ * (13 / 2 ^ 30) ≤ vx_kBias q
  · have p : vx_kRange q * n / vx_cum q (vx_kmax q + 1) ≤ vx_span q := by grw [hn]; /-> ⊢ vx_kRange q * ↑(vx_upto q (vx_kmax q + 1) + vx_extra q 2 + vx_extra q 3 + vx_extra q 4) / ↑(vx_cum q (vx_kmax q + 1)) ≤ vx_span q -/ rfl
    simp [vx_kBias, h0.ne', abs_of_pos this]; /-> ⊢ vx_kRange q * ↑n / ↑(vx_cum q (vx_kmax q + 1)) / 2 * (13 / 2 ^ 30) ≤ vx_span q * 7e-9 -/ linarith [p.trans' (c := 0) (by positivity)]

end
end Hub.Oracle
end

section -- Hub.Oracle.Control
/-! The control variate, and the sum over orders. -/

namespace Hub.Oracle
noncomputable section
open Numerics Matrix Finset
open scoped ComplexConjugate

open Model Prob Chance

variable {k w a b c e x s0 s1 s2 s3 n q : ℕ} {S : Set Src} {X Y : Draw → ℕ} {z v : ℂ} {r : ℝ}

def Packed (S : Set Src) (X : Draw → ℕ) (v : ℂ) (r : ℝ) : Prop := Est S (fx <| X ·) v r ∧ ∀ d, X d < 2 ^ 64

theorem Packed.mono {T s} (h : Packed T X v s) (hT : T ⊆ S) (hr : s ≤ r) : Packed S X v r :=
  ⟨h.1.imp fun _ h => ⟨(h.1.mono hT).imp fun _ _ => by linarith, by linarith [h.2]⟩, h.2⟩

theorem norm_fx_sq (x : ℕ) : ‖fx x‖ ^ 2 * 2 ^ 60 = (vx_dev (vx_hi x) ^ 2 + vx_dev (vx_lo x) ^ 2 : ℕ) := by
  rewrite [Nat.cast_add, Nat.cast_pow, Nat.cast_pow, dev_eq, dev_eq]
  --> ⊢ ‖fx x‖ ^ 2 * 2 ^ 60 = (|↑(vx_hi x) / 2 ^ 30 - 2| * 2 ^ 30) ^ 2 + (|↑(vx_lo x) / 2 ^ 30 - 2| * 2 ^ 30) ^ 2
  simp only [mul_pow, sq_abs, Complex.sq_norm, fx, raw, Complex.normSq_mk]; /-> ⊢ ((↑(vx_hi x) / 2 ^ 30 - 2) * (↑(vx_hi x) / 2 ^ 30 - 2) + (↑(vx_lo x) / 2 ^ 30 - 2) * (↑(vx_lo x) / 2 ^ 30 - 2)) * 2 ^ 60 = (↑(vx_hi x) / 2 ^ 30 - 2) ^ 2 * (2 ^ 30) ^ 2 + (↑(vx_lo x) / 2 ^ 30 - 2) ^ 2 * (2 ^ 30) ^ 2 -/ ring

theorem disc_le (c : ℕ) : ‖fx (vx_disc c)‖ ≤ 1.99 := by
  unfold vx_disc; extract_lets x y
  --> x y : ℕ  ⊢ ‖fx (if x * x + y * y ≤ 4557642822898941952 then c else 9223372039002259456)‖ ≤ 1.99
  have : _ = ((x ^ 2 + y ^ 2 : ℕ) : ℝ) := norm_fx_sq c
  --> this : ‖fx c‖ ^ 2 * 2 ^ 60 = ↑(x ^ 2 + y ^ 2)
  split_ifs with h
  --> h : x * x + y * y ≤ 4557642822898941952  ⊢ ‖fx c‖ ≤ 1.99
  · rewrite [← sq, ← sq, ← Nat.cast_le (α := ℝ), ← this] at h; push_cast at h; clear this; /-> h : ‖fx c‖ ^ 2 * 2 ^ 60 ≤ 4557642822898941952 -/ nlinarith
  --> h : ¬x * x + y * y ≤ 4557642822898941952  ⊢ ‖fx 9223372039002259456‖ ≤ 1.99
  · norm_num [fx_zero]

def guessAt (q s0 s1 s2 s3 k : ℕ) (t : Fin 4 → Time) : ℕ := vx_disc (vx_guess q k (vx_limit q k) s0 s1 s2 s3 (t 0) (t 1) (t 2) (t 3))

def phi (q s0 s1 s2 s3 k : ℕ) : ℂ := (∑ t, fx (guessAt q s0 s1 s2 s3 k t)) / M ^ 4

theorem est_control : Packed (Below 64) (fun d => vx_control (vx_r d 1) (vx_r d 2) (vx_r d 3) (vx_r d 4) q s0 s1 s2 s3 k e (n + 1)) ((-1) ^ e * phi q s0 s1 s2 s3 k) 2 := by
  let T (o d) (p : Fin 4) := pts d (n + 1) o p
  have (o : ℕ) : Est (Below 64) (fun d => fx (vx_flip_ (guessAt q s0 s1 s2 s3 k (T o d)) e e)) ((-1) ^ e * phi q s0 s1 s2 s3 k) 0 := by
    have h (t : _) : ‖fx (guessAt q s0 s1 s2 s3 k t)‖ ≤ 1.99 := disc_le _
    have s : Simple (Below 64) (T o) := .pi fun p => (Simple.randint _ _ (by simp; omega)).map fun r => tm (_ + r)
    simp only [flip_eq, fun t => of_sign (s := e) (flip_ne ((h t).trans_lt (by norm_num)))]
    --> ⊢ Est (Below 64) (fun d => (-1) ^ e * fx (guessAt q s0 s1 s2 s3 k (T o d))) ((-1) ^ e * phi q s0 s1 s2 s3 k) 0
    refine ⟨_, ⟨s.map fun t => (-1) ^ e * fx (guessAt q s0 s1 s2 s3 k t), by simp [h], (E_const_mul ..).trans
      (congrArg _ (E_times (fx <| guessAt q s0 s1 s2 s3 k ·) _ (· + 1) fun _ _ => by simp [Fin.ext_iff]))⟩, by simp [phi]⟩
  unfold vx_control
  simpa [Packed, Nat.cast_add_one_ne_zero, guessAt, T, pts, tm, vx_r] using Est.avg (n := n + 1) (W := 1) (fun o _ => this o) (by simp) n.succ_pos

theorem Packed.aid (h : Packed S X (z / w) r) (h0 : 0 < w) (k e n : ℕ) (hS : Below 64 ⊆ S := by simp) (hr : 2 ≤ r := by norm_num) :
    Packed S (fun d => vx_aid (vx_r d 1) (vx_r d 2) (vx_r d 3) (vx_r d 4) q s0 s1 s2 s3 k e (n + 1) w (X d))
      ((z + vx_extra q k * ((-1) ^ (k + e) * phi q s0 s1 s2 s3 k)) / (w + vx_extra q k : ℕ)) (r + 2) := by
  unfold vx_aid; split_ifs with e0
  --> e0 : vx_extra q k = 0  ⊢ Packed S (fun d => X d) … (r + 2)
  · simpa [e0] using h.mono (r := r + 2) le_rfl (by simp)
  --> e0 : ¬vx_extra q k = 0
  --> ⊢ Packed S (fun d => vx_blend w (X d) (vx_extra q k) (vx_control (vx_r d 1) (vx_r d 2) (vx_r d 3) (vx_r d 4) q s0 s1 s2 s3 k (k + e) (n + 1))) … (r + 2)
  have {Y v} (p : Packed S Y v r) (c : ℕ) : Packed S (fun d => vx_blend w (X d) c (Y d)) ((z + c * v) / (w + c : ℕ)) (r + 2) := by
    unfold vx_blend Packed
    --> ⊢ Est S (fun x => fx ((fun d => (w * vx_hi (X d) + c * vx_hi (Y d)) / (w + c) * 4294967296 + (w * vx_lo (X d) + c * vx_lo (Y d)) / (w + c)) x)) ((z + ↑c * v) / ↑(w + c)) (r + 2) ∧ ∀ (d : Draw), (fun d => (w * vx_hi (X d) + c * vx_hi (Y d)) / (w + c) * 4294967296 + (w * vx_lo (X d) + c * vx_lo (Y d)) / (w + c)) d < 2 ^ 64
    simpa [sum_range_succ, mul_div_cancel₀, h0.ne'] using Est.avg (S := S) (e := r) (n := 2) (W := (if · = 0 then w else c)) (Y := (if · = 0 then X else Y))
      (v := (if · = 0 then z / w else v)) (fun _ _ => by split; exacts [h.1, p.1]) rfl (by simp [sum_range_succ, h0])
  exact this (est_control.mono hS hr) _

local notation "ν" => legsOf (q / 343 % 7) (q / 49 % 7) s0 s1 s2 s3

def both (d : Draw) (q s0 s1 s2 s3 k n : ℕ) : ℕ := vx_aid (vx_r d 1) (vx_r d 2) (vx_r d 3) (vx_r d 4) q s0 s1 s2 s3 k 1 n (vx_weight q k)
  (vx_rule d (vx_r d 0) (vx_r d 1) (vx_r d 2) (vx_r d 3) (vx_r d 4) q s0 s1 s2 s3 k n)

def muBoth (q s0 s1 s2 s3 k : ℕ) : ℂ := (vx_weight q k * mu q (legsOf (q / 343 % 7) (q / 49 % 7) s0 s1 s2 s3) k +
  vx_extra q k * ((-1) ^ (k + 1) * phi q s0 s1 s2 s3 k)) / (vx_weight q k + vx_extra q k : ℕ)

local notation "μ" => muBoth q s0 s1 s2 s3

theorem weight_ne (q k : ℕ) : vx_weight q k ≠ 0 := Nat.succ_ne_zero _

variable (H : Given) (hK : NumVxKind.Facts) (K : Kind q (legsOf (q / 343 % 7) (q / 49 % 7) s0 s1 s2 s3))
include H hK K

theorem est_both (hk : k < vx_kmax q + 1) (n : ℕ) : Packed (Below 64) (both · q s0 s1 s2 s3 k (n + 1)) (μ k) (1 + 2 + 2) :=
  .aid (by rewrite [mul_div_cancel_left₀ _ (by simp [weight_ne])]; exact est_rule H hK K hk n) (weight_ne q k).pos k 1 n

theorem est_orders (n : ℕ) : Packed .univ (fun d => vx_orders d (vx_r d 0) (vx_r d 1) (vx_r d 2) (vx_r d 3) (vx_r d 4) q s0 s1 s2 s3 n)
    ((∑ k ∈ range (vx_kmax q + 1), (vx_weight q k + vx_extra q k : ℕ) * μ k) / vx_upto q (vx_kmax q + 1)) (1 + 2 + 2 + 2) := by
  unfold vx_orders; extract_lets lo total rest W
  --> lo total rest : ℕ;  W : ℕ → ℕ  ⊢ (long)
  obtain ⟨N, hN⟩ : ∃ N, vx_kmax q + 1 = lo + N := Nat.exists_eq_add_of_le (by omega)
  have hr : 0 < rest := Nat.sub_pos_of_lt (upto_mono q (by omega))
  let cum (i) := vx_upto q (lo + i) - vx_upto q lo
  have e : rest = cum N := by simp [rest, total, cum, hN]
  have hp (r : ℕ) (hr : r < cum N) : Picks cum N r (vx_pick q lo r 0 26) :=
    picks_up _ (vx_pick.eq_1 q lo r) (by simp [cum]) hr (by simp) (by have := (hK.1 q K.lt).1; /-> r : ℕ;  hr : r < cum N;  this : vx_kmax q < 26  ⊢ N ≤ 0 + 26 + 1 -/ omega)
  let rule (d k n) := both d q s0 s1 s2 s3 k n
  obtain ⟨h2, h3⟩ := Est.avg (S := .univ) (n := lo + 1) (W := W) (m := total) (e := 1 + 2 + 2)
    (Y := fun j d => if j < lo then rule d j (vx_count (q / 49) n j + 1) else rule d (lo + vx_pick q lo (randint d 64 rest) 0 26) 1)
    (v := fun j => if j < lo then μ j else (∑ i ∈ range N, (vx_weight q (lo + i) + vx_extra q (lo + i)) • μ (lo + i)) / rest) (fun j hj => by
      --> j : ℕ;  hj : j < lo + 1
      --> ⊢ Est Set.univ (fun x => fx (if j < lo then rule x j (vx_count (q / 49) n j + 1) else rule x (lo + vx_pick q lo (randint x 64 rest) 0 26) 1)) (if j < lo then μ j else (∑ i ∈ range N, (vx_weight q (lo + i) + vx_extra q (lo + i)) • μ (lo + i)) / ↑rest) (1 + 2 + 2)
      split
      --> h✝ : j < lo  ⊢ Est Set.univ (fun x => fx (rule x j (vx_count (q / 49) n j + 1))) (μ j) (1 + 2 + 2)
      · exact (est_both H hK K (by omega) _).1.imp fun _ => .imp_left (·.mono)
      --> h✝ : ¬j < lo  ⊢ Est Set.univ (fun x => fx (rule x … 1)) (… / ↑rest) (1 + 2 + 2)
      refine Est.bind (T := {slot 64}) (F := fun r d => fx (rule d (lo + vx_pick q lo r 0 26) 1)) (.randint ..) (fun r => μ (lo + vx_pick q lo r 0 26))
        (fun d => (est_both H hK K ?_ 0).1.imp fun _ => .imp_left (·.mono)) ?_ (by simp)
      --> d : Draw  ⊢ lo + vx_pick q lo (randint d 64 rest) 0 26 < vx_kmax q + 1
      · simpa [hN] using (hp _ ((randint_lt d 64 hr).trans_eq e)).1
      --> ⊢ (E fun d => μ (lo + vx_pick q lo (randint d 64 rest) 0 26)) = … / ↑rest
      · rw [E_randint (fun r => μ (lo + vx_pick q lo r 0 26)) _ hr, avg_eq, e, sum_pick (by simp [cum]) _ hp (μ <| lo + ·)]
        --> ⊢ ∀ i < N, cum (i + 1) = cum i + (vx_weight q (lo + i) + vx_extra q (lo + i))
        simp [cum, vx_upto, sum_range_add])
    (by simp [sum_range_succ, W, sum_ite_of_true]; show vx_upto q lo + _ = _; omega) (by omega)
  --> h3 : ∀ (d : Draw), (∑ j ∈ range (lo + 1), W j * vx_hi (if j < lo then rule d j (vx_count (q / 49) n j + 1) else rule d (lo + vx_pick q lo (randint d 64 rest) 0 26) 1)) / total * 4294967296 + (∑ j ∈ range (lo + 1), W j * vx_lo (if j < lo then rule d j (vx_count (q / 49) n j + 1) else rule d (lo + vx_pick q lo (randint d 64 rest) 0 26) 1)) / total < 2 ^ 64
  --> ⊢ (long)
  refine ⟨(congrArg (Est _ _ · _) ?_).mp h2, h3⟩
  --> ⊢ (∑ j ∈ range (lo + 1), ↑(W j) * if j < lo then μ j else (∑ i ∈ range N, (vx_weight q (lo + i) + vx_extra q (lo + i)) • μ (lo + i)) / ↑rest) / ↑total = … / ↑(vx_upto q (vx_kmax q + 1))
  simp [hN, sum_ite_of_true, sum_range_add, W, total, mul_div_cancel₀, hr.ne']

theorem sample_mean (h0 : 0 < vx_kmax q) (n : ℕ) : ∃ v, Mean .univ (fun d => unpack (vx_sample d q s0 s1 s2 s3 n)) v (‖·‖ < 1) ∧
    ‖target (q / 2401) ν - vx_span q * v‖ ≤ vx_kBias q := by
  have u0 : 0 < vx_upto q (vx_kmax q + 1) := (upto_mono q (vx_kmax q).succ_pos).pos
  let P := vx_points (q / 49) (min n 255)
  obtain ⟨⟨v, h1, h2⟩, h3⟩ := (((est_orders H hK K (min n 255)).aid (q := q) (s0 := s0) (s1 := s1) (s2 := s2) (s3 := s3) u0 2 0 (P 2)).aid
    (q := q) (s0 := s0) (s1 := s1) (s2 := s2) (s3 := s3) (by positivity) 3 0 (P 3)).aid (q := q) (s0 := s0) (s1 := s1) (s2 := s2) (s3 := s3) (by positivity) 4 0 (P 4)
  --> v : ℂ
  --> h2 : ‖v - (∑ k ∈ range (vx_kmax q + 1), ↑(vx_weight q k + vx_extra q k) * μ k + ↑(vx_extra q 2) * ((-1) ^ (2 + 0) * phi q s0 s1 s2 s3 2) + ↑(vx_extra q 3) * ((-1) ^ (3 + 0) * phi q s0 s1 s2 s3 3) + ↑(vx_extra q 4) * ((-1) ^ (4 + 0) * phi q s0 s1 s2 s3 4)) / ↑(vx_upto q (vx_kmax q + 1) + vx_extra q 2 + vx_extra q 3 + vx_extra q 4)‖ ≤ (1 + 2 + 2 + 2 + 2 + 2 + 2) / 2 ^ 30
  refine ⟨v / 2, (h1.map (· / 2) fun x h => by simp; linarith).congr (fun d => unpack_eq (h3 d)) rfl, bias_le H hK K h0 ?_ (by positivity) le_rfl⟩
  --> ⊢ ‖v - (∑ k ∈ range (vx_kmax q + 1), ↑(vx_weight q k) * mu q ν k) / ↑(vx_upto q (vx_kmax q + 1) + vx_extra q 2 + vx_extra q 3 + vx_extra q 4)‖ ≤ 13 / 2 ^ 30
  refine (congrArg (‖v - · / _‖) ?_).trans_le (h2.trans (by norm_num))
  --> ⊢ ∑ k ∈ range (vx_kmax q + 1), ↑(vx_weight q k) * mu q ν k = ∑ k ∈ range (vx_kmax q + 1), ↑(vx_weight q k + vx_extra q k) * μ k + ↑(vx_extra q 2) * ((-1) ^ (2 + 0) * phi q s0 s1 s2 s3 2) + ↑(vx_extra q 3) * ((-1) ^ (3 + 0) * phi q s0 s1 s2 s3 3) + ↑(vx_extra q 4) * ((-1) ^ (4 + 0) * phi q s0 s1 s2 s3 4)
  obtain ⟨N, hN⟩ : ∃ N, vx_kmax q + 1 = 5 + N := Nat.exists_eq_add_of_le (by have := hK.2.1 q K.lt; /-> this : vx_kmax q = 0 ∨ 4 ≤ vx_kmax q  ⊢ 5 ≤ vx_kmax q + 1 -/ omega)
  simp [-Nat.cast_add, muBoth, mul_div_cancel₀, weight_ne, sum_add_distrib, add_assoc]
  --> ⊢ ∑ x ∈ range (vx_kmax q + 1), ↑(vx_extra q x) * ((-1) ^ (x + 1) * phi q s0 s1 s2 s3 x) + (↑(vx_extra q 2) * phi q s0 s1 s2 s3 2 + (↑(vx_extra q 3) * ((-1) ^ 3 * phi q s0 s1 s2 s3 3) + ↑(vx_extra q 4) * ((-1) ^ 4 * phi q s0 s1 s2 s3 4))) = 0
  rw [hN, sum_range_add]; simp [sum_range_succ, vx_extra]; /-> ⊢ ↑(vx_spare q 2) * ((-1) ^ 3 * phi q s0 s1 s2 s3 2) + ↑(vx_spare q 3) * ((-1) ^ 4 * phi q s0 s1 s2 s3 3) + ↑(vx_spare q 4) * ((-1) ^ 5 * phi q s0 s1 s2 s3 4) + (↑(vx_spare q 2) * phi q s0 s1 s2 s3 2 + (↑(vx_spare q 3) * ((-1) ^ 3 * phi q s0 s1 s2 s3 3) + ↑(vx_spare q 4) * ((-1) ^ 4 * phi q s0 s1 s2 s3 4))) = 0 -/ ring

end
end Hub.Oracle
end

section -- Hub.ED.Spec
/-! Take `EDOK` as a hypothesis, and unfold nothing from ED's fragments. -/

namespace Hub.ED
open Numerics Oracle

structure EDOK : Prop where
  poles : NumPoles.Facts
  np : ∀ z < ed_zones, ed_np z < 6
  /-- 0 means failure: the tuple breaks Pauli or conservation, isn't covered by zone `z`, or `unit` or `tol` is too small. -/
  eval : ∀ {s0 s1 s2 s3 a b}, HasType s0 s1 s2 s3 a b → ∀ z < ed_zones, ∀ unit tol, ed_eval z s0 s1 s2 s3 unit tol ≠ 0 →
    ‖ed_unit unit * unpack (ed_eval z s0 s1 s2 s3 unit tol) - moment₂ (gm (ed_np z) 0) (gm (ed_np z) 1) Model.T₀ (legs s0 s1 s2 s3)‖
      ≤ ed_unit unit * (tol * 1.23e-18)
  zloc : ∀ m, 2 ≤ m → m < 6 → ‖zloc (gm m 0) (gm m 1) - ed_zloc m‖ ≤ 1e-15

end Hub.ED
end

section -- Hub.Oracle.Z
/-! The local partition function. -/

namespace Hub.Oracle
noncomputable section
open Numerics Matrix Finset
open scoped ComplexConjugate

open Model Prob Chance

structure GivenZ : Prop extends Given where
  kind : NumVxKind.Facts
  z : NumVxZ.Facts
  ed : ED.EDOK

def zr : ℝ := (zloc g₀ g₀).re

theorem zloc_eq : zloc g₀ g₀ = zr := (Complex.conj_eq_iff_re.1 (conj_zloc g₀_rev g₀_rev)).symm

variable (H : GivenZ) {lam : ℝ}
include H

theorem zsum_safe (hl : |lam| ≤ 1e13) : Safe .univ (vx_zsum · lam) (lam * (zr - vx_z)) := by
  have K : Kind 12005 (legsOf 0 0 0 0 0 0) := ⟨by simp, ⟨rfl, rfl, rfl, rfl⟩, rfl, rfl⟩
  obtain ⟨-, -, -, h0, hR⟩ := H.z.1
  --> h0 : 0 < vx_kmax 12005;  hR : vx_kRange 12005 ≤ 1
  have est (k : ℕ) (hk) := est_rule (q := 12005) (k := k) H.1 H.kind K hk (vx_zpoints k)
  --> est : ∀ k < vx_kmax 12005 + 1, Est (Below 64) (fun d => fx (vx_rule d (vx_r d 0) (vx_r d 1) (vx_r d 2) (vx_r d 3) (vx_r d 4) 12005 0 0 0 0 k (vx_zpoints k + 1))) (mu 12005 (legsOf (12005 / 343 % 7) (12005 / 49 % 7) 0 0 0 0) k) (1 + 2) ∧ ∀ (d : Draw), vx_rule d (vx_r d 0) (vx_r d 1) (vx_r d 2) (vx_r d 3) (vx_r d 4) 12005 0 0 0 0 k (vx_zpoints k + 1) < 2 ^ 64
  choose! w h1 h2 using fun k hk => (est k hk).1
  --> w : ℕ → ℂ
  --> h1 : ∀ k < vx_kmax 12005 + 1, Mean (Below 64) (fun d => fx (vx_rule d (vx_r d 0) (vx_r d 1) (vx_r d 2) (vx_r d 3) (vx_r d 4) 12005 0 0 0 0 k (vx_zpoints k + 1))) (w k) fun x => ‖x‖ ≤ 1.99 + (1 + 2) / 2 ^ 30
  --> h2 : ∀ k < vx_kmax 12005 + 1, ‖w k - mu 12005 (legsOf (12005 / 343 % 7) (12005 / 49 % 7) 0 0 0 0) k‖ ≤ (1 + 2) / 2 ^ 30
  have ord {k : ℕ} (hk : k < vx_kmax 12005 + 1) {c : ℝ} (hc : |c| ≤ 1e13) : Safe .univ (vx_zorder · k c) (c * ((w k).re / 2)) := by
    unfold vx_zorder; extract_lets n
    --> n : ℕ  ⊢ Safe Set.univ (fun x => ∑ i ∈ range n, vx_zone (part x i) k (c / ↑n)) (c * ((w k).re / 2))
    have hn : 1.1 * |c| < n := by unfold n; rw [u_floor_of_lt (by linarith)]; /-> ⊢ 1.1 * |c| < ↑(⌊1.1 * |c|⌋₊ + 1) -/ exact Nat.lt_succ_floor _
    have n0 : (0 : ℝ) < n := by positivity
    refine (((((h1 k hk).lin (b := 0.95) (w := c / n * ((w k).re / 2)) (fun x => c / n * (x.re / 2)) fun x hx => ?_).safe (by norm_num)).congr
      (Y := (vx_zone · k (c / n))) fun d => ?_).iid n).mono.imp (le_of_eq (by field))
    --> x : ℂ;  hx : ‖x‖ ≤ 1.99 + (1 + 2) / 2 ^ 30  ⊢ c / ↑n * (x.re / 2) ≤ 0.95
    · grw [le_abs_self (_ * _), abs_mul, abs_div, abs_div, x.abs_re_le_norm, hx, Nat.abs_cast]; norm_num; field_simp; /-> ⊢ |c| * 53418655819 * 20 ≤ ↑n * 53687091200 * 19 -/ linarith
    --> d : Draw
    --> ⊢ vx_zone d k (c / ↑n) = pr_up (c / ↑n * ((fx (vx_rule d (vx_r d 0) (vx_r d 1) (vx_r d 2) (vx_r d 3) (vx_r d 4) 12005 0 0 0 0 k (vx_zpoints k + 1))).re / 2))
    · rw [vx_zone, ← cx_re (vx_unpack _), cx_unpack, unpack_eq ((est k hk).2 d)]; /-> ⊢ pr_up (c / ↑n * (fx … / 2).re) = pr_up (c / ↑n * ((fx (vx_rule d (vx_r d 0) (vx_r d 1) (vx_r d 2) (vx_r d 3) (vx_r d 4) 12005 0 0 0 0 k (vx_zpoints k + 1))).re / 2)) -/ simp
  have R0 := kRange_pos 12005
  --> R0 : 0 < vx_kRange 12005
  have c0 := (cum_mono 12005 (vx_kmax 12005).succ_pos).pos
  --> c0 : 0 < vx_cum 12005 (vx_kmax 12005).succ
  refine ((Safe.iid (X := (vx_zpart · _)) (.sum_part fun k hk => ord hk ?_) 8).const_add _).mono.imp ?_
  --> k : ℕ;  hk : k < vx_kmax 12005 + 1
  --> ⊢ |lam * vx_kRange 12005 / 8 * (↑(vx_weight 12005 k) / ↑(vx_cum 12005 (vx_kmax 12005 + 1)))| ≤ 1e13
  · have : vx_weight 12005 k ≤ vx_cum 12005 _ := single_le_sum (by simp) (mem_range.2 hk)
    --> this : vx_weight 12005 k ≤ vx_cum 12005 (vx_kmax 12005 + 1)
    grw [abs_mul, abs_div, abs_div, abs_mul, Nat.abs_cast, Nat.abs_cast, this, div_self_le_one, hl, abs_of_pos R0, hR]; /-> ⊢ 1e13 * 1 / |8| * 1 ≤ 1e13 -/ norm_num
  --> ⊢ lam * (zr - vx_z) ≤ |lam| * (vx_kBias 12005 + 1e-15) - lam * vx_dz + ↑8 * ∑ i ∈ range (vx_kmax 12005 + 1), lam * vx_kRange 12005 / 8 * (↑(vx_weight 12005 i) / ↑(vx_cum 12005 (vx_kmax 12005 + 1))) * ((w i).re / 2)
  have hb := norm_add_le_of_le (bias_le (q := 12005) H.1 H.kind K h0 (v := (∑ k ∈ range (vx_kmax 12005 + 1), vx_weight 12005 k * w k) / vx_cum 12005 (vx_kmax 12005 + 1))
    (by simpa [mul_sub, sub_div, vx_cum] using (norm_avg_le rfl c0 h2).trans (c := 13 / 2 ^ 30) (by norm_num)) c0
    (by simp [vx_upto, vx_cum, sum_add_distrib, add_assoc])) (H.ed.zloc 5 (by simp) (by simp))
  --> hb : ‖target (12005 / 2401) (legsOf (12005 / 343 % 7) (12005 / 49 % 7) 0 0 0 0) - ↑(vx_kRange 12005 * ↑(vx_cum 12005 (vx_kmax 12005).succ) / ↑(vx_cum 12005 (vx_kmax 12005 + 1))) * ((∑ k ∈ range (vx_kmax 12005 + 1), ↑(vx_weight 12005 k) * w k) / ↑(vx_cum 12005 (vx_kmax 12005 + 1)) / 2) + (zloc (ED.gm 5 0) (ED.gm 5 1) - ↑(ed_zloc 5))‖ ≤ vx_kBias 12005 + 1e-15
  have : target (12005 / 2401) (legsOf 0 0 0 0 0 0) = zr - zloc (ED.gm 5 0) (ED.gm 5 1) := by
    simp [← zloc_eq, target, model, ← gu_high, onn, moment, ED.moment₂, legsOf, lg, border_nil, zloc, pairing, mul_right_comm _ (pm (timeKer (gu 11)) _), ← two_mul]
  grw [← hb, ← Complex.abs_re_le_norm, ← abs_mul, ← le_abs_self, this]
  --> ⊢ lam * (zr - vx_z) ≤ lam * (↑zr - zloc (ED.gm 5 0) (ED.gm 5 1) - ↑(vx_kRange 12005 * ↑(vx_cum 12005 (vx_kmax 12005).succ) / ↑(vx_cum 12005 (vx_kmax 12005 + 1))) * ((∑ k ∈ range (vx_kmax 12005 + 1), ↑(vx_weight 12005 k) * w k) / ↑(vx_cum 12005 (vx_kmax 12005 + 1)) / 2) + (zloc (ED.gm 5 0) (ED.gm 5 1) - ↑(ed_zloc 5))).re - lam * vx_dz + …
  simp [c0.ne', vx_z, mul_assoc, ← mul_sum, div_mul_div_comm, ← sum_div]; ring_nf; /-> ⊢ lam * zr - lam * ed_zloc 5 - lam * vx_dz ≤ lam * zr - lam * ed_zloc 5 - lam * vx_dz -/ rfl

theorem zr_near : |zr - vx_z| ≤ vx_zerr := by
  obtain ⟨⟨-, h, -⟩, h1, h2, -⟩ := H.z
  --> h : 1e-11 ≤ vx_zerr;  h1 : 1 / 10 ^ 9 < law.real {draw | vx_zsum draw (25 / vx_zerr) ≤ 4.27}
  --> h2 : 1 / 10 ^ 9 < law.real {draw | vx_zsum draw (-25 / vx_zerr) ≤ 4.27}
  have : 0 < vx_zerr := by linarith
  have h : |25 / vx_zerr| ≤ 1e13 := by grw [abs_of_pos (by positivity), ← h]; /-> ⊢ 25 / 1e-11 ≤ 1e13 -/ norm_num
  have h1 := (zsum_safe H h).final h1
  --> h1 : 25 / vx_zerr * (zr - vx_z) ≤ 4.27 + 20.73
  have h2 := (zsum_safe H (lam := -25 / vx_zerr) (by rwa [neg_div, abs_neg])).final h2
  --> h2 : -25 / vx_zerr * (zr - vx_z) ≤ 4.27 + 20.73
  field_simp at h1 h2
  --> h1 : 25 * (zr - vx_z) ≤ vx_zerr * (4.27 + 20.73);  h2 : -(25 * (zr - vx_z)) ≤ vx_zerr * (4.27 + 20.73)
  rw [abs_le]; /-> ⊢ -vx_zerr ≤ zr - vx_z ∧ zr - vx_z ≤ vx_zerr -/ constructor <;> linarith

theorem one_le_zr : 1 ≤ zr := by linarith [abs_le.1 (zr_near H), H.z.1]

theorem norm_zloc : ‖zloc g₀ g₀‖ = zr := by rw [zloc_eq, Complex.norm_of_nonneg (by linarith [one_le_zr H])]

theorem logz_safe (hl : |lam| ≤ 1e13) : Safe .univ (vx_logz · lam) (lam * Real.log ‖zloc g₀ g₀‖) := by
  have h1 := one_le_zr H
  --> h1 : 1 ≤ zr
  have h2 := H.z.1.1
  --> h2 : 1.01 ≤ vx_z
  refine ((zsum_safe H (by grw [abs_div, hl, ← le_abs_self, ← h2]; norm_num)).const_add _).imp ?_
  --> ⊢ lam * Real.log ‖zloc g₀ g₀‖ ≤ lam * Real.log vx_z + |lam| * 1e-15 + lam / vx_z * (zr - vx_z)
  have hx : 0 < zr / vx_z := by positivity
  have : zr / vx_z + (zr / vx_z)⁻¹ - 2 ≤ 1e-15 := by
    refine le_of_eq_of_le (b := |zr - vx_z| ^ 2 / zr / vx_z) (by rw [sq_abs]; field) ?_
    --> ⊢ |zr - vx_z| ^ 2 / zr / vx_z ≤ 1e-15
    grw [zr_near H, ← h1, ← h2, H.z.1.2.2.1]; norm_num; /-> ⊢ 0 ≤ vx_zerr -/ linarith [H.z.1]
  have : |Real.log (zr / vx_z) - (zr / vx_z - 1)| ≤ 1e-15 := by
    rw [abs_le]; /-> ⊢ -1e-15 ≤ Real.log (zr / vx_z) - (zr / vx_z - 1) ∧ Real.log (zr / vx_z) - (zr / vx_z - 1) ≤ 1e-15 -/ constructor <;> linarith [Real.log_le_sub_one_of_pos hx, Real.one_sub_inv_le_log_of_pos hx]
  grw [← this, ← abs_mul, ← le_abs_self, norm_zloc H, Real.log_div (by positivity) (by positivity)]
  --> ⊢ lam * Real.log zr ≤ lam * Real.log vx_z + lam * (Real.log zr - Real.log vx_z - (zr / vx_z - 1)) + lam / vx_z * (zr - vx_z)
  exact le_of_eq (by field)

end
end Hub.Oracle
end

section -- Hub.Oracle.Table
/-! What a handle stands for. -/

namespace Hub.Oracle
noncomputable section
open Numerics Matrix Finset
open scoped ComplexConjugate

open Model Prob Chance

variable {a b c h e q x s0 s1 s2 s3 : ℕ} {ν : Legs} {y z : ℂ}

def cj (e : ℕ) (z : ℂ) : ℂ := if e % 2 = 0 then z else conj z

def ori (h : ℕ) : ℂ →ₗᵢ[ℝ] ℂ where
  toFun z := (-1) ^ (h / 65536) * cj (h / 131072) z
  map_add' _ _ := by unfold cj; /-> ⊢ ((-1) ^ (h / 65536) * if h / 131072 % 2 = 0 then x✝¹ + x✝ else (starRingEnd ℂ) (x✝¹ + x✝)) = ((-1) ^ (h / 65536) * if h / 131072 % 2 = 0 then x✝¹ else (starRingEnd ℂ) x✝¹) + (-1) ^ (h / 65536) * if h / 131072 % 2 = 0 then x✝ else (starRingEnd ℂ) x✝ -/ split <;> simp [mul_add]
  map_smul' _ _ := by unfold cj; /-> ⊢ ((-1) ^ (h / 65536) * if h / 131072 % 2 = 0 then x✝¹ • x✝ else (starRingEnd ℂ) (x✝¹ • x✝)) = (RingHom.id ℝ) x✝¹ • ((-1) ^ (h / 65536) * if h / 131072 % 2 = 0 then x✝ else (starRingEnd ℂ) x✝) -/ split <;> simp [mul_left_comm]
  norm_map' _ := by simp [cj, apply_ite norm]

theorem unpack_zero : unpack 9223372039002259456 = 0 := by simp [unpack_eq, fx_zero]

theorem unpack_orient (hx : ‖unpack x‖ < 1) : unpack (vx_orient h x) = ori h (unpack x) := by
  have : x / 2 ^ 32 < 2 ^ 32 := by
    have := (unpack x).re_le_norm
    --> this : (unpack x).re ≤ ‖unpack x‖
    conv at this => lhs; dsimp only [unpack]
    --> this : ↑(x / 2 ^ 32) / 2 ^ 31 - 1 ≤ ‖unpack x‖
    generalize x / 2 ^ 32 = y at *; rify; /-> y : ℕ;  this : ↑y / 2 ^ 31 - 1 ≤ ‖unpack x‖  ⊢ ↑y < 2 ^ 32 -/ linarith
  rewrite [unpack_eq (c := x) (by omega)] at hx ⊢
  --> hx : ‖fx x / 2‖ < 1  ⊢ unpack (vx_orient h x) = (ori h) (fx x / 2)
  rewrite [vx_orient, flip_eq, unpack_eq (c := vx_flip ..) (mk_lt ..), (of_flip (flip_ne (by simp at hx; linarith))).1]
  --> ⊢ { re := (-1) ^ (h / 65536) * (fx x).re, im := (-1) ^ (h / 65536 + h / 131072) * (fx x).im } / 2 = (ori h) (fx x / 2)
  simp only [ori, cj, LinearIsometry.coe_mk, LinearMap.coe_mk, AddHom.coe_mk, pow_add]
  --> ⊢ { re := (-1) ^ (h / 65536) * (fx x).re, im := (-1) ^ (h / 65536) * (-1) ^ (h / 131072) * (fx x).im } / 2 = (-1) ^ (h / 65536) * if h / 131072 % 2 = 0 then fx x / 2 else (starRingEnd ℂ) (fx x / 2)
  rw [neg_one_pow_eq_pow_mod_two (h / 131072), ← Complex.ofReal_one, ← Complex.ofReal_neg, ← Complex.ofReal_pow, Complex.ofReal_mul']
  --> ⊢ { re := (-1) ^ (h / 65536) * (fx x).re, im := (-1) ^ (h / 65536) * (-1) ^ (h / 131072 % 2) * (fx x).im } / 2 = { re := (-1) ^ (h / 65536) * (if h / 131072 % 2 = 0 then fx x / 2 else (starRingEnd ℂ) (fx x / 2)).re, im := (-1) ^ (h / 65536) * (if h / 131072 % 2 = 0 then fx x / 2 else (starRingEnd ℂ) (fx x / 2)).im }
  rcases (h / 131072).mod_two_eq_zero_or_one with e | e <;> simp [e, Complex.ext_iff, mul_div, map_ofNat]

theorem norm_lt_two (h : vx_dev (vx_hi x) ^ 2 + vx_dev (vx_lo x) ^ 2 < 4611686018427387904) : ‖fx x‖ < 2 := by
  rewrite [← Nat.cast_lt (α := ℝ), ← norm_fx_sq] at h; push_cast at h; /-> h : ‖fx x‖ ^ 2 * 2 ^ 60 < 4611686018427387904 -/ nlinarith

theorem unpack_add (hx : x < 2 ^ 64) (he : e < 2 ^ 64) (hc : c = vx_mk (vx_hi x + vx_hi e - 2147483648) (vx_lo x + vx_lo e - 2147483648)) (h : c ≠ 0) :
    unpack c = unpack x + unpack e := by
  rewrite [unpack_eq hx, unpack_eq he, hc, unpack_eq (mk_lt ..), of_mk_sub (hc.symm.trans_ne h)]
  --> ⊢ raw (↑(vx_hi x + vx_hi e) - ↑2147483648) (↑(vx_lo x + vx_lo e) - ↑2147483648) / 2 = fx x / 2 + fx e / 2
  apply Complex.ext <;> simp [fx, raw] <;> ring

theorem low_lg (w s a : ℕ) : vx_low w s a = low (lg w s a) := by
  have (m : ℕ) (h : m < 65536) : min 1 (∑ i ∈ range a, if vx_leg w s i = m then 1 else 0) = if freq m ∈ lg w s a then 1 else 0 := by
    split <;> rename_i e <;> simpa [lg, freq_inj, leg_lt, h, Finset.Nonempty, Fin.exists_iff] using e
  simp only [vx_low, this, Nat.reduceLT]; /-> ⊢ ((if freq 32768 ∈ lg w s a then 1 else 0) + 2 * if freq 32767 ∈ lg w s a then 1 else 0) = low (lg w s a) -/ norm_num [low, freq]

theorem findWide_eq : vx_findWide a b s0 s1 s2 s3 = vx_plain a b (pattern (legsOf a b s0 s1 s2 s3)) := by
  simp [vx_findWide, low_lg, pattern, legsOf]

theorem HasType.legs_eq (T : HasType s0 s1 s2 s3 a b) : legs s0 s1 s2 s3 = legsOf a b s0 s1 s2 s3 := by
  obtain ⟨⟨ha, hb⟩, h0, h1, h2, h3⟩ := T
  --> ha : a ≤ 4;  hb : b ≤ 4;  h0 : (word s0).length = a;  h1 : (word s1).length = a
  --> h2 : (word s2).length = b;  h3 : (word s3).length = b
  simp [legs, legsOf, lg, vx_leg, ha, hb, word_eq h0, word_eq h1, word_eq h2, word_eq h3]

theorem rep_lt (a b : ℕ) : vx_rep a b < 7 := Nat.mod_lt _ (by simp)

theorem plain_mem (ha : a ≤ 6) (hb : b ≤ 6) (x : ℕ) : vx_plain a b x ≠ 0 ∧ vx_plain a b x ≤ 2401 := by unfold vx_plain vx_rep; /-> ⊢ 343 * a + 49 * b + 7 * (7301551267675980048 / 16 ^ (x % 4 + 4 * (x / 4 % 4)) % 16 % 7) + 7301551267675980048 / 16 ^ (x / 16 % 4 + 4 * (x / 64)) % 16 % 7 + 1 ≠ 0 ∧ 343 * a + 49 * b + 7 * (7301551267675980048 / 16 ^ (x % 4 + 4 * (x / 4 % 4)) % 16 % 7) + 7301551267675980048 / 16 ^ (x / 16 % 4 + 4 * (x / 64)) % 16 % 7 + 1 ≤ 2401 -/ omega

def Lens (a b : ℕ) (ν : Legs) : Prop := (ν 0).length = a ∧ (ν 1).length = a ∧ (ν 2).length = b ∧ (ν 3).length = b

theorem lens_legsOf : Lens a b (legsOf a b s0 s1 s2 s3) := by simp [Lens, legsOf, lg]

theorem kind_of (hb : b ≤ 6) (L : Lens a b ν) (hq : q < 14406) (h : vx_plain a b (pattern ν) = q % 2401 + 1) : Kind q ν := by
  have : pattern ν % 4 = low (ν 0) ∧ pattern ν / 4 % 4 = low (ν 1) ∧ pattern ν / 16 % 4 = low (ν 2) ∧ pattern ν / 64 = low (ν 3) := by
    grind [pattern, low_lt]
  simp only [vx_plain, this, Lens] at h L
  --> L : (ν 0).length = a ∧ (ν 1).length = a ∧ (ν 2).length = b ∧ (ν 3).length = b
  --> h : 343 * a + 49 * b + 7 * vx_rep (low (ν 0)) (low (ν 1)) + vx_rep (low (ν 2)) (low (ν 3)) + 1 = q % 2401 + 1
  have := rep_lt (low (ν 0)) (low (ν 1)); have := rep_lt (low (ν 2)) (low (ν 3))
  --> this✝ : vx_rep (low (ν 0)) (low (ν 1)) < 7;  this : vx_rep (low (ν 2)) (low (ν 3)) < 7
  constructor <;> omega

theorem of_kindOf (hq : q < 14406) (h : vx_kindOf s0 s1 s2 s3 = q % 2401 + 1) :
    HasType s0 s1 s2 s3 (vx_len s0) (vx_len s2) ∧ Kind q (legs s0 s1 s2 s3) := by
  unfold vx_kindOf at h; split_ifs at h with l
  --> l : vx_len s1 = vx_len s0 ∧ vx_len s3 = vx_len s2 ∧ max (max s0 s1) (max s2 s3) ≤ 18446744073709551615
  --> h : vx_findWide (vx_len s0) (vx_len s2) s0 s1 s2 s3 = q % 2401 + 1
  have len (s : ℕ) : vx_len s ≤ 4 ∧ (s < 65536 ^ 4 → (word s).length = vx_len s) := by simp [-Nat.reducePow, vx_len_eq, length_word_le]
  have T : HasType s0 s1 s2 s3 (vx_len s0) (vx_len s2) := by clear h; constructor <;> grind
  exact ⟨T, T.legs_eq ▸ kind_of (T.le.2.trans (by simp)) lens_legsOf hq (findWide_eq ▸ h)⟩

def Good (c : ℕ) (z y : ℂ) (X : Draw → ℕ → ℕ) : Prop := ‖y‖ < 1 ∧ ‖z - vx_unit c * y‖ ≤ vx_err c ∧
  ∀ n, ∃ v, Mean .univ (fun d => unpack (X d n)) v (‖·‖ < 1) ∧ ‖z - vx_unit c * y - vx_range c * v‖ ≤ vx_bias c

theorem Good.ori {X} (G : Good c z (unpack x) X) (h : ℕ) : Good c (ori h z) (unpack (vx_orient h x)) fun d n => vx_orient h (X d n) := by
  simp only [Good, unpack_orient G.1, ← Complex.real_smul, ← map_smul, ← map_sub, norm_map] at G ⊢
  --> G : ‖unpack x‖ < 1 ∧ ‖z - vx_unit c • unpack x‖ ≤ vx_err c ∧ ∀ (n : ℕ), ∃ v, (Mean Set.univ (fun d => unpack (X d n)) v fun x => ‖x‖ < 1) ∧ ‖z - vx_unit c • unpack x - vx_range c • v‖ ≤ vx_bias c
  --> ⊢ ‖unpack x‖ < 1 ∧ ‖z - vx_unit c • unpack x‖ ≤ vx_err c ∧ ∀ (n : ℕ), ∃ v, (Mean Set.univ (fun d => unpack (vx_orient h (X d n))) v fun x => ‖x‖ < 1) ∧ ‖(Oracle.ori h) (z - vx_unit c • unpack x) - vx_range c • v‖ ≤ vx_bias c
  refine ⟨G.1, G.2.1, fun n => ?_⟩
  --> n : ℕ
  obtain ⟨v, h1, h2⟩ := G.2.2 n
  --> v : ℂ;  h1 : Mean Set.univ (fun d => unpack (X d n)) v fun x => ‖x‖ < 1
  --> h2 : ‖z - vx_unit c • unpack x - vx_range c • v‖ ≤ vx_bias c
  exact ⟨_, (h1.map (Oracle.ori h) (by simp) fun X e => e ▸ E_map (Oracle.ori h).1 X).congr (w := Oracle.ori h v) (fun d => unpack_orient (h1.mem d)) rfl,
    by rwa [← map_smul, ← map_sub, norm_map]⟩

/-- The handle `h` stands for the number `z`. -/
abbrev Handle (s0 s1 s2 s3 h : ℕ) (z : ℂ) : Prop := Good (h % 65536) z (unpack (vx_approx h)) (vx_resid · s0 s1 s2 s3 h ·)

theorem handle_zero : Handle s0 s1 s2 s3 0 0 := by
  simp [Handle, Good, vx_approx, vx_resid, unpack_zero, vx_err, vx_range, vx_bias]
  --> ⊢ ∃ v, Mean Set.univ (fun d => 0) v fun x => ‖x‖ < 1
  exact ⟨0, .const (by simp)⟩

variable (H : GivenZ) (hT : NumVxTable.Facts)
include H hT

theorem drift_le (hc : c < vx_classes) (h0 : c ≠ 0) (K : Kind (vx_kind c) ν) (hy : ‖y‖ < 1)
    (h : ‖vx_unit c * y - (moment g₀ T₀ ν - target (vx_kind c / 2401) ν) / vx_z‖ ≤ vx_fixed c) :
    ‖J ν - vx_unit c * y - target (vx_kind c / 2401) ν / vx_z‖ ≤ vx_drift c ∧ ‖J ν - vx_unit c * y‖ ≤ vx_err c := by
  obtain ⟨⟨hu, -⟩, hq, hk, -⟩ := hT.2.2.1 c hc
  --> hu : 0 ≤ vx_unit c;  hq : vx_kind c < 14406;  hk : 0 < vx_kmax (vx_kind c)
  have z1 := one_le_zr H
  --> z1 : 1 ≤ zr
  have z0 : 0 < vx_z := by linarith [H.z.1.1]
  have h1 : ‖target (vx_kind c / 2401) ν / vx_z‖ ≤ vx_kErr (vx_kind c) / vx_z := by
    rw [norm_div, Complex.norm_of_nonneg z0.le]; gcongr
    --> ⊢ ‖target (vx_kind c / 2401) ν‖ ≤ vx_kErr (vx_kind c)
    simpa [vx_kErr, hk.ne'] using target_sub_le (n := 0) (m := vx_kind c / 2401) H.1 K (by omega) 1
  have h2 := norm_sub_le_of_le (norm_add_le_of_le h1 (norm_mul_le_of_le (Complex.norm_of_nonneg hu).le hy.le)) h
  --> h2 : ‖target (vx_kind c / 2401) ν / ↑vx_z + ↑(vx_unit c) * y - (↑(vx_unit c) * y - (moment g₀ T₀ ν - target (vx_kind c / 2401) ν) / ↑vx_z)‖ ≤ vx_kErr (vx_kind c) / vx_z + vx_unit c * 1 + vx_fixed c
  have h3 : ‖(((zr - vx_z) / zr : ℝ) : ℂ)‖ ≤ vx_zerr := by grw [Complex.norm_real, Real.norm_eq_abs, abs_div, ← le_abs_self zr, ← zr_near H, div_le_self (abs_nonneg _) z1]
  refine (and_iff_left_of_imp fun h => ?_).2 ?_
  --> h : ‖J ν - ↑(vx_unit c) * y - target (vx_kind c / 2401) ν / ↑vx_z‖ ≤ vx_drift c
  --> ⊢ ‖J ν - ↑(vx_unit c) * y‖ ≤ vx_err c
  · simpa [vx_err, h0] using norm_add_le_of_le h1 h
  --> ⊢ ‖J ν - ↑(vx_unit c) * y - target (vx_kind c / 2401) ν / ↑vx_z‖ ≤ vx_drift c
  refine (le_of_eq_of_le ?_ (norm_add_le_of_le h (norm_mul_le_of_le h3 h2))).trans_eq (by rw [vx_drift]; /-> ⊢ vx_fixed c + vx_zerr * (vx_kErr (vx_kind c) / vx_z + vx_unit c * 1 + vx_fixed c) = vx_fixed c + vx_zerr * (vx_kErr (vx_kind c) / vx_z + vx_fixed c + vx_unit c) -/ ring)
  --> ⊢ … = ‖↑(vx_unit c) * y - (moment g₀ T₀ ν - target (vx_kind c / 2401) ν) / ↑vx_z + ↑((zr - vx_z) / zr) * (target (vx_kind c / 2401) ν / ↑vx_z + ↑(vx_unit c) * y - (↑(vx_unit c) * y - (moment g₀ T₀ ν - target (vx_kind c / 2401) ν) / ↑vx_z))‖
  rw [← norm_neg, J, vertex, zloc_eq]; congr 1; push_cast; /-> ⊢ -(moment g₀ T₀ ν / ↑zr - ↑(vx_unit c) * y - target (vx_kind c / 2401) ν / ↑vx_z) = … + (↑zr - ↑vx_z) / ↑zr * … -/ field [z0.ne', (one_pos.trans_le z1).ne']

theorem good_of (hc : c < vx_classes) (h0 : c ≠ 0) (e : ν = legsOf a b s0 s1 s2 s3) (K : Kind (vx_kind c) ν) (hy : ‖y‖ < 1)
    (h : ‖vx_unit c * y - (moment g₀ T₀ ν - target (vx_kind c / 2401) ν) / vx_z‖ ≤ vx_fixed c) :
    Good c (J ν) y (vx_sample · (vx_kind c) s0 s1 s2 s3 ·) := by
  obtain ⟨h1, h2⟩ := drift_le H hT hc h0 K hy h
  --> h1 : ‖J ν - ↑(vx_unit c) * y - target (vx_kind c / 2401) ν / ↑vx_z‖ ≤ vx_drift c
  --> h2 : ‖J ν - ↑(vx_unit c) * y‖ ≤ vx_err c
  refine ⟨hy, h2, fun n => ?_⟩
  --> n : ℕ
  --> ⊢ ∃ v, (Mean Set.univ (fun d => unpack ((fun x1 x2 => …) d n)) v fun x => ‖x‖ < 1) ∧ ‖J ν - ↑(vx_unit c) * y - ↑(vx_range c) * v‖ ≤ vx_bias c
  subst e
  --> K : Kind (vx_kind c) (legsOf a b s0 s1 s2 s3)
  --> h : ‖↑(vx_unit c) * y - (moment g₀ T₀ (legsOf a b s0 s1 s2 s3) - target (vx_kind c / 2401) (legsOf a b s0 s1 s2 s3)) / ↑vx_z‖ ≤ vx_fixed c
  --> h1 : ‖J (legsOf a b s0 s1 s2 s3) - ↑(vx_unit c) * y - target (vx_kind c / 2401) (legsOf a b s0 s1 s2 s3) / ↑vx_z‖ ≤ vx_drift c
  --> h2 : ‖J (legsOf a b s0 s1 s2 s3) - ↑(vx_unit c) * y‖ ≤ vx_err c
  --> ⊢ ∃ v, … ∧ ‖J (legsOf a b s0 s1 s2 s3) - ↑(vx_unit c) * y - ↑(vx_range c) * v‖ ≤ vx_bias c
  obtain ⟨rfl, rfl⟩ : a = vx_kind c / 343 % 7 ∧ b = vx_kind c / 49 % 7 := by simpa [legsOf, lg] using K.len
  --> ⊢ ∃ v, … ∧ ‖J (legsOf (vx_kind c / 343 % 7) (vx_kind c / 49 % 7) s0 s1 s2 s3) - ↑(vx_unit c) * y - ↑(vx_range c) * v‖ ≤ vx_bias c
  refine (sample_mean H.1 H.kind K (hT.2.2.1 c hc).2.2.1 n).imp fun v => .imp_right fun h => ?_
  --> v : ℂ;  h : ‖… - ↑(vx_span (vx_kind c)) * v‖ ≤ vx_kBias (vx_kind c)
  --> ⊢ ‖J (legsOf (vx_kind c / 343 % 7) (vx_kind c / 49 % 7) s0 s1 s2 s3) - ↑(vx_unit c) * y - ↑(vx_range c) * v‖ ≤ vx_bias c
  simp only [vx_bias, vx_range, if_neg h0]
  --> ⊢ ‖… - ↑(vx_span (vx_kind c) / vx_z) * v‖ ≤ vx_kBias (vx_kind c) / vx_z + vx_drift c
  refine le_of_eq_of_le (congrArg _ ?_) (norm_add_le_of_le (norm_mul_le_of_le h (Complex.norm_of_nonneg (r := vx_z⁻¹) (by have := H.z.1.1; positivity)).le) h1)
  --> ⊢ … = (target (vx_kind c / 2401) (legsOf (vx_kind c / 343 % 7) (vx_kind c / 49 % 7) s0 s1 s2 s3) - ↑(vx_span (vx_kind c)) * v) * ↑vx_z⁻¹ + (J (legsOf (vx_kind c / 343 % 7) (vx_kind c / 49 % 7) s0 s1 s2 s3) - ↑(vx_unit c) * y - target (vx_kind c / 2401) (legsOf (vx_kind c / 343 % 7) (vx_kind c / 49 % 7) s0 s1 s2 s3) / ↑vx_z)
  push_cast; /-> ⊢ … - ↑(vx_span (vx_kind c)) / ↑vx_z * v = … * (↑vx_z)⁻¹ + … -/ ring

theorem plain_spec (ha : a ≤ 6) (hb : b ≤ 6) (L : Lens a b ν) (e : vx_plain a b (pattern ν) = c) : c < vx_classes ∧ c ≠ 0 ∧ Kind (vx_kind c) ν ∧
    ‖vx_unit c * 0 - (moment g₀ T₀ ν - target (vx_kind c / 2401) ν) / vx_z‖ ≤ vx_fixed c := by
  obtain ⟨h0, h⟩ := e ▸ plain_mem ha hb _
  --> h0 : c ≠ 0;  h : c ≤ 2401
  obtain ⟨q, rfl⟩ := Nat.exists_eq_add_one_of_ne_zero h0
  --> q : ℕ;  e : vx_plain a b (pattern ν) = q + 1;  h0 : q + 1 ≠ 0;  h : q + 1 ≤ 2401
  --> ⊢ q + 1 < vx_classes ∧ q + 1 ≠ 0 ∧ Kind (vx_kind (q + 1)) ν ∧ ‖↑(vx_unit (q + 1)) * 0 - (moment g₀ T₀ ν - target (vx_kind (q + 1) / 2401) ν) / ↑vx_z‖ ≤ vx_fixed (q + 1)
  rw [hT.2.1.2 q h]
  --> ⊢ q + 1 < vx_classes ∧ q + 1 ≠ 0 ∧ Kind q ν ∧ ‖↑(vx_unit (q + 1)) * 0 - (moment g₀ T₀ ν - target (q / 2401) ν) / ↑vx_z‖ ≤ vx_fixed (q + 1)
  refine ⟨h.trans_lt hT.2.1.1, h0, kind_of hb L (by omega) (by omega), ?_⟩
  --> ⊢ ‖↑(vx_unit (q + 1)) * 0 - (moment g₀ T₀ ν - target (q / 2401) ν) / ↑vx_z‖ ≤ vx_fixed (q + 1)
  have := H.z.1.1
  --> this : 1.01 ≤ vx_z
  simp [Nat.div_eq_of_lt h, target, model, onn, vx_fixed, ed_unit]; /-> ⊢ 0 ≤ ↑(vx_ed 1 (q + 1) % 4096) / ↑(vx_ed 1 (q + 1) / 4096) * (↑(vx_ed 2 (q + 1)) * 123e-20) / vx_z -/ positivity

theorem handle_plain (ha : a ≤ 6) (hb : b ≤ 6) (hν : ν = legsOf a b s0 s1 s2 s3) (e : vx_plain a b (pattern ν) = h % 65536) :
    Handle s0 s1 s2 s3 h (J ν) := by
  obtain ⟨h1, h2, h3, h4⟩ := plain_spec H hT ha hb (hν ▸ lens_legsOf) e
  --> h1 : h % 65536 < vx_classes;  h2 : h % 65536 ≠ 0;  h3 : Kind (vx_kind (h % 65536)) ν
  --> h4 : ‖↑(vx_unit (h % 65536)) * 0 - (moment g₀ T₀ ν - target (vx_kind (h % 65536) / 2401) ν) / ↑vx_z‖ ≤ vx_fixed (h % 65536)
  simpa [Handle, vx_approx, vx_resid, e ▸ plain_mem ha hb _, unpack_zero] using good_of H hT h1 h2 hν h3 (by simp) h4

omit H hT in
abbrev stored (x : ℕ) : Legs := legs (vx_word x 0) (vx_word x 1) (vx_word x 2) (vx_word x 3)

theorem handle_slot (hx : h / 262144 < vx_slots) (e : vx_owner (h / 262144) = h % 65536) (hc : h % 65536 < vx_classes) (h0 : 2401 < h % 65536) :
    Handle s0 s1 s2 s3 h (ori h (J (stored (h / 262144)))) := by
  simp only [Handle, vx_approx, vx_resid, h0.not_ge, h0.ne_zero, if_false]
  --> ⊢ Good (h % 65536) ((ori h) (J (stored (h / 262144)))) (unpack (vx_orient h (vx_value (h / 262144)))) fun x1 x2 => vx_orient h (vx_sample x1 (vx_kind (h % 65536)) (vx_word (h / 262144) 0) (vx_word (h / 262144) 1) (vx_word (h / 262144) 2) (vx_word (h / 262144) 3) x2)
  generalize h / 262144 = x, h % 65536 = c at *
  --> x c : ℕ;  hx : x < vx_slots;  e : vx_owner x = c;  hc : c < vx_classes;  h0 : 2401 < c
  --> ⊢ Good c ((ori h) (J (stored x))) (unpack (vx_orient h (vx_value x))) fun x1 x2 => vx_orient h (vx_sample x1 (vx_kind c) (vx_word x 0) (vx_word x 1) (vx_word x 2) (vx_word x 3) x2)
  obtain ⟨p1, p2, p3⟩ := hT.1 x hx
  --> p1 : vx_kindOf (vx_word x 0) (vx_word x 1) (vx_word x 2) (vx_word x 3) = vx_kind (vx_owner x) % 2401 + 1
  --> p2 : ∀ e < 2, vx_raw x e ≠ 0 ∧ vx_raw x e ≤ 18446744073709551615
  --> p3 : vx_dev (vx_hi (vx_value x)) ^ 2 + vx_dev (vx_lo (vx_value x)) ^ 2 < 4611686018427387904
  obtain ⟨⟨hu, -⟩, hq, -, q⟩ := hT.2.2.1 c hc
  --> hu : 0 ≤ vx_unit c;  hq : vx_kind c < 14406
  --> q : c ≤ 2401 ∨ vx_ed 0 c < ed_zones ∧ ed_np (vx_ed 0 c) = vx_kind c / 2401 ∧ 4802 ≤ vx_kind c
  obtain ⟨q1, q2, q3⟩ := q.resolve_left h0.not_ge
  --> q1 : vx_ed 0 c < ed_zones;  q2 : ed_np (vx_ed 0 c) = vx_kind c / 2401;  q3 : 4802 ≤ vx_kind c
  obtain ⟨T, K⟩ := of_kindOf hq (e ▸ p1)
  --> T : HasType (vx_word x 0) (vx_word x 1) (vx_word x 2) (vx_word x 3) (vx_len (vx_word x 0)) (vx_len (vx_word x 2))
  --> K : Kind (vx_kind c) (legs (vx_word x 0) (vx_word x 1) (vx_word x 2) (vx_word x 3))
  have hv := norm_lt_two p3
  --> hv : ‖fx (vx_value x)‖ < 2
  have ev : unpack (vx_value x) = _ := unpack_eq (mk_lt ..)
  --> ev : unpack (vx_value x) = fx (vx_value x) / 2
  refine .ori (good_of H hT hc h0.ne_zero T.legs_eq K (by simp [ev]; linarith) ?_) h
  --> ⊢ ‖↑(vx_unit c) * unpack (vx_value x) - (moment g₀ T₀ (legs (vx_word x 0) (vx_word x 1) (vx_word x 2) (vx_word x 3)) - target (vx_kind c / 2401) (legs (vx_word x 0) (vx_word x 1) (vx_word x 2) (vx_word x 3))) / ↑vx_z‖ ≤ vx_fixed c
  have z0 : 0 < vx_z := by linarith [H.z.1.1]
  rewrite [unpack_add (Nat.lt_succ_of_le (p2 0 (by simp)).2) (Nat.lt_succ_of_le (p2 1 (by simp)).2) (vx_value.eq_1 x) fun e => by simpa [e, vx_lo] using inside hv,
    vx_unit, if_pos h0, vx_fixed, target, sub_sub_cancel, model, onn, if_neg (by omega)]
  --> ⊢ ‖↑(ed_unit (vx_ed 1 c) / vx_z / ↑(vx_kind c / 2401 / 4 + 1)) * (unpack (vx_raw x 0) + unpack (vx_raw x 1)) - 1 / 2 * (ED.moment₂ (gu (2 * (vx_kind c / 2401))) (gu (2 * (vx_kind c / 2401) + 1)) T₀ … + ED.moment₂ (gu (2 * (vx_kind c / 2401) + vx_kind c / 2401 / 4)) (gu (2 * (vx_kind c / 2401) + (1 - vx_kind c / 2401 / 4))) T₀ …) / ↑vx_z‖ ≤ ed_unit (vx_ed 1 c) * (↑(vx_ed 2 c) * 123e-20) / vx_z
  generalize hm : vx_kind c / 2401 = m at q2
  --> m : ℕ;  hm : vx_kind c / 2401 = m;  q2 : ed_np (vx_ed 0 c) = m
  --> ⊢ ‖↑(ed_unit (vx_ed 1 c) / vx_z / ↑(m / 4 + 1)) * … - 1 / 2 * (ED.moment₂ (gu (2 * m)) (gu (2 * m + 1)) T₀ … + ED.moment₂ (gu (2 * m + m / 4)) (gu (2 * m + (1 - m / 4))) T₀ …) / ↑vx_z‖ ≤ …
  have r (i : ℕ) (hi : i ≤ m / 4) : ‖ed_unit (vx_ed 1 c) * unpack (vx_raw x i) - ED.moment₂ (gu (2 * m + i)) (gu (2 * m + (1 - i))) T₀ (stored x)‖ ≤
      ed_unit (vx_ed 1 c) * (vx_ed 2 c * 1.23e-18) := by
    have := (p2 i (by omega)).1
    --> this : vx_raw x i ≠ 0
    rewrite [vx_raw, e, hm, if_pos hi] at this ⊢
    --> this : ed_eval (vx_ed 0 c) (vx_word x (2 * i)) (vx_word x (2 * i + 1)) (vx_word x (2 - 2 * i)) (vx_word x (3 - 2 * i)) (vx_ed 1 c) (vx_ed 2 c) ≠ 0
    --> ⊢ ‖↑(ed_unit (vx_ed 1 c)) * unpack (ed_eval (vx_ed 0 c) (vx_word x (2 * i)) (vx_word x (2 * i + 1)) (vx_word x (2 - 2 * i)) (vx_word x (3 - 2 * i)) (vx_ed 1 c) (vx_ed 2 c)) - …‖ ≤ …
    rewrite [gu_high (by omega) (by omega), gu_high (by omega) (by omega), ← q2]
    --> ⊢ ‖… - ED.moment₂ (ED.gm (ed_np (vx_ed 0 c)) i) (ED.gm (ed_np (vx_ed 0 c)) (1 - i)) T₀ (stored x)‖ ≤ …
    obtain rfl | rfl : i = 0 ∨ i = 1 := by omega
    --> ⊢ ‖↑(ed_unit (vx_ed 1 c)) * unpack (ed_eval (vx_ed 0 c) (vx_word x (2 * 0)) (vx_word x (2 * 0 + 1)) (vx_word x (2 - 2 * 0)) (vx_word x (3 - 2 * 0)) (vx_ed 1 c) (vx_ed 2 c)) - ED.moment₂ (ED.gm (ed_np (vx_ed 0 c)) 0) (ED.gm (ed_np (vx_ed 0 c)) (1 - 0)) T₀ (stored x)‖ ≤ …
    · exact H.ed.eval T _ q1 _ _ this
    --> ⊢ ‖↑(ed_unit (vx_ed 1 c)) * unpack (ed_eval (vx_ed 0 c) (vx_word x (2 * 1)) (vx_word x (2 * 1 + 1)) (vx_word x (2 - 2 * 1)) (vx_word x (3 - 2 * 1)) (vx_ed 1 c) (vx_ed 2 c)) - ED.moment₂ (ED.gm (ed_np (vx_ed 0 c)) 1) (ED.gm (ed_np (vx_ed 0 c)) (1 - 1)) T₀ (stored x)‖ ≤ …
    refine le_of_eq_of_le (congrArg (‖_ - ·‖) (sum_congr rfl fun _ _ => ?_)) (H.ed.eval ⟨T.1.symm, T.2.2.2.1, T.2.2.2.2, T.2.1, T.2.2.1⟩ _ q1 _ _ this)
    --> x✝¹ : Finset Time;  x✝ : x✝¹ ∈ univ  ⊢ (long)
    exact mul_right_comm ..
  refine (le_of_eq_of_le (congrArg _ ?_) (norm_mul_le_of_le (norm_add_le_of_le (r 0 (by simp)) (r _ le_rfl))
    (Complex.norm_of_nonneg (half_pos (inv_pos.2 z0)).le).le)).trans_eq (by ring)
  --> ⊢ … = (↑(ed_unit (vx_ed 1 c)) * unpack (vx_raw x 0) - ED.moment₂ (gu (2 * m + 0)) (gu (2 * m + (1 - 0))) T₀ (stored x) + (↑(ed_unit (vx_ed 1 c)) * unpack (vx_raw x (m / 4)) - ED.moment₂ (gu (2 * m + m / 4)) (gu (2 * m + (1 - m / 4))) T₀ (stored x))) * ↑(vx_z⁻¹ / 2)
  obtain m4 | m4 : m / 4 = 0 ∨ m / 4 = 1 := by omega
  · rewrite [vx_raw.eq_1 x 1, e, hm, m4, if_neg (by simp), unpack_zero]; push_cast [add_zero]; /-> ⊢ ↑(ed_unit (vx_ed 1 c)) / ↑vx_z / 1 * unpack (vx_raw x 0) - 1 / 2 * (… + ED.moment₂ (gu (2 * m)) (gu (2 * m + 1)) T₀ …) / ↑vx_z = (… - ED.moment₂ (gu (2 * m)) (gu (2 * m + 1)) T₀ (stored x) + (↑(ed_unit (vx_ed 1 c)) * unpack (vx_raw x 0) - ED.moment₂ (gu (2 * m)) (gu (2 * m + 1)) T₀ (stored x))) * ((↑vx_z)⁻¹ / 2) -/ ring
  · rewrite [m4]; push_cast [add_zero]; /-> ⊢ ↑(ed_unit (vx_ed 1 c)) / ↑vx_z / 2 * … - 1 / 2 * (… + ED.moment₂ (gu (2 * m + 1)) (gu (2 * m)) T₀ …) / ↑vx_z = (… - ED.moment₂ (gu (2 * m)) (gu (2 * m + 1)) T₀ (stored x) + (↑(ed_unit (vx_ed 1 c)) * unpack (vx_raw x 1) - ED.moment₂ (gu (2 * m + 1)) (gu (2 * m)) T₀ (stored x))) * ((↑vx_z)⁻¹ / 2) -/ ring

end
end Hub.Oracle
end

section -- Hub.Oracle.Scan
/-! One word of a tuple: scanning, sorting, and its place in the walk. -/

namespace Hub.Oracle
noncomputable section
open Numerics Matrix Finset
open scoped ComplexConjugate

variable {s t e f p u v hi left x s1 s2 s3 : ℕ} {l l' : List ℕ}

abbrev dg (s : ℕ) : List ℕ := Nat.digits 65536 s

def cmps : List ℕ → ℕ
  | [] => 0
  | x :: l => (l.map (vx_cmp x)).sum + cmps l

def costL (l : List ℕ) : ℕ := (l.map (vx_cost <| vx_level ·)).sum

theorem dg_lt (s : ℕ) : ∀ x ∈ dg s, x < 65536 := fun _ => Nat.digits_lt_base (by simp)

theorem dg_eq (h : (dg s).length ≤ 4) : dg s = (List.range (vx_len s)).map (vx_digit s) :=
  List.ext_getElem (by simpa [vx_len_eq, word]) fun i hi _ => by
    --> ⊢ (dg s)[i] = (List.map (vx_digit s) (List.range (vx_len s)))[i]
    have := Nat.getD_digits s i (b := 65536) (by simp)
    --> this : (Nat.digits 65536 s).getD i 0 = s / 65536 ^ i % 65536
    have h := hi.trans_le h
    --> h : i < 4
    simp [hi] at this; /-> this : (Nat.digits 65536 s)[i] = s / 65536 ^ i % 65536 -/ interval_cases i <;> simp [this, vx_digit]

theorem scan_eq (h : (dg s).length ≤ 4) : vx_scan s = cmps (dg s) + ((dg s).map vx_info).sum ∧ vx_total s = (dg s).sum := by
  rewrite [dg_eq h]; clear h
  --> ⊢ vx_scan s = cmps (List.map (vx_digit s) (List.range (vx_len s))) + (List.map vx_info (List.map (vx_digit s) (List.range (vx_len s)))).sum ∧ vx_total s = (List.map (vx_digit s) (List.range (vx_len s))).sum
  unfold vx_scan vx_len vx_total
  split_ifs <;> simp -implicitDefEqProofs -dsimp [List.range_succ, cmps, vx_digit] <;> omega

theorem info_sum (l : List ℕ) : (l.map vx_info).sum = 64 * (l.count 32768 + 2 * l.count 32767 + 16 * (costL l + 512 * (l.map vx_code).sum)) := by
  induction l with
  --> ⊢ (List.map vx_info []).sum = 64 * (List.count 32768 [] + 2 * List.count 32767 [] + 16 * (costL [] + 512 * (List.map vx_code []).sum))
  | nil => rfl
  --> x : ℕ
  --> ih : (List.map vx_info l).sum = 64 * (List.count 32768 l + 2 * List.count 32767 l + 16 * (costL l + 512 * (List.map vx_code l).sum))
  --> ⊢ (List.map vx_info (x :: l)).sum = 64 * (List.count 32768 (x :: l) + 2 * List.count 32767 (x :: l) + 16 * (costL (x :: l) + 512 * (List.map vx_code (x :: l)).sum))
  | cons x l ih => simp only [costL, List.map_cons, List.sum_cons, List.count_cons, beq_iff_eq, ih]; unfold vx_info; split_ifs <;> ring

theorem cmps_lt (h : l.length ≤ 4) : cmps l < 64 ∧ (cmps l < 8 ↔ l.Nodup) := by
  have (x y : ℕ) : vx_cmp x y ≤ 1 ∧ x ≠ y ∨ vx_cmp x y = 8 ∧ x = y := by grind [vx_cmp]
  rcases l with _ | ⟨_, _ | ⟨_, _ | ⟨_, _ | ⟨_, _ | _⟩⟩⟩⟩ <;> simp [cmps] at h ⊢ <;> grind

theorem cmps_sorted (h : l.Pairwise (· < ·)) : cmps l = 0 := by
  induction h <;> simp [cmps, List.sum_eq_zero_iff, vx_cmp]; /-> a✝² : ℕ;  a✝¹ : ∀ a' ∈ l✝, a✝² < a';  a✝ : List.Pairwise (fun x1 x2 => x1 < x2) l✝;  a_ih✝ : cmps l✝ = 0  ⊢ (∀ a ∈ l✝, ¬a✝² = a ∧ a✝² ≤ a) ∧ cmps l✝ = 0 -/ grind

theorem cmps_perm (h : l.Perm l') (hl : l.Nodup) (F : List ℕ → ℂ) (hF : ∀ l a b r, F (l ++ a :: b :: r) = -F (l ++ b :: a :: r)) :
    (-1) ^ cmps l * F l = (-1) ^ cmps l' * F l' := by
  induction h generalizing F with
  --> hl : [].Nodup  ⊢ (-1) ^ cmps [] * F [] = (-1) ^ cmps [] * F []
  | nil => rfl
  --> x : ℕ;  h : l₁✝.Perm l₂✝
  --> ih : l₁✝.Nodup → ∀ (F : List ℕ → ℂ), (∀ (l : List ℕ) (a b : ℕ) (r : List ℕ), F (l ++ a :: b :: r) = -F (l ++ b :: a :: r)) → (-1) ^ cmps l₁✝ * F l₁✝ = (-1) ^ cmps l₂✝ * F l₂✝
  --> hl : (x :: l₁✝).Nodup
  --> ⊢ (-1) ^ cmps (x :: l₁✝) * F (x :: l₁✝) = (-1) ^ cmps (x :: l₂✝) * F (x :: l₂✝)
  | cons x h ih => simp only [cmps, pow_add, mul_assoc, (h.map _).sum_eq, ih hl.of_cons (F <| x :: ·) fun l => hF (x :: l)]
  | swap x y l =>
    --> x y : ℕ;  hl : (y :: x :: l).Nodup
    --> ⊢ (-1) ^ cmps (y :: x :: l) * F (y :: x :: l) = (-1) ^ cmps (x :: y :: l) * F (x :: y :: l)
    have e := hF [] x y l
    --> e : F ([] ++ x :: y :: l) = -F ([] ++ y :: x :: l)
    rcases (show x < y ∨ y < x by grind) with h | h <;> simp at e <;> simp [cmps, e, vx_cmp, h, h.ne, h.ne', h.not_gt] <;> ring
  --> h : l₁✝.Perm l₂✝;  a✝ : l₂✝.Perm l₃✝
  --> p : l₁✝.Nodup → ∀ (F : List ℕ → ℂ), (∀ (l : List ℕ) (a b : ℕ) (r : List ℕ), F (l ++ a :: b :: r) = -F (l ++ b :: a :: r)) → (-1) ^ cmps l₁✝ * F l₁✝ = (-1) ^ cmps l₂✝ * F l₂✝
  --> q : l₂✝.Nodup → ∀ (F : List ℕ → ℂ), (∀ (l : List ℕ) (a b : ℕ) (r : List ℕ), F (l ++ a :: b :: r) = -F (l ++ b :: a :: r)) → (-1) ^ cmps l₂✝ * F l₂✝ = (-1) ^ cmps l₃✝ * F l₃✝
  --> hl : l₁✝.Nodup  ⊢ (-1) ^ cmps l₁✝ * F l₁✝ = (-1) ^ cmps l₃✝ * F l₃✝
  | trans h _ p q => rw [p hl F hF, q (h.nodup hl) F hF]

theorem scan_lt (h : (dg s).length ≤ 4) : vx_scan s % 64 < 8 ↔ (dg s).Nodup := by
  obtain ⟨p, q⟩ := cmps_lt h
  --> p : cmps (dg s) < 64;  q : cmps (dg s) < 8 ↔ (dg s).Nodup
  rw [(scan_eq h).1, info_sum, ← q]; /-> ⊢ (cmps (dg s) + 64 * (List.count 32768 (dg s) + 2 * List.count 32767 (dg s) + 16 * (costL (dg s) + 512 * (List.map vx_code (dg s)).sum))) % 64 < 8 ↔ cmps (dg s) < 8 -/ omega

theorem mem_word (h : x < 65536) : freq x ∈ word s ↔ x ∈ dg s := by grind [word, freq_inj, dg_lt s]

theorem word_sum (h : (dg s).length ≤ 4) : (word s).sum = vx_total s - (word s).length * 32768 ∧ vx_total s ≤ 65536 * (dg s).length := by
  rw [(scan_eq h).2, word]
  --> ⊢ (List.map freq (Nat.digits 65536 s)).sum = ↑(dg s).sum - ↑(List.map freq (Nat.digits 65536 s)).length * 32768 ∧ (dg s).sum ≤ 65536 * (dg s).length
  refine ⟨?_, by simpa [mul_comm] using List.sum_le_card_nsmul _ _ fun x h => (dg_lt s x h).le⟩
  --> ⊢ (List.map freq (Nat.digits 65536 s)).sum = ↑(dg s).sum - ↑(List.map freq (Nat.digits 65536 s)).length * 32768
  unfold dg; induction Nat.digits 65536 s <;> simp [*, freq, -Nat.cast_list_sum]; /-> tail✝ : List ℕ;  tail_ih✝ : (List.map freq tail✝).sum = ↑tail✝.sum - ↑(List.map freq tail✝).length * 32768  ⊢ ↑head✝ - 32768 + (↑tail✝.sum - ↑tail✝.length * 32768) = ↑head✝ + ↑tail✝.sum - (↑tail✝.length + 1) * 32768 -/ ring

structure Sorts (s t : ℕ) : Prop where
  sorted : (dg t).Pairwise (· < ·)
  length : (dg t).length = (dg s).length
  sum : (dg t).sum = vx_total s
  cost : costL (dg t) = costL (dg s)
  same : vx_scan t / 64 = vx_scan s / 64 ∧ vx_scan t % 64 = 0 ∧ vx_scan t % 8 = 0 ∧ vx_total t = vx_total s ∧ vx_len t = vx_len s
  sign (ν i) : J (Function.update ν i (word t)) = (-1) ^ (vx_scan s % 8) * J (Function.update ν i (word s))

theorem exists_sorts (h : (dg s).length ≤ 4) (hn : (dg s).Nodup) : ∃ t, Sorts s t := by
  obtain ⟨l, hl, hp⟩ : ∃ l : List ℕ, l.Pairwise (· < ·) ∧ l.Perm (dg s) :=
    ⟨_, (dg s).toFinset.sortedLT_sort.pairwise, (sort_perm_toList ..).trans (List.toFinset_toList hn)⟩
  obtain ⟨t, rfl⟩ : ∃ t, dg t = l := ⟨_, Nat.digits_ofDigits _ (by simp) _ (fun x h => dg_lt s x (hp.subset h)) fun h0 => by
    --> h0 : l ≠ []  ⊢ l.getLast h0 ≠ 0
    have : s ≠ 0 := by rintro rfl; /-> h : (dg 0).length ≤ 4;  hn : (dg 0).Nodup;  hp : l.Perm (dg 0)  ⊢ False -/ simp_all
    exact ((Nat.pos_of_ne_zero (Nat.getLast_digit_ne_zero 65536 this)).trans_le ((hl.imp le_of_lt).rel_getLast (hp.symm.subset (List.getLast_mem _)))).ne'⟩
  have e := scan_eq (hp.length_eq.trans_le h)
  --> e : vx_scan t = cmps (dg t) + (List.map vx_info (dg t)).sum ∧ vx_total t = (dg t).sum
  have := (cmps_lt h).2.2 hn
  --> this : cmps (dg s) < 8
  rw [cmps_sorted hl, (hp.map _).sum_eq, hp.sum_eq] at e
  --> e : vx_scan t = 0 + (List.map vx_info (dg s)).sum ∧ vx_total t = (dg s).sum
  refine ⟨t, hl, hp.length_eq, by simp [scan_eq h, hp.sum_eq], (hp.map _).sum_eq, ?_, fun ν i => ?_⟩
  --> ⊢ vx_scan t / 64 = vx_scan s / 64 ∧ vx_scan t % 64 = 0 ∧ vx_scan t % 8 = 0 ∧ vx_total t = vx_total s ∧ vx_len t = vx_len s
  · simp [e, scan_eq h, info_sum, vx_len_eq, word, hp.length_eq]; /-> ⊢ List.count 32768 (dg s) + 2 * List.count 32767 (dg s) + 16 * (costL (dg s) + 512 * (List.map vx_code (dg s)).sum) = (cmps (dg s) + 64 * (List.count 32768 (dg s) + 2 * List.count 32767 (dg s) + 16 * (costL (dg s) + 512 * (List.map vx_code (dg s)).sum))) / 64 ∧ 64 * (List.count 32768 (dg s) + 2 * List.count 32767 (dg s) + 16 * (costL (dg s) + 512 * (List.map vx_code (dg s)).sum)) % 8 = 0 -/ omega
  --> ν : Fin 4 → List Freq;  i : Fin 4
  --> ⊢ J (Function.update ν i (word t)) = (-1) ^ (vx_scan s % 8) * J (Function.update ν i (word s))
  rw [show vx_scan s % 8 = cmps (dg s) by rw [(scan_eq h).1, info_sum]; /-> ⊢ (cmps (dg s) + 64 * (List.count 32768 (dg s) + 2 * List.count 32767 (dg s) + 16 * (costL (dg s) + 512 * (List.map vx_code (dg s)).sum))) % 8 = cmps (dg s) -/ omega]
  --> ⊢ J (Function.update ν i (word t)) = (-1) ^ cmps (dg s) * J (Function.update ν i (word s))
  simpa [cmps_sorted hl, word] using cmps_perm hp hl.nodup (J <| Function.update ν i <| ·.map freq) fun _ _ _ _ => by
    --> ⊢ J (Function.update ν i (List.map freq (x✝³ ++ x✝² :: x✝¹ :: x✝))) = -J (Function.update ν i (List.map freq (x✝³ ++ x✝¹ :: x✝² :: x✝)))
    simp only [List.map_append]; /-> ⊢ J (Function.update ν i (List.map freq x✝³ ++ List.map freq (x✝² :: x✝¹ :: x✝))) = -J (Function.update ν i (List.map freq x✝³ ++ List.map freq (x✝¹ :: x✝² :: x✝))) -/ exact vertex_antisym ..

abbrev Leads (P : Prop) (f p j hi left u v s0 s1 s2 s3 : ℕ) : Prop := vx_stuck j left v u = 0 ∧ (vx_walk f p j hi left u v s0 s1 s2 s3 = 0 → P)

variable {P : Prop} {j : ℕ}

theorem stuck_comm : vx_stuck j left u v = vx_stuck j left v u := congrArg (· - _) (add_comm ..)

theorem window {c d l R a b r : ℕ} (e : (c + 1 = 2 * d ∧ j ≠ 0) ∧ (x = d + l ∨ x + l + 1 = d)) (h : l + max R 1 ≤ a ∧ min (l + 1) R ≤ b)
    (k : c + v - (u + 2 * x) + (u + 2 * x - (c + v)) - (if j - 1 = 0 then 0 else j - 1 + 2 * R - 2) = 0) (hr : r = min a (b + (u - v + (v - u) + j) / 2)) :
    v - u + (u - v) - (j + 2 * a - 2) = 0 ∧ d - r ≤ x ∧ x < d + r ∧ (j = 1 → (v + c - u) / 2 = x) := by
  generalize hD : u - v + (v - u) = D at hr
  --> D : ℕ;  hD : u - v + (v - u) = D;  hr : r = min a (b + (D + j) / 2)
  have hD' : u = v + D ∨ v = u + D := by clear * - hD; omega
  have w {p q w : ℕ} (h : p - q + (q - p) - w = 0) : p ≤ q + w ∧ q ≤ p + w := by clear * - h; omega
  replace k := w k
  --> k : (c + v ≤ u + 2 * x + …) ∧ u + 2 * x ≤ c + v + if j - 1 = 0 then 0 else j - 1 + 2 * R - 2
  rw [add_comm (v - u), hD, Nat.sub_eq_zero_iff_le, tsub_le_iff_right (a := d)]
  --> ⊢ D ≤ j + 2 * a - 2 ∧ d ≤ x + r ∧ x < d + r ∧ (j = 1 → (v + c - u) / 2 = x)
  simp only [add_max, max_le_iff, min_le_iff] at h
  --> h : (l + R ≤ a ∧ l + 1 ≤ a) ∧ (l + 1 ≤ b ∨ R ≤ b)
  have : l < r := by rw [hr, lt_min_iff]; clear hr hD; /-> ⊢ l < a ∧ l < b + (D + j) / 2 -/ split at k <;> omega
  clear hr hD; replace h := h.1; /-> h : l + R ≤ a ∧ l + 1 ≤ a -/ split at k <;> split_ands <;> omega

theorem Leads.step (hF : NumVxFind.Facts) (hx : x < min hi 65536 ∧ p % 5 ≠ 0 ∧ j ≠ 0 ∧ vx_cost (vx_level x) < left ∧ left < 128)
    (h : Leads P f (p - 1) (j - 1) x (left - vx_cost (vx_level x)) (u + 2 * x) (65535 + v) (x + 65536 * s) s1 s2 s3) : Leads P f p j hi left u v s s1 s2 s3 := by
  have e := vx_level.eq_1 x
  --> e : vx_level x = x - 32768 + (32767 - x)
  have h3 := ((hF.1 (vx_level x) (by omega)).2 left (by omega)).resolve_left (by omega)
  --> h3 : vx_level x + max (vx_reach (left - vx_cost (vx_level x))) 1 ≤ vx_reach left ∧ min (vx_level x + 1) (vx_reach (left - vx_cost (vx_level x))) ≤ vx_reach (left / 2 + 1)
  have h1 {r} := window (j := j) (u := u) (v := v) (x := x) (r := r) (c := 65535) (d := 32768) (by clear h3; omega) h3 (by rewrite [← vx_play, ← vx_stuck]; /-> r : ℕ  ⊢ vx_stuck (j - 1) (left - vx_cost (vx_level x)) (65535 + v) (u + 2 * x) = 0 -/ exact h.1)
  --> h1 : ∀ {r : ℕ}, r = min (vx_reach left) (vx_reach (left / 2 + 1) + (u - v + (v - u) + j) / 2) → v - u + (u - v) - (j + 2 * vx_reach left - 2) = 0 ∧ 32768 - r ≤ x ∧ x < 32768 + r ∧ (j = 1 → (v + 65535 - u) / 2 = x)
  refine ⟨by rewrite [vx_stuck, vx_play, if_neg hx.2.2.1]; exact (h1 rfl).1, fun w => h.2 ?_⟩
  --> w : vx_walk f p j hi left u v s s1 s2 s3 = 0
  --> ⊢ vx_walk f (p - 1) (j - 1) x (left - vx_cost (vx_level x)) (u + 2 * x) (65535 + v) (x + 65536 * s) s1 s2 s3 = 0
  unfold vx_walk at w; extract_lets r lo n at w
  --> r lo n : ℕ
  --> w : (if p % 5 = 0 then if f = 0 then vx_check s s1 s2 s3 else vx_walk (f - 1) (p / 5) j 65536 left v u 0 s s1 s2 else ∑ i ∈ range n, if vx_cost (vx_level (lo + i)) < left ∧ vx_stuck (j - 1) (left - vx_cost (vx_level (lo + i))) (u + 2 * (lo + i)) (65535 + v) = 0 then vx_walk f (p - 1) (j - 1) (lo + i) (left - vx_cost (vx_level (lo + i))) (u + 2 * (lo + i)) (65535 + v) (lo + i + 65536 * s) s1 s2 s3 else 0) = 0
  rewrite [if_neg hx.2.1, sum_eq_zero_iff] at w
  --> w : ∀ i ∈ range n, (if … then … else 0) = 0
  obtain ⟨-, a, b, c⟩ := @h1 r rfl
  --> a : 32768 - r ≤ x;  b : x < 32768 + r;  c : j = 1 → (v + 65535 - u) / 2 = x
  have k {a b : ℕ} (_ : a ≤ x) (_ : x < b) : a ≤ x ∧ x - a < min hi b - a := ⟨‹_›, Nat.sub_lt_sub_right ‹_› (lt_min (lt_min_iff.1 hx.1).1 ‹_›)⟩
  have : lo ≤ x ∧ x - lo < n := by apply k <;> (try unfold lo) <;> split <;> first | assumption | simp [c ‹_›]
  specialize w _ (mem_range.2 this.2)
  --> w : (if vx_cost (vx_level (lo + (x - lo))) < left ∧ vx_stuck (j - 1) (left - vx_cost (vx_level (lo + (x - lo)))) (u + 2 * (lo + (x - lo))) (65535 + v) = 0 then vx_walk f (p - 1) (j - 1) (lo + (x - lo)) (left - vx_cost (vx_level (lo + (x - lo)))) (u + 2 * (lo + (x - lo))) (65535 + v) (lo + (x - lo) + 65536 * s) s1 s2 s3 else 0) = 0
  rwa [Nat.add_sub_cancel' this.1, if_pos ⟨hx.2.2.2.1, stuck_comm.trans h.1⟩] at w

theorem Leads.list (hF : NumVxFind.Facts) (hl : l.Pairwise (· < ·)) (hx : ∀ x ∈ l, x < 65536) (hp : l.length ≤ min j (p % 5) ∧ costL l < left ∧ left < 128)
    (h : Leads P f (p - l.length) (j - l.length) (l.headD 65536) (left - costL l) (u + 2 * l.sum) (65535 * l.length + v) (Nat.ofDigits 65536 l) s1 s2 s3) :
    Leads P f p j 65536 left u v 0 s1 s2 s3 := by
  induction hl with
  --> hx : ∀ x ∈ [], x < 65536;  hp : [].length ≤ min j (p % 5) ∧ costL [] < left ∧ left < 128
  --> h : Leads P f (p - [].length) (j - [].length) ([].headD 65536) (left - costL []) (u + 2 * [].sum) (65535 * [].length + v) (Nat.ofDigits 65536 []) s1 s2 s3
  | nil => simpa [costL] using h
  | @cons x l hl _ ih =>
    --> x : ℕ;  hl : ∀ a' ∈ l, x < a'
    --> ih : (∀ x ∈ l, x < 65536) → l.length ≤ min j (p % 5) ∧ costL l < left ∧ left < 128 → Leads P f (p - l.length) (j - l.length) (l.headD 65536) (left - costL l) (u + 2 * l.sum) (65535 * l.length + v) (Nat.ofDigits 65536 l) s1 s2 s3 → Leads P f p j 65536 left u v 0 s1 s2 s3
    --> hx : ∀ x_1 ∈ x :: l, x_1 < 65536
    --> hp : (x :: l).length ≤ min j (p % 5) ∧ costL (x :: l) < left ∧ left < 128
    --> h : Leads P f (p - (x :: l).length) (j - (x :: l).length) ((x :: l).headD 65536) (left - costL (x :: l)) (u + 2 * (x :: l).sum) (65535 * (x :: l).length + v) (Nat.ofDigits 65536 (x :: l)) s1 s2 s3
    simp only [costL, List.map_cons, List.sum_cons, List.length_cons, List.forall_mem_cons, List.headD_cons, Nat.ofDigits_cons] at *
    --> ih : (∀ x ∈ l, x < 65536) → l.length ≤ min j (p % 5) ∧ (List.map (fun x => vx_cost (vx_level x)) l).sum < left ∧ left < 128 → Leads P f (p - l.length) (j - l.length) (l.headD 65536) (left - (List.map (fun x => vx_cost (vx_level x)) l).sum) (u + 2 * l.sum) (65535 * l.length + v) (Nat.ofDigits 65536 l) s1 s2 s3 → …
    --> hx : x < 65536 ∧ ∀ x ∈ l, x < 65536
    --> hp : l.length + 1 ≤ min j (p % 5) ∧ vx_cost (vx_level x) + (List.map (fun x => vx_cost (vx_level x)) l).sum < left ∧ left < 128
    --> h : Leads P f (p - (l.length + 1)) (j - (l.length + 1)) x (left - (vx_cost (vx_level x) + (List.map (fun x => vx_cost (vx_level x)) l).sum)) (u + 2 * (x + l.sum)) (65535 * (l.length + 1) + v) (x + 65536 * Nat.ofDigits 65536 l) s1 s2 s3
    have h2 : x < l.headD 65536 := by cases l <;> simp [hx.1, hl]
    exact ih hx.2 (by omega) (.step (x := x) hF (by omega) (by convert h using 1 <;> lia))

theorem Sorts.walk (S : Sorts s t) (hF : NumVxFind.Facts) (h : vx_stuck (j - (dg s).length) (left - costL (dg s)) (u + 2 * vx_total s) (65535 * (dg s).length + v) = 0 ∧
    ((if f = 0 then vx_check t s1 s2 s3 else vx_walk (f - 1) (p / 5) (j - (dg s).length) 65536 (left - costL (dg s)) (65535 * (dg s).length + v) (u + 2 * vx_total s) 0 t s1 s2) = 0 → P))
    (hp : p % 5 = (dg s).length ∧ costL (dg s) < left ∧ left < 128 ∧ (dg s).length ≤ j := by omega) : Leads P f p j 65536 left u v 0 s1 s2 s3 := by
  obtain ⟨h0, h1, h2, h3, -, -⟩ := S
  --> h0 : List.Pairwise (fun x1 x2 => x1 < x2) (dg t);  h1 : (dg t).length = (dg s).length
  --> h2 : (dg t).sum = vx_total s;  h3 : costL (dg t) = costL (dg s)
  refine .list hF h0 (dg_lt t) (by omega) ?_
  --> ⊢ Leads P f (p - (dg t).length) (j - (dg t).length) ((dg t).headD 65536) (left - costL (dg t)) (u + 2 * (dg t).sum) (65535 * (dg t).length + v) (Nat.ofDigits 65536 (dg t)) s1 s2 s3
  rewrite [h1, h2, h3, Nat.ofDigits_digits]
  --> ⊢ Leads P f (p - (dg s).length) (j - (dg s).length) ((dg t).headD 65536) (left - costL (dg s)) (u + 2 * vx_total s) (65535 * (dg s).length + v) t s1 s2 s3
  refine ⟨stuck_comm.trans h.1, fun w => h.2 ?_⟩
  --> w : vx_walk f (p - (dg s).length) (j - (dg s).length) ((dg t).headD 65536) (left - costL (dg s)) (u + 2 * vx_total s) (65535 * (dg s).length + v) t s1 s2 s3 = 0
  --> ⊢ (if f = 0 then vx_check t s1 s2 s3 else vx_walk (f - 1) (p / 5) (j - (dg s).length) 65536 (left - costL (dg s)) (65535 * (dg s).length + v) (u + 2 * vx_total s) 0 t s1 s2) = 0
  unfold vx_walk at w
  rwa [if_pos (by omega), show (p - (dg s).length) / 5 = p / 5 by omega] at w

theorem scan_fields (hF : NumVxFind.Facts) (h : (dg s).length ≤ 4) (hn : (dg s).Nodup) :
    vx_scan s / 64 % 4 = low (word s) ∧ vx_scan s / 64 / 16 % 512 = costL (dg s) := by
  have h1 : (dg s).count 32768 + 2 * (dg s).count 32767 = low (word s) := by norm_num [hn.count, ← mem_word, low, freq]
  have h2 : costL (dg s) ≤ _ • 127 := List.sum_le_card_nsmul _ _ <| List.forall_mem_map.2 fun x hx =>
    Nat.le_of_lt_succ (hF.1 _ (by have := dg_lt s x hx; unfold vx_level; omega)).1
  --> h2 : costL (dg s) ≤ (List.map (fun x => vx_cost (vx_level x)) (dg s)).length • 127
  have := low_lt (word s); have := (cmps_lt h).1
  --> this✝ : low (word s) < 4;  this : cmps (dg s) < 64
  simp at h2; rw [(scan_eq h).1, info_sum, h1]; /-> h2 : costL (dg s) ≤ (dg s).length * 127  ⊢ (cmps (dg s) + 64 * (low (word s) + 16 * (costL (dg s) + 512 * (List.map vx_code (dg s)).sum))) / 64 % 4 = low (word s) ∧ (cmps (dg s) + 64 * (low (word s) + 16 * (costL (dg s) + 512 * (List.map vx_code (dg s)).sum))) / 64 / 16 % 512 = costL (dg s) -/ omega

theorem cost_word (s : ℕ) : ((word s).map fun n => vx_cost (level n)).sum = costL (dg s) := by
  rw [word, List.map_map, costL, List.map_congr_left]; intro x h; /-> x : ℕ;  h : x ∈ Nat.digits 65536 s  ⊢ ((fun n => vx_cost (level n)) ∘ freq) x = vx_cost (vx_level x) -/ simp [level_freq (dg_lt s x h)]

def tw (e : ℕ) (l : List Freq) : List Freq := if e % 2 = 0 then l else (l.map (-1 - ·)).reverse

theorem of_differ (hs : (word s).length ≤ 4) (ht : (word t).length ≤ 4) (h : vx_differ e s t = 0) : word s = tw e (word t) := by
  have lt (i : ℕ) : vx_digit t i < 65536 := Nat.mod_lt _ (by simp)
  simp [vx_differ, vx_len_eq, hs, ht, ite_eq_iff (b := 1)] at h
  --> h : (word t).length = (word s).length ∧ ∀ i < (word s).length, vx_digit s i = if e % 2 = 0 then vx_digit t i else 65535 - vx_digit t ((word s).length - (i + 1))
  rw [word_eq rfl hs, word_eq h.1 hs, tw]
  --> ⊢ (List.ofFn fun i => freq (vx_digit s ↑i)) = if e % 2 = 0 then List.ofFn fun i => freq (vx_digit t ↑i) else (List.map (fun x => -1 - x) (List.ofFn fun i => freq (vx_digit t ↑i))).reverse
  split <;> exact List.ext_getElem (by simp) fun i hi _ => by simp [*, h.2 i (by simpa using hi), freq_rev, Nat.sub_sub, add_comm]

theorem border_rev (g T S) (s d : List Freq) : border g T S s.reverse d.reverse = border g T S s d := by
  refine list_pair_cases s d (by simp +contextual [border_of_ne]) fun a s d => ?_
  --> a : ℕ;  s d : Fin a → Freq
  --> ⊢ border g T S (List.ofFn s).reverse (List.ofFn d).reverse = border g T S (List.ofFn s) (List.ofFn d)
  have (s : Fin a → Freq) : (List.ofFn s).reverse = .ofFn (s ∘ Fin.revPerm) := List.ext_getElem (by simp) (by simp [Fin.rev, Nat.sub_sub, add_comm])
  simp only [this, border_ofFn, det_borderMat_perm]; norm_cast; /-> ⊢ ↑↑(Equiv.Perm.sign Fin.revPerm * Equiv.Perm.sign Fin.revPerm) * (borderMat g T Subtype.val s d).det = (borderMat g T Subtype.val s d).det -/ simp

theorem J_tw (e : ℕ) (w x y z : List Freq) : J ![tw e w, tw e x, tw e y, tw e z] = cj e (J ![w, x, y, z]) := by
  unfold tw cj; split; /-> h✝ : e % 2 = 0  ⊢ J ![w, x, y, z] = J ![w, x, y, z] -/ rfl
  --> h✝ : ¬e % 2 = 0
  --> ⊢ J ![(List.map (fun x => -1 - x) w).reverse, (List.map (fun x => -1 - x) x).reverse, (List.map (fun x => -1 - x) y).reverse, (List.map (fun x => -1 - x) z).reverse] = (starRingEnd ℂ) (J ![w, x, y, z])
  simp only [J, vertex, map_div₀, conj_zloc Model.g₀_rev Model.g₀_rev, ← moment_conj Model.g₀_rev Model.T₀_rev]
  --> ⊢ moment Model.g₀ Model.T₀ … / zloc Model.g₀ Model.g₀ = (moment Model.g₀ Model.T₀ fun i => List.map (fun x => -1 - x) (![w, x, y, z] i)) / zloc Model.g₀ Model.g₀
  simp [moment, border_rev]

end
end Hub.Oracle
end

section -- Hub.Bulk.Peak
/-! What the frequencies at a vertex say about its size, whatever the codes. -/

namespace Hub.Bulk
noncomputable section
open Finset Numerics Oracle

def Alive (μ : Legs) : Prop := (∀ f, (μ f).Nodup) ∧ (μ 0).sum + (μ 2).sum = (μ 1).sum + (μ 3).sum

theorem alive_J {μ} (h : J μ ≠ 0) : Alive μ := by
  refine ⟨fun f => List.nodup_iff_sublist.2 fun n g => h ?_, not_not.1 fun g => left_ne_zero_of_mul h (moment_conserve _ _ g)⟩
  --> f : Fin 4;  n : Freq;  g : [n, n].Sublist (μ f)  ⊢ J μ = 0
  obtain ⟨r, p⟩ := g.exists_perm_append
  --> r : List Freq;  p : (μ f).Perm ([n, n] ++ r)
  have A := vertex_antisym Model.g₀ Model.T₀
  --> A : Antisym (vertex Model.g₀ Model.T₀)
  simpa [J] using (A.norm_update μ f p []).trans (congrArg _ (self_eq_neg.1 (A μ f [] n n r)))

theorem alive_find {s0 s1 s2 s3 a b} (T : HasType s0 s1 s2 s3 a b) (h : vx_find s0 s1 s2 s3 ≠ 0) : Alive (legs s0 s1 s2 s3) := by
  have len : (dg s0).length = a ∧ (dg s1).length = a ∧ (dg s2).length = b ∧ (dg s3).length = b := by simpa [word] using T.len
  simp only [vx_find, max_lt_iff, scan_lt, len, T.le, ite_ne_right_iff] at h
  --> h : vx_total s0 + vx_total s2 = vx_total s1 + vx_total s3 ∧ (((dg s0).Nodup ∧ (dg s1).Nodup) ∧ (dg s2).Nodup ∧ (dg s3).Nodup) ∧ vx_lookup (163840 * vx_len s0 + 32768 * vx_len s2) (vx_scan s0 / 64) (vx_scan s1 / 64) (vx_scan s2 / 64) (vx_scan s3 / 64) + 65536 * ((vx_scan s0 % 8 + vx_scan s1 % 8 + vx_scan s2 % 8 + vx_scan s3 % 8) % 2) ≠ 0
  refine ⟨fun f => ?_, ?_⟩
  --> f : Fin 4  ⊢ (legs s0 s1 s2 s3 f).Nodup
  · fin_cases f <;> exact .map_on (fun x p y q e => by rw [← digit_freq (dg_lt _ x p), e, digit_freq (dg_lt _ y q)]) (show (dg _).Nodup by simp only [h])
  --> ⊢ (legs s0 s1 s2 s3 0).sum + (legs s0 s1 s2 s3 2).sum = (legs s0 s1 s2 s3 1).sum + (legs s0 s1 s2 s3 3).sum
  have := congrArg (Nat.cast (R := Freq)) h.1
  --> this : ↑(vx_total s0 + vx_total s2) = ↑(vx_total s1 + vx_total s3)
  simp [legs, word_sum, len, T.le, T.len] at this ⊢; /-> this : ↑(vx_total s0) + ↑(vx_total s2) = ↑(vx_total s1) + ↑(vx_total s3)  ⊢ ↑(vx_total s0) - ↑a * 32768 + (↑(vx_total s2) - ↑b * 32768) = ↑(vx_total s1) - ↑a * 32768 + (↑(vx_total s3) - ↑b * 32768) -/ linear_combination this

theorem zeros_low {l : List Freq} (h : l.Nodup) : bk_zeros (low l) = (l.map (1 - level ·)).sum := by
  have (n : Freq) : 1 - level n = (if n = 0 then 1 else 0) + if -1 = n then 1 else 0 := by
    simp only [← sub_eq_zero (a := (-1 : Freq)), ← ZMod.val_eq_zero, val_rev, level]
    --> ⊢ 1 - min (ZMod.val n) (M - 1 - ZMod.val n) = (if ZMod.val n = 0 then 1 else 0) + if M - 1 - ZMod.val n = 0 then 1 else 0
    have := n.val_lt; have := M_lit; /-> this✝ : ZMod.val n < M;  this : M = 72057594037927936 -/ split_ifs <;> omega
  simp only [← List.sum_toFinset _ h, this, sum_add_distrib, sum_ite_eq, sum_ite_eq', List.mem_toFinset, low]
  --> ⊢ bk_zeros ((if 0 ∈ l then 1 else 0) + if -1 ∈ l then 2 else 0) = (if 0 ∈ l then 1 else 0) + if -1 ∈ l then 1 else 0
  split_ifs <;> rfl

theorem zeros_split : ∀ z < 256, bk_zeros z = bk_zeros (z % 4) + bk_zeros (z / 4 % 4) + bk_zeros (z / 16 % 4) + bk_zeros (z / 64) := by decide +kernel

def legCost (n : Freq) : ℕ := if Low n then min (vx_cost (level n)) 127 else 127

def peakOf (y a : ℕ) : ℕ := bk_peak 2 (y / 30) (y % 30 / 3) (y % 30 % 3) a 15

variable {s w0 w1 w2 w3 w4 u : ℕ} {c : ℕ → ℕ} {ν : ℕ → Freq} {μ : Legs}

theorem sheet_fields (s ν u) : sheet s ν u / 30 = bk_h s u ∧ sheet s ν u % 30 / 3 = min (∑ l ∈ range (bk_k s) with Touch s u l, (1 - level (ν l))) 9 ∧
    sheet s ν u % 30 % 3 = bk_zone (bk_h s u) (∑ l ∈ range (bk_k s) with Touch s u l, legCost (ν l)) := by
  have (h n x y : ℕ) (e : y = 30 * h + 3 * min n 9 + bk_zone h x) : y / 30 = h ∧ y % 30 / 3 = min n 9 ∧ y % 30 % 3 = bk_zone h x := by
    have : bk_zone h x < 3 := by unfold bk_zone; /-> ⊢ (if x < bk_tilts h 4 then 0 else if x < bk_tilts h 5 then 1 else 2) < 3 -/ split_ifs <;> simp
    omega
  exact this _ _ _ _ rfl

theorem size_le [F : Fact NumBkVert.Facts] {c m} (h : c < vx_classes) (hm : m < 3) : bk_size c m ≤ vpw (bk_vc c m) := by
  rw [← pw_voff, ← pw_eq]; /-> ⊢ bk_size c m ≤ bk_pw (16774144 + bk_vc c m) -/ exact F.1.1.2.2.2 c h m hm

variable (S : Skel s) (hu : u < bk_nv s)
include S hu

theorem summary_fields (h : ∀ l < bk_k s, Touch s u l → Low (ν l)) {z}
    (hz : z = bk_h s u + 2 + ∑ l ∈ range (bk_k s) with Touch s u l, bk_info (bk_h s u) (digit (outAt s ν u l))) :
    bk_sheetOf (bk_h s u) z = sheet s ν u ∧ z / 17592186044416 % 16384 = ∑ l ∈ range (bk_k s) with Touch s u l, bk_tiltAt (bk_h s u) (level (ν l)) := by
  subst hz
  --> ⊢ bk_sheetOf (bk_h s u) (bk_h s u + 2 + ∑ l ∈ range (bk_k s) with Touch s u l, bk_info (bk_h s u) (digit (outAt s ν u l))) = sheet s ν u ∧ (bk_h s u + 2 + ∑ l ∈ range (bk_k s) with Touch s u l, bk_info (bk_h s u) (digit (outAt s ν u l))) / 17592186044416 % 16384 = …
  rw [sheet, bk_sheetOf]
  generalize hA : filter (Touch s u) _ = A
  --> A : Finset ℕ;  hA : filter (Touch s u) (range (bk_k s)) = A  ⊢ (long)
  have le (f : ℕ → ℕ) (n) (h : ∀ l ∈ A, f l ≤ n) : ∑ l ∈ A, f l ≤ 12 * n :=
    (sum_le_card_nsmul _ _ n h).trans (Nat.mul_le_mul_right _ (by rw [← hA, card_filter]; /-> f : ℕ → ℕ;  n : ℕ;  h : ∀ l ∈ A, f l ≤ n  ⊢ (∑ i ∈ range (bk_k s), if Touch s u i then 1 else 0) ≤ 12 -/ exact (S.deg u hu).2.2))
  replace h (l) (m : l ∈ A) := (mem_filter.1 (hA ▸ m)).elim fun m => h l (mem_range.1 m)
  --> h : ∀ l ∈ A, Low (ν l)  ⊢ (long)
  have D (l m) : Digit _ (outAt s ν u l) := ⟨rfl, level_outAt.trans_lt (h l m)⟩
  --> D : ∀ l ∈ A, Digit (digit (outAt s ν u l)) (outAt s ν u l)  ⊢ (long)
  have e : ∑ l ∈ A, bk_info (bk_h s u) (digit (outAt s ν u l)) = ∑ l ∈ A, digit (outAt s ν u l) + 1048576 * ∑ l ∈ A, legCost (ν l) +
      17592186044416 * ∑ l ∈ A, bk_tiltAt (bk_h s u) (level (ν l)) + 288230376151711744 * ∑ l ∈ A, (1 - level (ν l)) := by
    simp only [← sum_add_distrib, mul_sum]
    --> ⊢ … = ∑ x ∈ A, (digit (outAt s ν u x) + 1048576 * legCost (ν x) + 17592186044416 * bk_tiltAt (bk_h s u) (level (ν x)) + 288230376151711744 * (1 - level (ν x)))
    exact sum_congr rfl fun l m => by simp only [bk_info, (D l m).level, level_outAt, legCost, if_pos (h l m)]
  have := le _ _ fun l m => (D l m).mem.2.le
  --> this : ∑ l ∈ A, digit (outAt s ν u l) ≤ 12 * 65536  ⊢ (long)
  have := le (fun l => bk_tiltAt (bk_h s u) (level (ν l))) 1000 fun _ _ => min_le_right ..
  --> this : ∑ l ∈ A, bk_tiltAt (bk_h s u) (level (ν l)) ≤ 12 * 1000  ⊢ (long)
  have := le (legCost <| ν ·) 127 fun _ _ => by unfold legCost; /-> x✝ : x✝¹ ∈ A  ⊢ (if Low (ν x✝¹) then min (vx_cost (level (ν x✝¹))) 127 else 127) ≤ 127 -/ split <;> simp
  --> this : ∑ l ∈ A, legCost (ν l) ≤ 12 * 127  ⊢ (long)
  have := le (1 - level <| ν ·) 1 (by simp)
  --> this : ∑ l ∈ A, (1 - level) (ν l) ≤ 12 * 1  ⊢ (long)
  simp only [← legCost.eq_1]
  --> ⊢ 30 * bk_h s u + 3 * min ((bk_h s u + 2 + ∑ l ∈ A, …) / 288230376151711744) 9 + bk_zone (bk_h s u) ((bk_h s u + 2 + ∑ l ∈ A, …) / 1048576 % 4096) = 30 * bk_h s u + 3 * min (∑ l ∈ A, (1 - level (ν l))) 9 + bk_zone (bk_h s u) (∑ x ∈ A, legCost (ν x)) ∧ (bk_h s u + 2 + ∑ l ∈ A, bk_info (bk_h s u) (digit (outAt s ν u l))) / 17592186044416 % 16384 = ∑ l ∈ A, bk_tiltAt (bk_h s u) (level (ν l))
  have := (deg_eq S hu).2
  --> this : bk_h s u < 5
  generalize ∑ l ∈ A, legCost (ν l) = x, ∑ l ∈ A, (1 - level (ν l)) = n, ∑ l ∈ A, bk_tiltAt _ (level (ν l)) = t, hz : bk_h s u + 2 + _ = z at *
  --> x n t : ℕ;  hz : bk_h s u + 2 + ∑ l ∈ A, bk_info (bk_h s u) (digit (outAt s ν u l)) = z
  --> e : … = ∑ l ∈ A, digit (outAt s ν u l) + 1048576 * x + 17592186044416 * t + 288230376151711744 * n
  --> this✝¹ : t ≤ 12 * 1000;  this✝ : x ≤ 12 * 127;  this : n ≤ 12 * 1
  --> ⊢ 30 * bk_h s u + 3 * min (z / 288230376151711744) 9 + bk_zone (bk_h s u) (z / 1048576 % 4096) = 30 * bk_h s u + 3 * min n 9 + bk_zone (bk_h s u) x ∧ z / 17592186044416 % 16384 = t
  clear le hA h D
  rw [Nat.div_eq_of_lt_le (k := n), Nat.div_eq_of_lt_le (k := x + 4096 * (4096 * t + 67108864 * n)), Nat.div_eq_of_lt_le (k := t + 16384 * n)]
  --> ⊢ 30 * bk_h s u + 3 * min n 9 + bk_zone (bk_h s u) ((x + 4096 * (4096 * t + 67108864 * n)) % 4096) = … ∧ (t + 16384 * n) % 16384 = t
  · simp (disch := omega) only [Nat.add_mul_mod_self_left, Nat.mod_eq_of_lt, and_self]
  --> ⊢ (t + 16384 * n) * 17592186044416 ≤ z
  all_goals omega

theorem sheet_eq (h : Holds s w0 w1 w2 w3 w4 ν) : bk_sheet s w0 w1 w2 w3 w4 u = sheet s ν u :=
  (summary_fields S hu (fun l a _ => (h l a).2) (by rw [summary_eq S fun l a _ => h l a, range_eq_Ico])).1

theorem peakOf_le {x} (e : μ = legsOf s c ν u) (C : Covered μ) (A : Alive μ) (hx : x < 128) (l : x ≤ ∑ l ∈ range (bk_k s) with Touch s u l, legCost (ν l)) :
    peakOf (sheet s ν u) (cnt s c u 0 0) ≤ bk_vc (vx_classAt (μ 0).length (μ 2).length x (pattern μ)) 2 := by
  have a := (covered_cnt S hu (e ▸ C)).1
  --> a : cnt s c u 0 0 + cnt s c u 0 2 = bk_h s u + 2
  have L (f : Fin 4) := e ▸ length_legs S f
  --> L : ∀ (f : Fin 4), (μ f).length = cnt s c u 0 ((4 - ↑f) % 4)
  have b : (μ 2).length = bk_h s u + 2 - cnt s c u 0 0 := (L 2).trans (Nat.eq_sub_of_add_eq' a)
  have p : pattern μ < 256 ∧ pattern μ % 4 = low (μ 0) ∧ pattern μ / 4 % 4 = low (μ 1) ∧ pattern μ / 16 % 4 = low (μ 2) ∧ pattern μ / 64 = low (μ 3) := by
    clear * -; have := low_lt (μ 0); have := low_lt (μ 1); have := low_lt (μ 2); have := low_lt (μ 3); unfold pattern; omega
  have z (f) : bk_zeros (low (μ f)) ≤ (μ f).length := by grw [zeros_low (A.1 f), List.sum_le_card_nsmul _ 1 (by simp)]; /-> ⊢ (List.map (fun x => 1 - level x) (μ f)).length • 1 ≤ (μ f).length -/ simp
  simp only [peakOf, sheet_fields, b, show _ = cnt s c u 0 0 from L 0]
  --> ⊢ bk_peak 2 (bk_h s u) (min (∑ l ∈ range (bk_k s) with Touch s u l, (1 - level (ν l))) 9) (bk_zone (bk_h s u) (∑ l ∈ range (bk_k s) with Touch s u l, legCost (ν l))) (cnt s c u 0 0) 15 ≤ bk_vc (vx_classAt (cnt s c u 0 0) (bk_h s u + 2 - cnt s c u 0 0) x (pattern μ)) 2
  refine peak_cell (Nat.le.intro a) hx p.1 (by omega) (.inr ⟨?_, ?_, ?_, ?_⟩)
  --> ⊢ bk_zeros (pattern μ) = min (∑ l ∈ range (bk_k s) with Touch s u l, (1 - level (ν l))) 9
  · have := sum_legs S (ν := ν) (u := u) c (1 - level ·)
    --> this : ∑ f, (List.map (fun n => 1 - level (turn (↑f) n)) (legsOf s c ν u f)).sum = ∑ l ∈ range (bk_k s) with Touch s u l, (1 - level (outAt s ν u l))
    simp only [level_turn, level_outAt, ← e, ← zeros_low (A.1 _), Fin.sum_univ_four] at this
    --> this : bk_zeros (low (μ 0)) + bk_zeros (low (μ 1)) + bk_zeros (low (μ 2)) + bk_zeros (low (μ 3)) = ∑ x ∈ range (bk_k s) with Touch s u x, (1 - level (ν x))
    rw [← min_eq_left (b := 9) (a := bk_zeros _) ((sum_le_card_nsmul _ _ 1 (by omega)).trans (by simp)), zeros_split _ p.1, ← this]
    --> ⊢ min (bk_zeros (pattern μ % 4) + bk_zeros (pattern μ / 4 % 4) + bk_zeros (pattern μ / 16 % 4) + bk_zeros (pattern μ / 64)) 9 = min (bk_zeros (low (μ 0)) + bk_zeros (low (μ 1)) + bk_zeros (low (μ 2)) + bk_zeros (low (μ 3))) 9
    simp only [p]
  --> ⊢ max (bk_zeros (pattern μ % 4)) (bk_zeros (pattern μ / 4 % 4)) ≤ cnt s c u 0 0
  · simp only [p]; grw [z, z, ← C.1, L, max_self]; /-> ⊢ cnt s c u 0 ((4 - ↑0) % 4) ≤ cnt s c u 0 0 -/ rfl
  --> ⊢ max (bk_zeros (pattern μ / 16 % 4)) (bk_zeros (pattern μ / 64)) ≤ bk_h s u + 2 - cnt s c u 0 0
  · simp only [p]; /-> ⊢ max (bk_zeros (low (μ 2))) (bk_zeros (low (μ 3))) ≤ bk_h s u + 2 - cnt s c u 0 0 -/ grw [z, z, ← C.2.1, b, max_self]
  --> ⊢ bk_zone (bk_h s u) x ≤ bk_zone (bk_h s u) (∑ l ∈ range (bk_k s) with Touch s u l, legCost (ν l))
  clear * - l; unfold bk_zone; /-> ⊢ (if x < bk_tilts (bk_h s u) 4 then 0 else if x < bk_tilts (bk_h s u) 5 then 1 else 2) ≤ if ∑ l ∈ range (bk_k s) with Touch s u l, legCost (ν l) < bk_tilts (bk_h s u) 4 then 0 else if ∑ l ∈ range (bk_k s) with Touch s u l, legCost (ν l) < bk_tilts (bk_h s u) 5 then 1 else 2 -/ split_ifs <;> omega

theorem vertexAt_ne (h : vertexAt s c ν u ≠ 0) : Covered (legsOf s c ν u) ∧ J (legsOf s c ν u) ≠ 0 :=
  (ite_ne_right_iff.1 (vertexAt_eq S hu ▸ h)).imp_right right_ne_zero_of_mul

theorem sum_outAt (h : vertexAt s c ν u ≠ 0) : ∑ l ∈ range (bk_k s) with Touch s u l, outAt s ν u l + (bk_h s u + 2) = 0 := by
  obtain ⟨C, n⟩ := vertexAt_ne S hu h
  --> C : Covered (legsOf s c ν u);  n : J (legsOf s c ν u) ≠ 0
  have (l : List Freq) : (l.map (-1 - ·)).sum = -l.length - l.sum := by clear * -; induction l <;> simp [*]; /-> head✝ : Freq;  tail_ih✝ : (List.map (fun x => -1 - x) tail✝).sum = -↑tail✝.length - tail✝.sum  ⊢ -1 - head✝ + (-↑tail✝.length - tail✝.sum) = -1 + -↑tail✝.length - (head✝ + tail✝.sum) -/ ring
  have a := congrArg (Nat.cast (R := Freq)) (covered_cnt S hu C).1
  --> a : ↑(cnt s c u 0 0 + cnt s c u 0 2) = ↑(bk_h s u + 2)
  refine (congrArg (· + _) (sum_legs S c id)).symm.trans ?_
  --> ⊢ ∑ f, (List.map (fun n => id (turn (↑f) n)) (legsOf s c ν u f)).sum + (↑(bk_h s u) + 2) = 0
  simp [Fin.sum_univ_four, turn, this, ← C.1, ← C.2.1]
  --> ⊢ (legsOf s c ν u 0).sum + (-↑(legsOf s c ν u 0).length - (legsOf s c ν u 1).sum) + (legsOf s c ν u 2).sum + (-↑(legsOf s c ν u 2).length - (legsOf s c ν u 3).sum) + (↑(bk_h s u) + 2) = 0
  simp [length_legs S] at a ⊢
  --> a : ↑(cnt s c u 0 0) + ↑(cnt s c u 0 2) = ↑(bk_h s u) + 2
  --> ⊢ (legsOf s c ν u 0).sum + (-↑(cnt s c u 0 0) - (legsOf s c ν u 1).sum) + (legsOf s c ν u 2).sum + (-↑(cnt s c u 0 2) - (legsOf s c ν u 3).sum) + (↑(bk_h s u) + 2) = 0
  linear_combination (alive_J n).2 - a

variable [V : Fact VertexOK]

theorem handle_peak (h : ∀ l < bk_k s, Touch s u l → Low (ν l)) (e : μ = legsOf s c ν u) (C : Covered μ) (n : vx_class (handle μ) ≠ 0) :
    peakOf (sheet s ν u) (cnt s c u 0 0) ≤ bk_vc (vx_class (handle μ)) 2 := by
  obtain ⟨T, l⟩ := hasType S h e C
  --> T : HasType (pack (μ 0)) (pack (μ 1)) (pack (μ 2)) (pack (μ 3)) (μ 0).length (μ 2).length
  --> l : legs (pack (μ 0)) (pack (μ 1)) (pack (μ 2)) (pack (μ 3)) = μ
  rw [handle, ((V.1.entry T).cls.resolve_left (n ·.1)).2, l]
  --> ⊢ … ≤ bk_vc (vx_classAt (μ 0).length (μ 2).length (min (cost μ) 127) (pattern μ)) 2
  refine peakOf_le S hu e C (l ▸ alive_find T fun e => n (congrArg vx_class e)) (by omega) ?_
  --> ⊢ min (cost μ) 127 ≤ ∑ l ∈ range (bk_k s) with Touch s u l, legCost (ν l)
  have := sum_legs S (ν := ν) (u := u) c (vx_cost <| level ·)
  --> this : ∑ f, (List.map (fun n => vx_cost (level (turn (↑f) n))) (legsOf s c ν u f)).sum = ∑ l ∈ range (bk_k s) with Touch s u l, vx_cost (level (outAt s ν u l))
  simp only [level_turn, level_outAt, ← e] at this
  --> this : ∑ x, (List.map (fun n => vx_cost (level n)) (μ x)).sum = ∑ x ∈ range (bk_k s) with Touch s u x, vx_cost (level (ν x))
  rw [cost, this]
  --> ⊢ min (∑ x ∈ range (bk_k s) with Touch s u x, vx_cost (level (ν x))) 127 ≤ …
  exact (le_sum_of_subadditive (min · 127) le_rfl (by omega) ..).trans_eq
    (sum_congr rfl fun l m => (if_pos (h l (mem_range.1 (mem_filter.1 m).1) (mem_filter.1 m).2)).symm)

theorem class_peak (h : ∀ l < bk_k s, Low (ν l)) (n : vx_class (signed s c ν u / 2) ≠ 0) :
    Covered (legsOf s c ν u) ∧ peakOf (sheet s ν u) (cnt s c u 0 0) ≤ bk_vc (vx_class (signed s c ν u / 2)) 2 := by
  rw [signed] at *
  --> n : vx_class ((if Covered (legsOf s c ν u) then 2 * handle (legsOf s c ν u) + swaps s c u % 2 else 0) / 2) ≠ 0
  --> ⊢ Covered (legsOf s c ν u) ∧ … ≤ bk_vc (vx_class ((if Covered (legsOf s c ν u) then 2 * handle (legsOf s c ν u) + swaps s c u % 2 else 0) / 2)) 2
  split_ifs at n ⊢ with C
  swap; /-> C : ¬Covered (legsOf s c ν u);  n : vx_class (0 / 2) ≠ 0  ⊢ Covered (legsOf s c ν u) ∧ peakOf (sheet s ν u) (cnt s c u 0 0) ≤ bk_vc (vx_class (0 / 2)) 2 -/ exact (n rfl).elim
  --> C : Covered (legsOf s c ν u);  n : vx_class ((2 * handle (legsOf s c ν u) + swaps s c u % 2) / 2) ≠ 0
  --> ⊢ Covered (legsOf s c ν u) ∧ … ≤ bk_vc (vx_class ((2 * handle (legsOf s c ν u) + swaps s c u % 2) / 2)) 2
  simp only [Nat.mul_add_div two_pos, Nat.mod_div_self] at *
  --> n : vx_class (handle (legsOf s c ν u) + 0) ≠ 0
  --> ⊢ Covered (legsOf s c ν u) ∧ … ≤ bk_vc (vx_class (handle (legsOf s c ν u) + 0)) 2
  exact ⟨C, handle_peak S hu (fun l a _ => h l a) rfl C n⟩

theorem class_zero (h : ∀ l < bk_k s, Low (ν l)) (e : vx_class (signed s c ν u / 2) = 0) (m) : termOf s c ν m = 0 := by
  rw [termOf, term, approxTerm, prod_eq_zero (mem_range.2 hu), prod_eq_zero (mem_range.2 hu)]
  --> ⊢ (termWith s c ν 0 - if m = 4 then termWith s c ν 0 else 0) = 0
  · simp [termWith]
  --> ⊢ apx (signed s c ν u) = 0
  · simp [apx, approx, e, vx_unit]
  --> ⊢ vertexAt s c ν u = 0
  obtain a | ⟨a, _, -, _, -, -, E⟩ := entry S (c := c) h hu rfl rfl
  --> a : signed s c ν u = 0 ∧ vertexAt s c ν u = 0
  exacts [a.2, by rw [a, (E.cls.resolve_right (·.1 e)).2.1, mul_zero]]

theorem norm_vertexAt [Fact NumBkVert.Facts] [F : Fact NumBkLegs.Facts] (n : vertexAt s c ν u ≠ 0) : ‖vertexAt s c ν u‖ ≤ vpw (peakOf (sheet s ν u) (cnt s c u 0 0)) := by
  obtain ⟨C, n⟩ := vertexAt_ne S hu n
  --> C : Covered (legsOf s c ν u);  n : J (legsOf s c ν u) ≠ 0
  rw [vertexAt_eq S hu, if_pos C]
  --> ⊢ ‖(-1) ^ signed s c ν u * J (legsOf s c ν u)‖ ≤ vpw ↑(peakOf (sheet s ν u) (cnt s c u 0 0))
  generalize e : legsOf s c ν u = μ at *
  --> μ : Legs;  e : legsOf s c ν u = μ;  C : Covered μ;  n : J μ ≠ 0
  --> ⊢ ‖(-1) ^ signed s c ν u * J μ‖ ≤ vpw ↑(peakOf (sheet s ν u) (cnt s c u 0 0))
  suffices ∃ x < vx_classes, ‖J μ‖ ≤ vx_unit x + vx_err x ∧ peakOf (sheet s ν u) (cnt s c u 0 0) ≤ bk_vc x 2 by
    --> this : ∃ x < vx_classes, ‖J μ‖ ≤ vx_unit x + vx_err x ∧ peakOf (sheet s ν u) (cnt s c u 0 0) ≤ bk_vc x 2
    obtain ⟨x, a, b, c⟩ := this
    --> n✝ : vertexAt s c✝ ν u ≠ 0;  e : legsOf s c✝ ν u = μ;  x : ℕ;  a : x < vx_classes
    --> b : ‖J μ‖ ≤ vx_unit x + vx_err x;  c : peakOf (sheet s ν u) (cnt s c✝ u 0 0) ≤ bk_vc x 2
    --> ⊢ ‖(-1) ^ signed s c✝ ν u * J μ‖ ≤ vpw ↑(peakOf (sheet s ν u) (cnt s c✝ u 0 0))
    exact le_trans (by simpa) ((size_le a (Nat.lt_succ_self 2)).trans (rho_anti (by gcongr)))
  by_cases! h : ∀ l < bk_k s, Touch s u l → Low (ν l)
  --> h : ∀ l < bk_k s, Touch s u l → Low (ν l)
  · obtain ⟨T, l⟩ := hasType S h e.symm C
    --> T : HasType (pack (μ 0)) (pack (μ 1)) (pack (μ 2)) (pack (μ 3)) (μ 0).length (μ 2).length
    --> l : legs (pack (μ 0)) (pack (μ 1)) (pack (μ 2)) (pack (μ 3)) = μ
    have E := V.1.entry T
    --> E : Entry (pack (μ 0)) (pack (μ 1)) (pack (μ 2)) (pack (μ 3)) (μ 0).length (μ 2).length (vx_find (pack (μ 0)) (pack (μ 1)) (pack (μ 2)) (pack (μ 3))) (vx_class (vx_find (pack (μ 0)) (pack (μ 1)) (pack (μ 2)) (pack (μ 3)))) (legs (pack (μ 0)) (pack (μ 1)) (pack (μ 2)) (pack (μ 3)))
    rw [l] at E
    --> E : Entry (pack (μ 0)) (pack (μ 1)) (pack (μ 2)) (pack (μ 3)) (μ 0).length (μ 2).length … … μ
    refine ⟨_, E.lt, ?_, handle_peak S hu h e.symm C (E.cls.resolve_left (n ·.2.1)).1⟩
    --> ⊢ ‖J μ‖ ≤ vx_unit (vx_class (vx_find (pack (μ 0)) (pack (μ 1)) (pack (μ 2)) (pack (μ 3)))) + vx_err (vx_class (vx_find (pack (μ 0)) (pack (μ 1)) (pack (μ 2)) (pack (μ 3))))
    have := (V.1.nonneg _ E.lt).1
    --> this : 0 ≤ vx_unit (vx_class (vx_find (pack (μ 0)) (pack (μ 1)) (pack (μ 2)) (pack (μ 3))))
    grw [← E.err, norm_le_insert' (J μ) (approx (handle μ))]
    --> ⊢ ‖approx (handle μ)‖ + ‖J μ - approx (handle μ)‖ ≤ … + ‖J μ - approx …‖
    refine add_le_add ?_ le_rfl
    --> ⊢ ‖approx (handle μ)‖ ≤ vx_unit (vx_class (vx_find (pack (μ 0)) (pack (μ 1)) (pack (μ 2)) (pack (μ 3))))
    grw [approx, handle, norm_mul, E.norm, Complex.norm_of_nonneg this, mul_one]
  --> h : ∃ l < bk_k s, Touch s u l ∧ 32764 ≤ level (ν l)
  obtain ⟨l, a, b, h⟩ := h
  --> l : ℕ;  a : l < bk_k s;  b : Touch s u l;  h : 32764 ≤ level (ν l)
  have L := (ite_ne_right_iff.1 C.2.2).1
  --> L : (μ 0).length < 5 ∧ (μ 2).length < 5 ∧ 2 ≤ (μ 0).length + (μ 2).length
  have p : vx_plain (μ 0).length (μ 2).length (pattern μ) < _ := (plain_mem (by omega) (by omega) _).2.trans_lt F.1.1.2.1
  --> p : vx_plain (μ 0).length (μ 2).length (pattern μ) < vx_classes
  refine ⟨_, p, le_add_of_nonneg_of_le (V.1.nonneg _ p).1 (V.1.plain _ (by omega) _ (by omega) _ (mem_tuples.2 fun f => ?_)), (peakOf_le S hu e.symm C (alive_J n)
    (Nat.lt_succ_self 127) ((if_neg h.not_gt).ge.trans (single_le_sum (f := (legCost <| ν ·)) (by simp) (mem_filter.2 ⟨mem_range.2 a, b⟩)))).trans_eq (congrArg (bk_vc · 2) ?_)⟩
  --> f : Fin 4
  --> ⊢ (μ f).length = ![(μ 0).length, (μ 0).length, (μ 2).length, (μ 2).length] f ∧ ∀ a ∈ μ f, a ∈ univ
  · fin_cases f <;> simp [C.1, C.2.1]
  --> ⊢ vx_classAt (μ 0).length (μ 2).length 127 (pattern μ) = vx_plain (μ 0).length (μ 2).length (pattern μ)
  have z : pattern μ < 256 := by clear * -; grind [pattern, low_lt]
  have := F.1.1.2.2 _ L.1 _ L.2.1
  --> this : vx_cut (μ 0).length (μ 2).length < 128
  clear * - z L this
  rw [vx_classAt, if_pos (by omega)]
  --> ⊢ vx_cells (163840 * (μ 0).length + 32768 * (μ 2).length + 128 * pattern μ + 127) = …
  generalize hx : _ + 127 = x
  --> x : ℕ;  hx : 163840 * (μ 0).length + 32768 * (μ 2).length + 128 * pattern μ + 127 = x
  --> ⊢ vx_cells x = vx_plain (μ 0).length (μ 2).length (pattern μ)
  have q : x % 128 = 127 ∧ x / 163840 = (μ 0).length ∧ x / 32768 % 5 = (μ 2).length ∧ x / 128 % 256 = pattern μ := by omega
  simp only [vx_cells, q]; /-> ⊢ (if 127 < vx_cut (μ 0).length (μ 2).length ∧ vx_cell x < min 65536 vx_classes ∧ (vx_cell x = 0 ∨ 2401 < vx_cell x) then vx_cell x else …) = vx_plain (μ 0).length (μ 2).length (pattern μ) -/ exact if_neg (by omega)

end
end Hub.Bulk
end

section -- Hub.Bulk.Term
/-! The estimate of one term, once its frequencies and codes are known. -/

namespace Hub.Bulk
noncomputable section
open Finset Numerics Oracle Prob Chance

abbrev hold (g : ℕ) : ℕ := bk_hold (bk_core g) (vx_class (g / 2)) 1

def handleAt (s : ℕ) (c : ℕ → ℕ) (ν : ℕ → Freq) (u : ℕ) : ℕ := if u < bk_nv s then signed s c ν u else 0

abbrev eight {α : Type} (f : ℕ → ℕ → ℕ → ℕ → ℕ → ℕ → ℕ → ℕ → α) (g : ℕ → ℕ) (u : ℕ) : α :=
  f (g (u + 1)) (g (u + 2)) (g (u + 3)) (g (u + 4)) (g (u + 5)) (g (u + 6)) (g (u + 7)) (g (u + 8))

theorem le_hold (g) : bk_vc (vx_class (g / 2)) 2 ≤ hold g := Nat.le_add_right ..

variable {s w0 w1 w2 w3 w4 D O u a g m x : ℕ} {ν : ℕ → Freq} {z : ℂ} {e : ℝ}

namespace Tm

theorem safe_task {X v c c1} (h : Lin .univ X (pw c1 * v) (pw 16777217)) (hv : v ≤ 1) (hu : u < 16) (b) :
    Mild {k | k.2 % 16 = u} (fun d => let w := bk_pr (c1 - c); let p := bk_pr (c - c1) + 2; if w = 0 then bk_pw c else
      ∑ i ∈ range ((p + w - 1) / w), if i * w + randint d (16 * i + u) w < p then bk_up (bk_pw c * w / (bk_pw c1 * p) * X (part d (16 * i + u))) (b / ((p + w - 1) / w)) else 0) (pw c * v) b := by
  extract_lets w p
  --> w p : ℕ  ⊢ Mild {k | k.2 % 16 = u} (fun d => …) (pw c * v) b
  simp only [pw_eq]
  --> ⊢ Mild {k | k.2 % 16 = u} (fun d => if w = 0 then pw c else ∑ x ∈ range ((p + w - 1) / w), if x * w + randint d (16 * x + u) w < p then bk_up (pw c * ↑w / (pw c1 * ↑p) * X (part d (16 * x + u))) (b / ((p + w - 1) / w)) else 0) (pw c * v) b
  split_ifs with hw
  --> hw : w = 0  ⊢ Mild {k | k.2 % 16 = u} (fun d => pw c) (pw c * v) b
  · exact .const (by grw [hv, mul_one])
  --> hw : ¬w = 0  ⊢ Mild {k | k.2 % 16 = u} (fun d => …) (pw c * v) b
  have : pw c * w / (pw c1 * p) ≤ 1 := div_le_one_of_le₀ (by
    --> ⊢ pw c * ↑w ≤ pw c1 * ↑p
    push_cast [w, p]
    --> ⊢ pw c * ↑(bk_pr (c1 - c)) ≤ pw c1 * (↑(bk_pr (c - c1)) + 2)
    grw [← (pr_near _).2, (pr_near _).1, mul_left_comm, mul_left_comm (pw c1), ← pw_add, ← pw_add, show c + _ = c1 + (c - c1) by omega]) (by positivity)
  have e (p : Prop) [Decidable p] (x r) : ite p (bk_up x r) 0 = bk_up (ite p x 0) r := by split_ifs <;> simp [up_zero]
  simp only [e]
  --> ⊢ Mild {k | k.2 % 16 = u} (fun d => ∑ x ∈ range ((p + w - 1) / w), bk_up (if … then pw c * ↑w / (pw c1 * ↑p) * X (part d (16 * x + u)) else 0) (b / ((p + w - 1) / w))) (pw c * v) b
  let U (r : ℕ) := if r < p then pw c * w / (pw c1 * p) * (pw c1 * v) else 0
  refine (Soft.sum (v := fun i => avg w (U <| i * w + ·)) (fun i => {k | k.2 = 16 * i + u}) fun i _ => mild_up ?_ _).imp ?_ (by
    --> ⊢ ∑ i ∈ range ((p + w - 1) / w), ↑(b / ((p + w - 1) / w)) / 2 ^ 24 ≤ ↑b / 2 ^ 24
    rw [← sum_div, ← Nat.cast_sum]; gcongr; /-> ⊢ ∑ x ∈ range ((p + w - 1) / w), b / ((p + w - 1) / w) ≤ b -/ simp [Nat.mul_div_le])
  --> i : ℕ;  x✝ : i ∈ range ((p + w - 1) / w)
  --> ⊢ Lin {k | k.2 = 16 * i + u} (fun d => if i * w + randint d (16 * i + u) w < p then pw c * ↑w / (pw c1 * ↑p) * X (part d (16 * i + u)) else 0) (avg w fun x => U (i * w + x)) (pw 16777217)
  · pr_bind
    --> ⊢ Lin {k | k.2 = 16 * i + u} (andThen (fun d => randint d (16 * i + u) w) fun r d => if i * w + r < p then … else 0) (avg w fun x => U (i * w + x)) (pw 16777217)
    refine .rand (by omega) _ (fun r _ => ?_) le_rfl
    --> r : ℕ;  x✝ : r < w
    --> ⊢ Lin ({k | k.2 = 16 * i + u} \ {slot (16 * i + u)}) (fun d => …) (U (i * w + r)) (pw 16777217)
    unfold U; split_ifs
    --> h✝ : i * w + r < p  ⊢ Lin … (fun d => …) (pw c * ↑w / (pw c1 * ↑p) * (pw c1 * v)) (pw 16777217)
    exacts [((h.part (16 * i + u)).const_mul (by positivity)).imp le_rfl (by grw [this, one_mul]), .const le_rfl (by positivity)]
  --> ⊢ pw c * v ≤ ∑ i ∈ range ((p + w - 1) / w), avg w fun x => U (i * w + x)
  have := Nat.lt_div_mul_add (a := p + w - 1) (b := w)
  --> this : 0 < w → p + w - 1 < (p + w - 1) / w * w + w
  simp only [avg_eq, ← sum_div, ← sum_div_mod, Nat.div_add_mod', U, sum_lt_ite]
  --> ⊢ pw c * v ≤ (∑ r ∈ range (min p ((p + w - 1) / w * w)), pw c * ↑w / (pw c1 * ↑p) * (pw c1 * v)) / ↑w
  rw [min_eq_left (by omega), sum_const, card_range, nsmul_eq_mul]
  --> ⊢ pw c * v ≤ ↑p * (pw c * ↑w / (pw c1 * ↑p) * (pw c1 * v)) / ↑w
  have : p ≠ 0 := by omega
  field_simp; rfl

theorem skip_task {d w p} {x y : ℝ} {f : ℕ → ℝ} : let t := x + if w = 0 then y else ∑ i ∈ range ((p + 2 + w - 1) / w), if i * w + randint d (16 * i + u) w < p + 2 then f i else 0
    (if p + 2 ≤ randint d u w then x else t) = t := ite_eq_right_iff.2 fun h => by
  --> ⊢ x = x + if w = 0 then y else ∑ i ∈ range ((p + 2 + w - 1) / w), if i * w + randint d (16 * i + u) w < p + 2 then f i else 0
  have a : 0 < w := Nat.pos_of_ne_zero fun e => by simp [e, randint] at h
  have := randint_lt d u a
  --> this : randint d u w < w
  rw [Nat.div_eq_of_lt_le (k := 1) (by omega) (by omega)]; /-> ⊢ x = x + if w = 0 then y else ∑ i ∈ range 1, if i * w + randint d (16 * i + u) w < p + 2 then f i else 0 -/ simp [a.ne', h.not_gt]

theorem add_le_pw {x y} (p : x ≤ pw a) (q : y ≤ pw m) (h : 64 ≤ min m a) : x + y ≤ pw (min m a - 64) := by
  rw [pw_less h, rho_64 1 (x := (64 : ℕ)), div_inv_eq_mul, pow_one, mul_two]
  --> ⊢ x + y ≤ pw (min m a) + pw (min m a)
  exact add_le_add (p.trans (pw_anti (min_le_right m a))) (q.trans (pw_anti (min_le_left m a)))

theorem le_flg {y : ℕ} (h : y < 1073741824) : y / 2 ^ 30 ≤ ρ (bk_flg y) := by
  have : ‖mant (4294967296 * (1073741824 + y) + 1073741824)‖ = y / 2 ^ 30 := by
    rw [mant_pack _ (by norm_num), ← Complex.norm_of_nonneg (r := y / 2 ^ 30) (by positivity)]
    --> ⊢ ‖{ re := ↑(1073741824 + y) / 2 ^ 30 - 1, im := ↑1073741824 / 2 ^ 30 - 1 }‖ = ‖↑(↑y / 2 ^ 30)‖
    exact congrArg _ (congrArg₂ Complex.mk (by push_cast; ring) (by norm_num))
  rewrite [bk_flg, if_neg h.not_ge, ← this]
  --> ⊢ ‖mant (4294967296 * (1073741824 + y) + 1073741824)‖ ≤ ρ ↑(bk_shift (4294967296 * (1073741824 + y) + 1073741824))
  exact (Near.refl (this.trans_le (by grw [h]; norm_num))).shift (by norm_num)

theorem lt_abs (h : ‖unpack a‖ ≤ 1) : ‖unpack a‖ < bk_abs a / 2 ^ 30 := by
  have := (near_mant zero_le_one le_rfl h 0).3 (by norm_num)
  --> this : ‖mant (bk_mant (bk_share 1) 0 a) - (-1) ^ 0 * (↑1 * unpack a)‖ ≤ 0.96 / 2 ^ 30
  rewrite [pow_zero, Complex.ofReal_one, one_mul, one_mul] at this
  --> this : ‖mant (bk_mant (bk_share 1) 0 a) - unpack a‖ ≤ 0.96 / 2 ^ 30
  rewrite [bk_abs, bk_whole, Nat.cast_add_one]
  --> ⊢ ‖unpack a‖ < (↑(bk_mag (bk_mant (bk_share 1) 0 a)) + 1) / 2 ^ 30
  generalize bk_mant .. = m at *
  --> m : ℕ;  this : ‖mant m - unpack a‖ ≤ 0.96 / 2 ^ 30  ⊢ ‖unpack a‖ < (↑(bk_mag m) + 1) / 2 ^ 30
  linarith [(mag_near m).1, norm_le_insert (mant m) (unpack a)]

theorem unpack_grown {n : ℕ} (h : n = 1 ∨ ‖n * unpack a‖ < 1) : unpack (bk_grown a n) = n * unpack a := by
  obtain rfl | h := h
  --> ⊢ unpack (bk_grown a 1) = ↑1 * unpack a
  · rw [bk_grown, mul_one, mul_one, mul_one, Nat.add_sub_cancel_left, Nat.add_sub_cancel_left, Nat.div_add_mod, Nat.cast_one, one_mul]
  --> h : ‖↑n * unpack a‖ < 1
  have f (y : ℕ) {x : ℝ} (h : |x| < 1) (e : x = n * (y / 2 ^ 31 - 1)) : ∃ m < 2 ^ 32, 2147483648 + y * n - 2147483648 * n = m ∧ m / 2 ^ 31 - 1 = x := by
    have : ((2147483648 + y * n - 2147483648 * n : ℕ) : ℝ) = 2 ^ 31 * (x + 1) := by
      rw [Nat.cast_sub (by rify; linarith [neg_lt_of_abs_lt h]), e]; push_cast; /-> ⊢ 2147483648 + ↑y * ↑n - 2147483648 * ↑n = 2 ^ 31 * (↑n * (↑y / 2 ^ 31 - 1) + 1) -/ ring
    exact ⟨_, (Nat.cast_lt (α := ℝ)).1 (by rw [this]; push_cast; linarith [lt_of_abs_lt h]), rfl, by rw [this]; /-> ⊢ 2 ^ 31 * (x + 1) / 2 ^ 31 - 1 = x -/ ring⟩
  obtain ⟨p, -, p1, p2⟩ := f (a / 4294967296) ((Complex.abs_re_le_norm _).trans_lt h) (by simp [unpack])
  --> p : ℕ;  p1 : 2147483648 + a / 4294967296 * n - 2147483648 * n = p
  --> p2 : ↑p / 2 ^ 31 - 1 = (↑n * unpack a).re
  obtain ⟨q, l, q1, q2⟩ := f (a % 4294967296) ((Complex.abs_im_le_norm _).trans_lt h) (by simp [unpack])
  --> q : ℕ;  l : q < 2 ^ 32;  q1 : 2147483648 + a % 4294967296 * n - 2147483648 * n = q
  --> q2 : ↑q / 2 ^ 31 - 1 = (↑n * unpack a).im
  rw [bk_grown, p1, q1, Complex.ext_iff, ← p2, ← q2]
  --> ⊢ (unpack (4294967296 * p + q)).re = ↑p / 2 ^ 31 - 1 ∧ (unpack (4294967296 * p + q)).im = ↑q / 2 ^ 31 - 1
  clear * - l; simp [unpack]; /-> ⊢ (4294967296 * p + q) / 4294967296 = p ∧ q < 4294967296 -/ omega

theorem unpack_spare (h : ‖unpack a‖ ≤ 1) : unpack (bk_grown a (bk_two (bk_spare a))) = unpack a / ρ (64 * bk_spare a : ℕ) ∧ ‖unpack a‖ ≤ ρ (64 * bk_spare a : ℕ) := by
  have : bk_spare a = 0 ∨ ‖unpack a‖ < ρ (64 * bk_spare a : ℕ) := (le_or_gt 1073741824 (bk_abs a)).imp (fun g => by rw [bk_spare, bk_flg, if_pos g])
    fun g => (lt_abs h).trans_le ((le_flg g).trans (rho_anti (Nat.cast_le.2 (Nat.mul_div_le ..))))
  generalize bk_spare a = j at *
  --> j : ℕ;  this : j = 0 ∨ ‖unpack a‖ < ρ ↑(64 * j)
  --> ⊢ unpack (bk_grown a (bk_two j)) = unpack a / ↑(ρ ↑(64 * j)) ∧ ‖unpack a‖ ≤ ρ ↑(64 * j)
  rw [rho_64 j (Nat.cast_mul ..)] at *
  --> this : j = 0 ∨ ‖unpack a‖ < (2 ^ j)⁻¹
  --> ⊢ unpack (bk_grown a (bk_two j)) = unpack a / ↑(2 ^ j)⁻¹ ∧ ‖unpack a‖ ≤ (2 ^ j)⁻¹
  refine ⟨(unpack_grown (this.imp ?_ ?_)).trans ?_, this.elim (by simp [·, h]) le_of_lt⟩ <;> simp [bk_two, mul_comm, ← lt_div_iff₀']

theorem hold_le (g) : hold g ≤ 9999 + 1920 :=
  Nat.add_le_add (min_le_right ..) (by unfold bk_flg; split_ifs; /-> h✝ : 1073741824 ≤ bk_core g + bk_errs (vx_class (g / 2)) 1  ⊢ 0 ≤ 1920 -/ exacts [Nat.zero_le _, min_le_right ..])

def ratioOf (m g : ℕ) : ℝ := (if m = 0 then vx_unit (vx_class (g / 2)) else vx_range (vx_class (g / 2))) / vpw (bk_vc (vx_class (g / 2)) m)

theorem norm_prod_sub {f g : ℕ → ℂ} {A} (h : ∀ t ∈ A, ‖g t‖ + ‖f t - g t‖ ≤ 1) : ‖∏ t ∈ A, g t‖ + ‖∏ t ∈ A, f t - ∏ t ∈ A, g t‖ ≤ 1 := by
  induction A using cons_induction with
  --> h : ∀ t ∈ ∅, ‖g t‖ + ‖f t - g t‖ ≤ 1  ⊢ ‖∏ t ∈ ∅, g t‖ + ‖∏ t ∈ ∅, f t - ∏ t ∈ ∅, g t‖ ≤ 1
  | empty => simp
  | cons n _ _ ih =>
    --> n : ℕ;  h✝ : n ∉ s✝
    --> ih : (∀ t ∈ s✝, ‖g t‖ + ‖f t - g t‖ ≤ 1) → ‖∏ t ∈ s✝, g t‖ + ‖∏ t ∈ s✝, f t - ∏ t ∈ s✝, g t‖ ≤ 1
    --> h : ∀ t ∈ cons n s✝ h✝, ‖g t‖ + ‖f t - g t‖ ≤ 1
    --> ⊢ ‖∏ t ∈ cons n s✝ h✝, g t‖ + ‖∏ t ∈ cons n s✝ h✝, f t - ∏ t ∈ cons n s✝ h✝, g t‖ ≤ 1
    have e (a b c d : ℂ) : a * b - c * d = (a - c) * d + c * (b - d) + (a - c) * (b - d) := by ring
    simp only [prod_cons, forall_mem_cons] at h ⊢
    --> h : ‖g n‖ + ‖f n - g n‖ ≤ 1 ∧ ∀ x ∈ s✝, ‖g x‖ + ‖f x - g x‖ ≤ 1
    --> ⊢ ‖g n * ∏ t ∈ s✝, g t‖ + ‖f n * ∏ t ∈ s✝, f t - g n * ∏ t ∈ s✝, g t‖ ≤ 1
    grw [← mul_le_one₀ h.1 (by positivity) (ih h.2), e, norm_add₃_le]; simp only [norm_mul]; /-> ⊢ ‖g n‖ * ‖∏ t ∈ s✝, g t‖ + (‖f n - g n‖ * ‖∏ t ∈ s✝, g t‖ + ‖g n‖ * ‖∏ t ∈ s✝, f t - ∏ t ∈ s✝, g t‖ + ‖f n - g n‖ * ‖∏ t ∈ s✝, f t - ∏ t ∈ s✝, g t‖) ≤ (‖g n‖ + ‖f n - g n‖) * (‖∏ t ∈ s✝, g t‖ + ‖∏ t ∈ s✝, f t - ∏ t ∈ s✝, g t‖) -/ linarith

def verts (s : ℕ) (c : ℕ → ℕ) (ν : ℕ → Freq) (u mode : ℕ) : ℂ := ∏ t ∈ Ico u (bk_nv s), vertexAt s c ν t / vpw (hold (signed s c ν t)) -
  if mode = 4 then ∏ t ∈ Ico u (bk_nv s), apx (signed s c ν t) / vpw (hold (signed s c ν t)) else 0

structure Vertex (g : ℕ) (μ : Legs) (V : ℂ) : Prop where
  lt : vx_class (g / 2) < vx_classes
  norm : ‖unpack (vx_approx (g / 2))‖ ≤ 1
  err : ‖V - apx g‖ ≤ vx_err (vx_class (g / 2))
  resid : ∀ n, ∃ v, Mean .univ (fun d => unpack (vx_resid d (pack (μ 0)) (pack (μ 1)) (pack (μ 2)) (pack (μ 3)) (g / 2) n)) v (‖·‖ ≤ 1) ∧
    ‖V - apx g - (-1) ^ g * (vx_range (vx_class (g / 2)) * v)‖ ≤ vx_bias (vx_class (g / 2))

variable [R : Ready]

theorem ratioOf_mem (h : vx_class (g / 2) < vx_classes) (hm : m < 2) : 0 ≤ ratioOf m g ∧ ratioOf m g ≤ 1 := by
  obtain ⟨_, _, _, _⟩ := R.vertex.1.nonneg _ h
  --> left✝² : 0 ≤ vx_unit (vx_class (g / 2));  left✝¹ : 0 ≤ vx_err (vx_class (g / 2))
  --> left✝ : 0 ≤ vx_range (vx_class (g / 2));  right✝ : 0 ≤ vx_bias (vx_class (g / 2))
  exact ⟨by unfold ratioOf; positivity, div_le_one_of_le₀ ((size_le h hm.step).trans' (by interval_cases m <;> simp [bk_size, *])) (by positivity)⟩

theorem near_join (hx : Near x z e) (h : vx_class (g / 2) < vx_classes) (hm : m < 2) (ha : ‖unpack a‖ ≤ 1) :
    Near (bk_join x m g a (bk_spare a)) (z * ((-1) ^ g * (ratioOf m g * (unpack a / ρ (64 * bk_spare a : ℕ))))) (e + 0.96 + 0.71) := by
  obtain ⟨p, q⟩ := unpack_spare ha
  --> p : unpack (bk_grown a (bk_two (bk_spare a))) = unpack a / ↑(ρ ↑(64 * bk_spare a))
  --> q : ‖unpack a‖ ≤ ρ ↑(64 * bk_spare a)
  rewrite [bk_join, bk_shares, pw_eq, pw_voff, ← p, ← ratioOf]
  --> ⊢ Near (bk_mul x (bk_mant (bk_share (ratioOf m g)) g (bk_grown a (bk_two (bk_spare a))))) (z * ((-1) ^ g * (↑(ratioOf m g) * unpack (bk_grown a (bk_two (bk_spare a)))))) (e + 0.96 + 0.71)
  exact hx.mul (near_mant (ratioOf_mem h hm).1 (ratioOf_mem h hm).2 (by grw [p, norm_div, norm_rho, q, div_self_le_one]) g)

theorem vertex (S : Skel s) (h : ∀ l < bk_k s, Low (ν l)) (c) (hu : u < bk_nv s) : Vertex (signed s c ν u) (legsOf s c ν u) (vertexAt s c ν u) := by
  obtain ⟨a, b⟩ | ⟨b, _, -, _, -, -, E⟩ := entry S h hu (c := c) rfl rfl <;> rw [b]
  --> a : signed s c ν u = 0;  b : vertexAt s c ν u = 0  ⊢ Vertex (signed s c ν u) (legsOf s c ν u) 0
  · have z : unpack 0x8000000080000000 = 0 := by norm_num [unpack, Complex.ext_iff]
    have l := R.vert.1.1.2.1
    --> l : 0 < vx_classes
    have := R.vertex.1.nonneg _ l
    --> this : 0 ≤ vx_unit 0 ∧ 0 ≤ vx_err 0 ∧ 0 ≤ vx_range 0 ∧ 0 ≤ vx_bias 0
    refine a ▸ ⟨l, ?_, ?_, fun _ => ⟨0, (Mean.const (v := 0) ?_).congr ?_ rfl, ?_⟩⟩ <;> simp [apx, approx, vx_approx, vx_resid, vx_class, z, this]
  --> b : vertexAt s c ν u = (-1) ^ signed s c ν u * J (legsOf s c ν u)
  --> E : Entry (pack (legsOf s c ν u 0)) (pack (legsOf s c ν u 1)) (pack (legsOf s c ν u 2)) (pack (legsOf s c ν u 3)) w✝¹ w✝ (signed s c ν u / 2) (vx_class (signed s c ν u / 2)) (legsOf s c ν u)
  --> ⊢ Vertex (signed s c ν u) (legsOf s c ν u) ((-1) ^ signed s c ν u * J (legsOf s c ν u))
  exact ⟨E.lt, E.norm, by simpa [apx, ← mul_sub] using E.err, by simpa [apx, ← mul_sub] using E.resid⟩

theorem Vertex.le {μ} (E : Vertex g μ z) : ‖apx g / vpw (hold g)‖ + ‖z / vpw (hold g) - apx g / vpw (hold g)‖ ≤ 1 := by
  obtain ⟨a, -⟩ := R.vertex.1.nonneg _ E.lt
  --> a : 0 ≤ vx_unit (vx_class (g / 2))
  obtain ⟨p, q⟩ := R.term.1.1 _ E.lt
  --> p : 1073741824 * vx_unit (vx_class (g / 2)) ≤ ↑(bk_errs (vx_class (g / 2)) 0) * bk_pw (16774144 + bk_vc (vx_class (g / 2)) 2)
  --> q : 1073741824 * vx_err (vx_class (g / 2)) ≤ ↑(bk_errs (vx_class (g / 2)) 1) * bk_pw (16774144 + bk_vc (vx_class (g / 2)) 2)
  rw [pw_eq, pw_voff, ← le_div_iff₀' (by simp)] at p q
  --> p : vx_unit (vx_class (g / 2)) ≤ ↑(bk_errs (vx_class (g / 2)) 0) * vpw ↑(bk_vc (vx_class (g / 2)) 2) / 1073741824
  --> q : vx_err (vx_class (g / 2)) ≤ ↑(bk_errs (vx_class (g / 2)) 1) * vpw ↑(bk_vc (vx_class (g / 2)) 2) / 1073741824
  rewrite [← sub_div, norm_div, norm_div, ← add_div, norm_rho, div_le_one (by positivity), hold, bk_hold, Nat.cast_add, add_sub_right_comm, rho_add]
  --> ⊢ ‖apx g‖ + ‖z - apx g‖ ≤ ρ (↑(bk_vc (vx_class (g / 2)) 2) - 3072) * ρ ↑(bk_flg (bk_core g + bk_errs (vx_class (g / 2)) 1))
  grw [E.err, apx, approx, norm_mul, norm_mul, Complex.norm_of_nonneg a, norm_pow, norm_neg, norm_one, one_pow, one_mul]
  --> ⊢ vx_unit (vx_class (g / 2)) * ‖unpack (vx_approx (g / 2))‖ + vx_err (vx_class (g / 2)) ≤ …
  by_cases h : 1073741824 ≤ bk_core g + bk_errs (vx_class (g / 2)) 1
  --> h : 1073741824 ≤ bk_core g + bk_errs (vx_class (g / 2)) 1
  · grw [bk_flg, if_pos h, E.norm, Nat.cast_zero, rho_zero, mul_one, mul_one]; /-> ⊢ vx_unit (vx_class (g / 2)) + vx_err (vx_class (g / 2)) ≤ ρ (↑(bk_vc (vx_class (g / 2)) 2) - 3072) -/ exact size_le E.lt (m := 2) (by simp)
  --> h : ¬1073741824 ≤ bk_core g + bk_errs (vx_class (g / 2)) 1
  have (y : ℕ) : (y / (1073741824 : ℕ) : ℝ) ≤ (y / 1073741824 + 1 : ℕ) := by
    grw [Nat.lt_floor_add_one (y / _ : ℝ), Nat.floor_div_eq_div, Nat.cast_add_one]
  grw [← le_flg (not_le.1 h), Nat.cast_add, bk_core, ← this, lt_abs E.norm, p, q, Nat.cast_mul, Nat.cast_ofNat]
  --> ⊢ ↑(bk_errs (vx_class (g / 2)) 0) * vpw ↑(bk_vc (vx_class (g / 2)) 2) / 1073741824 * (↑(bk_abs (vx_approx (g / 2))) / 2 ^ 30) + ↑(bk_errs (vx_class (g / 2)) 1) * vpw ↑(bk_vc (vx_class (g / 2)) 2) / 1073741824 ≤ … * ((↑(bk_abs (vx_approx (g / 2))) * ↑(bk_errs (vx_class (g / 2)) 0) / 1073741824 + ↑(bk_errs (vx_class (g / 2)) 1)) / 2 ^ 30)
  exact le_of_eq (by ring)

theorem prod_le (S : Skel s) (h : ∀ l < bk_k s, Low (ν l)) (u c m) : ‖verts s c ν u m‖ ≤ 1 := by
  have := norm_prod_sub fun t (l : t ∈ Ico u _) => (vertex S h c (mem_Ico.1 l).2).le
  --> this : ‖∏ t ∈ Ico u (bk_nv s), apx (signed s c ν t) / ↑(vpw ↑(hold (signed s c ν t)))‖ + ‖∏ t ∈ Ico u (bk_nv s), vertexAt s c ν t / ↑(vpw ↑(hold (signed s c ν t))) - ∏ t ∈ Ico u (bk_nv s), apx (signed s c ν t) / ↑(vpw ↑(hold (signed s c ν t)))‖ ≤ 1
  unfold verts; split_ifs
  --> h✝ : m = 4
  --> ⊢ ‖∏ t ∈ Ico u (bk_nv s), vertexAt s c ν t / ↑(vpw ↑(hold (signed s c ν t))) - ∏ t ∈ Ico u (bk_nv s), apx (signed s c ν t) / ↑(vpw ↑(hold (signed s c ν t)))‖ ≤ 1
  · exact le_of_add_le_of_nonneg_right this (norm_nonneg _)
  --> h✝ : ¬m = 4  ⊢ ‖∏ t ∈ Ico u (bk_nv s), vertexAt s c ν t / ↑(vpw ↑(hold (signed s c ν t))) - 0‖ ≤ 1
  · grw [← this, sub_zero, ← norm_le_norm_add_norm_sub']

theorem term_safe (S : Skel s) (H : Holds s w0 w1 w2 w3 w4 ν) {E : ℂ} (hE : ‖E‖ ≤ 1) (he : e ≤ 128) (hd : bk_drop s < 4096)
    (emb : ∀ x z zm a, ∀ b ≤ 16777216, Near x z e → Mild .univ (bk_embed · s w0 w1 w2 w3 w4 D x zm a b) (pw (a + bk_drop s) * (z * E).re) b)
    {t} (ht : t + u = bk_nv s) (hx : Near x z (e - 1.67 * u)) {mode zm c b} (hc : 16384 * (u + 1) ≤ c) (hb : b ≤ 16777216) :
    Mild {k | k.2 % 16 ≤ u} (fun d => eight (bk_term d u s w0 w1 w2 w3 w4 D O (handleAt s (codeOf D O) ν t)) (handleAt s (codeOf D O) ν) t x mode zm c b)
      (pw c * (z * E * verts s (codeOf D O) ν t mode).re) b := by
  unfold verts
  --> ⊢ Mild {k | k.2 % 16 ≤ u} … (pw c * (z * E * (∏ t ∈ Ico t (bk_nv s), vertexAt s (codeOf D O) ν t / ↑(vpw ↑(hold (signed s (codeOf D O) ν t))) - if mode = 4 then ∏ t ∈ Ico t (bk_nv s), apx (signed s (codeOf D O) ν t) / ↑(vpw ↑(hold (signed s (codeOf D O) ν t))) else 0)).re) b
  induction u generalizing t x z mode zm c b with (simp only [eight]; unfold bk_term)
  | zero =>
    --> ht : t + 0 = bk_nv s;  hx : Near x z (e - 1.67 * ↑0);  hc : 16384 * (0 + 1) ≤ c  ⊢ (long)
    simp only [ne_self_iff_false, if_false, ← ht]; split_ifs
    --> h✝ : mode = 4
    --> ⊢ Mild {k | k.2 % 16 ≤ 0} (fun d => 0) (pw c * (z * E * (∏ x ∈ Ico t (t + 0), vertexAt s (codeOf D O) ν x / ↑(vpw ↑(hold (signed s (codeOf D O) ν x))) - ∏ x ∈ Ico t (t + 0), apx (signed s (codeOf D O) ν x) / ↑(vpw ↑(hold (signed s (codeOf D O) ν x))))).re) b
    · exact .const (by simp)
    --> h✝ : ¬mode = 4
    --> ⊢ Mild {k | k.2 % 16 ≤ 0} (fun d => bk_embed (part d 0) s w0 w1 w2 w3 w4 D x zm (c - bk_drop s) b) (pw c * (z * E * (∏ x ∈ Ico t (t + 0), vertexAt s (codeOf D O) ν x / ↑(vpw ↑(hold (signed s (codeOf D O) ν x))) - 0)).re) b
    · exact ((emb _ _ _ _ _ hb (hx.mono (by simp))).part 0).imp (by rw [Nat.sub_add_cancel (by omega)]; /-> ⊢ pw c * … ≤ pw c * (z * E).re -/ simp)
  | succ u ih => ?_
  --> ht : t + (u + 1) = bk_nv s;  hx : Near x z (e - 1.67 * ↑(u + 1));  hc : 16384 * (u + 1 + 1) ≤ c
  --> ⊢ (long)
  have hu : t < bk_nv s := by omega
  rewrite [Nat.add_sub_cancel, Nat.sub_eq_of_eq_add ht.symm, show handleAt s _ ν t = _ from if_pos hu]
  extract_lets +onlyGivenNames go
  --> go : Draw → ℕ → ℕ → ℕ → ℕ → ℕ → ℝ  ⊢ (long)
  have V := vertex S (H · · |>.2) (codeOf D O) hu
  --> V : Vertex (signed s (codeOf D O) ν t) (legsOf s (codeOf D O) ν t) (vertexAt s (codeOf D O) ν t)
  --> ⊢ (long)
  have zρ (x : _) : (ρ x : ℂ) ≠ 0 := by simp
  have u0 := u.cast_nonneg (α := ℝ)
  --> u0 : 0 ≤ ↑u  ⊢ (long)
  push_cast at hx
  --> hx : Near x z (e - 1.67 * (↑u + 1))  ⊢ (long)
  have sh := hx.shift (by linarith)
  --> sh : ‖z‖ ≤ ρ ↑(bk_shift x)  ⊢ (long)
  have N {m a} (hm : m < 2) (ha : ‖unpack a‖ ≤ 1) := (near_join hx V.lt hm ha).mono (f := e - 1.67 * u) (by linarith)
  --> N : ∀ {m a : ℕ}, m < 2 → ‖unpack a‖ ≤ 1 → Near (bk_join x m (signed s (codeOf D O) ν t) a (bk_spare a)) (z * ((-1) ^ signed s (codeOf D O) ν t * (↑(ratioOf m (signed s (codeOf D O) ν t)) * (unpack a / ↑(ρ ↑(64 * bk_spare a)))))) (e - 1.67 * ↑u)
  --> ⊢ (long)
  have hP := prod_le S (H · · |>.2) (t + 1) (codeOf D O) 0
  --> hP : ‖verts s (codeOf D O) ν (t + 1) 0‖ ≤ 1  ⊢ (long)
  rewrite [verts, if_neg (by simp), sub_zero] at hP
  --> hP : ‖∏ t ∈ Ico (t + 1) (bk_nv s), vertexAt s (codeOf D O) ν t / ↑(vpw ↑(hold (signed s (codeOf D O) ν t)))‖ ≤ 1
  --> ⊢ (long)
  have T (d h n) := gather_eq (D := D) (O := O) (u := t) S H _ (vx_resid d · · · · h n) (bk_resid.eq_1 d h n w0 w1 w2 w3 w4)
  --> T : ∀ (d : Draw) (h n : ℕ), have μ := legsOf s (codeOf D O) ν t; bk_resid d h n w0 w1 w2 w3 w4 (bk_lo s (t + 1)) (bk_legs s t) (bk_codesAt s D O t) 0 0 0 0 = vx_resid d (pack (μ 0)) (pack (μ 1)) (pack (μ 2)) (pack (μ 3)) h n
  --> ⊢ (long)
  simp only [if_pos u.add_one_ne_zero, prod_eq_prod_Ico_succ_bot hu, ← hold.eq_1, ← ite_zero_mul]
  replace ih (x z mode zm c b N) := @ih x z (t + 1) (by omega) N mode zm c b
  simp only [eight, show handleAt s (codeOf D O) ν (t + 1 + 8) = 0 from if_neg (by have := S.nv_le; omega)] at ih T
  --> T : ∀ (d : Draw) (h n : ℕ), … = vx_resid d (pack (legsOf s (codeOf D O) ν t 0)) (pack (legsOf s (codeOf D O) ν t 1)) (pack (legsOf s (codeOf D O) ν t 2)) (pack (legsOf s (codeOf D O) ν t 3)) h n
  --> ⊢ (long)
  generalize signed s _ ν t = g, vertexAt s _ ν t = J, legsOf s _ ν t = μ, ∏ t ∈ Ico (t + 1) _, vertexAt s _ ν t / _ = P, ∏ t ∈ Ico (t + 1) _, apx _ / _ = A at V N hP T ih ⊢
  --> g : ℕ;  J : ℂ;  μ : Legs;  P A : ℂ;  V : Vertex g μ J
  --> N : ∀ {m a : ℕ}, m < 2 → ‖unpack a‖ ≤ 1 → Near (bk_join x m g a (bk_spare a)) (z * ((-1) ^ g * (↑(ratioOf m g) * …))) (e - 1.67 * ↑u)
  --> hP : ‖P‖ ≤ 1
  --> T : ∀ (d : Draw) (h n : ℕ), … = vx_resid d (pack (μ 0)) (pack (μ 1)) (pack (μ 2)) (pack (μ 3)) h n
  --> ⊢ (long)
  have hl := And.intro (hold_le g) S.nv_le
  --> hl : hold g ≤ 9999 + 1920 ∧ bk_nv s ≤ 9  ⊢ (long)
  have sl : bk_shift x ≤ 1920 := min_le_right ..
  generalize hold g = h, bk_shift x = k at hl sl sh ⊢
  --> h k : ℕ;  hl : h ≤ 9999 + 1920 ∧ bk_nv s ≤ 9;  sl : k ≤ 1920;  sh : ‖z‖ ≤ ρ ↑k  ⊢ (long)
  generalize zm + _ - _ = zm
  let κ := z / ρ k * E * P * (-1) ^ g * ratioOf 1 g
  let β := vx_bias (vx_class (g / 2)) / vpw (bk_vc (vx_class (g / 2)) 1)
  have le {v} (l : ‖v‖ ≤ 1) : β + (κ * v).re ≤ 1 := by
    obtain ⟨p, -⟩ := ratioOf_mem V.lt one_lt_two
    --> p : 0 ≤ ratioOf 1 g
    grw [Complex.re_le_norm]
    --> ⊢ β + ‖κ * v‖ ≤ 1
    simp only [κ, norm_mul, norm_div, norm_rho, Complex.norm_of_nonneg p]
    --> ⊢ β + ‖z‖ / ρ ↑k * ‖E‖ * ‖P‖ * ‖(-1) ^ g‖ * ratioOf 1 g * ‖v‖ ≤ 1
    grw [l, hP, hE, sh, div_self_le_one, norm_pow, norm_neg, norm_one, one_pow]
    --> ⊢ β + 1 * 1 * 1 * 1 * ratioOf 1 g * 1 ≤ 1
    simp only [mul_one, one_mul, β, ratioOf, one_ne_zero, if_false, ← add_div]
    --> ⊢ (vx_bias (vx_class (g / 2)) + vx_range (vx_class (g / 2))) / vpw ↑(bk_vc (vx_class (g / 2)) 1) ≤ 1
    exact div_le_one_of_le₀ ((size_le V.lt (m := 1) (by decide)).trans' (by rw [bk_size, if_pos rfl, add_comm])) (by positivity)
  let c0 := c - h + k + bk_vc (vx_class (g / 2)) 1
  generalize 16777216 + bk_theta s 6 - zm = th
  --> th : ℕ  ⊢ (long)
  generalize h1 : bk_thetaR .. = c1
  --> c1 : ℕ;  h1 : bk_thetaR (vx_class (g / 2)) th (c - h + k + bk_vc (vx_class (g / 2)) 1) = c1  ⊢ (long)
  replace h1 : 16777230 ≤ c1 := h1 ▸ le_max_right ..
  simp only [T, u.add_one_ne_zero, if_false, skip_task]
  generalize bk_effort .. = n
  --> n : ℕ  ⊢ (long)
  obtain ⟨v, M, p⟩ := V.resid n
  --> v : ℂ
  --> M : Mean Set.univ (fun d => unpack (vx_resid d (pack (μ 0)) (pack (μ 1)) (pack (μ 2)) (pack (μ 3)) (g / 2) n)) v fun x => ‖x‖ ≤ 1
  --> p : ‖J - apx g - (-1) ^ g * (↑(vx_range (vx_class (g / 2))) * v)‖ ≤ vx_bias (vx_class (g / 2))
  --> ⊢ (long)
  have r := (bk_par 15).mod_lt (y := 8) (by simp)
  --> r : bk_par 15 % 8 < 8  ⊢ (long)
  generalize bk_par 15 % 8 = rad at r ⊢
  --> rad : ℕ;  r : rad < 8  ⊢ (long)
  have sum {X Y v w} (p : Prop) [Decidable p] (a : Mild {k | k.2 % 16 ≤ u} X v (b - b / 32)) (c : ∀ b, Mild {k | k.2 % 16 = u + 1} ((Y : ℕ → _) b) w b) (e : p → v = 0) :
      Mild {k | k.2 % 16 ≤ u + 1} (fun d => if p then Y b d else X d + Y (b / 32) d) (v + w) b := by
    clear * - a c e; split
    --> h✝ : p  ⊢ Mild {k | k.2 % 16 ≤ u + 1} (fun d => Y b d) (v + w) b
    exacts [(c b).mono.imp (by simp [*]), (a.add (c _).mono).imp le_rfl (by rw [Nat.cast_sub (b.div_le_self 32)]; /-> h✝ : ¬p  ⊢ (↑b - ↑(b / 32)) / 2 ^ 24 + ↑(b / 32) / 2 ^ 24 ≤ ↑b / 2 ^ 24 -/ linarith)]
  let F (a : ℕ) (d : Draw) : ℝ := let y := bk_join x 1 g a (bk_spare a); let c := c1 - k + 64 * bk_spare a
    let top := max c1 (min (c + bk_shift y) (c1 + bk_faint (vx_class (g / 2))) - 64); let e := bk_zoom rad top 16777217
    bk_nest (go d y 3 (zm + e) (c - e) (2097152 * rad) + vx_bias (vx_class (g / 2)) * bk_pw (c1 - bk_vc (vx_class (g / 2)) 1 - e + 3072)) rad top 16777217
  have (L : _) := sum (vx_class (g / 2) ≤ 2401) (ih _ _ mode zm (c - h + bk_vc (vx_class (g / 2)) 0 + 64 * bk_spare (vx_approx (g / 2))) _ (N two_pos V.norm) (by omega) (by omega))
    (safe_task (X := andThen (fun d => vx_resid (part d 15) (pack (μ 0)) (pack (μ 1)) (pack (μ 2)) (pack (μ 3)) (g / 2) n) F) (c := c0) (c1 := c1) (v := β + (κ * v).re) L (le_sub_iff_add_le'.1 (by
      --> L : Lin Set.univ (andThen (fun d => vx_resid (part d 15) (pack (μ 0)) (pack (μ 1)) (pack (μ 2)) (pack (μ 3)) (g / 2) n) F) (pw c1 * (β + (κ * v).re)) (pw 16777217)
      --> ⊢ (κ * v).re ≤ 1 - β
      simpa only [E_re, E_const_mul, M.3, E_const] using M.1.E_le (fun u => (κ * u).re) (fun _ => 1 - β) fun d => le_sub_iff_add_le'.2 (le (M.2 d)))) (by omega))
    fun n => by simp [ratioOf, R.vert.1.1.2.2.1 _ (Nat.lt_succ_of_le n)]
  refine (this ?_).imp ?_ <;> clear this sum
  --> ⊢ Lin Set.univ (andThen (fun d => vx_resid (part d 15) (pack (μ 0)) (pack (μ 1)) (pack (μ 2)) (pack (μ 3)) (g / 2) n) F) (pw c1 * (β + (κ * v).re)) (pw 16777217)
  · replace M := M.part (S := {sub 15}) 15
    --> M : Mean {sub 15} (fun d => unpack (vx_resid (part d 15) (pack (μ 0)) (pack (μ 1)) (pack (μ 2)) (pack (μ 3)) (g / 2) n)) v fun x => ‖x‖ ≤ 1
    have : unpack.Injective := fun a b h => by simp [unpack] at h; /-> hb : b✝ ≤ 16777216;  hl : h✝ ≤ 9999 + 1920 ∧ bk_nv s ≤ 9;  a : ℕ;  h : a / 4294967296 = b / 4294967296 ∧ a % 4294967296 = b % 4294967296  ⊢ a = b -/ omega
    refine .bind ((M.1.map unpack.invFun).congr fun _ => (Function.leftInverse_invFun this _).symm) (fun r => pw c1 * (β + κ * unpack r).re) (fun d => ?_)
      (by simp only [E_const_mul, E_re, E_add, E_const, M.3]; /-> ⊢ pw c1 * (β + (κ * v).re) ≤ pw c1 * (↑β + κ * v).re -/ rfl)
    --> d : Draw
    --> ⊢ Lin (Set.univ \ {sub 15}) (F (vx_resid (part d 15) (pack (μ 0)) (pack (μ 1)) (pack (μ 2)) (pack (μ 3)) (g / 2) n)) (pw c1 * (↑β + κ * unpack (vx_resid (part d 15) (pack (μ 0)) (pack (μ 1)) (pack (μ 2)) (pack (μ 3)) (g / 2) n)).re) (pw 16777217)
    have l := M.2 d
    --> l : ‖unpack (vx_resid (part d 15) (pack (μ 0)) (pack (μ 1)) (pack (μ 2)) (pack (μ 3)) (g / 2) n)‖ ≤ 1
    generalize vx_resid .. = a at l ⊢
    --> a : ℕ;  l : ‖unpack a‖ ≤ 1
    --> ⊢ Lin (Set.univ \ {sub 15}) (F a) (pw c1 * (↑β + κ * unpack a).re) (pw 16777217)
    replace N := N one_lt_two l
    --> N : Near (bk_join x 1 g a (bk_spare a)) (z * ((-1) ^ g * (↑(ratioOf 1 g) * …))) (e - 1.67 * ↑u)
    simp only [F, Complex.add_re, Complex.ofReal_re]
    generalize bk_join .. = y, 64 * bk_spare a = j at N ⊢
    --> y j : ℕ;  N : Near y (z * ((-1) ^ g * (↑(ratioOf 1 g) * (unpack a / ↑(ρ ↑j))))) (e - 1.67 * ↑u)
    --> ⊢ (long)
    have eq : pw c1 * (κ * unpack a).re = pw (c1 - k + j) * (z * ((-1) ^ g * (ratioOf 1 g * (unpack a / ρ j))) * E * P).re := by
      simp only [κ, pw_add, pw_less (show k ≤ c1 by omega), ← Complex.re_ofReal_mul, Complex.ofReal_mul, Complex.ofReal_div]
      --> ⊢ (↑(pw c1) * (z / ↑(ρ ↑k) * E * P * (-1) ^ g * ↑(ratioOf 1 g) * unpack a)).re = (↑(pw c1) / ↑(ρ ↑k) * ↑(ρ ↑j) * …).re
      congr 1; /-> ⊢ ↑(pw c1) * … = ↑(pw c1) / ↑(ρ ↑k) * ↑(ρ ↑j) * … -/ field [zρ]
    have : pw c1 * (β + (κ * unpack a).re) ≤ pw (max c1 (min (c1 - k + j + bk_shift y) (c1 + bk_faint (vx_class (g / 2))) - 64)) := by
      refine max_rec' (_ ≤ pw ·) (by grw [le l, mul_one]) ((mul_add ..).trans_le (add_le_pw ?_ ?_ (le_min (le_add_right (by clear * - h1 sl; omega)) (le_add_right (h1.trans' (by simp))))))
      --> ⊢ pw c1 * β ≤ pw (c1 + bk_faint (vx_class (g / 2)))
      · have := R.term.1.2.1 _ V.lt
        --> this : vx_bias (vx_class (g / 2)) / bk_pw (16774144 + bk_vc (vx_class (g / 2)) 1) ≤ bk_pw (16777216 + bk_faint (vx_class (g / 2)))
        rw [pw_eq, pw_eq, pw_voff, pw_off] at this; /-> this : vx_bias (vx_class (g / 2)) / vpw ↑(bk_vc (vx_class (g / 2)) 1) ≤ ρ ↑(bk_faint (vx_class (g / 2))) -/ grw [pw_add, ← this]
      --> ⊢ pw c1 * (κ * unpack a).re ≤ pw (c1 - k + j + bk_shift y)
      grw [eq, Complex.re_le_norm, norm_mul, norm_mul, hE, hP, N.shift (by linarith), mul_one, mul_one, ← pw_add]
    generalize ht : max c1 _ = top at this ⊢
    --> top : ℕ;  ht : max c1 (min (c1 - k + j + bk_shift y) (c1 + bk_faint (vx_class (g / 2))) - 64) = top
    --> this : pw c1 * (β + (κ * unpack a).re) ≤ pw top
    --> ⊢ Lin (Set.univ \ {sub 15}) (fun d => bk_nest (go d y 3 (zm + bk_zoom rad top 16777217) (c1 - k + j - bk_zoom rad top 16777217) (2097152 * rad) + vx_bias (vx_class (g / 2)) * bk_pw (c1 - bk_vc (vx_class (g / 2)) 1 - bk_zoom rad top 16777217 + 3072)) rad top 16777217) (pw c1 * (β + (κ * unpack a).re)) (pw 16777217)
    replace ht : c1 ≤ top := ht ▸ le_max_left ..
    have Z := zoom_le r top 16777217
    --> Z : bk_zoom rad top 16777217 ≤ 16777217 - 16777216 + 300
    have vc : bk_vc (vx_class (g / 2)) 1 ≤ 9999 := min_le_right ..
    refine (lin_nest r (((ih y _ 3 _ (c1 - k + j - bk_zoom rad top 16777217) (2097152 * rad) N (by omega) (by omega)).add (.const le_rfl le_rfl)).imp ?_ (add_zero _).le)
      (div_le_one_of_le₀ this (by positivity)) (by simp) (by omega)).imp (mul_div_cancel₀ _ (by positivity)).ge
    --> ⊢ pw top / ρ ↑(bk_zoom rad top 16777217) * (pw c1 * (β + (κ * unpack a).re) / pw top) ≤ pw … * (z * ((-1) ^ g * (↑(ratioOf 1 g) * (unpack a / ↑(ρ ↑j)))) * E * (P - if 3 = 4 then A else 0)).re + …
    rw [pw_less (by omega), if_neg (by simp), sub_zero, mul_add, eq, pw_eq, pw_add _ 3072, pw_less (by omega), pw_less (by omega)]
    --> ⊢ … * ((pw c1 * β + pw (c1 - k + j) * (… * P).re) / pw top) ≤ pw (c1 - k + j) / ρ ↑(bk_zoom rad top 16777217) * (z * ((-1) ^ g * (↑(ratioOf 1 g) * (unpack a / ↑(ρ ↑j)))) * E * P).re + vx_bias (vx_class (g / 2)) * (pw c1 / ρ ↑(bk_vc (vx_class (g / 2)) 1) / ρ ↑(bk_zoom rad top 16777217) * ρ ↑3072)
    simp only [β, vpw, rho_sub _ 3072, Nat.cast_ofNat]; /-> ⊢ … * ((pw c1 * (vx_bias (vx_class (g / 2)) / (ρ ↑(bk_vc (vx_class (g / 2)) 1) / ρ 3072)) + …) / pw top) ≤ … + vx_bias (vx_class (g / 2)) * (… * ρ 3072) -/ exact le_of_eq (by field)
  --> ⊢ pw c * (z * E * (J / ↑(vpw ↑h) * P - (if mode = 4 then apx g / ↑(vpw ↑h) else 0) * A)).re ≤ pw (c - h + bk_vc (vx_class (g / 2)) 0 + 64 * bk_spare (vx_approx (g / 2))) * (z * ((-1) ^ g * (↑(ratioOf 0 g) * (unpack (vx_approx (g / 2)) / ↑(ρ ↑(64 * bk_spare (vx_approx (g / 2))))))) * E * (P - if mode = 4 then A else 0)).re + pw c0 * (β + (κ * v).re)
  have := Complex.re_le_norm (z / ρ k * E * P * (J - apx g - (-1) ^ g * (vx_range (vx_class (g / 2)) * v)))
  --> this : (z / ↑(ρ ↑k) * E * P * (J - apx g - (-1) ^ g * (↑(vx_range (vx_class (g / 2))) * v))).re ≤ ‖z / ↑(ρ ↑k) * E * P * (J - apx g - (-1) ^ g * (↑(vx_range (vx_class (g / 2))) * v))‖
  grw [norm_mul, norm_mul, norm_mul, norm_div, norm_rho, sh, hP, hE, div_self_le_one, one_mul, one_mul, one_mul, p] at this
  --> this : … ≤ vx_bias (vx_class (g / 2))
  unfold β
  --> ⊢ … ≤ … + pw c0 * (vx_bias (vx_class (g / 2)) / vpw ↑(bk_vc (vx_class (g / 2)) 1) + (κ * v).re)
  grw [← this, ← Complex.div_ofReal_re]
  --> ⊢ … ≤ … + pw c0 * ((z / ↑(ρ ↑k) * E * P * (J - apx g - (-1) ^ g * (↑(vx_range (vx_class (g / 2))) * v)) / ↑(vpw ↑(bk_vc (vx_class (g / 2)) 1))).re + (κ * v).re)
  simp only [c0, pw_add, pw_less (show h ≤ c by omega), ← Complex.re_ofReal_mul, ← Complex.add_re, κ, ratioOf, one_ne_zero, if_false, if_true, vpw, vpw_eq, apx, approx,
    Complex.ofReal_mul, Complex.ofReal_div]
  exact (congrArg _ (by split_ifs <;> field [zρ])).le

end Tm

theorem good_final [Ready] {mode} (S : Skel s) (h : Holds s w0 w1 w2 w3 w4 ν) (_ : mode = 3 ∨ mode = 4) (D O zm) :
    Good (fun d => eight (bk_final d s w0 w1 w2 w3 w4 D O (handleAt s (codeOf D O) ν 0)) (handleAt s (codeOf D O) ν) 0 mode zm)
      (termOf s (codeOf D O) ν mode / (lineBound s ν * ∏ u ∈ range (bk_nv s), vpw (hold (signed s (codeOf D O) ν u)))) := by
  obtain ⟨E, hE, e, m⟩ := embed_safe S h D O
  --> E : ℂ;  hE : ‖E‖ ≤ 1
  --> e : ∀ (z : ℂ), termWith s (codeOf D O) ν z = lineBound s ν * (((-1) ^ (bk_neg + bk_odd s) * ∏ l ∈ range (bk_k s), (-1) ^ codeOf D O l * lineN (turn (codeOf D O l) (ν l))) * z * E).re
  --> m : ∀ (x : ℕ) (z : ℂ) (zm a b : ℕ), b ≤ 16777216 → Near x z (1.42 * ↑(bk_k s) + 1.67 * ↑(bk_nv s)) → Mild Set.univ (fun x_1 => bk_embed x_1 s w0 w1 w2 w3 w4 D x zm a b) (pw (a + bk_drop s) * (z * E).re) b
  have N := near_lines (D := D) (c := codeOf D O) h (by simp [codeOf]) (near_sign (bk_neg + bk_odd s))
  --> N : Near (bk_lines w0 w1 w2 w3 w4 D 0 (bk_k s) (bk_sign (bk_neg + bk_odd s))) ((-1) ^ (bk_neg + bk_odd s) * ∏ l ∈ range (bk_k s), (-1) ^ codeOf D O l * lineN (turn (codeOf D O l) (ν l))) (0 + 1.42 * ↑(bk_k s))
  generalize (-1 : ℂ) ^ _ * _ = z at N e
  --> z : ℂ
  --> N : Near (bk_lines w0 w1 w2 w3 w4 D 0 (bk_k s) (bk_sign (bk_neg + bk_odd s))) z (0 + 1.42 * ↑(bk_k s))
  --> e : ∀ (z_1 : ℂ), termWith s (codeOf D O) ν z_1 = lineBound s ν * (z * z_1 * E).re
  have := S.nv_le
  --> this : bk_nv s ≤ 9
  refine (Good.nest (X := fun e d => eight (bk_term d _ s w0 w1 w2 w3 w4 D O _) (handleAt s (codeOf D O) ν) 0 _ mode (zm + e)) (Nat.mod_lt _ (by simp)) ?_ fun e c _ b hb =>
    (Tm.term_safe S h hE (by grw [S.k_le, this]; norm_num) (Ready.place.1.2.1 s S.lt) m (zero_add _) (N.mono (by linarith)) (c := c) (by omega) hb).mono).imp ?_
  --> ⊢ (z * E * Tm.verts s (codeOf D O) ν 0 mode).re ≤ 1
  · grw [Complex.re_le_norm, norm_mul, norm_mul, hE, N.1, Tm.prod_le S (h · · |>.2), mul_one, mul_one]
  --> ⊢ termOf s (codeOf D O) ν mode / … ≤ (z * E * Tm.verts s (codeOf D O) ν 0 mode).re
  simp only [termOf, term, approxTerm, e, Tm.verts, ← range_eq_Ico, prod_div_distrib, ← Complex.ofReal_prod]
  generalize ∏ u ∈ _, vpw _ = p
  --> p : ℝ
  --> ⊢ (lineBound s ν * ((z * ∏ u ∈ range (bk_nv s), vertexAt s (codeOf D O) ν u) * E).re - if mode = 4 then lineBound s ν * ((z * ∏ u ∈ range (bk_nv s), apx (signed s (codeOf D O) ν u)) * E).re else 0) / (lineBound s ν * p) ≤ (z * E * ((∏ u ∈ range (bk_nv s), vertexAt s (codeOf D O) ν u) / ↑p - if mode = 4 then (∏ u ∈ range (bk_nv s), apx (signed s (codeOf D O) ν u)) / ↑p else 0)).re
  split_ifs <;> simp only [sub_zero, ← mul_sub, mul_div_mul_left _ _ (lineBound_pos s ν).ne', ← Complex.sub_re, ← Complex.div_ofReal_re] <;> exact (congrArg _ (by ring)).le

end
end Hub.Bulk
end

section -- Hub.Bulk.Codes
/-! The sum over the codes of a flow. -/

namespace Hub.Bulk
noncomputable section
open Finset Numerics Oracle Prob Chance Function

def flowBound (s : ℕ) (ν : ℕ → Freq) : ℝ := lineBound s ν * ∏ u ∈ range (bk_nv s), vpw (bk_cAny (sheet s ν u) (bk_in s u))

variable {s w0 w1 w2 w3 w4 mode u l o t D O : ℕ} {ν : ℕ → Freq} {c x : ℕ → ℕ}

namespace Cd

theorem good_ite {p} [Decidable p] {X Y v} (a : p → Good X v) (b : ¬p → Good Y v) : Good (fun d c b => if p then X d c b else Y d c b) v := by
  split; /-> h✝ : p  ⊢ Good (fun d c b => X d c b) v -/ exacts [a ‹_›, b ‹_›]

theorem good_maybe [Ready] {X : ℕ → _} {v n} (h : ∀ e, Good (X e) v) (hn : n < 8) (f : ℕ → ℕ) : Good (fun d c b =>
    if b ≤ 16777216 ∨ f c = 0 then X 0 d (c - 0) b else bk_nest (X (bk_zoom n c b) d (c - bk_zoom n c b) (2097152 * n)) n c b) v := by
  refine ⟨(h 0).1, fun c b p => by simpa [p] using (h 0).2 c b p, fun c b p q => ?_⟩
  --> c b : ℕ;  p : 16777216 < b;  q : b + 13 ≤ c
  --> ⊢ Lin Set.univ (fun x => if b ≤ 16777216 ∨ f c = 0 then X 0 x (c - 0) b else bk_nest (X (bk_zoom n c b) x (c - bk_zoom n c b) (2097152 * n)) n c b) (pw c * v) (pw b)
  split; /-> h✝ : b ≤ 16777216 ∨ f c = 0  ⊢ Lin Set.univ (fun x => X 0 x (c - 0) b) (pw c * v) (pw b) -/ · exact (h 0).3 c b p q
  --> h✝ : ¬(b ≤ 16777216 ∨ f c = 0)  ⊢ Lin Set.univ (fun x => …) (pw c * v) (pw b)
  have := zoom_le hn c b
  --> this : bk_zoom n c b ≤ b - 16777216 + 300
  exact lin_nest hn (((h _).2 _ _ (by omega)).imp (by rw [pw_less (by omega)])) (h 0).1 p q

theorem bit_add (h : 2 ^ (l + 1) ∣ D) (ho : o < 2) (j) : (D + o * 2 ^ l) / 2 ^ j % 2 = if j = l then o else D / 2 ^ j % 2 := by
  obtain ⟨D, rfl⟩ := h
  --> ⊢ (2 ^ (l + 1) * D + o * 2 ^ l) / 2 ^ j % 2 = if j = l then o else 2 ^ (l + 1) * D / 2 ^ j % 2
  induction l generalizing j <;> rcases j with _ | j <;> simp_all [pow_succ', mul_assoc, mul_left_comm o, ← mul_add, ← Nat.div_div_eq_div_mul, Nat.mul_add_div, Nat.div_eq_of_lt]

theorem codeOf_add (a : 2 ^ (l + 1) ∣ D) (b : 2 ^ (l + 1) ∣ O) (ho : o < 4) : codeOf (D + o % 2 * 2 ^ l) (O + o / 2 * 2 ^ l) = update (codeOf D O) l o := by
  ext j
  --> j : ℕ  ⊢ codeOf (D + o % 2 * 2 ^ l) (O + o / 2 * 2 ^ l) j = update (codeOf D O) l o j
  rw [codeOf, bit_add a (by omega), bit_add b (by omega), update_apply]
  --> ⊢ ((if j = l then o % 2 else D / 2 ^ j % 2) + 2 * if j = l then o / 2 else O / 2 ^ j % 2) = if j = l then o else codeOf D O j
  split; /-> h✝ : j = l  ⊢ o % 2 + 2 * (o / 2) = o -/ exacts [Nat.mod_add_div .., rfl]

theorem state_congr (h : ∀ i, l ≤ i → x i = c i) : state s x u l = state s c u l := by
  fun_induction state s c u l <;> rw [state] <;> simp_all +contextual [codeAt, le_of_lt]

/-- Gives the `e` lines from `l` on the digits of `o`. -/
def fill (c : ℕ → ℕ) (l o : ℕ) : ℕ → ℕ → ℕ
  | 0 => c
  | e + 1 => update (fill c (l + 1) (o / 4) e) l (o % 4)

theorem fill_ge {e i} (h : l + e ≤ i) : fill c l o e i = c i := by
  induction e generalizing l o with
  --> h : l + 0 ≤ i  ⊢ fill c l o 0 i = c i
  | zero => rfl
  --> ih : ∀ {l o : ℕ}, l + e ≤ i → fill c l o e i = c i;  h : l + (e + 1) ≤ i
  --> ⊢ fill c l o (e + 1) i = c i
  | succ e ih => rw [fill, update_of_ne (by omega), ih (by omega)]

theorem sum_fill (e) (F : _ → ℝ) : ∑ x ∈ funs (range 4) (l + e) c, F x = ∑ o ∈ range (4 ^ e), ∑ x ∈ funs (range 4) l (fill c l o e), F x := by
  induction e generalizing l with
  --> ⊢ ∑ x ∈ funs (range 4) (l + 0) c, F x = ∑ o ∈ range (4 ^ 0), ∑ x ∈ funs (range 4) l (fill c l o 0), F x
  | zero => simp [fill]
  | succ e ih =>
    --> ih : ∀ {l : ℕ}, ∑ x ∈ funs (range 4) (l + e) c, F x = ∑ o ∈ range (4 ^ e), ∑ x ∈ funs (range 4) l (fill c l o e), F x
    --> ⊢ ∑ x ∈ funs (range 4) (l + (e + 1)) c, F x = ∑ o ∈ range (4 ^ (e + 1)), ∑ x ∈ funs (range 4) l (fill c l o (e + 1)), F x
    rw [← add_assoc, add_right_comm, ih]; simp only [sum_funs_succ]
    --> ⊢ ∑ x ∈ range (4 ^ e), ∑ a ∈ range 4, ∑ x ∈ funs (range 4) l (update (fill c (l + 1) x e) l a), F x = …
    exact (sum_div_mod _ _ fun a b => ∑ x ∈ funs (range 4) l (update (fill c (l + 1) a e) l b), F x).symm

theorem codeOf_fill {e} (a : 2 ^ (l + e) ∣ D) (b : 2 ^ (l + e) ∣ O) (ho : o < 4 ^ e) : codeOf (D + bk_evens o * 2 ^ l) (O + bk_evens (o / 2) * 2 ^ l) = fill (codeOf D O) l o e := by
  have z : bk_evens 0 = 0 := by rw [bk_evens]; /-> ⊢ (if 0 = 0 then 0 else 0 % 2 + 2 * bk_evens (0 / 4)) = 0 -/ rfl
  induction e generalizing l o with
  --> a : 2 ^ (l + 0) ∣ D;  b : 2 ^ (l + 0) ∣ O;  ho : o < 4 ^ 0
  --> ⊢ codeOf (D + bk_evens o * 2 ^ l) (O + bk_evens (o / 2) * 2 ^ l) = fill (codeOf D O) l o 0
  | zero => simp_all [fill]
  | succ e ih =>
    --> ih : ∀ {l o : ℕ}, 2 ^ (l + e) ∣ D → 2 ^ (l + e) ∣ O → o < 4 ^ e → codeOf (D + bk_evens o * 2 ^ l) (O + bk_evens (o / 2) * 2 ^ l) = fill (codeOf D O) l o e
    --> a : 2 ^ (l + (e + 1)) ∣ D;  b : 2 ^ (l + (e + 1)) ∣ O;  ho : o < 4 ^ (e + 1)
    --> ⊢ codeOf (D + bk_evens o * 2 ^ l) (O + bk_evens (o / 2) * 2 ^ l) = fill (codeOf D O) l o (e + 1)
    rw [← add_assoc, add_right_comm] at a b
    --> a : 2 ^ (l + 1 + e) ∣ D;  b : 2 ^ (l + 1 + e) ∣ O
    have p {D} (x) (h : 2 ^ (l + 1 + e) ∣ D) : 2 ^ (l + 1) ∣ D + x * 2 ^ (l + 1) := ((pow_dvd_pow 2 le_self_add).trans h).add (by simp)
    have (o : _) : bk_evens o = o % 2 + 2 * bk_evens (o / 4) := by rw [bk_evens]; /-> ⊢ (if o = 0 then 0 else o % 2 + 2 * bk_evens (o / 4)) = o % 2 + 2 * bk_evens (o / 4) -/ split <;> simp [*]
    rw [fill, ← ih a b (by omega), ← codeOf_add (p _ a) (p _ b) (by omega), this, this (o / 2), show o % 4 % 2 = o % 2 by omega, show o % 4 / 2 = o / 2 % 2 by omega, Nat.div_right_comm]
    --> ⊢ codeOf (D + (o % 2 + 2 * bk_evens (o / 4)) * 2 ^ l) (O + (o / 2 % 2 + 2 * bk_evens (o / 4 / 2)) * 2 ^ l) = codeOf (D + bk_evens (o / 4) * 2 ^ (l + 1) + o % 2 * 2 ^ l) (O + bk_evens (o / 4 / 2) * 2 ^ (l + 1) + o / 2 % 2 * 2 ^ l)
    congr 1 <;> ring

theorem chunk_dead (h : o < 150) : bk_chunk o 0 = 0 := by simp [bk_chunk, bk_has]; /-> ⊢ 2 * (o / 30 + 2) - 16 = 0 ∨ (if o / 30 + 2 < 8 ∨ 2 * (o / 30 + 2) < o % 30 / 3 then 1 else if o / 30 + 2 < 5 then 4 else 2) = 0 -/ omega

abbrev total (s : ℕ) (ν : ℕ → Freq) (u n : ℕ) : ℕ := bk_tot (3493 + 625 * sheet s ν u + n)

abbrev least (s : ℕ) (ν : ℕ → Freq) (u : ℕ) : ℕ := bk_cAny (sheet s ν u) (bk_in s u)

open Classical in
def rest (s : ℕ) (ν : ℕ → Freq) (t mode l : ℕ) (c : ℕ → ℕ) : ℝ :=
  ∑ c ∈ funs (range 4) l c with ∀ l, t / 2 ^ l % 2 = 0 ∨ 2 * (c l % 2) + c l / 2 < 2 * (c (l + 1) % 2) + c (l + 1) / 2, termOf s c ν mode

theorem codeOf_bits : codeOf D O l % 2 = D / 2 ^ l % 2 ∧ codeOf D O l / 2 = O / 2 ^ l % 2 := by unfold codeOf; /-> ⊢ (D / 2 ^ l % 2 + 2 * (O / 2 ^ l % 2)) % 2 = D / 2 ^ l % 2 ∧ (D / 2 ^ l % 2 + 2 * (O / 2 ^ l % 2)) / 2 = O / 2 ^ l % 2 -/ omega

theorem rest_unsorted (h : ¬Ordered (t / 2 ^ l) (D / 2 ^ l) (O / 2 ^ l)) : rest s ν t mode l (codeOf D O) = 0 := by
  classical
  rw [rest, filter_false_of_mem fun c m a => h fun i => ?_, sum_empty]
  --> c : ℕ → ℕ;  m : c ∈ funs (range 4) l (codeOf D O)
  --> a : ∀ (l : ℕ), t / 2 ^ l % 2 = 0 ∨ 2 * (c l % 2) + c l / 2 < 2 * (c (l + 1) % 2) + c (l + 1) / 2
  --> i : ℕ
  --> ⊢ t / 2 ^ l / 2 ^ i % 2 = 0 ∨ 2 * (D / 2 ^ l / 2 ^ i % 2) + O / 2 ^ l / 2 ^ i % 2 < 2 * (D / 2 ^ l / 2 ^ (i + 1) % 2) + O / 2 ^ l / 2 ^ (i + 1) % 2
  simpa only [(mem_funs.1 m).2 _ le_self_add, add_assoc, codeOf_bits, Nat.div_div_eq_div_mul, ← pow_add] using a (l + i)

theorem unsorted_iff : t ≠ 0 ∧ bk_sorted (t / 2 ^ l) D O = 0 ↔ ¬Ordered (t / 2 ^ l) D O := by
  classical
  rw [sorted_eq, one_ne_zero.ite_eq_right_iff]; /-> ⊢ t ≠ 0 ∧ ¬Ordered (t / 2 ^ l) D O ↔ ¬Ordered (t / 2 ^ l) D O -/ exact and_iff_right_of_imp (mt fun e => by simp [e, Ordered])

variable (S : Skel s)
include S

theorem walk (P : ℕ → ℕ → Prop) (step : ∀ u < bk_nv s, ∀ l < bk_k s, bk_a s l = u → P u l → P u (l + 1))
    (next : ∀ u < bk_nv s, bk_lo s u ≤ bk_k s - 1 → (∀ w, u = w + 1 → P w (bk_lo s u)) → P u (bk_lo s u)) : P (bk_nv s - 1) (bk_k s - 1) := by
  suffices ∀ u < bk_nv s, ∀ l, bk_lo s u ≤ l → l ≤ bk_lo s (u + 1) → l ≤ bk_k s - 1 → P u l by
    --> this : ∀ u < bk_nv s, ∀ (l : ℕ), bk_lo s u ≤ l → l ≤ bk_lo s (u + 1) → l ≤ bk_k s - 1 → P u l
    have a := a_last S; have b := (emitter_iff S (Nat.sub_one_lt S.k_pos.ne')).1 (Nat.eq_sub_of_add_eq a)
    --> a : bk_a s (bk_k s - 1) + 1 = bk_nv s
    --> b : bk_lo s (bk_nv s - 1) ≤ bk_k s - 1 ∧ bk_k s - 1 < bk_lo s (bk_nv s - 1 + 1)
    exact this _ (by omega) _ b.1 b.2.le le_rfl
  intro u hu l h a b
  --> u : ℕ;  hu : u < bk_nv s;  l : ℕ;  h : bk_lo s u ≤ l;  a : l ≤ bk_lo s (u + 1);  b : l ≤ bk_k s - 1
  induction u using Nat.strong_induction_on generalizing l with | _ u IH
  --> IH : ∀ m < u, m < bk_nv s → ∀ (l : ℕ), bk_lo s m ≤ l → l ≤ bk_lo s (m + 1) → l ≤ bk_k s - 1 → P m l
  induction l, h using Nat.le_induction with
  --> a : bk_lo s u ≤ bk_lo s (u + 1);  b : bk_lo s u ≤ bk_k s - 1  ⊢ P u (bk_lo s u)
  | base => exact next u hu b fun w e => IH w (by omega) (by omega) _ (lo_mono s (by omega)) (e ▸ le_rfl) b
  --> ih : l ≤ bk_lo s (u + 1) → l ≤ bk_k s - 1 → P u l;  a : l + 1 ≤ bk_lo s (u + 1)
  --> b : l + 1 ≤ bk_k s - 1  ⊢ P u (l + 1)
  | succ l h ih => exact step u hu l (by omega) ((emitter_iff S (by omega)).2 ⟨h, a⟩) (ih (by omega) (by omega))

theorem leap (P : ℕ → ℕ → Prop) (step : ∀ u < bk_nv s, ∀ l ≤ bk_lo s (u + 1), bk_lo s u < l → (∀ i < l, bk_lo s u ≤ i → P u i) → P u l)
    (next : ∀ u < bk_nv s, bk_lo s u ≤ bk_k s - 1 → (∀ w, u = w + 1 → P w (bk_lo s u)) → P u (bk_lo s u)) : P (bk_nv s - 1) (bk_k s - 1) := by
  refine (walk S (fun u l => P u l ∧ ∀ i < l, bk_lo s u ≤ i → P u i) (fun u hu l h a p => ?_) fun u hu h p => ⟨next u hu h (p · · |>.1), by omega⟩).1
  --> u : ℕ;  hu : u < bk_nv s;  l : ℕ;  h : l < bk_k s;  a : bk_a s l = u
  --> p : P u l ∧ ∀ i < l, bk_lo s u ≤ i → P u i  ⊢ P u (l + 1) ∧ ∀ i < l + 1, bk_lo s u ≤ i → P u i
  rw [emitter_iff S h] at a
  --> a : bk_lo s u ≤ l ∧ l < bk_lo s (u + 1)
  have := (Nat.forall_lt_succ_right (p := fun i => bk_lo s u ≤ i → P u i)).2 ⟨p.2, fun _ => p.1⟩
  --> this : ∀ m < l + 1, bk_lo s u ≤ m → P u m
  exact ⟨step u hu _ a.2 (by omega) this, this⟩

theorem untouched (h : l < bk_lo s u) : ¬Touch s u l := by
  have k := h.trans_le (lo_le ..); have := (lt_lo S k).1 h; have := S.ends l k; unfold Touch; /-> k : l < bk_k s;  this✝ : bk_a s l < u;  this : bk_b s l < bk_a s l ∧ bk_a s l < bk_nv s ∧ bk_site s (bk_a s l) ≠ bk_site s (bk_b s l)  ⊢ ¬(bk_a s l = u ∨ bk_b s l = u) -/ omega

theorem state_lo (h : l ≤ bk_lo s u) : state s c u l = state s c u 0 := by
  induction l with
  --> h : 0 ≤ bk_lo s u  ⊢ state s c u 0 = state s c u 0
  | zero => rfl
  --> ih : l ≤ bk_lo s u → state s c u l = state s c u 0;  h : l + 1 ≤ bk_lo s u
  --> ⊢ state s c u (l + 1) = state s c u 0
  | succ l ih => rw [← ih (by omega), state.eq_1 _ _ _ l, if_pos (show l < _ from h.trans (lo_le ..)), if_neg (untouched S h)]

theorem signed_congr (h : ∀ l, bk_lo s u ≤ l → x l = c l) : signed s x ν u = signed s c ν u := by
  have e : codeAt s x u = codeAt s c u := funext fun l => by
    --> l : ℕ  ⊢ codeAt s x u l = codeAt s c u l
    obtain a | a := lt_or_ge l (bk_lo s u)
    --> a : l < bk_lo s u
    · simp [codeAt, not_or.1 (untouched S a)]
    --> a : bk_lo s u ≤ l
    · simp only [codeAt, h l a]
  have : legsOf s x ν u = legsOf s c ν u := funext fun _ => by simp only [legs_eq S, e]
  simp only [signed, swaps, this, e]

omit S in
theorem state_update (h : l < bk_k s) (a : bk_a s l = u) (ho : o < 4) : state s (update c l o) u l = bk_add (state s c u (l + 1)) o := by
  rw [state, if_pos h, if_pos (.inl a), state_congr fun i h => update_of_ne (by omega) .., codeAt, if_pos a, update_self, Nat.mod_eq_of_lt ho]

theorem state_fill {e} (a : bk_lo s u ≤ l) (b : l + e ≤ bk_lo s (u + 1)) (ho : o < 4 ^ e) :
    state s (fill c l o e) u l = bk_adds (state s c u (l + e)) e o ∧ trail s (fill c l o e) u l = 4 ^ e * trail s c u (l + e) + o := by
  induction e generalizing l o with rw [bk_adds, fill]
  --> b : l + 0 ≤ bk_lo s (u + 1);  ho : o < 4 ^ 0
  --> ⊢ (state s c u l = if 0 = 0 then state s c u (l + 0) else bk_add (bk_adds (state s c u (l + 0)) (0 - 1) (o / 4)) (o % 4)) ∧ trail s c u l = 4 ^ 0 * trail s c u (l + 0) + o
  | zero => simpa using ho
  | succ e ih =>
    --> ih : ∀ {l o : ℕ}, bk_lo s u ≤ l → l + e ≤ bk_lo s (u + 1) → o < 4 ^ e → state s (fill c l o e) u l = bk_adds (state s c u (l + e)) e o ∧ trail s (fill c l o e) u l = 4 ^ e * trail s c u (l + e) + o
    --> b : l + (e + 1) ≤ bk_lo s (u + 1);  ho : o < 4 ^ (e + 1)
    --> ⊢ (state s (update (fill c (l + 1) (o / 4) e) l (o % 4)) u l = if e + 1 = 0 then state s c u (l + (e + 1)) else bk_add (bk_adds (state s c u (l + (e + 1))) (e + 1 - 1) (o / 4)) (o % 4)) ∧ trail s (update (fill c (l + 1) (o / 4) e) l (o % 4)) u l = 4 ^ (e + 1) * trail s c u (l + (e + 1)) + o
    have h : l < bk_k s := (lo_le s (u + 1)).trans_lt' (by omega)
    have p := (emitter_iff S h).2 ⟨a, by omega⟩
    --> p : bk_a s l = u
    have (c o i : _) (h : l < i) : trail s (update c l o) u i = trail s c u i := by
      clear * - h; fun_induction trail s c u i <;> rw [trail] <;> simp_all [codeAt, h.ne', h.le]
    replace ih := @ih (l + 1) (o / 4) a.step (by omega) (by omega)
    --> ih : state s (fill c (l + 1) (o / 4) e) u (l + 1) = bk_adds (state s c u (l + 1 + e)) e (o / 4) ∧ trail s (fill c (l + 1) (o / 4) e) u (l + 1) = 4 ^ e * trail s c u (l + 1 + e) + o / 4
    rw [state_update h p (by omega), trail, if_pos h, if_pos (c := Touch ..) (.inl p), this _ _ _ l.lt_add_one, ih.1, ih.2, codeAt, if_pos p, update_self, pow_succ', mul_assoc]
    --> ⊢ (bk_add (bk_adds (state s c u (l + 1 + e)) e (o / 4)) (o % 4) = …) ∧ 4 * (4 ^ e * trail s c u (l + 1 + e) + o / 4) + o % 4 % 4 = 4 * (4 ^ e * trail s c u (l + (e + 1))) + o
    rw [add_right_comm l, add_assoc l]; /-> ⊢ (bk_add (bk_adds (state s c u (l + (e + 1))) e (o / 4)) (o % 4) = …) ∧ 4 * (4 ^ e * trail s c u (l + (e + 1)) + o / 4) + o % 4 % 4 = … -/ exact ⟨rfl, by omega⟩

theorem count (a : bk_lo s u ≤ l) (b : l ≤ bk_lo s (u + 1)) (n : state s c u l ≠ 0) : let f := bk_has (state s c u l); f 0 + f 1 + f 2 + f 3 + l = bk_deg s u + bk_lo s u := by
  simp (disch := decide) only [has_state (.inl n), sum_cnt]
  --> ⊢ (∑ l ∈ Ico l (bk_k s), if Touch s u l then 1 else 0) + l = bk_deg s u + bk_lo s u
  have k := b.trans (lo_le ..)
  --> k : l ≤ bk_k s
  rw [bk_deg, ← sum_range_add_sum_Ico _ k, ← sum_range_add_sum_Ico _ a, sum_eq_zero fun i m => if_neg (untouched S (mem_range.1 m)),
    sum_congr (s₂ := Ico (bk_lo s u) l) rfl fun i m => if_pos (c := Touch s u i) (by rw [mem_Ico] at m; /-> i : ℕ;  m : bk_lo s u ≤ i ∧ i < l  ⊢ Touch s u i -/ exact .inl ((emitter_iff S (by omega)).2 (by omega))),
    sum_const, Nat.card_Ico, smul_eq_mul]
  --> ⊢ … = (0 + (l - bk_lo s u) * 1 + ∑ k ∈ Ico l (bk_k s), if bk_a s k = u ∨ bk_b s k = u then 1 else 0) + bk_lo s u
  unfold Touch; /-> ⊢ (∑ l ∈ Ico l (bk_k s), if bk_a s l = u ∨ bk_b s l = u then 1 else 0) + l = … -/ omega

theorem state_top : bk_nv s - 1 + 1 = bk_nv s ∧ state s 0 (bk_nv s - 1) (bk_k s - 1) = 623 ∧ min (bk_lo s (bk_nv s - 1 + 1)) (bk_k s - 1) = bk_k s - 1 := by
  have a := a_last S; have k := S.k_pos
  --> a : bk_a s (bk_k s - 1) + 1 = bk_nv s;  k : 0 < bk_k s
  have e : bk_nv s - 1 + 1 = bk_nv s := by omega
  refine ⟨e, ?_, by simp [e, lo_top S]⟩
  --> ⊢ state s 0 (bk_nv s - 1) (bk_k s - 1) = 623
  rw [← update_eq_self (bk_k s - 1) 0, Pi.zero_apply, state_update (by omega) (by omega) four_pos, state, if_neg (by omega)]; /-> ⊢ bk_add 624 0 = 623 -/ rfl

variable [Ready] (hu : u < bk_nv s)
include hu

theorem row (ν c l) : let n := state s c u l; Row (3493 + 625 * sheet s ν u + n) (4 ^ bk_chunk (sheet s ν u) n) fun o => if bk_chunk (sheet s ν u) n = 0 then
    if bk_ok n = bk_h s u + 2 then peakOf (sheet s ν u) (bk_has n 0) else 9999 else total s ν u (bk_adds n (bk_chunk (sheet s ν u) n) o) := by
  have e := (sheet_fields s ν u).1
  --> e : sheet s ν u / 30 = bk_h s u
  simpa only [peakOf, Nat.mod_mod_of_dvd _ (show 3 ∣ 30 by simp), e] using row_code (y := sheet s ν u) (by have := deg_eq S hu; omega) (state_lt s c u l)

theorem chunk_le (ν c) (a : bk_lo s u ≤ l) (b : l ≤ bk_lo s (u + 1)) :
    bk_chunk (sheet s ν u) (state s c u l) ≤ l - bk_lo s u ∧ (bk_chunk (sheet s ν u) (state s c u l) = 0 ↔ l = bk_lo s u ∨ state s c u l = 0) := by
  have := (sheet_fields s ν u).1; have := deg_eq S hu
  --> this✝ : sheet s ν u / 30 = bk_h s u;  this : bk_deg s u = 2 * bk_h s u + 4 ∧ bk_h s u < 5
  by_cases n : state s c u l = 0
  --> n : state s c u l = 0
  · rw [n, chunk_dead (by omega)]; /-> ⊢ 0 ≤ l - bk_lo s u ∧ (0 = 0 ↔ l = bk_lo s u ∨ 0 = 0) -/ simp
  --> n : ¬state s c u l = 0
  have := count S a b n
  --> this : have f := bk_has (state s c u l); f 0 + f 1 + f 2 + f 3 + l = bk_deg s u + bk_lo s u
  simp only [bk_chunk, n, or_false] at *
  --> this : bk_has (state s c u l) 0 + bk_has (state s c u l) 1 + bk_has (state s c u l) 2 + bk_has (state s c u l) 3 + l = bk_deg s u + bk_lo s u
  --> n : ¬False  ⊢ (long)
  generalize e : @ite ℕ (_ ∨ _) (_) 1 _ = x
  --> x : ℕ
  --> e : (if sheet s ν u / 30 + 2 < max (bk_has (state s c u l) 0) (bk_has (state s c u l) 3) + max (bk_has (state s c u l) 1) (bk_has (state s c u l) 2) ∨ 2 * (sheet s ν u / 30 + 2) < sheet s ν u % 30 / 3 then 1 else if sheet s ν u / 30 + 2 < 5 then 4 else 2) = x
  --> ⊢ min (2 * (sheet s ν u / 30 + 2) - (bk_has (state s c u l) 0 + bk_has (state s c u l) 1 + bk_has (state s c u l) 2 + bk_has (state s c u l) 3)) x ≤ l - bk_lo s u ∧ (min (2 * (sheet s ν u / 30 + 2) - (bk_has (state s c u l) 0 + bk_has (state s c u l) 1 + bk_has (state s c u l) 2 + bk_has (state s c u l) 3)) x = 0 ↔ l = bk_lo s u)
  replace e : 0 < x := by rw [← e]; /-> ⊢ 0 < if sheet s ν u / 30 + 2 < max (bk_has (state s c u l) 0) (bk_has (state s c u l) 3) + max (bk_has (state s c u l) 1) (bk_has (state s c u l) 2) ∨ 2 * (sheet s ν u / 30 + 2) < sheet s ν u % 30 / 3 then 1 else if sheet s ν u / 30 + 2 < 5 then 4 else 2 -/ split_ifs <;> simp
  omega

theorem row_open (ν) (a : bk_lo s u < l) (b : l ≤ bk_lo s (u + 1)) (n : state s c u l ≠ 0) : ∃ i e, i + e = l ∧ 0 < e ∧ bk_lo s u ≤ i ∧ bk_chunk (sheet s ν u) (state s c u l) = e ∧
    Row (3493 + 625 * sheet s ν u + state s c u l) (4 ^ e) fun o => total s ν u (state s (fill c i o e) u i) := by
  have R := row S hu ν c l; have := chunk_le S hu ν c a.le b
  --> R : have n := state s c u l; Row (3493 + 625 * sheet s ν u + n) (4 ^ bk_chunk (sheet s ν u) n) fun o => if bk_chunk (sheet s ν u) n = 0 then if bk_ok n = bk_h s u + 2 then peakOf (sheet s ν u) (bk_has n 0) else 9999 else total s ν u (bk_adds n (bk_chunk (sheet s ν u) n) o)
  --> this : bk_chunk (sheet s ν u) (state s c u l) ≤ l - bk_lo s u ∧ (bk_chunk (sheet s ν u) (state s c u l) = 0 ↔ l = bk_lo s u ∨ state s c u l = 0)
  dsimp only at R
  --> R : Row (3493 + 625 * sheet s ν u + state s c u l) (4 ^ bk_chunk (sheet s ν u) (state s c u l)) fun o => if bk_chunk (sheet s ν u) (state s c u l) = 0 then if bk_ok (state s c u l) = bk_h s u + 2 then peakOf (sheet s ν u) (bk_has (state s c u l) 0) else 9999 else total s ν u (bk_adds (state s c u l) (bk_chunk (sheet s ν u) (state s c u l)) o)
  generalize bk_chunk .. = e at *
  --> e : ℕ;  R : Row … (4 ^ e) fun o => if e = 0 then … else total s ν u (bk_adds (state s c u l) e o)
  --> this : e ≤ l - bk_lo s u ∧ (e = 0 ↔ l = bk_lo s u ∨ state s c u l = 0)
  --> ⊢ ∃ i e_1, i + e_1 = l ∧ 0 < e_1 ∧ bk_lo s u ≤ i ∧ e = e_1 ∧ Row … (4 ^ e_1) fun o => total s ν u (state s (fill c i o e_1) u i)
  obtain ⟨i, rfl⟩ := Nat.exists_eq_add_of_le' (show e ≤ l by omega)
  --> i : ℕ;  a : bk_lo s u < i + e;  b : i + e ≤ bk_lo s (u + 1);  n : state s c u (i + e) ≠ 0
  --> R : Row (3493 + 625 * sheet s ν u + state s c u (i + e)) (4 ^ e) fun o => if e = 0 then if bk_ok (state s c u (i + e)) = bk_h s u + 2 then peakOf (sheet s ν u) (bk_has (state s c u (i + e)) 0) else 9999 else total s ν u (bk_adds (state s c u (i + e)) e o)
  --> this : e ≤ i + e - bk_lo s u ∧ (e = 0 ↔ i + e = bk_lo s u ∨ state s c u (i + e) = 0)
  --> ⊢ ∃ i_1 e_1, i_1 + e_1 = i + e ∧ 0 < e_1 ∧ bk_lo s u ≤ i_1 ∧ e = e_1 ∧ Row (3493 + 625 * sheet s ν u + state s c u (i + e)) (4 ^ e_1) fun o => total s ν u (state s (fill c i_1 o e_1) u i_1)
  exact ⟨i, e, rfl, by omega, by omega, rfl, R.1, R.2, fun o ho => by rw [R.3 o ho, if_neg (by omega), (state_fill S (by omega) b ho).1]⟩

theorem alive (C : Covered (legsOf s x ν u)) (h : x ∈ funs (range 4) l c) : state s c u l ≠ 0 := fun e => by
  --> ⊢ False
  have : state s x u 0 = 0 := Nat.decreasingInduction (motive := fun l _ => state s x u l = 0) (fun i _ e => by
    --> i : ℕ;  x✝ : i < l;  e : state s x u (i + 1) = 0  ⊢ state s x u i = 0
    rw [state, if_pos, e, add_dead, ite_self]
    --> ⊢ i < bk_k s
    by_contra h; rw [state, if_neg (by omega)] at e; cases e) ((state_congr (mem_funs.1 h).2).trans e) l.zero_le
  have e := (ok_state S hu ν).trans (if_pos C)
  --> e : bk_ok (state s x u 0) = bk_h s u + 2
  rw [this, bk_ok, if_neg (·.2.2 Ready.legs.1.1.1)] at e; /-> e : 0 = bk_h s u + 2 -/ cases e

theorem total_le (C : Covered (legsOf s c ν u)) : total s ν u (state s c u (bk_lo s u)) ≤ peakOf (sheet s ν u) (cnt s c u 0 0) := by
  have := (row S hu ν c (bk_lo s u)).le (o := 0) (by simp)
  --> this : bk_tot (3493 + 625 * sheet s ν u + state s c u (bk_lo s u)) ≤ if bk_chunk (sheet s ν u) (state s c u (bk_lo s u)) = 0 then if bk_ok (state s c u (bk_lo s u)) = bk_h s u + 2 then peakOf (sheet s ν u) (bk_has (state s c u (bk_lo s u)) 0) else 9999 else total s ν u (bk_adds (state s c u (bk_lo s u)) (bk_chunk (sheet s ν u) (state s c u (bk_lo s u))) 0)
  rw [if_pos ((chunk_le S hu ν c le_rfl (lo_mono s u.le_succ)).2.2 (.inl rfl))] at this
  --> this : bk_tot (3493 + 625 * sheet s ν u + state s c u (bk_lo s u)) ≤ if bk_ok (state s c u (bk_lo s u)) = bk_h s u + 2 then peakOf (sheet s ν u) (bk_has (state s c u (bk_lo s u)) 0) else 9999
  simpa only [state_lo S le_rfl, ok_state S hu ν, if_pos C, if_true, has_state (.inr ((covered_cnt S hu C).2 0)) 0 four_pos] using this

theorem le_total (e : min (bk_lo s (u + 1)) (bk_k s - 1) = l) (n : state s c u l ≠ 0) : least s ν u ≤ total s ν u (state s c u l) := by
  refine cAny_le _ (state_lt ..) ?_
  --> ⊢ bk_has (state s c u l) 0 + bk_has (state s c u l) 1 + bk_has (state s c u l) 2 + bk_has (state s c u l) 3 = bk_in s u
  have k := Nat.sub_one_lt S.k_pos.ne'
  --> k : bk_k s - 1 < bk_k s
  have a : bk_lo s u ≤ l := e ▸ le_min (lo_mono s u.le_succ) (not_lt.1 (mt (lt_lo S k).1 (by have := a_last S; /-> this : bk_a s (bk_k s - 1) + 1 = bk_nv s  ⊢ ¬bk_a s (bk_k s - 1) < u -/ omega)))
  rw [bk_in, e, ← count S a (by omega) n, Nat.add_sub_cancel]

theorem rest_dead (h : ∀ l < bk_k s, Low (ν l)) (e : state s c u l = 0) : rest s ν t mode l c = 0 := by
  classical
  exact sum_eq_zero fun x m => class_zero S hu h (by rw [signed, if_neg (alive S hu · (mem_filter.1 m).1 e)]; rfl) _

theorem good_start (h : ∀ l < bk_k s, Low (ν l)) (e : min (bk_lo s (u + 1)) (bk_k s - 1) = l) {X B}
    (g : Good X (rest s ν t mode l c / B / (∏ w ∈ range u, ρ (least s ν w)) / ρ (total s ν u (state s c u l)))) :
    Good (fun d a => X d (a + (total s ν u (state s c u l) - least s ν u))) (rest s ν t mode l c / B / ∏ w ∈ range (u + 1), ρ (least s ν w)) := by
  rw [prod_range_succ, ← div_div]
  --> ⊢ Good … ((rest s ν t mode l c / B / ∏ x ∈ range u, ρ ↑(least s ν x)) / ρ ↑(least s ν u))
  by_cases n : state s c u l = 0
  --> n : state s c u l = 0
  exacts [(g.shift _).imp (by simp [rest_dead S hu h n]), g.shift_sub (le_total S hu e n)]

omit hu

theorem sum_norms (ν) : ∑ c ∈ funs (range 4) (bk_k s - 1) 0, ∏ u ∈ range (bk_nv s), ‖vertexAt s c ν u‖ ≤ ∏ u ∈ range (bk_nv s), vpw (least s ν u) := by
  let F (u l c) := ∑ c ∈ funs (range 4) l c, ∏ w ∈ range (u + 1), ‖vertexAt s c ν w‖
  have dead {u l c} (hu) (e : state s c u l = 0) : F u l c = 0 := sum_eq_zero fun x m =>
    prod_eq_zero (self_mem_range_succ u) (norm_eq_zero.2 (not_not.1 fun n => alive S hu (vertexAt_ne S hu n).1 m e))
  let P (u l) := ∀ c, F u l c ≤ (∏ w ∈ range u, vpw (least s ν w)) * vpw (total s ν u (state s c u l))
  have start {u l} (hu : u < bk_nv s) (e : min (bk_lo s (u + 1)) (bk_k s - 1) = l) (p : P u l) (c) : F u l c ≤ ∏ w ∈ range (u + 1), vpw (least s ν w) := by
    by_cases n : state s c u l = 0
    --> n : state s c u l = 0
    · rw [dead hu n]; /-> ⊢ 0 ≤ ∏ w ∈ range (u + 1), vpw ↑(least s ν w) -/ positivity
    --> n : ¬state s c u l = 0
    grw [p c, prod_range_succ, vpw, rho_anti (sub_le_sub_right (Nat.cast_le.2 (le_total S hu (l := l) e n)) _)]
  obtain ⟨a, -, b⟩ := state_top S
  --> a : bk_nv s - 1 + 1 = bk_nv s;  b : min (bk_lo s (bk_nv s - 1 + 1)) (bk_k s - 1) = bk_k s - 1
  refine a ▸ start (by omega) b (leap S P (fun u hu l h a p c => ?_) fun u hu h p c => ?_) 0
  --> u : ℕ;  hu : u < bk_nv s;  l : ℕ;  h : l ≤ bk_lo s (u + 1);  a : bk_lo s u < l
  --> p : ∀ i < l, bk_lo s u ≤ i → P u i;  c : ℕ → ℕ
  --> ⊢ F u l c ≤ (∏ w ∈ range u, vpw ↑(least s ν w)) * vpw ↑(total s ν u (state s c u l))
  · by_cases n : state s c u l = 0
    --> n : state s c u l = 0
    · rw [dead hu n]; /-> ⊢ 0 ≤ (∏ w ∈ range u, vpw ↑(least s ν w)) * vpw ↑(total s ν u (state s c u l)) -/ positivity
    --> n : ¬state s c u l = 0
    obtain ⟨i, e, rfl, _, b, -, R⟩ := row_open S hu ν a h n
    --> i e : ℕ;  h : i + e ≤ bk_lo s (u + 1);  a : bk_lo s u < i + e
    --> p : ∀ i_1 < i + e, bk_lo s u ≤ i_1 → P u i_1;  n : ¬state s c u (i + e) = 0;  left✝ : 0 < e
    --> b : bk_lo s u ≤ i
    --> R : Row (3493 + 625 * sheet s ν u + state s c u (i + e)) (4 ^ e) fun o => total s ν u (state s (fill c i o e) u i)
    --> ⊢ F u (i + e) c ≤ (∏ w ∈ range u, vpw ↑(least s ν w)) * vpw ↑(total s ν u (state s c u (i + e)))
    refine (sum_fill ..).trans_le ((sum_le_sum fun _ _ => p i (by omega) b _).trans ?_)
    --> ⊢ ∑ i_1 ∈ range (4 ^ e), (∏ w ∈ range u, vpw ↑(least s ν w)) * vpw ↑(total s ν u (state s (fill c i i_1 e) u i)) ≤ …
    simp only [← mul_sum, vpw, vpw_eq (total ..), ← sum_mul]
    --> ⊢ (∏ x ∈ range u, ρ (↑(least s ν x) - 3072)) * ((∑ i_1 ∈ range (4 ^ e), ρ …) * ρ (-3072)) ≤ (∏ x ∈ range u, ρ (↑(least s ν x) - 3072)) * (ρ … * ρ (-3072))
    grw [R.sum_le]
  --> u : ℕ;  hu : u < bk_nv s;  h : bk_lo s u ≤ bk_k s - 1;  p : ∀ (w : ℕ), u = w + 1 → P w (bk_lo s u)
  --> c : ℕ → ℕ
  --> ⊢ F u (bk_lo s u) c ≤ (∏ w ∈ range u, vpw ↑(least s ν w)) * vpw ↑(total s ν u (state s c u (bk_lo s u)))
  trans (∑ x ∈ funs (range 4) (bk_lo s u) c, ∏ w ∈ range u, ‖vertexAt s x ν w‖) * vpw (total s ν u (state s c u (bk_lo s u)))
  --> ⊢ F u (bk_lo s u) c ≤ (∑ x ∈ funs (range 4) (bk_lo s u) c, ∏ w ∈ range u, ‖vertexAt s x ν w‖) * …
  · simp only [F, prod_range_succ, sum_mul]
    --> ⊢ ∑ x ∈ funs (range 4) (bk_lo s u) c, (∏ w ∈ range u, ‖vertexAt s x ν w‖) * ‖vertexAt s x ν u‖ ≤ ∑ i ∈ funs (range 4) (bk_lo s u) c, (∏ w ∈ range u, ‖vertexAt s i ν w‖) * …
    gcongr with x m
    --> x : ℕ → ℕ;  m : x ∈ funs (range 4) (bk_lo s u) c
    --> ⊢ ‖vertexAt s x ν u‖ ≤ vpw ↑(total s ν u (state s c u (bk_lo s u)))
    by_cases n : vertexAt s x ν u = 0
    --> n : vertexAt s x ν u = 0
    · rw [n, norm_zero]; /-> ⊢ 0 ≤ vpw ↑(total s ν u (state s c u (bk_lo s u))) -/ positivity
    --> n : ¬vertexAt s x ν u = 0
    rw [← state_congr (mem_funs.1 m).2]
    --> ⊢ ‖vertexAt s x ν u‖ ≤ vpw ↑(total s ν u (state s x u (bk_lo s u)))
    exact (norm_vertexAt S hu n).trans (rho_anti (by grw [total_le S hu (vertexAt_ne S hu n).1]))
  --> ⊢ (∑ x ∈ funs (range 4) (bk_lo s u) c, ∏ w ∈ range u, ‖vertexAt s x ν w‖) * … ≤ (∏ w ∈ range u, vpw ↑(least s ν w)) * vpw ↑(total s ν u (state s c u (bk_lo s u)))
  gcongr
  --> ⊢ ∑ x ∈ funs (range 4) (bk_lo s u) c, ∏ w ∈ range u, ‖vertexAt s x ν w‖ ≤ ∏ w ∈ range u, vpw ↑(least s ν w)
  cases u; /-> hu : 0 < bk_nv s;  h : bk_lo s 0 ≤ bk_k s - 1;  p : ∀ (w : ℕ), 0 = w + 1 → P w (bk_lo s 0)  ⊢ ∑ x ∈ funs (range 4) (bk_lo s 0) c, ∏ w ∈ range 0, ‖vertexAt s x ν w‖ ≤ ∏ w ∈ range 0, vpw ↑(least s ν w) -/ exacts [by simp [lo_zero, funs_zero], start (by omega) (min_eq_left h) (p _ rfl) c]

def Claim (s w0 w1 w2 w3 w4 : ℕ) (ν : ℕ → Freq) (t mode u l : ℕ) : Prop := ∀ fuel > u + l, ∀ D O g, 2 ^ l ∣ D → 2 ^ l ∣ O →
  (∀ w > u, g w = handleAt s (codeOf D O) ν w) → ∀ zm th,
  Good (fun d c b => eight (bk_codes d fuel s u l w0 w1 w2 w3 w4 D O) g u (sheet s ν u) (trail s (codeOf D O) u l) t mode zm th c b)
    (rest s ν t mode l (codeOf D O) / (lineBound s ν * ρ (-3072) ^ bk_nv s * ∏ w ∈ Ico (u + 1) (bk_nv s), ρ (hold (g w))) / (∏ w ∈ range u, ρ (least s ν w)) / ρ (total s ν u (state s (codeOf D O) u l)))

variable (H : Holds s w0 w1 w2 w3 w4 ν)
include H

theorem claim_step (u) (hu : u < bk_nv s) (l) (h : l ≤ bk_lo s (u + 1)) (a : bk_lo s u < l) (p : ∀ i < l, bk_lo s u ≤ i → Claim s w0 w1 w2 w3 w4 ν t mode u i) :
    Claim s w0 w1 w2 w3 w4 ν t mode u l := fun fuel f D O g hD hO hg zm th => by
  --> ⊢ Good (fun d c b => eight (bk_codes d fuel s u l w0 w1 w2 w3 w4 D O) g u (sheet s ν u) (trail s (codeOf D O) u l) t mode zm th c b) ((rest s ν t mode l (codeOf D O) / (lineBound s ν * ρ (-3072) ^ bk_nv s * ∏ w ∈ Ico (u + 1) (bk_nv s), ρ ↑(hold (g w))) / ∏ w ∈ range u, ρ ↑(least s ν w)) / ρ ↑(total s ν u (state s (codeOf D O) u l)))
  simp only [eight]; unfold bk_codes
  extract_lets +onlyGivenNames z r
  --> z r : ℕ  ⊢ (long)
  simp -zeta only [r, z, decode_mod]
  by_cases n : state s (codeOf D O) u l = 0
  --> n : state s (codeOf D O) u l = 0  ⊢ (long)
  · exact good_ite (absurd ((chunk_le S hu ν _ a.le h).2.2 (.inr n))) fun _ => good_ite (fun _ => .zero (by simp [rest_dead S hu (H · · |>.2) n])) (absurd n)
  --> n : ¬state s (codeOf D O) u l = 0  ⊢ (long)
  obtain ⟨i, e, rfl, pos, b, he, R⟩ := row_open S hu ν a h n
  --> i e : ℕ;  h : i + e ≤ bk_lo s (u + 1);  a : bk_lo s u < i + e
  --> p : ∀ i_1 < i + e, bk_lo s u ≤ i_1 → Claim s w0 w1 w2 w3 w4 ν t mode u i_1;  f : fuel > u + (i + e)
  --> hD : 2 ^ (i + e) ∣ D;  hO : 2 ^ (i + e) ∣ O;  n : ¬state s (codeOf D O) u (i + e) = 0;  pos : 0 < e
  --> b : bk_lo s u ≤ i;  he : bk_chunk (sheet s ν u) (state s (codeOf D O) u (i + e)) = e
  --> R : Row (3493 + 625 * sheet s ν u + state s (codeOf D O) u (i + e)) (4 ^ e) fun o => total s ν u (state s (fill (codeOf D O) i o e) u i)
  --> ⊢ (long)
  refine good_ite (fun _ => ?_) (absurd (he.trans_ne pos.ne'))
  --> x✝ : bk_chunk (sheet s ν u) (state s (codeOf D O) u (i + e)) ≠ 0  ⊢ (long)
  simp only [he, Nat.add_sub_cancel (n := i), bk_two, pow_mul, Nat.ne_zero_of_lt f, if_false]
  refine R.good (t := max (th - 4096) (if mode = 3 then bk_par 17 else 48)) 0 (fun d o => eight (bk_codes d (fuel - 1) s u i w0 w1 w2 w3 w4 (D + bk_evens o * 2 ^ i) (O + bk_evens (o / 2) * 2 ^ i))
    g u (sheet s ν u) (4 ^ e * trail s (codeOf D O) u (i + e) + o) t mode zm th) (fun o => rest s ν t mode i (fill (codeOf D O) i o e) / _ / _) (fun o ho => ?_)
    (Eq.le (.trans (congrArg (· / _) (.trans (congrArg (· / _) (by simp only [rest, sum_filter, sum_fill])) (sum_div ..))) (sum_div ..)))
  --> o : ℕ;  ho : o < 4 ^ e
  --> ⊢ Good (fun x => eight (bk_codes x (fuel - 1) s u i w0 w1 w2 w3 w4 (D + bk_evens o * 2 ^ i) (O + bk_evens (o / 2) * 2 ^ i)) g u (sheet s ν u) (4 ^ e * trail s (codeOf D O) u (i + e) + o) t mode zm th) ((rest s ν t mode i (fill (codeOf D O) i o e) / … / ∏ w ∈ range u, ρ ↑(least s ν w)) / ρ ↑(total s ν u (state s (fill (codeOf D O) i o e) u i)))
  have q {D} (x) (h : 2 ^ (i + e) ∣ D) : 2 ^ i ∣ D + bk_evens x * 2 ^ i := ((pow_dvd_pow 2 le_self_add).trans h).add (by simp)
  replace p := p i (by omega) b (fuel - 1) (by omega) _ _ g (q o hD) (q (o / 2) hO)
  rw [codeOf_fill hD hO ho, (state_fill S b h ho).2] at p
  exact p (fun w m => (hg w m).trans (if_congr .rfl (signed_congr S fun j c => fill_ge (h.trans ((lo_mono s m).trans c))).symm rfl)) zm th

theorem claim_next (hm : mode = 3 ∨ mode = 4) (u) (hu : u < bk_nv s) (h : bk_lo s u ≤ bk_k s - 1) (p : ∀ w, u = w + 1 → Claim s w0 w1 w2 w3 w4 ν t mode w (bk_lo s u)) :
    Claim s w0 w1 w2 w3 w4 ν t mode u (bk_lo s u) := fun fuel f D O g hD hO hg zm th => by
  --> ⊢ Good (fun d c b => eight (bk_codes d fuel s u (bk_lo s u) w0 w1 w2 w3 w4 D O) g u (sheet s ν u) (trail s (codeOf D O) u (bk_lo s u)) t mode zm th c b) ((rest s ν t mode (bk_lo s u) (codeOf D O) / (lineBound s ν * ρ (-3072) ^ bk_nv s * ∏ w ∈ Ico (u + 1) (bk_nv s), ρ ↑(hold (g w))) / ∏ w ∈ range u, ρ ↑(least s ν w)) / ρ ↑(total s ν u (state s (codeOf D O) u (bk_lo s u))))
  have L (l h) := (H l h).2
  --> L : ∀ l < bk_k s, Low (ν l)
  rw [prod_congr (s₁ := Ico ..) rfl fun w m => congrArg (ρ <| hold ·) (hg w (mem_Ico.1 m).1)]
  --> ⊢ Good … ((… / (lineBound s ν * ρ (-3072) ^ bk_nv s * ∏ w ∈ Ico u.succ (bk_nv s), ρ ↑(hold (handleAt s (codeOf D O) ν w))) / ∏ w ∈ range u, ρ ↑(least s ν w)) / …)
  simp (disch := omega) only [eight, hg]; unfold bk_codes
  extract_lets +onlyGivenNames z r
  --> z r : ℕ  ⊢ (long)
  have : z / 4096 = bk_codesAt s D O u ∧ z / 1024 % 4 = bk_parity (bk_legs s u) (bk_codesAt s D O u) 624 0 := by
    have (l) (h : l ≤ bk_lo s u) : trail s (codeOf D O) u l = trail s (codeOf D O) u 0 := by
      induction l with
      --> h : 0 ≤ bk_lo s u  ⊢ trail s (codeOf D O) u 0 = trail s (codeOf D O) u 0
      | zero => rfl
      --> ih : l ≤ bk_lo s u → trail s (codeOf D O) u l = trail s (codeOf D O) u 0;  h : l + 1 ≤ bk_lo s u
      --> ⊢ trail s (codeOf D O) u (l + 1) = trail s (codeOf D O) u 0
      | succ l ih => rw [← ih (by omega), trail.eq_1 _ _ _ l, if_pos (show l < _ from h.trans (lo_le ..)), if_neg (untouched S h)]
    obtain ⟨e, a⟩ := this _ le_rfl ▸ reverse_eq S
    --> e : ℕ
    --> a : e < 3 ∧ bk_parity (bk_legs s u) (bk_codesAt s D O u) 624 0 = e ∧ bk_reverse (trail s (codeOf D O) u (bk_lo s u)) 0 0 = 4 * bk_codesAt s D O u + e
    have b := decode_eq s (codeOf D O) u (bk_lo s u); have c := state_lt s (codeOf D O) u (bk_lo s u)
    --> b : bk_decode (trail s (codeOf D O) u (bk_lo s u)) = 1024 * bk_reverse (trail s (codeOf D O) u (bk_lo s u)) 0 0 + state s (codeOf D O) u (bk_lo s u) ∧ 0 < trail s (codeOf D O) u (bk_lo s u)
    --> c : state s (codeOf D O) u (bk_lo s u) < 625
    clear * - a b c; omega
  have e : handleAt s (codeOf D O) ν u = _ := if_pos hu
  --> e : handleAt s (codeOf D O) ν u = signed s (codeOf D O) ν u  ⊢ (long)
  simp only [this, ← bk_at.eq_1, at_eq S H hu]
  simp only [r, z, decode_mod]
  clear this r z
  refine good_ite (absurd ((chunk_le S hu ν _ le_rfl (lo_mono s u.le_succ)).2.2 (.inl rfl))) fun _ => good_ite (fun n => .zero (by simp [rest_dead S hu L n])) fun _ =>
    good_ite (fun a => .zero (by simp [rest_unsorted (unsorted_iff.1 a)])) fun a => ?_
  --> x✝¹ : ¬bk_chunk (sheet s ν u) (state s (codeOf D O) u (bk_lo s u)) ≠ 0
  --> x✝ : ¬state s (codeOf D O) u (bk_lo s u) = 0
  --> a : ¬(t ≠ 0 ∧ bk_sorted (t / bk_two (bk_lo s u)) (D / bk_two (bk_lo s u)) (O / bk_two (bk_lo s u)) = 0)
  --> ⊢ (long)
  refine good_ite (fun e => .zero ?_) fun n => ?_
  --> e : vx_class (signed s (codeOf D O) ν u / 2) = 0
  --> ⊢ (rest s ν t mode (bk_lo s u) (codeOf D O) / (lineBound s ν * ρ (-3072) ^ bk_nv s * ∏ w ∈ Ico u.succ (bk_nv s), ρ ↑(hold (handleAt s (codeOf D O) ν w))) / ∏ w ∈ range u, ρ ↑(least s ν w)) / ρ ↑(total s ν u (state s (codeOf D O) u (bk_lo s u))) ≤ 0
  · classical rw [rest, sum_eq_zero fun x m => class_zero S hu L (signed_congr S (mem_funs.1 (mem_filter.1 m).1).2 ▸ e) _]; /-> ⊢ (0 / … / ∏ w ∈ range u, ρ ↑(least s ν w)) / … ≤ 0 -/ simp
  --> n : ¬vx_class (signed s (codeOf D O) ν u / 2) = 0  ⊢ (long)
  obtain ⟨C, le⟩ := class_peak S hu L n
  --> C : Covered (legsOf s (codeOf D O) ν u)
  --> le : peakOf (sheet s ν u) (cnt s (codeOf D O) u 0 0) ≤ bk_vc (vx_class (signed s (codeOf D O) ν u / 2)) 2
  --> ⊢ (long)
  replace le := (total_le S hu C).trans (le.trans (le_hold _))
  --> le : total s ν u (state s (codeOf D O) u (bk_lo s u)) ≤ hold (signed s (codeOf D O) ν u)  ⊢ (long)
  rewrite [← e] at le ⊢
  --> le : total s ν u (state s (codeOf D O) u (bk_lo s u)) ≤ hold (handleAt s (codeOf D O) ν u)  ⊢ (long)
  cases u with
  | zero =>
    --> hu : 0 < bk_nv s;  h : bk_lo s 0 ≤ bk_k s - 1
    --> p : ∀ (w : ℕ), 0 = w + 1 → Claim s w0 w1 w2 w3 w4 ν t mode w (bk_lo s 0);  f : fuel > 0 + bk_lo s 0
    --> hD : 2 ^ bk_lo s 0 ∣ D;  hO : 2 ^ bk_lo s 0 ∣ O;  hg : ∀ w > 0, g w = handleAt s (codeOf D O) ν w
    --> e : handleAt s (codeOf D O) ν 0 = signed s (codeOf D O) ν 0
    --> x✝¹ : ¬bk_chunk (sheet s ν 0) (state s (codeOf D O) 0 (bk_lo s 0)) ≠ 0
    --> x✝ : ¬state s (codeOf D O) 0 (bk_lo s 0) = 0
    --> a : ¬(t ≠ 0 ∧ bk_sorted (t / bk_two (bk_lo s 0)) (D / bk_two (bk_lo s 0)) (O / bk_two (bk_lo s 0)) = 0)
    --> n : ¬vx_class (signed s (codeOf D O) ν 0 / 2) = 0;  C : Covered (legsOf s (codeOf D O) ν 0)
    --> le : total s ν 0 (state s (codeOf D O) 0 (bk_lo s 0)) ≤ hold (handleAt s (codeOf D O) ν 0)  ⊢ (long)
    refine good_ite (fun _ => ((good_final S H hm D O _).imp (le_of_eq ?_)).shift_sub le) (· rfl |>.elim)
    --> x✝ : 0 = 0
    --> ⊢ (rest s ν t mode (bk_lo s 0) (codeOf D O) / (lineBound s ν * ρ (-3072) ^ bk_nv s * ∏ w ∈ Ico (Nat.succ 0) (bk_nv s), …) / ∏ w ∈ range 0, ρ ↑(least s ν w)) / ρ ↑(bk_hold (bk_core (handleAt s (codeOf D O) ν 0)) (vx_class (handleAt s (codeOf D O) ν 0 / 2)) 1) = termOf s (codeOf D O) ν mode / (lineBound s ν * ∏ u ∈ range (bk_nv s), vpw ↑(hold (signed s (codeOf D O) ν u)))
    replace a := not_not.1 (mt unsorted_iff.2 a)
    --> a : Ordered (t / 2 ^ bk_lo s 0) (D / bk_two (bk_lo s 0)) (O / bk_two (bk_lo s 0))
    simp only [lo_zero, funs_zero, mem_singleton, forall_eq, pow_zero, Nat.div_one, Ordered, bk_two] at a
    --> a : ∀ (l : ℕ), t / 2 ^ l % 2 = 0 ∨ 2 * (D / 2 ^ l % 2) + O / 2 ^ l % 2 < 2 * (D / 2 ^ (l + 1) % 2) + O / 2 ^ (l + 1) % 2
    rw [rest, lo_zero, funs_zero, sum_filter, sum_singleton, if_pos (by simpa only [codeOf_bits]), prod_congr (s₁ := range (bk_nv s)) (g := (vpw <| hold <| handleAt s (codeOf D O) ν ·)) rfl
      fun w m => congrArg (vpw <| hold ·) (if_pos (mem_range.1 m)).symm]
    --> ⊢ (termOf s (codeOf D O) ν mode / … / ∏ w ∈ range 0, ρ ↑(least s ν w)) / … = termOf s (codeOf D O) ν mode / (lineBound s ν * ∏ x ∈ range (bk_nv s), vpw ↑(hold (handleAt s (codeOf D O) ν x)))
    simp only [vpw, vpw_eq, prod_mul_distrib, prod_const, card_range, prod_range_zero]
    --> ⊢ … / 1 / … = termOf s (codeOf D O) ν mode / (lineBound s ν * ((∏ w ∈ range (bk_nv s), ρ ↑(hold (handleAt s (codeOf D O) ν w))) * ρ (-3072) ^ bk_nv s))
    rw [range_eq_Ico, prod_eq_prod_Ico_succ_bot hu]; /-> ⊢ … = termOf s (codeOf D O) ν mode / (lineBound s ν * ((ρ ↑(hold (handleAt s (codeOf D O) ν 0)) * ∏ k ∈ Ico (0 + 1) (bk_nv s), ρ ↑(hold (handleAt s (codeOf D O) ν k))) * ρ (-3072) ^ bk_nv s)) -/ ring
  | succ u =>
    --> hu : u + 1 < bk_nv s;  h : bk_lo s (u + 1) ≤ bk_k s - 1
    --> p : ∀ (w : ℕ), u + 1 = w + 1 → Claim s w0 w1 w2 w3 w4 ν t mode w (bk_lo s (u + 1))
    --> f : fuel > u + 1 + bk_lo s (u + 1);  hD : 2 ^ bk_lo s (u + 1) ∣ D;  hO : 2 ^ bk_lo s (u + 1) ∣ O
    --> hg : ∀ w > u + 1, g w = handleAt s (codeOf D O) ν w
    --> e : handleAt s (codeOf D O) ν (u + 1) = signed s (codeOf D O) ν (u + 1)
    --> x✝¹ : ¬bk_chunk (sheet s ν (u + 1)) (state s (codeOf D O) (u + 1) (bk_lo s (u + 1))) ≠ 0
    --> x✝ : ¬state s (codeOf D O) (u + 1) (bk_lo s (u + 1)) = 0
    --> a : ¬(t ≠ 0 ∧ bk_sorted (t / bk_two (bk_lo s (u + 1))) (D / bk_two (bk_lo s (u + 1))) (O / bk_two (bk_lo s (u + 1))) = 0)
    --> n : ¬vx_class (signed s (codeOf D O) ν (u + 1) / 2) = 0
    --> C : Covered (legsOf s (codeOf D O) ν (u + 1))
    --> le : total s ν (u + 1) (state s (codeOf D O) (u + 1) (bk_lo s (u + 1))) ≤ hold (handleAt s (codeOf D O) ν (u + 1))
    --> ⊢ (long)
    simp only [u.add_one_ne_zero, if_false, Nat.add_sub_cancel, if_neg (Nat.ne_zero_of_lt f), trail_eq S, decode_mod, sheet_eq S (Nat.lt_of_succ_lt hu) H]
    generalize bk_hold .. - bk_hold .. = q
    --> q : ℕ  ⊢ (long)
    replace p := p u rfl (fuel - 1) (by omega) D O _ hD hO fun _ _ => rfl
    rw [prod_eq_prod_Ico_succ_bot hu] at p
    refine ((good_maybe (fun e => good_start S (by omega) L (min_eq_left h) (p (zm + q + e) (th + bk_loose (sheet s ν (u + 1)) - q - e)))
      ((bk_par 13).mod_lt (by simp)) (bk_split (th + bk_loose (sheet s ν (u + 1)) - q))).imp (le_of_eq ?_)).shift_sub le
    ring

end Cd

theorem codes_zero : codes s 0 = funs (range 4) (bk_k s - 1) 0 := by simp [codes]

variable [Ready] (S : Skel s)
include S

theorem flowSum_le (ν) : flowSum s ν ≤ flowBound s ν := by
  have := lineBound_pos s ν
  --> this : 0 < lineBound s ν
  grw [flowBound, ← Cd.sum_norms S, mul_sum, flowSum, codes_zero]
  --> ⊢ ∑ c ∈ funs (range 4) (bk_k s - 1) 0, term s c ν ≤ ∑ i ∈ funs (range 4) (bk_k s - 1) 0, lineBound s ν * ∏ u ∈ range (bk_nv s), ‖vertexAt s i ν u‖
  exact sum_le_sum fun c _ => (le_of_abs_le (termWith_le S ..)).trans (by rw [norm_prod])

theorem conserved (h : flowSum s ν ≠ 0) {u} (hu : u < bk_nv s) :
    (∑ l ∈ range (bk_k s) with bk_a s l = u ∨ bk_b s l = u, if bk_a s l = u then ν l else -1 - ν l) + (bk_h s u + 2) = 0 := by
  obtain ⟨c, -, n⟩ := exists_ne_zero_of_sum_ne_zero h
  --> c : ℕ → ℕ;  n : term s c ν ≠ 0
  exact sum_outAt S hu (c := c) fun e => n (by simp [term, termWith, prod_eq_zero (mem_range.2 hu) e])

theorem good_codes (h : Holds s w0 w1 w2 w3 w4 ν) (hm : mode = 3 ∨ mode = 4) (t zm th) :
    Good (bk_allCodes · s w0 w1 w2 w3 w4 t mode zm th) ((∑ c ∈ codes s t, termOf s c ν mode) / flowBound s ν) := by
  obtain ⟨a, b, e⟩ := Cd.state_top S
  --> a : bk_nv s - 1 + 1 = bk_nv s;  b : state s 0 (bk_nv s - 1) (bk_k s - 1) = 623
  --> e : min (bk_lo s (bk_nv s - 1 + 1)) (bk_k s - 1) = bk_k s - 1
  have := Cd.good_start S a.le (h · · |>.2) e (Cd.leap S _ (Cd.claim_step (t := t) S h) (Cd.claim_next S h hm) 99
    (by have := S.k_le; have := S.nv_le; omega) 0 0 0 (by simp) (by simp) (fun _ _ => (if_neg (by omega)).symm) zm th)
  have k := S.k_pos; have l := Nat.eq_sub_of_add_eq (a_last S)
  --> k : 0 < bk_k s;  l : bk_a s (bk_k s - 1) = bk_nv s - 1
  rw [show codeOf 0 0 = 0 by ext; simp [codeOf], a, b, trail, if_pos (by omega), if_pos (.inl l), trail, if_neg (by omega), codeAt, if_pos l, Ico_self, prod_empty] at this
  --> this : Good (fun d a b => eight (bk_codes d 99 s (bk_nv s - 1) (bk_k s - 1) w0 w1 w2 w3 w4 0 0) 0 (bk_nv s - 1) (sheet s ν (bk_nv s - 1)) (4 * 1 + 0 (bk_k s - 1) % 4) t mode zm th (a + (Cd.total s ν (bk_nv s - 1) 623 - Cd.least s ν (bk_nv s - 1))) b) (Cd.rest s ν t mode (bk_k s - 1) 0 / (lineBound s ν * ρ (-3072) ^ bk_nv s * 1) / ∏ w ∈ range (bk_nv s), ρ ↑(Cd.least s ν w))
  unfold bk_allCodes
  --> ⊢ Good (fun x c b => have y := bk_sheet s w0 w1 w2 w3 w4 (bk_nv s - 1); bk_codes x 99 s (bk_nv s - 1) (bk_k s - 1) w0 w1 w2 w3 w4 0 0 0 0 0 0 0 0 0 0 y 4 t mode zm th (c + (bk_tot (3493 + 625 * y + 623) - bk_cAny y (bk_in s (bk_nv s - 1)))) b) …
  rw [sheet_eq S a.le h]
  --> ⊢ Good (fun x c b => have y := sheet s ν (bk_nv s - 1); …) …
  refine this.imp (le_of_eq ?_)
  --> ⊢ … / flowBound s ν = Cd.rest s ν t mode (bk_k s - 1) 0 / (lineBound s ν * ρ (-3072) ^ bk_nv s * 1) / ∏ w ∈ range (bk_nv s), ρ ↑(Cd.least s ν w)
  simp only [flowBound, vpw, vpw_eq, prod_mul_distrib, prod_const, card_range, Cd.rest, codes]; ring

end
end Hub.Bulk
end

section -- Hub.Graph.Fan
namespace Hub.Graph
open Finset

variable {V : Type} [DecidableEq V] {X : Finset Vec} {G : Multiset (Edge Vec)} {y : Vec} {d : Fin 4 → List Vec} {e : Count}

theorem legCount_add (G H : Multiset (Edge V)) (v p) [DecidablePred p] :
    legCount (G + H) v p = legCount G v p + legCount H v p := by ext; /-> x✝ : Fin 4  ⊢ legCount (G + H) v p x✝ = (legCount G v p + legCount H v p) x✝ -/ simp [legCount]

theorem legCount_zero (v : V) (p) [DecidablePred p] : legCount 0 v p = 0 := rfl

theorem mem_verts_iff {G : Multiset (Edge V)} {v : V} : v ∈ verts G ↔ legCount G v (fun _ => True) ≠ 0 := by
  simp only [mem_verts, Function.ne_iff, legCount, Pi.zero_apply, ← Nat.pos_iff_ne_zero, Multiset.countP_pos]
  --> ⊢ (∃ e ∈ G, e.src = v ∨ e.dst = v) ↔ ∃ a, ∃ a_1 ∈ G, a_1.At a v ∧ True
  rw [exists_comm]
  --> ⊢ (∃ e ∈ G, e.src = v ∨ e.dst = v) ↔ ∃ b a, b ∈ G ∧ b.At a v ∧ True
  refine exists_congr fun ⟨s, x, y⟩ => ?_
  --> x✝ : Edge V;  s : Fin 2;  x y : V
  --> ⊢ { spin := s, src := x, dst := y } ∈ G ∧ ({ spin := s, src := x, dst := y }.src = v ∨ { spin := s, src := x, dst := y }.dst = v) ↔ ∃ a, { spin := s, src := x, dst := y } ∈ G ∧ { spin := s, src := x, dst := y }.At a v ∧ True
  fin_cases s <;> simp [Fin.exists_fin_succ, Edge.tip, Edge.At, and_or_left]

theorem mem_fan {a : Edge Vec} : a ∈ fan y d ↔ ∃ i, ∃ x ∈ d i, edge i y (y + x) = a := by simp [fan]

theorem legCount_fan (v p) [DecidablePred p] (i) : legCount (fan y d) v p i =
    (d i).countP (fun x => y = v ∧ p (y + x)) + (d (mate i)).countP fun x => y + x = v ∧ p y := by
  fin_cases i <;> simp [legCount, fan, Fin.sum_univ_four, Function.comp_def, edge, Edge.tip, mate] <;> apply add_comm

theorem count_stubs (i v) : (stubs y d).count (i, v) = (d (mate i)).countP (y + · = v) := by
  fin_cases i <;> simp [stubs, Fin.sum_univ_four, Multiset.count, Function.comp_def, mate, eq_comm (a := v)]

theorem mem_free (h : d ∈ tuples (reach.filter (y + · ∉ X)) e) (i) :
    (d i).length = e i ∧ ∀ x ∈ d i, x ∈ reach ∧ y + x ∉ X ∧ y + x ≠ y :=
  (mem_tuples.1 h i).imp_right fun h x hx => by have := mem_filter.1 (h x hx); /-> this : x ∈ reach ∧ y + x ∉ X  ⊢ x ∈ reach ∧ y + x ∉ X ∧ y + x ≠ y -/ simp [this, (mem_reach.1 this.1).1]

theorem legCount_fan_self (h : d ∈ tuples (reach.filter (y + · ∉ X)) e) : legCount (fan y d) y (fun _ => True) = e := by
  ext i
  --> i : Fin 4  ⊢ legCount (fan y d) y (fun x => True) i = e i
  have := mem_free h
  --> this : ∀ (i : Fin 4), (d i).length = e i ∧ ∀ x ∈ d i, x ∈ reach ∧ y + x ∉ X ∧ y + x ≠ y
  rw [legCount_fan, List.countP_eq_length.2 (by simp), List.countP_eq_zero.2 (by grind), (this i).1]; /-> ⊢ e i + 0 = e i -/ rfl

def estubs (e : Edge Vec) : Multiset Stub := {(![0, 2] e.spin, e.src), (![1, 3] e.spin, e.dst)}

/-- The ends of lines of `G` outside `X`. -/
def openStubs (X : Finset Vec) (G : Multiset (Edge Vec)) : Multiset Stub := (G.bind estubs).filter (·.2 ∉ X)

theorem count_openStubs (i v) : (openStubs X G).count (i, v) = if v ∈ X then 0 else legCount G v (fun _ => True) i := by
  rw [openStubs, Multiset.count_filter, ite_not, legCount]
  --> ⊢ (if (i, v).2 ∈ X then 0 else Multiset.count (i, v) (G.bind estubs)) = if v ∈ X then 0 else Multiset.countP (fun e => e.At i v ∧ True) G
  congr 1
  --> ⊢ Multiset.count (i, v) (G.bind estubs) = Multiset.countP (fun e => e.At i v ∧ True) G
  induction G using Multiset.induction with
  --> ⊢ Multiset.count (i, v) (Multiset.bind 0 estubs) = Multiset.countP (fun e => e.At i v ∧ True) 0
  | empty => rfl
  | cons a G ih =>
    --> a : Edge Vec
    --> ih : Multiset.count (i, v) (G.bind estubs) = Multiset.countP (fun e => e.At i v ∧ True) G
    --> ⊢ Multiset.count (i, v) ((a ::ₘ G).bind estubs) = Multiset.countP (fun e => e.At i v ∧ True) (a ::ₘ G)
    rw [Multiset.cons_bind, Multiset.count_add, ih, Multiset.countP_cons, add_comm]
    --> ⊢ Multiset.countP (fun e => e.At i v ∧ True) G + Multiset.count (i, v) (estubs a) = Multiset.countP (fun e => e.At i v ∧ True) G + if a.At i v ∧ True then 1 else 0
    obtain ⟨s, x, y⟩ := a
    --> s : Fin 2;  x y : Vec
    --> ⊢ … + Multiset.count (i, v) (estubs { spin := s, src := x, dst := y }) = … + if { spin := s, src := x, dst := y }.At i v ∧ True then 1 else 0
    congr 1
    --> ⊢ Multiset.count (i, v) (estubs { spin := s, src := x, dst := y }) = if { spin := s, src := x, dst := y }.At i v ∧ True then 1 else 0
    fin_cases s <;> fin_cases i <;> simp [estubs, Edge.At, Edge.tip, Multiset.count_cons, Multiset.count_singleton, eq_comm (a := v)]

theorem arrivals_openStubs (hy : y ∉ X) : arrivals (openStubs X G) y = legCount G y fun _ => True := by
  ext; /-> x✝ : Fin 4  ⊢ arrivals (openStubs X G) y x✝ = legCount G y (fun x => True) x✝ -/ simp [arrivals, count_openStubs, hy]

theorem openStubs_eq_zero : openStubs X G = 0 ↔ verts G ⊆ X := by
  simp [Multiset.ext, count_openStubs, subset_iff, mem_verts_iff, funext_iff, -Multiset.count_eq_zero]; /-> ⊢ (∀ (a : Fin 4), ∀ b ∉ X, legCount G b (fun x => True) a = 0) ↔ ∀ ⦃x : Vec⦄ (x_1 : Fin 4), ¬legCount G x (fun x => True) x_1 = 0 → x ∈ X -/ grind

theorem openStubs_fan (h : d ∈ tuples (reach.filter (y + · ∉ X)) e) :
    openStubs (insert y X) (G + fan y d) = (openStubs X G).filter (·.2 ≠ y) + stubs y d := by
  ext ⟨i, v⟩
  --> i : Fin 4;  v : Vec
  --> ⊢ Multiset.count (i, v) (openStubs (insert y X) (G + fan y d)) = Multiset.count (i, v) (… + stubs y d)
  have := mem_free h
  --> this : ∀ (i : Fin 4), (d i).length = e i ∧ ∀ x ∈ d i, x ∈ reach ∧ y + x ∉ X ∧ y + x ≠ y
  simp only [Multiset.count_add, Multiset.count_filter, count_openStubs, count_stubs, legCount_add, Pi.add_apply, legCount_fan]
  --> ⊢ (if v ∈ insert y X then 0 else legCount G v (fun x => True) i + (List.countP (fun x => decide (y = v ∧ True)) (d i) + List.countP (fun x => decide (y + x = v ∧ True)) (d (mate i)))) = (if v ≠ y then if v ∈ X then 0 else legCount G v (fun x => True) i else 0) + List.countP (fun x => decide (y + x = v)) (d (mate i))
  by_cases hv : v ∈ insert y X
  --> hv : v ∈ insert y X
  · rw [if_pos hv, List.countP_eq_zero.2 (by grind)]; /-> ⊢ 0 = (if v ≠ y then if v ∈ X then 0 else legCount G v (fun x => True) i else 0) + 0 -/ grind
  --> hv : v ∉ insert y X
  · simp at hv; /-> hv : ¬v = y ∧ v ∉ X -/ simp [hv, Ne.symm hv.1]

theorem grow_charged {K f C k} (hC : Expansion K f C) (h : ¬Neutral (legCount G y (fun _ => True) + e)) :
    grow C k X G y e = 0 := by
  rw [grow, sum_eq_zero fun d hd => hC.charged _ _ _ y (by simp) (by rwa [legCount_add, legCount_fan_self hd]), zero_div]

theorem grow_zero {C k} : grow C k X G y 0 = C k (insert y X) G := by simp [grow, tuples_zero, fan, symFactor]

theorem step_neutral {K f C} (hC : Expansion K f C) (k G) (hy : y ∉ X) :
    C k X G = ∑ e ∈ counts k with Neutral (legCount G y (fun _ => True) + e), grow C k X G y e := by
  rw [hC.step k X G y hy, sum_filter_of_ne fun e _ h => not_not.1 (mt (grow_charged hC) h)]

theorem restart_eq {K f C} (hC : Expansion K f C) (k) (hy : y ∉ X) :
    C k (insert y X) 0 = C k X 0 - ∑ e ∈ counts k with Neutral e ∧ e ≠ 0, grow C k X 0 y e := by
  rw [step_neutral hC k 0 hy, ← filter_filter Neutral, filter_ne', sum_erase_eq_sub (by simp [mem_counts, Neutral, legCount_zero])]
  --> ⊢ C k (insert y X) 0 = ∑ e ∈ counts k with Neutral ((legCount 0 y fun x => True) + e), grow C k X 0 y e - (∑ x ∈ counts k with Neutral x, grow C k X 0 y x - grow C k X 0 y 0)
  simp only [legCount_zero, zero_add, sub_sub_cancel, grow_zero]

end Hub.Graph
end

section -- Hub.Graph.Torus
namespace Hub.Graph
noncomputable section
open Finset

variable {α β Γ : Type}

def ex (s : Finset α) (k : ℕ) (φ : Multiset α → ℂ) : ℂ := (∑ H ∈ lists s k, φ H) / k.factorial

theorem pow_split {A : Type} [CommRing A] [Algebra ℂ A] (a : A) (b : Fin 4 → A) (k : ℕ) : (k.factorial : ℂ)⁻¹ • (a + ∑ i, b i) ^ k =
    ∑ e ∈ counts k, (symFactor e : ℂ)⁻¹ • ((∏ i, b i ^ e i) * ((k - ∑ i, e i).factorial : ℂ)⁻¹ • a ^ (k - ∑ i, e i)) := by
  rw [← Fin.sum_cons, sum_pow_eq_sum_piAntidiag, smul_sum, eq_comm]
  --> ⊢ … = ∑ x ∈ univ.piAntidiag k, (↑k.factorial)⁻¹ • (↑(Nat.multinomial univ x) * ∏ i, Fin.cons a b i ^ x i)
  refine sum_nbij' (fun e => Fin.cons (k - ∑ i, e i) e) Fin.tail (by simp +contextual [mem_counts])
    ?_ (by simp) ?_ fun e he => ?_
  --> ⊢ ∀ a ∈ univ.piAntidiag k, Fin.tail a ∈ counts k
  · simp [mem_counts, Fin.sum_univ_succ (n := 4), Fin.tail]; /-> ⊢ ∀ (a : Fin 5 → ℕ), a 0 + ∑ i, a i.succ = k → ∑ i, a i.succ ≤ k -/ omega
  --> ⊢ ∀ a ∈ univ.piAntidiag k, Fin.cons (k - ∑ i, Fin.tail a i) (Fin.tail a) = a
  · simp [Fin.sum_univ_succ (n := 4), funext_iff, Fin.forall_fin_succ (n := 4), Fin.tail]; /-> ⊢ ∀ (a : Fin 5 → ℕ), a 0 + ∑ i, a i.succ = k → k - ∑ i, a i.succ = a 0 -/ omega
  --> e : Count;  he : e ∈ counts k
  --> ⊢ … = (↑k.factorial)⁻¹ • (↑(Nat.multinomial univ (Fin.cons (k - ∑ i, e i) e)) * ∏ i, Fin.cons a b i ^ Fin.cons (k - ∑ i, e i) e i)
  have := congrArg (Nat.cast (R := ℂ)) (Nat.multinomial_spec univ (Fin.cons (k - ∑ i, e i) e))
  --> this : ↑((∏ i, (Fin.cons (k - ∑ i, e i) e i).factorial) * Nat.multinomial univ (Fin.cons (k - ∑ i, e i) e)) = ↑(∑ i, Fin.cons (k - ∑ i, e i) e i).factorial
  simp only [Fin.sum_cons, Nat.sub_add_cancel (mem_counts.1 he)] at this
  --> this : … = ↑k.factorial
  rw [← nsmul_eq_mul, ← Nat.cast_smul_eq_nsmul ℂ, ← this]
  --> ⊢ … = (↑((∏ i, (Fin.cons (k - ∑ i, e i) e i).factorial) * Nat.multinomial univ (Fin.cons (k - ∑ i, e i) e)))⁻¹ • … • …
  simp [smul_smul, Fin.prod_univ_succ (n := 4), symFactor, mul_comm, (Nat.multinomial_pos _ _).ne']

theorem ex_split {s s' : Finset α} {t : Finset β} {u : Fin 4 → β → α}
    (h : ∀ x : α → AddMonoidAlgebra ℂ (Multiset α), ∑ a ∈ s, x a = ∑ a ∈ s', x a + ∑ i, ∑ b ∈ t, x (u i b)) (k φ) :
    ex s k φ = ∑ e ∈ counts k, (∑ d ∈ tuples t e,
      ex s' (k - ∑ i, e i) fun H => φ (∑ i, Multiset.map (u i) (d i) + H)) / symFactor e := by
  have p {β} (s : Finset β) (u : β → α) (k) : (∑ a ∈ s, AddMonoidAlgebra.single {u a} (1 : ℂ)) ^ k =
      ∑ l ∈ lists s k, AddMonoidAlgebra.single (Multiset.map u l) 1 := by
    rw [← sum_lists_prod]
    --> ⊢ ∑ l ∈ lists s k, (List.map (fun a => AddMonoidAlgebra.single {u a} 1) l).prod = …
    refine congrArg _ (funext fun l => ?_)
    --> l : List β
    --> ⊢ (List.map (fun a => AddMonoidAlgebra.single {u a} 1) l).prod = AddMonoidAlgebra.single (Multiset.map u ↑l) 1
    induction l <;> simp [AddMonoidAlgebra.one_def, *]
  obtain ⟨ℓ, hl⟩ : ∃ ℓ : AddMonoidAlgebra ℂ (Multiset α) →ₗ[ℂ] ℂ, ∀ H, ℓ (.single H 1) = φ H :=
    ⟨_, (AddMonoidAlgebra.basis _ ℂ).constr_basis ℂ φ⟩
  have := congrArg (fun a => ℓ ((k.factorial : ℂ)⁻¹ • a ^ k)) (h fun a => .single {a} 1)
  --> this : ℓ ((↑k.factorial)⁻¹ • (∑ a ∈ s, AddMonoidAlgebra.single {a} 1) ^ k) = ℓ ((↑k.factorial)⁻¹ • (∑ a ∈ s', AddMonoidAlgebra.single {a} 1 + ∑ i, ∑ b ∈ t, AddMonoidAlgebra.single {u i b} 1) ^ k)
  simp only [pow_split, p, prod_univ_sum, sum_mul, mul_smul_comm, mul_sum, AddMonoidAlgebra.prod_single, prod_const_one,
    AddMonoidAlgebra.single_mul_single, mul_one, map_sum, map_smul, hl, Multiset.map_id'] at this
  --> this : (↑k.factorial)⁻¹ • ∑ x ∈ lists s k, φ ↑x = ∑ x ∈ counts k, (↑(symFactor x))⁻¹ • (↑(k - ∑ i, x i).factorial)⁻¹ • ∑ x_1 ∈ lists s' (k - ∑ i, x i), ∑ x ∈ Fintype.piFinset fun i => lists t (x i), φ (∑ i, Multiset.map (u i) ↑(x i) + ↑x_1)
  simpa only [ex, div_eq_inv_mul, smul_eq_mul, tuples, ← mul_sum, sum_comm (t := lists _ _)]

abbrev Coeffs := ℕ → Finset Vec → Multiset (Edge Vec) → ℂ

def cauchyMul (u : ℕ → ℂ) (Z : Coeffs) : Coeffs := fun k X G => ∑ j ∈ range (k + 1), u j * Z (k - j) X G

theorem grow_cauchyMul (w : Count → ℂ) (u Z k X G y) : ∑ e ∈ counts k, w e * grow (cauchyMul u Z) k X G y e =
    ∑ j ∈ range (k + 1), u j * ∑ e ∈ counts (k - j), w e * grow Z (k - j) X G y e := by
  simp only [mul_sum, grow, cauchyMul, sum_div, sum_comm (s := tuples _ _)]
  --> ⊢ ∑ x ∈ counts k, ∑ x_1 ∈ range (k - ∑ i, x i + 1), ∑ i ∈ tuples ({x ∈ reach | y + x ∉ X}) x, w x * (u x_1 * Z (k - ∑ i, x i - x_1) (insert y X) (G + fan y i) / ↑(symFactor x)) = ∑ x ∈ range (k + 1), ∑ x_1 ∈ counts (k - x), ∑ i ∈ tuples ({x ∈ reach | y + x ∉ X}) x_1, u x * (w x_1 * (Z (k - x - ∑ i, x_1 i) (insert y X) (G + fan y i) / ↑(symFactor x_1)))
  rw [sum_comm' (t' := range (k + 1)) (s' := fun j => counts (k - j)) (by simp [mem_counts]; /-> ⊢ ∀ (x : Count) (y : ℕ), ∑ i, x i ≤ k ∧ y ≤ k - ∑ i, x i ↔ ∑ i, x i ≤ k - y ∧ y ≤ k -/ omega)]
  --> ⊢ ∑ y_1 ∈ range (k + 1), ∑ x ∈ counts (k - y_1), ∑ i ∈ tuples ({x ∈ reach | y + x ∉ X}) x, w x * (u y_1 * Z (k - ∑ i, x i - y_1) (insert y X) (G + fan y i) / ↑(symFactor x)) = …
  congr! 3
  --> a✝² : x✝² ∈ range (k + 1);  x✝¹ : Count;  a✝¹ : x✝¹ ∈ counts (k - x✝²);  x✝ : Fin 4 → List Vec
  --> a✝ : x✝ ∈ tuples ({x ∈ reach | y + x ∉ X}) x✝¹
  --> ⊢ w x✝¹ * (u x✝² * Z (k - ∑ i, x✝¹ i - x✝²) (insert y X) (G + fan y x✝) / ↑(symFactor x✝¹)) = u x✝² * (w x✝¹ * (Z (k - x✝² - ∑ i, x✝¹ i) (insert y X) (G + fan y x✝) / ↑(symFactor x✝¹)))
  rw [Nat.sub_right_comm]; /-> ⊢ w x✝¹ * (u x✝² * … / ↑(symFactor x✝¹)) = u x✝² * (w x✝¹ * (Z (k - x✝² - ∑ i, x✝¹ i) (insert y X) (G + fan y x✝) / ↑(symFactor x✝¹))) -/ ring

variable [AddCommGroup Γ] [Fintype Γ] [DecidableEq Γ] (π : Vec →+ Γ) (K : Vec → Freq → ℂ) (f : Legs → ℂ)

/-- A spin, a source and a displacement. -/
abbrev Lab (Γ) := Fin 2 × Γ × Vec

def lab (e : Edge Vec) : Lab Γ := (e.spin, π e.src, e.dst - e.src)

def tline (l : Lab Γ) : Line Γ := (⟨l.1, l.2.1, l.2.1 + π l.2.2⟩, K l.2.2)

def tv (H : Multiset (Lab Γ)) : ℂ := graphValue (fun _ => f) (H.toList.map (tline π K))

def avail (X : Finset Vec) : Finset (Lab Γ) := {l ∈ univ ×ˢ univ ×ˢ reach | ∀ v ∈ X, π v ≠ l.2.1 ∧ π v ≠ l.2.1 + π l.2.2}

theorem mem_avail {X l} : l ∈ avail π X ↔ l.2.2 ∈ reach ∧ ∀ v ∈ X, π v ≠ l.2.1 ∧ π v ≠ l.2.1 + π l.2.2 := by simp [avail]

def tZ : Coeffs := fun k X G => ex (avail π X) k fun H => tv π K f (G.map (lab π) + H)

def tC : Coeffs := cauchyMul (fun j => (PowerSeries.mk (tZ π K f · ∅ 0))⁻¹.coeff j) (tZ π K f)

def Far (X : Finset Vec) (y : Vec) : Prop := ∀ x ∈ insert 0 reach, ∀ v ∈ insert y X, π v = π (y + x) → v = y + x

variable {π K f} {X : Finset Vec} {G : Multiset (Edge Vec)} {y : Vec} {k : ℕ}

theorem neg_mem_reach {x} : -x ∈ reach ↔ x ∈ reach := by simp [mem_reach]

theorem ex_step (hy : y ∉ X) (h : Far π X y) (k φ) : ex (avail π X) k φ = ∑ e ∈ counts k,
    (∑ d ∈ tuples (reach.filter (y + · ∉ X)) e,
      ex (avail π (insert y X)) (k - ∑ i, e i) fun H => φ ((fan y d).map (lab π) + H)) / symFactor e := by
  rw [ex_split (s' := avail π (insert y X)) (t := reach.filter (y + · ∉ X)) (u := fun i x => lab π (edge i y (y + x)))]
  --> ⊢ ∑ e ∈ counts k, (∑ d ∈ tuples ({x ∈ reach | y + x ∉ X}) e, ex (avail π (insert y X)) (k - ∑ i, e i) fun H => φ (∑ i, Multiset.map (fun x => lab π (edge i y (y + x))) ↑(d i) + H)) / ↑(symFactor e) = …
  · simp only [fan, Fin.sum_univ_four, Multiset.map_add, Multiset.map_map, Function.comp_def]
  --> ⊢ ∀ (x : Lab Γ → AddMonoidAlgebra ℂ (Multiset (Lab Γ))), ∑ a ∈ avail π X, x a = ∑ a ∈ avail π (insert y X), x a + ∑ i, ∑ b ∈ reach with y + b ∉ X, x (lab π (edge i y (y + b)))
  intro x
  --> x : Lab Γ → AddMonoidAlgebra ℂ (Multiset (Lab Γ))
  simp only [Far, forall_mem_insert, add_zero, map_add] at h
  --> h : ((π y = π y + π 0 → True) ∧ ∀ x ∈ X, π x = π y + π 0 → x = y) ∧ ∀ x ∈ reach, (π y = π y + π x → y = y + x) ∧ ∀ x_1 ∈ X, π x_1 = π y + π x → x_1 = y + x
  have h0 (x) (hx : x ∈ reach) : π x ≠ 0 := fun e => (mem_reach.1 hx).1 (by simpa [e] using (h.2 x hx).1)
  have h1 (v) (hv : v ∈ X) : π v ≠ π y := fun e => hy (h.1.2 v hv (by simpa) ▸ hv)
  have h2 (x) (hx : x ∈ reach) (hy : y + x ∉ X) (v) (hv : v ∈ X) : π v ≠ π y + π x := fun e => hy ((h.2 x hx).2 v hv e ▸ hv)
  rw [← sum_sdiff (s₁ := avail π (insert y X)) fun l => by simp +contextual [mem_avail], add_comm, ← sum_product', eq_comm]
  --> ⊢ ∑ a ∈ avail π (insert y X), x a + ∑ x_1 ∈ univ ×ˢ {x ∈ reach | y + x ∉ X}, x (lab π (edge x_1.1 y (y + x_1.2))) = ∑ x_1 ∈ avail π (insert y X), x x_1 + ∑ x_1 ∈ avail π X \ avail π (insert y X), x x_1
  refine congrArg _ (sum_bij (fun p _ => lab π (edge p.1 y (y + p.2))) ?_ ?_ ?_ fun _ _ => rfl)
  --> ⊢ ∀ a ∈ univ ×ˢ {x ∈ reach | y + x ∉ X}, lab π (edge a.1 y (y + a.2)) ∈ avail π X \ avail π (insert y X)
  · rintro ⟨i, x⟩
    --> i : Fin 4;  x : Vec
    --> ⊢ (i, x) ∈ univ ×ˢ {x ∈ reach | y + x ∉ X} → lab π (edge (i, x).1 y (y + (i, x).2)) ∈ avail π X \ avail π (insert y X)
    fin_cases i <;> simp +contextual [mem_avail, lab, edge, neg_mem_reach, h1, h2]
  --> ⊢ ∀ a₁ ∈ univ ×ˢ {x ∈ reach | y + x ∉ X}, ∀ a₂ ∈ univ ×ˢ {x ∈ reach | y + x ∉ X}, lab π (edge a₁.1 y (y + a₁.2)) = lab π (edge a₂.1 y (y + a₂.2)) → a₁ = a₂
  · rintro ⟨i, x⟩ hx ⟨j, z⟩ hz
    --> i : Fin 4;  x : Vec;  hx : (i, x) ∈ univ ×ˢ {x ∈ reach | y + x ∉ X};  j : Fin 4;  z : Vec
    --> hz : (j, z) ∈ univ ×ˢ {x ∈ reach | y + x ∉ X}
    --> ⊢ lab π (edge (i, x).1 y (y + (i, x).2)) = lab π (edge (j, z).1 y (y + (j, z).2)) → (i, x) = (j, z)
    simp at hx hz
    --> hx : x ∈ reach ∧ y + x ∉ X;  hz : z ∈ reach ∧ y + z ∉ X
    fin_cases i <;> fin_cases j <;> simp [lab, edge, h0 x hx.1, h0 z hz.1] <;> simp +contextual
  --> ⊢ ∀ b ∈ avail π X \ avail π (insert y X), ∃ a, ∃ (_ : a ∈ univ ×ˢ {x ∈ reach | y + x ∉ X}), lab π (edge a.1 y (y + a.2)) = b
  rintro ⟨s, v, x⟩ hl
  --> s : Fin 2;  v : Γ;  x : Vec;  hl : (s, v, x) ∈ avail π X \ avail π (insert y X)
  --> ⊢ ∃ a, ∃ (_ : a ∈ univ ×ˢ {x ∈ reach | y + x ∉ X}), lab π (edge a.1 y (y + a.2)) = (s, v, x)
  simp only [mem_sdiff, mem_avail, forall_mem_insert] at hl
  --> hl : (x ∈ reach ∧ ∀ v_1 ∈ X, π v_1 ≠ v ∧ π v_1 ≠ v + π x) ∧ ¬(x ∈ reach ∧ (π y ≠ v ∧ π y ≠ v + π x) ∧ ∀ v_1 ∈ X, π v_1 ≠ v ∧ π v_1 ≠ v + π x)
  obtain e | e : π y = v ∨ π y = v + π x := by clear * - hl; tauto
  · have : y + x ∉ X := fun h => (hl.1.2 _ h).2 (by simp [e])
    exact ⟨(![0, 2] s, x), by simp [this, hl.1.1], by fin_cases s <;> simp [lab, edge, e]⟩
  · have : y + -x ∉ X := fun h => (hl.1.2 _ h).1 (by simp [e])
    exact ⟨(![1, 3] s, -x), by simp [this, hl.1.1, neg_mem_reach], by fin_cases s <;> simp [lab, edge, e]⟩

theorem tC_step (hy : y ∉ X) (h : Far π X y) : tC π K f k X G = ∑ e ∈ counts k, grow (tC π K f) k X G y e := by
  have := grow_cauchyMul fun _ => 1
  --> this : ∀ (u : ℕ → ℂ) (Z : Coeffs) (k : ℕ) (X : Finset Vec) (G : Multiset (Edge Vec)) (y : Vec), ∑ e ∈ counts k, 1 * grow (cauchyMul u Z) k X G y e = ∑ j ∈ range (k + 1), u j * ∑ e ∈ counts (k - j), 1 * grow Z (k - j) X G y e
  simp only [one_mul] at this
  --> this : ∀ (u : ℕ → ℂ) (Z : Coeffs) (k : ℕ) (X : Finset Vec) (G : Multiset (Edge Vec)) (y : Vec), ∑ x ∈ counts k, grow (cauchyMul u Z) k X G y x = ∑ x ∈ range (k + 1), u x * ∑ x_1 ∈ counts (k - x), grow Z (k - x) X G y x_1
  simp only [tC, this]
  --> ⊢ cauchyMul (fun j => (PowerSeries.coeff j) (PowerSeries.mk fun x => tZ π K f x ∅ 0)⁻¹) (tZ π K f) k X G = ∑ x ∈ range (k + 1), (PowerSeries.coeff x) (PowerSeries.mk fun x => tZ π K f x ∅ 0)⁻¹ * ∑ x_1 ∈ counts (k - x), grow (tZ π K f) (k - x) X G y x_1
  simp only [cauchyMul, tZ, ex_step hy h, grow, add_assoc, Multiset.map_add]

theorem tline_lab (e) : tline π K (lab π e) = (emap π e, K (e.dst - e.src)) := by simp [tline, lab, emap]

theorem tZ_zero : tZ π K f 0 X G = tv π K f (G.map (lab π)) := by simp [tZ, ex, lists_zero]

theorem tZ_one : tZ π K f 0 X 0 = 1 := by simp [tZ_zero, tv, graphValue_nil]

theorem tZ_inv : (PowerSeries.mk (tZ π K f · ∅ 0))⁻¹ * PowerSeries.mk (tZ π K f · ∅ 0) = 1 :=
  PowerSeries.inv_mul_cancel _ (by simp [tZ_one])

theorem tC_empty : tC π K f (k + 1) ∅ 0 = 0 := by
  simpa [PowerSeries.coeff_mul, Nat.sum_antidiagonal_eq_sum_range_succ_mk, tC, cauchyMul] using
    congrArg (PowerSeries.coeff (k + 1)) (tZ_inv (π := π) (K := K) (f := f))

theorem avail_verts {H} (h : H ∈ lists (avail π X) k) (hy : y ∈ X) : π y ∉ verts ((H.map (tline π K)).map (·.1)) := by
  have := (mem_lists.1 h).2
  --> this : ∀ a ∈ H, a ∈ avail π X
  simp only [mem_avail, mem_verts, Multiset.mem_coe, List.mem_map] at this ⊢
  --> this : ∀ a ∈ H, a.2.2 ∈ reach ∧ ∀ v ∈ X, π v ≠ a.2.1 ∧ π v ≠ a.2.1 + π a.2.2
  --> ⊢ ¬∃ e, (∃ a, (∃ a_1 ∈ H, tline π K a_1 = a) ∧ a.1 = e) ∧ (e.src = π y ∨ e.dst = π y)
  grind [tline]

variable (hf : Antisym f)
include hf

theorem tv_coe (H : List (Lab Γ)) : tv π K f H = graphValue (fun _ => f) (H.map (tline π K)) :=
  graphValue_perm (fun _ => hf) (.map _ (Multiset.coe_eq_coe.1 (by simp)))

theorem tv_add (H : List (Lab Γ)) : tv π K f (G.map (lab π) + H) = graphValue (fun _ => f)
    ((G.toList.map fun e => (e, K (e.dst - e.src))).map (fun l => (emap π l.1, l.2)) ++ H.map (tline π K)) := by
  conv_lhs => rw [← G.coe_toList, Multiset.map_coe, Multiset.coe_add, tv_coe hf]
  --> ⊢ graphValue (fun x => f) (List.map (tline π K) (List.map (lab π) G.toList ++ H)) = …
  simp [Function.comp_def, tline_lab]

theorem tC_zero (h : Set.InjOn π (verts G)) : tC π K f 0 X G = latticeValue K f G := by
  refine .trans (by simp [tC, cauchyMul, tZ_one, tZ_zero (G := G)]) ((tv_add (π := π) (K := K) (G := G) hf []).trans ?_)
  --> ⊢ graphValue (fun x => f) (List.map (fun l => (emap (⇑π) l.1, l.2)) (List.map (fun e => (e, K (e.dst - e.src))) G.toList) ++ List.map (tline π K) []) = latticeValue K f G
  rw [List.map_nil, List.append_nil, graphValue_emap _ (by simpa [Function.comp_def] using h), latticeValue]

theorem tC_close (h : Set.InjOn π (verts G)) (hG : verts G ⊆ X) : tC π K f k X G = latticeValue K f G * tC π K f k X 0 := by
  suffices ∀ k, tZ π K f k X G = latticeValue K f G * tZ π K f k X 0 by simp only [tC, cauchyMul, this, mul_sum, mul_left_comm]
  simp only [tZ, ex, ← mul_div_assoc, mul_sum, Multiset.map_zero, zero_add, tv_add hf, tv_coe hf]
  --> ⊢ ∀ (k : ℕ), (∑ x ∈ lists (avail π X) k, graphValue (fun x => f) (List.map (fun l => (emap (⇑π) l.1, l.2)) (List.map (fun e => (e, K (e.dst - e.src))) G.toList) ++ List.map (tline π K) x)) / ↑k.factorial = (∑ i ∈ lists (avail π X) k, latticeValue K f G * graphValue (fun x => f) (List.map (tline π K) i)) / ↑k.factorial
  intro k
  congr! 2 with H hH
  --> H : List (Lab Γ);  hH : H ∈ lists (avail π X) k
  --> ⊢ graphValue (fun x => f) (… ++ List.map (tline π K) H) = latticeValue K f G * graphValue (fun x => f) (List.map (tline π K) H)
  rw [graphValue_append, graphValue_emap _ (by simpa [Function.comp_def] using h), latticeValue]
  --> ⊢ Disjoint (verts ↑(List.map (fun x => x.1) (List.map (fun l => (emap (⇑π) l.1, l.2)) …))) (verts ↑(List.map (fun x => x.1) (List.map (tline π K) H)))
  have : Disjoint (verts (G.map (emap π))) (verts ((H.map (tline π K)).map (·.1))) := by
    rw [verts_emap]; /-> ⊢ Disjoint (image (⇑π) (verts G)) (verts ↑(List.map (fun x => x.1) (List.map (tline π K) H))) -/ exact disjoint_left.2 (forall_mem_image.2 fun v hv => avail_verts (K := K) hH (hG hv))
  simpa [← Multiset.map_coe] using this

theorem tC_charged (h : Set.InjOn π (insert y (verts G) : Finset Vec)) (hy : y ∈ X) (hG : ¬Neutral (legCount G y fun _ => True)) :
    tC π K f k X G = 0 := by
  unfold tC cauchyMul tZ ex
  --> ⊢ ∑ j ∈ range (k + 1), (fun j => (PowerSeries.coeff j) (PowerSeries.mk fun x => (∑ H ∈ lists (avail π ∅) x, (fun H => tv π K f (Multiset.map (lab π) 0 + H)) ↑H) / ↑x.factorial)⁻¹) j * ((∑ H ∈ lists (avail π X) (k - j), (fun H => tv π K f (Multiset.map (lab π) G + H)) ↑H) / ↑(k - j).factorial) = 0
  refine sum_eq_zero fun j _ => mul_eq_zero_of_right _ (div_eq_zero_iff.2 (.inl (sum_eq_zero fun H hH => ?_)))
  --> j : ℕ;  x✝ : j ∈ range (k + 1);  H : List (Lab Γ);  hH : H ∈ lists (avail π X) (k - j)
  --> ⊢ (fun H => tv π K f (Multiset.map (lab π) G + H)) ↑H = 0
  refine (tv_add hf H).trans (graphValue_charged (v := π y) ?_)
  --> ⊢ ¬Neutral (legCount (↑(List.map (fun x => x.1) (List.map (fun l => (emap (⇑π) l.1, l.2)) (List.map (fun e => (e, K (e.dst - e.src))) G.toList) ++ List.map (tline π K) H))) (π y) fun x => True)
  rw [List.map_append, ← Multiset.coe_add, legCount_add, not_not.1 (mt mem_verts_iff.2 (avail_verts hH hy)), add_zero]
  --> ⊢ ¬Neutral (legCount (↑(List.map (fun x => x.1) (List.map (fun l => (emap (⇑π) l.1, l.2)) …))) (π y) fun x => True)
  convert hG using 2
  --> ⊢ … = legCount G y fun x => True
  ext i
  --> i : Fin 4  ⊢ legCount … (π y) (fun x => True) i = legCount G y (fun x => True) i
  simp only [legCount, ← Multiset.map_coe, Multiset.coe_toList, Multiset.map_map, Multiset.countP_map, ← Multiset.countP_eq_card_filter]
  --> ⊢ Multiset.countP (fun a => (((fun x => x.1) ∘ (fun l => (emap (⇑π) l.1, l.2)) ∘ fun e => (e, K (e.dst - e.src))) a).At i (π y) ∧ True) G = Multiset.countP (fun x => x.At i y ∧ True) G
  refine Multiset.countP_congr rfl fun e he => ?_
  --> e : Edge Vec;  he : e ∈ G  ⊢ ((… e).At i (π y) ∧ True) = (e.At i y ∧ True)
  have := h (mem_insert_of_mem (tip_mem_verts he i)) (mem_insert_self ..)
  --> this : π (e.tip i) = π y → e.tip i = y
  clear * - this; grind [Edge.tip, emap]

theorem tZ_root (h : Far π ∅ 0) (k : ℕ) :
    k * tZ π K f k ∅ 0 = Fintype.card Γ * ∑ e ∈ counts k, (e 0 + e 2 : ℕ) * grow (tZ π K f) k ∅ 0 0 e := by
  let A (v : Γ) := ex (avail π ∅) k fun H => H.countP (·.2.1 = v) * tv π K f H
  have h1 : ∑ v, A v = k * tZ π K f k ∅ 0 := by
    simp only [A, tZ, ex, ← sum_div, sum_comm (s := univ), ← sum_mul, ← mul_div_assoc, mul_sum, Multiset.map_zero, zero_add]
    --> ⊢ (∑ x ∈ lists (avail π ∅) k, (∑ i, ↑(Multiset.countP (fun x => x.2.1 = i) ↑x)) * tv π K f ↑x) / ↑k.factorial = (∑ i ∈ lists (avail π ∅) k, ↑k * tv π K f ↑i) / ↑k.factorial
    congr! 3 with H hH
    --> H : List (Lab Γ);  hH : H ∈ lists (avail π ∅) k
    --> ⊢ ∑ i, ↑(Multiset.countP (fun x => x.2.1 = i) ↑H) = ↑k
    rw [← (mem_lists.1 hH).1]
    --> ⊢ ∑ i, ↑(Multiset.countP (fun x => x.2.1 = i) ↑H) = ↑H.length
    clear hH
    induction H <;> simp_all [List.countP_cons, sum_add_distrib]
  have h2 (v) : A 0 = A v := by
    let e : Lab Γ ≃ Lab Γ := .prodCongr (.refl _) (.prodCongr (.addLeft v) (.refl _))
    refine congrArg (· / _) (sum_equiv e.listEquivOfEquiv (by simp [Equiv.listEquivOfEquiv, mem_lists, mem_avail, e, -Prod.forall, -Prod.exists])
      fun H _ => ?_)
    --> H : List (Lab Γ);  x✝ : H ∈ lists (avail π ∅) k
    --> ⊢ (fun H => ↑(Multiset.countP (fun x => x.2.1 = 0) H) * tv π K f H) ↑H = (fun H => ↑(Multiset.countP (fun x => x.2.1 = v) H) * tv π K f H) ↑(e.listEquivOfEquiv H)
    simp only [tv_coe hf]
    --> ⊢ ↑(Multiset.countP (fun x => x.2.1 = 0) ↑H) * graphValue (fun x => f) (List.map (tline π K) H) = ↑(Multiset.countP (fun x => x.2.1 = v) ↑(e.listEquivOfEquiv H)) * graphValue (fun x => f) (List.map (tline π K) (e.listEquivOfEquiv H))
    rw [← graphValue_emap (fun _ => f) (add_right_injective v).injOn]
    --> ⊢ … * graphValue (fun x => f) (List.map (fun l => (emap (fun x => v + x) l.1, l.2)) (List.map (tline π K) H)) = …
    simp [Equiv.listEquivOfEquiv, e, Function.comp_def, tline, emap, add_assoc]
  rw [← h1, ← sum_congr rfl fun v _ => h2 v, sum_const, card_univ, nsmul_eq_mul]
  --> ⊢ ↑(Fintype.card Γ) * A 0 = ↑(Fintype.card Γ) * ∑ e ∈ counts k, ↑(e 0 + e 2) * grow (tZ π K f) k ∅ 0 0 e
  congr 1
  --> ⊢ A 0 = ∑ e ∈ counts k, ↑(e 0 + e 2) * grow (tZ π K f) k ∅ 0 0 e
  simp only [A, ex_step (notMem_empty _) h]
  --> ⊢ ∑ e ∈ counts k, (∑ d ∈ tuples ({x ∈ reach | 0 + x ∉ ∅}) e, ex (avail π (insert 0 ∅)) (k - ∑ i, e i) fun H => ↑(Multiset.countP (fun x => x.2.1 = 0) (Multiset.map (lab π) (fan 0 d) + H)) * tv π K f (Multiset.map (lab π) (fan 0 d) + H)) / ↑(symFactor e) = …
  simp only [grow, tZ, ex, ← mul_div_assoc, mul_sum, zero_add]
  refine sum_congr rfl fun e _ => congrArg (· / _) (sum_congr rfl fun d hd => congrArg (· / _)
    (sum_congr rfl fun H hH => congrArg (fun n : ℕ => (n : ℂ) * _) ?_))
  --> e : Count;  x✝ : e ∈ counts k;  d : Fin 4 → List Vec;  hd : d ∈ tuples ({x ∈ reach | x ∉ ∅}) e
  --> H : List (Lab Γ);  hH : H ∈ lists (avail π (insert 0 ∅)) (k - ∑ i, e i)
  --> ⊢ Multiset.countP (fun x => x.2.1 = 0) (Multiset.map (lab π) (fan 0 d) + ↑H) = e 0 + e 2
  replace hd := mem_free (d := d) (y := 0) (X := ∅) (e := e) (by simpa only [zero_add])
  --> hd : ∀ (i : Fin 4), (d i).length = e i ∧ ∀ x ∈ d i, x ∈ reach ∧ 0 + x ∉ ∅ ∧ 0 + x ≠ 0
  have h0 (i) : (d i).countP (π · = 0) = 0 := List.countP_eq_zero.2 fun x hx e => by
    --> x✝ : e✝ ∈ counts k;  hH : H ∈ lists (avail π (insert 0 ∅)) (k - ∑ i, e✝ i)
    --> hd : ∀ (i : Fin 4), (d i).length = e✝ i ∧ ∀ x ∈ d i, x ∈ reach ∧ 0 + x ∉ ∅ ∧ 0 + x ≠ 0;  i : Fin 4
    --> x : Vec;  hx : x ∈ d i;  e : decide (π x = 0) = true  ⊢ False
    have := (hd i).2 x hx
    --> this : x ∈ reach ∧ 0 + x ∉ ∅ ∧ 0 + x ≠ 0
    refine this.2.2 (h x (mem_insert_of_mem this.1) 0 (mem_insert_self ..) ?_).symm
    --> ⊢ π 0 = π (0 + x)
    rw [zero_add, map_zero, of_decide_eq_true e]
  rw [Multiset.countP_add, (Multiset.countP_eq_zero (s := H) (p := fun l : Lab Γ => l.2.1 = 0)).2 fun l hl => by
    --> l : Lab Γ;  hl : l ∈ ↑H  ⊢ ¬l.2.1 = 0
    simpa [eq_comm] using (((mem_avail π).1 ((mem_lists.1 hH).2 l hl)).2 0 (by simp)).1]
  --> ⊢ Multiset.countP (fun x => x.2.1 = 0) (Multiset.map (lab π) (fan 0 d)) + 0 = e 0 + e 2
  simp [fan, Fin.sum_univ_four, lab, edge, Function.comp_def, h0, (hd _).1]

theorem tC_root (h : Far π ∅ 0) (k : ℕ) :
    k * tZ π K f k ∅ 0 = ∑ p ∈ antidiagonal k, p.1 * (Fintype.card Γ * rootSum (tC π K f) p.1) * tZ π K f p.2 ∅ 0 := by
  suffices (PowerSeries.mk (tZ π K f · ∅ 0))⁻¹ * .mk (fun k => k * tZ π K f k ∅ 0) =
      .mk fun k => k * (Fintype.card Γ * rootSum (tC π K f) k) by
    --> this : ((PowerSeries.mk fun x => tZ π K f x ∅ 0)⁻¹ * PowerSeries.mk fun k => ↑k * tZ π K f k ∅ 0) = PowerSeries.mk fun k => ↑k * (↑(Fintype.card Γ) * rootSum (tC π K f) k)
    have := congrArg (fun A => PowerSeries.coeff k (A * .mk (tZ π K f · ∅ 0))) this
    --> this : (PowerSeries.coeff k) (… * PowerSeries.mk fun x => tZ π K f x ∅ 0) = (PowerSeries.coeff k) ((PowerSeries.mk …) * PowerSeries.mk fun x => tZ π K f x ∅ 0)
    simp only [mul_right_comm _⁻¹ (PowerSeries.mk fun k => k * tZ π K f k ∅ 0), tZ_inv, one_mul] at this
    --> this : (PowerSeries.coeff k) (PowerSeries.mk fun k => ↑k * tZ π K f k ∅ 0) = …
    simpa [PowerSeries.coeff_mul] using this
  ext k
  --> ⊢ (PowerSeries.coeff k) … = (PowerSeries.coeff k) (PowerSeries.mk …)
  have : k * rootSum (tC π K f) k = ∑ e ∈ counts k, (e 0 + e 2 : ℕ) * grow (tC π K f) k ∅ 0 0 e := by
    rw [rootSum, mul_sum]
    --> ⊢ ∑ i ∈ counts k, ↑k * (↑(i 0 + i 2) / ↑k * grow (tC π K f) k ∅ 0 0 i) = …
    refine sum_congr rfl fun e he => ?_
    --> e : Count;  he : e ∈ counts k
    --> ⊢ ↑k * (↑(e 0 + e 2) / ↑k * grow (tC π K f) k ∅ 0 0 e) = ↑(e 0 + e 2) * grow (tC π K f) k ∅ 0 0 e
    rw [mem_counts, Fin.sum_univ_four] at he
    --> he : e 0 + e 1 + e 2 + e 3 ≤ k
    rw [← mul_assoc, mul_div_cancel_of_imp' (by norm_cast; /-> ⊢ k = 0 → e 0 + e 2 = 0 -/ omega)]
  rw [PowerSeries.coeff_mk, mul_left_comm, this, tC, grow_cauchyMul, mul_sum]
  --> ⊢ … = ∑ i ∈ range (k + 1), ↑(Fintype.card Γ) * ((PowerSeries.coeff i) (PowerSeries.mk fun x => tZ π K f x ∅ 0)⁻¹ * ∑ e ∈ counts (k - i), ↑(e 0 + e 2) * grow (tZ π K f) (k - i) ∅ 0 0 e)
  simp only [PowerSeries.coeff_mul, Nat.sum_antidiagonal_eq_sum_range_succ_mk, PowerSeries.coeff_mk, tZ_root hf h, mul_left_comm]

end
end Hub.Graph
end

section -- Hub.Bulk.Cumulant
/-! Cumulants of a function on multisets. -/

namespace Hub.Bulk.Th
noncomputable section
open Multiset hiding le_add_right zero_add add_comm add_right_inj add_zero

variable {α β : Type} {A : Multiset α} {F G : Multiset α → Multiset α → ℂ} {z φ ψ : Multiset α → ℂ}

def cuts (A : Multiset α) (F : Multiset α → Multiset α → ℂ) : ℂ := (A.antidiagonal.map fun p => F p.1 p.2).sum

theorem cuts_zero : cuts 0 F = F 0 0 := by simp [cuts]

theorem cuts_cons (a) : cuts (a ::ₘ A) F = cuts A (fun B C => F B (a ::ₘ C)) + cuts A fun B C => F (a ::ₘ B) C := by simp [cuts]

theorem cuts_add : cuts A (fun B C => F B C + G B C) = cuts A F + cuts A G := sum_map_add

theorem cuts_sub : cuts A (fun B C => F B C - G B C) = cuts A F - cuts A G := sum_map_sub

theorem mul_cuts (c) : c * cuts A F = cuts A fun B C => c * F B C := sum_map_mul_left.symm

theorem cuts_mul (c) : cuts A F * c = cuts A fun B C => F B C * c := sum_map_mul_right.symm

theorem cuts_const : cuts A (fun _ _ => 0) = 0 := sum_map_zero

theorem cuts_congr (h : ∀ B C, B + C = A → F B C = G B C) : cuts A F = cuts A G :=
  congrArg sum (map_congr rfl fun _ e => h _ _ (mem_antidiagonal.1 e))

theorem cuts_eq_zero (h : ∀ B C, B + C = A → F B C = 0) : cuts A F = 0 := (cuts_congr h).trans cuts_const

theorem cuts_comm : cuts A F = cuts A fun B C => F C B := by rw [cuts, ← map_swap_antidiagonal, map_map]; /-> ⊢ (map ((fun p => F p.1 p.2) ∘ Prod.swap) A.antidiagonal).sum = cuts A fun B C => F C B -/ rfl

theorem cuts_map (g : α → β) (F) : cuts (A.map g) F = cuts A fun B C => F (B.map g) (C.map g) := by
  induction A using Multiset.induction generalizing F <;> simp [cuts_zero, cuts_cons, *]

theorem cuts_append (A') : cuts (A + A') F = cuts A fun B C => cuts A' fun B' C' => F (B + B') (C + C') := by
  induction A using Multiset.induction generalizing F <;> simp [cuts_zero, cuts_cons, *]

theorem cuts_left_comm (F : _ → _ → _ → ℂ) : cuts A (fun B C => cuts C (F B)) = cuts A fun B C => cuts C fun D E => F D B E := by
  induction A using Multiset.induction generalizing F with
  --> ⊢ (cuts 0 fun B C => cuts C (F B)) = cuts 0 fun B C => cuts C fun D E => F D B E
  | empty => simp only [cuts_zero]
  --> a : α
  --> ih : ∀ (F : Multiset α → Multiset α → Multiset α → ℂ), (cuts A fun B C => cuts C (F B)) = cuts A fun B C => cuts C fun D E => F D B E
  --> ⊢ (cuts (a ::ₘ A) fun B C => cuts C (F B)) = cuts (a ::ₘ A) fun B C => cuts C fun D E => F D B E
  | cons a A ih => simp only [cuts_cons, cuts_add]; rw [add_right_comm]; /-> ⊢ (((cuts A fun B C => cuts C fun B_1 C => F B B_1 (a ::ₘ C)) + cuts A fun B C => cuts C (F (a ::ₘ B))) + cuts A fun B C => cuts C fun B_1 C => F B (a ::ₘ B_1) C) = ((cuts A fun B C => cuts C fun B_1 C => F B_1 B (a ::ₘ C)) + cuts A fun B C => cuts C fun B_1 C => F (a ::ₘ B_1) B C) + cuts A fun B C => cuts C fun D E => F D (a ::ₘ B) E -/ exact congr($(ih _) + $(ih _) + $(ih _))

theorem cuts_top (h : ∀ B C, B + C = A → C ≠ 0 → F B C = 0) : cuts A F = F A 0 := by
  induction A using Multiset.induction generalizing F with
  --> h : ∀ (B C : Multiset α), B + C = 0 → C ≠ 0 → F B C = 0  ⊢ cuts 0 F = F 0 0
  | empty => exact cuts_zero
  --> a : α
  --> ih : ∀ {F : Multiset α → Multiset α → ℂ}, (∀ (B C : Multiset α), B + C = A → C ≠ 0 → F B C = 0) → cuts A F = F A 0
  --> h : ∀ (B C : Multiset α), B + C = a ::ₘ A → C ≠ 0 → F B C = 0  ⊢ cuts (a ::ₘ A) F = F (a ::ₘ A) 0
  | cons a A ih => rw [cuts_cons, cuts_eq_zero fun B C e => h _ _ (by simpa) (by simp), ih fun B C e => h _ _ (by simpa), zero_add]

theorem cuts_cancel (z0 : z 0 = 1) (h : ∀ D ≤ A, cuts D (φ · * z ·) = cuts D (ψ · * z ·)) : φ A = ψ A := by
  induction A using strongInductionOn with | _ A ih
  --> ih : ∀ t < A, (∀ D ≤ t, (cuts D fun x1 x2 => φ x1 * z x2) = cuts D fun x1 x2 => ψ x1 * z x2) → φ t = ψ t
  have := sub_eq_zero.2 (h A le_rfl)
  --> this : ((cuts A fun x1 x2 => φ x1 * z x2) - cuts A fun x1 x2 => ψ x1 * z x2) = 0
  rwa [← cuts_sub, cuts_top, z0, mul_one, mul_one, sub_eq_zero] at this
  --> this : (cuts A fun B C => φ B * z C - ψ B * z C) = 0
  --> ⊢ ∀ (B C : Multiset α), B + C = A → C ≠ 0 → φ B * z C - ψ B * z C = 0
  rintro B C rfl n
  --> B C : Multiset α
  --> ih : ∀ t < B + C, (∀ D ≤ t, (cuts D fun x1 x2 => φ x1 * z x2) = cuts D fun x1 x2 => ψ x1 * z x2) → φ t = ψ t
  --> h : ∀ D ≤ B + C, (cuts D fun x1 x2 => φ x1 * z x2) = cuts D fun x1 x2 => ψ x1 * z x2
  --> this : (cuts (B + C) fun B C => φ B * z C - ψ B * z C) = 0;  n : C ≠ 0
  rw [ih B (by simpa [pos_iff_ne_zero]) fun D e => h D (le_add_right e), sub_self]

def dcum (z φ : Multiset α → ℂ) (A : Multiset α) : ℂ := φ A - cuts A fun B C => if B.card < A.card then dcum z φ B * z C else 0
termination_by A.card

theorem dcum_eq (z0 : z 0 = 1) (φ A) : cuts A (dcum z φ · * z ·) = φ A := by
  have := dcum.eq_1 z φ A
  --> this : dcum z φ A = φ A - cuts A fun B C => if B.card < A.card then dcum z φ B * z C else 0
  refine sub_left_inj.1 (.trans ?_ this)
  --> ⊢ (… - cuts A fun B C => if B.card < A.card then dcum z φ B * z C else 0) = dcum z φ A
  rw [← cuts_sub, cuts_top fun B C e n => by simp [← e, card_pos, n]]; /-> ⊢ (dcum z φ A * z 0 - if A.card < A.card then dcum z φ A * z 0 else 0) = dcum z φ A -/ simp [z0]

def cum (z : Multiset α → ℂ) (A : Multiset α) : ℂ := match A.toList with
  | [] => 0
  | a :: l => dcum z (fun B => z (a ::ₘ B)) l

theorem cum_zero : cum z 0 = 0 := by simp [cum]

theorem cum_eq (z0 : z 0 = 1) (a A) : cuts A (fun B C => cum z (a ::ₘ B) * z C) = z (a ::ₘ A) := by
  have e (a) := dcum_eq z0 fun B => z (a ::ₘ B)
  --> e : ∀ (a : α) (A : Multiset α), (cuts A fun x1 x2 => dcum z (fun B => z (a ::ₘ B)) x1 * z x2) = z (a ::ₘ A)
  refine .trans (cuts_congr fun A _ _ => congrArg (· * _) ?_) (e a A)
  --> x✝ : A + x✝¹ = A✝  ⊢ cum z (a ::ₘ A) = dcum z (fun B => z (a ::ₘ B)) A
  have h := coe_toList (a ::ₘ A)
  --> h : ↑(a ::ₘ A).toList = a ::ₘ A
  unfold cum; split <;> rw [‹toList _ = _›] at h
  --> x✝¹ : A + x✝² = A✝;  h : ↑[] = a ::ₘ A;  x✝ : List α;  heq✝ : (a ::ₘ A).toList = []
  --> ⊢ 0 = dcum z (fun B => z (a ::ₘ B)) A
  · simp at h
  --> x✝¹ : A + x✝² = A✝;  x✝ l✝ : List α;  h : ↑(a✝ :: l✝) = a ::ₘ A;  heq✝ : (a ::ₘ A).toList = a✝ :: l✝
  --> ⊢ dcum z (fun B => z (a✝ ::ₘ B)) ↑l✝ = dcum z (fun B => z (a ::ₘ B)) A
  rename_i b _ _
  --> b : α;  h : ↑(b :: l✝) = a ::ₘ A;  heq✝ : (a ::ₘ A).toList = b :: l✝
  --> ⊢ dcum z (fun B => z (b ::ₘ B)) ↑l✝ = dcum z (fun B => z (a ::ₘ B)) A
  obtain ⟨rfl, k⟩ | ⟨-, B, k, rfl⟩ := cons_eq_cons.1 ((cons_coe ..).trans h) <;> rw [k]
  --> B : Multiset α;  k : ↑l✝ = a ::ₘ B;  x✝ : b ::ₘ B + x✝² = A;  h : ↑(b :: l✝) = a ::ₘ b ::ₘ B
  --> heq✝ : (a ::ₘ b ::ₘ B).toList = b :: l✝
  --> ⊢ dcum z (fun B => z (b ::ₘ B)) (a ::ₘ B) = dcum z (fun B => z (a ::ₘ B)) (b ::ₘ B)
  refine cuts_cancel (φ := fun B => dcum z _ (a ::ₘ B)) (ψ := fun B => dcum z _ (b ::ₘ B)) z0 fun D _ => ?_
  --> x✝¹ : b ::ₘ B + x✝³ = A;  D : Multiset α;  x✝ : D ≤ B
  --> ⊢ (cuts D fun x1 x2 => dcum z (fun B => z (b ::ₘ B)) (a ::ₘ x1) * z x2) = cuts D fun x1 x2 => dcum z (fun B => z (a ::ₘ B)) (b ::ₘ x1) * z x2
  have := (e b (a ::ₘ D)).trans (cons_swap .. ▸ e a (b ::ₘ D)).symm
  --> this : (cuts (a ::ₘ D) fun x1 x2 => dcum z (fun B => z (b ::ₘ B)) x1 * z x2) = cuts (b ::ₘ D) fun x1 x2 => dcum z (fun B => z (a ::ₘ B)) x1 * z x2
  generalize hd : dcum z (fun B => z (a ::ₘ B)) = u, hb : dcum z (fun B => z (b ::ₘ B)) = v at this ⊢
  --> u v : Multiset α → ℂ;  hd : (dcum z fun B => z (a ::ₘ B)) = u;  hb : (dcum z fun B => z (b ::ₘ B)) = v
  --> this : (cuts (a ::ₘ D) fun x1 x2 => v x1 * z x2) = cuts (b ::ₘ D) fun x1 x2 => u x1 * z x2
  --> ⊢ (cuts D fun x1 x2 => v (a ::ₘ x1) * z x2) = cuts D fun x1 x2 => u (b ::ₘ x1) * z x2
  simp only [cuts_cons, ← hd ▸ e a, ← hb ▸ e b, mul_cuts, mul_left_comm (u _)] at this
  --> this : ((cuts D fun B C => cuts C fun B_1 C => v B * (u B_1 * z C)) + cuts D fun B C => v (a ::ₘ B) * z C) = (cuts D fun B C => cuts C fun B_1 C => v B_1 * (u B * z C)) + cuts D fun B C => u (b ::ₘ B) * z C
  rwa [cuts_left_comm, add_right_inj] at this

theorem cum_map {w : Multiset β → ℂ} (g : α → β) (w0 : w 0 = 1) (h : ∀ B ≤ A, w (B.map g) = z B) : cum w (A.map g) = cum z A := by
  have z0 := (h 0 (by simp)).symm.trans w0
  --> z0 : z 0 = 1
  induction A using Multiset.induction with
  --> h : ∀ B ≤ 0, w (map g B) = z B  ⊢ cum w (map g 0) = cum z 0
  | empty => simp [cum_zero]
  | cons a A =>
  --> a : α;  a✝ : (∀ B ≤ A, w (map g B) = z B) → cum w (map g A) = cum z A
  --> h : ∀ B ≤ a ::ₘ A, w (map g B) = z B  ⊢ cum w (map g (a ::ₘ A)) = cum z (a ::ₘ A)
  refine cuts_cancel (φ := fun A => cum w ((a ::ₘ A).map g)) (ψ := fun A => cum z (a ::ₘ A)) z0 fun D l => ?_
  --> D : Multiset α;  l : D ≤ A
  --> ⊢ (cuts D fun x1 x2 => cum w (map g (a ::ₘ x1)) * z x2) = cuts D fun x1 x2 => cum z (a ::ₘ x1) * z x2
  rw [cum_eq z0, ← h _ (by simpa), map_cons, ← cum_eq w0, cuts_map]
  --> ⊢ … = cuts D fun B C => cum w (g a ::ₘ map g B) * w (map g C)
  exact cuts_congr fun B C e => by rw [map_cons, h _ (le_add_self.trans (e.le.trans (l.trans (le_cons_self ..))))]

theorem cum_supp (z0 : z 0 = 1) (P : Multiset α → Prop) (h : ∀ A, z A ≠ 0 → P A) (add : ∀ A B, P A → P B → P (A + B)) :
    cum z A ≠ 0 → P A := by
  induction A using strongInductionOn with | _ A ih
  --> ih : ∀ t < A, cum z t ≠ 0 → P t
  cases A using Multiset.induction
  --> ih : ∀ t < 0, cum z t ≠ 0 → P t  ⊢ cum z 0 ≠ 0 → P 0
  · simp [cum_zero]
  --> a✝¹ : α;  ih : ∀ t < a✝¹ ::ₘ s✝, cum z t ≠ 0 → P t
  --> a✝ : a✝¹ ::ₘ s✝ = s✝ → cum z (a✝¹ ::ₘ s✝) ≠ 0 → P (a✝¹ ::ₘ s✝)
  --> ⊢ cum z (a✝¹ ::ₘ s✝) ≠ 0 → P (a✝¹ ::ₘ s✝)
  refine not_imp_comm.1 fun n => ?_
  --> n : ¬P (a✝¹ ::ₘ s✝)  ⊢ cum z (a✝¹ ::ₘ s✝) = 0
  rw [← not_imp_comm.1 (h _) n, ← cum_eq z0, cuts_top, z0, mul_one]
  --> ⊢ ∀ (B C : Multiset α), B + C = s✝ → C ≠ 0 → cum z (a✝¹ ::ₘ B) * z C = 0
  rintro B C rfl c
  --> B C : Multiset α;  ih : ∀ t < a✝¹ ::ₘ (B + C), cum z t ≠ 0 → P t
  --> a✝ : a✝¹ ::ₘ (B + C) = B + C → cum z (a✝¹ ::ₘ (B + C)) ≠ 0 → P (a✝¹ ::ₘ (B + C))
  --> n : ¬P (a✝¹ ::ₘ (B + C));  c : C ≠ 0
  contrapose! n
  --> n : cum z (a✝¹ ::ₘ B) * z C ≠ 0  ⊢ P (a✝¹ ::ₘ (B + C))
  rw [← cons_add]
  --> ⊢ P (a✝¹ ::ₘ B + C)
  exact add _ _ (ih _ (by simpa [pos_iff_ne_zero]) (left_ne_zero_of_mul n)) (h _ (right_ne_zero_of_mul n))

theorem cum_add (z0 : z 0 = 1) (a) {A'} (n : A' ≠ 0) (h : ∀ B ≤ a ::ₘ A, ∀ B' ≤ A', z (B + B') = z B * z B') : cum z (a ::ₘ (A + A')) = 0 := by
  classical
  induction e : A + A' using strongInductionOn generalizing A A' with | _ D ih
  --> D : Multiset α
  --> ih : ∀ t < D, ∀ {A A' : Multiset α}, A' ≠ 0 → (∀ B ≤ a ::ₘ A, ∀ B' ≤ A', z (B + B') = z B * z B') → A + A' = t → cum z (a ::ₘ t) = 0
  --> e : A + A' = D  ⊢ cum z (a ::ₘ D) = 0
  subst e
  --> ih : ∀ t < A + A', …  ⊢ cum z (a ::ₘ (A + A')) = 0
  have : cuts A (fun B C => cuts A' fun B' C' => cum z (a ::ₘ (B + B')) * z (C + C') - if B' = 0 then cum z (a ::ₘ B) * z (C + C') else 0) = 0 := by
    simp only [cuts_sub]
    --> ⊢ ((cuts A fun B C => cuts A' fun B_1 C_1 => cum z (a ::ₘ (B + B_1)) * z (C + C_1)) - cuts A fun B C => cuts A' fun B_1 C_1 => if B_1 = 0 then cum z (a ::ₘ B) * z (C + C_1) else 0) = 0
    rw [← cuts_append (F := fun B C => cum z (a ::ₘ B) * z C), cum_eq z0, ← cons_add, h _ le_rfl _ le_rfl, ← cum_eq z0, cuts_mul, sub_eq_zero]
    --> ⊢ (cuts A fun B C => cum z (a ::ₘ B) * z C * z A') = …
    refine cuts_congr fun B C e => ?_
    --> B C : Multiset α;  e : B + C = A
    --> ⊢ cum z (a ::ₘ B) * z C * z A' = cuts A' fun B_1 C_1 => if B_1 = 0 then cum z (a ::ₘ B) * z (C + C_1) else 0
    rw [cuts_comm, cuts_top fun _ _ _ n => if_neg n, if_pos rfl, h _ (by simp [← e, ← cons_add]) _ le_rfl, mul_assoc]
  have k (B C B' C') (e : B + C = A) (e' : B' + C' = A') (n : C + C' ≠ 0) :
      cum z (a ::ₘ (B + B')) * z (C + C') - (if B' = 0 then cum z (a ::ₘ B) * z (C + C') else 0) = 0 := by
    subst e e'
    --> n : B' + C' ≠ 0;  h : ∀ B_1 ≤ a ::ₘ (B + C), ∀ B'_1 ≤ B' + C', z (B_1 + B'_1) = z B_1 * z B'_1
    --> ih : ∀ t < B + C + (B' + C'), …;  this : (cuts (B + C) fun B C => cuts (B' + C') …) = 0
    split_ifs with e
    --> e : B' = 0  ⊢ cum z (a ::ₘ (B + B')) * z (C + C') - cum z (a ::ₘ B) * z (C + C') = 0
    · simp [e]
    --> e : ¬B' = 0  ⊢ cum z (a ::ₘ (B + B')) * z (C + C') - 0 = 0
    rw [ih _ (by rwa [add_add_add_comm, lt_add_iff_pos_right, pos_iff_ne_zero]) e
      (fun _ l _ r => h _ (l.trans (by simp)) _ (le_add_right r)) rfl]; /-> ⊢ 0 * z (C + C') - 0 = 0 -/ simp
  rw [cuts_top fun _ _ e n => cuts_eq_zero fun _ _ e' => k _ _ _ _ e e' (by simp [n]),
    cuts_top fun _ _ e n => k _ _ _ _ (by simp) e (by simp [n])] at this
  --> this : (cum z (a ::ₘ (A + A')) * z (0 + 0) - if A' = 0 then cum z (a ::ₘ A) * z (0 + 0) else 0) = 0
  simpa [n, z0] using this

theorem cuts_replicate (a n) :
    cuts (replicate n a) F = ∑ i ∈ Finset.range (n + 1), n.choose i * F (replicate i a) (replicate (n - i) a) := by
  induction n generalizing F with
  --> ⊢ cuts (replicate 0 a) F = ∑ i ∈ Finset.range (0 + 1), ↑(Nat.choose 0 i) * F (replicate i a) (replicate (0 - i) a)
  | zero => simp [cuts_zero]
  | succ n ih =>
    --> ih : ∀ {F : Multiset α → Multiset α → ℂ}, cuts (replicate n a) F = ∑ i ∈ Finset.range (n + 1), ↑(n.choose i) * F (replicate i a) (replicate (n - i) a)
    --> ⊢ cuts (replicate (n + 1) a) F = ∑ i ∈ Finset.range (n + 1 + 1), ↑((n + 1).choose i) * F (replicate i a) (replicate (n + 1 - i) a)
    rw [replicate_succ, cuts_cons, ih, ih, Finset.sum_choose_succ_mul fun i j => F (replicate i a) (replicate j a)]
    --> ⊢ ∑ i ∈ Finset.range (n + 1), ↑(n.choose i) * F (replicate i a) (a ::ₘ replicate (n - i) a) + ∑ i ∈ Finset.range (n + 1), ↑(n.choose i) * F (a ::ₘ replicate i a) (replicate (n - i) a) = ∑ i ∈ Finset.range (n + 1), ↑(n.choose i) * … + ∑ i ∈ Finset.range (n + 1), ↑(n.choose i) * F (replicate (i + 1) a) (replicate (n - i) a)
    exact congrArg (· + _) (Finset.sum_congr rfl fun i h => by rw [Nat.succ_sub (Finset.mem_range_succ_iff.1 h)]; /-> i : ℕ;  h : i ∈ Finset.range (n + 1)  ⊢ … = ↑(n.choose i) * F (replicate i a) (replicate (n - i).succ a) -/ rfl)

def peel (z : Multiset ℕ → ℂ) (B C : Multiset ℕ) : ℂ := if B = 0 then z C else -(cum z C * z B)

theorem cum_peel {z} (z0 : z 0 = 1) (a A) : cuts A (fun B C => peel z B (a ::ₘ C)) = cum z (a ::ₘ A) := by
  rw [cuts_comm, ← add_left_inj (z (a ::ₘ A))]
  --> ⊢ (cuts A fun B C => peel z C (a ::ₘ B)) + z (a ::ₘ A) = cum z (a ::ₘ A) + z (a ::ₘ A)
  nth_rw 1 [← cum_eq z0]
  --> ⊢ (… + cuts A fun B C => cum z (a ::ₘ B) * z C) = cum z (a ::ₘ A) + z (a ::ₘ A)
  rw [← cuts_add, cuts_top] <;> simp +contextual [peel, z0, add_comm]

open Hub.Graph Finset

variable {s : Finset α} {k : ℕ}

theorem ex_zero : ex s 0 φ = φ 0 := by simp [ex, lists_zero]

theorem ex_succ : (k + 1) * ex s (k + 1) φ = ∑ a ∈ s, ex s k fun A => φ (a ::ₘ A) := by
  simp [ex, sum_lists_succ, ← sum_div, Nat.factorial_succ, ← mul_div_assoc, mul_div_mul_left, Nat.cast_add_one_ne_zero]

theorem ex_add : ex s k (fun A => φ A + ψ A) = ex s k φ + ex s k ψ := by simp [ex, sum_add_distrib, add_div]

theorem ex_mul (c) : ex s k (fun A => c * φ A) = c * ex s k φ := by simp [ex, ← mul_sum, mul_div_assoc]

theorem ex_cuts : ex s k (fun A => cuts A (φ · * ψ ·)) = ∑ p ∈ HasAntidiagonal.antidiagonal k, ex s p.1 φ * ex s p.2 ψ := by
  induction k generalizing φ ψ with
  --> ⊢ (ex s 0 …) = ∑ p ∈ HasAntidiagonal.antidiagonal 0, ex s p.1 φ * ex s p.2 ψ
  | zero => simp [ex_zero, cuts_zero]
  | succ k ih =>
    --> ih : ∀ {φ ψ : Multiset α → ℂ}, (ex s k fun A => cuts A fun x1 x2 => φ x1 * ψ x2) = ∑ p ∈ HasAntidiagonal.antidiagonal k, ex s p.1 φ * ex s p.2 ψ
    --> ⊢ (ex s (k + 1) …) = ∑ p ∈ HasAntidiagonal.antidiagonal (k + 1), ex s p.1 φ * ex s p.2 ψ
    refine mul_left_cancel₀ k.cast_add_one_ne_zero ?_
    --> ⊢ ((↑k + 1) * ex s (k + 1) …) = (↑k + 1) * …
    rw [ex_succ, mul_sum, sum_congr rfl (g := fun p : ℕ × ℕ => ex s p.1 φ * (p.2 * ex s p.2 ψ) + p.1 * ex s p.1 φ * ex s p.2 ψ)
      fun p h => by rw [← Nat.cast_succ, Nat.succ_eq_add_one, ← HasAntidiagonal.mem_antidiagonal.1 h]; push_cast; /-> p : ℕ × ℕ;  h : p ∈ HasAntidiagonal.antidiagonal (k + 1)  ⊢ (↑p.1 + ↑p.2) * (ex s p.1 φ * ex s p.2 ψ) = ex s p.1 φ * (↑p.2 * ex s p.2 ψ) + ↑p.1 * ex s p.1 φ * ex s p.2 ψ -/ ring,
      sum_add_distrib, Nat.sum_antidiagonal_succ', Nat.sum_antidiagonal_succ]
    --> ⊢ (∑ a ∈ s, ex s k fun A => cuts (a ::ₘ A) fun x1 x2 => φ x1 * ψ x2) = ex s (k + 1, 0).1 φ * (↑(k + 1, 0).2 * ex s (k + 1, 0).2 ψ) + ∑ p ∈ HasAntidiagonal.antidiagonal k, ex s (p.1, p.2 + 1).1 φ * (↑(p.1, p.2 + 1).2 * ex s (p.1, p.2 + 1).2 ψ) + (↑(0, k + 1).1 * ex s (0, k + 1).1 φ * ex s (0, k + 1).2 ψ + ∑ p ∈ HasAntidiagonal.antidiagonal k, ↑(p.1 + 1, p.2).1 * ex s (p.1 + 1, p.2).1 φ * ex s (p.1 + 1, p.2).2 ψ)
    simp [cuts_cons, ex_add, ih, ex_succ, sum_add_distrib, mul_sum, sum_mul, sum_comm (s := s)]

theorem ex_count (g : α → ℂ) : ex s (k + 1) (fun A => (A.map g).sum * φ A) = ∑ a ∈ s, g a * ex s k fun A => φ (a ::ₘ A) := by
  induction k generalizing φ with
  --> ⊢ (ex s (0 + 1) fun A => (Multiset.map g A).sum * φ A) = ∑ a ∈ s, g a * ex s 0 fun A => φ (a ::ₘ A)
  | zero => simp [ex, sum_lists_succ, lists_zero]
  | succ k ih =>
    --> ih : ∀ {φ : Multiset α → ℂ}, (ex s (k + 1) fun A => (Multiset.map g A).sum * φ A) = ∑ a ∈ s, g a * ex s k fun A => φ (a ::ₘ A)
    --> ⊢ (ex s (k + 1 + 1) fun A => (Multiset.map g A).sum * φ A) = ∑ a ∈ s, g a * ex s (k + 1) fun A => φ (a ::ₘ A)
    refine mul_left_cancel₀ (k + 1).cast_add_one_ne_zero (ex_succ.trans ?_)
    --> ⊢ (∑ a ∈ s, ex s (k + 1) fun A => (Multiset.map g (a ::ₘ A)).sum * φ (a ::ₘ A)) = (↑(k + 1) + 1) * …
    simp only [Multiset.map_cons, Multiset.sum_cons, add_mul, ex_add, ex_mul, ih, sum_add_distrib, one_mul]
    --> ⊢ ((∑ x ∈ s, g x * ex s (k + 1) fun A => φ (x ::ₘ A)) + ∑ x ∈ s, ∑ a ∈ s, g a * ex s k fun A => φ (x ::ₘ a ::ₘ A)) = (↑(k + 1) * ∑ x ∈ s, g x * ex s (k + 1) fun A => φ (x ::ₘ A)) + ∑ x ∈ s, g x * ex s (k + 1) fun A => φ (x ::ₘ A)
    rw [add_comm, sum_comm, mul_sum]
    --> ⊢ ((∑ y ∈ s, ∑ x ∈ s, g y * ex s k fun A => φ (x ::ₘ y ::ₘ A)) + …) = ∑ i ∈ s, ↑(k + 1) * (g i * ex s (k + 1) fun A => φ (i ::ₘ A)) + …
    congr! 2 with a
    --> a : α;  a✝ : a ∈ s
    --> ⊢ (∑ x ∈ s, g a * ex s k fun A => φ (x ::ₘ a ::ₘ A)) = ↑(k + 1) * (g a * ex s (k + 1) fun A => φ (a ::ₘ A))
    simp only [mul_left_comm _ (g a), Nat.cast_succ, ex_succ, mul_sum, Multiset.cons_swap a]

end
end Hub.Bulk.Th
end

section -- Hub.Bulk.Colour
/-! Sums over the spins and directions of lines. -/

namespace Hub.Bulk.Th
noncomputable section
open Hub.Graph Finset

variable {α β V W : Type} [DecidableEq V] [DecidableEq W] {f : Legs → ℂ} {G H : Multiset (Line V)} {n k : ℕ} {P Q : Multiset (Sym2 V)}

def bag (g : Fin n → α) : Multiset α := ∑ l, {g l}

theorem bag_eq (g : Fin n → α) : bag g = List.ofFn g := by
  unfold bag; /-> ⊢ ∑ l, {g l} = ↑(List.ofFn g) -/ induction n <;> simp [Fin.sum_univ_succ, *]

theorem map_bag (g : Fin n → α) (φ : α → β) : (bag g).map φ = bag fun l => φ (g l) := by simp [bag_eq, Function.comp_def]

theorem mem_bag {g : Fin n → α} {a} : a ∈ bag g ↔ ∃ l, g l = a := by simp [bag_eq]

theorem card_bag (g : Fin n → α) : (bag g).card = n := by simp [bag_eq]

section
omit [DecidableEq V] [DecidableEq W]
variable {φ ψ χ : Multiset (Edge V) → ℂ}

def ends (e : Edge V) : Sym2 V := s(e.src, e.dst)

theorem ends_edgeOf (c) (a b : V) : ends (edgeOf c a b) = s(a, b) := by simp only [ends, edgeOf]; /-> ⊢ s(if c % 2 = 0 then a else b, if c % 2 = 0 then b else a) = s(a, b) -/ split <;> simp

def four : Sym2 V → AddMonoidAlgebra ℂ (Multiset (Edge V)) :=
  Sym2.lift ⟨fun a b => ∑ c : Fin 4, .single {edgeOf c a b} 1, fun a b => by simp [Fin.sum_univ_four, edgeOf]; abel⟩

def dress (φ : Multiset (Edge V) → ℂ) (P : Multiset (Sym2 V)) : ℂ := (AddMonoidAlgebra.basis _ ℂ).constr ℂ φ (P.map four).prod

theorem constr_single (G) : (AddMonoidAlgebra.basis _ ℂ).constr ℂ φ (.single G 1) = φ G := Module.Basis.constr_basis ..

theorem dress_bag (a b : Fin n → V) : dress φ (bag fun l => s(a l, b l)) = ∑ c : Fin n → Fin 4, φ (bag fun l => edgeOf (c l) (a l) (b l)) := by
  rw [dress, map_bag, bag_eq, Multiset.prod_coe, List.prod_ofFn]
  --> ⊢ (((AddMonoidAlgebra.basis (Multiset (Edge V)) ℂ).constr ℂ) φ) (∏ i, four s(a i, b i)) = …
  simp only [four, Sym2.lift_mk, Fintype.prod_sum, AddMonoidAlgebra.prod_single, prod_const_one, map_sum, constr_single, bag]

theorem exists_bag (P : Multiset (Sym2 V)) : ∃ n, ∃ a b : Fin n → V, P = bag fun l => s(a l, b l) :=
  ⟨_, fun l => (P.toList.get l).out.1, fun l => (P.toList.get l).out.2, .trans (by rw [bag_eq, List.ofFn_get, P.coe_toList])
    (congrArg bag (funext fun l => (P.toList.get l).out_eq.symm))⟩

theorem dress_zero : dress φ 0 = φ 0 := constr_single 0

theorem dress_cons (a b) : dress φ (s(a, b) ::ₘ P) = ∑ c : Fin 4, dress (fun G => φ (edgeOf c a b ::ₘ G)) P := by
  obtain ⟨n, x, y, rfl⟩ := exists_bag P
  --> n : ℕ;  x y : Fin n → V
  --> ⊢ dress φ (s(a, b) ::ₘ bag fun l => s(x l, y l)) = ∑ c, dress … (bag fun l => s(x l, y l))
  have {α} (g : Fin (n + 1) → α) : bag g = g 0 ::ₘ bag (g ·.succ) := Fin.sum_univ_succ _
  have e := dress_bag (φ := φ) (Fin.cons a x) (Fin.cons b y)
  --> e : dress φ (bag fun l => s(Fin.cons a x l, Fin.cons b y l)) = ∑ c, φ (bag fun l => edgeOf (↑(c l)) (Fin.cons a x l) (Fin.cons b y l))
  simpa [this, dress_bag, ← (Fin.consEquiv _).sum_comp, Fintype.sum_prod_type] using e

theorem dress_congr (c) (h : ∀ G, G.map ends = P → φ G = c * ψ G) : dress φ P = c * dress ψ P := by
  obtain ⟨n, x, y, rfl⟩ := exists_bag P
  --> n : ℕ;  x y : Fin n → V
  --> h : ∀ (G : Multiset (Edge V)), (Multiset.map ends G = bag fun l => s(x l, y l)) → φ G = c * ψ G
  --> ⊢ dress φ (bag fun l => s(x l, y l)) = c * dress ψ (bag fun l => s(x l, y l))
  rw [dress_bag, dress_bag, mul_sum]
  --> ⊢ ∑ c, φ (bag fun l => edgeOf (↑(c l)) (x l) (y l)) = ∑ i, c * ψ (bag fun l => edgeOf (↑(i l)) (x l) (y l))
  exact sum_congr rfl fun _ _ => h _ (by simp only [map_bag, ends_edgeOf])

theorem dress_ne (h : dress φ P ≠ 0) : ∃ G, G.map ends = P ∧ φ G ≠ 0 := by
  contrapose! h; /-> h : ∀ (G : Multiset (Edge V)), Multiset.map ends G = P → φ G = 0  ⊢ dress φ P = 0 -/ exact (dress_congr (ψ := φ) 0 (by simpa)).trans (zero_mul _)

theorem dress_add : dress (fun G => φ G + ψ G) P = dress φ P + dress ψ P := by
  obtain ⟨n, x, y, rfl⟩ := exists_bag P
  --> n : ℕ;  x y : Fin n → V
  --> ⊢ dress (fun G => φ G + ψ G) (bag fun l => s(x l, y l)) = dress φ (bag fun l => s(x l, y l)) + dress ψ (bag fun l => s(x l, y l))
  simp only [dress_bag, sum_add_distrib]

theorem dress_map (g : V → W) (φ) : dress φ (P.map (.map g)) = dress (fun G => φ (G.map (emap g))) P := by
  obtain ⟨n, x, y, rfl⟩ := exists_bag P
  --> n : ℕ;  x y : Fin n → V
  --> ⊢ dress φ (Multiset.map (Sym2.map g) (bag fun l => s(x l, y l))) = dress … (bag fun l => s(x l, y l))
  simp only [map_bag, Sym2.map_mk, dress_bag, emap, edgeOf, apply_ite g]

theorem dress_append (h : ∀ G H, G.map ends = P → H.map ends = Q → φ (G + H) = ψ G * χ H) : dress φ (P + Q) = dress ψ P * dress χ Q := by
  induction P using Multiset.induction generalizing φ ψ with
  --> h : ∀ (G H : Multiset (Edge V)), Multiset.map ends G = 0 → Multiset.map ends H = Q → φ (G + H) = ψ G * χ H
  --> ⊢ dress φ (0 + Q) = dress ψ 0 * dress χ Q
  | empty => rw [zero_add, dress_zero]; /-> ⊢ dress φ Q = ψ 0 * dress χ Q -/ exact dress_congr _ fun H e => by simpa using h 0 H rfl e
  | cons p P ih =>
    --> p : Sym2 V
    --> ih : ∀ {φ ψ : Multiset (Edge V) → ℂ}, (∀ (G H : Multiset (Edge V)), Multiset.map ends G = P → Multiset.map ends H = Q → φ (G + H) = ψ G * χ H) → dress φ (P + Q) = dress ψ P * dress χ Q
    --> h : ∀ (G H : Multiset (Edge V)), Multiset.map ends G = p ::ₘ P → Multiset.map ends H = Q → φ (G + H) = ψ G * χ H
    --> ⊢ dress φ (p ::ₘ P + Q) = dress ψ (p ::ₘ P) * dress χ Q
    cases p
    --> x✝ y✝ : V;  h : ∀ (G H : Multiset (Edge V)), Multiset.map ends G = s(x✝, y✝) ::ₘ P → …
    --> ⊢ dress φ (s(x✝, y✝) ::ₘ P + Q) = dress ψ (s(x✝, y✝) ::ₘ P) * dress χ Q
    rw [Multiset.cons_add, dress_cons, dress_cons, sum_mul]
    --> ⊢ ∑ c, dress (fun G => φ (edgeOf (↑c) x✝ y✝ ::ₘ G)) (P + Q) = ∑ i, dress (fun G => ψ (edgeOf (↑i) x✝ y✝ ::ₘ G)) P * dress χ Q
    exact sum_congr rfl fun c _ => ih fun G H a b => by rw [← Multiset.cons_add, h _ _ (by simp [a, ends_edgeOf]) b]

theorem dress_cuts : cuts P (dress φ · * dress ψ ·) = dress (cuts · (φ · * ψ ·)) P := by
  induction P using Multiset.induction generalizing φ ψ with
  --> ⊢ (cuts 0 fun x1 x2 => dress φ x1 * dress ψ x2) = dress (fun x => cuts x fun x1 x2 => φ x1 * ψ x2) 0
  | empty => simp only [dress_zero, cuts_zero]
  | cons p P ih =>
    --> p : Sym2 V
    --> ih : ∀ {φ ψ : Multiset (Edge V) → ℂ}, (cuts P fun x1 x2 => dress φ x1 * dress ψ x2) = dress (fun x => cuts x fun x1 x2 => φ x1 * ψ x2) P
    --> ⊢ (cuts (p ::ₘ P) …) = dress … (p ::ₘ P)
    cases p
    --> x✝ y✝ : V  ⊢ (cuts (s(x✝, y✝) ::ₘ P) …) = dress … (s(x✝, y✝) ::ₘ P)
    simp only [cuts_cons, dress_cons, dress_add]
    --> ⊢ ((cuts P fun B C => dress φ B * ∑ c, dress (fun G => ψ (edgeOf (↑c) x✝ y✝ ::ₘ G)) C) + cuts P fun B C => (∑ c, dress (fun G => φ (edgeOf (↑c) x✝ y✝ ::ₘ G)) B) * dress ψ C) = ∑ x, (dress (fun G => cuts G fun B C => φ B * ψ (edgeOf (↑x) x✝ y✝ ::ₘ C)) P + dress (fun G => cuts G fun B C => φ (edgeOf (↑x) x✝ y✝ ::ₘ B) * ψ C) P)
    simp only [Fin.sum_univ_four, mul_add, add_mul, cuts_add, ih]; ring

theorem dress_cum (z : φ 0 = 1) : dress (cum φ) P = cum (dress φ) P := by
  induction P using Multiset.induction with
  --> ⊢ dress (cum φ) 0 = cum (dress φ) 0
  | empty => simp only [dress_zero, cum_zero]
  | cons p P =>
    --> p : Sym2 V;  a✝ : dress (cum φ) P = cum (dress φ) P
    --> ⊢ dress (cum φ) (p ::ₘ P) = cum (dress φ) (p ::ₘ P)
    refine cuts_cancel (φ := fun P => dress _ (p ::ₘ P)) (ψ := fun P => cum _ (p ::ₘ P)) (dress_zero.trans z) fun D _ => ?_
    --> D : Multiset (Sym2 V);  x✝ : D ≤ P
    --> ⊢ (cuts D fun x1 x2 => dress (cum φ) (p ::ₘ x1) * dress φ x2) = cuts D fun x1 x2 => cum (dress φ) (p ::ₘ x1) * dress φ x2
    rw [cum_eq (dress_zero.trans z)]
    --> ⊢ (cuts D fun x1 x2 => dress (cum φ) (p ::ₘ x1) * dress φ x2) = dress φ (p ::ₘ D)
    cases p
    --> x✝ y✝ : V
    --> ⊢ (cuts D fun x1 x2 => dress (cum φ) (s(x✝, y✝) ::ₘ x1) * dress φ x2) = dress φ (s(x✝, y✝) ::ₘ D)
    simp only [dress_cons, Fin.sum_univ_four, add_mul, cuts_add, dress_cuts, cum_eq z]

end

def Z (f : Legs → ℂ) (G : Multiset (Line V)) : ℂ := graphValue (fun _ => f) G.toList

theorem Z_zero : Z (V := V) f 0 = 1 := by simp [Z, graphValue_nil]

def Allowed (k d : ℕ) : Prop := ∃ a < 5, ∃ b < 5, d = a + b ∧ (d = 0 ∨ 2 ≤ d ∧ k ≤ Numerics.bk_lim a b)

theorem Z_supp (hk : 0 < k) (h : Z (f₁ k) G ≠ 0) (v) :
    (G.map (·.1)).countP (·.dst = v) = (G.map (·.1)).countP (·.src = v) ∧ Allowed k ((G.map (·.1)).countP (·.src = v)) := by
  have e (G : Multiset (Edge V)) : G.countP (·.src = v) = legCount G v (fun _ => True) 0 + legCount G v (fun _ => True) 2 ∧
      G.countP (·.dst = v) = legCount G v (fun _ => True) 1 + legCount G v (fun _ => True) 3 := by
    unfold legCount
    --> ⊢ … = Multiset.countP (fun e => e.At 0 v ∧ (fun x => True) (e.tip (mate 0))) G + Multiset.countP (fun e => e.At 2 v ∧ (fun x => True) (e.tip (mate 2))) G ∧ … = Multiset.countP (fun e => e.At 1 v ∧ (fun x => True) (e.tip (mate 1))) G + Multiset.countP (fun e => e.At 3 v ∧ (fun x => True) (e.tip (mate 3))) G
    induction G using Multiset.induction with
    --> G : Multiset (Line V);  h : Z (f₁ k) G ≠ 0
    --> ⊢ Multiset.countP (fun x => x.src = v) 0 = Multiset.countP … 0 + Multiset.countP … 0 ∧ Multiset.countP (fun x => x.dst = v) 0 = Multiset.countP … 0 + Multiset.countP … 0
    | empty => simp
    | cons e G ih =>
      --> e : Edge V
      --> ih : Multiset.countP (fun x => x.src = v) G = Multiset.countP (fun e => e.At 0 v ∧ (fun x => True) (e.tip (mate 0))) G + Multiset.countP (fun e => e.At 2 v ∧ (fun x => True) (e.tip (mate 2))) G ∧ Multiset.countP (fun x => x.dst = v) G = Multiset.countP (fun e => e.At 1 v ∧ (fun x => True) (e.tip (mate 1))) G + Multiset.countP (fun e => e.At 3 v ∧ (fun x => True) (e.tip (mate 3))) G
      --> ⊢ Multiset.countP (fun x => x.src = v) (e ::ₘ G) = Multiset.countP … (e ::ₘ G) + Multiset.countP … (e ::ₘ G) ∧ Multiset.countP (fun x => x.dst = v) (e ::ₘ G) = Multiset.countP … (e ::ₘ G) + Multiset.countP … (e ::ₘ G)
      obtain ⟨s, _, _⟩ := e
      --> s : Fin 2  ⊢ (long)
      simp only [Multiset.countP_cons, ih]
      fin_cases s <;> simp [Edge.tip, Edge.At] <;> omega
  --> e : ∀ (G : Multiset (Edge V)), Multiset.countP (fun x => x.src = v) G = legCount G v (fun x => True) 0 + legCount G v (fun x => True) 2 ∧ Multiset.countP (fun x => x.dst = v) G = legCount G v (fun x => True) 1 + legCount G v (fun x => True) 3
  have n := not_not.1 (mt (graphValue_charged (v := v)) h)
  --> n : Neutral (legCount (↑(List.map (fun x => x.1) G.toList)) v fun x => True)
  rw [← G.coe_toList, Multiset.map_coe, (e _).1, (e _).2]
  refine ⟨by rw [n.1, n.2], by_contra fun c => h ?_⟩
  --> c : ¬Allowed k (legCount (↑(List.map (fun x => x.1) G.toList)) v (fun x => True) 0 + legCount (↑(List.map (fun x => x.1) G.toList)) v (fun x => True) 2)
  --> ⊢ Z (f₁ k) G = 0
  rw [Z, graphValue_eq, integ_congr (F' := 0)]
  --> ⊢ integ G.toList 0 = 0
  · simp [integ_eq]
  --> ⊢ ∀ (A : List (Edge V × Freq)), List.map (fun x => x.1) A = List.map (fun x => x.1) G.toList → term (fun x => f₁ k) A = 0 A
  intro A a
  --> A : List (Edge V × Freq);  a : List.map (fun x => x.1) A = List.map (fun x => x.1) G.toList
  rw [← a] at c
  --> c : ¬Allowed k (legCount (↑(List.map (fun x => x.1) A)) v (fun x => True) 0 + legCount (↑(List.map (fun x => x.1) A)) v (fun x => True) 2)
  refine mul_eq_zero_of_right _ (prod_eq_zero (mem_verts_iff (v := v).2 fun e => c ⟨0, by simp, 0, by simp [e]⟩) (if_neg fun l => ?_))
  --> l : k ≤ Numerics.bk_lim (legsAt A v 0).length (legsAt A v 2).length  ⊢ False
  simp only [(mem_tuples.1 (legsAt_mem A v) _).1] at l
  --> l : k ≤ Numerics.bk_lim (legCount (↑(List.map (fun x => x.1) A)) v (fun x => True) 0) (legCount (↑(List.map (fun x => x.1) A)) v (fun x => True) 2)
  have := (ite_ne_right_iff.1 (hk.trans_le l).ne').1
  --> this : legCount (↑(List.map (fun x => x.1) A)) v (fun x => True) 0 < 5 ∧ legCount (↑(List.map (fun x => x.1) A)) v (fun x => True) 2 < 5 ∧ 2 ≤ legCount (↑(List.map (fun x => x.1) A)) v (fun x => True) 0 + legCount (↑(List.map (fun x => x.1) A)) v (fun x => True) 2
  exact c ⟨_, this.1, _, this.2.1, rfl, .inr ⟨this.2.2, l⟩⟩

section
variable (hf : Antisym f)
include hf

theorem Z_coe (G : List (Line V)) : Z f (G : Multiset (Line V)) = graphValue (fun _ => f) G :=
  graphValue_perm (fun _ => hf) (Multiset.coe_eq_coe.1 (by simp))

theorem Z_lattice (K G) : latticeValue K f G = Z f (G.map fun e => (e, K (e.dst - e.src))) := by
  rw [latticeValue, ← Z_coe hf, ← Multiset.map_coe, G.coe_toList]

theorem Z_add (h : Disjoint (verts (G.map (·.1))) (verts (H.map (·.1)))) : Z f (G + H) = Z f G * Z f H := by
  obtain ⟨G⟩ := G; obtain ⟨H⟩ := H
  --> G H : List (Line V)
  --> h : Disjoint (verts (Multiset.map (fun x => x.1) (Quot.mk (⇑(List.isSetoid (Line V))) G))) (verts (Multiset.map (fun x => x.1) (Quot.mk (⇑(List.isSetoid (Line V))) H)))
  --> ⊢ Z f (Quot.mk (⇑(List.isSetoid (Line V))) G + Quot.mk (⇑(List.isSetoid (Line V))) H) = Z f (Quot.mk (⇑(List.isSetoid (Line V))) G) * Z f (Quot.mk (⇑(List.isSetoid (Line V))) H)
  simpa [Z_coe hf] using graphValue_append h

theorem Z_emap {ψ : V → W} (h : Set.InjOn ψ (verts (G.map (·.1)))) : Z f (G.map fun l => (emap ψ l.1, l.2)) = Z f G := by
  obtain ⟨G⟩ := G
  --> G : List (Line V)
  --> h : Set.InjOn ψ ↑(verts (Multiset.map (fun x => x.1) (Quot.mk (⇑(List.isSetoid (Line V))) G)))
  --> ⊢ Z f (Multiset.map (fun l => (emap ψ l.1, l.2)) (Quot.mk (⇑(List.isSetoid (Line V))) G)) = Z f (Quot.mk (⇑(List.isSetoid (Line V))) G)
  simpa [Z_coe hf] using graphValue_emap _ h

theorem Z_bag (g : Fin n → Line V) : Z f (bag g) =
    ∑ ν : Fin n → Freq, term (fun _ => f) (.ofFn fun l => ((g l).1, ν l)) * ∏ l, (g l).2 (ν l) := by
  rw [bag_eq, Z_coe hf, graphValue_eq, integ_eq, List.length_ofFn, sum_lists]
  --> ⊢ ∑ v ∈ Fintype.piFinset fun x => univ, (List.zipWith (fun l n => l.2 n) (List.ofFn g) (List.ofFn v)).prod * term (fun x => f) ((List.map (fun x => x.1) (List.ofFn g)).zip (List.ofFn v)) = …
  refine sum_congr (by simp) fun ν _ => ?_
  --> ν : Fin n → Freq;  x✝ : ν ∈ univ
  --> ⊢ (List.zipWith (fun l n => l.2 n) (List.ofFn g) (List.ofFn ν)).prod * term (fun x => f) (… (List.ofFn ν)) = …
  rw [mul_comm, ← List.prod_ofFn]
  --> ⊢ … * (List.zipWith (fun l n => l.2 n) (List.ofFn g) (List.ofFn ν)).prod = … * (List.ofFn fun l => (g l).2 (ν l)).prod
  congr 2 <;> apply List.ext_getElem <;> simp

end

def dressed (k : ℕ) (κ : V → V → Freq → ℂ) : Multiset (Sym2 V) → ℂ := dress fun G => Z (f₁ k) (G.map fun e => (e, κ e.src e.dst))

theorem dressed_zero {κ} : dressed (V := V) k κ 0 = 1 := dress_zero.trans Z_zero

theorem verts_ends {G : Multiset (Edge V)} {v} : v ∈ verts G ↔ ∃ p ∈ G.map ends, v ∈ p := by simp [mem_verts, ends, eq_comm (a := v)]

theorem dressed_add {κ} (h : ∀ v, (∃ p ∈ P, v ∈ p) → ¬∃ p ∈ Q, v ∈ p) : dressed k κ (P + Q) = dressed k κ P * dressed k κ Q :=
  dress_append fun G H a b => by
    --> ⊢ Z (f₁ k) (Multiset.map (fun e => (e, κ e.src e.dst)) (G + H)) = Z (f₁ k) (Multiset.map (fun e => (e, κ e.src e.dst)) G) * Z (f₁ k) (Multiset.map (fun e => (e, κ e.src e.dst)) H)
    rw [Multiset.map_add, Z_add (f₁_antisym k)]
    --> ⊢ Disjoint (verts (Multiset.map (fun x => x.1) …)) (verts (Multiset.map (fun x => x.1) …))
    simpa only [Multiset.map_map, Function.comp, Multiset.map_id', disjoint_left, verts_ends, a, b]

theorem dressed_map {κ} (g : V → W) (h : Set.InjOn g {v | ∃ p ∈ P, v ∈ p}) :
    dressed k κ (P.map (.map g)) = dressed k (fun a b => κ (g a) (g b)) P := by
  refine (dress_map ..).trans ((dress_congr 1 fun G a => ?_).trans (one_mul _))
  --> G : Multiset (Edge V);  a : Multiset.map ends G = P
  --> ⊢ Z (f₁ k) (Multiset.map (fun e => (e, κ e.src e.dst)) (Multiset.map (emap g) G)) = 1 * Z (f₁ k) (Multiset.map (fun e => (e, (fun a b => κ (g a) (g b)) e.src e.dst)) G)
  rw [one_mul, ← Z_emap (f₁_antisym k) (ψ := g) (h.mono fun v m => a ▸ verts_ends.1 (by simpa using m))]
  --> ⊢ … = Z (f₁ k) (Multiset.map (fun l => (emap g l.1, l.2)) …)
  simp only [Multiset.map_map]; /-> ⊢ Z (f₁ k) (Multiset.map ((fun e => (e, κ e.src e.dst)) ∘ emap g) G) = Z (f₁ k) (Multiset.map ((fun x => (emap g x.1, x.2)) ∘ fun x => (x, κ (g x.src) (g x.dst))) G) -/ rfl

end
end Hub.Bulk.Th
end

section -- Hub.Bulk.Known
/-! The legs of a vertex whose frequencies have been chosen. -/

namespace Hub.Bulk.Fl
noncomputable section
open Finset Numerics Oracle Function

variable {R : Type} [AddCommMonoid R] {s u l i j m y w w0 w1 w2 w3 w4 : ℕ} {ν μ : ℕ → Freq} {n : Freq} {g : Freq → R}

def known (s u l : ℕ) (ν : ℕ → Freq) (g : Freq → R) : R := ∑ j ∈ Ico l (bk_k s) with Touch s u j, g (outAt s ν u j)

def owed (s u l : ℕ) (ν : ℕ → Freq) : ℤ := centre (-known s u l ν mom)

theorem known_congr (h : ∀ j, l ≤ j → μ j = ν j) : known s u l μ g = known s u l ν g :=
  sum_congr rfl (by simp +contextual [outAt, h])

theorem known_update (h : l < bk_k s) : known s u l (update ν l n) g = known s u (l + 1) ν g + if Touch s u l then g (if bk_a s l = u then n else -1 - n) else 0 := by
  rw [← known_congr (μ := update ν l n) (l := l + 1) fun j h => update_of_ne (by omega) ..]
  --> ⊢ known s u l (update ν l n) g = known s u (l + 1) (update ν l n) g + …
  simp only [known, sum_filter]; /-> ⊢ (∑ a ∈ Ico l (bk_k s), if Touch s u a then g (outAt s (update ν l n) u a) else 0) = (∑ a ∈ Ico (l + 1) (bk_k s), if Touch s u a then g (outAt s (update ν l n) u a) else 0) + … -/ rw [sum_eq_sum_Ico_succ_bot h, add_comm, outAt, update_self]

theorem known_emit (h : l < bk_k s) (a : bk_a s l = u) : known s u l (update ν l n) g = known s u (l + 1) ν g + g n := by simp [known_update h, a, Touch]

theorem owed_emit (h : l < bk_k s) (a : bk_a s l = u) : owed s u l (update ν l n) = centre (owed s u (l + 1) ν - mom n) := by
  simp only [owed, known_emit h a, centre_def]; /-> ⊢ (-(known s u (l + 1) ν mom + mom n) + 2 ^ 56) % 2 ^ 57 - 2 ^ 56 = ((-known s u (l + 1) ν mom + 2 ^ 56) % 2 ^ 57 - 2 ^ 56 - mom n + 2 ^ 56) % 2 ^ 57 - 2 ^ 56 -/ omega

theorem known_mom : known s u l ν mom = (2 * known s u l ν ZMod.val + known s u l ν 1 : ℕ) := by
  simp only [known, mom, sum_add_distrib, mul_sum, Pi.one_apply]; /-> ⊢ ∑ x ∈ Ico l (bk_k s) with Touch s u x, 2 * ↑(ZMod.val (outAt s ν u x)) + ∑ x ∈ Ico l (bk_k s) with Touch s u x, 1 = ↑(∑ i ∈ Ico l (bk_k s) with Touch s u i, 2 * ZMod.val (outAt s ν u i) + ∑ x ∈ Ico l (bk_k s) with Touch s u x, 1) -/ norm_cast

theorem digit_add (hi : i < 4) (hj : j < 4) (h : vx_digit w i = 0) (hm : m < 65536) : vx_digit (w + m * bk_two (i * 16)) j = if j = i then m else vx_digit w j := by
  interval_cases i <;> interval_cases j <;> simp [vx_digit, bk_two] at h ⊢ <;> omega

structure Store (s l w0 w1 w2 w3 w4 : ℕ) (ν : ℕ → Freq) : Prop where
  above : ∀ j < bk_k s, l ≤ j → Digit (bk_get w0 w1 w2 w3 w4 j) (ν j)
  below : ∀ j < l, bk_get w0 w1 w2 w3 w4 j = 0
  last : l < bk_k s → (ν (bk_k s - 1)).val = level (ν (bk_k s - 1))

theorem Store.out (H : Store s l w0 w1 w2 w3 w4 ν) (h : j ∈ {j ∈ Ico l (bk_k s) | Touch s u j}) : Digit (digit (outAt s ν u j)) (outAt s ν u j) := by
  rw [mem_filter, mem_Ico] at h; /-> h : (l ≤ j ∧ j < bk_k s) ∧ Touch s u j -/ exact ⟨rfl, level_outAt.trans_lt (H.1 j h.1.2 h.1.1).2⟩

theorem Store.le (H : Store s l w0 w1 w2 w3 w4 ν) (u) : known s u l ν digit ≤ 65535 * known s u l ν 1 := by
  rw [known, known, mul_sum]; /-> ⊢ ∑ j ∈ Ico l (bk_k s) with Touch s u j, digit (outAt s ν u j) ≤ ∑ i ∈ Ico l (bk_k s) with Touch s u i, 65535 * 1 (outAt s ν u i) -/ exact sum_le_sum fun _ h => Nat.le_of_lt_succ (H.out h).mem.2

theorem tilt_sum (h) (A : Finset ℕ) (n c : ℕ → ℕ) : bk_tilt h (∑ l ∈ A, n l) (∑ l ∈ A, c l) ≤ ∑ l ∈ A, bk_tilt h (n l) (c l) := by
  induction A using Finset.cons_induction with
  --> ⊢ bk_tilt h (∑ l ∈ ∅, n l) (∑ l ∈ ∅, c l) ≤ ∑ l ∈ ∅, bk_tilt h (n l) (c l)
  | empty => simp [bk_tilt]
  | cons l A _ ih =>
    --> l : ℕ;  h✝ : l ∉ A;  ih : bk_tilt h (∑ l ∈ A, n l) (∑ l ∈ A, c l) ≤ ∑ l ∈ A, bk_tilt h (n l) (c l)
    --> ⊢ bk_tilt h (∑ l ∈ cons l A h✝, n l) (∑ l ∈ cons l A h✝, c l) ≤ ∑ l ∈ cons l A h✝, bk_tilt h (n l) (c l)
    simp only [sum_cons]; grw [← ih]; clear ih
    --> ⊢ bk_tilt h (n l + ∑ l ∈ A, n l) (c l + ∑ l ∈ A, c l) ≤ bk_tilt h (n l) (c l) + bk_tilt h (∑ l ∈ A, n l) (∑ l ∈ A, c l)
    generalize ∑ l ∈ A, c l = x
    --> x : ℕ
    --> ⊢ bk_tilt h (n l + ∑ l ∈ A, n l) (c l + x) ≤ bk_tilt h (n l) (c l) + bk_tilt h (∑ l ∈ A, n l) x
    have := Nat.mul_le_mul_left (bk_tilts h 0) (by omega : min (c l + x) (bk_tilts h 5) ≤ min (c l) (bk_tilts h 5) + min x (bk_tilts h 5))
    --> this : bk_tilts h 0 * min (c l + x) (bk_tilts h 5) ≤ bk_tilts h 0 * (min (c l) (bk_tilts h 5) + min x (bk_tilts h 5))
    simp only [bk_tilt, add_mul, mul_add] at this ⊢; omega

theorem centre_spec (K) : 2 ^ 57 ∣ centre K - K ∧ (centre K).natAbs ≤ 2 ^ 56 := by rw [centre_def]; /-> ⊢ 2 ^ 57 ∣ (K + 2 ^ 56) % 2 ^ 57 - 2 ^ 56 - K ∧ ((K + 2 ^ 56) % 2 ^ 57 - 2 ^ 56).natAbs ≤ 2 ^ 56 -/ omega

theorem partner {A : Finset ℕ} (h : centre (-∑ j ∈ A, mom (ν j)) = 0) (c : #A ≤ 12) (m : l ∈ A) (p : 512 ≤ level (ν l)) : ∃ j ∈ A.erase l, 45 ≤ level (ν j) := by
  by_contra! b
  --> b : ∀ j ∈ A.erase l, level (ν j) < 45  ⊢ False
  choose x e a d using fun j => (⟨_, level_eq (ν j), centre_spec _⟩ : ∃ x : ℤ, level (ν j) = x.natAbs / 2 ∧ 2 ^ 57 ∣ x - mom (ν j) ∧ x.natAbs ≤ 2 ^ 56)
  --> x : ℕ → ℤ;  e : ∀ (j : ℕ), level (ν j) = (x j).natAbs / 2;  a : ∀ (j : ℕ), 2 ^ 57 ∣ x j - mom (ν j)
  --> d : ∀ (j : ℕ), (x j).natAbs ≤ 2 ^ 56
  replace a := (dvd_sum (s := A) fun j _ => a j).add (centre_spec (-∑ j ∈ A, mom (ν j))).1
  --> a : 2 ^ 57 ∣ ∑ i ∈ A, (x i - mom (ν i)) + (centre (-∑ j ∈ A, mom (ν j)) - -∑ j ∈ A, mom (ν j))
  rw [h, sum_sub_distrib, zero_sub, neg_neg, sub_add_cancel, ← add_sum_erase _ x m] at a
  --> a : 2 ^ 57 ∣ x l + ∑ x_1 ∈ A.erase l, x x_1
  have t := (Int.natAbs_sum_le _ x).trans (sum_le_card_nsmul (A.erase l) _ 89 fun j m => by have := e j; have := b j m; clear a; /-> j : ℕ;  m : j ∈ A.erase l;  this✝ : level (ν j) = (x j).natAbs / 2;  this : level (ν j) < 45  ⊢ (x j).natAbs ≤ 89 -/ omega)
  --> t : (∑ i ∈ A.erase l, x i).natAbs ≤ #(A.erase l) • 89
  rw [card_erase_of_mem m, smul_eq_mul] at t
  --> t : (∑ i ∈ A.erase l, x i).natAbs ≤ (#A - 1) * 89
  specialize e l; specialize d l
  --> e : level (ν l) = (x l).natAbs / 2;  d : (x l).natAbs ≤ 2 ^ 56
  replace a := Int.eq_zero_of_dvd_of_natAbs_lt_natAbs a (by clear a; /-> ⊢ (x l + ∑ x_1 ∈ A.erase l, x x_1).natAbs < (2 ^ 57).natAbs -/ omega)
  --> a : x l + ∑ x_1 ∈ A.erase l, x x_1 = 0
  omega

theorem tAnyGo_le (a) (h : y ≤ i ∧ i < y + m) : bk_tAnyGo y a m ≤ bk_cAny i a + bk_need i := by
  fun_induction bk_tAnyGo y a m with
  --> h : y✝ ≤ i ∧ i < y✝ + 0  ⊢ 9999 ≤ bk_cAny i a + bk_need i
  | case1 => omega
  --> h✝ : ¬n✝ = 0
  --> ih1✝ : y + 1 ≤ i ∧ i < y + 1 + (n✝ - 1) → bk_tAnyGo (y + 1) a (n✝ - 1) ≤ bk_cAny i a + bk_need i
  --> h : y ≤ i ∧ i < y + n✝
  --> ⊢ min (bk_tAnyGo (y + 1) a (n✝ - 1)) (bk_cAny y a + bk_need y) ≤ bk_cAny i a + bk_need i
  | case2 y => by_cases e : y = i; /-> e : y = i -/ exacts [e ▸ min_le_right .., by omega]

variable (S : Skel s)
include S

theorem Store.put (H : Store s (l + 1) w0 w1 w2 w3 w4 ν) (h : l < bk_k s) (D : Digit m n) (p : ¬(m < 32768 ∧ l + 1 = bk_k s)) :
    let f (i w) := if l / 4 = i then w + m * bk_two (l % 4 * 16) else w; Store s l (f 0 w0) (f 1 w1) (f 2 w2) (f 3 w3) (f 4 w4) (update ν l n) := by
  intro f
  --> f : ℕ → ℕ → ℕ  ⊢ Store s l (f 0 w0) (f 1 w1) (f 2 w2) (f 3 w3) (f 4 w4) (update ν l n)
  have k := S.k_le
  --> k : bk_k s ≤ 18
  have (j) (hj : j < bk_k s) : bk_get (f 0 w0) (f 1 w1) (f 2 w2) (f 3 w3) (f 4 w4) j = if j = l then m else bk_get w0 w1 w2 w3 w4 j := by
    have z := H.2 l l.lt_succ_self
    --> z : bk_get w0 w1 w2 w3 w4 l = 0
    have := D.mem.2
    --> this : m < 65536
    unfold bk_get; split_ifs <;> dsimp only [f] <;> split <;> (try first | with_reducible rfl | omega) <;>
      simp (disch := omega) only [bk_get, if_pos, if_neg] at z <;> rw [digit_add (by omega) (by omega) z this] <;> first | exact if_pos (by omega) | exact if_neg (by omega)
  refine ⟨fun j a b => ?_, fun j a => by rw [this j (by omega), if_neg a.ne, H.2 j (by omega)], fun _ => ?_⟩
  --> j : ℕ;  a : j < bk_k s;  b : l ≤ j
  --> ⊢ Digit (bk_get (f 0 w0) (f 1 w1) (f 2 w2) (f 3 w3) (f 4 w4) j) (update ν l n j)
  · rw [this j a, update_apply]; split; /-> h✝ : j = l  ⊢ Digit m n -/ exacts [D, H.1 j a (by omega)]
  --> ⊢ ZMod.val (update ν l n (bk_k s - 1)) = level (update ν l n (bk_k s - 1))
  · rw [update_apply]; split; /-> h✝ : bk_k s - 1 = l  ⊢ ZMod.val n = level n -/ exacts [not_not.1 (mt D.neg.2 (by omega)), H.3 (by omega)]

theorem known_lo : known s u (bk_lo s u) ν g = ∑ j ∈ range (bk_k s) with Touch s u j, g (outAt s ν u j) := by
  rw [known]; congr 1; ext j
  --> j : ℕ  ⊢ j ∈ {j ∈ Ico (bk_lo s u) (bk_k s) | Touch s u j} ↔ j ∈ {j ∈ range (bk_k s) | Touch s u j}
  simp only [mem_filter, mem_Ico, mem_range]
  --> ⊢ (bk_lo s u ≤ j ∧ j < bk_k s) ∧ Touch s u j ↔ j < bk_k s ∧ Touch s u j
  exact and_congr_left fun h => and_iff_right (not_lt.1 (Cd.untouched S · h))

variable (hu : u < bk_nv s)
include hu

theorem known_count (ν) (a : bk_lo s u ≤ l) (b : l ≤ bk_lo s (u + 1)) : known s u l ν 1 + (l - bk_lo s u) = 2 * bk_h s u + 4 := by
  induction l, a using Nat.le_induction generalizing ν with
  --> b : bk_lo s u ≤ bk_lo s (u + 1)
  --> ⊢ known s u (bk_lo s u) ν 1 + (bk_lo s u - bk_lo s u) = 2 * bk_h s u + 4
  | base => rw [known_lo S, ← (deg_eq S hu).1, sum_filter, Nat.sub_self]; /-> ⊢ (∑ a ∈ range (bk_k s), if Touch s u a then 1 (outAt s ν u a) else 0) + 0 = bk_deg s u -/ rfl
  | succ l a ih =>
    --> ih : ∀ (ν : ℕ → Freq), l ≤ bk_lo s (u + 1) → known s u l ν 1 + (l - bk_lo s u) = 2 * bk_h s u + 4
    --> b : l + 1 ≤ bk_lo s (u + 1)  ⊢ known s u (l + 1) ν 1 + (l + 1 - bk_lo s u) = 2 * bk_h s u + 4
    have h : l < bk_k s := b.trans (lo_le ..)
    rw [← ih (update ν l 0) (by omega), known_emit h ((emitter_iff S h).2 ⟨a, b⟩), Pi.one_apply]; /-> ⊢ known s u (l + 1) ν 1 + (l + 1 - bk_lo s u) = known s u (l + 1) ν 1 + 1 + (l - bk_lo s u) -/ omega

theorem Store.owed (H : Store s l w0 w1 w2 w3 w4 ν) (a : bk_lo s u ≤ l) (b : l ≤ bk_lo s (u + 1)) (h : y + 2 * known s u l ν digit = 1048576 + 65535 * known s u l ν 1) :
    bk_dist y 1048576 = (owed s u l ν).natAbs ∧ (y < 1048576 ↔ owed s u l ν < 0) ∧ (y = 1048576 ↔ owed s u l ν = 0) := by
  have : (2 ^ 57 : ℤ) ∣ 2 * (known s u l ν digit : ℕ) - 65535 * (known s u l ν 1 : ℕ) - known s u l ν mom := by
    simp only [known, Nat.cast_sum, mul_sum, ← sum_sub_distrib, Pi.one_apply, Nat.cast_one, mul_one]
    --> ⊢ 2 ^ 57 ∣ ∑ x ∈ Ico l (bk_k s) with Touch s u x, (2 * ↑(digit (outAt s ν u x)) - 65535 - mom (outAt s ν u x))
    exact dvd_sum fun _ h => Int.dvd_of_emod_eq_zero (mom_digit (H.out h))
  have e : Fl.owed s u l ν = y - 1048576 := by
    have := H.le u; have := known_count S hu ν a b; have := deg_eq S hu; rw [Fl.owed, centre_def]; /-> this✝¹ : known s u l ν digit ≤ 65535 * known s u l ν 1;  this✝ : known s u l ν 1 + (l - bk_lo s u) = 2 * bk_h s u + 4;  this : bk_deg s u = 2 * bk_h s u + 4 ∧ bk_h s u < 5  ⊢ (-known s u l ν mom + 2 ^ 56) % 2 ^ 57 - 2 ^ 56 = ↑y - 1048576 -/ omega
  clear * - e; rw [bk_dist]; /-> ⊢ y - 1048576 + (1048576 - y) = (Fl.owed s u l ν).natAbs ∧ … -/ omega

theorem tAny_le [C : Fact NumBkCell.Facts] (h : owed s u (bk_lo s u) ν = 0) (a) :
    bk_tAny (bk_h s u) a ≤ bk_cAny (sheet s ν u) a + ∑ l ∈ range (bk_k s) with Touch s u l, tilt (bk_h s u) (ν l) := by
  obtain ⟨e1, e2, e3⟩ := sheet_fields s ν u
  --> e1 : sheet s ν u / 30 = bk_h s u
  --> e2 : sheet s ν u % 30 / 3 = min (∑ l ∈ range (bk_k s) with Touch s u l, (1 - level (ν l))) 9
  --> e3 : sheet s ν u % 30 % 3 = bk_zone (bk_h s u) (∑ l ∈ range (bk_k s) with Touch s u l, legCost (ν l))
  obtain ⟨c, d⟩ := deg_eq S hu
  --> c : bk_deg s u = 2 * bk_h s u + 4;  d : bk_h s u < 5
  grw [bk_tAny, tAnyGo_le (i := sheet s ν u) a (by omega), add_le_add_iff_left]
  --> ⊢ bk_need (sheet s ν u) ≤ ∑ l ∈ range (bk_k s) with Touch s u l, tilt (bk_h s u) (ν l)
  rw [bk_deg, ← card_filter] at c
  --> c : #({i ∈ range (bk_k s) | bk_a s i = u ∨ bk_b s i = u}) = 2 * bk_h s u + 4
  rw [owed, known_lo S] at h
  --> h : centre (-∑ j ∈ range (bk_k s) with Touch s u j, mom (outAt s ν u j)) = 0
  rw [Nat.mod_mod_of_dvd _ (by simp)] at e3
  --> e3 : sheet s ν u % 3 = bk_zone (bk_h s u) (∑ l ∈ range (bk_k s) with Touch s u l, legCost (ν l))
  simp only [bk_need, e1, e2, e3]; clear e1 e2 e3
  --> ⊢ (if min (∑ l ∈ range (bk_k s) with Touch s u l, (1 - level (ν l))) 9 = 9 then 0 else min (bk_cap (bk_h s u)) (bk_tilt (bk_h s u) (2 * bk_h s u + 4 - min (∑ l ∈ range (bk_k s) with Touch s u l, (1 - level (ν l))) 9) (if bk_zone (bk_h s u) (∑ l ∈ range (bk_k s) with Touch s u l, legCost (ν l)) = 0 then 0 else bk_tilts (bk_h s u) (3 + bk_zone (bk_h s u) (∑ l ∈ range (bk_k s) with Touch s u l, legCost (ν l)))))) ≤ …
  generalize filter (Touch s u) (range (bk_k s)) = A, bk_h s u = H at *
  --> A : Finset ℕ;  H : ℕ;  h : centre (-∑ j ∈ A, mom (outAt s ν u j)) = 0;  c : #A = 2 * H + 4;  d : H < 5
  --> ⊢ (if min (∑ l ∈ A, (1 - level (ν l))) 9 = 9 then 0 else min (bk_cap H) (bk_tilt H (2 * H + 4 - min (∑ l ∈ A, (1 - level (ν l))) 9) (if bk_zone H (∑ l ∈ A, legCost (ν l)) = 0 then 0 else bk_tilts H (3 + bk_zone H (∑ l ∈ A, legCost (ν l)))))) ≤ ∑ l ∈ A, tilt H (ν l)
  have T (l) := tilt_min H l ▸ C.1.2.2.2.1 H d (min l 32764) (by omega)
  --> T : ∀ (l : ℕ), bk_tiltAt H l < 1000 ∧ (min l 32764 < 45 ∨ bk_cap H ≤ bk_tilts H 2 + bk_tiltAt H l)
  refine (apply_ite (· ≤ _) ..).mpr (ite_prop_iff_and.2 ⟨by simp, fun n => ?_⟩)
  --> n : ¬min (∑ l ∈ A, (1 - level (ν l))) 9 = 9  ⊢ … ≤ ∑ l ∈ A, tilt H (ν l)
  by_cases! p : ∀ l ∈ A, bk_tilt H (min (level (ν l)) 1) (legCost (ν l)) ≤ tilt H (ν l)
  --> p : ∀ l ∈ A, bk_tilt H (min (level (ν l)) 1) (legCost (ν l)) ≤ tilt H (ν l)
  · have : ∑ l ∈ A, min (level (ν l)) 1 + ∑ l ∈ A, (1 - level (ν l)) = #A := by rw [← sum_add_distrib, card_eq_sum_ones]; /-> ⊢ ∑ x ∈ A, (min (level (ν x)) 1 + (1 - level (ν x))) = ∑ x ∈ A, 1 -/ exact sum_congr rfl (by omega)
    grw [min_le_right (bk_cap H), ← sum_le_sum p, ← tilt_sum, show 2 * H + 4 - _ = ∑ l ∈ A, min (level (ν l)) 1 by omega, bk_tilt, bk_tilt]
    --> ⊢ (bk_tilts H 0 * min … (bk_tilts H 5) + 7 - (∑ l ∈ A, min (level (ν l)) 1) * bk_tilts H 1) / 8 + (∑ l ∈ A, min (level (ν l)) 1) * bk_tilts H 3 ≤ (bk_tilts H 0 * min (∑ l ∈ A, legCost (ν l)) (bk_tilts H 5) + 7 - (∑ l ∈ A, min (level (ν l)) 1) * bk_tilts H 1) / 8 + (∑ l ∈ A, min (level (ν l)) 1) * bk_tilts H 3
    gcongr (_ * ?_ + 7 - _) / 8 + _
    --> ⊢ min (if bk_zone H (∑ l ∈ A, legCost (ν l)) = 0 then 0 else bk_tilts H (3 + bk_zone H (∑ l ∈ A, legCost (ν l)))) (bk_tilts H 5) ≤ min (∑ l ∈ A, legCost (ν l)) (bk_tilts H 5)
    clear * -; unfold bk_zone; /-> ⊢ min (if (if ∑ l ∈ A, legCost (ν l) < bk_tilts H 4 then 0 else if ∑ l ∈ A, legCost (ν l) < bk_tilts H 5 then 1 else 2) = 0 then 0 else bk_tilts H (3 + if ∑ l ∈ A, legCost (ν l) < bk_tilts H 4 then 0 else if ∑ l ∈ A, legCost (ν l) < bk_tilts H 5 then 1 else 2)) (bk_tilts H 5) ≤ … -/ split_ifs <;> first | contradiction | simp only [Nat.reduceAdd, Nat.zero_min]; omega
  --> p : ∃ l ∈ A, tilt H (ν l) < bk_tilt H (min (level (ν l)) 1) (legCost (ν l))
  obtain ⟨l, m, p⟩ := p
  --> l : ℕ;  m : l ∈ A;  p : tilt H (ν l) < bk_tilt H (min (level (ν l)) 1) (legCost (ν l))
  replace p : 512 ≤ level (ν l) ∧ tilt H (ν l) = bk_tilts H 2 := by
    have := (T (level (ν l))).1
    --> this : bk_tiltAt H (level (ν l)) < 1000
    simp only [tilt, bk_tiltAt, ← legCost.eq_1] at p this ⊢; clear * - p this; split_ifs at * <;> omega
  obtain ⟨j, b, e⟩ := partner h (by omega) m (p.1.trans level_outAt.ge)
  --> j : ℕ;  b : j ∈ A.erase l;  e : 45 ≤ level (outAt s ν u j)
  rw [level_outAt] at e
  --> e : 45 ≤ level (ν j)
  grw [min_le_left, ← add_sum_erase _ _ m, ← single_le_sum (by simp) b, p.2]
  --> ⊢ bk_cap H ≤ bk_tilts H 2 + tilt H (ν j)
  exact (T _).2.resolve_left (by omega)

theorem owed_zero [Ready] (m : μ ∈ funs univ (bk_lo s u) ν) (h : flowSum s μ ≠ 0) : owed s u (bk_lo s u) ν = 0 := by
  have a : M ∣ known s u (bk_lo s u) μ ZMod.val + (bk_h s u + 2) := by
    rw [← ZMod.natCast_eq_zero_iff, ← conserved S h hu, known_lo S]; /-> ⊢ ↑(∑ j ∈ range (bk_k s) with Touch s u j, ZMod.val (outAt s μ u j) + (bk_h s u + 2)) = (∑ l ∈ range (bk_k s) with bk_a s l = u ∨ bk_b s l = u, if bk_a s l = u then μ l else -1 - μ l) + (↑(bk_h s u) + 2) -/ simp [outAt]
  have := known_count S hu μ le_rfl (lo_mono s u.le_succ)
  --> this : known s u (bk_lo s u) μ 1 + (bk_lo s u - bk_lo s u) = 2 * bk_h s u + 4
  rw [owed, ← known_congr (mem_funs.1 m).2, known_mom, centre_def]
  --> ⊢ (-↑(2 * known s u (bk_lo s u) μ ZMod.val + known s u (bk_lo s u) μ 1) + 2 ^ 56) % 2 ^ 57 - 2 ^ 56 = 0
  generalize known s u _ μ ZMod.val = x at *; rw [M_lit] at a; /-> x : ℕ;  a : 72057594037927936 ∣ x + (bk_h s u + 2)  ⊢ (-↑(2 * x + known s u (bk_lo s u) μ 1) + 2 ^ 56) % 2 ^ 57 - 2 ^ 56 = 0 -/ omega

end
end Hub.Bulk.Fl
end

section -- Hub.Bulk.Flow
/-! The sum over the flows of a graph. -/

namespace Hub.Bulk
noncomputable section
open Finset Numerics Oracle Prob Chance Function

namespace Fl
variable (s : ℕ) (P : (ℕ → Freq) → Prop) [DecidablePred P] (u l : ℕ) (ν : ℕ → Freq)

def cost (w : ℕ) : ℝ := if u < w then bk_cAny (sheet s ν w) (bk_in s w) else
  bk_tAny (bk_h s w) (bk_in s w) - (known s w l ν (tilt (bk_h s w)) : ℕ) + if w < u then (bk_open s w (bk_lo s (w + 1)) : ℝ) else 0

def leaf : ℝ := if (ν (bk_k s - 1)).val = level (ν (bk_k s - 1)) ∧ ¬P ν then flowSum s ν else 0

def val : ℝ := (∑ μ ∈ funs univ l ν, leaf s P μ) / (bk_tight s * ρ (-3072) ^ bk_nv s * (∏ j ∈ Ico l (bk_k s), env (ν j)) * ρ (∑ w ∈ range (bk_nv s), cost s u l ν w - 1024 * l))

def Claim : Prop := (∀ ν, val s P u l ν ≤ ρ (left (bk_shape s u l) (owed s u l ν))) ∧ ∀ fuel > u + l, ∀ {w0 w1 w2 w3 w4 ν y z due paid}, Store s l w0 w1 w2 w3 w4 ν →
  y + 2 * known s u l ν digit = 1048576 + 65535 * known s u l ν 1 → z = bk_h s u + 2 + known s u l ν (fun n => bk_info (bk_h s u) (digit n)) →
  paid ≤ due + left (bk_shape s u l) (owed s u l ν) → ∀ zm th, Good (fun d c b => bk_flow d fuel s u l w0 w1 w2 w3 w4 y z due paid zm th c b) (ρ due * val s P u l ν / ρ paid)

variable {s P u l ν} {n : Freq}

theorem good_pay {X v} {due t paid : ℕ} (h : Good X (v / ρ t)) (a : paid ≤ due + t) : Good (fun d c => X d (c + (due + t - paid))) (ρ due * v / ρ paid) :=
  (h.imp (by rw [Nat.cast_add, rho_add, mul_div_mul_left]; positivity)).shift_sub a

variable [Ready]

theorem left_zero : left 0 0 = 0 := by
  have := Ready.cell.1.1.1
  --> this : 0 < bk_shapes
  rw [left, Int.natAbs_zero, Ready.cell.1.2.1.2.2.1, bk_cell, bk_tot, if_pos ⟨by bk_row; simp [Ready.cell.1.1.2.1], by rw [lists_eq]; /-> ⊢ 97275 + 33 * 0 - 0 < 97243 + 33 * bk_shapes -/ omega⟩]
  --> ⊢ bk_base (97275 + 33 * 0 - 0) 0 = 0
  bk_row; /-> this✝ : bk_lists = 97243 + 33 * bk_shapes  ⊢ bk_cellCost ((97275 - 97243) / 33) (32 - (97275 - 97243) % 33) 0 = 0 -/ simp [bk_cellCost]

variable (S : Skel s)
include S

theorem shape_lt (h : l ≤ bk_k s) : bk_shape s u l < bk_shapes := by
  rw [bk_shape]; split; /-> h✝ : l ≤ bk_lo s u  ⊢ 0 < bk_shapes -/ exacts [Ready.cell.1.1.1, (Ready.cell.1.1.2.2 s S.lt _ (by omega)).1]

theorem profile_eq (h : l < bk_k s) : bk_profile s l < 25 ∧ bk_profile s l / 5 = bk_h s (bk_a s l) ∧ bk_profile s l % 5 = bk_h s (bk_b s l) := by
  obtain ⟨a, b, -⟩ := S.ends l h
  --> a : bk_b s l < bk_a s l;  b : bk_a s l < bk_nv s
  have := deg_eq S b; have := deg_eq S (a.trans b); rw [bk_profile]; /-> this✝ : bk_deg s (bk_a s l) = 2 * bk_h s (bk_a s l) + 4 ∧ bk_h s (bk_a s l) < 5;  this : bk_deg s (bk_b s l) = 2 * bk_h s (bk_b s l) + 4 ∧ bk_h s (bk_b s l) < 5  ⊢ 5 * bk_h s (bk_a s l) + bk_h s (bk_b s l) < 25 ∧ (5 * bk_h s (bk_a s l) + bk_h s (bk_b s l)) / 5 = bk_h s (bk_a s l) ∧ (5 * bk_h s (bk_a s l) + bk_h s (bk_b s l)) % 5 = bk_h s (bk_b s l) -/ omega

theorem val_step (h : l < bk_k s) (a : bk_a s l = u) : val s P u (l + 1) ν = ∑ n, wt (bk_profile s l) n * val s P u l (update ν l n) := by
  obtain ⟨b, hu, -⟩ := S.ends l h
  --> b : bk_b s l < bk_a s l;  hu : bk_a s l < bk_nv s
  rw [val, sum_funs_succ, sum_div]; refine sum_congr rfl fun n _ => ?_
  --> n : Freq;  x✝ : n ∈ univ
  --> ⊢ (∑ y ∈ funs univ l (update ν l n), leaf s P y) / ((bk_tight s * ρ (-3072) ^ bk_nv s * ∏ j ∈ Ico (l + 1) (bk_k s), env (ν j)) * ρ (∑ w ∈ range (bk_nv s), cost s u (l + 1) ν w - 1024 * ↑(l + 1))) = …
  have (w : _) : cost s u l (update ν l n) w = cost s u (l + 1) ν w - ite (bk_a s l = w) (tilt (bk_h s w) n : ℝ) 0 - ite (bk_b s l = w) (tilt (bk_h s w) n : ℝ) 0 := by
    by_cases c : u < w
    --> c : u < w
    · have (j) (m : j ∈ {j ∈ range (bk_k s) | Touch s w j}) : update ν l n j = ν j := update_of_ne (by rintro rfl; cases (mem_filter.1 m).2 <;> omega) ..
      simp (disch := omega) only [cost, if_pos, if_neg, sub_zero]
      --> ⊢ ↑(bk_cAny (sheet s (update ν l n) w) (bk_in s w)) = ↑(bk_cAny (sheet s ν w) (bk_in s w))
      simp +contextual only [sheet, this]
    --> c : ¬u < w
    simp only [cost, c, if_false, known_update h, Touch, tilt, apply_ite level, level_rev, ite_self]
    split_ifs <;> first | omega | push_cast; ring
  have p := env_pos n
  --> p : 0 < env n
  simp only [val, wt, this, profile_eq S h, sum_sub_distrib, sum_ite_eq, mem_range, hu, b.trans hu, if_true, prod_eq_prod_Ico_succ_bot h, update_self]
  --> ⊢ … = env n * ρ (1024 - ↑(tilt (bk_h s (bk_a s l)) n + tilt (bk_h s (bk_b s l)) n)) * ((∑ y ∈ funs univ l (update ν l n), leaf s P y) / (bk_tight s * ρ (-3072) ^ bk_nv s * (env n * ∏ j ∈ Ico (l + 1) (bk_k s), env (update ν l n j)) * ρ (∑ w ∈ range (bk_nv s), cost s u (l + 1) ν w - ↑(tilt (bk_h s (bk_a s l)) n) - ↑(tilt (bk_h s (bk_b s l)) n) - 1024 * ↑l)))
  rw [prod_congr (f := fun j => env (update ν l n j)) rfl fun j m => congrArg env (update_of_ne (Nat.ne_of_gt (mem_Ico.1 m).1) ..)]
  --> ⊢ … = … * (… / (bk_tight s * ρ (-3072) ^ bk_nv s * (env n * ∏ j ∈ Ico l.succ (bk_k s), env (ν j)) * …))
  push_cast; simp only [rho_sub, rho_add, mul_add_one]; /-> ⊢ … / (… * (ρ (∑ w ∈ range (bk_nv s), cost s u (l + 1) ν w) / (ρ (1024 * ↑l) * ρ 1024))) = env n * (ρ 1024 / (ρ ↑(tilt (bk_h s (bk_a s l)) n) * ρ ↑(tilt (bk_h s (bk_b s l)) n))) * (… / (… * (ρ (∑ w ∈ range (bk_nv s), cost s u (l + 1) ν w) / ρ ↑(tilt (bk_h s (bk_a s l)) n) / ρ ↑(tilt (bk_h s (bk_b s l)) n) / ρ (1024 * ↑l)))) -/ field_simp

theorem val_zero (hu : u < bk_nv s) (h : owed s u (bk_lo s u) ν ≠ 0) : val s P u (bk_lo s u) ν = 0 := by
  rw [val, sum_eq_zero fun μ m => by rw [leaf, not_not.1 (mt (owed_zero S hu m) h), ite_self], zero_div]

theorem claim_step (u) (hu : u < bk_nv s) (l) (h : l < bk_k s) (a : bk_a s l = u) (p : Claim s P u l) : Claim s P u (l + 1) := by
  obtain ⟨lo, hi⟩ := (emitter_iff S h).1 a
  --> lo : bk_lo s u ≤ l;  hi : l < bk_lo s (u + 1)
  obtain ⟨lt, e1, e2, e3⟩ := a ▸ Ready.cell.1.1.2.2 s S.lt l h
  --> lt : bk_shapeT s l < bk_shapes;  e1 : bk_prof (bk_shapeT s l) = bk_profile s l
  --> e2 : bk_rest (bk_shapeT s l) = bk_shape s u l;  e3 : bk_length (bk_shapeT s l) + bk_lo s u = l + 1
  have e : bk_shape s u (l + 1) = bk_shapeT s l := if_neg (by omega)
  generalize bk_shapeT s l = f at *
  --> f : ℕ;  lt : f < bk_shapes;  e1 : bk_prof f = bk_profile s l;  e2 : bk_rest f = bk_shape s u l
  --> e3 : bk_length f + bk_lo s u = l + 1;  e : bk_shape s u (l + 1) = f
  have F : Shape f := ⟨lt, e2 ▸ shape_lt S h.le, e1 ▸ (profile_eq S h).1, by rintro rfl; rw [Ready.cell.1.1.2.1] at e3; omega, by omega⟩
  have G (ν) := good_emit (K := owed s u (l + 1) ν) (g := fun n => val s P u l (update ν l n)) F
    (by have := known_count S hu ν (l := l + 1) (by omega) hi; rw [owed, centre_def, known_mom]; omega) (fun n => by grw [p.1, owed_emit h a, e2])
    fun _ n c => by rw [← owed_emit h a] at c; obtain rfl : l = bk_lo s u := (by omega); /-> ν : ℕ → Freq;  x✝ : bk_length f < 2;  n : Freq  ⊢ val s P u (bk_lo s u) (update ν (bk_lo s u) n) = 0 -/ exact val_zero S hu c
  simp only [e1, e2, ← val_step S h a, ← owed_emit h a] at G
  rw [Claim, e]
  refine ⟨fun ν => (div_le_one (by positivity)).1 (G ν (fun _ _ _ c _ => bk_pw c) (fun _ _ _ _ _ h => .giveUp (a := 0) (by simpa [rho_zero])) 0).1,
    fun fuel hf w0 w1 w2 w3 w4 ν y z due paid H hy hz hp zm th => ?_⟩
  --> fuel : ℕ;  hf : fuel > u + (l + 1);  w0 w1 w2 w3 w4 : ℕ;  ν : ℕ → Freq;  y z due paid : ℕ
  --> H : Store s (l + 1) w0 w1 w2 w3 w4 ν
  --> hy : y + 2 * known s u (l + 1) ν digit = 1048576 + 65535 * known s u (l + 1) ν 1
  --> hz : z = bk_h s u + 2 + known s u (l + 1) ν fun n => bk_info (bk_h s u) (digit n)
  --> hp : paid ≤ due + left f (owed s u (l + 1) ν);  zm th : ℕ
  --> ⊢ Good (fun d c b => bk_flow d fuel s u (l + 1) w0 w1 w2 w3 w4 y z due paid zm th c b) (ρ ↑due * val s P u (l + 1) ν / ρ ↑paid)
  suffices let f := bk_shape s u (l + 1); let k := bk_dist y 1048576; let i := l + 1 - 1
    Good (fun d c b => emit (fun d m e c b => let w (j w) := if i / 4 = j then w + m * bk_two (i % 4 * 16) else w
      if 32764 ≤ vx_level m then bk_pw c else if m < 32768 ∧ l + 1 = bk_k s then 0 else if fuel = 0 then 0 else bk_flow d (fuel - 1) s u i (w 0 w0) (w 1 w1) (w 2 w2) (w 3 w3) (w 4 w4)
        (y + (65535 - m) - m) (z + bk_info (bk_prof f / 5) m) (bk_weight (bk_prof f) (vx_level m) + 1024) e zm th c b)
      f k (y < 1048576) (th - 4096) d (c + (due + bk_tot (bk_cell f (bk_bucket k)) - paid)) b) (ρ due * val s P u (l + 1) ν / ρ paid) by
    unfold bk_flow; exact Cd.good_ite (fun _ => this) (absurd (e ▸ F.ne))
  simp only [e, e1, H.owed S hu (by omega) hi hy, Nat.add_sub_cancel, Nat.ne_zero_of_lt hf, if_false, profile_eq S h, a]
  refine good_pay (G ν _ (fun m n e D he _ => ?_) _) hp
  --> m : ℕ;  n : Freq;  e : ℕ;  D : Digit m n
  --> he : e ≤ bk_weight (bk_profile s l) (level n) + 1024 + left (bk_shape s u l) (owed s u l (update ν l n))
  --> x✝ : wt (bk_profile s l) n * val s P u l (update ν l n) / ρ ↑e ≤ 1  ⊢ (long)
  refine Cd.good_ite (fun c => .zero ?_) fun c => ?_
  --> c : m < 32768 ∧ l + 1 = bk_k s  ⊢ wt (bk_profile s l) n * val s P u l (update ν l n) / ρ ↑e ≤ 0
  · rw [val, sum_eq_zero fun μ hm => show leaf s P μ = 0 from if_neg fun x => D.neg.1 c.1 (by simpa [← c.2, (mem_funs.1 hm).2] using x.1)]; /-> ⊢ wt (bk_profile s l) n * (0 / ((bk_tight s * ρ (-3072) ^ bk_nv s * ∏ j ∈ Ico l (bk_k s), env (update ν l n j)) * ρ (∑ w ∈ range (bk_nv s), cost s u l (update ν l n) w - 1024 * ↑l))) / ρ ↑e ≤ 0 -/ simp
  --> c : ¬(m < 32768 ∧ l + 1 = bk_k s)  ⊢ (long)
  rw [(wt_low (profile_eq S h).1 D.2).1, D.level]
  refine p.2 _ (by omega) (H.put S h D c) ?_ (by rw [known_emit h a, hz, D.1, add_assoc]) he _ _
  --> ⊢ y + (65535 - m) - m + 2 * known s u l (update ν l n) digit = 1048576 + 65535 * known s u l (update ν l n) 1
  rw [known_emit h a, known_emit h a, ← D.1, Pi.one_apply]
  --> ⊢ y + (65535 - m) - m + 2 * (known s u (l + 1) ν digit + m) = 1048576 + 65535 * (known s u (l + 1) ν 1 + 1)
  have := H.le u; have := known_count S hu ν (l := l + 1) (by omega) hi; have := deg_eq S hu; have := D.mem; /-> this✝² : known s u (l + 1) ν digit ≤ 65535 * known s u (l + 1) ν 1;  this✝¹ : known s u (l + 1) ν 1 + (l + 1 - bk_lo s u) = 2 * bk_h s u + 4;  this✝ : bk_deg s u = 2 * bk_h s u + 4 ∧ bk_h s u < 5;  this : 0 < m ∧ m < 65536 -/ omega

def next (s : ℕ) (P : (ℕ → Freq) → Prop) [DecidablePred P] (ν : ℕ → Freq) : ℕ → ℝ
  | 0 => leaf s P ν / flowBound s ν
  | u + 1 => val s P u (bk_lo s (u + 1)) ν / ρ (bk_open s u (bk_lo s (u + 1)))

theorem val_next (hu : u < bk_nv s) (h : owed s u (bk_lo s u) ν = 0) : val s P u (bk_lo s u) ν =
    ρ (bk_cAny (sheet s ν u) (bk_in s u) + ∑ l ∈ range (bk_k s) with Touch s u l, tilt (bk_h s u) (ν l) - bk_tAny (bk_h s u) (bk_in s u) : ℕ) * next s P ν u := by
  have e (u l) (hu : u < bk_nv s) : ∑ w ∈ range (bk_nv s), cost s u l ν w = ∑ w ∈ range u, cost s (bk_nv s) l ν w + cost s u l ν u + ∑ w ∈ Ico (u + 1) (bk_nv s), (bk_cAny (sheet s ν w) (bk_in s w) : ℝ) := by
    rw [← sum_range_add_sum_Ico _ hu, sum_range_succ]
    --> ⊢ ∑ x ∈ range u, cost s u l ν x + cost s u l ν u + ∑ k ∈ Ico u.succ (bk_nv s), cost s u l ν k = …
    refine congrArg₂ _ (congrArg (· + _) ?_) ?_ <;> refine sum_congr rfl fun w m => ?_ <;> simp at m <;> simp (disch := omega) only [cost, if_pos, if_neg]
  rw [Nat.cast_sub (tAny_le S hu h _), val, e _ _ hu, cost, known_lo S]
  cases u <;> simp (disch := omega) only [next, val, e, prod_mul_distrib, flowBound, lineBound, vpw, vpw_eq, prod_const, card_range, ← rho_sum]
  --> hu : 0 < bk_nv s;  h : owed s 0 (bk_lo s 0) ν = 0  ⊢ (long)
  map_tacs [rw [range_eq_Ico (bk_nv s), sum_eq_sum_Ico_succ_bot hu, lo_zero, ← range_eq_Ico, funs_zero, sum_singleton]; rw [sum_eq_sum_Ico_succ_bot hu, sum_range_succ]]
  all_goals simp (disch := omega) only [cost, if_pos, if_neg, tilt, level_outAt, sum_range_zero, Nat.cast_add, Nat.cast_zero, mul_zero, rho_zero, rho_add, rho_sub]; field_simp

theorem claim_next (hP : ∀ w0 w1 w2 w3 w4 ν, Holds s w0 w1 w2 w3 w4 ν → (bk_isListed s w0 w1 w2 w3 w4 = 1 ↔ P ν)) (u) (hu : u < bk_nv s)
    (hl : bk_lo s u ≤ bk_k s - 1) (p : ∀ w, u = w + 1 → Claim s P w (bk_lo s u)) : Claim s P u (bk_lo s u) := by
  have e : bk_shape s u (bk_lo s u) = 0 := if_pos le_rfl
  rw [Claim, e]
  refine ⟨fun ν => ?_, fun fuel hf w0 w1 w2 w3 w4 ν y z due paid H hy hz hp zm th => ?_⟩
  --> ν : ℕ → Freq  ⊢ val s P u (bk_lo s u) ν ≤ ρ ↑(left 0 (owed s u (bk_lo s u) ν))
  · obtain h | h := ne_or_eq (owed s u (bk_lo s u) ν) 0
    --> h : owed s u (bk_lo s u) ν ≠ 0
    · rw [val_zero S hu h]; /-> ⊢ 0 ≤ ρ ↑(left 0 (owed s u (bk_lo s u) ν)) -/ positivity
    --> h : owed s u (bk_lo s u) ν = 0
    suffices next s P ν u ≤ 1 by grw [val_next S hu h, this, h, left_zero, mul_one]; /-> this : next s P ν u ≤ 1  ⊢ ρ ↑(bk_cAny (sheet s ν u) (bk_in s u) + ∑ l ∈ range (bk_k s) with Touch s u l, tilt (bk_h s u) (ν l) - bk_tAny (bk_h s u) (bk_in s u)) ≤ ρ ↑0 -/ exact rho_anti (by simp)
    cases u with
    | zero =>
      --> hu : 0 < bk_nv s;  hl : bk_lo s 0 ≤ bk_k s - 1;  p : ∀ (w : ℕ), 0 = w + 1 → Claim s P w (bk_lo s 0)
      --> e : bk_shape s 0 (bk_lo s 0) = 0;  h : owed s 0 (bk_lo s 0) ν = 0  ⊢ next s P ν 0 ≤ 1
      have : 0 ≤ flowBound s ν := mul_nonneg (lineBound_pos ..).le (by positivity)
      exact div_le_one_of_le₀ (by rw [leaf]; split; exacts [flowSum_le S ν, this]) this
    --> hu : u + 1 < bk_nv s;  hl : bk_lo s (u + 1) ≤ bk_k s - 1
    --> p : ∀ (w : ℕ), u + 1 = w + 1 → Claim s P w (bk_lo s (u + 1))
    --> e : bk_shape s (u + 1) (bk_lo s (u + 1)) = 0;  h : owed s (u + 1) (bk_lo s (u + 1)) ν = 0
    --> ⊢ next s P ν (u + 1) ≤ 1
    | succ u => exact div_le_one_of_le₀ (((p u rfl).1 ν).trans (rho_anti (Nat.cast_le.2 (le_left (shape_lt S (lo_le ..)) (Nat.zero_le _))))) (by positivity)
  --> fuel : ℕ;  hf : fuel > u + bk_lo s u;  w0 w1 w2 w3 w4 : ℕ;  ν : ℕ → Freq;  y z due paid : ℕ
  --> H : Store s (bk_lo s u) w0 w1 w2 w3 w4 ν
  --> hy : y + 2 * known s u (bk_lo s u) ν digit = 1048576 + 65535 * known s u (bk_lo s u) ν 1
  --> hz : z = bk_h s u + 2 + known s u (bk_lo s u) ν fun n => bk_info (bk_h s u) (digit n)
  --> hp : paid ≤ due + left 0 (owed s u (bk_lo s u) ν);  zm th : ℕ
  --> ⊢ Good (fun d c b => bk_flow d fuel s u (bk_lo s u) w0 w1 w2 w3 w4 y z due paid zm th c b) (ρ ↑due * val s P u (bk_lo s u) ν / ρ ↑paid)
  unfold bk_flow
  refine Cd.good_ite (absurd e) fun _ => ?_
  --> x✝ : ¬bk_shape s u (bk_lo s u) ≠ 0  ⊢ (long)
  simp only [H.owed S hu le_rfl (lo_mono s u.le_succ) hy, ne_eq, Nat.ne_zero_of_lt hf, if_false,
    summary_fields S hu (fun j a b => (H.1 j a (not_lt.1 (Cd.untouched S · b))).2) (hz.trans (congrArg _ (known_lo S)))]
  refine Cd.good_ite (fun h => .zero (by simp [val_zero S hu h])) fun h => ?_
  --> h : ¬¬owed s u (bk_lo s u) ν = 0  ⊢ (long)
  rw [not_not] at h; rw [h, left_zero] at hp
  --> hp : paid ≤ due + 0;  h : owed s u (bk_lo s u) ν = 0  ⊢ (long)
  generalize th + _ + _ - bk_loose (sheet s ν u) + _ - _ = t
  --> t : ℕ  ⊢ (long)
  generalize hz : bk_summary s w0 w1 w2 w3 w4 (u - 1) (bk_lo s u) = z
  --> hz✝ : z✝ = bk_h s u + 2 + known s u (bk_lo s u) ν fun n => bk_info (bk_h s u) (digit n)
  --> hz : bk_summary s w0 w1 w2 w3 w4 (u - 1) (bk_lo s u) = z  ⊢ (long)
  generalize hy : _ - 2 * (z % 1048576) = y
  --> hy✝ : y✝ + 2 * known s u (bk_lo s u) ν digit = 1048576 + 65535 * known s u (bk_lo s u) ν 1
  --> hy : 65536 * (bk_deg s (u - 1) + 16) - 65535 * (bk_lo s u - bk_lo s (u - 1)) - 2 * (z % 1048576) = y
  --> ⊢ (long)
  refine good_pay (((Cd.good_maybe (v := next s P ν u) (X := fun e d c b => if u = 0 then bk_leaf d s w0 w1 w2 w3 w4 (zm + e) (t - e) c b else
    bk_flow d (fuel - 1) s (u - 1) (bk_lo s u) w0 w1 w2 w3 w4 y z 0 (bk_open s (u - 1) (bk_lo s u)) (zm + e) (t - e) c b)
    (fun j => ?_) ((bk_par 13).mod_lt (by simp)) (bk_split t)).shift _).imp (by rw [val_next S hu h, Nat.cast_zero, rho_zero, div_one])) hp
  --> j : ℕ
  --> ⊢ Good (fun d c b => if u = 0 then bk_leaf d s w0 w1 w2 w3 w4 (zm + j) (t - j) c b else bk_flow d (fuel - 1) s (u - 1) (bk_lo s u) w0 w1 w2 w3 w4 y z 0 (bk_open s (u - 1) (bk_lo s u)) (zm + j) (t - j) c b) (next s P ν u)
  cases u with
  | zero =>
    --> hu : 0 < bk_nv s;  hl : bk_lo s 0 ≤ bk_k s - 1;  p : ∀ (w : ℕ), 0 = w + 1 → Claim s P w (bk_lo s 0)
    --> e : bk_shape s 0 (bk_lo s 0) = 0;  hf : fuel > 0 + bk_lo s 0
    --> H : Store s (bk_lo s 0) w0 w1 w2 w3 w4 ν
    --> hy✝ : y✝ + 2 * known s 0 (bk_lo s 0) ν digit = 1048576 + 65535 * known s 0 (bk_lo s 0) ν 1
    --> hz✝ : z✝ = bk_h s 0 + 2 + known s 0 (bk_lo s 0) ν fun n => bk_info (bk_h s 0) (digit n)
    --> x✝ : ¬bk_shape s 0 (bk_lo s 0) ≠ 0;  h : owed s 0 (bk_lo s 0) ν = 0
    --> hz : bk_summary s w0 w1 w2 w3 w4 (0 - 1) (bk_lo s 0) = z
    --> hy : 65536 * (bk_deg s (0 - 1) + 16) - 65535 * (bk_lo s 0 - bk_lo s (0 - 1)) - 2 * (z % 1048576) = y
    --> ⊢ Good (fun d c b => if 0 = 0 then … else bk_flow d (fuel - 1) s (0 - 1) (bk_lo s 0) w0 w1 w2 w3 w4 y z 0 (bk_open s (0 - 1) (bk_lo s 0)) (zm + j) (t - j) c b) (next s P ν 0)
    rw [lo_zero] at H
    --> H : Store s 0 w0 w1 w2 w3 w4 ν
    have a : Holds s w0 w1 w2 w3 w4 ν := (H.1 · · (Nat.zero_le _))
    simp only [if_true, bk_leaf, hP _ _ _ _ _ _ a, next, leaf, H.3 S.k_pos, true_and]
    refine Good.gate (X := fun d c b => if P ν then 0 else bk_allCodes d s w0 w1 w2 w3 w4 0 3 (zm + j) (t - j) c b) ?_ _
    --> ⊢ Good (fun d c b => if P ν then 0 else bk_allCodes d s w0 w1 w2 w3 w4 0 3 (zm + j) (t - j) c b) ((if ¬P ν then flowSum s ν else 0) / flowBound s ν)
    split_ifs; /-> h✝ : P ν  ⊢ Good (fun d c b => 0) (0 / flowBound s ν) -/ exacts [.zero (by simp), (good_codes S a (.inl rfl) ..).imp (by simp [termOf, flowSum])]
  | succ u =>
    --> hu : u + 1 < bk_nv s;  hl : bk_lo s (u + 1) ≤ bk_k s - 1
    --> p : ∀ (w : ℕ), u + 1 = w + 1 → Claim s P w (bk_lo s (u + 1))
    --> e : bk_shape s (u + 1) (bk_lo s (u + 1)) = 0;  hf : fuel > u + 1 + bk_lo s (u + 1)
    --> H : Store s (bk_lo s (u + 1)) w0 w1 w2 w3 w4 ν
    --> hy✝ : y✝ + 2 * known s (u + 1) (bk_lo s (u + 1)) ν digit = 1048576 + 65535 * known s (u + 1) (bk_lo s (u + 1)) ν 1
    --> hz✝ : z✝ = bk_h s (u + 1) + 2 + known s (u + 1) (bk_lo s (u + 1)) ν fun n => bk_info (bk_h s (u + 1)) (digit n)
    --> x✝ : ¬bk_shape s (u + 1) (bk_lo s (u + 1)) ≠ 0;  h : owed s (u + 1) (bk_lo s (u + 1)) ν = 0
    --> hz : bk_summary s w0 w1 w2 w3 w4 (u + 1 - 1) (bk_lo s (u + 1)) = z
    --> hy : 65536 * (bk_deg s (u + 1 - 1) + 16) - 65535 * (bk_lo s (u + 1) - bk_lo s (u + 1 - 1)) - 2 * (z % 1048576) = y
    --> ⊢ Good (fun d c b => if u + 1 = 0 then … else bk_flow d (fuel - 1) s (u + 1 - 1) (bk_lo s (u + 1)) w0 w1 w2 w3 w4 y z 0 (bk_open s (u + 1 - 1) (bk_lo s (u + 1))) (zm + j) (t - j) c b) (next s P ν (u + 1))
    simp only [u.add_one_ne_zero, if_false, Nat.add_sub_cancel, summary_eq S H.1] at hz hy ⊢
    --> hz : bk_h s u + 2 + ∑ j ∈ Ico (bk_lo s (u + 1)) (bk_k s) with Touch s u j, bk_info (bk_h s u) (digit (outAt s ν u j)) = z
    --> hy : 65536 * (bk_deg s u + 16) - 65535 * (bk_lo s (u + 1) - bk_lo s u) - 2 * (z % 1048576) = y
    --> ⊢ Good (fun d c b => bk_flow d (fuel - 1) s u (bk_lo s (u + 1)) w0 w1 w2 w3 w4 y z 0 (bk_open s u (bk_lo s (u + 1))) (zm + j) (t - j) c b) (next s P ν (u + 1))
    refine ((p u rfl).2 _ (by omega) H ?_ hz.symm (le_add_left (le_left (shape_lt S (lo_le ..)) (Nat.zero_le _))) _ _).imp (by simp [next, rho_zero, bk_open])
    --> ⊢ y + 2 * known s u (bk_lo s (u + 1)) ν digit = 1048576 + 65535 * known s u (bk_lo s (u + 1)) ν 1
    replace hz : z % 1048576 = (bk_h s u + 2 + known s u (bk_lo s (u + 1)) ν digit) % 1048576 :=
      hz ▸ Nat.ModEq.add_left _ (Nat.ModEq.sum fun _ _ => by clear * -; simp only [bk_info, Nat.ModEq]; /-> ⊢ (digit (outAt s ν u x✝) + 1048576 * min (vx_cost (vx_level (digit (outAt s ν u x✝)))) 127 + 17592186044416 * bk_tiltAt (bk_h s u) (vx_level (digit (outAt s ν u x✝))) + 288230376151711744 * (1 - vx_level (digit (outAt s ν u x✝)))) % 1048576 = digit (outAt s ν u x✝) % 1048576 -/ omega)
    have a := H.le u; have b := known_count S hu.le ν (lo_mono s (u.le_add_right 1)) le_rfl; have c := deg_eq S hu.le
    --> a : known s u (bk_lo s (u + 1)) ν digit ≤ 65535 * known s u (bk_lo s (u + 1)) ν 1
    --> b : known s u (bk_lo s (u + 1)) ν 1 + (bk_lo s (u + 1) - bk_lo s u) = 2 * bk_h s u + 4
    --> c : bk_deg s u = 2 * bk_h s u + 4 ∧ bk_h s u < 5
    clear * - a b c hy hz; rw [hz, Nat.mod_eq_of_lt (by omega)] at hy; clear hz; /-> hy : … - 2 * (bk_h s u + 2 + known s u (bk_lo s (u + 1)) ν digit) = y -/ omega

end Fl

theorem unlisted_safe [Ready] {s y} (S : Skel s) (P : (ℕ → Freq) → Prop) [DecidablePred P]
    (h : ∀ w0 w1 w2 w3 w4 ν, Holds s w0 w1 w2 w3 w4 ν → (bk_isListed s w0 w1 w2 w3 w4 = 1 ↔ P ν)) (hy : 0 ≤ y) :
    Safe .univ (bk_unlisted · s y) (y * ∑ ν ∈ flows s with ¬P ν, flowSum s ν) := by
  have a := a_last S; have k := S.k_pos
  --> a : bk_a s (bk_k s - 1) + 1 = bk_nv s;  k : 0 < bk_k s
  have e := (Cd.state_top S).1
  --> e : bk_nv s - 1 + 1 = bk_nv s
  have := Fl.claim_step S _ e.le _ (by omega) (by omega) (Cd.walk S _ (Fl.claim_step S) (Fl.claim_next S h))
  --> this : Fl.Claim s P (bk_nv s - 1) (bk_k s - 1 + 1)
  rw [Nat.sub_add_cancel k] at this
  --> this : Fl.Claim s P (bk_nv s - 1) (bk_k s)
  have G := @this.2 99 (by have := S.k_le; have := S.nv_le; omega) 0 0 0 0 0 0 1048576 (bk_h s (bk_nv s - 1) + 2) 0 (bk_open s (bk_nv s - 1) (bk_k s))
    ⟨by omega, by simp [bk_get, vx_digit], by simp⟩ (by simp [Fl.known]) (by simp [Fl.known]) (le_add_left (Fl.le_left (Fl.shape_lt S le_rfl) (Nat.zero_le _))) 0
  --> G : ∀ (th : ℕ), Good (fun d c b => bk_flow d 99 s (bk_nv s - 1) (bk_k s) 0 0 0 0 0 1048576 (bk_h s (bk_nv s - 1) + 2) 0 (bk_open s (bk_nv s - 1) (bk_k s)) 0 th c b) (ρ ↑0 * Fl.val s P (bk_nv s - 1) (bk_k s) 0 / ρ ↑(bk_open s (bk_nv s - 1) (bk_k s)))
  have := tight_pos s
  --> this : 0 < bk_tight s
  unfold bk_unlisted; rw [rho_eq]; extract_lets th
  --> th : ℕ
  --> ⊢ Safe Set.univ (fun x => if c✝ = 0 then x✝ else x✝ / bk_pw c✝ * bk_flow x 99 s (bk_nv s - 1) (bk_k s) 0 0 0 0 0 1048576 (bk_h s (bk_nv s - 1) + 2) 0 (bk_open s (bk_nv s - 1) (bk_k s)) 0 th c✝ 0) …
  refine (safe_scaled (fun c => (G th).2 c 0 (by simp)) (G 0).1 (by positivity)).imp (le_of_eq ?_)
  --> ⊢ y * … = x✝ * (ρ ↑0 * Fl.val s P (bk_nv s - 1) (bk_k s) 0 / ρ ↑(bk_open s (bk_nv s - 1) (bk_k s)))
  have : ∑ w ∈ range (bk_nv s), Fl.cost s (bk_nv s - 1) (bk_k s) 0 w = bk_rootCost s - bk_open s (bk_nv s - 1) (bk_k s) := by
    rw [bk_rootCost, ← congrArg range e, sum_range_succ, sum_range_succ, e, lo_top S,
      sum_congr rfl fun w m => by rw [Fl.cost, if_neg (mem_range.1 m).not_gt, if_pos (mem_range.1 m)]]
    simp [Fl.cost, Fl.known, ← add_assoc]
  simp +zetaDelta only [Fl.val, this, flows, filter_filter, sum_filter, Fl.leaf, Ico_self, prod_empty, ite_and]
  push_cast; simp only [rho_sub, rho_add, rho_zero]
  rw [show ρ (-3072) ^ bk_nv s = (ρ (3072 * bk_nv s))⁻¹ by rw [← Real.exp_nat_mul, ← Real.exp_neg]; ring_nf]; field_simp

end
end Hub.Bulk
end

section -- Hub.Bulk.Hash
/-! The list of skeletons is complete. -/

namespace Hub.Bulk.Th
noncomputable section
open Finset Numerics Hub.Prob Chance

structure Frame (s : ℕ) : Prop where
  two_le : 2 ≤ sk_v s
  v_le : sk_v s ≤ 9
  k_pos : 0 < sk_k s
  aut : 362880 % sk_aut s = 0
  cut_lt : sk_cut s < sk_v s
  used : ∀ u < sk_v s, ∃ l < sk_k s, sk_a s l = u ∨ sk_b s l = u
  lt : ∀ l < sk_k s, sk_b s l < sk_a s l
  ends : ∀ l < sk_k s, sk_a s l < sk_v s ∧ sk_b s l < sk_v s ∧ sk_a s l ≠ sk_b s l
  cut : ∀ l < sk_k s, (sk_a s l < sk_cut s ↔ sk_b s l < sk_cut s)

theorem frame {s} (h : NumSkList.Facts) (hs : s < sk_ns) : Frame s := by
  obtain ⟨a, b, c, -, e, f, j, k⟩ := h.1 s hs
  --> a : 2 ≤ sk_v s;  b : sk_v s ≤ 9;  c : 0 < sk_k s;  e : 362880 % sk_aut s = 0;  f : sk_cut s < sk_v s
  --> j : ∀ u < sk_v s, 0 < ∑ l ∈ range (sk_k s), if sk_a s l = u ∨ sk_b s l = u then 1 else 0
  --> k : ∀ l < sk_k s, sk_a s l < sk_v s ∧ sk_b s l < sk_a s l ∧ (sk_cut s ≤ sk_b s l ∨ sk_a s l < sk_cut s)
  refine ⟨a, b, c, e, f, fun u hu => by simpa [card_pos, filter_nonempty_iff] using j u hu, ?_, ?_, ?_⟩ <;>
    exact fun l h => by have := k l h; clear * - this; omega

/-- `c` is the coefficient in `X` of the random number `κ`. -/
def Co (κ : ℕ) (X : Draw → ℕ) (c : ℕ) : Prop := Simple {slot κ}ᶜ fun d => (X d : ℤ) - c * randint d κ 2147483648

namespace Co
variable {κ a b : ℕ} {X Y : Draw → ℕ}

theorem zero : Co κ (fun _ => 0) 0 := (Simple.const 0).congr (by simp)

theorem rand (j) : Co κ (randint · j 2147483648) (if j = κ then 1 else 0) := by
  split
  --> h✝ : j = κ  ⊢ Co κ (fun x => randint x j 2147483648) 1
  · exact (Simple.const 0).congr (by simp [*])
  --> h✝ : ¬j = κ  ⊢ Co κ (fun x => randint x j 2147483648) 0
  · exact ((Simple.randint j 2147483648).map Nat.cast).congr (by simp)

theorem sum' {s : Finset ℕ} {X : ℕ → _} {c : ℕ → _} (h : ∀ i ∈ s, Co κ (X i) (c i)) : Co κ (∑ i ∈ s, X i ·) (∑ i ∈ s, c i) :=
  (Simple.sum h).congr (by simp [sum_mul])

theorem sum {s : Finset ℕ} {X : ℕ → _} {c : ℕ → _} (h : ∀ i, Co κ (X i) (c i)) : Co κ (∑ i ∈ s, X i ·) (∑ i ∈ s, c i) := sum' fun i _ => h i

theorem mul (h : Co κ X a) (b : ℕ) : Co κ (b * X ·) (b * a) := (h.map ((b : ℤ) * ·)).congr (by simp [mul_sub, mul_assoc])

theorem cond (p) [Decidable p] (h : Co κ X a) (h' : Co κ Y b) : Co κ (fun d => if p then X d else Y d) (if p then a else b) := by
  split <;> assumption

theorem when {p} [Decidable p] (h : p → Co κ X a) : Co κ (fun d => if p then X d else 0) (if p then a else 0) := by
  split; /-> h✝ : p  ⊢ Co κ (fun d => X d) a -/ exacts [h ‹_›, zero]

theorem cast (h : Co κ X a) (e : a = b) : Co κ X b := e ▸ h

theorem uniq (h : Co κ X a) (h' : Co κ Y b) (p : 1 / 10 ^ 9 < law.real {d | X d = Y d}) : a = b := by
  contrapose! p
  --> p : a ≠ b  ⊢ law.real {d | X d = Y d} ≤ 1 / 10 ^ 9
  obtain ⟨W, w, e⟩ : ∃ W : _ → ℤ, Simple {slot κ}ᶜ W ∧ ∀ d, X d = Y d ↔ (b - a) * randint d κ 2147483648 - W d = 0 :=
    ⟨_, h.map₂ h' (· - ·), by grind⟩
  --> W : Draw → ℤ;  w : Simple {slot κ}ᶜ W
  --> e : ∀ (d : Draw), X d = Y d ↔ (↑b - ↑a) * ↑(randint d κ 2147483648) - W d = 0
  simp only [e]
  --> ⊢ law.real {d | (↑b - ↑a) * ↑(randint d κ 2147483648) - W d = 0} ≤ 1 / 10 ^ 9
  have := E_bind (F := fun (w : ℤ) d => if (b - a) * randint d κ 2147483648 - w = 0 then (1 : ℝ) else 0) w
    (fun d => (Simple.randint κ _ (Set.mem_singleton _)).map fun r : ℕ => if (b - a) * r - W d = 0 then 1 else 0) disjoint_compl_left
  --> this : E (andThen W fun w d => if (↑b - ↑a) * ↑(randint d κ 2147483648) - w = 0 then 1 else 0) = E fun d => E fun d_1 => if (↑b - ↑a) * ↑(randint d_1 κ 2147483648) - W d = 0 then 1 else 0
  refine ((((w.mono (T := .univ)).map₂ (.randint κ 2147483648) fun w r => (b - a) * r - w).prob (· = 0)).trans this).trans_le
    ((w.E_le (fun w => E fun d => if (b - a) * randint d κ 2147483648 - w = 0 then 1 else 0) (fun _ => 1 / 10 ^ 9) fun d => ?_).trans (E_const _).le)
  --> d : Draw
  --> ⊢ (E fun d_1 => if (↑b - ↑a) * ↑(randint d_1 κ 2147483648) - W d = 0 then 1 else 0) ≤ 1 / 10 ^ 9
  rw [E_randint (fun r => if (b - a) * r - W d = 0 then 1 else 0) _ (by simp), avg_eq, sum_boole]
  --> ⊢ ↑(#({x ∈ range 2147483648 | (↑b - ↑a) * ↑x - W d = 0})) / ↑2147483648 ≤ 1 / 10 ^ 9
  grw [card_le_one.2 fun x hx y hy => Nat.cast_injective (mul_left_cancel₀ (by omega)
    (sub_left_inj.1 ((mem_filter.1 hx).2.trans (mem_filter.1 hy).2.symm)))]
  --> ⊢ ↑1 / ↑2147483648 ≤ 1 / 10 ^ 9
  norm_num

end Co

def enc (μ : ℕ → ℕ) : ℕ → ℕ → ℕ
  | 0, a => a
  | p + 1, a => enc μ p ((2 * a + 1) * 2 ^ μ p)

theorem odd_inj {a b m n : ℕ} : (2 * a + 1) * 2 ^ m = (2 * b + 1) * 2 ^ n ↔ m = n ∧ a = b := by
  induction m generalizing n <;> cases n <;> simp [pow_succ, ← mul_assoc, *] <;> omega

theorem relabel_eq {s t p a b μ} : sk_relabel s t p a = enc μ p b ↔ a = b ∧ ∀ i < p, sk_mult s (sk_oct t (sk_hi i)) (sk_oct t (sk_lo i)) = μ i := by
  induction p generalizing a b <;> rw [sk_relabel] <;> simp [enc, sk_two, odd_inj, ↓Nat.forall_lt_succ_right, *]; /-> a✝ : ∀ {a b : ℕ}, sk_relabel s t n✝ a = enc μ n✝ b ↔ a = b ∧ ∀ i < n✝, sk_mult s (sk_oct t (sk_hi i)) (sk_oct t (sk_lo i)) = μ i  ⊢ ((sk_mult s (sk_oct t (sk_hi n✝)) (sk_oct t (sk_lo n✝)) = μ n✝ ∧ a = b) ∧ ∀ i < n✝, …) ↔ a = b ∧ (∀ i < n✝, sk_mult s (sk_oct t (sk_hi i)) (sk_oct t (sk_lo i)) = μ i) ∧ sk_mult s (sk_oct t (sk_hi n✝)) (sk_oct t (sk_lo n✝)) = μ n✝ -/ tauto

theorem digits {n B t : ℕ} {δ : ℕ → ℕ} (h : ∀ u < n, δ u < B) : t = ∑ u ∈ range n, δ u * B ^ u ↔ t < B ^ n ∧ ∀ u < n, t / B ^ u % B = δ u := by
  let f (u : Fin n) : Fin B := ⟨δ u, h u u.2⟩
  have (h : _) := finFunctionFinEquiv.symm_apply_eq (x := ⟨t, h⟩) (y := f)
  --> this : ∀ (h : t < B ^ n), finFunctionFinEquiv.symm ⟨t, h⟩ = f ↔ ⟨t, h⟩ = finFunctionFinEquiv f
  simp only [funext_iff, Fin.ext_iff, finFunctionFinEquiv_symm_apply_val, Fin.forall_iff] at this
  --> this : t < B ^ n → ((∀ (i : ℕ) (h : i < n), t / B ^ i % B = ↑(f ⟨i, h⟩)) ↔ t = ↑(finFunctionFinEquiv f))
  rw [and_congr_right this, sum_range]
  --> ⊢ t = ∑ i, δ ↑i * B ^ ↑i ↔ t < B ^ n ∧ t = ↑(finFunctionFinEquiv f)
  exact (and_iff_right_of_imp fun e => e ▸ (finFunctionFinEquiv f).2).symm

theorem lo_hi : ∀ i < 36, ∀ j < i + 1, sk_lo j < sk_hi j ∧ sk_hi j ≤ sk_hi i := by decide +kernel

theorem pairs : ∀ v ≤ 9, v * (v - 1) / 2 ≤ 36 ∧ (∀ p < v * (v - 1) / 2, sk_hi p < v ∧ sk_lo p < sk_hi p) ∧
    (range (v * (v - 1) / 2)).1.bind (fun p => {(sk_hi p, sk_lo p), (sk_lo p, sk_hi p)}) + (range v).1.map (fun u => (u, u)) = (range v ×ˢ range v).1 := by
  decide +kernel

theorem pairs_onto : ∀ v ≤ 9, ∀ u < v, ∀ w < u, ∃ p < v * (v - 1) / 2, sk_hi p = u ∧ sk_lo p = w := by decide +kernel

def Sorted (v : ℕ) (m : ℕ → ℕ → ℕ) (e : ℕ → ℕ) : Prop := ∀ u < v, ∀ w ≤ u,
  e w ≤ e u ∧ (e w = e u → ∀ i < v, u < i → (∀ j < v, i < j → m j w = m j u) → m i w ≤ m i u)

theorem exists_sorted {T : Type} [Fintype T] {v} [NeZero v] (h : Fintype.card T = v) (m : T → T → ℕ) (e : T → ℕ) :
    ∃ ε : T ≃ Fin v, Sorted v (fun u w => m (ε.symm (.ofNat _ u)) (ε.symm (.ofNat _ w))) fun u => e (ε.symm (.ofNat _ u)) := by
  let F (ε : T ≃ Fin v) (j u) := if j < v then m (ε.symm (.ofNat _ j)) (ε.symm u) else if j = v then e (ε.symm u) else 0
  obtain ⟨ε, h⟩ := Set.finite_univ.exists_maximalFor (fun ε => toColex fun j => toColex (F ε j)) _ ⟨Fintype.equivFinOfCardEq h, trivial⟩
  --> ε : T ≃ Fin v;  h : MaximalFor (fun x => x ∈ Set.univ) (fun ε => toColex fun j => toColex (F ε j)) ε
  refine ⟨ε, fun u hu w hw => ?_⟩
  --> u : ℕ;  hu : u < v;  w : ℕ;  hw : w ≤ u  ⊢ (long)
  lift w to Fin v using hw.trans_lt hu
  --> w : Fin v;  hw : ↑w ≤ u  ⊢ (long)
  lift u to Fin v using hu
  --> u : Fin v;  hw : ↑w ≤ ↑u  ⊢ (long)
  have k (i) (hi : u.1 < i) (c : ∀ j, i < j → F ε j w = F ε j u) : F ε i w ≤ F ε i u := by
    have s (j) (hj : i ≤ j) (x) : F (ε.trans (.swap w u)) j x = F ε j (Equiv.swap w u x) := if_ctx_congr .rfl (fun h => by
      --> j : ℕ;  hj : i ≤ j;  x : Fin v;  h : j < v
      --> ⊢ m ((ε.trans (Equiv.swap w u)).symm (Fin.ofNat v j)) ((ε.trans (Equiv.swap w u)).symm x) = m (ε.symm (Fin.ofNat v j)) (ε.symm ((Equiv.swap w u) x))
      simp only [Equiv.symm_trans_apply, Equiv.symm_swap]
      --> ⊢ m (ε.symm ((Equiv.swap w u) (Fin.ofNat v j))) (ε.symm ((Equiv.swap w u) x)) = …
      rw [Equiv.swap_apply_of_ne_of_ne] <;> simp [Fin.ext_iff, Nat.mod_eq_of_lt h] <;> omega) fun _ => rfl
    refine not_lt.1 fun l => h.not_gt (j := ε.trans (.swap w u)) trivial ⟨i, fun j hj => funext fun x => (s j hj.le x).trans
      (Equiv.apply_swap_eq_self (c j hj) x) |>.symm, u, fun x hx => ((s i le_rfl x).trans ?_).symm, l.trans_eq ((s i le_rfl u).trans (by simp)).symm⟩
    --> l : F ε i u < F ε i w;  x : Fin v;  hx : (fun x1 x2 => x1 > x2) x u
    --> ⊢ F ε i ((Equiv.swap w u) x) = toColex (fun j => toColex (F ε j)) i x
    exact congrArg _ (Equiv.swap_apply_of_ne_of_ne (lt_of_le_of_lt (Fin.le_def.2 hw) hx).ne' hx.ne')
  simp only [Fin.ofNat_val_eq_self]
  --> ⊢ e (ε.symm w) ≤ e (ε.symm u) ∧ (e (ε.symm w) = e (ε.symm u) → ∀ i < v, ↑u < i → (∀ j < v, i < j → m (ε.symm (Fin.ofNat v j)) (ε.symm w) = m (ε.symm (Fin.ofNat v j)) (ε.symm u)) → m (ε.symm (Fin.ofNat v i)) (ε.symm w) ≤ m (ε.symm (Fin.ofNat v i)) (ε.symm u))
  exact ⟨by simpa [F] using k v u.2 fun j h => by simp [F, h.ne', h.not_gt],
    fun c i hi l d => by simpa only [F, if_pos hi] using k i l fun j h => if_ctx_congr .rfl (d j · h) fun _ => by rw [c]⟩

set_option synthInstance.maxSize 999 in
theorem pair_next : ∀ p < 36, (∀ j < 9, (sk_hi p < j → p < j * (j - 1) / 2) ∧ ∀ u < j, j * (j - 1) / 2 + u = p → sk_hi p = j ∧ sk_lo p = u) ∧
    (sk_lo (p - 1) + 1 < sk_hi (p - 1) → sk_hi (p - 1) = sk_hi p ∧ sk_lo (p - 1) + 1 = sk_lo p) := by decide +kernel

theorem pair_top : ∀ v ≤ 9, ¬sk_lo (v * (v - 1) / 2 - 1) + 1 < sk_hi (v * (v - 1) / 2 - 1) ∧
    ∀ j < v, ∀ u < j, j * (j - 1) / 2 + u < v * (v - 1) / 2 := by decide +kernel

theorem co_labelled {v m e μ p} (v9 : v ≤ 9) (S : Sorted v m e) (hμ : ∀ p, μ p = m (sk_hi p) (sk_lo p)) (hv : p ≤ v * (v - 1) / 2)
    (h : ∑ i ∈ range p, μ i ≤ 19) (D R a b T x) (I : a = b ∧ R + ∑ i ∈ range p, μ i * sk_ends i = D →
      (sk_lo (p - 1) + 1 < sk_hi (p - 1) → x = m (sk_hi (p - 1)) (sk_lo (p - 1) + 1)) ∧
      ∀ u, u + 1 < v → ¬sk_prime u ∣ T → e u = e (u + 1) ∧ ∀ j < v, u + 1 < j → p ≤ j * (j - 1) / 2 + u → m j u = m j (u + 1)) :
    Co (enc μ p b) (sk_labelled · p D R a T x) (if a = b ∧ R + ∑ i ∈ range p, μ i * sk_ends i = D then 1 else 0) := by
  induction p generalizing R a b T x with unfold sk_labelled
  --> hv : 0 ≤ v * (v - 1) / 2;  h : ∑ i ∈ range 0, μ i ≤ 19
  --> I : a = b ∧ R + ∑ i ∈ range 0, μ i * sk_ends i = D → (sk_lo (0 - 1) + 1 < sk_hi (0 - 1) → x = m (sk_hi (0 - 1)) (sk_lo (0 - 1) + 1)) ∧ ∀ (u : ℕ), u + 1 < v → ¬sk_prime u ∣ T → e u = e (u + 1) ∧ ∀ j < v, u + 1 < j → 0 ≤ j * (j - 1) / 2 + u → m j u = m j (u + 1)
  --> ⊢ (long)
  | zero => exact (Co.cond _ (.rand _) .zero).cast (by rw [enc]; /-> ⊢ (if R = D then if a = b then 1 else 0 else 0) = if a = b ∧ R + ∑ i ∈ range 0, μ i * sk_ends i = D then 1 else 0 -/ simp [← ite_and, and_comm])
  | succ p ih =>
  --> hv : p + 1 ≤ v * (v - 1) / 2;  h : ∑ i ∈ range (p + 1), μ i ≤ 19
  --> I : a = b ∧ R + ∑ i ∈ range (p + 1), μ i * sk_ends i = D → (sk_lo (p + 1 - 1) + 1 < sk_hi (p + 1 - 1) → x = m (sk_hi (p + 1 - 1)) (sk_lo (p + 1 - 1) + 1)) ∧ ∀ (u : ℕ), u + 1 < v → ¬sk_prime u ∣ T → e u = e (u + 1) ∧ ∀ j < v, u + 1 < j → p + 1 ≤ j * (j - 1) / 2 + u → m j u = m j (u + 1)
  --> ⊢ (long)
  replace ih := ih (by omega) (by rw [sum_range_succ] at h; /-> h : ∑ x ∈ range p, μ x + μ p ≤ 19  ⊢ ∑ i ∈ range p, μ i ≤ 19 -/ omega)
  --> ih : ∀ (R a b T x : ℕ), (a = b ∧ R + ∑ i ∈ range p, μ i * sk_ends i = D → (sk_lo (p - 1) + 1 < sk_hi (p - 1) → x = m (sk_hi (p - 1)) (sk_lo (p - 1) + 1)) ∧ ∀ (u : ℕ), u + 1 < v → ¬sk_prime u ∣ T → e u = e (u + 1) ∧ ∀ j < v, u + 1 < j → p ≤ j * (j - 1) / 2 + u → m j u = m j (u + 1)) → Co (enc μ p b) (fun x_1 => sk_labelled x_1 p D R a T x) (if a = b ∧ R + ∑ i ∈ range p, μ i * sk_ends i = D then 1 else 0)
  --> ⊢ (long)
  have hp := hv.trans (pairs v v9).1
  --> hp : p + 1 ≤ 36  ⊢ (long)
  have n := pair_next p hp
  --> n : (∀ j < 9, (sk_hi p < j → p < j * (j - 1) / 2) ∧ ∀ u < j, j * (j - 1) / 2 + u = p → sk_hi p = j ∧ sk_lo p = u) ∧ (sk_lo (p - 1) + 1 < sk_hi (p - 1) → sk_hi (p - 1) = sk_hi p ∧ sk_lo (p - 1) + 1 = sk_lo p)
  --> ⊢ (long)
  simp only [Nat.add_sub_cancel, Ne, ← Nat.dvd_iff_mod_eq_zero] at I ⊢
  --> I : … → (sk_lo p + 1 < sk_hi p → x = m (sk_hi p) (sk_lo p + 1)) ∧ …  ⊢ (long)
  refine (Co.cond _ .zero (.sum fun y => ih _ _ _ _ _ fun c => ?_)).cast ?_
  --> y : ℕ
  --> c : (2 * a + 1) * sk_two y = (2 * b + 1) * 2 ^ μ p ∧ R + y * sk_ends p + ∑ i ∈ range p, μ i * sk_ends i = D
  --> ⊢ (sk_lo (p - 1) + 1 < sk_hi (p - 1) → y = m (sk_hi (p - 1)) (sk_lo (p - 1) + 1)) ∧ ∀ (u : ℕ), u + 1 < v → (¬sk_prime u ∣ if sk_prime (sk_lo p) ∣ T ∨ y = x then T else T * sk_prime (sk_lo p)) → e u = e (u + 1) ∧ ∀ j < v, u + 1 < j → p ≤ j * (j - 1) / 2 + u → m j u = m j (u + 1)
  · obtain ⟨rfl, k⟩ := odd_inj.1 c.1
    --> k : a = b
    --> c : (2 * a + 1) * sk_two (μ p) = (2 * b + 1) * 2 ^ μ p ∧ R + μ p * sk_ends p + ∑ i ∈ range p, μ i * sk_ends i = D
    --> ⊢ (sk_lo (p - 1) + 1 < sk_hi (p - 1) → μ p = …) ∧ ∀ (u : ℕ), u + 1 < v → (¬sk_prime u ∣ if sk_prime (sk_lo p) ∣ T ∨ μ p = x then T else T * sk_prime (sk_lo p)) → …
    rw [add_assoc, ← sum_range_succ_comm fun i => μ i * sk_ends i] at c
    --> c : (2 * a + 1) * sk_two (μ p) = (2 * b + 1) * 2 ^ μ p ∧ R + ∑ x ∈ range (p + 1), μ x * sk_ends x = D
    replace c := And.intro k c.2
    --> c : a = b ∧ R + ∑ x ∈ range (p + 1), μ x * sk_ends x = D
    refine ⟨fun h => by rw [(n.2 h).1, (n.2 h).2, hμ], fun u hu d => ?_⟩
    --> u : ℕ;  hu : u + 1 < v
    --> d : ¬sk_prime u ∣ if sk_prime (sk_lo p) ∣ T ∨ μ p = x then T else T * sk_prime (sk_lo p)
    refine ((I c).2 u hu fun h => d (by split; exacts [h, h.mul_right _])).imp_right fun k j hj l q => q.lt_or_eq.elim (k j hj l) fun q => ?_
    --> k : ∀ j < v, u + 1 < j → p + 1 ≤ j * (j - 1) / 2 + u → m j u = m j (u + 1);  j : ℕ;  hj : j < v
    --> l : u + 1 < j;  q✝ : p ≤ j * (j - 1) / 2 + u;  q : p = j * (j - 1) / 2 + u
    obtain ⟨rfl, rfl⟩ := (n.1 j (by omega)).2 u (by omega) q.symm
    --> hj : sk_hi p < v;  hu : sk_lo p + 1 < v
    --> d : ¬sk_prime (sk_lo p) ∣ if sk_prime (sk_lo p) ∣ T ∨ μ p = x then T else T * sk_prime (sk_lo p)
    --> k : ∀ j < v, sk_lo p + 1 < j → p + 1 ≤ j * (j - 1) / 2 + sk_lo p → m j (sk_lo p) = m j (sk_lo p + 1)
    --> l : sk_lo p + 1 < sk_hi p;  q✝ : p ≤ sk_hi p * (sk_hi p - 1) / 2 + sk_lo p
    --> q : p = sk_hi p * (sk_hi p - 1) / 2 + sk_lo p  ⊢ m (sk_hi p) (sk_lo p) = m (sk_hi p) (sk_lo p + 1)
    rw [← (I c).1 l, ← hμ]
    --> ⊢ μ p = x
    split at d; /-> h✝ : sk_prime (sk_lo p) ∣ T ∨ μ p = x;  d : ¬sk_prime (sk_lo p) ∣ T -/ exacts [Or.resolve_left ‹_› d, (d (dvd_mul_left ..)).elim]
  --> ⊢ (if 64 ≤ (D - R) / sk_two (6 * sk_hi p) then 0 else ∑ i ∈ range (min (min ((D - R) / sk_two (6 * sk_hi p)) ((D - R) / sk_two (6 * sk_lo p) % 64)) (if ¬sk_prime (sk_lo p) ∣ T ∧ sk_lo p + 1 < sk_hi p then x else 19) + 1), if (2 * a + 1) * sk_two i = (2 * b + 1) * 2 ^ μ p ∧ R + i * sk_ends p + ∑ i ∈ range p, μ i * sk_ends i = D then 1 else 0) = if a = b ∧ R + ∑ i ∈ range (p + 1), μ i * sk_ends i = D then 1 else 0
  simp only [sk_two, odd_inj, and_assoc, ite_and (_ = μ p), sum_ite_eq', Nat.add_sub_cancel, add_assoc R,
    ← sum_range_succ_comm (fun i => μ i * sk_ends i), pow_mul, mem_range, Nat.reducePow]
  --> ⊢ (if 64 ≤ (D - R) / 64 ^ sk_hi p then 0 else if μ p < min (min ((D - R) / 64 ^ sk_hi p) ((D - R) / 64 ^ sk_lo p % 64)) … + 1 then … else 0) = if a = b ∧ R + ∑ i ∈ range (p + 1), μ i * sk_ends i = D then 1 else 0
  by_cases e : a = b ∧ R + ∑ i ∈ range (p + 1), μ i * sk_ends i = D; swap
  --> S : Sorted v m e✝
  --> ih : ∀ (R a b T x : ℕ), (… → … ∧ ∀ (u : ℕ), u + 1 < v → ¬sk_prime u ∣ T → e✝ u = e✝ (u + 1) ∧ …) → …
  --> I : … → … ∧ ∀ (u : ℕ), u + 1 < v → ¬sk_prime u ∣ T → e✝ u = e✝ (u + 1) ∧ …
  --> e : ¬(a = b ∧ R + ∑ i ∈ range (p + 1), μ i * sk_ends i = D)
  · simp [e]
  --> S : Sorted v m e✝
  --> ih : ∀ (R a b T x : ℕ), (… → … ∧ ∀ (u : ℕ), u + 1 < v → ¬sk_prime u ∣ T → e✝ u = e✝ (u + 1) ∧ …) → …
  --> I : … → … ∧ ∀ (u : ℕ), u + 1 < v → ¬sk_prime u ∣ T → e✝ u = e✝ (u + 1) ∧ …
  --> e : a = b ∧ R + ∑ i ∈ range (p + 1), μ i * sk_ends i = D
  have l := lo_hi p hp
  --> l : ∀ j < p + 1, sk_lo j < sk_hi j ∧ sk_hi j ≤ sk_hi p
  have d := ((digits (n := sk_hi p + 1) (B := 64) (t := D - R) (δ := fun u => ∑ i ∈ range (p + 1) with u ∈ ({sk_hi i, sk_lo i} : Finset _), μ i)
    fun _ _ => by grw [filter_subset]; omega).1 <| by
      --> ⊢ D - R = ∑ u ∈ range (sk_hi p + 1), (∑ i ∈ range (p + 1) with u ∈ {sk_hi i, sk_lo i}, μ i) * 64 ^ u
      simp only [← e.2, Nat.add_sub_cancel_left, sum_mul, sk_ends]
      --> ⊢ ∑ i ∈ range (p + 1), μ i * (64 ^ sk_hi i + 64 ^ sk_lo i) = ∑ x ∈ range (sk_hi p + 1), ∑ i ∈ range (p + 1) with x ∈ {sk_hi i, sk_lo i}, μ i * 64 ^ x
      rw [sum_comm' (t' := range (p + 1)) (s' := fun i => {sk_hi i, sk_lo i}) (by clear * - l; /-> ⊢ ∀ (x y : ℕ), x ∈ range (sk_hi p + 1) ∧ y ∈ {i ∈ range (p + 1) | x ∈ {sk_hi i, sk_lo i}} ↔ x ∈ {sk_hi y, sk_lo y} ∧ y ∈ range (p + 1) -/ grind)]
      --> ⊢ … = ∑ y ∈ range (p + 1), ∑ x ∈ {sk_hi y, sk_lo y}, μ y * 64 ^ x
      exact sum_congr rfl fun i h => by rw [sum_pair (l i (mem_range.1 h)).1.ne', mul_add])
  --> d : D - R < 64 ^ (sk_hi p + 1) ∧ ∀ u < sk_hi p + 1, (D - R) / 64 ^ u % 64 = ∑ i ∈ range (p + 1) with u ∈ {sk_hi i, sk_lo i}, μ i
  have m (u) (h : u = sk_hi p ∨ u = sk_lo p) := (single_le_sum (f := μ) (a := p) (by simp) (by simpa)).trans
    (d.2 u (by have := l p; omega)).ge
  --> S : Sorted v m✝ e✝;  hμ : ∀ (p : ℕ), μ p = m✝ (sk_hi p) (sk_lo p)
  --> ih : ∀ (R a b T x : ℕ), (… → (sk_lo (p - 1) + 1 < sk_hi (p - 1) → x = m✝ (sk_hi (p - 1)) (sk_lo (p - 1) + 1)) ∧ ∀ (u : ℕ), u + 1 < v → ¬sk_prime u ∣ T → e✝ u = e✝ (u + 1) ∧ ∀ j < v, u + 1 < j → p ≤ j * (j - 1) / 2 + u → m✝ j u = m✝ j (u + 1)) → …
  --> I : … → (sk_lo p + 1 < sk_hi p → x = m✝ (sk_hi p) (sk_lo p + 1)) ∧ ∀ (u : ℕ), u + 1 < v → ¬sk_prime u ∣ T → e✝ u = e✝ (u + 1) ∧ ∀ j < v, u + 1 < j → p + 1 ≤ j * (j - 1) / 2 + u → m✝ j u = m✝ j (u + 1)
  --> m : ∀ (u : ℕ), u = sk_hi p ∨ u = sk_lo p → μ p ≤ (D - R) / 64 ^ u % 64
  have := m _ (.inl rfl); have := m _ (.inr rfl); have := Nat.div_lt_of_lt_mul (pow_succ 64 _ ▸ d.1)
  --> this✝¹ : μ p ≤ (D - R) / 64 ^ sk_hi p % 64;  this✝ : μ p ≤ (D - R) / 64 ^ sk_lo p % 64
  --> this : (D - R) / 64 ^ sk_hi p < 64
  rw [if_neg (by omega), if_pos (Nat.lt_succ_of_le (le_min (le_min (le_trans ‹_› (Nat.mod_le _ 64)) ‹_›) _))]
  --> ⊢ μ p ≤ if ¬sk_prime (sk_lo p) ∣ T ∧ sk_lo p + 1 < sk_hi p then x else 19
  split_ifs with c
  swap; /-> c : ¬(¬sk_prime (sk_lo p) ∣ T ∧ sk_lo p + 1 < sk_hi p)  ⊢ μ p ≤ 19 -/ · rw [sum_range_succ] at h; /-> h : ∑ x ∈ range p, μ x + μ p ≤ 19 -/ omega
  --> c : ¬sk_prime (sk_lo p) ∣ T ∧ sk_lo p + 1 < sk_hi p  ⊢ μ p ≤ x
  have q := ((pairs v v9).2.1 p hv).1
  --> q : sk_hi p < v
  have t := (I e).2 _ (c.2.trans q) c.1
  --> t : e✝ (sk_lo p) = e✝ (sk_lo p + 1) ∧ ∀ j < v, sk_lo p + 1 < j → p + 1 ≤ j * (j - 1) / 2 + sk_lo p → m✝ j (sk_lo p) = m✝ j (sk_lo p + 1)
  rw [(I e).1 c.2, hμ]
  --> ⊢ m✝ (sk_hi p) (sk_lo p) ≤ m✝ (sk_hi p) (sk_lo p + 1)
  exact (S _ (c.2.trans q) _ (by simp)).2 t.1 _ q c.2 fun j hj l => t.2 j hj (c.2.trans l) (le_add_right ((n.1 j (hj.trans_le v9)).1 l))

theorem co_graphs {v} (v2 : 2 ≤ v) (v8 : v ≤ 9) {m : ℕ → ℕ → ℕ} {e : ℕ → ℕ} (symm : ∀ u w, m u w = m w u) (diag : ∀ u, m u u = 0)
    (K : sk_K ≤ 19) (S : Sorted v m e) (hd : ∀ u, ∑ w ∈ range v, m u w = 2 * (e u + 2)) (h : ∑ u ∈ range v, (e u + 2) ≤ sk_K) :
    Co (enc (fun p => m (sk_hi p) (sk_lo p)) (v * (v - 1) / 2) 0) (∑ t ∈ range ((sk_K + 2 - 2 * v) ^ v), sk_graphs · v t) 1 := by
  obtain ⟨p1, -, p⟩ := pairs v v8
  --> p1 : v * (v - 1) / 2 ≤ 36
  --> p : ((range (v * (v - 1) / 2)).val.bind fun p => {(sk_hi p, sk_lo p), (sk_lo p, sk_hi p)}) + Multiset.map (fun u => (u, u)) (range v).val = (range v ×ˢ range v).val
  have s (B : ℕ) : ∑ p ∈ range (v * (v - 1) / 2), m (sk_hi p) (sk_lo p) * (B ^ sk_hi p + B ^ sk_lo p) = ∑ u ∈ range v, 2 * (e u + 2) * B ^ u := by
    simp only [← hd, sum_mul, ← sum_product']
    --> ⊢ … = ∑ x ∈ range v ×ˢ range v, m x.1 x.2 * B ^ x.1
    rw [eq_comm, Finset.sum, ← p]
    --> ⊢ (Multiset.map (fun x => m x.1 x.2 * B ^ x.1) (((range (v * (v - 1) / 2)).val.bind fun p => {(sk_hi p, sk_lo p), (sk_lo p, sk_hi p)}) + Multiset.map (fun u => (u, u)) (range v).val)).sum = …
    simp [Multiset.map_bind, diag, symm (sk_lo _) (sk_hi _), mul_add, -range_val, sum_add_distrib]
  have s1 := s 1
  --> s1 : ∑ p ∈ range (v * (v - 1) / 2), m (sk_hi p) (sk_lo p) * (1 ^ sk_hi p + 1 ^ sk_lo p) = ∑ u ∈ range v, 2 * (e u + 2) * 1 ^ u
  simp only [one_pow, ← sum_mul, ← mul_sum] at s1
  --> s1 : (∑ i ∈ range (v * (v - 1) / 2), m (sk_hi i) (sk_lo i)) * (1 + 1) = (2 * ∑ i ∈ range v, (e i + 2)) * 1
  have b (u) (hu : u < v) : e u < sk_K + 2 - 2 * v := by
    have := single_le_sum (f := e) (by simp) (mem_range.2 hu)
    --> this : e u ≤ ∑ x ∈ range v, e x
    simp [sum_add_distrib] at h; /-> h : ∑ x ∈ range v, e x + v * 2 ≤ sk_K -/ omega
  have d := (digits b).1 rfl
  --> d : ∑ u ∈ range v, e u * (sk_K + 2 - 2 * v) ^ u < (sk_K + 2 - 2 * v) ^ v ∧ ∀ u < v, (∑ u ∈ range v, e u * (sk_K + 2 - 2 * v) ^ u) / (sk_K + 2 - 2 * v) ^ u % (sk_K + 2 - 2 * v) = e u
  have k {t} (c : 0 + ∑ p ∈ range (v * (v - 1) / 2), m (sk_hi p) (sk_lo p) * sk_ends p =
      ∑ u ∈ range v, 2 * (t / (sk_K + 2 - 2 * v) ^ u % (sk_K + 2 - 2 * v) + 2) * 64 ^ u) (u) (hu : u < v) :
      t / (sk_K + 2 - 2 * v) ^ u % (sk_K + 2 - 2 * v) = e u := by
    simp only [sk_ends, s, zero_add] at c
    --> c : ∑ u ∈ range v, 2 * (e u + 2) * 64 ^ u = …
    have := ((digits fun u hu => by have := b u hu; omega).1 c.symm).2 u hu
    --> this : (∑ u ∈ range v, 2 * (t / (sk_K + 2 - 2 * v) ^ u % (sk_K + 2 - 2 * v) + 2) * 64 ^ u) / 64 ^ u % 64 = 2 * (e u + 2)
    rw [((digits fun u _ => by have := (t / (sk_K + 2 - 2 * v) ^ u).mod_lt (y := sk_K + 2 - 2 * v) (b _ hu).pos; omega).1 rfl).2 u hu] at this
    --> this : 2 * (t / (sk_K + 2 - 2 * v) ^ u % (sk_K + 2 - 2 * v) + 2) = 2 * (e u + 2)
    omega
  refine (Co.sum fun t => .cond _ (co_labelled v8 S (fun _ => rfl) le_rfl (by omega) _ _ _ _ _ _ fun c => ?_) .zero).cast
    ((sum_eq_single_of_mem _ (mem_range.2 d.1) fun t ht n => ite_eq_right_iff.2 fun _ => if_neg fun c => n ((digits b).2 ⟨mem_range.1 ht, k c.2⟩)).trans ?_)
  --> t : ℕ
  --> c : 0 = 0 ∧ 0 + ∑ i ∈ range (v * (v - 1) / 2), m (sk_hi i) (sk_lo i) * sk_ends i = ∑ u ∈ range v, 2 * (fun u => t / (sk_K + 2 - 2 * v) ^ u % (sk_K + 2 - 2 * v) + 2) u * 64 ^ u
  --> ⊢ (long)
  · refine ⟨fun h => ((pair_top v v8).1 h).elim, fun u hu n => ⟨by_contra fun h => n ?_, fun j hj l h => (h.not_gt ((pair_top v v8).2 j hj u (by omega))).elim⟩⟩
    --> u : ℕ;  hu : u + 1 < v
    --> n : ¬sk_prime u ∣ ∏ u ∈ range (v - 1), if (fun u => t / (sk_K + 2 - 2 * v) ^ u % (sk_K + 2 - 2 * v) + 2) u = (fun u => t / (sk_K + 2 - 2 * v) ^ u % (sk_K + 2 - 2 * v) + 2) (u + 1) then 1 else sk_prime u
    --> h : ¬e u = e (u + 1)
    --> ⊢ sk_prime u ∣ ∏ u ∈ range (v - 1), if (fun u => t / (sk_K + 2 - 2 * v) ^ u % (sk_K + 2 - 2 * v) + 2) u = (fun u => t / (sk_K + 2 - 2 * v) ^ u % (sk_K + 2 - 2 * v) + 2) (u + 1) then 1 else sk_prime u
    refine dvd_trans ?_ (dvd_prod_of_mem _ (a := u) (mem_range.2 (by omega)))
    --> ⊢ sk_prime u ∣ …
    simp [k c.2 _ hu, k c.2 u (by omega), h]
  refine (if_pos (h.trans_eq' (sum_congr rfl fun u hu => ?_))).trans (if_pos ⟨rfl, (zero_add _).trans ((s 64).trans (sum_congr rfl fun u hu => ?_))⟩) <;>
    rw [mem_range] at hu <;> simp only [d.2 u hu, d.2 (u - 1) (by omega), add_le_add_iff_right, (S u hu _ (u.sub_le 1)).1, if_true]

theorem isPerm_eq {t v n} : sk_isPerm t v n = 1 ↔ ∀ u < n, sk_oct t u < v ∧ ∀ w < u, sk_oct t w ≠ sk_oct t u := by
  induction n <;> rw [sk_isPerm] <;> simp [↓Nat.forall_lt_succ_right, *]

theorem mult_comm (s u w) : sk_mult s u w = sk_mult s w u := by simp only [sk_mult, or_comm]

theorem mult_self {s} (h : Frame s) (u) : sk_mult s u u = 0 :=
  sum_eq_zero fun l hl => if_neg (by have := h.ends l (mem_range.1 hl); /-> this : sk_a s l < sk_v s ∧ sk_b s l < sk_v s ∧ sk_a s l ≠ sk_b s l  ⊢ ¬(sk_a s l = u ∧ sk_b s l = u ∨ sk_a s l = u ∧ sk_b s l = u) -/ omega)

theorem oct_eq (t u) : sk_oct t u = t / 16 ^ u % 16 := by simp [sk_oct, sk_two, pow_mul]

theorem co_orbit {κ s v} (v9 : v ≤ 9) (hv : sk_v s = v) (n i t) (hn : n + i = v) {G : Finset ℕ} (ht : t < 16 ^ i)
    (hG : G = {z ∈ range (16 ^ v) | sk_isPerm z v v = 1 ∧ sk_relabel s z (v * (v - 1) / 2) 0 = κ})
    (h : ∀ z ∈ G, ∀ n i, n + 1 + i = v → ∀ y < v, sk_label s i (z / 16 ^ (n + 1)) y ≤ sk_label s i (z / 16 ^ (n + 1)) (sk_oct z n)) :
    Co κ (sk_orbit · s n i t) #{z ∈ G | z / 16 ^ n = t} := by
  induction n generalizing i t with unfold sk_orbit
  --> hn : 0 + i = v
  --> ⊢ Co κ (fun x => have b := if 0 = 0 then 0 else sk_greatest s i t (sk_v s); if 0 = 0 then if sk_isPerm t i i = 1 then randint x (sk_relabel s t (i * (i - 1) / 2) 0) 2147483648 else 0 else ∑ y ∈ range (sk_v s), if b ≤ sk_label s i t y then sk_orbit x s (0 - 1) (i + 1) (16 * t + y) else 0) #({z ∈ G | z / 16 ^ 0 = t})
  | zero => exact (Co.cond _ (.rand _) .zero).cast (by simp [← ite_and, filter_eq', apply_ite card, hG, ← hn, ht])
  | succ n ih =>
  --> ih : ∀ (i t : ℕ), n + i = v → t < 16 ^ i → Co κ (fun x => sk_orbit x s n i t) #({z ∈ G | z / 16 ^ n = t})
  --> hn : n + 1 + i = v
  --> ⊢ Co κ (fun x => have b := if n + 1 = 0 then 0 else sk_greatest s i t (sk_v s); if n + 1 = 0 then if sk_isPerm t i i = 1 then randint x (sk_relabel s t (i * (i - 1) / 2) 0) 2147483648 else 0 else ∑ y ∈ range (sk_v s), if b ≤ sk_label s i t y then sk_orbit x s (n + 1 - 1) (i + 1) (16 * t + y) else 0) #({z ∈ G | z / 16 ^ (n + 1) = t})
  simp only [n.add_one_ne_zero, if_false, Nat.add_sub_cancel, hv]
  --> ⊢ Co κ (fun x => ∑ x_1 ∈ range v, if sk_greatest s i t v ≤ sk_label s i t x_1 then sk_orbit x s n (i + 1) (16 * t + x_1) else 0) #({z ∈ G | z / 16 ^ (n + 1) = t})
  refine (Co.sum' fun y hy => .cond _ (ih _ _ (by omega) (by rw [mem_range] at hy; omega)) .zero).cast ?_
  --> ⊢ (∑ i_1 ∈ range v, if sk_greatest s i t v ≤ sk_label s i t i_1 then #({z ∈ G | z / 16 ^ n = 16 * t + i_1}) else 0) = #({z ∈ G | z / 16 ^ (n + 1) = t})
  rw [card_eq_sum_card_fiberwise (f := (sk_oct · n)) (t := range v) fun z m =>
    mem_range.2 (isPerm_eq.1 (mem_filter.1 (hG ▸ (mem_filter.1 m).1)).2.1 n (by omega)).1]
  --> ⊢ … = ∑ b ∈ range v, #({a ∈ {z ∈ G | z / 16 ^ (n + 1) = t} | sk_oct a n = b})
  refine sum_congr rfl fun y hy => ?_
  --> y : ℕ;  hy : y ∈ range v
  --> ⊢ (if sk_greatest s i t v ≤ sk_label s i t y then #({z ∈ G | z / 16 ^ n = 16 * t + y}) else 0) = #({a ∈ {z ∈ G | z / 16 ^ (n + 1) = t} | sk_oct a n = y})
  rw [filter_filter, filter_congr (q := fun z => z / 16 ^ (n + 1) = t ∧ sk_oct z n = y) fun z _ => by
    --> z : ℕ;  x✝ : z ∈ G  ⊢ z / 16 ^ n = 16 * t + y ↔ z / 16 ^ (n + 1) = t ∧ sk_oct z n = y
    rw [mem_range] at hy; rw [oct_eq, pow_succ, ← Nat.div_div_eq_div_mul]; /-> hy : y < v  ⊢ z / 16 ^ n = 16 * t + y ↔ z / 16 ^ n / 16 = t ∧ z / 16 ^ n % 16 = y -/ omega]
  --> ⊢ (if … then #({z ∈ G | z / 16 ^ (n + 1) = t ∧ sk_oct z n = y}) else 0) = #({a ∈ G | a / 16 ^ (n + 1) = t ∧ sk_oct a n = y})
  refine ite_eq_left_iff.2 (not_imp_comm.1 fun c => ?_)
  --> c : ¬0 = #({z ∈ G | z / 16 ^ (n + 1) = t ∧ sk_oct z n = y})  ⊢ sk_greatest s i t v ≤ sk_label s i t y
  obtain ⟨z, m, rfl, rfl⟩ := filter_nonempty_iff.1 (card_ne_zero.1 (Ne.symm c))
  --> z : ℕ;  m : z ∈ G;  ht : z / 16 ^ (n + 1) < 16 ^ i;  hy : sk_oct z n ∈ range v
  --> c : ¬0 = #({z_1 ∈ G | z_1 / 16 ^ (n + 1) = z / 16 ^ (n + 1) ∧ sk_oct z_1 n = sk_oct z n})
  --> ⊢ sk_greatest s i (z / 16 ^ (n + 1)) v ≤ sk_label s i (z / 16 ^ (n + 1)) (sk_oct z n)
  replace h := h z m n i hn
  --> h : ∀ y < v, sk_label s i (z / 16 ^ (n + 1)) y ≤ sk_label s i (z / 16 ^ (n + 1)) (sk_oct z n)
  clear * - h
  induction v <;> rw [sk_greatest] <;> simp_all [↓Nat.forall_lt_succ_right]

theorem label_le {s v m e z} (hv : sk_v s = v) (S : Sorted v m e) (hd : ∀ u, ∑ w ∈ range v, m u w = 2 * (e u + 2)) (h : ∑ u ∈ range v, (e u + 2) ≤ 19)
    (p : sk_isPerm z v v = 1) (hm : ∀ u < v, ∀ w < v, sk_mult s (sk_oct z u) (sk_oct z w) = m u w) (n i) (hn : n + 1 + i = v) (y) (hy : y < v) :
    sk_label s i (z / 16 ^ (n + 1)) y ≤ sk_label s i (z / 16 ^ (n + 1)) (sk_oct z n) := by
  rw [isPerm_eq] at p
  --> p : ∀ u < v, sk_oct z u < v ∧ ∀ w < u, sk_oct z w ≠ sk_oct z u
  have inj {u w} (hu : u < v) (hw : w < v) : sk_oct z u = sk_oct z w ↔ u = w :=
    ⟨by have := (p u hu).2 w; have := (p w hw).2 u; omega, congrArg _⟩
  have I : Set.InjOn (sk_oct z) (range v) := fun _ a _ b => (inj (mem_range.1 a) (mem_range.1 b)).1
  have E := eq_of_subset_of_card_le (image_subset_iff.2 fun u h => mem_range.2 (p u (mem_range.1 h)).1) (card_image_of_injOn I).ge
  --> E : image (sk_oct z) (range v) = range v
  obtain ⟨w, hw, rfl⟩ := mem_image.1 (E.ge (mem_range.2 hy))
  --> w : ℕ;  hw : w ∈ range v;  hy : sk_oct z w < v
  --> ⊢ sk_label s i (z / 16 ^ (n + 1)) (sk_oct z w) ≤ sk_label s i (z / 16 ^ (n + 1)) (sk_oct z n)
  rw [mem_range] at hw
  --> hw : w < v
  have V (w) (hw : w < v) : sk_valence s (sk_oct z w) = 2 * (e w + 2) := by
    rw [sk_valence, hv, if_pos (p w hw).1, ← E, sum_image I, ← hd]; /-> ⊢ ∑ x ∈ range v, sk_mult s (sk_oct z w) (sk_oct z x) = ∑ w_1 ∈ range v, m w w_1 -/ exact sum_congr rfl fun u h => hm w hw u (mem_range.1 h)
  have k (i k) (hk : k + i = v) (l : n < k) : let L (w) := sk_label s i (z / 16 ^ k) (sk_oct z w)
      L n ≠ 0 ∧ L w ≤ L n ∧ (L w = L n → e w = e n ∧ ∀ j < v, k ≤ j → m j w = m j n) ∧ w ≤ n ∨ n < w ∧ (k ≤ w → L w = 0) := by
    have nv : n < v := by omega
    replace S := S n nv w
    --> S : w ≤ n → e w ≤ e n ∧ (e w = e n → ∀ i < v, n < i → (∀ j < v, i < j → m j w = m j n) → m i w ≤ m i n)
    induction i generalizing k with unfold sk_label
    --> hn : n + 1 + i = v;  hk : k + 0 = v
    --> ⊢ have L := fun w => have z_1 := if 0 = 0 then 0 else if z / 16 ^ k % 16 = sk_oct z w then 0 else sk_label s (0 - 1) (z / 16 ^ k / 16) (sk_oct z w); if 0 = 0 then sk_valence s (sk_oct z w) else if z_1 = 0 then 0 else 64 * z_1 + sk_mult s (z / 16 ^ k % 16) (sk_oct z w); …
    | zero => simp only [if_true, V w hw, V n nv]; clear * - S hk hw; /-> ⊢ 2 * (e n + 2) ≠ 0 ∧ 2 * (e w + 2) ≤ 2 * (e n + 2) ∧ (2 * (e w + 2) = 2 * (e n + 2) → …) ∧ w ≤ n ∨ n < w ∧ (k ≤ w → 2 * (e w + 2) = 0) -/ grind
    | succ i ih =>
      --> ih : ∀ (k : ℕ), k + i = v → n < k → let L := fun w => sk_label s i (z / 16 ^ k) (sk_oct z w); L n ≠ 0 ∧ L w ≤ L n ∧ (L w = L n → e w = e n ∧ ∀ j < v, k ≤ j → m j w = m j n) ∧ w ≤ n ∨ n < w ∧ (k ≤ w → L w = 0)
      --> hk : k + (i + 1) = v
      --> ⊢ have L := fun w => have z_1 := if i + 1 = 0 then 0 else if z / 16 ^ k % 16 = sk_oct z w then 0 else sk_label s (i + 1 - 1) (z / 16 ^ k / 16) (sk_oct z w); if i + 1 = 0 then sk_valence s (sk_oct z w) else if z_1 = 0 then 0 else 64 * z_1 + sk_mult s (z / 16 ^ k % 16) (sk_oct z w); …
      replace ih := ih (k + 1) (by omega) (by omega)
      --> ih : let L := fun w => sk_label s i (z / 16 ^ (k + 1)) (sk_oct z w); L n ≠ 0 ∧ L w ≤ L n ∧ (L w = L n → e w = e n ∧ ∀ j < v, k + 1 ≤ j → m j w = m j n) ∧ w ≤ n ∨ n < w ∧ (k + 1 ≤ w → L w = 0)
      have kv : k < v := by omega
      have B : m k w < 64 := by
        have := single_le_sum (f := m k) (by simp) (mem_range.2 hw)
        --> this : m k w ≤ ∑ x ∈ range v, m k x
        have := single_le_sum (f := (e · + 2)) (by simp) (mem_range.2 kv)
        --> this : e k + 2 ≤ ∑ x ∈ range v, (e x + 2)
        have := hd k; /-> this : ∑ w ∈ range v, m k w = 2 * (e k + 2) -/ omega
      simp only [i.add_one_ne_zero, if_false, Nat.add_sub_cancel, ← oct_eq, inj kv hw, inj kv nv, l.ne', hm k kv w hw, hm k kv n nv, Nat.div_div_eq_div_mul, ← pow_succ] at ih ⊢
      --> ih : sk_label s i (z / 16 ^ (k + 1)) (sk_oct z n) ≠ 0 ∧ … ≤ sk_label s i (z / 16 ^ (k + 1)) (sk_oct z n) ∧ (sk_label s i (z / 16 ^ (k + 1)) (sk_oct z w) = sk_label s i (z / 16 ^ (k + 1)) (sk_oct z n) → …) ∧ w ≤ n ∨ n < w ∧ (k + 1 ≤ w → sk_label s i (z / 16 ^ (k + 1)) (sk_oct z w) = 0)
      --> ⊢ (long)
      replace S (a b) := (S a).2 b k kv l
      --> S : w ≤ n → e w = e n → (∀ j < v, k < j → m j w = m j n) → m k w ≤ m k n  ⊢ (long)
      clear * - S ih B l
      generalize sk_label s i _ (sk_oct z w) = x, sk_label s i _ (sk_oct z n) = y at *
      --> x : ℕ
      --> ih : y ≠ 0 ∧ x ≤ y ∧ (x = y → e w = e n ∧ ∀ j < v, k + 1 ≤ j → m j w = m j n) ∧ w ≤ n ∨ n < w ∧ (k + 1 ≤ w → x = 0)
      --> ⊢ (if y = 0 then 0 else 64 * y + m k n) ≠ 0 ∧ ((if (if k = w then 0 else x) = 0 then 0 else (64 * if k = w then 0 else x) + m k w) ≤ if y = 0 then 0 else 64 * y + m k n) ∧ (((if (if k = w then 0 else x) = 0 then 0 else (64 * if k = w then 0 else x) + m k w) = if y = 0 then 0 else 64 * y + m k n) → …) ∧ w ≤ n ∨ n < w ∧ (k ≤ w → (if (if k = w then 0 else x) = 0 then 0 else (64 * if k = w then 0 else x) + m k w) = 0)
      refine ih.imp (fun ⟨a, b, c, d⟩ => ?_) (by clear * -; /-> ⊢ n < w ∧ (k + 1 ≤ w → x = 0) → … -/ grind)
      --> x✝ : y ≠ 0 ∧ x ≤ y ∧ (x = y → e w = e n ∧ ∀ j < v, k + 1 ≤ j → m j w = m j n) ∧ w ≤ n;  a : y ≠ 0
      --> b : x ≤ y;  c : x = y → e w = e n ∧ ∀ j < v, k + 1 ≤ j → m j w = m j n;  d : w ≤ n
      --> ⊢ (if y = 0 then 0 else 64 * y + m k n) ≠ 0 ∧ ((if (if k = w then 0 else x) = 0 then 0 else (64 * if k = w then 0 else x) + m k w) ≤ if y = 0 then 0 else 64 * y + m k n) ∧ (((if (if k = w then 0 else x) = 0 then 0 else (64 * if k = w then 0 else x) + m k w) = if y = 0 then 0 else 64 * y + m k n) → e w = e n ∧ ∀ j < v, k ≤ j → m j w = m j n) ∧ w ≤ n
      have t (h) := S d (c h).1 (c h).2
      --> t : x = y → m k w ≤ m k n
      rw [if_neg a]
      --> ⊢ 64 * y + m k n ≠ 0 ∧ … ≤ 64 * y + m k n ∧ (… = 64 * y + m k n → …) ∧ w ≤ n
      refine ⟨by omega, by split_ifs <;> omega, fun h => ?_, d⟩
      --> h : (if (if k = w then 0 else x) = 0 then 0 else (64 * if k = w then 0 else x) + m k w) = 64 * y + m k n
      --> ⊢ e w = e n ∧ ∀ j < v, k ≤ j → m j w = m j n
      replace h : x = y ∧ m k w = m k n := by split_ifs at h <;> omega
      exact (c h.1).imp_right fun c j hj l => l.lt_or_eq.elim (c j hj) (· ▸ h.2)
  obtain k | k := k i _ hn n.lt_add_one
  --> k : (fun w => sk_label s i (z / 16 ^ (n + 1)) (sk_oct z w)) n ≠ 0 ∧ (fun w => sk_label s i (z / 16 ^ (n + 1)) (sk_oct z w)) w ≤ (fun w => sk_label s i (z / 16 ^ (n + 1)) (sk_oct z w)) n ∧ ((fun w => sk_label s i (z / 16 ^ (n + 1)) (sk_oct z w)) w = (fun w => sk_label s i (z / 16 ^ (n + 1)) (sk_oct z w)) n → e w = e n ∧ ∀ j < v, n + 1 ≤ j → m j w = m j n) ∧ w ≤ n
  exacts [k.2.1, (k.2 k.1).trans_le (Nat.zero_le _)]

theorem complete (hS : NumSkList.Facts) {T : Type} [Fintype T] [DecidableEq T] [Nontrivial T] {m : T → T → ℕ} {e : T → ℕ}
    (symm : ∀ u w, m u w = m w u) (diag : ∀ u, m u u = 0) (hd : ∀ u, ∑ w, m u w = 2 * (e u + 2)) (h : ∑ u, (e u + 2) ≤ sk_K) :
    ∑ s ∈ range sk_ns, #{y : Fin (sk_v s) ≃ T | ∀ u w, sk_mult s u.1 w.1 = m (y u) (y w)} / (sk_aut s : ℂ) = 1 := by
  obtain ⟨v, hv⟩ := Nat.exists_eq_add_of_le' (Fintype.one_lt_card (α := T))
  --> v : ℕ;  hv : Fintype.card T = v + Nat.succ 1
  have K := hS.2.1.2
  --> K : sk_K ≤ 19
  have v8 : v + 2 ≤ 9 ∧ v < sk_K / 2 - 1 := by simp [sum_add_distrib] at h; /-> h : ∑ x, e x + Fintype.card T * 2 ≤ sk_K -/ omega
  obtain ⟨ε, so⟩ := exists_sorted hv m e
  --> ε : T ≃ Fin (v + Nat.succ 1)
  --> so : Sorted (v + Nat.succ 1) (fun u w => m (ε.symm (Fin.ofNat (v + Nat.succ 1) u)) (ε.symm (Fin.ofNat (v + Nat.succ 1) w))) fun u => e (ε.symm (Fin.ofNat (v + Nat.succ 1) u))
  let ι (u) := ε.symm (.ofNat _ u)
  have S (g : T → ℕ) : ∑ u, g u = ∑ u ∈ range (v + 2), g (ι u) := by simp [sum_range, ι, Equiv.sum_comp]
  simp only [S] at h hd
  --> h : ∑ u ∈ range (v + 2), (e (ι u) + 2) ≤ sk_K
  --> hd : ∀ (u : T), ∑ u_1 ∈ range (v + 2), m u (ι u_1) = 2 * (e u + 2)
  let G (s) := {z ∈ range (16 ^ (v + 2)) | sk_isPerm z (v + 2) (v + 2) = 1 ∧
    sk_relabel s z ((v + 2) * (v + 2 - 1) / 2) 0 = enc (fun p => m (ι (sk_hi p)) (ι (sk_lo p))) ((v + 2) * (v + 2 - 1) / 2) 0}
  have k {s z} (hs : Frame s) (hz : z ∈ G s) (u) (hu : u < v + 2) (w) (hw : w < v + 2) : sk_mult s (sk_oct z u) (sk_oct z w) = m (ι u) (ι w) := by
    have k (u) (hu : u < v + 2) (w) (h : w < u) : sk_mult s (sk_oct z u) (sk_oct z w) = m (ι u) (ι w) := by
      obtain ⟨p, hp, rfl, rfl⟩ := pairs_onto _ v8.1 _ hu _ h
      --> hw : w < v + 2;  p : ℕ;  hp : p < (v + 2) * (v + 2 - 1) / 2;  hu : sk_hi p < v + 2
      --> h : sk_lo p < sk_hi p
      --> ⊢ sk_mult s (sk_oct z (sk_hi p)) (sk_oct z (sk_lo p)) = m (ι (sk_hi p)) (ι (sk_lo p))
      exact (relabel_eq.1 (mem_filter.1 hz).2.2).2 p hp
    obtain h | h | h := lt_trichotomy w u
    --> h : w < u
    exacts [k _ hu _ h, by rw [h, diag, mult_self hs], by rw [symm, mult_comm, k _ hw _ h]]
  have c (s) (hs : s ∈ range sk_ns) := Co.when fun n => co_orbit v8.1 n (v + 2) 0 0 rfl (G := G s) one_pos rfl fun z hz =>
    label_le n so (fun _ => hd _) (h.trans K) (mem_filter.1 hz).2.1 (k (frame hS (mem_range.1 hs)) hz)
  --> c : ∀ s ∈ range sk_ns, Co (enc (fun p => m (ι (sk_hi p)) (ι (sk_lo p))) ((v + 2) * (v + 2 - 1) / 2) 0) (fun d => if sk_v s = v + 2 then sk_orbit d s (v + 2) 0 0 else 0) (if sk_v s = v + 2 then #({z ∈ G s | z / 16 ^ (v + 2) = 0}) else 0)
  have := Co.uniq (.sum' fun s hs => (c s hs).mul (362880 / sk_aut s))
    ((co_graphs (by omega) v8.1 (fun u w => symm (ι u) (ι w)) (fun _ => diag _) K so (fun _ => hd _) h).mul 362880)
    (hS.2.2.1.trans_le (MeasureTheory.measureReal_mono fun d h => Nat.cast_injective (R := ℝ) (by
      --> d : Draw
      --> h : d ∈ {draw | ∀ v < sk_K / 2 - 1, ∑ s ∈ range sk_ns, ↑(if sk_v s = v + 2 then 362880 / sk_aut s * sk_orbit draw s (v + 2) 0 0 else 0) = 362880 * ↑(∑ t ∈ range ((sk_K + 2 - 2 * (v + 2)) ^ (v + 2)), sk_graphs draw (v + 2) t)}
      --> ⊢ ↑(∑ i ∈ range sk_ns, 362880 / sk_aut i * if sk_v i = v + 2 then sk_orbit d i (v + 2) 0 0 else 0) = ↑(362880 * ∑ t ∈ range ((sk_K + 2 - 2 * (v + 2)) ^ (v + 2)), sk_graphs d (v + 2) t)
      simpa only [Nat.cast_sum, Nat.cast_mul 362880, mul_ite, mul_zero, Nat.cast_ofNat] using h v v8.2)))
  --> this : (∑ i ∈ range sk_ns, 362880 / sk_aut i * if sk_v i = v + 2 then #({z ∈ G i | z / 16 ^ (v + 2) = 0}) else 0) = 362880 * 1
  rw [← mul_eq_right₀ (b := ((362880 : ℕ) : ℂ)) (by simp), sum_mul]
  --> ⊢ ∑ i ∈ range sk_ns, ↑(#{y | ∀ (u w : Fin (sk_v i)), sk_mult i ↑u ↑w = m (y u) (y w)}) / ↑(sk_aut i) * ↑362880 = ↑362880
  refine .trans (sum_congr rfl fun s hs => ?_) ((Nat.cast_sum ..).symm.trans (congrArg _ this))
  --> s : ℕ;  hs : s ∈ range sk_ns
  --> ⊢ ↑(#{y | ∀ (u w : Fin (sk_v s)), sk_mult s ↑u ↑w = m (y u) (y w)}) / ↑(sk_aut s) * ↑362880 = ↑(362880 / sk_aut s * if sk_v s = v + 2 then #({z ∈ G s | z / 16 ^ (v + 2) = 0}) else 0)
  replace hs := frame hS (mem_range.1 hs)
  --> hs : Frame s
  clear this S h hd c
  split_ifs with n
  swap; /-> n : ¬sk_v s = v + 2  ⊢ … = ↑(362880 / sk_aut s * 0) -/ · have : IsEmpty (Fin (sk_v s) ≃ T) := ⟨fun y => n (Fin.equiv_iff_eq.1 ⟨y.trans ε⟩)⟩; simp
  --> n : sk_v s = v + 2  ⊢ … = ↑(362880 / sk_aut s * #({z ∈ G s | z / 16 ^ (v + 2) = 0}))
  rw [Nat.cast_mul, Nat.cast_div_charZero (Nat.dvd_of_mod_eq_zero hs.aut), div_mul_eq_mul_div, mul_div_assoc, mul_comm,
    filter_true_of_mem (s := G s) fun z h => Nat.div_eq_of_lt (mem_range.1 (mem_filter.1 h).1)]
  --> ⊢ ↑362880 / ↑(sk_aut s) * … = ↑362880 / ↑(sk_aut s) * ↑(#(G s))
  congr 2
  --> ⊢ #{y | ∀ (u w : Fin (sk_v s)), sk_mult s ↑u ↑w = m (y u) (y w)} = #(G s)
  have d (y : Fin (sk_v s) ≃ T) (t) := digits (n := v + 2) (B := 16) (t := t) fun u _ => (y.symm (ι u)).2.trans_le (by omega)
  --> d : ∀ (y : Fin (sk_v s) ≃ T) (t : ℕ), t = ∑ u ∈ range (v + 2), ↑(y.symm (ι u)) * 16 ^ u ↔ t < 16 ^ (v + 2) ∧ ∀ u < v + 2, t / 16 ^ u % 16 = ↑(y.symm (ι u))
  simp only [← oct_eq] at d
  --> d : ∀ (y : Fin (sk_v s) ≃ T) (t : ℕ), … ↔ t < 16 ^ (v + 2) ∧ ∀ u < v + 2, sk_oct t u = ↑(y.symm (ι u))
  refine card_nbij (fun y => ∑ u ∈ range (v + 2), y.symm (ι u) * 16 ^ u) (fun y h => ?_) (fun y _ z _ e => ?_) fun t h => ?_
  --> y : Fin (sk_v s) ≃ T;  h : y ∈ ↑{y | ∀ (u w : Fin (sk_v s)), sk_mult s ↑u ↑w = m (y u) (y w)}
  --> ⊢ (fun y => ∑ u ∈ range (v + 2), ↑(y.symm (ι u)) * 16 ^ u) y ∈ ↑(G s)
  · obtain ⟨a, b⟩ := (d y _).1 rfl
    --> a : ∑ u ∈ range (v + 2), ↑(y.symm (ι u)) * 16 ^ u < 16 ^ (v + 2)
    --> b : ∀ u < v + 2, sk_oct (∑ u ∈ range (v + 2), ↑(y.symm (ι u)) * 16 ^ u) u = ↑(y.symm (ι u))
    refine mem_filter.2 ⟨mem_range.2 a, ?_⟩
    --> ⊢ sk_isPerm (… y) (v + 2) (v + 2) = 1 ∧ sk_relabel s ((fun y => ∑ u ∈ range (v + 2), ↑(y.symm (ι u)) * 16 ^ u) y) ((v + 2) * (v + 2 - 1) / 2) 0 = enc (fun p => m (ι (sk_hi p)) (ι (sk_lo p))) ((v + 2) * (v + 2 - 1) / 2) 0
    refine ⟨isPerm_eq.2 fun u hu => ⟨by rw [b u hu]; omega, fun w hw => ?_⟩, relabel_eq.2 ⟨rfl, fun p hp => ?_⟩⟩
    --> u : ℕ;  hu : u < v + 2;  w : ℕ;  hw : w < u  ⊢ sk_oct … w ≠ sk_oct … u
    · rw [b u hu, b w (by omega), Fin.val_ne_iff, y.symm.injective.ne_iff, ε.symm.injective.ne_iff]
      --> ⊢ Fin.ofNat (v + Nat.succ 1) w ≠ Fin.ofNat (v + Nat.succ 1) u
      simp [Fin.ext_iff, Nat.mod_eq_of_lt, hu, hw.trans hu, hw.ne]
    --> p : ℕ;  hp : p < (v + 2) * (v + 2 - 1) / 2
    --> ⊢ sk_mult s (sk_oct … (sk_hi p)) (sk_oct … (sk_lo p)) = m (ι (sk_hi p)) (ι (sk_lo p))
    have := (pairs _ v8.1).2.1 p hp
    --> this : sk_hi p < v + 2 ∧ sk_lo p < sk_hi p
    rw [b _ this.1, b _ (by omega), (mem_filter.1 h).2]; /-> ⊢ m (y (y.symm (ι (sk_hi p)))) (y (y.symm (ι (sk_lo p)))) = m (ι (sk_hi p)) (ι (sk_lo p)) -/ simp
  --> so : Sorted (v + Nat.succ 1) … fun u => e✝ …;  y : Fin (sk_v s) ≃ T
  --> x✝¹ : y ∈ ↑{y | ∀ (u w : Fin (sk_v s)), sk_mult s ↑u ↑w = m (y u) (y w)};  z : Fin (sk_v s) ≃ T
  --> x✝ : z ∈ ↑{y | ∀ (u w : Fin (sk_v s)), sk_mult s ↑u ↑w = m (y u) (y w)}
  --> e : (fun y => ∑ u ∈ range (v + 2), ↑(y.symm (ι u)) * 16 ^ u) y = (fun y => ∑ u ∈ range (v + 2), ↑(y.symm (ι u)) * 16 ^ u) z
  --> ⊢ y = z
  · refine Equiv.symm_bijective.1 (Equiv.ext fun x => Fin.ext ?_)
    --> x : T  ⊢ ↑(y.symm x) = ↑(z.symm x)
    simpa [ι] using (((d y _).1 rfl).2 _ (ε x).2).symm.trans (((d z _).1 e).2 _ (ε x).2)
  --> t : ℕ;  h : t ∈ ↑(G s)  ⊢ t ∈ (fun y => ∑ u ∈ range (v + 2), ↑(y.symm (ι u)) * 16 ^ u) '' ↑…
  obtain ⟨a, b, -⟩ := mem_filter.1 h
  --> a : t ∈ range (16 ^ (v + 2));  b : sk_isPerm t (v + 2) (v + 2) = 1
  rw [isPerm_eq] at b
  --> b : ∀ u < v + 2, sk_oct t u < v + 2 ∧ ∀ w < u, sk_oct t w ≠ sk_oct t u
  let y := Equiv.ofBijective (fun x => (⟨_, (b _ (ε x).2).1.trans_eq n.symm⟩ : Fin _)) <| (Fintype.bijective_iff_injective_and_card _).2
    ⟨fun x y e => ε.injective (by have := (b _ (ε x).2).2 (ε y); have := (b _ (ε y).2).2 (ε x); have := Fin.mk.inj e; omega), by simp [hv, n]⟩
  refine ⟨y.symm, mem_filter.2 ⟨mem_univ _, y.surjective.forall₂.2 fun u w => ?_⟩,
    ((d _ t).2 ⟨mem_range.1 a, fun u hu => by simp [y, ι, Nat.mod_eq_of_lt hu]⟩).symm⟩
  --> u w : T  ⊢ sk_mult s ↑(y u) ↑(y w) = m (y.symm (y u)) (y.symm (y w))
  simp only [y.symm_apply_apply]
  --> ⊢ sk_mult s ↑(y u) ↑(y w) = m u w
  simpa [ι, y] using k hs h _ (ε u).2 _ (ε w).2

end
end Hub.Bulk.Th
end

section -- Hub.Bulk.Sort
/-! A sum that is symmetric within groups of indices can be restricted to sorted arguments. -/

namespace Hub.Bulk
noncomputable section
open Finset

variable {α β γ : Type} [LinearOrder β] [DecidableEq γ] (g : ℕ → γ) (k : ℕ)

/-- The rest of the group of `l`. -/
def above (l : ℕ) : Finset ℕ := {j ∈ Ico l k | g j = g l}

def tie (x : ℕ → β) (S : Finset ℕ) (l : ℕ) : ℝ := if ∀ j ∈ S, x l ≤ x j then (#{j ∈ S | x j = x l} : ℝ)⁻¹ else 0

def Symm {R : Type} (i : ℕ) (F : (ℕ → α) → R) : Prop := ∀ l, i ≤ l → ∀ j ∈ above g k l, ∀ x, F (x ∘ Equiv.swap l j) = F x

def bagOf (x : ℕ → α) : Multiset (γ × α) := (range k).1.map fun l => (g l, x l)

variable {g k} {S : Finset ℕ} {i j l : ℕ}

@[simp, grind =] theorem mem_above : j ∈ above g k l ↔ l ≤ j ∧ j < k ∧ g j = g l := by simp [above, and_assoc]

theorem sum_tie (x : ℕ → β) (h : l ∈ S) : ∑ l ∈ S, tie x S l = 1 := by
  obtain ⟨m, a, b⟩ := S.exists_min_image x ⟨l, h⟩
  --> m : ℕ;  a : m ∈ S;  b : ∀ x' ∈ S, x m ≤ x x'
  have (l) (h : l ∈ S) : tie x S l = if x l = x m then (#{j ∈ S | x j = x m} : ℝ)⁻¹ else 0 :=
    ite_congr (propext ⟨fun c => (c m a).antisymm (b l h), (· ▸ b)⟩) (fun e => by rw [e]) fun _ => rfl
  rw [sum_congr rfl this, ← sum_filter, sum_const, nsmul_eq_mul]
  --> ⊢ ↑(#({a ∈ S | x a = x m})) * (↑(#({j ∈ S | x j = x m})))⁻¹ = 1
  exact mul_inv_cancel₀ (Nat.cast_ne_zero.2 (card_ne_zero_of_mem (mem_filter.2 ⟨a, rfl⟩)))

theorem tie_swap (x : ℕ → β) (h : i ∈ S ↔ j ∈ S) : tie (x ∘ Equiv.swap i j) S l = tie x S (Equiv.swap i j l) := by
  have (l : ℕ) : Equiv.swap i j l ∈ S ↔ l ∈ S := by rw [Equiv.swap_apply_def]; /-> ⊢ (if l = i then j else if l = j then i else l) ∈ S ↔ l ∈ S -/ split_ifs <;> simp [*]
  refine if_congr ((Equiv.swap i j).forall_congr (by simp [this])) ?_ rfl
  --> ⊢ (↑(#({j_1 ∈ S | (x ∘ ⇑(Equiv.swap i j)) j_1 = (x ∘ ⇑(Equiv.swap i j)) l})))⁻¹ = (↑(#({j_1 ∈ S | x j_1 = x ((Equiv.swap i j) l)})))⁻¹
  rw [card_equiv (Equiv.swap i j)]; /-> ⊢ ∀ (i_1 : ℕ), i_1 ∈ {j_1 ∈ S | …} ↔ (Equiv.swap i j) i_1 ∈ {j_1 ∈ S | x j_1 = x ((Equiv.swap i j) l)} -/ simp [this]

theorem prod_rank (S : Finset β) : ∏ l ∈ S, #{j ∈ S | j ≤ l} = (#S).factorial := by
  induction S using Finset.induction_on_max with
  --> ⊢ ∏ l ∈ ∅, #({j ∈ ∅ | j ≤ l}) = (#∅).factorial
  | empty => rfl
  | insert a S h ih =>
    --> a : β;  h : ∀ x ∈ S, x < a;  ih : ∏ l ∈ S, #({j ∈ S | j ≤ l}) = (#S).factorial
    --> ⊢ ∏ l ∈ insert a S, #({j ∈ insert a S | j ≤ l}) = (#(insert a S)).factorial
    have : a ∉ S := fun m => (h a m).false
    rw [prod_insert this, filter_true_of_mem (by simpa using fun x m => (h x m).le), card_insert_of_notMem this, Nat.factorial_succ, ← ih]
    --> ⊢ (#S + 1) * ∏ x ∈ S, #({j ∈ insert a S | j ≤ x}) = (#S + 1) * ∏ l ∈ S, #({j ∈ S | j ≤ l})
    exact congrArg _ (prod_congr rfl fun x m => by rw [filter_insert, if_neg (h x m).not_ge])

theorem prod_above : ∏ l ∈ Ico i k, #(above g k l) = ∏ l ∈ Ico i k, #{j ∈ Icc i l | g j = g l} := by
  simp only [← prod_fiberwise_of_maps_to (s := Ico i k) fun _ => mem_image_of_mem g]
  --> ⊢ ∏ j ∈ image g (Ico i k), ∏ l ∈ Ico i k with g l = j, #(above g k l) = ∏ j ∈ image g (Ico i k), ∏ l ∈ Ico i k with g l = j, #({j ∈ Icc i l | g j = g l})
  refine prod_congr rfl fun y _ => ?_
  --> y : γ;  x✝ : y ∈ image g (Ico i k)
  --> ⊢ ∏ l ∈ Ico i k with g l = y, #(above g k l) = ∏ l ∈ Ico i k with g l = y, #({j ∈ Icc i l | g j = g l})
  let S := {l ∈ Ico i k | g l = y}
  have : ∏ l ∈ S, #{j ∈ S | l ≤ j} = _ := (prod_rank (β := ℕᵒᵈ) S).trans (prod_rank S).symm
  --> this : ∏ l ∈ S, #({j ∈ S | l ≤ j}) = ∏ l ∈ S, #({j ∈ S | j ≤ l})
  convert this using 3 with l h l h <;> ext <;> simp [S] at h ⊢ <;> grind

theorem symm_funs (S : Finset α) (y) : Symm g k i (· ∈ funs S k y) := fun l _ j h x => by
  --> ⊢ (fun x => x ∈ funs S k y) (x ∘ ⇑(Equiv.swap l j)) = (fun x => x ∈ funs S k y) x
  have := mem_above.1 h
  --> this : l ≤ j ∧ j < k ∧ g j = g l
  simp only [mem_funs, ← forall_and, eq_iff_iff]
  --> ⊢ (∀ (x_1 : ℕ), (x_1 < k → (x ∘ ⇑(Equiv.swap l j)) x_1 ∈ S) ∧ (k ≤ x_1 → (x ∘ ⇑(Equiv.swap l j)) x_1 = y x_1)) ↔ ∀ (x_1 : ℕ), (x_1 < k → x x_1 ∈ S) ∧ (k ≤ x_1 → x x_1 = y x_1)
  refine (Equiv.swap l j).forall_congr fun a => ?_
  --> a : ℕ
  --> ⊢ (a < k → (x ∘ ⇑(Equiv.swap l j)) a ∈ S) ∧ (k ≤ a → (x ∘ ⇑(Equiv.swap l j)) a = y a) ↔ ((Equiv.swap l j) a < k → x ((Equiv.swap l j) a) ∈ S) ∧ (k ≤ (Equiv.swap l j) a → x ((Equiv.swap l j) a) = y ((Equiv.swap l j) a))
  have : l < k ∧ j < k ∧ ¬k ≤ l ∧ ¬k ≤ j := by omega
  simp only [Function.comp, Equiv.swap_apply_def]; /-> ⊢ (a < k → x (if a = l then j else if a = j then l else a) ∈ S) ∧ (k ≤ a → x (if a = l then j else if a = j then l else a) = y a) ↔ ((if a = l then j else if a = j then l else a) < k → x (if a = l then j else if a = j then l else a) ∈ S) ∧ ((k ≤ if a = l then j else if a = j then l else a) → x (if a = l then j else if a = j then l else a) = y (if a = l then j else if a = j then l else a)) -/ split_ifs <;> simp [*]

theorem symm_bagOf : Symm g k i (bagOf (α := α) g k) := fun l _ j h x => by
  --> ⊢ bagOf g k (x ∘ ⇑(Equiv.swap l j)) = bagOf g k x
  have := mem_above.1 h
  --> this : l ≤ j ∧ j < k ∧ g j = g l
  simp only [bagOf, ← Multiset.bind_singleton]
  --> ⊢ ((range k).val.bind fun x_1 => {(g x_1, (x ∘ ⇑(Equiv.swap l j)) x_1)}) = (range k).val.bind fun x_1 => {(g x_1, x x_1)}
  refine sum_equiv (Equiv.swap l j) (fun a => ?_) fun a _ => ?_ <;> simp only [Function.comp, Equiv.swap_apply_def] <;> split_ifs <;> grind

theorem count_bagOf [DecidableEq α] (x : ℕ → α) (a) : (bagOf g k x).count a = #{l ∈ range k | (g l, x l) = a} := by
  simp only [bagOf, Multiset.count_map, eq_comm]; /-> ⊢ #({x_1 ∈ range k | a = (g x_1, x x_1)}) = (Multiset.filter (fun a_1 => a = (g a_1, x a_1)) (range k).val).card -/ rfl

theorem bagOf_congr {x y : ℕ → α} (h : ∀ l < k, x l = y l) : bagOf g k x = bagOf g k y := Multiset.map_congr rfl (by simpa)

theorem bagOf_map {δ : Type} {x : ℕ → α} {y : ℕ → δ} {f : _ → _} (h : ∀ l < k, y l = f (x l)) : bagOf g k y = (bagOf g k x).map (Prod.map id f) := by
  rw [bagOf_congr h]; /-> ⊢ (bagOf g k fun l => f (x l)) = Multiset.map (Prod.map id f) (bagOf g k x) -/ simp [bagOf]

theorem bagOf_eq_iff [DecidableEq α] {x y : ℕ → α} : bagOf g k x = bagOf g k y ↔
    ∀ l < k, #{j ∈ range k | (g j, x j) = (g l, x l)} ≤ #{j ∈ range k | (g j, y j) = (g l, x l)} := by
  simp only [← count_bagOf]
  --> ⊢ bagOf g k x = bagOf g k y ↔ ∀ l < k, Multiset.count (g l, x l) (bagOf g k x) ≤ Multiset.count (g l, x l) (bagOf g k y)
  refine ⟨fun h _ _ => by rw [h], fun h => Multiset.eq_of_le_of_card_le (Multiset.le_iff_count.2 fun a => ?_) (by simp [bagOf])⟩
  --> h : ∀ l < k, Multiset.count (g l, x l) (bagOf g k x) ≤ Multiset.count (g l, x l) (bagOf g k y)
  --> a : γ × α  ⊢ Multiset.count a (bagOf g k x) ≤ Multiset.count a (bagOf g k y)
  by_cases m : a ∈ bagOf g k x
  --> m : a ∈ bagOf g k x
  · obtain ⟨l, a, rfl⟩ := Multiset.mem_map.1 m; /-> l : ℕ;  a : l ∈ (range k).val;  m : (g l, x l) ∈ bagOf g k x  ⊢ Multiset.count (g l, x l) (bagOf g k x) ≤ Multiset.count (g l, x l) (bagOf g k y) -/ exact h l (mem_range.1 a)
  --> m : a ∉ bagOf g k x
  · simp [m]

section
variable {f : ℕ → ℕ → ℕ → ℕ} {c : ℕ → ℕ}
  (e : ∀ x p n, f x p n = if n ≤ 1 then p else if x < c (p + n / 2) then f x p (n / 2) else f x (p + n / 2) (n - n / 2))
include e

theorem bisect_spec (x p n) (h : n ≠ 0) : p ≤ f x p n ∧ f x p n < p + n ∧ (c p ≤ x → c (f x p n) ≤ x) ∧ (x < c (p + n) → x < c (f x p n + 1)) := by
  induction n using Nat.strongRecOn generalizing p with | _ n ih
  --> ih : ∀ m < n, ∀ (p : ℕ), m ≠ 0 → p ≤ f x p m ∧ f x p m < p + m ∧ (c p ≤ x → c (f x p m) ≤ x) ∧ (x < c (p + m) → x < c (f x p m + 1))
  rw [e]; split_ifs
  --> h✝ : n ≤ 1  ⊢ p ≤ p ∧ p < p + n ∧ (c p ≤ x → c p ≤ x) ∧ (x < c (p + n) → x < c (p + 1))
  · simp [show n = 1 by omega]
  --> h✝¹ : ¬n ≤ 1;  h✝ : x < c (p + n / 2)
  --> ⊢ p ≤ f x p (n / 2) ∧ f x p (n / 2) < p + n ∧ (c p ≤ x → c (f x p (n / 2)) ≤ x) ∧ (x < c (p + n) → x < c (f x p (n / 2) + 1))
  · have := ih (n / 2) (by omega) p; /-> this : n / 2 ≠ 0 → p ≤ f x p (n / 2) ∧ f x p (n / 2) < p + n / 2 ∧ (c p ≤ x → c (f x p (n / 2)) ≤ x) ∧ (x < c (p + n / 2) → x < c (f x p (n / 2) + 1)) -/ omega
  --> h✝¹ : ¬n ≤ 1;  h✝ : ¬x < c (p + n / 2)
  --> ⊢ p ≤ f x (p + n / 2) (n - n / 2) ∧ f x (p + n / 2) (n - n / 2) < p + n ∧ (c p ≤ x → c (f x (p + n / 2) (n - n / 2)) ≤ x) ∧ (x < c (p + n) → x < c (f x (p + n / 2) (n - n / 2) + 1))
  · have := ih (n - n / 2) (by omega) (p + n / 2); rw [show p + n / 2 + (n - n / 2) = p + n by omega] at this; /-> this : n - n / 2 ≠ 0 → p + n / 2 ≤ f x (p + n / 2) (n - n / 2) ∧ f x (p + n / 2) (n - n / 2) < p + n ∧ (c (p + n / 2) ≤ x → c (f x (p + n / 2) (n - n / 2)) ≤ x) ∧ (x < c (p + n) → x < c (f x (p + n / 2) (n - n / 2) + 1)) -/ omega

theorem bisect_mem (x p) {n} (h : n ≠ 0) : ∃ o < n, f x p n = p + o := ⟨f x p n - p, by have := bisect_spec e x p n h; /-> this : p ≤ f x p n ∧ f x p n < p + n ∧ (c p ≤ x → c (f x p n) ≤ x) ∧ (x < c (p + n) → x < c (f x p n + 1))  ⊢ f x p n - p < n ∧ f x p n = p + (f x p n - p) -/ omega⟩

theorem bisect_eq (m : Monotone c) {x n} (h : i < n) (a : c i ≤ x) (b : x < c (i + 1)) : f x 0 n = i := by
  have := bisect_spec e x 0 n h.ne_zero; rw [zero_add] at this
  --> this : 0 ≤ f x 0 n ∧ f x 0 n < n ∧ (c 0 ≤ x → c (f x 0 n) ≤ x) ∧ (x < c n → x < c (f x 0 n + 1))
  have := @m 0 i; have := @m (i + 1) n; have := @m (i + 1) (f x 0 n); have := @m (f x 0 n + 1) i; /-> this✝² : 0 ≤ i → c 0 ≤ c i;  this✝¹ : i + 1 ≤ n → c (i + 1) ≤ c n;  this✝ : i + 1 ≤ f x 0 n → c (i + 1) ≤ c (f x 0 n);  this : f x 0 n + 1 ≤ i → c (f x 0 n + 1) ≤ c i -/ omega

end

variable {X : Finset (ℕ → α)}

theorem sum_swap {F : _ → ℝ} (w : _ → ℕ → ℝ) (hX : Symm g k i (· ∈ X)) (hF : Symm g k i F) (hw : ∀ j ∈ above g k i, ∀ x, w (x ∘ Equiv.swap i j) i = w x j) :
    ∑ x ∈ X, (∑ j ∈ above g k i, w x j) * F x = #(above g k i) * ∑ x ∈ X, w x i * F x := by
  simp only [sum_mul]
  --> ⊢ ∑ x ∈ X, ∑ i ∈ above g k i, w x i * F x = ↑(#(above g k i)) * ∑ x ∈ X, w x i * F x
  rw [sum_comm, ← nsmul_eq_mul, ← sum_const]
  --> ⊢ ∑ y ∈ above g k i, ∑ x ∈ X, w x y * F x = ∑ _x ∈ above g k i, ∑ x ∈ X, w x i * F x
  exact sum_congr rfl fun j b => sum_equiv ((Equiv.swap i j).symm.arrowCongr (.refl α)) (fun x => (hX i le_rfl j b x).symm.to_iff)
    fun x _ => (congrArg₂ _ (hw j b x) (hF i le_rfl j b x)).symm

theorem sum_sort {i} {F : _ → ℝ} (key : α → β) (hX : Symm g k i (· ∈ X)) (hF : Symm g k i F) :
    ∑ x ∈ X, F x = (∏ l ∈ Ico i k, #(above g k l) : ℕ) * ∑ x ∈ X, (∏ l ∈ Ico i k, tie (key ∘ x) (above g k l) l) * F x := by
  obtain h | h := le_or_gt k i
  --> h : k ≤ i
  · simp [h]
  --> h : i < k
  have := sum_sort (i := i + 1) (F := fun x => tie (key ∘ x) (above g k i) i * F x) key (fun l a => hX l (by omega)) fun l a j b x => by
    --> l : ℕ;  a : i + 1 ≤ l;  j : ℕ;  b : j ∈ above g k l;  x : ℕ → α
    --> ⊢ (fun x => tie (key ∘ x) (above g k i) i * F x) (x ∘ ⇑(Equiv.swap l j)) = (fun x => tie (key ∘ x) (above g k i) i * F x) x
    have := mem_above.1 b
    --> this : l ≤ j ∧ j < k ∧ g j = g l
    simp only
    --> ⊢ tie (key ∘ x ∘ ⇑(Equiv.swap l j)) (above g k i) i * F (x ∘ ⇑(Equiv.swap l j)) = tie (key ∘ x) (above g k i) i * F x
    rw [hF l (by omega) j b, ← Function.comp_assoc, tie_swap _ (by clear * - a this; grind), Equiv.swap_apply_of_ne_of_ne] <;> omega
  --> this : ∑ x ∈ X, tie (key ∘ x) (above g k i) i * F x = ↑(∏ l ∈ Ico (i + 1) k, #(above g k l)) * ∑ x ∈ X, (∏ l ∈ Ico (i + 1) k, tie (key ∘ x) (above g k l) l) * (tie (key ∘ x) (above g k i) i * F x)
  simp only [prod_eq_prod_Ico_succ_bot h, Nat.cast_mul, mul_assoc, mul_left_comm (∏ _ ∈ _, tie ..)] at this ⊢
  --> this : … = … * ∑ x ∈ X, tie (key ∘ x) (above g k i) i * (… * F x)
  --> ⊢ ∑ x ∈ X, F x = ↑(#(above g k i)) * (↑(∏ l ∈ Ico (i + 1) k, #(above g k l)) * ∑ x ∈ X, tie (key ∘ x) (above g k i) i * ((∏ l ∈ Ico (i + 1) k, tie (key ∘ x) (above g k l) l) * F x))
  rw [← this, ← sum_swap (fun x => tie (key ∘ x) _) hX hF fun j b x => (tie_swap (key ∘ x) (iff_of_true (by simpa) b)).trans (by simp)]
  --> ⊢ ∑ x ∈ X, F x = ∑ x ∈ X, (∑ j ∈ above g k i, tie (key ∘ x) (above g k i) j) * F x
  simp only [sum_tie _ (mem_above.2 ⟨le_rfl, h, rfl⟩), one_mul]
termination_by k - i

open Classical in
theorem sum_strict {F : _ → ℝ} (key : α → β) (hX : Symm g k 0 (· ∈ X)) (hF : Symm g k 0 F)
    (h : ∀ x ∈ X, ∀ l, ∀ j ∈ above g k l, l < j → key (x l) = key (x j) → F x = 0) :
    ∑ x ∈ X, F x = (∏ l ∈ Ico 0 k, #(above g k l) : ℕ) * ∑ x ∈ X with ∀ l, ∀ j ∈ above g k l, l < j → key (x l) < key (x j), F x := by
  rw [sum_sort key hX hF, sum_filter]
  --> ⊢ ↑(∏ l ∈ Ico 0 k, #(above g k l)) * ∑ x ∈ X, (∏ l ∈ Ico 0 k, tie (key ∘ x) (above g k l) l) * F x = ↑(∏ l ∈ Ico 0 k, #(above g k l)) * ∑ a ∈ X, if ∀ (l j : ℕ), j ∈ above g k l → l < j → key (a l) < key (a j) then F a else 0
  refine congrArg _ (sum_congr rfl fun x m => ?_)
  --> x : ℕ → α;  m : x ∈ X
  --> ⊢ … = if ∀ (l j : ℕ), j ∈ above g k l → l < j → key (x l) < key (x j) then F x else 0
  by_cases z : F x = 0
  --> z : F x = 0
  · simp [z]
  --> z : ¬F x = 0
  split_ifs with c
  --> c : ∀ (l j : ℕ), j ∈ above g k l → l < j → key (x l) < key (x j)
  --> ⊢ (∏ l ∈ Ico 0 k, tie (key ∘ x) (above g k l) l) * F x = F x
  · rw [prod_eq_one fun l a => ?_, one_mul]
    --> l : ℕ;  a : l ∈ Ico 0 k  ⊢ tie (key ∘ x) (above g k l) l = 1
    rw [tie, if_pos (by clear * - c; grind), card_eq_one.2 ⟨l, by clear * - a c; grind⟩]; /-> ⊢ (↑1)⁻¹ = 1 -/ simp
  --> c : ¬∀ (l j : ℕ), j ∈ above g k l → l < j → key (x l) < key (x j)
  --> ⊢ (∏ l ∈ Ico 0 k, tie (key ∘ x) (above g k l) l) * F x = 0
  push Not at c; obtain ⟨l, j, a, b, c⟩ := c
  --> l j : ℕ;  a : j ∈ above g k l;  b : l < j;  c : key (x j) ≤ key (x l)
  rw [prod_eq_zero (i := l) (by simp at a ⊢; omega) (if_neg fun e => z (h x m l j a b ((e j a).antisymm c))), zero_mul]

theorem sum_orbit [DecidableEq α] {i X} {F : _ → ℝ} {y : ℕ → α} (hX : Symm g k i (· ∈ X)) (hF : Symm g k i F) (hy : y ∈ X)
    (H : ∀ x ∈ X, bagOf g k x = bagOf g k y ∧ ∀ l, l < i ∨ k ≤ l → x l = y l) :
    (∏ l ∈ Ico i k, #(above (fun l => (g l, y l)) k l) : ℕ) * ∑ x ∈ X, F x = (∏ l ∈ Ico i k, #(above g k l) : ℕ) * F y := by
  obtain h | h := le_or_gt k i
  --> h : k ≤ i
  · simp [h, eq_singleton_iff_unique_mem.2 ⟨hy, fun x m => funext fun l => (H x m).2 l (by omega)⟩]
  --> h : i < k
  have a := sum_orbit (i := i + 1) (X := {x ∈ X | x i = y i}) (fun l a j b x => by
      --> l : ℕ;  a : i + 1 ≤ l;  j : ℕ;  b : j ∈ above g k l;  x : ℕ → α
      --> ⊢ (fun x => x ∈ {x ∈ X | x i = y i}) (x ∘ ⇑(Equiv.swap l j)) = (fun x => x ∈ {x ∈ X | x i = y i}) x
      simp [hX l (by omega) j b x, Equiv.swap_apply_of_ne_of_ne (Nat.ne_of_lt a) (Nat.ne_of_lt (a.trans (mem_above.1 b).1))])
    (fun l a => hF l (by omega)) (mem_filter.2 ⟨hy, rfl⟩) (by clear * - H; /-> ⊢ ∀ x ∈ {x ∈ X | x i = y i}, bagOf g k x = bagOf g k y ∧ ∀ (l : ℕ), l < i + 1 ∨ k ≤ l → x l = y l -/ grind)
  --> a : ↑(∏ l ∈ Ico (i + 1) k, #(above (fun l => (g l, y l)) k l)) * ∑ x ∈ X with x i = y i, F x = ↑(∏ l ∈ Ico (i + 1) k, #(above g k l)) * F y
  have b := sum_swap (fun x j => if x j = y i then 1 else 0) hX hF (by simp)
  --> b : ∑ x ∈ X, (∑ j ∈ above g k i, if x j = y i then 1 else 0) * F x = ↑(#(above g k i)) * ∑ x ∈ X, (if x i = y i then 1 else 0) * F x
  simp only [boole_mul, ← sum_filter, sum_const, nsmul_one] at b
  --> b : ∑ x ∈ X, ↑(#({a ∈ above g k i | x a = y i})) * F x = ↑(#(above g k i)) * ∑ a ∈ X with a i = y i, F a
  simp only [prod_eq_prod_Ico_succ_bot h, Nat.cast_mul, mul_assoc]
  --> ⊢ ↑(#(above (fun l => (g l, y l)) k i)) * (↑(∏ l ∈ Ico (i + 1) k, #(above (fun l => (g l, y l)) k l)) * ∑ x ∈ X, F x) = ↑(#(above g k i)) * (↑(∏ l ∈ Ico (i + 1) k, #(above g k l)) * F y)
  rw [← a, mul_left_comm, mul_left_comm (#_ : ℝ), ← b, mul_sum]
  --> ⊢ … * ∑ i_1 ∈ X, ↑(#(above (fun l => (g l, y l)) k i)) * F i_1 = ↑(∏ l ∈ Ico (i + 1) k, #(above (fun l => (g l, y l)) k l)) * ∑ x ∈ X, ↑(#({a ∈ above g k i | x a = y i})) * F x
  congr! 4 with x m
  --> x : ℕ → α;  m : x ∈ X  ⊢ #(above (fun l => (g l, y l)) k i) = #({a ∈ above g k i | x a = y i})
  have := congrArg (·.count (g i, y i)) (H x m).1
  --> this : Multiset.count (g i, y i) (bagOf g k x) = Multiset.count (g i, y i) (bagOf g k y)
  simp only [count_bagOf, card_filter, ← sum_range_add_sum_Ico _ h.le] at this
  --> this : ((∑ i_1 ∈ range i, if (g i_1, x i_1) = (g i, y i) then 1 else 0) + ∑ i_1 ∈ Ico i k, if (g i_1, x i_1) = (g i, y i) then 1 else 0) = (∑ i_1 ∈ range i, if (g i_1, y i_1) = (g i, y i) then 1 else 0) + ∑ i_1 ∈ Ico i k, if (g i_1, y i_1) = (g i, y i) then 1 else 0
  rw [sum_congr rfl fun l a => by rw [(H x m).2 l (.inl (mem_range.1 a))]] at this
  --> this : ((∑ l ∈ range i, if (g l, y l) = (g i, y i) then 1 else 0) + …) = …
  simpa [above, filter_filter] using this.symm
termination_by k - i

end
end Hub.Bulk
end

section -- Hub.Bulk.Listed
/-! The listed flows, and their copies. -/

namespace Hub.Bulk
noncomputable section
open Finset Numerics Oracle

abbrev atFlow {α : Sort*} (f : ℕ → ℕ → ℕ → ℕ → ℕ → α) (p : ℕ) : α := f (bk_word p 0) (bk_word p 1) (bk_word p 2) (bk_word p 3) (bk_word p 4)

def flowOf (s : ℕ) (m : ℕ → ℕ) (l : ℕ) : Freq := if l < bk_k s then freq (m l) else 0

def IsCopy (s : ℕ) (ν : ℕ → Freq) (x : ℕ × ℕ) : Prop := bk_lookup s (bk_hashOf s x.2 (bk_flow0 s + x.1)) = x.2 + 65536 * x.1 ∧
  bagOf (bk_grp s) (bk_k s) ν = bagOf (bk_grp s) (bk_k s) (flowOf s (bk_image s x.2 (bk_flow0 s + x.1)))

def Listed (s : ℕ) (ν : ℕ → Freq) : Prop := ∃ x ∈ range (bk_flows s) ×ˢ range (2 * bk_syms s), IsCopy s ν x

variable {s p o l j i g w0 w1 w2 w3 w4 : ℕ} {ν μ : ℕ → Freq} {m n : ℕ → ℕ}

namespace Li

theorem grp_le (s l) : bk_grp s l ≤ l := by fun_induction bk_grp s l <;> omega

theorem grp_eq {s l j} (a : bk_grp s l ≤ j) (b : j ≤ l) : bk_grp s j = bk_grp s l := by
  obtain rfl | b := b.eq_or_lt
  --> a : bk_grp s j ≤ j;  b : j ≤ j  ⊢ bk_grp s j = bk_grp s j
  · rfl
  --> b : j < l
  rw [bk_grp.eq_1 s l] at a ⊢
  --> a : (if l = 0 ∨ bk_k s ≤ l + 1 ∨ bk_a s (l - 1) ≠ bk_a s l ∨ bk_b s (l - 1) ≠ bk_b s l then l else bk_grp s (l - 1)) ≤ j
  --> ⊢ bk_grp s j = if l = 0 ∨ bk_k s ≤ l + 1 ∨ bk_a s (l - 1) ≠ bk_a s l ∨ bk_b s (l - 1) ≠ bk_b s l then l else bk_grp s (l - 1)
  split_ifs at a ⊢
  --> h✝ : l = 0 ∨ bk_k s ≤ l + 1 ∨ bk_a s (l - 1) ≠ bk_a s l ∨ bk_b s (l - 1) ≠ bk_b s l;  a : l ≤ j
  --> ⊢ bk_grp s j = l
  exacts [by omega, grp_eq a (by omega)]

theorem excess_eq {y m n e} (a : n ≤ e) (b : g ≤ l) :
    bk_excess s w0 w1 w2 w3 w4 y p g m l n e + #{j ∈ Ico l (l + n) | (bk_grp s j, bk_image s y p j) = (g, m)} =
    e + #{j ∈ Ico l (l + n) | (bk_grp s j, bk_get w0 w1 w2 w3 w4 j) = (g, m)} := by
  fun_induction bk_excess s w0 w1 w2 w3 w4 y p g m l n e with (unfold bk_group at h)
  | case1 l n e h =>
    --> h : n = 0 ∨ bk_grp s l ≠ g
    --> ⊢ e + #({j ∈ Ico l (l + n) | (bk_grp s j, bk_image s y p j) = (g, m)}) = e + #({j ∈ Ico l (l + n) | (bk_grp s j, bk_get w0 w1 w2 w3 w4 j) = (g, m)})
    rw [filter_false_of_mem, filter_false_of_mem] <;> intro j <;> have := @grp_eq s j l <;> simp <;> omega
  | case2 l n e h ih =>
    --> h : ¬(n = 0 ∨ bk_grp s l ≠ g)
    --> ⊢ bk_excess s w0 w1 w2 w3 w4 y p g m (l + 1) (n - 1) ((e + if bk_get w0 w1 w2 w3 w4 l = m then 1 else 0) - if bk_image s y p l = m then 1 else 0) + … = …
    simp only [card_filter, sum_eq_sum_Ico_succ_bot (by omega : l < l + n), show l + 1 + (n - 1) = l + n by omega,
      show bk_grp s l = g by omega, Prod.mk.injEq, true_and, dite_eq_ite] at ih ⊢
    --> ⊢ … + ((if bk_image s y p l = m then 1 else 0) + ∑ i ∈ Ico (l + 1) (l + n), if bk_grp s i = g ∧ bk_image s y p i = m then 1 else 0) = e + ((if bk_get w0 w1 w2 w3 w4 l = m then 1 else 0) + ∑ i ∈ Ico (l + 1) (l + n), if bk_grp s i = g ∧ bk_get w0 w1 w2 w3 w4 i = m then 1 else 0)
    split_ifs at ih ⊢ <;> omega

theorem listed_eq (k : bk_k s ≤ 18) : bk_listed s w0 w1 w2 w3 w4 i = 1 ↔ i / 65536 < bk_flows s ∧ i % 65536 < 2 * bk_syms s ∧
    bagOf (bk_grp s) (bk_k s) (bk_get w0 w1 w2 w3 w4) = bagOf (bk_grp s) (bk_k s) (bk_image s (i % 65536) (bk_flow0 s + i / 65536)) := by
  simp only [bk_listed, Ne.ite_eq_left_iff Nat.one_ne_zero, sum_eq_zero_iff, bagOf_eq_iff, bk_group, mem_range]
  congr! 4 with l h
  --> l : ℕ;  h : l < bk_k s
  --> ⊢ bk_excess s w0 w1 w2 w3 w4 (i % 65536) (bk_flow0 s + i / 65536) (bk_grp s l) (bk_get w0 w1 w2 w3 w4 l) (bk_grp s l) (bk_k s - bk_grp s l) 20 - 20 = 0 ↔ #({j ∈ range (bk_k s) | (bk_grp s j, bk_get w0 w1 w2 w3 w4 j) = (bk_grp s l, bk_get w0 w1 w2 w3 w4 l)}) ≤ #({j ∈ range (bk_k s) | (bk_grp s j, bk_image s (i % 65536) (bk_flow0 s + i / 65536) j) = (bk_grp s l, bk_get w0 w1 w2 w3 w4 l)})
  have g := grp_le s l
  --> g : bk_grp s l ≤ l
  have a := @excess_eq s (bk_flow0 s + i / 65536) (bk_grp s l) _ w0 w1 w2 w3 w4 (i % 65536) (bk_get w0 w1 w2 w3 w4 l) (bk_k s - bk_grp s l) 20 (by omega) le_rfl
  have (x : ℕ → ℕ) (m) : {j ∈ Ico (bk_grp s l) (bk_k s) | (bk_grp s j, x j) = (bk_grp s l, m)} = {j ∈ range (bk_k s) | (bk_grp s j, x j) = (bk_grp s l, m)} := by
    ext j; have := grp_le s j; simp; /-> j : ℕ;  this : bk_grp s j ≤ j  ⊢ bk_grp s j = bk_grp s l → x j = m → j < bk_k s → bk_grp s l ≤ j -/ omega
  rw [Nat.add_sub_cancel' (by omega), this, this] at a; /-> a : bk_excess s w0 w1 w2 w3 w4 (i % 65536) (bk_flow0 s + i / 65536) (bk_grp s l) (bk_get w0 w1 w2 w3 w4 l) (bk_grp s l) (bk_k s - bk_grp s l) 20 + #({j ∈ range (bk_k s) | (bk_grp s j, bk_image s (i % 65536) (bk_flow0 s + i / 65536) j) = (bk_grp s l, bk_get w0 w1 w2 w3 w4 l)}) = 20 + #({j ∈ range (bk_k s) | (bk_grp s j, bk_get w0 w1 w2 w3 w4 j) = (bk_grp s l, bk_get w0 w1 w2 w3 w4 l)}) -/ omega

theorem bit_sum (P : ℕ → Prop) [DecidablePred P] (n l) : (∑ j ∈ range n, if P j then 2 ^ j else 0) / 2 ^ l % 2 = 0 ↔ ¬(l < n ∧ P l) := by
  have := Finset.ext_iff.1 (toFinset_bitIndices_sum_two_pow {j ∈ range n | P j}) l
  --> this : l ∈ (∑ i ∈ range n with P i, 2 ^ i).bitIndices.toFinset ↔ l ∈ {j ∈ range n | P j}
  simp only [List.mem_toFinset, Nat.mem_bitIndices, Nat.testBit_eq_decide_div_mod_eq, mem_filter, mem_range, sum_filter] at this
  --> this : decide ((∑ a ∈ range n, if P a then 2 ^ a else 0) / 2 ^ l % 2 = 1) = true ↔ l < n ∧ P l
  rw [← this]; /-> ⊢ … ↔ ¬decide ((∑ a ∈ range n, if P a then 2 ^ a else 0) / 2 ^ l % 2 = 1) = true -/ simp

theorem prod_ties {γ : Type} [DecidableEq γ] (g : ℕ → γ) (k) : ∏ l ∈ Ico 0 k, #(above g k l) = ∏ l ∈ range k, #{j ∈ range (l + 1) | g j = g l} := by
  rw [prod_above]; simp only [range_eq_Ico]; /-> ⊢ ∏ l ∈ Ico 0 k, #({j ∈ Icc 0 l | g j = g l}) = ∏ x ∈ Ico 0 k, #({j ∈ Ico 0 (x + 1) | g j = g x}) -/ rfl

theorem prod_grp : ∏ l ∈ Ico 0 (bk_k s), #(above (bk_grp s) (bk_k s) l) = ∏ l ∈ range (bk_k s), (l + 1 - bk_group s l) := by
  refine (prod_ties ..).trans (prod_congr rfl fun l _ => ?_)
  --> l : ℕ;  x✝ : l ∈ range (bk_k s)
  --> ⊢ #({j ∈ range (l + 1) | bk_grp s j = bk_grp s l}) = l + 1 - bk_group s l
  rw [← Nat.card_Icc, bk_group]; congr 1; ext j
  --> j : ℕ  ⊢ j ∈ {j ∈ range (l + 1) | bk_grp s j = bk_grp s l} ↔ j ∈ Icc (bk_grp s l) l
  have := grp_le s j; have := @grp_eq s l j; simp only [mem_filter, mem_Icc, mem_range]; /-> this✝ : bk_grp s j ≤ j;  this : bk_grp s l ≤ j → j ≤ l → bk_grp s j = bk_grp s l  ⊢ j < l + 1 ∧ bk_grp s j = bk_grp s l ↔ bk_grp s l ≤ j ∧ j ≤ l -/ omega

def Spells (s : ℕ) (m : ℕ → ℕ) (ν : ℕ → Freq) : Prop := ∀ l < bk_k s, Digit (m l) (ν l)

theorem spells (s) (h : ∀ l, 16384 ≤ m l ∧ m l ≤ 49151) : Spells s m (flowOf s m) := fun l a => by
  --> ⊢ Digit (m l) (flowOf s m l)
  have := h l
  --> this : 16384 ≤ m l ∧ m l ≤ 49151
  rw [flowOf, if_pos a]; /-> ⊢ Digit (m l) (freq (m l)) -/ exact ⟨(digit_freq (by omega)).symm, by rw [Low, level_freq, vx_level] <;> omega⟩

theorem digit_range (p l) : 16384 ≤ bk_digit p l ∧ bk_digit p l ≤ 49151 := by simp [bk_digit]

theorem spells_digit (s p) : Spells s (bk_digit p) (flowOf s (bk_digit p)) := spells s (digit_range p)

theorem spells_image (s g p) : Spells s (bk_image s g p) (flowOf s (bk_image s g p)) := spells s fun l => by
  --> ⊢ 16384 ≤ bk_image s g p l ∧ bk_image s g p l ≤ 49151
  have := digit_range p (bk_moveL (bk_sym0 s + g / 2) l / 2)
  --> this : 16384 ≤ bk_digit p (bk_moveL (bk_sym0 s + g / 2) l / 2) ∧ bk_digit p (bk_moveL (bk_sym0 s + g / 2) l / 2) ≤ 49151
  rw [bk_image]; /-> ⊢ (16384 ≤ if (bk_moveL (bk_sym0 s + g / 2) l + g) % 2 = 0 then bk_digit p (bk_moveL (bk_sym0 s + g / 2) l / 2) else 65535 - bk_digit p (bk_moveL (bk_sym0 s + g / 2) l / 2)) ∧ (if (bk_moveL (bk_sym0 s + g / 2) l + g) % 2 = 0 then bk_digit p (bk_moveL (bk_sym0 s + g / 2) l / 2) else 65535 - bk_digit p (bk_moveL (bk_sym0 s + g / 2) l / 2)) ≤ 49151 -/ split <;> omega

theorem Spells.bag (a : Spells s m ν) (b : Spells s n μ) :
    bagOf (bk_grp s) (bk_k s) ν = bagOf (bk_grp s) (bk_k s) μ ↔ bagOf (bk_grp s) (bk_k s) m = bagOf (bk_grp s) (bk_k s) n := by
  rw [bagOf_map (a · · |>.1), bagOf_map (b · · |>.1), (Multiset.map_injective (Function.injective_id.prodMap (Function.LeftInverse.injective freq_digit))).eq_iff]

theorem Spells.hash (a : Spells s m ν) (h : bagOf (bk_grp s) (bk_k s) ν = bagOf (bk_grp s) (bk_k s) (flowOf s (bk_image s g p))) :
    bk_hashOf s g p = (∑ l ∈ range (bk_k s), ((32 * m l + bk_group s l) ^ 3 % 4294967291) ^ 2 / 256) % 1099511627776 := by
  have := congrArg (fun b => (b.map fun x => ((32 * x.2 + x.1) ^ 3 % 4294967291) ^ 2 / 256).sum) ((a.bag (spells_image _ _ _)).1 h)
  --> this : (Multiset.map (fun x => ((32 * x.2 + x.1) ^ 3 % 4294967291) ^ 2 / 256) (bagOf (bk_grp s) (bk_k s) m)).sum = (Multiset.map (fun x => ((32 * x.2 + x.1) ^ 3 % 4294967291) ^ 2 / 256) (bagOf (bk_grp s) (bk_k s) (bk_image s g p))).sum
  simp only [bagOf, Multiset.map_map, sum_map_val, Function.comp] at this
  --> this : ∑ x ∈ range (bk_k s), ((32 * m x + bk_grp s x) ^ 3 % 4294967291) ^ 2 / 256 = ∑ x ∈ range (bk_k s), ((32 * bk_image s g p x + bk_grp s x) ^ 3 % 4294967291) ^ 2 / 256
  simp only [bk_hashOf, bk_group, this]

theorem Spells.ties (a : Spells s m ν) : (∏ l ∈ range (bk_k s), ∑ j ∈ range (l + 1), if bk_group s j = bk_group s l ∧ m j = m l then 1 else 0) =
    ∏ l ∈ Ico 0 (bk_k s), #(above (fun l => (bk_grp s l, ν l)) (bk_k s) l) := by
  simp only [prod_ties, card_filter, Prod.mk.injEq]
  --> ⊢ … = ∏ x ∈ range (bk_k s), ∑ i ∈ range (x + 1), if bk_grp s i = bk_grp s x ∧ ν i = ν x then 1 else 0
  refine prod_congr rfl fun l p => sum_congr rfl fun j q => if_congr (and_congr_right' ?_) rfl rfl
  --> l : ℕ;  p : l ∈ range (bk_k s);  j : ℕ;  q : j ∈ range (l + 1)  ⊢ m j = m l ↔ ν j = ν l
  rw [mem_range] at p q
  --> p : l < bk_k s;  q : j < l + 1
  rw [(a l p).1, (a j (by omega)).1, (Function.LeftInverse.injective freq_digit).eq_iff]

theorem get (h : l < 20) : atFlow bk_get p l = bk_digit p l := by
  trans vx_digit (bk_word p (l / 4)) (l % 4)
  --> ⊢ atFlow bk_get p l = vx_digit (bk_word p (l / 4)) (l % 4)
  · unfold atFlow bk_get; /-> ⊢ vx_digit (if l < 8 then if l < 4 then bk_word p 0 else bk_word p 1 else if l < 12 then bk_word p 2 else if l < 16 then bk_word p 3 else bk_word p 4) (l % 4) = … -/ split_ifs <;> congr 2 <;> omega
  --> ⊢ vx_digit (bk_word p (l / 4)) (l % 4) = bk_digit p l
  have a (i) (_ : i < 4) := (digit_range p (4 * (l / 4) + i)).2
  --> a : ∀ i < 4, bk_digit p (4 * (l / 4) + i) ≤ 49151
  rw [bk_word, if_pos (by omega)]
  --> ⊢ vx_digit (bk_digit p (4 * (l / 4) + 0) + 65536 * (bk_digit p (4 * (l / 4) + 1) + 65536 * (bk_digit p (4 * (l / 4) + 2) + 65536 * bk_digit p (4 * (l / 4) + 3)))) (l % 4) = bk_digit p l
  conv_rhs => rw [← Nat.div_add_mod l 4]
  --> ⊢ … = bk_digit p (4 * (l / 4) + l % 4)
  have := l.mod_lt four_pos
  --> this : l % 4 < 4
  simp only [Nat.forall_lt_succ_right] at a
  --> a : ((((∀ m < 0, bk_digit p (4 * (l / 4) + m) ≤ 49151) ∧ bk_digit p (4 * (l / 4) + 0) ≤ 49151) ∧ bk_digit p (4 * (l / 4) + 1) ≤ 49151) ∧ bk_digit p (4 * (l / 4) + 2) ≤ 49151) ∧ bk_digit p (4 * (l / 4) + 3) ≤ 49151
  interval_cases l % 4 <;> simp only [vx_digit, Nat.reduceEqDiff, if_true, if_false] <;> omega

theorem holds (S : Skel s) (p) : atFlow (Holds s) p (flowOf s (bk_digit p)) := fun l a =>
  (get (by have := S.k_le; omega)).symm.subst (motive := (Digit · _)) (spells_digit s p l a)

structure FlowOK (s p : ℕ) : Prop where
  flows : bk_flows s ≠ 0
  lt : p < bk_nf
  graph : bk_graph p = s
  last : 32768 ≤ bk_digit p (bk_k s - 1)
  step : ∀ l < bk_k s - 1, bk_grp s l ≠ bk_grp s (l + 1) ∨ bk_digit p l ≤ bk_digit p (l + 1)
  syms : bk_syms s < 32768
  anchored : Anchored s
  auto : ∀ g < bk_syms s, Auto s (bk_moveL (bk_sym0 s + g)) (bk_moveV (bk_sym0 s + g)) (bk_moveX (bk_sym0 s + g))

theorem flowOK [F : Fact NumBkCopy.Facts] (h : o < bk_flows s) : FlowOK s (bk_flow0 s + o) :=
  have ⟨a, b, c, d⟩ := (F.1.2.1 s (ite_ne_right_iff.1 h.ne_zero).1).resolve_left h.ne_zero
  have ⟨d, e, f, g⟩ := d o h
  ⟨h.ne_zero, d, e, f, g, a, b, c⟩

open Classical in
theorem sum_codes (S : Skel s) (t ν) : (if (ν (bk_k s - 1)).val = level (ν (bk_k s - 1)) then ∑ c ∈ codes s t, term s c ν else 0) =
    ∑ c ∈ funs (range 4) (bk_k s) 0 with ∀ l, t / 2 ^ l % 2 = 0 ∨ 2 * (c l % 2) + c l / 2 < 2 * (c (l + 1) % 2) + c (l + 1) / 2, (-1) ^ bk_neg * reduced s c ν := by
  have : funs (range 4) (bk_k s - 1) 0 = {c ∈ funs (range 4) (bk_k s) 0 | c (bk_k s - 1) = 0} := by
    ext c; have := S.k_pos
    --> c : ℕ → ℕ;  this : 0 < bk_k s
    --> ⊢ c ∈ funs (range 4) (bk_k s - 1) 0 ↔ c ∈ {c ∈ funs (range 4) (bk_k s) 0 | c (bk_k s - 1) = 0}
    simp [mem_funs]; clear S; grind
  rw [codes, this, filter_comm, sum_filter]
  --> ⊢ (if … then ∑ a ∈ funs (range 4) (bk_k s) 0 with ∀ (l : ℕ), t / 2 ^ l % 2 = 0 ∨ 2 * (a l % 2) + a l / 2 < 2 * (a (l + 1) % 2) + a (l + 1) / 2, if a (bk_k s - 1) = 0 then term s a ν else 0 else 0) = …
  simp only [ite_sum_zero, reduced, mul_ite, mul_zero, ← ite_and, ← Complex.re_ofReal_mul]
  --> ⊢ (∑ x ∈ funs (range 4) (bk_k s) 0 with ∀ (l : ℕ), t / 2 ^ l % 2 = 0 ∨ 2 * (x l % 2) + x l / 2 < 2 * (x (l + 1) % 2) + x (l + 1) / 2, if … ∧ x (bk_k s - 1) = 0 then term s x ν else 0) = ∑ c ∈ funs (range 4) (bk_k s) 0 with …, if c (bk_k s - 1) = 0 ∧ ZMod.val (ν (bk_k s - 1)) = level (ν (bk_k s - 1)) then (↑((-1) ^ bk_neg) * summand s c ν).re else 0
  exact sum_congr rfl fun _ _ => if_congr and_comm (congrArg Complex.re (by push_cast [summand]; ring)) rfl

namespace FlowOK
variable (P : FlowOK s p)
include P

theorem mono (h : j ∈ above (bk_grp s) (bk_k s) l) : bk_digit p l ≤ bk_digit p j := by
  obtain ⟨a, b, c⟩ := mem_above.1 h
  --> a : l ≤ j;  b : j < bk_k s;  c : bk_grp s j = bk_grp s l
  clear h
  induction j, a using Nat.le_induction with
  --> b : l < bk_k s;  c : bk_grp s l = bk_grp s l  ⊢ bk_digit p l ≤ bk_digit p l
  | base => rfl
  --> ih : j < bk_k s → bk_grp s j = bk_grp s l → bk_digit p l ≤ bk_digit p j;  b : j + 1 < bk_k s
  --> c : bk_grp s (j + 1) = bk_grp s l  ⊢ bk_digit p l ≤ bk_digit p (j + 1)
  | succ j a ih => have := grp_le s l; have := @grp_eq s (j + 1) j; have := P.step j; /-> this✝¹ : bk_grp s l ≤ l;  this✝ : bk_grp s (j + 1) ≤ j → j ≤ j + 1 → bk_grp s j = bk_grp s (j + 1);  this : j < bk_k s - 1 → bk_grp s j ≠ bk_grp s (j + 1) ∨ bk_digit p j ≤ bk_digit p (j + 1) -/ omega

theorem ties (c : ℕ → ℕ) : (∀ l, bk_word p 5 / 2 ^ l % 2 = 0 ∨ c l < c (l + 1)) ↔
    ∀ l, ∀ j ∈ above (fun l => (bk_grp s l, flowOf s (bk_digit p) l)) (bk_k s) l, l < j → c l < c j := by
  simp only [bk_word, lt_irrefl, if_false, bk_two, bit_sum, P.graph, ← imp_iff_not_or, mem_above, Prod.mk.injEq]
  --> ⊢ (∀ (l : ℕ), l < bk_k s - 1 ∧ bk_group s l = bk_group s (l + 1) ∧ bk_digit p l = bk_digit p (l + 1) → c l < c (l + 1)) ↔ ∀ (l j : ℕ), l ≤ j ∧ j < bk_k s ∧ bk_grp s j = bk_grp s l ∧ flowOf s (bk_digit p) j = flowOf s (bk_digit p) l → l < j → c l < c j
  unfold bk_group
  --> ⊢ (∀ (l : ℕ), l < bk_k s - 1 ∧ bk_grp s l = bk_grp s (l + 1) ∧ bk_digit p l = bk_digit p (l + 1) → c l < c (l + 1)) ↔ …
  refine ⟨fun h l j ⟨_, a, b, e⟩ d => ?_, fun h l ⟨a, b, e⟩ => h _ _ ⟨by omega, by omega, b.symm, by rw [flowOf, flowOf, if_pos, if_pos, e] <;> omega⟩ (by omega)⟩
  --> h : ∀ (l : ℕ), l < bk_k s - 1 ∧ bk_grp s l = bk_grp s (l + 1) ∧ bk_digit p l = bk_digit p (l + 1) → c l < c (l + 1)
  --> l j : ℕ
  --> x✝ : l ≤ j ∧ j < bk_k s ∧ bk_grp s j = bk_grp s l ∧ flowOf s (bk_digit p) j = flowOf s (bk_digit p) l
  --> d : l < j;  left✝ : l ≤ j;  a : j < bk_k s;  b : bk_grp s j = bk_grp s l
  --> e : flowOf s (bk_digit p) j = flowOf s (bk_digit p) l
  replace e := (spells_digit s p _ a).1.trans (e ▸ (spells_digit s p _ (d.trans a)).1.symm)
  --> e : bk_digit p j = bk_digit p l
  have (i) (x : l ≤ i) (y : i ≤ j) : bk_grp s i = bk_grp s j ∧ bk_digit p i = bk_digit p j := by
    have := grp_eq ((b ▸ grp_le s l).trans x) y; have := P.mono (l := l) (j := i); have := P.mono (l := i) (j := j); simp only [mem_above] at *; /-> this✝¹ : bk_grp s i = bk_grp s j;  this✝ : l ≤ i ∧ i < bk_k s ∧ bk_grp s i = bk_grp s l → bk_digit p l ≤ bk_digit p i;  this : i ≤ j ∧ j < bk_k s ∧ bk_grp s j = bk_grp s i → bk_digit p i ≤ bk_digit p j -/ omega
  refine strictMonoOn_of_lt_add_one (Set.ordConnected_Icc (a := l) (b := j)) (fun i _ x y => h i ?_) ⟨le_rfl, d.le⟩ ⟨d.le, le_rfl⟩ d
  --> i : ℕ;  x✝ : ¬IsMax i;  x : i ∈ Set.Icc l j;  y : i + 1 ∈ Set.Icc l j
  --> ⊢ i < bk_k s - 1 ∧ bk_grp s i = bk_grp s (i + 1) ∧ bk_digit p i = bk_digit p (i + 1)
  simp only [this _ x.1 x.2, this _ y.1 y.2, and_true]; have := y.2; /-> this : i + 1 ≤ j  ⊢ i < bk_k s - 1 -/ omega

theorem flowSum_eq (S : Skel s) (e : ν = flowOf s (bk_digit p)) : flowSum s ν =
    (∏ l ∈ Ico 0 (bk_k s), #(above (fun l => (bk_grp s l, ν l)) (bk_k s) l) : ℕ) * ∑ c ∈ codes s (bk_word p 5), term s c ν := by
  classical
  have (t : _) := (if_pos (e ▸ (spells_digit s p _ (Nat.sub_one_lt S.k_pos.ne')).neg.not_left.1 P.last.not_gt)).symm.trans (sum_codes S t ν)
  --> this : ∀ (t : ℕ), ∑ c ∈ codes s t, term s c ν = ∑ c ∈ funs (range 4) (bk_k s) 0 with ∀ (l : ℕ), t / 2 ^ l % 2 = 0 ∨ 2 * (c l % 2) + c l / 2 < 2 * (c (l + 1) % 2) + c (l + 1) / 2, (-1) ^ bk_neg * reduced s c ν
  rw [flowSum, this, this, filter_true_of_mem (by simp), sum_strict (g := fun l => (bk_grp s l, ν l)) (fun c => 2 * (c % 2) + c / 2) (symm_funs _ _)]
  · congr! 3 with c; /-> c : ℕ → ℕ;  a✝ : c ∈ funs (range 4) (bk_k s) 0  ⊢ (∀ (l j : ℕ), j ∈ above (fun l => (bk_grp s l, ν l)) (bk_k s) l → l < j → 2 * (c l % 2) + c l / 2 < 2 * (c j % 2) + c j / 2) ↔ ∀ (l : ℕ), bk_word p 5 / 2 ^ l % 2 = 0 ∨ 2 * (c l % 2) + c l / 2 < 2 * (c (l + 1) % 2) + c (l + 1) / 2 -/ rw [e, ← P.ties]
  --> ⊢ Symm (fun l => (bk_grp s l, ν l)) (bk_k s) 0 fun c => (-1) ^ bk_neg * reduced s c ν
  all_goals simp only [Symm, mem_above, Prod.mk.injEq, mem_funs, mem_range]
  --> ⊢ ∀ (l : ℕ), 0 ≤ l → ∀ (j : ℕ), l ≤ j ∧ j < bk_k s ∧ bk_grp s j = bk_grp s l ∧ ν j = ν l → ∀ (x : ℕ → ℕ), (-1) ^ bk_neg * reduced s (x ∘ ⇑(Equiv.swap l j)) ν = (-1) ^ bk_neg * reduced s x ν
  · intro l _ j ⟨a, b, g, e⟩ c
    --> l : ℕ;  a✝ : 0 ≤ l;  j : ℕ;  a : l ≤ j;  b : j < bk_k s;  g : bk_grp s j = bk_grp s l;  e : ν j = ν l
    --> c : ℕ → ℕ  ⊢ (-1) ^ bk_neg * reduced s (c ∘ ⇑(Equiv.swap l j)) ν = (-1) ^ bk_neg * reduced s c ν
    rw [← S.swap (a.trans_lt b) b g c, show ν ∘ _ = ν from funext (Equiv.apply_swap_eq_self e.symm)]
  --> ⊢ ∀ (x : ℕ → ℕ), ((∀ l < bk_k s, x l < 4) ∧ ∀ (l : ℕ), bk_k s ≤ l → x l = 0 l) → ∀ (l j : ℕ), l ≤ j ∧ j < bk_k s ∧ bk_grp s j = bk_grp s l ∧ ν j = ν l → l < j → 2 * (x l % 2) + x l / 2 = 2 * (x j % 2) + x j / 2 → (-1) ^ bk_neg * reduced s x ν = 0
  intro c m l j ⟨a, b, g, e⟩ d _
  --> c : ℕ → ℕ;  m : (∀ l < bk_k s, c l < 4) ∧ ∀ (l : ℕ), bk_k s ≤ l → c l = 0 l;  l j : ℕ;  a : l ≤ j
  --> b : j < bk_k s;  g : bk_grp s j = bk_grp s l;  e : ν j = ν l;  d : l < j
  --> a✝ : 2 * (c l % 2) + c l / 2 = 2 * (c j % 2) + c j / 2  ⊢ (-1) ^ bk_neg * reduced s c ν = 0
  rw [S.pauli (d.trans b) b g d.ne e (by have := m.1 l; have := m.1 j; omega), mul_zero]

end FlowOK

variable [F : Fact NumBkCopy.Facts] (S : Skel s)
include S

theorem listed_iff (h : Holds s w0 w1 w2 w3 w4 ν) : bk_isListed s w0 w1 w2 w3 w4 = 1 ↔ Listed s ν := by
  rw [bk_isListed, Listed]; split; /-> h✝ : bk_flows s = 0  ⊢ 0 = 1 ↔ ∃ x ∈ range (bk_flows s) ×ˢ range (2 * bk_syms s), IsCopy s ν x -/ simp [*]
  --> h✝ : ¬bk_flows s = 0
  --> ⊢ bk_listed s w0 w1 w2 w3 w4 (bk_lookup s (bk_hash s w0 w1 w2 w3 w4)) = 1 ↔ ∃ x ∈ range (bk_flows s) ×ˢ range (2 * bk_syms s), IsCopy s ν x
  simp only [listed_eq S.k_le, ← Spells.bag h (spells_image _ _ _), mem_product, mem_range]
  --> ⊢ bk_lookup s (bk_hash s w0 w1 w2 w3 w4) / 65536 < bk_flows s ∧ bk_lookup s (bk_hash s w0 w1 w2 w3 w4) % 65536 < 2 * bk_syms s ∧ bagOf (bk_grp s) (bk_k s) ν = bagOf (bk_grp s) (bk_k s) (flowOf s (bk_image s (bk_lookup s (bk_hash s w0 w1 w2 w3 w4) % 65536) (bk_flow0 s + bk_lookup s (bk_hash s w0 w1 w2 w3 w4) / 65536))) ↔ ∃ x, (x.1 < bk_flows s ∧ x.2 < 2 * bk_syms s) ∧ IsCopy s ν x
  refine ⟨fun ⟨a, b, c⟩ => ⟨(_, _), ⟨a, b⟩, ?_, c⟩, fun ⟨⟨o, g⟩, a, b⟩ => ?_⟩
  --> x✝ : bk_lookup s (bk_hash s w0 w1 w2 w3 w4) / 65536 < bk_flows s ∧ bk_lookup s (bk_hash s w0 w1 w2 w3 w4) % 65536 < 2 * bk_syms s ∧ bagOf (bk_grp s) (bk_k s) ν = bagOf (bk_grp s) (bk_k s) (flowOf s (bk_image s (bk_lookup s (bk_hash s w0 w1 w2 w3 w4) % 65536) (bk_flow0 s + bk_lookup s (bk_hash s w0 w1 w2 w3 w4) / 65536)))
  --> a : bk_lookup s (bk_hash s w0 w1 w2 w3 w4) / 65536 < bk_flows s
  --> b : bk_lookup s (bk_hash s w0 w1 w2 w3 w4) % 65536 < 2 * bk_syms s
  --> c : bagOf (bk_grp s) (bk_k s) ν = bagOf (bk_grp s) (bk_k s) (flowOf s (bk_image s (bk_lookup s (bk_hash s w0 w1 w2 w3 w4) % 65536) (bk_flow0 s + bk_lookup s (bk_hash s w0 w1 w2 w3 w4) / 65536)))
  --> ⊢ bk_lookup s (bk_hashOf s (…, …).2 (bk_flow0 s + (…, bk_lookup s (bk_hash s w0 w1 w2 w3 w4) % 65536).1)) = (bk_lookup s (bk_hash s w0 w1 w2 w3 w4) / 65536, bk_lookup s (bk_hash s w0 w1 w2 w3 w4) % 65536).2 + 65536 * (bk_lookup s (bk_hash s w0 w1 w2 w3 w4) / 65536, bk_lookup s (bk_hash s w0 w1 w2 w3 w4) % 65536).1
  · rw [Nat.mod_add_div, Spells.hash h c]; /-> ⊢ bk_lookup s ((∑ l ∈ range (bk_k s), ((32 * bk_get w0 w1 w2 w3 w4 l + bk_group s l) ^ 3 % 4294967291) ^ 2 / 256) % 1099511627776) = … -/ rfl
  --> x✝ : ∃ x, (x.1 < bk_flows s ∧ x.2 < 2 * bk_syms s) ∧ IsCopy s ν x;  o g : ℕ
  --> a : (o, g).1 < bk_flows s ∧ (o, g).2 < 2 * bk_syms s;  b : IsCopy s ν (o, g)
  --> ⊢ bk_lookup s (bk_hash s w0 w1 w2 w3 w4) / 65536 < bk_flows s ∧ bk_lookup s (bk_hash s w0 w1 w2 w3 w4) % 65536 < 2 * bk_syms s ∧ bagOf (bk_grp s) (bk_k s) ν = bagOf (bk_grp s) (bk_k s) (flowOf s (bk_image s (bk_lookup s (bk_hash s w0 w1 w2 w3 w4) % 65536) (bk_flow0 s + bk_lookup s (bk_hash s w0 w1 w2 w3 w4) / 65536)))
  have := (flowOK a.1).syms
  --> this : bk_syms s < 32768
  rw [bk_hash, ← Spells.hash h b.2, b.1]
  --> ⊢ ((o, g).2 + 65536 * (o, g).1) / 65536 < bk_flows s ∧ ((o, g).2 + 65536 * (o, g).1) % 65536 < 2 * bk_syms s ∧ bagOf (bk_grp s) (bk_k s) ν = bagOf (bk_grp s) (bk_k s) (flowOf s (bk_image s (((o, g).2 + 65536 * (o, g).1) % 65536) (bk_flow0 s + ((o, g).2 + 65536 * (o, g).1) / 65536)))
  dsimp only at a ⊢
  --> a : o < bk_flows s ∧ g < 2 * bk_syms s
  --> ⊢ (g + 65536 * o) / 65536 < bk_flows s ∧ (g + 65536 * o) % 65536 < 2 * bk_syms s ∧ bagOf (bk_grp s) (bk_k s) ν = bagOf (bk_grp s) (bk_k s) (flowOf s (bk_image s ((g + 65536 * o) % 65536) (bk_flow0 s + (g + 65536 * o) / 65536)))
  rw [show (g + 65536 * o) / 65536 = o by omega, show (g + 65536 * o) % 65536 = g by omega]; /-> ⊢ o < bk_flows s ∧ g < 2 * bk_syms s ∧ bagOf (bk_grp s) (bk_k s) ν = bagOf (bk_grp s) (bk_k s) (flowOf s (bk_image s g (bk_flow0 s + o))) -/ exact ⟨a.1, a.2, b.2⟩

open Classical in
theorem sum_listed [Fact ModelOK] : ∑ ν ∈ flows s with Listed s ν, flowSum s ν = (∏ l ∈ range (bk_k s), (l + 1 - bk_group s l) : ℕ) * ∑ o ∈ range (bk_flows s),
    bk_copies s (bk_flow0 s + o) * ∑ c ∈ codes s (bk_word (bk_flow0 s + o) 5), term s c (flowOf s (bk_digit (bk_flow0 s + o))) := by
  have R (ν : _) := (sum_codes S 0 ν).trans (sum_filter_of_ne (by simp))
  --> R : ∀ (ν : ℕ → Freq), (if ZMod.val (ν (bk_k s - 1)) = level (ν (bk_k s - 1)) then ∑ c ∈ codes s 0, term s c ν else 0) = ∑ x ∈ funs (range 4) (bk_k s) 0, (-1) ^ bk_neg * reduced s x ν
  have L (a b) : bk_lim a b = bk_lim b a := by
    have (a b) (h : bk_lim a b ≠ 0) := (ite_ne_right_iff.1 h).1
    --> this : ∀ (a b : ℕ), bk_lim a b ≠ 0 → a < 5 ∧ b < 5 ∧ 2 ≤ a + b
    have x := this a b; have := this b a; have (x y : _) := F.1.1 a x b y; /-> x : bk_lim a b ≠ 0 → a < 5 ∧ b < 5 ∧ 2 ≤ a + b;  this✝ : bk_lim b a ≠ 0 → b < 5 ∧ a < 5 ∧ 2 ≤ b + a;  this : a < 5 → b < 5 → bk_lim a b = bk_lim b a -/ omega
  have (X : Finset _) : X.filter (Listed s) = (range (bk_flows s) ×ˢ range (2 * bk_syms s)).biUnion fun x => X.filter (IsCopy s · x) := by
    ext; simp only [mem_filter, mem_biUnion, Listed.eq_1 s _]; clear * -; /-> a✝ : ℕ → Freq  ⊢ (a✝ ∈ X ∧ ∃ x ∈ range (bk_flows s) ×ˢ range (2 * bk_syms s), IsCopy s a✝ x) ↔ ∃ a ∈ range (bk_flows s) ×ˢ range (2 * bk_syms s), a✝ ∈ X ∧ IsCopy s a✝ a -/ grind
  rw [flows, filter_comm, sum_filter, this, sum_biUnion fun a p b q n => disjoint_filter.2 fun ν _ e f => n ?_, mul_sum, sum_product]
  swap
  --> a : ℕ × ℕ;  p : a ∈ ↑(range (bk_flows s) ×ˢ range (2 * bk_syms s));  b : ℕ × ℕ
  --> q : b ∈ ↑(range (bk_flows s) ×ˢ range (2 * bk_syms s));  n : a ≠ b;  ν : ℕ → Freq
  --> x✝ : ν ∈ funs univ (bk_k s) 0;  e : IsCopy s ν a;  f : IsCopy s ν b  ⊢ a = b
  · have := e.1
    --> this : bk_lookup s (bk_hashOf s a.2 (bk_flow0 s + a.1)) = a.2 + 65536 * a.1
    rw [(spells_image _ _ _).hash (f.2 ▸ e.2), ← bk_hashOf, f.1] at this
    --> this : b.2 + 65536 * b.1 = a.2 + 65536 * a.1
    simp only [mem_coe, mem_product, mem_range] at p q
    --> p : a.1 < bk_flows s ∧ a.2 < 2 * bk_syms s;  q : b.1 < bk_flows s ∧ b.2 < 2 * bk_syms s
    have := (flowOK p.1).syms
    --> this : bk_syms s < 32768
    ext <;> omega
  --> ⊢ (∑ x ∈ range (bk_flows s), ∑ y ∈ range (2 * bk_syms s), ∑ i ∈ funs univ (bk_k s) 0 with IsCopy s i (x, y), if ZMod.val (i (bk_k s - 1)) = level (i (bk_k s - 1)) then flowSum s i else 0) = ∑ i ∈ range (bk_flows s), … * (bk_copies s (bk_flow0 s + i) * ∑ c ∈ codes s (bk_word (bk_flow0 s + i) 5), term s c (flowOf s (bk_digit (bk_flow0 s + i))))
  refine sum_congr rfl fun o h => ?_
  --> o : ℕ;  h : o ∈ range (bk_flows s)
  --> ⊢ (∑ y ∈ range (2 * bk_syms s), ∑ i ∈ funs univ (bk_k s) 0 with IsCopy s i (o, y), …) = … * (bk_copies s (bk_flow0 s + o) * ∑ c ∈ codes s (bk_word (bk_flow0 s + o) 5), term s c (flowOf s (bk_digit (bk_flow0 s + o))))
  have P := flowOK (mem_range.1 h)
  --> P : FlowOK s (bk_flow0 s + o)
  simp only [flowSum, R, bk_copies, (spells_digit _ _).ties, (spells_image _ _ _).ties, Nat.add_sub_cancel_left, sum_filter]
  unfold IsCopy
  rw [sum_mul, mul_sum]
  refine sum_congr rfl fun g m => ?_
  --> g : ℕ;  m : g ∈ range (2 * bk_syms s)  ⊢ (long)
  dsimp only
  generalize bk_flow0 s + o = p at *
  --> p : ℕ;  P : FlowOK s p  ⊢ (long)
  by_cases e : bk_lookup s (bk_hashOf s g p) = g + 65536 * o <;> simp only [e, true_and, and_true]
  swap; /-> e : ¬bk_lookup s (bk_hashOf s g p) = g + 65536 * o  ⊢ (long) -/ simp
  --> e : bk_lookup s (bk_hashOf s g p) = g + 65536 * o  ⊢ (long)
  have I := spells_image s g p
  --> I : Spells s (bk_image s g p) (flowOf s (bk_image s g p))  ⊢ (long)
  have z (g : ℕ → ℕ × Freq) : ((∏ l ∈ Ico 0 (bk_k s), #(above g (bk_k s) l) : ℕ) : ℝ) ≠ 0 :=
    Nat.cast_ne_zero.2 (prod_ne_zero_iff.2 fun l h => card_ne_zero_of_mem (mem_above.2 ⟨le_rfl, (mem_Ico.1 h).2, rfl⟩))
  replace z := z fun l => (bk_grp s l, flowOf s (bk_image s g p) l)
  --> z : ↑(∏ l ∈ Ico 0 (bk_k s), #(above (fun l => (bk_grp s l, flowOf s (bk_image s g p) l)) (bk_k s) l)) ≠ 0
  --> ⊢ (long)
  rw [← sum_filter]
  refine mul_left_cancel₀ z ((sum_orbit (fun l a j b x => by simp only [mem_filter, symm_bagOf l a j b, symm_funs _ _ l a j b x]) (fun l a j b ν => ?_)
    (by simp +contextual [mem_funs, flowOf, not_lt_of_ge]) (by simp +contextual [mem_funs, flowOf, not_lt_of_ge])).trans ?_)
  --> l : ℕ;  a : 0 ≤ l;  j : ℕ;  b : j ∈ above (bk_grp s) (bk_k s) l;  ν : ℕ → Freq
  --> ⊢ ∑ x ∈ funs (range 4) (bk_k s) 0, (-1) ^ bk_neg * reduced s x (ν ∘ ⇑(Equiv.swap l j)) = ∑ x ∈ funs (range 4) (bk_k s) 0, (-1) ^ bk_neg * reduced s x ν
  · have ⟨x, y, z⟩ := mem_above.1 b
    --> x : l ≤ j;  y : j < bk_k s;  z : bk_grp s j = bk_grp s l
    exact (sum_equiv ((Equiv.swap l j).symm.arrowCongr (.refl ℕ)) (fun c => (symm_funs _ _ l a j b c).symm.to_iff) fun c _ => congrArg (_ * ·) (S.swap (x.trans_lt y) y z c ν).symm).symm
  rw [← R, ← flowSum, flowSum_auto L S P.anchored (P.auto _ (Nat.div_lt_of_lt_mul (mem_range.1 m))) (g := g) fun l a => ?_, P.flowSum_eq S rfl, prod_grp]
  · simp only [← (I _ (Nat.sub_one_lt S.k_pos.ne')).neg.not_left, not_lt]
    split; field; /-> h✝ : ¬32768 ≤ bk_image s g p (bk_k s - 1)  ⊢ … * 0 = ↑(∏ l ∈ Ico 0 (bk_k s), #(above (fun l => (bk_grp s l, flowOf s (bk_image s g p) l)) (bk_k s) l)) * (↑(∏ l ∈ range (bk_k s), (l + 1 - bk_group s l)) * (0 * ∑ c ∈ codes s (bk_word p 5), term s c (flowOf s (bk_digit p)))) -/ simp
  --> l : ℕ;  a : l < bk_k s
  --> ⊢ flowOf s (bk_image s g p) l = turn (bk_moveL (bk_sym0 s + g / 2) l + g) (flowOf s (bk_digit p) (bk_moveL (bk_sym0 s + g / 2) l / 2))
  have := spells_digit s p _ ((P.auto _ (Nat.div_lt_of_lt_mul (mem_range.1 m))).1 l a).1
  --> this : Digit (bk_digit p ((fun x => bk_moveL (bk_sym0 s + g / 2) x / 2) l)) (flowOf s (bk_digit p) ((fun x => bk_moveL (bk_sym0 s + g / 2) x / 2) l))
  rw [flowOf, if_pos a, bk_image, turn]; split; /-> h✝ : (bk_moveL (bk_sym0 s + g / 2) l + g) % 2 = 0  ⊢ freq (bk_digit p …) = flowOf s (bk_digit p) (bk_moveL (bk_sym0 s + g / 2) l / 2) -/ exacts [this.freq, this.reverse.freq]

end Li
end
end Hub.Bulk
end

section -- Hub.Bulk.Slots
/-! The orientations of a graph, and the keys of a flow. -/

namespace Hub.Bulk.Li
noncomputable section
open Finset Numerics Oracle

variable {R : Type} [AddCommMonoid R] {s p i j u n D D' O e : ℕ} {ν : ℕ → Freq}

def Euler (s D : ℕ) : Prop := ∀ u < bk_nv s, bk_balanced s D u = 1

def unitApx (s u g : ℕ) : ℂ := apx g / vpw (bk_unit (bk_h s u))

abbrev factor (s p D O u : ℕ) : ℂ := unitApx s u (signed s (codeOf D O) (flowOf s (bk_digit p)) u)

abbrev ori (s j : ℕ) : ℕ := bk_ori (bk_ori0 s + j)

def members (s p D : ℕ) : Finset ℕ := {j ∈ range (bk_oris s) | ¬bk_sorted (bk_word p 5) D (ori s j) = 0}

def keySum (s p D : ℕ) : ℂ := ∑ j ∈ members s p D, ∏ u ∈ range (bk_nv s), factor s p D (ori s j) u

theorem dead {t} (h : bk_dead t D = 1) : ¬Ordered t D O := fun o => by
  --> ⊢ False
  fun_induction bk_dead t D generalizing O with
  --> h : 0 = 1;  o : Ordered 0 D✝ O
  | case1 => omega
  | case2 t D _ c =>
    --> h✝ : ¬t = 0;  c : t % 2 = 1 ∧ D % 4 = 1 ∨ t % 4 = 3 ∧ D % 8 % 7 = 0;  h : 1 = 1
    have f (l : ℕ) (a : t / 2 ^ l % 2 ≠ 0) := (o l).resolve_left a
    --> f : ∀ (l : ℕ), t / 2 ^ l % 2 ≠ 0 → 2 * (D / 2 ^ l % 2) + O / 2 ^ l % 2 < 2 * (D / 2 ^ (l + 1) % 2) + O / 2 ^ (l + 1) % 2
    have a := f 0 (by omega)
    --> a : 2 * (D / 2 ^ 0 % 2) + O / 2 ^ 0 % 2 < 2 * (D / 2 ^ (0 + 1) % 2) + O / 2 ^ (0 + 1) % 2
    simp only [Nat.reduceAdd, Nat.reducePow, Nat.div_one] at a
    --> a : 2 * (D % 2) + O % 2 < 2 * (D / 2 % 2) + O / 2 % 2
    obtain c | c := c
    --> c : t % 2 = 1 ∧ D % 4 = 1
    · omega
    --> c : t % 4 = 3 ∧ D % 8 % 7 = 0
    have b := f 1 (by omega)
    --> b : 2 * (D / 2 ^ 1 % 2) + O / 2 ^ 1 % 2 < 2 * (D / 2 ^ (1 + 1) % 2) + O / 2 ^ (1 + 1) % 2
    simp only [Nat.reduceAdd, Nat.reducePow] at b
    --> b : 2 * (D / 2 % 2) + O / 2 % 2 < 2 * (D / 4 % 2) + O / 4 % 2
    have e : D % 2 = D / 4 % 2 ∧ D / 2 % 2 = D / 4 % 2 := by obtain e | e := (by omega : D % 8 = 0 ∨ D % 8 = 7) <;> clear * - e <;> omega
    simp only [e, Nat.add_lt_add_iff_left] at a b
    --> a : O % 2 < O / 2 % 2;  b : O / 2 % 2 < O / 4 % 2
    clear * - a b; omega
  --> h✝¹ : ¬t = 0;  h✝ : ¬(t % 2 = 1 ∧ D % 4 = 1 ∨ t % 4 = 3 ∧ D % 8 % 7 = 0)
  --> ih : ∀ {O : ℕ}, bk_dead (t / 2) (D / 2) = 1 → Ordered (t / 2) (D / 2) O → False
  --> h : bk_dead (t / 2) (D / 2) = 1
  | case3 t D _ _ ih => exact @ih (O / 2) h fun l => by simpa only [Nat.div_div_eq_div_mul, ← pow_succ'] using o (l + 1)

theorem unitApx_eq (s u g) : unitApx s u g = (-1) ^ g * ((vx_unit (vx_class (g / 2)) / bk_pw (16774144 + bk_unit (bk_h s u)) : ℝ) * unpack (vx_approx (g / 2))) := by
  rw [unitApx, apx, approx, pw_eq, pw_voff, Complex.ofReal_div]; /-> ⊢ (-1) ^ g * (↑(vx_unit (vx_class (g / 2))) * unpack (vx_approx (g / 2))) / ↑(vpw ↑(bk_unit (bk_h s u))) = (-1) ^ g * (↑(vx_unit (vx_class (g / 2))) / ↑(vpw ↑(bk_unit (bk_h s u))) * unpack (vx_approx (g / 2))) -/ ring

theorem near_approx [V : Fact VertexOK] [Fact NumBkVert.Facts] (S : Skel s) (hu : u < bk_nv s) {c g} (e : g = signed s c (flowOf s (bk_digit p)) u) :
    Near (bk_approx (bk_h s u) g) (unitApx s u g) 0.96 := by
  rw [unitApx_eq]
  --> ⊢ Near (bk_approx (bk_h s u) g) ((-1) ^ g * (↑(vx_unit (vx_class (g / 2)) / bk_pw (16774144 + bk_unit (bk_h s u))) * unpack (vx_approx (g / 2)))) 0.96
  by_cases z : vx_class (g / 2) = 0
  --> z : vx_class (g / 2) = 0
  · refine near_mant ?_ ?_ (by rw [vx_approx, if_pos (show g / 2 % _ ≤ _ from z.trans_le (by simp))]; norm_num [unpack, Complex.norm_def]) _ <;> simp [z, vx_unit]
  --> z : ¬vx_class (g / 2) = 0
  obtain ⟨-, a, -, b, -, h, E⟩ := (entry S (spells_digit s p · · |>.2) hu e rfl).resolve_left fun h => z (by rw [h.1]; /-> h : g = 0 ∧ vertexAt s c (flowOf s (bk_digit p)) u = 0  ⊢ vx_class (0 / 2) = 0 -/ rfl)
  --> a b : ℕ;  h : a + b = bk_h s u + 2
  --> E : Entry (pack (legsOf s c (flowOf s (bk_digit p)) u 0)) (pack (legsOf s c (flowOf s (bk_digit p)) u 1)) (pack (legsOf s c (flowOf s (bk_digit p)) u 2)) (pack (legsOf s c (flowOf s (bk_digit p)) u 3)) a b (g / 2) (vx_class (g / 2)) (legsOf s c (flowOf s (bk_digit p)) u)
  refine near_mant ?_ ?_ E.norm _ <;> rw [pw_eq, pw_voff]
  --> ⊢ 0 ≤ vx_unit (vx_class (g / 2)) / vpw ↑(bk_unit (bk_h s u))
  · exact div_nonneg (V.1.nonneg _ E.lt).1 (by positivity)
  --> ⊢ vx_unit (vx_class (g / 2)) / vpw ↑(bk_unit (bk_h s u)) ≤ 1
  refine div_le_one_of_le₀ ((size_le E.lt three_pos).trans (rho_anti ?_)) (by positivity)
  --> ⊢ ↑(bk_unit (bk_h s u)) - 3072 ≤ ↑(bk_vc (vx_class (g / 2)) 0) - 3072
  rw [(E.cls.resolve_left (z ·.1)).2, Nat.eq_sub_of_add_eq' h]
  --> ⊢ ↑(bk_unit (bk_h s u)) - 3072 ≤ ↑(bk_vc (vx_classAt a (bk_h s u + 2 - a) (min (cost (legsOf s c (flowOf s (bk_digit p)) u)) 127) (pattern (legsOf s c (flowOf s (bk_digit p)) u))) 0) - 3072
  have (μ : _) : pattern μ < 256 := by clear * -; grind [pattern, low_lt]
  gcongr
  --> ⊢ bk_unit (bk_h s u) ≤ bk_vc … 0
  refine peak_cell (Nat.le.intro h) (by simp) (this _) (Nat.div_eq_of_lt ?_) (.inl rfl)
  --> ⊢ min … 127 + 128 * pattern … + 32768 * a < 2 ^ 18
  grw [min_le_right, (this _).le, Nat.le.intro h, Nat.le_of_lt_succ (deg_eq S hu).2]; /-> ⊢ 127 + 128 * 256 + 32768 * (4 + 2) < 2 ^ 18 -/ simp

theorem euler_of (S : Skel s) (h : ∏ u ∈ range (bk_nv s), factor s p D O u ≠ 0) : Euler s D ∧ Euler s O := forall₂_and.1 fun u hu => by
  --> ⊢ bk_balanced s D u = 1 ∧ bk_balanced s O u = 1
  have C := (covered_iff S (c := codeOf D O) (u := u)).1 <| by_contra fun C => prod_ne_zero_iff.1 h u (mem_range.2 hu) (by
    --> C : ¬Covered (legsOf s (codeOf D O) ?m.21 u)  ⊢ factor s p D O u = 0
    rw [factor, signed, if_neg C]; /-> C : ¬Covered (legsOf s (codeOf D O) (flowOf s (bk_digit p)) u)  ⊢ unitApx s u 0 = 0 -/ simp [unitApx_eq, vx_class, vx_unit])
  --> C : cnt s (codeOf D O) u 0 0 = cnt s (codeOf D O) u 0 3 ∧ cnt s (codeOf D O) u 0 1 = cnt s (codeOf D O) u 0 2 ∧ bk_lim (cnt s (codeOf D O) u 0 0) (cnt s (codeOf D O) u 0 2) ≠ 0
  have d := @sum_cnt s u 0 (codeOf D O)
  --> d : cnt s (codeOf D O) u 0 0 + cnt s (codeOf D O) u 0 1 + cnt s (codeOf D O) u 0 2 + cnt s (codeOf D O) u 0 3 = ∑ l ∈ Ico 0 (bk_k s), if Touch s u l then 1 else 0
  rw [← range_eq_Ico, ← bk_deg] at d
  --> d : … = bk_deg s u
  let c (n o : ℕ) := ∑ l ∈ range n, if codeAt s (codeOf D O) u l = o then 1 else 0
  have := legs_induction S u (fun n js => bk_ones (bk_local D (bk_lo s (u + 1)) js) = c n 1 + c n 3 ∧ bk_ones (bk_local O (bk_lo s (u + 1)) js) = c n 2 + c n 3)
    (by simp [bk_local, bk_ones, c]) (fun n _ js t ih => by
      --> n : ℕ;  x✝ : n < bk_k s;  js : ℕ;  t : ¬Touch s u n
      --> ih : bk_ones (bk_local D (bk_lo s (u + 1)) js) = c n 1 + c n 3 ∧ bk_ones (bk_local O (bk_lo s (u + 1)) js) = c n 2 + c n 3
      --> ⊢ bk_ones (bk_local D (bk_lo s (u + 1)) js) = c (n + 1) 1 + c (n + 1) 3 ∧ bk_ones (bk_local O (bk_lo s (u + 1)) js) = c (n + 1) 2 + c (n + 1) 3
      rw [← codeAt_lt (c := codeOf D O)] at t
      --> t : ¬codeAt s (codeOf D O) u n < 4
      simp only [c, sum_range_succ]; rwa [if_neg, if_neg, if_neg] <;> omega) fun n _ js _ k t a b ih => by
      --> n : ℕ;  x✝¹ : n < bk_k s;  js : ℕ;  x✝ : js ≠ 0;  k : n < 31;  t : Touch s u n;  a : js % 32 = n + 1
      --> b : n + 1 ≤ bk_lo s (u + 1) ↔ bk_a s n = u
      --> ih : bk_ones (bk_local D (bk_lo s (u + 1)) (js / 32)) = c n 1 + c n 3 ∧ bk_ones (bk_local O (bk_lo s (u + 1)) (js / 32)) = c n 2 + c n 3
      --> ⊢ bk_ones (bk_local D (bk_lo s (u + 1)) js) = c (n + 1) 1 + c (n + 1) 3 ∧ bk_ones (bk_local O (bk_lo s (u + 1)) js) = c (n + 1) 2 + c (n + 1) 3
      have (D i : ℕ) : bk_local D i js % 4 < 2 ∧ bk_ones (bk_local D i js) = bk_local D i js % 4 + bk_ones (bk_local D i (js / 32)) := by
        have e := bk_local.eq_1 D i js
        --> e : bk_local D i js = if js = 0 then 0 else (D * bk_two (32 - js % 32) / 2147483648 + if js % 32 ≤ i then 0 else 1) % 2 + 4 * bk_local D i (js / 32)
        rw [if_neg ‹_›] at e; clear * - e
        --> e : bk_local D i js = …
        rw [show bk_local D i (js / 32) = bk_local D i js / 4 by omega, bk_ones]
        --> ⊢ bk_local D i js % 4 < 2 ∧ (if bk_local D i js = 0 then 0 else bk_local D i js % 4 + bk_ones (bk_local D i js / 4)) = bk_local D i js % 4 + bk_ones (bk_local D i js / 4)
        exact ⟨by omega, ite_eq_right_iff.2 fun h => by simp [h, bk_ones]⟩
      have x := this D (bk_lo s (u + 1)); have y := this O (bk_lo s (u + 1))
      --> x : bk_local D (bk_lo s (u + 1)) js % 4 < 2 ∧ bk_ones (bk_local D (bk_lo s (u + 1)) js) = bk_local D (bk_lo s (u + 1)) js % 4 + bk_ones (bk_local D (bk_lo s (u + 1)) (js / 32))
      --> y : bk_local O (bk_lo s (u + 1)) js % 4 < 2 ∧ bk_ones (bk_local O (bk_lo s (u + 1)) js) = bk_local O (bk_lo s (u + 1)) js % 4 + bk_ones (bk_local O (bk_lo s (u + 1)) (js / 32))
      simp only [c, sum_range_succ, ← (local_step k t a b).1] at ih ⊢
      --> ih : (… = (∑ l ∈ range n, if codeAt s (codeOf D O) u l = 1 then 1 else 0) + ∑ l ∈ range n, if codeAt s (codeOf D O) u l = 3 then 1 else 0) ∧ … = (∑ l ∈ range n, if codeAt s (codeOf D O) u l = 2 then 1 else 0) + ∑ l ∈ range n, if codeAt s (codeOf D O) u l = 3 then 1 else 0
      --> ⊢ (long)
      clear * - x y ih; split_ifs <;> omega
  --> this : bk_ones (bk_local D (bk_lo s (u + 1)) (bk_legs s u)) = c (bk_k s) 1 + c (bk_k s) 3 ∧ bk_ones (bk_local O (bk_lo s (u + 1)) (bk_legs s u)) = c (bk_k s) 2 + c (bk_k s) 3
  simp only [c, range_eq_Ico, ← cnt.eq_1] at this
  --> this : … = cnt s (codeOf D O) u 0 1 + cnt s (codeOf D O) u 0 3 ∧ … = cnt s (codeOf D O) u 0 2 + cnt s (codeOf D O) u 0 3
  exact ⟨if_pos (by omega), if_pos (by omega)⟩

def chain (g : ℕ → ℕ) (n : ℕ) : ℕ → ℕ
  | 0 => g 0
  | u + 1 => if u + 1 < n then bk_mul (chain g n u) (g (u + 1)) else chain g n u

theorem near_chain {g z} (a : 0 < n) (h : ∀ u < n, Near (g u) (z u) 0.96) (u) : Near (chain g n u) ((range (min (u + 1) n)).prod z) (1.67 * (min (u + 1) n : ℕ) - 0.71) := by
  induction u with rw [chain]
  --> ⊢ Near (g 0) ((range (min (0 + 1) n)).prod z) (1.67 * ↑(min (0 + 1) n) - 0.71)
  | zero => rw [min_eq_left a]; /-> ⊢ Near (g 0) ((range (0 + 1)).prod z) (1.67 * ↑(0 + 1) - 0.71) -/ exact (h 0 a).mono (by norm_num) (by simp)
  | succ u ih =>
    --> ih : Near (chain g n u) ((range (min (u + 1) n)).prod z) (1.67 * ↑(min (u + 1) n) - 0.71)
    --> ⊢ Near (if u + 1 < n then bk_mul (chain g n u) (g (u + 1)) else chain g n u) ((range (min (u + 1 + 1) n)).prod z) (1.67 * ↑(min (u + 1 + 1) n) - 0.71)
    split_ifs with b
    --> b : u + 1 < n  ⊢ Near (bk_mul (chain g n u) (g (u + 1))) … …
    · rw [min_eq_left (by omega)] at ih ⊢
      --> ih : Near (chain g n u) ((range (u + 1)).prod z) (1.67 * ↑(u + 1) - 0.71)
      --> ⊢ Near (bk_mul (chain g n u) (g (u + 1))) ((range (u + 1 + 1)).prod z) (1.67 * ↑(u + 1 + 1) - 0.71)
      exact (ih.mul (h _ b)).mono (by push_cast; linarith) (prod_range_succ ..).symm
    --> b : ¬u + 1 < n
    --> ⊢ Near (chain g n u) ((range (min (u + 1 + 1) n)).prod z) (1.67 * ↑(min (u + 1 + 1) n) - 0.71)
    · rwa [min_eq_right (by omega)] at ih ⊢

theorem near_avg {A : Finset ℕ} {f : ℕ → ℕ} {z : ℕ → ℂ} {ε} (a : #A ≠ 0) (h : ∀ j ∈ A, Near (f j) (z j) (ε - 0.71)) :
    Near (4294967296 * ((∑ j ∈ A, f j / 4294967296 + #A / 2) / #A) + (∑ j ∈ A, f j % 4294967296 + #A / 2) / #A) (A.sum z / #A) ε := by
  have R (f : ℕ → ℕ) : Rounds ((A.sum f + #A / 2) / #A) ((∑ j ∈ A, (f j / 2 ^ 30 - 1 : ℝ)) / #A) :=
    rounds_floor ((2 * A.sum f + #A : ℕ) / 2 / #A) (by rw [Nat.floor_div_natCast, Nat.floor_div_ofNat, Nat.floor_natCast, Nat.mul_add_div two_pos])
      ((abs_eq_zero.2 (by simp [← sum_div]; field)).trans_le (by norm_num))
  have N {g : ℕ → ℂ} {x} (h : ∀ j ∈ A, ‖g j‖ ≤ x) : ‖A.sum g / #A‖ ≤ x := by grw [norm_div, norm_sum_le_of_le _ h]; /-> ⊢ (∑ b ∈ A, x) / ‖↑(#A)‖ ≤ x -/ simp [a]
  obtain ⟨j, m⟩ := card_ne_zero.1 a
  --> j : ℕ;  m : j ∈ A
  refine ⟨N (h · · |>.1), by linarith [(h j m).2], fun b => Rounds.pack (w := (∑ j ∈ A, mant (f j)) / #A) ?_ ?_ (N (h · · |>.1)) ?_ b⟩
  --> b : ε ≤ 100000
  --> ⊢ Rounds ((∑ j ∈ A, f j / 4294967296 + #A / 2) / #A) ((∑ j ∈ A, mant (f j)) / ↑(#A)).re
  · rw [Complex.div_natCast_re, Complex.re_sum]; /-> ⊢ Rounds ((∑ j ∈ A, f j / 4294967296 + #A / 2) / #A) ((∑ i ∈ A, (mant (f i)).re) / ↑(#A)) -/ exact R _
  --> b : ε ≤ 100000
  --> ⊢ Rounds ((∑ j ∈ A, f j % 4294967296 + #A / 2) / #A) ((∑ j ∈ A, mant (f j)) / ↑(#A)).im
  · rw [Complex.div_natCast_im, Complex.im_sum]; /-> ⊢ Rounds ((∑ j ∈ A, f j % 4294967296 + #A / 2) / #A) ((∑ i ∈ A, (mant (f i)).im) / ↑(#A)) -/ exact R _
  --> b : ε ≤ 100000  ⊢ ‖(∑ j ∈ A, mant (f j)) / ↑(#A) - A.sum z / ↑(#A)‖ ≤ (ε - 0.708) / 2 ^ 30
  rw [← sub_div, ← sum_sub_distrib]
  --> ⊢ ‖(∑ x ∈ A, (mant (f x) - z x)) / ↑(#A)‖ ≤ (ε - 0.708) / 2 ^ 30
  exact N fun j m => ((h j m).3 (by linarith)).trans (by linarith)

theorem local_congr (hi) (a : n < 32) (h : ∀ l < n, bk_a s l = u ∨ bk_b s l = u → D / 2 ^ l = D' / 2 ^ l) :
    bk_local D hi (bk_legsGo s u n) = bk_local D' hi (bk_legsGo s u n) := by
  fun_induction bk_legsGo s u n with
  --> a : 0 < 32;  h : ∀ l < 0, bk_a s l = u ∨ bk_b s l = u → D / 2 ^ l = D' / 2 ^ l
  --> ⊢ bk_local D hi 0 = bk_local D' hi 0
  | case1 => simp [bk_local]
  | case2 n b c ih =>
    --> b : ¬n = 0;  c : bk_a s (n - 1) = u ∨ bk_b s (n - 1) = u
    --> ih : n - 1 < 32 → (∀ l < n - 1, bk_a s l = u ∨ bk_b s l = u → D / 2 ^ l = D' / 2 ^ l) → bk_local D hi (bk_legsGo s u (n - 1)) = bk_local D' hi (bk_legsGo s u (n - 1))
    --> ⊢ bk_local D hi (32 * bk_legsGo s u (n - 1) + n) = bk_local D' hi (32 * bk_legsGo s u (n - 1) + n)
    unfold bk_local
    simp [Nat.mod_eq_of_lt a, Nat.mul_add_div, Nat.div_eq_of_lt a, ih (by omega) fun l _ => h l (by omega), bk_two,
      show 32 - n = 31 - (n - 1) by omega, bit_eq _ (show n - 1 ≤ 31 by omega), h _ (by omega) c]
  --> b : ¬n = 0;  c : ¬(bk_a s (n - 1) = u ∨ bk_b s (n - 1) = u)
  --> ih : n - 1 < 32 → (∀ l < n - 1, bk_a s l = u ∨ bk_b s l = u → D / 2 ^ l = D' / 2 ^ l) → bk_local D hi (bk_legsGo s u (n - 1)) = bk_local D' hi (bk_legsGo s u (n - 1))
  --> ⊢ bk_local D hi (bk_legsGo s u (n - 1)) = bk_local D' hi (bk_legsGo s u (n - 1))
  | case3 n b c ih => exact ih (by omega) fun l _ => h l (by omega)

theorem missing_spec (S : Skel s) (E : Euler s D) (a : u ≤ bk_nv s)
    (h : bk_missing s (2 ^ bk_lo s u * (D / 2 ^ bk_lo s u)) u = 0) (b : D < 2 ^ (bk_k s - 1)) : bk_ori (bk_findOri D (bk_ori0 s) (bk_oris s)) = D := by
  have := S.k_le
  --> this : bk_k s ≤ 18
  have L (u l) (a : l < bk_k s) (b : _ = u ∨ _ = u) : bk_lo s u ≤ l := not_lt.1 (mt (lt_lo S a).1 (b.elim Eq.ge (· ▸ (S.ends l a).1.le)).not_gt)
  induction u with (rw [bk_missing] at h)
  --> a : 0 ≤ bk_nv s
  | zero => simp [bk_lo, bk_two, Nat.div_eq_of_lt b, bk_dist] at h; /-> h : bk_ori (bk_findOri D (bk_ori0 s) (bk_oris s)) - D = 0 ∧ D - bk_ori (bk_findOri D (bk_ori0 s) (bk_oris s)) = 0 -/ omega
  | succ u ih =>
    --> ih : u ≤ bk_nv s → bk_missing s (2 ^ bk_lo s u * (D / 2 ^ bk_lo s u)) u = 0 → bk_ori (bk_findOri D (bk_ori0 s) (bk_oris s)) = D
    --> a : u + 1 ≤ bk_nv s
    obtain ⟨n, e⟩ := Nat.exists_eq_add_of_le (lo_mono s (u.le_add_right 1))
    --> n : ℕ;  e : bk_lo s (u + 1) = bk_lo s u + n
    simp only [u.add_one_ne_zero, if_false, sum_eq_zero_iff, ite_eq_right_iff, Nat.add_sub_cancel, e, bk_two, Nat.add_sub_cancel_left, mem_range] at h
    --> h : ∀ i < 2 ^ n, bk_balanced s (2 ^ (bk_lo s u + n) * (D / 2 ^ (bk_lo s u + n)) + 2 ^ bk_lo s u * i) u = 1 → bk_missing s (2 ^ (bk_lo s u + n) * (D / 2 ^ (bk_lo s u + n)) + 2 ^ bk_lo s u * i) u = 0
    replace h := h _ (Nat.mod_lt (D / 2 ^ bk_lo s u) n.two_pow_pos)
    --> h : bk_balanced s (… + 2 ^ bk_lo s u * (D / 2 ^ bk_lo s u % 2 ^ n)) u = 1 → bk_missing s (… + 2 ^ bk_lo s u * (D / 2 ^ bk_lo s u % 2 ^ n)) u = 0
    rw [pow_add, ← Nat.div_div_eq_div_mul, mul_assoc, ← mul_add, Nat.div_add_mod, bk_balanced, bk_legs, local_congr (D' := D) _ (by omega) fun l c d => ?_] at h
    --> h : (if 2 * bk_ones (bk_local D (bk_lo s (u + 1)) (bk_legsGo s u (bk_k s))) = bk_deg s u then 1 else 0) = 1 → bk_missing s (2 ^ bk_lo s u * (D / 2 ^ bk_lo s u)) u = 0
    · exact ih (by omega) (h (E u a))
    --> h : (if 2 * bk_ones (bk_local (2 ^ bk_lo s u * (D / 2 ^ bk_lo s u)) (bk_lo s (u + 1)) (bk_legsGo s u (bk_k s))) = bk_deg s u then 1 else 0) = 1 → bk_missing s (2 ^ bk_lo s u * (D / 2 ^ bk_lo s u)) u = 0
    --> l : ℕ;  c : l < bk_k s;  d : bk_a s l = u ∨ bk_b s l = u
    --> ⊢ 2 ^ bk_lo s u * (D / 2 ^ bk_lo s u) / 2 ^ l = D / 2 ^ l
    simp [← pow_mul_pow_sub 2 (L u l c d), ← Nat.div_div_eq_div_mul]

variable [F : Fact NumBkList.Facts] (P : FlowOK s p)
include P

theorem ori_spec (h : j < bk_oris s) : bk_findOri (ori s j) (bk_ori0 s) (bk_oris s) = bk_ori0 s + j ∧ ori s j < 2 ^ (bk_k s - 1) ∧ ∀ u < bk_nv s,
    bk_which (bk_ori0 s + j) u < bk_views (bk_ori0 s) u ∧ bk_view (bk_ori0 s + bk_which (bk_ori0 s + j) u) u = bk_local (ori s j) (bk_lo s (u + 1)) (bk_legs s u) :=
  ((F.1.1 s (ite_ne_right_iff.1 P.flows).1).resolve_left P.flows).2.2 j h

theorem memo_eq (S : Skel s) (a : i < bk_oris s) (b : j < bk_oris s) (hu : u < bk_nv s)
    (e : n = 4 * bk_block (9 * p + u) + bk_views (bk_ori0 s) u * bk_which (bk_ori0 s + i) u + bk_which (bk_ori0 s + j) u) (h : bk_memo n ≠ 0) :
    bk_memo n = bk_factor s p u (bk_codesAt s (ori s i) (ori s j) u) := by
  replace a := (ori_spec P a).2.2 u hu
  --> a : bk_which (bk_ori0 s + i) u < bk_views (bk_ori0 s) u ∧ bk_view (bk_ori0 s + bk_which (bk_ori0 s + i) u) u = bk_local (ori s i) (bk_lo s (u + 1)) (bk_legs s u)
  replace b := (ori_spec P b).2.2 u hu
  --> b : bk_which (bk_ori0 s + j) u < bk_views (bk_ori0 s) u ∧ bk_view (bk_ori0 s + bk_which (bk_ori0 s + j) u) u = bk_local (ori s j) (bk_lo s (u + 1)) (bk_legs s u)
  have v : (9 * p + u) / 9 = p ∧ (9 * p + u) % 9 = u := by have := S.nv_le; /-> this : bk_nv s ≤ 9 -/ omega
  rw [add_assoc] at e
  --> e : n = 4 * bk_block (9 * p + u) + (… + bk_which (bk_ori0 s + j) u)
  have o : bk_owner (n / 4) = 9 * p + u := by
    rw [e, Nat.mul_add_div four_pos]
    --> ⊢ bk_owner (bk_block (9 * p + u) + (bk_views (bk_ori0 s) u * bk_which (bk_ori0 s + i) u + bk_which (bk_ori0 s + j) u) / 4) = 9 * p + u
    refine F.1.2.1 _ (by have := P.lt; omega) _ ?_
    --> ⊢ … < bk_block (9 * p + u + 1) - bk_block (9 * p + u)
    rw [bk_block, if_neg (by simp), Nat.add_sub_cancel, v.1, v.2, P.graph, sq]
    --> ⊢ … < bk_block (9 * p + u) + (bk_views (bk_ori0 s) u * bk_views (bk_ori0 s) u + 3) / 4 - bk_block (9 * p + u)
    have := (Nat.mul_succ ..).ge.trans (Nat.mul_le_mul_left (bk_views (bk_ori0 s) u) a.1); /-> this : bk_views (bk_ori0 s) u * bk_which (bk_ori0 s + i) u + bk_views (bk_ori0 s) u ≤ bk_views (bk_ori0 s) u * bk_views (bk_ori0 s) u -/ omega
  refine (if_pos (ite_ne_right_iff.1 h).1).trans ?_
  simp only [o, v, P.graph]
  --> ⊢ bk_factor s p u (bk_view (bk_ori0 s + (n - 4 * bk_block (9 * p + u)) / bk_views (bk_ori0 s) u) u + 2 * bk_view (bk_ori0 s + (n - 4 * bk_block (9 * p + u)) % bk_views (bk_ori0 s) u) u) = …
  rw [e, Nat.add_sub_cancel_left, Nat.mul_add_div b.1.pos, Nat.div_eq_of_lt b.1, Nat.mul_add_mod, Nat.mod_eq_of_lt b.1, add_zero, a.2, b.2]; /-> ⊢ bk_factor s p u (bk_local (ori s i) (bk_lo s (u + 1)) (bk_legs s u) + 2 * bk_local (ori s j) (bk_lo s (u + 1)) (bk_legs s u)) = … -/ rfl

theorem sum_oris (S : Skel s) {g : ℕ → R} (h : ∀ D, g D ≠ 0 → Euler s D) :
    ∑ D ∈ range (2 ^ (bk_k s - 1)), g D = ∑ j ∈ range (bk_oris s), g (bk_ori (bk_ori0 s + j)) := by
  obtain ⟨m, n, -⟩ := (F.1.1 s (ite_ne_right_iff.1 P.flows).1).resolve_left P.flows
  --> m : bk_missing s 0 (bk_nv s) = 0;  n : 0 < bk_oris s
  have o {j} (h : j ∈ _) := ori_spec P (mem_range.1 h)
  --> o : ∀ {j : ℕ}, j ∈ range (bk_oris s) → bk_findOri (ori s j) (bk_ori0 s) (bk_oris s) = bk_ori0 s + j ∧ ori s j < 2 ^ (bk_k s - 1) ∧ ∀ u < bk_nv s, bk_which (bk_ori0 s + j) u < bk_views (bk_ori0 s) u ∧ bk_view (bk_ori0 s + bk_which (bk_ori0 s + j) u) u = bk_local (ori s j) (bk_lo s (u + 1)) (bk_legs s u)
  refine (sum_of_injOn (fun j => bk_ori (bk_ori0 s + j)) (fun i a j b e => by simpa [ori, e, o b, eq_comm] using (o a).1) (fun _ a => mem_range.2 (o a).2.1)
    (fun D a => not_imp_comm.1 fun z => ?_) fun _ _ => rfl).symm
  --> D : ℕ;  a : D ∈ range (2 ^ (bk_k s - 1));  z : ¬g D = 0
  --> ⊢ D ∈ (fun j => bk_ori (bk_ori0 s + j)) '' ↑(range (bk_oris s))
  obtain ⟨j, b, e⟩ := bisect_mem bk_findOri.eq_1 D (bk_ori0 s) n.ne'
  --> j : ℕ;  b : j < bk_oris s;  e : bk_findOri D (bk_ori0 s) (bk_oris s) = bk_ori0 s + j
  rw [mem_range] at a
  --> a : D < 2 ^ (bk_k s - 1)
  refine ⟨j, mem_range.2 b, (congrArg _ e).symm.trans (missing_spec S (h D z) le_rfl ?_ a)⟩
  --> ⊢ bk_missing s (2 ^ bk_lo s (bk_nv s) * (D / 2 ^ bk_lo s (bk_nv s))) (bk_nv s) = 0
  rwa [lo_top S, Nat.div_eq_of_lt (a.trans_le (Nat.pow_le_pow_right two_pos (Nat.sub_le ..)))]

omit F

theorem slot0_succ : bk_slot0 (p + 1) = bk_slot0 p + bk_oris s := by rw [bk_slot0, ← P.graph]; /-> ⊢ (if p + 1 = 0 then 0 else bk_slot0 (p + 1 - 1) + bk_oris (bk_graph (p + 1 - 1))) = bk_slot0 p + bk_oris (bk_graph p) -/ rfl

omit P in
theorem slot0_mono : Monotone bk_slot0 := monotone_nat_of_le_succ fun n => by simp [bk_slot0.eq_1 (n + 1)]

theorem findSlot_eq (h : i < bk_oris s) : bk_findSlot (bk_slot0 p + i) 0 bk_nf = p :=
  bisect_eq bk_findSlot.eq_1 slot0_mono P.lt (by simp) (by simpa [slot0_succ P])

theorem sum_keys (g : ℕ → R) : ∑ e ∈ range (bk_stat p 1), g (bk_slot (bk_stat p 0 + e)) = ∑ i ∈ range (bk_oris s) with bk_members (bk_slot0 p + i) ≠ 0, g (bk_slot0 p + i) := by
  have l (q) : bk_live (q + 1) = bk_live q + min (bk_members q) 1 := bk_live.eq_1 _
  have m : Monotone bk_live := monotone_nat_of_le_succ (by simp [l])
  have h := slot0_mono (Nat.add_one_le_of_lt P.lt)
  --> h : bk_slot0 (p + 1) ≤ bk_slot0 bk_nf
  simp only [bk_stat, if_true, one_ne_zero, if_false, slot0_succ P, sum_filter] at h ⊢
  --> h : bk_slot0 p + bk_oris s ≤ bk_slot0 bk_nf
  --> ⊢ ∑ x ∈ range (bk_live (bk_slot0 p + bk_oris s) - bk_live (bk_slot0 p)), g (bk_slot (bk_live (bk_slot0 p) + x)) = ∑ a ∈ range (bk_oris s), if bk_members (bk_slot0 p + a) ≠ 0 then g (bk_slot0 p + a) else 0
  generalize bk_oris s = n, bk_slot0 p = q at h
  --> n q : ℕ;  h : q + n ≤ bk_slot0 bk_nf
  --> ⊢ ∑ x ∈ range (bk_live (q + n) - bk_live q), g (bk_slot (bk_live q + x)) = ∑ a ∈ range n, if bk_members (q + a) ≠ 0 then g (q + a) else 0
  induction n with
  --> h : q + 0 ≤ bk_slot0 bk_nf
  --> ⊢ ∑ x ∈ range (bk_live (q + 0) - bk_live q), g (bk_slot (bk_live q + x)) = ∑ a ∈ range 0, …
  | zero => simp
  | succ n ih =>
    --> ih : q + n ≤ bk_slot0 bk_nf → ∑ x ∈ range (bk_live (q + n) - bk_live q), g (bk_slot (bk_live q + x)) = ∑ a ∈ range n, if bk_members (q + a) ≠ 0 then g (q + a) else 0
    --> h : q + (n + 1) ≤ bk_slot0 bk_nf
    --> ⊢ ∑ x ∈ range (bk_live (q + (n + 1)) - bk_live q), g (bk_slot (bk_live q + x)) = ∑ a ∈ range (n + 1), …
    rw [sum_range_succ, ← ih (by omega), ← add_assoc, l]
    --> ⊢ ∑ x ∈ range (bk_live (q + n) + min (bk_members (q + n)) 1 - bk_live q), g (bk_slot (bk_live q + x)) = ∑ x ∈ range (bk_live (q + n) - bk_live q), g (bk_slot (bk_live q + x)) + if bk_members (q + n) ≠ 0 then g (q + n) else 0
    by_cases z : bk_members (q + n) = 0
    --> z : bk_members (q + n) = 0
    · simp [z]
    --> z : ¬bk_members (q + n) = 0
    have := m (q.le_add_right n)
    --> this : bk_live q ≤ bk_live (q + n)
    rw [if_pos z, min_eq_right (by omega), Nat.sub_add_comm this, sum_range_succ, Nat.add_sub_cancel' this, bk_slot,
      bisect_eq (n := bk_slots) (i := q + n) bk_findLive.eq_1 m h le_rfl (by rw [l]; /-> ⊢ bk_live (q + n) < bk_live (q + n) + min (bk_members (q + n)) 1 -/ omega)]

theorem members_eq (h : i < bk_oris s) : bk_members (bk_slot0 p + i) = #(members s p (ori s i)) := by
  simp only [bk_members, findSlot_eq P h, P.graph, Nat.add_sub_cancel_left, members, card_filter]
  --> ⊢ (if bk_dead (bk_word p 5) (bk_ori (bk_ori0 s + i)) = 1 then 0 else ∑ x ∈ range (bk_oris s), bk_sorted (bk_word p 5) (bk_ori (bk_ori0 s + i)) (bk_ori (bk_ori0 s + x))) = ∑ i_1 ∈ range (bk_oris s), if ¬bk_sorted (bk_word p 5) (ori s i) (ori s i_1) = 0 then 1 else 0
  split
  --> h✝ : bk_dead (bk_word p 5) (bk_ori (bk_ori0 s + i)) = 1
  --> ⊢ 0 = ∑ i_1 ∈ range (bk_oris s), if ¬bk_sorted (bk_word p 5) (ori s i) (ori s i_1) = 0 then 1 else 0
  · exact (sum_eq_zero fun _ _ => by simp [sorted_eq, dead ‹_›]).symm
  --> h✝ : ¬bk_dead (bk_word p 5) (bk_ori (bk_ori0 s + i)) = 1
  --> ⊢ ∑ x ∈ range (bk_oris s), bk_sorted (bk_word p 5) (bk_ori (bk_ori0 s + i)) (bk_ori (bk_ori0 s + x)) = ∑ i_1 ∈ range (bk_oris s), if ¬bk_sorted (bk_word p 5) (ori s i) (ori s i_1) = 0 then 1 else 0
  exact sum_congr rfl fun _ _ => by rw [sorted_eq]; /-> x✝ : x✝¹ ∈ range (bk_oris s)  ⊢ (if Ordered (bk_word p 5) (bk_ori (bk_ori0 s + i)) (bk_ori (bk_ori0 s + x✝¹)) then 1 else 0) = if ¬(if Ordered (bk_word p 5) (bk_ori (bk_ori0 s + i)) (bk_ori (bk_ori0 s + x✝¹)) then 1 else 0) = 0 then 1 else 0 -/ split <;> rfl

variable (S : Skel s) (h : i < bk_oris s) (q : bk_slot e = bk_slot0 p + i)
include F S h q

theorem key_eq : bk_key e % 1048576 = ori s i ∧ bk_key e / 1048576 = #(members s p (ori s i)) := by
  have := (ori_spec P h).2.1.trans_le (Nat.pow_le_pow_right two_pos (tsub_le_self.trans S.k_le))
  --> this : ori s i < 2 ^ 18
  simp only [bk_key, q, findSlot_eq P h, P.graph, Nat.add_sub_cancel_left, members_eq P h, ori] at this ⊢; /-> this : bk_ori (bk_ori0 s + i) < 2 ^ 18  ⊢ (bk_ori (bk_ori0 s + i) + 1048576 * #(members s p (bk_ori (bk_ori0 s + i)))) % 1048576 = bk_ori (bk_ori0 s + i) ∧ (bk_ori (bk_ori0 s + i) + 1048576 * #(members s p (bk_ori (bk_ori0 s + i)))) / 1048576 = #(members s p (bk_ori (bk_ori0 s + i))) -/ omega

theorem near_mean [Fact VertexOK] [Fact NumBkVert.Facts] [Fact NumBkLegs.Facts] (z : #(members s p (ori s i)) ≠ 0) :
    Near (bk_mean e) (keySum s p (ori s i) / #(members s p (ori s i))) (1.67 * bk_nv s) := by
  let x (j u : ℕ) := bk_memo (4 * bk_block (9 * p + u) + bk_views (bk_ori0 s) u * bk_which (bk_ori0 s + i) u + bk_which (bk_ori0 s + j) u)
  refine (congrArg (Near · _ _) ?_).mpr (near_avg
    (f := fun j => chain (fun u => if x j u ≠ 0 then x j u else bk_factor s p u (bk_codesAt s (ori s i) (ori s j) u)) (bk_nv s) 8) z fun j m => ?_)
  · have (g : ℕ → ℕ) (z : g 0 = 0) (f : ℕ → ℕ) :
        ∑ j ∈ members s p (ori s i), g (f j) = ∑ j ∈ range (bk_oris s), g (if bk_sorted (bk_word p 5) (ori s i) (ori s j) = 0 then 0 else f j) := by
      simp only [members, sum_filter, apply_ite g, z, ite_not]
    rw [this (· / _) (by simp), this (· % _) (by simp)]
    unfold bk_mean
    extract_lets +onlyGivenNames a n b c _ d
    --> a n b c d : ℕ  ⊢ (long)
    have B : b = p := (congrArg (bk_findSlot · 0 _) q).trans (findSlot_eq P h)
    have C : c = s := (congrArg _ B).trans P.graph
    have N : n = _ := (congrArg _ q).trans (members_eq P h)
    --> N : n = #(members s p (ori s i))  ⊢ (long)
    have D : d = bk_ori0 s + i := congrArg₂ _ (congrArg _ C) (by simp [a, q, B])
    clear_value d c b n; subst D C B N; /-> S : Skel c;  h : i < bk_oris c;  q : bk_slot e = bk_slot0 b + i;  P : FlowOK c b;  z : #(members c b (ori c i)) ≠ 0;  this : ∀ (g : ℕ → ℕ), g 0 = 0 → ∀ (f : ℕ → ℕ), ∑ j ∈ members c b (ori c i), g (f j) = ∑ j ∈ range (bk_oris c), g (if bk_sorted (bk_word b 5) (ori c i) (ori c j) = 0 then 0 else f j)  ⊢ (long) -/ rfl
  --> j : ℕ;  m : j ∈ members s p (ori s i)
  --> ⊢ Near (chain (fun u => if x j u ≠ 0 then x j u else bk_factor s p u (bk_codesAt s (ori s i) (ori s j) u)) (bk_nv s) 8) (∏ u ∈ range (bk_nv s), factor s p (ori s i) (ori s j) u) (1.67 * ↑(bk_nv s) - 0.71)
  refine (near_chain (z := factor s p (ori s i) (ori s j)) (S.ends 0 S.k_pos).2.1.pos (fun u hu => ?_) 8).mono (by rw [min_eq_right S.nv_le]) (by rw [min_eq_right S.nv_le])
  --> u : ℕ;  hu : u < bk_nv s
  --> ⊢ Near (if x j u ≠ 0 then x j u else …) (factor s p (ori s i) (ori s j) u) 0.96
  rw [ite_eq_right_iff.2 (memo_eq P S h (mem_range.1 (mem_filter.1 m).1) hu rfl), bk_factor, at_eq S (holds S p) hu]
  --> ⊢ Near (bk_approx (bk_h s u) (signed s (codeOf (ori s i) (ori s j)) (flowOf s (bk_digit p)) u)) (factor s p (ori s i) (ori s j) u) 0.96
  exact near_approx S hu rfl

end
end Hub.Bulk.Li
end

section -- Hub.Bulk.Polar
/-! Lines in polar form. -/

namespace Hub.Bulk.Li
noncomputable section
open Finset Numerics Model
open scoped ComplexConjugate Real

def cis (t : ℝ) : ℂ := .exp (.I * (π / 2 ^ 31 * t : ℝ))

variable {m r i c b : ℕ} {t a e x y : ℝ} {z w : ℂ} {n : Freq}

theorem norm_cis (t) : ‖cis t‖ = 1 := Complex.norm_exp_I_mul_ofReal _

theorem cis_add (a t) : cis (a + t) = cis a * cis t := by simp only [cis, mul_add, Complex.ofReal_add, Complex.exp_add]

theorem cis_half (j : ℕ) (h : a = 2147483648 * j + t) : cis a = (-1) ^ j * cis t := by
  rw [h, cis_add, ← Complex.exp_pi_mul_I, ← Complex.exp_nat_mul, cis]; congr 2; push_cast; /-> ⊢ Complex.I * (↑π / 2 ^ 31 * (2147483648 * ↑j)) = ↑j * (↑π * Complex.I) -/ ring

theorem cis_mod (r : ℕ) : cis (r % 4294967296 : ℕ) = cis r := by
  rw [cis_half (a := r) (t := (r % 4294967296 : ℕ)) (2 * (r / 4294967296)) (by norm_cast; omega)]; /-> ⊢ cis ↑(r % 4294967296) = (-1) ^ (2 * (r / 4294967296)) * cis ↑(r % 4294967296) -/ simp

theorem cis_near (a t) : ‖cis a - cis t‖ ≤ 3.15 / 2 ^ 31 * |a - t| := by
  nth_rw 1 [← sub_add_cancel a t]
  --> ⊢ ‖cis (a - t + t) - cis t‖ ≤ 3.15 / 2 ^ 31 * |a - t|
  grw [cis_add, ← sub_one_mul, norm_mul, norm_cis, mul_one, cis, Real.norm_exp_I_mul_ofReal_sub_one_le, norm_mul, Real.norm_of_nonneg (by positivity), Real.pi_lt_d2]; /-> ⊢ 3.15 / 2 ^ 31 * ‖a - t‖ ≤ 3.15 / 2 ^ 31 * |a - t| -/ rfl

theorem mul_near (a b z w : ℂ) : ‖a * b - z * w‖ ≤ ‖a‖ * ‖b - w‖ + ‖a - z‖ * ‖w‖ := by
  grw [← norm_mul, ← norm_mul, ← norm_add_le]; ring_nf; /-> ⊢ ‖a * b - z * w‖ ≤ ‖a * b - z * w‖ -/ rfl

theorem div_near (p q d : ℕ) (h : ((p : ℝ) - q) / d = t) (h0 : 0 ≤ t) : ((p - q) / d : ℕ) ≤ t ∧ t ≤ ((p - q) / d : ℕ) + 1 := by
  rw [show (p - q) / d = ⌊t⌋₊ by simp [← h, Nat.floor_div_natCast]]
  --> ⊢ ↑⌊t⌋₊ ≤ t ∧ t ≤ ↑⌊t⌋₊ + 1
  exact ⟨Nat.floor_le h0, (Nat.lt_floor_add_one t).le⟩

structure Pol (m : ℕ) (w z : ℂ) (e : ℝ) : Prop where
  le : m ≤ 2147483648
  norm : ‖z‖ ≤ 1
  err : ‖(m / 2 ^ 31 : ℝ) * w - z‖ ≤ e / 2 ^ 30

theorem norm_modulus (h : m ≤ 2147483648) : ‖((m / 2 ^ 31 : ℝ) : ℂ)‖ ≤ 1 := by grw [Complex.norm_of_nonneg (by positivity), h]; /-> ⊢ ↑2147483648 / 2 ^ 31 ≤ 1 -/ norm_num

theorem Pol.mul (h : Pol m (cis t) z e) (g : Pol r (cis a) w 1.3) : Pol (m * r / 2147483648) (cis (t + a)) (z * w) (e + 1.8) := by
  refine ⟨by grw [h.1, g.1], by grw [norm_mul, h.2, g.2, mul_one], ?_⟩
  --> ⊢ ‖↑(↑(m * r / 2147483648) / 2 ^ 31) * cis (t + a) - z * w‖ ≤ (e + 1.8) / 2 ^ 30
  have := div_near (m * r) 0 2147483648 (t := m * r / 2147483648) (by simp) (by positivity)
  --> this : ↑((m * r - 0) / 2147483648) ≤ ↑m * ↑r / 2147483648 ∧ ↑m * ↑r / 2147483648 ≤ ↑((m * r - 0) / 2147483648) + 1
  rw [Nat.sub_zero] at this
  --> this : ↑(m * r / 2147483648) ≤ ↑m * ↑r / 2147483648 ∧ ↑m * ↑r / 2147483648 ≤ ↑(m * r / 2147483648) + 1
  have _ := (norm_nonneg _).trans h.3
  --> x✝ : 0 ≤ e / 2 ^ 30
  generalize m * r / 2147483648 = q at *
  --> q : ℕ;  this : ↑q ≤ ↑m * ↑r / 2147483648 ∧ ↑m * ↑r / 2147483648 ≤ ↑q + 1
  --> ⊢ ‖↑(↑q / 2 ^ 31) * cis (t + a) - z * w‖ ≤ (e + 1.8) / 2 ^ 30
  replace : |(q / 2 ^ 31 - m / 2 ^ 31 * (r / 2 ^ 31) : ℝ)| ≤ 1 / 2 ^ 31 := abs_le.2 ⟨by linarith, by linarith⟩
  grw [norm_sub_le_norm_sub_add_norm_sub _ ((m / 2 ^ 31 : ℝ) * cis t * ((r / 2 ^ 31 : ℝ) * cis a)), mul_near _ _ z, h.3, g.3, g.2,
    mul_mul_mul_comm, ← cis_add, ← sub_mul, ← Complex.ofReal_mul, ← Complex.ofReal_sub, norm_mul, norm_mul, norm_cis, norm_cis, norm_modulus h.1,
    Complex.norm_real, Real.norm_eq_abs, this]
  --> ⊢ 1 / 2 ^ 31 * 1 + (1 * 1 * (1.3 / 2 ^ 30) + e / 2 ^ 30 * 1) ≤ (e + 1.8) / 2 ^ 30
  linarith

theorem Pol.star (h : Pol m (cis t) z e) (j : ℕ) (ha : a = 2147483648 * j + -t) : Pol m (cis a) ((-1) ^ j * conj z) e := by
  have : cis (-t) = conj (cis t) := by rw [cis, cis, ← Complex.exp_conj, map_mul, Complex.conj_ofReal]; /-> ⊢ Complex.exp (Complex.I * ↑(π / 2 ^ 31 * -t)) = Complex.exp ((starRingEnd ℂ) Complex.I * ↑(π / 2 ^ 31 * t)) -/ simp
  refine ⟨h.1, by simpa using h.2, h.3.trans_eq' ?_⟩
  --> ⊢ ‖↑(↑m / 2 ^ 31) * cis t - z‖ = ‖↑(↑m / 2 ^ 31) * cis a - (-1) ^ j * (starRingEnd ℂ) z‖
  rw [cis_half j ha, this, mul_left_comm, ← mul_sub, ← Complex.norm_conj, map_sub, map_mul, Complex.conj_ofReal]; /-> ⊢ ‖↑(↑m / 2 ^ 31) * (starRingEnd ℂ) (cis t) - (starRingEnd ℂ) z‖ = ‖(-1) ^ j * (↑(↑m / 2 ^ 31) * (starRingEnd ℂ) (cis t) - (starRingEnd ℂ) z)‖ -/ simp

theorem pol_toPolar (j : ℕ) (h : 0 < (-1) ^ (j + 1) * x) (hz : ‖z‖ ≤ 1) (e : ‖cp x y - z‖ ≤ 1e-12) (hr : r = bk_toPolar x y (2 * j + 1)) :
    Pol (r / 4294967296) (cis r) z 1.3 := by
  have l : ‖cp x y‖ ≤ 1 + 1e-12 := by grw [norm_le_insert' _ z, e, hz]
  have p : √(x * x + y * y) = ‖cp x y‖ := rfl
  have q : ‖cp x y‖ * cis (2147483648 / π * .arctan (y / x) + 1073741824 + (1073741824 * (2 * j + 1) : ℕ)) = cp x y := by
    have := right_ne_zero_of_mul h.ne'
    --> this : x ≠ 0
    rw [cis_half (t := 2147483648 / π * .arctan (y / x)) (j + 1) (by push_cast; ring), cis, ← mul_assoc (π / _), show π / _ * _ = 1 by field,
      one_mul, mul_comm Complex.I, Complex.exp_ofReal_mul_I, Real.cos_arctan, Real.sin_arctan, ← p,
      show x * x + y * y = ((-1) ^ (j + 1) * x) ^ 2 * (1 + (y / x) ^ 2) by rw [mul_pow, pow_right_comm]; simp; field, Real.sqrt_mul (sq_nonneg _), Real.sqrt_sq h.le,
      cp, Complex.mk_eq_add_mul_I]
    --> ⊢ ↑((-1) ^ (j + 1) * x * √(1 + (y / x) ^ 2)) * ((-1) ^ (j + 1) * (↑(1 / √(1 + (y / x) ^ 2)) + ↑(y / x / √(1 + (y / x) ^ 2)) * Complex.I)) = ↑x + ↑y * Complex.I
    have a : (√(1 + (y / x) ^ 2) : ℂ) ≠ 0 := Complex.ofReal_ne_zero.2 (by positivity)
    have := Complex.ofReal_ne_zero.2 this
    --> this : ↑x ≠ 0
    generalize √(1 + _) = u at *
    --> u : ℝ;  a : ↑u ≠ 0
    --> ⊢ ↑((-1) ^ (j + 1) * x * u) * ((-1) ^ (j + 1) * (↑(1 / u) + ↑(y / x / u) * Complex.I)) = ↑x + ↑y * Complex.I
    push_cast; field_simp; rw [pow_right_comm]; /-> ⊢ ((-1) ^ 2) ^ (j + 1) * (↑x + ↑y * Complex.I) = ↑x + ↑y * Complex.I -/ simp
  have : |2147483648 / π * .arctan (y / x)| ≤ 1073741824 := by
    grw [abs_mul, abs_of_pos (by positivity), abs_lt.2 (Real.arctan_mem_Ioo _)]; /-> ⊢ 2147483648 / π * (π / 2) ≤ 1073741824 -/ exact le_of_eq (by field)
  rw [bk_toPolar, p, u_search_eq _ _ _ (Nat.zero_le _)] at hr
  --> hr : r = 4294967296 * min ⌊2147483648 * ‖cp x y‖ - 3e-3⌋₊ (0 + 2 ^ 32 - 1) + (u_round (2147483648 / π * Real.arctan (y / x) + 1073741824) + 1073741824 * (2 * j + 1)) % 4294967296
  generalize _ * Real.arctan _ = t at *
  --> t : ℝ;  hr : r = … + (u_round (t + 1073741824) + 1073741824 * (2 * j + 1)) % 4294967296
  --> q : ↑‖cp x y‖ * cis (t + 1073741824 + ↑(1073741824 * (2 * j + 1))) = cp x y;  this : |t| ≤ 1073741824
  rw [abs_le] at this
  --> this : -1073741824 ≤ t ∧ t ≤ 1073741824
  replace := u_round_near (x := t + 1073741824) (by linarith) (by linarith)
  --> this : |↑(u_round (t + 1073741824)) - (t + 1073741824)| ≤ 0.50000001
  have f := floor_near (x := 2147483648 * ‖cp x y‖) (e := 0.003) (N := 0 + 2 ^ 32 - 1) (by positivity) (by grw [l]; norm_num) (by norm_num)
  --> f : ↑(min ⌊2147483648 * ‖cp x y‖ - 3e-3⌋₊ (0 + 2 ^ 32 - 1)) ≤ 2147483648 * ‖cp x y‖ ∧ 2147483648 * ‖cp x y‖ ≤ ↑(min ⌊2147483648 * ‖cp x y‖ - 3e-3⌋₊ (0 + 2 ^ 32 - 1)) + 1 + 3e-3
  generalize hm : min ⌊(_ : ℝ)⌋₊ _ = m, u_round _ = u, 1073741824 * (2 * j + 1) = v at *
  --> m u v : ℕ;  hm : min ⌊2147483648 * ‖cp x y‖ - 3e-3⌋₊ (0 + 2 ^ 32 - 1) = m
  --> hr : r = 4294967296 * m + (u + v) % 4294967296;  q : ↑‖cp x y‖ * cis (t + 1073741824 + ↑v) = cp x y
  --> this : |↑u - (t + 1073741824)| ≤ 0.50000001
  --> f : ↑m ≤ 2147483648 * ‖cp x y‖ ∧ 2147483648 * ‖cp x y‖ ≤ ↑m + 1 + 3e-3
  replace hm : m ≤ 2147483648 := hm ▸ min_le_of_left_le (Nat.le_of_lt_succ ((Nat.floor_lt' (by simp)).2 (by grw [l]; /-> ⊢ 2147483648 * (1 + 1e-12) - 3e-3 < ↑(Nat.succ 2147483648) -/ norm_num)))
  replace f : |m / 2 ^ 31 - ‖cp x y‖| ≤ 1.003 / 2 ^ 31 := abs_le.2 ⟨by linarith, by linarith⟩
  rw [← cis_mod, show r / 4294967296 = m by omega, show r % 4294967296 = (u + v) % 4294967296 by omega, cis_mod, Nat.cast_add]
  --> ⊢ Pol m (cis (↑u + ↑v)) z 1.3
  refine ⟨hm, hz, ?_⟩
  --> ⊢ ‖↑(↑m / 2 ^ 31) * cis (↑u + ↑v) - z‖ ≤ 1.3 / 2 ^ 30
  grw [norm_sub_le_norm_sub_add_norm_sub, e, ← q, mul_near, norm_modulus hm, cis_near, add_sub_add_right_eq_sub, this, norm_cis, ← Complex.ofReal_sub,
    Complex.norm_real, Real.norm_eq_abs, f]
  --> ⊢ 1 * (3.15 / 2 ^ 31 * 0.50000001) + 1.003 / 2 ^ 31 * 1 + 1e-12 ≤ 1.3 / 2 ^ 30
  norm_num

theorem pol_slow {l} (h : ‖cx (bk_lineX i l)‖ ≤ 1) : Pol (bk_Pslow i l / 4294967296) (cis (bk_Pslow i l)) (cx (bk_lineX i l)) 1.3 := by
  rw [bk_Pslow]; split
  --> h✝ : bk_lineX i l 0 < -3e-13
  --> ⊢ Pol (bk_toPolar (bk_lineX i l 0) (bk_lineX i l 1) 1 / 4294967296) (cis ↑(bk_toPolar (bk_lineX i l 0) (bk_lineX i l 1) 1)) (cx (bk_lineX i l)) 1.3
  · exact pol_toPolar 0 (by norm_num; linarith) h (by norm_num [cx, cp]) rfl
  --> h✝ : ¬bk_lineX i l 0 < -3e-13
  --> ⊢ Pol (bk_toPolar (bk_lineX i l 0 + 1e-12) (bk_lineX i l 1) 3 / 4294967296) (cis ↑(bk_toPolar (bk_lineX i l 0 + 1e-12) (bk_lineX i l 1) 3)) (cx (bk_lineX i l)) 1.3
  · exact pol_toPolar 1 (by linarith) h ((Complex.norm_le_abs_re_add_abs_im _).trans (by norm_num [cp])) rfl

def lineAt (i c : ℕ) (n : Freq) : ℂ := (-1) ^ c * lineN (turn c n) * ratio i (turn c n)

theorem turned_near (h : ‖mant m‖ ≤ 1.5) (t : ℕ) : |bk_rotate m t - 2 ^ 30 * ((mant m * cis t).re + 2)| ≤ 0.7 + 4 * ‖mant m‖ := by
  let φ : ℝ := 65536 * (t / 65536 % 65536 : ℕ) + 32768
  have Y : Near (bk_cis (t / 65536 % 65536)) (cis φ) 0.71 := by
    convert near_round (norm_cis φ).le
    --> ⊢ bk_cis (t / 65536 % 65536) = 4294967296 * bk_round (cis φ).re + bk_round (cis φ).im
    rw [cis, mul_comm Complex.I, Complex.exp_ofReal_mul_I_re, Complex.exp_ofReal_mul_I_im, bk_cis]; push_cast [φ]; /-> ⊢ 4294967296 * bk_round (Real.cos ((2 * ↑(t / 65536 % 65536) + 1) * π / 65536)) + bk_round (Real.sin ((2 * ↑(t / 65536 % 65536) + 1) * π / 65536)) = 4294967296 * bk_round (Real.cos (π / 2 ^ 31 * (65536 * ↑(t / 65536 % 65536) + 32768))) + bk_round (Real.sin (π / 2 ^ 31 * (65536 * ↑(t / 65536 % 65536) + 32768))) -/ ring_nf
  replace Y := Y.3 (by norm_num)
  --> Y : ‖mant (bk_cis (t / 65536 % 65536)) - cis φ‖ ≤ 0.71 / 2 ^ 30
  obtain ⟨δ, e, d⟩ : ∃ δ : ℝ, (t % 65536 : ℕ) = δ + 32768 ∧ |δ| ≤ 32768 := ⟨_, (sub_add_cancel ..).symm, abs_le.2 ⟨by simp, by grw [t.mod_lt (y := 65536) (by simp)]; /-> ⊢ ↑65536 - 32768 ≤ 32768 -/ norm_num⟩⟩
  have : (t % 4294967296 : ℕ) = φ + δ := by rw [Nat.mod_mul (a := 65536) (b := 65536)]; push_cast [φ, e]; /-> ⊢ δ + 32768 + 65536 * ↑(t / 65536 % 65536) = 65536 * ↑(t / 65536 % 65536) + 32768 + δ -/ ring
  rw [← cis_mod, this, cis_add, bk_rotate]
  generalize bk_cis _ = y, t % 65536 = u at *
  --> y u : ℕ;  Y : ‖mant y - cis φ‖ ≤ 0.71 / 2 ^ 30;  e : ↑u = δ + 32768  ⊢ (long)
  have E : ‖1 + .I * (6434 / 2 ^ 42 * δ : ℝ) - cis δ‖ ≤ 3 / 2 ^ 30 := by
    have a : ‖Complex.I * (π / 2 ^ 31 * δ : ℝ)‖ ≤ 3.15 / 2 ^ 31 * 32768 := by
      grw [norm_mul, Complex.norm_I, one_mul, Complex.norm_real, norm_mul, Real.norm_of_nonneg (by positivity), Real.pi_lt_d2, Real.norm_eq_abs, d]
    have b : |6434 / 2 ^ 42 - π / 2 ^ 31| ≤ 1e-14 := abs_le.2 ⟨by linarith [Real.pi_lt_d6], by linarith [Real.pi_gt_d6]⟩
    have := Complex.norm_exp_sub_one_sub_id_le (a.trans (by norm_num))
    --> this : ‖Complex.exp (Complex.I * ↑(π / 2 ^ 31 * δ)) - 1 - Complex.I * ↑(π / 2 ^ 31 * δ)‖ ≤ ‖Complex.I * ↑(π / 2 ^ 31 * δ)‖ ^ 2
    rw [sub_sub, norm_sub_rev] at this
    --> this : ‖1 + Complex.I * ↑(π / 2 ^ 31 * δ) - …‖ ≤ ‖Complex.I * ↑(π / 2 ^ 31 * δ)‖ ^ 2
    grw [norm_sub_le_norm_sub_add_norm_sub, cis, this, a, add_sub_add_left_eq_sub, ← mul_sub, ← Complex.ofReal_sub, ← sub_mul, norm_mul,
      Complex.norm_real, Real.norm_eq_abs, abs_mul, b, d]
    --> ⊢ ‖Complex.I‖ * (1e-14 * 32768) + (3.15 / 2 ^ 31 * 32768) ^ 2 ≤ 3 / 2 ^ 30
    norm_num
  replace E : |(mant m * (mant y * (1 + .I * (6434 / 2 ^ 42 * δ : ℝ)) - cis φ * cis δ)).re| ≤ ‖mant m‖ * (4 / 2 ^ 30) := by
    grw [Complex.abs_re_le_norm, norm_mul, mul_near, E, norm_le_insert' (mant y) (cis φ), Y, norm_cis, norm_cis]; gcongr; /-> ⊢ (1 + 0.71 / 2 ^ 30) * (3 / 2 ^ 30) + 0.71 / 2 ^ 30 * 1 ≤ 4 / 2 ^ 30 -/ norm_num
  replace Y : ‖mant m * mant y‖ ≤ 1.6 := by grw [norm_mul, h, norm_le_insert' (mant y) (cis φ), Y, norm_cis]; /-> ⊢ 1.5 * (1 + 0.71 / 2 ^ 30) ≤ 1.6 -/ norm_num
  have R := abs_le.1 ((Complex.abs_re_le_norm _).trans Y)
  --> R : -1.6 ≤ (mant m * mant y).re ∧ (mant m * mant y).re ≤ 1.6  ⊢ (long)
  have I := abs_le.1 ((Complex.abs_im_le_norm _).trans Y)
  --> I : -1.6 ≤ (mant m * mant y).im ∧ (mant m * mant y).im ≤ 1.6  ⊢ (long)
  generalize hi : _ / 4398046511104 = i
  --> i : ℕ
  --> hi : (m / 4294967296 * (y % 4294967296) + m % 4294967296 * (y / 4294967296) + 4611686018427387904 - 1073741824 * (m / 4294967296 + y / 4294967296 + (m % 4294967296 + y % 4294967296))) / 4398046511104 = i
  --> ⊢ |↑((m / 4294967296 * (y / 4294967296) + 1073741824 * (m % 4294967296 + y % 4294967296) + 2305732474472235008 + 524288 * (u * 6434) + 210829312 * i - (m % 4294967296 * (y % 4294967296) + 1073741824 * (m / 4294967296 + y / 4294967296) + i * (u * 6434))) / 1073741824) - 2 ^ 30 * ((mant m * (cis φ * cis δ)).re + 2)| ≤ 0.7 + 4 * ‖mant m‖
  replace hi := hi ▸ div_near (t := 2 ^ 18 * ((mant m * mant y).im + 2)) _ _ 4398046511104 (by simp [mant]; ring) (by linarith)
  --> hi : ↑i ≤ 2 ^ 18 * ((mant m * mant y).im + 2) ∧ 2 ^ 18 * ((mant m * mant y).im + 2) ≤ ↑i + 1
  have a : |(i - 2 ^ 18 * ((mant m * mant y).im + 2)) * δ| ≤ 1 * 32768 := by rw [abs_mul]; gcongr; /-> ⊢ |↑i - 2 ^ 18 * ((mant m * mant y).im + 2)| ≤ 1 -/ exact abs_le.2 ⟨by linarith, by linarith⟩
  have b : |(mant m * mant y).im * δ| ≤ 1.6 * 32768 := by grw [abs_mul, d, abs_le.2 I]
  rw [mul_sub, ← mul_assoc, mul_add, ← mul_assoc, Complex.sub_re, Complex.add_re, Complex.re_mul_ofReal, Complex.mul_I_re, mul_one] at E
  --> E : |(mant m * mant y).re + -(mant m * mant y).im * (6434 / 2 ^ 42 * δ) - (mant m * (cis φ * cis δ)).re| ≤ ‖mant m‖ * (4 / 2 ^ 30)
  rw [abs_le] at a b E ⊢
  --> E : -(‖mant m‖ * (4 / 2 ^ 30)) ≤ … ∧ (mant m * mant y).re + -(mant m * mant y).im * (6434 / 2 ^ 42 * δ) - (mant m * (cis φ * cis δ)).re ≤ ‖mant m‖ * (4 / 2 ^ 30)
  --> a : -(1 * 32768) ≤ … ∧ (↑i - 2 ^ 18 * ((mant m * mant y).im + 2)) * δ ≤ 1 * 32768
  --> b : -(1.6 * 32768) ≤ (mant m * mant y).im * δ ∧ (mant m * mant y).im * δ ≤ 1.6 * 32768
  --> ⊢ -(0.7 + 4 * ‖mant m‖) ≤ … ∧ ↑((m / 4294967296 * (y / 4294967296) + 1073741824 * (m % 4294967296 + y % 4294967296) + 2305732474472235008 + 524288 * (u * 6434) + 210829312 * i - (m % 4294967296 * (y % 4294967296) + 1073741824 * (m / 4294967296 + y / 4294967296) + i * (u * 6434))) / 1073741824) - 2 ^ 30 * ((mant m * (cis φ * cis δ)).re + 2) ≤ 0.7 + 4 * ‖mant m‖
  generalize hr : _ / 1073741824 = r
  --> r : ℕ
  --> hr : (m / 4294967296 * (y / 4294967296) + 1073741824 * (m % 4294967296 + y % 4294967296) + 2305732474472235008 + 524288 * (u * 6434) + 210829312 * i - (m % 4294967296 * (y % 4294967296) + 1073741824 * (m / 4294967296 + y / 4294967296) + i * (u * 6434))) / 1073741824 = r
  --> ⊢ -(0.7 + 4 * ‖mant m‖) ≤ ↑r - … ∧ ↑r - … ≤ 0.7 + 4 * ‖mant m‖
  replace hr := hr ▸ div_near (t := 2 ^ 30 * ((mant m * mant y).re + 2) + 0.5 - (i - 2 ^ 19) * δ * 6434 / 2 ^ 30) _ _ 1073741824 (by simp [mant, e]; ring) (by linarith)
  --> hr : ↑r ≤ 2 ^ 30 * ((mant m * mant y).re + 2) + 0.5 - (↑i - 2 ^ 19) * δ * 6434 / 2 ^ 30 ∧ 2 ^ 30 * ((mant m * mant y).re + 2) + 0.5 - (↑i - 2 ^ 19) * δ * 6434 / 2 ^ 30 ≤ ↑r + 1
  constructor <;> linarith

variable [Fact NumBkLine.Facts] [Fact ModelOK] (hi : i ∈ Set.range (atAbs bk_id))
include hi

theorem lineX_eq (h : Low n) : signConj n (cx (bk_lineX i (level n))) = lineN n * ratio i n ∧ ‖cx (bk_lineX i (level n))‖ ≤ 1 := by
  obtain ⟨x, rfl⟩ := hi
  --> x : Vec
  --> ⊢ (signConj n) (cx (bk_lineX (atAbs bk_id x) (level n))) = lineN n * ratio (atAbs bk_id x) n ∧ ‖cx (bk_lineX (atAbs bk_id x) (level n))‖ ≤ 1
  have (i l f : ℕ) : (if i = 1 then bk_N l f else bk_K i l f) = bk_K i l f := ite_eq_right_iff.2 fun e => by rw [e, K_one]
  have w := w0_pos
  --> w : 0 < bk_w0
  unfold bk_lineX
  --> ⊢ (signConj n) (cx fun f => (if atAbs bk_id x = 1 then bk_N (level n) f else bk_K (atAbs bk_id x) (level n) f) / (bk_w0 * bk_pw (16777216 + (bk_wc (level n) + bk_kci (atAbs bk_id x))))) = lineN n * ratio (atAbs bk_id x) n ∧ ‖cx fun f => (if atAbs bk_id x = 1 then bk_N (level n) f else bk_K (atAbs bk_id x) (level n) f) / (bk_w0 * bk_pw (16777216 + (bk_wc (level n) + bk_kci (atAbs bk_id x))))‖ ≤ 1
  simp only [this]
  --> ⊢ (signConj n) (cx fun f => bk_K (atAbs bk_id x) (level n) f / …) = lineN n * ratio (atAbs bk_id x) n ∧ ‖cx fun f => bk_K (atAbs bk_id x) (level n) f / …‖ ≤ 1
  rw [← norm_signConj n, cx_div, cx_K, map_div₀, signConj_real, ← K_level, pw_eq, pw_off, Nat.cast_add, rho_add, ← mul_assoc]
  --> ⊢ model.K (↑md_z) x n / ↑(bk_w0 * ρ ↑(bk_wc (level n)) * ρ ↑(bk_kci (atAbs bk_id x))) = lineN n * ratio (atAbs bk_id x) n ∧ ‖model.K (↑md_z) x n / ↑(bk_w0 * ρ ↑(bk_wc (level n)) * ρ ↑(bk_kci (atAbs bk_id x)))‖ ≤ 1
  refine ⟨div_eq_of_eq_mul (Complex.ofReal_ne_zero.2 (by positivity)) ((K_split x h).trans ?_), ?_⟩
  --> ⊢ ↑(bk_w0 * ρ ↑(bk_wc (level n))) * lineN n * (↑(ρ ↑(kc x)) * ratio (atAbs bk_id x) n) = lineN n * ratio (atAbs bk_id x) n * …
  · rw [Complex.ofReal_mul _ (ρ (bk_kci _)), mul_mul_mul_comm, mul_comm]; /-> ⊢ lineN n * ratio (atAbs bk_id x) n * (↑(bk_w0 * ρ ↑(bk_wc (level n))) * ↑(ρ ↑(kc x))) = lineN n * ratio (atAbs bk_id x) n * (↑(bk_w0 * ρ ↑(bk_wc (level n))) * ↑(ρ ↑(bk_kci (atAbs bk_id x)))) -/ rfl
  --> ⊢ ‖model.K (↑md_z) x n / ↑(bk_w0 * ρ ↑(bk_wc (level n)) * ρ ↑(bk_kci (atAbs bk_id x)))‖ ≤ 1
  rw [norm_div, Complex.norm_of_nonneg (by positivity)]
  --> ⊢ ‖model.K (↑md_z) x n‖ / (bk_w0 * ρ ↑(bk_wc (level n)) * ρ ↑(bk_kci (atAbs bk_id x))) ≤ 1
  exact div_le_one_of_le₀ ((norm_K x 0 n).trans (by rw [env, if_pos h]; rfl)) (by positivity)

theorem lineAt_eq (h : Low n) : lineAt i c n = (-1) ^ (c % 2) * signConj n ((if c % 2 = 0 then id else conj) (cx (bk_lineX i (level n)))) := by
  rw [lineAt, mul_assoc, ← (lineX_eq hi ((level_turn ..).trans_lt h)).1, signConj_turn, level_turn, ← neg_one_pow_eq_pow_mod_two, ite_apply]; /-> ⊢ (-1) ^ c * (signConj n) (if c % 2 = 0 then cx (bk_lineX i (level n)) else (starRingEnd ℂ) (cx (bk_lineX i (level n)))) = (-1) ^ c * (signConj n) (if c % 2 = 0 then id (cx (bk_lineX i (level n))) else (starRingEnd ℂ) (cx (bk_lineX i (level n)))) -/ rfl

theorem cp_line (h : Digit m n) :
    cp ((1 - (2 * (c % 2) : ℕ)) * bk_lineX i (vx_level m) 0) ((if m < 32768 then -1 else 1) * bk_lineX i (vx_level m) 1) = lineAt i c n := by
  simp only [lineAt_eq hi h.2, signConj, h.neg, h.level]
  --> ⊢ cp ((1 - ↑(2 * (c % 2))) * bk_lineX i (level n) 0) ((if ¬ZMod.val n = level n then -1 else 1) * bk_lineX i (level n) 1) = (-1) ^ (c % 2) * (if ZMod.val n = level n then RingHom.id ℂ else starRingEnd ℂ) ((if c % 2 = 0 then id else ⇑(starRingEnd ℂ)) (cx (bk_lineX i (level n))))
  obtain e | e := c.mod_two_eq_zero_or_one <;> split_ifs <;> first | omega | norm_num [e, cp, Complex.ext_iff]

theorem pol_line (h : Digit m n) (hr : r = bk_polar i m) :
    Pol (r / 4294967296) (cis (r % 4294967296 + c % 2 * (10737418240 - 2 * (r % 4294967296)) : ℕ)) (lineAt i c n) 1.3 := by
  replace hr : r = bk_Pany i m := hr.trans (ite_eq_right_iff.2 fun _ => congrArg₂ _ (by omega) (by omega))
  simp only [bk_Pany, bk_Pfar, bk_Pnear, ite_self, h.level, h.neg] at hr
  --> hr : r = 4294967296 * (bk_Pslow i (level n) / 4294967296) + (if ¬ZMod.val n = level n then 4294967296 - bk_Pslow i (level n) % 4294967296 else bk_Pslow i (level n)) % 4294967296
  have := pol_slow (lineX_eq hi h.2).2
  --> this : Pol (bk_Pslow i (level n) / 4294967296) (cis ↑(bk_Pslow i (level n))) (cx (bk_lineX i (level n))) 1.3
  generalize bk_Pslow .. = x at *
  --> x : ℕ
  --> hr : r = 4294967296 * (x / 4294967296) + (if ¬ZMod.val n = level n then 4294967296 - x % 4294967296 else x) % 4294967296
  --> this : Pol (x / 4294967296) (cis ↑x) (cx (bk_lineX i (level n))) 1.3
  replace : Pol (r / 4294967296) (cis (r % 4294967296 : ℕ)) (signConj n (cx (bk_lineX i (level n)))) 1.3 := by
    rw [show r / _ = x / 4294967296 by omega, hr, Nat.mul_add_mod, cis_mod, cis_mod, signConj]
    --> ⊢ Pol (x / 4294967296) (cis ↑(if ¬ZMod.val n = level n then 4294967296 - x % 4294967296 else x)) ((if ZMod.val n = level n then RingHom.id ℂ else starRingEnd ℂ) (cx (bk_lineX i (level n)))) 1.3
    split_ifs; /-> h✝ : ZMod.val n = level n  ⊢ Pol (x / 4294967296) (cis ↑x) ((RingHom.id ℂ) (cx (bk_lineX i (level n)))) 1.3 -/ exact this
    --> h✝ : ¬ZMod.val n = level n
    --> ⊢ Pol (x / 4294967296) (cis ↑(4294967296 - x % 4294967296)) ((starRingEnd ℂ) (cx (bk_lineX i (level n)))) 1.3
    rw [← cis_mod] at this
    --> this : Pol (x / 4294967296) (cis ↑(x % 4294967296)) (cx (bk_lineX i (level n))) 1.3
    convert this.star 2 (a := (4294967296 - x % 4294967296 : ℕ)) (by rw [Nat.cast_sub (by omega)]; push_cast; ring); /-> ⊢ (starRingEnd ℂ) (cx (bk_lineX i (level n))) = (-1) ^ 2 * (starRingEnd ℂ) (cx (bk_lineX i (level n))) -/ simp
  rw [lineAt_eq hi h.2]
  --> ⊢ Pol (r / 4294967296) … ((-1) ^ (c % 2) * (signConj n) ((if c % 2 = 0 then id else ⇑(starRingEnd ℂ)) (cx (bk_lineX i (level n))))) 1.3
  obtain e | e := c.mod_two_eq_zero_or_one <;> rw [e]
  --> e : c % 2 = 0
  --> ⊢ Pol (r / 4294967296) (cis ↑(r % 4294967296 + 0 * …)) ((-1) ^ 0 * (signConj n) ((if 0 = 0 then id else ⇑(starRingEnd ℂ)) (cx (bk_lineX i (level n))))) 1.3
  · simpa
  --> e : c % 2 = 1
  --> ⊢ Pol (r / 4294967296) (cis ↑(r % 4294967296 + 1 * …)) ((-1) ^ 1 * (signConj n) ((if 1 = 0 then id else ⇑(starRingEnd ℂ)) (cx (bk_lineX i (level n))))) 1.3
  convert this.star 5 (a := (r % 4294967296 + 1 * (10737418240 - 2 * (r % 4294967296)) : ℕ)) (by rw [one_mul, Nat.cast_add, Nat.cast_sub (by omega)]; push_cast; ring) using 2
  --> ⊢ (-1) ^ 1 = (-1) ^ 5
  · norm_num
  --> ⊢ … = (starRingEnd ℂ) ((signConj n) (cx (bk_lineX i (level n))))
  · rw [if_neg one_ne_zero, signConj]; /-> ⊢ (if ZMod.val n = level n then RingHom.id ℂ else starRingEnd ℂ) ((starRingEnd ℂ) (cx (bk_lineX i (level n)))) = (starRingEnd ℂ) ((if ZMod.val n = level n then RingHom.id ℂ else starRingEnd ℂ) (cx (bk_lineX i (level n)))) -/ split <;> rfl

end
end Hub.Bulk.Li
end

section -- Hub.Bulk.Pair
/-! The sum over the members of a listed flow, at given positions. -/

namespace Hub.Bulk.Li
noncomputable section
open Finset Numerics Oracle Model

variable {s p D O j l n u t y : ℕ} {i r : ℕ → ℕ}

abbrev linesAt (s p : ℕ) (i : ℕ → ℕ) (D n : ℕ) : ℂ := ∏ l ∈ range n, lineAt (i l) (D / 2 ^ l) (flowOf s (bk_digit p) l)

def keyTerm (s p : ℕ) (i : ℕ → ℕ) (j : ℕ) : ℝ := (keySum s p (ori s j) * ((-1) ^ (bk_neg + bk_odd s) * linesAt s p i (ori s j) (bk_k s))).re

def pairSum (s p : ℕ) (i : ℕ → ℕ) : ℝ := ∑ j ∈ range (bk_oris s) with bk_members (bk_slot0 p + j) ≠ 0, keyTerm s p i j

def modulus (r : ℕ → ℕ) (n : ℕ) : ℕ := (List.range n).foldl (fun m l => m * (r l / 4294967296) / 2147483648) 2147483648

theorem modulus_eq : modulus r (n + 1) = modulus r n * (r n / 4294967296) / 2147483648 :=
  (congrArg _ List.range_succ).trans (List.foldl_concat ..)

def phase (r : ℕ → ℕ) (t y n : ℕ) : ℕ := t + ∑ l ∈ range n, (r l % 4294967296 + y / 2 ^ l % 2 * (10737418240 - 2 * (r l % 4294967296)))

theorem pair_eq : eighteen (bk_pair p t) r = ∑ e ∈ range (bk_stat p 1),
    bk_key (bk_stat p 0 + e) / 1048576 * bk_rotate (bk_mean (bk_stat p 0 + e)) (phase r t (bk_key (bk_stat p 0 + e)) 18) := by
  rw [eighteen, bk_pair]
  simp only [phase]
  conv_rhs => simp only [sum_add_distrib]; simp only [sum_range_succ, sum_range_zero, zero_add, ← add_assoc, Nat.reducePow]

theorem key_near {x m : ℕ} {z w : ℂ} {e f} (a : ‖mant x - z‖ ≤ e / 2 ^ 30) (b : ‖mant x‖ ≤ 1.5) (c : Pol m (cis t) w f) :
    |(bk_rotate x t - 2 ^ 31) * (m / 2 ^ 31) - 2 ^ 30 * (z * w).re| ≤ e + 0.7 + (4 + f) * (bk_mag x / 2 ^ 30) ∧ 2 ^ 30 * (z * w).re ≤ bk_mag x + e := by
  have g : ‖mant x‖ ≤ bk_mag x / 2 ^ 30 := by linarith [(mag_near x).1]
  have : 0 ≤ f := by linarith [(norm_nonneg _).trans c.3]
  refine ⟨?_, by grw [Complex.re_le_norm, norm_mul, c.2, norm_le_insert (mant x) z]; /-> ⊢ 2 ^ 30 * ((‖mant x‖ + ‖mant x - z‖) * 1) ≤ ↑(bk_mag x) + e -/ linarith⟩
  --> ⊢ |(↑(bk_rotate x t) - 2 ^ 31) * (↑m / 2 ^ 31) - 2 ^ 30 * (z * w).re| ≤ e + 0.7 + (4 + f) * (↑(bk_mag x) / 2 ^ 30)
  have p := (Complex.abs_re_le_norm _).trans (mul_near (mant x) ((m / 2 ^ 31 : ℝ) * cis t) z w)
  --> p : |(mant x * (↑(↑m / 2 ^ 31) * cis ↑t) - z * w).re| ≤ ‖mant x‖ * ‖↑(↑m / 2 ^ 31) * cis ↑t - w‖ + ‖mant x - z‖ * ‖w‖
  grw [c.2, c.3, a, mul_left_comm, Complex.sub_re, Complex.re_ofReal_mul] at p
  --> p : |↑m / 2 ^ 31 * (mant x * cis ↑t).re - (z * w).re| ≤ ‖mant x‖ * (f / 2 ^ 30) + e / 2 ^ 30 * 1
  have q := (mul_le_of_le_one_right (abs_nonneg _) (norm_modulus c.1)).trans (turned_near b t)
  --> q : |↑(bk_rotate x t) - 2 ^ 30 * ((mant x * cis ↑t).re + 2)| * ‖↑(↑m / 2 ^ 31)‖ ≤ 0.7 + 4 * ‖mant x‖
  rw [Complex.norm_real, Real.norm_eq_abs, ← abs_mul] at q
  --> q : |(↑(bk_rotate x t) - 2 ^ 30 * ((mant x * cis ↑t).re + 2)) * (↑m / 2 ^ 31)| ≤ 0.7 + 4 * ‖mant x‖
  grw [← g]
  --> ⊢ |(↑(bk_rotate x t) - 2 ^ 31) * (↑m / 2 ^ 31) - 2 ^ 30 * (z * w).re| ≤ e + 0.7 + (4 + f) * ‖mant x‖
  rw [abs_le] at *; /-> p : -(‖mant x‖ * (f / 2 ^ 30) + e / 2 ^ 30 * 1) ≤ … ∧ ↑m / 2 ^ 31 * (mant x * cis ↑t).re - (z * w).re ≤ …;  q : -(0.7 + 4 * ‖mant x‖) ≤ … ∧ (↑(bk_rotate x t) - 2 ^ 30 * ((mant x * cis ↑t).re + 2)) * (↑m / 2 ^ 31) ≤ 0.7 + 4 * ‖mant x‖  ⊢ -(e + 0.7 + (4 + f) * ‖mant x‖) ≤ … ∧ (↑(bk_rotate x t) - 2 ^ 31) * (↑m / 2 ^ 31) - 2 ^ 30 * (z * w).re ≤ e + 0.7 + (4 + f) * ‖mant x‖ -/ constructor <;> linarith

theorem sum_bits {R : Type} [AddCommMonoid R] (F : _ → R) : ∑ c ∈ funs (range 4) n 0, F c = ∑ D ∈ range (2 ^ n), ∑ O ∈ range (2 ^ n), F (codeOf D O) := by
  have L (D : ℕ) : D < 2 ^ n ↔ ∀ l, n ≤ l → D / 2 ^ l % 2 = 0 :=
    ⟨fun h l a => by rw [Nat.div_eq_of_lt (by grw [← a]; exacts [h, one_le_two])], fun h => Nat.lt_pow_two_of_testBit _ (by simpa [Nat.testBit_eq_decide_div_mod_eq])⟩
  rw [← sum_product', eq_comm]
  --> ⊢ ∑ x ∈ range (2 ^ n) ×ˢ range (2 ^ n), F (codeOf x.1 x.2) = ∑ c ∈ funs (range 4) n 0, F c
  refine sum_nbij (fun x => codeOf x.1 x.2) (fun x m => ?_) (fun x _ y _ e => ?_) (fun c m => ?_) fun _ _ => rfl
  --> x : ℕ × ℕ;  m : x ∈ range (2 ^ n) ×ˢ range (2 ^ n)  ⊢ codeOf x.1 x.2 ∈ funs (range 4) n 0
  · simp only [mem_product, mem_range, L, mem_funs, codeOf] at m ⊢
    --> m : (∀ (l : ℕ), n ≤ l → x.1 / 2 ^ l % 2 = 0) ∧ ∀ (l : ℕ), n ≤ l → x.2 / 2 ^ l % 2 = 0
    --> ⊢ (∀ l < n, x.1 / 2 ^ l % 2 + 2 * (x.2 / 2 ^ l % 2) < 4) ∧ ∀ (l : ℕ), n ≤ l → x.1 / 2 ^ l % 2 + 2 * (x.2 / 2 ^ l % 2) = 0 l
    exact ⟨fun _ _ => by omega, fun l a => by simp [m.1 l a, m.2 l a]⟩
  --> x : ℕ × ℕ;  x✝¹ : x ∈ ↑(range (2 ^ n) ×ˢ range (2 ^ n));  y : ℕ × ℕ
  --> x✝ : y ∈ ↑(range (2 ^ n) ×ˢ range (2 ^ n))
  --> e : (fun x => codeOf x.1 x.2) x = (fun x => codeOf x.1 x.2) y  ⊢ x = y
  · ext : 1 <;> refine Nat.eq_of_testBit_eq fun l => ?_ <;> replace e := congrFun e l <;> simp only [codeOf, Nat.testBit_eq_decide_div_mod_eq, decide_eq_decide] at e ⊢ <;> omega
  --> c : ℕ → ℕ;  m : c ∈ ↑(funs (range 4) n 0)
  --> ⊢ c ∈ (fun x => codeOf x.1 x.2) '' ↑(range (2 ^ n) ×ˢ range (2 ^ n))
  refine ⟨(∑ l ∈ range n, if c l % 2 = 1 then 2 ^ l else 0, ∑ l ∈ range n, if 2 ≤ c l then 2 ^ l else 0), ?_, funext fun l => ?_⟩
  --> ⊢ (∑ l ∈ range n, if c l % 2 = 1 then 2 ^ l else 0, ∑ l ∈ range n, if 2 ≤ c l then 2 ^ l else 0) ∈ ↑(range (2 ^ n) ×ˢ range (2 ^ n))
  · simp +contextual [L, bit_sum, not_lt_of_ge]
  --> l : ℕ
  --> ⊢ (fun x => codeOf x.1 x.2) (∑ l ∈ range n, if c l % 2 = 1 then 2 ^ l else 0, ∑ l ∈ range n, if 2 ≤ c l then 2 ^ l else 0) l = c l
  simp only [mem_coe, mem_funs, mem_range, Pi.zero_apply, codeOf] at m ⊢
  --> m : (∀ l < n, c l < 4) ∧ ∀ (l : ℕ), n ≤ l → c l = 0
  --> ⊢ (∑ l ∈ range n, if c l % 2 = 1 then 2 ^ l else 0) / 2 ^ l % 2 + 2 * ((∑ l ∈ range n, if 2 ≤ c l then 2 ^ l else 0) / 2 ^ l % 2) = c l
  have := bit_sum (c · % 2 = 1) n l; have := bit_sum (2 ≤ c ·) n l; have := m.1 l; have := m.2 l; /-> this✝² : (∑ j ∈ range n, if c j % 2 = 1 then 2 ^ j else 0) / 2 ^ l % 2 = 0 ↔ ¬(l < n ∧ c l % 2 = 1);  this✝¹ : (∑ j ∈ range n, if 2 ≤ c j then 2 ^ j else 0) / 2 ^ l % 2 = 0 ↔ ¬(l < n ∧ 2 ≤ c l);  this✝ : l < n → c l < 4;  this : n ≤ l → c l = 0 -/ omega

theorem heft_nonneg (p) : 0 ≤ bk_heft p := div_nonneg (sum_nonneg fun _ _ => ite_nonneg (by positivity) le_rfl) (by simp)

variable [Fact VertexOK] [Fact ModelOK] [Fact NumBkLine.Facts] [Fact NumBkVert.Facts] [Fact NumBkLegs.Facts] [Fact NumBkList.Facts] (S : Skel s) (I : Ids s i) (P : FlowOK s p)
include S

theorem memberX_eq (h : u ≤ bk_nv s) (x y) : bk_memberX s p D O u x y = ((∏ u ∈ range u, factor s p D O u) * cp x y).re := by
  induction u generalizing x y with rw [bk_memberX]
  --> h : 0 ≤ bk_nv s  ⊢ (long)
  | zero => simp [cp]
  | succ u ih =>
    --> ih : u ≤ bk_nv s → ∀ (x y : ℝ), bk_memberX s p D O u x y = ((∏ u ∈ range u, factor s p D O u) * cp x y).re
    --> h : u + 1 ≤ bk_nv s  ⊢ (long)
    have (a : _) : cp (vx_unpack a 0) (vx_unpack a 1) = unpack a := by simp only [cp, unpack, vx_unpack]; /-> ⊢ { re := ↑(if True then a / 4294967296 else a % 4294967296) * 4656612873077392578125e-31 - 1, im := ↑(if 1 = 0 then a / 4294967296 else a % 4294967296) * 4656612873077392578125e-31 - 1 } = { re := ↑(a / 2 ^ 32) / 2 ^ 31 - 1, im := ↑(a % 2 ^ 32) / 2 ^ 31 - 1 } -/ norm_num [div_eq_mul_inv]
    simp only [u.add_one_ne_zero, if_false, Nat.add_sub_cancel, ih (Nat.le_of_lt h), cp_times, this, at_eq S (holds S p) h, ← neg_one_pow_eq_pow_mod_two]
    --> ⊢ (-1) ^ signed s (codeOf D O) (flowOf s (bk_digit p)) u * vx_unit (vx_class (signed s (codeOf D O) (flowOf s (bk_digit p)) u / 2)) / bk_pw (16774144 + bk_unit (bk_h s u)) * ((∏ u ∈ range u, factor s p D O u) * (cp x y * unpack (vx_approx (signed s (codeOf D O) (flowOf s (bk_digit p)) u / 2)))).re = ((∏ u ∈ range (u + 1), factor s p D O u) * cp x y).re
    rw [prod_range_succ, factor, unitApx_eq, ← Complex.re_ofReal_mul]; congr 1; push_cast; /-> ⊢ … * ↑(vx_unit …) / ↑(bk_pw (16774144 + bk_unit (bk_h s u))) * … = (∏ u ∈ range u, factor s p D O u) * ((-1) ^ signed s (codeOf D O) (flowOf s (bk_digit p)) u * (↑(vx_unit (vx_class (signed s (codeOf D O) (flowOf s (bk_digit p)) u / 2))) / ↑(bk_pw (16774144 + bk_unit (bk_h s u))) * unpack (vx_approx (signed s (codeOf D O) (flowOf s (bk_digit p)) u / 2)))) * cp x y -/ ring

theorem env_flow (p) : ∏ l ∈ range (bk_k s), env (flowOf s (bk_digit p) l) = ρ (atFlow (bk_lineCost s) p : ℕ) := by
  rw [atFlow, bk_lineCost, Nat.cast_sum, rho_sum]
  --> ⊢ … = ∏ i ∈ range (bk_k s), ρ ↑(bk_wc (vx_level (bk_get (bk_word p 0) (bk_word p 1) (bk_word p 2) (bk_word p 3) (bk_word p 4) i)))
  exact prod_congr rfl fun l m => have := holds S p l (mem_range.1 m); by rw [env, if_pos this.2, this.level]

include P in
theorem sum_termAt (i) : ∑ c ∈ codes s (bk_word p 5), termAt s c (flowOf s (bk_digit p)) (∏ u ∈ range (bk_nv s), apx (signed s c (flowOf s (bk_digit p)) u)) i =
    ρ (atFlow (bk_lineCost s) p : ℕ) * (∏ u ∈ range (bk_nv s), vpw (bk_unit (bk_h s u))) * pairSum s p i := by
  let f (D O : ℕ) := if ¬bk_sorted (bk_word p 5) D O = 0 then ∏ u ∈ range (bk_nv s), factor s p D O u else 0
  have E {D O} (h : f D O ≠ 0) := euler_of S (ite_ne_right_iff.1 h).2
  --> E : ∀ {D O : ℕ}, f D O ≠ 0 → Euler s D ∧ Euler s O
  have K (D) : keySum s p D = _ := (sum_filter ..).trans (sum_oris P S (g := f D) fun _ h => (E h).2).symm
  --> K : ∀ (D : ℕ), keySum s p D = ∑ D_1 ∈ range (2 ^ (bk_k s - 1)), f D D_1
  have := sum_oris P S (g := fun D => keySum s p D * ((-1) ^ (bk_neg + bk_odd s) * linesAt s p i D (bk_k s))) fun D h =>
    have ⟨_, _, h⟩ := exists_ne_zero_of_sum_ne_zero (K D ▸ left_ne_zero_of_mul h); (E h).1
  --> this : ∑ D ∈ range (2 ^ (bk_k s - 1)), keySum s p D * ((-1) ^ (bk_neg + bk_odd s) * linesAt s p i D (bk_k s)) = ∑ j ∈ range (bk_oris s), keySum s p (bk_ori (bk_ori0 s + j)) * ((-1) ^ (bk_neg + bk_odd s) * linesAt s p i (bk_ori (bk_ori0 s + j)) (bk_k s))
  rw [pairSum, sum_filter_of_ne fun j m => mt fun e => by simp [keyTerm, keySum, card_eq_zero.1 (members_eq P (mem_range.1 m) ▸ e)]]
  --> ⊢ … = … * ∑ x ∈ range (bk_oris s), keyTerm s p i x
  simp only [keyTerm, ← Complex.re_sum, ← this]
  --> ⊢ … = … * (∑ D ∈ range (2 ^ (bk_k s - 1)), keySum s p D * ((-1) ^ (bk_neg + bk_odd s) * linesAt s p i D (bk_k s))).re
  simp only [K, codes, sum_filter, sum_bits, sum_mul, Complex.re_sum, mul_sum, f]
  refine sum_congr rfl fun D _ => sum_congr rfl fun O _ => ?_
  --> D : ℕ;  x✝¹ : D ∈ range (2 ^ (bk_k s - 1));  O : ℕ;  x✝ : O ∈ range (2 ^ (bk_k s - 1))
  --> ⊢ (if ∀ (l : ℕ), bk_word p 5 / 2 ^ l % 2 = 0 ∨ 2 * (codeOf D O l % 2) + codeOf D O l / 2 < 2 * (codeOf D O (l + 1) % 2) + codeOf D O (l + 1) / 2 then termAt s (codeOf D O) (flowOf s (bk_digit p)) (∏ u ∈ range (bk_nv s), apx (signed s (codeOf D O) (flowOf s (bk_digit p)) u)) i else 0) = … * ((if ¬bk_sorted (bk_word p 5) D O = 0 then ∏ u ∈ range (bk_nv s), factor s p D O u else 0) * …).re
  have (l : ℕ) : codeOf D O l % 2 = D / 2 ^ l % 2 ∧ codeOf D O l / 2 = O / 2 ^ l % 2 := by clear * -; unfold codeOf; omega
  split_ifs with a b b <;> simp only [this] at a
  --> b : bk_sorted (bk_word p 5) D O = 0
  --> a : ∀ (l : ℕ), bk_word p 5 / 2 ^ l % 2 = 0 ∨ 2 * (D / 2 ^ l % 2) + O / 2 ^ l % 2 < 2 * (D / 2 ^ (l + 1) % 2) + O / 2 ^ (l + 1) % 2
  --> ⊢ … = … * (0 * …).re
  · cases (if_pos a).symm.trans ((sorted_eq ..).symm.trans b)
  rotate_left
  --> b : bk_sorted (bk_word p 5) D O = 0
  --> a : ¬∀ (l : ℕ), bk_word p 5 / 2 ^ l % 2 = 0 ∨ 2 * (D / 2 ^ l % 2) + O / 2 ^ l % 2 < 2 * (D / 2 ^ (l + 1) % 2) + O / 2 ^ (l + 1) % 2
  --> ⊢ 0 = … * (0 * …).re
  · simp
  --> b : ¬bk_sorted (bk_word p 5) D O = 0
  --> a : ¬∀ (l : ℕ), bk_word p 5 / 2 ^ l % 2 = 0 ∨ 2 * (D / 2 ^ l % 2) + O / 2 ^ l % 2 < 2 * (D / 2 ^ (l + 1) % 2) + O / 2 ^ (l + 1) % 2
  --> ⊢ 0 = … * ((∏ u ∈ range (bk_nv s), factor s p D O u) * …).re
  · exact (b ((sorted_eq ..).trans (if_neg a))).elim
  --> b : ¬bk_sorted (bk_word p 5) D O = 0
  --> a : ∀ (l : ℕ), bk_word p 5 / 2 ^ l % 2 = 0 ∨ 2 * (D / 2 ^ l % 2) + O / 2 ^ l % 2 < 2 * (D / 2 ^ (l + 1) % 2) + O / 2 ^ (l + 1) % 2
  --> ⊢ … = … * ((∏ u ∈ range (bk_nv s), factor s p D O u) * …).re
  rw [termAt, env_flow S, mul_assoc (ρ _), ← Complex.re_ofReal_mul (∏ _ ∈ _, _), ← mul_assoc, Complex.ofReal_prod, ← prod_mul_distrib]
  --> ⊢ ρ ↑(atFlow (bk_lineCost s) p) * ((((-1) ^ (bk_neg + bk_odd s) * ∏ u ∈ range (bk_nv s), …) * ∏ l ∈ range (bk_k s), (-1) ^ codeOf D O l * lineN (turn (codeOf D O l) (flowOf s (bk_digit p) l))) * ∏ l ∈ range (bk_k s), ratio (i l) (turn (codeOf D O l) (flowOf s (bk_digit p) l))).re = ρ ↑(atFlow (bk_lineCost s) p) * ((∏ x ∈ range (bk_nv s), ↑(vpw ↑(bk_unit (bk_h s x))) * factor s p D O x) * …).re
  have z (x : _) : (ρ x : ℂ) ≠ 0 := by simp
  simp only [linesAt, lineAt, turn, neg_one_pow_eq_pow_mod_two (codeOf ..), this, factor, unitApx, mul_div_cancel₀ _ (z _)]
  simp only [prod_mul_distrib, ← neg_one_pow_eq_pow_mod_two]
  congr 2; ring

include I

theorem linesX_eq (h : l ≤ bk_k s) (x y) : eighteen bk_linesX i s p D l x y = (keySum s p D * (cp x y * linesAt s p i D l)).re := by
  unfold eighteen
  --> ⊢ bk_linesX (i 0) (i 1) (i 2) (i 3) (i 4) (i 5) (i 6) (i 7) (i 8) (i 9) (i 10) (i 11) (i 12) (i 13) (i 14) (i 15) (i 16) (i 17) s p D l x y = …
  induction l generalizing x y with rw [bk_linesX]
  --> h : 0 ≤ bk_k s  ⊢ (long)
  | zero => simp only [ne_eq, not_true, if_false, memberX_eq S le_rfl, keySum, sum_mul, Complex.re_sum, linesAt, prod_range_zero, mul_one]; /-> ⊢ (∑ x_1 ∈ range (bk_oris s), if bk_sorted (bk_word p 5) D (bk_ori (bk_ori0 s + x_1)) = 0 then 0 else ((∏ u ∈ range (bk_nv s), factor s p D (bk_ori (bk_ori0 s + x_1)) u) * cp x y).re) = ∑ i ∈ members s p D, ((∏ u ∈ range (bk_nv s), factor s p D (ori s i) u) * cp x y).re -/ simp only [members, sum_filter, ite_not]
  | succ l ih =>
    --> ih : l ≤ bk_k s → ∀ (x y : ℝ), bk_linesX (i 0) (i 1) (i 2) (i 3) (i 4) (i 5) (i 6) (i 7) (i 8) (i 9) (i 10) (i 11) (i 12) (i 13) (i 14) (i 15) (i 16) (i 17) s p D l x y = (keySum s p D * (cp x y * linesAt s p i D l)).re
    --> h : l + 1 ≤ bk_k s  ⊢ (long)
    simp only [ne_eq, l.add_one_ne_zero, not_false_eq_true, if_true, if_false, Nat.add_sub_cancel, ih (Nat.le_of_lt h), cp_times]
    generalize e : ite (l = 0) (i 0) _ = j
    --> j : ℕ
    --> e : (if l = 0 then i 0 else if l = 1 then i 1 else if l = 2 then i 2 else if l = 3 then i 3 else if l = 4 then i 4 else if l = 5 then i 5 else if l = 6 then i 6 else if l = 7 then i 7 else if l = 8 then i 8 else if l = 9 then i 9 else if l = 10 then i 10 else if l = 11 then i 11 else if l = 12 then i 12 else if l = 13 then i 13 else if l = 14 then i 14 else if l = 15 then i 15 else if l = 16 then i 16 else i 17) = j
    --> ⊢ (keySum s p D * (cp x y * cp ((1 - ↑(2 * (D / bk_two l % 2))) * bk_lineX j (vx_level (bk_digit p l)) 0) ((if bk_digit p l < 32768 then -1 else 1) * bk_lineX j (vx_level (bk_digit p l)) 1) * linesAt s p i D l)).re = (keySum s p D * (cp x y * linesAt s p i D (l + 1))).re
    obtain rfl : i l = j := by
      replace h : l < 18 := h.trans S.k_le
      subst e; clear * - h; /-> ⊢ i l = if l = 0 then i 0 else if l = 1 then i 1 else if l = 2 then i 2 else if l = 3 then i 3 else if l = 4 then i 4 else if l = 5 then i 5 else if l = 6 then i 6 else if l = 7 then i 7 else if l = 8 then i 8 else if l = 9 then i 9 else if l = 10 then i 10 else if l = 11 then i 11 else if l = 12 then i 12 else if l = 13 then i 13 else if l = 14 then i 14 else if l = 15 then i 15 else if l = 16 then i 16 else i 17 -/ interval_cases l <;> rfl
    --> ⊢ (keySum s p D * (cp x y * cp ((1 - ↑(2 * (D / bk_two l % 2))) * bk_lineX (i l) (vx_level (bk_digit p l)) 0) (… * bk_lineX (i l) (vx_level (bk_digit p l)) 1) * linesAt s p i D l)).re = …
    rw [cp_line (I l).1 (spells_digit s p l h), mul_assoc, linesAt, linesAt, prod_range_succ_comm, bk_two]

theorem listX_eq : eighteen bk_listX i s p = pairSum s p i := by
  rw [pairSum, sum_filter]
  --> ⊢ eighteen bk_listX i s p = ∑ a ∈ range (bk_oris s), if bk_members (bk_slot0 p + a) ≠ 0 then keyTerm s p i a else 0
  rw [eighteen, bk_listX]
  --> ⊢ (∑ j ∈ range (bk_oris s), if bk_members (bk_slot0 p + j) = 0 then 0 else bk_linesX (i 0) (i 1) (i 2) (i 3) (i 4) (i 5) (i 6) (i 7) (i 8) (i 9) (i 10) (i 11) (i 12) (i 13) (i 14) (i 15) (i 16) (i 17) s p (bk_ori (bk_ori0 s + j)) (bk_k s) ((-1) ^ (bk_neg + bk_odd s)) 0) = …
  refine sum_congr rfl fun j _ => ?_
  --> j : ℕ;  x✝ : j ∈ range (bk_oris s)
  --> ⊢ (if bk_members (bk_slot0 p + j) = 0 then 0 else …) = if bk_members (bk_slot0 p + j) ≠ 0 then keyTerm s p i j else 0
  rw [ite_not]
  --> ⊢ … = if bk_members (bk_slot0 p + j) = 0 then 0 else keyTerm s p i j
  refine if_congr .rfl rfl ((linesX_eq S I le_rfl ..).trans ?_)
  --> ⊢ (keySum s p (bk_ori (bk_ori0 s + j)) * (cp ((-1) ^ (bk_neg + bk_odd s)) 0 * linesAt s p i (bk_ori (bk_ori0 s + j)) (bk_k s))).re = keyTerm s p i j
  rw [cp, ← Complex.ofReal_def]; push_cast; /-> ⊢ (keySum s p (bk_ori (bk_ori0 s + j)) * ((-1) ^ (bk_neg + bk_odd s) * …)).re = keyTerm s p i j -/ rfl

theorem pol_lines (a : D < 2 ^ (bk_k s - 1)) (b : y % 2 ^ 20 = D)
    (e : ∀ l, r l = if l < bk_k s then bk_polar (i l) (atFlow bk_get p l) else 9223372036854775808) (h : n ≤ 18) :
    Pol (modulus r n) (cis (phase r (2147483648 * t) y n)) ((-1) ^ t * linesAt s p i D (min n (bk_k s))) (1.8 * (min n (bk_k s) : ℕ)) := by
  induction n with
  --> h : 0 ≤ 18
  --> ⊢ Pol (modulus r 0) (cis ↑(phase r (2147483648 * t) y 0)) ((-1) ^ t * linesAt s p i D (min 0 (bk_k s))) (1.8 * ↑(min 0 (bk_k s)))
  | zero => rw [cis_half (t := 0) t (by simp [phase])]; /-> ⊢ Pol (modulus r 0) ((-1) ^ t * cis 0) ((-1) ^ t * linesAt s p i D (min 0 (bk_k s))) (1.8 * ↑(min 0 (bk_k s))) -/ exact ⟨le_rfl, by simp, by norm_num [modulus, cis, linesAt]⟩
  | succ n ih =>
    --> ih : n ≤ 18 → Pol (modulus r n) (cis ↑(phase r (2147483648 * t) y n)) ((-1) ^ t * linesAt s p i D (min n (bk_k s))) (1.8 * ↑(min n (bk_k s)))
    --> h : n + 1 ≤ 18
    --> ⊢ Pol (modulus r (n + 1)) (cis ↑(phase r (2147483648 * t) y (n + 1))) ((-1) ^ t * linesAt s p i D (min (n + 1) (bk_k s))) (1.8 * ↑(min (n + 1) (bk_k s)))
    replace ih := ih (by omega)
    --> ih : Pol (modulus r n) (cis ↑(phase r (2147483648 * t) y n)) ((-1) ^ t * linesAt s p i D (min n (bk_k s))) (1.8 * ↑(min n (bk_k s)))
    rw [modulus_eq, phase, sum_range_succ, ← add_assoc, ← phase, Nat.cast_add,
      show y / 2 ^ n % 2 = D / 2 ^ n % 2 by simp only [← b, ← Nat.toNat_testBit, Nat.testBit_mod_two_pow]; simp [show n < 20 by omega], e]
    split_ifs with c
    --> c : n < bk_k s
    --> ⊢ Pol (modulus r n * (bk_polar (i n) (atFlow bk_get p n) / 4294967296) / 2147483648) (cis (↑(phase r (2147483648 * t) y n) + ↑(bk_polar (i n) (atFlow bk_get p n) % 4294967296 + D / 2 ^ n % 2 * (10737418240 - 2 * (bk_polar (i n) (atFlow bk_get p n) % 4294967296))))) … (1.8 * ↑(min (n + 1) (bk_k s)))
    · rw [min_eq_left (by omega)] at ih ⊢
      --> ih : Pol (modulus r n) (cis ↑(phase r (2147483648 * t) y n)) ((-1) ^ t * linesAt s p i D n) (1.8 * ↑n)
      --> ⊢ Pol … … ((-1) ^ t * linesAt s p i D (n + 1)) (1.8 * ↑(n + 1))
      rw [linesAt, prod_range_succ, ← mul_assoc, Nat.cast_add_one n, mul_add_one]
      --> ⊢ Pol … … (((-1) ^ t * ∏ x ∈ range n, lineAt (i x) (D / 2 ^ x) (flowOf s (bk_digit p) x)) * lineAt (i n) (D / 2 ^ n) (flowOf s (bk_digit p) n)) (1.8 * ↑n + 1.8)
      exact ih.mul (pol_line (I n).1 (holds S p n c) rfl)
    --> c : ¬n < bk_k s
    --> ⊢ Pol (modulus r n * (9223372036854775808 / 4294967296) / 2147483648) (cis (↑(phase r (2147483648 * t) y n) + ↑(9223372036854775808 % 4294967296 + D / 2 ^ n % 2 * (10737418240 - 2 * (9223372036854775808 % 4294967296))))) … (1.8 * ↑(min (n + 1) (bk_k s)))
    rw [min_eq_right (by omega)] at ih ⊢
    --> ih : Pol (modulus r n) … ((-1) ^ t * linesAt s p i D (bk_k s)) (1.8 * ↑(bk_k s))
    --> ⊢ Pol … … ((-1) ^ t * linesAt s p i D (bk_k s)) (1.8 * ↑(bk_k s))
    simpa [Nat.div_eq_of_lt (a.trans_le (Nat.pow_le_pow_right two_pos (by omega : _ ≤ n)))]

include P

theorem pair_near (e : ∀ l, r l = if l < bk_k s then bk_polar (i l) (atFlow bk_get p l) else 9223372036854775808) :
    |((eighteen (bk_pair p (2147483648 * (bk_neg + bk_odd s))) r : ℕ) / 2 ^ 31 - bk_stat p 2) * modulus r 18 - 2 ^ 30 * pairSum s p i| ≤ (bk_stat p 3 - 1 : ℝ) ∧
    2 ^ 30 * pairSum s p i + 2 * bk_stat p 3 ≤ bk_stat p 4 := by
  have a := sum_keys P fun q => keyTerm s p i (q - bk_slot0 p)
  --> a : ∑ e ∈ range (bk_stat p 1), keyTerm s p i (bk_slot (bk_stat p 0 + e) - bk_slot0 p) = ∑ i_1 ∈ range (bk_oris s) with bk_members (bk_slot0 p + i_1) ≠ 0, keyTerm s p i (bk_slot0 p + i_1 - bk_slot0 p)
  simp only [Nat.add_sub_cancel_left] at a
  --> a : … = ∑ x ∈ range (bk_oris s) with bk_members (bk_slot0 p + x) ≠ 0, keyTerm s p i x
  have b := sum_eq_zero_iff.1 ((sum_keys P fun q => if ∃ j < bk_oris s, q = bk_slot0 p + j ∧ bk_members q ≠ 0 then 0 else 1).trans (by simp +contextual))
  --> b : ∀ i ∈ range (bk_stat p 1), (if ∃ j < bk_oris s, bk_slot (bk_stat p 0 + i) = bk_slot0 p + j ∧ bk_members (bk_slot (bk_stat p 0 + i)) ≠ 0 then 0 else 1) = 0
  rw [pair_eq, pairSum, ← a]
  obtain ⟨y, E, hN, hy, hE, h4⟩ : ∃ y E, bk_stat p 2 = ∑ e ∈ range (bk_stat p 1), bk_key (bk_stat p 0 + e) / 1048576 ∧
      y = ∑ e ∈ range (bk_stat p 1), bk_key (bk_stat p 0 + e) / 1048576 * bk_mag (bk_mean (bk_stat p 0 + e)) ∧ bk_stat p 3 = E ∧ bk_stat p 4 = y + 3 * E ∧
      1073741824 * ((17 * bk_nv s + 8) * bk_stat p 2 + 10) + (40 + 18 * bk_k s) * y ≤ 10737418240 * E := by
    refine ⟨_, _, ?_, rfl, rfl, ?_, ?_⟩ <;> simp only [bk_stat, Nat.reduceEqDiff, if_true, if_false, P.graph]
    clear * -; omega
  generalize bk_stat p 0 = o, bk_stat p 1 = n, bk_stat p 2 = N at *
  --> o n N : ℕ;  a : ∑ e ∈ range n, keyTerm s p i (bk_slot (o + e) - bk_slot0 p) = …
  --> b : ∀ i ∈ range n, (if ∃ j < bk_oris s, bk_slot (o + i) = bk_slot0 p + j ∧ bk_members (bk_slot (o + i)) ≠ 0 then 0 else 1) = 0
  --> hN : N = ∑ e ∈ range n, bk_key (o + e) / 1048576
  --> hy : y = ∑ e ∈ range n, bk_key (o + e) / 1048576 * bk_mag (bk_mean (o + e))
  --> h4 : bk_stat p 4 = y + 3 * E ∧ 1073741824 * ((17 * bk_nv s + 8) * N + 10) + (40 + 18 * bk_k s) * y ≤ 10737418240 * E
  --> ⊢ |(↑(∑ e ∈ range n, bk_key (o + e) / 1048576 * bk_rotate (bk_mean (o + e)) (phase r (2147483648 * (bk_neg + bk_odd s)) (bk_key (o + e)) 18)) / 2 ^ 31 - ↑N) * ↑(modulus r 18) - 2 ^ 30 * ∑ e ∈ range n, keyTerm s p i (bk_slot (o + e) - bk_slot0 p)| ≤ ↑(bk_stat p 3) - 1 ∧ 2 ^ 30 * ∑ e ∈ range n, keyTerm s p i (bk_slot (o + e) - bk_slot0 p) + 2 * ↑(bk_stat p 3) ≤ ↑(bk_stat p 4)
  have (x) (m : x ∈ range n) : let c : ℝ := (bk_key (o + x) / 1048576 : ℕ); let T := 2 ^ 30 * keyTerm s p i (bk_slot (o + x) - bk_slot0 p)
      |(c * bk_rotate (bk_mean (o + x)) (phase r (2147483648 * (bk_neg + bk_odd s)) (bk_key (o + x)) 18) / 2 ^ 31 - c) * modulus r 18 - T| ≤
      (1.67 * bk_nv s + 0.7) * c + (4 + 1.8 * bk_k s) / 2 ^ 30 * (c * bk_mag (bk_mean (o + x))) ∧ T ≤ c * bk_mag (bk_mean (o + x)) + 1.67 * bk_nv s * c := by
    obtain ⟨j, h, q, z⟩ := (Ne.ite_eq_left_iff zero_ne_one).1 (b x m)
    --> j : ℕ;  h : j < bk_oris s;  q : bk_slot (o + x) = bk_slot0 p + j
    --> z : bk_members (bk_slot (o + x)) ≠ 0
    rw [q, members_eq P h] at z
    --> z : #(members s p (ori s j)) ≠ 0
    have M := near_mean P S h q z
    --> M : Near (bk_mean (o + x)) (keySum s p (ori s j) / ↑(#(members s p (ori s j)))) (1.67 * ↑(bk_nv s))
    have L := pol_lines (t := bk_neg + bk_odd s) S I (ori_spec P h).2.1 (key_eq P S h q).1 e le_rfl
    --> L : Pol (modulus r 18) (cis ↑(phase r (2147483648 * (bk_neg + bk_odd s)) (bk_key (o + x)) 18)) ((-1) ^ (bk_neg + bk_odd s) * linesAt s p i (ori s j) (min 18 (bk_k s))) (1.8 * ↑(min 18 (bk_k s)))
    rw [min_eq_right S.k_le] at L
    --> L : Pol (modulus r 18) … ((-1) ^ (bk_neg + bk_odd s) * linesAt s p i (ori s j) (bk_k s)) (1.8 * ↑(bk_k s))
    have d := M.3 (by grw [S.nv_le]; /-> ⊢ 1.67 * ↑9 ≤ 100000 -/ norm_num)
    --> d : ‖mant (bk_mean (o + x)) - keySum s p (ori s j) / ↑(#(members s p (ori s j)))‖ ≤ 1.67 * ↑(bk_nv s) / 2 ^ 30
    obtain ⟨u, v⟩ := key_near d (by grw [le_add_of_sub_left_le ((norm_sub_norm_le ..).trans d), M.1, S.nv_le]; norm_num) L
    --> u : |(↑(bk_rotate (bk_mean (o + x)) (phase r (2147483648 * (bk_neg + bk_odd s)) (bk_key (o + x)) 18)) - 2 ^ 31) * (↑(modulus r 18) / 2 ^ 31) - 2 ^ 30 * (keySum s p (ori s j) / ↑(#(members s p (ori s j))) * ((-1) ^ (bk_neg + bk_odd s) * linesAt s p i (ori s j) (bk_k s))).re| ≤ 1.67 * ↑(bk_nv s) + 0.7 + (4 + 1.8 * ↑(bk_k s)) * (↑(bk_mag (bk_mean (o + x))) / 2 ^ 30)
    --> v : 2 ^ 30 * (keySum s p (ori s j) / ↑(#(members s p (ori s j))) * ((-1) ^ (bk_neg + bk_odd s) * linesAt s p i (ori s j) (bk_k s))).re ≤ ↑(bk_mag (bk_mean (o + x))) + 1.67 * ↑(bk_nv s)
    rw [q, Nat.add_sub_cancel_left, (key_eq P S h q).2]
    --> ⊢ let c := ↑(#(members s p (ori s j))); let T := 2 ^ 30 * keyTerm s p i j; …
    rw [div_mul_eq_mul_div (keySum ..), Complex.div_natCast_re, ← keyTerm] at u v
    --> u : |… - 2 ^ 30 * (keyTerm s p i j / ↑(#(members s p (ori s j))))| ≤ …
    --> v : 2 ^ 30 * (keyTerm s p i j / ↑(#(members s p (ori s j)))) ≤ ↑(bk_mag (bk_mean (o + x))) + 1.67 * ↑(bk_nv s)
    generalize #_ = c at z u v ⊢
    --> c : ℕ;  z : c ≠ 0;  u : |… - 2 ^ 30 * (keyTerm s p i j / ↑c)| ≤ …
    --> v : 2 ^ 30 * (keyTerm s p i j / ↑c) ≤ ↑(bk_mag (bk_mean (o + x))) + 1.67 * ↑(bk_nv s)
    --> ⊢ let c := ↑c; …
    refine ⟨.trans ?_ ((mul_le_mul_of_nonneg_left u c.cast_nonneg).trans_eq (by ring)), .trans ?_ ((mul_le_mul_of_nonneg_left v c.cast_nonneg).trans_eq (by ring))⟩
    --> ⊢ |(↑c * … / 2 ^ 31 - ↑c) * ↑(modulus r 18) - 2 ^ 30 * keyTerm s p i j| ≤ ↑c * |(↑(bk_rotate (bk_mean (o + x)) (phase r (2147483648 * (bk_neg + bk_odd s)) (bk_key (o + x)) 18)) - 2 ^ 31) * (↑(modulus r 18) / 2 ^ 31) - 2 ^ 30 * (keyTerm s p i j / ↑c)|
    · exact le_of_eq (.trans (congrArg abs (by rw [nsmul_eq_mul]; field)) ((abs_nsmul ..).trans (nsmul_eq_mul ..)))
    --> ⊢ 2 ^ 30 * keyTerm s p i j ≤ ↑c * (2 ^ 30 * (keyTerm s p i j / ↑c))
    · exact le_of_eq (by field)
  have u := (abs_sum_le_sum_abs ..).trans (sum_le_sum (this · · |>.1))
  have v := sum_le_sum (this · · |>.2)
  --> v : ∑ i_1 ∈ range n, 2 ^ 30 * keyTerm s p i (bk_slot (o + i_1) - bk_slot0 p) ≤ ∑ i ∈ range n, (↑(bk_key (o + i) / 1048576) * ↑(bk_mag (bk_mean (o + i))) + 1.67 * ↑(bk_nv s) * ↑(bk_key (o + i) / 1048576))
  apply_fun Nat.cast (R := ℝ) at hN hy
  --> hN : ↑N = ↑(∑ e ∈ range n, bk_key (o + e) / 1048576)
  --> hy : ↑y = ↑(∑ e ∈ range n, bk_key (o + e) / 1048576 * bk_mag (bk_mean (o + e)))
  simp only [Nat.cast_sum, Nat.cast_mul, hE, h4.1] at hN hy ⊢
  --> hN : ↑N = ∑ x ∈ range n, ↑(bk_key (o + x) / 1048576)
  --> hy : ↑y = ∑ x ∈ range n, ↑(bk_key (o + x) / 1048576) * ↑(bk_mag (bk_mean (o + x)))
  --> ⊢ |((∑ x ∈ range n, ↑(bk_key (o + x) / 1048576) * ↑(bk_rotate (bk_mean (o + x)) (phase r (2147483648 * (bk_neg + bk_odd s)) (bk_key (o + x)) 18))) / 2 ^ 31 - ↑N) * ↑(modulus r 18) - …| ≤ ↑E - 1 ∧ … + 2 * ↑E ≤ ↑(y + 3 * E)
  simp only [sum_add_distrib, sum_sub_distrib, ← mul_sum, ← sum_mul, ← sum_div, ← hN, ← hy] at u v
  --> u : |((∑ i ∈ range n, ↑(bk_key (o + i) / 1048576) * ↑(bk_rotate (bk_mean (o + i)) (phase r (2147483648 * (bk_neg + bk_odd s)) (bk_key (o + i)) 18))) / 2 ^ 31 - ↑N) * ↑(modulus r 18) - 2 ^ 30 * ∑ i_1 ∈ range n, keyTerm s p i (bk_slot (o + i_1) - bk_slot0 p)| ≤ (1.67 * ↑(bk_nv s) + 0.7) * ↑N + (4 + 1.8 * ↑(bk_k s)) / 2 ^ 30 * ↑y
  --> v : 2 ^ 30 * ∑ i_1 ∈ range n, keyTerm s p i (bk_slot (o + i_1) - bk_slot0 p) ≤ ↑y + 1.67 * ↑(bk_nv s) * ↑N
  replace h4 := (Nat.cast_le (α := ℝ)).2 h4.2
  --> h4 : ↑(1073741824 * ((17 * bk_nv s + 8) * N + 10) + (40 + 18 * bk_k s) * y) ≤ ↑(10737418240 * E)
  refine ⟨u.trans ?_, (add_le_add v le_rfl).trans ?_⟩
  --> ⊢ (1.67 * ↑(bk_nv s) + 0.7) * ↑N + (4 + 1.8 * ↑(bk_k s)) / 2 ^ 30 * ↑y ≤ ↑E - 1
  all_goals
    clear * - h4
    have (a b : ℕ) : (0 : ℝ) ≤ a * b ∧ (0 : ℝ) ≤ b := ⟨by positivity, by simp⟩
    push_cast at *; linarith [this (bk_nv s) N, this (bk_k s) y]

theorem listPair_le : 2 ^ 30 * pairSum s p i ≤ bk_stat p 4 ∧ 2 ^ 30 * pairSum s p i + bk_stat p 4 ≤ (bk_grain p * eighteen bk_listPair i s p : ℕ) := by
  have := pair_near S I P fun _ => rfl
  --> this : |(↑(eighteen (bk_pair p (2147483648 * (bk_neg + bk_odd s))) fun x => if x < bk_k s then bk_polar (i x) (atFlow bk_get p x) else 9223372036854775808) / 2 ^ 31 - ↑(bk_stat p 2)) * ↑(modulus (fun x => if x < bk_k s then bk_polar (i x) (atFlow bk_get p x) else 9223372036854775808) 18) - 2 ^ 30 * pairSum s p i| ≤ ↑(bk_stat p 3) - 1 ∧ 2 ^ 30 * pairSum s p i + 2 * ↑(bk_stat p 3) ≤ ↑(bk_stat p 4)
  refine ⟨(le_add_of_nonneg_right (by positivity)).trans this.2, ?_⟩
  --> ⊢ 2 ^ 30 * pairSum s p i + ↑(bk_stat p 4) ≤ ↑(bk_grain p * eighteen bk_listPair i s p)
  unfold eighteen bk_listPair
  extract_lets _ _ _ _ _ _ _ _ _ _ _ _ _ _ _ _ _ _ _ _ _ _ _ _ m x
  --> m x : ℕ
  --> ⊢ … ≤ ↑(bk_grain p * ((x / 2147483648 * m + x % 2147483648 * m / 2147483648 + bk_stat p 3 + bk_stat p 4 - bk_stat p 2 * m) / bk_grain p + 1))
  rw [show eighteen _ _ = x by simp +zetaDelta only [eighteen, atFlow, bk_get, vx_digit, Nat.reduceLT, Nat.reduceMod, Nat.reduceEqDiff, ↓reduceIte],
    show modulus _ _ = m by simp +zetaDelta only [modulus, List.range_succ, List.foldl_concat, List.range_zero, List.foldl_nil, atFlow, bk_get, vx_digit, Nat.reduceLT, Nat.reduceMod, Nat.reduceEqDiff, ↓reduceIte], abs_le] at this
  --> this : (-(↑(bk_stat p 3) - 1) ≤ (↑x / 2 ^ 31 - ↑(bk_stat p 2)) * ↑m - 2 ^ 30 * pairSum s p i ∧ (↑x / 2 ^ 31 - ↑(bk_stat p 2)) * ↑m - 2 ^ 30 * pairSum s p i ≤ ↑(bk_stat p 3) - 1) ∧ …
  clear_value m x
  have e := Nat.sub_le_iff_le_add.1 (Nat.lt_mul_div_succ (b := bk_grain p) (x * m / 2147483648 + bk_stat p 3 + bk_stat p 4 - bk_stat p 2 * m) (Nat.succ_pos _)).le
  --> e : x * m / 2147483648 + bk_stat p 3 + bk_stat p 4 ≤ bk_grain p * ((x * m / 2147483648 + bk_stat p 3 + bk_stat p 4 - bk_stat p 2 * m) / bk_grain p + 1) + bk_stat p 2 * m
  rw [← Nat.mul_add_div (m := 2147483648) (by simp), ← mul_assoc, ← add_mul, x.div_add_mod]
  --> ⊢ … ≤ ↑(bk_grain p * ((x * m / 2147483648 + bk_stat p 3 + bk_stat p 4 - bk_stat p 2 * m) / bk_grain p + 1))
  have g := div_near (x * m) 0 2147483648 (t := x * m / 2147483648) (by simp) (by positivity)
  --> g : ↑((x * m - 0) / 2147483648) ≤ ↑x * ↑m / 2147483648 ∧ ↑x * ↑m / 2147483648 ≤ ↑((x * m - 0) / 2147483648) + 1
  rw [Nat.sub_zero] at g
  --> g : ↑(x * m / 2147483648) ≤ ↑x * ↑m / 2147483648 ∧ ↑x * ↑m / 2147483648 ≤ ↑(x * m / 2147483648) + 1
  generalize bk_grain p * _ = a at e ⊢
  --> a : ℕ;  e : x * m / 2147483648 + bk_stat p 3 + bk_stat p 4 ≤ a + bk_stat p 2 * m
  --> ⊢ 2 ^ 30 * pairSum s p i + ↑(bk_stat p 4) ≤ ↑a
  generalize x * m / 2147483648 = b at e g
  --> b : ℕ;  e : b + bk_stat p 3 + bk_stat p 4 ≤ a + bk_stat p 2 * m
  --> g : ↑b ≤ ↑x * ↑m / 2147483648 ∧ ↑x * ↑m / 2147483648 ≤ ↑b + 1
  rify at e; /-> e : ↑b + ↑(bk_stat p 3) + ↑(bk_stat p 4) ≤ ↑a + ↑(bk_stat p 2) * ↑m -/ linarith

omit P

theorem good_chunk {q v} (h : q < bk_nq) (P : ∀ j ∈ range (bk_span q), FlowOK s (bk_front q + j))
    (e : v = ∑ j ∈ range (bk_span q), bk_mass (bk_front q + j) * (1073741824 * pairSum s (bk_front q + j) i)) :
    Good (fun _ c _ => eighteen bk_listChunk i s q c) (ρ 3072 * v / ρ (bk_chunkCost q)) := by
  obtain ⟨a, b, g⟩ := (Fact.out : NumBkList.Facts).2.2.2.1 q h
  --> a : bk_bulk q ≤ 2305843009213693952 * bk_ulp q;  b : ↑(bk_chunkAt q 0) * bk_ulp q ≤ bk_bulk q
  --> g : ∀ j < bk_span q, bk_mass (bk_front q + j) * ↑(bk_grain (bk_front q + j)) ≤ ↑(bk_gain (bk_front q + j)) * bk_ulp q
  have E (c) : bk_pw (c + 3904) = pw c / 2 ^ 61 := by rw [pw_eq, pw_add, rho_64 61 (x := (3904 : ℕ)), div_eq_mul_inv]
  have u : 0 < bk_ulp q := by rw [bk_ulp, E]; /-> ⊢ 0 < pw (16774144 + bk_chunkCost q) / 2 ^ 61 -/ positivity
  have m (p) : 0 ≤ bk_mass p := mul_nonneg (heft_nonneg p) (by rw [pw_eq]; /-> p : ℕ  ⊢ 0 ≤ pw (16777216 + bk_lineCost (bk_graph p) (bk_word p 0) (bk_word p 1) (bk_word p 2) (bk_word p 3) (bk_word p 4)) -/ positivity)
  rw [show ρ 3072 * v / _ = v / bk_ulp q / 2 ^ 61 by rw [bk_ulp, E, pw_voff, vpw, rho_sub]; /-> ⊢ ρ 3072 * v / ρ ↑(bk_chunkCost q) = v / (ρ ↑(bk_chunkCost q) / ρ 3072 / 2 ^ 61) / 2 ^ 61 -/ field]
  --> ⊢ Good (fun x c x_1 => eighteen bk_listChunk i s q c) (v / bk_ulp q / 2 ^ 61)
  replace a : v / bk_ulp q ≤ 2305843009213693952 := (div_le_iff₀ u).2 <| e.trans_le <|
    (sum_le_sum fun j h => mul_le_mul_of_nonneg_left (by linarith [(listPair_le S I (P j h)).1]) (m _)).trans a
  replace b : v / bk_ulp q ≤ (∑ j ∈ range (bk_span q), bk_gain (bk_front q + j) * eighteen bk_listPair i s (bk_front q + j) : ℕ) - bk_chunkAt q 0 := by
    grw [div_le_iff₀ u, sub_mul, b, le_sub_iff_add_le, e, bk_bulk, ← sum_add_distrib, Nat.cast_sum, sum_mul]
    --> ⊢ ∑ x ∈ range (bk_span q), (bk_mass (bk_front q + x) * (1073741824 * pairSum s (bk_front q + x) i) + bk_mass (bk_front q + x) * ↑(bk_stat (bk_front q + x) 4)) ≤ ∑ i_1 ∈ range (bk_span q), ↑(bk_gain (bk_front q + i_1) * eighteen bk_listPair i s (bk_front q + i_1)) * bk_ulp q
    refine sum_le_sum fun j h => ?_
    --> j : ℕ;  h : j ∈ range (bk_span q)
    --> ⊢ bk_mass (bk_front q + j) * (1073741824 * pairSum s (bk_front q + j) i) + bk_mass (bk_front q + j) * ↑(bk_stat (bk_front q + j) 4) ≤ ↑(bk_gain (bk_front q + j) * eighteen bk_listPair i s (bk_front q + j)) * bk_ulp q
    have := mul_le_mul_of_nonneg_left (listPair_le S I (P j h)).2 (m (bk_front q + j))
    --> this : bk_mass (bk_front q + j) * (2 ^ 30 * pairSum s (bk_front q + j) i + ↑(bk_stat (bk_front q + j) 4)) ≤ bk_mass (bk_front q + j) * ↑(bk_grain (bk_front q + j) * eighteen bk_listPair i s (bk_front q + j))
    grw [Nat.cast_mul, ← mul_assoc, g j (mem_range.1 h)] at this
    --> this : … ≤ ↑(bk_gain (bk_front q + j)) * bk_ulp q * ↑(eighteen bk_listPair i s (bk_front q + j))
    rw [Nat.cast_mul]; /-> ⊢ … ≤ ↑(bk_gain (bk_front q + j)) * ↑(eighteen bk_listPair i s (bk_front q + j)) * bk_ulp q -/ linarith only [this]
  have X (p : ℕ) := listX_eq (p := p) S I
  --> X : ∀ (p : ℕ), eighteen bk_listX i s p = pairSum s p i
  simp only [eighteen, bk_listChunk] at b X ⊢
  --> b : v / bk_ulp q ≤ ↑(∑ j ∈ range (bk_span q), bk_gain (bk_front q + j) * bk_listPair (i 0) (i 1) (i 2) (i 3) (i 4) (i 5) (i 6) (i 7) (i 8) (i 9) (i 10) (i 11) (i 12) (i 13) (i 14) (i 15) (i 16) (i 17) s (bk_front q + j)) - ↑(bk_chunkAt q 0)
  --> X : ∀ (p : ℕ), bk_listX (i 0) (i 1) (i 2) (i 3) (i 4) (i 5) (i 6) (i 7) (i 8) (i 9) (i 10) (i 11) (i 12) (i 13) (i 14) (i 15) (i 16) (i 17) s p = pairSum s p i
  --> ⊢ (long)
  simp only [X, ← e, E]
  generalize ∑ j ∈ _, bk_gain _ * _ = y, v / bk_ulp q = v, bk_chunkAt q 0 = z, _ + bk_chunkAt q 1 = t at a b ⊢
  --> e : v✝ = ∑ j ∈ range (bk_span q), bk_mass (bk_front q + j) * (1073741824 * pairSum s (bk_front q + j) i)
  --> y z t : ℕ;  a : v ≤ 2305843009213693952;  b : v ≤ ↑y - ↑z
  --> ⊢ Good (fun x c x_1 => if c < t then v * (pw c / 2 ^ 61) else if z ≤ y then ↑(min (y - z) 2305843009213693952) * (pw c / 2 ^ 61) else -(↑(z - y) * (pw c / 2 ^ 61))) (v / 2 ^ 61)
  clear * - a b
  have (c : ℕ) := Good.const (v := v / 2 ^ 61) (f := fun b => if c < t then v * (pw b / 2 ^ 61) else if z ≤ y then (min (y - z) 2305843009213693952 : ℕ) * (pw b / 2 ^ 61) else -((z - y : ℕ) * (pw b / 2 ^ 61)))
    ((if c < t then v else if z ≤ y then (min (y - z) 2305843009213693952 : ℕ) else -(z - y : ℕ)) / 2 ^ 61) (fun _ => by split_ifs <;> ring)
    (by gcongr; split_ifs with _ h; rfl; simp [h, a, b]; /-> c : ℕ;  _ : ¬c < t;  h : ¬z ≤ y  ⊢ v ≤ -↑(z - y) -/ simp [(not_le.1 h).le, b])
    (by split_ifs; linarith; (grw [min_le_right]; norm_num); /-> c : ℕ;  h✝¹ : ¬c < t;  h✝ : ¬z ≤ y  ⊢ -↑(z - y) / 2 ^ 61 ≤ 1 -/ linarith [(z - y).cast_nonneg (α := ℝ)])
  --> this : ∀ (c : ℕ), Good (fun x c_1 x_1 => if c < t then v * (pw c_1 / 2 ^ 61) else if z ≤ y then ↑(min (y - z) 2305843009213693952) * (pw c_1 / 2 ^ 61) else -(↑(z - y) * (pw c_1 / 2 ^ 61))) (v / 2 ^ 61)
  exact ⟨(this 0).1, fun c => (this c).2 c, fun c => (this c).3 c⟩

end
end Hub.Bulk.Li
end

section -- Hub.Bulk.Jobs
/-! The estimate for the listed flows. -/

namespace Hub.Bulk
noncomputable section
open Finset Numerics Oracle Prob Chance Li

variable [Ready] {s : ℕ} {y : ℝ} (S : Skel s)
include S

theorem good_list (h : s < bk_nl) (i) (I : Ids s i) : Good (fun d => eighteen (bk_list d s) i) ((∑ o ∈ range (bk_flows s),
    ρ (atFlow (bk_lineCost s) (bk_flow0 s + o) : ℕ) * ρ 3072 * bk_copies s (bk_flow0 s + o) * pairSum s (bk_flow0 s + o) i) / ρ (bk_tot (bk_lists + s))) := by
  obtain ⟨a, b, c⟩ := Ready.list.1.2.2.1 s h
  --> a : bk_front (bk_chunk0 s) = bk_flow0 s
  --> b : bk_front (bk_chunk0 s + bk_chunks s) = bk_flow0 s + bk_flows s
  --> c : bk_chunk0 s + bk_chunks s ≤ bk_nq
  have F (q) : bk_front (q + 1) = bk_front q + bk_span q := bk_front.eq_1 _
  have M : Monotone bk_front := monotone_nat_of_le_succ (by simp [F])
  refine (row_list h).good (t := bk_theta s 3) 30 (fun _ o c _ => eighteen bk_listChunk i s (bk_chunk0 s + o) c) _
    (fun o m => good_chunk S I (by omega) (fun j h => ?_) rfl) (le_of_eq ?_)
  --> o : ℕ;  m : o < bk_chunks s;  j : ℕ;  h : j ∈ range (bk_span (bk_chunk0 s + o))
  --> ⊢ FlowOK s (bk_front (bk_chunk0 s + o) + j)
  · have := M (le_self_add : bk_chunk0 s ≤ _ + o); have := M (by omega : bk_chunk0 s + o + 1 ≤ bk_chunk0 s + bk_chunks s)
    --> this✝ : bk_front (bk_chunk0 s) ≤ bk_front (bk_chunk0 s + o)
    --> this : bk_front (bk_chunk0 s + o + 1) ≤ bk_front (bk_chunk0 s + bk_chunks s)
    rw [F] at this; rw [mem_range] at h
    --> h : j < bk_span (bk_chunk0 s + o)
    --> this : bk_front (bk_chunk0 s + o) + bk_span (bk_chunk0 s + o) ≤ bk_front (bk_chunk0 s + bk_chunks s)
    convert flowOK (s := s) (o := bk_front (bk_chunk0 s + o) + j - bk_flow0 s) _ using 1 <;> omega
  --> ⊢ ∑ o ∈ range (bk_flows s), … = ∑ o ∈ range (bk_chunks s), ρ 3072 * ∑ j ∈ range (bk_span (bk_chunk0 s + o)), bk_mass (bk_front (bk_chunk0 s + o) + j) * (1073741824 * pairSum s (bk_front (bk_chunk0 s + o) + j) i)
  have (f : ℕ → ℝ) (q n) : ∑ o ∈ range n, ∑ j ∈ range (bk_span (q + o)), f (bk_front (q + o) + j) = (Ico (bk_front q) (bk_front (q + n))).sum f := by
    induction n with
    --> ⊢ ∑ o ∈ range 0, … = (Ico (bk_front q) (bk_front (q + 0))).sum f
    | zero => simp
    --> ih : ∑ o ∈ range n, ∑ j ∈ range (bk_span (q + o)), f (bk_front (q + o) + j) = (Ico (bk_front q) (bk_front (q + n))).sum f
    --> ⊢ ∑ o ∈ range (n + 1), … = (Ico (bk_front q) (bk_front (q + (n + 1)))).sum f
    | succ n ih => rw [sum_range_succ, ih, ← add_assoc, F, ← sum_Ico_consecutive _ (M (q.le_add_right n)) le_self_add, sum_Ico_eq_sum_range _ _ (_ + _), Nat.add_sub_cancel_left]
  rw [← mul_sum, this fun p => bk_mass p * (1073741824 * pairSum s p i), a, b, sum_Ico_eq_sum_range, Nat.add_sub_cancel_left, mul_sum]
  --> ⊢ … = ∑ i_1 ∈ range (bk_flows s), ρ 3072 * (bk_mass (bk_flow0 s + i_1) * (1073741824 * pairSum s (bk_flow0 s + i_1) i))
  refine sum_congr rfl fun o m => ?_
  --> o : ℕ;  m : o ∈ range (bk_flows s)
  --> ⊢ … = ρ 3072 * (bk_mass (bk_flow0 s + o) * (1073741824 * pairSum s (bk_flow0 s + o) i))
  rw [bk_mass, bk_heft, pw_eq, pw_off, (flowOK (mem_range.1 m)).graph, atFlow]; ring

theorem job_safe {p} (P : FlowOK s p) (hy : 0 ≤ y) :
    Safe .univ (bk_job · s p y) (y * bk_copies s p * ∑ c ∈ codes s (bk_word p 5), termOf s c (flowOf s (bk_digit p)) 4) := by
  have G := good_codes S (holds S p) (.inr rfl) (bk_word p 5) 0
  --> G : ∀ (th : ℕ), Good (fun x => bk_allCodes x s (bk_word p 0) (bk_word p 1) (bk_word p 2) (bk_word p 3) (bk_word p 4) (bk_word p 5) 4 0 th) ((∑ c ∈ codes s (bk_word p 5), termOf s c (flowOf s (bk_digit p)) 4) / flowBound s (flowOf s (bk_digit p)))
  have := heft_nonneg p; have := tight_pos s
  --> this✝ : 0 ≤ bk_heft p;  this : 0 < bk_tight s
  refine (safe_scaled (fun c => (G _).2 c 0 (by simp)) (G 0).1 (by rw [rho_eq]; positivity)).imp (le_of_eq ?_)
  rw [sum_congr rfl fun u m => congrArg (bk_cAny · _) (sheet_eq S (mem_range.1 m) (holds S p)), flowBound, lineBound, env_flow S, ← rho_sum, mul_assoc (bk_tight s), ← rho_add, bk_heft, P.graph, rho_eq]
  push_cast [sum_sub_distrib, sum_const, card_range, nsmul_eq_mul, mul_comm (3072 : ℝ), add_sub_assoc, atFlow]; field

open Classical in
theorem jobs_safe (hy : 0 ≤ y) : ∃ P : (ℕ → Freq) → Prop,
    (∀ w0 w1 w2 w3 w4 ν, Holds s w0 w1 w2 w3 w4 ν → (bk_isListed s w0 w1 w2 w3 w4 = 1 ↔ P ν)) ∧
    Safe .univ (bk_jobs · s y) (y * ∑ ν ∈ flows s with P ν, flowSum s ν) := by
  refine ⟨Listed s, fun _ _ _ _ _ _ => listed_iff S, ?_⟩
  --> ⊢ Safe Set.univ (fun x => bk_jobs x s y) (y * ∑ ν ∈ flows s with Listed s ν, flowSum s ν)
  rw [sum_listed S, ← mul_assoc]
  --> ⊢ Safe Set.univ (fun x => bk_jobs x s y) (y * ↑(∏ l ∈ range (bk_k s), (l + 1 - bk_group s l)) * ∑ o ∈ range (bk_flows s), bk_copies s (bk_flow0 s + o) * ∑ c ∈ codes s (bk_word (bk_flow0 s + o) 5), term s c (flowOf s (bk_digit (bk_flow0 s + o))))
  simp only [bk_jobs]
  --> ⊢ Safe Set.univ (fun x => if bk_flows s = 0 then 0 else ∑ j ∈ range (bk_flows s), bk_job (part x j) s (bk_flow0 s + j) (y * …) + bk_listSum (part x (bk_flows s)) s (y * ↑(∏ l ∈ range (bk_k s), (l + 1 - bk_group s l)) * bk_rho (↑(∑ u ∈ range (bk_nv s), bk_unit (bk_h s u) + bk_tot (bk_lists + s)) - ↑(3072 + 3072 * bk_nv s)))) (y * ↑(∏ l ∈ range (bk_k s), (l + 1 - bk_group s l)) * …)
  split_ifs with h
  --> h : bk_flows s = 0  ⊢ Safe Set.univ (fun x => 0) …
  · exact .const (by simp [h])
  --> h : ¬bk_flows s = 0  ⊢ Safe Set.univ (fun x => …) …
  generalize e : y * _ = x
  --> x : ℝ;  e : y * ↑(∏ l ∈ range (bk_k s), (l + 1 - bk_group s l)) = x
  --> ⊢ Safe Set.univ (fun x_1 => ∑ j ∈ range (bk_flows s), bk_job (part x_1 j) s (bk_flow0 s + j) x + bk_listSum (part x_1 (bk_flows s)) s (x * …)) (x * …)
  replace hy : 0 ≤ x := by rw [← e]; /-> ⊢ 0 ≤ y * ↑(∏ l ∈ range (bk_k s), (l + 1 - bk_group s l)) -/ positivity
  refine (Safe.add (T := {k | k.2 < bk_flows s}) (.sum ({sub ·}) (fun o m => (job_safe S (flowOK (mem_range.1 m)) hy).part o))
    ((listSum_safe S (good_list S (ite_ne_right_iff.1 h).1) (by rw [rho_eq]; positivity)).part _)).imp (le_of_eq ?_)
  have L {ι : Type} (A : Finset ι) (f : ι → _ → ℝ) : posSum s (∑ o ∈ A, f o ·) = ∑ o ∈ A, posSum s (f o) := by rw [← map_sum, sum_fn]
  have M (a : ℝ) (f : _ → ℝ) : posSum s (a * f ·) = a * posSum s f := map_smul (posSum s) a f
  simp only [termOf, if_true, sum_sub_distrib, approxTerm, termWith_eq S (spells_digit s _ · · |>.2), ← mul_sum, ← L, sum_div, mul_div_right_comm _ (pairSum ..)]
  rw [L, mul_sum, mul_sum, ← sum_add_distrib]
  refine sum_congr rfl fun o m => ?_
  --> o : ℕ;  m : o ∈ range (bk_flows s)  ⊢ (long)
  simp only [sum_termAt S (flowOK (mem_range.1 m)), M, ← rho_sum]
  push_cast [sum_sub_distrib, sum_const, card_range, nsmul_eq_mul, mul_comm (3072 : ℝ), rho_eq, rho_sub, rho_add]; field

end
end Hub.Bulk
end

section -- Hub.Bulk.Root
/-! `rootSum` as a sum of cumulants. -/

namespace Hub.Bulk.Th
noncomputable section
open Hub.Graph Finset Filter

irreducible_def inside (B : Finset Vec) : Finset (Edge Vec) :=
  {e ∈ (univ ×ˢ B ×ˢ B).image fun p => ⟨p.1, p.2.1, p.2.2⟩ | e.dst - e.src ∈ reach}

theorem mem_inside {B e} : e ∈ inside B ↔ e.src ∈ B ∧ e.dst ∈ B ∧ e.dst - e.src ∈ reach := by
  simp [inside_def, Edge.ext_iff, and_assoc, -Fin.exists_fin_two]

theorem inside_step {X y} (hy : y ∉ X) : ∀ᶠ B in atTop, ∀ k φ, ex (inside (B \ X)) k φ = ∑ e ∈ counts k,
    (∑ d ∈ tuples (reach.filter (y + · ∉ X)) e, ex (inside (B \ insert y X)) (k - ∑ i, e i) fun H => φ (fan y d + H)) / symFactor e := by
  have m (y : Vec) : ∀ᶠ B : Finset Vec in atTop, y ∈ B := (eventually_ge_atTop {y}).mono (by simp)
  filter_upwards [m y, reach.eventually_all.2 fun x _ => m (y + x)] with B h h'
  --> B : Finset Vec;  h : y ∈ B;  h' : ∀ i ∈ reach, y + i ∈ B
  refine ex_split (u := fun i x => edge i y (y + x)) fun x => ?_
  --> x : Edge Vec → AddMonoidAlgebra ℂ (Multiset (Edge Vec))
  --> ⊢ ∑ a ∈ inside (B \ X), x a = ∑ a ∈ inside (B \ insert y X), x a + ∑ i, ∑ b ∈ reach with y + b ∉ X, x (edge i y (y + b))
  rw [← sum_sdiff (s₁ := inside (B \ insert y X)) fun l => by simp +contextual [mem_inside], add_comm, ← sum_product', eq_comm]
  --> ⊢ ∑ a ∈ inside (B \ insert y X), x a + ∑ x_1 ∈ univ ×ˢ {x ∈ reach | y + x ∉ X}, x (edge x_1.1 y (y + x_1.2)) = ∑ x_1 ∈ inside (B \ insert y X), x x_1 + ∑ x_1 ∈ inside (B \ X) \ inside (B \ insert y X), x x_1
  refine congrArg _ (sum_bij (fun p _ => edge p.1 y (y + p.2)) ?_ ?_ ?_ fun _ _ => rfl)
  --> ⊢ ∀ a ∈ univ ×ˢ {x ∈ reach | y + x ∉ X}, edge a.1 y (y + a.2) ∈ inside (B \ X) \ inside (B \ insert y X)
  · rintro ⟨i, x⟩
    --> i : Fin 4;  x : Vec  ⊢ (i, x) ∈ univ ×ˢ {x ∈ reach | y + x ∉ X} → edge (i, x).1 y (y + (i, x).2) ∈ …
    fin_cases i <;> simp +contextual [mem_inside, edge, neg_mem_reach, h, h', hy]
  --> ⊢ ∀ a₁ ∈ univ ×ˢ {x ∈ reach | y + x ∉ X}, ∀ a₂ ∈ univ ×ˢ {x ∈ reach | y + x ∉ X}, edge a₁.1 y (y + a₁.2) = edge a₂.1 y (y + a₂.2) → a₁ = a₂
  · rintro ⟨i, x⟩ hx ⟨j, z⟩ -
    --> i : Fin 4;  x : Vec;  hx : (i, x) ∈ univ ×ˢ {x ∈ reach | y + x ∉ X};  j : Fin 4;  z : Vec
    --> ⊢ edge (i, x).1 y (y + (i, x).2) = edge (j, z).1 y (y + (j, z).2) → (i, x) = (j, z)
    simp [mem_reach] at hx
    --> hx : (¬x = 0 ∧ ∀ (i : Fin 3), |x i| ≤ 63) ∧ y + x ∉ X
    fin_cases i <;> fin_cases j <;> simp [edge, hx]
  --> ⊢ ∀ b ∈ …, ∃ a, ∃ (_ : a ∈ univ ×ˢ {x ∈ reach | y + x ∉ X}), edge a.1 y (y + a.2) = b
  rintro ⟨s, v, w⟩ hl
  --> s : Fin 2;  v w : Vec
  --> hl : { spin := s, src := v, dst := w } ∈ inside (B \ X) \ inside (B \ insert y X)
  --> ⊢ ∃ a, ∃ (_ : a ∈ univ ×ˢ {x ∈ reach | y + x ∉ X}), edge a.1 y (y + a.2) = { spin := s, src := v, dst := w }
  simp only [Finset.mem_sdiff, mem_inside, mem_insert] at hl
  --> hl : ((v ∈ B ∧ v ∉ X) ∧ (w ∈ B ∧ w ∉ X) ∧ w - v ∈ reach) ∧ ¬((v ∈ B ∧ ¬(v = y ∨ v ∈ X)) ∧ (w ∈ B ∧ ¬(w = y ∨ w ∈ X)) ∧ w - v ∈ reach)
  obtain rfl | rfl : v = y ∨ w = y := by clear * - hl; tauto
  --> ⊢ ∃ a, ∃ (_ : a ∈ univ ×ˢ {x ∈ reach | v + x ∉ X}), edge a.1 v (v + a.2) = { spin := s, src := v, dst := w }
  · exact ⟨(![0, 2] s, w - v), by simp [hl.1], by fin_cases s <;> simp [edge]⟩
  --> ⊢ ∃ a, ∃ (_ : a ∈ univ ×ˢ {x ∈ reach | w + x ∉ X}), edge a.1 w (w + a.2) = { spin := s, src := v, dst := w }
  · exact ⟨(![1, 3] s, v - w), by simp [hl.1, ← neg_mem_reach (x := v - w)], by fin_cases s <;> simp [edge]⟩

variable {K : Vec → Freq → ℂ} {f : Legs → ℂ} {C : Coeffs}

def bZ (K : Vec → Freq → ℂ) (f : Legs → ℂ) (B : Finset Vec) : Coeffs := fun k X G => ex (inside (B \ X)) k fun H => latticeValue K f (G + H)

theorem grow_ev {A A' : Finset Vec → Coeffs} {k X G y e} (h : ∀ X G, ∀ᶠ B in atTop, A B (k - ∑ i, e i) X G = A' B (k - ∑ i, e i) X G) :
    ∀ᶠ B in atTop, grow (A B) k X G y e = grow (A' B) k X G y e := by
  unfold grow
  --> ⊢ ∀ᶠ (B : Finset Vec) in atTop, (∑ d ∈ tuples ({x ∈ reach | y + x ∉ X}) e, A B (k - ∑ i, e i) (insert y X) (G + fan y d)) / ↑(symFactor e) = (∑ d ∈ tuples ({x ∈ reach | y + x ∉ X}) e, A' B (k - ∑ i, e i) (insert y X) (G + fan y d)) / ↑(symFactor e)
  exact ((Finset.eventually_all _).2 fun d _ => h _ (G + fan y d)).mono fun B h => congrArg (· / _) (sum_congr rfl h)

variable (hf : Antisym f) (hC : Expansion K f C)
include hf hC

theorem bZ_eq (k X G) : ∀ᶠ B in atTop, bZ K f B k X G = cauchyMul (bZ K f B · ∅ 0) C k X G := by
  induction k using Nat.strong_induction_on generalizing X G with | _ k ih
  --> ih : ∀ m < k, ∀ (X : Finset Vec) (G : Multiset (Edge Vec)), ∀ᶠ (B : Finset Vec) in atTop, bZ K f B m X G = cauchyMul (fun x => bZ K f B x ∅ 0) C m X G
  let Δ (B X G) := bZ K f B k X G - cauchyMul (bZ K f B · ∅ 0) C k X G
  have diff (X G) : ∀ᶠ B in atTop, Δ B X G = Δ B ∅ G := by
    induction X using Finset.induction with
    --> ⊢ ∀ᶠ (B : Finset Vec) in atTop, Δ B ∅ G = Δ B ∅ G
    | empty => exact .of_forall fun _ => rfl
    | insert y X hy h =>
      --> y : Vec;  hy : y ∉ X;  h : ∀ᶠ (B : Finset Vec) in atTop, Δ B X G = Δ B ∅ G
      --> ⊢ ∀ᶠ (B : Finset Vec) in atTop, Δ B (insert y X) G = Δ B ∅ G
      filter_upwards [h, inside_step hy, ((counts k).erase 0).eventually_all.2 fun e he =>
        grow_ev (X := X) (G := G) (y := y) (ih (k - ∑ i, e i) (by
          --> e : Count;  he : e ∈ (counts k).erase 0  ⊢ k - ∑ i, e i < k
          have : ∑ i, e i ≠ 0 ∧ ∑ i, e i ≤ k := by simpa [funext_iff, mem_counts] using he
          omega))] with B h s g
      --> B : Finset Vec;  h : Δ B X G = Δ B ∅ G
      --> s : ∀ (k : ℕ) (φ : Multiset (Edge Vec) → ℂ), ex (inside (B \ X)) k φ = ∑ e ∈ counts k, (∑ d ∈ tuples ({x ∈ reach | y + x ∉ X}) e, ex (inside (B \ insert y X)) (k - ∑ i, e i) fun H => φ (fan y d + H)) / ↑(symFactor e)
      --> g : ∀ i ∈ (counts k).erase 0, grow (bZ K f B) k X G y i = grow (cauchyMul (fun x => bZ K f B x ∅ 0) C) k X G y i
      have a : bZ K f B k X G = ∑ e ∈ counts k, grow (bZ K f B) k X G y e := by simp only [bZ, s, grow, add_assoc]
      have b := grow_cauchyMul (fun _ => 1) (bZ K f B · ∅ 0) C k X G y
      --> b : ∑ e ∈ counts k, 1 * grow (cauchyMul (fun x => bZ K f B x ∅ 0) C) k X G y e = ∑ j ∈ range (k + 1), bZ K f B j ∅ 0 * ∑ e ∈ counts (k - j), 1 * grow C (k - j) X G y e
      simp only [one_mul, ← hC.step _ _ _ _ hy] at b
      --> b : ∑ x ∈ counts k, grow … k X G y x = ∑ x ∈ range (k + 1), bZ K f B x ∅ 0 * C (k - x) X G
      have := sum_congr rfl g
      --> this : ((counts k).erase 0).sum (grow (bZ K f B) k X G y) = ((counts k).erase 0).sum (grow (cauchyMul (fun x => bZ K f B x ∅ 0) C) k X G y)
      simp only [sum_erase_eq_sub (show 0 ∈ counts k by simp [mem_counts]), grow_zero, ← a, b] at this
      --> this : bZ K f B k X G - bZ K f B k (insert y X) G = ∑ x ∈ range (k + 1), bZ K f B x ∅ 0 * C (k - x) X G - cauchyMul (fun x => bZ K f B x ∅ 0) C k (insert y X) G
      exact (sub_eq_sub_iff_sub_eq_sub.1 this).symm.trans h
  filter_upwards [diff X G, diff (verts G) G, diff (verts G) 0] with B a b c
  --> B : Finset Vec;  a : Δ B X G = Δ B ∅ G;  b : Δ B (verts G) G = Δ B ∅ G;  c : Δ B (verts G) 0 = Δ B ∅ 0
  have (k : _) : bZ K f B k (verts G) G = latticeValue K f G * bZ K f B k (verts G) 0 := by
    simp only [bZ, ← ex_mul, zero_add]
    --> ⊢ (ex (inside (B \ verts G)) k fun H => latticeValue K f (G + H)) = ex (inside (B \ verts G)) k fun A => latticeValue K f G * latticeValue K f A
    refine congrArg (· / _) (sum_congr rfl fun H h => latticeValue_add hf (disjoint_right.2 fun v hv => ?_))
    --> H : List (Edge Vec);  h : H ∈ lists (inside (B \ verts G)) k;  v : Vec;  hv : v ∈ verts ↑H
    --> ⊢ v ∉ verts G
    obtain ⟨e, he, hv⟩ := mem_verts.1 hv
    --> e : Edge Vec;  he : e ∈ ↑H;  hv : e.src = v ∨ e.dst = v
    have := mem_inside.1 ((mem_lists.1 h).2 e he)
    --> this : e.src ∈ B \ verts G ∧ e.dst ∈ B \ verts G ∧ e.dst - e.src ∈ reach
    clear * - this hv; grind
  have : Δ B (verts G) G = latticeValue K f G * Δ B (verts G) 0 := by
    simp only [Δ, this, cauchyMul, hC.close _ _ G subset_rfl, mul_sub, mul_sum, mul_left_comm]
  rw [b, ← a, c] at this
  --> this : Δ B X G = latticeValue K f G * Δ B ∅ 0
  refine sub_eq_zero.1 (this.trans (mul_eq_zero_of_right _ (sub_eq_zero.2 ?_)))
  --> ⊢ bZ K f B k ∅ 0 = cauchyMul (fun x => bZ K f B x ∅ 0) C k ∅ 0
  rw [cauchyMul, sum_range_succ, sum_eq_zero fun j h => by rw [show k - j = k - j - 1 + 1 by simp at h; omega, hC.empty, mul_zero]]
  --> ⊢ bZ K f B k ∅ 0 = 0 + bZ K f B k ∅ 0 * C (k - k) ∅ 0
  simp [hC.zero, latticeValue_zero]

theorem root_eq (k : ℕ) : ∀ᶠ B in atTop, k * rootSum C k = ex (inside B) k fun G => G.countP (·.src = 0) * cum (latticeValue K f) G := by
  induction k using Nat.case_strong_induction_on with
  --> ⊢ ∀ᶠ (B : Finset Vec) in atTop, ↑0 * rootSum C 0 = ex (inside B) 0 …
  | hz => simp [ex_zero]
  | hi k ih =>
  --> ih : ∀ m ≤ k, ∀ᶠ (B : Finset Vec) in atTop, ↑m * rootSum C m = ex (inside B) m fun G => ↑(Multiset.countP (fun x => x.src = 0) G) * cum (latticeValue K f) G
  --> ⊢ ∀ᶠ (B : Finset Vec) in atTop, ↑(k + 1) * rootSum C (k + 1) = ex (inside B) (k + 1) …
  filter_upwards [(Iic k).eventually_all.2 fun j h => ih j (mem_Iic.1 h), inside_step (notMem_empty 0),
    (counts (k + 1)).eventually_all.2 fun e _ => grow_ev (X := ∅) (G := 0) (y := 0) (bZ_eq hf hC (k + 1 - ∑ i, e i))] with B h s g
  --> B : Finset Vec
  --> h : ∀ i ∈ Iic k, ↑i * rootSum C i = ex (inside B) i fun G => ↑(Multiset.countP (fun x => x.src = 0) G) * cum (latticeValue K f) G
  --> s : ∀ (k : ℕ) (φ : Multiset (Edge Vec) → ℂ), ex (inside (B \ ∅)) k φ = ∑ e ∈ counts k, (∑ d ∈ tuples ({x ∈ reach | 0 + x ∉ ∅}) e, ex (inside (B \ insert 0 ∅)) (k - ∑ i, e i) fun H => φ (fan 0 d + H)) / ↑(symFactor e)
  --> g : ∀ i ∈ counts (k + 1), grow (bZ K f B) (k + 1) ∅ 0 0 i = grow (cauchyMul (fun x => bZ K f B x ∅ 0) C) (k + 1) ∅ 0 0 i
  have a (k : ℕ) : ∑ e ∈ counts k, (e 0 + e 2 : ℕ) * grow C k ∅ 0 0 e = k * rootSum C k := by
    rw [rootSum, mul_sum]
    --> ⊢ ∑ e ∈ counts k, ↑(e 0 + e 2) * grow C k ∅ 0 0 e = ∑ i ∈ counts k, ↑k * (↑(i 0 + i 2) / ↑k * grow C k ∅ 0 0 i)
    refine sum_congr rfl fun e he => ?_
    --> e : Count;  he : e ∈ counts k
    --> ⊢ ↑(e 0 + e 2) * grow C k ∅ 0 0 e = ↑k * (↑(e 0 + e 2) / ↑k * grow C k ∅ 0 0 e)
    rw [mem_counts, Fin.sum_univ_four] at he
    --> he : e 0 + e 1 + e 2 + e 3 ≤ k
    rw [← mul_assoc, mul_div_cancel_of_imp' (by norm_cast; omega)]
  have b : ex (inside (B \ ∅)) (k + 1) (fun G => G.countP (·.src = 0) * latticeValue K f G) =
      ∑ e ∈ counts (k + 1), (e 0 + e 2 : ℕ) * grow (cauchyMul (bZ K f B · ∅ 0) C) (k + 1) ∅ 0 0 e := by
    simp +contextual only [s, ← g]
    --> ⊢ ∑ e ∈ counts (k + 1), (∑ d ∈ tuples ({x ∈ reach | 0 + x ∉ ∅}) e, ex (inside (B \ insert 0 ∅)) (k + 1 - ∑ i, e i) fun H => ↑(Multiset.countP (fun x => x.src = 0) (fan 0 d + H)) * latticeValue K f (fan 0 d + H)) / ↑(symFactor e) = ∑ x ∈ counts (k + 1), ↑(x 0 + x 2) * grow (bZ K f B) (k + 1) ∅ 0 0 x
    simp only [grow, bZ, ex, ← mul_div_assoc, mul_sum, zero_add]
    refine sum_congr rfl fun e _ => congrArg (· / _) (sum_congr rfl fun d hd => congrArg (· / _)
      (sum_congr rfl fun H hH => congrArg (fun n : ℕ => (n : ℂ) * _) ?_))
    --> e : Count;  x✝ : e ∈ counts (k + 1);  d : Fin 4 → List Vec;  hd : d ∈ tuples ({x ∈ reach | x ∉ ∅}) e
    --> H : List (Edge Vec);  hH : H ∈ lists (inside (B \ insert 0 ∅)) (k + 1 - ∑ i, e i)
    --> ⊢ Multiset.countP (fun x => x.src = 0) (fan 0 d + ↑H) = e 0 + e 2
    replace hd := mem_free (d := d) (y := 0) (X := ∅) (e := e) (by simpa only [zero_add])
    --> hd : ∀ (i : Fin 4), (d i).length = e i ∧ ∀ x ∈ d i, x ∈ reach ∧ 0 + x ∉ ∅ ∧ 0 + x ≠ 0
    have h0 (i) : (d i).countP (· = 0) = 0 := List.countP_eq_zero.2 fun x hx => by simpa using ((hd i).2 x hx).2.2
    rw [Multiset.countP_add, (Multiset.countP_eq_zero (s := H) (p := fun l : Edge Vec => l.src = 0)).2 fun l hl e => by
      --> x✝ : e✝ ∈ counts (k + 1);  hH : H ∈ lists (inside (B \ insert 0 ∅)) (k + 1 - ∑ i, e✝ i)
      --> hd : ∀ (i : Fin 4), (d i).length = e✝ i ∧ ∀ x ∈ d i, x ∈ reach ∧ 0 + x ∉ ∅ ∧ 0 + x ≠ 0;  l : Edge Vec
      --> hl : l ∈ ↑H;  e : l.src = 0  ⊢ False
      simpa [e] using (mem_inside.1 ((mem_lists.1 hH).2 l hl)).1]
    --> ⊢ Multiset.countP (fun x => x.src = 0) (fan 0 d) + 0 = e 0 + e 2
    simp [fan, Fin.sum_univ_four, edge, Function.comp_def, h0, (hd _).1]
  have c (k) (φ : _ → ℂ) : ex (inside B) (k + 1) (fun G => G.countP (·.src = 0) * φ G) =
      ∑ a ∈ inside B, (if a.src = 0 then 1 else 0) * ex (inside B) k fun A => φ (a ::ₘ A) := by
    rw [← ex_count]
    --> ⊢ … = ex (inside B) (k + 1) fun A => (Multiset.map (fun a => if a.src = 0 then 1 else 0) A).sum * φ A
    congr! 3 with G
    --> G : Multiset (Edge Vec)
    --> ⊢ ↑(Multiset.countP (fun x => x.src = 0) G) = (Multiset.map (fun a => if a.src = 0 then 1 else 0) G).sum
    induction G using Multiset.induction with
    --> ⊢ ↑(Multiset.countP (fun x => x.src = 0) 0) = (Multiset.map (fun a => if a.src = 0 then 1 else 0) 0).sum
    | empty => simp
    --> a : Edge Vec
    --> h : ↑(Multiset.countP (fun x => x.src = 0) G) = (Multiset.map (fun a => if a.src = 0 then 1 else 0) G).sum
    --> ⊢ ↑(Multiset.countP (fun x => x.src = 0) (a ::ₘ G)) = (Multiset.map … (a ::ₘ G)).sum
    | cons a G h => simp [Multiset.countP_cons, h, add_comm]
  rw [grow_cauchyMul, sum_range_succ', a, sdiff_empty, c, Nat.sub_zero] at b
  --> b : (∑ a ∈ inside B, (if a.src = 0 then 1 else 0) * ex (inside B) k fun A => latticeValue K f (a ::ₘ A)) = ∑ k_1 ∈ range (k + 1), bZ K f B (k_1 + 1) ∅ 0 * ∑ e ∈ counts (k + 1 - (k_1 + 1)), ↑(e 0 + e 2) * grow C (k + 1 - (k_1 + 1)) ∅ 0 0 e + bZ K f B 0 ∅ 0 * (↑(k + 1) * rootSum C (k + 1))
  simp only [a, Nat.add_sub_add_right, h _ (mem_Iic.2 (Nat.sub_le ..)), c, ← cum_eq latticeValue_zero, ex_cuts, bZ, ex_zero,
    sdiff_empty, zero_add, latticeValue_zero, one_mul, mul_sum, sum_comm (s := inside B)] at b
  --> b : ∑ y ∈ HasAntidiagonal.antidiagonal k, ∑ x ∈ inside B, (if x.src = 0 then 1 else 0) * ((ex (inside B) y.1 fun x1 => cum (latticeValue K f) (x ::ₘ x1)) * ex (inside B) y.2 (latticeValue K f)) = (∑ x ∈ range (k + 1), (ex (inside B) (x + 1) fun H => latticeValue K f H) * ex (inside B) (k - x) fun G => ↑(Multiset.countP (fun x => x.src = 0) G) * cum (latticeValue K f) G) + ↑(k + 1) * rootSum C (k + 1)
  rw [← Nat.sum_antidiagonal_swap, Nat.sum_antidiagonal_eq_sum_range_succ_mk, sum_range_succ', sum_range_succ] at b
  rw [sum_congr rfl (g := fun j => ex (inside B) (j + 1) (latticeValue K f) *
    ex (inside B) (k - j) fun G => G.countP (·.src = 0) * cum (latticeValue K f) G)] at b
  · simpa [c, ex_zero, latticeValue_zero] using b.symm
  --> ⊢ ∀ x ∈ range k, ∑ x_1 ∈ inside B, (if x_1.src = 0 then 1 else 0) * ((ex (inside B) (x + 1, k - (x + 1)).swap.1 fun x1 => cum (latticeValue K f) (x_1 ::ₘ x1)) * ex (inside B) (x + 1, k - (x + 1)).swap.2 (latticeValue K f)) = ex (inside B) (x + 1) (latticeValue K f) * ex (inside B) (k - x) …
  intro j h
  --> j : ℕ;  h : j ∈ range k
  --> ⊢ ∑ x ∈ inside B, (if x.src = 0 then 1 else 0) * ((ex (inside B) (j + 1, k - (j + 1)).swap.1 fun x1 => cum (latticeValue K f) (x ::ₘ x1)) * ex (inside B) (j + 1, k - (j + 1)).swap.2 (latticeValue K f)) = ex (inside B) (j + 1) (latticeValue K f) * ex (inside B) (k - j) …
  rw [show k - j = k - (j + 1) + 1 by simp at h; omega, c, mul_sum]
  --> ⊢ … = ∑ i ∈ inside B, … * ((if i.src = 0 then 1 else 0) * ex (inside B) (k - (j + 1)) fun A => cum (latticeValue K f) (i ::ₘ A))
  exact sum_congr rfl fun _ _ => (mul_rotate' ..).symm

end
end Hub.Bulk.Th
end

section -- Hub.Bulk.Parts
/-! The cumulant of a skeleton is a sum of the listed graphs. -/

namespace Hub.Bulk.Th
noncomputable section
open Hub.Graph Finset Numerics

theorem radix_eq {d r : ℕ → ℕ} {n f} (h : ∀ i, d i < r i) (hf : f < n) : (∑ i ∈ range n, d i * ∏ j ∈ range i, r j) / (∏ j ∈ range f, r j) % r f = d f := by
  induction n generalizing d r f with
  --> hf : f < 0  ⊢ ((∑ i ∈ range 0, d i * ∏ j ∈ range i, r j) / ∏ j ∈ range f, r j) % r f = d f
  | zero => cases hf
  | succ n ih =>
    --> ih : ∀ {d r : ℕ → ℕ} {f : ℕ}, (∀ (i : ℕ), d i < r i) → f < n → ((∑ i ∈ range n, d i * ∏ j ∈ range i, r j) / ∏ j ∈ range f, r j) % r f = d f
    --> hf : f < n + 1  ⊢ ((∑ i ∈ range (n + 1), d i * ∏ j ∈ range i, r j) / ∏ j ∈ range f, r j) % r f = d f
    simp only [sum_range_succ', prod_range_succ', ← mul_assoc, ← sum_mul, prod_range_zero, mul_one]
    --> ⊢ (((∑ i ∈ range n, d (i + 1) * ∏ k ∈ range i, r (k + 1)) * r 0 + d 0) / ∏ j ∈ range f, r j) % r f = d f
    cases f
    --> hf : 0 < n + 1
    --> ⊢ (((∑ i ∈ range n, d (i + 1) * ∏ k ∈ range i, r (k + 1)) * r 0 + d 0) / ∏ j ∈ range 0, r j) % r 0 = d 0
    · simp [Nat.mod_eq_of_lt (h 0)]
    --> hf : n✝ + 1 < n + 1  ⊢ (… / ∏ j ∈ range (n✝ + 1), r j) % r (n✝ + 1) = d (n✝ + 1)
    rw [prod_range_succ', mul_comm (∏ _ ∈ _, _), ← Nat.div_div_eq_div_mul, add_comm, Nat.add_mul_div_right _ _ (h 0).pos, Nat.div_eq_of_lt (h 0), zero_add]
    --> ⊢ ((∑ i ∈ range n, d (i + 1) * ∏ k ∈ range i, r (k + 1)) / ∏ x ∈ range n✝, r (x + 1)) % r (n✝ + 1) = d (n✝ + 1)
    exact ih (fun _ => h _) (by omega)

def pairOf (p : ℕ) : Sym2 ℕ := s(p / 9, p % 9)

def whole (t : ℕ) : Multiset ℕ := (range (sk_k t)).1.map (sk_e t)

def tally (g : ℕ → ℕ) : Multiset ℕ →+ ℕ := Multiset.sumAddMonoidHom.comp (Multiset.mapAddMonoidHom g)

abbrev degree (u : ℕ) := tally fun p => (if u = p / 9 then 1 else 0) + if u = p % 9 then 1 else 0

abbrev encode (t : ℕ) := tally (sk_wt t)

variable {t i k n : ℕ} {X Y B C R : Multiset ℕ} {κ : ℕ → ℕ → Freq → ℂ}

theorem tally_cons (g a) : tally g (a ::ₘ X) = g a + tally g X := by simp [tally]

theorem tally_replicate (g a) : tally g (.replicate n a) = n * g a := by simp [tally]

theorem tally_map (g) (S : Finset ℕ) (f) : tally g (S.1.map f) = ∑ l ∈ S, g (f l) := by simp [tally]

theorem tally_congr {f g} (h : ∀ p ∈ X, f p = g p) : tally f X = tally g X := congrArg Multiset.sum (Multiset.map_congr rfl h)

theorem tally_count (a) : X.count a = tally (if a = · then 1 else 0) X := by
  induction X using Multiset.induction <;> simp [tally_cons, Multiset.count_cons, add_comm, *]

theorem dressed_supp (hk : 0 < k) (h : dressed k κ (X.map pairOf) ≠ 0) (u) : ∃ d, degree u X = 2 * d ∧ Allowed k d := by
  obtain ⟨G, e, h⟩ := dress_ne h
  --> G : Multiset (Edge ℕ);  e : Multiset.map ends G = Multiset.map pairOf X
  --> h : Z (f₁ k) (Multiset.map (fun e => (e, κ e.src e.dst)) G) ≠ 0
  replace h := Z_supp hk h u
  --> h : Multiset.countP (fun x => x.dst = u) (Multiset.map (fun x => x.1) …) = Multiset.countP (fun x => x.src = u) (Multiset.map (fun x => x.1) (Multiset.map (fun e => (e, κ e.src e.dst)) G)) ∧ Allowed k (Multiset.countP (fun x => x.src = u) (Multiset.map (fun x => x.1) (Multiset.map (fun e => (e, κ e.src e.dst)) G)))
  simp only [Multiset.map_map, Function.comp, Multiset.map_id'] at h
  --> h : Multiset.countP (fun x => x.dst = u) G = Multiset.countP (fun x => x.src = u) G ∧ Allowed k (Multiset.countP (fun x => x.src = u) G)
  refine ⟨_, ?_, h.2⟩
  --> ⊢ (degree u) X = 2 * Multiset.countP (fun x => x.src = u) G
  replace e := congr((($e).map (Sym2.lift ⟨fun a b => (if u = a then 1 else 0) + if u = b then 1 else 0, fun _ _ => add_comm ..⟩)).sum)
  --> e : (Multiset.map (Sym2.lift ⟨fun a b => (if u = a then 1 else 0) + if u = b then 1 else 0, ⋯⟩) (Multiset.map ends G)).sum = (Multiset.map (Sym2.lift ⟨fun a b => (if u = a then 1 else 0) + if u = b then 1 else 0, ⋯⟩) (Multiset.map pairOf X)).sum
  simp only [Multiset.map_map, Function.comp, ends, Sym2.lift_mk] at e
  --> e : (Multiset.map (Sym2.lift … ∘ ends) G).sum = (Multiset.map (fun x => Sym2.lift … (pairOf x)) X).sum
  refine e.symm.trans ?_
  --> ⊢ (Multiset.map (Sym2.lift ⟨fun a b => (if u = a then 1 else 0) + if u = b then 1 else 0, ⋯⟩ ∘ ends) G).sum = …
  rw [two_mul]; nth_rw 2 [← h.1]
  --> ⊢ … = … + Multiset.countP (fun x => x.dst = u) G
  clear * -
  induction G using Multiset.induction; /-> ⊢ (Multiset.map … 0).sum = Multiset.countP (fun x => x.src = u) 0 + Multiset.countP (fun x => x.dst = u) 0 -/ · rfl
  --> a✝¹ : Edge ℕ
  --> a✝ : (Multiset.map (Sym2.lift ⟨fun a b => (if u = a then 1 else 0) + if u = b then 1 else 0, ⋯⟩ ∘ ends) s✝).sum = Multiset.countP (fun x => x.src = u) s✝ + Multiset.countP (fun x => x.dst = u) s✝
  --> ⊢ (Multiset.map … (a✝¹ ::ₘ s✝)).sum = Multiset.countP (fun x => x.src = u) (a✝¹ ::ₘ s✝) + Multiset.countP (fun x => x.dst = u) (a✝¹ ::ₘ s✝)
  simp only [Multiset.map_cons, Multiset.sum_cons, Multiset.countP_cons, *]
  --> ⊢ … a✝¹ + (Multiset.countP (fun x => x.src = u) s✝ + Multiset.countP (fun x => x.dst = u) s✝) = (Multiset.countP (fun x => x.src = u) s✝ + if a✝¹.src = u then 1 else 0) + (Multiset.countP (fun x => x.dst = u) s✝ + if a✝¹.dst = u then 1 else 0)
  simp [ends, eq_comm (a := u)]; /-> ⊢ ((if a✝¹.src = u then 1 else 0) + if a✝¹.dst = u then 1 else 0) + … = … -/ ring

section
variable (ht : Frame t)
include ht

theorem mem_whole (h : X ≤ whole t) {p} (m : p ∈ X) : p % 9 < p / 9 ∧ p < 81 := by
  obtain ⟨l, a, rfl⟩ := Multiset.mem_map.1 (Multiset.mem_of_le h m)
  --> l : ℕ;  a : l ∈ (range (sk_k t)).val;  m : sk_e t l ∈ X
  --> ⊢ sk_e t l % 9 < sk_e t l / 9 ∧ sk_e t l < 81
  exact ⟨ht.lt l (mem_range.1 a), Nat.lt_mul_of_div_lt ((ht.ends l (mem_range.1 a)).1.trans_le ht.v_le) (by simp)⟩

theorem field_eq (h : X ≤ whole t) {f} (hf : f < 81) : sk_field t (encode t X) f = tally (sk_has f) X := by
  have : encode t X = ∑ f ∈ range 81, tally (sk_has f) X * sk_unit t f := by
    replace h := @mem_whole _ _ ht h
    --> h : ∀ {p : ℕ}, p ∈ X → p % 9 < p / 9 ∧ p < 81
    induction X using Multiset.induction with
    --> h : ∀ {p : ℕ}, p ∈ 0 → p % 9 < p / 9 ∧ p < 81
    --> ⊢ (encode t) 0 = ∑ f ∈ range 81, (tally (sk_has f)) 0 * sk_unit t f
    | empty => simp
    | cons p X ih =>
      --> p : ℕ
      --> ih : (∀ {p : ℕ}, p ∈ X → p % 9 < p / 9 ∧ p < 81) → (encode t) X = ∑ f ∈ range 81, (tally (sk_has f)) X * sk_unit t f
      --> h : ∀ {p_1 : ℕ}, p_1 ∈ p ::ₘ X → p_1 % 9 < p_1 / 9 ∧ p_1 < 81
      --> ⊢ (encode t) (p ::ₘ X) = ∑ f ∈ range 81, (tally (sk_has f)) (p ::ₘ X) * sk_unit t f
      have := @h p (by simp)
      --> this : p % 9 < p / 9 ∧ p < 81
      have : p < 81 ∧ p / 9 < 81 ∧ p % 9 < 81 := by omega
      simp [tally_cons, ih fun m => h (by simp [m]), add_mul, sum_add_distrib, sk_has, this, sk_wt]
  rw [this]
  --> ⊢ sk_field t (∑ f ∈ range 81, (tally (sk_has f)) X * sk_unit t f) f = (tally (sk_has f)) X
  refine radix_eq (fun f => ?_) hf
  --> hf : f✝ < 81  ⊢ (tally (sk_has f)) X < sk_radix t f
  obtain ⟨Y, e⟩ := exists_add_of_le h
  --> Y : Multiset ℕ;  e : whole t = X + Y
  rw [sk_radix, ← tally_map, ← whole, e, map_add]; /-> ⊢ (tally (sk_has f)) X < (tally (sk_has f)) X + (tally (sk_has f)) Y + 1 -/ omega

theorem field_degree (h : X ≤ whole t) {u} (hu : u < 9) : sk_field t (encode t X) u = degree u X :=
  (field_eq ht h (by omega)).trans (tally_congr fun p m => by rw [sk_has, if_neg (by have := mem_whole ht h m; omega), zero_add])

theorem field_count (h : X ≤ whole t) {q} (hq : q ∈ whole t) : sk_field t (encode t X) q = X.count q := by
  have := mem_whole ht le_rfl hq
  --> this : q % 9 < q / 9 ∧ q < 81
  rw [field_eq ht h this.2, tally_count]
  --> ⊢ (tally (sk_has q)) X = (tally fun x => if q = x then 1 else 0) X
  exact tally_congr fun p m => by have := mem_whole ht h m; /-> p : ℕ;  m : p ∈ X;  this : p % 9 < p / 9 ∧ p < 81  ⊢ sk_has q p = if q = p then 1 else 0 -/ simp [sk_has, show q ≠ p / 9 ∧ q ≠ p % 9 by omega]

theorem encode_inj (a : X ≤ whole t) (b : Y ≤ whole t) : encode t X = encode t Y ↔ X = Y := by
  refine ⟨fun e => Multiset.ext' fun q => ?_, congrArg _⟩
  --> e : (encode t) X = (encode t) Y;  q : ℕ  ⊢ Multiset.count q X = Multiset.count q Y
  by_cases h : q ∈ whole t
  --> h : q ∈ whole t
  · rw [← field_count ht a h, e, field_count ht b h]
  --> h : q ∉ whole t
  · simp [mt (Multiset.mem_of_le a) h, mt (Multiset.mem_of_le b) h]

end

def Rep (n : ℕ) (val : ℕ → ℂ) (x : ℂ) (N : ℕ → ℕ) : Prop := N 0 = 0 → x = ∑ j ∈ range n, N (j + 1) * val j

theorem find_eq {b0 b1 b2 b3} (W : ℕ → ℂ) : Rep n (fun j => -∏ c ∈ range 4, W (sk_block (sk_first t + j) c)) (-W b0 * (W b1 * W b2 * W b3))
    (if · = sk_find t n b0 b1 b2 b3 then 1 else 0) := by
  have (j : ℕ) : sk_find t n b0 b1 b2 b3 = j + 1 → j < n ∧ sk_differ (sk_first t + j) b0 b1 b2 b3 = 0 := by
    fun_induction sk_find t n b0 b1 b2 b3
    --> h✝ : x✝ = 0 ∨ sk_differ (sk_first t + (x✝ - 1)) b0 b1 b2 b3 = 0
    --> ⊢ x✝ = j + 1 → j < x✝ ∧ sk_differ (sk_first t + j) b0 b1 b2 b3 = 0
    · rintro rfl; /-> h✝ : j + 1 = 0 ∨ sk_differ (sk_first t + (j + 1 - 1)) b0 b1 b2 b3 = 0  ⊢ j < j + 1 ∧ sk_differ (sk_first t + j) b0 b1 b2 b3 = 0 -/ simp_all
    --> h✝ : ¬(x✝ = 0 ∨ sk_differ (sk_first t + (x✝ - 1)) b0 b1 b2 b3 = 0)
    --> ih1✝ : sk_find t (x✝ - 1) b0 b1 b2 b3 = j + 1 → j < x✝ - 1 ∧ sk_differ (sk_first t + j) b0 b1 b2 b3 = 0
    --> ⊢ sk_find t (x✝ - 1) b0 b1 b2 b3 = j + 1 → j < x✝ ∧ sk_differ (sk_first t + j) b0 b1 b2 b3 = 0
    · omega
  generalize sk_find .. = j at *
  --> j : ℕ;  this : ∀ (j_1 : ℕ), j = j_1 + 1 → j_1 < n ∧ sk_differ (sk_first t + j_1) b0 b1 b2 b3 = 0
  --> ⊢ Rep n … (-W b0 * (W b1 * W b2 * W b3)) fun x => if x = j then 1 else 0
  cases j with
  --> this : ∀ (j : ℕ), 0 = j + 1 → j < n ∧ sk_differ (sk_first t + j) b0 b1 b2 b3 = 0
  --> ⊢ Rep n … (-W b0 * (W b1 * W b2 * W b3)) fun x => if x = 0 then 1 else 0
  | zero => simp [Rep]
  | succ j =>
  --> this : ∀ (j_1 : ℕ), j + 1 = j_1 + 1 → j_1 < n ∧ sk_differ (sk_first t + j_1) b0 b1 b2 b3 = 0
  --> ⊢ Rep n … (-W b0 * (W b1 * W b2 * W b3)) fun x => if x = j + 1 then 1 else 0
  obtain ⟨a, b⟩ := this j rfl
  --> a : j < n;  b : sk_differ (sk_first t + j) b0 b1 b2 b3 = 0
  have : (range 4).1.map (sk_block (sk_first t + j)) = b0 ::ₘ b1 ::ₘ b2 ::ₘ b3 ::ₘ 0 := by
    refine Multiset.eq_of_le_of_card_le (Multiset.le_iff_count.2 fun x => not_lt.1 fun h => h.not_ge ?_) le_rfl
    --> x : ℕ
    --> h : Multiset.count x (b0 ::ₘ b1 ::ₘ b2 ::ₘ b3 ::ₘ 0) < Multiset.count x (Multiset.map (sk_block (sk_first t + j)) (range 4).val)
    --> ⊢ Multiset.count x (Multiset.map (sk_block (sk_first t + j)) (range 4).val) ≤ Multiset.count x (b0 ::ₘ b1 ::ₘ b2 ::ₘ b3 ::ₘ 0)
    obtain ⟨c, m, rfl⟩ := Multiset.mem_map.1 (Multiset.count_pos.1 h.pos)
    --> c : ℕ;  m : c ∈ (range 4).val
    --> h : Multiset.count (sk_block (sk_first t + j) c) (b0 ::ₘ b1 ::ₘ b2 ::ₘ b3 ::ₘ 0) < Multiset.count (sk_block (sk_first t + j) c) …
    --> ⊢ Multiset.count (sk_block (sk_first t + j) c) … ≤ Multiset.count (sk_block (sk_first t + j) c) (b0 ::ₘ b1 ::ₘ b2 ::ₘ b3 ::ₘ 0)
    change Multiset.count _ (_ ::ₘ _ ::ₘ _ ::ₘ _ ::ₘ 0) ≤ _
    --> ⊢ Multiset.count (sk_block (sk_first t + j) c) (sk_block (sk_first t + j) 0 ::ₘ sk_block (sk_first t + j) 1 ::ₘ sk_block (sk_first t + j) 2 ::ₘ sk_block (sk_first t + j) 3 ::ₘ 0) ≤ …
    simp only [Multiset.count_cons, Multiset.count_zero, zero_add, eq_comm (a := sk_block _ c)]
    exact Nat.le_of_sub_eq_zero (sum_eq_zero_iff.1 b c m)
  replace := congr((($this).map W).prod)
  --> this : (Multiset.map W (Multiset.map (sk_block (sk_first t + j)) (range 4).val)).prod = (Multiset.map W (b0 ::ₘ b1 ::ₘ b2 ::ₘ b3 ::ₘ 0)).prod
  rw [Multiset.map_map, prod_map_val] at this
  --> this : ∏ a ∈ range 4, (W ∘ sk_block (sk_first t + j)) a = (Multiset.map W (b0 ::ₘ b1 ::ₘ b2 ::ₘ b3 ::ₘ 0)).prod
  simp at this
  --> this : ∏ x ∈ range 4, W (sk_block (sk_first t + j) x) = W b0 * (W b1 * (W b2 * W b3))
  simp [Rep, a, this, mul_assoc]

section
variable (ht : Frame t) {z : Multiset ℕ → ℂ} (z0 : z 0 = 1) (hz : ∀ X, z X ≠ 0 → ∀ u, ∃ d, degree u X = 2 * d ∧ Allowed (sk_k t) d)
include hz

theorem allowed_eq {u} (h : sk_allowed (sk_k t) (degree u X) = 0) : z X = 0 := by
  by_contra n
  --> n : ¬z X = 0  ⊢ False
  obtain ⟨_, e, a, ha, b, hb, rfl, l⟩ := hz X n u
  --> a : ℕ;  ha : a < 5;  b : ℕ;  hb : b < 5;  e : (degree u) X = 2 * (a + b)
  --> l : a + b = 0 ∨ 2 ≤ a + b ∧ sk_k t ≤ bk_lim a b
  exact one_ne_zero ((if_pos ⟨e, by omega⟩).symm.trans (sum_eq_zero_iff.1 (sum_eq_zero_iff.1 h a (mem_range.2 ha)) b (mem_range.2 hb)))

include ht z0

theorem alive_eq (l : B + C + (X + Y) ≤ whole t) {u} (h : sk_alive t (encode t B) (encode t C) (encode t (X + Y)) u = 0) : peel z (B + X) (C + Y) = 0 := by
  have F {X} (h : X ≤ _) := field_degree ht (h.trans l) (u.mod_lt (by simp))
  --> F : ∀ {X_1 : Multiset ℕ}, X_1 ≤ B + C + (X + Y) → sk_field t ((encode t) X_1) (u % 9) = (degree (u % 9)) X_1
  rw [sk_alive, F le_add_self, F (le_add_right le_add_self), F (le_add_right le_self_add)] at h
  --> h : sk_can (sk_k t) ((degree (u % 9)) B) ((degree (u % 9)) C) ((degree (u % 9)) (X + Y)) = 0
  replace h := sum_eq_zero_iff.1 h (degree (u % 9) X) (by simp)
  --> h : (if (degree (u % 9)) C + ((degree (u % 9)) (X + Y) - (degree (u % 9)) X) = 2 then 0 else sk_allowed (sk_k t) ((degree (u % 9)) B + (degree (u % 9)) X)) = 0
  rw [map_add, Nat.add_sub_cancel_left, ← map_add, ← map_add] at h
  --> h : (if (degree (u % 9)) (C + Y) = 2 then 0 else sk_allowed (sk_k t) ((degree (u % 9)) (B + X))) = 0
  split at h
  --> h✝ : (degree (u % 9)) (C + Y) = 2;  h : 0 = 0
  · have a (X) (h : z X ≠ 0) : degree (u % 9) X ≠ 1 ∧ degree (u % 9) X ≠ 2 := by obtain ⟨_, _, _, -, _, -, -, _⟩ := hz X h (u % 9); /-> left✝ : (degree (u % 9)) X = 2 * w✝²;  right✝ : w✝² = 0 ∨ 2 ≤ w✝² ∧ sk_k t ≤ bk_lim w✝¹ w✝ -/ omega
    simp [peel, not_not.1 fun h => (a _ h).2 ‹_›, not_not.1 fun h => (cum_supp z0 _ a (fun _ _ => by rw [map_add]; omega) h).2 ‹_›]
  --> h✝ : ¬(degree (u % 9)) (C + Y) = 2;  h : sk_allowed (sk_k t) ((degree (u % 9)) (B + X)) = 0
  replace h := allowed_eq hz h
  --> h : z (B + X) = 0
  rw [peel, if_neg fun e => by simp [e, z0] at h, h]; /-> ⊢ -(cum z (C + Y) * 0) = 0 -/ simp

theorem split_eq {W : ℕ → ℂ} (hW : ∀ X ≤ whole t, W (encode t X) = (if X = 0 then 1 else -1) * z X) (a r l b1 b2 b3) (hl : l ≤ sk_k t)
    (le : B + a ::ₘ C + R ≤ whole t) (hR : ∀ p ∈ R, ∃ i < l, sk_e t i = p) :
    Rep (sk_count t) (fun j => -∏ c ∈ range 4, W (sk_block (sk_first t + j) c)) (cuts R (fun X Y => peel z (B + X) (a ::ₘ C + Y)) * (W b1 * W b2 * W b3))
      (sk_split t · (sk_wt t a) r l (encode t B) (encode t C) (encode t R) b1 b2 b3) := by
  induction r using Nat.strong_induction_on generalizing l B C R b1 b2 b3 with | _ r IH
  --> IH : ∀ m < r, ∀ {B C R : Multiset ℕ} (l b1 b2 b3 : ℕ), l ≤ sk_k t → B + a ::ₘ C + R ≤ whole t → (∀ p ∈ R, ∃ i < l, sk_e t i = p) → Rep (sk_count t) (fun j => -∏ c ∈ range 4, W (sk_block (sk_first t + j) c)) ((cuts R fun X Y => peel z (B + X) (a ::ₘ C + Y)) * (W b1 * W b2 * W b3)) fun x => sk_split t x (sk_wt t a) m l ((encode t) B) ((encode t) C) ((encode t) R) b1 b2 b3
  induction l generalizing B C R with unfold sk_split
  | zero =>
    --> hl : 0 ≤ sk_k t;  hR : ∀ p ∈ R, ∃ i < 0, sk_e t i = p  ⊢ (long)
    obtain rfl : R = 0 := Multiset.eq_zero_of_forall_notMem (by simpa using hR)
    rw [add_zero] at le
    --> le : B + a ::ₘ C ≤ whole t  ⊢ (long)
    have c := le_add_self.trans le
    --> c : a ::ₘ C ≤ whole t  ⊢ (long)
    have b : encode t B = 0 ↔ _ := encode_inj ht (le_self_add.trans le) (Multiset.zero_le _)
    --> b : (encode t) B = 0 ↔ B = 0  ⊢ (long)
    simp only [ne_self_iff_false, if_false, cuts_zero, add_zero, peel, b, sk_leaf, ← tally_cons]
    split_ifs with e h h
    --> e : B = 0;  h : ∏ x ∈ range 9, sk_allowed (sk_k t) (sk_field t ((tally (sk_wt t)) (a ::ₘ C)) x) = 0
    --> ⊢ Rep (sk_count t) … (z (a ::ₘ C) * (W b1 * W b2 * W b3)) fun x => 0
    · obtain ⟨u, m, h⟩ := prod_eq_zero_iff.1 h
      --> u : ℕ;  m : u ∈ range 9;  h : sk_allowed (sk_k t) (sk_field t ((tally (sk_wt t)) (a ::ₘ C)) u) = 0
      simp [Rep, allowed_eq hz (field_degree ht c (mem_range.1 m) ▸ h)]
    --> e : B = 0;  h : ¬∏ x ∈ range 9, sk_allowed (sk_k t) (sk_field t ((tally (sk_wt t)) (a ::ₘ C)) x) = 0
    --> ⊢ Rep (sk_count t) … (z (a ::ₘ C) * (W b1 * W b2 * W b3)) fun x => if x = sk_find t (sk_count t) ((tally (sk_wt t)) (a ::ₘ C)) b1 b2 b3 then 1 else 0
    · convert find_eq W using 2; /-> ⊢ z (a ::ₘ C) = -W ((tally (sk_wt t)) (a ::ₘ C)) -/ simp [hW _ c]
    --> e : ¬B = 0;  h : r = 0 ∨ b3 ≠ 0
    --> ⊢ Rep (sk_count t) … (-(cum z (a ::ₘ C) * z B) * (W b1 * W b2 * W b3)) fun x => if x = 0 then 1 else 0
    · simp [Rep]
    --> e : ¬B = 0;  h : ¬(r = 0 ∨ b3 ≠ 0)
    --> ⊢ Rep (sk_count t) … (-(cum z (a ::ₘ C) * z B) * (W b1 * W b2 * W b3)) fun x => sk_split t x (sk_wt t a) (r - 1) (sk_k t) 0 0 ((encode t) C) ((encode t) B) b1 b2
    have m := (C.le_cons_self a).trans c
    --> m : C ≤ whole t
    convert IH (r - 1) (by omega) (B := 0) (C := 0) (R := C) _ (encode t B) b1 b2 le_rfl (by simpa) fun p h => by simpa [whole] using Multiset.mem_of_le m h using 1
    swap; /-> ⊢ (fun x => …) = fun x => sk_split t x (sk_wt t a) (r - 1) (sk_k t) ((encode t) 0) ((encode t) 0) ((encode t) C) ((encode t) B) b1 b2 -/ · simp only [map_zero]
    --> ⊢ -(cum z (a ::ₘ C) * z B) * (W b1 * W b2 * W b3) = (cuts C fun X Y => peel z (0 + X) (a ::ₘ 0 + Y)) * (W ((encode t) B) * W b1 * W b2)
    have := hW 0 (by simp)
    --> this : W ((encode t) 0) = (if 0 = 0 then 1 else -1) * z 0
    simp [z0] at this
    --> this : W 0 = 1
    simp [cum_peel z0, hW _ (le_self_add.trans le), e, not_not.1 (not_or.1 h).2, this, mul_assoc]
  | succ l ih =>
    --> ih : ∀ {B C R : Multiset ℕ}, l ≤ sk_k t → B + a ::ₘ C + R ≤ whole t → (∀ p ∈ R, ∃ i < l, sk_e t i = p) → Rep (sk_count t) (fun j => -∏ c ∈ range 4, W (sk_block (sk_first t + j) c)) ((cuts R fun X Y => peel z (B + X) (a ::ₘ C + Y)) * (W b1 * W b2 * W b3)) fun x => sk_split t x (sk_wt t a) r l ((encode t) B) ((encode t) C) ((encode t) R) b1 b2 b3
    --> hl : l + 1 ≤ sk_k t;  hR : ∀ p ∈ R, ∃ i < l + 1, sk_e t i = p  ⊢ (long)
    clear IH
    simp only [l.add_one_ne_zero, Ne, not_false_eq_true, if_true, false_or, Nat.add_sub_cancel,
      field_count ht (le_add_self.trans le) (Multiset.mem_map_of_mem _ (mem_range.2 hl))]
    obtain ⟨S, e, h⟩ : ∃ S, .replicate (R.count (sk_e t l)) (sk_e t l) + S = R ∧ ∀ p ∈ S, ∃ i < l, sk_e t i = p :=
      ⟨R.filter (¬sk_e t l = ·), by rw [← R.filter_eq, R.filter_add_not (Eq _)], fun p m => (Nat.exists_lt_succ_right.1 (hR p (Multiset.mem_filter.1 m).1)).resolve_right (Multiset.mem_filter.1 m).2⟩
    generalize R.count (sk_e t l) = n at *
    --> n : ℕ;  e : Multiset.replicate n (sk_e t l) + S = R  ⊢ (long)
    generalize sk_e t l = p at *
    --> p : ℕ;  e : Multiset.replicate n p + S = R  ⊢ (long)
    subst e
    --> le : B + a ::ₘ C + (Multiset.replicate n p + S) ≤ whole t
    --> hR : ∀ p_1 ∈ Multiset.replicate n p + S, ∃ i < l + 1, sk_e t i = p_1  ⊢ (long)
    rw [cuts_append, cuts_replicate, sum_mul, map_add, tally_replicate, Nat.add_sub_cancel_left]
    simp only [← tally_replicate (sk_wt t), ← map_add, ← tally_cons, Rep, Nat.cast_sum, sum_mul, sum_comm (s := range (sk_count t)), sum_eq_zero_iff]
    refine fun N => sum_congr rfl fun i m => ?_
    --> i : ℕ;  m : i ∈ range (n + 1)  ⊢ (long)
    replace N := N i m
    rw [mem_range_succ_iff] at m
    --> m : i ≤ n  ⊢ (long)
    have : sk_choose n i = n.choose i := by simp [sk_choose, sk_fact, Nat.choose_eq_factorial_div_factorial m]
    simp only [this, Nat.cast_mul, mul_assoc (n.choose i : ℂ), ← mul_sum, ← add_assoc, Multiset.cons_add a C]
    replace N := (mul_eq_zero.1 N).resolve_left (this ▸ (Nat.choose_pos m).ne')
    replace le : B + .replicate i p + a ::ₘ (C + .replicate (n - i) p) + S ≤ whole t := le.trans_eq' (by
      --> ⊢ B + a ::ₘ C + (Multiset.replicate n p + S) = B + Multiset.replicate i p + a ::ₘ (C + Multiset.replicate (n - i) p) + S
      conv_lhs => rw [← Nat.add_sub_cancel' m, Multiset.replicate_add]
      --> ⊢ B + a ::ₘ C + (Multiset.replicate i p + Multiset.replicate (n - i) p + S) = …
      rw [← Multiset.cons_add]; /-> ⊢ … = B + Multiset.replicate i p + (a ::ₘ C + Multiset.replicate (n - i) p) + S -/ abel)
    refine congrArg _ ?_
    split_ifs at N ⊢ with c
    --> c : ¬n = 0 ∧ (sk_alive t ((encode t) (B + Multiset.replicate i p)) ((tally (sk_wt t)) (a ::ₘ (C + Multiset.replicate (n - i) p))) ((encode t) S) (sk_a t l) = 0 ∨ sk_alive t ((encode t) (B + Multiset.replicate i p)) ((tally (sk_wt t)) (a ::ₘ (C + Multiset.replicate (n - i) p))) ((encode t) S) (sk_b t l) = 0)
    --> N : 0 = 0
    --> ⊢ (cuts S fun B' C' => peel z (B + Multiset.replicate i p + B') (a ::ₘ (C + Multiset.replicate (n - i) p + C'))) * (W b1 * W b2 * W b3) = ∑ x ∈ range (sk_count t), ↑0 * -∏ c ∈ range 4, W (sk_block (sk_first t + x) c)
    · rw [cuts_eq_zero]; /-> ⊢ 0 * (W b1 * W b2 * W b3) = ∑ x ∈ range (sk_count t), ↑0 * -∏ c ∈ range 4, W (sk_block (sk_first t + x) c) -/ · simp
      --> ⊢ ∀ (B_1 C_1 : Multiset ℕ), B_1 + C_1 = S → peel z (B + Multiset.replicate i p + B_1) (a ::ₘ (C + Multiset.replicate (n - i) p + C_1)) = 0
      rintro X Y rfl
      --> X Y : Multiset ℕ;  h : ∀ p ∈ X + Y, ∃ i < l, sk_e t i = p
      --> hR : ∀ p_1 ∈ Multiset.replicate n p + (X + Y), ∃ i < l + 1, sk_e t i = p_1
      --> le : B + Multiset.replicate i p + a ::ₘ (C + Multiset.replicate (n - i) p) + (X + Y) ≤ whole t
      --> c : ¬n = 0 ∧ (sk_alive t … … ((encode t) (X + Y)) (sk_a t l) = 0 ∨ sk_alive t … … ((encode t) (X + Y)) (sk_b t l) = 0)
      --> ⊢ peel z (B + Multiset.replicate i p + X) (a ::ₘ (C + Multiset.replicate (n - i) p + Y)) = 0
      rw [← Multiset.cons_add]
      --> ⊢ peel z (B + Multiset.replicate i p + X) (a ::ₘ (C + Multiset.replicate (n - i) p) + Y) = 0
      exact c.2.elim (alive_eq ht z0 hz le) (alive_eq ht z0 hz le)
    --> c : ¬(¬n = 0 ∧ (sk_alive t ((encode t) (B + Multiset.replicate i p)) ((tally (sk_wt t)) (a ::ₘ (C + Multiset.replicate (n - i) p))) ((encode t) S) (sk_a t l) = 0 ∨ sk_alive t ((encode t) (B + Multiset.replicate i p)) ((tally (sk_wt t)) (a ::ₘ (C + Multiset.replicate (n - i) p))) ((encode t) S) (sk_b t l) = 0))
    --> N : sk_split t 0 (sk_wt t a) r l ((encode t) (B + Multiset.replicate i p)) ((encode t) (C + Multiset.replicate (n - i) p)) ((encode t) S) b1 b2 b3 = 0
    --> ⊢ (cuts S fun B' C' => peel z (B + Multiset.replicate i p + B') (a ::ₘ (C + Multiset.replicate (n - i) p + C'))) * (W b1 * W b2 * W b3) = ∑ x ∈ range (sk_count t), ↑(sk_split t (x + 1) (sk_wt t a) r l ((encode t) (B + Multiset.replicate i p)) ((encode t) (C + Multiset.replicate (n - i) p)) ((encode t) S) b1 b2 b3) * -∏ c ∈ range 4, W (sk_block (sk_first t + x) c)
    simpa only [Multiset.cons_add] using ih (by omega) le h N

end

def graphVal (s : ℕ) (κ : ℕ → ℕ → Freq → ℂ) : ℂ :=
  dressed (bk_k s) (fun a b => κ (bk_site s a) (bk_site s b)) ((range (bk_k s)).1.map fun l => s(bk_a s l, bk_b s l))

def skelValue (t : ℕ) (κ : ℕ → ℕ → Freq → ℂ) : ℂ := cum (fun X => dressed (sk_k t) κ (X.map pairOf)) (whole t)

variable (hS : NumBkSkel.Facts) (hP : NumSkParts.Facts)
include hS hP

theorem prod_blocks {s} {w : ℕ → ℂ} (hi : i < sk_first sk_ns) (e : sk_graph i = s)
    (hw : ∀ X ≤ whole (sk_of s), w (encode (sk_of s) X) = dressed (sk_k (sk_of s)) κ (X.map pairOf)) : ∏ c ∈ range 4, w (sk_block i c) = graphVal s κ := by
  obtain ⟨hs, col, inj⟩ := e ▸ hP.2.1 i hi
  --> hs : s < bk_ns
  --> col : ∀ l < bk_k s, sk_col i (bk_a s l) < 4 ∧ sk_col i (bk_b s l) = sk_col i (bk_a s l)
  --> inj : ∀ u < bk_nv s, ∀ w < bk_nv s, u = w ∨ sk_col i u ≠ sk_col i w ∨ bk_site s u ≠ bk_site s w
  obtain ⟨-, -, k, -, -, le, -⟩ := hP.2.2.1 s hs
  --> k : sk_k (sk_of s) = bk_k s
  --> le : ∀ l < bk_k s, (∑ i ∈ range (bk_k s), if sk_pair s l = sk_pair s i then 1 else 0) ≤ ∑ i ∈ range (bk_k s), if sk_pair s l = sk_e (sk_of s) i then 1 else 0
  replace le : (range (bk_k s)).1.map (sk_pair s) ≤ whole (sk_of s) := Multiset.le_iff_count.2 fun x => not_lt.1 fun h => h.not_ge (by
    --> x : ℕ
    --> h : Multiset.count x (whole (sk_of s)) < Multiset.count x (Multiset.map (sk_pair s) (range (bk_k s)).val)
    --> ⊢ Multiset.count x (Multiset.map (sk_pair s) (range (bk_k s)).val) ≤ Multiset.count x (whole (sk_of s))
    obtain ⟨l, m, rfl⟩ := Multiset.mem_map.1 (Multiset.count_pos.1 h.pos)
    --> l : ℕ;  m : l ∈ (range (bk_k s)).val
    --> h : Multiset.count (sk_pair s l) (whole (sk_of s)) < Multiset.count (sk_pair s l) …
    --> ⊢ Multiset.count (sk_pair s l) … ≤ Multiset.count (sk_pair s l) (whole (sk_of s))
    simpa only [tally_count, whole, tally_map, k] using le l (mem_range.1 m))
  let L (q : ℕ → Prop) [DecidablePred q] := {l ∈ range (bk_k s) | q (sk_col i (bk_a s l))}.1.map fun l => s(bk_a s l, bk_b s l)
  have M (q) [DecidablePred q] {v} (h : ∃ p ∈ L q, v ∈ p) : v < bk_nv s ∧ q (sk_col i v) := by
    simp [L] at h
    --> h : ∃ a, (a < bk_k s ∧ q (sk_col i (bk_a s a))) ∧ (v = bk_a s a ∨ v = bk_b s a)
    obtain ⟨l, ⟨a, b⟩, rfl | rfl⟩ := h <;> have := (skel s hS hs).ends l a
    --> l : ℕ;  a : l < bk_k s;  b : q (sk_col i (bk_a s l))
    --> this : bk_b s l < bk_a s l ∧ bk_a s l < bk_nv s ∧ bk_site s (bk_a s l) ≠ bk_site s (bk_b s l)
    --> ⊢ bk_a s l < bk_nv s ∧ q (sk_col i (bk_a s l))
    exacts [⟨this.2.1, b⟩, ⟨by omega, (col l a).2 ▸ b⟩]
  suffices ∀ n, ∏ c ∈ range n, w (sk_block i c) = dressed (bk_k s) (fun a b => κ (bk_site s a) (bk_site s b)) (L (· < n)) by
    --> this : ∀ (n : ℕ), ∏ c ∈ range n, w (sk_block i c) = dressed (bk_k s) (fun a b => κ (bk_site s a) (bk_site s b)) (L fun x => x < n)
    rw [this]; /-> ⊢ dressed (bk_k s) (fun a b => κ (bk_site s a) (bk_site s b)) (L fun x => x < 4) = graphVal s κ -/ simp only [L, graphVal, filter_true_of_mem fun l m => (col l (mem_range.1 m)).1]
  intro n
  --> n : ℕ
  induction n with
  --> ⊢ ∏ c ∈ range 0, w (sk_block i c) = dressed (bk_k s) … (L fun x => x < 0)
  | zero => simp [L, dressed_zero]
  | succ n ih =>
    --> ih : ∏ c ∈ range n, w (sk_block i c) = dressed (bk_k s) (fun a b => κ (bk_site s a) (bk_site s b)) (L fun x => x < n)
    --> ⊢ ∏ c ∈ range (n + 1), w (sk_block i c) = dressed (bk_k s) … (L fun x => x < n + 1)
    have : L (· < n + 1) = L (· < n) + L (· = n) := by
      simp only [L, filter_val, ← Multiset.map_add]
      --> ⊢ Multiset.map (fun x => s(bk_a s x, bk_b s x)) (Multiset.filter (fun x => sk_col i (bk_a s x) < n + 1) (range (bk_k s)).val) = Multiset.map (fun x => s(bk_a s x, bk_b s x)) (Multiset.filter (fun x => sk_col i (bk_a s x) < n) (range (bk_k s)).val + Multiset.filter (fun x => sk_col i (bk_a s x) = n) (range (bk_k s)).val)
      rw [Multiset.filter_add_filter, (Multiset.filter_eq_nil (p := fun _ => _ ∧ _)).2 (by omega), add_zero]
      --> ⊢ … = Multiset.map (fun x => s(bk_a s x, bk_b s x)) (Multiset.filter (fun a => sk_col i (bk_a s a) < n ∨ sk_col i (bk_a s a) = n) (range (bk_k s)).val)
      simp only [Nat.lt_succ_iff_lt_or_eq]
    rw [prod_range_succ, ih, this, dressed_add fun v a b => (M (· < n) a).2.ne (M (· = n) b).2, sk_block, e, ← sum_filter, ← tally_map,
      hw _ ((Multiset.map_le_map (val_le_iff.2 (filter_subset ..))).trans le), k, ← dressed_map (P := L (· = n)) (bk_site s)]
    --> ⊢ dressed (bk_k s) … (L fun x => x < n) * dressed (bk_k s) κ (Multiset.map pairOf (Multiset.map (sk_pair s) {a ∈ range (bk_k s) | sk_col i (bk_a s a) = n}.val)) = dressed (bk_k s) (fun a b => κ (bk_site s a) (bk_site s b)) (L fun x => x < n) * dressed (bk_k s) κ (Multiset.map (Sym2.map (bk_site s)) (L fun x => x = n))
    · simp only [L, Multiset.map_map]
      refine congrArg _ (congrArg _ (Multiset.map_congr rfl fun l m => ?_))
      --> l : ℕ;  m : l ∈ {a ∈ range (bk_k s) | sk_col i (bk_a s a) = n}.val
      --> ⊢ (pairOf ∘ sk_pair s) l = ((fun x => Sym2.map (bk_site s) x) ∘ fun x => s(bk_a s x, bk_b s x)) l
      have S := skel s hS hs
      --> S : Skel s
      obtain ⟨a, b, -⟩ := S.ends l (mem_range.1 (mem_filter.1 m).1)
      --> a : bk_b s l < bk_a s l;  b : bk_a s l < bk_nv s
      have := S.site _ b; have := S.site _ (a.trans b); have := S.v_le
      --> this✝¹ : bk_site s (bk_a s l) < bk_v s;  this✝ : bk_site s (bk_b s l) < bk_v s;  this : bk_v s ≤ 9
      simp only [Function.comp, pairOf, Sym2.map_mk, Sym2.eq_iff, sk_pair]; omega
    --> ⊢ Set.InjOn (bk_site s) {v | ∃ p ∈ L fun x => x = n, v ∈ p}
    intro u a v b e
    --> u : ℕ;  a : u ∈ {v | ∃ p ∈ L fun x => x = n, v ∈ p};  v : ℕ
    --> b : v ∈ {v | ∃ p ∈ L fun x => x = n, v ∈ p};  e : bk_site s u = bk_site s v  ⊢ u = v
    replace a := M (· = n) a; replace b := M (· = n) b; have := inj u a.1 v b.1; /-> a : u < bk_nv s ∧ sk_col i u = n;  b : v < bk_nv s ∧ sk_col i v = n;  this : u = v ∨ sk_col i u ≠ sk_col i v ∨ bk_site s u ≠ bk_site s v -/ omega

theorem skelValue_eq (hT : NumSkList.Facts) (h : t < sk_ns) (c : sk_cut t = 0) : skelValue t κ / sk_facs t / sk_aut t =
    ∑ s ∈ range bk_ns with sk_of s = t, ((-1) ^ bk_odd s * (-1) ^ sk_cross s * bk_coef s / 8 : ℝ) * graphVal s κ := by
  have ht := frame hT h
  --> ht : Frame t
  obtain ⟨N, J⟩ := (hP.1 t h).neg_resolve_left c
  --> N : sk_weight t 0 = 0
  --> J : ∀ j < sk_count t, sk_first t + j < sk_first sk_ns ∧ sk_of (sk_graph (sk_first t + j)) = t
  obtain ⟨w, hw⟩ : ∃ w : ℕ → ℂ, ∀ X ≤ whole t, w (encode t X) = dressed (sk_k t) κ (X.map pairOf) :=
    ⟨fun x => dressed (sk_k t) κ ((Function.invFunOn (encode t) (.Iic (whole t)) x).map pairOf), fun X l => by
      --> X : Multiset ℕ;  l : X ≤ whole t
      --> ⊢ (fun x => dressed (sk_k t) κ (Multiset.map pairOf (Function.invFunOn (⇑(encode t)) (Set.Iic (whole t)) x))) ((encode t) X) = dressed (sk_k t) κ (Multiset.map pairOf X)
      simp only [Set.InjOn.leftInvOn_invFunOn (s := .Iic _) (fun _ a _ b => (encode_inj ht a b).1) l]⟩
  have e : whole t = sk_e t (sk_k t - 1) ::ₘ (range (sk_k t - 1)).1.map (sk_e t) := by
    rw [whole, ← Nat.sub_add_cancel ht.k_pos]; /-> ⊢ Multiset.map (sk_e t) (range (sk_k t - Nat.succ 0 + Nat.succ 0)).val = sk_e t (sk_k t - Nat.succ 0 + Nat.succ 0 - 1) ::ₘ Multiset.map (sk_e t) (range (sk_k t - Nat.succ 0 + Nat.succ 0 - 1)).val -/ simp
  have := split_eq ht (B := 0) (C := 0) (R := (range (sk_k t - 1)).1.map (sk_e t)) dressed_zero (fun X => dressed_supp (κ := κ) (X := X) ht.k_pos) (W := fun x => (if x = 0 then 1 else -1) * w x)
    (fun X l => by simp [hw X l, ← encode_inj ht l (Y := 0)]) (sk_e t (sk_k t - 1)) 3 _ 0 0 0 le_rfl (by simp [e]) (by simpa using fun l h => ⟨l, by omega, rfl⟩)
  simp only [tally_map, map_zero, ← sk_weight.eq_1, zero_add, Multiset.cons_add, show w 0 = 1 from (hw 0 (by simp)).trans dressed_zero, if_true, mul_one] at this
  --> this : Rep (sk_count t) (fun j => -∏ c ∈ range 4, (if sk_block (sk_first t + j) c = 0 then 1 else -1) * w (sk_block (sk_first t + j) c)) (cuts (Multiset.map (sk_e t) (range (sk_k t - 1)).val) fun X Y => peel (fun X => dressed (sk_k t) κ (Multiset.map pairOf X)) X (sk_e t (sk_k t - 1) ::ₘ Y)) fun x => sk_weight t x
  rw [cum_peel dressed_zero, ← e] at this
  --> this : Rep (sk_count t) … (cum … (whole t)) fun x => sk_weight t x
  rw [skelValue, this N, ← sum_fiberwise_of_maps_to fun j m => mem_range.2 (hP.2.1 _ (J j (mem_range.1 m)).1).1, sum_div, sum_div, sum_filter]
  --> ⊢ ∑ i ∈ range bk_ns, (∑ i ∈ range (sk_count t) with sk_graph (sk_first t + i) = i, ↑((fun x => sk_weight t x) (i + 1)) * (fun j => -∏ c ∈ range 4, (if sk_block (sk_first t + j) c = 0 then 1 else -1) * w (sk_block (sk_first t + j) c)) i) / ↑(sk_facs t) / ↑(sk_aut t) = ∑ a ∈ range bk_ns, if sk_of a = t then ↑((-1) ^ bk_odd a * (-1) ^ sk_cross a * bk_coef a / 8) * graphVal a κ else 0
  refine sum_congr rfl fun s m => ?_
  --> s : ℕ;  m : s ∈ range bk_ns
  --> ⊢ (∑ i ∈ range (sk_count t) with sk_graph (sk_first t + i) = s, …) / ↑(sk_facs t) / ↑(sk_aut t) = if sk_of s = t then ↑((-1) ^ bk_odd s * (-1) ^ sk_cross s * bk_coef s / 8) * graphVal s κ else 0
  split_ifs with o
  swap; /-> o : ¬sk_of s = t  ⊢ (∑ i ∈ range (sk_count t) with sk_graph (sk_first t + i) = s, ↑((fun x => sk_weight t x) (i + 1)) * (fun j => -∏ c ∈ range 4, (if sk_block (sk_first t + j) c = 0 then 1 else -1) * w (sk_block (sk_first t + j) c)) i) / ↑(sk_facs t) / ↑(sk_aut t) = 0 -/ · rw [filter_false_of_mem fun j m e => o ((congrArg sk_of e).symm.trans (J j (mem_range.1 m)).2)]; /-> ⊢ (∑ i ∈ ∅, …) / ↑(sk_facs t) / ↑(sk_aut t) = 0 -/ simp
  --> o : sk_of s = t
  --> ⊢ (∑ i ∈ range (sk_count t) with sk_graph (sk_first t + i) = s, ↑((fun x => sk_weight t x) (i + 1)) * (fun j => -∏ c ∈ range 4, (if sk_block (sk_first t + j) c = 0 then 1 else -1) * w (sk_block (sk_first t + j) c)) i) / ↑(sk_facs t) / ↑(sk_aut t) = ↑((-1) ^ bk_odd s * (-1) ^ sk_cross s * bk_coef s / 8) * graphVal s κ
  subst o
  --> h : sk_of s < sk_ns;  c : sk_cut (sk_of s) = 0;  ht : Frame (sk_of s);  N : sk_weight (sk_of s) 0 = 0
  --> J : ∀ j < sk_count (sk_of s), sk_first (sk_of s) + j < sk_first sk_ns ∧ sk_of (sk_graph (sk_first (sk_of s) + j)) = sk_of s
  --> hw : ∀ X ≤ whole (sk_of s), w ((encode (sk_of s)) X) = dressed (sk_k (sk_of s)) κ (Multiset.map pairOf X)
  --> e : whole (sk_of s) = sk_e (sk_of s) (sk_k (sk_of s) - 1) ::ₘ Multiset.map (sk_e (sk_of s)) (range (sk_k (sk_of s) - 1)).val
  --> this : Rep (sk_count (sk_of s)) (fun j => -∏ c ∈ range 4, (if sk_block (sk_first (sk_of s) + j) c = 0 then 1 else -1) * w (sk_block (sk_first (sk_of s) + j) c)) (cum (fun X => dressed (sk_k (sk_of s)) κ (Multiset.map pairOf X)) (whole (sk_of s))) fun x => sk_weight (sk_of s) x
  --> ⊢ (∑ i ∈ range (sk_count (sk_of s)) with sk_graph (sk_first (sk_of s) + i) = s, ↑((fun x => sk_weight (sk_of s) x) (i + 1)) * (fun j => -∏ c ∈ range 4, (if sk_block (sk_first (sk_of s) + j) c = 0 then 1 else -1) * w (sk_block (sk_first (sk_of s) + j) c)) i) / ↑(sk_facs (sk_of s)) / ↑(sk_aut (sk_of s)) = …
  obtain ⟨-, -, -, -, d, -, e⟩ := hP.2.2.1 s (mem_range.1 m)
  --> d : bk_den s ≠ 0
  --> e : (∑ j ∈ range (sk_count (sk_of s)), if sk_graph (sk_first (sk_of s) + j) = s then ↑(sk_weight (sk_of s) (j + 1)) * sk_sign (sk_first (sk_of s) + j) else 0) * 8 * ↑(bk_den s) = (-1) ^ bk_odd s * (-1) ^ sk_cross s * ↑(bk_num s) * ↑(sk_facs (sk_of s)) * ↑(sk_aut (sk_of s))
  rw [sum_congr rfl (g := fun j => (sk_weight (sk_of s) (j + 1) * sk_sign (sk_first (sk_of s) + j) : ℝ) * graphVal s κ), ← sum_mul, ← Complex.ofReal_sum,
    sum_filter, eq_div_of_mul_eq (by simp) (eq_div_of_mul_eq (by simpa) e), bk_coef]
  --> ⊢ ↑((-1) ^ bk_odd s * (-1) ^ sk_cross s * ↑(bk_num s) * ↑(sk_facs (sk_of s)) * ↑(sk_aut (sk_of s)) / ↑(bk_den s) / 8) * graphVal s κ / ↑(sk_facs (sk_of s)) / ↑(sk_aut (sk_of s)) = ↑((-1) ^ bk_odd s * (-1) ^ sk_cross s * (↑(bk_num s) / ↑(bk_den s)) / 8) * graphVal s κ
  · have : (sk_facs (sk_of s) : ℂ) ≠ 0 := Nat.cast_ne_zero.2 (by unfold sk_facs sk_fact; /-> ⊢ ∏ u ∈ range (sk_v (sk_of s)), ∏ w ∈ range u, ∏ i ∈ range (sk_mult (sk_of s) u w), (i + 1) ≠ 0 -/ positivity)
    have : (sk_aut (sk_of s) : ℂ) ≠ 0 := Nat.cast_ne_zero.2 fun e => by simpa [e] using ht.aut
    push_cast; /-> ⊢ … / 8 * graphVal s κ / ↑(sk_facs (sk_of s)) / ↑(sk_aut (sk_of s)) = … / 8 * graphVal s κ -/ field
  --> ⊢ ∀ x ∈ {i ∈ range (sk_count (sk_of s)) | …}, ↑((fun x => sk_weight (sk_of s) x) (x + 1)) * … x = ↑(↑(sk_weight (sk_of s) (x + 1)) * sk_sign (sk_first (sk_of s) + x)) * graphVal s κ
  intro j m
  --> j : ℕ;  m : j ∈ {i ∈ range (sk_count (sk_of s)) | sk_graph (sk_first (sk_of s) + i) = s}
  --> ⊢ ↑((fun x => sk_weight (sk_of s) x) (j + 1)) * … j = ↑(↑(sk_weight (sk_of s) (j + 1)) * sk_sign (sk_first (sk_of s) + j)) * graphVal s κ
  simp only [prod_mul_distrib, prod_blocks hS hP (J j (mem_range.1 (mem_filter.1 m).1)).1 (mem_filter.1 m).2 hw]
  --> ⊢ ↑(sk_weight (sk_of s) (j + 1)) * -((∏ x ∈ range 4, if sk_block (sk_first (sk_of s) + j) x = 0 then 1 else -1) * graphVal s κ) = …
  simp [sk_sign, apply_ite Complex.ofReal, mul_assoc]

end
end Hub.Bulk.Th
end

section -- Hub.Bulk.Orbit
/-! Grouping the graphs by their skeletons. -/

namespace Hub.Bulk.Th
noncomputable section
open Hub.Graph Finset Numerics Function

variable {V : Type} {n k s : ℕ} {φ : Multiset (Edge Vec) → ℂ} {P : Multiset (Sym2 Vec)} {y : ℕ → Vec}

def facs (P : Multiset (Sym2 Vec)) : ℕ := ∏ p ∈ P.toFinset, (P.count p).factorial

theorem ex_dress (B) (w : _ → ℂ) :
    ex (inside B) k (fun G => w (G.map ends) * φ G) = ∑ P ∈ ((inside B).image ends).sym k, w P.1 * (dress φ P.1 / facs P.1) := by
  have a : ∑ p ∈ (inside B).image ends, four p = ∑ e ∈ inside B, .single {e} 1 := sum_image' _ fun ⟨_, a, b⟩ h => by
    --> x✝ : Edge Vec;  spin✝ : Fin 2;  a b : Vec;  h : { spin := spin✝, src := a, dst := b } ∈ inside B
    --> ⊢ four (ends { spin := spin✝, src := a, dst := b }) = ∑ j ∈ inside B with ends j = ends { spin := spin✝, src := a, dst := b }, AddMonoidAlgebra.single {j} 1
    simp only [mem_inside] at h
    --> h : a ∈ B ∧ b ∈ B ∧ b - a ∈ reach
    rw [ends, four, Sym2.lift_mk]; dsimp only
    --> ⊢ ∑ c, AddMonoidAlgebra.single {edgeOf (↑c) a b} 1 = ∑ j ∈ inside B with ends j = s(a, b), AddMonoidAlgebra.single {j} 1
    have n := sub_ne_zero.1 (mem_reach.1 h.2.2).1
    --> n : b ≠ a
    refine sum_nbij (fun c : Fin 4 => edgeOf c a b) (fun c _ => mem_filter.2 ⟨?_, ends_edgeOf ..⟩) (fun c _ d _ => ?_)
      (fun ⟨s, _, _⟩ e => ?_) fun _ _ => rfl
    --> c : Fin 4;  x✝ : c ∈ univ  ⊢ edgeOf (↑c) a b ∈ inside B
    · unfold edgeOf; /-> ⊢ { spin := Fin.ofNat 2 (↑c + ↑c / 2), src := if ↑c % 2 = 0 then a else b, dst := if ↑c % 2 = 0 then b else a } ∈ inside B -/ split <;> simp [mem_inside, h, ← neg_mem_reach (x := a - b)]
    --> c : Fin 4;  x✝¹ : c ∈ ↑univ;  d : Fin 4;  x✝ : d ∈ ↑univ
    --> ⊢ (fun c => edgeOf (↑c) a b) c = (fun c => edgeOf (↑c) a b) d → c = d
    · fin_cases c <;> fin_cases d <;> simp [edgeOf, n]
    --> s : Fin 2;  e : { spin := s, src := src✝, dst := dst✝ } ∈ ↑({j ∈ inside B | ends j = s(a, b)})
    --> ⊢ { spin := s, src := src✝, dst := dst✝ } ∈ (fun c => edgeOf (↑c) a b) '' ↑univ
    have := Sym2.eq_iff.1 (mem_filter.1 e).2
    --> this : { spin := s, src := src✝, dst := dst✝ }.src = a ∧ { spin := s, src := src✝, dst := dst✝ }.dst = b ∨ { spin := s, src := src✝, dst := dst✝ }.src = b ∧ { spin := s, src := src✝, dst := dst✝ }.dst = a
    clear * - this
    fin_cases s <;> simp [Fin.exists_fin_succ, edgeOf] <;> grind
  have b (l : List (Edge Vec)) : (l.map fun e => AddMonoidAlgebra.single {e} (1 : ℂ)).prod = .single (l : Multiset _) 1 := by
    induction l <;> simp [AddMonoidAlgebra.one_def, *]
  --> b : ∀ (l : List (Edge Vec)), (List.map (fun e => AddMonoidAlgebra.single {e} 1) l).prod = AddMonoidAlgebra.single (↑l) 1
  have c := congr((AddMonoidAlgebra.basis _ ℂ).constr ℂ (fun G => w (G.map ends) * φ G) ($a ^ k))
  --> c : (((AddMonoidAlgebra.basis (Multiset (Edge Vec)) ℂ).constr ℂ) fun G => w (Multiset.map ends G) * φ G) ((∑ p ∈ image ends (inside B), four p) ^ k) = (((AddMonoidAlgebra.basis (Multiset (Edge Vec)) ℂ).constr ℂ) fun G => w (Multiset.map ends G) * φ G) ((∑ e ∈ inside B, AddMonoidAlgebra.single {e} 1) ^ k)
  rw [Finset.sum_pow, ← sum_lists_prod] at c
  --> c : … (∑ k_1 ∈ (image ends (inside B)).sym k, ↑(↑k_1).countPerms * (Multiset.map (fun p => four p) ↑k_1).prod) = … (∑ l ∈ lists (inside B) k, (List.map (fun e => AddMonoidAlgebra.single {e} 1) l).prod)
  simp only [b, map_sum, constr_single, ← nsmul_eq_mul, map_nsmul] at c
  --> c : ∑ x ∈ (image ends (inside B)).sym k, (↑x).countPerms • … (Multiset.map (fun p => four p) ↑x).prod = ∑ x ∈ lists (inside B) k, w (Multiset.map ends ↑x) * φ ↑x
  rw [ex, ← c, sum_div]
  --> ⊢ ∑ i ∈ (image ends (inside B)).sym k, (↑i).countPerms • (((AddMonoidAlgebra.basis (Multiset (Edge Vec)) ℂ).constr ℂ) …) (Multiset.map (fun p => four p) ↑i).prod / ↑k.factorial = …
  refine sum_congr rfl fun ⟨P, e⟩ _ => ?_
  --> x✝¹ : Sym (Sym2 Vec) k;  P : Multiset (Sym2 Vec);  e : P.card = k
  --> x✝ : ⟨P, e⟩ ∈ (image ends (inside B)).sym k
  --> ⊢ (↑⟨P, e⟩).countPerms • … (Multiset.map (fun p => four p) ↑⟨P, e⟩).prod / ↑k.factorial = w ↑⟨P, e⟩ * (dress φ ↑⟨P, e⟩ / ↑(facs ↑⟨P, e⟩))
  have m : facs P * P.countPerms = k.factorial := (Nat.multinomial_spec ..).trans (by simp [e])
  rw [← m, ← dress, nsmul_eq_mul, mul_comm, Nat.cast_mul, ← mul_div_assoc,
    mul_div_mul_right _ _ (Nat.cast_ne_zero.2 (right_ne_zero_of_mul (m ▸ k.factorial_ne_zero)))]
  --> ⊢ dress (fun G => w (Multiset.map ends G) * φ G) ↑⟨P, e⟩ / ↑(facs P) = w ↑⟨P, e⟩ * dress φ ↑⟨P, e⟩ / ↑(facs ↑⟨P, e⟩)
  obtain ⟨n, a, b, rfl⟩ := exists_bag P
  --> n : ℕ;  a b : Fin n → Vec;  e : (bag fun l => s(a l, b l)).card = k
  --> x✝ : ⟨bag fun l => s(a l, b l), e⟩ ∈ (image ends (inside B)).sym k
  --> m : facs (bag fun l => s(a l, b l)) * (bag fun l => s(a l, b l)).countPerms = k.factorial
  --> ⊢ dress … ↑⟨bag fun l => s(a l, b l), e⟩ / ↑(facs (bag fun l => s(a l, b l))) = w ↑⟨bag fun l => s(a l, b l), e⟩ * dress φ ↑⟨bag fun l => s(a l, b l), e⟩ / ↑(facs ↑⟨bag fun l => s(a l, b l), e⟩)
  simp only [dress_bag, map_bag, ends_edgeOf, mul_sum]

def sites (P : Multiset (Sym2 Vec)) : Finset Vec := P.toFinset.biUnion Sym2.toFinset

theorem mem_sites {v} : v ∈ sites P ↔ ∃ p ∈ P, v ∈ p := by simp [sites]

structure Nice (P : Multiset (Sym2 Vec)) : Prop where
  deg : ∀ v ∈ sites P, ∃ d, P.countP (v ∈ ·) = 2 * (d + 2)
  near : ∀ a b, s(a, b) ∈ P → b - a ∈ reach
  conn : ∀ q : Vec → Prop, (∀ a b, s(a, b) ∈ P → q a → q b) → ∀ a ∈ sites P, ∀ b ∈ sites P, q a → q b

abbrev ursell (k : ℕ) := cum (latticeValue (model.K md_z) (f₁ k))

theorem ursell_supp (hk : 0 < k) {G} (h : ursell k G ≠ 0) : (∀ v, (G.map ends).countP (v ∈ ·) = 2 * G.countP (·.src = v)) ∧ Nice (G.map ends) := by
  have b := cum_supp latticeValue_zero (fun G => ∀ v, G.countP (·.dst = v) = G.countP (·.src = v) ∧ G.countP (·.src = v) ≠ 1) (fun G h v => by
    --> h✝ : ursell k G✝ ≠ 0;  h : latticeValue (model.K ↑md_z) (f₁ k) G ≠ 0;  v : Vec
    --> ⊢ Multiset.countP (fun x => x.dst = v) G = … ∧ Multiset.countP (fun x => x.src = v) G ≠ 1
    rw [Z_lattice (f₁_antisym _)] at h
    --> h : Z (f₁ k) (Multiset.map (fun e => (e, model.K (↑md_z) (e.dst - e.src))) G) ≠ 0
    obtain ⟨a, _, -, _, -, -, b⟩ := Z_supp hk h v
    --> a : Multiset.countP (fun x => x.dst = v) (Multiset.map (fun x => x.1) (Multiset.map (fun e => (e, model.K (↑md_z) (e.dst - e.src))) G)) = Multiset.countP (fun x => x.src = v) (Multiset.map (fun x => x.1) (Multiset.map (fun e => (e, model.K (↑md_z) (e.dst - e.src))) G))
    --> b : Multiset.countP (fun x => x.src = v) (Multiset.map (fun x => x.1) (Multiset.map (fun e => (e, model.K (↑md_z) (e.dst - e.src))) G)) = 0 ∨ 2 ≤ Multiset.countP (fun x => x.src = v) (Multiset.map (fun x => x.1) (Multiset.map (fun e => (e, model.K (↑md_z) (e.dst - e.src))) G)) ∧ k ≤ bk_lim w✝¹ w✝
    simp only [Multiset.map_map, comp, Multiset.map_id'] at a b; /-> a : Multiset.countP (fun x => x.dst = v) G = Multiset.countP (fun x => x.src = v) G;  b : Multiset.countP (fun x => x.src = v) G = 0 ∨ 2 ≤ Multiset.countP (fun x => x.src = v) G ∧ k ≤ bk_lim w✝¹ w✝ -/ omega)
    (fun _ _ a b v => by have := a v; have := b v; simp only [Multiset.countP_add]; omega) h
  --> b : ∀ (v : Vec), Multiset.countP (fun x => x.dst = v) G = Multiset.countP (fun x => x.src = v) G ∧ Multiset.countP (fun x => x.src = v) G ≠ 1
  have r := cum_supp latticeValue_zero (∀ e ∈ ·, e.dst - e.src ∈ reach) (fun G h e he => by
    --> h✝ : ursell k G✝ ≠ 0
    --> b : ∀ (v : Vec), Multiset.countP (fun x => x.dst = v) G✝ = Multiset.countP (fun x => x.src = v) G✝ ∧ Multiset.countP (fun x => x.src = v) G✝ ≠ 1
    --> h : latticeValue (model.K ↑md_z) (f₁ k) G ≠ 0;  e : Edge Vec;  he : e ∈ G  ⊢ e.dst - e.src ∈ reach
    contrapose! h
    --> h : e.dst - e.src ∉ reach  ⊢ latticeValue (model.K ↑md_z) (f₁ k) G = 0
    have (n : _) : model.K md_z (e.dst - e.src) n = 0 :=
      (eq_or_ne (e.dst - e.src) 0).elim (· ▸ Model.K_zero ..) (Model.realSpace_off_reach (Model.natDegree_poly ..) · h)
    obtain ⟨G, rfl⟩ := Multiset.exists_cons_of_mem he
    --> he : e ∈ e ::ₘ G  ⊢ latticeValue (model.K ↑md_z) (f₁ k) (e ::ₘ G) = 0
    rw [← G.coe_toList, Multiset.cons_coe, latticeValue_coe (f₁_antisym _)]
    --> ⊢ graphValue (fun x => f₁ k) (List.map (fun e => (e, model.K (↑md_z) (e.dst - e.src))) (e :: G.toList)) = 0
    simp [graphValue_eq, integ, this]) (by simp +contextual [or_imp]) h
  --> r : ∀ e ∈ G, e.dst - e.src ∈ reach
  have d (v) : (G.map ends).countP (v ∈ ·) = 2 * G.countP (·.src = v) := by
    rw [two_mul]; nth_rw 1 [← (b v).1]
    --> ⊢ … = Multiset.countP (fun x => x.dst = v) G + …
    replace r (e h) := sub_ne_zero.1 (mem_reach.1 (r e h)).1
    --> r : ∀ e ∈ G, e.dst ≠ e.src
    clear * - r
    induction G using Multiset.induction <;> simp_all [Multiset.countP_cons, ends]; grind
  have m {v} : v ∈ sites (G.map ends) ↔ ∃ e ∈ G, v = e.src ∨ v = e.dst := by simp [mem_sites, ends]
  refine ⟨d, fun v hv => ⟨G.countP (·.src = v) - 2, ?_⟩, fun a b h => ?_, fun q hq a ha b hb qa => by_contra fun qb => h ?_⟩
  --> v : Vec;  hv : v ∈ sites (Multiset.map ends G)
  --> ⊢ Multiset.countP (fun x => v ∈ x) (Multiset.map ends G) = 2 * (Multiset.countP (fun x => x.src = v) G - 2 + 2)
  · have := Multiset.countP_pos.2 (mem_sites.1 hv); have := d v; have := b v; /-> this✝¹ : 0 < Multiset.countP (fun a => v ∈ a) (Multiset.map ends G);  this✝ : Multiset.countP (fun x => v ∈ x) (Multiset.map ends G) = 2 * Multiset.countP (fun x => x.src = v) G;  this : Multiset.countP (fun x => x.dst = v) G = Multiset.countP (fun x => x.src = v) G ∧ Multiset.countP (fun x => x.src = v) G ≠ 1 -/ omega
  --> a b : Vec;  h : s(a, b) ∈ Multiset.map ends G  ⊢ b - a ∈ reach
  · obtain ⟨e, he, h⟩ := Multiset.mem_map.1 h
    --> e : Edge Vec;  he : e ∈ G;  h : ends e = s(a, b)
    obtain ⟨rfl, rfl⟩ | ⟨rfl, rfl⟩ := Sym2.eq_iff.1 h
    --> b : ∀ (v : Vec), Multiset.countP (fun x => x.dst = v) G = Multiset.countP (fun x => x.src = v) G ∧ Multiset.countP (fun x => x.src = v) G ≠ 1
    --> h✝ : s(e.src, e.dst) ∈ Multiset.map ends G;  h : ends e = s(e.src, e.dst)  ⊢ e.dst - e.src ∈ reach
    exacts [r e he, neg_mem_reach.1 (by simp [r e he])]
  --> q : Vec → Prop;  hq : ∀ (a b : Vec), s(a, b) ∈ Multiset.map ends G → q a → q b;  a : Vec
  --> ha : a ∈ sites (Multiset.map ends G);  b : Vec;  hb : b ∈ sites (Multiset.map ends G);  qa : q a
  --> qb : ¬q b  ⊢ ursell k G = 0
  classical
  replace hq (e) (he : e ∈ G) : q e.src ↔ q e.dst := have := G.mem_map_of_mem ends he; ⟨hq _ _ this, hq _ _ (Sym2.eq_swap ▸ this)⟩
  obtain ⟨e, he, ha⟩ := m.1 ha
  --> e : Edge Vec;  he : e ∈ G;  ha : a = e.src ∨ a = e.dst
  obtain ⟨e', he', hb⟩ := m.1 hb
  --> e' : Edge Vec;  he' : e' ∈ G;  hb : b = e'.src ∨ b = e'.dst
  clear * - hq qa qb he he' ha hb
  obtain ⟨A, hA⟩ := Multiset.exists_cons_of_mem (Multiset.mem_filter_of_mem (p := (q ·.src)) he (by grind))
  --> A : Multiset (Edge Vec);  hA : Multiset.filter (fun x => q x.src) G = e ::ₘ A
  rw [← G.filter_add_not (q ·.src), hA, Multiset.cons_add]
  --> ⊢ ursell k (e ::ₘ (A + Multiset.filter (fun a => ¬q a.src) G)) = 0
  refine cum_add latticeValue_zero _ (by rw [Ne, Multiset.filter_eq_nil]; grind) fun B l C r => latticeValue_add (f₁_antisym _) ?_
  --> B : Multiset (Edge Vec);  l : B ≤ e ::ₘ A;  C : Multiset (Edge Vec)
  --> r : C ≤ Multiset.filter (fun a => ¬q a.src) G  ⊢ Disjoint (verts B) (verts C)
  replace l := Multiset.subset_of_le (hA ▸ l); replace r := Multiset.subset_of_le r
  --> l : B ⊆ Multiset.filter (fun x => q x.src) G;  r : C ⊆ Multiset.filter (fun a => ¬q a.src) G
  simp only [disjoint_left, mem_verts, Multiset.subset_iff, Multiset.mem_filter] at l r ⊢
  --> l : ∀ ⦃x : Edge Vec⦄, x ∈ B → x ∈ G ∧ q x.src;  r : ∀ ⦃x : Edge Vec⦄, x ∈ C → x ∈ G ∧ ¬q x.src
  --> ⊢ ∀ ⦃a : Vec⦄, (∃ e ∈ B, e.src = a ∨ e.dst = a) → ¬∃ e ∈ C, e.src = a ∨ e.dst = a
  grind

theorem dress_nice (hk : 0 < k) (h : dress (ursell k) P ≠ 0) : Nice P := by
  obtain ⟨n, a, b, rfl⟩ := exists_bag P
  --> n : ℕ;  a b : Fin n → Vec;  h : dress (ursell k) (bag fun l => s(a l, b l)) ≠ 0
  --> ⊢ Nice (bag fun l => s(a l, b l))
  obtain ⟨c, -, h⟩ := exists_ne_zero_of_sum_ne_zero (dress_bag a b ▸ h)
  --> c : Fin n → Fin 4;  h : ursell k (bag fun l => edgeOf (↑(c l)) (a l) (b l)) ≠ 0
  simpa only [map_bag, ends_edgeOf] using (ursell_supp hk h).2

theorem Nice.ne (h : Nice P) (a b) (m : s(a, b) ∈ P) : b ≠ a := sub_ne_zero.1 (mem_reach.1 (h.near a b m)).1

theorem Nice.close (h : Nice P) (c : #(sites P) ≤ 9) (a b : sites P) (i) : b.1 i - a.1 i ≤ 504 := by
  contrapose! c
  --> c : 504 < ↑b i - ↑a i  ⊢ 9 < #(sites P)
  let φ (w : Vec) := (w i - a.1 i + 62).toNat / 63
  refine card_le_card_of_surjOn (t := range 10) φ fun j hj => by_contra fun n => ?_
  --> j : ℕ;  hj : j ∈ ↑(range 10);  n : j ∉ φ '' ↑(sites P)  ⊢ False
  replace n (w) (hw : w ∈ sites P) : φ w ≠ j := fun e => n ⟨w, hw, e⟩
  have := h.conn (φ · < j) (fun u w m => ?_) a a.2 b b.2 (by have := n a a.2; simp only [φ] at *; /-> n : ∀ w ∈ sites P, (w i - ↑a i + 62).toNat / 63 ≠ j;  this : (↑a i - ↑a i + 62).toNat / 63 ≠ j  ⊢ (↑a i - ↑a i + 62).toNat / 63 < j -/ omega)
  --> this : φ ↑b < j
  · simp only [φ, mem_coe, mem_range] at *; /-> n : ∀ w ∈ sites P, (w i - ↑a i + 62).toNat / 63 ≠ j;  this : (↑b i - ↑a i + 62).toNat / 63 < j;  hj : j < 10 -/ omega
  --> u w : Vec;  m : s(u, w) ∈ P  ⊢ φ u < j → φ w < j
  have := abs_le.1 ((mem_reach.1 (h.near u w m)).2 i)
  --> this : -63 ≤ (w - u) i ∧ (w - u) i ≤ 63
  have := n w (mem_sites.2 ⟨_, m, by simp⟩)
  --> this : φ w ≠ j
  simp only [φ, Pi.sub_apply] at *; /-> n : ∀ w ∈ sites P, (w i - ↑a i + 62).toNat / 63 ≠ j;  this✝ : -63 ≤ w i - u i ∧ w i - u i ≤ 63;  this : (w i - ↑a i + 62).toNat / 63 ≠ j  ⊢ (u i - ↑a i + 62).toNat / 63 < j → (w i - ↑a i + 62).toNat / 63 < j -/ omega

theorem handshake [DecidableEq V] {P : Multiset (Sym2 V)} {S : Finset V} (h : ∀ a b, s(a, b) ∈ P → b ≠ a ∧ a ∈ S) :
    ∑ u ∈ S, P.countP (u ∈ ·) = 2 * P.card ∧ ∀ u, ∑ w ∈ S, P.count s(u, w) = P.countP (u ∈ ·) := by
  induction P using Multiset.induction with
  --> h : ∀ (a b : V), s(a, b) ∈ 0 → b ≠ a ∧ a ∈ S
  --> ⊢ ∑ u ∈ S, Multiset.countP (fun x => u ∈ x) 0 = 2 * Multiset.card 0 ∧ ∀ (u : V), ∑ w ∈ S, Multiset.count s(u, w) 0 = Multiset.countP (fun x => u ∈ x) 0
  | empty => simp
  | cons p P ih =>
    --> p : Sym2 V
    --> ih : (∀ (a b : V), s(a, b) ∈ P → b ≠ a ∧ a ∈ S) → ∑ u ∈ S, Multiset.countP (fun x => u ∈ x) P = 2 * P.card ∧ ∀ (u : V), ∑ w ∈ S, Multiset.count s(u, w) P = Multiset.countP (fun x => u ∈ x) P
    --> h : ∀ (a b : V), s(a, b) ∈ p ::ₘ P → b ≠ a ∧ a ∈ S
    --> ⊢ ∑ u ∈ S, Multiset.countP (fun x => u ∈ x) (p ::ₘ P) = 2 * (p ::ₘ P).card ∧ ∀ (u : V), ∑ w ∈ S, Multiset.count s(u, w) (p ::ₘ P) = Multiset.countP (fun x => u ∈ x) (p ::ₘ P)
    cases p with | _ a b
    --> a b : V;  h : ∀ (a_1 b_1 : V), s(a_1, b_1) ∈ s(a, b) ::ₘ P → b_1 ≠ a_1 ∧ a_1 ∈ S
    --> ⊢ ∑ u ∈ S, Multiset.countP (fun x => u ∈ x) (s(a, b) ::ₘ P) = 2 * (s(a, b) ::ₘ P).card ∧ ∀ (u : V), ∑ w ∈ S, Multiset.count s(u, w) (s(a, b) ::ₘ P) = Multiset.countP (fun x => u ∈ x) (s(a, b) ::ₘ P)
    have x := h a b (by simp); have y := h b a (by simp)
    --> x : b ≠ a ∧ a ∈ S;  y : a ≠ b ∧ b ∈ S
    simp [Multiset.countP_cons, Multiset.count_cons, sum_add_distrib, ih fun a b m => h a b (by simp [m]), mul_add, filter_or, filter_eq', x, y]
    --> ⊢ ∀ (u : V), #({a_1 ∈ S | u = a ∧ a_1 = b} ∪ {a_1 ∈ S | u = b ∧ a_1 = a}) = if u = a ∨ u = b then 1 else 0
    intro u
    --> u : V
    by_cases e : u = a <;> by_cases f : u = b <;> simp [e, f, filter_eq', x, y]

def placed (s : ℕ) (y : ℕ → V) : Multiset (Sym2 V) := bag fun l : Fin (sk_k s) => s(y (sk_a s l), y (sk_b s l))

theorem countP_bag {α} (g : Fin n → α) (p) [DecidablePred p] : (bag g).countP p = ∑ l, if p (g l) then 1 else 0 :=
  (map_sum (Multiset.countPAddMonoidHom p) ..).trans (sum_congr rfl fun _ _ => (Multiset.countP_cons p _ 0).trans (zero_add _))

abbrev Inj (s : ℕ) (y : ℕ → Vec) : Prop := ∀ u < sk_v s, ∀ w < sk_v s, y u = y w ↔ u = w

theorem inj_places (h : y ∈ places (sk_v s)) (z) : Inj s (y · - z) := fun u hu w hw => by
  --> ⊢ (fun x => y x - z) u = (fun x => y x - z) w ↔ u = w
  have := (mem_filter.1 h).2
  --> this : ∀ u < sk_v s, ∀ w < u, y w ≠ y u
  rw [sub_left_inj]; clear h; /-> ⊢ y u = y w ↔ u = w -/ grind

section
variable (hs : Frame s)
include hs

theorem sites_placed {v} : v ∈ sites (placed s y) ↔ ∃ u < sk_v s, y u = v := by
  have := hs.ends
  --> this : ∀ l < sk_k s, sk_a s l < sk_v s ∧ sk_b s l < sk_v s ∧ sk_a s l ≠ sk_b s l
  simp only [mem_sites, placed, mem_bag, exists_exists_eq_and]
  --> ⊢ (∃ a, v ∈ s(y (sk_a s ↑a), y (sk_b s ↑a))) ↔ ∃ u < sk_v s, y u = v
  simp only [Fin.exists_iff, Sym2.mem_iff]
  --> ⊢ (∃ i, ∃ (_ : i < sk_k s), v = y (sk_a s i) ∨ v = y (sk_b s i)) ↔ ∃ u < sk_v s, y u = v
  exact ⟨by grind, fun ⟨u, h, _⟩ => (hs.used u h).imp (by grind)⟩

theorem count_placed (hy : Inj s y) {u w} (hu : u < sk_v s) (hw : w < sk_v s) : (placed s y).count s(y u, y w) = sk_mult s u w := by
  rw [Multiset.count, placed, countP_bag, sk_mult, sum_range]
  --> ⊢ (∑ l, if s(y u, y w) = s(y (sk_a s ↑l), y (sk_b s ↑l)) then 1 else 0) = ∑ i, if sk_a s ↑i = u ∧ sk_b s ↑i = w ∨ sk_a s ↑i = w ∧ sk_b s ↑i = u then 1 else 0
  refine sum_congr rfl fun l _ => if_congr ?_ rfl rfl
  --> l : Fin (sk_k s);  x✝ : l ∈ univ
  --> ⊢ s(y u, y w) = s(y (sk_a s ↑l), y (sk_b s ↑l)) ↔ sk_a s ↑l = u ∧ sk_b s ↑l = w ∨ sk_a s ↑l = w ∧ sk_b s ↑l = u
  simp only [Sym2.eq_iff, hy _ hu, hy _ hw, hs.ends l l.2]; /-> ⊢ u = sk_a s ↑l ∧ w = sk_b s ↑l ∨ u = sk_b s ↑l ∧ w = sk_a s ↑l ↔ … -/ omega

theorem facs_placed (hy : Inj s y) : facs (placed s y) = sk_facs s := by
  simp only [sk_facs, sk_fact, prod_range_add_one_eq_factorial]
  --> ⊢ facs (placed s y) = ∏ x ∈ range (sk_v s), ∏ w ∈ range x, (sk_mult s x w).factorial
  rw [prod_sigma', facs, prod_subset (s₂ := ((range (sk_v s)).sigma range).image fun p => s(y p.1, y p.2)) _ (by simp +contextual), prod_image]
  --> ⊢ ∏ x ∈ (range (sk_v s)).sigma range, (Multiset.count s(y x.fst, y x.snd) (placed s y)).factorial = ∏ x ∈ (range (sk_v s)).sigma range, (sk_mult s x.fst x.snd).factorial
  · exact prod_congr rfl fun p h => by simp at h; /-> p : (_ : ℕ) × ℕ;  h : p.fst < sk_v s ∧ p.snd < p.fst  ⊢ (Multiset.count s(y p.fst, y p.snd) (placed s y)).factorial = (sk_mult s p.fst p.snd).factorial -/ rw [count_placed hs hy] <;> omega
  --> ⊢ Set.InjOn (fun p => s(y p.fst, y p.snd)) ↑((range (sk_v s)).sigma range)
  · intro ⟨a, b⟩ h ⟨c, d⟩ k
    --> a b : ℕ;  h : ⟨a, b⟩ ∈ ↑((range (sk_v s)).sigma range);  c d : ℕ
    --> k : ⟨c, d⟩ ∈ ↑((range (sk_v s)).sigma range)
    --> ⊢ (fun p => s(y p.fst, y p.snd)) ⟨a, b⟩ = (fun p => s(y p.fst, y p.snd)) ⟨c, d⟩ → ⟨a, b⟩ = ⟨c, d⟩
    simp at h k
    --> h : a < sk_v s ∧ b < a;  k : c < sk_v s ∧ d < c
    simp [hy a h.1, hy b (h.2.trans h.1), k.1, k.2.trans k.1]; /-> ⊢ a = c ∧ b = d ∨ a = d ∧ b = c → a = c ∧ b = d -/ omega
  --> ⊢ (placed s y).toFinset ⊆ image (fun p => s(y p.fst, y p.snd)) ((range (sk_v s)).sigma range)
  simp only [subset_iff, Multiset.mem_toFinset, placed, mem_bag, mem_image, mem_sigma, mem_range]
  --> ⊢ ∀ ⦃x : Sym2 Vec⦄, (∃ l, s(y (sk_a s ↑l), y (sk_b s ↑l)) = x) → ∃ a, (a.fst < sk_v s ∧ a.snd < a.fst) ∧ s(y a.fst, y a.snd) = x
  rintro _ ⟨l, rfl⟩
  --> l : Fin (sk_k s)
  --> ⊢ ∃ a, (a.fst < sk_v s ∧ a.snd < a.fst) ∧ s(y a.fst, y a.snd) = s(y (sk_a s ↑l), y (sk_b s ↑l))
  obtain ⟨a, b, n⟩ := hs.ends l l.2
  --> a : sk_a s ↑l < sk_v s;  b : sk_b s ↑l < sk_v s;  n : sk_a s ↑l ≠ sk_b s ↑l
  exact n.lt_or_gt.elim (⟨⟨_, _⟩, ⟨b, ·⟩, Sym2.eq_swap⟩) (⟨⟨_, _⟩, ⟨a, ·⟩, rfl⟩)

theorem card_iso (h : Nice P) (c : #(sites P) ≤ 9) (h0 : 0 ∈ sites P) :
    #{y : Fin (sk_v s) ≃ sites P | ∀ u w, sk_mult s u.1 w.1 = P.count s((y u).1, y w)} =
    #{p ∈ places (sk_v s) ×ˢ range (sk_v s) | placed s (p.1 · - p.1 p.2) = P} := by
  have v2 := hs.two_le
  --> v2 : 2 ≤ sk_v s
  let ι (u) : Fin (sk_v s) := ⟨min u (sk_v s - 1), by omega⟩
  have hι (u : Fin _) : ι u.1 = u := Fin.ext (min_eq_left (by omega))
  let Φ (y : Fin (sk_v s) ≃ sites P) := (fun u => (y (ι u)).1 - y (ι (sk_v s - 1)), (y.symm ⟨0, h0⟩).1)
  have e (y u) : (Φ y).1 u - (Φ y).1 (Φ y).2 = y (ι u) := by simp [Φ, hι]
  refine card_nbij Φ (fun y hy => ?_) (fun y _ z _ h => Equiv.ext fun u => Subtype.ext (by rw [← hι u, ← e, h, e])) fun ⟨x, u⟩ m => ?_
  --> y : Fin (sk_v s) ≃ ↥(sites P)
  --> hy : y ∈ ↑{y | ∀ (u w : Fin (sk_v s)), sk_mult s ↑u ↑w = Multiset.count s(↑(y u), ↑(y w)) P}
  --> ⊢ Φ y ∈ ↑({p ∈ places (sk_v s) ×ˢ range (sk_v s) | (placed s fun x => p.1 x - p.1 p.2) = P})
  · have p : (Φ y).1 ∈ places (sk_v s) := by
      refine mem_filter.2 ⟨mem_funs.2 ⟨fun u _ => mem_cube.2 fun i => ?_, fun u h => by simp [Φ, ι, min_eq_right h]⟩,
        fun u _ w _ => by simp [Φ, ι]; /-> u : ℕ;  x✝¹ : u < sk_v s;  w : ℕ;  x✝ : w < u  ⊢ ¬min w (sk_v s - 1) = min u (sk_v s - 1) -/ omega⟩
      --> u : ℕ;  x✝ : u < sk_v s - 1;  i : Fin 3  ⊢ ((Φ y).1 u i).natAbs ≤ 504
      have (a b : sites P) : (a.1 i - b.1 i).natAbs ≤ 504 := by have := h.close c a b i; have := h.close c b a i; /-> this✝ : ↑b i - ↑a i ≤ 504;  this : ↑a i - ↑b i ≤ 504 -/ omega
      exact this ..
    refine mem_filter.2 ⟨mem_product.2 ⟨p, by simp [Φ]⟩, Multiset.ext.2 (Sym2.ind fun a b => ?_)⟩
    --> a b : Vec
    --> ⊢ Multiset.count s(a, b) (placed s fun x => (Φ y).1 x - (Φ y).1 (Φ y).2) = Multiset.count s(a, b) P
    by_cases m : a ∈ sites P ∧ b ∈ sites P
    --> m : a ∈ sites P ∧ b ∈ sites P
    · refine .trans (by simp [e, hι]) ((count_placed hs (inj_places p ((Φ y).1 (Φ y).2)) (y.symm ⟨a, m.1⟩).2 (y.symm ⟨b, m.2⟩).2).trans ?_)
      --> ⊢ sk_mult s ↑(y.symm ⟨a, ⋯⟩) ↑(y.symm ⟨b, ⋯⟩) = Multiset.count s(a, b) P
      simp [(mem_filter.1 hy).2]
    --> m : ¬(a ∈ sites P ∧ b ∈ sites P)
    have (Q) (h : sites Q ⊆ sites P) : Q.count s(a, b) = 0 :=
      Multiset.count_eq_zero.2 fun k => m (by constructor <;> exact h (mem_sites.2 ⟨_, k, by simp⟩))
    rw [this P subset_rfl, this]
    --> ⊢ sites (placed s fun x => (Φ y).1 x - (Φ y).1 (Φ y).2) ⊆ sites P
    simp [subset_iff, sites_placed hs, e]
  --> x✝ : (ℕ → Vec) × ℕ;  x : ℕ → Vec;  u : ℕ
  --> m : (x, u) ∈ ↑({p ∈ places (sk_v s) ×ˢ range (sk_v s) | (placed s fun x => p.1 x - p.1 p.2) = P})
  --> ⊢ (x, u) ∈ Φ '' ↑{y | ∀ (u w : Fin (sk_v s)), sk_mult s ↑u ↑w = Multiset.count s(↑(y u), ↑(y w)) P}
  simp only [mem_coe, mem_filter, mem_product, mem_range] at m
  --> m : (x ∈ places (sk_v s) ∧ u < sk_v s) ∧ (placed s fun x_1 => x x_1 - x u) = P
  obtain ⟨⟨hx, hu⟩, m⟩ := m
  --> m : (placed s fun x_1 => x x_1 - x u) = P;  hx : x ∈ places (sk_v s);  hu : u < sk_v s
  have i := inj_places hx (x u)
  --> i : Inj s fun x_1 => x x_1 - x u
  have S (v) := m ▸ sites_placed hs (v := v) (y := (x · - x u))
  --> S : ∀ (v : Vec), v ∈ sites P ↔ ∃ u_1 < sk_v s, x u_1 - x u = v
  let y := Equiv.ofBijective (fun w : Fin (sk_v s) => (⟨_, (S _).2 ⟨w, w.2, rfl⟩⟩ : sites P))
    ⟨fun a b e => Fin.ext ((i _ a.2 _ b.2).1 congr($e.1)), fun v => have ⟨w, a, b⟩ := (S v).1 v.2; ⟨⟨w, a⟩, Subtype.ext b⟩⟩
  refine ⟨y, mem_filter.2 ⟨mem_univ _, fun a b => (count_placed hs i a.2 b.2).symm.trans (congrArg _ m)⟩,
    Prod.ext (funext fun w => ?_) (congrArg Fin.val (y.symm_apply_eq (y := ⟨u, hu⟩).2 (Subtype.ext (sub_self _).symm)))⟩
  --> w : ℕ  ⊢ (Φ y).1 w = (x, u).1 w
  have := (mem_funs.1 (mem_filter.1 hx).1).2
  --> this : ∀ (l : ℕ), sk_v s - 1 ≤ l → x l = 0 l
  refine (sub_sub_sub_cancel_right ..).trans ?_
  --> ⊢ x ↑(ι w) - x ↑(ι (sk_v s - 1)) = (x, u).1 w
  simp [ι, this _ le_rfl]
  --> ⊢ x (min w (sk_v s - 1)) = x w
  obtain h | h := le_total w (sk_v s - 1)
  --> h : w ≤ sk_v s - 1
  exacts [by rw [min_eq_left h], (this _ (by omega)).trans (this w h).symm]

end

theorem count_one (hS : NumSkList.Facts) (h : Nice P) (h0 : 0 ∈ sites P) (c : P.card = k) (hk : k ≤ sk_K) :
    ∑ s ∈ range sk_ns with sk_k s = k ∧ sk_cut s = 0,
      #{p ∈ places (sk_v s) ×ˢ range (sk_v s) | placed s (p.1 · - p.1 p.2) = P} / (sk_aut s : ℂ) = 1 := by
  obtain ⟨a, b⟩ := handshake fun a b m => ⟨h.ne a b m, mem_sites.2 ⟨_, m, by simp⟩⟩
  --> a : ∑ u ∈ sites P, Multiset.countP (fun x => u ∈ x) P = 2 * P.card
  --> b : ∀ (u : Vec), ∑ w ∈ sites P, Multiset.count s(u, w) P = Multiset.countP (fun x => u ∈ x) P
  choose! d hd using h.deg
  --> d : Vec → ℕ;  hd : ∀ v ∈ sites P, Multiset.countP (fun x => v ∈ x) P = 2 * (d v + 2)
  rw [sum_congr rfl hd, ← mul_sum] at a
  --> a : 2 * ∑ i ∈ sites P, (d i + 2) = 2 * P.card
  have : Nontrivial (sites P) := by
    obtain ⟨_, m, v, rfl⟩ := mem_sites.1 h0
    --> v : Vec;  m : s(0, v) ∈ P
    exact ⟨⟨v, mem_sites.2 ⟨_, m, by simp⟩⟩, ⟨0, h0⟩, by simp [h.ne _ _ m]⟩
  refine (sum_filter_of_ne fun s hs n => ?_).trans (.trans (sum_congr rfl fun s hs => ?_)
    (complete hS (m := fun u w : sites P => P.count s(u.1, w)) (e := (d ·)) (fun _ _ => by rw [Sym2.eq_swap])
    (fun _ => Multiset.count_eq_zero.2 (h.ne _ _ · rfl)) (fun u => by rw [← hd u u.2, ← b, ← sum_coe_sort (sites P)])
    (by rw [← sum_coe_sort] at a; omega))) <;> replace hs := frame hS (mem_range.1 hs)
  swap; /-> s : ℕ;  hs : Frame s  ⊢ … = ↑(#{y | ∀ (u w : Fin (sk_v s)), sk_mult s ↑u ↑w = Multiset.count s(↑(y u), ↑(y w)) P}) / ↑(sk_aut s) -/ · rw [card_iso hs h (by have := hS.2.1.2; simp [sum_add_distrib] at a; omega) h0]
  --> s : ℕ
  --> n : ↑(#({p ∈ places (sk_v s) ×ˢ range (sk_v s) | (placed s fun x => p.1 x - p.1 p.2) = P})) / ↑(sk_aut s) ≠ 0
  --> hs : Frame s  ⊢ sk_k s = k ∧ sk_cut s = 0
  obtain ⟨⟨x, u⟩, m⟩ := card_ne_zero.1 (Nat.cast_ne_zero.1 (left_ne_zero_of_mul n))
  --> x : ℕ → Vec;  u : ℕ
  --> m : (x, u) ∈ {p ∈ places (sk_v s) ×ˢ range (sk_v s) | (placed s fun x => p.1 x - p.1 p.2) = P}
  obtain ⟨hx, rfl⟩ := mem_filter.1 m
  --> hx : (x, u) ∈ places (sk_v s) ×ˢ range (sk_v s)
  --> h : Nice (placed s fun x_1 => (x, u).1 x_1 - (x, u).1 (x, u).2)
  --> h0 : 0 ∈ sites (placed s fun x_1 => (x, u).1 x_1 - (x, u).1 (x, u).2)
  --> c : (placed s fun x_1 => (x, u).1 x_1 - (x, u).1 (x, u).2).card = k
  --> b : ∀ (u_1 : Vec), ∑ w ∈ sites (placed s fun x_1 => (x, u).1 x_1 - (x, u).1 (x, u).2), Multiset.count s(u_1, w) (placed s fun x_1 => (x, u).1 x_1 - (x, u).1 (x, u).2) = Multiset.countP (fun x => u_1 ∈ x) (placed s fun x_1 => (x, u).1 x_1 - (x, u).1 (x, u).2)
  --> a : 2 * ∑ i ∈ sites (placed s fun x_1 => (x, u).1 x_1 - (x, u).1 (x, u).2), (d i + 2) = 2 * (placed s fun x_1 => (x, u).1 x_1 - (x, u).1 (x, u).2).card
  --> hd : ∀ v ∈ sites (placed s fun x_1 => (x, u).1 x_1 - (x, u).1 (x, u).2), Multiset.countP (fun x => v ∈ x) (placed s fun x_1 => (x, u).1 x_1 - (x, u).1 (x, u).2) = 2 * (d v + 2)
  --> this : Nontrivial ↥(sites (placed s fun x_1 => (x, u).1 x_1 - (x, u).1 (x, u).2))
  --> n : ↑(#({p ∈ places (sk_v s) ×ˢ range (sk_v s) | (placed s fun x => p.1 x - p.1 p.2) = placed s fun x_1 => (x, u).1 x_1 - (x, u).1 (x, u).2})) / ↑(sk_aut s) ≠ 0
  --> m : (x, u) ∈ {p ∈ places (sk_v s) ×ˢ range (sk_v s) | (placed s fun x => p.1 x - p.1 p.2) = placed s fun x_1 => (x, u).1 x_1 - (x, u).1 (x, u).2}
  have i := inj_places (mem_product.1 hx).1 (x u)
  --> i : Inj s fun x_1 => (x, u).1 x_1 - x u
  have l := hs.cut_lt
  --> l : sk_cut s < sk_v s
  refine ⟨(card_bag _).symm.trans c, by_contra fun n => ?_⟩
  --> n : ¬sk_cut s = 0  ⊢ False
  obtain ⟨w, a, b⟩ := h.conn (∃ w < sk_cut s, x w - x u = ·) (fun a b m ⟨w, hw, e⟩ => by
      --> a b : Vec;  m : s(a, b) ∈ placed s fun x_1 => (x, u).1 x_1 - (x, u).1 (x, u).2
      --> x✝ : ∃ w < sk_cut s, x w - x u = a;  w : ℕ;  hw : w < sk_cut s;  e : x w - x u = a
      --> ⊢ ∃ w < sk_cut s, x w - x u = b
      obtain ⟨j, m⟩ := mem_bag.1 m
      --> j : Fin (sk_k s)
      --> m : s((fun x_1 => (x, u).1 x_1 - (x, u).1 (x, u).2) (sk_a s ↑j), (fun x_1 => (x, u).1 x_1 - (x, u).1 (x, u).2) (sk_b s ↑j)) = s(a, b)
      have p := hs.cut j j.2; have q := hs.ends j j.2; have r := i w (hw.trans l)
      --> p : sk_a s ↑j < sk_cut s ↔ sk_b s ↑j < sk_cut s
      --> q : sk_a s ↑j < sk_v s ∧ sk_b s ↑j < sk_v s ∧ sk_a s ↑j ≠ sk_b s ↑j
      --> r : ∀ w_1 < sk_v s, (fun x_1 => (x, u).1 x_1 - x u) w = (fun x_1 => (x, u).1 x_1 - x u) w_1 ↔ w = w_1
      obtain ⟨rfl, rfl⟩ | ⟨rfl, rfl⟩ := Sym2.eq_iff.1 m <;> exact ⟨_, by have := (r _ (by omega)).1 e; omega, rfl⟩)
    _ ((sites_placed hs).2 ⟨0, by omega, rfl⟩) _ ((sites_placed hs).2 ⟨_, l, rfl⟩) ⟨0, by omega, rfl⟩
  --> w : ℕ;  a : w < sk_cut s;  b : x w - x u = (x, u).1 (sk_cut s) - (x, u).1 (x, u).2
  exact a.ne ((i _ (a.trans l) _ l).1 b)

theorem dress_placed (hs : Frame s) (hy : Inj s y) : dress (ursell (sk_k s)) (placed s y) = skelValue s fun a b => model.K md_z (y a - y b) := by
  have : placed s y = (whole s).map (Sym2.map y ∘ pairOf) := by
    rw [whole, Multiset.map_map, ← Multiset.bind_singleton]; /-> ⊢ placed s y = (range (sk_k s)).val.bind fun x => {((Sym2.map y ∘ pairOf) ∘ sk_e s) x} -/ exact (sum_range fun l => ({s(y (sk_a s l), y (sk_b s l))} : Multiset _)).symm
  rw [dress_cum latticeValue_zero, this]
  --> ⊢ cum (dress (latticeValue (model.K ↑md_z) (f₁ (sk_k s)))) (Multiset.map (Sym2.map y ∘ pairOf) (whole s)) = …
  refine cum_map _ (dress_zero.trans latticeValue_zero) fun B l => .trans ?_ (dressed_map (κ := fun a b => model.K md_z (a - b)) y ?_)
  --> B : Multiset ℕ;  l : B ≤ whole s
  --> ⊢ dress … (Multiset.map (Sym2.map y ∘ pairOf) B) = dressed (sk_k s) (fun a b => model.K (↑md_z) (a - b)) (Multiset.map (Sym2.map y) (Multiset.map pairOf B))
  · rw [Multiset.map_map]
    --> ⊢ … = dressed (sk_k s) … (Multiset.map (Sym2.map y ∘ pairOf) B)
    refine congrArg (dress · _) (funext fun G => ?_)
    --> G : Multiset (Edge Vec)
    --> ⊢ latticeValue (model.K ↑md_z) (f₁ (sk_k s)) G = Z (f₁ (sk_k s)) (Multiset.map (fun e => (e, … e.src e.dst)) G)
    rw [Z_lattice (f₁_antisym _)]
    --> ⊢ Z (f₁ (sk_k s)) (Multiset.map (fun e => (e, model.K (↑md_z) (e.dst - e.src))) G) = …
    congr! 3
    --> x✝ : Edge Vec;  a✝ : x✝ ∈ G
    --> ⊢ model.K (↑md_z) (x✝.dst - x✝.src) = (fun a b => model.K (↑md_z) (a - b)) x✝.src x✝.dst
    exact funext fun _ => (Model.realSpace_neg ..).symm.trans (by rw [neg_sub]; /-> a✝ : x✝¹ ∈ G;  x✝ : Freq  ⊢ realSpace (model.poly (↑md_z) x✝) (x✝¹.src - x✝¹.dst) = … x✝¹.src x✝¹.dst x✝ -/ rfl)
  --> B : Multiset ℕ;  l : B ≤ whole s  ⊢ Set.InjOn y {v | ∃ p ∈ Multiset.map pairOf B, v ∈ p}
  suffices ∀ v, (∃ p ∈ B.map pairOf, v ∈ p) → v < sk_v s from fun a ha b hb => (hy _ (this a ha) _ (this b hb)).1
  --> ⊢ ∀ (v : ℕ), (∃ p ∈ Multiset.map pairOf B, v ∈ p) → v < sk_v s
  intro v ⟨_, m, h⟩
  --> v : ℕ;  w✝ : Sym2 ℕ;  m : w✝ ∈ Multiset.map pairOf B;  h : v ∈ w✝
  obtain ⟨_, a, rfl⟩ := Multiset.mem_map.1 m
  --> a : w✝ ∈ B;  m : pairOf w✝ ∈ Multiset.map pairOf B;  h : v ∈ pairOf w✝
  obtain ⟨l, b, rfl⟩ := Multiset.mem_map.1 (Multiset.mem_of_le l a)
  --> l : ℕ;  b : l ∈ (range (sk_k s)).val;  a : sk_e s l ∈ B
  --> m : pairOf (sk_e s l) ∈ Multiset.map pairOf B;  h : v ∈ pairOf (sk_e s l)
  have := hs.ends l (mem_range.1 b)
  --> this : sk_a s l < sk_v s ∧ sk_b s l < sk_v s ∧ sk_a s l ≠ sk_b s l
  exact (Sym2.mem_iff.1 h).elim (·.trans_lt this.1) (·.trans_lt this.2.1)

theorem root_skel {C} (hS : NumSkList.Facts) (k0 : 0 < k) (hk : k ≤ sk_K) (hC : Expansion (model.K md_z) (f₁ k) C) :
    rootSum C k = ∑ s ∈ range sk_ns with sk_k s = k ∧ sk_cut s = 0, (∑ x ∈ places (sk_v s),
      (skelValue s fun a b => model.K md_z (x a - x b)) / sk_facs s) / sk_aut s := by
  obtain ⟨B, e, hB⟩ := ((root_eq (f₁_antisym k) hC k).and (Filter.eventually_ge_atTop (cube 1008))).exists
  --> B : Finset Vec
  --> e : ↑k * rootSum C k = ex (inside B) k fun G => ↑(Multiset.countP (fun x => x.src = 0) G) * cum (latticeValue (model.K ↑md_z) (f₁ k)) G
  --> hB : cube 1008 ⊆ B
  let w (P : Multiset (Sym2 Vec)) : ℂ := P.countP (0 ∈ ·) / 2
  let F (P) := w P * (dress (ursell k) P / facs P)
  have N {P} (h : F P ≠ 0) := dress_nice k0 (left_ne_zero_of_mul (right_ne_zero_of_mul h))
  --> N : ∀ {P : Multiset (Sym2 Vec)}, F P ≠ 0 → Nice P
  refine mul_left_cancel₀ (Nat.cast_ne_zero.2 k0.ne') (e.trans (.trans ?_ ((ex_dress (k := k) (φ := ursell k) B w).trans ?_)))
  --> ⊢ (ex (inside B) k fun G => ↑(Multiset.countP (fun x => x.src = 0) G) * cum (latticeValue (model.K ↑md_z) (f₁ k)) G) = ex (inside B) k fun G => w (Multiset.map ends G) * ursell k G
  · congr; ext G
    --> G : Multiset (Edge Vec)
    --> ⊢ ↑(Multiset.countP (fun x => x.src = 0) G) * cum (latticeValue (model.K ↑md_z) (f₁ k)) G = w (Multiset.map ends G) * ursell k G
    exact mul_eq_mul_right_iff.2 (or_iff_not_imp_right.2 fun h => by simp [w, (ursell_supp k0 h).1])
  --> ⊢ ∑ P ∈ (image ends (inside B)).sym k, w ↑P * (dress (ursell k) ↑P / ↑(facs ↑P)) = ↑k * …
  trans ∑ P ∈ ((inside B).image ends).sym k, ∑ s ∈ range sk_ns with sk_k s = k ∧ sk_cut s = 0,
    (∑ p ∈ places (sk_v s) ×ˢ range (sk_v s) with placed s (p.1 · - p.1 p.2) = P.1, F P.1) / sk_aut s
  --> ⊢ … = ∑ P ∈ (image ends (inside B)).sym k, ∑ s ∈ range sk_ns with sk_k s = k ∧ sk_cut s = 0, (∑ p ∈ places (sk_v s) ×ˢ range (sk_v s) with (placed s fun x => p.1 x - p.1 p.2) = ↑P, F ↑P) / ↑(sk_aut s)
  · simp only [sum_const, nsmul_eq_mul, mul_div_right_comm, ← sum_mul]
    --> ⊢ … = ∑ x ∈ (image ends (inside B)).sym k, (∑ i ∈ range sk_ns with sk_k i = k ∧ sk_cut i = 0, ↑(#({p ∈ places (sk_v i) ×ˢ range (sk_v i) | (placed i fun x => p.1 x - p.1 p.2) = ↑x})) / ↑(sk_aut i)) * F ↑x
    refine sum_congr rfl fun P _ => (mul_left_eq_self₀.2 (or_iff_not_imp_right.2 fun h => count_one hS (N h) ?_ P.2 hk)).symm
    --> P : Sym (Sym2 Vec) k;  x✝ : P ∈ (image ends (inside B)).sym k;  h : ¬F ↑P = 0  ⊢ 0 ∈ sites ↑P
    exact mem_sites.2 (Multiset.countP_pos.1 (Nat.pos_of_ne_zero (Nat.cast_ne_zero.1 (left_ne_zero_of_mul (left_ne_zero_of_mul h)))))
  --> ⊢ ∑ P ∈ (image ends (inside B)).sym k, ∑ s ∈ range sk_ns with sk_k s = k ∧ sk_cut s = 0, (∑ p ∈ places (sk_v s) ×ˢ range (sk_v s) with (placed s fun x => p.1 x - p.1 p.2) = ↑P, F ↑P) / ↑(sk_aut s) = …
  rw [sum_comm, mul_sum]
  --> ⊢ ∑ y ∈ range sk_ns with sk_k y = k ∧ sk_cut y = 0, ∑ x ∈ (image ends (inside B)).sym k, (∑ p ∈ places (sk_v y) ×ˢ range (sk_v y) with (placed y fun x => p.1 x - p.1 p.2) = ↑x, F ↑x) / ↑(sk_aut y) = ∑ i ∈ range sk_ns with sk_k i = k ∧ sk_cut i = 0, ↑k * ((∑ x ∈ places (sk_v i), (skelValue i …) / ↑(sk_facs i)) / ↑(sk_aut i))
  refine sum_congr rfl fun s m => ?_
  --> s : ℕ;  m : s ∈ {s ∈ range sk_ns | sk_k s = k ∧ sk_cut s = 0}
  --> ⊢ ∑ x ∈ (image ends (inside B)).sym k, (∑ p ∈ places (sk_v s) ×ˢ range (sk_v s) with (placed s fun x => p.1 x - p.1 p.2) = ↑x, F ↑x) / ↑(sk_aut s) = ↑k * ((∑ x ∈ places (sk_v s), (skelValue s …) / ↑(sk_facs s)) / ↑(sk_aut s))
  obtain ⟨hs, rfl, -⟩ := mem_filter.1 m
  --> hs : s ∈ range sk_ns;  k0 : 0 < sk_k s;  hk : sk_k s ≤ sk_K
  --> hC : Expansion (model.K ↑md_z) (f₁ (sk_k s)) C
  --> e : ↑(sk_k s) * rootSum C (sk_k s) = ex (inside B) (sk_k s) fun G => … * cum (latticeValue (model.K ↑md_z) (f₁ (sk_k s))) G
  --> m : s ∈ {s_1 ∈ range sk_ns | sk_k s_1 = sk_k s ∧ sk_cut s_1 = 0}
  --> ⊢ ∑ x ∈ (image ends (inside B)).sym (sk_k s), … = ↑(sk_k s) * …
  replace hs := frame hS (mem_range.1 hs)
  --> hs : Frame s
  simp only [sum_filter]
  --> ⊢ ∑ x ∈ …, (∑ a ∈ places (sk_v s) ×ˢ range (sk_v s), if (placed s fun x => a.1 x - a.1 a.2) = ↑x then F ↑x else 0) / ↑(sk_aut s) = …
  rw [← sum_div, ← mul_div_assoc, sum_comm, sum_product, mul_sum]
  --> ⊢ (∑ x ∈ places (sk_v s), ∑ y ∈ range (sk_v s), ∑ x_1 ∈ …, if (placed s fun x_2 => (x, y).1 x_2 - (x, y).1 (x, y).2) = ↑x_1 then F ↑x_1 else 0) / ↑(sk_aut s) = (∑ i ∈ places (sk_v s), ↑(sk_k s) * ((skelValue s fun a b => model.K (↑md_z) (i a - i b)) / ↑(sk_facs s))) / ↑(sk_aut s)
  congr! 2 with x hx
  --> x : ℕ → Vec;  hx : x ∈ places (sk_v s)
  --> ⊢ (∑ y ∈ range (sk_v s), …) = ↑(sk_k s) * ((skelValue s fun a b => model.K (↑md_z) (x a - x b)) / ↑(sk_facs s))
  trans ∑ u ∈ range (sk_v s), F (placed s (x · - x u))
  --> ⊢ … = ∑ u ∈ range (sk_v s), F (placed s fun x_1 => x x_1 - x u)
  · refine sum_congr rfl fun u _ => ?_
    --> u : ℕ;  x✝ : u ∈ range (sk_v s)
    --> ⊢ (∑ x_1 ∈ …, if (placed s fun x_2 => (x, u).1 x_2 - (x, u).1 (x, u).2) = ↑x_1 then F ↑x_1 else 0) = F (placed s fun x_1 => x x_1 - x u)
    obtain ⟨P, e⟩ : ∃ P : Sym _ (sk_k s), placed s (x · - x u) = P.1 := ⟨⟨_, card_bag _⟩, rfl⟩
    --> P : Sym (Sym2 Vec) (sk_k s);  e : (placed s fun x_1 => x x_1 - x u) = ↑P
    simp only [e, Sym.val_eq_coe, Sym.coe_inj, sum_ite_eq, ite_eq_left_iff]
    --> ⊢ P ∉ (image ends (inside B)).sym (sk_k s) → 0 = F ↑P
    refine not_imp_comm.1 fun h => mem_sym_iff.2 (Sym2.ind fun a b (m : _ ∈ P.1) => ?_)
    --> h : ¬0 = F ↑P;  a b : Vec;  m : s(a, b) ∈ ↑P  ⊢ s(a, b) ∈ image ends (inside B)
    have c (u) : x u ∈ cube 504 := have m := mem_funs.1 (mem_filter.1 hx).1
      (lt_or_ge ..).elim (m.1 u) fun h => by simp [m.2 u h, mem_cube]
    have (v) (h : v ∈ s(a, b)) : v ∈ B := by
      obtain ⟨w, -, rfl⟩ := (sites_placed hs (y := (x · - x u))).1 (e ▸ mem_sites.2 ⟨_, m, h⟩)
      --> w : ℕ;  h : x w - x u ∈ s(a, b)  ⊢ x w - x u ∈ B
      exact hB (mem_cube.2 fun i => (Int.natAbs_sub_le ..).trans (add_le_add (mem_cube.1 (c w) i) (mem_cube.1 (c u) i)))
    exact mem_image.2 ⟨⟨0, a, b⟩, mem_inside.2 ⟨this a (by simp), this b (by simp), (N (.symm h)).near a b m⟩, rfl⟩
  --> ⊢ ∑ u ∈ range (sk_v s), F (placed s fun x_1 => x x_1 - x u) = …
  have d := (handshake (P := placed s id) (S := range (sk_v s)) fun a b m => by
    --> a b : ℕ;  m : s(a, b) ∈ placed s id  ⊢ b ≠ a ∧ a ∈ range (sk_v s)
    obtain ⟨l, e⟩ := mem_bag.1 m
    --> l : Fin (sk_k s);  e : s(id (sk_a s ↑l), id (sk_b s ↑l)) = s(a, b)
    have := hs.ends l l.2
    --> this : sk_a s ↑l < sk_v s ∧ sk_b s ↑l < sk_v s ∧ sk_a s ↑l ≠ sk_b s ↑l
    simp at e ⊢; omega).1
  --> d : ∑ u ∈ range (sk_v s), Multiset.countP (fun x => u ∈ x) (placed s id) = 2 * (placed s id).card
  rw [sum_congr rfl (g := fun u => ((placed s id).countP (u ∈ ·) : ℂ) / 2 * (dress (ursell (sk_k s)) (placed s (x · - x u)) / facs (placed s (x · - x u))))]
  --> ⊢ ∑ u ∈ range (sk_v s), ↑(Multiset.countP (fun x => u ∈ x) (placed s id)) / 2 * (dress (ursell (sk_k s)) (placed s fun x_1 => x x_1 - x u) / ↑(facs (placed s fun x_1 => x x_1 - x u))) = …
  · simp only [dress_placed hs (inj_places hx _), facs_placed hs (inj_places hx _), sub_sub_sub_cancel_right, ← sum_mul, ← sum_div, ← Nat.cast_sum, d]
    --> ⊢ ↑(2 * (placed s id).card) / 2 * … = ↑(sk_k s) * ((skelValue s fun a b => model.K (↑md_z) (x a - x b)) / ↑(sk_facs s))
    simp [placed, card_bag]
  --> ⊢ ∀ x_1 ∈ range (sk_v s), F (placed s fun x_2 => x x_2 - x x_1) = ↑(Multiset.countP (fun x => x_1 ∈ x) (placed s id)) / 2 * (dress (ursell (sk_k s)) (placed s fun x_2 => x x_2 - x x_1) / ↑(facs (placed s fun x_2 => x x_2 - x x_1)))
  intro u hu
  --> u : ℕ;  hu : u ∈ range (sk_v s)
  --> ⊢ F (placed s fun x_1 => x x_1 - x u) = ↑(Multiset.countP (fun x => u ∈ x) (placed s id)) / 2 * (dress (ursell (sk_k s)) (placed s fun x_1 => x x_1 - x u) / ↑(facs (placed s fun x_1 => x x_1 - x u)))
  have := inj_places hx (x u) u (mem_range.1 hu)
  --> this : ∀ w < sk_v s, (fun x_1 => x x_1 - x u) u = (fun x_1 => x x_1 - x u) w ↔ u = w
  simp only [sub_self] at this
  --> this : ∀ w < sk_v s, 0 = x w - x u ↔ u = w
  simp only [F, w, placed, countP_bag, Sym2.mem_iff, this, hs.ends _ (Fin.isLt _), id]

end
end Hub.Bulk.Th
end

section -- Hub.Bulk.Theory
/-! Each order of the pressure is a sum over the listed graphs. -/

namespace Hub.Bulk
noncomputable section
open Hub.Graph Finset Numerics Function
open scoped ComplexConjugate

variable {α β γ R : Type} [AddCommMonoid R] [Fintype α] {n k s : ℕ} {C : ℕ → Finset Vec → Multiset (Edge Vec) → ℂ}

theorem lim_symm (hT : NumSkList.Facts) (a b) : bk_lim a b = bk_lim b a ∧ bk_lim a b ≤ sk_K := by
  have (a b) (h : bk_lim a b ≠ 0) := (ite_ne_right_iff.1 h).1
  --> this : ∀ (a b : ℕ), bk_lim a b ≠ 0 → a < 5 ∧ b < 5 ∧ 2 ≤ a + b
  have x := this a b; have := this b a; have (x y : _) := hT.2.1.1 a x b y; /-> x : bk_lim a b ≠ 0 → a < 5 ∧ b < 5 ∧ 2 ≤ a + b;  this✝ : bk_lim b a ≠ 0 → b < 5 ∧ a < 5 ∧ 2 ≤ b + a;  this : a < 5 → b < 5 → bk_lim a b = bk_lim b a ∧ bk_lim a b ≤ sk_K -/ omega

namespace Th

theorem sum_pairs [Fintype β] [Fintype γ] (e : α × β ≃ γ) (F : (Fin n → γ) → R) :
    ∑ y, F y = ∑ a : Fin n → α, ∑ b : Fin n → β, F fun l => e (a l, b l) := by
  rw [← ((Equiv.arrowProdEquivProdArrow ..).symm.trans (.piCongrRight fun _ => e)).sum_comp, Fintype.sum_prod_type]; /-> ⊢ ∑ x, ∑ y, F (((Equiv.arrowProdEquivProdArrow (Fin n) (fun x => α) fun x => β).symm.trans (Equiv.piCongrRight fun x => e)) (x, y)) = ∑ a, ∑ b, F fun l => e (a l, b l) -/ rfl

theorem sum_fin_funs {S x} {F : _ → R} {G : (Fin n → α) → R} (e : α → β) (he : e.Injective) (hS : ∀ b, b ∈ S ↔ ∃ a, e a = b)
    (h : ∀ y c, (∀ l : Fin n, c l.1 = e (y l)) → G y = F c) : ∑ y, G y = ∑ c ∈ funs S n x, F c := by
  refine sum_nbij (fun y l => if h : l < n then e (y ⟨l, h⟩) else x l) (by simp +contextual [mem_funs, hS, not_lt_of_ge])
    (fun _ _ _ _ e => funext fun l => he (by simpa using congrFun e l)) (fun c hc => ?_) fun _ _ => h _ _ (by simp)
  --> c : ℕ → β;  hc : c ∈ ↑(funs S n x)
  --> ⊢ c ∈ (fun y l => if h : l < n then e (y ⟨l, h⟩) else x l) '' ↑univ
  simp only [mem_coe, mem_funs, hS] at hc
  --> hc : (∀ l < n, ∃ a, e a = c l) ∧ ∀ (l : ℕ), n ≤ l → c l = x l
  choose y hy using hc.1
  --> y : (l : ℕ) → l < n → α;  hy : ∀ (l : ℕ) (a : l < n), e (y l a) = c l
  exact ⟨fun l => y l l.2, by simp, funext fun l => by grind⟩

theorem sum_half {F : (Fin n → α) → ℝ} {i} {p} (q : α → Prop) [DecidablePred p] [DecidablePred q] (φ : α → α) (hφ : Involutive φ)
    (h : ∀ t, (p t ↔ q t ∨ q (φ t)) ∧ (q t → ¬q (φ t))) (hF : ∀ y, F (fun l => φ (y l)) = F y) :
    ∑ y, ite (p (y i)) (F y) 0 = 2 * ∑ y, ite (q (y i)) (F y) 0 := by
  rw [two_mul]
  --> ⊢ (∑ y, if p (y i) then F y else 0) = (∑ y, if q (y i) then F y else 0) + ∑ y, if q (y i) then F y else 0
  nth_rw 2 [← (Equiv.piCongrRight fun _ => hφ.toPerm).sum_comp]
  --> ⊢ (∑ y, if p (y i) then F y else 0) = (∑ i_1, if q ((Equiv.piCongrRight fun x => Involutive.toPerm φ hφ) i_1 i) then F ((Equiv.piCongrRight fun x => Involutive.toPerm φ hφ) i_1) else 0) + ∑ y, if q (y i) then F y else 0
  rw [← sum_add_distrib]
  --> ⊢ (∑ y, if p (y i) then F y else 0) = ∑ x, ((if q (… x i) then F (… x) else 0) + if q (x i) then F x else 0)
  refine sum_congr rfl fun y _ => ?_
  --> y : Fin n → α;  x✝ : y ∈ univ
  --> ⊢ (if p (y i) then F y else 0) = (if q (… y i) then F (… y) else 0) + if q (y i) then F y else 0
  change _ = ite (q (φ (y i))) (F fun l => φ (y l)) 0 + _
  --> ⊢ (if p (y i) then F y else 0) = (if q (φ (y i)) then F fun l => φ (y l) else 0) + if q (y i) then F y else 0
  have := h (y i)
  --> this : (p (y i) ↔ q (y i) ∨ q (φ (y i))) ∧ (q (y i) → ¬q (φ (y i)))
  rw [hF]; clear * - this; /-> ⊢ (if p (y i) then F y else 0) = (if q (φ (y i)) then F y else 0) + if q (y i) then F y else 0 -/ grind

variable {κ : ℕ → ℕ → Freq → ℂ}

def full (s : ℕ) (κ : ℕ → ℕ → Freq → ℂ) (y : Fin (bk_k s) → Fin 4 × Freq) : ℂ :=
  term (fun _ => f₁ (bk_k s)) (.ofFn fun l => (edgeOf (y l).1 (bk_a s l.1) (bk_b s l.1), (y l).2)) * ∏ l, κ (bk_site s (bk_a s l.1)) (bk_site s (bk_b s l.1)) (y l).2

theorem graphVal_full (hκ : ∀ a b, κ a b = κ b a) : graphVal s κ = ∑ y, full s κ y := by
  rw [sum_pairs (.refl _), graphVal, ← Multiset.bind_singleton]
  --> ⊢ dressed (bk_k s) (fun a b => κ (bk_site s a) (bk_site s b)) ((range (bk_k s)).val.bind fun x => {s(bk_a s x, bk_b s x)}) = ∑ a, ∑ b, full s κ fun l => (Equiv.refl (Fin 4 × Freq)) (a l, b l)
  refine (congrArg _ (sum_range _)).trans ((dress_bag ..).trans (sum_congr rfl fun c _ => ?_))
  --> c : Fin (bk_k s) → Fin 4;  x✝ : c ∈ univ
  --> ⊢ Z (f₁ (bk_k s)) (Multiset.map (fun e => (e, … e.src e.dst)) (bag fun l => edgeOf (↑(c l)) (bk_a s ↑l) (bk_b s ↑l))) = ∑ b, full s κ fun l => (Equiv.refl (Fin 4 × Freq)) (c l, b l)
  rw [map_bag, Z_bag (f₁_antisym _)]
  --> ⊢ ∑ ν, term (fun x => f₁ (bk_k s)) (List.ofFn fun l => ((…, (fun a b => κ (bk_site s a) (bk_site s b)) (edgeOf (↑(c l)) (bk_a s ↑l) (bk_b s ↑l)).src (edgeOf (↑(c l)) (bk_a s ↑l) (bk_b s ↑l)).dst).1, ν l)) * ∏ l, (edgeOf (↑(c l)) (bk_a s ↑l) (bk_b s ↑l), (fun a b => κ (bk_site s a) (bk_site s b)) (edgeOf (↑(c l)) (bk_a s ↑l) (bk_b s ↑l)).src (edgeOf (↑(c l)) (bk_a s ↑l) (bk_b s ↑l)).dst).2 (ν l) = …
  refine sum_congr rfl fun ν _ => congrArg _ (prod_congr rfl fun l _ => congrFun ?_ _)
  --> ν : Fin (bk_k s) → Freq;  x✝¹ : ν ∈ univ;  l : Fin (bk_k s);  x✝ : l ∈ univ
  --> ⊢ … = κ (bk_site s (bk_a s ↑l)) (bk_site s (bk_b s ↑l))
  dsimp only [edgeOf]; split; /-> h✝ : ↑(c l) % 2 = 0  ⊢ κ (bk_site s (bk_a s ↑l)) (bk_site s (bk_b s ↑l)) = κ (bk_site s (bk_a s ↑l)) (bk_site s (bk_b s ↑l)) -/ exacts [rfl, hκ ..]

theorem full_re (hl : ∀ a b, bk_lim a b = bk_lim b a) (hκ : ∀ a b n, κ a b (-1 - n) = conj (κ a b n)) (i) :
    (∑ y, full s κ y).re = 8 * ∑ y, if (y i).1.1 = 0 ∧ (y i).2.val = level (y i).2 then (full s κ y).re else 0 := by
  have inv (a : Fin 4) : Involutive fun t : Fin 4 × Freq => (t.1 ^^^ a, t.2) := fun ⟨c, _⟩ => Prod.ext (by simp only; clear * -; decide +revert) rfl
  have sym (a : Fin 4) (φ : _ → Edge ℕ) (e : ∀ (c : Fin 4) x y, edgeOf (c ^^^ a).1 x y = φ (edgeOf c x y))
      (t : ∀ A, term (fun _ => f₁ (bk_k s)) (.map (fun l => (φ l.1, l.2)) A) = term (fun _ => f₁ (bk_k s)) A) (y : _ → Fin 4 × _) :
      (full s κ fun l => ((y l).1 ^^^ a, (y l).2)).re = (full s κ y).re := by
    rw [eq_comm, full, ← t]; /-> ⊢ (term (fun x => f₁ (bk_k s)) (List.map (fun l => (φ l.1, l.2)) (List.ofFn fun l => (edgeOf (↑(y l).1) (bk_a s ↑l) (bk_b s ↑l), (y l).2))) * ∏ l, κ (bk_site s (bk_a s ↑l)) (bk_site s (bk_b s ↑l)) (y l).2).re = … -/ simp only [full, e, List.map_ofFn, comp_def]
  have a := sym 3 _ (fun c _ _ => by fin_cases c <;> rfl) term_eflip
  --> a : ∀ (y : Fin (bk_k s) → Fin 4 × Freq), (full s κ fun l => ((y l).1 ^^^ 3, (y l).2)).re = (full s κ y).re
  have b := sym 2 _ (fun c _ _ => by fin_cases c <;> simp [edgeOf, eswap]) (term_eswap · hl)
  --> b : ∀ (y : Fin (bk_k s) → Fin 4 × Freq), (full s κ fun l => ((y l).1 ^^^ 2, (y l).2)).re = (full s κ y).re
  rw [Complex.re_sum, ← sum_congr rfl fun y _ => if_true (full s κ y).re 0,
    sum_half (α := Fin 4 × Freq) (i := i) (p := fun _ => True) (·.1.1 % 2 = 0) _ (inv 3) _ a, sum_half (α := Fin 4 × Freq) (p := (·.1.1 % 2 = 0)) (·.1.1 = 0) _ (inv 2) _ b,
    sum_half (p := (·.1.1 = 0)) (fun t : Fin 4 × Freq => t.1.1 = 0 ∧ t.2.val = level t.2) (fun t => (t.1, -1 - t.2)) (by simp [Involutive])]
  --> ⊢ 2 * (2 * (2 * …)) = 8 * ∑ y, if ↑(y i).1 = 0 ∧ ZMod.val (y i).2 = level (y i).2 then (full s κ y).re else 0
  · ring
  --> ⊢ ∀ (t : Fin 4 × Freq), (↑t.1 = 0 ↔ ↑t.1 = 0 ∧ ZMod.val t.2 = level t.2 ∨ ↑(t.1, -1 - t.2).1 = 0 ∧ ZMod.val (t.1, -1 - t.2).2 = level (t.1, -1 - t.2).2) ∧ (↑t.1 = 0 ∧ ZMod.val t.2 = level t.2 → ¬(↑(t.1, -1 - t.2).1 = 0 ∧ ZMod.val (t.1, -1 - t.2).2 = level (t.1, -1 - t.2).2))
  · intro t; have := t.2.val_lt; have := M_lit; simp only [level, val_rev]; omega
  --> ⊢ ∀ (y : Fin (bk_k s) → Fin 4 × Freq), (full s κ fun l => ((y l).1, -1 - (y l).2)).re = (full s κ y).re
  · intro y
    --> y : Fin (bk_k s) → Fin 4 × Freq
    rw [← Complex.conj_re (full s κ y)]
    --> ⊢ (full s κ fun l => ((y l).1, -1 - (y l).2)).re = ((starRingEnd ℂ) (full s κ y)).re
    simp only [full, map_mul, map_prod, hκ, ← term_rev, List.map_ofFn, comp_def]
  --> ⊢ ∀ (t : Fin 4 × Freq), (↑t.1 % 2 = 0 ↔ ↑t.1 = 0 ∨ ↑(t.1 ^^^ 2, t.2).1 = 0) ∧ (↑t.1 = 0 → ¬↑(t.1 ^^^ 2, t.2).1 = 0)
  all_goals intro ⟨c, _⟩; simp only; decide +revert

theorem graphSum_eq (hs : Skel s) (hM : ModelOK) (hl : ∀ a b, bk_lim a b = bk_lim b a) :
    graphSum s = ∑ x ∈ places (bk_v s), (-1) ^ bk_odd s * (-1) ^ sk_cross s * ((graphVal s fun a b => model.K md_z (x a - x b)).re / 8) := by
  simp only [graphSum, reduced, summand_eq hs, Complex.re_sum, ite_sum_zero, sum_comm (t := places _), Complex.re_ofReal_mul]
  --> ⊢ (∑ y ∈ places (bk_v s), ∑ x ∈ funs univ (bk_k s) 0, ∑ x_1 ∈ funs (range 4) (bk_k s) 0, if x_1 (bk_k s - 1) = 0 ∧ ZMod.val (x (bk_k s - 1)) = level (x (bk_k s - 1)) then (-1) ^ bk_odd s * (-1) ^ sk_cross s * (term (fun x => f₁ (bk_k s)) (lines s x_1 x) * ∏ l ∈ range (bk_k s), model.K (↑md_z) (y (bk_site s (bk_a s l)) - y (bk_site s (bk_b s l))) (turn (x_1 l) (x l))).re else 0) = …
  refine sum_congr rfl fun x _ => ?_
  --> x : ℕ → Vec;  x✝ : x ∈ places (bk_v s)
  --> ⊢ (∑ x_1 ∈ funs univ (bk_k s) 0, ∑ x_2 ∈ funs (range 4) (bk_k s) 0, if x_2 (bk_k s - 1) = 0 ∧ ZMod.val (x_1 (bk_k s - 1)) = level (x_1 (bk_k s - 1)) then (-1) ^ bk_odd s * (-1) ^ sk_cross s * (term (fun x => f₁ (bk_k s)) (lines s x_2 x_1) * ∏ l ∈ range (bk_k s), model.K (↑md_z) (x (bk_site s (bk_a s l)) - x (bk_site s (bk_b s l))) (turn (x_2 l) (x_1 l))).re else 0) = …
  have : Involutive fun t : Fin 4 × Freq => (t.1, turn t.1 t.2) := fun t => by simp only [turn]; /-> t : Fin 4 × Freq  ⊢ (t.1, if ↑t.1 % 2 = 0 then if ↑t.1 % 2 = 0 then t.2 else -1 - t.2 else -1 - if ↑t.1 % 2 = 0 then t.2 else -1 - t.2) = t -/ split <;> simp
  rw [graphVal_full (κ := fun a b => model.K md_z (x a - x b)) fun _ _ => funext fun _ => (Model.realSpace_neg ..).symm.trans (by rw [neg_sub]; /-> x✝ : Freq  ⊢ realSpace (model.poly (↑md_z) x✝) (x x✝¹ - x x✝²) = model.K (↑md_z) (x x✝¹ - x x✝²) x✝ -/ rfl),
    full_re hl (fun _ _ _ => by rw [← hM.K_rev, Complex.conj_ofReal]) ⟨_, Nat.sub_one_lt hs.k_pos.ne'⟩,
    mul_div_cancel_left₀ _ (by simp), mul_sum, sum_pairs this.toPerm, sum_comm, eq_comm]
  refine sum_fin_funs _ Fin.val_injective (by simp [Fin.exists_iff]) fun a c ha => sum_fin_funs _ injective_id (by simp) fun b ν hb => ?_
  --> a : Fin (bk_k s) → Fin 4;  c : ℕ → ℕ;  ha : ∀ (l : Fin (bk_k s)), c ↑l = ↑(a l)
  --> b : Fin (bk_k s) → Freq;  ν : ℕ → Freq;  hb : ∀ (l : Fin (bk_k s)), ν ↑l = id (b l)  ⊢ (long)
  simp only [id] at hb
  --> hb : ∀ (l : Fin (bk_k s)), ν ↑l = b l  ⊢ (long)
  simp only [Involutive.coe_toPerm, full, ← ha, ← hb, lines, prod_range, mul_ite, mul_zero]
  refine if_congr (by simp +contextual [turn]) ?_ rfl
  congr 4
  --> ⊢ (List.ofFn fun l => (edgeOf (c ↑l) (bk_a s ↑l) (bk_b s ↑l), turn (c ↑l) (ν ↑l))) = List.map (fun l => (edgeOf (c l) (bk_a s l) (bk_b s l), turn (c l) (ν l))) (List.range (bk_k s))
  apply List.ext_getElem <;> simp

end Th

theorem rootSum_eq_zero (hC : Expansion (model.K md_z) (f₁ k) C) (h : ∀ a b, bk_lim a b < k) : rootSum C k = 0 := by
  obtain ⟨B, e⟩ := (Th.root_eq (f₁_antisym k) hC k).exists
  --> B : Finset Vec
  --> e : ↑k * rootSum C k = ex (Th.inside B) k fun G => ↑(Multiset.countP (fun x => x.src = 0) G) * Th.cum (latticeValue (model.K ↑md_z) (f₁ k)) G
  have (G) (n : G ≠ 0) : Th.ursell k G = 0 := not_imp_comm.1 (Th.cum_supp Graph.latticeValue_zero (· = 0) (fun G => not_imp_comm.1 fun n => by
    --> G✝ : Multiset (Edge Vec);  n✝ : G✝ ≠ 0;  G : Multiset (Edge Vec);  n : ¬G = 0
    --> ⊢ latticeValue (model.K ↑md_z) (f₁ k) G = 0
    obtain ⟨e, m⟩ := G.exists_mem_of_ne_zero n
    --> e : Edge Vec;  m : e ∈ G
    simp [latticeValue, graphValue, f₁, (h _ _).not_ge, Function.comp_def, card_ne_zero_of_mem (Graph.src_mem_verts m)]) (by simp)) n
  refine (mul_eq_zero.1 (e.trans (div_eq_zero_iff.2 (.inl (sum_eq_zero fun G _ => ?_))))).resolve_left (Nat.cast_ne_zero.2 (h 0 0).ne_zero)
  --> G : List (Edge Vec);  x✝ : G ∈ lists (Th.inside B) k
  --> ⊢ (fun G => ↑(Multiset.countP (fun x => x.src = 0) G) * Th.cum (latticeValue (model.K ↑md_z) (f₁ k)) G) ↑G = 0
  cases G <;> simp [this]

theorem rootSum_eq (hS : NumBkSkel.Facts) (hT : NumSkList.Facts) (hP : NumSkParts.Facts) (hM : ModelOK) (hC : Expansion (model.K md_z) (f₁ k) C) :
    (rootSum C k).re = ∑ s ∈ range bk_ns with bk_k s = k, bk_coef s * graphSum s := by
  have S {s} (h) := skel s hS (mem_range.1 h)
  --> S : ∀ {s : ℕ}, s ∈ range bk_ns → Skel s
  obtain rfl | k0 := k.eq_zero_or_pos
  --> hC : Expansion (model.K ↑md_z) (f₁ 0) C
  --> ⊢ (rootSum C 0).re = ∑ s ∈ range bk_ns with bk_k s = 0, bk_coef s * graphSum s
  · rw [filter_false_of_mem fun s h => (S h).k_pos.ne']; /-> ⊢ (rootSum C 0).re = ∑ s ∈ ∅, bk_coef s * graphSum s -/ simp [rootSum]
  --> k0 : k > 0
  obtain hk | hk := lt_or_ge sk_K k
  --> hk : sk_K < k
  · have l (a b) := (lim_symm hT a b).2.trans_lt hk
    --> l : ∀ (a b : ℕ), bk_lim a b < k
    rw [rootSum_eq_zero hC l, sum_eq_zero fun s h => ?_]; /-> ⊢ Complex.re 0 = 0 -/ · rfl
    --> s : ℕ;  h : s ∈ {s ∈ range bk_ns | bk_k s = k}  ⊢ bk_coef s * graphSum s = 0
    obtain ⟨m, rfl⟩ := mem_filter.1 h
    --> m : s ∈ range bk_ns;  hC : Expansion (model.K ↑md_z) (f₁ (bk_k s)) C;  k0 : bk_k s > 0
    --> hk : sk_K < bk_k s;  l : ∀ (a b : ℕ), bk_lim a b < bk_k s
    --> h : s ∈ {s_1 ∈ range bk_ns | bk_k s_1 = bk_k s}
    simp [graphSum, reduced, summand, vertexAt, f₁, (l _ _).not_ge, ((S m).ends 0 (S m).k_pos).2.1.ne_zero]
  --> hk : k ≤ sk_K
  have P {s} (h) := hP.2.2.1 s (mem_range.1 h)
  rw [Th.root_skel hT k0 hk hC, Complex.re_sum, eq_comm, ← sum_fiberwise_of_maps_to (g := sk_of) (t := {t ∈ range sk_ns | sk_k t = k ∧ sk_cut t = 0})
    fun s m => have ⟨a, b, c, _⟩ := P (mem_filter.1 m).1; by simp [a, b, c, (mem_filter.1 m).2]]
  --> ⊢ ∑ j ∈ range sk_ns with sk_k j = k ∧ sk_cut j = 0, ∑ i ∈ {s ∈ range bk_ns | bk_k s = k} with sk_of i = j, bk_coef i * graphSum i = ∑ i ∈ range sk_ns with sk_k i = k ∧ sk_cut i = 0, ((∑ x ∈ places (sk_v i), (Th.skelValue i fun a b => model.K (↑md_z) (x a - x b)) / ↑(sk_facs i)) / ↑(sk_aut i)).re
  refine sum_congr rfl fun t ht => ?_
  --> t : ℕ;  ht : t ∈ {s ∈ range sk_ns | sk_k s = k ∧ sk_cut s = 0}
  --> ⊢ ∑ i ∈ {s ∈ range bk_ns | bk_k s = k} with sk_of i = t, bk_coef i * graphSum i = ((∑ x ∈ places (sk_v t), (Th.skelValue t …) / ↑(sk_facs t)) / ↑(sk_aut t)).re
  obtain ⟨h, rfl, c⟩ := mem_filter.1 ht
  --> h : t ∈ range sk_ns;  c : sk_cut t = 0;  hC : Expansion (model.K ↑md_z) (f₁ (sk_k t)) C
  --> k0 : sk_k t > 0;  hk : sk_k t ≤ sk_K;  ht : t ∈ {s ∈ range sk_ns | sk_k s = sk_k t ∧ sk_cut s = 0}
  --> ⊢ ∑ i ∈ {s ∈ range bk_ns | bk_k s = sk_k t} with sk_of i = t, bk_coef i * graphSum i = …
  rw [filter_comm, filter_true_of_mem fun s m => by rw [← (P (mem_filter.1 m).1).2.2.1, (mem_filter.1 m).2]]
  --> ⊢ ∑ i ∈ range bk_ns with sk_of i = t, bk_coef i * graphSum i = …
  simp only [sum_div, Th.skelValue_eq hS hP hT (mem_range.1 h) c, Complex.re_sum, Complex.re_ofReal_mul, sum_comm (s := places _)]
  --> ⊢ … = ∑ x ∈ range bk_ns with sk_of x = t, ∑ x_1 ∈ places (sk_v t), (-1) ^ bk_odd x * (-1) ^ sk_cross x * bk_coef x / 8 * (Th.graphVal x fun a b => model.K (↑md_z) (x_1 a - x_1 b)).re
  refine sum_congr rfl fun s hs => ?_
  --> s : ℕ;  hs : s ∈ {i ∈ range bk_ns | sk_of i = t}
  --> ⊢ bk_coef s * graphSum s = ∑ x ∈ places (sk_v t), (-1) ^ bk_odd s * (-1) ^ sk_cross s * bk_coef s / 8 * (Th.graphVal s fun a b => model.K (↑md_z) (x a - x b)).re
  obtain ⟨m, rfl⟩ := mem_filter.1 hs
  --> m : s ∈ range bk_ns;  h : sk_of s ∈ range sk_ns;  c : sk_cut (sk_of s) = 0
  --> hC : Expansion (model.K ↑md_z) (f₁ (sk_k (sk_of s))) C;  k0 : sk_k (sk_of s) > 0
  --> hk : sk_k (sk_of s) ≤ sk_K
  --> ht : sk_of s ∈ {s_1 ∈ range sk_ns | sk_k s_1 = sk_k (sk_of s) ∧ sk_cut s_1 = 0}
  --> hs : s ∈ {i ∈ range bk_ns | sk_of i = sk_of s}
  --> ⊢ bk_coef s * graphSum s = ∑ x ∈ places (sk_v (sk_of s)), …
  rw [Th.graphSum_eq (S m) hM fun a b => (lim_symm hT a b).1, mul_sum, (P m).2.2.2.1]
  --> ⊢ ∑ i ∈ places (bk_v s), bk_coef s * ((-1) ^ bk_odd s * (-1) ^ sk_cross s * ((Th.graphVal s fun a b => model.K (↑md_z) (i a - i b)).re / 8)) = ∑ x ∈ places (bk_v s), …
  exact sum_congr rfl fun _ _ => by ring

end
end Hub.Bulk
end

section -- Hub.Bulk.Main
namespace Hub.Bulk
open Finset Numerics Prob Chance

theorem sum_flowSum {s} (S : Skel s) : ∑ ν ∈ flows s, flowSum s ν = (-1) ^ bk_neg * graphSum s := by
  have : codes s 0 = {c ∈ funs (range 4) (bk_k s) 0 | c (bk_k s - 1) = 0} := by
    have := S.k_pos
    --> this : 0 < bk_k s
    ext; simp [codes, mem_funs]; /-> a✝ : ℕ → ℕ  ⊢ ((∀ l < bk_k s - 1, a✝ l < 4) ∧ ∀ (l : ℕ), bk_k s ≤ l + 1 → a✝ l = 0) ↔ ((∀ l < bk_k s, a✝ l < 4) ∧ ∀ (l : ℕ), bk_k s ≤ l → a✝ l = 0) ∧ a✝ (bk_k s - 1) = 0 -/ grind
  simp only [flows, flowSum, this, graphSum, reduced, sum_filter, ite_sum_zero, ← ite_and, and_comm, mul_sum, mul_ite, mul_zero]
  --> ⊢ (∑ x ∈ funs univ (bk_k s) 0, ∑ x_1 ∈ funs (range 4) (bk_k s) 0, if x_1 (bk_k s - 1) = 0 ∧ ZMod.val (x (bk_k s - 1)) = level (x (bk_k s - 1)) then term s x_1 x else 0) = ∑ x ∈ funs univ (bk_k s) 0, ∑ x_1 ∈ funs (range 4) (bk_k s) 0, if x_1 (bk_k s - 1) = 0 ∧ ZMod.val (x (bk_k s - 1)) = level (x (bk_k s - 1)) then (-1) ^ bk_neg * (summand s x_1 x).re else 0
  simp [-Complex.mul_re, ← Complex.re_ofReal_mul, term, termWith, summand, pow_add, mul_assoc]

variable [Ready]

theorem work_safe {s x} (S : Skel s) (hx : 0 ≤ x) : Safe .univ (bk_work · s x) ((-1) ^ bk_neg * x * (bk_coef s * graphSum s)) := by
  classical
  have y : 0 ≤ x * bk_coef s := by unfold bk_coef; /-> ⊢ 0 ≤ x * (↑(bk_num s) / ↑(bk_den s)) -/ positivity
  obtain ⟨P, p, q⟩ := jobs_safe S y
  --> P : (ℕ → Freq) → Prop
  --> p : ∀ (w0 w1 w2 w3 w4 : ℕ) (ν : ℕ → Freq), Holds s w0 w1 w2 w3 w4 ν → (bk_isListed s w0 w1 w2 w3 w4 = 1 ↔ P ν)
  --> q : Safe Set.univ (fun x_1 => bk_jobs x_1 s (x * bk_coef s)) (x * bk_coef s * ∑ ν ∈ flows s with P ν, flowSum s ν)
  refine (Safe.add (T := {sub 0}) ((unlisted_safe S P p y).part 0) (q.part 1)).imp ?_
  --> ⊢ (-1) ^ bk_neg * x * (bk_coef s * graphSum s) ≤ x * bk_coef s * ∑ ν ∈ flows s with ¬P ν, flowSum s ν + x * bk_coef s * ∑ ν ∈ flows s with P ν, flowSum s ν
  rw [← mul_add, sum_filter_not_add_sum_filter, sum_flowSum S]; /-> ⊢ (-1) ^ bk_neg * x * (bk_coef s * graphSum s) ≤ x * bk_coef s * ((-1) ^ bk_neg * graphSum s) -/ linarith

theorem sum_safe (hS : NumBkSkel.Facts) (hT : NumSkList.Facts) (hP : NumSkParts.Facts) {C : ℕ → _} (hC : ∀ k, Expansion (model.K md_z) (f₁ k) (C k))
    {K : Finset ℕ} (hK : ∀ k ≤ 18, k ∈ K) {lam : ℝ} (sign : lam = (-1) ^ bk_neg * |lam|) : Safe .univ (bk_sum · lam) (lam * ∑ k ∈ K, (rootSum (C k) k).re) := by
  have S {s} (h) := skel s hS (mem_range.1 h)
  --> S : ∀ {s : ℕ}, s ∈ range bk_ns → Skel s
  simp only [rootSum_eq hS hT hP Fact.out (hC _)]
  --> ⊢ Safe Set.univ (fun x => bk_sum x lam) (lam * ∑ x ∈ K, ∑ s ∈ range bk_ns with bk_k s = x, bk_coef s * graphSum s)
  rw [sum_fiberwise_of_maps_to fun s h => hK _ (S h).k_le, mul_sum]
  --> ⊢ Safe Set.univ (fun x => bk_sum x lam) (∑ i ∈ range bk_ns, lam * (bk_coef i * graphSum i))
  refine ((Safe.sum ({sub ·}) (fun s h => (work_safe (S h) (abs_nonneg lam)).part s) (by simp)).imp (by rw [← sign])).congr fun d => ?_
  --> d : Draw  ⊢ bk_sum d lam = ∑ i ∈ range bk_ns, bk_work (part d i) i |lam|
  refine (sum_sigma' ..).trans (sum_nbij' (fun p => 64 * p.2 + p.1) (fun s => ⟨s % 64, s / 64⟩) ?_ ?_ ?_ ?_ fun _ _ => rfl)
  --> ⊢ ∀ a ∈ (range 64).sigma fun i => range ((bk_ns + 63 - i) / 64), 64 * a.snd + a.fst ∈ range bk_ns
  all_goals simp only [Sigma.forall, mem_sigma, mem_range, Sigma.mk.injEq, heq_eq_eq]; omega

end Hub.Bulk
end

section -- Hub.ED.Ring
/-! Series in anticommuting sources: functions on lists, with the signed shuffle product. -/

namespace Hub.ED
noncomputable section
open Finset
open scoped List

variable {α β A B R : Type} [AddCommGroup A] [Module ℂ A] [AddCommGroup B] [Module ℂ B] [Ring R] [Algebra ℂ R]

def conv (F : List α → List α → A) : List α → A
  | [] => F [] []
  | x :: l => conv (fun a b => F (x :: a) b) l + conv (fun a b => (-1 : ℂ) ^ a.length • F a (x :: b)) l

section
variable (F H : List α → List α → A) (l : List α)

theorem conv_add : conv (fun a b => F a b + H a b) l = conv F l + conv H l := by
  induction l generalizing F H <;> simp [conv, *]; abel

theorem map_conv (L : A →ₗ[ℂ] B) : L (conv F l) = conv (fun a b => L (F a b)) l := by
  induction l generalizing F <;> simp [conv, *]

theorem conv_smul (c : ℂ) : conv (fun a b => c • F a b) l = c • conv F l := (map_conv F l (c • .id)).symm

theorem conv_zero : conv (fun _ _ => (0 : A)) l = 0 := by simpa using conv_smul (A := A) 0 l 0

theorem conv_neg : conv (fun a b => -F a b) l = -conv F l := (map_conv F l (-.id)).symm

theorem conv_sum (s : Finset β) (F : β → List α → List α → A) :
    conv (fun a b => ∑ i ∈ s, F i a b) l = ∑ i ∈ s, conv (F i) l := by
  induction s using cons_induction <;> simp [conv_zero, conv_add, *]

theorem mul_conv (r : R) (F : List α → List α → R) : r * conv F l = conv (fun a b => r * F a b) l :=
  map_conv F l (.mulLeft ℂ r)

theorem conv_mul (r : R) (F : List α → List α → R) : conv F l * r = conv (fun a b => F a b * r) l :=
  map_conv F l (.mulRight ℂ r)

theorem conj_conv (F : List α → List α → ℂ) : starRingEnd ℂ (conv F l) = conv (fun a b => starRingEnd ℂ (F a b)) l := by
  induction l generalizing F <;> simp [conv, *]

theorem conv_map (φ : β → α) (l : List β) : conv F (l.map φ) = conv (fun a b => F (a.map φ) (b.map φ)) l := by
  induction l generalizing F <;> simp [conv, *]

theorem sign_sq (n : ℕ) : (-1 : ℂ) ^ n * (-1) ^ n = 1 := by simp [← mul_pow]

theorem conv_comm : conv F l = conv (fun a b => (-1 : ℂ) ^ (a.length * b.length) • F b a) l := by
  induction l generalizing F with
  --> ⊢ conv F [] = conv (fun a b => (-1) ^ (a.length * b.length) • F b a) []
  | nil => simp [conv]
  | cons x l ih =>
    --> x : α
    --> ih : ∀ (F : List α → List α → A), conv F l = conv (fun a b => (-1) ^ (a.length * b.length) • F b a) l
    --> ⊢ conv F (x :: l) = conv (fun a b => (-1) ^ (a.length * b.length) • F b a) (x :: l)
    rw [conv, conv, add_comm]
    --> ⊢ conv (fun a b => (-1) ^ a.length • F a (x :: b)) l + conv (fun a b => F (x :: a) b) l = conv (fun a b => (-1) ^ ((x :: a).length * b.length) • F b (x :: a)) l + conv (fun a b => (-1) ^ a.length • (-1) ^ (a.length * (x :: b).length) • F (x :: b) a) l
    congr 1 <;> rw [ih] <;> congr! 3 with a b <;> simp [smul_smul, add_mul, mul_add, pow_add]
    --> a b : List α
    --> ⊢ (-1) ^ (a.length * b.length) • F (x :: b) a = ((-1) ^ a.length * ((-1) ^ (a.length * b.length) * (-1) ^ a.length)) • F (x :: b) a
    rw [mul_left_comm, sign_sq, mul_one]

variable {F H l}

theorem conv_congr (h : ∀ a b, a ++ b ~ l → F a b = H a b) : conv F l = conv H l := by
  induction l generalizing F H with
  --> h : ∀ (a b : List α), a ++ b ~ [] → F a b = H a b  ⊢ conv F [] = conv H []
  | nil => exact h _ _ .nil
  | cons x l ih =>
    --> x : α
    --> ih : ∀ {F H : List α → List α → A}, (∀ (a b : List α), a ++ b ~ l → F a b = H a b) → conv F l = conv H l
    --> h : ∀ (a b : List α), a ++ b ~ x :: l → F a b = H a b  ⊢ conv F (x :: l) = conv H (x :: l)
    exact congrArg₂ (· + ·) (ih fun a b p => h _ _ (p.cons x)) (ih fun a b p => by rw [h _ _ (List.perm_middle.trans (p.cons x))])

theorem conv_eq_zero (h : ∀ a b, a ++ b ~ l → F a b = 0) : conv F l = 0 := (conv_congr h).trans (conv_zero l)

theorem conv_left (h : ∀ a x b, F a (x :: b) = 0) : conv F l = F l [] := by
  induction l generalizing F with
  --> ⊢ conv F [] = F [] []
  | nil => rfl
  --> x : α
  --> ih : ∀ {F : List α → List α → A}, (∀ (a : List α) (x : α) (b : List α), F a (x :: b) = 0) → conv F l = F l []
  --> ⊢ conv F (x :: l) = F (x :: l) []
  | cons x l ih => rw [conv, ih fun _ => h _]; /-> ⊢ F (x :: l) [] + conv (fun a b => (-1) ^ a.length • F a (x :: b)) l = F (x :: l) [] -/ simp [h, conv_zero]

theorem conv_right (h : ∀ x a b, F (x :: a) b = 0) : conv F l = F [] l := by
  rw [conv_comm, conv_left] <;> simp [h]

theorem len_split {a b : List α} (p : a ++ b ~ l) : l.length = a.length + b.length := by simp [← p.length_eq]

theorem sum_split {N : Type} [AddCommMonoid N] {a b : List α} (p : a ++ b ~ l) (w : α → N) :
    (l.map w).sum = (a.map w).sum + (b.map w).sum := by simp [← (p.map w).sum_eq]

theorem conv_assoc (F : List α → List α → List α → A) :
    conv (fun s c => conv (F · · c) s) l = conv (fun a => conv (F a)) l := by
  induction l generalizing F with
  --> ⊢ conv (fun s c => conv (fun x1 x2 => F x1 x2 c) s) [] = conv (fun a => conv (F a)) []
  | nil => rfl
  | cons x l ih =>
    --> x : α
    --> ih : ∀ (F : List α → List α → List α → A), conv (fun s c => conv (fun x1 x2 => F x1 x2 c) s) l = conv (fun a => conv (F a)) l
    --> ⊢ conv (fun s c => conv (fun x1 x2 => F x1 x2 c) s) (x :: l) = conv (fun a => conv (F a)) (x :: l)
    simp only [conv, smul_add, conv_add, add_assoc, ih, ← conv_smul]
    --> ⊢ conv (fun a => conv (F (x :: a))) l + (conv (fun a => conv fun x2 c => (-1) ^ a.length • F a (x :: x2) c) l + conv (fun a b => conv (fun a_1 b_1 => (-1) ^ a.length • F a_1 b_1 (x :: b)) a) l) = conv (fun a b => conv (F (x :: a)) b) l + (conv (fun a => conv fun x2 c => (-1) ^ a.length • F a (x :: x2) c) l + conv (fun a => conv fun a_1 b => (-1) ^ a.length • (-1) ^ a_1.length • F a a_1 (x :: b)) l)
    congr 2
    --> ⊢ conv (fun a b => conv (fun a_1 b_1 => (-1) ^ a.length • F a_1 b_1 (x :: b)) a) l = conv (fun a => conv fun a_1 b => (-1) ^ a.length • (-1) ^ a_1.length • F a a_1 (x :: b)) l
    rw [← ih]
    --> ⊢ … = conv (fun s c => conv (fun x1 x2 => (-1) ^ x1.length • (-1) ^ x2.length • F x1 x2 (x :: c)) s) l
    exact conv_congr fun s c _ => conv_congr fun a b p => by rw [len_split p, pow_add, mul_smul]

def Skew (f : List α → A) : Prop := ∀ l x y r, f (l ++ x :: y :: r) = -f (l ++ y :: x :: r)

theorem conv_skew (h1 : ∀ b, Skew (F · b)) (h2 : ∀ a, Skew (F a)) : Skew (conv F) := by
  intro l x y r
  --> l : List α;  x y : α;  r : List α  ⊢ conv F (l ++ x :: y :: r) = -conv F (l ++ y :: x :: r)
  induction l generalizing F with
  | nil =>
    --> ⊢ conv F ([] ++ x :: y :: r) = -conv F ([] ++ y :: x :: r)
    simp only [List.nil_append, conv, ← conv_add, ← conv_neg]
    --> ⊢ conv (fun a b => F (x :: y :: a) b + (-1) ^ a.length • F (x :: a) (y :: b) + ((-1) ^ (y :: a).length • F (y :: a) (x :: b) + (-1) ^ a.length • (-1) ^ a.length • F a (x :: y :: b))) r = conv (fun a b => -(F (y :: x :: a) b + (-1) ^ a.length • F (y :: a) (x :: b) + ((-1) ^ (x :: a).length • F (x :: a) (y :: b) + (-1) ^ a.length • (-1) ^ a.length • F a (y :: x :: b)))) r
    congr! 3 with a b
    --> a b : List α
    --> ⊢ F (x :: y :: a) b + (-1) ^ a.length • F (x :: a) (y :: b) + ((-1) ^ (y :: a).length • F (y :: a) (x :: b) + (-1) ^ a.length • (-1) ^ a.length • F a (x :: y :: b)) = -(F (y :: x :: a) b + (-1) ^ a.length • F (y :: a) (x :: b) + ((-1) ^ (x :: a).length • F (x :: a) (y :: b) + (-1) ^ a.length • (-1) ^ a.length • F a (y :: x :: b)))
    rw [show F (x :: y :: a) b = _ from h1 b [] x y a, show F a (x :: y :: b) = _ from h2 a [] x y b]
    --> ⊢ -(fun x => F x b) ([] ++ y :: x :: a) + … + (… + (-1) ^ a.length • (-1) ^ a.length • -F a ([] ++ y :: x :: b)) = …
    simp [pow_succ]; /-> ⊢ -F (y :: x :: a) b + … + (-((-1) ^ a.length • F (y :: a) (x :: b)) + -((-1) ^ a.length • (-1) ^ a.length • F a (y :: x :: b))) = -((-1) ^ a.length • (-1) ^ a.length • F a (y :: x :: b)) + (-1) ^ a.length • F (x :: a) (y :: b) + (-((-1) ^ a.length • F (y :: a) (x :: b)) + -F (y :: x :: a) b) -/ abel
  | cons z l ih =>
    --> z : α
    --> ih : ∀ {F : List α → List α → A}, (∀ (b : List α), Skew fun x => F x b) → (∀ (a : List α), Skew (F a)) → conv F (l ++ x :: y :: r) = -conv F (l ++ y :: x :: r)
    --> ⊢ conv F (z :: l ++ x :: y :: r) = -conv F (z :: l ++ y :: x :: r)
    simp only [List.cons_append, conv, neg_add]
    --> ⊢ conv (fun a b => F (z :: a) b) (l ++ x :: y :: r) + conv (fun a b => (-1) ^ a.length • F a (z :: b)) (l ++ x :: y :: r) = -conv (fun a b => F (z :: a) b) (l ++ y :: x :: r) + -conv (fun a b => (-1) ^ a.length • F a (z :: b)) (l ++ y :: x :: r)
    exact congrArg₂ _ (ih (fun b l => h1 b (z :: l)) fun a => h2 _) (ih (fun b l x y r => by simp [h1 _ l x y r])
      fun a l x y r => (congrArg _ (h2 a (z :: l) x y r)).trans (smul_neg ..))

theorem norm_conv_le {A : Type} [NormedAddCommGroup A] [NormedSpace ℂ A] {F : List α → List α → A} {c x y : ℝ}
    (h : ∀ a b, a <+ l → b <+ l → ‖F a b‖ ≤ c * x ^ a.length * y ^ b.length) : ‖conv F l‖ ≤ c * (x + y) ^ l.length := by
  induction l generalizing F c with
  --> h : ∀ (a b : List α), a <+ [] → b <+ [] → ‖F a b‖ ≤ c * x ^ a.length * y ^ b.length
  --> ⊢ ‖conv F []‖ ≤ c * (x + y) ^ [].length
  | nil => simpa [conv] using h [] []
  | cons z l ih =>
    --> z : α
    --> ih : ∀ {F : List α → List α → A} {c : ℝ}, (∀ (a b : List α), a <+ l → b <+ l → ‖F a b‖ ≤ c * x ^ a.length * y ^ b.length) → ‖conv F l‖ ≤ c * (x + y) ^ l.length
    --> h : ∀ (a b : List α), a <+ z :: l → b <+ z :: l → ‖F a b‖ ≤ c * x ^ a.length * y ^ b.length
    --> ⊢ ‖conv F (z :: l)‖ ≤ c * (x + y) ^ (z :: l).length
    refine (norm_add_le_of_le (ih (c := c * x) fun a b p q => ?_) (ih (c := c * y) fun a b p q => ?_)).trans_eq (by simp; /-> ⊢ c * x * (x + y) ^ l.length + c * y * (x + y) ^ l.length = c * (x + y) ^ (l.length + 1) -/ ring)
    --> a b : List α;  p : a <+ l;  q : b <+ l  ⊢ ‖F (z :: a) b‖ ≤ c * x * x ^ a.length * y ^ b.length
    · exact (h _ _ (p.cons₂ z) (q.cons z)).trans_eq (by rw [List.length_cons]; /-> ⊢ c * x ^ (a.length + 1) * y ^ b.length = c * x * x ^ a.length * y ^ b.length -/ ring)
    --> a b : List α;  p : a <+ l;  q : b <+ l
    --> ⊢ ‖(-1) ^ a.length • F a (z :: b)‖ ≤ c * y * x ^ a.length * y ^ b.length
    · rw [norm_smul, norm_pow, norm_neg, norm_one, one_pow, one_mul]
      --> ⊢ ‖F a (z :: b)‖ ≤ c * y * x ^ a.length * y ^ b.length
      exact (h _ _ (p.cons z) (q.cons₂ z)).trans_eq (by rw [List.length_cons]; /-> ⊢ c * x ^ a.length * y ^ (b.length + 1) = c * y * x ^ a.length * y ^ b.length -/ ring)

end

def Contr (Φ : (List α → β) → List α → β) : Prop := ∀ f g l, (∀ a, a.length < l.length → f a = g a) → Φ f l = Φ g l

theorem Contr.iter {Φ : (List α → β) → List α → β} (h : Contr Φ) (f g n l) (hl : l.length < n) : Φ^[n] f l = Φ^[n] g l := by
  induction n generalizing l with
  --> hl : l.length < 0  ⊢ Φ^[0] f l = Φ^[0] g l
  | zero => omega
  --> ih : ∀ (l : List α), l.length < n → Φ^[n] f l = Φ^[n] g l;  hl : l.length < n + 1
  --> ⊢ Φ^[n + 1] f l = Φ^[n + 1] g l
  | succ n ih => simp only [Function.iterate_succ_apply']; /-> ⊢ Φ (Φ^[n] f) l = Φ (Φ^[n] g) l -/ exact h _ _ _ fun a _ => ih a (by omega)

theorem Contr.exists [Nonempty β] {Φ : (List α → β) → List α → β} (h : Contr Φ) : ∃ f, Φ f = f := by
  have f : List α → β := Classical.arbitrary _
  refine ⟨fun l => Φ^[l.length + 1] f l, funext fun l => ?_⟩
  --> l : List α  ⊢ Φ (fun l => Φ^[l.length + 1] f l) l = Φ^[l.length + 1] f l
  rw [Function.iterate_succ_apply']
  --> ⊢ Φ (fun l => Φ^[l.length + 1] f l) l = Φ (Φ^[l.length] f) l
  refine h _ _ _ fun a ha => ?_
  --> a : List α;  ha : a.length < l.length  ⊢ Φ^[a.length + 1] f a = Φ^[l.length] f a
  obtain ⟨k, e⟩ := Nat.exists_eq_add_of_le ha
  --> k : ℕ;  e : l.length = a.length.succ + k
  rw [e, Function.iterate_add_apply _ _ k]
  --> ⊢ Φ^[a.length + 1] f a = Φ^[a.length.succ] (Φ^[k] f) a
  exact h.iter _ _ _ _ (by simp)

@[ext] structure G (α R : Type) where
  fn : List α → R

namespace G

instance coeFun : CoeFun (G α R) fun _ => List α → R := ⟨fn⟩

def equiv : G α R ≃ (List α → R) := ⟨fn, mk, fun _ => rfl, fun _ => rfl⟩

def C (r : R) : G α R := ⟨fun | [] => r | _ => 0⟩

instance addCommGroup : AddCommGroup (G α R) := equiv.addCommGroup
instance mul : Mul (G α R) := ⟨fun f g => ⟨conv fun a b => f a * g b⟩⟩
instance one : One (G α R) := ⟨C 1⟩
instance smul : SMul ℂ (G α R) := ⟨fun c f => ⟨fun l => c • f l⟩⟩

variable (f g : G α R) (l : List α) (x : α) (r : R) (c : α → ℂ)

@[simp] theorem zero_apply : (0 : G α R) l = 0 := rfl
@[simp] theorem add_apply : (f + g) l = f l + g l := rfl
@[simp] theorem sub_apply : (f - g) l = f l - g l := rfl
@[simp] theorem neg_apply : (-f) l = -f l := rfl
@[simp] theorem smul_apply (c : ℂ) : (c • f) l = c • f l := rfl
@[simp] theorem C_nil : (C r : G α R) [] = r := rfl
@[simp] theorem C_cons : C r (x :: l) = 0 := rfl
@[simp] theorem one_nil : (1 : G α R) [] = 1 := rfl
@[simp] theorem one_cons : (1 : G α R) (x :: l) = 0 := rfl
@[simp] theorem mul_nil : (f * g) [] = f [] * g [] := rfl
theorem mul_apply : (f * g) l = conv (fun a b => f a * g b) l := rfl
@[simp] theorem C_mul : (C r * f : G α R) l = r * f l := conv_right (by simp)
@[simp] theorem mul_C : (f * C r : G α R) l = f l * r := conv_left (by simp)

instance ring : Ring (G α R) where
  mul_assoc f g h := by ext; /-> ⊢ (f * g * h).fn x✝ = (f * (g * h)).fn x✝ -/ simp only [mul_apply, conv_mul, mul_conv, conv_assoc, mul_assoc]
  one_mul f := by ext; /-> ⊢ (1 * f).fn x✝ = f.fn x✝ -/ exact (C_mul ..).trans (one_mul _)
  mul_one f := by ext; /-> ⊢ (f * 1).fn x✝ = f.fn x✝ -/ exact (mul_C ..).trans (mul_one _)
  zero_mul f := by ext; /-> ⊢ (0 * f).fn x✝ = fn 0 x✝ -/ simp [mul_apply, conv_zero]
  mul_zero f := by ext; /-> ⊢ (f * 0).fn x✝ = fn 0 x✝ -/ simp [mul_apply, conv_zero]
  left_distrib f g h := by ext; /-> ⊢ (f * (g + h)).fn x✝ = (f * g + f * h).fn x✝ -/ simp [mul_apply, conv_add, mul_add]
  right_distrib f g h := by ext; /-> ⊢ ((f + g) * h).fn x✝ = (f * h + g * h).fn x✝ -/ simp [mul_apply, conv_add, add_mul]

instance module : Module ℂ (G α R) :=
  Function.Injective.module ℂ ⟨⟨fn, rfl⟩, fun _ _ => rfl⟩ equiv.injective fun _ _ => rfl

instance algebra : Algebra ℂ (G α R) :=
  .ofModule (fun _ _ _ => by ext; simp [mul_apply, conv_smul]) fun _ _ _ => by ext; /-> ⊢ (x✝² * x✝³ • x✝¹).fn x✝ = (x✝³ • (x✝² * x✝¹)).fn x✝ -/ simp [mul_apply, conv_smul]

@[simp] theorem sum_apply (s : Finset β) (f : β → G α R) : (∑ i ∈ s, f i) l = ∑ i ∈ s, f i l := by
  induction s using cons_induction <;> simp [*]

def wt (w : List α → ℂ) : G α R →ₗ[ℂ] G α R :=
  ⟨⟨fun f => ⟨fun l => w l • f l⟩, fun _ _ => by ext; simp⟩, fun _ _ => by ext; /-> ⊢ ({ toFun := fun f => { fn := fun l => w l • f.fn l }, map_add' := ⋯ }.toFun (x✝² • x✝¹)).fn x✝ = ((RingHom.id ℂ) x✝² • { toFun := fun f => { fn := fun l => w l • f.fn l }, map_add' := ⋯ }.toFun x✝¹).fn x✝ -/ exact smul_comm ..⟩

@[simp] theorem wt_apply (w : List α → ℂ) : wt w f l = w l • f l := rfl

def tw : G α R →ₐ[ℂ] G α R := .ofLinearMap (wt fun l => (l.map c).prod) (by ext (_ | _) <;> simp) fun f g => by
  --> ⊢ (wt fun l => (List.map c l).prod) (f * g) = (wt fun l => (List.map c l).prod) f * (wt fun l => (List.map c l).prod) g
  ext; simp only [wt_apply, mul_apply, ← conv_smul, smul_mul_smul]
  --> ⊢ conv (fun a b => (List.map c x✝).prod • (f.fn a * g.fn b)) x✝ = conv (fun a b => ((List.map c a).prod * (List.map c b).prod) • (f.fn a * g.fn b)) x✝
  exact conv_congr fun a b p => by simp [← (p.map c).prod_eq]

def der : G α R →ₗ[ℂ] G α R := wt fun l => (l.map c).sum

abbrev par : G α R →ₐ[ℂ] G α R := tw fun _ => -1

abbrev deg : G α R →ₗ[ℂ] G α R := der fun _ => 1

def d : G α R →ₗ[ℂ] G α R := ⟨⟨fun f => ⟨fun l => f (x :: l)⟩, fun _ _ => rfl⟩, fun _ _ => rfl⟩

def lin (v : α → R) : G α R := ⟨fun | [] => 0 | x :: l => C (v x) l⟩

@[simp] theorem tw_apply : tw c f l = (l.map c).prod • f l := rfl
@[simp] theorem der_apply : der c f l = (l.map c).sum • f l := rfl
@[simp] theorem d_apply : d x f l = f (x :: l) := rfl
@[simp] theorem lin_nil (v : α → R) : lin v [] = 0 := rfl
@[simp] theorem lin_cons (v : α → R) : lin v (x :: l) = C (v x) l := rfl
@[simp] theorem d_C : d x (C r) = 0 := rfl
@[simp] theorem d_one : d x (1 : G α R) = 0 := rfl
@[simp] theorem d_lin (v : α → R) : d x (lin v) = C (v x) := rfl
@[simp] theorem tw_C : tw c (C r) = C r := by ext (_ | _) <;> simp

theorem tw_lin (v : α → R) : tw c (lin v) = lin fun x => c x • v x := by ext (_ | ⟨_, _ | _⟩) <;> simp

theorem par_lin (v : α → R) : par (lin v) = -lin v := by ext (_ | ⟨_, _ | _⟩) <;> simp

theorem tw_tw (e : α → ℂ) : tw c (tw e f) = tw (fun x => c x * e x) f := by ext; /-> x✝ : List α  ⊢ ((tw c) ((tw e) f)).fn x✝ = ((tw fun x => c x * e x) f).fn x✝ -/ simp [mul_smul]

theorem der_mul : der c (f * g) = der c f * g + f * der c g := by
  ext; simp only [der_apply, add_apply, mul_apply, ← conv_smul, ← conv_add]
  --> x✝ : List α
  --> ⊢ conv (fun a b => (List.map c x✝).sum • (f.fn a * g.fn b)) x✝ = conv (fun a b => (List.map c a).sum • f.fn a * g.fn b + f.fn a * (List.map c b).sum • g.fn b) x✝
  exact conv_congr fun a b p => by simp [sum_split p, add_smul]

theorem d_mul : d x (f * g) = d x f * g + par f * d x g := by ext; /-> x✝ : List α  ⊢ ((d x) (f * g)).fn x✝ = ((d x) f * g + par f * (d x) g).fn x✝ -/ simp [mul_apply, conv]

theorem d_tw : d x (tw c f) = c x • tw c (d x f) := by ext; /-> x✝ : List α  ⊢ ((d x) ((tw c) f)).fn x✝ = (c x • (tw c) ((d x) f)).fn x✝ -/ simp [mul_smul]

theorem d_der : d x (der c f) = c x • d x f + der c (d x f) := by ext; /-> x✝ : List α  ⊢ ((d x) ((der c) f)).fn x✝ = (c x • (d x) f + (der c) ((d x) f)).fn x✝ -/ simp [add_smul]

theorem mul_cons : (f * g) (x :: l) = (d x f * g) l + (par f * d x g) l := congrArg (fn · l) (d_mul f g x)

theorem lin_comm (v : α → R) (h : ∀ x r, v x * r = r * v x) : lin v * f = par f * lin v := by
  ext; rw [mul_apply, conv_comm]
  --> x✝ : List α
  --> ⊢ conv (fun a b => (-1) ^ (a.length * b.length) • ((lin v).fn b * f.fn a)) x✝ = (par f * lin v).fn x✝
  exact conv_congr fun a b _ => by rcases b with _ | ⟨_, _ | _⟩ <;> simp [h]

def Ev : Prop := ∀ l : List α, Odd l.length → f l = 0

variable {f g}

theorem Ev.par (h : Ev f) : par f = f := by
  ext l; rcases l.length.even_or_odd with e | e
  --> l : List α;  e : Even l.length  ⊢ (G.par f).fn l = f.fn l
  · simp [e]
  --> l : List α;  e : Odd l.length  ⊢ (G.par f).fn l = f.fn l
  · simp [h l e]

theorem Ev.add (h : Ev f) (h' : Ev g) : Ev (f + g) := fun l e => by simp [h l e, h' l e]
theorem Ev.neg (h : Ev f) : Ev (-f) := fun l e => by simp [h l e]
theorem Ev.smul (h : Ev f) (c : ℂ) : Ev (c • f) := fun l e => by simp [h l e]
theorem Ev.wt (h : Ev f) (w) : Ev (wt w f) := fun l e => by simp [h l e]
theorem Ev.der (h : Ev f) : Ev (der c f) := h.wt _

theorem len_rec {P : List α → Prop} (h : ∀ l, (∀ a : List α, a.length < l.length → P a) → P l) (l) : P l :=
  (measure List.length).wf.induction l h

theorem eq_zero_of_d (h0 : f [] = 0) (a : α → G α R) (h : ∀ x, d x f = a x * f) : f = 0 := by
  ext l
  --> l : List α  ⊢ f.fn l = fn 0 l
  induction l using len_rec with | _ l ih
  --> ih : ∀ (a : List α), a.length < l.length → f.fn a = fn 0 a
  obtain _ | ⟨x, l⟩ := l
  --> ih : ∀ (a : List α), a.length < [].length → f.fn a = fn 0 a  ⊢ f.fn [] = fn 0 []
  · exact h0
  --> x : α;  ih : ∀ (a : List α), a.length < (x :: l).length → f.fn a = fn 0 a
  --> ⊢ f.fn (x :: l) = fn 0 (x :: l)
  rw [← d_apply, h]
  --> ⊢ (a x * f).fn l = fn 0 (x :: l)
  exact conv_eq_zero fun a b p => by simp [ih b (by simp [len_split p])]

theorem isUnit (h : IsUnit (f [])) : IsUnit f := by
  have key {f : G α R} (u : Rˣ) (h : f [] = u) : ∃ g, f * g = 1 := by
    obtain ⟨g, e⟩ := Contr.exists (Φ := fun g l => u⁻¹.1 * ((1 : G α R) l - ((f - C (f [])) * ⟨g⟩ : G α R) l))
      fun g g' l e => congrArg _ <| congrArg _ <| conv_congr fun a b p => by
        --> g g' : List α → R;  l : List α;  e : ∀ (a : List α), a.length < l.length → g a = g' a;  a b : List α
        --> p : a ++ b ~ l
        --> ⊢ (f - C (f.fn [])).fn a * { fn := g }.fn b = (f - C (f.fn [])).fn a * { fn := g' }.fn b
        cases a <;> simp; /-> head✝ : α;  p : head✝ :: tail✝ ++ b ~ l  ⊢ f.fn (head✝ :: tail✝) * g b = f.fn (head✝ :: tail✝) * g' b -/ rw [e b (by simp [len_split p])]
    --> g : List α → R;  e : (fun l => ↑u⁻¹ * (fn 1 l - ((f - C (f.fn [])) * { fn := g }).fn l)) = g
    refine ⟨⟨g⟩, G.ext <| funext fun l => ?_⟩
    --> l : List α  ⊢ (f * { fn := g }).fn l = fn 1 l
    simpa [sub_mul, Units.inv_mul_eq_iff_eq_mul, h, sub_eq_iff_eq_add, eq_comm (b := (f * _) l)] using congrFun e l
  obtain ⟨u, h⟩ := h
  --> u : Rˣ;  h : ↑u = f.fn []
  obtain ⟨g, e⟩ := key u h.symm
  --> g : G α R;  e : f * g = 1
  obtain ⟨k, e'⟩ := key (f := g) u⁻¹ (Units.eq_inv_of_mul_eq_one_left (h ▸ congrArg (fn · []) e))
  --> k : G α R;  e' : g * k = 1
  exact ⟨⟨f, g, e, left_inv_eq_right_inv e e' ▸ e'⟩, rfl⟩

theorem skew_mul (h : Skew f) (h' : Skew g) : Skew (f * g).fn :=
  conv_skew (fun _ l x y r => by simp [h l x y r]) fun _ l x y r => by simp [h' l x y r]

variable {f g : G α ℂ}

@[simp] theorem real_smul_apply (t : ℝ) : (t • f) l = t * f l := rfl

theorem mul_lead (h : ∀ a : List α, a.length < l.length → f a = 0) : (f * g) l = f l * g [] := by
  rw [← mul_C, ← sub_eq_zero, ← sub_apply, ← mul_sub]
  --> ⊢ (f * (g - C (g.fn []))).fn l = 0
  exact conv_eq_zero fun a b p => by cases b <;> simp [h a, len_split p]

theorem Ev.comm (h : Ev f) (g : G α ℂ) : Commute f g := by
  ext; rw [mul_apply, conv_comm]
  --> x✝ : List α  ⊢ conv (fun a b => (-1) ^ (a.length * b.length) • (f.fn b * g.fn a)) x✝ = (g * f).fn x✝
  refine conv_congr fun a b _ => ?_
  --> a b : List α;  x✝ : a ++ b ~ x✝¹
  --> ⊢ (-1) ^ (a.length * b.length) • (f.fn b * g.fn a) = g.fn a * f.fn b
  rcases b.length.even_or_odd with e | e
  --> e : Even b.length
  · simp [e, mul_comm]
  --> e : Odd b.length
  · simp [h b e]

theorem exists_Exp (f : G α ℂ) : ∃ g : G α ℂ, g [] = 1 ∧ ∀ x, d x g = d x f * g := by
  obtain ⟨g, e⟩ := Contr.exists (α := α) (β := ℂ) (Φ := fun g l => match l with | [] => 1 | x :: l => (d x f * mk g : G α ℂ) l)
    fun g g' l e => by
      --> g g' : List α → ℂ;  l : List α;  e : ∀ (a : List α), a.length < l.length → g a = g' a
      --> ⊢ (fun g l => match l with | [] => 1 | x :: l => ((d x) f * { fn := g }).fn l) g l = (fun g l => match l with | [] => 1 | x :: l => ((d x) f * { fn := g }).fn l) g' l
      cases l
      --> e : ∀ (a : List α), a.length < [].length → g a = g' a  ⊢ … g [] = … g' []
      exacts [rfl, conv_congr fun a b p => congrArg _ (e b (by simp [len_split p]))]
  --> g : List α → ℂ;  e : (fun l => match l with | [] => 1 | x :: l => ((d x) f * { fn := g }).fn l) = g
  exact ⟨⟨g⟩, congrFun e.symm [], fun x => G.ext <| funext fun l => congrFun e.symm (x :: l)⟩

/-- Ignores the constant term. -/
def Exp (f : G α ℂ) : G α ℂ := (exists_Exp f).choose

@[simp] theorem Exp_nil : Exp f [] = 1 := (exists_Exp f).choose_spec.1

theorem d_Exp : d x (Exp f) = d x f * Exp f := (exists_Exp f).choose_spec.2 x

theorem Exp_cons : Exp f (x :: l) = (d x f * Exp f) l := congrArg (fn · l) (d_Exp x)

theorem eq_Exp (h0 : g [] = 1) (h : ∀ x, d x g = d x f * g) : g = Exp f :=
  sub_eq_zero.1 <| eq_zero_of_d (by simp [h0]) (d · f) (by simp [h, d_Exp, mul_sub])

theorem Exp_zero : Exp (0 : G α ℂ) = 1 := (eq_Exp rfl (by simp)).symm

theorem tw_Exp : tw c (Exp f) = Exp (tw c f) := eq_Exp (by simp) (by simp [d_tw, d_Exp])

theorem Ev.Exp (h : Ev f) : Ev (Exp f) := fun l e => by
  --> ⊢ f.Exp.fn l = 0
  simpa [h.par, e.neg_one_pow, CharZero.neg_eq_self_iff] using congrArg (fn · l) (tw_Exp (f := f) fun _ => -1)

theorem Exp_add (h : Ev f) : Exp (f + g) = Exp f * Exp g :=
  (eq_Exp (by simp) (by simp [d_mul, d_Exp, h.Exp.par, add_mul, mul_assoc, (h.Exp.comm _).left_comm])).symm

theorem der_Exp (h : Ev f) : der c (Exp f) = der c f * Exp f :=
  sub_eq_zero.1 <| eq_zero_of_d (by simp) (d · f) fun x => by
    --> ⊢ (d x) ((der c) f.Exp - (der c) f * f.Exp) = (d x) f * ((der c) f.Exp - (der c) f * f.Exp)
    simp [d_mul, d_Exp, d_der, der_mul, (h.der c).par, add_mul, mul_assoc, ((h.der c).comm _).left_comm, mul_sub, ← add_assoc]

theorem Exp_congr (h : ∀ a : List α, a.length ≤ l.length → f a = g a) : Exp f l = Exp g l := by
  induction l using len_rec with | _ l ih
  --> ih : ∀ (a : List α), a.length < l.length → (∀ (a_2 : List α), a_2.length ≤ a.length → f.fn a_2 = g.fn a_2) → f.Exp.fn a = g.Exp.fn a
  cases l <;> simp [Exp_cons]
  --> head✝ : α;  ih : ∀ (a : List α), a.length < (head✝ :: tail✝).length → …
  --> h : ∀ (a : List α), a.length ≤ (head✝ :: tail✝).length → f.fn a = g.fn a
  --> ⊢ ((d head✝) f * f.Exp).fn tail✝ = ((d head✝) g * g.Exp).fn tail✝
  refine conv_congr fun a b p => ?_
  --> a b : List α;  p : a ++ b ~ tail✝
  --> ⊢ ((d head✝) f).fn a * f.Exp.fn b = ((d head✝) g).fn a * g.Exp.fn b
  have := len_split p
  --> this : tail✝.length = a.length + b.length
  exact congrArg₂ _ (h _ (by grind)) (ih _ (by grind) fun a _ => h a (by grind))

theorem conv_deriv {A : Type} [NormedAddCommGroup A] [NormedSpace ℂ A] {F : ℝ → List α → List α → A} {F'} {t : ℝ}
    (h : ∀ a b, b <+ l → HasDerivAt (F · a b) (F' a b) t) :
    HasDerivAt (fun t => conv (F t) l) (conv F' l) t := by
  induction l generalizing F F' with
  --> h : ∀ (a b : List α), b <+ [] → HasDerivAt (fun x => F x a b) (F' a b) t
  --> ⊢ HasDerivAt (fun t => conv (F t) []) (conv F' []) t
  | nil => exact h _ _ .slnil
  --> x : α
  --> ih : ∀ {F : ℝ → List α → List α → A} {F' : List α → List α → A}, (∀ (a b : List α), b <+ l → HasDerivAt (fun x => F x a b) (F' a b) t) → HasDerivAt (fun t => conv (F t) l) (conv F' l) t
  --> h : ∀ (a b : List α), b <+ x :: l → HasDerivAt (fun x => F x a b) (F' a b) t
  --> ⊢ HasDerivAt (fun t => conv (F t) (x :: l)) (conv F' (x :: l)) t
  | cons x l ih => exact (ih fun a b s => h _ _ (s.cons x)).add (ih fun a b s => (h _ _ (s.cons₂ x)).fun_const_smul _)

theorem Exp_deriv (h : Ev f) (h0 : f [] = 0) (t : ℝ) :
    HasDerivAt (fun t : ℝ => Exp ((t : ℂ) • f) l) ((f * Exp ((t : ℂ) • f)) l) t := by
  induction l using len_rec with | _ l ih
  --> ih : ∀ (a : List α), a.length < l.length → HasDerivAt (fun t => (↑t • f).Exp.fn a) ((f * (↑t • f).Exp).fn a) t
  obtain _ | ⟨x, l⟩ := l
  --> ih : ∀ (a : List α), a.length < [].length → HasDerivAt (fun t => (↑t • f).Exp.fn a) ((f * (↑t • f).Exp).fn a) t
  --> ⊢ HasDerivAt (fun t => (↑t • f).Exp.fn []) ((f * (↑t • f).Exp).fn []) t
  · simp [h0, hasDerivAt_const]
  --> x : α;  ih : ∀ (a : List α), a.length < (x :: l).length → …
  --> ⊢ HasDerivAt (fun t => (↑t • f).Exp.fn (x :: l)) ((f * (↑t • f).Exp).fn (x :: l)) t
  rw [mul_cons, d_Exp, h.par, (h.comm _).left_comm, mul_apply, mul_apply, ← conv_add]
  --> ⊢ HasDerivAt (fun t => (↑t • f).Exp.fn (x :: l)) (conv (fun a b => ((d x) f).fn a * (↑t • f).Exp.fn b + ((d x) (↑t • f)).fn a * (f * (↑t • f).Exp).fn b) l) t
  simp only [Exp_cons]
  --> ⊢ HasDerivAt (fun t => ((d x) (↑t • f) * (↑t • f).Exp).fn l) … t
  refine conv_deriv _ fun a b s => ?_
  --> a b : List α;  s : b <+ l
  --> ⊢ HasDerivAt (fun x_1 => ((d x) (↑x_1 • f)).fn a * (↑x_1 • f).Exp.fn b) (((d x) f).fn a * (↑t • f).Exp.fn b + …) t
  simpa using ((hasDerivAt_id' t).ofReal_comp.mul_const (f (x :: a))).fun_mul (ih b (by simpa using s.length_le))

end G
end
end Hub.ED
end

section -- Hub.ED.Floquet
/-! Rayleigh–Schrödinger series for one Floquet state, and the meet-in-the-middle formula `Col.flux`.
A leg is `8 * level + 4 * (n < 0) + flavour`; it oscillates as `exp (iπ osc τ)`. -/

namespace Hub.ED
noncomputable section
open Finset G
open scoped List ComplexConjugate

def mt (x : ℕ) : ℕ := x + 1 - 2 * (x % 2)
def cj (x : ℕ) : ℕ := x + 4 - 8 * (x / 4 % 2)
def osc (x : ℕ) : ℤ := if (x + x / 4) % 2 = 1 then 2 * (x / 8) + 1 else -(2 * (x / 8) + 1)
def chg (x : ℕ) : ℤ := if x % 4 = 0 then 1 else if x % 4 = 1 then -1 else if x % 4 = 2 then 16 else -16

theorem mt_mt (x : ℕ) : mt (mt x) = x := by unfold mt; omega
theorem osc_mt (x : ℕ) : osc (mt x) = -osc x := by
  have : mt x / 8 = x / 8 ∧ mt x / 4 = x / 4 ∧ mt x % 2 = 1 - x % 2 := by unfold mt; /-> ⊢ (x + 1 - 2 * (x % 2)) / 8 = x / 8 ∧ (x + 1 - 2 * (x % 2)) / 4 = x / 4 ∧ (x + 1 - 2 * (x % 2)) % 2 = 1 - x % 2 -/ omega
  unfold osc; /-> ⊢ (if (mt x + mt x / 4) % 2 = 1 then 2 * (↑(mt x) / 8) + 1 else -(2 * (↑(mt x) / 8) + 1)) = -if (x + x / 4) % 2 = 1 then 2 * (↑x / 8) + 1 else -(2 * (↑x / 8) + 1) -/ omega
theorem osc_cj (x : ℕ) : osc (cj x) = -osc x := by
  have : cj x / 8 = x / 8 ∧ cj x % 2 = x % 2 ∧ cj x / 4 % 2 = 1 - x / 4 % 2 := by unfold cj; /-> ⊢ (x + 4 - 8 * (x / 4 % 2)) / 8 = x / 8 ∧ (x + 4 - 8 * (x / 4 % 2)) % 2 = x % 2 ∧ (x + 4 - 8 * (x / 4 % 2)) / 4 % 2 = 1 - x / 4 % 2 -/ omega
  unfold osc; /-> ⊢ (if (cj x + cj x / 4) % 2 = 1 then 2 * (↑(cj x) / 8) + 1 else -(2 * (↑(cj x) / 8) + 1)) = -if (x + x / 4) % 2 = 1 then 2 * (↑x / 8) + 1 else -(2 * (↑x / 8) + 1) -/ omega
theorem chg_mt (x : ℕ) : chg (mt x) = -chg x := by unfold chg mt; /-> ⊢ (if (x + 1 - 2 * (x % 2)) % 4 = 0 then 1 else if (x + 1 - 2 * (x % 2)) % 4 = 1 then -1 else if (x + 1 - 2 * (x % 2)) % 4 = 2 then 16 else -16) = -if x % 4 = 0 then 1 else if x % 4 = 1 then -1 else if x % 4 = 2 then 16 else -16 -/ omega
theorem chg_cj (x : ℕ) : chg (cj x) = chg x := by unfold chg cj; /-> ⊢ (if (x + 4 - 8 * (x / 4 % 2)) % 4 = 0 then 1 else if (x + 4 - 8 * (x / 4 % 2)) % 4 = 1 then -1 else if (x + 4 - 8 * (x / 4 % 2)) % 4 = 2 then 16 else -16) = if x % 4 = 0 then 1 else if x % 4 = 1 then -1 else if x % 4 = 2 then 16 else -16 -/ omega

def tot {N : Type} [AddCommMonoid N] (w : ℕ → N) (l : List ℕ) : N := (l.map w).sum

section
variable {N : Type} [AddCommMonoid N] (w : ℕ → N) {a b l : List ℕ}
@[simp] theorem tot_nil : tot w [] = 0 := rfl
@[simp] theorem tot_cons (x) : tot w (x :: l) = w x + tot w l := rfl
theorem tot_split (p : a ++ b ~ l) : tot w l = tot w a + tot w b := sum_split p w
@[simp] theorem tot_osc_mt : tot osc (l.map mt) = -tot osc l := by induction l <;> simp [osc_mt, add_comm, *]
@[simp] theorem tot_osc_cj : tot osc (l.map cj) = -tot osc l := by induction l <;> simp [osc_cj, add_comm, *]
@[simp] theorem tot_chg_mt : tot chg (l.map mt) = -tot chg l := by induction l <;> simp [chg_mt, add_comm, *]
@[simp] theorem tot_chg_cj : tot chg (l.map cj) = tot chg l := by induction l <;> simp [chg_cj, *]
theorem tot_osc_mod : tot osc l % 2 = l.length % 2 := by induction l <;> simp [osc]; /-> head✝ : ℕ;  tail_ih✝ : tot osc tail✝ % 2 = ↑tail✝.length % 2  ⊢ ((if (head✝ + head✝ / 4) % 2 = 1 then 2 * (↑head✝ / 8) + 1 else -1 + -(2 * (↑head✝ / 8))) + tot osc tail✝) % 2 = (↑tail✝.length + 1) % 2 -/ omega
end

abbrev Ser := G ℕ ℂ

def rate (x : ℕ) : ℂ := Real.pi * osc x * Complex.I

def Dt : Ser →ₗ[ℂ] Ser := der rate

def st : Ser →ₗ[ℂ] Ser := wt fun l => if tot osc l = 0 then 1 else 0

def dag : Ser →ₗ[ℂ] Ser :=
  ⟨⟨fun f => ⟨fun l => (-1) ^ (l.length / 2) * f (l.map mt)⟩, fun _ _ => by ext; /-> x✝ : List ℕ  ⊢ { fn := fun l => (-1) ^ (l.length / 2) * (x✝² + x✝¹).fn (List.map mt l) }.fn x✝ = ({ fn := fun l => (-1) ^ (l.length / 2) * x✝².fn (List.map mt l) } + { fn := fun l => (-1) ^ (l.length / 2) * x✝¹.fn (List.map mt l) }).fn x✝ -/ exact mul_add ..⟩,
    fun _ _ => by ext; /-> x✝ : List ℕ  ⊢ ({ toFun := fun f => { fn := fun l => (-1) ^ (l.length / 2) * f.fn (List.map mt l) }, map_add' := ⋯ }.toFun (x✝² • x✝¹)).fn x✝ = ((RingHom.id ℂ) x✝² • { toFun := fun f => { fn := fun l => (-1) ^ (l.length / 2) * f.fn (List.map mt l) }, map_add' := ⋯ }.toFun x✝¹).fn x✝ -/ exact mul_left_comm ..⟩

def pairs (y : ℕ → ℂ) : Ser := ⟨fun | [] => 0 | x :: l => lin (fun z => if z = mt x then y x else 0) l⟩

variable {f g μ : Ser} {l : List ℕ} {q q' : ℤ}

@[simp] theorem Dt_apply : Dt f l = Real.pi * tot osc l * Complex.I * f l :=
  congrArg (· * f l) (by induction l <;> simp [rate, *]; /-> head✝ : ℕ;  tail_ih✝ : (fun l => (List.map rate l).sum) tail✝ = ↑Real.pi * ↑(tot osc tail✝) * Complex.I  ⊢ ↑Real.pi * ↑(osc head✝) * Complex.I + ↑Real.pi * ↑(tot osc tail✝) * Complex.I = ↑Real.pi * (↑(osc head✝) + ↑(tot osc tail✝)) * Complex.I -/ ring)

@[simp] theorem st_apply : st f l = if tot osc l = 0 then f l else 0 := by simp [st]

@[simp] theorem dag_apply : dag f l = (-1) ^ (l.length / 2) * f (l.map mt) := rfl

theorem Dt_mul : Dt (f * g) = Dt f * g + f * Dt g := der_mul ..

theorem Dt_eq_zero : Dt f = 0 ↔ ∀ l, tot osc l ≠ 0 → f l = 0 := by simp [G.ext_iff, funext_iff, or_iff_not_imp_left]

theorem static_ev (h : Dt f = 0) : Ev f := fun l e => Dt_eq_zero.1 h l (by have := @tot_osc_mod l; /-> this : tot osc l % 2 = ↑l.length % 2  ⊢ tot osc l ≠ 0 -/ grind)

theorem static_st (h : Dt f = 0) : st f = f := by ext l; /-> l : List ℕ  ⊢ (st f).fn l = f.fn l -/ simp +contextual [Dt_eq_zero.1 h l]

theorem static_Exp (h : Dt f = 0) : Dt (Exp f) = 0 := (der_Exp _ (static_ev h)).trans (mul_eq_zero_of_left h _)

theorem dag_dag : dag (dag f) = f := by ext; /-> x✝ : List ℕ  ⊢ (dag (dag f)).fn x✝ = f.fn x✝ -/ simp [Function.comp_def, mt_mt, ← mul_assoc, sign_sq]

theorem dag_Dt : dag (Dt f) = -Dt (dag f) := by ext; simp; /-> x✝ : List ℕ  ⊢ (-1) ^ (x✝.length / 2) * (↑Real.pi * ↑(tot osc x✝) * Complex.I * f.fn (List.map mt x✝)) = ↑Real.pi * ↑(tot osc x✝) * Complex.I * ((-1) ^ (x✝.length / 2) * f.fn (List.map mt x✝)) -/ ring

theorem dag_st : dag (st f) = st (dag f) := by ext; /-> x✝ : List ℕ  ⊢ (dag (st f)).fn x✝ = (st (dag f)).fn x✝ -/ simp

theorem dag_one : dag 1 = 1 := by ext (_ | _) <;> simp

theorem dag_mul : dag (f * g) = dag g * dag f := by
  ext l
  --> l : List ℕ  ⊢ (dag (f * g)).fn l = (dag g * dag f).fn l
  rw [dag_apply, G.mul_apply, conv_map, conv_comm, mul_conv]
  --> ⊢ conv (fun a b => (-1) ^ (l.length / 2) * (-1) ^ (a.length * b.length) • (f.fn (List.map mt b) * g.fn (List.map mt a))) l = (dag g * dag f).fn l
  refine conv_congr fun a b p => ?_
  --> a b : List ℕ;  p : a ++ b ~ l  ⊢ … = (dag g).fn a * (dag f).fn b
  have (m n : ℕ) : (-1 : ℂ) ^ ((m + n) / 2) * (-1) ^ (m * n) = (-1) ^ (m / 2) * (-1) ^ (n / 2) := by
    rw [← pow_add, ← pow_add]
    --> ⊢ (-1) ^ ((m + n) / 2 + m * n) = (-1) ^ (m / 2 + n / 2)
    exact neg_one_pow_congr (by simp only [Nat.even_add, Nat.even_mul]; simp only [Nat.even_iff]; /-> ⊢ ((m + n) / 2 % 2 = 0 ↔ m % 2 = 0 ∨ n % 2 = 0) ↔ (m / 2 % 2 = 0 ↔ n / 2 % 2 = 0) -/ omega)
  simp [len_split p, ← mul_assoc, this]; /-> ⊢ (-1) ^ (a.length / 2) * (-1) ^ (b.length / 2) * f.fn (List.map mt b) * g.fn (List.map mt a) = (-1) ^ (a.length / 2) * g.fn (List.map mt a) * (-1) ^ (b.length / 2) * f.fn (List.map mt b) -/ ring

/-- The symmetries that the tables use. -/
structure Good (q : ℤ) (f : Ser) : Prop where
  skew : Skew f
  cnj : ∀ l : List ℕ, f (l.map cj) = conj (f l)
  supp : ∀ l, tot chg l ≠ q → f l = 0

namespace Good
theorem zero : Good q 0 := by constructor <;> simp [Skew]

theorem one : Good 0 1 := by constructor <;> rintro (_ | _) <;> simp

theorem add (h : Good q f) (k : Good q g) : Good q (f + g) :=
  ⟨fun l x y r => by simp [h.1 l x, k.1 l x, add_comm], by simp [h.2, k.2], by simp +contextual [h.3, k.3]⟩

theorem wt (h : Good q f) (w : ℕ → ℤ → ℂ) (hw : ∀ n o, w n (-o) = conj (w n o)) :
    Good q (wt (fun l => w l.length (tot osc l)) f) :=
  ⟨fun l x y r => by simp [h.1 l x, tot, add_left_comm], by simp [h.2, hw], by simp +contextual [h.3]⟩

theorem smul (h : Good q f) (c : ℂ) (hc : c = conj c := by simp) : Good q (c • f) := h.wt (fun _ _ => c) fun _ _ => hc

theorem neg (h : Good q f) : Good q (-f) := by simpa using h.smul (-1)

theorem sub (h : Good q f) (k : Good q g) : Good q (f - g) := h.add k.neg

theorem st (h : Good q f) : Good q (st f) := h.wt (fun _ o => if o = 0 then 1 else 0) (by simp)

theorem deg (h : Good q f) : Good q (deg f) := by simpa [der] using h.wt (fun n _ => n) (by simp)

theorem sum {n : Type} [Fintype n] {f : n → Ser} (h : ∀ i, Good q (f i)) : Good q (∑ i, f i) :=
  sum_induction _ _ (fun _ _ => add) zero fun i _ => h i

theorem mul {r : ℤ} (h : Good q f) (k : Good q' g) (e : r = q + q' := by omega) : Good r (f * g) :=
  ⟨skew_mul h.1 k.1, by simp [G.mul_apply, conv_map, conj_conv, h.2, k.2], fun l hl => conv_eq_zero fun a b p =>
    mul_eq_zero.2 <| .imp (h.3 a) (k.3 b) (by have := tot_split chg p; /-> this : tot chg l = tot chg a + tot chg b  ⊢ tot chg a ≠ q ∨ tot chg b ≠ q' -/ omega)⟩

theorem dag (h : Good q f) : Good (-q) (dag f) :=
  ⟨fun l x y r => by simp [h.1 _ (mt x)], by simp [← h.2, show mt ∘ cj = cj ∘ mt by ext; simp [mt, cj]; /-> x✝ : ℕ  ⊢ x✝ + 4 - 8 * (x✝ / 4 % 2) + 1 - 2 * ((x✝ + 4 - 8 * (x✝ / 4 % 2)) % 2) = x✝ + 1 - 2 * (x✝ % 2) + 4 - 8 * ((x✝ + 1 - 2 * (x✝ % 2)) / 4 % 2) -/ omega],
    fun l e => mul_eq_zero_of_right _ (h.3 _ (by simp; /-> ⊢ ¬-tot chg l = q -/ omega))⟩

theorem lim (h : ∀ n, ∃ g, Good q g ∧ ∀ l : List ℕ, l.length < n → f l = g l) : Good q f := by
  refine ⟨fun l x y r => ?_, fun l => ?_, fun l hl => ?_⟩
  --> l : List ℕ;  x y : ℕ;  r : List ℕ  ⊢ f.fn (l ++ x :: y :: r) = -f.fn (l ++ y :: x :: r)
  · obtain ⟨g, k, e⟩ := h (l.length + r.length + 3)
    --> g : Ser;  k : Good q g
    --> e : ∀ (l_1 : List ℕ), l_1.length < l.length + r.length + 3 → f.fn l_1 = g.fn l_1
    rw [e, e, k.1] <;> simp <;> omega
  --> l : List ℕ  ⊢ f.fn (List.map cj l) = (starRingEnd ℂ) (f.fn l)
  all_goals obtain ⟨g, k, e⟩ := h (l.length + 1); simp [k.2, k.3, *]

end Good

def pos (f : List ℕ → ℂ) : Ser := ⟨fun l => if l = [] then 0 else f l⟩

theorem pos_eq (h : f [] = 0) : pos f = f := by ext (_ | _) <;> simp [pos, h]

theorem Good.pos (h : Good q f) : Good q (pos f) := by
  simpa [G.wt, ED.pos] using h.wt (fun n _ => if n = 0 then 0 else 1) (by simp)

theorem mul_congr_lt (h0 : μ [] = 0) (h : ∀ a : List ℕ, a.length < l.length → f a = g a) : (μ * f) l = (μ * g) l :=
  conv_congr fun a b p => by cases a <;> simp [h0, h b, len_split p]

/-- For `k = 0` the recursion for an exponential, and for `k > 0` its adjoint in degree `k`. -/
def Solves (k : ℕ) (μ f : Ser) : Prop := ∀ l : List ℕ, (1 - μ * f) l / (max (k.dist l.length) 1 : ℕ) = f l

theorem exists_solves (k : ℕ) (h0 : μ [] = 0) (h : Good 0 μ) : ∃ f, Solves k μ f ∧ Good 0 f ∧ ∀ g, Solves k μ g → g = f := by
  let Φ (f : List ℕ → ℂ) (l : List ℕ) := (1 - μ * G.mk f) l / (max (k.dist l.length) 1 : ℕ)
  have c : Contr Φ := fun f g l e => by simp only [Φ, G.sub_apply, mul_congr_lt (f := ⟨f⟩) (g := ⟨g⟩) h0 e]
  obtain ⟨f, e⟩ := c.exists
  --> f : List ℕ → ℂ;  e : Φ f = f
  have (g n l) (hl : l.length < n) : f l = Φ^[n] g l := by rw [c.iter g f n l hl, Function.iterate_fixed e]
  refine ⟨⟨f⟩, congrFun e, .lim fun n => ⟨⟨Φ^[n] 0⟩, ?_, this 0 n⟩, fun g hg => G.ext <| funext fun l => ?_⟩
  --> n : ℕ  ⊢ Good 0 { fn := Φ^[n] 0 }
  · refine Function.Iterate.rec (fun f => Good 0 ⟨f⟩) (arg := Good.zero) (fun f hf => ?_) n
    --> e : Φ f✝ = f✝;  this : ∀ (g : List ℕ → ℂ) (n : ℕ) (l : List ℕ), l.length < n → f✝ l = Φ^[n] g l
    --> hf : Good 0 { fn := f }  ⊢ Good 0 { fn := Φ f }
    simpa only [Φ, div_eq_inv_mul] using!
      (Good.one.sub (h.mul hf)).wt (fun n _ => ((max (k.dist n) 1 : ℕ) : ℂ)⁻¹) (by simp)
  --> g : Ser;  hg : Solves k μ g;  l : List ℕ  ⊢ g.fn l = { fn := f }.fn l
  · exact ((this g _ l (Nat.lt_succ_self _)).trans (congrFun (Function.iterate_fixed (f := Φ) (funext hg) _) l)).symm

theorem solves_Exp (h : Ev f) : Solves 0 (deg f) (Exp (-f)) := fun l => by
  --> ⊢ (1 - deg f * Exp (-f)).fn l / ↑(max (Nat.dist 0 l.length) 1) = (Exp (-f)).fn l
  rw [sub_eq_add_neg, ← neg_mul, ← map_neg, ← der_Exp _ h.neg]
  --> ⊢ (1 + (der fun x => 1) (-f).Exp).fn l / ↑(max (Nat.dist 0 l.length) 1) = (Exp (-f)).fn l
  cases l <;> simp [Nat.dist, Nat.cast_add_one_ne_zero, add_comm (1 : ℂ)]

structure Sys (n : Type) where
  E : n → ℝ
  sec : n → ℤ
  V : ℕ → n → n → ℝ
  y : ℕ → ℂ

variable {n : Type} [Fintype n] [DecidableEq n] (S : Sys n) (a : n)

structure Sys.OK : Prop where
  inj : S.E.Injective
  V_mt : ∀ x b c, S.V (mt x) b c = S.V x c b
  V_cj : ∀ x, S.V (cj x) = S.V x
  V_supp : ∀ x b c, chg x ≠ S.sec b - S.sec c → S.V x b c = 0
  y_mt : ∀ x, S.y (mt x) = -S.y x
  y_cj : ∀ x, S.y (cj x) = conj (S.y x)

def Sys.W (b c : n) : Ser := lin fun x => S.V x b c

def Sys.L (χ : n → Ser) (b : n) : Ser := (S.E b - S.E a : ℂ) • χ b + Dt (χ b) + ∑ c, S.W b c * χ c

def Sys.s : ℝ := Real.exp (-S.E a / 2)

def Sys.e (lam : Ser) : Ser := (S.s a ^ 2 : ℂ) • Exp (-(lam + pairs S.y))

structure Col (ψ : n → Ser) (lam : Ser) : Prop where
  psi_nil : ∀ b, ψ b [] = if b = a then (S.s a : ℂ) else 0
  lam_nil : lam [] = 0
  static : Dt lam = 0
  eq : ∀ b, S.L a ψ b = lam * ψ b
  dag_lam : dag lam = lam
  norm : ∑ b, dag (ψ b) * ψ b = S.e a lam
  sym : st (dag (ψ a)) = st (ψ a)
  good_psi : ∀ b, Good (S.sec b - S.sec a) (ψ b)
  good_lam : Good 0 lam

variable {S a} {ψ : n → Ser} {lam : Ser}

theorem static_pairs (y : ℕ → ℂ) : Dt (pairs y) = 0 :=
  Dt_eq_zero.2 <| by rintro (_ | ⟨x, _ | ⟨z, _ | _⟩⟩) <;> simp [pairs]; rintro h rfl; /-> x : ℕ;  h : ¬osc x + osc (mt x) = 0  ⊢ y x = 0 -/ simp [osc_mt] at h

variable (h : S.OK)
include h

theorem good_pairs : Good 0 (pairs S.y) := by
  constructor <;> rintro (_ | ⟨x, _ | ⟨z, _ | _⟩⟩) <;> simp [pairs]
  --> ⊢ ∀ (x y : ℕ) (r : List ℕ), (C (if y = mt x then S.y x else 0)).fn r = -(C (if x = mt y then S.y y else 0)).fn r
  · rintro x z (_ | _) <;> simp
    --> x z : ℕ  ⊢ (if z = mt x then S.y x else 0) = -if x = mt z then S.y z else 0
    have := mt_mt; have := h.y_mt; /-> this✝ : ∀ (x : ℕ), mt (mt x) = x;  this : ∀ (x : ℕ), S.y (mt x) = -S.y x -/ grind
  --> x z : ℕ
  --> ⊢ (if cj z = mt (cj x) then S.y (cj x) else 0) = (starRingEnd ℂ) (if z = mt x then S.y x else 0)
  · simp [h.y_cj, apply_ite conj, show cj z = mt (cj x) ↔ z = mt x by unfold cj mt; /-> ⊢ z + 4 - 8 * (z / 4 % 2) = x + 4 - 8 * (x / 4 % 2) + 1 - 2 * ((x + 4 - 8 * (x / 4 % 2)) % 2) ↔ z = x + 1 - 2 * (x % 2) -/ omega]
  --> x z : ℕ  ⊢ ¬chg x + chg z = 0 → z = mt x → S.y x = 0
  · rintro h rfl; /-> h : ¬chg x + chg (mt x) = 0 -/ simp [chg_mt] at h

theorem good_W (b c : n) : Good (S.sec b - S.sec c) (S.W b c) := by
  constructor <;> rintro (_ | ⟨x, _ | _⟩) <;> simp +contextual [Sys.W, h.V_cj, h.V_supp]

theorem green (e : ∀ b, S.L a ψ b = lam * ψ b) (hs : Dt lam = 0) (χ : n → Ser) :
    ∑ b, dag (ψ b) * S.L a χ b = Dt (∑ b, dag (ψ b) * χ b) + dag lam * ∑ b, dag (ψ b) * χ b := by
  have h1 (b c : n) : dag (S.W b c) = S.W c b := by ext (_ | ⟨x, _ | _⟩) <;> simp [Sys.W, h.V_mt]
  have h2 : Ev (dag lam) := static_ev (by simpa [dag_Dt] using congrArg dag hs)
  have h3 (b) : dag lam * (dag (ψ b) * χ b) = dag (S.L a ψ b) * χ b := by rw [e, dag_mul, ← mul_assoc, h2.comm]
  rw [mul_sum, sum_congr rfl fun b _ => h3 b]
  --> ⊢ ∑ b, dag (ψ b) * S.L a χ b = Dt (∑ b, dag (ψ b) * χ b) + ∑ b, dag (S.L a ψ b) * χ b
  simp only [Sys.L, map_add, map_smul, map_sum, dag_mul, dag_Dt, h1, Dt_mul, mul_add, add_mul, sum_add_distrib, mul_sum,
    sum_mul, mul_assoc, neg_mul, sum_neg_distrib, smul_mul_assoc, mul_smul_comm]
  --> ⊢ ∑ x, (↑(S.E x) - ↑(S.E a)) • (dag (ψ x) * χ x) + ∑ x, dag (ψ x) * Dt (χ x) + ∑ x, ∑ i, dag (ψ x) * (S.W x i * χ i) = ∑ x, Dt (dag (ψ x)) * χ x + ∑ x, dag (ψ x) * Dt (χ x) + (∑ x, (↑(S.E x) - ↑(S.E a)) • (dag (ψ x) * χ x) + -∑ x, Dt (dag (ψ x)) * χ x + ∑ x, ∑ x_1, dag (ψ x_1) * (S.W x_1 x * χ x))
  rw [sum_comm]; /-> ⊢ … + ∑ y, ∑ x, dag (ψ x) * (S.W x y * χ y) = … -/ abel

theorem exists_fixed (a : n) : ∃ (u : n → Ser) (lam : Ser), (∀ b, u b [] = 0) ∧ lam [] = 0 ∧
    (∀ b, Good (S.sec b - S.sec a) (u b)) ∧ Good 0 lam ∧
    let r b := (S.s a : ℂ) • S.W b a + ∑ c, S.W b c * u c - lam * u b
    (S.s a : ℂ)⁻¹ • st (r a) = lam ∧ ∀ b, wt (fun l => (S.E a - S.E b - Real.pi * tot osc l * Complex.I)⁻¹) (r b) +
      (if b = a then (2 * S.s a : ℂ)⁻¹ • st (S.e a lam - (S.s a ^ 2 : ℂ) • 1 - ∑ c, dag (u c) * u c) else 0) = u b := by
  let P (X : List ℕ → Option n → ℂ) (i : Option n) := pos (X · i)
  let r X (b : n) := (S.s a : ℂ) • S.W b a + ∑ c, S.W b c * P X c - P X none * P X b
  let lam X := (S.s a : ℂ)⁻¹ • st (r X a)
  let Φ X l (i : Option n) : ℂ := (i.elim (lam X) fun b => wt (fun l => (S.E a - S.E b - Real.pi * tot osc l * Complex.I)⁻¹) (r X b) +
    if b = a then (2 * S.s a : ℂ)⁻¹ • st (S.e a (lam X) - (S.s a ^ 2 : ℂ) • 1 - ∑ c : n, dag (P X c) * P X c) else 0) l
  have c : Contr Φ := fun X Y l e => by
    --> X Y : List ℕ → Option n → ℂ;  l : List ℕ;  e : ∀ (a : List ℕ), a.length < l.length → X a = Y a
    --> ⊢ Φ X l = Φ Y l
    have h1 (m : List ℕ) (hm : m.length ≤ l.length) (b) : r X b m = r Y b m := by
      simp only [r, G.sub_apply, G.add_apply, G.sum_apply]
      --> ⊢ (↑(S.s a) • S.W b a).fn m + ∑ i, (S.W b i * P X (some i)).fn m - (P X none * P X (some b)).fn m = (↑(S.s a) • S.W b a).fn m + ∑ i, (S.W b i * P Y (some i)).fn m - (P Y none * P Y (some b)).fn m
      refine congrArg₂ (_ + · - ·) (sum_congr rfl fun c _ => mul_congr_lt rfl fun s _ => ?_) (conv_congr fun s t p => ?_)
      --> c : n;  x✝¹ : c ∈ univ;  s : List ℕ;  x✝ : s.length < m.length
      --> ⊢ (P X (some c)).fn s = (P Y (some c)).fn s
      · simp [P, pos, e s (by omega)]
      --> s t : List ℕ;  p : s ++ t ~ m
      --> ⊢ (P X none).fn s * (P X (some b)).fn t = (P Y none).fn s * (P Y (some b)).fn t
      · have := len_split p
        --> this : m.length = s.length + t.length
        cases s <;> cases t <;> simp [P, pos]; /-> head✝¹ head✝ : ℕ;  p : head✝¹ :: tail✝¹ ++ head✝ :: tail✝ ~ m;  this : m.length = (head✝¹ :: tail✝¹).length + (head✝ :: tail✝).length  ⊢ X (head✝¹ :: tail✝¹) none * X (head✝ :: tail✝) (some b) = Y (head✝¹ :: tail✝¹) none * Y (head✝ :: tail✝) (some b) -/ rw [e, e] <;> simp at this ⊢ <;> omega
    have h2 (c) : (dag (P X c) * P X c) l = (dag (P Y c) * P Y c) l := conv_congr fun s t p => by
      --> c : Option n;  s t : List ℕ;  p : s ++ t ~ l
      --> ⊢ (dag (P X c)).fn s * (P X c).fn t = (dag (P Y c)).fn s * (P Y c).fn t
      cases s <;> cases t <;> simp [P, pos, e, len_split p]
    have h3 : S.e a (lam X) l = S.e a (lam Y) l := congrArg (_ * ·) (Exp_congr l fun m hm => by simp [lam, h1 m hm])
    ext (_ | b)
    --> ⊢ Φ X l none = Φ Y l none
    · simp [Φ, lam, h1]
    --> b : n  ⊢ Φ X l (some b) = Φ Y l (some b)
    · by_cases hb : b = a <;> simp [Φ, hb, h1, h2, h3]
  obtain ⟨X, e⟩ := c.exists
  --> X : List ℕ → Option n → ℂ;  e : Φ X = X
  have h0 (i) : X [] i = 0 := by
    rw [← e]; cases i <;> simp [Φ, lam, r, P, pos, Sys.W, Sys.e]; split_ifs <;> simp
  have hP (i) : P X i = ⟨(Φ X · i)⟩ := e.symm ▸ pos_eq (f := ⟨_⟩) (h0 i)
  have hG (i : Option n) : Good (i.elim 0 (S.sec · - S.sec a)) (P X i) := by
    refine .pos (f := ⟨_⟩) <| .lim fun k => ⟨⟨(Φ^[k] 0 · i)⟩, ?_, fun l hl => by
      --> k : ℕ;  l : List ℕ;  hl : l.length < k
      --> ⊢ { fn := fun x => X x i }.fn l = { fn := fun x => Φ^[k] 0 x i }.fn l
      simp only [c.iter 0 X k l hl, Function.iterate_fixed e]⟩
    --> k : ℕ  ⊢ Good (i.elim 0 fun x => S.sec x - S.sec a) { fn := fun x => Φ^[k] 0 x i }
    revert i
    --> ⊢ ∀ (i : Option n), Good (i.elim 0 fun x => S.sec x - S.sec a) { fn := fun x => Φ^[k] 0 x i }
    refine Function.Iterate.rec (fun X : List ℕ → Option n → ℂ => ∀ i : Option n, Good (i.elim 0 (S.sec · - S.sec a)) ⟨(X · i)⟩)
      (arg := fun _ => Good.zero) (fun X hX => ?_) k
    --> e : Φ X✝ = X✝;  h0 : ∀ (i : Option n), X✝ [] i = 0
    --> hP : ∀ (i : Option n), P X✝ i = { fn := fun x => Φ X✝ x i }
    --> hX : ∀ (i : Option n), Good (i.elim 0 fun x => S.sec x - S.sec a) { fn := fun x => X x i }
    --> ⊢ ∀ (i : Option n), Good (i.elim 0 fun x => S.sec x - S.sec a) { fn := fun x => Φ X x i }
    have hu (b : n) : Good (S.sec b - S.sec a) (P X b) := (hX b).pos
    have hr (b) : Good (S.sec b - S.sec a) (r X b) :=
      (((good_W h b a).smul _).add (.sum fun c => (good_W h b c).mul (hu c))).sub (.mul (q := 0) (hX none).pos (hu b))
    have hl : Good 0 (lam X) := sub_self (S.sec a) ▸ (hr a).st.smul _
    rintro (_ | b)
    --> ⊢ Good (none.elim 0 fun x => S.sec x - S.sec a) { fn := fun x => Φ X x none }
    · exact hl
    --> b : n  ⊢ Good ((some b).elim 0 fun x => S.sec x - S.sec a) { fn := fun x => Φ X x (some b) }
    refine ((hr b).wt (fun _ o => (S.E a - S.E b - Real.pi * o * Complex.I)⁻¹) (by simp)).add ?_
    --> ⊢ Good (S.sec b - S.sec a) (if b = a then (2 * ↑(S.s a))⁻¹ • st (S.e a (lam X) - ↑(S.s a) ^ 2 • 1 - ∑ c, dag (P X (some c)) * P X (some c)) else 0)
    split_ifs with hb
    --> hb : b = a  ⊢ Good (S.sec b - S.sec a) ((2 * ↑(S.s a))⁻¹ • …)
    · rw [hb, sub_self]
      --> ⊢ Good 0 ((2 * ↑(S.s a))⁻¹ • st (S.e a (lam X) - ↑(S.s a) ^ 2 • 1 - ∑ c, dag (P X (some c)) * P X (some c)))
      have hy := hl.add (good_pairs h)
      --> hy : Good 0 (lam X + pairs S.y)
      obtain ⟨f, -, hf, u⟩ := exists_solves 0 (by simp) hy.deg
      --> f : Ser;  hf : Good 0 f;  u : ∀ (g : Ser), Solves 0 (deg (lam X + pairs S.y)) g → g = f
      rw [← u _ (solves_Exp (.add (static_ev (Dt_eq_zero.2 (by simp +contextual [lam]))) (static_ev (static_pairs _))))] at hf
      --> hf : Good 0 (Exp (-(lam X + pairs S.y)))
      exact (((hf.smul _).sub (Good.one.smul _)).sub (.sum fun c => (hu c).dag.mul (hu c))).st.smul _ (by simp [map_ofNat])
    --> hb : ¬b = a  ⊢ Good (S.sec b - S.sec a) 0
    · exact .zero
  exact ⟨(P X ·), P X none, fun _ => rfl, rfl, fun b => hG b, hG none, (hP none).symm, fun b =>
    .trans (by rw [show S.e a (P X none) = S.e a (lam X) from congrArg _ (hP none)]; rfl) (hP b).symm⟩

theorem exists_col (a : n) : ∃ ψ lam, Col S a ψ lam := by
  obtain ⟨u, lam, u0, l0, gu, gl, e⟩ := exists_fixed h a
  --> u : n → Ser;  lam : Ser;  u0 : ∀ (b : n), (u b).fn [] = 0;  l0 : lam.fn [] = 0
  --> gu : ∀ (b : n), Good (S.sec b - S.sec a) (u b);  gl : Good 0 lam
  --> e : have r := fun b => ↑(S.s a) • S.W b a + ∑ c, S.W b c * u c - lam * u b; (↑(S.s a))⁻¹ • st (r a) = lam ∧ ∀ (b : n), ((wt fun l => (↑(S.E a) - ↑(S.E b) - ↑Real.pi * ↑(tot osc l) * Complex.I)⁻¹) (r b) + if b = a then (2 * ↑(S.s a))⁻¹ • st (S.e a lam - ↑(S.s a) ^ 2 • 1 - ∑ c, dag (u c) * u c) else 0) = u b
  extract_lets r at e
  --> r : n → Ser
  --> e : (↑(S.s a))⁻¹ • st (r a) = lam ∧ ∀ (b : n), ((wt fun l => (↑(S.E a) - ↑(S.E b) - ↑Real.pi * ↑(tot osc l) * Complex.I)⁻¹) (r b) + if b = a then (2 * ↑(S.s a))⁻¹ • st (S.e a lam - ↑(S.s a) ^ 2 • 1 - ∑ c, dag (u c) * u c) else 0) = u b
  obtain ⟨el, eu⟩ := e
  --> el : (↑(S.s a))⁻¹ • st (r a) = lam
  --> eu : ∀ (b : n), ((wt fun l => (↑(S.E a) - ↑(S.E b) - ↑Real.pi * ↑(tot osc l) * Complex.I)⁻¹) (r b) + if b = a then (2 * ↑(S.s a))⁻¹ • st (S.e a lam - ↑(S.s a) ^ 2 • 1 - ∑ c, dag (u c) * u c) else 0) = u b
  have s0 : (S.s a : ℂ) ≠ 0 := by simp [Sys.s]
  let ψ (b : n) := (if b = a then (S.s a : ℂ) • 1 else 0) + u b
  have hs : Dt lam = 0 := Dt_eq_zero.2 (by simp +contextual [← el])
  have ψ0 (b) : ψ b [] = if b = a then (S.s a : ℂ) else 0 := by split_ifs with hb <;> simp [ψ, hb, u0]
  have e (b) : S.L a ψ b = lam * ψ b := by
    have : (S.E b - S.E a : ℂ) • u b + Dt (u b) + r b = if b = a then (S.s a : ℂ) • lam else 0 := by
      rw [← eu b]; ext l
      --> l : List ℕ  ⊢ (long)
      by_cases hb : b = a <;> by_cases hl : tot osc l = 0
      --> hb : b = a;  hl : tot osc l = 0  ⊢ (long)
      · simp [hb, hl, ← el, s0]
      --> hb : b = a;  hl : ¬tot osc l = 0  ⊢ (long)
      all_goals
        have : S.E a - S.E b - Real.pi * tot osc l * Complex.I ≠ 0 := by
          simp [Complex.ext_iff, sub_eq_zero, h.inj.eq_iff, eq_comm (a := a), hb, hl]
        rw [G.add_apply, G.add_apply, G.smul_apply, Dt_apply, G.add_apply, wt_apply]
        have := mul_inv_cancel₀ this
        generalize (S.E a - S.E b - Real.pi * tot osc l * Complex.I)⁻¹ = z at *
        simp [hb, hl, Dt_eq_zero.1 hs l] at this ⊢
        first | linear_combination -r b l * this | linear_combination -r a l * this
    have d1 : Dt 1 = 0 := by ext (_ | _) <;> simp
    simp only [Sys.L, ψ, r, mul_add, sum_add_distrib, mul_ite, mul_zero, Fintype.sum_ite_eq', mul_smul_one] at this ⊢
    --> this : … + (↑(S.s a) • S.W b a + ∑ c, S.W b c * u c - lam * u b) = if b = a then ↑(S.s a) • lam else 0
    --> ⊢ (↑(S.E b) - ↑(S.E a)) • ((if b = a then ↑(S.s a) • 1 else 0) + u b) + Dt ((if b = a then ↑(S.s a) • 1 else 0) + u b) + (↑(S.s a) • S.W b a + ∑ x, S.W b x * u x) = (if b = a then ↑(S.s a) • lam else 0) + lam * u b
    split_ifs at this ⊢ with hb <;> simp only [hb, map_add, map_smul, d1, map_zero] at this ⊢ <;>
      linear_combination (norm := module) this
  have gr := green h e hs ψ
  --> gr : ∑ b, dag (ψ b) * S.L a ψ b = Dt (∑ b, dag (ψ b) * ψ b) + dag lam * ∑ b, dag (ψ b) * ψ b
  simp only [e, ← ((static_ev hs).comm _).left_comm, ← mul_sum] at gr
  --> gr : lam * ∑ i, dag (ψ i) * ψ i = Dt (∑ b, dag (ψ b) * ψ b) + dag lam * ∑ b, dag (ψ b) * ψ b
  have dl : dag lam = lam := by
    rw [← sub_eq_iff_eq_add, ← sub_mul] at gr
    --> gr : (lam - dag lam) * ∑ i, dag (ψ i) * ψ i = Dt (∑ b, dag (ψ b) * ψ b)
    rw [eq_comm, ← sub_eq_zero]; ext l
    --> l : List ℕ  ⊢ (lam - dag lam).fn l = fn 0 l
    induction l using len_rec with | _ l ih
    --> ih : ∀ (a : List ℕ), a.length < l.length → (lam - dag lam).fn a = fn 0 a
    by_cases hl : tot osc l = 0
    --> hl : tot osc l = 0
    · simpa [mul_lead l ih, hl, ψ0, s0] using congrArg (fn · l) gr
    --> hl : ¬tot osc l = 0
    · simp [Dt_eq_zero.1 hs, hl]
  rw [dl, right_eq_add] at gr
  --> gr : Dt (∑ b, dag (ψ b) * ψ b) = 0
  have sy : Dt (lam + pairs S.y) = 0 := by simp [hs, static_pairs]
  have de : dag (S.e a lam) = S.e a lam := by
    have dy : dag (lam + pairs S.y) = lam + pairs S.y := by
      rw [map_add, dl]; ext (_ | ⟨x, _ | ⟨z, _ | _⟩⟩) <;> simp [pairs, h.y_mt]; have := mt_mt; clear * - this; /-> x z : ℕ;  this : ∀ (x : ℕ), mt (mt x) = x  ⊢ (if mt z = mt (mt x) then S.y x else 0) = if z = mt x then S.y x else 0 -/ grind
    obtain ⟨f, -, -, u⟩ := exists_solves 0 (by simp) (gl.add (good_pairs h)).deg
    --> u0 : ∀ (b : n), (u✝ b).fn [] = 0;  gu : ∀ (b : n), Good (S.sec b - S.sec a) (u✝ b)
    --> eu : ∀ (b : n), (… + if b = a then (2 * ↑(S.s a))⁻¹ • st (S.e a lam - ↑(S.s a) ^ 2 • 1 - ∑ c, dag (u✝ c) * u✝ c) else 0) = u✝ b
    --> f : Ser;  u : ∀ (g : Ser), Solves 0 (deg (lam + pairs S.y)) g → g = f
    rw [Sys.e, map_smul]
    --> ⊢ ↑(S.s a) ^ 2 • dag (Exp (-(lam + pairs S.y))) = ↑(S.s a) ^ 2 • Exp (-(lam + pairs S.y))
    generalize lam + pairs S.y = g at *
    --> g : Ser;  sy : Dt g = 0;  dy : dag g = g;  u : ∀ (g_1 : Ser), Solves 0 (deg g) g_1 → g_1 = f
    --> ⊢ ↑(S.s a) ^ 2 • dag (Exp (-g)) = ↑(S.s a) ^ 2 • Exp (-g)
    have dg : dag (deg g) = deg g := .trans (by ext; simp [Function.comp_def]; ring) (congrArg deg dy)
    have se := solves_Exp (static_ev sy)
    --> se : Solves 0 (deg g) (Exp (-g))
    refine congrArg _ ((u _ fun l => ?_).trans (u _ se).symm)
    --> l : List ℕ
    --> ⊢ (1 - deg g * dag (Exp (-g))).fn l / ↑(max (Nat.dist 0 l.length) 1) = (dag (Exp (-g))).fn l
    rw [((static_ev sy).der _).comm _, ← dg, ← dag_mul, ← dag_one, ← map_sub, dag_apply, dag_apply, ← se, mul_div_assoc,
      List.length_map]
  have key : ∑ b, dag (ψ b) * ψ b - S.e a lam = (S.s a : ℂ) • (st (dag (ψ a)) - st (ψ a)) := by
    rw [← static_st (f := _ - _) (by rw [map_sub, gr, Sys.e, map_smul, static_Exp (by rw [map_neg, sy, neg_zero])]; /-> ⊢ 0 - ↑(S.s a) ^ 2 • 0 = 0 -/ simp)]
    --> ⊢ st (∑ b, dag (ψ b) * ψ b - S.e a lam) = ↑(S.s a) • (st (dag (ψ a)) - st (ψ a))
    simp only [ψ, map_add, apply_ite dag, map_smul, dag_one, map_zero, mul_add, add_mul, sum_add_distrib, mul_ite, ite_mul,
      mul_zero, zero_mul, Fintype.sum_ite_eq', if_true, mul_smul_one, smul_one_mul]
    --> ⊢ st (↑(S.s a) • (↑(S.s a) • 1 + dag (u a)) + (↑(S.s a) • u a + ∑ x, dag (u x) * u x) - S.e a lam) = ↑(S.s a) • (↑(S.s a) • st 1 + st (dag (u a)) - (↑(S.s a) • st 1 + st (u a)))
    ext l
    --> l : List ℕ  ⊢ (st …).fn l = (↑(S.s a) • …).fn l
    have := congrArg (fn · l) (eu a)
    --> this : ((wt fun l => (↑(S.E a) - ↑(S.E a) - ↑Real.pi * ↑(tot osc l) * Complex.I)⁻¹) (r a) + if a = a then (2 * ↑(S.s a))⁻¹ • st (S.e a lam - ↑(S.s a) ^ 2 • 1 - ∑ c, dag (u c) * u c) else 0).fn l = (u a).fn l
    by_cases hl : tot osc l = 0 <;> simp [hl] at this ⊢
    --> hl : tot osc l = 0
    --> this : (↑(S.s a))⁻¹ * 2⁻¹ * ((S.e a lam).fn l - ↑(S.s a) ^ 2 * fn 1 l - ∑ x, (dag (u x) * u x).fn l) = (u a).fn l
    --> ⊢ ↑(S.s a) * (↑(S.s a) * fn 1 l) + ↑(S.s a) * ((-1) ^ (l.length / 2) * (u a).fn (List.map mt l)) + (↑(S.s a) * (u a).fn l + ∑ x, (dag (u x) * u x).fn l) - (S.e a lam).fn l = ↑(S.s a) * ((-1) ^ (l.length / 2) * (u a).fn (List.map mt l) - (u a).fn l)
    rw [← this]; field_simp; /-> ⊢ ↑(S.s a) * (↑(S.s a) * fn 1 l + …) * 2 + ((S.e a lam).fn l - ↑(S.s a) ^ 2 * fn 1 l - ∑ x, (dag (u x) * u x).fn l + 2 * ∑ x, (dag (u x) * u x).fn l) - 2 * (S.e a lam).fn l = ↑(S.s a) * (-1) ^ (l.length / 2) * (u a).fn (List.map mt l) * 2 - ((S.e a lam).fn l - ↑(S.s a) ^ 2 * fn 1 l - ∑ x, (dag (u x) * u x).fn l) -/ ring
  have k2 := congrArg dag key
  --> k2 : dag (∑ b, dag (ψ b) * ψ b - S.e a lam) = dag (↑(S.s a) • (st (dag (ψ a)) - st (ψ a)))
  simp only [map_sub, map_sum, map_smul, dag_mul, dag_st, dag_dag, de] at k2
  --> k2 : ∑ b, dag (ψ b) * ψ b - S.e a lam = ↑(S.s a) • (st (ψ a) - st (dag (ψ a)))
  rw [key, smul_right_inj s0] at k2
  --> k2 : st (dag (ψ a)) - st (ψ a) = st (ψ a) - st (dag (ψ a))
  have sym : st (dag (ψ a)) = st (ψ a) := by linear_combination (norm := module) (2⁻¹ : ℂ) • k2
  refine ⟨ψ, lam, ψ0, l0, hs, e, dl, by simpa [sym, sub_eq_zero] using key, sym, fun b => .add ?_ (gu b), gl⟩
  --> b : n  ⊢ Good (S.sec b - S.sec a) (if b = a then ↑(S.s a) • 1 else 0)
  split_ifs with hb
  --> hb : b = a  ⊢ Good (S.sec b - S.sec a) (↑(S.s a) • 1)
  exacts [by rw [hb, sub_self]; exact Good.one.smul _, .zero]

def lo (w : ℕ → ℕ) (W : ℕ) : Ser →ₗ[ℂ] Ser := wt fun l => if tot w l ≤ W then 1 else 0

def hi (w : ℕ → ℕ) (W : ℕ) : Ser →ₗ[ℂ] Ser := wt fun l => if tot w l ≤ W then 0 else 1

theorem Col.flux (c : Col S a ψ lam) {w : ℕ → ℕ} {W : ℕ} (hl : tot w l ≤ 2 * W + 1) (ho : tot osc l = 0)
    (hf : Solves l.length (deg (lam + pairs S.y)) f) :
    S.e a lam l = lo w W (S.e a lam) l - (f * hi w W (deg (lo w W lam + pairs S.y) * lo w W (S.e a lam))) l -
      ∑ b, (dag (ψ b) * hi w W (∑ c, S.W b c * lo w W (ψ c) - lo w W lam * lo w W (ψ b))) l := by
  have lh (f) : hi w W f = f - lo w W f := by ext; simp [lo, hi]; /-> ⊢ (if tot w x✝ ≤ W then 0 else f.fn x✝) = f.fn x✝ - if tot w x✝ ≤ W then f.fn x✝ else 0 -/ split_ifs <;> simp
  have ml {m} (hm : tot w m ≤ W) (f g : Ser) : (f * lo w W g) m = (f * g) m ∧ (lo w W f * g) m = (f * g) m := by
    constructor <;> refine conv_congr fun s t p => ?_ <;> have := tot_split w p <;>
      simp [lo, show tot w s ≤ W by omega, show tot w t ≤ W by omega]
  have hh (f g k : Ser) : (f * (hi w W g * lo w W k)) l = (f * (hi w W g * k)) l :=
    conv_congr fun _ _ p => congrArg _ <| conv_congr fun s t q => by
      --> hf : Solves l.length (deg (lam + pairs S.y)) f✝;  g k : Ser;  p : x✝¹ ++ x✝ ~ l;  s t : List ℕ
      --> q : s ++ t ~ x✝  ⊢ ((hi w W) g).fn s * ((lo w W) k).fn t = ((hi w W) g).fn s * k.fn t
      have := tot_split w p; have := tot_split w q
      --> this✝ : tot w l = tot w x✝¹ + tot w x✝;  this : tot w x✝ = tot w s + tot w t
      simp only [lo, hi, wt_apply]; split_ifs <;> simp; /-> h✝¹ : ¬tot w s ≤ W;  h✝ : ¬tot w t ≤ W  ⊢ g.fn s = 0 ∨ k.fn t = 0 -/ omega
  have ev := static_ev c.static
  --> ev : Ev lam
  have eh : Ev (hi w W lam) := ev.wt _
  have ey := ev.add (static_ev (static_pairs S.y))
  --> ey : (lam + pairs S.y).Ev
  have de : deg (S.e a lam) = -(deg (lam + pairs S.y) * S.e a lam) := by
    rw [Sys.e, map_smul, der_Exp _ ey.neg, map_neg, neg_mul, smul_neg, mul_smul_comm]
  have e1 (b) : hi w W (∑ c, S.W b c * lo w W (ψ c) - lo w W lam * lo w W (ψ b)) =
      S.L a (fun c => lo w W (ψ c)) b - lam * lo w W (ψ b) + hi w W lam * lo w W (ψ b) := by
    rw [lh lam, sub_mul, sub_add_sub_cancel]; ext m
    --> m : List ℕ
    --> ⊢ ((hi w W) …).fn m = (S.L a (fun c => (lo w W) (ψ c)) b - (lo w W) lam * (lo w W) (ψ b)).fn m
    by_cases hm : tot w m ≤ W
    --> hm : tot w m ≤ W
    · simp only [G.sub_apply, Sys.L, G.add_apply, G.sum_apply, ml hm, ← c.eq]; /-> ⊢ … = ((↑(S.E b) - ↑(S.E a)) • (lo w W) (ψ b)).fn m + (Dt ((lo w W) (ψ b))).fn m + ∑ x, (S.W b x * ψ x).fn m - (((↑(S.E b) - ↑(S.E a)) • ψ b).fn m + (Dt (ψ b)).fn m + ∑ x, (S.W b x * ψ x).fn m) -/ simp [lo, hi, hm]
    --> hm : ¬tot w m ≤ W
    · simp [lo, hi, hm, Sys.L]
  have nm := c.norm
  --> nm : ∑ b, dag (ψ b) * ψ b = S.e a lam
  generalize S.e a lam = e at *
  --> e : Ser;  de : deg e = -(deg (lam + pairs S.y) * e);  nm : ∑ b, dag (ψ b) * ψ b = e
  --> ⊢ e.fn l = ((lo w W) e).fn l - (f * (hi w W) (deg ((lo w W) lam + pairs S.y) * (lo w W) e)).fn l - …
  have e2 : hi w W (deg (lo w W lam + pairs S.y) * lo w W e) =
      -(deg (hi w W e) + deg (lam + pairs S.y) * hi w W e) - hi w W (deg lam) * lo w W e := by
    have dl : deg (lo w W lam) = lo w W (deg lam) := by ext; /-> ⊢ (deg ((lo w W) lam)).fn x✝ = ((lo w W) (deg lam)).fn x✝ -/ simp [lo]
    trans deg (lo w W e) + deg (lo w W lam + pairs S.y) * lo w W e
    --> ⊢ … = deg ((lo w W) e) + deg ((lo w W) lam + pairs S.y) * (lo w W) e
    · ext m
      --> m : List ℕ  ⊢ ((hi w W) …).fn m = (deg ((lo w W) e) + …).fn m
      by_cases hm : tot w m ≤ W
      --> hm : tot w m ≤ W
      · have := congrArg (fn · m) de
        --> this : (deg e).fn m = (-(deg (lam + pairs S.y) * e)).fn m
        simp only [map_add, add_mul, G.add_apply, dl, ml hm] at this ⊢
        --> this : (deg e).fn m = (-(deg lam * e + deg (pairs S.y) * e)).fn m
        --> ⊢ ((hi w W) ((lo w W) (deg lam) * (lo w W) e)).fn m + ((hi w W) (deg (pairs S.y) * (lo w W) e)).fn m = (deg ((lo w W) e)).fn m + ((deg lam * e).fn m + (deg (pairs S.y) * e).fn m)
        simp [lo, hi, hm] at this ⊢; /-> this : ↑m.length * e.fn m = -(deg (pairs S.y) * e).fn m + -(deg lam * e).fn m  ⊢ 0 = ↑m.length * e.fn m + ((deg lam * e).fn m + (deg (pairs S.y) * e).fn m) -/ linear_combination -this
      --> hm : ¬tot w m ≤ W
      · simp [lo, hi, hm]
    --> ⊢ deg ((lo w W) e) + deg ((lo w W) lam + pairs S.y) * (lo w W) e = …
    · simp only [lh, map_sub, de, map_add, dl]; /-> ⊢ deg ((lo w W) e) + ((lo w W) (deg lam) + deg (pairs S.y)) * (lo w W) e = -(-((deg lam + deg (pairs S.y)) * e) - deg ((lo w W) e) + (deg lam + deg (pairs S.y)) * (e - (lo w W) e)) - (deg lam - (lo w W) (deg lam)) * (lo w W) e -/ noncomm_ring
  generalize hμ : deg (lam + pairs S.y) = μ at *
  --> μ : G ℕ ℂ;  hμ : deg (lam + pairs S.y) = μ;  hf : Solves l.length μ f;  de : deg e = -(μ * e)
  --> e2 : … = -(deg ((hi w W) e) + μ * (hi w W) e) - (hi w W) (deg lam) * (lo w W) e
  have eμ : Ev μ := hμ ▸ ey.der _
  have adj (g : Ser) (h0 : g [] = 0) : (f * (deg g + μ * g)) l = g l := by
    rw [mul_add, ← mul_assoc, ← eμ.comm f, G.add_apply, ← eq_sub_iff_add_eq, ← G.sub_apply, ← one_sub_mul]
    --> ⊢ (f * deg g).fn l = ((1 - μ * f) * g).fn l
    refine conv_congr fun s t p => ?_
    --> s t : List ℕ;  p : s ++ t ~ l  ⊢ f.fn s * (deg g).fn t = (1 - μ * f).fn s * g.fn t
    rw [← hf s]
    --> ⊢ (1 - μ * f).fn s / ↑(max (l.length.dist s.length) 1) * (deg g).fn t = (1 - μ * f).fn s * g.fn t
    cases t <;> simp [h0, len_split p, Nat.dist, add_comm (1 : ℂ), ← mul_assoc, Nat.cast_add_one_ne_zero]
  have e3 : hi w W (deg lam) * e = deg (hi w W lam * e) + μ * (hi w W lam * e) := by
    rw [der_mul, de, (eμ.comm _).left_comm, show deg (hi w W lam) = hi w W (deg lam) by ext; simp [hi]]; /-> ⊢ (hi w W) (deg lam) * e = (hi w W) (deg lam) * e + (hi w W) lam * -(μ * e) + (hi w W) lam * (μ * e) -/ noncomm_ring
  have e4 := congrArg (fn · l) (green h c.eq c.static fun c => lo w W (ψ c))
  --> e4 : (∑ b, dag (ψ b) * S.L a (fun c => (lo w W) (ψ c)) b).fn l = (Dt (∑ b, dag (ψ b) * (lo w W) (ψ b)) + dag lam * ∑ b, dag (ψ b) * (lo w W) (ψ b)).fn l
  rw [e2, mul_sub, mul_neg, G.sub_apply, G.neg_apply, hh, e3, adj _ (by simp [hi]), adj _ (by simp [hi]), lh e]
  --> ⊢ e.fn l = ((lo w W) e).fn l - (-(e - (lo w W) e).fn l - ((hi w W) lam * e).fn l) - …
  simp only [G.add_apply, Dt_apply, ho, c.dag_lam, mul_sum, G.sum_apply, (ev.comm _).left_comm] at e4
  --> e4 : ∑ i, (dag (ψ i) * S.L a (fun c => (lo w W) (ψ c)) i).fn l = ∑ i, ↑Real.pi * ↑0 * Complex.I * (dag (ψ i) * (lo w W) (ψ i)).fn l + ∑ i, (dag (ψ i) * (lam * (lo w W) (ψ i))).fn l
  simp only [e1, mul_add, mul_sub, G.add_apply, G.sub_apply, hh, sum_add_distrib, sum_sub_distrib, e4]
  --> ⊢ e.fn l = ((lo w W) e).fn l - (-(e.fn l - ((lo w W) e).fn l) - ((hi w W) lam * e).fn l) - (∑ i, ↑Real.pi * ↑0 * Complex.I * (dag (ψ i) * (lo w W) (ψ i)).fn l + ∑ i, (dag (ψ i) * (lam * (lo w W) (ψ i))).fn l - ∑ x, (dag (ψ x) * (lam * (lo w W) (ψ x))).fn l + ∑ x, (dag (ψ x) * ((hi w W) lam * ψ x)).fn l)
  simp only [← G.sum_apply, ← (eh.comm _).left_comm, ← mul_sum, nm]
  --> ⊢ e.fn l = … - (↑Real.pi * ↑0 * Complex.I * (∑ i, dag (ψ i) * (lo w W) (ψ i)).fn l + (∑ i, dag (ψ i) * (lam * (lo w W) (ψ i))).fn l - (∑ i, dag (ψ i) * (lam * (lo w W) (ψ i))).fn l + ((hi w W) lam * e).fn l)
  ring

end
end Hub.ED
end

section -- Hub.Graph.Wick
namespace Hub.Graph
noncomputable section
open Finset Matrix
open scoped ComplexConjugate Kronecker

variable {α Y Λ : Type} [DecidableEq Y] [Fintype Y]

def contr (r : α → ℂ) : List α → (List α → ℂ) → ℂ
  | [], _ => 0
  | d :: ds, F => r d * F ds - contr r ds fun l => F (d :: l)

/-- The minor with the given rows and columns. -/
def wick (k : Matrix α α ℂ) : List α → List α → ℂ
  | [], ds => if ds = [] then 1 else 0
  | s :: ss, ds => contr (k s) ds (wick k ss)

theorem contr_ofFn (r : α → ℂ) {n} (d : Fin (n + 1) → α) (F) :
    contr r (.ofFn d) F = ∑ j : Fin (n + 1), (-1) ^ j.1 * r (d j) * F (.ofFn fun i => d (j.succAbove i)) := by
  induction n generalizing F with
  --> d : Fin (0 + 1) → α
  | zero => simp [contr]
  --> ih : ∀ (d : Fin (n + 1) → α) (F : List α → ℂ), contr r (List.ofFn d) F = ∑ j, (-1) ^ ↑j * r (d j) * F (List.ofFn fun i => d (j.succAbove i))
  --> d : Fin (n + 1 + 1) → α
  | succ n ih => rw [List.ofFn_succ, contr, Fin.sum_univ_succ, ih]; /-> ⊢ r (d 0) * F (List.ofFn fun i => d i.succ) - ∑ j, (-1) ^ ↑j * r (d j.succ) * F (d 0 :: List.ofFn fun i => d (j.succAbove i).succ) = (-1) ^ ↑0 * r (d 0) * F (List.ofFn fun i => d (Fin.succAbove 0 i)) + ∑ i, (-1) ^ ↑i.succ * r (d i.succ) * F (List.ofFn fun i_1 => d (i.succ.succAbove i_1)) -/ simp [pow_succ, sub_eq_add_neg]

theorem wick_ofFn (k : Matrix α α ℂ) {n} (s d : Fin n → α) : wick k (.ofFn s) (.ofFn d) = (k.submatrix s d).det := by
  induction n with
  --> s d : Fin 0 → α
  | zero => simp [wick]
  --> ih : ∀ (s d : Fin n → α), wick k (List.ofFn s) (List.ofFn d) = (k.submatrix s d).det
  --> s d : Fin (n + 1) → α
  | succ n ih => rw [List.ofFn_succ, wick, contr_ofFn, det_succ_row_zero]; simp only [ih]; /-> ⊢ ∑ x, (-1) ^ ↑x * k (s 0) (d x) * (k.submatrix (fun i => s i.succ) fun i => d (x.succAbove i)).det = ∑ j, (-1) ^ ↑j * k.submatrix s d 0 j * ((k.submatrix s d).submatrix Fin.succ j.succAbove).det -/ rfl

theorem contr_eq_zero (r : α → ℂ) {d : List α} {F} (h : ∀ l : List α, l.length + 1 = d.length → F l = 0) : contr r d F = 0 := by
  induction d generalizing F with
  --> h : ∀ (l : List α), l.length + 1 = [].length → F l = 0  ⊢ contr r [] F = 0
  | nil => rfl
  --> a : α;  ih : ∀ {F : List α → ℂ}, (∀ (l : List α), l.length + 1 = d.length → F l = 0) → contr r d F = 0
  --> h : ∀ (l : List α), l.length + 1 = (a :: d).length → F l = 0  ⊢ contr r (a :: d) F = 0
  | cons a d ih => rw [contr, h d rfl, ih fun l e => h _ (by simpa)]; /-> ⊢ r a * 0 - 0 = 0 -/ simp

theorem contr_mul (r : α → ℂ) (d) (F : List α → ℂ) (c) : contr r d (fun l => F l * c) = contr r d F * c := by
  induction d generalizing F <;> simp [contr, sub_mul, mul_assoc, *]

theorem wick_of_ne (k : Matrix α α ℂ) {s d : List α} (h : s.length ≠ d.length) : wick k s d = 0 := by
  induction s generalizing d with
  --> h : [].length ≠ d.length  ⊢ wick k [] d = 0
  | nil => exact if_neg (by grind)
  --> a : α;  ih : ∀ {d : List α}, s.length ≠ d.length → wick k s d = 0;  h : (a :: s).length ≠ d.length
  --> ⊢ wick k (a :: s) d = 0
  | cons a s ih => exact contr_eq_zero _ fun l e => ih (by grind)

theorem wick_append (k : Matrix α α ℂ) {m n} (s d : Fin m ⊕ Fin n → α) : (k.submatrix s d).det =
    wick k (.ofFn (s ∘ .inl) ++ .ofFn (s ∘ .inr)) (.ofFn (d ∘ .inl) ++ .ofFn (d ∘ .inr)) := by
  simp only [← List.ofFn_fin_append, wick_ofFn, ← det_submatrix_equiv_self finSumFinEquiv]
  --> ⊢ (k.submatrix s d).det = ((k.submatrix (Fin.append (s ∘ Sum.inl) (s ∘ Sum.inr)) (Fin.append (d ∘ Sum.inl) (d ∘ Sum.inr))).submatrix ⇑finSumFinEquiv ⇑finSumFinEquiv).det
  congr 1; /-> ⊢ k.submatrix s d = … ⇑finSumFinEquiv ⇑finSumFinEquiv -/ ext (i | i) (j | j) <;> simp

def sel (y : Y) (l : List (α × Y)) : List α := (l.filter (·.2 = y)).map (·.1)

theorem sel_cons (y : Y) (a : α × Y) (l) : sel y (a :: l) = if a.2 = y then a.1 :: sel y l else sel y l := by grind [sel]

theorem contr_block (r : α → ℂ) (x : Y) (ds : List (α × Y)) {H : List Y → ℤ} (h : Skew H) (Φ : List α → List (α × Y) → ℂ) :
    contr (fun a => if x = a.2 then r a.1 else 0) ds (fun l => H (l.map (·.2)) * Φ (sel x l) (l.filter (·.2 ≠ x))) =
      pull x H (ds.map (·.2)) * contr r (sel x ds) (Φ · (ds.filter (·.2 ≠ x))) := by
  induction ds generalizing H Φ with
  --> ⊢ (contr … [] …) = ↑(pull x H (List.map (fun x => x.2) [])) * contr r (sel x []) fun x_1 => Φ x_1 (List.filter (fun x_2 => decide (x_2.2 ≠ x)) [])
  | nil => simp [contr, sel]
  | cons d ds ih =>
    --> d : α × Y
    --> ih : ∀ {H : List Y → ℤ}, Skew H → ∀ (Φ : List α → List (α × Y) → ℂ), (contr (fun a => if x = a.2 then r a.1 else 0) ds fun l => ↑(H (List.map (fun x => x.2) l)) * Φ (sel x l) (List.filter (fun x_1 => decide (x_1.2 ≠ x)) l)) = ↑(pull x H (List.map (fun x => x.2) ds)) * contr r (sel x ds) fun x_1 => Φ x_1 (List.filter (fun x_2 => decide (x_2.2 ≠ x)) ds)
    --> ⊢ (contr … (d :: ds) …) = ↑(pull x H (List.map (fun x => x.2) (d :: ds))) * contr r (sel x (d :: ds)) fun x_1 => Φ x_1 (List.filter (fun x_2 => decide (x_2.2 ≠ x)) (d :: ds))
    by_cases e : d.2 = x
    --> e : d.2 = x
    · have := ih (h.cons x) fun l => Φ (d.1 :: l)
      --> this : (contr (fun a => if x = a.2 then r a.1 else 0) ds fun l => ↑(H (x :: List.map (fun x => x.2) l)) * Φ (d.1 :: sel x l) (List.filter (fun x_1 => decide (x_1.2 ≠ x)) l)) = ↑(pull x (fun l => H (x :: l)) (List.map (fun x => x.2) ds)) * contr r (sel x ds) fun x_1 => Φ (d.1 :: x_1) (List.filter (fun x_2 => decide (x_2.2 ≠ x)) ds)
      simp [contr, sel_cons, pull_cons, e] at this ⊢
      --> this : (contr … ds fun l => … * Φ (d.1 :: sel x l) (List.filter (fun x_1 => !decide (x_1.2 = x)) l)) = … * contr r (sel x ds) fun x_1 => Φ (d.1 :: x_1) (List.filter (fun x_2 => !decide (x_2.2 = x)) ds)
      --> ⊢ (long)
      rw [this, pull]
      split_ifs with hx
      --> hx : x ∈ List.map (fun x => x.2) ds  ⊢ (long)
      · rw [← h.front hx]; ring
      --> hx : x ∉ List.map (fun x => x.2) ds
      --> ⊢ (r d.1 * (↑(H (List.map (fun x => x.2) ds)) * Φ (sel x ds) (List.filter (fun x_1 => !decide (x_1.2 = x)) ds)) - ↑0 * contr r (sel x ds) fun x_1 => Φ (d.1 :: x_1) (List.filter (fun x_2 => !decide (x_2.2 = x)) ds)) = ↑(H (List.map (fun x => x.2) ds)) * (r d.1 * Φ (sel x ds) (List.filter (fun x_1 => !decide (x_1.2 = x)) ds) - contr r (sel x ds) fun x_1 => Φ (d.1 :: x_1) (List.filter (fun x_2 => !decide (x_2.2 = x)) ds))
      · rw [show sel x ds = [] by simp [sel] at hx ⊢; clear * - hx; grind, contr]; push_cast; /-> ⊢ r d.1 * (↑(H (List.map (fun x => x.2) ds)) * Φ [] …) - 0 * 0 = ↑(H (List.map (fun x => x.2) ds)) * (r d.1 * Φ [] … - 0) -/ ring
    --> e : ¬d.2 = x
    · simpa [contr, sel_cons, pull_cons, e, Ne.symm e] using ih (h.cons d.2) fun l m => Φ l (d :: m)

theorem wick_block (k : Matrix α α ℂ) (s d : List (α × Y)) : wick (blockDiagonal fun _ => k) s d =
    matchSign (s.map (·.2)) (d.map (·.2)) * ∏ y, wick k (sel y s) (sel y d) := by
  induction s generalizing d with
  --> ⊢ wick (blockDiagonal fun x => k) [] d = ↑(matchSign (List.map (fun x => x.2) []) (List.map (fun x => x.2) d)) * ∏ y, wick k (sel y []) (sel y d)
  | nil => cases d <;> simp [wick, matchSign, sel]
  | cons a s ih =>
    --> a : α × Y
    --> ih : ∀ (d : List (α × Y)), wick (blockDiagonal fun x => k) s d = ↑(matchSign (List.map (fun x => x.2) s) (List.map (fun x => x.2) d)) * ∏ y, wick k (sel y s) (sel y d)
    --> ⊢ wick (blockDiagonal fun x => k) (a :: s) d = ↑(matchSign (List.map (fun x => x.2) (a :: s)) (List.map (fun x => x.2) d)) * ∏ y, wick k (sel y (a :: s)) (sel y d)
    have (s l : _) : ∏ y, wick k (sel y s) (sel y l) = wick k (sel a.2 s) (sel a.2 l) *
        ∏ y ∈ {a.2}ᶜ, wick k (sel y (s.filter (·.2 ≠ a.2))) (sel y (l.filter (·.2 ≠ a.2))) := by
      rw [Fintype.prod_eq_mul_prod_compl a.2]
      --> ⊢ wick k (sel a.2 s) (sel a.2 l) * ∏ i ∈ {a.2}ᶜ, wick k (sel i s) (sel i l) = …
      simp only [sel, List.filter_filter]
      congr! 6 <;> simp_all
    have c := contr_block (k a.1) a.2 d (matchSign_skew (s.map (·.2))) fun l m =>
      wick k (sel a.2 s) l * ∏ y ∈ {a.2}ᶜ, wick k (sel y (s.filter (·.2 ≠ a.2))) (sel y m)
    simp only [← this, ← ih] at c
    --> c : (contr (fun a_1 => if a.2 = a_1.2 then k a.1 a_1.1 else 0) d fun l => wick (blockDiagonal fun x => k) s l) = ↑(pull a.2 (matchSign (List.map (fun x => x.2) s)) (List.map (fun x => x.2) d)) * contr (k a.1) (sel a.2 d) fun x => wick k (sel a.2 s) x * ∏ y ∈ {a.2}ᶜ, wick k (sel y (List.filter (fun x => decide (x.2 ≠ a.2)) s)) (sel y (List.filter (fun x => decide (x.2 ≠ a.2)) d))
    rw [this, sel_cons, if_pos rfl, List.filter_cons_of_neg (by simp)]
    --> ⊢ … = … * (wick k (a.1 :: sel a.2 s) (sel a.2 d) * ∏ y ∈ {a.2}ᶜ, wick k (sel y (List.filter (fun x => decide (x.2 ≠ a.2)) s)) (sel y (List.filter (fun x => decide (x.2 ≠ a.2)) d)))
    exact c.trans (congrArg _ (contr_mul ..))

variable (g T : Freq → ℂ)

theorem wick_border {l : List Time} (h : l.Nodup) (s d : List Freq) :
    border g T l.toFinset s d = wick (borderMat g T id id id) (l.map .inl ++ d.map .inr) (l.map .inl ++ s.map .inr) := by
  induction s, d using list_pair_cases with
  --> h : s.length ≠ d.length
  | ne s d h => rw [border_of_ne _ _ _ h, wick_of_ne _ (by simp [h.symm])]
  | eq m s d =>
    --> m : ℕ;  s d : Fin m → Freq
    --> ⊢ border g T l.toFinset (List.ofFn s) (List.ofFn d) = wick (borderMat g T id id id) (List.map Sum.inl l ++ List.map Sum.inr (List.ofFn d)) (List.map Sum.inl l ++ List.map Sum.inr (List.ofFn s))
    induction l using List.ofFnRec with | _ n t
    --> n : ℕ;  t : Fin n → Time;  h : (List.ofFn t).Nodup
    --> ⊢ border g T (List.ofFn t).toFinset (List.ofFn s) (List.ofFn d) = wick (borderMat g T id id id) (List.map Sum.inl (List.ofFn t) ++ List.map Sum.inr (List.ofFn d)) (List.map Sum.inl (List.ofFn t) ++ List.map Sum.inr (List.ofFn s))
    simp only [List.map_ofFn]
    --> ⊢ … = wick (borderMat g T id id id) (List.ofFn (Sum.inl ∘ t) ++ List.ofFn (Sum.inr ∘ d)) (List.ofFn (Sum.inl ∘ t) ++ List.ofFn (Sum.inr ∘ s))
    refine .trans ?_ (wick_append _ (Sum.map t d) (Sum.map t s))
    --> ⊢ … = ((borderMat g T id id id).submatrix (Sum.map t d) (Sum.map t s)).det
    rw [show (List.ofFn t).toFinset = univ.map ⟨t, List.nodup_ofFn.1 h⟩ by ext; simp, border_map]
    --> ⊢ (borderMat g T (⇑{ toFun := t, inj' := ⋯ }) s d).det = …
    congr 1; /-> ⊢ borderMat g T (⇑{ toFun := t, inj' := ⋯ }) s d = (borderMat g T id id id).submatrix (Sum.map t d) (Sum.map t s) -/ ext (i | i) (j | j) <;> rfl

theorem det_border_block {m k} {t : Fin m → Time × Y} (h : t.Injective) (s d : Fin k → Freq × Y) :
    ((blockDiagonal fun _ => borderMat g T id id id).submatrix (Sum.elim (Prod.map .inl id ∘ t) (Prod.map .inr id ∘ d))
      (Sum.elim (Prod.map .inl id ∘ t) (Prod.map .inr id ∘ s))).det =
    matchSign ((List.ofFn s).map (·.2)) ((List.ofFn d).map (·.2)) *
      ∏ y, border g T (sel y (.ofFn t)).toFinset (sel y (.ofFn s)) (sel y (.ofFn d)) := by
  rw [wick_append, wick_block, matchSign_comm]
  congr 1
  --> ⊢ ↑(matchSign (List.map (fun x => x.2) (List.ofFn (… ∘ Sum.inl) ++ List.ofFn ((Prod.map Sum.inl id ∘ t ⊕ᵥ Prod.map Sum.inr id ∘ s) ∘ Sum.inr))) (List.map (fun x => x.2) (List.ofFn ((Prod.map Sum.inl id ∘ t ⊕ᵥ Prod.map Sum.inr id ∘ d) ∘ Sum.inl) ++ List.ofFn ((Prod.map Sum.inl id ∘ t ⊕ᵥ Prod.map Sum.inr id ∘ d) ∘ Sum.inr)))) = …
  · simp [Function.comp_def, matchSign_append_self]
  --> ⊢ ∏ y, wick (borderMat g T id id id) (sel y (List.ofFn (… ∘ Sum.inl) ++ List.ofFn ((Prod.map Sum.inl id ∘ t ⊕ᵥ Prod.map Sum.inr id ∘ d) ∘ Sum.inr))) (sel y (List.ofFn (… ∘ Sum.inl) ++ List.ofFn ((Prod.map Sum.inl id ∘ t ⊕ᵥ Prod.map Sum.inr id ∘ s) ∘ Sum.inr))) = …
  refine prod_congr rfl fun y _ => ?_
  --> y : Y;  x✝ : y ∈ univ  ⊢ (long)
  rw [wick_border]
  --> ⊢ … = wick (borderMat g T id id id) (List.map Sum.inl (sel y (List.ofFn t)) ++ List.map Sum.inr (sel y (List.ofFn d))) (List.map Sum.inl (sel y (List.ofFn t)) ++ List.map Sum.inr (sel y (List.ofFn s)))
  · simp only [Sum.elim_comp_inl, Sum.elim_comp_inr, ← List.map_ofFn]
    --> ⊢ wick (borderMat g T id id id) (sel y (List.map (Prod.map Sum.inl id) (List.ofFn t) ++ List.map (Prod.map Sum.inr id) (List.ofFn d))) (sel y (List.map (Prod.map Sum.inl id) (List.ofFn t) ++ List.map (Prod.map Sum.inr id) (List.ofFn s))) = …
    simp [sel, List.filter_map, Function.comp_def, -List.map_ofFn]
  --> ⊢ (sel y (List.ofFn t)).Nodup
  exact ((List.nodup_ofFn.2 h).filter _).map_on (by simp +contextual [-List.mem_ofFn])

theorem det_schur {τ : Type} [Fintype τ] [DecidableEq τ] [Fintype Λ] [DecidableEq Λ] (A : Matrix τ τ ℂ) (B : Matrix τ Y ℂ)
    (C : Matrix Y τ ℂ) (T R : Matrix Y Y ℂ) (P : Matrix Y Λ ℂ) (Q : Matrix Λ Y ℂ) (h : R * (1 + T * (P * Q)) = P * Q) :
    (1 + T * (P * Q)).det * (A - B * R * C).det = (fromBlocks A (B * P) (Q * C) (Q * T * P) + fromBlocks 0 0 0 1).det := by
  obtain ⟨W, hW⟩ : ∃ W, W = P - R * T * P := ⟨_, rfl⟩
  have e : W * Q = R := by simpa [hW, Matrix.sub_mul, Matrix.mul_assoc, mul_add, sub_eq_iff_eq_add] using h.symm
  have : fromBlocks A (B * P) (Q * C) (Q * T * P) + fromBlocks 0 0 0 1 =
      fromBlocks 1 (B * W) 0 1 * fromBlocks (A - B * R * C) 0 (Q * C) (1 + Q * (T * P)) := by
    simp only [fromBlocks_add, fromBlocks_multiply, Matrix.mul_assoc, Matrix.mul_add W, ← Matrix.mul_assoc W, e]
    --> ⊢ fromBlocks (A + 0) (B * P + 0) (Q * C + 0) (Q * (T * P) + 1) = fromBlocks (1 * (A - B * (R * C)) + B * (R * C)) (1 * 0 + B * (W * 1 + R * (T * P))) (0 * (A - B * (R * C)) + 1 * (Q * C)) (0 * 0 + 1 * (1 + Q * (T * P)))
    simp [hW, Matrix.mul_assoc, add_comm (1 : Matrix Λ Λ ℂ)]
  rw [this]
  --> ⊢ … = (fromBlocks 1 (B * W) 0 1 * fromBlocks (A - B * R * C) 0 (Q * C) (1 + Q * (T * P))).det
  simp [det_fromBlocks_zero₂₁, det_fromBlocks_zero₁₂, det_one_add_mul_comm Q, Matrix.mul_assoc, mul_comm]

theorem det_expand [Fintype Λ] (a b : Λ → Freq × Y) (w : Λ → ℂ) (K R : Freq → Matrix Y Y ℂ)
    (hK : ∀ i j, blockDiagonal K i j = ∑ l, if j = (b l).swap then if i = (a l).swap then w l else 0 else 0)
    (hR : ∀ n, R n * (1 + T n • K n) = K n) {N} (hN : Fintype.card Λ < N) (S : Finset (Time × Y)) :
    (∏ n, (1 + T n • K n).det) * pm (fullKer fun n => g n • 1 + R n) S = ∑ k ∈ range N, (∑ l ∈ lists univ k,
      (l.map w).prod * (matchSign ((l.map a).map (·.2)) ((l.map b).map (·.2)) *
        ∏ y, border g T {t | (t, y) ∈ S} (sel y (l.map a)) (sel y (l.map b)))) / k.factorial := by
  have := Classical.decEq Λ
  --> this : DecidableEq Λ
  obtain ⟨m, t, ht, hS⟩ : ∃ m, ∃ t : Fin m → Time × Y, t.Injective ∧ ∀ i, i ∈ S ↔ ∃ k, t k = i :=
    ⟨_, _, S.nodup_toList.injective_get, fun i => by rw [← List.mem_iff_get, mem_toList]⟩
  let P : Matrix (Y × Freq) Λ ℂ := of fun i l => if i = (a l).swap then w l else 0
  let Q : Matrix Λ (Y × Freq) ℂ := of fun l j => if j = (b l).swap then 1 else 0
  let B : Matrix (Fin m) (Y × Freq) ℂ := of fun p i => if (t p).2 = i.1 then wave i.2 (t p).1 else 0
  have h1 : P * Q = blockDiagonal K := by ext1; /-> i✝ j✝ : Y × Freq  ⊢ (P * Q) i✝ j✝ = blockDiagonal K i✝ j✝ -/ simp [hK, P, Q, mul_apply]
  have h2 : 1 + diagonal (fun i : Y × Freq => T i.2) * (P * Q) = blockDiagonal fun n => 1 + T n • K n := by
    ext ⟨x, m⟩ ⟨y, n⟩; /-> t : Fin m✝ → Time × Y;  B : Matrix (Fin m✝) (Y × Freq) ℂ;  x : Y;  m : Freq;  y : Y;  n : Freq  ⊢ (1 + (diagonal fun i => T i.2) * (P * Q)) (x, m) (y, n) = blockDiagonal (fun n => 1 + T n • K n) (x, m) (y, n) -/ by_cases h : m = n <;> simp [h1, blockDiagonal_apply, one_apply, h]
  have s := det_schur ((blockDiagonal fun _ => timeKer g).submatrix t t) B (-Bᴴ) (diagonal (T ·.2)) (blockDiagonal R) P Q
    (by rw [h2, h1, ← blockDiagonal_mul]; /-> ⊢ (blockDiagonal fun k => R k * (1 + T k • K k)) = blockDiagonal K -/ simp only [hR])
  --> s : (1 + (diagonal fun x => T x.2) * (P * Q)).det * ((blockDiagonal fun x => timeKer g).submatrix t t - B * blockDiagonal R * -Bᴴ).det = (fromBlocks ((blockDiagonal fun x => timeKer g).submatrix t t) (B * P) (Q * -Bᴴ) ((Q * diagonal fun x => T x.2) * P) + fromBlocks 0 0 0 1).det
  rw [h2, det_blockDiagonal, Fock.det_add_corner_tuples _ hN] at s
  --> s : (∏ k, (1 + T k • K k).det) * … = ∑ k ∈ range N, (∑ f, ((fromBlocks … (B * P) (Q * -Bᴴ) ((Q * diagonal fun x => T x.2) * P)).submatrix (Sum.map id f) (Sum.map id f)).det) / ↑k.factorial
  refine .trans ?_ (s.trans (sum_congr rfl fun k _ => ?_))
  --> ⊢ … = (∏ k, (1 + T k • K k).det) * ((blockDiagonal fun x => timeKer g).submatrix t t - B * blockDiagonal R * -Bᴴ).det
  · rw [Fock.pm_eq_det _ t ht hS]
    --> ⊢ (∏ n, (1 + T n • K n).det) * ((fullKer fun n => g n • 1 + R n).submatrix t t).det = …
    congr 2; ext p q
    --> p q : Fin m  ⊢ … t t p q = … p q
    simp [fullKer, timeKer, B, mul_apply, blockDiagonal_apply, Fintype.sum_prod_type, apply_ite conj, one_apply,
      add_mul, sum_add_distrib, mul_comm (R _ _ _)]
  --> k : ℕ;  x✝ : k ∈ range N
  --> ⊢ (∑ f, ((fromBlocks ((blockDiagonal fun x => timeKer g).submatrix t t) (B * P) (Q * -Bᴴ) ((Q * diagonal fun x => T x.2) * P)).submatrix (Sum.map id f) (Sum.map id f)).det) / ↑k.factorial = …
  rw [sum_lists]
  --> ⊢ … = (∑ v ∈ Fintype.piFinset fun x => univ, (List.map w (List.ofFn v)).prod * (↑(matchSign (List.map (fun x => x.2) (List.map a (List.ofFn v))) (List.map (fun x => x.2) (List.map b (List.ofFn v)))) * ∏ y, border g T {t | (t, y) ∈ S} (sel y (List.map a (List.ofFn v))) (sel y (List.map b (List.ofFn v))))) / ↑k.factorial
  congr! 2 with f
  --> f : Fin k → Λ;  a✝ : f ∈ Fintype.piFinset fun x => univ
  --> ⊢ … = (List.map w (List.ofFn f)).prod * (↑(matchSign (List.map (fun x => x.2) (List.map a (List.ofFn f))) (List.map (fun x => x.2) (List.map b (List.ofFn f)))) * ∏ y, border g T {t | (t, y) ∈ S} (sel y (List.map a (List.ofFn f))) (sel y (List.map b (List.ofFn f))))
  have (y : _) : ({t | (t, y) ∈ S} : Finset Time) = (sel y (.ofFn t)).toFinset := by ext; /-> a✝ : Time  ⊢ a✝ ∈ {t | (t, y) ∈ S} ↔ a✝ ∈ (sel y (List.ofFn t)).toFinset -/ simp [sel, hS]
  simp only [this, List.map_ofFn (f := f)]
  --> ⊢ … = (List.ofFn (w ∘ f)).prod * (↑(matchSign (List.map (fun x => x.2) (List.ofFn (a ∘ f))) (List.map (fun x => x.2) (List.ofFn (b ∘ f)))) * ∏ x, border g T (sel x (List.ofFn t)).toFinset (sel x (List.ofFn (a ∘ f))) (sel x (List.ofFn (b ∘ f))))
  rw [← det_border_block g T ht, show (List.ofFn (w ∘ f)).prod = ∏ i : Fin m ⊕ Fin k, i.elim 1 (w ∘ f) by simp [List.prod_ofFn],
    ← det_mul_row]
  --> ⊢ … = (of fun i j => (1 ⊕ᵥ w ∘ f) j * (blockDiagonal fun x => borderMat g T id id id).submatrix (Prod.map Sum.inl id ∘ t ⊕ᵥ Prod.map Sum.inr id ∘ b ∘ f) (Prod.map Sum.inl id ∘ t ⊕ᵥ Prod.map Sum.inr id ∘ a ∘ f) i j).det
  congr 1
  --> ⊢ … (Sum.map id f) (Sum.map id f) = of …
  ext (i | i) (j | j) <;> simp [B, P, Q, mul_apply, blockDiagonal_apply, borderMat, diagonal_apply, apply_ite conj] <;>
    (try rw [Fintype.sum_eq_single (b (f i)).swap]) <;> clear * - <;> grind [Prod.swap]

theorem sum_lists_integ (E : Finset Λ) (line : Λ → α × (Freq → ℂ)) (k F) : ∑ H ∈ lists E k, integ (H.map line) F =
    ∑ l ∈ lists (univ : Finset (E × Freq)) k, (l.map fun p => (line p.1).2 p.2).prod * F (l.map fun p => ((line p.1).1, p.2)) := by
  induction k generalizing F with
  --> ⊢ ∑ H ∈ lists E 0, integ (List.map line H) F = ∑ l ∈ lists univ 0, …
  | zero => simp [lists_zero, integ]
  | succ k ih =>
    --> ih : ∀ (F : List (α × Freq) → ℂ), ∑ H ∈ lists E k, integ (List.map line H) F = ∑ l ∈ lists univ k, (List.map (fun p => (line ↑p.1).2 p.2) l).prod * F (List.map (fun p => ((line ↑p.1).1, p.2)) l)
    --> ⊢ ∑ H ∈ lists E (k + 1), integ (List.map line H) F = ∑ l ∈ lists univ (k + 1), …
    simp only [sum_lists_succ, List.map_cons, integ, sum_comm (s := lists E k), List.prod_cons, mul_assoc, ← mul_sum, ih,
      Fintype.sum_prod_type, ← sum_coe_sort E]

theorem term_vertex (hz : zloc g g ≠ 0) (A : List (Edge Y × Freq)) : term (fun _ => vertex g T) A =
    ∑ S : Finset (Time × Y), (-coupling : ℂ) ^ S.card / zloc g g ^ Fintype.card Y * (graphSign (A.map (·.1)) *
      ∏ y : Fin 2 × Y, border g T {t | (t, y.2) ∈ S} (sel y (A.map fun l => (l.2, l.1.spin, l.1.src)))
        (sel y (A.map fun l => (l.2, l.1.spin, l.1.dst)))) := by
  rw [term, prod_subset (subset_univ _) fun v _ h => by rw [vertex, funext (legsAt_eq_nil h), moment_nil, div_self hz]]
  --> ⊢ … * ∏ x, vertex g T (legsAt A x) = ∑ S, (-↑coupling) ^ #S / zloc g g ^ Fintype.card Y * (↑(graphSign (List.map (fun x => x.1) A)) * …)
  simp only [vertex, prod_div_distrib, prod_const, card_univ]
  --> ⊢ … * ((∏ x, moment g T (legsAt A x)) / zloc g g ^ Fintype.card Y) = …
  simp only [moment, Fintype.prod_sum, sum_div, mul_sum]
  --> ⊢ ∑ i, … * ((∏ i_1, (-↑coupling) ^ #(i i_1) * border g T (i i_1) (legsAt A i_1 0) (legsAt A i_1 1) * border g T (i i_1) (legsAt A i_1 2) (legsAt A i_1 3)) / zloc g g ^ Fintype.card Y) = …
  refine (Fintype.sum_equiv Fock.slices _ _ fun S => ?_).symm
  --> S : Finset (Time × Y)
  --> ⊢ … = ↑(graphSign (List.map (fun x => x.1) A)) * ((∏ i, (-↑coupling) ^ #(Fock.slices S i) * border g T (Fock.slices S i) (legsAt A i 0) (legsAt A i 1) * border g T (Fock.slices S i) (legsAt A i 2) (legsAt A i 3)) / zloc g g ^ Fintype.card Y)
  have : ∑ x, #(Fock.slices S x) = #S := by
    simp only [Fock.slices, Equiv.coe_fn_mk, card_filter, ← Fintype.sum_prod_type_right']; /-> ⊢ (∑ x, if (x.1, x.2) ∈ S then 1 else 0) = #S -/ simp
  simp only [prod_mul_distrib, prod_pow_eq_pow_sum, this, Fintype.prod_prod_type, Fin.prod_univ_two]
  simp [sel, legsAt, List.filter_map, Function.comp_def, Edge.tip, Fock.slices, Fin.ext_iff, -Fin.val_eq_zero_iff]
  ring

theorem pairing_expand (hz : zloc g g ≠ 0) (E : Finset Λ) (line : Λ → Line Y) (K R : Freq → Matrix Y Y ℂ)
    (hK : ∀ s n x y, K n x y = ∑ e ∈ E, if ⟨s, x, y⟩ = (line e).1 then (line e).2 n else 0)
    (hR : ∀ n, R n * (1 + T n • K n) = K n) {N} (hN : #E * M < N) :
    (∏ n, (1 + T n • K n).det) ^ 2 * pairing (fullKer fun n => g n • 1 + R n) (fullKer fun n => g n • 1 + R n) /
      zloc g g ^ Fintype.card Y = ∑ k ∈ range N, (∑ H ∈ lists E k, graphValue (fun _ => vertex g T) (H.map line)) / k.factorial := by
  simp only [graphValue_eq, sum_lists_integ, term_vertex g T hz, mul_sum, sum_div, pairing,
    sum_comm (t := (univ : Finset (Finset (Time × Y))))]
  refine sum_congr rfl fun S _ => ?_
  --> S : Finset (Time × Y);  x✝ : S ∈ univ  ⊢ (long)
  let e : Time × Fin 2 × Y ≃ (Time × Y) × Fin 2 := ⟨fun p => ((p.1, p.2.2), p.2.1), fun p => (p.1.1, p.2, p.1.2), fun _ => rfl, fun _ => rfl⟩
  let I : Matrix (Fin 2) (Fin 2) ℂ := 1
  have h := det_expand g T (Λ := E × Freq) (fun p => (p.2, (line p.1).1.spin, (line p.1).1.src))
    (fun p => (p.2, (line p.1).1.spin, (line p.1).1.dst)) (fun p => (line p.1).2 p.2) (I ⊗ₖ K ·) (I ⊗ₖ R ·)
    (fun ⟨⟨s, x⟩, m⟩ ⟨⟨t, y⟩, n⟩ => by
      --> x✝¹ x✝ : (Fin 2 × Y) × Freq;  s : Fin 2;  x : Y;  m : Freq;  t : Fin 2;  y : Y;  n : Freq
      --> ⊢ blockDiagonal (fun x => kroneckerMap (fun x1 x2 => x1 * x2) I (K x)) ((s, x), m) ((t, y), n) = ∑ l, if ((t, y), n) = (l.2, (line ↑l.1).1.spin, (line ↑l.1).1.dst).swap then if ((s, x), m) = (l.2, (line ↑l.1).1.spin, (line ↑l.1).1.src).swap then (line ↑l.1).2 l.2 else 0 else 0
      rw [Fintype.sum_prod_type_right, Fintype.sum_eq_single m fun n h => by simp [h.symm]]
      --> ⊢ … = ∑ x_1, if ((t, y), n) = ((x_1, m).2, (line ↑(x_1, m).1).1.spin, (line ↑(x_1, m).1).1.dst).swap then if ((s, x), m) = ((x_1, m).2, (line ↑(x_1, m).1).1.spin, (line ↑(x_1, m).1).1.src).swap then (line ↑(x_1, m).1).2 (x_1, m).2 else 0 else 0
      simp only [blockDiagonal_apply, kronecker_apply, hK s, mul_sum, ← sum_coe_sort E, ite_sum_zero, I, one_apply,
        Prod.swap, Prod.mk.injEq, Edge.ext_iff]
      --> ⊢ (∑ x_1, if m = n then (if s = t then 1 else 0) * if s = (line ↑x_1).1.spin ∧ x = (line ↑x_1).1.src ∧ y = (line ↑x_1).1.dst then (line ↑x_1).2 m else 0 else 0) = ∑ x_1, if (t = (line ↑x_1).1.spin ∧ y = (line ↑x_1).1.dst) ∧ n = m then if (s = (line ↑x_1).1.spin ∧ x = (line ↑x_1).1.src) ∧ True then (line ↑x_1).2 m else 0 else 0
      exact sum_congr rfl fun _ _ => by clear * -; /-> x✝ : ↥E  ⊢ (if m = n then (if s = t then 1 else 0) * if s = (line ↑x✝).1.spin ∧ x = (line ↑x✝).1.src ∧ y = (line ↑x✝).1.dst then (line ↑x✝).2 m else 0 else 0) = if (t = (line ↑x✝).1.spin ∧ y = (line ↑x✝).1.dst) ∧ n = m then if (s = (line ↑x✝).1.spin ∧ x = (line ↑x✝).1.src) ∧ True then (line ↑x✝).2 m else 0 else 0 -/ grind)
    (fun n => by rw [← one_kronecker_one, ← kronecker_smul, ← kronecker_add, ← mul_kronecker_mul, hR, mul_one])
    (N := N) (by simpa) ((S ×ˢ univ).map e.symm.toEmbedding)
  have h1 (n) : (1 + T n • I ⊗ₖ K n).det = (1 + T n • K n).det ^ 2 := by
    rw [← one_kronecker_one, ← kronecker_smul, ← kronecker_add, det_kronecker]; /-> ⊢ det 1 ^ Fintype.card Y * (1 + T n • K n).det ^ Fintype.card (Fin 2) = (1 + T n • K n).det ^ 2 -/ simp
  have h2 : (fullKer fun n => g n • 1 + I ⊗ₖ R n).submatrix e.symm e.symm = blockDiagonal fun _ => fullKer fun n => g n • 1 + R n := by
    ext ⟨x, s⟩ ⟨y, t⟩; /-> x : Time × Y;  s : Fin 2;  y : Time × Y;  t : Fin 2  ⊢ … ⇑e.symm ⇑e.symm (x, s) (y, t) = blockDiagonal (fun x => fullKer fun n => g n • 1 + R n) (x, s) (y, t) -/ by_cases h : s = t <;> simp [e, I, fullKer, timeKer, blockDiagonal_apply, one_apply, h]
  --> h2 : (fullKer fun n => g n • 1 + kroneckerMap (fun x1 x2 => x1 * x2) I (R n)).submatrix ⇑e.symm ⇑e.symm = blockDiagonal fun x => fullKer fun n => g n • 1 + R n
  --> ⊢ (long)
  simp only [h1, Fock.pm_map, Equiv.coe_toEmbedding, h2, Fock.pm_blockDiagonal, prod_pow] at h
  refine .trans ?_ ((congrArg ((-coupling : ℂ) ^ S.card / zloc g g ^ Fintype.card Y * ·) h).trans ?_)
  --> ⊢ (∏ n, (1 + T n • K n).det) ^ 2 * ((-↑coupling) ^ #S * pm (fullKer fun n => g n • 1 + R n) S * pm (fullKer fun n => g n • 1 + R n) S) / zloc g g ^ Fintype.card Y = (-↑coupling) ^ #S / zloc g g ^ Fintype.card Y * ((∏ x, (1 + T x • K x).det) ^ 2 * ∏ x, pm (fullKer fun n => g n • 1 + R n) {i | (i, x) ∈ S ×ˢ univ})
  · simp; /-> ⊢ … = … * ((∏ n, (1 + T n • K n).det) ^ 2 * pm (fullKer fun n => g n • 1 + R n) S ^ 2) -/ ring
  simp only [mul_sum, sum_div]
  congr! 2
  --> a✝¹ : x✝¹ ∈ range N;  x✝ : List (↥E × Freq);  a✝ : x✝ ∈ lists univ x✝¹  ⊢ (long)
  simp [graphSign, Function.comp_def, e]; ring

end
end Hub.Graph
end

section -- Hub.Fock.Gamma
/-! Second quantisation. -/

namespace Hub.Fock
noncomputable section
open Matrix Finset

abbrev Op (J : Type) := Matrix (Finset J) (Finset J) ℂ

variable {J : Type} [LinearOrder J] [DecidableEq J] [Fintype J]

def sgn (i : J) (S : Finset J) : ℂ := (-1) ^ #{j ∈ S | j < i}

def an (i : J) : Op J := of fun S T => if i ∉ S ∧ T = insert i S then sgn i S else 0

def cr (i : J) : Op J := (an i)ᵀ

def ann (w : J → ℂ) : Op J := ∑ i, w i • an i

def cre (v : J → ℂ) : Op J := ∑ i, v i • cr i

theorem sgn_mul_self (i : J) (S : Finset J) : sgn i S * sgn i S = 1 := by simp [sgn, ← mul_pow]

theorem sgn_insert (i : J) {j : J} {S : Finset J} (h : j ∉ S) :
    sgn i (insert j S) = if j < i then -sgn i S else sgn i S := by
  split_ifs <;> simp [sgn, filter_insert, *, pow_succ]

theorem sgn_erase (i : J) {j : J} {S : Finset J} (h : j ∈ S) :
    sgn i (S.erase j) = if j < i then -sgn i S else sgn i S := by
  conv_rhs => rw [← insert_erase h, sgn_insert _ (notMem_erase _ _)]
  --> ⊢ sgn i (S.erase j) = if j < i then -if j < i then -sgn i (S.erase j) else sgn i (S.erase j) else if j < i then -sgn i (S.erase j) else sgn i (S.erase j)
  split_ifs <;> simp

theorem cr_apply (i : J) (S T : Finset J) : cr i S T = if i ∈ S ∧ T = S.erase i then sgn i S else 0 :=
  ite_congr (by grind) (by simp +contextual [sgn_erase]) fun _ => rfl

theorem an_mulVec (i : J) (ψ : Finset J → ℂ) (S : Finset J) :
    (an i *ᵥ ψ) S = if i ∈ S then 0 else sgn i S * ψ (insert i S) := by
  simp [mulVec, dotProduct, an, ite_and]

theorem cr_mulVec (i : J) (ψ : Finset J → ℂ) (S : Finset J) :
    (cr i *ᵥ ψ) S = if i ∈ S then sgn i S * ψ (S.erase i) else 0 := by
  simp [mulVec, dotProduct, cr_apply, ite_and]

theorem an_an (i j : J) : an i * an j = -(an j * an i) := by
  refine ext_iff_mulVec.2 fun ψ => funext fun S => ?_
  --> ψ : Finset J → ℂ;  S : Finset J  ⊢ ((an i * an j) *ᵥ ψ) S = (-(an j * an i) *ᵥ ψ) S
  simp only [neg_mulVec, ← mulVec_mulVec, Pi.neg_apply, an_mulVec, insert_comm i j, mem_insert]
  --> ⊢ (if i ∈ S then 0 else sgn i S * if j = i ∨ j ∈ S then 0 else sgn j (insert i S) * ψ (insert j (insert i S))) = -if j ∈ S then 0 else sgn j S * if i = j ∨ i ∈ S then 0 else sgn i (insert j S) * ψ (insert j (insert i S))
  by_cases hi : i ∈ S <;> by_cases hj : j ∈ S <;> simp [hi, hj, sgn_insert]
  --> hi : i ∉ S;  hj : j ∉ S
  --> ⊢ (if j = i then 0 else if i < j then -(sgn i S * (sgn j S * ψ (insert j (insert i S)))) else sgn i S * (sgn j S * ψ (insert j (insert i S)))) = -if i = j then 0 else if j < i then -(sgn j S * (sgn i S * ψ (insert j (insert i S)))) else sgn j S * (sgn i S * ψ (insert j (insert i S)))
  grind

theorem an_cr (i j : J) : an i * cr j = (if i = j then 1 else 0) - cr j * an i := by
  refine ext_iff_mulVec.2 fun ψ => funext fun S => ?_
  --> ψ : Finset J → ℂ;  S : Finset J
  --> ⊢ ((an i * cr j) *ᵥ ψ) S = (((if i = j then 1 else 0) - cr j * an i) *ᵥ ψ) S
  simp only [sub_mulVec, ← mulVec_mulVec, Pi.sub_apply, an_mulVec, cr_mulVec]
  --> ⊢ (if i ∈ S then 0 else sgn i S * if j ∈ insert i S then sgn j (insert i S) * ψ ((insert i S).erase j) else 0) = ((if i = j then 1 else 0) *ᵥ ψ) S - if j ∈ S then sgn j S * if i ∈ S.erase j then 0 else sgn i (S.erase j) * ψ (insert i (S.erase j)) else 0
  rcases eq_or_ne i j with rfl | h
  --> ⊢ (if i ∈ S then 0 else sgn i S * if i ∈ insert i S then sgn i (insert i S) * ψ ((insert i S).erase i) else 0) = ((if i = i then 1 else 0) *ᵥ ψ) S - if i ∈ S then sgn i S * if i ∈ S.erase i then 0 else sgn i (S.erase i) * ψ (insert i (S.erase i)) else 0
  · by_cases hi : i ∈ S <;> simp [hi, sgn_insert, sgn_erase, ← mul_assoc, sgn_mul_self]
  --> h : i ≠ j
  by_cases hi : i ∈ S <;> by_cases hj : j ∈ S <;> simp [hi, hj, sgn_insert, sgn_erase, h, h.symm, erase_insert_of_ne h]
  --> hi : i ∉ S;  hj : j ∈ S
  --> ⊢ (if i < j then -(sgn i S * (sgn j S * ψ (insert i (S.erase j)))) else sgn i S * (sgn j S * ψ (insert i (S.erase j)))) = -if j < i then -(sgn j S * (sgn i S * ψ (insert i (S.erase j)))) else sgn j S * (sgn i S * ψ (insert i (S.erase j)))
  split_ifs <;> first | order | ring

theorem cr_cr (i j : J) : cr i * cr j = -(cr j * cr i) := by
  simp only [cr, ← transpose_mul, an_an j i, transpose_neg]

theorem cr_an (i : J) : cr i * an i = diagonal fun S => if i ∈ S then 1 else 0 := by
  refine ext_iff_mulVec.2 fun ψ => funext fun S => ?_
  --> ψ : Finset J → ℂ;  S : Finset J
  --> ⊢ ((cr i * an i) *ᵥ ψ) S = ((diagonal fun S => if i ∈ S then 1 else 0) *ᵥ ψ) S
  simp only [← mulVec_mulVec, an_mulVec, cr_mulVec, mulVec_diagonal]
  --> ⊢ (if i ∈ S then sgn i S * if i ∈ S.erase i then 0 else sgn i (S.erase i) * ψ (insert i (S.erase i)) else 0) = (if i ∈ S then 1 else 0) * ψ S
  by_cases hi : i ∈ S <;> simp [hi, sgn_erase, ← mul_assoc, sgn_mul_self]

theorem an_conjTranspose (i : J) : (an i)ᴴ = cr i := by
  ext; /-> i✝ j✝ : Finset J  ⊢ (an i)ᴴ i✝ j✝ = cr i i✝ j✝ -/ simp [cr, an, apply_ite (starRingEnd ℂ), sgn]

theorem cr_conjTranspose (i : J) : (cr i)ᴴ = an i := by simp [← an_conjTranspose]

theorem cre_transpose (v : J → ℂ) : (cre v)ᵀ = ann v := by simp [cre, ann, cr, transpose_sum]

theorem cre_conjTranspose (v : J → ℂ) : (cre v)ᴴ = ann (star v) := by
  simp [cre, ann, conjTranspose_sum, cr_conjTranspose]

theorem cre_add (u v : J → ℂ) : cre (u + v) = cre u + cre v := by simp [cre, add_smul, sum_add_distrib]

theorem cre_smul (c : ℂ) (v : J → ℂ) : cre (c • v) = c • cre v := by simp [cre, mul_smul, smul_sum]

theorem cre_single (i : J) : cre (Pi.single i 1) = cr i := by simp [cre, Pi.single_apply]

theorem ann_single (i : J) : ann (Pi.single i 1) = an i := by simp [ann, Pi.single_apply]

theorem cre_cre (u v : J → ℂ) : cre u * cre v = -(cre v * cre u) := by
  simp only [cre, sum_mul_sum, smul_mul_smul, ← sum_neg_distrib, ← smul_neg, ← cr_cr, mul_comm (u _)]
  --> ⊢ ∑ x, ∑ x_1, (v x_1 * u x) • (cr x * cr x_1) = ∑ x, ∑ x_1, (v x * u x_1) • (cr x_1 * cr x)
  exact sum_comm

theorem cre_mul_self (v : J → ℂ) : cre v * cre v = 0 := by
  linear_combination (norm := module) (2⁻¹ : ℂ) • cre_cre v v

theorem ann_ann (u v : J → ℂ) : ann u * ann v = -(ann v * ann u) := by
  simp only [← cre_transpose, ← transpose_mul, cre_cre v u, transpose_neg]

theorem ann_cre (w v : J → ℂ) : ann w * cre v = (w ⬝ᵥ v) • 1 - cre v * ann w := by
  simp only [cre, ann, sum_mul_sum, smul_mul_smul, an_cr, smul_sub, sum_sub_distrib, mul_comm (v _)]
  --> ⊢ (∑ x, ∑ x_1, (w x * v x_1) • if x = x_1 then 1 else 0) - ∑ x, ∑ x_1, (w x * v x_1) • (cr x_1 * an x) = (w ⬝ᵥ v) • 1 - ∑ x, ∑ x_1, (w x_1 * v x) • (cr x * an x_1)
  simpa [dotProduct, sum_smul] using sum_comm

theorem cre_mulVec (v : J → ℂ) (ψ : Finset J → ℂ) (S : Finset J) :
    (cre v *ᵥ ψ) S = ∑ i ∈ S, v i * (sgn i S * ψ (S.erase i)) := by
  simp [cre, sum_mulVec, smul_mulVec, cr_mulVec]

theorem ann_mulVec (w : J → ℂ) (ψ : Finset J → ℂ) (S : Finset J) :
    (ann w *ᵥ ψ) S = ∑ i ∈ Sᶜ, w i * (sgn i S * ψ (insert i S)) := by
  rw [← Fintype.sum_ite_mem]
  --> ⊢ (ann w *ᵥ ψ) S = ∑ i, if i ∈ Sᶜ then w i * (sgn i S * ψ (insert i S)) else 0
  simp [ann, sum_mulVec, smul_mulVec, an_mulVec]

def vac : Finset J → ℂ := fun S => if S = ∅ then 1 else 0

theorem ann_vac (w : J → ℂ) : ann w *ᵥ vac = 0 := by ext; /-> x✝ : Finset J  ⊢ (ann w *ᵥ vac) x✝ = 0 x✝ -/ simp [ann_mulVec, vac]

/-- A Slater determinant. -/
def wedge {k : ℕ} (v : Fin k → J → ℂ) (S : Finset J) : ℂ :=
  if h : S.card = k then ((of v).submatrix id (S.orderEmbOfFin h)).det else 0

theorem wedge_zero (v : Fin 0 → J → ℂ) : wedge v = vac := by ext; /-> x✝ : Finset J  ⊢ wedge v x✝ = vac x✝ -/ simp [wedge, vac]

theorem wedge_succ {k : ℕ} (v : Fin (k + 1) → J → ℂ) : wedge v = cre (v 0) *ᵥ wedge fun a : Fin k => v a.succ := by
  ext S
  --> S : Finset J  ⊢ wedge v S = (cre (v 0) *ᵥ wedge fun a => v a.succ) S
  rw [cre_mulVec, wedge]
  --> ⊢ (if h : #S = k + 1 then ((of v).submatrix id ⇑(S.orderEmbOfFin h)).det else 0) = ∑ i ∈ S, v 0 i * (sgn i S * wedge (fun a => v a.succ) (S.erase i))
  split_ifs with h
  --> h : #S = k + 1
  --> ⊢ ((of v).submatrix id ⇑(S.orderEmbOfFin h)).det = ∑ i ∈ S, v 0 i * (sgn i S * wedge (fun a => v a.succ) (S.erase i))
  · rw [det_succ_row_zero, sum_congr (map_orderEmbOfFin_univ S h).symm fun _ _ => rfl, sum_map]
    --> ⊢ ∑ j, (-1) ^ ↑j * (of v).submatrix id (⇑(S.orderEmbOfFin h)) 0 j * (….submatrix Fin.succ j.succAbove).det = ∑ x, v 0 ((S.orderEmbOfFin h).toEmbedding x) * (sgn ((S.orderEmbOfFin h).toEmbedding x) S * wedge (fun a => v a.succ) (S.erase ((S.orderEmbOfFin h).toEmbedding x)))
    refine sum_congr rfl fun a _ => ?_
    --> a : Fin k.succ;  x✝ : a ∈ univ
    --> ⊢ (-1) ^ ↑a * (of v).submatrix id (⇑(S.orderEmbOfFin h)) 0 a * (… Fin.succ a.succAbove).det = v 0 ((S.orderEmbOfFin h).toEmbedding a) * (sgn ((S.orderEmbOfFin h).toEmbedding a) S * wedge (fun a => v a.succ) (S.erase ((S.orderEmbOfFin h).toEmbedding a)))
    have h1 : (S.erase (S.orderEmbOfFin h a)).card = k := by simp [h]
    have h2 := orderEmbOfFin_unique h1 (by simp) ((S.orderEmbOfFin h).strictMono.comp (Fin.strictMono_succAbove a))
    --> h2 : ⇑(S.orderEmbOfFin h) ∘ a.succAbove = ⇑((S.erase ((S.orderEmbOfFin h) a)).orderEmbOfFin h1)
    have h3 (f : Fin (k + 1) ↪o J) : sgn (f a) (univ.map f.toEmbedding) = (-1) ^ a.val := by
      simp [sgn, filter_map, filter_gt_eq_Iio]
    specialize h3 (S.orderEmbOfFin h)
    --> h3 : sgn ((S.orderEmbOfFin h) a) (Finset.map (S.orderEmbOfFin h).toEmbedding univ) = (-1) ^ ↑a
    rw [map_orderEmbOfFin_univ] at h3
    --> h3 : sgn ((S.orderEmbOfFin h) a) S = (-1) ^ ↑a
    rw [RelEmbedding.coe_toEmbedding, wedge, dif_pos h1, ← h2, h3, mul_left_comm, mul_assoc]
    --> ⊢ (-1) ^ ↑a * (… * …) = (-1) ^ ↑a * (v 0 ((S.orderEmbOfFin h) a) * ((of fun a => v a.succ).submatrix id (⇑(S.orderEmbOfFin h) ∘ a.succAbove)).det)
    rfl
  --> h : ¬#S = k + 1  ⊢ 0 = ∑ i ∈ S, v 0 i * (sgn i S * wedge (fun a => v a.succ) (S.erase i))
  · refine (sum_eq_zero fun i hi => ?_).symm
    --> i : J;  hi : i ∈ S  ⊢ v 0 i * (sgn i S * wedge (fun a => v a.succ) (S.erase i)) = 0
    rw [wedge, dif_neg (by have := card_erase_add_one hi; omega)]; /-> ⊢ v 0 i * (sgn i S * 0) = 0 -/ simp

theorem wedge_dot {k : ℕ} (u v : Fin k → J → ℂ) : wedge u ⬝ᵥ wedge v = (of u * (of v)ᵀ).det := by
  let G (S : Finset J) := (of fun a b => ∑ i ∈ S, u a i * v b i).det
  have key (f : Fin k → J) (hf : f.Injective) :
      ((of u).submatrix id f).det * ((of v)ᵀ.submatrix f id).det = G (univ.image f) := by
    simp only [← det_mul, G, sum_image hf.injOn]; /-> ⊢ ((of u).submatrix id f * (of v)ᵀ.submatrix f id).det = (of fun a b => ∑ x, u a (f x) * v b (f x)).det -/ rfl
  have := (sum_injective _ G (fun f h => by rw [det_submatrix_of_not_injective _ _ h, zero_mul]) key).symm.trans
    (cauchy_binet (of u) (of v)ᵀ)
  --> this : ↑(Fintype.card (Fin k)).factorial * ∑ S ∈ powersetCard (Fintype.card (Fin k)) univ, G S = ↑(Fintype.card (Fin k)).factorial * (of u * (of v)ᵀ).det
  rw [← mul_left_cancel₀ (by simp [Nat.factorial_ne_zero]) this, ← Fintype.sum_ite_mem]
  --> ⊢ wedge u ⬝ᵥ wedge v = ∑ i, if i ∈ powersetCard (Fintype.card (Fin k)) univ then G i else 0
  refine sum_congr rfl fun S _ => ?_
  --> S : Finset J;  x✝ : S ∈ univ
  --> ⊢ wedge u S * wedge v S = if S ∈ powersetCard (Fintype.card (Fin k)) univ then G S else 0
  by_cases h : S.card = k
  --> h : #S = k
  · have := key _ (S.orderEmbOfFin h).injective
    --> this : ((of u).submatrix id ⇑(S.orderEmbOfFin h)).det * ((of v)ᵀ.submatrix (⇑(S.orderEmbOfFin h)) id).det = G (image (⇑(S.orderEmbOfFin h)) univ)
    rw [← transpose_submatrix, det_transpose] at this
    --> this : … * ((of v).submatrix id ⇑(S.orderEmbOfFin h)).det = …
    simp [wedge, h, this]
    --> ⊢ G (image (⇑(S.orderEmbOfFin h)) univ) = G S
    exact congrArg G (coe_injective (by simp))
  --> h : ¬#S = k
  · simp [wedge, h]

def Γ (A : Matrix J J ℂ) : Op J := of fun S => wedge fun a => A (S.orderEmbOfFin rfl a)

theorem Γ_apply (A : Matrix J J ℂ) {S T : Finset J} {k : ℕ} (hS : S.card = k) (hT : T.card = k) :
    Γ A S T = (A.submatrix (S.orderEmbOfFin hS) (T.orderEmbOfFin hT)).det := by
  subst hS; /-> hT : #T = #S  ⊢ Γ A S T = (A.submatrix ⇑(S.orderEmbOfFin ⋯) ⇑(T.orderEmbOfFin hT)).det -/ exact dif_pos hT

theorem Γ_of_ne (A : Matrix J J ℂ) {S T : Finset J} (h : S.card ≠ T.card) : Γ A S T = 0 := dif_neg h.symm

theorem Γ_self (A : Matrix J J ℂ) (S : Finset J) : Γ A S S = pm A S := by
  rw [Γ_apply A rfl rfl, pm_eq_det A _ (S.orderEmbOfFin rfl).injective fun i => by rw [← Set.mem_range]; /-> i : J  ⊢ i ∈ S ↔ i ∈ Set.range ⇑(S.orderEmbOfFin ⋯) -/ simp]

theorem trace_Γ (A : Matrix J J ℂ) : (Γ A).trace = (1 + A).det := by simp [trace, Γ_self, det_one_add]

theorem Γ_transpose (A : Matrix J J ℂ) : Γ Aᵀ = (Γ A)ᵀ := by
  ext S T
  --> S T : Finset J  ⊢ Γ Aᵀ S T = (Γ A)ᵀ S T
  rcases eq_or_ne S.card T.card with h | h
  --> h : #S = #T
  · rw [transpose_apply, Γ_apply _ h rfl, Γ_apply _ rfl h, ← transpose_submatrix, det_transpose]
  --> h : #S ≠ #T
  · rw [transpose_apply, Γ_of_ne _ h, Γ_of_ne _ h.symm]

theorem Γ_map (A : Matrix J J ℂ) (f : ℂ →+* ℂ) : Γ (A.map f) = (Γ A).map f := by
  ext S T
  --> S T : Finset J  ⊢ Γ (A.map ⇑f) S T = Matrix.map (Γ A) (⇑f) S T
  rcases eq_or_ne S.card T.card with h | h
  --> h : #S = #T
  · simp only [map_apply, Γ_apply _ h rfl, f.map_det]; /-> ⊢ ((A.map ⇑f).submatrix ⇑(S.orderEmbOfFin h) ⇑(T.orderEmbOfFin ⋯)).det = (f.mapMatrix (A.submatrix ⇑(S.orderEmbOfFin h) ⇑(T.orderEmbOfFin ⋯))).det -/ rfl
  --> h : #S ≠ #T
  · simp [Γ_of_ne _ h]

theorem Γ_conjTranspose (A : Matrix J J ℂ) : Γ Aᴴ = (Γ A)ᴴ :=
  (Γ_map Aᵀ (starRingEnd ℂ)).trans (by rw [Γ_transpose]; /-> ⊢ (Γ A)ᵀ.map ⇑(starRingEnd ℂ) = (Γ A)ᴴ -/ rfl)

theorem Γ_diagonal (d : J → ℂ) : Γ (diagonal d) = diagonal fun S => ∏ i ∈ S, d i := by
  ext S T
  --> S T : Finset J  ⊢ Γ (diagonal d) S T = diagonal (fun S => ∏ i ∈ S, d i) S T
  rcases eq_or_ne S T with rfl | hne
  --> ⊢ Γ (diagonal d) S S = diagonal (fun S => ∏ i ∈ S, d i) S S
  · simp [Γ_self, pm_diagonal]
  --> hne : S ≠ T
  rw [diagonal_apply_ne _ hne]
  --> ⊢ Γ (diagonal d) S T = 0
  refine (eq_or_ne S.card T.card).elim (fun h => ?_) (Γ_of_ne _)
  --> h : #S = #T
  obtain ⟨i, hi, hT⟩ := not_subset.1 fun s => hne (eq_of_subset_of_card_le s h.ge)
  --> i : J;  hi : i ∈ S;  hT : i ∉ T
  obtain ⟨a, rfl⟩ := (range_orderEmbOfFin S h).ge hi
  --> a : Fin #T;  hi : (S.orderEmbOfFin h) a ∈ S;  hT : (S.orderEmbOfFin h) a ∉ T
  rw [Γ_apply _ h rfl]
  --> ⊢ ((diagonal d).submatrix ⇑(S.orderEmbOfFin h) ⇑(T.orderEmbOfFin ⋯)).det = 0
  exact det_eq_zero_of_row_eq_zero a fun b => diagonal_apply_ne _ fun e => hT (by simp [e])

theorem Γ_one : Γ (1 : Matrix J J ℂ) = 1 := by simpa using Γ_diagonal fun _ : J => 1

theorem Γ_wedge (A : Matrix J J ℂ) {k : ℕ} (v : Fin k → J → ℂ) : Γ A *ᵥ wedge v = wedge fun a => A *ᵥ v a := by
  ext S
  --> S : Finset J  ⊢ (Γ A *ᵥ wedge v) S = wedge (fun a => A *ᵥ v a) S
  change wedge _ ⬝ᵥ _ = dite _ _ _
  --> ⊢ (wedge fun a => A ((S.orderEmbOfFin ⋯) a)) ⬝ᵥ wedge v = if h : #S = k then ((of fun a => A *ᵥ v a).submatrix id ⇑(S.orderEmbOfFin h)).det else 0
  split_ifs with h
  --> h : #S = k
  --> ⊢ (wedge fun a => A ((S.orderEmbOfFin ⋯) a)) ⬝ᵥ wedge v = ((of fun a => A *ᵥ v a).submatrix id ⇑(S.orderEmbOfFin h)).det
  · subst h; rw [wedge_dot, ← det_transpose]; /-> v : Fin #S → J → ℂ  ⊢ ((of fun a => A ((S.orderEmbOfFin ⋯) a)) * (of v)ᵀ)ᵀ.det = ((of fun a => A *ᵥ v a).submatrix id ⇑(S.orderEmbOfFin ⋯)).det -/ rfl
  --> h : ¬#S = k  ⊢ (wedge fun a => A ((S.orderEmbOfFin ⋯) a)) ⬝ᵥ wedge v = 0
  · exact sum_eq_zero fun T _ => by unfold wedge; split_ifs <;> simp; /-> T : Finset J;  x✝ : T ∈ univ;  h✝¹ : #T = #S;  h✝ : #T = k  ⊢ ((of fun a => A ((S.orderEmbOfFin ⋯) a)).submatrix id ⇑(T.orderEmbOfFin h✝¹)).det = 0 ∨ ((of v).submatrix id ⇑(T.orderEmbOfFin h✝)).det = 0 -/ omega

theorem wedge_ext {P Q : Op J} (h : ∀ k (v : Fin k → J → ℂ), P *ᵥ wedge v = Q *ᵥ wedge v) : P = Q := by
  have : P * (Γ 1)ᵀ = Q * (Γ 1)ᵀ := Matrix.ext fun S T => congrFun (h _ _) S
  simpa [Γ_one] using this

theorem Γ_mul (A B : Matrix J J ℂ) : Γ (A * B) = Γ A * Γ B :=
  wedge_ext fun k v => by simp only [← mulVec_mulVec, Γ_wedge]

def ΓHom : Matrix J J ℂ →* Op J := ⟨⟨Γ, Γ_one⟩, Γ_mul⟩

theorem Γ_cre (A : Matrix J J ℂ) (u : J → ℂ) : Γ A * cre u = cre (A *ᵥ u) * Γ A := wedge_ext fun k v => by
  --> ⊢ (Γ A * cre u) *ᵥ wedge v = (cre (A *ᵥ u) * Γ A) *ᵥ wedge v
  simpa only [← mulVec_mulVec, Γ_wedge, wedge_succ, Fin.cons_zero, Fin.cons_succ] using
    (congrArg _ (wedge_succ _).symm).trans (Γ_wedge A (Fin.cons u v))

theorem ann_Γ (A : Matrix J J ℂ) (w : J → ℂ) : ann w * Γ A = Γ A * ann (w ᵥ* A) := by
  simpa [Γ_transpose, cre_transpose, mulVec_transpose] using congrArg transpose (Γ_cre Aᵀ w)

theorem eq_Γ {P : Op J} {A : Matrix J J ℂ} (h0 : P *ᵥ vac = vac) (h : ∀ u, P * cre u = cre (A *ᵥ u) * P) :
    P = Γ A := wedge_ext fun k v => by
  --> ⊢ P *ᵥ wedge v = Γ A *ᵥ wedge v
  rw [Γ_wedge]
  --> ⊢ P *ᵥ wedge v = wedge fun a => A *ᵥ v a
  induction k with
  --> v : Fin 0 → J → ℂ
  | zero => simpa only [wedge_zero]
  --> ih : ∀ (v : Fin k → J → ℂ), P *ᵥ wedge v = wedge fun a => A *ᵥ v a;  v : Fin (k + 1) → J → ℂ
  | succ k ih => rw [wedge_succ, wedge_succ, mulVec_mulVec, h, ← mulVec_mulVec, ih]

theorem Γ_rank_one (v w : J → ℂ) : Γ (1 + vecMulVec v w) = 1 + cre v * ann w := by
  refine (eq_Γ (by rw [add_mulVec, ← mulVec_mulVec, ann_vac]; simp) fun u => ?_).symm
  --> u : J → ℂ  ⊢ (1 + cre v * ann w) * cre u = cre ((1 + vecMulVec v w) *ᵥ u) * (1 + cre v * ann w)
  rw [add_mul, mul_assoc, ann_cre]
  --> ⊢ 1 * cre u + cre v * ((w ⬝ᵥ u) • 1 - cre u * ann w) = cre ((1 + vecMulVec v w) *ᵥ u) * (1 + cre v * ann w)
  simp [add_mulVec, vecMulVec_mulVec, cre_add, cre_smul, mul_sub, mul_add, add_mul, ← mul_assoc, cre_mul_self,
    cre_cre v u, add_assoc]

end
end Hub.Fock
end

section -- Hub.Fock.Transfer
/-! Wick's theorem (`wick`) and the transfer identity (`transfer`). -/

namespace Hub.Fock
noncomputable section
open Matrix Finset
open scoped Kronecker ComplexConjugate

/-- The time-ordered product: later times on the left. -/
def chron {R : Type} [Monoid R] {m : ℕ} (A : Fin m → R) : R := (List.ofFn A).reverse.prod

section
variable {R R' X : Type} [Ring R] [Ring R'] {m : ℕ} [DecidableEq X]

theorem chron_zero (A : Fin 0 → R) : chron A = 1 := by simp [chron]

theorem chron_succ (A : Fin (m + 1) → R) : chron A = chron (fun t : Fin m => A t.succ) * A 0 := by simp [chron]

theorem chron_succ' (A : Fin (m + 1) → R) : chron A = A (.last m) * chron fun t : Fin m => A t.castSucc := by
  rw [chron, List.ofFn_succ']; /-> ⊢ ((List.ofFn fun i => A i.castSucc).concat (A (Fin.last m))).reverse.prod = … -/ simp [chron]

theorem chron_const (A : R) : chron (fun _ : Fin m => A) = A ^ m := by simp [chron]

theorem map_chron (f : R →* R') (A : Fin m → R) : f (chron A) = chron fun t => f (A t) := by
  simp [chron, map_list_prod, Function.comp_def]

theorem sum_pow_chron [Fintype X] (A : X → R) : (∑ x, A x) ^ m = ∑ f : Fin m → X, chron fun t => A (f t) := by
  induction m with
  --> ⊢ (∑ x, A x) ^ 0 = ∑ f, chron fun t => A (f t)
  | zero => simp [chron]
  | succ m ih =>
    --> ih : (∑ x, A x) ^ m = ∑ f, chron fun t => A (f t)
    --> ⊢ (∑ x, A x) ^ (m + 1) = ∑ f, chron fun t => A (f t)
    rw [pow_succ, ih, sum_mul_sum, ← (Fin.consEquiv _).sum_comp, Fintype.sum_prod_type_right]
    --> ⊢ ∑ i, ∑ j, (chron fun t => A (i t)) * A j = ∑ y, ∑ x, chron fun t => A ((Fin.consEquiv fun i => X) (x, y) t)
    simp [chron_succ]

variable [Algebra ℂ R]

theorem chron_smul (c : Fin m → ℂ) (A : Fin m → R) : (chron fun t => c t • A t) = (∏ t, c t) • chron A := by
  induction m <;> simp [chron_zero, chron_succ, Fin.prod_univ_succ, smul_smul, *]

theorem pow_expand [Fintype X] (B : R) (c : ℂ) {f : X → R} (F : Finset X → R) (h0 : F ∅ = 1)
    (h : ∀ S, ∀ x ∉ S, F (insert x S) = f x * F S) {l : List X} (hl : l.Nodup) (hX : ∀ x, x ∈ l) :
    (B * (l.map fun x => 1 - c • f x).prod) ^ m =
      ∑ S : Finset (Fin m × X), (-c) ^ S.card • chron fun t => B * F {x | (t, x) ∈ S} := by
  have : (l.map fun x => 1 - c • f x).prod = ∑ S ∈ l.toFinset.powerset, (-c) ^ S.card • F S := by
    clear hX
    induction l with
    --> hl : [].Nodup
    --> ⊢ (List.map (fun x => 1 - c • f x) []).prod = ∑ S ∈ [].toFinset.powerset, (-c) ^ #S • F S
    | nil => simp [h0]
    | cons x l ih =>
      --> x : X
      --> ih : l.Nodup → (List.map (fun x => 1 - c • f x) l).prod = ∑ S ∈ l.toFinset.powerset, (-c) ^ #S • F S
      --> hl : (x :: l).Nodup
      --> ⊢ (List.map (fun x => 1 - c • f x) (x :: l)).prod = ∑ S ∈ (x :: l).toFinset.powerset, (-c) ^ #S • F S
      rw [List.nodup_cons, ← List.mem_toFinset] at hl
      --> hl : x ∉ l.toFinset ∧ l.Nodup
      rw [List.map_cons, List.prod_cons, ih hl.2, List.toFinset_cons, sum_powerset_insert hl.1, sub_eq_add_neg, add_mul,
        one_mul, mul_sum]
      --> ⊢ ∑ S ∈ l.toFinset.powerset, (-c) ^ #S • F S + ∑ i ∈ l.toFinset.powerset, -(c • f x) * (-c) ^ #i • F i = ∑ t ∈ l.toFinset.powerset, (-c) ^ #t • F t + ∑ t ∈ l.toFinset.powerset, (-c) ^ #(insert x t) • F (insert x t)
      congr! 2 with S hS
      --> S : Finset X;  hS : S ∈ l.toFinset.powerset
      --> ⊢ -(c • f x) * (-c) ^ #S • F S = (-c) ^ #(insert x S) • F (insert x S)
      have := notMem_of_mem_powerset_of_notMem hS hl.1
      --> this : x ∉ S
      simp [h, this, pow_succ, smul_smul]
  rw [this, show l.toFinset = univ by simpa [eq_univ_iff_forall], powerset_univ, mul_sum, sum_pow_chron,
    ← ((Equiv.prodComm _ _).finsetCongr.trans slices).sum_comp]
  --> ⊢ (∑ i, chron fun t => B * (-c) ^ #(((Equiv.prodComm (Fin m) X).finsetCongr.trans slices) i t) • F (((Equiv.prodComm (Fin m) X).finsetCongr.trans slices) i t)) = …
  refine sum_congr rfl fun S _ => ?_
  --> S : Finset (Fin m × X);  x✝ : S ∈ univ  ⊢ (chron fun t => B * (-c) ^ #(… S t) • F (… S t)) = …
  have : ∑ t, #{x | (t, x) ∈ S} = S.card := by simp only [card_filter, ← Fintype.sum_prod_type']; simp
  simp [chron_smul, prod_pow_eq_pow_sum, slices, this]

end

variable {J X : Type} [DecidableEq J] [Fintype J] [DecidableEq X] [Fintype X]

theorem chron_kron {m : ℕ} (A : Fin m → Matrix J J ℂ) (B : Fin m → Matrix X X ℂ) :
    (chron fun t => A t ⊗ₖ B t) = chron A ⊗ₖ chron B := by
  induction m <;> simp [chron_zero, chron_succ, mul_kronecker_mul, *]

/-- The antiperiodic shift. -/
def shift (m : ℕ) : Matrix (Fin m) (Fin m) ℂ :=
  of fun t s => (if t.val = s.val + 1 then 1 else 0) - if t.val = 0 ∧ s.val + 1 = m then 1 else 0

theorem det_cyclic {m : ℕ} (hm : 0 < m) (A : Fin m → Matrix J J ℂ) :
    (1 + chron A).det = (1 - of fun a b : Fin m × J => shift m a.1 b.1 * A b.1 a.2 b.2).det := by
  obtain ⟨m, rfl⟩ := Nat.exists_eq_add_one.2 hm
  --> hm : 0 < m + 1;  A : Fin (m + 1) → Matrix J J ℂ
  --> ⊢ (1 + chron A).det = (1 - of fun a b => shift (m + 1) a.1 b.1 * A b.1 a.2 b.2).det
  obtain ⟨P, h0, h1⟩ : ∃ P : ℕ → Matrix J J ℂ, (P 0 = 1 ∧ P (m + 1) = chron A) ∧
      ∀ t : Fin (m + 1), P (t + 1) = A t * P t := by
    refine ⟨fun t => ((List.ofFn A).take t).reverse.prod, ⟨rfl, ?_⟩, fun t => ?_⟩ <;> beta_reduce
    --> ⊢ (List.take (m + 1) (List.ofFn A)).reverse.prod = chron A
    · rw [List.take_of_length_le (by simp), chron]
    --> t : Fin (m + 1)
    --> ⊢ (List.take (↑t + 1) (List.ofFn A)).reverse.prod = A t * (List.take (↑t) (List.ofFn A)).reverse.prod
    · rw [List.take_succ_eq_append_getElem (by simp [t.is_le]), List.getElem_ofFn]; /-> ⊢ (List.take (↑t) (List.ofFn A) ++ [A ⟨↑t, ⋯⟩]).reverse.prod = A t * (List.take (↑t) (List.ofFn A)).reverse.prod -/ simp
  let L : Matrix (Fin (m + 1) × J) (Fin (m + 1) × J) ℂ := 1 - of fun a b => if a.1.val = b.1.val + 1 then A b.1 a.2 b.2 else 0
  let U : Matrix (Fin (m + 1) × J) J ℂ := of fun a => P a.1 a.2
  let Q : Matrix J (Fin (m + 1) × J) ℂ := of fun i b => if b.1 = .last m then A b.1 i b.2 else 0
  have hL : L.det = 1 := by
    rw [← det_transpose, BlockTriangular.det_fintype (b := Prod.fst) fun a b h => by simp [L, one_apply]; /-> a b : Fin (m + 1) × J;  h : b.1 < a.1  ⊢ ((if b = a then 1 else 0) - if ↑b.1 = ↑a.1 + 1 then A a.1 b.2 a.2 else 0) = 0 -/ grind]
    --> ⊢ ∏ k, (Lᵀ.toSquareBlock Prod.fst k).det = 1
    refine prod_eq_one fun t _ => (congrArg det ?_).trans det_one
    --> t : Fin (m + 1);  x✝ : t ∈ univ  ⊢ Lᵀ.toSquareBlock Prod.fst t = 1
    ext ⟨a, ha⟩ ⟨b, hb⟩
    --> a : Fin (m + 1) × J;  ha : a.1 = t;  b : Fin (m + 1) × J;  hb : b.1 = t
    --> ⊢ Lᵀ.toSquareBlock Prod.fst t ⟨a, ha⟩ ⟨b, hb⟩ = 1 ⟨a, ha⟩ ⟨b, hb⟩
    simp [toSquareBlock_def, L, one_apply, ha, hb]
  have hU : L * U = of fun a j => if a.1 = 0 ∧ a.2 = j then 1 else 0 := by
    ext ⟨t, i⟩ j
    --> t : Fin (m + 1);  i j : J
    --> ⊢ (L * U) (t, i) j = of (fun a j => if a.1 = 0 ∧ a.2 = j then 1 else 0) (t, i) j
    simp only [L, Matrix.sub_mul, Matrix.one_mul]
    --> ⊢ (U - (of fun a b => if ↑a.1 = ↑b.1 + 1 then A b.1 a.2 b.2 else 0) * U) (t, i) j = …
    cases t using Fin.cases with
    --> ⊢ … (0, i) j = of … (0, i) j
    | zero => simp [mul_apply, U, h0, one_apply]
    | succ t =>
      --> t : Fin m  ⊢ … (t.succ, i) j = of … (t.succ, i) j
      have (s : Fin (m + 1)) : t.val = s.val ↔ t.castSucc = s := by simp [Fin.ext_iff]
      simp [mul_apply, U, Fintype.sum_prod_type, this, show P (t + 1) = _ from h1 t.castSucc]
  have hQ : chron A = Q * U := by
    ext i j
    --> i j : J  ⊢ chron A i j = (Q * U) i j
    simp [mul_apply, U, Q, Fintype.sum_prod_type, ← h0.2, show P (m + 1) = _ from h1 (.last m)]
  rw [hQ, det_one_add_mul_comm, ← one_mul (det _), ← hL, ← det_mul, mul_add, mul_one, ← Matrix.mul_assoc, hU]
  --> ⊢ (L + (of fun a j => if a.1 = 0 ∧ a.2 = j then 1 else 0) * Q).det = …
  congr 1; ext ⟨t, i⟩ ⟨s, j⟩
  --> t : Fin (m + 1);  i : J;  s : Fin (m + 1);  j : J  ⊢ … (t, i) (s, j) = … (t, i) (s, j)
  simp [mul_apply, L, Q, shift, ite_and, Fin.ext_iff (b := .last m)]
  --> ⊢ ((1 (t, i) (s, j) - if ↑t = ↑s + 1 then A s i j else 0) + if ↑s = m then if t = 0 then A s i j else 0 else 0) = 1 (t, i) (s, j) - ((if ↑t = ↑s + 1 then 1 else 0) - if t = 0 then if ↑s = m then 1 else 0 else 0) * A s i j
  split_ifs <;> ring

theorem fullKer_eq (G : Freq → Matrix X X ℂ) :
    fullKer G = ∑ n, (of fun t s : Time => wave n t * conj (wave n s)) ⊗ₖ G n := by
  ext; /-> i✝ j✝ : Time × X  ⊢ fullKer G i✝ j✝ = (∑ n, …) i✝ j✝ -/ simp [fullKer, timeKer, Matrix.sum_apply, mul_rotate (G _ _ _)]

theorem fullKer_add (G G' : Freq → Matrix X X ℂ) : fullKer (fun n => G n + G' n) = fullKer G + fullKer G' := by
  simp [fullKer_eq, kronecker_add, sum_add_distrib]

theorem fullKer_const (A : Matrix X X ℂ) : fullKer (fun _ => (M : ℂ)⁻¹ • A) = 1 ⊗ₖ A := by
  have : (M : ℂ) ≠ 0 := NeZero.ne _
  ext; simp [fullKer, timeKer, mul_assoc, ← mul_sum, sum_wave_freq, one_apply]; /-> i✝ j✝ : Time × X  ⊢ (if i✝.1 = j✝.1 then (↑M)⁻¹ * (A i✝.2 j✝.2 * ↑M) else 0) = if i✝.1 = j✝.1 then A i✝.2 j✝.2 else 0 -/ field_simp

theorem fullKer_conj (W : Matrix X J ℂ) (V : Matrix J X ℂ) (G : Freq → Matrix J J ℂ) :
    fullKer (fun n => W * G n * V) = (1 : Matrix Time Time ℂ) ⊗ₖ W * fullKer G * (1 : Matrix Time Time ℂ) ⊗ₖ V := by
  simp [fullKer_eq, Matrix.mul_sum, Matrix.sum_mul, ← mul_kronecker_mul]

theorem shift_wave (n : Freq) (t : Time) : ∑ s, shift M t s * wave n s = conj (wave n 1) * wave n t := by
  rw [conj_wave, eq_inv_mul_iff_mul_eq₀ (wave_ne_zero _ _)]
  --> ⊢ wave n 1 * ∑ s, shift M t s * wave n ↑s = wave n ↑t
  obtain ⟨_ | t, h⟩ := t
  --> h : 0 < M  ⊢ wave n 1 * ∑ s, shift M ⟨0, h⟩ s * wave n ↑s = wave n ↑⟨0, h⟩
  · rw [Fintype.sum_eq_single ⟨M - 1, by omega⟩ fun s => by simp [shift]; /-> s : Fin M  ⊢ ¬s = ⟨M - 1, ?m.71⟩ → ↑s + 1 = M → wave n ↑s = 0 -/ grind]
    --> ⊢ wave n 1 * (shift M ⟨0, h⟩ ⟨M - 1, ⋯⟩ * wave n ↑⟨M - 1, ⋯⟩) = wave n ↑⟨0, h⟩
    simp [shift, Nat.sub_add_cancel h, ← wave_add, add_comm 1, wave_M, wave_zero, h.ne]
  --> t : ℕ;  h : t + 1 < M  ⊢ wave n 1 * ∑ s, shift M ⟨t + 1, h⟩ s * wave n ↑s = wave n ↑⟨t + 1, h⟩
  · rw [Fintype.sum_eq_single ⟨t, by omega⟩ fun s => by simp [shift]; /-> s : Fin M  ⊢ ¬s = ⟨t, ?m.91⟩ → t = ↑s → wave n ↑s = 0 -/ grind]
    --> ⊢ wave n 1 * (shift M ⟨t + 1, h⟩ ⟨t, ⋯⟩ * wave n ↑⟨t, ⋯⟩) = wave n ↑⟨t + 1, h⟩
    simp [shift, wave_add, mul_comm]

theorem shift_fullKer (D : Matrix J J ℂ) (G : Freq → Matrix J J ℂ) :
    shift M ⊗ₖ D * fullKer G = fullKer fun n => conj (wave n 1) • (D * G n) := by
  simp only [fullKer_eq, mul_sum, ← mul_kronecker_mul, kronecker_smul, ← smul_kronecker]
  --> ⊢ ∑ x, kroneckerMap (fun x1 x2 => x1 * x2) (shift M * of fun t s => wave x ↑t * (starRingEnd ℂ) (wave x ↑s)) (D * G x) = ∑ x, kroneckerMap (fun x1 x2 => x1 * x2) ((starRingEnd ℂ) (wave x 1) • of fun t s => wave x ↑t * (starRingEnd ℂ) (wave x ↑s)) (D * G x)
  congr! 2; ext
  --> x✝ : Freq;  a✝ : x✝ ∈ univ;  i✝ : Fin M;  j✝ : Time
  --> ⊢ (shift M * of fun t s => wave x✝ ↑t * (starRingEnd ℂ) (wave x✝ ↑s)) i✝ j✝ = ((starRingEnd ℂ) (wave x✝ 1) • of fun t s => wave x✝ ↑t * (starRingEnd ℂ) (wave x✝ ↑s)) i✝ j✝
  simp [mul_apply, ← mul_assoc, ← sum_mul, shift_wave]

/-- Any free evolution `D`, with propagator `G`, interrupted by kicks of low rank. -/
theorem det_kicks (D : Matrix J J ℂ) (G : Freq → Matrix J J ℂ) (V : Matrix J X ℂ) (W : Matrix X J ℂ) (s : Time × X → ℂ)
    (hG : ∀ n, conj (wave n 1) • (D * (G n + (M : ℂ)⁻¹ • 1)) = G n) :
    (1 + chron fun t => D * (1 - V * diagonal (fun x => s (t, x)) * W)).det =
      (1 + D ^ M).det * (1 + diagonal s * fullKer fun n => W * G n * V).det := by
  have : (1 - shift M ⊗ₖ D) * fullKer G = shift M ⊗ₖ D := by
    have := shift_fullKer D fun n => G n + (M : ℂ)⁻¹ • 1
    --> this : (kroneckerMap (fun x1 x2 => x1 * x2) (shift M) D * fullKer fun n => G n + (↑M)⁻¹ • 1) = fullKer fun n => (starRingEnd ℂ) (wave n 1) • (D * (G n + (↑M)⁻¹ • 1))
    simp only [hG, fullKer_add, fullKer_const, one_kronecker_one] at this
    --> this : kroneckerMap (fun x1 x2 => x1 * x2) (shift M) D * (fullKer G + 1) = fullKer fun n => G n
    linear_combination (norm := noncomm_ring) -this
  rw [← chron_const, det_cyclic M_pos, det_cyclic M_pos, fullKer_conj, Matrix.mul_assoc, ← Matrix.mul_assoc (diagonal s),
    det_one_add_mul_comm, ← det_mul]
  --> ⊢ (1 - of fun a b => shift M a.1 b.1 * (D * (1 - (V * diagonal fun x => s (b.1, x)) * W)) a.2 b.2).det = ((1 - of fun a b => shift M a.1 b.1 * D a.2 b.2) * (1 + fullKer G * kroneckerMap (fun x1 x2 => x1 * x2) 1 V * (diagonal s * kroneckerMap (fun x1 x2 => x1 * x2) 1 W))).det
  change _ = det ((1 - shift M ⊗ₖ D) * _)
  --> ⊢ … = ((1 - kroneckerMap (fun x1 x2 => x1 * x2) (shift M) D) * …).det
  rw [mul_add, mul_one, Matrix.mul_assoc, ← mul_assoc, this, sub_add, ← mul_one_sub]
  --> ⊢ … = (1 - … * (1 - … * …)).det
  have : (1 : Matrix Time Time ℂ) ⊗ₖ V * (diagonal s * (1 : Matrix Time Time ℂ) ⊗ₖ W) =
      of fun a b => if a.1 = b.1 then (V * diagonal (fun x => s (b.1, x)) * W) a.2 b.2 else 0 := by
    ext ⟨t, i⟩ ⟨r, j⟩
    --> t : Time;  i : J;  r : Time;  j : J  ⊢ (… * …) (t, i) (r, j) = of (fun a b => …) (t, i) (r, j)
    rw [mul_apply, of_apply, mul_apply]
    --> ⊢ ∑ j_1, kroneckerMap (fun x1 x2 => x1 * x2) 1 V (t, i) j_1 * … j_1 (r, j) = if (t, i).1 = (r, j).1 then ∑ j_1, (V * diagonal fun x => s ((r, j).1, x)) (t, i).2 j_1 * W j_1 (r, j).2 else 0
    simp +contextual [Fintype.sum_prod_type, one_apply, mul_assoc]
  rw [this]
  --> ⊢ … = (1 - … * (1 - of fun a b => if a.1 = b.1 then ((V * diagonal fun x => s (b.1, x)) * W) a.2 b.2 else 0)).det
  congr 2; ext ⟨t, i⟩ ⟨r, j⟩
  --> t : Fin M;  i : J;  r : Fin M;  j : J  ⊢ of (fun a b => …) (t, i) (r, j) = (… * …) (t, i) (r, j)
  simp [mul_sub, mul_apply (M := _ ⊗ₖ _), mul_apply (M := D), Fintype.sum_prod_type, mul_sum, mul_assoc, one_apply, ite_and]

/-- The propagator between interacting sites. -/
def green (e : J → ℝ) (v w : X → J → ℂ) (n : Freq) : Matrix X X ℂ := of w * diagonal (fun j => prop (e j) n) * (of v)ᵀ

theorem green_apply (e : J → ℝ) (v w : X → J → ℂ) (n : Freq) (x y : X) :
    green e v w n x y = ∑ j, w x j * v y j * prop (e j) n := by
  rw [green, mul_apply]; /-> ⊢ ∑ j, (of w * diagonal fun j => prop (e j) n) x j * (of v)ᵀ j y = ∑ j, w x j * v y j * prop (e j) n -/ simp [mul_right_comm]

/-- The free partition function of one spin. -/
def zfree (e : J → ℝ) : ℝ := ∏ j, (1 + decay (e j) ^ M)

theorem zfree_pos (e : J → ℝ) : 0 < zfree e := prod_pos fun j _ =>
  add_pos_of_pos_of_nonneg one_pos (Even.pow_nonneg (by norm_num [M_def]) _)

/-- Site `x` is created by `cre (v x)` and annihilated by `ann (w x)`. -/
structure Orbitals (e : J → ℝ) (v w : X → J → ℂ) : Prop where
  pos : ∀ j, 0 < 2 * M + e j
  dual : ∀ x y, w x ⬝ᵥ v y = if x = y then 1 else 0

variable [LinearOrder J]

theorem chron_Γ {m : ℕ} (A : Fin m → Matrix J J ℂ) : (chron fun t => Γ (A t)) = Γ (chron A) := (map_chron ΓHom A).symm

def boltz (e : J → ℝ) : Op J := Γ (diagonal fun j => decay (e j))

def half (v w : J → ℂ) : Op J := (2⁻¹ : ℂ) • 1 - cre v * ann w

/-- The product of `half (v x) (w x)` over `x ∈ S`. -/
def halves (v w : X → J → ℂ) (S : Finset X) : Op J :=
  (2⁻¹ : ℂ) ^ S.card • Γ (1 + ∑ x ∈ S, vecMulVec ((-2 : ℂ) • v x) (w x))

theorem halves_empty (v w : X → J → ℂ) : halves v w ∅ = 1 := by simp [halves, Γ_one]

variable {e : J → ℝ} {v w : X → J → ℂ}

theorem halves_insert (h : Orbitals e v w) {S : Finset X} {x : X} (hx : x ∉ S) :
    halves v w (insert x S) = half (v x) (w x) * halves v w S := by
  have : half (v x) (w x) = (2⁻¹ : ℂ) • Γ (1 + vecMulVec ((-2 : ℂ) • v x) (w x)) := by
    rw [Γ_rank_one, cre_smul, smul_mul_assoc, half]; /-> ⊢ 2⁻¹ • 1 - cre (v x) * ann (w x) = 2⁻¹ • (1 + -2 • (cre (v x) * ann (w x))) -/ module
  rw [this, halves, halves, smul_mul_smul, ← Γ_mul, sum_insert hx, card_insert_of_notMem hx, pow_succ']
  --> ⊢ (2⁻¹ * 2⁻¹ ^ #S) • Γ (1 + (vecMulVec (-2 • v x) (w x) + ∑ x ∈ S, vecMulVec (-2 • v x) (w x))) = (2⁻¹ * 2⁻¹ ^ #S) • Γ ((1 + vecMulVec (-2 • v x) (w x)) * (1 + ∑ x ∈ S, vecMulVec (-2 • v x) (w x)))
  congr 2
  --> ⊢ 1 + … = (1 + vecMulVec (-2 • v x) (w x)) * …
  rw [mul_add, mul_one, add_assoc, mul_sum]
  --> ⊢ … = 1 + (vecMulVec (-2 • v x) (w x) + ∑ i ∈ S, (1 + vecMulVec (-2 • v x) (w x)) * vecMulVec (-2 • v i) (w i))
  congr! 3 with y hy
  --> y : X;  hy : y ∈ S
  --> ⊢ vecMulVec (-2 • v y) (w y) = (1 + vecMulVec (-2 • v x) (w x)) * vecMulVec (-2 • v y) (w y)
  simp [add_mul, vecMulVec_mul_vecMulVec, h.dual, show x ≠ y by grind]

theorem wick (h : Orbitals e v w) (S : Finset (Time × X)) :
    (chron fun t => boltz e * halves v w {x | (t, x) ∈ S}).trace = zfree e * pm (fullKer (green e v w)) S := by
  have hM : (M : ℂ) ≠ 0 := NeZero.ne _
  have h1 : of w * (of v)ᵀ = 1 := Matrix.ext h.dual
  have h2 (t : Time) : 1 + ∑ x with (t, x) ∈ S, vecMulVec ((-2 : ℂ) • v x) (w x) =
      1 - (of v)ᵀ * diagonal (fun x => if (t, x) ∈ S then (2 : ℂ) else 0) * of w := by
    ext
    --> i✝ j✝ : J  ⊢ (1 + …) i✝ j✝ = (1 - …) i✝ j✝
    simp [mul_apply (N := of w), Matrix.sum_apply, vecMulVec_apply, ← sum_filter, sub_eq_add_neg, mul_assoc, mul_left_comm]
  have := det_kicks (diagonal fun j => decay (e j)) (fun n => diagonal (fun j => prop (e j) n) + (M : ℂ)⁻¹ • (-2⁻¹ : ℂ) • 1)
    (of v)ᵀ (of w) (fun a => if a ∈ S then 2 else 0) fun n => by
      --> n : Freq
      --> ⊢ (starRingEnd ℂ) (wave n 1) • ((diagonal fun j => ↑(decay (e j))) * ((diagonal fun j => prop (e j) n) + (↑M)⁻¹ • -2⁻¹ • 1 + (↑M)⁻¹ • 1)) = (diagonal fun j => prop (e j) n) + (↑M)⁻¹ • -2⁻¹ • 1
      simp only [← diagonal_one, ← diagonal_smul, diagonal_add, diagonal_mul_diagonal]
      --> ⊢ diagonal ((starRingEnd ℂ) (wave n 1) • fun i => ↑(decay (e i)) * (prop (e i) n + ((↑M)⁻¹ • -2⁻¹ • fun x => 1) i + ((↑M)⁻¹ • fun x => 1) i)) = diagonal fun i => prop (e i) n + ((↑M)⁻¹ • -2⁻¹ • fun x => 1) i
      congr 1; ext j; simp; field_simp
      --> j : J
      --> ⊢ (starRingEnd ℂ) (wave n 1) * ↑(decay (e j)) * (prop (e j) n * ↑M * 2 + -1 + 2) = prop (e j) n * ↑M * 2 + -1
      linear_combination -prop_mul (h.pos j) n
  --> this : (1 + chron fun t => (diagonal fun j => ↑(decay (e j))) * (1 - ((of v)ᵀ * diagonal fun x => if (t, x) ∈ S then 2 else 0) * of w)).det = (1 + (diagonal fun j => ↑(decay (e j))) ^ M).det * (1 + (diagonal fun a => if a ∈ S then 2 else 0) * fullKer fun n => of w * ((diagonal fun j => prop (e j) n) + (↑M)⁻¹ • -2⁻¹ • 1) * (of v)ᵀ).det
  simp only [Matrix.mul_add, Matrix.add_mul, Matrix.mul_smul, Matrix.smul_mul, Matrix.mul_one, h1, fullKer_add,
    fullKer_const, kronecker_smul, one_kronecker_one] at this
  --> this : … = … * (1 + ((… * fullKer fun n => (of w * diagonal fun j => prop (e j) n) * (of v)ᵀ) + -2⁻¹ • diagonal fun a => if a ∈ S then 2 else 0)).det
  simp only [halves, mul_smul_comm, chron_smul, boltz, ← Γ_mul, h2, trace_smul]
  --> ⊢ (∏ t, 2⁻¹ ^ #{x | (t, x) ∈ S}) • (chron fun t => Γ ((diagonal fun j => ↑(decay (e j))) * (1 - ((of v)ᵀ * diagonal fun x => if (t, x) ∈ S then 2 else 0) * of w))).trace = …
  have h3 : ∏ t, (2⁻¹ : ℂ) ^ #{x | (t, x) ∈ S} = ∏ a, if a ∈ S then 2⁻¹ else 1 := by
    simp only [Fintype.prod_prod_type, ← prod_const, prod_filter]
  rw [chron_Γ, trace_Γ, this, h3, smul_eq_mul, mul_left_comm, ← det_mul_column, pm_eq_pad]
  --> ⊢ (1 + (diagonal fun j => ↑(decay (e j))) ^ M).det * (of fun i j => (if i ∈ S then 2⁻¹ else 1) * (1 + (((diagonal fun a => if a ∈ S then 2 else 0) * fullKer fun n => (of w * diagonal fun j => prop (e j) n) * (of v)ᵀ) + -2⁻¹ • diagonal fun a => if a ∈ S then 2 else 0)) i j).det = ↑(zfree e) * (of fun i j => if i ∈ S then fullKer (green e v w) i j else if i = j then 1 else 0).det
  congr 1
  --> ⊢ (1 + (diagonal fun j => ↑(decay (e j))) ^ M).det = ↑(zfree e)
  · simp only [diagonal_pow, ← diagonal_one, diagonal_add]; /-> ⊢ (diagonal fun i => 1 + ((fun j => ↑(decay (e j))) ^ M) i).det = ↑(zfree e) -/ simp [zfree]
  --> ⊢ (of fun i j => (if i ∈ S then 2⁻¹ else 1) * (1 + (((diagonal fun a => if a ∈ S then 2 else 0) * fullKer fun n => (of w * diagonal fun j => prop (e j) n) * (of v)ᵀ) + -2⁻¹ • diagonal fun a => if a ∈ S then 2 else 0)) i j).det = (of fun i j => if i ∈ S then fullKer (green e v w) i j else if i = j then 1 else 0).det
  congr 1; ext a b
  --> a b : Time × X  ⊢ of (fun i j => …) a b = of (fun i j => …) a b
  unfold green
  --> ⊢ … = of (fun i j => if i ∈ S then fullKer (fun n => (of w * diagonal fun j => prop (e j) n) * (of v)ᵀ) i j else if i = j then 1 else 0) a b
  by_cases ha : a ∈ S <;> simp [ha, one_apply, diagonal_apply]

theorem transfer {J' : Type} [DecidableEq J'] [Fintype J'] [LinearOrder J'] {e' : J' → ℝ} {v' w' : X → J' → ℂ}
    (h : Orbitals e v w) (h' : Orbitals e' v' w') {l : List X} (hl : l.Nodup) (hX : ∀ x, x ∈ l) :
    ((boltz e ⊗ₖ boltz e' * (l.map fun x => 1 - (coupling : ℂ) • (half (v x) (w x) ⊗ₖ half (v' x) (w' x))).prod) ^ M).trace
      = zfree e * zfree e' * pairing (fullKer (green e v w)) (fullKer (green e' v' w')) := by
  rw [pow_expand _ _ (fun S => halves v w S ⊗ₖ halves v' w' S) (by simp [halves_empty])
    (fun S x hx => by simp only [halves_insert h hx, halves_insert h' hx, mul_kronecker_mul]) hl hX]
  --> ⊢ (∑ S, (-↑coupling) ^ #S • chron fun t => … * kroneckerMap (fun x1 x2 => x1 * x2) (halves v w {x | (t, x) ∈ S}) (halves v' w' {x | (t, x) ∈ S})).trace = …
  simp only [trace_sum, trace_smul, ← mul_kronecker_mul, chron_kron, trace_kronecker, wick h, wick h', pairing, mul_sum,
    smul_eq_mul]
  --> ⊢ ∑ x, (-↑coupling) ^ #x * (↑(zfree e) * pm (fullKer (green e v w)) x * (↑(zfree e') * pm (fullKer (green e' v' w')) x)) = ∑ i, ↑(zfree e) * ↑(zfree e') * ((-↑coupling) ^ #i * pm (fullKer (green e v w)) i * pm (fullKer (green e' v' w')) i)
  congr! 1; /-> x✝ : Finset (Fin M × X);  a✝ : x✝ ∈ univ  ⊢ (-↑coupling) ^ #x✝ * (↑(zfree e) * pm (fullKer (green e v w)) x✝ * (↑(zfree e') * pm (fullKer (green e' v' w')) x✝)) = ↑(zfree e) * ↑(zfree e') * ((-↑coupling) ^ #x✝ * pm (fullKer (green e v w)) x✝ * pm (fullKer (green e' v' w')) x✝) -/ ring

/-- The same, with both spins in one Fock space. -/
theorem transfer_joint {v w : X × Fin 2 → J → ℂ} (h : Orbitals e v w) (G : Freq → Matrix X X ℂ)
    (hG : ∀ n, green e v w n = blockDiagonal fun _ => G n) {l : List X} (hl : l.Nodup) (hX : ∀ x, x ∈ l) :
    ((boltz e * (l.map fun x => 1 - (coupling : ℂ) • (half (v (x, 0)) (w (x, 0)) * half (v (x, 1)) (w (x, 1)))).prod) ^ M).trace
      = zfree e * pairing (fullKer G) (fullKer G) := by
  rw [pow_expand _ _ (fun S => halves v w (S ×ˢ univ)) (by simp [halves_empty]) (fun S x hx => ?_) hl hX]
  --> ⊢ trace (∑ S, (-↑coupling) ^ #S • chron fun t => boltz e * halves v w ({x | (t, x) ∈ S} ×ˢ univ)) = …
  · rw [trace_sum, pairing, mul_sum]
    --> ⊢ ∑ i, trace ((-↑coupling) ^ #i • chron fun t => boltz e * halves v w ({x | (t, x) ∈ i} ×ˢ univ)) = ∑ i, ↑(zfree e) * ((-↑coupling) ^ #i * pm (fullKer G) i * pm (fullKer G) i)
    refine sum_congr rfl fun S _ => ?_
    --> S : Finset (Fin M × X);  x✝ : S ∈ univ
    --> ⊢ trace ((-↑coupling) ^ #S • chron fun t => boltz e * halves v w ({x | (t, x) ∈ S} ×ˢ univ)) = ↑(zfree e) * ((-↑coupling) ^ #S * pm (fullKer G) S * pm (fullKer G) S)
    have := wick h ((S ×ˢ univ).map (Equiv.prodAssoc ..).toEmbedding)
    --> this : (chron fun t => boltz e * halves v w {x | (t, x) ∈ Finset.map (Equiv.prodAssoc Time X (Fin 2)).toEmbedding (S ×ˢ univ)}).trace = ↑(zfree e) * pm (fullKer (green e v w)) (Finset.map (Equiv.prodAssoc Time X (Fin 2)).toEmbedding (S ×ˢ univ))
    rw [pm_map, show submatrix (fullKer _) _ _ = blockDiagonal fun _ => fullKer G by
      ext; simp [fullKer, timeKer, hG, blockDiagonal_apply], pm_blockDiagonal] at this
    --> this : … = ↑(zfree e) * ∏ x, pm (fullKer G) {i | (i, x) ∈ S ×ˢ univ}
    rw [trace_smul]
    --> ⊢ (-↑coupling) ^ #S • trace (chron …) = …
    convert congrArg ((-coupling : ℂ) ^ S.card • ·) this using 1
    --> ⊢ … = (-↑coupling) ^ #S • (chron fun t => boltz e * halves v w {x | (t, x) ∈ Finset.map (Equiv.prodAssoc Time X (Fin 2)).toEmbedding (S ×ˢ univ)}).trace
    · congr! 6; ext; /-> x✝ : Fin M;  a✝ : X × Fin 2  ⊢ a✝ ∈ {x | (x✝, x) ∈ S} ×ˢ univ ↔ a✝ ∈ {x | (x✝, x) ∈ …} -/ simp
    --> ⊢ … = (-↑coupling) ^ #S • (↑(zfree e) * ∏ x, pm (fullKer G) {i | (i, x) ∈ S ×ˢ univ})
    · simp; /-> ⊢ … = (-↑coupling) ^ #S * (↑(zfree e) * pm (fullKer G) S ^ 2) -/ ring
  --> S : Finset X;  x : X;  hx : x ∉ S
  --> ⊢ halves v w (insert x S ×ˢ univ) = half (v (x, 0)) (w (x, 0)) * half (v (x, 1)) (w (x, 1)) * halves v w (S ×ˢ univ)
  · rw [mul_assoc, ← halves_insert h (by simpa), ← halves_insert h (by simpa)]
    --> ⊢ halves v w (insert x S ×ˢ univ) = halves v w (insert (x, 0) (insert (x, 1) (S ×ˢ univ)))
    congr 1; ext ⟨y, s⟩; /-> y : X;  s : Fin 2  ⊢ (y, s) ∈ insert x S ×ˢ univ ↔ (y, s) ∈ insert (x, 0) (insert (x, 1) (S ×ˢ univ)) -/ fin_cases s <;> simp

end
end Hub.Fock
end

section -- Hub.ED.Ward
/-! Wick's theorem with sources, from a Ward identity. -/

namespace Hub.ED
noncomputable section
open Finset G
open scoped List
open Hub.Fock (chron)
open Hub.Graph (contr wick)

variable {α β R R' : Type} [Ring R] [Algebra ℂ R] [Ring R'] [Algebra ℂ R'] {f g : G α R} {x : α} {l : List α} {v : α → R}

def push (L : R →ₗ[ℂ] R') : G α R →ₗ[ℂ] G α R' :=
  ⟨⟨fun f => ⟨fun l => L (f l)⟩, fun _ _ => by ext; simp⟩, fun _ _ => by ext; /-> ⊢ ({ toFun := fun f => { fn := fun l => L (f.fn l) }, map_add' := ⋯ }.toFun (x✝² • x✝¹)).fn x✝ = ((RingHom.id ℂ) x✝² • { toFun := fun f => { fn := fun l => L (f.fn l) }, map_add' := ⋯ }.toFun x✝¹).fn x✝ -/ simp⟩

def back (φ : β → α) : G α R →ₐ[ℂ] G β R := .ofLinearMap ⟨⟨fun f => ⟨fun l => f (l.map φ)⟩, fun _ _ => rfl⟩, fun _ _ => rfl⟩
  (by ext (_ | _) <;> rfl) fun _ _ => by ext; /-> x✝ : List β  ⊢ ({ toFun := fun f => { fn := fun l => f.fn (List.map φ l) }, map_add' := ⋯, map_smul' := ⋯ } (x✝² * x✝¹)).fn x✝ = ({ toFun := fun f => { fn := fun l => f.fn (List.map φ l) }, map_add' := ⋯, map_smul' := ⋯ } x✝² * { toFun := fun f => { fn := fun l => f.fn (List.map φ l) }, map_add' := ⋯, map_smul' := ⋯ } x✝¹).fn x✝ -/ exact conv_map ..

@[simp] theorem push_apply (L : R →ₗ[ℂ] R') : push L f l = L (f l) := rfl
@[simp] theorem back_apply (φ : β → α) (l : List β) : back φ f l = f (l.map φ) := rfl

theorem lin_mul_cons : (lin v * f) (x :: l) = v x * f l - (lin v * d x f) l := by
  simp [mul_cons, par_lin, sub_eq_add_neg]

def weyl (v : α → R) : List α → R
  | [] => 1
  | x :: l => (2⁻¹ : ℂ) • (v x * weyl v l + (-1 : ℂ) ^ l.length • (weyl v l * v x))

theorem weyl_smul (c : α → ℂ) : weyl (fun x => c x • v x) l = (l.map c).prod • weyl v l := by
  induction l <;> simp [weyl, *]; /-> head✝ : α;  tail_ih✝ : weyl (fun x => c x • v x) tail✝ = (List.map c tail✝).prod • weyl v tail✝  ⊢ 2⁻¹ • (List.map c tail✝).prod • c head✝ • (v head✝ * weyl v tail✝) + 2⁻¹ • (-1) ^ tail✝.length • c head✝ • (List.map c tail✝).prod • (weyl v tail✝ * v head✝) = (c head✝ * (List.map c tail✝).prod) • 2⁻¹ • (v head✝ * weyl v tail✝) + (c head✝ * (List.map c tail✝).prod) • 2⁻¹ • (-1) ^ tail✝.length • (weyl v tail✝ * v head✝) -/ module

theorem weyl_map (φ : β → α) (l : List β) : weyl v (l.map φ) = weyl (fun x => v (φ x)) l := by
  induction l <;> simp [weyl, *]

theorem weyl_comm {m : R} {κ : α → ℂ} (h : ∀ x, m * v x + v x * m = κ x • 1) :
    m * weyl v l - (-1 : ℂ) ^ l.length • (weyl v l * m) = (lin (κ · • 1) * ⟨weyl v⟩ : G α R) l := by
  induction l with
  --> ⊢ m * weyl v [] - (-1) ^ [].length • (weyl v [] * m) = ((lin fun x => κ x • 1) * { fn := weyl v }).fn []
  | nil => simp [weyl]
  | cons x l ih =>
    --> x : α
    --> ih : m * weyl v l - (-1) ^ l.length • (weyl v l * m) = ((lin fun x => κ x • 1) * { fn := weyl v }).fn l
    --> ⊢ m * weyl v (x :: l) - (-1) ^ (x :: l).length • (weyl v (x :: l) * m) = … (x :: l)
    have : (lin (κ · • 1) * d x ⟨weyl v⟩ : G α R) l = (2⁻¹ : ℂ) • (v x * (lin (κ · • 1) * ⟨weyl v⟩ : G α R) l +
        (-(-1 : ℂ) ^ l.length) • ((lin (κ · • 1) * ⟨weyl v⟩ : G α R) l * v x)) := by
      simp only [G.mul_apply, mul_conv, conv_mul, ← conv_smul, ← conv_add]
      --> ⊢ conv (fun a b => (lin fun x => κ x • 1).fn a * ((d x) { fn := weyl v }).fn b) l = conv (fun a b => 2⁻¹ • (v x * ((lin fun x => κ x • 1).fn a * weyl v b) + -(-1) ^ l.length • ((lin fun x => κ x • 1).fn a * weyl v b * v x))) l
      refine conv_congr fun a b p => ?_
      --> a b : List α;  p : a ++ b ~ l
      --> ⊢ (lin fun x => κ x • 1).fn a * ((d x) { fn := weyl v }).fn b = 2⁻¹ • (v x * ((lin fun x => κ x • 1).fn a * weyl v b) + -(-1) ^ l.length • ((lin fun x => κ x • 1).fn a * weyl v b * v x))
      rcases a with _ | ⟨_, _ | _⟩ <;> simp [weyl, len_split p]; /-> p : [head✝] ++ b ~ l  ⊢ κ head✝ • 2⁻¹ • (v x * weyl v b) + κ head✝ • 2⁻¹ • (-1) ^ b.length • (weyl v b * v x) = 2⁻¹ • κ head✝ • (v x * weyl v b) + -(2⁻¹ • (-1) ^ (1 + b.length) • κ head✝ • (weyl v b * v x)) -/ module
    rw [lin_mul_cons, this, ← ih, weyl]
    --> ⊢ m * 2⁻¹ • (v x * weyl v l + (-1) ^ l.length • (weyl v l * v x)) - (-1) ^ (x :: l).length • (2⁻¹ • (v x * weyl v l + (-1) ^ l.length • (weyl v l * v x)) * m) = κ x • 1 * { fn := weyl v }.fn l - 2⁻¹ • (v x * (m * weyl v l - (-1) ^ l.length • (weyl v l * m)) + -(-1) ^ l.length • ((m * weyl v l - (-1) ^ l.length • (weyl v l * m)) * v x))
    have h1 := congrArg (· * weyl v l) (h x)
    --> h1 : (m * v x + v x * m) * weyl v l = κ x • 1 * weyl v l
    have h2 := congrArg (weyl v l * ·) (h x)
    --> h2 : weyl v l * (m * v x + v x * m) = weyl v l * κ x • 1
    rcases neg_one_pow_eq_or ℂ l.length with e | e <;>
      simp [pow_succ, e, mul_add, add_mul, mul_sub, sub_mul, mul_assoc] at h1 h2 ⊢ <;>
      linear_combination (norm := module) (2⁻¹ : ℂ) • (h1 + h2)

theorem weyl_skew (h : ∀ x y, ∃ κ : ℂ, v x * v y + v y * v x = κ • 1) : Skew (weyl v) := fun l x y r => by
  --> ⊢ weyl v (l ++ x :: y :: r) = -weyl v (l ++ y :: x :: r)
  induction l with
  | nil =>
    --> ⊢ weyl v ([] ++ x :: y :: r) = -weyl v ([] ++ y :: x :: r)
    obtain ⟨κ, h⟩ := h x y
    --> κ : ℂ;  h : v x * v y + v y * v x = κ • 1
    have h1 := congrArg (· * weyl v r) h
    --> h1 : (v x * v y + v y * v x) * weyl v r = κ • 1 * weyl v r
    have h2 := congrArg (weyl v r * ·) h
    --> h2 : weyl v r * (v x * v y + v y * v x) = weyl v r * κ • 1
    rcases neg_one_pow_eq_or ℂ r.length with e | e <;> simp [weyl, pow_succ, e, mul_add, add_mul, mul_assoc] at h1 h2 ⊢ <;>
      linear_combination (norm := module) (4⁻¹ : ℂ) • (h1 - h2)
  --> z : α;  ih : weyl v (l ++ x :: y :: r) = -weyl v (l ++ y :: x :: r)
  --> ⊢ weyl v (z :: l ++ x :: y :: r) = -weyl v (z :: l ++ y :: x :: r)
  | cons z l ih => simp [weyl, ih, add_comm]

def Ward (x : α) (f : G α R) (m m' : R) (r : α → ℂ) : Prop := d x f = C m' * f - par f * C m + lin (r · • 1) * f

theorem Ward.mul {m m' m'' : R} {r s} (h : Ward x f m' m'' r) (k : Ward x g m m' s) : Ward x (f * g) m m'' (s + r) := by
  have : lin ((s + r) · • (1 : R)) = lin (s · • 1) + lin (r · • 1) := by ext (_ | ⟨_, _ | _⟩) <;> simp [add_smul]
  rw [Ward, d_mul, h, k, this, add_mul (lin _), ← mul_assoc (lin (s · • 1)), lin_comm f (s · • 1) (by simp), map_mul]
  --> ⊢ (C m'' * f - par f * C m' + (lin fun x => r x • 1) * f) * g + par f * (C m' * g - par g * C m + (lin fun x => s x • 1) * g) = C m'' * (f * g) - par f * par g * C m + ((par f * lin fun x => s x • 1) * g + (lin fun x => r x • 1) * (f * g))
  noncomm_ring

theorem ward_C {m m' B : R} (h : m' * B = B * m) : Ward x (C B) m m' 0 := by
  unfold Ward; /-> ⊢ (d x) (C B) = C m' * C B - par (C B) * C m + (lin fun x => 0 x • 1) * C B -/ ext (_ | ⟨_, _ | _⟩) <;> simp [h]

theorem ward_weyl {m : R} {κ : α → ℂ} (h : ∀ x, m * v x + v x * m = κ x • 1) :
    Ward x ⟨weyl v⟩ (-m - (2⁻¹ : ℂ) • v x) (-m + (2⁻¹ : ℂ) • v x) κ := by
  unfold Ward; ext; simp [← weyl_comm h, weyl, add_mul, mul_sub]; /-> x✝ : List α  ⊢ 2⁻¹ • (v x * weyl v x✝) + 2⁻¹ • (-1) ^ x✝.length • (weyl v x✝ * v x) = -(m * weyl v x✝) + 2⁻¹ • (v x * weyl v x✝) - (-((-1) ^ x✝.length • (weyl v x✝ * m)) - 2⁻¹ • (-1) ^ x✝.length • (weyl v x✝ * v x)) + (m * weyl v x✝ - (-1) ^ x✝.length • (weyl v x✝ * m)) -/ module

theorem ward_chron {k} {U : Fin k → G α R} (m : ℕ → R) {r : Fin k → α → ℂ} (h : ∀ t, Ward x (U t) (m t) (m (t + 1)) (r t)) :
    Ward x (chron U) (m 0) (m k) (∑ t, r t) := by
  induction k with
  --> U : Fin 0 → G α R;  r : Fin 0 → α → ℂ;  h : ∀ (t : Fin 0), Ward x (U t) (m ↑t) (m (↑t + 1)) (r t)
  --> ⊢ Ward x (chron U) (m 0) (m 0) (∑ t, r t)
  | zero => exact ward_C (B := 1) (by simp)
  --> ih : ∀ {U : Fin k → G α R} {r : Fin k → α → ℂ}, (∀ (t : Fin k), Ward x (U t) (m ↑t) (m (↑t + 1)) (r t)) → Ward x (chron U) (m 0) (m k) (∑ t, r t)
  --> U : Fin (k + 1) → G α R;  r : Fin (k + 1) → α → ℂ
  --> h : ∀ (t : Fin (k + 1)), Ward x (U t) (m ↑t) (m (↑t + 1)) (r t)
  --> ⊢ Ward x (chron U) (m 0) (m (k + 1)) (∑ t, r t)
  | succ k ih => rw [Fock.chron_succ', Fin.sum_univ_castSucc]; /-> ⊢ Ward x (U (Fin.last k) * chron fun t => U t.castSucc) (m 0) (m (k + 1)) (∑ i, r i.castSucc + r (Fin.last k)) -/ exact (h _).mul (ih fun t => h _)

def Gauss (x : α) (f : G α ℂ) (r : α → ℂ) : Prop := Ev (d x f - lin r * f)

theorem Ward.gauss {m : R} {r} (h : Ward x f m (-m) r) {tr : R →ₗ[ℂ] ℂ} (ht : ∀ a b, tr (a * b) = tr (b * a)) :
    Gauss x (push tr f) r := fun l e => by
  --> ⊢ ((d x) ((push tr) f) - lin r * (push tr) f).fn l = 0
  rw [G.sub_apply, sub_eq_zero]
  --> ⊢ ((d x) ((push tr) f)).fn l = (lin r * (push tr) f).fn l
  refine (congrArg (fun f : G α R => tr (f l)) h).trans ?_
  --> ⊢ tr ((C (-m) * f - par f * C m + (lin fun x => r x • 1) * f).fn l) = (lin r * (push tr) f).fn l
  simp [e.neg_one_pow, ht m]
  --> ⊢ tr (((lin fun x => r x • 1) * f).fn l) = (lin r * (push tr) f).fn l
  exact (map_conv ..).trans (conv_congr fun a b _ => by rcases a with _ | ⟨_, _ | _⟩ <;> simp)

theorem Gauss.mul {f g : G α ℂ} {r s} (h : Gauss x f r) (e : Ev g) (k : d x g = lin s) : Gauss x (f * Exp g) (r + s) := by
  have : lin (r + s) = lin r + lin s := by ext (_ | ⟨_, _ | _⟩) <;> simp
  rw [Gauss, d_mul, d_Exp, k, this, add_mul, ← mul_assoc, ← lin_comm f s (by simp [mul_comm]), mul_assoc,
    add_sub_add_right_eq_sub, ← mul_assoc, ← sub_mul]
  --> ⊢ (((d x) f - lin r * f) * g.Exp).Ev
  exact fun l o => conv_eq_zero fun a b p => mul_eq_zero.2 <| .imp (h a) (e.Exp b) (by have := len_split p; /-> l : List α;  o : Odd l.length;  a b : List α;  p : a ++ b ~ l;  this : l.length = a.length + b.length  ⊢ Odd a.length ∨ Odd b.length -/ grind)

@[simp] def flat : List (α × α) → List α → List α
  | [], l => l
  | p :: q, l => p.1 :: p.2 :: flat q l

theorem flat_append (p q : List (α × α)) : flat (p ++ q) l = flat p (flat q l) := by induction p <;> simp [*]

theorem length_flat (p : List (α × α)) : (flat p l).length = 2 * p.length + l.length := by induction p <;> simp [*]; /-> head✝ : α × α;  tail_ih✝ : (flat tail✝ l).length = 2 * tail✝.length + l.length  ⊢ 2 * tail✝.length + l.length + 1 + 1 = 2 * (tail✝.length + 1) + l.length -/ omega

theorem map_flat (φ : α → β) (p : List (α × α)) : (flat p l).map φ = flat (p.map (.map φ φ)) (l.map φ) := by
  induction p <;> simp [*]

theorem Skew.perm {F : List α → ℂ} (h : Skew F) {p q} (e : p ~ q) : F (flat p l) = F (flat q l) := by
  induction e generalizing F with
  --> ⊢ F (flat [] l) = F (flat [] l)
  | nil => rfl
  --> x : α × α;  a✝ : l₁✝ ~ l₂✝;  ih : ∀ {F : List α → ℂ}, Skew F → F (flat l₁✝ l) = F (flat l₂✝ l)
  --> ⊢ F (flat (x :: l₁✝) l) = F (flat (x :: l₂✝) l)
  | cons x _ ih => exact ih (F := fun l => F (x.1 :: x.2 :: l)) fun l => h (_ :: _ :: l)
  --> x y : α × α  ⊢ F (flat (y :: x :: l✝) l) = F (flat (x :: y :: l✝) l)
  | swap x y => exact (h [_] ..).trans <| neg_eq_iff_eq_neg.2 <| (h [] ..).trans <| congrArg _ <| (h [_, _] ..).trans <|
      neg_eq_iff_eq_neg.2 (h [_] ..)
  --> a✝¹ : l₁✝ ~ l₂✝;  a✝ : l₂✝ ~ l₃✝;  i : ∀ {F : List α → ℂ}, Skew F → F (flat l₁✝ l) = F (flat l₂✝ l)
  --> j : ∀ {F : List α → ℂ}, Skew F → F (flat l₂✝ l) = F (flat l₃✝ l)  ⊢ F (flat l₁✝ l) = F (flat l₃✝ l)
  | trans _ _ i j => exact (i h).trans (j h)

theorem gauss_wick {f : G α ℂ} (hf : Skew f) (u v : β → α) (r : β → α → ℂ) (ρ : α → ℂ) (k : β → β → ℂ)
    (h : ∀ b, Gauss (u b) f (r b)) (hu : ∀ b c, r b (u c) = 0) (hv : ∀ b c, r b (v c) = ρ (u b) * ρ (v c) * k b c)
    (hl : ∀ b, ∀ x ∈ l, r b x = 0) (he : Even l.length) {z : ℂ} (hz : f l = (l.map ρ).prod * z) {s t : List β} (e : s.length = t.length) :
    f (flat ((s.map u).zip (t.map v)) l) = ((flat ((s.map u).zip (t.map v)) l).map ρ).prod * (wick k s t * z) := by
  induction s generalizing t with
  --> e : [].length = t.length
  --> ⊢ f.fn (flat ((List.map u []).zip (List.map v t)) l) = (List.map ρ (flat ((List.map u []).zip (List.map v t)) l)).prod * (wick k [] t * z)
  | nil => cases t <;> simp [wick, hz] at e ⊢
  | cons b s ih =>
    --> b : β
    --> ih : ∀ {t : List β}, s.length = t.length → f.fn (flat ((List.map u s).zip (List.map v t)) l) = (List.map ρ (flat ((List.map u s).zip (List.map v t)) l)).prod * (wick k s t * z)
    --> e : (b :: s).length = t.length
    --> ⊢ f.fn (flat ((List.map u (b :: s)).zip (List.map v t)) l) = (List.map ρ (flat ((List.map u (b :: s)).zip (List.map v t)) l)).prod * (wick k (b :: s) t * z)
    obtain _ | ⟨c, t⟩ := t <;> simp at e
    --> c : β;  e : s.length = t.length
    --> ⊢ f.fn (flat ((List.map u (b :: s)).zip (List.map v (c :: t))) l) = (List.map ρ (flat ((List.map u (b :: s)).zip (List.map v (c :: t))) l)).prod * (wick k (b :: s) (c :: t) * z)
    suffices ∀ (w : ℂ) (Φ : List β → ℂ) (f : G α ℂ), Skew f → (∀ t : List β, s.length = t.length →
        f (flat ((s.map u).zip (t.map v)) l) = ((flat ((s.map u).zip (t.map v)) l).map ρ).prod * (Φ t * w)) →
        (lin (r b) * f) (v c :: flat ((s.map u).zip (t.map v)) l) =
          ρ (u b) * (ρ (v c) * ((flat ((s.map u).zip (t.map v)) l).map ρ).prod) * (contr (k b) (c :: t) Φ * w) from
      (sub_eq_zero.1 (h b _ (by simp [length_flat, parity_simps, he]))).trans (this z _ f hf @ih)
    --> ⊢ ∀ (w : ℂ) (Φ : List β → ℂ) (f : G α ℂ), Skew f.fn → (∀ (t : List β), s.length = t.length → f.fn (flat ((List.map u s).zip (List.map v t)) l) = (List.map ρ (flat ((List.map u s).zip (List.map v t)) l)).prod * (Φ t * w)) → (lin (r b) * f).fn (v c :: flat ((List.map u s).zip (List.map v t)) l) = ρ (u b) * (ρ (v c) * (List.map ρ (flat ((List.map u s).zip (List.map v t)) l)).prod) * (contr (k b) (c :: t) Φ * w)
    clear ih
    intro w Φ f hf hΦ
    --> hf✝ : Skew f✝.fn;  h : ∀ (b : β), Gauss (u b) f✝ (r b);  hz : f✝.fn l = (List.map ρ l).prod * z
    --> w : ℂ;  Φ : List β → ℂ
    --> hΦ : ∀ (t : List β), s.length = t.length → f.fn (flat ((List.map u s).zip (List.map v t)) l) = (List.map ρ (flat ((List.map u s).zip (List.map v t)) l)).prod * (Φ t * w)
    induction s generalizing c t w Φ f with rw [lin_mul_cons, hΦ _ e, hv, contr]
    | nil =>
      --> e : [].length = t.length
      --> hΦ : ∀ (t : List β), [].length = t.length → f.fn (flat ((List.map u []).zip (List.map v t)) l) = (List.map ρ (flat ((List.map u []).zip (List.map v t)) l)).prod * (Φ t * w)
      --> ⊢ ρ (u b) * ρ (v c) * k b c * ((List.map ρ (flat ((List.map u []).zip (List.map v t)) l)).prod * (Φ t * w)) - (lin (r b) * (d (v c)) f).fn (flat ((List.map u []).zip (List.map v t)) l) = ρ (u b) * (ρ (v c) * (List.map ρ (flat ((List.map u []).zip (List.map v t)) l)).prod) * ((k b c * Φ t - contr (k b) t fun l => Φ (c :: l)) * w)
      rw [show (lin (r b) * d (v c) f) _ = 0 from conv_eq_zero fun a _ p => by
        --> a : List α;  p : a ++ x✝ ~ flat ((List.map u []).zip (List.map v t)) l
        --> ⊢ (lin (r b)).fn a * ((d (v c)) f).fn x✝ = 0
        rcases a with _ | ⟨x, _ | _⟩ <;> simp; /-> x : α;  p : [x] ++ x✝ ~ flat ((List.map u []).zip (List.map v t)) l  ⊢ r b x = 0 ∨ f.fn (v c :: x✝) = 0 -/ exact .inl (hl _ _ (p.subset (by simp)))]
      --> ⊢ ρ (u b) * ρ (v c) * k b c * ((List.map ρ (flat ((List.map u []).zip (List.map v t)) l)).prod * (Φ t * w)) - 0 = ρ (u b) * (ρ (v c) * (List.map ρ (flat ((List.map u []).zip (List.map v t)) l)).prod) * ((k b c * Φ t - contr (k b) t fun l => Φ (c :: l)) * w)
      cases t <;> simp [contr] at e ⊢; /-> e : True  ⊢ ρ (u b) * ρ (v c) * k b c * ((List.map ρ l).prod * (Φ [] * w)) = ρ (u b) * (ρ (v c) * (List.map ρ l).prod) * (k b c * Φ [] * w) -/ ring
    | cons a s ih =>
      --> a : β
      --> ih : ∀ (c : β) (t : List β), s.length = t.length → ∀ (w : ℂ) (Φ : List β → ℂ) (f : G α ℂ), Skew f.fn → (∀ (t : List β), s.length = t.length → … = … * (Φ t * w)) → (lin (r b) * f).fn (v c :: flat ((List.map u s).zip (List.map v t)) l) = ρ (u b) * (ρ (v c) * (List.map ρ (flat ((List.map u s).zip (List.map v t)) l)).prod) * (contr (k b) (c :: t) Φ * w)
      --> e : (a :: s).length = t.length
      --> hΦ : ∀ (t : List β), (a :: s).length = t.length → f.fn (flat ((List.map u (a :: s)).zip (List.map v t)) l) = (List.map ρ (flat ((List.map u (a :: s)).zip (List.map v t)) l)).prod * (Φ t * w)
      --> ⊢ ρ (u b) * ρ (v c) * k b c * ((List.map ρ (flat ((List.map u (a :: s)).zip (List.map v t)) l)).prod * (Φ t * w)) - (lin (r b) * (d (v c)) f).fn (flat ((List.map u (a :: s)).zip (List.map v t)) l) = ρ (u b) * (ρ (v c) * (List.map ρ (flat ((List.map u (a :: s)).zip (List.map v t)) l)).prod) * ((k b c * Φ t - contr (k b) t fun l => Φ (c :: l)) * w)
      obtain _ | ⟨c', t⟩ := t <;> simp at e
      --> c' : β;  e : s.length = t.length
      --> ⊢ ρ (u b) * ρ (v c) * k b c * ((List.map ρ (flat ((List.map u (a :: s)).zip (List.map v (c' :: t))) l)).prod * (Φ (c' :: t) * w)) - (lin (r b) * (d (v c)) f).fn (flat ((List.map u (a :: s)).zip (List.map v (c' :: t))) l) = ρ (u b) * (ρ (v c) * (List.map ρ (flat ((List.map u (a :: s)).zip (List.map v (c' :: t))) l)).prod) * ((k b c * Φ (c' :: t) - contr (k b) (c' :: t) fun l => Φ (c :: l)) * w)
      have : d (u a) (d (v c) f) = -d (v c) (d (u a) f) := by ext; /-> ⊢ ((d (u a)) ((d (v c)) f)).fn x✝ = (-(d (v c)) ((d (u a)) f)).fn x✝ -/ exact hf [] ..
      simp only [List.map_cons, List.zip_cons_cons, flat]
      --> ⊢ ρ (u b) * ρ (v c) * k b c * ((ρ (u a) :: ρ (v c') :: List.map ρ (flat ((List.map u s).zip (List.map v t)) l)).prod * (Φ (c' :: t) * w)) - (lin (r b) * (d (v c)) f).fn (u a :: v c' :: flat ((List.map u s).zip (List.map v t)) l) = ρ (u b) * (ρ (v c) * (ρ (u a) :: ρ (v c') :: List.map ρ (flat ((List.map u s).zip (List.map v t)) l)).prod) * …
      rw [lin_mul_cons, hu, this, mul_neg, G.neg_apply, ih c' t e (ρ (u a) * ρ (v c) * w) (fun l => Φ (c :: l)) _
        (fun l => hf (_ :: _ :: l)) fun t e => (hΦ (c :: t) (by simpa)).trans (by simp; /-> e✝ : s.length = t✝.length  ⊢ ρ (u a) * (ρ (v c) * (List.map ρ …).prod) * (Φ (c :: t) * w) = (List.map ρ …).prod * (Φ (c :: t) * (ρ (u a) * ρ (v c) * w)) -/ ring)]
      --> ⊢ … - (0 * ((d (v c)) f).fn (v c' :: …) - -(ρ (u b) * (ρ (v c') * (List.map ρ …).prod) * ((contr (k b) (c' :: t) fun l => Φ (c :: l)) * (ρ (u a) * ρ (v c) * w)))) = ρ (u b) * (ρ (v c) * (ρ (u a) :: ρ (v c') :: List.map ρ (flat ((List.map u s).zip (List.map v t)) l)).prod) * …
      simp; /-> ⊢ ρ (u b) * ρ (v c) * k b c * (ρ (u a) * … * (Φ (c' :: t) * w)) - ρ (u b) * (ρ (v c') * (List.map ρ …).prod) * ((contr (k b) (c' :: t) fun l => Φ (c :: l)) * (ρ (u a) * ρ (v c) * w)) = ρ (u b) * (ρ (v c) * (ρ (u a) * (ρ (v c') * (List.map ρ (flat ((List.map u s).zip (List.map v t)) l)).prod))) * … -/ ring

def dl (p : List (α × α)) (f : G α R) : G α R := ⟨fun l => f (flat p l)⟩

def Dead (p : α × α) (f : G α R) : Prop := ∀ l, p.1 ∈ l ∨ p.2 ∈ l → f l = 0

theorem dl_cons (p q) : dl (p :: q) f = dl q (d p.2 (d p.1 f)) := rfl

theorem Dead.d {p} (h : Dead p f) : d p.1 f = 0 ∧ d p.2 f = 0 := by constructor <;> ext <;> exact h _ (by simp)

theorem dl_left {q} (h : ∀ p ∈ q, Dead p f) : dl q (f * g) = f * dl q g := by
  induction q generalizing g with
  --> h : ∀ p ∈ [], Dead p f  ⊢ dl [] (f * g) = f * dl [] g
  | nil => rfl
  | cons p q ih =>
    --> p : α × α;  ih : ∀ {g : G α R}, (∀ p ∈ q, Dead p f) → dl q (f * g) = f * dl q g
    --> h : ∀ p_1 ∈ p :: q, Dead p_1 f  ⊢ dl (p :: q) (f * g) = f * dl (p :: q) g
    rw [List.forall_mem_cons] at h
    --> h : Dead p f ∧ ∀ x ∈ q, Dead x f
    simp [dl_cons, d_mul, h.1.d, d_tw, tw_tw, show tw (fun _ => 1) f = f by ext; simp, ih h.2]

theorem dl_right {q} (h : ∀ p ∈ q, Dead p g) : dl q (f * g) = dl q f * g := by
  induction q generalizing f with
  --> h : ∀ p ∈ [], Dead p g  ⊢ dl [] (f * g) = dl [] f * g
  | nil => rfl
  --> p : α × α;  ih : ∀ {f : G α R}, (∀ p ∈ q, Dead p g) → dl q (f * g) = dl q f * g
  --> h : ∀ p_1 ∈ p :: q, Dead p_1 g  ⊢ dl (p :: q) (f * g) = dl (p :: q) f * g
  | cons p q ih => rw [List.forall_mem_cons] at h; /-> h : Dead p g ∧ ∀ x ∈ q, Dead x g -/ simp [dl_cons, d_mul, h.1.d, ih h.2]

theorem prod_expand [DecidableEq β] (X : β → G α R) (q : β → List (α × α)) (u : ℂ)
    (h : ∀ s t, s ≠ t → ∀ p ∈ q s, Dead p (X t)) {L : List β} (hL : L.Nodup) :
    (L.map fun t => X t + u • dl (q t) (X t)).prod =
      ∑ S ∈ L.toFinset.powerset, u ^ #S • dl ((L.filter (· ∈ S)).flatMap q) (L.map X).prod := by
  induction L with
  --> hL : [].Nodup
  --> ⊢ (List.map (fun t => X t + u • dl (q t) (X t)) []).prod = ∑ S ∈ [].toFinset.powerset, u ^ #S • dl (List.flatMap q (List.filter (fun x => decide (x ∈ S)) [])) (List.map X []).prod
  | nil => simp [dl]
  | cons t L ih =>
    --> t : β
    --> ih : L.Nodup → (List.map (fun t => X t + u • dl (q t) (X t)) L).prod = ∑ S ∈ L.toFinset.powerset, u ^ #S • dl (List.flatMap q (List.filter (fun x => decide (x ∈ S)) L)) (List.map X L).prod
    --> hL : (t :: L).Nodup
    --> ⊢ (List.map (fun t => X t + u • dl (q t) (X t)) (t :: L)).prod = ∑ S ∈ (t :: L).toFinset.powerset, u ^ #S • dl (List.flatMap q (List.filter (fun x => decide (x ∈ S)) (t :: L))) (List.map X (t :: L)).prod
    rw [List.nodup_cons] at hL
    --> hL : t ∉ L ∧ L.Nodup
    have ht : t ∉ L.toFinset := by simp [hL]
    rw [List.map_cons, List.prod_cons, ih hL.2, List.toFinset_cons, sum_powerset_insert ht, add_mul, mul_sum, mul_sum]
    have h1 (S : Finset β) : ∀ p ∈ (L.filter (· ∈ S)).flatMap q, Dead p (X t) :=
      List.forall_mem_flatMap.2 fun s hs => h s t (by grind)
    congr! 2 with S hS S hS <;> have := notMem_of_mem_powerset_of_notMem hS ht
    --> S : Finset β;  hS : S ∈ L.toFinset.powerset;  this : t ∉ S
    --> ⊢ X t * u ^ #S • dl (List.flatMap q (List.filter (fun x => decide (x ∈ S)) L)) (List.map X L).prod = …
    · simp [this, dl_left (h1 S)]
    --> S : Finset β;  hS : S ∈ L.toFinset.powerset;  this : t ∉ S
    --> ⊢ u • dl (q t) (X t) * u ^ #S • dl (List.flatMap q (List.filter (fun x => decide (x ∈ S)) L)) (List.map X L).prod = u ^ #(insert t S) • dl (List.flatMap q (List.filter (fun x => decide (x ∈ insert t S)) (t :: L))) (List.map X (t :: L)).prod
    have h2 (p q) (f : G α R) : dl (p ++ q) f = dl q (dl p f) := by simp [dl, flat_append]
    have h3 (q) {l : List α} : l ⊆ flat q l := by induction q <;> simp [*]
    rw [List.filter_cons_of_pos (by simp), List.filter_congr (p := (· ∈ insert t S)) (q := (· ∈ S)) (by grind), List.flatMap_cons, h2,
      List.map_cons, List.prod_cons, dl_right, dl_left (f := dl _ _) fun p hp l e => h1 S p hp _ (e.imp (h3 _ ·) (h3 _ ·))]
    --> ⊢ … = u ^ #(insert t S) • (dl (q t) (X t) * dl (List.flatMap q (List.filter (fun x => decide (x ∈ S)) L)) (List.map X L).prod)
    · simp [this, pow_succ, smul_smul]
    --> ⊢ ∀ p ∈ q t, Dead p (List.map X L).prod
    refine fun p hp => List.prod_induction _ (fun f g hf hg l e => conv_eq_zero fun a b k => ?_) (by rintro (_ | _) <;> simp)
      (List.forall_mem_map.2 fun s hs => h t s (by grind) p hp)
    --> p : α × α;  hp : p ∈ q t;  f g : G α R;  hf : Dead p f;  hg : Dead p g;  l : List α
    --> e : p.1 ∈ l ∨ p.2 ∈ l;  a b : List α;  k : a ++ b ~ l  ⊢ f.fn a * g.fn b = 0
    simp only [← k.mem_iff, List.mem_append] at e
    --> e : (p.1 ∈ a ∨ p.1 ∈ b) ∨ p.2 ∈ a ∨ p.2 ∈ b
    rcases or_or_or_comm.1 e with e | e
    --> e : p.1 ∈ a ∨ p.2 ∈ a
    exacts [by rw [hf a e, zero_mul], by rw [hg b e, mul_zero]]

end
end Hub.ED
end

section -- Hub.ED.Wick
/-! `moment₂` as a coefficient of the trace of a product of slices. -/

namespace Hub.ED
noncomputable section
open Finset G
open scoped List ComplexConjugate
open Hub.Fock (chron)

variable {R : Type} [Ring R] [Algebra ℂ R] (g : ℕ → Freq → ℂ) (T : Freq → ℂ) (B : R) (c : ℕ → R)

def leg (f : ℕ) (n : Freq) : ℕ := 8 * level n + (if n = level n then 0 else 4) + f

def fr (x : ℕ) : Freq := (if x / 4 % 2 = 0 then x / 8 else -1 - x / 8 : ℤ)

theorem leg_mod (f n) : leg f n % 4 = f % 4 := by unfold leg; /-> ⊢ ((8 * level n + if n = ↑(level n) then 0 else 4) + f) % 4 = f % 4 -/ split <;> omega

theorem fr_leg {f} (h : f < 4) (n) : fr (leg f n) = n := by
  rw [fr, show (leg f n : ℤ) / 8 = level n by unfold leg; split <;> omega, leg]
  --> ⊢ ↑(if ((8 * level n + if n = ↑(level n) then 0 else 4) + f) / 4 % 2 = 0 then ↑(level n) else -1 - ↑(level n)) = n
  split_ifs with e
  --> e : n = ↑(level n);  h✝ : (8 * level n + 0 + f) / 4 % 2 = 0  ⊢ ↑↑(level n) = n
  exacts [by simp [← e], by omega, by omega, by simp [← (eq_level_or n).resolve_left e]]

theorem exp_rate (x t : ℕ) : Complex.exp ((t / M : ℝ) * rate x) = if x % 2 = 0 then wave (fr x) t else conj (wave (fr x) t) := by
  rw [conj_wave, fr, wave_intCast, ← Complex.exp_neg, rate, osc]
  --> ⊢ Complex.exp (↑(↑t / ↑M) * (↑Real.pi * ↑(if (x + x / 4) % 2 = 1 then 2 * (↑x / 8) + 1 else -(2 * (↑x / 8) + 1)) * Complex.I)) = if x % 2 = 0 then Complex.exp (↑(-(Real.pi * (2 * ↑(if x / 4 % 2 = 0 then ↑x / 8 else -1 - ↑x / 8) + 1) * ↑t / ↑M)) * Complex.I) else Complex.exp (-(↑(-(Real.pi * (2 * ↑(if x / 4 % 2 = 0 then ↑x / 8 else -1 - ↑x / 8) + 1) * ↑t / ↑M)) * Complex.I))
  split_ifs <;> first | omega | (push_cast; ring_nf)

def rot (τ : ℝ) : G ℕ R →ₐ[ℂ] G ℕ R := tw fun x => Complex.exp (τ * rate x)

def amp (x : ℕ) : ℂ := (if x % 2 = 0 then -1 else 1) * g (x % 4 / 2) (fr x)

def contact (x : ℕ) : ℂ := amp g x * (1 + T (fr x) * g (x % 4 / 2) (fr x))

def slice : G ℕ R := ⟨fun l => (-1 / M : ℂ) ^ l.length • (B * (weyl c l - (coupling : ℂ) • weyl c (1 :: 0 :: 3 :: 2 :: l)))⟩

def lineUp (ν : Legs) : List ℕ := flat (((ν 1).map (leg 1)).zip ((ν 0).map (leg 0))) (flat (((ν 3).map (leg 3)).zip ((ν 2).map (leg 2))) [])

structure Free : Prop where
  anti : ∀ x y, ∃ κ : ℂ, c x * c y + c y * c x = κ • 1
  prop : ∀ x, x % 2 = 1 → ∀ n, ∃ m, (∀ z, m * c z + c z * m = (if z % 4 + 1 = x % 4 then g (x % 4 / 2) n else 0) • 1) ∧
    conj (wave n 1) • ((m + (2 * M : ℂ)⁻¹ • c x) * B) = B * (m - (2 * M : ℂ)⁻¹ • c x)

abbrev Src := Option Time × ℕ

def prof (t : Time) (x : Src) : ℂ := x.1.elim (Complex.exp ((t / M : ℝ) * rate x.2) * (-1 / M)) fun s => if t = s then 1 else 0

def emb (f : ℕ) : Time ⊕ Freq → Src := Sum.elim (some ·, f) (none, leg f ·)

def kick (t : Time) : G Src R := C B * ⟨weyl fun x => prof t x • c x.2⟩

def cont (x z : Src) : ℂ := if x.1 = none ∧ z = (none, mt x.2) then -contact g T x.2 else 0

def conts : G Src ℂ := ⟨fun | [] => 0 | x :: l => lin (cont g T x) l⟩

theorem conts_ev : Ev (conts g T) := by rintro (_ | ⟨_, _ | ⟨_, _ | _⟩⟩) <;> simp +decide [conts]

theorem skew_Exp {α} {f : G α ℂ} (e : Ev f) (h : Skew f) : Skew (Exp f) := by
  suffices ∀ n, Skew (wt (fun l => if l.length < n then 1 else 0) (Exp f)) from fun l x y r => by
    --> this : ∀ (n : ℕ), Skew ((wt fun l => if l.length < n then 1 else 0) f.Exp).fn;  l : List α;  x y : α
    --> r : List α  ⊢ f.Exp.fn (l ++ x :: y :: r) = -f.Exp.fn (l ++ y :: x :: r)
    simpa using this (l.length + (r.length + 3)) l x y r
  intro n
  --> n : ℕ
  induction n with
  --> ⊢ Skew ((wt fun l => if l.length < 0 then 1 else 0) f.Exp).fn
  | zero => simp [Skew]
  | succ n ih =>
    --> ih : Skew ((wt fun l => if l.length < n then 1 else 0) f.Exp).fn
    --> ⊢ Skew ((wt fun l => if l.length < n + 1 then 1 else 0) f.Exp).fn
    have (l : List α) (hl : l.length < n + 1) :
        (deg f * wt (fun l => if l.length < n then 1 else 0) (Exp f)) l = deg (Exp f) l :=
      der_Exp _ e ▸ conv_congr fun a b p => by
        --> l : List α;  hl : l.length < n + 1;  a b : List α;  p : a ++ b ~ l
        --> ⊢ (deg f).fn a * ((wt fun l => if l.length < n then 1 else 0) f.Exp).fn b = ((der fun x => 1) f).fn a * f.Exp.fn b
        cases a; simp; /-> head✝ : α;  p : head✝ :: tail✝ ++ b ~ l  ⊢ (deg f).fn (head✝ :: tail✝) * … = ((der fun x => 1) f).fn (head✝ :: tail✝) * f.Exp.fn b -/ simp [show b.length < n by have := len_split p; /-> this : l.length = (head✝ :: tail✝).length + b.length -/ grind]
    intro l x y r
    --> l : List α;  x y : α;  r : List α
    --> ⊢ … (l ++ x :: y :: r) = -((wt fun l => if l.length < n + 1 then 1 else 0) f.Exp).fn (l ++ y :: x :: r)
    have k := skew_mul (f := deg f) (fun l x y r => by simp [h l x]) ih l x y r
    --> k : (deg f * (wt fun l => if l.length < n then 1 else 0) f.Exp).fn (l ++ x :: y :: r) = -(deg f * (wt fun l => if l.length < n then 1 else 0) f.Exp).fn (l ++ y :: x :: r)
    simp; split_ifs with hl
    --> hl : l.length + (r.length + 1 + 1) ≤ n  ⊢ f.Exp.fn (l ++ x :: y :: r) = -f.Exp.fn (l ++ y :: x :: r)
    · rw [this _ (by simpa), this _ (by simpa)] at k
      --> k : (deg f.Exp).fn (l ++ x :: y :: r) = -(deg f.Exp).fn (l ++ y :: x :: r)
      simp at k
      --> k : (↑l.length + (1 + (1 + ↑r.length))) * f.Exp.fn (l ++ x :: y :: r) = -((↑l.length + (1 + (1 + ↑r.length))) * f.Exp.fn (l ++ y :: x :: r))
      exact mul_left_cancel₀ (by norm_cast; omega) (k.trans (mul_neg ..).symm)
    --> hl : ¬l.length + (r.length + 1 + 1) ≤ n  ⊢ 0 = -0
    · simp

variable {g B c} (h : Free g B c) {tr : R →ₗ[ℂ] ℂ} (ht : ∀ a b, tr (a * b) = tr (b * a))

theorem fr_mt (x) : fr (mt x) = fr x := by unfold fr mt; congr 1; /-> ⊢ (if (x + 1 - 2 * (x % 2)) / 4 % 2 = 0 then ↑(x + 1 - 2 * (x % 2)) / 8 else -1 - ↑(x + 1 - 2 * (x % 2)) / 8) = if x / 4 % 2 = 0 then ↑x / 8 else -1 - ↑x / 8 -/ split_ifs <;> omega

theorem contact_mt (x) : contact g T (mt x) = -contact g T x := by
  simp only [contact, amp, fr_mt, show mt x % 4 / 2 = x % 4 / 2 ∧ (mt x % 2 = 0 ↔ ¬x % 2 = 0) by unfold mt; /-> ⊢ (x + 1 - 2 * (x % 2)) % 4 / 2 = x % 4 / 2 ∧ ((x + 1 - 2 * (x % 2)) % 2 = 0 ↔ ¬x % 2 = 0) -/ omega]
  --> ⊢ (if ¬x % 2 = 0 then -1 else 1) * g (x % 4 / 2) (fr x) * (1 + T (fr x) * g (x % 4 / 2) (fr x)) = -((if x % 2 = 0 then -1 else 1) * g (x % 4 / 2) (fr x) * (1 + T (fr x) * g (x % 4 / 2) (fr x)))
  split_ifs <;> ring

include h ht

theorem Free.gauss {f} (hf : f = 0 ∨ f = 2) (b) : ∃ r, Gauss (emb (f + 1) b) (push tr (chron (kick B c)) * Exp (conts g T)) r ∧
    (∀ z : Src, z.2 % 4 ≠ f → r z = 0) ∧ let ρ (x : Src) := x.1.elim (amp g x.2) 1
    ∀ a, r (emb f a) = ρ (emb (f + 1) b) * ρ (emb f a) * borderMat (g (f / 2)) T id id id b a := by
  have hM : (M : ℂ) ≠ 0 := NeZero.ne _
  have em (f b) : (emb f b).2 % 4 = f % 4 := by cases b <;> simp [emb, leg_mod]
  have l2 (f n) : leg f n % 2 = f % 2 := by have := leg_mod f n; /-> this : leg f n % 4 = f % 4 -/ omega
  have f2 : f % 2 = 0 ∧ (f + 1) % 2 = 1 ∧ f % 4 = f ∧ (f + 1) % 4 = f + 1 ∧ (f + 1) / 2 = f / 2 ∧ f < 4 ∧ f + 1 < 4 := by omega
  choose m h1 h2 using h.prop (emb (f + 1) b).2 (by have := em (f + 1) b; /-> this : (emb (f + 1) b).2 % 4 = (f + 1) % 4  ⊢ (emb (f + 1) b).2 % 2 = 1 -/ omega)
  --> m : Freq → R
  --> h1 : ∀ (n : Freq) (z : ℕ), m n * c z + c z * m n = (if z % 4 + 1 = (emb (f + 1) b).2 % 4 then g ((emb (f + 1) b).2 % 4 / 2) n else 0) • 1
  --> h2 : ∀ (n : Freq), (starRingEnd ℂ) (wave n 1) • ((m n + (2 * ↑M)⁻¹ • c (emb (f + 1) b).2) * B) = B * (m n - (2 * ↑M)⁻¹ • c (emb (f + 1) b).2)
  let F (t : ℕ) n := b.elim (wave n ·.1) (if n = · then -1 else 0) * conj (wave n t)
  have hp (t) : prof t (emb (f + 1) b) = (∑ n, F t n) / M := by
    rcases b with s | n <;> simp [F, prof, emb, sum_wave_freq, exp_rate, l2, f2, fr_leg, -Complex.ofReal_div, eq_comm (a := t), ite_div, hM]
    --> n : Freq
    --> h1 : ∀ (n_1 : Freq) (z : ℕ), m n_1 * c z + c z * m n_1 = (if z % 4 + 1 = (emb (f + 1) (Sum.inr n)).2 % 4 then g ((emb (f + 1) (Sum.inr n)).2 % 4 / 2) n_1 else 0) • 1
    --> h2 : ∀ (n_1 : Freq), (starRingEnd ℂ) (wave n_1 1) • ((m n_1 + (2 * ↑M)⁻¹ • c (emb (f + 1) (Sum.inr n)).2) * B) = B * (m n_1 - (2 * ↑M)⁻¹ • c (emb (f + 1) (Sum.inr n)).2)
    --> ⊢ (starRingEnd ℂ) (wave n ↑t) * (-1 / ↑M) = -(starRingEnd ℂ) (wave n ↑t) / ↑M
    ring
  have w := ward_chron (x := emb (f + 1) b) (U := kick B c) (fun t => -∑ n, F t n • (m n + (2 * M : ℂ)⁻¹ • c (emb (f + 1) b).2))
    (r := fun t => (fun z => prof t z * ∑ n, F t n * if z.2 % 4 = f then g (f / 2) n else 0) + 0) fun t => by
      --> t : Fin M
      --> ⊢ Ward (emb (f + 1) b) (kick B c t) (-∑ n, F (↑t) n • (m n + (2 * ↑M)⁻¹ • c (emb (f + 1) b).2)) (-∑ n, F (↑t + 1) n • (m n + (2 * ↑M)⁻¹ • c (emb (f + 1) b).2)) ((fun z => prof t z * ∑ n, F (↑t) n * if z.2 % 4 = f then g (f / 2) n else 0) + 0)
      refine .mul (ward_C (m := -∑ n, F t n • (m n - (2 * M : ℂ)⁻¹ • c (emb (f + 1) b).2)) ?_) ?_
      --> ⊢ … * B = B * -∑ n, F (↑t) n • (m n - (2 * ↑M)⁻¹ • c (emb (f + 1) b).2)
      · simp only [neg_mul, mul_neg, sum_mul, mul_sum, smul_mul_assoc, mul_smul_comm, ← h2, F, wave_add, map_mul, mul_smul]
      --> ⊢ Ward (emb (f + 1) b) { fn := weyl fun x => prof t x • c x.2 } … (-∑ n, F (↑t) n • (m n - (2 * ↑M)⁻¹ • c (emb (f + 1) b).2)) fun z => …
      convert ward_weyl (m := ∑ n, F t n • m n) fun z => ?_ using 1
      --> ⊢ -… = -∑ n, F (↑t) n • m n - 2⁻¹ • prof t (emb (f + 1) b) • c (emb (f + 1) b).2
      iterate 2 simp only [smul_add, smul_sub, sum_add_distrib, sum_sub_distrib, ← sum_smul, hp]; module
      --> z : Src
      --> ⊢ (∑ n, F (↑t) n • m n) * prof t z • c z.2 + prof t z • c z.2 * ∑ n, F (↑t) n • m n = (prof t z * …) • 1
      simp only [sum_mul, mul_sum, smul_mul_smul, mul_comm (F _ _) (prof _ _), ← sum_add_distrib, ← smul_add, h1, sum_smul, em, f2,
        smul_smul, mul_assoc, add_left_inj]
  --> w : Ward (emb (f + 1) b) (chron (kick B c)) (-∑ n, F 0 n • (m n + (2 * ↑M)⁻¹ • c (emb (f + 1) b).2)) (-∑ n, F M n • (m n + (2 * ↑M)⁻¹ • c (emb (f + 1) b).2)) (∑ t, ((fun z => prof t z * ∑ n, F (↑t) n * if z.2 % 4 = f then g (f / 2) n else 0) + 0))
  simp only [show ∀ n, F M n = -F 0 n by simp [F, wave_M, wave_zero], neg_smul, sum_neg_distrib] at w
  --> w : Ward (emb (f + 1) b) (chron (kick B c)) … (- -∑ x, F 0 x • (m x + (2 * ↑M)⁻¹ • c (emb (f + 1) b).2)) …
  refine ⟨_, (w.gauss ht).mul (conts_ev g T) rfl, fun z hz => ?_, fun a => ?_⟩
  --> z : Src;  hz : z.2 % 4 ≠ f
  --> ⊢ (∑ t, ((fun z => prof t z * ∑ n, F (↑t) n * if z.2 % 4 = f then g (f / 2) n else 0) + 0) + cont g T (emb (f + 1) b)) z = 0
  · simp [hz, cont]; rintro - rfl; have := em (f + 1) b; unfold mt at hz; /-> hz : (none, (emb (f + 1) b).2 + 1 - 2 * ((emb (f + 1) b).2 % 2)).2 % 4 ≠ f;  this : (emb (f + 1) b).2 % 4 = (f + 1) % 4  ⊢ contact g T (emb (f + 1) b).2 = 0 -/ omega
  --> a : Time ⊕ Freq
  --> ⊢ (∑ t, ((fun z => prof t z * ∑ n, F (↑t) n * if z.2 % 4 = f then g (f / 2) n else 0) + 0) + cont g T (emb (f + 1) b)) (emb f a) = (fun x => x.1.elim (amp g x.2) 1) (emb (f + 1) b) * (fun x => x.1.elim (amp g x.2) 1) (emb f a) * …
  have lm (n k) : leg f k = mt (leg (f + 1) n) ↔ n = k :=
    ⟨fun e => by simpa [fr_mt, fr_leg, f2] using congrArg fr e.symm, by rintro rfl; unfold mt leg; /-> n : Freq  ⊢ (8 * level n + if n = ↑(level n) then 0 else 4) + f = (8 * level n + if n = ↑(level n) then 0 else 4) + (f + 1) + 1 - 2 * (((8 * level n + if n = ↑(level n) then 0 else 4) + (f + 1)) % 2) -/ split <;> omega⟩
  have k (n k : Freq) (x y) : ∑ t : Time, wave k t * x * (conj (wave n t) * y) = (if n = k then M else 0) * (x * y) := by
    simp only [mul_mul_mul_comm _ x, ← sum_mul, sum_wave_time, eq_comm (a := k)]; /-> ⊢ (if n = k then ↑M else 0) * (x * y) = ↑(if n = k then M else 0) * (x * y) -/ simp
  rcases b with s | n <;> rcases a with t | j <;>
    simp [F, prof, emb, exp_rate, l2, leg_mod, f2, fr_leg, -Complex.ofReal_div, cont, borderMat, timeKer, contact, amp, lm, k]
  --> s : Time
  --> h1 : ∀ (n : Freq) (z : ℕ), m n * c z + c z * m n = (if z % 4 + 1 = (emb (f + 1) (Sum.inl s)).2 % 4 then g ((emb (f + 1) (Sum.inl s)).2 % 4 / 2) n else 0) • 1
  --> h2 : ∀ (n : Freq), (starRingEnd ℂ) (wave n 1) • ((m n + (2 * ↑M)⁻¹ • c (emb (f + 1) (Sum.inl s)).2) * B) = B * (m n - (2 * ↑M)⁻¹ • c (emb (f + 1) (Sum.inl s)).2)
  --> hp : ∀ (t : Time), prof t (emb (f + 1) (Sum.inl s)) = (∑ n, F (↑t) n) / ↑M
  --> w : Ward (emb (f + 1) (Sum.inl s)) (chron (kick B c)) (-∑ n, F 0 n • (m n + (2 * ↑M)⁻¹ • c (emb (f + 1) (Sum.inl s)).2)) (- -∑ x, F 0 x • (m x + (2 * ↑M)⁻¹ • c (emb (f + 1) (Sum.inl s)).2)) …
  --> t : Time
  --> ⊢ ∑ x, wave x ↑s * (starRingEnd ℂ) (wave x ↑t) * g (f / 2) x = ∑ n, g (f / 2) n * wave n ↑s * (starRingEnd ℂ) (wave n ↑t)
  · congr! 1; /-> x✝ : Freq;  a✝ : x✝ ∈ univ  ⊢ wave x✝ ↑s * (starRingEnd ℂ) (wave x✝ ↑t) * g (f / 2) x✝ = g (f / 2) x✝ * wave x✝ ↑s * (starRingEnd ℂ) (wave x✝ ↑t) -/ ring
  --> s : Time
  --> h1 : ∀ (n : Freq) (z : ℕ), m n * c z + c z * m n = (if z % 4 + 1 = (emb (f + 1) (Sum.inl s)).2 % 4 then g ((emb (f + 1) (Sum.inl s)).2 % 4 / 2) n else 0) • 1
  --> h2 : ∀ (n : Freq), (starRingEnd ℂ) (wave n 1) • ((m n + (2 * ↑M)⁻¹ • c (emb (f + 1) (Sum.inl s)).2) * B) = B * (m n - (2 * ↑M)⁻¹ • c (emb (f + 1) (Sum.inl s)).2)
  --> hp : ∀ (t : Time), prof t (emb (f + 1) (Sum.inl s)) = (∑ n, F (↑t) n) / ↑M
  --> w : Ward (emb (f + 1) (Sum.inl s)) (chron (kick B c)) (-∑ n, F 0 n • (m n + (2 * ↑M)⁻¹ • c (emb (f + 1) (Sum.inl s)).2)) (- -∑ x, F 0 x • (m x + (2 * ↑M)⁻¹ • c (emb (f + 1) (Sum.inl s)).2)) …
  --> j : Freq
  --> ⊢ ∑ x, wave j ↑x * (-1 / ↑M) * ∑ x_1, wave x_1 ↑s * (starRingEnd ℂ) (wave x_1 ↑x) * g (f / 2) x_1 = -(g (f / 2) j * wave j ↑s)
  · simp only [mul_sum, mul_assoc (wave _ s), mul_left_comm _ (wave _ s)]
    --> ⊢ ∑ x, ∑ x_1, wave x_1 ↑s * (wave j ↑x * (-1 / ↑M) * ((starRingEnd ℂ) (wave x_1 ↑x) * g (f / 2) x_1)) = -(g (f / 2) j * wave j ↑s)
    rw [sum_comm]; simp [← mul_sum, k]; /-> ⊢ wave j ↑s * (↑M * (-1 / ↑M * g (f / 2) j)) = -(g (f / 2) j * wave j ↑s) -/ field_simp
  --> n : Freq
  --> h1 : ∀ (n_1 : Freq) (z : ℕ), m n_1 * c z + c z * m n_1 = (if z % 4 + 1 = (emb (f + 1) (Sum.inr n)).2 % 4 then g ((emb (f + 1) (Sum.inr n)).2 % 4 / 2) n_1 else 0) • 1
  --> h2 : ∀ (n_1 : Freq), (starRingEnd ℂ) (wave n_1 1) • ((m n_1 + (2 * ↑M)⁻¹ • c (emb (f + 1) (Sum.inr n)).2) * B) = B * (m n_1 - (2 * ↑M)⁻¹ • c (emb (f + 1) (Sum.inr n)).2)
  --> hp : ∀ (t : Time), prof t (emb (f + 1) (Sum.inr n)) = (∑ n, F (↑t) n) / ↑M
  --> w : Ward (emb (f + 1) (Sum.inr n)) (chron (kick B c)) (-∑ n_1, F 0 n_1 • (m n_1 + (2 * ↑M)⁻¹ • c (emb (f + 1) (Sum.inr n)).2)) (- -∑ x, F 0 x • (m x + (2 * ↑M)⁻¹ • c (emb (f + 1) (Sum.inr n)).2)) …
  --> t : Time  ⊢ (starRingEnd ℂ) (wave n ↑t) * g (f / 2) n = g (f / 2) n * (starRingEnd ℂ) (wave n ↑t)
  · ring
  --> n : Freq
  --> h1 : ∀ (n_1 : Freq) (z : ℕ), m n_1 * c z + c z * m n_1 = (if z % 4 + 1 = (emb (f + 1) (Sum.inr n)).2 % 4 then g ((emb (f + 1) (Sum.inr n)).2 % 4 / 2) n_1 else 0) • 1
  --> h2 : ∀ (n_1 : Freq), (starRingEnd ℂ) (wave n_1 1) • ((m n_1 + (2 * ↑M)⁻¹ • c (emb (f + 1) (Sum.inr n)).2) * B) = B * (m n_1 - (2 * ↑M)⁻¹ • c (emb (f + 1) (Sum.inr n)).2)
  --> hp : ∀ (t : Time), prof t (emb (f + 1) (Sum.inr n)) = (∑ n, F (↑t) n) / ↑M
  --> w : Ward (emb (f + 1) (Sum.inr n)) (chron (kick B c)) (-∑ n_1, F 0 n_1 • (m n_1 + (2 * ↑M)⁻¹ • c (emb (f + 1) (Sum.inr n)).2)) (- -∑ x, F 0 x • (m x + (2 * ↑M)⁻¹ • c (emb (f + 1) (Sum.inr n)).2)) …
  --> j : Freq
  --> ⊢ ((-if n = j then ↑M * (-1 / ↑M * g (f / 2) n) else 0) + if n = j then -(g (f / 2) n * (1 + T n * g (f / 2) n)) else 0) = if n = j then -(g (f / 2) n * g (f / 2) j * T j) else 0
  · split_ifs with e <;> simp [e]; field_simp; /-> e : n = j  ⊢ g (f / 2) j * (1 + -(1 + g (f / 2) j * T j)) = -(g (f / 2) j ^ 2 * T j) -/ ring

theorem Free.moment (ν : Legs) (h1 : (ν 1).length = (ν 0).length) (h2 : (ν 3).length = (ν 2).length) :
    (push tr (chron fun t : Time => rot (t / M) (slice B c)) * Exp (-pairs (contact g T))) (lineUp ν) =
      ((lineUp ν).map (amp g)).prod * (moment₂ (g 0) (g 1) T ν * tr (B ^ M)) := by
  let q (f : ℕ) (t : Time) : Src × Src := ((t, f + 1), (t, f))
  have e := prod_expand (kick B c) (fun t => [q 0 t, q 2 t]) (-coupling) (fun s t e p hp l hl => by
    --> s t : Time;  e : s ≠ t;  p : Src × Src;  hp : p ∈ [q 0 s, q 2 s];  l : List Src
    --> hl : p.1 ∈ l ∨ p.2 ∈ l  ⊢ (kick B c t).fn l = 0
    have : (l.map (prof t)).prod = 0 := by
      simp at hp
      --> hp : p = q 0 s ∨ p = q 2 s
      rcases hl with hl | hl <;> refine List.prod_eq_zero (List.mem_map.2 ⟨_, hl, ?_⟩) <;> rcases hp with rfl | rfl <;> exact if_neg e.symm
    simp [kick, weyl_smul, this]) (List.nodup_reverse.2 (List.nodup_finRange M))
  --> e : (List.map (fun t => kick B c t + -↑coupling • dl [q 0 t, q 2 t] (kick B c t)) (List.finRange M).reverse).prod = ∑ S ∈ (List.finRange M).reverse.toFinset.powerset, (-↑coupling) ^ #S • dl (List.flatMap (fun t => [q 0 t, q 2 t]) (List.filter (fun x => decide (x ∈ S)) (List.finRange M).reverse)) (List.map (kick B c) (List.finRange M).reverse).prod
  simp only [List.map_reverse, ← List.ofFn_eq_map, ← Hub.Fock.chron.eq_1, List.toFinset_reverse, List.toFinset_finRange, powerset_univ] at e
  --> e : (chron fun t => …) = ∑ x, (-↑coupling) ^ #x • dl (List.flatMap (fun t => [q 0 t, q 2 t]) (List.filter (fun x_1 => decide (x_1 ∈ x)) (List.finRange M).reverse)) (chron (kick B c))
  have e1 : Exp (-pairs (contact g T)) = back (none, ·) (Exp (conts g T)) := .symm <| eq_Exp (by simp) fun x => by
    --> x : ℕ
    --> ⊢ (d x) ((back fun x => (none, x)) (conts g T).Exp) = (d x) (-pairs (contact g T)) * (back fun x => (none, x)) (conts g T).Exp
    refine (congrArg (back _) (d_Exp _)).trans ((map_mul ..).trans (congrArg (· * _) ?_))
    --> ⊢ (back fun x => (none, x)) ((d ((fun x => (none, x)) x)) (conts g T)) = (d x) (-pairs (contact g T))
    ext (_ | ⟨_, _ | _⟩) <;> simp [conts, cont, pairs, neg_ite]
  have e2 (t : Time) : rot (t / M) (slice B c) = back (none, ·) (kick B c t + (-coupling : ℂ) • dl [q 0 t, q 2 t] (kick B c t)) := by
    ext; rw [back_apply]; simp [-Complex.coe_smul, rot, slice, kick, dl, weyl_smul, ← weyl_map (v := c) Prod.snd, Function.comp_def, q, mul_sub]
    --> x✝ : List ℕ
    --> ⊢ (List.map (fun x => Complex.exp (↑↑t / ↑M * rate x)) x✝).prod • (-1 / ↑M) ^ x✝.length • (B * weyl c x✝ - ↑coupling • (B * weyl c (1 :: 0 :: 3 :: 2 :: x✝))) = (List.map (fun x => prof t (none, x)) x✝).prod • (B * weyl c x✝) + -(↑coupling • (prof t (some t, 1) * (prof t (some t, 0) * (prof t (some t, 3) * (prof t (some t, 2) * (List.map (fun x => prof t (none, x)) x✝).prod)))) • (B * weyl c (1 :: 0 :: 3 :: 2 :: x✝)))
    simp [prof]; /-> ⊢ … • (-1 / ↑M) ^ x✝.length • (B * weyl c x✝ - coupling • …) = ((List.map (fun x => Complex.exp (↑↑t / ↑M * rate x)) x✝).prod * (-1 / ↑M) ^ x✝.length) • (B * weyl c x✝) + -(coupling • ((List.map (fun x => Complex.exp (↑↑t / ↑M * rate x)) x✝).prod * (-1 / ↑M) ^ x✝.length) • …) -/ module
  have e3 (p) (f : G Src R) : push tr (dl p f) = dl p (push tr f) := rfl
  have e4 : tw (if ·.1 = none then 1 else 0) (conts g T) = conts g T := by
    ext (_ | ⟨_, _ | ⟨_, _ | _⟩⟩) <;> simp [conts, cont]; clear * -; /-> head✝¹ head✝ : Src  ⊢ (if head✝¹.1 = none ∧ head✝ = (none, mt head✝¹.2) then -if head✝.1 = none then if head✝¹.1 = none then contact g T head✝¹.2 else 0 else 0 else 0) = if head✝¹.1 = none ∧ head✝ = (none, mt head✝¹.2) then -contact g T head✝¹.2 else 0 -/ grind
  simp only [e1, e2]
  --> ⊢ ((push tr) (chron fun t => (back fun x => (none, x)) (kick B c t + -↑coupling • dl [q 0 t, q 2 t] (kick B c t))) * (back fun x => (none, x)) (conts g T).Exp).fn (lineUp ν) = …
  erw [← Fock.map_chron (back _).toMonoidHom, e]
  --> ⊢ ((push tr) (↑(back fun x => (none, x)).toRingHom (∑ x, (-↑coupling) ^ #x • dl (List.flatMap (fun t => [q 0 t, q 2 t]) (List.filter (fun x_1 => decide (x_1 ∈ x)) (List.finRange M).reverse)) (chron (kick B c)))) * …).fn (lineUp ν) = …
  change (back _ (push tr _) * back _ _ : Ser) _ = _
  --> ⊢ ((back fun x => (none, x)) ((push tr) …) * …).fn (lineUp ν) = …
  rw [← map_mul, back_apply, map_sum, sum_mul, G.sum_apply, moment₂, sum_mul, mul_sum]
  --> ⊢ ∑ i, ((push tr) ((-↑coupling) ^ #i • dl (List.flatMap (fun t => [q 0 t, q 2 t]) (List.filter (fun x => decide (x ∈ i)) (List.finRange M).reverse)) (chron (kick B c))) * (conts g T).Exp).fn (List.map (fun x => (none, x)) (lineUp ν)) = ∑ i, (List.map (amp g) (lineUp ν)).prod * ((-↑coupling) ^ #i * border (g 0) T i (ν 0) (ν 1) * border (g 1) T i (ν 2) (ν 3) * tr (B ^ M))
  refine sum_congr rfl fun S _ => ?_
  --> S : Finset Time;  x✝ : S ∈ univ
  --> ⊢ ((push tr) ((-↑coupling) ^ #S • dl (List.flatMap (fun t => [q 0 t, q 2 t]) (List.filter (fun x => decide (x ∈ S)) (List.finRange M).reverse)) (chron (kick B c))) * (conts g T).Exp).fn … = (List.map (amp g) (lineUp ν)).prod * ((-↑coupling) ^ #S * border (g 0) T S (ν 0) (ν 1) * border (g 1) T S (ν 2) (ν 3) * tr (B ^ M))
  have hn := (List.nodup_reverse.2 (List.nodup_finRange M)).filter (· ∈ S)
  --> hn : (List.filter (fun x => decide (x ∈ S)) (List.finRange M).reverse).Nodup
  have hS : ((List.finRange M).reverse.filter (· ∈ S)).toFinset = S := by simp
  generalize List.filter _ _ = L at *
  --> L : List Time;  hn : L.Nodup;  hS : L.toFinset = S
  --> ⊢ ((push tr) ((-↑coupling) ^ #S • dl (List.flatMap (fun t => [q 0 t, q 2 t]) L) (chron (kick B c))) * (conts g T).Exp).fn … = …
  rw [map_smul, smul_mul_assoc, e3, ← dl_right, ← hS, Graph.wick_border _ _ hn, Graph.wick_border _ _ hn, G.smul_apply, dl]
  swap
  --> ⊢ ∀ p ∈ List.flatMap (fun t => [q 0 t, q 2 t]) L, Dead p (conts g T).Exp
  · refine List.forall_mem_flatMap.2 fun s _ p hp l hl => ?_
    --> s : Time;  x✝ : s ∈ L;  p : Src × Src;  hp : p ∈ [q 0 s, q 2 s];  l : List Src
    --> hl : p.1 ∈ l ∨ p.2 ∈ l  ⊢ (conts g T).Exp.fn l = 0
    rw [← e4, ← tw_Exp]; refine mul_eq_zero_of_left (List.prod_eq_zero ?_) _
    --> ⊢ 0 ∈ List.map (fun x => if x.1 = none then 1 else 0) l
    simp at hp
    --> hp : p = q 0 s ∨ p = q 2 s
    rcases hl with hl | hl <;> refine List.mem_map.2 ⟨_, hl, ?_⟩ <;> rcases hp with rfl | rfl <;> rfl
  have sk : Skew (push tr (chron (kick B c)) * Exp (conts g T)).fn := by
    have : Skew (chron (kick B c)).fn := by
      refine List.prod_induction (fun f : G Src R => Skew f) (fun _ _ => skew_mul) (by rintro (_ | _) <;> simp) ?_
      --> ⊢ ∀ x ∈ (List.ofFn (kick B c)).reverse, Skew x.fn
      simp [kick]; exact fun t l x y r => by
        --> t : Fin M;  l : List Src;  x y : Src;  r : List Src
        --> ⊢ (C B * { fn := weyl fun x => prof t x • c x.2 }).fn (l ++ x :: y :: r) = -(C B * { fn := weyl fun x => prof t x • c x.2 }).fn (l ++ y :: x :: r)
        simp [weyl_smul, weyl_skew (v := fun x : Src => c x.2) (fun _ _ => h.anti _ _) l x, mul_left_comm]
    refine skew_mul (fun l x y r => by simp [this l x]) (skew_Exp (conts_ev g T) ?_)
    --> ⊢ Skew (conts g T).fn
    rintro (_ | ⟨_, _ | ⟨_, _ | _⟩⟩) ⟨s, x⟩ ⟨t, y⟩ (_ | _) <;> simp [conts, cont]
    --> s : Option Time;  x : ℕ;  t : Option Time;  y : ℕ
    --> ⊢ (if s = none ∧ t = none ∧ y = mt x then -contact g T x else 0) = -if t = none ∧ s = none ∧ x = mt y then -contact g T y else 0
    clear * -; have := mt_mt; have := @contact_mt g T; /-> this✝ : ∀ (x : ℕ), mt (mt x) = x;  this : ∀ (x : ℕ), contact g T (mt x) = -contact g T x -/ grind
  choose r r1 r2 r3 using h.gauss T ht (.inl rfl)
  --> r : Time ⊕ Freq → Src → ℂ
  --> r1 : ∀ (b : Time ⊕ Freq), Gauss (emb (0 + 1) b) ((push tr) (chron (kick B c)) * (conts g T).Exp) (r b)
  --> r2 : ∀ (b : Time ⊕ Freq) (z : Src), z.2 % 4 ≠ 0 → r b z = 0
  --> r3 : ∀ (b : Time ⊕ Freq), have ρ := fun x => x.1.elim (amp g x.2) 1; ∀ (a : Time ⊕ Freq), r b (emb 0 a) = ρ (emb (0 + 1) b) * ρ (emb 0 a) * borderMat (g (0 / 2)) T id id id b a
  --> ⊢ (long)
  choose s s1 s2 s3 using h.gauss T ht (.inr rfl)
  --> s : Time ⊕ Freq → Src → ℂ
  --> s1 : ∀ (b : Time ⊕ Freq), Gauss (emb (2 + 1) b) ((push tr) (chron (kick B c)) * (conts g T).Exp) (s b)
  --> s2 : ∀ (b : Time ⊕ Freq) (z : Src), z.2 % 4 ≠ 2 → s b z = 0
  --> s3 : ∀ (b : Time ⊕ Freq), have ρ := fun x => x.1.elim (amp g x.2) 1; ∀ (a : Time ⊕ Freq), s b (emb 2 a) = ρ (emb (2 + 1) b) * ρ (emb 2 a) * borderMat (g (2 / 2)) T id id id b a
  --> ⊢ (long)
  have em (f b) : (emb f b).2 % 4 = f % 4 := by cases b <;> simp [emb, leg_mod]
  let μ i := L.map Sum.inl ++ (ν i).map Sum.inr
  have w := gauss_wick (l := []) (z := tr (B ^ M)) (s := μ 3) (t := μ 2) sk _ _ s (fun x => x.1.elim (amp g x.2) 1) _ s1
    (fun _ _ => s2 _ _ (by simp [em])) s3 (by simp) (by simp) (by
      --> ⊢ ((push tr) (chron (kick B c)) * (conts g T).Exp).fn [] = (List.map (fun x => x.1.elim (amp g x.2) 1) []).prod * tr (B ^ M)
      have (k) (U : Fin k → G Src R) : chron U [] = chron (U · []) := by induction k <;> simp [Fock.chron_zero, Fock.chron_succ, *]
      simp [this, kick, weyl, Fock.chron_const])
  --> w : (μ 3).length = (μ 2).length → ((push tr) (chron (kick B c)) * (conts g T).Exp).fn (flat ((List.map (emb (2 + 1)) (μ 3)).zip (List.map (emb 2) (μ 2))) []) = (List.map (fun x => x.1.elim (amp g x.2) 1) (flat ((List.map (emb (2 + 1)) (μ 3)).zip (List.map (emb 2) (μ 2))) [])).prod * (Graph.wick (borderMat (g (2 / 2)) T id id id) (μ 3) (μ 2) * tr (B ^ M))
  --> ⊢ (long)
  replace w := gauss_wick (s := μ 1) (t := μ 0) sk _ _ r _ _ r1 (fun _ _ => r2 _ _ (by simp [em])) r3
    (fun b x hx => r2 _ _ (by
      --> b : Time ⊕ Freq;  x : Src
      --> hx : x ∈ flat ((List.map (emb (2 + 1)) (μ 3)).zip (List.map (emb 2) (μ 2))) []  ⊢ x.2 % 4 ≠ 0
      rw [List.zip_map] at hx; revert hx
      --> ⊢ x ∈ flat (List.map (Prod.map (emb (2 + 1)) (emb 2)) ((μ 3).zip (μ 2))) [] → x.2 % 4 ≠ 0
      induction (μ 3).zip (μ 2) <;> simp +contextual [or_imp, em]; /-> head✝ : (Time ⊕ Freq) × (Time ⊕ Freq);  tail✝ : List ((Time ⊕ Freq) × (Time ⊕ Freq));  tail_ih✝ : x ∈ flat (List.map (Prod.map (emb (2 + 1)) (emb 2)) tail✝) [] → x.2 % 4 ≠ 0  ⊢ x ∈ flat (List.map (Prod.map (emb 3) (emb 2)) tail✝) [] → ¬x.2 % 4 = 0 -/ assumption))
    (by simp [length_flat]) (w (by simpa [μ])) (by simpa [μ])
  --> w : … (flat ((List.map (emb (0 + 1)) (μ 1)).zip (List.map (emb 0) (μ 0))) …) = (List.map (fun x => x.1.elim (amp g x.2) 1) (flat ((List.map (emb (0 + 1)) (μ 1)).zip (List.map (emb 0) (μ 0))) …)).prod * (Graph.wick (borderMat (g (0 / 2)) T id id id) (μ 1) (μ 0) * …)
  --> ⊢ (long)
  have z (f i j) : ((μ i).map (emb (f + 1))).zip ((μ j).map (emb f)) =
      L.map (q f) ++ (((ν i).map (leg (f + 1))).zip ((ν j).map (leg f))).map (.map (none, ·) (none, ·)) := by
    simp [μ, List.zip_append, List.zip_map', ← List.zip_map, emb, q, Function.comp_def]
  simp only [z, lineUp, ← flat_append] at w ⊢
  simp only [map_flat, ← flat_append, List.map_nil]
  rw [(sk.perm ?_).trans w]
  · have (p : List (Src × Src)) (ρ : Src → ℂ) : ((flat p []).map ρ).prod = (p.map fun p => ρ p.1 * ρ p.2).prod := by
      clear * -; induction p <;> simp [mul_assoc, *, -List.prod_map_mul]
    have k (p) : ((flat p []).map (amp g)).prod = (p.map fun p => amp g p.1 * amp g p.2).prod := by
      clear * -; induction p <;> simp [mul_assoc, *, -List.prod_map_mul]
    rw [this, ← List.map_nil (f := amp g), ← map_flat, k]
    simp [Function.comp_def, q, μ]; ring
  · clear * -; rw [List.perm_iff_count]; intro p
    --> p : Src × Src  ⊢ (long)
    induction L <;> simp [List.count_cons] at *; /-> head✝ : Time  ⊢ (long) -/ omega

end
end Hub.ED
end

section -- Hub.Fock.Locality
/-! A Trotter error that is extensive in the logarithm. -/

namespace Hub.Fock
noncomputable section
open Finset NormedSpace

section
variable {𝔸 ι : Type} [NormedRing 𝔸] [NormOneClass 𝔸] {g : ι → 𝔸} {X Y G : 𝔸} {a b a' b' : ℝ}

/-- Behaves like the `ℓ¹` norm of a polynomial in the generators `g`. -/
def Loc (g : ι → 𝔸) (X : 𝔸) (b : ℝ) : Prop := ∀ u : 𝔸ˣ, (∀ i, ‖u * g i * u⁻¹‖ ≤ 2) → ‖u * X * u⁻¹‖ ≤ b

theorem Loc.gen (i : ι) : Loc g (g i) 2 := fun _ h => h i

theorem Loc.zero : Loc g 0 0 := by simp [Loc]

theorem Loc.one : Loc g 1 1 := by simp [Loc]

theorem Loc.mono (h : Loc g X a) (e : Y = X) (l : a ≤ b) : Loc g Y b := fun u hu => e ▸ (h u hu).trans l

theorem Loc.neg (h : Loc g X a) : Loc g (-X) a := by simpa [Loc] using h

theorem Loc.add (h : Loc g X a) (h' : Loc g Y b) : Loc g (X + Y) (a + b) := fun u hu => by
  --> ⊢ ‖↑u * (X + Y) * ↑u⁻¹‖ ≤ a + b
  rw [mul_add, add_mul]; /-> ⊢ ‖↑u * X * ↑u⁻¹ + ↑u * Y * ↑u⁻¹‖ ≤ a + b -/ exact norm_add_le_of_le (h u hu) (h' u hu)

theorem Loc.mul (h : Loc g X a) (h' : Loc g Y b) : Loc g (X * Y) (a * b) := fun u hu => by
  --> ⊢ ‖↑u * (X * Y) * ↑u⁻¹‖ ≤ a * b
  simpa [mul_assoc] using norm_mul_le_of_le (h u hu) (h' u hu)

theorem Loc.smul [NormedAlgebra ℂ 𝔸] (c : ℂ) (h : Loc g X a) : Loc g (c • X) (‖c‖ * a) := fun u hu => by
  --> ⊢ ‖↑u * c • X * ↑u⁻¹‖ ≤ ‖c‖ * a
  grw [← h u hu]; /-> ⊢ ‖↑u * c • X * ↑u⁻¹‖ ≤ ‖c‖ * ‖↑u * X * ↑u⁻¹‖ -/ simp [norm_smul]

theorem Loc.sum {κ : Type} [Fintype κ] {X : κ → 𝔸} {a : κ → ℝ} (h : ∀ k, Loc g (X k) (a k)) :
    Loc g (∑ k, X k) (∑ k, a k) := fun u hu => by
  --> ⊢ ‖(↑u * ∑ k, X k) * ↑u⁻¹‖ ≤ ∑ k, a k
  rw [mul_sum, sum_mul]; /-> ⊢ ‖∑ i, ↑u * X i * ↑u⁻¹‖ ≤ ∑ k, a k -/ exact norm_sum_le_of_le _ fun k _ => h k u hu

theorem Loc.swap (h : Loc g (X - Y) a) : Loc g (Y - X) a := by simpa using h.neg

theorem Loc.leibniz (h1 : Loc g X a) (h2 : Loc g Y b) (h3 : Loc g (X * G - G * X) a') (h4 : Loc g (Y * G - G * Y) b') :
    Loc g (X * Y * G - G * (X * Y)) (a' * b + a * b') := ((h3.mul h2).add (h1.mul h4)).mono (by noncomm_ring) le_rfl

variable [NormedAlgebra ℝ 𝔸] [CompleteSpace 𝔸] [Fintype ι]

theorem exp_smul_mul (G : 𝔸) (s t : ℝ) : exp (s • G) * exp (t • G) = exp ((s + t) • G) := by
  let _ := NormedAlgebra.restrictScalars ℚ ℝ 𝔸
  rw [add_smul, exp_add_of_commute (((Commute.refl G).smul_left s).smul_right t)]

def flow (G : 𝔸) (t : ℝ) : 𝔸ˣ := ⟨exp (t • G), exp (t • -G), by simpa using exp_smul_mul G t (-t),
  by simpa using exp_smul_mul G (-t) t⟩

theorem flow_deriv (u : 𝔸ˣ) (G X : 𝔸) (t : ℝ) : HasDerivAt (fun t => ↑(u * flow G t) * X * ↑(u * flow G t)⁻¹)
    (↑(u * flow G t) * (G * X - X * G) * ↑(u * flow G t)⁻¹) t := by
  refine ((((hasDerivAt_exp_smul_const G t).const_mul u.val).mul_const X).mul
    ((hasDerivAt_exp_smul_const' (-G) t).mul_const u⁻¹.val)).congr_deriv ?_
  --> ⊢ ↑u * (exp (t • G) * G) * X * (exp (t • -G) * ↑u⁻¹) + ↑u * exp (t • G) * X * (-G * exp (t • -G) * ↑u⁻¹) = ↑(u * flow G t) * (G * X - X * G) * ↑(u * flow G t)⁻¹
  simp [flow, mul_add, add_mul, mul_assoc, sub_eq_add_neg]

theorem flow_tame (u : 𝔸ˣ) (ha : 0 ≤ a) (hu : ∀ i, ‖u * g i * u⁻¹‖ ≤ a) (hG : ∀ i, Loc g (G * g i - g i * G) 99) {s : ℝ}
    (h0 : 0 ≤ s) (h1 : a + s * 100 ≤ 2) : ∀ i, ‖↑(u * flow G s) * g i * ↑(u * flow G s)⁻¹‖ ≤ a + s * 100 := by
  have d (t : ℝ) := (hasDerivAt_pi (φ := fun t i => ↑(u * flow G t) * g i * ↑(u * flow G t)⁻¹)).2
    fun i => flow_deriv u G (g i) t
  --> d : ∀ (t : ℝ), HasDerivAt (fun t i => ↑(u * flow G t) * g i * ↑(u * flow G t)⁻¹) (fun i => ↑(u * flow G t) * (G * g i - g i * G) * ↑(u * flow G t)⁻¹) t
  rw [← pi_norm_le_iff_of_nonneg (by positivity)]
  --> ⊢ ‖fun i => ↑(u * flow G s) * g i * ↑(u * flow G s)⁻¹‖ ≤ a + s * 100
  refine image_norm_le_of_norm_deriv_right_lt_deriv_boundary (HasDerivAt.continuousOn fun t _ => d t)
    (fun t _ => (d t).hasDerivWithinAt) ?_ (fun t => (hasDerivAt_mul_const 100).const_add a) (fun t ht e => ?_) ⟨h0, le_rfl⟩
  --> ⊢ ‖fun i => ↑(u * flow G 0) * g i * ↑(u * flow G 0)⁻¹‖ ≤ a + 0 * 100
  · simpa [flow, pi_norm_le_iff_of_nonneg ha]
  --> t : ℝ;  ht : t ∈ Set.Ico 0 s;  e : ‖fun i => ↑(u * flow G t) * g i * ↑(u * flow G t)⁻¹‖ = a + t * 100
  --> ⊢ ‖fun i => ↑(u * flow G t) * (G * g i - g i * G) * ↑(u * flow G t)⁻¹‖ < 100
  · refine lt_of_le_of_lt ((pi_norm_le_iff_of_nonneg (by norm_num)).2 fun i => hG i _ ?_) (by norm_num)
    --> i : ι  ⊢ ∀ (i : ι), ‖↑(u * flow G t) * g i * ↑(u * flow G t)⁻¹‖ ≤ 2
    rw [← pi_norm_le_iff_of_nonneg zero_le_two, e]; /-> ⊢ a + t * 100 ≤ 2 -/ linarith [ht.2]

theorem norm_exp_three {C s : ℝ} (hg : ∀ i, ‖g i‖ ≤ 1) (hX : ∀ i, Loc g (X * g i - g i * X) 99)
    (hY : ∀ i, Loc g (Y * g i - g i * Y) 99) (hC : Loc g (Y * G - G * Y) C) (e : G = -(X + Y)) (C0 : 0 ≤ C) (h0 : 0 ≤ s)
    (h1 : s ≤ 1 / 200) : ‖exp (s • X) * exp (s • Y) * exp (s • G)‖ ≤ Real.exp (C * s * s) := by
  have d (t : ℝ) : HasDerivAt (fun t : ℝ => exp (t • X) * exp (t • Y) * exp (t • G))
      ((↑(flow X t * flow Y t) * G * ↑(flow X t * flow Y t)⁻¹ - ↑(flow X t * flow Y 0) * G * ↑(flow X t * flow Y 0)⁻¹) *
        (flow X t * flow Y t * flow G t)) t := by
    refine (((hasDerivAt_exp_smul_const X t).fun_mul (hasDerivAt_exp_smul_const' Y t)).mul
      (hasDerivAt_exp_smul_const' G t)).congr_deriv ?_
    --> ⊢ (exp (t • X) * X * exp (t • Y) + exp (t • X) * (Y * exp (t • Y))) * exp (t • G) + exp (t • X) * exp (t • Y) * (G * exp (t • G)) = … * …
    rw [show flow Y 0 = 1 by ext; /-> ⊢ ↑(flow Y 0) = ↑1 -/ simp [flow]]
    --> ⊢ … = (… - ↑(flow X t * 1) * G * ↑(flow X t * 1)⁻¹) * …
    have (X : 𝔸) : exp (t • X) = flow X t := rfl
    simp only [this]; simp [sub_mul, mul_assoc, e]; /-> ⊢ (↑(flow X t) * (X * ↑(flow Y t)) + ↑(flow X t) * (Y * ↑(flow Y t))) * ↑(flow (-Y + -X) t) + ↑(flow X t) * (↑(flow Y t) * ((-Y + -X) * ↑(flow (-Y + -X) t))) = ↑(flow X t) * (↑(flow Y t) * ((-Y + -X) * ↑(flow (-Y + -X) t))) - ↑(flow X t) * ((-Y + -X) * (↑(flow Y t) * ↑(flow (-Y + -X) t))) -/ noncomm_ring
  refine (norm_le_gronwallBound_of_norm_deriv_right_le (δ := 1) (K := C * s) (ε := 0)
    (HasDerivAt.continuousOn fun t _ => d t) (fun t _ => (d t).hasDerivWithinAt) (by simp) (fun t ⟨t0, t1⟩ => ?_) s
    ⟨h0, le_rfl⟩).trans (by simp [gronwallBound_ε0])
  --> t : ℝ;  x✝ : t ∈ Set.Ico 0 s;  t0 : 0 ≤ t;  t1 : t < s
  --> ⊢ ‖(↑(flow X t * flow Y t) * G * ↑(flow X t * flow Y t)⁻¹ - ↑(flow X t * flow Y 0) * G * ↑(flow X t * flow Y 0)⁻¹) * (↑(flow X t) * ↑(flow Y t) * ↑(flow G t))‖ ≤ C * s * ‖exp (t • X) * exp (t • Y) * exp (t • G)‖ + 0
  rw [add_zero]
  --> ⊢ ‖(↑(flow X t * flow Y t) * G * ↑(flow X t * flow Y t)⁻¹ - ↑(flow X t * flow Y 0) * G * ↑(flow X t * flow Y 0)⁻¹) * (↑(flow X t) * ↑(flow Y t) * ↑(flow G t))‖ ≤ C * s * ‖exp (t • X) * exp (t • Y) * exp (t • G)‖
  refine norm_mul_le_of_le ((norm_image_sub_le_of_norm_deriv_le_segment' (C := C)
    (fun r _ => (flow_deriv (flow X t) Y G r).hasDerivWithinAt) (fun r ⟨r0, r1⟩ => hC _ fun i => ?_) t
    ⟨t0, le_rfl⟩).trans (by nlinarith)) le_rfl
  --> r : ℝ;  x✝ : r ∈ Set.Ico 0 t;  r0 : 0 ≤ r;  r1 : r < t;  i : ι
  --> ⊢ ‖↑(flow X t * flow Y r) * g i * ↑(flow X t * flow Y r)⁻¹‖ ≤ 2
  have := flow_tame 1 zero_le_one (by simpa) hX t0 (by linarith)
  --> this : ∀ (i : ι), ‖↑(1 * flow X t) * g i * ↑(1 * flow X t)⁻¹‖ ≤ 1 + t * 100
  rw [one_mul] at this
  --> this : ∀ (i : ι), ‖↑(flow X t) * g i * ↑(flow X t)⁻¹‖ ≤ 1 + t * 100
  exact (flow_tame _ (by positivity) this hY r0 (by linarith) i).trans (by linarith)

end

open Matrix
open scoped Matrix.Norms.L2Operator MatrixOrder ComplexOrder

variable {n : Type} [Fintype n] [DecidableEq n] {P Q R : Matrix n n ℂ} {δ : ℝ}

theorem exists_star_mul (h : 0 ≤ P) : ∃ X, P = star X * X := by
  have h := h.posSemidef
  --> h : P.PosSemidef
  refine ⟨diagonal (fun i => (√(h.1.eigenvalues i) : ℂ)) * star h.1.eigenvectorUnitary.1, h.1.spectral_theorem.trans ?_⟩
  --> ⊢ ((Unitary.conjStarAlgAut ℂ (Matrix n n ℂ)) ⋯.eigenvectorUnitary) (diagonal (RCLike.ofReal ∘ ⋯.eigenvalues)) = star ((diagonal fun i => ↑√(⋯.eigenvalues i)) * star ↑⋯.eigenvectorUnitary) * ((diagonal fun i => ↑√(⋯.eigenvalues i)) * star ↑⋯.eigenvectorUnitary)
  rw [star_mul, star_star, ← mul_assoc, mul_assoc _ (star _), star_eq_conjTranspose, diagonal_conjTranspose, diagonal_mul_diagonal]
  --> ⊢ … = (↑⋯.eigenvectorUnitary * diagonal fun i => star (fun i => ↑√(⋯.eigenvalues i)) i * ↑√(⋯.eigenvalues i)) * star ↑⋯.eigenvectorUnitary
  simp [-Complex.ofReal_mul, ← Complex.ofReal_mul, h.eigenvalues_nonneg, Function.comp_def]

theorem conj_le (h : P ≤ Q) (X : Matrix n n ℂ) : X * P * Xᴴ ≤ X * Q * Xᴴ := by
  rw [le_iff, ← sub_mul, ← mul_sub]; /-> ⊢ (X * (Q - P) * Xᴴ).PosSemidef -/ exact h.mul_mul_conjTranspose_same X

theorem trace_pow_mono (hP : 0 ≤ P) (h : P ≤ Q) (m : ℕ) : (P ^ m).trace.re ≤ (Q ^ m).trace.re := by
  obtain ⟨X, e⟩ := exists_star_mul (sub_nonneg.2 h)
  --> X : Matrix n n ℂ;  e : Q - P = star X * X
  let τ := (Complex.reLm.comp (traceLinearMap n ℝ ℂ)).toContinuousLinearMap
  have d (t : ℝ) := τ.hasFDerivAt.comp_hasDerivAt t ((((hasDerivAt_id' t).smul_const (Q - P)).const_add P).fun_pow' m)
  --> d : ∀ (t : ℝ), HasDerivAt (⇑τ ∘ fun x => (P + x • (Q - P)) ^ m) (τ (∑ i ∈ range m, (P + t • (Q - P)) ^ (m.pred - i) * 1 • (Q - P) * (P + t • (Q - P)) ^ i)) t
  obtain ⟨t, ht, h1⟩ := exists_hasDerivAt_eq_slope _ _ zero_lt_one (HasDerivAt.continuousOn fun t _ => d t) fun t _ => d t
  --> t : ℝ;  ht : t ∈ Set.Ioo 0 1
  --> h1 : τ (∑ i ∈ range m, (P + t • (Q - P)) ^ (m.pred - i) * 1 • (Q - P) * (P + t • (Q - P)) ^ i) = ((⇑τ ∘ fun x => (P + x • (Q - P)) ^ m) 1 - (⇑τ ∘ fun x => (P + x • (Q - P)) ^ m) 0) / (1 - 0)
  suffices 0 ≤ (τ ((P + (1 : ℝ) • (Q - P)) ^ m) - τ ((P + (0 : ℝ) • (Q - P)) ^ m)) / (1 - 0) by simpa [τ]
  refine le_of_le_of_eq ?_ h1
  --> ⊢ 0 ≤ τ (∑ i ∈ range m, (P + t • (Q - P)) ^ (m.pred - i) * 1 • (Q - P) * (P + t • (Q - P)) ^ i)
  rw [map_sum, one_smul]
  --> ⊢ 0 ≤ ∑ x ∈ range m, τ ((P + t • (Q - P)) ^ (m.pred - x) * (Q - P) * (P + t • (Q - P)) ^ x)
  refine sum_nonneg fun i _ => (Complex.nonneg_iff.1 (?_ : (0 : ℂ) ≤ trace _)).1
  --> i : ℕ;  x✝ : i ∈ range m
  --> ⊢ 0 ≤ ((P + t • (Q - P)) ^ (m.pred - i) * (Q - P) * (P + t • (Q - P)) ^ i).trace
  have := hP.posSemidef.add (h.smul ht.1.le)
  --> this : (P + t • (Q - P)).PosSemidef
  generalize P + t • (Q - P) = Y at this ⊢
  --> Y : Matrix n n ℂ;  this : Y.PosSemidef  ⊢ 0 ≤ (Y ^ (m.pred - i) * (Q - P) * Y ^ i).trace
  rw [trace_mul_cycle, ← pow_add, e, ← mul_assoc, trace_mul_cycle]
  --> ⊢ 0 ≤ (X * Y ^ (i + (m.pred - i)) * star X).trace
  exact ((this.pow _).mul_mul_conjTranspose_same X).trace_nonneg

def trPow (P : Matrix n n ℂ) : ℝ := ‖(P ^ M).trace‖

theorem trPow_comm (P Q : Matrix n n ℂ) : trPow (P * Q) = trPow (Q * P) := by
  unfold trPow
  --> ⊢ ‖((P * Q) ^ M).trace‖ = ‖((Q * P) ^ M).trace‖
  cases M with
  --> ⊢ ‖((P * Q) ^ 0).trace‖ = ‖((Q * P) ^ 0).trace‖
  | zero => rfl
  --> m : ℕ  ⊢ ‖((P * Q) ^ (m + 1)).trace‖ = ‖((Q * P) ^ (m + 1)).trace‖
  | succ m => rw [pow_succ, ← mul_assoc, mul_pow_mul, trace_mul_cycle, pow_succ']

def Near (δ : ℝ) (P Q : Matrix n n ℂ) : Prop := 0 ≤ P ∧ 0 ≤ Q ∧ P ≤ Real.exp δ • Q ∧ Q ≤ Real.exp δ • P

theorem Near.conj (h : Near δ P Q) (X : Matrix n n ℂ) : Near δ (X * P * Xᴴ) (X * Q * Xᴴ) := by
  simp only [Near, ← smul_mul_assoc _ (X * _), ← mul_smul_comm _ X]
  --> ⊢ 0 ≤ X * P * Xᴴ ∧ 0 ≤ X * Q * Xᴴ ∧ X * P * Xᴴ ≤ X * Real.exp δ • Q * Xᴴ ∧ X * Q * Xᴴ ≤ X * Real.exp δ • P * Xᴴ
  exact ⟨by simpa using conj_le h.1 X, by simpa using conj_le h.2.1 X, conj_le h.2.2.1 X, conj_le h.2.2.2 X⟩

theorem Near.log (h : Near δ P Q) (hδ : 0 ≤ δ) : ∃ r : ℝ, |r| ≤ M * δ ∧ trPow P = Real.exp r * trPow Q := by
  have key {P Q : Matrix n n ℂ} (hP : 0 ≤ P) (h : P ≤ Real.exp δ • Q) :
      ‖(P ^ M).trace‖ ≤ Real.exp (M * δ) * ‖(Q ^ M).trace‖ := by
    grw [← Complex.re_eq_norm.2 (hP.posSemidef.pow M).trace_nonneg, trace_pow_mono hP h, Complex.re_le_norm]
    --> ⊢ ‖((Real.exp δ • Q) ^ M).trace‖ ≤ Real.exp (↑M * δ) * ‖(Q ^ M).trace‖
    simp [smul_pow, Real.exp_nat_mul]
  have h1 := key h.1 h.2.2.1
  --> h1 : ‖(P ^ M).trace‖ ≤ Real.exp (↑M * δ) * ‖(Q ^ M).trace‖
  have h2 := key h.2.1 h.2.2.2
  --> h2 : ‖(Q ^ M).trace‖ ≤ Real.exp (↑M * δ) * ‖(P ^ M).trace‖
  unfold trPow
  --> ⊢ ∃ r, |r| ≤ ↑M * δ ∧ ‖(P ^ M).trace‖ = Real.exp r * ‖(Q ^ M).trace‖
  rcases eq_or_ne (P ^ M).trace 0 with a | a
  --> a : (P ^ M).trace = 0
  · exact ⟨0, by simp; positivity, by simp_all⟩
  --> a : (P ^ M).trace ≠ 0
  have b : (Q ^ M).trace ≠ 0 := fun b => by simp_all
  replace h1 := Real.log_le_log (by positivity) h1
  --> h1 : Real.log ‖(P ^ M).trace‖ ≤ Real.log (Real.exp (↑M * δ) * ‖(Q ^ M).trace‖)
  replace h2 := Real.log_le_log (by positivity) h2
  --> h2 : Real.log ‖(Q ^ M).trace‖ ≤ Real.log (Real.exp (↑M * δ) * ‖(P ^ M).trace‖)
  refine ⟨Real.log ‖(P ^ M).trace‖ - Real.log ‖(Q ^ M).trace‖, ?_, by simp [Real.exp_sub, Real.exp_log, a, b]⟩
  --> ⊢ |Real.log ‖(P ^ M).trace‖ - Real.log ‖(Q ^ M).trace‖| ≤ ↑M * δ
  simpa [Real.log_mul, a, b, abs_sub_le_iff] using And.intro h1 h2

theorem Near.log_mul (h : Near δ P Q) (hδ : 0 ≤ δ) (hR : 0 ≤ R) : ∃ r : ℝ, |r| ≤ M * δ ∧ trPow (R * P) = Real.exp r * trPow (R * Q) := by
  obtain ⟨X, rfl⟩ := exists_star_mul hR
  --> X : Matrix n n ℂ;  hR : 0 ≤ star X * X
  --> ⊢ ∃ r, |r| ≤ ↑M * δ ∧ trPow (star X * X * P) = Real.exp r * trPow (star X * X * Q)
  simp only [mul_assoc, trPow_comm (star X)]
  --> ⊢ ∃ r, |r| ≤ ↑M * δ ∧ trPow (X * (P * star X)) = Real.exp r * trPow (X * (Q * star X))
  simp only [← mul_assoc]
  --> ⊢ ∃ r, |r| ≤ ↑M * δ ∧ trPow (X * P * star X) = Real.exp r * trPow (X * Q * star X)
  exact (h.conj X).log hδ

theorem near_diagonal {a b : n → ℝ} (h : ∀ i, |a i - b i| ≤ δ) :
    Near δ (diagonal fun i => Real.exp (a i)) (diagonal fun i => Real.exp (b i)) := by
  simp only [Near, le_iff, sub_zero, ← diagonal_smul, diagonal_sub, posSemidef_diagonal_iff, Pi.smul_apply,
    Complex.real_smul, sub_nonneg]
  --> ⊢ (∀ (i : n), 0 ≤ ↑(Real.exp (a i))) ∧ (∀ (i : n), 0 ≤ ↑(Real.exp (b i))) ∧ (∀ (i : n), ↑(Real.exp (a i)) ≤ ↑(Real.exp δ) * ↑(Real.exp (b i))) ∧ ∀ (i : n), ↑(Real.exp (b i)) ≤ ↑(Real.exp δ) * ↑(Real.exp (a i))
  norm_cast
  --> ⊢ (∀ (i : n), 0 ≤ Real.exp (a i)) ∧ (∀ (i : n), 0 ≤ Real.exp (b i)) ∧ (∀ (i : n), Real.exp (a i) ≤ Real.exp δ * Real.exp (b i)) ∧ ∀ (i : n), Real.exp (b i) ≤ Real.exp δ * Real.exp (a i)
  simpa [Real.exp_nonneg, ← Real.exp_add, abs_sub_le_iff, forall_and] using h

theorem near_of_norm_le {X Y R' : Matrix n n ℂ} (h : ‖R‖ ≤ Real.exp δ) (h' : ‖R'‖ ≤ Real.exp δ) (e : Y = X * R)
    (e' : X = Y * R') : Near (2 * δ) (X * Xᴴ) (Y * Yᴴ) := by
  have key {X Y R : Matrix n n ℂ} (h : ‖R‖ ≤ Real.exp δ) (e : Y = X * R) :
      Y * Yᴴ ≤ Real.exp (2 * δ) • (X * Xᴴ) := by
    suffices R * Rᴴ ≤ Real.exp (2 * δ) • 1 by simpa [e, mul_assoc] using conj_le this X
    refine .of_dotProduct_mulVec_nonneg ((isHermitian_one.smul (.all _)).sub (isHermitian_mul_conjTranspose_self R)) fun x => ?_
    --> x : n → ℂ  ⊢ 0 ≤ star x ⬝ᵥ (Real.exp (2 * δ) • 1 - R * Rᴴ) *ᵥ x
    have s (x : n → ℂ) : star x ⬝ᵥ x = (‖WithLp.toLp 2 x‖ ^ 2 : ℝ) := by simp [EuclideanSpace.norm_sq_eq, dotProduct, Complex.conj_mul']
    have t := s (Rᴴ *ᵥ x)
    --> t : star (Rᴴ *ᵥ x) ⬝ᵥ Rᴴ *ᵥ x = ↑(‖WithLp.toLp 2 (Rᴴ *ᵥ x)‖ ^ 2)
    rw [star_mulVec, ← dotProduct_mulVec, conjTranspose_conjTranspose, mulVec_mulVec] at t
    --> t : star x ⬝ᵥ (R * Rᴴ) *ᵥ x = ↑(‖WithLp.toLp 2 (Rᴴ *ᵥ x)‖ ^ 2)
    rw [sub_mulVec, dotProduct_sub, t, smul_mulVec, one_mulVec, dotProduct_smul, s, sub_nonneg, Complex.real_smul, ← Complex.ofReal_mul, Complex.real_le_real]
    --> ⊢ ‖WithLp.toLp 2 (Rᴴ *ᵥ x)‖ ^ 2 ≤ Real.exp (2 * δ) * ‖WithLp.toLp 2 x‖ ^ 2
    grw [show ‖WithLp.toLp 2 (Rᴴ *ᵥ x)‖ ≤ _ from Rᴴ.l2_opNorm_mulVec (.toLp 2 x), l2_opNorm_conjTranspose, h, mul_pow, ← Real.exp_nat_mul]; /-> ⊢ Real.exp (↑2 * δ) * ‖WithLp.toLp 2 x‖ ^ 2 ≤ Real.exp (2 * δ) * ‖WithLp.toLp 2 x‖ ^ 2 -/ rfl
  exact ⟨(posSemidef_self_mul_conjTranspose X).nonneg, (posSemidef_self_mul_conjTranspose Y).nonneg, key h' e', key h e⟩

theorem exp_slice (A : Matrix n n ℂ) : exp ((M : ℝ)⁻¹ • A) ^ M = exp A := by
  rw [← Matrix.exp_nsmul, ← Nat.cast_smul_eq_nsmul ℝ, smul_inv_smul₀ (NeZero.ne _)]

theorem trace_exp_ne_zero [Nonempty n] (h : P.IsHermitian) : (exp P).trace ≠ 0 := by
  have e : exp ((2⁻¹ : ℝ) • P) * exp ((2⁻¹ : ℝ) • P) = exp P := (exp_smul_mul P _ _).trans (by norm_num)
  nth_rw 1 [← e, ← (h.smul (.all _)).exp.eq]
  --> ⊢ ((exp (2⁻¹ • P))ᴴ * exp (2⁻¹ • P)).trace ≠ 0
  exact mt trace_conjTranspose_mul_self_eq_zero_iff.1 (Matrix.isUnit_exp _).ne_zero

theorem trotter_local [Nonempty n] {ι : Type} [Fintype ι] {g : ι → Matrix n n ℂ} {A W : Matrix n n ℂ} {C s : ℝ}
    (hg : ∀ i, ‖g i‖ ≤ 1) (hA : ∀ i, Loc g (A * g i - g i * A) 30) (hW : ∀ i, Loc g (W * g i - g i * W) 60)
    (hC : Loc g (W * A - A * W) C) (sA : A.IsHermitian) (sW : W.IsHermitian) (C0 : 0 ≤ C) (h0 : 0 ≤ s) (h1 : s ≤ 1 / 100) :
    ∃ r : ℝ, |r| ≤ M * (C * s ^ 2) ∧ trPow (exp (s • (A + W))) = Real.exp r * trPow (exp (s • A) * exp (s • W)) := by
  obtain ⟨s, rfl⟩ : ∃ t, t + t = s := ⟨_, add_halves s⟩
  --> ⊢ ∃ r, |r| ≤ ↑M * (C * (s + s) ^ 2) ∧ trPow (exp ((s + s) • (A + W))) = Real.exp r * trPow (exp ((s + s) • A) * exp ((s + s) • W))
  have a := norm_exp_three (X := -(A + W)) (Y := A) (G := W) (s := s) hg
    (fun i => ((hA i).add (hW i)).neg.mono (by noncomm_ring) (by norm_num))
    (fun i => (hA i).mono rfl (by norm_num)) hC.swap (by abel) C0 (by linarith) (by linarith)
  --> a : ‖exp (s • -(A + W)) * exp (s • A) * exp (s • W)‖ ≤ Real.exp (C * s * s)
  have b := norm_exp_three (X := -W) (Y := -A) (G := A + W) (s := s) hg
    (fun i => (hW i).neg.mono (by noncomm_ring) (by norm_num)) (fun i => (hA i).neg.mono (by noncomm_ring) (by norm_num))
    (hC.mono (by noncomm_ring) le_rfl) (by abel) C0 (by linarith) (by linarith)
  --> b : ‖exp (s • -W) * exp (s • -A) * exp (s • (A + W))‖ ≤ Real.exp (C * s * s)
  have e (G : Matrix n n ℂ) (s t : ℝ) : exp (s • G) * exp (t • G) = exp ((s + t) • G) := exp_smul_mul G s t
  have e' (G X : Matrix n n ℂ) : exp (s • G) * (exp (s • -G) * X) = X := by
    rw [← mul_assoc, smul_neg, ← neg_smul, e]; /-> ⊢ exp ((s + -s) • G) * X = X -/ simp
  have := (near_of_norm_le (X := exp (s • (A + W))) (Y := exp (s • A) * exp (s • W)) a b
    (by simp only [mul_assoc, e']) (by simp only [mul_assoc, e'])).log (by nlinarith [mul_self_nonneg s])
  --> this : ∃ r, |r| ≤ ↑M * (2 * (C * s * s)) ∧ trPow (exp (s • (A + W)) * (exp (s • (A + W)))ᴴ) = Real.exp r * trPow (exp (s • A) * exp (s • W) * (exp (s • A) * exp (s • W))ᴴ)
  simp only [conjTranspose_mul, ← exp_conjTranspose, conjTranspose_smul, star_trivial, sA.eq, sW.eq, (sA.add sW).eq] at this
  --> this : ∃ r, |r| ≤ ↑M * (2 * (C * s * s)) ∧ trPow (exp (s • (A + W)) * exp (s • (A + W))) = Real.exp r * trPow (exp (s • A) * exp (s • W) * (exp (s • W) * exp (s • A)))
  rw [← mul_assoc _ (exp _), trPow_comm _ (exp (s • A)), mul_assoc (exp _), ← mul_assoc (exp _), e, e, e] at this
  --> this : ∃ r, |r| ≤ ↑M * (2 * (C * s * s)) ∧ trPow (exp ((s + s) • (A + W))) = Real.exp r * trPow (exp ((s + s) • A) * exp ((s + s) • W))
  refine this.imp fun r h => ⟨h.1.trans ?_, h.2⟩
  --> r : ℝ
  --> h : |r| ≤ ↑M * (2 * (C * s * s)) ∧ trPow (exp ((s + s) • (A + W))) = Real.exp r * trPow (exp ((s + s) • A) * exp ((s + s) • W))
  --> ⊢ ↑M * (2 * (C * s * s)) ≤ ↑M * (C * (s + s) ^ 2)
  gcongr _ * ?_
  --> ⊢ 2 * (C * s * s) ≤ C * (s + s) ^ 2
  nlinarith [mul_self_nonneg s]

end
end Hub.Fock
end

section -- Hub.ED.Flow
/-! The Floquet series give the evolution in continuous time, which is close to the product of slices. -/

namespace Hub.ED
noncomputable section
open Finset G
open scoped List Matrix.Norms.L2Operator Pointwise
open Hub.Fock (chron)
open Matrix (diagonal of)

section
variable {R : Type} [NormedRing R] [NormedAlgebra ℂ R] {f g : G ℕ R} {L : List ℕ} {b c x y τ : ℝ}

theorem rot_apply : rot τ f L = Complex.exp (τ * tot rate L) • f L :=
  congrArg (· • f L) (by induction L <;> simp [mul_add, Complex.exp_add, *])

theorem rot_rot : rot x (rot y f) = rot (x + y) f := by ext; /-> x✝ : List ℕ  ⊢ ((rot x) ((rot y) f)).fn x✝ = ((rot (x + y)) f).fn x✝ -/ simp [rot_apply, add_mul, Complex.exp_add, mul_smul]

theorem rot_zero : rot 0 f = f := by ext; /-> x✝ : List ℕ  ⊢ ((rot 0) f).fn x✝ = f.fn x✝ -/ simp [rot_apply]

theorem rot_static (h : der rate f = 0) : rot τ f = f := by
  ext l; /-> l : List ℕ  ⊢ ((rot τ) f).fn l = f.fn l -/ rcases smul_eq_zero.1 (congrArg (fn · l) h) with e | e <;> simp_all [rot_apply, tot]

theorem norm_phase : ‖Complex.exp (τ * tot rate L)‖ = 1 := by
  simp [Complex.norm_exp, show (tot rate L).re = 0 by induction L <;> simp [rate, *]]

theorem norm_rot : ‖rot τ f L‖ = ‖f L‖ := by rw [rot_apply, norm_smul, norm_phase, one_mul]

def HasD (U : ℝ → G ℕ R) (f : G ℕ R) (τ : ℝ) : Prop := ∀ l, HasDerivAt (U · l) (f l) τ

theorem HasD.mul {U V} (h : HasD U f τ) (k : HasD V g τ) : HasD (fun t => U t * V t) (f * V τ + U τ * g) τ := fun l =>
  (conv_deriv l fun a b _ => (h a).fun_mul (k b)).congr_deriv (conv_add ..)

theorem hasD_rot : HasD (rot · f) (rot τ (der rate f)) τ := fun l => by
  --> ⊢ HasDerivAt (fun x => ((fun x => (rot x) f) x).fn l) (((rot τ) ((der rate) f)).fn l) τ
  simpa [rot_apply, mul_smul] using! ((hasDerivAt_id' τ).ofReal_comp.mul_const (tot rate l)).cexp.smul_const (f l)

theorem norm_lin_mul {v : ℕ → R} (h : ∀ a, a <+ L → a.length + 1 = L.length → ‖f a‖ ≤ c) : ‖(lin v * f) L‖ ≤ tot (‖v ·‖) L * c := by
  induction L generalizing f with
  --> h : ∀ (a : List ℕ), a <+ [] → a.length + 1 = [].length → ‖f.fn a‖ ≤ c
  --> ⊢ ‖(lin v * f).fn []‖ ≤ tot (fun x => ‖v x‖) [] * c
  | nil => simp
  --> x : ℕ;  l : List ℕ
  --> ih : ∀ {f : G ℕ R}, (∀ (a : List ℕ), a <+ l → a.length + 1 = l.length → ‖f.fn a‖ ≤ c) → ‖(lin v * f).fn l‖ ≤ tot (fun x => ‖v x‖) l * c
  --> h : ∀ (a : List ℕ), a <+ x :: l → a.length + 1 = (x :: l).length → ‖f.fn a‖ ≤ c
  --> ⊢ ‖(lin v * f).fn (x :: l)‖ ≤ tot (fun x => ‖v x‖) (x :: l) * c
  | cons x l ih => grw [lin_mul_cons, norm_sub_le, norm_mul_le, h l (by simp) rfl,
      ih (f := d x f) fun a s e => h _ (s.cons₂ x) (by simpa), ← add_mul]; /-> ⊢ (‖v x‖ + tot (fun x => ‖v x‖) l) * c ≤ tot (fun x => ‖v x‖) (x :: l) * c -/ rfl

def Maj (L : List ℕ) (c x : ℝ) (f : G ℕ R) : Prop := ∀ a, a <+ L → ‖f a‖ ≤ c * x ^ a.length

/-- `Maj` for the norm whose unit ball is spanned by `B`. -/
def Hull (B : Set R) (L : List ℕ) (c x : ℝ) (f : G ℕ R) : Prop :=
  ∀ a, a <+ L → ∀ (φ : R →ₗ[ℂ] ℂ) z, 0 ≤ z → (∀ X ∈ B, ‖φ X‖ ≤ z) → ‖φ (f a)‖ ≤ z * c * x ^ a.length

variable {B B' : Set R}

theorem Hull.mul (h : Hull B L b x f) (k : Hull B' L c y g) (_ : 0 ≤ c := by positivity) (_ : 0 ≤ y := by positivity) :
    Hull (B * B') L (b * c) (x + y) (f * g) := fun _ s φ z z0 e => by
  --> ⊢ ‖φ ((f * g).fn x✝)‖ ≤ z * (b * c) * (x + y) ^ x✝.length
  rw [G.mul_apply, map_conv]
  --> ⊢ ‖conv (fun a b => φ (f.fn a * g.fn b)) x✝‖ ≤ z * (b * c) * (x + y) ^ x✝.length
  exact norm_conv_le fun _ l p q => (h _ (p.trans s) (φ ∘ₗ .mulRight ℂ (g l)) (z * c * y ^ l.length) (by positivity) fun X i =>
    k _ (q.trans s) (φ ∘ₗ .mulLeft ℂ X) z z0 fun _ j => e _ (Set.mul_mem_mul i j)).trans_eq (by ring)

theorem hull_chron (hb : 0 ≤ b) (hc : 0 ≤ c) (hx : 0 ≤ x) (hy : 0 ≤ y) {k} {T U : Fin k → G ℕ R}
    (h : ∀ t, Hull B L b x (T t) ∧ Hull B L b x (U t) ∧ Hull B L (b * c) y (T t - U t)) :
    Hull (B ^ k) L (b ^ k) (k * x) (chron U) ∧ Hull (B ^ k) L (b ^ k * (k * c)) (k * x + y) (chron T - chron U) := by
  induction k with
  --> T U : Fin 0 → G ℕ R
  --> h : ∀ (t : Fin 0), Hull B L b x (T t) ∧ Hull B L b x (U t) ∧ Hull B L (b * c) y (T t - U t)
  --> ⊢ Hull (B ^ 0) L (b ^ 0) (↑0 * x) (chron U) ∧ Hull (B ^ 0) L (b ^ 0 * (↑0 * c)) (↑0 * x + y) (chron T - chron U)
  | zero => constructor <;> rintro (_ | _) <;> simp [chron]
  | succ k ih =>
    --> ih : ∀ {T U : Fin k → G ℕ R}, (∀ (t : Fin k), Hull B L b x (T t) ∧ Hull B L b x (U t) ∧ Hull B L (b * c) y (T t - U t)) → Hull (B ^ k) L (b ^ k) (↑k * x) (chron U) ∧ Hull (B ^ k) L (b ^ k * (↑k * c)) (↑k * x + y) (chron T - chron U)
    --> T U : Fin (k + 1) → G ℕ R
    --> h : ∀ (t : Fin (k + 1)), Hull B L b x (T t) ∧ Hull B L b x (U t) ∧ Hull B L (b * c) y (T t - U t)
    --> ⊢ Hull (B ^ (k + 1)) L (b ^ (k + 1)) (↑(k + 1) * x) (chron U) ∧ Hull (B ^ (k + 1)) L (b ^ (k + 1) * (↑(k + 1) * c)) (↑(k + 1) * x + y) (chron T - chron U)
    obtain ⟨i, j⟩ := ih fun t => h t.succ
    --> i : Hull (B ^ k) L (b ^ k) (↑k * x) (chron fun t => U t.succ)
    --> j : Hull (B ^ k) L (b ^ k * (↑k * c)) (↑k * x + y) ((chron fun t => T t.succ) - chron fun t => U t.succ)
    obtain ⟨h1, h2, h3⟩ := h 0
    --> h1 : Hull B L b x (T 0);  h2 : Hull B L b x (U 0);  h3 : Hull B L (b * c) y (T 0 - U 0)
    simp only [Fock.chron_succ, Nat.cast_succ, add_one_mul, pow_succ]
    --> ⊢ Hull (B ^ k * B) L (b ^ k * b) (↑k * x + x) ((chron fun t => U t.succ) * U 0) ∧ Hull (B ^ k * B) L (b ^ k * b * (↑k * c + c)) (↑k * x + x + y) ((chron fun t => T t.succ) * T 0 - (chron fun t => U t.succ) * U 0)
    refine ⟨i.mul h2, fun a s φ z z0 e => ?_⟩
    --> a : List ℕ;  s : a <+ L;  φ : R →ₗ[ℂ] ℂ;  z : ℝ;  z0 : 0 ≤ z;  e : ∀ X ∈ B ^ k * B, ‖φ X‖ ≤ z
    --> ⊢ ‖φ (….fn a)‖ ≤ z * (b ^ k * b * (↑k * c + c)) * (↑k * x + x + y) ^ a.length
    grw [show ∀ p q r s : G ℕ R, p * q - r * s = (p - r) * q + r * (q - s) by simp [mul_sub, sub_mul], G.add_apply, map_add, norm_add_le,
      (j.mul h1 :) a s φ z z0 e, (i.mul h3 :) a s φ z z0 e, add_right_comm _ y, show (k * x + y) ^ a.length ≤ (k * x + x + y) ^ a.length by gcongr; /-> ⊢ ↑k * x ≤ ↑k * x + x -/ simpa]
    --> ⊢ z * (b ^ k * (↑k * c) * b) * (↑k * x + x + y) ^ a.length + z * (b ^ k * (b * c)) * (↑k * x + x + y) ^ a.length ≤ …
    linarith

theorem Maj.contact {f : Ser} {y : ℕ → ℂ} (h : Maj L c 1.27 f) (hy : ∀ x, ‖y x‖ ≤ 1 / 3) (hL : L.Nodup) :
    Maj L c 1.5 (f * Exp (-pairs y)) := by
  intro l s
  --> l : List ℕ;  s : l <+ L  ⊢ ‖(f * Exp (-pairs y)).fn l‖ ≤ c * 1.5 ^ l.length
  replace h : Maj l c 1.27 f := fun a t => h a (t.trans s)
  replace hL := hL.sublist s
  --> hL : l.Nodup
  clear s
  induction l using len_rec generalizing f c with | _ l ih
  --> ih : ∀ (a : List ℕ), a.length < l.length → ∀ {c : ℝ} {f : Ser}, Maj a c 1.27 f → a.Nodup → ‖(f * Exp (-pairs y)).fn a‖ ≤ c * 1.5 ^ a.length
  obtain _ | ⟨x, l⟩ := l
  --> ih : ∀ (a : List ℕ), a.length < [].length → …;  h : Maj [] c 1.27 f;  hL : [].Nodup
  --> ⊢ ‖(f * Exp (-pairs y)).fn []‖ ≤ c * 1.5 ^ [].length
  · simpa using h []
  --> x : ℕ;  ih : ∀ (a : List ℕ), a.length < (x :: l).length → …;  h : Maj (x :: l) c 1.27 f
  --> hL : (x :: l).Nodup  ⊢ ‖(f * Exp (-pairs y)).fn (x :: l)‖ ≤ c * 1.5 ^ (x :: l).length
  have c0 : 0 ≤ c := by simpa using (norm_nonneg _).trans (h [] (by simp))
  have : tot (fun z => ‖if z = mt x then y x else 0‖) l ≤ 1 / 3 := by
    rw [tot, ← List.sum_toFinset _ hL.of_cons]; simp only [apply_ite norm, norm_zero, sum_ite_eq']; split; /-> h✝ : mt x ∈ l.toFinset  ⊢ ‖y x‖ ≤ 1 / 3 -/ exacts [hy x, by simp]
  grw [mul_cons, d_Exp, map_neg, show d x (pairs y) = lin _ from rfl, neg_mul, mul_neg, ← mul_assoc, ← lin_comm f _ fun _ _ => mul_comm ..,
    mul_assoc, norm_add_le, G.neg_apply, norm_neg, ih l (by simp) (c := c * 1.27) (fun a s => (h _ (s.cons₂ x)).trans_eq (by simp; ring)) hL.of_cons,
    norm_lin_mul (c := c * 1.5 ^ l.length * (2 / 3)) fun a s e => (ih a (by simp [← e]) (fun b t => h b (t.trans (s.cons x)))
      (hL.sublist (s.cons x))).trans_eq (by rw [← e]; ring), this, List.length_cons, pow_succ]
  --> ⊢ c * 1.27 * 1.5 ^ l.length + 1 / 3 * (c * 1.5 ^ l.length * (2 / 3)) ≤ c * (1.5 ^ l.length * 1.5)
  linarith [show 0 ≤ c * 1.5 ^ l.length by positivity]

end

variable {n : Type} [Fintype n] [DecidableEq n] {S : Sys n} {ψ : n → n → Ser} {lam : n → Ser} {K τ : ℝ}

def mat : Matrix n n Ser →+* G ℕ (Matrix n n ℂ) where
  toFun A := ⟨fun l => A.map (· l)⟩
  map_one' := by ext (_ | _) <;> simp [Matrix.one_apply] <;> split <;> rfl
  map_mul' A B := by
    --> ⊢ { fn := fun l => (A * B).map fun x => x.fn l } = { fn := fun l => A.map fun x => x.fn l } * { fn := fun l => B.map fun x => x.fn l }
    ext l i j
    --> l : List ℕ;  i j : n  ⊢ ….fn l i j = (… * …).fn l i j
    refine .trans ?_ (map_conv _ l (Matrix.entryLinearMap ℂ ℂ i j)).symm
    --> ⊢ … = conv (fun a b => (Matrix.entryLinearMap ℂ ℂ i j) (….fn a * ….fn b)) l
    simp [Matrix.mul_apply, G.mul_apply, conv_sum]
  map_zero' := rfl
  map_add' _ _ := rfl

theorem mat_apply (A : Matrix n n Ser) (l) : mat A l = A.map (· l) := rfl

def dg (f : n → ℝ) : Matrix n n ℂ := diagonal (f ·)

def Sys.D (S : Sys n) (τ : ℝ) := dg fun a => Real.exp (-(τ * S.E a))

def Sys.Vm (S : Sys n) (x : ℕ) : Matrix n n ℂ := of fun b c => S.V x b c

theorem deriv_diagonal {f : ℝ → n → ℂ} {g : n → ℂ} (h : ∀ a, HasDerivAt (f · a) (g a) τ) :
    HasDerivAt (fun t => diagonal (f t)) (diagonal g) τ :=
  (Matrix.diagonalLinearMap n ℝ ℂ).toContinuousLinearMap.hasFDerivAt.comp_hasDerivAt τ (hasDerivAt_pi.2 h)

structure Flow (S : Sys n) (U : ℝ → G ℕ (Matrix n n ℂ)) : Prop where
  zero : U 0 = 1
  nil : ∀ τ, U τ [] = S.D τ
  add : ∀ τ s, U (τ + s) = rot τ (U s) * U τ
  der : ∀ τ, HasD U (-((C (dg S.E) + rot τ (lin S.Vm)) * U τ)) τ

theorem exists_flow (h : ∀ a, Col S a (ψ a) (lam a)) :
    ∃ U, Flow S U ∧ ∀ l : List ℕ, Even l.length → (U 1 l).trace = (∑ a, (S.s a ^ 2 : ℂ) • Exp (-lam a) : Ser) l := by
  let F (τ : ℝ) a := Complex.exp (-(τ * S.E a)) • Exp ((τ : ℂ) • -lam a)
  let N := mat (diagonal fun a => (S.E a : ℂ) • 1 + lam a)
  have p0 : mat (of ψ).transpose [] = dg S.s := by ext i j; simp [mat_apply, (h _).psi_nil, dg, diagonal]; /-> i j : n  ⊢ (if i = j then ↑(S.s j) else 0) = if i = j then ↑(S.s i) else 0 -/ split <;> simp [*]
  obtain ⟨P, hP⟩ := G.isUnit (f := mat (of ψ).transpose) (by simp [p0, dg, Pi.isUnit_iff, Sys.s])
  --> P : (G ℕ (Matrix n n ℂ))ˣ;  hP : ↑P = mat (of ψ).transpose
  have ev (a) := (static_ev (h a).static).neg
  --> ev : ∀ (a : n), (-lam a).Ev
  have sd {f : n → Ser} (h : ∀ a, Dt (f a) = 0) (τ) : rot τ (mat (diagonal f)) = mat (diagonal f) := rot_static <| by
    --> f : n → Ser;  h : ∀ (a : n), Dt (f a) = 0;  τ : ℝ  ⊢ (der rate) (mat (diagonal f)) = 0
    ext l i j; simp only [der_apply, mat_apply, Matrix.smul_apply, Matrix.map_apply, Matrix.diagonal_apply]
    --> l : List ℕ;  i j : n  ⊢ (List.map rate l).sum • (if i = j then f i else 0).fn l = fn 0 l i j
    split; /-> h✝ : i = j  ⊢ (List.map rate l).sum • (f i).fn l = fn 0 l i j -/ exacts [congrArg (fn · l) (h i), smul_zero _]
  have d1 : Dt 1 = 0 := by ext (_ | _) <;> simp
  have e : der rate P.1 = P.1 * N - (C (dg S.E) + lin S.Vm) * P.1 := by
    rw [hP, add_mul, show lin S.Vm = mat (of S.W) by ext (_ | ⟨_, _ | _⟩) <;> rfl, ← map_mul, ← map_mul]
    --> ⊢ (der rate) (mat (of ψ).transpose) = mat ((of ψ).transpose * diagonal fun a => ↑(S.E a) • 1 + lam a) - (C (dg S.E) * mat (of ψ).transpose + mat (of S.W * (of ψ).transpose))
    ext l b a
    --> l : List ℕ;  b a : n  ⊢ ((der rate) (mat (of ψ).transpose)).fn l b a = (… - …).fn l b a
    have := congrArg (fn · l) ((h a).eq b)
    --> this : (S.L a (ψ a) b).fn l = (lam a * ψ a b).fn l
    simp [-map_mul, Sys.L, mat_apply, dg, Matrix.mul_apply (M := of S.W), mul_add, ← ((static_ev (h a).static).comm (ψ a b)).eq, Dt] at this ⊢
    --> this : (↑(S.E b) - ↑(S.E a)) * (ψ a b).fn l + (List.map rate l).sum * (ψ a b).fn l + ∑ i, (S.W b i * ψ a i).fn l = (lam a * ψ a b).fn l
    --> ⊢ (List.map rate l).sum * (ψ a b).fn l = ↑(S.E a) * (ψ a b).fn l + (lam a * ψ a b).fn l - (↑(S.E b) * (ψ a b).fn l + ∑ i, (S.W b i * ψ a i).fn l)
    linear_combination this
  have dF (τ) : HasD (fun t => mat (diagonal (F t))) (-N * mat (diagonal (F τ))) τ := fun l => by
    --> τ : ℝ;  l : List ℕ
    --> ⊢ HasDerivAt (fun x => ((fun t => mat (diagonal (F t))) x).fn l) ((-N * mat (diagonal (F τ))).fn l) τ
    simp only [N, ← map_neg, ← map_mul, Matrix.diagonal_neg, Matrix.diagonal_mul_diagonal, mat_apply,
      Matrix.diagonal_map (f := fun f : Ser => f l) rfl]
    --> ⊢ HasDerivAt (fun x => diagonal fun m => (F x m).fn l) (diagonal fun m => (-(↑(S.E m) • 1 + lam m) * F τ m).fn l) τ
    refine deriv_diagonal fun a => (((hasDerivAt_id' τ).ofReal_comp.mul_const _).fun_neg.cexp.fun_mul
      (Exp_deriv l (ev a) (by simp [(h a).lam_nil]) τ)).congr_deriv ?_
    --> a : n
    --> ⊢ Complex.exp (-(↑τ * ↑(S.E a))) * -(↑1 * ↑(S.E a)) * (↑τ • -lam a).Exp.fn l + Complex.exp (-(↑τ * ↑(S.E a))) * (-lam a * (↑τ • -lam a).Exp).fn l = (-(↑(S.E a) • 1 + lam a) * F τ a).fn l
    simp [F, add_mul]; /-> ⊢ -(Complex.exp (-(↑τ * ↑(S.E a))) * ↑(S.E a) * (-(τ • lam a)).Exp.fn l) + -(Complex.exp (-(↑τ * ↑(S.E a))) * (lam a * (-(τ • lam a)).Exp).fn l) = -(Complex.exp (-(↑τ * ↑(S.E a))) * (lam a * Exp (-(τ • lam a))).fn l) + -(Complex.exp (-(↑τ * ↑(S.E a))) * (↑(S.E a) * (Exp (-(τ • lam a))).fn l)) -/ ring
  refine ⟨fun τ => rot τ P.1 * mat (diagonal (F τ)) * P⁻¹, ⟨by simp [rot_zero, F, Exp_zero], fun τ => ?_, fun τ s => ?_, fun τ => ?_⟩, fun l hl => ?_⟩
  --> τ : ℝ  ⊢ ((rot τ) ↑P * mat (diagonal (F τ)) * ↑P⁻¹).fn [] = S.D τ
  · refine .trans ?_ ((congrArg (fn · []) (P.mul_inv_cancel_right (C (S.D τ)))))
    --> ⊢ ((rot τ) ↑P * mat (diagonal (F τ)) * ↑P⁻¹).fn [] = (C (S.D τ) * ↑P * ↑P⁻¹).fn []
    simp only [mul_nil, rot_apply, hP, p0]
    --> ⊢ Complex.exp (↑τ * tot rate []) • dg S.s * (mat (diagonal (F τ))).fn [] * (↑P⁻¹).fn [] = (C (S.D τ)).fn [] * dg S.s * (↑P⁻¹).fn []
    simp [mat_apply, F, Sys.D, dg, mul_comm, Matrix.diagonal_map (f := fun f : Ser => f []) rfl]
  --> τ s : ℝ
  --> ⊢ (rot (τ + s)) ↑P * mat (diagonal (F (τ + s))) * ↑P⁻¹ = (rot τ) ((rot s) ↑P * mat (diagonal (F s)) * ↑P⁻¹) * ((rot τ) ↑P * mat (diagonal (F τ)) * ↑P⁻¹)
  · simp only [← mul_assoc, ← map_mul (rot τ), P.inv_mul_cancel_right]
    --> ⊢ … = (rot τ) ((rot s) ↑P * mat (diagonal (F s))) * mat (diagonal (F τ)) * ↑P⁻¹
    rw [map_mul, rot_rot, sd (by simp [F, static_Exp, (h _).static]), mul_assoc _ (mat _) (mat _), ← map_mul,
      Matrix.diagonal_mul_diagonal]
    --> ⊢ … = (rot (τ + s)) ↑P * mat (diagonal fun i => F s i * F τ i) * ↑P⁻¹
    congr! 5 with a
    --> a : n  ⊢ F (τ + s) a = F s a * F τ a
    simp only [F, smul_mul_smul, ← Exp_add ((ev a).smul _), ← add_smul, ← Complex.exp_add]; push_cast; /-> ⊢ Complex.exp (-((↑τ + ↑s) * ↑(S.E a))) • Exp ((↑τ + ↑s) • -lam a) = Complex.exp (-(↑s * ↑(S.E a)) + -(↑τ * ↑(S.E a))) • ((↑s + ↑τ) • -lam a).Exp -/ ring_nf
  --> τ : ℝ
  --> ⊢ HasD (fun τ => (rot τ) ↑P * mat (diagonal (F τ)) * ↑P⁻¹) (-((C (dg S.E) + (rot τ) (lin S.Vm)) * ((rot τ) ↑P * mat (diagonal (F τ)) * ↑P⁻¹))) τ
  · convert (hasD_rot.mul (dF τ)).mul (V := fun _ => P⁻¹.1) (g := 0) fun _ => hasDerivAt_const .. using 1
    --> ⊢ -… = ((rot τ) ((der rate) ↑P) * mat (diagonal (F τ)) + (rot τ) ↑P * (-N * mat (diagonal (F τ)))) * ↑P⁻¹ + (rot τ) ↑P * mat (diagonal (F τ)) * 0
    simp only [e, map_sub, map_mul, map_add, show rot τ N = N from sd (by simp [d1, (h _).static]) τ, show rot τ (C (dg S.E)) = _ from tw_C ..]
    --> ⊢ … = (((rot τ) ↑P * N - (C (dg S.E) + (rot τ) (lin S.Vm)) * (rot τ) ↑P) * mat (diagonal (F τ)) + …) * ↑P⁻¹ + …
    noncomm_ring
  --> l : List ℕ;  hl : Even l.length
  --> ⊢ (((fun τ => (rot τ) ↑P * mat (diagonal (F τ)) * ↑P⁻¹) 1).fn l).trace = (∑ a, ↑(S.s a) ^ 2 • Exp (-lam a)).fn l
  have (f g : G ℕ (Matrix n n ℂ)) : ((rot 1 f * g) l).trace = ((g * f) l).trace := by
    simp only [← Matrix.traceLinearMap_apply n ℂ, G.mul_apply, map_conv]
    --> ⊢ conv (fun a b => (Matrix.traceLinearMap n ℂ ℂ) (((rot 1) f).fn a * g.fn b)) l = conv (fun a b => (Matrix.traceLinearMap n ℂ ℂ) (g.fn a * f.fn b)) l
    refine (conv_comm ..).trans (conv_congr fun a b p => ?_)
    --> a b : List ℕ;  p : a ++ b ~ l
    --> ⊢ (-1) ^ (a.length * b.length) • (Matrix.traceLinearMap n ℂ ℂ) (((rot 1) f).fn b * g.fn a) = …
    have (x : ℕ) : Complex.exp (rate x) = -1 := by simpa [M_pos.ne', wave_M] using exp_rate x M
    rw [len_split p] at hl
    --> hl : Even (a.length + b.length)
    simp [rot, this, Matrix.trace_mul_comm (f b), ← mul_assoc, ← pow_add, show Even (a.length * b.length + b.length) by clear * - hl; grind]
  beta_reduce; rw [mul_assoc, this, P.inv_mul_cancel_right]
  --> ⊢ ((mat (diagonal (F 1))).fn l).trace = (∑ a, ↑(S.s a) ^ 2 • Exp (-lam a)).fn l
  simp [Matrix.trace, mat_apply, F, Sys.s, sq, ← Complex.exp_add]

def schatten (Z : ℝ) (j : ℕ) : Set (Matrix n n ℂ) := {A | ‖((star A * A) ^ 2 ^ j).trace‖ ≤ Z}

theorem holder (Z : ℝ) (j : ℕ) {k : ℕ} (e : k = 2 ^ (j + 1)) : ∀ X ∈ schatten (n := n) Z j ^ k, ‖X.trace‖ ≤ Z := by
  subst e
  --> ⊢ ∀ X ∈ schatten Z j ^ 2 ^ (j + 1), ‖X.trace‖ ≤ Z
  induction j with
  | zero =>
    --> ⊢ ∀ X ∈ schatten Z 0 ^ 2 ^ (0 + 1), ‖X.trace‖ ≤ Z
    have this (A : Matrix n n ℂ) (h : A ∈ schatten Z 0) : ∑ i, ∑ j, ‖A j i‖ ^ 2 ≤ Z :=
      le_trans (by simp [Matrix.trace, Matrix.mul_apply, Complex.sq_norm, Complex.normSq]) ((Complex.re_le_norm _).trans h)
    rw [zero_add, pow_one, sq]; rintro _ ⟨A, a, B, b, rfl⟩
    --> A : Matrix n n ℂ;  a : A ∈ schatten Z 0;  B : Matrix n n ℂ;  b : B ∈ schatten Z 0
    --> ⊢ ‖((fun x1 x2 => x1 * x2) A B).trace‖ ≤ Z
    refine (norm_sum_le_of_le _ fun i _ => norm_sum_le_of_le _ fun j _ => show ‖A i j * B j i‖ ≤ (‖A i j‖ ^ 2 + ‖B j i‖ ^ 2) / 2 by
      grw [← two_mul_le_add_sq, norm_mul]; linarith).trans ?_
    --> ⊢ ∑ b, ∑ b_1, (‖A b b_1‖ ^ 2 + ‖B b_1 b‖ ^ 2) / 2 ≤ Z
    simp only [← sum_div, sum_add_distrib]; grw [this B b, sum_comm, this A a]; /-> ⊢ (Z + Z) / 2 ≤ Z -/ simp
  | succ j ih =>
    --> ih : ∀ X ∈ schatten Z j ^ 2 ^ (j + 1), ‖X.trace‖ ≤ Z
    --> ⊢ ∀ X ∈ schatten Z (j + 1) ^ 2 ^ (j + 1 + 1), ‖X.trace‖ ≤ Z
    have c (P Q : Matrix n n ℂ) (k : ℕ) : ((P * Q) ^ k).trace = ((Q * P) ^ k).trace := by
      cases k; rfl; /-> ⊢ ((P * Q) ^ (n✝ + 1)).trace = ((Q * P) ^ (n✝ + 1)).trace -/ rw [pow_succ, ← mul_assoc, mul_pow_mul, Matrix.trace_mul_cycle, pow_succ']
    rw [pow_succ', pow_mul, sq]; refine fun X h => ih X (Set.pow_subset_pow_left ?_ h)
    --> X : Matrix n n ℂ;  h : X ∈ (schatten Z (j + 1) * schatten Z (j + 1)) ^ 2 ^ (j + 1)
    --> ⊢ schatten Z (j + 1) * schatten Z (j + 1) ⊆ schatten Z j
    rintro _ ⟨A, a, B, b, rfl⟩
    --> A : Matrix n n ℂ;  a : A ∈ schatten Z (j + 1);  B : Matrix n n ℂ;  b : B ∈ schatten Z (j + 1)
    --> ⊢ (fun x1 x2 => x1 * x2) A B ∈ schatten Z j
    have s (A : Matrix n n ℂ) (h : A ∈ schatten Z (j + 1)) : star A * A ∈ schatten Z j := by simpa [schatten, pow_succ', pow_mul] using h
    rw [pow_succ', pow_mul, sq] at ih
    --> ih : ∀ X ∈ (schatten Z j * schatten Z j) ^ 2 ^ j, ‖X.trace‖ ≤ Z
    refine le_trans ?_ (ih _ (Set.pow_mem_pow (Set.mul_mem_mul (s A a) (s (star B) (by simpa [schatten, c B] using b)))))
    --> ⊢ ‖((star ((fun x1 x2 => x1 * x2) A B) * (fun x1 x2 => x1 * x2) A B) ^ 2 ^ j).trace‖ ≤ ‖((star A * A * (star (star B) * star B)) ^ 2 ^ j).trace‖
    simp only [star_mul, star_star, mul_assoc, c (star B), le_rfl]

open scoped MatrixOrder ComplexOrder in
theorem mem_schatten {X : Matrix n n ℂ} (h : ‖X‖ ≤ 1) (D : Matrix n n ℂ) {j} (e : ((star D * D) ^ 2 ^ j).trace.re ≤ K) : X * D ∈ schatten K j := by
  have : star X * X ≤ 1 := .of_dotProduct_mulVec_nonneg (Matrix.isHermitian_one.sub (IsSelfAdjoint.star_mul_self X)) fun v => by
    --> v : n → ℂ  ⊢ 0 ≤ star v ⬝ᵥ (1 - star X * X).mulVec v
    have e (v : n → ℂ) : star v ⬝ᵥ v = (‖WithLp.toLp 2 v‖ ^ 2 : ℝ) := by rw [EuclideanSpace.norm_sq_eq]; /-> ⊢ star v ⬝ᵥ v = ↑(∑ i, ‖(WithLp.toLp 2 v).ofLp i‖ ^ 2) -/ simp [dotProduct, Complex.conj_mul']
    rw [Matrix.sub_mulVec, dotProduct_sub, Matrix.one_mulVec, ← Matrix.mulVec_mulVec, Matrix.dotProduct_mulVec, Matrix.star_eq_conjTranspose,
      ← Matrix.star_mulVec, e, e, sub_nonneg, Complex.real_le_real]
    --> ⊢ ‖WithLp.toLp 2 (X.mulVec v)‖ ^ 2 ≤ ‖WithLp.toLp 2 v‖ ^ 2
    gcongr; /-> ⊢ ‖WithLp.toLp 2 (X.mulVec v)‖ ≤ ‖WithLp.toLp 2 v‖ -/ exact (X.l2_opNorm_mulVec (.toLp 2 v)).trans (mul_le_of_le_one_left (norm_nonneg _) h)
  have := Fock.conj_le this (star D)
  --> this : star D * (star X * X) * (star D).conjTranspose ≤ star D * 1 * (star D).conjTranspose
  rw [← Matrix.star_eq_conjTranspose] at this
  --> this : star D * (star X * X) * star (star D) ≤ star D * 1 * star (star D)
  have p : 0 ≤ star (X * D) * (X * D) := (Matrix.posSemidef_conjTranspose_mul_self _).nonneg
  exact (Complex.re_eq_norm.2 ((Matrix.nonneg_iff_posSemidef.1 p).pow _).trace_nonneg).ge.trans ((Fock.trace_pow_mono p (by simpa [mul_assoc] using this) _).trans e)

theorem Maj.hull {L c x} {T : G ℕ (Matrix n n ℂ)} (h : Maj L c x (T * C (S.D (-1 / 2 ^ 56)))) (e : ∑ a, S.s a ^ 2 ≤ K) (τ) :
    Hull (schatten K 55) L c x (rot τ T) := fun l s φ z z0 k => by
  --> ⊢ ‖φ (((rot τ) T).fn l)‖ ≤ z * c * x ^ l.length
  grw [mul_assoc, ← h l s, rot_apply, map_smul, norm_smul, norm_phase, one_mul,
    show T l = (T * C (S.D (-1 / 2 ^ 56))).fn l * S.D (1 / 2 ^ 56) by simp [mul_assoc, Sys.D, dg, ← Complex.exp_add, neg_div]]
  --> ⊢ ‖φ ((T * C (S.D (-1 / 2 ^ 56))).fn l * S.D (1 / 2 ^ 56))‖ ≤ z * ‖(T * C (S.D (-1 / 2 ^ 56))).fn l‖
  generalize G.fn _ l = X
  --> X : Matrix n n ℂ  ⊢ ‖φ (X * S.D (1 / 2 ^ 56))‖ ≤ z * ‖X‖
  obtain rfl | x0 := eq_or_ne X 0; /-> ⊢ ‖φ (0 * S.D (1 / 2 ^ 56))‖ ≤ z * ‖0‖ -/ simp
  --> x0 : X ≠ 0
  have := k _ (mem_schatten (X := (‖X‖⁻¹ : ℂ) • X) (by simp [norm_smul, x0]) (S.D (1 / 2 ^ 56)) (e.trans_eq' ?_))
  --> this : ‖φ ((↑‖X‖)⁻¹ • X * S.D (1 / 2 ^ 56))‖ ≤ z
  · rw [← mul_inv_le_iff₀ (by simpa)]; /-> ⊢ ‖φ (X * S.D (1 / 2 ^ 56))‖ * ‖X‖⁻¹ ≤ z -/ simpa [mul_comm] using this
  --> ⊢ ∑ a, S.s a ^ 2 = ((star (S.D (1 / 2 ^ 56)) * S.D (1 / 2 ^ 56)) ^ 2 ^ 55).trace.re
  simp only [Sys.D, Sys.s, dg, Matrix.star_eq_conjTranspose, Matrix.diagonal_conjTranspose, Matrix.diagonal_mul_diagonal, Matrix.diagonal_pow,
    Matrix.trace_diagonal, Pi.pow_apply, Pi.star_apply, Complex.star_def, Complex.conj_ofReal]
  --> ⊢ ∑ a, Real.exp (-S.E a / 2) ^ 2 = (∑ x, (↑(Real.exp (-(1 / 2 ^ 56 * S.E x))) * ↑(Real.exp (-(1 / 2 ^ 56 * S.E x)))) ^ 2 ^ 55).re
  norm_cast; simp only [← Real.exp_add, ← Real.exp_nat_mul]; congr! 2; push_cast; /-> x✝ : n;  a✝ : x✝ ∈ univ  ⊢ 2 * (-S.E x✝ / 2) = 36028797018963968 * (-(1 / 72057594037927936 * S.E x✝) + -(1 / 72057594037927936 * S.E x✝)) -/ ring

variable [Nonempty n] {U : ℝ → G ℕ (Matrix n n ℂ)}

theorem norm_dg {f : n → ℝ} (h : ∀ a, |f a| ≤ K) : ‖dg f‖ ≤ K := by
  simpa [dg, Matrix.l2_opNorm_diagonal, pi_norm_le_iff_of_nonempty]

variable (hE : ∀ a, 0 ≤ S.E a ∧ S.E a ≤ K) (hK : 9 ≤ K ∧ K ≤ 100) (hV : ∀ x, ‖S.Vm x‖ ≤ 1.001)
include hE hK hV

theorem Flow.norm_le (h : Flow S U) (l : List ℕ) (ht : τ ∈ Set.Icc 0 (1 / 2 ^ 56)) : ‖U τ l‖ ≤ (1.01 * τ) ^ l.length := by
  have d1 {τ} (h : 0 ≤ τ) : ‖S.D τ‖ ≤ 1 := norm_dg fun a => by simpa using mul_nonneg h (hE a).1
  induction l using len_rec generalizing τ with | _ l ih
  --> ih : ∀ (a : List ℕ), a.length < l.length → ∀ {τ : ℝ}, τ ∈ Set.Icc 0 (1 / 2 ^ 56) → ‖(U τ).fn a‖ ≤ (1.01 * τ) ^ a.length
  obtain _ | ⟨x, l⟩ := l
  --> ih : ∀ (a : List ℕ), a.length < [].length → …  ⊢ ‖(U τ).fn []‖ ≤ (1.01 * τ) ^ [].length
  · simpa [h.nil] using d1 ht.1
  --> x : ℕ;  ih : ∀ (a : List ℕ), a.length < (x :: l).length → …
  --> ⊢ ‖(U τ).fn (x :: l)‖ ≤ (1.01 * τ) ^ (x :: l).length
  have d (t) : HasDerivAt (fun t => S.D (-t) * U t (x :: l)) (-(S.D (-t) * (rot t (lin S.Vm) * U t) (x :: l))) t := by
    have : HasDerivAt (fun t => S.D (-t)) (S.D (-t) * dg S.E) t := by
      simpa [Sys.D, dg] using deriv_diagonal fun a => ((hasDerivAt_id' t).mul_const (S.E a)).exp.ofReal_comp
    exact (this.fun_mul (h.der t _)).congr_deriv (by simp [add_mul, mul_add, mul_assoc])
  grw [← image_norm_le_of_norm_deriv_right_le_deriv_boundary (HasDerivAt.continuousOn fun t _ => d t) (fun t _ => (d t).hasDerivWithinAt)
    (by simp [h.zero]) (fun t => ((hasDerivAt_id' t).const_mul 1.01).fun_pow (x :: l).length) (fun t ⟨t0, t1⟩ => ?_) ht]
  --> ⊢ ‖(U τ).fn (x :: l)‖ ≤ ‖S.D (-τ) * (U τ).fn (x :: l)‖
  · simpa [← mul_assoc, Sys.D, dg, ← Complex.exp_add] using norm_mul_le_of_le (d1 ht.1) (le_refl ‖S.D (-τ) * U τ (x :: l)‖)
  --> t : ℝ;  x✝ : t ∈ Set.Ico 0 (1 / 2 ^ 56);  t0 : 0 ≤ t;  t1 : t < 1 / 2 ^ 56
  --> ⊢ ‖-(S.D (-t) * ((rot t) (lin S.Vm) * U t).fn (x :: l))‖ ≤ ↑(x :: l).length * (1.01 * t) ^ ((x :: l).length - 1) * (1.01 * 1)
  have : ‖S.D (-t)‖ ≤ 1.001 := norm_dg fun a => by
    --> a : n  ⊢ |Real.exp (-(-t * S.E a))| ≤ 1.001
    grw [Real.abs_exp, neg_mul, neg_neg, (hE a).2, hK.2, t1, Real.exp_bound_div_one_sub_of_interval] <;> norm_num
  grw [norm_neg, norm_mul_le, this, rot, tw_lin, norm_lin_mul (c := (1.01 * t) ^ l.length) fun a _ e =>
    Nat.succ_injective e ▸ ih a (by omega) ⟨t0, t1.le⟩, tot, List.sum_le_card_nsmul _ 1.001
      (by simp [norm_smul, Complex.norm_exp, rate, hV])]
  --> ⊢ 1.001 * ((List.map (fun x => ‖Complex.exp (↑t * rate x) • S.Vm x‖) (x :: l)).length • 1.001 * (1.01 * t) ^ l.length) ≤ …
  rw [← sub_nonneg]; simp only [List.length_map, nsmul_eq_mul, List.length_cons, Nat.add_sub_cancel]; ring_nf; /-> ⊢ 0 ≤ ↑(1 + l.length) * t ^ l.length * (101 / 100) ^ l.length * (7999 / 1000000) -/ positivity

theorem Flow.first (h : Flow S U) {x} (hx : x < 2 ^ 18) :
    ‖rot (-1 / 2 ^ 57) (U (1 / 2 ^ 56)) [x] + (1 / 2 ^ 56 : ℂ) • S.Vm x‖ ≤ 1.1 * K / 2 ^ 112 := by
  have K0 : 0 ≤ K := by linarith
  have hr : ‖rate x‖ ≤ 4 * 2 ^ 16 := by
    have : |(osc x : ℝ)| ≤ 2 ^ 16 := by norm_cast; rw [abs_le, osc]; /-> ⊢ (-↑(2 ^ 16) ≤ if (x + x / 4) % 2 = 1 then 2 * (↑x / 8) + 1 else -(2 * (↑x / 8) + 1)) ∧ (if (x + x / 4) % 2 = 1 then 2 * (↑x / 8) + 1 else -(2 * (↑x / 8) + 1)) ≤ ↑(2 ^ 16) -/ omega
    simp [rate, abs_of_pos Real.pi_pos]; /-> ⊢ Real.pi * |↑(osc x)| ≤ 4 * 2 ^ 16 -/ grw [this, Real.pi_le_four]
  let e (t : ℝ) := Complex.exp (t * rate x)
  have ne (t) : ‖e t‖ = 1 := by simp [e, Complex.norm_exp, rate]
  have d (t : ℝ) : HasDerivAt (fun t : ℝ => e (-1 / 2 ^ 57) • U t [x] + (t + t * (t - 1 / 2 ^ 56) * (rate x / 2)) • S.Vm x)
      (-(e (-1 / 2 ^ 57) • (dg S.E * U t [x]) + e (-1 / 2 ^ 57 + t) • (S.Vm x * (S.D t - 1)) +
        (e (-1 / 2 ^ 57 + t) - 1 - (-1 / 2 ^ 57 + t : ℝ) * rate x) • S.Vm x)) t := by
    have i := (hasDerivAt_id' t).ofReal_comp
    --> i : HasDerivAt (fun y => ↑y) (↑1) t
    refine (((h.der t _).fun_const_smul _).fun_add ((i.fun_add ((i.fun_mul (i.sub_const _)).mul_const _)).smul_const _)).congr_deriv ?_
    --> ⊢ e (-1 / 2 ^ 57) • (-((C (dg S.E) + (rot t) (lin S.Vm)) * U t)).fn [x] + (↑1 + (↑1 * (↑t - 1 / 2 ^ 56) + ↑t * ↑1) * (rate x / 2)) • S.Vm x = -…
    simp [add_mul, rot, tw_lin, lin_mul_cons, h.nil, e, Complex.exp_add, mul_sub]; module
  have i (t : ℝ) := hasDerivAt_id' t
  --> i : ∀ (t : ℝ), HasDerivAt (fun x => x) 1 t
  refine le_trans (by simp [rot_apply, e]) ((image_norm_le_of_norm_deriv_right_le_deriv_boundary (a := 0) (b := 1 / 2 ^ 56)
    (HasDerivAt.continuousOn fun t _ => d t) (fun t _ => (d t).hasDerivWithinAt) (by simp [h.zero])
    (fun t => (i t).fun_mul (((i t).mul_const (1.01 * K)).add_const (1 / 2 ^ 60))) (fun t ⟨t0, t1⟩ => ?_) ⟨by simp, le_rfl⟩).trans (by linarith))
  --> t : ℝ;  x✝ : t ∈ Set.Ico 0 (1 / 2 ^ 56);  t0 : 0 ≤ t;  t1 : t < 1 / 2 ^ 56
  --> ⊢ ‖-(e (-1 / 2 ^ 57) • (dg S.E * (U t).fn [x]) + e (-1 / 2 ^ 57 + t) • (S.Vm x * (S.D t - 1)) + (e (-1 / 2 ^ 57 + t) - 1 - ↑(-1 / 2 ^ 57 + t) * rate x) • S.Vm x)‖ ≤ 1 * (t * (1.01 * K) + 1 / 2 ^ 60) + t * (1 * (1.01 * K))
  have h1 : ‖(-1 / 2 ^ 57 + t : ℝ) * rate x‖ ≤ 1 / 2 ^ 57 * (4 * 2 ^ 16) :=
    norm_mul_le_of_le ((Complex.norm_real _).trans_le (abs_le.2 ⟨by linarith, by linarith⟩)) hr
  have h2 : ‖S.D t - 1‖ ≤ t * K := by
    refine le_trans (by simp [Sys.D, dg, ← Matrix.diagonal_sub]) (norm_dg (f := fun a => Real.exp (-(t * S.E a)) - 1) fun a => ?_)
    --> a : n  ⊢ |Real.exp (-(t * S.E a)) - 1| ≤ t * K
    grw [abs_of_nonpos (by simpa using mul_nonneg t0 (hE a).1), ← Real.add_one_le_exp, (hE a).2]; /-> ⊢ -(-(t * K) + 1 - 1) ≤ t * K -/ simp
  grw [norm_neg, norm_add₃_le, norm_smul, norm_smul, norm_smul, ne, ne, norm_mul_le, norm_mul_le, hV, h2,
    h.norm_le hE hK hV _ ⟨t0, t1.le⟩, norm_dg fun a => (abs_of_nonneg (hE a).1).trans_le (hE a).2,
    Complex.norm_exp_sub_one_sub_id_le (h1.trans (by norm_num)), h1]
  --> ⊢ 1 * (K * (1.01 * t) ^ [x].length) + 1 * (1.001 * (t * K)) + (1 / 2 ^ 57 * (4 * 2 ^ 16)) ^ 2 * 1.001 ≤ …
  simp; /-> ⊢ K * (1.01 * t) + 1.001 * (t * K) + ((2 ^ 57)⁻¹ * (4 * 2 ^ 16)) ^ 2 * 1.001 ≤ t * (1.01 * K) + (2 ^ 60)⁻¹ + t * (1.01 * K) -/ linarith [mul_nonneg t0 K0]

theorem trotter_sources (h : ∀ a, Col S a (ψ a) (lam a)) {δ : ℝ} {T : G ℕ (Matrix n n ℂ)} {L : List ℕ}
    (hZ : ∑ a, S.s a ^ 2 ≤ 1.09) (hδ : δ ≤ 0.001) (hy : ∀ x, ‖S.y x‖ ≤ 1 / 3) (hL : L.Nodup) (he : Even L.length)
    (h0 : ‖T [] - S.D (1 / 2 ^ 56)‖ ≤ δ / 2 ^ 56)
    (h1 : ∀ x ∈ L, x < 2 ^ 18 ∧ ‖T [x] + (1 / 2 ^ 56 : ℂ) • S.Vm x‖ + 1.1 * K / 2 ^ 112 ≤ δ / 2 ^ 58)
    (h2 : ∀ x l, ‖T (x :: l)‖ ≤ (1.01 * (1 / 2 ^ 56)) ^ (x :: l).length) :
    ‖(push (Matrix.traceLinearMap n ℂ ℂ) (chron fun t : Time => rot (t / M) T) * Exp (-pairs S.y)) L - ∑ a, S.e a (lam a) L‖ ≤
      1.1 * δ * 1.5 ^ L.length := by
  obtain ⟨U, u, tr⟩ := exists_flow h
  --> U : ℝ → G ℕ (Matrix n n ℂ);  u : Flow S U
  --> tr : ∀ (l : List ℕ), Even l.length → ((U 1).fn l).trace = (∑ a, ↑(S.s a) ^ 2 • Exp (-lam a)).fn l
  have δ0 : 0 ≤ δ := by linarith [(norm_nonneg _).trans h0]
  have b0 (T : G ℕ (Matrix n n ℂ)) (l) : ‖(T * C (S.D (-1 / 2 ^ 56))).fn l‖ ≤ 1.001 * ‖T l‖ := by
    rw [mul_C, mul_comm 1.001]; refine norm_mul_le_of_le le_rfl (norm_dg fun a => ?_)
    --> a : n  ⊢ |Real.exp (-(-1 / 2 ^ 56 * S.E a))| ≤ 1.001
    grw [Real.abs_exp, neg_div, neg_mul, neg_neg, (hE a).2, hK.2, Real.exp_bound_div_one_sub_of_interval] <;> norm_num
  let V := rot (-1 / 2 ^ 57) (U (1 / 2 ^ 56))
  have v0 : V [] = S.D (1 / 2 ^ 56) := by simp [V, rot, u.nil]
  have v2 (l) : ‖V l‖ ≤ _ := norm_rot.trans_le (u.norm_le hE hK hV l (by simp))
  --> v2 : ∀ (l : List ℕ), ‖V.fn l‖ ≤ (1.01 * (1 / 2 ^ 56)) ^ l.length
  have m (T : G ℕ (Matrix n n ℂ)) (h0 : ‖T [] - S.D (1 / 2 ^ 56)‖ ≤ δ / 2 ^ 56)
      (h2 : ∀ x l, ‖T (x :: l)‖ ≤ (1.01 * (1 / 2 ^ 56)) ^ (x :: l).length) : Maj L (0.002 / 2 ^ 56 + 1) (1.02 / 2 ^ 56) (T * C (S.D (-1 / 2 ^ 56))) := by
    rintro (_ | ⟨x, l⟩) -
    --> ⊢ ‖(T * C (S.D (-1 / 2 ^ 56))).fn []‖ ≤ (2e-3 / 2 ^ 56 + 1) * (1.02 / 2 ^ 56) ^ [].length
    · have := b0 (T - C (S.D (1 / 2 ^ 56))) []
      --> this : ‖((T - C (S.D (1 / 2 ^ 56))) * C (S.D (-1 / 2 ^ 56))).fn []‖ ≤ 1.001 * ‖(T - C (S.D (1 / 2 ^ 56))).fn []‖
      grw [mul_C, G.sub_apply, C_nil, h0, sub_mul, ← norm_sub_norm_le, show S.D _ * S.D _ = 1 by simp [Sys.D, dg, ← Complex.exp_add, neg_div]] at this
      --> this : ‖T.fn [] * S.D (-1 / 2 ^ 56)‖ - ‖1‖ ≤ 1.001 * (δ / 2 ^ 56)
      simp at this ⊢; /-> this : ‖T.fn [] * S.D (-1 / 2 ^ 56)‖ ≤ 1.001 * (δ / 2 ^ 56) + 1  ⊢ ‖T.fn [] * S.D (-1 / 2 ^ 56)‖ ≤ 2e-3 / 2 ^ 56 + 1 -/ linarith
    --> x : ℕ;  l : List ℕ
    --> ⊢ ‖(T * C (S.D (-1 / 2 ^ 56))).fn (x :: l)‖ ≤ (2e-3 / 2 ^ 56 + 1) * (1.02 / 2 ^ 56) ^ (x :: l).length
    grw [b0, h2, List.length_cons, pow_succ' (_ * _), pow_succ' (_ / _), ← mul_assoc, ← mul_assoc (_ + 1)]
    --> ⊢ 1.001 * (1.01 * (1 / 2 ^ 56)) * (1.01 * (1 / 2 ^ 56)) ^ l.length ≤ (2e-3 / 2 ^ 56 + 1) * (1.02 / 2 ^ 56) * (1.02 / 2 ^ 56) ^ l.length
    gcongr ?_ * ?_ ^ _ <;> norm_num
  have d : Maj L ((0.002 / 2 ^ 56 + 1) * (1.001 * δ / 2 ^ 56)) 0.25 ((T - V) * C (S.D (-1 / 2 ^ 56))) := fun l s => by
    --> l : List ℕ;  s : l <+ L
    --> ⊢ ‖((T - V) * C (S.D (-1 / 2 ^ 56))).fn l‖ ≤ (2e-3 / 2 ^ 56 + 1) * (1.001 * δ / 2 ^ 56) * 0.25 ^ l.length
    grw [b0, G.sub_apply]
    --> ⊢ 1.001 * ‖T.fn l - V.fn l‖ ≤ (2e-3 / 2 ^ 56 + 1) * (1.001 * δ / 2 ^ 56) * 0.25 ^ l.length
    obtain _ | ⟨x, l⟩ := l
    --> s : [] <+ L
    --> ⊢ 1.001 * ‖T.fn [] - V.fn []‖ ≤ (2e-3 / 2 ^ 56 + 1) * (1.001 * δ / 2 ^ 56) * 0.25 ^ [].length
    · grw [v0, h0]; simp; /-> ⊢ 1.001 * (δ / 2 ^ 56) ≤ (2e-3 / 2 ^ 56 + 1) * (1.001 * δ / 2 ^ 56) -/ linarith
    --> x : ℕ;  s : x :: l <+ L
    --> ⊢ 1.001 * ‖T.fn (x :: l) - V.fn (x :: l)‖ ≤ (2e-3 / 2 ^ 56 + 1) * (1.001 * δ / 2 ^ 56) * 0.25 ^ (x :: l).length
    obtain ⟨hx, h1⟩ := h1 x (s.subset (by simp))
    --> hx : x < 2 ^ 18;  h1 : ‖T.fn [x] + (1 / 2 ^ 56) • S.Vm x‖ + 1.1 * K / 2 ^ 112 ≤ δ / 2 ^ 58
    obtain _ | ⟨z, l⟩ := l
    --> s : [x] <+ L
    --> ⊢ 1.001 * ‖T.fn [x] - V.fn [x]‖ ≤ (2e-3 / 2 ^ 56 + 1) * (1.001 * δ / 2 ^ 56) * 0.25 ^ [x].length
    · grw [← add_sub_add_right_eq_sub _ _ ((1 / 2 ^ 56 : ℂ) • S.Vm x), norm_sub_le, u.first hE hK hV hx, h1]; simp; /-> ⊢ 1.001 * (δ / 2 ^ 58) ≤ (2e-3 / 2 ^ 56 + 1) * (1.001 * δ / 2 ^ 56) * 0.25 -/ linarith
    --> z : ℕ;  s : x :: z :: l <+ L
    --> ⊢ 1.001 * ‖T.fn (x :: z :: l) - V.fn (x :: z :: l)‖ ≤ … * 0.25 ^ (x :: z :: l).length
    grw [norm_sub_le, h2, v2, ← show 39 / 2 ^ 56 ≤ δ by grw [← norm_nonneg] at h1; /-> h1 : 0 + 1.1 * K / 2 ^ 112 ≤ δ / 2 ^ 58 -/ linarith]
    --> ⊢ 1.001 * ((1.01 * (1 / 2 ^ 56)) ^ (x :: z :: l).length + (1.01 * (1 / 2 ^ 56)) ^ (x :: z :: l).length) ≤ (2e-3 / 2 ^ 56 + 1) * (1.001 * (39 / 2 ^ 56) / 2 ^ 56) * 0.25 ^ (x :: z :: l).length
    simp only [List.length_cons, pow_succ' _ (l.length + 1), pow_succ' _ l.length, ← mul_assoc, ← add_mul]
    --> ⊢ 1.001 * (1.01 + 1.01) * (1 / 2 ^ 56) * 1.01 * (1 / 2 ^ 56) * (1.01 * (1 / 2 ^ 56)) ^ l.length ≤ … * 0.25 * 0.25 * 0.25 ^ l.length
    gcongr ?_ * ?_ ^ _ <;> norm_num
  have c := (hull_chron (c := 1.001 * δ / 2 ^ 56) (y := 0.25) (by linarith) (by positivity) (by norm_num) (by norm_num) fun t : Time =>
    ⟨(m T h0 h2).hull hZ (t / M), (m V (by simp [v0]; positivity) fun _ _ => v2 _).hull hZ (t / M), by rw [← map_sub]; exact d.hull hZ _⟩).2
  --> c : Hull (schatten 1.09 55 ^ M) L ((2e-3 / 2 ^ 56 + 1) ^ M * (↑M * (1.001 * δ / 2 ^ 56))) (↑M * (1.02 / 2 ^ 56) + 0.25) ((chron fun t => (rot (↑↑t / ↑M)) T) - chron fun t => (rot (↑↑t / ↑M)) V)
  have e (k : ℕ) : (chron fun t : Fin k => rot (t / M) V) = rot (-1 / 2 ^ 57) (U (k / M)) := by
    induction k with
    --> ⊢ (chron fun t => (rot (↑↑t / ↑M)) V) = (rot (-1 / 2 ^ 57)) (U (↑0 / ↑M))
    | zero => simp [chron, u.zero]
    --> ih : (chron fun t => (rot (↑↑t / ↑M)) V) = (rot (-1 / 2 ^ 57)) (U (↑k / ↑M))
    --> ⊢ (chron fun t => (rot (↑↑t / ↑M)) V) = (rot (-1 / 2 ^ 57)) (U (↑(k + 1) / ↑M))
    | succ k ih => rw [Fock.chron_succ', Nat.cast_succ, add_div, u.add, map_mul, ← ih]; /-> ⊢ ((rot (↑↑(Fin.last k) / ↑M)) V * chron fun t => (rot (↑↑t.castSucc / ↑M)) V) = (rot (-1 / 2 ^ 57)) ((rot (↑k / ↑M)) (U (1 / ↑M))) * chron fun t => (rot (↑↑t / ↑M)) V -/ simp [V, rot_rot, M_real, add_comm]
  rw [e, div_self M_real_pos.ne'] at c
  --> c : Hull (schatten 1.09 55 ^ M) L … (↑M * (1.02 / 2 ^ 56) + 0.25) ((chron fun t => (rot (↑↑t / ↑M)) T) - (rot (-1 / 2 ^ 57)) (U 1))
  generalize chron (R := G ℕ (Matrix n n ℂ)) _ = P at c ⊢
  --> P : G ℕ (Matrix n n ℂ)
  --> c : Hull (schatten 1.09 55 ^ M) L … (↑M * (1.02 / 2 ^ 56) + 0.25) (P - (rot (-1 / 2 ^ 57)) (U 1))
  --> ⊢ ‖(… P * Exp (-pairs S.y)).fn L - ∑ a, (S.e a (lam a)).fn L‖ ≤ 1.1 * δ * 1.5 ^ L.length
  refine le_trans (congrArg _ ?_).le (Maj.contact (f := push (Matrix.traceLinearMap n ℂ ℂ) (P - rot (-1 / 2 ^ 57) (U 1)))
    (fun l s => ?_) hy hL L (.refl _))
  --> ⊢ … = ((push (Matrix.traceLinearMap n ℂ ℂ)) (P - (rot (-1 / 2 ^ 57)) (U 1)) * Exp (-pairs S.y)).fn L
  · simp only [map_sub, sub_mul, G.sub_apply, ← G.sum_apply, Sys.e, neg_add, Exp_add (static_ev (h _).static).neg, ← smul_mul_assoc, ← sum_mul]
    --> ⊢ … - ((∑ i, ↑(S.s i) ^ 2 • (-lam i).Exp) * Exp (-pairs S.y)).fn L = (… P * Exp (-pairs S.y)).fn L - ((push (Matrix.traceLinearMap n ℂ ℂ)) ((rot (-1 / 2 ^ 57)) (U 1)) * Exp (-pairs S.y)).fn L
    rw [← rot_static (τ := -1 / 2 ^ 57) (f := ∑ _, _) (by simp [← Dt.eq_1, static_Exp, (h _).static])]
    --> ⊢ … - ((rot (-1 / 2 ^ 57)) (∑ x, ↑(S.s x) ^ 2 • (-lam x).Exp) * Exp (-pairs S.y)).fn L = …
    refine congrArg _ (conv_congr fun a b p => ?_)
    --> a b : List ℕ;  p : a ++ b ~ L
    --> ⊢ ((rot (-1 / 2 ^ 57)) (∑ x, ↑(S.s x) ^ 2 • (-lam x).Exp)).fn a * (Exp (-pairs S.y)).fn b = (… ((rot (-1 / 2 ^ 57)) (U 1))).fn a * (Exp (-pairs S.y)).fn b
    rcases a.length.even_or_odd with e | e
    --> e : Even a.length
    · simp only [push_apply, rot_apply, map_smul, Matrix.traceLinearMap_apply, tr a e]
    --> e : Odd a.length
    · simp [(static_ev (static_pairs S.y)).neg.Exp b (by rw [len_split p] at he; clear * - he e; /-> he : Even (a.length + b.length)  ⊢ Odd b.length -/ grind)]
  --> l : List ℕ;  s : l <+ L
  --> ⊢ ‖((push (Matrix.traceLinearMap n ℂ ℂ)) (P - (rot (-1 / 2 ^ 57)) (U 1))).fn l‖ ≤ 1.1 * δ * 1.27 ^ l.length
  have : (0.002 / 2 ^ 56 + 1 : ℝ) ^ M ≤ 1.003 := by
    grw [Real.add_one_le_exp, ← Real.exp_nat_mul, M_real, Real.exp_bound_div_one_sub_of_interval] <;> norm_num
  grw [push_apply, c l s (Matrix.traceLinearMap n ℂ ℂ) 1.09 (by norm_num) (holder _ 55 M_def), this, M_real]
  --> ⊢ 1.09 * (1.003 * (2 ^ 56 * (1.001 * δ / 2 ^ 56))) * (2 ^ 56 * (1.02 / 2 ^ 56) + 0.25) ^ l.length ≤ 1.1 * δ * 1.27 ^ l.length
  gcongr ?_ * ?_ ^ _ <;> linarith

end
end Hub.ED
end

section -- Hub.Fock.Ball
/-! Small models in numerics: `pairing_of_steps` is generic, and `fk_ball_eq` shows how to use it. -/

namespace Hub.Fock
noncomputable section
open Matrix Finset Numerics
open scoped Kronecker

theorem cx_real (x : ℝ) : cx (fk_real x) = x := rfl

theorem cx_mul (a b c d : ℝ) : cx (fk_mul a b c d) = ⟨a, b⟩ * ⟨c, d⟩ := rfl

theorem cx_eta (f : ℕ → ℝ) : ⟨f 0, f 1⟩ = cx f := rfl

theorem cx_zero : (cx fun _ => 0) = 0 := rfl

theorem cx_add (f g : ℕ → ℝ) : (cx fun q => f q + g q) = cx f + cx g := rfl

theorem cx_sub (f g : ℕ → ℝ) : (cx fun q => f q - g q) = cx f - cx g := rfl

theorem cx_smul (x : ℝ) (f : ℕ → ℝ) : (cx fun q => x * f q) = x * cx f := by simp [Complex.ext_iff]

theorem cx_sum (s : Finset ℕ) (f : ℕ → ℕ → ℝ) : (cx fun q => ∑ i ∈ s, f i q) = ∑ i ∈ s, cx (f i) := by
  simp [Complex.ext_iff]

theorem cx_ite (p : Prop) [Decidable p] (f g : ℕ → ℝ) : (cx fun q => if p then f q else g q) = if p then cx f else cx g := by
  split_ifs <;> rfl

def bitset (m s : ℕ) : Finset (Fin m) := {j | s.testBit j}

def state (m i : ℕ) : Finset (Fin m) × Finset (Fin m) := (bitset m i, bitset m (i / 2 ^ m))

theorem fk_bit_eq (s j : ℕ) : fk_bit s j = if s.testBit j then 1 else 0 := by
  simp only [fk_bit, Nat.testBit_eq_decide_div_mod_eq]; /-> ⊢ s / 2 ^ j % 2 = if decide (s / 2 ^ j % 2 = 1) = true then 1 else 0 -/ grind

variable {m : ℕ}

theorem state_inj {i j : ℕ} (hi : i < 4 ^ m) (hj : j < 4 ^ m) : state m i = state m j ↔ i = j := by
  refine ⟨fun h => Nat.eq_of_testBit_eq fun k => ?_, congrArg _⟩
  --> h : state m i = state m j;  k : ℕ  ⊢ i.testBit k = j.testBit k
  simp [state, bitset, Finset.ext_iff, Nat.testBit_div_two_pow, Fin.forall_iff] at h
  --> h : (∀ i_1 < m, i.testBit i_1 = j.testBit i_1) ∧ ∀ i_1 < m, i.testBit (i_1 + m) = j.testBit (i_1 + m)
  rw [show 4 ^ m = 2 ^ (2 * m) by simp [pow_mul]] at hi hj
  --> hi : i < 2 ^ (2 * m);  hj : j < 2 ^ (2 * m)
  rw [← Nat.mod_eq_of_lt hi, ← Nat.mod_eq_of_lt hj, Nat.testBit_mod_two_pow, Nat.testBit_mod_two_pow]
  --> ⊢ (decide (k < 2 * m) && i.testBit k) = (decide (k < 2 * m) && j.testBit k)
  rcases lt_or_ge k m with l | l
  --> l : k < m
  · rw [h.1 k l]
  --> l : m ≤ k
  obtain ⟨k, rfl⟩ := Nat.exists_eq_add_of_le' l
  --> l : m ≤ k + m
  --> ⊢ (decide (k + m < 2 * m) && i.testBit (k + m)) = (decide (k + m < 2 * m) && j.testBit (k + m))
  by_cases l : k < m <;> simp [two_mul, l, h.2]

theorem sum_state (F : Finset (Fin m) × Finset (Fin m) → ℂ) : ∑ a, F a = ∑ i ∈ range (4 ^ m), F (state m i) := by
  rw [sum_range]
  --> ⊢ ∑ a, F a = ∑ i, F (state m ↑i)
  refine (((Fintype.bijective_iff_injective_and_card fun i : Fin (4 ^ m) => state m i).2 ?_).sum_comp F).symm
  --> ⊢ (Function.Injective fun i => state m ↑i) ∧ Fintype.card (Fin (4 ^ m)) = Fintype.card (Finset (Fin m) × Finset (Fin m))
  exact ⟨fun i j h => Fin.ext ((state_inj i.2 j.2).1 h), by simp [← mul_pow]⟩

theorem fk_count_eq (s : ℕ) {i : ℕ} (h : i ≤ m) : fk_count s i = #{j ∈ bitset m s | j.val < i} := by
  simp only [fk_count, fk_bit_eq, ← card_filter]
  --> ⊢ #({i ∈ range i | s.testBit i = true}) = #({j ∈ bitset m s | ↑j < i})
  rw [← card_map Fin.valEmbedding]
  --> ⊢ #({i ∈ range i | s.testBit i = true}) = #(Finset.map Fin.valEmbedding ({j ∈ bitset m s | ↑j < i}))
  congr 1; ext; simp [bitset, Fin.exists_iff]; /-> ⊢ a✝ < i ∧ s.testBit a✝ = true ↔ (s.testBit a✝ = true ∧ a✝ < i) ∧ a✝ < m -/ grind

theorem card_bitset (s : ℕ) : #(bitset m s) = fk_count s m := by simp [fk_count_eq s le_rfl]

theorem fk_differ_eq (i j s t : ℕ) :
    fk_differ m i j s t = 0 ↔ ∀ k : Fin m, k.val ≠ i ∧ k ∈ bitset m s ↔ k.val ≠ j ∧ k ∈ bitset m t := by
  simp only [fk_differ, sum_range, sum_eq_zero_iff, fk_bit_eq, bitset]
  --> ⊢ (∀ i_1 ∈ univ, (if (if ↑i_1 = i then 0 else if s.testBit ↑i_1 = true then 1 else 0) = if ↑i_1 = j then 0 else if t.testBit ↑i_1 = true then 1 else 0 then 0 else 1) = 0) ↔ ∀ (k : Fin m), ↑k ≠ i ∧ k ∈ {j | s.testBit ↑j = true} ↔ ↑k ≠ j ∧ k ∈ {j | t.testBit ↑j = true}
  exact forall_congr' fun k => by grind

theorem one_bitset (s t : ℕ) : (1 : Op (Fin m)) (bitset m s) (bitset m t) = fk_one m s t := by
  simp [fk_one, fk_differ_eq, one_apply, apply_ite Complex.ofReal, fun k : Fin m => k.2.ne, Finset.ext_iff]

theorem hop_bitset (i j : Fin m) (s t : ℕ) : (cr i * an j) (bitset m s) (bitset m t) = fk_hop m i j s t := by
  refine (cr_mulVec i (cr j (bitset m t)) _).trans ?_
  --> ⊢ (if i ∈ bitset m s then sgn i (bitset m s) * cr j (bitset m t) ((bitset m s).erase i) else 0) = ↑(fk_hop m (↑i) (↑j) s t)
  have h1 (s : ℕ) (i : Fin m) : fk_bit s i = 1 ↔ i ∈ bitset m s := by simp [fk_bit_eq, bitset]
  simp [cr_apply, fk_hop, h1, fk_differ_eq, ite_and, apply_ite Complex.ofReal, Finset.ext_iff, Fin.val_inj,
    fk_count_eq _ i.2.le, fk_count_eq _ j.2.le, sgn, pow_add]

theorem half_bitset (v w : ℕ → ℂ) (s t : ℕ) : half (fun j : Fin m => v j) (fun j => w j) (bitset m s) (bitset m t) =
    fk_one m s t / 2 - ∑ i ∈ range m, ∑ j ∈ range m, fk_hop m i j s t * (v i * w j) := by
  simp only [half, cre, ann, sum_mul_sum, smul_mul_smul]
  --> ⊢ (2⁻¹ • 1 - ∑ x, ∑ x_1, (v ↑x * w ↑x_1) • (cr x * an x_1)) (bitset m s) (bitset m t) = …
  simp [Matrix.sum_apply, one_bitset, hop_bitset, sum_range, mul_comm, div_eq_mul_inv]

theorem prod_bitset (d : ℕ → ℂ) (s : ℕ) : ∏ j ∈ bitset m s, d j = ∏ j ∈ range m, d j ^ fk_bit s j := by
  simp [prod_range, bitset, prod_filter, fk_bit_eq]

theorem half_of_ne (v w : Fin m → ℂ) {S T : Finset (Fin m)} (h : #S ≠ #T) : half v w S T = 0 := by
  have := Γ_of_ne (1 + vecMulVec v w) h
  --> this : Γ (1 + vecMulVec v w) S T = 0
  rw [Γ_rank_one] at this
  --> this : (1 + cre v * ann w) S T = 0
  simpa [half, ne_of_apply_ne _ h] using this

/-- Start from `B ⊗ B`, multiply by the kick of each of the `ns` sites, and square 56 times, sector by sector.
The arguments of `v` and `w` are spin, site and orbital. -/
theorem pairing_of_steps (m ns : ℕ) (e : ℕ → ℝ) (v w : ℕ → ℕ → ℕ → ℂ) (P : ℕ → ℕ → ℕ → ℂ)
    (ho : ∀ σ, Orbitals (fun j : Fin m => e j) (fun (x : Fin ns) j => v σ x j) fun x j => w σ x j) :
    let B s : ℂ := ∏ j ∈ range m, decay (e j) ^ fk_bit s j
    let N σ x s t : ℂ := fk_one m s t / 2 - ∑ i ∈ range m, ∑ j ∈ range m, fk_hop m i j s t * (v σ x i * w σ x j)
    let K x i j : ℂ := (if i = j then 1 else 0) - coupling * (N 0 x i j * N 1 x (i / 2 ^ m) (j / 2 ^ m))
    let G σ := fullKer (green (fun j : Fin m => e j) (fun (x : Fin ns) j => v σ x j) fun x j => w σ x j)
    (∀ i j, P 0 i j = if i = j then B i * B (i / 2 ^ m) else 0) →
    (∀ r i j, P (r + 1) i j = if fk_sector m i = fk_sector m j then ∑ k ∈ range (4 ^ m),
      if fk_sector m i = fk_sector m k then P r i k * if r < ns then K r k j else P r k j else 0 else 0) →
    (∑ i ∈ range (4 ^ m), P (ns + 56) i i) / (∏ j ∈ range m, (1 + decay (e j) ^ M : ℂ)) ^ 2 = pairing (G 0) (G 1) := by
  intro B N K G h0 hs
  --> B : ℕ → ℂ;  N : ℕ → ℕ → ℕ → ℕ → ℂ;  K : ℕ → ℕ → ℕ → ℂ
  --> G : ℕ → Matrix (Time × Fin ns) (Time × Fin ns) ℂ
  --> h0 : ∀ (i j : ℕ), P 0 i j = if i = j then B i * B (i / 2 ^ m) else 0
  --> hs : ∀ (r i j : ℕ), P (r + 1) i j = if fk_sector m i = fk_sector m j then ∑ k ∈ range (4 ^ m), if fk_sector m i = fk_sector m k then P r i k * if r < ns then K r k j else P r k j else 0 else 0
  let Rep (f : ℕ → ℕ → ℂ) (A : Matrix _ _ ℂ) : Prop := ∀ i < 4 ^ m, ∀ j < 4 ^ m,
    f i j = A (state m i) (state m j) ∧ (fk_sector m i ≠ fk_sector m j → f i j = 0)
  have mul {r f A A'} (h : Rep (P r) A) (h' : Rep f A') (hf : ∀ k j, (if r < ns then K r k j else P r k j) = f k j) :
      Rep (P (r + 1)) (A * A') := fun i hi j hj => by
    --> r : ℕ;  f : ℕ → ℕ → ℂ
    --> A A' : Matrix (Finset (Fin m) × Finset (Fin m)) (Finset (Fin m) × Finset (Fin m)) ℂ;  h : Rep (P r) A
    --> h' : Rep f A';  hf : ∀ (k j : ℕ), (if r < ns then K r k j else P r k j) = f k j;  i : ℕ
    --> hi : i < 4 ^ m;  j : ℕ;  hj : j < 4 ^ m
    --> ⊢ P (r + 1) i j = (A * A') (state m i) (state m j) ∧ (fk_sector m i ≠ fk_sector m j → P (r + 1) i j = 0)
    refine ⟨?_, by simp +contextual [hs]⟩
    --> ⊢ P (r + 1) i j = (A * A') (state m i) (state m j)
    simp only [hs, hf, mul_apply]
    --> ⊢ (if fk_sector m i = fk_sector m j then ∑ x ∈ range (4 ^ m), if fk_sector m i = fk_sector m x then P r i x * f x j else 0 else 0) = ∑ j_1, A (state m i) j_1 * A' j_1 (state m j)
    rw [sum_state, show ∀ (p : Prop) [Decidable p] (f : ℕ → ℂ) s, ite p (∑ k ∈ s, f k) 0 = ∑ k ∈ s, ite p (f k) 0 by simp]
    --> ⊢ (∑ k ∈ range (4 ^ m), if fk_sector m i = fk_sector m j then if fk_sector m i = fk_sector m k then P r i k * f k j else 0 else 0) = ∑ i_1 ∈ range (4 ^ m), A (state m i) (state m i_1) * A' (state m i_1) (state m j)
    refine sum_congr rfl fun k hk => ?_
    --> k : ℕ;  hk : k ∈ range (4 ^ m)
    --> ⊢ (if fk_sector m i = fk_sector m j then … else 0) = A (state m i) (state m k) * A' (state m k) (state m j)
    obtain ⟨a, b⟩ := h i hi k (mem_range.1 hk)
    --> a : P r i k = A (state m i) (state m k);  b : fk_sector m i ≠ fk_sector m k → P r i k = 0
    obtain ⟨a', b'⟩ := h' k (mem_range.1 hk) j hj
    --> a' : f k j = A' (state m k) (state m j);  b' : fk_sector m k ≠ fk_sector m j → f k j = 0
    rw [← a, ← a']; clear * - b b'; /-> ⊢ … = P r i k * f k j -/ grind
  let kick (x : ℕ) := 1 - (coupling : ℂ) •
    (half (fun j : Fin m => v 0 x j) (fun j => w 0 x j) ⊗ₖ half (fun j : Fin m => v 1 x j) (fun j => w 1 x j))
  have hK (x : ℕ) : Rep (K x) (kick x) := fun i hi j hj => by
    --> x i : ℕ;  hi : i < 4 ^ m;  j : ℕ;  hj : j < 4 ^ m
    --> ⊢ K x i j = kick x (state m i) (state m j) ∧ (fk_sector m i ≠ fk_sector m j → K x i j = 0)
    simp only [K, N, ← half_bitset]
    refine ⟨by simp [kick, one_apply, state_inj hi hj]; simp [state], fun h => ?_⟩
    --> h : fk_sector m i ≠ fk_sector m j
    --> ⊢ (if i = j then 1 else 0) - ↑coupling * (half (fun j => v 0 x ↑j) (fun j => w 0 x ↑j) (bitset m i) (bitset m j) * half (fun j => v 1 x ↑j) (fun j => w 1 x ↑j) (bitset m (i / 2 ^ m)) (bitset m (j / 2 ^ m))) = 0
    simp only [if_neg (ne_of_apply_ne _ h), zero_sub, neg_eq_zero, mul_eq_zero]
    --> ⊢ ↑coupling = 0 ∨ … = 0 ∨ … = 0
    refine .inr (.imp (half_of_ne _ _) (half_of_ne _ _) (not_and_or.1 fun a => h ?_))
    --> a : #(bitset m i) = #(bitset m j) ∧ #(bitset m (i / 2 ^ m)) = #(bitset m (j / 2 ^ m))
    --> ⊢ fk_sector m i = fk_sector m j
    simp only [fk_sector, ← card_bitset, a]
  let T r := (boltz fun j : Fin m => e j) ⊗ₖ (boltz fun j : Fin m => e j) * ((List.range r).map kick).prod
  have h1 (r : ℕ) (hr : r ≤ ns) : Rep (P r) (T r) := by
    induction r with
    | zero =>
      --> hr : 0 ≤ ns  ⊢ Rep (P 0) (T 0)
      refine fun i hi j hj => ⟨?_, fun h => by rw [h0, if_neg (ne_of_apply_ne _ h)]⟩
      --> i : ℕ;  hi : i < 4 ^ m;  j : ℕ;  hj : j < 4 ^ m  ⊢ P 0 i j = T 0 (state m i) (state m j)
      simp only [T, boltz, Γ_diagonal, diagonal_kronecker_diagonal, h0, B, ← prod_bitset]
      --> ⊢ (if i = j then (∏ j ∈ bitset m i, ↑(decay (e ↑j))) * ∏ j ∈ bitset m (i / 2 ^ m), ↑(decay (e ↑j)) else 0) = ((diagonal fun mn => (∏ j ∈ mn.1, ↑(decay (e ↑j))) * ∏ j ∈ mn.2, ↑(decay (e ↑j))) * (List.map kick (List.range 0)).prod) (state m i) (state m j)
      simp [one_apply, state_inj hi hj]; /-> ⊢ … = if i = j then (∏ j ∈ (state m i).1, ↑(decay (e ↑j))) * ∏ j ∈ (state m i).2, ↑(decay (e ↑j)) else 0 -/ rfl
    | succ r ih =>
      --> ih : r ≤ ns → Rep (P r) (T r);  hr : r + 1 ≤ ns  ⊢ Rep (P (r + 1)) (T (r + 1))
      simpa only [T, List.prod_range_succ, mul_assoc] using mul (ih (by omega)) (hK r) fun _ _ => if_pos hr
  have h2 (r : ℕ) : Rep (P (ns + r)) (T ns ^ 2 ^ r) := by
    induction r with
    --> ⊢ Rep (P (ns + 0)) (T ns ^ 2 ^ 0)
    | zero => simpa using h1 ns le_rfl
    --> ih : Rep (P (ns + r)) (T ns ^ 2 ^ r)  ⊢ Rep (P (ns + (r + 1))) (T ns ^ 2 ^ (r + 1))
    | succ r ih => rw [pow_succ, pow_mul, sq]; /-> ⊢ Rep (P (ns + (r + 1))) (T ns ^ 2 ^ r * T ns ^ 2 ^ r) -/ exact mul ih ih fun _ _ => if_neg (by simp)
  have := transfer (ho 0) (ho 1) (List.nodup_finRange ns) List.mem_finRange
  have hz : ∏ j ∈ range m, (1 + decay (e j) ^ M : ℂ) = zfree fun j : Fin m => e j := by simp [zfree, prod_range]
  rw [hz, div_eq_iff (by simp [(zfree_pos _).ne']), mul_comm, sq, ← this, trace, sum_state]
  --> ⊢ ∑ i ∈ range (4 ^ m), P (ns + 56) i i = ∑ i ∈ range (4 ^ m), ((kroneckerMap (fun x1 x2 => x1 * x2) (boltz fun j => e ↑j) (boltz fun j => e ↑j) * (List.map (fun x => 1 - ↑coupling • kroneckerMap (fun x1 x2 => x1 * x2) (half (fun j => v 0 ↑x ↑j) fun j => w 0 ↑x ↑j) (half (fun j => v 1 ↑x ↑j) fun j => w 1 ↑x ↑j)) (List.finRange ns)).prod) ^ M).diag (state m i)
  refine sum_congr rfl fun i hi => ?_
  --> i : ℕ;  hi : i ∈ range (4 ^ m)  ⊢ P (ns + 56) i i = …
  rw [(h2 56 i (mem_range.1 hi) i (mem_range.1 hi)).1, ← M_def]
  --> ⊢ (T ns ^ M) (state m i) (state m i) = …
  simp only [T, ← List.map_coe_finRange_eq_range, List.map_map, diag_apply, Function.comp_def, kick]

theorem ballRadius_eq {E : ℝ} (hE : E ≠ 0) (β : ℝ) (n : Freq) :
    ballRadius E β n = β * (prop E n - prop (-E) n) / (2 * E) := by
  have h1 := one_add_atom_mul_ne n E
  --> h1 : 1 + atom n * ↑E ≠ 0
  have h2 := one_add_atom_mul_ne n (-E)
  --> h2 : 1 + atom n * ↑(-E) ≠ 0
  have h3 : (chord n : ℂ) ≠ 0 := by simp [(chord_pos n).ne']
  have h4 : (E : ℂ) ≠ 0 := by simpa
  have : (chord n ^ 2 + (E * Real.cos (angle n)) ^ 2 : ℝ) = chord n ^ 2 * (1 + atom n * E) * (1 + atom n * (-E : ℝ)) := by
    have := Complex.I_sq
    --> this : Complex.I ^ 2 = -1
    rw [atom]; push_cast; field_simp; /-> ⊢ ↑(chord n) ^ 2 + ↑E ^ 2 * Complex.cos ↑(angle n) ^ 2 = (↑(chord n) + ↑E * Complex.cos ↑(angle n) * Complex.I) * (↑(chord n) + -(↑E * Complex.cos ↑(angle n) * Complex.I)) -/ grind
  rw [ballRadius, Complex.ofReal_div, this, prop, prop]
  --> ⊢ ↑β / (↑(chord n) ^ 2 * (1 + atom n * ↑E) * (1 + atom n * ↑(-E))) = ↑β * (atom n + ↑E / (↑(chord n) ^ 2 * (1 + atom n * ↑E)) - (atom n + ↑(-E) / (↑(chord n) ^ 2 * (1 + atom n * ↑(-E))))) / (2 * ↑E)
  grind [Complex.ofReal_neg]

theorem fk_ball_eq {E : ℝ} (h0 : 0 < E) (h1 : E ≤ 1000) (β : ℝ) (t : ℂ) : cx (fk_ball E β t.re t.im) = zball E β t := by
  let w (σ j : ℕ) : ℂ := 1 / 2 + (-1) ^ (σ + j) * β / (2 * E) * Complex.I * t
  have hI (x : ℝ) : ⟨0, x⟩ = x * Complex.I := by simp [Complex.ext_iff]
  have hG (σ : ℕ) : green (fun j : Fin 2 => (-1) ^ j.val * E) (fun (_ : Fin 1) _ => 1) (fun _ j => w σ j) =
      fun n => ballPoint E β ((-1) ^ σ * t) n • 1 := by
    ext n x y
    --> n : Freq;  x y : Fin 1
    --> ⊢ green (fun j => (-1) ^ ↑j * E) (fun x x_1 => 1) (fun x j => w σ ↑j) n x y = (ballPoint E β ((-1) ^ σ * t) n • 1) x y
    simp [green_apply, Subsingleton.elim x y, w, ballPoint, ballCentre, ballRadius_eq h0.ne']; /-> ⊢ (2⁻¹ + (-1) ^ σ * ↑β / (2 * ↑E) * Complex.I * t) * prop E n + (2⁻¹ + (-1) ^ (σ + 1) * ↑β / (2 * ↑E) * Complex.I * t) * prop (-E) n = (prop E n + prop (-E) n) / 2 + Complex.I * ((-1) ^ σ * t) * (↑β * (prop E n - prop (-E) n) / (2 * ↑E)) -/ ring
  --> hG : ∀ (σ : ℕ), (green (fun j => (-1) ^ ↑j * E) (fun x x_1 => 1) fun x j => w σ ↑j) = fun n => ballPoint E β ((-1) ^ σ * t) n • 1
  unfold fk_ball
  extract_lets d w' b hf kick sec
  --> d : ℕ → ℝ;  w' : ℕ → ℕ → ℕ → ℝ;  b : ℕ → ℝ;  hf kick : ℕ → ℕ → ℕ → ℕ → ℝ;  sec : ℕ → ℕ
  --> ⊢ (cx fun p => 1 / (∏ j ∈ range 2, (1 + d j ^ 72057594037927936)) ^ 2 * ∑ i ∈ range 16, fk_ball.step b kick sec 57 i i p) = zball E β t
  have := pairing_of_steps 2 1 (fun j => (-1) ^ j * E) (fun _ _ _ => 1) (fun σ _ => w σ)
    (fun r i j => cx (fk_ball.step b kick sec r i j))
    (fun σ => ⟨by simp; constructor <;> linarith [M_real], by simp [w]; ring⟩) (fun i j => ?_) fun r i j => ?_
  --> this : (∑ i ∈ range (4 ^ 2), cx (fk_ball.step b kick sec (1 + 56) i i)) / (∏ j ∈ range 2, (1 + ↑(decay ((-1) ^ j * E)) ^ M)) ^ 2 = pairing ((fun σ => fullKer (green (fun j => (-1) ^ ↑j * E) (fun x j => 1) fun x j => w σ ↑j)) 0) ((fun σ => fullKer (green (fun j => (-1) ^ ↑j * E) (fun x j => 1) fun x j => w σ ↑j)) 1)
  · simp only [hG, pairing_local] at this
    --> this : … = zloc (ballPoint E β ((-1) ^ 0 * t)) (ballPoint E β ((-1) ^ 1 * t)) ^ Fintype.card (Fin 1)
    simpa [cx_smul, cx_sum, d, u_decay_eq, ← M_lit, zball, div_eq_inv_mul] using this
  --> i j : ℕ
  --> ⊢ cx (fk_ball.step b kick sec 0 i j) = if i = j then (fun s => ∏ j ∈ range 2, ↑(decay ((-1) ^ j * E)) ^ fk_bit s j) i * (fun s => ∏ j ∈ range 2, ↑(decay ((-1) ^ j * E)) ^ fk_bit s j) (i / 2 ^ 2) else 0
  · rw [funext (fk_ball.step.eq_def b kick sec 0 i j)]
    simp [cx_real, b, d, u_decay_eq, apply_ite Complex.ofReal]
  --> r i j : ℕ  ⊢ (long)
  · rw [funext (fk_ball.step.eq_def b kick sec _ i j)]
    simp only [cx_ite, cx_sum, cx_mul, cx_zero, cx_eta]
    generalize fk_ball.step b kick sec = P
    --> P : ℕ → ℕ → ℕ → ℕ → ℝ  ⊢ (long)
    simp only [kick, cx_sub, cx_real, cx_smul, cx_mul, cx_eta]
    simp only [hf, w', cx_sub, cx_real, cx_smul, cx_mul, cx_add, cx_sum, hI]
    norm_num [sec, w, coupling, M_lit, apply_ite Complex.ofReal]

end
end Hub.Fock
end

section -- Hub.ED.Model
/-! The Fock space of the model with `m` poles, and changes of basis. -/

namespace Hub.ED
noncomputable section
open Finset Numerics
open Hub.Fock (chron an cr Op bitset boltz)
open scoped ComplexConjugate Matrix Matrix.Norms.L2Operator

theorem Free.map {R R' : Type} [Ring R] [Algebra ℂ R] [Ring R'] [Algebra ℂ R'] {g} {B : R} {c} (h : Free g B c) (φ : R →ₐ[ℂ] R') :
    Free g (φ B) fun x => φ (c x) :=
  ⟨fun x y => (h.anti x y).imp fun _ e => by simpa using congrArg φ e, fun x hx n => have ⟨m, a, b⟩ := h.prop x hx n
    ⟨φ m, fun z => by simpa [-ite_smul] using congrArg φ (a z), by simpa using congrArg φ b⟩⟩

section
variable {n : Type} [Fintype n] [DecidableEq n] [Nonempty n]

theorem frobenius {A : Matrix n n ℂ} (f : n → n → ℝ) (h : ∀ i j, A i j = f i j) : ‖A‖ ≤ √(∑ i, ∑ j, f i j ^ 2) := by
  refine ContinuousLinearMap.opNorm_le_bound _ (by positivity) fun v => ?_
  --> v : EuclideanSpace ℂ n
  --> ⊢ ‖((Matrix.toEuclideanLin.trans LinearMap.toContinuousLinearMap) A) v‖ ≤ √(∑ i, ∑ j, f i j ^ 2) * ‖v‖
  rw [EuclideanSpace.norm_eq, EuclideanSpace.norm_eq, ← Real.sqrt_mul (by positivity), sum_mul]
  --> ⊢ √(∑ i, ‖(… v).ofLp i‖ ^ 2) ≤ √(∑ i, (∑ j, f i j ^ 2) * ∑ i, ‖v.ofLp i‖ ^ 2)
  gcongr with i
  --> i : n;  a✝ : i ∈ univ
  --> ⊢ ‖(((Matrix.toEuclideanLin.trans LinearMap.toContinuousLinearMap) A) v).ofLp i‖ ^ 2 ≤ (∑ j, f i j ^ 2) * ∑ i, ‖v.ofLp i‖ ^ 2
  change ‖∑ j, A i j * v j‖ ^ 2 ≤ _
  --> ⊢ ‖∑ j, A i j * v.ofLp j‖ ^ 2 ≤ (∑ j, f i j ^ 2) * ∑ i, ‖v.ofLp i‖ ^ 2
  grw [norm_sum_le]; /-> ⊢ (∑ i_1, ‖A i i_1 * v.ofLp i_1‖) ^ 2 ≤ (∑ j, f i j ^ 2) * ∑ i, ‖v.ofLp i‖ ^ 2 -/ simpa [h] using sum_mul_sq_le_sq_mul_sq univ (|f i ·|) (‖v ·‖)

theorem exists_change {Q : Matrix n n ℂ} (h : ‖Qᴴ * Q - 1‖ ≤ 0.0001) : ∃ κ : Matrix n n ℂ →ₐ[ℂ] Matrix n n ℂ,
    ∀ X, (κ X).trace = X.trace ∧ ‖κ X‖ ≤ 1.0004 * ‖X‖ ∧ ∀ Y, ‖κ X - Y‖ ≤ ‖Q * X - Y * Q‖ * 1.0001 := by
  have : IsUnit (Qᴴ * Q) := by simpa using isUnit_one_sub_of_norm_lt_one (x := 1 - Qᴴ * Q) (by rw [norm_sub_rev]; /-> ⊢ ‖Qᴴ * Q - 1‖ < 1 -/ linarith)
  obtain ⟨Q, rfl⟩ := isUnit_of_mul_isUnit_right this
  --> Q : (Matrix n n ℂ)ˣ;  h : ‖(↑Q)ᴴ * ↑Q - 1‖ ≤ 1e-4;  this : IsUnit ((↑Q)ᴴ * ↑Q)
  --> ⊢ ∃ κ, ∀ (X : Matrix n n ℂ), (κ X).trace = X.trace ∧ ‖κ X‖ ≤ 1.0004 * ‖X‖ ∧ ∀ (Y : Matrix n n ℂ), ‖κ X - Y‖ ≤ ‖↑Q * X - Y * ↑Q‖ * 1.0001
  have h1 := norm_sub_norm_le (Q.1ᴴ * Q.1) 1
  --> h1 : ‖(↑Q)ᴴ * ↑Q‖ - ‖1‖ ≤ ‖(↑Q)ᴴ * ↑Q - 1‖
  rw [Matrix.l2_opNorm_conjTranspose_mul_self, norm_one] at h1
  --> h1 : ‖↑Q‖ * ‖↑Q‖ - 1 ≤ ‖(↑Q)ᴴ * ↑Q - 1‖
  have h2 := norm_mul_le_of_le (le_refl ‖Q⁻¹.1 * star Q⁻¹.1‖) h
  --> h2 : ‖↑Q⁻¹ * star ↑Q⁻¹ * ((↑Q)ᴴ * ↑Q - 1)‖ ≤ ‖↑Q⁻¹ * star ↑Q⁻¹‖ * 1e-4
  grw [mul_sub_one, mul_assoc, ← mul_assoc (star _), ← Matrix.star_eq_conjTranspose, ← star_mul, Q.mul_inv, star_one, one_mul, Q.inv_mul,
    norm_sub_rev, ← norm_sub_norm_le, CStarRing.norm_self_mul_star, norm_one] at h2
  --> h2 : ‖↑Q⁻¹‖ * ‖↑Q⁻¹‖ - 1 ≤ ‖↑Q⁻¹‖ * ‖↑Q⁻¹‖ * 1e-4
  replace h1 : ‖Q.1‖ ≤ 1.0001 := by nlinarith
  replace h2 : ‖Q⁻¹.1‖ ≤ 1.0001 := by nlinarith
  refine ⟨MulSemiringAction.toAlgHom ℂ _ (ConjAct.toConjAct Q), fun X => ⟨Matrix.trace_units_conj Q X, ?_, fun Y => ?_⟩⟩
  --> X : Matrix n n ℂ
  --> ⊢ ‖(MulSemiringAction.toAlgHom ℂ (Matrix n n ℂ) (ConjAct.toConjAct Q)) X‖ ≤ 1.0004 * ‖X‖
  · exact (norm_mul_le_of_le (norm_mul_le_of_le h1 le_rfl) h2).trans (by linarith [norm_nonneg X])
  --> X Y : Matrix n n ℂ
  --> ⊢ ‖(MulSemiringAction.toAlgHom ℂ (Matrix n n ℂ) (ConjAct.toConjAct Q)) X - Y‖ ≤ ‖↑Q * X - Y * ↑Q‖ * 1.0001
  · grw [← h2, ← norm_mul_le, sub_mul, Q.mul_inv_cancel_right]; /-> ⊢ ‖(MulSemiringAction.toAlgHom ℂ (Matrix n n ℂ) (ConjAct.toConjAct Q)) X - Y‖ ≤ ‖↑Q * X * ↑Q⁻¹ - Y‖ -/ rfl

theorem slice_near {B : Matrix n n ℂ} {c : ℕ → Matrix n n ℂ} {b : ℝ} (hc : ∀ x, ‖c x‖ ≤ 1.0004) (hB : ‖B - 1‖ ≤ 1.0004 * (b / 2 ^ 56))
    (hb : b ≤ 100) (x) : ‖slice B c [x] + (1 / 2 ^ 56 : ℂ) • c x‖ ≤ 1.01 * (b + 2) / 2 ^ 112 ∧
      ∀ l, ‖slice B c (x :: l)‖ ≤ (1.01 * (1 / 2 ^ 56)) ^ (x :: l).length := by
  have w (l) : ‖weyl c l‖ ≤ 1.0004 ^ l.length := by
    induction l with
    --> ⊢ ‖weyl c []‖ ≤ 1.0004 ^ [].length
    | nil => simp [weyl]
    --> ih : ‖weyl c l‖ ≤ 1.0004 ^ l.length  ⊢ ‖weyl c (x :: l)‖ ≤ 1.0004 ^ (x :: l).length
    | cons x l ih => grw [weyl, norm_smul, norm_add_le, norm_smul, norm_mul_le, norm_mul_le, ih, hc]; simp [pow_succ]; /-> ⊢ 2⁻¹ * (1.0004 * 1.0004 ^ l.length + 1.0004 ^ l.length * 1.0004) ≤ 1.0004 ^ l.length * 1.0004 -/ linarith
  have h1 : ‖B‖ ≤ 1.001 := by linarith [norm_one (α := Matrix n n ℂ), norm_sub_norm_le B 1]
  have hu : ‖(coupling : ℂ)‖ = 1.8 / 2 ^ 56 := by norm_num [coupling, M_real]
  refine ⟨?_, fun l => ?_⟩
  --> ⊢ ‖(slice B c).fn [x] + (1 / 2 ^ 56) • c x‖ ≤ 1.01 * (b + 2) / 2 ^ 112
  · have : slice B c [x] + (1 / 2 ^ 56 : ℂ) • c x = (-1 / 2 ^ 56 : ℂ) • ((B - 1) * c x - (coupling : ℂ) • (B * weyl c [1, 0, 3, 2, x])) := by
      simp [slice, show weyl c [x] = c x by simp [weyl]; module, mul_sub, sub_mul, M_def]; /-> ⊢ (-1 / 72057594037927936) • (B * c x - coupling • (B * weyl c [1, 0, 3, 2, x])) + (2 ^ 56)⁻¹ • c x = (-1 / 2 ^ 56) • (B * c x - c x - coupling • (B * weyl c [1, 0, 3, 2, x])) -/ module
    grw [this, norm_smul, norm_sub_le, norm_smul, norm_mul_le, norm_mul_le, hc, w, hB, h1, hu]
    --> ⊢ ‖-1 / 2 ^ 56‖ * (1.0004 * (b / 2 ^ 56) * 1.0004 + 1.8 / 2 ^ 56 * (1.001 * 1.0004 ^ [1, 0, 3, 2, x].length)) ≤ 1.01 * (b + 2) / 2 ^ 112
    norm_num; /-> ⊢ 1 / 72057594037927936 * (2501 / 2500 * (b / 72057594037927936) * (2501 / 2500) + 881546134781925121509 / 35184372088832000000000000000000000000) ≤ 101 / 100 * (b + 2) / 5192296858534827628530496329220096 -/ linarith [norm_nonneg (B - 1)]
  --> l : List ℕ
  dsimp only [slice]
  --> ⊢ ‖(-1 / ↑M) ^ (x :: l).length • (B * (weyl c (x :: l) - ↑coupling • weyl c (1 :: 0 :: 3 :: 2 :: x :: l)))‖ ≤ …
  grw [norm_smul, norm_mul_le, norm_sub_le, norm_smul, w, w, h1, hu, norm_pow]
  --> ⊢ ‖-1 / ↑M‖ ^ (x :: l).length * (1.001 * (1.0004 ^ (x :: l).length + 1.8 / 2 ^ 56 * 1.0004 ^ (1 :: 0 :: 3 :: 2 :: x :: l).length)) ≤ …
  trans (1.0004 * (1 / 2 ^ 56)) ^ l.length * (1.01 * (1 / 2 ^ 56))
  --> ⊢ … ≤ (1.0004 * (1 / 2 ^ 56)) ^ l.length * (1.01 * (1 / 2 ^ 56))
  · simp only [List.length_cons, pow_succ _ (_ + 1), pow_succ _ l.length, mul_pow]; norm_num [M_def]
    --> ⊢ (1 / 72057594037927936) ^ l.length * (1 / 72057594037927936) * (1001 / 1000 * ((2501 / 2500) ^ l.length * (2501 / 2500) + 9 / 360287970189639680 * ((2501 / 2500) ^ l.length * (2501 / 2500) * (2501 / 2500) * (2501 / 2500) * (2501 / 2500) * (2501 / 2500)))) ≤ (2501 / 2500) ^ l.length * (1 / 72057594037927936) ^ l.length * (101 / 7205759403792793600)
    linarith [show (0 : ℝ) ≤ (2501 / 2500) ^ l.length * (1 / 72057594037927936) ^ l.length by positivity]
  --> ⊢ (1.0004 * (1 / 2 ^ 56)) ^ l.length * (1.01 * (1 / 2 ^ 56)) ≤ (1.01 * (1 / 2 ^ 56)) ^ (x :: l).length
  · rw [List.length_cons, pow_succ _ l.length]; gcongr; /-> ⊢ 1.0004 ≤ 1.01 -/ norm_num

end

abbrev St (m : ℕ) := Fin (ed_dim m)

instance dim_neZero (m : ℕ) : NeZero (ed_dim m) := ⟨by simp [ed_dim]⟩

def bits (m : ℕ) : St m ≃ Finset (Fin (2 * m)) := .ofBijective (bitset _ ·) <| (Fintype.bijective_iff_injective_and_card _).2
  ⟨fun i j h => Fin.ext <| Nat.eq_of_testBit_eq fun k => by
    --> ⊢ (↑i).testBit k = (↑j).testBit k
    simp [bitset, Finset.ext_iff, Fin.forall_iff] at h
    --> h : ∀ i_1 < 2 * m, (↑i).testBit i_1 = (↑j).testBit i_1
    rw [← Nat.mod_eq_of_lt (b := 2 ^ _) i.2, ← Nat.mod_eq_of_lt (b := 2 ^ _) j.2, Nat.testBit_mod_two_pow, Nat.testBit_mod_two_pow]
    --> ⊢ (decide (k < 2 * m) && (↑i).testBit k) = (decide (k < 2 * m) && (↑j).testBit k)
    by_cases e : k < 2 * m <;> simp [e, h], by simp [ed_dim]⟩

variable (m : ℕ)

def orb (x : ℕ) (j : Fin m) : Fin (2 * m) := ⟨2 * j + x % 4 / 2, by omega⟩

def toSt : Op (Fin (2 * m)) →ₐ[ℂ] Matrix (St m) (St m) ℂ := (Matrix.reindexAlgEquiv ℂ ℂ (bits m)).symm

def op (x : ℕ) (j : Fin m) := toSt m (if x % 2 = 0 then cr (orb m x j) else an (orb m x j))

def fld (v : ℕ → ℂ) (x : ℕ) := ∑ j : Fin m, (v j * √(ed_w m (x % 4 / 2) j)) • op m x j

def Bm : Matrix (St m) (St m) ℂ := dg (ed_B m ·)

theorem op_anti (x z j k) : op m x j * op m z k + op m z k * op m x j = if j = k ∧ z % 4 = mt x % 4 then 1 else 0 := by
  simp only [op, ← map_mul, ← map_add]
  --> ⊢ (toSt m) (((if x % 2 = 0 then cr (orb m x j) else an (orb m x j)) * if z % 2 = 0 then cr (orb m z k) else an (orb m z k)) + (if z % 2 = 0 then cr (orb m z k) else an (orb m z k)) * if x % 2 = 0 then cr (orb m x j) else an (orb m x j)) = …
  rw [← map_one (toSt m), ← map_zero (toSt m), ← apply_ite]; congr 1
  --> ⊢ (((if x % 2 = 0 then cr (orb m x j) else an (orb m x j)) * if z % 2 = 0 then cr (orb m z k) else an (orb m z k)) + (if z % 2 = 0 then cr (orb m z k) else an (orb m z k)) * if x % 2 = 0 then cr (orb m x j) else an (orb m x j)) = if j = k ∧ z % 4 = mt x % 4 then 1 else 0
  by_cases hx : x % 2 = 0 <;> by_cases hz : z % 2 = 0 <;> simp only [hx, hz, if_true, if_false, Fock.an_cr, add_sub_cancel, sub_add_cancel]
  --> hx : x % 2 = 0;  hz : z % 2 = 0
  --> ⊢ cr (orb m x j) * cr (orb m z k) + cr (orb m z k) * cr (orb m x j) = if j = k ∧ z % 4 = mt x % 4 then 1 else 0
  · rw [Fock.cr_cr, neg_add_cancel, if_neg (by unfold mt; /-> ⊢ ¬(j = k ∧ z % 4 = (x + 1 - 2 * (x % 2)) % 4) -/ omega)]
  --> hx : x % 2 = 0;  hz : ¬z % 2 = 0
  --> ⊢ (if orb m z k = orb m x j then 1 else 0) = if j = k ∧ z % 4 = mt x % 4 then 1 else 0
  iterate 2 exact if_congr (by simp only [orb, mt, Fin.ext_iff]; omega) rfl rfl
  --> hx : ¬x % 2 = 0;  hz : ¬z % 2 = 0
  --> ⊢ an (orb m x j) * an (orb m z k) + an (orb m z k) * an (orb m x j) = if j = k ∧ z % 4 = mt x % 4 then 1 else 0
  · rw [Fock.an_an, neg_add_cancel, if_neg (by unfold mt; omega)]

theorem Bm_eq : Bm m = toSt m ((ed_scale m : ℂ) • boltz fun o => ed_e m (o.1 % 2) (o.1 / 2)) := by
  rw [boltz, Fock.Γ_diagonal, ← Matrix.diagonal_smul]
  --> ⊢ Bm m = (toSt m) (Matrix.diagonal (↑(ed_scale m) • fun S => ∏ i ∈ S, ↑(decay (ed_e m (↑i % 2) (↑i / 2)))))
  refine .trans (congrArg Matrix.diagonal (funext fun i => ?_)) (Matrix.submatrix_diagonal_equiv _ (bits m)).symm
  --> i : St m  ⊢ ↑((fun x => ed_B m ↑x) i) = (… ∘ ⇑(bits m)) i
  simp [ed_B, bits, Fock.prod_bitset fun o => decay (ed_e m (o % 2) (o / 2)), u_decay_eq, ed_bit]

variable {m} (hP : NumPoles.Facts) (hm : m < 6)
include hP hm

theorem fld_anti (v x z) : fld m v x * fld m 1 z + fld m 1 z * fld m v x =
    (if z % 4 = mt x % 4 then ∑ j ∈ range m, ed_w m (x % 4 / 2) j * v j else 0) • 1 := by
  simp only [fld, sum_mul_sum, smul_mul_smul, mul_comm (v _ * _)]
  --> ⊢ ∑ x_1, ∑ x_2, (1 ↑x_2 * ↑√(ed_w m (z % 4 / 2) ↑x_2) * (v ↑x_1 * ↑√(ed_w m (x % 4 / 2) ↑x_1))) • (op m x x_1 * op m z x_2) + ∑ x_1, ∑ x_2, (1 ↑x_1 * ↑√(ed_w m (z % 4 / 2) ↑x_1) * (v ↑x_2 * ↑√(ed_w m (x % 4 / 2) ↑x_2))) • (op m z x_1 * op m x x_2) = …
  rw [add_comm, sum_comm, add_comm]
  --> ⊢ … + ∑ y, ∑ x_1, (… * (v ↑y * ↑√(ed_w m (x % 4 / 2) ↑y))) • (op m z x_1 * op m x y) = …
  simp only [← sum_add_distrib, ← smul_add, op_anti]
  --> ⊢ (∑ x_1, ∑ x_2, … • if x_1 = x_2 ∧ z % 4 = mt x % 4 then 1 else 0) = …
  split_ifs with e <;> simp [e, sum_range, sum_smul]
  --> e : z % 4 = mt x % 4
  --> ⊢ ∑ x_1, (↑√(ed_w m (mt x % 4 / 2) ↑x_1) * …) • 1 = ∑ i, (↑(ed_w m (x % 4 / 2) ↑i) * v ↑i) • 1
  refine sum_congr rfl fun j _ => ?_
  --> j : Fin m;  x✝ : j ∈ univ
  --> ⊢ (↑√(ed_w m (mt x % 4 / 2) ↑j) * (v ↑j * ↑√(ed_w m (x % 4 / 2) ↑j))) • 1 = (↑(ed_w m (x % 4 / 2) ↑j) * v ↑j) • 1
  rw [show mt x % 4 / 2 = x % 4 / 2 by unfold mt; omega, mul_rotate', ← Complex.ofReal_mul,
    Real.mul_self_sqrt (hP.1 m hm _ (by omega) j j.2).1, mul_comm]

theorem free_fld : Free (gm m) (Bm m) (fld m 1) := by
  refine ⟨fun x y => ⟨_, fld_anti hP hm ..⟩, fun x hx n => ⟨fld m (fun j => prop (ed_e m (x % 4 / 2) j) n) x, fun z => ?_, ?_⟩⟩
  --> x : ℕ;  hx : x % 2 = 1;  n : Freq;  z : ℕ
  --> ⊢ fld m (fun j => prop (ed_e m (x % 4 / 2) j) n) x * fld m 1 z + fld m 1 z * fld m (fun j => prop (ed_e m (x % 4 / 2) j) n) x = (if z % 4 + 1 = x % 4 then gm m (x % 4 / 2) n else 0) • 1
  · exact (fld_anti hP hm ..).trans (congrArg (· • _) (if_congr (by unfold mt; omega) rfl rfl))
  --> x : ℕ;  hx : x % 2 = 1;  n : Freq
  --> ⊢ (starRingEnd ℂ) (wave n 1) • ((fld m (fun j => prop (ed_e m (x % 4 / 2) j) n) x + (2 * ↑M)⁻¹ • fld m 1 x) * Bm m) = Bm m * (fld m (fun j => prop (ed_e m (x % 4 / 2) j) n) x - (2 * ↑M)⁻¹ • fld m 1 x)
  have this (j) : op m x j * Bm m = (decay (ed_e m (x % 4 / 2) j) : ℂ) • (Bm m * op m x j) := by
    simp only [op, Bm_eq, ← map_mul, ← map_smul, hx, one_ne_zero, if_false, mul_smul_comm, boltz, ← Fock.ann_single, Fock.ann_Γ]
    --> ⊢ (toSt m) (↑(ed_scale m) • (Fock.Γ (Matrix.diagonal fun j => ↑(decay (ed_e m (↑j % 2) (↑j / 2)))) * Fock.ann (Pi.single (orb m x j) 1 ᵥ* Matrix.diagonal fun j => ↑(decay (ed_e m (↑j % 2) (↑j / 2)))))) = (toSt m) (↑(decay (ed_e m (x % 4 / 2) ↑j)) • (↑(ed_scale m) • Fock.Γ (Matrix.diagonal fun j => ↑(decay (ed_e m (↑j % 2) (↑j / 2)))) * Fock.ann (Pi.single (orb m x j) 1)))
    simp [Fock.ann, Matrix.vecMul_diagonal, Pi.single_apply, smul_comm (ed_scale m), Matrix.diagonal_apply,
      show (orb m x j).1 % 2 = x % 4 / 2 ∧ (orb m x j).1 / 2 = j by simp only [orb]; /-> ⊢ (2 * ↑j + x % 4 / 2) % 2 = x % 4 / 2 ∧ (2 * ↑j + x % 4 / 2) / 2 = ↑j -/ omega]
  simp only [fld, smul_sum, ← sum_add_distrib, ← sum_sub_distrib, sum_mul, mul_sum, add_mul, mul_sub, smul_mul_assoc, mul_smul_comm, this]
  refine sum_congr rfl fun j _ => ?_
  --> j : Fin m;  x✝ : j ∈ univ
  --> ⊢ (starRingEnd ℂ) (wave n 1) • ((prop (ed_e m (x % 4 / 2) ↑j) n * ↑√(ed_w m (x % 4 / 2) ↑j)) • ↑(decay (ed_e m (x % 4 / 2) ↑j)) • (Bm m * op m x j) + (2 * ↑M)⁻¹ • (1 ↑j * ↑√(ed_w m (x % 4 / 2) ↑j)) • ↑(decay (ed_e m (x % 4 / 2) ↑j)) • (Bm m * op m x j)) = (prop (ed_e m (x % 4 / 2) ↑j) n * ↑√(ed_w m (x % 4 / 2) ↑j)) • (Bm m * op m x j) - (2 * ↑M)⁻¹ • (1 ↑j * ↑√(ed_w m (x % 4 / 2) ↑j)) • (Bm m * op m x j)
  have e := prop_mul (e := ed_e m (x % 4 / 2) j) (by linarith [abs_le.1 (hP.1 m hm (x % 4 / 2) (by omega) j j.2).2, M_real]) n
  --> e : 2 * ↑M * prop (ed_e m (x % 4 / 2) ↑j) n * (1 - ↑(decay (ed_e m (x % 4 / 2) ↑j)) * (starRingEnd ℂ) (wave n 1)) = 1 + ↑(decay (ed_e m (x % 4 / 2) ↑j)) * (starRingEnd ℂ) (wave n 1)
  have : (M : ℂ) ≠ 0 := NeZero.ne _
  match_scalars; rw [Pi.one_apply]; field_simp; /-> ⊢ (starRingEnd ℂ) (wave n 1) * ↑√(ed_w m (x % 4 / 2) ↑j) * ↑(decay (ed_e m (x % 4 / 2) ↑j)) * (prop (ed_e m (x % 4 / 2) ↑j) n * 2 * ↑M + 1) = ↑√(ed_w m (x % 4 / 2) ↑j) * (prop (ed_e m (x % 4 / 2) ↑j) n * 2 * ↑M - 1) -/ linear_combination -√(ed_w m (x % 4 / 2) j) * e

theorem norm_fld (x) : ‖fld m 1 x‖ ≤ 1 := by
  have h0 : fld m 1 x * fld m 1 x = 0 := by
    have := fld_anti hP hm 1 x x
    --> this : fld m 1 x * fld m 1 x + fld m 1 x * fld m 1 x = (if x % 4 = mt x % 4 then ∑ j ∈ range m, ↑(ed_w m (x % 4 / 2) j) * 1 j else 0) • 1
    rw [if_neg (by unfold mt; omega)] at this; /-> this : fld m 1 x * fld m 1 x + fld m 1 x * fld m 1 x = 0 • 1 -/ linear_combination (norm := module) (2⁻¹ : ℂ) • this
  have h1 : fld m 1 (mt x) = star (fld m 1 x) := by
    have this (A) : star (toSt m A) = toSt m Aᴴ := rfl
    simp only [fld, op, orb, show mt x % 4 / 2 = x % 4 / 2 ∧ (mt x % 2 = 0 ↔ ¬x % 2 = 0) by unfold mt; omega]
    --> ⊢ ∑ x_1, (1 ↑x_1 * ↑√(ed_w m (x % 4 / 2) ↑x_1)) • (toSt m) (if ¬x % 2 = 0 then cr ⟨2 * ↑x_1 + x % 4 / 2, ⋯⟩ else an ⟨2 * ↑x_1 + x % 4 / 2, ⋯⟩) = star (∑ j, (1 ↑j * ↑√(ed_w m (x % 4 / 2) ↑j)) • (toSt m) (if x % 2 = 0 then cr ⟨2 * ↑j + x % 4 / 2, ⋯⟩ else an ⟨2 * ↑j + x % 4 / 2, ⋯⟩))
    split_ifs <;> simp [this, Fock.an_conjTranspose, Fock.cr_conjTranspose]
  have h2 := congrArg (‖· * (fld m 1 (mt x) * fld m 1 x)‖) (fld_anti hP hm 1 x (mt x))
  --> h2 : ‖(fld m 1 x * fld m 1 (mt x) + fld m 1 (mt x) * fld m 1 x) * (fld m 1 (mt x) * fld m 1 x)‖ = ‖(if mt x % 4 = mt x % 4 then ∑ j ∈ range m, ↑(ed_w m (x % 4 / 2) j) * 1 j else 0) • 1 * (fld m 1 (mt x) * fld m 1 x)‖
  have h3 : ‖∑ j ∈ range m, (ed_w m (x % 4 / 2) j : ℂ)‖ ≤ 1 := (norm_sum_le_of_le _ fun j hj =>
    (Complex.norm_of_nonneg (hP.1 m hm _ (by omega) j (mem_range.1 hj)).1).le).trans (hP.2.1 m hm _ (by omega))
  rw [h1, add_mul, mul_assoc, ← mul_assoc (star _), ← star_mul, h0] at h2
  --> h2 : ‖fld m 1 x * (star 0 * fld m 1 x) + star (fld m 1 x) * fld m 1 x * (star (fld m 1 x) * fld m 1 x)‖ = ‖… * (star (fld m 1 x) * fld m 1 x)‖
  simp [(IsSelfAdjoint.star_mul_self _).norm_mul_self, norm_smul, CStarRing.norm_star_mul_self] at h2
  --> h2 : (‖fld m 1 x‖ * ‖fld m 1 x‖) ^ 2 = ‖∑ x_1 ∈ range m, ↑(ed_w m (x % 4 / 2) x_1)‖ * (‖fld m 1 x‖ * ‖fld m 1 x‖)
  by_contra! h
  --> h : 1 < ‖fld m 1 x‖  ⊢ False
  nlinarith [one_lt_mul h.le h]

theorem weyl_fld : weyl (fld m 1) [1, 0, 3, 2] = (4⁻¹ : ℂ) • (⁅fld m 1 1, fld m 1 0⁆ * ⁅fld m 1 3, fld m 1 2⁆) := by
  have (x z) (e : z < 2 ∧ 2 ≤ x % 4) : fld m 1 x * fld m 1 z = -(fld m 1 z * fld m 1 x) := by
    rw [eq_neg_iff_add_eq_zero, fld_anti hP hm, if_neg (by unfold mt; omega), zero_smul]
  have k (x z e A) := congrArg (· * A) (this x z e)
  --> k : ∀ (x z : ℕ), z < 2 ∧ 2 ≤ x % 4 → ∀ (A : Matrix (St m) (St m) ℂ), fld m 1 x * fld m 1 z * A = -(fld m 1 z * fld m 1 x) * A
  simp only [neg_mul, mul_assoc] at k
  --> k : ∀ (x z : ℕ), z < 2 ∧ 2 ≤ x % 4 → ∀ (A : Matrix (St m) (St m) ℂ), fld m 1 x * (fld m 1 z * A) = -(fld m 1 z * (fld m 1 x * A))
  simp [weyl, Ring.lie_def, mul_add, add_mul, mul_sub, sub_mul, mul_assoc, this, k]; module

theorem trace_Bm : (Bm m ^ M).trace = 1 := by
  have z : ed_Z m = Fock.zfree fun o : Fin (2 * m) => ed_e m (o.1 % 2) (o.1 / 2) := by
    simp only [ed_Z, Fock.zfree, prod_range, u_decay_eq, M_lit]
  have z0 := z ▸ Fock.zfree_pos _
  --> z0 : 0 < ed_Z m
  have : ed_scale m ^ M * ed_Z m = 1 := by
    rw [ed_scale, ← Real.exp_nat_mul, M_lit]; /-> ⊢ Real.exp (↑72057594037927936 * (-Real.log (ed_Z m) / 72057594037927936)) * ed_Z m = 1 -/ simp [mul_div_cancel₀, Real.exp_neg, Real.exp_log z0, z0.ne']
  rw [Bm_eq, ← map_pow, smul_pow, boltz, ← show ∀ A, Fock.Γ (J := Fin (2 * m)) (A ^ M) = Fock.Γ A ^ M from (Fock.ΓHom.map_pow · M),
    show ∀ A, (toSt m A).trace = A.trace from fun A => (bits m).sum_comp A.diag, Matrix.trace_smul, Fock.trace_Γ]
  --> ⊢ ↑(ed_scale m) ^ M • (1 + (Matrix.diagonal fun j => ↑(decay (ed_e m (↑j % 2) (↑j / 2)))) ^ M).det = 1
  simp only [Matrix.diagonal_pow, ← Matrix.diagonal_one, Matrix.diagonal_add]
  --> ⊢ ↑(ed_scale m) ^ M • (Matrix.diagonal fun i => 1 + ((fun j => ↑(decay (ed_e m (↑j % 2) (↑j / 2)))) ^ M) i).det = 1
  simpa [z, Fock.zfree] using congrArg Complex.ofReal this

omit hP in
theorem fld_row (hE : NumEig.Facts) (x s p) (e : x % 4 / 2 = s ∧ x % 2 = p) {A : Matrix (St m) (St m) ℂ} {a} {F : ℕ → ℝ}
    (h : ∀ i hi, A a ⟨i, hi⟩ = F i) (i hi) : (A * fld m 1 x) a ⟨i, hi⟩ =
      (∑ j ∈ range m, if ed_bit i (2 * j + s) = p then F (ed_flip i (2 * j + s)) * ed_amp m s j (ed_count i (2 * j + s)) else 0 : ℝ) := by
  obtain ⟨rfl, rfl⟩ := e
  --> ⊢ (A * fld m 1 x) a ⟨i, hi⟩ = ↑(∑ j ∈ range m, if ed_bit i (2 * j + x % 4 / 2) = x % 2 then F (ed_flip i (2 * j + x % 4 / 2)) * ed_amp m (x % 4 / 2) j (ed_count i (2 * j + x % 4 / 2)) else 0)
  rw [fld, mul_sum, Matrix.sum_apply, sum_range, Complex.ofReal_sum]
  --> ⊢ ∑ c, (A * (1 ↑c * ↑√(ed_w m (x % 4 / 2) ↑c)) • op m x c) a ⟨i, hi⟩ = ∑ i_1, ↑(if ed_bit i (2 * ↑i_1 + x % 4 / 2) = x % 2 then F (ed_flip i (2 * ↑i_1 + x % 4 / 2)) * ed_amp m (x % 4 / 2) (↑i_1) (ed_count i (2 * ↑i_1 + x % 4 / 2)) else 0)
  refine sum_congr rfl fun j _ => ?_
  --> j : Fin m;  x✝ : j ∈ univ
  --> ⊢ (A * (1 ↑j * ↑√(ed_w m (x % 4 / 2) ↑j)) • op m x j) a ⟨i, hi⟩ = ↑(if ed_bit i (2 * ↑j + x % 4 / 2) = x % 2 then F (ed_flip i (2 * ↑j + x % 4 / 2)) * ed_amp m (x % 4 / 2) (↑j) (ed_count i (2 * ↑j + x % 4 / 2)) else 0)
  rw [show 2 * j.1 + x % 4 / 2 = orb m x j from rfl, op]
  --> ⊢ (A * (1 ↑j * ↑√(ed_w m (x % 4 / 2) ↑j)) • (toSt m) (if x % 2 = 0 then cr (orb m x j) else an (orb m x j))) a ⟨i, hi⟩ = ↑(if ed_bit i ↑(orb m x j) = x % 2 then F (ed_flip i ↑(orb m x j)) * ed_amp m (x % 4 / 2) (↑j) (ed_count i ↑(orb m x j)) else 0)
  generalize orb m x j = o
  --> o : Fin (2 * m)
  --> ⊢ (A * (1 ↑j * ↑√(ed_w m (x % 4 / 2) ↑j)) • (toSt m) (if x % 2 = 0 then cr o else an o)) a ⟨i, hi⟩ = ↑(if ed_bit i ↑o = x % 2 then F (ed_flip i ↑o) * ed_amp m (x % 4 / 2) (↑j) (ed_count i ↑o) else 0)
  obtain ⟨⟨h1, -⟩, h2⟩ := hE.1 m hm i hi o o.2
  --> h2 : ∀ k < 2 * m, ed_bit (ed_flip i ↑o) k = if k = ↑o then 1 - ed_bit i k else ed_bit i k
  --> h1 : ed_flip i ↑o < ed_dim m
  have b (i) (k : Fin (2 * m)) : ed_bit i k = if k ∈ bitset _ i then 1 else 0 := by simp [ed_bit, Fock.fk_bit_eq, bitset]
  --> b : ∀ (i : ℕ) (k : Fin (2 * m)), ed_bit i ↑k = if k ∈ bitset (2 * m) i then 1 else 0
  have f : bits m ⟨_, h1⟩ = if o ∈ bitset _ i then (bitset _ i).erase o else insert o (bitset _ i) := by
    ext k; have := h2 k k.2; rw [b, b] at this; change k ∈ bitset _ _ ↔ _; clear * - this; /-> k : Fin (2 * m);  this : (if k ∈ bitset (2 * m) (ed_flip i ↑o) then 1 else 0) = if ↑k = ↑o then 1 - if k ∈ bitset (2 * m) i then 1 else 0 else if k ∈ bitset (2 * m) i then 1 else 0  ⊢ k ∈ bitset (2 * m) ↑⟨ed_flip i ↑o, h1⟩ ↔ k ∈ … -/ grind
  --> f : (bits m) ⟨ed_flip i ↑o, h1⟩ = if o ∈ bitset (2 * m) i then (bitset (2 * m) i).erase o else insert o (bitset (2 * m) i)
  have this (k) : toSt m (if x % 2 = 0 then cr o else an o) k ⟨i, hi⟩ = if k = ⟨_, h1⟩ then if ed_bit i o = x % 2 then Fock.sgn o (bitset _ i) else 0 else 0 := by
    simp only [← (bits m).injective.eq_iff, f, b]
    --> ⊢ … = if (bits m) k = if o ∈ bitset (2 * m) i then (bitset (2 * m) i).erase o else insert o (bitset (2 * m) i) then if (if o ∈ bitset (2 * m) i then 1 else 0) = x % 2 then Fock.sgn o (bitset (2 * m) i) else 0 else 0
    change (ite _ _ _ : Op _) (bits m k) (bitset _ i) = _
    --> ⊢ (if x % 2 = 0 then cr o else an o) ((bits m) k) (bitset (2 * m) i) = …
    rcases x.mod_two_eq_zero_or_one with e | e <;> rw [e]
    --> e : x % 2 = 0
    --> ⊢ (if 0 = 0 then cr o else an o) ((bits m) k) (bitset (2 * m) i) = if … then if … = 0 then Fock.sgn o (bitset (2 * m) i) else 0 else 0
    exacts [show ite _ _ _ = _ by clear * -; grind, (Fock.cr_apply ..).trans (by clear * -; /-> ⊢ (if o ∈ bitset (2 * m) i ∧ (bits m) k = (bitset (2 * m) i).erase o then Fock.sgn o (bitset (2 * m) i) else 0) = if … then if … = 1 then Fock.sgn o (bitset (2 * m) i) else 0 else 0 -/ grind)]
  --> this : ∀ (k : St m), (toSt m) (if x % 2 = 0 then cr o else an o) k ⟨i, hi⟩ = if k = ⟨ed_flip i ↑o, h1⟩ then if ed_bit i ↑o = x % 2 then Fock.sgn o (bitset (2 * m) i) else 0 else 0
  simp [Matrix.mul_apply, this, h, ed_amp, ed_count, ← neg_one_pow_eq_pow_mod_two, Fock.fk_count_eq _ o.2.le, Fock.sgn]
  --> ⊢ (if ed_bit i ↑o = x % 2 then ↑(F (ed_flip i ↑o)) * (↑√(ed_w m (x % 4 / 2) ↑j) * (-1) ^ #({j ∈ bitset (2 * m) i | j < o})) else 0) = ↑(if ed_bit i ↑o = x % 2 then F (ed_flip i ↑o) * ((-1) ^ #({x ∈ bitset (2 * m) i | x < o}) * √(ed_w m (x % 4 / 2) ↑j)) else 0)
  split_ifs <;> push_cast <;> ring

end
end Hub.ED
end

section -- Hub.ED.MacFix
namespace Hub.ED.N
open Numerics
noncomputable section
def high (a : ℕ) (b : ℕ) : ℕ := (((((a / 4294967296) * (b / 4294967296)) * 16) + (((((a / 4294967296) * (b % 4294967296)) + ((a % 4294967296) * (b / 4294967296))) + (((a % 4294967296) * (b % 4294967296)) / 4294967296)) / 268435456)))
def turn (w : ℕ) (t : ℕ) : ℕ := ((((w / 2) * 2) + ((w + t) % 2)))
def times (x : ℕ) (y : ℕ) (t : ℕ) : ℕ := (((((((x % 2) + (y % 2)) + t) + 1) % 2) * (high (x / 2) (y / 2))))
def enc (p : ℕ) (n : ℕ) : ℕ := (((2 * ((max p n) - (min p n))) + (if (p < n) then 1 else 0)))
def ball (x : ℕ) (y : ℕ) (r : ℕ) (c : ℕ) : ℕ := ((if (c = 0) then x else (if (c = 1) then y else r)))
def scale (n : ℕ) (X : ℕ → ℕ) (c : ℕ) : ℕ := (let w := (X c); (if (c = 2) then (n * w) else (((n * (w / 2)) * 2) + (w % 2))))
def shrink (n : ℕ) (X : ℕ → ℕ) (c : ℕ) : ℕ := (let w := (X c); (if (c = 2) then ((w / n) + 2) else ((((w / 2) / n) * 2) + (w % 2))))
def raw (X : ℕ → ℕ) (c : ℕ) (t : ℕ) : ℕ := (let w := (X c); (if (c = 2) then w else ((((w + t) + 1) % 2) * (w / 2))))
def total (F : ℕ → ℕ → ℕ) (c : ℕ) : ℕ := ((if (c = 2) then ((F 2 0) + 1) else (enc (F c 0) (F c 1))))
def cmul (X : ℕ → ℕ) (Y : ℕ → ℕ) (c : ℕ) (t : ℕ) : ℕ := (let x := (X 0); let u := (X 1); let y := (Y (c % 2)); let v := (Y (1 - (c % 2))); (if (c = 2) then (ed_spread ((x / 2) + (u / 2)) (X 2) ((y / 2) + (v / 2)) (Y 2)) else ((times x y t) + (times u v (t + (1 - c))))))
def add (x : ℕ) (y : ℕ) : ℕ := ((((max x y) - (((min x y) / 2) * 2)) + (((((3 - (x % 2)) - (y % 2)) % 2) * ((min x y) / 2)) * 4)))
def join (c : ℕ) (x : ℕ) (y : ℕ) : ℕ := ((if (c = 2) then (x + y) else (add x y)))
def quot (X : ℕ → ℕ) (Y : ℕ → ℕ) (c : ℕ) : ℕ := ((ed_div (X 0) (X 1) (X 2) (Y 0) (Y 1) (Y 2) c))
def load (T : ℕ → ℕ) (r : ℕ) (i : ℕ) (c : ℕ) : ℕ := (let w := (T ((3 * ((r / 4) + i)) + c)); (if (c = 2) then w else (turn w (r + (c * (r / 2))))))
def wmul (w : ℕ) (X : ℕ → ℕ) (c : ℕ) : ℕ := (let x := (X c); let p := (high (w / 2) (if (c = 2) then x else (x / 2))); (if (c = 2) then (p + 2) else ((2 * p) + (((w % 2) + (x % 2)) % 2))))
def link (n : ℕ) (d : ℕ) (c : ℕ) (G : ℕ → ℕ) (H : ℕ → ℕ) (i : ℕ) : ℕ := (let x := (G i); (if ((i + d) < n) then (ed_join c x (H (i + d))) else x))
def three (n : ℕ) (d : ℕ) (c : ℕ) (G : ℕ → ℕ) (i : ℕ) : ℕ := ((link n d c G (link n d c G G) i))
def chain (F : ℕ → ℕ) (c : ℕ) (n : ℕ) : ℕ := (let G (j : ℕ) : ℕ := ((F j)); let rec A (i : ℕ) : ℕ := ((if (i = 0) then 0 else (ed_join c (A (i - 1)) (G (i - 1))))); (A n))
def fold (n : ℕ) (F : ℕ → ℕ → ℕ) (c : ℕ) : ℕ := (let G (j : ℕ) : ℕ := ((F j c)); let H (j : ℕ) : ℕ := ((three n 1 c G j)); let L (e : ℕ) : ℕ := ((chain G e n)); (if ((0 < n) ∧ (n < 10)) then (three n 3 c H 0) else (L c)))
def newton (x : ℕ) (s : ℕ) : ℕ := ((((x / (2 * (s + 1))) + (s / 2)) + 2))
end
end Hub.ED.N
end

section -- Hub.ED.Fix
/-! Ball arithmetic in natural numbers; see scripts/ed/Fix.src.py. -/

namespace Hub.ED
noncomputable section
open Finset Numerics N
open scoped ComplexConjugate

attribute [local simp] Complex.smul_re Complex.smul_im

def val (w : ℕ) : ℝ := (-1) ^ w * (w / 2 : ℕ) / 2 ^ 60

def Box (z : ℂ) (r : ℝ) : Prop := |z.re| ≤ r / 2 ^ 60 ∧ |z.im| ≤ r / 2 ^ 60

@[simps] def mid (X : ℕ → ℕ) : ℂ := ⟨val (X 0), val (X 1)⟩

@[simps] def net (F : ℕ → ℕ → ℕ) (t : ℕ) : ℂ := ⟨(F 0 t - F 0 (t + 1)) / 2 ^ 60, (F 1 t - F 1 (t + 1)) / 2 ^ 60⟩

structure Near (X : ℕ → ℕ) (z : ℂ) : Prop where
  box : Box (z - mid X) (X 2)

structure Acc (F : ℕ → ℕ → ℕ) (z : ℂ) : Prop where
  box : ∀ t, Box ((-1 : ℝ) ^ t • z - net F t) (F 2 t)

variable {X Y Z : ℕ → ℕ} {F H : ℕ → ℕ → ℕ} {z w v : ℂ} {r s : ℝ} {a b t n : ℕ}

theorem sign_ite (t : ℕ) : (-1 : ℝ) ^ t = if t % 2 = 0 then 1 else -1 := by simp [neg_one_pow_eq_ite, Nat.even_iff]

theorem val_of (t n : ℕ) (h : a = 2 * n + t % 2) : val a = (-1) ^ t * n / 2 ^ 60 := by
  rw [val, sign_ite, sign_ite, show a / 2 = n by omega, show a % 2 = t % 2 by omega]

@[simp] theorem val_zero : val 0 = 0 := by simp [val]

theorem ed_val_eq : ed_val a = val a := by norm_num [ed_val, val, sign_ite]

theorem abs_val : |val a| = (a / 2 : ℕ) / 2 ^ 60 := by simp [val, abs_div]

theorem val_turn : val (turn a t) = (-1) ^ t * val a := by rw [val_of (a + t) (a / 2) (by unfold turn; omega), val]; /-> ⊢ (-1) ^ (a + t) * ↑(a / 2) / 2 ^ 60 = (-1) ^ t * ((-1) ^ a * ↑(a / 2) / 2 ^ 60) -/ ring

theorem val_enc : val (enc a b) = (a - b) / 2 ^ 60 := by
  rcases lt_or_ge a b with h | h
  --> h : a < b
  · rw [val_of 1 (b - a) (by grind [enc])]; /-> ⊢ (-1) ^ 1 * ↑(b - a) / 2 ^ 60 = (↑a - ↑b) / 2 ^ 60 -/ simp [h.le]
  --> h : b ≤ a
  · rw [val_of 0 (a - b) (by grind [enc])]; /-> ⊢ (-1) ^ 0 * ↑(a - b) / 2 ^ 60 = (↑a - ↑b) / 2 ^ 60 -/ simp [h]

theorem high_eq : high a b = a * b / 2 ^ 60 := by
  conv_rhs => rw [← Nat.div_add_mod a 4294967296, ← Nat.div_add_mod b 4294967296]
  --> ⊢ high a b = (4294967296 * (a / 4294967296) + a % 4294967296) * (4294967296 * (b / 4294967296) + b % 4294967296) / 2 ^ 60
  unfold high; ring_nf; /-> ⊢ a / 4294967296 * (b / 4294967296) * 16 + (a / 4294967296 * (b % 4294967296) + b / 4294967296 * (a % 4294967296) + b % 4294967296 * (a % 4294967296) / 4294967296) / 268435456 = (a / 4294967296 * (b / 4294967296) * 18446744073709551616 + a / 4294967296 * (b % 4294967296) * 4294967296 + b / 4294967296 * (a % 4294967296) * 4294967296 + b % 4294967296 * (a % 4294967296)) / 1152921504606846976 -/ omega

theorem div_near (a : ℕ) {n : ℕ} : (a / n : ℕ) ≤ (a / n : ℝ) ∧ (a / n : ℝ) < (a / n : ℕ) + 1 :=
  ⟨Nat.cast_div_le, Nat.floor_div_eq_div (K := ℝ) a n ▸ Nat.lt_floor_add_one _⟩

theorem high_near (a b : ℕ) : high a b ≤ (a * b / 2 ^ 60 : ℝ) ∧ (a * b / 2 ^ 60 : ℝ) < high a b + 1 := by
  rw [high_eq]; /-> ⊢ ↑(a * b / 2 ^ 60) ≤ ↑a * ↑b / 2 ^ 60 ∧ ↑a * ↑b / 2 ^ 60 < ↑(a * b / 2 ^ 60) + 1 -/ exact_mod_cast div_near (a * b) (n := 2 ^ 60)

theorem parity_sub (t : ℕ) (h : a = (t + 1) % 2 ∧ b = t % 2) : (a - b : ℝ) = (-1) ^ t := by
  rcases t.mod_two_eq_zero_or_one with e | e <;> simp [h, Nat.add_mod t, e, sign_ite]

theorem times_near (a b t : ℕ) : |(-1) ^ t * (val a * val b) - (times a b t - times a b (t + 1)) / 2 ^ 60| ≤ 1 / 2 ^ 60 := by
  simp only [times, Nat.cast_mul]
  --> ⊢ |(-1) ^ t * (val a * val b) - (↑((a % 2 + b % 2 + t + 1) % 2) * ↑(high (a / 2) (b / 2)) - ↑((a % 2 + b % 2 + (t + 1) + 1) % 2) * ↑(high (a / 2) (b / 2))) / 2 ^ 60| ≤ 1 / 2 ^ 60
  rw [← sub_mul, parity_sub (a + b + t) (by omega), val, val, pow_add, pow_add, show ∀ a b c x y z u : ℝ,
    c * (a * x / u * (b * y / u)) - a * b * c * z / u = a * b * c * (x * y / u - z) / u by intros; ring, abs_div]
  --> ⊢ |(-1) ^ a * (-1) ^ b * (-1) ^ t * (↑(a / 2) * ↑(b / 2) / 2 ^ 60 - ↑(high (a / 2) (b / 2)))| / |2 ^ 60| ≤ 1 / 2 ^ 60
  have := high_near (a / 2) (b / 2)
  --> this : ↑(high (a / 2) (b / 2)) ≤ ↑(a / 2) * ↑(b / 2) / 2 ^ 60 ∧ ↑(a / 2) * ↑(b / 2) / 2 ^ 60 < ↑(high (a / 2) (b / 2)) + 1
  gcongr <;> simp; /-> ⊢ |↑(a / 2) * ↑(b / 2) / 2 ^ 60 - ↑(high (a / 2) (b / 2))| ≤ 1 -/ exact abs_le.2 ⟨by linarith, by linarith⟩

theorem Box.of (h : Box z r) (e : w = z) (k : r ≤ s) : Box w s := e ▸ ⟨by linarith [h.1], by linarith [h.2]⟩

theorem Box.add (h : Box z r) (k : Box w s) : Box (z + w) (r + s) :=
  ⟨(abs_add_le ..).trans (by linarith [h.1, k.1]), (abs_add_le ..).trans (by linarith [h.2, k.2])⟩

theorem Box.mul (h : Box z r) (w : ℂ) : Box (w * z) ((|w.re| + |w.im|) * r) := by
  rw [Box, Complex.mul_re, Complex.mul_im, sub_eq_add_neg]
  --> ⊢ |w.re * z.re + -(w.im * z.im)| ≤ (|w.re| + |w.im|) * r / 2 ^ 60 ∧ |w.re * z.im + w.im * z.re| ≤ (|w.re| + |w.im|) * r / 2 ^ 60
  constructor <;> refine (abs_add_le ..).trans ?_ <;> simp only [abs_neg, abs_mul, mul_div_assoc (_ + _), add_mul _ _ (_ / _)] <;>
    gcongr _ * ?_ + _ * ?_ <;> simp only [h.1, h.2]

theorem Box.smul (h : Box z r) (s : ℝ) : Box (s • z) (|s| * r) := by simpa using h.mul s

theorem Box.nonneg (h : Box z r) : 0 ≤ r := by linarith [h.1, abs_nonneg z.re]

theorem Near.of (h : Near X z) (e : w = z) : Near X w := e ▸ h

theorem Acc.of (h : Acc F z) (e : w = z) : Acc F w := e ▸ h

theorem Acc.zero : Acc (fun _ _ => 0) 0 := ⟨by simp [Box]⟩

theorem Acc.add (h : Acc F z) (k : Acc H w) : Acc (fun c t => F c t + H c t) (z + w) :=
  ⟨fun t => ((h.1 t).add (k.1 t)).of (by apply Complex.ext <;> simp [-Complex.real_smul] <;> ring) (by simp)⟩

theorem Acc.sign (h : Acc F z) (n : ℕ) : Acc (fun c t => F c (t + n)) ((-1) ^ n * z) :=
  ⟨fun t => (h.1 (t + n)).of (by simp [net, add_right_comm, pow_add, mul_assoc]) le_rfl⟩

theorem Acc.sum {F : ℕ → ℕ → ℕ → ℕ} {z : ℕ → ℂ} (h : ∀ i < n, Acc (F i) (z i)) :
    Acc (fun c t => ∑ i ∈ range n, F i c t) (∑ i ∈ range n, z i) := by
  induction n with
  --> h : ∀ i < 0, Acc (F i) (z i)  ⊢ Acc (fun c t => ∑ i ∈ range 0, F i c t) (∑ i ∈ range 0, z i)
  | zero => exact .zero
  --> ih : (∀ i < n, Acc (F i) (z i)) → Acc (fun c t => ∑ i ∈ range n, F i c t) (∑ i ∈ range n, z i)
  --> h : ∀ i < n + 1, Acc (F i) (z i)
  --> ⊢ Acc (fun c t => ∑ i ∈ range (n + 1), F i c t) (∑ i ∈ range (n + 1), z i)
  | succ n ih => simpa only [sum_range_succ] using (ih fun i _ => h i (by omega)).add (h n (by omega))

theorem Box.norm_le (h : Box z r) : ‖z‖ ≤ 17 / 12 * r / 2 ^ 60 := by
  refine le_of_sq_le_sq ?_ (by linarith [h.nonneg])
  --> ⊢ ‖z‖ ^ 2 ≤ (17 / 12 * r / 2 ^ 60) ^ 2
  grw [Complex.sq_norm, Complex.normSq_apply, ← sq, ← sq, ← sq_abs, ← sq_abs z.im, h.1, h.2]; /-> ⊢ (r / 2 ^ 60) ^ 2 + (r / 2 ^ 60) ^ 2 ≤ (17 / 12 * r / 2 ^ 60) ^ 2 -/ linarith [sq_nonneg r]

theorem Box.norm (h : ‖z‖ ≤ r / 2 ^ 60) : Box z r := ⟨z.abs_re_le_norm.trans h, z.abs_im_le_norm.trans h⟩

def Near' (X : ℕ → ℕ) (z : ℂ) : Prop := X 2 ≠ 0 → Near X z

theorem near_ite {P : (ℕ → ℕ) → ℂ → Prop} {p : Prop} [Decidable p] (h : p → P X z) (k : ¬p → P Y z) : P (fun c => if p then X c else Y c) z := by
  split_ifs with e; /-> e : p  ⊢ P (fun c => X c) z -/ exacts [h e, k e]

theorem Near.zero (h : z = 0) : Near (fun _ => 0) z := ⟨by simp [Box, h]⟩

theorem val_split (a : ℕ) : val a = (((a + 1) % 2 * (a / 2) : ℕ) - (a % 2 * (a / 2) : ℕ)) / 2 ^ 60 := by
  push_cast; /-> ⊢ val a = (↑((a + 1) % 2) * ↑(a / 2) - ↑(a % 2) * ↑(a / 2)) / 2 ^ 60 -/ rw [← sub_mul, parity_sub a ⟨rfl, rfl⟩, val]

theorem val_join (e : t ≠ 2) : val (ed_join t a b) = val a + val b := by
  rw [show ed_join = N.join by delta ed_join N.join add enc; rfl, join, if_neg e, add]
  --> ⊢ val (max a b - min a b / 2 * 2 + (3 - a % 2 - b % 2) % 2 * (min a b / 2) * 4) = val a + val b
  wlog h : a ≤ b
  --> this : ∀ {a b t : ℕ}, t ≠ 2 → a ≤ b → val (max a b - min a b / 2 * 2 + (3 - a % 2 - b % 2) % 2 * (min a b / 2) * 4) = val a + val b
  --> h : ¬a ≤ b
  · rw [add_comm (val a), ← this e (by omega), max_comm, min_comm, Nat.sub_right_comm]
  --> h : a ≤ b
  rw [max_eq_right h, min_eq_left h, val.eq_1 a, val.eq_1 b]
  --> ⊢ val (b - a / 2 * 2 + (3 - a % 2 - b % 2) % 2 * (a / 2) * 4) = (-1) ^ a * ↑(a / 2) / 2 ^ 60 + (-1) ^ b * ↑(b / 2) / 2 ^ 60
  obtain ⟨k, e⟩ | ⟨k, e⟩ : a % 2 = b % 2 ∧ (3 - a % 2 - b % 2) % 2 = 1 ∨ (a % 2 = 0 ↔ ¬b % 2 = 0) ∧ (3 - a % 2 - b % 2) % 2 = 0 := by omega
  · rw [e, val_of b (b / 2 + a / 2) (by omega), sign_ite a, k, ← sign_ite]; push_cast; /-> ⊢ (-1) ^ b * (↑(b / 2) + ↑(a / 2)) / 2 ^ 60 = (-1) ^ b * ↑(a / 2) / 2 ^ 60 + (-1) ^ b * ↑(b / 2) / 2 ^ 60 -/ ring
  rw [e, val_of b (b / 2 - a / 2) (by omega), Nat.cast_sub (by omega)]; simp only [sign_ite, k, ite_not]; /-> ⊢ (if b % 2 = 0 then 1 else -1) * (↑(b / 2) - ↑(a / 2)) / 2 ^ 60 = (if b % 2 = 0 then -1 else 1) * ↑(a / 2) / 2 ^ 60 + (if b % 2 = 0 then 1 else -1) * ↑(b / 2) / 2 ^ 60 -/ split <;> ring

theorem Near.join (h : Near X z) (k : Near Y w) : Near (fun c => ed_join c (X c) (Y c)) (z + w) :=
  ⟨(h.1.add k.1).of (by simp [Complex.ext_iff, val_join, add_sub_add_comm]) (by simp [ed_join])⟩

theorem val_floor (t : ℕ) (h : a = 2 * n + t % 2) (e : n ≤ r ∧ r < n + 1) (k : s = (-1) ^ t * r / 2 ^ 60) : |s - val a| ≤ 1 / 2 ^ 60 := by
  rw [val_of t n h, k, abs_le, sign_ite]; /-> ⊢ -(1 / 2 ^ 60) ≤ (if t % 2 = 0 then 1 else -1) * r / 2 ^ 60 - (if t % 2 = 0 then 1 else -1) * ↑n / 2 ^ 60 ∧ (if t % 2 = 0 then 1 else -1) * r / 2 ^ 60 - (if t % 2 = 0 then 1 else -1) * ↑n / 2 ^ 60 ≤ 1 / 2 ^ 60 -/ split <;> constructor <;> linarith

theorem Near.map (h : Near X z) (s : ℝ) (k : ∀ c ≠ 2, |s * val (X c) - val (Y c)| ≤ 1 / 2 ^ 60) (e : |s| * X 2 + 1 ≤ Y 2) : Near Y (s * z) :=
  ⟨((h.1.smul s).add (w := s • mid X - mid Y) (by simpa [Box] using And.intro (k 0 nofun) (k 1 nofun))).of (by simp; ring) e⟩

theorem Near.shrink (h : Near X z) (n : ℕ) : Near (shrink n X) (z / n) :=
  (h.map (n : ℝ)⁻¹ (fun c e => val_floor (X c) (by simp [N.shrink, e, mul_comm]) (@div_near (X c / 2) n) (by rw [val]; /-> ⊢ (↑n)⁻¹ * ((-1) ^ X c * ↑(X c / 2) / 2 ^ 60) = (-1) ^ X c * (↑(X c / 2) / ↑n) / 2 ^ 60 -/ ring))
    (by simp [N.shrink, inv_mul_eq_div]; linarith [@div_near (X 2) n])).of (by simp [inv_mul_eq_div])

theorem wmul_near (e : t ≠ 2) : |val a * val (X t) - val (wmul a X t)| ≤ 1 / 2 ^ 60 :=
  val_floor (a + X t) (by simp [wmul, e]) (high_near (a / 2) (X t / 2)) (by unfold val; /-> ⊢ (-1) ^ a * ↑(a / 2) / 2 ^ 60 * ((-1) ^ X t * ↑(X t / 2) / 2 ^ 60) = (-1) ^ (a + X t) * (↑(a / 2) * ↑(X t / 2) / 2 ^ 60) / 2 ^ 60 -/ ring)

theorem Near.wmul (h : Near X z) (a : ℕ) : Near (wmul a X) (val a * z) :=
  h.map _ (fun _ => wmul_near) (by simp [abs_val, N.wmul]; /-> ⊢ ↑(a / 2) / 2 ^ 60 * ↑(X 2) + 1 ≤ ↑(high (a / 2) (X 2)) + 2 -/ linarith [high_near (a / 2) (X 2)])

theorem Near.congr (h : Near X z) (e : Y 0 = X 0 ∧ Y 1 = X 1 ∧ X 2 ≤ Y 2) : Near Y z := ⟨h.1.of (by simp only [mid, e]) (by simp [e])⟩

theorem Acc.total (h : Acc F z) : Near (total F) z := ⟨(h.1 0).of (by simp [mid, net, N.total, val_enc]) (by simp [N.total])⟩

theorem Near.raw (h : Near X z) : Acc (raw X) z := ⟨fun t => (h.1.smul ((-1) ^ t)).of (by
  --> ⊢ (-1) ^ t • z - net (N.raw X) t = (-1) ^ t • (z - mid X)
  rw [smul_sub]; congr 1
  --> ⊢ net (N.raw X) t = (-1) ^ t • mid X
  apply Complex.ext <;> simp [N.raw, ← sub_mul, -Complex.real_smul, val] <;> generalize X _ = a <;>
    rw [parity_sub (a + t) (by omega)] <;> ring) (by simp [N.raw])⟩

theorem val_scale : val (n * (a / 2) * 2 + a % 2) = n * val a := by rw [val_of a (n * (a / 2)) (by omega), val]; push_cast; /-> ⊢ (-1) ^ a * (↑n * ↑(a / 2)) / 2 ^ 60 = ↑n * ((-1) ^ a * ↑(a / 2) / 2 ^ 60) -/ ring

theorem Near.scale (h : Near X z) (n : ℕ) : Near (scale n X) (n * z) :=
  ⟨(h.1.smul n).of (by apply Complex.ext <;> simp [N.scale, val_scale, mul_sub]) (by simp [N.scale])⟩

theorem Near.abs (h : Near X z) : |z.re| ≤ (X 0 / 2 + X 2 : ℕ) / 2 ^ 60 ∧ |z.im| ≤ (X 1 / 2 + X 2 : ℕ) / 2 ^ 60 := by
  simpa [abs_val, add_div, add_comm] using h.1.imp (abs_sub_abs_le_abs_sub ..).trans (abs_sub_abs_le_abs_sub ..).trans

theorem spread_ge (a r b s : ℕ) : (a * s + (b + 2 * s) * r) / 2 ^ 60 + 2 ≤ (ed_spread a r b s : ℝ) := by
  change _ ≤ ((high a s + high (b + 2 * s) r + 4 : ℕ) : ℝ)
  --> ⊢ (↑a * ↑s + (↑b + 2 * ↑s) * ↑r) / 2 ^ 60 + 2 ≤ ↑(high a s + high (b + 2 * s) r + 4)
  have := high_near (b + 2 * s) r
  --> this : ↑(high (b + 2 * s) r) ≤ ↑(b + 2 * s) * ↑r / 2 ^ 60 ∧ ↑(b + 2 * s) * ↑r / 2 ^ 60 < ↑(high (b + 2 * s) r) + 1
  push_cast at *; /-> this : ↑(high (b + 2 * s) r) ≤ (↑b + 2 * ↑s) * ↑r / 2 ^ 60 ∧ (↑b + 2 * ↑s) * ↑r / 2 ^ 60 < ↑(high (b + 2 * s) r) + 1  ⊢ (↑a * ↑s + (↑b + 2 * ↑s) * ↑r) / 2 ^ 60 + 2 ≤ ↑(high a s) + ↑(high (b + 2 * s) r) + 4 -/ linarith [high_near a s]

theorem Near.cmul (h : Near X z) (k : Near Y w) : Acc (cmul X Y) (z * w) := ⟨fun t => by
  --> ⊢ Box ((-1) ^ t • (z * w) - net (N.cmul X Y) t) ↑(N.cmul X Y 2 t)
  refine ((((k.1.mul (mid X)).add (h.1.mul w)).smul ((-1) ^ t)).add
    (w := (-1 : ℝ) ^ t • (mid X * mid Y) - net (N.cmul X Y) t) (s := 2) ?_).of (by simp; ring) ?_
  --> ⊢ Box ((-1) ^ t • (mid X * mid Y) - net (N.cmul X Y) t) 2
  · have e a b t := abs_le.1 (times_near (X a) (Y b) t)
    --> e : ∀ (a b t : ℕ), -(1 / 2 ^ 60) ≤ (-1) ^ t * (val (X a) * val (Y b)) - (↑(times (X a) (Y b) t) - ↑(times (X a) (Y b) (t + 1))) / 2 ^ 60 ∧ (-1) ^ t * (val (X a) * val (Y b)) - (↑(times (X a) (Y b) t) - ↑(times (X a) (Y b) (t + 1))) / 2 ^ 60 ≤ 1 / 2 ^ 60
    have := e 1 1 (t + 1); rw [pow_succ (-1)] at this
    --> this : -(1 / 2 ^ 60) ≤ (-1) ^ t * -1 * (val (X 1) * val (Y 1)) - (↑(times (X 1) (Y 1) (t + 1)) - ↑(times (X 1) (Y 1) (t + 1 + 1))) / 2 ^ 60 ∧ (-1) ^ t * -1 * (val (X 1) * val (Y 1)) - (↑(times (X 1) (Y 1) (t + 1)) - ↑(times (X 1) (Y 1) (t + 1 + 1))) / 2 ^ 60 ≤ 1 / 2 ^ 60
    simp [Box, N.cmul, -Complex.real_smul, abs_le]; and_intros <;> linarith [e 0 0 t, e 0 1 t, e 1 0 t]
  --> ⊢ |(-1) ^ t| * ((|(mid X).re| + |(mid X).im|) * ↑(Y 2) + (|w.re| + |w.im|) * ↑(X 2)) + 2 ≤ ↑(N.cmul X Y 2 t)
  · simp [abs_val, N.cmul]; grw [k.abs.1, k.abs.2, ← spread_ge]; push_cast; /-> ⊢ (↑(X 0 / 2) / 2 ^ 60 + ↑(X 1 / 2) / 2 ^ 60) * ↑(Y 2) + ((↑(Y 0 / 2) + ↑(Y 2)) / 2 ^ 60 + (↑(Y 1 / 2) + ↑(Y 2)) / 2 ^ 60) * ↑(X 2) + 2 ≤ ((↑(X 0 / 2) + ↑(X 1 / 2)) * ↑(Y 2) + (↑(Y 0 / 2) + ↑(Y 1 / 2) + 2 * ↑(Y 2)) * ↑(X 2)) / 2 ^ 60 + 2 -/ linarith⟩

theorem Near.ball (h : Near X z) : Near (ball (X 0) (X 1) (X 2)) z := ⟨h.1⟩

theorem Near.prod (h : Near X z) (k : Near Y w) : Near (ed_prod (X 0) (X 1) (X 2) (Y 0) (Y 1) (Y 2)) (z * w) := by
  have : ed_plus = fun x y u v t => enc (times x y 0 + times u v t) (times x y 1 + times u v (1 + t)) := by delta ed_plus enc times high; rfl
  exact (h.cmul k).total.congr (by simp [ed_prod, this, total, N.cmul])

theorem wmul_eq : ed_wmul = fun w x => wmul w fun _ => x := by delta ed_wmul wmul high; rfl

theorem near_one : Near (ball 2305843009213693952 0 0) 1 := ⟨by norm_num [Box, ball, val, sign_ite]⟩

theorem near_exact (a b : ℕ) : Near (ball a b 0) ⟨val a, val b⟩ := ⟨by simp [Box, ball]⟩

theorem Near.quot (h : Near X v) (k : Near Y w) (e : v = z * w) (h0 : quot X Y 2 ≠ 0) : Near (quot X Y) z := by
  obtain ⟨p, q, hq⟩ : ∃ p q, N.quot X Y = N.ball p q (ed_slack (X 0) (X 1) (X 2) (Y 0) (Y 1) (Y 2) p q) :=
    have (p q : ℕ) (F : ℕ → ℕ → ℕ) : (fun c => letI a := if c = 1 then 0 else p; letI b := if c = 0 then 0 else q
      if c = 0 then a else if c = 1 then b else F a b) = N.ball p q (F p q) := by ext (_ | _ | _) <;> simp [N.ball]
    ⟨_, _, by delta N.quot ed_div; /-> this : ∀ (p q : ℕ) (F : ℕ → ℕ → ℕ), (fun c => if c = 0 then if c = 1 then 0 else p else if c = 1 then if c = 0 then 0 else q else F (if c = 1 then 0 else p) (if c = 0 then 0 else q)) = N.ball p q (F p q)  ⊢ (long) -/ exact this ..⟩
  obtain ⟨L, hL⟩ : ∃ L, (max (Y 0 / 2) (Y 1 / 2) - Y 2) / 4294967296 = L := ⟨_, rfl⟩
  obtain ⟨B, h1, hB⟩ : ∃ B : ℕ, Box (v + (-1) ^ 1 * (⟨val p, val q⟩ * w)) B ∧
      ed_slack (X 0) (X 1) (X 2) (Y 0) (Y 1) (Y 2) p q = if L = 0 then 0 else B * 324100000 / L + 1 :=
    have {X z} (h : Near X z) : Box z (max (X 0 / 2) (X 1 / 2) + X 2 : ℕ) := h.abs.imp (·.trans (by gcongr; simp)) (·.trans (by gcongr; /-> h✝ : Near X✝ v;  e : v = z✝ * w;  h0 : N.quot X✝ Y 2 ≠ 0;  hq : N.quot X✝ Y = N.ball p q (ed_slack (X✝ 0) (X✝ 1) (X✝ 2) (Y 0) (Y 1) (Y 2) p q);  h : Near X z;  x✝ : |z.im| ≤ ↑(X 1 / 2 + X 2) / 2 ^ 60  ⊢ X 1 / 2 ≤ max (X 0 / 2) (X 1 / 2) -/ simp))
    ⟨_, this ((h.ball.join ((near_exact (turn p 1) (turn q 1)).prod k)).of (by rw [← mul_assoc]; congr 2; simp [Complex.ext_iff, val_turn])), by
      --> this : ∀ {X : ℕ → ℕ} {z : ℂ}, Near X z → Box z ↑(max (X 0 / 2) (X 1 / 2) + X 2)  ⊢ (long)
      subst hL; delta ed_slack; simp [N.ball, turn]⟩
  rw [hq, hB] at h0 ⊢
  --> h0 : N.ball p q (if L = 0 then 0 else B * 324100000 / L + 1) 2 ≠ 0
  --> ⊢ Near (N.ball p q (if L = 0 then 0 else B * 324100000 / L + 1)) z
  replace h0 : L ≠ 0 := fun e => h0 (by rw [if_pos e]; /-> e : L = 0  ⊢ N.ball p q 0 2 = 0 -/ rfl)
  have h2 : w ≠ 0 ∧ |w⁻¹.re| + |w⁻¹.im| ≤ 324100000 / L := by
    have key (a b : ℝ) (h : L / 2 ^ 28 ≤ |a|) : a ≠ 0 ∧ |a / (a * a + b * b)| + |b / (a * a + b * b)| ≤ 324100000 / L := by
      have : a ≠ 0 := abs_pos.1 (h.trans_lt' (by positivity))
      refine ⟨this, ?_⟩
      --> ⊢ |a / (a * a + b * b)| + |b / (a * a + b * b)| ≤ 324100000 / ↑L
      grw [← sq, ← sq, abs_div, abs_div, ← add_div, div_le_div_iff₀ (by positivity) (by positivity), ← le_abs_self (_ + _), ← sq_abs a,
        ← sq_abs b, show L ≤ 2 ^ 28 * |a| by linarith]
      --> ⊢ (|a| + |b|) * (2 ^ 28 * |a|) ≤ 324100000 * (|a| ^ 2 + |b| ^ 2)
      linarith [sq_nonneg (|b| - 0.4142 * |a|), sq_nonneg |a|, sq_nonneg |b|]
    have k := k.1.imp (abs_abs_sub_abs_le_abs_sub ..).trans (abs_abs_sub_abs_le_abs_sub ..).trans
    --> k : ||w.re| - |(mid Y).re|| ≤ ↑(Y 2) / 2 ^ 60 ∧ ||w.im| - |(mid Y).im|| ≤ ↑(Y 2) / 2 ^ 60
    simp [abs_val, abs_le] at k
    --> k : (↑(Y 0 / 2) / 2 ^ 60 ≤ |w.re| + ↑(Y 2) / 2 ^ 60 ∧ -(↑(Y 0 / 2) / 2 ^ 60) ≤ w.re + ↑(Y 2) / 2 ^ 60 ∧ w.re ≤ ↑(Y 2) / 2 ^ 60 + ↑(Y 0 / 2) / 2 ^ 60) ∧ ↑(Y 1 / 2) / 2 ^ 60 ≤ |w.im| + ↑(Y 2) / 2 ^ 60 ∧ -(↑(Y 1 / 2) / 2 ^ 60) ≤ w.im + ↑(Y 2) / 2 ^ 60 ∧ w.im ≤ ↑(Y 2) / 2 ^ 60 + ↑(Y 1 / 2) / 2 ^ 60
    rcases show 4294967296 * L + Y 2 ≤ Y 0 / 2 ∨ 4294967296 * L + Y 2 ≤ Y 1 / 2 by clear * - hL h0; lia with e | e <;>
      rw [← Nat.cast_le (α := ℝ)] at e <;> push_cast at e
    --> e : 4294967296 * ↑L + ↑(Y 2) ≤ ↑(Y 0 / 2)
    · have := key w.re w.im (by linarith); /-> this : w.re ≠ 0 ∧ |w.re / (w.re * w.re + w.im * w.im)| + |w.im / (w.re * w.re + w.im * w.im)| ≤ 324100000 / ↑L -/ simp [Complex.ext_iff, Complex.normSq_apply, neg_div, this]
    --> e : 4294967296 * ↑L + ↑(Y 2) ≤ ↑(Y 1 / 2)
    · have := key w.im w.re (by linarith); simp [Complex.ext_iff, Complex.normSq_apply, neg_div, add_comm] at this ⊢; /-> this : ¬w.im = 0 ∧ |w.re / (w.re * w.re + w.im * w.im)| + |w.im / (w.re * w.re + w.im * w.im)| ≤ 324100000 / ↑L  ⊢ (w.re = 0 → ¬w.im = 0) ∧ |w.re / (w.re * w.re + w.im * w.im)| + |w.im / (w.re * w.re + w.im * w.im)| ≤ 324100000 / ↑L -/ simp [this]
  have : Box (z - ⟨val p, val q⟩) (B * 324100000 / L + 1 : ℕ) := (h1.mul w⁻¹).of (by rw [e, eq_inv_mul_iff_mul_eq₀ h2.1]; ring) (by
    --> ⊢ (|w⁻¹.re| + |w⁻¹.im|) * ↑B ≤ ↑(B * 324100000 / L + 1)
    grw [Nat.cast_succ, ← (div_near _).2, h2.2, div_mul_eq_mul_div, mul_comm]; /-> ⊢ ↑B * 324100000 / ↑L ≤ ↑(B * 324100000) / ↑L -/ simp)
  rw [if_neg h0]; generalize _ / L + 1 = n at this ⊢
  --> n : ℕ;  this : Box (z - { re := val p, im := val q }) ↑n  ⊢ Near (N.ball p q n) z
  exact ⟨this⟩

theorem word_near (h : |r| ≤ 4) : |r - val (ed_word r)| ≤ 1 / 2 ^ 60 := by
  rw [abs_le] at *
  --> h : -4 ≤ r ∧ r ≤ 4  ⊢ -(1 / 2 ^ 60) ≤ r - val (ed_word r) ∧ r - val (ed_word r) ≤ 1 / 2 ^ 60
  have := abs_le.1 (u_round_near (x := (r + 4) * 1152921504606846976) (by linarith) (by linarith))
  --> this : -0.50000001 ≤ ↑(u_round ((r + 4) * 1152921504606846976)) - (r + 4) * 1152921504606846976 ∧ ↑(u_round ((r + 4) * 1152921504606846976)) - (r + 4) * 1152921504606846976 ≤ 0.50000001
  rw [show ed_word r = enc _ _ from rfl, val_enc]; push_cast; /-> ⊢ -(1 / 2 ^ 60) ≤ r - (↑(u_round ((r + 4) * 1152921504606846976)) - 4611686018427387904) / 2 ^ 60 ∧ r - (↑(u_round ((r + 4) * 1152921504606846976)) - 4611686018427387904) / 2 ^ 60 ≤ 1 / 2 ^ 60 -/ constructor <;> linarith

theorem Near.load {T : ℕ → ℕ} (h : Near (load T a n) z) (t : ℕ) : Near (load T (turn a t) n) ((-1) ^ t * z) := by
  have : turn a t / 4 = a / 4 ∧ turn a t / 2 = a / 2 ∧ turn a t % 2 = (t + a) % 2 := by unfold turn; /-> ⊢ (a / 2 * 2 + (a + t) % 2) / 4 = a / 4 ∧ (a / 2 * 2 + (a + t) % 2) / 2 = a / 2 ∧ (a / 2 * 2 + (a + t) % 2) % 2 = (t + a) % 2 -/ omega
  have e : (-1 : ℝ) ^ turn a t = (-1) ^ (t + a) := by simp only [sign_ite, this]
  refine ⟨(h.1.smul ((-1) ^ t)).of ((congrArg₂ _ (by simp) ?_).trans (smul_sub ..).symm) (by simp [N.load, this])⟩
  --> ⊢ mid (N.load T (turn a t) n) = (-1) ^ t • mid (N.load T a n)
  apply Complex.ext <;> simp [-Complex.real_smul, N.load, val_turn, this, pow_add, e, mul_assoc]

theorem Near.twin {T : ℕ → ℕ} (h : Near (N.load T (4 * a) n) z) (t : ℕ) : Near (N.load T (4 * a + 2 + t % 2) n) ((-1) ^ t * conj z) := by
  rw [show 4 * a + 2 + t % 2 = turn (4 * a + 2) t by unfold turn; /-> ⊢ 4 * a + 2 + t % 2 = (4 * a + 2) / 2 * 2 + (4 * a + 2 + t) % 2 -/ omega]
  --> ⊢ Near (N.load T (turn (4 * a + 2) t) n) ((-1) ^ t * (starRingEnd ℂ) z)
  have : (4 * a + 2) / 4 = a ∧ 4 * a % 2 = 0 ∧ 4 * a / 2 % 2 = 0 := by omega
  refine .load ⟨?_⟩ t
  --> ⊢ Box ((starRingEnd ℂ) z - mid (N.load T (4 * a + 2) n)) ↑(N.load T (4 * a + 2) n 2)
  simpa [Box, N.load, val_turn, pow_add, sign_ite (4 * a), sign_ite (_ / 2), this, neg_add_eq_sub, abs_sub_comm] using h.1

theorem load_four {T : ℕ → ℕ} : load T (4 * a) n = fun c => T (3 * (a + n) + c) := by
  ext c; simp [load, turn, show 4 * a / 2 = 2 * a by omega, mul_left_comm c]; /-> c : ℕ  ⊢ ¬c = 2 → T (3 * (a + n) + c) / 2 * 2 + (T (3 * (a + n) + c) + (4 * a + 2 * (c * a))) % 2 = T (3 * (a + n) + c) -/ omega

theorem Near.fold {z : ℕ → ℂ} (h : ∀ i < n, Near (F i) (z i)) : Near (fold n F) (∑ i ∈ range n, z i) := by
  let P d (G : ℕ → ℕ → ℕ) := ∀ i < n, Near (G · i) (∑ j ∈ Ico i (min n (i + d)), z j)
  have l {d e G H} (h : P d G) (k : P e H) : P (d + e) fun c => link n d c (G c) (H c) := fun i hi =>
    near_ite (fun e => ((h i hi).join (k _ e)).of (by rw [min_eq_right e.le, sum_Ico_consecutive, add_assoc] <;> omega))
      fun _ => (h i hi).of (by congr 2; /-> d e : ℕ;  G H : ℕ → ℕ → ℕ;  h : P d G;  k : P e H;  i : ℕ;  hi : i < n;  x✝ : ¬i + d < n  ⊢ min n (i + (d + e)) = min n (i + d) -/ omega)
  have f {d G} (h : P d G) : P (d + (d + d)) fun c => three n d c (G c) := l h (l h h)
  have a := @f 3 _ (@f 1 (fun c i => F i c) fun i hi => (h i hi).of (by rw [min_eq_right hi]; /-> i : ℕ;  hi : i < n  ⊢ ∑ j ∈ Ico i (i + 1), z j = z i -/ simp))
  --> a : P (3 + (3 + 3)) fun c => three n 3 c (three n 1 c fun i => F i c)
  refine near_ite (Y := fun c => chain.A c (F · c) n) (fun e => (a 0 e.1).of (by simp [Nat.le_of_lt_succ e.2])) fun _ => ?_
  --> x✝ : ¬(0 < n ∧ n < 10)  ⊢ Near (fun c => chain.A c (fun x => F x c) n) (∑ i ∈ range n, z i)
  clear * - h
  induction n with rw [funext fun c => chain.A.eq_1 c ..]
  --> h : ∀ i < 0, Near (F i) (z i)
  --> ⊢ Near (fun c => if 0 = 0 then 0 else ed_join c (chain.A c (fun x => F x c) (0 - 1)) (F (0 - 1) c)) (∑ i ∈ range 0, z i)
  | zero => exact .zero rfl
  --> ih : (∀ i < n, Near (F i) (z i)) → Near (fun c => chain.A c (fun x => F x c) n) (∑ i ∈ range n, z i)
  --> h : ∀ i < n + 1, Near (F i) (z i)
  --> ⊢ Near (fun c => if n + 1 = 0 then 0 else ed_join c (chain.A c (fun x => F x c) (n + 1 - 1)) (F (n + 1 - 1) c)) (∑ i ∈ range (n + 1), z i)
  | succ n ih => exact ((ih fun i _ => h i (by omega)).join (h n (by simp))).of (sum_range_succ ..)

theorem le_root (a : ℕ) : a ≤ ed_root a ^ 2 := by
  obtain ⟨s, e⟩ : ∃ s, ed_root a = newton a s := ⟨_, rfl⟩
  have := Nat.lt_mul_div_succ a (b := 2 * (s + 1)) (by omega)
  --> this : a < 2 * (s + 1) * (a / (2 * (s + 1)) + 1)
  rw [e, newton, show ∀ a b : ℕ, a + b + 2 = b + 1 + (a + 1) by omega]
  --> ⊢ a ≤ (s / 2 + 1 + (a / (2 * (s + 1)) + 1)) ^ 2
  exact this.le.trans (le_trans (by gcongr ?_ * _; omega) (four_mul_le_sq_add ..))

end
end Hub.ED
end

section -- Hub.ED.Eig
/-! The rounded eigenbasis `sys m` is close to the model: `Eig.near`. -/

namespace Hub.ED
noncomputable section
open Finset Numerics
open Hub.Model (T₀)
open scoped ComplexConjugate Matrix Matrix.Norms.L2Operator

structure Eig (m : ℕ) : Prop where
  poles : NumPoles.Facts
  loc : NumLocal.Facts
  eig : NumEig.Facts
  two : 2 ≤ m
  lt : m < 6

def sys (m : ℕ) : Sys (St m) := ⟨(ed_E m ·), (ed_sec m ·), fun x b c => val (ed_Vw m x b c), contact (gm m) T₀⟩

def Slot (m S a b : ℕ) : Prop := ed_row m S a ≤ b ∧ b < ed_row m S a + ed_len m S a

variable {m S x : ℕ}

theorem ed_chg_eq (x : ℕ) : ed_chg x = chg x + 16 ∧ ed_chg x ≤ 32 := by unfold ed_chg chg; /-> ⊢ ↑(if x % 4 = 0 then 17 else if x % 4 = 1 then 15 else if x % 4 = 2 then 32 else 0) = (if x % 4 = 0 then 1 else if x % 4 = 1 then -1 else if x % 4 = 2 then 16 else -16) + 16 ∧ (if x % 4 = 0 then 17 else if x % 4 = 1 then 15 else if x % 4 = 2 then 32 else 0) ≤ 32 -/ split_ifs <;> simp

theorem Vw_mod : ed_Vw m (x % 4) = ed_Vw m x := by unfold ed_Vw ed_Vat ed_chg; rw [Nat.mod_mod]

theorem cx_conj {g : Freq → ℂ} (h : ∀ n, g (-1 - n) = conj (g n)) {f : ℕ → ℝ} (e : cx f = g (x / 8 : ℕ)) :
    (cx fun c => (if x % 2 = 1 then 1 else -1) * (ed_conj x c * f c)) = (if x % 2 = 0 then -1 else 1) * g (fr x) := by
  rw [Fock.cx_smul, fr, ← Nat.cast_ofNat (n := 8), ← Int.natCast_div]; congr 1
  --> ⊢ ↑(if x % 2 = 1 then 1 else -1) = if x % 2 = 0 then -1 else 1
  · split_ifs <;> simp <;> omega
  --> ⊢ (cx fun c => ed_conj x c * f c) = g ↑(if x / 4 % 2 = 0 then ↑(x / OfNat.ofNat 8) else -1 - ↑(x / OfNat.ofNat 8))
  · split_ifs with k <;> simp [-Int.natCast_ediv, Complex.ext_iff, ed_conj, ← e, h, k]

theorem ed_g_eq : cx (ed_g m x) = amp (gm m) x := by
  unfold ed_g ed_g1; simp +contextual only [ite_self, if_true]
  --> ⊢ (cx fun c => ed_g0 m x c) = amp (gm m) x
  exact cx_conj (poles_rev _ _ _) (by simp only [Fock.cx_sum, Fock.cx_smul, u_prop_eq, poles])

theorem ed_y0_eq : cx (ed_y0 m x) = (sys m).y x := by
  unfold ed_y0 ed_t; simp -zeta only [ite_self]; extract_lets T P
  --> T P : ℕ → ℝ  ⊢ (cx fun c => fk_mul (ed_g m x 0) (ed_g m x 1) (P 0) (P 1) c) = (sys m).y x
  rw [Fock.cx_mul, Fock.cx_eta, Fock.cx_eta, Fock.cx_add, Fock.cx_mul, Fock.cx_eta, Fock.cx_eta, ed_g_eq, Fock.cx_real,
    cx_conj Model.T₀_rev (Model.md_T_eq _)]
  --> ⊢ amp (gm m) x * (↑1 + (if x % 2 = 0 then -1 else 1) * T₀ (fr x) * amp (gm m) x) = (sys m).y x
  refine congrArg (amp (gm m) x * ·) ?_
  --> ⊢ ↑1 + (if x % 2 = 0 then -1 else 1) * T₀ (fr x) * amp (gm m) x = 1 + T₀ (fr x) * gm m (x % 4 / 2) (fr x)
  unfold amp; /-> ⊢ ↑1 + … * ((if x % 2 = 0 then -1 else 1) * gm m (x % 4 / 2) (fr x)) = … -/ split <;> simp

theorem Slot.lt {a b : ℕ} (h : Slot m S a b) : b < ed_dim m := by
  have (S : ℕ) : ed_lo m S ≤ ed_dim m := (sum_le_card_nsmul _ _ 1 (by grind)).trans (by simp)
  have := NeZero.pos (ed_dim m)
  --> this : 0 < ed_dim m
  grind [Slot, ed_len, ed_row]

theorem sum_slot {A : Type} [AddCommMonoid A] (S a : ℕ) {f : St m → A} (h : ∀ b : St m, ¬Slot m S a b → f b = 0) :
    ∑ b, f b = ∑ i : Fin (ed_len m S a), f ⟨ed_row m S a + i, Slot.lt (S := S) (a := a) (by simp [Slot])⟩ :=
  .symm <| Fintype.sum_of_injective _ (by simp [Function.Injective, Fin.ext_iff]) _ _
    (fun b hb => h b fun ⟨_, _⟩ => hb ⟨⟨b - ed_row m S a, by omega⟩, Fin.ext (by simp; omega)⟩) fun _ => rfl

namespace Eig
variable (h : Eig m)
include h

theorem slot (hS : 2 ≤ S) {a : ℕ} {b : St m} : Slot m S a b ↔ ed_sec m b + 256 = ed_sec m a + S := by
  have k := (h.eig.2.2.1 m h.lt).resolve_left h.two.not_gt
  --> k : ∀ a < ed_dim m, ∀ b < ed_dim m, (a = b ∨ ed_En m a ≠ ed_En m b) ∧ (b < a ∨ ed_sec m a ≤ ed_sec m b) ∧ ed_Vw m 1 a b = ed_Vw m 0 b a ∧ ed_Vw m 3 a b = ed_Vw m 2 b a
  have (S : ℕ) : ed_lo m S ≤ b ↔ S ≤ ed_sec m b + 256 := by
    rw [ed_lo, ← card_filter]; refine ⟨?_, fun e => (card_le_card fun a => ?_).trans (card_range _).le⟩
    --> ⊢ #({i ∈ range (ed_dim m) | ed_sec m i + 256 < S}) ≤ ↑b → S ≤ ed_sec m ↑b + 256
    · contrapose!; refine fun e => (card_range (b + 1)).ge.trans (card_le_card fun a => ?_)
      --> e : ed_sec m ↑b + 256 < S  ⊢ a ∈ range (↑b + 1) → a ∈ {i ∈ range (ed_dim m) | ed_sec m i + 256 < S}
      have := fun ha => (k a ha b b.2).2.1; simp; /-> this : a < ed_dim m → ↑b < a ∨ ed_sec m a ≤ ed_sec m ↑b  ⊢ a ≤ ↑b → a < ed_dim m ∧ ed_sec m a + 256 < S -/ omega
    --> e : S ≤ ed_sec m ↑b + 256  ⊢ a ∈ {i ∈ range (ed_dim m) | ed_sec m i + 256 < S} → a ∈ range ↑b
    · have := fun ha => (k b b.2 a ha).2.1; simp; /-> this : a < ed_dim m → a < ↑b ∨ ed_sec m ↑b ≤ ed_sec m a  ⊢ a < ed_dim m → ed_sec m a + 256 < S → a < ↑b -/ omega
  have h1 := this (ed_sec m a + S); have := this (ed_sec m a + S + 1)
  --> h1 : ed_lo m (ed_sec m a + S) ≤ ↑b ↔ ed_sec m a + S ≤ ed_sec m ↑b + 256
  --> this : ed_lo m (ed_sec m a + S + 1) ≤ ↑b ↔ ed_sec m a + S + 1 ≤ ed_sec m ↑b + 256
  simp only [Slot, ed_len, ed_row, if_pos hS]; /-> ⊢ ed_lo m (ed_sec m a + S) ≤ ↑b ∧ ↑b < ed_lo m (ed_sec m a + S) + (ed_lo m (ed_sec m a + S + 1) - ed_lo m (ed_sec m a + S)) ↔ ed_sec m ↑b + 256 = ed_sec m a + S -/ omega

theorem ok : (sys m).OK := by
  have k (a b : St m) := (h.eig.2.2.1 m h.lt).resolve_left h.two.not_gt a a.2 b b.2
  --> k : ∀ (a b : St m), (↑a = ↑b ∨ ed_En m ↑a ≠ ed_En m ↑b) ∧ (↑b < ↑a ∨ ed_sec m ↑a ≤ ed_sec m ↑b) ∧ ed_Vw m 1 ↑a ↑b = ed_Vw m 0 ↑b ↑a ∧ ed_Vw m 3 ↑a ↑b = ed_Vw m 2 ↑b ↑a
  have c (x) : cj x % 4 = x % 4 ∧ cj x % 2 = x % 2 ∧ (cj x / 8 : ℤ) = x / 8 ∧ (cj x / 4 % 2 = 0 ↔ ¬x / 4 % 2 = 0) := by unfold cj; /-> ⊢ (x + 4 - 8 * (x / 4 % 2)) % 4 = x % 4 ∧ (x + 4 - 8 * (x / 4 % 2)) % 2 = x % 2 ∧ ↑(x + 4 - 8 * (x / 4 % 2)) / 8 = ↑x / 8 ∧ ((x + 4 - 8 * (x / 4 % 2)) / 4 % 2 = 0 ↔ ¬x / 4 % 2 = 0) -/ omega
  refine ⟨fun a b e => Fin.ext ((k a b).1.neg_resolve_right (by simpa [sys, ed_E] using e)), fun x b c => congrArg val ?_,
    fun x => ?_, fun x b c e => ?_, contact_mt _, fun x => ?_⟩
  --> x : ℕ;  b c : St m  ⊢ ed_Vw m (mt x) ↑b ↑c = ed_Vw m x ↑c ↑b
  · rw [← Vw_mod, ← Vw_mod (x := x), show mt x % 4 = mt (x % 4) by unfold mt; /-> ⊢ (x + 1 - 2 * (x % 2)) % 4 = x % 4 + 1 - 2 * (x % 4 % 2) -/ omega]
    --> ⊢ ed_Vw m (mt (x % 4)) ↑b ↑c = ed_Vw m (x % 4) ↑c ↑b
    have := x.mod_lt four_pos
    --> this : x % 4 < 4
    interval_cases x % 4 <;> simp [mt, (k _ _).2.2]
  --> x : ℕ  ⊢ (sys m).V (cj x) = (sys m).V x
  · simp only [sys]; /-> ⊢ (fun b c => val (ed_Vw m (cj x) ↑b ↑c)) = fun b c => val (ed_Vw m x ↑b ↑c) -/ rw [← Vw_mod, (c x).1, Vw_mod]
  --> x : ℕ;  b c : St m;  e : chg x ≠ (sys m).sec b - (sys m).sec c  ⊢ (sys m).V x b c = 0
  · simp only [sys] at e ⊢; /-> e : chg x ≠ ↑(ed_sec m ↑b) - ↑(ed_sec m ↑c)  ⊢ val (ed_Vw m x ↑b ↑c) = 0 -/ rw [ed_Vw, if_neg (by have := ed_chg_eq x; omega), val_zero]
  --> x : ℕ  ⊢ (sys m).y (cj x) = (starRingEnd ℂ) ((sys m).y x)
  have : fr (cj x) = -1 - fr x := by simp only [fr, c]; /-> ⊢ ↑(if ¬x / 4 % 2 = 0 then ↑x / 8 else -1 - ↑x / 8) = -1 - ↑(if x / 4 % 2 = 0 then ↑x / 8 else -1 - ↑x / 8) -/ split_ifs <;> simp
  simp [sys, contact, amp, this, c, gm, poles_rev, Model.T₀_rev, apply_ite conj]

theorem norm_g (x : ℕ) : ‖gm m (x % 4 / 2) (fr x)‖ ≤ 1 / chord (fr x) := by
  have : 0 < chord (fr x) := by grw [← le_chord]; /-> ⊢ 0 < 2 * (2 * ↑(level (fr x)) + 1) -/ positivity
  grw [gm, Model.norm_poles_le fun j hj => ⟨((h.eig.2.1 m h.lt).resolve_left h.two.not_gt).1 _ (by omega) j hj,
    (h.poles.1 m h.lt _ (by omega) j hj).2⟩, h.poles.2.1 m h.lt _ (by omega)]

theorem norm_y (x : ℕ) : ‖(sys m).y x‖ ≤ 1 / 3 := by
  by_cases hx : x < 8
  --> hx : x < 8
  · rw [← ed_y0_eq, norm_cx]; /-> ⊢ √(ed_y0 m x 0 ^ 2 + ed_y0 m x 1 ^ 2) ≤ 1 / 3 -/ exact h.eig.2.2.2.1 m h.lt x hx
  --> hx : ¬x < 8
  by_cases h0 : level (fr x) = 0
  --> h0 : level (fr x) = 0
  · have := h.eig.2.2.2.1 m h.lt (leg (x % 4) (fr x)) (by unfold leg; /-> ⊢ (8 * level (fr x) + if fr x = ↑(level (fr x)) then 0 else 4) + x % 4 < 8 -/ split <;> omega)
    --> this : √(ed_y0 m (leg (x % 4) (fr x)) 0 ^ 2 + ed_y0 m (leg (x % 4) (fr x)) 1 ^ 2) ≤ 1 / 3
    rw [← norm_cx, ed_y0_eq] at this
    --> this : ‖(sys m).y (leg (x % 4) (fr x))‖ ≤ 1 / 3
    simpa only [sys, contact, amp, fr_leg (x.mod_lt four_pos), ← Nat.mod_mod_of_dvd (leg ..) (by simp : 2 ∣ 4), leg_mod, Nat.mod_mod,
      Nat.mod_mod_of_dvd x (by simp : 2 ∣ 4)] using this
  --> h0 : ¬level (fr x) = 0
  have c : 6 ≤ chord (fr x) := by grw [← le_chord]; norm_cast; /-> ⊢ 6 ≤ 2 * (2 * level (fr x) + 1) -/ omega
  have : ‖gm m (x % 4 / 2) (fr x)‖ ≤ 1 / 6 := by grw [h.norm_g, ← c]
  dsimp only [sys]
  --> ⊢ ‖contact (gm m) T₀ x‖ ≤ 1 / 3
  grw [contact, amp, norm_mul, norm_mul, norm_add_le, norm_mul, this, Model.norm_T₀_le h.loc]
  --> ⊢ ‖if x % 2 = 0 then -1 else 1‖ * (1 / 6) * (‖1‖ + md_Tmax * ‖gm m (x % 4 / 2) (fr x)‖) ≤ 1 / 3
  split <;> norm_num [md_Tmax] <;> linarith

theorem error : ed_zloc m ≤ 1.09 ∧ ∀ k < 13, ed_eps m k * 1152921504606846976 ≤ ed_error m k :=
  (h.eig.2.2.2.2.1 m h.lt).resolve_left h.two.not_gt

theorem hop_zero {F : ℕ → ℝ} {i} (hi : i < ed_dim m) (s p) (hs : s < 2) (H : ∀ k, ed_secOf m k + 16 = ed_secOf m i + ed_chg (2 * s + p) → F k = 0) :
    (∑ j ∈ range m, if ed_bit i (2 * j + s) = p then F (ed_flip i (2 * j + s)) * ed_amp m s j (ed_count i (2 * j + s)) else 0) = 0 :=
  sum_eq_zero fun j hj => ite_eq_right_iff.2 fun e => mul_eq_zero_of_left (H _ <| by
    --> ⊢ ed_secOf m (ed_flip i (2 * j + s)) + 16 = ed_secOf m i + ed_chg (2 * s + p)
    rw [(h.eig.1 m h.lt i hi _ (by rw [mem_range] at hj; omega)).1.2.resolve_left h.two.not_gt, e, Nat.mul_add_mod, Nat.mod_eq_of_lt hs]) _

theorem near {ψ : St m → St m → Ser} {lam : St m → Ser} (c : ∀ a, Col (sys m) a (ψ a) (lam a)) (ν : Legs) (h1 : (ν 1).length = (ν 0).length) (h2 : (ν 3).length = (ν 2).length)
    (hL : (lineUp ν).Nodup) (hx : ∀ x ∈ lineUp ν, x < 2 ^ 18) :
    ‖((lineUp ν).map (amp (gm m))).prod * moment₂ (gm m 0) (gm m 1) T₀ ν - ∑ a, (sys m).e a (lam a) (lineUp ν)‖ ≤ ed_eps m (lineUp ν).length := by
  obtain ⟨-, b0, b1, b2, b3, b4, -, rT, rV, rQ, hE⟩ := (h.eig.2.1 m h.lt).resolve_left h.two.not_gt
  --> b0 : 0 ≤ ed_bound m 0;  b1 : 9 ≤ ed_bound m 1 ∧ ed_bound m 1 ≤ 100;  b2 : ed_bound m 2 ≤ 100
  --> b3 : ed_bound m 3 ≤ 100;  b4 : ed_bound m 4 ≤ 4e-16
  --> rT : √(∑ a ∈ range (ed_dim m), ed_resT m a) * 72057594037927936 ≤ ed_bound m 4
  --> rV : ∀ x < 4, √(∑ a ∈ range (ed_dim m), ed_resV m x a) * 72057594037927936 ≤ ed_bound m 3
  --> rQ : √(∑ a ∈ range (ed_dim m), ed_resQ m a) ≤ 1e-4
  --> hE : ∀ a < ed_dim m, ed_bound m 0 + 1e-2 ≤ ed_E m a ∧ ed_E m a ≤ ed_bound m 1 ∧ |ed_B m a - 1| ≤ ed_bound m 2 / 72057594037927936
  let Q : Matrix (St m) (St m) ℂ := .of fun a i => ed_Q m a i
  obtain ⟨κ, hκ⟩ := exists_change (Q := Q) <| by
    --> ⊢ ‖Qᴴ * Q - 1‖ ≤ 1e-4
    simp only [ed_resQ, sum_range] at rQ
    --> rQ : √(∑ i, ∑ i_1, ((if ed_sec m (ed_pos m ↑i_1) = ed_sec m (ed_pos m ↑i) then ∑ i_2, ed_Q m (ed_row m 256 (ed_pos m ↑i) + ↑i_2) ↑i * ed_Q m (ed_row m 256 (ed_pos m ↑i) + ↑i_2) ↑i_1 else 0) - if ↑i = ↑i_1 then 1 else 0) ^ 2) ≤ 1e-4
    refine (frobenius _ fun i j => ?_).trans rQ
    --> i j : St m
    --> ⊢ (Qᴴ * Q - 1) i j = ↑((if ed_sec m (ed_pos m ↑j) = ed_sec m (ed_pos m ↑i) then ∑ i_1, ed_Q m (ed_row m 256 (ed_pos m ↑i) + ↑i_1) ↑i * ed_Q m (ed_row m 256 (ed_pos m ↑i) + ↑i_1) ↑j else 0) - if ↑i = ↑j then 1 else 0)
    rw [Matrix.sub_apply, Complex.ofReal_sub, Matrix.mul_apply]; congr 1
    --> ⊢ ∑ j_1, Qᴴ i j_1 * Q j_1 j = ↑…
    · split
      --> h✝ : ed_sec m (ed_pos m ↑j) = ed_sec m (ed_pos m ↑i)  ⊢ ∑ j_1, Qᴴ i j_1 * Q j_1 j = ↑(∑ i_1, …)
      · rw [sum_slot 256 (ed_pos m i) (by simp +contextual [h.slot, Q, ed_Q])]; /-> ⊢ ∑ i_1, Qᴴ i ⟨ed_row m 256 (ed_pos m ↑i) + ↑i_1, ⋯⟩ * Q ⟨ed_row m 256 (ed_pos m ↑i) + ↑i_1, ⋯⟩ j = … -/ simp [Q]
      --> h✝ : ¬ed_sec m (ed_pos m ↑j) = ed_sec m (ed_pos m ↑i)  ⊢ ∑ j_1, Qᴴ i j_1 * Q j_1 j = ↑0
      · exact sum_eq_zero fun a _ => by simp [Q, ed_Q]; /-> a : St m;  x✝ : a ∈ univ  ⊢ (ed_sec m ↑a = ed_sec m (ed_pos m ↑i) → ed_qq (ed_qat m 2 + ed_off m 256 ↑a + ed_pos m ↑i - ed_row m 256 ↑a) = 0) ∨ (ed_sec m ↑a = ed_sec m (ed_pos m ↑j) → ed_qq (ed_qat m 2 + ed_off m 256 ↑a + ed_pos m ↑j - ed_row m 256 ↑a) = 0) -/ by_cases ed_sec m a = ed_sec m (ed_pos m j) <;> simp_all only [false_imp_iff, or_true, true_or]
    --> ⊢ 1 i j = ↑(if ↑i = ↑j then 1 else 0)
    · simp [Matrix.one_apply, Fin.ext_iff, apply_ite Complex.ofReal]
  --> κ : Matrix (St m) (St m) ℂ →ₐ[ℂ] Matrix (St m) (St m) ℂ
  --> hκ : ∀ (X : Matrix (St m) (St m) ℂ), (κ X).trace = X.trace ∧ ‖κ X‖ ≤ 1.0004 * ‖X‖ ∧ ∀ (Y : Matrix (St m) (St m) ℂ), ‖κ X - Y‖ ≤ ‖Q * X - Y * Q‖ * 1.0001
  have row := @fld_row m h.lt h.eig
  --> row : ∀ (x s p : ℕ), x % 4 / 2 = s ∧ x % 2 = p → ∀ {A : Matrix (St m) (St m) ℂ} {a : St m} {F : ℕ → ℝ}, (∀ (i : ℕ) (hi : i < ed_dim m), A a ⟨i, hi⟩ = ↑(F i)) → ∀ (i : ℕ) (hi : i < ed_dim m), (A * fld m 1 x) a ⟨i, hi⟩ = ↑(∑ j ∈ range m, if ed_bit i (2 * j + s) = p then F (ed_flip i (2 * j + s)) * ed_amp m s j (ed_count i (2 * j + s)) else 0)
  have sq (P) [Decidable P] (x : ℝ) : (if P then x ^ 2 else 0) = (if P then x else 0) ^ 2 := by simp
  have gd (P) [Decidable P] {x : ℝ} {z : ℂ} (e : z = x) (k : ¬P → x = 0) : z = (if P then x else 0 : ℝ) := by rw [ite_eq_left_iff.2 (k · |>.symm), e]
  have hV (x) : ‖κ (fld m 1 x) - (sys m).Vm x‖ ≤ ed_bound m 3 / 2 ^ 56 * 1.0001 := by
    grw [(hκ _).2.2, ← rV _ (x.mod_lt four_pos), mul_div_assoc, show (72057594037927936 / 2 ^ 56 : ℝ) = 1 by norm_num, mul_one]; gcongr
    --> ⊢ ‖Q * fld m 1 x - (sys m).Vm x * Q‖ ≤ √(∑ a ∈ range (ed_dim m), ed_resV m (x % 4) a)
    have c4 : ed_chg (x % 4) = ed_chg x := by simp [ed_chg]
    simp only [ed_resV, sq, sum_range (n := ed_dim m), Vw_mod, ed_val_eq, c4]
    refine frobenius _ fun a i => ?_
    --> a i : St m  ⊢ (long)
    have := (ed_chg_eq x).2
    --> this : ed_chg x ≤ 32  ⊢ (long)
    rw [Matrix.sub_apply, @row x (x % 4 / 2) (x % 2) (by omega) Q a (ed_Q m a) (fun _ _ => rfl) i i.2, Matrix.mul_apply]; split <;> rename_i k
    --> k : ed_secOf m ↑i + ed_chg x = ed_sec m ↑a + 16  ⊢ (long)
    · rw [sum_slot (272 - ed_chg x) a fun b e => ?_]
      · simp [Q, sum_range, Sys.Vm, sys]
      --> b : St m;  e : ¬Slot m (272 - ed_chg x) ↑a ↑b  ⊢ (sys m).Vm x a b * Q b i = 0
      rw [h.slot (by omega)] at e
      --> e : ¬ed_sec m ↑b + 256 = ed_sec m ↑a + (272 - ed_chg x)
      simp [Sys.Vm, sys, show ed_Vw m x a b = 0 from if_neg (by omega)]
    --> k : ¬ed_secOf m ↑i + ed_chg x = ed_sec m ↑a + 16
    --> ⊢ ↑(∑ j ∈ range m, if ed_bit (↑i) (2 * j + x % 4 / 2) = x % 2 then ed_Q m (↑a) (ed_flip (↑i) (2 * j + x % 4 / 2)) * ed_amp m (x % 4 / 2) j (ed_count (↑i) (2 * j + x % 4 / 2)) else 0) - ∑ j, (sys m).Vm x a j * Q j i = ↑0
    unfold ed_secOf at k
    --> k : ¬ed_sec m (ed_pos m ↑i) + ed_chg x = ed_sec m ↑a + 16
    rw [h.hop_zero (F := ed_Q m a) i.2 (x % 4 / 2) (x % 2) (by omega) fun _ e => if_neg (by rw [show 2 * (x % 4 / 2) + x % 2 = x % 4 by omega, c4, ed_secOf, ed_secOf] at e; /-> e : ed_sec m (ed_pos m x✝) + 16 = ed_sec m (ed_pos m ↑i) + ed_chg x  ⊢ ¬ed_sec m ↑a = ed_sec m (ed_pos m x✝) -/ omega),
      sum_eq_zero fun b _ => ?_, sub_zero]
    --> b : St m;  x✝ : b ∈ univ  ⊢ (sys m).Vm x a b * Q b i = 0
    by_cases e : ed_sec m b = ed_sec m (ed_pos m i) <;> simp [Sys.Vm, sys, ed_Vw, Q, ed_Q, e, k]
  have hc (x) : ‖κ (fld m 1 x)‖ ≤ 1.0004 := by linarith [(hκ (fld m 1 x)).2.1, norm_fld h.poles h.lt x]
  have hB : ‖κ (Bm m) - 1‖ ≤ 1.0004 * (ed_bound m 2 / 2 ^ 56) := by
    have := norm_dg fun a : St m => (hE a a.2).2.2
    --> this : ‖dg fun a => ed_B m ↑a - 1‖ ≤ ed_bound m 2 / 72057594037927936
    grw [← map_one κ, ← map_sub, (hκ _).2.1]
    --> ⊢ 1.0004 * ‖Bm m - 1‖ ≤ 1.0004 * (ed_bound m 2 / 2 ^ 56)
    simp [Bm, dg, ← Matrix.diagonal_sub, -Matrix.l2_opNorm_diagonal] at this ⊢; /-> this : ‖(Matrix.diagonal fun i => ↑(ed_B m ↑i)) - 1‖ ≤ ed_bound m 2 / 72057594037927936  ⊢ 1.0004 * ‖(Matrix.diagonal fun x => ↑(ed_B m ↑x)) - 1‖ ≤ 1.0004 * (ed_bound m 2 / 2 ^ 56) -/ linarith
  have hT : ‖slice (κ (Bm m)) (fun x => κ (fld m 1 x)) [] - (sys m).D (1 / 2 ^ 56)‖ ≤ ed_bound m 4 / 2 ^ 56 * 1.0001 := by
    have : slice (κ (Bm m)) (fun x => κ (fld m 1 x)) [] = κ (slice (Bm m) (fld m 1) []) := by
      simp only [slice, weyl, map_smul, map_mul, map_sub, map_add, map_one]
    grw [this, (hκ _).2.2, ← rT, mul_div_assoc, show (72057594037927936 / 2 ^ 56 : ℝ) = 1 by norm_num, mul_one]; gcongr
    --> ⊢ ‖Q * (slice (Bm m) (fld m 1)).fn [] - (sys m).D (1 / 2 ^ 56) * Q‖ ≤ √(∑ a ∈ range (ed_dim m), ed_resT m a)
    simp only [ed_resT, sq, sum_range (n := ed_dim m)]
    refine frobenius _ fun a i => ?_
    --> a i : St m  ⊢ (long)
    have q0 (i hi) : (Q * Bm m) a ⟨i, hi⟩ = (ed_Q m a i * ed_B m i : ℝ) := by simp [Bm, dg, Q]
    have Qz {i} (k : ed_secOf m i ≠ ed_sec m a) : ed_Q m a i = 0 := by rw [ed_Q, if_neg (by exact k.symm)]
    replace q0 (i hi) := gd (ed_secOf m i = ed_sec m a) (q0 i hi) fun k => mul_eq_zero_of_left (Qz k) _
    --> q0 : ∀ (i : ℕ) (hi : i < ed_dim m), (Q * Bm m) a ⟨i, hi⟩ = ↑(if ed_secOf m i = ed_sec m ↑a then ed_Q m (↑a) i * ed_B m i else 0)
    --> ⊢ (long)
    have q1 (s p) (hs : s < 2 ∧ p < 2) {A} {F : ℕ → ℝ} (q i hi) := gd (ed_secOf m i + ed_chg (2 * s + p) = ed_sec m a + 16)
      (@row (2 * s + p) s p (by omega) A a (fun i => if ed_secOf m i = ed_sec m a then F i else 0) q i hi)
      fun _ => h.hop_zero (F := fun i => if ed_secOf m i = ed_sec m a then F i else 0) hi s p hs.1 fun _ _ => if_neg (by omega)
    have z (s p r) (hs : s < 2 ∧ p + r = 1) (F : ℕ → ℝ) {i} (hi) (k : ed_secOf m i ≠ ed_sec m a) :=
      h.hop_zero (F := fun i => if ed_secOf m i + ed_chg (2 * s + r) = ed_sec m a + 16 then F i else 0) (i := i) hi s p hs.1 fun _ _ => if_neg <| by
        --> s p r : ℕ;  hs : s < 2 ∧ p + r = 1;  F : ℕ → ℝ;  i : ℕ;  hi : i < ed_dim m
        --> k : ed_secOf m i ≠ ed_sec m ↑a;  x✝ : ed_secOf m x✝¹ + 16 = ed_secOf m i + ed_chg (2 * s + p)
        --> ⊢ ¬ed_secOf m x✝¹ + ed_chg (2 * s + r) = ed_sec m ↑a + 16
        have : ed_chg (2 * s + p) + ed_chg (2 * s + r) = 32 := by clear * - hs; unfold ed_chg; /-> ⊢ ((if (2 * s + p) % 4 = 0 then 17 else if (2 * s + p) % 4 = 1 then 15 else if (2 * s + p) % 4 = 2 then 32 else 0) + if (2 * s + r) % 4 = 0 then 17 else if (2 * s + r) % 4 = 1 then 15 else if (2 * s + r) % 4 = 2 then 32 else 0) = 32 -/ split_ifs <;> omega
        omega
    --> z : ∀ (s p r : ℕ), s < 2 ∧ p + r = 1 → ∀ (F : ℕ → ℝ) {i : ℕ}, i < ed_dim m → ed_secOf m i ≠ ed_sec m ↑a → (∑ j ∈ range m, if ed_bit i (2 * j + s) = p then (if ed_secOf m (ed_flip i (2 * j + s)) + ed_chg (2 * s + r) = ed_sec m ↑a + 16 then F (ed_flip i (2 * j + s)) else 0) * ed_amp m s j (ed_count i (2 * j + s)) else 0) = 0
    --> ⊢ (long)
    have q2 (s p r) (hs : s < 2 ∧ p + r = 1) {A} {F : ℕ → ℝ} (q i hi) := And.intro
      (@row (2 * s + p) s p (by omega) A a (fun i => if ed_secOf m i + ed_chg (2 * s + r) = ed_sec m a + 16 then F i else 0) q i hi) (z s p r hs F hi)
    have d {P} [Decidable P] {x y : ℝ} {v w : ℂ} (e : v = x ∧ (¬P → x = 0)) (f : w = y ∧ (¬P → y = 0)) : v - w = (if P then x - y else 0 : ℝ) :=
      gd P (by simp [e.1, f.1]) fun k => by simp [e.2 k, f.2 k]
    have q (s) (hs : s < 2) {A F} (q i hi) := d (q2 s 0 1 ⟨hs, rfl⟩ (@q1 s 1 ⟨hs, one_lt_two⟩ A F q) i hi) (q2 s 1 0 ⟨hs, rfl⟩ (q1 s 0 ⟨hs, two_pos⟩ q) i hi)
    simp only [← Matrix.sub_apply, mul_assoc (G := Matrix ..), ← mul_sub, ← Ring.lie_def] at q
    have e {P} [Decidable P] {x y z u e : ℝ} {v w : ℂ} (a : v = (if P then x else 0 : ℝ)) (b : w = (if P then y else 0 : ℝ)) (k : ¬P → z = 0) :
        v - u * w - (e * z : ℝ) = (if P then (if P then x else 0) - u * y - e * z else 0 : ℝ) := by by_cases p : P <;> simp [a, b, k, p]
    refine .trans ?_ (e (q0 i i.2) (q 1 one_lt_two (q 0 two_pos q0) i i.2) Qz)
    --> ⊢ (Q * (slice (Bm m) (fld m 1)).fn [] - (sys m).D (1 / 2 ^ 56) * Q) a i = (Q * Bm m) a ⟨↑i, ⋯⟩ - ↑(9 / ↑(20 * 72057594037927936)) * (Q * Bm m * ⁅fld m 1 (2 * 0 + 1), fld m 1 (2 * 0 + 0)⁆ * ⁅fld m 1 (2 * 1 + 1), fld m 1 (2 * 1 + 0)⁆) a ⟨↑i, ⋯⟩ - ↑(Real.exp (-(1 / 72057594037927936 * ed_E m ↑a)) * ed_Q m ↑a ↑i)
    simp only [slice, weyl_fld h.poles h.lt]
    --> ⊢ (Q * (-1 / ↑M) ^ [].length • (Bm m * (weyl (fld m 1) [] - ↑coupling • 4⁻¹ • (⁅fld m 1 1, fld m 1 0⁆ * ⁅fld m 1 3, fld m 1 2⁆))) - (sys m).D (1 / 2 ^ 56) * Q) a i = …
    norm_num [weyl, mul_sub, Sys.D, dg, coupling, M_real, ← mul_assoc, sys, Q]
  have w := ((free_fld h.poles h.lt).map κ).moment T₀ (tr := Matrix.traceLinearMap _ ℂ ℂ) Matrix.trace_mul_comm ν h1 h2
  --> w : ((push (Matrix.traceLinearMap (St m) ℂ ℂ)) (Fock.chron fun t => (rot (↑↑t / ↑M)) (slice (κ (Bm m)) fun x => κ (fld m 1 x))) * G.Exp (-pairs (contact (gm m) T₀))).fn (lineUp ν) = (List.map (amp (gm m)) (lineUp ν)).prod * (moment₂ (gm m 0) (gm m 1) T₀ ν * (Matrix.traceLinearMap (St m) ℂ ℂ) (κ (Bm m) ^ M))
  rw [← map_pow, Matrix.traceLinearMap_apply, (hκ _).1, trace_Bm h.poles h.lt, mul_one] at w
  --> w : … = … * moment₂ (gm m 0) (gm m 1) T₀ ν
  have s := slice_near hc hB b2
  --> s : ∀ (x : ℕ), ‖(slice (κ (Bm m)) fun x => κ (fld m 1 x)).fn [x] + (1 / 2 ^ 56) • κ (fld m 1 x)‖ ≤ 1.01 * (ed_bound m 2 + 2) / 2 ^ 112 ∧ ∀ (l : List ℕ), ‖(slice (κ (Bm m)) fun x => κ (fld m 1 x)).fn (x :: l)‖ ≤ (1.01 * (1 / 2 ^ 56)) ^ (x :: l).length
  have p2 := (norm_nonneg _).trans hB
  --> p2 : 0 ≤ 1.0004 * (ed_bound m 2 / 2 ^ 56)
  have p3 := (norm_nonneg _).trans (hV 0)
  --> p3 : 0 ≤ ed_bound m 3 / 2 ^ 56 * 1.0001
  have p4 := (norm_nonneg _).trans hT
  --> p4 : 0 ≤ ed_bound m 4 / 2 ^ 56 * 1.0001
  rw [← w, ed_eps]
  --> ⊢ ‖((push (Matrix.traceLinearMap (St m) ℂ ℂ)) (Fock.chron fun t => (rot (↑↑t / ↑M)) (slice (κ (Bm m)) fun x => κ (fld m 1 x))) * G.Exp (-pairs (contact (gm m) T₀))).fn (lineUp ν) - …‖ ≤ (1.1 * if (lineUp ν).length = 0 then 1.01 * ed_bound m 4 else 4 * (1.1 * ed_bound m 1 + 1.01 * (ed_bound m 2 + 2 + ed_bound m 3)) / 72057594037927936) * 1.5 ^ (lineUp ν).length
  refine trotter_sources (S := sys m) (fun a => ⟨le_trans (by linarith) (hE a a.2).1, (hE a a.2).2.1⟩) b1
    (fun x => by grw [norm_le_insert (κ (fld m 1 x)), hc, hV]; linarith) c ((sum_range _).ge.trans h.error.1) (by split <;> linarith) h.norm_y hL
    (by simp [lineUp, length_flat, parity_simps]) (by split <;> linarith) (fun x k => ⟨hx x k, ?_⟩) fun x => (s x).2
  --> x : ℕ;  k : x ∈ lineUp ν
  --> ⊢ ‖….fn [x] + (1 / 2 ^ 56) • (sys m).Vm x‖ + 1.1 * ed_bound m 1 / 2 ^ 112 ≤ (if (lineUp ν).length = 0 then 1.01 * ed_bound m 4 else …) / 2 ^ 58
  grw [if_neg (List.length_pos_of_mem k).ne', ← sub_sub_cancel (κ (fld m 1 x)) ((sys m).Vm x), smul_sub, ← add_sub_assoc, norm_sub_le,
    (s x).1, norm_smul, hV]
  --> ⊢ 1.01 * (ed_bound m 2 + 2) / 2 ^ 112 + ‖1 / 2 ^ 56‖ * (ed_bound m 3 / 2 ^ 56 * 1.0001) + 1.1 * ed_bound m 1 / 2 ^ 112 ≤ … / 2 ^ 58
  norm_num; /-> ⊢ 101 / 100 * (ed_bound m 2 + 2) / 5192296858534827628530496329220096 + 1 / 72057594037927936 * (ed_bound m 3 / 72057594037927936 * (10001 / 10000)) + 11 / 10 * ed_bound m 1 / 5192296858534827628530496329220096 ≤ 4 * (11 / 10 * ed_bound m 1 + 101 / 100 * (ed_bound m 2 + 2 + ed_bound m 3)) / 72057594037927936 / 288230376151711744 -/ linarith

theorem zloc : ‖zloc (gm m 0) (gm m 1) - ed_zloc m‖ ≤ 1e-15 := by
  choose ψ lam c using exists_col h.ok
  --> ψ : St m → St m → Ser;  lam : St m → Ser;  c : ∀ (a : St m), Col (sys m) a (ψ a) (lam a)
  refine le_trans ?_ ((h.eig.2.1 m h.lt).resolve_left h.two.not_gt).2.2.2.2.2.2.1
  --> ⊢ ‖Hub.zloc (gm m 0) (gm m 1) - ↑(ed_zloc m)‖ ≤ ed_eps m 0
  refine le_of_eq_of_le (congrArg₂ (‖· - ·‖) (by simp only [moment₂, border_nil]; exact (one_mul _).symm) ?_) (h.near c (fun _ => []) rfl rfl .nil nofun)
  --> ⊢ ↑(ed_zloc m) = ∑ a, ((sys m).e a (lam a)).fn (lineUp fun x => [])
  simp [lineUp, Sys.e, Sys.s, sys, ed_zloc, sum_range]

theorem near_s (a : St m) : Near (N.ball (ed_s m a) 0 1) ((sys m).s a) := by
  obtain ⟨-, b0, -, -, -, -, -, -, -, -, hE⟩ := (h.eig.2.1 m h.lt).resolve_left h.two.not_gt
  --> b0 : 0 ≤ ed_bound m 0
  --> hE : ∀ a < ed_dim m, ed_bound m 0 + 1e-2 ≤ ed_E m a ∧ ed_E m a ≤ ed_bound m 1 ∧ |ed_B m a - 1| ≤ ed_bound m 2 / 72057594037927936
  refine ⟨(word_near (r := Real.exp (-ed_E m a / 2)) ?_).trans (by simp [N.ball]), by simp [N.ball]⟩
  --> ⊢ |Real.exp (-ed_E m ↑a / 2)| ≤ 4
  grw [Real.abs_exp, Real.exp_le_one_iff.2 (by linarith [hE a a.2])]; /-> ⊢ 1 ≤ 4 -/ simp

theorem near_both (x t : ℕ) : Near (ed_both m x t) (if t = 0 then amp (gm m) x else (sys m).y x) := by
  have w (f : ℕ → ℝ) (e : ‖cx f‖ ≤ 4) : Near (fun c => if c = 2 then 1 else ed_word (f c)) (cx f) := ⟨by
    --> f : ℕ → ℝ;  e : ‖cx f‖ ≤ 4
    --> ⊢ Box (cx f - mid fun c => if c = 2 then 1 else ed_word (f c)) ↑(if 2 = 2 then 1 else ed_word (f 2))
    simpa [Box] using And.intro (word_near ((Complex.abs_re_le_norm _).trans e)) (word_near ((Complex.abs_im_le_norm _).trans e))⟩
  have c : 1 ≤ chord (fr x) := by grw [← le_chord]; norm_cast; /-> ⊢ 1 ≤ 2 * (2 * level (fr x) + 1) -/ omega
  unfold ed_both ed_both1 ed_both0; by_cases e : t = 0 <;> simp +contextual only [ite_self, e, if_true, if_false]
  --> e : t = 0  ⊢ Near (fun c => if c = 2 then 1 else ed_word (ed_g m x c)) (amp (gm m) x)
  · exact ed_g_eq ▸ w _ (by grw [ed_g_eq, amp, norm_mul, h.norm_g, ← c]; /-> ⊢ ‖if x % 2 = 0 then -1 else 1‖ * (1 / 1) ≤ 4 -/ split <;> simp)
  --> e : ¬t = 0  ⊢ Near (fun c => if c = 2 then 1 else ed_word (ed_y0 m x c)) ((sys m).y x)
  · exact ed_y0_eq ▸ w _ (by grw [ed_y0_eq, h.norm_y]; /-> ⊢ 1 / 3 ≤ 4 -/ norm_num)

theorem near_y (x : ℕ) : Near (N.scale 2 (ed_both m x 1)) (2 * (sys m).y x) := (h.near_both x 1).scale 2

theorem col (hS : S < 400) (a : St m) {i} (hi : i < ed_len m S a) :
    ed_col (ed_at (400 * m + S) + (ed_off m S a + i)) / 1024 = a := h.eig.2.2.2.2.2.1 m h.lt S hS a a.2 i hi

omit h in
theorem near_slot {a : St m} {f : St m → ℂ} {G} (e : ∀ b : St m, ¬Slot m S a b → f b = 0)
    (k : ∀ (b : St m) i, i < ed_len m S a → b = ed_row m S a + i → Near (G i) (f b)) : Near (N.fold (ed_len m S a) G) (∑ b, f b) := by
  rw [sum_slot S a e, sum_fin_eq_sum_range]
  --> ⊢ Near (N.fold (ed_len m S ↑a) G) (∑ i ∈ range (ed_len m S ↑a), if h : i < ed_len m S ↑a then f ⟨ed_row m S ↑a + ↑⟨i, h⟩, ⋯⟩ else 0)
  exact .fold fun i hi => by rw [dif_pos hi]; /-> i : ℕ;  hi : i < ed_len m S ↑a  ⊢ Near (G i) (f ⟨ed_row m S ↑a + ↑⟨i, hi⟩, ⋯⟩) -/ exact k _ i hi rfl

end Eig
end
end Hub.ED
end

section -- Hub.ED.Trie
/-! Masks, keys and handles. -/

namespace Hub.ED
noncomputable section
open Finset Numerics N
open scoped List

def sel : List ℕ → ℕ → List ℕ
  | [], _ => []
  | x :: l, p => if p % 2 = 1 then x :: sel l (p / 2) else sel l (p / 2)

variable {l a b : List ℕ} {p z x h j t : ℕ}

theorem sel_zero : sel l 0 = [] := by induction l <;> simp [sel, *]

theorem sel_perm (hp : p < 2 ^ l.length) : sel l p ++ sel l (2 ^ l.length - 1 - p) ~ l := by
  induction l generalizing p with
  --> hp : p < 2 ^ [].length  ⊢ sel [] p ++ sel [] (2 ^ [].length - 1 - p) ~ []
  | nil => rfl
  | cons x l ih =>
    --> x : ℕ;  ih : ∀ {p : ℕ}, p < 2 ^ l.length → sel l p ++ sel l (2 ^ l.length - 1 - p) ~ l
    --> hp : p < 2 ^ (x :: l).length  ⊢ sel (x :: l) p ++ sel (x :: l) (2 ^ (x :: l).length - 1 - p) ~ x :: l
    rw [List.length_cons] at *
    --> hp : p < 2 ^ (l.length + 1)  ⊢ sel (x :: l) p ++ sel (x :: l) (2 ^ (l.length + 1) - 1 - p) ~ x :: l
    specialize @ih (p / 2) (by omega)
    --> ih : sel l (p / 2) ++ sel l (2 ^ l.length - 1 - p / 2) ~ l
    rw [sel, sel, show (2 ^ (l.length + 1) - 1 - p) / 2 = 2 ^ l.length - 1 - p / 2 by omega]
    --> ⊢ ((if p % 2 = 1 then x :: sel l (p / 2) else sel l (p / 2)) ++ if (2 ^ (l.length + 1) - 1 - p) % 2 = 1 then x :: sel l (2 ^ l.length - 1 - p / 2) else sel l (2 ^ l.length - 1 - p / 2)) ~ x :: l
    split_ifs; /-> h✝¹ : p % 2 = 1;  h✝ : (2 ^ (l.length + 1) - 1 - p) % 2 = 1  ⊢ x :: sel l (p / 2) ++ x :: sel l (2 ^ l.length - 1 - p / 2) ~ x :: l -/ exacts [by omega, ih.cons x, List.perm_middle.trans (ih.cons x), by omega]

theorem sel_full : sel l (2 ^ l.length - 1) = l := by
  induction l with
  --> ⊢ sel [] (2 ^ [].length - 1) = []
  | nil => rfl
  --> x : ℕ;  ih : sel l (2 ^ l.length - 1) = l  ⊢ sel (x :: l) (2 ^ (x :: l).length - 1) = x :: l
  | cons x l ih => have := l.length.two_pow_pos; rw [sel, List.length_cons, if_pos (by omega)]; congr 1; convert ih; /-> this : 0 < 2 ^ l.length  ⊢ (2 ^ (l.length + 1) - 1) / 2 = 2 ^ l.length - 1 -/ omega

theorem length_sel (hp : p < 2 ^ l.length) : (sel l p).length = ed_pc p := by
  induction l generalizing p with rw [ed_pc] <;> split <;> try simp_all [sel_zero]
  --> x : ℕ;  ih : ∀ {p : ℕ}, p < 2 ^ l.length → (sel l p).length = ed_pc p;  hp : p < 2 ^ (l.length + 1)
  --> h✝ : ¬p = 0  ⊢ (sel (x :: l) p).length = ed_pc (p / 2) + p % 2
  | cons x l ih => rw [← ih (by omega), sel]; /-> ⊢ (if p % 2 = 1 then x :: sel l (p / 2) else sel l (p / 2)).length = (sel l (p / 2)).length + p % 2 -/ split <;> simp <;> omega

theorem sel_dep (s : ℕ) : sel l (ed_dep p s) = sel (sel l p) s := by
  induction l generalizing p s with
  --> ⊢ sel [] (ed_dep p s) = sel (sel [] p) s
  | nil => rfl
  --> x : ℕ;  ih : ∀ {p : ℕ} (s : ℕ), sel l (ed_dep p s) = sel (sel l p) s
  --> ⊢ sel (x :: l) (ed_dep p s) = sel (sel (x :: l) p) s
  | cons x l ih => rw [ed_dep]; /-> ⊢ sel (x :: l) (if p = 0 then 0 else if p % 2 = 1 then s % 2 + 2 * ed_dep (p / 2) (s / 2) else 2 * ed_dep (p / 2) s) = sel (sel (x :: l) p) s -/ split_ifs <;> simp [sel, sel_zero, Nat.add_mul_div_left, *]

theorem dep_le (p s : ℕ) : ed_dep p s ≤ p := by fun_induction ed_dep <;> omega

theorem sel_rest {s : ℕ} (hs : s < 2 ^ (sel l p).length) : sel l (p - ed_dep p s) = sel (sel l p) (2 ^ (sel l p).length - 1 - s) := by
  induction l generalizing p s with
  --> hs : s < 2 ^ (sel [] p).length
  --> ⊢ sel [] (p - ed_dep p s) = sel (sel [] p) (2 ^ (sel [] p).length - 1 - s)
  | nil => rfl
  | cons x l ih =>
    --> x : ℕ
    --> ih : ∀ {p s : ℕ}, s < 2 ^ (sel l p).length → sel l (p - ed_dep p s) = sel (sel l p) (2 ^ (sel l p).length - 1 - s)
    --> hs : s < 2 ^ (sel (x :: l) p).length
    --> ⊢ sel (x :: l) (p - ed_dep p s) = sel (sel (x :: l) p) (2 ^ (sel (x :: l) p).length - 1 - s)
    have := dep_le (p / 2) s; have := dep_le (p / 2) (s / 2)
    --> this✝ : ed_dep (p / 2) s ≤ p / 2;  this : ed_dep (p / 2) (s / 2) ≤ p / 2
    rw [ed_dep]; split_ifs with e k; /-> e : p = 0  ⊢ sel (x :: l) (p - 0) = sel (sel (x :: l) p) (2 ^ (sel (x :: l) p).length - 1 - s) -/ simp [e, sel_zero, sel]
    --> e : ¬p = 0;  k : p % 2 = 1  ⊢ sel (x :: l) (p - (s % 2 + 2 * ed_dep (p / 2) (s / 2))) = …
    all_goals simp only [sel, k, if_true, if_false, List.length_cons] at hs ⊢
    --> hs : s < 2 ^ ((sel l (p / 2)).length + 1)
    --> ⊢ (if … % 2 = 1 then x :: sel l ((p - (s % 2 + 2 * ed_dep (p / 2) (s / 2))) / 2) else sel l ((p - (s % 2 + 2 * ed_dep (p / 2) (s / 2))) / 2)) = if (2 ^ ((sel l (p / 2)).length + 1) - 1 - s) % 2 = 1 then x :: sel (sel l (p / 2)) ((2 ^ ((sel l (p / 2)).length + 1) - 1 - s) / 2) else sel (sel l (p / 2)) ((2 ^ ((sel l (p / 2)).length + 1) - 1 - s) / 2)
    · specialize @ih (p / 2) (s / 2) (by omega)
      --> ih : sel l (p / 2 - ed_dep (p / 2) (s / 2)) = sel (sel l (p / 2)) (2 ^ (sel l (p / 2)).length - 1 - s / 2)
      refine if_congr (by omega) (congrArg _ ?_) ?_ <;> convert ih using 2 <;> omega
    --> k : ¬p % 2 = 1;  hs : s < 2 ^ (sel l (p / 2)).length
    --> ⊢ (if (p - 2 * ed_dep (p / 2) s) % 2 = 1 then x :: sel l ((p - 2 * ed_dep (p / 2) s) / 2) else sel l ((p - 2 * ed_dep (p / 2) s) / 2)) = sel (sel l (p / 2)) (2 ^ (sel l (p / 2)).length - 1 - s)
    rw [if_neg (by omega), ← ih hs]; congr 1; /-> ⊢ (p - 2 * ed_dep (p / 2) s) / 2 = p / 2 - ed_dep (p / 2) s -/ omega

theorem sel_gap (h0 : p ≠ 0) (hp : p < 2 ^ l.length) : ed_gap p < p ∧ sel l (ed_gap p + 1) = (sel l p).take 1 := by
  induction l generalizing p with
  --> hp : p < 2 ^ [].length  ⊢ ed_gap p < p ∧ sel [] (ed_gap p + 1) = List.take 1 (sel [] p)
  | nil => simp [h0] at hp
  | cons x l ih =>
    --> x : ℕ
    --> ih : ∀ {p : ℕ}, p ≠ 0 → p < 2 ^ l.length → ed_gap p < p ∧ sel l (ed_gap p + 1) = List.take 1 (sel l p)
    --> hp : p < 2 ^ (x :: l).length
    --> ⊢ ed_gap p < p ∧ sel (x :: l) (ed_gap p + 1) = List.take 1 (sel (x :: l) p)
    rw [ed_gap]
    --> ⊢ (if p = 0 ∨ p % 2 = 1 then 0 else 2 * ed_gap (p / 2) + 1) < p ∧ sel (x :: l) ((if p = 0 ∨ p % 2 = 1 then 0 else 2 * ed_gap (p / 2) + 1) + 1) = List.take 1 (sel (x :: l) p)
    by_cases e : p % 2 = 1 <;> simp [sel, h0, e, sel_zero, add_assoc]; /-> e : p % 2 = 1  ⊢ 0 < p -/ omega
    --> e : ¬p % 2 = 1
    --> ⊢ 2 * ed_gap (p / 2) + 1 < p ∧ sel l (ed_gap (p / 2) + 1) = List.take 1 (sel l (p / 2))
    exact (ih (by omega) (by simp at hp; omega)).imp_left (by omega)

theorem sel_low (h0 : p ≠ 0) (hp : p < 2 ^ l.length) :
    ed_low p < l.length ∧ sel l p = l[ed_low p]?.getD 0 :: sel l (p - 1 - ed_gap p) := by
  induction l generalizing p with
  --> hp : p < 2 ^ [].length
  --> ⊢ ed_low p < [].length ∧ sel [] p = [][ed_low p]?.getD 0 :: sel [] (p - 1 - ed_gap p)
  | nil => simp [h0] at hp
  | cons x l ih =>
    --> x : ℕ
    --> ih : ∀ {p : ℕ}, p ≠ 0 → p < 2 ^ l.length → ed_low p < l.length ∧ sel l p = l[ed_low p]?.getD 0 :: sel l (p - 1 - ed_gap p)
    --> hp : p < 2 ^ (x :: l).length
    --> ⊢ ed_low p < (x :: l).length ∧ sel (x :: l) p = (x :: l)[ed_low p]?.getD 0 :: sel (x :: l) (p - 1 - ed_gap p)
    rw [ed_low, ed_gap]
    --> ⊢ (if p = 0 ∨ p % 2 = 1 then 0 else ed_low (p / 2) + 1) < (x :: l).length ∧ sel (x :: l) p = (x :: l)[if p = 0 ∨ p % 2 = 1 then 0 else ed_low (p / 2) + 1]?.getD 0 :: sel (x :: l) (p - 1 - if p = 0 ∨ p % 2 = 1 then 0 else 2 * ed_gap (p / 2) + 1)
    by_cases e : p % 2 = 1 <;> simp [sel, h0, e]
    --> e : p % 2 = 1
    --> ⊢ sel l (p / 2) = if (p - 1) % 2 = 1 then x :: sel l ((p - 1) / 2) else sel l ((p - 1) / 2)
    · rw [if_neg (by omega)]; congr 1; /-> ⊢ p / 2 = (p - 1) / 2 -/ omega
    --> e : ¬p % 2 = 1
    --> ⊢ ed_low (p / 2) < l.length ∧ sel l (p / 2) = l[ed_low (p / 2)]?.getD 0 :: if (p - 1 - (2 * ed_gap (p / 2) + 1)) % 2 = 1 then x :: sel l ((p - 1 - (2 * ed_gap (p / 2) + 1)) / 2) else sel l ((p - 1 - (2 * ed_gap (p / 2) + 1)) / 2)
    rw [if_neg (by omega), show (p - 1 - (2 * ed_gap (p / 2) + 1)) / 2 = p / 2 - 1 - ed_gap (p / 2) by omega]
    --> ⊢ ed_low (p / 2) < l.length ∧ sel l (p / 2) = l[ed_low (p / 2)]?.getD 0 :: sel l (p / 2 - 1 - ed_gap (p / 2))
    exact ih (by omega) (by simp at hp; /-> hp : p < 2 ^ (l.length + 1)  ⊢ p / 2 < 2 ^ l.length -/ omega)

theorem conv_mask (F : List ℕ → List ℕ → ℂ) :
    conv F l = ∑ p ∈ range (2 ^ l.length), (-1) ^ ed_sg p * F (sel l p) (sel l (2 ^ l.length - 1 - p)) := by
  have s0 : ed_sg 0 = 0 ∧ ed_pc 0 = 0 := by rw [ed_sg, ed_pc]; /-> ⊢ (if 0 = 0 then 0 else ed_sg (0 / 2) + if 0 % 2 = 1 then 0 else if 0 / 2 = 0 then 0 else ed_pc (0 / 2 / 2) + 0 / 2 % 2) = 0 ∧ (if 0 / 2 = 0 then 0 else ed_pc (0 / 2 / 2) + 0 / 2 % 2) = 0 -/ simp
  induction l generalizing F with
  --> ⊢ conv F [] = ∑ p ∈ range (2 ^ [].length), (-1) ^ ed_sg p * F (sel [] p) (sel [] (2 ^ [].length - 1 - p))
  | nil => simp [conv, sel, s0]
  | cons x l ih =>
    --> x : ℕ
    --> ih : ∀ (F : List ℕ → List ℕ → ℂ), conv F l = ∑ p ∈ range (2 ^ l.length), (-1) ^ ed_sg p * F (sel l p) (sel l (2 ^ l.length - 1 - p))
    --> ⊢ conv F (x :: l) = ∑ p ∈ range (2 ^ (x :: l).length), (-1) ^ ed_sg p * F (sel (x :: l) p) (sel (x :: l) (2 ^ (x :: l).length - 1 - p))
    have (n : ℕ) (f : ℕ → ℂ) : ∑ p ∈ range (2 * n), f p = ∑ p ∈ range n, (f (2 * p + 1) + f (2 * p)) := by
      induction n <;> simp [mul_add, sum_range_succ, *]; /-> a✝ : ∑ p ∈ range (2 * n✝), f p = ∑ p ∈ range n✝, (f (2 * p + 1) + f (2 * p))  ⊢ ∑ p ∈ range n✝, (f (2 * p + 1) + f (2 * p)) + f (2 * n✝) + f (2 * n✝ + 1) = ∑ p ∈ range n✝, (f (2 * p + 1) + f (2 * p)) + (f (2 * n✝ + 1) + f (2 * n✝)) -/ ring
    rw [conv, ih, ih, List.length_cons, pow_succ', this, ← sum_add_distrib]
    refine sum_congr rfl fun p hp => ?_
    --> p : ℕ;  hp : p ∈ range (2 ^ l.length)
    --> ⊢ (-1) ^ ed_sg p * F (x :: sel l p) (sel l (2 ^ l.length - 1 - p)) + (-1) ^ ed_sg p * (-1) ^ (sel l p).length • F (sel l p) (x :: sel l (2 ^ l.length - 1 - p)) = (-1) ^ ed_sg (2 * p + 1) * F (sel (x :: l) (2 * p + 1)) (sel (x :: l) (2 * 2 ^ l.length - 1 - (2 * p + 1))) + (-1) ^ ed_sg (2 * p) * F (sel (x :: l) (2 * p)) (sel (x :: l) (2 * 2 ^ l.length - 1 - 2 * p))
    rw [mem_range] at hp
    --> hp : p < 2 ^ l.length
    have := length_sel hp
    --> this : (sel l p).length = ed_pc p
    generalize 2 ^ l.length = n at hp ⊢
    --> n : ℕ;  hp : p < n
    --> ⊢ (-1) ^ ed_sg p * F (x :: sel l p) (sel l (n - 1 - p)) + (-1) ^ ed_sg p * (-1) ^ (sel l p).length • F (sel l p) (x :: sel l (n - 1 - p)) = (-1) ^ ed_sg (2 * p + 1) * F (sel (x :: l) (2 * p + 1)) (sel (x :: l) (2 * n - 1 - (2 * p + 1))) + (-1) ^ ed_sg (2 * p) * F (sel (x :: l) (2 * p)) (sel (x :: l) (2 * n - 1 - 2 * p))
    rw [show 2 * n - 1 - (2 * p + 1) = 2 * (n - 1 - p) by omega, show 2 * n - 1 - 2 * p = 2 * (n - 1 - p) + 1 by omega,
      ed_sg.eq_1 (_ + 1), ed_sg.eq_1 (2 * p)]
    --> ⊢ … = ((-1) ^ if 2 * p + 1 = 0 then 0 else ed_sg ((2 * p + 1) / 2) + if (2 * p + 1) % 2 = 1 then 0 else ed_pc ((2 * p + 1) / 2)) * F (sel (x :: l) (2 * p + 1)) (sel (x :: l) (2 * (n - 1 - p))) + ((-1) ^ if 2 * p = 0 then 0 else ed_sg (2 * p / 2) + if 2 * p % 2 = 1 then 0 else ed_pc (2 * p / 2)) * F (sel (x :: l) (2 * p)) (sel (x :: l) (2 * (n - 1 - p) + 1))
    by_cases e : p = 0 <;> simp [sel, Nat.mul_add_div, this, e, s0, sel_zero, pow_add, mul_assoc]

theorem sum_listed {ι : Type} {s : Finset ι} {b : ι → ℕ} {N : ℕ} (f : ℕ → ι) (o : ι → ℤ) {F : ι → ℂ} (e : ∑ i ∈ s, b i = N)
    (h : ∀ t < N, (f t ∈ s ∧ b (f t) ≠ 0) ∧ (t = 0 ∨ o (f (t - 1)) < o (f t))) (k : ∀ i ∈ s, b i = 0 → F i = 0) :
    ∑ i ∈ s, F i = ∑ t ∈ range N, F (f t) := by
  have i : Set.InjOn f (range N) := (strictMonoOn_Iic_of_lt_succ (ψ := o ∘ f) (n := N - 1) fun t _ =>
    (h (t + 1) (by omega)).2.resolve_left nofun).injOn.of_comp.mono fun _ => by simp; /-> ⊢ x✝ < N → x✝ ≤ N - 1 -/ omega
  have m : Set.MapsTo f (range N) (s.filter (b · ≠ 0)) := fun t ht => mem_filter.2 (h t (mem_range.1 ht)).1
  rw [← sum_filter_of_ne fun i hi => _root_.mt (k i hi)]
  --> ⊢ ∑ x ∈ s with ¬b x = 0, F x = ∑ t ∈ range N, F (f t)
  refine (sum_nbij f m i (surjOn_of_injOn_of_card_le f m i ?_) fun _ _ => rfl).symm
  --> ⊢ #({x ∈ s | b x ≠ 0}) ≤ #(range N)
  rw [card_range, card_filter, ← e]; gcongr; /-> i : ι;  a✝ : i ∈ s  ⊢ (if b i ≠ 0 then 1 else 0) ≤ b i -/ split <;> omega

def Small (l : List ℕ) : Prop := l.length ≤ 12 ∧ ∀ x ∈ l, x < 2 ^ 18

abbrev Static (l : List ℕ) : Prop := tot osc l = 0 ∧ tot chg l = 0

theorem Small.split (h : Small l) (p : a ++ b ~ l) : Small a ∧ Small b := by
  simp only [Small, len_split p, ← p.mem_iff, List.forall_mem_append] at *; /-> h : a.length + b.length ≤ 12 ∧ (∀ x ∈ a, x < 2 ^ 18) ∧ ∀ x ∈ b, x < 2 ^ 18  ⊢ (a.length ≤ 12 ∧ ∀ x ∈ a, x < 2 ^ 18) ∧ b.length ≤ 12 ∧ ∀ x ∈ b, x < 2 ^ 18 -/ grind

def key (z : ℕ) (l : List ℕ) : ℕ := tot (ed_inc z) l

structure Info (z : ℕ) (l : List ℕ) (K : ℕ) : Prop where
  len : K % 16 = l.length
  kw : ed_kw K = tot (ed_wt z) l
  kq : ed_kq K = tot chg l + 256 ∧ 64 ≤ ed_kq K
  moving : ed_moving K = 0 ↔ Static l
  osc : val (ed_osc K) = tot osc l / 2 ^ 60
  type : ed_type K = (if Static l ∧ l ≠ [] then 1 else 0) ∧ l.length ≠ 1 ∨ ∃ x, l = [x] ∧ ed_type K = 12 + x % 4

theorem Small.info (h : Small l) (z : ℕ) : Info z l (key z l) := by
  obtain ⟨h1, h⟩ := h
  --> h1 : l.length ≤ 12;  h : ∀ x ∈ l, x < 2 ^ 18
  obtain ⟨q, o, e, hq, ho⟩ : ∃ q o : ℕ, (key z l = l.length + 16 * q + 16384 * o + 68719476736 * tot (ed_wt z) l ∧ q ≤ 32 * l.length ∧
      o ≤ 131072 * l.length) ∧ q = tot chg l + 16 * l.length ∧ o = tot osc l + 65536 * l.length := by
    clear h1
    induction l with
    --> h : ∀ x ∈ [], x < 2 ^ 18
    --> ⊢ ∃ q o, (key z [] = [].length + 16 * q + 16384 * o + 68719476736 * tot (ed_wt z) [] ∧ q ≤ 32 * [].length ∧ o ≤ 131072 * [].length) ∧ ↑q = tot chg [] + 16 * ↑[].length ∧ ↑o = tot osc [] + 65536 * ↑[].length
    | nil => simp [key]
    | cons x l ih =>
      --> x : ℕ
      --> ih : (∀ x ∈ l, x < 2 ^ 18) → ∃ q o, (key z l = l.length + 16 * q + 16384 * o + 68719476736 * tot (ed_wt z) l ∧ q ≤ 32 * l.length ∧ o ≤ 131072 * l.length) ∧ ↑q = tot chg l + 16 * ↑l.length ∧ ↑o = tot osc l + 65536 * ↑l.length
      --> h : ∀ x_1 ∈ x :: l, x_1 < 2 ^ 18
      --> ⊢ ∃ q o, (key z (x :: l) = (x :: l).length + 16 * q + 16384 * o + 68719476736 * tot (ed_wt z) (x :: l) ∧ q ≤ 32 * (x :: l).length ∧ o ≤ 131072 * (x :: l).length) ∧ ↑q = tot chg (x :: l) + 16 * ↑(x :: l).length ∧ ↑o = tot osc (x :: l) + 65536 * ↑(x :: l).length
      rw [List.forall_mem_cons] at h
      --> h : x < 2 ^ 18 ∧ ∀ x ∈ l, x < 2 ^ 18
      obtain ⟨q, o, e⟩ := ih h.2
      --> q o : ℕ
      --> e : (key z l = l.length + 16 * q + 16384 * o + 68719476736 * tot (ed_wt z) l ∧ q ≤ 32 * l.length ∧ o ≤ 131072 * l.length) ∧ ↑q = tot chg l + 16 * ↑l.length ∧ ↑o = tot osc l + 65536 * ↑l.length
      refine ⟨q + ed_chg x, o + (osc x + 65536).toNat, ?_⟩
      --> ⊢ (key z (x :: l) = (x :: l).length + 16 * (q + ed_chg x) + 16384 * (o + (osc x + 65536).toNat) + … ∧ q + ed_chg x ≤ 32 * (x :: l).length ∧ o + (osc x + 65536).toNat ≤ 131072 * (x :: l).length) ∧ ↑(q + ed_chg x) = … ∧ ↑(o + (osc x + 65536).toNat) = …
      have := ed_chg_eq x
      --> this : ↑(ed_chg x) = chg x + 16 ∧ ed_chg x ≤ 32
      simp only [key, tot_cons, List.length_cons] at e ⊢
      --> e : (tot (ed_inc z) l = … ∧ …) ∧ …
      --> ⊢ (ed_inc z x + tot (ed_inc z) l = l.length + 1 + 16 * (q + ed_chg x) + 16384 * (o + (osc x + 65536).toNat) + 68719476736 * (ed_wt z x + tot (ed_wt z) l) ∧ q + ed_chg x ≤ 32 * (l.length + 1) ∧ o + (osc x + 65536).toNat ≤ 131072 * (l.length + 1)) ∧ ↑(q + ed_chg x) = chg x + tot chg l + 16 * ↑(l.length + 1) ∧ ↑(o + (osc x + 65536).toNat) = osc x + tot osc l + 65536 * ↑(l.length + 1)
      rw [ed_inc, osc]; split <;> lia
  generalize key z l = K at *
  --> K : ℕ
  --> e : K = l.length + 16 * q + 16384 * o + 68719476736 * tot (ed_wt z) l ∧ q ≤ 32 * l.length ∧ o ≤ 131072 * l.length
  --> ⊢ Info z l K
  have k : K % 16 = l.length ∧ K / 16 % 1024 = q ∧ K / 16384 % 4194304 = o ∧ K / 68719476736 = tot (ed_wt z) l ∧
    K % 68719476736 = l.length + 16 * q + 16384 * o := by clear hq ho h; and_intros <;> lia
  have mv : ed_moving K = 0 ↔ Static l := by simp only [ed_moving, k, Static]; /-> ⊢ (if l.length + 16 * q + 16384 * o = 1073742081 * l.length then 0 else 1) = 0 ↔ tot osc l = 0 ∧ tot chg l = 0 -/ split <;> omega
  refine ⟨k.1, k.2.2.2.1, by simp only [ed_kq, k]; omega, mv, ?_, ?_⟩
  --> ⊢ val (ed_osc K) = ↑(tot osc l) / 2 ^ 60
  · rw [ed_osc, k.1, k.2.2.1]; refine val_enc.trans (congrArg (· / _) ?_); norm_cast; rw [Int.subNatNat_eq_coe]; /-> ⊢ ↑o - ↑(65536 * l.length) = tot osc l -/ omega
  --> ⊢ (ed_type K = if Static l ∧ l ≠ [] then 1 else 0) ∧ l.length ≠ 1 ∨ ∃ x, l = [x] ∧ ed_type K = 12 + x % 4
  simp only [ed_type, k, mv]
  --> ⊢ ((if l.length = 1 then if q = 17 then 12 else if q = 15 then 13 else if q = 32 then 14 else 15 else if Static l ∧ l.length ≠ 0 then 1 else 0) = if Static l ∧ l ≠ [] then 1 else 0) ∧ l.length ≠ 1 ∨ ∃ x, l = [x] ∧ (if l.length = 1 then if q = 17 then 12 else if q = 15 then 13 else if q = 32 then 14 else 15 else if Static l ∧ l.length ≠ 0 then 1 else 0) = 12 + x % 4
  by_cases e : l.length = 1
  --> e : l.length = 1
  · obtain ⟨x, rfl⟩ := List.length_eq_one_iff.1 e
    --> x : ℕ;  h1 : [x].length ≤ 12;  h : ∀ x_1 ∈ [x], x_1 < 2 ^ 18
    --> hq : ↑q = tot chg [x] + 16 * ↑[x].length;  ho : ↑o = tot osc [x] + 65536 * ↑[x].length
    --> e✝ : K = [x].length + 16 * q + 16384 * o + 68719476736 * tot (ed_wt z) [x] ∧ q ≤ 32 * [x].length ∧ o ≤ 131072 * [x].length
    --> k : K % 16 = [x].length ∧ K / 16 % 1024 = q ∧ K / 16384 % 4194304 = o ∧ K / 68719476736 = tot (ed_wt z) [x] ∧ K % 68719476736 = [x].length + 16 * q + 16384 * o
    --> mv : ed_moving K = 0 ↔ Static [x];  e : [x].length = 1
    --> ⊢ ((if [x].length = 1 then … else if Static [x] ∧ [x].length ≠ 0 then 1 else 0) = if Static [x] ∧ [x] ≠ [] then 1 else 0) ∧ [x].length ≠ 1 ∨ ∃ x_1, [x] = [x_1] ∧ (if [x].length = 1 then … else if Static [x] ∧ [x].length ≠ 0 then 1 else 0) = 12 + x_1 % 4
    simp [chg] at hq ⊢; clear * - hq; /-> hq : ↑q = (if x % 4 = 0 then 1 else if x % 4 = 1 then -1 else if x % 4 = 2 then 16 else -16) + 16  ⊢ (if q = 17 then 12 else if q = 15 then 13 else if q = 32 then 14 else 15) = 12 + x % 4 -/ grind
  --> e : ¬l.length = 1
  · simp [e]

theorem Info.idle (I : Info z l j) (e : ed_type j = 0) : l.length ≠ 1 ∧ ¬(Static l ∧ l ≠ []) :=
  have ⟨a, b⟩ := I.type.resolve_right (by simp [e]; /-> ⊢ ∀ (x : ℕ), l = [x] → ¬0 = 12 + x % 4 -/ omega)
  ⟨b, fun h => by rw [if_pos h] at a; /-> a : ed_type j = 1  ⊢ False -/ omega⟩

def node (j : ℕ) : List ℕ := if ed_tl j < j then ed_hd j :: node (ed_tl j) else []

structure Ref (z h : ℕ) (l : List ℕ) (t := 0) : Prop where
  lt : h / 2 < ed_nodes
  zone : ed_zone (h / 2) = z
  perm : node (h / 2) ~ l
  eq : ∀ f : List ℕ → ℂ, Skew f → f l = (-1) ^ (h + t) * f (node (h / 2))

theorem sign_congr {a b : ℕ} (h : a % 2 = b % 2) : (-1 : ℂ) ^ a = (-1) ^ b := by
  rw [neg_one_pow_eq_pow_mod_two, h, ← neg_one_pow_eq_pow_mod_two]

theorem ref_node (hj : j < ed_nodes) (e : h = 2 * j + t % 2) : Ref (ed_zone j) h (node j) t := by
  obtain rfl : j = h / 2 := by omega
  --> ⊢ Ref (ed_zone (h / 2)) h (node (h / 2)) t
  exact ⟨hj, rfl, .rfl, by rw [sign_congr (b := 0) (by omega)]; /-> ⊢ ∀ (f : List ℕ → ℂ), Skew f → f (node (h / 2)) = (-1) ^ 0 * f (node (h / 2)) -/ simp⟩

theorem Ref.trans {s u : ℕ} (r : Ref z h a s) (p : a ~ l) (e : ∀ f : List ℕ → ℂ, Skew f → f l = (-1) ^ u * f a)
    (k : j / 2 = h / 2 ∧ (u + (h + s)) % 2 = (j + t) % 2) : Ref z j l t :=
  ⟨k.1 ▸ r.1, k.1 ▸ r.2, k.1 ▸ r.3.trans p, fun f hf => by rw [e f hf, r.eq f hf, ← mul_assoc, ← pow_add, sign_congr k.2, k.1]⟩

theorem Ref.under (r : Ref z h l t) (k : Ref z j (x :: node (h / 2)) h) : Ref z j (x :: l) t :=
  k.trans (r.3.cons x) (fun f hf => r.eq (f <| x :: ·) fun l => hf (x :: l)) (by omega)

variable (hT : NumTrie.Facts)
include hT

theorem ref_cons (r : 2 ≤ h → Ref z h l t) (e : 2 ≤ ed_cons x h) : Ref z (ed_cons x h) (x :: l) t := by
  unfold ed_cons at *
  --> e : 2 ≤ have w := ed_kid (h / 2); if w % 262144 ≤ x ∧ x < w / 262144 % 262144 then 2 * (w / 68719476736 + (x - w % 262144)) + h % 2 else 0
  --> ⊢ Ref z (have w := ed_kid (h / 2); if w % 262144 ≤ x ∧ x < w / 262144 % 262144 then 2 * (w / 68719476736 + (x - w % 262144)) + h % 2 else 0) (x :: l) t
  obtain ⟨c, -⟩ := ite_ne_right_iff.1 (Nat.ne_zero_of_lt e)
  --> c : ed_kid (h / 2) % 262144 ≤ x ∧ x < ed_kid (h / 2) / 262144 % 262144
  have k := hT.2.2.1 (h / 2) ((le_or_gt 2 h).elim (r · |>.1) (by have := hT.2.2.2.1; omega)) _ (Nat.sub_lt_sub_right c.1 c.2)
  --> k : (0 < h / 2 ∧ h / 2 < ed_kid (h / 2) / 68719476736) ∧ ed_kid (h / 2) / 68719476736 + (x - ed_kid (h / 2) % 262144) < ed_nodes ∧ ed_link (ed_kid (h / 2) / 68719476736 + (x - ed_kid (h / 2) % 262144)) = 262144 * (h / 2) + (ed_kid (h / 2) % 262144 + (x - ed_kid (h / 2) % 262144))
  simp only [if_pos c, Nat.add_sub_cancel' c.1] at k ⊢
  --> k : … ∧ … ∧ … = 262144 * (h / 2) + x
  --> ⊢ Ref z (2 * (ed_kid (h / 2) / 68719476736 + (x - ed_kid (h / 2) % 262144)) + h % 2) (x :: l) t
  replace c : x < 262144 := c.2.trans (Nat.mod_lt _ (by simp))
  clear e; generalize hj : _ + (x - _) = j at k ⊢
  --> j : ℕ;  hj : ed_kid (h / 2) / 68719476736 + (x - ed_kid (h / 2) % 262144) = j
  --> k : (0 < h / 2 ∧ h / 2 < ed_kid (h / 2) / 68719476736) ∧ j < ed_nodes ∧ ed_link j = 262144 * (h / 2) + x
  --> ⊢ Ref z (2 * j + h % 2) (x :: l) t
  have e : ed_tl j = h / 2 ∧ ed_hd j = x ∧ h / 2 < j := by unfold ed_tl ed_hd; /-> ⊢ ed_link j / 262144 = h / 2 ∧ ed_link j % 262144 = x ∧ h / 2 < j -/ omega
  have := ref_node (t := h) k.2.1 rfl
  --> this : Ref (ed_zone j) (2 * j + h % 2) (node j) h
  specialize r (by omega)
  --> r : Ref z h l t
  rw [ed_zone, node, e.1, e.2.1, if_pos e.2.2, if_pos e.2.2, r.zone] at this
  --> this : Ref z (2 * j + h % 2) (x :: node (h / 2)) h
  exact r.under this

theorem ref_ins (r : 2 ≤ h → Ref z h l t) (e : 2 ≤ ed_ins x h) : Ref z (ed_ins x h) (x :: l) t := by
  fun_induction ed_ins x h generalizing l t with
  --> h✝ : ¬(x < ed_hd (x✝ / 2) ∧ ed_tl (x✝ / 2) < x✝ / 2);  r : 2 ≤ x✝ → Ref z x✝ l t
  --> e : 2 ≤ ed_cons x x✝  ⊢ Ref z (ed_cons x x✝) (x :: l) t
  | case2 => exact ref_cons hT r e
  | case1 h k ih =>
    --> k : x < ed_hd (h / 2) ∧ ed_tl (h / 2) < h / 2
    --> ih : ∀ {l : List ℕ} {t : ℕ}, (2 ≤ 2 * ed_tl (h / 2) + (h + 1) % 2 → Ref z (2 * ed_tl (h / 2) + (h + 1) % 2) l t) → 2 ≤ ed_ins x (2 * ed_tl (h / 2) + (h + 1) % 2) → Ref z (ed_ins x (2 * ed_tl (h / 2) + (h + 1) % 2)) (x :: l) t
    --> e : 2 ≤ ed_cons (ed_hd (h / 2)) (ed_ins x (2 * ed_tl (h / 2) + (h + 1) % 2))
    --> ⊢ Ref z (ed_cons (ed_hd (h / 2)) (ed_ins x (2 * ed_tl (h / 2) + (h + 1) % 2))) (x :: l) t
    specialize r (by omega)
    --> r : Ref z h l t
    have hz := r.zone
    --> hz : ed_zone (h / 2) = z
    rw [ed_zone, if_pos k.2] at hz
    --> hz : ed_zone (ed_tl (h / 2)) = z
    refine r.under ?_
    --> ⊢ Ref z (ed_cons (ed_hd (h / 2)) (ed_ins x (2 * ed_tl (h / 2) + (h + 1) % 2))) (x :: node (h / 2)) h
    rw [node, if_pos k.2]
    --> ⊢ Ref z … (x :: ed_hd (h / 2) :: node (ed_tl (h / 2))) h
    exact (ref_cons hT (ih fun _ => hz ▸ ref_node (k.2.trans r.1) rfl) e).trans (u := 1) (.swap ..)
      (fun f hf => (hf [] ..).trans (by simp)) (by omega)

omit hT in
theorem key_node (j : ℕ) : ed_key j = key (ed_zone j) (node j) := by
  fun_induction node j <;> rw [ed_key, ed_zone] <;> simp [key, *]

omit hT in
theorem skey_eq : ed_skey z j p = key z (sel (node j) p) := by
  fun_induction ed_skey z j p <;> rw [node] <;> simp [sel, key, *]
  --> h✝ : ed_tl j✝ < j✝;  ih1✝ : ed_skey z (ed_tl j✝) (p✝ / 2) = key z (sel (node (ed_tl j✝)) (p✝ / 2))
  --> ⊢ p✝ % 2 * ed_inc z (ed_hd j✝) + tot (ed_inc z) (sel (node (ed_tl j✝)) (p✝ / 2)) = tot (ed_inc z) (if p✝ % 2 = 1 then ed_hd j✝ :: sel (node (ed_tl j✝)) (p✝ / 2) else sel (node (ed_tl j✝)) (p✝ / 2))
  split <;> simp [*]; /-> h✝ : ¬p✝ % 2 = 1  ⊢ p✝ % 2 = 0 ∨ ed_inc z (ed_hd j✝) = 0 -/ omega

theorem small_node (hj : j < ed_nodes) : Small (node j) := by
  fun_induction node j with
  --> h✝ : ¬ed_tl x✝ < x✝;  hj : x✝ < ed_nodes  ⊢ Small []
  | case2 => simp [Small]
  | case1 j k ih =>
    --> k : ed_tl j < j;  ih : ed_tl j < ed_nodes → Small (node (ed_tl j))
    --> ⊢ Small (ed_hd j :: node (ed_tl j))
    have := (hT.2.1 _ (k.trans hj)).1
    --> this : ed_key (ed_tl j) % 16 < 12
    specialize ih (k.trans hj)
    --> ih : Small (node (ed_tl j))
    rw [key_node, (ih.info _).len] at this
    --> this : (node (ed_tl j)).length < 12
    exact ⟨this, List.forall_mem_cons.2 ⟨by unfold ed_hd; omega, ih.2⟩⟩

theorem Ref.key (r : Ref z h l) : ed_key (h / 2) = key z l := by rw [key_node, r.2]; /-> ⊢ ED.key z (node (h / 2)) = ED.key z l -/ exact (r.3.map _).sum_eq

theorem Ref.info (r : Ref z h l) : Info z l (ED.key z l) := ((small_node hT r.1).split (a := []) r.3.symm).2.info z

theorem Ref.light (r : Ref z h l) : tot (ed_wt z) l ≤ ed_W z := by
  rw [← (r.info hT).kw, ← r.key hT, ← r.2]; /-> ⊢ ed_kw (ed_key (h / 2)) ≤ ed_W (ed_zone (h / 2)) -/ exact (hT.2.1 _ r.1).2.1

theorem ref_root (hz : z < ed_zones) : Ref z (2 * (z + 1)) [] := by
  obtain ⟨-, a, b, -⟩ := hT.1 z hz
  --> a : z + 1 < ed_nodes;  b : ed_tl (z + 1) = z + 1
  have := ref_node (t := 0) a rfl
  --> this : Ref (ed_zone (z + 1)) (2 * (z + 1) + 0 % 2) (node (z + 1))
  rwa [ed_zone, node, if_neg b.not_lt, if_neg b.not_lt] at this

theorem ref_map (ht : t = 1 ∨ t = 2) (hj : j < ed_nodes) : Ref (ed_zone j) (ed_map t j) ((node j).map (ed_mate t)) := by
  induction j using Nat.strong_induction_on with | _ j ih
  --> ih : ∀ m < j, m < ed_nodes → Ref (ed_zone m) (ed_map t m) (List.map (ed_mate t) (node m))
  have e : j = 0 ∨ 2 ≤ ed_map t j := by have := hT.2.1 j hj; rcases ht with rfl | rfl; exacts [this.2.2.1, this.2.2.2.1]
  have := ref_node (t := 0) hj rfl
  --> this : Ref (ed_zone j) (2 * j + 0 % 2) (node j)
  unfold ed_map at e ⊢; unfold ed_zone node at this ⊢
  --> e : j = 0 ∨ 2 ≤ if ed_tl j < j then ed_ins (ed_mate t (ed_hd j)) (ed_map t (ed_tl j)) else 2 * j
  --> this : Ref (if ed_tl j < j then ed_zone (ed_tl j) else j - 1) (2 * j + 0 % 2) (if ed_tl j < j then ed_hd j :: node (ed_tl j) else [])
  --> ⊢ Ref (if ed_tl j < j then ed_zone (ed_tl j) else j - 1) (if ed_tl j < j then ed_ins (ed_mate t (ed_hd j)) (ed_map t (ed_tl j)) else 2 * j) (List.map (ed_mate t) (if ed_tl j < j then ed_hd j :: node (ed_tl j) else []))
  split_ifs at * with k
  --> k : ed_tl j < j;  e : j = 0 ∨ 2 ≤ ed_ins (ed_mate t (ed_hd j)) (ed_map t (ed_tl j))
  --> this : Ref (ed_zone (ed_tl j)) (2 * j + 0 % 2) (ed_hd j :: node (ed_tl j))
  --> ⊢ Ref (ed_zone (ed_tl j)) (ed_ins (ed_mate t (ed_hd j)) (ed_map t (ed_tl j))) (List.map (ed_mate t) (ed_hd j :: node (ed_tl j)))
  exacts [ref_ins hT (fun _ => ih _ k (k.trans hj)) (by omega), this]

theorem Ref.mate (r : Ref z h l) : Ref z (turn (ed_map 1 (h / 2)) h) (l.map mt) :=
  (r.2 ▸ ref_map hT (.inl rfl) r.1).trans (r.3.map mt) (fun f hf => r.eq (f <| ·.map mt) fun l x y r => by simp [hf _ (mt x)])
    (by unfold turn; /-> ⊢ (ed_map 1 (h / 2) / 2 * 2 + (ed_map 1 (h / 2) + h) % 2) / 2 = ed_map 1 (h / 2) / 2 ∧ (h + 0 + (ed_map 1 (h / 2) + 0)) % 2 = (ed_map 1 (h / 2) / 2 * 2 + (ed_map 1 (h / 2) + h) % 2 + 0) % 2 -/ omega)

theorem ref_pick (hj : j < ed_nodes) (e : j = 0 ∨ 2 ≤ ed_pick j p) : Ref (ed_zone j) (ed_pick j p) (sel (node j) p) := by
  induction j using Nat.strong_induction_on generalizing p with | _ j ih
  --> ih : ∀ m < j, ∀ {p : ℕ}, m < ed_nodes → m = 0 ∨ 2 ≤ ed_pick m p → Ref (ed_zone m) (ed_pick m p) (sel (node m) p)
  have r := ref_node (t := 0) hj rfl
  --> r : Ref (ed_zone j) (2 * j + 0 % 2) (node j)
  unfold ed_pick at e ⊢; unfold ed_zone node at r ⊢
  --> e : j = 0 ∨ 2 ≤ if ed_tl j < j then if p % 2 = 1 then ed_cons (ed_hd j) (ed_pick (ed_tl j) (p / 2)) else ed_pick (ed_tl j) (p / 2) else 2 * j
  --> r : Ref (if ed_tl j < j then ed_zone (ed_tl j) else j - 1) (2 * j + 0 % 2) (if ed_tl j < j then ed_hd j :: node (ed_tl j) else [])
  --> ⊢ Ref (if ed_tl j < j then ed_zone (ed_tl j) else j - 1) (if ed_tl j < j then if p % 2 = 1 then ed_cons (ed_hd j) (ed_pick (ed_tl j) (p / 2)) else ed_pick (ed_tl j) (p / 2) else 2 * j) (sel (if ed_tl j < j then ed_hd j :: node (ed_tl j) else []) p)
  by_cases k : ed_tl j < j <;> simp only [k, if_true, if_false, sel] at e r ⊢; swap; /-> k : ¬ed_tl j < j;  e : j = 0 ∨ 2 ≤ 2 * j;  r : Ref (j - 1) (2 * j + 0 % 2) []  ⊢ Ref (j - 1) (2 * j) [] -/ exact r
  --> k : ed_tl j < j
  --> e : j = 0 ∨ 2 ≤ if p % 2 = 1 then ed_cons (ed_hd j) (ed_pick (ed_tl j) (p / 2)) else ed_pick (ed_tl j) (p / 2)
  --> r : Ref (ed_zone (ed_tl j)) (2 * j + 0 % 2) (ed_hd j :: node (ed_tl j))
  --> ⊢ Ref (ed_zone (ed_tl j)) (if p % 2 = 1 then … else ed_pick (ed_tl j) (p / 2)) (if p % 2 = 1 then ed_hd j :: sel (node (ed_tl j)) (p / 2) else sel (node (ed_tl j)) (p / 2))
  have this (e) := @ih _ k (p / 2) (k.trans hj) (.inr e)
  --> this : 2 ≤ ed_pick (ed_tl j) (p / 2) → Ref (ed_zone (ed_tl j)) (ed_pick (ed_tl j) (p / 2)) (sel (node (ed_tl j)) (p / 2))
  split_ifs at e ⊢
  --> h✝ : p % 2 = 1;  e : j = 0 ∨ 2 ≤ ed_cons (ed_hd j) (ed_pick (ed_tl j) (p / 2))
  --> ⊢ Ref (ed_zone (ed_tl j)) (ed_cons (ed_hd j) (ed_pick (ed_tl j) (p / 2))) (ed_hd j :: sel (node (ed_tl j)) (p / 2))
  exacts [ref_cons hT this (by omega), this (by omega)]

theorem near_parts {F : ℕ → ℕ → ℕ} {f : List ℕ → List ℕ → ℂ} (hj : j < ed_nodes) (tw : ed_twin j = j)
    (h0 : ¬Static (node j) → ∀ p q, p.length ≠ 1 ∧ ¬(Static p ∧ p ≠ []) → f p q = 0)
    (h : ∀ t < ed_many j, ∀ p q, p ++ q ~ node j → Ref (ed_zone j) (ed_part (ed_subs j + t) 0) p →
      Ref (ed_zone j) (ed_part (ed_subs j + t) 1) q → Near (F t) ((-1) ^ ed_sg (ed_mask (ed_subs j + t)) * f p q)) :
    Near (N.fold (ed_many j) F) (conv f (node j)) := by
  obtain ⟨-, -, -, -, k⟩ := hT.2.1 j hj
  --> k : ∀ t < ed_many j, ed_holder (ed_subs j + t) = j ∧ (j = 0 ∨ 2 ≤ ed_part (ed_subs j + t) 0 ∧ 2 ≤ ed_part (ed_subs j + t) 1) ∧ ed_mask (ed_subs j + t) < ed_two (ed_key j % 16) ∧ ed_need j (ed_mask (ed_subs j + t)) = 1 ∧ (t = 0 ∨ ed_mask (ed_subs j + (t - 1)) < ed_mask (ed_subs j + t))
  have sm := small_node hT hj
  --> sm : Small (node j)
  have I := key_node j ▸ sm.info (ed_zone j)
  --> I : Info (ed_zone j) (node j) (ed_key j)
  rw [I.len] at k
  --> k : ∀ t < ed_many j, ed_holder (ed_subs j + t) = j ∧ … ∧ ed_mask (ed_subs j + t) < ed_two (node j).length ∧ …
  rw [conv_mask, sum_listed (b := ed_need j) (N := ed_many j) (ed_mask <| ed_subs j + ·) (↑) (by rw [ed_many, if_pos tw, I.len]; /-> ⊢ ∑ i ∈ range (2 ^ (node j).length), ed_need j i = ∑ p ∈ range (ed_two (node j).length), ed_need j p -/ rfl)
    (fun t ht => by have := k t ht; rw [mem_range, ← ed_two]; omega) fun p hp e => ?_]
  --> ⊢ Near (N.fold (ed_many j) F) (∑ t ∈ range (ed_many j), (-1) ^ ed_sg (ed_mask (ed_subs j + t)) * f (sel (node j) (ed_mask (ed_subs j + t))) (sel (node j) (2 ^ (node j).length - 1 - ed_mask (ed_subs j + t))))
  · refine .fold fun t ht => ?_
    --> t : ℕ;  ht : t < ed_many j  ⊢ Near (F t) (… * …)
    obtain ⟨a, b, c, -⟩ := k t ht
    --> a : ed_holder (ed_subs j + t) = j
    --> b : j = 0 ∨ 2 ≤ ed_part (ed_subs j + t) 0 ∧ 2 ≤ ed_part (ed_subs j + t) 1
    --> c : ed_mask (ed_subs j + t) < ed_two (node j).length
    simp only [ed_part, a, I.len] at b
    --> b : j = 0 ∨ 2 ≤ ed_pick j (if True then ed_mask (ed_subs j + t) else ed_two (node j).length - 1 - ed_mask (ed_subs j + t)) ∧ 2 ≤ ed_pick j (if 1 = 0 then ed_mask (ed_subs j + t) else ed_two (node j).length - 1 - ed_mask (ed_subs j + t))
    refine h t ht _ _ (sel_perm c) ?_ ?_ <;> rw [ed_part, a, I.len]
    --> ⊢ Ref (ed_zone j) (ed_pick j (if 0 = 0 then ed_mask (ed_subs j + t) else ed_two (node j).length - 1 - ed_mask (ed_subs j + t))) …
    exacts [ref_pick hT hj (b.imp_right (·.1)), ref_pick hT hj (b.imp_right (·.2))]
  --> p : ℕ;  hp : p ∈ range (2 ^ (node j).length);  e : ed_need j p = 0
  --> ⊢ (-1) ^ ed_sg p * f (sel (node j) p) (sel (node j) (2 ^ (node j).length - 1 - p)) = 0
  rw [ed_need, one_ne_zero.ite_eq_right_iff, not_or, I.moving, skey_eq, not_not] at e
  --> e : ¬Static (node j) ∧ ed_type (key (ed_zone j) (sel (node j) p)) = 0
  rw [h0 e.1 _ _ (((sm.split (sel_perm (mem_range.1 hp))).1.info _).idle e.2), mul_zero]

end
end Hub.ED
end

section -- Hub.ED.Cell
/-! The big table encloses the Floquet series: `Sol.stored`. -/

namespace Hub.ED
noncomputable section
open Finset Numerics N G
open scoped List ComplexConjugate

structure Sol (m : ℕ) where
  ψ : St m → St m → Ser
  lam : St m → Ser
  f : St m → ℕ → Ser
  eig : Eig m
  col : ∀ a, Col (sys m) a (ψ a) (lam a)
  solves : ∀ a k, Solves k (deg (lam a + pairs (sys m).y)) (f a k)
  good : ∀ a k, Good 0 (f a k)
  f0 : ∀ a, Exp (-(lam a + pairs (sys m).y)) = f a 0

variable {m z j k r x i K : ℕ} {l p q : List ℕ} {T : ℕ → ℕ}

theorem Eig.sol (h : Eig m) : Nonempty (Sol m) := by
  choose ψ lam c using exists_col h.ok
  --> ψ : St m → St m → Ser;  lam : St m → Ser;  c : ∀ (a : St m), Col (sys m) a (ψ a) (lam a)
  choose f h1 h2 h3 using fun a k => exists_solves k (by simp) ((c a).good_lam.add (good_pairs h.ok)).deg
  --> f : St m → ℕ → Ser;  h1 : ∀ (a : St m) (k : ℕ), Solves k (deg (lam a + pairs (sys m).y)) (f a k)
  --> h2 : ∀ (a : St m) (k : ℕ), Good 0 (f a k)
  --> h3 : ∀ (a : St m) (k : ℕ) (g : Ser), Solves k (deg (lam a + pairs (sys m).y)) g → g = f a k
  exact ⟨ψ, lam, f, h, c, h1, h2, fun a => h3 _ _ _ (solves_Exp ((static_ev (c a).static).add (static_ev (static_pairs _))))⟩

theorem W_zero (h : p.length ≠ 1) (b c) : (sys m).W b c p = 0 := by rcases p with _ | ⟨_, _ | _⟩ <;> simp [Sys.W] at h ⊢

theorem deg_pairs (y : ℕ → ℂ) (h : Static l) (e : ∀ z ∈ l.head?, z = x) : deg (pairs y) l = if l.length = 2 then 2 * y x else 0 := by
  rcases l with _ | ⟨a, _ | ⟨b, _ | _⟩⟩ <;> simp [pairs, Static] at *
  --> a b : ℕ;  h : osc a + osc b = 0 ∧ chg a + chg b = 0;  e : a = x
  --> ⊢ (if b = mt a then (1 + 1) * y a else 0) = 2 * y x
  rw [if_pos, e]; /-> ⊢ (1 + 1) * y x = 2 * y x -/ ring
  --> ⊢ b = mt a
  unfold osc chg mt at *; /-> h : ((if (a + a / 4) % 2 = 1 then 2 * (↑a / 8) + 1 else -(2 * (↑a / 8) + 1)) + if (b + b / 4) % 2 = 1 then 2 * (↑b / 8) + 1 else -(2 * (↑b / 8) + 1)) = 0 ∧ ((if a % 4 = 0 then 1 else if a % 4 = 1 then -1 else if a % 4 = 2 then 16 else -16) + if b % 4 = 0 then 1 else if b % 4 = 1 then -1 else if b % 4 = 2 then 16 else -16) = 0  ⊢ b = a + 1 - 2 * (a % 2) -/ split_ifs at h <;> omega

theorem form_V (h : Info z q K) (e : tot (ed_wt z) q + ed_w0 z ≤ ed_W z) : (ed_form z K (12 + x % 4) : ℤ) = ed_kq K + chg x := by
  rw [ed_form, if_neg (by omega), if_neg (by omega), if_neg (by omega), h.kw, if_pos e, show ed_chg (12 + x % 4) = ed_chg x by simp [ed_chg, Nat.add_mod 12]]
  --> ⊢ ↑(ed_kq K + ed_chg x - 16) = ↑(ed_kq K) + chg x
  have := h.kq; have := ed_chg_eq x; /-> this✝ : ↑(ed_kq K) = tot chg q + 256 ∧ 64 ≤ ed_kq K;  this : ↑(ed_chg x) = chg x + 16 ∧ ed_chg x ≤ 32 -/ omega

theorem off_eq (m S a : ℕ) : ed_off m S a = ∑ b ∈ range a, ed_len m S b := by induction a <;> rw [ed_off] <;> simp [sum_range_succ, *]

theorem off_one : ed_off m 1 i = i := by simp [off_eq, ed_len]

theorem off_lt {S} (a : St m) (h : i < ed_len m S a) : ed_off m S a + i < ed_off m S (ed_dim m) := by
  have := sum_le_sum_of_subset (f := ed_len m S) (range_mono a.2)
  --> this : ∑ x ∈ range (↑a).succ, ed_len m S x ≤ ∑ x ∈ range (ed_dim m), ed_len m S x
  simp [off_eq, sum_range_succ] at this ⊢; /-> this : ∑ x ∈ range ↑a, ed_len m S x + ed_len m S ↑a ≤ ∑ x ∈ range (ed_dim m), ed_len m S x  ⊢ ∑ b ∈ range ↑a, ed_len m S b + i < ∑ b ∈ range (ed_dim m), ed_len m S b -/ omega

theorem Info.vec (I : Info z l K) (e : Static l) (hk : 0 < k ∧ k < 11 := by omega) : ed_form z K k = 1 := by
  rw [ed_form, if_neg (by omega), if_neg (by omega), if_pos hk.2, I.moving.2 e]

theorem slot_own (e : ed_twin j = j) : slot (2 * j) k = 4 * ed_start j k := by simp [slot, ed_flag, e, turn]; /-> ⊢ 4 * ed_start j k / 2 * 2 + 4 * ed_start j k % 2 = 4 * ed_start j k -/ omega

def boost (z a k : ℕ) : ℕ := if 10 < k then ed_boost z a else if k = 3 then ed_boost z a ^ 2 else 1

section
variable (hT : NumTrie.Facts) (hC : NumCell.Facts)

include hC in
theorem start_le (hj : j < ed_nodes) (h : i ≤ k) (hk : k < 16 := by omega) :
    ed_start j i ≤ ed_start j k ∧ ed_end j i ≤ ed_end j k ∧ (i < k → ed_end j i ≤ ed_start j k) := by
  induction k, h using Nat.le_induction with
  --> hk : i < 16
  --> ⊢ ed_start j i ≤ ed_start j i ∧ ed_end j i ≤ ed_end j i ∧ (i < i → ed_end j i ≤ ed_start j i)
  | base => simp
  --> ih : k < 16 → ed_start j i ≤ ed_start j k ∧ ed_end j i ≤ ed_end j k ∧ (i < k → ed_end j i ≤ ed_start j k)
  --> hk : k + 1 < 16
  --> ⊢ ed_start j i ≤ ed_start j (k + 1) ∧ ed_end j i ≤ ed_end j (k + 1) ∧ (i < k + 1 → ed_end j i ≤ ed_start j (k + 1))
  | succ k _ ih => have := ((hC.1 j hj).2.2.1 k (by omega)).2.1; have := ih; clear ih; unfold ed_end at *; /-> this✝ : k = 15 ∨ ed_start j k + ed_size j k ≤ ed_start j (k + 1);  this : k < 16 → ed_start j i ≤ ed_start j k ∧ ed_start j i + ed_size j i ≤ ed_start j k + ed_size j k ∧ (i < k → ed_start j i + ed_size j i ≤ ed_start j k)  ⊢ ed_start j i ≤ ed_start j (k + 1) ∧ ed_start j i + ed_size j i ≤ ed_start j (k + 1) + ed_size j (k + 1) ∧ (i < k + 1 → ed_start j i + ed_size j i ≤ ed_start j (k + 1)) -/ omega

include hT

theorem Ref.shape (h : Ref z r l) : ed_shape (r / 2) k = ed_form z (ED.key z l) k := by rw [ed_shape, h.key hT, h.2]

include hC

theorem twin_eq (hj : j < ed_nodes) (hk : k < 16) : ed_twin j < ed_nodes ∧ ed_twin (ed_twin j) = ed_twin j ∧
    ed_zone (ed_twin j) = ed_zone j ∧ ed_shape (ed_twin j) k = ed_shape j k ∧ ed_start (ed_twin j) k = ed_start j k := by
  obtain ⟨a, -, b, -⟩ := hC.1 j hj
  --> a : ed_twin (ed_twin j) = ed_twin j
  --> b : ∀ k < 16, ed_shape j k < 400 ∧ (k = 15 ∨ ed_end j k ≤ ed_start j (k + 1)) ∧ if ed_twin j = j then ed_shape j k = 0 ∨ ed_lost j k = 0 else ed_shape (ed_twin j) k = ed_shape j k
  replace b := (b k hk).2.2
  --> b : if ed_twin j = j then ed_shape j k = 0 ∨ ed_lost j k = 0 else ed_shape (ed_twin j) k = ed_shape j k
  have r := ref_map hT (.inr rfl) hj
  --> r : Ref (ed_zone j) (ed_map 2 j) (List.map (ed_mate 2) (node j))
  split_ifs at b with e; /-> e : ed_twin j = j;  b : ed_shape j k = 0 ∨ ed_lost j k = 0 -/ simp [e, hj]
  --> e : ¬ed_twin j = j;  b : ed_shape (ed_twin j) k = ed_shape j k
  replace e : ed_twin j = _ := (min_choice ..).resolve_left e
  --> e : ed_twin j = ed_map 2 j / 2
  exact ⟨e ▸ r.1, a, e ▸ r.2, b, by simp only [ed_start, a]⟩

end

namespace Sol
section
variable (s : Sol m) (a b : St m)

def ser (k : ℕ) : Ser := if k = 0 then lin (2 * (sys m).y ·) else if k = 11 then s.ψ a b
  else if 11 < k then ∑ c, ((sys m).V k b c : ℂ) • s.ψ a c else if k = 1 then s.lam a else if k = 2 then deg (s.lam a + pairs (sys m).y)
  else (if k < 5 then (sys m).s a * (sys m).s a else 1 : ℂ) • s.f a (2 * (k - 4))

def rhs : Ser := ∑ c, (sys m).W b c * s.ψ a c - s.lam a * pos (s.ψ a b)

theorem good_ser (k : ℕ) : Skew (s.ser a b k) ∧ ∀ l : List ℕ, s.ser a b k (l.map cj) = conj (s.ser a b k l) := by
  have c := s.col a
  --> c : Col (sys m) a (s.ψ a) (s.lam a)
  have ok := s.eig.ok
  --> ok : (sys m).OK
  obtain rfl | k0 := eq_or_ne k 0
  --> ⊢ Skew (s.ser a b 0).fn ∧ ∀ (l : List ℕ), (s.ser a b 0).fn (List.map cj l) = (starRingEnd ℂ) ((s.ser a b 0).fn l)
  · constructor <;> rintro (_ | ⟨_, _ | _⟩) <;> simp [ser, ok.y_cj, map_ofNat]
  --> k0 : k ≠ 0
  suffices ∃ q, Good q (s.ser a b k) from have ⟨_, g⟩ := this; ⟨g.1, g.2⟩
  --> ⊢ ∃ q, Good q (s.ser a b k)
  rw [ser, if_neg k0]; split_ifs
  --> h✝ : k = 11  ⊢ ∃ q, Good q (s.ψ a b)
  · exact ⟨_, c.good_psi b⟩
  --> h✝¹ : ¬k = 11;  h✝ : 11 < k  ⊢ ∃ q, Good q (∑ c, ↑((sys m).V k b c) • s.ψ a c)
  · refine ⟨(sys m).sec b - chg k - (sys m).sec a, .sum fun d => ?_⟩
    --> d : St m  ⊢ Good ((sys m).sec b - chg k - (sys m).sec a) (↑((sys m).V k b d) • s.ψ a d)
    by_cases e : chg k = (sys m).sec b - (sys m).sec d
    --> e : chg k = (sys m).sec b - (sys m).sec d
    · rw [e, sub_sub_cancel]; /-> ⊢ Good ((sys m).sec d - (sys m).sec a) (↑((sys m).V k b d) • s.ψ a d) -/ exact (c.good_psi d).smul _
    --> e : ¬chg k = (sys m).sec b - (sys m).sec d
    · simp [ok.V_supp _ _ _ e, Good.zero]
  --> h✝² : ¬k = 11;  h✝¹ : ¬11 < k;  h✝ : k = 1  ⊢ ∃ q, Good q (s.lam a)
  · exact ⟨_, c.good_lam⟩
  --> h✝³ : ¬k = 11;  h✝² : ¬11 < k;  h✝¹ : ¬k = 1;  h✝ : k = 2
  --> ⊢ ∃ q, Good q (deg (s.lam a + pairs (sys m).y))
  · exact ⟨_, (c.good_lam.add (good_pairs ok)).deg⟩
  --> h✝⁴ : ¬k = 11;  h✝³ : ¬11 < k;  h✝² : ¬k = 1;  h✝¹ : ¬k = 2;  h✝ : k < 5
  --> ⊢ ∃ q, Good q ((↑((sys m).s a) * ↑((sys m).s a)) • s.f a (2 * (k - 4)))
  all_goals exact ⟨_, (s.good _ _).smul _⟩

theorem ser_V : s.ser a b (12 + x % 4) q = ∑ c, (sys m).W b c [x] * s.ψ a c q := by
  rw [ser, if_neg (by omega), if_neg (by omega), if_pos (by omega)]
  --> ⊢ (∑ c, ↑((sys m).V (12 + x % 4) b c) • s.ψ a c).fn q = ∑ c, ((sys m).W b c).fn [x] * (s.ψ a c).fn q
  simp only [sys]; rw [← Vw_mod, show (12 + x % 4) % 4 = x % 4 by omega, Vw_mod, G.sum_apply]; /-> ⊢ ∑ i, (↑(val (ed_Vw m x ↑b ↑i)) • s.ψ a i).fn q = ∑ c, ({ E := fun x => ed_E m ↑x, sec := fun x => ↑(ed_sec m ↑x), V := fun x b c => val (ed_Vw m x ↑b ↑c), y := contact (gm m) Model.T₀ }.W b c).fn [x] * (s.ψ a c).fn q -/ rfl

theorem lam_zero (h : ¬(Static p ∧ p ≠ [])) : s.lam a p = 0 ∧ pairs (sys m).y p = 0 := by
  have {f : Ser} (a : f [] = 0) (b : Dt f = 0) (c : Good 0 f) : f p = 0 := by have := Dt_eq_zero.1 b p; have := c.3 p; clear b c; /-> this✝ : tot osc p ≠ 0 → f.fn p = 0;  this : tot chg p ≠ 0 → f.fn p = 0 -/ grind
  exact ⟨this (s.col a).lam_nil (s.col a).static (s.col a).good_lam, this rfl (static_pairs _) (good_pairs s.eig.ok)⟩

theorem psi_zero (h : Info z q K) (e : ¬Slot m (ed_kq K) a b) : s.ψ a b q = 0 := ((s.col a).good_psi b).3 _ <| by
  --> ⊢ tot chg q ≠ (sys m).sec b - (sys m).sec a
  have := h.kq; rw [s.eig.slot (by omega)] at e; simp only [sys]; /-> e : ¬ed_sec m ↑b + 256 = ed_sec m ↑a + ed_kq K;  this : ↑(ed_kq K) = tot chg q + 256 ∧ 64 ≤ ed_kq K  ⊢ tot chg q ≠ ↑(ed_sec m ↑b) - ↑(ed_sec m ↑a) -/ omega

theorem pos_sub (f : Ser) : pos f = f - C (f []) := by ext (_ | _) <;> simp [pos]

theorem eqn : s.rhs a b l = s.ψ a b l * ((sys m).E a - (sys m).E b - Real.pi * tot osc l * Complex.I) + s.lam a l * s.ψ a b [] := by
  simp [rhs, pos_sub, mul_sub, ← (s.col a).eq, Sys.L]; /-> ⊢ ∑ i, ((sys m).W b i * s.ψ a i).fn l - ((↑((sys m).E b) - ↑((sys m).E a)) * (s.ψ a b).fn l + ↑Real.pi * ↑(tot osc l) * Complex.I * (s.ψ a b).fn l + ∑ i, ((sys m).W b i * s.ψ a i).fn l - (s.lam a).fn l * (s.ψ a b).fn []) = (s.ψ a b).fn l * ↑((sys m).E a) - (s.ψ a b).fn l * ↑((sys m).E b) - (s.ψ a b).fn l * (↑Real.pi * ↑(tot osc l) * Complex.I) + (s.lam a).fn l * (s.ψ a b).fn [] -/ ring

theorem near_D {Z w o} {v : ℂ} {E Ω : ℝ} (h : Near Z (v * (E - Real.pi * Ω * Complex.I))) (hw : val w = E / 8) (ho : val o = Ω / 2 ^ 60) :
    cellD Z w o 2 ≠ 0 → Near (cellD Z w o) v := by
  unfold cellD; extract_lets t p
  --> t p : ℕ
  --> ⊢ quot (fun e => ed_wmul (2 * t) (Z e) e) (ball (ed_wmul (16 * t) w 0) (ed_wmul p ed_pi 1) (p / 2305843009213693952 + 2)) 2 ≠ 0 → Near (fun c => quot (fun e => ed_wmul (2 * t) (Z e) e) (ball (ed_wmul (16 * t) w 0) (ed_wmul p ed_pi 1) (p / 2305843009213693952 + 2)) c) v
  have hp : |Real.pi - val ed_pi| ≤ 1 / 2 ^ 60 := word_near ((abs_of_pos Real.pi_pos).trans_le Real.pi_le_four)
  have : Near (ball (wmul (16 * t) (fun _ => w) 0) (wmul p (fun _ => ed_pi) 1) (p / 2305843009213693952 + 2)) ⟨val (16 * t) * val w, val p * Real.pi⟩ := by
    have a := Nat.cast_nonneg (α := ℝ) (p / 2305843009213693952)
    --> a : 0 ≤ ↑(p / 2305843009213693952)
    refine ⟨(@wmul_near (fun _ => w) _ 0 nofun).trans (by simp [ball]; linarith), (abs_sub_le _ (val p * val ed_pi) _).trans ((add_le_add (b := |val p| * (1 / 2 ^ 60))
      (a := |val p * Real.pi - val p * val ed_pi|) (by rw [← mul_sub, abs_mul]; gcongr) (@wmul_near (fun _ => ed_pi) p 1 nofun)).trans ?_)⟩
    --> ⊢ |val p| * (1 / 2 ^ 60) + 1 / 2 ^ 60 ≤ ↑(ball (wmul (16 * t) (fun x => w) 0) (wmul p (fun x => ed_pi) 1) (p / 2305843009213693952 + 2) 2) / 2 ^ 60
    simp [ball, abs_val]; have := @div_near p 2; have := @div_near p 2305843009213693952; push_cast at *; /-> this✝ : ↑(p / 2) ≤ ↑p / 2 ∧ ↑p / 2 < ↑(p / 2) + 1;  this : ↑(p / 2305843009213693952) ≤ ↑p / 2305843009213693952 ∧ ↑p / 2305843009213693952 < ↑(p / 2305843009213693952) + 1  ⊢ ↑(p / 2) / 2 ^ 60 * (2 ^ 60)⁻¹ + (2 ^ 60)⁻¹ ≤ (↑(p / 2305843009213693952) + 2) / 2 ^ 60 -/ linarith
  --> this : Near (ball (wmul (16 * t) (fun x => w) 0) (wmul p (fun x => ed_pi) 1) (p / 2305843009213693952 + 2)) { re := val (16 * t) * val w, im := val p * Real.pi }
  rw [wmul_eq]; refine (h.wmul (2 * t)).quot this ?_
  --> ⊢ ↑(val (2 * t)) * (v * (↑E - ↑Real.pi * ↑Ω * Complex.I)) = v * { re := val (16 * t) * val w, im := val p * Real.pi }
  rw [val_of 0 t (a := 2 * t) rfl, val_of 0 (8 * t) (a := 16 * t) (by omega), val_of (o + 1) (o / 2 * t) rfl, hw, ← (div_left_inj' (by simp)).1 ho]
  --> ⊢ ↑((-1) ^ 0 * ↑t / 2 ^ 60) * (v * (↑E - ↑Real.pi * ↑((-1) ^ o * ↑(o / 2)) * Complex.I)) = v * { re := (-1) ^ 0 * ↑(8 * t) / 2 ^ 60 * (E / 8), im := (-1) ^ (o + 1) * ↑(o / 2 * t) / 2 ^ 60 * Real.pi }
  simp [Complex.mk_eq_add_mul_I]; /-> ⊢ ↑t / 2 ^ 60 * (v * (↑E - ↑Real.pi * ((-1) ^ o * ↑(o / 2)) * Complex.I)) = v * (8 * ↑t / 2 ^ 60 * (↑E / 8) + (-1) ^ (o + 1) * (↑(o / 2) * ↑t) / 2 ^ 60 * ↑Real.pi * Complex.I) -/ ring

end

variable (s : Sol (ed_np z))

def Has (T : ℕ → ℕ) (r k : ℕ) (l : List ℕ) : Prop := ∀ S, ed_form z (key z l) k = S → ∀ (a b : St (ed_np z)) i,
  i < ed_len (ed_np z) S a → b = ed_row (ed_np z) S a + i → Near (load T r (ed_off (ed_np z) S a + i)) (boost z a k * s.ser a b k l)

structure At (T : ℕ → ℕ) (j k : ℕ) (l : List ℕ) : Prop where
  trie : NumTrie.Facts
  cells : NumCell.Facts
  eq : j < ed_nodes ∧ k < 16 ∧ ed_twin j = j ∧ ed_zone j = z ∧ node j = l
  old : ∀ {h p i}, Ref z h p → i < 16 → ed_end (h / 2) i ≤ ed_start j k → s.Has T (slot h i) i p

def Part (T : ℕ → ℕ) (k : ℕ) (l : List ℕ) (h : ℕ) (p : List ℕ) : Prop :=
  Ref z h p ∧ ∀ i, i < 16 ∧ (p.length < l.length ∨ i < k) → s.Has T (slot h i) i p

variable {s} (a b : St (ed_np z))

theorem Has.vec (h : s.Has T r k l) (I : Info z l (key z l)) (e : Static l) (hk : 0 < k ∧ k < 11 := by omega) :
    Near (load T r a) (boost z a k * s.ser a 0 k l) := by simpa [off_one] using h 1 (I.vec e) a 0 0 one_pos rfl

theorem _root_.Hub.ED.Near.product {X Y v w} (h : Near X v) (k : Near Y w) : Near (product X Y) (v * w) := h.prod k

theorem item_eq : ed_factor x = turn (slot (ed_part x 0) 1) 1 ∧ letI q := ed_part x 1; letI y := ed_type (ed_key (ed_part x 0 / 2))
    ed_item x = 4 * turn (slot q (max y 11)) (ed_sg (ed_mask x)) + if 1 < y then 2 else if ed_key (q / 2) % 16 = 0 then 0 else y := by
  delta ed_factor ed_item slot turn; exact ⟨rfl, rfl⟩

theorem near_lead (s : Sol (ed_np z)) (k : ℕ) : Near (ed_lead z a k) ((if k = 3 then ed_boost z a else 1 : ℕ) * (sys _).s a) := (s.eig.near_s a).scale _

seal product N.fold wmul shrink quot scale load slot ed_type ed_join ed_start ed_part ed_many

theorem At.self (h : s.At T j k l) : s.Part T k l (2 * j) l := by
  obtain ⟨a, b, -, rfl, rfl⟩ := h.eq
  --> a : j < ed_nodes;  b : k < 16;  s : Sol (ed_np (ed_zone j));  h : s.At T j k (node j)
  --> ⊢ s.Part T k (node j) (2 * j) (node j)
  have r := ref_node (h := 2 * j) (t := 0) a rfl
  --> r : Ref (ed_zone j) (2 * j) (node j)
  exact ⟨r, fun i e => h.old r e.1 (by simpa using (start_le (i := i) h.2 a (by omega) b).2.2 (by omega))⟩

theorem At.conv (h : s.At T j k l) {F : ℕ → ℕ → ℕ} {f : List ℕ → List ℕ → ℂ}
    (h0 : ¬Static l → ∀ p q, p.length ≠ 1 ∧ ¬(Static p ∧ p ≠ []) → f p q = 0)
    (e : ∀ t p q, p ++ q ~ l → letI P := ed_part (ed_subs j + t); s.Part T k l (P 0) p → s.Part T k l (P 1) q →
      (Static l → p.length < l.length → s.Has T (slot (turn (ed_map 1 (P 0 / 2)) (P 0)) 11) 11 (p.map mt)) →
      Near (F t) ((-1) ^ ed_sg (ed_mask (ed_subs j + t)) * f p q)) : Near (fold (ed_many j) F) (conv f l) := by
  obtain ⟨hj, hk, tw, rfl, rfl⟩ := h.eq
  --> hj : j < ed_nodes;  hk : k < 16;  tw : ed_twin j = j;  s : Sol (ed_np (ed_zone j))
  --> h0 : ¬Static (node j) → ∀ (p q : List ℕ), p.length ≠ 1 ∧ ¬(Static p ∧ p ≠ []) → f p q = 0
  --> h : s.At T j k (node j)
  --> e : ∀ (t : ℕ) (p q : List ℕ), p ++ q ~ node j → s.Part T k (node j) (ed_part (ed_subs j + t) 0) p → s.Part T k (node j) (ed_part (ed_subs j + t) 1) q → (Static (node j) → p.length < (node j).length → …) → …
  --> ⊢ Near (N.fold (ed_many j) F) (ED.conv f (node j))
  have len {g p} (r : Ref (ed_zone j) g p) : ed_key (g / 2) % 16 = p.length := r.key h.1 ▸ (r.info h.1).len
  have n := len h.self.1
  --> n : ed_key (2 * j / 2) % 16 = (node j).length
  have old {g p i} (r : Ref (ed_zone j) g p) (hi : i < 16) (e : ed_end (g / 2) 15 ≤ ed_start j 0) :=
    h.old r hi ((start_le h.2 r.1 (Nat.le_of_lt_succ hi)).2.1.trans (e.trans (start_le h.2 hj k.zero_le).1))
  --> old : ∀ {g : ℕ} {p : List ℕ} {i : ℕ}, Ref (ed_zone j) g p → i < 16 → ed_end (g / 2) 15 ≤ ed_start j 0 → s.Has T (slot g i) i p
  have part {g p} (r : Ref (ed_zone j) g p) (e : ed_late j g = 0) : s.Part T k (node j) g p := ⟨r, fun i hi => by
    --> g : ℕ;  p : List ℕ;  r : Ref (ed_zone j) g p;  e : ed_late j g = 0;  i : ℕ
    --> hi : i < 16 ∧ (p.length < (node j).length ∨ i < k)  ⊢ s.Has T (slot g i) i p
    rw [Nat.mul_div_right _ two_pos] at n; rw [ed_late, len r, n] at e
    --> n : ed_key j % 16 = (node j).length
    --> e : (if p.length < (node j).length then ed_end (g / 2) 15 - ed_start j 0 else if g = 2 * j then 0 else 1) = 0
    split_ifs at e with a b
    --> a : p.length < (node j).length;  e : ed_end (g / 2) 15 - ed_start j 0 = 0
    exacts [old r hi.1 (by omega), h.old r hi.1 (by simpa [b] using (start_le (i := i) h.2 hj (by omega) hk).2.2 (by omega))]⟩
  refine near_parts h.1 hj tw h0 fun t ht p q c P Q => ?_
  --> t : ℕ;  ht : t < ed_many j;  p q : List ℕ;  c : p ++ q ~ node j
  --> P : Ref (ed_zone j) (ed_part (ed_subs j + t) 0) p;  Q : Ref (ed_zone j) (ed_part (ed_subs j + t) 1) q
  --> ⊢ Near (F t) ((-1) ^ ed_sg (ed_mask (ed_subs j + t)) * f p q)
  obtain ⟨a, b⟩ := (h.2.1 j hj).2.2.2 t ht
  --> a : ed_late j (ed_part (ed_subs j + t) 0) + ed_late j (ed_part (ed_subs j + t) 1) = 0
  --> b : ed_moving (ed_key j) ≠ 0 ∨ ed_part (ed_subs j + t) 0 = 2 * j ∨ ed_end (ed_map 1 (ed_part (ed_subs j + t) 0 / 2) / 2) 15 ≤ ed_start j 0
  refine e t p q c (part P (by omega)) (part Q (by omega)) fun st lt => old (P.mate h.1) (by simp) ?_
  --> st : Static (node j);  lt : p.length < (node j).length
  --> ⊢ ed_end (turn (ed_map 1 (ed_part (ed_subs j + t) 0 / 2)) (ed_part (ed_subs j + t) 0) / 2) 15 ≤ ed_start j 0
  rw [show ∀ a b, turn a b / 2 = a / 2 by unfold turn; /-> ⊢ ∀ (a b : ℕ), (a / 2 * 2 + (a + b) % 2) / 2 = a / 2 -/ omega]
  --> ⊢ ed_end (ed_map 1 (ed_part (ed_subs j + t) 0 / 2) / 2) 15 ≤ ed_start j 0
  exact (b.neg_resolve_left (key_node j ▸ (h.self.1.info h.1).moving.2 st)).resolve_left fun e => lt.ne (by rw [← len P, e, n])

theorem At.cellR (h : s.At T j k l) (hi : i < ed_len (ed_np z) (ed_kq (key z l)) a) (hb : b = ed_row (ed_np z) (ed_kq (key z l)) a + i) :
    Near (cellR T (load T) (ed_subs j) (ed_many j) a (ed_off (ed_np z) (ed_kq (key z l)) a + i)) (ed_boost z a * s.rhs a b l) := by
  have I := h.self.1.info h.1
  --> I : Info z l (key z l)
  simp only [rhs, G.sub_apply, G.sum_apply]
  --> ⊢ Near … (↑(ed_boost z ↑a) * (∑ i, ((sys (ed_np z)).W b i * s.ψ a i).fn l - (s.lam a * pos (s.ψ a b).fn).fn l))
  simp only [G.mul_apply, ← conv_sum, sub_eq_add_neg, ← conv_neg, ← conv_add, mul_conv]
  --> ⊢ Near … (ED.conv (fun a_1 b_1 => ↑(ed_boost z ↑a) * (∑ i, ((sys (ed_np z)).W b i).fn a_1 * (s.ψ a i).fn b_1 + -((s.lam a).fn a_1 * (pos (s.ψ a b).fn).fn b_1))) l)
  refine h.conv (fun _ p q e => by simp [W_zero e.1, s.lam_zero a e.2]) fun u p q e rp rq _ => ?_
  --> u : ℕ;  p q : List ℕ;  e : p ++ q ~ l;  rp : s.Part T k l (ed_part (ed_subs j + u) 0) p
  --> rq : s.Part T k l (ed_part (ed_subs j + u) 1) q
  --> x✝ : Static l → p.length < l.length → s.Has T (slot (turn (ed_map 1 (ed_part (ed_subs j + u) 0 / 2)) (ed_part (ed_subs j + u) 0)) 11) 11 (List.map mt p)
  --> ⊢ Near (fun e => (fun w => if w % 4 = 2 then load T (w / 4) … e else if w % 4 = 0 then 0 else product (load T (ed_factor (ed_subs j + u)) ↑a) (load T (w / 4) (ed_off (ed_np z) (ed_kq (key z l)) ↑a + i)) e) (ed_item (ed_subs j + u))) ((-1) ^ ed_sg (ed_mask (ed_subs j + u)) * (↑(ed_boost z ↑a) * (∑ i, ((sys (ed_np z)).W b i).fn p * (s.ψ a i).fn q + -((s.lam a).fn p * (pos (s.ψ a b).fn).fn q))))
  have P := rp.1.info h.1; have Q := rq.1.info h.1
  --> P : Info z p (key z p);  Q : Info z q (key z q)
  have := I.kq; have := Q.kq; have n := len_split e; have c := tot_split chg e
  --> this✝ : ↑(ed_kq (key z l)) = tot chg l + 256 ∧ 64 ≤ ed_kq (key z l)
  --> this : ↑(ed_kq (key z q)) = tot chg q + 256 ∧ 64 ≤ ed_kq (key z q)
  --> n : l.length = p.length + q.length;  c : tot chg l = tot chg p + tot chg q
  simp only [item_eq, rp.1.key h.1, rq.1.key h.1, Q.len, Nat.mul_add_mod, Nat.mul_add_div four_pos]
  obtain ⟨t, n1⟩ | ⟨x, rfl, t⟩ := P.type <;> rw [t]
  --> t : ed_type (key z p) = if Static p ∧ p ≠ [] then 1 else 0;  n1 : p.length ≠ 1  ⊢ (long)
  · by_cases st : Static p ∧ p ≠ []; swap
    --> st : ¬(Static p ∧ p ≠ [])  ⊢ (long)
    · simp [st, W_zero n1, s.lam_zero a st, Near.zero]
    --> st : Static p ∧ p ≠ []  ⊢ (long)
    rw [if_pos st]; obtain _ | ⟨y, q⟩ := q <;> simp [W_zero n1, pos, Near.zero]
    --> y : ℕ;  e : p ++ y :: q ~ l;  rq : s.Part T k l (ed_part (ed_subs j + u) 1) (y :: q)
    --> Q : Info z (y :: q) (key z (y :: q))
    --> this : ↑(ed_kq (key z (y :: q))) = tot chg (y :: q) + 256 ∧ 64 ≤ ed_kq (key z (y :: q))
    --> n : l.length = p.length + (y :: q).length;  c : tot chg l = tot chg p + tot chg (y :: q)
    --> ⊢ Near (fun e => product (load T (turn (slot (ed_part (ed_subs j + u) 0) 1) 1) ↑a) (load T (turn (slot (ed_part (ed_subs j + u) 1) 11) (ed_sg (ed_mask (ed_subs j + u)))) …) e) (-(… * (↑(ed_boost z ↑a) * ((s.lam a).fn p * (s.ψ a b).fn (y :: q)))))
    exact ((((rp.2 1 (by simp [n])).vec a P st.1).load 1).product
      ((rq.2 11 (by simp [n, List.length_pos_iff, st]) _ (by simp [ed_form]; omega) a b i hi hb).load _)).of (by simp [ser, boost]; /-> ⊢ … * … = (s.lam a).fn p * ((-1) ^ ed_sg (ed_mask (ed_subs j + u)) * (↑(ed_boost z ↑a) * (s.ψ a b).fn (y :: q))) -/ ring)
  --> x : ℕ;  e : [x] ++ q ~ l;  rp : s.Part T k l (ed_part (ed_subs j + u) 0) [x]
  --> x✝ : Static l → [x].length < l.length → s.Has T … 11 (List.map mt [x]);  P : Info z [x] (key z [x])
  --> n : l.length = [x].length + q.length;  c : tot chg l = tot chg [x] + tot chg q
  --> t : ed_type (key z [x]) = 12 + x % 4  ⊢ (long)
  have w := h.self.1.light h.1
  --> w : tot (ed_wt z) l ≤ ed_W z  ⊢ (long)
  simp only [tot_split (ed_wt z) e, tot_cons, tot_nil, ed_wt] at w c
  --> c : tot chg l = chg x + 0 + tot chg q
  --> w : 2 * ed_w0 z + ed_cost z (x / 8) + 0 + tot (ed_wt z) q ≤ ed_W z  ⊢ (long)
  have y : 1 < 12 + x % 4 ∧ 10 < 12 + x % 4 ∧ 11 ≤ 12 + x % 4 ∧ 12 + x % 4 < 16 := by omega
  simpa [y, boost, static_ev (s.col a).static [x], ← ser_V] using
    (rq.2 (12 + x % 4) (by simp [n, y]) _ (by have := form_V (x := x) Q (by omega); omega) a b i hi hb).load (ed_sg _)

theorem ser_f (hk : 2 < k ∧ k < 11) : s.ser a b k = (if k < 5 then (sys _).s a * (sys _).s a else 1 : ℂ) • s.f a (2 * (k - 4)) := by
  rw [ser]; /-> ⊢ (if k = 0 then lin fun x => 2 * (sys (ed_np z)).y x else if k = 11 then s.ψ a b else if 11 < k then ∑ c, ↑((sys (ed_np z)).V k b c) • s.ψ a c else if k = 1 then s.lam a else if k = 2 then deg (s.lam a + pairs (sys (ed_np z)).y) else …) = (if k < 5 then ↑((sys (ed_np z)).s a) * ↑((sys (ed_np z)).s a) else 1) • s.f a (2 * (k - 4)) -/ iterate 5 rw [if_neg (by omega)]

theorem At.cellF (h : s.At T j k l) (hk : 2 < k ∧ k < 11) (hl : Static l) :
    Near (cellF (load T) (ed_np z) j (key z l) k a) (boost z a k * s.ser a b k l) := by
  unfold N.cellF; simp only [(h.self.1.info h.1).len, h.eq]
  rw [ser_f a b hk, G.smul_apply, ← s.solves, smul_eq_mul, ← mul_assoc, ← mul_div_assoc, G.sub_apply, mul_sub, sub_eq_add_neg, ← neg_mul, G.mul_apply, mul_conv]
  refine .shrink (.join ?_ (h.conv (absurd hl) fun u p q e rp rq _ => ?_)) _
  --> ⊢ Near (fun e => if l.length ≠ 0 then 0 else if k < 5 then product (ed_lead z (↑a) k) (ed_lead z (↑a) k) e else ball 2305843009213693952 0 0 e) ((↑(boost z (↑a) k) * if k < 5 then ↑((sys (ed_np z)).s a) * ↑((sys (ed_np z)).s a) else 1) * fn 1 l)
  · obtain _ | _ := l; swap; /-> h : s.At T j k (head✝ :: tail✝);  hl : Static (head✝ :: tail✝)  ⊢ Near (fun e => if (head✝ :: tail✝).length ≠ 0 then 0 else …) (… * fn 1 (head✝ :: tail✝)) -/ simp [Near.zero]
    --> h : s.At T j k [];  hl : Static []  ⊢ Near (fun e => if [].length ≠ 0 then 0 else …) (… * fn 1 [])
    refine near_ite nofun fun _ => near_ite (fun e => ((near_lead a s k).product (near_lead a s k)).of ?_) fun e => near_one.of ?_
    --> x✝ : ¬[].length ≠ 0;  e : k < 5
    --> ⊢ … * fn 1 [] = ↑(if k = 3 then ed_boost z ↑a else 1) * ↑((sys (ed_np z)).s a) * (↑(if k = 3 then ed_boost z ↑a else 1) * ↑((sys (ed_np z)).s a))
    all_goals simp [boost, e, show ¬10 < k by omega]
    exacts [by split <;> ring, by omega]
  --> u : ℕ;  p q : List ℕ;  e : p ++ q ~ l;  rp : s.Part T k l (ed_part (ed_subs j + u) 0) p
  --> rq : s.Part T k l (ed_part (ed_subs j + u) 1) q
  --> x✝ : Static l → p.length < l.length → s.Has T (slot (turn (ed_map 1 (ed_part (ed_subs j + u) 0 / 2)) (ed_part (ed_subs j + u) 0)) 11) 11 (List.map mt p)
  --> ⊢ (long)
  have P := rp.1.info h.1
  --> P : Info z p (key z p)  ⊢ (long)
  have : ed_type (key z p) = 1 ↔ Static p ∧ p ≠ [] := by
    obtain ⟨t, -⟩ | ⟨x, e, t⟩ := P.type <;> rw [t]
    --> t : ed_type (key z p) = if Static p ∧ p ≠ [] then 1 else 0
    --> ⊢ (if Static p ∧ p ≠ [] then 1 else 0) = 1 ↔ Static p ∧ p ≠ []
    exacts [Ne.ite_eq_left_iff one_ne_zero, by simp [e, Static, osc]; /-> x : ℕ;  e : p = [x];  t : ed_type (key z p) = 12 + x % 4  ⊢ 12 + x % 4 = 1 ↔ (if (x + x / 4) % 2 = 1 then 2 * (↑x / 8) + 1 else -1 + -(2 * (↑x / 8))) = 0 ∧ chg x = 0 -/ omega]
  refine near_ite (fun st => ?_) fun st => ?_ <;> rw [rp.1.key h.1, this] at st; swap
  --> st : ¬(Static p ∧ p ≠ [])
  --> ⊢ Near (fun c => 0) ((-1) ^ ed_sg (ed_mask (ed_subs j + u)) * (-(↑(boost z (↑a) k) * if k < 5 then ↑((sys (ed_np z)).s a) * ↑((sys (ed_np z)).s a) else 1) * ((deg (s.lam a + pairs (sys (ed_np z)).y)).fn p * (s.f a (2 * (k - 4))).fn q)))
  · exact .zero (by simp [s.lam_zero a st])
  --> st : Static p ∧ p ≠ []
  --> ⊢ Near (product (load T (turn (slot (ed_part (ed_subs j + u) 0) 2) (ed_sg (ed_mask (ed_subs j + u)) + 1)) ↑a) (load T (slot (ed_part (ed_subs j + u) 1) k) ↑a)) ((-1) ^ ed_sg (ed_mask (ed_subs j + u)) * (-(↑(boost z (↑a) k) * if k < 5 then ↑((sys (ed_np z)).s a) * ↑((sys (ed_np z)).s a) else 1) * ((deg (s.lam a + pairs (sys (ed_np z)).y)).fn p * (s.f a (2 * (k - 4))).fn q)))
  have n := len_split e
  --> n : l.length = p.length + q.length
  refine ((((rp.2 2 (by omega)).vec a P st.1).load _).product ((rq.2 k (by have := List.length_pos_iff.2 st.2; omega)).vec a (rq.1.info h.1)
    (by simpa [Static, tot_split _ e, st.1] using hl))).of ?_
  --> ⊢ … * … = (-1) ^ (ed_sg (ed_mask (ed_subs j + u)) + 1) * (↑(boost z (↑a) 2) * (s.ser a 0 2).fn p) * (↑(boost z (↑a) k) * (s.ser a 0 k).fn q)
  rw [ser_f a 0 hk, show boost z a 2 = 1 from rfl]; generalize ite (k < 5) _ (1 : ℂ) = c; simp [ser]; /-> c : ℂ  ⊢ -(… * (↑(boost z (↑a) k) * c * ((↑p.length * (s.lam a).fn p + ↑p.length * (pairs (sys (ed_np z)).y).fn p) * (s.f a (2 * (k - 4))).fn q))) = … * (↑p.length * (s.lam a).fn p + ↑p.length * (pairs (sys (ed_np z)).y).fn p) * (↑(boost z (↑a) k) * (c * (s.f a (2 * (k - 4))).fn q)) -/ ring

theorem At.cellN (h : s.At T j 11 l) (hl : Static l) : Near' (cellN (load T) (ed_np z) j (key z l) a) (ed_boost z a * s.ψ a a l) := by
  have I := h.self.1.info h.1
  --> I : Info z l (key z l)
  have c := s.col a
  --> c : Col (sys (ed_np z)) a (s.ψ a) (s.lam a)
  unfold N.cellN; simp only [I.len, List.length_eq_zero_iff, h.eq]
  refine near_ite (P := Near') (fun e _ => (near_lead a s 3).of (by simp [e, c.psi_nil])) fun e0 => Near.quot (.join
    ((h.self.2 3 (by simp)).vec a I hl) (h.conv (f := fun p q => -ed_boost z a ^ 2 * ∑ b, pos (dag (s.ψ a b)) p * pos (s.ψ a b) q)
      (absurd hl) fun u p q e rp rq rm => ?_)) ((near_lead a s 3).scale _) ?_
  --> e0 : ¬l = [];  u : ℕ;  p q : List ℕ;  e : p ++ q ~ l
  --> rp : s.Part T 11 l (ed_part (ed_subs j + u) 0) p;  rq : s.Part T 11 l (ed_part (ed_subs j + u) 1) q
  --> rm : Static l → p.length < l.length → s.Has T (slot (turn (ed_map 1 (ed_part (ed_subs j + u) 0 / 2)) (ed_part (ed_subs j + u) 0)) 11) 11 (List.map mt p)
  --> ⊢ (long)
  · have Q := rq.1.info h.1; have n := len_split e
    --> Q : Info z q (key z q);  n : l.length = p.length + q.length  ⊢ (long)
    rw [rp.1.key h.1, rq.1.key h.1, Q.len, (rp.1.info h.1).len]
    refine near_ite (fun k => .zero (by simp at k; rcases k with k | k <;> simp [k, pos])) fun k => ?_
    --> k : ¬(p.length = 0 ∨ q.length = 0)  ⊢ (long)
    rw [mul_sum, mul_sum]
    have := ((rp.1.mate h.1).info h.1).kq; have := Q.kq; have := tot_split chg e; have := @tot_chg_mt p
    --> this✝² : ↑(ed_kq (key z (List.map mt p))) = tot chg (List.map mt p) + 256 ∧ 64 ≤ ed_kq (key z (List.map mt p))
    --> this✝¹ : ↑(ed_kq (key z q)) = tot chg q + 256 ∧ 64 ≤ ed_kq (key z q)
    --> this✝ : tot chg l = tot chg p + tot chg q;  this : tot chg (List.map mt p) = -tot chg p  ⊢ (long)
    refine Eig.near_slot (fun b e => by simp [pos, s.psi_zero a b Q e]) fun b i hi hb =>
      (((rm hl (by omega) _ (by simp [ed_form]; omega) a b i hi hb).load _).product (rq.2 11 (by omega) _ rfl a b i hi hb)).of ?_
    --> b : St (ed_np z);  i : ℕ;  hi : i < ed_len (ed_np z) (ed_kq (key z q)) ↑a
    --> hb : ↑b = ed_row (ed_np z) (ed_kq (key z q)) ↑a + i
    --> ⊢ (-1) ^ ed_sg (ed_mask (ed_subs j + u)) * (-↑(ed_boost z ↑a) ^ 2 * ((pos (dag (s.ψ a b)).fn).fn p * (pos (s.ψ a b).fn).fn q)) = (-1) ^ (ed_sg (ed_mask (ed_subs j + u)) + p.length / 2 + 1) * (↑(boost z (↑a) 11) * (s.ser a b 11).fn (List.map mt p)) * (↑(boost z (↑a) 11) * (s.ser a b 11).fn q)
    simp at k; simp [pos, k, ser, boost]; /-> k : ¬p = [] ∧ ¬q = []  ⊢ -(… * (↑(ed_boost z ↑a) ^ 2 * ((-1) ^ (p.length / 2) * (s.ψ a b).fn (List.map mt p) * (s.ψ a b).fn q))) = … * (↑(ed_boost z ↑a) * (s.ψ a b).fn (List.map mt p)) * (↑(ed_boost z ↑a) * (s.ψ a b).fn q) -/ ring
  --> e0 : ¬l = []
  --> ⊢ ↑(boost z (↑a) 3) * (s.ser a 0 3).fn l + ED.conv (fun p q => -↑(ed_boost z ↑a) ^ 2 * ∑ b, (pos (dag (s.ψ a b)).fn).fn p * (pos (s.ψ a b).fn).fn q) l = ↑(ed_boost z ↑a) * (s.ψ a a).fn l * (↑2 * (↑(if 3 = 3 then ed_boost z ↑a else 1) * ↑((sys (ed_np z)).s a)))
  have h1 := congrArg (fn · l) c.norm
  --> h1 : (∑ b, dag (s.ψ a b) * s.ψ a b).fn l = ((sys (ed_np z)).e a (s.lam a)).fn l
  have h2 := congrArg (fn · l) c.sym
  --> h2 : (st (dag (s.ψ a a))).fn l = (st (s.ψ a a)).fn l
  simp only [← mul_conv, conv_sum, ← G.mul_apply, pos_sub, Sys.e, s.f0, st_apply, if_pos hl.1] at h1 h2 ⊢
  --> h1 : (∑ b, dag (s.ψ a b) * s.ψ a b).fn l = (↑((sys (ed_np z)).s a) ^ 2 • s.f a 0).fn l
  --> h2 : (dag (s.ψ a a)).fn l = (s.ψ a a).fn l
  --> ⊢ … + -↑(ed_boost z ↑a) ^ 2 * ∑ x, ((dag (s.ψ a x) - C ((dag (s.ψ a x)).fn [])) * (s.ψ a x - C ((s.ψ a x).fn []))).fn l = ↑(ed_boost z ↑a) * (s.ψ a a).fn l * (↑2 * (↑(if True then ed_boost z ↑a else 1) * ↑((sys (ed_np z)).s a)))
  obtain _ | _ := l; /-> h : s.At T j 11 [];  hl : Static [];  I : Info z [] (key z []);  e0 : ¬[] = [];  h1 : (∑ b, dag (s.ψ a b) * s.ψ a b).fn [] = (↑((sys (ed_np z)).s a) ^ 2 • s.f a 0).fn [];  h2 : (dag (s.ψ a a)).fn [] = (s.ψ a a).fn []  ⊢ ↑(boost z (↑a) 3) * (s.ser a 0 3).fn [] + -↑(ed_boost z ↑a) ^ 2 * ∑ x, … [] = ↑(ed_boost z ↑a) * (s.ψ a a).fn [] * … -/ trivial
  --> h : s.At T j 11 (head✝ :: tail✝);  hl : Static (head✝ :: tail✝)
  --> I : Info z (head✝ :: tail✝) (key z (head✝ :: tail✝));  e0 : ¬head✝ :: tail✝ = []
  --> h1 : (∑ b, dag (s.ψ a b) * s.ψ a b).fn (head✝ :: tail✝) = … (head✝ :: tail✝)
  --> h2 : (dag (s.ψ a a)).fn (head✝ :: tail✝) = (s.ψ a a).fn (head✝ :: tail✝)
  --> ⊢ ↑(boost z (↑a) 3) * (s.ser a 0 3).fn (head✝ :: tail✝) + -↑(ed_boost z ↑a) ^ 2 * ∑ x, … (head✝ :: tail✝) = ↑(ed_boost z ↑a) * (s.ψ a a).fn (head✝ :: tail✝) * …
  simp [mul_sub, sub_mul, ser, boost, dag_apply (l := []), -dag_apply, c.psi_nil, h2, ← G.sum_apply _ _ fun b => dag _ * _, h1]; /-> ⊢ ↑(ed_boost z ↑a) ^ 2 * (↑((sys (ed_np z)).s a) * ↑((sys (ed_np z)).s a) * (s.f a 0).fn (head✝ :: tail✝)) + (-(↑(ed_boost z ↑a) ^ 2 * (↑((sys (ed_np z)).s a) ^ 2 * (s.f a 0).fn (head✝ :: tail✝))) + ↑(ed_boost z ↑a) ^ 2 * (↑((sys (ed_np z)).s a) * (s.ψ a a).fn (head✝ :: tail✝)) + ↑(ed_boost z ↑a) ^ 2 * ((s.ψ a a).fn (head✝ :: tail✝) * ↑((sys (ed_np z)).s a))) = … * (2 * (↑(ed_boost z ↑a) * ↑((sys (ed_np z)).s a))) -/ ring

unseal quot scale in
theorem solve_eq : ed_solve = (fun x y r => cellD (ball x y r)) ∧ ed_y = fun m x => scale 2 (ed_both m x 1) := by
  delta ed_solve ed_y cellD quot scale ball; exact ⟨rfl, rfl⟩

seal cellR cellF cellN cellD in
theorem At.cell (h : s.At T j k l) (hi : i < ed_len (ed_np z) (ed_form z (key z l) k) a) (hb : b = ed_row (ed_np z) (ed_form z (key z l) k) a + i) :
    Near' (cell T (ed_np z) j k a i) (boost z a k * s.ser a b k l) := by
  have I := h.self.1.info h.1
  --> I : Info z l (key z l)
  have q := I.kq
  --> q : ↑(ed_kq (key z l)) = tot chg l + 256 ∧ 64 ≤ ed_kq (key z l)
  have c := s.col a
  --> c : Col (sys (ed_np z)) a (s.ψ a) (s.lam a)
  have hk := h.eq.2.1
  --> hk : k < 16
  have hd : ∀ x ∈ l.head?, x = ed_hd j := by rw [← h.eq.2.2.2.2, node]; /-> ⊢ ∀ x ∈ (if ed_tl j < j then ed_hd j :: node (ed_tl j) else []).head?, x = ed_hd j -/ split <;> simp
  have f0 : ed_form z (key z l) k ≠ 0 := fun e => by simp [e, ed_len] at hi
  unfold N.cell cellP cellV; simp only [key_node, h.eq, I.moving, solve_eq, I.len]
  refine near_ite (P := Near') (fun k2 _ => ?_) fun k2 => near_ite ?_ fun k1 => near_ite ?_ fun k0 => ?_
  --> k2 : 11 < k
  --> x✝ : N.fold (ed_len (ed_np z) (ed_kq (key z l)) ↑a) (fun b e => wmul (ed_V (ed_Vat (ed_np z) k (ed_row (ed_np z) (ed_kq (key z l) + ed_chg k - 16) ↑a + i) + b)) (fun f => T (3 * (ed_start j 11 + ed_off (ed_np z) (ed_kq (key z l)) ↑a + b) + f)) e) 2 + 2 / 2 ≠ 0
  --> ⊢ Near (fun c => N.fold (ed_len (ed_np z) (ed_kq (key z l)) ↑a) (fun b e => wmul (ed_V (ed_Vat (ed_np z) k (ed_row (ed_np z) (ed_kq (key z l) + ed_chg k - 16) ↑a + i) + b)) (fun f => T (3 * (ed_start j 11 + ed_off (ed_np z) (ed_kq (key z l)) ↑a + b) + f)) e) c + c / 2) …
  · have y : k ≠ 0 ∧ k ≠ 11 ∧ ¬k < 11 ∧ 10 < k := by omega
    simp only [ed_form, y, if_false] at f0 hi hb
    --> f0 : (if ed_kw (key z l) + ed_w0 z ≤ ed_W z then ed_kq (key z l) + ed_chg k - 16 else 0) ≠ 0
    --> hi : i < ed_len (ed_np z) (if ed_kw (key z l) + ed_w0 z ≤ ed_W z then ed_kq (key z l) + ed_chg k - 16 else 0) ↑a
    --> hb : ↑b = ed_row (ed_np z) (if ed_kw (key z l) + ed_w0 z ≤ ed_W z then ed_kq (key z l) + ed_chg k - 16 else 0) ↑a + i
    rw [if_pos (ite_ne_right_iff.1 f0).1] at hi hb
    --> hi : i < ed_len (ed_np z) (ed_kq (key z l) + ed_chg k - 16) ↑a
    --> hb : ↑b = ed_row (ed_np z) (ed_kq (key z l) + ed_chg k - 16) ↑a + i
    have e := (s.eig.slot (by omega)).1 ⟨hb ▸ le_self_add, by omega⟩
    --> e : ed_sec (ed_np z) ↑b + 256 = ed_sec (ed_np z) ↑a + (ed_kq (key z l) + ed_chg k - 16)
    have := (ed_chg_eq k).2
    --> this : ed_chg k ≤ 32
    simp only [← hb, ser, boost, y, k2, if_true, if_false, G.sum_apply, mul_sum]
    --> ⊢ Near (fun c => N.fold … (fun b_1 e => wmul (ed_V (ed_Vat (ed_np z) k ↑b + b_1)) (fun f => T (3 * (… + b_1) + f)) e) c + c / 2) (∑ i, ↑(ed_boost z ↑a) * (↑((sys (ed_np z)).V k b i) • s.ψ a i).fn l)
    refine .congr (X := fold _ _) (Eig.near_slot (fun b e => by simp [s.psi_zero a b I e]) fun d i hi hd => ?_) ⟨add_zero _, add_zero _, le_self_add⟩
    --> x✝ : N.fold … (fun b e => wmul (ed_V (ed_Vat (ed_np z) k (… + i✝) + b)) … e) 2 + 2 / 2 ≠ 0
    --> hi✝ : i✝ < ed_len (ed_np z) (ed_kq (key z l) + ed_chg k - 16) ↑a
    --> hb : ↑b = ed_row (ed_np z) (ed_kq (key z l) + ed_chg k - 16) ↑a + i✝;  d : St (ed_np z)
    --> hi : i < ed_len (ed_np z) (ed_kq (key z l)) ↑a;  hd : ↑d = ed_row (ed_np z) (ed_kq (key z l)) ↑a + i
    --> ⊢ Near (fun e => wmul (ed_V (ed_Vat (ed_np z) k ↑b + i)) (fun f => T (3 * (… + i) + f)) e) (↑(ed_boost z ↑a) * (↑((sys (ed_np z)).V k b d) • s.ψ a d).fn l)
    have := (s.eig.slot (by omega)).1 ⟨hd ▸ le_self_add, by omega⟩
    --> this : ed_sec (ed_np z) ↑d + 256 = ed_sec (ed_np z) ↑a + ed_kq (key z l)
    have n := h.self.2 11 (by omega) (ed_kq _) rfl a d i hi hd
    --> n : Near (load T (slot (2 * j) 11) (ed_off (ed_np z) (ed_kq (key z l)) ↑a + i)) (↑(boost z (↑a) 11) * (s.ser a d 11).fn l)
    rw [slot_own h.eq.2.2.1, load_four, ← add_assoc] at n
    --> n : Near (fun c => T (3 * (ed_start j 11 + … + i) + c)) …
    refine (n.wmul _).of ((mul_left_comm ..).trans (congrArg (val · * (_ * s.ψ a _ l)) ((if_pos (by omega)).trans ?_)))
    --> ⊢ ed_V (ed_Vat (ed_np z) k ↑b + (↑d - ed_row (ed_np z) (272 - ed_chg k) ↑b)) = ed_V (ed_Vat (ed_np z) k ↑b + i)
    simp [hd, show ed_row (ed_np z) (272 - ed_chg k) b = ed_row (ed_np z) (ed_kq (key z l)) a from if_congr (by omega) (congrArg _ (by omega)) rfl]
  --> k2 : ¬11 < k  ⊢ (long)
  · rintro rfl
    --> h : s.At T j 11 l;  hi : i < ed_len (ed_np z) (ed_form z (key z l) 11) ↑a
    --> hb : ↑b = ed_row (ed_np z) (ed_form z (key z l) 11) ↑a + i;  hk : 11 < 16
    --> f0 : ed_form z (key z l) 11 ≠ 0;  k2 : ¬11 < 11  ⊢ (long)
    rw [← show b = ed_row _ (ed_kq _) a + i from hb, if_pos rfl]
    refine near_ite (fun e => Fin.ext e.2 ▸ h.cellN b e.1) fun e k => near_D (E := (sys _).E a - (sys _).E b)
      ((h.cellR a b hi hb).ball.of ?_) (by simp only [val_enc, sys, ed_E]; ring) I.osc k |>.congr ⟨by simp [cellD, quot, ed_div, ball], by simp [cellD, quot, ed_div, ball], le_rfl⟩
    --> e : ¬(Static l ∧ ↑b = ↑a)
    --> ⊢ ↑(boost z (↑a) 11) * (s.ser a b 11).fn l * (↑((sys (ed_np z)).E a - (sys (ed_np z)).E b) - ↑Real.pi * ↑↑(tot osc l) * Complex.I) = ↑(ed_boost z ↑a) * (s.rhs a b).fn l
    rw [eqn, c.psi_nil, mul_assoc]; split
    --> h✝ : b = a
    --> ⊢ ↑(boost z (↑a) 11) * ((s.ser a b 11).fn l * …) = ↑(ed_boost z ↑a) * ((s.ψ a b).fn l * (↑((sys (ed_np z)).E a) - ↑((sys (ed_np z)).E b) - ↑Real.pi * ↑(tot osc l) * Complex.I) + (s.lam a).fn l * ↑((sys (ed_np z)).s a))
    · simp [(s.lam_zero a fun k => e ⟨k.1, congrArg _ ‹_›⟩).1, ser, boost]
    --> h✝ : ¬b = a
    --> ⊢ ↑(boost z (↑a) 11) * ((s.ser a b 11).fn l * …) = ↑(ed_boost z ↑a) * ((s.ψ a b).fn l * (↑((sys (ed_np z)).E a) - ↑((sys (ed_np z)).E b) - ↑Real.pi * ↑(tot osc l) * Complex.I) + (s.lam a).fn l * 0)
    · simp [ser, boost]
  --> k2 : ¬11 < k;  k1 : ¬k = 11
  --> ⊢ k = 0 → Near' (scale 2 (ed_both (ed_np z) (ed_hd j) 1)) (↑(boost z (↑a) k) * (s.ser a b k).fn l)
  · rintro rfl -
    --> h : s.At T j 0 l;  hi : i < ed_len (ed_np z) (ed_form z (key z l) 0) ↑a
    --> hb : ↑b = ed_row (ed_np z) (ed_form z (key z l) 0) ↑a + i;  hk : 0 < 16
    --> f0 : ed_form z (key z l) 0 ≠ 0;  k2 : ¬11 < 0;  k1 : ¬0 = 11
    --> ⊢ Near (scale 2 (ed_both (ed_np z) (ed_hd j) 1)) (↑(boost z (↑a) 0) * (s.ser a b 0).fn l)
    obtain ⟨x, rfl⟩ := List.length_eq_one_iff.1 (by simpa [ed_form, I.len] using f0)
    --> x : ℕ;  I : Info z [x] (key z [x])
    --> q : ↑(ed_kq (key z [x])) = tot chg [x] + 256 ∧ 64 ≤ ed_kq (key z [x])
    --> hd : ∀ x_1 ∈ [x].head?, x_1 = ed_hd j;  h : s.At T j 0 [x]
    --> hi : i < ed_len (ed_np z) (ed_form z (key z [x]) 0) ↑a
    --> hb : ↑b = ed_row (ed_np z) (ed_form z (key z [x]) 0) ↑a + i;  f0 : ed_form z (key z [x]) 0 ≠ 0
    --> ⊢ Near (scale 2 (ed_both (ed_np z) (ed_hd j) 1)) (↑(boost z (↑a) 0) * (s.ser a b 0).fn [x])
    exact hd x rfl ▸ (s.eig.near_y x).of (by simp [boost, ser])
  --> k2 : ¬11 < k;  k1 : ¬k = 11;  k0 : ¬k = 0  ⊢ (long)
  have hl : Static l := I.moving.1 (by rw [ed_form, if_neg k0, if_neg k1, if_pos (by omega)] at f0; /-> f0 : 1 - ed_moving (key z l) ≠ 0  ⊢ ed_moving (key z l) = 0 -/ omega)
  refine near_ite ?_ fun _ => near_ite (P := Near') ?_ fun _ _ => h.cellF a b (by omega) hl <;> rintro rfl
  --> h : s.At T j 1 l;  hi : i < ed_len (ed_np z) (ed_form z (key z l) 1) ↑a
  --> hb : ↑b = ed_row (ed_np z) (ed_form z (key z l) 1) ↑a + i;  hk : 1 < 16
  --> f0 : ed_form z (key z l) 1 ≠ 0;  k2 : ¬11 < 1;  k1 : ¬1 = 11;  k0 : ¬1 = 0
  --> ⊢ Near' (quot (fun e => N.cellR T (fun r x e => load T r x e) (ed_subs j) (ed_many j) (↑a) (ed_off (ed_np z) (ed_kq (key z l)) ↑a + if 1 = 11 then i else ↑a - ed_row (ed_np z) (ed_kq (key z l)) ↑a) e) (ed_lead z (↑a) 3)) (↑(boost z (↑a) 1) * (s.ser a b 1).fn l)
  · obtain ⟨_, _⟩ := (s.eig.slot (S := ed_kq (key z l)) (a := a) (b := a) (by omega)).2 (by omega)
    --> left✝ : ed_row (ed_np z) (ed_kq (key z l)) ↑a ≤ ↑a
    --> right✝ : ↑a < ed_row (ed_np z) (ed_kq (key z l)) ↑a + ed_len (ed_np z) (ed_kq (key z l)) ↑a
    rw [if_neg k1]
    --> ⊢ Near' (quot (fun e => N.cellR T (fun r x e => load T r x e) (ed_subs j) (ed_many j) (↑a) (… + (↑a - …)) e) (ed_lead z (↑a) 3)) …
    exact (h.cellR a a (by omega) (by omega)).quot (near_lead a s 3) (by rw [eqn]; simp [hl.1, c.psi_nil, ser, boost]; /-> ⊢ ↑(ed_boost z ↑a) * ((s.lam a).fn l * ↑((sys (ed_np z)).s a)) = (s.lam a).fn l * (↑(ed_boost z ↑a) * ↑((sys (ed_np z)).s a)) -/ ring)
  --> h : s.At T j 2 l;  hi : i < ed_len (ed_np z) (ed_form z (key z l) 2) ↑a
  --> hb : ↑b = ed_row (ed_np z) (ed_form z (key z l) 2) ↑a + i;  hk : 2 < 16
  --> f0 : ed_form z (key z l) 2 ≠ 0;  k2 : ¬11 < 2;  k1 : ¬2 = 11;  k0 : ¬2 = 0;  x✝ : ¬2 = 1
  --> ⊢ Near' (fun c => ed_join c (scale l.length (fun e => load T (slot (2 * j) 1) (↑a) e) c) (if l.length = 2 then scale 2 (ed_both (ed_np z) (ed_hd j) 1) c else ball 0 0 1 c)) (↑(boost z (↑a) 2) * (s.ser a b 2).fn l)
  refine fun _ => ((((h.self.2 1 (by simp)).vec a I hl).scale _).join (w := deg (pairs (sys (ed_np z)).y) l) ?_).of (by simp [ser, boost])
  --> x✝ : (fun c => ed_join c (scale l.length (fun e => load T (slot (2 * j) 1) (↑a) e) c) (if l.length = 2 then scale 2 (ed_both (ed_np z) (ed_hd j) 1) c else ball 0 0 1 c)) 2 ≠ 0
  --> ⊢ Near (fun c => if l.length = 2 then … else ball 0 0 1 c) ((deg (pairs (sys (ed_np z)).y)).fn l)
  rw [deg_pairs _ hl hd]; split_ifs
  --> h✝ : l.length = 2
  --> ⊢ Near (fun c => scale 2 (ed_both (ed_np z) (ed_hd j) 1) c) (2 * (sys (ed_np z)).y (ed_hd j))
  exacts [s.eig.near_y _, ⟨by simp [Box, ball]⟩]

unseal product N.fold wmul shrink quot scale load slot

def below (n y : ℕ) : ℕ := if y < 3 * n then ed_T y else 0

theorem T_eq (i : ℕ) : ed_T i = entry (cell (below (i / 3))) (ed_own (i / 3)) (i % 3) := by
  rw [show below (i / 3) = fun y => if y < 3 * (i / 3) ∧ y < i then ed_T y else 0 from funext fun _ => if_congr (by omega) rfl rfl, ed_T]
  delta entry cell cellR cellF cellN cellP cellV N.fold chain three link product wmul shrink quot scale ball load slot enc turn high
  simp -zeta only [chains]; rfl

theorem X_eq (i : ℕ) : ed_X i = ed_T i := by
  have a (x) : stage (third ed_T) x = ed_T x := ite_eq_right_iff.2 fun k => by rw [T_eq x, entry, cell]; simp only [k, if_true]; rfl
  have b (x) : stage (second ed_T) x = ed_T x := ite_eq_right_iff.2 fun e => by
    --> x : ℕ;  e : ed_own (x / 3) / 8388608 % 16 = 11 ∧ ed_moving (ed_key (ed_own (x / 3) / 134217728)) ≠ 0
    --> ⊢ (long)
    rw [T_eq x, entry, cell]; simp only [e, lt_irrefl, false_and, if_true, if_false]; rfl
  have e (i) : ed_T1 i = stage (third ed_T) (ed_words0 + i) ∧
      ed_T2 i = stage (second fun y => if y < ed_words0 then ed_T y else ed_T1 (y - ed_words0)) (ed_words1 + i) ∧
      ed_T3 i = stage (third fun y => if y < ed_words1 then ed_T y else ed_T2 (y - ed_words1)) (ed_words2 + i) := by
    rw [ed_T3, ed_T2.eq_1 i, ed_T1.eq_1 i]
    delta stage entry second third cellR cellP cellV N.fold chain three link product load enc turn wmul high; simp -zeta only [chains]; exact ⟨rfl, rfl, rfl⟩
  have k (n y) : (if y < n then ed_T y else ed_T (n + (y - n))) = ed_T y := by simp +contextual
  simp only [ed_X, e, a, b, k]; /-> ⊢ (if i < ed_words1 then ed_T i else if i < ed_words2 then ed_T (ed_words1 + (i - ed_words1)) else ed_T (ed_words2 + (i - ed_words2))) = ed_T i -/ simp +contextual

seal entry cell ed_own

theorem own_eq (hT : NumTrie.Facts) (hC : NumCell.Facts) (h : Ref z r l) (hk : k < 16) {S} (hS : ed_form z (key z l) k = S)
    (hi : i < ed_len (ed_np z) S a) (hx : ed_start (r / 2) k + (ed_off (ed_np z) S a + i) = x) : x < ed_end (r / 2) k ∧ x < ed_cells ∧
    ed_own x / 1048576 % 8 = ed_np z ∧ ed_own x / 134217728 = ed_twin (r / 2) ∧ ed_own x / 8388608 % 16 = k ∧ ed_own x / 1024 % 1024 = a ∧
    ed_own x % 1024 = i ∨ 6 ≤ ed_np z := or_iff_not_imp_right.2 fun _ => by
  --> ⊢ x < ed_end (r / 2) k ∧ x < ed_cells ∧ ed_own x / 1048576 % 8 = ed_np z ∧ ed_own x / 134217728 = ed_twin (r / 2) ∧ ed_own x / 8388608 % 16 = k ∧ ed_own x / 1024 % 1024 = ↑a ∧ ed_own x % 1024 = i
  have t := twin_eq hT hC h.1 hk
  --> t : ed_twin (r / 2) < ed_nodes ∧ ed_twin (ed_twin (r / 2)) = ed_twin (r / 2) ∧ ed_zone (ed_twin (r / 2)) = ed_zone (r / 2) ∧ ed_shape (ed_twin (r / 2)) k = ed_shape (r / 2) k ∧ ed_start (ed_twin (r / 2)) k = ed_start (r / 2) k
  have e := ((hC.1 _ t.1).2.2.1 k hk).2.2
  --> e : if ed_twin (ed_twin (r / 2)) = ed_twin (r / 2) then ed_shape (ed_twin (r / 2)) k = 0 ∨ ed_lost (ed_twin (r / 2)) k = 0 else ed_shape (ed_twin (ed_twin (r / 2))) k = ed_shape (ed_twin (r / 2)) k
  simp [ed_lost, t, h.2, h.shape hT, hS] at e
  --> e : S = 0 ∨ ∀ i < ed_dim (ed_np z), ∀ i_1 < ed_len (ed_np z) S i, ed_own (ed_start (r / 2) k + (ed_off (ed_np z) S i + i_1)) = 1024 * (1024 * (8 * (16 * ed_twin (r / 2) + k) + ed_np z) + i) + i_1
  replace e := hx ▸ e.resolve_left (fun e => by simp [e, ed_len] at hi) a a.2 i hi
  --> e : ed_own x = 1024 * (1024 * (8 * (16 * ed_twin (r / 2) + k) + ed_np z) + ↑a) + i
  have : x < ed_end (r / 2) k := by simpa [← hx, ed_end, ed_size, h.2, h.shape hT, hS] using off_lt a hi
  refine ⟨this, this.trans_le ((start_le hC h.1 (Nat.le_of_lt_succ hk)).2.1.trans (hC.1 _ h.1).2.1), ?_⟩
  --> ⊢ ed_own x / 1048576 % 8 = ed_np z ∧ ed_own x / 134217728 = ed_twin (r / 2) ∧ ed_own x / 8388608 % 16 = k ∧ ed_own x / 1024 % 1024 = ↑a ∧ ed_own x % 1024 = i
  have : ed_dim (ed_np z) ≤ 2 ^ 10 := Nat.pow_le_pow_right two_pos (by omega)
  have := Slot.lt ⟨le_self_add, Nat.add_lt_add_left hi _⟩
  --> this : ed_row (ed_np z) S ↑a + i < ed_dim (ed_np z)
  clear t hx; and_intros <;> omega

theorem stored (s : Sol (ed_np z)) (hT : NumTrie.Facts) (hC : NumCell.Facts) {h} (r : Ref z h l) (hk : k < 16) : s.Has ed_T (slot h k) k l := by
  suffices ∀ B T, (∀ x < 3 * B, T x = ed_T x) → ∀ {h l k}, Ref z h l → k < 16 → ed_end (h / 2) k ≤ B → s.Has T (slot h k) k l from
    this _ _ (by simp) r hk le_rfl
  --> ⊢ ∀ (B : ℕ) (T : ℕ → ℕ), (∀ x < 3 * B, T x = ed_T x) → ∀ {h : ℕ} {l : List ℕ} {k : ℕ}, Ref z h l → k < 16 → ed_end (h / 2) k ≤ B → s.Has T (slot h k) k l
  clear r hk
  intro B
  --> B : ℕ  ⊢ ∀ (T : ℕ → ℕ), …
  induction B using Nat.strong_induction_on with | _ B ih
  --> ih : ∀ m < B, ∀ (T : ℕ → ℕ), (∀ x < 3 * m, T x = ed_T x) → ∀ {h : ℕ} {l : List ℕ} {k : ℕ}, Ref z h l → k < 16 → ed_end (h / 2) k ≤ m → s.Has T (slot h k) k l
  intro T eT h l k r hk hB S hS a b i hi hb
  --> T : ℕ → ℕ;  eT : ∀ x < 3 * B, T x = ed_T x;  hB : ed_end (h / 2) k ≤ B;  S : ℕ
  --> hS : ed_form z (key z l) k = S;  a b : St (ed_np z);  i : ℕ;  hi : i < ed_len (ed_np z) S ↑a
  --> hb : ↑b = ed_row (ed_np z) S ↑a + i
  --> ⊢ Near (load T (slot h k) (ed_off (ed_np z) S ↑a + i)) (↑(boost z (↑a) k) * (s.ser a b k).fn l)
  obtain ⟨hj, tw, hz, sh, st⟩ := twin_eq hT hC r.1 hk
  --> hj : ed_twin (h / 2) < ed_nodes;  tw : ed_twin (ed_twin (h / 2)) = ed_twin (h / 2)
  --> hz : ed_zone (ed_twin (h / 2)) = ed_zone (h / 2)
  --> sh : ed_shape (ed_twin (h / 2)) k = ed_shape (h / 2) k
  --> st : ed_start (ed_twin (h / 2)) k = ed_start (h / 2) k
  obtain ⟨x, hx⟩ : ∃ x, ed_start (h / 2) k + (ed_off (ed_np z) S a + i) = x := ⟨_, rfl⟩
  obtain ⟨x1, x2, o⟩ := (own_eq a hT hC r hk hS hi hx).resolve_right s.eig.lt.not_ge
  --> x1 : x < ed_end (h / 2) k;  x2 : x < ed_cells
  --> o : ed_own x / 1048576 % 8 = ed_np z ∧ ed_own x / 134217728 = ed_twin (h / 2) ∧ ed_own x / 8388608 % 16 = k ∧ ed_own x / 1024 % 1024 = ↑a ∧ ed_own x % 1024 = i
  have eq (c) (hc : c < 3) : ed_T (3 * x + c) = cell (below x) (ed_np z) (ed_twin (h / 2)) k a i c := by
    rw [T_eq, entry]; /-> ⊢ cell (below ((3 * x + c) / 3)) (ed_own ((3 * x + c) / 3) / 1048576 % 8) (ed_own ((3 * x + c) / 3) / 134217728) (ed_own ((3 * x + c) / 3) / 8388608 % 16) (ed_own ((3 * x + c) / 3) / 1024 % 1024) (ed_own ((3 * x + c) / 3) % 1024) ((3 * x + c) % 3) = … -/ simp only [show (3 * x + c) / 3 = x ∧ (3 * x + c) % 3 = c by clear o; omega, o]
  clear o
  rw [r.shape hT, hS, ed_shape, key_node, hz, r.2] at sh
  --> sh : ed_form z (key z (node (ed_twin (h / 2)))) k = S
  have n := At.cell a b ⟨hT, hC, ⟨hj, hk, tw, hz.trans r.2, rfl⟩, fun r k _ => ih x (by omega) (below x) (fun _ e => if_pos e) r k (by omega)⟩ (sh ▸ hi) (sh ▸ hb)
    ((eq 2 (by simp)).symm.trans_ne (X_eq _ ▸ hC.2.1.2 x x2))
  --> n : Near (cell (below x) (ed_np z) (ed_twin (h / 2)) k (↑a) i) (↑(boost z (↑a) k) * (s.ser a b k).fn (node (ed_twin (h / 2))))
  have t (c) (hc : c < 3) := (eT (3 * x + c) (by omega)).trans (eq c hc)
  --> t : ∀ c < 3, T (3 * x + c) = cell (below x) (ed_np z) (ed_twin (h / 2)) k (↑a) i c
  replace n := n.congr (Y := load T (4 * ed_start (h / 2) k) (ed_off (ed_np z) S a + i)) (by simp [load_four, hx, ← t])
  --> n : Near (load T (4 * ed_start (h / 2) k) (ed_off (ed_np z) S ↑a + i)) …
  have g := s.good_ser a b k
  --> g : Skew (s.ser a b k).fn ∧ ∀ (l : List ℕ), (s.ser a b k).fn (List.map cj l) = (starRingEnd ℂ) ((s.ser a b k).fn l)
  rw [r.eq _ g.1, mul_left_comm, slot, ed_flag]; refine .load ?_ h
  --> ⊢ Near (load T (4 * ed_start (h / 2) k + if ed_twin (h / 2) = h / 2 then 0 else 2 + ed_map 2 (h / 2) % 2) (ed_off (ed_np z) S ↑a + i)) (↑(boost z (↑a) k) * (s.ser a b k).fn (node (h / 2)))
  split_ifs with e; /-> e : ed_twin (h / 2) = h / 2  ⊢ Near (load T (4 * ed_start (h / 2) k + 0) (ed_off (ed_np z) S ↑a + i)) … -/ exact e ▸ n |>.congr (by simp [e])
  --> e : ¬ed_twin (h / 2) = h / 2
  --> ⊢ Near (load T (4 * ed_start (h / 2) k + (2 + ed_map 2 (h / 2) % 2)) (ed_off (ed_np z) S ↑a + i)) …
  rw [← add_assoc]; refine (n.twin _).of ?_
  --> ⊢ ↑(boost z (↑a) k) * (s.ser a b k).fn (node (h / 2)) = (-1) ^ ed_map 2 (h / 2) * (starRingEnd ℂ) (↑(boost z (↑a) k) * (s.ser a b k).fn (node (ed_twin (h / 2))))
  rw [show ed_twin _ = _ from (min_choice ..).resolve_left e, map_mul, map_natCast, mul_left_comm]; congr 1
  --> ⊢ (s.ser a b k).fn (node (h / 2)) = (-1) ^ ed_map 2 (h / 2) * (starRingEnd ℂ) ((s.ser a b k).fn (node (ed_map 2 (h / 2) / 2)))
  simpa using congrArg conj ((g.2 _).symm.trans ((ref_map hT (.inr rfl) r.1).eq _ g.1))

end Sol
end
end Hub.ED
end

section -- Hub.ED.MacFast
namespace Hub.ED.N
open Numerics
noncomputable section
def flip (w : ℕ) (t : ℕ) : ℕ := ((if ((t % 2) = 0) then w else (288230376151711744 - w)))
def offset (w : ℕ) (n : ℕ) : ℕ := ((flip (144115188075855872 - ((((w / 2) / n) * 131072) + ((((w / 2) % n) * 131072) / n))) ((w % 2) + 1)))
def normOf (h : ℕ) : ℕ := ((((h / 1073741824) % 16384) * ((h / 1073741824) % 16384)))
def radOf (h : ℕ) : ℕ := (((h / 17592186044416) * (h / 17592186044416)))
def mac (a : ℕ) (b : ℕ) (x : ℕ) (y : ℕ) : ℕ := ((((((a / 536870912) * (b / 536870912)) + ((x / 536870912) * (y / 536870912))) + (((((((a / 536870912) * (b % 536870912)) + ((a % 536870912) * (b / 536870912))) + ((x / 536870912) * (y % 536870912))) + ((x % 536870912) * (y / 536870912))) / 536870912) + 288230376151711744)) - ((((a + b) + x) + y) / 2)))
def fmul (X : ℕ → ℕ) (Y : ℕ → ℕ) (t : ℕ) (c : ℕ) : ℕ := ((mac (X c) (Y 0) (X (1 - c)) (flip (Y 1) ((t + 1) + c))))
def pair (a : ℕ) (b : ℕ) (t : ℕ) (c : ℕ) : ℕ := ((fmul (fun e : ℕ => (ed_F ((2 * a) + e))) (fun e : ℕ => (ed_F ((2 * b) + e))) t c))
def place (h : ℕ) : ℕ := (((h % 1073741824) / 4))
def cross (n : ℕ) (r : ℕ) (h : ℕ) : ℕ := (((((r * (normOf h)) + (n * (radOf h))) / 1048576) + 1))
def dot (g : ℕ) (h : ℕ) (n : ℕ) (c : ℕ) : ℕ := (let d := ((normOf g) * (normOf h)); (if (c = 2) then ((16 * (cross (normOf g) (radOf g) h)) + ((((48 * n) * ((d / 1048576) + 1)) / 1048576) + 2)) else (wmul ((2097152 * d) + ((((g % 2) + (h % 2)) + (c * ((g / 2) % 2))) % 2)) (scale 16 (fun e : ℕ => (ed_sum2 (place g) (place h) ((g / 2) + (h / 2)) c n))) 0)))
end
end Hub.ED.N
end

section -- Hub.ED.Fast
/-! Sums of products in offset binary: `Head.dot`, `Head.triple`, and `Sol.head` for their hypotheses. -/

namespace Hub.ED
noncomputable section
open Finset Numerics N
open scoped ComplexConjugate

def ov (w : ℕ) : ℝ := w / 2 ^ 57 - 1

@[simps] def oc (X : ℕ → ℕ) : ℂ := ⟨ov (X 0), ov (X 1)⟩

@[simps] def cjn (t : ℕ) (z : ℂ) : ℂ := ⟨z.re, (-1) ^ t * z.im⟩

def fast (a : ℕ) : ℂ := oc fun e => ed_F (2 * a + e)

variable {a b c g h t n : ℕ} {X Y : ℕ → ℕ} {v w : ℂ}

theorem cjn_eq : cjn t v = if t % 2 = 0 then v else conj v := by split <;> simp [Complex.ext_iff, sign_ite, *]

theorem norm_cjn : ‖cjn t v‖ = ‖v‖ := by rw [cjn_eq]; /-> ⊢ ‖if t % 2 = 0 then v else (starRingEnd ℂ) v‖ = ‖v‖ -/ split <;> simp

theorem cjn_mul : cjn a (v * cjn (a + b) w / 2) = cjn a v * cjn b w / 2 := by
  simp [Complex.ext_iff, pow_add, sign_ite a]; split; simp; /-> h✝ : ¬a % 2 = 0  ⊢ -((-(v.re * ((-1) ^ b * w.im)) + v.im * w.re) / 2) = (v.re * ((-1) ^ b * w.im) + -(v.im * w.re)) / 2 -/ ring

theorem ov_flip (h : ov a ≤ 1) : ov (N.flip a t) = (-1) ^ t * ov a := by
  unfold ov at *; rw [N.flip, sign_ite]; split; /-> h : ↑a / 2 ^ 57 - 1 ≤ 1;  h✝ : t % 2 = 0  ⊢ ↑a / 2 ^ 57 - 1 = 1 * (↑a / 2 ^ 57 - 1) -/ simp
  --> h : ↑a / 2 ^ 57 - 1 ≤ 1;  h✝ : ¬t % 2 = 0
  --> ⊢ ↑(288230376151711744 - a) / 2 ^ 57 - 1 = -1 * (↑a / 2 ^ 57 - 1)
  rw [Nat.cast_sub (by rify; linarith)]; push_cast; /-> ⊢ (288230376151711744 - ↑a) / 2 ^ 57 - 1 = -1 * (↑a / 2 ^ 57 - 1) -/ ring

theorem ov_mac (h : -2 ≤ ov a * ov b + ov c * ov t) : |(ov a * ov b + ov c * ov t) / 2 - ov (mac a b c t)| ≤ 24 / 2 ^ 60 := by
  have e (a b : ℕ) : ∃ r ≤ 2 ^ 58, a * b = 2 ^ 58 * (a / 536870912 * (b / 536870912)) +
      2 ^ 29 * (a / 536870912 * (b % 536870912) + a % 536870912 * (b / 536870912)) + r :=
    have this (a : ℕ) : a % 536870912 ≤ 2 ^ 29 := by omega
    ⟨_, (Nat.mul_le_mul (this a) (this b)).trans (by simp), by nth_rw 1 [← a.div_add_mod 536870912, ← b.div_add_mod 536870912]; /-> h : -2 ≤ ov a✝ * ov b✝ + ov c * ov t;  this : ∀ (a : ℕ), a % 536870912 ≤ 2 ^ 29  ⊢ (536870912 * (a / 536870912) + a % 536870912) * (536870912 * (b / 536870912) + b % 536870912) = 2 ^ 58 * (a / 536870912 * (b / 536870912)) + 2 ^ 29 * (a / 536870912 * (b % 536870912) + a % 536870912 * (b / 536870912)) + a % 536870912 * (b % 536870912) -/ ring⟩
  obtain ⟨r, r1, r2⟩ := e a b; obtain ⟨s, s1, s2⟩ := e c t
  --> r : ℕ;  r1 : r ≤ 2 ^ 58
  --> r2 : a * b = 2 ^ 58 * (a / 536870912 * (b / 536870912)) + 2 ^ 29 * (a / 536870912 * (b % 536870912) + a % 536870912 * (b / 536870912)) + r
  --> s : ℕ;  s1 : s ≤ 2 ^ 58
  --> s2 : c * t = 2 ^ 58 * (c / 536870912 * (t / 536870912)) + 2 ^ 29 * (c / 536870912 * (t % 536870912) + c % 536870912 * (t / 536870912)) + s
  have k (a b : ℕ) : (a - b : ℕ) = max (a - b : ℝ) 0 := by rcases le_total a b with h | h <;> simp [h]
  have this (x y : ℕ) := And.intro (@div_near x 536870912) (@div_near y 2)
  --> this : ∀ (x y : ℕ), (↑(x / 536870912) ≤ ↑x / ↑536870912 ∧ ↑x / ↑536870912 < ↑(x / 536870912) + 1) ∧ ↑(y / 2) ≤ ↑y / ↑2 ∧ ↑y / ↑2 < ↑(y / 2) + 1
  rw [ov.eq_1 (mac ..), mac, k]; generalize hx : _ + c % _ * (t / _) = x
  --> x : ℕ
  --> hx : a / 536870912 * (b % 536870912) + a % 536870912 * (b / 536870912) + c / 536870912 * (t % 536870912) + c % 536870912 * (t / 536870912) = x
  --> ⊢ |(ov a * ov b + ov c * ov t) / 2 - (max (↑(a / 536870912 * (b / 536870912) + c / 536870912 * (t / 536870912) + (x / 536870912 + 288230376151711744)) - ↑((a + b + c + t) / 2)) 0 / 2 ^ 57 - 1)| ≤ 24 / 2 ^ 60
  specialize this x (a + b + c + t)
  --> this : … ∧ ↑((a + b + c + t) / 2) ≤ ↑(a + b + c + t) / ↑2 ∧ ↑(a + b + c + t) / ↑2 < ↑((a + b + c + t) / 2) + 1
  simp only [← @Nat.cast_inj ℝ, ← @Nat.cast_le ℝ] at r1 r2 s1 s2 hx
  --> r1 : ↑r ≤ ↑(2 ^ 58);  r2 : ↑(a * b) = ↑(… + r);  s1 : ↑s ≤ ↑(2 ^ 58);  s2 : ↑(c * t) = ↑(… + s)
  --> hx : ↑(… + c % 536870912 * (t / 536870912)) = ↑x
  unfold ov at *; push_cast at *
  --> h : -2 ≤ (↑a / 2 ^ 57 - 1) * (↑b / 2 ^ 57 - 1) + (↑c / 2 ^ 57 - 1) * (↑t / 2 ^ 57 - 1)
  --> e : ∀ (a b : ℕ), ∃ r ≤ 288230376151711744, a * b = 288230376151711744 * (a / 536870912 * (b / 536870912)) + 536870912 * … + r
  --> r1 : ↑r ≤ 288230376151711744;  s1 : ↑s ≤ 288230376151711744
  --> this : (↑(x / 536870912) ≤ ↑x / 536870912 ∧ ↑x / 536870912 < ↑(x / 536870912) + 1) ∧ ↑((a + b + c + t) / 2) ≤ (↑a + ↑b + ↑c + ↑t) / 2 ∧ (↑a + ↑b + ↑c + ↑t) / 2 < ↑((a + b + c + t) / 2) + 1
  --> r2 : ↑a * ↑b = 288230376151711744 * (↑(a / 536870912) * ↑(b / 536870912)) + 536870912 * (↑(a / 536870912) * ↑(b % 536870912) + ↑(a % 536870912) * ↑(b / 536870912)) + ↑r
  --> s2 : ↑c * ↑t = 288230376151711744 * (↑(c / 536870912) * ↑(t / 536870912)) + 536870912 * (↑(c / 536870912) * ↑(t % 536870912) + ↑(c % 536870912) * ↑(t / 536870912)) + ↑s
  --> hx : ↑(a / 536870912) * ↑(b % 536870912) + ↑(a % 536870912) * ↑(b / 536870912) + ↑(c / 536870912) * ↑(t % 536870912) + ↑(c % 536870912) * ↑(t / 536870912) = ↑x
  --> ⊢ |((↑a / 2 ^ 57 - 1) * (↑b / 2 ^ 57 - 1) + (↑c / 2 ^ 57 - 1) * (↑t / 2 ^ 57 - 1)) / 2 - (max (↑(a / 536870912) * ↑(b / 536870912) + ↑(c / 536870912) * ↑(t / 536870912) + (↑(x / 536870912) + 288230376151711744) - ↑((a + b + c + t) / 2)) 0 / 2 ^ 57 - 1)| ≤ 24 / 2 ^ 60
  rw [abs_le, max_def]; split <;> constructor <;> linarith [r.cast_nonneg (α := ℝ), s.cast_nonneg (α := ℝ)]

theorem oc_fmul (h : ‖oc X‖ ≤ 1) (k : ‖oc Y‖ ≤ 1) (t : ℕ) : Box (oc X * cjn t (oc Y) / 2 - oc (fmul X Y t)) 24 := by
  have n := norm_mul_le_of_le h ((norm_cjn (t := t)).trans_le k)
  --> n : ‖oc X * cjn t (oc Y)‖ ≤ 1 * 1
  have f := (@ov_flip (Y 1) · ((Complex.im_le_norm _).trans k))
  --> f : ∀ (x : ℕ), ov (N.flip (Y 1) x) = (-1) ^ x * ov (Y 1)
  have e {a b c d r} (h : |r| ≤ 1 * 1) (e : ov a * ov b + ov c * ov d = r) : |r / 2 - ov (mac a b c d)| ≤ 24 / 2 ^ 60 :=
    e ▸ ov_mac (by linarith [abs_le.1 h])
  simpa [Box, fmul] using And.intro (@e (X 0) (Y 0) (X 1) (N.flip (Y 1) (t + 1)) _ ((Complex.abs_re_le_norm _).trans n) (by simp [f]; /-> ⊢ ov (X 0) * ov (Y 0) + ov (X 1) * ((-1) ^ (t + 1) * ov (Y 1)) = ov (X 0) * ov (Y 0) - ov (X 1) * ((-1) ^ t * ov (Y 1)) -/ ring))
    (@e (X 1) (Y 0) (X 0) (N.flip (Y 1) (t + 2)) _ ((Complex.abs_im_le_norm _).trans n) (by simp [f]; /-> ⊢ ov (X 1) * ov (Y 0) + ov (X 0) * ((-1) ^ (t + 2) * ov (Y 1)) = ov (X 0) * ((-1) ^ t * ov (Y 1)) + ov (X 1) * ov (Y 0) -/ ring))

theorem ov_offset (h : |val a| ≤ n / 2 ^ 20) (n0 : 0 < n) :
    n / 2 ^ 20 * |ov (offset a n)| ≤ |val a| ∧ |val a - n / 2 ^ 20 * ov (offset a n)| ≤ (n / 131072 + 1 : ℕ) / (2 ^ 60 : ℝ) := by
  have this (a k : ℕ) : a / n * k + a % n * k / n = k * a / n := by
    rw [← Nat.mul_add_div n0, ← mul_assoc, ← add_mul, Nat.div_add_mod, mul_comm]
  have e := @div_near (131072 * (a / 2)) n
  --> e : ↑(131072 * (a / 2) / n) ≤ ↑(131072 * (a / 2)) / ↑n ∧ ↑(131072 * (a / 2)) / ↑n < ↑(131072 * (a / 2) / n) + 1
  rw [offset, this]; generalize _ / n = q at e ⊢
  --> q : ℕ;  e : ↑q ≤ ↑(131072 * (a / 2)) / ↑n ∧ ↑(131072 * (a / 2)) / ↑n < ↑q + 1
  --> ⊢ ↑n / 2 ^ 20 * |ov (N.flip (144115188075855872 - q) (a % 2 + 1))| ≤ |val a| ∧ |val a - ↑n / 2 ^ 20 * ov (N.flip (144115188075855872 - q) (a % 2 + 1))| ≤ ↑(n / 131072 + 1) / 2 ^ 60
  replace n0 : (0 : ℝ) < n := by simpa
  rw [le_div_iff₀ n0, div_lt_iff₀ n0] at e; rw [abs_val] at h ⊢; push_cast at e
  --> h : ↑(a / 2) / 2 ^ 60 ≤ ↑n / 2 ^ 20
  --> e : ↑q * ↑n ≤ 131072 * ↑(a / 2) ∧ 131072 * ↑(a / 2) < (↑q + 1) * ↑n  ⊢ … ≤ ↑(a / 2) / 2 ^ 60 ∧ …
  have k : ov (144115188075855872 - q) = -(q / 2 ^ 57) := by rw [ov, Nat.cast_sub (by rify; nlinarith)]; push_cast; /-> ⊢ (144115188075855872 - ↑q) / 2 ^ 57 - 1 = -(↑q / 2 ^ 57) -/ ring
  rw [ov_flip (by linarith [q.cast_nonneg (α := ℝ)]), k, pow_succ (-1), ← neg_one_pow_eq_pow_mod_two, val]
  --> ⊢ ↑n / 2 ^ 20 * |(-1) ^ a * -1 * -(↑q / 2 ^ 57)| ≤ ↑(a / 2) / 2 ^ 60 ∧ |(-1) ^ a * ↑(a / 2) / 2 ^ 60 - ↑n / 2 ^ 20 * ((-1) ^ a * -1 * -(↑q / 2 ^ 57))| ≤ ↑(n / 131072 + 1) / 2 ^ 60
  refine ⟨by rw [abs_mul, abs_mul, abs_neg_one_pow]; simp [abs_div]; linarith, ?_⟩
  --> ⊢ |(-1) ^ a * ↑(a / 2) / 2 ^ 60 - ↑n / 2 ^ 20 * ((-1) ^ a * -1 * -(↑q / 2 ^ 57))| ≤ ↑(n / 131072 + 1) / 2 ^ 60
  have := @div_near n 131072
  --> this : ↑(n / 131072) ≤ ↑n / ↑131072 ∧ ↑n / ↑131072 < ↑(n / 131072) + 1
  rw [abs_le, sign_ite]; push_cast at this ⊢; /-> this : ↑(n / 131072) ≤ ↑n / 131072 ∧ ↑n / 131072 < ↑(n / 131072) + 1  ⊢ -((↑(n / 131072) + 1) / 2 ^ 60) ≤ (if a % 2 = 0 then 1 else -1) * ↑(a / 2) / 2 ^ 60 - ↑n / 2 ^ 20 * ((if a % 2 = 0 then 1 else -1) * -1 * -(↑q / 2 ^ 57)) ∧ (if a % 2 = 0 then 1 else -1) * ↑(a / 2) / 2 ^ 60 - ↑n / 2 ^ 20 * ((if a % 2 = 0 then 1 else -1) * -1 * -(↑q / 2 ^ 57)) ≤ (↑(n / 131072) + 1) / 2 ^ 60 -/ split <;> constructor <;> linarith

theorem val_halves (S : ℕ → ℕ → ℕ) (f : ℕ → ℕ) (h : ∀ o k, o + k ≤ n → S o k = if k < 64 then enc (∑ i ∈ range k, f (o + i)) (144115188075855872 * k)
    else ed_join 0 (S o (k / 4 * 2)) (S (o + k / 4 * 2) (k - k / 4 * 2))) : val (S 0 n) = ∑ i ∈ range n, ov (f i) / 8 := by
  suffices ∀ k o, o + k ≤ n → val (S o k) = ∑ i ∈ range k, ov (f (o + i)) / 8 by simpa using this n 0
  intro k
  --> k : ℕ  ⊢ ∀ (o : ℕ), o + k ≤ n → val (S o k) = ∑ i ∈ range k, ov (f (o + i)) / 8
  induction k using Nat.strong_induction_on with | _ k ih
  --> ih : ∀ m < k, ∀ (o : ℕ), o + m ≤ n → val (S o m) = ∑ i ∈ range m, ov (f (o + i)) / 8
  intro o e
  --> o : ℕ;  e : o + k ≤ n
  rw [h o k e]; split
  --> h✝ : k < 64
  --> ⊢ val (enc (∑ i ∈ range k, f (o + i)) (144115188075855872 * k)) = ∑ i ∈ range k, ov (f (o + i)) / 8
  · simp [val_enc, ov, ← sum_div]; /-> ⊢ (∑ x ∈ range k, ↑(f (o + x)) - 144115188075855872 * ↑k) / 2 ^ 60 = ((∑ i ∈ range k, ↑(f (o + i))) / 2 ^ 57 - ↑k) / 8 -/ ring
  --> h✝ : ¬k < 64
  --> ⊢ val (ed_join 0 (S o (k / 4 * 2)) (S (o + k / 4 * 2) (k - k / 4 * 2))) = ∑ i ∈ range k, ov (f (o + i)) / 8
  conv_rhs => rw [show k = k / 4 * 2 + (k - k / 4 * 2) by omega, sum_range_add]
  --> ⊢ … = ∑ x ∈ range (k / 4 * 2), ov (f (o + x)) / 8 + ∑ x ∈ range (k - k / 4 * 2), ov (f (o + (k / 4 * 2 + x))) / 8
  rw [val_join (by simp), ih, ih] <;> first | omega | simp only [add_assoc]

theorem pair_eq : ed_pair = fun a b => fmul (fun e => ed_F (2 * a + e)) fun e => ed_F (2 * b + e) := by delta ed_pair fmul mac N.flip; rfl

theorem pairs_eq (h : a + 2 * n ≤ 2 ^ 28 ∧ b + 2 * n ≤ 2 ^ 28 ∧ c < 2 ∧ 0 < n) : ed_pairs a b t c n = ∑ i ∈ range (2 * n), ed_pair (a + i) (b + i) t c := by
  have e (a b n : ℕ) : ed_pairs a b t c n = (fun x y s e => ed_pair x y s e + ed_pair (x + 1) (y + 1) s e + if 1 < n then ed_pairs (x + 2) (y + 2) t c (n - 1) else 0)
    (a % 268435456) (b % 268435456) (t % 2) (c % 2) := by rw [ed_pairs]; delta ed_pair; rfl
  have p (a b : ℕ) : ed_pair a b (t % 2) c = ed_pair a b t c := by simp only [pair_eq, fmul, N.flip, add_assoc, Nat.mod_add_mod]
  induction n generalizing a b with
  --> h : a + 2 * 0 ≤ 2 ^ 28 ∧ b + 2 * 0 ≤ 2 ^ 28 ∧ c < 2 ∧ 0 < 0
  --> ⊢ ed_pairs a b t c 0 = ∑ i ∈ range (2 * 0), ed_pair (a + i) (b + i) t c
  | zero => omega
  | succ n ih =>
    --> ih : ∀ {a b : ℕ}, a + 2 * n ≤ 2 ^ 28 ∧ b + 2 * n ≤ 2 ^ 28 ∧ c < 2 ∧ 0 < n → ed_pairs a b t c n = ∑ i ∈ range (2 * n), ed_pair (a + i) (b + i) t c
    --> h : a + 2 * (n + 1) ≤ 2 ^ 28 ∧ b + 2 * (n + 1) ≤ 2 ^ 28 ∧ c < 2 ∧ 0 < n + 1
    --> ⊢ ed_pairs a b t c (n + 1) = ∑ i ∈ range (2 * (n + 1)), ed_pair (a + i) (b + i) t c
    rw [e, Nat.mod_eq_of_lt (by omega), Nat.mod_eq_of_lt (by omega), Nat.mod_eq_of_lt h.2.2.1, Nat.mul_succ, add_comm _ 2, sum_range_add]
    --> ⊢ (fun x y s e => ed_pair x y s e + ed_pair (x + 1) (y + 1) s e + if 1 < n + 1 then ed_pairs (x + 2) (y + 2) t c (n + 1 - 1) else 0) a b (t % 2) c = ∑ x ∈ range 2, ed_pair (a + x) (b + x) t c + ∑ x ∈ range (2 * n), ed_pair (a + (2 + x)) (b + (2 + x)) t c
    refine congrArg₂ _ (by simp [sum_range_succ, p]) ?_
    --> ⊢ (if 1 < n + 1 then ed_pairs (a + 2) (b + 2) t c (n + 1 - 1) else 0) = …
    split; /-> h✝ : 1 < n + 1  ⊢ ed_pairs (a + 2) (b + 2) t c (n + 1 - 1) = ∑ x ∈ range (2 * n), ed_pair (a + (2 + x)) (b + (2 + x)) t c -/ exacts [(ih (by omega)).trans (by simp only [add_assoc]), by rw [show n = 0 by omega]; /-> h✝ : ¬1 < n + 1  ⊢ 0 = ∑ x ∈ range (2 * 0), ed_pair (a + (2 + x)) (b + (2 + x)) t c -/ rfl]

theorem val_sum2 (h : a + n ≤ 2 ^ 28 ∧ b + n ≤ 2 ^ 28) (hc : c < 2) : val (ed_sum2 a b t c n) = ∑ i ∈ range n, ov (ed_pair (a + i) (b + i) t c) / 8 :=
  val_halves (fun o => ed_sum2 (a + o) (b + o) t c) _ fun o k e => by
    --> ⊢ ed_sum2 (a + o) (b + o) t c k = if k < 64 then enc (∑ i ∈ range k, ed_pair (a + (o + i)) (b + (o + i)) t c) (144115188075855872 * k) else ed_join 0 (ed_sum2 (a + o) (b + o) t c (k / 4 * 2)) (ed_sum2 (a + (o + k / 4 * 2)) (b + (o + k / 4 * 2)) t c (k - k / 4 * 2))
    rw [ed_sum2]; simp only [← add_assoc]; refine if_congr .rfl (congrArg (enc · _) ?_) rfl
    --> ⊢ ((if k < 2 then 0 else ed_pairs (a + o) (b + o) t c (k / 2)) + if k % 2 = 0 then 0 else ed_pair (a + o + (k - 1)) (b + o + (k - 1)) t c) = ∑ x ∈ range k, ed_pair (a + o + x) (b + o + x) t c
    rw [show ite (k < 2) _ _ = ∑ i ∈ range (2 * (k / 2)), ed_pair (a + o + i) (b + o + i) t c by
      split; /-> h✝ : k < 2  ⊢ 0 = ∑ i ∈ range (2 * (k / 2)), ed_pair (a + o + i) (b + o + i) t c -/ exacts [by rw [Nat.div_eq_of_lt ‹_›]; rfl, pairs_eq (by omega)]]
    --> ⊢ (∑ i ∈ range (2 * (k / 2)), ed_pair (a + o + i) (b + o + i) t c + …) = …
    split; /-> h✝ : k % 2 = 0  ⊢ ∑ i ∈ range (2 * (k / 2)), ed_pair (a + o + i) (b + o + i) t c + 0 = ∑ x ∈ range k, ed_pair (a + o + x) (b + o + x) t c -/ exacts [by rw [add_zero]; congr 2; omega, by rw [show k - 1 = 2 * (k / 2) by omega, ← sum_range_succ]; congr 2; /-> h✝ : ¬k % 2 = 0  ⊢ 2 * (k / 2) + 1 = k -/ omega]

theorem three_eq (l o s : ℕ) (h : c < 2) : ed_three a b l o s t c = fmul (ed_pair a b s) (fun e => ed_F (2 * (l + ed_col o / 1024) + e)) t c := by
  let B (a : ℕ) := ball (ed_F (2 * a)) (ed_F (2 * a + 1)) 0
  trans (fun F : ℕ → ℕ => if c = 0 then F 0 else F 1) (fmul (fmul (B a) (B b) s) (B (l + ed_col o / 1024)) t)
  --> ⊢ ed_three a b l o s t c = (fun F => if c = 0 then F 0 else F 1) (fmul (fmul (B a) (B b) s) (B (l + ed_col o / 1024)) t)
  · unfold B; delta ed_three fmul mac N.flip ball; rfl
  --> ⊢ (fun F => if c = 0 then F 0 else F 1) (fmul (fmul (B a) (B b) s) (B (l + ed_col o / 1024)) t) = …
  interval_cases c <;> simp [pair_eq, fmul, B, ball]

variable {ι : Type} [Fintype ι] {x y : ι → ℕ} {A B C : ι → ℂ} {r s : ℝ}

def L2 (A : ι → ℂ) (r : ℝ) : Prop := √(∑ i, ‖A i‖ ^ 2) ≤ r

theorem L2.le (h : L2 A r) (i : ι) : ‖A i‖ ≤ r :=
  (Real.le_sqrt_of_sq_le (single_le_sum (f := (‖A ·‖ ^ 2)) (by simp) (mem_univ i))).trans h

theorem L2.mul (h : L2 A r) (k : L2 B s) : ∑ i, ‖A i‖ * ‖B i‖ ≤ r * s :=
  (Real.sum_mul_le_sqrt_mul_sqrt ..).trans (mul_le_mul h k (by simp) (le_trans (by simp) h))

def approx (g o : ℕ) : ℂ := normOf g / 2 ^ 20 * (-1) ^ g * cjn (g / 2) (fast (place g + o))

structure Head (g : ℕ) (x : ι → ℕ) (A : ι → ℂ) : Prop where
  lt : ∀ i, place g + x i < 2 ^ 28
  one : L2 (fun i => fast (place g + x i)) 1
  norm : L2 A (normOf g / 2 ^ 20)
  rad : L2 (fun i => A i - approx g (x i)) (radOf g / 2 ^ 56)

theorem cross_ge (n r h : ℕ) : (r * normOf h + n * radOf h) / 2 ^ 20 ≤ (cross n r h : ℝ) := mod_cast (div_near _).2.le

theorem Head.mul (a : Head g x A) (b : Head h y B) : ∑ i, ‖approx g (x i) * approx h (y i)‖ ≤ normOf g * normOf h / 2 ^ 40 ∧
    ∑ i, ‖A i * B i - approx g (x i) * approx h (y i)‖ ≤ cross (normOf g) (radOf g) h / 2 ^ 56 := by
  have e (g o : ℕ) : ‖approx g o‖ = normOf g / 2 ^ 20 * ‖fast (place g + o)‖ := by simp [approx, norm_cjn]
  constructor
  --> ⊢ ∑ i, ‖approx g (x i) * approx h (y i)‖ ≤ ↑(normOf g) * ↑(normOf h) / 2 ^ 40
  · simp only [norm_mul, e, mul_mul_mul_comm _ ‖fast _‖, ← mul_sum]; grw [a.one.mul b.one]; /-> ⊢ ↑(normOf g) / 2 ^ 20 * (↑(normOf h) / 2 ^ 20) * (1 * 1) ≤ ↑(normOf g) * ↑(normOf h) / 2 ^ 40 -/ linarith
  --> ⊢ ∑ i, ‖A i * B i - approx g (x i) * approx h (y i)‖ ≤ ↑(cross (normOf g) (radOf g) h) / 2 ^ 56
  have k (a b x y : ℂ) : ‖a * b - x * y‖ ≤ ‖a - x‖ * ‖b‖ + ‖x‖ * ‖b - y‖ := by grw [← norm_mul, ← norm_mul, ← norm_add_le]; ring_nf; /-> ⊢ ‖a * b - x * y‖ ≤ ‖a * b - x * y‖ -/ rfl
  grw [sum_le_sum fun _ _ => k .., ← cross_ge]; simp only [sum_add_distrib, e, mul_assoc, ← mul_sum]
  --> ⊢ ∑ x_1, ‖A x_1 - approx g (x x_1)‖ * ‖B x_1‖ + ↑(normOf g) / 2 ^ 20 * ∑ i, ‖fast (place g + x i)‖ * ‖B i - approx h (y i)‖ ≤ (↑(radOf g) * ↑(normOf h) + ↑(normOf g) * ↑(radOf h)) / 2 ^ 20 / 2 ^ 56
  grw [a.rad.mul b.norm, a.one.mul b.rad]; /-> ⊢ ↑(radOf g) / 2 ^ 56 * (↑(normOf h) / 2 ^ 20) + ↑(normOf g) / 2 ^ 20 * (1 * (↑(radOf h) / 2 ^ 56)) ≤ … -/ linarith

theorem Head.mul3 {l} {z : ι → ℕ} (a : Head g x A) (b : Head h y B) (k : ∀ i, Head l (fun _ : Unit => z i) fun _ => C i) :
    ∑ i, ‖A i * B i * C i - approx g (x i) * approx h (y i) * approx l (z i)‖ ≤
      cross (normOf g * normOf h / 1048576 + 1) (cross (normOf g) (radOf g) h) l / 2 ^ 56 := by
  have this (i a x) : ‖a * C i - x * approx l (z i)‖ ≤ ‖a - x‖ * (normOf l / 2 ^ 20) + ‖x‖ * (radOf l / 2 ^ 56) := by
    grw [← (k i).norm.le (), ← (k i).rad.le (), ← norm_mul, ← norm_mul, ← norm_add_le]; ring_nf; /-> ⊢ ‖a * C i - x * approx l (z i)‖ ≤ ‖a * C i - x * approx l (z i)‖ -/ rfl
  grw [sum_le_sum fun _ _ => this .., ← cross_ge, sum_add_distrib, ← sum_mul, ← sum_mul, (a.mul b).1, (a.mul b).2, Nat.cast_succ (_ / _), ← (div_near _).2]
  --> ⊢ ↑(cross (normOf g) (radOf g) h) / 2 ^ 56 * (↑(normOf l) / 2 ^ 20) + ↑(normOf g) * ↑(normOf h) / 2 ^ 40 * (↑(radOf l) / 2 ^ 56) ≤ (↑(cross (normOf g) (radOf g) h) * ↑(normOf l) + ↑(normOf g * normOf h) / ↑1048576 * ↑(radOf l)) / 2 ^ 20 / 2 ^ 56
  push_cast; /-> ⊢ … ≤ (… + ↑(normOf g) * ↑(normOf h) / 1048576 * ↑(radOf l)) / 2 ^ 20 / 2 ^ 56 -/ linarith

theorem near_sum (e : ι ≃ Fin n) {S : ℕ → ℕ} (f : ℕ → ℕ → ℕ) {r K : ℕ} (D : ℕ) (hD : a = 2 * D) {ρ : ℝ}
    (hS : ∀ c < 2, val (S c) = ∑ i ∈ range n, ov (f i c) / 8) (hf : ∀ i, Box (B i - oc (f (e i))) ρ) (hA : ∑ i, ‖A i - C i‖ ≤ s / 2 ^ 56)
    (hC : ∀ i, C i = D / 2 ^ 63 * K * (-1) ^ t * cjn g (B i)) (hr : 16 * s + D / 2 ^ 63 * K * (n * ρ) + 1 ≤ r) :
    Near (fun c => if c = 2 then r else wmul (a + (t + c * (g % 2)) % 2) (scale K fun _ => S c) 0) (∑ i, A i) := by
  have b : Box (∑ i, (B i - oc (f (e i)))) (∑ i : ι, ρ) := sum_hom_rel (by simp [Box]) fun i _ _ => (hf i).add
  have k {z r} (h : Box z r) : Box (cjn g z) r := by simpa [Box] using h
  rw [sum_sub_distrib, e.sum_comp (oc <| f ·), show ∑ i : Fin n, oc (f i) = 8 * mid S by
    simp [Complex.ext_iff, hS, ← sum_div, mul_div_cancel₀, sum_range]] at b
  --> b : Box (∑ x, B x - 8 * mid S) (∑ i, ρ)
  generalize hX : (fun c => ite (c = 2) r _) = X
  --> X : ℕ → ℕ
  --> hX : (fun c => if c = 2 then r else wmul (a + (t + c * (g % 2)) % 2) (scale K fun x => S c) 0) = X
  --> ⊢ Near X (∑ i, A i)
  refine ⟨(((Box.norm (r := 16 * s) ((norm_sum_le ..).trans (hA.trans (by linarith)))).add ((k b).smul (D / 2 ^ 63 * K * (-1) ^ t))).add
    (w := (D / 2 ^ 60 * K * (-1) ^ t : ℝ) • cjn g (mid S) - mid X) (s := 1) ?_).of ?_ (by simpa [← hX, abs_div, Fintype.card_congr e])⟩
  --> ⊢ Box ((↑D / 2 ^ 60 * ↑K * (-1) ^ t) • cjn g (mid S) - mid X) 1
  · subst hX
    --> ⊢ Box (… - mid fun c => if c = 2 then r else wmul (a + (t + c * (g % 2)) % 2) (scale K fun x => S c) 0) 1
    constructor <;> refine le_trans (congrArg (|· - _|) ?_).le (wmul_near (t := 0) nofun) <;> rw [val_of _ D (congrArg (· + _) hD)] <;>
      simp [-Complex.real_smul, Complex.smul_re, Complex.smul_im, scale, val_scale, pow_add (-1 : ℝ), ← neg_one_pow_eq_pow_mod_two] <;> ring
  --> ⊢ ∑ i, A i - mid X = ∑ i, (A i - C i) + (↑D / 2 ^ 63 * ↑K * (-1) ^ t) • cjn g (∑ x, B x - 8 * mid S) + ((↑D / 2 ^ 60 * ↑K * (-1) ^ t) • cjn g (mid S) - mid X)
  simp only [hC, cjn_eq]; /-> ⊢ ∑ i, A i - mid X = (∑ x, (A x - ↑D / 2 ^ 63 * ↑K * (-1) ^ t * if g % 2 = 0 then B x else (starRingEnd ℂ) (B x)) + (↑D / 2 ^ 63 * ↑K * (-1) ^ t) • if g % 2 = 0 then ∑ x, B x - 8 * mid S else (starRingEnd ℂ) (∑ x, B x - 8 * mid S)) + (((↑D / 2 ^ 60 * ↑K * (-1) ^ t) • if g % 2 = 0 then mid S else (starRingEnd ℂ) (mid S)) - mid X) -/ split <;> simp [← mul_sum, map_ofNat] <;> ring

theorem Head.dot (e : ι ≃ Fin n) (a : Head g (e ·) A) (b : Head h (e ·) B) : Near (dot g h n) (∑ i, A i * B i) := by
  have this {g A} (a : Head g (e ·) A) : place g + n ≤ 2 ^ 28 := by
    cases n; /-> e : ι ≃ Fin 0  ⊢ place g + 0 ≤ 2 ^ 28 -/ exacts [by unfold place; omega, by simpa using! a.lt (e.symm (.last _))]
  unfold N.dot; dsimp only
  --> ⊢ Near (fun c => if c = 2 then 16 * cross (normOf g) (radOf g) h + (48 * n * (normOf g * normOf h / 1048576 + 1) / 1048576 + 2) else wmul (2097152 * (normOf g * normOf h) + (g % 2 + h % 2 + c * (g / 2 % 2)) % 2) (scale 16 fun e => ed_sum2 (place g) (place h) (g / 2 + h / 2) c n) 0) (∑ i, A i * B i)
  refine near_sum e (fun i => ed_pair (place g + i) (place h + i) (g / 2 + h / 2)) (2 ^ 20 * (normOf g * normOf h)) (by ring) (fun _ => val_sum2 ⟨this a, this b⟩)
    (fun i => (oc_fmul (a.one.le i) (b.one.le i) (g / 2 + h / 2)).of (congrArg (_ - oc ·) (by rw [pair_eq])) le_rfl) (a.mul b).2 (fun i => ?_) ?_
  --> i : ι
  --> ⊢ approx g ↑(e i) * approx h ↑(e i) = ↑(2 ^ 20 * (normOf g * normOf h)) / 2 ^ 63 * ↑16 * (-1) ^ (g % 2 + h % 2) * cjn (g / 2) ((oc fun e_1 => ed_F (2 * (place g + ↑(e i)) + e_1)) * cjn (g / 2 + h / 2) (oc fun e_1 => ed_F (2 * (place h + ↑(e i)) + e_1)) / 2)
  · simp [cjn_mul, approx, fast, pow_add (-1 : ℂ), ← neg_one_pow_eq_pow_mod_two]; /-> ⊢ ↑(normOf g) / 2 ^ 20 * (-1) ^ g * cjn (g / 2) … * (↑(normOf h) / 2 ^ 20 * (-1) ^ h * cjn (h / 2) …) = 1048576 * (↑(normOf g) * ↑(normOf h)) / 2 ^ 63 * 16 * ((-1) ^ g * (-1) ^ h) * (cjn (g / 2) (oc fun e_1 => ed_F (2 * (place g + ↑(e i)) + e_1)) * cjn (h / 2) (oc fun e_1 => ed_F (2 * (place h + ↑(e i)) + e_1)) / 2) -/ ring
  --> ⊢ 16 * ↑(cross (normOf g) (radOf g) h) + ↑(2 ^ 20 * (normOf g * normOf h)) / 2 ^ 63 * ↑16 * (↑n * 24) + 1 ≤ ↑(16 * cross (normOf g) (radOf g) h + …)
  have := (@div_near (48 * n * (normOf g * normOf h / 1048576 + 1)) 1048576).2.le
  --> this : ↑(48 * n * (normOf g * normOf h / 1048576 + 1)) / ↑1048576 ≤ ↑(48 * n * (normOf g * normOf h / 1048576 + 1) / 1048576) + 1
  push_cast at *; nth_grw 1 [← (div_near _).2] at this; push_cast at this; /-> this✝ : ∀ {g : ℕ} {A : ι → ℂ}, Head g (fun x => ↑(e x)) A → place g + n ≤ 268435456;  this : 48 * ↑n * (↑(normOf g) * ↑(normOf h) / 1048576) / 1048576 ≤ …  ⊢ … + 1048576 * (↑(normOf g) * ↑(normOf h)) / 2 ^ 63 * 16 * (↑n * 24) + 1 ≤ 16 * ↑(cross (normOf g) (radOf g) h) + (↑(… / 1048576) + 2) -/ linarith

theorem Head.triple {m S l} (e : ι ≃ Fin (ed_off m S (ed_dim m))) (a : Head g (e ·) A) (b : Head h (e ·) B)
    (k : ∀ i, Head l (fun _ : Unit => ed_col (ed_at (400 * m + S) + e i) / 1024) fun _ => C i) :
    Near (ed_triple g h l m S) (∑ i, A i * B i * C i) := by
  have : ed_triple g h l m S = fun c => letI d := normOf g * normOf h; letI n := ed_off m S (ed_dim m)
      if c = 2 then 16 * cross (d / 1048576 + 1) (cross (normOf g) (radOf g) h) l + (192 * n * (d * normOf l / 1099511627776 + 1) / 1048576 + 2)
      else wmul (2 * (d * normOf l) + (g % 2 + h % 2 + l % 2 + c * (g / 2 % 2)) % 2)
        (scale 32 fun _ => ed_sum3 (place g) (place h) (place l) (ed_at (400 * m + S)) (g / 2 + h / 2) (g / 2 + l / 2) c n) 0 := by
    delta ed_triple cross normOf radOf wmul scale place high; rfl
  rw [this]; clear this
  generalize ed_at _ = o, ed_off m S _ = n at *
  --> o n : ℕ;  e : ι ≃ Fin n;  k : ∀ (i : ι), Head l (fun x => ed_col (o + ↑(e i)) / 1024) fun x => C i
  --> ⊢ Near (fun c => if c = 2 then 16 * cross (normOf g * normOf h / 1048576 + 1) (cross (normOf g) (radOf g) h) l + (192 * n * (normOf g * normOf h * normOf l / 1099511627776 + 1) / 1048576 + 2) else wmul (2 * (normOf g * normOf h * normOf l) + (g % 2 + h % 2 + l % 2 + c * (g / 2 % 2)) % 2) (scale 32 fun x => ed_sum3 (place g) (place h) (place l) o (g / 2 + h / 2) (g / 2 + l / 2) c n) 0) (∑ i, A i * B i * C i)
  refine near_sum e (fun i => fmul (ed_pair (place g + i) (place h + i) (g / 2 + h / 2)) (fun e => ed_F (2 * (place l + ed_col (o + i) / 1024) + e)) (g / 2 + l / 2))
    _ rfl (ρ := 48) (s := cross (normOf g * normOf h / 1048576 + 1) (cross (normOf g) (radOf g) h) l)
    (B := fun i => fast (place g + e i) * cjn (g / 2 + h / 2) (fast (place h + e i)) / 2 * cjn (g / 2 + l / 2) (fast (place l + ed_col (o + e i) / 1024)) / 2)
    (C := fun i => approx g (e i) * approx h (e i) * approx l (ed_col (o + e i) / 1024))
    (fun c hc => val_halves (fun i => ed_sum3 (_ + i) (_ + i) _ (o + i) _ _ c) _ fun _ _ _ => ?_) (fun i => ?_) ?_ (fun i => ?_) ?_
  --> c : ℕ;  hc : c < 2;  x✝ : x✝² + x✝¹ ≤ n  ⊢ (long)
  · rw [ed_sum3]; simp only [three_eq _ _ _ hc, add_assoc]; rfl
  --> i : ι
  --> ⊢ Box (fast (place g + ↑(e i)) * cjn (g / 2 + h / 2) (fast (place h + ↑(e i))) / 2 * cjn (g / 2 + l / 2) (fast (place l + ed_col (o + ↑(e i)) / 1024)) / 2 - oc (fmul (ed_pair (place g + ↑(e i)) (place h + ↑(e i)) (g / 2 + h / 2)) (fun e_1 => ed_F (2 * (place l + ed_col (o + ↑(e i)) / 1024) + e_1)) (g / 2 + l / 2))) 48
  · have p := oc_fmul (a.one.le i) (b.one.le i) (g / 2 + h / 2)
    --> p : Box ((oc fun e_1 => ed_F (2 * (place g + ↑(e i)) + e_1)) * cjn (g / 2 + h / 2) (oc fun e_1 => ed_F (2 * (place h + ↑(e i)) + e_1)) / 2 - oc (fmul (fun e_1 => ed_F (2 * (place g + ↑(e i)) + e_1)) (fun e_1 => ed_F (2 * (place h + ↑(e i)) + e_1)) (g / 2 + h / 2))) 24
    have q := (k i).one.le ()
    --> q : ‖fast (place l + ed_col (o + ↑(e i)) / 1024)‖ ≤ 1
    rw [pair_eq]
    --> ⊢ Box (… - oc (fmul ((fun a b => fmul (fun e => ed_F (2 * a + e)) fun e => ed_F (2 * b + e)) (place g + ↑(e i)) (place h + ↑(e i)) (g / 2 + h / 2)) … (g / 2 + l / 2))) 48
    refine ((p.mul (cjn (g / 2 + l / 2) (fast (place l + ed_col (o + e i) / 1024)) / 2)).add (oc_fmul ((norm_le_insert ..).trans
      ((add_le_add le_rfl p.norm_le).trans ?_)) q (g / 2 + l / 2))).of (by unfold fast; ring) ?_
    --> ⊢ ‖(oc fun e_1 => ed_F (2 * (place g + ↑(e i)) + e_1)) * cjn (g / 2 + h / 2) (oc fun e_1 => ed_F (2 * (place h + ↑(e i)) + e_1)) / 2‖ + 17 / 12 * 24 / 2 ^ 60 ≤ 1
    · grw [norm_div, norm_mul, norm_cjn, ← fast, ← fast, a.one.le, b.one.le]; /-> ⊢ 1 * 1 / ‖2‖ + 17 / 12 * 24 / 2 ^ 60 ≤ 1 -/ norm_num
    --> ⊢ (|(… / 2).re| + |(cjn (g / 2 + l / 2) (fast …) / 2).im|) * 24 + 24 ≤ 48
    · grw [Complex.abs_re_le_norm, Complex.abs_im_le_norm, norm_div, norm_cjn, q]; /-> ⊢ (1 / ‖2‖ + 1 / ‖2‖) * 24 + 24 ≤ 48 -/ norm_num
  --> ⊢ ∑ i, ‖A i * B i * C i - approx g ↑(e i) * approx h ↑(e i) * approx l (ed_col (o + ↑(e i)) / 1024)‖ ≤ ↑(cross (normOf g * normOf h / 1048576 + 1) (cross (normOf g) (radOf g) h) l) / 2 ^ 56
  · exact a.mul3 b k
  --> i : ι
  --> ⊢ approx g ↑(e i) * approx h ↑(e i) * approx l (ed_col (o + ↑(e i)) / 1024) = ↑(normOf g * normOf h * normOf l) / 2 ^ 63 * ↑32 * (-1) ^ (g % 2 + h % 2 + l % 2) * cjn (g / 2) (fast (place g + ↑(e i)) * cjn (g / 2 + h / 2) (fast (place h + ↑(e i))) / 2 * cjn (g / 2 + l / 2) (fast (place l + ed_col (o + ↑(e i)) / 1024)) / 2)
  · simp [cjn_mul, approx, pow_add (-1 : ℂ), ← neg_one_pow_eq_pow_mod_two]; ring
  --> ⊢ 16 * ↑(cross (normOf g * normOf h / 1048576 + 1) (cross (normOf g) (radOf g) h) l) + ↑(normOf g * normOf h * normOf l) / 2 ^ 63 * ↑32 * (↑n * 48) + 1 ≤ ↑(… + …)
  have := (@div_near (192 * n * (normOf g * normOf h * normOf l / 1099511627776 + 1)) 1048576).2.le
  --> this : ↑(192 * n * …) / ↑1048576 ≤ ↑(192 * n * (normOf g * normOf h * normOf l / 1099511627776 + 1) / 1048576) + 1
  push_cast at *; nth_grw 1 [← (div_near _).2] at this; push_cast at this; /-> this : 192 * ↑n * (↑(normOf g) * ↑(normOf h) * ↑(normOf l) / 1099511627776) / 1048576 ≤ …  ⊢ … + ↑(normOf g) * ↑(normOf h) * ↑(normOf l) / 2 ^ 63 * 32 * (↑n * 48) + 1 ≤ 16 * ↑(cross (normOf g * normOf h / 1048576 + 1) (cross (normOf g) (radOf g) h) l) + (↑(… / 1048576) + 2) -/ linarith

theorem Near.unload {T : ℕ → ℕ} (h : Near (N.load T g n) v) : ∃ w, v = (-1) ^ g * cjn (g / 2) w ∧ Near (fun c => T (3 * (g / 4 + n) + c)) w := by
  refine ⟨(-1) ^ g * cjn (g / 2) v, ?_, ⟨?_⟩⟩ <;> have := h.1 <;> rcases g.even_or_odd with a | a <;> rcases (g / 2).even_or_odd with b | b <;>
    simp [Box, Complex.ext_iff, N.load, val_turn, pow_add, a.neg_one_pow, b.neg_one_pow, ← neg_add', -neg_add_rev, neg_add_eq_sub, abs_sub_comm] at this ⊢ <;> exact this

theorem Near.square (h : Near (plain (ed_damp (ed_own a)) a) w) (n0 : 0 < n) (k : ed_square 0 a ≤ n ^ 2) :
    letI F := oc fun e => offset (plain (ed_damp (ed_own a)) a e) n
    ‖w‖ ^ 2 ≤ ed_square 0 a / (2 ^ 20) ^ 2 ∧ ‖F‖ ^ 2 ≤ ed_square 0 a / n ^ 2 ∧ ‖w - (n / 2 ^ 20 : ℝ) * F‖ ^ 2 ≤ ed_square (n / 131072 + 1) a / (2 ^ 56) ^ 2 := by
  generalize hX : plain _ a = X at *
  --> X : ℕ → ℕ;  hX : plain (ed_damp (ed_own a)) a = X;  h : Near X w
  --> ⊢ … ∧ ‖oc fun e => offset (X e) n‖ ^ 2 ≤ ↑(ed_square 0 a) / ↑n ^ 2 ∧ ‖w - ↑(↑n / 2 ^ 20) * oc fun e => offset (X e) n‖ ^ 2 ≤ …
  let p (c : ℕ) := (X c / 2 + X 2) / 1099511627776 + 1
  let q (d : ℕ) := (X 2 + d) / 16 + 1
  have e (d) : ed_square d a = if d = 0 then p 0 * p 0 + p 1 * p 1 else 2 * (q d * q d) := by subst hX p q; delta ed_square plain N.shrink; /-> h : Near (plain (ed_damp (ed_own a)) a) w  ⊢ (long) -/ rfl
  have hp (c) : (X c / 2 + X 2 : ℕ) / 2 ^ 60 ≤ (p c / 2 ^ 20 : ℝ) := by grw [Nat.cast_succ, ← (div_near _).2]; push_cast; /-> ⊢ (↑(X c / 2) + ↑(X 2)) / 2 ^ 60 ≤ (↑(X c / 2) + ↑(X 2)) / 1099511627776 / 2 ^ 20 -/ linarith
  have hq (d : ℕ) : X 2 / 2 ^ 60 + d / 2 ^ 60 ≤ (q d / 2 ^ 56 : ℝ) := by grw [Nat.cast_succ, ← (div_near _).2]; push_cast; /-> ⊢ ↑(X 2) / 2 ^ 60 + ↑d / 2 ^ 60 ≤ (↑(X 2) + ↑d) / 16 / 2 ^ 56 -/ linarith
  clear_value p q
  have v (c) : |val (X c)| ≤ p c / 2 ^ 20 := by grw [← hp, abs_val, ← le_self_add]
  rw [e, if_pos rfl] at k ⊢
  --> k : p 0 * p 0 + p 1 * p 1 ≤ n ^ 2
  --> ⊢ ‖w‖ ^ 2 ≤ ↑(p 0 * p 0 + p 1 * p 1) / (2 ^ 20) ^ 2 ∧ ‖oc fun e => offset (X e) n‖ ^ 2 ≤ ↑(p 0 * p 0 + p 1 * p 1) / ↑n ^ 2 ∧ …
  have o (c) (hc : c < 2) := ov_offset ((v c).trans (by gcongr; interval_cases c <;> nlinarith only [k])) n0
  --> o : ∀ c < 2, ↑n / 2 ^ 20 * |ov (offset (X c) n)| ≤ |val (X c)| ∧ |val (X c) - ↑n / 2 ^ 20 * ov (offset (X c) n)| ≤ ↑(n / 131072 + 1) / 2 ^ 60
  have b {z : ℂ} {u : ℝ} (f : ℕ → ℕ) (h : |z.re| ≤ f 0 / u ∧ |z.im| ≤ f 1 / u) : ‖z‖ ^ 2 ≤ (f 0 * f 0 + f 1 * f 1 : ℕ) / u ^ 2 := by
    grw [Complex.sq_norm, Complex.normSq_apply, ← sq, ← sq, ← sq_abs, ← sq_abs z.im, h.1, h.2]; push_cast; ring_nf; /-> ⊢ ↑(f 0) ^ 2 * u⁻¹ ^ 2 + u⁻¹ ^ 2 * ↑(f 1) ^ 2 ≤ ↑(f 0) ^ 2 * u⁻¹ ^ 2 + u⁻¹ ^ 2 * ↑(f 1) ^ 2 -/ rfl
  have this (c hc) : |ov (offset (X c) n)| ≤ p c / n := (le_div_iff₀ (Nat.cast_pos.2 n0)).2 (by linarith [o c hc, v c])
  have t {r} (c hc) (h : |r - val (X c)| ≤ _) := (abs_sub_le ..).trans ((add_le_add h (o c hc).2).trans (hq _))
  --> t : ∀ {r : ℝ}, ∀ c < 2, |r - val (X c)| ≤ ↑(X 2) / 2 ^ 60 → |r - ↑n / 2 ^ 20 * ov (offset (X c) n)| ≤ ↑(q (n / 131072 + 1)) / 2 ^ 56
  rw [e, if_neg nofun, two_mul]
  --> ⊢ … ∧ … ∧ … ≤ ↑(q (n / 131072 + 1) * q (n / 131072 + 1) + q (n / 131072 + 1) * q (n / 131072 + 1)) / (2 ^ 56) ^ 2
  exact ⟨b p (h.abs.imp (hp 0).trans' (hp 1).trans'), b p ⟨this 0 two_pos, this 1 one_lt_two⟩, b (fun _ => _) (by
    --> ⊢ |(w - …).re| ≤ ↑(q (n / 131072 + 1)) / 2 ^ 56 ∧ |(w - ↑(↑n / 2 ^ 20) * oc fun e => offset (X e) n).im| ≤ ↑(q (n / 131072 + 1)) / 2 ^ 56
    rw [Complex.sub_re, Complex.sub_im, Complex.re_ofReal_mul, Complex.im_ofReal_mul]; /-> ⊢ |w.re - ↑n / 2 ^ 20 * (oc fun e => offset (X e) n).re| ≤ ↑(q (n / 131072 + 1)) / 2 ^ 56 ∧ |w.im - ↑n / 2 ^ 20 * (oc fun e => offset (X e) n).im| ≤ ↑(q (n / 131072 + 1)) / 2 ^ 56 -/ exact h.1.imp (t 0 two_pos) (t 1 one_lt_two))⟩

abbrev Entry (m S : ℕ) := (a : St m) × Fin (ed_len m S a)

def Entry.row {m S} (i : Entry m S) : St m := ⟨_, Slot.lt ⟨le_self_add, Nat.add_lt_add_left i.2.2 _⟩⟩

def enum {m S} : Entry m S ≃ Fin (ed_off m S (ed_dim m)) := finSigmaFinEquiv.trans (finCongr (by rw [off_eq, sum_range]))

theorem enum_eq {m S} (i : Entry m S) : enum i = ed_off m S i.1 + i.2 := by simp [enum, off_eq, sum_range]

theorem Eig.col_enum {m S} (h : Eig m) (e : S < 400) (i : Entry m S) : ed_col (ed_at (400 * m + S) + enum i) / 1024 = i.1 :=
  enum_eq i ▸ h.col e i.1 i.2.2

theorem turn_add : turn (a + 1073741824 * b) t = turn a t + 1073741824 * b := by unfold turn; /-> ⊢ (a + 1073741824 * b) / 2 * 2 + (a + 1073741824 * b + t) % 2 = a / 2 * 2 + (a + t) % 2 + 1073741824 * b -/ omega

theorem unpack_head (h : a / 4 < 268435456) (k : b < 16384) (e : a + 1073741824 * (b + 16384 * c) = g) :
    a = g % 1073741824 ∧ g / 1073741824 % 16384 = b ∧ g / 17592186044416 = c := by omega

theorem turn_zero (a : ℕ) : turn a 0 = a := Nat.div_add_mod' ..

namespace Sol
variable {z k S : ℕ} {l : List ℕ} (s : Sol (ed_np z)) (hT : NumTrie.Facts) (hC : NumCell.Facts) (hz : z < ed_zones)

theorem ser_psi (a b) : s.ser a b 11 = s.ψ a b := rfl

include hT hC hz

theorem head_of (r : Ref z h l) (hk : k < 16 ∧ k ≠ 3) (hS : ed_form z (key z l) k = S) (x : ι → Entry (ed_np z) S)
    (hx : ∀ b d, letI n := ed_off (ed_np z) S (ed_dim (ed_np z))
      ∑ i, ed_square d (b + enum (x i)) ≤ if k < 3 then ed_peak b d n else ∑ i ∈ range n, ed_square d (b + i)) :
    Head (turn (ed_head h k) t) (enum <| x ·) fun i => (-1) ^ t * s.ser (x i).1 (x i).row k l := by
  obtain _ | ⟨⟨i⟩⟩ := isEmpty_or_nonempty ι
  --> h✝ : IsEmpty ι
  · constructor <;> simp [L2, div_nonneg]
  --> i : ι
  have own (i) := (own_eq _ hT hC r hk.1 hS (x i).2.2 (congrArg _ (enum_eq _).symm)).resolve_right s.eig.lt.not_ge
  have S0 : S ≠ 0 := by rintro rfl; /-> hS : ed_form z (key z l) k = 0;  x : ι → Entry (ed_np z) 0;  hx : ∀ (b d : ℕ), … ≤ if k < 3 then ed_peak b d (ed_off (ed_np z) 0 (ed_dim (ed_np z))) else ∑ i ∈ range (ed_off (ed_np z) 0 (ed_dim (ed_np z))), ed_square d (b + i)  ⊢ False -/ exact (x i).2.elim0
  have tw := twin_eq hT hC r.1 hk.1
  --> tw : ed_twin (h / 2) < ed_nodes ∧ ed_twin (ed_twin (h / 2)) = ed_twin (h / 2) ∧ ed_zone (ed_twin (h / 2)) = ed_zone (h / 2) ∧ ed_shape (ed_twin (h / 2)) k = ed_shape (h / 2) k ∧ ed_start (ed_twin (h / 2)) k = ed_start (h / 2) k
  obtain ⟨R, hR⟩ : ∃ R, ed_squares k (ed_start (h / 2) k) (ed_off (ed_np z) S (ed_dim (ed_np z))) = R := ⟨_, rfl⟩
  have hn : ed_norm (ed_twin (h / 2)) k = R 0 := by simp [ed_norm, ed_size, tw, r.shape hT, hS, S0, r.2, hR]
  have hh : ed_head h k = turn (4 * ed_start (h / 2) k + ed_flag (h / 2) + 1073741824 * (R 0 + 16384 * R (R 0 * R 0 / 131072 + 1))) h :=
    congrArg (turn · h) (by simp only [ed_head1, ed_head0, ed_size, r.shape hT, hS, if_pos S0, r.2, hR, hn])
  generalize hg : turn _ t = g
  --> g : ℕ;  hg : turn (ed_head h k) t = g
  --> ⊢ Head g (fun x_1 => ↑(enum (x x_1))) fun i => (-1) ^ t * (s.ser (x i).fst (x i).row k).fn l
  have st (i) := ((s.stored hT hC r hk.1 S hS _ (x i).row _ (x i).2.2 rfl).load t).unload
  --> st : ∀ (i : ι), ∃ w, (-1) ^ t * (↑(boost z (↑(x i).fst) k) * (s.ser (x i).fst (x i).row k).fn l) = (-1) ^ turn (slot h k) t * cjn (turn (slot h k) t / 2) w ∧ Near (fun c => ed_T (3 * (turn (slot h k) t / 4 + (ed_off (ed_np z) S ↑(x i).fst + ↑(x i).snd)) + c)) w
  have lt (i) : _ < 268435456 := (own i).2.1.trans (mod_cast hC.2.1.1)
  --> lt : ∀ (i : ι), ed_start (h / 2) k + ↑(enum (x i)) < 268435456
  have pl : turn (slot h k) t / 4 = ed_start (h / 2) k := by unfold slot turn ed_flag; clear * -; split <;> omega
  rw [hh, turn_add, turn_add] at hg
  --> hg : turn (turn (4 * ed_start (h / 2) k + ed_flag (h / 2)) h) t + 1073741824 * (R 0 + 16384 * R (R 0 * R 0 / 131072 + 1)) = g
  have pk := unpack_head (pl.trans_lt (le_self_add.trans_lt (lt i))) (hn ▸ hC.2.2.1 _ tw.1 k hk.1) hg
  --> pk : turn (slot h k) t = g % 1073741824 ∧ g / 1073741824 % 16384 = R 0 ∧ g / 17592186044416 = R (R 0 * R 0 / 131072 + 1)
  have R0 : 0 < R 0 := hR ▸ Nat.succ_pos _
  have le (d) : ∑ i, ed_square d (ed_start (h / 2) k + enum (x i)) ≤ (R d * R d) ^ 2 :=
    (hx ..).trans ((le_root _).trans (Nat.pow_le_pow_left (hR ▸ (le_root _).trans_eq (sq _)) 2))
  rw [pk.1, ← place] at pl
  --> pl : place g = ed_start (h / 2) k
  have l2 {d} {A : ι → ℂ} {u : ℝ} (e : ∀ i, ‖A i‖ ^ 2 ≤ ed_square d (ed_start (h / 2) k + enum (x i)) / u ^ 2) (_ : 0 ≤ u) : L2 A ((R d * R d : ℕ) / u) :=
    Real.sqrt_le_iff.2 ⟨by positivity, by grw [sum_le_sum fun i _ => e i, ← sum_div, ← Nat.cast_sum, le, div_pow, Nat.cast_pow]⟩
  simp only [pk, ← place.eq_1, pl, ← enum_eq, sign_congr (Nat.mod_mod_of_dvd g (by simp : 2 ∣ 1073741824)),
    show ∀ w, cjn (g % 1073741824 / 2) w = cjn (g / 2) w by simp only [cjn_eq, show g % 1073741824 / 2 % 2 = g / 2 % 2 by omega, implies_true]] at st
  --> st : ∀ (i : ι), ∃ w, … = (-1) ^ g * cjn (g / 2) w ∧ Near (fun c => ed_T (3 * (ed_start (h / 2) k + ↑(enum (x i))) + c)) w
  choose w hw st using st
  --> w : ι → ℂ
  --> hw : ∀ (i : ι), (-1) ^ t * (↑(boost z (↑(x i).fst) k) * (s.ser (x i).fst (x i).row k).fn l) = (-1) ^ g * cjn (g / 2) (w i)
  --> st : ∀ (i : ι), Near (fun c => ed_T (3 * (ed_start (h / 2) k + ↑(enum (x i))) + c)) (w i)
  have b0 (i) : (boost z (x i).1 k : ℂ) ≠ 0 := by have := ((hT.1 z hz).2.2.2 _ (x i).1.2).ne'; unfold boost; /-> this : ed_boost z ↑(x i).fst ≠ 0  ⊢ ↑(if 10 < k then ed_boost z ↑(x i).fst else if k = 3 then ed_boost z ↑(x i).fst ^ 2 else 1) ≠ 0 -/ split_ifs <;> simp [this]
  have sq (i) := Near.square (a := ed_start (h / 2) k + enum (x i)) (w := w i / boost z (x i).1 k)
    (by unfold plain; simpa only [ed_damp, own i, tw, r.2, X_eq, boost, if_neg hk.2] using (st i).shrink (boost z (x i).1 k)) (mul_pos R0 R0)
    ((single_le_sum (by simp) (mem_univ i)).trans (le 0))
  have F (i) : letI a := ed_start (h / 2) k + enum (x i); (oc fun e => offset (plain (ed_damp (ed_own a)) a e) (R 0 * R 0)) = fast a := by
    have e (i) : ed_F i = letI x := min (i / 2) (ed_cells - 1); letI n := ed_norm (ed_own x / 134217728) (ed_own x / 8388608 % 16)
        offset (plain (ed_damp (ed_own x)) x (i % 2)) (n * n) := by delta ed_F offset N.flip plain shrink; rfl
    simp [fast, oc, e, Nat.mul_add_div, Nat.le_sub_one_of_lt (own i).2.1, own i, hn]
  simp only [F] at sq
  replace hw (i) : (-1) ^ t * s.ser (x i).1 (x i).row k l = (-1) ^ g * cjn (g / 2) (w i / boost z (x i).1 k) := by
    rw [show ∀ w (n : ℕ), cjn (g / 2) (w / n) = cjn (g / 2) w / n by simp [cjn_eq, ite_div], ← mul_div_assoc, ← hw]; /-> ⊢ … = (-1) ^ t * (↑(boost z (↑(x i).fst) k) * (s.ser (x i).fst (x i).row k).fn l) / ↑(boost z (↑(x i).fst) k) -/ field_simp [b0]
  refine ⟨fun i => pl ▸ lt i, pl ▸ (l2 (sq · |>.2.1) (by positivity)).trans (div_self_le_one _), ?_, ?_⟩ <;>
    simp only [hw, approx, normOf, radOf, pk, pl] <;> refine l2 (fun i => ?_) (by simp)
  --> ⊢ ‖(-1) ^ g * cjn (g / 2) (w i / ↑(boost z (↑(x i).fst) k))‖ ^ 2 ≤ ↑(ed_square 0 (ed_start (h / 2) k + ↑(enum (x i)))) / (2 ^ 20) ^ 2
  · simpa [norm_cjn] using (sq i).1
  --> ⊢ ‖(-1) ^ g * cjn (g / 2) (w i / ↑(boost z (↑(x i).fst) k)) - ↑(R 0 * R 0) / 2 ^ 20 * (-1) ^ g * cjn (g / 2) (fast (ed_start (h / 2) k + ↑(enum (x i))))‖ ^ 2 ≤ ↑(ed_square (R 0 * R 0 / 131072 + 1) (ed_start (h / 2) k + ↑(enum (x i)))) / (2 ^ 56) ^ 2
  refine le_trans (le_of_eq (congrArg (· ^ 2) ?_)) (sq i).2.2
  --> ⊢ … = ‖w i / ↑(boost z (↑(x i).fst) k) - ↑(↑(R 0 * R 0) / 2 ^ 20) * fast …‖
  rw [mul_comm _ ((-1) ^ g), mul_assoc, ← mul_sub, ← norm_cjn (t := g / 2) (v := _ - _), norm_mul]; simp only [cjn_eq]; split <;> simp [map_ofNat]

theorem head (r : Ref z h l) (k t : ℕ) (hS : ed_form z (key z l) k = S) (hk : 3 < k ∧ k < 16 := by omega) :
    Head (turn (ed_head h k) t) (enum ·) fun i : Entry _ S => (-1) ^ t * s.ser i.1 i.row k l :=
  s.head_of hT hC hz r (by omega) hS id fun b d => by rw [if_neg (by omega), sum_range, ← enum.sum_comp]; /-> ⊢ ∑ i, ed_square d (b + ↑(enum (id i))) ≤ ∑ i, ed_square d (b + ↑(enum i)) -/ rfl

theorem peak (r : Ref z h l) (hS : ed_form z (key z l) k = 1) (hk : k < 3) (a : St _) :
    Head (ed_head h k) (fun _ : Unit => a) fun _ => s.ser a 0 k l := by
  simpa [enum_eq, off_one, turn_zero] using! s.head_of hT hC hz r (t := 0) (by omega) hS (fun _ : Unit => ⟨a, 0, one_pos⟩) fun b d => by
    --> b d : ℕ
    --> ⊢ ∑ i, ed_square d (b + ↑(enum ⟨a, ⟨0, ⋯⟩⟩)) ≤ if k < 3 then ed_peak b d (ed_off (ed_np z) 1 (ed_dim (ed_np z))) else ∑ i ∈ range (ed_off (ed_np z) 1 (ed_dim (ed_np z))), ed_square d (b + i)
    simp [enum_eq, off_one, hk]
    --> ⊢ ed_square d (b + ↑a) ≤ ed_peak b d (ed_dim (ed_np z))
    suffices ∀ n, a.1 < n → ed_square d (b + a) ≤ ed_peak b d n from this _ a.2
    --> ⊢ ∀ (n : ℕ), ↑a < n → ed_square d (b + ↑a) ≤ ed_peak b d n
    intro n e; /-> n : ℕ;  e : ↑a < n -/ induction e <;> rw [ed_peak] <;> simp [*]

end Sol
end
end Hub.ED
end

section -- Hub.ED.MacQuick
namespace Hub.ED.N
open Numerics
noncomputable section
def field (w : ℕ) (c : ℕ) : ℕ := (((if (c = 0) then (w / 4294967296) else w) % 4294967296))
def both (F : ℕ → ℕ → ℕ → ℕ) (t : ℕ) (c : ℕ) (k : ℕ) (x : ℕ) (y : ℕ) : ℕ := ((F (F k (field x c) (field y 0)) (field x (if (c = 0) then 1 else 0)) (if (t = c) then (4294967296 - (field y 1)) else (field y 1))))
def qprod (k : ℕ) (a : ℕ) (b : ℕ) : ℕ := ((k - ((a * b) / 65536)))
def qsum (k : ℕ) (a : ℕ) (b : ℕ) : ℕ := (((k - a) - b))
def four (x0 : ℕ) (x1 : ℕ) (x2 : ℕ) (x3 : ℕ) (y0 : ℕ) (y1 : ℕ) (y2 : ℕ) (y3 : ℕ) (F : ℕ → ℕ → ℕ → ℕ) (k : ℕ) : ℕ := ((F (F (F (F k x0 y0) x1 y1) x2 y2) x3 y3))
def qtotal (P : ℕ → ℕ) (S : ℕ → ℕ) (k : ℕ) : ℕ := (((2251799813685248 - (P 2251799813685248)) + (32768 * (S k))))
def qend (x : ℕ) (t : ℕ) : ℕ := (((((((t % 2) * (281474976710656 - ((x % 140737488355328) * 2))) + x) + 32768) / 65536) % 4294967296))
def padded (Y : ℕ → ℕ) (n : ℕ) (i : ℕ) : ℕ := ((if (i < n) then (Y i) else 9223372039002259456))
def block (X : ℕ → ℕ) (Y : ℕ → ℕ) (R : ℕ → ℕ → ℕ) (t : ℕ) (n : ℕ) (u : ℕ) (v : ℕ) : ℕ := (let Z := (padded Y n); let f := (four (X 0) (X 1) (X 2) (X 3) (Z 0) (Z 1) (Z 2) (Z 3)); let s := (t % 2); let F := (fun c : ℕ => (qtotal (f (both qprod s c)) (f (both qsum s c)) 68719476736)); let x := (u + (F 0)); let y := (v + (F 1)); (if (4 < n) then (R x y) else (ed_qpack (t / 2) x y)))
def words (a : ℕ) (i : ℕ) : ℕ := ((ed_G ((a % 268435456) + i)))
def qmul (t : ℕ) (x : ℕ) (y : ℕ) (c : ℕ) : ℕ := ((qtotal (fun k : ℕ => (both qprod t c k x y)) (fun k : ℕ => (both qsum t c k x y)) 17179869184))
def qtimes (t : ℕ) (x : ℕ) (y : ℕ) : ℕ := (((4294967296 * (qend (qmul t x y 0) 0)) + (qend (qmul t x y 1) 0)))
def flags (g : ℕ) (h : ℕ) (t : ℕ) : ℕ := ((((((g / 2) % 2) * 4) + ((((g % 2) + (t % 2)) % 2) * 2)) + (((g / 2) + (h / 2)) % 2)))
def quick2 (g : ℕ) (h : ℕ) (n : ℕ) : ℕ := ((ed_dots n (place g) (place h) (flags g h h) 140737488355328 140737488355328))
def rate (most : ℕ) (d : ℕ) (r : ℕ) : ℕ := ((if ((d < 70368744177664) ∧ (r < most)) then ((70368744177664 * r) + d) else 0))
def rate2 (most : ℕ) (g : ℕ) (h : ℕ) (n : ℕ) : ℕ := (let d := ((normOf g) * (normOf h)); (rate most (1048576 * d) ((16 * (cross (normOf g) (radOf g) h)) + (((d * (n + 23)) / 11520) + 2))))
def qacc (u : ℕ) (v : ℕ) (c : ℕ) (t : ℕ) : ℕ := ((if (c = 2) then (u / 70368744177664) else (if ((t % 2) = 1) then (2 * (u % 70368744177664)) else (((field v c) * ((u / 1073741824) % 65536)) + (((field v c) * (u % 1073741824)) / 1073741824)))))
end
end Hub.ED.N
end

section -- Hub.ED.Quick
/-! The same sums of products with 32 bits: `Head.both2`, `Head.both3`. -/

namespace Hub.ED
noncomputable section
open Finset Numerics N

@[simps] def qv (w : ℕ) : ℂ := ⟨N.field w 0 / 2 ^ 31 - 1, N.field w 1 / 2 ^ 31 - 1⟩

def cpart (c : ℕ) : ℂ →+ ℝ := if c = 0 then Complex.reAddGroupHom else Complex.imAddGroupHom

variable {a b c t n x y g h : ℕ} {r s : ℝ} {z w : ℂ}

theorem cpart_le : |cpart c z| ≤ ‖z‖ := by unfold cpart; split; /-> h✝ : c = 0  ⊢ |Complex.reAddGroupHom z| ≤ ‖z‖ -/ exacts [z.abs_re_le_norm, z.abs_im_le_norm]

theorem qv_mk (h : a < 4294967296) (k : b < 4294967296) : qv (4294967296 * a + b) = ⟨a / 2 ^ 31 - 1, b / 2 ^ 31 - 1⟩ := by
  rw [qv, N.field, N.field, if_pos rfl, if_neg one_ne_zero]; /-> ⊢ { re := ↑((4294967296 * a + b) / 4294967296 % 4294967296) / 2 ^ 31 - 1, im := ↑((4294967296 * a + b) % 4294967296) / 2 ^ 31 - 1 } = … -/ congr 4 <;> omega

theorem G_near (hQ : NumQuick.Facts) (i : ℕ) : ‖fast i - qv (ed_G i)‖ ≤ 1.417 / 2 ^ 32 := by
  have h (i) : ed_coarse i < 4294967296 := by
    have := hQ.1; simp at this
    --> this : ∀ i < 2 * ed_cells + 2, ed_coarse i < 4294967296
    convert this (2 * min (i / 2) ed_cells + i % 2) (by omega) using 1
    --> ⊢ ed_coarse i = ed_coarse (2 * min (i / 2) ed_cells + i % 2)
    simp only [ed_coarse]; simp -zeta only [ed_F, Nat.mul_add_mod, Nat.mod_mod,
      show min ((2 * min (i / 2) ed_cells + i % 2) / 2) (ed_cells - 1) = min (i / 2) (ed_cells - 1) by omega]
  have k (i) : |ov (ed_F i) - (ed_coarse i / 2 ^ 31 - 1)| ≤ 2 ^ 28 / 2 ^ 60 := by
    have := @div_near (ed_F i + 33554432) 67108864
    --> this : ↑((ed_F i + 33554432) / 67108864) ≤ ↑(ed_F i + 33554432) / ↑67108864 ∧ ↑(ed_F i + 33554432) / ↑67108864 < ↑((ed_F i + 33554432) / 67108864) + 1
    rewrite [← ed_coarse] at this; push_cast at this; rw [ov, abs_le]; /-> this : ↑(ed_coarse i) ≤ (↑(ed_F i) + 33554432) / 67108864 ∧ (↑(ed_F i) + 33554432) / 67108864 < ↑(ed_coarse i) + 1  ⊢ -(2 ^ 28 / 2 ^ 60) ≤ ↑(ed_F i) / 2 ^ 57 - 1 - (↑(ed_coarse i) / 2 ^ 31 - 1) ∧ ↑(ed_F i) / 2 ^ 57 - 1 - (↑(ed_coarse i) / 2 ^ 31 - 1) ≤ 2 ^ 28 / 2 ^ 60 -/ constructor <;> linarith
  rewrite [ed_G, qv_mk (h _) (h _)]
  --> ⊢ ‖fast i - { re := ↑(ed_coarse (2 * i)) / 2 ^ 31 - 1, im := ↑(ed_coarse (2 * i + 1)) / 2 ^ 31 - 1 }‖ ≤ 1.417 / 2 ^ 32
  refine (Box.norm_le (r := 2 ^ 28) ?_).trans (by norm_num)
  --> ⊢ Box (fast i - …) (2 ^ 28)
  exact ⟨k _, k _⟩

theorem both_eq (ht : t < 2) (hc : c < 2) (x y : ℕ) : ∃ P S : ℕ, (∀ k, N.both qprod t c k x y = k - P ∧ N.both qsum t c k x y = k - S) ∧
    (P ≤ 2 ^ 49 ∧ S ≤ 2 ^ 34) ∧ |P / 2 ^ 46 - S / 2 ^ 31 + 2 - cpart c (qv x * cjn t (qv y))| ≤ 1 / 2 ^ 45 := by
  have f (x c) : N.field x c ≤ 4294967296 := (Nat.mod_lt _ (by simp)).le
  have {a b p q : ℕ} {r : ℝ} (ha : a ≤ 4294967296) (hb : b ≤ 4294967296) (hp : p ≤ 4294967296) (hq : q ≤ 4294967296)
      (e : r = (a / 2 ^ 31 - 1) * (b / 2 ^ 31 - 1) + (p / 2 ^ 31 - 1) * (q / 2 ^ 31 - 1)) : ∃ P S : ℕ, (∀ k, qprod (qprod k a b) p q = k - P ∧
      qsum (qsum k a b) p q = k - S) ∧ (P ≤ 2 ^ 49 ∧ S ≤ 2 ^ 34) ∧ |P / 2 ^ 46 - S / 2 ^ 31 + 2 - r| ≤ 1 / 2 ^ 45 := by
    have := Nat.mul_le_mul ha hb; have := Nat.mul_le_mul hp hq
    --> this✝ : a * b ≤ 4294967296 * 4294967296;  this : p * q ≤ 4294967296 * 4294967296
    refine ⟨a * b / 65536 + p * q / 65536, a + b + p + q, by simp [qprod, qsum, Nat.sub_sub], by omega, ?_⟩
    --> ⊢ |↑(a * b / 65536 + p * q / 65536) / 2 ^ 46 - ↑(a + b + p + q) / 2 ^ 31 + 2 - r| ≤ 1 / 2 ^ 45
    have := @div_near (a * b) 65536; have := @div_near (p * q) 65536
    --> this✝ : ↑(a * b / 65536) ≤ ↑(a * b) / ↑65536 ∧ ↑(a * b) / ↑65536 < ↑(a * b / 65536) + 1
    --> this : ↑(p * q / 65536) ≤ ↑(p * q) / ↑65536 ∧ ↑(p * q) / ↑65536 < ↑(p * q / 65536) + 1
    rw [abs_le]; push_cast at *; constructor <;> linarith
  refine this (f ..) (f ..) (f ..) (by have := f y 1; split <;> omega) ?_
  --> ⊢ (cpart c) (qv x * cjn t (qv y)) = (↑(field x c) / 2 ^ 31 - 1) * (↑(field y 0) / 2 ^ 31 - 1) + (↑(field x (if c = 0 then 1 else 0)) / 2 ^ 31 - 1) * (↑(if t = c then 4294967296 - field y 1 else field y 1) / 2 ^ 31 - 1)
  interval_cases t <;> interval_cases c <;> simp [cpart, f] <;> ring

theorem qmul_near (ht : t < 2) (hc : c < 2) (x y : ℕ) : |qmul t x y c / 2 ^ 46 - 6 - cpart c (qv x * cjn t (qv y))| ≤ 1 / 2 ^ 45 := by
  obtain ⟨P, S, e, k, h⟩ := both_eq ht hc x y
  --> P S : ℕ;  e : ∀ (k : ℕ), both qprod t c k x y = k - P ∧ both qsum t c k x y = k - S
  --> k : P ≤ 2 ^ 49 ∧ S ≤ 2 ^ 34
  --> h : |↑P / 2 ^ 46 - ↑S / 2 ^ 31 + 2 - (cpart c) (qv x * cjn t (qv y))| ≤ 1 / 2 ^ 45
  rewrite [qmul, qtotal, (e _).1, (e _).2, Nat.sub_sub_self (by omega), Nat.cast_add, Nat.cast_mul, Nat.cast_sub (by omega)]
  --> ⊢ |(↑P + ↑32768 * (↑17179869184 - ↑S)) / 2 ^ 46 - 6 - (cpart c) (qv x * cjn t (qv y))| ≤ 1 / 2 ^ 45
  convert h using 3; push_cast; /-> ⊢ (↑P + 32768 * (17179869184 - ↑S)) / 2 ^ 46 - 6 = ↑P / 2 ^ 46 - ↑S / 2 ^ 31 + 2 -/ ring

theorem four_eq (ht : t < 2) (hc : c < 2) (X Y : ℕ → ℕ) : letI f := four (X 0) (X 1) (X 2) (X 3) (Y 0) (Y 1) (Y 2) (Y 3)
    qtotal (f (N.both qprod t c)) (f (N.both qsum t c)) 68719476736 = ∑ i ∈ range 4, qmul t (X i) (Y i) c := by
  choose P S e k _ using fun i => both_eq ht hc (X i) (Y i)
  --> P S : ℕ → ℕ
  --> e : ∀ (i k : ℕ), both qprod t c k (X i) (Y i) = k - P i ∧ both qsum t c k (X i) (Y i) = k - S i
  --> k : ∀ (i : ℕ), P i ≤ 2 ^ 49 ∧ S i ≤ 2 ^ 34
  --> a✝ : ∀ (i : ℕ), |↑(P i) / 2 ^ 46 - ↑(S i) / 2 ^ 31 + 2 - (cpart c) (qv (X i) * cjn t (qv (Y i)))| ≤ 1 / 2 ^ 45
  have := k 0; have := k 1; have := k 2; have := k 3
  --> this✝² : P 0 ≤ 2 ^ 49 ∧ S 0 ≤ 2 ^ 34;  this✝¹ : P 1 ≤ 2 ^ 49 ∧ S 1 ≤ 2 ^ 34
  --> this✝ : P 2 ≤ 2 ^ 49 ∧ S 2 ≤ 2 ^ 34;  this : P 3 ≤ 2 ^ 49 ∧ S 3 ≤ 2 ^ 34
  simp -implicitDefEqProofs only [sum_range_succ, sum_range_zero, qmul, qtotal, four, e, Nat.sub_sub]
  simp (disch := omega) only [Nat.sub_sub_self]; /-> ⊢ P 0 + P 1 + P 2 + P 3 + 32768 * (68719476736 - (S 0 + S 1 + S 2 + S 3)) = 0 + (P 0 + 32768 * (17179869184 - S 0)) + (P 1 + 32768 * (17179869184 - S 1)) + (P 2 + 32768 * (17179869184 - S 2)) + (P 3 + 32768 * (17179869184 - S 3)) -/ omega

theorem qend_near (k t : ℕ) (h : |x / 2 ^ 46 - (2 + 4 * k) - r| ≤ s) (e : |r| + s ≤ 1.9) :
    |(-1) ^ t * r - 2 * (qend x t / 2 ^ 31 - 1)| ≤ (2 ^ 29 + s * 2 ^ 60) / 2 ^ 60 := by
  rw [abs_le] at *
  --> h : -s ≤ ↑x / 2 ^ 46 - (2 + 4 * ↑k) - r ∧ ↑x / 2 ^ 46 - (2 + 4 * ↑k) - r ≤ s
  --> ⊢ -((2 ^ 29 + s * 2 ^ 60) / 2 ^ 60) ≤ … ∧ (-1) ^ t * r - 2 * (↑(qend x t) / 2 ^ 31 - 1) ≤ (2 ^ 29 + s * 2 ^ 60) / 2 ^ 60
  have a : 2 ^ 48 * k + 2 ^ 16 ≤ x ∧ 2 ^ 16 + x ≤ 2 ^ 48 * (k + 1) := by rify; /-> ⊢ 2 ^ 48 * ↑k + 2 ^ 16 ≤ ↑x ∧ 2 ^ 16 + ↑x ≤ 2 ^ 48 * (↑k + 1) -/ constructor <;> linarith [abs_le.1 (le_refl |r|)]
  rw [sign_ite]; generalize hq : qend x t = q; rewrite [qend] at hq
  --> q : ℕ
  --> hq : (t % 2 * (281474976710656 - x % 140737488355328 * 2) + x + 32768) / 65536 % 4294967296 = q
  --> ⊢ -((2 ^ 29 + s * 2 ^ 60) / 2 ^ 60) ≤ (if t % 2 = 0 then 1 else -1) * r - 2 * (↑q / 2 ^ 31 - 1) ∧ (if t % 2 = 0 then 1 else -1) * r - 2 * (↑q / 2 ^ 31 - 1) ≤ (2 ^ 29 + s * 2 ^ 60) / 2 ^ 60
  rcases t.mod_two_eq_zero_or_one with e | e <;> rewrite [e] at hq ⊢
  --> hq : (0 * (281474976710656 - x % 140737488355328 * 2) + x + 32768) / 65536 % 4294967296 = q
  --> e : t % 2 = 0
  --> ⊢ -((2 ^ 29 + s * 2 ^ 60) / 2 ^ 60) ≤ (if 0 = 0 then 1 else -1) * r - 2 * (↑q / 2 ^ 31 - 1) ∧ (if 0 = 0 then 1 else -1) * r - 2 * (↑q / 2 ^ 31 - 1) ≤ (2 ^ 29 + s * 2 ^ 60) / 2 ^ 60
  · have : 2 ^ 48 * k + 65536 * q ≤ 32768 + x ∧ x ≤ 32768 + 2 ^ 48 * k + 65536 * q := by rewrite [zero_mul] at hq; /-> hq : (0 + x + 32768) / 65536 % 4294967296 = q -/ omega
    rify at this; norm_num; /-> this : 2 ^ 48 * ↑k + 65536 * ↑q ≤ 32768 + ↑x ∧ ↑x ≤ 32768 + 2 ^ 48 * ↑k + 65536 * ↑q  ⊢ 2 * (↑q / 2147483648 - 1) ≤ r + (536870912 + s * 1152921504606846976) / 1152921504606846976 ∧ r ≤ (536870912 + s * 1152921504606846976) / 1152921504606846976 + 2 * (↑q / 2147483648 - 1) -/ constructor <;> linarith
  --> hq : (1 * (281474976710656 - x % 140737488355328 * 2) + x + 32768) / 65536 % 4294967296 = q
  --> e : t % 2 = 1
  --> ⊢ -((2 ^ 29 + s * 2 ^ 60) / 2 ^ 60) ≤ (if 1 = 0 then 1 else -1) * r - 2 * (↑q / 2 ^ 31 - 1) ∧ (if 1 = 0 then 1 else -1) * r - 2 * (↑q / 2 ^ 31 - 1) ≤ (2 ^ 29 + s * 2 ^ 60) / 2 ^ 60
  have : x + 65536 * q ≤ 32768 + 2 ^ 48 * (k + 1) ∧ 2 ^ 48 * (k + 1) ≤ 32768 + x + 65536 * q := by
    rewrite [one_mul] at hq; obtain _ | _ : x / 2 ^ 47 = 2 * k ∨ x / 2 ^ 47 = 2 * k + 1 := by omega
    --> hq : (281474976710656 - x % 140737488355328 * 2 + x + 32768) / 65536 % 4294967296 = q
    all_goals omega
  rify at this; norm_num; /-> this : ↑x + 65536 * ↑q ≤ 32768 + 2 ^ 48 * (↑k + 1) ∧ 2 ^ 48 * (↑k + 1) ≤ 32768 + ↑x + 65536 * ↑q  ⊢ r + 2 * (↑q / 2147483648 - 1) ≤ (536870912 + s * 1152921504606846976) / 1152921504606846976 ∧ -r ≤ (536870912 + s * 1152921504606846976) / 1152921504606846976 + 2 * (↑q / 2147483648 - 1) -/ constructor <;> linarith

theorem qpack_near {U : ℕ → ℕ} (k t : ℕ) (h : ∀ c < 2, |U c / 2 ^ 46 - (2 + 4 * k) - cpart c z| ≤ s) (e : ‖z‖ + s ≤ 1.9) :
    Box (((-1) ^ t : ℝ) * cjn (t / 2) z - 2 * qv (4294967296 * qend (U 0) t + qend (U 1) (t + t / 2))) (2 ^ 29 + s * 2 ^ 60) := by
  have this (c hc t) := qend_near k t (h c hc) (by grw [cpart_le, e])
  --> this : ∀ c < 2, ∀ (t : ℕ), |(-1) ^ t * (cpart c) z - 2 * (↑(qend (U c) t) / 2 ^ 31 - 1)| ≤ (2 ^ 29 + s * 2 ^ 60) / 2 ^ 60
  have l (x t) : qend x t < 4294967296 := Nat.mod_lt _ (by simp)
  rewrite [qv_mk (l ..) (l ..)]
  --> ⊢ Box (↑((-1) ^ t) * cjn (t / 2) z - 2 * { re := ↑(qend (U 0) t) / 2 ^ 31 - 1, im := ↑(qend (U 1) (t + t / 2)) / 2 ^ 31 - 1 }) (2 ^ 29 + s * 2 ^ 60)
  simpa [Box, cpart, -Complex.ofReal_pow, pow_add, mul_assoc] using And.intro (this 0 two_pos t) (this 1 one_lt_two (t + t / 2))

theorem mul_near {a b : ℂ} (h : ‖a - z‖ ≤ r) (k : ‖b - w‖ ≤ s) (t : ℕ) : ‖a * cjn t b - z * cjn t w‖ ≤ r * ‖b‖ + (‖a‖ + r) * s := by
  have := (norm_nonneg _).trans h
  --> this : 0 ≤ r
  rw [show a * cjn t b - z * cjn t w = (a - z) * cjn t b + z * cjn t (b - w) by simp only [cjn_eq, map_sub]; /-> ⊢ ((a * if t % 2 = 0 then b else (starRingEnd ℂ) b) - z * if t % 2 = 0 then w else (starRingEnd ℂ) w) = ((a - z) * if t % 2 = 0 then b else (starRingEnd ℂ) b) + z * if t % 2 = 0 then b - w else (starRingEnd ℂ) b - (starRingEnd ℂ) w -/ split <;> ring]
  --> ⊢ ‖(a - z) * cjn t b + z * cjn t (b - w)‖ ≤ r * ‖b‖ + (‖a‖ + r) * s
  grw [norm_add_le, norm_mul, norm_mul, norm_cjn, norm_cjn, norm_le_insert a z, h, k]

theorem qtimes_near (ht : t < 2) (h : ‖z - qv x‖ ≤ 1.417 / 2 ^ 32) (k : ‖w - qv y‖ ≤ 1.417 / 2 ^ 32) (a : ‖z‖ ≤ 1) (b : ‖w‖ ≤ 1) :
    ‖z * cjn t w / 2 - qv (qtimes t x y)‖ ≤ 2.84 / 2 ^ 32 := by
  have m := mul_near h k t
  --> m : ‖z * cjn t w - qv x * cjn t (qv y)‖ ≤ 1.417 / 2 ^ 32 * ‖w‖ + (‖z‖ + 1.417 / 2 ^ 32) * (1.417 / 2 ^ 32)
  grw [a, b] at m
  --> m : ‖z * cjn t w - qv x * cjn t (qv y)‖ ≤ 1.417 / 2 ^ 32 * 1 + (1 + 1.417 / 2 ^ 32) * (1.417 / 2 ^ 32)
  have := (qpack_near (U := qmul t x y) 1 0 (fun c hc => le_of_eq_of_le (by norm_num) (qmul_near ht hc x y)) (z := qv x * cjn t (qv y))
    (by grw [norm_le_insert (z * cjn t w), m, norm_mul, norm_cjn, a, b]; norm_num)).norm_le
  --> this : ‖↑((-1) ^ 0) * cjn (0 / 2) (qv x * cjn t (qv y)) - 2 * qv (4294967296 * qend (qmul t x y 0) 0 + qend (qmul t x y 1) (0 + 0 / 2))‖ ≤ 17 / 12 * (2 ^ 29 + 1 / 2 ^ 45 * 2 ^ 60) / 2 ^ 60
  rewrite [Nat.zero_div, add_zero, ← qtimes, cjn_eq, if_pos rfl, pow_zero, Complex.ofReal_one, one_mul] at this
  --> this : ‖qv x * cjn t (qv y) - 2 * qv (qtimes t x y)‖ ≤ 17 / 12 * (2 ^ 29 + 1 / 2 ^ 45 * 2 ^ 60) / 2 ^ 60
  grw [div_sub' two_ne_zero, norm_div, norm_sub_le_norm_sub_add_norm_sub _ (qv x * cjn t (qv y)), m, this]; /-> ⊢ (1.417 / 2 ^ 32 * 1 + (1 + 1.417 / 2 ^ 32) * (1.417 / 2 ^ 32) + 17 / 12 * (2 ^ 29 + 1 / 2 ^ 45 * 2 ^ 60) / 2 ^ 60) / ‖2‖ ≤ 2.84 / 2 ^ 32 -/ norm_num

variable {ι : Type} [Fintype ι] {A B C : ι → ℂ} (e : ι ≃ Fin n)

include e in
theorem L2.sum (h : L2 A 1) : ∑ i, ‖A i‖ ≤ n / 8 + 2 := by
  grw [sum_le_sum (g := fun i => 1 / 8 + 2 * ‖A i‖ ^ 2) fun i _ => by linarith [sq_nonneg (‖A i‖ - 1 / 4)], sum_add_distrib, ← mul_sum, Real.sqrt_le_one.1 h]
  --> ⊢ ∑ x, 1 / 8 + 2 * 1 ≤ ↑n / 8 + 2
  simp [Fintype.card_congr e, div_eq_mul_inv]

theorem blocks_near (R : ℕ → ℕ → ℕ → ℕ → ℕ) {X Y : ℕ → ℕ → ℕ} (hR : ∀ o n u v, R o n u v = block (X o) (Y o) (R (o + 4) (n - 4)) t n u v)
    (hn : n ≤ 2048) (ht : t % 8 = flags g h c) (hA : L2 A 1) (hB : L2 B 1)
    (hX : ∀ i (o j : ℕ), o + j = e i → ‖A i - qv (X o j)‖ ≤ 1.417 / 2 ^ 32 ∧ ‖B i - qv (Y o j)‖ ≤ s / 2 ^ 32) (s0 : 0 ≤ s) (s3 : s ≤ 3) :
    Box ((-1) ^ (g + c) * ∑ i, cjn (g / 2) (A i) * cjn (h / 2) (B i) - 2 * qv (R 0 n 140737488355328 140737488355328))
      (2 ^ 29 + 2 ^ 25 * (1.419 + s) * (n + 16)) := by
  let P (o : ℕ) (U : ℕ → ℕ) := ∀ c < 2, |U c / 2 ^ 46 - (2 + 6 * o) - cpart c (∑ i, if e i < o then A i * cjn (t % 2) (B i) else 0)| ≤
    (o : ℝ) / 2 ^ 45 + ∑ i, if e i < o then 1.417 / 2 ^ 32 * ‖B i‖ + (‖A i‖ + 1.417 / 2 ^ 32) * (s / 2 ^ 32) else 0
  have t2 := t.mod_lt two_pos
  --> t2 : t % 2 < 2
  have step {o U} (p : P o U) (j) : P (o + j) fun c => U c + ∑ i ∈ range j, qmul (t % 2) (X o i) (padded (Y o) (n - o) i) c := by
    induction j with
    --> ⊢ P (o + 0) fun c => U c + ∑ i ∈ range 0, qmul (t % 2) (X o i) (padded (Y o) (n - o) i) c
    | zero => exact p
    | succ j ih =>
    --> ih : P (o + j) fun c => U c + ∑ i ∈ range j, qmul (t % 2) (X o i) (padded (Y o) (n - o) i) c
    --> ⊢ P (o + (j + 1)) fun c => U c + ∑ i ∈ range (j + 1), qmul (t % 2) (X o i) (padded (Y o) (n - o) i) c
    intro c hc
    --> ht : t % 8 = flags g h c✝;  hc : c < 2
    --> ⊢ |↑((fun c => …) c) / 2 ^ 46 - (2 + 6 * ↑(o + (j + 1))) - (cpart c) (∑ i, if ↑(e i) < o + (j + 1) then A i * cjn (t % 2) (B i) else 0)| ≤ ↑(o + (j + 1)) / 2 ^ 45 + ∑ i, if ↑(e i) < o + (j + 1) then 1.417 / 2 ^ 32 * ‖B i‖ + (‖A i‖ + 1.417 / 2 ^ 32) * (s / 2 ^ 32) else 0
    have S {M : Type} [AddCommMonoid M] (f : ι → M) (o : ℕ) : (∑ i, if e i < o + 1 then f i else 0) =
        (∑ i, if e i < o then f i else 0) + if h : o < n then f (e.symm ⟨o, h⟩) else 0 := by
      classical
      split
      --> h✝ : o < n
      --> ⊢ (∑ i, if ↑(e i) < o + 1 then f i else 0) = (∑ i, if ↑(e i) < o then f i else 0) + f (e.symm ⟨o, h✝⟩)
      · rw [← Fintype.sum_ite_eq' _ f, ← sum_add_distrib]; congr! 1; simp only [e.eq_symm_apply, Fin.ext_iff]; /-> x✝ : ι;  a✝ : x✝ ∈ univ  ⊢ (if ↑(e x✝) < o + 1 then f x✝ else 0) = (if ↑(e x✝) < o then f x✝ else 0) + if ↑(e x✝) = o then f x✝ else 0 -/ split_ifs <;> first | omega | simp
      --> h✝ : ¬o < n  ⊢ (∑ i, if ↑(e i) < o + 1 then f i else 0) = (∑ i, if ↑(e i) < o then f i else 0) + 0
      rw [add_zero]; congr! 2; /-> x✝ : ι;  a✝ : x✝ ∈ univ  ⊢ ↑(e x✝) < o + 1 ↔ ↑(e x✝) < o -/ omega
    have a := ih c hc; have b := qmul_near t2 hc (X o j) (padded (Y o) (n - o) j)
    --> a : |↑((fun c => U c + ∑ i ∈ range j, qmul (t % 2) (X o i) (padded (Y o) (n - o) i) c) c) / 2 ^ 46 - (2 + 6 * ↑(o + j)) - (cpart c) (∑ i, if ↑(e i) < o + j then A i * cjn (t % 2) (B i) else 0)| ≤ ↑(o + j) / 2 ^ 45 + ∑ i, if ↑(e i) < o + j then 1.417 / 2 ^ 32 * ‖B i‖ + (‖A i‖ + 1.417 / 2 ^ 32) * (s / 2 ^ 32) else 0
    --> b : |↑(qmul (t % 2) (X o j) (padded (Y o) (n - o) j) c) / 2 ^ 46 - 6 - (cpart c) (qv (X o j) * cjn (t % 2) (qv (padded (Y o) (n - o) j)))| ≤ 1 / 2 ^ 45
    simp only [← add_assoc, S, sum_range_succ, Nat.cast_add, Nat.cast_one, map_add, padded, Nat.lt_sub_iff_add_lt'] at a b ⊢
    --> a : |(↑(U c) + ↑(∑ x ∈ range j, qmul (t % 2) (X o x) (if o + x < n then Y o x else 9223372039002259456) c)) / 2 ^ 46 - (2 + 6 * (↑o + ↑j)) - …| ≤ (↑o + ↑j) / 2 ^ 45 + …
    --> b : |↑(qmul (t % 2) (X o j) (if o + j < n then Y o j else 9223372039002259456) c) / 2 ^ 46 - 6 - (cpart c) (qv (X o j) * cjn (t % 2) (qv (if o + j < n then Y o j else 9223372039002259456)))| ≤ 1 / 2 ^ 45
    --> ⊢ (long)
    split_ifs at b ⊢ with k
    --> k : o + j < n
    --> b : |↑(qmul (t % 2) (X o j) (Y o j) c) / 2 ^ 46 - 6 - (cpart c) (qv (X o j) * cjn (t % 2) (qv (Y o j)))| ≤ 1 / 2 ^ 45
    --> ⊢ (long)
    · have m := hX (e.symm ⟨_, k⟩) o j (by simp)
      --> m : ‖A (e.symm ⟨o + j, k⟩) - qv (X o j)‖ ≤ 1.417 / 2 ^ 32 ∧ ‖B (e.symm ⟨o + j, k⟩) - qv (Y o j)‖ ≤ s / 2 ^ 32
      --> ⊢ (long)
      replace m := (@cpart_le c _).trans (mul_near m.1 m.2 (t % 2))
      --> m : |(cpart c) (A (e.symm ⟨o + j, k⟩) * cjn (t % 2) (B (e.symm ⟨o + j, k⟩)) - qv (X o j) * cjn (t % 2) (qv (Y o j)))| ≤ 1.417 / 2 ^ 32 * ‖B (e.symm ⟨o + j, k⟩)‖ + (‖A (e.symm ⟨o + j, k⟩)‖ + 1.417 / 2 ^ 32) * (s / 2 ^ 32)
      --> ⊢ (long)
      rw [map_sub] at m; rw [abs_le] at *; constructor <;> linarith
    --> k : ¬o + j < n
    --> b : |↑(qmul (t % 2) (X o j) 9223372039002259456 c) / 2 ^ 46 - 6 - (cpart c) (qv (X o j) * cjn (t % 2) (qv 9223372039002259456))| ≤ 1 / 2 ^ 45
    --> ⊢ |(↑(U c) + ↑(∑ x ∈ range j, qmul (t % 2) (X o x) (if o + x < n then Y o x else 9223372039002259456) c) + ↑(qmul (t % 2) (X o j) 9223372039002259456 c)) / 2 ^ 46 - (2 + 6 * (↑o + ↑j + 1)) - ((cpart c) (∑ i, if ↑(e i) < o + j then A i * cjn (t % 2) (B i) else 0) + (cpart c) 0)| ≤ ((↑o + ↑j + 1) / 2 ^ 45 + ∑ i, if ↑(e i) < o + j then … else 0) + 0
    rw [show cjn _ (qv 9223372039002259456) = 0 by norm_num [Complex.ext_iff, N.field], mul_zero] at b
    --> b : |↑(qmul (t % 2) (X o j) 9223372039002259456 c) / 2 ^ 46 - 6 - (cpart c) 0| ≤ 1 / 2 ^ 45
    rw [abs_le] at *; /-> b : -(1 / 2 ^ 45) ≤ … ∧ ↑(qmul (t % 2) (X o j) 9223372039002259456 c) / 2 ^ 46 - 6 - (cpart c) 0 ≤ 1 / 2 ^ 45  ⊢ (long) -/ constructor <;> linarith
  have run (k) : ∀ o U, k = n - o → o ≤ n → 4 ∣ o → P o U → ∃ k V, (n ≤ 4 * k ∧ 4 * k ≤ n + 4) ∧ P (4 * k) V ∧
      R o (n - o) (U 0) (U 1) = ed_qpack (t / 2) (V 0) (V 1) := by
    induction k using Nat.strong_induction_on with | _ k ih
    --> ih : ∀ m < k, ∀ (o : ℕ) (U : ℕ → ℕ), m = n - o → o ≤ n → 4 ∣ o → P o U → ∃ k V, (n ≤ 4 * k ∧ 4 * k ≤ n + 4) ∧ P (4 * k) V ∧ R o (n - o) (U 0) (U 1) = ed_qpack (t / 2) (V 0) (V 1)
    rintro o U rfl a ⟨k, rfl⟩ p
    --> U : ℕ → ℕ;  ih : ∀ m < n - 4 * k, …;  a : 4 * k ≤ n;  p : P (4 * k) U
    --> ⊢ ∃ k_1 V, (n ≤ 4 * k_1 ∧ 4 * k_1 ≤ n + 4) ∧ P (4 * k_1) V ∧ R (4 * k) (n - 4 * k) (U 0) (U 1) = ed_qpack (t / 2) (V 0) (V 1)
    rw [hR, block]; simp only [four_eq t2 two_pos, four_eq t2 one_lt_two, Nat.sub_sub]; split
    --> h✝ : 4 < n - 4 * k
    --> ⊢ ∃ k_1 V, (n ≤ 4 * k_1 ∧ 4 * k_1 ≤ n + 4) ∧ P (4 * k_1) V ∧ R (4 * k + 4) (n - (4 * k + 4)) (U 0 + ∑ i ∈ range 4, qmul (t % 2) (X (4 * k) i) (padded (Y (4 * k)) (n - 4 * k) i) 0) (U 1 + ∑ i ∈ range 4, qmul (t % 2) (X (4 * k) i) (padded (Y (4 * k)) (n - 4 * k) i) 1) = ed_qpack (t / 2) (V 0) (V 1)
    exacts [ih _ (by omega) _ _ rfl (by omega) (by simp) (step p 4), ⟨k + 1, _, by omega, step p 4, rfl⟩]
  obtain ⟨k, U, a, p, eq⟩ := run n 0 (fun _ => 140737488355328) rfl (by simp) (by simp) (by norm_num [P])
  --> k : ℕ;  U : ℕ → ℕ;  a : n ≤ 4 * k ∧ 4 * k ≤ n + 4;  p : P (4 * k) U
  --> eq : R 0 (n - 0) 140737488355328 140737488355328 = ed_qpack (t / 2) (U 0) (U 1)
  have pk : ed_qpack = fun t u v => 4294967296 * qend u t + qend v (t + t / 2) := by delta ed_qpack qend; rfl
  rewrite [Nat.sub_zero, pk] at eq; rewrite [eq]; clear eq pk run step
  --> ⊢ Box (… - 2 * qv ((fun t u v => 4294967296 * qend u t + qend v (t + t / 2)) (t / 2) (U 0) (U 1))) …
  simp only [P, fun i => (e i).2.trans_le a.1, if_true, show (6 * (4 * k : ℕ) : ℝ) = 4 * (6 * k : ℕ) by push_cast; ring] at p
  --> p : ∀ c < 2, |↑(U c) / 2 ^ 46 - (2 + 4 * ↑(6 * k)) - (cpart c) (∑ x, A x * cjn (t % 2) (B x))| ≤ ↑(4 * k) / 2 ^ 45 + ∑ x, (1.417 / 2 ^ 32 * ‖B x‖ + (‖A x‖ + 1.417 / 2 ^ 32) * (s / 2 ^ 32))
  rify at a hn
  --> a : ↑n ≤ 4 * ↑k ∧ 4 * ↑k ≤ ↑n + 4;  hn : ↑n ≤ 2048
  refine (qpack_near (s := (1.419 + s) * (n + 16) / 2 ^ 35) (6 * k) _ (fun c hc => (p c hc).trans ?_) ?_).of (congrArg (· - _) ?_) (by linarith)
  --> ht : t % 8 = flags g h c✝;  hc : c < 2
  --> ⊢ ↑(4 * k) / 2 ^ 45 + ∑ x, (1.417 / 2 ^ 32 * ‖B x‖ + (‖A x‖ + 1.417 / 2 ^ 32) * (s / 2 ^ 32)) ≤ (1.419 + s) * (↑n + 16) / 2 ^ 35
  · grw [sum_add_distrib, ← mul_sum, ← sum_mul, sum_add_distrib, hA.sum e, hB.sum e]
    --> ⊢ ↑(4 * k) / 2 ^ 45 + (1.417 / 2 ^ 32 * (↑n / 8 + 2) + (↑n / 8 + 2 + ∑ x, 1.417 / 2 ^ 32) * (s / 2 ^ 32)) ≤ (1.419 + s) * (↑n + 16) / 2 ^ 35
    simp [Fintype.card_congr e]; /-> ⊢ 4 * ↑k / 2 ^ 45 + (1.417 / 2 ^ 32 * (↑n / 8 + 2) + (↑n / 8 + 2 + ↑n * (1.417 / 2 ^ 32)) * (s / 2 ^ 32)) ≤ (1.419 + s) * (↑n + 16) / 2 ^ 35 -/ nlinarith [n.cast_nonneg (α := ℝ)]
  --> ⊢ ‖∑ x, A x * cjn (t % 2) (B x)‖ + (1.419 + s) * (↑n + 16) / 2 ^ 35 ≤ 1.9
  · grw [norm_sum_le, s3, hn]; simp only [norm_mul, norm_cjn]; grw [hA.mul hB]; /-> ⊢ 1 * 1 + (1.419 + 3) * (2048 + 16) / 2 ^ 35 ≤ 1.9 -/ norm_num
  --> ⊢ … = ↑((-1) ^ (t / 2)) * cjn (t / 2 / 2) (∑ x, A x * cjn (t % 2) (B x))
  have : t / 2 % 2 = (g + c) % 2 ∧ t / 2 / 2 % 2 = g / 2 % 2 ∧ t % 2 = (g / 2 % 2 + h / 2 % 2) % 2 := by clear * - ht; unfold flags at ht; /-> ht : t % 8 = g / 2 % 2 * 4 + (g % 2 + c % 2) % 2 * 2 + (g / 2 + h / 2) % 2 -/ omega
  push_cast; rw [sign_congr this.1]
  --> ⊢ … = (-1) ^ (g + c) * …
  rcases (g / 2).mod_two_eq_zero_or_one with a | a <;> rcases (h / 2).mod_two_eq_zero_or_one with b | b <;> simp [cjn_eq, this, a, b]

theorem acc_rate {D : ℕ} (hB : Box (w - 2 * qv x) r) (hA : ∑ i, ‖A i - C i‖ ≤ s / 2 ^ 56) (hC : ∑ i, C i = D / 2 ^ 60 * w)
    (hr : 16 * s + D / 2 ^ 60 * r + 1 ≤ b) (h : N.rate a D b ≠ 0) : Acc (qacc (N.rate a D b) x) (∑ i, A i) := ⟨fun t => by
  --> ⊢ Box ((-1) ^ t • ∑ i, A i - net (qacc (N.rate a D b) x) t) ↑(qacc (N.rate a D b) x 2 t)
  obtain ⟨e, -⟩ := ite_ne_right_iff.1 h
  --> e : D < 70368744177664 ∧ b < a
  replace h : N.rate a D b = _ := if_pos e
  --> h : N.rate a D b = 70368744177664 * b + D
  generalize N.rate a D b = u at *
  --> u : ℕ;  h : u = 70368744177664 * b + D
  --> ⊢ Box ((-1) ^ t • ∑ i, A i - net (qacc u x) t) ↑(qacc u x 2 t)
  have k : u / 70368744177664 = b ∧ u % 70368744177664 = D ∧ u / 1073741824 % 65536 = D / 1073741824 ∧ u % 1073741824 = D % 1073741824 := by omega
  have d (f n : ℕ) (h : 0 < n) : f * (D / n) + f * (D % n) / n = f * D / n := by rw [← Nat.mul_add_div h, mul_left_comm, ← mul_add, Nat.div_add_mod]
  refine ((((Box.norm (r := 16 * s) ((norm_sum_le ..).trans (hA.trans (by linarith)))).add (hB.smul (D / 2 ^ 60))).smul ((-1) ^ t)).add
    (w := ((-1) ^ t * D / 2 ^ 59 : ℝ) • qv x - net (qacc u x) t) (s := 1) ?_).of (by simp [hC]; ring) (by simpa [qacc, k, abs_div])
  --> ⊢ Box (((-1) ^ t * ↑D / 2 ^ 59) • qv x - net (qacc u x) t) 1
  have this (c) := @div_near (N.field x c * D) 1073741824
  --> this : ∀ (c : ℕ), ↑(field x c * D / 1073741824) ≤ ↑(field x c * D) / ↑1073741824 ∧ ↑(field x c * D) / ↑1073741824 < ↑(field x c * D / 1073741824) + 1
  push_cast at this
  --> this : ∀ (c : ℕ), ↑(field x c * D / 1073741824) ≤ ↑(field x c) * ↑D / 1073741824 ∧ ↑(field x c) * ↑D / 1073741824 < ↑(field x c * D / 1073741824) + 1
  rcases t.mod_two_eq_zero_or_one with e | e <;>
    simp [Box, -Complex.real_smul, Complex.smul_re, Complex.smul_im, qacc, k, d, sign_ite, Nat.add_mod t, e, abs_le] <;> and_intros <;> linarith [this 0, this 1]⟩

structure Both (X : ℕ → ℕ) (p : Prop) (u v : ℕ) (z : ℂ) : Prop where
  near : Near X z
  quick : p → u ≠ 0 → Acc (qacc u v) z

theorem Both.of {X} {p q : Prop} (h : Both X p a b z) (k : q → p) (e : w = z) : Both X q a b w := e ▸ ⟨h.1, (h.2 <| k ·)⟩

/-- `delta` with explicit proofs: the kernel would unfold the arithmetic first. -/
local macro "ed_open" f:ident* : tactic =>
  `(tactic| (rewrite [$[$(f.map fun f => Lean.mkIdent (`Hub.ED.N ++ f.getId ++ `eq_unfold)):term],*]; beta_reduce))

seal ed_G ed_F ed_scaled N.rate qacc

variable (hQ : NumQuick.Facts)
include hQ

theorem Head.word {x} (h : Head g x A) (i : ι) (e : a + b = x i) : ‖fast (place g + x i) - qv (words (place g + a) b)‖ ≤ 1.417 / 2 ^ 32 := by
  rw [words, Nat.mod_eq_of_lt (by have := h.lt i; omega), add_assoc, e]; /-> ⊢ ‖fast (place g + x i) - qv (ed_G (place g + x i))‖ ≤ 1.417 / 2 ^ 32 -/ exact G_near hQ _

theorem Head.both2 (a : Head g (e ·) A) (b : Head h (e ·) B) : Both (N.dot g h n) (n ≤ 2048) (rate2 x g h n) (quick2 g h n) (∑ i, A i * B i) := by
  refine ⟨a.dot e b, fun hn => ?_⟩
  --> hn : n ≤ 2048  ⊢ rate2 x g h n ≠ 0 → Acc (qacc (rate2 x g h n) (quick2 g h n)) (∑ i, A i * B i)
  dsimp only [rate2, quick2]; rewrite [← add_zero (place g), ← add_zero (place h)]
  --> ⊢ N.rate x (1048576 * (normOf g * normOf h)) (16 * cross (normOf g) (radOf g) h + (normOf g * normOf h * (n + 23) / 11520 + 2)) ≠ 0 → Acc (qacc (N.rate x (1048576 * (normOf g * normOf h)) (16 * cross (normOf g) (radOf g) h + (normOf g * normOf h * (n + 23) / 11520 + 2))) (ed_dots n (place g + 0) (place h + 0) (flags g h h) 140737488355328 140737488355328)) (∑ i, A i * B i)
  refine acc_rate (blocks_near e (g := g) (h := h) (c := h) (fun o n => ed_dots n (place g + o) (place h + o) (flags g h h))
    (t := flags g h h) (X := (words <| place g + ·)) (Y := (words <| place h + ·)) ?_ hn (by unfold flags; omega) a.one b.one (fun i o j k => ⟨a.word hQ i k, b.word hQ i k⟩) (by norm_num) (by norm_num)) (a.mul b).2 ?_ ?_
  --> ⊢ ∀ (o n u v : ℕ), ed_dots n (place g + o) (place h + o) (flags g h h) u v = block (words (place g + o)) (words (place h + o)) (ed_dots (n - 4) (place g + (o + 4)) (place h + (o + 4)) (flags g h h)) (flags g h h) n u v
  · intros; rewrite [← add_assoc, ← add_assoc, ed_dots]; ed_open block qtotal four both qprod qsum field padded words; rfl
  --> ⊢ ∑ i, approx g ↑(e i) * approx h ↑(e i) = ↑(1048576 * (normOf g * normOf h)) / 2 ^ 60 * ((-1) ^ (g + h) * ∑ i, cjn (g / 2) (fast (place g + ↑(e i))) * cjn (h / 2) (fast (place h + ↑(e i))))
  · simp only [mul_sum, approx]; refine sum_congr rfl fun i _ => ?_; push_cast; /-> i : ι;  x✝ : i ∈ univ  ⊢ ↑(normOf g) / 2 ^ 20 * (-1) ^ g * … * (↑(normOf h) / 2 ^ 20 * (-1) ^ h * …) = 1048576 * (↑(normOf g) * ↑(normOf h)) / 2 ^ 60 * ((-1) ^ (g + h) * (cjn (g / 2) (fast (place g + ↑(e i))) * cjn (h / 2) (fast (place h + ↑(e i))))) -/ ring1
  --> ⊢ 16 * ↑(cross (normOf g) (radOf g) h) + ↑(1048576 * (normOf g * normOf h)) / 2 ^ 60 * (2 ^ 29 + 2 ^ 25 * (1.419 + 1.417) * (↑n + 16)) + 1 ≤ ↑…
  push_cast; rw [← one_add_one_eq_two (R := ℝ), ← add_assoc (Nat.cast _)]; grw [← (div_near _).2]; push_cast
  --> ⊢ … + 1048576 * (↑(normOf g) * ↑(normOf h)) / (1 + 1) ^ 60 * ((1 + 1) ^ 29 + (1 + 1) ^ 25 * (1.419 + 1.417) * (↑n + 16)) + 1 ≤ 16 * ↑(cross (normOf g) (radOf g) h) + (↑(normOf g) * ↑(normOf h) * (↑n + 23) / 11520 + 1)
  linarith [show (0 : ℝ) ≤ normOf g * normOf h by positivity, show (0 : ℝ) ≤ normOf g * normOf h * n by positivity]

theorem Head.both3 {m S l} (e : ι ≃ Fin (ed_off m S (ed_dim m))) (a : Head g (e ·) A) (b : Head h (e ·) B)
    (k : ∀ i, Head l (fun _ : Unit => ed_col (ed_at (400 * m + S) + e i) / 1024) fun _ => C i) : letI n := ed_off m S (ed_dim m)
    Both (ed_triple g h l m S) (n ≤ 2048) (ed_rate3 x g h l n) (ed_quick3 g h l (ed_at (400 * m + S)) n) (∑ i, A i * B i * C i) := by
  refine ⟨a.triple e b k, fun hn => ?_⟩
  --> hn : ed_off m S (ed_dim m) ≤ 2048
  --> ⊢ ed_rate3 x g h l (ed_off m S (ed_dim m)) ≠ 0 → Acc (qacc … …) (∑ i, A i * B i * C i)
  generalize ed_at _ = y, ed_off m S _ = n at *
  --> y n : ℕ;  e : ι ≃ Fin n;  k : ∀ (i : ι), Head l (fun x => ed_col (y + ↑(e i)) / 1024) fun x => C i
  --> hn : n ≤ 2048
  --> ⊢ ed_rate3 x g h l n ≠ 0 → Acc (qacc (ed_rate3 x g h l n) (ed_quick3 g h l y n)) (∑ i, A i * B i * C i)
  obtain ⟨t, ht⟩ : ∃ t, (h / 2 + l / 2) % 2 * 8 + flags g h (h % 2 + l % 2) = t := ⟨_, rfl⟩
  let R o n := ed_triples n (place g + o) (place h + o) (place l) (y + o) t
  have q : letI d := normOf g * normOf h; ed_rate3 x g h l n = N.rate x (2 * d * normOf l) (16 * cross (d / 1048576 + 1) (cross (normOf g) (radOf g) h) l +
      (d * normOf l / 1073741824 + 1) * (n + 21) * 3 / 11 + 2) ∧ ed_quick3 g h l y n = R 0 n 140737488355328 140737488355328 := by
    subst ht R; delta ed_rate3 ed_quick3; ed_open rate cross normOf radOf flags place; exact ⟨rfl, rfl⟩
  replace ht : t % 8 = flags g h (h + l) ∧ t / 8 % 2 = (h / 2 + l / 2) % 2 := by
    have : flags g h (h % 2 + l % 2) = flags g h (h + l) ∧ flags g h (h + l) < 8 := ⟨by simp [flags], by clear * -; unfold flags; /-> ⊢ g / 2 % 2 * 4 + (g % 2 + (h + l) % 2) % 2 * 2 + (g / 2 + h / 2) % 2 < 8 -/ omega⟩
    clear * - ht this; omega
  rewrite [q.1, q.2]; clear q
  refine acc_rate (blocks_near e R (X := (words <| place g + ·)) (Y := fun o => ed_scaled (place h + o) (place l) (y + o) t) (s := 2.84)
    (B := fun i => fast (place h + e i) * cjn (t / 8 % 2) (fast (place l + ed_col (y + e i) / 1024)) / 2) ?_ hn ht.1 a.one (le_trans ?_ b.one)
    (fun i o j p => ⟨a.word hQ i p, ?_⟩) (by norm_num) (by norm_num)) (a.mul3 b k) ?_ ?_
  --> ⊢ ∀ (o n u v : ℕ), R o n u v = block (words (place g + o)) (ed_scaled (place h + o) (place l) (y + o) t) (R (o + 4) (n - 4)) t n u v
  · intros; unfold R; rewrite [← add_assoc, ← add_assoc, ← add_assoc, ed_triples]; ed_open block qtotal four both qprod qsum field padded words; rfl
  --> ⊢ √(∑ i, ‖(fun i => fast (place h + ↑(e i)) * cjn (t / 8 % 2) (fast (place l + ed_col (y + ↑(e i)) / 1024)) / 2) i‖ ^ 2) ≤ √(∑ i, ‖(fun i => fast (place h + ↑(e i))) i‖ ^ 2)
  · gcongr with i; grw [norm_div, norm_mul, norm_cjn, (k i).one.le ()]; /-> i : ι;  a✝ : i ∈ univ  ⊢ ‖fast (place h + ↑(e i))‖ * 1 / ‖2‖ ≤ ‖(fun i => fast (place h + ↑(e i))) i‖ -/ simp
  --> i : ι;  o j : ℕ;  p : o + j = ↑(e i)
  --> ⊢ ‖fast (place h + ↑(e i)) * cjn (t / 8 % 2) (fast (place l + ed_col (y + ↑(e i)) / 1024)) / 2 - qv (ed_scaled (place h + o) (place l) (y + o) t j)‖ ≤ 2.84 / 2 ^ 32
  · convert qtimes_near (Nat.mod_lt (t / 8) two_pos) (b.word hQ i p) ((k i).word hQ () (zero_add _)) (b.one.le i) ((k i).one.le ()) using 4
    --> ⊢ ed_scaled (place h + o) (place l) (y + o) t j = qtimes (t / 8 % 2) (words (place h + o) j) (words (place l + 0) (ed_col (y + ↑(e i)) / 1024))
    rewrite [← p, ← add_assoc, add_zero, ed_scaled.eq_unfold]; ed_open qtimes qend qmul qtotal both qprod qsum field words; rfl
  --> ⊢ ∑ i, approx g ↑(e i) * approx h ↑(e i) * approx l (ed_col (y + ↑(e i)) / 1024) = ↑(2 * (normOf g * normOf h) * normOf l) / 2 ^ 60 * ((-1) ^ (g + (h + l)) * ∑ i, cjn (g / 2) (fast (place g + ↑(e i))) * cjn (h / 2) (fast (place h + ↑(e i)) * cjn (t / 8 % 2) (fast (place l + ed_col (y + ↑(e i)) / 1024)) / 2))
  · simp only [mul_sum, approx, ht, show ∀ t z, cjn (t % 2) z = cjn t z by simp [cjn_eq], cjn_mul]; refine sum_congr rfl fun i _ => ?_; push_cast; /-> i : ι;  x✝ : i ∈ univ  ⊢ ↑(normOf g) / 2 ^ 20 * (-1) ^ g * … * (↑(normOf h) / 2 ^ 20 * (-1) ^ h * cjn (h / 2) (fast (place h + ↑(e i)))) * (↑(normOf l) / 2 ^ 20 * (-1) ^ l * cjn (l / 2) …) = 2 * (↑(normOf g) * ↑(normOf h)) * ↑(normOf l) / 2 ^ 60 * ((-1) ^ (g + (h + l)) * (cjn (g / 2) (fast (place g + ↑(e i))) * (cjn (h / 2) (fast (place h + ↑(e i))) * cjn (l / 2) (fast (place l + ed_col (y + ↑(e i)) / 1024)) / 2))) -/ ring1
  --> ⊢ 16 * ↑(cross (normOf g * normOf h / 1048576 + 1) (cross (normOf g) (radOf g) h) l) + ↑(2 * (normOf g * normOf h) * normOf l) / 2 ^ 60 * (2 ^ 29 + 2 ^ 25 * (1.419 + 2.84) * (↑n + 16)) + 1 ≤ ↑(16 * cross (normOf g * normOf h / 1048576 + 1) (cross (normOf g) (radOf g) h) l + (normOf g * normOf h * normOf l / 1073741824 + 1) * (n + 21) * 3 / 11 + 2)
  have p := (@div_near (normOf g * normOf h * normOf l) 1073741824).2.le
  --> p : ↑(normOf g * normOf h * normOf l) / ↑1073741824 ≤ ↑(normOf g * normOf h * normOf l / 1073741824) + 1
  generalize normOf g * normOf h * normOf l / 1073741824 = d at p ⊢
  --> d : ℕ;  p : ↑(normOf g * normOf h * normOf l) / ↑1073741824 ≤ ↑d + 1
  --> ⊢ … ≤ ↑(… + (d + 1) * (n + 21) * 3 / 11 + 2)
  have := @div_near ((d + 1) * (n + 21) * 3) 11
  --> this : ↑((d + 1) * (n + 21) * 3 / 11) ≤ ↑((d + 1) * (n + 21) * 3) / ↑11 ∧ ↑((d + 1) * (n + 21) * 3) / ↑11 < ↑((d + 1) * (n + 21) * 3 / 11) + 1
  clear * - p this; push_cast at *
  --> p : ↑(normOf g) * ↑(normOf h) * ↑(normOf l) / 1073741824 ≤ ↑d + 1
  --> this : ↑((d + 1) * (n + 21) * 3 / 11) ≤ (↑d + 1) * (↑n + 21) * 3 / 11 ∧ (↑d + 1) * (↑n + 21) * 3 / 11 < ↑((d + 1) * (n + 21) * 3 / 11) + 1
  --> ⊢ … + 2 * (↑(normOf g) * ↑(normOf h)) * ↑(normOf l) / 2 ^ 60 * … + 1 ≤ 16 * ↑(cross (normOf g * normOf h / 1048576 + 1) (cross (normOf g) (radOf g) h) l) + ↑((d + 1) * (n + 21) * 3 / 11) + 2
  linarith [show (0 : ℝ) ≤ normOf g * normOf h * normOf l by positivity, show (0 : ℝ) ≤ normOf g * normOf h * normOf l * n by positivity,
    mul_le_mul_of_nonneg_right p n.cast_nonneg]

end
end Hub.ED
end

section -- Hub.ED.MacEval
namespace Hub.ED.N
open Numerics
noncomputable section
def width (k : ℕ) (P : ℕ) : ℕ := ((if ((ed_type P) = 0) then 0 else (ed_two (k - (P % 16)))))
def crosses (W : ℕ) (P : ℕ) (Q : ℕ) : ℕ := ((min ((W + 1) - (ed_kw Q)) (min (((ed_kw P) + (ed_kw Q)) - W) 1)))
def split (n : ℕ) (F : ℕ → ℕ → ℕ → ℕ → ℕ) (y : ℕ) : ℕ := (let r := ((n - 1) - (y / 4096)); let q := (ed_deps ((2056 * r) + (y % 4096))); (F (y / 4096) q (r - q) (y % 4096)))
def which (w0 : ℕ) (W : ℕ) (y : ℕ) (Q : ℕ) (t : ℕ) : ℕ := ((if ((min (((ed_kw Q) + w0) - W) 1) = t) then ((ed_mate t y) - 11) else 0))
def index (h : ℕ) (k : ℕ) (t : ℕ) (s : ℕ) : ℕ := (((2 * (((10 * (h / 2)) + (2 * k)) + t)) + ((h + s) % 2)))
def head (a : ℕ) : ℕ := ((turn (ed_heads (a / 2)) a))
def factors (w0 : ℕ) (W : ℕ) (m : ℕ) (k : ℕ) (K : ℕ → ℕ) (H : ℕ → ℕ) (F : ℕ → ℕ → ℕ → ℕ → ℕ → ℕ) (p : ℕ) (q : ℕ) (u : ℕ) (s : ℕ) : ℕ := (let P := (K p); let Q := (K q); let y := (ed_type P); (F P Q (index (H u) (which w0 W y Q 1) 1 ((((ed_sg p) + (ed_sg s)) + ((((k - (P % 16)) - (Q % 16)) * 3) / 2)) + (P % 16))) (index (H q) (which w0 W y Q 0) 0 0) ((2 * (ed_full m (ed_kq (if ((which w0 W y Q 0) = 0) then Q else (P + Q))))) + (if ((P % 16) = 1) then 1 else 0))))
def brief (W : ℕ) (P : ℕ) (Q : ℕ) (a : ℕ) (b : ℕ) (w : ℕ) : ℕ := ((if (((crosses W P Q) ≠ 0) ∧ ((max a b) < 67108864) ∧ (w < 4096) ∧ (((w % 2) = 1) ∨ (((ed_kw P) ≤ W) ∧ ((ed_moving Q) ≠ 0)))) then (a + (67108864 * (b + (67108864 * w)))) else 0))
def unbrief (F : ℕ → ℕ → ℕ → ℕ) (x : ℕ) : ℕ := ((F (x % 67108864) ((x / 67108864) % 67108864) (x / 4503599627370496)))
def resonant (m : ℕ) (k : ℕ) (W : ℕ) (K : ℕ → ℕ) (H : ℕ → ℕ) (g : ℕ) (h : ℕ) (c : ℕ) (p : ℕ) (q : ℕ) (u : ℕ) (s : ℕ) : ℕ := (let P := (K p); let Q := (K q); (ed_join c (if ((ed_kw P) ≤ W) then (ed_triple g h (ed_head (H p) 1) m (ed_kq Q) c) else 0) (if (((ed_moving Q) = 0) ∧ (((ed_kw P) ≤ W) ∨ ((P % 16) = 2))) then (ed_triple (turn (ed_head (H u) (4 + (k / 2))) (((ed_sg p) + (ed_sg s)) + 1)) (ed_head (H q) 4) (if ((ed_kw P) ≤ W) then (ed_head (H p) 2) else (ed_head (H ((ed_gap p) + 1)) 0)) m 1 c) else 0)))
def term (w0 : ℕ) (W : ℕ) (m : ℕ) (k : ℕ) (K : ℕ → ℕ) (H : ℕ → ℕ) (c : ℕ) (p : ℕ) (q : ℕ) (u : ℕ) (s : ℕ) : ℕ := ((factors w0 W m k K H (fun P Q a b w : ℕ => ((fun g h : ℕ => (if ((w % 2) = 0) then (resonant m k W K H g h c p q u s) else (dot g h (w / 2) c))) (head a) (head b))) p q u s))
def termU (most : ℕ) (R : ℕ → ℕ) (a : ℕ) (b : ℕ) (w : ℕ) : ℕ := (let g := (head a); let h := (head b); (if ((w % 2) = 0) then (ed_rate3 most g h (R 0) (w / 2)) else (rate2 most g h (w / 2))))
def termV (R : ℕ → ℕ) (a : ℕ) (b : ℕ) (w : ℕ) : ℕ := (let g := (head a); let h := (head b); (if ((w % 2) = 0) then (ed_quick3 g h (R 0) (R 1) (w / 2)) else (quick2 g h (w / 2))))
def extra (m : ℕ) (K : ℕ → ℕ) (H : ℕ → ℕ) (e : ℕ) (p : ℕ) (q : ℕ) (u : ℕ) (s : ℕ) : ℕ := ((if (e = 0) then (ed_head (H p) 1) else (ed_at ((400 * m) + (ed_kq (K q))))))
def touch (a : ℕ) (e : ℕ) : ℕ := ((((fun x : ℕ => ((((ed_G (x - e)) - (ed_G (x - (e - (e / 3))))) - (ed_G (x - (e / 3)))) - (ed_G x))) ((place (ed_heads (a / 2))) + e)) % 2))
def code (w : ℕ) : ℕ := (((((w / 256) % 2097152) * 8) + (ed_low (w % 256))))
def valid (k : ℕ) (n : ℕ) (K : ℕ → ℕ) (t : ℕ) (x : ℕ) (y : ℕ) : ℕ := ((if (((y / 4096) < n) ∧ ((t = 0) ∨ ((y / 8) < (x / 8)) ∨ (((y / 8) = (x / 8)) ∧ (x < y)))) then ((width k (K (y / 4096))) - (y % 4096)) else 0))
def double (n : ℕ) (a : ℕ) (F : ℕ → ℕ) (x : ℕ) : ℕ := (((F x) + (n * (F (x + a)))))
end
end Hub.ED.N
end

section -- Hub.ED.Eval
/-! The sum over the splittings of a tuple: `Sol.near_flux`. -/

namespace Hub.ED
noncomputable section
open Finset Numerics N G
open scoped List

theorem mul_hi {l : List ℕ} (e : Even l.length) (w : ℕ → ℕ) (W : ℕ) (A P B : Ser) : (A * hi w W (P * lo w W B)) l =
    conv (fun p => conv fun q u => (if tot w q ≤ W ∧ W < tot w p + tot w q then (-1) ^ u.length else 0) * (A u * (P p * B q))) l := by
  rw [G.mul_apply, conv_comm, ← conv_assoc]
  --> ⊢ conv (fun a b => (-1) ^ (a.length * b.length) • (A.fn b * ((hi w W) (P * (lo w W) B)).fn a)) l = conv (fun s c => conv (fun x1 x2 => (if tot w x2 ≤ W ∧ W < tot w x1 + tot w x2 then (-1) ^ c.length else 0) * (A.fn c * (P.fn x1 * B.fn x2))) s) l
  refine conv_congr fun v u h => ?_
  --> v u : List ℕ;  h : v ++ u ~ l
  --> ⊢ (-1) ^ (v.length * u.length) • (A.fn u * ((hi w W) (P * (lo w W) B)).fn v) = conv (fun x1 x2 => (if … then (-1) ^ u.length else 0) * (A.fn u * (P.fn x1 * B.fn x2))) v
  simp only [hi, lo, wt_apply, G.mul_apply, smul_eq_mul, mul_conv]
  --> ⊢ conv (fun a b => (-1) ^ (v.length * u.length) * (A.fn u * ((if tot w v ≤ W then 0 else 1) * (P.fn a * ((if tot w b ≤ W then 1 else 0) * B.fn b))))) v = …
  refine conv_congr fun p q k => ?_
  --> p q : List ℕ;  k : p ++ q ~ v
  --> ⊢ (-1) ^ (v.length * u.length) * (A.fn u * ((if tot w v ≤ W then 0 else 1) * (P.fn p * ((if tot w q ≤ W then 1 else 0) * B.fn q)))) = (if tot w q ≤ W ∧ W < tot w p + tot w q then (-1) ^ u.length else 0) * (A.fn u * (P.fn p * B.fn q))
  rw [tot_split w k, neg_one_pow_congr (n := u.length) (by have := len_split h; /-> this : l.length = v.length + u.length  ⊢ Even (v.length * u.length) ↔ Even u.length -/ grind)]
  --> ⊢ (-1) ^ u.length * (A.fn u * ((if tot w p + tot w q ≤ W then 0 else 1) * …)) = …
  split_ifs <;> simp <;> omega

def Sim (t : ℕ) (l l' : List ℕ) : Prop := l' ~ l ∧ ∀ f : List ℕ → ℂ, Skew f → f l = (-1) ^ t * f l'

theorem Sim.cons {t l l'} (h : Sim t l l') (x) : Sim t (x :: l) (x :: l') := ⟨h.1.cons x, fun f hf => h.2 (f <| x :: ·) fun l => hf (x :: l)⟩

theorem Sim.trans {s t a b c} (h : Sim s a b) (k : Sim t b c) : Sim (s + t) a c := ⟨k.1.trans h.1, fun f e => by rw [h.2 f e, k.2 f e]; /-> ⊢ (-1) ^ s * ((-1) ^ t * f c) = (-1) ^ (s + t) * f c -/ ring⟩

theorem sim_sort (Y R : ℕ → ℕ) (h : ∀ i, R i ≤ i) (k : ℕ) : Sim (∑ i ∈ range k, R i) ((List.range k).map Y).reverse ((List.range k).map (ed_sum.S Y R k)) := by
  have this (r x l) (h : r ≤ l.length) : Sim r (x :: l) (l.insertIdx r x) := by
    induction r generalizing l with
    --> h : 0 ≤ l.length  ⊢ Sim 0 (x :: l) (l.insertIdx 0 x)
    | zero => simp [Sim]
    | succ r ih =>
      --> ih : ∀ (l : List ℕ), r ≤ l.length → Sim r (x :: l) (l.insertIdx r x);  h : r + 1 ≤ l.length
      --> ⊢ Sim (r + 1) (x :: l) (l.insertIdx (r + 1) x)
      obtain _ | ⟨y, l⟩ := l; /-> h : r + 1 ≤ [].length  ⊢ Sim (r + 1) [x] ([].insertIdx (r + 1) x) -/ simp at h
      --> y : ℕ;  h : r + 1 ≤ (y :: l).length  ⊢ Sim (r + 1) (x :: y :: l) ((y :: l).insertIdx (r + 1) x)
      nth_rw 1 [add_comm]; /-> ⊢ Sim (1 + r) (x :: y :: l) ((y :: l).insertIdx (r + 1) x) -/ exact .trans ⟨.swap .., fun f hf => (hf [] ..).trans (by simp)⟩ ((ih l (by simpa using h)).cons y)
  induction k with
  --> ⊢ Sim (∑ i ∈ range 0, R i) (List.map Y (List.range 0)).reverse (List.map (ed_sum.S Y R 0) (List.range 0))
  | zero => simp [Sim]
  | succ k ih =>
    --> ih : Sim (∑ i ∈ range k, R i) (List.map Y (List.range k)).reverse (List.map (ed_sum.S Y R k) (List.range k))
    --> ⊢ Sim (∑ i ∈ range (k + 1), R i) (List.map Y (List.range (k + 1))).reverse (List.map (ed_sum.S Y R (k + 1)) (List.range (k + 1)))
    convert (ih.cons (Y k)).trans (this (R k) _ _ (by simp [h])) using 1
    --> ⊢ ∑ i ∈ range (k + 1), R i = ∑ i ∈ range k, R i + R k
    exacts [sum_range_succ .., by simp [List.range_succ], List.ext_getElem (by simp [List.length_insertIdx, h]) (by
      --> ⊢ ∀ (i : ℕ) (h₁ : i < (List.map (ed_sum.S Y R (k + 1)) (List.range (k + 1))).length) (h₂ : i < ((List.map (ed_sum.S Y R k) (List.range k)).insertIdx (R k) (Y k)).length), (List.map (ed_sum.S Y R (k + 1)) (List.range (k + 1)))[i] = ((List.map (ed_sum.S Y R k) (List.range k)).insertIdx (R k) (Y k))[i]
      simp [List.getElem_insertIdx, ed_sum.S.eq_1 Y R (k + 1)])]

theorem head_eq (h s : ℕ) {k : ℕ} (hk : k < 5) :
    head (index h k 0 s) = turn (ed_head h (k + 11)) s ∧ head (index h k 1 s) = turn (ed_head (turn (ed_map 1 (h / 2)) h) (k + 11)) s := by
  have this (t) (ht : t < 2) : ed_heads (index h k t s / 2) = ed_head (if t = 0 then 2 * (h / 2) else ed_map 1 (h / 2)) (k + 11) := by
    rw [show index h k t s / 2 = 10 * (h / 2) + 2 * k + t by unfold index; /-> ⊢ (2 * (10 * (h / 2) + 2 * k + t) + (h + s) % 2) / 2 = 10 * (h / 2) + 2 * k + t -/ omega]
    --> ⊢ ed_heads (10 * (h / 2) + 2 * k + t) = ed_head (if t = 0 then 2 * (h / 2) else ed_map 1 (h / 2)) (k + 11)
    exact congrArg₂ ed_head (if_congr (by omega) (by omega) (congrArg _ (by omega))) (by omega)
  have e (a b : ℕ) : turn a b / 2 = a / 2 ∧ turn a (index h k b s) = turn a (h + s) ∧ ed_head a b = turn (ed_head1 (a / 2) b) a :=
    ⟨by unfold turn; omega, by unfold turn index; omega, rfl⟩
  simp only [head, this _ two_pos, this _ one_lt_two]; simp [e]; unfold turn; omega

theorem Both.join {X Y u v z w} {p q r n : Prop} [Decidable p] [Decidable (q ∧ r)] (a : p → Both X n u v z) (b : ¬p → z = 0) (c : q ∧ r → Near Y w)
    (d : ¬(q ∧ r) → w = 0) : Both (fun c => ed_join c (if p then X c else 0) (if q ∧ r then Y c else 0)) (n ∧ p ∧ ¬q) u v (z + w) :=
  ⟨.join (near_ite (a · |>.1) (.zero <| b ·)) (near_ite c (.zero <| d ·)), fun h => by rw [d (h.2.2 ·.1), add_zero]; /-> ⊢ u ≠ 0 → Acc (qacc u v) z -/ exact (a h.2.1).2 h.1⟩

theorem Both.brief {X W P Q a b w z} {U V : ℕ → ℕ → ℕ → ℕ} (h : Both X (w / 2 ≤ 2048 ∧ (w % 2 = 1 ∨ ed_kw P ≤ W ∧ ¬ed_moving Q = 0)) (U a b w) (V a b w) z) :
    letI x := brief W P Q a b w; Both X (x ≠ 0) (unbrief U x) (unbrief V x) z := ⟨h.1, fun e => by
  --> ⊢ unbrief U (N.brief W P Q a b w) ≠ 0 → Acc (qacc (unbrief U (N.brief W P Q a b w)) (unbrief V (N.brief W P Q a b w))) z
  obtain ⟨e, -⟩ := ite_ne_right_iff.1 e
  --> e : crosses W P Q ≠ 0 ∧ max a b < 67108864 ∧ w < 4096 ∧ (w % 2 = 1 ∨ ed_kw P ≤ W ∧ ed_moving Q ≠ 0)
  have {n a : ℕ} (b) (h : a < n) : (a + n * b) / n = b ∧ (a + n * b) % n = a := (Nat.div_mod_unique h.pos).2 ⟨rfl, h⟩
  have k := max_lt_iff.1 e.2.1
  --> k : a < 67108864 ∧ b < 67108864
  have d (x : ℕ) : x / 4503599627370496 = x / 67108864 / 67108864 := by omega
  rw [N.brief, if_pos e, unbrief, unbrief, d]; simp only [this _ k.1, this _ k.2]
  --> ⊢ U a b w ≠ 0 → Acc (qacc (U a b w) (V a b w)) z
  exact h.2 ⟨Nat.div_le_of_le_mul e.2.2.1.le, e.2.2.2⟩⟩

def Term (z k W most : ℕ) (K H : ℕ → ℕ) (p q u s : ℕ) : ℂ → Prop :=
  letI x := factors (ed_w0 z) W (ed_np z) k K H (brief W) p q u s; letI R := (extra (ed_np z) K H · p q u s)
  Both (term (ed_w0 z) W (ed_np z) k K H · p q u s) (x ≠ 0) (unbrief (termU most R) x) (unbrief (termV R) x)

seal dot ed_triple ed_head ed_join ed_type ed_inc ed_kq ed_kw

namespace Sol
variable {z W most : ℕ} {l p q u : List ℕ} {K H : ℕ → ℕ} (s : Sol (ed_np z))

def piece (k W : ℕ) (p q u : List ℕ) : ℂ := -(-1) ^ u.length * ∑ a,
  (s.f a k u * (deg (lo (ed_wt z) W (s.lam a) + pairs (sys (ed_np z)).y) p * (sys _).e a (s.lam a) q) +
  ∑ b, dag (s.ψ a b) u * (∑ c, (sys _).W b c p * s.ψ a c q - lo (ed_wt z) W (s.lam a) p * s.ψ a b q))

theorem sum_psi {K} (I : Info z q K) (f : St _ → St _ → ℂ) :
    ∑ i : Entry _ (ed_kq K), f i.1 i.row * s.ψ i.1 i.row q = ∑ a, ∑ b, f a b * s.ψ a b q := by
  rw [Fintype.sum_sigma]; congr! 1 with a
  --> a : St (ed_np z);  a✝ : a ∈ univ
  --> ⊢ ∑ y, f ⟨a, y⟩.fst (Entry.row ⟨a, y⟩) * (s.ψ ⟨a, y⟩.fst (Entry.row ⟨a, y⟩)).fn q = ∑ b, f a b * (s.ψ a b).fn q
  exact .symm (sum_slot (f := fun b => f a b * s.ψ a b q) _ a fun b e => by simp [s.psi_zero a b I e])

variable (hT : NumTrie.Facts) (hC : NumCell.Facts) (hQ : NumQuick.Facts) (hz : z < ed_zones) (sm : Small l) (st : Static l) (hl : tot (ed_wt z) l / 2 = W ∧ W ≤ ed_W z)
include hT hC hQ hz sm st hl

theorem near_term {a b c t : ℕ} (e : p ++ (q ++ u) ~ l) (hK : K a = key z p ∧ K b = key z q) (t0 : ed_type (key z p) ≠ 0)
    (hW : W < tot (ed_wt z) p + tot (ed_wt z) q) (rx : p ≠ [] → Ref z (H (ed_gap a + 1)) (p.take 1))
    (rp : tot (ed_wt z) p ≤ W → Ref z (H a) p) (rq : Ref z (H b) q) (ru : Ref z (H c) u) :
    Term z l.length W most K H a b c t ((-1) ^ ed_sg a * ((-1) ^ ed_sg t * s.piece l.length W p q u)) := by
  have rd := ru.mate hT
  --> rd : Ref z (turn (ed_map 1 (H c / 2)) (H c)) (List.map mt u)
  have I := (sm.split e).1.info z; have Q := rq.info hT; have D := rd.info hT
  --> I : Info z p (key z p);  Q : Info z q (key z q);  D : Info z (List.map mt u) (key z (List.map mt u))
  have ts {N : Type} [AddCommMonoid N] (w : ℕ → N) := tot_split w (.refl (q ++ u)) ▸ tot_split w e
  --> ts : ∀ {N : Type} [inst : AddCommMonoid N] (w : ℕ → N), tot w l = tot w p + (tot w q + tot w u)
  have ev := @tot_osc_mod l; have := Q.kq; have := D.kq; have := @tot_chg_mt u; have ch := ts chg; have := ts osc; have := sm.1
  --> ev : tot osc l % 2 = ↑l.length % 2
  --> this✝³ : ↑(ed_kq (key z q)) = tot chg q + 256 ∧ 64 ≤ ed_kq (key z q)
  --> this✝² : ↑(ed_kq (key z (List.map mt u))) = tot chg (List.map mt u) + 256 ∧ 64 ≤ ed_kq (key z (List.map mt u))
  --> this✝¹ : tot chg (List.map mt u) = -tot chg u;  ch : tot chg l = tot chg p + (tot chg q + tot chg u)
  --> this✝ : tot osc l = tot osc p + (tot osc q + tot osc u);  this : l.length ≤ 12
  refine Both.brief ?_
  unfold term factors resonant termU termV extra which piece ed_full
  simp only [hK, I.len, Q.len, I.kw, Q.kw, Q.moving, show (l.length - p.length - q.length) * 3 / 2 = u.length + u.length / 2 by simp [len_split e]; clear * -; /-> ⊢ u.length * 3 / 2 = u.length + u.length / 2 -/ omega]
  clear hK
  obtain ⟨t, n1⟩ | ⟨x, rfl, t⟩ := I.type <;> rw [t] at t0 ⊢ <;> clear t
  --> t0 : (if Static p ∧ p ≠ [] then 1 else 0) ≠ 0;  n1 : p.length ≠ 1  ⊢ (long)
  · obtain ⟨sp, -⟩ := ite_ne_right_iff.1 t0
    --> sp : Static p ∧ p ≠ []  ⊢ (long)
    clear t0; unfold Static at *
    --> st : tot osc l = 0 ∧ tot chg l = 0;  sp : (tot osc p = 0 ∧ tot chg p = 0) ∧ p ≠ []  ⊢ (long)
    have par {l} (h : tot osc l = 0) : (-1 : ℂ) ^ l.length = 1 := sign_congr (b := 0) (by clear * - h; have := @tot_osc_mod l; /-> h : tot osc l = 0;  this : tot osc l % 2 = ↑l.length % 2  ⊢ l.length % 2 = 0 % 2 -/ omega)
    simp only [if_pos sp, n1, show ed_mate 0 1 - 11 = 0 ∧ ed_mate 1 1 - 11 = 0 from ⟨rfl, rfl⟩, ite_self, one_ne_zero, zero_ne_one, false_or, Nat.mul_div_right _ two_pos, if_false, if_true, W_zero n1, add_zero, Nat.mul_mod_right, head_eq _ _ (k := 0) (by simp)]
    rw [sum_add_distrib, add_comm (Finset.sum ..), mul_add, mul_add, mul_add]
    refine Both.join (fun k => ?_) (fun k => by simp [lo, k]) (fun k => ?_) fun k => ?_
    --> k : tot (ed_wt z) p ≤ W  ⊢ (long)
    · refine ((s.head hT hC hz rd 11 _ (S := ed_kq (key z q)) (by simp [ed_form]; omega)).both3 hQ enum (s.head hT hC hz rq 11 0 rfl)
        fun i => s.eig.col_enum ((rq.shape (k := 11) hT).ge.trans_lt ((hC.1 _ rq.1).2.2.1 _ (by simp)).1) i ▸
          s.peak hT hC hz (rp k) (I.vec sp.1) (by simp) i.1).of id ?_
      --> ⊢ (-1) ^ ed_sg a * ((-1) ^ ed_sg t * (-(-1) ^ u.length * ∑ x, ∑ x_1, (dag (s.ψ x x_1)).fn u * (∑ x_2, 0 * (s.ψ x x_2).fn q - ((lo (ed_wt z) W) (s.lam x)).fn p * (s.ψ x x_1).fn q))) = ∑ i, (-1) ^ (ed_sg a + ed_sg t + (u.length + u.length / 2) + p.length) * (s.ser i.fst i.row 11).fn (List.map mt u) * ((-1) ^ 0 * (s.ser i.fst i.row 11).fn q) * (s.ser i.fst 0 1).fn p
      have := s.sum_psi Q fun a b => s.ψ a b (u.map mt) * s.lam a p
      --> this : ∑ i, (s.ψ i.fst i.row).fn (List.map mt u) * (s.lam i.fst).fn p * (s.ψ i.fst i.row).fn q = ∑ a, ∑ b, (s.ψ a b).fn (List.map mt u) * (s.lam a).fn p * (s.ψ a b).fn q
      simp only [mul_assoc, mul_comm (s.lam _ p)] at this
      --> this : ∑ x, (s.ψ x.fst x.row).fn (List.map mt u) * ((s.ψ x.fst x.row).fn q * (s.lam x.fst).fn p) = ∑ x, ∑ x_1, (s.ψ x x_1).fn (List.map mt u) * ((s.ψ x x_1).fn q * (s.lam x).fn p)
      simp [ser, lo, k, mul_assoc, mul_comm (s.lam _ p), ← mul_sum, this, pow_add, par sp.1.1]
    --> k : (tot osc q = 0 ∧ tot chg q = 0) ∧ (tot (ed_wt z) p ≤ W ∨ p.length = 2)
    --> ⊢ Near (ed_triple (turn (ed_head (H c) (4 + l.length / 2)) (ed_sg a + ed_sg t + 1)) (ed_head (H b) 4) (if tot (ed_wt z) p ≤ W then ed_head (H a) 2 else ed_head (H (ed_gap a + 1)) 0) (ed_np z) 1) ((-1) ^ ed_sg a * ((-1) ^ ed_sg t * (-(-1) ^ u.length * ∑ x, (s.f x l.length).fn u * ((deg ((lo (ed_wt z) W) (s.lam x) + pairs (sys (ed_np z)).y)).fn p * ((sys (ed_np z)).e x (s.lam x)).fn q))))
    · refine ((s.head hT hC hz ru _ _ ((ru.info hT).vec (by unfold Static; omega))).triple enum (turn_zero _ ▸ s.head hT hC hz rq 4 0 (Q.vec k.1))
        (C := fun i => deg (lo (ed_wt z) W (s.lam i.1) + pairs (sys (ed_np z)).y) p) fun i => ?_).of ?_
      --> i : Entry (ed_np z) 1
      --> ⊢ Head … (fun x => ed_col (ed_at (400 * ed_np z + 1) + ↑(enum i)) / 1024) fun x => (deg ((lo (ed_wt z) W) (s.lam i.fst) + pairs (sys (ed_np z)).y)).fn p
      · rw [s.eig.col_enum (by simp)]; split_ifs with w
        --> w : tot (ed_wt z) p ≤ W  ⊢ Head (ed_head (H a) 2) (fun x => ↑i.fst) …
        · simpa [ser, lo, w] using s.peak hT hC hz (k := 2) (rp w) (I.vec sp.1) (by simp) i.1
        --> w : ¬tot (ed_wt z) p ≤ W  ⊢ Head (ed_head (H (ed_gap a + 1)) 0) (fun x => ↑i.fst) …
        obtain ⟨x, y, rfl⟩ := List.length_eq_two.1 (k.2.resolve_left w)
        --> x y : ℕ;  e : [x, y] ++ (q ++ u) ~ l;  hW : W < tot (ed_wt z) [x, y] + tot (ed_wt z) q
        --> rx : [x, y] ≠ [] → Ref z (H (ed_gap a + 1)) (List.take 1 [x, y])
        --> rp : tot (ed_wt z) [x, y] ≤ W → Ref z (H a) [x, y];  I : Info z [x, y] (key z [x, y])
        --> ts : ∀ {N : Type} [inst : AddCommMonoid N] (w : ℕ → N), tot w l = tot w [x, y] + (tot w q + tot w u)
        --> ch : tot chg l = tot chg [x, y] + (tot chg q + tot chg u)
        --> this : tot osc l = tot osc [x, y] + (tot osc q + tot osc u);  n1 : [x, y].length ≠ 1
        --> sp : (tot osc [x, y] = 0 ∧ tot chg [x, y] = 0) ∧ [x, y] ≠ []
        --> k : (tot osc q = 0 ∧ tot chg q = 0) ∧ (tot (ed_wt z) [x, y] ≤ W ∨ [x, y].length = 2)
        --> w : ¬tot (ed_wt z) [x, y] ≤ W
        --> ⊢ Head (ed_head (H (ed_gap a + 1)) 0) (fun x => ↑i.fst) fun x_1 => … [x, y]
        convert s.peak hT hC hz (k := 0) (rx nofun) (by simp [ed_form, show key z [x] % 16 = 1 from ((rx nofun).info hT).len]) (by simp) i.1 using 2
        --> x✝ : Unit  ⊢ … = (s.ser i.fst 0 0).fn (List.take 1 [x, y])
        exact .trans (by simp [lo, w, -tot_cons]) ((deg_pairs (x := x) (sys (ed_np z)).y sp.1 (by simp)).trans (if_pos rfl))
      --> ⊢ (-1) ^ ed_sg a * … = ∑ i, (-1) ^ (ed_sg a + ed_sg t + 1) * (s.ser i.fst i.row (4 + l.length / 2)).fn u * ((-1) ^ 0 * (s.ser i.fst i.row 4).fn q) * (deg ((lo (ed_wt z) W) (s.lam i.fst) + pairs (sys (ed_np z)).y)).fn p
      simp only [ser_f (k := 4 + l.length / 2) _ _ (by omega), show 2 * (4 + l.length / 2 - 4) = l.length ∧ ¬4 + l.length / 2 < 5 by
        have := List.length_pos_iff.2 sp.2; have := len_split e; omega, Sys.e, s.f0]
      --> ⊢ (-1) ^ ed_sg a * ((-1) ^ ed_sg t * (-(-1) ^ u.length * ∑ x, (s.f x l.length).fn u * (… * (↑((sys (ed_np z)).s x) ^ 2 • s.f x 0).fn q))) = ∑ x, (-1) ^ (ed_sg a + ed_sg t + 1) * ((if False then ↑((sys (ed_np z)).s x.fst) * ↑((sys (ed_np z)).s x.fst) else 1) • s.f x.fst l.length).fn u * ((-1) ^ 0 * (s.ser x.fst x.row 4).fn q) * (deg ((lo (ed_wt z) W) (s.lam x.fst) + pairs (sys (ed_np z)).y)).fn p
      simp [ser, Fintype.sum_sigma, show ∀ m a, (ed_len m 1 a : ℂ) = 1 by simp [ed_len], sq, mul_assoc, mul_comm (_ + _ : ℂ), ← mul_sum, pow_add, @par u (by omega)]
    --> k : ¬((tot osc q = 0 ∧ tot chg q = 0) ∧ (tot (ed_wt z) p ≤ W ∨ p.length = 2))
    --> ⊢ (-1) ^ ed_sg a * ((-1) ^ ed_sg t * (-(-1) ^ u.length * ∑ x, (s.f x l.length).fn u * ((deg ((lo (ed_wt z) W) (s.lam x) + pairs (sys (ed_np z)).y)).fn p * ((sys (ed_np z)).e x (s.lam x)).fn q))) = 0
    obtain k | k := not_and_or.1 k
    --> k : ¬(tot osc q = 0 ∧ tot chg q = 0)
    · have (a : St _) : s.f a 0 q = 0 := (not_and_or.1 k).elim
        (Dt_eq_zero.1 (s.f0 a ▸ static_Exp (by simp [static_pairs, (s.col a).static])) q) ((s.good a 0).3 q)
      simp only [Sys.e, s.f0]; /-> ⊢ (-1) ^ ed_sg a * ((-1) ^ ed_sg t * (-(-1) ^ u.length * ∑ x, (s.f x l.length).fn u * (… * (↑((sys (ed_np z)).s x) ^ 2 • s.f x 0).fn q))) = 0 -/ simp [this]
    --> k : ¬(tot (ed_wt z) p ≤ W ∨ p.length = 2)
    simp only [map_add, G.add_apply, deg_pairs (x := p.headD 0) _ sp.1 (by simp +contextual)]; /-> ⊢ (-1) ^ ed_sg a * ((-1) ^ ed_sg t * (-(-1) ^ u.length * ∑ x, (s.f x l.length).fn u * (((deg ((lo (ed_wt z) W) (s.lam x))).fn p + if p.length = 2 then 2 * (sys (ed_np z)).y (p.headD 0) else 0) * …))) = 0 -/ simp [lo, not_or.1 k]
  --> x : ℕ;  e : [x] ++ (q ++ u) ~ l;  t0 : 12 + x % 4 ≠ 0;  hW : W < tot (ed_wt z) [x] + tot (ed_wt z) q
  --> rx : [x] ≠ [] → Ref z (H (ed_gap a + 1)) (List.take 1 [x])
  --> rp : tot (ed_wt z) [x] ≤ W → Ref z (H a) [x];  I : Info z [x] (key z [x])
  --> ts : ∀ {N : Type} [inst : AddCommMonoid N] (w : ℕ → N), tot w l = tot w [x] + (tot w q + tot w u)
  --> ch : tot chg l = tot chg [x] + (tot chg q + tot chg u)
  --> this : tot osc l = tot osc [x] + (tot osc q + tot osc u)  ⊢ (long)
  clear t0
  have J : Info z (x :: q) (key z [x] + key z q) := by simpa [key] using (sm.split (a := x :: q) e).1.info z
  simp only [ts (ed_wt z), tot_cons, tot_nil, ed_wt, Static] at hl ch st hW
  --> st : tot osc l = 0 ∧ tot chg l = 0;  hW : W < 2 * ed_w0 z + ed_cost z (x / 8) + 0 + tot (ed_wt z) q
  --> ch : tot chg l = chg x + 0 + (tot chg q + tot chg u)
  --> hl : (2 * ed_w0 z + ed_cost z (x / 8) + 0 + (tot (ed_wt z) q + tot (ed_wt z) u)) / 2 = W ∧ W ≤ ed_W z
  --> ⊢ (long)
  replace J : ed_kq (key z [x] + key z q) = ed_kq (key z (u.map mt)) := by have := J.kq; rw [tot_cons] at this; /-> this : ↑(ed_kq (key z [x] + key z q)) = chg x + tot chg q + 256 ∧ 64 ≤ ed_kq (key z [x] + key z q) -/ omega
  have n : ed_mate 0 (12 + x % 4) - 11 = x % 4 + 1 ∧ ed_mate 1 (12 + x % 4) - 11 = mt x % 4 + 1 := by clear * -; simp [ed_mate, mt]; /-> ⊢ 12 + x % 4 - 11 = x % 4 + 1 ∧ 12 + x % 4 + 1 - 2 * ((12 + x % 4) % 2) - 11 = (x + 1 - 2 * (x % 2)) % 4 + 1 -/ omega
  have y (x : ℕ) : x % 4 + 1 < 5 ∧ x % 4 + 1 + 11 = 12 + x % 4 ∧ (2 * x + 1) / 2 = x ∧ (2 * x + 1) % 2 ≠ 0 := by clear * -; omega
  obtain k | k := Nat.le_one_iff_eq_zero_or_eq_one.1 (min_le_right (tot (ed_wt z) q + ed_w0 z - W) 1) <;>
    simp only [k, n, y, J, head_eq, List.length_singleton, Nat.succ_pos, Nat.succ_ne_zero, zero_ne_one, if_true, if_false]
  --> k : min (tot (ed_wt z) q + ed_w0 z - W) 1 = 0  ⊢ (long)
  · refine ((s.head hT hC hz rd 11 _ (S := ed_kq _) rfl).both2 enum hQ (s.head hT hC hz rq _ _ (by have := form_V (x := x) Q (by omega); omega))).of (·.1) ?_
    have := s.sum_psi D fun a b => s.ser a b (12 + x % 4) q
    --> this : ∑ i, (s.ser i.fst i.row (12 + x % 4)).fn q * (s.ψ i.fst i.row).fn (List.map mt u) = ∑ a, ∑ b, (s.ser a b (12 + x % 4)).fn q * (s.ψ a b).fn (List.map mt u)
    --> ⊢ (long)
    simp only [mul_comm (s.ser _ _ _ q)] at this
    --> this : ∑ x_1, (s.ψ x_1.fst x_1.row).fn (List.map mt u) * (s.ser x_1.fst x_1.row (12 + x % 4)).fn q = ∑ x_1, ∑ x_2, (s.ψ x_1 x_2).fn (List.map mt u) * (s.ser x_1 x_2 (12 + x % 4)).fn q
    --> ⊢ (long)
    simp only [ser_psi, mul_assoc, pow_zero, one_mul, ← mul_sum, this]
    simp [lo, static_ev (s.col _).static [x], pairs, ser_V, mul_assoc, ← mul_sum, pow_add]
  --> k : min (tot (ed_wt z) q + ed_w0 z - W) 1 = 1  ⊢ (long)
  have f := form_V (x := mt x) D (by rw [show tot (ed_wt z) (u.map mt) = tot (ed_wt z) u by
    simp [tot, Function.comp_def, show ∀ x, ed_wt z (mt x) = ed_wt z x by clear * -; intro; unfold ed_wt mt; congr 2; omega]]; /-> ⊢ tot (ed_wt z) u + ed_w0 z ≤ ed_W z -/ omega)
  --> f : ↑(ed_form z (key z (List.map mt u)) (12 + mt x % 4)) = ↑(ed_kq (key z (List.map mt u))) + chg (mt x)
  --> ⊢ (long)
  refine ((s.head hT hC hz rd _ _ (by rw [chg_mt] at f; omega)).both2 enum hQ (s.head hT hC hz rq 11 _ (S := ed_kq _) rfl)).of (·.1) ?_
  simp only [ser_psi, mul_assoc, pow_zero, one_mul, ← mul_sum, s.sum_psi Q fun a b => s.ser a b (12 + mt x % 4) (u.map mt)]
  have this (a) : ∑ b, s.ser a b (12 + mt x % 4) (u.map mt) * s.ψ a b q = ∑ b, s.ψ a b (u.map mt) * ∑ c, (sys _).W b c [x] * s.ψ a c q := by
    simp only [ser_V, mul_sum, sum_mul]; rw [sum_comm]; congr! 2
    --> rx : [x] ≠ [] → Ref z (H (ed_gap a✝² + 1)) (List.take 1 [x])
    --> rp : tot (ed_wt z) [x] ≤ W → Ref z (H a✝²) [x];  a✝¹ : x✝¹ ∈ univ;  a✝ : x✝ ∈ univ
    --> ⊢ ((sys (ed_np z)).W x✝ x✝¹).fn [mt x] * (s.ψ a x✝¹).fn (List.map mt u) * (s.ψ a x✝).fn q = (s.ψ a x✝¹).fn (List.map mt u) * (((sys (ed_np z)).W x✝¹ x✝).fn [x] * (s.ψ a x✝).fn q)
    simp [Sys.W, s.eig.ok.V_mt]; /-> ⊢ ↑((sys (ed_np z)).V x x✝¹ x✝) * (s.ψ a x✝¹).fn (List.map mt u) * (s.ψ a x✝).fn q = (s.ψ a x✝¹).fn (List.map mt u) * (↑((sys (ed_np z)).V x x✝¹ x✝) * (s.ψ a x✝).fn q) -/ ring
  --> this : ∀ (a : St (ed_np z)), ∑ b, (s.ser a b (12 + mt x % 4)).fn (List.map mt u) * (s.ψ a b).fn q = ∑ b, (s.ψ a b).fn (List.map mt u) * ∑ c, ((sys (ed_np z)).W b c).fn [x] * (s.ψ a c).fn q
  --> ⊢ (long)
  simp [this, lo, static_ev (s.col _).static [x], pairs, mul_assoc, ← mul_sum, pow_add]

theorem near_flux {X L : ℕ → ℕ} {N n : ℕ} (hn : n = 2 ^ l.length) (l0 : tot (ed_wt z) l ≠ 0)
    (hX : ∀ i < l.length, l[i]?.getD 0 = X i) (hK : K = ed_sum.K (ed_inc z <| X ·)) (hH : H = ed_sum.H z W X (ed_inc z <| X ·))
    (ok : ∀ p < n, 2 ≤ H p ∧ (p < l.length → ed_kw (ed_inc z (X p)) ≤ W)) :
    letI bit p s := crosses W (K p) (K (ed_deps (2056 * (n - 1 - p) + s)))
    ∑ p ∈ range n, ∑ s ∈ range (width l.length (K p)), bit p s = N →
    (∀ t < N, valid l.length n K t (L (t - 1)) (L t) ≠ 0 ∧ bit (L t / 4096) (L t % 4096) ≠ 0) →
    ∃ f : ℕ → ℂ, ∑ a, (sys _).e a (s.lam a) l = ∑ i ∈ range N, f i ∧ ∀ i < N, letI r := n - 1 - L i / 4096; letI q := ed_deps (2056 * r + L i % 4096)
      Term z l.length W most K H (L i / 4096) q (r - q) (L i % 4096) (f i) := by
  intro hN hL
  --> hN : ∑ p ∈ range n, ∑ s ∈ range (width l.length (K p)), (fun p s => crosses W (K p) (K (ed_deps (2056 * (n - 1 - p) + s)))) p s = N
  --> hL : ∀ t < N, valid l.length n K t (L (t - 1)) (L t) ≠ 0 ∧ (fun p s => crosses W (K p) (K (ed_deps (2056 * (n - 1 - p) + s)))) (L t / 4096) (L t % 4096) ≠ 0
  subst hn
  --> ok : ∀ p < 2 ^ l.length, 2 ≤ H p ∧ (p < l.length → ed_kw (ed_inc z (X p)) ≤ W)
  --> hN : ∑ p ∈ range (2 ^ l.length), ∑ s ∈ range (width l.length (K p)), (fun p s => crosses W (K p) (K (ed_deps (2056 * (2 ^ l.length - 1 - p) + s)))) p s = N
  --> hL : ∀ t < N, valid l.length (2 ^ l.length) K t (L (t - 1)) (L t) ≠ 0 ∧ (fun p s => crosses W (K p) (K (ed_deps (2056 * (2 ^ l.length - 1 - p) + s)))) (L t / 4096) (L t % 4096) ≠ 0
  --> ⊢ ∃ f, … ∧ ∀ i < N, Term z l.length W most K H (L i / 4096) (ed_deps (2056 * (2 ^ l.length - 1 - L i / 4096) + L i % 4096)) (2 ^ l.length - 1 - L i / 4096 - ed_deps (2056 * (2 ^ l.length - 1 - L i / 4096) + L i % 4096)) (L i % 4096) (f i)
  have R (p) (hp : p < 2 ^ l.length) : K p = key z (sel l p) ∧ Info z (sel l p) (K p) ∧ (tot (ed_wt z) (sel l p) ≤ W → Ref z (H p) (sel l p)) := by
    clear hN hL hl l0
    induction p using Nat.strong_induction_on with | _ p ih
    --> ih : ∀ m < p, m < 2 ^ l.length → K m = key z (sel l m) ∧ Info z (sel l m) (K m) ∧ (tot (ed_wt z) (sel l m) ≤ W → Ref z (H m) (sel l m))
    have I := (sm.split (sel_perm hp)).1.info z
    --> I : Info z (sel l p) (key z (sel l p))
    have k := ed_sum.K.eq_1 (ed_inc z <| X ·) p; have h := ed_sum.H.eq_1 z W X (ed_inc z <| X ·) p
    rw [← hK] at k h; rw [← hH] at h
    obtain rfl | h0 := eq_or_ne p 0
    --> ih : ∀ m < 0, m < 2 ^ l.length → K m = key z (sel l m) ∧ Info z (sel l m) (K m) ∧ (tot (ed_wt z) (sel l m) ≤ W → Ref z (H m) (sel l m))
    --> hp : 0 < 2 ^ l.length;  I : Info z (sel l 0) (key z (sel l 0))
    --> ⊢ K 0 = key z (sel l 0) ∧ Info z (sel l 0) (K 0) ∧ (tot (ed_wt z) (sel l 0) ≤ W → Ref z (H 0) (sel l 0))
    · rw [k, h]; rw [sel_zero] at I ⊢; /-> I : Info z [] (key z [])  ⊢ (long) -/ exact ⟨rfl, I, fun _ => ref_root hT hz⟩
    --> h0 : p ≠ 0
    obtain ⟨a, e⟩ := sel_low h0 hp
    --> a : ed_low p < l.length;  e : sel l p = l[ed_low p]?.getD 0 :: sel l (p - 1 - ed_gap p)
    rw [hX _ a] at e
    --> e : sel l p = X (ed_low p) :: sel l (p - 1 - ed_gap p)
    replace a : p - 1 - ed_gap p < p := by clear k h; omega
    obtain ⟨i, -, r⟩ := ih _ a (a.trans hp)
    --> i : K (p - 1 - ed_gap p) = key z (sel l (p - 1 - ed_gap p))
    --> r : tot (ed_wt z) (sel l (p - 1 - ed_gap p)) ≤ W → Ref z (H (p - 1 - ed_gap p)) (sel l (p - 1 - ed_gap p))
    simp only [h0, a, if_true, if_false, i] at k h
    --> k : K p = ed_inc z (X (ed_low p)) + key z (sel l (p - 1 - ed_gap p))
    --> h : H p = if ed_kw (K p) ≤ W then ed_cons (X (ed_low p)) (H (p - 1 - ed_gap p)) else 2
    replace k : K p = key z (sel l p) := e ▸ k
    rw [k, I.kw] at h; rw [k]
    --> h : H p = if tot (ed_wt z) (sel l p) ≤ W then ed_cons (X (ed_low p)) (H (p - 1 - ed_gap p)) else 2
    --> ⊢ key z (sel l p) = key z (sel l p) ∧ Info z (sel l p) (key z (sel l p)) ∧ …
    refine ⟨rfl, I, fun w => ?_⟩
    --> w : tot (ed_wt z) (sel l p) ≤ W  ⊢ Ref z (H p) (sel l p)
    rw [if_pos w] at h; rw [e] at w ⊢
    --> h : H p = ed_cons (X (ed_low p)) (H (p - 1 - ed_gap p))
    --> w : tot (ed_wt z) (X (ed_low p) :: sel l (p - 1 - ed_gap p)) ≤ W
    --> ⊢ Ref z (H p) (X (ed_low p) :: sel l (p - 1 - ed_gap p))
    exact h ▸ ref_cons hT (fun _ => r (le_of_add_le_right w)) (h ▸ (ok p hp).1)
  have ev : Even l.length := by have := @tot_osc_mod l; rw [Nat.even_iff]; /-> this : tot osc l % 2 = ↑l.length % 2  ⊢ l.length % 2 = 0 -/ omega
  have e : ∑ a, (sys _).e a (s.lam a) l = conv (fun p => conv fun q u =>
      if tot (ed_wt z) q ≤ W ∧ W < tot (ed_wt z) p + tot (ed_wt z) q then s.piece l.length W p q u else 0) l := by
    simp only [(s.col _).flux s.eig.ok (w := ed_wt z) (W := W) (by omega) st.1 (s.solves _ _), sub_sub, map_sub, map_sum, mul_sub, mul_sum, G.sub_apply,
      G.sum_apply, mul_hi ev, show ∀ f, lo (ed_wt z) W f l = 0 by simp [lo]; omega, zero_sub]
    simp only [sub_eq_add_neg, ← conv_neg, ← conv_add, ← conv_sum]; congr! 6
    split; swap; simp
    --> h✝ : tot (ed_wt z) x✝¹ ≤ W ∧ W < tot (ed_wt z) x✝² + tot (ed_wt z) x✝¹  ⊢ (long)
    simp only [piece, ← mul_sum, ← sub_eq_add_neg, ← mul_sub, ← mul_add, ← neg_add', neg_mul, sum_neg_distrib]
  --> e : ∑ a, ((sys (ed_np z)).e a (s.lam a)).fn l = conv (fun p => conv fun q u => if tot (ed_wt z) q ≤ W ∧ W < tot (ed_wt z) p + tot (ed_wt z) q then s.piece l.length W p q u else 0) l
  let r p := 2 ^ l.length - 1 - p
  have rl (p) : r p < 2 ^ l.length := (Nat.sub_le ..).trans_lt (by simp)
  have len {p} (hp) : l.length - K p % 16 = (sel l (r p)).length := (R p hp).2.1.len ▸ Nat.sub_eq_of_eq_add' (len_split (sel_perm hp))
  have dep {p t} (hp : p < 2 ^ l.length) (ht : t < width l.length (K p)) :
      ed_type (K p) ≠ 0 ∧ t < 2 ^ (sel l (r p)).length ∧ ed_deps (2056 * (2 ^ l.length - 1 - p) + t) = ed_dep (r p) t := by
    rw [width, ed_two] at ht; split_ifs at ht with e; /-> e : ed_type (K p) = 0;  ht : t < 0 -/ omega
    --> e : ¬ed_type (K p) = 0;  ht : t < 2 ^ (l.length - K p % 16)
    have : K p % 16 ≠ 0 := fun h => by simp [ed_type, h] at e
    have := Nat.pow_le_pow_right two_pos sm.1
    --> this : 2 ^ l.length ≤ 2 ^ 12
    have := Nat.pow_le_pow_right two_pos (show l.length - K p % 16 ≤ 11 by have := sm.1; /-> this : l.length ≤ 12 -/ omega)
    --> this : 2 ^ (l.length - K p % 16) ≤ 2 ^ 11
    exact ⟨e, len hp ▸ ht, by unfold ed_deps r; /-> ⊢ ed_dep ((2056 * (2 ^ l.length - 1 - p) + t) / 2056) ((2056 * (2 ^ l.length - 1 - p) + t) % 2056) = ed_dep (2 ^ l.length - 1 - p) t -/ congr 1 <;> omega⟩
  have Q (p t) := R _ ((dep_le _ t).trans_lt (rl p))
  --> Q : ∀ (p t : ℕ), K (ed_dep (r p) t) = key z (sel l (ed_dep (r p) t)) ∧ Info z (sel l (ed_dep (r p) t)) (K (ed_dep (r p) t)) ∧ (tot (ed_wt z) (sel l (ed_dep (r p) t)) ≤ W → Ref z (H (ed_dep (r p) t)) (sel l (ed_dep (r p) t)))
  have cr (P Q) : crosses W P Q ≠ 0 ↔ ed_kw Q ≤ W ∧ W < ed_kw P + ed_kw Q := by unfold crosses; /-> ⊢ min (W + 1 - ed_kw Q) (min (ed_kw P + ed_kw Q - W) 1) ≠ 0 ↔ ed_kw Q ≤ W ∧ W < ed_kw P + ed_kw Q -/ omega
  let F p t := (-1) ^ ed_sg p * ((-1) ^ ed_sg t * if crosses W (K p) (K (ed_dep (r p) t)) ≠ 0 then
    s.piece l.length W (sel l p) (sel l (ed_dep (r p) t)) (sel l (r p - ed_dep (r p) t)) else 0)
  replace e : _ = ∑ p ∈ range (2 ^ l.length), ∑ t ∈ range (width l.length (K p)), F p t := e.trans <| (conv_mask _).trans <| sum_congr rfl fun p hp => by
    --> p : ℕ;  hp : p ∈ range (2 ^ l.length)
    --> ⊢ (-1) ^ ed_sg p * conv (fun q u => if tot (ed_wt z) q ≤ W ∧ W < tot (ed_wt z) (sel l p) + tot (ed_wt z) q then s.piece l.length W (sel l p) q u else 0) (sel l (2 ^ l.length - 1 - p)) = ∑ t ∈ range (width l.length (K p)), F p t
    rw [mem_range] at hp
    --> hp : p < 2 ^ l.length
    have I := (R p hp).2.1
    --> I : Info z (sel l p) (K p)
    rw [width]; split_ifs with t
    --> t : ed_type (K p) = 0  ⊢ … = ∑ x ∈ range 0, F p x
    · have z i := s.lam_zero i (I.idle t).2
      --> s : Sol (ed_np z✝);  hz : z✝ < ed_zones;  hl : tot (ed_wt z✝) l / 2 = W ∧ W ≤ ed_W z✝
      --> l0 : tot (ed_wt z✝) l ≠ 0;  hK : K = ed_sum.K fun x => ed_inc z✝ (X x)
      --> hH : H = ed_sum.H z✝ W X fun x => ed_inc z✝ (X x)
      --> ok : ∀ p < 2 ^ l.length, 2 ≤ H p ∧ (p < l.length → ed_kw (ed_inc z✝ (X p)) ≤ W)
      --> R : ∀ p < 2 ^ l.length, K p = key z✝ (sel l p) ∧ Info z✝ (sel l p) (K p) ∧ (tot (ed_wt z✝) (sel l p) ≤ W → Ref z✝ (H p) (sel l p))
      --> e : ∑ a, ((sys (ed_np z✝)).e a (s.lam a)).fn l = conv (fun p => conv fun q u => if tot (ed_wt z✝) q ≤ W ∧ W < tot (ed_wt z✝) p + tot (ed_wt z✝) q then s.piece l.length W p q u else 0) l
      --> Q : ∀ (p t : ℕ), K (ed_dep (r p) t) = key z✝ (sel l (ed_dep (r p) t)) ∧ Info z✝ (sel l (ed_dep (r p) t)) (K (ed_dep (r p) t)) ∧ (tot (ed_wt z✝) (sel l (ed_dep (r p) t)) ≤ W → Ref z✝ (H (ed_dep (r p) t)) (sel l (ed_dep (r p) t)))
      --> I : Info z✝ (sel l p) (K p)
      --> z : ∀ (i : St (ed_np z✝)), (s.lam i).fn (sel l p) = 0 ∧ (pairs (sys (ed_np z✝)).y).fn (sel l p) = 0
      --> ⊢ (-1) ^ ed_sg p * conv (fun q u => if tot (ed_wt z✝) q ≤ W ∧ W < tot (ed_wt z✝) (sel l p) + tot (ed_wt z✝) q then s.piece l.length W (sel l p) q u else 0) (sel l (2 ^ l.length - 1 - p)) = ∑ x ∈ range 0, F p x
      simp [piece, W_zero (I.idle t).1, lo, z, z 0, conv_zero]
    --> t : ¬ed_type (K p) = 0  ⊢ … = ∑ x ∈ range (ed_two (l.length - K p % 16)), F p x
    rw [conv_mask, mul_sum, len hp]
    exact sum_congr rfl fun t ht => by simp only [F, cr, I.kw, (Q p t).2.1.kw, sel_dep, sel_rest (mem_range.1 ht)]; /-> t : ℕ;  ht : t ∈ range (ed_two (sel l (r p)).length)  ⊢ (long) -/ rfl
  --> e : … = ∑ p ∈ range (2 ^ l.length), ∑ t ∈ range (width l.length (K p)), F p t
  rw [sum_sigma'] at e hN
  --> hN : ∑ x ∈ (range (2 ^ l.length)).sigma fun p => range (width l.length (K p)), crosses W (K x.fst) (K (ed_deps (2056 * (2 ^ l.length - 1 - x.fst) + x.snd))) = N
  --> e : … = ∑ x ∈ (range (2 ^ l.length)).sigma fun p => range (width l.length (K p)), F x.fst x.snd
  replace hL t ht := (hL t ht).imp_left fun h => (ite_ne_right_iff.1 h).imp_right Nat.lt_of_sub_ne_zero
  --> hL : ∀ t < N, ((L t / 4096 < 2 ^ l.length ∧ (t = 0 ∨ L t / 8 < L (t - 1) / 8 ∨ L t / 8 = L (t - 1) / 8 ∧ L (t - 1) < L t)) ∧ L t % 4096 < width l.length (K (L t / 4096))) ∧ …
  refine ⟨_, e.trans <| sum_listed (fun t => ⟨L t / 4096, L t % 4096⟩) (fun i => let y : ℕ := 4096 * i.1 + i.2; y - y / 8 * 16) hN (fun t ht => by
    --> t : ℕ;  ht : t < N  ⊢ (long)
    obtain ⟨⟨⟨a, c⟩, b⟩, d⟩ := hL t ht
    --> d : (fun p s => crosses W (K p) (K (ed_deps (2056 * (2 ^ l.length - 1 - p) + s)))) (L t / 4096) (L t % 4096) ≠ 0
    --> b : L t % 4096 < width l.length (K (L t / 4096));  a : L t / 4096 < 2 ^ l.length
    --> c : t = 0 ∨ L t / 8 < L (t - 1) / 8 ∨ L t / 8 = L (t - 1) / 8 ∧ L (t - 1) < L t  ⊢ (long)
    exact ⟨⟨by simp [a, b], d⟩, by simp only [Nat.div_add_mod]; clear * - c; omega⟩) fun i hi e => by
    --> i : (_ : ℕ) × ℕ;  hi : i ∈ (range (2 ^ l.length)).sigma fun p => range (width l.length (K p))
    --> e : crosses W (K i.fst) (K (ed_deps (2056 * (2 ^ l.length - 1 - i.fst) + i.snd))) = 0
    --> ⊢ F i.fst i.snd = 0
    simp at hi; beta_reduce at e; rw [(dep hi.1 hi.2).2.2] at e; simp [F, e], fun i hi => ?_⟩
  --> i : ℕ;  hi : i < N
  --> ⊢ Term z l.length W most K H (L i / 4096) … … (L i % 4096) (F ⟨L i / 4096, L i % 4096⟩.fst ⟨L i / 4096, L i % 4096⟩.snd)
  obtain ⟨⟨⟨hp, -⟩, ht⟩, w⟩ := hL i hi
  --> w : (fun p s => crosses W (K p) (K (ed_deps (2056 * (2 ^ l.length - 1 - p) + s)))) (L i / 4096) (L i % 4096) ≠ 0
  --> ht : L i % 4096 < width l.length (K (L i / 4096));  hp : L i / 4096 < 2 ^ l.length
  dsimp only [F] at w ⊢; clear e hN hL F
  --> w : crosses W (K (L i / 4096)) (K (ed_deps (2056 * (2 ^ l.length - 1 - L i / 4096) + L i % 4096))) ≠ 0
  --> ⊢ Term z l.length W most K H (L i / 4096) … … (L i % 4096) ((-1) ^ ed_sg (L i / 4096) * ((-1) ^ ed_sg (L i % 4096) * if crosses W (K (L i / 4096)) (K (ed_dep (r (L i / 4096)) (L i % 4096))) ≠ 0 then s.piece l.length W (sel l (L i / 4096)) (sel l (ed_dep (r (L i / 4096)) (L i % 4096))) (sel l (r (L i / 4096) - ed_dep (r (L i / 4096)) (L i % 4096))) else 0))
  generalize L i / 4096 = p, L i % 4096 = t at *
  --> p t : ℕ;  w : crosses W (K p) (K (ed_deps (2056 * (2 ^ l.length - 1 - p) + t))) ≠ 0
  --> ht : t < width l.length (K p);  hp : p < 2 ^ l.length
  --> ⊢ Term z l.length W most K H p (ed_deps (2056 * (2 ^ l.length - 1 - p) + t)) (2 ^ l.length - 1 - p - ed_deps (2056 * (2 ^ l.length - 1 - p) + t)) t ((-1) ^ ed_sg p * ((-1) ^ ed_sg t * if crosses W (K p) (K (ed_dep (r p) t)) ≠ 0 then s.piece l.length W (sel l p) (sel l (ed_dep (r p) t)) (sel l (r p - ed_dep (r p) t)) else 0))
  obtain ⟨t0, ht, d⟩ := dep hp ht
  --> t0 : ed_type (K p) ≠ 0;  ht : t < 2 ^ (sel l (r p)).length
  --> d : ed_deps (2056 * (2 ^ l.length - 1 - p) + t) = ed_dep (r p) t
  obtain ⟨k, I, rp⟩ := R p hp
  --> k : K p = key z (sel l p);  I : Info z (sel l p) (K p)
  --> rp : tot (ed_wt z) (sel l p) ≤ W → Ref z (H p) (sel l p)
  rw [d] at w ⊢; rw [if_pos w]; rw [cr, I.kw, (Q p t).2.1.kw] at w
  --> w : tot (ed_wt z) (sel l (ed_dep (r p) t)) ≤ W ∧ W < tot (ed_wt z) (sel l p) + tot (ed_wt z) (sel l (ed_dep (r p) t))
  --> ⊢ Term z l.length W most K H p (ed_dep (r p) t) (2 ^ l.length - 1 - p - ed_dep (r p) t) t ((-1) ^ ed_sg p * ((-1) ^ ed_sg t * …))
  have e := ((sel_perm ht).append_left _).trans (sel_perm hp)
  --> e : sel l p ++ (sel (sel l (r p)) t ++ sel (sel l (r p)) (2 ^ (sel l (r p)).length - 1 - t)) ~ l
  rw [← sel_rest ht, ← sel_dep] at e
  --> e : sel l p ++ (sel l (ed_dep (r p) t) ++ sel l (r p - ed_dep (r p) t)) ~ l
  refine s.near_term hT hC hQ hz sm st hl e ⟨k, (Q p t).1⟩ (k ▸ t0) w.2 (fun n => ?_) rp ((Q p t).2.2 w.1) ((R _ ((Nat.sub_le ..).trans_lt (rl p))).2.2 ?_)
  --> n : sel l p ≠ []  ⊢ Ref z (H (ed_gap p + 1)) (List.take 1 (sel l p))
  · replace n : p ≠ 0 := fun e => n (e ▸ sel_zero)
    obtain ⟨a, b⟩ := sel_gap n hp; obtain ⟨c, d⟩ := sel_low n hp
    --> a : ed_gap p < p;  b : sel l (ed_gap p + 1) = List.take 1 (sel l p);  c : ed_low p < l.length
    --> d : sel l p = l[ed_low p]?.getD 0 :: sel l (p - 1 - ed_gap p)
    obtain ⟨k, I, r⟩ := R _ (a.nat_succ_le.trans_lt hp)
    --> rl : ∀ (p : ℕ), r✝ p < 2 ^ l.length
    --> len : ∀ {p : ℕ}, p < 2 ^ l.length → l.length - K p % 16 = (sel l (r✝ p)).length
    --> dep : ∀ {p t : ℕ}, p < 2 ^ l.length → t < width l.length (K p) → ed_type (K p) ≠ 0 ∧ t < 2 ^ (sel l (r✝ p)).length ∧ … = ed_dep (r✝ p) t
    --> Q : ∀ (p t : ℕ), K (ed_dep (r✝ p) t) = key z (sel l (ed_dep (r✝ p) t)) ∧ Info z (sel l (ed_dep (r✝ p) t)) (K (ed_dep (r✝ p) t)) ∧ (tot (ed_wt z) (sel l (ed_dep (r✝ p) t)) ≤ W → Ref z (H (ed_dep (r✝ p) t)) (sel l (ed_dep (r✝ p) t)))
    --> w : tot (ed_wt z) (sel l (ed_dep (r✝ p) t)) ≤ W ∧ W < tot (ed_wt z) (sel l p) + tot (ed_wt z) (sel l (ed_dep (r✝ p) t))
    --> ht : t < 2 ^ (sel l (r✝ p)).length
    --> d✝ : ed_deps (2056 * (2 ^ l.length - 1 - p) + t) = ed_dep (r✝ p) t
    --> e : sel l p ++ (sel l (ed_dep (r✝ p) t) ++ sel l (r✝ p - ed_dep (r✝ p) t)) ~ l
    --> k : K (ed_gap p).succ = key z (sel l (ed_gap p).succ)
    --> I : Info z (sel l (ed_gap p).succ) (K (ed_gap p).succ)
    --> r : tot (ed_wt z) (sel l (ed_gap p).succ) ≤ W → Ref z (H (ed_gap p).succ) (sel l (ed_gap p).succ)
    refine b ▸ r ?_
    --> ⊢ tot (ed_wt z) (sel l (ed_gap p).succ) ≤ W
    rw [← I.kw, k, b, d, hX _ c]; /-> ⊢ ed_kw (key z (List.take 1 (X (ed_low p) :: sel l (p - 1 - ed_gap p)))) ≤ W -/ simpa [key] using (ok _ (c.trans Nat.lt_two_pow_self)).2 c
  --> ⊢ tot (ed_wt z) (sel l (r p - ed_dep (r p) t)) ≤ W
  rw [tot_split _ e, tot_split _ (.refl (_ ++ _))] at hl; clear * - hl w; /-> hl : (tot (ed_wt z) (sel l p) + (tot (ed_wt z) (sel l (ed_dep (r p) t)) + tot (ed_wt z) (sel l (r p - ed_dep (r p) t)))) / 2 = W ∧ W ≤ ed_W z -/ omega

end Sol
end
end Hub.ED
end

section -- Hub.ED.Main
namespace Hub.ED
open Finset Numerics N
open Hub.Oracle (HasType word freq legs unpack vx_len_eq)

theorem leg_freq (f : ℕ) {n : ℕ} (h : n < 65536) : leg f (freq n) = 8 * vx_level n + (if n < 32768 then 4 else 0) + f := by
  rw [leg, Oracle.level_freq h, ← ite_not]
  --> ⊢ (8 * vx_level n + if ¬freq n = ↑(vx_level n) then 4 else 0) + f = …
  refine congrArg (_ + · + f) (if_congr ?_ rfl rfl)
  --> ⊢ ¬freq n = ↑(vx_level n) ↔ n < 32768
  rw [← (ZMod.val_injective M).eq_iff, Oracle.val_freq h, ZMod.val_natCast, M_lit, vx_level]; /-> ⊢ ¬(n + (72057594037927936 - 32768)) % 72057594037927936 = (n - 32768 + (32767 - n)) % 72057594037927936 ↔ n < 32768 -/ omega

theorem lineUp_legs {s0 s1 s2 s3 a b : ℕ} (h : HasType s0 s1 s2 s3 a b) :
    lineUp (legs s0 s1 s2 s3) = (List.range (2 * vx_len s0 + 2 * vx_len s2)).map (ed_leg s0 s1 s2 s3) := by
  have e {s t a} (hs : (word s).length = a) (ht : (word t).length = a) (ha : a ≤ 4) (f l) : flat (((word t).map (leg (f + 1))).zip ((word s).map (leg f))) l =
      (List.range (2 * a)).map (fun i => leg (f + 1 - i % 2) (freq (vx_digit (if i % 2 = 0 then t else s) (i / 2)))) ++ l := by
    rw [Oracle.word_eq hs ha, Oracle.word_eq ht ha]; clear * -
    --> ⊢ flat ((List.map (leg (f + 1)) (List.ofFn fun i => freq (vx_digit t ↑i))).zip (List.map (leg f) (List.ofFn fun i => freq (vx_digit s ↑i)))) l = …
    induction a generalizing l with
    --> ⊢ … = List.map … (List.range (2 * 0)) ++ l
    | zero => rfl
    --> ih : ∀ (l : List ℕ), flat ((List.map (leg (f + 1)) (List.ofFn fun i => freq (vx_digit t ↑i))).zip (List.map (leg f) (List.ofFn fun i => freq (vx_digit s ↑i)))) l = List.map (fun i => leg (f + 1 - i % 2) (freq (vx_digit (if i % 2 = 0 then t else s) (i / 2)))) (List.range (2 * a)) ++ l
    --> ⊢ … = List.map … (List.range (2 * (a + 1))) ++ l
    | succ a ih => simp [List.ofFn_succ', -List.ofFn_succ, -List.map_ofFn, List.zip_append, flat_append, mul_add, List.range_succ, ih, Nat.mul_add_div]
  obtain ⟨⟨ha, hb⟩, h0, h1, h2, h3⟩ := h
  --> ha : a ≤ 4;  hb : b ≤ 4;  h0 : (word s0).length = a;  h1 : (word s1).length = a
  --> h2 : (word s2).length = b;  h3 : (word s3).length = b
  refine (e h0 h1 ha ..).trans ((congrArg _ (e h2 h3 hb ..)).trans ?_)
  --> ⊢ List.map (fun i => leg (0 + 1 - i % 2) (freq (vx_digit (if i % 2 = 0 then s1 else s0) (i / 2)))) (List.range (2 * a)) ++ (List.map (fun i => leg (2 + 1 - i % 2) (freq (vx_digit (if i % 2 = 0 then s3 else s2) (i / 2)))) (List.range (2 * b)) ++ []) = …
  simp only [vx_len_eq, h0, h2, min_eq_left, ha, hb, List.range_add, List.map_append]
  --> ⊢ … = List.map (ed_leg s0 s1 s2 s3) (List.range (2 * a)) ++ List.map (ed_leg s0 s1 s2 s3) (List.map (fun x => 2 * a + x) (List.range (2 * b)))
  congr 1 <;> simp +contextual [ed_leg, vx_len_eq, h0, ha, leg_freq _ (show vx_digit _ _ < _ from Nat.mod_lt _ (by simp))]

theorem finish_near {Z : ℕ → ℕ} {tol : ℕ} {v : ℂ} (h : Near Z v) (e : ed_finish (Z 0) (Z 1) (Z 2) tol ≠ 0) :
    ‖v - unpack (ed_finish (Z 0) (Z 1) (Z 2) tol)‖ ≤ tol * 1.23e-18 := by
  obtain ⟨e, -⟩ := ite_ne_right_iff.1 e
  --> e : max (Z 0) (Z 1) < 2305843008676823040 ∧ Z 2 + max (ed_loss (Z 0)) (ed_loss (Z 1)) ≤ tol
  rw [ed_finish, if_pos e]; rw [max_lt_iff] at e
  --> e : (Z 0 < 2305843008676823040 ∧ Z 1 < 2305843008676823040) ∧ Z 2 + max (ed_loss (Z 0)) (ed_loss (Z 1)) ≤ tol
  --> ⊢ ‖v - unpack (ed_pack (Z 0) * 4294967296 + ed_pack (Z 1))‖ ≤ ↑tol * 123e-20
  have p {w} (h : w < 2305843008676823040) : ed_pack w < 4294967296 ∧ |val w - (ed_pack w / 2 ^ 31 - 1)| ≤ (ed_loss w : ℝ) / 2 ^ 60 := by
    obtain ⟨b, c⟩ : ed_lift w < 2 ^ 61 ∧ ed_lift w + w % 2 * (w / 2) = 1152921504875282432 + (w + 1) % 2 * (w / 2) := by
      clear * - h; rewrite [ed_lift]; /-> ⊢ … - w % 2 * (w / 2) < 2 ^ 61 ∧ 1152921504875282432 + (w + 1) % 2 * (w / 2) - w % 2 * (w / 2) + w % 2 * (w / 2) = 1152921504875282432 + (w + 1) % 2 * (w / 2) -/ rcases w.mod_two_eq_zero_or_one with e | e <;> simp only [Nat.add_mod w, e, Nat.reduceMod, Nat.reduceAdd] <;> omega
    have (a n h : ℕ) : a ≤ n * (a / n) + h + (a % n - h + (h - a % n)) ∧ n * (a / n) + h ≤ a + (a % n - h + (h - a % n)) := by clear * -; have := a.div_add_mod n; /-> this : n * (a / n) + a % n = a -/ omega
    specialize this (ed_lift w) 536870912 268435456
    --> this : ed_lift w ≤ 536870912 * (ed_lift w / 536870912) + 268435456 + (ed_lift w % 536870912 - 268435456 + (268435456 - ed_lift w % 536870912)) ∧ 536870912 * (ed_lift w / 536870912) + 268435456 ≤ ed_lift w + (ed_lift w % 536870912 - 268435456 + (268435456 - ed_lift w % 536870912))
    rewrite [← ed_loss, ← ed_pack, ← @Nat.cast_le ℝ, ← @Nat.cast_le ℝ] at this
    --> this : ↑(ed_lift w) ≤ ↑(536870912 * ed_pack w + 268435456 + ed_loss w) ∧ ↑(536870912 * ed_pack w + 268435456) ≤ ↑(ed_lift w + ed_loss w)
    rw [val_split, abs_le]; rw [← @Nat.cast_inj ℝ] at c; push_cast at c this ⊢
    --> c : ↑(ed_lift w) + ↑(w % 2) * ↑(w / 2) = 1152921504875282432 + ↑((w + 1) % 2) * ↑(w / 2)
    --> this : ↑(ed_lift w) ≤ 536870912 * ↑(ed_pack w) + 268435456 + ↑(ed_loss w) ∧ 536870912 * ↑(ed_pack w) + 268435456 ≤ ↑(ed_lift w) + ↑(ed_loss w)
    --> ⊢ ed_pack w < 4294967296 ∧ -(↑(ed_loss w) / 2 ^ 60) ≤ (↑((w + 1) % 2) * ↑(w / 2) - ↑(w % 2) * ↑(w / 2)) / 2 ^ 60 - (↑(ed_pack w) / 2 ^ 31 - 1) ∧ (↑((w + 1) % 2) * ↑(w / 2) - ↑(w % 2) * ↑(w / 2)) / 2 ^ 60 - (↑(ed_pack w) / 2 ^ 31 - 1) ≤ ↑(ed_loss w) / 2 ^ 60
    exact ⟨by clear * - b; rewrite [ed_pack]; omega, by linarith only [c, this], by linarith only [c, this]⟩
  have a := p e.1.1; have b := p e.1.2
  --> a : ed_pack (Z 0) < 4294967296 ∧ |val (Z 0) - (↑(ed_pack (Z 0)) / 2 ^ 31 - 1)| ≤ ↑(ed_loss (Z 0)) / 2 ^ 60
  --> b : ed_pack (Z 1) < 4294967296 ∧ |val (Z 1) - (↑(ed_pack (Z 1)) / 2 ^ 31 - 1)| ≤ ↑(ed_loss (Z 1)) / 2 ^ 60
  grw [le_max_left (ed_loss _) (ed_loss (Z 1))] at a; grw [le_max_right (ed_loss (Z 0)) (ed_loss _)] at b
  --> a : ed_pack (Z 0) < 4294967296 ∧ … ≤ ↑(max (ed_loss (Z 0)) (ed_loss (Z 1))) / 2 ^ 60
  --> b : ed_pack (Z 1) < 4294967296 ∧ … ≤ ↑(max (ed_loss (Z 0)) (ed_loss (Z 1))) / 2 ^ 60
  have k (a b n : ℕ) (h : b < n) : (a * n + b) / n = a ∧ (a * n + b) % n = b := (Nat.div_mod_unique h.pos).2 ⟨by ring, h⟩
  rewrite [unpack, show 2 ^ 32 = 4294967296 from rfl, (k _ _ _ b.1).1, (k _ _ _ b.1).2]
  --> ⊢ ‖v - { re := ↑(ed_pack (Z 0)) / 2 ^ 31 - 1, im := ↑(ed_pack (Z 1)) / 2 ^ 31 - 1 }‖ ≤ ↑tol * 123e-20
  refine ((h.1.add (w := mid Z - ⟨_, _⟩) ⟨a.2, b.2⟩).of (sub_add_sub_cancel ..).symm le_rfl).norm_le.trans ?_
  --> ⊢ 17 / 12 * (↑(Z 2) + ↑(max (ed_loss (Z 0)) (ed_loss (Z 1)))) / 2 ^ 60 ≤ ↑tol * 123e-20
  grw [← Nat.cast_add, e.2]; /-> ⊢ 17 / 12 * ↑tol / 2 ^ 60 ≤ ↑tol * 123e-20 -/ linarith only [tol.cast_nonneg (α := ℝ)]

variable {z s0 s1 s2 s3 k W unit tol : ℕ}

theorem amputate_near {X : ℕ → ℕ} {v w : ℂ} (s : Eig (ed_np z)) (hk : k ≤ 12) (h : Near X w)
    (nr : ‖(((List.range k).map (ed_leg s0 s1 s2 s3)).map (amp (gm (ed_np z)))).prod * v - w‖ ≤ ed_eps (ed_np z) k) :
    letI y := ed_amputate z s0 s1 s2 s3 k (X 0) (X 1) (X 2) unit tol
    y ≠ 0 → ‖v / ed_unit unit - unpack y‖ ≤ tol * 1.23e-18 := by
  let n k := ∏ i ∈ range k, ed_gain z (ed_leg s0 s1 s2 s3 i / 8)
  have A (k : ℕ) : Near (ed_amputate.A z (ed_leg s0 s1 s2 s3) k) (n k * (((List.range k).map (ed_leg s0 s1 s2 s3)).map (amp (gm (ed_np z)))).prod) := by
    induction k with rw [funext (ed_amputate.A.eq_1 _ _ _)]
    --> hk : k ≤ 12
    --> nr : ‖(List.map (amp (gm (ed_np z))) (List.map (ed_leg s0 s1 s2 s3) (List.range k))).prod * v - w‖ ≤ ed_eps (ed_np z) k
    --> ⊢ (long)
    | zero => exact near_one.of (by simp [n])
    | succ k ih =>
      --> ih : Near (ed_amputate.A z (ed_leg s0 s1 s2 s3) k) (↑(n k) * (List.map (amp (gm (ed_np z))) (List.map (ed_leg s0 s1 s2 s3) (List.range k))).prod)
      --> ⊢ (long)
      convert ih.product ((s.near_both (ed_leg s0 s1 s2 s3 k) 0).scale (ed_gain z (ed_leg s0 s1 s2 s3 k / 8))) using 1
      exacts [by ext; simp [N.product, scale], by simp [n, List.range_succ, prod_range_succ]; ring]
  have := Near.quot (X := ball (X 0) (X 1) (X 2 + ed_error (ed_np z) k)) (z := v / n k)
    ⟨((Box.norm (r := ed_error (ed_np z) k) (nr.trans (by linarith only [s.error.2 k (by omega)]))).add h.1).of (sub_add_sub_cancel ..).symm (by simp [ball, add_comm])⟩ (A k)
  --> this : (List.map (amp (gm (ed_np z))) (List.map (ed_leg s0 s1 s2 s3) (List.range k))).prod * v = v / ↑(n k) * (↑(n k) * (List.map (amp (gm (ed_np z))) (List.map (ed_leg s0 s1 s2 s3) (List.range k))).prod) → quot (ball (X 0) (X 1) (X 2 + ed_error (ed_np z) k)) (ed_amputate.A z (ed_leg s0 s1 s2 s3) k) 2 ≠ 0 → Near (quot (ball (X 0) (X 1) (X 2 + ed_error (ed_np z) k)) (ed_amputate.A z (ed_leg s0 s1 s2 s3) k)) (v / ↑(n k))
  generalize hY : quot _ _ = Y at this
  --> Y : ℕ → ℕ
  --> hY : quot (ball (X 0) (X 1) (X 2 + ed_error (ed_np z) k)) (ed_amputate.A z (ed_leg s0 s1 s2 s3) k) = Y
  --> this : … → Y 2 ≠ 0 → Near Y (v / ↑(n k))
  rw [show ed_amputate z s0 s1 s2 s3 k _ _ _ unit tol = letI Z := scale (unit / 4096 * n k) (shrink (unit % 4096) Y); if Y 2 ≠ 0 ∧ n k ≠ 0 then ed_finish (Z 0) (Z 1) (Z 2) tol else 0 by
    subst hY n; delta ed_amputate scale shrink quot ball; /-> A : ∀ (k : ℕ), Near … (↑((fun k => ∏ i ∈ range k, ed_gain z (ed_leg s0 s1 s2 s3 i / 8)) k) * …)  ⊢ (long) -/ rfl]
  generalize n k = n at this
  --> A : ∀ (k : ℕ), Near … (↑(n✝ k) * …);  n : ℕ;  this : … = v / ↑n * (↑n * …) → Y 2 ≠ 0 → Near Y (v / ↑n)
  --> ⊢ (long)
  split_ifs with e; swap; /-> e : ¬(Y 2 ≠ 0 ∧ n ≠ 0)  ⊢ 0 ≠ 0 → ‖v / ↑(ed_unit unit) - unpack 0‖ ≤ ↑tol * 123e-20 -/ simp
  --> e : Y 2 ≠ 0 ∧ n ≠ 0
  --> ⊢ ed_finish (scale (unit / 4096 * n) (shrink (unit % 4096) Y) 0) (scale (unit / 4096 * n) (shrink (unit % 4096) Y) 1) (scale (unit / 4096 * n) (shrink (unit % 4096) Y) 2) tol ≠ 0 → ‖v / ↑(ed_unit unit) - unpack (ed_finish (scale (unit / 4096 * n) (shrink (unit % 4096) Y) 0) (scale (unit / 4096 * n) (shrink (unit % 4096) Y) 1) (scale (unit / 4096 * n) (shrink (unit % 4096) Y) 2) tol)‖ ≤ ↑tol * 123e-20
  exact finish_near ((((this (by simp [← mul_assoc, e, mul_comm v]) e.1).shrink _).scale _).of (by simp only [ed_unit, div_div_eq_mul_div, push_cast]; /-> ⊢ v * ↑(unit / 4096) / ↑(unit % 4096) = ↑(unit / 4096) * ↑n * (v / ↑n / ↑(unit % 4096)) -/ field [e.2]))

theorem sum_near (s : Sol (ed_np z)) (hT : NumTrie.Facts) (hC : NumCell.Facts) (hQ : NumQuick.Facts) (hz : z < ed_zones) {l} (hl : (List.range k).map (ed_leg s0 s1 s2 s3) = l)
    (sm : Small l) (st : Static l) (hW : (tot (ed_wt z) l / 2 = W ∧ W ≤ ed_W z) ∧ tot (ed_wt z) l ≠ 0) {y} (e : ed_sum z s0 s1 s2 s3 k W unit tol = y) (y0 : y ≠ 0) :
    ∃ X, Near X (∑ a, (sys _).e a (s.lam a) l) ∧ ed_amputate z s0 s1 s2 s3 k (X 0) (X 1) (X 2) unit tol = y := by
  let Y i := ed_leg s0 s1 s2 s3 (k - 1 - i); let R i := ∑ j ∈ range i, if Y i < Y j then 1 else 0
  let X := ed_sum.S Y R k; let I i := ed_inc z (X i); let K := ed_sum.K I; let H := ed_sum.H z W X I; let n := ed_two k
  let N := ∑ p ∈ range n, if ed_type (K p) = 0 then 0 else ∑ s ∈ range (width k (K p)), crosses W (K p) (K (ed_deps (2056 * (n - 1 - p) + s)))
  let M := ed_sum.D k I n / 2097152; let J := ed_sum.J k W n I M; let B t e := split n (extra (ed_np z) K H e) (J t); let most := tol % 256 * (tol % 256) * 4
  let L := ed_sum.L z k W n (ed_w0 z) (ed_np z) X I M; let U := ed_sum.U z k W n (ed_w0 z) (ed_np z) X I M B most
  let V := ed_sum.V z k W n (ed_w0 z) (ed_np z) X I N M B most
  let Z := ed_sum.Z z k W n (ed_w0 z) (ed_np z) X I N M B most
  let T := ed_sum.T z k W n (ed_w0 z) (ed_np z) X I N M B most
  let Q c t (V : ℕ → ℕ) := ∑ i ∈ range N, qacc (U i) (V i) c t
  let G c t := (if c = 2 then Q 2 0 fun _ => 0 else if t % 2 = 1 then Q 0 1 fun _ => 0 else if c = 0 then Q 0 0 V else Q 1 0 V)
  let C := ∑ t ∈ range N, (1 - U t)
  let F := total fun c t => G c (t + ∑ i ∈ range k, R i) + ∑ j ∈ range C, raw (T j) c (t + ∑ i ∈ range k, R i)
  let bit t := split n (fun p q _ _ => crosses W (K p) (K q)) (J t); let ok t := valid k n K t (J (t - 1)) (J t)
  rw [show ed_sum z s0 s1 s2 s3 k W unit tol = if ∑ p ∈ range n, (2 - H p + if p < k then ed_kw (I p) - W else 0) +
      ∑ j ∈ range C, (if (Z j < N ∧ U (Z j) = 0) ∧ (j = 0 ∨ Z j < Z (j - 1)) then 1 - bit (Z j) * ok (Z j) else 1) = 0
      then ed_amputate z s0 s1 s2 s3 k (F 0) (F 1) (F 2) unit tol else 0 by
    unfold ok bit F C G Q T Z V U most B J M N n H K I X R Y
    delta ed_sum valid extra qacc N.field split crosses width total raw enc; dsimp +instances only] at e
  --> e : (if (∑ p ∈ range n, (2 - H p + if p < k then ed_kw (I p) - W else 0) + ∑ j ∈ range C, if (Z j < N ∧ U (Z j) = 0) ∧ (j = 0 ∨ Z j < Z (j - 1)) then 1 - bit (Z j) * ok (Z j) else 1) = 0 then ed_amputate z s0 s1 s2 s3 k (F 0) (F 1) (F 2) unit tol else 0) = y
  obtain ⟨c, -⟩ := ite_ne_right_iff.1 (e.trans_ne y0)
  --> c : (∑ p ∈ range n, (2 - H p + if p < k then ed_kw (I p) - W else 0) + ∑ j ∈ range C, if (Z j < N ∧ U (Z j) = 0) ∧ (j = 0 ∨ Z j < Z (j - 1)) then 1 - bit (Z j) * ok (Z j) else 1) = 0
  refine ⟨F, ?_, (if_pos c).symm.trans e⟩
  --> ⊢ Near F (∑ a, ((sys (ed_np z)).e a (s.lam a)).fn l)
  have hL (t) : L t = if ok t ≠ 0 then split n (factors (ed_w0 z) W (ed_np z) k K H (brief W)) (J t) else 0 := by
    unfold L ok J K H; delta ed_sum.L valid split factors brief index which crosses width; dsimp +instances only
  have hU (t) : U t = if L t = 0 then 0 else unbrief (termU most (B t)) (L t) := by
    unfold U L; delta ed_sum.U unbrief termU head rate2 N.rate cross normOf radOf turn; dsimp +instances only
  have hV (t) : V t = if U t = 0 then 0 else unbrief (termV (B t)) (L t) := by
    unfold V U L; delta ed_sum.V unbrief termV head quick2 flags place turn; dsimp +instances only
  have hZ (j) : T j = fun c => split n (term (ed_w0 z) W (ed_np z) k K H c) (J (Z j)) := by
    unfold T Z J K H; delta ed_sum.T split term factors resonant which head index dot cross normOf radOf place wmul scale turn high
    dsimp +instances only
  clear e; clear_value T Z V U L most
  have S := sim_sort Y R (fun i => by simpa [R] using card_filter_le (range i) _) k
  --> S : Sim (∑ i ∈ range k, R i) (List.map Y (List.range k)).reverse (List.map (ed_sum.S Y R k) (List.range k))
  rw [show ((List.range k).map Y).reverse = l from hl ▸ List.ext_getElem (by simp) fun i h _ => by simp [Y] at h ⊢; exact congrArg _ (by omega)] at S
  --> S : Sim (∑ i ∈ range k, R i) l (List.map (ed_sum.S Y R k) (List.range k))
  have t {N : Type} [AddCommMonoid N] (w : ℕ → N) : tot w ((List.range k).map X) = tot w l := (S.1.map w).sum_eq
  simp only [Nat.add_eq_zero_iff, sum_eq_zero_iff, mem_range, Nat.sub_eq_zero_iff_le, ite_eq_right_iff] at c
  --> c : (∀ i < n, 2 ≤ H i ∧ (i < k → ed_kw (I i) ≤ W)) ∧ ∀ i < C, (if (Z i < N ∧ U (Z i) = 0) ∧ (i = 0 ∨ Z i < Z (i - 1)) then 1 - bit (Z i) * ok (Z i) else 1) = 0
  have := s.near_flux hT hC hQ hz (sm.split (a := []) S.1).2 (by rwa [Static, t, t]) (t (ed_wt z) ▸ hW.1) (X := X) (L := J) (most := most) (N := N) (n := n)
    (by simp [n, ed_two]) (t (ed_wt z) ▸ hW.2) (by simp +contextual [X]) rfl rfl (by simpa using c.1)
  rw [List.length_map, List.length_range] at this
  have L0 {t} (u : U t ≠ 0) : L t ≠ 0 := fun e => u ((hU t).trans (if_pos e))
  have slow (j) (hj : j < C) : ((Z j < N ∧ U (Z j) = 0) ∧ (j = 0 ∨ Z j < Z (j - 1))) ∧ ok (Z j) ≠ 0 ∧ bit (Z j) ≠ 0 := by
    have := c.2 j hj
    --> this : (if (Z j < N ∧ U (Z j) = 0) ∧ (j = 0 ∨ Z j < Z (j - 1)) then 1 - bit (Z j) * ok (Z j) else 1) = 0
    split_ifs at this with e
    --> e : (Z j < N ∧ U (Z j) = 0) ∧ (j = 0 ∨ Z j < Z (j - 1));  this : 1 - bit (Z j) * ok (Z j) = 0
    exact ⟨e, (mul_ne_zero_iff.1 (Nat.ne_zero_of_lt (Nat.le_of_sub_eq_zero this))).symm⟩
  have list (f : ℕ → ℂ) : (∑ t ∈ range N, if U t = 0 then f t else 0) = ∑ j ∈ range C, f (Z j) :=
    (sum_listed (b := (1 - U ·)) Z (-·) rfl (fun j hj => by simpa [(slow j hj).1.1] using (slow j hj).1.2) fun t _ e => if_neg (by omega)).trans
      (sum_congr rfl fun j hj => if_pos (slow j (mem_range.1 hj)).1.1.2)
  obtain ⟨f, e, hf⟩ := this (sum_congr rfl fun p _ => by split <;> simp [width, K, I, *]) (show ∀ t < N, ok t ≠ 0 ∧ bit t ≠ 0 from fun t ht => by
    --> t : ℕ;  ht : t < N  ⊢ ok t ≠ 0 ∧ bit t ≠ 0
    by_cases u : U t = 0
    --> u : U t = 0
    · obtain ⟨j, hj, e⟩ := exists_ne_zero_of_sum_ne_zero ((list (if · = t then 1 else 0)).symm.trans_ne (by rw [sum_eq_single t] <;> simp +contextual [u, ht]))
      --> j : ℕ;  hj : j ∈ range C;  e : (if Z j = t then 1 else 0) ≠ 0
      exact (ite_ne_right_iff.1 e).1 ▸ (slow j (mem_range.1 hj)).2
    --> u : ¬U t = 0
    exact (ite_ne_right_iff.1 (hL t ▸ L0 u)).imp_right fun e => (ite_ne_right_iff.1 e).1.1)
  --> f : ℕ → ℂ
  --> e : ∑ a, ((sys (ed_np z)).e a (s.lam a)).fn (List.map (ed_sum.S Y R k) (List.range k)) = ∑ i ∈ range N, f i
  --> hf : ∀ i < N, Term z k W most (ed_sum.K fun x => ed_inc z (X x)) (ed_sum.H z W X fun x => ed_inc z (X x)) (J i / 4096) (ed_deps (2056 * (n - 1 - J i / 4096) + J i % 4096)) (n - 1 - J i / 4096 - ed_deps (2056 * (n - 1 - J i / 4096) + J i % 4096)) (J i % 4096) (f i)
  have g (c t) : G c t = Q c t V := by simp only [G, Q, qacc, ED.N.field, Nat.reduceEqDiff, if_true, if_false]; split_ifs <;> first | contradiction | rfl
  simp only [F, g]
  --> ⊢ Near (total fun c t => Q c (t + ∑ i ∈ range k, R i) V + ∑ j ∈ range C, raw (T j) c (t + ∑ i ∈ range k, R i)) …
  refine (((Acc.sum (z := fun t => if U t = 0 then 0 else f t) fun t ht => ?_).add (.sum (z := (f <| Z ·)) fun j hj => Near.raw ?_)).sign _).total.of ?_
  --> t : ℕ;  ht : t < N  ⊢ Acc (qacc (U t) (V t)) (if U t = 0 then 0 else f t)
  · rw [hV]; split
    --> h✝ : U t = 0  ⊢ Acc (qacc (U t) 0) 0
    · convert Acc.zero; /-> ⊢ qacc (U t) 0 x✝¹ x✝ = 0 -/ simp only [qacc, ‹U t = 0›, Nat.zero_div, Nat.zero_mod, mul_zero, add_zero, ite_self]
    --> h✝ : ¬U t = 0  ⊢ Acc (qacc (U t) (unbrief (termV (B t)) (L t))) (f t)
    have := (hU t).trans (if_neg (L0 ‹_›)); have l := L0 ‹_›
    --> hl : List.map (ed_leg s0 s1 s2 s3) (List.range k) = l✝;  sm : Small l✝;  st : Static l✝
    --> hW : (tot (ed_wt z) l✝ / 2 = W ∧ W ≤ ed_W z) ∧ tot (ed_wt z) l✝ ≠ 0
    --> S : Sim (∑ i ∈ range k, R i) l✝ (List.map (ed_sum.S Y R k) (List.range k))
    --> t✝ : ∀ {N : Type} [inst : AddCommMonoid N] (w : ℕ → N), tot w (List.map X (List.range k)) = tot w l✝
    --> this : U t = unbrief (termU most (B t)) (L t);  l : L t ≠ 0
    rw [hL] at l; rw [hL, if_pos (ite_ne_right_iff.1 l).1] at this ⊢
    --> this : U t = unbrief (termU most (B t)) (split n (factors (ed_w0 z) W (ed_np z) k K H (brief W)) (J t))
    --> l : (if ok t ≠ 0 then split n (factors (ed_w0 z) W (ed_np z) k K H (brief W)) (J t) else 0) ≠ 0
    --> ⊢ Acc (qacc (U t) (unbrief (termV (B t)) (split n (factors (ed_w0 z) W (ed_np z) k K H (brief W)) (J t)))) (f t)
    exact this ▸ (hf t ht).2 (ite_ne_right_iff.1 l).2 (this.symm.trans_ne ‹_›)
  --> j : ℕ;  hj : j < C  ⊢ Near (T j) (f (Z j))
  · exact hZ j ▸ (hf _ (slow j hj).1.1.1).1
  --> ⊢ ∑ a, … = ((-1) ^ ∑ i ∈ range k, R i) * ((∑ i ∈ range N, if U i = 0 then 0 else f i) + ∑ i ∈ range C, f (Z i))
  rw [← list, ← sum_add_distrib]; simp only [ite_add_ite, add_zero, zero_add, ite_self]
  --> ⊢ ∑ a, ((sys (ed_np z)).e a (s.lam a)).fn l = ((-1) ^ ∑ i ∈ range k, R i) * ∑ x ∈ range N, f x
  rw [← e, mul_sum]; /-> ⊢ … = ∑ i, ((-1) ^ ∑ i ∈ range k, R i) * ((sys (ed_np z)).e i (s.lam i)).fn (List.map (ed_sum.S Y R k) (List.range k)) -/ exact sum_congr rfl fun a _ => S.2 _ (by rw [Sys.e, s.f0]; /-> a : St (ed_np z);  x✝ : a ∈ univ  ⊢ Skew (↑((sys (ed_np z)).s a) ^ 2 • s.f a 0).fn -/ exact ((s.good a 0).smul _).1)

theorem edOK (hL : NumLocal.Facts) (hP : NumPoles.Facts) (hE : NumEig.Facts) (hT : NumTrie.Facts) (hC : NumCell.Facts) (hQ : NumQuick.Facts) : EDOK := by
  refine ⟨hP, fun z hz => (hT.1 z hz).1.2, fun {s0 s1 s2 s3 a b} h z hz unit tol => ?_, fun m a b => Eig.zloc ⟨hP, hL, hE, a, b⟩⟩
  --> s0 s1 s2 s3 a b : ℕ;  h : HasType s0 s1 s2 s3 a b;  z : ℕ;  hz : z < ed_zones;  unit tol : ℕ
  --> ⊢ ed_eval z s0 s1 s2 s3 unit tol ≠ 0 → ‖↑(ed_unit unit) * unpack (ed_eval z s0 s1 s2 s3 unit tol) - moment₂ (gm (ed_np z) 0) (gm (ed_np z) 1) Model.T₀ (legs s0 s1 s2 s3)‖ ≤ ed_unit unit * (↑tol * 123e-20)
  obtain ⟨s⟩ := Eig.sol ⟨hP, hL, hE, (hT.1 z hz).1.1, (hT.1 z hz).1.2⟩
  --> s : Sol (ed_np z)
  have nr := s.eig.near s.col (legs s0 s1 s2 s3) (by simp [legs, h.2]) (by simp [legs, h.2])
  --> nr : (lineUp (legs s0 s1 s2 s3)).Nodup → (∀ x ∈ lineUp (legs s0 s1 s2 s3), x < 2 ^ 18) → ‖(List.map (amp (gm (ed_np z))) (lineUp (legs s0 s1 s2 s3))).prod * moment₂ (gm (ed_np z) 0) (gm (ed_np z) 1) Model.T₀ (legs s0 s1 s2 s3) - ∑ a, ((sys (ed_np z)).e a (s.lam a)).fn (lineUp (legs s0 s1 s2 s3))‖ ≤ ed_eps (ed_np z) (lineUp (legs s0 s1 s2 s3)).length
  rw [lineUp_legs h] at nr
  dsimp only [ed_eval]
  generalize 2 * vx_len s0 + _ = k at nr ⊢
  --> k : ℕ
  --> nr : (List.map (ed_leg s0 s1 s2 s3) (List.range k)).Nodup → (∀ x ∈ List.map (ed_leg s0 s1 s2 s3) (List.range k), x < 2 ^ 18) → ‖(List.map (amp (gm (ed_np z))) (List.map (ed_leg s0 s1 s2 s3) (List.range k))).prod * … - ∑ a, ((sys (ed_np z)).e a (s.lam a)).fn (List.map (ed_leg s0 s1 s2 s3) (List.range k))‖ ≤ ed_eps (ed_np z) (List.map (ed_leg s0 s1 s2 s3) (List.range k)).length
  --> ⊢ (long)
  intro e
  obtain ⟨c, e⟩ := ite_ne_right_iff.1 e
  --> c : k ≤ 12 ∧ ed_moving (∑ i ∈ range k, ed_inc z (ed_leg s0 s1 s2 s3 i)) = 0 ∧ ed_kw (∑ i ∈ range k, ed_inc z (ed_leg s0 s1 s2 s3 i)) / 2 ≤ ed_W z ∧ ed_kw (∑ i ∈ range k, ed_inc z (ed_leg s0 s1 s2 s3 i)) ≠ 0 ∧ unit % 4096 * (unit / 4096) ≠ 0 ∧ (∑ i ∈ range k, ∑ j ∈ range i, if ed_leg s0 s1 s2 s3 i = ed_leg s0 s1 s2 s3 j then 1 else 0) = 0
  --> e : ed_sum z s0 s1 s2 s3 k (ed_kw (∑ i ∈ range k, ed_inc z (ed_leg s0 s1 s2 s3 i)) / 2) unit tol ≠ 0
  --> ⊢ (long)
  rw [if_pos c]
  --> ⊢ ‖↑(ed_unit unit) * unpack (ed_sum z s0 s1 s2 s3 k (ed_kw (∑ i ∈ range k, ed_inc z (ed_leg s0 s1 s2 s3 i)) / 2) unit tol) - …‖ ≤ ed_unit unit * (↑tol * 123e-20)
  obtain ⟨hk, st, w, w0, u0, nd⟩ := c
  --> hk : k ≤ 12;  st : ed_moving (∑ i ∈ range k, ed_inc z (ed_leg s0 s1 s2 s3 i)) = 0
  --> w : ed_kw (∑ i ∈ range k, ed_inc z (ed_leg s0 s1 s2 s3 i)) / 2 ≤ ed_W z
  --> w0 : ed_kw (∑ i ∈ range k, ed_inc z (ed_leg s0 s1 s2 s3 i)) ≠ 0;  u0 : unit % 4096 * (unit / 4096) ≠ 0
  --> nd : (∑ i ∈ range k, ∑ j ∈ range i, if ed_leg s0 s1 s2 s3 i = ed_leg s0 s1 s2 s3 j then 1 else 0) = 0
  have sm : Small ((List.range k).map (ed_leg s0 s1 s2 s3)) := ⟨by simpa, List.forall_mem_map.2 fun i _ => by
    --> i : ℕ;  x✝ : i ∈ List.range k  ⊢ ed_leg s0 s1 s2 s3 i < 2 ^ 18
    clear * -; simp only [ed_leg, vx_level, vx_digit]; split_ifs <;> omega⟩
  rw [show ∑ i ∈ range k, ed_inc z (ed_leg s0 s1 s2 s3 i) = key z ((List.range k).map (ed_leg s0 s1 s2 s3)) by rw [key, tot, List.map_map]; rfl] at st w w0 e ⊢
  --> e : ed_sum z s0 s1 s2 s3 k (ed_kw (key z (List.map (ed_leg s0 s1 s2 s3) (List.range k))) / 2) unit tol ≠ 0
  --> st : ed_moving (key z (List.map (ed_leg s0 s1 s2 s3) (List.range k))) = 0
  --> w : ed_kw (key z (List.map (ed_leg s0 s1 s2 s3) (List.range k))) / 2 ≤ ed_W z
  --> w0 : ed_kw (key z (List.map (ed_leg s0 s1 s2 s3) (List.range k))) ≠ 0
  --> ⊢ ‖↑(ed_unit unit) * unpack (ed_sum z s0 s1 s2 s3 k (ed_kw (key z (List.map (ed_leg s0 s1 s2 s3) (List.range k))) / 2) unit tol) - …‖ ≤ ed_unit unit * (↑tol * 123e-20)
  obtain ⟨X, n, k⟩ := sum_near s hT hC hQ hz rfl sm ((sm.info z).moving.1 st) ((sm.info z).kw ▸ ⟨⟨rfl, w⟩, w0⟩) rfl e
  --> nr : (List.map (ed_leg s0 s1 s2 s3) (List.range k✝)).Nodup → (∀ x ∈ List.map (ed_leg s0 s1 s2 s3) (List.range k✝), x < 2 ^ 18) → ‖(List.map (amp (gm (ed_np z))) (List.map (ed_leg s0 s1 s2 s3) (List.range k✝))).prod * … - ∑ a, ((sys (ed_np z)).e a (s.lam a)).fn (List.map (ed_leg s0 s1 s2 s3) (List.range k✝))‖ ≤ ed_eps (ed_np z) (List.map (ed_leg s0 s1 s2 s3) (List.range k✝)).length
  --> e : ed_sum z s0 s1 s2 s3 k✝ (ed_kw (key z (List.map (ed_leg s0 s1 s2 s3) (List.range k✝))) / 2) unit tol ≠ 0
  --> hk : k✝ ≤ 12;  st : ed_moving (key z (List.map (ed_leg s0 s1 s2 s3) (List.range k✝))) = 0
  --> w : ed_kw (key z (List.map (ed_leg s0 s1 s2 s3) (List.range k✝))) / 2 ≤ ed_W z
  --> w0 : ed_kw (key z (List.map (ed_leg s0 s1 s2 s3) (List.range k✝))) ≠ 0
  --> nd : (∑ i ∈ range k✝, ∑ j ∈ range i, if ed_leg s0 s1 s2 s3 i = ed_leg s0 s1 s2 s3 j then 1 else 0) = 0
  --> sm : Small (List.map (ed_leg s0 s1 s2 s3) (List.range k✝));  X : ℕ → ℕ
  --> n : Near X (∑ a, ((sys (ed_np z)).e a (s.lam a)).fn (List.map (ed_leg s0 s1 s2 s3) (List.range k✝)))
  --> k : ed_amputate z s0 s1 s2 s3 k✝ (X 0) (X 1) (X 2) unit tol = ed_sum z s0 s1 s2 s3 k✝ (ed_kw (key z (List.map (ed_leg s0 s1 s2 s3) (List.range k✝))) / 2) unit tol
  --> ⊢ ‖↑(ed_unit unit) * unpack (ed_sum z s0 s1 s2 s3 k✝ (ed_kw (key z (List.map (ed_leg s0 s1 s2 s3) (List.range k✝))) / 2) unit tol) - …‖ ≤ ed_unit unit * (↑tol * 123e-20)
  specialize nr (by simp at nd; simp [List.Nodup, List.pairwise_iff_getElem]; exact fun i j _ b c => Ne.symm (nd j b c)) sm.2
  --> nr : ‖(List.map (amp (gm (ed_np z))) (List.map (ed_leg s0 s1 s2 s3) (List.range k✝))).prod * moment₂ (gm (ed_np z) 0) (gm (ed_np z) 1) Model.T₀ (legs s0 s1 s2 s3) - ∑ a, ((sys (ed_np z)).e a (s.lam a)).fn (List.map (ed_leg s0 s1 s2 s3) (List.range k✝))‖ ≤ ed_eps (ed_np z) (List.map (ed_leg s0 s1 s2 s3) (List.range k✝)).length
  rw [List.length_map, List.length_range] at nr
  --> nr : … ≤ ed_eps (ed_np z) k✝
  rw [← k] at e ⊢
  --> e : ed_amputate z s0 s1 s2 s3 k✝ (X 0) (X 1) (X 2) unit tol ≠ 0
  --> ⊢ ‖↑(ed_unit unit) * unpack (ed_amputate z s0 s1 s2 s3 k✝ (X 0) (X 1) (X 2) unit tol) - …‖ ≤ ed_unit unit * (↑tol * 123e-20)
  have u : 0 < ed_unit unit := by obtain ⟨a, b⟩ := mul_ne_zero_iff.1 u0; unfold ed_unit; /-> h : HasType s0 s1 s2 s3 a✝ b✝;  a : unit % 4096 ≠ 0;  b : unit / 4096 ≠ 0  ⊢ 0 < ↑(unit % 4096) / ↑(unit / 4096) -/ positivity
  grw [← amputate_near s.eig hk n nr e, ← norm_smul_of_nonneg u.le, Complex.real_smul, mul_sub, norm_sub_rev, mul_div_cancel₀ _ (by simp [u.ne'])]

end Hub.ED
end

section -- Hub.Tail.Dist
/-! Distributing a value over the outcomes of a random choice. -/

namespace Hub.Tail
noncomputable section
open Finset Numerics Prob Chance

variable {α β ι : Type} {a b m n j : ℕ} {v : ℂ} {X : Draw → α} {P P' : α → ℂ → Prop} {Q Q' : ℕ → ℂ → Prop}

/-- `omega` from the given facts only. -/
scoped macro "om" hs:(ppSpace colGt term:max)* : tactic => do
  `(tactic| (have h := $(← hs.foldrM (fun h t => `(And.intro $h $t)) (← `(True.intro))); clear * - h; omega))

abbrev Slots (a b : ℕ) : Set Src := {k | k.1 = false ∧ a ≤ k.2 ∧ k.2 < b}

def Avg (n : ℕ) (Q : ℕ → ℂ → Prop) (v : ℂ) : Prop := 0 < n ∧ ∃ u : ℕ → ℂ, avg n u = v ∧ ∀ r < n, Q r (u r)

def WP (a b : ℕ) (X : Draw → α) (P : α → ℂ → Prop) (v : ℂ) : Prop :=
  Simple (Slots a b) X ∧ ∃ U : Draw → ℂ, Simple (Slots a b) U ∧ E U = v ∧ ∀ d, P (X d) (U d)

theorem Avg.imp (h : Avg n Q v) (hQ : ∀ r u, Q r u → Q' r u) : Avg n Q' v := by
  unfold Avg at *; /-> h : 0 < n ∧ ∃ u, avg n u = v ∧ ∀ r < n, Q r (u r)  ⊢ 0 < n ∧ ∃ u, avg n u = v ∧ ∀ r < n, Q' r (u r) -/ grind

theorem Avg.sum (hn : 0 < n) {g : ℕ → ℂ} (h : ∀ r < n, Q r (n * g r)) : Avg n Q (∑ r ∈ range n, g r) :=
  ⟨hn, _, by simp [avg_eq, ← mul_sum, hn.ne'], h⟩

theorem Avg.const (h : ∀ r, Q r v) (hn : 0 < n := by decide) : Avg n Q v := ⟨hn, _, avg_const hn v, fun r _ => h r⟩

theorem Avg.split (a b : ℕ) (Q : ℕ → ℕ → ℂ → Prop) (h : Avg a (fun q => Avg b (Q q)) v) (e : n = a * b := by rfl) :
    Avg n (fun r => Q (r / b) (r % b)) v := by
  obtain ⟨ha, u, rfl, h⟩ := h
  --> ha : 0 < a;  u : ℕ → ℂ;  h : ∀ r < a, (fun q => Avg b (Q q)) r (u r)
  --> ⊢ Avg n (fun r => Q (r / b) (r % b)) (avg a u)
  choose! hb w hw h using h
  --> hb : ∀ r < a, 0 < b;  w : ℕ → ℕ → ℂ;  hw : ∀ r < a, avg b (w r) = u r
  --> h : ∀ r < a, ∀ r_1 < b, Q r r_1 (w r r_1)
  exact ⟨e ▸ mul_pos ha (hb 0 ha), _, (avg_div_mod a b w e).trans (avg_congr hw), fun r hr =>
    h _ (Nat.div_lt_of_lt_mul (by grind)) _ (Nat.mod_lt _ (hb 0 ha))⟩

theorem Avg.split3 (a b c : ℕ) (Q : ℕ → ℕ → ℕ → ℂ → Prop) (h : Avg a (fun x => Avg b fun y => Avg c (Q x y)) v) :
    Avg (a * (b * c)) (fun r => Q (r / (b * c)) (r % (b * c) / c) (r % (b * c) % c)) v :=
  .split a _ (fun x r => Q x (r / c) (r % c)) (h.imp fun x _ h => .split b c (Q x) h)

namespace WP

theorem const {x : α} (h : P x v) : WP a b (fun _ => x) P v := ⟨.const _, _, .const v, by simp, fun _ => h⟩

theorem cast {u} (h : WP a b X P u) (e : u = v) : WP a b X P v := e ▸ h

theorem map {P' : β → ℂ → Prop} (h : WP m n X P v) (f : α → β) (hP : ∀ x u, P x u → P' (f x) u) (e : a ≤ m ∧ n ≤ b := by omega) :
    WP a b (fun d => f (X d)) P' v := by
  obtain ⟨x, U, u, e, h⟩ := h
  --> x : Simple (Slots m n) X;  U : Draw → ℂ;  u : Simple (Slots m n) U;  e : E U = v
  --> h : ∀ (d : Draw), P (X d) (U d)
  exact ⟨(x.map f).mono, U, u.mono, e, fun d => hP _ _ (h d)⟩

theorem mono (h : WP m n X P v) (e : a ≤ m ∧ n ≤ b := by omega) : WP a b X P v := h.map id (fun _ _ => id) e

theorem bind {F : α → Draw → β} {P' : β → ℂ → Prop} (h : WP m n X P v) (hF : ∀ x u, P x u → WP n b (F x) P' u)
    (e : a ≤ m ∧ a ≤ n ∧ n ≤ b := by omega) : WP a b (andThen X F) P' v := by
  obtain ⟨x, U, u, rfl, h⟩ := h
  --> x : Simple (Slots m n) X;  U : Draw → ℂ;  u : Simple (Slots m n) U;  h : ∀ (d : Draw), P (X d) (U d)
  --> ⊢ WP a b (andThen X F) P' (E U)
  choose! f W w hW hP using hF
  --> f : ∀ (x : α) (u : ℂ), P x u → Simple (Slots n b) (F x);  W : α → ℂ → Draw → ℂ
  --> w : ∀ (x : α) (u : ℂ), P x u → Simple (Slots n b) (W x u)
  --> hW : ∀ (x : α) (u : ℂ), P x u → E (W x u) = u
  --> hP : ∀ (x : α) (u : ℂ), P x u → ∀ (d : Draw), P' (F x d) (W x u d)
  have := bind_aux (S := Slots a b) (F := fun p => W p.1 p.2) (x.map₂ u Prod.mk) (fun d => (w _ _ (h d)).mono) (by pr_side)
  --> this : Simple (Slots a b) (andThen (fun d => (X d, U d)) fun p => W p.1 p.2) ∧ E (andThen (fun d => (X d, U d)) fun p => W p.1 p.2) = E fun d => E (W (X d, U d).1 (X d, U d).2)
  exact ⟨x.mono.bind fun d => (f _ _ (h d)).mono, _, this.1, by simp only [this.2, hW _ _ (h _)], fun d => hP _ _ (h d) d⟩

/-- A digit `r` that has been drawn already may be used later. -/
theorem bindAvg {F : ℕ → α → Draw → β} {P' : β → ℂ → Prop} (h : WP m n X P v)
    (hF : ∀ x u, P x u → Avg j (fun r => WP n b (F r x) P') u) (e : a ≤ m ∧ a ≤ n ∧ n ≤ b := by omega) :
    Avg j (fun r => WP a b (andThen X (F r)) P') v := by
  obtain ⟨x, U, u, rfl, h⟩ := h
  --> x : Simple (Slots m n) X;  U : Draw → ℂ;  u : Simple (Slots m n) U;  h : ∀ (d : Draw), P (X d) (U d)
  --> ⊢ Avg j (fun r => WP a b (andThen X (F r)) P') (E U)
  choose! f W hW hP using hF
  --> f : ∀ (x : α) (u : ℂ), P x u → 0 < j;  W : α → ℂ → ℕ → ℂ
  --> hW : ∀ (x : α) (u : ℂ), P x u → avg j (W x u) = u
  --> hP : ∀ (x : α) (u : ℂ), P x u → ∀ r < j, (fun r => WP n b (F r x) P') r (W x u r)
  refine ⟨f _ _ (h 0), fun r => E fun d => W (X d) (U d) r, ?_, fun r hr =>
    bind ⟨x, _, x.map₂ u (W · · r), rfl, fun d => hP _ _ (h d) r hr⟩ (fun _ _ => id) e⟩
  --> ⊢ (avg j fun r => E fun d => W (X d) (U d) r) = E U
  rw [avg, ← E_sum, ← E_smul]
  --> ⊢ (E fun d => (↑j)⁻¹ • ∑ i ∈ range j, W (X d) (U d) i) = E U
  exact congrArg E (funext fun d => hW _ _ (h d))

theorem randint (h : Avg n Q v) : WP j (j + 1) (Chance.randint · j n) Q v := by
  obtain ⟨hn, u, rfl, h⟩ := h
  --> hn : 0 < n;  u : ℕ → ℂ;  h : ∀ r < n, Q r (u r)
  --> ⊢ WP j (j + 1) (fun x => Chance.randint x j n) Q (avg n u)
  exact ⟨.randint j n, _, (Simple.randint j n).map u, E_randint u j hn, fun d => h _ (randint_lt d j hn)⟩

theorem rand {F : ℕ → Draw → α} (h : Avg n (fun r => WP (j + 1) b (F r) P) v) (e : a ≤ j ∧ j < b := by omega) :
    WP a b (andThen (Chance.randint · j n) F) P v := (randint h).bind fun _ _ => id

theorem uniform (j) (hn : 0 < n) (g : ℕ → ℂ) : WP j (j + 1) (tl_rand · j n) (fun r u => r < n ∧ u = n * g r) (∑ r ∈ range n, g r) := by
  unfold tl_rand
  --> ⊢ WP j (j + 1) (fun x => if n ≤ 1 then 0 else Chance.randint x j n) (fun r u => r < n ∧ u = ↑n * g r) (∑ r ∈ range n, g r)
  split_ifs
  --> h✝ : n ≤ 1  ⊢ WP j (j + 1) (fun x => 0) (fun r u => r < n ∧ u = ↑n * g r) (∑ r ∈ range n, g r)
  · exact const (by simp [show n = 1 by omega])
  --> h✝ : ¬n ≤ 1
  --> ⊢ WP j (j + 1) (fun x => Chance.randint x j n) (fun r u => r < n ∧ u = ↑n * g r) (∑ r ∈ range n, g r)
  · exact randint (.sum hn (by simp))

theorem coin (j) (v : ℂ) (h0 : 0 < n) (h : n ≤ 1048576) :
    WP j (j + 1) (tl_coin · j n) (fun r u => u = if r = 0 then 0 else 1048576 / n * v) v := by
  have e : (tl_coin · j n) = fun d => if Chance.randint d j 1048576 < n then 1 else 0 := funext fun d => by
    --> d : Draw  ⊢ tl_coin d j n = if Chance.randint d j 1048576 < n then 1 else 0
    have := randint_lt d j (n := 1048576); /-> this : 0 < 1048576 → Chance.randint d j 1048576 < 1048576 -/ grind [tl_coin]
  rw [e]; pr_bind
  --> ⊢ WP j (j + 1) (andThen (fun d => Chance.randint d j 1048576) fun r d => if r < n then 1 else 0) … v
  refine rand ⟨by simp, fun r => if r < n then 1048576 / n * v else 0, ?_, fun _ _ => const (by grind)⟩
  --> ⊢ (avg 1048576 fun r => if r < n then 1048576 / ↑n * v else 0) = v
  simp [avg_lt, h]; /-> ⊢ ↑n / 1048576 * (1048576 / ↑n * v) = v -/ field_simp [h0.ne']

theorem lin {F : α → Draw → ℝ} {S : Set Src} {c : ℝ} {g : α → ℝ} (h : Simple (Slots a b) X) (hF : ∀ d, Lin S (F (X d)) (g (X d)) c)
    (e : a < b) : Lin {k | a ≤ k.2 ∧ k.2 < b} (fun d => F (X d) (part d a)) (E fun d => g (X d)) c :=
  .bind (F := fun x d => F x (part d a)) h g (fun d => (hF d).part a) le_rfl

end WP

/-! ## Logarithms -/

theorem ex_pos (n) : 0 < tl_ex n := Real.exp_pos _

open Lean Meta Qq Mathlib.Meta.Positivity in
@[positivity tl_ex _] meta def evalEx : PositivityExt where eval {u α} _ pα e :=
  match pα with | none => pure .none | some _ => do
  match u, α, e with
  | 0, ~q(ℝ), ~q(tl_ex $a) => assertInstancesCommute; pure (.positive q(ex_pos $a))
  | _, _, _ => throwError "not tl_ex"

theorem ex_mono (h : a ≤ b) : tl_ex a ≤ tl_ex b := by unfold tl_ex; /-> ⊢ Real.exp (↑a / 1048576 - 4096) ≤ Real.exp (↑b / 1048576 - 4096) -/ gcongr

theorem ex_one : tl_ex 4294967296 = 1 := by norm_num [tl_ex]

/-- What a cost stands for. -/
def dec (n : ℕ) : ℝ := Real.exp (-(n / 1048576))

theorem dec_pos (n) : 0 < dec n := Real.exp_pos _

theorem dec_anti (h : a ≤ b) : dec b ≤ dec a := by unfold dec; /-> ⊢ Real.exp (-(↑b / 1048576)) ≤ Real.exp (-(↑a / 1048576)) -/ gcongr

theorem dec_add : dec (a + b) = dec a * dec b := by simp [dec, ← Real.exp_add]; /-> ⊢ -((↑a + ↑b) / 1048576) = -(↑a / 1048576) + -(↑b / 1048576) -/ ring

theorem dec_mul : dec (a * b) = dec b ^ a := by simp [dec, ← Real.exp_nat_mul]; /-> ⊢ ↑a * ↑b / 1048576 = ↑a * (↑b / 1048576) -/ ring

theorem dec_le_ex (h : 4294967296 ≤ a + b) : dec a ≤ tl_ex b := by
  rify at h; /-> h : 4294967296 ≤ ↑a + ↑b -/ exact Real.exp_le_exp.2 (by linarith)

theorem ex_mul (a b) : tl_ex a * tl_ex b ≤ tl_ex (tl_mul a b) := by
  have h : a + b ≤ tl_mul a b + 4294967296 := by unfold tl_mul; /-> ⊢ a + b ≤ a + b - 4294967296 + 1 + 4294967296 -/ omega
  rify at h
  --> h : ↑a + ↑b ≤ ↑(tl_mul a b) + 4294967296
  simp only [tl_ex, ← Real.exp_add, Real.exp_le_exp]; /-> ⊢ ↑a / 1048576 - 4096 + (↑b / 1048576 - 4096) ≤ ↑(tl_mul a b) / 1048576 - 4096 -/ linarith

theorem ex_chain {x p y : ℝ} (h : x ≤ p * tl_ex b) (k : tl_ex (tl_mul a b) ≤ y) (hp : 0 ≤ p := by positivity) : tl_ex a * x ≤ p * y := by
  have := ex_pos a
  --> this : 0 < tl_ex a
  grw [h, ← k, ← ex_mul, mul_left_comm]

theorem mul_ne (a b) : tl_mul a b ≠ 0 := Nat.succ_ne_zero _

theorem lt_floor {x : ℝ} (h : x < 2 ^ 64) : x < u_floor x + 1 := u_floor_of_lt h ▸ Nat.lt_floor_add_one x

theorem le_lg {x : ℝ} (h : tl_lg x < 1099511627776) : x ≤ tl_ex (tl_lg x) := by
  refine (le_max_left x (Real.exp (-2000))).trans ((Real.le_exp_log _).trans (Real.exp_le_exp.2 ?_))
  --> ⊢ Real.log (max x (Real.exp (-2000))) ≤ ↑(tl_lg x) / 1048576 - 4096
  rw [tl_lg, u_floor_eq] at h ⊢
  --> h : min ⌊(Real.log (max x (Real.exp (-2000))) + 4096) * 1048576 + 0.1⌋₊ (2 ^ 64 - 1) + 1 < 1099511627776
  --> ⊢ Real.log (max x (Real.exp (-2000))) ≤ ↑(min ⌊(Real.log (max x (Real.exp (-2000))) + 4096) * 1048576 + 0.1⌋₊ (2 ^ 64 - 1) + 1) / 1048576 - 4096
  generalize Real.log _ = y at *
  --> y : ℝ;  h : min ⌊(y + 4096) * 1048576 + 0.1⌋₊ (2 ^ 64 - 1) + 1 < 1099511627776
  --> ⊢ y ≤ ↑(min ⌊(y + 4096) * 1048576 + 0.1⌋₊ (2 ^ 64 - 1) + 1) / 1048576 - 4096
  rw [min_eq_left (by omega), Nat.cast_succ]
  --> ⊢ y ≤ (↑⌊(y + 4096) * 1048576 + 0.1⌋₊ + 1) / 1048576 - 4096
  linarith [Nat.lt_floor_add_one ((y + 4096) * 1048576 + 0.1)]

theorem le_down (n) : 1099511627776 * dec n ≤ tl_down n := by
  unfold tl_down tl_expT
  --> ⊢ 1099511627776 * dec n ≤ ↑(u_floor (1099511627776 * Real.exp (-(↑(min (n / 256) 113999) / 4096)) + 0.1) + 1)
  have h : min (n / 256) 113999 * 256 ≤ n := by omega
  generalize min (n / 256) 113999 = i at *
  --> i : ℕ;  h : i * 256 ≤ n
  --> ⊢ 1099511627776 * dec n ≤ ↑(u_floor (1099511627776 * Real.exp (-(↑i / 4096)) + 0.1) + 1)
  have e : Real.exp (-(i / 4096)) = dec (i * 256) := by simp [dec]; /-> ⊢ ↑i / 4096 = ↑i * 256 / 1048576 -/ ring
  have := dec_anti (Nat.zero_le (i * 256))
  --> this : dec (i * 256) ≤ dec 0
  rw [show dec 0 = 1 by simp [dec]] at this
  --> this : dec (i * 256) ≤ 1
  rw [e, Nat.cast_succ]
  --> ⊢ 1099511627776 * dec n ≤ ↑(u_floor (1099511627776 * dec (i * 256) + 0.1)) + 1
  linarith [lt_floor (x := 1099511627776 * dec (i * 256) + 0.1) (by linarith), dec_anti h]

theorem le_div_succ (a : ℕ) (h : 0 < b) : (a : ℝ) ≤ b * (a / b + 1 : ℕ) := mod_cast (Nat.lt_mul_div_succ a h).le

/-! ## Nodes -/

/-- `pick` is 0, or `x + 1` with probability `f x / M`, for the options `x` with `t x ≠ 0`. -/
structure Node (M : ℕ) (pick f t : ℕ → ℕ) (v : ℕ) : Prop where
  pos : 0 < M
  zero : ∀ x, f x = 0 ↔ t x = 0
  bound : ∀ x, t x ≠ 0 → tl_ex (t x) ≤ f x / M * tl_ex v
  count : ∀ x, #{r ∈ range M | pick r = x + 1} = f x

theorem Node.avg {M V pick f t} (N : Node M pick f t V) {s : Finset ι} (key : ι → ℕ) {g : ι → ℂ} {c : ℝ}
    (hs : ∀ o ∈ s, t (key o) ≠ 0) (h0 : ∀ r, pick r = 0 → Q r 0)
    (h : ∀ r x (p : ℝ), pick r = x + 1 → t x ≠ 0 → f x = M * p → 0 < p → tl_ex (t x) ≤ p * tl_ex V →
      Q r ((∑ o ∈ s with key o = x, g o) / (c * p : ℝ))) : Avg M Q ((∑ o ∈ s, g o) / c) := by
  have hM := N.pos
  --> hM : 0 < M
  refine ⟨hM, fun r => ∑ o ∈ s, if pick r = key o + 1 then g o / (c * (f (key o) / M) : ℝ) else 0, ?_, fun r hr => ?_⟩
  --> ⊢ (Prob.avg M fun r => ∑ o ∈ s, if pick r = key o + 1 then g o / ↑(c * (↑(f (key o)) / ↑M)) else 0) = (∑ o ∈ s, g o) / ↑c
  · rw [avg_eq, sum_comm, sum_div, sum_div]
    --> ⊢ ∑ i ∈ s, (∑ x ∈ range M, if pick x = key i + 1 then g i / ↑(c * (↑(f (key i)) / ↑M)) else 0) / ↑M = ∑ i ∈ s, g i / ↑c
    refine sum_congr rfl fun o ho => ?_
    --> o : ι;  ho : o ∈ s
    --> ⊢ (∑ x ∈ range M, if pick x = key o + 1 then g o / ↑(c * (↑(f (key o)) / ↑M)) else 0) / ↑M = g o / ↑c
    have := mt (N.zero _).1 (hs o ho)
    --> this : ¬f (key o) = 0
    simp [← sum_filter, N.count]; /-> ⊢ ↑(f (key o)) * (g o / (↑c * (↑(f (key o)) / ↑M))) / ↑M = g o / ↑c -/ field_simp [hM.ne']
  --> r : ℕ;  hr : r < M
  --> ⊢ Q r ((fun r => ∑ o ∈ s, if pick r = key o + 1 then g o / ↑(c * (↑(f (key o)) / ↑M)) else 0) r)
  rcases e : pick r with _ | x
  --> e : pick r = 0
  · simpa [e] using h0 r e
  --> x : ℕ;  e : pick r = x + 1
  have a : 0 < f x := N.count x ▸ card_pos.2 ⟨r, by simp [*]⟩
  have b := mt (N.zero x).2 a.ne'
  --> b : ¬t x = 0
  convert h r x (f x / M) e b (by field_simp) (by positivity) (N.bound x b)
  --> ⊢ … r = (∑ o ∈ s with key o = x, g o) / ↑(c * (↑(f x) / ↑M))
  rw [sum_div, sum_filter]
  --> ⊢ … = ∑ a ∈ s, if key a = x then g a / ↑(c * (↑(f x) / ↑M)) else 0
  exact sum_congr rfl (by grind)

theorem Node.of_scan {M V : ℕ} {pick f t item G : ℕ → ℕ} (D W : ℕ) (s : ℕ → ℕ → ℕ → ℕ → ℕ)
    (ok : (if n < 512 ∧ ∑ i ∈ range n, f (item i) ≤ M then 1 else 0) = 1)
    (hs : ∀ i r, s i V n r = let x := if i = 0 then 0 else item (n - i); let F := if i = 0 then 0 else f x
      if i = 0 then 1152921504606846976 else if r < F then x + 1 + 2048 * i + 1048576 * (F - r) else s (i - 1) V n (r - F))
    (hp : ∀ r, pick r = (if r % W < G r / 1048576 then G r else
      s (if G r = 0 then n else G r / 2048 % 512 - 1) V n (if G r = 0 then r else r % W - G r / 1048576)) % 2048)
    (hf : ∀ x, f x = tl_freq V (t x) D) (hM : M * D = 1099511627776)
    (hG : ∀ r, G r = 0 ∨ G r = s n V n (r / W * W) ∨ G r = 1152921504606846976 ∧ ∑ i ∈ range n, f (item i) ≤ r / W * W)
    (hl : ∀ x, t x ≠ 0 → x < 2047 ∧ (∑ i ∈ range n, if item i = x then 1 else 0) = 1) : Node M pick f t V := by
  obtain ⟨hn, ok⟩ : n < 512 ∧ ∑ i ∈ range n, f (item i) ≤ M := by simpa using ok
  have z (x) : f x = 0 ↔ t x = 0 := by simp [hf, tl_freq]
  obtain ⟨M0, D0⟩ : 0 < M ∧ 0 < D := CanonicallyOrderedAdd.mul_pos.1 (by omega)
  refine ⟨M0, z, fun x hx => ?_, fun x => ?_⟩
  --> x : ℕ;  hx : t x ≠ 0  ⊢ tl_ex (t x) ≤ ↑(f x) / ↑M * tl_ex V
  · have a : f x ≤ M := by
      obtain ⟨i, hi, e⟩ := exists_ne_zero_of_sum_ne_zero (ne_zero_of_eq_one (hl x hx).2)
      --> i : ℕ;  hi : i ∈ range n;  e : (if item i = x then 1 else 0) ≠ 0
      obtain rfl : item i = x := by simpa using e
      --> ⊢ f (item i) ≤ M
      exact (single_le_sum (f := fun i => f (item i)) (by simp) hi).trans ok
    rw [hf, tl_freq, if_neg hx] at a ⊢
    --> a : tl_down (V - t x) / D + 1 ≤ M  ⊢ tl_ex (t x) ≤ ↑(tl_down (V - t x) / D + 1) / ↑M * tl_ex V
    have b := le_down (V - t x)
    --> b : 1099511627776 * dec (V - t x) ≤ ↑(tl_down (V - t x))
    have : t x ≤ V := by
      by_contra h
      --> h : ¬t x ≤ V  ⊢ False
      have := (Nat.div_lt_iff_lt_mul D0).1 a
      --> this : tl_down (V - t x) < M * D
      simp [show V - t x = 0 by omega, dec] at b this; /-> b : 1099511627776 ≤ tl_down 0;  this : tl_down 0 < M * D -/ omega
    rify at hM
    --> hM : ↑M * ↑D = 1099511627776
    grw [le_div_succ (tl_down _) D0, ← hM, mul_comm (M : ℝ), mul_assoc, mul_le_mul_iff_right₀ (by positivity)] at b
    --> b : ↑M * dec (V - t x) ≤ ↑(tl_down (V - t x) / D + 1)
    have := ex_pos V
    --> this : 0 < tl_ex V
    grw [← b]
    --> ⊢ tl_ex (t x) ≤ ↑M * dec (V - t x) / ↑M * tl_ex V
    simp [field, dec, tl_ex, ← Real.exp_add, *]
  --> x : ℕ  ⊢ #({r ∈ range M | pick r = x + 1}) = f x
  have s0 (r) : s 0 V n r = 1152921504606846976 := hs 0 r
  have s1 (i r) := hs (i + 1) r
  --> s1 : ∀ (i r : ℕ), s (i + 1) V n r = let x := if i + 1 = 0 then 0 else item (n - (i + 1)); let F := if i + 1 = 0 then 0 else f x; if i + 1 = 0 then 1152921504606846976 else if r < F then x + 1 + 2048 * (i + 1) + 1048576 * (F - r) else s (i + 1 - 1) V n (r - F)
  simp only [Nat.succ_ne_zero, if_false, Nat.add_sub_cancel, Nat.sub_add_eq, Nat.sub_right_comm n _ 1] at s1
  --> s1 : ∀ (i r : ℕ), s (i + 1) V n r = if r < f (item (n - 1 - i)) then item (n - 1 - i) + 1 + 2048 * (i + 1) + 1048576 * (f (item (n - 1 - i)) - r) else s i V n (r - f (item (n - 1 - i)))
  have lt (x) : 0 < f x → x < 2047 := fun h => (hl x (mt (z x).2 h.ne')).1
  rw [← sum_range_reflect] at ok hG
  --> hG : ∀ (r : ℕ), G r = 0 ∨ G r = s n V n (r / W * W) ∨ G r = 1152921504606846976 ∧ ∑ j ∈ range n, f (item (n - 1 - j)) ≤ r / W * W
  --> ok : ∑ j ∈ range n, f (item (n - 1 - j)) ≤ M
  clear hs hf hM
  have resume (i) (hi : i < 512) (r y) : s i V n r ≠ 0 ∧ s i V n (r + y) % 2048 =
      (if y < s i V n r / 1048576 then s i V n r else s (s i V n r / 2048 % 512 - 1) V n (y - s i V n r / 1048576)) % 2048 := by
    induction i generalizing r with
    --> hi : 0 < 512
    --> ⊢ s 0 V n r ≠ 0 ∧ s 0 V n (r + y) % 2048 = (if y < s 0 V n r / 1048576 then s 0 V n r else s (s 0 V n r / 2048 % 512 - 1) V n (y - s 0 V n r / 1048576)) % 2048
    | zero => simp [s0]
    | succ i ih =>
      --> ih : i < 512 → ∀ (r : ℕ), s i V n r ≠ 0 ∧ s i V n (r + y) % 2048 = (if y < s i V n r / 1048576 then s i V n r else s (s i V n r / 2048 % 512 - 1) V n (y - s i V n r / 1048576)) % 2048
      --> hi : i + 1 < 512
      --> ⊢ s (i + 1) V n r ≠ 0 ∧ s (i + 1) V n (r + y) % 2048 = (if y < s (i + 1) V n r / 1048576 then s (i + 1) V n r else s (s (i + 1) V n r / 2048 % 512 - 1) V n (y - s (i + 1) V n r / 1048576)) % 2048
      have := lt (item (n - 1 - i))
      --> this : 0 < f (item (n - 1 - i)) → item (n - 1 - i) < 2047
      by_cases h : r < f (item (n - 1 - i))
      --> h : r < f (item (n - 1 - i))
      · have e := (s1 i r).trans (if_pos h)
        --> e : s (i + 1) V n r = item (n - 1 - i) + 1 + 2048 * (i + 1) + 1048576 * (f (item (n - 1 - i)) - r)
        rw [s1 i (r + y)]
        --> ⊢ s (i + 1) V n r ≠ 0 ∧ (if r + y < f (item (n - 1 - i)) then item (n - 1 - i) + 1 + 2048 * (i + 1) + 1048576 * (f (item (n - 1 - i)) - (r + y)) else s i V n (r + y - f (item (n - 1 - i)))) % 2048 = …
        split_ifs <;> try omega
        --> h✝¹ : ¬r + y < f (item (n - 1 - i));  h✝ : ¬y < s (i + 1) V n r / 1048576
        --> ⊢ s (i + 1) V n r ≠ 0 ∧ … % 2048 = … % 2048
        exact ⟨by omega, by congr 2 <;> omega⟩
      --> h : ¬r < f (item (n - 1 - i))
      · rw [s1, s1, if_neg h, if_neg (by omega), Nat.sub_add_comm (not_lt.1 h)]
        --> ⊢ s i V n (r - f (item (n - 1 - i))) ≠ 0 ∧ s i V n (r - f (item (n - 1 - i)) + y) % 2048 = (if y < s i V n (r - f (item (n - 1 - i))) / 1048576 then s i V n (r - f (item (n - 1 - i))) else s (s i V n (r - f (item (n - 1 - i))) / 2048 % 512 - 1) V n (y - s i V n (r - f (item (n - 1 - i))) / 1048576)) % 2048
        exact ih (by omega) _
  have dead (i r) (h : ∑ j ∈ range i, f (item (n - 1 - j)) ≤ r) : s i V n r = 1152921504606846976 := by
    induction i generalizing r with
    --> h : ∑ j ∈ range 0, f (item (n - 1 - j)) ≤ r  ⊢ s 0 V n r = 1152921504606846976
    | zero => exact s0 r
    --> ih : ∀ (r : ℕ), ∑ j ∈ range i, f (item (n - 1 - j)) ≤ r → s i V n r = 1152921504606846976
    --> h : ∑ j ∈ range (i + 1), f (item (n - 1 - j)) ≤ r  ⊢ s (i + 1) V n r = 1152921504606846976
    | succ i ih => rw [sum_range_succ] at h; /-> h : ∑ x ∈ range i, f (item (n - 1 - x)) + f (item (n - 1 - i)) ≤ r -/ rw [s1, if_neg, ih] <;> omega
  have e (r) : pick r = s n V n r % 2048 := by
    obtain h | h := (hG r).imp_right fun h => h.elim id fun h => h.1.trans (dead _ _ h.2).symm
    --> h : G r = 0
    · simp [hp, h]
    --> h : G r = s n V n (r / W * W)
    · simp [hp, h, Nat.div_add_mod' r W ▸ resume n hn (r / W * W) (r % W)]
  have count (i M) (h : ∑ j ∈ range i, f (item (n - 1 - j)) ≤ M) : (∑ r ∈ range M, if s i V n r % 2048 = x + 1 then 1 else 0) =
      f x * ∑ j ∈ range i, if item (n - 1 - j) = x then 1 else 0 := by
    induction i generalizing M with
    --> h : ∑ j ∈ range 0, f (item (n - 1 - j)) ≤ M
    --> ⊢ (∑ r ∈ range M, if s 0 V n r % 2048 = x + 1 then 1 else 0) = f x * ∑ j ∈ range 0, …
    | zero => simp [s0]
    | succ i ih =>
      --> ih : ∀ (M : ℕ), ∑ j ∈ range i, f (item (n - 1 - j)) ≤ M → (∑ r ∈ range M, if s i V n r % 2048 = x + 1 then 1 else 0) = f x * ∑ j ∈ range i, if item (n - 1 - j) = x then 1 else 0
      --> h : ∑ j ∈ range (i + 1), f (item (n - 1 - j)) ≤ M
      --> ⊢ (∑ r ∈ range M, if s (i + 1) V n r % 2048 = x + 1 then 1 else 0) = f x * ∑ j ∈ range (i + 1), …
      rw [sum_range_succ] at h ⊢
      --> h : ∑ x ∈ range i, f (item (n - 1 - x)) + f (item (n - 1 - i)) ≤ M
      --> ⊢ … = f x * ((∑ x_1 ∈ range i, if item (n - 1 - x_1) = x then 1 else 0) + if item (n - 1 - i) = x then 1 else 0)
      obtain ⟨M, rfl⟩ := Nat.exists_eq_add_of_le (le_of_add_le_right h)
      --> h : ∑ x ∈ range i, f (item (n - 1 - x)) + f (item (n - 1 - i)) ≤ f (item (n - 1 - i)) + M
      --> ⊢ (∑ r ∈ range (f (item (n - 1 - i)) + M), …) = …
      rw [sum_range_add, mul_add, ← ih M (by omega), add_comm]
      --> ⊢ ((∑ x_1 ∈ range M, if s (i + 1) V n (f (item (n - 1 - i)) + x_1) % 2048 = x + 1 then 1 else 0) + ∑ x_1 ∈ range (f (item (n - 1 - i))), if s (i + 1) V n x_1 % 2048 = x + 1 then 1 else 0) = (∑ r ∈ range M, if s i V n r % 2048 = x + 1 then 1 else 0) + f x * …
      congr 1
      --> ⊢ … = ∑ r ∈ range M, …
      · simp [s1]
      --> ⊢ (∑ x_1 ∈ range (f (item (n - 1 - i))), …) = …
      have := lt (item (n - 1 - i))
      --> this : 0 < f (item (n - 1 - i)) → item (n - 1 - i) < 2047
      refine (sum_const_nat fun r hr => if_congr (Q := item (n - 1 - i) = x) ?_ rfl rfl).trans (by simp +contextual)
      --> r : ℕ;  hr : r ∈ range (f (item (n - 1 - i)))
      --> ⊢ s (i + 1) V n r % 2048 = x + 1 ↔ item (n - 1 - i) = x
      rw [mem_range] at hr
      --> hr : r < f (item (n - 1 - i))
      rw [s1, if_pos hr]; /-> ⊢ (item (n - 1 - i) + 1 + 2048 * (i + 1) + 1048576 * (f (item (n - 1 - i)) - r)) % 2048 = x + 1 ↔ item (n - 1 - i) = x -/ omega
  simp only [card_filter, e, count n M ok, sum_range_reflect fun j => if item j = x then 1 else 0]
  --> ⊢ (f x * ∑ j ∈ range n, if item j = x then 1 else 0) = f x
  by_cases h : t x = 0
  --> h : t x = 0
  · simp [(z x).2 h]
  --> h : ¬t x = 0
  · rw [(hl x h).2, mul_one]

theorem count_interval (h : a ≤ m ∧ m < a + n ∧ m < 2047) : m < 2047 ∧ (∑ i ∈ range n, if a + i = m then 1 else 0) = 1 :=
  ⟨h.2.2, by rw [sum_eq_single (m - a)] <;> grind⟩

theorem count_range (h : m < n ∧ m < 2047) : m < 2047 ∧ (∑ i ∈ range n, if i = m then 1 else 0) = 1 := by simp [h]

end
end Hub.Tail
end

section -- Hub.Ear.Has
/-! Events of known probability. -/

namespace Hub.Ear
noncomputable section
open Finset Numerics Prob Chance

variable {a b m n m' n' j x : ℕ} {A B : Draw → Prop} {p q : ℝ}

/-- `omega`, from these facts only. -/
scoped macro "omo" hs:(ppSpace colGt term:max)* : tactic => do
  `(tactic| (have h := $(← hs.foldrM (fun h t => `(And.intro $h $t)) (← `(True.intro))); clear * - h; omega))

open Classical in
structure Has (a b : ℕ) (A : Draw → Prop) (p : ℝ) : Prop where
  simple : Simple (Tail.Slots a b) A
  mean : E (fun d => if A d then (1 : ℝ) else 0) = p
  pos : 0 < p

namespace Has

theorem sure (h : ∀ d, A d) : Has a b A 1 := ⟨(Simple.const True).congr (by simp [h]), by simp [h], one_pos⟩

theorem congr (h : Has m n A p) (e : ∀ d, B d ↔ A d) (hp : q = p := by rfl) (l : a ≤ m ∧ n ≤ b := by omega) : Has a b B q := by
  simp only [funext fun d => propext (e d), hp]
  --> ⊢ Has a b A p
  exact ⟨h.1.mono, h.2, h.3⟩

theorem mono (h : Has m n A p) (l : a ≤ m ∧ n ≤ b := by omega) : Has a b A p := h.congr (fun _ => .rfl) rfl l

theorem and (h : Has m n A p) (k : Has m' n' B q) (l : m ≤ n ∧ n ≤ m' ∧ m' ≤ n' := by simp [Nat.add_assoc]) : Has m n' (fun d => A d ∧ B d) (p * q) := by
  classical
  refine ⟨h.1.mono.map₂ k.1.mono _, ?_, mul_pos h.3 k.3⟩
  --> ⊢ (E fun d => if A d ∧ B d then 1 else 0) = p * q
  rw [← h.2, ← k.2, ← E_mul (h.1.map fun x => if x then (1 : ℝ) else 0) (k.1.map fun x => if x then (1 : ℝ) else 0)]
  --> ⊢ (E fun d => if A d ∧ B d then 1 else 0) = E fun d => (if A d then 1 else 0) * if B d then 1 else 0
  congr; /-> ⊢ (fun d => if A d ∧ B d then 1 else 0) = fun d => (if A d then 1 else 0) * if B d then 1 else 0 -/ grind

theorem rand {P : ℕ → Prop} [DecidablePred P] (e : ∑ r ∈ range n, (if P r then 1 else 0) = x) (h : 0 < x) :
    Has j (j + 1) (P <| tl_rand · j n) (x / n) := by
  have hn : 0 < n := Nat.pos_of_ne_zero (by rintro rfl; /-> e : (∑ r ∈ range 0, if P r then 1 else 0) = x  ⊢ False -/ simp [← e] at h)
  have this (d) : tl_rand d j n = randint d j n := by have := randint_lt d j hn; clear e; /-> this : randint d j n < n -/ grind [tl_rand]
  simp only [this]
  --> ⊢ Has j (j + 1) (fun x => P (randint x j n)) (↑x / ↑n)
  refine ⟨(Simple.randint j n).map P, ?_, by positivity⟩
  --> ⊢ (E fun d => if P (randint d j n) then 1 else 0) = ↑x / ↑n
  convert E_randint (fun r => if P r then (1 : ℝ) else 0) j hn
  --> ⊢ ↑x / ↑n = avg n fun r => if P r then 1 else 0
  simp [avg_eq, ← e]

theorem lin {ι : Type} (s : Finset ι) {A : ι → Draw → Prop} {X : Draw → ℝ} {v : ι → ℝ} {c : ℝ} (hc : 0 ≤ c)
    (h : ∀ i ∈ s, ∃ a b p Y, Has a b (A i) p ∧ Lin .univ Y (v i / p) c ∧ ∀ d, A i d → X d = Y (part d 0))
    (h0 : ∀ d, X d ≠ 0 → ∃ i ∈ s, A i d) (h1 : ∀ d, ∀ i ∈ s, ∀ j ∈ s, A i d → A j d → i = j) : Lin .univ X (∑ i ∈ s, v i) c := by
  classical
  choose! a b p Y h l e using h
  --> a b : ι → ℕ;  p : ι → ℝ;  Y : ι → Draw → ℝ;  h : ∀ i ∈ s, Has (a i) (b i) (A i) (p i)
  --> l : ∀ i ∈ s, Lin Set.univ (Y i) (v i / p i) c
  --> e : ∀ i ∈ s, ∀ (d : Draw), A i d → X d = Y i (part d 0)
  have E' (d) : X d = ∑ i ∈ s, (if A i d then 1 else 0) * Y i (part d 0) := by
    by_cases! k : ∃ i ∈ s, A i d
    --> k : ∃ i ∈ s, A i d
    · obtain ⟨i, hi, k⟩ := k
      --> i : ι;  hi : i ∈ s;  k : A i d
      rw [sum_eq_single_of_mem i hi] <;> grind
    --> k : ∀ i ∈ s, ¬A i d
    · rw [sum_eq_zero] <;> grind
  have S (i hi) := (h i hi).1.map fun x => if x then (1 : ℝ) else 0
  --> S : ∀ i ∈ s, Simple (Tail.Slots (a i) (b i)) fun d => if A i d then 1 else 0
  have T (i hi) := (l i hi).1.part (S := {sub 0}) 0
  --> T : ∀ i ∈ s, Simple {sub 0} fun d => Y i (part d 0)
  refine ⟨(Simple.sum fun i hi => (S i hi).mono.map₂ (T i hi).mono _).congr E', ?_, ?_⟩
  --> ⊢ ∀ (d : Draw), X d ≤ c
  · intro d
    --> d : Draw
    by_cases k : X d = 0
    --> k : X d = 0
    exacts [k ▸ hc, (h0 d k).elim fun i ⟨hi, k⟩ => e i hi d k ▸ (l i hi).le _]
  --> ⊢ ∑ i ∈ s, v i ≤ E X
  rw [funext E', E_sum]
  --> ⊢ ∑ i ∈ s, v i ≤ ∑ i ∈ s, E fun x => (if A i x then 1 else 0) * Y i (part x 0)
  gcongr with i hi
  --> i : ι;  hi : i ∈ s  ⊢ v i ≤ E fun x => (if A i x then 1 else 0) * Y i (part x 0)
  rw [E_mul (S i hi) (T i hi), (h i hi).2, ← div_le_iff₀' (h i hi).3, E_part (l i hi).1]
  --> ⊢ v i / p i ≤ E (Y i)
  exact (l i hi).3

end Has

def scan (f : ℕ → ℕ) : ℕ → ℕ → ℕ
  | 0, _ => 0
  | i + 1, r => if r < f i then i + 1 else scan f i (r - f i)

variable {f : ℕ → ℕ}

theorem scan_eq (f) (s : ℕ → ℕ → ℕ) (h : ∀ i r, s i r = let x := if i = 0 then 0 else f (i - 1); if i = 0 then 0 else if r < x then i else s (i - 1) (r - x))
    (n r) : s n r = scan f n r := by
  induction n generalizing r <;> rw [h] <;> clear h <;> simp [scan, *]

theorem scan_le (f n r) : scan f n r ≤ n := by fun_induction scan <;> omega

theorem scan_zero (h : ∑ i ∈ range n, f i ≤ a) : scan f n a = 0 := by fun_induction scan <;> grind [sum_range_succ]

theorem has_scan (j) (h : ∑ i ∈ range n, f i ≤ m) (hx : x < n) (h0 : 0 < f x) :
    Has j (j + 1) (fun d => scan f n (tl_rand d j m) = x + 1) (f x / m) := by
  refine .rand (P := (scan f n · = x + 1)) ?_ h0
  --> ⊢ (∑ r ∈ range m, if scan f n r = x + 1 then 1 else 0) = f x
  induction n generalizing m with
  --> h : ∑ i ∈ range 0, f i ≤ m;  hx : x < 0  ⊢ (∑ r ∈ range m, if scan f 0 r = x + 1 then 1 else 0) = f x
  | zero => omega
  | succ n ih =>
    --> ih : ∀ {m : ℕ}, ∑ i ∈ range n, f i ≤ m → x < n → (∑ r ∈ range m, if scan f n r = x + 1 then 1 else 0) = f x
    --> h : ∑ i ∈ range (n + 1), f i ≤ m;  hx : x < n + 1
    --> ⊢ (∑ r ∈ range m, if scan f (n + 1) r = x + 1 then 1 else 0) = f x
    rw [sum_range_succ] at h
    --> h : ∑ x ∈ range n, f x + f n ≤ m
    obtain ⟨m, rfl⟩ := Nat.exists_eq_add_of_le (le_of_add_le_right h)
    --> h : ∑ x ∈ range n, f x + f n ≤ f n + m
    --> ⊢ (∑ r ∈ range (f n + m), if scan f (n + 1) r = x + 1 then 1 else 0) = f x
    rw [sum_range_add, sum_const_nat (m := if n = x then 1 else 0) (by simp +contextual [scan])]
    --> ⊢ ((#(range (f n)) * if n = x then 1 else 0) + ∑ x_1 ∈ range m, if scan f (n + 1) (f n + x_1) = x + 1 then 1 else 0) = f x
    split_ifs with e
    --> e : n = x
    --> ⊢ (#(range (f n)) * 1 + ∑ x_1 ∈ range m, if scan f (n + 1) (f n + x_1) = x + 1 then 1 else 0) = f x
    · simp [scan, e, fun r => (Nat.lt_succ_of_le (scan_le f x r)).ne]
    --> e : ¬n = x
    --> ⊢ (#(range (f n)) * 0 + ∑ x_1 ∈ range m, if scan f (n + 1) (f n + x_1) = x + 1 then 1 else 0) = f x
    · simpa [scan] using ih (m := m) (by omega) (by omega)

theorem le_most {F : ℕ → ℕ} (f : ℕ → ℕ) (h : ∀ n, F n = if n = 0 then 0 else max (f (n - 1)) (F (n - 1))) (hx : x < n) : f x ≤ F n := by
  induction hx <;> rw [h] <;> clear h <;> simp [*]

end
end Hub.Ear
end

section -- Hub.Ear.Site
/-! Sampling a site near five centres. -/

namespace Hub.Ear
noncomputable section
open Finset Numerics Prob Chance

variable {a b c h i j k l n p q r t x y z c1 c2 c3 c4 p0 p1 p2 p3 p4 : ℕ}

def dig (p : ℕ) : Fin 3 → ℕ := ![p % 65536, p / 65536 % 65536, p / 4294967296]
def gap (p : ℕ) (i : Fin 3) : ℕ := tl_dist (dig p i) 32768
def nine (x : ℕ) : Fin 3 → ℕ := ![x % 9, x / 9 % 9, x / 81 % 9]
theorem nine_val (x) : nine x 0 = x % 9 ∧ nine x 1 = x / 9 % 9 ∧ nine x 2 = x / 81 % 9 := ⟨rfl, rfl, rfl⟩
def five (x : ℕ) : Fin 3 → ℕ := ![x % 5, x / 5 % 5, x / 25 % 5]
theorem five_val (x) : five x 0 = x % 5 ∧ five x 1 = x / 5 % 5 ∧ five x 2 = x / 25 % 5 := ⟨rfl, rfl, rfl⟩
def rel (y p : ℕ) : ℕ := 140739635871744 + y - p
def Pos (p : ℕ) : Prop := ∀ i, 8192 < dig p i ∧ dig p i < 24576
def clamp (p : ℕ) : ℕ := min (gap p 0) 4 + 5 * min (gap p 1) 4 + 25 * min (gap p 2) 4
def kap (h p : ℕ) : ℝ := er_M0 h (gap p 0) (gap p 1) (gap p 2) / 2147483648
def base (h k p : ℕ) : ℕ := min (er_base h k (clamp p)) 1500
def fac (h c i : ℕ) : ℕ := if c = 0 then 1500 else er_prof (9478 * (h / 8) + c) i
def tot (h c1 c2 c3 c4 : ℕ) : ℕ := ∑ i ∈ range 729, er_wt h c1 c2 c3 c4 i

theorem wt_eq : er_wt h c1 c2 c3 c4 i = er_own h i * fac h c1 i * fac h c2 i * fac h c3 i * fac h c4 i := (rfl)
theorem fac_zero : fac h 0 i = 1500 := (rfl)
theorem fac_le (h c i) : fac h c i ≤ 1500 := by unfold fac er_prof; /-> ⊢ (if c = 0 then 1500 else min (er_env ((9478 * (h / 8) + c) / 9478 * 13 + ((9478 * (h / 8) + c) % 9478 - 1) / 729) (er_pair (((9478 * (h / 8) + c) % 9478 - 1) % 729) i)) 1500) ≤ 1500 -/ split_ifs <;> simp

attribute [local irreducible] er_k0 er_base er_own er_prof

theorem kap_pos (h p) : 0 < kap h p := by unfold kap er_M0; /-> ⊢ 0 < ↑(er_k0 h (md_hi (gap p 0) (gap p 1) (gap p 2)) (md_mid (gap p 0) (gap p 1) (gap p 2)) (md_lo (gap p 0) (gap p 1) (gap p 2)) + 1) / 2147483648 -/ positivity
theorem forall3 {P : Fin 3 → Prop} : (∀ i, P i) ↔ P 0 ∧ P 1 ∧ P 2 := by simp [Fin.forall_fin_succ]
theorem dig_sum (p) : dig p 0 + 65536 * dig p 1 + 4294967296 * dig p 2 = p := by simp [dig]; /-> ⊢ p % 65536 + 65536 * (p / 65536 % 65536) + 4294967296 * (p / 4294967296) = p -/ omega

theorem inside_iff : er_inside p ≠ 0 ↔ p ≠ 140739635871744 ∧ ∀ i, gap p i < 64 := by rw [forall3]; /-> ⊢ er_inside p ≠ 0 ↔ p ≠ 140739635871744 ∧ gap p 0 < 64 ∧ gap p 1 < 64 ∧ gap p 2 < 64 -/ exact one_ne_zero.ite_ne_right_iff

theorem dig_eq {v : Fin 3 → ℕ} (h : ∀ i, v i < 65536) (e : p = v 0 + 65536 * v 1 + 4294967296 * v 2) : ∀ i, dig p i = v i := by
  simp [forall3, dig] at h ⊢; /-> h : v 0 < 65536 ∧ v 1 < 65536 ∧ v 2 < 65536  ⊢ p % 65536 = v 0 ∧ p / 65536 % 65536 = v 1 ∧ p / 4294967296 = v 2 -/ omega

theorem Pos.le (h : Pos p) : p ≤ 140739635871744 := by have := dig_sum p; have := forall3.1 h; /-> this✝ : dig p 0 + 65536 * dig p 1 + 4294967296 * dig p 2 = p;  this : (8192 < dig p 0 ∧ dig p 0 < 24576) ∧ (8192 < dig p 1 ∧ dig p 1 < 24576) ∧ 8192 < dig p 2 ∧ dig p 2 < 24576 -/ omega

theorem dig_rel (hy : Pos y) (hp : Pos p) : ∀ i, dig (rel y p) i = dig y i + 32768 - dig p i :=
  dig_eq (fun i => by have := hy i; omega) (by have := dig_sum p; have := dig_sum y; have := forall3.1 hp; unfold rel; /-> this✝¹ : dig p 0 + 65536 * dig p 1 + 4294967296 * dig p 2 = p;  this✝ : dig y 0 + 65536 * dig y 1 + 4294967296 * dig y 2 = y;  this : (8192 < dig p 0 ∧ dig p 0 < 24576) ∧ (8192 < dig p 1 ∧ dig p 1 < 24576) ∧ 8192 < dig p 2 ∧ dig p 2 < 24576  ⊢ 140739635871744 + y - p = dig y 0 + 32768 - dig p 0 + 65536 * (dig y 1 + 32768 - dig p 1) + 4294967296 * (dig y 2 + 32768 - dig p 2) -/ omega)

theorem gap_comm (hy : Pos y) (hp : Pos p) : gap (rel y p) = gap (rel p y) := by
  ext i; have := hy i; have := hp i; simp only [gap, tl_dist, dig_rel, hy, hp]; /-> i : Fin 3;  this✝ : 8192 < dig y i ∧ dig y i < 24576;  this : 8192 < dig p i ∧ dig p i < 24576  ⊢ max (dig y i + 32768 - dig p i) 32768 - min (dig y i + 32768 - dig p i) 32768 = max (dig p i + 32768 - dig y i) 32768 - min (dig p i + 32768 - dig y i) 32768 -/ omega

theorem M_pos (h l a b c) : 0 < er_M h l a b c := by unfold er_M er_M3 er_M2 er_M1 er_M0; positivity

theorem has_axis (j h l b c) (ha : a < 64) (hl : l < 3 := by decide) :
    Has j (j + 1) (er_axis · j h l (min a 4) b c = a) (er_M h l b c a / er_M h (l + 1) (min a 4) b c) := by
  have e (a) : er_M h (l + 1) a b c = if a < 4 then er_M h l b c a else ∑ x ∈ range 60, er_M h l b c (63 - x) := by interval_cases l <;> rfl
  obtain k | k := lt_or_ge a 4
  --> k : a < 4
  · rw [min_eq_left k.le, e, if_pos k, div_self (by simp [(M_pos ..).ne'])]
    --> ⊢ Has j (j + 1) (fun x => er_axis x j h l a b c = a) 1
    exact .sure fun _ => if_pos k
  --> k : 4 ≤ a
  refine (has_scan j (e 4).ge (x := 63 - a) (by omega) (M_pos ..)).congr (fun d => ?_) (by rw [min_eq_right k]; congr; /-> ⊢ a = 63 - (63 - a) -/ omega)
  --> d : Draw
  --> ⊢ er_axis d j h l (min a 4) b c = a ↔ scan (fun i => er_M h l b c (63 - i)) 60 (tl_rand d j (er_M h (l + 1) 4 b c)) = 63 - a + 1
  simp [er_axis, k, er_pA, scan_eq (fun x => er_M h l b c (63 - x)) (er_sA · h l b c 0) fun _ _ => er_sA.eq_1 ..]; /-> ⊢ 64 - scan (fun x => er_M h l b c (63 - x)) 60 … = a ↔ scan (fun x => er_M h l b c (63 - x)) 60 (tl_rand d j (er_M h (l + 1) 4 b c)) = 63 - a + 1 -/ omega

def rowAt (q p p0 : ℕ) : ℕ := if q = 0 then 0 else 729 * (q - 2) + er_cell (rel p p0) + 1
def factor (h q y p : ℕ) : ℝ := if q = 0 then 1 else base h (q - 2) (rel y p) / 1500

theorem both_eq : er_both h c = tot h c 0 0 0 := by rw [er_both, er_both1, er_both2, Nat.div_add_mod, ite_self, er_both0, tot]
attribute [local irreducible] er_both
theorem tot_last : tot h 0 0 0 a = tot h a 0 0 0 := by simp only [tot, wt_eq, mul_right_comm]
theorem gam_eq : er_gam p = er_gamT (min (gap p 0) 4) (min (gap p 1) 4) (min (gap p 2) 4) := (rfl)
theorem damp_def : er_damp a p = Real.exp (-((a * er_gam p : ℕ) / 1048576)) := ite_self _
theorem damp_eq : er_damp a p = Tail.dec (a * er_gam p) := by simp [damp_def, Tail.dec]
theorem damp_pos (a p) : 0 < er_damp a p := damp_def ▸ Real.exp_pos _
theorem damp_zero : er_damp 0 p = 1 := by simp [damp_def]
theorem damp_anti (h : a ≤ b) : er_damp b p ≤ er_damp a p := by simp only [damp_def]; /-> ⊢ Real.exp (-(↑(b * er_gam p) / 1048576)) ≤ Real.exp (-(↑(a * er_gam p) / 1048576)) -/ gcongr
theorem damp_le : er_damp a p ≤ 1 := damp_zero ▸ damp_anti a.zero_le

theorem le_down20 (a p) : er_damp a p ≤ er_down20 (a * er_gam p) / 1048576 := by
  have := (Tail.le_down (a * er_gam p)).trans (Tail.le_div_succ _ (b := 1048576) (by simp))
  --> this : 1099511627776 * Tail.dec (a * er_gam p) ≤ ↑1048576 * ↑(tl_down (a * er_gam p) / 1048576 + 1)
  rw [← er_down20, Nat.cast_ofNat, ← damp_eq] at this; /-> this : 1099511627776 * er_damp a p ≤ 1048576 * ↑(er_down20 (a * er_gam p)) -/ linarith only [this]

theorem le_ceil (a b : ℕ) : (a / b : ℝ) ≤ (a / b + 1 : ℕ) := by rw [← Nat.floor_div_eq_div (K := ℝ), Nat.cast_succ]; exact (Nat.lt_floor_add_one _).le

theorem seek1_eq : er_seek1 h c r = er_scan1 729 h c r := by
  let P (m z : ℕ) := m / 1024 ≤ z ∧ er_scan1 (m % 1024) h c (r - 3375000000 * (m / 1024)) = er_scan1 729 h c r
  have M {t} (ht : t ≤ r / 3375000000) (i z) (hi : i < 1024) (H : P (1024 * z + i) t) : P (er_mark i h c t z) t := by
    induction i generalizing z <;> rw [er_mark]
    --> hi : 0 < 1024;  H : P (1024 * z + 0) t
    --> ⊢ P (if 0 = 0 ∨ t < z + er_own h (0 - 1) * if c = 0 then 1500 else er_prof (9478 * (h / 8) + c) (0 - 1) then 1024 * z + 0 else er_mark (0 - 1) h c t (z + er_own h (0 - 1) * if c = 0 then 1500 else er_prof (9478 * (h / 8) + c) (0 - 1))) t
    · exact H
    --> a✝ : ∀ (z : ℕ), n✝ < 1024 → P (1024 * z + n✝) t → P (er_mark n✝ h c t z) t;  hi : n✝ + 1 < 1024
    --> H : P (1024 * z + (n✝ + 1)) t
    --> ⊢ P (if n✝ + 1 = 0 ∨ t < z + er_own h (n✝ + 1 - 1) * if c = 0 then 1500 else er_prof (9478 * (h / 8) + c) (n✝ + 1 - 1) then 1024 * z + (n✝ + 1) else er_mark (n✝ + 1 - 1) h c t (z + er_own h (n✝ + 1 - 1) * if c = 0 then 1500 else er_prof (9478 * (h / 8) + c) (n✝ + 1 - 1))) t
    rename_i i ih
    --> ih : ∀ (z : ℕ), i < 1024 → P (1024 * z + i) t → P (er_mark i h c t z) t;  hi : i + 1 < 1024
    --> H : P (1024 * z + (i + 1)) t
    --> ⊢ P (if i + 1 = 0 ∨ t < z + er_own h (i + 1 - 1) * if c = 0 then 1500 else er_prof (9478 * (h / 8) + c) (i + 1 - 1) then 1024 * z + (i + 1) else er_mark (i + 1 - 1) h c t (z + er_own h (i + 1 - 1) * if c = 0 then 1500 else er_prof (9478 * (h / 8) + c) (i + 1 - 1))) t
    simp only [← fac.eq_1, Nat.add_sub_cancel]
    --> ⊢ P (if i + 1 = 0 ∨ t < z + er_own h i * fac h c i then 1024 * z + (i + 1) else er_mark i h c t (z + er_own h i * fac h c i)) t
    split; /-> h✝ : i + 1 = 0 ∨ t < z + er_own h i * fac h c i  ⊢ P (1024 * z + (i + 1)) t -/ exact H
    --> h✝ : ¬(i + 1 = 0 ∨ t < z + er_own h i * fac h c i)
    --> ⊢ P (er_mark i h c t (z + er_own h i * fac h c i)) t
    rename_i k
    --> k : ¬(i + 1 = 0 ∨ t < z + er_own h i * fac h c i)
    refine ih _ (by omo hi) ?_
    --> ⊢ P (1024 * (z + er_own h i * fac h c i) + i) t
    have e (z i) (h : i < 1024) : (1024 * z + i) / 1024 = z ∧ (1024 * z + i) % 1024 = i := by omo h
    simp only [P, e, hi, show i < 1024 by omo hi] at H ⊢
    --> H : z ≤ t ∧ er_scan1 (i + 1) h c (r - 3375000000 * z) = er_scan1 729 h c r
    --> ⊢ z + er_own h i * fac h c i ≤ t ∧ er_scan1 i h c (r - 3375000000 * (z + er_own h i * fac h c i)) = er_scan1 729 h c r
    rw [← H.2, er_scan1.eq_1 (i + 1)]
    --> ⊢ z + er_own h i * fac h c i ≤ t ∧ … = if i + 1 = 0 then 0 else if r - 3375000000 * z < if i + 1 = 0 then 0 else 3375000000 * (er_own h (i + 1 - 1) * if c = 0 then 1500 else er_prof (9478 * (h / 8) + c) (i + 1 - 1)) then i + 1 else er_scan1 (i + 1 - 1) h c (r - 3375000000 * z - if i + 1 = 0 then 0 else 3375000000 * (er_own h (i + 1 - 1) * if c = 0 then 1500 else er_prof (9478 * (h / 8) + c) (i + 1 - 1)))
    simp only [← fac.eq_1, Nat.add_sub_cancel, Nat.succ_ne_zero, if_false]
    --> ⊢ z + er_own h i * fac h c i ≤ t ∧ … = if r - 3375000000 * z < 3375000000 * (er_own h i * fac h c i) then i + 1 else er_scan1 i h c (r - 3375000000 * z - 3375000000 * (er_own h i * fac h c i))
    exact ⟨by omo k, by rw [if_neg (by omo k ht), mul_add, Nat.sub_sub]⟩
  simp only [er_seek1]
  --> ⊢ er_scan1 ((if c - (c + 728) / 729 * 648 + (c - (c + 728) / 729 * 648 + 80) / 81 * 648 = c then er_guide h (c - (c + 728) / 729 * 648) (r / 3375000000 / er_bucket h c) else 729) % 1024) h c (r - 3375000000 * ((if c - (c + 728) / 729 * 648 + (c - (c + 728) / 729 * 648 + 80) / 81 * 648 = c then er_guide h (c - (c + 728) / 729 * 648) (r / 3375000000 / er_bucket h c) else 729) / 1024)) = er_scan1 729 h c r
  generalize c - _ = x
  --> x : ℕ
  --> ⊢ er_scan1 ((if x + (x + 80) / 81 * 648 = c then er_guide h x (r / 3375000000 / er_bucket h c) else 729) % 1024) h c (r - 3375000000 * ((if x + (x + 80) / 81 * 648 = c then er_guide h x (r / 3375000000 / er_bucket h c) else 729) / 1024)) = er_scan1 729 h c r
  split; swap; /-> h✝ : ¬x + (x + 80) / 81 * 648 = c  ⊢ er_scan1 (729 % 1024) h c (r - 3375000000 * (729 / 1024)) = er_scan1 729 h c r -/ rfl
  --> h✝ : x + (x + 80) / 81 * 648 = c
  --> ⊢ er_scan1 (… % 1024) h c (r - 3375000000 * (… / 1024)) = er_scan1 729 h c r
  rename_i e
  --> e : x + (x + 80) / 81 * 648 = c
  suffices ∀ b, b * er_bucket h c ≤ r / 3375000000 → P (er_guide h x b) (b * er_bucket h c) from (this _ (Nat.div_mul_le_self ..)).2
  --> ⊢ ∀ (b : ℕ), b * er_bucket h c ≤ r / 3375000000 → P (er_guide h x b) (b * er_bucket h c)
  intro b hb
  --> b : ℕ;  hb : b * er_bucket h c ≤ r / 3375000000
  simp only [er_guide, e]; split
  --> h✝ : x < 244 ∨ h % 8 = 0  ⊢ P (er_mark 729 h c (b * er_bucket h c) 0) (b * er_bucket h c)
  exacts [M hb _ _ (by simp) (by simp [P]), by simp [P]]

theorem has_seek (j) (hz : tot h c1 c2 c3 c4 ≤ z) (hi : i < 729) (h0 : 0 < er_wt h c1 c2 c3 c4 i) :
    Has j (j + 1) (fun d => er_seek h c1 c2 c3 c4 (tl_rand d j z) = i + 1) (er_wt h c1 c2 c3 c4 i / z) := by
  refine (has_scan j hz hi h0).congr fun d => Eq.congr_left ?_
  --> d : Draw  ⊢ er_seek h c1 c2 c3 c4 (tl_rand d j z) = scan (er_wt h c1 c2 c3 c4) 729 (tl_rand d j z)
  by_cases k : c2 = 0 ∧ c3 = 0 ∧ (c1 = 0 ∨ c4 = 0)
  --> k : c2 = 0 ∧ c3 = 0 ∧ (c1 = 0 ∨ c4 = 0)
  · rw [er_seek, if_pos k, seek1_eq, both_eq, tot, scan_eq (er_wt h (c1 + c4) 0 0 0) (er_scan1 · h (c1 + c4)), show er_wt h c1 c2 c3 c4 = er_wt h (c1 + c4) 0 0 0 by
      ext; obtain ⟨rfl, rfl, rfl | rfl⟩ := k <;> simp only [wt_eq, fac_zero, zero_add, add_zero]; /-> hz : tot h 0 0 0 c4 ≤ z;  h0 : 0 < er_wt h 0 0 0 c4 i  ⊢ er_own h x✝ * 1500 * 1500 * 1500 * fac h c4 x✝ = er_own h x✝ * fac h c4 x✝ * 1500 * 1500 * 1500 -/ ring]
    --> ⊢ (if tl_rand d j z < ∑ i ∈ range 729, er_wt h (c1 + c4) 0 0 0 i then scan (er_wt h (c1 + c4) 0 0 0) 729 (tl_rand d j z) else 0) = scan (er_wt h (c1 + c4) 0 0 0) 729 (tl_rand d j z)
    · exact ite_eq_left_iff.2 fun k => (scan_zero (not_lt.1 k)).symm
    --> ⊢ ∀ (i r : ℕ), er_scan1 i h (c1 + c4) r = have x := if i = 0 then 0 else er_wt h (c1 + c4) 0 0 0 (i - 1); if i = 0 then 0 else if r < x then i else er_scan1 (i - 1) h (c1 + c4) (r - x)
    intro n r
    --> n r : ℕ
    --> ⊢ er_scan1 n h (c1 + c4) r = have x := if n = 0 then 0 else er_wt h (c1 + c4) 0 0 0 (n - 1); if n = 0 then 0 else if r < x then n else er_scan1 (n - 1) h (c1 + c4) (r - x)
    rw [er_scan1, ← fac, wt_eq, fac_zero, show ∀ x, x * 1500 * 1500 * 1500 = 3375000000 * x from fun x => by ring]
  --> k : ¬(c2 = 0 ∧ c3 = 0 ∧ (c1 = 0 ∨ c4 = 0))
  suffices ∀ n r, er_scan n h c1 c2 c3 c4 (∑ i ∈ range n, er_wt h c1 0 0 0 i) r = scan (er_wt h c1 c2 c3 c4) n r by
    --> this : ∀ (n r : ℕ), er_scan n h c1 c2 c3 c4 (∑ i ∈ range n, er_wt h c1 0 0 0 i) r = scan (er_wt h c1 c2 c3 c4) n r
    rw [er_seek, if_neg k, both_eq, tot, this]
  intro n r
  --> n r : ℕ
  induction n generalizing r with
  --> ⊢ er_scan 0 h c1 c2 c3 c4 (∑ i ∈ range 0, er_wt h c1 0 0 0 i) r = scan (er_wt h c1 c2 c3 c4) 0 r
  | zero => rw [er_scan]; rfl
  | succ n ih =>
    --> ih : ∀ (r : ℕ), er_scan n h c1 c2 c3 c4 (∑ i ∈ range n, er_wt h c1 0 0 0 i) r = scan (er_wt h c1 c2 c3 c4) n r
    --> ⊢ er_scan (n + 1) h c1 c2 c3 c4 (∑ i ∈ range (n + 1), er_wt h c1 0 0 0 i) r = scan (er_wt h c1 c2 c3 c4) (n + 1) r
    rw [er_scan]
    simp only [Nat.succ_ne_zero, false_or, ← fac.eq_1, ← wt_eq, Nat.add_sub_cancel]
    --> ⊢ (if ∑ i ∈ range (n + 1), er_wt h c1 0 0 0 i ≤ r then 0 else if r < er_wt h c1 c2 c3 c4 n then n + 1 else er_scan n h c1 c2 c3 c4 (∑ i ∈ range (n + 1), er_wt h c1 0 0 0 i - 3375000000 * (er_own h n * fac h c1 n)) (r - er_wt h c1 c2 c3 c4 n)) = …
    refine ite_eq_iff'.2 ⟨fun k => (scan_zero (le_trans ?_ k)).symm, fun _ => ?_⟩
    --> k : ∑ i ∈ range (n + 1), er_wt h c1 0 0 0 i ≤ r
    --> ⊢ ∑ i ∈ range (n + 1), er_wt h c1 c2 c3 c4 i ≤ ∑ i ∈ range (n + 1), er_wt h c1 0 0 0 i
    · simp only [wt_eq]; /-> ⊢ ∑ x ∈ range (n + 1), er_own h x * fac h c1 x * fac h c2 x * fac h c3 x * fac h c4 x ≤ ∑ x ∈ range (n + 1), er_own h x * fac h c1 x * fac h 0 x * fac h 0 x * fac h 0 x -/ gcongr <;> apply fac_le
    --> x✝ : ¬∑ i ∈ range (n + 1), er_wt h c1 0 0 0 i ≤ r
    --> ⊢ (if r < er_wt h c1 c2 c3 c4 n then n + 1 else …) = …
    · rw [scan, ← ih, sum_range_succ, wt_eq (c2 := 0)]; simp only [fac_zero]; congr 2; /-> ⊢ ∑ x ∈ range n, er_wt h c1 0 0 0 x + er_own h n * fac h c1 n * 1500 * 1500 * 1500 - … = ∑ i ∈ range n, er_wt h c1 0 0 0 i -/ omega

theorem pick_eq {d} : er_pick d j h z p c1 c2 c3 c4 = let i := er_seek h c1 c2 c3 c4 (tl_rand d j z); let x := er_lift d (j + 1) (h / 8) (er_codeT (i - 1))
    if i = er_cell x + 1 then p + x - 140739635871744 else 0 := by
  have this (i) : er_plain i = 0 ∨ er_lift d (j + 1) (h / 8) (er_codeT i) = er_plain i ∧ er_cell (er_plain i) = i := by
    have e (a) : (if a < 4 then 32768 - tl_dist a 4 else 32768 + tl_dist a 4) = 32764 + a := by unfold tl_dist; /-> ⊢ (if a < 4 then 32768 - (max a 4 - min a 4) else 32768 + (max a 4 - min a 4)) = 32764 + a -/ split <;> omega
    obtain ⟨⟨a, b, c, k⟩, x⟩ | ⟨-, x⟩ := ite_eq_iff.1 (er_plain.eq_1 i).symm
    --> x : 32764 + er_codeT i % 9 + 65536 * (32764 + er_codeT i / 9 % 9) + 4294967296 * (32764 + er_codeT i / 81 % 9) = er_plain i
    --> a : tl_dist (er_codeT i % 9) 4 < 4;  b : tl_dist (er_codeT i / 9 % 9) 4 < 4
    --> c : tl_dist (er_codeT i / 81 % 9) 4 < 4
    --> k : er_cell (32764 + er_codeT i % 9 + 65536 * (32764 + er_codeT i / 9 % 9) + 4294967296 * (32764 + er_codeT i / 81 % 9)) = i
    · exact .inr ⟨.trans (by simp only [er_lift, er_axis, a, b, c, if_true, e]) x, (congrArg er_cell x).symm.trans k⟩
    --> x : 0 = er_plain i
    · exact .inl x.symm
  have e (i x y) (f c : ℕ → ℕ) (h : y = 0 ∨ x = y ∧ c y = i - 1) : (let y := if i = 0 then 0 else y; let x := if i = 0 ∨ y ≠ 0 then 0 else x
      if y ≠ 0 then f y else if i ≠ 0 ∧ i = c x + 1 then f x else 0) = if i = c x + 1 then f x else 0 := by clear this; grind only
  exact e _ _ _ (p + · - 140739635871744) er_cell (this _)

theorem refine_le (e : tot h c1 c2 c3 0 ≤ t) (x z) : tot h c1 c2 c3 x ≤ er_refine 729 h c1 c2 c3 x t z := by
  suffices ∀ n, tot h c1 c2 c3 x + er_loss h c1 c2 c3 x 0 n ≤ t → tot h c1 c2 c3 x ≤ er_refine n h c1 c2 c3 x t z from this _ <| e.trans_eq' <| by
    --> this : ∀ (n : ℕ), tot h c1 c2 c3 x + er_loss h c1 c2 c3 x 0 n ≤ t → tot h c1 c2 c3 x ≤ er_refine n h c1 c2 c3 x t z
    --> ⊢ tot h c1 c2 c3 0 = tot h c1 c2 c3 x + er_loss h c1 c2 c3 x 0 729
    simp -dsimp only [tot, er_loss, ← sum_add_distrib, zero_add, ← fac.eq_1, wt_eq, ← mul_add, Nat.add_sub_cancel' (fac_le ..), fac_zero]
  --> ⊢ ∀ (n : ℕ), tot h c1 c2 c3 x + er_loss h c1 c2 c3 x 0 n ≤ t → tot h c1 c2 c3 x ≤ er_refine n h c1 c2 c3 x t z
  clear e
  intro n e
  --> n : ℕ;  e : tot h c1 c2 c3 x + er_loss h c1 c2 c3 x 0 n ≤ t
  induction n using Nat.strong_induction_on generalizing t with | _ n ih =>
  --> ih : ∀ m < n, ∀ {t : ℕ}, tot h c1 c2 c3 x + er_loss h c1 c2 c3 x 0 m ≤ t → tot h c1 c2 c3 x ≤ er_refine m h c1 c2 c3 x t z
  rw [er_refine]; generalize hm : n - 3 - _ = m; split
  --> m : ℕ;  hm : n - 3 - (729 - n) / 2 = m;  h✝ : n = 0 ∨ t ≤ z ∨ x = 0  ⊢ tot h c1 c2 c3 x ≤ t
  · exact le_of_add_le_left e
  --> m : ℕ;  hm : n - 3 - (729 - n) / 2 = m;  h✝ : ¬(n = 0 ∨ t ≤ z ∨ x = 0)
  --> ⊢ tot h c1 c2 c3 x ≤ er_refine m h c1 c2 c3 x (t - er_loss h c1 c2 c3 x m (n - m)) z
  refine ih _ (by omega) (Nat.le_sub_of_add_le (e.trans_eq' ?_))
  --> ⊢ tot h c1 c2 c3 x + er_loss h c1 c2 c3 x 0 n = tot h c1 c2 c3 x + er_loss h c1 c2 c3 x 0 m + er_loss h c1 c2 c3 x m (n - m)
  conv_lhs => rw [show n = m + (n - m) by omega]
  --> ⊢ tot h c1 c2 c3 x + er_loss h c1 c2 c3 x 0 (m + (n - m)) = …
  simp only [er_loss, sum_range_add, zero_add, add_assoc]

theorem branch (f u : ℕ → ℕ → ℕ) (g : ℕ → ℕ → ℕ → ℕ) (e : ∀ c z, f c z = if c = 0 then z else f (c - 1) (if u (c - 1) z ≤ z then z else max z (g (c - 1) (u (c - 1) z) z)))
    (hc : c < n) (h : ∀ z, a ≤ u c z ∧ a ≤ g c (u c z) z) : a ≤ f n z := by
  suffices c < n ∨ a ≤ z → a ≤ f n z from this (.inl hc)
  clear hc
  induction n generalizing z <;> rw [e] <;> clear e <;> grind

theorem rel_self : rel p p = 140739635871744 := by unfold rel; /-> ⊢ 140739635871744 + p - p = 140739635871744 -/ omega

theorem worse_spec (H : er_worse n c1 c2 c3 x ≠ 0) : ∃ g < n, x < er_flip g x ∧ er_flip g c1 = c1 ∧ er_flip g c2 = c2 ∧ er_flip g c3 = c3 := by
  induction n <;> rw [er_worse] at H <;> grind only

theorem flip_zero : er_flip a 0 = 0 := (rfl)

theorem flip_row (hc : c < 729) : er_flip a (729 * k + c + 1) = 729 * k + er_flipT a c + 1 := by
  simp [er_flip, Nat.mul_add_div, Nat.div_eq_of_lt hc, Nat.mod_eq_of_lt hc]

/-- The rows `R` have the mode with digits `d`. -/
def Rows (d R : ℕ → ℕ) : Prop := R 0 = 729 ∧ ∀ i < 4, R (i + 1) < 9478 ∧
  ∃ c < if d i < 2 then 1 else 729, er_cand (d i) (R i) c = R (i + 1) ∧ (d i = 2 → er_pair c c = 0 → ∀ j < i + 1, R (i + 1) ≠ R j)

variable (F : NumErSite.Facts)
include F

theorem cell_spec (p) : er_cell p < 729 ∧ ∀ i, nine (er_codeT (er_cell p)) i = min (dig p i - 32764) 8 := by
  obtain ⟨a, -, b, -⟩ := F.1.2 (min (dig p 0 - 32764) 8 + 9 * min (dig p 1 - 32764) 8 + 81 * min (dig p 2 - 32764) 8) (by omega)
  --> a : er_cellT (min (dig p 0 - 32764) 8 + 9 * min (dig p 1 - 32764) 8 + 81 * min (dig p 2 - 32764) 8) < 729
  --> b : er_codeT (er_cellT (min (dig p 0 - 32764) 8 + 9 * min (dig p 1 - 32764) 8 + 81 * min (dig p 2 - 32764) 8)) = min (dig p 0 - 32764) 8 + 9 * min (dig p 1 - 32764) 8 + 81 * min (dig p 2 - 32764) 8
  refine ⟨a, ?_⟩
  --> ⊢ ∀ (i : Fin 3), nine (er_codeT (er_cell p)) i = min (dig p i - 32764) 8
  rw [show er_codeT (er_cell p) = _ from b]
  --> ⊢ ∀ (i : Fin 3), nine (min (dig p 0 - 32764) 8 + 9 * min (dig p 1 - 32764) 8 + 81 * min (dig p 2 - 32764) 8) i = min (dig p i - 32764) 8
  simp [forall3, nine_val]; /-> ⊢ … % 9 = min (dig p 0 - 32764) 8 ∧ (min (dig p 0 - 32764) 8 + 9 * min (dig p 1 - 32764) 8 + 81 * min (dig p 2 - 32764) 8) / 9 % 9 = min (dig p 1 - 32764) 8 ∧ (min (dig p 0 - 32764) 8 + 9 * min (dig p 1 - 32764) 8 + 81 * min (dig p 2 - 32764) 8) / 81 % 9 = min (dig p 2 - 32764) 8 -/ omega

theorem cell_gap (p i) : tl_dist (nine (er_codeT (er_cell p)) i) 4 = min (gap p i) 4 := by
  simp only [cell_spec F, gap, tl_dist]; /-> ⊢ max (min (dig p i - 32764) 8) 4 - min (min (dig p i - 32764) 8) 4 = min (max (dig p i) 32768 - min (dig p i) 32768) 4 -/ omega

theorem cell_origin : er_cell 140739635871744 = 728 := F.1.1

theorem pair_eq (p q) : er_pair (er_cell p) (er_cell q) =
    let g i := er_apart (min (dig p i - 32764) 8) (min (dig q i - 32764) 8); g 0 + 9 * g 1 + 81 * g 2 := by
  simp only [← (cell_spec F _).2]; /-> ⊢ er_pair (er_cell p) (er_cell q) = er_apart (nine (er_codeT (er_cell p)) 0) (nine (er_codeT (er_cell q)) 0) + 9 * er_apart (nine (er_codeT (er_cell p)) 1) (nine (er_codeT (er_cell q)) 1) + 81 * er_apart (nine (er_codeT (er_cell p)) 2) (nine (er_codeT (er_cell q)) 2) -/ rfl

theorem cell_inj (e : er_cell p = er_cell q) (h : er_pair (er_cell p) (er_cell p) = 0) : p = q := by
  have h : ∀ i, er_apart (min (dig p i - 32764) 8) (min (dig p i - 32764) 8) = 0 := by simpa [pair_eq F, forall3, and_assoc] using h
  rw [← dig_sum p, ← dig_sum q, show dig p = dig q from funext fun i => ?_]
  --> i : Fin 3  ⊢ dig p i = dig q i
  have a := (cell_spec F p).2 i
  --> a : nine (er_codeT (er_cell p)) i = min (dig p i - 32764) 8
  rw [e, (cell_spec F q).2] at a
  --> a : min (dig q i - 32764) 8 = min (dig p i - 32764) 8
  have := h i
  --> this : er_apart (min (dig p i - 32764) 8) (min (dig p i - 32764) 8) = 0
  simp [er_apart] at this; /-> this : tl_dist (min (dig p i - 32764) 8) (min (dig p i - 32764) 8) = 0 ∧ ¬min (dig p i - 32764) 8 % 8 = 0 ∧ tl_dist (min (dig p i - 32764) 8) (min (dig p i - 32764) 8) < 4 -/ omega

theorem cell_lt (h : p ≠ 140739635871744) : er_cell p < 728 :=
  lt_of_le_of_ne (Nat.le_of_lt_succ (cell_spec F p).1) fun e => h (cell_inj F ((cell_origin F).trans e.symm) (pair_eq F ..)).symm

theorem has_lift (j h) (hp : ∀ i, gap p i < 64) : Has j (j + 3) (er_lift · j h (er_codeT (er_cell p)) = p)
    (er_M0 h (gap p 0) (gap p 1) (gap p 2) / er_M3 h (min (gap p 0) 4) (min (gap p 1) 4) (min (gap p 2) 4)) := by
  refine ((has_axis j h 2 (min (gap p 1) 4) (min (gap p 2) 4) (hp 0)).and ((has_axis (j + 1) h 1 (min (gap p 2) 4) (gap p 0) (hp 1)).and
    (has_axis (j + 2) h 0 (gap p 0) (gap p 1) (hp 2)))).congr (fun d => ?_) ?_
  swap; /-> ⊢ … / … = ↑(er_M h 2 (min (gap p 1) 4) (min (gap p 2) 4) (gap p 0)) / ↑(er_M h (2 + 1) (min (gap p 0) 4) (min (gap p 1) 4) (min (gap p 2) 4)) * (↑(er_M h 1 (min (gap p 2) 4) (gap p 0) (gap p 1)) / ↑(er_M h (1 + 1) (min (gap p 1) 4) (min (gap p 2) 4) (gap p 0)) * (↑(er_M h 0 (gap p 0) (gap p 1) (gap p 2)) / ↑(er_M h (0 + 1) (min (gap p 2) 4) (gap p 0) (gap p 1)))) -/ · rw [div_mul_div_cancel₀' (by simp [(M_pos ..).ne']), div_mul_div_cancel₀' (by simp [(M_pos ..).ne'])]; /-> ⊢ … = … / ↑(er_M h (2 + 1) (min (gap p 0) 4) (min (gap p 1) 4) (min (gap p 2) 4)) -/ rfl
  --> d : Draw
  --> ⊢ er_lift d j h (er_codeT (er_cell p)) = p ↔ er_axis d j h 2 (min (gap p 0) 4) (min (gap p 1) 4) (min (gap p 2) 4) = gap p 0 ∧ er_axis d (j + 1) h 1 (min (gap p 1) 4) (min (gap p 2) 4) (gap p 0) = gap p 1 ∧ er_axis d (j + 2) h 0 (min (gap p 2) 4) (gap p 0) (gap p 1) = gap p 2
  let g (i b) := if nine (er_codeT (er_cell p)) i < 4 then 32768 - b else 32768 + b
  have e (i b) (hb : b ≤ 64) : g i b < 65536 ∧ dig p i < 65536 ∧ (b = gap p i ↔ g i b = dig p i) := by
    have := hp i
    --> this : gap p i < 64
    simp only [g, cell_spec F, gap, tl_dist] at this ⊢; /-> this : max (dig p i) 32768 - min (dig p i) 32768 < 64  ⊢ (if min (dig p i - 32764) 8 < 4 then 32768 - b else 32768 + b) < 65536 ∧ dig p i < 65536 ∧ (b = max (dig p i) 32768 - min (dig p i) 32768 ↔ (if min (dig p i - 32764) 8 < 4 then 32768 - b else 32768 + b) = dig p i) -/ split_ifs <;> omega
  have le (j l a b c) : er_axis d j h l (min a 4) b c ≤ 64 := by unfold er_axis; /-> ⊢ (if min a 4 < 4 then min a 4 else 64 - er_pA d j h l b c) ≤ 64 -/ split_ifs <;> omega
  have this (a b c) (ha : a ≤ 64) (hb : b ≤ 64) (hc : c ≤ 64) : g 0 a + 65536 * g 1 b + 4294967296 * g 2 c = p ↔ a = gap p 0 ∧ b = gap p 1 ∧ c = gap p 2 := by
    obtain ⟨_, _, a⟩ := e 0 a ha; obtain ⟨_, _, b⟩ := e 1 b hb; obtain ⟨_, _, c⟩ := e 2 c hc
    --> ha : a✝ ≤ 64;  hb : b✝ ≤ 64;  hc : c✝ ≤ 64;  left✝⁵ : g 0 a✝ < 65536;  left✝⁴ : dig p 0 < 65536
    --> a : a✝ = gap p 0 ↔ g 0 a✝ = dig p 0;  left✝³ : g 1 b✝ < 65536;  left✝² : dig p 1 < 65536
    --> b : b✝ = gap p 1 ↔ g 1 b✝ = dig p 1;  left✝¹ : g 2 c✝ < 65536;  left✝ : dig p 2 < 65536
    --> c : c✝ = gap p 2 ↔ g 2 c✝ = dig p 2
    --> ⊢ g 0 a✝ + 65536 * g 1 b✝ + 4294967296 * g 2 c✝ = p ↔ a✝ = gap p 0 ∧ b✝ = gap p 1 ∧ c✝ = gap p 2
    have := dig_sum p
    --> this : dig p 0 + 65536 * dig p 1 + 4294967296 * dig p 2 = p
    rw [a, b, c]; clear a b c; /-> a b c : ℕ;  ha : a ≤ 64;  hb : b ≤ 64;  hc : c ≤ 64;  left✝⁵ : g 0 a < 65536;  left✝³ : g 1 b < 65536;  left✝¹ : g 2 c < 65536  ⊢ g 0 a + 65536 * g 1 b + 4294967296 * g 2 c = p ↔ g 0 a = dig p 0 ∧ g 1 b = dig p 1 ∧ g 2 c = dig p 2 -/ omega
  have c := forall3.1 (cell_gap F p)
  --> c : tl_dist (nine (er_codeT (er_cell p)) 0) 4 = min (gap p 0) 4 ∧ tl_dist (nine (er_codeT (er_cell p)) 1) 4 = min (gap p 1) 4 ∧ tl_dist (nine (er_codeT (er_cell p)) 2) 4 = min (gap p 2) 4
  simp only [nine, Matrix.cons_val] at c
  --> c : tl_dist (er_codeT (er_cell p) % 9) 4 = min (gap p 0) 4 ∧ tl_dist (er_codeT (er_cell p) / 9 % 9) 4 = min (gap p 1) 4 ∧ tl_dist (er_codeT (er_cell p) / 81 % 9) 4 = min (gap p 2) 4
  simp only [er_lift, c]
  refine (this _ _ _ (le ..) (le ..) (le ..)).trans ?_
  simp +contextual

omit F in
theorem apart_spec (a b k) : let x := er_apart (min (a - k) 8) (min (b - k) 8)
    if x < 4 then min (tl_dist a b) 4 = x else x ≤ min (tl_dist a b) 4 + 4 := by
  have m {a b} (h : a ≤ b) : min (a - k) 8 ≤ min (b - k) 8 := by gcongr
  rcases le_total a b with h | h <;> have := m h <;> generalize e : min (a - k) 8 = x, f : min (b - k) 8 = y at this ⊢ <;>
    simp only [er_apart, tl_dist, max_eq_left, max_eq_right, min_eq_left, min_eq_right, h, this] <;> split_ifs <;> omega

theorem base_le (hy : Pos y) (hp : Pos p) (h0 : Pos p0) (hk : k < 13) :
    base (h / 8) k (rel y p) ≤ fac h (729 * k + er_cell (rel p p0) + 1) (er_cell (rel y p0)) := by
  unfold fac; generalize h / 8 = h
  --> ⊢ base h k (rel y p) ≤ if 729 * k + er_cell (rel p p0) + 1 = 0 then 1500 else er_prof (9478 * h + (729 * k + er_cell (rel p p0) + 1)) (er_cell (rel y p0))
  have this (c) (hc : c < 729) : (9478 * h + (729 * k + c + 1)) / 9478 = h ∧ (9478 * h + (729 * k + c + 1)) % 9478 - 1 = 729 * k + c ∧
    (729 * k + c) / 729 = k ∧ (729 * k + c) % 729 = c ∧ (h * 13 + k) / 13 = h ∧ (h * 13 + k) % 13 = k := by and_intros <;> omega
  simp only [fac, Nat.succ_ne_zero, if_false, er_prof, er_env, this _ (cell_spec F (rel p p0)).1]
  --> ⊢ base h k (rel y p) ≤ min (er_most1 h k (er_pair (er_cell (rel p p0)) (er_cell (rel y p0))) 125) 1500
  refine min_le_min_right _ (le_trans ?_ (le_most (fun t => er_may _ t * er_base h k t) (er_most1.eq_1 h k _) (x := clamp (rel y p)) (by unfold clamp; /-> ⊢ min (gap (rel y p) 0) 4 + 5 * min (gap (rel y p) 1) 4 + 25 * min (gap (rel y p) 2) 4 < 125 -/ omega)))
  --> ⊢ er_base h k (clamp (rel y p)) ≤ er_may … (clamp (rel y p)) * er_base h k (clamp (rel y p))
  have m (x t) (h : ∀ i, if nine x i < 4 then five t i = nine x i else nine x i ≤ five t i + 4) : er_may x t = 1 := if_pos (forall3.1 h)
  have a (g : Fin 3 → ℕ) (h : ∀ i, g i < 9) : ∀ i, nine (g 0 + 9 * g 1 + 81 * g 2) i = g i := by simp [forall3, nine] at h ⊢; /-> h : g 0 < 9 ∧ g 1 < 9 ∧ g 2 < 9  ⊢ (g 0 + 9 * g 1 + 81 * g 2) % 9 = g 0 ∧ (g 0 + 9 * g 1 + 81 * g 2) / 9 % 9 = g 1 ∧ (g 0 + 9 * g 1 + 81 * g 2) / 81 % 9 = g 2 -/ omega
  have b (p) : ∀ i, five (clamp p) i = min (gap p i) 4 := by simp [forall3, five_val, clamp]; /-> ⊢ (min (gap p 0) 4 + 5 * min (gap p 1) 4 + 25 * min (gap p 2) 4) % 5 = min (gap p 0) 4 ∧ (min (gap p 0) 4 + 5 * min (gap p 1) 4 + 25 * min (gap p 2) 4) / 5 % 5 = min (gap p 1) 4 ∧ (min (gap p 0) 4 + 5 * min (gap p 1) 4 + 25 * min (gap p 2) 4) / 25 % 5 = min (gap p 2) 4 -/ omega
  rw [m, one_mul]
  --> ⊢ ∀ (i : Fin 3), if nine … i < 4 then five (clamp (rel y p)) i = nine (er_pair (er_cell (rel p p0)) (er_cell (rel y p0))) i else nine (er_pair (er_cell (rel p p0)) (er_cell (rel y p0))) i ≤ five (clamp (rel y p)) i + 4
  intro i
  --> i : Fin 3
  rw [pair_eq F]
  extract_lets g
  --> g : Fin 3 → ℕ
  --> ⊢ if nine (g 0 + 9 * g 1 + 81 * g 2) i < 4 then five (clamp (rel y p)) i = nine (g 0 + 9 * g 1 + 81 * g 2) i else nine (g 0 + 9 * g 1 + 81 * g 2) i ≤ five (clamp (rel y p)) i + 4
  rw [a g fun i => by simp only [g, er_apart]; split_ifs <;> omega, b]
  --> ⊢ if g i < 4 then min (gap (rel y p) i) 4 = g i else g i ≤ min (gap (rel y p) i) 4 + 4
  have := hy i; have := hp i; have := h0 i
  --> this✝¹ : 8192 < dig y i ∧ dig y i < 24576;  this✝ : 8192 < dig p i ∧ dig p i < 24576
  --> this : 8192 < dig p0 i ∧ dig p0 i < 24576
  rw [show gap (rel y p) i = tl_dist (dig (rel p p0) i) (dig (rel y p0) i) by simp only [gap, dig_rel, hy, hp, h0, tl_dist]; /-> ⊢ max (dig y i + 32768 - dig p i) 32768 - min (dig y i + 32768 - dig p i) 32768 = max (dig p i + 32768 - dig p0 i) (dig y i + 32768 - dig p0 i) - min (dig p i + 32768 - dig p0 i) (dig y i + 32768 - dig p0 i) -/ omega]
  --> ⊢ if g i < 4 then min (tl_dist (dig (rel p p0) i) (dig (rel y p0) i)) 4 = g i else g i ≤ min (tl_dist (dig (rel p p0) i) (dig (rel y p0) i)) 4 + 4
  exact apart_spec ..

theorem kap_le (hh : h < hy_ns) (hp : er_inside p ≠ 0) : kap h p ≤ 1 ∧ kap h p ≤ base h 0 p / 1500 ∧ ∀ g, g = 1 ∨ g = 2 → kap h p ^ g * er_damp 3 p ≤ base h g p / 1500 := by
  obtain ⟨n, l⟩ := inside_iff.1 hp
  --> n : p ≠ 140739635871744;  l : ∀ (i : Fin 3), gap p i < 64
  have t : er_tight (er_M0 h (gap p 0) (gap p 1) (gap p 2)) h (clamp p) (er_gam p) = 1 := (F.2.1 _ (l 0) _ (l 1) _ (l 2) h hh).1
  have k := kap.eq_1 h p
  --> k : kap h p = ↑(er_M0 h (gap p 0) (gap p 1) (gap p 2)) / 2147483648
  generalize er_M0 h _ _ _ = m at t k
  --> m : ℕ;  t : er_tight m h (clamp p) (er_gam p) = 1;  k : kap h p = ↑m / 2147483648
  rw [er_tight, one_ne_zero.ite_eq_left_iff] at t
  --> t : m ≤ 2147483648 ∧ (clamp p = 0 ∨ 1500 * m ≤ 2147483648 * er_base h 0 (clamp p) ∧ er_link 1 (er_base h 0 (clamp p)) (er_gam p) ≤ er_base h 1 (clamp p) ∧ er_link 2 (er_base h 0 (clamp p)) (er_gam p) ≤ er_base h 2 (clamp p))
  obtain ⟨a, b | ⟨b, c⟩⟩ := t
  --> a : m ≤ 2147483648;  b : clamp p = 0
  · simp only [clamp, gap, tl_dist] at b; /-> b : min (max (dig p 0) 32768 - min (dig p 0) 32768) 4 + 5 * min (max (dig p 1) 32768 - min (dig p 1) 32768) 4 + 25 * min (max (dig p 2) 32768 - min (dig p 2) 32768) 4 = 0 -/ omo b n (dig_sum p)
  --> a : m ≤ 2147483648;  b : 1500 * m ≤ 2147483648 * er_base h 0 (clamp p)
  --> c : er_link 1 (er_base h 0 (clamp p)) (er_gam p) ≤ er_base h 1 (clamp p) ∧ er_link 2 (er_base h 0 (clamp p)) (er_gam p) ≤ er_base h 2 (clamp p)
  rify at a b
  --> a : ↑m ≤ 2147483648;  b : 1500 * ↑m ≤ 2147483648 * ↑(er_base h 0 (clamp p))
  replace a : kap h p ≤ 1 := by linarith only [a, k]
  replace b : kap h p ≤ er_base h 0 (clamp p) / 1500 := by linarith only [b, k]
  have e {x : ℝ} {k} (a : x ≤ 1) (b : x ≤ er_base h k (clamp p) / 1500) : x ≤ base h k p / 1500 := by rw [base, min_def]; /-> ⊢ x ≤ ↑(if er_base h k (clamp p) ≤ 1500 then er_base h k (clamp p) else 1500) / 1500 -/ split <;> simp [a, b]
  have := kap_pos h p; have := damp_pos 3 p
  --> this✝ : 0 < kap h p;  this : 0 < er_damp 3 p
  refine ⟨a, e a b, fun g hg => e (by grw [a, damp_le]; simp) ?_⟩
  --> g : ℕ;  hg : g = 1 ∨ g = 2  ⊢ kap h p ^ g * er_damp 3 p ≤ ↑(er_base h g (clamp p)) / 1500
  grw [b, le_down20]
  --> ⊢ (↑(er_base h 0 (clamp p)) / 1500) ^ g * (↑(er_down20 (3 * er_gam p)) / 1048576) ≤ ↑(er_base h g (clamp p)) / 1500
  obtain rfl | rfl := hg
  --> ⊢ (↑(er_base h 0 (clamp p)) / 1500) ^ 1 * … ≤ ↑(er_base h 1 (clamp p)) / 1500
  all_goals
    first | grw [← c.1] | grw [← c.2]
    grw [er_link, if_neg (by simp), ← le_ceil]; push_cast; linarith only

theorem has_pick (j) {e q1 q2 q3 q4} (he : e < 8) (hy : Pos y) (h0 : Pos p0) (hi : er_inside (rel y p0) ≠ 0)
    (H : ∀ x ∈ [(q1, p1), (q2, p2), (q3, p3), (q4, p4)], x.1 < 15 ∧ (x.1 ≠ 0 → Pos x.2) ∧ 0 < factor h x.1 y x.2)
    (hz : tot (8 * h + e) (rowAt q1 p1 p0) (rowAt q2 p2 p0) (rowAt q3 p3 p0) (rowAt q4 p4 p0) ≤ z) :
    let P := er_pickP y (8 * h + e) z p0 (rowAt q1 p1 p0) (rowAt q2 p2 p0) (rowAt q3 p3 p0) (rowAt q4 p4 p0)
    Has j (j + 4) (er_pick · j (8 * h + e) z p0 (rowAt q1 p1 p0) (rowAt q2 p2 p0) (rowAt q3 p3 p0) (rowAt q4 p4 p0) = y) P ∧
    er_damp e (rel y p0) * (kap h (rel y p0) * factor h q1 y p1 * factor h q2 y p2 * factor h q3 y p3 * factor h q4 y p4) ≤ P * (z / 121500000000000000) := by
  generalize hv : 8 * h + e = v at hz ⊢
  --> v : ℕ;  hv : 8 * h + e = v
  --> hz : tot v (rowAt q1 p1 p0) (rowAt q2 p2 p0) (rowAt q3 p3 p0) (rowAt q4 p4 p0) ≤ z
  --> ⊢ let P := er_pickP y v z p0 (rowAt q1 p1 p0) (rowAt q2 p2 p0) (rowAt q3 p3 p0) (rowAt q4 p4 p0); Has j (j + 4) (fun x => er_pick x j v z p0 (rowAt q1 p1 p0) (rowAt q2 p2 p0) (rowAt q3 p3 p0) (rowAt q4 p4 p0) = y) P ∧ …
  replace hv : v / 8 = h ∧ v % 8 = e := by omo hv he
  have f {q p} (m : (q, p) ∈ [(q1, p1), (q2, p2), (q3, p3), (q4, p4)]) : factor h q y p ≤ fac v (rowAt q p p0) (er_cell (rel y p0)) / 1500 := by
    obtain ⟨a, b, -⟩ := H (q, p) m
    --> a : (q, p).1 < 15;  b : (q, p).1 ≠ 0 → Pos (q, p).2
    unfold factor rowAt; split_ifs with e
    --> he : e✝ < 8;  hv : v / 8 = h ∧ v % 8 = e✝;  e : q = 0  ⊢ 1 ≤ ↑(fac v 0 (er_cell (rel y p0))) / 1500
    · simp [fac_zero]
    --> he : e✝ < 8;  hv : v / 8 = h ∧ v % 8 = e✝;  e : ¬q = 0
    --> ⊢ ↑(base h (q - 2) (rel y p)) / 1500 ≤ ↑(fac v (729 * (q - 2) + er_cell (rel p p0) + 1) (er_cell (rel y p0))) / 1500
    · gcongr; /-> ⊢ base h (q - 2) (rel y p) ≤ fac v (729 * (q - 2) + er_cell (rel p p0) + 1) (er_cell (rel y p0)) -/ exact hv.1 ▸ base_le F hy (b e) h0 (by omega)
  simp only [List.forall_mem_cons] at H
  --> H : (q1 < 15 ∧ (q1 ≠ 0 → Pos p1) ∧ 0 < factor h q1 y p1) ∧ (q2 < 15 ∧ (q2 ≠ 0 → Pos p2) ∧ 0 < factor h q2 y p2) ∧ (q3 < 15 ∧ (q3 ≠ 0 → Pos p3) ∧ 0 < factor h q3 y p3) ∧ (q4 < 15 ∧ (q4 ≠ 0 → Pos p4) ∧ 0 < factor h q4 y p4) ∧ ∀ x ∈ [], …
  obtain ⟨⟨-, -, _⟩, ⟨-, -, _⟩, ⟨-, -, _⟩, ⟨-, -, _⟩, -⟩ := H
  --> right✝³ : 0 < factor h q1 y p1;  right✝² : 0 < factor h q2 y p2;  right✝¹ : 0 < factor h q3 y p3
  --> right✝ : 0 < factor h q4 y p4
  obtain ⟨n, l⟩ := inside_iff.1 hi
  --> n : rel y p0 ≠ 140739635871744;  l : ∀ (i : Fin 3), gap (rel y p0) i < 64
  have L := has_lift F (j + 1) h l
  --> L : Has (j + 1) (j + 1 + 3) (fun x => er_lift x (j + 1) h (er_codeT (er_cell (rel y p0))) = rel y p0) (↑(er_M0 h (gap (rel y p0) 0) (gap (rel y p0) 1) (gap (rel y p0) 2)) / ↑(er_M3 h (min (gap (rel y p0) 0) 4) (min (gap (rel y p0) 1) 4) (min (gap (rel y p0) 2) 4)))
  have L0 := L.pos
  --> L0 : 0 < ↑(er_M0 h (gap (rel y p0) 0) (gap (rel y p0) 1) (gap (rel y p0) 2)) / ↑(er_M3 h (min (gap (rel y p0) 0) 4) (min (gap (rel y p0) 1) 4) (min (gap (rel y p0) 2) 4))
  generalize eP : (er_M0 h _ _ _ / _ : ℝ) = P at L L0
  --> P : ℝ
  --> eP : ↑(er_M0 h (gap (rel y p0) 0) (gap (rel y p0) 1) (gap (rel y p0) 2)) / ↑(er_M3 h (min (gap (rel y p0) 0) 4) (min (gap (rel y p0) 1) 4) (min (gap (rel y p0) 2) 4)) = P
  --> L : Has (j + 1) (j + 1 + 3) (fun x => er_lift x (j + 1) h (er_codeT (er_cell (rel y p0))) = rel y p0) P
  --> L0 : 0 < P
  have o : er_damp e (rel y p0) * kap h (rel y p0) ≤ er_own v (er_cell (rel y p0)) / 24000 * P := by
    have c := forall3.1 (cell_gap F (rel y p0))
    --> c : tl_dist (nine (er_codeT (er_cell (rel y p0))) 0) 4 = min (gap (rel y p0) 0) 4 ∧ tl_dist (nine (er_codeT (er_cell (rel y p0))) 1) 4 = min (gap (rel y p0) 1) 4 ∧ tl_dist (nine (er_codeT (er_cell (rel y p0))) 2) 4 = min (gap (rel y p0) 2) 4
    simp only [nine, Matrix.cons_val] at c
    --> c : tl_dist (er_codeT (er_cell (rel y p0)) % 9) 4 = min (gap (rel y p0) 0) 4 ∧ tl_dist (er_codeT (er_cell (rel y p0)) / 9 % 9) 4 = min (gap (rel y p0) 1) 4 ∧ tl_dist (er_codeT (er_cell (rel y p0)) / 81 % 9) 4 = min (gap (rel y p0) 2) 4
    simp only [er_own, c, (cell_lt F n).ne, if_false, ← eP, kap, hv]
    have : 0 < er_M3 h _ _ _ := M_pos h 3 (min (gap (rel y p0) 0) 4) (min (gap (rel y p0) 1) 4) (min (gap (rel y p0) 2) 4)
    --> this : 0 < er_M3 h (min (gap (rel y p0) 0) 4) (min (gap (rel y p0) 1) 4) (min (gap (rel y p0) 2) 4)
    --> ⊢ (long)
    generalize er_M3 h _ _ _ = m at this
    --> m : ℕ;  this : 0 < m
    --> ⊢ er_damp e (rel y p0) * (↑(er_M0 h (gap (rel y p0) 0) (gap (rel y p0) 1) (gap (rel y p0) 2)) / 2147483648) ≤ ↑(1500 * (m * er_down20 (e * er_gamT (min (gap (rel y p0) 0) 4) (min (gap (rel y p0) 1) 4) (min (gap (rel y p0) 2) 4))) / 140737488355328 + 1) / 24000 * (↑(er_M0 h (gap (rel y p0) 0) (gap (rel y p0) 1) (gap (rel y p0) 2)) / ↑m)
    grw [← le_ceil, le_down20, gam_eq]
    --> ⊢ ↑(er_down20 …) / 1048576 * (… / 2147483648) ≤ ↑(1500 * (m * er_down20 (e * er_gamT (min (gap (rel y p0) 0) 4) (min (gap (rel y p0) 1) 4) (min (gap (rel y p0) 2) 4)))) / ↑140737488355328 / 24000 * (↑(er_M0 h (gap (rel y p0) 0) (gap (rel y p0) 1) (gap (rel y p0) 2)) / ↑m)
    push_cast; /-> ⊢ … ≤ 1500 * (↑m * ↑(er_down20 …)) / 140737488355328 / 24000 * … -/ exact le_of_eq (by field_simp; /-> ⊢ … * … * 140737488355328 * 24000 = … * 1048576 * … * 2147483648 * 1500 -/ ring)
  have k : er_damp e (rel y p0) * (kap h (rel y p0) * factor h q1 y p1 * factor h q2 y p2 * factor h q3 y p3 * factor h q4 y p4) ≤
      er_wt v (rowAt q1 p1 p0) (rowAt q2 p2 p0) (rowAt q3 p3 p0) (rowAt q4 p4 p0) (er_cell (rel y p0)) * (P / 121500000000000000) := by
    simp only [← mul_assoc]
    --> ⊢ er_damp e (rel y p0) * kap h (rel y p0) * factor h q1 y p1 * factor h q2 y p2 * factor h q3 y p3 * factor h q4 y p4 ≤ …
    grw [o, f (by simp), f (by simp), f (by simp), f (by simp), wt_eq]
    push_cast; linarith only
  have := kap_pos h (rel y p0); have := damp_pos e (rel y p0)
  --> this✝ : 0 < kap h (rel y p0);  this : 0 < er_damp e (rel y p0)
  have S := has_seek j hz (cell_spec F (rel y p0)).1 (Nat.cast_pos.1 (pos_of_mul_pos_left (k.trans_lt' (by positivity)) (by positivity)))
  --> S : Has j (j + 1) (fun d => er_seek v (rowAt q1 p1 p0) (rowAt q2 p2 p0) (rowAt q3 p3 p0) (rowAt q4 p4 p0) (tl_rand d j z) = er_cell (rel y p0) + 1) (↑(er_wt v (rowAt q1 p1 p0) (rowAt q2 p2 p0) (rowAt q3 p3 p0) (rowAt q4 p4 p0) (er_cell (rel y p0))) / ↑z)
  have : (z : ℝ) ≠ 0 := (div_ne_zero_iff.1 S.pos.ne').2
  intro Q
  --> Q : ℝ  ⊢ Has j (j + 4) … Q ∧ … ≤ Q * (↑z / 121500000000000000)
  rw [show Q = er_wt v _ _ _ _ (er_cell (rel y p0)) / z * P from congrArg _ (hv.1 ▸ eP)]
  --> ⊢ Has j (j + 4) … (↑(er_wt v (rowAt q1 p1 p0) (rowAt q2 p2 p0) (rowAt q3 p3 p0) (rowAt q4 p4 p0) (er_cell (rel y p0))) / ↑z * P) ∧ … ≤ ↑(er_wt v (rowAt q1 p1 p0) (rowAt q2 p2 p0) (rowAt q3 p3 p0) (rowAt q4 p4 p0) (er_cell (rel y p0))) / ↑z * P * (↑z / 121500000000000000)
  refine ⟨(S.and L).congr fun d => ?_, k.trans_eq (by field_simp)⟩
  --> d : Draw
  --> ⊢ er_pick d j v z p0 (rowAt q1 p1 p0) (rowAt q2 p2 p0) (rowAt q3 p3 p0) (rowAt q4 p4 p0) = y ↔ er_seek v (rowAt q1 p1 p0) (rowAt q2 p2 p0) (rowAt q3 p3 p0) (rowAt q4 p4 p0) (tl_rand d j z) = er_cell (rel y p0) + 1 ∧ er_lift d (j + 1) h (er_codeT (er_cell (rel y p0))) = rel y p0
  have e (x) : p0 + x - 140739635871744 = y ↔ x = rel y p0 := by have := dig_sum y; have := hy 0; have := h0.le; unfold rel; /-> this✝¹ : dig y 0 + 65536 * dig y 1 + 4294967296 * dig y 2 = y;  this✝ : 8192 < dig y 0 ∧ dig y 0 < 24576;  this : p0 ≤ 140739635871744  ⊢ p0 + x - 140739635871744 = y ↔ x = 140739635871744 + y - p0 -/ omega
  simp only [pick_eq, hv, ite_eq_iff, e, show 0 ≠ y by rintro rfl; simpa [dig] using hy 0, and_false, or_false]
  --> ⊢ … = er_cell (er_lift d (j + 1) h (er_codeT (er_seek v (rowAt q1 p1 p0) (rowAt q2 p2 p0) (rowAt q3 p3 p0) (rowAt q4 p4 p0) (tl_rand d j z) - 1))) + 1 ∧ er_lift d (j + 1) h (er_codeT (er_seek v (rowAt q1 p1 p0) (rowAt q2 p2 p0) (rowAt q3 p3 p0) (rowAt q4 p4 p0) (tl_rand d j z) - 1)) = rel y p0 ↔ er_seek v (rowAt q1 p1 p0) (rowAt q2 p2 p0) (rowAt q3 p3 p0) (rowAt q4 p4 p0) (tl_rand d j z) = er_cell (rel y p0) + 1 ∧ …
  clear * -; grind

theorem flip_spec {g} (hg : g < 9) (r) : er_flip g (er_flip g r) = r ∧ (r < 9478 → er_flip g r < 9478) := by
  obtain _ | r := r
  --> ⊢ er_flip g (er_flip g 0) = 0 ∧ (0 < 9478 → er_flip g 0 < 9478)
  · simp [flip_zero]
  --> ⊢ er_flip g (er_flip g (r + 1)) = r + 1 ∧ (r + 1 < 9478 → er_flip g (r + 1) < 9478)
  have l := r.mod_lt (y := 729) (by simp)
  --> l : r % 729 < 729
  obtain ⟨a, b, -⟩ := F.2.2.1 _ l g hg
  --> a : er_flipT g (r % 729) < 729;  b : er_flipT g (er_flipT g (r % 729)) = r % 729
  rw [← r.div_add_mod 729, flip_row l, flip_row a, b]; /-> ⊢ 729 * (r / 729) + r % 729 + 1 = 729 * (r / 729) + r % 729 + 1 ∧ (729 * (r / 729) + r % 729 + 1 < 9478 → 729 * (r / 729) + er_flipT g (r % 729) + 1 < 9478) -/ omo a

theorem tot_flip {g} (hg : g < 9) (hh : h < 8 * hy_ns) (H : c1 < 9478 ∧ c2 < 9478 ∧ c3 < 9478 ∧ c4 < 9478) :
    tot h c1 c2 c3 c4 = tot h (er_flip g c1) (er_flip g c2) (er_flip g c3) (er_flip g c4) := by
  have s {i} (hi : i ∈ range 729) := F.2.2.1 i (mem_range.1 hi) g hg
  --> s : ∀ {i : ℕ}, i ∈ range 729 → er_flipT g i < 729 ∧ er_flipT g (er_flipT g i) = i ∧ er_flipT g 728 = 728 ∧ (er_pair (er_flipT g i) (er_flipT g i) ≠ 0 ∨ er_pair i i = 0) ∧ ∀ h < 8 * hy_ns, er_own h (er_flipT g i) = er_own h i
  refine sum_nbij' (er_flipT g) (er_flipT g) ?a ?a ?b ?b fun i hi => ?_
  --> ⊢ ∀ a ∈ range 729, er_flipT g a ∈ range 729
  · exact fun _ h => mem_range.2 (s h).1
  --> ⊢ ∀ a ∈ range 729, er_flipT g (er_flipT g a) = a
  · exact fun _ h => (s h).2.1
  --> i : ℕ;  hi : i ∈ range 729
  --> ⊢ er_wt h c1 c2 c3 c4 i = er_wt h (er_flip g c1) (er_flip g c2) (er_flip g c3) (er_flip g c4) (er_flipT g i)
  have this (r) (hr : r < 9478) : fac (h / 8 * 8) (er_flip g r) (er_flipT g i) = fac (h / 8 * 8) r i := by
    obtain _ | r := r
    --> hr : 0 < 9478  ⊢ fac (h / 8 * 8) (er_flip g 0) (er_flipT g i) = fac (h / 8 * 8) 0 i
    · simp [er_flip, fac]
    --> hr : r + 1 < 9478  ⊢ fac (h / 8 * 8) (er_flip g (r + 1)) (er_flipT g i) = fac (h / 8 * 8) (r + 1) i
    obtain ⟨x, y⟩ := F.2.2.2.2.1
    --> x : ∀ c < 729, ∀ g < 9, ∀ i < 729, er_sorted3 (er_pair (er_flipT g c) (er_flipT g i)) = er_sorted3 (er_pair c i)
    --> y : ∀ g < 13 * hy_ns, ∀ c < 729, ∀ i < 729, er_env g (er_sorted3 (er_pair c i)) = er_env g (er_pair c i)
    have l := r.mod_lt (y := 729) (by simp)
    --> l : r % 729 < 729
    have e {c i} (hc : c < 729) (hi : i < 729) : fac (h / 8 * 8) (729 * (r / 729) + c + 1) i = min (er_env (h / 8 * 13 + r / 729) (er_sorted3 (er_pair c i))) 1500 := by
      rw [y _ (by omo hh hr) c hc i hi, fac, if_neg (Nat.succ_ne_zero _), er_prof]
      --> ⊢ min (er_env ((9478 * (h / 8 * 8 / 8) + (729 * (r / 729) + c + 1)) / 9478 * 13 + ((9478 * (h / 8 * 8 / 8) + (729 * (r / 729) + c + 1)) % 9478 - 1) / 729) (er_pair (((9478 * (h / 8 * 8 / 8) + (729 * (r / 729) + c + 1)) % 9478 - 1) % 729) i)) 1500 = min (er_env (h / 8 * 13 + r / 729) (er_pair c i)) 1500
      have m : 729 * (r / 729) + c + 1 < 9478 := by omo hr hc
      rewrite [Nat.mul_add_mod, Nat.mul_add_div (by simp), Nat.mod_eq_of_lt m, Nat.div_eq_of_lt m, Nat.add_sub_cancel]
      --> ⊢ min (er_env ((h / 8 * 8 / 8 + 0) * 13 + (729 * (r / 729) + c) / 729) (er_pair ((729 * (r / 729) + c) % 729) i)) 1500 = …
      exact congrArg₂ (fun a b => min (er_env a (er_pair b i)) 1500) (by omo hr hc) (by omo hr hc)
    rw [er_flip, if_neg r.succ_ne_zero, Nat.add_sub_cancel, e (s (mem_range.2 l)).1 (s hi).1, x _ l g hg i (mem_range.1 hi), ← e l (mem_range.1 hi), Nat.div_add_mod]
  simp only [show fac (h / 8 * 8) = fac h by unfold fac; rw [Nat.mul_div_cancel _ (Nat.succ_pos 7)]] at this
  --> this : ∀ r < 9478, fac h (er_flip g r) (er_flipT g i) = fac h r i
  simp only [wt_eq, this, H, (s hi).2.2.2.2 h hh]

theorem Rows.flip {d R g} (H : Rows d R) (hg : g < 9) : Rows d (er_flip g <| R ·) := by
  refine ⟨by simp [H.1, er_flip, (F.2.2.1 0 (by simp) g hg).2.2.1], fun i hi => (H.2 i hi).imp (flip_spec F hg _).2 fun ⟨c, l, e, n⟩ => ?_⟩
  --> i : ℕ;  hi : i < 4
  --> x✝ : ∃ c < if d i < 2 then 1 else 729, er_cand (d i) (R i) c = R (i + 1) ∧ (d i = 2 → er_pair c c = 0 → ∀ j < i + 1, R (i + 1) ≠ R j)
  --> c : ℕ;  l : c < if d i < 2 then 1 else 729;  e : er_cand (d i) (R i) c = R (i + 1)
  --> n : d i = 2 → er_pair c c = 0 → ∀ j < i + 1, R (i + 1) ≠ R j
  --> ⊢ ∃ c < if d i < 2 then 1 else 729, er_cand (d i) ((fun x => er_flip g (R x)) i) c = (fun x => er_flip g (R x)) (i + 1) ∧ (d i = 2 → er_pair c c = 0 → ∀ j < i + 1, (fun x => er_flip g (R x)) (i + 1) ≠ (fun x => er_flip g (R x)) j)
  split_ifs at l ⊢ with k
  --> k : d i < 2;  l : c < 1
  --> ⊢ ∃ c < 1, er_cand (d i) ((fun x => er_flip g (R x)) i) c = (fun x => er_flip g (R x)) (i + 1) ∧ (d i = 2 → er_pair c c = 0 → ∀ j < i + 1, (fun x => er_flip g (R x)) (i + 1) ≠ (fun x => er_flip g (R x)) j)
  · exact ⟨c, l, by interval_cases d i <;> simp [← e, er_cand, flip_zero], by omo k⟩
  --> k : ¬d i < 2;  l : c < 729  ⊢ ∃ c < 729, …
  obtain ⟨a, -, -, b, -⟩ := F.2.2.1 _ l g hg
  --> a : er_flipT g c < 729;  b : er_pair (er_flipT g c) (er_flipT g c) ≠ 0 ∨ er_pair c c = 0
  exact ⟨_, a, by simp [← e, er_cand, show d i ≠ 0 ∧ d i ≠ 1 by omo k, flip_row l],
    fun x y j hj => (Function.Involutive.injective fun r => (flip_spec F hg r).1).ne (n x (b.neg_resolve_left y) j hj)⟩

attribute [local irreducible] er_wt er_cell er_pair rel fac tot er_flip

theorem Rows.le {d R} (H : Rows d R) (hh : h < 8 * hy_ns) (e : q % 3 = d 0 ∧ q / 3 % 3 = d 1 ∧ q / 9 % 3 = d 2 ∧ q / 27 = d 3) :
    tot h (R 1) (R 2) (R 3) (R 4) ≤ er_X h q := by
  induction m : 9000000000000000 - (R 4 + 9478 * (R 3 + 9478 * (R 2 + 9478 * R 1))) using Nat.strong_induction_on generalizing R with | _ n ih =>
  --> n : ℕ
  --> ih : ∀ m < n, ∀ {R : ℕ → ℕ}, Rows d R → 9000000000000000 - (R 4 + 9478 * (R 3 + 9478 * (R 2 + 9478 * R 1))) = m → tot h (R 1) (R 2) (R 3) (R 4) ≤ er_X h q
  --> m : 9000000000000000 - (R 4 + 9478 * (R 3 + 9478 * (R 2 + 9478 * R 1))) = n
  have lt {R} (H : Rows d R) : R 1 < 9478 ∧ R 2 < 9478 ∧ R 3 < 9478 ∧ R 4 < 9478 := by and_intros <;> exact (H.2 _ (by simp)).1
  by_cases! W : er_worse 9 0 0 0 (R 1) ≠ 0 ∨ er_worse 9 (R 1) 0 0 (R 2) ≠ 0 ∨ er_worse 9 (R 1) (R 2) 0 (R 3) ≠ 0 ∨ er_worse 9 (R 1) (R 2) (R 3) (R 4) ≠ 0
  --> W : er_worse 9 0 0 0 (R 1) ≠ 0 ∨ er_worse 9 (R 1) 0 0 (R 2) ≠ 0 ∨ er_worse 9 (R 1) (R 2) 0 (R 3) ≠ 0 ∨ er_worse 9 (R 1) (R 2) (R 3) (R 4) ≠ 0
  · obtain W | W | W | W := W <;> obtain ⟨g, hg, W⟩ := worse_spec W <;> rw [tot_flip F hg hh (lt H)] <;>
      exact ih _ (by omo m W (lt H) (lt (H.flip F hg))) (H.flip F hg) rfl
  --> W : er_worse 9 0 0 0 (R 1) = 0 ∧ er_worse 9 (R 1) 0 0 (R 2) = 0 ∧ er_worse 9 (R 1) (R 2) 0 (R 3) = 0 ∧ er_worse 9 (R 1) (R 2) (R 3) (R 4) = 0
  clear ih m lt
  have step (i) (hi : i < 4) (f : ℕ → ℕ → ℕ) (P : ℕ → Prop) [DecidablePred P] (g : ℕ → ℕ → ℕ → ℕ) (t c1 c2 c3) {a z}
      (e : ∀ c z, f c z = let x := er_cand (d i) (R i) (c - 1)
        let u := if d i = 2 ∧ P x ∧ er_pair (c - 1) (c - 1) = 0 ∨ er_worse 9 c1 c2 c3 x ≠ 0 then 0 else er_refine 729 h c1 c2 c3 x t z
        if c = 0 then z else f (c - 1) (if u ≤ z then z else max z (g u x z)))
      (W : er_worse 9 c1 c2 c3 (R (i + 1)) = 0) (hP : ∀ x, P x → ∃ j < i + 1, x = R j) (ht : tot h c1 c2 c3 0 ≤ t) (ha : a ≤ tot h c1 c2 c3 (R (i + 1)))
      (hg : ∀ u z, tot h c1 c2 c3 (R (i + 1)) ≤ u → a ≤ g u (R (i + 1)) z) : a ≤ f (if d i < 2 then 1 else 729) z := by
    obtain ⟨-, c, hc, x, n⟩ := H.2 i hi
    --> c : ℕ;  hc : c < if d i < 2 then 1 else 729;  x : er_cand (d i) (R i) c = R (i + 1)
    --> n : d i = 2 → er_pair c c = 0 → ∀ j < i + 1, R (i + 1) ≠ R j
    refine branch f (fun c z => if d i = 2 ∧ P (er_cand (d i) (R i) c) ∧ er_pair c c = 0 ∨ er_worse 9 c1 c2 c3 (er_cand (d i) (R i) c) ≠ 0 then 0 else er_refine 729 h c1 c2 c3 (er_cand (d i) (R i) c) t z)
      (fun c u => g u (er_cand (d i) (R i) c)) e hc fun z => ?_
    --> ⊢ (a ≤ if d i = 2 ∧ P (er_cand (d i) (R i) c) ∧ er_pair c c = 0 ∨ er_worse 9 c1 c2 c3 (er_cand (d i) (R i) c) ≠ 0 then 0 else er_refine 729 h c1 c2 c3 (er_cand (d i) (R i) c) t z) ∧ a ≤ g (if d i = 2 ∧ P (er_cand (d i) (R i) c) ∧ er_pair c c = 0 ∨ er_worse 9 c1 c2 c3 (er_cand (d i) (R i) c) ≠ 0 then 0 else er_refine 729 h c1 c2 c3 (er_cand (d i) (R i) c) t z) (er_cand (d i) (R i) c) z
    rw [x, if_neg (not_or_intro (fun ⟨a, b, c⟩ => (hP _ b).elim fun j k => n a c j k.1 k.2) (not_not.2 W))]
    --> ⊢ a ≤ er_refine 729 h c1 c2 c3 (R (i + 1)) t z ∧ a ≤ g (er_refine 729 h c1 c2 c3 (R (i + 1)) t z) (R (i + 1)) z
    exact ⟨ha.trans (refine_le ht ..), hg _ _ (refine_le ht ..)⟩
  have s1 (a) := @tot_last a h
  --> s1 : ∀ (a : ℕ), tot h 0 0 0 a = tot h a 0 0 0
  have s2 (a b) : tot h a 0 0 b = tot h a b 0 0 := by simp only [tot, wt_eq, mul_right_comm]
  have s3 (a b c) : tot h a b 0 c = tot h a b c 0 := by simp only [tot, wt_eq, mul_right_comm]
  rw [er_X, e.1]
  --> ⊢ tot h (R 1) (R 2) (R 3) (R 4) ≤ er_best1 (if d 0 < 2 then 1 else 729) h q (er_both h 0) (if d 0 = 0 ∧ 0 < q / 3 % 3 ∧ q / 3 % 3 < 3 ∨ q / 3 % 3 = 0 ∧ 0 < q / 9 % 3 ∧ q / 9 % 3 < 3 ∨ q / 9 % 3 = 0 ∧ 0 < q / 27 ∧ q / 27 < 3 ∨ 80 < q ∧ (q < 135 ∨ h % 8 ≠ 0) then er_both h 0 else 121500000000000000)
  refine step 0 (by simp) (er_best1 · h q _) (· = 729) (er_best2 _ h q) _ 0 0 0 (fun _ _ => by rw [er_best1, e.1, e.2.1, H.1]) W.1 ?_
    (both_eq (h := h) (c := 0)).ge (s1 _ ▸ ?_) fun t z ht => ?_
  rotate_left 2
  --> t z : ℕ;  ht : tot h 0 0 0 (R (0 + 1)) ≤ t
  --> ⊢ tot h (R 1) (R 2) (R 3) (R 4) ≤ er_best2 (if d 1 < 2 then 1 else 729) h q t (R (0 + 1)) z
  refine step 1 (by simp) (er_best2 · h q t (R 1)) (fun x => x = 729 ∨ x = R 1) (er_best3 _ h q · (R 1)) t (R 1) 0 0
    (fun _ _ => by rw [er_best2, e.2.1, e.2.2.1]) W.2.1 ?_ (s1 _ ▸ ht) (s2 .. ▸ ?_) fun t z ht => ?_
  rotate_left 2
  --> ht✝ : tot h 0 0 0 (R (0 + 1)) ≤ t✝;  ht : tot h (R 1) 0 0 (R (1 + 1)) ≤ t
  --> ⊢ tot h (R 1) (R 2) (R 3) (R 4) ≤ er_best3 (if d 2 < 2 then 1 else 729) h q t (R 1) (R (1 + 1)) z
  refine step 2 (by simp) (er_best3 · h q t (R 1) (R 2)) (fun x => x = 729 ∨ x = R 1 ∨ x = R 2) (er_best4 _ h q · (R 1) (R 2)) t (R 1) (R 2) 0
    (fun _ _ => by rw [er_best3, e.2.2.1, e.2.2.2]) W.2.2.1 ?_ (s2 .. ▸ ht) (s3 .. ▸ ?_) fun t z ht => ?_
  rotate_left 2
  --> ht✝¹ : tot h 0 0 0 (R (0 + 1)) ≤ t✝¹;  ht✝ : tot h (R 1) 0 0 (R (1 + 1)) ≤ t✝
  --> ht : tot h (R 1) (R 2) 0 (R (2 + 1)) ≤ t
  --> ⊢ tot h (R 1) (R 2) (R 3) (R 4) ≤ er_best4 (if d 3 < 2 then 1 else 729) h q t (R 1) (R 2) (R (2 + 1)) z
  refine step 3 (by simp) (er_best4 · h q t (R 1) (R 2) (R 3)) (fun x => x = 729 ∨ x = R 1 ∨ x = R 2 ∨ x = R 3) (fun u _ _ => u) t (R 1) (R 2) (R 3)
    (fun _ _ => by rw [er_best4, e.2.2.2]) W.2.2.2 ?_ (s3 .. ▸ ht) le_rfl fun _ _ => id
  --> ⊢ ∀ (x : ℕ), x = 729 ∨ x = R 1 ∨ x = R 2 ∨ x = R 3 → ∃ j < 3 + 1, x = R j
  all_goals first | (intro x; simp only [Nat.exists_lt_succ_right, H.1]; clear * -; grind only) | (simp only [tot, wt_eq]; gcongr <;> rw [fac_zero] <;> apply fac_le)

theorem tot_le {v : ℕ → ℕ} (hh : h < 8 * hy_ns) (d : ℕ → ℕ) (e : q % 3 = d 0 ∧ q / 3 % 3 = d 1 ∧ q / 9 % 3 = d 2 ∧ q / 27 = d 3) (hq : q / 27 < 15) (h0 : Pos (v 0))
    (h1 : ∀ i < 4, d i = 1 → v (i + 1) = v i ∧ d (i - 1) ≠ 0) (h2 : ∀ i < 4, d i = 2 → ∀ j ≤ i, v (i + 1) ≠ v j) :
    tot h (rowAt (d 0) (v 1) (v 0)) (rowAt (d 1) (v 2) (v 0)) (rowAt (d 2) (v 3) (v 0)) (rowAt (d 3) (v 4) (v 0)) ≤ er_X h q := by
  let R (i) := if i = 0 then 729 else rowAt (d (i - 1)) (v i) (v 0)
  have r (i) (hi : i < 4) : R i = er_cell (rel (v i) (v 0)) + 1 ∨ R i = 0 ∧ d (i - 1) = 0 := by
    have : d (i - 1) - 2 = 0 := by interval_cases i <;> simp <;> omega
    simp only [R, rowAt, this]; split_ifs with a b
    --> a : i = 0  ⊢ 729 = er_cell (rel (v i) (v 0)) + 1 ∨ False ∧ d (i - 1) = 0
    exacts [by simp [a, rel_self, cell_origin F], by simp [b], by simp]
  refine Rows.le F (R := R) ⟨rfl, fun i hi => ?_⟩ hh e
  --> i : ℕ;  hi : i < 4
  --> ⊢ R (i + 1) < 9478 ∧ ∃ c < if d i < 2 then 1 else 729, er_cand (d i) (R i) c = R (i + 1) ∧ (d i = 2 → er_pair c c = 0 → ∀ j < i + 1, R (i + 1) ≠ R j)
  rw [show R (i + 1) = rowAt (d i) _ _ from rfl]
  --> ⊢ rowAt (d i) (v (i + 1)) (v 0) < 9478 ∧ ∃ c < if d i < 2 then 1 else 729, er_cand (d i) (R i) c = rowAt (d i) (v (i + 1)) (v 0) ∧ (d i = 2 → er_pair c c = 0 → ∀ j < i + 1, rowAt (d i) (v (i + 1)) (v 0) ≠ R j)
  clear_value R
  have c := (cell_spec F (rel (v (i + 1)) (v 0))).1
  --> c : er_cell (rel (v (i + 1)) (v 0)) < 729
  replace hq : d i < 15 := by interval_cases i <;> omo e hq
  refine ⟨by unfold rowAt; split <;> omo c hq, ?_⟩
  --> ⊢ ∃ c < if d i < 2 then 1 else 729, er_cand (d i) (R i) c = rowAt (d i) (v (i + 1)) (v 0) ∧ (d i = 2 → er_pair c c = 0 → ∀ j < i + 1, rowAt (d i) (v (i + 1)) (v 0) ≠ R j)
  clear e; split_ifs with l
  --> l : d i < 2
  --> ⊢ ∃ c < 1, er_cand (d i) (R i) c = rowAt (d i) (v (i + 1)) (v 0) ∧ (d i = 2 → er_pair c c = 0 → ∀ j < i + 1, rowAt (d i) (v (i + 1)) (v 0) ≠ R j)
  · have := r i hi; have := h1 i hi
    --> this✝ : R i = er_cell (rel (v i) (v 0)) + 1 ∨ R i = 0 ∧ d (i - 1) = 0
    --> this : d i = 1 → v (i + 1) = v i ∧ d (i - 1) ≠ 0
    exact ⟨0, one_pos, by grind only [er_cand, rowAt], by omega⟩
  --> l : ¬d i < 2  ⊢ ∃ c < 729, …
  refine ⟨_, c, by grind only [er_cand, rowAt], fun a c j hj b => ?_⟩
  --> a : d i = 2;  c : er_pair (er_cell (rel (v (i + 1)) (v 0))) (er_cell (rel (v (i + 1)) (v 0))) = 0
  --> j : ℕ;  hj : j < i + 1;  b : rowAt (d i) (v (i + 1)) (v 0) = R j  ⊢ False
  obtain r | r := r j (by omega) <;> simp [rowAt, a, r] at b
  --> r : R j = er_cell (rel (v j) (v 0)) + 1
  --> b : er_cell (rel (v (i + 1)) (v 0)) = er_cell (rel (v j) (v 0))
  have := cell_inj F b c; have := h2 i hi a j (by omega); have := h0.le
  --> this✝¹ : rel (v (i + 1)) (v 0) = rel (v j) (v 0);  this✝ : v (i + 1) ≠ v j
  --> this : v 0 ≤ 140739635871744
  unfold rel at *; omega

end
end Hub.Ear
end

section -- Hub.Tail.Word
/-! Multisets of ages in unary. -/

namespace Hub.Tail
noncomputable section
open Finset Numerics

variable {α R : Type} [CommSemiring R] {w b r s i n : ℕ}

theorem binT_eq : tl_binT n b = n.choose b := by
  induction n generalizing b <;> cases b <;> rw [tl_binT] <;> simp [Nat.choose_succ_succ, *]

theorem pop_eq : tl_pop w = tl_pop0 w := ite_self _
theorem ones_eq : tl_ones w = tl_ones0 w := ite_self _
theorem nth_eq : tl_nth i w = tl_nth0 i w := ite_self _
theorem split_eq : tl_split b r w s = tl_split0 b r w s := ite_self _
theorem merge_eq : tl_merge b w = tl_merge0 b w := ite_self _

@[scoped simp] theorem pop_zero : tl_pop 0 = 0 := by rw [pop_eq, tl_pop0]; /-> ⊢ (if 0 = 0 then 0 else tl_pop0 (0 / 2) + 0 % 2) = 0 -/ rfl
@[scoped simp] theorem pop_even : tl_pop (2 * w) = tl_pop w := by rw [pop_eq, tl_pop0]; /-> ⊢ (if 2 * w = 0 then 0 else tl_pop0 (2 * w / 2) + 2 * w % 2) = tl_pop w -/ simp +contextual [← pop_eq]
@[scoped simp] theorem pop_odd : tl_pop (2 * w + 1) = tl_pop w + 1 := by rw [pop_eq, tl_pop0]; /-> ⊢ (if 2 * w + 1 = 0 then 0 else tl_pop0 ((2 * w + 1) / 2) + (2 * w + 1) % 2) = tl_pop w + 1 -/ simp [← pop_eq, Nat.mul_add_div]
@[scoped simp] theorem ones_even : tl_ones (2 * w) = 0 := by rw [ones_eq, tl_ones0]; /-> ⊢ (if 2 * w % 2 = 0 then 0 else tl_ones0 (2 * w / 2) + 1) = 0 -/ simp
@[scoped simp] theorem ones_zero : tl_ones 0 = 0 := ones_even (w := 0)
@[scoped simp] theorem ones_odd : tl_ones (2 * w + 1) = tl_ones w + 1 := by rw [ones_eq, tl_ones0]; /-> ⊢ (if (2 * w + 1) % 2 = 0 then 0 else tl_ones0 ((2 * w + 1) / 2) + 1) = tl_ones w + 1 -/ simp [← ones_eq, Nat.mul_add_div]
@[scoped simp] theorem split_none : tl_split 0 r w s = if s = 0 then w else 0 := by rw [split_eq, tl_split0]; /-> ⊢ (if 0 = 0 ∨ w = 0 then if s = 0 then w else 0 else if w % 2 = 0 then 2 * tl_split0 0 r (w / 2) s else if r < tl_binT (tl_pop (w / 2)) (0 - 1) then (1 + s) * tl_split0 (0 - 1) r (w / 2) s + s else (2 - s) * tl_split0 0 (r - tl_binT (tl_pop (w / 2)) (0 - 1)) (w / 2) s + (1 - s)) = if s = 0 then w else 0 -/ simp
@[scoped simp] theorem split_zero : tl_split b r 0 s = 0 := by rw [split_eq, tl_split0]; /-> ⊢ (if b = 0 ∨ 0 = 0 then if s = 0 then 0 else 0 else if 0 % 2 = 0 then 2 * tl_split0 b r (0 / 2) s else if r < tl_binT (tl_pop (0 / 2)) (b - 1) then (1 + s) * tl_split0 (b - 1) r (0 / 2) s + s else (2 - s) * tl_split0 b (r - tl_binT (tl_pop (0 / 2)) (b - 1)) (0 / 2) s + (1 - s)) = 0 -/ simp
@[scoped simp] theorem split_even : tl_split b r (2 * w) s = 2 * tl_split b r w s := by
  rw [split_eq, tl_split0]; /-> ⊢ (if b = 0 ∨ 2 * w = 0 then if s = 0 then 2 * w else 0 else if 2 * w % 2 = 0 then 2 * tl_split0 b r (2 * w / 2) s else if r < tl_binT (tl_pop (2 * w / 2)) (b - 1) then (1 + s) * tl_split0 (b - 1) r (2 * w / 2) s + s else (2 - s) * tl_split0 b (r - tl_binT (tl_pop (2 * w / 2)) (b - 1)) (2 * w / 2) s + (1 - s)) = 2 * tl_split b r w s -/ simp +contextual [← split_eq, or_imp]
@[scoped simp] theorem split_odd : tl_split (b + 1) r (2 * w + 1) s =
    if r < (tl_pop w).choose b then (1 + s) * tl_split b r w s + s else (2 - s) * tl_split (b + 1) (r - (tl_pop w).choose b) w s + (1 - s) := by
  rw [split_eq, tl_split0]; /-> ⊢ (if b + 1 = 0 ∨ 2 * w + 1 = 0 then if s = 0 then 2 * w + 1 else 0 else if (2 * w + 1) % 2 = 0 then 2 * tl_split0 (b + 1) r ((2 * w + 1) / 2) s else if r < tl_binT (tl_pop ((2 * w + 1) / 2)) (b + 1 - 1) then (1 + s) * tl_split0 (b + 1 - 1) r ((2 * w + 1) / 2) s + s else (2 - s) * tl_split0 (b + 1) (r - tl_binT (tl_pop ((2 * w + 1) / 2)) (b + 1 - 1)) ((2 * w + 1) / 2) s + (1 - s)) = … -/ simp [← split_eq, Nat.mul_add_div, binT_eq]

theorem nth_even (h : i < tl_pop w) : tl_nth i (2 * w) = tl_nth i w + 1 := by
  rw [nth_eq, tl_nth0]; simp [← nth_eq]; rintro rfl; /-> h : i < tl_pop 0  ⊢ False -/ simp at h

theorem nth_odd : tl_nth i (2 * w + 1) = if i = 0 then 0 else tl_nth (i - 1) w := by rw [nth_eq, tl_nth0]; /-> ⊢ (if 2 * w + 1 = 0 then 0 else if (2 * w + 1) % 2 = 0 then tl_nth0 i ((2 * w + 1) / 2) + 1 else if i = 0 then 0 else tl_nth0 (i - 1) ((2 * w + 1) / 2)) = … -/ simp [← nth_eq, Nat.mul_add_div]

def items (g : ℕ → α) (w : ℕ) : List α := (List.range (tl_pop w)).map fun i => g (tl_nth i w)

variable {g : ℕ → α}

@[scoped simp] theorem items_zero : items g 0 = [] := by simp [items]
@[scoped simp] theorem items_even : items g (2 * w) = items (fun a => g (a + 1)) w := by simp +contextual [items, nth_even]
@[scoped simp] theorem items_odd : items g (2 * w + 1) = g 0 :: items g w := by simp [items, nth_odd, List.range_succ_eq_map]
@[scoped simp] theorem length_items : (items g w).length = tl_pop w := by simp [items]

theorem map_items {β} (h : α → β) : (items g w).map h = items (fun a => h (g a)) w := by simp [items]

theorem ones_count : tl_ones w = (items (· == 0) w).count true := by
  induction w using Nat.evenOddRec <;> simp [*]
  --> a✝ : tl_ones n✝ = List.count true (items (fun x => x == 0) n✝)
  --> ⊢ 0 = List.count true (items (fun a => false) n✝)
  simp [items, List.count_replicate]

theorem ones_le (w) : tl_ones w ≤ tl_pop w := by grw [ones_count, List.count_le_length, length_items]

theorem nth_zero (h : i < tl_pop w) : tl_nth i w = 0 ↔ i < tl_ones w := by
  induction w using Nat.evenOddRec generalizing i <;> cases i <;> simp_all [nth_even, nth_odd]

theorem items_fresh (h : tl_ones w = tl_pop w) : items g w = .replicate (tl_pop w) (g 0) := by
  simp +contextual [List.eq_replicate_iff, items, (nth_zero _).2, h]

theorem split_add (g : ℕ → α) (b r w) : (items g (tl_split b r w 1) + items g (tl_split b r w 0) : Multiset α) = items g w := by
  rw [Multiset.coe_add, Multiset.coe_eq_coe]
  --> ⊢ (items g (tl_split b r w 1) ++ items g (tl_split b r w 0)).Perm (items g w)
  induction w using Nat.evenOddRec generalizing b r g <;> cases b <;> simp [*]
  --> a✝ : ∀ (g : ℕ → α) (b r : ℕ), (items g (tl_split b r n✝¹ 1) ++ items g (tl_split b r n✝¹ 0)).Perm (items g n✝¹)
  --> ⊢ (items g (if r < (tl_pop n✝¹).choose n✝ then 2 * tl_split n✝ r n✝¹ 1 + 1 else tl_split (n✝ + 1) (r - (tl_pop n✝¹).choose n✝) n✝¹ 1) ++ items g (if r < (tl_pop n✝¹).choose n✝ then tl_split n✝ r n✝¹ 0 else 2 * tl_split (n✝ + 1) (r - (tl_pop n✝¹).choose n✝) n✝¹ 0 + 1)).Perm (g 0 :: items g n✝¹)
  split_ifs <;> simp [List.perm_middle.congr_left, *]

theorem pop_split (h : r < (tl_pop w).choose b) : tl_pop (tl_split b r w 1) = b := by
  induction w using Nat.evenOddRec generalizing b r <;> cases b <;> simp_all [Nat.choose_succ_succ]
  --> a✝ : ∀ {b r : ℕ}, r < (tl_pop n✝¹).choose b → tl_pop (tl_split b r n✝¹ 1) = b
  --> h : r < (tl_pop n✝¹).choose n✝ + (tl_pop n✝¹).choose (n✝ + 1)
  --> ⊢ tl_pop (if r < (tl_pop n✝¹).choose n✝ then 2 * tl_split n✝ r n✝¹ 1 + 1 else tl_split (n✝ + 1) (r - (tl_pop n✝¹).choose n✝) n✝¹ 1) = n✝ + 1
  grind [pop_odd]

theorem ones_split (h : b ≤ tl_ones w) : tl_ones (tl_split b 0 w 1) = b := by
  induction w using Nat.evenOddRec generalizing b <;> cases b <;> simp_all
  --> a✝ : ∀ {b : ℕ}, b ≤ tl_ones n✝¹ → tl_ones (tl_split b 0 n✝¹ 1) = b;  h : n✝ ≤ tl_ones n✝¹
  --> ⊢ tl_ones (if 0 < (tl_pop n✝¹).choose n✝ then 2 * tl_split n✝ 0 n✝¹ 1 + 1 else tl_split (n✝ + 1) 0 n✝¹ 1) = n✝ + 1
  simp [Nat.choose_pos (h.trans (ones_le _)), *]

theorem count_fresh : (∑ r ∈ range ((tl_pop w).choose b), if tl_ones (tl_split b r w 1) = b then 1 else 0) = (tl_ones w).choose b := by
  induction w using Nat.evenOddRec generalizing b <;> cases b <;> simp [-sum_boole, Nat.choose_succ_succ, sum_range_add, *]
  --> a✝ : ∀ {b : ℕ}, (∑ r ∈ range ((tl_pop n✝¹).choose b), if tl_ones (tl_split b r n✝¹ 1) = b then 1 else 0) = (tl_ones n✝¹).choose b
  --> ⊢ (∑ x ∈ range ((tl_pop n✝¹).choose n✝), if tl_ones (if x < (tl_pop n✝¹).choose n✝ then 2 * tl_split n✝ x n✝¹ 1 + 1 else tl_split (n✝ + 1) (x - (tl_pop n✝¹).choose n✝) n✝¹ 1) = n✝ + 1 then 1 else 0) = (tl_ones n✝¹).choose n✝
  rename_i w ih b
  --> ih : ∀ {b : ℕ}, (∑ r ∈ range ((tl_pop w).choose b), if tl_ones (tl_split b r w 1) = b then 1 else 0) = (tl_ones w).choose b
  --> ⊢ (∑ x ∈ range ((tl_pop w).choose b), if tl_ones (if x < (tl_pop w).choose b then 2 * tl_split b x w 1 + 1 else tl_split (b + 1) (x - (tl_pop w).choose b) w 1) = b + 1 then 1 else 0) = (tl_ones w).choose b
  exact (sum_congr rfl (by simp +contextual)).trans ih

theorem items_merge (g : ℕ → α) (x y) : (items g (tl_merge x y) : Multiset α) = items g x + items g y := by
  have e (g : ℕ → α) (w) : items g w = if w % 2 = 1 then g 0 :: items g (w / 2) else items (fun a => g (a + 1)) (w / 2) := by
    induction w using Nat.evenOddRec <;> simp [Nat.mul_add_div]
  rw [Multiset.coe_add, Multiset.coe_eq_coe, merge_eq]
  --> ⊢ (items g (tl_merge0 x y)).Perm (items g x ++ items g y)
  fun_induction tl_merge0 x y generalizing g with
  --> h : x = 0 ∨ y = 0  ⊢ (items g (x + y)).Perm (items g x ++ items g y)
  | case1 x y h => obtain rfl | rfl := h <;> simp
  --> h✝ : ¬(x = 0 ∨ y = 0);  h : x % 2 = 1
  --> ih : ∀ (g : ℕ → α), (items g (tl_merge0 (x / 2) y)).Perm (items g (x / 2) ++ items g y)
  --> ⊢ (items g (2 * tl_merge0 (x / 2) y + 1)).Perm (items g x ++ items g y)
  | case2 x y _ h ih => simp [e g x, h, ih]
  --> h✝¹ : ¬(x = 0 ∨ y = 0);  h✝ : ¬x % 2 = 1;  h : y % 2 = 1
  --> ih : ∀ (g : ℕ → α), (items g (tl_merge0 x (y / 2))).Perm (items g x ++ items g (y / 2))
  --> ⊢ (items g (2 * tl_merge0 x (y / 2) + 1)).Perm (items g x ++ items g y)
  | case3 x y _ _ h ih => simp [e g y, h, ih, List.perm_middle.congr_right]
  --> h✝ : ¬(x = 0 ∨ y = 0);  h : ¬x % 2 = 1;  k : ¬y % 2 = 1
  --> ih : ∀ (g : ℕ → α), (items g (tl_merge0 (x / 2) (y / 2))).Perm (items g (x / 2) ++ items g (y / 2))
  --> ⊢ (items g (2 * tl_merge0 (x / 2) (y / 2))).Perm (items g x ++ items g y)
  | case4 x y _ h k ih => simp [e g x, e g y, h, k, ih, -Nat.mod_two_not_eq_one]

theorem pop_merge : tl_pop (tl_merge b w) = tl_pop b + tl_pop w := by simpa using congrArg Multiset.card (items_merge id b w)

theorem ones_merge : tl_ones (tl_merge b w) = tl_ones b + tl_ones w := by
  simpa [ones_count] using congrArg (Multiset.count true) (items_merge (· == 0) b w)

theorem push_spec (g : ℕ → α) (w n) : items g (tl_push w n) = .replicate n (g 0) ++ items (fun a => g (a + 1)) w ∧ tl_ones (tl_push w n) = n := by
  induction n with
  --> ⊢ items g (tl_push w 0) = List.replicate 0 (g 0) ++ items (fun a => g (a + 1)) w ∧ tl_ones (tl_push w 0) = 0
  | zero => simp [tl_push, tl_pow2]
  | succ n ih =>
    --> ih : items g (tl_push w n) = List.replicate n (g 0) ++ items (fun a => g (a + 1)) w ∧ tl_ones (tl_push w n) = n
    --> ⊢ items g (tl_push w (n + 1)) = List.replicate (n + 1) (g 0) ++ items (fun a => g (a + 1)) w ∧ tl_ones (tl_push w (n + 1)) = n + 1
    have : tl_push w (n + 1) = 2 * tl_push w n + 1 := by
      have : 0 < (2 * w + 1) * 2 ^ n := by positivity
      simp only [tl_push, tl_pow2, pow_succ, ← mul_assoc]; /-> ⊢ (2 * w + 1) * 2 ^ n * 2 - 1 = 2 * ((2 * w + 1) * 2 ^ n - 1) + 1 -/ omega
    simp [this, ih, List.replicate_succ]

theorem prod_split (h k : ℕ → R) (hn : tl_pop w < n) : (items (fun a => h a + k a) w).prod =
    ∑ b ∈ range n, ∑ r ∈ range ((tl_pop w).choose b), (items h (tl_split b r w 1)).prod * (items k (tl_split b r w 0)).prod := by
  induction w using Nat.evenOddRec generalizing h k n with
  --> hn : tl_pop 0 < n
  --> ⊢ (items (fun a => h a + k a) 0).prod = ∑ b ∈ range n, ∑ r ∈ range ((tl_pop 0).choose b), (items h (tl_split b r 0 1)).prod * (items k (tl_split b r 0 0)).prod
  | h0 => cases n <;> simp_all [sum_range_succ']
  --> ih : ∀ {n : ℕ} (h k : ℕ → R), tl_pop w < n → (items (fun a => h a + k a) w).prod = ∑ b ∈ range n, ∑ r ∈ range ((tl_pop w).choose b), (items h (tl_split b r w 1)).prod * (items k (tl_split b r w 0)).prod
  --> hn : tl_pop (2 * w) < n
  --> ⊢ (items (fun a => h a + k a) (2 * w)).prod = ∑ b ∈ range n, ∑ r ∈ range ((tl_pop (2 * w)).choose b), (items h (tl_split b r (2 * w) 1)).prod * (items k (tl_split b r (2 * w) 0)).prod
  | h_even w ih => simpa using ih _ _ (by simpa using hn)
  | h_odd w ih =>
    --> ih : ∀ {n : ℕ} (h k : ℕ → R), tl_pop w < n → (items (fun a => h a + k a) w).prod = ∑ b ∈ range n, ∑ r ∈ range ((tl_pop w).choose b), (items h (tl_split b r w 1)).prod * (items k (tl_split b r w 0)).prod
    --> hn : tl_pop (2 * w + 1) < n
    --> ⊢ (items (fun a => h a + k a) (2 * w + 1)).prod = ∑ b ∈ range n, ∑ r ∈ range ((tl_pop (2 * w + 1)).choose b), (items h (tl_split b r (2 * w + 1) 1)).prod * (items k (tl_split b r (2 * w + 1) 0)).prod
    obtain _ | n := n <;> simp at hn
    --> hn : tl_pop w < n  ⊢ … = ∑ b ∈ range (n + 1), …
    rw [items_odd, List.prod_cons, add_mul]
    --> ⊢ h 0 * (items (fun a => h a + k a) w).prod + k 0 * (items (fun a => h a + k a) w).prod = …
    nth_rw 1 [ih h k hn]
    --> ⊢ h 0 * ∑ b ∈ range n, ∑ r ∈ range ((tl_pop w).choose b), (items h (tl_split b r w 1)).prod * (items k (tl_split b r w 0)).prod + … = …
    rw [ih h k (n := n + 1) (by omega)]
    --> ⊢ … + k 0 * ∑ b ∈ range (n + 1), ∑ r ∈ range ((tl_pop w).choose b), (items h (tl_split b r w 1)).prod * (items k (tl_split b r w 0)).prod = …
    simp [sum_range_succ', Nat.choose_succ_succ, sum_range_add _ (Nat.choose _ _), sum_add_distrib, mul_add, mul_sum, mul_left_comm (k 0), add_assoc]
    congr 1
    exact sum_congr rfl fun b _ => sum_congr rfl (by simp +contextual [mul_assoc])

theorem prod_forced (h k : α → R) {a l} (e : items g w = a :: l) (hn : tl_pop w ≤ n) : h a * (l.map (h + k)).prod =
    ∑ b ∈ range n, ∑ r ∈ range ((tl_pop w - 1).choose b), ((items g (tl_split (b + 1) r w 1)).map h).prod * ((items g (tl_split (b + 1) r w 0)).map k).prod := by
  induction w using Nat.evenOddRec generalizing g with
  --> e : items g 0 = a :: l;  hn : tl_pop 0 ≤ n
  --> ⊢ h a * (List.map (h + k) l).prod = ∑ b ∈ range n, ∑ r ∈ range ((tl_pop 0 - 1).choose b), (List.map h (items g (tl_split (b + 1) r 0 1))).prod * (List.map k (items g (tl_split (b + 1) r 0 0))).prod
  | h0 => simp at e
  --> ih : ∀ {g : ℕ → α}, items g w = a :: l → tl_pop w ≤ n → h a * (List.map (h + k) l).prod = ∑ b ∈ range n, ∑ r ∈ range ((tl_pop w - 1).choose b), (List.map h (items g (tl_split (b + 1) r w 1))).prod * (List.map k (items g (tl_split (b + 1) r w 0))).prod
  --> e : items g (2 * w) = a :: l;  hn : tl_pop (2 * w) ≤ n
  --> ⊢ h a * (List.map (h + k) l).prod = ∑ b ∈ range n, ∑ r ∈ range ((tl_pop (2 * w) - 1).choose b), (List.map h (items g (tl_split (b + 1) r (2 * w) 1))).prod * (List.map k (items g (tl_split (b + 1) r (2 * w) 0))).prod
  | h_even w ih => simp at e hn; /-> e : items (fun a => g (a + 1)) w = a :: l;  hn : tl_pop w ≤ n -/ simpa using ih e hn
  | h_odd w _ =>
    --> a✝ : ∀ {g : ℕ → α}, items g w = a :: l → tl_pop w ≤ n → h a * (List.map (h + k) l).prod = ∑ b ∈ range n, ∑ r ∈ range ((tl_pop w - 1).choose b), (List.map h (items g (tl_split (b + 1) r w 1))).prod * (List.map k (items g (tl_split (b + 1) r w 0))).prod
    --> e : items g (2 * w + 1) = a :: l;  hn : tl_pop (2 * w + 1) ≤ n
    --> ⊢ h a * (List.map (h + k) l).prod = ∑ b ∈ range n, ∑ r ∈ range ((tl_pop (2 * w + 1) - 1).choose b), (List.map h (items g (tl_split (b + 1) r (2 * w + 1) 1))).prod * (List.map k (items g (tl_split (b + 1) r (2 * w + 1) 0))).prod
    simp at e hn
    --> e : g 0 = a ∧ items g w = l;  hn : tl_pop w < n
    obtain ⟨rfl, rfl⟩ := e
    --> a✝ : ∀ {g_1 : ℕ → α}, items g_1 w = g 0 :: items g w → tl_pop w ≤ n → h (g 0) * (List.map (h + k) (items g w)).prod = ∑ b ∈ range n, ∑ r ∈ range ((tl_pop w - 1).choose b), (List.map h (items g_1 (tl_split (b + 1) r w 1))).prod * (List.map k (items g_1 (tl_split (b + 1) r w 0))).prod
    --> ⊢ h (g 0) * (List.map (h + k) (items g w)).prod = …
    simp only [map_items, Pi.add_apply, prod_split _ _ hn, mul_sum, pop_odd]
    --> ⊢ ∑ x ∈ range n, ∑ i ∈ range ((tl_pop w).choose x), h (g 0) * ((items (fun a => h (g a)) (tl_split x i w 1)).prod * (items (fun a => k (g a)) (tl_split x i w 0)).prod) = ∑ x ∈ range n, ∑ x_1 ∈ range ((tl_pop w + 1 - 1).choose x), (items (fun a => h (g a)) (tl_split (x + 1) x_1 (2 * w + 1) 1)).prod * (items (fun a => k (g a)) (tl_split (x + 1) x_1 (2 * w + 1) 0)).prod
    exact sum_congr rfl fun b _ => sum_congr rfl (by simp +contextual [mul_assoc])

end
end Hub.Tail
end

section -- Hub.Ear.Ages
/-! The site of a vertex whose sources have the ages in a word, and what it costs. -/

namespace Hub.Ear
noncomputable section
open Finset Numerics Prob Chance Tail

variable {α : Type} {a e g h i j n q s u v w x y N : ℕ} {pos : ℕ → ℕ}

theorem nth_mono (w) : Monotone (tl_nth · w) := by
  intro i j h
  --> i j : ℕ;  h : i ≤ j  ⊢ (fun x => tl_nth x w) i ≤ (fun x => tl_nth x w) j
  simp only [nth_eq]
  --> ⊢ tl_nth0 i w ≤ tl_nth0 j w
  induction w using Nat.strong_induction_on generalizing i j with | _ w ih =>
  --> ih : ∀ m < w, ∀ ⦃i j : ℕ⦄, i ≤ j → tl_nth0 i m ≤ tl_nth0 j m
  rw [tl_nth0, tl_nth0.eq_1 j]
  --> ⊢ (if w = 0 then 0 else if w % 2 = 0 then tl_nth0 i (w / 2) + 1 else if i = 0 then 0 else tl_nth0 (i - 1) (w / 2)) ≤ if w = 0 then 0 else if w % 2 = 0 then tl_nth0 j (w / 2) + 1 else if j = 0 then 0 else tl_nth0 (j - 1) (w / 2)
  split_ifs <;> first | omega | exact Nat.succ_le_succ (ih _ (by omega) h) | exact ih _ (by omega) (by omega)

theorem mem_items {g : ℕ → α} {x} : x ∈ items g w ↔ ∃ i < tl_pop w, g (tl_nth i w) = x := by simp [items]

def older (w : ℕ) : ℕ := w / tl_pow2 (tl_ones w)

theorem older_spec (g : ℕ → α) (w) : items g w = .replicate (tl_ones w) (g 0) ++ items g (older w) ∧ tl_ones (older w) = 0 := by
  induction w using Nat.evenOddRec with
  | h_odd w ih =>
    --> ih : items g w = List.replicate (tl_ones w) (g 0) ++ items g (older w) ∧ tl_ones (older w) = 0
    --> ⊢ items g (2 * w + 1) = List.replicate (tl_ones (2 * w + 1)) (g 0) ++ items g (older (2 * w + 1)) ∧ tl_ones (older (2 * w + 1)) = 0
    have : older (2 * w + 1) = older w := by simp [older, tl_pow2, pow_succ', ← Nat.div_div_eq_div_mul, Nat.mul_add_div]
    simpa [this, List.replicate_succ] using ih
  | _ => simp [older, tl_pow2]

theorem pop_older (w) : tl_pop w = tl_ones w + tl_pop (older w) := by simpa using congrArg List.length (older_spec id w).1

theorem count_zero (w) : (items id w).count 0 = tl_ones w := by simp [ones_count, items, List.count_eq_countP, Function.comp_def]

theorem mem_older (h : a ∈ items id (older w)) : a ∈ items id w ∧ a ≠ 0 :=
  ⟨by simp [(older_spec id w).1, h], fun e => List.count_eq_zero.1 ((count_zero _).trans (older_spec id w).2) (e ▸ h)⟩

theorem digit_lt (w i) : er_digit w i < 3 := by unfold er_digit; /-> ⊢ (if tl_pop w ≤ i + 1 then 0 else if tl_nth i w = tl_nth (i + 1) w then 1 else 2) < 3 -/ split_ifs <;> simp

theorem mode_spec (w) : er_mode w < 81 ∧ er_mode w % 3 = er_digit w 0 ∧ er_mode w / 3 % 3 = er_digit w 1 ∧
    er_mode w / 9 % 3 = er_digit w 2 ∧ er_mode w / 27 = er_digit w 3 := by
  have := digit_lt w 0; have := digit_lt w 1; have := digit_lt w 2; have := digit_lt w 3
  --> this✝² : er_digit w 0 < 3;  this✝¹ : er_digit w 1 < 3;  this✝ : er_digit w 2 < 3
  --> this : er_digit w 3 < 3
  rw [er_mode, er_modeT, ite_self, er_mode0]; omega

def earQ (w g : ℕ) : ℕ := er_mode w % 27 + 27 * (2 + g)

abbrev Sampler (α : Type) := ℕ → ℕ → ℕ → ℕ → ℕ → ℕ → ℕ → ℕ → α

def ahead (S : Sampler α) (h g w u : ℕ) (pos : ℕ → ℕ) : α :=
  S h (er_X h (earQ w g)) (earQ w g) (pos (tl_nth 0 w)) (pos (tl_nth 1 w)) (pos (tl_nth 2 w)) (pos (tl_nth 3 w)) u

def alone (S : Sampler α) (h v : ℕ) (pos : ℕ → ℕ) : α :=
  let p i := if tl_pop v ≤ i then 0 else pos (tl_nth i v)
  S h (er_X h (er_mode v)) (er_mode v) (pos (tl_nth 0 v)) (p 1) (p 2) (p 3) (p 4)

def bridge (S : Sampler α) (h g x u : ℕ) : α := S h (er_span h g (er_cell (rel x u))) (27 * (2 - g % 2 + 2)) u 0 0 0 x

def kaps (h y w : ℕ) (pos : ℕ → ℕ) : ℝ := (items (fun a => kap h (rel y (pos a))) w).prod

theorem kaps_eq : kaps h y w pos = ∏ i ∈ range (tl_pop w), kap h (rel y (pos (tl_nth i w))) := rfl

theorem kaps_pos (h y w pos) : 0 < kaps h y w pos := kaps_eq ▸ prod_pos fun _ _ => kap_pos ..

structure Near (y w : ℕ) (pos : ℕ → ℕ) : Prop where
  self : Pos y
  src : ∀ a ∈ items id w, Pos (pos a) ∧ er_inside (rel y (pos a)) ≠ 0
  inj : ∀ a ∈ items id w, ∀ b ∈ items id w, pos a = pos b → a = b

theorem inside_comm (hx : Pos x) (hy : Pos y) (h : er_inside (rel x y) ≠ 0) : er_inside (rel y x) ≠ 0 := by
  rw [inside_iff, gap_comm hx hy] at h
  --> h : rel x y ≠ 140739635871744 ∧ ∀ (i : Fin 3), gap (rel y x) i < 64
  exact inside_iff.2 ⟨by have := h.1; unfold rel at this ⊢; omega, h.2⟩

theorem site_eq {d z p0 p1 p2 p3 p4} : er_site d j h z q p0 p1 p2 p3 p4 =
    er_pick d j h z p0 (rowAt (q % 3) p1 p0) (rowAt (q / 3 % 3) p2 p0) (rowAt (q / 9 % 3) p3 p0) (rowAt (q / 27) p4 p0) := by
  simp only [er_site, rowAt, rel]

theorem siteP_eq {z p0 p1 p2 p3 p4} : er_siteP y h z q p0 p1 p2 p3 p4 =
    er_pickP y h z p0 (rowAt (q % 3) p1 p0) (rowAt (q / 3 % 3) p2 p0) (rowAt (q / 9 % 3) p3 p0) (rowAt (q / 27) p4 p0) := by
  simp only [er_siteP, rowAt, rel]

def tilt (N w : ℕ) : ℕ := ∑ a ∈ range N, er_lr ((items id w).count a)

theorem lrq_le (h : ∀ a ∈ items id w, a < N) : er_lrq (er_mode w) ≤ tilt N w := by
  let c (n a) := ((List.range n).map (tl_nth · w)).count a
  have c1 (n a) : c (n + 1) a = c n a + if tl_nth n w = a then 1 else 0 := by simp [c, List.range_succ, List.count_singleton]
  have a (n) (hn : n ≤ tl_pop w) : ∑ i ∈ range n, er_ld (c i (tl_nth i w)) = ∑ a ∈ range N, er_lr (c n a) := by
    induction n with
    --> hn : 0 ≤ tl_pop w  ⊢ ∑ i ∈ range 0, er_ld (c i (tl_nth i w)) = ∑ a ∈ range N, er_lr (c 0 a)
    | zero => simp [c, er_lr]
    | succ n ih =>
      --> ih : n ≤ tl_pop w → ∑ i ∈ range n, er_ld (c i (tl_nth i w)) = ∑ a ∈ range N, er_lr (c n a)
      --> hn : n + 1 ≤ tl_pop w
      --> ⊢ ∑ i ∈ range (n + 1), er_ld (c i (tl_nth i w)) = ∑ a ∈ range N, er_lr (c (n + 1) a)
      rw [sum_range_succ, ih (by omega), ← sum_ite_eq_of_mem _ (tl_nth n w) (fun a => er_ld (c n a)) (mem_range.2 (h _ (mem_items.2 ⟨n, hn, rfl⟩))), ← sum_add_distrib]
      --> ⊢ ∑ x ∈ range N, (er_lr (c n x) + if tl_nth n w = x then er_ld (c n x) else 0) = ∑ a ∈ range N, er_lr (c (n + 1) a)
      congr! 1; rw [c1]; /-> a✝ : x✝ ∈ range N  ⊢ (er_lr (c n x✝) + if tl_nth n w = x✝ then er_ld (c n x✝) else 0) = er_lr (c n x✝ + if tl_nth n w = x✝ then 1 else 0) -/ split_ifs <;> simp [er_lr, sum_range_succ]
  have b (i) (hi : i < min (tl_pop w) 5) : er_streak (er_mode w) i = c i (tl_nth i w) := by
    induction i with
    --> hi : 0 < min (tl_pop w) 5  ⊢ er_streak (er_mode w) 0 = c 0 (tl_nth 0 w)
    | zero => rw [er_streak]; /-> ⊢ (if 0 = 0 then 0 else if er_mode w / 3 ^ (0 - 1) % 3 = 1 then er_streak (er_mode w) (0 - 1) + 1 else 0) = c 0 (tl_nth 0 w) -/ rfl
    | succ i ih =>
      --> ih : i < min (tl_pop w) 5 → er_streak (er_mode w) i = c i (tl_nth i w);  hi : i + 1 < min (tl_pop w) 5
      --> ⊢ er_streak (er_mode w) (i + 1) = c (i + 1) (tl_nth (i + 1) w)
      have : er_mode w / 3 ^ i % 3 = er_digit w i := by have : i < 4 := (by omega); interval_cases i <;> simp [mode_spec, digit_lt]
      rw [er_streak, c1]
      --> ⊢ (if i + 1 = 0 then 0 else if er_mode w / 3 ^ (i + 1 - 1) % 3 = 1 then er_streak (er_mode w) (i + 1 - 1) + 1 else 0) = c i (tl_nth (i + 1) w) + if tl_nth i w = tl_nth (i + 1) w then 1 else 0
      by_cases e : tl_nth i w = tl_nth (i + 1) w <;> simp [this, er_digit, (lt_min_iff.1 hi).1.not_ge, e, ih (by omega)]
      --> e : ¬tl_nth i w = tl_nth (i + 1) w  ⊢ 0 = c i (tl_nth (i + 1) w)
      refine (List.count_eq_zero.2 ?_).symm
      --> ⊢ tl_nth (i + 1) w ∉ List.map (fun x => tl_nth x w) (List.range i)
      simpa using fun j (hj : j < i) => ((nth_mono w hj.le).trans_lt ((nth_mono w i.le_succ).lt_of_ne e)).ne
  refine le_trans ?_ (a _ le_rfl).le
  --> ⊢ er_lrq (er_mode w) ≤ ∑ i ∈ range (tl_pop w), er_ld (c i (tl_nth i w))
  rw [er_lrq, ← sum_subset (range_mono (min_le_right (tl_pop w) 5)), sum_congr rfl fun i h => congrArg _ (b i (mem_range.1 h))]
  --> ⊢ ∑ i ∈ range (min (tl_pop w) 5), er_ld (c i (tl_nth i w)) ≤ ∑ i ∈ range (tl_pop w), er_ld (c i (tl_nth i w))
  · gcongr; /-> ⊢ min (tl_pop w) 5 ≤ tl_pop w -/ simp
  --> ⊢ ∀ x ∈ range 5, x ∉ range (min (tl_pop w) 5) → er_ld (er_streak (er_mode w) x) = 0
  intro i hi k
  --> i : ℕ;  hi : i ∈ range 5;  k : i ∉ range (min (tl_pop w) 5)  ⊢ er_ld (er_streak (er_mode w) i) = 0
  simp only [mem_range, not_lt] at hi k
  --> hi : i < 5;  k : min (tl_pop w) 5 ≤ i
  have : tl_pop w ≤ i := by omega
  rw [er_streak]
  --> ⊢ er_ld (if i = 0 then 0 else if er_mode w / 3 ^ (i - 1) % 3 = 1 then er_streak (er_mode w) (i - 1) + 1 else 0) = 0
  interval_cases i <;> simp [er_ld, mode_spec, er_digit, this]

theorem tilt_older (h : 0 < N) : tilt N w = er_lr (tl_ones w) + tilt N (older w) := by
  obtain ⟨N, rfl⟩ := Nat.exists_eq_add_one.2 h
  --> h : 0 < N + 1  ⊢ tilt (N + 1) w = er_lr (tl_ones w) + tilt (N + 1) (older w)
  simp only [tilt, sum_range_succ', count_zero, (older_spec id w).2]
  --> ⊢ ∑ k ∈ range N, er_lr (List.count (k + 1) (items id w)) + er_lr (tl_ones w) = er_lr (tl_ones w) + (∑ k ∈ range N, er_lr (List.count (k + 1) (items id (older w))) + er_lr 0)
  simp [(older_spec id w).1, List.count_replicate, er_lr, add_comm]

def isEar (free w : ℕ) : Prop := free ≠ 0 ∧ 0 < tl_ones w ∧ tl_ones w < tl_pop w deriving Decidable

def price (h free w : ℕ) : ℝ := if isEar free w then er_X (8 * (h / 8)) (earQ (older w) (2 * free + min (tl_ones w) 2)) / 121500000000000000 * (er_unit (h / 8) (2 * free + min (tl_ones w) 2) / 1500 ^ 2)
  else er_X h (er_mode w) / 121500000000000000

attribute [local irreducible] er_X tot er_pick er_pickP er_site er_siteP rel er_inside er_mode er_lcost base er_unit

theorem price_le (F : NumErSub.Facts) (hh : h < 8 * hy_ns) (free) (hf : free ≤ 5) (H : ∀ a ∈ items id w, a < N + 1) :
    dec (tilt (N + 1) w) * price h free w ≤ tl_ex (er_charge h free (tl_pop w) (tl_ones w)) := by
  have k (h t w) (ht : t < 6 ∧ h < 8 * hy_ns) : er_cost h t (er_mode w) ≤ tl_ex (er_XL h t (min (tl_pop w) 5) (min (tl_ones w) 5)) := by
    have l := F.2.1 _ (mode_spec w).1 h ht.2 t ht.1
    --> l : er_lcost h t (er_mode w) < 1099511627776
    rw [er_lcost] at l
    --> l : tl_lg (er_cost h t (er_mode w)) < 1099511627776
    let P (i d) := if min (tl_pop w) 5 ≤ i then d = 0 else if i < min (tl_ones w) 5 then d = 1 else if min (tl_ones w) 5 = i then d = 2 else d ≠ 0
    rw [er_XL]
    --> ⊢ er_cost h t (er_mode w) ≤ tl_ex (er_worst h t (min (tl_pop w) 5) (min (tl_ones w) 5) 81)
    refine (le_lg l).trans (ex_mono (le_trans ?_ (le_most (fun q => if P 1 (q % 3) ∧ P 2 (q / 3 % 3) ∧ P 3 (q / 9 % 3) ∧ P 4 (q / 27) then er_lcost h t q else 0)
      (er_worst.eq_1 h t _ _ :) (mode_spec w).1)))
    --> ⊢ tl_lg (er_cost h t (er_mode w)) ≤ if P 1 (er_mode w % 3) ∧ P 2 (er_mode w / 3 % 3) ∧ P 3 (er_mode w / 9 % 3) ∧ P 4 (er_mode w / 27) then er_lcost h t (er_mode w) else 0
    have p (i) (hi : i < 4) : P (i + 1) (er_digit w i) := by
      have := @nth_zero w i; have := @nth_zero w (i + 1)
      --> this✝ : i < tl_pop w → (tl_nth i w = 0 ↔ i < tl_ones w)
      --> this : i + 1 < tl_pop w → (tl_nth (i + 1) w = 0 ↔ i + 1 < tl_ones w)
      simp only [P, er_digit]; split_ifs <;> omega
    simp [mode_spec, p, er_lcost]
  unfold price er_charge
  by_cases e : isEar free w
  --> e : isEar free w  ⊢ (long)
  · rw [if_pos e, if_pos (by exact e), tilt_older N.succ_pos, pop_older w, Nat.add_sub_cancel_left]
    --> ⊢ dec (er_lr (tl_ones w) + tilt N.succ (older w)) * (↑(er_X (8 * (h / 8)) (earQ (older w) (2 * free + min (tl_ones w) 2))) / 121500000000000000 * (↑(er_unit (h / 8) (2 * free + min (tl_ones w) 2)) / 1500 ^ 2)) ≤ tl_ex (er_XL (8 * (h / 8) + free) (min (tl_ones w) 5) (min (tl_pop (older w)) 5) 0)
    have := k (8 * (h / 8) + free) (min (tl_ones w) 5) (older w) (by omega)
    --> this : er_cost (8 * (h / 8) + free) (min (tl_ones w) 5) (er_mode (older w)) ≤ tl_ex (er_XL (8 * (h / 8) + free) (min (tl_ones w) 5) (min (tl_pop (older w)) 5) (min (tl_ones (older w)) 5))
    have v : (8 * (h / 8) + free) / 8 = h / 8 ∧ min ((8 * (h / 8) + free) % 8) 5 = free := by omo hf
    rw [(older_spec id w).2, Nat.zero_min, er_cost, ← dec, if_neg (by have := e.2.1; omega)] at this
    refine (mul_le_mul (dec_anti (add_le_add ?_ (lrq_le fun a h => H a (mem_older h).1))) ?_ (by positivity) (dec_pos _).le).trans this
    --> ⊢ er_lr (min (tl_ones w) 5) ≤ er_lr (tl_ones w)
    · unfold er_lr; gcongr; /-> ⊢ min (tl_ones w) 5 ≤ tl_ones w -/ simp
    --> ⊢ … * … ≤ ↑(er_X (8 * ((8 * (h / 8) + free) / 8)) (er_mode (older w) % 27 + 27 * (2 + (2 * min ((8 * (h / 8) + free) % 8) 5 + min (min (tl_ones w) 5) 2)))) / 121500000000000000 * (↑(er_unit ((8 * (h / 8) + free) / 8) (2 * min ((8 * (h / 8) + free) % 8) 5 + min (min (tl_ones w) 5) 2)) / 2250000)
    · rw [v.1, v.2]; /-> ⊢ … ≤ ↑(er_X (8 * (h / 8)) (er_mode (older w) % 27 + 27 * (2 + (2 * free + min (min (tl_ones w) 5) 2)))) / 121500000000000000 * (↑(er_unit (h / 8) (2 * free + min (min (tl_ones w) 5) 2)) / 2250000) -/ norm_num [earQ, min_assoc]
  --> e : ¬isEar free w  ⊢ (long)
  · grw [if_neg e, if_neg (by exact e), ← k h 0 w (by simpa), dec_anti (lrq_le H)]
    --> ⊢ dec (er_lrq (er_mode w)) * (↑(er_X h (er_mode w)) / 121500000000000000) ≤ er_cost h 0 (er_mode w)
    norm_num [er_cost, dec, er_lr]

variable (F : NumErSite.Facts) (hh : h < hy_ns)
include F hh

theorem has_word (j) {ε} (he : ε < 8) (H : Near y w pos) (h0 : 0 < tl_pop w) (v : ℕ → ℕ) (hv : ∀ i < tl_pop w, i ≤ n → v i = pos (tl_nth i w))
    (hq : q % 27 = er_mode w % 27) (hn : n = 4 ∧ q / 27 = er_digit w 3 ∨ n = 3 ∧ 2 < q / 27 ∧ q / 27 < 15 ∧ Pos (v 4) ∧ 0 < factor h (q / 27) y (v 4)) :
    let P := er_siteP y (8 * h + ε) (er_X (8 * h + ε) q) q (v 0) (v 1) (v 2) (v 3) (v 4)
    Has j (j + 4) (er_site · j (8 * h + ε) (er_X (8 * h + ε) q) q (v 0) (v 1) (v 2) (v 3) (v 4) = y) P ∧
    er_damp ε (rel y (v 0)) * (kaps h y w pos * if n = 3 then factor h (q / 27) y (v 4) else 1) ≤ P * (er_X (8 * h + ε) q / 121500000000000000) := by
  have e : q % 3 = er_digit w 0 ∧ q / 3 % 3 = er_digit w 1 ∧ q / 9 % 3 = er_digit w 2 := by omo (mode_spec w) hq
  have m {i} (h : i < tl_pop w) : tl_nth i w ∈ items id w := mem_items.2 ⟨i, h, rfl⟩
  have s (i) (h : i < tl_pop w) (k : i ≤ n) := hv i h k ▸ H.src _ (m h)
  --> s : ∀ i < tl_pop w, i ≤ n → Pos (v i) ∧ er_inside (rel y (v i)) ≠ 0
  let κ (i) := if i < tl_pop w then kap h (rel y (pos (tl_nth i w))) else 1
  have κ0 (i) : 0 ≤ κ i := ite_nonneg (kap_pos ..).le zero_le_one
  have f (i) (k : i < n) : (er_digit w i < 15 ∧ (er_digit w i ≠ 0 → Pos (v (i + 1))) ∧ 0 < factor h (er_digit w i) y (v (i + 1))) ∧
      κ (i + 1) ≤ factor h (er_digit w i) y (v (i + 1)) := by
    obtain l | l := le_or_gt (tl_pop w) (i + 1)
    --> l : tl_pop w ≤ i + 1
    · simp [er_digit, factor, κ, l, l.not_gt]
    --> l : i + 1 < tl_pop w
    have a := (kap_le F hh (s _ l k).2).2.1
    --> a : kap h (rel y (v (i + 1))) ≤ ↑(base h 0 (rel y (v (i + 1)))) / 1500
    have := digit_lt w i
    --> this : er_digit w i < 3
    simp only [κ, l, if_true, ← hv _ l k]
    --> ⊢ … ∧ kap h (rel y (v (i + 1))) ≤ …
    rw [factor, if_neg (by rw [er_digit, if_neg l.not_ge]; split <;> simp), Nat.sub_eq_zero_of_le (by omega)]
    --> ⊢ (er_digit w i < 15 ∧ … ∧ 0 < ↑(base h 0 (rel y (v (i + 1)))) / 1500) ∧ kap h (rel y (v (i + 1))) ≤ ↑(base h 0 (rel y (v (i + 1)))) / 1500
    exact ⟨⟨by omega, fun _ => (s _ l k).1, (kap_pos ..).trans_le a⟩, a⟩
  have n3 : 3 ≤ n := by omega
  have t := tot_le F (h := 8 * h + ε) (q := q) (v := v) (by omo hh he) (fun i => if i = 3 then q / 27 else er_digit w i) (by simpa using e)
    (by omo (hn.imp (·.2) (·.2.2.1)) (digit_lt w 3)) (s 0 h0 n.zero_le).1 ?_ ?_
  --> t : tot (8 * h + ε) (rowAt (if 0 = 3 then q / 27 else er_digit w 0) (v 1) (v 0)) (rowAt (if 1 = 3 then q / 27 else er_digit w 1) (v 2) (v 0)) (rowAt (if 2 = 3 then q / 27 else er_digit w 2) (v 3) (v 0)) (rowAt (if 3 = 3 then q / 27 else er_digit w 3) (v 4) (v 0)) ≤ er_X (8 * h + ε) q
  have p := has_pick F j he H.self (s 0 h0 n.zero_le).1 (s 0 h0 n.zero_le).2 ?_ t
  · simp only [site_eq, siteP_eq, e]
    refine ⟨p.1, le_trans (mul_le_mul_of_nonneg_left ?_ (damp_pos ..).le) p.2⟩
    --> ⊢ … ≤ kap h (rel y (v 0)) * factor h (if 0 = 3 then q / 27 else er_digit w 0) y (v 1) * factor h (if 1 = 3 then q / 27 else er_digit w 1) y (v 2) * factor h (if 2 = 3 then q / 27 else er_digit w 2) y (v 3) * factor h (if 3 = 3 then q / 27 else er_digit w 3) y (v 4)
    have k : kaps h y w pos ≤ ∏ i ∈ range (n + 1), κ i := by
      rw [kaps_eq, ← prod_filter]
      --> ⊢ ∏ i ∈ range (tl_pop w), kap h (rel y (pos (tl_nth i w))) ≤ ∏ a ∈ range (n + 1) with a < tl_pop w, kap h (rel y (pos (tl_nth a w)))
      exact prod_le_prod_of_subset_of_le_one (by simp +contextual [subset_iff]) (fun _ _ => (kap_pos ..).le) fun i hi _ => (kap_le F hh (H.src _ (m (mem_range.1 hi))).2).1
    grw [prod_range_succ', prod_le_prod (fun i _ => κ0 _) fun i h => (f i (mem_range.1 h)).2] at k
    swap; /-> k : kaps h y w pos ≤ (∏ k ∈ range n, κ (k + 1)) * κ 0  ⊢ 0 ≤ κ 0 -/ exact κ0 0
    --> k : kaps h y w pos ≤ (∏ i ∈ range n, factor h (er_digit w i) y (v (i + 1))) * κ 0
    simp only [κ, h0, if_true, ← hv 0 h0 n.zero_le] at k
    --> k : kaps h y w pos ≤ (∏ i ∈ range n, factor h (er_digit w i) y (v (i + 1))) * kap h (rel y (v 0))
    obtain ⟨rfl, e⟩ | ⟨rfl, -, -, -, e⟩ := hn <;> simp [prod_range_succ, e] at k ⊢ <;> linarith only [k]
  --> ⊢ ∀ x ∈ [(if 0 = 3 then q / 27 else er_digit w 0, v 1), (if 1 = 3 then q / 27 else er_digit w 1, v 2), (if 2 = 3 then q / 27 else er_digit w 2, v 3), (if 3 = 3 then q / 27 else er_digit w 3, v 4)], x.1 < 15 ∧ (x.1 ≠ 0 → Pos x.2) ∧ 0 < factor h x.1 y x.2
  · simp only [List.forall_mem_cons]
    refine ⟨(f 0 (by omega)).1, (f 1 (by omega)).1, (f 2 n3).1, ?_, nofun⟩
    --> ⊢ (if True then q / 27 else er_digit w 3) < 15 ∧ ((if True then q / 27 else er_digit w 3) ≠ 0 → Pos (v 4)) ∧ 0 < factor h (if True then q / 27 else er_digit w 3) y (v 4)
    obtain e | e := hn
    --> e : n = 4 ∧ q / 27 = er_digit w 3
    exacts [e.2 ▸ (f 3 (by omega)).1, by simp [e, e.2.2.1.trans]]
  --> ⊢ ∀ i < 4, (if i = 3 then q / 27 else er_digit w i) = 1 → v (i + 1) = v i ∧ (if i - 1 = 3 then q / 27 else er_digit w (i - 1)) ≠ 0
  all_goals
    intro i hi k
    obtain ⟨l, k'⟩ : i < n ∧ er_digit w i = if i = 3 then q / 27 else er_digit w i := by clear * - hi k hn; grind only
    rw [k, er_digit] at k'
    split_ifs at k' with a b <;> try omega
  --> i : ℕ;  hi : i < 4;  k : (if i = 3 then q / 27 else er_digit w i) = 1;  l : i < n
  --> a : ¬tl_pop w ≤ i + 1;  b : tl_nth i w = tl_nth (i + 1) w;  k' : 1 = 1
  · rw [hv, hv, b, if_neg, er_digit, if_neg]
    --> ⊢ pos (tl_nth (i + 1) w) = pos (tl_nth (i + 1) w) ∧ (if tl_nth (i - 1) w = tl_nth (i - 1 + 1) w then 1 else 2) ≠ 0
    exact ⟨rfl, by split <;> simp⟩
    --> ⊢ ¬tl_pop w ≤ i - 1 + 1
    all_goals omo a l hi
  --> i : ℕ;  hi : i < 4;  k : (if i = 3 then q / 27 else er_digit w i) = 2;  l : i < n
  --> a : ¬tl_pop w ≤ i + 1;  b : ¬tl_nth i w = tl_nth (i + 1) w;  k' : 2 = 2  ⊢ ∀ j ≤ i, v (i + 1) ≠ v j
  · intro j hj c
    --> hj : j ≤ i;  c : v (i + 1) = v j  ⊢ False
    rw [hv _ (by omega) l, hv j (by omega) (by omega)] at c
    --> c : pos (tl_nth i.succ w) = pos (tl_nth j w)
    exact b ((nth_mono w i.le_succ).antisymm ((H.inj _ (m (by omega)) _ (m (by omega)) c).trans_le (nth_mono w hj)))

theorem has_alone (j) (he : e < 8) (H : Near y w pos) (h0 : 0 < tl_pop w) : Has j (j + 4) (fun d => alone (er_site d j) (8 * h + e) w pos = y) (alone (er_siteP y) (8 * h + e) w pos) ∧
    er_damp e (rel y (pos (tl_nth 0 w))) * kaps h y w pos ≤ alone (er_siteP y) (8 * h + e) w pos * (er_X (8 * h + e) (er_mode w) / 121500000000000000) := by
  simpa [h0.ne', alone] using has_word F hh j he H h0 (fun i => if tl_pop w ≤ i then 0 else pos (tl_nth i w)) (fun i h _ => if_neg h.not_ge) rfl
    (.inl ⟨rfl, by simp only [mode_spec]⟩)

theorem has_ahead (j) (H : Near y w pos) (h0 : 0 < tl_pop w) (hg : 0 < g ∧ g < 13) (hu : Pos u) (hb : 0 < base h g (rel y u)) :
    Has j (j + 4) (fun d => ahead (er_site d j) (8 * h) g w u pos = y) (ahead (er_siteP y) (8 * h) g w u pos) ∧
    kaps h y w pos * (base h g (rel y u) / 1500) ≤ ahead (er_siteP y) (8 * h) g w u pos * (er_X (8 * h) (earQ w g) / 121500000000000000) := by
  have e : earQ w g / 27 = g + 2 := by unfold earQ; /-> ⊢ (er_mode w % 27 + 27 * (2 + g)) / 27 = g + 2 -/ omega
  simpa [ahead, e, factor, damp_zero] using has_word F hh j (Nat.succ_pos 7) H h0 (fun i => if i ≤ 3 then pos (tl_nth i w) else u) (fun i _ h => if_pos h) (n := 3) (q := earQ w g) (by simp [earQ])
    (by simp [e, factor, hu, hb]; /-> ⊢ 0 < g ∧ g + 2 < 15 -/ omega)

theorem has_bridge (j) (he : e < 8) (hg : (g - 1) / 2 = min e 4 + 1) (hu : Pos u) (hx : Pos x) (hy : Pos y) (h1 : er_inside (rel y u) ≠ 0) (h2 : er_inside (rel x y) ≠ 0) (n : x ≠ u) :
    Has j (j + 4) (fun d => bridge (er_site d j) (8 * h + e) g x u = y) (bridge (er_siteP y) (8 * h + e) g x u) ∧
    er_damp e (rel y u) * kap h (rel y u) * (kap h (rel x y) ^ (2 - g % 2) * er_damp 3 (rel x y)) ≤
      bridge (er_siteP y) (8 * h + e) g x u * (base h g (rel x u) * er_unit h g * (er_X (8 * h + e) 0 / 3375000000) / 121500000000000000) := by
  have t := F.2.2.2.1 (8 * h + e) (by omega) (1 - g % 2) (by omega) _ (cell_lt F (p := rel x u) (by unfold rel; /-> ⊢ 140739635871744 + x - u ≠ 140739635871744 -/ omega))
  --> t : er_both (8 * h + e) (729 * (1 - g % 2 + 1) + er_cell (rel x u) + 1) ≤ er_span (8 * h + e) (2 * min ((8 * h + e) % 8) 4 + 3 + (1 - g % 2)) (er_cell (rel x u))
  rw [show 2 * min ((8 * h + e) % 8) 4 + 3 + (1 - g % 2) = g by omo hg he, show 1 - g % 2 + 1 = 2 - g % 2 by omo] at t
  --> t : er_both (8 * h + e) (729 * (2 - g % 2) + er_cell (rel x u) + 1) ≤ er_span (8 * h + e) g (er_cell (rel x u))
  have k := (kap_le F hh (inside_comm hx hy h2)).2.2 (2 - g % 2) (by omo)
  --> k : kap h (rel y x) ^ (2 - g % 2) * er_damp 3 (rel y x) ≤ ↑(base h (2 - g % 2) (rel y x)) / 1500
  rw [kap, damp_eq, gam_eq, gap_comm hy hx, ← kap, ← gam_eq, ← damp_eq] at k
  --> k : kap h (rel x y) ^ (2 - g % 2) * er_damp 3 (rel x y) ≤ ↑(base h (2 - g % 2) (rel y x)) / 1500
  have s : er_span (8 * h + e) g (er_cell (rel x u)) = base h g (rel x u) * er_unit h g * (er_X (8 * h + e) 0 / 3375000000) := by
    simp only [base, clamp, ← cell_gap F, er_span, show (8 * h + e) / 8 = h by omo he]; rfl
  have := kap_pos h (rel x y); have := damp_pos 3 (rel x y)
  --> this✝ : 0 < kap h (rel x y);  this : 0 < er_damp 3 (rel x y)
  have b : 0 < base h (2 - g % 2) (rel y x) := by simpa using k.trans_lt' (show 0 < _ by positivity)
  have p := has_pick F j he hy hu h1 (h := h) (q1 := 0) (q2 := 0) (q3 := 0) (q4 := 2 - g % 2 + 2) (p1 := 0) (p2 := 0) (p3 := 0) (p4 := x) (z := er_span (8 * h + e) g (er_cell (rel x u)))
    (by simp [factor, hx, b]; omo hg) (by simpa [tot_last, both_eq, rowAt] using t)
  have q : 27 * (2 - g % 2 + 2) % 3 = 0 ∧ 27 * (2 - g % 2 + 2) / 3 % 3 = 0 ∧ 27 * (2 - g % 2 + 2) / 9 % 3 = 0 ∧ 27 * (2 - g % 2 + 2) / 27 = 2 - g % 2 + 2 := by omo
  simp only [bridge, site_eq, siteP_eq, q]
  have := p.1.3; have := kap_pos h (rel y u); have := damp_pos e (rel y u)
  --> this✝¹ : 0 < er_pickP y (8 * h + e) (er_span (8 * h + e) g (er_cell (rel x u))) u (rowAt 0 0 u) (rowAt 0 0 u) (rowAt 0 0 u) (rowAt (2 - g % 2 + 2) x u)
  --> this✝ : 0 < kap h (rel y u);  this : 0 < er_damp e (rel y u)  ⊢ (long)
  refine ⟨p.1, le_trans ?_ (p.2.trans ?_)⟩
  --> ⊢ … ≤ er_damp e (rel y u) * (kap h (rel y u) * factor h 0 y 0 * factor h 0 y 0 * factor h 0 y 0 * factor h (2 - g % 2 + 2) y x)
  · grw [k]; /-> ⊢ … * (↑(base h (2 - g % 2) (rel y x)) / 1500) ≤ … -/ simp [factor, mul_assoc]
  --> ⊢ er_pickP y (8 * h + e) (er_span (8 * h + e) g (er_cell (rel x u))) u (rowAt 0 0 u) (rowAt 0 0 u) (rowAt 0 0 u) (rowAt (2 - g % 2 + 2) x u) * (↑(er_span (8 * h + e) g (er_cell (rel x u))) / 121500000000000000) ≤ er_pickP y (8 * h + e) (er_span (8 * h + e) g (er_cell (rel x u))) u (rowAt 0 0 u) (rowAt 0 0 u) (rowAt 0 0 u) (rowAt (2 - g % 2 + 2) x u) * …
  · gcongr; grw [s, Nat.cast_mul, Nat.cast_div_le]; /-> ⊢ ↑(base h g (rel x u) * er_unit h g) * (↑(er_X (8 * h + e) 0) / ↑3375000000) ≤ … -/ simp

end
end Hub.Ear
end

section -- Hub.Ear.Sub
/-! Packed counts, and the choice of the fresh legs to absorb. -/

namespace Hub.Ear
noncomputable section
open Finset Numerics Prob Chance Tail

variable {R : Type} [AddCommMonoid R] {a b e f h i j n o p q r s t u v : ℕ} {c m : Count}

def B (o : ℕ) : Count := ![o % 256, o / 256 % 256, o / 65536 % 256, o / 16777216 % 256]
def B4 (o : ℕ) : ℕ := o / 4294967296 % 256
def B5 (o : ℕ) : ℕ := o / 1099511627776 % 256
def legs (o : ℕ) : ℕ := B o 0 + B o 1 + B o 2 + B o 3
def two (u v : ℕ) : Count := ![u, u, v, v]
theorem two_val (u v) : two u v 0 = u ∧ two u v 1 = u ∧ two u v 2 = v ∧ two u v 3 = v := ⟨rfl, rfl, rfl, rfl⟩  -- `simp [two]` can cost the kernel seconds.
def emit (o : ℕ) : Count := two (B4 o) (B5 o) - B o
abbrev Fits (u v o : ℕ) : Prop := B o 0 ≤ u ∧ B o 1 ≤ u ∧ B o 2 ≤ v ∧ B o 3 ≤ v
def box (c : Count) : Finset Count := Fintype.piFinset fun g => range (c g)

theorem forall4 {P : Fin 4 → Prop} : (∀ i, P i) ↔ P 0 ∧ P 1 ∧ P 2 ∧ P 3 := by simp [Fin.forall_fin_succ]
theorem fits_iff : Fits u v o ↔ ∀ g, B o g ≤ two u v g := by simp [forall4, two]
theorem mem_box : m ∈ box c ↔ ∀ g, m g < c g := by simp [box]
theorem sum_B : ∑ g, B o g = legs o := Fin.sum_univ_four _
theorem B_lt (o g) : B o g < 256 := by fin_cases g <;> simp [B, Nat.mod_lt]

theorem bytes (o) : o % 256 = B o 0 ∧ o / 256 % 256 = B o 1 ∧ o / 65536 % 256 = B o 2 ∧ o / 16777216 % 256 = B o 3 ∧
    o / 4294967296 % 256 = B4 o ∧ o / 1099511627776 % 256 = B5 o ∧ B o 0 + B o 1 + B o 2 + B o 3 = legs o := by simp [B, B4, B5, legs]

theorem bytes_pack (e : o = p + 256 * q + 65536 * r + 16777216 * t + 4294967296 * a + 1099511627776 * b)
    (h : p < 256 ∧ q < 256 ∧ r < 256 ∧ t < 256 ∧ a < 256 ∧ b < 256) : B o = ![p, q, r, t] ∧ B4 o = a ∧ B5 o = b ∧ o < 281474976710656 := by
  simp [B, B4, B5]; /-> ⊢ (o % 256 = p ∧ o / 256 % 256 = q ∧ o / 65536 % 256 = r ∧ o / 16777216 % 256 = t) ∧ o / 4294967296 % 256 = a ∧ o / 1099511627776 % 256 = b ∧ o < 281474976710656 -/ and_intros <;> omega

theorem pack_bytes (h : o < 281474976710656) : er_pack (B o 0) (B o 1) (B o 2) (B o 3) (B4 o) (B5 o) = o := by simp [er_pack, B, B4, B5]; /-> ⊢ o % 256 + 256 * (o / 256 % 256) + 65536 * (o / 65536 % 256) + 16777216 * (o / 16777216 % 256) + 4294967296 * (o / 4294967296 % 256) + 1099511627776 * (o / 1099511627776 % 256) = o -/ omega

theorem B_mod : B (o % 4294967296) = B o := by simp [B]; /-> ⊢ o % 4294967296 / 256 % 256 = o / 256 % 256 ∧ o % 4294967296 / 65536 % 256 = o / 65536 % 256 ∧ o % 4294967296 / 16777216 % 256 = o / 16777216 % 256 -/ and_intros <;> omega

abbrev Dec (k u v o : ℕ) : Prop := o < 281474976710656 ∧ 0 < B4 o + B5 o ∧ Fits (B4 o) (B5 o) o ∧ Fits u v o ∧ 2 * (B4 o + B5 o) ≤ k + legs o

theorem key_spec (o) : B (er_key t o) = (emit o <| mate ·) ∧ B4 (er_key t o) = if legs o = 1 ∧ (B4 o + B5 o) / 2 = 1 then min t 4 + 1 else 0 := by
  have := bytes_pack (b := 0) ((er_key.eq_1 t o).trans (add_zero _).symm) (by split <;> omega)
  --> this : B (er_key t o) = ![o / 4294967296 % 256 - o / 256 % 256, o / 4294967296 % 256 - o % 256, o / 1099511627776 % 256 - o / 16777216 % 256, o / 1099511627776 % 256 - o / 65536 % 256] ∧ (B4 (er_key t o) = if o % 256 + o / 256 % 256 + o / 65536 % 256 + o / 16777216 % 256 = 1 ∧ (o / 4294967296 % 256 + o / 1099511627776 % 256) / 2 = 1 then min t 4 + 1 else 0) ∧ B5 (er_key t o) = 0 ∧ er_key t o < 281474976710656
  simp [this, bytes o, funext_iff, forall4, emit, mate, two]

theorem legs_key (h : Fits (B4 o) (B5 o) o) : legs (er_key t o) = 2 * (B4 o + B5 o) - legs o := by simp [legs, key_spec, emit, mate, two]; /-> ⊢ B4 o - B o 1 + (B4 o - B o 0) + (B5 o - B o 3) + (B5 o - B o 2) = 2 * (B4 o + B5 o) - (B o 0 + B o 1 + B o 2 + B o 3) -/ omega

theorem sum_box (F : Count → R) : ∑ m ∈ box c, F m = ∑ t ∈ range (c 3), ∑ r ∈ range (c 2), ∑ q ∈ range (c 1), ∑ p ∈ range (c 0), F ![p, q, r, t] := by
  have e (m : Count) : ![m 0, m 1, m 2, m 3] = m := FinVec.etaExpand_eq m
  simp only [← sum_product']
  --> ⊢ ∑ m ∈ box c, F m = ∑ x ∈ range (c 3) ×ˢ range (c 2) ×ˢ range (c 1) ×ˢ range (c 0), F ![x.2.2.2, x.2.2.1, x.2.1, x.1]
  apply sum_nbij' (fun m => (m 3, m 2, m 1, m 0)) (fun x => ![x.2.2.2, x.2.2.1, x.2.1, x.1]) <;> simp +contextual [mem_box, forall4, e]

def cap (f o : ℕ) : Count := fun g => min (B f g) (B o g) + 1

theorem num_eq : er_num f o = cap f o 3 * cap f o 2 * cap f o 1 * cap f o 0 := by simp only [er_num, bytes f, bytes o, cap]

theorem sub_spec (h : i < er_num f o) : B (er_sub f o i) ∈ box (cap f o) ∧ B (er_sub f o i) =
    let c := cap f o; ![i % c 0, i / c 0 % c 1, i / c 0 / c 1 % c 2, i / c 0 / c 1 / c 2] := by
  have q (i n) : er_quo i n = i / n := by unfold er_quo; /-> ⊢ (if n = 1 then i else if n = 2 then i / 2 else i / n) = i / n -/ split_ifs <;> simp [*]
  have e := er_sub.eq_1 f o i
  simp only [q, ← Nat.mod_def] at e
  --> e : er_sub f o i = i % (min (f % 256) (o % 256) + 1) + 256 * (i / (min (f % 256) (o % 256) + 1) % (min (f / 256 % 256) (o / 256 % 256) + 1)) + 65536 * (i / (min (f % 256) (o % 256) + 1) / (min (f / 256 % 256) (o / 256 % 256) + 1) % (min (f / 65536 % 256) (o / 65536 % 256) + 1)) + 16777216 * (i / (min (f % 256) (o % 256) + 1) / (min (f / 256 % 256) (o / 256 % 256) + 1) / (min (f / 65536 % 256) (o / 65536 % 256) + 1))
  simp only [bytes f, bytes o, ← cap.eq_1] at e
  --> e : er_sub f o i = i % cap f o 0 + 256 * (i / cap f o 0 % cap f o 1) + 65536 * (i / cap f o 0 / cap f o 1 % cap f o 2) + 16777216 * (i / cap f o 0 / cap f o 1 / cap f o 2)
  have l : i / cap f o 0 / cap f o 1 / cap f o 2 < cap f o 3 := by simpa [Nat.div_lt_iff_lt_mul (show 0 < cap f o _ from Nat.succ_pos _), num_eq] using h
  have a (i g) : i % cap f o g < cap f o g := Nat.mod_lt _ (Nat.succ_pos _)
  have b (g) : cap f o g ≤ 256 := min_lt_of_left_lt (B_lt f g)
  simp [bytes_pack (a := 0) (b := 0) e (by simp [(a ..).trans_le (b _), l.trans_le (b _)]), mem_box, forall4, a, l]

theorem sum_sub (F : Count → R) : ∑ i ∈ range (er_num f o), F (B (er_sub f o i)) = ∑ m ∈ box (cap f o), F m := by
  rw [sum_congr rfl fun i h => congrArg F (sub_spec (mem_range.1 h)).2, sum_box, num_eq, ← sum_div_mod, ← sum_div_mod, ← sum_div_mod]

def ways (u v f o : ℕ) (m : Count) : ℕ := ∏ g, (B f g).choose (m g) * (two u v g - B f g).choose (B o g - m g)

theorem tM_eq : er_tM h u v f o i = ways u v f o (B (er_sub f o i)) * er_lin h (legs f) (legs o) (B4 f) (legs (er_sub f o i)) := by
  simp [er_tM, er_tM0, bytes f, bytes o, bytes (er_sub ..), ways, Fin.prod_univ_four, two, binT_eq]

theorem sum_half (F : ℕ → ℕ) {G : ℕ → ℕ} (e : ∀ s, G s = er_half (625 * u + p + 5 * q + 25 * r + 125 * t) s * F s + if s = 0 then 0 else G (s - 1))
    (h : max p r < 5) (k : max q t < 5) : G (min p r + min q t) = ∑ y ∈ range (min q t + 1), ∑ x ∈ range (min p r + 1), er_way u p r x * er_way u q t y * F (x + y) := by
  generalize hi : 625 * u + p + 5 * q + 25 * r + 125 * t = i at e
  --> i : ℕ;  hi : 625 * u + p + 5 * q + 25 * r + 125 * t = i
  --> e : ∀ (s : ℕ), G s = er_half i s * F s + if s = 0 then 0 else G (s - 1)
  have a (s) : G s = ∑ s ∈ range (s + 1), er_half i s * F s := by induction s <;> rw [e, sum_range_succ_comm] <;> clear e <;> simp [*]
  have b : i / 625 = u ∧ i % 5 = p ∧ i / 5 % 5 = q ∧ i / 25 % 5 = r ∧ i / 125 % 5 = t := by
    rw [max_lt_iff] at h k; /-> h : p < 5 ∧ r < 5;  k : q < 5 ∧ t < 5 -/ and_intros <;> omo hi h k
  simp only [a, er_half, b, sum_mul]
  --> ⊢ ∑ x ∈ range (min p r + min q t + 1), ∑ x_1 ∈ range (min q t + 1), ∑ i ∈ range (min p r + 1), (if i + x_1 = x then er_way u p r i * er_way u q t x_1 else 0) * F x = …
  rw [sum_comm]; congr! 1 with y hy; rw [sum_comm]; congr! 1 with x hx
  --> y : ℕ;  hy : y ∈ range (min q t + 1);  x : ℕ;  hx : x ∈ range (min p r + 1)
  --> ⊢ ∑ x_1 ∈ range (min p r + min q t + 1), (if x + y = x_1 then er_way u p r x * er_way u q t y else 0) * F x_1 = …
  simp only [ite_mul, zero_mul, sum_ite_eq, mem_range] at hx hy ⊢
  --> hx : x < min p r + 1;  hy : y < min q t + 1
  --> ⊢ (if x + y < min p r + min q t + 1 then … else 0) = er_way u p r x * er_way u q t y * F (x + y)
  exact if_pos (by omo hx hy)

theorem total_eq : er_total h u v f o = ∑ m ∈ box (cap f o), ways u v f o m * er_lin h (legs f) (legs o) (B4 f) (∑ g, m g) := by
  simp only [er_total, bytes f, bytes o]
  split_ifs with H
  swap; /-> H : ¬(max (B f 0) (B o 0) < 5 ∧ max (B f 1) (B o 1) < 5 ∧ max (B f 2) (B o 2) < 5 ∧ max (B f 3) (B o 3) < 5 ∧ legs f < 16 ∧ legs o < 16 ∧ B4 f < 8)  ⊢ ∑ x ∈ range (er_num f o), er_tM0 h u v f o x = … -/ simp only [← sum_sub, ← er_tM.eq_1, tM_eq, sum_B]
  --> H : max (B f 0) (B o 0) < 5 ∧ max (B f 1) (B o 1) < 5 ∧ max (B f 2) (B o 2) < 5 ∧ max (B f 3) (B o 3) < 5 ∧ legs f < 16 ∧ legs o < 16 ∧ B4 f < 8
  --> ⊢ er_outer (min (B f 2) (B o 2) + min (B f 3) (B o 3)) h (2048 * legs f + 128 * legs o + 16 * B4 f) (625 * v + B f 2 + 5 * B f 3 + 25 * B o 2 + 125 * B o 3) (min (B f 0) (B o 0) + min (B f 1) (B o 1)) (625 * u + B f 0 + 5 * B f 1 + 25 * B o 0 + 125 * B o 1) = …
  rw [sum_half _ (er_outer.eq_1 · h _ _ _ _) H.2.2.1 H.2.2.2.1, sum_box]
  --> ⊢ ∑ y ∈ range (min (B f 3) (B o 3) + 1), ∑ x ∈ range (min (B f 2) (B o 2) + 1), er_way v (B f 2) (B o 2) x * er_way v (B f 3) (B o 3) y * er_inner … h (2048 * legs f + 128 * legs o + 16 * B4 f + (x + y)) … = ∑ t ∈ range (cap f o 3), ∑ r ∈ range (cap f o 2), ∑ q ∈ range (cap f o 1), ∑ p ∈ range (cap f o 0), ways u v f o ![p, q, r, t] * er_lin h (legs f) (legs o) (B4 f) (∑ g, ![p, q, r, t] g)
  simp only [fun l => sum_half (u := u) _ (er_inner.eq_1 · h l _) H.1 H.2.1, cap, mul_sum]
  congr! 4 with t ht r hr q hq p hp
  --> t : ℕ;  ht : t ∈ range (min (B f 3) (B o 3) + 1);  r : ℕ;  hr : r ∈ range (min (B f 2) (B o 2) + 1)
  --> q : ℕ;  hq : q ∈ range (min (B f 1) (B o 1) + 1);  p : ℕ;  hp : p ∈ range (min (B f 0) (B o 0) + 1)
  --> ⊢ er_way v (B f 2) (B o 2) r * er_way v (B f 3) (B o 3) t * (er_way u (B f 0) (B o 0) p * er_way u (B f 1) (B o 1) q * er_linT h (… + (r + t) + (p + q))) = …
  simp only [mem_range, Nat.lt_succ_iff, le_min_iff] at hp hq hr ht
  --> hp : p ≤ B f 0 ∧ p ≤ B o 0;  hq : q ≤ B f 1 ∧ q ≤ B o 1;  hr : r ≤ B f 2 ∧ r ≤ B o 2
  --> ht : t ≤ B f 3 ∧ t ≤ B o 3
  simp [ways, Fin.prod_univ_four, Fin.sum_univ_four, two, binT_eq, er_way, er_lin, H, show p + q + r + t < 16 by omo hp hq hr ht H.2.2.2.2.1 (legs.eq_1 f)]
  ring_nf

theorem sum_tM : ∑ i ∈ range (er_num f o), er_tM h u v f o i = er_total h u v f o := by simp only [total_eq, ← sum_sub, tM_eq, sum_B]

theorem lin_eq : er_lin h e n f s = er_lin0 h e n f s := by
  unfold er_lin er_linT; split
  --> h✝ : e < 16 ∧ n < 16 ∧ f < 8 ∧ s < 16
  --> ⊢ er_lin0 h ((2048 * e + 128 * n + 16 * f + s) / 2048) ((2048 * e + 128 * n + 16 * f + s) / 128 % 16) ((2048 * e + 128 * n + 16 * f + s) / 16 % 8) ((2048 * e + 128 * n + 16 * f + s) % 16) = er_lin0 h e n f s
  · congr 1 <;> omega
  --> h✝ : ¬(e < 16 ∧ n < 16 ∧ f < 8 ∧ s < 16)  ⊢ er_lin0 h e n f s = er_lin0 h e n f s
  · rfl

theorem lin_pos (H : e = 0 ∨ s ≠ 0) : 0 < er_lin h e n f s := by rw [lin_eq, er_lin0]; /-> ⊢ 0 < if s = 0 ∧ e ≠ 0 then 0 else min (tl_down (er_top h e n - er_W h e n f s) / 16777216 + 1) 65536 -/ split <;> omega

theorem total_le (H : Fits u v f) : er_total h u v f o ≤ (∏ g, (two u v g).choose (B o g)) * 65536 := by
  have l (e n f s) : er_lin h e n f s ≤ 65536 := by rw [lin_eq, er_lin0]; /-> ⊢ (if s = 0 ∧ e ≠ 0 then 0 else min (tl_down (er_top h e n - er_W h e n f s) / 16777216 + 1) 65536) ≤ 65536 -/ split <;> simp
  grw [total_eq, sum_le_sum fun _ _ => Nat.mul_le_mul_left _ (l ..), ← sum_mul]
  --> ⊢ (∑ i ∈ box (cap f o), ways u v f o i) * 65536 ≤ (∏ g, (two u v g).choose (B o g)) * 65536
  gcongr
  --> ⊢ ∑ i ∈ box (cap f o), ways u v f o i ≤ ∏ g, (two u v g).choose (B o g)
  refine (prod_univ_sum _ fun g m => (B f g).choose m * (two u v g - B f g).choose (B o g - m)).ge.trans (prod_le_prod' fun g _ => ?_)
  --> g : Fin 4;  x✝ : g ∈ univ
  --> ⊢ ∑ j ∈ range (cap f o g), (B f g).choose j * (two u v g - B f g).choose (B o g - j) ≤ (two u v g).choose (B o g)
  conv_rhs => rw [← Nat.add_sub_of_le (fits_iff.1 H g), Nat.add_choose_eq, Nat.sum_antidiagonal_eq_sum_range_succ_mk]
  --> ⊢ … ≤ ∑ k ∈ range (B o g).succ, (B f g).choose (k, B o g - k).1 * (two u v g - B f g).choose (k, B o g - k).2
  exact sum_le_sum_of_subset (by simp [cap])

theorem has_M (j) (hi : i < er_num f o) (h0 : 0 < er_tM h u v f o i) :
    Has j (j + 1) (fun d => (if er_num f o < 3 then er_num f o - 1 else er_pM d j h u v f o - 1) = i) (er_tM h u v f o i / er_total h u v f o) := by
  have H := has_scan j sum_tM.le hi h0
  --> H : Has j (j + 1) (fun d => scan (er_tM h u v f o) (er_num f o) (tl_rand d j (er_total h u v f o)) = i + 1) (↑(er_tM h u v f o i) / ↑(er_total h u v f o))
  refine H.congr fun d => ?_
  --> d : Draw  ⊢ … ↔ scan (er_tM h u v f o) (er_num f o) (tl_rand d j (er_total h u v f o)) = i + 1
  have a (n) (h : n ≠ 0) : tl_rand d j n < n := by have := @randint_lt d j n; unfold tl_rand; /-> this : 0 < n → randint d j n < n  ⊢ (if n ≤ 1 then 0 else randint d j n) < n -/ split <;> omega
  have b (f n r) (h : r < ∑ i ∈ range n, f i) : scan f n r ≠ 0 := by
    clear * - h; fun_induction scan <;> simp_all [sum_range_succ]; /-> h✝ : f i✝ ≤ r✝;  ih1✝ : r✝ - f i✝ < ∑ i ∈ range i✝, f i → ¬scan f i✝ (r✝ - f i✝) = 0;  h : r✝ < ∑ i ∈ range i✝, f i + f i✝  ⊢ ¬scan f i✝ (r✝ - f i✝) = 0 -/ omega
  rw [er_pM, scan_eq (er_tM h u v f o) (er_sM · h u v f o 0) fun _ _ => er_sM.eq_1 ..]
  --> ⊢ (if er_num f o < 3 then er_num f o - 1 else … - 1) = i ↔ scan (er_tM h u v f o) (er_num f o) (tl_rand d j (er_total h u v f o)) = i + 1
  replace b := b _ _ _ ((a _ (Nat.cast_ne_zero.1 (div_ne_zero_iff.1 H.pos.ne').2)).trans_eq sum_tM.symm)
  --> b : scan (er_tM h u v f o) (er_num f o) (tl_rand d j (er_total h u v f o)) ≠ 0
  generalize tl_rand d j _ = r at b
  --> r : ℕ;  b : scan (er_tM h u v f o) (er_num f o) r ≠ 0
  --> ⊢ (if er_num f o < 3 then er_num f o - 1 else scan (er_tM h u v f o) (er_num f o) r - 1) = i ↔ scan (er_tM h u v f o) (er_num f o) r = i + 1
  suffices er_num f o = 2 → scan (er_tM h u v f o) (er_num f o) r ≠ 1 by split <;> rename_i k <;> omo k b this (scan_le (er_tM h u v f o) (er_num f o) r)
  intro e
  --> e : er_num f o = 2
  have n : legs f ≠ 0 := fun k => by simp [legs] at k; /-> k : ((B f 0 = 0 ∧ B f 1 = 0) ∧ B f 2 = 0) ∧ B f 3 = 0  ⊢ False -/ simp [num_eq, cap, k] at e
  have z : legs (er_sub f o 0) = 0 := by simp [legs, (sub_spec hi.pos).2]
  simp [e, scan, tM_eq (i := 0), z, lin_eq, er_lin0, n, ite_eq_iff]

/-! ## Logarithms -/

def lx (n : ℕ) : ℝ := n / 1048576 - 4096

theorem lx_mul (a b) : lx a + lx b ≤ lx (tl_mul a b) := by simpa [tl_ex, ← Real.exp_add, lx] using ex_mul a b
theorem lx_add (a b) : lx (a + b) = lx a + b / 1048576 := by simp [lx]; /-> ⊢ (↑a + ↑b) / 1048576 - 4096 = ↑a / 1048576 - 4096 + ↑b / 1048576 -/ ring
@[gcongr] theorem lx_mono (h : a ≤ b) : lx a ≤ lx b := by unfold lx; /-> ⊢ ↑a / 1048576 - 4096 ≤ ↑b / 1048576 - 4096 -/ gcongr
theorem lx_one : lx 4294967296 = 0 := by norm_num [lx]

def Le (x r : ℝ) : Prop := |x| ≤ Real.exp r

namespace Le
variable {x y r s : ℝ}

theorem mul (h : Le x r) (k : Le y s) : Le (x * y) (r + s) := by unfold Le at *; /-> h : |x| ≤ Real.exp r;  k : |y| ≤ Real.exp s  ⊢ |x * y| ≤ Real.exp (r + s) -/ grw [abs_mul, Real.exp_add, h, k]
theorem mono (h : Le x r) (l : r ≤ s) (e : y = x := by rfl) : Le y s := by unfold Le at *; /-> h : |x| ≤ Real.exp r  ⊢ |y| ≤ Real.exp s -/ grw [e, h, l]
theorem of_le (h : Le x r) (l : y ≤ x) (h0 : 0 ≤ y := by positivity) : Le y r := (abs_le_abs_of_nonneg h0 l).trans h
theorem one : Le 1 0 := by simp [Le]
theorem lg (h : tl_lg x < 1099511627776) (h0 : 0 ≤ x := by positivity) : Le x (lx (tl_lg x)) := (abs_of_nonneg h0).trans_le (le_lg h)
theorem self (x) : Le x (Real.log x) := by simpa [Le] using Real.le_exp_log |x|
theorem div (h : Le x r) (y) : Le (x / y) (r - Real.log y) := (h.mul (self y⁻¹)).mono (by simp)

end Le

theorem lin_spec (H : e = 0 ∨ s ≠ 0) (hs : s ≤ min e n) (hf : f ≤ 5) :
    lx (er_W h e n f s) ≤ Real.log (er_lin h e n f s / 65536) + lx (er_top h e n) := by
  have l : er_W h e n f s ≤ er_top h e n := le_trans (le_of_eq (by congr 1 <;> omo hf))
    (le_most (fun x => er_W h e n (x % 6) (x / 6)) (er_top0.eq_1 h e n) (show 6 * s + f < 6 * min e n + 6 by omo hs hf) :)
  rw [lin_eq, er_lin0, if_neg (by omega)]
  --> ⊢ lx (er_W h e n f s) ≤ Real.log (↑(min (tl_down (er_top h e n - er_W h e n f s) / 16777216 + 1) 65536) / 65536) + lx (er_top h e n)
  obtain ⟨x, e⟩ := Nat.exists_eq_add_of_le l
  --> H : e✝ = 0 ∨ s ≠ 0;  hs : s ≤ min e✝ n;  l : er_W h e✝ n f s ≤ er_top h e✝ n;  x : ℕ
  --> e : er_top h e✝ n = er_W h e✝ n f s + x
  --> ⊢ lx (er_W h e✝ n f s) ≤ Real.log (↑(min (tl_down (er_top h e✝ n - er_W h e✝ n f s) / 16777216 + 1) 65536) / 65536) + lx (er_top h e✝ n)
  rw [e, Nat.add_sub_cancel_left, lx_add]
  --> ⊢ lx (er_W h e✝ n f s) ≤ Real.log (↑(min (tl_down x / 16777216 + 1) 65536) / 65536) + (lx (er_W h e✝ n f s) + ↑x / 1048576)
  have a := (le_down x).trans (le_div_succ _ (b := 16777216) (by simp))
  --> a : 1099511627776 * dec x ≤ ↑16777216 * ↑(tl_down x / 16777216 + 1)
  have b : dec x ≤ 1 := (dec_anti x.zero_le).trans (by simp [dec])
  grw [← Real.log_le_log (dec_pos x)]
  --> ⊢ lx (er_W h e✝ n f s) ≤ Real.log (dec x) + (lx (er_W h e✝ n f s) + ↑x / 1048576)
  · simp [dec]
  --> ⊢ dec x ≤ ↑(min (tl_down x / 16777216 + 1) 65536) / 65536
  · rw [le_div_iff₀ (by simp), Nat.cast_min, le_min_iff]; push_cast at a ⊢; /-> a : 1099511627776 * dec x ≤ 16777216 * (↑(tl_down x / 16777216) + 1)  ⊢ dec x * 65536 ≤ ↑(tl_down x / 16777216) + 1 ∧ dec x * 65536 ≤ 65536 -/ constructor <;> linarith only [a, b]

end
end Hub.Ear
end

section -- Hub.Norms.Spec
namespace Hub.Norms
open Numerics

noncomputable def c₀ (β e : Count) : ℝ := nm_c (β 0 + e 0) (β 2 + e 2) (β 0) (β 1) (β 2) (β 3)

structure NormsOK : Prop where
  norm : NormBound (vertex Model.g₀ Model.T₀) c₀
  nonneg : ∀ a b p q r t, 0 ≤ nm_c a b p q r t
  le : ∀ a b p q r t, nm_c a b p q r t ≤ nm_h a b
  pos : ∀ a b, 0 < nm_h a b

end Hub.Norms
end

section -- Hub.Ear.Decide
/-! The probability of a decision, and the inequality of the dynamic program. -/

namespace Hub.Ear
noncomputable section
open Finset Numerics Prob Chance Tail

variable {a b c e f h i j k m n o p q r s t u v V : ℕ}

def freq (V t : ℕ) : ℕ := if t = 0 then 0 else tl_expT (min ((V - t) / 256) 113999)

theorem of_ite {C} [Decidable C] (h : a < if C then n else 0) : a < n := by split at h <;> omega
theorem to_ite {C} [Decidable C] (h : C ∧ a < n ∧ n < m) : a < (if C then n else 0) ∧ (if C then n else 0) < m := (if_pos h.1).symm ▸ h.2
theorem dec_le  (n) : dec n ≤ 1 := (dec_anti n.zero_le).trans (by simp [dec])

theorem dec_small (h : k * 726818 ≤ n) : dec n ≤ (2 ^ k)⁻¹ := by
  rw [← inv_pow]; grw [dec_anti h, dec_mul]; gcongr; /-> ⊢ 0 ≤ dec 726818 -/ exact (dec_pos _).le
  --> ⊢ dec 726818 ≤ 2⁻¹
  rw [dec, ← Real.le_log_iff_exp_le (by simp), Real.log_inv]; push_cast; /-> ⊢ -(726818 / 1048576) ≤ -Real.log 2 -/ linarith only [Real.log_two_lt_d9]

theorem add_spec (h : a ≠ 0) : ∃ z, tl_add a b + 1 = max a b + z ∧ 1 + dec (max a b - min a b) ≤ Real.exp (z / 1048576) := by
  unfold tl_add; split_ifs with k
  --> k : min a b + 14848000 ≤ max a b ∨ a = 0
  --> ⊢ ∃ z, max a b + 1 = max a b + z ∧ 1 + dec (max a b - min a b) ≤ Real.exp (↑z / 1048576)
  · exact ⟨1, rfl, by grw [dec_small (k := 20) (by omega), ← Real.add_one_le_exp]; /-> ⊢ 1 + (2 ^ 20)⁻¹ ≤ ↑1 / 1048576 + 1 -/ norm_num⟩
  --> k : ¬(min a b + 14848000 ≤ max a b ∨ a = 0)
  --> ⊢ ∃ z, max a b + tl_addT ((max a b - min a b) / 512) + 1 = max a b + z ∧ …
  refine ⟨_, add_assoc .., ?_⟩
  --> ⊢ 1 + dec (max a b - min a b) ≤ Real.exp (↑(tl_addT ((max a b - min a b) / 512) + 1) / 1048576)
  grw [dec_anti (Nat.div_mul_le_self _ 512), Real.le_exp_log (1 + _), Real.exp_le_exp, tl_addT]
  --> ⊢ Real.log (1 + dec ((max a b - min a b) / 512 * 512)) ≤ ↑(u_floor (1048576 * Real.log (1 + Real.exp (-(↑((max a b - min a b) / 512) / 2048)))) + 1 + 1) / 1048576
  generalize (max a b - min a b) / 512 = i
  --> i : ℕ
  --> ⊢ Real.log (1 + dec (i * 512)) ≤ ↑(u_floor (1048576 * Real.log (1 + Real.exp (-(↑i / 2048)))) + 1 + 1) / 1048576
  rw [show Real.exp (-(i / 2048)) = dec (i * 512) by simp [dec]; /-> ⊢ ↑i / 2048 = ↑i * 512 / 1048576 -/ ring]
  --> ⊢ Real.log (1 + dec (i * 512)) ≤ ↑(u_floor (1048576 * Real.log (1 + dec (i * 512))) + 1 + 1) / 1048576
  have := Real.log_le_sub_one_of_pos (add_pos one_pos (dec_pos (i * 512)))
  --> this : Real.log (1 + dec (i * 512)) ≤ 1 + dec (i * 512) - 1
  push_cast; /-> ⊢ Real.log (1 + dec (i * 512)) ≤ (↑(u_floor (1048576 * Real.log (1 + dec (i * 512)))) + 1 + 1) / 1048576 -/ linarith only [lt_floor (x := 1048576 * Real.log (1 + dec (i * 512))) (by linarith only [this, dec_le (i * 512)])]

theorem floor_le {x : ℝ} (h : 0 ≤ x) : u_floor x ≤ x := by grw [u_floor_eq, min_le_left, Nat.floor_le h]

theorem sum_freq (t : ℕ → ℕ) (F : ℕ → ℕ → ℕ) (hF : ∀ i z, F i z = if i = 0 then z else F (i - 1) (tl_add (t (i - 1)) z)) (hn : n < 512)
    (e : V = F n 0 + n + 258) : ∑ x ∈ range n, freq V (t x) ≤ 1099511627776 := by
  let g (x : ℕ) := 1099511627776 * Real.exp ((x + 255 - V) / 1048576)
  have ga (x y) : g (x + y) = g x * Real.exp (y / 1048576) := by simp [g, mul_assoc, ← Real.exp_add]; /-> ⊢ (↑x + ↑y + 255 - ↑V) / 1048576 = (↑x + 255 - ↑V) / 1048576 + ↑y / 1048576 -/ ring
  have gm {x y} (h : x ≤ y) : g x ≤ g y := by unfold g; /-> ⊢ 1099511627776 * Real.exp ((↑x + 255 - ↑V) / 1048576) ≤ 1099511627776 * Real.exp ((↑y + 255 - ↑V) / 1048576) -/ gcongr
  have a (x) : freq V x ≤ g x + 3 := by
    have p : 0 < g x := by positivity
    unfold freq tl_expT; split; simp; /-> h✝ : x = 0  ⊢ 0 ≤ g x + 3 -/ positivity
    --> h✝ : ¬x = 0
    --> ⊢ ↑(u_floor (1099511627776 * Real.exp (-(↑(min ((V - x) / 256) 113999) / 4096)) + 0.1) + 1) ≤ g x + 3
    generalize hi : min _ 113999 = i
    --> i : ℕ;  hi : min ((V - x) / 256) 113999 = i
    --> ⊢ ↑(u_floor (1099511627776 * Real.exp (-(↑i / 4096)) + 0.1) + 1) ≤ g x + 3
    grw [Nat.cast_succ, floor_le (by positivity), show Real.exp (-(i / 4096)) = dec (i * 256) by simp [dec]; ring]
    --> ⊢ 1099511627776 * dec (i * 256) + 0.1 + 1 ≤ g x + 3
    obtain h | h : 40 * 726818 ≤ i * 256 ∨ V ≤ x + 255 + i * 256 := by omo hi
    · grw [dec_small h, ← p]; /-> ⊢ 1099511627776 * (2 ^ 40)⁻¹ + 0.1 + 1 ≤ 0 + 3 -/ norm_num
    rify at h
    --> h : ↑V ≤ ↑x + 255 + ↑i * 256
    unfold g dec; rw [add_assoc]; /-> ⊢ 1099511627776 * Real.exp (-(↑(i * 256) / 1048576)) + (0.1 + 1) ≤ 1099511627776 * Real.exp ((↑x + 255 - ↑V) / 1048576) + 3 -/ gcongr <;> push_cast <;> linarith only [h]
  have b (x y m) : freq V x + g (m + y) ≤ g (m + 1 + tl_add x y) + 3 := by
    by_cases h : x = 0
    --> h : x = 0
    · simpa [h, freq, tl_add] using le_add_of_le_of_nonneg (gm (by simp)) three_pos.le
    --> h : ¬x = 0
    obtain ⟨z, e, l⟩ := add_spec (b := y) h
    --> z : ℕ;  e : tl_add x y + 1 = max x y + z;  l : 1 + dec (max x y - min x y) ≤ Real.exp (↑z / 1048576)
    grw [a, gm (Nat.le_add_left x m), add_right_comm, ← fn_min_add_fn_max (g <| m + ·), show m + 1 + _ = m + max x y + z by omo e, ga _ z, ← l]
    --> ⊢ g (m + min x y) + g (m + max x y) + 3 ≤ g (m + max x y) * (1 + dec (max x y - min x y)) + 3
    obtain ⟨w, e⟩ := Nat.exists_eq_add_of_le (min_le_max (a := x) (b := y))
    --> w : ℕ;  e : max x y = min x y + w
    simp only [e, Nat.add_sub_cancel_left, ← add_assoc, ga _ w, dec, Real.exp_neg]
    --> ⊢ g (m + min x y) + g (m + min x y) * Real.exp (↑w / 1048576) + 3 ≤ g (m + min x y) * Real.exp (↑w / 1048576) * (1 + (Real.exp (↑w / 1048576))⁻¹) + 3
    exact le_of_eq (by field_simp; /-> ⊢ g (m + min x y) * (1 + Real.exp (↑w / 1048576)) + 3 = g (m + min x y) * (Real.exp (↑w / 1048576) + 1) + 3 -/ ring)
  have c (i) : ∀ z m, ∑ x ∈ range i, (freq V (t x) : ℝ) + g (m + z) ≤ g (m + i + F i z) + 3 * i := by
    induction i <;> intro z m <;> rw [hF]
    --> z m : ℕ
    --> ⊢ ∑ x ∈ range 0, ↑(freq V (t x)) + g (m + z) ≤ g (m + 0 + if 0 = 0 then z else F (0 - 1) (tl_add (t (0 - 1)) z)) + 3 * ↑0
    · simp
    --> a✝ : ∀ (z m : ℕ), ∑ x ∈ range n✝, ↑(freq V (t x)) + g (m + z) ≤ g (m + n✝ + F n✝ z) + 3 * ↑n✝
    --> z m : ℕ
    --> ⊢ ∑ x ∈ range (n✝ + 1), ↑(freq V (t x)) + g (m + z) ≤ g (m + (n✝ + 1) + if n✝ + 1 = 0 then z else F (n✝ + 1 - 1) (tl_add (t (n✝ + 1 - 1)) z)) + 3 * ↑(n✝ + 1)
    rename_i i ih
    --> ih : ∀ (z m : ℕ), ∑ x ∈ range i, ↑(freq V (t x)) + g (m + z) ≤ g (m + i + F i z) + 3 * ↑i
    --> ⊢ ∑ x ∈ range (i + 1), ↑(freq V (t x)) + g (m + z) ≤ g (m + (i + 1) + if i + 1 = 0 then z else F (i + 1 - 1) (tl_add (t (i + 1 - 1)) z)) + 3 * ↑(i + 1)
    simp [sum_range_succ, show m + (i + 1) = m + 1 + i by ring]
    --> ⊢ ∑ x ∈ range i, ↑(freq V (t x)) + ↑(freq V (t i)) + g (m + z) ≤ g (m + 1 + i + F i (tl_add (t i) z)) + 3 * (↑i + 1)
    linarith only [ih (tl_add (t i) z) (m + 1), b (t i) z m]
  have l : g (0 + n + F n 0) ≤ 1099511627776 * (3 / 1048576 + 1)⁻¹ := by
    grw [Real.add_one_le_exp, ← Real.exp_neg]; simp [g, e]; /-> ⊢ (↑n + ↑(F n 0) + 255 - (↑(F n 0) + ↑n + 258)) / 1048576 ≤ -(3 / 1048576) -/ linarith only
  rify at hn ⊢
  --> hn : ↑n < 512  ⊢ ∑ x ∈ range n, ↑(freq V (t x)) ≤ 1099511627776
  linarith only [c n 0 0, l, hn, show 0 < g (0 + 0) by positivity]

structure Choice (P : Draw → ℕ → ℕ) (f t : ℕ → ℕ) (n V A : ℕ) : Prop where
  le {d j x} : P d j = x + 1 → x < n
  has (j x) {y} : V = A → x < n ∧ n < 512 → t x = y + 1 →
    Has j (j + 1) (P · j = x + 1) (f x / 1099511627776) ∧ lx (y + 1) ≤ Real.log (f x / 1099511627776) + lx V

theorem choice {A} (P : Draw → ℕ → ℕ) (f t : ℕ → ℕ) (F : ℕ → ℕ → ℕ) (s : ℕ → ℕ → ℕ → ℕ) (hP : ∀ d j, P d j = s n V (tl_rand d j 1099511627776))
    (hs : ∀ i r, s i V r = let x := if i = 0 then 0 else f (i - 1); if i = 0 then 0 else if r < x then i else s (i - 1) V (r - x))
    (hF : ∀ i z, F i z = if i = 0 then z else F (i - 1) (tl_add (t (i - 1)) z)) (hf : ∀ x, f x = freq V (t x)) (hA : A = F n 0 + n + 258) : Choice P f t n V A := by
  constructor <;> simp only [hP, scan_eq f (s · V) hs]
  --> ⊢ ∀ {d : Draw} {j x : ℕ}, scan f n (tl_rand d j 1099511627776) = x + 1 → x < n
  · exact fun h => h.ge.trans (scan_le ..)
  --> ⊢ ∀ (j x : ℕ) {y : ℕ}, V = A → x < n ∧ n < 512 → t x = y + 1 → Has j (j + 1) (fun x_1 => scan f n (tl_rand x_1 j 1099511627776) = x + 1) (↑(f x) / 1099511627776) ∧ lx (y + 1) ≤ Real.log (↑(f x) / 1099511627776) + lx V
  intro j x y ok ⟨hx, hn⟩ e
  --> j x y : ℕ;  ok : V = A;  hx : x < n;  hn : n < 512;  e : t x = y + 1
  replace ok := sum_freq t F hF hn (ok.trans hA)
  --> ok : ∑ x ∈ range n, freq V (t x) ≤ 1099511627776
  simp only [← hf] at ok
  --> ok : ∑ x ∈ range n, f x ≤ 1099511627776
  have a := (single_le_sum (by simp) (mem_range.2 hx)).trans ok
  --> a : f x ≤ 1099511627776
  have b : 1099511627776 * dec (V - (y + 1)) < f x := by
    rw [hf, e, freq, if_neg y.succ_ne_zero, tl_expT, Nat.cast_succ]
    --> ⊢ 1099511627776 * dec (V - (y + 1)) < ↑(u_floor (1099511627776 * Real.exp (-(↑(min ((V - (y + 1)) / 256) 113999) / 4096)) + 0.1)) + 1
    have h : min ((V - (y + 1)) / 256) 113999 * 256 ≤ V - (y + 1) := by omega
    generalize min _ 113999 = i at *
    --> i : ℕ;  h : i * 256 ≤ V - (y + 1)
    --> ⊢ 1099511627776 * dec (V - (y + 1)) < ↑(u_floor (1099511627776 * Real.exp (-(↑i / 4096)) + 0.1)) + 1
    have := dec_le (i * 256)
    --> this : dec (i * 256) ≤ 1
    rw [show Real.exp (-(i / 4096)) = dec (i * 256) by simp [dec]; ring]
    --> ⊢ 1099511627776 * dec (V - (y + 1)) < ↑(u_floor (1099511627776 * dec (i * 256) + 0.1)) + 1
    linarith only [lt_floor (x := 1099511627776 * dec (i * 256) + 0.1) (by linarith only [this]), dec_anti h]
  have p := dec_pos (V - (y + 1))
  --> p : 0 < dec (V - (y + 1))
  refine ⟨has_scan j ok hx (Nat.cast_pos.1 (b.trans' (by positivity))), ?_⟩
  --> ⊢ lx (y + 1) ≤ Real.log (↑(f x) / 1099511627776) + lx V
  obtain ⟨z, rfl⟩ : ∃ z, V = y + 1 + z := Nat.exists_eq_add_of_le <| le_of_not_ge fun h => by
    --> h : V ≤ y + 1  ⊢ False
    simp [Nat.sub_eq_zero_of_le h, dec] at b; /-> b : 1099511627776 < f x -/ omega
  --> ⊢ lx (y + 1) ≤ Real.log (↑(f x) / 1099511627776) + lx (y + 1 + z)
  grw [← Real.log_le_log p (by linarith only [b]), lx_add _ z]
  --> ⊢ lx (y + 1) ≤ Real.log (dec (y + 1 + z - (y + 1))) + (lx (y + 1) + ↑z / 1048576)
  simp [dec]

open Lean in
local macro "node% " X:ident a:(ppSpace colGt term:max)* : term =>
  let n (p : String) := Name.str `Numerics s!"er_{p}{X.getId}"
  let i p := mkIdent (n p)
  `((choice (fun d j => $(i "p") d j $a*) ($(i "f") $a*) ($(i "t") $a*) ($(i "fold") $a*) (fun i => $(i "s") i $a*)
    (fun d j => $(mkIdent (n "p" ++ `eq_1)) d j $a*) (fun _ _ => $(mkIdent (n "s" ++ `eq_1)) ..)
    (fun _ _ => $(mkIdent (n "fold" ++ `eq_1)) ..) (fun _ => rfl) ($(mkIdent (n "all" ++ `eq_1)) $a*) :))

def Cls (h f c : ℕ) : Prop := c = min (legs f) 15 ∨ 16 ≤ c ∧ c < min (er_lim h) 512 ∧ er_keyT c = f

theorem Cls.width (H : Cls h f c) : er_width c = min (legs f) 15 := by simp only [er_width, bytes (er_keyT c)]; /-> ⊢ (if c < 16 then c else min (legs (er_keyT c)) 15) = min (legs f) 15 -/ obtain h | h := H <;> simp [h]

theorem cls_key (h t o) : Cls h (er_key t o) (er_classOf h t o) := by
  unfold er_classOf; extract_lets c; split
  --> c : ℕ;  h✝ : 16 ≤ c ∧ c < min (er_lim h) 512 ∧ er_keyT c = er_key t o  ⊢ Cls h (er_key t o) c
  exacts [.inr ‹_›, .inl rfl]

def col (c x : ℕ) : ℕ := if x < 212 then x else x + 4 * er_tag c
theorem tag_lt (c) : er_tag c < 5 := Nat.lt_succ_of_le (min_le_right ..)
theorem K_le (s) : er_K s ≤ 127 := min_le_right ..
theorem one_le_boost (s a b) : 1 ≤ er_boost s a b := by unfold er_boost; /-> ⊢ 1 ≤ if bk_lim a b < er_K s then max (er_infl s) 1 else 1 -/ split <;> simp
theorem inv_pos (n) : 0 < tl_inv n := by unfold tl_inv; /-> ⊢ 0 < 1 / ↑n.factorial -/ positivity
theorem legs_mod : legs (o % 4294967296) = legs o := by simp only [legs, B_mod]

def after (s k u v c o : ℕ) : ℕ :=
  er_bound s (k + legs o - 2 * (B4 o + B5 o)) (u + B4 o - (B o 0 + B o 1)) (v + B5 o - (B o 2 + B o 3)) (2 * (B4 o + B5 o) - legs o) (er_classOf (s - 20) (er_tag c) o)

def Six (j s k u v p n r m a b : ℕ) (d : Draw) : Prop := er_pH0 d (j + 1) s k u v = a + 1 ∧ er_pH1 d (j + 2) s k u v a = n + 1 ∧
  er_pH2 d (j + 3) s (k + n - 2 * a) (u + a - n) v a = b + 1 ∧ er_pH3 d (j + 4) s (k + n - 2 * a) (u + a - n) v b = m + 1 ∧
  er_pS d (j + 5) u a n = p + 1 ∧ er_pS d (j + 6) v b m = r + 1

theorem heavy_spec {d} (hk : k + 2 * (u + v) ≤ 127) (H : 0 < B4 o + B5 o) (e : er_heavy d j s k u v = o) :
    ¬(B4 o < 5 ∧ B5 o < 5) ∧ Six j s k u v (B o 0) (B o 0 + B o 1) (B o 2) (B o 2 + B o 3) (B4 o) (B5 o) d := by
  have z : 0 ≠ o := by rintro rfl; /-> H : 0 < B4 0 + B5 0;  e : er_heavy d j s k u v = 0  ⊢ False -/ simp [B4, B5] at H
  simp +contextual [er_heavy, er_heavy2, ite_eq_iff (c := o), z, and_assoc, -not_and, -not_lt] at e
  obtain ⟨h0, h1, h2, l, h3, h4, h5, e⟩ := e
  --> h0 : ¬er_pH0 d (j + 1) s k u v = 0;  h1 : ¬er_pH1 d (j + 2) s k u v (er_pH0 d (j + 1) s k u v - 1) = 0
  --> h2 : ¬er_pH2 d (j + 3) s (k + (er_pH1 d (j + 2) s k u v (er_pH0 d (j + 1) s k u v - 1) - 1) - 2 * (er_pH0 d (j + 1) s k u v - 1)) (u + (er_pH0 d (j + 1) s k u v - 1) - (er_pH1 d (j + 2) s k u v (er_pH0 d (j + 1) s k u v - 1) - 1)) v (er_pH0 d (j + 1) s k u v - 1) = 0
  --> h4 : ¬er_pS d (j + 5) u (er_pH0 d (j + 1) s k u v - 1) ((if er_pH0 d (j + 1) s k u v = 0 then 0 else er_pH1 d (j + 2) s k u v (er_pH0 d (j + 1) s k u v - 1)) - 1) = 0
  obtain ⟨a, h0⟩ := Nat.exists_eq_add_one_of_ne_zero h0
  --> a : ℕ;  h0 : er_pH0 d (j + 1) s k u v = a + 1
  simp [h0] at h1 h2 l h3 h4 h5 e
  --> h1 : ¬er_pH1 d (j + 2) s k u v a = 0
  --> h2 : ¬er_pH2 d (j + 3) s (k + (er_pH1 d (j + 2) s k u v a - 1) - 2 * a) (u + a - (er_pH1 d (j + 2) s k u v a - 1)) v a = 0
  --> l : a + 1 < 6 → 6 ≤ if er_pH1 d (j + 2) s k u v a = 0 then 0 else er_pH2 d (j + 3) s (k + (er_pH1 d (j + 2) s k u v a - 1) - 2 * a) (u + a - (er_pH1 d (j + 2) s k u v a - 1)) v a
  --> h3 : ¬er_pH3 d (j + 4) s (k + (er_pH1 d (j + 2) s k u v a - 1) - 2 * a) (u + a - (er_pH1 d (j + 2) s k u v a - 1)) v ((if er_pH1 d (j + 2) s k u v a = 0 then 0 else er_pH2 d (j + 3) s (k + (er_pH1 d (j + 2) s k u v a - 1) - 2 * a) (u + a - (er_pH1 d (j + 2) s k u v a - 1)) v a) - 1) = 0
  --> h4 : ¬er_pS d (j + 5) u a (er_pH1 d (j + 2) s k u v a - 1) = 0
  obtain ⟨n, h1⟩ := Nat.exists_eq_add_one_of_ne_zero h1
  --> n : ℕ;  h1 : er_pH1 d (j + 2) s k u v a = n + 1
  simp [h1] at h2 l h3 h4 h5 e
  --> h2 : ¬er_pH2 d (j + 3) s (k + n - 2 * a) (u + a - n) v a = 0
  --> l : a + 1 < 6 → 6 ≤ er_pH2 d (j + 3) s (k + n - 2 * a) (u + a - n) v a
  --> h3 : ¬er_pH3 d (j + 4) s (k + n - 2 * a) (u + a - n) v (er_pH2 d (j + 3) s (k + n - 2 * a) (u + a - n) v a - 1) = 0
  --> h4 : ¬er_pS d (j + 5) u a n = 0
  --> h5 : ¬er_pS d (j + 6) v (er_pH2 d (j + 3) s (k + n - 2 * a) (u + a - n) v a - 1) (er_pH3 d (j + 4) s (k + n - 2 * a) (u + a - n) v (er_pH2 d (j + 3) s (k + n - 2 * a) (u + a - n) v a - 1) - 1) = 0
  obtain ⟨b, h2⟩ := Nat.exists_eq_add_one_of_ne_zero h2
  --> b : ℕ;  h2 : er_pH2 d (j + 3) s (k + n - 2 * a) (u + a - n) v a = b + 1
  simp [h2] at l h3 h5 e
  --> l : a + 1 < 6 → 5 ≤ b;  h3 : ¬er_pH3 d (j + 4) s (k + n - 2 * a) (u + a - n) v b = 0
  --> h5 : ¬er_pS d (j + 6) v b (er_pH3 d (j + 4) s (k + n - 2 * a) (u + a - n) v b - 1) = 0
  --> e : er_pack (er_pS d (j + 5) u a n - 1) (n - (er_pS d (j + 5) u a n - 1)) (er_pS d (j + 6) v b (er_pH3 d (j + 4) s (k + n - 2 * a) (u + a - n) v b - 1) - 1) (er_pH3 d (j + 4) s (k + n - 2 * a) (u + a - n) v b - 1 - (er_pS d (j + 6) v b (er_pH3 d (j + 4) s (k + n - 2 * a) (u + a - n) v b - 1) - 1)) a b = o
  obtain ⟨m, h3⟩ := Nat.exists_eq_add_one_of_ne_zero h3
  --> m : ℕ;  h3 : er_pH3 d (j + 4) s (k + n - 2 * a) (u + a - n) v b = m + 1
  simp [h3] at h5
  --> h5 : ¬er_pS d (j + 6) v b m = 0
  obtain ⟨p, h4⟩ := Nat.exists_eq_add_one_of_ne_zero h4
  --> p : ℕ;  h4 : er_pS d (j + 5) u a n = p + 1
  obtain ⟨r, h5⟩ := Nat.exists_eq_add_one_of_ne_zero h5
  --> r : ℕ;  h5 : er_pS d (j + 6) v b m = r + 1
  simp only [h3, h4, h5, Nat.add_sub_cancel, er_pack] at e
  --> e : p + 256 * (n - p) + 65536 * r + 16777216 * (m - r) + 4294967296 * a + 1099511627776 * b = o
  have lp := Nat.le_of_lt_succ ((node% S u a n).le h4)
  --> lp : p ≤ n
  have lr := Nat.le_of_lt_succ ((node% S v b m).le h5)
  --> lr : r ≤ m
  have := bytes_pack e.symm (by
    --> ⊢ p < 256 ∧ n - p < 256 ∧ r < 256 ∧ m - r < 256 ∧ a < 256 ∧ b < 256
    omo hk lp lr ((node% H0 s k u v).le h0) (of_ite ((node% H1 s k u v a).le h1))
      (of_ite ((node% H2 s (k + n - 2 * a) (u + a - n) v a).le h2)) (of_ite ((node% H3 s (k + n - 2 * a) (u + a - n) v b).le h3)))
  --> this : B o = ![p, n - p, r, m - r] ∧ B4 o = a ∧ B5 o = b ∧ o < 281474976710656
  simp [Six, *]; /-> ⊢ a < 5 → 5 ≤ b -/ omo l

theorem dot_eq (w a i) : er_dot (er_cP w i) (er_bP a (er_spot t i)) = er_fP w a t (2 * i) + er_fP w a t (2 * i + 1) ∧
    er_cP w i / 4294967296 * (er_bP a (er_spot t i) / 4294967296) = er_fP w a t (2 * i + 1) := by simp [er_dot, er_fP, Nat.mul_add_div]

theorem sP_eq (i w a r) : er_sP i w a t r = scan (er_fP w a t) (2 * i) r := by
  induction i generalizing r <;> rw [er_sP]
  --> ⊢ (if 0 = 0 then 0 else if r < er_dot (er_cP w (0 - 1)) (er_bP a (er_spot t (0 - 1))) then if r < er_cP w (0 - 1) / 4294967296 * (er_bP a (er_spot t (0 - 1)) / 4294967296) then 2 * 0 else 2 * 0 - 1 else er_sP (0 - 1) w a t (r - er_dot (er_cP w (0 - 1)) (er_bP a (er_spot t (0 - 1))))) = scan (er_fP w a t) (2 * 0) r
  · simp [scan]
  --> a✝ : ∀ (r : ℕ), er_sP n✝ w a t r = scan (er_fP w a t) (2 * n✝) r
  --> ⊢ (if n✝ + 1 = 0 then 0 else if r < er_dot (er_cP w (n✝ + 1 - 1)) (er_bP a (er_spot t (n✝ + 1 - 1))) then if r < er_cP w (n✝ + 1 - 1) / 4294967296 * (er_bP a (er_spot t (n✝ + 1 - 1)) / 4294967296) then 2 * (n✝ + 1) else 2 * (n✝ + 1) - 1 else er_sP (n✝ + 1 - 1) w a t (r - er_dot (er_cP w (n✝ + 1 - 1)) (er_bP a (er_spot t (n✝ + 1 - 1))))) = scan (er_fP w a t) (2 * (n✝ + 1)) r
  simp only [Nat.add_sub_cancel, dot_eq, Nat.mul_succ, scan, *]
  clear * -; grind only

theorem le_down28 (n) : 268435456 * dec n ≤ er_down28 n := by
  have := (le_down n).trans (le_div_succ _ (b := 4096) (by simp))
  --> this : 1099511627776 * dec n ≤ ↑4096 * ↑(tl_down n / 4096 + 1)
  rw [← er_down28, Nat.cast_ofNat] at this; /-> this : 1099511627776 * dec n ≤ 4096 * ↑(er_down28 n) -/ linarith only [this]

theorem le_coef {x} {ρ : ℝ} (h0 : 1 < x → er_wayT u v x ≠ 0 ∧ (er_countT (411 + x) = 0 → u + v = 0)) (hρ : 0 ≤ ρ ∧ ρ ≤ 1)
    (ht : t ≤ if x = 0 then er_topM h (er_width c) 0 (2 * (u + v) + 1) else if x = 1 then er_topM h (er_width c) er_rare 17 else er_top h (er_width c) (legs (er_countT (411 + x))))
    (hq : 16 ≤ c → 1 < x → ρ = er_total h u v (er_keyT c) (er_countT (411 + x)) / 65536 / er_wayT u v x) :
    0 < er_coef h u v c x ∧ 268435456 * dec (er_roof h (er_width c) - t) * ρ ≤ er_coef h u v c x := by
  have l : 268435456 * dec (er_roof h (er_width c) - t) ≤ if x = 0 then er_down28 (er_roof h (er_width c) - er_topM h (er_width c) 0 (2 * (u + v) + 1)) else er_slope h (er_width c) x := by
    simp only [er_slope, bytes (er_countT _)]
    --> ⊢ … ≤ ↑(if x = 0 then … else er_down28 (if x = 0 then 0 else er_roof h (er_width c) - if x = 1 then er_topM h (er_width c) er_rare 17 else er_top h (er_width c) (legs (er_countT (411 + x)))))
    by_cases k : x = 0 <;> simp only [k, if_true, if_false] at ht ⊢ <;> grw [← le_down28, dec_anti (Nat.sub_le_sub_left ht _)]
  simp only [er_coef]; rw [if_neg (by omo h0)]
  generalize e : ite (c < 16 ∨ x < 2) 65536 _ = q
  --> q : ℕ
  --> e : (if c < 16 ∨ x < 2 then 65536 else er_total h u v (er_keyT c) (er_countT (411 + x)) / er_wayT u v x + 1) = q
  --> ⊢ 0 < min ((if x = 0 then er_down28 (er_roof h (er_width c) - er_topM h (er_width c) 0 (2 * (u + v) + 1)) else er_slope h (er_width c) x) * q / 65536 + 1) 268435456 ∧ … ≤ ↑(min ((if x = 0 then er_down28 (er_roof h (er_width c) - er_topM h (er_width c) 0 (2 * (u + v) + 1)) else er_slope h (er_width c) x) * q / 65536 + 1) 268435456)
  have m : ρ ≤ q / 65536 := by
    subst e; split_ifs with k
    --> k : c < 16 ∨ x < 2  ⊢ ρ ≤ ↑65536 / 65536
    · simp [hρ]
    --> k : ¬(c < 16 ∨ x < 2)
    --> ⊢ ρ ≤ ↑(er_total h u v (er_keyT c) (er_countT (411 + x)) / er_wayT u v x + 1) / 65536
    rw [hq (by omo k) (by omo k), div_right_comm]; gcongr
    --> ⊢ ↑(er_total h u v (er_keyT c) (er_countT (411 + x))) / ↑(er_wayT u v x) ≤ …
    exact div_le_of_le_mul₀ (by positivity) (by positivity) ((le_div_succ _ (by omo h0 k)).trans_eq (mul_comm ..))
  rw [Nat.cast_min]
  --> ⊢ … ∧ … ≤ min ↑… ↑268435456
  have := hρ.1
  --> this : 0 ≤ ρ
  refine ⟨by simp, le_min ?_ (by grw [dec_le, hρ.2]; /-> ⊢ 268435456 * 1 * 1 ≤ ↑268435456 -/ simp)⟩
  --> ⊢ 268435456 * dec (er_roof h (er_width c) - t) * ρ ≤ ↑((if x = 0 then er_down28 (er_roof h (er_width c) - er_topM h (er_width c) 0 (2 * (u + v) + 1)) else er_slope h (er_width c) x) * q / 65536 + 1)
  grw [l, m, mul_div, ← Nat.cast_mul, le_div_succ (_ * q) (b := 65536) (by simp)]; /-> ⊢ ↑65536 * … / 65536 ≤ ↑((if x = 0 then er_down28 (er_roof h (er_width c) - er_topM h (er_width c) 0 (2 * (u + v) + 1)) else er_slope h (er_width c) x) * q / 65536 + 1) -/ simp

theorem quick_eq (d j x) (b : er_block a 0 = s ∧ er_block a 1 = k ∧ er_block a 2 = u ∧ er_block a 3 = v) : er_quick d j s k u v a x = er_pT d j s k u v x := by
  have l : tl_rand d j 1099511627776 < 1099511627776 := randint_lt d j (by simp)
  simp only [er_quick, er_memo, b, er_pT, scan_eq (er_fT s k u v x) (er_sT · s k u v x (er_vT (er_addr s k u v) x)) fun _ _ => er_sT.eq_1 ..]
  generalize tl_rand d j _ = r at l
  --> r : ℕ;  l : r < 1099511627776  ⊢ (long)
  have z (i r) : er_recall 0 i r = 0 := by rw [er_recall]; /-> ⊢ (if 0 = 0 ∨ r = 0 % 4096 then 0 else if r < 0 % 4096 then i else er_recall (0 / 4096) (i - 1) r) = 0 -/ simp
  suffices ∀ n i, ∀ z ≤ r, let y := er_recall (er_marks n i s k u v x z) i (r / 268435456); y = 0 ∨ y = scan (er_fT s k u v x) i (r - z) by
    --> this : ∀ (n i z : ℕ), z ≤ r → let y := er_recall (er_marks n i s k u v x z) i (r / 268435456); y = 0 ∨ y = scan (er_fT s k u v x) i (r - z)
    --> ⊢ (long)
    have := this 5 (er_lenT x) 0 r.zero_le
    --> this : let y := er_recall (er_marks 5 (er_lenT x) s k u v x 0) (er_lenT x) (r / 268435456); y = 0 ∨ y = scan (er_fT s k u v x) (er_lenT x) (r - 0)
    --> ⊢ (long)
    clear * - z this; grind only
  intro n
  --> n : ℕ  ⊢ ∀ (i z : ℕ), …
  induction n <;> intro i y hy <;> rw [er_marks]
  --> i y : ℕ;  hy : y ≤ r
  --> ⊢ let y_1 := er_recall (if 0 = 0 ∨ (if 0 = 0 ∨ i = 0 then 0 else y + er_fT s k u v x (i - 1)) = 0 then 0 else min ((if 0 = 0 ∨ i = 0 then 0 else y + er_fT s k u v x (i - 1)) / 268435456) 4095 + 4096 * er_marks (0 - 1) (i - 1) s k u v x (if 0 = 0 ∨ i = 0 then 0 else y + er_fT s k u v x (i - 1))) i (r / 268435456); y_1 = 0 ∨ y_1 = scan (er_fT s k u v x) i (r - y)
  · simp [z]
  --> a✝ : ∀ (i z : ℕ), z ≤ r → let y := er_recall (er_marks n✝ i s k u v x z) i (r / 268435456); y = 0 ∨ y = scan (er_fT s k u v x) i (r - z)
  --> i y : ℕ;  hy : y ≤ r
  --> ⊢ let y_1 := er_recall (if n✝ + 1 = 0 ∨ (if n✝ + 1 = 0 ∨ i = 0 then 0 else y + er_fT s k u v x (i - 1)) = 0 then 0 else min ((if n✝ + 1 = 0 ∨ i = 0 then 0 else y + er_fT s k u v x (i - 1)) / 268435456) 4095 + 4096 * er_marks (n✝ + 1 - 1) (i - 1) s k u v x (if n✝ + 1 = 0 ∨ i = 0 then 0 else y + er_fT s k u v x (i - 1))) i (r / 268435456); y_1 = 0 ∨ y_1 = scan (er_fT s k u v x) i (r - y)
  rename_i n ih
  --> ih : ∀ (i z : ℕ), z ≤ r → let y := er_recall (er_marks n i s k u v x z) i (r / 268435456); y = 0 ∨ y = scan (er_fT s k u v x) i (r - z)
  --> ⊢ let y_1 := er_recall (if n + 1 = 0 ∨ (if n + 1 = 0 ∨ i = 0 then 0 else y + er_fT s k u v x (i - 1)) = 0 then 0 else min ((if n + 1 = 0 ∨ i = 0 then 0 else y + er_fT s k u v x (i - 1)) / 268435456) 4095 + 4096 * er_marks (n + 1 - 1) (i - 1) s k u v x (if n + 1 = 0 ∨ i = 0 then 0 else y + er_fT s k u v x (i - 1))) i (r / 268435456); …
  obtain _ | i := i
  --> ⊢ let y_1 := er_recall (if n + 1 = 0 ∨ (if n + 1 = 0 ∨ 0 = 0 then 0 else y + er_fT s k u v x (0 - 1)) = 0 then 0 else min ((if n + 1 = 0 ∨ 0 = 0 then 0 else y + er_fT s k u v x (0 - 1)) / 268435456) 4095 + 4096 * er_marks (n + 1 - 1) (0 - 1) s k u v x (if n + 1 = 0 ∨ 0 = 0 then 0 else y + er_fT s k u v x (0 - 1))) 0 (r / 268435456); y_1 = 0 ∨ y_1 = scan (er_fT s k u v x) 0 (r - y)
  · simp [z]
  specialize ih i (y + er_fT s k u v x i)
  --> ih : y + er_fT s k u v x i ≤ r → let y_1 := er_recall (er_marks n i s k u v x (y + er_fT s k u v x i)) i (r / 268435456); y_1 = 0 ∨ y_1 = scan (er_fT s k u v x) i (r - (y + er_fT s k u v x i))
  --> ⊢ (long)
  simp only [Nat.succ_ne_zero, false_or, if_false, Nat.add_sub_cancel, scan, Nat.sub_sub, Nat.sub_lt_iff_lt_add' hy] at ih ⊢
  --> ih : y + er_fT s k u v x i ≤ r → … = 0 ∨ er_recall (er_marks n i s k u v x (y + er_fT s k u v x i)) i (r / 268435456) = …
  --> ⊢ (long)
  generalize y + _ = t at ih
  --> t : ℕ
  --> ih : t ≤ r → er_recall (er_marks n i s k u v x t) i (r / 268435456) = 0 ∨ er_recall (er_marks n i s k u v x t) i (r / 268435456) = scan (er_fT s k u v x) i (r - t)
  --> ⊢ er_recall (if t = 0 then 0 else min (t / 268435456) 4095 + 4096 * er_marks n i s k u v x t) (i + 1) (r / 268435456) = 0 ∨ er_recall (if t = 0 then 0 else min (t / 268435456) 4095 + 4096 * er_marks n i s k u v x t) (i + 1) (r / 268435456) = if r < t then i + 1 else scan (er_fT s k u v x) i (r - t)
  split; /-> h✝ : t = 0  ⊢ er_recall 0 (i + 1) (r / 268435456) = 0 ∨ er_recall 0 (i + 1) (r / 268435456) = … -/ simp [z]
  --> h✝ : ¬t = 0
  --> ⊢ er_recall (min (t / 268435456) 4095 + 4096 * er_marks n i s k u v x t) (i + 1) (r / 268435456) = 0 ∨ er_recall (min (t / 268435456) 4095 + 4096 * er_marks n i s k u v x t) (i + 1) (r / 268435456) = …
  have m : min (t / 268435456) 4095 < 4096 := by simp
  rw [er_recall, Nat.add_mul_mod_self_left, Nat.add_mul_div_left _ _ m.pos, Nat.mod_eq_of_lt m, Nat.div_eq_of_lt m, zero_add, Nat.add_sub_cancel]
  clear * - ih l; split_ifs <;> omega

theorem decide_eq {d} (b : let a := er_addr s k u v; er_block a 0 = s ∧ er_block a 1 = k ∧ er_block a 2 = u ∧ er_block a 3 = v) (H : 0 < B4 o + B5 o) : er_decide d j s k u v c = o ↔ let p := er_pP d j (s - 20) c (er_row (s - 20) u v c) (er_addr s k u v)
    p = 1 ∧ er_heavy d j s k u v = o ∨ ∃ x y, (p = 2 ∧ er_pR d (j + 1) s k u v = x + 1 ∨ 412 < x ∧ p = x - 411 + 1) ∧
      er_pT d (j + 2) s k u v (er_shift (er_tag c) x) = y + 1 ∧ er_oT x y = o := by
  have z : 0 ≠ o := by rintro rfl; /-> H : 0 < B4 0 + B5 0  ⊢ False -/ simp [B4, B5] at H
  have e (w) : er_fastP d j (s - 20) c w (er_addr s k u v) = er_pP d j (s - 20) c w (er_addr s k u v) := by
    simp only [er_fastP, er_pP, er_mT, b.1]; /-> ⊢ er_sP 108 w (er_addr s k u v) (er_tag c) (tl_rand d j (if (if c < 128 then if er_hot (er_addr s k u v) = 0 then 0 else er_mP (s - 20) (er_addr s k u v) c else 0) = 0 then er_mP (s - 20) (er_addr s k u v) c else if c < 128 then if er_hot (er_addr s k u v) = 0 then 0 else er_mP (s - 20) (er_addr s k u v) c else 0)) = er_sP 108 w (er_addr s k u v) (er_tag c) (tl_rand d j (er_mP (s - 20) (er_addr s k u v) c)) -/ split_ifs <;> trivial
  unfold er_decide; simp only [e, quick_eq _ _ _ b]
  have e (x y) : (if y = 0 then 0 else er_oT x (y - 1)) = o ↔ ∃ z, y = z + 1 ∧ er_oT x z = o := by cases y <;> simp [z]
  rcases er_pP .. with _ | _ | _ | p
  · simp [z]
  · simp; /-> ⊢ ∀ (x : ℕ), 412 < x → x - 411 = 0 → ∀ (x_1 : ℕ), … = x_1 + 1 → er_oT x x_1 = o → er_heavy d j s k u v = o -/ omega
  · cases er_pR .. <;> simp [z, e, show ∀ x, ¬(412 < x ∧ x - 411 = 1) by omega]
  --> p : ℕ  ⊢ (long)
  · simp [e, show ∀ x, 412 < x ∧ p + 1 + 1 = x - 411 ↔ x = 411 + (p + 2) by omega]

variable (F : NumErDP.Facts)
include F

theorem le_lbin (hu : u < 64) (hb : b ≤ u) : Le (u.choose b) (lx (er_lbin u b)) := binT_eq ▸ .lg (F.2.2.2.2.1 u hu b (by omega)).1

theorem le_lways (hu : u + v < 64) (H : Fits u v o) : Le (∏ g, (two u v g).choose (B o g)) (lx (er_lways u v o)) := by
  have a {b} := le_lbin F (u := u) (b := b) (by omega)
  --> a : ∀ {b : ℕ}, b ≤ u → Le (↑(u.choose b)) (lx (er_lbin u b))
  have b {b} := le_lbin F (u := v) (b := b) (by omega)
  --> b : ∀ {b : ℕ}, b ≤ v → Le (↑(v.choose b)) (lx (er_lbin v b))
  refine (((a H.1).mul (a H.2.1)).mul ((b H.2.2.1).mul (b H.2.2.2))).mono ?_ (by simp [Fin.prod_univ_four, two, mul_assoc])
  --> ⊢ lx (er_lbin u (B o 0)) + lx (er_lbin u (B o 1)) + (lx (er_lbin v (B o 2)) + lx (er_lbin v (B o 3))) ≤ lx (er_lways u v o)
  grw [er_lways, ← lx_mul, ← lx_mul, ← lx_mul]; /-> ⊢ … ≤ lx (er_lbin u (o % 256)) + lx (er_lbin u (o / 256 % 256)) + (lx (er_lbin v (o / 65536 % 256)) + lx (er_lbin v (o / 16777216 % 256))) -/ rfl

theorem block (hs : s < er_ns) (hk : k + 2 * (u + v) ≤ er_K s) :
    (er_block (er_addr s k u v) 0 = s ∧ er_block (er_addr s k u v) 1 = k ∧ er_block (er_addr s k u v) 2 = u ∧ er_block (er_addr s k u v) 3 = v) ∧
    ∀ c, c < 16 ∨ c < min (er_lim (s - 20)) 512 ∧ Fits u v (er_keyT c) → let a := er_addr s k u v; let f := er_fP (er_row (s - 20) u v c) a (er_tag c)
      (∀ x, f x = er_coef (s - 20) u v c x * er_part28 a (col c x)) ∧ ∑ x ∈ range (2 * 108), f x ≤ er_mP (s - 20) a c := by
  have K := hk.trans (K_le s)
  --> K : k + 2 * (u + v) ≤ 127
  have := F.2.2.2.2.2.2.1 u (by omo K) s hs v (by omo K) k (by omo hk)
  --> this : er_okP s k u v = 1
  simp only [er_okP, one_ne_zero.ite_eq_left_iff, bytes (er_keyT _)] at this
  refine ⟨by simp only [this, and_self], fun c U => ?_⟩
  --> c : ℕ;  U : c < 16 ∨ c < min (er_lim (s - 20)) 512 ∧ Fits u v (er_keyT c)
  have l : c < 512 := by omo U
  obtain ⟨row, oP⟩ := (this.2.2.2.2 c l).neg_resolve_left U
  --> row : er_unrow (er_row (s - 20) u v c) = ((64 * (s - 20) + u) * 64 + v) * 512 + c
  --> oP : er_sumP (er_row (s - 20) u v c) (er_addr s k u v) (er_tag c) ≤ er_mP (s - 20) (er_addr s k u v) c
  have id : let r := er_unrow (er_row (s - 20) u v c); r / 2097152 = s - 20 ∧ r / 32768 % 64 = u ∧ r / 512 % 64 = v ∧ r % 512 = c := by
    intro r
    --> r : ℕ  ⊢ r / 2097152 = s - 20 ∧ r / 32768 % 64 = u ∧ r / 512 % 64 = v ∧ r % 512 = c
    rw [show r / 32768 = 64 * (s - 20) + u by omo row K l, show r / 512 = 64 * (64 * (s - 20) + u) + v by omo row l]
    --> ⊢ r / 2097152 = s - 20 ∧ (64 * (s - 20) + u) % 64 = u ∧ (64 * (64 * (s - 20) + u) + v) % 64 = v ∧ r % 512 = c
    and_intros <;> omo row K l
  simp only at id
  --> id : er_unrow (er_row (s - 20) u v c) / 2097152 = s - 20 ∧ er_unrow (er_row (s - 20) u v c) / 32768 % 64 = u ∧ er_unrow (er_row (s - 20) u v c) / 512 % 64 = v ∧ er_unrow (er_row (s - 20) u v c) % 512 = c
  refine ⟨fun x => ?_, oP.trans_eq' ?_⟩
  --> x : ℕ
  --> ⊢ er_fP (er_row (s - 20) u v c) (er_addr s k u v) (er_tag c) x = er_coef (s - 20) u v c x * er_part28 (er_addr s k u v) (col c x)
  · have e (x) (f : ℕ → ℕ) (h : ∀ x, f x ≤ 268435456) : let z := f (2 * (x / 2)) + 4294967296 * f (2 * (x / 2) + 1)
        (if x % 2 = 0 then z % 4294967296 else z / 4294967296) = f x := by
      intro z; rw [← Nat.div_add_mod x 2]; /-> z : ℕ  ⊢ (if (2 * (x / 2) + x % 2) % 2 = 0 then z % 4294967296 else z / 4294967296) = f (2 * (x / 2) + x % 2) -/ rcases x.mod_two_eq_zero_or_one with e | e <;> simp [e] <;> omo (h (2 * (x / 2)))
    have p : er_spot (er_tag c) (x / 2) = col c x / 2 ∧ col c x % 2 = x % 2 := by unfold er_spot col; clear * -; /-> ⊢ (if x / 2 < 106 then x / 2 else x / 2 + 2 * er_tag c) = (if x < 212 then x else x + 4 * er_tag c) / 2 ∧ (if x < 212 then x else x + 4 * er_tag c) % 2 = x % 2 -/ split_ifs <;> omega
    simp only [er_fP, er_cP, er_bP, id, bytes (er_keyT c), U, if_true, p]
    replace e := fun f h x => e x f h
    --> e : ∀ (f : ℕ → ℕ), (∀ (x : ℕ), f x ≤ 268435456) → ∀ (x : ℕ), …  ⊢ (long)
    have := e (er_part28 (er_addr s k u v)) (fun _ => min_le_right ..) (col c x)
    --> this : let z := er_part28 (er_addr s k u v) (2 * (col c x / 2)) + 4294967296 * er_part28 (er_addr s k u v) (2 * (col c x / 2) + 1); (if col c x % 2 = 0 then z % 4294967296 else z / 4294967296) = er_part28 (er_addr s k u v) (col c x)
    --> ⊢ (long)
    rw [p.2] at this
    --> this : let z := …; (if x % 2 = 0 then z % 4294967296 else z / 4294967296) = …  ⊢ (long)
    exact congrArg₂ _ (e (er_coef _ u v c) (fun _ => ite_le_sup .. |>.trans (by simp)) x) this
  --> ⊢ er_sumP (er_row (s - 20) u v c) (er_addr s k u v) (er_tag c) = ∑ x ∈ range (2 * 108), er_fP (er_row (s - 20) u v c) (er_addr s k u v) (er_tag c) x
  · rw [er_sumP]; induction 108 with
    --> ⊢ ∑ i ∈ range 0, er_dot (er_cP (er_row (s - 20) u v c) i) (er_bP (er_addr s k u v) (er_spot (er_tag c) i)) = ∑ x ∈ range (2 * 0), …
    | zero => rfl
    --> n : ℕ
    --> ih : ∑ i ∈ range n, er_dot (er_cP (er_row (s - 20) u v c) i) (er_bP (er_addr s k u v) (er_spot (er_tag c) i)) = ∑ x ∈ range (2 * n), er_fP (er_row (s - 20) u v c) (er_addr s k u v) (er_tag c) x
    --> ⊢ ∑ i ∈ range (n + 1), er_dot (er_cP (er_row (s - 20) u v c) i) (er_bP (er_addr s k u v) (er_spot (er_tag c) i)) = ∑ x ∈ range (2 * (n + 1)), …
    | succ n ih => rw [sum_range_succ, ih]; /-> ⊢ ∑ x ∈ range (2 * n), … + er_dot (er_cP (er_row (s - 20) u v c) n) (er_bP (er_addr s k u v) (er_spot (er_tag c) n)) = ∑ x ∈ range (2 * (n + 1)), er_fP (er_row (s - 20) u v c) (er_addr s k u v) (er_tag c) x -/ simp only [Nat.mul_succ, sum_range_succ, dot_eq, add_assoc]

theorem has_P (hs : s < er_ns) (hk : k + 2 * (u + v) ≤ er_K s) (U : c < 16 ∨ c < min (er_lim (s - 20)) 512 ∧ Fits u v (er_keyT c)) (j)
    (ht : t ≤ er_roof (s - 20) (er_width c)) (x) (ρ : ℝ) (hx : x < 216) (hρ : 0 ≤ ρ)
    (H : 0 < er_coef (s - 20) u v c x ∧ 268435456 * dec (er_roof (s - 20) (er_width c) - t) * ρ ≤ er_coef (s - 20) u v c x) :
    let a := er_addr s k u v; let w := er_row (s - 20) u v c; let P : ℝ := er_fP w a (er_tag c) x / er_mP (s - 20) a c
    Has j (j + 1) (er_pP · j (s - 20) c w a = x + 1) P ∧ Le ρ (Real.log P + lx (er_V c a) - lx t - lx (er_tP a (col c x))) := by
  obtain ⟨e, ok⟩ := (block F hs hk).2 c U
  --> e : ∀ (x : ℕ), er_fP (er_row (s - 20) u v c) (er_addr s k u v) (er_tag c) x = er_coef (s - 20) u v c x * er_part28 (er_addr s k u v) (col c x)
  --> ok : ∑ x ∈ range (2 * 108), er_fP (er_row (s - 20) u v c) (er_addr s k u v) (er_tag c) x ≤ er_mP (s - 20) (er_addr s k u v) c
  simp only [er_pP, sP_eq]
  generalize er_addr s k u v = a, er_row (s - 20) u v c = w at *; generalize s - 20 = h at *
  --> a w h : ℕ;  U : c < 16 ∨ c < min (er_lim h) 512 ∧ Fits u v (er_keyT c)
  --> ht : t ≤ er_roof h (er_width c)
  --> H : 0 < er_coef h u v c x ∧ 268435456 * dec (er_roof h (er_width c) - t) * ρ ≤ ↑(er_coef h u v c x)
  --> e : ∀ (x : ℕ), er_fP w a (er_tag c) x = er_coef h u v c x * er_part28 a (col c x)
  --> ok : ∑ x ∈ range (2 * 108), er_fP w a (er_tag c) x ≤ er_mP h a c
  --> ⊢ Has j (j + 1) (fun x_1 => scan (er_fP w a (er_tag c)) (2 * 108) (tl_rand x_1 j (er_mP h a c)) = x + 1) (↑(er_fP w a (er_tag c) x) / ↑(er_mP h a c)) ∧ Le ρ (Real.log (↑(er_fP w a (er_tag c) x) / ↑(er_mP h a c)) + lx (er_V c a) - lx t - lx (er_tP a (col c x)))
  have A := has_scan j ok hx (e x ▸ mul_pos H.1 (by simp [er_part28, er_down28]))
  --> A : Has j (j + 1) (fun d => scan (er_fP w a (er_tag c)) (2 * 108) (tl_rand d j (er_mP h a c)) = x + 1) (↑(er_fP w a (er_tag c) x) / ↑(er_mP h a c))
  refine ⟨A, ?_⟩
  --> ⊢ Le ρ (Real.log (↑(er_fP w a (er_tag c) x) / ↑(er_mP h a c)) + lx (er_V c a) - lx t - lx (er_tP a (col c x)))
  have m0 := (div_ne_zero_iff.1 A.3.ne').2
  --> m0 : ↑(er_mP h a c) ≠ 0
  obtain ⟨y, hy⟩ := Nat.exists_eq_add_of_le ((le_most (er_tP a) (er_refM.eq_1 a) (show col c x < 232 by unfold col; split <;> omo hx (tag_lt c))).trans (er_ref.eq_1 a).ge)
  --> y : ℕ;  hy : er_ref a = er_tP a (col c x) + y
  obtain ⟨z, hz⟩ := Nat.exists_eq_add_of_le ht
  --> z : ℕ;  hz : er_roof h (er_width c) = t + z
  have l : 268435456 * dec y ≤ er_part28 a (col c x) := by rw [er_part28, hy, Nat.add_sub_cancel_left]; /-> ⊢ 268435456 * dec y ≤ ↑(min (er_down28 y) 268435456) -/ simp [le_down28, dec_le]
  rw [hz, Nat.add_sub_cancel_left] at H
  --> H : 0 < er_coef h u v c x ∧ 268435456 * dec z * ρ ≤ ↑(er_coef h u v c x)
  obtain ⟨i, hi, m⟩ : ∃ i, i * 512 + er_ref a + er_roof h (er_width c) ≤ 4335669075 + er_V c a ∧ Le (er_mP h a c) (i / 2048) := by
    rw [er_mP, er_lowT] at m0 ⊢
    --> m0 : ↑(u_floor (Real.exp (↑(min ((4335669075 + er_V c a - (er_ref a + er_roof h (er_width c))) / 512) 89999) / 2048) - 0.1)) ≠ 0
    --> ⊢ ∃ i, … ∧ Le (↑(u_floor (Real.exp (↑(min ((4335669075 + er_V c a - (er_ref a + er_roof h (er_width c))) / 512) 89999) / 2048) - 0.1))) (↑i / 2048)
    generalize hi : min _ 89999 = i at m0 ⊢
    --> i : ℕ;  hi : min ((4335669075 + er_V c a - (er_ref a + er_roof h (er_width c))) / 512) 89999 = i
    --> m0 : ↑(u_floor (Real.exp (↑i / 2048) - 0.1)) ≠ 0
    --> ⊢ ∃ i_1, i_1 * 512 + er_ref a + er_roof h (er_width c) ≤ 4335669075 + er_V c a ∧ Le (↑(u_floor (Real.exp (↑i / 2048) - 0.1))) (↑i_1 / 2048)
    refine ⟨i, by omo hi (show i ≠ 0 by rintro rfl; norm_num [u_floor_eq] at m0), ?_⟩
    --> ⊢ Le (↑(u_floor (Real.exp (↑i / 2048) - 0.1))) (↑i / 2048)
    grw [Le, Nat.abs_cast, floor_le (by grw [← Real.one_le_exp (by positivity)]; norm_num)]; /-> ⊢ Real.exp (↑i / 2048) - 0.1 ≤ Real.exp (↑i / 2048) -/ norm_num
  have := dec_pos y; have := dec_pos z
  --> this✝ : 0 < dec y;  this : 0 < dec z
  refine ((((Le.self (er_fP w a (er_tag c) x / er_mP h a c)).mul m).div (2 ^ 56 * dec (y + z))).of_le ?_).mono ?_
  --> ⊢ ρ ≤ ↑(er_fP w a (er_tag c) x) / ↑(er_mP h a c) * ↑(er_mP h a c) / (2 ^ 56 * dec (y + z))
  · grw [div_mul_cancel₀ _ m0, dec_add, e, Nat.cast_mul, ← l, ← H.2]; /-> ⊢ ρ ≤ 268435456 * dec z * ρ * (268435456 * dec y) / (2 ^ 56 * (dec y * dec z)) -/ exact le_of_eq (by field_simp; /-> ⊢ ρ * 2 ^ 56 = ρ * 268435456 ^ 2 -/ ring)
  --> ⊢ … + ↑i / 2048 - Real.log (2 ^ 56 * dec (y + z)) ≤ Real.log (↑(er_fP w a (er_tag c) x) / ↑(er_mP h a c)) + lx (er_V c a) - lx t - lx (er_tP a (col c x))
  rw [Real.log_mul (by simp) (dec_pos _).ne', Real.log_pow, dec, Real.log_exp]
  --> ⊢ … - (↑56 * Real.log 2 + -(↑(y + z) / 1048576)) ≤ …
  rify [hy, hz, lx] at hi ⊢; /-> hi : ↑i * 512 + (↑(er_tP a (col c x)) + ↑y) + (↑t + ↑z) ≤ 4335669075 + ↑(er_V c a)  ⊢ … - (56 * Real.log 2 + -((↑y + ↑z) / 1048576)) ≤ … + (↑(er_V c a) / 1048576 - 4096) - (↑t / 1048576 - 4096) - (↑(er_tP a (col c x)) / 1048576 - 4096) -/ linarith only [hi, Real.log_two_gt_d9]

theorem has_S (j) (hu : u < 64) (ha : a < 64) (H : p ≤ u ∧ q ≤ u ∧ p ≤ a ∧ q ≤ a) : let P : ℝ := er_fS u a (p + q) p / 1099511627776
    Has j (j + 1) (er_pS · j u a (p + q) = p + 1) P ∧ Le (u.choose p * u.choose q * (tl_inv (a - p) * tl_inv (a - q))) (Real.log P + lx (er_vS u a (p + q))) := by
  refine ((node% S u a (p + q)).has j p (er_vS.eq_1 ..) (by omega) (by rw [er_tS, if_pos (by omega)])).imp_right fun l => ?_
  --> l : lx (er_lbin u p + er_lbin u (p + q - p) - 4294967296 + 1 + (er_linv (a - p) + er_linv (a - (p + q - p)) - 4294967296 + 1) - 4294967296 + 1) ≤ Real.log (↑(er_fS u a (p + q) p) / 1099511627776) + lx (er_vS u a (p + q))
  --> ⊢ Le … (Real.log (↑(er_fS u a (p + q) p) / 1099511627776) + lx (er_vS u a (p + q)))
  have i (p) : Le (tl_inv (a - p)) (lx (er_linv (a - p))) := .lg (F.2.2.2.2.1 _ (by omega) a ha).2.1 (inv_pos _).le
  refine (((le_lbin F hu H.1).mul (le_lbin F hu H.2.1)).mul ((i p).mul (i q))).mono ?_
  --> ⊢ lx (er_lbin u p) + lx (er_lbin u q) + (lx (er_linv (a - p)) + lx (er_linv (a - q))) ≤ … + lx (er_vS u a (p + q))
  simp only [← tl_mul.eq_1, Nat.add_sub_cancel_left] at l
  --> l : lx (tl_mul (tl_mul (er_lbin u p) (er_lbin u q)) (tl_mul (er_linv (a - p)) (er_linv (a - q)))) ≤ …
  grw [← l, ← lx_mul, ← lx_mul, ← lx_mul]

variable (N : Norms.NormsOK) (hs : s < er_ns) (hk : k + 2 * (u + v) ≤ er_K s) (D : Dec k u v o) (R : legs o = 0 → u + v = 0)
include N hs hk D R

theorem has_heavy (j) (H : ¬(B4 o < 5 ∧ B5 o < 5)) : let P := er_heavyP s k u v (B o 0) (B o 0 + B o 1) (B o 2) (B o 2 + B o 3) (B4 o) (B5 o)
    Has (j + 1) (j + 7) (er_heavy · j s k u v = o) P ∧
    Le ((∏ g, (two u v g).choose (B o g)) * er_norm s o) (Real.log P + lx (er_vH0 (er_addr s k u v)) - lx (after s k u v c o)) := by
  have K := K_le s
  --> K : er_K s ≤ 127
  have ok (k u v) (h : k + 2 * (u + v) ≤ er_K s) := (block F hs h).1
  --> ok : ∀ (k u v : ℕ), k + 2 * (u + v) ≤ er_K s → er_block (er_addr s k u v) 0 = s ∧ er_block (er_addr s k u v) 1 = k ∧ er_block (er_addr s k u v) 2 = u ∧ er_block (er_addr s k u v) 3 = v
  have c (t) : er_classOf (s - 20) t o = min (2 * (B4 o + B5 o) - legs o) 15 := by simp [er_classOf, bytes o, bytes (er_key t o), H, legs_key D.2.2.1]
  --> ⊢ let P := …; … ∧ Le … (… - lx (after s k u v c✝ o))
  have sp (d) := @heavy_spec j k o s u v d (hk.trans K) D.2.1
  --> sp : ∀ (d : Draw), er_heavy d j s k u v = o → ¬(B4 o < 5 ∧ B5 o < 5) ∧ Six j s k u v (B o 0) (B o 0 + B o 1) (B o 2) (B o 2 + B o 3) (B4 o) (B5 o) d
  have pk := pack_bytes D.1
  --> pk : er_pack (B o 0) (B o 1) (B o 2) (B o 3) (B4 o) (B5 o) = o
  replace D := D.2
  --> D : 0 < B4 o + B5 o ∧ Fits (B4 o) (B5 o) o ∧ Fits u v o ∧ 2 * (B4 o + B5 o) ≤ k + legs o
  simp only [after, c, er_norm, er_invs, bytes o, Fin.prod_univ_four, two, Matrix.cons_val]
  simp only [← (bytes o).2.2.2.2.2.2, Fits] at D R ⊢
  --> D : 0 < B4 o + B5 o ∧ (B o 0 ≤ B4 o ∧ B o 1 ≤ B4 o ∧ B o 2 ≤ B5 o ∧ B o 3 ≤ B5 o) ∧ (B o 0 ≤ u ∧ B o 1 ≤ u ∧ B o 2 ≤ v ∧ B o 3 ≤ v) ∧ 2 * (B4 o + B5 o) ≤ k + (B o 0 + B o 1 + B o 2 + B o 3)
  --> R : B o 0 + B o 1 + B o 2 + B o 3 = 0 → u + v = 0  ⊢ (long)
  generalize B o 0 = p, B o 1 = q, B o 2 = r, B o 3 = t, B4 o = a, B5 o = b at *
  --> p q r t a b : ℕ;  H : ¬(a < 5 ∧ b < 5)
  --> c : ∀ (t : ℕ), er_classOf (s - 20) t o = min (2 * (a + b) - legs o) 15
  --> sp : ∀ (d : Draw), er_heavy d j s k u v = o → ¬(a < 5 ∧ b < 5) ∧ Six j s k u v p (p + q) r (r + t) a b d
  --> pk : er_pack p q r t a b = o
  --> D : 0 < a + b ∧ (p ≤ a ∧ q ≤ a ∧ r ≤ b ∧ t ≤ b) ∧ (p ≤ u ∧ q ≤ u ∧ r ≤ v ∧ t ≤ v) ∧ 2 * (a + b) ≤ k + (p + q + r + t)
  --> R : p + q + r + t = 0 → u + v = 0  ⊢ (long)
  obtain ⟨h0, l0⟩ := (node% H0 s k u v).has (j + 1) a (by simp only [er_vH0, ok k u v hk]) (by omo D hk K) (er_tH0.eq_1 ..)
  --> h0 : Has (j + 1) (j + 1 + 1) (fun x => er_pH0 x (j + 1) s k u v = a + 1) (↑(er_fH0 s k u v a) / 1099511627776)
  --> l0 : lx (er_vH1 (er_addr s k u v) a + 1) ≤ Real.log (↑(er_fH0 s k u v a) / 1099511627776) + lx (er_vH0 (er_addr s k u v))
  --> ⊢ (long)
  obtain ⟨h1, l1⟩ := (node% H1 s k u v a).has (j + 2) (p + q) (by simp only [er_vH1, ok k u v hk]) (to_ite (by omo D hk K)) (by rw [er_tH1, if_pos (by omo D)])
  --> h1 : Has (j + 2) (j + 2 + 1) (fun x => er_pH1 x (j + 2) s k u v a = p + q + 1) (↑(er_fH1 s k u v a (p + q)) / 1099511627776)
  --> l1 : lx (er_vS u a (p + q) + (er_vH2 (er_addr s (k + (p + q) - 2 * a) (u + a - (p + q)) v) a + er_alpha (2 * a - (p + q))) - 4294967296 + 1) ≤ Real.log (↑(er_fH1 s k u v a (p + q)) / 1099511627776) + lx (er_vH1 (er_addr s k u v) a)
  --> ⊢ (long)
  have o2 := ok (k + (p + q) - 2 * a) (u + a - (p + q)) v (by omo D hk)
  --> o2 : er_block (er_addr s (k + (p + q) - 2 * a) (u + a - (p + q)) v) 0 = s ∧ er_block (er_addr s (k + (p + q) - 2 * a) (u + a - (p + q)) v) 1 = k + (p + q) - 2 * a ∧ er_block (er_addr s (k + (p + q) - 2 * a) (u + a - (p + q)) v) 2 = u + a - (p + q) ∧ er_block (er_addr s (k + (p + q) - 2 * a) (u + a - (p + q)) v) 3 = v
  --> ⊢ (long)
  obtain ⟨h2, l2⟩ := (node% H2 s (k + (p + q) - 2 * a) (u + a - (p + q)) v a).has (j + 3) b (by simp only [er_vH2, o2]) (to_ite (by omo D hk K)) (by rw [er_tH2, if_pos (by omo H)])
  --> h2 : Has (j + 3) (j + 3 + 1) (fun x => er_pH2 x (j + 3) s (k + (p + q) - 2 * a) (u + a - (p + q)) v a = b + 1) (↑(er_fH2 s (k + (p + q) - 2 * a) (u + a - (p + q)) v a b) / 1099511627776)
  --> l2 : lx (er_cH s a b (if u + a - (p + q) = a ∧ v = 0 then 1 else 0) + er_vH3 (er_addr s (k + (p + q) - 2 * a) (u + a - (p + q)) v) b - 4294967296 + 1) ≤ Real.log (↑(er_fH2 s (k + (p + q) - 2 * a) (u + a - (p + q)) v a b) / 1099511627776) + lx (er_vH2 (er_addr s (k + (p + q) - 2 * a) (u + a - (p + q)) v) a)
  --> ⊢ (long)
  obtain ⟨h3, l3⟩ := (node% H3 s (k + (p + q) - 2 * a) (u + a - (p + q)) v b).has (j + 4) (r + t) (by simp only [er_vH3, o2]) (to_ite (by omo D hk K)) (by rw [er_tH3, if_pos (by omo D)])
  --> h3 : Has (j + 4) (j + 4 + 1) (fun x => er_pH3 x (j + 4) s (k + (p + q) - 2 * a) (u + a - (p + q)) v b = r + t + 1) (↑(er_fH3 s (k + (p + q) - 2 * a) (u + a - (p + q)) v b (r + t)) / 1099511627776)
  --> l3 : lx (er_vS v b (r + t) + (er_anyT (er_addr s (k + (p + q) - 2 * a + (r + t) - 2 * b) (u + a - (p + q)) (v + b - (r + t))) + er_alpha (2 * b - (r + t))) - 4294967296 + 1) ≤ Real.log (↑(er_fH3 s (k + (p + q) - 2 * a) (u + a - (p + q)) v b (r + t)) / 1099511627776) + lx (er_vH3 (er_addr s (k + (p + q) - 2 * a) (u + a - (p + q)) v) b)
  --> ⊢ (long)
  obtain ⟨hu, hv, ha, hb⟩ : u < 64 ∧ v < 64 ∧ a < 64 ∧ b < 64 := by omo D hk K
  obtain ⟨h4, l4⟩ := has_S F (p := p) (q := q) (j + 5) hu ha (by omo D)
  --> h4 : Has (j + 5) (j + 5 + 1) (fun x => er_pS x (j + 5) u a (p + q) = p + 1) (↑(er_fS u a (p + q) p) / 1099511627776)
  --> l4 : Le (↑(u.choose p) * ↑(u.choose q) * (tl_inv (a - p) * tl_inv (a - q))) (Real.log (↑(er_fS u a (p + q) p) / 1099511627776) + lx (er_vS u a (p + q)))
  --> ⊢ (long)
  obtain ⟨h5, l5⟩ := has_S F (p := r) (q := t) (j + 6) hv hb (by omo D)
  --> h5 : Has (j + 6) (j + 6 + 1) (fun x => er_pS x (j + 6) v b (r + t) = r + 1) (↑(er_fS v b (r + t) r) / 1099511627776)
  --> l5 : Le (↑(v.choose r) * ↑(v.choose t) * (tl_inv (b - r) * tl_inv (b - t))) (Real.log (↑(er_fS v b (r + t) r) / 1099511627776) + lx (er_vS v b (r + t)))
  --> ⊢ (long)
  refine ⟨(h0.and (h1.and (h2.and (h3.and (h4.and h5))))).congr (fun d => ⟨(sp d · |>.2), fun h => ?_⟩) (by simp only [er_heavyP, mul_assoc]) (by simp), ?_⟩
  --> d : Draw
  --> h : er_pH0 d (j + 1) s k u v = a + 1 ∧ er_pH1 d (j + 2) s k u v a = p + q + 1 ∧ er_pH2 d (j + 3) s (k + (p + q) - 2 * a) (u + a - (p + q)) v a = b + 1 ∧ er_pH3 d (j + 4) s (k + (p + q) - 2 * a) (u + a - (p + q)) v b = r + t + 1 ∧ er_pS d (j + 5) u a (p + q) = p + 1 ∧ er_pS d (j + 6) v b (r + t) = r + 1
  --> ⊢ er_heavy d j s k u v = o
  · simp [er_heavy, er_heavy2, h, pk]; /-> ⊢ max a b + 1 < 6 → 0 = o -/ omo H
  have any (k u v a b) (h : k + 2 * (u + v) ≤ er_K s ∧ a + b < 2 * (u + v) + 1) :
      er_bound s k u v (a + b) (min (a + b) 15) ≤ er_anyT (er_addr s k u v) + er_alpha a + er_alpha b := by
    simp only [er_anyT, ok k u v h.1]
    --> ⊢ er_bound s k u v (a + b) (min (a + b) 15) ≤ er_anyM s k u v (2 * (u + v) + 1) + er_alpha a + er_alpha b
    omo (F.2.2.2.2.2.1 a (by omo h K) b (by omo h K))
      (le_most (fun e => er_bound s k u v e (min e 15) - (er_alpha (e / 2) + er_alpha (e - e / 2))) (er_anyM.eq_1 s k u v) h.2)
  have l6 := lx_mono (any (k + (p + q + r + t) - 2 * (a + b)) (u + a - (p + q)) (v + b - (r + t)) (2 * a - (p + q)) (2 * b - (r + t)) (by omo D hk))
  --> l6 : lx (er_bound s (k + (p + q + r + t) - 2 * (a + b)) (u + a - (p + q)) (v + b - (r + t)) (2 * a - (p + q) + (2 * b - (r + t))) (min (2 * a - (p + q) + (2 * b - (r + t))) 15)) ≤ lx (er_anyT (er_addr s (k + (p + q + r + t) - 2 * (a + b)) (u + a - (p + q)) (v + b - (r + t))) + er_alpha (2 * a - (p + q)) + er_alpha (2 * b - (r + t)))
  --> ⊢ (long)
  rw [show 2 * a - (p + q) + (2 * b - (r + t)) = 2 * (a + b) - (p + q + r + t) by omo D, lx_add, lx_add] at l6
  --> l6 : lx (er_bound s (k + (p + q + r + t) - 2 * (a + b)) (u + a - (p + q)) (v + b - (r + t)) (2 * (a + b) - (p + q + r + t)) (min (2 * (a + b) - (p + q + r + t)) 15)) ≤ lx (er_anyT …) + ↑(er_alpha (2 * a - (p + q))) / 1048576 + ↑(er_alpha (2 * b - (r + t))) / 1048576
  --> ⊢ (long)
  rw [show k + (p + q) - 2 * a + (r + t) - 2 * b = k + (p + q + r + t) - 2 * (a + b) by omo D] at l3
  --> l3 : lx (er_vS v b (r + t) + (er_anyT (er_addr s (k + (p + q + r + t) - 2 * (a + b)) (u + a - (p + q)) (v + b - (r + t))) + er_alpha (2 * b - (r + t))) - 4294967296 + 1) ≤ …
  --> ⊢ (long)
  grw [← tl_mul, ← lx_mul] at l1 l2 l3
  --> l1 : lx (er_vS u a (p + q)) + lx … ≤ …;  l2 : lx (er_cH s a b …) + lx (er_vH3 … b) ≤ …
  --> l3 : lx (er_vS v b (r + t)) + lx … ≤ …  ⊢ (long)
  have l7 := F.2.2.2.1 s hs a ha b hb (if u + a - (p + q) = a ∧ v = 0 then 1 else 0) (by split <;> simp)
  --> l7 : er_cH s a b (if u + a - (p + q) = a ∧ v = 0 then 1 else 0) < 1099511627776  ⊢ (long)
  rw [er_cH, if_pos (by omo D hk)] at l2 l7
  --> l2 : lx (tl_lg (er_boost s a b * nm_h a b * ↑(if … = 1 then a + b else 1))) + … ≤ …
  --> l7 : tl_lg (er_boost s a b * nm_h a b * ↑(if … = 1 then a + b else 1)) < 1099511627776  ⊢ (long)
  have := one_le_boost s a b; have := N.pos a b; have := N.nonneg a b p q r t
  --> this✝¹ : 1 ≤ er_boost s a b;  this✝ : 0 < nm_h a b;  this : 0 ≤ nm_c a b p q r t  ⊢ (long)
  have l8 := (Le.lg l7).of_le (y := er_boost s a b * nm_c a b p q r t * (if p + q + r + t = 0 then a + b else 1 : ℕ)) <| by
    --> ⊢ er_boost s a b * nm_c a b p q r t * ↑(if p + q + r + t = 0 then a + b else 1) ≤ er_boost s a b * nm_h a b * ↑(if (if u + a - (p + q) = a ∧ v = 0 then 1 else 0) = 1 then a + b else 1)
    grw [N.le]; gcongr; clear * - R D; /-> c : ℕ  ⊢ … ≤ if … then a + b else 1 -/ grind only
  --> l8 : Le (er_boost s a b * nm_c a b p q r t * ↑(if p + q + r + t = 0 then a + b else 1)) (lx (tl_lg (er_boost s a b * nm_h a b * ↑(if (if u + a - (p + q) = a ∧ v = 0 then 1 else 0) = 1 then a + b else 1))))
  --> ⊢ (long)
  refine ((l4.mul l5).mul l8).mono ?_ (by simp only [Nat.cast_mul]; ring)
  simp only [er_heavyP, Real.log_mul, ne_eq, mul_eq_zero, h0.3.ne', h1.3.ne', h2.3.ne', h3.3.ne', h4.3.ne', h5.3.ne', or_self, not_false_iff]
  rw [lx_add] at l0 l1 l3
  --> l0 : lx (er_vH1 (er_addr s k u v) a) + ↑1 / 1048576 ≤ …
  --> l1 : lx (er_vS u a (p + q)) + (lx (er_vH2 … a) + ↑(er_alpha (2 * a - (p + q))) / 1048576) ≤ …
  --> l3 : lx (er_vS v b (r + t)) + (lx (er_anyT …) + ↑(er_alpha (2 * b - (r + t))) / 1048576) ≤ …
  --> ⊢ (long)
  linarith only [l0, l1, l2, l3, l6, Nat.cast_one (R := ℝ)]

theorem has_decide (j) (hf : Fits u v f) (hc : Cls (s - 20) f c) : Has j (j + 7) (er_decide · j s k u v c = o) (er_decideP s k u v c o) ∧
    Le (er_total (s - 20) u v f o / 65536 * er_norm s o) (Real.log (er_decideP s k u v c o) + lx (er_V c (er_addr s k u v)) -
      lx (er_top (s - 20) (min (legs f) 15) (legs o)) - lx (after s k u v c o)) := by
  have K := hk.trans (K_le s)
  --> K : k + 2 * (u + v) ≤ 127
  have ok := (block F hs hk).1
  --> ok : er_block (er_addr s k u v) 0 = s ∧ er_block (er_addr s k u v) 1 = k ∧ er_block (er_addr s k u v) 2 = u ∧ er_block (er_addr s k u v) 3 = v
  rw [← hc.width]
  --> ⊢ … ∧ Le … (… - lx (er_top (s - 20) (er_width c) (legs o)) - lx (after s k u v c o))
  have top {lo n} (h : lo ≤ legs o) (l : legs o < n) := (if_pos h).ge.trans
    (le_most (fun n => if lo ≤ n then er_top (s - 20) (er_width c) n else 0) (er_topM.eq_1 (s - 20) (er_width c) lo) l)
  --> top : ∀ {lo n : ℕ}, lo ≤ legs o → legs o < n → er_top (s - 20) (er_width c) (legs o) ≤ er_topM (s - 20) (er_width c) lo n
  have P := has_P F hs hk (c := c) (hc.imp (by omo) fun ⟨_, h, e⟩ => ⟨h, e ▸ hf⟩) j ((top (Nat.zero_le _) (by unfold legs; omo D.2.2.2.1 K)).trans (er_roof.eq_1 ..).ge)
  simp only [er_tP, ok, ← tl_mul.eq_1] at P
  have tl : (er_total (s - 20) u v f o / 65536 : ℝ) ≤ ∏ g, (two u v g).choose (B o g) := by grw [total_le hf]; /-> ⊢ ↑((∏ g, (two u v g).choose (B o g)) * 65536) / 65536 ≤ ↑(∏ g, (two u v g).choose (B o g)) -/ simp
  have n0 : 0 ≤ er_norm s o := by unfold er_norm er_invs er_boost tl_inv; refine mul_nonneg (mul_nonneg (mul_nonneg ?_ (N.nonneg ..)) ?_) ?_ <;> positivity
  have rd {d x y} (h : er_pP d j (s - 20) c (er_row (s - 20) u v c) (er_addr s k u v) = 2 ∧ er_pR d (j + 1) s k u v = x + 1 ∨
      412 < x ∧ er_pP d j (s - 20) c (er_row (s - 20) u v c) (er_addr s k u v) = x - 411 + 1) (e : er_pT d (j + 2) s k u v (er_shift (er_tag c) x) = y + 1) (e' : er_oT x y = o) :
      (B4 o < 5 ∧ B5 o < 5) ∧ er_xOf o = x ∧ er_yOf o = y :=
    have l : x < 627 := (by
      --> d : Draw;  x y : ℕ
      --> h : er_pP d j (s - 20) c (er_row (s - 20) u v c) (er_addr s k u v) = 2 ∧ er_pR d (j + 1) s k u v = x + 1 ∨ 412 < x ∧ er_pP d j (s - 20) c (er_row (s - 20) u v c) (er_addr s k u v) = x - 411 + 1
      --> e : er_pT d (j + 2) s k u v (er_shift (er_tag c) x) = y + 1;  e' : er_oT x y = o  ⊢ x < 627
      rw [er_pP, sP_eq] at h; /-> h : scan (er_fP (er_row (s - 20) u v c) (er_addr s k u v) (er_tag c)) (2 * 108) (tl_rand d j (er_mP (s - 20) (er_addr s k u v) c)) = 2 ∧ er_pR d (j + 1) s k u v = x + 1 ∨ 412 < x ∧ scan (er_fP (er_row (s - 20) u v c) (er_addr s k u v) (er_tag c)) (2 * 108) (tl_rand d j (er_mP (s - 20) (er_addr s k u v) c)) = x - 411 + 1 -/ omo (h.imp ((node% R s k u v).le ·.2) (·.2.ge.trans (scan_le ..))))
    e' ▸ F.2.1 x l y ((of_ite (((node% T s k u v (er_shift (er_tag c) x)).le e).trans_eq (ite_not ..).symm)).trans_eq (F.2.2.2.2.2.2.2.1 _ l _ (tag_lt c)).1)
  simp only [decide_eq ok D.2.1, er_decideP, bytes o]
  split <;> rename_i H
  swap
  --> H : ¬(B4 o < 5 ∧ B5 o < 5)  ⊢ (long)
  · obtain ⟨h0, l0⟩ := P 0 1 (by simp) (by simp) (by apply le_coef <;> simp; /-> ⊢ er_top (s - 20) (er_width c) (legs o) ≤ er_topM (s - 20) (er_width c) 0 (2 * (u + v) + 1) -/ exact top (Nat.zero_le _) (by unfold legs; /-> ⊢ B o 0 + B o 1 + B o 2 + B o 3 < 2 * (u + v) + 1 -/ omo D.2.2.2.1))
    --> h0 : Has j (j + 1) (fun x => er_pP x j (s - 20) c (er_row (s - 20) u v c) (er_addr s k u v) = 0 + 1) (↑(er_fP (er_row (s - 20) u v c) (er_addr s k u v) (er_tag c) 0) / ↑(er_mP (s - 20) (er_addr s k u v) c))
    --> l0 : Le 1 (Real.log (↑(er_fP (er_row (s - 20) u v c) (er_addr s k u v) (er_tag c) 0) / ↑(er_mP (s - 20) (er_addr s k u v) c)) + lx (er_V c (er_addr s k u v)) - lx (er_top (s - 20) (er_width c) (legs o)) - lx (if col c 0 = 0 then er_vH0 (er_addr s k u v) else if col c 0 = 1 then er_vR (er_addr s k u v) else tl_mul (er_lwayT u v (411 + col c 0)) (er_vT (er_addr s k u v) (411 + col c 0))))
    --> ⊢ (long)
    obtain ⟨h1, l1⟩ := has_heavy F N hs hk D R j H (c := c)
    --> h1 : Has (j + 1) (j + 7) (fun x => er_heavy x j s k u v = o) (er_heavyP s k u v (B o 0) (B o 0 + B o 1) (B o 2) (B o 2 + B o 3) (B4 o) (B5 o))
    --> l1 : Le (↑(∏ g, (two u v g).choose (B o g)) * er_norm s o) (Real.log (er_heavyP s k u v (B o 0) (B o 0 + B o 1) (B o 2) (B o 2 + B o 3) (B4 o) (B5 o)) + lx (er_vH0 (er_addr s k u v)) - lx (after s k u v c o))
    --> ⊢ (long)
    refine ⟨(h0.and h1).congr (fun d => or_iff_left fun ⟨x, y, a, b, c⟩ => H (rd a b c).1) rfl (by simp), ((l0.mul l1).mono ?_).of_le (by grw [tl, one_mul])⟩
    rw [show col c 0 = 0 from rfl, if_pos rfl]; linarith only [ Real.log_mul h0.3.ne' h1.3.ne']
  --> H : B4 o < 5 ∧ B5 o < 5  ⊢ (long)
  have le := D.2.2.1
  --> le : Fits (B4 o) (B5 o) o  ⊢ (long)
  have L := (F.1 _ H.1 _ H.2 (B o 0) (by omo le) (B o 1) (by omo le) (B o 2) (by omo le) (B o 3) (by omo le)).resolve_left D.2.1.ne'
  --> L : er_listed (er_pack (B o 0) (B o 1) (B o 2) (B o 3) (B4 o) (B5 o)) = 1  ⊢ (long)
  rw [pack_bytes D.1, er_listed, one_ne_zero.ite_eq_left_iff] at L
  --> L : er_lenT (er_xOf o) < 26 ∧ er_yOf o < er_lenT (er_xOf o) ∧ er_oT (er_xOf o) (er_yOf o) = o ∧ er_countT (er_xOf o) = o % 4294967296 ∧ er_xOf o < 627 ∧ (er_xOf o < 411 ∧ er_rare ≤ o % 256 + o / 256 % 256 + o / 65536 % 256 + o / 16777216 % 256 ∨ 412 < er_xOf o)
  --> ⊢ (long)
  obtain ⟨hn, hy, eo, ec, hx, L⟩ := L
  --> hn : er_lenT (er_xOf o) < 26;  hy : er_yOf o < er_lenT (er_xOf o)
  --> eo : er_oT (er_xOf o) (er_yOf o) = o;  ec : er_countT (er_xOf o) = o % 4294967296
  --> hx : er_xOf o < 627
  --> L : er_xOf o < 411 ∧ er_rare ≤ o % 256 + o / 256 % 256 + o / 65536 % 256 + o / 16777216 % 256 ∨ 412 < er_xOf o
  --> ⊢ (long)
  have fit : Fits u v (er_countT (er_xOf o)) := by simpa only [Fits, ec, B_mod] using D.2.2.2.1
  have lw := le_lways F (by omo K) fit
  --> lw : Le (∏ g, ↑((two u v g).choose (B (er_countT (er_xOf o)) g))) (lx (er_lways u v (er_countT (er_xOf o))))
  --> ⊢ (long)
  have ew := (er_lwayT.eq_1 u v _).trans (if_pos fit)
  --> ew : er_lwayT u v (er_xOf o) = er_lways u v (er_countT (er_xOf o))  ⊢ (long)
  have w0 := ew.trans_ne (Nat.succ_ne_zero _)
  --> w0 : er_lwayT u v (er_xOf o) ≠ 0  ⊢ (long)
  rw [← ew, ec, B_mod, ← Nat.cast_prod] at lw
  --> lw : Le (↑(∏ i, (two u v i).choose (B o i))) (lx (er_lwayT u v (er_xOf o)))  ⊢ (long)
  obtain ⟨e1, e2, e3⟩ := F.2.2.2.2.2.2.2.1 _ hx _ (tag_lt c)
  --> e1 : er_lenT (er_shift (er_tag c) (er_xOf o)) = er_lenT (er_xOf o)
  --> e2 : er_countT (er_shift (er_tag c) (er_xOf o)) = er_countT (er_xOf o)
  --> e3 : ∀ y < er_lenT (er_xOf o), ∀ s < er_ns, er_oT (er_shift (er_tag c) (er_xOf o)) y = er_oT (er_xOf o) y ∧ er_nT (s - 20) (er_shift (er_tag c) (er_xOf o)) y = er_classOf (s - 20) (er_tag c) (er_oT (er_xOf o) y)
  --> ⊢ (long)
  specialize e3 _ hy s hs
  --> e3 : er_oT (er_shift (er_tag c) (er_xOf o)) (er_yOf o) = er_oT (er_xOf o) (er_yOf o) ∧ er_nT (s - 20) (er_shift (er_tag c) (er_xOf o)) (er_yOf o) = er_classOf (s - 20) (er_tag c) (er_oT (er_xOf o) (er_yOf o))
  --> ⊢ (long)
  have ex := er_shift.eq_1 (er_tag c) (er_xOf o)
  --> ex : er_shift (er_tag c) (er_xOf o) = if er_xOf o < 623 then er_xOf o else er_xOf o + 4 * er_tag c
  --> ⊢ (long)
  obtain ⟨h2, l2⟩ := (node% T s k u v (er_shift (er_tag c) (er_xOf o))).has (j + 2) _ (y := er_cT s (er_shift (er_tag c) (er_xOf o)) (er_yOf o) + after s k u v c o - 4294967296)
    (by simp only [er_vT, ok]) (by rw [er_lwayT, e2, ← er_lwayT, if_neg w0, e1]; exact ⟨hy, hn.trans (by simp)⟩) (by
      --> ⊢ er_tT s k u v (er_shift (er_tag c) (er_xOf o)) (er_yOf o) = er_cT s (er_shift (er_tag c) (er_xOf o)) (er_yOf o) + after s k u v c o - 4294967296 + 1
      simp only [er_tT, e3, eo, bytes o, D.2.2.2.2, if_true, after])
  --> h2 : Has (j + 2) (j + 2 + 1) (fun x => er_pT x (j + 2) s k u v (er_shift (er_tag c) (er_xOf o)) = er_yOf o + 1) (↑(er_fT s k u v (er_shift (er_tag c) (er_xOf o)) (er_yOf o)) / 1099511627776)
  --> l2 : lx (er_cT s (er_shift (er_tag c) (er_xOf o)) (er_yOf o) + after s k u v c o - 4294967296 + 1) ≤ Real.log (↑(er_fT s k u v (er_shift (er_tag c) (er_xOf o)) (er_yOf o)) / 1099511627776) + lx (er_vT (er_addr s k u v) (er_shift (er_tag c) (er_xOf o)))
  --> ⊢ (long)
  have l3 := F.2.2.1 s hs (er_shift (er_tag c) (er_xOf o)) (by rw [ex]; split <;> omo hx (tag_lt c)) _ (hy.trans_eq e1.symm)
  --> l3 : er_cT s (er_shift (er_tag c) (er_xOf o)) (er_yOf o) < 1099511627776  ⊢ (long)
  rw [er_cT, e1, if_pos hy, e3.1, eo] at l2 l3
  --> l2 : lx (tl_lg (er_norm s o) + er_tilt s (o / 4294967296 % 256) (o / 1099511627776 % 256) + after s k u v c o - 4294967296 + 1) ≤ …
  --> l3 : tl_lg (er_norm s o) + er_tilt s (o / 4294967296 % 256) (o / 1099511627776 % 256) < 1099511627776
  --> ⊢ (long)
  clear e1 e3
  grw [← tl_mul, ← lx_mul, ← lx_mono (Nat.le_add_right ..)] at l2
  --> l2 : lx (tl_lg (er_norm s o)) + lx (after s k u v c o) ≤ …  ⊢ (long)
  generalize e : (if er_xOf o < 411 then _ else _ : ℝ) = Q
  --> Q : ℝ
  --> e : (if er_xOf o < 411 then ↑(er_fP (er_row (s - 20) u v c) (er_addr s k u v) (er_tag c) 1) / ↑(er_mP (s - 20) (er_addr s k u v) c) * (↑(er_fR s k u v (er_xOf o)) / 1099511627776) else ↑(er_fP (er_row (s - 20) u v c) (er_addr s k u v) (er_tag c) (er_xOf o - 411)) / ↑(er_mP (s - 20) (er_addr s k u v) c)) = Q
  --> ⊢ (long)
  suffices Has j (j + 2) (fun d => er_pP d j (s - 20) c (er_row (s - 20) u v c) (er_addr s k u v) = 2 ∧ er_pR d (j + 1) s k u v = er_xOf o + 1 ∨
      412 < er_xOf o ∧ er_pP d j (s - 20) c (er_row (s - 20) u v c) (er_addr s k u v) = er_xOf o - 411 + 1) Q ∧ Le (er_total (s - 20) u v f o / 65536) (Real.log Q +
      lx (er_V c (er_addr s k u v)) - lx (er_top (s - 20) (er_width c) (legs o)) - lx (er_vT (er_addr s k u v) (er_shift (er_tag c) (er_xOf o)))) by
    refine ⟨(this.1.and h2).congr (fun d => ⟨?_, fun h => .inr ⟨_, _, h.1, h.2, eo⟩⟩) rfl (by omo), (this.2.mul (.lg (Nat.lt_of_add_right_lt l3))).mono ?_⟩
    --> d : Draw  ⊢ (long)
    · rintro (h | ⟨x, y, a, b, c⟩)
      --> h : er_pP d j (s - 20) c (er_row (s - 20) u v c) (er_addr s k u v) = 1 ∧ er_heavy d j s k u v = o
      --> ⊢ (er_pP d j (s - 20) c (er_row (s - 20) u v c) (er_addr s k u v) = 2 ∧ er_pR d (j + 1) s k u v = er_xOf o + 1 ∨ 412 < er_xOf o ∧ er_pP d j (s - 20) c (er_row (s - 20) u v c) (er_addr s k u v) = er_xOf o - 411 + 1) ∧ er_pT d (j + 2) s k u v (er_shift (er_tag c) (er_xOf o)) = er_yOf o + 1
      exacts [absurd H (heavy_spec K D.2.1 h.2).1, by simp only [rd a b c, a, b, and_self]]
    --> ⊢ Real.log Q + lx (er_V c (er_addr s k u v)) - … - lx (er_vT (er_addr s k u v) (er_shift (er_tag c) (er_xOf o))) + lx (tl_lg (er_norm s o)) ≤ Real.log (Q * (↑(er_fT s k u v (er_shift (er_tag c) (er_xOf o)) (er_yOf o)) / 1099511627776)) + lx (er_V c (er_addr s k u v)) - lx (er_top (s - 20) (er_width c) (legs o)) - lx (after s k u v c o)
    · linarith only [l2, Real.log_mul this.1.3.ne' h2.3.ne']
  subst e
  obtain L | L := L
  --> L : er_xOf o < 411 ∧ er_rare ≤ o % 256 + o / 256 % 256 + o / 65536 % 256 + o / 16777216 % 256
  --> ⊢ (long)
  · obtain ⟨h0, l0⟩ := P 1 1 (by simp) (by simp) (by apply le_coef <;> simp; /-> ⊢ er_top (s - 20) (er_width c) (legs o) ≤ er_topM (s - 20) (er_width c) er_rare 17 -/ exact top L.2 (by unfold legs; /-> ⊢ B o 0 + B o 1 + B o 2 + B o 3 < 17 -/ omo le H))
    --> h0 : Has j (j + 1) (fun x => er_pP x j (s - 20) c (er_row (s - 20) u v c) (er_addr s k u v) = 1 + 1) (↑(er_fP (er_row (s - 20) u v c) (er_addr s k u v) (er_tag c) 1) / ↑(er_mP (s - 20) (er_addr s k u v) c))
    --> l0 : Le 1 (Real.log (↑(er_fP (er_row (s - 20) u v c) (er_addr s k u v) (er_tag c) 1) / ↑(er_mP (s - 20) (er_addr s k u v) c)) + lx (er_V c (er_addr s k u v)) - lx (er_top (s - 20) (er_width c) (legs o)) - lx (if col c 1 = 0 then er_vH0 (er_addr s k u v) else if col c 1 = 1 then er_vR (er_addr s k u v) else tl_mul (er_lwayT u v (411 + col c 1)) (er_vT (er_addr s k u v) (411 + col c 1))))
    --> ⊢ (long)
    obtain ⟨h1, l1⟩ := (node% R s k u v).has (j + 1) _ (by simp only [er_vR, ok]) ⟨L.1, by simp⟩ ((er_tR.eq_1 ..).trans (if_neg w0))
    --> h1 : Has (j + 1) (j + 1 + 1) (fun x => er_pR x (j + 1) s k u v = er_xOf o + 1) (↑(er_fR s k u v (er_xOf o)) / 1099511627776)
    --> l1 : lx (er_lwayT u v (er_xOf o) + er_vT (er_addr s k u v) (er_xOf o) - 4294967296 + 1) ≤ Real.log (↑(er_fR s k u v (er_xOf o)) / 1099511627776) + lx (er_vR (er_addr s k u v))
    --> ⊢ (long)
    rw [if_pos L.1]
    --> ⊢ Has j (j + 2) … (↑(er_fP (er_row (s - 20) u v c) (er_addr s k u v) (er_tag c) 1) / ↑(er_mP (s - 20) (er_addr s k u v) c) * (↑(er_fR s k u v (er_xOf o)) / 1099511627776)) ∧ Le … (Real.log (↑(er_fP (er_row (s - 20) u v c) (er_addr s k u v) (er_tag c) 1) / ↑(er_mP (s - 20) (er_addr s k u v) c) * (↑(er_fR s k u v (er_xOf o)) / 1099511627776)) + lx (er_V c (er_addr s k u v)) - … - …)
    refine ⟨(h0.and h1).congr (fun d => or_iff_left (by omo L.1)) rfl (by simp), ((l0.mul lw).mono ?_).of_le (by rwa [one_mul])⟩
    grw [← tl_mul, ← lx_mul] at l1
    --> l1 : lx (er_lwayT u v (er_xOf o)) + lx (er_vT (er_addr s k u v) (er_xOf o)) ≤ …  ⊢ (long)
    rw [ex, if_pos (show er_xOf o < 623 by omo L.1), show col c 1 = 1 from rfl, if_neg one_ne_zero, if_pos rfl]; /-> ⊢ Real.log (… / …) + lx (er_V c (er_addr s k u v)) - … - lx (er_vR (er_addr s k u v)) + lx (er_lwayT u v (er_xOf o)) ≤ Real.log (↑(er_fP (er_row (s - 20) u v c) (er_addr s k u v) (er_tag c) 1) / ↑(er_mP (s - 20) (er_addr s k u v) c) * (↑(er_fR s k u v (er_xOf o)) / 1099511627776)) + lx (er_V c (er_addr s k u v)) - lx (er_top (s - 20) (er_width c) (legs o)) - lx (er_vT (er_addr s k u v) (er_xOf o)) -/ linarith only [l1, Real.log_mul h0.3.ne' h1.3.ne']
  --> L : 412 < er_xOf o  ⊢ (long)
  have e : 411 + (er_xOf o - 411) = er_xOf o := by omo L
  have w := prod_pos (s := univ) fun g _ => Nat.choose_pos (fits_iff.1 D.2.2.2.1 g)
  --> w : 0 < ∏ i, (two u v i).choose (B o i)  ⊢ (long)
  rw [show ∏ g, (two u v g).choose (B o g) = er_wayT u v (er_xOf o - 411) by
    simp only [er_wayT, bytes (er_countT _)]; simp [e, ec, B_mod, Fin.prod_univ_four, two, binT_eq]] at w tl lw
  --> tl : ↑(er_total (s - 20) u v f o) / 65536 ≤ ↑(er_wayT u v (er_xOf o - 411))
  --> lw : Le (↑(er_wayT u v (er_xOf o - 411))) (lx (er_lwayT u v (er_xOf o)))
  --> w : 0 < er_wayT u v (er_xOf o - 411)  ⊢ (long)
  obtain ⟨h0, l0⟩ := P (er_xOf o - 411) (er_total (s - 20) u v f o / 65536 / er_wayT u v (er_xOf o - 411)) (by omo hx) (by positivity) <| by
    --> ⊢ 0 < er_coef (s - 20) u v c (er_xOf o - 411) ∧ 268435456 * dec (er_roof (s - 20) (er_width c) - er_top (s - 20) (er_width c) (legs o)) * (↑(er_total (s - 20) u v f o) / 65536 / ↑(er_wayT u v (er_xOf o - 411))) ≤ ↑(er_coef (s - 20) u v c (er_xOf o - 411))
    refine le_coef (fun _ => ⟨w.ne', fun h => R (by rw [← legs_mod, ← ec, ← e, h]; rfl)⟩) ⟨by positivity, div_le_one_of_le₀ tl (by positivity)⟩
      (by rw [if_neg (by omo L), if_neg (by omo L), e, ec, legs_mod]) fun h _ => ?_
    --> h : 16 ≤ c;  x✝ : 1 < er_xOf o - 411
    --> ⊢ … / ↑(er_wayT u v (er_xOf o - 411)) = ↑(er_total (s - 20) u v (er_keyT c) (er_countT (411 + (er_xOf o - 411)))) / 65536 / ↑(er_wayT u v (er_xOf o - 411))
    simp only [(hc.resolve_left (by omo h)).2.2, total_eq, e, ec, legs_mod]; unfold ways cap; rw [B_mod]
  --> h0 : Has j (j + 1) (fun x => er_pP x j (s - 20) c (er_row (s - 20) u v c) (er_addr s k u v) = er_xOf o - 411 + 1) (↑(er_fP (er_row (s - 20) u v c) (er_addr s k u v) (er_tag c) (er_xOf o - 411)) / ↑(er_mP (s - 20) (er_addr s k u v) c))
  --> ⊢ (long)
  rw [if_neg (by omo L)]
  --> ⊢ Has j (j + 2) … (↑(er_fP (er_row (s - 20) u v c) (er_addr s k u v) (er_tag c) (er_xOf o - 411)) / ↑(er_mP (s - 20) (er_addr s k u v) c)) ∧ Le … (Real.log (↑(er_fP (er_row (s - 20) u v c) (er_addr s k u v) (er_tag c) (er_xOf o - 411)) / ↑(er_mP (s - 20) (er_addr s k u v) c)) + lx (er_V c (er_addr s k u v)) - … - …)
  refine ⟨h0.congr (fun d => by omo L ((node% R s k u v).le (d := d) (j := j + 1) (x := er_xOf o))) rfl (by simp), (l0.mul lw).mono ?_ (by field_simp)⟩
  have e : 411 + col c (er_xOf o - 411) = er_shift (er_tag c) (er_xOf o) ∧ 1 < col c (er_xOf o - 411) := by rw [ex, col]; clear * - L; /-> ⊢ ((411 + if er_xOf o - 411 < 212 then er_xOf o - 411 else er_xOf o - 411 + 4 * er_tag c) = if er_xOf o < 623 then er_xOf o else er_xOf o + 4 * er_tag c) ∧ 1 < if er_xOf o - 411 < 212 then er_xOf o - 411 else er_xOf o - 411 + 4 * er_tag c -/ split_ifs <;> omega
  grw [if_neg (by omo e), if_neg (by omo e), ← lx_mul, e.1, er_lwayT.eq_1 u v (er_shift ..), e2, ← er_lwayT]; /-> ⊢ … - (lx (er_lwayT u v (er_xOf o)) + …) + lx (er_lwayT u v (er_xOf o)) ≤ Real.log (↑(er_fP (er_row (s - 20) u v c) (er_addr s k u v) (er_tag c) (er_xOf o - 411)) / ↑(er_mP (s - 20) (er_addr s k u v) c)) + lx (er_V c (er_addr s k u v)) - lx (er_top (s - 20) (er_width c) (legs o)) - lx (er_vT (er_addr s k u v) (er_shift (er_tag c) (er_xOf o))) -/ linarith only

end
end Hub.Ear
end

section -- Hub.Graph.Tensor
namespace Hub.Graph
noncomputable section
open Finset

variable {α V O : Type} [DecidableEq V] [LinearOrder O]

def wsum (G : List α) (F : List (α × Freq) → ℝ) : ℝ := integ (G.map (·, weight)) F

theorem wsum_cons (a : α) (G F) : wsum (a :: G) F = ∑ n, weight n * wsum G fun A => F ((a, n) :: A) := rfl

theorem wpos (n) : 0 < weight n := by unfold weight; positivity

theorem wsum_mono {G : List α} {F F'} (h : ∀ A : List (α × Freq), A.map (·.1) = G → F A ≤ F' A) : wsum G F ≤ wsum G F' := by
  induction G generalizing F F' with
  --> h : ∀ (A : List (α × Freq)), List.map (fun x => x.1) A = [] → F A ≤ F' A  ⊢ wsum [] F ≤ wsum [] F'
  | nil => exact h _ rfl
  --> l : α
  --> ih : ∀ {F F' : List (α × Freq) → ℝ}, (∀ (A : List (α × Freq)), List.map (fun x => x.1) A = G → F A ≤ F' A) → wsum G F ≤ wsum G F'
  --> h : ∀ (A : List (α × Freq)), List.map (fun x => x.1) A = l :: G → F A ≤ F' A
  --> ⊢ wsum (l :: G) F ≤ wsum (l :: G) F'
  | cons l G ih => exact sum_le_sum fun n _ => mul_le_mul_of_nonneg_left (ih fun A e => h _ (by simp [e])) (wpos n).le

theorem wsum_split (P : Fin 4 → α → Bool) (Q : α → Bool) (hP : ∀ a i j, P i a → P j a → i = j)
    (hQ : ∀ a, Q a ↔ ∀ i, P i a = false) (G : List α) (Φ : List (α × Freq) → Legs → ℝ) :
    wsum G (fun A => Φ (A.filter (Q ·.1)) fun i => (A.filter (P i ·.1)).map (·.2)) =
      ∑ ν ∈ tuples univ fun i => G.countP (P i), legProd weight ν * wsum (G.filter Q) (Φ · ν) := by
  induction G generalizing Φ with
  --> ⊢ (wsum [] …) = ∑ ν ∈ tuples univ fun i => List.countP (P i) [], legProd weight ν * wsum (List.filter Q []) fun x => Φ x ν
  | nil => simp [wsum, integ, ← Pi.zero_def, tuples_zero, legProd]
  | cons a G ih =>
    --> a : α
    --> ih : ∀ (Φ : List (α × Freq) → Legs → ℝ), (wsum G fun A => Φ (List.filter (fun x => Q x.1) A) fun i => List.map (fun x => x.2) (List.filter (fun x => P i x.1) A)) = ∑ ν ∈ tuples univ fun i => List.countP (P i) G, legProd weight ν * wsum (List.filter Q G) fun x => Φ x ν
    --> ⊢ (wsum (a :: G) …) = ∑ ν ∈ tuples univ fun i => List.countP (P i) (a :: G), legProd weight ν * wsum (List.filter Q (a :: G)) fun x => Φ x ν
    by_cases q : Q a
    --> q : Q a = true
    · simp [wsum_cons, q, (hQ a).1 q, fun n => ih fun B => Φ ((a, n) :: B), mul_sum, sum_comm (s := univ), mul_left_comm]
    --> q : ¬Q a = true
    obtain ⟨i, hi⟩ : ∃ i, P i a := by simpa [hQ] using q
    rw [show (fun i => (a :: G).countP (P i)) = (fun i => G.countP (P i)) + Pi.single i 1 by
      ext j; simp [Pi.single_apply]; grind, sum_tuples_succ, wsum_cons]
    --> ⊢ (∑ n, weight n * wsum G fun A => Φ (List.filter (fun x => Q x.1) ((a, n) :: A)) fun i => List.map (fun x => x.2) (List.filter (fun x => P i x.1) ((a, n) :: A))) = ∑ a_1, ∑ ν ∈ tuples univ fun i => List.countP (P i) G, legProd weight (Function.update ν i (a_1 :: ν i)) * wsum (List.filter Q (a :: G)) fun x => Φ x (Function.update ν i (a_1 :: ν i))
    refine sum_congr rfl fun n _ => ?_
    --> n : Freq;  x✝ : n ∈ univ
    --> ⊢ (weight n * …) = ∑ ν ∈ …, legProd weight (Function.update ν i (n :: ν i)) * wsum (List.filter Q (a :: G)) fun x => Φ x (Function.update ν i (n :: ν i))
    have (ν : Legs) : legProd weight (Function.update ν i (n :: ν i)) = weight n * legProd weight ν := by
      fin_cases i <;> simp [legProd, Fin.prod_univ_four] <;> ring
    simp only [this, mul_assoc, ← mul_sum, List.filter_cons, q, Bool.false_eq_true, if_false,
      ← ih fun B ν => Φ B (Function.update ν i (n :: ν i))]
    --> ⊢ (weight n * wsum G fun A => Φ (List.filter (fun x => Q x.1) A) fun i => List.map (fun x => x.2) (if P i a = true then (a, n) :: List.filter (fun x => P i x.1) A else List.filter (fun x => P i x.1) A)) = weight n * wsum G fun A => Φ (List.filter (fun x => Q x.1) A) (Function.update (fun i => List.map (fun x => x.2) (List.filter (fun x => P i x.1) A)) i (n :: List.map (fun x => x.2) (List.filter (fun x => P i x.1) A)))
    congr! 4; ext1 j; clear ih this hQ; /-> x✝ : List (α × Freq);  j : Fin 4  ⊢ List.map (fun x => x.2) (if P j a = true then (a, n) :: List.filter (fun x => P j x.1) x✝ else List.filter (fun x => P j x.1) x✝) = Function.update (fun i => List.map (fun x => x.2) (List.filter (fun x => P i x.1) x✝)) i (n :: List.map (fun x => x.2) (List.filter (fun x => P i x.1) x✝)) j -/ grind

def legsTo (A : List (Edge V × Freq)) (v : V) (p : V → Prop) [DecidablePred p] : Legs :=
  fun i => (A.filter fun l => l.1.At i v ∧ p (l.1.tip (mate i))).map (·.2)

theorem legsTo_mem (A : List (Edge V × Freq)) (v : V) (p : V → Prop) [DecidablePred p] :
    legsTo A v p ∈ tuples univ (legCount ↑(A.map (·.1)) v p) := by
  simp [mem_tuples, legsTo, legCount, ← List.countP_eq_length_filter, Function.comp_def]

theorem tip_mate (e : Edge V) (i) : e.tip (mate i) = if i.val % 2 = 0 then e.dst else e.src := by fin_cases i <;> rfl

theorem wsum_prod_le (r : V → O) (p : V → Legs → Legs → ℝ) (c : V → ℝ) (W : Finset V) (G : List (Edge V))
    (hG : ∀ e ∈ G, e.src ∈ W ∧ r e.src < r e.dst ∨ e.dst ∈ W ∧ r e.dst < r e.src)
    (p0 : ∀ v ∈ W, ∀ μ ν, 0 ≤ p v μ ν) (c0 : ∀ v ∈ W, 0 ≤ c v)
    (hp : ∀ v ∈ W, ∀ μ ∈ tuples univ (legCount G v (r · < r v)),
      ∑ ν ∈ tuples univ (legCount G v (r v < r ·)), legProd weight ν * p v μ ν ≤ c v) :
    wsum G (fun A => ∏ v ∈ W, p v (legsTo A v (r · < r v)) (legsTo A v (r v < r ·))) ≤ ∏ v ∈ W, c v := by
  induction W using Finset.induction_on_max_value r generalizing G with
  --> hG : ∀ e ∈ G, e.src ∈ ∅ ∧ r e.src < r e.dst ∨ e.dst ∈ ∅ ∧ r e.dst < r e.src
  --> p0 : ∀ v ∈ ∅, ∀ (μ ν : Legs), 0 ≤ p v μ ν;  c0 : ∀ v ∈ ∅, 0 ≤ c v
  --> hp : ∀ v ∈ ∅, ∀ μ ∈ tuples univ (legCount (↑G) v fun x => r x < r v), ∑ ν ∈ tuples univ (legCount (↑G) v fun x => r v < r x), legProd weight ν * p v μ ν ≤ c v
  --> ⊢ (wsum G fun A => ∏ v ∈ ∅, p v (legsTo A v fun x => r x < r v) (legsTo A v fun x => r v < r x)) ≤ ∏ v ∈ ∅, c v
  | empty => cases G <;> simp_all [wsum, integ]; /-> head✝ : Edge V;  hG : ∀ (e : Edge V), ¬e = head✝ ∧ e ∉ tail✝  ⊢ (∑ x, weight x * integ (List.map (fun x => (x, weight)) tail✝) fun A => 1) ≤ 1 -/ grind
  | insert v W hv top ih =>
    --> v : V;  hv : v ∉ W;  top : ∀ x ∈ W, r x ≤ r v
    --> hG : ∀ e ∈ G, e.src ∈ insert v W ∧ r e.src < r e.dst ∨ e.dst ∈ insert v W ∧ r e.dst < r e.src
    --> p0 : ∀ v_1 ∈ insert v W, ∀ (μ ν : Legs), 0 ≤ p v_1 μ ν;  c0 : ∀ v_1 ∈ insert v W, 0 ≤ c v_1
    --> hp : ∀ v_1 ∈ insert v W, ∀ μ ∈ tuples univ (legCount (↑G) v_1 fun x => r x < r v_1), ∑ ν ∈ tuples univ (legCount (↑G) v_1 fun x => r v_1 < r x), legProd weight ν * p v_1 μ ν ≤ c v_1
    --> ⊢ (wsum G fun A => ∏ v ∈ insert v W, …) ≤ ∏ v ∈ insert v W, c v
    simp only [forall_mem_insert] at p0 c0 hp
    --> p0 : (∀ (μ ν : Legs), 0 ≤ p v μ ν) ∧ ∀ x ∈ W, ∀ (μ ν : Legs), 0 ≤ p x μ ν
    --> c0 : 0 ≤ c v ∧ ∀ x ∈ W, 0 ≤ c x
    --> hp : (∀ μ ∈ tuples univ (legCount (↑G) v fun x => r x < r v), ∑ ν ∈ tuples univ (legCount (↑G) v fun x => r v < r x), legProd weight ν * p v μ ν ≤ c v) ∧ ∀ x ∈ W, ∀ μ ∈ tuples univ (legCount (↑G) x fun x_1 => r x_1 < r x), ∑ ν ∈ tuples univ (legCount (↑G) x fun x_1 => r x < r x_1), legProd weight ν * p x μ ν ≤ c x
    let P (i) (e : Edge V) : Bool := e.At i v ∧ r v < r (e.tip (mate i))
    obtain ⟨Q, hQ⟩ : ∃ Q : Edge V → Bool, ∀ e, Q e ↔ ¬(e.src = v ∧ r v < r e.dst ∨ e.dst = v ∧ r v < r e.src) :=
      ⟨_, fun e => decide_eq_true_iff⟩
    have keep (u) (q : V → Prop) [DecidablePred q] (h : u ∈ W ∨ u = v ∧ ∀ w, q w → r w < r v) :
        legCount ↑(G.filter Q) u q = legCount G u q ∧ ∀ A : List _, legsTo (A.filter (Q ·.1)) u q = legsTo A u q := by
      have (i) (e : Edge V) : (decide (e.At i u ∧ q (e.tip (mate i))) && Q e) = decide (e.At i u ∧ q (e.tip (mate i))) := by
        simp only [Bool.and_eq_left_iff_imp, hQ, tip_mate]; clear * - h top hv; /-> ⊢ decide (e.At i u ∧ q (if ↑i % 2 = 0 then e.dst else e.src)) = true → ¬(e.src = v ∧ r v < r e.dst ∨ e.dst = v ∧ r v < r e.src) -/ grind [Edge.tip]
      unfold legCount legsTo
      simp only [Multiset.coe_countP, List.countP_filter, List.filter_filter, this, implies_true, and_self]
    --> keep : ∀ (u : V) (q : V → Prop) [inst : DecidablePred q], (u ∈ W ∨ u = v ∧ ∀ (w : V), q w → r w < r v) → legCount (↑(List.filter Q G)) u q = legCount (↑G) u q ∧ ∀ (A : List (Edge V × Freq)), legsTo (List.filter (fun x => Q x.1) A) u q = legsTo A u q
    have kv := keep v (r · < r v) (by simp)
    --> kv : ((legCount (↑(List.filter Q G)) v fun x => r x < r v) = legCount (↑G) v fun x => r x < r v) ∧ ∀ (A : List (Edge V × Freq)), (legsTo (List.filter (fun x => Q x.1) A) v fun x => r x < r v) = legsTo A v fun x => r x < r v
    have := wsum_split P Q (by simp only [P, tip_mate]; clear * -; /-> ⊢ ∀ (a : Edge V) (i j : Fin 4), decide (a.At i v ∧ r v < r (if ↑i % 2 = 0 then a.dst else a.src)) = true → decide (a.At j v ∧ r v < r (if ↑j % 2 = 0 then a.dst else a.src)) = true → i = j -/ grind [Edge.tip])
      (fun ⟨s, x, y⟩ => by fin_cases s <;> simp [hQ, P, Fin.forall_fin_succ, Edge.tip, mate]) G
      fun B ν => p v (legsTo B v (r · < r v)) ν * ∏ v ∈ W, p v (legsTo B v (r · < r v)) (legsTo B v (r v < r ·))
    simp only [prod_insert hv]
    --> ⊢ (wsum G fun A => … * ∏ v ∈ W, p v (legsTo A v fun x => r x < r v) (legsTo A v fun x => r v < r x)) ≤ c v * ∏ v ∈ W, c v
    refine (Eq.trans (by simp +contextual only [kv.2, (keep _ _ (.inl _)).2]; rfl) this).trans_le ?_
    --> ⊢ (∑ ν ∈ tuples univ fun i => List.countP (P i) G, legProd weight ν * wsum (List.filter Q G) fun x => p v (legsTo x v fun x => r x < r v) ν * ∏ v ∈ W, p v (legsTo x v fun x => r x < r v) (legsTo x v fun x => r v < r x)) ≤ c v * ∏ v ∈ W, c v
    have := c0.1
    --> this : 0 ≤ c v
    grw [← ih (G.filter Q) (by clear * - hG hQ; grind) p0.2 c0.2 fun u hu => by
      --> u : V;  hu : u ∈ W
      --> ⊢ ∀ μ ∈ tuples univ (legCount (↑(List.filter Q G)) u fun x => r x < r u), ∑ ν ∈ tuples univ (legCount (↑(List.filter Q G)) u fun x => r u < r x), legProd weight ν * p u μ ν ≤ c u
      simpa only [(keep u _ (.inl hu)).1] using hp.2 u hu]
    --> ⊢ … ≤ c v * wsum (List.filter Q G) fun A => ∏ v ∈ W, p v (legsTo A v fun x => r x < r v) (legsTo A v fun x => r v < r x)
    simp only [wsum, ← integ_mul, ← integ_sum, ← mul_assoc, ← sum_mul]
    --> ⊢ (integ (List.map (fun x => (x, weight)) (List.filter Q G)) fun A => (∑ i ∈ …, legProd weight i * p v (legsTo A v fun x => r x < r v) i) * …) ≤ integ (List.map (fun x => (x, weight)) (List.filter Q G)) fun A => c v * ∏ v ∈ W, p v (legsTo A v fun x => r x < r v) (legsTo A v fun x => r v < r x)
    refine wsum_mono fun B hB => mul_le_mul_of_nonneg_right (hp.1 _ ?_) (prod_nonneg fun u hu => p0.2 u hu ..)
    --> B : List (Edge V × Freq);  hB : List.map (fun x => x.1) B = List.filter Q G
    --> ⊢ (legsTo B v fun x => r x < r v) ∈ tuples univ (legCount (↑G) v fun x => r x < r v)
    rw [← kv.1, ← hB]
    --> ⊢ (legsTo B v fun x => r x < r v) ∈ tuples univ (legCount (↑(List.map (fun x => x.1) B)) v fun x => r x < r v)
    apply legsTo_mem

/-- The least `κ` with `‖k n‖ ≤ κ * weight n`. -/
def lineNorm (k : Freq → ℂ) : ℝ := ⨆ n, ‖k n‖ / weight n

theorem lineNorm_le {k : Freq → ℂ} {κ : ℝ} : lineNorm k ≤ κ ↔ ∀ n, ‖k n‖ ≤ κ * weight n := by
  simp only [lineNorm, ciSup_le_iff (Finite.bddAbove_range _), div_le_iff₀ (wpos _)]

theorem lineNorm_nonneg (k) : 0 ≤ lineNorm k := Real.iSup_nonneg fun n => div_nonneg (norm_nonneg _) (wpos n).le

theorem norm_integ_le {G : List (α × (Freq → ℂ))} {κ : α × (Freq → ℂ) → ℝ} (hκ : ∀ l ∈ G, ∀ n, ‖l.2 n‖ ≤ κ l * weight n)
    {F F'} (h : ∀ A : List (α × Freq), A.map (·.1) = G.map (·.1) → ‖(F A : ℂ)‖ ≤ F' A) :
    ‖integ G F‖ ≤ (G.map κ).prod * wsum (G.map (·.1)) F' := by
  induction G generalizing F F' with
  --> hκ : ∀ l ∈ [], ∀ (n : Freq), ‖l.2 n‖ ≤ κ l * weight n
  --> h : ∀ (A : List (α × Freq)), List.map (fun x => x.1) A = List.map (fun x => x.1) [] → ‖F A‖ ≤ F' A
  --> ⊢ ‖integ [] F‖ ≤ (List.map κ []).prod * wsum (List.map (fun x => x.1) []) F'
  | nil => simpa [wsum, integ] using h _ rfl
  | cons l G ih =>
    --> l : α × (Freq → ℂ)
    --> ih : (∀ l ∈ G, ∀ (n : Freq), ‖l.2 n‖ ≤ κ l * weight n) → ∀ {F : List (α × Freq) → ℂ} {F' : List (α × Freq) → ℝ}, (∀ (A : List (α × Freq)), List.map (fun x => x.1) A = List.map (fun x => x.1) G → ‖F A‖ ≤ F' A) → ‖integ G F‖ ≤ (List.map κ G).prod * wsum (List.map (fun x => x.1) G) F'
    --> hκ : ∀ l_1 ∈ l :: G, ∀ (n : Freq), ‖l_1.2 n‖ ≤ κ l_1 * weight n
    --> h : ∀ (A : List (α × Freq)), List.map (fun x => x.1) A = List.map (fun x => x.1) (l :: G) → ‖F A‖ ≤ F' A
    --> ⊢ ‖integ (l :: G) F‖ ≤ (List.map κ (l :: G)).prod * wsum (List.map (fun x => x.1) (l :: G)) F'
    rw [List.forall_mem_cons] at hκ
    --> hκ : (∀ (n : Freq), ‖l.2 n‖ ≤ κ l * weight n) ∧ ∀ x ∈ G, ∀ (n : Freq), ‖x.2 n‖ ≤ κ x * weight n
    simp only [integ, List.map_cons, wsum_cons, mul_sum, List.prod_cons]
    --> ⊢ ‖∑ n, l.2 n * integ G fun A => F ((l.1, n) :: A)‖ ≤ ∑ i, κ l * (List.map κ G).prod * (weight i * wsum (List.map (fun x => x.1) G) fun A => F' ((l.1, i) :: A))
    exact norm_sum_le_of_le _ fun n _ =>
      (norm_mul_le_of_le (hκ.1 n) (ih hκ.2 fun A e => h _ (by simp [e]))).trans_eq (by ring)

theorem tensor_bound {f : V → Legs → ℂ} {G : List (Line V)} (hf : ∀ v, Antisym (f v)) (r : V → ℕ) (κ : Line V → ℝ) (c : V → ℝ)
    (hr : ∀ l ∈ G, r l.1.src ≠ r l.1.dst) (hκ : ∀ l ∈ G, ∀ n, ‖l.2 n‖ ≤ κ l * weight n)
    (hc : ∀ v ∈ verts (V := V) (G.map (·.1)),
      OpBound (f v) (legCount (G.map (·.1)) v (r · < r v)) (legCount (G.map (·.1)) v (r v < r ·)) (c v)) :
    ‖graphValue f G‖ ≤ (G.map κ).prod * ∏ v ∈ verts (G.map (·.1)), c v := by
  have c0 (v hv) := (hc v hv).nonneg
  --> c0 : ∀ v ∈ verts ↑(List.map (fun x => x.1) G), 0 ≤ c v
  choose! p q h0 h1 hp hq using hc
  --> p q : V → Legs → Legs → ℝ
  --> h0 : ∀ v ∈ verts ↑(List.map (fun x => x.1) G), ∀ (μ ν : Legs), 0 ≤ p v μ ν ∧ 0 ≤ q v μ ν
  --> h1 : ∀ v ∈ verts ↑(List.map (fun x => x.1) G), ∀ μ ∈ tuples univ (legCount (↑(List.map (fun x => x.1) G)) v fun x => r x < r v), ∀ ν ∈ tuples univ (legCount (↑(List.map (fun x => x.1) G)) v fun x => r v < r x), ‖f v fun i => μ i ++ ν i‖ ^ 2 ≤ p v μ ν * q v μ ν
  --> hp : ∀ v ∈ verts ↑(List.map (fun x => x.1) G), ∀ μ ∈ tuples univ (legCount (↑(List.map (fun x => x.1) G)) v fun x => r x < r v), ∑ ν ∈ tuples univ (legCount (↑(List.map (fun x => x.1) G)) v fun x => r v < r x), legProd weight ν * p v μ ν ≤ c v
  --> hq : ∀ v ∈ verts ↑(List.map (fun x => x.1) G), ∀ ν ∈ tuples univ (legCount (↑(List.map (fun x => x.1) G)) v fun x => r v < r x), ∑ μ ∈ tuples univ (legCount (↑(List.map (fun x => x.1) G)) v fun x => r x < r v), legProd weight μ * q v μ ν ≤ c v
  have hG (e : Edge V) (he : e ∈ G.map (·.1)) : e.src ∈ verts (G.map (·.1)) ∧ e.dst ∈ verts (G.map (·.1)) ∧ r e.src ≠ r e.dst :=
    ⟨by exact src_mem_verts he, by exact dst_mem_verts he, by clear * - he hr; /-> e : Edge V;  he : e ∈ List.map (fun x => x.1) G  ⊢ r e.src ≠ r e.dst -/ grind⟩
  have P := wsum_prod_le r p c _ _ (by clear * - hG; grind) (fun v hv μ ν => (h0 v hv μ ν).1) c0 hp
  --> P : (wsum (List.map (fun x => x.1) G) fun A => ∏ v ∈ verts ↑(List.map (fun x => x.1) G), p v (legsTo A v fun x => r x < r v) (legsTo A v fun x => r v < r x)) ≤ ∏ v ∈ verts ↑(List.map (fun x => x.1) G), c v
  have Q := wsum_prod_le (fun v => OrderDual.toDual (r v)) (fun v ν μ => q v μ ν) c _ _
    (by clear * - hG; simp only [OrderDual.toDual_lt_toDual]; grind) (fun v hv μ ν => (h0 v hv ν μ).2) c0 hq
  --> Q : (wsum (List.map (fun x => x.1) G) fun A => ∏ v ∈ verts ↑(List.map (fun x => x.1) G), q v (legsTo A v fun x => OrderDual.toDual (r v) < OrderDual.toDual (r x)) (legsTo A v fun x => OrderDual.toDual (r x) < OrderDual.toDual (r v))) ≤ ∏ v ∈ verts ↑(List.map (fun x => x.1) G), c v
  have S := mul_le_mul_of_nonneg_left (add_le_add P Q) (by norm_num : (0 : ℝ) ≤ 2⁻¹)
  rw [wsum, wsum, ← integ_add, ← integ_mul, ← two_mul, inv_mul_cancel_left₀ two_ne_zero] at S
  rw [graphValue_eq]
  --> ⊢ ‖integ G (term f)‖ ≤ (List.map κ G).prod * ∏ v ∈ verts ↑(List.map (fun x => x.1) G), c v
  refine (norm_integ_le hκ fun A a => ?_).trans (mul_le_mul_of_nonneg_left S (List.prod_nonneg
    (List.forall_mem_map.2 fun l hl => (lineNorm_nonneg _).trans (lineNorm_le.2 (hκ l hl)))))
  --> A : List (Edge V × Freq);  a : List.map (fun x => x.1) A = List.map (fun x => x.1) G
  --> ⊢ ‖term f A‖ ≤ 2⁻¹ * (∏ v ∈ verts ↑(List.map (fun x => x.1) G), p v (legsTo A v fun x => r x < r v) (legsTo A v fun x => r v < r x) + ∏ v ∈ verts ↑(List.map (fun x => x.1) G), q v (legsTo A v fun x => OrderDual.toDual (r v) < OrderDual.toDual (r x)) (legsTo A v fun x => OrderDual.toDual (r x) < OrderDual.toDual (r v)))
  clear P Q S hp hq
  rw [← a] at h0 h1 hG ⊢
  --> hG : ∀ e ∈ List.map (fun x => x.1) A, e.src ∈ verts ↑(List.map (fun x => x.1) A) ∧ e.dst ∈ verts ↑(List.map (fun x => x.1) A) ∧ r e.src ≠ r e.dst
  --> h1 : ∀ v ∈ verts ↑(List.map (fun x => x.1) A), ∀ μ ∈ tuples univ (legCount (↑(List.map (fun x => x.1) A)) v fun x => r x < r v), ∀ ν ∈ tuples univ (legCount (↑(List.map (fun x => x.1) A)) v fun x => r v < r x), …
  --> h0 : ∀ v ∈ verts ↑(List.map (fun x => x.1) A), ∀ (μ ν : Legs), 0 ≤ p v μ ν ∧ 0 ≤ q v μ ν
  --> ⊢ ‖term f A‖ ≤ 2⁻¹ * (∏ v ∈ verts ↑(List.map (fun x => x.1) A), … + ∏ v ∈ verts ↑(List.map (fun x => x.1) A), …)
  rw [le_inv_mul_iff₀ two_pos]
  --> ⊢ 2 * ‖term f A‖ ≤ … + …
  refine two_mul_le_add_of_sq_le_mul (prod_nonneg fun v hv => (h0 v hv ..).1) (prod_nonneg fun v hv => (h0 v hv ..).2) ?_
  --> ⊢ ‖term f A‖ ^ 2 ≤ (∏ v ∈ verts ↑(List.map (fun x => x.1) A), …) * …
  have : ‖(graphSign (A.map (·.1)) : ℂ)‖ ≤ 1 := by
    rw [Complex.norm_intCast, ← Int.cast_abs, graphSign, abs_matchSign]; /-> ⊢ ↑(if (List.map (fun e => (e.spin, e.src)) (List.map (fun x => x.1) A)).Perm (List.map (fun e => (e.spin, e.dst)) (List.map (fun x => x.1) A)) then 1 else 0) ≤ 1 -/ split <;> simp
  grw [term, norm_mul, this, one_mul, norm_prod, ← prod_pow, ← prod_mul_distrib]
  --> ⊢ ∏ x ∈ verts ↑(List.map (fun x => x.1) A), ‖f x (legsAt A x)‖ ^ 2 ≤ ∏ x ∈ verts ↑(List.map (fun x => x.1) A), p x (legsTo A x fun x_1 => r x_1 < r x) (legsTo A x fun x_1 => r x < r x_1) * q x (legsTo A x fun x_1 => OrderDual.toDual (r x) < OrderDual.toDual (r x_1)) (legsTo A x fun x_1 => OrderDual.toDual (r x_1) < OrderDual.toDual (r x))
  gcongr with v hv
  --> v : V;  hv : v ∈ verts ↑(List.map (fun x => x.1) A)
  --> ⊢ ‖f v (legsAt A v)‖ ^ 2 ≤ p v (legsTo A v fun x => r x < r v) (legsTo A v fun x => r v < r x) * q v (legsTo A v fun x => OrderDual.toDual (r v) < OrderDual.toDual (r x)) (legsTo A v fun x => OrderDual.toDual (r x) < OrderDual.toDual (r v))
  rw [antisym_norm_perm (hf v) fun i => ?_]
  --> ⊢ ‖f v ?m.678‖ ^ 2 ≤ …
  · exact h1 v hv _ (legsTo_mem ..) _ (legsTo_mem ..)
  --> i : Fin 4
  --> ⊢ (legsAt A v i).Perm (legsTo A v (fun x => r x < r v) i ++ legsTo A v (fun x => r v < r x) i)
  simp only [legsAt, legsTo, ← List.map_append]
  --> ⊢ (List.map (fun x => x.2) (List.filter (fun l => decide (l.1.At i v)) A)).Perm (List.map (fun x => x.2) (List.filter (fun l => decide (l.1.At i v ∧ r (l.1.tip (mate i)) < r v)) A ++ List.filter (fun l => decide (l.1.At i v ∧ r v < r (l.1.tip (mate i)))) A))
  refine .map _ ((List.filter_append_perm (fun l => r (l.1.tip (mate i)) < r v) _).symm.trans (.of_eq ?_))
  --> ⊢ List.filter (fun l => decide (r (l.1.tip (mate i)) < r v)) … ++ List.filter (fun x => !decide (r (x.1.tip (mate i)) < r v)) (List.filter (fun l => decide (l.1.At i v)) A) = … ++ …
  simp only [List.filter_filter, tip_mate]
  --> ⊢ List.filter (fun a => decide (r (if ↑i % 2 = 0 then a.1.dst else a.1.src) < r v) && decide (a.1.At i v)) A ++ List.filter (fun a => !decide (r (if ↑i % 2 = 0 then a.1.dst else a.1.src) < r v) && decide (a.1.At i v)) A = List.filter (fun l => decide (l.1.At i v ∧ r (if ↑i % 2 = 0 then l.1.dst else l.1.src) < r v)) A ++ List.filter (fun l => decide (l.1.At i v ∧ r v < r (if ↑i % 2 = 0 then l.1.dst else l.1.src))) A
  congr 1 <;> refine List.filter_congr fun l hl => ?_ <;> have := (hG _ (List.mem_map_of_mem hl)).2.2 <;>
    clear * - this <;> grind [Edge.tip]

theorem latticeValue_bound {K : Vec → Freq → ℂ} {f : Legs → ℂ} {G : Multiset (Edge Vec)} (hf : Antisym f)
    (r : Vec → ℕ) (κ : Edge Vec → ℝ) (c : Vec → ℝ)
    (hr : ∀ e ∈ G, r e.src ≠ r e.dst) (hκ : ∀ e ∈ G, ∀ n, ‖K (e.dst - e.src) n‖ ≤ κ e * weight n)
    (hc : ∀ v ∈ verts G, OpBound f (legCount G v (r · < r v)) (legCount G v (r v < r ·)) (c v)) :
    ‖latticeValue K f G‖ ≤ (G.map κ).prod * ∏ v ∈ verts G, c v := by
  refine (tensor_bound (fun _ => hf) r (κ ·.1) c ?_ ?_ ?_).trans ?_ <;> simp [Function.comp_def, -Prod.forall] <;> assumption

end
end Hub.Graph
end

section -- Hub.Tail.Spec
/-! What the walk needs from Norms and gives to Leaf. -/

namespace Hub
noncomputable section
open Finset

/-- Lines with their displacements. The polymers of a Mayer term are disconnected, and their positions may overlap. -/
abbrev Placed := List (Edge ℕ × Vec)

def place (pos : ℕ → Vec) (G : List (Edge ℕ)) : Placed := G.map fun e => (e, pos e.dst - pos e.src)

namespace Placed

def edges (G : Placed) : Multiset (Edge ℕ) := G.map (·.1)

def value (G : Placed) (K : Vec → Freq → ℂ) (f : Legs → ℂ) : ℂ := graphValue (fun _ => f) (G.map fun l => (l.1, K l.2))

def mass (G : Placed) (κ : Vec → ℝ) (c : Count → Count → ℝ) : ℝ :=
  (G.map (κ ·.2)).prod * ∏ v ∈ verts G.edges, c (legCount G.edges v (· < v)) (legCount G.edges v (v < ·))

structure Good (G : Placed) : Prop where
  ne : ∀ l ∈ G, l.1.src ≠ l.1.dst
  mem : ∀ l ∈ G, l.2 ∈ reach
  neutral : ∀ v, Neutral (legCount G.edges v fun _ => True)

end Placed

def TensorBound (f : Legs → ℂ) (c : Count → Count → ℝ) : Prop :=
  ∀ K κ (G : Placed), LineBound K κ → G.Good → ‖G.value K f‖ ≤ G.mass κ c

theorem NormBound.tensorBound {f c} (h : NormBound f c) (hf : Antisym f) : TensorBound f c := by
  intro K κ G hκ hG
  --> K : Vec → Freq → ℂ;  κ : Vec → ℝ;  G : Placed;  hκ : LineBound K κ;  hG : G.Good
  --> ⊢ ‖G.value K f‖ ≤ G.mass κ c
  have (v : ℕ) : legCount G.edges v (· < v) + legCount G.edges v (v < ·) = legCount G.edges v fun _ => True := by
    ext i
    --> i : Fin 4  ⊢ … i = legCount G.edges v (fun x => True) i
    simp only [legCount, Placed.edges, Pi.add_apply, Multiset.coe_countP, Graph.tip_mate]
    --> ⊢ List.countP (fun b => decide (b.At i v ∧ (if ↑i % 2 = 0 then b.dst else b.src) < v)) (List.map (fun x => x.1) G) + List.countP (fun b => decide (b.At i v ∧ v < if ↑i % 2 = 0 then b.dst else b.src)) (List.map (fun x => x.1) G) = List.countP (fun b => decide (b.At i v ∧ True)) (List.map (fun x => x.1) G)
    have := hG.ne
    --> this : ∀ l ∈ G, l.1.src ≠ l.1.dst
    clear hG
    induction G <;> grind [Edge.tip]
  --> this : ∀ (v : ℕ), ((legCount G.edges v fun x => x < v) + legCount G.edges v fun x => v < x) = legCount G.edges v fun x => True
  have hc (v) (hv : v ∈ verts G.edges) := h _ _ (this v ▸ hG.neutral v) (this v ▸ fun h0 => by
    --> v : ℕ;  hv : v ∈ verts G.edges;  h0 : (legCount G.edges v fun x => True) = 0  ⊢ False
    obtain ⟨⟨s, x, y⟩, he, hx⟩ := Graph.mem_verts.1 hv
    --> s : Fin 2;  x y : ℕ;  he : { spin := s, src := x, dst := y } ∈ G.edges
    --> hx : { spin := s, src := x, dst := y }.src = v ∨ { spin := s, src := x, dst := y }.dst = v
    have (i : Fin 4) := Multiset.countP_eq_zero.1 (congrFun h0 i) _ he
    --> this : ∀ (i : Fin 4), ¬({ spin := s, src := x, dst := y }.At i v ∧ (fun x => True) ({ spin := s, src := x, dst := y }.tip (mate i)))
    fin_cases s <;> simp [Fin.forall_fin_succ, Edge.tip] at this <;> grind)
  --> hc : ∀ v ∈ verts G.edges, OpBound f (legCount G.edges v fun x => x < v) (legCount G.edges v fun x => v < x) (c (legCount G.edges v fun x => x < v) (legCount G.edges v fun x => v < x))
  have e : (((G.map fun l => (l.1, K l.2)).map (·.1) : List _) : Multiset _) = G.edges := by simp [Placed.edges, Function.comp_def]
  --> e : ↑(List.map (fun x => x.1) (List.map (fun l => (l.1, K l.2)) G)) = G.edges
  have t := Graph.tensor_bound (G := G.map fun l => (l.1, K l.2)) (fun _ => hf) (fun v => v) (fun l => Graph.lineNorm l.2)
    (fun v => c (legCount G.edges v (· < v)) (legCount G.edges v (v < ·)))
  simp only [e, List.forall_mem_map] at t
  grw [Placed.value, t hG.ne (fun l _ => Graph.lineNorm_le.1 le_rfl) hc, List.map_map, Placed.mass]
  --> ⊢ (List.map ((fun l => Graph.lineNorm l.2) ∘ fun l => (l.1, K l.2)) G).prod * ∏ x ∈ verts G.edges, c (legCount G.edges x fun x_1 => x_1 < x) (legCount G.edges x fun x_1 => x < x_1) ≤ (List.map (fun x => κ x.2) G).prod * ∏ v ∈ verts G.edges, c (legCount G.edges v fun x => x < v) (legCount G.edges v fun x => v < x)
  refine mul_le_mul_of_nonneg_right ?_ (prod_nonneg fun v hv => (hc v hv).nonneg)
  --> ⊢ (List.map ((fun l => Graph.lineNorm l.2) ∘ fun l => (l.1, K l.2)) G).prod ≤ (List.map (fun x => κ x.2) G).prod
  apply List.prod_map_le_prod_map₀ <;> simp only [Function.comp_apply, Graph.lineNorm_nonneg, Graph.lineNorm_le, implies_true]
  --> ⊢ ∀ i ∈ G, ∀ (n : Freq), ‖K i.2 n‖ ≤ κ i.2 * weight n
  exact fun l hl => hκ _ (hG.mem l hl)

end
end Hub
end

section -- Hub.Tail.Frag
/-! Partial graphs: their exact value, their mass, and the rules for adding a vertex. -/

namespace Hub.Tail
noncomputable section
open Finset Graph

/-- A label and a site. -/
abbrev Vtx := ℕ × Vec

/-- An open line: its flavour at the end that isn't known yet, and the other end. -/
abbrev Leg := Fin 4 × Vtx

abbrev Poly := AddMonoidAlgebra ℂ (Multiset (Edge Vec))

def mon (G : Multiset (Edge Vec)) : Poly := .single G 1

def ev (F : Multiset (Edge Vec) → ℂ) : Poly →+ ℂ := AddMonoidAlgebra.liftNC (.id ℂ) (F ·.toAdd)

theorem mon_zero : mon 0 = 1 := rfl
theorem mon_add (G H) : mon (G + H) = mon G * mon H := by simp [mon]
theorem ev_single (F G c) : ev F (.single G c) = c * F G := by simp [ev]
theorem ev_mon (F G) : ev F (mon G) = F G := by simp [mon, ev_single]

def free (X : Finset Vec) (i : Fin 4) (x : Vec) : Poly := ∑ z ∈ reach with x + z ∉ X, mon {edge i (x + z) x}

def hit (y : Vec) (i : Fin 4) (x : Vec) : Poly := if y - x ∈ reach then mon {edge i y x} else 0

variable {K : Vec → Freq → ℂ} {f : Legs → ℂ} {C : ℕ → Finset Vec → Multiset (Edge Vec) → ℂ} {X : Finset Vec} {x y : Vec}
  {A : List Leg} {e : Count} {ι : Type}

theorem free_eq {Y : Finset Vec} (i) (h : ∀ z ∈ reach, x + z ∈ Y) : free X i x = ∑ y ∈ Y with y ∉ X, hit y i x := by
  simp only [hit, ← sum_filter]
  --> ⊢ free X i x = ∑ a ∈ {y ∈ Y | y ∉ X} with a - x ∈ reach, mon {edge i a x}
  exact sum_equiv (.addLeft x) (by simp; grind) (by simp)

theorem free_insert (h : y ∉ X) (i x) : free X i x = hit y i x + free (insert y X) i x := by
  have (X : _) := free_eq (X := X) (x := x) (Y := insert y (reach.image (x + ·))) i (by grind)
  --> this : ∀ (X : Finset Vec), free X i x = ∑ y ∈ insert y (image (fun x_1 => x + x_1) reach) with y ∉ X, hit y i x
  rw [this, this, ← add_sum_erase _ _ (a := y) (by simp [h])]
  --> ⊢ hit y i x + ∑ x_1 ∈ {y ∈ insert y (image (fun x_1 => x + x_1) reach) | y ∉ X}.erase y, hit x_1 i x = hit y i x + ∑ y ∈ insert y (image (fun x_1 => x + x_1) reach) with y ∉ insert y X, hit y i x
  congr 2; /-> ⊢ … = {y_1 ∈ … | y_1 ∉ insert y X} -/ grind

theorem free_self (i) : free (insert y X) (mate i) y = ∑ z ∈ reach with y + z ∉ X, mon {edge i y (y + z)} :=
  sum_congr (filter_congr fun z h => by simp [(mem_reach.1 h).1]) fun _ _ => by fin_cases i <;> rfl

theorem mon_list (l : List ι) (g : ι → Edge Vec) : mon (l.map g) = (l.map (mon {g ·})).prod := by
  induction l with
  --> ⊢ mon ↑(List.map g []) = (List.map (fun x => mon {g x}) []).prod
  | nil => rfl
  --> a : ι;  ih : mon ↑(List.map g l) = (List.map (fun x => mon {g x}) l).prod
  --> ⊢ mon ↑(List.map g (a :: l)) = (List.map (fun x => mon {g x}) (a :: l)).prod
  | cons a l ih => simp [← ih, ← mon_add]

theorem ev_grow (k p) : ev (grow C k X · y e) p = ev (C (k - ∑ i, e i) (insert y X)) (p * ∏ i, free (insert y X) (mate i) y ^ e i) / symFactor e := by
  have : ∏ i, free (insert y X) (mate i) y ^ e i = ∑ d ∈ tuples (reach.filter (y + · ∉ X)) e, mon (fan y d) := by
    simp only [free_self, ← sum_lists_prod, prod_univ_sum]
    --> ⊢ ∑ x ∈ Fintype.piFinset fun i => lists ({z ∈ reach | y + z ∉ X}) (e i), ∏ i, (List.map (fun z => mon {edge i y (y + z)}) (x i)).prod = ∑ d ∈ tuples ({z ∈ reach | y + z ∉ X}) e, mon (fan y d)
    simp [tuples, fan, Fin.sum_univ_four, Fin.prod_univ_four, mon_add, mon_list, mul_assoc, -Multiset.coe_add]
  induction p using AddMonoidAlgebra.induction_linear with
  --> ⊢ (ev fun x => grow C k X x y e) 0 = … (0 * …) / ↑(symFactor e)
  | zero => simp
  --> p q : AddMonoidAlgebra ℂ (Multiset (Edge Vec))
  --> a : (ev fun x => grow C k X x y e) p = (ev (C (k - ∑ i, e i) (insert y X))) (p * ∏ i, free (insert y X) (mate i) y ^ e i) / ↑(symFactor e)
  --> b : (ev fun x => grow C k X x y e) q = (ev (C (k - ∑ i, e i) (insert y X))) (q * ∏ i, free (insert y X) (mate i) y ^ e i) / ↑(symFactor e)
  --> ⊢ (ev fun x => grow C k X x y e) (p + q) = … ((p + q) * …) / ↑(symFactor e)
  | add p q a b => simp only [map_add, add_mul, add_div, a, b]
  --> G : Multiset (Edge Vec);  c : ℂ
  --> ⊢ (ev fun x => grow C k X x y e) (AddMonoidAlgebra.single G c) = … (AddMonoidAlgebra.single G c * …) / ↑(symFactor e)
  | single G c => simp [this, grow, mon, mul_sum, ev_single, ← mul_div_assoc]

inductive Deg (y : Vec) (c : Count) : Poly → Prop
  | zero : Deg y c 0
  | add {p q} : Deg y c p → Deg y c q → Deg y c (p + q)
  | mon {G} : legCount G y (fun _ => True) = c → Deg y c (mon G)

theorem Deg.mul {c p q} (h : Deg y c p) (h' : Deg y e q) : Deg y (c + e) (p * q) := by
  induction h with
  --> ⊢ Deg y (c + e) (0 * q)
  | zero => simpa using .zero
  --> a✝¹ : Deg y c p✝;  a✝ : Deg y c q✝;  a : Deg y (c + e) (p✝ * q);  b : Deg y (c + e) (q✝ * q)
  --> ⊢ Deg y (c + e) ((p✝ + q✝) * q)
  | add _ _ a b => simpa [add_mul] using a.add b
  --> G✝ : Multiset (Edge Vec);  a : (legCount G✝ y fun x => True) = c  ⊢ Deg y (c + e) (Tail.mon G✝ * q)
  | mon a => induction h' with
    --> ⊢ Deg y (c + e) (Tail.mon G✝ * 0)
    | zero => simpa using .zero
    --> a✝¹ : Deg y e p✝;  a✝ : Deg y e q✝;  a : Deg y (c + e) (Tail.mon G✝ * p✝)
    --> b : Deg y (c + e) (Tail.mon G✝ * q✝)  ⊢ Deg y (c + e) (Tail.mon G✝ * (p✝ + q✝))
    | add _ _ a b => simpa [mul_add] using a.add b
    --> a : (legCount G✝¹ y fun x => True) = c;  b : (legCount G✝ y fun x => True) = e
    --> ⊢ Deg y (c + e) (Tail.mon G✝¹ * Tail.mon G✝)
    | mon b => exact mon_add .. ▸ .mon (by rw [legCount_add, a, b])

theorem Deg.free (h : x ≠ y) (i) : Deg y 0 (free (insert y X) i x) := sum_induction _ _ (fun _ _ => .add) .zero fun z hz => .mon <| by
  --> ⊢ (legCount {edge i (x + z) x} y fun x => True) = 0
  simp at hz
  --> hz : z ∈ reach ∧ ¬x + z = y ∧ x + z ∉ X
  rw [← not_ne_iff, ← mem_verts_iff]
  --> ⊢ y ∉ verts {edge i (x + z) x}
  fin_cases i <;> simp [mem_verts, edge, *]

theorem edge_at {V : Type} (i j : Fin 4) (u w v : V) (p : V → Prop) :
    (edge i u w).At j v ∧ p ((edge i u w).tip (mate j)) ↔ i = j ∧ u = v ∧ p w ∨ i = mate j ∧ w = v ∧ p u := by
  fin_cases i <;> fin_cases j <;> simp [edge, Edge.At, Edge.tip, mate]

theorem edge_ends {V : Type} (i : Fin 4) (u w : V) : (edge i u w).src = u ∧ (edge i u w).dst = w ∨ (edge i u w).src = w ∧ (edge i u w).dst = u := by
  fin_cases i <;> simp [edge]

theorem emap_edge {V W : Type} (g : V → W) (i u w) : emap g (edge i u w) = edge i (g u) (g w) := by fin_cases i <;> rfl

def cnt (A : List Leg) : Count := fun i => A.countP (·.1 = i)

def placed (H : List (Edge Vtx)) : Placed := H.map fun e => (emap (·.1) e, e.dst.2 - e.src.2)

/-- The vertices have labels `1, …, t`. Those in `X` are finished sites, `new` is the current polymer, and `k` lines are not begun. -/
structure Frag where
  (t k : ℕ)
  X : Finset Vtx
  (old new : List (Edge Vtx))
  O : Multiset Leg

namespace Frag
variable (σ : Frag)

def G : Placed := placed (σ.new ++ σ.old)
def S : Finset Vec := σ.X.image (·.2)
def inn (v : ℕ) : Count := legCount σ.G.edges v (· < v)
def out (v : ℕ) : Count := legCount σ.G.edges v (v < ·) + fun i => σ.O.countP fun a => a.1 = mate i ∧ a.2.1 = v

variable (K f C) in
def val : ℂ :=
  (placed σ.old).value K f * ev (C σ.k σ.S) (mon (σ.new.map (emap (·.2))) * (σ.O.map fun a => free σ.S a.1 a.2.2).prod)

def mass (κ : Vec → ℝ) (c : Count → Count → ℝ) : ℝ := (σ.G.map (κ ·.2)).prod * ∏ v ∈ Icc 1 σ.t, c (σ.inn v) (σ.out v)

def add (y : Vec) (A : List Leg) (e : Count) : Frag := ⟨σ.t + 1, σ.k - ∑ i, e i, insert (σ.t + 1, y) σ.X, σ.old,
  A.map (fun a => edge a.1 (σ.t + 1, y) a.2) ++ σ.new, σ.O - A + ∑ i, .replicate (e i) (mate i, σ.t + 1, y)⟩

def reset (X : Finset Vtx) : Frag := ⟨σ.t, σ.k, X, σ.new ++ σ.old, [], σ.O⟩

def sites (A : List Leg) : Finset Vec := {y ∈ σ.S.biUnion fun x => reach.image (x + ·) | y ∉ σ.S ∧ ∀ a ∈ A, y - a.2.2 ∈ reach}

structure Ok : Prop where
  le : ∀ v ∈ σ.X, v.1 ≤ σ.t
  inj : ∀ v ∈ σ.X, ∀ w ∈ σ.X, v.1 = w.1 ∨ v.2 = w.2 → v = w
  new : ∀ e ∈ σ.new, e.src ∈ σ.X ∧ e.dst ∈ σ.X
  mem : ∀ a ∈ σ.O, a.2 ∈ σ.X
  sep : ∃ p ≤ σ.t, (∀ e ∈ σ.old, e.src.1 ≤ p ∧ e.dst.1 ≤ p) ∧ (∀ e ∈ σ.new, p < e.src.1 ∧ p < e.dst.1) ∧ ∀ a ∈ σ.O, p < a.2.1
  good : ∀ l ∈ σ.G, l.1.src ≠ l.1.dst ∧ l.2 ∈ reach
  neutral : ∀ v, Neutral (σ.inn v + σ.out v)
  verts : ∀ v, σ.inn v + σ.out v = 0 ↔ v ∉ Icc 1 σ.t

variable {σ} (h : σ.Ok)

theorem val_add : (σ.add y A e).val K f C / symFactor e = (placed σ.old).value K f * ev (grow C σ.k σ.S · y e)
    (mon ↑(A.map (fun a => edge a.1 y a.2.2) ++ σ.new.map (emap (·.2))) * ((σ.O - A).map fun a : Leg => free (insert y σ.S) a.1 a.2.2).prod) := by
  simp [ev_grow, val, add, S, Function.comp_def, emap_edge, Fin.sum_univ_four, Fin.prod_univ_four, mul_assoc, mul_div_assoc]

theorem val_root (hO : σ.O = 0) (X) : ((σ.reset X).add y [] e).val K f C / symFactor e = σ.G.value K f * grow C σ.k (X.image (·.2)) 0 y e := by
  simp [val_add, reset, hO, ev_mon, G, S]

include h

theorem val_closed (hf : Antisym f) (hC : Expansion K f C) (hO : σ.O = 0) : σ.val K f C = σ.G.value K f * C σ.k σ.S 0 := by
  have s : verts σ.new ⊆ σ.X := fun v hv => by have := h.new; simp [mem_verts] at hv; /-> v : Vtx;  this : ∀ e ∈ σ.new, e.src ∈ σ.X ∧ e.dst ∈ σ.X;  hv : ∃ e ∈ σ.new, e.src = v ∨ e.dst = v  ⊢ v ∈ σ.X -/ grind
  obtain ⟨p, -, a, b, -⟩ := h.sep
  --> p : ℕ;  a : ∀ e ∈ σ.old, e.src.1 ≤ p ∧ e.dst.1 ≤ p;  b : ∀ e ∈ σ.new, p < e.src.1 ∧ p < e.dst.1
  simp only [val, hO, Multiset.map_zero, Multiset.prod_zero, mul_one, ev_mon, G, placed, Placed.value, List.map_append, List.map_map]
  --> ⊢ graphValue (fun x => f) (List.map ((fun l => (l.1, K l.2)) ∘ fun e => (emap (fun x => x.1) e, e.dst.2 - e.src.2)) σ.old) * C σ.k σ.S ↑(List.map (emap fun x => x.2) σ.new) = graphValue (fun x => f) (List.map ((fun l => (l.1, K l.2)) ∘ fun e => (emap (fun x => x.1) e, e.dst.2 - e.src.2)) σ.new ++ List.map ((fun l => (l.1, K l.2)) ∘ fun e => (emap (fun x => x.1) e, e.dst.2 - e.src.2)) σ.old) * C σ.k σ.S 0
  rw [hC.close, latticeValue_emap hf fun v a w b e => h.inj v (s a) w (s b) (.inr e), graphValue_append, mul_left_comm, mul_assoc,
    ← graphValue_emap (V := Vtx) (fun _ => f) (ψ := (·.1)), List.map_map]
  --> ⊢ graphValue (fun x => f) (List.map ((fun l => (emap (fun x => x.1) l.1, l.2)) ∘ fun e => (e, K (e.dst.2 - e.src.2))) σ.new) * (… * C σ.k σ.S 0) = graphValue (fun x => f) (List.map … σ.new) * (graphValue (fun x => f) (List.map … σ.old) * C σ.k σ.S 0)
  · rfl
  --> ⊢ Set.InjOn (fun x => x.1) ↑(verts ↑(List.map (fun x => x.1) (List.map (fun e => (e, K (e.dst.2 - e.src.2))) σ.new)))
  · simp only [List.map_map, Function.comp_def, List.map_id']; /-> ⊢ Set.InjOn (fun x => x.1) ↑(verts ↑σ.new) -/ exact fun v a w b e => h.inj v (s a) w (s b) (.inl e)
  --> ⊢ Disjoint (verts ↑(List.map (fun x => x.1) (List.map … σ.new))) (verts ↑(List.map (fun x => x.1) (List.map … σ.old)))
  · simp [disjoint_left, mem_verts, emap]; /-> ⊢ ∀ ⦃a : ℕ⦄, ∀ x ∈ σ.new, x.src.1 = a ∨ x.dst.1 = a → ∀ x ∈ σ.old, ¬x.src.1 = a ∧ ¬x.dst.1 = a -/ grind
  --> ⊢ verts ↑(List.map (emap fun x => x.2) σ.new) ⊆ σ.S
  · rw [← Multiset.map_coe, verts_emap]; /-> ⊢ image (fun x => x.2) (verts ↑σ.new) ⊆ σ.S -/ exact image_subset_image s

theorem val_step (hC : Expansion K f C) {a O} (hO : σ.O = a ::ₘ O) (I : Finset ι) (A : ι → List Leg) (hA : ∀ i ∈ I, A i ≤ σ.O)
    (hs : ∀ h g : Leg → Poly, h a * (O.map (h + g)).prod = ∑ i ∈ I, ((A i).map h).prod * ((σ.O - A i).map g).prod) :
    σ.val K f C = ∑ i ∈ I, ∑ e ∈ counts σ.k with Neutral (cnt (A i) + e), ∑ y ∈ σ.sites (A i), (σ.add y (A i) e).val K f C / symFactor e := by
  have m (a) (ha : a ∈ σ.O) : a.2.2 ∈ σ.S := mem_image_of_mem _ (h.mem a ha)
  have : (σ.O.map fun a => free σ.S a.1 a.2.2).prod = ∑ i ∈ I, ∑ y ∈ σ.sites (A i),
      mon ((A i).map fun a => edge a.1 y a.2.2) * ((σ.O - A i).map fun a : Leg => free (insert y σ.S) a.1 a.2.2).prod := by
    conv_lhs => rw [hO, Multiset.map_cons, Multiset.prod_cons]
    --> ⊢ free σ.S a.1 a.2.2 * (Multiset.map (fun a => free σ.S a.1 a.2.2) O).prod = …
    rw [free_eq (Y := σ.S.biUnion fun x => reach.image (x + ·)) _ fun z hz => mem_biUnion.2 ⟨_, m a (by simp [hO]), mem_image_of_mem _ hz⟩, sum_mul]
    --> ⊢ ∑ i ∈ σ.S.biUnion fun x => image (fun x_1 => x + x_1) reach with i ∉ σ.S, hit i a.1 a.2.2 * … = …
    simp only [sites, ← filter_filter, sum_filter (s := filter _ _)]
    --> ⊢ … = ∑ x ∈ I, ∑ a ∈ σ.S.biUnion fun x => image (fun x_1 => x + x_1) reach with a ∉ σ.S, if ∀ a_1 ∈ A x, a - a_1.2.2 ∈ reach then mon ↑(List.map (fun a_1 => edge a_1.1 a a_1.2.2) (A x)) * (Multiset.map (fun a_1 => free (insert a σ.S) a_1.1 a_1.2.2) (σ.O - ↑(A x))).prod else 0
    rw [sum_comm]
    --> ⊢ … = ∑ y ∈ … with y ∉ σ.S, ∑ x ∈ I, if ∀ a ∈ A x, y - a.2.2 ∈ reach then mon ↑(List.map (fun a => edge a.1 y a.2.2) (A x)) * (Multiset.map (fun a => free (insert y σ.S) a.1 a.2.2) (σ.O - ↑(A x))).prod else 0
    refine sum_congr rfl fun y hy => ?_
    --> y : Vec;  hy : y ∈ {y ∈ σ.S.biUnion fun x => image (fun x_1 => x + x_1) reach | y ∉ σ.S}
    --> ⊢ hit y a.1 a.2.2 * … = …
    simp only [free_insert (mem_filter.1 hy).2]
    --> ⊢ hit y a.1 a.2.2 * (Multiset.map (fun x => hit y x.1 x.2.2 + free (insert y σ.S) x.1 x.2.2) O).prod = …
    refine (hs (fun a => hit y a.1 a.2.2) _).trans (sum_congr rfl fun i _ => ?_)
    --> i : ι;  x✝ : i ∈ I
    --> ⊢ (List.map (fun a => hit y a.1 a.2.2) (A i)).prod * (Multiset.map (fun x => free (insert y σ.S) x.1 x.2.2) (σ.O - ↑(A i))).prod = if ∀ a ∈ A i, y - a.2.2 ∈ reach then mon ↑(List.map (fun a => edge a.1 y a.2.2) (A i)) * (Multiset.map … (σ.O - ↑(A i))).prod else 0
    rw [mon_list]
    --> ⊢ … = if ∀ a ∈ A i, y - a.2.2 ∈ reach then (List.map (fun x => mon {edge x.1 y x.2.2}) (A i)).prod * … else 0
    split_ifs with c
    --> c : ∀ a ∈ A i, y - a.2.2 ∈ reach
    --> ⊢ … = … * (Multiset.map (fun x => free (insert y σ.S) x.1 x.2.2) (σ.O - ↑(A i))).prod
    · congr 2; /-> ⊢ List.map (fun a => hit y a.1 a.2.2) (A i) = List.map (fun x => mon {edge x.1 y x.2.2}) (A i) -/ exact List.map_congr_left fun a ha => if_pos (c a ha)
    --> c : ¬∀ a ∈ A i, y - a.2.2 ∈ reach
    --> ⊢ (List.map (fun a => hit y a.1 a.2.2) (A i)).prod * (Multiset.map (fun x => free (insert y σ.S) x.1 x.2.2) (σ.O - ↑(A i))).prod = 0
    · rw [List.prod_eq_zero, zero_mul]
      --> ⊢ 0 ∈ List.map (fun a => hit y a.1 a.2.2) (A i)
      push Not at c
      --> c : ∃ a ∈ A i, y - a.2.2 ∉ reach
      exact List.mem_map.2 (c.imp fun a c => ⟨c.1, if_neg c.2⟩)
  rw [val, this]
  --> ⊢ (placed σ.old).value K f * (ev (C σ.k σ.S)) (mon ↑(List.map (emap fun x => x.2) σ.new) * ∑ i ∈ I, ∑ y ∈ σ.sites (A i), mon ↑(List.map (fun a => edge a.1 y a.2.2) (A i)) * (Multiset.map (fun a => free (insert y σ.S) a.1 a.2.2) (σ.O - ↑(A i))).prod) = …
  simp only [mul_sum, map_sum, val_add, ← mul_assoc, ← mon_add, add_comm (Multiset.ofList (σ.new.map _)), Multiset.coe_add]
  refine sum_congr rfl fun i hi => ?_
  --> i : ι;  hi : i ∈ I  ⊢ (long)
  rw [sum_comm]
  refine sum_congr rfl fun y hy => ?_
  --> y : Vec;  hy : y ∈ σ.sites (A i)
  --> ⊢ (placed σ.old).value K f * (ev (C σ.k σ.S)) (mon ↑(List.map (fun a => edge a.1 y a.2.2) (A i) ++ List.map (emap fun x => x.2) σ.new) * …) = ∑ x ∈ counts σ.k with Neutral (cnt (A i) + x), (placed σ.old).value K f * (ev fun x_1 => grow C σ.k σ.S x_1 y x) (mon ↑(List.map (fun a => edge a.1 y a.2.2) (A i) ++ List.map (emap fun x => x.2) σ.new) * (Multiset.map (fun a => free (insert y σ.S) a.1 a.2.2) (σ.O - ↑(A i))).prod)
  have hy := (mem_filter.1 hy).2.1
  --> hy : y ∉ σ.S
  have ne (v) (hv : v ∈ σ.X) : v.2 ≠ y := fun e => hy (e ▸ mem_image_of_mem _ hv)
  have (p) (hp : Deg y (cnt (A i) + 0) p) : ev (C σ.k σ.S) p = ∑ e ∈ counts σ.k with Neutral (cnt (A i) + e), ev (grow C σ.k σ.S · y e) p := by
    induction hp with
    --> ⊢ (ev (C σ.k σ.S)) 0 = ∑ e ∈ counts σ.k with Neutral (cnt (A i) + e), (ev fun x => grow C σ.k σ.S x y e) 0
    | zero => simp
    --> hO : σ.O = a✝² ::ₘ O;  hs : ∀ (h g : Leg → Poly), h a✝² * (Multiset.map (h + g) O).prod = …
    --> a✝¹ : Deg y (cnt (A i) + 0) p✝;  a✝ : Deg y (cnt (A i) + 0) q✝
    --> a : (ev (C σ.k σ.S)) p✝ = ∑ e ∈ counts σ.k with Neutral (cnt (A i) + e), (ev fun x => grow C σ.k σ.S x y e) p✝
    --> b : (ev (C σ.k σ.S)) q✝ = ∑ e ∈ counts σ.k with Neutral (cnt (A i) + e), (ev fun x => grow C σ.k σ.S x y e) q✝
    --> ⊢ (ev (C σ.k σ.S)) (p✝ + q✝) = ∑ e ∈ counts σ.k with Neutral (cnt (A i) + e), (ev fun x => grow C σ.k σ.S x y e) (p✝ + q✝)
    | add _ _ a b => simp only [map_add, sum_add_distrib, a, b]
    --> hO : σ.O = a✝ ::ₘ O;  hs : ∀ (h g : Leg → Poly), h a✝ * (Multiset.map (h + g) O).prod = …
    --> G✝ : Multiset (Edge Vec);  a : (legCount G✝ y fun x => True) = cnt (A i) + 0
    --> ⊢ (ev (C σ.k σ.S)) (mon G✝) = ∑ e ∈ counts σ.k with Neutral (cnt (A i) + e), (ev fun x => grow C σ.k σ.S x y e) (mon G✝)
    | mon a => simp only [ev_mon]; /-> ⊢ C σ.k σ.S G✝ = ∑ x ∈ counts σ.k with Neutral (cnt (A i) + x), grow C σ.k σ.S G✝ y x -/ rw [step_neutral hC _ _ hy, a, add_zero]
  rw [← mul_sum, ← this]
  --> ⊢ Deg y (cnt (A i) + 0) …
  refine .mul (.mon (funext fun j => ?_)) (Multiset.prod_induction _ _ (fun _ _ a b => a.mul b) (.mon rfl)
    (Multiset.forall_mem_map_iff.2 fun a ha => .free (ne _ (h.mem a (Multiset.mem_of_le tsub_le_self ha))) _))
  --> j : Fin 4  ⊢ legCount (↑…) y (fun x => True) j = cnt (A i) j
  simp only [legCount, Multiset.coe_countP, List.countP_append, List.countP_map, Function.comp_def, edge_at _ _ _ _ _ fun _ => True]
  --> ⊢ List.countP (fun x => decide (x.1 = j ∧ True ∧ True ∨ x.1 = mate j ∧ x.2.2 = y ∧ True)) (A i) + List.countP (fun x => decide ((emap (fun x => x.2) x).At j y ∧ True)) σ.new = cnt (A i) j
  rw [(List.countP_eq_zero (l := σ.new)).2 fun e he => by have := h.new e he; simp [Edge.tip, emap]; /-> e : Edge Vtx;  he : e ∈ σ.new;  this : e.src ∈ σ.X ∧ e.dst ∈ σ.X  ⊢ ↑e.spin = ↑j / 2 → ¬(if ↑j % 2 = 0 then e.src.2 else e.dst.2) = y -/ grind]
  --> ⊢ … + 0 = cnt (A i) j
  exact List.countP_congr fun a ha => by simp [ne _ (h.mem a (Multiset.mem_of_le (hA i hi) ha))]

theorem inn_add (hA : A ≤ σ.O) (v) : (σ.add y A e).inn v = (if v = σ.t + 1 then cnt A else σ.inn v) ∧
    (σ.add y A e).out v = if v = σ.t + 1 then e else σ.out v := by
  have le (a) (ha : a ∈ A) := h.le _ (h.mem a (Multiset.mem_of_le hA ha))
  --> le : ∀ a ∈ A, a.2.1 ≤ σ.t
  have a (p : ℕ → Prop) [DecidablePred p] (i) : legCount (σ.add y A e).G.edges v p i =
      A.countP (fun a => a.1 = i ∧ σ.t + 1 = v ∧ p a.2.1 ∨ a.1 = mate i ∧ a.2.1 = v ∧ p (σ.t + 1)) + legCount σ.G.edges v p i := by
    simp only [legCount, add, G, placed, Placed.edges, Multiset.coe_countP, List.countP_append, List.countP_map, Function.comp_def, emap_edge, edge_at, add_assoc]
  have z := (h.verts (σ.t + 1)).2 (by simp)
  --> z : σ.inn (σ.t + 1) + σ.out (σ.t + 1) = 0
  suffices ∀ i, (σ.add y A e).inn v i = (if v = σ.t + 1 then cnt A i else 0) + σ.inn v i ∧
      (σ.add y A e).out v i = (if v = σ.t + 1 then e i else 0) + σ.out v i by
    --> this : ∀ (i : Fin 4), (σ.add y A e).inn v i = (if v = σ.t + 1 then cnt A i else 0) + σ.inn v i ∧ (σ.add y A e).out v i = (if v = σ.t + 1 then e i else 0) + σ.out v i
    rw [add_eq_zero] at z
    --> z : σ.inn (σ.t + 1) = 0 ∧ σ.out (σ.t + 1) = 0
    simp only [funext_iff, this]; /-> ⊢ (∀ (x : Fin 4), (if v = σ.t + 1 then cnt A x else 0) + σ.inn v x = (if v = σ.t + 1 then cnt A else σ.inn v) x) ∧ ∀ (x : Fin 4), (if v = σ.t + 1 then e x else 0) + σ.out v x = (if v = σ.t + 1 then e else σ.out v) x -/ split_ifs <;> simp [*]
  refine fun i => ⟨?_, ?_⟩ <;> simp only [inn, out, Pi.add_apply, a]
  --> i : Fin 4
  --> ⊢ List.countP (fun a => decide (a.1 = i ∧ σ.t + 1 = v ∧ a.2.1 < v ∨ a.1 = mate i ∧ a.2.1 = v ∧ σ.t + 1 < v)) A + legCount σ.G.edges v (fun x => x < v) i = … + legCount σ.G.edges v (fun x => x < v) i
  · congr 1
    --> ⊢ … = if v = σ.t + 1 then cnt A i else 0
    split_ifs
    --> h✝ : v = σ.t + 1  ⊢ … = cnt A i
    exacts [List.countP_congr (by grind), List.countP_eq_zero.2 (by grind)]
  --> i : Fin 4
  --> ⊢ List.countP (fun a => decide (a.1 = i ∧ σ.t + 1 = v ∧ v < a.2.1 ∨ a.1 = mate i ∧ a.2.1 = v ∧ v < σ.t + 1)) A + legCount σ.G.edges v (fun x => v < x) i + Multiset.countP (fun a => a.1 = mate i ∧ a.2.1 = v) (σ.add y A e).O = (if v = σ.t + 1 then e i else 0) + (legCount σ.G.edges v (fun x => v < x) i + Multiset.countP (fun a => a.1 = mate i ∧ a.2.1 = v) σ.O)
  · have := Multiset.countP_le_of_le (fun a => a.1 = mate i ∧ a.2.1 = v) hA
    --> this : Multiset.countP (fun a => a.1 = mate i ∧ a.2.1 = v) ↑A ≤ Multiset.countP (fun a => a.1 = mate i ∧ a.2.1 = v) σ.O
    have b : (∑ i, Multiset.replicate (e i) (mate i, σ.t + 1, y)).countP (fun a => a.1 = mate i ∧ a.2.1 = v) = if v = σ.t + 1 then e i else 0 := by
      fin_cases i <;> simp [Fin.sum_univ_four, ← Multiset.coe_replicate, List.countP_replicate, mate, eq_comm (b := v)]
    rw [List.countP_congr (q := fun a => a.1 = mate i ∧ a.2.1 = v) (by grind)]
    --> ⊢ List.countP (fun a => decide (a.1 = mate i ∧ a.2.1 = v)) A + … + … = …
    simp only [add, Multiset.countP_add, Multiset.countP_sub hA, b, Multiset.coe_countP] at this ⊢
    --> this : List.countP (fun b => decide (b.1 = mate i ∧ b.2.1 = v)) A ≤ …
    --> ⊢ … + (… - List.countP (fun a => decide (a.1 = mate i ∧ a.2.1 = v)) A + if v = σ.t + 1 then e i else 0) = (if v = σ.t + 1 then e i else 0) + (legCount σ.G.edges v (fun x => v < x) i + Multiset.countP (fun a => a.1 = mate i ∧ a.2.1 = v) σ.O)
    omega

omit h in
theorem reach_comm : x - y ∈ reach ↔ y - x ∈ reach := by simp [mem_reach, sub_eq_zero, abs_sub_comm, eq_comm (a := x)]

theorem Ok.add (hA : A ≤ σ.O) (hy : y ∉ σ.S) (hr : ∀ a ∈ A, y - a.2.2 ∈ reach) (hn : Neutral (cnt A + e)) (h0 : cnt A + e ≠ 0) :
    (σ.add y A e).Ok := by
  have m (a) (ha : a ∈ A) : a ∈ σ.O := Multiset.mem_of_le hA ha
  have o (a) (ha : a ∈ (σ.add y A e).O) : a ∈ σ.O ∨ a.2 = (σ.t + 1, y) :=
    (Multiset.mem_add.1 ha).imp (Multiset.mem_of_le tsub_le_self) (by simp +contextual [Multiset.mem_replicate])
  have ne (v) (hv : v ∈ σ.X) : v.2 ≠ y := fun e => hy (e ▸ mem_image_of_mem _ hv)
  have ⟨le, inj, new, mem, ⟨p, p0, p1, p2, p3⟩, good, _, _⟩ := h
  --> le : ∀ v ∈ σ.X, v.1 ≤ σ.t;  inj : ∀ v ∈ σ.X, ∀ w ∈ σ.X, v.1 = w.1 ∨ v.2 = w.2 → v = w
  --> new : ∀ e ∈ σ.new, e.src ∈ σ.X ∧ e.dst ∈ σ.X;  mem : ∀ a ∈ σ.O, a.2 ∈ σ.X;  p : ℕ;  p0 : p ≤ σ.t
  --> p1 : ∀ e ∈ σ.old, e.src.1 ≤ p ∧ e.dst.1 ≤ p;  p2 : ∀ e ∈ σ.new, p < e.src.1 ∧ p < e.dst.1
  --> p3 : ∀ a ∈ σ.O, p < a.2.1;  good : ∀ l ∈ σ.G, l.1.src ≠ l.1.dst ∧ l.2 ∈ reach
  --> neutral✝ : ∀ (v : ℕ), Neutral (σ.inn v + σ.out v)
  --> verts✝ : ∀ (v : ℕ), σ.inn v + σ.out v = 0 ↔ v ∉ Icc 1 σ.t
  have en (a : Leg) := edge_ends a.1 (σ.t + 1, y) a.2
  --> en : ∀ (a : Leg), (edge a.1 (σ.t + 1, y) a.2).src = (σ.t + 1, y) ∧ (edge a.1 (σ.t + 1, y) a.2).dst = a.2 ∨ (edge a.1 (σ.t + 1, y) a.2).src = a.2 ∧ (edge a.1 (σ.t + 1, y) a.2).dst = (σ.t + 1, y)
  have all {P : Edge Vtx → Prop} (a : ∀ a ∈ A, P (edge a.1 (σ.t + 1, y) a.2)) (b : ∀ e ∈ σ.new, P e) : ∀ l ∈ (σ.add y A e).new, P l :=
    List.forall_mem_append.2 ⟨List.forall_mem_map.2 a, b⟩
  refine ⟨?_, ?_, all ?_ ?_, ?_, ⟨p, Nat.le_succ_of_le p0, p1, all ?_ p2, ?_⟩, List.forall_mem_map.2 (List.forall_mem_append.2 ⟨all ?_ ?_, ?_⟩), ?_, ?_⟩
  case refine_3 => intro a ha; /-> a : Leg;  ha : a ∈ A  ⊢ (edge a.1 (σ.t + 1, y) a.2).src ∈ (σ.add y A e).X ∧ (edge a.1 (σ.t + 1, y) a.2).dst ∈ (σ.add y A e).X -/ obtain c | c := en a <;> simp [c, Frag.add, mem a (m a ha)]
  case refine_6 => intro a ha; /-> a : Leg;  ha : a ∈ A  ⊢ p < (edge a.1 (σ.t + 1, y) a.2).src.1 ∧ p < (edge a.1 (σ.t + 1, y) a.2).dst.1 -/ obtain c | c := en a <;> simp [c, p0, p3 a (m a ha)]
  --> ⊢ ∀ v ∈ (σ.add y A e).X, v.1 ≤ (σ.add y A e).t
  iterate 4 simp only [Frag.add] at o ⊢; clear all; grind only [mem_insert]
  --> ⊢ ∀ a ∈ (σ.add y A e).O, p < a.2.1
  · exact fun a ha => (o a ha).elim (p3 a) (by simp +contextual [p0])
  --> ⊢ ∀ a ∈ A, (emap (fun x => x.1) (edge a.1 (σ.t + 1, y) a.2), (edge a.1 (σ.t + 1, y) a.2).dst.2 - (edge a.1 (σ.t + 1, y) a.2).src.2).1.src ≠ (emap (fun x => x.1) (edge a.1 (σ.t + 1, y) a.2), (edge a.1 (σ.t + 1, y) a.2).dst.2 - (edge a.1 (σ.t + 1, y) a.2).src.2).1.dst ∧ (emap (fun x => x.1) (edge a.1 (σ.t + 1, y) a.2), (edge a.1 (σ.t + 1, y) a.2).dst.2 - (edge a.1 (σ.t + 1, y) a.2).src.2).2 ∈ reach
  · intro a ha
    --> a : Leg;  ha : a ∈ A
    have := le _ (mem a (m a ha))
    --> this : a.2.1 ≤ σ.t
    obtain c | c := en a <;> simp [emap, c, reach_comm (y := y), hr a ha] <;> omega
  --> ⊢ ∀ e ∈ σ.new, (emap (fun x => x.1) e, e.dst.2 - e.src.2).1.src ≠ (emap (fun x => x.1) e, e.dst.2 - e.src.2).1.dst ∧ (emap (fun x => x.1) e, e.dst.2 - e.src.2).2 ∈ reach
  iterate 2 exact fun e he => good _ (List.mem_map_of_mem (List.mem_append.2 (by first | exact .inl he | exact .inr he)))
  --> ⊢ ∀ (v : ℕ), Neutral ((σ.add y A e).inn v + (σ.add y A e).out v)
  all_goals intro v; simp only [inn_add h hA v]; split_ifs
  --> v : ℕ;  h✝ : v = σ.t + 1  ⊢ Neutral (cnt A + e)
  exacts [hn, h.neutral v, by simp [Frag.add, *, -add_eq_zero], by rw [h.verts]; simp [Frag.add]; /-> h✝ : ¬v = σ.t + 1  ⊢ 1 ≤ v → σ.t < v ↔ 1 ≤ v → σ.t + 1 < v -/ omega]

theorem Ok.reset (hO : σ.O = 0) {X} (hX : X ⊆ σ.X) : (σ.reset X).Ok := by
  have ⟨le, inj, new, _, ⟨p, p0, p1, _⟩, a, b, c⟩ := h
  --> le : ∀ v ∈ σ.X, v.1 ≤ σ.t;  inj : ∀ v ∈ σ.X, ∀ w ∈ σ.X, v.1 = w.1 ∨ v.2 = w.2 → v = w
  --> new : ∀ e ∈ σ.new, e.src ∈ σ.X ∧ e.dst ∈ σ.X;  mem✝ : ∀ a ∈ σ.O, a.2 ∈ σ.X;  p : ℕ;  p0 : p ≤ σ.t
  --> p1 : ∀ e ∈ σ.old, e.src.1 ≤ p ∧ e.dst.1 ≤ p
  --> right✝ : (∀ e ∈ σ.new, p < e.src.1 ∧ p < e.dst.1) ∧ ∀ a ∈ σ.O, p < a.2.1
  --> a : ∀ l ∈ σ.G, l.1.src ≠ l.1.dst ∧ l.2 ∈ reach;  b : ∀ (v : ℕ), Neutral (σ.inn v + σ.out v)
  --> c : ∀ (v : ℕ), σ.inn v + σ.out v = 0 ↔ v ∉ Icc 1 σ.t
  refine ⟨?_, ?_, ?_, ?_, ⟨σ.t, ?_⟩, a, b, c⟩ <;> simp only [Frag.reset, hO, Multiset.notMem_zero] <;> clear a b c <;> grind

theorem mass_add {κ c} (hκ : ∀ x y, κ (x - y) = κ (y - x)) (hA : A ≤ σ.O) :
    (σ.add y A e).mass κ c = σ.mass κ c * c (cnt A) e * (A.map fun a => κ (y - a.2.2)).prod := by
  have a (a : Leg) : κ ((edge a.1 (σ.t + 1, y) a.2).dst.2 - (edge a.1 (σ.t + 1, y) a.2).src.2) = κ (y - a.2.2) := by
    obtain c | c := edge_ends a.1 (σ.t + 1, y) a.2 <;> simp [c, hκ y]
  simp only [mass, inn_add h hA]
  --> ⊢ (List.map (fun x => κ x.2) (σ.add y A e).G).prod * ∏ x ∈ Icc 1 (σ.add y A e).t, c (if x = σ.t + 1 then cnt A else σ.inn x) (if x = σ.t + 1 then e else σ.out x) = ((List.map (fun x => κ x.2) σ.G).prod * ∏ v ∈ Icc 1 σ.t, c (σ.inn v) (σ.out v)) * c (cnt A) e * …
  simp only [add, prod_Icc_succ_top (Nat.le_add_left ..)]
  --> ⊢ (List.map (fun x => κ x.2) { t := σ.t + 1, k := σ.k - ∑ i, e i, X := insert (σ.t + 1, y) σ.X, old := σ.old, new := List.map (fun a => edge a.1 (σ.t + 1, y) a.2) A ++ σ.new, O := σ.O - ↑A + ∑ i, Multiset.replicate (e i) (mate i, σ.t + 1, y) }.G).prod * ((∏ x ∈ Icc 1 σ.t, …) * c (if True then cnt A else σ.inn (σ.t + 1)) (if True then e else σ.out (σ.t + 1))) = …
  rw [prod_congr rfl (g := fun v => c (σ.inn v) (σ.out v)) (by grind)]
  --> ⊢ … * ((∏ v ∈ Icc 1 σ.t, c (σ.inn v) (σ.out v)) * …) = …
  simp [G, placed, Function.comp_def, a]; /-> ⊢ (List.map (fun x => κ (y - x.2.2)) A).prod * ((List.map (fun x => κ (x.dst.2 - x.src.2)) σ.new).prod * (List.map (fun x => κ (x.dst.2 - x.src.2)) σ.old).prod) * (… * c (cnt A) e) = ((List.map (fun x => κ (x.dst.2 - x.src.2)) σ.new).prod * (List.map (fun x => κ (x.dst.2 - x.src.2)) σ.old).prod * …) * c (cnt A) e * (List.map (fun x => κ (y - x.2.2)) A).prod -/ ring

theorem Ok.final (hO : σ.O = 0) : σ.G.Good ∧ Hub.verts σ.G.edges = Icc 1 σ.t ∧ ∀ κ c, σ.G.mass κ c = σ.mass κ c := by
  have o (v) : σ.out v = legCount σ.G.edges v (v < ·) := by ext; /-> x✝ : Fin 4  ⊢ σ.out v x✝ = legCount σ.G.edges v (fun x => v < x) x✝ -/ simp [out, hO]
  have a (v) : σ.inn v + σ.out v = legCount σ.G.edges v fun _ => True := by
    ext i
    --> i : Fin 4  ⊢ (σ.inn v + σ.out v) i = legCount σ.G.edges v (fun x => True) i
    simp only [o, inn, legCount, Placed.edges, Pi.add_apply, Multiset.coe_countP, Graph.tip_mate]
    --> ⊢ List.countP (fun b => decide (b.At i v ∧ (if ↑i % 2 = 0 then b.dst else b.src) < v)) (List.map (fun x => x.1) σ.G) + List.countP (fun b => decide (b.At i v ∧ v < if ↑i % 2 = 0 then b.dst else b.src)) (List.map (fun x => x.1) σ.G) = List.countP (fun b => decide (b.At i v ∧ True)) (List.map (fun x => x.1) σ.G)
    have := h.good
    --> this : ∀ l ∈ σ.G, l.1.src ≠ l.1.dst ∧ l.2 ∈ reach
    generalize σ.G = G at this
    --> G : Placed;  this : ∀ l ∈ G, l.1.src ≠ l.1.dst ∧ l.2 ∈ reach
    --> ⊢ List.countP … (List.map (fun x => x.1) G) + List.countP … (List.map (fun x => x.1) G) = List.countP (fun b => decide (b.At i v ∧ True)) (List.map (fun x => x.1) G)
    clear h o
    induction G with
    --> this : ∀ l ∈ [], l.1.src ≠ l.1.dst ∧ l.2 ∈ reach
    --> ⊢ List.countP … (List.map (fun x => x.1) []) + List.countP … (List.map (fun x => x.1) []) = List.countP (fun b => decide (b.At i v ∧ True)) (List.map (fun x => x.1) [])
    | nil => rfl
    | cons l G ih =>
      --> l : Edge ℕ × Vec;  G : List (Edge ℕ × Vec)
      --> ih : (∀ l ∈ G, l.1.src ≠ l.1.dst ∧ l.2 ∈ reach) → List.countP (fun b => decide (b.At i v ∧ (if ↑i % 2 = 0 then b.dst else b.src) < v)) (List.map (fun x => x.1) G) + List.countP (fun b => decide (b.At i v ∧ v < if ↑i % 2 = 0 then b.dst else b.src)) (List.map (fun x => x.1) G) = List.countP (fun b => decide (b.At i v ∧ True)) (List.map (fun x => x.1) G)
      --> this : ∀ l_1 ∈ l :: G, l_1.1.src ≠ l_1.1.dst ∧ l_1.2 ∈ reach
      --> ⊢ List.countP … (List.map (fun x => x.1) (l :: G)) + List.countP … (List.map (fun x => x.1) (l :: G)) = List.countP (fun b => decide (b.At i v ∧ True)) (List.map (fun x => x.1) (l :: G))
      rw [List.forall_mem_cons] at this
      --> this : (l.1.src ≠ l.1.dst ∧ l.2 ∈ reach) ∧ ∀ x ∈ G, x.1.src ≠ x.1.dst ∧ x.2 ∈ reach
      simp only [List.map_cons, List.countP_cons, ← ih this.2]
      rw [add_add_add_comm, add_right_inj]
      --> ⊢ ((if decide (l.1.At i v ∧ (if ↑i % 2 = 0 then l.1.dst else l.1.src) < v) = true then 1 else 0) + if decide (l.1.At i v ∧ v < if ↑i % 2 = 0 then l.1.dst else l.1.src) = true then 1 else 0) = if decide (l.1.At i v ∧ True) = true then 1 else 0
      replace := this.1.1
      --> this : l.1.src ≠ l.1.dst
      clear ih; grind [Edge.tip]
  --> a : ∀ (v : ℕ), σ.inn v + σ.out v = legCount σ.G.edges v fun x => True
  have b : Hub.verts σ.G.edges = Icc 1 σ.t := by ext; /-> a✝ : ℕ  ⊢ a✝ ∈ Hub.verts σ.G.edges ↔ a✝ ∈ Icc 1 σ.t -/ rw [mem_verts_iff, ← a, Ne, h.verts, not_not]
  exact ⟨⟨(h.good · · |>.1), (h.good · · |>.2), fun v => a v ▸ h.neutral v⟩, b, by simp [Placed.mass, mass, b, o, inn]⟩

end Frag
end
end Hub.Tail
end

section -- Hub.Ear.Ends
/-! The value of a partial graph, weighted by a function of where its open legs end. -/

namespace Hub.Ear
noncomputable section
open Finset Numerics Hub.Graph Tail

abbrev End := Leg × Vec
abbrev Alg := AddMonoidAlgebra ℂ (Multiset End)

variable {ι : Type} {X Y : Finset Vec} {y : Vec} {a : Leg} {A : List Leg} {O O' : Multiset Leg} {F F' φ φ' : Multiset End → ℂ} {τ : Multiset End} {σ : Frag} {e s : ℕ} {P : ℕ → Vec}

def lines (τ : Multiset End) : Multiset (Edge Vec) := τ.map fun x => edge x.1.1 x.2 x.1.2.2
def stub (X : Finset Vec) (a : Leg) : Alg := ∑ z ∈ reach with a.2.2 + z ∉ X, .single {(a, a.2.2 + z)} 1
def strike (y : Vec) (a : Leg) : Alg := if y - a.2.2 ∈ reach then .single {(a, y)} 1 else 0
def app (F : Multiset End → ℂ) : Alg →+ ℂ := AddMonoidAlgebra.liftNC (.id ℂ) (F ·.toAdd)
def ends (X : Finset Vec) (O : Multiset Leg) (F : Multiset End → ℂ) : ℂ := app F (O.map (stub X)).prod

theorem app_single (p : Alg) : app F (.single τ 1 * p) = app (F <| τ + ·) p := by
  induction p using AddMonoidAlgebra.induction_linear <;> simp_all [app, mul_add]

theorem ends_zero : ends X 0 F = F 0 := by simp [ends, app, AddMonoidAlgebra.one_def]

theorem ends_cons : ends X (a ::ₘ O) F = ∑ z ∈ reach with a.2.2 + z ∉ X, ends X O fun τ => F ((a, a.2.2 + z) ::ₘ τ) := by
  rw [ends, Multiset.map_cons, stub]; /-> ⊢ (app F) ((∑ z ∈ reach with a.2.2 + z ∉ X, AddMonoidAlgebra.single {(a, a.2.2 + z)} 1) ::ₘ Multiset.map (stub X) O).prod = … -/ simp [sum_mul, app_single, ends]

theorem ends_congr (h : ∀ τ : Multiset End, τ.map (·.1) = O → (∀ x ∈ τ, x.2 - x.1.2.2 ∈ reach ∧ x.2 ∉ X) → F τ = F' τ) : ends X O F = ends X O F' := by
  induction O using Multiset.induction generalizing F F' with
  --> h : ∀ (τ : Multiset End), Multiset.map (fun x => x.1) τ = 0 → …  ⊢ ends X 0 F = ends X 0 F'
  | empty => simp [ends_zero, h 0 rfl]
  | cons a O ih =>
    --> a : Leg
    --> ih : ∀ {F F' : Multiset End → ℂ}, (∀ (τ : Multiset End), Multiset.map (fun x => x.1) τ = O → (∀ x ∈ τ, x.2 - x.1.2.2 ∈ reach ∧ x.2 ∉ X) → F τ = F' τ) → ends X O F = ends X O F'
    --> h : ∀ (τ : Multiset End), Multiset.map (fun x => x.1) τ = a ::ₘ O → …
    --> ⊢ ends X (a ::ₘ O) F = ends X (a ::ₘ O) F'
    simp only [ends_cons]
    --> ⊢ (∑ z ∈ reach with a.2.2 + z ∉ X, ends X O fun τ => F ((a, a.2.2 + z) ::ₘ τ)) = ∑ z ∈ reach with a.2.2 + z ∉ X, ends X O fun τ => F' ((a, a.2.2 + z) ::ₘ τ)
    exact sum_congr rfl fun z hz => ih fun τ e k => h _ (by simp [e]) (Multiset.forall_mem_cons.2 ⟨by simpa using hz, k⟩)

theorem ends_sum (I : Finset ι) (F : ι → Multiset End → ℂ) : ends X O (fun τ => ∑ i ∈ I, F i τ) = ∑ i ∈ I, ends X O (F i) := by
  induction O using Multiset.induction generalizing F <;> simp [ends_zero, ends_cons, sum_comm (s := I), *]

theorem ends_mul (c) : ends X O (fun τ => c * F τ) = c * ends X O F := by
  induction O using Multiset.induction generalizing F <;> simp [ends_zero, ends_cons, mul_sum, *]

theorem ends_add : ends X (O + O') F = ends X O fun τ => ends X O' (F <| τ + ·) := by
  induction O using Multiset.induction generalizing F <;> simp [ends_zero, ends_cons, *]

theorem ev_free (F G) : ev F (mon G * (O.map fun a => free X a.1 a.2.2).prod) = ends X O fun τ => F (G + lines τ) := by
  induction O using Multiset.induction generalizing G with
  --> ⊢ (ev F) (mon G * (Multiset.map (fun a => free X a.1 a.2.2) 0).prod) = ends X 0 fun τ => F (G + lines τ)
  | empty => simp [ends_zero, ev_mon, lines]
  --> a : Leg
  --> ih : ∀ (G : Multiset (Edge Vec)), (ev F) (mon G * (Multiset.map (fun a => free X a.1 a.2.2) O).prod) = ends X O fun τ => F (G + lines τ)
  --> ⊢ (ev F) (mon G * (Multiset.map (fun a => free X a.1 a.2.2) (a ::ₘ O)).prod) = ends X (a ::ₘ O) fun τ => F (G + lines τ)
  | cons a O ih => rw [Multiset.map_cons, free]; /-> ⊢ (ev F) (mon G * ((∑ z ∈ reach with a.2.2 + z ∉ X, mon {edge a.1 (a.2.2 + z) a.2.2}) ::ₘ Multiset.map (fun a => free X a.1 a.2.2) O).prod) = … -/ simp [← mul_assoc, mul_sum, sum_mul, ← mon_add, ih, ends_cons, lines, add_assoc]

theorem stub_insert (h : y ∉ X) : stub X = strike y + stub (insert y X) := by
  funext a
  --> a : Leg  ⊢ stub X a = (strike y + stub (insert y X)) a
  simp only [Pi.add_apply, stub, strike, sum_filter]
  --> ⊢ (∑ a_1 ∈ reach, if a.2.2 + a_1 ∉ X then AddMonoidAlgebra.single {(a, a.2.2 + a_1)} 1 else 0) = (if y - a.2.2 ∈ reach then AddMonoidAlgebra.single {(a, y)} 1 else 0) + ∑ a_1 ∈ reach, if a.2.2 + a_1 ∉ insert y X then AddMonoidAlgebra.single {(a, a.2.2 + a_1)} 1 else 0
  rw [← sum_ite_eq' reach _ fun _ => _, ← sum_add_distrib]
  --> ⊢ … = ∑ x ∈ reach, ((if x = y - a.2.2 then AddMonoidAlgebra.single {(a, y)} 1 else 0) + if a.2.2 + x ∉ insert y X then AddMonoidAlgebra.single {(a, a.2.2 + x)} 1 else 0)
  refine sum_congr rfl fun z _ => ?_
  --> z : Vec;  x✝ : z ∈ reach
  --> ⊢ (if a.2.2 + z ∉ X then AddMonoidAlgebra.single {(a, a.2.2 + z)} 1 else 0) = (if z = y - a.2.2 then AddMonoidAlgebra.single {(a, y)} 1 else 0) + if a.2.2 + z ∉ insert y X then AddMonoidAlgebra.single {(a, a.2.2 + z)} 1 else 0
  by_cases e : a.2.2 + z = y <;> simp [eq_sub_iff_add_eq', e, h]

theorem app_strike : app F ((A.map (strike y)).prod * (O.map (stub X)).prod) =
    if ∀ a ∈ A, y - a.2.2 ∈ reach then ends X O fun τ => F (A.map (·, y) + τ) else 0 := by
  induction A generalizing F with
  --> ⊢ (app F) ((List.map (strike y) []).prod * (Multiset.map (stub X) O).prod) = if ∀ a ∈ [], y - a.2.2 ∈ reach then ends X O fun τ => F (↑(List.map (fun x => (x, y)) []) + τ) else 0
  | nil => simp [ends]
  | cons a A ih =>
    --> a : Leg
    --> ih : ∀ {F : Multiset End → ℂ}, (app F) ((List.map (strike y) A).prod * (Multiset.map (stub X) O).prod) = if ∀ a ∈ A, y - a.2.2 ∈ reach then ends X O fun τ => F (↑(List.map (fun x => (x, y)) A) + τ) else 0
    --> ⊢ (app F) ((List.map (strike y) (a :: A)).prod * (Multiset.map (stub X) O).prod) = if ∀ a_1 ∈ a :: A, y - a_1.2.2 ∈ reach then ends X O fun τ => F (↑(List.map (fun x => (x, y)) (a :: A)) + τ) else 0
    simp only [List.map_cons, List.forall_mem_cons, ite_and]
    --> ⊢ (app F) ((strike y a :: List.map (strike y) A).prod * (Multiset.map (stub X) O).prod) = if y - a.2.2 ∈ reach then if ∀ x ∈ A, y - x.2.2 ∈ reach then ends X O fun τ => F (↑((a, y) :: List.map (fun x => (x, y)) A) + τ) else 0 else 0
    rw [strike]; /-> ⊢ (app F) (((if y - a.2.2 ∈ reach then AddMonoidAlgebra.single {(a, y)} 1 else 0) :: List.map (strike y) A).prod * (Multiset.map (stub X) O).prod) = … -/ split <;> simp [mul_assoc, app_single, ih, ← Multiset.cons_coe]

def bias (e : ℕ) (x : Vec) : ℝ := Real.exp (-(e * er_gamT (min (x 0).natAbs 4) (min (x 1).natAbs 4) (min (x 2).natAbs 4) / 1048576))

def spread (Y : Finset Vec) (P : ℕ → Vec) (t : ℕ) (τ : Multiset End) (e a : ℕ) : ℝ := ∑ y ∈ Y, er_G e (τ.countP fun x => x.2 = y ∧ x.1.2.1 + a = t) * bias e (y - P a)

/-- The share of a site that `n` of the `L` open legs reach, and `s` of the `e` fresh ones. -/
def frac (e L n s : ℕ) (z : ℝ) : ℝ := if e = 0 then n / L else er_G e s / z

theorem G_zero : er_G e 0 = 0 := by simp [er_G]
theorem G_nonneg (e s) : 0 ≤ er_G e s := by unfold er_G; /-> ⊢ 0 ≤ if s = 0 ∨ e = 0 then 0 else ↑s / ↑e * Real.exp (↑e / ↑s * (↑(er_lr s) / 1048576)) -/ positivity

theorem sum_frac {t} (h : ∀ x ∈ τ, x.2 ∈ Y \ X) (h0 : ∃ x ∈ τ, e = 0 ∨ x.1.2.1 = t) :
    ∑ y ∈ Y \ X, frac e τ.card (τ.countP (·.2 = y)) (τ.countP fun x => x.2 = y ∧ x.1.2.1 + 0 = t) (spread Y P t τ e 0 / bias e (y - P 0)) = 1 := by
  obtain ⟨x, hx, k⟩ := h0
  --> x : End;  hx : x ∈ τ;  k : e = 0 ∨ x.1.2.1 = t
  simp only [frac, div_div_eq_mul_div]; split_ifs with c <;> rw [← sum_div, div_eq_one_iff_eq]
  --> c : e = 0  ⊢ ∑ i ∈ Y \ X, ↑(Multiset.countP (fun x => x.2 = i) τ) = ↑τ.card
  · have := Multiset.sum_count_eq_card (Multiset.forall_mem_map_iff.2 h)
    --> this : ∑ a ∈ Y \ X, Multiset.count a (Multiset.map Prod.snd τ) = (Multiset.map Prod.snd τ).card
    simp only [Multiset.count_map, ← Multiset.countP_eq_card_filter, Multiset.card_map] at this
    --> this : ∑ x ∈ Y \ X, Multiset.countP (fun a => x = a.2) τ = τ.card
    simp [← this, eq_comm]
  --> c : e = 0  ⊢ ↑τ.card ≠ 0
  · simpa using fun e : τ = 0 => by simp [e] at hx
  --> c : ¬e = 0
  --> ⊢ ∑ i ∈ Y \ X, er_G e (Multiset.countP (fun x => x.2 = i ∧ x.1.2.1 + 0 = t) τ) * bias e (i - P 0) = spread Y P t τ e 0
  · exact sum_subset sdiff_subset fun y _ k => by rw [Multiset.countP_eq_zero.2 (by grind), G_zero, zero_mul]
  --> c : ¬e = 0  ⊢ spread Y P t τ e 0 ≠ 0
  refine (sum_pos' (fun _ _ => mul_nonneg (G_nonneg ..) (Real.exp_nonneg _)) ⟨_, sdiff_subset (h x hx), ?_⟩).ne'
  --> ⊢ 0 < er_G e (Multiset.countP (fun x_1 => x_1.2 = x.2 ∧ x_1.1.2.1 + 0 = t) τ) * Real.exp (-(↑e * ↑(er_gamT (min ((x.2 - P 0) 0).natAbs 4) (min ((x.2 - P 0) 1).natAbs 4) (min ((x.2 - P 0) 2).natAbs 4)) / 1048576))
  have : 0 < τ.countP fun z => z.2 = x.2 ∧ z.1.2.1 + 0 = t := Multiset.countP_pos_of_mem hx ⟨rfl, k.resolve_left c⟩
  rw [er_G, if_neg (by omega)]; /-> ⊢ 0 < ↑… / ↑e * Real.exp (↑e / ↑(Multiset.countP (fun x_1 => x_1.2 = x.2 ∧ x_1.1.2.1 + 0 = t) τ) * (↑(er_lr (Multiset.countP (fun x_1 => x_1.2 = x.2 ∧ x_1.1.2.1 + 0 = t) τ)) / 1048576)) * … -/ positivity

theorem spread_add {t τ'} (P : ℕ → Vec) (hy : y ∈ Y) (h : ∀ x ∈ τ, x.2 ≠ y) (h' : ∀ x ∈ τ', x.1.2.1 = t + 1) :
    spread Y (P <| · + 1) t (A.map (·, y) + τ) = fun e a => er_G e (A.countP (·.2.1 + a = t)) * bias e (y - P (a + 1)) + spread Y P (t + 1) (τ + τ') e (a + 1) := by
  ext e a
  --> e a : ℕ  ⊢ spread Y (fun x => P (x + 1)) t … e a = …
  rw [spread, spread, ← sum_ite_eq_of_mem Y y (fun _ => er_G e (A.countP _) * _) hy, ← sum_add_distrib]
  --> ⊢ ∑ y_1 ∈ Y, er_G e (Multiset.countP (fun x => x.2 = y_1 ∧ x.1.2.1 + a = t) …) * bias e (y_1 - P (a + 1)) = ∑ x ∈ Y, ((if y = x then … else 0) + er_G e (Multiset.countP (fun x_1 => x_1.2 = x ∧ x_1.1.2.1 + (a + 1) = t + 1) (τ + τ')) * bias e (x - P (a + 1)))
  refine sum_congr rfl fun z _ => ?_
  --> z : Vec;  x✝ : z ∈ Y
  --> ⊢ er_G e (Multiset.countP (fun x => x.2 = z ∧ x.1.2.1 + a = t) …) * bias e (z - P (a + 1)) = (if y = z then … else 0) + er_G e (Multiset.countP (fun x => x.2 = z ∧ x.1.2.1 + (a + 1) = t + 1) (τ + τ')) * bias e (z - P (a + 1))
  rw [Multiset.countP_add _ τ, (Multiset.countP_eq_zero (s := τ')).2 (by grind)]
  --> ⊢ … = … + er_G e (Multiset.countP … τ + 0) * bias e (z - P (a + 1))
  by_cases c : y = z <;> simp [Function.comp_def, c, ← add_assoc]
  --> c : y = z
  --> ⊢ er_G e (List.countP (fun x => decide (x.2.1 + a = t)) A + Multiset.countP … τ) * bias e (z - P (a + 1)) = … * bias e (z - P (a + 1)) + er_G e (Multiset.countP (fun x => x.2 = z ∧ x.1.2.1 + a = t) τ) * bias e (z - P (a + 1))
  simp [(Multiset.countP_eq_zero (s := τ)).2 fun x hx (k : x.2 = z ∧ x.1.2.1 + a = t) => h x hx (c ▸ k.1), G_zero]

variable (K : Vec → Freq → ℂ) (f : Legs → ℂ) (C : ℕ → Finset Vec → Multiset (Edge Vec) → ℂ)

def term (σ : Frag) (φ : Multiset End → ℂ) (τ : Multiset End) : ℂ := φ τ * (placed σ.old).value K f * C σ.k σ.S (σ.new.map (emap (·.2)) + lines τ)
def wval (σ : Frag) (φ : Multiset End → ℂ) : ℂ := ends σ.S σ.O (term K f C σ φ)

variable {K f C}

theorem wval_const (c) (h : ∀ τ : Multiset End, τ.map (·.1) = σ.O → φ τ = c) : wval K f C σ φ = c * σ.val K f C := by
  rw [Frag.val, ev_free, ← mul_assoc, ← ends_mul]
  --> ⊢ wval K f C σ φ = ends σ.S σ.O fun τ => c * (placed σ.old).value K f * C σ.k σ.S (↑(List.map (emap fun x => x.2) σ.new) + lines τ)
  exact ends_congr fun τ e _ => by rw [term, h τ e]

theorem wval_split (P φ) (hY : ∀ a ∈ σ.O, ∀ y, y - a.2.2 ∈ reach → y ∈ Y) (h0 : ∃ a ∈ σ.O, e = 0 ∨ a.2.1 = σ.t) : wval K f C σ φ = ∑ y ∈ Y \ σ.S,
    wval K f C σ fun τ => frac e σ.O.card (τ.countP (·.2 = y)) (τ.countP fun x => x.2 = y ∧ x.1.2.1 + 0 = σ.t) (spread Y P σ.t τ e 0 / bias e (y - P 0)) * φ τ := by
  refine (ends_congr fun τ e h => ?_).trans (ends_sum ..)
  --> h0 : ∃ a ∈ σ.O, e✝ = 0 ∨ a.2.1 = σ.t;  τ : Multiset End;  e : Multiset.map (fun x => x.1) τ = σ.O
  --> h : ∀ x ∈ τ, x.2 - x.1.2.2 ∈ reach ∧ x.2 ∉ σ.S
  --> ⊢ term K f C σ φ τ = ∑ i ∈ Y \ σ.S, term K f C σ (fun τ => ↑(frac e✝ σ.O.card (Multiset.countP (fun x => x.2 = i) τ) (Multiset.countP (fun x => x.2 = i ∧ x.1.2.1 + 0 = σ.t) τ) (spread Y P σ.t τ e✝ 0 / bias e✝ (i - P 0))) * φ τ) τ
  simp only [← e, Multiset.forall_mem_map_iff, Multiset.card_map] at hY h0 ⊢
  --> hY : ∀ x ∈ τ, ∀ (y : Vec), y - x.1.2.2 ∈ reach → y ∈ Y
  --> h0 : ∃ a ∈ Multiset.map (fun x => x.1) τ, e✝ = 0 ∨ a.2.1 = σ.t
  --> ⊢ term K f C σ φ τ = ∑ x ∈ Y \ σ.S, term K f C σ (fun τ_1 => ↑(frac e✝ τ.card (Multiset.countP (fun x_1 => x_1.2 = x) τ_1) (Multiset.countP (fun x_1 => x_1.2 = x ∧ x_1.1.2.1 + 0 = σ.t) τ_1) (spread Y P σ.t τ_1 e✝ 0 / bias e✝ (x - P 0))) * φ τ_1) τ
  simp only [Multiset.mem_map, exists_exists_and_eq_and] at h0
  --> h0 : ∃ a ∈ τ, e✝ = 0 ∨ a.1.2.1 = σ.t
  simp only [term, ← sum_mul, ← Complex.ofReal_sum, sum_frac (fun x hx => mem_sdiff.2 ((h x hx).imp_left (hY x hx _))) h0]
  --> ⊢ φ τ * (placed σ.old).value K f * C σ.k σ.S (↑(List.map (emap fun x => x.2) σ.new) + lines τ) = ↑1 * φ τ * (placed σ.old).value K f * C σ.k σ.S (↑(List.map (emap fun x => x.2) σ.new) + lines τ)
  simp

theorem wval_step (hC : Expansion K f C) (h : σ.Ok) (hy : y ∉ σ.S) (hO : σ.O = A + O)
    (hφ : ∀ τ τ' : Multiset End, (∀ x ∈ τ, x.2 ≠ y) → (∀ x ∈ τ', x.1.2.1 = σ.t + 1) → φ (A.map (·, y) + τ) = φ' (τ + τ')) :
    (ends (insert y σ.S) O fun τ => term K f C σ φ (A.map (·, y) + τ)) =
    ∑ e ∈ counts σ.k with Neutral (cnt A + e), (symFactor e : ℂ)⁻¹ * wval K f C (σ.add y A e) φ' := by
  have S (e) : (σ.add y A e).S = insert y σ.S ∧ (σ.add y A e).O = O + ∑ i, .replicate (e i) (mate i, σ.t + 1, y) := by simp [Frag.add, Frag.S, hO]
  simp only [wval, S, ends_add, ← ends_mul, ← ends_sum]
  --> ⊢ … = ends (insert y σ.S) O fun τ => ∑ i ∈ counts σ.k with Neutral (cnt A + i), ends (insert y σ.S) (∑ i_1, Multiset.replicate (i i_1) (mate i_1, σ.t + 1, y)) fun τ_1 => (↑(symFactor i))⁻¹ * term K f C (σ.add y A i) φ' (τ + τ_1)
  refine ends_congr fun τ e k => ?_
  --> τ : Multiset End;  e : Multiset.map (fun x => x.1) τ = O
  --> k : ∀ x ∈ τ, x.2 - x.1.2.2 ∈ reach ∧ x.2 ∉ insert y σ.S
  --> ⊢ term K f C σ φ (↑(List.map (fun x => (x, y)) A) + τ) = ∑ i ∈ counts σ.k with Neutral (cnt A + i), ends (insert y σ.S) (∑ i_1, Multiset.replicate (i i_1) (mate i_1, σ.t + 1, y)) fun τ_1 => (↑(symFactor i))⁻¹ * term K f C (σ.add y A i) φ' (τ + τ_1)
  have n (x) (hx : x ∈ τ) : x.2 ≠ y := fun e => (k x hx).2 (by simp [e])
  have ne (v) (hv : v ∈ σ.X) : v.2 ≠ y := fun e => hy (e ▸ mem_image_of_mem _ hv)
  have m (a) (ha : a ∈ (A : Multiset Leg) ∨ a ∈ O) := ne _ (h.mem a (hO ▸ Multiset.mem_add.2 ha))
  --> m : ∀ (a : Leg), a ∈ ↑A ∨ a ∈ O → a.2.2 ≠ y
  rw [term, step_neutral hC _ _ hy, mul_sum, show legCount _ y (fun _ => True) = cnt A from funext fun j => ?_]
  --> ⊢ ∑ i ∈ counts σ.k with Neutral (cnt A + i), φ … * (placed σ.old).value K f * grow C σ.k σ.S (↑(List.map (emap fun x => x.2) σ.new) + lines (↑(List.map (fun x => (x, y)) A) + τ)) y i = …
  · refine sum_congr rfl fun e _ => ?_
    --> e : Count;  x✝ : e ∈ {e ∈ counts σ.k | Neutral (cnt A + e)}
    --> ⊢ … * grow C σ.k σ.S … y e = ends (insert y σ.S) (∑ i, Multiset.replicate (e i) (mate i, σ.t + 1, y)) fun τ_1 => (↑(symFactor e))⁻¹ * term K f C (σ.add y A e) φ' (τ + τ_1)
    rw [← ev_mon (grow C σ.k σ.S · y e), ev_grow, show ∏ i, free (insert y σ.S) (mate i) y ^ e i = ((∑ i, Multiset.replicate (e i) (mate i, σ.t + 1, y)).map
      fun a => free (insert y σ.S) a.1 a.2.2).prod by simp [Fin.sum_univ_four, Fin.prod_univ_four], ev_free, div_eq_inv_mul, mul_left_comm, ← ends_mul, ← ends_mul]
    --> ⊢ (ends (insert y σ.S) … fun τ_1 => (↑(symFactor e))⁻¹ * (φ (↑(List.map (fun x => (x, y)) A) + τ) * (placed σ.old).value K f * C (σ.k - ∑ i, e i) (insert y σ.S) (↑(List.map (emap fun x => x.2) σ.new) + lines (↑(List.map (fun x => (x, y)) A) + τ) + lines τ_1))) = ends (insert y σ.S) (∑ i, Multiset.replicate (e i) (mate i, σ.t + 1, y)) …
    refine ends_congr fun τ' e _ => ?_
    --> x✝¹ : e✝ ∈ {e ∈ counts σ.k | Neutral (cnt A + e)};  τ' : Multiset End
    --> e : Multiset.map (fun x => x.1) τ' = ∑ i, Multiset.replicate (e✝ i) (mate i, σ.t + 1, y)
    --> x✝ : ∀ x ∈ τ', x.2 - x.1.2.2 ∈ reach ∧ x.2 ∉ insert y σ.S
    --> ⊢ (↑(symFactor e✝))⁻¹ * (… * C (σ.k - ∑ i, e✝ i) (insert y σ.S) (… + lines τ')) = (↑(symFactor e✝))⁻¹ * term K f C (σ.add y A e✝) φ' (τ + τ')
    rw [hφ τ τ' n fun x hx => ?_, term, (S _).1]
    --> ⊢ (↑(symFactor e✝))⁻¹ * (φ' (τ + τ') * (placed σ.old).value K f * …) = (↑(symFactor e✝))⁻¹ * (φ' (τ + τ') * (placed (σ.add y A e✝).old).value K f * C (σ.add y A e✝).k (insert y σ.S) (↑(List.map (emap fun x => x.2) (σ.add y A e✝).new) + lines (τ + τ')))
    · simp [Frag.add, lines, Function.comp_def, emap_edge, ← Multiset.coe_add, add_assoc, add_left_comm]
    --> x : End;  hx : x ∈ τ'  ⊢ x.1.2.1 = σ.t + 1
    · obtain ⟨i, -, h⟩ := Multiset.mem_sum.1 (e ▸ Multiset.mem_map_of_mem _ hx)
      --> i : Fin 4;  h : x.1 ∈ Multiset.replicate (e✝ i) (mate i, σ.t + 1, y)
      simp [Multiset.eq_of_mem_replicate h]
  --> j : Fin 4  ⊢ legCount (↑(List.map (emap fun x => x.2) σ.new) + lines …) y (fun x => True) j = cnt A j
  simp only [legCount, lines, Multiset.countP_add, Multiset.countP_map, ← Multiset.countP_eq_card_filter, Multiset.coe_countP, List.countP_map, Function.comp_def,
    edge_at _ _ _ _ _ fun _ => True]
  --> ⊢ List.countP (fun x => decide ((emap (fun x => x.2) x).At j y ∧ True)) σ.new + (List.countP (fun x => decide (x.1 = j ∧ True ∧ True ∨ x.1 = mate j ∧ x.2.2 = y ∧ True)) A + Multiset.countP (fun x => x.1.1 = j ∧ x.2 = y ∧ True ∨ x.1.1 = mate j ∧ x.1.2.2 = y ∧ True) τ) = cnt A j
  rw [(List.countP_eq_zero (l := σ.new)).2 fun e he => by have := h.new e he; clear * - this ne; simp [Edge.tip, emap]; /-> e : Edge Vtx;  this : e.src ∈ σ.X ∧ e.dst ∈ σ.X  ⊢ ↑e.spin = ↑j / 2 → ¬(if ↑j % 2 = 0 then e.src.2 else e.dst.2) = y -/ grind,
    Multiset.countP_eq_zero.2 fun x hx => by simp [n x hx, m _ (.inr (e ▸ Multiset.mem_map_of_mem _ hx))], zero_add]
  --> ⊢ List.countP (fun x => decide (x.1 = j ∧ True ∧ True ∨ x.1 = mate j ∧ x.2.2 = y ∧ True)) A + 0 = cnt A j
  exact List.countP_congr fun a ha => by simp [m a (.inl ha)]

end
end Hub.Ear
end

section -- Hub.Ear.State
/-! The state of a walk, its legal moves and its invariant. -/

namespace Hub.Ear
noncomputable section
open Finset Numerics Hub.Graph Tail

variable {α β : Type} {a b n o p r t w y : ℕ} {c : Count}

section
variable {m x : ℕ}

theorem items_grow (F : ℕ → α) : items F (er_grow w n) = .replicate n (F 0) ++ items F w := by
  have e (n) : er_grow w n + 1 = (w + 1) * 2 ^ n := by
    unfold er_grow tl_pow2; split
    --> h✝ : n = 0  ⊢ w + 1 = (w + 1) * 2 ^ n
    exacts [by simp [*], Nat.sub_add_cancel (Nat.succ_le_of_lt (by positivity))]
  induction n with
  --> ⊢ items F (er_grow w 0) = List.replicate 0 (F 0) ++ items F w
  | zero => rfl
  --> ih : items F (er_grow w n) = List.replicate n (F 0) ++ items F w
  --> ⊢ items F (er_grow w (n + 1)) = List.replicate (n + 1) (F 0) ++ items F w
  | succ n ih => simp [show er_grow w (n + 1) = 2 * er_grow w n + 1 by linear_combination e (n + 1) - 2 * e n, ih, List.replicate_succ]

theorem items_join (F : ℕ → α) : (items F (er_join x y) : Multiset α) = items F x + items F y := by
  unfold er_join; split_ifs with h
  --> h : x = 0 ∨ y = 0  ⊢ ↑(items F (x + y)) = ↑(items F x) + ↑(items F y)
  exacts [by obtain rfl | rfl := h <;> simp, items_merge ..]

theorem pop_grow : tl_pop (er_grow w n) = n + tl_pop w := by simpa using congrArg List.length (items_grow id)
theorem pop_eq_zero : tl_pop w = 0 ↔ w = 0 := by induction w using Nat.evenOddRec <;> simp [*]
theorem items_id (F : ℕ → α) (w) : items F w = (items id w).map F := (map_items _).symm
theorem byte_eq (g : Fin 4) : er_byte o g = B o g := by fin_cases g <;> simp [er_byte, tl_sel, B]
theorem count_eq (g : Fin 4) : er_count w o m g = (tl_pop w).choose (B o g - B m g) := by simp +contextual [er_count, byte_eq, binT_eq]
theorem took_eq : er_took w r b m = er_grow (tl_split (b - m) r w 1) m := by unfold er_took; /-> ⊢ er_grow (if b = m then 0 else tl_split (b - m) r w 1) m = er_grow (tl_split (b - m) r w 1) m -/ split <;> simp [*]
theorem left_eq : er_left w r b m n = 2 * er_grow (tl_split (b - m) r w 0) (n - m) := by unfold er_left; /-> ⊢ 2 * er_grow (if b = m then w else tl_split (b - m) r w 0) (n - m) = … -/ split <;> simp [*]

theorem mult_eq : er_mult a w = (items id w).count a := by
  unfold er_mult items; /-> ⊢ (∑ i ∈ range (tl_pop w), if tl_nth i w = a then 1 else 0) = List.count a (List.map (fun i => id (tl_nth i w)) (List.range (tl_pop w))) -/ induction tl_pop w <;> simp [-sum_boole, sum_range_succ, List.range_succ, List.count_singleton, *]

end

def flat (F : Fin 4 → ℕ → α) (c : Count) : List α := items (F 0) (c 0) ++ (items (F 1) (c 1) ++ (items (F 2) (c 2) ++ items (F 3) (c 3)))

variable {F : Fin 4 → ℕ → α}

theorem coe_flat : (flat F c : Multiset α) = ∑ g, (items (F g) (c g) : Multiset α) := by simp [flat, Fin.sum_univ_four]
theorem map_flat (h : α → β) : (flat F c).map h = flat (fun g a => h (F g a)) c := by simp [flat, map_items]
theorem length_flat : (flat F c).length = ∑ g, tl_pop (c g) := by simp [flat, Fin.sum_univ_four, add_assoc]
theorem forall_flat {P : α → Prop} : (∀ x ∈ flat F c, P x) ↔ ∀ g, ∀ a ∈ items id (c g), P (F g a) := by simp [flat, forall4, items, or_imp, forall_and]
theorem cnt_flat (V : ℕ → Vtx) : cnt (flat (·, V ·) c) = fun g => tl_pop (c g) := by ext g; /-> g : Fin 4  ⊢ cnt (flat (fun x1 x2 => (x1, V x2)) c) g = tl_pop (c g) -/ fin_cases g <;> simp [cnt, flat, items, Function.comp_def]

def vec (p : ℕ) : Vec := fun i => dig p i - 16384
def Within (t p : ℕ) : Prop := ∀ i, |vec p i| ≤ 63 * t

theorem vec_inj : vec.Injective := fun p q h => by rw [← dig_sum p, ← dig_sum q]; simp [funext_iff, vec] at h; /-> h : ∀ (x : Fin 3), dig p x = dig q x  ⊢ dig p 0 + 65536 * dig p 1 + 4294967296 * dig p 2 = dig q 0 + 65536 * dig q 1 + 4294967296 * dig q 2 -/ simp [h]
theorem vec_origin : vec 70369817935872 = 0 := by simp [funext_iff, forall3, vec, dig]
theorem Within.pos (h : Within t p) (l : t ≤ 128) : Pos p := fun i => by have := abs_le.1 (h i); unfold vec at this; /-> this : -(63 * ↑t) ≤ ↑(dig p i) - 16384 ∧ ↑(dig p i) - 16384 ≤ 63 * ↑t  ⊢ 8192 < dig p i ∧ dig p i < 24576 -/ omega
theorem Within.succ (h : Within t p) : Within (t + 1) p := fun i => (h i).trans (by omega)

theorem gap_eq (hy : Pos y) (hp : Pos p) (i) : gap (rel y p) i = ((vec y - vec p) i).natAbs := by
  have := hp i; simp [gap, dig_rel, hy, hp, vec, tl_dist]; /-> this : 8192 < dig p i ∧ dig p i < 24576  ⊢ max (dig y i + 32768 - dig p i) 32768 - min (dig y i + 32768 - dig p i) 32768 = (↑(dig y i) - ↑(dig p i)).natAbs -/ omega

theorem inside_reach (hy : Pos y) (hp : Pos p) : er_inside (rel y p) ≠ 0 ↔ vec y - vec p ∈ reach := by
  simp only [inside_iff, mem_reach, gap_eq hy hp, sub_ne_zero, vec_inj.ne_iff, abs_le]
  --> ⊢ (rel y p ≠ 140739635871744 ∧ ∀ (i : Fin 3), ((vec y - vec p) i).natAbs < 64) ↔ y ≠ p ∧ ∀ (i : Fin 3), -63 ≤ (vec y - vec p) i ∧ (vec y - vec p) i ≤ 63
  exact and_congr (by unfold rel; omega) (forall_congr' fun _ => by omega)

theorem Within.reach (h : Within t p) (l : t ≤ 127) {z : Vec} (hz : ∀ i, |z i - vec p i| ≤ 63) : ∃ y, Within (t + 1) y ∧ vec y = z := by
  have a (i) : |z i| ≤ 63 * (t + 1 : ℕ) := abs_le.2 (by omo (abs_le.1 (h i)) (abs_le.1 (hz i)))
  have e : vec _ = z := funext fun i => (congrArg (fun x : ℕ => (x - 16384 : ℤ)) (dig_eq (v := fun i => (16384 + z i).toNat)
    (fun i => by omo l (abs_le.1 (a i))) rfl i)).trans (by omo l (abs_le.1 (a i)))
  --> e : vec ((16384 + z 0).toNat + 65536 * (16384 + z 1).toNat + 4294967296 * (16384 + z 2).toNat) = z
  exact ⟨_, by rwa [Within, e], e⟩

theorem Within.inside (h : Within t p) (l : t ≤ 127) (k : er_inside (rel y p) ≠ 0) : Within (t + 1) y := by
  obtain ⟨z, a, e⟩ := h.reach l (z := fun i => vec p i + dig (rel y p) i - 32768) fun i => by
    --> i : Fin 3  ⊢ |vec p i + ↑(dig (rel y p) i) - 32768 - vec p i| ≤ 63
    have := (inside_iff.1 k).2 i; simp only [gap, tl_dist, abs_le] at this ⊢; /-> this : max (dig (rel y p) i) 32768 - min (dig (rel y p) i) 32768 < 64  ⊢ -63 ≤ vec p i + ↑(dig (rel y p) i) - 32768 - vec p i ∧ vec p i + ↑(dig (rel y p) i) - 32768 - vec p i ≤ 63 -/ omega
  --> z : ℕ;  a : Within (t + 1) z;  e : vec z = fun i => vec p i + ↑(dig (rel y p) i) - 32768
  simp only [funext_iff, forall3, vec] at e
  --> e : ↑(dig z 0) - 16384 = ↑(dig p 0) - 16384 + ↑(dig (rel y p) 0) - 32768 ∧ ↑(dig z 1) - 16384 = ↑(dig p 1) - 16384 + ↑(dig (rel y p) 1) - 32768 ∧ ↑(dig z 2) - 16384 = ↑(dig p 2) - 16384 + ↑(dig (rel y p) 2) - 32768
  rwa [show y = z by omo e (dig_sum z) (dig_sum p) ((dig_sum _).trans (rel.eq_1 y p)) (h.pos (by omega)).le]

@[ext] structure Move where
  (o i : ℕ) (r : Count) (y : ℕ)

def stop : Move := ⟨0, 0, 0, 0⟩

/-- After vertex `t`, at the site `y`. `pos` lists the earlier sites, newest first. -/
structure St where
  (s t st f c w i yp : ℕ) (l : Count) (pos : ℕ → ℕ) (y : ℕ) (F : Frag)

def init (s k : ℕ) : St := ⟨s, 0, 16777216 + k, 0, 0, 0, 0, 0, 0, fun _ => 70369817935872, 70369817935872, 0, k, {0}, [], [], 0⟩

namespace St
variable (σ : St) (μ : Move)

def k : ℕ := B σ.st 0
def u : ℕ := B σ.st 1
def v : ℕ := B σ.st 2
def x : ℕ := B σ.st 3
def site (a : ℕ) : ℕ := if a = 0 then σ.y else σ.pos (a - 1)
def V (a : ℕ) : Vtx := (σ.t - a, vec (σ.site a))
def m : ℕ := er_fresh σ.f μ.o μ.i
def took : Count := fun g => er_took (σ.l g) (μ.r g) (B μ.o g) (B (σ.m μ) g)
def kept (b m r : Count) : Count := fun g => er_grow (tl_split (b g - m g) (r g) (σ.l g) 0) (B σ.f g - m g)
def word : ℕ := let x g := if B μ.o g = 0 then 0 else σ.took μ g; er_join (er_join (x 0) (x 1)) (er_join (x 2) (x 3))
def ear : ℕ := er_ear σ.f μ.o (σ.m μ)
def early : ℕ := if σ.ear μ = 0 then 0 else μ.y
def opens : Count := fun g => er_grow (σ.l g) (B σ.f g)
def keep : ℕ := if legs μ.o = 0 then μ.i else σ.x
def pre : Frag := if legs μ.o = 0 then σ.F.reset ((range μ.i).image σ.V) else σ.F

@[simps] def step : St := ⟨σ.s, σ.t + 1, er_next σ.st σ.f μ.o μ.i, er_key (er_tag σ.c) μ.o, er_classOf (σ.s - 20) (er_tag σ.c) μ.o, σ.word μ, μ.i, σ.early μ,
  fun g => er_left (σ.l g) (μ.r g) (B μ.o g) (B (σ.m μ) g) (B σ.f g), σ.site, μ.y, (σ.pre μ).add (vec μ.y) (flat (·, σ.V ·) (σ.took μ)) (emit μ.o)⟩

theorem bytes : σ.st % 256 = σ.k ∧ σ.st / 256 % 256 = σ.u ∧ σ.st / 65536 % 256 = σ.v ∧ σ.st / 16777216 % 256 = σ.x ∧
    (σ.st % 16777216 = 0 ↔ σ.k + σ.u + σ.v = 0) := by simp [k, u, v, x, B]; /-> ⊢ σ.st % 16777216 = 0 ↔ (σ.st % 256 = 0 ∧ σ.st / 256 % 256 = 0) ∧ σ.st / 65536 % 256 = 0 -/ omega

theorem site_step : (σ.step μ).site 0 = μ.y ∧ (σ.step μ).V 0 = (σ.t + 1, vec μ.y) ∧
    ∀ a, (σ.step μ).site (a + 1) = σ.site a ∧ (σ.step μ).V (a + 1) = σ.V a := by simp [V, site]

theorem opens_step (F : ℕ → α) (g) : items F ((σ.step μ).opens g) =
    .replicate (emit μ.o (mate g)) (F 0) ++ items (fun a => F (a + 1)) (σ.kept (B μ.o) (B (σ.m μ)) μ.r g) := by
  simp [opens, kept, items_grow, key_spec, left_eq]

theorem opens_eq (F : ℕ → α) (b r : Count) {m : Count} {g} (h : m g ≤ B σ.f g) :
    (items F (σ.opens g) : Multiset α) = items F (er_took (σ.l g) (r g) (b g) (m g)) + items F (σ.kept b m r g) := by
  simp only [opens, took_eq, kept, items_grow, ← Multiset.coe_add, Multiset.coe_replicate]
  --> ⊢ Multiset.replicate (B σ.f g) (F 0) + ↑(items F (σ.l g)) = Multiset.replicate (m g) (F 0) + ↑(items F (tl_split (b g - m g) (r g) (σ.l g) 1)) + (Multiset.replicate (B σ.f g - m g) (F 0) + ↑(items F (tl_split (b g - m g) (r g) (σ.l g) 0)))
  rw [add_add_add_comm, split_add, ← Multiset.replicate_add, Nat.add_sub_of_le h]

structure Legal₀ : Prop where
  dec : Dec σ.k σ.u σ.v μ.o
  idx : if σ.u + σ.v = 0 then μ.i < σ.x else legs μ.o ≠ 0 ∧ μ.i < er_num σ.f μ.o ∧ (legs σ.f = 0 ∨ legs (er_sub σ.f μ.o μ.i) ≠ 0)

structure Legal : Prop extends σ.Legal₀ μ where
  sub : ∀ g, μ.r g < (tl_pop (σ.l g)).choose (B μ.o g - B (σ.m μ) g)
  site : if σ.u + σ.v = 0 then μ.y = σ.site μ.i else ∀ a < σ.x, μ.y ≠ σ.site a
  near : ∀ g, ∀ a ∈ items id (σ.took μ g), er_inside (rel μ.y (σ.site a)) ≠ 0

structure Inv (k : ℕ) : Prop where
  inst : σ.s - 20 < hy_ns ∧ k ≤ er_K σ.s ∧ er_K σ.s ≤ 127
  num : σ.F.G.length + (σ.k + 2 * (σ.u + σ.v)) = k ∧ σ.t + σ.k + σ.u + σ.v ≤ k ∧ (0 < σ.x ∧ σ.x ≤ σ.t ∨ σ.t + σ.u + σ.v = 0 ∧ σ.x = 1 ∧ 0 < σ.k ∧ σ.k = k)
  old : ∀ g, B σ.f g + tl_pop (σ.l g) = two σ.u σ.v g ∧ tl_ones (σ.l g) = 0
  cls : Cls (σ.s - 20) σ.f σ.c
  free : B4 σ.st < 8 ∧ (B4 σ.f = 0 ∨ B4 σ.f = min (B4 σ.st) 4 + 1 ∧ tl_pop σ.w = 1 ∧ 3 ≤ legs σ.f)
  age : ∀ g, ∀ a ∈ items id (σ.opens g), a < σ.x
  within : ∀ a, Within σ.t (σ.site a) ∧ (σ.t ≤ a → σ.site a = 70369817935872)
  ok : σ.F.Ok
  link : σ.F.t = σ.t ∧ σ.F.k = σ.k ∧ σ.F.X = (range σ.x).image σ.V ∧ σ.F.O = flat (·, σ.V ·) σ.opens
  near : Near σ.y σ.w σ.pos
  last : ∀ a ∈ items id σ.w, a + 1 < σ.x
  restart : σ.w = 0 → σ.pos σ.i = σ.y
  yp : σ.yp = 0 ∨ σ.yp = σ.y ∧ 1 < tl_pop σ.w

variable {σ μ}

theorem word_eq (h : ∀ g, B (σ.m μ) g ≤ B μ.o g) (F : ℕ → α) : (items F (σ.word μ)).Perm (flat (fun _ => F) (σ.took μ)) := by
  have e (g) : (if B μ.o g = 0 then 0 else σ.took μ g) = σ.took μ g :=
    ite_eq_right_iff.2 fun e => by simp [took, er_took, er_grow, e, Nat.le_zero.1 (e ▸ h g)]
  simp only [← Multiset.coe_eq_coe, word, e, items_join, coe_flat, Fin.sum_univ_four, add_assoc]

theorem forall_word (h : ∀ g, B (σ.m μ) g ≤ B μ.o g) {P : ℕ → Prop} : (∀ a ∈ items id (σ.word μ), P a) ↔ ∀ g, ∀ a ∈ items id (σ.took μ g), P a := by
  simp only [(word_eq h id).mem_iff, forall_flat, id]

theorem _root_.Hub.Ear.B_zero : B 0 = 0 ∧ legs 0 = 0 := by decide

theorem m_le (h : legs μ.o = 0 ∨ μ.i < er_num σ.f μ.o) : (∀ g, B (σ.m μ) g ≤ B σ.f g) ∧ ∀ g, B (σ.m μ) g ≤ B μ.o g := by
  unfold St.m er_fresh; split
  --> h✝ : μ.o % 256 + μ.o / 256 % 256 + μ.o / 65536 % 256 + μ.o / 16777216 % 256 = 0
  --> ⊢ (∀ (g : Fin 4), B 0 g ≤ B σ.f g) ∧ ∀ (g : Fin 4), B 0 g ≤ B μ.o g
  exacts [by simp [B_zero], by simpa [mem_box, cap, forall_and] using (sub_spec (h.resolve_left ‹_›)).1]

theorem pop_word (h : ∀ g, B (σ.m μ) g ≤ B μ.o g) (k : ∀ g, μ.r g < (tl_pop (σ.l g)).choose (B μ.o g - B (σ.m μ) g)) :
    (∀ g, tl_pop (σ.took μ g) = B μ.o g) ∧ tl_pop (σ.word μ) = legs μ.o := by
  rw [← length_items (g := id) (w := σ.word μ), (word_eq h _).length_eq]
  --> ⊢ (∀ (g : Fin 4), tl_pop (σ.took μ g) = B μ.o g) ∧ (flat (fun x => id) (σ.took μ)).length = legs μ.o
  simp [length_flat, took, took_eq, pop_grow, pop_split (k _), h, sum_B]

namespace Legal₀
variable (L : σ.Legal₀ μ)
include L

theorem root : legs μ.o = 0 ↔ σ.u + σ.v = 0 := by have := L.idx; have := L.dec.2; unfold legs at *; split_ifs at * <;> omega
theorem le : (∀ g, B (σ.m μ) g ≤ B σ.f g) ∧ ∀ g, B (σ.m μ) g ≤ B μ.o g := m_le (by have := L.idx; /-> this : if σ.u + σ.v = 0 then μ.i < σ.x else legs μ.o ≠ 0 ∧ μ.i < er_num σ.f μ.o ∧ (legs σ.f = 0 ∨ legs (er_sub σ.f μ.o μ.i) ≠ 0)  ⊢ legs μ.o = 0 ∨ μ.i < er_num σ.f μ.o -/ split_ifs at this <;> simp [L.root, *])
theorem ne : μ.o ≠ 0 := fun e => by simpa [e, B4, B5] using L.dec.2.1

end Legal₀

theorem Legal.pop (L : σ.Legal μ) : (∀ g, tl_pop (σ.took μ g) = B μ.o g) ∧ tl_pop (σ.word μ) = legs μ.o := pop_word L.le.2 L.sub

namespace Inv
variable {n : ℕ} (I : σ.Inv n)
include I

theorem t_le : σ.t ≤ 127 := by omo I.inst I.num
theorem pos (a) : Pos (σ.site a) := (I.within a).1.pos (Nat.le_succ_of_le I.t_le)
theorem fits : Fits σ.u σ.v σ.f := fits_iff.2 fun g => Nat.le.intro (I.old g).1
theorem card : σ.F.O.card = 2 * (σ.u + σ.v) := by simp [I.link, length_flat, opens, pop_grow, I.old, Fin.sum_univ_four, two_val]; /-> ⊢ σ.u + σ.u + σ.v + σ.v = 2 * (σ.u + σ.v) -/ ring
theorem closed (h : σ.u + σ.v = 0) : σ.F.O = 0 := Multiset.card_eq_zero.1 (by rw [I.card, h])

theorem inj (ha : a < σ.x) (hb : b < σ.x) (e : σ.site a = σ.site b) : a = b := by
  have := I.ok.inj
  --> this : ∀ v ∈ σ.F.X, ∀ w ∈ σ.F.X, v.1 = w.1 ∨ v.2 = w.2 → v = w
  simp only [I.link, forall_mem_image, mem_range] at this
  --> this : ∀ ⦃x : ℕ⦄, x < σ.x → ∀ ⦃x_1 : ℕ⦄, x_1 < σ.x → (σ.V x).1 = (σ.V x_1).1 ∨ (σ.V x).2 = (σ.V x_1).2 → σ.V x = σ.V x_1
  have : σ.t - a = σ.t - b := congrArg (·.1) (this ha hb (.inr (congrArg vec e)))
  omo this ha hb I.num

theorem ones (h : ∀ g, B (σ.m μ) g ≤ B μ.o g) : tl_ones (σ.word μ) = legs (σ.m μ) := by
  have e (g b r) : tl_ones (tl_split b r (σ.l g) 1) = 0 := by
    have := congrArg (Multiset.count 0) (split_add id b r (σ.l g)); simp [count_zero, I.old] at this; /-> this : tl_ones (tl_split b r (σ.l g) 1) = 0 ∧ tl_ones (tl_split b r (σ.l g) 0) = 0 -/ exact this.1
  rw [← count_zero, (word_eq h id).count_eq]
  --> ⊢ List.count 0 (flat (fun x => id) (σ.took μ)) = legs (σ.m μ)
  simp [flat, took, took_eq, items_grow, count_zero, e, legs, add_assoc]

theorem took_lt (h : ∀ g, B (σ.m μ) g ≤ B σ.f g) (g a) (ha : a ∈ items id (σ.took μ g)) : a < σ.x :=
  I.age g a (Multiset.mem_coe.1 (σ.opens_eq id (B μ.o) μ.r (h g) ▸ Multiset.mem_add.2 (.inl ha)))

theorem _root_.Hub.Ear.St.Legal₀.keep_le (L : σ.Legal₀ μ) : σ.keep μ ≤ σ.x ∧ σ.keep μ ≤ σ.t := by have := L.idx; have := I.num; simp only [keep, L.root]; /-> this✝ : if σ.u + σ.v = 0 then μ.i < σ.x else legs μ.o ≠ 0 ∧ μ.i < er_num σ.f μ.o ∧ (legs σ.f = 0 ∨ legs (er_sub σ.f μ.o μ.i) ≠ 0);  this : List.length σ.F.G + (σ.k + 2 * (σ.u + σ.v)) = n ∧ σ.t + σ.k + σ.u + σ.v ≤ n ∧ (0 < σ.x ∧ σ.x ≤ σ.t ∨ σ.t + σ.u + σ.v = 0 ∧ σ.x = 1 ∧ 0 < σ.k ∧ σ.k = n)  ⊢ (if σ.u + σ.v = 0 then μ.i else σ.x) ≤ σ.x ∧ (if σ.u + σ.v = 0 then μ.i else σ.x) ≤ σ.t -/ split_ifs at * <;> omega

theorem _root_.Hub.Ear.St.Legal₀.next (L : σ.Legal₀ μ) : (σ.step μ).k = σ.k + legs μ.o - 2 * (B4 μ.o + B5 μ.o) ∧ (σ.step μ).u = σ.u + B4 μ.o - (B μ.o 0 + B μ.o 1) ∧
    (σ.step μ).v = σ.v + B5 μ.o - (B μ.o 2 + B μ.o 3) ∧ (σ.step μ).x = σ.keep μ + 1 ∧ B4 (σ.step μ).st = min (legs σ.f) 7 := by
  have e := er_next.eq_1 σ.st σ.f μ.o μ.i
  simp only [σ.bytes, Ear.bytes μ.o, ← keep.eq_1, er_pack] at e
  --> e : er_next σ.st σ.f μ.o μ.i = σ.k + legs μ.o - 2 * (B4 μ.o + B5 μ.o) + 256 * (σ.u + B4 μ.o - (B μ.o 0 + B μ.o 1)) + 65536 * (σ.v + B5 μ.o - (B μ.o 2 + B μ.o 3)) + 16777216 * (σ.keep μ + 1) + 4294967296 * min (σ.f % 256 + σ.f / 256 % 256 + σ.f / 65536 % 256 + σ.f / 16777216 % 256) 7 + 1099511627776 * 0
  have := @bytes_pack _ _ _ _ _ _ _ e
  simp only [St.k.eq_1 (σ.step μ), u.eq_1 (σ.step μ), v.eq_1 (σ.step μ), x.eq_1 (σ.step μ), step_st]
  --> ⊢ B (er_next σ.st σ.f μ.o μ.i) 0 = … ∧ B (er_next σ.st σ.f μ.o μ.i) 1 = σ.u + B4 μ.o - (B μ.o 0 + B μ.o 1) ∧ B (er_next σ.st σ.f μ.o μ.i) 2 = σ.v + B5 μ.o - (B μ.o 2 + B μ.o 3) ∧ B (er_next σ.st σ.f μ.o μ.i) 3 = σ.keep μ + 1 ∧ B4 (er_next σ.st σ.f μ.o μ.i) = min (legs σ.f) 7
  obtain ⟨a, b, -⟩ := this (by and_intros <;> omo I.inst.2 I.num.2.1 (L.keep_le I) L.dec.2.2.1 L.dec.2.2.2.2 (legs.eq_1 μ.o))
  --> a : B (er_next σ.st σ.f μ.o μ.i) = ![σ.k + legs μ.o - 2 * (B4 μ.o + B5 μ.o), σ.u + B4 μ.o - (B μ.o 0 + B μ.o 1), σ.v + B5 μ.o - (B μ.o 2 + B μ.o 3), σ.keep μ + 1]
  --> b : B4 (er_next σ.st σ.f μ.o μ.i) = min (σ.f % 256 + σ.f / 256 % 256 + σ.f / 65536 % 256 + σ.f / 16777216 % 256) 7
  simp [a, b, Ear.bytes σ.f]


variable (L : σ.Legal μ)
include L

theorem ages (g) : (∀ a ∈ items id (σ.took μ g), a < σ.keep μ) ∧ ∀ a ∈ items id (σ.kept (B μ.o) (B (σ.m μ)) μ.r g), a < σ.keep μ := by
  refine List.forall_mem_append.1 fun a h => ?_
  --> a : ℕ;  h : a ∈ items id (σ.took μ g) ++ items id (σ.kept (B μ.o) (B (σ.m μ)) μ.r g)
  rw [← Multiset.mem_coe, ← Multiset.coe_add, took, ← σ.opens_eq _ _ _ (L.le.1 g)] at h
  --> h : a ∈ ↑(items id (σ.opens g))
  rw [keep, if_neg fun e => ?_]
  --> ⊢ a < σ.x
  · exact I.age g a h
  --> e : legs μ.o = 0  ⊢ False
  exact (forall_flat (F := (·, σ.V ·)) (P := fun _ => False)).1 (Multiset.eq_zero_iff_forall_notMem.1 (I.link.2.2.2 ▸ I.closed (L.root.1 e))) g a h

theorem word_lt : ∀ a ∈ items id (σ.word μ), a < σ.keep μ := (forall_word L.le.2).2 fun g => (I.ages L g).1

theorem hard (h : a < σ.keep μ) : μ.y ≠ σ.site a := by
  have i := L.idx; have s := L.site
  --> i : if σ.u + σ.v = 0 then μ.i < σ.x else legs μ.o ≠ 0 ∧ μ.i < er_num σ.f μ.o ∧ (legs σ.f = 0 ∨ legs (er_sub σ.f μ.o μ.i) ≠ 0)
  --> s : if σ.u + σ.v = 0 then μ.y = σ.site μ.i else ∀ a < σ.x, μ.y ≠ σ.site a
  simp only [keep, L.root] at h
  --> h : a < if σ.u + σ.v = 0 then μ.i else σ.x
  split_ifs at i s h
  --> h✝ : σ.u + σ.v = 0;  i : μ.i < σ.x;  s : μ.y = σ.site μ.i;  h : a < μ.i
  exacts [s ▸ mt (I.inj i (h.trans i)) h.ne', s a h]

theorem new : Within (σ.t + 1) μ.y := by
  by_cases h : legs μ.o = 0
  --> h : legs μ.o = 0
  · exact (if_pos (L.root.1 h)).mp L.site ▸ (I.within _).1.succ
  --> h : ¬legs μ.o = 0
  · exact (I.within _).1.inside I.t_le ((forall_word L.le.2).2 L.near _ (mem_items.2 ⟨0, by omo h L.pop.2, rfl⟩))

theorem near' : Near μ.y (σ.word μ) σ.site := ⟨(I.new L).pos (by omo I.t_le), fun a h => ⟨I.pos a, (forall_word L.le.2).2 L.near a h⟩,
  fun a h b k => I.inj ((I.word_lt L a h).trans_le (L.keep_le I).1) ((I.word_lt L b k).trans_le (L.keep_le I).1)⟩

theorem pre : (σ.pre μ).Ok ∧ flat (·, σ.V ·) (σ.took μ) ≤ (σ.pre μ).O ∧ (σ.pre μ).t = σ.t ∧ (σ.pre μ).k = σ.k ∧ (σ.pre μ).X = (range (σ.keep μ)).image σ.V ∧
    (σ.pre μ).O = flat (·, σ.V ·) (σ.took μ) + flat (·, σ.V ·) (σ.kept (B μ.o) (B (σ.m μ)) μ.r) := by
  have l := (L.keep_le I).1
  --> l : σ.keep μ ≤ σ.x
  constructor <;> unfold St.pre keep at * <;> split_ifs at * with h
  --> h : legs μ.o = 0;  l : μ.i ≤ σ.x  ⊢ (σ.F.reset (image σ.V (range μ.i))).Ok
  · exact I.ok.reset (I.closed (L.root.1 h)) (by simp only [I.link]; /-> ⊢ image σ.V (range μ.i) ⊆ image σ.V (range σ.x) -/ gcongr)
  --> h : ¬legs μ.o = 0;  l : σ.x ≤ σ.x  ⊢ σ.F.Ok
  · exact I.ok
  --> h : legs μ.o = 0;  l : μ.i ≤ σ.x
  --> ⊢ … ≤ (σ.F.reset (image σ.V (range μ.i))).O ∧ (σ.F.reset (image σ.V (range μ.i))).t = σ.t ∧ (σ.F.reset (image σ.V (range μ.i))).k = σ.k ∧ (σ.F.reset (image σ.V (range μ.i))).X = image σ.V (range μ.i) ∧ (σ.F.reset (image σ.V (range μ.i))).O = …
  all_goals simp only [Frag.reset, I.link, coe_flat, σ.opens_eq _ (B μ.o) μ.r (L.le.1 _), sum_add_distrib, took, le_self_add, and_self]

theorem graph : (σ.step μ).F.G = placed (flat (fun g a => edge g (σ.t + 1, vec μ.y) (σ.V a)) (σ.took μ)) ++ σ.F.G := by
  rw [show σ.F.G = (σ.pre μ).G by unfold St.pre; /-> ⊢ σ.F.G = (if legs μ.o = 0 then σ.F.reset (image σ.V (range μ.i)) else σ.F).G -/ split <;> rfl]
  --> ⊢ (σ.step μ).F.G = placed (flat (fun g a => edge g (σ.t + 1, vec μ.y) (σ.V a)) (σ.took μ)) ++ (σ.pre μ).G
  simp [Frag.G, Frag.add, placed, map_flat, I.pre L]

theorem step : (σ.step μ).Inv n where
  inst := I.inst
  num := by
    --> ⊢ List.length (σ.step μ).F.G + ((σ.step μ).k + 2 * ((σ.step μ).u + (σ.step μ).v)) = n ∧ (σ.step μ).t + (σ.step μ).k + (σ.step μ).u + (σ.step μ).v ≤ n ∧ (0 < (σ.step μ).x ∧ (σ.step μ).x ≤ (σ.step μ).t ∨ (σ.step μ).t + (σ.step μ).u + (σ.step μ).v = 0 ∧ (σ.step μ).x = 1 ∧ 0 < (σ.step μ).k ∧ (σ.step μ).k = n)
    simp only [I.graph L, L.next I, placed, List.length_append, List.length_map, length_flat, L.pop, sum_B, step_t]
    refine ⟨?_, ?_, .inl (by omo (L.keep_le I))⟩ <;> omo I.num.1 I.num.2.1 L.dec.2 (legs.eq_1 μ.o)
  old g := by
    --> ⊢ B (σ.step μ).f g + tl_pop ((σ.step μ).l g) = two (σ.step μ).u (σ.step μ).v g ∧ tl_ones ((σ.step μ).l g) = 0
    have := congrArg Multiset.card (split_add id (B μ.o g - B (σ.m μ) g) (μ.r g) (σ.l g))
    --> this : (↑(items id (tl_split (B μ.o g - B (σ.m μ) g) (μ.r g) (σ.l g) 1)) + ↑(items id (tl_split (B μ.o g - B (σ.m μ) g) (μ.r g) (σ.l g) 0))).card = (↑(items id (σ.l g))).card
    simp [pop_split (L.sub g)] at this
    --> this : B μ.o g - B (σ.m μ) g + tl_pop (tl_split (B μ.o g - B (σ.m μ) g) (μ.r g) (σ.l g) 0) = tl_pop (σ.l g)
    have e : two (σ.step μ).u (σ.step μ).v g + B μ.o g = two σ.u σ.v g + emit μ.o (mate g) := by
      fin_cases g <;> simp [L.next I, two_val, emit, mate] <;> omo L.dec.2
    simp [left_eq, pop_grow, key_spec]; /-> ⊢ emit μ.o (mate g) + (B σ.f g - B (σ.m μ) g + tl_pop (tl_split (B μ.o g - B (σ.m μ) g) (μ.r g) (σ.l g) 0)) = two (σ.step μ).u (σ.step μ).v g -/ omo e this (I.old g) (L.le.1 g) (L.le.2 g)
  cls := cls_key ..
  free := by simp only [L.next I, step_f, step_w, key_spec, L.pop, legs_key L.dec.2.2.1, er_tag, I.cls.width]; clear * -; /-> ⊢ min (legs σ.f) 7 < 8 ∧ ((if legs μ.o = 1 ∧ (B4 μ.o + B5 μ.o) / 2 = 1 then min (min (min (legs σ.f) 15) 4) 4 + 1 else 0) = 0 ∨ (if legs μ.o = 1 ∧ (B4 μ.o + B5 μ.o) / 2 = 1 then min (min (min (legs σ.f) 15) 4) 4 + 1 else 0) = min (min (legs σ.f) 7) 4 + 1 ∧ legs μ.o = 1 ∧ 3 ≤ 2 * (B4 μ.o + B5 μ.o) - legs μ.o) -/ split <;> omega
  age g := by rw [opens_step, items_id]; /-> ⊢ ∀ a ∈ List.replicate (emit μ.o (mate g)) (id 0) ++ List.map (fun a => id (a + 1)) (items id (σ.kept (B μ.o) (B (σ.m μ)) μ.r g)), a < (σ.step μ).x -/ simpa +contextual [or_imp, L.next I] using (I.ages L g).2
  within a := by cases a <;> simp [site_step, I.new L]; /-> ⊢ Within (σ.t + 1) (σ.site n✝) ∧ (σ.t ≤ n✝ → σ.site n✝ = 70369817935872) -/ exact (I.within _).imp_left (·.succ)
  ok := by
    --> ⊢ (σ.step μ).F.Ok
    have e : cnt (flat (·, σ.V ·) (σ.took μ)) + emit μ.o = two (B4 μ.o) (B5 μ.o) := by ext; /-> x✝ : Fin 4  ⊢ (cnt (flat (fun x1 x2 => (x1, σ.V x2)) (σ.took μ)) + emit μ.o) x✝ = two (B4 μ.o) (B5 μ.o) x✝ -/ simp [cnt_flat, L.pop, emit, fits_iff.1 L.dec.2.2.1 ‹_›]
    refine (I.pre L).1.add (I.pre L).2.1 ?_ (forall_flat.2 fun g a h => (inside_reach (I.near' L).1 (I.pos a)).1 (L.near g a h)) (e ▸ ⟨rfl, rfl⟩) ?_
    --> ⊢ vec μ.y ∉ (σ.pre μ).S
    · simpa [Frag.S, I.pre L, V, vec_inj.eq_iff] using fun a h => (I.hard L h).symm
    --> ⊢ cnt (flat (fun x1 x2 => (x1, σ.V x2)) (σ.took μ)) + emit μ.o ≠ 0
    · rw [e]; simp [two]; /-> ⊢ B4 μ.o = 0 → ¬B5 μ.o = 0 -/ omo L.dec.2.1
  link := by
    --> ⊢ (σ.step μ).F.t = (σ.step μ).t ∧ (σ.step μ).F.k = (σ.step μ).k ∧ (σ.step μ).F.X = image (σ.step μ).V (range (σ.step μ).x) ∧ (σ.step μ).F.O = ↑(flat (fun x1 x2 => (x1, (σ.step μ).V x2)) (σ.step μ).opens)
    simp only [step_F, Frag.add, I.pre L, L.next I, add_tsub_cancel_left]
    --> ⊢ σ.t + 1 = (σ.step μ).t ∧ σ.k - ∑ i, emit μ.o i = σ.k + legs μ.o - 2 * (B4 μ.o + B5 μ.o) ∧ insert (σ.t + 1, vec μ.y) (image σ.V (range (σ.keep μ))) = image (σ.step μ).V (range (σ.keep μ + 1)) ∧ ↑(flat (fun x1 x2 => (x1, σ.V x2)) (σ.kept (B μ.o) (B (σ.m μ)) μ.r)) + ∑ x, Multiset.replicate (emit μ.o x) (mate x, σ.t + 1, vec μ.y) = …
    refine ⟨rfl, by simp [Fin.sum_univ_four, emit, two, legs]; omo L.dec.2.2.1, by simp [range_add_one', map_eq_image, image_image, Function.comp_def, site_step, DFunLike.coe], ?_⟩
    --> ⊢ ↑(flat (fun x1 x2 => (x1, σ.V x2)) (σ.kept (B μ.o) (B (σ.m μ)) μ.r)) + ∑ x, Multiset.replicate (emit μ.o x) (mate x, σ.t + 1, vec μ.y) = ↑(flat (fun x1 x2 => (x1, (σ.step μ).V x2)) (σ.step μ).opens)
    simp only [coe_flat, opens_step, site_step, ← Multiset.coe_add, Multiset.coe_replicate, Fin.sum_univ_four, mate, Matrix.cons_val]; abel
  near := I.near' L
  last := by simpa [L.next I] using I.word_lt L
  restart h := ((if_pos (L.root.1 (L.pop.2 ▸ pop_eq_zero.2 h))).mp L.site).symm
  yp := by simp only [step_yp, step_y, step_w, early, ear, er_ear, Ear.bytes μ.o, L.pop]; clear * -; grind only

end Inv
end St

variable {k : ℕ}

theorem init_bytes (s) (h : k ≤ 127) : (init s k).k = k ∧ (init s k).u = 0 ∧ (init s k).v = 0 ∧ (init s k).x = 1 := by
  simp only [St.k, St.u, St.v, St.x, init, B, Matrix.cons_val]; /-> ⊢ (16777216 + k) % 256 = k ∧ (16777216 + k) / 256 % 256 = 0 ∧ (16777216 + k) / 65536 % 256 = 0 ∧ (16777216 + k) / 16777216 % 256 = 1 -/ omega

theorem init_inv {s} (hs : s - 20 < hy_ns) (h0 : 0 < k) (h : k ≤ er_K s) : (init s k).Inv k := by
  have w : Within 0 70369817935872 := by simp [Within, vec_origin]
  constructor <;> (try simp only [init_bytes s (h.trans (K_le s))])
  case free => refine ⟨?_, .inl (by simp [init, B4])⟩; simp only [init, B4]; /-> ⊢ (16777216 + k) / 4294967296 % 256 < 8 -/ omo (h.trans (K_le s))
  case ok => constructor <;> simp [init, Frag.G, placed, Frag.inn, Frag.out, Placed.edges, legCount, Neutral, funext_iff] <;> omega
  case near => exact ⟨w.pos (by simp), by simp [init], by simp [init]⟩
  --> ⊢ (init s k).s - 20 < hy_ns ∧ k ≤ er_K (init s k).s ∧ er_K (init s k).s ≤ 127
  all_goals simp [init, K_le, Frag.G, placed, B_zero, forall4, two, Cls, B4, St.opens, er_grow, St.site, St.V, vec_origin, flat, Prod.zero_eq_mk, *]

end
end Hub.Ear
end

section -- Hub.Ear.Sum
/-! `rootSum` as a weighted sum over the histories of a walk. -/

namespace Hub.Ear
noncomputable section
open Finset Numerics Hub.Graph Tail

variable {R : Type} [CommSemiring R] {n o y : ℕ} {K : Vec → Freq → ℂ} {J : Legs → ℂ} {C : ℕ → Finset Vec → Multiset (Edge Vec) → ℂ}

irreducible_def allNat : Finset ℕ := range 281474976710656

theorem mem_allNat : o ∈ allNat ↔ o < 281474976710656 := by rw [allNat_def, mem_range]
theorem Pos.mem (h : Pos y) : y ∈ allNat := mem_allNat.2 (by omo h.le)

def decs (k u v : ℕ) : Finset ℕ := {o ∈ allNat | Fits (B4 o) (B5 o) o ∧ Fits u v o ∧ 2 * (B4 o + B5 o) ≤ k + legs o}

theorem mem_decs {k u v} : o ∈ decs k u v ↔ o < 281474976710656 ∧ Fits (B4 o) (B5 o) o ∧ Fits u v o ∧ 2 * (B4 o + B5 o) ≤ k + legs o := by
  rw [decs, mem_filter, mem_allNat]

theorem fresh_eq {f i} : er_fresh f o i = if legs o = 0 then 0 else er_sub f o i := (rfl)

attribute [local irreducible] B B4 B5 er_sub er_inside rel vec er_fresh er_took er_invs er_num wval

theorem sum_decs {k u v} (h : k + u + v ≤ 127) (F : Count → Count → R) :
    ∑ b ∈ box (two u v · + 1), ∑ e ∈ counts k with Neutral (b + e), F b e = ∑ o ∈ decs k u v, F (B o) (emit o) := by
  rw [sum_sigma']
  --> ⊢ ∑ x ∈ (box fun x => two u v x + 1).sigma fun b => {e ∈ counts k | Neutral (b + e)}, F x.fst x.snd = ∑ o ∈ decs k u v, F (B o) (emit o)
  refine (sum_bij (fun o _ => ⟨B o, emit o⟩) ?_ ?_ ?_ fun _ _ => rfl).symm <;>
    simp only [mem_decs, ↓mem_filter, ↓mem_sigma, mem_box, mem_counts, forall4, Fin.sum_univ_four, Neutral, legs, emit, two, Sigma.forall,
      Pi.add_apply, Pi.sub_apply, Matrix.cons_val, Sigma.mk.injEq, heq_eq_eq, funext_iff, Fits]
  · intro o k; and_intros <;> omega
  · intro o a p b e
    --> o : ℕ
    --> a : o < 281474976710656 ∧ (B o 0 ≤ B4 o ∧ B o 1 ≤ B4 o ∧ B o 2 ≤ B5 o ∧ B o 3 ≤ B5 o) ∧ (B o 0 ≤ u ∧ B o 1 ≤ u ∧ B o 2 ≤ v ∧ B o 3 ≤ v) ∧ 2 * (B4 o + B5 o) ≤ k + (B o 0 + B o 1 + B o 2 + B o 3)
    --> p : ℕ
    --> b : p < 281474976710656 ∧ (B p 0 ≤ B4 p ∧ B p 1 ≤ B4 p ∧ B p 2 ≤ B5 p ∧ B p 3 ≤ B5 p) ∧ (B p 0 ≤ u ∧ B p 1 ≤ u ∧ B p 2 ≤ v ∧ B p 3 ≤ v) ∧ 2 * (B4 p + B5 p) ≤ k + (B p 0 + B p 1 + B p 2 + B p 3)
    --> e : (B o 0 = B p 0 ∧ B o 1 = B p 1 ∧ B o 2 = B p 2 ∧ B o 3 = B p 3) ∧ B4 o - B o 0 = B4 p - B p 0 ∧ B4 o - B o 1 = B4 p - B p 1 ∧ B5 o - B o 2 = B5 p - B p 2 ∧ B5 o - B o 3 = B5 p - B p 3
    --> ⊢ o = p
    rw [← pack_bytes a.1, ← pack_bytes b.1]
    --> ⊢ er_pack (B o 0) (B o 1) (B o 2) (B o 3) (B4 o) (B5 o) = er_pack (B p 0) (B p 1) (B p 2) (B p 3) (B4 p) (B5 p)
    simp only [e.1, show B4 o = B4 p ∧ B5 o = B5 p by omega]
  --> ⊢ ∀ (a b : Count), (a 0 < u + 1 ∧ a 1 < u + 1 ∧ a 2 < v + 1 ∧ a 3 < v + 1) ∧ b 0 + b 1 + b 2 + b 3 ≤ k ∧ a 0 + b 0 = a 1 + b 1 ∧ a 2 + b 2 = a 3 + b 3 → ∃ a_2, ∃ (_ : a_2 ∈ decs k u v), (B a_2 0 = a 0 ∧ B a_2 1 = a 1 ∧ B a_2 2 = a 2 ∧ B a_2 3 = a 3) ∧ B4 a_2 - B a_2 0 = b 0 ∧ B4 a_2 - B a_2 1 = b 1 ∧ B5 a_2 - B a_2 2 = b 2 ∧ B5 a_2 - B a_2 3 = b 3
  · intro b e k
    --> h : k✝ + u + v ≤ 127;  b e : Count
    --> k : (b 0 < u + 1 ∧ b 1 < u + 1 ∧ b 2 < v + 1 ∧ b 3 < v + 1) ∧ e 0 + e 1 + e 2 + e 3 ≤ k✝ ∧ b 0 + e 0 = b 1 + e 1 ∧ b 2 + e 2 = b 3 + e 3
    --> ⊢ ∃ a, ∃ (_ : a ∈ decs k✝ u v), (B a 0 = b 0 ∧ B a 1 = b 1 ∧ B a 2 = b 2 ∧ B a 3 = b 3) ∧ B4 a - B a 0 = e 0 ∧ B4 a - B a 1 = e 1 ∧ B5 a - B a 2 = e 2 ∧ B5 a - B a 3 = e 3
    have := bytes_pack (er_pack.eq_1 (b 0) (b 1) (b 2) (b 3) (b 0 + e 0) (b 2 + e 2)) (by omega)
    --> this : B (er_pack (b 0) (b 1) (b 2) (b 3) (b 0 + e 0) (b 2 + e 2)) = ![b 0, b 1, b 2, b 3] ∧ B4 (er_pack (b 0) (b 1) (b 2) (b 3) (b 0 + e 0) (b 2 + e 2)) = b 0 + e 0 ∧ B5 (er_pack (b 0) (b 1) (b 2) (b 3) (b 0 + e 0) (b 2 + e 2)) = b 2 + e 2 ∧ er_pack (b 0) (b 1) (b 2) (b 3) (b 0 + e 0) (b 2 + e 2) < 281474976710656
    refine ⟨_, mem_decs.2 ⟨this.2.2.2, ?_⟩, ?_⟩ <;> simp [this, Fits, legs] <;> omo k

theorem prod_grow (h k : ℕ → R) (w f) : (items (fun a => h a + k a) (er_grow w f)).prod = ∑ b ∈ range (f + tl_pop w + 1), ∑ m ∈ range (min f b + 1),
    ∑ r ∈ range ((tl_pop w).choose (b - m)), f.choose m * ((items h (er_took w r b m)).prod * (items k (er_grow (tl_split (b - m) r w 0) (f - m))).prod) := by
  rw [sum_comm' (t' := range (f + 1)) (s' := (Ico · (f + tl_pop w + 1))) (by simp; /-> ⊢ ∀ (x y : ℕ), x ≤ f + tl_pop w ∧ y ≤ f ∧ y ≤ x ↔ (y ≤ x ∧ x ≤ f + tl_pop w) ∧ y ≤ f -/ omega)]
  --> ⊢ … = ∑ y ∈ range (f + 1), ∑ x ∈ Ico y (f + tl_pop w + 1), ∑ r ∈ range ((tl_pop w).choose (x - y)), ↑(f.choose y) * ((items h (er_took w r x y)).prod * (items k (er_grow (tl_split (x - y) r w 0) (f - y))).prod)
  simp only [took_eq, items_grow, List.prod_append, List.prod_replicate, add_pow, sum_mul, sum_Ico_eq_sum_range, Nat.add_sub_cancel_left]
  --> ⊢ ∑ i ∈ range (f + 1), h 0 ^ i * k 0 ^ (f - i) * ↑(f.choose i) * (items (fun a => h a + k a) w).prod = ∑ x ∈ range (f + 1), ∑ x_1 ∈ range (f + tl_pop w + 1 - x), ∑ x_2 ∈ range ((tl_pop w).choose x_1), ↑(f.choose x) * (h 0 ^ x * (items h (tl_split x_1 x_2 w 1)).prod * (k 0 ^ (f - x) * (items k (tl_split x_1 x_2 w 0)).prod))
  refine sum_congr rfl fun m hm => ?_
  --> m : ℕ;  hm : m ∈ range (f + 1)
  --> ⊢ h 0 ^ m * k 0 ^ (f - m) * ↑(f.choose m) * (items (fun a => h a + k a) w).prod = ∑ x ∈ range (f + tl_pop w + 1 - m), ∑ x_1 ∈ range ((tl_pop w).choose x), ↑(f.choose m) * (h 0 ^ m * (items h (tl_split x x_1 w 1)).prod * (k 0 ^ (f - m) * (items k (tl_split x x_1 w 0)).prod))
  simp only [prod_split h k (show tl_pop w < f + tl_pop w + 1 - m by omo (mem_range.1 hm)), mul_sum]
  --> ⊢ ∑ x ∈ range (f + tl_pop w + 1 - m), ∑ i ∈ range ((tl_pop w).choose x), … * ((items h (tl_split x i w 1)).prod * (items k (tl_split x i w 0)).prod) = …
  congr! 2; /-> a✝¹ : x✝¹ ∈ range (f + tl_pop w + 1 - m);  a✝ : x✝ ∈ range ((tl_pop w).choose x✝¹)  ⊢ … * ((items h (tl_split x✝¹ x✝ w 1)).prod * (items k (tl_split x✝¹ x✝ w 0)).prod) = ↑(f.choose m) * (h 0 ^ m * (items h (tl_split x✝¹ x✝ w 1)).prod * (k 0 ^ (f - m) * (items k (tl_split x✝¹ x✝ w 0)).prod)) -/ ring

theorem invs_eq : (er_invs o : ℂ) = (symFactor (emit o) : ℂ)⁻¹ := by
  simp [er_invs, bytes o, tl_inv, symFactor, Fin.prod_univ_four, emit, two]; /-> ⊢ (↑(B4 o - B o 0).factorial)⁻¹ * (↑(B4 o - B o 1).factorial)⁻¹ * (↑(B5 o - B o 2).factorial)⁻¹ * (↑(B5 o - B o 3).factorial)⁻¹ = (↑(B5 o - B o 3).factorial)⁻¹ * ((↑(B5 o - B o 2).factorial)⁻¹ * ((↑(B4 o - B o 1).factorial)⁻¹ * (↑(B4 o - B o 0).factorial)⁻¹)) -/ ring

namespace St
variable (σ : St) (μ : Move) (Φ : (ℕ → ℕ → ℝ) → ℂ)

def subs (b m : Count) : Finset Count := box fun g => (tl_pop (σ.l g)).choose (b g - m g)

open Classical in
def moves : Finset Move := filter σ.Legal <| .map ⟨fun x => ⟨x.1, x.2.1, x.2.2.1, x.2.2.2⟩, Function.LeftInverse.injective (g := fun ⟨o, i, r, y⟩ => ⟨o, i, r, y⟩) fun _ => rfl⟩ <|
  (decs σ.k σ.u σ.v).sigma fun o => (range (if σ.u + σ.v = 0 then σ.x else er_num σ.f o)).sigma fun i => σ.subs (B o) (B (er_fresh σ.f o i)) ×ˢ allNat

def copies (m : Count) : ℕ := ∏ g, (B σ.f g).choose (m g)
def bias (e a : ℕ) : ℝ := Ear.bias e (vec σ.y - vec (σ.pos a))
def share (z : ℝ) : ℝ := er_share σ.t σ.st σ.f μ.o (σ.m μ) (z / (σ.step μ).bias (legs σ.f) 0)

def test (S : ℕ → ℕ → ℝ) : ℂ := let S e a := er_G e (er_mult a (σ.word μ)) * (σ.step μ).bias e a + S e (a + 1); σ.share μ (S (legs σ.f) 0) * Φ S

variable (K J C) in
def worth : ℂ := if σ.t = 0 then Φ (fun _ _ => 0) * rootSum C σ.k else wval K J C σ.F fun τ => Φ (spread (allNat.image vec) (vec <| σ.site ·) σ.t τ)

theorem share_eq (z) : σ.share μ z = if legs μ.o = 0 then if σ.t = 0 then (B4 μ.o + B5 μ.o : ℕ) / (σ.k : ℝ) else -1 else
    frac (legs σ.f) (2 * (σ.u + σ.v)) (legs μ.o) (legs (σ.m μ)) (z / (σ.step μ).bias (legs σ.f) 0) := by
  simp only [share, er_share, frac, σ.bytes, Ear.bytes μ.o, Ear.bytes σ.f, Ear.bytes (σ.m μ)]

variable {σ μ} (I : σ.Inv n)
include I

theorem mem_moves : μ ∈ σ.moves ↔ σ.Legal μ := by
  simp only [moves, mem_filter, and_iff_right_iff_imp, mem_map, mem_sigma, mem_product, decs, mem_range]
  --> ⊢ σ.Legal μ → ∃ a, ((a.fst ∈ allNat ∧ Fits (B4 a.fst) (B5 a.fst) a.fst ∧ Fits σ.u σ.v a.fst ∧ 2 * (B4 a.fst + B5 a.fst) ≤ σ.k + legs a.fst) ∧ (a.snd.fst < if σ.u + σ.v = 0 then σ.x else er_num σ.f a.fst) ∧ a.snd.snd.1 ∈ σ.subs (B a.fst) (B (er_fresh σ.f a.fst a.snd.fst)) ∧ a.snd.snd.2 ∈ allNat) ∧ { toFun := fun x => { o := x.fst, i := x.snd.fst, r := x.snd.snd.1, y := x.snd.snd.2 }, inj' := moves._proof_1 } a = μ
  refine fun L => ⟨⟨μ.o, μ.i, μ.r, μ.y⟩, ⟨⟨mem_allNat.2 L.dec.1, L.dec.2.2⟩, ?_, mem_box.2 L.sub, (I.near' L).1.mem⟩, rfl⟩
  --> L : σ.Legal μ
  --> ⊢ ⟨μ.o, ⟨μ.i, (μ.r, μ.y)⟩⟩.snd.fst < if σ.u + σ.v = 0 then σ.x else er_num σ.f ⟨μ.o, ⟨μ.i, (μ.r, μ.y)⟩⟩.fst
  have := L.idx
  --> this : if σ.u + σ.v = 0 then μ.i < σ.x else legs μ.o ≠ 0 ∧ μ.i < er_num σ.f μ.o ∧ (legs σ.f = 0 ∨ legs (er_sub σ.f μ.o μ.i) ≠ 0)
  split_ifs at * <;> simp [this]

theorem prod_opens (h k : Leg → R) : (σ.F.O.map (h + k)).prod = ∑ b ∈ box (two σ.u σ.v · + 1), ∑ m ∈ box fun g => min (B σ.f g) (b g) + 1, ∑ r ∈ σ.subs b m,
    σ.copies m • (((flat (·, σ.V ·) fun g => er_took (σ.l g) (r g) (b g) (m g)).map h).prod * (Multiset.map k (flat (·, σ.V ·) (σ.kept b m r))).prod) := by
  have e (F : _ → _ → R) (c) : (flat F c).prod = ∏ g, (items (F g) (c g)).prod := by simp [flat, Fin.prod_univ_four, mul_assoc]
  simp only [I.link, Multiset.map_coe, Multiset.prod_coe, map_flat, e, opens, Pi.add_apply, prod_grow, I.old, prod_univ_sum]
  simp [subs, box, copies, kept, prod_mul_distrib]

theorem worth_open (hC : Expansion K J C) (h : σ.u + σ.v ≠ 0) :
    σ.worth K J C Φ = ∑ μ ∈ σ.moves, σ.copies (B (σ.m μ)) * (er_invs μ.o * (σ.step μ).worth K J C (σ.test μ Φ)) := by
  obtain ⟨t0, xt⟩ : σ.t ≠ 0 ∧ σ.x ≤ σ.t := by omo I.num h
  let φ (y) (A : List Leg) (τ) : ℂ :=
    let S e a := er_G e (A.countP (·.2.1 + a = σ.t)) * Ear.bias e (y - vec (σ.site a)) + spread (allNat.image vec) (fun a => if a = 0 then y else vec (σ.site (a - 1))) (σ.t + 1) τ e (a + 1)
    frac (legs σ.f) (2 * (σ.u + σ.v)) A.length (A.countP (·.2.1 + 0 = σ.t)) (S (legs σ.f) 0 / Ear.bias (legs σ.f) (y - vec (σ.site 0))) * Φ S
  let Z (A : List Leg) (y m e) : ℂ := if y ∉ σ.F.S ∧ ∀ a ∈ A, y - a.2.2 ∈ reach then σ.copies m * ((symFactor e : ℂ)⁻¹ * wval K J C (σ.F.add y A e) (φ y A)) else 0
  trans ∑ y ∈ allNat.image vec, ∑ b ∈ box (two σ.u σ.v · + 1), ∑ m ∈ box fun g => min (B σ.f g) (b g) + 1, ∑ r ∈ σ.subs b m,
    ∑ e ∈ counts σ.k with Neutral (b + e), Z (flat (·, σ.V ·) fun g => er_took (σ.l g) (r g) (b g) (m g)) y m e
  --> ⊢ worth K J C σ Φ = ∑ y ∈ image vec allNat, ∑ b ∈ box fun x => two σ.u σ.v x + 1, ∑ m ∈ box fun g => min (B σ.f g) (b g) + 1, ∑ r ∈ σ.subs b m, ∑ e ∈ counts σ.k with Neutral (b + e), Z (flat (fun x1 x2 => (x1, σ.V x2)) fun g => er_took (σ.l g) (r g) (b g) (m g)) y m e
  · rw [worth, if_neg t0, wval_split (vec <| σ.site ·) (Y := allNat.image vec) (e := legs σ.f), sdiff_eq_filter, sum_filter]
    rotate_left
    --> ⊢ ∀ a ∈ σ.F.O, ∀ (y : Vec), y - a.2.2 ∈ reach → y ∈ image vec allNat
    · rw [I.link.2.2.2]
      --> ⊢ ∀ a ∈ ↑(flat (fun x1 x2 => (x1, σ.V x2)) σ.opens), ∀ (y : Vec), y - a.2.2 ∈ reach → y ∈ image vec allNat
      refine forall_flat.2 fun g a _ z h => ?_
      --> g : Fin 4;  a : ℕ;  x✝ : a ∈ items id (σ.opens g);  z : Vec;  h : z - (g, σ.V a).2.2 ∈ reach
      --> ⊢ z ∈ image vec allNat
      exact mem_image.2 (((I.within a).1.reach I.t_le (mem_reach.1 h).2).imp fun y h => ⟨(h.1.pos (by omo I.t_le)).mem, h.2⟩)
    --> ⊢ ∃ a ∈ σ.F.O, legs σ.f = 0 ∨ a.2.1 = σ.F.t
    · by_contra! e
      --> e : ∀ a ∈ σ.F.O, legs σ.f ≠ 0 ∧ a.2.1 ≠ σ.F.t  ⊢ False
      obtain ⟨a, ha⟩ := Multiset.card_pos_iff_exists_mem (s := σ.F.O).1 (by omo I.card h)
      --> a : Leg;  ha : a ∈ σ.F.O
      apply (e a ha).1
      --> ⊢ legs σ.f = 0
      simp [I.link, -Prod.forall, forall_flat, opens, items_grow] at e
      --> e : ∀ (g : Fin 4) (a : ℕ), ¬B σ.f g = 0 ∧ a = 0 ∨ a ∈ items id (σ.l g) → ¬legs σ.f = 0 ∧ ¬(σ.V a).1 = σ.t
      simp [legs, fun g => not_not.1 fun h => (e g 0 (.inl ⟨h, rfl⟩)).2 rfl]
    --> ⊢ (∑ a ∈ image vec allNat, if a ∉ σ.F.S then wval K J C σ.F fun τ => ↑(frac (legs σ.f) σ.F.O.card (Multiset.countP (fun x => x.2 = a) τ) (Multiset.countP (fun x => x.2 = a ∧ x.1.2.1 + 0 = σ.F.t) τ) (spread (image vec allNat) (fun x => vec (σ.site x)) σ.F.t τ (legs σ.f) 0 / Ear.bias (legs σ.f) (a - vec (σ.site 0)))) * Φ (spread (image vec allNat) (fun x => vec (σ.site x)) σ.t τ) else 0) = …
    refine sum_congr rfl fun y hY => ?_
    --> y : Vec;  hY : y ∈ image vec allNat
    --> ⊢ (if y ∉ σ.F.S then wval K J C σ.F fun τ => ↑(frac (legs σ.f) σ.F.O.card (Multiset.countP (fun x => x.2 = y) τ) (Multiset.countP (fun x => x.2 = y ∧ x.1.2.1 + 0 = σ.F.t) τ) (… / Ear.bias (legs σ.f) (y - vec (σ.site 0)))) * … else 0) = …
    split_ifs with hy
    --> hy : y ∈ σ.F.S
    --> ⊢ 0 = ∑ b ∈ box fun x => two σ.u σ.v x + 1, ∑ m ∈ box fun g => min (B σ.f g) (b g) + 1, ∑ r ∈ σ.subs b m, ∑ e ∈ counts σ.k with Neutral (b + e), Z (flat (fun x1 x2 => (x1, σ.V x2)) fun g => er_took (σ.l g) (r g) (b g) (m g)) y m e
    · simp [Z, hy]
    --> hy : y ∉ σ.F.S  ⊢ (wval K J C σ.F …) = …
    simp only [wval.eq_1 K J C σ.F, ends, stub_insert hy, prod_opens I, map_sum, map_nsmul]
    --> ⊢ ∑ x ∈ box fun x => two σ.u σ.v x + 1, ∑ x_1 ∈ box fun g => min (B σ.f g) (x g) + 1, ∑ x_2 ∈ σ.subs x x_1, σ.copies x_1 • (app (term K J C σ.F …)) ((List.map (strike y) (flat (fun x1 x2 => (x1, σ.V x2)) fun g => er_took (σ.l g) (x_2 g) (x g) (x_1 g))).prod * (Multiset.map (stub (insert y σ.F.S)) ↑(flat (fun x1 x2 => (x1, σ.V x2)) (σ.kept x x_1 x_2))).prod) = …
    congr! 3 with b _ m hm r hr
    --> b : Count;  a✝ : b ∈ box fun x => two σ.u σ.v x + 1;  m : Count
    --> hm : m ∈ box fun g => min (B σ.f g) (b g) + 1;  r : Count;  hr : r ∈ σ.subs b m
    --> ⊢ σ.copies m • … ((List.map (strike y) …).prod * (Multiset.map (stub (insert y σ.F.S)) ↑(flat (fun x1 x2 => (x1, σ.V x2)) (σ.kept b m r))).prod) = ∑ e ∈ counts σ.k with Neutral (b + e), Z (flat (fun x1 x2 => (x1, σ.V x2)) fun g => er_took (σ.l g) (r g) (b g) (m g)) y m e
    simp only [subs, mem_box, Nat.lt_succ_iff, le_min_iff] at hm hr
    --> hm : ∀ (g : Fin 4), m g ≤ B σ.f g ∧ m g ≤ b g
    --> hr : ∀ (g : Fin 4), r g < (tl_pop (σ.l g)).choose (b g - m g)
    rw [app_strike, wval_step hC I.ok hy (φ' := φ y (flat (·, σ.V ·) fun g => er_took (σ.l g) (r g) (b g) (m g))),
      show cnt _ = b by simp [cnt_flat, took_eq, pop_grow, pop_split (hr _), hm]]
    --> ⊢ (σ.copies m • if ∀ a ∈ flat (fun x1 x2 => (x1, σ.V x2)) …, y - a.2.2 ∈ reach then ∑ e ∈ counts σ.F.k with Neutral (b + e), (↑(symFactor e))⁻¹ * wval K J C (σ.F.add y … e) (φ y (flat (fun x1 x2 => (x1, σ.V x2)) fun g => er_took (σ.l g) (r g) (b g) (m g))) else 0) = ∑ e ∈ counts σ.k with Neutral (b + e), Z (flat (fun x1 x2 => (x1, σ.V x2)) fun g => er_took (σ.l g) (r g) (b g) (m g)) y m e
    · simp [Z, hy, mul_sum, I.link, -Prod.forall]
    --> ⊢ σ.F.O = ↑… + …
    · simp only [I.link, coe_flat, σ.opens_eq _ b r (hm _).1, sum_add_distrib]
    intro τ τ' a b
    --> a✝ : b✝ ∈ box fun x => two σ.u σ.v x + 1;  hm : ∀ (g : Fin 4), m g ≤ B σ.f g ∧ m g ≤ b✝ g
    --> hr : ∀ (g : Fin 4), r g < (tl_pop (σ.l g)).choose (b✝ g - m g);  τ τ' : Multiset End
    --> a : ∀ x ∈ τ, x.2 ≠ y;  b : ∀ x ∈ τ', x.1.2.1 = σ.F.t + 1  ⊢ (long)
    rw [I.link.1] at b ⊢
    --> b : ∀ x ∈ τ', x.1.2.1 = σ.t + 1  ⊢ (long)
    have this (A) := spread_add (A := A) (fun a => if a = 0 then y else vec (σ.site (a - 1))) hY a b
    --> this : ∀ (A : List Leg), spread (image vec allNat) (fun x => if x + 1 = 0 then y else vec (σ.site (x + 1 - 1))) σ.t (↑(List.map (fun x => (x, y)) A) + τ) = fun e a => er_G e (List.countP (fun x => decide (x.2.1 + a = σ.t)) A) * Ear.bias e (y - if a + 1 = 0 then y else vec (σ.site (a + 1 - 1))) + spread (image vec allNat) (fun a => if a = 0 then y else vec (σ.site (a - 1))) (σ.t + 1) (τ + τ') e (a + 1)
    --> ⊢ (long)
    simp only [Nat.succ_ne_zero, if_false, Nat.add_sub_cancel] at this
    --> this : ∀ (A : List Leg), spread (image vec allNat) (fun x => vec (σ.site x)) σ.t … = fun e a => … * Ear.bias e (y - vec (σ.site a)) + …
    --> ⊢ (long)
    simp [this, φ, I.card, Function.comp_def, Multiset.countP_eq_zero.2 a,
      Multiset.countP_eq_zero.2 fun x h (k : x.2 = y ∧ x.1.2.1 = σ.t) => a x h k.1]
  --> ⊢ ∑ y ∈ image vec allNat, ∑ b ∈ box fun x => two σ.u σ.v x + 1, ∑ m ∈ box fun g => min (B σ.f g) (b g) + 1, ∑ r ∈ σ.subs b m, ∑ e ∈ counts σ.k with Neutral (b + e), Z (flat (fun x1 x2 => (x1, σ.V x2)) fun g => er_took (σ.l g) (r g) (b g) (m g)) y m e = …
  simp only [sum_image vec_inj.injOn, sum_comm (s := allNat)]
  --> ⊢ ∑ x ∈ box fun x => two σ.u σ.v x + 1, ∑ x_1 ∈ box fun g => min (B σ.f g) (x g) + 1, ∑ x_2 ∈ σ.subs x x_1, ∑ y ∈ counts σ.k with Neutral (x + y), ∑ x_3 ∈ allNat, Z (flat (fun x1 x2 => (x1, σ.V x2)) fun g => er_took (σ.l g) (x_2 g) (x g) (x_1 g)) (vec x_3) x_1 y = …
  simp only [sum_comm (t := filter _ (counts _)), sum_decs (show σ.k + σ.u + σ.v ≤ 127 by omo I.inst I.num)]
  --> ⊢ ∑ o ∈ decs σ.k σ.u σ.v, ∑ x ∈ box fun g => min (B σ.f g) (B o g) + 1, ∑ x_1 ∈ σ.subs (B o) x, ∑ x_2 ∈ allNat, Z (flat (fun x1 x2 => (x1, σ.V x2)) fun g => er_took (σ.l g) (x_1 g) (B o g) (x g)) (vec x_2) x (emit o) = …
  simp only [moves, sum_filter, sum_map, sum_sigma, sum_product, if_neg h, DFunLike.coe]
  --> ⊢ … = ∑ x ∈ decs σ.k σ.u σ.v, ∑ x_1 ∈ range (er_num σ.f x), ∑ x_2 ∈ σ.subs (B x) (B (er_fresh σ.f x x_1)), ∑ x_3 ∈ allNat, if σ.Legal { o := x, i := x_1, r := x_2, y := x_3 } then ↑(σ.copies (B (σ.m { o := x, i := x_1, r := x_2, y := x_3 }))) * (↑(er_invs x) * worth K J C (σ.step { o := x, i := x_1, r := x_2, y := x_3 }) (σ.test { o := x, i := x_1, r := x_2, y := x_3 } Φ)) else 0
  refine sum_congr rfl fun o ho => (sum_sub _).symm.trans (sum_congr rfl fun i hi => ?_)
  --> o : ℕ;  ho : o ∈ decs σ.k σ.u σ.v;  i : ℕ;  hi : i ∈ range (er_num σ.f o)  ⊢ (long)
  rw [mem_range] at hi
  --> hi : i < er_num σ.f o  ⊢ (long)
  have e : B (er_sub σ.f o i) = B (er_fresh σ.f o i) := by
    have := (sub_spec hi).1
    --> this : B (er_sub σ.f o i) ∈ box (cap σ.f o)
    rw [fresh_eq]; split_ifs with e <;> simp [B_zero, funext_iff, forall4, mem_box, cap] at this ⊢
    --> e : legs o = 0
    --> this : (B (er_sub σ.f o i) 0 ≤ B σ.f 0 ∧ B (er_sub σ.f o i) 0 ≤ B o 0) ∧ (B (er_sub σ.f o i) 1 ≤ B σ.f 1 ∧ B (er_sub σ.f o i) 1 ≤ B o 1) ∧ (B (er_sub σ.f o i) 2 ≤ B σ.f 2 ∧ B (er_sub σ.f o i) 2 ≤ B o 2) ∧ B (er_sub σ.f o i) 3 ≤ B σ.f 3 ∧ B (er_sub σ.f o i) 3 ≤ B o 3
    --> ⊢ B (er_sub σ.f o i) 0 = 0 ∧ B (er_sub σ.f o i) 1 = 0 ∧ B (er_sub σ.f o i) 2 = 0 ∧ B (er_sub σ.f o i) 3 = 0
    omo this e (legs.eq_1 o)
  rw [e]
  refine sum_congr rfl fun r hr => sum_congr rfl fun y _ => ?_
  --> r : Count;  hr : r ∈ σ.subs (B o) (B (er_fresh σ.f o i));  y : ℕ;  x✝ : y ∈ allNat
  --> ⊢ Z (flat (fun x1 x2 => (x1, σ.V x2)) fun g => er_took (σ.l g) (r g) (B o g) (B (er_fresh σ.f o i) g)) (vec y) (B (er_fresh σ.f o i)) (emit o) = if σ.Legal { o := o, i := i, r := r, y := y } then ↑(σ.copies (B (σ.m { o := o, i := i, r := r, y := y }))) * (↑(er_invs o) * worth K J C (σ.step { o := o, i := i, r := r, y := y }) (σ.test { o := o, i := i, r := r, y := y } Φ)) else 0
  let μ : Move := ⟨o, i, r, y⟩
  classical
  have le := m_le (σ := σ) (μ := μ) (.inr hi)
  --> le : (∀ (g : Fin 4), B (σ.m μ) g ≤ B σ.f g) ∧ ∀ (g : Fin 4), B (σ.m μ) g ≤ B μ.o g
  have pop := pop_word le.2 (mem_box.1 hr)
  --> pop : (∀ (g : Fin 4), tl_pop (σ.took μ g) = B μ.o g) ∧ tl_pop (σ.word μ) = legs μ.o
  have c (a) : (flat (·, σ.V ·) (σ.took μ)).countP (·.2.1 + a = σ.t) = er_mult a (σ.word μ) := by
    have := (word_eq le.2 σ.V).countP_eq (·.1 + a = σ.t)
    --> this : List.countP (fun x => decide (x.1 + a = σ.t)) (items σ.V (σ.word μ)) = List.countP (fun x => decide (x.1 + a = σ.t)) (flat (fun x => σ.V) (σ.took μ))
    rw [← map_flat (F := (·, σ.V ·)) (·.2), items_id, List.countP_map, List.countP_map] at this
    --> this : List.countP ((fun x => decide (x.1 + a = σ.t)) ∘ σ.V) (items id (σ.word μ)) = List.countP ((fun x => decide (x.1 + a = σ.t)) ∘ fun x => x.2) (flat (fun x1 x2 => (x1, σ.V x2)) (σ.took μ))
    refine mult_eq ▸ this.symm.trans (List.countP_congr fun b hb => ?_)
    --> b : ℕ;  hb : b ∈ items id (σ.word μ)
    --> ⊢ ((fun x => decide (x.1 + a = σ.t)) ∘ σ.V) b = true ↔ (b == a) = true
    exact decide_eq_true_iff.trans (by simp [V]; /-> ⊢ σ.t - b + a = σ.t ↔ b = a -/ omo xt ((forall_word le.2).2 (I.took_lt le.1) b hb))
  have one : er_mult 0 (σ.word μ) = legs (σ.m μ) := by rw [mult_eq, count_zero, I.ones le.2]
  have near (a) : vec y - vec (σ.site a) ∈ reach ↔ er_inside (rel y (σ.site a)) ≠ 0 := by
    have k (h : Within (σ.t + 1) y) := inside_reach (h.pos (by omo I.t_le)) (I.pos a)
    --> k : Within (σ.t + 1) y → (er_inside (rel y (σ.site a)) ≠ 0 ↔ vec y - vec (σ.site a) ∈ reach)
    exact ⟨fun h => ((I.within a).1.reach I.t_le (mem_reach.1 h).2).elim fun z e => (k (vec_inj e.2 ▸ e.1)).2 h, fun h => (k ((I.within a).1.inside I.t_le h)).1 h⟩
  have s : (vec y ∉ σ.F.S ∧ ∀ a ∈ flat (·, σ.V ·) (σ.took μ), vec y - a.2.2 ∈ reach) ↔
      (∀ a < σ.x, y ≠ σ.site a) ∧ ∀ g, ∀ a ∈ items id (σ.took μ g), er_inside (rel y (σ.site a)) ≠ 0 := by
    rw [forall_flat]; /-> ⊢ (vec y ∉ σ.F.S ∧ ∀ (g : Fin 4), ∀ a ∈ items id (σ.took μ g), vec y - (g, σ.V a).2.2 ∈ reach) ↔ … -/ simp [Frag.S, I.link, V, near, vec_inj.eq_iff, eq_comm (a := y)]
  replace e : legs (er_sub σ.f μ.o μ.i) = legs (σ.m μ) := by simp only [legs, μ, e, m]
  change Z (flat _ (σ.took μ)) _ (B (σ.m μ)) _ = if σ.Legal μ then σ.copies (B (σ.m μ)) * (er_invs o * (σ.step μ).worth K J C (σ.test μ Φ)) else 0
  --> ⊢ Z (flat (fun x1 x2 => (x1, σ.V x2)) (σ.took μ)) (vec y) (B (σ.m μ)) (emit o) = if σ.Legal μ then ↑(σ.copies (B (σ.m μ))) * (↑(er_invs o) * worth K J C (σ.step μ) (σ.test μ Φ)) else 0
  simp only [Z, s, φ, c, length_flat, pop, sum_B]
  by_cases L : σ.Legal μ
  --> L : σ.Legal μ  ⊢ (long)
  · rw [if_pos L, if_pos ⟨(if_neg h).mp L.site, L.near⟩]
    simp [worth, test, share_eq, bias, site.eq_1 (σ.step μ), apply_ite vec, pre, one, invs_eq, show μ.o = o ∧ μ.y = y ∧ legs o ≠ 0 from ⟨rfl, rfl, mt L.root.1 h⟩]
  --> L : ¬σ.Legal μ  ⊢ (long)
  rw [if_neg L, ite_eq_right_iff]
  intro k
  --> k : (∀ a < σ.x, y ≠ σ.site a) ∧ ∀ (g : Fin 4), ∀ a ∈ items id (σ.took μ g), er_inside (rel y (σ.site a)) ≠ 0
  --> ⊢ (long)
  have : ¬(legs μ.o ≠ 0 ∧ (legs σ.f = 0 ∨ legs (σ.m μ) ≠ 0)) := fun a =>
    have ⟨b, c⟩ := mem_filter.1 (ho : μ.o ∈ _)
    L ⟨⟨⟨mem_allNat.1 b, by omo a.1 (show Fits (B4 μ.o) (B5 μ.o) μ.o from c.1) (legs.eq_1 μ.o), c⟩, (if_neg h).mpr ⟨a.1, hi, e ▸ a.2⟩⟩, mem_box.1 hr, (if_neg h).mpr k.1, k.2⟩
  have z (L z) : frac (legs σ.f) L (legs μ.o) (legs (σ.m μ)) z = 0 := by
    unfold frac; split_ifs with a
    --> a : legs σ.f = 0  ⊢ ↑(legs μ.o) / ↑L = 0
    exacts [by simp [show legs μ.o = 0 by omo this a], by simp [G_zero, show legs (σ.m μ) = 0 by omo this a pop.2 (I.ones le.2) (ones_le (σ.word μ))]]
  simp [one, z, wval_const 0]

theorem worth_closed (hJ : Antisym J) (hC : Expansion K J C) (h : σ.u + σ.v = 0) (hk : σ.k ≠ 0) :
    σ.worth K J C Φ = ∑ μ ∈ σ.moves, σ.copies (B (σ.m μ)) * (er_invs μ.o * (σ.step μ).worth K J C (σ.test μ Φ)) := by
  have O := I.closed h
  --> O : σ.F.O = 0
  have b1 : box (fun _ => 1) = {0} := by ext; /-> a✝ : Count  ⊢ (a✝ ∈ box fun x => 1) ↔ a✝ ∈ {0} -/ simp [mem_box, funext_iff]
  --> b1 : (box fun x => 1) = {0}
  trans ∑ b ∈ box (two σ.u σ.v · + 1), ∑ e ∈ counts σ.k with Neutral (b + e), ∑ i ∈ range σ.x, if e = 0 then 0 else
    (if σ.t = 0 then (e 0 + e 2 : ℕ) / (σ.k : ℝ) else -1 : ℝ) * Φ (fun _ _ => 0) * (σ.F.G.value K J * grow C σ.k (((range i).image σ.V).image (·.2)) 0 (vec (σ.site i)) e)
  --> ⊢ worth K J C σ Φ = ∑ b ∈ box fun x => two σ.u σ.v x + 1, ∑ e ∈ counts σ.k with Neutral (b + e), ∑ i ∈ range σ.x, if e = 0 then 0 else (↑(if σ.t = 0 then ↑(e 0 + e 2) / ↑σ.k else -1) * Φ fun x x_1 => 0) * (σ.F.G.value K J * grow C σ.k (image (fun x => x.2) (image σ.V (range i))) 0 (vec (σ.site i)) e)
  · rw [show (two σ.u σ.v · + 1) = fun _ => 1 by simp [funext_iff, forall4, two_val]; omo h, b1, sum_singleton, sum_comm, worth]
    --> ⊢ (if σ.t = 0 then (Φ fun x x_1 => 0) * rootSum C σ.k else wval K J C σ.F fun τ => Φ (spread (image vec allNat) (fun x => vec (σ.site x)) σ.t τ)) = ∑ y ∈ range σ.x, ∑ x ∈ counts σ.k with Neutral (0 + x), if x = 0 then 0 else (↑(if σ.t = 0 then ↑(x 0 + x 2) / ↑σ.k else -1) * Φ fun x x_1 => 0) * (σ.F.G.value K J * grow C σ.k (image (fun x => x.2) (image σ.V (range y))) 0 (vec (σ.site y)) x)
    split_ifs with t
    --> t : σ.t = 0
    --> ⊢ (Φ fun x x_1 => 0) * rootSum C σ.k = ∑ x ∈ range σ.x, ∑ x_1 ∈ counts σ.k with Neutral (0 + x_1), if x_1 = 0 then 0 else (↑(↑(x_1 0 + x_1 2) / ↑σ.k) * Φ fun x x_2 => 0) * (σ.F.G.value K J * grow C σ.k (image (fun x => x.2) (image σ.V (range x))) 0 (vec (σ.site x)) x_1)
    · obtain ⟨a, b⟩ : σ.x = 1 ∧ σ.F.G.length = 0 := by omo I.num t
      have : σ.F.G.value K J = 1 := by simp [List.length_eq_zero_iff.1 b, Placed.value, graphValue, graphSign, matchSign, verts, lists]
      simp only [a, sum_range_one, this, rootSum, sum_filter, mul_sum, (I.within 0).2 t.le, vec_origin, zero_add]
      --> ⊢ ∑ i ∈ counts σ.k, (Φ fun x x_1 => 0) * (↑(i 0 + i 2) / ↑σ.k * grow C σ.k ∅ 0 0 i) = ∑ x ∈ counts σ.k, if Neutral x then if x = 0 then 0 else (↑(↑(x 0 + x 2) / ↑σ.k) * Φ fun x x_1 => 0) * (1 * grow C σ.k (image (fun x => x.2) (image σ.V (range 0))) 0 0 x) else 0
      refine sum_congr rfl fun e _ => ?_
      --> e : Count;  x✝ : e ∈ counts σ.k
      --> ⊢ (Φ fun x x_1 => 0) * (↑(e 0 + e 2) / ↑σ.k * grow C σ.k ∅ 0 0 e) = if Neutral e then if e = 0 then 0 else (↑(↑(e 0 + e 2) / ↑σ.k) * Φ fun x x_1 => 0) * (1 * grow C σ.k … 0 0 e) else 0
      split_ifs with a b
      --> a : Neutral e;  b : e = 0  ⊢ (Φ fun x x_1 => 0) * (↑(e 0 + e 2) / ↑σ.k * grow C σ.k ∅ 0 0 e) = 0
      exacts [by simp [b], by simp; ring, by simp [grow_charged hC, legCount_zero, a]]
    --> t : ¬σ.t = 0
    --> ⊢ (wval K J C σ.F …) = ∑ x ∈ range σ.x, ∑ x_1 ∈ counts σ.k with Neutral (0 + x_1), if x_1 = 0 then 0 else (↑(-1) * Φ fun x x_2 => 0) * (σ.F.G.value K J * grow C σ.k (image (fun x => x.2) (image σ.V (range x))) 0 (vec (σ.site x)) x_1)
    have e (x) (hx : x ≤ σ.x) : C σ.k (((range x).image σ.V).image (·.2)) 0 =
        -∑ i ∈ range x, ∑ e ∈ counts σ.k with Neutral e ∧ e ≠ 0, grow C σ.k (((range i).image σ.V).image (·.2)) 0 (vec (σ.site i)) e := by
      induction x with
      --> hx : 0 ≤ σ.x  ⊢ C σ.k (image (fun x => x.2) (image σ.V (range 0))) 0 = -∑ i ∈ range 0, …
      | zero => simpa using Nat.sub_one_add_one hk ▸ hC.empty (σ.k - 1)
      | succ x ih =>
        --> ih : x ≤ σ.x → C σ.k (image (fun x => x.2) (image σ.V (range x))) 0 = -∑ i ∈ range x, ∑ e ∈ counts σ.k with Neutral e ∧ e ≠ 0, grow C σ.k (image (fun x => x.2) (image σ.V (range i))) 0 (vec (σ.site i)) e
        --> hx : x + 1 ≤ σ.x
        --> ⊢ C σ.k (image (fun x => x.2) (image σ.V (range (x + 1)))) 0 = -∑ i ∈ range (x + 1), …
        rw [sum_range_succ, range_add_one, image_insert, image_insert, restart_eq hC, ih (by omo hx), neg_add']; /-> ⊢ -∑ i ∈ range x, … - ∑ e ∈ counts σ.k with Neutral e ∧ e ≠ 0, grow C σ.k (image (fun x => x.2) (image σ.V (range x))) 0 (σ.V x).2 e = -∑ x ∈ range x, ∑ e ∈ counts σ.k with Neutral e ∧ e ≠ 0, grow C σ.k (image (fun x => x.2) (image σ.V (range x))) 0 (vec (σ.site x)) e - ∑ e ∈ counts σ.k with Neutral e ∧ e ≠ 0, grow C σ.k (image (fun x => x.2) (image σ.V (range x))) 0 (vec (σ.site x)) e -/ rfl
        --> ⊢ (σ.V x).2 ∉ image (fun x => x.2) (image σ.V (range x))
        simpa [V, vec_inj.eq_iff] using fun a (h : a < x) => mt (I.inj (h.trans hx) hx) h.ne
    rw [wval_const (Φ fun _ _ => 0) (by unfold spread; simp [O, G_zero]), Frag.val_closed I.ok hJ hC O]
    --> ⊢ (Φ fun x x_1 => 0) * (σ.F.G.value K J * C σ.F.k σ.F.S 0) = …
    simp [Frag.S, I.link, e _ le_rfl, mul_sum, sum_ite, filter_filter]
  --> ⊢ (∑ b ∈ box fun x => two σ.u σ.v x + 1, ∑ e ∈ counts σ.k with Neutral (b + e), ∑ i ∈ range σ.x, if e = 0 then 0 else (↑(if σ.t = 0 then ↑(e 0 + e 2) / ↑σ.k else -1) * Φ fun x x_1 => 0) * (σ.F.G.value K J * grow C σ.k (image (fun x => x.2) (image σ.V (range i))) 0 (vec (σ.site i)) e)) = …
  simp only [sum_decs (show σ.k + σ.u + σ.v ≤ 127 by omo I.inst I.num)]
  --> ⊢ (∑ o ∈ decs σ.k σ.u σ.v, ∑ i ∈ range σ.x, if emit o = 0 then 0 else (↑(if σ.t = 0 then ↑(emit o 0 + emit o 2) / ↑σ.k else -1) * Φ fun x x_1 => 0) * (σ.F.G.value K J * grow C σ.k … 0 (vec (σ.site i)) (emit o))) = …
  simp only [moves, sum_filter, sum_map, sum_sigma, sum_product, if_pos h]
  congr! 2 with o ho i hi
  --> o : ℕ;  ho : o ∈ decs σ.k σ.u σ.v;  i : ℕ;  hi : i ∈ range σ.x  ⊢ (long)
  simp only [decs, mem_filter, mem_allNat, mem_range] at ho hi
  --> ho : o < 281474976710656 ∧ Fits (B4 o) (B5 o) o ∧ Fits σ.u σ.v o ∧ 2 * (B4 o + B5 o) ≤ σ.k + legs o
  --> hi : i < σ.x  ⊢ (long)
  have b : B o = 0 := funext (forall4.2 (by simp; /-> ⊢ B o 0 = 0 ∧ B o 1 = 0 ∧ B o 2 = 0 ∧ B o 3 = 0 -/ omo ho h))
  have l : legs o = 0 := by simp [legs, b]
  have w (y) : σ.m ⟨o, i, 0, y⟩ = 0 ∧ σ.took ⟨o, i, 0, y⟩ = 0 ∧ σ.word ⟨o, i, 0, y⟩ = 0 := by
    simp [m, fresh_eq, l, b, funext_iff, took, er_took, er_grow, B_zero, word, er_join]
  have L (y) : σ.Legal ⟨o, i, 0, y⟩ ↔ y = σ.site i ∧ emit o ≠ 0 := by
    rw [show emit o ≠ 0 ↔ 0 < B4 o + B5 o by simp [emit, b, two]; /-> ⊢ B4 o = 0 → ¬B5 o = 0 ↔ 0 < B4 o ∨ 0 < B5 o -/ omo]
    --> ⊢ σ.Legal { o := o, i := i, r := 0, y := y } ↔ y = σ.site i ∧ 0 < B4 o + B5 o
    exact ⟨fun L => ⟨(if_pos h).mp L.site, L.dec.2.1⟩, fun k => ⟨⟨⟨ho.1, k.2, ho.2⟩, (if_pos h).mpr hi⟩, by simp [b], (if_pos h).mpr k.1, by simp [w]⟩⟩
  simp [subs, b, b1, DFunLike.coe, L, ite_and, (I.pos i).mem, -ite_mul, -mul_ite]
  --> ⊢ (if emit o = 0 then 0 else (↑(if σ.t = 0 then (↑(emit o 0) + ↑(emit o 2)) / ↑σ.k else -1) * Φ fun x x_1 => 0) * …) = if emit o = 0 then 0 else ↑(σ.copies (B (σ.m { o := o, i := i, r := 0, y := σ.site i }))) * (↑(er_invs o) * worth K J C (σ.step { o := o, i := i, r := 0, y := σ.site i }) (σ.test { o := o, i := i, r := 0, y := σ.site i } Φ))
  congr 1
  --> ⊢ (↑(if σ.t = 0 then (↑(emit o 0) + ↑(emit o 2)) / ↑σ.k else -1) * Φ fun x x_1 => 0) * (σ.F.G.value K J * grow C σ.k (image (fun x => x.2) (image σ.V (range i))) 0 (vec (σ.site i)) (emit o)) = ↑(σ.copies (B (σ.m { o := o, i := i, r := 0, y := σ.site i }))) * (↑(er_invs o) * worth K J C (σ.step { o := o, i := i, r := 0, y := σ.site i }) (σ.test { o := o, i := i, r := 0, y := σ.site i } Φ))
  rw [worth, step_t, if_neg σ.t.succ_ne_zero, wval_const (σ.share ⟨o, i, 0, σ.site i⟩ 0 * Φ fun _ _ => 0), ← I.link.2.1, ← Frag.val_root O]
  --> ⊢ (↑(if σ.t = 0 then (↑(emit o 0) + ↑(emit o 2)) / ↑σ.F.k else -1) * Φ fun x x_1 => 0) * (Frag.val K J C ((σ.F.reset (image σ.V (range i))).add (vec (σ.site i)) [] (emit o)) / ↑(symFactor (emit o))) = … * (↑(er_invs o) * ((↑(σ.share … 0) * Φ fun x x_1 => 0) * Frag.val K J C (σ.step …).F))
  · simp [I.link, share_eq, l, w, copies, B_zero, invs_eq, pre, flat, show emit o 0 = B4 o ∧ emit o 2 = B5 o by simp [emit, b, two]]; /-> ⊢ (↑(if σ.t = 0 then (↑(B4 o) + ↑(B5 o)) / ↑σ.k else -1) * Φ fun x x_1 => 0) * … = (↑(symFactor (emit o)))⁻¹ * ((↑(if σ.t = 0 then (↑(B4 o) + ↑(B5 o)) / ↑σ.k else -1) * Φ fun x x_1 => 0) * Frag.val K J C ((σ.F.reset (image σ.V (range i))).add (vec (σ.site i)) [] (emit o))) -/ ring
  --> ⊢ ∀ (τ : Multiset End), Multiset.map (fun x => x.1) τ = ….F.O → σ.test … Φ (spread (image vec allNat) (fun x => vec ((σ.step { o := o, i := i, r := 0, y := σ.site i }).site x)) (σ.t + 1) τ) = ↑(σ.share { o := o, i := i, r := 0, y := σ.site i } 0) * Φ fun x x_1 => 0
  intro τ e
  --> τ : Multiset End
  --> e : Multiset.map (fun x => x.1) τ = (σ.step { o := o, i := i, r := 0, y := σ.site i }).F.O
  have k (x) (hx : x ∈ τ) := e ▸ Multiset.mem_map_of_mem Prod.fst hx
  --> k : ∀ x ∈ τ, x.1 ∈ (σ.step { o := o, i := i, r := 0, y := σ.site i }).F.O
  simp [Frag.add, pre, l, Frag.reset, O, Multiset.mem_replicate, -Prod.forall] at k
  --> k : ∀ x ∈ τ, ∃ i_1, ¬emit o i_1 = 0 ∧ x.1 = (mate i_1, σ.F.t + 1, vec (σ.site i))
  have k (y a) : τ.countP (fun x => x.2 = y ∧ x.1.2.1 + (a + 1) = σ.t + 1) = 0 := Multiset.countP_eq_zero.2 fun x h => (k x h).elim fun _ h => by simp [h.2, I.link]
  simp [test, share_eq, l, spread, k, w, er_mult, G_zero]

end St

def run (σ : St) (H : ℕ → Move) : ℕ → St
  | 0 => σ
  | t + 1 => (run σ H t).step (H t)

structure Valid (σ : St) (n : ℕ) (H : ℕ → Move) : Prop where
  legal : ∀ t < n, (run σ H t).Legal (H t)
  done : (run σ H n).k + (run σ H n).u + (run σ H n).v = 0
  rest : ∀ t, n ≤ t → H t = stop

def future (σ : St) (n : ℕ) (H : ℕ → Move) (t e a : ℕ) : ℝ := ∑ x ∈ range (n - t), er_G e (er_mult (x + a) (run σ H (t + x + 1)).w) * (run σ H (t + x + 1)).bias e (x + a)

def heft (σ : St) (n : ℕ) (H : ℕ → Move) : ℝ := ∏ t ∈ range n, let ρ := run σ H t
  ρ.copies (B (ρ.m (H t))) * (ρ.share (H t) (future σ n H t (legs ρ.f) 0) * er_invs (H t).o)

theorem exists_hists {k} {σ : St} (I : σ.Inv k) : ∃ S : Finset (ℕ × (ℕ → Move)), (∀ p, p ∈ S ↔ Valid σ p.1 p.2) ∧ ∀ {K J C}, Antisym J → Expansion K J C →
    ∀ Φ, σ.worth K J C Φ = ∑ p ∈ S, Φ (future σ p.1 p.2 0) * heft σ p.1 p.2 * (run σ p.2 p.1).F.G.value K J := by
  classical
  induction e : 128 - σ.t generalizing σ with
  --> e : 128 - σ.t = 0
  | zero => omo e I.t_le
  | succ N ih => ?_
  --> N : ℕ
  --> ih : ∀ {σ : St}, σ.Inv k → 128 - σ.t = N → ∃ S, (∀ (p : ℕ × (ℕ → Move)), p ∈ S ↔ Valid σ p.1 p.2) ∧ ∀ {K : Vec → Freq → ℂ} {J : Legs → ℂ} {C : ℕ → Finset Vec → Multiset (Edge Vec) → ℂ}, Antisym J → Expansion K J C → ∀ (Φ : (ℕ → ℕ → ℝ) → ℂ), St.worth K J C σ Φ = ∑ p ∈ S, Φ (future σ p.1 p.2 0) * ↑(heft σ p.1 p.2) * (run σ p.2 p.1).F.G.value K J
  --> e : 128 - σ.t = N + 1
  by_cases h : σ.k + σ.u + σ.v = 0
  --> h : σ.k + σ.u + σ.v = 0
  · refine ⟨{(0, fun _ => stop)}, fun ⟨n, H⟩ => mem_singleton.trans ⟨fun e => e ▸ ⟨nofun, h, fun _ _ => rfl⟩, fun v => ?_⟩, fun hJ hC Φ => ?_⟩
    --> x✝ : ℕ × (ℕ → Move);  n : ℕ;  H : ℕ → Move;  v : Valid σ (n, H).1 (n, H).2
    --> ⊢ (n, H) = (0, fun x => stop)
    · obtain _ | n := n
      --> v : Valid σ (0, H).1 (0, H).2  ⊢ (0, H) = (0, fun x => stop)
      · exact congrArg _ (funext fun t => v.3 t t.zero_le)
      --> v : Valid σ (n + 1, H).1 (n + 1, H).2  ⊢ (n + 1, H) = (0, fun x => stop)
      · have L : σ.Legal (H 0) := v.1 0 n.succ_pos
        omo L.dec.2 h (legs.eq_1 (H 0).o)
    --> K✝ : Vec → Freq → ℂ;  J✝ : Legs → ℂ;  C✝ : ℕ → Finset Vec → Multiset (Edge Vec) → ℂ;  hJ : Antisym J✝
    --> hC : Expansion K✝ J✝ C✝;  Φ : (ℕ → ℕ → ℝ) → ℂ
    --> ⊢ St.worth K✝ J✝ C✝ σ Φ = ∑ p ∈ {(0, fun x => stop)}, … * (run σ p.2 p.1).F.G.value K✝ J✝
    have O := I.closed (by omo h)
    --> O : σ.F.O = 0
    rw [St.worth, if_neg (by omo h I.num), wval_const (Φ fun _ _ => 0) (by unfold spread; simp [O, G_zero]), Frag.val_closed I.ok hJ hC O]
    --> ⊢ (Φ fun x x_1 => 0) * (σ.F.G.value K✝ J✝ * C✝ σ.F.k σ.F.S 0) = …
    unfold future; /-> ⊢ … = ∑ p ∈ {(0, fun x => stop)}, (Φ fun e a => ∑ x ∈ range (p.1 - 0), er_G e (er_mult (x + a) (run σ p.2 (0 + x + 1)).w) * (run σ p.2 (0 + x + 1)).bias e (x + a)) * ↑(heft σ p.1 p.2) * (run σ p.2 p.1).F.G.value K✝ J✝ -/ simp [heft, run, I.link, show σ.k = 0 by omo h, hC.zero, latticeValue, graphValue, graphSign, matchSign, verts, lists]
  --> h : ¬σ.k + σ.u + σ.v = 0
  choose! S m s using fun μ (L : σ.Legal μ) => ih (I.step L) (by rw [St.step_t]; /-> μ : Move;  L : σ.Legal μ  ⊢ 128 - (σ.t + 1) = N -/ omo e)
  --> S : Move → Finset (ℕ × (ℕ → Move))
  --> m : ∀ (μ : Move), σ.Legal μ → ∀ (p : ℕ × (ℕ → Move)), p ∈ S μ ↔ Valid (σ.step μ) p.1 p.2
  --> s : ∀ (μ : Move), σ.Legal μ → ∀ {K : Vec → Freq → ℂ} {J : Legs → ℂ} {C : ℕ → Finset Vec → Multiset (Edge Vec) → ℂ}, Antisym J → Expansion K J C → ∀ (Φ : (ℕ → ℕ → ℝ) → ℂ), St.worth K J C (σ.step μ) Φ = ∑ p ∈ S μ, Φ (future (σ.step μ) p.1 p.2 0) * ↑(heft (σ.step μ) p.1 p.2) * (run (σ.step μ) p.2 p.1).F.G.value K J
  have r (H t) : run σ H (t + 1) = run (σ.step (H 0)) (fun t => H (t + 1)) t := by induction t; rfl; /-> a✝ : run σ H (n✝ + 1) = run (σ.step (H 0)) (fun t => H (t + 1)) n✝  ⊢ run σ H (n✝ + 1 + 1) = run (σ.step (H 0)) (fun t => H (t + 1)) (n✝ + 1) -/ rw [run, ‹run σ H _ = _›, run]
  let c (x : (_ : Move) × ℕ × (ℕ → Move)) : ℕ × (ℕ → Move) := (x.2.1 + 1, fun t => if t = 0 then x.1 else x.2.2 (t - 1))
  refine ⟨(σ.moves.sigma S).image c, fun ⟨n, H⟩ => ?_, fun hJ hC Φ => ?_⟩
  --> x✝ : ℕ × (ℕ → Move);  n : ℕ;  H : ℕ → Move
  --> ⊢ (n, H) ∈ image c (σ.moves.sigma S) ↔ Valid σ (n, H).1 (n, H).2
  · simp only [mem_image, mem_sigma, St.mem_moves I]
    --> ⊢ (∃ a, (σ.Legal a.fst ∧ a.snd ∈ S a.fst) ∧ c a = (n, H)) ↔ Valid σ n H
    constructor
    --> ⊢ (∃ a, (σ.Legal a.fst ∧ a.snd ∈ S a.fst) ∧ c a = (n, H)) → Valid σ n H
    · rintro ⟨⟨μ, n, H⟩, ⟨L, v⟩, ⟨⟩⟩
      --> μ : Move;  L : σ.Legal ⟨μ, (n, H)⟩.fst;  v : ⟨μ, (n, H)⟩.snd ∈ S ⟨μ, (n, H)⟩.fst
      --> ⊢ Valid σ (⟨μ, (n, H)⟩.snd.1 + 1) fun t => if t = 0 then ⟨μ, (n, H)⟩.fst else ⟨μ, (n, H)⟩.snd.2 (t - 1)
      obtain ⟨a, b, c⟩ := (m _ L _).1 v
      --> a : ∀ t < ⟨μ, (n, H)⟩.snd.1, (run (σ.step ⟨μ, (n, H)⟩.fst) ⟨μ, (n, H)⟩.snd.2 t).Legal (⟨μ, (n, H)⟩.snd.2 t)
      --> b : (run (σ.step ⟨μ, (n, H)⟩.fst) ⟨μ, (n, H)⟩.snd.2 ⟨μ, (n, H)⟩.snd.1).k + (run (σ.step ⟨μ, (n, H)⟩.fst) ⟨μ, (n, H)⟩.snd.2 ⟨μ, (n, H)⟩.snd.1).u + (run (σ.step ⟨μ, (n, H)⟩.fst) ⟨μ, (n, H)⟩.snd.2 ⟨μ, (n, H)⟩.snd.1).v = 0
      --> c : ∀ (t : ℕ), ⟨μ, (n, H)⟩.snd.1 ≤ t → ⟨μ, (n, H)⟩.snd.2 t = stop
      exact ⟨Nat.forall_lt_succ_left.2 ⟨L, by simpa [r] using a⟩, by rwa [r], fun t => by cases t; simp; /-> ⊢ ⟨μ, (n, H)⟩.snd.1 + 1 ≤ n✝ + 1 → (if n✝ + 1 = 0 then ⟨μ, (n, H)⟩.fst else ⟨μ, (n, H)⟩.snd.2 (n✝ + 1 - 1)) = stop -/ simpa using c _⟩
    --> ⊢ Valid σ n H → ∃ a, (σ.Legal a.fst ∧ a.snd ∈ S a.fst) ∧ c a = (n, H)
    rintro ⟨a, b, d⟩
    --> a : ∀ t < n, (run σ H t).Legal (H t);  b : (run σ H n).k + (run σ H n).u + (run σ H n).v = 0
    --> d : ∀ (t : ℕ), n ≤ t → H t = stop
    obtain _ | n := n
    --> a : ∀ t < 0, (run σ H t).Legal (H t);  b : (run σ H 0).k + (run σ H 0).u + (run σ H 0).v = 0
    --> d : ∀ (t : ℕ), 0 ≤ t → H t = stop  ⊢ ∃ a, (σ.Legal a.fst ∧ a.snd ∈ S a.fst) ∧ c a = (0, H)
    · exact absurd b h
    --> a : ∀ t < n + 1, (run σ H t).Legal (H t)
    --> b : (run σ H (n + 1)).k + (run σ H (n + 1)).u + (run σ H (n + 1)).v = 0
    --> d : ∀ (t : ℕ), n + 1 ≤ t → H t = stop  ⊢ ∃ a, (σ.Legal a.fst ∧ a.snd ∈ S a.fst) ∧ c a = (n + 1, H)
    simp only [Nat.forall_lt_succ_left, r] at a b
    --> a : (run σ H 0).Legal (H 0) ∧ ∀ m < n, (run (σ.step (H 0)) (fun t => H (t + 1)) m).Legal (H (m + 1))
    --> b : (run (σ.step (H 0)) (fun t => H (t + 1)) n).k + (run (σ.step (H 0)) (fun t => H (t + 1)) n).u + (run (σ.step (H 0)) (fun t => H (t + 1)) n).v = 0
    exact ⟨⟨H 0, n, fun t => H (t + 1)⟩, ⟨a.1, (m _ a.1 _).2 ⟨a.2, b, fun t h => d _ (Nat.succ_le_succ h)⟩⟩, congrArg _ (funext (by rintro (_ | _) <;> rfl))⟩
  --> K✝ : Vec → Freq → ℂ;  J✝ : Legs → ℂ;  C✝ : ℕ → Finset Vec → Multiset (Edge Vec) → ℂ;  hJ : Antisym J✝
  --> hC : Expansion K✝ J✝ C✝;  Φ : (ℕ → ℕ → ℝ) → ℂ
  --> ⊢ St.worth K✝ J✝ C✝ σ Φ = ∑ p ∈ image c (σ.moves.sigma S), … * (run σ p.2 p.1).F.G.value K✝ J✝
  rw [sum_image (Function.LeftInverse.injective (f := c) (g := fun p => ⟨p.2 0, p.1 - 1, fun t => p.2 (t + 1)⟩) fun _ => rfl).injOn, sum_sigma]
  --> ⊢ St.worth K✝ J✝ C✝ σ Φ = ∑ a ∈ σ.moves, ∑ s ∈ S a, Φ (future σ (c ⟨a, s⟩).1 (c ⟨a, s⟩).2 0) * ↑(heft σ (c ⟨a, s⟩).1 (c ⟨a, s⟩).2) * (run σ (c ⟨a, s⟩).2 (c ⟨a, s⟩).1).F.G.value K✝ J✝
  refine ((em _).elim (fun k => St.worth_closed Φ I hJ hC k (by omo h k)) (St.worth_open Φ I hC)).trans (sum_congr rfl fun μ L => ?_)
  --> μ : Move;  L : μ ∈ σ.moves
  --> ⊢ ↑(σ.copies (B (σ.m μ))) * (↑(er_invs μ.o) * St.worth K✝ J✝ C✝ (σ.step μ) (σ.test μ Φ)) = ∑ s ∈ S μ, Φ (future σ (c ⟨μ, s⟩).1 (c ⟨μ, s⟩).2 0) * ↑(heft σ (c ⟨μ, s⟩).1 (c ⟨μ, s⟩).2) * (run σ (c ⟨μ, s⟩).2 (c ⟨μ, s⟩).1).F.G.value K✝ J✝
  simp only [s μ ((St.mem_moves I).1 L) hJ hC, mul_sum]
  --> ⊢ ∑ i ∈ S μ, ↑(σ.copies (B (σ.m μ))) * (↑(er_invs μ.o) * (σ.test μ Φ (future (σ.step μ) i.1 i.2 0) * ↑(heft (σ.step μ) i.1 i.2) * (run (σ.step μ) i.2 i.1).F.G.value K✝ J✝)) = …
  refine sum_congr rfl fun p _ => ?_
  --> p : ℕ × (ℕ → Move);  x✝ : p ∈ S μ
  --> ⊢ ↑(σ.copies (B (σ.m μ))) * (↑(er_invs μ.o) * (σ.test μ Φ (future (σ.step μ) p.1 p.2 0) * ↑(heft (σ.step μ) p.1 p.2) * (run (σ.step μ) p.2 p.1).F.G.value K✝ J✝)) = Φ (future σ (c ⟨μ, p⟩).1 (c ⟨μ, p⟩).2 0) * ↑(heft σ (c ⟨μ, p⟩).1 (c ⟨μ, p⟩).2) * (run σ (c ⟨μ, p⟩).2 (c ⟨μ, p⟩).1).F.G.value K✝ J✝
  have f (n H t) : future σ (n + 1) H (t + 1) = future (σ.step (H 0)) n (fun t => H (t + 1)) t := by ext; /-> ⊢ future σ (n + 1) H (t + 1) x✝¹ x✝ = future (σ.step (H 0)) n (fun t => H (t + 1)) t x✝¹ x✝ -/ simp [future, r, add_right_comm t 1]
  have f0 (n H) : future σ (n + 1) H 0 = fun e a => er_G e (er_mult a (σ.word (H 0))) * (σ.step (H 0)).bias e a + future (σ.step (H 0)) n (fun t => H (t + 1)) 0 e (a + 1) := by
    ext; rw [add_comm (er_G .. * _)]; /-> ⊢ future σ (n + 1) H 0 x✝¹ x✝ = future (σ.step (H 0)) n (fun t => H (t + 1)) 0 x✝¹ (x✝ + 1) + er_G x✝¹ (er_mult x✝ (σ.word (H 0))) * (σ.step (H 0)).bias x✝¹ x✝ -/ simp [future, r, sum_range_succ', run.eq_1, add_assoc, add_comm 1]
  simp [c, heft, prod_range_succ', r, f, f0, St.test, run.eq_1]; ring

end
end Hub.Ear
end

section -- Hub.Ear.Row
/-! The probability of a history is at least its weight times its mass, divided by `er_B`. -/

namespace Hub.Ear
noncomputable section
open Finset Numerics Prob Chance Tail

structure Given : Prop where
  site : NumErSite.Facts
  sub : NumErSub.Facts
  dp : NumErDP.Facts
  norms : Norms.NormsOK

variable {α : Type} {n k s t : ℕ} {H : ℕ → Move}

def κ (h : ℕ) (x : Vec) : ℝ := er_M0 h (x 0).natAbs (x 1).natAbs (x 2).natAbs / 2147483648 * bias 1 x
theorem bias_eq {y p} (hy : Pos y) (hp : Pos p) : bias n (vec y - vec p) = er_damp n (rel y p) := by simp only [damp_def, gam_eq, gap_eq hy hp, bias, Nat.cast_mul]
theorem kappa_eq {x} : er_kappa n x = kap n x * er_damp 1 x := (rfl)
def boosted (s : ℕ) (β e : Count) : ℝ := er_boost s (β 0 + e 0) (β 2 + e 2) * Norms.c₀ β e

namespace St
variable (σ : St) (μ : Move) (S : Sampler α) (j : ℕ) (d : Draw)

def h : ℕ := 8 * (σ.s - 20) + B4 σ.st
def toll : ℕ := (items (fun a => er_gam (rel μ.y (σ.site a))) (σ.word μ)).sum
def far : α := ahead S (8 * (σ.s - 20)) (σ.ear μ) (σ.word μ / tl_pow2 (legs (σ.m μ))) (σ.pos (tl_nth 0 σ.w)) fun a => σ.pos (a - 1)
def late : α := if σ.ear μ = 0 then alone S σ.h σ.w σ.pos else bridge S σ.h (σ.ear μ) (σ.early μ) (σ.pos (tl_nth 0 σ.w))
abbrev Pending : Prop := σ.yp = 0 ∧ σ.w ≠ 0
def place : ℝ := (if σ.ear μ = 0 then 1 else σ.far μ (er_siteP (σ.early μ))) * if σ.Pending then σ.late μ (er_siteP σ.y) else 1
def stepP : ℝ := er_stepP σ.s σ.st σ.f σ.c μ.o (σ.m μ)
def debt : ℝ := if σ.Pending then er_damp (B4 σ.st) (rel σ.y (σ.pos (tl_nth 0 σ.w))) * kaps (σ.s - 20) σ.y σ.w σ.pos / (er_X σ.h (er_mode σ.w) / 121500000000000000) else 1
def level : ℕ := er_V σ.c (er_addr σ.s σ.k σ.u σ.v) + er_extra (σ.s - 20) (legs σ.f)
def lead : ℝ := if σ.u + σ.v = 0 then if σ.t = 0 then -Real.log σ.k else Real.log σ.x else if legs σ.f = 0 then -Real.log (2 * (σ.u + σ.v) : ℕ) else 0
def pot : ℝ := if σ.k + σ.u + σ.v = 0 then 0 else lx σ.level + σ.lead

def Acts : Prop := er_start d j σ.s σ.st σ.c = μ.o ∧ er_second d (j + 7) (σ.s - 20) σ.st σ.f μ.o = μ.i ∧
  ∀ g : Fin 4, tl_rand d (j + (8 + g)) (er_count (σ.l g) μ.o (σ.m μ) g) = μ.r g

def Sites : Prop := (if σ.ear μ = 0 then 0 else σ.far μ (er_site d (j + 12))) = σ.early μ ∧ (σ.Pending → σ.late μ (er_site d (j + 16)) = σ.y)

theorem ear_eq : σ.ear μ = if B4 σ.f ≠ 0 ∧ 0 < legs (σ.m μ) ∧ legs (σ.m μ) < legs μ.o then 2 * B4 σ.f + min (legs (σ.m μ)) 2 else 0 := (rfl)
theorem ear_stop : σ.ear stop = 0 := by simp [ear_eq, stop, B_zero]

theorem acts_stop (h : σ.k + σ.u + σ.v = 0) : σ.Acts stop j d := by simp [Acts, er_start, σ.bytes, h, stop, er_second, count_eq, B_zero, tl_rand]

attribute [local irreducible] B B4 B5 er_sub er_inside rel vec er_fresh er_X er_site er_siteP er_mode base er_unit kap er_lin er_total er_decideP er_top

variable {σ μ} (F : Given) (I : σ.Inv n)
include F I

omit F in
theorem follows (L : σ.Legal μ) : legs σ.f = 0 ∨ legs (σ.m μ) ≠ 0 := by
  have idx := L.idx
  --> idx : if σ.u + σ.v = 0 then μ.i < σ.x else legs μ.o ≠ 0 ∧ μ.i < er_num σ.f μ.o ∧ (legs σ.f = 0 ∨ legs (er_sub σ.f μ.o μ.i) ≠ 0)
  simp only [← L.root] at idx
  --> idx : if legs μ.o = 0 then μ.i < σ.x else …
  rw [m, fresh_eq]; split_ifs at * with h
  --> h : legs μ.o = 0;  idx : μ.i < σ.x  ⊢ legs σ.f = 0 ∨ legs 0 ≠ 0
  exacts [by omo (L.root.1 h) I.fits (legs.eq_1 σ.f), idx.2.2]

theorem has_acts (L : σ.Legal μ) : Has j (j + 12) (σ.Acts μ j) (σ.copies (B (σ.m μ)) * σ.stepP μ) ∧
    Le (er_norm σ.s μ.o / σ.stepP μ) ((if legs μ.o = 0 then Real.log σ.x else 0) + lx σ.level -
      lx (er_W (σ.s - 20) (legs σ.f) (legs μ.o) (B4 σ.f) (legs (σ.m μ))) - lx (after σ.s σ.k σ.u σ.v σ.c μ.o)) := by
  obtain ⟨h0, l0⟩ := has_decide F.dp F.norms (s := σ.s) (by unfold er_ns; omo I.inst) (by omo I.inst I.num.1) L.dec L.root.1 j I.fits I.cls
  --> h0 : Has j (j + 7) (fun x => er_decide x j σ.s σ.k σ.u σ.v σ.c = μ.o) (er_decideP σ.s σ.k σ.u σ.v σ.c μ.o)
  --> l0 : Le (↑(er_total (σ.s - 20) σ.u σ.v σ.f μ.o) / 65536 * er_norm σ.s μ.o) (Real.log (er_decideP σ.s σ.k σ.u σ.v σ.c μ.o) + lx (er_V σ.c (er_addr σ.s σ.k σ.u σ.v)) - lx (er_top (σ.s - 20) (min (legs σ.f) 15) (legs μ.o)) - lx (after σ.s σ.k σ.u σ.v σ.c μ.o))
  have idx := L.idx
  --> idx : if σ.u + σ.v = 0 then μ.i < σ.x else legs μ.o ≠ 0 ∧ μ.i < er_num σ.f μ.o ∧ (legs σ.f = 0 ∨ legs (er_sub σ.f μ.o μ.i) ≠ 0)
  simp only [← L.root] at idx
  --> idx : if legs μ.o = 0 then μ.i < σ.x else …
  have h := follows I L
  --> h : legs σ.f = 0 ∨ legs (σ.m μ) ≠ 0
  have l1 := lin_spec (h := σ.s - 20) (f := B4 σ.f) (n := legs μ.o) h (by simp [← sum_B, sum_le_sum, L.le]) (by omo I.free)
  --> l1 : lx (er_W (σ.s - 20) (legs σ.f) (legs μ.o) (B4 σ.f) (legs (σ.m μ))) ≤ Real.log (↑(er_lin (σ.s - 20) (legs σ.f) (legs μ.o) (B4 σ.f) (legs (σ.m μ))) / 65536) + lx (er_top (σ.s - 20) (legs σ.f) (legs μ.o))
  have p := lin_pos (h := σ.s - 20) (f := B4 σ.f) (n := legs μ.o) h
  --> p : 0 < er_lin (σ.s - 20) (legs σ.f) (legs μ.o) (B4 σ.f) (legs (σ.m μ))
  have o (g) : two σ.u σ.v g - B σ.f g = tl_pop (σ.l g) := by omo (I.old g)
  have tM := @tM_eq σ.f (σ.s - 20) μ.i μ.o σ.u σ.v
  --> tM : er_tM (σ.s - 20) σ.u σ.v σ.f μ.o μ.i = ways σ.u σ.v σ.f μ.o (B (er_sub σ.f μ.o μ.i)) * er_lin (σ.s - 20) (legs σ.f) (legs μ.o) (B4 σ.f) (legs (er_sub σ.f μ.o μ.i))
  simp only [ways, prod_mul_distrib, o, ← copies.eq_1] at tM
  --> tM : … = (σ.copies (B (er_sub σ.f μ.o μ.i)) * ∏ x, (tl_pop (σ.l x)).choose (B μ.o x - B (er_sub σ.f μ.o μ.i) x)) * …
  have c : 0 < σ.copies (B (σ.m μ)) := prod_pos fun g _ => Nat.choose_pos (L.le.1 g)
  have q := prod_pos (s := univ) fun g _ => (L.sub g).pos
  --> q : 0 < ∏ i, (tl_pop (σ.l i)).choose (B μ.o i - B (σ.m μ) i)
  obtain ⟨Q, e, h1, l2⟩ : ∃ Q, σ.stepP μ = er_decideP σ.s σ.k σ.u σ.v σ.c μ.o * Q ∧ Has (j + 7) (j + 8) (er_second · (j + 7) (σ.s - 20) σ.st σ.f μ.o = μ.i)
      (σ.copies (B (σ.m μ)) * (∏ g, (tl_pop (σ.l g)).choose (B μ.o g - B (σ.m μ) g) : ℕ) * Q) ∧
      Q = er_lin (σ.s - 20) (legs σ.f) (legs μ.o) (B4 σ.f) (legs (σ.m μ)) / er_total (σ.s - 20) σ.u σ.v σ.f μ.o / if legs μ.o = 0 then (σ.x : ℝ) else 1 := by
    simp only [stepP, er_stepP, er_second, σ.bytes, Ear.bytes μ.o, Ear.bytes σ.f, Ear.bytes (σ.m μ), if_neg L.ne]
    refine ⟨_, rfl, ?_⟩
    split_ifs at idx ⊢ with k
    --> k : legs μ.o = 0;  idx : μ.i < σ.x
    --> ⊢ Has (j + 7) (j + 8) (fun x => tl_rand x (j + 7) σ.x = μ.i) (… * (1 / ↑σ.x)) ∧ 1 / ↑σ.x = … / ↑σ.x
    · have b : B μ.o = 0 := funext (forall4.2 (by simp; /-> ⊢ B μ.o 0 = 0 ∧ B μ.o 1 = 0 ∧ B μ.o 2 = 0 ∧ B μ.o 3 = 0 -/ omo k (legs.eq_1 μ.o)))
      have z : σ.m μ = 0 := fresh_eq.trans (if_pos k)
      refine ⟨(Has.rand (P := (· = μ.i)) (n := σ.x) (by simp [idx]) one_pos).congr (fun _ => .rfl) (by simp [copies, b, z, B_zero]) (by omo), ?_⟩
      --> ⊢ 1 / ↑σ.x = ↑(er_lin (σ.s - 20) (legs σ.f) (legs μ.o) (B4 σ.f) (legs (σ.m μ))) / ↑(er_total (σ.s - 20) σ.u σ.v σ.f μ.o) / ↑σ.x
      simp only [z, k, B_zero] at p
      --> p : 0 < er_lin (σ.s - 20) (legs σ.f) 0 (B4 σ.f) 0
      simp [total_eq, sum_box, cap, ways, Fin.prod_univ_four, Fin.sum_univ_four, b, z, k, B_zero, p.ne']
    --> k : ¬legs μ.o = 0
    --> idx : legs μ.o ≠ 0 ∧ μ.i < er_num σ.f μ.o ∧ (legs σ.f = 0 ∨ legs (er_sub σ.f μ.o μ.i) ≠ 0)
    --> h✝ : er_num σ.f μ.o < 3
    --> ⊢ Has (j + 7) (j + 8) (fun x => er_num σ.f μ.o - 1 = μ.i) (… * (… / …)) ∧ ↑(er_lin (σ.s - 20) (legs σ.f) (legs μ.o) (B4 σ.f) (legs (σ.m μ))) / ↑(er_total (σ.s - 20) σ.u σ.v σ.f μ.o) = ↑(er_lin (σ.s - 20) (legs σ.f) (legs μ.o) (B4 σ.f) (legs (σ.m μ))) / ↑(er_total (σ.s - 20) σ.u σ.v σ.f μ.o) / 1
    all_goals
      rw [← show σ.m μ = _ from fresh_eq.trans (if_neg k)] at tM
      exact ⟨(has_M (j + 7) idx.2.1 (by rw [tM]; positivity)).congr (fun _ => by split_ifs; rfl) (by simp [tM, mul_div]) (by omo), by simp⟩
  have h2 (g : Fin 4) := Has.rand (j := j + (8 + g)) (P := (· = μ.r g)) (n := er_count (σ.l g) μ.o (σ.m μ) g) (by simp [count_eq, L.sub g]) one_pos
  --> h2 : ∀ (g : Fin 4), Has (j + (8 + ↑g)) (j + (8 + ↑g) + 1) (fun x => tl_rand x (j + (8 + ↑g)) (er_count (σ.l g) μ.o (σ.m μ) ↑g) = μ.r g) (↑1 / ↑(er_count (σ.l g) μ.o (σ.m μ) ↑g))
  refine ⟨(h0.and (h1.and ((h2 0).and ((h2 1).and ((h2 2).and (h2 3)))))).congr (fun d => ?_) ?_ (by simp [add_assoc]), ?_⟩
  --> d : Draw
  --> ⊢ σ.Acts μ j d ↔ er_decide d j σ.s σ.k σ.u σ.v σ.c = μ.o ∧ er_second d (j + 7) (σ.s - 20) σ.st σ.f μ.o = μ.i ∧ tl_rand d (j + (8 + ↑0)) (er_count (σ.l 0) μ.o (σ.m μ) ↑0) = μ.r 0 ∧ tl_rand d (j + (8 + ↑1)) (er_count (σ.l 1) μ.o (σ.m μ) ↑1) = μ.r 1 ∧ tl_rand d (j + (8 + ↑2)) (er_count (σ.l 2) μ.o (σ.m μ) ↑2) = μ.r 2 ∧ tl_rand d (j + (8 + ↑3)) (er_count (σ.l 3) μ.o (σ.m μ) ↑3) = μ.r 3
  · simp only [Acts, forall4, er_start, σ.bytes, show σ.k + σ.u + σ.v ≠ 0 by omo L.dec.2 (legs.eq_1 μ.o), if_false]
  --> ⊢ ↑(σ.copies (B (σ.m μ))) * σ.stepP μ = er_decideP σ.s σ.k σ.u σ.v σ.c μ.o * (↑(σ.copies (B (σ.m μ))) * ↑(∏ g, (tl_pop (σ.l g)).choose (B μ.o g - B (σ.m μ) g)) * Q * (↑1 / ↑(er_count (σ.l 0) μ.o (σ.m μ) ↑0) * (↑1 / ↑(er_count (σ.l 1) μ.o (σ.m μ) ↑1) * (↑1 / ↑(er_count (σ.l 2) μ.o (σ.m μ) ↑2) * (↑1 / ↑(er_count (σ.l 3) μ.o (σ.m μ) ↑3))))))
  · have a (g) := (L.sub g).pos.ne'
    --> a : ∀ (g : Fin 4), (tl_pop (σ.l g)).choose (B μ.o g - B (σ.m μ) g) ≠ 0
    simp only [e, count_eq, Fin.prod_univ_four]; push_cast; field_simp [a 0, a 1, a 2, a 3]
  --> ⊢ Le (er_norm σ.s μ.o / σ.stepP μ) ((if legs μ.o = 0 then Real.log ↑σ.x else 0) + lx σ.level - lx (er_W (σ.s - 20) (legs σ.f) (legs μ.o) (B4 σ.f) (legs (σ.m μ))) - lx (after σ.s σ.k σ.u σ.v σ.c μ.o))
  have l3 := lx_mono (Nat.sub_le_iff_le_add'.1 (le_most (fun n => er_top (σ.s - 20) (legs σ.f) n - er_top (σ.s - 20) (min (legs σ.f) 15) n)
    (er_extra0.eq_1 _ _) (show legs μ.o < 128 by unfold legs; /-> ⊢ B μ.o 0 + B μ.o 1 + B μ.o 2 + B μ.o 3 < 128 -/ omo L.dec.2.2.2.1 I.inst I.num.1)))
  --> l3 : lx (er_top (σ.s - 20) (legs σ.f) (legs μ.o)) ≤ lx (er_top (σ.s - 20) (min (legs σ.f) 15) (legs μ.o) + er_extra0 (σ.s - 20) (legs σ.f) 128)
  refine ((l0.div (er_decideP σ.s σ.k σ.u σ.v σ.c μ.o)).div (er_lin (σ.s - 20) (legs σ.f) (legs μ.o) (B4 σ.f) (legs (σ.m μ)) / 65536)).mul
    (.self (if legs μ.o = 0 then σ.x else 1)) |>.mono ?_ (by simp only [e, l2, div_eq_mul_inv, mul_inv, inv_inv]; ring)
  --> ⊢ Real.log (er_decideP σ.s σ.k σ.u σ.v σ.c μ.o) + lx (er_V σ.c (er_addr σ.s σ.k σ.u σ.v)) - lx (er_top (σ.s - 20) (min (legs σ.f) 15) (legs μ.o)) - lx (after σ.s σ.k σ.u σ.v σ.c μ.o) - Real.log (er_decideP σ.s σ.k σ.u σ.v σ.c μ.o) - Real.log (↑(er_lin (σ.s - 20) (legs σ.f) (legs μ.o) (B4 σ.f) (legs (σ.m μ))) / 65536) + Real.log (if legs μ.o = 0 then ↑σ.x else 1) ≤ … - lx (after σ.s σ.k σ.u σ.v σ.c μ.o)
  rw [← er_extra, lx_add] at l3
  --> l3 : … ≤ lx (er_top (σ.s - 20) (min (legs σ.f) 15) (legs μ.o)) + ↑(er_extra (σ.s - 20) (legs σ.f)) / 1048576
  rw [apply_ite Real.log, Real.log_one, level, lx_add]; /-> ⊢ (… + if legs μ.o = 0 then Real.log ↑σ.x else 0) ≤ … + (lx (er_V σ.c (er_addr σ.s σ.k σ.u σ.v)) + ↑(er_extra (σ.s - 20) (legs σ.f)) / 1048576) - … - lx (after σ.s σ.k σ.u σ.v σ.c μ.o) -/ linarith only [l1, l3]

theorem has_plain (h : σ.ear μ = 0) : Has (j + 12) (j + 20) (σ.Sites μ j) (σ.place μ) ∧ Le (σ.debt / σ.place μ) 0 := by
  unfold Sites
  --> ⊢ Has (j + 12) (j + 20) (fun d => (if σ.ear μ = 0 then 0 else σ.far μ (er_site d (j + 12))) = σ.early μ ∧ (σ.Pending → σ.late μ (er_site d (j + 16)) = σ.y)) (σ.place μ) ∧ Le (σ.debt / σ.place μ) 0
  by_cases p : σ.Pending <;> simp only [place, late, early, debt, h, eq_true, p, if_true, if_false, one_mul, true_and, false_imp_iff]
  swap; /-> p : ¬σ.Pending  ⊢ Has (j + 12) (j + 20) (fun d => True) 1 ∧ Le (1 / 1) 0 -/ exact ⟨.sure (by simp), by simp [Le]⟩
  --> p : σ.Pending
  --> ⊢ Has (j + 12) (j + 20) (fun d => σ.Pending → alone (er_site d (j + 16)) σ.h σ.w σ.pos = σ.y) (if σ.Pending then alone (er_siteP σ.y) σ.h σ.w σ.pos else 1) ∧ Le ((if σ.Pending then er_damp (B4 σ.st) (rel σ.y (σ.pos (tl_nth 0 σ.w))) * kaps (σ.s - 20) σ.y σ.w σ.pos / (↑(er_X σ.h (er_mode σ.w)) / 121500000000000000) else 1) / if σ.Pending then alone (er_siteP σ.y) σ.h σ.w σ.pos else 1) 0
  obtain ⟨a, b⟩ := has_alone F.site I.inst.1 (j + 16) I.free.1 I.near (Nat.pos_of_ne_zero (mt pop_eq_zero.1 p.2))
  --> a : Has (j + 16) (j + 16 + 4) (fun d => alone (er_site d (j + 16)) (8 * (σ.s - 20) + B4 σ.st) σ.w σ.pos = σ.y) (alone (er_siteP σ.y) (8 * (σ.s - 20) + B4 σ.st) σ.w σ.pos)
  --> b : er_damp (B4 σ.st) (rel σ.y (σ.pos (tl_nth 0 σ.w))) * kaps (σ.s - 20) σ.y σ.w σ.pos ≤ alone (er_siteP σ.y) (8 * (σ.s - 20) + B4 σ.st) σ.w σ.pos * (↑(er_X (8 * (σ.s - 20) + B4 σ.st) (er_mode σ.w)) / 121500000000000000)
  have := a.3; have := kaps_pos (σ.s - 20) σ.y σ.w σ.pos; have := damp_pos (B4 σ.st) (rel σ.y (σ.pos (tl_nth 0 σ.w)))
  --> this✝¹ : 0 < alone (er_siteP σ.y) (8 * (σ.s - 20) + B4 σ.st) σ.w σ.pos
  --> this✝ : 0 < kaps (σ.s - 20) σ.y σ.w σ.pos
  --> this : 0 < er_damp (B4 σ.st) (rel σ.y (σ.pos (tl_nth 0 σ.w)))
  simp only [if_pos p, St.h]
  --> ⊢ Has (j + 12) (j + 20) (fun d => σ.Pending → alone (er_site d (j + 16)) (8 * (σ.s - 20) + B4 σ.st) σ.w σ.pos = σ.y) (alone (er_siteP σ.y) (8 * (σ.s - 20) + B4 σ.st) σ.w σ.pos) ∧ Le (… / (↑(er_X (8 * (σ.s - 20) + B4 σ.st) (er_mode σ.w)) / 121500000000000000) / alone (er_siteP σ.y) (8 * (σ.s - 20) + B4 σ.st) σ.w σ.pos) 0
  exact ⟨a.congr (fun _ => forall_prop_of_true p) rfl (by omo), Le.one.of_le (div_le_one_of_le₀ (div_le_of_le_mul₀ (by positivity) a.3.le b) a.3.le)⟩

theorem has_sites (L : σ.Legal μ) : Has (j + 12) (j + 20) (σ.Sites μ j) (σ.place μ) ∧
    Le (σ.debt / σ.place μ * (er_damp (legs σ.f) (rel μ.y σ.y) * kaps (σ.s - 20) μ.y (σ.word μ) σ.site / (σ.step μ).debt))
      ((if legs μ.o = 0 then 0 else lx (er_charge (σ.step μ).h (B4 σ.f) (legs μ.o) (legs (σ.m μ)))) + tilt (σ.t + 1) (σ.word μ) / 1048576) := by
  have one := I.ones L.le.2
  --> one : tl_ones (σ.word μ) = legs (σ.m μ)
  have k0 := kaps_pos (σ.s - 20) μ.y (σ.word μ) σ.site
  --> k0 : 0 < kaps (σ.s - 20) μ.y (σ.word μ) σ.site
  split_ifs with h0 <;> rw [← L.pop.2, pop_eq_zero] at h0
  --> h0 : σ.word μ = 0
  --> ⊢ Has (j + 12) (j + 20) (σ.Sites μ j) (σ.place μ) ∧ Le (σ.debt / σ.place μ * (er_damp (legs σ.f) (rel μ.y σ.y) * kaps (σ.s - 20) μ.y (σ.word μ) σ.site / (σ.step μ).debt)) (0 + ↑(tilt (σ.t + 1) (σ.word μ)) / 1048576)
  · refine (has_plain j F I (by simp [ear_eq, ← L.pop.2, h0])).imp_right fun h => h.mono (by positivity) ?_
    --> h : Le (σ.debt / σ.place μ) 0  ⊢ σ.debt / σ.place μ * … = σ.debt / σ.place μ
    simp [debt.eq_1 (σ.step μ), Pending, h0, kaps, (follows I L).resolve_right (by simp [← one, h0]), damp_zero]
  --> h0 : ¬σ.word μ = 0
  --> ⊢ Has (j + 12) (j + 20) (σ.Sites μ j) (σ.place μ) ∧ Le (σ.debt / σ.place μ * (er_damp (legs σ.f) (rel μ.y σ.y) * kaps (σ.s - 20) μ.y (σ.word μ) σ.site / (σ.step μ).debt)) (lx (er_charge (σ.step μ).h (B4 σ.f) (legs μ.o) (legs (σ.m μ))) + ↑(tilt (σ.t + 1) (σ.word μ)) / 1048576)
  have hh : (σ.step μ).h = 8 * (σ.s - 20) + min (legs σ.f) 7 := by simp only [St.h, L.next I, step_s]
  have d0 (e) := damp_pos e (rel μ.y σ.y)
  --> d0 : ∀ (e : ℕ), 0 < er_damp e (rel μ.y σ.y)
  have := d0 (legs σ.f); have := d0 (min (legs σ.f) 7); have := d0 3; have := damp_pos (B4 σ.st) (rel σ.y (σ.pos (tl_nth 0 σ.w)))
  --> this✝² : 0 < er_damp (legs σ.f) (rel μ.y σ.y);  this✝¹ : 0 < er_damp (min (legs σ.f) 7) (rel μ.y σ.y)
  --> this✝ : 0 < er_damp 3 (rel μ.y σ.y);  this : 0 < er_damp (B4 σ.st) (rel σ.y (σ.pos (tl_nth 0 σ.w)))
  have pr := price_le F.sub (h := (σ.step μ).h) (by omo hh I.inst.1) (B4 σ.f) (by omo I.free) fun a h => (I.word_lt L a h).trans_le (Nat.le_succ_of_le (L.keep_le I).2)
  --> pr : dec (tilt (σ.t + 1) (σ.word μ)) * price (σ.step μ).h (B4 σ.f) (σ.word μ) ≤ tl_ex (er_charge (σ.step μ).h (B4 σ.f) (tl_pop (σ.word μ)) (tl_ones (σ.word μ)))
  rw [← le_div_iff₀' (dec_pos _), dec, tl_ex, ← Real.exp_sub, sub_neg_eq_add, one, L.pop.2] at pr
  --> pr : … ≤ Real.exp (↑(er_charge (σ.step μ).h (B4 σ.f) (legs μ.o) (legs (σ.m μ))) / 1048576 - 4096 + ↑(tilt (σ.t + 1) (σ.word μ)) / 1048576)
  replace pr : Le _ _ := (abs_of_nonneg (by unfold price; positivity)).trans_le pr
  --> pr : Le (price (σ.step μ).h (B4 σ.f) (σ.word μ)) …
  have e := σ.ear_eq μ
  --> e : σ.ear μ = if B4 σ.f ≠ 0 ∧ 0 < legs (σ.m μ) ∧ legs (σ.m μ) < legs μ.o then 2 * B4 σ.f + min (legs (σ.m μ)) 2 else 0
  simp only [price, isEar, one, L.pop, show (σ.step μ).h / 8 = σ.s - 20 by omo hh] at pr
  --> pr : Le (if B4 σ.f ≠ 0 ∧ 0 < legs (σ.m μ) ∧ legs (σ.m μ) < legs μ.o then ↑(er_X (8 * (σ.s - 20)) (earQ (older (σ.word μ)) (2 * B4 σ.f + min (legs (σ.m μ)) 2))) / 121500000000000000 * (↑(er_unit (σ.s - 20) (2 * B4 σ.f + min (legs (σ.m μ)) 2)) / 1500 ^ 2) else ↑(er_X (σ.step μ).h (er_mode (σ.word μ))) / 121500000000000000) …
  by_cases c : B4 σ.f ≠ 0 ∧ 0 < legs (σ.m μ) ∧ legs (σ.m μ) < legs μ.o
  --> c : B4 σ.f ≠ 0 ∧ 0 < legs (σ.m μ) ∧ legs (σ.m μ) < legs μ.o
  all_goals first | rw [if_pos c] at e pr | rw [if_neg c] at e pr
  swap

  --> e : σ.ear μ = 0;  pr : Le (… / 121500000000000000) …
  --> c : ¬(B4 σ.f ≠ 0 ∧ 0 < legs (σ.m μ) ∧ legs (σ.m μ) < legs μ.o)
  · refine (has_plain j F I e).imp_right fun h => ((h.mul pr).mul (Le.one.of_le
      (div_le_one_of_le₀ (damp_anti (min_le_left (legs σ.f) 7)) (d0 _).le))).mono (by simp [lx]) ?_
    --> h : Le (σ.debt / σ.place μ) 0
    --> ⊢ σ.debt / σ.place μ * … = σ.debt / σ.place μ * (↑(er_X (σ.step μ).h (er_mode (σ.word μ))) / 121500000000000000) * (er_damp (legs σ.f) (rel μ.y σ.y) / er_damp (min (legs σ.f) 7) (rel μ.y σ.y))
    have : er_damp (min (legs σ.f) 7) (rel μ.y (σ.site (tl_nth 0 (σ.word μ)))) = er_damp (min (legs σ.f) 7) (rel μ.y σ.y) := by
      obtain k | k := follows I L
      --> k : legs σ.f = 0
      exacts [by simp [k, damp_zero], by rw [site, if_pos (by omo k one (ones_le (σ.word μ)) (@nth_zero (σ.word μ) 0))]]
    rw [debt.eq_1 (σ.step μ), (L.next I).2.2.2.2]
    --> ⊢ σ.debt / σ.place μ * (… / if (σ.step μ).Pending then er_damp (min (legs σ.f) 7) (rel (σ.step μ).y ((σ.step μ).pos (tl_nth 0 (σ.step μ).w))) * kaps ((σ.step μ).s - 20) (σ.step μ).y (σ.step μ).w (σ.step μ).pos / (↑(er_X (σ.step μ).h (er_mode (σ.step μ).w)) / 121500000000000000) else 1) = …
    simp [Pending, h0, early, e, this, show (σ.step μ).pos = σ.site from rfl, field]
  --> e : σ.ear μ = 2 * B4 σ.f + min (legs (σ.m μ)) 2
  --> pr : Le (↑(er_X (8 * (σ.s - 20)) (earQ (older (σ.word μ)) (2 * B4 σ.f + min (legs (σ.m μ)) 2))) / 121500000000000000 * (↑(er_unit (σ.s - 20) (2 * B4 σ.f + min (legs (σ.m μ)) 2)) / 1500 ^ 2)) (↑(er_charge (σ.step μ).h (B4 σ.f) (legs μ.o) (legs (σ.m μ))) / 1048576 - 4096 + ↑(tilt (σ.t + 1) (σ.word μ)) / 1048576)
  obtain ⟨w1, f3⟩ : tl_pop σ.w = 1 ∧ 3 ≤ legs σ.f := by omo I.free c.1
  have p : σ.Pending := ⟨by omo I.yp w1, by simp [← pop_eq_zero, w1]⟩
  have g : (σ.ear μ - 1) / 2 = min (B4 σ.st) 4 + 1 := by omo e c I.free
  have g0 : σ.ear μ ≠ 0 := by omo g
  have N := I.near' L
  --> N : Near μ.y (σ.word μ) σ.site
  have y0 : μ.y ≠ 0 := fun e => by simpa [e, dig] using N.1 0
  obtain ⟨u, hu⟩ := I.near.src _ (mem_items.2 ⟨0, w1.ge, rfl⟩)
  --> u : Pos (σ.pos (id (tl_nth 0 σ.w)));  hu : er_inside (rel σ.y (σ.pos (id (tl_nth 0 σ.w)))) ≠ 0
  have hy : er_inside (rel μ.y σ.y) ≠ 0 := (N.src 0 (List.count_pos_iff.1 (by simp [count_zero, one, c]))).2
  obtain ⟨a, la⟩ := has_bridge F.site I.inst.1 (j + 16) I.free.1 g u N.1 I.near.1 hu hy <| I.hard L (a := tl_nth 0 σ.w + 1) <| by
    --> ⊢ tl_nth 0 σ.w + 1 < σ.keep μ
    rw [keep, if_neg (by omo c)]; /-> ⊢ tl_nth 0 σ.w + 1 < σ.x -/ exact I.last _ (mem_items.2 ⟨0, w1.ge, rfl⟩)
  --> a : Has (j + 16) (j + 16 + 4) (fun d => bridge (er_site d (j + 16)) (8 * (σ.s - 20) + B4 σ.st) (σ.ear μ) μ.y (σ.pos (id (tl_nth 0 σ.w))) = σ.y) (bridge (er_siteP σ.y) (8 * (σ.s - 20) + B4 σ.st) (σ.ear μ) μ.y (σ.pos (id (tl_nth 0 σ.w))))
  have := kap_pos (σ.s - 20) (rel σ.y (σ.pos (tl_nth 0 σ.w))); have k1 := kap_pos (σ.s - 20) (rel μ.y σ.y)
  --> this : 0 < kap (σ.s - 20) (rel σ.y (σ.pos (tl_nth 0 σ.w)));  k1 : 0 < kap (σ.s - 20) (rel μ.y σ.y)
  simp only [id] at u a la
  --> u : Pos (σ.pos (tl_nth 0 σ.w))
  --> a : Has (j + 16) (j + 16 + 4) (fun d => bridge (er_site d (j + 16)) (8 * (σ.s - 20) + B4 σ.st) (σ.ear μ) μ.y (σ.pos (tl_nth 0 σ.w)) = σ.y) (bridge (er_siteP σ.y) (8 * (σ.s - 20) + B4 σ.st) (σ.ear μ) μ.y (σ.pos (tl_nth 0 σ.w)))
  have b0 : 0 < base (σ.s - 20) (σ.ear μ) (rel μ.y (σ.pos (tl_nth 0 σ.w))) := Nat.pos_of_ne_zero fun e => la.not_gt (by simp [e]; /-> e : base (σ.s - 20) (σ.ear μ) (rel μ.y (σ.pos (tl_nth 0 σ.w))) = 0  ⊢ 0 < er_damp (B4 σ.st) (rel σ.y (σ.pos (tl_nth 0 σ.w))) * kap (σ.s - 20) (rel σ.y (σ.pos (tl_nth 0 σ.w))) * (kap (σ.s - 20) (rel μ.y σ.y) ^ (2 - σ.ear μ % 2) * er_damp 3 (rel μ.y σ.y)) -/ positivity)
  have s (a) (h : a ∈ items id (older (σ.word μ))) : σ.site a = σ.pos (a - 1) := if_neg (mem_older h).2
  obtain ⟨b, lb⟩ := has_ahead F.site I.inst.1 (j + 12) (w := older (σ.word μ)) (pos := fun a => σ.pos (a - 1)) ⟨N.1, fun a h => s a h ▸ N.2 a (mem_older h).1,
    fun a h b k => s a h ▸ s b k ▸ N.3 a (mem_older h).1 b (mem_older k).1⟩ (by omo (pop_older (σ.word μ)) one L.pop.2 c) (by omo g) u b0
  --> b : Has (j + 12) (j + 12 + 4) (fun d => (ahead (er_site d (j + 12)) (8 * (σ.s - 20)) (σ.ear μ) (older (σ.word μ)) (σ.pos (tl_nth 0 σ.w)) fun a => σ.pos (a - 1)) = μ.y) (ahead (er_siteP μ.y) (8 * (σ.s - 20)) (σ.ear μ) (older (σ.word μ)) (σ.pos (tl_nth 0 σ.w)) fun a => σ.pos (a - 1))
  --> lb : (kaps (σ.s - 20) μ.y (older (σ.word μ)) fun a => σ.pos (a - 1)) * (↑(base (σ.s - 20) (σ.ear μ) (rel μ.y (σ.pos (tl_nth 0 σ.w)))) / 1500) ≤ (ahead (er_siteP μ.y) (8 * (σ.s - 20)) (σ.ear μ) (older (σ.word μ)) (σ.pos (tl_nth 0 σ.w)) fun a => σ.pos (a - 1)) * (↑(er_X (8 * (σ.s - 20)) (earQ (older (σ.word μ)) (σ.ear μ))) / 121500000000000000)
  have kl : kaps (σ.s - 20) μ.y (σ.word μ) σ.site ≤ kap (σ.s - 20) (rel μ.y σ.y) ^ (2 - σ.ear μ % 2) * kaps (σ.s - 20) μ.y (older (σ.word μ)) fun a => σ.pos (a - 1) := by
    rw [kaps, (older_spec _ _).1, List.prod_append, List.prod_replicate, items_id, List.map_congr_left fun a h => congrArg (kap _ <| rel _ ·) (s a h), ← items_id]
    --> ⊢ kap (σ.s - 20) (rel μ.y (σ.site 0)) ^ tl_ones (σ.word μ) * (items (fun a => kap (σ.s - 20) (rel μ.y (σ.pos (a - 1)))) (older (σ.word μ))).prod ≤ …
    exact mul_le_mul_of_nonneg_right (pow_le_pow_of_le_one k1.le (kap_le F.site I.inst.1 hy).1 (by omo e one c)) (kaps_pos ..).le
  unfold Sites
  --> ⊢ Has (j + 12) (j + 20) (fun d => (if σ.ear μ = 0 then 0 else σ.far μ (er_site d (j + 12))) = σ.early μ ∧ (σ.Pending → σ.late μ (er_site d (j + 16)) = σ.y)) (σ.place μ) ∧ …
  simp only [place, far, late, early, debt, St.h, if_neg g0, if_pos p, ← one, ← older.eq_1, if_neg (show ¬(σ.step μ).Pending by simp [Pending, early, g0, y0])]
  have := a.3; have := b.3
  --> this✝ : 0 < bridge (er_siteP σ.y) (8 * (σ.s - 20) + B4 σ.st) (σ.ear μ) μ.y (σ.pos (tl_nth 0 σ.w))
  --> this : 0 < ahead (er_siteP μ.y) (8 * (σ.s - 20)) (σ.ear μ) (older (σ.word μ)) (σ.pos (tl_nth 0 σ.w)) fun a => σ.pos (a - 1)
  --> ⊢ (long)
  have m0 : er_mode σ.w = 0 := by have := mode_spec σ.w; simp [er_digit, w1] at this; /-> this : er_mode σ.w < 81 ∧ er_mode σ.w % 3 = 0 ∧ er_mode σ.w / 3 % 3 = 0 ∧ er_mode σ.w / 9 % 3 = 0 ∧ er_mode σ.w < 27 -/ omo this
  rw [kaps_eq, w1, prod_range_one, m0, one]
  refine ⟨(b.and a).congr (fun _ => by simp only [eq_true p, true_imp_iff]) rfl (by omo), pr.of_le ?_⟩
  rw [← le_div_iff₀' (by positivity), ← le_div_iff₀ (d0 3)] at la
  rw [← le_div_iff₀ (by positivity)] at lb
  --> lb : … ≤ … / (↑(base (σ.s - 20) (σ.ear μ) (rel μ.y (σ.pos (tl_nth 0 σ.w)))) / 1500)  ⊢ (long)
  grw [damp_anti f3, kl, lb, la, ← e]
  by_cases z : er_X (8 * (σ.s - 20) + B4 σ.st) 0 = 0
  --> z : er_X (8 * (σ.s - 20) + B4 σ.st) 0 = 0  ⊢ (long)
  · simp only [z, Nat.cast_zero, zero_div, div_zero, zero_mul]; /-> ⊢ 0 ≤ ↑(er_X (8 * (σ.s - 20)) (earQ (older (σ.word μ)) (σ.ear μ))) / 121500000000000000 * (↑(er_unit (σ.s - 20) (σ.ear μ)) / 1500 ^ 2) -/ positivity
  --> z : ¬er_X (8 * (σ.s - 20) + B4 σ.st) 0 = 0  ⊢ (long)
  exact le_of_eq (by field [z])

theorem pot_le (h : σ.t ≠ 0) : σ.pot ≤ lx (er_bound σ.s σ.k σ.u σ.v (legs σ.f) σ.c) := by
  rw [pot, er_bound, ← tl_mul, ← level]
  --> ⊢ (if σ.k + σ.u + σ.v = 0 then 0 else lx σ.level + σ.lead) ≤ lx (if σ.k + σ.u + σ.v = 0 then 4294967296 else tl_mul σ.level (if σ.u + σ.v = 0 then tl_lgn (er_K σ.s - σ.k) else if legs σ.f = 0 then er_lhalf (σ.u + σ.v) else 4294967296))
  split; /-> h✝ : σ.k + σ.u + σ.v = 0  ⊢ 0 ≤ lx 4294967296 -/ exact lx_one.ge
  --> h✝ : ¬σ.k + σ.u + σ.v = 0  ⊢ lx σ.level + σ.lead ≤ lx (tl_mul σ.level …)
  grw [← lx_mul, add_le_add_iff_left, lead, if_neg h]
  --> ⊢ (if σ.u + σ.v = 0 then Real.log ↑σ.x else if legs σ.f = 0 then -Real.log ↑(2 * (σ.u + σ.v)) else 0) ≤ lx …
  split_ifs with a
  --> a : σ.u + σ.v = 0  ⊢ Real.log ↑σ.x ≤ lx (tl_lgn (er_K σ.s - σ.k))
  · exact (Real.log_le_iff_le_exp (Nat.cast_pos.2 (by omo I.num))).2 ((Nat.cast_le.2 (by omo I.num I.inst h)).trans (le_lg (F.sub.1 _ (by omo I.inst) 0 (by simp)).1))
  --> a : ¬σ.u + σ.v = 0;  h✝ : legs σ.f = 0  ⊢ -Real.log ↑(2 * (σ.u + σ.v)) ≤ lx (er_lhalf (σ.u + σ.v))
  · have := le_lg (F.dp.2.2.2.2.1 (σ.u + σ.v) (by omo I.inst I.num.1) 0 (by simp)).2.2
    --> this : 1 / ↑(max (2 * (σ.u + σ.v)) 1) ≤ tl_ex (tl_lg (1 / ↑(max (2 * (σ.u + σ.v)) 1)))
    rw [← Real.log_inv, Real.log_le_iff_le_exp (by positivity), ← one_div]
    --> ⊢ 1 / ↑(2 * (σ.u + σ.v)) ≤ Real.exp (lx (er_lhalf (σ.u + σ.v)))
    exact this.trans' (by rw [max_eq_left (by omo a)])
  --> a : ¬σ.u + σ.v = 0;  h✝ : ¬legs σ.f = 0  ⊢ 0 ≤ lx 4294967296
  · exact lx_one.ge

theorem debt_ne : σ.debt ≠ 0 := by
  unfold debt; split_ifs with p
  swap; /-> p : ¬σ.Pending  ⊢ 1 ≠ 0 -/ simp
  --> p : σ.Pending
  --> ⊢ er_damp (B4 σ.st) (rel σ.y (σ.pos (tl_nth 0 σ.w))) * kaps (σ.s - 20) σ.y σ.w σ.pos / (↑(er_X σ.h (er_mode σ.w)) / 121500000000000000) ≠ 0
  have := (has_alone F.site I.inst.1 0 I.free.1 I.near (Nat.pos_of_ne_zero (mt pop_eq_zero.1 p.2))).2
  --> this : er_damp (B4 σ.st) (rel σ.y (σ.pos (tl_nth 0 σ.w))) * kaps (σ.s - 20) σ.y σ.w σ.pos ≤ alone (er_siteP σ.y) (8 * (σ.s - 20) + B4 σ.st) σ.w σ.pos * (↑(er_X (8 * (σ.s - 20) + B4 σ.st) (er_mode σ.w)) / 121500000000000000)
  have p {e x} := mul_pos (damp_pos e x) (kaps_pos (σ.s - 20) σ.y σ.w σ.pos)
  --> p : ∀ {e x : ℕ}, 0 < er_damp e x * kaps (σ.s - 20) σ.y σ.w σ.pos
  exact div_ne_zero p.ne' (right_ne_zero_of_mul (p.trans_le this).ne')

omit F in
theorem step_mass (L : σ.Legal μ) : (σ.step μ).F.mass (κ (s - 20)) (boosted s) = σ.F.mass (κ (s - 20)) (boosted s) *
    (er_size s μ.o * (items (fun a => er_kappa (s - 20) (rel μ.y (σ.site a))) (σ.word μ)).prod) := by
  have e : (flat (·, σ.V ·) (σ.took μ)).map (fun a => κ (s - 20) (vec μ.y - a.2.2)) = flat (fun _ a => er_kappa (s - 20) (rel μ.y (σ.site a))) (σ.took μ) := by
    simp only [map_flat, bias_eq (I.near' L).1 (I.pos _), kappa_eq, kap, κ, gap_eq (I.near' L).1 (I.pos _), V]
  --> e : List.map (fun a => κ (s - 20) (vec μ.y - a.2.2)) (flat (fun x1 x2 => (x1, σ.V x2)) (σ.took μ)) = flat (fun x a => er_kappa (s - 20) (rel μ.y (σ.site a))) (σ.took μ)
  rw [step_F, Frag.mass_add (I.pre L).1 (fun x y => by simp only [κ, Ear.bias, ← neg_sub y x, Pi.neg_apply, Int.natAbs_neg]) (I.pre L).2.1, e,
    ← (word_eq L.le.2 _).prod_eq, show (σ.pre μ).mass = σ.F.mass by unfold pre; /-> ⊢ (if legs μ.o = 0 then σ.F.reset (image σ.V (range μ.i)) else σ.F).mass = σ.F.mass -/ split <;> rfl]
  --> ⊢ σ.F.mass (κ (s - 20)) (boosted s) * boosted s (cnt (flat (fun x1 x2 => (x1, σ.V x2)) (σ.took μ))) (emit μ.o) * … = σ.F.mass (κ (s - 20)) (boosted s) * (er_size s μ.o * (items (fun a => er_kappa (s - 20) (rel μ.y (σ.site a))) (σ.word μ)).prod)
  simp only [boosted.eq_1 _ (cnt _)]
  --> ⊢ σ.F.mass (κ (s - 20)) (boosted s) * (er_boost s (cnt … 0 + emit μ.o 0) (cnt (flat (fun x1 x2 => (x1, σ.V x2)) (σ.took μ)) 2 + emit μ.o 2) * Norms.c₀ (cnt (flat (fun x1 x2 => (x1, σ.V x2)) (σ.took μ))) (emit μ.o)) * … = …
  simp only [cnt_flat, L.pop, Norms.c₀, emit, Pi.sub_apply, two, Matrix.cons_val, Nat.add_sub_of_le, L.dec.2.2.1, er_size, Ear.bytes μ.o]
  --> ⊢ σ.F.mass (κ (s - 20)) (boosted s) * (er_boost s (B4 μ.o) (B5 μ.o) * nm_c (B4 μ.o) (B5 μ.o) (B μ.o 0) (B μ.o 1) (B μ.o 2) (B μ.o 3)) * … = σ.F.mass (κ (s - 20)) (boosted s) * (er_boost s (B4 μ.o) (B5 μ.o) * nm_c (B4 μ.o) (B5 μ.o) (B μ.o 0) (B μ.o 1) (B μ.o 2) (B μ.o 3) * …)
  ring

theorem step_le (L : σ.Legal μ) {z r : ℝ} (h : if legs σ.f = 0 then r = 0 else r ≤ Real.log z) :
    ∃ q, σ.share μ z * er_invs μ.o / σ.stepP μ / σ.place μ * ((σ.step μ).F.mass (κ (σ.s - 20)) (boosted σ.s) / (σ.step μ).debt) =
      σ.F.mass (κ (σ.s - 20)) (boosted σ.s) / σ.debt * q ∧ Le q (σ.pot - (σ.step μ).pot + (tilt (σ.t + 1) (σ.word μ) / 1048576 - σ.toll μ / 1048576 - r)) := by
  have d0 := damp_pos (legs σ.f) (rel μ.y σ.y)
  --> d0 : 0 < er_damp (legs σ.f) (rel μ.y σ.y)
  have a : Le (σ.share μ z / er_damp (legs σ.f) (rel μ.y σ.y) / (if legs μ.o = 0 then B4 μ.o + B5 μ.o else 1 : ℕ)) (σ.lead - r +
      if legs μ.o = 0 then -Real.log σ.x else lx (if legs σ.f = 0 then tl_lgn (legs μ.o) else er_lG (legs σ.f) (legs (σ.m μ)))) := by
    have l {o} (h : Fits σ.u σ.v o) : legs o < 128 := by unfold legs; /-> ⊢ B o 0 + B o 1 + B o 2 + B o 3 < 128 -/ omo h I.inst I.num.1
    simp only [share_eq, lead, ← L.root, frac, show (σ.step μ).bias (legs σ.f) 0 = _ from bias_eq (I.near' L).1 I.near.1]
    by_cases a : legs μ.o = 0 <;> simp only [a, if_true, if_false]
    --> a : legs μ.o = 0
    --> ⊢ Le ((if σ.t = 0 then ↑(B4 μ.o + B5 μ.o) / ↑σ.k else -1) / er_damp (legs σ.f) (rel μ.y σ.y) / ↑(B4 μ.o + B5 μ.o)) ((if σ.t = 0 then -Real.log ↑σ.k else Real.log ↑σ.x) - r + -Real.log ↑σ.x)
    · simp only [show legs σ.f = 0 by omo (L.root.1 a) I.fits (legs.eq_1 σ.f), if_true, damp_zero, div_one] at h ⊢
      --> h : r = 0  ⊢ Le (… / ↑(B4 μ.o + B5 μ.o)) …
      have p : (1 : ℝ) ≤ (B4 μ.o + B5 μ.o : ℕ) := Nat.one_le_cast.2 L.dec.2.1
      split_ifs with c
      --> c : σ.t = 0
      --> ⊢ Le (↑(B4 μ.o + B5 μ.o) / ↑σ.k / ↑(B4 μ.o + B5 μ.o)) (-Real.log ↑σ.k - r + -Real.log ↑σ.x)
      · exact (Le.self (σ.k : ℝ)⁻¹).mono (by simp [h, show σ.x = 1 by omo c I.num]) (by field_simp)
      --> c : ¬σ.t = 0  ⊢ Le (-1 / ↑(B4 μ.o + B5 μ.o)) (Real.log ↑σ.x - r + -Real.log ↑σ.x)
      · exact ((Le.self (-1)).div (B4 μ.o + B5 μ.o : ℕ)).mono (by simpa [h] using Real.log_nonneg p)
    --> a : ¬legs μ.o = 0
    --> ⊢ Le ((if legs σ.f = 0 then ↑(legs μ.o) / ↑(2 * (σ.u + σ.v)) else er_G (legs σ.f) (legs (σ.m μ)) / (z / er_damp (legs σ.f) (rel (σ.step μ).y ((σ.step μ).pos 0)))) / er_damp (legs σ.f) (rel μ.y σ.y) / ↑1) ((if legs σ.f = 0 then -Real.log ↑(2 * (σ.u + σ.v)) else 0) - r + …)
    split_ifs at h ⊢ with e
    --> e : legs σ.f = 0;  h : r = 0
    --> ⊢ Le (↑(legs μ.o) / ↑(2 * (σ.u + σ.v)) / er_damp (legs σ.f) (rel μ.y σ.y) / ↑1) (-Real.log ↑(2 * (σ.u + σ.v)) - r + lx (tl_lgn (legs μ.o)))
    · exact ((Le.lg (F.sub.1 _ (l L.dec.2.2.2.1) 0 (by simp)).1).div (2 * (σ.u + σ.v) : ℕ)).mono (by rw [h, tl_lgn]; linarith only) (by simp [e, damp_zero])
    --> e : ¬legs σ.f = 0;  h : r ≤ Real.log z
    --> ⊢ Le (… / er_damp (legs σ.f) (rel μ.y σ.y) / ↑1) (0 - r + lx (er_lG (legs σ.f) (legs (σ.m μ))))
    refine ((Le.lg (F.sub.1 (legs (σ.m μ)) (l ?_) _ (l I.fits)).2 (G_nonneg ..)).div z).mono (by rw [er_lG]; linarith only [h]) (by simp [field, site])
    --> ⊢ Fits σ.u σ.v (σ.m μ)
    exact fits_iff.2 fun g => (L.le.1 g).trans (fits_iff.1 I.fits g)
  refine ⟨_, ?_, (((a.mul (has_acts 0 F I L).2).mul (has_sites 0 F I L).2).mul (.self (dec (σ.toll μ)))).mono ?_⟩
  --> ⊢ … = … * (σ.share μ z / er_damp (legs σ.f) (rel μ.y σ.y) / ↑(if legs μ.o = 0 then B4 μ.o + B5 μ.o else 1) * (er_norm σ.s μ.o / σ.stepP μ) * (σ.debt / σ.place μ * (er_damp (legs σ.f) (rel μ.y σ.y) * kaps (σ.s - 20) μ.y (σ.word μ) σ.site / (σ.step μ).debt)) * dec (σ.toll μ))
  · have d := debt_ne F I
    --> d : σ.debt ≠ 0
    have b (f : ℕ → ℝ) (g w) : (items (fun a => f a * dec (g a)) w).prod = (items f w).prod * dec (items g w).sum := by
      unfold items; induction List.range _ with
      --> ⊢ (List.map (fun i => (fun a => f a * dec (g a)) (tl_nth i w)) []).prod = (List.map (fun i => f (tl_nth i w)) []).prod * dec (List.map (fun i => g (tl_nth i w)) []).sum
      | nil => simp [dec]
      --> tail✝ : List ℕ
      --> ih : (List.map (fun i => (fun a => f a * dec (g a)) (tl_nth i w)) tail✝).prod = (List.map (fun i => f (tl_nth i w)) tail✝).prod * dec (List.map (fun i => g (tl_nth i w)) tail✝).sum
      --> ⊢ (List.map (fun i => (fun a => f a * dec (g a)) (tl_nth i w)) (head✝ :: tail✝)).prod = (List.map (fun i => f (tl_nth i w)) (head✝ :: tail✝)).prod * dec (List.map (fun i => g (tl_nth i w)) (head✝ :: tail✝)).sum
      | cons _ _ ih => simp only [List.map_cons, List.prod_cons, List.sum_cons, ih, dec_add]; /-> ⊢ f (tl_nth head✝ w) * dec (g (tl_nth head✝ w)) * ((List.map (fun i => f (tl_nth i w)) tail✝).prod * dec (List.map (fun i => g (tl_nth i w)) tail✝).sum) = f (tl_nth head✝ w) * (List.map (fun i => f (tl_nth i w)) tail✝).prod * (dec (g (tl_nth head✝ w)) * dec (List.map (fun i => g (tl_nth i w)) tail✝).sum) -/ ring
    simp only [step_mass I L, kappa_eq, @damp_eq 1, one_mul]
    --> ⊢ … * (… * (er_size σ.s μ.o * (items (fun a => kap (σ.s - 20) (rel μ.y (σ.site a)) * dec (er_gam (rel μ.y (σ.site a)))) (σ.word μ)).prod) / (σ.step μ).debt) = σ.F.mass (κ (σ.s - 20)) (boosted σ.s) / σ.debt * …
    rw [b, ← kaps, ← toll]
    --> ⊢ … * (… * (er_size σ.s μ.o * (… * dec (σ.toll μ))) / (σ.step μ).debt) = σ.F.mass (κ (σ.s - 20)) (boosted σ.s) / σ.debt * (σ.share μ z / er_damp (legs σ.f) (rel μ.y σ.y) / ↑(if legs μ.o = 0 then B4 μ.o + B5 μ.o else 1) * (er_norm σ.s μ.o / σ.stepP μ) * (σ.debt / σ.place μ * (er_damp (legs σ.f) (rel μ.y σ.y) * kaps (σ.s - 20) μ.y (σ.word μ) σ.site / (σ.step μ).debt)) * dec (σ.toll μ))
    have : (if legs μ.o = 0 then B4 μ.o + B5 μ.o else 1) ≠ 0 := by split <;> omo L.dec.2.1
    simp only [er_size, er_norm, Ear.bytes μ.o]
    --> ⊢ … * (… * (er_boost σ.s (B4 μ.o) (B5 μ.o) * nm_c (B4 μ.o) (B5 μ.o) (B μ.o 0) (B μ.o 1) (B μ.o 2) (B μ.o 3) * …) / (σ.step μ).debt) = … * (… * (er_boost σ.s (B4 μ.o) (B5 μ.o) * nm_c (B4 μ.o) (B5 μ.o) (B μ.o 0) (B μ.o 1) (B μ.o 2) (B μ.o 3) * er_invs μ.o * ↑(if legs μ.o = 0 then B4 μ.o + B5 μ.o else 1) / σ.stepP μ) * … * dec (σ.toll μ))
    field_simp
  have := pot_le F (I.step L) σ.t.succ_ne_zero
  --> this : (σ.step μ).pot ≤ lx (er_bound (σ.step μ).s (σ.step μ).k (σ.step μ).u (σ.step μ).v (legs (σ.step μ).f) (σ.step μ).c)
  --> ⊢ (long)
  simp only [L.next I, step_f, step_c, step_s, legs_key L.dec.2.2.1, ← after.eq_1] at this
  --> this : (σ.step μ).pot ≤ lx (after σ.s σ.k σ.u σ.v σ.c μ.o)  ⊢ (long)
  grw [this, pot, if_neg (c := σ.k + σ.u + σ.v = 0) (by omo L.dec.2 (legs.eq_1 μ.o)), er_W, dec, Real.log_exp, St.h, (L.next I).2.2.2.2, step_s]
  by_cases c : legs μ.o = 0 <;> simp only [c, if_true, if_false, lx_one]
  --> c : legs μ.o = 0
  --> ⊢ σ.lead - r + -Real.log ↑σ.x + (Real.log ↑σ.x + lx σ.level - 0 - lx (after σ.s σ.k σ.u σ.v σ.c μ.o)) + (0 + …) + -(↑(σ.toll μ) / 1048576) ≤ lx σ.level + σ.lead - lx (after σ.s σ.k σ.u σ.v σ.c μ.o) + (↑(tilt (σ.t + 1) (σ.word μ)) / 1048576 - ↑(σ.toll μ) / 1048576 - r)
  · linarith only
  --> c : ¬legs μ.o = 0  ⊢ (long)
  · grw [← lx_mul]; linarith only

end St

theorem amgm {e} (f p : ℕ → ℕ) (h : ∑ x ∈ range n, f x = e) : let r : ℝ := ∑ x ∈ range n, (er_lr (f x) - f x * er_gam (p x)) / 1048576
    if e = 0 then r = 0 else r ≤ Real.log (∑ x ∈ range n, er_G e (f x) * er_damp e (p x)) := by
  intro r; split_ifs with c
  --> r : ℝ;  c : e = 0  ⊢ r = 0
  · exact sum_eq_zero fun x k => by simp [sum_eq_zero_iff.1 (h.trans c) x k, er_lr]
  --> r : ℝ;  c : ¬e = 0  ⊢ r ≤ Real.log (∑ x ∈ range n, er_G e (f x) * er_damp e (p x))
  refine (Real.log_exp r).ge.trans (Real.log_le_log (Real.exp_pos _) ?_)
  --> ⊢ Real.exp r ≤ ∑ x ∈ range n, er_G e (f x) * er_damp e (p x)
  have := convexOn_exp.map_sum_le (𝕜 := ℝ) (E := ℝ) (t := range n) (w := fun x => f x / e) (p := fun x => e / f x * ((er_lr (f x) - f x * er_gam (p x)) / 1048576))
    (fun _ _ => by positivity) (by simp [← sum_div, ← Nat.cast_sum, h, c]) (by simp)
  --> this : Real.exp (∑ i ∈ range n, (↑(f i) / ↑e) • (↑e / ↑(f i) * ((↑(er_lr (f i)) - ↑(f i) * ↑(er_gam (p i))) / 1048576))) ≤ ∑ i ∈ range n, (↑(f i) / ↑e) • Real.exp (↑e / ↑(f i) * ((↑(er_lr (f i)) - ↑(f i) * ↑(er_gam (p i))) / 1048576))
  refine (congrArg _ (sum_congr rfl fun x _ => ?_)).trans_le (this.trans_eq (sum_congr rfl fun x _ => ?_))
  --> x : ℕ;  x✝ : x ∈ range n
  --> ⊢ (↑(er_lr (f x)) - ↑(f x) * ↑(er_gam (p x))) / 1048576 = (↑(f x) / ↑e) • (↑e / ↑(f x) * ((↑(er_lr (f x)) - ↑(f x) * ↑(er_gam (p x))) / 1048576))
  all_goals by_cases k : f x = 0 <;> simp [er_G, k, c, show er_lr 0 = 0 from rfl, damp_def, mul_assoc, ← Real.exp_add] <;> field

theorem run_init (s k H t) : (run (init s k) H t).t = t ∧ (run (init s k) H t).s = s := by induction t; exact ⟨rfl, rfl⟩; /-> a✝ : (run (init s k) H n✝).t = n✝ ∧ (run (init s k) H n✝).s = s  ⊢ (run (init s k) H (n✝ + 1)).t = n✝ + 1 ∧ (run (init s k) H (n✝ + 1)).s = s -/ simpa [run]

/-- The draw leads to this history. -/
def Event (σ : St) (n : ℕ) (H : ℕ → Move) (d : Draw) : Prop := ∀ t < n + 1, (run σ H t).Acts (H t) (20 * (t + 1)) d ∧ (run σ H t).Sites (H t) (20 * (t + 1)) d

def ratio (σ : St) (n : ℕ) (H : ℕ → Move) : ℝ :=
  (∏ t ∈ range n, (run σ H t).share (H t) (future σ n H t (legs (run σ H t).f) 0) * er_invs (H t).o / (run σ H t).stepP (H t)) / ∏ t ∈ range (n + 1), (run σ H t).place (H t)

namespace Valid
variable {σ : St} (V : Valid σ n H) (I : σ.Inv k)
include V I

theorem inv (h : t ≤ n) : (run σ H t).Inv k := by
  induction t with
  --> h : 0 ≤ n  ⊢ (run σ H 0).Inv k
  | zero => exact I
  --> ih : t ≤ n → (run σ H t).Inv k;  h : t + 1 ≤ n  ⊢ (run σ H (t + 1)).Inv k
  | succ t ih => exact (ih (Nat.le_of_lt h)).step (V.1 t h)

theorem has (F : Given) : ∃ a b p, Has a b (Event σ n H) p ∧ heft σ n H / p = ratio σ n H := by
  let p (t) : ℝ := (if t < n then (run σ H t).copies (B ((run σ H t).m (H t))) * (run σ H t).stepP (H t) else 1) * (run σ H t).place (H t)
  have a (t) (h : t ≤ n) (j) : Has j (j + 20) (fun d => (run σ H t).Acts (H t) j d ∧ (run σ H t).Sites (H t) j d) (p t) := by
    have I := V.inv I h
    --> I : (run σ H t).Inv k
    unfold p; split_ifs with l
    --> l : t < n
    --> ⊢ Has j (j + 20) … (↑((run σ H t).copies (B ((run σ H t).m (H t)))) * (run σ H t).stepP (H t) * (run σ H t).place (H t))
    · exact (St.has_acts j F I (V.1 t l)).1.and (St.has_sites j F I (V.1 t l)).1
    --> l : ¬t < n  ⊢ Has j (j + 20) … (1 * (run σ H t).place (H t))
    obtain rfl := h.eq_of_not_lt l
    --> V : Valid σ t H;  h : t ≤ t;  l : ¬t < t
    exact V.3 t h ▸ (Has.sure (a := j) (b := j) fun d => St.acts_stop _ j d V.2).and (St.has_plain j F I (St.ear_stop _)).1
  refine ⟨0, 20 * (n + 1 + 1), ∏ t ∈ range (n + 1), p t, ?_, ?_⟩
  --> ⊢ Has 0 (20 * (n + 1 + 1)) (Event σ n H) (∏ t ∈ range (n + 1), p t)
  · unfold Event
    --> ⊢ Has 0 (20 * (n + 1 + 1)) (fun d => ∀ t < n + 1, (run σ H t).Acts (H t) (20 * (t + 1)) d ∧ (run σ H t).Sites (H t) (20 * (t + 1)) d) (∏ t ∈ range (n + 1), p t)
    simp only [← Nat.lt_add_one_iff] at a
    --> a : ∀ t < n + 1, …
    generalize n + 1 = m at a
    --> m : ℕ
    --> a : ∀ t < m, ∀ (j : ℕ), Has j (j + 20) (fun d => (run σ H t).Acts (H t) j d ∧ (run σ H t).Sites (H t) j d) (p t)
    --> ⊢ Has 0 (20 * (m + 1)) (fun d => ∀ t < m, …) (∏ t ∈ range m, p t)
    induction m with
    --> a : ∀ t < 0, ∀ (j : ℕ), Has j (j + 20) (fun d => (run σ H t).Acts (H t) j d ∧ (run σ H t).Sites (H t) j d) (p t)
    --> ⊢ Has 0 (20 * (0 + 1)) (fun d => ∀ t < 0, …) (∏ t ∈ range 0, p t)
    | zero => exact .sure nofun
    --> ih : (∀ t < m, ∀ (j : ℕ), Has j (j + 20) (fun d => (run σ H t).Acts (H t) j d ∧ (run σ H t).Sites (H t) j d) (p t)) → Has 0 (20 * (m + 1)) (fun d => ∀ t < m, (run σ H t).Acts (H t) (20 * (t + 1)) d ∧ (run σ H t).Sites (H t) (20 * (t + 1)) d) (∏ t ∈ range m, p t)
    --> a : ∀ t < m + 1, …  ⊢ Has 0 (20 * (m + 1 + 1)) (fun d => ∀ t < m + 1, …) (∏ t ∈ range (m + 1), p t)
    | succ m ih => exact ((ih fun t h => a t (by omo h)).and (a m (by simp) (20 * (m + 1)))).congr (fun _ => Nat.forall_lt_succ_right) (prod_range_succ ..) (by omo)
  --> ⊢ heft σ n H / ∏ t ∈ range (n + 1), p t = ratio σ n H
  rw [prod_mul_distrib, ← div_div, prod_range_succ, if_neg n.lt_irrefl, mul_one, heft, ← prod_div_distrib, ratio]
  congr! 2 with t h
  --> t : ℕ;  h : t ∈ range n
  --> ⊢ ((have ρ := run σ H t; ↑(ρ.copies (B (ρ.m (H t)))) * (ρ.share (H t) (future σ n H t (legs ρ.f) 0) * er_invs (H t).o)) / if t < n then ↑((run σ H t).copies (B ((run σ H t).m (H t)))) * (run σ H t).stepP (H t) else 1) = (run σ H t).share (H t) (future σ n H t (legs (run σ H t).f) 0) * er_invs (H t).o / (run σ H t).stepP (H t)
  rw [mem_range] at h
  --> h : t < n
  rw [if_pos h]
  --> ⊢ … / (… * (run σ H t).stepP (H t)) = …
  exact mul_div_mul_left _ _ (Nat.cast_ne_zero.2 (prod_pos fun g _ => Nat.choose_pos ((V.1 t h).le.1 g)).ne')

theorem conserve (m t a) (h : t + m = n) : ∑ x ∈ range m, er_mult (x + a) (run σ H (t + x + 1)).w = ∑ g, (items id ((run σ H t).opens g)).count a := by
  induction m generalizing t a with
  | zero =>
    --> h : t + 0 = n
    --> ⊢ ∑ x ∈ range 0, er_mult (x + a) (run σ H (t + x + 1)).w = ∑ g, List.count a (items id ((run σ H t).opens g))
    obtain rfl : t = n := h
    have I := V.inv I le_rfl
    --> I : (run σ H t).Inv k
    have := I.link.2.2.2 ▸ I.closed (by omo V.2)
    --> this : ↑(flat (fun x1 x2 => (x1, (run σ H t).V x2)) (run σ H t).opens) = 0
    simp [flat, items] at this
    --> this : tl_pop ((run σ H t).opens 0) = 0 ∧ tl_pop ((run σ H t).opens 1) = 0 ∧ tl_pop ((run σ H t).opens 2) = 0 ∧ tl_pop ((run σ H t).opens 3) = 0
    simp [items, Fin.sum_univ_four, this]
  | succ m ih =>
    --> ih : ∀ (t a : ℕ), t + m = n → ∑ x ∈ range m, er_mult (x + a) (run σ H (t + x + 1)).w = ∑ g, List.count a (items id ((run σ H t).opens g))
    --> h : t + (m + 1) = n  ⊢ ∑ x ∈ range (m + 1), … = …
    have L := V.1 t (by omo h)
    --> L : (run σ H t).Legal (H t)
    have := ih (t + 1) (a + 1) (by omo h)
    --> this : ∑ x ∈ range m, er_mult (x + (a + 1)) (run σ H (t + 1 + x + 1)).w = ∑ g, List.count (a + 1) (items id ((run σ H (t + 1)).opens g))
    simp only [sum_range_succ', add_right_comm _ 1, ← add_assoc] at this ⊢
    --> this : ∑ x ∈ range m, er_mult (x + a + 1) (run σ H (t + x + 1 + 1)).w = …
    --> ⊢ ∑ x ∈ range m, er_mult (x + a + 1) (run σ H (t + x + 1 + 1)).w + er_mult (0 + a) (run σ H (t + 0 + 1)).w = …
    have e (g) := congrArg (Multiset.count a) ((run σ H t).opens_eq id (B (H t).o) (H t).r (L.le.1 g))
    --> e : ∀ (g : Fin 4), Multiset.count a ↑(items id ((run σ H t).opens g)) = Multiset.count a (↑(items id (er_took ((run σ H t).l g) ((H t).r g) (B (H t).o g) (B ((run σ H t).m (H t)) g))) + ↑(items id ((run σ H t).kept (B (H t).o) (B ((run σ H t).m (H t))) (H t).r g)))
    simp at e
    --> e : ∀ (g : Fin 4), List.count a (items id ((run σ H t).opens g)) = List.count a … + List.count a …
    rw [this]
    --> ⊢ ∑ g, List.count (a + 1) (items id ((run σ H (t + 1)).opens g)) + … = …
    simp [run, St.opens_step, List.count_replicate, items_id (· + 1), List.count_map_of_injective _ _ (add_left_injective 1), e, mult_eq,
      (St.word_eq L.le.2 id).count_eq, flat, Fin.sum_univ_four, St.took]; ring

theorem future_eq (t e) : future σ n H t e 0 =
    ∑ x ∈ range (n - t), er_G e (er_mult x (run σ H (t + x + 1)).w) * er_damp e (rel (run σ H (t + x + 1)).y ((run σ H (t + x + 1)).pos x)) :=
  sum_congr rfl fun x h => have I := V.inv I (t := t + x + 1) (by omo (mem_range.1 h)); congrArg _ (bias_eq I.near.1 (I.pos (x + 1)))

theorem mass_le (F : Given) (e : σ = init s k) : |ratio σ n H * (run σ H n).F.mass (κ (s - 20)) (boosted s)| * er_mu (s - 20) ^ k ≤ er_B s k := by
  have ts := e ▸ run_init s k H
  --> ts : ∀ (t : ℕ), (run σ H t).t = t ∧ (run σ H t).s = s
  let p (t x) := rel (run σ H (t + x + 1)).y ((run σ H (t + x + 1)).pos x)
  let r (t x) : ℝ := (er_lr (er_mult x (run σ H (t + x + 1)).w) - er_mult x (run σ H (t + x + 1)).w * er_gam (p t x)) / 1048576
  have a (m) (h : m ≤ n) : Le ((∏ t ∈ range m, (run σ H t).share (H t) (future σ n H t (legs (run σ H t).f) 0) * er_invs (H t).o / (run σ H t).stepP (H t) /
      (run σ H t).place (H t)) * ((run σ H m).F.mass (κ (s - 20)) (boosted s) / (run σ H m).debt))
      (σ.pot - (run σ H m).pot + ∑ t ∈ range m, (∑ x ∈ range (t + 1), r x (t - x) - ∑ x ∈ range (n - t), r t x)) := by
    induction m with
    --> h : 0 ≤ n
    --> ⊢ Le ((∏ t ∈ range 0, …) * ((run σ H 0).F.mass (κ (s - 20)) (boosted s) / (run σ H 0).debt)) (σ.pot - (run σ H 0).pot + ∑ t ∈ range 0, …)
    | zero => simp [Le, run, e, init, St.debt, St.Pending, Frag.mass, Frag.G, placed]
    | succ t ih =>
      --> t : ℕ
      --> ih : t ≤ n → Le ((∏ t ∈ range t, (run σ H t).share (H t) (future σ n H t (legs (run σ H t).f) 0) * er_invs (H t).o / (run σ H t).stepP (H t) / (run σ H t).place (H t)) * ((run σ H t).F.mass (κ (s - 20)) (boosted s) / (run σ H t).debt)) (σ.pot - (run σ H t).pot + ∑ t ∈ range t, (∑ x ∈ range (t + 1), r x (t - x) - ∑ x ∈ range (n - t), r t x))
      --> h : t + 1 ≤ n
      --> ⊢ Le ((∏ t ∈ range (t + 1), …) * ((run σ H (t + 1)).F.mass (κ (s - 20)) (boosted s) / (run σ H (t + 1)).debt)) (σ.pot - (run σ H (t + 1)).pot + ∑ t ∈ range (t + 1), …)
      obtain ⟨q, e, l⟩ := St.step_le F (V.inv I (Nat.le_of_lt h)) (V.1 t h) <| amgm _ (p t) <| (V.conserve I (n - t) t 0 (by omo h)).trans <| by
        --> ⊢ ∑ g, List.count 0 (items id ((run σ H t).opens g)) = legs (run σ H t).f
        simp [St.opens, items_grow, count_zero, (V.inv I (Nat.le_of_lt h)).old, sum_B]
      --> q : ℝ
      --> l : Le q ((run σ H t).pot - ((run σ H t).step (H t)).pot + (↑(tilt ((run σ H t).t + 1) ((run σ H t).word (H t))) / 1048576 - ↑((run σ H t).toll (H t)) / 1048576 - ∑ x ∈ range (n - t), (↑(er_lr (er_mult (x + 0) (run σ H (t + x + 1)).w)) - ↑(er_mult (x + 0) (run σ H (t + x + 1)).w) * ↑(er_gam (p t x))) / 1048576))
      simp only [ts, p, add_zero, ← V.future_eq I] at e l
      --> e : (run σ H t).share (H t) (future σ n H t (legs (run σ H t).f) 0) * er_invs (H t).o / (run σ H t).stepP (H t) / (run σ H t).place (H t) * (((run σ H t).step (H t)).F.mass (κ (s - 20)) (boosted s) / ((run σ H t).step (H t)).debt) = (run σ H t).F.mass (κ (s - 20)) (boosted s) / (run σ H t).debt * q
      --> l : Le q (… + (↑(tilt (t + 1) ((run σ H t).word (H t))) / 1048576 - ↑((run σ H t).toll (H t)) / 1048576 - ∑ x ∈ range (n - t), (↑(er_lr (er_mult x (run σ H (t + x + 1)).w)) - ↑(er_mult x (run σ H (t + x + 1)).w) * ↑(er_gam (rel (run σ H (t + x + 1)).y ((run σ H (t + x + 1)).pos x)))) / 1048576))
      refine ((ih (by omo h)).mul l).mono ?_ (by rw [prod_range_succ, mul_assoc, mul_assoc _ _ q, ← e]; rfl)
      have : ∑ x ∈ range (t + 1), r x (t - x) = tilt (t + 1) ((run σ H t).word (H t)) / 1048576 - (run σ H t).toll (H t) / 1048576 := by
        have I := V.inv I (Nat.le_of_lt h)
        --> I : (run σ H t).Inv k
        have L := V.1 t h
        --> L : (run σ H t).Legal (H t)
        rw [tilt, St.toll, items_id (er_gam <| rel _ <| St.site _ ·), sum_list_map_count, sum_subset (s₁ := List.toFinset _) (s₂ := range (t + 1))
          (fun a h => mem_range.2 (by omo (I.word_lt L a (List.mem_toFinset.1 h)) (L.keep_le I) (ts t))) (by simp +contextual [List.count_eq_zero]),
          ← sub_div, Nat.cast_sum, Nat.cast_sum, ← sum_sub_distrib, sum_div, eq_comm, ← sum_range_reflect]
        --> ⊢ ∑ j ∈ range (t + 1), (↑(er_lr (List.count (t + 1 - 1 - j) (items id ((run σ H t).word (H t))))) - ↑(List.count (t + 1 - 1 - j) (items id ((run σ H t).word (H t))) • er_gam (rel (H t).y ((run σ H t).site (t + 1 - 1 - j))))) / 1048576 = ∑ x ∈ range (t + 1), r x (t - x)
        exact sum_congr rfl (by simp +contextual [r, p, mult_eq, run])
      rw [sum_range_succ _ t, this, run]; simp only [r, p]; linarith only
  have := (a n le_rfl).mul (St.has_plain 0 F (V.inv I le_rfl) (St.ear_stop _)).2
  --> this : Le ((∏ t ∈ range n, (run σ H t).share (H t) (future σ n H t (legs (run σ H t).f) 0) * er_invs (H t).o / (run σ H t).stepP (H t) / (run σ H t).place (H t)) * ((run σ H n).F.mass (κ (s - 20)) (boosted s) / (run σ H n).debt) * ((run σ H n).debt / (run σ H n).place stop)) (σ.pot - (run σ H n).pot + ∑ t ∈ range n, (∑ x ∈ range (t + 1), r x (t - x) - ∑ x ∈ range (n - t), r t x) + 0)
  rw [sum_sub_distrib, sum_range_diag_flip, St.pot.eq_1 (run ..), if_pos V.2, prod_div_distrib, ← V.3 n le_rfl] at this
  --> this : Le (((∏ x ∈ range n, (run σ H x).share (H x) (future σ n H x (legs (run σ H x).f) 0) * er_invs (H x).o / (run σ H x).stepP (H x)) / ∏ x ∈ range n, (run σ H x).place (H x)) * … * ((run σ H n).debt / (run σ H n).place (H n))) (σ.pot - 0 + (∑ m ∈ range n, ∑ k ∈ range (n - m), r m k - ∑ x ∈ range n, ∑ x_1 ∈ range (n - x), r x x_1) + 0)
  have d := St.debt_ne F (V.inv I le_rfl)
  --> d : (run σ H n).debt ≠ 0
  have m : 0 < er_mu (s - 20) := by unfold er_mu hy_env md_env; /-> ⊢ 0 < max (if s - 20 = 0 then |md_envT 0 (md_idx 1 0 0)| else 0) (hy_envT (s - 20) 0 (md_idx 1 0 0)) + 1e-8 -/ positivity
  grw [show |_| ≤ _ from this.mono le_rfl (y := ratio σ n H * (run σ H n).F.mass (κ (s - 20)) (boosted s)) (by rw [ratio, prod_range_succ]; field_simp)]
  --> ⊢ Real.exp (σ.pot - 0 + (∑ m ∈ range n, ∑ k ∈ range (n - m), r m k - ∑ x ∈ range n, ∑ x_1 ∈ range (n - x), r x x_1) + 0) * er_mu (s - 20) ^ k ≤ er_B s k
  subst e
  --> V : Valid (init s k) n H;  I : (init s k).Inv k
  --> ts : ∀ (t : ℕ), (run (init s k) H t).t = t ∧ (run (init s k) H t).s = s
  --> a : ∀ m ≤ n, Le ((∏ t ∈ range m, (run (init s k) H t).share (H t) (future (init s k) n H t (legs (run (init s k) H t).f) 0) * er_invs (H t).o / (run (init s k) H t).stepP (H t) / (run (init s k) H t).place (H t)) * ((run (init s k) H m).F.mass (κ (s - 20)) (boosted s) / (run (init s k) H m).debt)) ((init s k).pot - (run (init s k) H m).pot + …)
  --> this : Le (((∏ x ∈ range n, (run (init s k) H x).share (H x) (future (init s k) n H x (legs (run (init s k) H x).f) 0) * er_invs (H x).o / (run (init s k) H x).stepP (H x)) / ∏ x ∈ range n, (run (init s k) H x).place (H x)) * ((run (init s k) H n).F.mass (κ (s - 20)) (boosted s) / (run (init s k) H n).debt) * ((run (init s k) H n).debt / (run (init s k) H n).place (H n))) ((init s k).pot - 0 + … + 0)
  --> d : (run (init s k) H n).debt ≠ 0
  --> ⊢ Real.exp ((init s k).pot - 0 + … + 0) * er_mu (s - 20) ^ k ≤ er_B s k
  have b := init_bytes s (I.inst.2.1.trans I.inst.2.2)
  --> b : (init s k).k = k ∧ (init s k).u = 0 ∧ (init s k).v = 0 ∧ (init s k).x = 1
  have k0 : 0 < k := by omo I.num (show (init s k).t = 0 from rfl)
  simp [St.pot, St.lead, St.level, b, k0.ne']
  --> ⊢ Real.exp (lx (er_V (init s k).c (er_addr (init s k).s k 0 0) + er_extra ((init s k).s - 20) (legs (init s k).f)) + if (init s k).t = 0 then -Real.log ↑k else 0) * er_mu (s - 20) ^ k ≤ er_B s k
  simp [init, er_B, Real.exp_add, Real.exp_neg, Real.exp_log, k0, B_zero, tl_ex, lx, field]

end Valid
end
end Hub.Ear
end

section -- Hub.Ear.Link
/-! The numerics follow a history exactly when its event happens. -/

namespace Hub.Ear
noncomputable section
open Finset Numerics Prob Chance Tail

scoped macro "args% " f:term:max e:term:max n:num : term => (List.range n.getNat).foldlM (fun f i => `($f ($e $(Lean.quote i)))) f

variable {d : Draw} {j k n s t N job : ℕ} {σ : St} {μ : Move} {H : ℕ → Move} {w : ℝ}

def back (σ : St) (μ : Move) (j : ℕ) (d : Draw) (y : ℕ) : ℕ := if σ.ear μ ≠ 0 ∧ y = 0 then 0 else if σ.yp ≠ 0 then σ.yp else if σ.w = 0 then σ.pos σ.i else
  if σ.ear μ = 0 then alone (er_site d (j + 16)) σ.h σ.w σ.pos else bridge (er_site d (j + 16)) σ.h (σ.ear μ) y (σ.pos (tl_nth 0 σ.w))

def fast (n j : ℕ) (d : Draw) (σ : St) : ℕ := args% (er_fast n d j σ.s σ.st σ.f σ.c σ.w σ.i σ.yp (σ.l 0) (σ.l 1) (σ.l 2) (σ.l 3)) σ.pos 18
def leaf (job : ℕ) (w b : ℝ) (e : ℕ → ℕ) (d : Draw) : ℝ := args% (er_leaf d job w b) e 48
def lid (job s k : ℕ) (w m : ℝ) : ℝ := min (|w * (m * er_mu (s - 20) ^ k)| / er_gain job + 1e-6) (er_beta job)

def codes (σ : St) (H : ℕ → Move) : ℕ → List ℕ
  | 0 => []
  | t + 1 => flat (fun g a => er_line g (t + 1) (t - a) (rel (H t).y ((run σ H t).site a))) ((run σ H t).took (H t)) ++ codes σ H t

theorem Pos.ne (h : Pos n) : n ≠ 0 := fun e => by simpa [e, dig] using h 0

attribute [local irreducible] er_inside er_fresh er_X er_site er_siteP er_mode er_start er_second er_next er_key er_classOf er_ear er_took er_left er_join er_span er_cell
  er_leaf er_share er_stepP er_invs er_line

theorem back_eq (I : σ.Inv k) (S : σ.Sites μ j d) (L : σ.Legal μ ∨ μ = stop) : back σ μ j d (σ.early μ) = σ.y := by
  have : σ.ear μ = 0 ∨ μ.y ≠ 0 := L.symm.imp (fun e : μ = stop => e ▸ σ.ear_stop) (I.near' · |>.1.ne)
  rw [back, if_neg (by unfold St.early; /-> ⊢ ¬(σ.ear μ ≠ 0 ∧ (if σ.ear μ = 0 then 0 else μ.y) = 0) -/ split <;> omega)]
  --> ⊢ (if σ.yp ≠ 0 then σ.yp else if σ.w = 0 then σ.pos σ.i else if σ.ear μ = 0 then alone (er_site d (j + 16)) σ.h σ.w σ.pos else bridge (er_site d (j + 16)) σ.h (σ.ear μ) (σ.early μ) (σ.pos (tl_nth 0 σ.w))) = σ.y
  split; /-> h✝ : σ.yp ≠ 0  ⊢ σ.yp = σ.y -/ omo I.yp ‹σ.yp ≠ 0›
  --> h✝ : ¬σ.yp ≠ 0  ⊢ (if σ.w = 0 then σ.pos σ.i else …) = σ.y
  split; /-> h✝ : σ.w = 0  ⊢ σ.pos σ.i = σ.y -/ exacts [I.restart ‹_›, S.2 ⟨not_not.1 ‹_›, ‹_›⟩]

theorem St.Inv.core (I : σ.Inv k) (a) : ¬(σ.y = σ.pos a ∧ a + 1 < σ.x) := fun h => nomatch I.inj h.2.pos h.2 h.1

theorem fast_eq (I : σ.Inv k) (A : σ.Acts μ j d) (S : σ.Sites μ j d) (L : σ.Legal μ ∨ μ = stop) (h : σ.t ≤ 18) : fast n j d σ =
    if μ.o = 0 then if σ.k + σ.u + σ.v = 0 then 18 - n else 0 else if n = 0 then 128 else fast (n - 1) (j + 20) d (σ.step μ) := by
  rw [fast]; unfold er_fast
  extract_lets +onlyGivenNames p late x o i m r0 r1 r2 r3
  --> p : ℕ → ℕ;  late : ℕ → ℕ → ℕ;  x o i m r0 r1 r2 r3 : ℕ  ⊢ (long)
  have hp : p = σ.pos := funext fun a => by
    --> a : ℕ  ⊢ p a = σ.pos a
    obtain l | l := lt_or_ge a 18
    --> l : a < 18
    · interval_cases a <;> rfl
    --> l : 18 ≤ a
    have e (b) (h : b ≤ 18) : ¬a < b := by omo h l
    simp [p, e, show a ≠ 0 by omo l, -Order.lt_two_iff]
    --> ⊢ σ.pos 17 = σ.pos a
    exact ((I.within 18).2 h).trans ((I.within (a + 1)).2 (by omo h l)).symm
  have hz : late (σ.ear μ) (σ.early μ) = σ.y := by rw [← back_eq I S L]; unfold late; rw [hp]; rfl
  have hx : x = if B4 σ.f ≠ 0 then 1 else σ.y := ite_congr rfl (fun _ => rfl) fun e => by simpa [St.early, St.ear_eq, e] using hz
  have ho : o = μ.o := (if_neg (by rw [hx]; split <;> simp [I.near.1.ne])).trans A.1
  have hi : i = μ.i := by simp only [i, ho, A.2.1]
  have hm : m = σ.m μ := by simp only [m, ho, hi, St.m]
  have hr (g : Fin 4) : (if B o g = B m g then 0 else tl_rand d (j + (8 + g)) (tl_binT (tl_pop (σ.l g)) (B o g - B m g))) = μ.r g := by
    rw [← A.2.2, ho, hm, count_eq, binT_eq]; /-> ⊢ (if B μ.o g = B (σ.m μ) g then 0 else tl_rand d (j + (8 + ↑g)) ((tl_pop (σ.l g)).choose (B μ.o g - B (σ.m μ) g))) = tl_rand d (j + (8 + ↑g)) ((tl_pop (σ.l g)).choose (B μ.o g - B (σ.m μ) g)) -/ split_ifs with e <;> simp [e, tl_rand]
  obtain ⟨h0, h1, h2, h3⟩ : r0 = _ ∧ r1 = _ ∧ r2 = _ ∧ r3 = _ := forall4.1 hr
  --> h0 : r0 = μ.r 0;  h1 : r1 = μ.r 1;  h2 : r2 = μ.r 2;  h3 : r3 = μ.r 3  ⊢ (long)
  clear_value *; subst hp ho hi hm h0 h1 h2 h3
  --> hr : ∀ (g : Fin 4), (if B μ.o g = B (σ.m μ) g then 0 else tl_rand d (j + (8 + ↑g)) (tl_binT (tl_pop (σ.l g)) (B μ.o g - B (σ.m μ) g))) = μ.r g
  --> ⊢ (long)
  extract_lets w g y z
  --> w g y z : ℕ  ⊢ (long)
  have hy : y = σ.early μ := S.1
  replace hz : z = σ.y := by simp +contextual only [z, hy, hx, show late g _ = _ from hz, bytes σ.f, if_false, ite_self]
  simp only [hz, hy, σ.bytes, I.near.1.ne, fun a b (h : a + 1 = b) => h ▸ I.core a, Nat.reduceAdd, or_self, and_false, if_false]
  rfl

local notation "T" => er_run.T d s k

variable (d s k) in
abbrev Agree (t : ℕ) (σ : St) : Prop := σ.s = s ∧ T t 0 ≠ 0 ∧ σ.pos 0 ≠ 0 ∧ T t 1 = σ.i ∧ T t 7 = σ.w ∧ T t 8 = σ.yp ∧ T t 9 = σ.pos 0 ∧ (∀ a, T (t - a) 9 = σ.pos a) ∧
  T t 10 = σ.l 0 ∧ T t 11 = σ.l 1 ∧ T t 12 = σ.l 2 ∧ T t 13 = σ.l 3 ∧ T t 14 = σ.st ∧ T t 15 = σ.f ∧ T t 16 = σ.c

abbrev Reads (R : ℕ → ℕ) (μ : Move) : Prop := R 0 = μ.o ∧ R 1 = μ.i ∧ R 3 = μ.r 0 ∧ R 4 = μ.r 1 ∧ R 5 = μ.r 2 ∧ R 6 = μ.r 3

set_option hygiene false in
local macro "col% " i:num h:term:max : term => `((by
  have col := er_run.T.eq_1 d s k (t + 1) $i
  conv_rhs at col => simp only [↓reduceIte, Nat.succ_ne_zero, Nat.reduceEqDiff, Nat.reduceLT, Nat.reduceAdd, Nat.reduceSub, Nat.add_sub_cancel, Nat.sub_zero, $h:term, or_self]
  exact col))

namespace Agree
variable (A : Agree d k s t σ)
include A

theorem col2 : T (t + 1) 2 = er_fresh σ.f (T (t + 1) 0) (T (t + 1) 1) := col% 2 A

theorem reads : Reads (T (t + 1)) μ ↔ σ.Acts μ (20 * (t + 1)) d := by
  have a : T (t + 1) 0 = er_start d (20 * (t + 1)) s σ.st σ.c := col% 0 A
  have b : T (t + 1) 1 = er_second d (20 * (t + 1) + 7) (s - 20) σ.st σ.f (T (t + 1) 0) := col% 1 A
  have c : ∀ g : Fin 4, T (t + 1) (3 + g) = tl_rand d (20 * (t + 1) + (8 + g)) (er_count (σ.l g) (T (t + 1) 0) (T (t + 1) 2) g) :=
    forall4.2 ⟨col% 3 A, col% 4 A, col% 5 A, col% 6 A⟩
  rw [St.Acts, A.1, ← a]
  --> ⊢ Reads (T (t + 1)) μ ↔ T (t + 1) 0 = μ.o ∧ er_second d (20 * (t + 1) + 7) (s - 20) σ.st σ.f μ.o = μ.i ∧ ∀ (g : Fin 4), tl_rand d (20 * (t + 1) + (8 + ↑g)) (er_count (σ.l g) μ.o (σ.m μ) ↑g) = μ.r g
  refine and_congr_right fun ho => ?_
  --> ho : T (t + 1) 0 = μ.o
  --> ⊢ T (t + 1) 1 = μ.i ∧ T (t + 1) 3 = μ.r 0 ∧ T (t + 1) 4 = μ.r 1 ∧ T (t + 1) 5 = μ.r 2 ∧ T (t + 1) 6 = μ.r 3 ↔ …
  rw [← ho, ← b]
  --> ⊢ … ↔ T (t + 1) 1 = μ.i ∧ ∀ (g : Fin 4), tl_rand d (20 * (t + 1) + (8 + ↑g)) (er_count (σ.l g) (T (t + 1) 0) (σ.m μ) ↑g) = μ.r g
  refine and_congr_right fun hi => ?_
  --> hi : T (t + 1) 1 = μ.i
  --> ⊢ T (t + 1) 3 = μ.r 0 ∧ T (t + 1) 4 = μ.r 1 ∧ T (t + 1) 5 = μ.r 2 ∧ T (t + 1) 6 = μ.r 3 ↔ ∀ (g : Fin 4), tl_rand d (20 * (t + 1) + (8 + ↑g)) (er_count (σ.l g) (T (t + 1) 0) (σ.m μ) ↑g) = μ.r g
  simp [St.m, ← ho, ← hi, ← A.col2, ← c, forall4]

theorem word (R : Reads (T (t + 1)) μ) : T (t + 1) 2 = σ.m μ ∧ T (t + 1) 7 = σ.word μ := by
  have a : T (t + 1) 2 = σ.m μ := by simp only [A.col2, R, St.m]
  exact ⟨a, col% 7 (And.intro A (And.intro R a))⟩

theorem site (R : Reads (T (t + 1)) μ) : T (t + 1) 8 = (if σ.ear μ = 0 then 0 else σ.far μ (er_site d (20 * (t + 1) + 12))) ∧
    ∀ y ≠ 0, T (t + 1) 9 = y ↔ back σ μ (20 * (t + 1)) d (T (t + 1) 8) = y ∧ (σ.w ≠ 0 → ∀ a < σ.x - 1, y ≠ σ.pos a) := by
  have h := And.intro A (And.intro R (A.word R))
  --> h : Agree d k s t σ ∧ Reads (T (t + 1)) μ ∧ T (t + 1) 2 = σ.m μ ∧ T (t + 1) 7 = σ.word μ
  have e : T (t + 1) 9 = let y := back σ μ (20 * (t + 1)) d (T (t + 1) 8); if σ.w = 0 then y else y * ∏ a ∈ range (σ.x - 1), if y = σ.pos a then 0 else 1 := by
    rw [back, St.h, A.1]; /-> ⊢ T (t + 1) 9 = let y := if σ.ear μ ≠ 0 ∧ T (t + 1) 8 = 0 then 0 else if σ.yp ≠ 0 then σ.yp else if σ.w = 0 then σ.pos σ.i else if σ.ear μ = 0 then alone (er_site d (20 * (t + 1) + 16)) (8 * (s - 20) + B4 σ.st) σ.w σ.pos else bridge (er_site d (20 * (t + 1) + 16)) (8 * (s - 20) + B4 σ.st) (σ.ear μ) (T (t + 1) 8) (σ.pos (tl_nth 0 σ.w)); … -/ exact col% 9 h
  refine ⟨by rw [St.far, A.1]; exact col% 8 h, ?_⟩
  --> ⊢ ∀ (y : ℕ), y ≠ 0 → (T (t + 1) 9 = y ↔ back σ μ (20 * (t + 1)) d (T (t + 1) 8) = y ∧ (σ.w ≠ 0 → ∀ a < σ.x - 1, y ≠ σ.pos a))
  simp only [e, ← ite_not (_ = σ.pos _), prod_boole, mem_range]
  --> ⊢ ∀ (y : ℕ), y ≠ 0 → ((if σ.w = 0 then … else back σ μ (20 * (t + 1)) d (T (t + 1) 8) * if ∀ i < σ.x - 1, ¬back σ μ (20 * (t + 1)) d (T (t + 1) 8) = σ.pos i then 1 else 0) = y ↔ back σ μ (20 * (t + 1)) d (T (t + 1) 8) = y ∧ …)
  clear * -; generalize back _ _ _ _ _ = x; /-> x : ℕ  ⊢ ∀ (y : ℕ), y ≠ 0 → ((if σ.w = 0 then x else x * if ∀ i < σ.x - 1, ¬x = σ.pos i then 1 else 0) = y ↔ x = y ∧ …) -/ grind

theorem step (R : Reads (T (t + 1)) μ) (h : μ.o ≠ 0 ∧ σ.y ≠ 0 ∧ T (t + 1) 8 = σ.early μ ∧ T (t + 1) 9 = σ.y) : Agree d k s (t + 1) (σ.step μ) := by
  have e := And.intro A (And.intro R (And.intro h (A.word R)))
  --> e : Agree d k s t σ ∧ Reads (T (t + 1)) μ ∧ (μ.o ≠ 0 ∧ σ.y ≠ 0 ∧ T (t + 1) 8 = σ.early μ ∧ T (t + 1) 9 = σ.y) ∧ T (t + 1) 2 = σ.m μ ∧ T (t + 1) 7 = σ.word μ
  exact ⟨A.1, R.1 ▸ h.1, h.2.1, R.2.1, (A.word R).2, h.2.2.1, h.2.2.2, by rintro (_ | _) <;> simp [St.site, e],
    col% 10 e, col% 11 e, col% 12 e, col% 13 e, col% 14 e, col% 15 e, by rw [St.step_c, A.1]; /-> ⊢ T (t + 1) 16 = er_classOf (s - 20) (er_tag σ.c) μ.o -/ exact col% 16 e⟩

end Agree

theorem agree_init : Agree d k s 0 (init s k) := by simp [Agree, er_run.T.eq_1 d s k 0, init]

theorem site_spec (h : T (t + 1) 9 ≠ 0) : T t 9 ≠ 0 ∧ (T t 8 ≠ 0 → T t 8 = T (t + 1) 9) ∧ (er_ear (T t 15) (T (t + 1) 0) (T (t + 1) 2) ≠ 0 → T (t + 1) 8 ≠ 0) ∧
    (T t 8 = 0 → T t 7 = 0 → T (t + 1) 9 = T (t - T t 1) 9) ∧ (T t 7 ≠ 0 → ∀ a < B (T t 14) 3 - 1, T (t + 1) 9 ≠ T (t - a) 9) := by
  have a : ¬(T t 0 = 0 ∨ T t 9 = 0) := fun a => h (col% 9 a)
  have A : Agree d k s t ⟨s, t, T t 14, T t 15, T t 16, T t 7, T t 1, T t 8, (T t <| 10 + ·), fun a => T (t - a) 9, 0, (init 0 0).F⟩ := by simpa [Agree] using a
  have := ((A.site (μ := ⟨T (t + 1) 0, T (t + 1) 1, (T (t + 1) <| 3 + ·), 0⟩) (by simp [Reads])).2 _ h).1 rfl
  unfold back St.ear St.m St.x at this
  simp only [← A.col2] at this
  clear A; generalize T = R at *; /-> R : ℕ → ℕ → ℕ;  h : R (t + 1) 9 ≠ 0;  a : ¬(R t 0 = 0 ∨ R t 9 = 0)  ⊢ R t 9 ≠ 0 ∧ (R t 8 ≠ 0 → R t 8 = R (t + 1) 9) ∧ (er_ear (R t 15) (R (t + 1) 0) (R (t + 1) 2) ≠ 0 → R (t + 1) 8 ≠ 0) ∧ (R t 8 = 0 → R t 7 = 0 → R (t + 1) 9 = R (t - R t 1) 9) ∧ (R t 7 ≠ 0 → ∀ a < B (R t 14) 3 - 1, R (t + 1) 9 ≠ R (t - a) 9) -/ grind only

theorem exists_valid (I : (init s k).Inv k) (h : er_run d job s k N w ≠ 0) : ∃ n H, Valid (init s k) n H ∧ Event (init s k) n H d := by
  unfold er_run at h
  extract_lets +onlyGivenNames n valid at h
  --> n : ℕ;  valid : ℕ → ℕ
  obtain ⟨h0, h1, h2⟩ : T (n + 1) 9 ≠ 0 ∧ T n 14 % 16777216 = 0 ∧ ∀ t < n, valid t ≠ 0 := by simpa [prod_eq_zero_iff] using (ite_ne_left_iff.1 h).1
  clear h; clear_value n
  have z (t) (h : t ≤ n) : T (t + 1) 9 ≠ 0 := Nat.decreasingInduction (motive := fun t _ => T (t + 1) 9 ≠ 0) (fun _ _ h => (site_spec h).1) h0 h
  let H (t) : Move := if t < n then ⟨T (t + 1) 0, T (t + 1) 1, (T (t + 1) <| 3 + ·), T (t + 2) 9⟩ else stop
  have y {t} (h : t < n) : T (t + 2) 9 = (H t).y := by simp [H, h]
  have done {σ} (A : Agree d k s n σ) : σ.k + σ.u + σ.v = 0 := by simpa only [A, σ.bytes] using h1
  have r {t σ} (h : t ≤ n) (A : Agree d k s t σ) : Reads (T (t + 1)) (H t) ∧ T (t + 1) 8 = σ.early (H t) := by
    have R : Reads (T (t + 1)) (H t) := by
      unfold H; split_ifs with l
      --> l : t < n
      --> ⊢ Reads (T (t + 1)) { o := T (t + 1) 0, i := T (t + 1) 1, r := fun x => T (t + 1) (3 + ↑x), y := T (t + 2) 9 }
      exacts [by simp [Reads], A.reads.2 (σ.acts_stop _ _ (done (h.eq_of_not_lt l ▸ A)))]
    refine ⟨R, ?_⟩
    --> ⊢ T (t + 1) 8 = σ.early (H t)
    unfold St.early; split_ifs with e
    --> e : σ.ear (H t) = 0  ⊢ T (t + 1) 8 = 0
    · rw [(A.site R).1, if_pos e]
    --> e : ¬σ.ear (H t) = 0  ⊢ T (t + 1) 8 = (H t).y
    have l : t < n := not_not.1 fun l => e (by simp only [H, if_neg l, σ.ear_stop])
    exact ((site_spec (z _ l)).2.1 ((site_spec (z _ h)).2.2.1 (by simpa only [A, R, A.word R] using! e))).trans (y l)
  let σ := run (init s k) H
  have a (t) (h : t ≤ n) : Agree d k s t (σ t) ∧ (σ t).Inv k ∧ T (t + 1) 9 = (σ t).y ∧ ∀ u < t, (σ u).Legal (H u) := by
    induction t with
    --> h : 0 ≤ n  ⊢ Agree d k s 0 (σ 0) ∧ (σ 0).Inv k ∧ T (0 + 1) 9 = (σ 0).y ∧ ∀ u < 0, (σ u).Legal (H u)
    | zero => exact ⟨agree_init, I, by simpa [agree_init, init] using! (site_spec (z _ h)).2.2.2.1, nofun⟩
    | succ t ih =>
      --> ih : t ≤ n → Agree d k s t (σ t) ∧ (σ t).Inv k ∧ T (t + 1) 9 = (σ t).y ∧ ∀ u < t, (σ u).Legal (H u)
      --> h : t + 1 ≤ n
      --> ⊢ Agree d k s (t + 1) (σ (t + 1)) ∧ (σ (t + 1)).Inv k ∧ T (t + 1 + 1) 9 = (σ (t + 1)).y ∧ ∀ u < t + 1, (σ u).Legal (H u)
      obtain ⟨A, I, e, ih⟩ := ih (Nat.le_of_lt h)
      --> A : Agree d k s t (σ t);  I : (σ t).Inv k;  e : T (t + 1) 9 = (σ t).y
      --> ih : ∀ u < t, (σ u).Legal (H u)
      obtain ⟨R, e8⟩ := r (Nat.le_of_lt h) A
      --> R : Reads (T (t + 1)) (H t);  e8 : T (t + 1) 8 = (σ t).early (H t)
      have v := h2 t h
      --> v : valid t ≠ 0
      simp only [valid, mul_ne_zero_iff, prod_ne_zero_iff, A, R, A.word R, y h] at v
      --> v : (er_legal (σ t).st (σ t).f (H t).o (H t).i ≠ 0 ∧ ∀ a ∈ range 4, (if T (t + 1) (3 + a) < er_count (T t (10 + a)) (H t).o ((σ t).m (H t)) a then 1 else 0) ≠ 0) ∧ ∀ a ∈ range (tl_pop ((σ t).word (H t))), er_inside (140739635871744 + (H t).y - T (t + 1 - tl_nth a ((σ t).word (H t))) 9) ≠ 0
      obtain ⟨⟨l, sub⟩, near⟩ := v
      --> near : ∀ a ∈ range (tl_pop ((σ t).word (H t))), er_inside (140739635871744 + (H t).y - T (t + 1 - tl_nth a ((σ t).word (H t))) 9) ≠ 0
      --> l : er_legal (σ t).st (σ t).f (H t).o (H t).i ≠ 0
      --> sub : ∀ a ∈ range 4, (if T (t + 1) (3 + a) < er_count (T t (10 + a)) (H t).o ((σ t).m (H t)) a then 1 else 0) ≠ 0
      have L : (σ t).Legal₀ (H t) := have ⟨a, b, c, d, e, f⟩ := (ite_ne_right_iff.1 l).1; ⟨⟨a, b, c, d, e⟩, f⟩
      have A' := A.step R ⟨L.ne, I.near.1.ne, e8, e⟩
      --> A' : Agree d k s (t + 1) ((σ t).step (H t))
      replace sub (g : Fin 4) : (H t).r g < er_count ((σ t).l g) (H t).o ((σ t).m (H t)) g := by
        have := sub g (by simp); /-> this : (if T (t + 1) (3 + ↑g) < er_count (T t (10 + ↑g)) (H t).o ((σ t).m (H t)) ↑g then 1 else 0) ≠ 0 -/ fin_cases g <;> simpa [A, R] using this
      simp only [count_eq] at sub
      --> sub : ∀ (g : Fin 4), (H t).r g < (tl_pop ((σ t).l g)).choose (B (H t).o g - B ((σ t).m (H t)) g)
      suffices (σ t).Legal (H t) from ⟨A', I.step this, y h, Nat.forall_lt_succ_right.2 ⟨ih, this⟩⟩
      refine ⟨L, sub, ?_, (St.forall_word L.le.2).1 (by simpa [items, A', rel] using near)⟩
      --> ⊢ if (σ t).u + (σ t).v = 0 then (H t).y = (σ t).site (H t).i else ∀ a < (σ t).x, (H t).y ≠ (σ t).site a
      have := (site_spec (z _ h)).2.2.2
      --> this : (T (t + 1) 8 = 0 → T (t + 1) 7 = 0 → T (t + 1 + 1) 9 = T (t + 1 - T (t + 1) 1) 9) ∧ (T (t + 1) 7 ≠ 0 → ∀ a < B (T (t + 1) 14) 3 - 1, T (t + 1 + 1) 9 ≠ T (t + 1 - a) 9)
      simp only [A', y h, ← St.x.eq_1, L.next I, St.step_w, ne_eq, ← pop_eq_zero (w := St.word ..), St.pop_word L.le.2 sub] at this
      --> this : (((σ t).step (H t)).yp = 0 → legs (H t).o = 0 → (H t).y = ((σ t).step (H t)).pos ((σ t).step (H t)).i) ∧ (¬legs (H t).o = 0 → ∀ a < (σ t).keep (H t) + 1 - 1, ¬(H t).y = ((σ t).step (H t)).pos a)
      simp only [← L.root]
      --> ⊢ if legs (H t).o = 0 then (H t).y = (σ t).site (H t).i else ∀ a < (σ t).x, (H t).y ≠ (σ t).site a
      split_ifs with c <;> simpa [c, St.early, St.ear_eq, St.keep] using this
  refine ⟨n, H, ⟨(a n le_rfl).2.2.2, done (a n le_rfl).1, fun t h => if_neg h.not_gt⟩, fun t h => ?_⟩
  --> t : ℕ;  h : t < n + 1
  --> ⊢ (run (init s k) H t).Acts (H t) (20 * (t + 1)) d ∧ (run (init s k) H t).Sites (H t) (20 * (t + 1)) d
  obtain ⟨A, I, e, -⟩ := a t (Nat.le_of_lt_succ h)
  --> A : Agree d k s t (σ t);  I : (σ t).Inv k;  e : T (t + 1) 9 = (σ t).y
  obtain ⟨R, e8⟩ := r (Nat.le_of_lt_succ h) A
  --> R : Reads (T (t + 1)) (H t);  e8 : T (t + 1) 8 = (σ t).early (H t)
  refine ⟨A.reads.1 R, (A.site R).1.symm.trans e8, fun (p : (σ t).Pending) => ?_⟩
  --> p : (σ t).Pending
  --> ⊢ (run (init s k) H t).late (H t) (er_site d (20 * (t + 1) + 16)) = (run (init s k) H t).y
  have := (((A.site R).2 _ I.near.1.ne).1 e).1
  --> this : back (σ t) (H t) (20 * (t + 1)) d (T (t + 1) 8) = (σ t).y
  rw [back, if_neg p.2, if_neg (not_not.2 p.1), e8] at this
  --> this : (if (σ t).ear (H t) ≠ 0 ∧ (σ t).early (H t) = 0 then 0 else if (σ t).ear (H t) = 0 then alone (er_site d (20 * (t + 1) + 16)) (σ t).h (σ t).w (σ t).pos else bridge (er_site d (20 * (t + 1) + 16)) (σ t).h ((σ t).ear (H t)) ((σ t).early (H t)) ((σ t).pos (tl_nth 0 (σ t).w))) = (σ t).y
  exact ((ite_eq_iff.1 this).resolve_left (I.near.1.ne ·.2.symm)).2

namespace Valid
variable (V : Valid (init s k) n H) (I : (init s k).Inv k) (E : Event (init s k) n H d)
include V

theorem cases (h : t ≤ n) : (run (init s k) H t).Legal (H t) ∨ H t = stop := (lt_or_ge t n).imp (V.1 t) (V.3 t)

include I E

theorem probe : n ≤ er_probe d s k := by
  suffices ∀ m t, t + m = 18 → t ≤ n → n ≤ fast m (20 * (t + 1)) d (run (init s k) H t) by
    --> this : ∀ (m t : ℕ), t + m = 18 → t ≤ n → n ≤ fast m (20 * (t + 1)) d (run (init s k) H t)
    simpa [fast, run, init, er_probe] using this 18 0
  intro m
  --> m : ℕ  ⊢ ∀ (t : ℕ), t + m = 18 → t ≤ n → n ≤ fast m (20 * (t + 1)) d (run (init s k) H t)
  induction m using Nat.strong_induction_on with | _ m ih =>
  --> ih : ∀ m_1 < m, ∀ (t : ℕ), t + m_1 = 18 → t ≤ n → n ≤ fast m_1 (20 * (t + 1)) d (run (init s k) H t)
  intro t e h
  --> t : ℕ;  e : t + m = 18;  h : t ≤ n
  rw [fast_eq (V.inv I h) (E t (by omo h)).1 (E t (by omo h)).2 (V.cases h) (by omo e (run_init s k H t))]
  --> ⊢ n ≤ if (H t).o = 0 then if (run (init s k) H t).k + (run (init s k) H t).u + (run (init s k) H t).v = 0 then 18 - m else 0 else if m = 0 then 128 else fast (m - 1) (20 * (t + 1) + 20) d ((run (init s k) H t).step (H t))
  obtain rfl | l := h.eq_or_lt
  --> V : Valid (init s k) t H;  E : Event (init s k) t H d
  --> ih : ∀ m_1 < m, ∀ (t_1 : ℕ), t_1 + m_1 = 18 → t_1 ≤ t → t ≤ fast m_1 (20 * (t_1 + 1)) d (run (init s k) H t_1)
  --> h : t ≤ t
  --> ⊢ t ≤ if (H t).o = 0 then if (run (init s k) H t).k + (run (init s k) H t).u + (run (init s k) H t).v = 0 then 18 - m else 0 else if m = 0 then 128 else fast (m - 1) (20 * (t + 1) + 20) d ((run (init s k) H t).step (H t))
  · rw [V.3 t h, if_pos (by rfl), if_pos V.2]; /-> ⊢ t ≤ 18 - m -/ omo e
  --> l : t < n
  rw [if_neg (V.1 t l).ne]; split_ifs with c
  --> c : m = 0  ⊢ n ≤ 128
  exacts [by omo (run_init s k H n) (V.inv I le_rfl).t_le, ih _ (by omo c) (t + 1) (by omo c e) l]

theorem agree (h : t ≤ n) : let σ := run (init s k) H t; Agree d k s t σ ∧ Reads (T (t + 1)) (H t) ∧
    (T (t + 1) 2 = σ.m (H t) ∧ T (t + 1) 7 = σ.word (H t)) ∧ T (t + 1) 8 = σ.early (H t) ∧ T (t + 1) 9 = σ.y := by
  induction t using Nat.strong_induction_on with | _ t ih =>
  --> ih : ∀ m < t, m ≤ n → let σ := run (init s k) H m; Agree d k s m σ ∧ Reads (T (m + 1)) (H m) ∧ (T (m + 1) 2 = σ.m (H m) ∧ T (m + 1) 7 = σ.word (H m)) ∧ T (m + 1) 8 = σ.early (H m) ∧ T (m + 1) 9 = σ.y
  have A : Agree d k s t (run (init s k) H t) := by
    obtain _ | t := t
    --> ih : ∀ m < 0, m ≤ n → let σ := run (init s k) H m; Agree d k s m σ ∧ Reads (T (m + 1)) (H m) ∧ (T (m + 1) 2 = σ.m (H m) ∧ T (m + 1) 7 = σ.word (H m)) ∧ T (m + 1) 8 = σ.early (H m) ∧ T (m + 1) 9 = σ.y
    --> h : 0 ≤ n  ⊢ Agree d k s 0 (run (init s k) H 0)
    · exact agree_init
    --> ih : ∀ m < t + 1, …;  h : t + 1 ≤ n  ⊢ Agree d k s (t + 1) (run (init s k) H (t + 1))
    obtain ⟨A, R, -, e⟩ := ih t (by simp) (by omo h)
    --> A : Agree d k s t (run (init s k) H t);  R : Reads (T (t + 1)) (H t)
    --> e : T (t + 1) 8 = (run (init s k) H t).early (H t) ∧ T (t + 1) 9 = (run (init s k) H t).y
    exact A.step R ⟨(V.1 t h).ne, (V.inv I (by omo h)).near.1.ne, e⟩
  obtain ⟨R, S⟩ := (E t (by omo h)).imp_left A.reads.2
  --> R : Reads (T (t + 1)) (H t);  S : (run (init s k) H t).Sites (H t) (20 * (t + 1)) d
  have e := (A.site R).1.trans S.1
  --> e : T (t + 1) 8 = (run (init s k) H t).early (H t)
  have I := V.inv I h
  --> I : (run (init s k) H t).Inv k
  exact ⟨A, R, A.word R, e, ((A.site R).2 _ I.near.1.ne).2 ⟨e ▸ back_eq I S (V.cases h), fun _ a h e => I.core a ⟨e, by omo h⟩⟩⟩

theorem unique {m G} (V' : Valid (init s k) m G) (E' : Event (init s k) m G d) : n = m ∧ H = G := by
  have e {t} (h : t ≤ n) (h' : t ≤ m) := (V'.agree I E' h').2
  --> e : ∀ {t : ℕ}, t ≤ n → t ≤ m → Reads (T (t + 1)) (G t) ∧ (T (t + 1) 2 = (run (init s k) G t).m (G t) ∧ T (t + 1) 7 = (run (init s k) G t).word (G t)) ∧ T (t + 1) 8 = (run (init s k) G t).early (G t) ∧ T (t + 1) 9 = (run (init s k) G t).y
  simp +contextual only [Reads, V.agree I E] at e
  --> e : ∀ {t : ℕ}, t ≤ n → t ≤ m → ((H t).o = (G t).o ∧ (H t).i = (G t).i ∧ (H t).r 0 = (G t).r 0 ∧ (H t).r 1 = (G t).r 1 ∧ (H t).r 2 = (G t).r 2 ∧ (H t).r 3 = (G t).r 3) ∧ ((run (init s k) H t).m (H t) = (run (init s k) G t).m (G t) ∧ (run (init s k) H t).word (H t) = (run (init s k) G t).word (G t)) ∧ (run (init s k) H t).early (H t) = (run (init s k) G t).early (G t) ∧ (run (init s k) H t).y = (run (init s k) G t).y
  obtain l | rfl | l := lt_trichotomy n m
  --> l : n < m
  · exact ((V'.1 n l).ne ((e le_rfl l.le).1.1.symm.trans (congrArg _ (V.3 n le_rfl)))).elim
  swap; /-> l : m < n -/ exact ((V.1 m l).ne ((e l.le le_rfl).1.1.trans (congrArg _ (V'.3 m le_rfl)))).elim
  --> V' : Valid (init s k) n G;  E' : Event (init s k) n G d;  e : ∀ {t : ℕ}, t ≤ n → t ≤ n → …
  --> ⊢ n = n ∧ H = G
  refine ⟨rfl, funext fun t => (le_or_gt n t).elim (fun h => by rw [V.3 t h, V'.3 t h]) fun h => ?_⟩
  --> t : ℕ;  h : t < n  ⊢ H t = G t
  have ⟨a, b, c⟩ := (e h.le h.le).1
  --> a : (H t).o = (G t).o;  b : (H t).i = (G t).i
  --> c : (H t).r 0 = (G t).r 0 ∧ (H t).r 1 = (G t).r 1 ∧ (H t).r 2 = (G t).r 2 ∧ (H t).r 3 = (G t).r 3
  exact Move.ext a b (funext (forall4.2 c)) (e h h).2.2.2

theorem run_eq (h : n ≤ N) : er_run d job s k N w = leaf job (w * ratio (init s k) n H)
    (lid job s k (w * ratio (init s k) n H) ((run (init s k) H n).F.mass (κ (s - 20)) (boosted s))) ((codes (init s k) H n).getD · 0) (part d 0) := by
  have A {t} := V.agree (t := t) I E
  --> A : ∀ {t : ℕ}, t ≤ n → have σ := run (init s k) H t; Agree d k s t σ ∧ Reads (T (t + 1)) (H t) ∧ (T (t + 1) 2 = σ.m (H t) ∧ T (t + 1) 7 = σ.word (H t)) ∧ T (t + 1) 8 = σ.early (H t) ∧ T (t + 1) 9 = σ.y
  simp only at A
  --> A : ∀ {t : ℕ}, t ≤ n → Agree d k s t (run (init s k) H t) ∧ Reads (T (t + 1)) (H t) ∧ (T (t + 1) 2 = (run (init s k) H t).m (H t) ∧ T (t + 1) 7 = (run (init s k) H t).word (H t)) ∧ T (t + 1) 8 = (run (init s k) H t).early (H t) ∧ T (t + 1) 9 = (run (init s k) H t).y
  have hn : ∑ t ∈ range N, min (T (t + 1) 0) 1 = n := by
    have z (t) (h : n ≤ t) : T (t + 1) 0 = 0 := by
      induction h with
      --> h : n ≤ N  ⊢ T (n + 1) 0 = 0
      | refl => simp only [A le_rfl, V.3 n le_rfl, stop]
      --> h : n ≤ N;  u : ℕ;  a✝ : n.le u;  ih : T (u + 1) 0 = 0  ⊢ T (u.succ + 1) 0 = 0
      | @step u _ ih => generalize e : u + 1 = t at ih; rw [Nat.succ_eq_add_one, e]; /-> e : u + 1 = t;  ih : T t 0 = 0  ⊢ T (t + 1) 0 = 0 -/ exact col% 0 (Or.inl (b := T t 9 = 0) ih)
    refine (sum_congr rfl fun t _ => ?_).trans ((sum_lt_ite N n fun _ => 1).trans (by simpa))
    --> t : ℕ;  x✝ : t ∈ range N  ⊢ min (T (t + 1) 0) 1 = if t < n then 1 else 0
    split_ifs with l
    --> l : t < n  ⊢ min (T (t + 1) 0) 1 = 1
    exacts [by omo (A l.le).2.1.1 (V.1 t l).ne, by simp [z t (not_lt.1 l)]]
  unfold er_run
  extract_lets +onlyGivenNames m valid place bias factor word2 word1 load rest word
  --> m : ℕ;  valid : ℕ → ℕ;  place : ℕ → ℝ;  bias : ℕ → ℕ → ℕ → ℝ;  factor : ℕ → ℕ → ℕ → ℕ → ℕ → ℝ
  --> word2 word1 : ℕ → ℕ → ℕ → ℕ;  load : ℕ → ℝ;  rest word : ℕ → ℕ  ⊢ (long)
  replace hn : m = n := hn
  clear_value m; subst m
  have e (m) (h : m ≤ n) : (run (init s k) H m).F.mass (κ (s - 20)) (boosted s) = ∏ t ∈ range m, load t := by
    induction m with
    --> h : 0 ≤ n  ⊢ (run (init s k) H 0).F.mass (κ (s - 20)) (boosted s) = ∏ t ∈ range 0, load t
    | zero => simp [run, init, Frag.mass, Frag.G, placed]
    | succ t ih =>
      --> t : ℕ;  ih : t ≤ n → (run (init s k) H t).F.mass (κ (s - 20)) (boosted s) = ∏ t ∈ range t, load t
      --> h : t + 1 ≤ n
      --> ⊢ (run (init s k) H (t + 1)).F.mass (κ (s - 20)) (boosted s) = ∏ t ∈ range (t + 1), load t
      have l := Nat.le_of_lt h
      --> l : t ≤ n
      rw [prod_range_succ, ← ih l, run, St.step_mass (V.inv I l) (V.1 t h)]
      --> ⊢ (run (init s k) H t).F.mass (κ (s - 20)) (boosted s) * (er_size s (H t).o * (items (fun a => er_kappa (s - 20) (rel (H t).y ((run (init s k) H t).site a))) ((run (init s k) H t).word (H t))).prod) = (run (init s k) H t).F.mass (κ (s - 20)) (boosted s) * load t
      simp only [load, A l, A h]; /-> ⊢ … = … * (er_size s (H t).o * ∏ x ∈ range (tl_pop ((run (init s k) H t).word (H t))), er_kappa (s - 20) (140739635871744 + (run (init s k) H (t + 1)).y - (run (init s k) H (t + 1)).pos (tl_nth x ((run (init s k) H t).word (H t))))) -/ rfl
  rw [e n le_rfl]; clear e
  refine (if_neg ?c).trans (congrArg₂ (fun x e => leaf job (w * x) (lid job s k (w * x) (∏ t ∈ range n, load t)) e (part d 0)) (y := word) (congrArg₂ _ (prod_congr rfl fun t h => ?_) (prod_congr rfl fun t h => ?_)) ?_)
  pick_goal 3; pick_goal 3; swap

  --> t : ℕ;  h : t ∈ range (n + 1)  ⊢ place t = (run (init s k) H t).place (H t)
  · simp only [place, St.place, St.far, St.late, St.h, A (mem_range_succ_iff.1 h)]; rfl
  --> t : ℕ;  h : t ∈ range n
  --> ⊢ factor t (T t 14) (T t 15) (T (t + 1) 0) (T (t + 1) 2) = (run (init s k) H t).share (H t) (future (init s k) n H t (legs (run (init s k) H t).f) 0) * er_invs (H t).o / (run (init s k) H t).stepP (H t)
  · have l := mem_range.1 h
    --> l : t < n
    simp only [factor, St.share, St.stepP, run_init, A l.le]
    rw [V.future_eq I, St.bias, show Ear.bias _ _ = bias (legs (run (init s k) H t).f) (t + 1) 0 by
      simp only [bias, A l]; exact bias_eq (V.inv I l).near.1 ((V.inv I l).pos 1), sum_congr rfl fun x h => ?_]
    · rfl
    --> x : ℕ;  h : x ∈ range (n - t)  ⊢ (long)
    simp only [bias, A (t := t + x + 1) (by omo (mem_range.1 h))]; rfl
  --> ⊢ ¬(T (n + 1) 9 = 0 ∨ T n 14 % 16777216 ≠ 0 ∨ ∏ t ∈ range n, valid t = 0)
  · simp only [A le_rfl, (V.inv I le_rfl).near.1.ne, ne_eq, St.bytes, V.2, not_true, false_or]
    --> ⊢ ¬∏ t ∈ range n, valid t = 0
    refine prod_ne_zero_iff.2 fun t l => ?_
    --> t : ℕ;  l : t ∈ range n  ⊢ valid t ≠ 0
    rw [mem_range] at l
    --> l : t < n
    have L := V.1 t l
    --> L : (run (init s k) H t).Legal (H t)
    simp only [valid, mul_ne_zero_iff, prod_ne_zero_iff, A l.le]
    --> ⊢ (er_legal (run (init s k) H t).st (run (init s k) H t).f (H t).o (H t).i ≠ 0 ∧ ∀ a ∈ range 4, (if T (t + 1) (3 + a) < er_count (T t (10 + a)) (H t).o ((run (init s k) H t).m (H t)) a then 1 else 0) ≠ 0) ∧ ∀ a ∈ range (tl_pop ((run (init s k) H t).word (H t))), er_inside (140739635871744 + T (t + 2) 9 - T (t + 1 - tl_nth a ((run (init s k) H t).word (H t))) 9) ≠ 0
    refine ⟨⟨have ⟨a, b, c, d, e⟩ := L.dec; ne_zero_of_eq_one (if_pos ⟨a, b, c, d, e, L.idx⟩), fun g hg => ?_⟩, fun i hi => ?_⟩
    --> g : ℕ;  hg : g ∈ range 4
    --> ⊢ (if T (t + 1) (3 + g) < er_count (T t (10 + g)) (H t).o ((run (init s k) H t).m (H t)) g then 1 else 0) ≠ 0
    · rw [mem_range] at hg
      --> hg : g < 4
      have := (L.sub ⟨g, hg⟩).trans_eq (count_eq _).symm
      --> this : (H t).r ⟨g, hg⟩ < er_count ((run (init s k) H t).l ⟨g, hg⟩) (H t).o ((run (init s k) H t).m (H t)) ↑⟨g, hg⟩
      interval_cases g <;> simpa [A l.le] using this
    --> i : ℕ;  hi : i ∈ range (tl_pop ((run (init s k) H t).word (H t)))
    --> ⊢ er_inside (140739635871744 + T (t + 2) 9 - T (t + 1 - tl_nth i ((run (init s k) H t).word (H t))) 9) ≠ 0
    · simp only [A (t := t + 1) l]
      --> ⊢ er_inside (140739635871744 + (run (init s k) H (t + 1)).y - (run (init s k) H (t + 1)).pos (tl_nth i ((run (init s k) H t).word (H t)))) ≠ 0
      exact (((V.inv I l.le).near' L).2 _ (mem_items.2 ⟨i, mem_range.1 hi, rfl⟩)).2
  --> ⊢ word = fun x => (codes (init s k) H n).getD x 0
  suffices ∀ m ≤ n, (codes (init s k) H m).length + rest m = k ∧ ∀ i, (∑ t ∈ range m, if rest (t + 1) ≤ i ∧ i < rest t then word1 t (T (t + 1) 0) (i - rest (t + 1)) else 0) =
      if rest m ≤ i then (codes (init s k) H m).getD (i - rest m) 0 else 0 by
    --> this : ∀ m ≤ n, (codes (init s k) H m).length + rest m = k ∧ ∀ (i : ℕ), (∑ t ∈ range m, if rest (t + 1) ≤ i ∧ i < rest t then word1 t (T (t + 1) 0) (i - rest (t + 1)) else 0) = if rest m ≤ i then (codes (init s k) H m).getD (i - rest m) 0 else 0
    have e : rest n = 0 := by simp only [rest, A le_rfl, St.bytes]; /-> ⊢ (run (init s k) H n).k + 2 * ((run (init s k) H n).u + (run (init s k) H n).v) = 0 -/ omo V.2
    ext i
    --> i : ℕ  ⊢ word i = (codes (init s k) H n).getD i 0
    simp only [word, this n le_rfl, e, zero_le, if_true]
    --> ⊢ (if i < k then (codes (init s k) H n).getD (i - 0) 0 else 0) = (codes (init s k) H n).getD i 0
    exact ite_eq_left_iff.2 fun h => (List.getD_eq_default _ _ (by omo h (this n le_rfl).1)).symm
  intro t l
  --> t : ℕ;  l : t ≤ n
  --> ⊢ (codes (init s k) H t).length + rest t = k ∧ ∀ (i : ℕ), (∑ t ∈ range t, …) = if rest t ≤ i then (codes (init s k) H t).getD (i - rest t) 0 else 0
  induction t with
  --> l : 0 ≤ n
  --> ⊢ (codes (init s k) H 0).length + rest 0 = k ∧ ∀ (i : ℕ), (∑ t ∈ range 0, …) = if rest 0 ≤ i then (codes (init s k) H 0).getD (i - rest 0) 0 else 0
  | zero => simp [codes, rest, agree_init, St.bytes, init_bytes s (I.inst.2.1.trans I.inst.2.2)]
  | succ t ih =>
    --> ih : t ≤ n → (codes (init s k) H t).length + rest t = k ∧ ∀ (i : ℕ), (∑ t ∈ range t, if rest (t + 1) ≤ i ∧ i < rest t then word1 t (T (t + 1) 0) (i - rest (t + 1)) else 0) = if rest t ≤ i then (codes (init s k) H t).getD (i - rest t) 0 else 0
    --> l : t + 1 ≤ n
    --> ⊢ (codes (init s k) H (t + 1)).length + rest (t + 1) = k ∧ ∀ (i : ℕ), (∑ t ∈ range (t + 1), …) = if rest (t + 1) ≤ i then (codes (init s k) H (t + 1)).getD (i - rest (t + 1)) 0 else 0
    have h := Nat.le_of_lt l
    --> h : t ≤ n
    have L := V.1 t l
    --> L : (run (init s k) H t).Legal (H t)
    have I := V.inv I h
    --> I : (run (init s k) H t).Inv k
    have r : rest t = rest (t + 1) + legs (H t).o := by simp only [rest, A l, A h, St.bytes, run, L.next I]; /-> ⊢ (run (init s k) H t).k + 2 * ((run (init s k) H t).u + (run (init s k) H t).v) = (run (init s k) H t).k + legs (H t).o - 2 * (B4 (H t).o + B5 (H t).o) + 2 * ((run (init s k) H t).u + B4 (H t).o - (B (H t).o 0 + B (H t).o 1) + ((run (init s k) H t).v + B5 (H t).o - (B (H t).o 2 + B (H t).o 3))) + legs (H t).o -/ omo L.dec.2 (legs.eq_1 (H t).o)
    refine ⟨by simp only [codes, List.length_append, length_flat, L.pop, sum_B]; omo r (ih h).1, fun i => ?_⟩
    --> i : ℕ
    rw [sum_range_succ, (ih h).2, r]
    --> ⊢ ((if rest (t + 1) + legs (H t).o ≤ i then (codes (init s k) H t).getD (i - (rest (t + 1) + legs (H t).o)) 0 else 0) + if rest (t + 1) ≤ i ∧ i < rest (t + 1) + legs (H t).o then … else 0) = …
    obtain c | c := lt_or_ge i (rest (t + 1))
    --> c : i < rest (t + 1)
    · simp [c.not_ge, mt le_of_add_le_left c.not_ge]
    --> c : rest (t + 1) ≤ i
    obtain ⟨i, rfl⟩ := Nat.exists_eq_add_of_le c
    --> c : rest (t + 1) ≤ rest (t + 1) + i
    --> ⊢ ((if rest (t + 1) + legs (H t).o ≤ rest (t + 1) + i then (codes (init s k) H t).getD (rest (t + 1) + i - (rest (t + 1) + legs (H t).o)) 0 else 0) + if rest (t + 1) ≤ rest (t + 1) + i ∧ rest (t + 1) + i < rest (t + 1) + legs (H t).o then word1 t (T (t + 1) 0) (rest (t + 1) + i - rest (t + 1)) else 0) = if rest (t + 1) ≤ rest (t + 1) + i then (codes (init s k) H (t + 1)).getD (rest (t + 1) + i - rest (t + 1)) 0 else 0
    simp [codes, List.getElem?_append, length_flat, L.pop, sum_B, Nat.add_sub_add_left]
    --> ⊢ ((if legs (H t).o ≤ i then (codes (init s k) H t)[i - legs (H t).o]?.getD 0 else 0) + if i < legs (H t).o then word1 t (T (t + 1) 0) i else 0) = (if i < legs (H t).o then (flat (fun g a => er_line (↑g) (t + 1) (t - a) (rel (H t).y ((run (init s k) H t).site a))) ((run (init s k) H t).took (H t)))[i]? else (codes (init s k) H t)[i - legs (H t).o]?).getD 0
    obtain c | c := le_or_gt (legs (H t).o) i
    --> c : legs (H t).o ≤ i
    · simp [c, c.not_gt]
    --> c : i < legs (H t).o
    have w (g : Fin 4) (i) (hi : i < B (H t).o g) : word2 t g i = let a := tl_nth i ((run (init s k) H t).took (H t) g)
        er_line g (t + 1) (t - a) (rel (H t).y ((run (init s k) H t).site a)) := by
      have := ((I.ages L g).1 _ (mem_items.2 ⟨i, L.pop.1 g ▸ hi, rfl⟩)).le.trans (L.keep_le I).2
      --> this : id (tl_nth i ((run (init s k) H t).took (H t) g)) ≤ (run (init s k) H t).t
      have e : T t (10 + g) = (run (init s k) H t).l g ∧ T (t + 1) (3 + g) = (H t).r g := by fin_cases g <;> simp [A h]
      simp only [run_init, id] at this
      --> this : tl_nth i ((run (init s k) H t).took (H t) g) ≤ t
      simp only [word2, e, A h, A l, byte_eq, ← St.took.eq_1, ← Nat.sub_add_comm this]; /-> ⊢ er_line (↑g) (t + 1) (t - …) (140739635871744 + (run (init s k) H (t + 1)).y - (run (init s k) H (t + 1)).pos (tl_nth i ((run (init s k) H t).took (H t) g))) = er_line (↑g) (t + 1) (t - tl_nth i ((run (init s k) H t).took (H t) g)) (rel (H t).y ((run (init s k) H t).site (tl_nth i ((run (init s k) H t).took (H t) g)))) -/ rfl
    simp only [c, c.not_ge, if_true, if_false, zero_add, word1, A h, bytes (H t).o, flat, List.getElem?_append, length_items, L.pop]
    split_ifs with a b e
    --> a : i < B (H t).o 0
    --> ⊢ word2 t 0 i = (items (fun a => er_line (↑0) (t + 1) (t - a) …) ((run (init s k) H t).took (H t) 0))[i]?.getD 0
    exacts [(w 0 _ a).trans (by simp [items, L.pop, a]), (w 1 _ b).trans (by simp [items, L.pop, b]), (w 2 _ e).trans (by simp [items, L.pop, e]),
      have e : i - B (H t).o 0 - B (H t).o 1 - B (H t).o 2 < B (H t).o 3 := (by omo a b c e (legs.eq_1 (H t).o)); (w 3 _ e).trans (by simp [items, L.pop, e])]

end Valid
end
end Hub.Ear
end

section -- Hub.Hyper.Spec
/-! What the walk starts from. Proved in Contour.lean. -/

namespace Hub
noncomputable section
open Finset Numerics

/-- The lines at the point `q` of the contours. -/
def Kq (q : ℕ) (x : Vec) (n : Freq) : ℂ :=
  hy_scale (q / 4096) (q % 4096 % hy_nv) * model.K (cx (hy_pow (q / 4096) (q % 4096 % hy_nv) 1)) x n

theorem Kq_zero : Kq 0 = model.K md_z := by ext; simp [Kq, hy_scale, hy_pow, cx, md_cx]; /-> x✝¹ : Vec;  x✝ : Freq  ⊢ model.K { re := md_z, im := 0 } x✝¹ x✝ = model.K (↑md_z) x✝¹ x✝ -/ rfl

theorem Kq_symm (q : ℕ) (σ : Equiv.Perm (Fin 3)) {x y : Vec} (h : ∀ i, (y i).natAbs = (x (σ i)).natAbs) : Kq q y = Kq q x :=
  funext fun _ => congrArg _ (Model.realSpace_symm _ σ h)

theorem Kq_neg (q : ℕ) (x : Vec) : Kq q (-x) = Kq q x := Kq_symm q 1 (by simp)

theorem hy_env_nonneg (j a b c l : ℕ) : 0 ≤ hy_env j a b c l := by unfold hy_env md_env; /-> ⊢ 0 ≤ max (if j = 0 then |md_envT l (md_idx a b c)| else 0) (hy_envT j l (md_idx a b c)) -/ positivity

theorem hy_shape_pick (k r : ℕ) : hy_shape (hy_pick k r) = hy_j k := by simp [hy_shape, hy_pick, hy_j, Nat.mul_add_div]

structure ContourOK : Prop where
  shape_lt : ∀ q < 4096 * hy_nc, hy_shape q < hy_ns
  env : ∀ q < 4096 * hy_nc, ∀ x ∈ reach, ∀ n, ∀ l ≤ 16, l ≤ level n → ‖Kq q x n‖ ≤ atAbs (hy_env (hy_shape q)) x l * weight n
  K_eq : ∀ q, ∀ x ∈ reach, ∀ n : ℕ, Kq q x n = cx (atAbs (hy_K q) x n)
  Kw_eq : ∀ q, ∀ x ∈ reach, ∀ n : ℕ, Kq q x n = weight n * cx (atAbs (hy_Kw q) x n)
  zero_lt : 0 < 4096 * hy_nc
  pick : ∀ k ≤ md_N, ∀ r, 0 < hy_pick k r ∧ hy_pick k r < 4096 * hy_nc
  tot_pos : ∀ k, 0 < hy_tot k
  W_pos : ∀ k, 0 < hy_W k
  phase : ∀ k q, ‖cx (hy_phase k q)‖ ≤ 1

/-- `R q` is the `rootSum` of order `k` with lines `Kq q`. -/
def contourSum (k : ℕ) (R : ℕ → ℂ) : ℂ :=
  (if k ≤ md_k1 then R 0 else 0) + hy_W k * Prob.avg (hy_tot k) fun r => cx (hy_phase k (hy_pick k r)) * R (hy_pick k r)

def ContourBound (err : ℝ) : Prop := ∃ C : ℕ → _, (∀ q, Expansion (Kq q) (vertex Model.g₀ Model.T₀) (C q)) ∧
  (-1) ^ hy_side * (value - (md_base + Real.log ‖zloc Model.g₀ Model.g₀‖ +
    (∑ k ∈ range (md_N + 1), contourSum k fun q => rootSum (C q) k).re)) ≤ err

end
end Hub
end

section -- Hub.Leaf.Spec
namespace Hub.Leaf
noncomputable section
open Numerics

def vec (e : ℕ) : Vec := ![(e / 8192 % 64 : ℕ), (e / 524288 % 64 : ℕ), (e / 33554432 % 64 : ℕ)]

def line (e : ℕ) : Edge ℕ × Vec := (⟨.ofNat 2 e, e / 2 % 64, e / 128 % 64⟩, vec e)

def target (q bulk : ℕ) (G : Placed) : ℂ :=
  G.value (Kq q) (vertex Model.g₀ Model.T₀) - if bulk = 0 then 0 else G.value (Kq q) (Bulk.f₁ G.length)

def leaf (q bulk : ℕ) (x y b : ℝ) (k : ℕ) (e : ℕ → ℕ) (d : Chance.Draw) : ℝ :=
  lf_leaf d q bulk x y b k (e 0) (e 1) (e 2) (e 3) (e 4) (e 5) (e 6) (e 7) (e 8) (e 9) (e 10) (e 11) (e 12) (e 13) (e 14) (e 15) (e 16) (e 17) (e 18) (e 19) (e 20) (e 21) (e 22) (e 23) (e 24) (e 25) (e 26) (e 27) (e 28) (e 29) (e 30) (e 31) (e 32) (e 33) (e 34) (e 35) (e 36) (e 37) (e 38) (e 39) (e 40) (e 41) (e 42) (e 43) (e 44) (e 45) (e 46) (e 47) 

def LeafOK : Prop := ∀ q < 4096 * hy_nc, ∀ bulk x y b k e v,
  v = (⟨x, y⟩ * target q bulk ((List.range k).map fun l => line (e l))).re → v ≤ b → b ≤ 0.99 →
  Prob.Lin .univ (leaf q bulk x y b k e) v 0.999

end
end Hub.Leaf
end

section -- Hub.Ear.Main
/-! `er_main` is a safe estimator of everything in `ContourBound` that Bulk doesn't cover. -/

namespace Hub.Ear
noncomputable section
open Finset Numerics Prob Chance Tail Hub.Graph

variable {b h k n q s t job : ℕ} {H : ℕ → Move} {G : Placed} {w : ℝ}

theorem mu_pos (h) : 0 < er_mu h := by unfold er_mu hy_env md_env; /-> ⊢ 0 < max (if h = 0 then |md_envT 0 (md_idx 1 0 0)| else 0) (hy_envT h 0 (md_idx 1 0 0)) + 1e-8 -/ positivity

theorem line_bound (F : NumErSite.Facts) (C : ContourOK) (hq : q < 4096 * hy_nc) : LineBound (Kq q) (er_mu (hy_shape q) * κ (hy_shape q) ·) := by
  refine fun x hx n => (C.env q hq x hx n 0 (by simp) (by simp)).trans (mul_le_mul_of_nonneg_right ?_ (by unfold weight; /-> x : Vec;  hx : x ∈ reach;  n : Freq  ⊢ 0 ≤ 1 / (chord n ^ 2 + 23 / 2) -/ positivity))
  --> x : Vec;  hx : x ∈ reach;  n : Freq
  --> ⊢ atAbs (hy_env (hy_shape q)) x 0 ≤ (fun x => er_mu (hy_shape q) * κ (hy_shape q) x) x
  have l (i) : (x i).natAbs < 64 := by omo (abs_le.1 ((mem_reach.1 hx).2 i))
  obtain ⟨this, g⟩ := (F.2.1 _ (l 0) _ (l 1) _ (l 2) _ (C.shape_lt q hq)).imp_left fun h => (one_ne_zero.ite_eq_left_iff.1 ((er_tight.eq_1 ..).symm.trans h)).1
  --> this : er_M0 (hy_shape q) (x 0).natAbs (x 1).natAbs (x 2).natAbs ≤ 2147483648
  --> g : er_gamT (min (md_hi (x 0).natAbs (x 1).natAbs (x 2).natAbs) 4) (min (md_mid (x 0).natAbs (x 1).natAbs (x 2).natAbs) 4) (min (md_lo (x 0).natAbs (x 1).natAbs (x 2).natAbs) 4) = er_gamT (min (x 0).natAbs 4) (min (x 1).natAbs 4) (min (x 2).natAbs 4)
  simp only [atAbs, κ, bias]
  --> ⊢ hy_env (hy_shape q) (x 0).natAbs (x 1).natAbs (x 2).natAbs 0 ≤ er_mu (hy_shape q) * (↑(er_M0 (hy_shape q) (x 0).natAbs (x 1).natAbs (x 2).natAbs) / 2147483648 * Real.exp (-(↑1 * ↑(er_gamT (min (x 0).natAbs 4) (min (x 1).natAbs 4) (min (x 2).natAbs 4)) / 1048576)))
  generalize (x 0).natAbs = a, (x 1).natAbs = b, (x 2).natAbs = c, hy_shape q = h at this g
  --> a b c h : ℕ;  this : er_M0 h a b c ≤ 2147483648
  --> g : er_gamT (min (md_hi a b c) 4) (min (md_mid a b c) 4) (min (md_lo a b c) 4) = er_gamT (min a 4) (min b 4) (min c 4)
  --> ⊢ hy_env h a b c 0 ≤ er_mu h * (↑(er_M0 h a b c) / 2147483648 * Real.exp (-(↑1 * ↑(er_gamT (min a 4) (min b 4) (min c 4)) / 1048576)))
  have o : md_lo a b c ≤ md_mid a b c ∧ md_mid a b c ≤ md_hi a b c := by unfold md_mid md_lo md_hi; /-> ⊢ min a (min b c) ≤ a + b + c - max a (max b c) - min a (min b c) ∧ a + b + c - max a (max b c) - min a (min b c) ≤ max a (max b c) -/ omo
  have e : md_idx (md_hi a b c) (md_mid a b c) (md_lo a b c) = md_idx a b c := by
    have e {a b c} (h : c ≤ b ∧ b ≤ a) : md_hi a b c = a ∧ md_mid a b c = b ∧ md_lo a b c = c := by unfold md_mid md_lo md_hi; /-> ⊢ max a (max b c) = a ∧ a + b + c - max a (max b c) - min a (min b c) = b ∧ min a (min b c) = c -/ omo h
    simp only [md_idx, e o]
  rw [er_M0, er_k0, if_neg (by omo o), u_floor_eq] at this ⊢
  --> this : min ⌊2147483648 * (hy_env h (md_hi a b c) (md_mid a b c) (md_lo a b c) 0 / er_mu h * Real.exp (↑(er_gamT (min (md_hi a b c) 4) (min (md_mid a b c) 4) (min (md_lo a b c) 4)) / 1048576)) + 0.1⌋₊ (2 ^ 64 - 1) + 1 ≤ 2147483648
  --> ⊢ hy_env h a b c 0 ≤ er_mu h * (↑(min ⌊2147483648 * (hy_env h (md_hi a b c) (md_mid a b c) (md_lo a b c) 0 / er_mu h * Real.exp (↑(er_gamT (min (md_hi a b c) 4) (min (md_mid a b c) 4) (min (md_lo a b c) 4)) / 1048576)) + 0.1⌋₊ (2 ^ 64 - 1) + 1) / 2147483648 * …)
  have m := mu_pos h
  --> m : 0 < er_mu h
  grw [min_eq_left (by omo this), Nat.cast_succ, ← Nat.lt_floor_add_one, show (0.1 : ℝ) ≥ 0 by norm_num]
  --> ⊢ hy_env h a b c 0 ≤ er_mu h * ((… + 0) / 2147483648 * …)
  simp [hy_env, md_env, e, g, Real.exp_neg, field]

def absLine (l : Edge ℕ × Vec) : Edge ℕ × Vec := (l.1, fun i => (l.2 i).natAbs)

theorem line_eq (g : Fin 4) {u v x} (hv : v < 64) (hu : u < 64) (h : ∀ i, gap x i < 64) : Leaf.line (er_line g v u x) = (edge g v u, fun i => (gap x i : ℤ)) := by
  have e (s v u) (hs : s < 2) (hv : v < 64) (hu : u < 64) : let e := s + 2 * (v + 64 * u) + 8192 * gap x 0 + 524288 * gap x 1 + 33554432 * gap x 2
      Leaf.line e = (⟨⟨s, hs⟩, v, u⟩, fun i => (gap x i : ℤ)) := by
    simp only [Leaf.line, Leaf.vec, Prod.mk.injEq, Edge.mk.injEq, funext_iff, forall3, Matrix.cons_val, Nat.cast_inj, Fin.ext_iff, Fin.val_ofNat]
    and_intros <;> omo hs hv hu (forall3.1 h)
  fin_cases g
  --> ⊢ Leaf.line (er_line (↑((fun i => i) ⟨0, ⋯⟩)) v u x) = (edge ((fun i => i) ⟨0, ⋯⟩) v u, fun i => ↑(gap x i))
  exacts [e 0 v u two_pos hv hu, e 0 u v two_pos hu hv, e 1 v u one_lt_two hv hu, e 1 u v one_lt_two hu hv]

theorem Valid.codes_eq (V : Valid (init s k) n H) (I : (init s k).Inv k) (hk : k ≤ 48) (h : t ≤ n) :
    (codes (init s k) H t).map Leaf.line = (run (init s k) H t).F.G.map absLine := by
  induction t with
  --> h : 0 ≤ n  ⊢ List.map Leaf.line (codes (init s k) H 0) = List.map absLine (run (init s k) H 0).F.G
  | zero => rfl
  | succ t ih =>
    --> ih : t ≤ n → List.map Leaf.line (codes (init s k) H t) = List.map absLine (run (init s k) H t).F.G
    --> h : t + 1 ≤ n
    --> ⊢ List.map Leaf.line (codes (init s k) H (t + 1)) = List.map absLine (run (init s k) H (t + 1)).F.G
    have I := V.inv I (Nat.le_of_lt h)
    --> I : (run (init s k) H t).Inv k
    have L := V.1 t h
    --> L : (run (init s k) H t).Legal (H t)
    have l : t ≤ 48 := by omo I.num.2.1 hk (run_init s k H t)
    simp only [codes, run, I.graph L, List.map_append, ih (Nat.le_of_lt h), placed, map_flat, run_init]
    have e {α} (F : _ → _ → α) (c) : flat F c = (flat Prod.mk c).map fun x => F x.1 x.2 := by rw [map_flat]
    rw [List.append_left_inj, e, e fun _ _ => absLine _, List.map_inj_left, forall_flat]
    intro g a ha
    --> g : Fin 4;  a : ℕ;  ha : a ∈ items id ((run (init s k) H t).took (H t) g)
    --> ⊢ Leaf.line (er_line (↑(g, a).1) (t + 1) (t - (g, a).2) (rel (H t).y ((run (init s k) H t).site (g, a).2))) = absLine (emap (fun x => x.1) (edge (g, a).1 (t + 1, vec (H t).y) ((run (init s k) H t).V (g, a).2)), (edge (g, a).1 (t + 1, vec (H t).y) ((run (init s k) H t).V (g, a).2)).dst.2 - (edge (g, a).1 (t + 1, vec (H t).y) ((run (init s k) H t).V (g, a).2)).src.2)
    rw [line_eq _ (by omo l) (by omo l) (inside_iff.1 (L.near g a ha)).2]
    --> ⊢ (edge (g, a).1 (t + 1) (t - (g, a).2), fun i => ↑(gap (rel (H t).y ((run (init s k) H t).site a)) i)) = …
    obtain c | c := edge_ends g (t + 1, vec (H t).y) ((run (init s k) H t).V a) <;> simp only [absLine, emap_edge, c, gap_eq (I.near' L).1 (I.pos a)] <;>
      simp [St.V, run_init, abs_sub_comm]

theorem value_bulk (K) : G.value K (Bulk.f₁ k) = (if ∀ v ∈ verts G.edges, k ≤ bk_lim (legCount G.edges v (fun _ => True) 0) (legCount G.edges v (fun _ => True) 2)
    then 1 else 0) * G.value K (vertex Model.g₀ Model.T₀) := by
  simp only [Placed.value, graphValue, mul_sum, List.map_map, Function.comp_def]
  refine sum_congr rfl fun ν h => ?_
  --> ν : List Freq;  h : ν ∈ lists univ (List.map (fun l => (l.1, K l.2)) G).length  ⊢ (long)
  have e (v i) := (mem_tuples.1 (legsAt_mem ((G.map (·.1)).zip ν) v) i).1
  --> e : ∀ (v : ℕ) (i : Fin 4), (legsAt ((List.map (fun x => x.1) G).zip ν) v i).length = legCount (↑(List.map (fun x => x.1) ((List.map (fun x => x.1) G).zip ν))) v (fun x => True) i
  --> ⊢ (long)
  rw [List.map_fst_zip (by simp [(mem_lists.1 h).1])] at e
  --> e : ∀ (v : ℕ) (i : Fin 4), … = legCount (↑(List.map (fun x => x.1) G)) v (fun x => True) i  ⊢ (long)
  simp only [Bulk.f₁, e, ← Placed.edges.eq_1]
  simp [prod_ite_zero]

theorem up_safe {S X v} (h : Lin S X v 0.999) : Safe S (fun d => er_up (X d)) v := h.safe_of (h.1.map _) fun d => by
  --> ⊢ Real.exp (-er_up (X d)) ≤ 1 - X d
  have l : X d < 1 := (h.2 d).trans_lt (by norm_num)
  unfold er_up; split
  --> h✝ : |X d| < 201234567e-10  ⊢ Real.exp (-pr_up (X d)) ≤ 1 - X d
  exacts [exp_neg_up l, by rw [neg_neg, Real.exp_log (sub_pos.2 l)]]

variable (F : Given) (C : ContourOK)
include F C

theorem target_le (hq : q < 4096 * hy_nc) (hG : G.Good) (hk : G.length ≤ er_K s) :
    ‖Leaf.target q b G‖ * (if b = 0 then 1 else max (er_infl s) 1) ≤ G.mass (κ (hy_shape q)) (boosted s) * er_mu (hy_shape q) ^ G.length := by
  let β (v) := legCount G.edges v fun _ => True
  have e (v i) : legCount G.edges v (· < v) i + legCount G.edges v (v < ·) i = β v i := by
    simp only [β, legCount, Placed.edges, Multiset.coe_countP, tip_mate]
    --> ⊢ List.countP (fun b => decide (b.At i v ∧ (if ↑i % 2 = 0 then b.dst else b.src) < v)) (List.map (fun x => x.1) G) + List.countP (fun b => decide (b.At i v ∧ v < if ↑i % 2 = 0 then b.dst else b.src)) (List.map (fun x => x.1) G) = List.countP (fun b => decide (b.At i v ∧ True)) (List.map (fun x => x.1) G)
    have := hG.ne
    --> this : ∀ l ∈ G, l.1.src ≠ l.1.dst
    clear * - this
    induction G with
    --> this : ∀ l ∈ [], l.1.src ≠ l.1.dst
    --> ⊢ List.countP … (List.map (fun x => x.1) []) + List.countP … (List.map (fun x => x.1) []) = List.countP (fun b => decide (b.At i v ∧ True)) (List.map (fun x => x.1) [])
    | nil => rfl
    | cons l G ih =>
      --> l : Edge ℕ × Vec;  G : List (Edge ℕ × Vec)
      --> ih : (∀ l ∈ G, l.1.src ≠ l.1.dst) → List.countP (fun b => decide (b.At i v ∧ (if ↑i % 2 = 0 then b.dst else b.src) < v)) (List.map (fun x => x.1) G) + List.countP (fun b => decide (b.At i v ∧ v < if ↑i % 2 = 0 then b.dst else b.src)) (List.map (fun x => x.1) G) = List.countP (fun b => decide (b.At i v ∧ True)) (List.map (fun x => x.1) G)
      --> this : ∀ l_1 ∈ l :: G, l_1.1.src ≠ l_1.1.dst
      --> ⊢ List.countP … (List.map (fun x => x.1) (l :: G)) + List.countP … (List.map (fun x => x.1) (l :: G)) = List.countP (fun b => decide (b.At i v ∧ True)) (List.map (fun x => x.1) (l :: G))
      rw [List.forall_mem_cons] at this
      --> this : l.1.src ≠ l.1.dst ∧ ∀ x ∈ G, x.1.src ≠ x.1.dst
      simp only [List.map_cons, List.countP_cons, ← ih this.2]
      replace := this.1
      --> this : l.1.src ≠ l.1.dst  ⊢ (long)
      clear ih; grind [Edge.tip]
  trans G.mass (er_mu (hy_shape q) * κ (hy_shape q) ·) Norms.c₀ * ∏ v ∈ verts G.edges, er_boost s (β v 0) (β v 2)
  swap; /-> ⊢ G.mass (fun x => er_mu (hy_shape q) * κ (hy_shape q) x) Norms.c₀ * ∏ v ∈ verts G.edges, er_boost s (β v 0) (β v 2) ≤ … -/ exact le_of_eq (by simp [Placed.mass, boosted, e, prod_mul_distrib]; ring)
  --> ⊢ … ≤ G.mass (fun x => er_mu (hy_shape q) * κ (hy_shape q) x) Norms.c₀ * ∏ v ∈ verts G.edges, er_boost s (β v 0) (β v 2)
  have l (S : Finset ℕ) := one_le_prod (s := S) fun v _ => one_le_boost s (β v 0) (β v 2)
  --> l : ∀ (S : Finset ℕ), 1 ≤ ∏ i ∈ S, er_boost s (β i 0) (β i 2)
  have l0 := zero_le_one.trans (l (verts G.edges))
  --> l0 : 0 ≤ ∏ i ∈ verts G.edges, er_boost s (β i 0) (β i 2)
  grw [← F.norms.norm.tensorBound (vertex_antisym _ _) _ _ G (line_bound F.site C hq) hG, Leaf.target, value_bulk]
  --> ⊢ (‖G.value (Kq q) (vertex Model.g₀ Model.T₀) - if b = 0 then 0 else (if ∀ v ∈ verts G.edges, List.length G ≤ bk_lim (legCount G.edges v (fun x => True) 0) (legCount G.edges v (fun x => True) 2) then 1 else 0) * G.value (Kq q) (vertex Model.g₀ Model.T₀)‖ * …) ≤ ‖G.value (Kq q) (vertex Model.g₀ Model.T₀)‖ * …
  split_ifs with _ c <;> simp
  --> _ : b = 0  ⊢ … ≤ ‖G.value (Kq q) (vertex Model.g₀ Model.T₀)‖ * …
  · exact le_mul_of_one_le_right (norm_nonneg _) (l _)
  --> _ : ¬b = 0
  --> c : ∀ v ∈ verts G.edges, List.length G ≤ bk_lim (legCount G.edges v (fun x => True) 0) (legCount G.edges v (fun x => True) 2)
  --> ⊢ 0 ≤ ‖G.value (Kq q) (vertex Model.g₀ Model.T₀)‖ * ∏ v ∈ verts G.edges, er_boost s (β v 0) (β v 2)
  · positivity
  --> _ : ¬b = 0
  --> c : ¬∀ v ∈ verts G.edges, List.length G ≤ bk_lim (legCount G.edges v (fun x => True) 0) (legCount G.edges v (fun x => True) 2)
  --> ⊢ … * max (er_infl s) 1 ≤ ‖G.value (Kq q) (vertex Model.g₀ Model.T₀)‖ * …
  obtain ⟨v, hv, c⟩ := not_forall₂.1 c
  --> v : ℕ;  hv : v ∈ verts G.edges
  --> c : ¬List.length G ≤ bk_lim (legCount G.edges v (fun x => True) 0) (legCount G.edges v (fun x => True) 2)
  gcongr
  --> ⊢ max (er_infl s) 1 ≤ ∏ v ∈ verts G.edges, er_boost s (β v 0) (β v 2)
  grw [← mul_prod_erase _ _ hv, er_boost, if_pos ((not_le.1 c).trans_le hk), ← l, mul_one]

def mix (job : ℕ) (R : ℕ → ℂ) : ℝ := avg (hy_tot (job / 2 + 1)) fun r => let q := hy_pick (job / 2 + 1) r
  ((if job % 2 = 1 then cx (hy_phase (job / 2 + 1) q) else 1) * R (job % 2 * q)).re

variable (L : Leaf.LeafOK)
include L

theorem leaf_lin {e β} (hj : job < 2 * md_N) (hb : β ≤ 0.99) (hG : G.Good) (hl : G.length = job / 2 + 1) (hk : job / 2 + 1 ≤ er_K (er_inst job))
    (he : job / 2 + 1 ≤ 48 → (List.range (job / 2 + 1)).map (Leaf.line <| e ·) = G.map absLine)
    (hw : |w| * (G.mass (κ (er_inst job - 20)) (boosted (er_inst job)) * er_mu (er_inst job - 20) ^ G.length) ≤ β * er_gain job) :
    Lin .univ (leaf job w β e) (w * mix job (Leaf.target · (1 - job % 2) G)) 0.999 := by
  let z (r) := if job % 2 = 1 then cx (hy_phase (job / 2 + 1) (hy_pick (job / 2 + 1) r)) else 1
  unfold leaf er_leaf
  pr_bind
  refine .rand (C.tot_pos _) _ (fun r _ => ?_) (avg_const_mul ..).ge
  --> r : ℕ;  x✝ : r < hy_tot (job / 2 + 1)  ⊢ (long)
  obtain ⟨hq, hs, hz, hg⟩ : job % 2 * hy_pick (job / 2 + 1) r < 4096 * hy_nc ∧ hy_shape (job % 2 * hy_pick (job / 2 + 1) r) = er_inst job - 20 ∧ ‖z r‖ ≤ 1 ∧
      (if 1 - job % 2 = 0 then 1 else max (er_infl (er_inst job)) 1) = er_gain job := by
    obtain c | c := job.mod_two_eq_zero_or_one
    --> c : job % 2 = 0
    · simp [c, z, er_gain, er_inst, C.zero_lt, hy_shape]
    --> c : job % 2 = 1
    · simp [c, z, er_gain, er_inst, C.pick (job / 2 + 1) (by omo hj), hy_shape_pick, C.phase]
  have v : w * (z r * Leaf.target (job % 2 * hy_pick (job / 2 + 1) r) (1 - job % 2) G).re ≤ β := by
    grw [← hs, ← target_le (b := 1 - job % 2) F C hq hG (hl ▸ hk), hg, ← mul_assoc] at hw
    --> hw : |w| * ‖Leaf.target (job % 2 * hy_pick (job / 2 + 1) r) (1 - job % 2) G‖ * er_gain job ≤ β * er_gain job
    grw [le_abs_self (w * _), abs_mul, Complex.abs_re_le_norm, norm_mul, hz, one_mul]
    --> ⊢ |w| * ‖Leaf.target (job % 2 * hy_pick (job / 2 + 1) r) (1 - job % 2) G‖ ≤ β
    exact le_of_mul_le_mul_right hw (by unfold er_gain; /-> ⊢ 0 < if job % 2 = 1 then 1 else max (er_infl (er_inst job)) 1 -/ positivity)
  by_cases c : 48 < job / 2 + 1 <;> simp only [c, if_true, if_false]
  --> c : 48 < job / 2 + 1
  --> ⊢ Lin (Set.univ \ {slot 0}) (fun d => β) (w * ((if job % 2 = 1 then cx (hy_phase (job / 2 + 1) (hy_pick (job / 2 + 1) r)) else 1) * Leaf.target (job % 2 * hy_pick (job / 2 + 1) r) (1 - job % 2) G).re) 0.999
  · exact .const v (hb.trans (by norm_num))
  --> c : ¬48 < job / 2 + 1  ⊢ (long)
  refine (L _ hq _ _ _ _ _ e _ ?_ v hb).part 0
  --> ⊢ w * (z r * Leaf.target (job % 2 * hy_pick (job / 2 + 1) r) (1 - job % 2) G).re = ({ re := w * if job % 2 = 1 then hy_phase (job / 2 + 1) (hy_pick (job / 2 + 1) r) 0 else ↑(1 - 0), im := w * if job % 2 = 1 then hy_phase (job / 2 + 1) (hy_pick (job / 2 + 1) r) 1 else ↑(1 - 1) } * Leaf.target (job % 2 * hy_pick (job / 2 + 1) r) (1 - job % 2) (List.map (fun l => Leaf.line (e l)) (List.range (job / 2 + 1)))).re
  have a (q b) : Leaf.target q b (G.map absLine) = Leaf.target q b G := by
    simp only [Leaf.target, Placed.value, List.map_map, Function.comp_def, absLine, List.length_map, 
      fun x => Kq_symm q 1 (x := x) (y := fun i => (x i).natAbs) fun _ => rfl]
  rw [he (not_lt.1 c), a]
  --> ⊢ … = (… * Leaf.target (job % 2 * hy_pick (job / 2 + 1) r) (1 - job % 2) G).re
  unfold z; split <;> simp; ring

variable {A B : ℕ → ℕ → Finset Vec → Multiset (Edge Vec) → ℂ} (hA : ∀ q, Expansion (Kq q) (vertex Model.g₀ Model.T₀) (A q))
  (hB : ∀ k, Expansion (model.K md_z) (Bulk.f₁ k) (B k))
include hA hB

theorem walks_safe (hj : job < 2 * md_N) (hb : er_beta job ≤ 0.99) (ek : job / 2 + 1 = k) (es : er_inst job = s) (hk : k ≤ er_K s)
    (hw : |w| * er_B s k ≤ er_beta job * er_gain job) (n : ℕ) :
    Safe (Below n) (er_walks n · job s k w) (n * (w * mix job fun q => rootSum (A q) k - if job % 2 = 1 then 0 else rootSum (B k) k)) := by
  induction n with
  --> ⊢ Safe (Below 0) (fun x => er_walks 0 x job s k w) (↑0 * …)
  | zero => exact (Safe.const (c := 0) (by simp)).congr fun _ => er_walks.eq_1 ..
  | succ n ih => ?_
  --> ih : Safe (Below n) (fun x => er_walks n x job s k w) (↑n * (w * mix job fun q => rootSum (A q) k - if job % 2 = 1 then 0 else rootSum (B k) k))
  --> ⊢ Safe (Below (n + 1)) (fun x => er_walks (n + 1) x job s k w) (↑(n + 1) * …)
  rw [Nat.cast_succ, add_one_mul, add_comm (_ * _)]
  --> ⊢ Safe (Below (n + 1)) … (… + ↑n * (w * mix job fun q => rootSum (A q) k - if job % 2 = 1 then 0 else rootSum (B k) k))
  refine (((up_safe (S := .univ) (X := fun d => if er_probe d s k = 0 then 0 else er_run d job s k (er_probe d s k) w) ?_).part (S := {sub n}) n).add ih.mono).congr fun d => ?_
  swap; /-> d : Draw  ⊢ er_walks (n + 1) d job s k w = er_up (if er_probe (part d n) s k = 0 then 0 else er_run (part d n) job s k (er_probe (part d n) s k) w) + er_walks n d job s k w -/ · rw [er_walks]; /-> ⊢ (if n + 1 = 0 then 0 else if (if n + 1 = 0 then 0 else er_probe (part d (n + 1 - 1)) s k) = 0 then er_walks (n + 1 - 1) d job s k w else er_up (er_run (part d (n + 1 - 1)) job s k (if n + 1 = 0 then 0 else er_probe (part d (n + 1 - 1)) s k) w) + er_walks (n + 1 - 1) d job s k w) = … -/ by_cases c : er_probe (part d n) s k = 0 <;> norm_num [c, er_up, pr_up]
  --> ⊢ Lin Set.univ (fun d => if er_probe d s k = 0 then 0 else er_run d job s k (er_probe d s k) w) … 0.999
  clear ih
  have I : (init s k).Inv k := init_inv (by
    --> ⊢ s - 20 < hy_ns
    rw [← es, er_inst]; split
    --> h✝ : job % 2 = 1  ⊢ 20 + hy_j (job / 2 + 1) - 20 < hy_ns
    · simpa [hy_shape_pick] using C.shape_lt _ (C.pick (job / 2 + 1) (by omo hj) 0).2
    --> h✝ : ¬job % 2 = 1  ⊢ min (job / 2 + 1) 20 - 20 < hy_ns
    · omo (C.shape_lt 0 C.zero_lt)) (by omo ek) hk
  obtain ⟨S, m, e⟩ := exists_hists I
  --> S : Finset (ℕ × (ℕ → Move));  m : ∀ (p : ℕ × (ℕ → Move)), p ∈ S ↔ Valid (init s k) p.1 p.2
  --> e : ∀ {K : Vec → Freq → ℂ} {J : Legs → ℂ} {C : ℕ → Finset Vec → Multiset (Edge Vec) → ℂ}, Antisym J → Expansion K J C → ∀ (Φ : (ℕ → ℕ → ℝ) → ℂ), St.worth K J C (init s k) Φ = ∑ p ∈ S, Φ (future (init s k) p.1 p.2 0) * ↑(heft (init s k) p.1 p.2) * (run (init s k) p.2 p.1).F.G.value K J
  have ik := init_bytes s (hk.trans (K_le s))
  --> ik : (init s k).k = k ∧ (init s k).u = 0 ∧ (init s k).v = 0 ∧ (init s k).x = 1
  refine (Has.lin S (c := 0.999) (A := fun p => Event (init s k) p.1 p.2) (v := fun p => heft (init s k) p.1 p.2 *
    (w * mix job (Leaf.target · (1 - job % 2) (run (init s k) p.2 p.1).F.G))) (by norm_num) ?_ ?_ ?_).imp (le_of_eq ?_)
  --> ⊢ ∀ i ∈ S, ∃ a b p Y, Has a b (Event (init s k) i.1 i.2) p ∧ Lin Set.univ Y (heft (init s k) i.1 i.2 * (w * mix job fun x => Leaf.target x (1 - job % 2) (run (init s k) i.2 i.1).F.G) / p) 0.999 ∧ ∀ (d : Draw), Event (init s k) i.1 i.2 d → (if er_probe d s k = 0 then 0 else er_run d job s k (er_probe d s k) w) = Y (part d 0)
  · intro ⟨n, H⟩ V
    --> H : ℕ → Move;  V : (n, H) ∈ S
    --> ⊢ ∃ a b p Y, Has a b (Event (init s k) (n, H).1 (n, H).2) p ∧ Lin Set.univ Y (heft (init s k) (n, H).1 (n, H).2 * (w * mix job fun x => Leaf.target x (1 - job % 2) (run (init s k) (n, H).2 (n, H).1).F.G) / p) 0.999 ∧ ∀ (d : Draw), Event (init s k) (n, H).1 (n, H).2 d → …
    replace V : Valid _ n H := (m _).1 V
    --> V : Valid (init s k) n H
    obtain ⟨a, b, p, h, e⟩ := V.has I F
    --> a b : ℕ;  p : ℝ;  h : Has a b (Event (init s k) n H) p
    --> e : heft (init s k) n H / p = ratio (init s k) n H
    have J := V.inv I le_rfl
    --> J : (run (init s k) H n).Inv k
    obtain ⟨hG, -, ms⟩ := J.ok.final (J.closed (by omo V.2))
    --> hG : (run (init s k) H n).F.G.Good
    --> ms : ∀ (κ : Vec → ℝ) (c : Count → Count → ℝ), (run (init s k) H n).F.G.mass κ c = (run (init s k) H n).F.mass κ c
    have len : (run (init s k) H n).F.G.length = k := by omo J.num.1 V.2
    refine ⟨a, b, p, _, h, ?_, fun d E => (if_neg ?_).trans (V.run_eq I E (V.probe I E))⟩
    swap; /-> d : Draw;  E : Event (init s k) (n, H).1 (n, H).2 d  ⊢ ¬er_probe d s k = 0 -/ omo (V.probe I E) J.num V.2 (run_init s k H n)
    --> ⊢ Lin Set.univ (leaf job (w * ratio (init s k) n H) (lid job s k (w * ratio (init s k) n H) ((run (init s k) H n).F.mass (κ (s - 20)) (boosted s))) fun x => (codes (init s k) H n).getD x 0) … 0.999
    rw [mul_div_right_comm, e, mul_left_comm, ← mul_assoc]
    --> ⊢ Lin Set.univ … (w * ratio (init s k) n H * …) 0.999
    subst ek es
    --> hk : job / 2 + 1 ≤ er_K (er_inst job)
    --> hw : |w| * er_B (er_inst job) (job / 2 + 1) ≤ er_beta job * er_gain job
    --> I : (init (er_inst job) (job / 2 + 1)).Inv (job / 2 + 1)
    --> m : ∀ (p : ℕ × (ℕ → Move)), p ∈ S ↔ Valid (init (er_inst job) (job / 2 + 1)) p.1 p.2
    --> e✝ : ∀ {K : Vec → Freq → ℂ} {J : Legs → ℂ} {C : ℕ → Finset Vec → Multiset (Edge Vec) → ℂ}, Antisym J → Expansion K J C → ∀ (Φ : (ℕ → ℕ → ℝ) → ℂ), St.worth K J C (init (er_inst job) (job / 2 + 1)) Φ = ∑ p ∈ S, Φ (future (init (er_inst job) (job / 2 + 1)) p.1 p.2 0) * ↑(heft (init (er_inst job) (job / 2 + 1)) p.1 p.2) * (run (init (er_inst job) (job / 2 + 1)) p.2 p.1).F.G.value K J
    --> ik : (init (er_inst job) (job / 2 + 1)).k = job / 2 + 1 ∧ (init (er_inst job) (job / 2 + 1)).u = 0 ∧ (init (er_inst job) (job / 2 + 1)).v = 0 ∧ (init (er_inst job) (job / 2 + 1)).x = 1
    --> V : Valid (init (er_inst job) (job / 2 + 1)) n H
    --> h : Has a b (Event (init (er_inst job) (job / 2 + 1)) n H) p
    --> e : heft (init (er_inst job) (job / 2 + 1)) n H / p = ratio (init (er_inst job) (job / 2 + 1)) n H
    --> J : (run (init (er_inst job) (job / 2 + 1)) H n).Inv (job / 2 + 1)
    --> hG : (run (init (er_inst job) (job / 2 + 1)) H n).F.G.Good
    --> ms : ∀ (κ : Vec → ℝ) (c : Count → Count → ℝ), (run (init (er_inst job) (job / 2 + 1)) H n).F.G.mass κ c = (run (init (er_inst job) (job / 2 + 1)) H n).F.mass κ c
    --> len : List.length (run (init (er_inst job) (job / 2 + 1)) H n).F.G = job / 2 + 1  ⊢ (long)
    refine leaf_lin F C L hj ?_ hG len hk (fun h => ?_) ?_
    --> ⊢ lid job (er_inst job) (job / 2 + 1) (w * ratio (init (er_inst job) (job / 2 + 1)) n H) ((run (init (er_inst job) (job / 2 + 1)) H n).F.mass (κ (er_inst job - 20)) (boosted (er_inst job))) ≤ 0.99
    · exact min_le_of_right_le hb
    --> h : job / 2 + 1 ≤ 48
    --> ⊢ List.map (fun x => Leaf.line ((codes (init (er_inst job) (job / 2 + 1)) H n).getD x 0)) (List.range (job / 2 + 1)) = List.map absLine (run (init (er_inst job) (job / 2 + 1)) (n, H).2 (n, H).1).F.G
    · have e := V.codes_eq I h le_rfl
      --> e : List.map Leaf.line (codes (init (er_inst job) (job / 2 + 1)) H n) = List.map absLine (run (init (er_inst job) (job / 2 + 1)) H n).F.G
      have := congrArg List.length e
      --> this : (List.map Leaf.line (codes (init (er_inst job) (job / 2 + 1)) H n)).length = (List.map absLine (run (init (er_inst job) (job / 2 + 1)) H n).F.G).length
      simp only [List.length_map, len] at this
      --> this : (codes (init (er_inst job) (job / 2 + 1)) H n).length = job / 2 + 1
      exact e ▸ List.ext_getElem (by simp [this]) (by simp +contextual)
    · have := mu_pos (er_inst job - 20)
      --> this : 0 < er_mu (er_inst job - 20)  ⊢ (long)
      have l {x m} (h : |x| * (m * er_mu (er_inst job - 20) ^ (job / 2 + 1)) ≤ er_beta job * er_gain job) :
          |x| * (m * er_mu (er_inst job - 20) ^ (job / 2 + 1)) ≤ lid job (er_inst job) (job / 2 + 1) x m * er_gain job := by
        have g : 1 ≤ er_gain job := by unfold er_gain; /-> ⊢ 1 ≤ if job % 2 = 1 then 1 else max (er_infl (er_inst job)) 1 -/ split <;> simp
        rw [lid, min_def]; split
        --> h✝ : |x * (m * er_mu (er_inst job - 20) ^ (job / 2 + 1))| / er_gain job + 1e-6 ≤ er_beta job
        --> ⊢ … ≤ (|x * (m * er_mu (er_inst job - 20) ^ (job / 2 + 1))| / er_gain job + 1e-6) * er_gain job
        exacts [by grw [add_mul, div_mul_cancel₀ _ (by positivity), ← g, abs_mul x, ← le_abs_self (m * _)]; norm_num, h]
      rw [ms, len]; refine l ?_
      --> ⊢ |w * ratio (init (er_inst job) (job / 2 + 1)) n H| * ((run (init (er_inst job) (job / 2 + 1)) H n).F.mass (κ (er_inst job - 20)) (boosted (er_inst job)) * er_mu (er_inst job - 20) ^ (job / 2 + 1)) ≤ er_beta job * er_gain job
      grw [← hw, ← V.mass_le I F rfl, abs_mul, abs_mul, ← le_abs_self (Frag.mass ..)]; /-> ⊢ |w| * |…| * … ≤ |w| * (|ratio (init (er_inst job) (job / 2 + 1)) n H| * (run (init (er_inst job) (job / 2 + 1)) H n).F.mass (κ (er_inst job - 20)) (boosted (er_inst job)) * er_mu (er_inst job - 20) ^ (job / 2 + 1)) -/ linarith only
  --> ⊢ ∀ (d : Draw), (if er_probe d s k = 0 then 0 else er_run d job s k (er_probe d s k) w) ≠ 0 → ∃ i ∈ S, Event (init s k) i.1 i.2 d
  · exact fun d h => have ⟨n, H, V, E⟩ := exists_valid I (ite_ne_left_iff.1 h).2.symm; ⟨(n, H), (m _).2 V, E⟩
  --> ⊢ ∀ (d : Draw), ∀ i ∈ S, ∀ j ∈ S, Event (init s k) i.1 i.2 d → Event (init s k) j.1 j.2 d → i = j
  · exact fun d p a q b E E' => Prod.ext_iff.2 (((m _).1 a).unique I E ((m _).1 b) E')
  --> ⊢ … = ∑ i ∈ S, heft (init s k) i.1 i.2 * (w * mix job fun x => Leaf.target x (1 - job % 2) (run (init s k) i.2 i.1).F.G)
  have r {K J C} (a b) := @e K J C a b 1
  --> r : ∀ {K : Vec → Freq → ℂ} {J : Legs → ℂ} {C : ℕ → Finset Vec → Multiset (Edge Vec) → ℂ}, Antisym J → Expansion K J C → St.worth K J C (init s k) 1 = ∑ p ∈ S, 1 (future (init s k) p.1 p.2 0) * ↑(heft (init s k) p.1 p.2) * (run (init s k) p.2 p.1).F.G.value K J
  simp only [St.worth, show (init s k).t = 0 from rfl, if_true, ik, Pi.one_apply, one_mul] at r
  --> r : ∀ {K : Vec → Freq → ℂ} {J : Legs → ℂ} {C : …}, Antisym J → Expansion K J C → rootSum C k = ∑ x ∈ S, ↑(heft (init s k) x.1 x.2) * (run (init s k) x.2 x.1).F.G.value K J
  simp only [mix, avg_eq, sum_div, mul_sum, sum_comm (s := S), r (vertex_antisym _ _) (hA _), r (Bulk.f₁_antisym k) (hB k)]
  congr! 1
  --> a✝ : x✝ ∈ range (hy_tot (job / 2 + 1))  ⊢ (long)
  obtain c | c := job.mod_two_eq_zero_or_one <;> simp only [c, zero_ne_one, if_true, if_false, sub_zero, ← sum_sub_distrib, mul_sum, Complex.re_sum, sum_div] <;>
    refine sum_congr rfl fun p V => ?_
  --> c : job % 2 = 0;  p : ℕ × (ℕ → Move);  V : p ∈ S
  --> ⊢ w * ((1 * (↑(heft (init s k) p.1 p.2) * (run (init s k) p.2 p.1).F.G.value (Kq (0 * hy_pick (job / 2 + 1) x✝)) (vertex Model.g₀ Model.T₀) - ↑(heft (init s k) p.1 p.2) * (run (init s k) p.2 p.1).F.G.value (model.K ↑md_z) (Bulk.f₁ k))).re / ↑(hy_tot (job / 2 + 1))) = heft (init s k) p.1 p.2 * (w * ((1 * Leaf.target (0 * hy_pick (job / 2 + 1) x✝) (1 - 0) (run (init s k) p.2 p.1).F.G).re / ↑(hy_tot (job / 2 + 1))))
  · rw [m] at V
    --> V : Valid (init s k) p.1 p.2
    simp [Leaf.target, Kq_zero, show (run (init s k) p.2 p.1).F.G.length = k by omo (V.inv I le_rfl).num.1 V.2]; ring
  --> c : job % 2 = 1;  p : ℕ × (ℕ → Move);  V : p ∈ S  ⊢ (long)
  · simp [Leaf.target]; ring

theorem main_safe (W : NumErWalk.Facts) {lam : ℝ} (h : |lam| ≤ er_lam0) (m : ℕ) : Safe .univ (er_main · lam m)
    (m / 64 * lam * (∑ k ∈ range (md_N + 1), (contourSum k (fun q => rootSum (A q) k) - if k ≤ md_k1 then rootSum (B k) k else 0)).re) := by
  refine ((Safe.iid (Safe.sum_part (T := .univ) (X := fun job d => if job % 2 = 0 ∧ md_k1 < job / 2 + 1 then 0 else er_batch d job _)
    (v := fun job => if job % 2 = 0 ∧ md_k1 < job / 2 + 1 then 0 else lam * er_jobW job / 64 *
      mix job fun q => rootSum (A q) (job / 2 + 1) - if job % 2 = 1 then 0 else rootSum (B (job / 2 + 1)) (job / 2 + 1)) fun job hj => ?_) m).imp (le_of_eq ?_)).mono
  --> job : ℕ;  hj : job < 2 * md_N
  --> ⊢ Safe Set.univ (fun d => if job % 2 = 0 ∧ md_k1 < job / 2 + 1 then 0 else er_batch d job (lam * er_jobW job / ↑(64 * er_runs job * er_length job))) (if job % 2 = 0 ∧ md_k1 < job / 2 + 1 then 0 else lam * er_jobW job / 64 * mix job fun q => rootSum (A q) (job / 2 + 1) - if job % 2 = 1 then 0 else rootSum (B (job / 2 + 1)) (job / 2 + 1))
  · by_cases c : job % 2 = 0 ∧ md_k1 < job / 2 + 1
    --> c : job % 2 = 0 ∧ md_k1 < job / 2 + 1
    · simpa only [if_pos c] using .const le_rfl
    --> c : ¬(job % 2 = 0 ∧ md_k1 < job / 2 + 1)
    simp only [if_neg c]
    --> ⊢ Safe Set.univ (fun d => …) (lam * er_jobW job / 64 * …)
    obtain ⟨hk, b0, hb, l⟩ := (W.1 job hj).resolve_left c
    --> hk : job / 2 + 1 ≤ er_K (er_inst job);  b0 : 0 < er_beta job;  hb : er_beta job ≤ 0.99
    --> l : er_need job < ↑(64 * er_runs job * er_length job)
    have := C.W_pos (job / 2 + 1); have := mu_pos (er_inst job - 20)
    --> this✝ : 0 < hy_W (job / 2 + 1);  this : 0 < er_mu (er_inst job - 20)
    have ⟨a, b, g⟩ : 0 < er_jobW job ∧ 0 < er_B (er_inst job) (job / 2 + 1) ∧ 0 < er_gain job := by unfold er_jobW er_B er_gain; /-> ⊢ (0 < if job % 2 = 1 then hy_W (job / 2 + 1) else 1) ∧ 0 < er_mu (er_inst job - 20) ^ (job / 2 + 1) * tl_ex (er_V 0 (er_addr (er_inst job) (job / 2 + 1) 0 0) + er_extra (er_inst job - 20) 0) / ↑(job / 2 + 1) ∧ 0 < if job % 2 = 1 then 1 else max (er_infl (er_inst job)) 1 -/ and_intros <;> positivity
    grw [er_need, ← h] at l
    --> l : |lam| * er_jobW job * er_B (er_inst job) (job / 2 + 1) / (er_beta job * er_gain job) < ↑(64 * er_runs job * er_length job)
    have p := l.trans_le' (c := 0) (by positivity)
    --> p : 0 < ↑(64 * er_runs job * er_length job)
    refine (((walks_safe F C L hA hB hj hb rfl rfl hk ?_ _).iid _).imp (le_of_eq ?_)).mono
    --> ⊢ |lam * er_jobW job / ↑(64 * er_runs job * er_length job)| * er_B (er_inst job) (job / 2 + 1) ≤ er_beta job * er_gain job
    · rw [abs_div, abs_mul, abs_of_pos a, abs_of_pos p, div_mul_eq_mul_div]
      --> ⊢ |lam| * er_jobW job * er_B (er_inst job) (job / 2 + 1) / ↑(64 * er_runs job * er_length job) ≤ er_beta job * er_gain job
      exact ((div_lt_comm₀ (by positivity) p).1 l).le
    --> ⊢ … = ↑(er_runs job) * (↑(er_length job) * (lam * er_jobW job / ↑(64 * er_runs job * er_length job) * mix job fun q => rootSum (A q) (job / 2 + 1) - if job % 2 = 1 then 0 else rootSum (B (job / 2 + 1)) (job / 2 + 1)))
    · replace p := p.ne'
      --> p : ↑(64 * er_runs job * er_length job) ≠ 0
      simp at p; push_cast; /-> p : ¬er_runs job = 0 ∧ ¬er_length job = 0  ⊢ … = ↑(er_runs job) * (↑(er_length job) * (lam * er_jobW job / (64 * ↑(er_runs job) * ↑(er_length job)) * …)) -/ field_simp [p.1, p.2]
  --> ⊢ ↑m / 64 * lam * … = ↑m * ∑ i ∈ range (2 * md_N), if i % 2 = 0 ∧ md_k1 < i / 2 + 1 then 0 else lam * er_jobW i / 64 * mix i fun q => rootSum (A q) (i / 2 + 1) - if i % 2 = 1 then 0 else rootSum (B (i / 2 + 1)) (i / 2 + 1)
  induction md_N with
  --> ⊢ ↑m / 64 * lam * (∑ k ∈ range (0 + 1), …).re = ↑m * ∑ i ∈ range (2 * 0), …
  | zero => simp [contourSum, rootSum, avg]
  | succ n ih =>
    --> n : ℕ
    --> ih : ↑m / 64 * lam * (∑ k ∈ range (n + 1), ((contourSum k fun q => rootSum (A q) k) - if k ≤ md_k1 then rootSum (B k) k else 0)).re = ↑m * ∑ i ∈ range (2 * n), if i % 2 = 0 ∧ md_k1 < i / 2 + 1 then 0 else lam * er_jobW i / 64 * mix i fun q => rootSum (A q) (i / 2 + 1) - if i % 2 = 1 then 0 else rootSum (B (i / 2 + 1)) (i / 2 + 1)
    --> ⊢ ↑m / 64 * lam * (∑ k ∈ range (n + 1 + 1), …).re = ↑m * ∑ i ∈ range (2 * (n + 1)), …
    rw [sum_range_succ, Complex.add_re, mul_add, ih, mul_add 2, sum_range_add, mul_add]
    by_cases c : md_k1 ≤ n <;> simp [sum_range_succ, c, ← not_le (b := n), contourSum, er_jobW, mix, Nat.mul_add_div, avg_eq, (C.tot_pos _).ne', -not_le, -sum_sub_distrib] <;> ring

end
end Hub.Ear
end

section -- Hub.Final.Lin
/-! Certificates for linear arithmetic, built by scripts/pack/Arith.lean. A linear form is coded as `p - n`, with its coefficients as
the digits in base `B`, and `w` bounds them. A mask `m` lists the open assumptions, so that case splits need no binders. -/
namespace Lin
open Polynomial

noncomputable section
section
open Lean Meta Elab.Term
scoped elab:max x:ident noWs "#" i:num : term => do
  let x ← elabTerm x none
  return .proj (← whnf (← inferType x)).getAppFn.constName i.getNat x
/-- Turns each `x#i` into a match, so that the numbers are closed terms: the second kernel computes only with those. -/
scoped elab "on% " b:term : term <= t => do
  let b ← instantiateMVars (← withSynthesize (elabTermEnsuringType b t))
  let t ← instantiateMVars t
  (← getLCtx).getFVars.foldrM (init := b) fun x b => do
    if x.occurs t || (b.find? fun e => e.isProj && e.projExpr! == x).isNone then return b
    let X ← instantiateMVars (← inferType x)
    let hs ← (collectFVars {} b).fvarIds.map Expr.fvar |>.filterM fun h => return x.occurs (← instantiateMVars (← inferType h))
    let r ← mkAppOptM (mkRecName X.getAppFn.constName) ((X.getAppArgs.push (← mkLambdaFVars #[x] (← mkForallFVars hs t))).map some)
    forallTelescope (← inferType r).bindingDomain! fun ys _ => do
      let ys := ys.take (ys.size - hs.size)
      let b ← mkLambdaFVars hs <| b.replace fun | .proj _ i y => if y == x then ys[i]? else none | _ => none
      return mkAppN (mkApp2 r (← mkLambdaFVars ys ((← instantiateMVars b).replaceFVar x (← mkAppOptM (X.getAppFn.constName ++ `mk) ((X.getAppArgs ++ ys).map some)))) x) hs
end
local infixl:65 " +' " => Nat.add
local infixl:65 " -' " => Nat.sub
local infixl:70 " *' " => Nat.mul
local notation "𝟘" => nat_lit 0
local notation "𝕀" => nat_lit 1

structure Env where (B : ℕ) (ρ : List ℤ) (π : List Prop)
variable (E : Env)

def Rep (a v : ℤ) (w : ℕ) := ∃ P : ℤ[X], lsum (fun i => (1 :: E.ρ).getD i 0 • (.id : ℤ →ₗ[ℤ] ℤ)) P = a ∧ P.eval ↑E.B = v ∧ ∀ i, |P.coeff i| ≤ w
def Holds (m : ℕ) := ∀ i, m.testBit i → ((False :: E.π).getD (i / 2) True ↔ i % 2 = 0)
def check (d w : ℕ) : Prop := on% Nat.ble 𝕀 (d *' (E#0 -' (w +' d)))

theorem root {B : ℕ} {P : ℤ[X]} (e : P.eval ↑B = 0) (h : ∀ i, |P.coeff i| < B) (i) : P.coeff i = 0 := by
  rw [← P.X_mul_divX_add, eval_add, eval_mul, eval_X, eval_C] at e
  --> e : ↑B * eval (↑B) P.divX + P.coeff 0 = 0
  have z := Int.eq_zero_of_abs_lt_dvd (Int.dvd_neg.1 ⟨_, neg_eq_of_add_eq_zero_left e⟩) (h 0)
  --> z : P.coeff 0 = 0
  rw [z, add_zero, Int.mul_eq_zero] at e
  --> e : ↑B = 0 ∨ eval (↑B) P.divX = 0
  exact match i with | 0 => z | i + 1 => coeff_divX.symm.trans (root (e.resolve_left ((abs_nonneg _).trans_lt (h 0)).ne') (fun i => by rw [coeff_divX]; apply h) i)

section
variable {E} {a b c u v z : ℤ} {w x y m n : ℕ}
theorem Rep.var (i k : ℕ) : Rep E ((1 :: E.ρ).getD i 0 * k) (k * E.B ^ i) k :=
  ⟨monomial i k, by simp, by simp, fun j => by rw [coeff_monomial]; /-> ⊢ |if i = j then ↑k else 0| ≤ ↑k -/ split <;> simp⟩
theorem Rep.lit (k : ℕ) : Rep E k (k - 0) k := by simpa using Rep.var (E := E) 0 k
theorem Rep.comb (s : Rep E a u w) (t : Rep E b v x) (j k : ℤ)
    (h : c = j * a + k * b ∧ z = j * u + k * v ∧ y = |j| * w + |k| * x := by refine ⟨?_, ?_, ?_⟩ <;> first | rfl | push_cast [Nat.add_eq, Nat.mul_eq, abs_neg, abs_one, abs_zero, Nat.abs_cast, Int.emod_def]; ring!) : Rep E c z y := by
  obtain ⟨⟨P, rfl, rfl, p⟩, Q, rfl, rfl, q⟩ := s, t
  --> P : ℤ[X];  p : ∀ (i : ℕ), |P.coeff i| ≤ ↑w;  Q : ℤ[X];  q : ∀ (i : ℕ), |Q.coeff i| ≤ ↑x
  --> h : c = j * (lsum fun i => (1 :: E.ρ).getD i 0 • LinearMap.id) P + k * (lsum fun i => (1 :: E.ρ).getD i 0 • LinearMap.id) Q ∧ z = j * eval (↑E.B) P + k * eval (↑E.B) Q ∧ ↑y = |j| * ↑w + |k| * ↑x
  refine ⟨j • P + k • Q, by rw [map_add, map_smul, map_smul, h.1]; rfl, by simp [h], fun i => ?_⟩
  --> i : ℕ  ⊢ |(j • P + k • Q).coeff i| ≤ ↑y
  grw [coeff_add, coeff_smul, coeff_smul, abs_add_le, smul_eq_mul, smul_eq_mul, abs_mul, abs_mul, p, q, h.2.2]
theorem Rep.neg (s : Rep E a (m - n) w) (h : check E (n - m) w) : a < 0 := by
  obtain ⟨h, k⟩ : 0 < n - m ∧ 0 < E.B - (w + (n - m)) := CanonicallyOrderedAdd.mul_pos.1 (Nat.le_of_ble_eq_true h)
  obtain ⟨P, e, z, p⟩ : Rep E (a + ↑(n - m)) 0 (w + (n - m)) := s.comb (.lit (n - m)) 1 1 (by simp; /-> ⊢ 0 = ↑m - ↑n + ↑(n - m) -/ omega)
  rw [show P = 0 from ext (root z fun i => (p i).trans_lt (by omega)), map_zero] at e; /-> e : 0 = a + ↑(n - m) -/ omega
theorem Holds.zero : Holds E 0 := by simp [Holds]
theorem Holds.one (h : Holds E 1) : False := (h 0 rfl).2 rfl
theorem Holds.or (h : Holds E (m ||| n)) : Holds E m ∧ Holds E n := by constructor <;> exact fun i e => h i (by simp [e])
theorem Holds.clear (h : Holds E ((m ||| 2 ^ n) ^^^ 2 ^ n)) (k : (False :: E.π).getD (n / 2) True ↔ n % 2 = 0) : Holds E m :=
  fun i e => if c : n = i then c ▸ k else h i (by simp [e, c])
theorem drop {α : Type*} {L l : List α} {a} (h : L.drop n = a :: l) : L[n]? = a ∧ L.drop (n + 1) = l := by
  rw [← List.head?_drop, ← List.tail_drop, h]; /-> ⊢ (a :: l).head? = some a ∧ (a :: l).tail = l -/ exact ⟨rfl, rfl⟩
end

structure At (l : List ℤ) where (v : ℕ) (ok : ∃ i, v = E.B ^ (i + 1) ∧ E.ρ.drop i = l)
structure Pos (l : List Prop) where (v : ℕ) (ok : ∃ i, v = 2 ^ (2 * (i + 1)) ∧ E.π.drop i = l)
structure T (a : ℤ) where (p n w : ℕ) (ok : Rep E a (p - n) w)
structure H (P : Prop) where (m : ℕ) (ok : Holds E m → P)
structure F where (p n w m : ℕ) (ok : ∃ a, Rep E a (p - n) w ∧ (Holds E m → 0 ≤ a))

def At.start (B ρ π) : At ⟨B, ρ, π⟩ ρ := ⟨B, 0, B.pow_one.symm, rfl⟩
def Pos.start (B ρ π) : Pos ⟨B, ρ, π⟩ π := ⟨nat_lit 4, 0, rfl, rfl⟩
def At.next (B ρ π a l) (x : At ⟨B, ρ, π⟩ (a :: l)) : At ⟨B, ρ, π⟩ l := on% ⟨x#0 *' B, by obtain ⟨_, i, rfl, h⟩ := x; /-> i : ℕ;  h : List.drop i { B := B, ρ := ρ, π := π }.ρ = a :: l  ⊢ ∃ i_1, { v := { B := B, ρ := ρ, π := π }.B ^ (i + 1), ok := ⋯ }.1 *' B = { B := B, ρ := ρ, π := π }.B ^ (i_1 + 1) ∧ List.drop i_1 { B := B, ρ := ρ, π := π }.ρ = l -/ exact ⟨i + 1, rfl, (drop h).2⟩⟩
def Pos.next (P l) (x : Pos E (P :: l)) : Pos E l := on% ⟨x#0 *' nat_lit 4, by obtain ⟨_, i, rfl, h⟩ := x; /-> i : ℕ;  h : List.drop i E.π = P :: l  ⊢ ∃ i_1, { v := 2 ^ (2 * (i + 1)), ok := ⋯ }.1 *' 4 = 2 ^ (2 * (i_1 + 1)) ∧ List.drop i_1 E.π = l -/ exact ⟨i + 1, (Nat.pow_add 2 _ 2).symm, (drop h).2⟩⟩

def hyp (P : Prop) (h : P) : H E P := ⟨𝟘, fun _ => h⟩
def map (P Q : Prop) (h : P → Q) (c : H E P) : H E Q := on% ⟨c#0, fun k => h (c.2 k)⟩
def yes (P l) (x : Pos E (P :: l)) : H E P := on% ⟨x#0, fun k => by
  --> ⊢ P
  obtain ⟨_, i, rfl, h⟩ := x; /-> i : ℕ;  h : List.drop i E.π = P :: l;  k : Holds E { v := 2 ^ (2 * (i + 1)), ok := ⋯ }.1 -/ simpa [drop h] using k _ Nat.testBit_two_pow_self⟩
def no (P l) (x : Pos E (P :: l)) (Q) (c : H E (P ∨ Q)) : H E Q := on% ⟨.lor c#0 (x#0 *' nat_lit 2), fun k => (c.2 k.or.1).resolve_left <| by
  --> ⊢ ¬P
  obtain ⟨_, i, rfl, h⟩ := x; /-> i : ℕ;  h : List.drop i E.π = P :: l;  k : Holds E (c.1.lor ({ v := 2 ^ (2 * (i + 1)), ok := ⋯ }.1 *' 2)) -/ simpa [drop h, Nat.mul_add_div] using k.or.2 (2 * (i + 1) + 1) (@Nat.testBit_two_pow_self (2 * (i + 1) + 1))⟩
def cases (P l) (x : Pos E (P :: l)) (c d : H E False) : H E False := on% ⟨.lor (.xor (.lor c#0 x#0) x#0) (.xor (.lor d#0 (x#0 *' nat_lit 2)) (x#0 *' nat_lit 2)), fun k => by
  --> ⊢ False
  obtain ⟨_, i, rfl, h⟩ := x; by_cases p : P
  --> i : ℕ;  h : List.drop i E.π = P :: l
  --> k : Holds E (((c.1.lor { v := 2 ^ (2 * (i + 1)), ok := ⋯ }.1).xor { v := 2 ^ (2 * (i + 1)), ok := ⋯ }.1).lor ((d.1.lor ({ v := 2 ^ (2 * (i + 1)), ok := ⋯ }.1 *' 2)).xor ({ v := 2 ^ (2 * (i + 1)), ok := ⋯ }.1 *' 2)))
  --> p : P
  exacts [c.2 (k.or.1.clear (by simp [drop h, p])), d.2 (k.or.2.clear (n := 2 * (i + 1) + 1) (by simp [drop h, p, Nat.mul_add_div]))]⟩
theorem done (c : H E False) (h : on% Nat.beq 𝟘 c#0) : False := c.2 (Nat.eq_of_beq_eq_true (m := c.1) h ▸ .zero)

local notation "⟪" k "⟫" => @OfNat.ofNat ℕ k (instOfNatNat k)
def var (a l) (x : At E (a :: l)) : T E a := on% ⟨x#0, 𝟘, 𝕀, by obtain ⟨_, i, rfl, h⟩ := x; /-> i : ℕ;  h : List.drop i E.ρ = a :: l  ⊢ Rep E a (↑{ v := E.B ^ (i + 1), ok := ⋯ }.1 - ↑0) 1 -/ simpa [drop h] using Rep.var (E := E) (i + 1) 1⟩
def Int.lit (k) : T E (OfNat.ofNat k) := ⟨k, 𝟘, k, .lit k⟩
def Nat.lit (k) : T E ↑⟪k⟫ := ⟨k, 𝟘, k, .lit k⟩
def Int.sub (a) (x : T E a) (b) (y : T E b) : T E (a - b) := on% ⟨x#0 +' y#1, x#1 +' y#0, x#2 +' y#2, x.ok.comb y.ok 1 (-1)⟩
def Int.neg (a) (x : T E a) : T E (-a) := on% ⟨x#1, x#0, x#2, x.ok.comb x.ok 0 (-1)⟩
theorem gap {E a b P} (x : T E a) (y : T E b) (c : H E P) (k : ℕ) (h : P → 0 ≤ b - a - k := by omega) :
    ∃ a, Rep E a (↑(y.1 + x.2) - ↑(y.2 + x.1 + k)) (y.3 + x.3 + k) ∧ (Holds E c.1 → 0 ≤ a) :=
  ⟨_, (y.ok.comb x.ok 1 (-1) (y := y.3 + x.3)).comb (.lit k) 1 (-1) (c := b - a - k), fun k => h (c.2 k)⟩

set_option hygiene false in
local macro "both" α:ident : command => `(namespace $α
  variable (k : ℕ) (a : $α) (x : T E a) (b : $α) (y : T E b)
  def add : T E ↑(a + b) := on% ⟨x#0 +' y#0, x#1 +' y#1, x#2 +' y#2, x.ok.comb y.ok 1 1⟩
  def mull : T E ↑(OfNat.ofNat k * a) := on% ⟨k *' x#0, k *' x#1, k *' x#2, x.ok.comb (c := k * a) x.ok 0 k⟩
  def mulr : T E ↑(a * OfNat.ofNat k) := on% ⟨k *' x#0, k *' x#1, k *' x#2, x.ok.comb (c := a * k) x.ok 0 k⟩
  def mod (y : T E ↑(a / OfNat.ofNat k)) : T E ↑(a % OfNat.ofNat k) := on% ⟨x#0 +' k *' y#1, x#1 +' k *' y#0, x#2 +' k *' y#2, x.ok.comb (b := a / k) (c := a % k) y.ok 1 (-k)⟩
  def le (c : H E (a ≤ b)) : F E := on% ⟨y#0 +' x#1, y#1 +' x#0, y#2 +' x#2, c#0, gap x y c 0⟩
  def eq (c : H E (a = b)) : F E := on% ⟨y#0 +' x#1, y#1 +' x#0, y#2 +' x#2, c#0, gap x y c 0⟩
  def qe (c : H E (b = a)) : F E := on% ⟨y#0 +' x#1, y#1 +' x#0, y#2 +' x#2, c#0, gap x y c 0⟩
  def ngt (c : H E ¬b < a) : F E := on% ⟨y#0 +' x#1, y#1 +' x#0, y#2 +' x#2, c#0, gap x y c 0⟩
  def lt (c : H E (a < b)) : F E := on% ⟨y#0 +' x#1, y#1 +' x#0 +' 𝕀, y#2 +' x#2 +' 𝕀, c#0, gap x y c 1⟩
  def nge (c : H E ¬b ≤ a) : F E := on% ⟨y#0 +' x#1, y#1 +' x#0 +' 𝕀, y#2 +' x#2 +' 𝕀, c#0, gap x y c 1⟩
  theorem min : Min.min a b ≤ a ∧ Min.min a b ≤ b ∧ (a ≤ Min.min a b ∨ b ≤ Min.min a b) := by omega
  theorem max : a ≤ Max.max a b ∧ b ≤ Max.max a b ∧ (Max.max a b ≤ a ∨ Max.max a b ≤ b) := by omega
  theorem ne (h : ¬a = b) : a < b ∨ b < a := lt_or_gt_of_ne h
  end $α)
both Nat
both Int
theorem Nat.sub (a b : ℕ) : a ≤ a - b + b ∧ (a - b + b ≤ a ∨ a - b ≤ 0) := by omega
theorem Nat.natAbs (a : ℤ) : a ≤ a.natAbs ∧ -a ≤ a.natAbs ∧ (a.natAbs ≤ a ∨ a.natAbs ≤ -a) := by omega
theorem Nat.toNat (a : ℤ) : a ≤ a.toNat ∧ (a.toNat ≤ a ∨ a.toNat ≤ 0) := by omega

def pos (a : ℕ) (x : T E a) : F E := on% ⟨x#0, x#1, x#2, 𝟘, _, x.ok, fun _ => a.cast_nonneg⟩
def low (k a) (x : T E (a % OfNat.ofNat k)) : F E := on% ⟨x#0, x#1, x#2, 𝕀 -' k, _, x.ok, fun h => Int.emod_nonneg _ fun e => by cases e; /-> x : T E (a % 0);  h : Holds E (1 -' 0)  ⊢ False -/ exact h.one⟩
def Int.top (k a) (x : T E (a % OfNat.ofNat k)) : F E := on% ⟨k +' x#1, 𝟘 +' x#0 +' 𝕀, k +' x#2 +' 𝕀, 𝕀 -' k,
  gap x (lit E k) (P := k ≠ 0) ⟨1 - k, fun h e => by cases e; exact h.one⟩ 1 fun h => by have := a.emod_lt_of_pos (b := k) (by omega); show 0 ≤ k - a % k - 1; /-> this : a % ↑k < ↑k -/ omega⟩
def Nat.top (k) (a : ℕ) (x : T E ↑(a % ⟪k⟫)) : F E := on% ⟨k +' x#1, 𝟘 +' x#0 +' 𝕀, k +' x#2 +' 𝕀, 𝕀 -' k, (Int.top E k a x).ok⟩
def plus (a) (x : T E a) : F E := on% ⟨x#0, x#1, x#2, 𝕀, _, x.ok, (·.one.elim)⟩
def minus (a) (x : T E a) : F E := on% ⟨x#1, x#0, x#2, 𝕀, _, (Int.neg E a x).ok, (·.one.elim)⟩
def zero : F E := ⟨𝟘, 𝟘, 𝟘, 𝟘, _, .lit 0, fun _ => le_rfl⟩
def comb (x : F E) (k : ℕ) (y : F E) : F E := on% ⟨k *' x#0 +' y#0, k *' x#1 +' y#1, k *' x#2 +' y#2, .lor x#3 y#3, by
  --> ⊢ ∃ a, Rep E a (↑(k *' x.1 +' y.1) - ↑(k *' x.2 +' y.2)) (k *' x.3 +' y.3) ∧ (Holds E (x.4.lor y.4) → 0 ≤ a)
  obtain ⟨⟨a, s, p⟩, b, t, q⟩ := x.ok, y.ok; /-> a : ℤ;  s : Rep E a (↑x.p - ↑x.n) x.w;  p : Holds E x.m → 0 ≤ a;  b : ℤ;  t : Rep E b (↑y.p - ↑y.n) y.w;  q : Holds E y.m → 0 ≤ b -/ exact ⟨k * a + b, s.comb t k 1, fun h => by positivity [p h.or.1, q h.or.2]⟩⟩
def sum (x y : F E) : F E := on% ⟨x#0 +' y#0, x#1 +' y#1, x#2 +' y#2, .lor x#3 y#3, by simpa [comb] using (comb E x 1 y).ok⟩
def cut (x : F E) (k : ℕ) (y : F E) (h : on% check E (y#1 +' k *' x#0 +' k -' (y#0 +' k *' x#1)) (y#2 +' k *' x#2 +' k)) : F E := on% ⟨x#0, x#1, x#2, y#3, by
  --> ⊢ ∃ a, Rep E a (↑x.1 - ↑x.2) x.3 ∧ (Holds E y.4 → 0 ≤ a)
  obtain ⟨⟨a, s, -⟩, b, t, q⟩ := x.ok, y.ok
  --> a : ℤ;  s : Rep E a (↑x.p - ↑x.n) x.w;  b : ℤ;  t : Rep E b (↑y.p - ↑y.n) y.w
  --> q : Holds E y.m → 0 ≤ b
  have : b - k * (a + 1) < 0 := Rep.neg (t.comb (s.comb (.lit 1) 1 1 (y := x.3 + 1)) 1 (-k)) h
  exact ⟨a, s, fun h => Int.lt_add_one_iff.1 (pos_of_mul_pos_right ((q h).trans_lt (sub_neg.1 this)) k.cast_nonneg)⟩⟩
def absurd (x : F E) (h : on% check E (x#1 -' x#0) x#2) : H E False := on% ⟨x#3, fun k => x.ok.elim fun _ s => (s.1.neg h).not_ge (s.2 k)⟩

variable (P Q : Prop)
theorem nand : ¬(P ∧ Q) → ¬P ∨ ¬Q := not_and_or.1
theorem nor0 (h : ¬(P ∨ Q)) : ¬P := (not_or.1 h).1
theorem nor1 (h : ¬(P ∨ Q)) : ¬Q := (not_or.1 h).2
theorem imp : (P → Q) → ¬P ∨ Q := not_or_of_imp
theorem nimp : ¬(P → Q) → P ∧ ¬Q := Classical.not_imp.1
theorem iff : (P ↔ Q) → P ∧ Q ∨ ¬P ∧ ¬Q := iff_iff_and_or_not_and_not.1
theorem niff : ¬(P ↔ Q) → P ∧ ¬Q ∨ ¬P ∧ Q := by tauto
theorem nnot : ¬¬P → P := of_not_not
open Classical in def ind : ℤ := if P then 1 else 0
theorem ind1 (h : P) : 0 < ind P := by simp [ind, h]
theorem ind0 (h : ¬P) : ind P ≤ 0 := by simp [ind, h]

/-! Polynomial identities. Atoms are coded by primes, and monomials by products. `f N k m` sums `k` over the monomials of `m * d * a`, with `N` for -1. -/
namespace Poly
open Mathlib.Meta.NormNum
universe u
variable (R : Type u)
def At (ρ : List R) (n l) := ρ.drop n = l
theorem start (ρ) : At R ρ 𝟘 ρ := rfl
theorem next (ρ n a l) (h : At R ρ n (a :: l)) : At R ρ n.succ l := (drop h).2

section
variable [CommSemiring R] (ρ : List R)
def φ (m : ℕ) : R := if m = 0 then 0 else (m.primeFactorsList.map fun p => ρ.getD (p / 36 - 2) 0).prod
structure G where
  (N : ℕ) (g : R → ℕ → ℕ → Prop) (add {r v w s x y} (j k : ℕ) : g r v w → g s x y → g (j * r + k * s) (j * v + k * x) (j * w + k * y))
  (neg {r s v w} : g r v w → s + r = 0 → g s (N * v) (1 * w))
structure T (a : R) where
  (d : ℕ) (f : ℕ → (ℕ → ℕ) → ℕ → ℕ) (unit : IsUnit (d : R))
  (ok (g : G R) (r k l) : (∀ m, g.g (r * φ R ρ m) (k m) (l m)) → ∀ m, g.g (d * a * r * φ R ρ m) (f g.N k m) (f 1 l m))
theorem G.of {R : Type u} [CommSemiring R] (g : G R) {r s v w} (h : g.g r v w) (e : r = s := by push_cast [Nat.mul_eq]; ring!) : g.g s v w := e ▸ h

def var (p) (c : Nat.beq (p.div 3600 +' p.gcd 1922760350154212639070 +' (2 -' p)) 1) (a l) (h : At R ρ (p.div 36 -' 2) (a :: l)) : T R ρ a :=
  ⟨𝕀, fun _ k m => k (m *' p), by simp, fun g r _ _ t m => g.of (t _) <| by
    --> ⊢ r * φ R ρ (m *' p) = ↑1 * a * r * φ R ρ m
    have c : p / 3600 + p.gcd _ + (2 - p) = 1 := Nat.eq_of_beq_eq_true c
    --> c : p / 3600 + p.gcd 1922760350154212639070 + (2 - p) = 1
    have := p.gcd_pos_of_pos_right (n := 1922760350154212639070) (by decide)
    --> this : 0 < p.gcd 1922760350154212639070
    have q : p.Prime := Nat.prime_def_le_sqrt.2 ⟨by omega, fun j a b d =>
      (by decide : ∀ j < 60, 2 ≤ j → j.gcd 1922760350154212639070 ≠ 1) j (b.trans_lt (Nat.sqrt_lt.2 (by omega))) a (Nat.Coprime.coprime_dvd_left d (by omega))⟩
    by_cases z : m = 0 <;> simp only [φ, z, Nat.mul_eq, Nat.mul_eq_zero, q.ne_zero, or_false, if_true, if_false, mul_zero]
    --> z : ¬m = 0
    --> ⊢ r * (List.map (fun p => ρ.getD (p / 36 - 2) 0) (m * p).primeFactorsList).prod = ↑1 * a * r * (List.map (fun p => ρ.getD (p / 36 - 2) 0) m.primeFactorsList).prod
    rw [((Nat.perm_primeFactorsList_mul z q.ne_zero).map _).prod_eq]; simp [Nat.primeFactorsList_prime q, drop (n := p / 36 - 2) h]; /-> ⊢ r * ((List.map (fun p => ρ[p / 36 - 2]?.getD 0) m.primeFactorsList).prod * a) = a * r * (List.map (fun p => ρ[p / 36 - 2]?.getD 0) m.primeFactorsList).prod -/ ring⟩
def lit (a n) (h : IsNat a n) : T R ρ a := ⟨𝕀, fun _ k m => n *' k m, by simp, fun g r _ _ t m => by simpa [h.1, mul_assoc] using g.add 0 n (t m) (t m)⟩
def frac (a n d) (h : IsNNRat a n d) : T R ρ a := ⟨d, fun _ k m => n *' k m, have ⟨_, _⟩ := h; isUnit_of_invertible _, by
  --> ⊢ ∀ (g : G R) (r : R) (k l : ℕ → ℕ), (∀ (m : ℕ), g.g (r * φ R ρ m) (k m) (l m)) → ∀ (m : ℕ), g.g (↑d * a * r * φ R ρ m) (n *' k m) (n *' l m)
  obtain ⟨_, rfl⟩ := h; /-> inv✝ : Invertible ↑d  ⊢ ∀ (g : G R) (r : R) (k l : ℕ → ℕ), … → ∀ (m : ℕ), g.g (↑d * (↑n * ⅟↑d) * r * φ R ρ m) (n *' k m) (n *' l m) -/ simpa [lit, mul_left_comm (d : R) n] using (lit R ρ n n ⟨rfl⟩).ok⟩
def via (a) (x : T R ρ a) (b) (h : b = a) : T R ρ b := on% ⟨x#0, x#1, x.3, h ▸ x.ok⟩
def add (a) (x : T R ρ a) (b) (y : T R ρ b) : T R ρ (a + b) := on% ⟨x#0 *' y#0, fun N k m => y#0 *' (x#1) N k m +' x#0 *' (y#1) N k m,
  Nat.cast_mul (α := R) x.1 y.1 ▸ x.3.mul y.3, fun g r k l t m => g.of (g.add _ _ (x.ok g r k l t m) (y.ok g r k l t m))⟩
def mul (a) (x : T R ρ a) (b) (y : T R ρ b) : T R ρ (a * b) := on% ⟨x#0 *' y#0, fun N k => (x#1) N ((y#1) N k),
  (add R ρ a x b y).3, fun g r k l t m => g.of (x.ok g _ _ _ (y.ok g r k l t) m)⟩
def pow (n : ℕ) (a) (x : T R ρ a) : T R ρ (a ^ n) := on% ⟨.pow x#0 n, fun N k => n.rec k fun _ => (x#1) N, Nat.cast_pow (α := R) x.1 n ▸ x.3.pow n, fun g r k l t => by
  --> ⊢ ∀ (m : ℕ), g.g (↑(x.1.pow n) * a ^ n * r * φ R ρ m) (Nat.rec (motive := fun x => ℕ → ℕ) k (fun x_1 => x.2 g.N) n m) (Nat.rec (motive := fun x => ℕ → ℕ) l (fun x_1 => x.2 1) n m)
  induction n with
  --> ⊢ ∀ (m : ℕ), g.g (↑(x.1.pow 0) * a ^ 0 * r * φ R ρ m) (Nat.rec (motive := fun x => ℕ → ℕ) k (fun x_1 => x.2 g.N) 0 m) (Nat.rec (motive := fun x => ℕ → ℕ) l (fun x_1 => x.2 1) 0 m)
  | zero => exact fun m => g.of (t m) (by simp)
  --> t : ∀ (m : ℕ), g.g (↑(x.1.pow n) * a ^ n * r * φ R ρ m) (Nat.rec (motive := fun x => ℕ → ℕ) k (fun x_1 => x.2 g.N) n m) (Nat.rec (motive := fun x => ℕ → ℕ) l (fun x_1 => x.2 1) n m)
  --> ⊢ ∀ (m : ℕ), g.g (↑(x.1.pow (n + 1)) * a ^ (n + 1) * r * φ R ρ m) (Nat.rec (motive := fun x => ℕ → ℕ) k (fun x_1 => x.2 g.N) (n + 1) m) (Nat.rec (motive := fun x => ℕ → ℕ) l (fun x_1 => x.2 1) (n + 1) m)
  | succ n t => exact fun m => g.of (x.ok g _ _ _ t m) (by push_cast [Nat.pow_eq]; /-> m : ℕ  ⊢ ↑x.d * a * (↑x.1 ^ n * a ^ n * r) * φ R ρ m = ↑x.1 ^ (n + 1) * a ^ (n + 1) * r * φ R ρ m -/ ring!)⟩

/-- `A` maps `m % H` to one of `S` places, and `C` lists the monomials there, in base `M`. -/
def test (B S H A M C d e : ℕ) (f g : ℕ → (ℕ → ℕ) → ℕ → ℕ) :=
  let i (m : ℕ) := (A.div (S.pow (m.mod H))).mod S
  let z (N k) := e *' f N k 𝕀 +' N *' (d *' g N k 𝕀)
  (z 𝕀 (fun m => Bool.rec B 𝕀 (m.beq ((C.div (M.pow (i m))).mod M)))).succ.ble B && Nat.beq ((z (B.pow S *' B) fun m => B.pow (i m)).mod (B.pow S *' B).succ) 𝟘

theorem sound {A : Type u} [CommRing A] (ι : R →+* A) (a) (x : T R ρ a) (b) (y : T R ρ b) {B S H I M C} (h : test B (S + 1) H I M C x.1 y.1 x.2 y.2) : ι a = ι b := by
  let v (i) := ι (φ R ρ (C / M ^ i % M))
  let N := B ^ (S + 1) * B
  let Q (r : A) (z w : ℕ) := w < B → ∃ P : ℤ[X], lsum (fun i => LinearMap.toSpanSingleton ℤ A (v i)) P = r ∧ (N + 1 : ℤ) ∣ z - P.eval ↑B ∧ |P.eval ↑B| ≤ w * B ^ (S + 1) ∧ ∀ i, |P.coeff i| ≤ w
  have z : Q 0 0 0 := fun _ => ⟨0, by simp⟩
  have add {r v w s x y} (p : Q r v w) (q : Q s x y) : Q (r + s) (v + x) (w + y) := fun h => by
    --> h✝ : test B (S + 1) H I M C x✝.d y✝.d x✝.f y✝.f = true;  r : A;  v w : ℕ;  s : A;  x y : ℕ
    --> p : Q r v w;  q : Q s x y;  h : w + y < B
    --> ⊢ ∃ P, (lsum fun i => LinearMap.toSpanSingleton ℤ A (v✝ i)) P = r + s ∧ ↑N + 1 ∣ ↑(v + x) - Polynomial.eval (↑B) P ∧ |Polynomial.eval (↑B) P| ≤ ↑(w + y) * ↑B ^ (S + 1) ∧ ∀ (i : ℕ), |P.coeff i| ≤ ↑(w + y)
    obtain ⟨⟨P, rfl, a, b, c⟩, Q, rfl, d, e, f⟩ := p (Nat.lt_of_add_right_lt h), q (Nat.lt_of_add_left_lt h)
    --> x✝ : T R ρ a✝;  y✝ : T R ρ b✝;  z : Q✝ 0 0 0;  P : ℤ[X]
    --> p : Q✝ ((lsum fun i => LinearMap.toSpanSingleton ℤ A (v✝ i)) P) v w
    --> a : ↑N + 1 ∣ ↑v - Polynomial.eval (↑B) P;  b : |Polynomial.eval (↑B) P| ≤ ↑w * ↑B ^ (S + 1)
    --> c : ∀ (i : ℕ), |P.coeff i| ≤ ↑w;  Q : ℤ[X]
    --> q : Q✝ ((lsum fun i => LinearMap.toSpanSingleton ℤ A (v✝ i)) Q) x y
    --> d : ↑N + 1 ∣ ↑x - Polynomial.eval (↑B) Q;  e : |Polynomial.eval (↑B) Q| ≤ ↑y * ↑B ^ (S + 1)
    --> f : ∀ (i : ℕ), |Q.coeff i| ≤ ↑y
    --> ⊢ ∃ P_1, … P_1 = (lsum fun i => LinearMap.toSpanSingleton ℤ A (v✝ i)) P + (lsum fun i => LinearMap.toSpanSingleton ℤ A (v✝ i)) Q ∧ ↑N + 1 ∣ ↑(v + x) - Polynomial.eval (↑B) P_1 ∧ |Polynomial.eval (↑B) P_1| ≤ ↑(w + y) * ↑B ^ (S + 1) ∧ ∀ (i : ℕ), |P_1.coeff i| ≤ ↑(w + y)
    refine ⟨P + Q, map_add .., by simpa [add_sub_add_comm] using a.add d, ?_, fun i => ?_⟩
    --> ⊢ |Polynomial.eval (↑B) (P + Q)| ≤ ↑(w + y) * ↑B ^ (S + 1)
    · grw [eval_add, abs_add_le, b, e]; /-> ⊢ ↑w * ↑B ^ (S + 1) + ↑y * ↑B ^ (S + 1) ≤ ↑(w + y) * ↑B ^ (S + 1) -/ simp [add_mul]
    --> i : ℕ  ⊢ |(P + Q).coeff i| ≤ ↑(w + y)
    · grw [coeff_add, abs_add_le, c, f]; /-> ⊢ ↑w + ↑y ≤ ↑(w + y) -/ rfl
  have mul {r v w} (k : ℕ) (p : Q r v w) : Q (k * r) (k * v) (k * w) := k.rec (by simpa using z) fun k q => by simpa [add_mul] using add q p
  have neg {r v w} (p : Q r v w) : Q (-r) (N * v) (1 * w) := by
    rw [one_mul]; intro h; obtain ⟨P, rfl, ⟨k, a⟩, b⟩ := p h
    --> x : T R ρ a✝;  y : T R ρ b✝;  h : w < B;  P : ℤ[X]
    --> p : Q ((lsum fun i => LinearMap.toSpanSingleton ℤ A (v✝ i)) P) v w
    --> b : |Polynomial.eval (↑B) P| ≤ ↑w * ↑B ^ (S + 1) ∧ ∀ (i : ℕ), |P.coeff i| ≤ ↑w;  k : ℤ
    --> a : ↑v - Polynomial.eval (↑B) P = (↑N + 1) * k
    --> ⊢ ∃ P_1, (lsum fun i => LinearMap.toSpanSingleton ℤ A (v✝ i)) P_1 = -(lsum fun i => LinearMap.toSpanSingleton ℤ A (v✝ i)) P ∧ ↑N + 1 ∣ ↑(N * v) - Polynomial.eval (↑B) P_1 ∧ |Polynomial.eval (↑B) P_1| ≤ ↑w * ↑B ^ (S + 1) ∧ ∀ (i : ℕ), |P_1.coeff i| ≤ ↑w
    exact ⟨-P, map_neg .., ⟨v - k, by push_cast [eval_neg]; linear_combination -a⟩, by simpa using b⟩
  let g : G R := ⟨N, fun r => Q (ι r), fun j k p q => by simpa using add (mul j p) (mul k q), fun {r s _ _} p e => by
    --> r s : R;  p : Q (ι r) x✝¹ x✝;  e : s + r = 0  ⊢ Q (ι s) (N * x✝¹) (1 * x✝)
    rw [eq_neg_of_add_eq_zero_left (a := ι s) (b := ι r) (by simpa using congrArg ι e)]; /-> ⊢ Q (-ι r) (N * x✝¹) (1 * x✝) -/ exact neg p⟩
  let i (m : ℕ) := I / (S + 1) ^ (m % H) % (S + 1)
  have t (m) : g.g (1 * φ R ρ m) (B ^ i m) (Bool.rec B 1 (m.beq (C / M ^ i m % M))) := by
    cases e : m.beq _; /-> e : m.beq (C / M ^ i m % M) = false  ⊢ g.g (1 * φ R ρ m) (B ^ i m) (Bool.rec B 1 false) -/ exact fun h => (lt_irrefl B h).elim
    --> e : m.beq (C / M ^ i m % M) = true  ⊢ g.g (1 * φ R ρ m) (B ^ i m) (Bool.rec B 1 true)
    exact fun h => ⟨monomial (i m) 1, by simp [v, ← Nat.eq_of_beq_eq_true e], by simp, by simp; /-> h : Bool.rec B 1 true < B  ⊢ ↑B ^ i m ≤ ↑B ^ (S + 1) -/ exact mod_cast Nat.pow_le_pow_right h.le (Nat.mod_lt _ S.succ_pos).le,
      fun j => by rw [coeff_monomial]; /-> h : Bool.rec B 1 true < B;  j : ℕ  ⊢ |if i m = j then 1 else 0| ≤ ↑(Bool.rec B 1 true) -/ split <;> simp⟩
  obtain ⟨w, h⟩ := Bool.and_eq_true_iff.1 h
  --> w : ((fun N k => y.d *' x.f N k 1 +' N *' (x.d *' y.f N k 1)) 1 fun m => Bool.rec B 1 (m.beq ((C.div (M.pow ((fun m => (I.div ((S + 1).pow (m.mod H))).mod (S + 1)) m))).mod M))).succ.ble B = true
  --> h : (((fun N k => y.d *' x.f N k 1 +' N *' (x.d *' y.f N k 1)) (B.pow (S + 1) *' B) fun m => B.pow ((fun m => (I.div ((S + 1).pow (m.mod H))).mod (S + 1)) m)).mod (B.pow (S + 1) *' B).succ).beq 0 = true
  replace w := Nat.lt_of_succ_le (Nat.le_of_ble_eq_true w)
  --> w : ((fun N k => y.d *' x.f N k 1 +' N *' (x.d *' y.f N k 1)) 1 fun m => Bool.rec B 1 (m.beq ((C.div (M.pow ((fun m => (I.div ((S + 1).pow (m.mod H))).mod (S + 1)) m))).mod M))) < B
  obtain ⟨P, e, d, s, c⟩ := add (mul y.1 (x.ok g 1 _ _ t 1)) (neg (mul x.1 (y.ok g 1 _ _ t 1))) w
  --> P : ℤ[X]
  --> e : (lsum fun i => LinearMap.toSpanSingleton ℤ A (v i)) P = ↑y.d * ι (↑x.d * a * 1 * φ R ρ 1) + -(↑x.d * ι (↑y.d * b * 1 * φ R ρ 1))
  --> d : ↑N + 1 ∣ ↑(y.d * x.f g.N (fun m => B ^ i m) 1 + N * (x.d * y.f g.N (fun m => B ^ i m) 1)) - Polynomial.eval (↑B) P
  --> s : |Polynomial.eval (↑B) P| ≤ ↑(y.d * x.f 1 (fun m => Bool.rec B 1 (m.beq (C / M ^ i m % M))) 1 + 1 * (x.d * y.f 1 (fun m => Bool.rec B 1 (m.beq (C / M ^ i m % M))) 1)) * ↑B ^ (S + 1)
  --> c : ∀ (i_1 : ℕ), |P.coeff i_1| ≤ ↑(y.d * x.f 1 (fun m => Bool.rec B 1 (m.beq (C / M ^ i m % M))) 1 + 1 * (x.d * y.f 1 (fun m => Bool.rec B 1 (m.beq (C / M ^ i m % M))) 1))
  have d := (dvd_sub_right (Int.natCast_dvd_natCast.2 (Nat.dvd_of_mod_eq_zero (Nat.eq_of_beq_eq_true h)))).1 d
  --> d : ↑(B.pow (S + 1) *' B).succ ∣ Polynomial.eval (↑B) P
  rw [show P = 0 from ext (root (Int.eq_zero_of_abs_lt_dvd d (s.trans_lt (Int.ofNat_lt.2 (Nat.lt_succ_of_le ((Nat.mul_le_mul_right _ w.le).trans_eq (mul_comm B (B ^ (S + 1))))))))
    fun i => (c i).trans_lt (Int.ofNat_lt.2 w)), map_zero] at e
  --> e : 0 = ↑y.d * ι (↑x.d * a * 1 * φ R ρ 1) + -(↑x.d * ι (↑y.d * b * 1 * φ R ρ 1))
  exact ((x.3.mul y.3).map ι).mul_left_cancel (by simp only [φ, map_mul, map_natCast] at e ⊢; simp at e; /-> e : 0 = ↑y.d * (↑x.d * ι a) + -(↑x.d * (↑y.d * ι b))  ⊢ ↑x.d * ↑y.d * ι a = ↑x.d * ↑y.d * ι b -/ linear_combination -e)
end

variable [CommRing R] (ρ : List R)
def neg (a) (x : T R ρ a) : T R ρ (-a) := on% ⟨x#0, fun N k m => N *' (x#1) N k m, x.3, fun g r k l t m => g.neg (x.ok g r k l t m) (by ring!)⟩
def sub (a) (x : T R ρ a) (b) (y : T R ρ b) : T R ρ (a - b) := on% ⟨x#0 *' y#0, fun N k m => y#0 *' (x#1) N k m +' x#0 *' (N *' (y#1) N k m),
  (add R ρ a x b y).3, sub_eq_add_neg a b ▸ (add R ρ a x _ (neg R ρ b y)).ok⟩
theorem eq (a) (x : T R ρ a) (b) (y : T R ρ b) (B S H A M C) (h : on% test B (.succ S) H A M C x#0 y#0 x#1 y#1) : a = b := sound R ρ (.id R) a x b y h
theorem nat (ρ a) (x : T ℕ ρ a) (b) (y : T ℕ ρ b) (B S H A M C) (h : on% test B (.succ S) H A M C x#0 y#0 x#1 y#1) : a = b := Int.ofNat_inj.1 (sound ℕ ρ (Nat.castRingHom ℤ) a x b y h)
theorem int (n) : (Int.negOfNat n).rawCast = -(n.rawCast : R) := by simp
variable (K : Type u) [Field K]
theorem rat (n d) : Rat.rawCast (.negOfNat n) d = -(NNRat.rawCast n d : K) := by simp [neg_div]
theorem raw [CharZero K] (n d) (h : Nat.ble 𝕀 d) : IsNNRat (NNRat.rawCast n d : K) n d := .of_raw K n d (Nat.cast_ne_zero.2 (Nat.ne_of_gt (Nat.le_of_ble_eq_true h)))
theorem div (b c d : K) (h : b = c) (k : c⁻¹ = d) (a) : a / b = a * d := by rw [h, ← k, div_eq_mul_inv]
end Poly
end
end Lin
end

section -- Hub.Final.Cheap
/-! `Cheap.n` has the statement of `n`, and fewer dependencies. Pack.lean uses it instead. -/

theorem Cheap.HasDerivAt.sqrt {f : ℝ → ℝ} {f' x : ℝ} (hf : HasDerivAt f f' x) (hx : f x ≠ 0) :
    HasDerivAt (fun y => √(f y)) (f' / (2 * √(f x))) x := …  -- left out, as it's proved elsewhere

theorem Cheap.fourierCoeff_fourier {T : ℝ} [hT : Fact (0 < T)] (n : ℤ) : fourierCoeff (T := T) (fourier n) = Pi.single n 1 := by
  ext m; simp only [fourierCoeff, smul_eq_mul, ← fourier_add, Pi.single_apply]; split
  --> m : ℤ;  h✝ : m = n  ⊢ ∫ (t : AddCircle T), (fourier (-m + n)) t ∂AddCircle.haarAddCircle = 1
  exacts [by simp [*], MeasureTheory.integral_eq_zero_of_add_right_eq_neg (fourier_add_half_inv_index (by omega) hT.1)]
end

section -- Hub.Model.Grid
/-! Bounds on discs and on the band from values on a grid. -/

namespace Hub.Model
noncomputable section
open Finset Numerics
open scoped Real

theorem grid {f f' f'' : ℝ → ℂ} {B g t : ℝ} {st : ℕ} (N : ℕ) (h1 : ∀ t, HasDerivAt f (f' t) t) (h2 : ∀ t, HasDerivAt f' (f'' t) t)
    (hB : ∀ t, ‖f'' t‖ ≤ B) (hs : 0 < st) (hg : ∀ v < N / st + 2, ‖f ((v * st : ℕ) * (π / 2520))‖ ≤ g)
    (t0 : 0 ≤ t) (t1 : t ≤ N * (π / 2520)) : ‖f t‖ ≤ g + (st * (π / 2520)) ^ 2 / 8 * B := by
  simp only [Nat.cast_mul, mul_assoc] at hg
  --> hg : ∀ v < N / st + 2, ‖f (↑v * (↑st * (π / 2520)))‖ ≤ g
  set h := st * (π / 2520) with hh
  --> ⊢ ‖f t‖ ≤ g + h ^ 2 / 8 * B
  have h0 : 0 < h := by positivity
  obtain ⟨c, c1, c2⟩ := Complex.exists_norm_eq_mul_self (f t)
  --> c : ℂ;  c1 : ‖c‖ = 1;  c2 : ↑‖f t‖ = c * f t
  have hc (z : ℂ) := abs_le.1 (Complex.abs_re_le_norm (c * z))
  --> hc : ∀ (z : ℂ), -‖c * z‖ ≤ (c * z).re ∧ (c * z).re ≤ ‖c * z‖
  simp only [norm_mul, c1, one_mul] at hc
  --> hc : ∀ (z : ℂ), -‖z‖ ≤ (c * z).re ∧ (c * z).re ≤ ‖z‖
  have hv : ⌊t / h⌋₊ ≤ N / st := by
    rw [← Nat.floor_div_eq_div (K := ℝ)]; gcongr 1; grw [t1, hh]; field_simp; /-> ⊢ ↑N ≤ ↑N -/ rfl
  have v1 := (le_div_iff₀ h0).1 (Nat.floor_le (a := t / h) (by positivity))
  --> v1 : ↑⌊t / h⌋₊ * h ≤ t
  have v2 := (div_le_iff₀ h0).1 (Nat.lt_floor_add_one (t / h)).le
  --> v2 : t ≤ (↑⌊t / h⌋₊ + 1) * h
  generalize ⌊t / h⌋₊ = v at hv v1 v2
  --> v : ℕ;  hv : v ≤ N / st;  v1 : ↑v * h ≤ t;  v2 : t ≤ (↑v + 1) * h
  have re {f : ℝ → ℂ} {d s} (e : HasDerivAt f d s) : HasDerivAt (fun s => (c * f s).re) (c * d).re s :=
    Complex.reCLM.hasFDerivAt.comp_hasDerivAt s (e.const_mul c)
  have d0 (s : ℝ) := (hasDerivAt_id' s).sub_const ((v + 1 / 2) * h)
  --> d0 : ∀ (s : ℝ), HasDerivAt (fun x => x - (↑v + 1 / 2) * h) 1 s
  have d1 (s : ℝ) := (re (h1 s)).fun_add (((d0 s).fun_mul (d0 s)).const_mul (B / 2))
  --> d1 : ∀ (s : ℝ), HasDerivAt (fun i => (c * f i).re + B / 2 * ((i - (↑v + 1 / 2) * h) * (i - (↑v + 1 / 2) * h))) ((c * f' s).re + B / 2 * (1 * (s - (↑v + 1 / 2) * h) + (s - (↑v + 1 / 2) * h) * 1)) s
  have d2 (s : ℝ) := (re (h2 s)).fun_add ((((d0 s).const_mul 1).fun_add ((d0 s).mul_const 1)).const_mul (B / 2))
  --> d2 : ∀ (s : ℝ), HasDerivAt (fun i => (c * f' i).re + B / 2 * (1 * (i - (↑v + 1 / 2) * h) + (i - (↑v + 1 / 2) * h) * 1)) ((c * f'' s).re + B / 2 * (1 * 1 + 1 * 1)) s
  have := (convexOn_of_hasDerivWithinAt2_nonneg convex_univ (fun s _ => (d1 s).continuousAt.continuousWithinAt)
    (fun s _ => (d1 s).hasDerivWithinAt) (fun s _ => (d2 s).hasDerivWithinAt)
    fun s _ => by linarith [hB s, hc (f'' s)]).le_max_of_mem_Icc trivial trivial ⟨v1, v2⟩
  --> this : (c * f t).re + B / 2 * ((t - (↑v + 1 / 2) * h) * (t - (↑v + 1 / 2) * h)) ≤ max ((c * f (↑v * h)).re + B / 2 * ((↑v * h - (↑v + 1 / 2) * h) * (↑v * h - (↑v + 1 / 2) * h))) ((c * f ((↑v + 1) * h)).re + B / 2 * (((↑v + 1) * h - (↑v + 1 / 2) * h) * ((↑v + 1) * h - (↑v + 1 / 2) * h)))
  rw [← c2, Complex.ofReal_re, le_max_iff] at this
  --> this : ‖f t‖ + … ≤ (c * f (↑v * h)).re + … ∨ ‖f t‖ + B / 2 * ((t - (↑v + 1 / 2) * h) * (t - (↑v + 1 / 2) * h)) ≤ (c * f ((↑v + 1) * h)).re + …
  have g1 := hg (v + 1) (by omega)
  --> g1 : ‖f (↑(v + 1) * h)‖ ≤ g
  push_cast at g1
  --> g1 : ‖f ((↑v + 1) * h)‖ ≤ g
  rcases this with e | e <;> linarith [hg v (by omega), hc (f (v * h)), hc (f ((v + 1) * h)),
    mul_nonneg ((norm_nonneg _).trans (hB 0)) (mul_self_nonneg (t - (v + 1 / 2) * h))]

def euler (f : ℂ → ℂ) (z : ℂ) : ℂ := z * deriv f z

theorem analyticAt_euler {f : ℂ → ℂ} {z : ℂ} (h : AnalyticAt ℂ f z) : AnalyticAt ℂ (euler f) z := analyticAt_id.mul h.deriv

def cis (k : ℕ) : ℂ := Complex.exp ((k * (π / 2520) : ℝ) * Complex.I)

theorem cp_cis (k : ℕ) : cp (md_cis k 0) (md_cis k 1) = cis k := by
  apply Complex.ext
  --> ⊢ (cp (md_cis k 0) (md_cis k 1)).re = (cis k).re
  exacts [(Complex.exp_ofReal_mul_I_re _).symm, (Complex.exp_ofReal_mul_I_im _).symm]

theorem cis_mul (m k : ℕ) : cis (m * k) = cis k ^ m := by simp [cis, ← Complex.exp_nat_mul, mul_assoc]

theorem spin_eq (k : ℕ) : md_spin (k % 5040) 0 = md_fix (cis k).re ∧ md_spin (k % 5040) 1 = md_fix (cis k).im := by
  have : k * (π / 2520) = (k % 5040 : ℕ) * (π / 2520) + (k / 5040 : ℕ) * (2 * π) := by nth_rw 1 [← k.mod_add_div 5040]; push_cast; /-> ⊢ (↑(k % 5040) + 5040 * ↑(k / 5040)) * (π / 2520) = ↑(k % 5040) * (π / 2520) + ↑(k / 5040) * (2 * π) -/ ring
  simp only [cis, Complex.exp_ofReal_mul_I_re, Complex.exp_ofReal_mul_I_im]; /-> ⊢ md_spin (k % 5040) 0 = md_fix (Real.cos (↑k * (π / 2520))) ∧ md_spin (k % 5040) 1 = md_fix (Real.sin (↑k * (π / 2520))) -/ simp [md_spin, this]

theorem grid_disc {f : ℂ → ℂ} {ρ B g : ℝ} {st : ℕ} (ha : ∀ z, ‖z‖ ≤ ρ → AnalyticAt ℂ f z)
    (hB : ∀ z, ‖z‖ = ρ → ‖euler (euler f) z‖ ≤ B) (hs : 0 < st) (hg : ∀ v < 5040 / st + 2, ‖f (ρ * cis (v * st))‖ ≤ g)
    {z : ℂ} (hz : ‖z‖ ≤ ρ) : ‖f z‖ ≤ g + (st * (π / 2520)) ^ 2 / 8 * B := by
  have h0 := abs_of_nonneg ((norm_nonneg _).trans hz)
  --> h0 : |ρ| = ρ
  wlog e : z ∈ Metric.sphere 0 ρ generalizing z
  --> this : ∀ {z : ℂ} (hz : ‖z‖ ≤ ρ), z ∈ Metric.sphere 0 ρ → ‖f z‖ ≤ g + (↑st * (π / 2520)) ^ 2 / 8 * B
  --> e : z ∉ Metric.sphere 0 ρ
  · have hρ : ρ ≠ 0 := by rintro rfl; /-> ha : ∀ (z : ℂ), ‖z‖ ≤ 0 → AnalyticAt ℂ f z;  hB : ∀ (z : ℂ), ‖z‖ = 0 → ‖euler (euler f) z‖ ≤ B;  hg : ∀ v < 5040 / st + 2, ‖f (↑0 * cis (v * st))‖ ≤ g;  hz : ‖z‖ ≤ 0;  h0 : |0| = 0;  this : ∀ {z : ℂ}, ‖z‖ ≤ 0 → z ∈ Metric.sphere 0 0 → ‖f z‖ ≤ g + (↑st * (π / 2520)) ^ 2 / 8 * B;  e : z ∉ Metric.sphere 0 0  ⊢ False -/ simp_all
    refine Complex.norm_le_of_forall_mem_frontier_norm_le (U := Metric.ball 0 ρ) Metric.isBounded_ball
      (DifferentiableOn.diffContOnCl_ball (fun z hz => (ha z (by simpa using hz)).differentiableWithinAt) le_rfl)
      (fun z hz => ?_) (by simpa [closure_ball _ hρ])
    --> hz✝ : ‖z✝‖ ≤ ρ;  e : z✝ ∉ Metric.sphere 0 ρ;  hz : z ∈ frontier (Metric.ball 0 ρ)
    rw [frontier_ball _ hρ] at hz
    --> hz : z ∈ Metric.sphere 0 ρ
    exact this (mem_sphere_zero_iff_norm.1 hz).le hz
  --> e : z ∈ Metric.sphere 0 ρ
  rw [← h0, ← image_circleMap_Ioc] at e
  --> e : z ∈ circleMap 0 ρ '' Set.Ioc 0 (2 * π)
  obtain ⟨t, ht, rfl⟩ := e
  --> t : ℝ;  ht : t ∈ Set.Ioc 0 (2 * π);  hz : ‖circleMap 0 ρ t‖ ≤ ρ
  --> ⊢ ‖f (circleMap 0 ρ t)‖ ≤ g + (↑st * (π / 2520)) ^ 2 / 8 * B
  have hn (t) : ‖circleMap 0 ρ t‖ = ρ := by rwa [norm_circleMap_zero]
  have d {f : ℂ → ℂ} {t} (e : AnalyticAt ℂ f (circleMap 0 ρ t)) :
      HasDerivAt (f ∘ circleMap 0 ρ) (Complex.I * euler f (circleMap 0 ρ t)) t :=
    (e.differentiableAt.hasDerivAt.comp t (hasDerivAt_circleMap 0 ρ t)).congr_deriv (by rw [euler]; /-> ha : ∀ (z : ℂ), ‖z‖ ≤ ρ → AnalyticAt ℂ f✝ z;  hB : ∀ (z : ℂ), ‖z‖ = ρ → ‖euler (euler f✝) z‖ ≤ B;  hg : ∀ v < 5040 / st + 2, ‖f✝ (↑ρ * cis (v * st))‖ ≤ g;  ht : t✝ ∈ Set.Ioc 0 (2 * π);  hz : ‖circleMap 0 ρ t✝‖ ≤ ρ;  e : AnalyticAt ℂ f (circleMap 0 ρ t)  ⊢ deriv f (circleMap 0 ρ t) * (circleMap 0 ρ t * Complex.I) = Complex.I * (circleMap 0 ρ t * deriv f (circleMap 0 ρ t)) -/ ring)
  exact grid 5040 (fun t => d (ha _ (hn t).le)) (fun t => (d (analyticAt_euler (ha _ (hn t).le))).const_mul _)
    (fun t => by simpa using hB _ (hn t)) hs (by simpa only [Function.comp, circleMap_zero, cis] using hg) ht.1.le (by push_cast; /-> ⊢ t ≤ 5040 * (π / 2520) -/ linarith [ht.2])

theorem euler_poly (D : ℕ) (Q : ℕ → ℂ) (c : ℂ) : euler (fun z => ∑ m ∈ range D, z ^ (m + 1) * Q m - c) =
    fun z => ∑ m ∈ range D, z ^ (m + 1) * ((m + 1 : ℕ) * Q m) - 0 := by
  ext z
  --> z : ℂ
  --> ⊢ euler (fun z => ∑ m ∈ range D, z ^ (m + 1) * Q m - c) z = ∑ m ∈ range D, z ^ (m + 1) * (↑(m + 1) * Q m) - 0
  rw [euler, ((HasDerivAt.fun_sum fun m _ => (hasDerivAt_pow (m + 1) z).mul_const (Q m)).sub_const c).deriv, mul_sum, sub_zero]
  --> ⊢ ∑ i ∈ range D, z * (↑(i + 1) * z ^ (i + 1 - 1) * Q i) = ∑ m ∈ range D, z ^ (m + 1) * (↑(m + 1) * Q m)
  congr! 1; simp; /-> a✝ : x✝ ∈ range D  ⊢ z * ((↑x✝ + 1) * z ^ x✝ * Q x✝) = z ^ (x✝ + 1) * ((↑x✝ + 1) * Q x✝) -/ ring

theorem sum_refAt {i : ℕ} (hJ : md_J i ≤ 63) (W : ℕ → ℂ) (ζ : ℂ) : ∑ j ∈ range 63, W j * refAt i ζ j =
    ∑ m ∈ range md_D, ζ ^ (m + 1) * ∑ j ∈ range (md_J i), W j * cx (md_ref i m j) := by
  rw [show range (md_J i) = (range 63).filter (· < md_J i) by grind]
  --> ⊢ ∑ j ∈ range 63, W j * refAt i ζ j = ∑ m ∈ range md_D, ζ ^ (m + 1) * ∑ j ∈ range 63 with j < md_J i, W j * cx (md_ref i m j)
  simp only [refAt, sum_filter, mul_sum]
  --> ⊢ ∑ j ∈ range 63, ∑ i_1 ∈ range md_D, W j * (ζ ^ (i_1 + 1) * ref i i_1 j) = ∑ x ∈ range md_D, ∑ i_1 ∈ range 63, ζ ^ (x + 1) * if i_1 < md_J i then W i_1 * cx (md_ref i x i_1) else 0
  rw [sum_comm]; /-> ⊢ ∑ y ∈ range md_D, ∑ x ∈ range 63, W x * (ζ ^ (y + 1) * ref i y x) = … -/ simp [ref, mul_left_comm]

def Fix (a : ℕ) (x : ℝ) : Prop := |x| ≤ 1 ∧ |a - 1e8 * (x + 1)| ≤ 0.51

theorem fix {x : ℝ} (h : |x| ≤ 1) : Fix (md_fix x) x := by
  have := @u_round_near (100000000 * (x + 1))
  --> this : 0 ≤ 100000000 * (x + 1) → 100000000 * (x + 1) ≤ 2 ^ 63 → |↑(u_round (100000000 * (x + 1))) - 100000000 * (x + 1)| ≤ 0.50000001
  grind [Fix, md_fix]

theorem Fix.neg {a x} (h : Fix a x) : (200000000 - a : ℕ) = (2e8 - a : ℝ) ∧ Fix (200000000 - a) (-x) := by
  have : a < (200000000 + 1 : ℝ) := by grind [Fix]
  rw [Fix, Nat.cast_sub (Nat.le_of_lt_add_one (mod_cast this))]; /-> ⊢ ↑200000000 - ↑a = 2e8 - ↑a ∧ |(-x)| ≤ 1 ∧ |↑200000000 - ↑a - 1e8 * (-x + 1)| ≤ 0.51 -/ grind [Fix]

theorem Fix.times {a c x y} (h : Fix a x) (g : Fix c y) : |md_times a c - 2e16 * (1 + x * y)| ≤ 3e8 := by
  calc _ = |2e8 * (x * (c - 1e8 * (y + 1)) + y * (a - 1e8 * (x + 1))) + 2 * (a - 1e8 * (x + 1)) * (c - 1e8 * (y + 1))| := by
        simp only [md_times, Nat.cast_add, Nat.cast_mul, h.neg.1, g.neg.1]; congr 1; norm_num; /-> ⊢ ↑a * ↑c + (200000000 - ↑a) * (200000000 - ↑c) - 20000000000000000 * (1 + x * y) = 200000000 * (x * (↑c - 100000000 * (y + 1)) + y * (↑a - 100000000 * (x + 1))) + 2 * (↑a - 100000000 * (x + 1)) * (↑c - 100000000 * (y + 1)) -/ ring
    _ ≤ _ := by grw [abs_add_le, abs_mul, abs_add_le]; simp only [abs_mul]; grw [h.1, g.1, h.2, g.2]; /-> ⊢ |2e8| * (1 * 0.51 + 1 * 0.51) + |2| * 0.51 * 0.51 ≤ 3e8 -/ norm_num

theorem quick_le {P c : ℕ → ℂ} {z : ℂ} {S r : ℝ} (hc : ∀ m, ‖c m‖ ≤ 1) (hS : S = ∑ m ∈ range md_D, ‖P m‖ + ‖z‖) {q : ℕ → ℕ}
    (h : (md_dist (q 0) (md_fix (z.re / S)) + md_dist (q 1) (md_fix (z.im / S)) : ℕ) < max 0 (100000000 * r / S) ^ 2)
    (hq : ∀ p, q p = ∑ m ∈ range md_D, md_dot (md_fix ((P m).re / S)) (md_fix ((P m).im / S)) (md_fix (c m).re) (md_fix (c m).im) p) :
    ‖∑ m ∈ range md_D, P m * c m - z‖ ≤ r := by
  have r0 : 0 < 100000000 * r / S := by contrapose! h; grw [max_eq_left h, ← Nat.cast_nonneg]; /-> h : 100000000 * r / S ≤ 0  ⊢ 0 ^ 2 ≤ 0 -/ simp
  have S0 : 0 < S := lt_of_le_of_ne (by rw [hS]; positivity) (by rintro rfl; /-> hS : 0 = ∑ m ∈ range md_D, ‖P m‖ + ‖z‖;  h : ↑(md_dist (q 0) (md_fix (z.re / 0)) + md_dist (q 1) (md_fix (z.im / 0))) < max 0 (100000000 * r / 0) ^ 2;  hq : ∀ (p : ℕ), q p = ∑ m ∈ range md_D, md_dot (md_fix ((P m).re / 0)) (md_fix ((P m).im / 0)) (md_fix (c m).re) (md_fix (c m).im) p;  r0 : 0 < 100000000 * r / 0  ⊢ False -/ simp at r0)
  have F {z : ℂ} (h : ‖z‖ ≤ 1) := And.intro (fix (z.abs_re_le_norm.trans h)) (fix (z.abs_im_le_norm.trans h))
  --> F : ∀ {z : ℂ}, ‖z‖ ≤ 1 → Fix (md_fix z.re) z.re ∧ Fix (md_fix z.im) z.im
  have G {z : ℂ} (h : ‖z‖ ≤ S) := @F (z / S) (by rwa [norm_div, Complex.norm_of_nonneg S0.le, div_le_one S0])
  --> G : ∀ {z : ℂ}, ‖z‖ ≤ S → Fix (md_fix (z / ↑S).re) (z / ↑S).re ∧ Fix (md_fix (z / ↑S).im) (z / ↑S).im
  have d {p y Y} {f : ℕ → ℝ} (g : Fix y Y) (h : |q p - ∑ m ∈ range md_D, (4e16 + 2e16 * f m)| ≤ ∑ m ∈ range md_D, 6e8) :
      (1e8 * (∑ m ∈ range md_D, f m - Y)) ^ 2 ≤ md_dist (q p) y := by
    unfold md_dist; extract_lets a b
    --> a b : ℕ  ⊢ (1e8 * (∑ m ∈ range md_D, f m - Y)) ^ 2 ≤ ↑((max (a - b) (b - a) + 3 * md_D + 2) ^ 2)
    have : q p < (max (a - b) (b - a) + 200000000 * md_D + y + 1 - 100000000 : ℤ) * 200000000 ∧
      (200000000 * md_D + y - max (a - b) (b - a) - 100000000 : ℤ) * 200000000 ≤ q p := by omega
    generalize max (a - b) (b - a) = n at *
    --> n : ℕ
    --> this : ↑(q p) < (↑n + 200000000 * ↑md_D + ↑y + 1 - 100000000) * 200000000 ∧ (200000000 * ↑md_D + ↑y - ↑n - 100000000) * 200000000 ≤ ↑(q p)
    --> ⊢ (1e8 * (∑ m ∈ range md_D, f m - Y)) ^ 2 ≤ ↑((n + 3 * md_D + 2) ^ 2)
    rify at this
    simp only [sum_add_distrib, ← mul_sum, sum_const, card_range, nsmul_eq_mul, abs_le] at h
    --> h : -(↑md_D * 6e8) ≤ ↑(q p) - (↑md_D * 4e16 + 2e16 * ∑ i ∈ range md_D, f i) ∧ ↑(q p) - (↑md_D * 4e16 + 2e16 * ∑ i ∈ range md_D, f i) ≤ ↑md_D * 6e8
    push_cast; /-> ⊢ (1e8 * (∑ m ∈ range md_D, f m - Y)) ^ 2 ≤ (↑n + 3 * ↑md_D + 2) ^ 2 -/ apply sq_le_sq' <;> linarith [abs_le.1 g.2]
  simp only [← Complex.div_ofReal_re, ← Complex.div_ofReal_im, max_eq_right r0.le, Nat.cast_add] at h hq
  --> h : ↑(md_dist (q 0) (md_fix (z / ↑S).re)) + ↑(md_dist (q 1) (md_fix (z / ↑S).im)) < (100000000 * r / S) ^ 2
  --> hq : ∀ (p : ℕ), q p = ∑ x ∈ range md_D, md_dot (md_fix (P x / ↑S).re) (md_fix (P x / ↑S).im) (md_fix (c x).re) (md_fix (c x).im) p
  have g := @G z (by rw [hS, le_add_iff_nonneg_left]; /-> ⊢ 0 ≤ ∑ m ∈ range md_D, ‖P m‖ -/ positivity)
  --> g : Fix (md_fix (z / ↑S).re) (z / ↑S).re ∧ Fix (md_fix (z / ↑S).im) (z / ↑S).im
  grw [← d (f := fun m => (P m / S * c m).re) g.1, ← d (f := fun m => (P m / S * c m).im) g.2] at h
  --> h : (1e8 * (∑ m ∈ range md_D, (P m / ↑S * c m).re - (z / ↑S).re)) ^ 2 + (1e8 * (∑ m ∈ range md_D, (P m / ↑S * c m).im - (z / ↑S).im)) ^ 2 < (100000000 * r / S) ^ 2
  · simp only [← Complex.re_sum, ← Complex.im_sum, ← Complex.sub_re, ← Complex.sub_im, div_mul_eq_mul_div, ← sum_div, ← sub_div] at h
    --> h : (1e8 * ((∑ i ∈ range md_D, P i * c i - z) / ↑S).re) ^ 2 + (1e8 * ((∑ i ∈ range md_D, P i * c i - z) / ↑S).im) ^ 2 < (100000000 * r / S) ^ 2
    generalize _ - z = w at *
    --> w : ℂ;  h : (1e8 * (w / ↑S).re) ^ 2 + (1e8 * (w / ↑S).im) ^ 2 < (100000000 * r / S) ^ 2  ⊢ ‖w‖ ≤ r
    rw [mul_div_assoc] at h r0
    --> r0 : 0 < 100000000 * (r / S)
    --> h : (1e8 * (w / ↑S).re) ^ 2 + (1e8 * (w / ↑S).im) ^ 2 < (100000000 * (r / S)) ^ 2
    have : ‖w / S‖ ≤ r / S := le_of_sq_le_sq (by linarith [(w / S).sq_norm_sub_sq_re]) (by linarith)
    rwa [norm_div, Complex.norm_of_nonneg S0.le, div_le_div_iff_of_pos_right S0] at this
  --> h : (1e8 * (∑ m ∈ range md_D, (P m / ↑S * c m).re - (z / ↑S).re)) ^ 2 + … < (100000000 * r / S) ^ 2
  --> ⊢ |↑(q 1) - ∑ m ∈ range md_D, (4e16 + 2e16 * (P m / ↑S * c m).im)| ≤ ∑ m ∈ range md_D, 6e8
  all_goals
    grw [hq, Nat.cast_sum, ← sum_sub_distrib, abs_sum_le_sum_abs]; gcongr 1 with m hm
    obtain ⟨a, b⟩ := @G (P m) (by grw [hS, ← single_le_sum (fun _ _ => norm_nonneg _) hm]; simp)
    obtain ⟨x, y⟩ := F (hc m)
    simp only [md_dot, if_true, one_ne_zero, if_false, Nat.cast_add, Complex.mul_re, Complex.mul_im, abs_le]
    constructor <;> linarith only [abs_le.1 (a.times x), abs_le.1 (a.times y), abs_le.1 (b.times x), abs_le.1 (b.times y.neg.2)]

theorem circle_bound {i e a b c st : ℕ} {ρ x y B : ℝ} (h : md_circle i e a b c ρ x y B st = 1) (hJ : md_J i ≤ 63) {ζ : ℂ} (hζ : ‖ζ‖ ≤ ρ) :
    ‖∑ j ∈ range 63, (if e = 0 then md_V (j + 1) a b c else md_cis ((j + 1) * a) 0 - md_mu (j + 1) : ℝ) * refAt i ζ j - cp x y‖ ≤ B := by
  have h0 := Complex.norm_of_nonneg ((norm_nonneg _).trans hζ)
  --> h0 : ‖↑ρ‖ = ρ
  unfold md_circle at h
  extract_lets P S E Q q scan at h
  --> P : ℕ → ℕ → ℝ;  S : ℝ;  E : ℕ → ℕ → ℝ;  Q q : ℕ → ℕ → ℕ;  scan : ℝ → ℕ → ℕ → ℕ
  --> h : (if S ≤ B then 1 else scan (B - (↑st * (π / 2520)) ^ 2 / 8 * ∑ m ∈ range md_D, ↑((m + 1) ^ 2) * md_abs (P m 0) (P m 1)) (md_fix (x / S)) (md_fix (y / S))) = 1
  split at h
  --> h✝ : S ≤ B;  h : 1 = 1
  all_goals rename_i t
  rotate_left
  --> t : ¬S ≤ B
  --> h : scan (B - (↑st * (π / 2520)) ^ 2 / 8 * ∑ m ∈ range md_D, ↑((m + 1) ^ 2) * md_abs (P m 0) (P m 1)) (md_fix (x / S)) (md_fix (y / S)) = 1
  obtain ⟨hs, g⟩ := one_ne_zero.ite_eq_left_iff.1 h
  --> hs : 0 < st
  --> g : ∀ v < 5040 / st + 2, ↑(md_dist (q (v * st) 0) (md_fix (x / S)) + md_dist (q (v * st) 1) (md_fix (y / S))) < max 0 (100000000 * (B - (↑st * (π / 2520)) ^ 2 / 8 * ∑ m ∈ range md_D, ↑((m + 1) ^ 2) * md_abs (P m 0) (P m 1)) / S) ^ 2 ∨ md_abs (E (v * st) 0) (E (v * st) 1) ≤ B - (↑st * (π / 2520)) ^ 2 / 8 * ∑ m ∈ range md_D, ↑((m + 1) ^ 2) * md_abs (P m 0) (P m 1)
  replace h (v hv) := (g v hv : _ ∨ _).symm.elim id fun h => quick_le (P := fun m => cx (P m)) (c := fun m => cis ((m + 1) * (v * st))) (z := cp x y) (S := S)
    (fun _ => (Complex.norm_exp_ofReal_mul_I _).le) rfl (q := q (v * st)) h (fun p => by simp only [q, spin_eq]; rfl) |>.trans_eq' (by cx_simp [E, cp_cis])
  swap; replace h := t
  --> t h : S ≤ B
  all_goals cx_simp [P, S, E, sum_refAt hJ, norm_mul, norm_pow, h0, cp_cis] at h ⊢
  --> h : ∑ x ∈ range md_D, ρ ^ (x + 1) * ‖∑ x_1 ∈ range (md_J i), ↑(if e = 0 then md_V (x_1 + 1) a b c else md_cis ((x_1 + 1) * a) 0 - md_mu (x_1 + 1)) * cp (md_ref i x x_1 0) (md_ref i x x_1 1)‖ + ‖cp x y‖ ≤ B
  --> ⊢ ‖∑ x ∈ range md_D, ζ ^ (x + 1) * ∑ x_1 ∈ range (md_J i), ↑(if e = 0 then md_V (x_1 + 1) a b c else md_cis ((x_1 + 1) * a) 0 - md_mu (x_1 + 1)) * cp (md_ref i x x_1 0) (md_ref i x x_1 1) - cp x y‖ ≤ B
  · grw [← h, norm_sub_le, norm_sum_le]; gcongr; grw [norm_mul, norm_pow, hζ]
  --> t : ¬S ≤ B;  hs : 0 < st
  --> g : ∀ v < 5040 / st + 2, ↑(md_dist (q (v * st) 0) (md_fix (x / S)) + md_dist (q (v * st) 1) (md_fix (y / S))) < max 0 (100000000 * (B - (↑st * (π / 2520)) ^ 2 / 8 * ∑ m ∈ range md_D, ↑((m + 1) ^ 2) * md_abs (P m 0) (P m 1)) / S) ^ 2 ∨ md_abs (E (v * st) 0) (E (v * st) 1) ≤ B - (↑st * (π / 2520)) ^ 2 / 8 * ∑ m ∈ range md_D, ↑((m + 1) ^ 2) * md_abs (P m 0) (P m 1)
  --> ⊢ ‖∑ x ∈ range md_D, ζ ^ (x + 1) * ∑ x_1 ∈ range (md_J i), ↑(if e = 0 then md_V (x_1 + 1) a b c else md_cis ((x_1 + 1) * a) 0 - md_mu (x_1 + 1)) * cp (md_ref i x x_1 0) (md_ref i x x_1 1) - cp x y‖ ≤ B
  · simp only [cis_mul (_ + 1), mul_right_comm ((ρ : ℂ) ^ _), ← mul_pow] at h
    have key (Q : ℕ → ℂ) {B g} := @grid_disc (fun z => ∑ m ∈ range md_D, z ^ (m + 1) * Q m - cp x y) ρ B g st
    with_reducible refine (key _ ?_ ?_ hs h hζ).trans_eq (sub_add_cancel _ _)
    --> ⊢ ∀ (z : ℂ), ‖z‖ ≤ ρ → AnalyticAt ℂ (fun z => ∑ m ∈ range md_D, z ^ (m + 1) * ∑ x ∈ range (md_J i), ↑(if e = 0 then md_V (x + 1) a b c else md_cis ((x + 1) * a) 0 - md_mu (x + 1)) * cp (md_ref i m x 0) (md_ref i m x 1) - cp x y) z
    · intros; /-> a✝ : ‖z✝‖ ≤ ρ  ⊢ AnalyticAt ℂ … z✝ -/ fun_prop
    --> ⊢ ∀ (z : ℂ), ‖z‖ = ρ → ‖euler (euler fun z => ∑ m ∈ range md_D, z ^ (m + 1) * ∑ x ∈ range (md_J i), ↑(if e = 0 then md_V (x + 1) a b c else md_cis ((x + 1) * a) 0 - md_mu (x + 1)) * cp (md_ref i m x 0) (md_ref i m x 1) - cp x y) z‖ ≤ ∑ x ∈ range md_D, ↑((x + 1) ^ 2) * (ρ ^ (x + 1) * ‖…‖)
    · intro z hz
      --> z : ℂ;  hz : ‖z‖ = ρ
      simp only [euler_poly]
      --> ⊢ ‖∑ m ∈ range md_D, z ^ (m + 1) * (↑(m + 1) * (↑(m + 1) * …)) - 0‖ ≤ …
      grw [sub_zero, norm_sum_le]; gcongr 1
      --> hJ : md_J i✝ ≤ 63;  a✝ : i ∈ range md_D
      --> ⊢ ‖z ^ (i + 1) * (↑(i + 1) * (↑(i + 1) * ∑ x ∈ range (md_J i✝), … * cp (md_ref i✝ i x 0) (md_ref i✝ i x 1)))‖ ≤ ↑((i + 1) ^ 2) * (ρ ^ (i + 1) * ‖∑ x ∈ range (md_J i✝), ↑(if e = 0 then md_V (x + 1) a b c else md_cis ((x + 1) * a) 0 - md_mu (x + 1)) * cp (md_ref i✝ i x 0) (md_ref i✝ i x 1)‖)
      simp only [norm_mul, norm_pow, hz, Complex.norm_natCast, Nat.cast_pow]; /-> ⊢ ρ ^ (i + 1) * (↑(i + 1) * (↑(i + 1) * …)) ≤ ↑(i + 1) ^ 2 * (ρ ^ (i + 1) * ‖∑ x ∈ range (md_J i✝), ↑(if e = 0 then md_V (x + 1) a b c else md_cis ((x + 1) * a) 0 - md_mu (x + 1)) * cp (md_ref i✝ i x 0) (md_ref i✝ i x 1)‖) -/ linarith

theorem band_bound {i se sz : ℕ} {ρ x y B φ : ℝ} (hs : 0 < se) (h : ∀ u < 2520 / se + 2, md_circle i 1 (u * se) 0 0 ρ x y B sz = 1)
    (hJ : md_J i ≤ 63) {ζ : ℂ} (hζ : ‖ζ‖ ≤ ρ) (hφ : φ ∈ Set.Icc 0 π) : ‖∑ j ∈ range 63, band φ j * refAt i ζ j - cp x y‖ ≤
      B + (se * (π / 2520)) ^ 2 / 8 * ∑ j ∈ range 63, ((j + 1) ^ 2 : ℕ) * ∑ m ∈ range md_D, ρ ^ (m + 1) * ‖ref i m j‖ := by
  have d (j : ℕ) (t : ℝ) := (hasDerivAt_id' t).const_mul (j + 1 : ℝ)
  --> d : ∀ (j : ℕ) (t : ℝ), HasDerivAt (fun y => (↑j + 1) * y) ((↑j + 1) * 1) t
  have d1 (t) := (HasDerivAt.fun_sum (u := range 63) fun j _ =>
    ((d j t).cos.sub_const (md_mu (j + 1))).ofReal_comp.mul_const (refAt i ζ j)).sub_const (cp x y)
  --> d1 : ∀ (t : ℝ), HasDerivAt (fun x_1 => ∑ i_1 ∈ range 63, ↑(Real.cos ((↑i_1 + 1) * x_1) - md_mu (i_1 + 1)) * refAt i ζ i_1 - cp x y) (∑ i_1 ∈ range 63, ↑(-Real.sin ((↑i_1 + 1) * t) * ((↑i_1 + 1) * 1)) * refAt i ζ i_1) t
  have d2 (t) := HasDerivAt.fun_sum (u := range 63) fun j _ => ((d j t).sin.fun_neg.mul_const ((j + 1) * 1 : ℝ)).ofReal_comp.mul_const (refAt i ζ j)
  --> d2 : ∀ (t : ℝ), HasDerivAt (fun y => ∑ i_1 ∈ range 63, ↑(-Real.sin ((↑i_1 + 1) * y) * ((↑i_1 + 1) * 1)) * refAt i ζ i_1) (∑ i_1 ∈ range 63, ↑(-(Real.cos ((↑i_1 + 1) * t) * ((↑i_1 + 1) * 1)) * ((↑i_1 + 1) * 1)) * refAt i ζ i_1) t
  unfold band
  --> ⊢ ‖∑ j ∈ range 63, ↑(Real.cos ((↑j + 1) * φ) - md_mu (j + 1)) * refAt i ζ j - cp x y‖ ≤ …
  apply grid 2520 d1 d2 (fun t => ?_) hs (fun u hu => ?_) hφ.1 (by push_cast; /-> ⊢ φ ≤ 2520 * (π / 2520) -/ linarith [hφ.2])
  swap; /-> u : ℕ;  hu : u < 2520 / se + 2  ⊢ ‖∑ i_1 ∈ range 63, ↑(Real.cos ((↑i_1 + 1) * (↑(u * se) * (π / 2520))) - md_mu (i_1 + 1)) * refAt i ζ i_1 - cp x y‖ ≤ B -/ simpa [md_cis, md_cx, mul_assoc] using circle_bound (h u hu) hJ hζ
  --> t : ℝ
  --> ⊢ ‖∑ i_1 ∈ range 63, ↑(-(Real.cos ((↑i_1 + 1) * t) * ((↑i_1 + 1) * 1)) * ((↑i_1 + 1) * 1)) * refAt i ζ i_1‖ ≤ …
  grw [norm_sum_le]; gcongr 1; rw [norm_mul, Complex.norm_real]; gcongr
  --> h : ∀ u < 2520 / se + 2, md_circle i✝ 1 (u * se) 0 0 ρ x y B sz = 1;  hJ : md_J i✝ ≤ 63
  --> d1 : ∀ (t : ℝ), HasDerivAt (fun x_1 => ∑ i ∈ range 63, ↑(Real.cos ((↑i + 1) * x_1) - md_mu (i + 1)) * refAt i✝ ζ i - cp x y) (∑ i ∈ range 63, ↑(-Real.sin ((↑i + 1) * t) * ((↑i + 1) * 1)) * refAt i✝ ζ i) t
  --> d2 : ∀ (t : ℝ), HasDerivAt (fun y => ∑ i ∈ range 63, ↑(-Real.sin ((↑i + 1) * y) * ((↑i + 1) * 1)) * refAt i✝ ζ i) (∑ i ∈ range 63, ↑(-(Real.cos ((↑i + 1) * t) * ((↑i + 1) * 1)) * ((↑i + 1) * 1)) * refAt i✝ ζ i) t
  --> a✝ : i ∈ range 63  ⊢ ‖-(Real.cos ((↑i + 1) * t) * ((↑i + 1) * 1)) * ((↑i + 1) * 1)‖ ≤ ↑((i + 1) ^ 2)
  · simp only [norm_mul, norm_neg, mul_one]
    --> ⊢ ‖Real.cos ((↑i + 1) * t)‖ * ‖↑i + 1‖ * ‖↑i + 1‖ ≤ ↑((i + 1) ^ 2)
    grw [Real.norm_eq_abs, Real.abs_cos_le_one, Real.norm_of_nonneg (by positivity)]; /-> ⊢ 1 * (↑i + 1) * (↑i + 1) ≤ ↑((i + 1) ^ 2) -/ simp [sq]
  --> h : ∀ u < 2520 / se + 2, md_circle i✝ 1 (u * se) 0 0 ρ x y B sz = 1;  hJ : md_J i✝ ≤ 63
  --> d1 : ∀ (t : ℝ), HasDerivAt (fun x_1 => ∑ i ∈ range 63, ↑(Real.cos ((↑i + 1) * x_1) - md_mu (i + 1)) * refAt i✝ ζ i - cp x y) (∑ i ∈ range 63, ↑(-Real.sin ((↑i + 1) * t) * ((↑i + 1) * 1)) * refAt i✝ ζ i) t
  --> d2 : ∀ (t : ℝ), HasDerivAt (fun y => ∑ i ∈ range 63, ↑(-Real.sin ((↑i + 1) * y) * ((↑i + 1) * 1)) * refAt i✝ ζ i) (∑ i ∈ range 63, ↑(-(Real.cos ((↑i + 1) * t) * ((↑i + 1) * 1)) * ((↑i + 1) * 1)) * refAt i✝ ζ i) t
  --> a✝ : i ∈ range 63  ⊢ ‖refAt i✝ ζ i‖ ≤ ∑ m ∈ range md_D, ρ ^ (m + 1) * ‖ref i✝ m i‖
  · grw [refAt, norm_sum_le]; gcongr; grw [norm_mul, norm_pow, hζ]

/-- `f` is analytic and bounded by `m` on the disc of radius `R`. -/
def Bdd (f : ℂ → ℂ) (R m : ℝ) : Prop := ∀ z, ‖z‖ ≤ R → AnalyticAt ℂ f z ∧ ‖f z‖ ≤ m

theorem Bdd.euler {f : ℂ → ℂ} {R m : ℝ} (h : Bdd f (R + 5e-7) m) : Bdd (euler f) R (2e6 * R * m) := by
  intro z hz
  --> z : ℂ;  hz : ‖z‖ ≤ R  ⊢ AnalyticAt ℂ (Model.euler f) z ∧ ‖Model.euler f z‖ ≤ 2e6 * R * m
  have := (norm_nonneg _).trans hz
  --> this : 0 ≤ R
  have h' (w) (hw : w ∈ Metric.closedBall z 5e-7) := h w (by grw [norm_le_of_mem_closedBall hw, hz])
  --> h' : ∀ w ∈ Metric.closedBall z 5e-7, AnalyticAt ℂ f w ∧ ‖f w‖ ≤ m
  refine ⟨analyticAt_euler (h z (by linarith)).1, ?_⟩
  --> ⊢ ‖Model.euler f z‖ ≤ 2e6 * R * m
  grw [Model.euler, norm_mul, hz, Complex.norm_deriv_le_of_forall_mem_sphere_norm_le (R := 5e-7) (by norm_num)
    (DifferentiableOn.diffContOnCl_ball (fun w hw => (h' w hw).1.differentiableWithinAt) le_rfl) fun w hw => (h' w (Metric.sphere_subset_closedBall hw)).2]
  --> ⊢ R * (m / 5e-7) ≤ 2e6 * R * m
  norm_num; /-> ⊢ R * (m / (1 / 2000000)) ≤ 2000000 * R * m -/ linarith

theorem Bdd.shrink {f : ℂ → ℂ} (h : Bdd f 2e-5 500)
    (hg : ∀ v < 1682, ∀ k : ℕ, k < 12 → ‖f (((19 - k) / 1000000 : ℝ) * cis (v * 3))‖ ≤ 1e-31) :
    ∀ k : ℕ, k ≤ 12 → Bdd f ((20 - k) / 1000000) (1.01e-31 + 500 * ∏ j ∈ range k, 7.44e-6 * (19 - j : ℝ) ^ 2)
  | 0, _ => fun z hz => (h z (by push_cast at hz; linarith)).imp_right fun _ => by linarith
  | k + 1, hk => by
    --> ⊢ Bdd f ((20 - ↑(k + 1)) / 1000000) (101e-33 + 500 * ∏ j ∈ range (k + 1), 744e-8 * (19 - ↑j) ^ 2)
    have k0 : (0 : ℝ) ≤ k := k.cast_nonneg
    have ih := h.shrink hg k (by omega)
    --> ih : Bdd f ((20 - ↑k) / 1000000) (101e-33 + 500 * ∏ j ∈ range k, 744e-8 * (19 - ↑j) ^ 2)
    have := Bdd.euler (R := (19 - k) / 1000000) (Bdd.euler fun z hz => ih z (by linarith))
    --> this : Bdd (Model.euler (Model.euler f)) ((19 - ↑k) / 1000000) (2e6 * ((19 - ↑k) / 1000000) * (2e6 * ((19 - ↑k) / 1000000 + 5e-7) * (101e-33 + 500 * ∏ j ∈ range k, 744e-8 * (19 - ↑j) ^ 2)))
    push_cast
    --> ⊢ Bdd f ((20 - (↑k + 1)) / 1000000) (101e-33 + 500 * ∏ j ∈ range (k + 1), 744e-8 * (19 - ↑j) ^ 2)
    refine fun z hz => ⟨(ih z (by linarith)).1, ?_⟩
    --> z : ℂ;  hz : ‖z‖ ≤ (20 - (↑k + 1)) / 1000000
    --> ⊢ ‖f z‖ ≤ 101e-33 + 500 * ∏ j ∈ range (k + 1), 744e-8 * (19 - ↑j) ^ 2
    have p : 0 ≤ ∏ j ∈ range k, 7.44e-6 * (19 - j : ℝ) ^ 2 := by positivity
    have q : π ^ 2 ≤ 9.87 := by grw [Real.pi_lt_d4]; /-> ⊢ 3.1416 ^ 2 ≤ 9.87 -/ norm_num
    grw [grid_disc (fun z hz => (ih z (by linarith)).1) (fun z hz => (this z hz.le).2) three_pos (fun v hv => hg v hv k hk) (by linarith), prod_range_succ]
    --> ⊢ 1e-31 + (↑3 * (π / 2520)) ^ 2 / 8 * (2e6 * ((19 - ↑k) / 1000000) * (2e6 * ((19 - ↑k) / 1000000 + 5e-7) * (101e-33 + 500 * ∏ j ∈ range k, 744e-8 * (19 - ↑j) ^ 2))) ≤ 101e-33 + 500 * ((∏ x ∈ range k, 744e-8 * (19 - ↑x) ^ 2) * (744e-8 * (19 - ↑k) ^ 2))
    generalize (∏ j ∈ range k, _ : ℝ) = m at p ⊢
    --> m : ℝ;  p : 0 ≤ m
    --> ⊢ 1e-31 + (↑3 * (π / 2520)) ^ 2 / 8 * (2e6 * ((19 - ↑k) / 1000000) * (2e6 * ((19 - ↑k) / 1000000 + 5e-7) * (101e-33 + 500 * m))) ≤ 101e-33 + 500 * (m * (744e-8 * (19 - ↑k) ^ 2))
    have : k < 12 := hk
    clear * - p q this
    interval_cases k <;> push_cast <;> linarith [mul_le_mul_of_nonneg_left q p]

end
end Hub.Model
end

section -- Hub.Model.Level
/-! One frequency: the Chebyshev series of the true `K`. -/

namespace Hub.Model
noncomputable section
open Finset Numerics
open scoped ComplexConjugate

structure Good (a : ℂ) : Prop where
  w : 0 < ‖cw a‖
  r : ‖cr a‖ ≤ 0.6
  k : ‖tau a‖ * ‖ck a‖ ≤ 0.08
  e : ‖tau a‖ * err a ≤ 0.001
  re : |(cr a).re| ≤ 0.07

def Khat (a : ℂ) (φ : ℝ) : ℂ := ∑ j ∈ range 63, band φ j * (ck a * cr a ^ j)

def xi (φ : ℝ) : ℝ := 6 * Real.cos φ + 9 / 10

abbrev MuOK : Prop := ∀ j < 63, |md_mu (j + 1)| ≤ 1

theorem norm_band (φ : ℝ) (j : ℕ) : ‖(band φ j : ℂ)‖ ≤ 1 + |md_mu (j + 1)| := by
  grw [Complex.norm_real, band, Real.norm_eq_abs, abs_sub, Real.abs_cos_le_one]

theorem le_norm_one_add {z : ℂ} {r : ℝ} (h : ‖z‖ ≤ r) : 1 - r ≤ ‖1 + z‖ := by
  grw [← h, ← norm_sub_le_norm_add, norm_one]

theorem log_taylor {u : ℂ} (h : ‖u‖ ≤ 0.6) : |Real.log ‖1 - u‖ + (∑ j ∈ range 63, u ^ (j + 1) / (j + 1)).re| ≤ ‖u‖ ^ 64 / 2 := by
  have := (Complex.abs_re_le_norm _).trans (Complex.norm_log_sub_logTaylor_le 63 (z := -u) (by rw [norm_neg]; /-> ⊢ ‖u‖ < 1 -/ linarith))
  --> this : |(Complex.log (1 + -u) - Complex.logTaylor (63 + 1) (-u)).re| ≤ ‖-u‖ ^ (63 + 1) * (1 - ‖-u‖)⁻¹ / (↑63 + 1)
  rw [Complex.logTaylor, sum_range_succ', norm_neg] at this
  --> this : |(Complex.log (1 + -u) - (∑ k ∈ range 63, (-1) ^ (k + 1 + 1) * (-u) ^ (k + 1) / ↑(k + 1) + (-1) ^ (0 + 1) * (-u) ^ 0 / ↑0)).re| ≤ ‖u‖ ^ (63 + 1) * (1 - ‖u‖)⁻¹ / (↑63 + 1)
  refine le_trans (le_of_eq ?_) (this.trans ?_)
  --> ⊢ … = |(Complex.log (1 + -u) - (∑ k ∈ range 63, (-1) ^ (k + 1 + 1) * (-u) ^ (k + 1) / ↑(k + 1) + (-1) ^ (0 + 1) * (-u) ^ 0 / ↑0)).re|
  · simp [Complex.log_re, pow_succ' (-1 : ℂ) (_ + 1), ← mul_pow, neg_div, sub_eq_add_neg]
  --> ⊢ ‖u‖ ^ (63 + 1) * (1 - ‖u‖)⁻¹ / (↑63 + 1) ≤ ‖u‖ ^ 64 / 2
  · have := pow_nonneg (norm_nonneg u) 64
    --> this : 0 ≤ ‖u‖ ^ 64
    grw [show (1 - ‖u‖)⁻¹ ≤ (1 - 0.6)⁻¹ by gcongr]; norm_num; /-> ⊢ ‖u‖ ^ 64 * (5 / 2) / 64 ≤ ‖u‖ ^ 64 / 2 -/ linarith

theorem abs_log_norm_sub {x y : ℂ} (hx : 1 / 2 ≤ ‖x‖) (hy : 1 / 2 ≤ ‖y‖) : |Real.log ‖x‖ - Real.log ‖y‖| ≤ 2 * ‖x - y‖ := by
  have {x y : ℂ} (hx : 1 / 2 ≤ ‖x‖) (hy : 1 / 2 ≤ ‖y‖) : Real.log ‖x‖ - Real.log ‖y‖ ≤ 2 * ‖x - y‖ := by
    grw [← Real.log_div (by linarith) (by linarith), Real.log_le_sub_one_of_pos (by positivity), sub_le_iff_le_add, div_le_iff₀ (by linarith)]
    --> ⊢ ‖x‖ ≤ (2 * ‖x - y‖ + 1) * ‖y‖
    nlinarith [norm_sub_norm_le x y, norm_nonneg (x - y)]
  exact abs_sub_le_iff.2 ⟨this hx hy, norm_sub_rev y x ▸ this hy hx⟩

namespace Good
variable {a : ℂ} (h : Good a) (hμ : MuOK) (φ : ℝ)
include h

theorem exact : ∃ P K, P ≠ 0 ∧ K * P = cA a * xi φ - gh a ∧ (1 + tau a * K) * P = 1 + a * xi φ ∧ ‖K - Khat a φ‖ ≤ err a ∧
    |Real.log ‖P‖ - Real.log (‖cw a‖ / 2) + 2 * (∑ j ∈ range 63, Real.cos ((j + 1) * φ) * (cr a ^ (j + 1) / (j + 1))).re| ≤ ‖cr a‖ ^ 64 := by
  obtain ⟨u, v, hu, hv, uv, hc⟩ : ∃ u v : ℂ, ‖u‖ = 1 ∧ ‖v‖ = 1 ∧ u * v = 1 ∧
      ∀ j : ℕ, Real.cos ((j + 1) * φ) = (u ^ (j + 1) + v ^ (j + 1)) / 2 := by
    refine ⟨_, _, Complex.norm_exp_ofReal_mul_I φ, Complex.norm_exp_ofReal_mul_I (-φ), ?_⟩
    --> ⊢ Complex.exp (↑φ * Complex.I) * Complex.exp (↑(-φ) * Complex.I) = 1 ∧ ∀ (j : ℕ), ↑(Real.cos ((↑j + 1) * φ)) = (Complex.exp (↑φ * Complex.I) ^ (j + 1) + Complex.exp (↑(-φ) * Complex.I) ^ (j + 1)) / 2
    simp [← Complex.exp_add, ← Complex.exp_nat_mul, Complex.cos, mul_assoc]
  have hx : xi φ = 3 * (u + v) + 9 / 10 := by have := hc 0; simp at this; simp [xi, this]; /-> this : Complex.cos ↑φ = (u + v) / 2  ⊢ 6 * ((u + v) / 2) = 3 * (u + v) -/ ring
  have w0 := norm_pos_iff.1 h.w
  --> w0 : cw a ≠ 0
  have hr := h.r
  --> hr : ‖cr a‖ ≤ 0.6
  have lb {z : ℂ} (hz : ‖z‖ ≤ 1) : 0.4 ≤ ‖1 - cr a * z‖ := by grw [← norm_sub_norm_le, norm_mul, hz, hr]; /-> ⊢ 0.4 ≤ ‖1‖ - 0.6 * 1 -/ norm_num
  have ne {z : ℂ} (hz : ‖z‖ ≤ 1) : 1 - cr a * z ≠ 0 := norm_pos_iff.1 (by linarith [lb hz])
  have n1 := ne hu.le
  --> n1 : 1 - cr a * u ≠ 0
  have n2 := ne hv.le
  --> n2 : 1 - cr a * v ≠ 0
  have n3 : 1 - cr a ^ 2 ≠ 0 := by rw [sq]; /-> ⊢ 1 - cr a * cr a ≠ 0 -/ exact ne (by linarith)
  have n4 : 1 + cr a ^ 2 ≠ 0 := by simpa [sq] using @ne (-cr a) (by rw [norm_neg]; /-> ⊢ ‖cr a‖ ≤ 1 -/ linarith)
  have hC : cC a = -(cw a * cr a) / 6 := by unfold cr; /-> ⊢ cC a = -(cw a * (-6 * cC a / cw a)) / 6 -/ field_simp
  have hs : (cS a).sqrt = cw a - cD a := by simp [cw]
  have hD : cD a = cw a * (1 + cr a ^ 2) / 2 := by
    have : (cS a).sqrt ^ 2 = cS a := Complex.cpow_ofNat_inv_pow _ 2
    rw [hs, cS, hC] at this
    --> this : (cw a - cD a) ^ 2 = cD a * cD a - 36 * (-(cw a * cr a) / 6 * (-(cw a * cr a) / 6))
    exact mul_left_cancel₀ w0 (by linear_combination -this / 2)
  have hk : ck a = 24 / cw a ^ 2 / (1 - cr a ^ 2) := by
    rw [ck, show (cS a).sqrt = cw a * (1 - cr a ^ 2) / 2 by rw [hs, hD]; ring]; /-> ⊢ 12 / (cw a * (1 - cr a ^ 2) / 2 * cw a) = 24 / cw a ^ 2 / (1 - cr a ^ 2) -/ field
  obtain ⟨P, hP⟩ : ∃ P, P = cw a / 2 * (1 - cr a * u) * (1 - cr a * v) := ⟨_, rfl⟩
  have P0 : P ≠ 0 := by simp [hP, w0, n1, n2]
  have P1 : P = cC a * (3 * (u + v)) + cD a := by rw [hP, hC, hD]; /-> ⊢ cw a / 2 * (1 - cr a * u) * (1 - cr a * v) = -(cw a * cr a) / 6 * (3 * (u + v)) + cw a * (1 + cr a ^ 2) / 2 -/ linear_combination cw a / 2 * cr a ^ 2 * uv
  refine ⟨P, (cA a * xi φ - gh a) / P, P0, by field_simp, ?_, ?_, ?_⟩
  --> ⊢ (1 + tau a * ((cA a * ↑(xi φ) - gh a) / P)) * P = 1 + a * ↑(xi φ)
  · field_simp; rw [P1, hx, cC, cD, cB]; /-> ⊢ (a - tau a * cA a) * (3 * (u + v)) + (1 + 9 / 10 * a - tau a * (9 / 10 * cA a - gh a)) + tau a * (cA a * (3 * (u + v) + 9 / 10) - gh a) = 1 + (3 * (u + v) + 9 / 10) * a -/ ring
  --> ⊢ ‖(cA a * ↑(xi φ) - gh a) / P - Khat a φ‖ ≤ err a
  · have D0 : cD a ≠ 0 := by simp [hD, w0, n4]
    have e1 : (cA a * xi φ - gh a) / P = cB a / cD a + 3 * (u + v) / cD a / P := by
      field_simp; rw [P1, hx, cC, cD, cB, cA]; /-> ⊢ ((1 - a * gh a) * (3 * (u + v) + 9 / 10) - gh a) * (1 + 9 / 10 * a - tau a * (9 / 10 * (1 - a * gh a) - gh a)) = ((a - tau a * (1 - a * gh a)) * (3 * (u + v)) + (1 + 9 / 10 * a - tau a * (9 / 10 * (1 - a * gh a) - gh a))) * (9 / 10 * (1 - a * gh a) - gh a) + 3 * (u + v) -/ ring
    have e2 : 3 * (u + v) / cD a / P + 3 * (ck a * cC a) / cD a = ck a / 2 * (u / (1 - cr a * u) + v / (1 - cr a * v)) := by
      rw [hP, hk, hC, hD, div_add_div _ _ n1 n2]
      --> ⊢ 3 * (u + v) / (cw a * (1 + cr a ^ 2) / 2) / (cw a / 2 * (1 - cr a * u) * (1 - cr a * v)) + 3 * (24 / cw a ^ 2 / (1 - cr a ^ 2) * (-(cw a * cr a) / 6)) / (cw a * (1 + cr a ^ 2) / 2) = 24 / cw a ^ 2 / (1 - cr a ^ 2) / 2 * ((u * (1 - cr a * v) + (1 - cr a * u) * v) / ((1 - cr a * u) * (1 - cr a * v)))
      simp only [div_eq_mul_inv, mul_inv, ← inv_pow]
      --> ⊢ 3 * (u + v) * ((cw a)⁻¹ * (1 + cr a ^ 2)⁻¹ * 2⁻¹⁻¹) * ((cw a)⁻¹ * 2⁻¹⁻¹ * (1 - cr a * u)⁻¹ * (1 - cr a * v)⁻¹) + 3 * (24 * (cw a)⁻¹ ^ 2 * (1 - cr a ^ 2)⁻¹ * (-(cw a * cr a) * 6⁻¹)) * ((cw a)⁻¹ * (1 + cr a ^ 2)⁻¹ * 2⁻¹⁻¹) = 24 * (cw a)⁻¹ ^ 2 * (1 - cr a ^ 2)⁻¹ * 2⁻¹ * (… * ((1 - cr a * u)⁻¹ * (1 - cr a * v)⁻¹))
      clear * - uv w0 n1 n2 n3 n4; grind
    have e3 {u : ℂ} (n : 1 - cr a * u ≠ 0) := eq_div_of_mul_eq n (geom_sum_mul_neg _ 63)
    --> e3 : ∀ {u : ℂ}, 1 - cr a * u ≠ 0 → ∑ i ∈ range 63, (cr a * u) ^ i = (1 - (cr a * u) ^ 63) / (1 - cr a * u)
    have e4 : Khat a φ + ∑ j ∈ range 63, md_mu (j + 1) * (ck a * cr a ^ j) =
        ck a / 2 * (u * ∑ j ∈ range 63, (cr a * u) ^ j + v * ∑ j ∈ range 63, (cr a * v) ^ j) := by
      simp only [Khat, mul_sum, ← sum_add_distrib, band, Complex.ofReal_sub, hc]
      --> ⊢ ∑ x ∈ range 63, (((u ^ (x + 1) + v ^ (x + 1)) / 2 - ↑(md_mu (x + 1))) * (ck a * cr a ^ x) + ↑(md_mu (x + 1)) * (ck a * cr a ^ x)) = ∑ i ∈ range 63, ck a / 2 * (u * (cr a * u) ^ i + v * (cr a * v) ^ i)
      exact sum_congr rfl fun j _ => by ring
    rw [e3 n1, e3 n2] at e4
    --> e4 : … = ck a / 2 * (u * ((1 - (cr a * u) ^ 63) / (1 - cr a * u)) + v * ((1 - (cr a * v) ^ 63) / (1 - cr a * v)))
    have : (cA a * xi φ - gh a) / P - Khat a φ = cδ a + ck a * ((u ^ 64 / (1 - cr a * u) + v ^ 64 / (1 - cr a * v)) / 2 * cr a ^ 63) := by
      rw [cδ]; /-> ⊢ … = (cB a - 3 * (ck a * cC a)) / cD a + ∑ j ∈ range 63, ↑(md_mu (j + 1)) * (ck a * cr a ^ j) + … -/ linear_combination e1 + e2 - e4
    grw [this, norm_add_le, norm_mul, norm_mul, norm_div, norm_add_le, norm_div, norm_div, err]
    --> ⊢ ‖cδ a‖ + ‖ck a‖ * ((‖u ^ 64‖ / ‖1 - cr a * u‖ + ‖v ^ 64‖ / ‖1 - cr a * v‖) / ‖2‖ * ‖cr a ^ 63‖) ≤ ‖cδ a‖ + ‖ck a‖ * (8 / 5 * ‖cr a‖ ^ 63)
    have l : 1.86 ≤ ‖1 - cr a * u‖ + ‖1 - cr a * v‖ := by
      have e : 1 - cr a * u + star (1 - cr a * v) = 2 - 2 * (cr a).re * u := by
        simp [Complex.re_eq_add_conj, ← Complex.inv_eq_conj hv, inv_eq_of_mul_eq_one_left uv]; /-> ⊢ 1 - cr a * u + (1 - (starRingEnd ℂ) (cr a) * u) = 2 - 2 * ((cr a + (starRingEnd ℂ) (cr a)) / 2) * u -/ ring
      grw [← norm_star (1 - cr a * v), ← norm_add_le, e, ← norm_sub_norm_le]
      --> ⊢ 1.86 ≤ ‖2‖ - ‖2 * ↑(cr a).re * u‖
      simp [hu]; /-> ⊢ 1.86 ≤ 2 - 2 * |(cr a).re| -/ linarith only [h.re]
    have p := lb hu.le; have q := lb hv.le
    --> p : 0.4 ≤ ‖1 - cr a * u‖;  q : 0.4 ≤ ‖1 - cr a * v‖
    gcongr _ + _ * (?_ * ?_) <;> simp [hu, hv]
    --> ⊢ (‖1 - cr a * u‖⁻¹ + ‖1 - cr a * v‖⁻¹) / 2 ≤ 8 / 5
    field_simp; /-> ⊢ (‖1 - cr a * v‖ + ‖1 - cr a * u‖) * 5 ≤ ‖1 - cr a * u‖ * ‖1 - cr a * v‖ * 2 * 8 -/ linarith only [mul_nonneg (sub_nonneg.2 p) (sub_nonneg.2 q), l]
  --> ⊢ |Real.log ‖P‖ - Real.log (‖cw a‖ / 2) + 2 * (∑ j ∈ range 63, ↑(Real.cos ((↑j + 1) * φ)) * (cr a ^ (j + 1) / (↑j + 1))).re| ≤ ‖cr a‖ ^ 64
  · have e1 := @log_taylor (cr a * u) (by simpa [hu])
    --> e1 : |Real.log ‖1 - cr a * u‖ + (∑ j ∈ range 63, (cr a * u) ^ (j + 1) / (↑j + 1)).re| ≤ ‖cr a * u‖ ^ 64 / 2
    have e2 := @log_taylor (cr a * v) (by simpa [hv])
    --> e2 : |Real.log ‖1 - cr a * v‖ + (∑ j ∈ range 63, (cr a * v) ^ (j + 1) / (↑j + 1)).re| ≤ ‖cr a * v‖ ^ 64 / 2
    have : ∑ j ∈ range 63, Real.cos ((j + 1) * φ) * (cr a ^ (j + 1) / (j + 1)) =
        ∑ j ∈ range 63, ((cr a * u) ^ (j + 1) / (j + 1) + (cr a * v) ^ (j + 1) / (j + 1)) / 2 := sum_congr rfl fun j _ => by rw [hc]; /-> j : ℕ;  x✝ : j ∈ range 63  ⊢ (u ^ (j + 1) + v ^ (j + 1)) / 2 * (cr a ^ (j + 1) / (↑j + 1)) = ((cr a * u) ^ (j + 1) / (↑j + 1) + (cr a * v) ^ (j + 1) / (↑j + 1)) / 2 -/ ring
    rw [this, ← sum_div, sum_add_distrib, Complex.div_ofNat_re, Complex.add_re, hP]
    --> ⊢ |Real.log ‖cw a / 2 * (1 - cr a * u) * (1 - cr a * v)‖ - Real.log (‖cw a‖ / 2) + 2 * (((∑ x ∈ range 63, (cr a * u) ^ (x + 1) / (↑x + 1)).re + (∑ x ∈ range 63, (cr a * v) ^ (x + 1) / (↑x + 1)).re) / 2)| ≤ ‖cr a‖ ^ 64
    simp (disch := positivity) only [norm_mul, norm_div, Complex.norm_two, Real.log_mul, hu, hv, mul_one, abs_le] at e1 e2 ⊢
    --> e1 : -(‖cr a‖ ^ 64 / 2) ≤ … ∧ Real.log ‖1 - cr a * u‖ + (∑ j ∈ range 63, (cr a * u) ^ (j + 1) / (↑j + 1)).re ≤ ‖cr a‖ ^ 64 / 2
    --> e2 : -(‖cr a‖ ^ 64 / 2) ≤ … ∧ Real.log ‖1 - cr a * v‖ + (∑ j ∈ range 63, (cr a * v) ^ (j + 1) / (↑j + 1)).re ≤ ‖cr a‖ ^ 64 / 2
    --> ⊢ -‖cr a‖ ^ 64 ≤ Real.log (‖cw a‖ / 2) + Real.log ‖1 - cr a * u‖ + Real.log ‖1 - cr a * v‖ - Real.log (‖cw a‖ / 2) + … ∧ Real.log (‖cw a‖ / 2) + Real.log ‖1 - cr a * u‖ + Real.log ‖1 - cr a * v‖ - Real.log (‖cw a‖ / 2) + 2 * (((∑ x ∈ range 63, (cr a * u) ^ (x + 1) / (↑x + 1)).re + (∑ x ∈ range 63, (cr a * v) ^ (x + 1) / (↑x + 1)).re) / 2) ≤ ‖cr a‖ ^ 64
    constructor <;> linarith

include hμ

theorem norm_Khat : ‖Khat a φ‖ ≤ 5 * ‖ck a‖ := by
  refine (norm_sum_le_of_le (n := fun j => 2 * (‖ck a‖ * 0.6 ^ j)) _ fun j hj => ?_).trans ?_
  --> j : ℕ;  hj : j ∈ range 63  ⊢ ‖↑(band φ j) * (ck a * cr a ^ j)‖ ≤ 2 * (‖ck a‖ * 0.6 ^ j)
  · grw [norm_mul, norm_band, hμ j (mem_range.1 hj), norm_mul, norm_pow, h.r]; /-> ⊢ (1 + 1) * (‖ck a‖ * 0.6 ^ j) ≤ 2 * (‖ck a‖ * 0.6 ^ j) -/ norm_num
  --> ⊢ ∑ b ∈ range 63, 2 * (‖ck a‖ * 0.6 ^ b) ≤ 5 * ‖ck a‖
  · grw [← mul_sum, ← mul_sum, range_eq_Ico, geom_sum_Ico_le_of_lt_one] <;> norm_num; /-> ⊢ 2 * (‖ck a‖ * (5 / 2)) ≤ 5 * ‖ck a‖ -/ linarith

theorem le_den : 0.6 ≤ ‖1 + tau a * Khat a φ‖ := by
  grw [← le_norm_one_add le_rfl, norm_mul, h.norm_Khat hμ]; /-> ⊢ 0.6 ≤ 1 - ‖tau a‖ * (5 * ‖ck a‖) -/ linarith [h.k]

theorem main : ‖gh a + Khat a φ / (1 + tau a * Khat a φ) - xi φ / (1 + a * xi φ)‖ ≤ 3 * err a ∧
    |Real.log ‖1 + a * xi φ‖ - Real.log ‖1 + tau a * Khat a φ‖ - Real.log (‖cw a‖ / 2) +
      2 * (∑ j ∈ range 63, Real.cos ((j + 1) * φ) * (cr a ^ (j + 1) / (j + 1))).re| ≤ 2 * (‖tau a‖ * err a) + ‖cr a‖ ^ 64 := by
  obtain ⟨P, K, P0, e1, e2, e3, e4⟩ := h.exact φ
  --> P K : ℂ;  P0 : P ≠ 0;  e1 : K * P = cA a * ↑(xi φ) - gh a;  e2 : (1 + tau a * K) * P = 1 + a * ↑(xi φ)
  --> e3 : ‖K - Khat a φ‖ ≤ err a
  --> e4 : |Real.log ‖P‖ - Real.log (‖cw a‖ / 2) + 2 * (∑ j ∈ range 63, ↑(Real.cos ((↑j + 1) * φ)) * (cr a ^ (j + 1) / (↑j + 1))).re| ≤ ‖cr a‖ ^ 64
  have d1 := h.le_den hμ φ
  --> d1 : 0.6 ≤ ‖1 + tau a * Khat a φ‖
  generalize Khat a φ = Q at *
  --> Q : ℂ;  e3 : ‖K - Q‖ ≤ err a;  d1 : 0.6 ≤ ‖1 + tau a * Q‖
  --> ⊢ ‖gh a + Q / (1 + tau a * Q) - ↑(xi φ) / (1 + a * ↑(xi φ))‖ ≤ 3 * err a ∧ |Real.log ‖1 + a * ↑(xi φ)‖ - Real.log ‖1 + tau a * Q‖ - Real.log (‖cw a‖ / 2) + …| ≤ 2 * (‖tau a‖ * err a) + ‖cr a‖ ^ 64
  have d2 : ‖(1 + tau a * K) - (1 + tau a * Q)‖ ≤ ‖tau a‖ * err a := by grw [add_sub_add_left_eq_sub, ← mul_sub, norm_mul, e3]
  have d3 : 0.59 ≤ ‖1 + tau a * K‖ := by linarith [norm_le_norm_add_norm_sub (1 + tau a * K) (1 + tau a * Q), h.e]
  have n1 : 1 + tau a * Q ≠ 0 := norm_pos_iff.1 (by linarith)
  have n2 : 1 + tau a * K ≠ 0 := norm_pos_iff.1 (by linarith)
  rw [← e2]
  --> ⊢ ‖gh a + Q / (1 + tau a * Q) - ↑(xi φ) / ((1 + tau a * K) * P)‖ ≤ 3 * err a ∧ |Real.log ‖(1 + tau a * K) * P‖ - Real.log ‖1 + tau a * Q‖ - Real.log (‖cw a‖ / 2) + …| ≤ 2 * (‖tau a‖ * err a) + ‖cr a‖ ^ 64
  constructor
  --> ⊢ ‖gh a + Q / (1 + tau a * Q) - ↑(xi φ) / ((1 + tau a * K) * P)‖ ≤ 3 * err a
  · have : xi φ = (gh a * (1 + tau a * K) + K) * P := by rw [cA] at e1; /-> e1 : K * P = (1 - a * gh a) * ↑(xi φ) - gh a -/ linear_combination -e1 - gh a * e2
    rw [this, mul_div_mul_right _ _ P0, ← add_div' _ _ _ n2, norm_sub_rev, add_sub_add_left_eq_sub, div_sub_div _ _ n2 n1,
      show K * (1 + tau a * Q) - (1 + tau a * K) * Q = K - Q by ring]
    --> ⊢ ‖(K - Q) / ((1 + tau a * K) * (1 + tau a * Q))‖ ≤ 3 * err a
    grw [norm_div, norm_mul, ← d1, ← d3, ← e3]; norm_num; /-> ⊢ ‖K - Q‖ / (177 / 500) ≤ 3 * ‖K - Q‖ -/ linarith [norm_nonneg (K - Q)]
  --> ⊢ |Real.log ‖(1 + tau a * K) * P‖ - Real.log ‖1 + tau a * Q‖ - Real.log (‖cw a‖ / 2) + 2 * (∑ j ∈ range 63, ↑(Real.cos ((↑j + 1) * φ)) * (cr a ^ (j + 1) / (↑j + 1))).re| ≤ 2 * (‖tau a‖ * err a) + ‖cr a‖ ^ 64
  · have := @abs_log_norm_sub (1 + tau a * K) (1 + tau a * Q) (by linarith) (by linarith)
    --> this : |Real.log ‖1 + tau a * K‖ - Real.log ‖1 + tau a * Q‖| ≤ 2 * ‖1 + tau a * K - (1 + tau a * Q)‖
    rw [norm_mul, Real.log_mul (by positivity) (by positivity)]
    --> ⊢ |Real.log ‖1 + tau a * K‖ + Real.log ‖P‖ - Real.log ‖1 + tau a * Q‖ - Real.log (‖cw a‖ / 2) + …| ≤ 2 * (‖tau a‖ * err a) + ‖cr a‖ ^ 64
    rw [abs_le] at this e4 ⊢; constructor <;> linarith

end Good

/-- The image of a disc under `K / (1 + t K)`. -/
theorem moebius_disc {K c t : ℂ} {r N : ℝ} (h : ‖K - c‖ ≤ r) (hN : N = ‖1 + t * c‖ ^ 2 - (‖t‖ * r) ^ 2) (h0 : 0 < N) :
    1 + t * K ≠ 0 ∧ ‖K / (1 + t * K) - 1 / N * (c * conj (1 + t * c) - r ^ 2 * conj t)‖ ≤ r / N := by
  have r0 := (norm_nonneg _).trans h
  --> r0 : 0 ≤ r
  have n : 1 + t * K ≠ 0 := fun e => by
    --> e : 1 + t * K = 0  ⊢ False
    rw [hN, show 1 + t * c = -(t * (K - c)) by linear_combination e] at h0
    --> h0 : 0 < ‖-(t * (K - c))‖ ^ 2 - (‖t‖ * r) ^ 2
    grw [norm_neg, norm_mul, h] at h0; /-> h0 : 0 < (‖t‖ * r) ^ 2 - (‖t‖ * r) ^ 2 -/ simp at h0
  refine ⟨n, ?_⟩
  --> ⊢ ‖K / (1 + t * K) - 1 / ↑N * (c * (starRingEnd ℂ) (1 + t * c) - ↑r ^ 2 * (starRingEnd ℂ) t)‖ ≤ r / N
  have : K * N - (1 + t * K) * (c * conj (1 + t * c) - r ^ 2 * conj t) = (K - c) * conj (1 + t * c) + r ^ 2 * conj t := by
    simp [hN, mul_pow, ← Complex.mul_conj']; /-> ⊢ K * ((1 + t * c) * (1 + (starRingEnd ℂ) t * (starRingEnd ℂ) c) - t * (starRingEnd ℂ) t * ↑r ^ 2) - (1 + t * K) * (c * (1 + (starRingEnd ℂ) t * (starRingEnd ℂ) c) - ↑r ^ 2 * (starRingEnd ℂ) t) = (K - c) * (1 + (starRingEnd ℂ) t * (starRingEnd ℂ) c) + ↑r ^ 2 * (starRingEnd ℂ) t -/ ring
  rw [one_div_mul_eq_div, div_sub_div _ _ n (by simpa using h0.ne'), this, ← div_div, norm_div, Complex.norm_of_nonneg h0.le]
  --> ⊢ ‖((K - c) * (starRingEnd ℂ) (1 + t * c) + ↑r ^ 2 * (starRingEnd ℂ) t) / (1 + t * K)‖ / N ≤ r / N
  gcongr
  --> ⊢ ‖((K - c) * (starRingEnd ℂ) (1 + t * c) + ↑r ^ 2 * (starRingEnd ℂ) t) / (1 + t * K)‖ ≤ r
  rw [norm_div, div_le_iff₀ (by positivity), ← sq_le_sq₀ (by positivity) (by positivity), ← sub_nonneg]
  --> ⊢ 0 ≤ (r * ‖1 + t * K‖) ^ 2 - ‖(K - c) * (starRingEnd ℂ) (1 + t * c) + ↑r ^ 2 * (starRingEnd ℂ) t‖ ^ 2
  refine (mul_nonneg h0.le (sub_nonneg.2 (pow_le_pow_left₀ (norm_nonneg _) h 2))).trans_eq (Complex.ofReal_injective ?_)
  --> ⊢ ↑(N * (r ^ 2 - ‖K - c‖ ^ 2)) = ↑((r * ‖1 + t * K‖) ^ 2 - …)
  rw [hN]; push_cast; simp [mul_pow, ← Complex.mul_conj']; /-> ⊢ ((1 + t * c) * (1 + (starRingEnd ℂ) t * (starRingEnd ℂ) c) - t * (starRingEnd ℂ) t * ↑r ^ 2) * (↑r ^ 2 - (K - c) * ((starRingEnd ℂ) K - (starRingEnd ℂ) c)) = ↑r ^ 2 * ((1 + t * K) * (1 + (starRingEnd ℂ) t * (starRingEnd ℂ) K)) - ((K - c) * (1 + (starRingEnd ℂ) t * (starRingEnd ℂ) c) + ↑r ^ 2 * (starRingEnd ℂ) t) * (((starRingEnd ℂ) K - (starRingEnd ℂ) c) * (1 + t * c) + ↑r ^ 2 * t) -/ ring

end
end Hub.Model
end

section -- Hub.Model.Large
/-! High frequencies, where `atom n` is small. -/

namespace Hub.Model
noncomputable section
open Finset Numerics

def Near (f : ℂ → ℂ) (c : ℂ) (m : ℝ) : Prop := ∀ a, ‖a‖ ≤ 2e-5 → AnalyticAt ℂ f a ∧ ‖f a - c‖ ≤ m

namespace Near
variable {f g : ℂ → ℂ} {c d a : ℂ} {m n x : ℝ}

theorem const (c : ℂ) : Near (fun _ => c) c 0 := fun _ _ => ⟨analyticAt_const, by simp⟩

theorem small (h : |x| ≤ m) : Near (fun _ => x) 0 m := fun _ _ => ⟨analyticAt_const, by simpa⟩

theorem var : Near (fun a => a) 0 2e-5 := fun _ _ => ⟨analyticAt_id, by simpa⟩

theorem mono (h : Near f c m) (e : c = d ∧ m ≤ n := by norm_num) : Near f d n :=
  fun a ha => ⟨(h a ha).1, e.1 ▸ (h a ha).2.trans e.2⟩

theorem le (h : Near f c m) (ha : ‖a‖ ≤ 2e-5) : ‖f a‖ ≤ ‖c‖ + m := by grw [norm_le_norm_add_norm_sub' _ c, (h a ha).2]

theorem add (h : Near f c m) (k : Near g d n) : Near (fun a => f a + g a) (c + d) (m + n) := fun a ha =>
  ⟨(h a ha).1.add (k a ha).1, by grw [add_sub_add_comm, norm_add_le, (h a ha).2, (k a ha).2]⟩

theorem sub (h : Near f c m) (k : Near g d n) : Near (fun a => f a - g a) (c - d) (m + n) := fun a ha =>
  ⟨(h a ha).1.sub (k a ha).1, by grw [sub_sub_sub_comm, norm_sub_le, (h a ha).2, (k a ha).2]⟩

theorem mul (h : Near f c m) (k : Near g d n) : Near (fun a => f a * g a) (c * d) ((‖c‖ + m) * n + m * ‖d‖) := fun a ha =>
  ⟨(h a ha).1.mul (k a ha).1, by
    --> ⊢ ‖(fun a => f a * g a) a - c * d‖ ≤ (‖c‖ + m) * n + m * ‖d‖
    have := (norm_nonneg _).trans (k a ha).2
    --> this : 0 ≤ n
    grw [← sub_add_sub_cancel _ (f a * d), ← mul_sub, ← sub_mul, norm_add_le, norm_mul, norm_mul, (h a ha).2, (k a ha).2, h.le ha]⟩

theorem inv (h : Near f c m) (e : m < ‖c‖ := by norm_num) : Near (fun a => (f a)⁻¹) c⁻¹ (m / ((‖c‖ - m) * ‖c‖)) := by
  intro a ha
  --> a : ℂ;  ha : ‖a‖ ≤ 2e-5
  --> ⊢ AnalyticAt ℂ (fun a => (f a)⁻¹) a ∧ ‖(fun a => (f a)⁻¹) a - c⁻¹‖ ≤ m / ((‖c‖ - m) * ‖c‖)
  obtain ⟨h1, h2⟩ := h a ha
  --> h1 : AnalyticAt ℂ f a;  h2 : ‖f a - c‖ ≤ m
  have m0 := (norm_nonneg _).trans h2
  --> m0 : 0 ≤ m
  have c0 := m0.trans_lt e
  --> c0 : 0 < ‖c‖
  rw [← sub_pos] at e
  --> e : 0 < ‖c‖ - m
  have : ‖c‖ - m ≤ ‖f a‖ := by linarith [norm_le_norm_add_norm_sub (f a) c]
  have f0 := norm_pos_iff.1 (e.trans_le this)
  --> f0 : f a ≠ 0
  exact ⟨h1.inv f0, by grw [inv_sub_inv f0 (norm_pos_iff.1 c0), norm_div, norm_mul, norm_sub_rev, h2, ← this]⟩

theorem sqrt (h : Near f 1 m) (e : m < 1 := by norm_num) : Near (fun a => (f a).sqrt) 1 m := by
  intro a ha
  --> a : ℂ;  ha : ‖a‖ ≤ 2e-5  ⊢ AnalyticAt ℂ (fun a => (f a).sqrt) a ∧ ‖(fun a => (f a).sqrt) a - 1‖ ≤ m
  obtain ⟨h1, h2⟩ := h a ha
  --> h1 : AnalyticAt ℂ f a;  h2 : ‖f a - 1‖ ≤ m
  refine ⟨h1.cpow analyticAt_const (Complex.ball_one_subset_slitPlane (mem_ball_iff_norm.2 (h2.trans_lt e))), ?_⟩
  --> ⊢ ‖(fun a => (f a).sqrt) a - 1‖ ≤ m
  have h3 : (f a).sqrt ^ 2 = f a := Complex.cpow_ofNat_inv_pow _ 2
  have : 1 ≤ ‖(f a).sqrt + 1‖ := by grw [← Complex.re_le_norm]; simp [Complex.sqrt, Complex.cpow_inv_two_re]; /-> ⊢ 0 ≤ √(‖f a‖ + (f a).re) / √2 -/ positivity
  grw [← h2, show f a - 1 = ((f a).sqrt - 1) * ((f a).sqrt + 1) by linear_combination -h3, norm_mul, ← this, mul_one]

theorem pow (h : Near f 0 1) (j : ℕ) : Near (fun a => f a ^ j) 0 1 := fun a ha =>
  ⟨(h a ha).1.pow j, by grw [sub_zero, norm_pow, h.le ha]; /-> ⊢ (‖0‖ + 1) ^ j ≤ 1 -/ simp⟩

theorem sum {f : ℕ → ℂ → ℂ} {c : ℕ → ℂ} {m : ℕ → ℝ} {N : ℕ} (h : ∀ j < N, Near (f j) (c j) (m j)) :
    Near (fun a => ∑ j ∈ range N, f j a) (∑ j ∈ range N, c j) (∑ j ∈ range N, m j) := fun a ha =>
  ⟨analyticAt_fun_sum _ fun j hj => (h j (mem_range.1 hj) a ha).1, by
    --> ⊢ ‖(fun a => ∑ j ∈ range N, f j a) a - ∑ j ∈ range N, c j‖ ≤ ∑ j ∈ range N, m j
    rw [← sum_sub_distrib]; /-> ⊢ ‖∑ x ∈ range N, (f x a - c x)‖ ≤ ∑ j ∈ range N, m j -/ exact norm_sum_le_of_le _ fun j hj => (h j (mem_range.1 hj) a ha).2⟩

theorem pole (h : |x| ≤ 15) : Near (fun a => (1 + x * a)⁻¹) 1 3.01e-4 := ((const 1).add ((small h).mul var)).inv.mono

end Near

section
open Near
variable (h : NumLocal.Facts)
include h

theorem near_gh : Near gh (9 / 10) 0.0046 := by
  refine (Near.sum fun j hj => ((const (md_w j * md_e j)).mul (pole (abs_e_le h hj))).mono (n := md_w j * 0.0046) ⟨mul_one _, ?_⟩).mono ⟨?_, ?_⟩
  --> j : ℕ;  hj : j < md_np  ⊢ (‖↑(md_w j) * ↑(md_e j)‖ + 0) * 301e-6 + 0 * ‖1‖ ≤ md_w j * 46e-4
  · have := w_pos h hj
    --> this : 0 < md_w j
    simp [abs_of_pos this]; /-> ⊢ md_w j * |md_e j| * 301e-6 ≤ md_w j * 46e-4 -/ nlinarith [abs_e_le h hj]
  --> ⊢ ∑ j ∈ range md_np, ↑(md_w j) * ↑(md_e j) = 9 / 10
  · norm_cast; /-> ⊢ ↑(∑ i ∈ range md_np, md_w i * md_e i) = 9 / 10 -/ simp [sum_we h]
  --> ⊢ ∑ j ∈ range md_np, md_w j * 46e-4 ≤ 46e-4
  · simp [← sum_mul, sum_w h]

theorem near_tau : Near tau 0 1e-9 := by
  have e : |md_eta| ≤ 1e-20 := by norm_num [md_eta]
  have : Near cT 0 1 := by
    refine ((small (abs_Tinf_le h)).add (.sum fun j hj => (small (abs_of_pos (tw_pos h hj)).le).mul
      (((var.add ((small (abs_te_le h hj)).mul (small e))).mul (pole (abs_te_le h hj))).mono (d := 0) (n := 1)))).mono ?_
    --> ⊢ 0 + ∑ j ∈ range md_nt, 0 * 0 = 0 ∧ 0.17 + ∑ j ∈ range md_nt, ((‖0‖ + md_tw j) * 1 + md_tw j * ‖0‖) ≤ 1
    simp; /-> ⊢ 0.17 + ∑ x ∈ range md_nt, md_tw x ≤ 1 -/ linarith [sum_tw_le h]
  exact (this.mul ((small e).sub (var.mul var))).mono

theorem near_all (hμ : MuOK) : Near cw 2 6e-5 ∧ Near cr 0 1e-4 ∧ Near ck 6 5e-4 ∧ Near cδ 0 500 := by
  have A : Near cA 1 2e-5 := ((const 1).sub (var.mul (near_gh h))).mono
  have B : Near cB 0 0.01 := (((const (9 / 10)).mul A).sub (near_gh h)).mono
  have C : Near cC 0 2.1e-5 := (var.sub ((near_tau h).mul A)).mono
  have D : Near cD 1 1.9e-5 := (((const 1).add ((const (9 / 10)).mul var)).sub ((near_tau h).mul B)).mono
  have S : Near cS 1 4e-5 := ((D.mul D).sub ((const 36).mul (C.mul C))).mono
  have w : Near cw 2 6e-5 := (D.add S.sqrt).mono
  have r : Near cr 0 1e-4 := (((const (-6)).mul C).mul w.inv).mono
  have k : Near ck 6 5e-4 := ((const 12).mul (S.sqrt.mul w).inv).mono
  exact ⟨w, r, k, (((B.sub ((const 3).mul (k.mul C))).mul D.inv).add (.sum fun j hj => (small (hμ j hj)).mul (k.mul (r.mono.pow j)))).mono⟩

theorem err_small (hf : NumModel.Facts) {a : ℂ} (ha : ‖a‖ ≤ 8e-6) : err a ≤ 1.1e-31 := by
  obtain ⟨-, r, k, d⟩ := near_all h hf.2.1
  --> r : Near cr 0 1e-4;  k : Near ck 6 5e-4;  d : Near cδ 0 500
  have hg := hf.2.2.2.2.1
  --> hg : ∀ v < 1682, ∀ k < 12, md_abs (md_at ((19 - ↑k) / 1000000 * md_cis (v * 3) 0) ((19 - ↑k) / 1000000 * md_cis (v * 3) 1) 3 0) (md_at ((19 - ↑k) / 1000000 * md_cis (v * 3) 0) ((19 - ↑k) / 1000000 * md_cis (v * 3) 1) 3 1) ≤ 1e-31
  simp only [abs_cp, cp_at, cp_smul, cp_cis] at hg
  --> hg : ∀ v < 1682, ∀ k < 12, ‖cδ (↑((19 - ↑k) / 1000000) * cis (v * 3))‖ ≤ 1e-31
  have ha' : ‖a‖ ≤ 2e-5 := by linarith
  grw [err, (Bdd.shrink (f := cδ) (by simpa [Near, Bdd] using d) hg 12 le_rfl a (by push_cast; linarith)).2, k.le ha', r.le ha']
  --> ⊢ 101e-33 + 500 * ∏ j ∈ range 12, 744e-8 * (19 - ↑j) ^ 2 + (‖6‖ + 5e-4) * (8 / 5 * (‖0‖ + 1e-4) ^ 63) ≤ 11e-32
  norm_num [prod_range_succ]

theorem good_small (hf : NumModel.Facts) {a : ℂ} (ha : ‖a‖ ≤ 8e-6) : Good a := by
  obtain ⟨w, r, k, -⟩ := near_all h hf.2.1
  --> w : Near cw 2 6e-5;  r : Near cr 0 1e-4;  k : Near ck 6 5e-4
  have ha' : ‖a‖ ≤ 2e-5 := by linarith
  refine ⟨by linarith [(w a ha').2, norm_le_norm_add_norm_sub (cw a) 2, Complex.norm_two], ?_, ?_, ?_, by grw [Complex.abs_re_le_norm, r.le ha']; /-> ⊢ ‖0‖ + 1e-4 ≤ 7e-2 -/ norm_num⟩
  --> ⊢ ‖cr a‖ ≤ 0.6
  · grw [r.le ha']; /-> ⊢ ‖0‖ + 1e-4 ≤ 0.6 -/ norm_num
  --> ⊢ ‖tau a‖ * ‖ck a‖ ≤ 8e-2
  · grw [k.le ha', (near_tau h).le ha']; /-> ⊢ (‖0‖ + 1e-9) * (‖6‖ + 5e-4) ≤ 8e-2 -/ norm_num
  --> ⊢ ‖tau a‖ * err a ≤ 1e-3
  · grw [err_small h hf ha, (near_tau h).le ha']; /-> ⊢ (‖0‖ + 1e-9) * 11e-32 ≤ 1e-3 -/ norm_num

end

theorem norm_atom_le (n : Freq) : ‖atom n‖ ≤ 1 / chord n := by simpa [prop] using norm_prop_le (e := 0) (by simp) n

theorem unit_eq (l : ℕ) : md_unit l = 1 + 23 / 2 / chord l ^ 2 := by rw [md_unit, u_chord_eq]

theorem unit_pos (l : ℕ) : 0 < md_unit l := by unfold md_unit; /-> ⊢ 0 < 1 + 23 / 2 / u_chord l ^ 2 -/ positivity

theorem cp_refz (i j : ℕ) : cp (md_refz i j 0) (md_refz i j 1) = refAt i md_z j := by cx_simp [md_refz, refAt, ref]

theorem err_eq (l : ℕ) : md_err l = err (atom l) := by cx_simp [md_err, ← md_atT.eq_1, cp_atT, err]

variable (h : NumLocal.Facts) (hf : NumModel.Facts) {l : ℕ} (hl : l < M / 2)
include hf hl

theorem far (e : 20000 ≤ l) : 125000 ≤ chord l ∧ ‖atom l‖ ≤ 8e-6 ∧ ‖(md_unit l - 1 : ℂ)‖ ≤ 1e-9 := by
  have : 125000 ≤ chord l := by
    grw [hf.1.2.2.2.2.2, u_chord_eq, chord_mono]; /-> ⊢ level ↑20000 ≤ level ↑l -/ rwa [level_natCast hl, level_natCast (e.trans_lt hl)]
  refine ⟨this, by grw [norm_atom_le, ← this]; norm_num, ?_⟩
  --> ⊢ ‖↑(md_unit l) - 1‖ ≤ 1e-9
  simp [unit_eq]; grw [← this]; /-> ⊢ 23 / 2 / 125000 ^ 2 ≤ 1e-9 -/ norm_num

include h

theorem good : Good (atom l) := by
  rcases le_or_gt 20000 l with e | e
  --> e : 20000 ≤ l
  · exact good_small h hf (far hf hl e).2.1
  --> e : l < 20000
  have := hf.2.2.2.1 l e
  --> this : 0 < md_abs (md_atT l 2 0) (md_atT l 2 1) ∧ md_abs (md_atT l 0 0) (md_atT l 0 1) ≤ 0.6 ∧ md_abs (md_tauT l 0) (md_tauT l 1) * md_abs (md_atT l 1 0) (md_atT l 1 1) ≤ 8e-2 ∧ md_abs (md_tauT l 0) (md_tauT l 1) * md_err l ≤ 1e-3 ∧ |md_atT l 0 0| ≤ 7e-2
  have : |(cp (md_atT l 0 0) (md_atT l 0 1)).re| ≤ 0.07 ∧ _ := ⟨this.2.2.2.2, this⟩
  --> this : |(cp (md_atT l 0 0) (md_atT l 0 1)).re| ≤ 7e-2 ∧ …
  simp only [abs_cp, cp_atT, cp_aT, err_eq] at this
  --> this : |(cr (atom ↑l)).re| ≤ 7e-2 ∧ 0 < ‖cw (atom ↑l)‖ ∧ ‖cr (atom ↑l)‖ ≤ 0.6 ∧ ‖tau (atom ↑l)‖ * ‖ck (atom ↑l)‖ ≤ 8e-2 ∧ ‖tau (atom ↑l)‖ * err (atom ↑l) ≤ 1e-3 ∧ |md_atT l 0 0| ≤ 7e-2
  constructor <;> tauto

theorem norm_resid {j : ℕ} (hj : j < 63) : ‖resid l j‖ ≤ md_res (grp l) j := by
  rcases lt_or_ge l 20000 with e | e
  --> e : l < 20000
  · simpa only [abs_cp, cp_sub, cp_kT, cp_refz, resid, grp, min_eq_left e.le] using hf.2.2.2.2.2.1 l e j hj
  --> e : 20000 ≤ l
  obtain ⟨-, ha, hu⟩ := far hf hl e
  --> ha : ‖atom ↑l‖ ≤ 8e-6;  hu : ‖↑(md_unit l) - 1‖ ≤ 1e-9
  obtain ⟨-, r, k, -⟩ := near_all h hf.2.1
  --> r : Near cr 0 1e-4;  k : Near ck 6 5e-4
  have ha : ‖atom l‖ ≤ 2e-5 := by linarith
  have k : Near (fun a => md_unit l * ck a) 6 0.001 := (Near.mul (fun _ _ => ⟨analyticAt_const, hu⟩) k).mono
  grw [resid, grp, min_eq_right e, ← hf.2.2.2.2.2.2.1 j hj, norm_sub_le_norm_sub_add_norm_sub _ (6 * 0 ^ j)]
  --> ⊢ ‖trueCoeff l j - 6 * 0 ^ j‖ + ‖6 * 0 ^ j - refAt (md_grp 20000) (↑md_z) j‖ ≤ (if j = 0 then 1e-3 else 7 * 1e-4 ^ j) + md_abs (md_cx (6 * 0 ^ j) 0 0 - md_refz (md_grp 20000) j 0) (md_cx (6 * 0 ^ j) 0 1 - md_refz (md_grp 20000) j 1)
  cx_simp [cp_refz, trueCoeff_eq]
  --> ⊢ ‖↑(md_unit l) * ck (atom ↑l) * cr (atom ↑l) ^ j - 6 * 0 ^ j‖ + … ≤ … + ‖6 * 0 ^ j - refAt (md_grp 20000) (↑md_z) j‖
  gcongr; split_ifs with j0
  --> j0 : j = 0  ⊢ ‖↑(md_unit l) * ck (atom ↑l) * cr (atom ↑l) ^ j - 6 * 0 ^ j‖ ≤ 1e-3
  · simpa [j0] using (k _ ha).2
  --> j0 : ¬j = 0  ⊢ ‖↑(md_unit l) * ck (atom ↑l) * cr (atom ↑l) ^ j - 6 * 0 ^ j‖ ≤ 7 * 1e-4 ^ j
  · grw [zero_pow j0, mul_zero, sub_zero, norm_mul, k.le ha, norm_pow, r.le ha]; /-> ⊢ (‖6‖ + 1e-3) * (‖0‖ + 1e-4) ^ j ≤ 7 * 1e-4 ^ j -/ norm_num

theorem disc {s : ℕ} (hs : s < 4) {K : ℂ} (hK : ‖K - cx (md_cen (grp l) s)‖ ≤ md_rad (grp l) s) {u : ℝ}
    (hu : 1 + (md_E * ‖atom l‖) ^ 2 = u) : 1 + tau (atom l) * (1 / md_unit l * K) ≠ 0 ∧
      ‖gh (atom l) + md_E ^ 2 / u * atom l + 1 / md_unit l * K / (1 + tau (atom l) * (1 / md_unit l * K))‖ ≤ md_R s * (md_beta / u) := by
  have u0 := unit_pos l
  --> u0 : 0 < md_unit l
  rcases lt_or_ge l 20000 with e | e
  --> e : l < 20000
  · have := hf.2.2.2.2.2.2.2.2.2.1 l e s hs
    --> this : md_disc l (1 / md_unit l * md_cen (md_grp l) s 0) (1 / md_unit l * md_cen (md_grp l) s 1) (1 / md_unit l * md_rad (md_grp l) s) (md_R s) = 1
    cx_simp [md_disc, one_ne_zero.ite_eq_left_iff, cp_aT, hu, grp, min_eq_left e.le] at this hK
    --> hK : ‖K - cp (md_cen (md_grp l) s 0) (md_cen (md_grp l) s 1)‖ ≤ md_rad (md_grp l) s
    refine (moebius_disc (r := 1 / md_unit l * md_rad (md_grp l) s) ?_ rfl this.1).imp_right fun d => ?_
    --> ⊢ ‖1 / ↑(md_unit l) * K - 1 / ↑(md_unit l) * cp (md_cen (md_grp l) s 0) (md_cen (md_grp l) s 1)‖ ≤ 1 / md_unit l * md_rad (md_grp l) s
    · grw [← mul_sub, norm_mul, hK]; /-> ⊢ ‖1 / ↑(md_unit l)‖ * md_rad (md_grp l) s ≤ 1 / md_unit l * md_rad (md_grp l) s -/ simp [abs_of_pos u0]
    --> ⊢ ‖gh (atom ↑l) + ↑md_E ^ 2 / ↑u * atom ↑l + 1 / ↑(md_unit l) * K / (1 + tau (atom ↑l) * (1 / ↑(md_unit l) * K))‖ ≤ md_R s * (md_beta / u)
    · grw [← this.2, ← d, ← norm_add_le]; simp
  --> e : 20000 ≤ l
  obtain ⟨-, ha, hv⟩ := far hf hl e
  --> ha : ‖atom ↑l‖ ≤ 8e-6;  hv : ‖↑(md_unit l) - 1‖ ≤ 1e-9
  have ha' : ‖atom l‖ ≤ 2e-5 := by linarith
  obtain ⟨h1, h2⟩ := hf.2.2.2.2.2.2.2.2.2.2.1 s hs
  --> h1 : md_abs (md_cx (9 / 10) 0 0 + md_cen (md_grp 20000) s 0) (md_cx (9 / 10) 0 1 + md_cen (md_grp 20000) s 1) + md_rad (md_grp 20000) s + 1e-2 ≤ md_R s * md_beta
  --> h2 : md_R s * md_beta ≤ 99
  cx_simp [grp, min_eq_right e] at h1 hK
  --> h1 : ‖9 / 10 + cp (md_cen (md_grp 20000) s 0) (md_cen (md_grp 20000) s 1)‖ + md_rad (md_grp 20000) s + 1e-2 ≤ md_R s * md_beta
  --> hK : ‖K - cp (md_cen (md_grp 20000) s 0) (md_cen (md_grp 20000) s 1)‖ ≤ md_rad (md_grp 20000) s
  grw [← hK, ← norm_add_le, add_add_sub_cancel] at h1
  --> h1 : ‖9 / 10 + K‖ + 1e-2 ≤ md_R s * md_beta
  have K1 : ‖K‖ ≤ 100 := by grw [norm_le_add_norm_add' (9 / 10) K]; norm_num; /-> ⊢ ‖9 / 10 + K‖ + 9 / 10 ≤ 100 -/ linarith
  have hE := hf.1.2.2.2.1
  --> hE : |md_E| ≤ 10
  have u1 : 1 ≤ u := hu ▸ le_add_of_nonneg_right (sq_nonneg _)
  have u2 : u ≤ 1 + 1e-8 := by grw [← hu, mul_pow, ← sq_abs, hE, ha]; /-> ⊢ 1 + 10 ^ 2 * 8e-6 ^ 2 ≤ 1 + 1e-8 -/ norm_num
  have u3 : (md_unit l : ℂ) ≠ 0 := by simpa using u0.ne'
  obtain ⟨d, d1, d2⟩ : ∃ d, ‖d‖ ≤ 1e-6 ∧ 1 + tau (atom l) * (1 / md_unit l * K) = (1 + d) / md_unit l :=
    ⟨md_unit l - 1 + tau (atom l) * K, by grw [norm_add_le, norm_mul, hv, K1, (near_tau h).le ha']; norm_num, by field⟩
  have d3 := le_norm_one_add d1
  --> d3 : 1 - 1e-6 ≤ ‖1 + d‖
  have d4 : 1 + d ≠ 0 := norm_pos_iff.1 (by linarith)
  rw [d2, ← mul_div_assoc, le_div_iff₀ (by linarith)]
  --> ⊢ (1 + d) / ↑(md_unit l) ≠ 0 ∧ ‖… + 1 / ↑(md_unit l) * K / ((1 + d) / ↑(md_unit l))‖ * u ≤ md_R s * md_beta
  refine ⟨div_ne_zero d4 u3, ?_⟩
  --> ⊢ ‖gh (atom ↑l) + ↑md_E ^ 2 / ↑u * atom ↑l + 1 / ↑(md_unit l) * K / ((1 + d) / ↑(md_unit l))‖ * u ≤ md_R s * md_beta
  trans ‖(gh (atom l) - 9 / 10) + md_E ^ 2 / u * atom l + (9 / 10 + K) - K * d / (1 + d)‖ * u
  --> ⊢ … ≤ ‖gh (atom ↑l) - 9 / 10 + ↑md_E ^ 2 / ↑u * atom ↑l + (9 / 10 + K) - K * d / (1 + d)‖ * u
  · apply le_of_eq; congr 2; /-> ⊢ gh (atom ↑l) + ↑md_E ^ 2 / ↑u * atom ↑l + 1 / ↑(md_unit l) * K / ((1 + d) / ↑(md_unit l)) = gh (atom ↑l) - 9 / 10 + ↑md_E ^ 2 / ↑u * atom ↑l + (9 / 10 + K) - K * d / (1 + d) -/ field
  --> ⊢ ‖gh (atom ↑l) - 9 / 10 + ↑md_E ^ 2 / ↑u * atom ↑l + (9 / 10 + K) - K * d / (1 + d)‖ * u ≤ md_R s * md_beta
  grw [norm_sub_le, norm_add₃_le, (near_gh h _ ha').2]
  --> ⊢ (46e-4 + ‖↑md_E ^ 2 / ↑u * atom ↑l‖ + ‖9 / 10 + K‖ + ‖K * d / (1 + d)‖) * u ≤ md_R s * md_beta
  simp only [norm_mul, norm_div, norm_pow, Complex.norm_real, Real.norm_eq_abs]
  --> ⊢ (46e-4 + |md_E| ^ 2 / |u| * ‖atom ↑l‖ + ‖9 / 10 + K‖ + ‖K‖ * ‖d‖ / ‖1 + d‖) * u ≤ md_R s * md_beta
  grw [hE, ha, K1, d1, ← d3, ← u1.trans (le_abs_self u), u2]
  --> ⊢ (46e-4 + 10 ^ 2 / 1 * 8e-6 + ‖9 / 10 + K‖ + 100 * 1e-6 / (1 - 1e-6)) * (1 + 1e-8) ≤ md_R s * md_beta
  norm_num; /-> ⊢ (27 / 5000 + ‖9 / 10 + K‖ + 100 / 999999) * (100000001 / 100000000) ≤ md_R s * md_beta -/ linarith

end
end Hub.Model
end

section -- Hub.Model.Bounds
/-! Lines, the ball, and closeness to `trueG`. -/

namespace Hub.Model
noncomputable section
open Finset Numerics
open scoped ComplexConjugate

theorem cq_atom (n : Freq) : cq (atom n) = 1 / chord n ^ 2 := by rw [cq, ← sq, atom_sq, M_lit]; /-> ⊢ ↑md_eta - (1 / (2 * ↑72057594037927936) ^ 2 - 1 / ↑(chord n) ^ 2) = 1 / ↑(chord n) ^ 2 -/ norm_num [md_eta]

theorem prop_hat (e : ℝ) (n : Freq) : prop e n = atom n + e / (1 + atom n * e) / chord n ^ 2 := by rw [prop, div_div, mul_comm]

theorem g₀_hat (h : NumLocal.Facts) (n : Freq) : g₀ n = atom n + gh (atom n) / chord n ^ 2 := by
  simp only [g₀, poles, prop_hat, mul_add, sum_add_distrib, ← sum_mul, ← Complex.ofReal_sum, sum_w h, gh, sum_div, mul_div_assoc,
    mul_comm (atom n), Complex.ofReal_one, one_mul]

theorem tau_atom (n : Freq) : tau (atom n) = T₀ n / chord n ^ 2 := by
  rw [tau, cq_atom, mul_one_div, cT, T₀, poles]
  --> ⊢ (↑md_Tinf + ∑ j ∈ range md_nt, ↑(md_tw j) * ((atom n + ↑(md_te j) * ↑md_eta) / (1 + ↑(md_te j) * atom n))) / ↑(chord n) ^ 2 = (↑md_Tinf + ∑ j ∈ range md_nt, ↑(md_tw j) * prop (md_te j) n) / ↑(chord n) ^ 2
  congr! 4 with j
  --> j : ℕ;  a✝ : j ∈ range md_nt
  --> ⊢ (atom n + ↑(md_te j) * ↑md_eta) / (1 + ↑(md_te j) * atom n) = prop (md_te j) n
  rw [prop, ← div_div, add_div' _ _ _ (one_add_atom_mul_ne _ _), ← mul_one_div (md_te j : ℂ), ← cq_atom, cq]; /-> ⊢ … = (atom n * (1 + atom n * ↑(md_te j)) + ↑(md_te j) * (↑md_eta - atom n * atom n)) / (1 + atom n * ↑(md_te j)) -/ ring

theorem ball_hat (E β : ℝ) (n : Freq) {u : ℝ} (hu : 1 + (E * ‖atom n‖) ^ 2 = u) :
    ballCentre E n = atom n - E ^ 2 / u * atom n / chord n ^ 2 ∧ ballRadius E β n = β / u / chord n ^ 2 := by
  have := chord_pos n
  --> this : 0 < chord n
  rw [mul_pow, Complex.sq_norm, Complex.normSq_apply, atom_re] at hu
  --> hu : 1 + E ^ 2 * (0 * 0 + (atom n).im * (atom n).im) = u
  have n1 := one_add_atom_mul_ne n E
  --> n1 : 1 + atom n * ↑E ≠ 0
  have n2 := one_add_atom_mul_ne n (-E)
  --> n2 : 1 + atom n * ↑(-E) ≠ 0
  have e : u = (1 + atom n * E) * (1 + atom n * (-E : ℝ)) := by simp [← hu, Complex.ext_iff, atom_re, sq]; /-> ⊢ E * E * ((atom n).im * (atom n).im) = (atom n).im * E * ((atom n).im * E) -/ ring
  constructor
  --> ⊢ ballCentre E n = atom n - ↑E ^ 2 / ↑u * atom n / ↑(chord n) ^ 2
  · rw [ballCentre, prop_hat, prop_hat, add_add_add_comm, ← add_div, div_add_div _ _ n1 n2, ← e]; push_cast; /-> ⊢ (atom n + atom n + (↑E * (1 + atom n * -↑E) + (1 + atom n * ↑E) * -↑E) / ↑u / ↑(chord n) ^ 2) / 2 = … -/ ring
  --> ⊢ ballRadius E β n = β / u / chord n ^ 2
  · rw [ballRadius, ← hu, atom_im, div_div]; congr 1; /-> ⊢ chord n ^ 2 + (E * Real.cos (angle n)) ^ 2 = (1 + E ^ 2 * (0 * 0 + Real.cos (angle n) / chord n * (Real.cos (angle n) / chord n))) * chord n ^ 2 -/ field

theorem G_hat (h : NumLocal.Facts) (hm : md_m0 < md_D) (ζ : ℂ) (n : Freq) (φ : ℝ) {a Q : ℂ} (ha : atom (level n) = a)
    (hQ : 1 / md_unit (level n) * ∑ j ∈ range 63, band φ j * coef (signConj n ζ) (level n) j = Q) :
    model.den ζ n (6 * φ.cos) = signConj n (1 + tau a * Q) ∧
      model.G ζ n (6 * φ.cos) = signConj n (a + (gh a + Q / (1 + tau a * Q)) / chord n ^ 2) := by
  have e : (model.poly ζ n).eval ((6 * φ.cos : ℝ) : ℂ) = signConj n (Q / chord n ^ 2) := by
    have := chord_pos n
    --> this : 0 < chord n
    have : weight n = 1 / md_unit (level n) / chord n ^ 2 := by rw [weight, unit_eq, chord_level]; /-> ⊢ 1 / (chord n ^ 2 + 23 / 2) = 1 / (1 + 23 / 2 / chord n ^ 2) / chord n ^ 2 -/ field
    simp only [poly_eq hm, eval_series, this, ← hQ, mul_sum, sum_div, map_sum]
    --> ⊢ ∑ j ∈ range 63, ↑(band φ j) * (↑(1 / md_unit (level n) / chord n ^ 2) * (signConj n) (coef ((signConj n) ζ) (level n) j)) = ∑ x ∈ range 63, (signConj n) (1 / ↑(md_unit (level n)) * (↑(band φ x) * coef ((signConj n) ζ) (level n) x) / ↑(chord n) ^ 2)
    congr! 1; simp [signConj_real]; /-> x✝ : ℕ;  a✝ : x✝ ∈ range 63  ⊢ ↑(band φ x✝) * ((↑(md_unit (level n)))⁻¹ / ↑(chord n) ^ 2 * (signConj n) (coef ((signConj n) ζ) (level n) x✝)) = (↑(md_unit (level n)))⁻¹ * (↑(band φ x✝) * (signConj n) (coef ((signConj n) ζ) (level n) x✝)) / ↑(chord n) ^ 2 -/ ring
  have d : model.den ζ n (6 * φ.cos) = signConj n (1 + tau a * Q) := by
    rw [Family.den, e, model_T, signConj_level T₀_rev, ← ha, tau_atom, chord_level]; simp; /-> ⊢ (signConj n) (T₀ ↑(level n)) * ((signConj n) Q / (signConj n) ↑(chord n) ^ 2) = (signConj n) (T₀ ↑(level n)) / (signConj n) ↑(chord n) ^ 2 * (signConj n) Q -/ ring
  refine ⟨d, ?_⟩
  --> ⊢ model.G ζ n (6 * Real.cos φ) = (signConj n) (a + (gh a + Q / (1 + tau a * Q)) / ↑(chord n) ^ 2)
  rw [Family.G, d, e, model_g, signConj_level g₀_rev, g₀_hat h, ha, chord_level, ← map_div₀, ← map_add]; congr 1; /-> ⊢ a + gh a / ↑(chord n) ^ 2 + Q / ↑(chord n) ^ 2 / (1 + tau a * Q) = a + … -/ ring

theorem Khat_eq (hz : 0 < md_z) (n : Freq) (l : ℕ) (φ : ℝ) :
    1 / md_unit l * ∑ j ∈ range 63, band φ j * coef (signConj n md_z) l j = Khat (atom l) φ := by
  have : (md_unit l : ℂ) ≠ 0 := by simpa using (unit_pos l).ne'
  rw [signConj_real, coef_z hz, Khat, mul_sum]; congr! 1; rw [trueCoeff_eq]; /-> a✝ : x✝ ∈ range 63  ⊢ 1 / ↑(md_unit l) * (↑(band φ x✝) * (↑(md_unit l) * ck (atom ↑l) * cr (atom ↑l) ^ x✝)) = ↑(band φ x✝) * (ck (atom ↑l) * cr (atom ↑l) ^ x✝) -/ field

theorem ballRadius_level (E β : ℝ) (n : Freq) : ballRadius E β n = β / (1 + (E * ‖atom (level n)‖) ^ 2) / chord n ^ 2 := by
  rw [(ball_hat E β n rfl).2, signConj_level (f := atom) (by simp [atom_rev, conj_atom]) n, norm_signConj]

theorem sum_levels (f g : ℕ → ℝ) :
    ∑ l ∈ range (M / 2), (if l < 20000 then f l else g l) = ∑ l ∈ range 20000, f l + ∑ l ∈ Ico 20000 (M / 2), g l := by
  have := M_def
  --> this : M = 2 ^ 56
  rw [← sum_range_add_sum_Ico _ (show 20000 ≤ M / 2 by omega), sum_ite_of_true (by simp), sum_ite_of_false (by simp +contextual)]

variable (h : NumLocal.Facts) (hf : NumModel.Facts)
include hf

theorem model_K (ζ : ℂ) {x : Vec} (hx : x ≠ 0) (n : Freq) :
    model.K ζ x n = signConj n (∑ j ∈ range 63, atAbs (md_V (j + 1)) x * coef (signConj n ζ) (level n) j) * weight n := by
  simp [Family.K, poly_eq hf.1.2.2.2.2.1, realSpace_series _ hx, signConj_real, sum_mul, mul_assoc, mul_comm (weight n : ℂ)]

theorem K_rev (ζ : ℂ) (x : Vec) (n : Freq) : model.K (conj ζ) x (-1 - n) = conj (model.K ζ x n) := by
  rcases eq_or_ne x 0 with rfl | hx
  --> ⊢ model.K ((starRingEnd ℂ) ζ) 0 (-1 - n) = (starRingEnd ℂ) (model.K ζ 0 n)
  · simp [K_zero]
  --> hx : x ≠ 0
  rw [model_K hf _ hx, model_K hf _ hx, (signConj_rev ..).2, (signConj_rev ..).1, level_rev, weight_rev, map_mul, Complex.conj_ofReal]

theorem K_eq {x : Vec} (hx : x ≠ 0) (n : ℕ) : model.K md_z x n = cx (atAbs md_K x n) := by
  rw [model_K hf _ hx, signConj_real, coef_z hf.1.1, ← cx_Kl, signConj, ZMod.val_natCast]
  --> ⊢ (if n % M = level ↑n then RingHom.id ℂ else starRingEnd ℂ) (cx (md_Kl (x 0).natAbs (x 1).natAbs (x 2).natAbs (level ↑n))) * ↑(weight ↑n) = cx (atAbs md_K x n)
  split_ifs with e <;> simp [Complex.ext_iff, md_K, atAbs, ← M_lit, u_level_eq, u_weight_eq, e, mul_comm]

theorem grp_ok (l : ℕ) : grp l < md_ng ∧ min l 16 ≤ grp l ∧ md_J (grp l) ≤ 63 := by
  have := hf.2.2.1 (min l 20000)
  --> this : min l 20000 < 20001 → md_grp (min l 20000) < md_ng ∧ min (min l 20000) 16 ≤ md_grp (min l 20000) ∧ md_J (md_grp (min l 20000)) ≤ 63
  unfold grp; /-> ⊢ md_grp (min l 20000) < md_ng ∧ min l 16 ≤ md_grp (min l 20000) ∧ md_J (md_grp (min l 20000)) ≤ 63 -/ omega

include h

theorem norm_sub_ref {l : ℕ} (hl : l < M / 2) {ζ : ℂ} {ρ : ℝ} (hζ : ‖ζ‖ ≤ ρ) {W : ℕ → ℂ} {w : ℕ → ℝ} (hW : ∀ j, ‖W j‖ ≤ w j) (c : ℂ) :
    ‖∑ j ∈ range 63, W j * coef ζ l j - c‖ ≤
      ‖∑ j ∈ range 63, W j * refAt (grp l) ζ j - c‖ + md_gain ρ * ∑ j ∈ range 63, w j * md_res (grp l) j := by
  simp only [coef, mul_add, sum_add_distrib]
  --> ⊢ ‖∑ x ∈ range 63, W x * refAt (grp l) ζ x + ∑ x ∈ range 63, W x * ((ζ / ↑md_z) ^ (md_m0 + 1) * resid l x) - c‖ ≤ ‖∑ x ∈ range 63, W x * refAt (grp l) ζ x - c‖ + …
  grw [add_sub_right_comm, norm_add_le, mul_sum]
  --> ⊢ … + ‖∑ x ∈ range 63, W x * ((ζ / ↑md_z) ^ (md_m0 + 1) * resid l x)‖ ≤ ‖∑ x ∈ range 63, W x * refAt (grp l) ζ x - c‖ + ∑ i ∈ range 63, md_gain ρ * (w i * md_res (grp l) i)
  gcongr
  --> ⊢ ‖∑ x ∈ range 63, W x * ((ζ / ↑md_z) ^ (md_m0 + 1) * resid l x)‖ ≤ ∑ i ∈ range 63, md_gain ρ * (w i * md_res (grp l) i)
  refine norm_sum_le_of_le _ fun j hj => ?_
  --> j : ℕ;  hj : j ∈ range 63
  --> ⊢ ‖W j * ((ζ / ↑md_z) ^ (md_m0 + 1) * resid l j)‖ ≤ md_gain ρ * (w j * md_res (grp l) j)
  have := hf.1.1
  --> this : 0 < md_z
  have := (norm_nonneg _).trans hζ
  --> this : 0 ≤ ρ
  have := (norm_nonneg _).trans (hW j)
  --> this : 0 ≤ w j
  grw [mul_left_comm, norm_mul, norm_mul, norm_pow, norm_div, Complex.norm_of_nonneg hf.1.1.le, hζ, hW, norm_resid h hf hl (mem_range.1 hj), md_gain]

theorem line_nat {l : ℕ} (hl : l < M / 2) (a b c : ℕ) (h0 : a + b + c ≠ 0) :
    (∀ m ≤ 16, m ≤ l → ‖∑ j ∈ range 63, md_V (j + 1) a b c * coef md_z l j‖ ≤ md_env a b c m) ∧
      ∀ s < md_ns, ∀ ζ, ‖ζ‖ ≤ md_s s → ‖∑ j ∈ range 63, md_V (j + 1) a b c * coef ζ l j‖ ≤ md_kappa s a b c := by
  wlog e : b ≤ a ∧ c ≤ b generalizing a b c
  --> this : ∀ (a b c : ℕ), a + b + c ≠ 0 → b ≤ a ∧ c ≤ b → (∀ m ≤ 16, m ≤ l → ‖∑ j ∈ range 63, ↑(md_V (j + 1) a b c) * coef (↑md_z) l j‖ ≤ md_env a b c m) ∧ ∀ s < md_ns, ∀ (ζ : ℂ), ‖ζ‖ ≤ md_s s → ‖∑ j ∈ range 63, ↑(md_V (j + 1) a b c) * coef ζ l j‖ ≤ md_kappa s a b c
  --> e : ¬(b ≤ a ∧ c ≤ b)
  · have s1 (j) : Sym3 (md_V j) := sym3_sorted fun s a b c => if s ≤ j then md_VT j a b c else 0
    have s2 : Sym3 md_idx := sym3_sorted fun _ a b c => a * (a + 1) * (a + 2) / 6 + b * (b + 1) / 2 + c
    specialize this (md_hi a b c) (md_mid a b c) (md_lo a b c)
    simp only [(s1 _).sort, md_env, md_kappa, s2.sort] at this ⊢
    --> this : md_hi a b c + md_mid a b c + md_lo a b c ≠ 0 → md_mid a b c ≤ md_hi a b c ∧ md_lo a b c ≤ md_mid a b c → (∀ m ≤ 16, m ≤ l → ‖∑ x ∈ range 63, ↑(md_V (x + 1) a b c) * coef (↑md_z) l x‖ ≤ |md_envT m (md_idx a b c)|) ∧ ∀ s < md_ns, ∀ (ζ : ℂ), ‖ζ‖ ≤ md_s s → ‖∑ x ∈ range 63, ↑(md_V (x + 1) a b c) * coef ζ l x‖ ≤ |md_kappaT s (md_idx a b c)|
    --> ⊢ (∀ m ≤ 16, m ≤ l → … ≤ |md_envT m (md_idx a b c)|) ∧ ∀ s < md_ns, ∀ (ζ : ℂ), ‖ζ‖ ≤ md_s s → … ≤ |md_kappaT s (md_idx a b c)|
    apply this <;> simp only [md_mid, md_hi, md_lo] <;> omega
  --> e : b ≤ a ∧ c ≤ b
  by_cases h1 : 63 < a + b + c
  --> h1 : 63 < a + b + c
  · have (f : ℕ → ℂ) : ∑ j ∈ range 63, md_V (j + 1) a b c * f j = 0 := sum_eq_zero fun j hj => by
      --> f : ℕ → ℂ;  j : ℕ;  hj : j ∈ range 63  ⊢ ↑(md_V (j + 1) a b c) * f j = 0
      rw [mem_range] at hj; rw [md_V, if_neg (by omega)]; /-> hj : j < 63  ⊢ ↑0 * f j = 0 -/ simp
    simp [this, md_env, md_kappa]
  --> h1 : ¬63 < a + b + c
  obtain ⟨g1, g2, g3⟩ := grp_ok hf l
  --> g1 : grp l < md_ng;  g2 : min l 16 ≤ grp l;  g3 : md_J (grp l) ≤ 63
  have := ((hf.2.2.2.2.2.2.2.1 a (by omega) b (by omega) c (by omega) _ g1).resolve_left (by omega)).resolve_left h1
  --> this : md_line (grp l) a b c = 1
  cx_simp [md_line, one_ne_zero.ite_eq_left_iff, cp_refz] at this
  have key {ζ ρ} hζ := @norm_sub_ref h hf l hl ζ ρ hζ (fun j => md_V (j + 1) a b c) _ (fun _ => le_rfl) 0
  --> key : ∀ {ζ : ℂ} {ρ : ℝ}, ‖ζ‖ ≤ ρ → ‖∑ j ∈ range 63, ↑(md_V (j + 1) a b c) * coef ζ l j - 0‖ ≤ ‖∑ j ∈ range 63, ↑(md_V (j + 1) a b c) * refAt (grp l) ζ j - 0‖ + md_gain ρ * ∑ j ∈ range 63, ‖↑(md_V (j + 1) a b c)‖ * md_res (grp l) j
  simp only [sub_zero, Complex.norm_real, Real.norm_eq_abs] at key
  --> key : ∀ {ζ : ℂ} {ρ : ℝ}, ‖ζ‖ ≤ ρ → ‖…‖ ≤ ‖…‖ + md_gain ρ * ∑ x ∈ range 63, |md_V (x + 1) a b c| * md_res (grp l) x
  have z (e : md_J (grp l) < a + b + c) (ζ) : ∑ j ∈ range 63, md_V (j + 1) a b c * refAt (grp l) ζ j = 0 := sum_eq_zero fun j _ => by
    --> e : md_J (grp l) < a + b + c;  ζ : ℂ;  j : ℕ;  x✝ : j ∈ range 63
    --> ⊢ ↑(md_V (j + 1) a b c) * refAt (grp l) ζ j = 0
    by_cases e : j < md_J (grp l)
    --> e : j < md_J (grp l)
    · rw [md_V, if_neg (by omega)]; /-> ⊢ ↑0 * refAt (grp l) ζ j = 0 -/ simp
    --> e : ¬j < md_J (grp l)
    · simp [refAt, ref, e]
  refine ⟨fun m _ _ => ?_, fun s hs ζ hζ => ?_⟩
  --> m : ℕ;  x✝¹ : m ≤ 16;  x✝ : m ≤ l
  --> ⊢ ‖∑ j ∈ range 63, ↑(md_V (j + 1) a b c) * coef (↑md_z) l j‖ ≤ md_env a b c m
  · grw [← this.1 m (by omega), key (Complex.norm_of_nonneg hf.1.1.le).le]
    --> ⊢ ‖∑ j ∈ range 63, ↑(md_V (j + 1) a b c) * refAt (grp l) (↑md_z) j‖ + md_gain md_z * ∑ x ∈ range 63, |md_V (x + 1) a b c| * md_res (grp l) x ≤ if md_J (grp l) < a + b + c then ∑ j ∈ range 63, |md_V (j + 1) a b c| * md_res (grp l) j else ‖∑ x ∈ range 63, ↑(md_V (x + 1) a b c) * refAt (grp l) (↑md_z) x‖ + ∑ j ∈ range 63, |md_V (j + 1) a b c| * md_res (grp l) j
    split_ifs with e <;> simp [md_gain, hf.1.1.ne', z, e]
  --> s : ℕ;  hs : s < md_ns;  ζ : ℂ;  hζ : ‖ζ‖ ≤ md_s s
  · have := this.2 s hs
    --> this : if md_J (grp l) < a + b + c then md_gain (md_s s) * ∑ j ∈ range 63, |md_V (j + 1) a b c| * md_res (grp l) j ≤ md_kappa s a b c else md_circle (grp l) 0 a b c (md_s s) 0 0 (md_kappa s a b c - md_gain (md_s s) * ∑ j ∈ range 63, |md_V (j + 1) a b c| * md_res (grp l) j) (md_stx (a + b + c)) = 1
    grw [key hζ]
    --> ⊢ ‖∑ j ∈ range 63, ↑(md_V (j + 1) a b c) * refAt (grp l) ζ j‖ + md_gain (md_s s) * ∑ x ∈ range 63, |md_V (x + 1) a b c| * md_res (grp l) x ≤ md_kappa s a b c
    split_ifs at this with e
    --> e : md_J (grp l) < a + b + c
    --> this : md_gain (md_s s) * ∑ j ∈ range 63, |md_V (j + 1) a b c| * md_res (grp l) j ≤ md_kappa s a b c
    · simpa [z e]
    --> e : ¬md_J (grp l) < a + b + c
    --> this : md_circle (grp l) 0 a b c (md_s s) 0 0 (md_kappa s a b c - md_gain (md_s s) * ∑ j ∈ range 63, |md_V (j + 1) a b c| * md_res (grp l) j) (md_stx (a + b + c)) = 1
    · simpa [cp_real, le_sub_iff_add_le] using circle_bound this g3 hζ

theorem lines {x : Vec} (hx : x ∈ reach) (n : Freq) : (∀ l ≤ 16, l ≤ level n → ‖model.K md_z x n‖ ≤ atAbs md_env x l * weight n) ∧
    ∀ s < md_ns, ∀ ζ, ‖ζ‖ ≤ md_s s → ‖model.K ζ x n‖ ≤ atAbs (md_kappa s) x * weight n := by
  have hx := (mem_reach.1 hx).1
  --> hx : x ≠ 0
  simp only [model_K hf _ hx, norm_mul, norm_signConj, signConj_real, Complex.norm_of_nonneg (weight_pos n).le, mul_le_mul_iff_left₀ (weight_pos n), atAbs]
  --> ⊢ (∀ l ≤ 16, l ≤ level n → ‖∑ x_1 ∈ range 63, ↑(md_V (x_1 + 1) (x 0).natAbs (x 1).natAbs (x 2).natAbs) * coef (↑md_z) (level n) x_1‖ ≤ md_env (x 0).natAbs (x 1).natAbs (x 2).natAbs l) ∧ ∀ s < md_ns, ∀ (ζ : ℂ), ‖ζ‖ ≤ md_s s → ‖∑ x_1 ∈ range 63, ↑(md_V (x_1 + 1) (x 0).natAbs (x 1).natAbs (x 2).natAbs) * coef ((signConj n) ζ) (level n) x_1‖ ≤ md_kappa s (x 0).natAbs (x 1).natAbs (x 2).natAbs
  refine (line_nat h hf (level_lt n) _ _ _ fun e => hx ?_).imp_right fun e s hs ζ hζ => e s hs _ (by rwa [norm_signConj])
  --> e : (x 0).natAbs + (x 1).natAbs + (x 2).natAbs = 0  ⊢ x = 0
  ext i; /-> i : Fin 3  ⊢ x i = 0 i -/ fin_cases i <;> simp <;> omega

theorem inBall (s : ℕ) (hs : s < 4) : model.InBall md_E md_beta (md_rho s) (md_R s) := by
  intro ζ hζ n ε hε
  --> ζ : ℂ;  hζ : ‖ζ‖ ≤ md_rho s;  n : Freq;  ε : ℝ;  hε : |ε| ≤ 6
  --> ⊢ model.den ζ n ε ≠ 0 ∧ ‖model.G ζ n ε - ballCentre md_E n‖ ≤ md_R s * ballRadius md_E md_beta n
  obtain ⟨φ, hφ, rfl⟩ := exists_angle hε
  --> φ : ℝ;  hφ : φ ∈ Set.Icc 0 Real.pi;  hε : |6 * Real.cos φ| ≤ 6
  --> ⊢ model.den ζ n (6 * Real.cos φ) ≠ 0 ∧ ‖model.G ζ n (6 * Real.cos φ) - ballCentre md_E n‖ ≤ md_R s * ballRadius md_E md_beta n
  obtain ⟨g1, -, g3⟩ := grp_ok hf (level n)
  --> g1 : grp (level n) < md_ng;  g3 : md_J (grp (level n)) ≤ 63
  obtain ⟨b1, b2⟩ := hf.2.2.2.2.2.2.2.2.1 _ g1 s hs
  --> b1 : 0 < md_ste (grp (level n)) s
  --> b2 : ∀ u < 2520 / md_ste (grp (level n)) s + 2, md_circle (grp (level n)) 1 (u * md_ste (grp (level n)) s) 0 0 (md_rho s) (md_cen (grp (level n)) s 0) (md_cen (grp (level n)) s 1) (md_room (grp (level n)) s) (md_stz (grp (level n)) s) = 1
  rw [← norm_signConj n] at hζ
  --> hζ : ‖(signConj n) ζ‖ ≤ md_rho s
  have := norm_sub_ref h hf (level_lt n) hζ (norm_band φ) (cx (md_cen (grp (level n)) s))
  --> this : ‖∑ j ∈ range 63, ↑(band φ j) * coef ((signConj n) ζ) (level n) j - cx (md_cen (grp (level n)) s)‖ ≤ ‖∑ j ∈ range 63, ↑(band φ j) * refAt (grp (level n)) ((signConj n) ζ) j - cx (md_cen (grp (level n)) s)‖ + md_gain (md_rho s) * ∑ j ∈ range 63, (1 + |md_mu (j + 1)|) * md_res (grp (level n)) j
  have b := band_bound b1 b2 g3 hζ hφ
  --> b : ‖∑ j ∈ range 63, ↑(band φ j) * refAt (grp (level n)) ((signConj n) ζ) j - cp (md_cen (grp (level n)) s 0) (md_cen (grp (level n)) s 1)‖ ≤ md_room (grp (level n)) s + (↑(md_ste (grp (level n)) s) * (Real.pi / 2520)) ^ 2 / 8 * ∑ j ∈ range 63, ↑((j + 1) ^ 2) * ∑ m ∈ range md_D, md_rho s ^ (m + 1) * ‖ref (grp (level n)) m j‖
  obtain ⟨d1, d2⟩ := disc h hf (level_lt n) hs (this.trans (by cx_simp [md_room, ref] at b ⊢; linarith only [b])) rfl
  --> d1 : 1 + tau (atom ↑(level n)) * (1 / ↑(md_unit (level n)) * ∑ j ∈ range 63, ↑(band φ j) * coef ((signConj n) ζ) (level n) j) ≠ 0
  --> d2 : ‖gh (atom ↑(level n)) + ↑md_E ^ 2 / ↑(1 + (md_E * ‖atom ↑(level n)‖) ^ 2) * atom ↑(level n) + (1 / ↑(md_unit (level n)) * ∑ j ∈ range 63, ↑(band φ j) * coef ((signConj n) ζ) (level n) j) / (1 + tau (atom ↑(level n)) * (1 / ↑(md_unit (level n)) * ∑ j ∈ range 63, ↑(band φ j) * coef ((signConj n) ζ) (level n) j))‖ ≤ md_R s * (md_beta / (1 + (md_E * ‖atom ↑(level n)‖) ^ 2))
  obtain ⟨e1, e2⟩ := G_hat h hf.1.2.2.2.2.1 ζ n φ rfl rfl
  --> e1 : model.den ζ n (6 * Real.cos φ) = (signConj n) (1 + tau (atom ↑(level n)) * (1 / ↑(md_unit (level n)) * ∑ j ∈ range 63, ↑(band φ j) * coef ((signConj n) ζ) (level n) j))
  --> e2 : model.G ζ n (6 * Real.cos φ) = (signConj n) (atom ↑(level n) + (gh (atom ↑(level n)) + (1 / ↑(md_unit (level n)) * ∑ j ∈ range 63, ↑(band φ j) * coef ((signConj n) ζ) (level n) j) / (1 + tau (atom ↑(level n)) * (1 / ↑(md_unit (level n)) * ∑ j ∈ range 63, ↑(band φ j) * coef ((signConj n) ζ) (level n) j))) / ↑(chord n) ^ 2)
  rw [e1, e2, map_ne_zero, signConj_level (f := ballCentre md_E) (by simp [ballCentre, prop_rev, map_ofNat]), ← map_sub, norm_signConj]
  refine ⟨d1, ?_⟩
  --> ⊢ ‖atom ↑(level n) + (gh (atom ↑(level n)) + (1 / ↑(md_unit (level n)) * ∑ j ∈ range 63, ↑(band φ j) * coef ((signConj n) ζ) (level n) j) / (1 + tau (atom ↑(level n)) * (1 / ↑(md_unit (level n)) * ∑ j ∈ range 63, ↑(band φ j) * coef ((signConj n) ζ) (level n) j))) / ↑(chord n) ^ 2 - ballCentre md_E ↑(level n)‖ ≤ md_R s * ballRadius md_E md_beta n
  grw [(ball_hat _ 0 _ rfl).1, chord_level, add_sub_sub_cancel, ← add_div, add_right_comm, norm_div, d2, ballRadius_level]
  --> ⊢ md_R s * (md_beta / (1 + (md_E * ‖atom ↑(level n)‖) ^ 2)) / ‖↑(chord n) ^ 2‖ ≤ md_R s * (md_beta / (1 + (md_E * ‖atom ↑(level n)‖) ^ 2) / chord n ^ 2)
  simp [mul_div_assoc]

theorem close : model.Close md_E md_beta md_z md_delta := by
  obtain ⟨hz, -, hβ, hE, hm, -⟩ := hf.1
  --> hz : 0 < md_z;  hβ : 1 ≤ md_beta;  hE : |md_E| ≤ 10;  hm : md_m0 < md_D
  have e0 (a) : 0 ≤ err a := by unfold err; /-> ⊢ 0 ≤ ‖cδ a‖ + ‖ck a‖ * (8 / 5 * ‖cr a‖ ^ 63) -/ positivity
  refine ⟨fun n => (if level n < 20000 then 6 / md_beta * (md_err (level n) * (1 + (md_E / u_chord (level n)) ^ 2)) else 7e-31) / 2, ?_, ?_⟩
  --> ⊢ ∑ n, (fun n => (if level n < 20000 then 6 / md_beta * (md_err (level n) * (1 + (md_E / u_chord (level n)) ^ 2)) else 7e-31) / 2) n ≤ md_delta
  · grw [sum_freq_level, sum_congr rfl fun l hl => by rw [level_rev, level_natCast (mem_range.1 hl), add_halves], sum_levels,
      ← mul_sum, ← hf.2.2.2.2.2.2.2.2.2.2.2.1]
    --> ⊢ 6 / md_beta * ∑ i ∈ range 20000, md_err i * (1 + (md_E / u_chord i) ^ 2) + ∑ l ∈ Ico 20000 (M / 2), 7e-31 ≤ 6 / md_beta * ∑ l ∈ range 20000, md_err l * (1 + (md_E / u_chord l) ^ 2) + 3e-14
    norm_num [M_def]
  --> ⊢ ∀ (n : Freq) (ε : ℝ), |ε| ≤ 6 → ‖model.G (↑md_z) n ε - trueG n ε‖ ≤ (fun n => (if level n < 20000 then 6 / md_beta * (md_err (level n) * (1 + (md_E / u_chord (level n)) ^ 2)) else 7e-31) / 2) n * ballRadius md_E md_beta n
  intro n ε hε
  --> n : Freq;  ε : ℝ;  hε : |ε| ≤ 6
  obtain ⟨φ, -, rfl⟩ := exists_angle hε
  --> φ : ℝ;  hε : |6 * Real.cos φ| ≤ 6
  --> ⊢ ‖model.G (↑md_z) n (6 * Real.cos φ) - trueG n (6 * Real.cos φ)‖ ≤ …
  have c0 := chord_pos n
  --> c0 : 0 < chord n
  grw [(G_hat h hm _ n φ rfl (Khat_eq hz ..)).2, trueG, ← xi, signConj_level (prop_rev _), ← map_sub, norm_signConj, prop_hat, chord_level,
    add_sub_add_left_eq_sub, ← sub_div, norm_div, ((good h hf (level_lt n)).main hf.2.1 φ).1, ballRadius_level]
  --> ⊢ 3 * err (atom ↑(level n)) / ‖↑(chord n) ^ 2‖ ≤ … * (md_beta / (1 + (md_E * ‖atom ↑(level n)‖) ^ 2) / chord n ^ 2)
  have := e0 (atom (level n))
  --> this : 0 ≤ err (atom ↑(level n))
  trans 6 / md_beta * (err (atom (level n)) * (1 + (md_E * ‖atom (level n)‖) ^ 2)) / 2 * ballRadius md_E md_beta n
  --> ⊢ … ≤ 6 / md_beta * (err (atom ↑(level n)) * …) / 2 * ballRadius md_E md_beta n
  · simp [ballRadius_level]; field_simp; /-> ⊢ 3 * err (atom ↑(level n)) * 2 ≤ err (atom ↑(level n)) * 6 -/ linarith
  --> ⊢ 6 / md_beta * (err (atom ↑(level n)) * …) / 2 * ballRadius md_E md_beta n ≤ (fun n => (if level n < 20000 then 6 / md_beta * (md_err (level n) * (1 + (md_E / u_chord (level n)) ^ 2)) else 7e-31) / 2) n * (md_beta / (1 + (md_E * ‖atom ↑(level n)‖) ^ 2) / chord n ^ 2)
  rw [ballRadius_level]; beta_reduce; gcongr 2; split_ifs with e
  --> e : level n < 20000
  --> ⊢ 6 / md_beta * (err (atom ↑(level n)) * (1 + (md_E * ‖atom ↑(level n)‖) ^ 2)) ≤ 6 / md_beta * (md_err (level n) * (1 + (md_E / u_chord (level n)) ^ 2))
  · grw [err_eq, u_chord_eq, mul_pow, norm_atom_le, ← mul_pow, mul_one_div]
  --> e : ¬level n < 20000
  --> ⊢ 6 / md_beta * (err (atom ↑(level n)) * (1 + (md_E * ‖atom ↑(level n)‖) ^ 2)) ≤ 7e-31
  · have ha := (far hf (level_lt n) (not_lt.1 e)).2.1
    --> ha : ‖atom ↑(level n)‖ ≤ 8e-6
    grw [err_small h hf ha, mul_pow, ← sq_abs, hE, ha, ← hβ]; /-> ⊢ 6 / 1 * (11e-32 * (1 + 10 ^ 2 * 8e-6 ^ 2)) ≤ 7e-31 -/ norm_num

end
end Hub.Model
end

section -- Hub.Model.Main
/-! The constant `md_base`, and the main theorem. -/

namespace Hub.Model
noncomputable section
open Finset Numerics
open scoped ComplexConjugate BigOperators

theorem log_lin {z : ℂ} {r : ℝ} (h : ‖z‖ ≤ r) (hr : r ≤ 0.01) : |Real.log ‖1 + z‖ - z.re| ≤ 0.51 * r ^ 2 := by
  grw [← Complex.log_re, ← Complex.sub_re, Complex.abs_re_le_norm, Complex.norm_log_one_add_sub_self_le (by linarith),
    show (1 - ‖z‖)⁻¹ ≤ (1 - 0.01)⁻¹ by gcongr; linarith, h]
  --> ⊢ r ^ 2 * (1 - 1e-2)⁻¹ / 2 ≤ 0.51 * r ^ 2
  norm_num; /-> ⊢ r ^ 2 * (100 / 99) / 2 ≤ 51 / 100 * r ^ 2 -/ linarith [sq_nonneg r]

theorem prod_wave (x y : ℂ) : ∏ n, (x - conj (wave n 1) * y) = x ^ M + y ^ M := by
  have := congrArg (Polynomial.eval x) (X_pow_sub_C_eq_prod (Complex.isPrimitiveRoot_exp M M_pos.ne') M_pos (mul_pow (conj (wave 0 1)) y M))
  --> this : Polynomial.eval x (Polynomial.X ^ M - Polynomial.C ((starRingEnd ℂ) (wave 0 1) ^ M * y ^ M)) = Polynomial.eval x (∏ i ∈ range M, (Polynomial.X - Polynomial.C (Complex.exp (2 * ↑Real.pi * Complex.I / ↑M) ^ i * ((starRingEnd ℂ) (wave 0 1) * y))))
  rw [← map_pow, ← wave_eq_pow, wave_M] at this
  --> this : Polynomial.eval x (Polynomial.X ^ M - Polynomial.C ((starRingEnd ℂ) (-1) * y ^ M)) = …
  simp [Polynomial.eval_prod] at this
  --> this : x ^ M + y ^ M = ∏ x_1 ∈ range M, (x - … ^ x_1 * ((starRingEnd ℂ) (wave 0 1) * y))
  rw [this, prod_range, ← timeEquiv.prod_comp]
  --> ⊢ ∏ i, (x - (starRingEnd ℂ) (wave (timeEquiv i) 1) * y) = ∏ i, (x - Complex.exp (2 * ↑Real.pi * Complex.I / ↑M) ^ ↑i * ((starRingEnd ℂ) (wave 0 1) * y))
  congr! 2 with t
  --> t : Time;  a✝ : t ∈ univ
  --> ⊢ (starRingEnd ℂ) (wave (timeEquiv t) 1) * y = … ^ ↑t * ((starRingEnd ℂ) (wave 0 1) * y)
  have e := wave_intCast (t : ℕ) 1
  --> e : wave (↑↑↑t) 1 = Complex.exp (↑(-(Real.pi * (2 * ↑↑↑t + 1) * ↑1 / ↑M)) * Complex.I)
  have e0 := wave_intCast 0 1
  --> e0 : wave (↑0) 1 = Complex.exp (↑(-(Real.pi * (2 * ↑0 + 1) * ↑1 / ↑M)) * Complex.I)
  push_cast at e e0
  --> e : wave (↑↑t) 1 = Complex.exp (-(↑Real.pi * (2 * ↑↑t + 1) * 1 / ↑M) * Complex.I)
  --> e0 : wave 0 1 = Complex.exp (-(↑Real.pi * (2 * 0 + 1) * 1 / ↑M) * Complex.I)
  simp only [timeEquiv, Equiv.coe_fn_mk, conj_wave]
  --> ⊢ (wave (↑↑t) 1)⁻¹ * y = Complex.exp (2 * ↑Real.pi * Complex.I / ↑M) ^ ↑t * ((wave 0 1)⁻¹ * y)
  rw [e, e0, ← mul_assoc, ← Complex.exp_neg, ← Complex.exp_neg, ← Complex.exp_nat_mul, ← Complex.exp_add]; /-> ⊢ Complex.exp (-(-(↑Real.pi * (2 * ↑↑t + 1) * 1 / ↑M) * Complex.I)) * y = Complex.exp (↑↑t * (2 * ↑Real.pi * Complex.I / ↑M) + -(-(↑Real.pi * (2 * 0 + 1) * 1 / ↑M) * Complex.I)) * y -/ ring_nf

theorem prod_atom (x : ℝ) : (∏ n, (1 + atom n * x)) * 2 = ((1 + x / (2 * M)) ^ M + (1 + -x / (2 * M)) ^ M : ℝ) := by
  have m0 : (M : ℂ) ≠ 0 := NeZero.ne _
  rw [show 2 = ∏ n, (1 - conj (wave n 1) * 1) by rw [prod_wave]; norm_num]; push_cast
  --> ⊢ (∏ n, (1 + atom n * ↑x)) * ∏ n, (1 - (starRingEnd ℂ) (wave n 1) * 1) = (1 + ↑x / (2 * ↑M)) ^ M + (1 + -↑x / (2 * ↑M)) ^ M
  rw [← prod_wave, ← prod_mul_distrib]
  --> ⊢ ∏ x_1, (1 + atom x_1 * ↑x) * (1 - (starRingEnd ℂ) (wave x_1 1) * 1) = ∏ n, (1 + ↑x / (2 * ↑M) - (starRingEnd ℂ) (wave n 1) * (1 + -↑x / (2 * ↑M)))
  congr! 1 with n
  --> n : Freq;  a✝ : n ∈ univ
  --> ⊢ (1 + atom n * ↑x) * (1 - (starRingEnd ℂ) (wave n 1) * 1) = 1 + ↑x / (2 * ↑M) - …
  have := prop_mul (e := 0) (by simp [M_pos]) n
  --> this : 2 * ↑M * prop 0 n * (1 - ↑(decay 0) * (starRingEnd ℂ) (wave n 1)) = 1 + ↑(decay 0) * (starRingEnd ℂ) (wave n 1)
  simp [prop, decay, M_pos.ne'] at this
  --> this : 2 * ↑M * atom n * (1 - (starRingEnd ℂ) (wave n 1)) = 1 + (starRingEnd ℂ) (wave n 1)
  field_simp; /-> ⊢ (1 + atom n * ↑x) * (1 - (starRingEnd ℂ) (wave n 1)) * 2 * ↑M = 2 * ↑M + ↑x - (starRingEnd ℂ) (wave n 1) * (2 * ↑M + -↑x) -/ linear_combination x * this

theorem log_fermi {x : ℝ} (h : |x| ≤ 7) :
    |Real.log (1 + Real.exp (-x)) - (Real.log 2 - x / 2 + 2 * ∑ l ∈ range (M / 2), Real.log ‖1 + atom l * x‖)| ≤ 1e-15 := by
  have key {x : ℝ} (h : |x| ≤ 7) : (1 + x / (2 * M)) ^ M ∈ Set.Icc (x / 2 - 1e-15).exp (x / 2 + 1e-15).exp := by
    have := @log_lin (x / (2 * M) : ℝ) 1e-16 (by grw [Complex.norm_real, norm_div, Real.norm_eq_abs, h, M_real]; norm_num) (by norm_num)
    --> this : |Real.log ‖1 + ↑(x / (2 * ↑M))‖ - (↑(x / (2 * ↑M))).re| ≤ 0.51 * 1e-16 ^ 2
    rw [← Complex.ofReal_one, ← Complex.ofReal_add, Complex.norm_real, Real.norm_eq_abs, Real.log_abs, Complex.ofReal_re, abs_le, M_real] at this
    --> this : -(0.51 * 1e-16 ^ 2) ≤ Real.log (1 + x / (2 * 2 ^ 56)) - x / (2 * 2 ^ 56) ∧ Real.log (1 + x / (2 * 2 ^ 56)) - x / (2 * 2 ^ 56) ≤ 0.51 * 1e-16 ^ 2
    rw [← Real.rpow_natCast, M_real, Real.rpow_def_of_pos (by linarith [abs_le.1 h])]
    --> ⊢ Real.exp (Real.log (1 + x / (2 * 2 ^ 56)) * 2 ^ 56) ∈ …
    constructor <;> gcongr <;> linarith
  obtain ⟨a1, a2⟩ := key h
  --> a1 : Real.exp (x / 2 - 1e-15) ≤ (1 + x / (2 * ↑M)) ^ M
  --> a2 : (1 + x / (2 * ↑M)) ^ M ≤ Real.exp (x / 2 + 1e-15)
  obtain ⟨b1, b2⟩ := @key (-x) (by simpa)
  --> b1 : Real.exp (-x / 2 - 1e-15) ≤ (1 + -x / (2 * ↑M)) ^ M
  --> b2 : (1 + -x / (2 * ↑M)) ^ M ≤ Real.exp (-x / 2 + 1e-15)
  have c1 := add_le_add a1 b1
  --> c1 : Real.exp (x / 2 - 1e-15) + Real.exp (-x / 2 - 1e-15) ≤ (1 + x / (2 * ↑M)) ^ M + (1 + -x / (2 * ↑M)) ^ M
  have c0 := lt_of_lt_of_le (a := 0) (by positivity) c1
  --> c0 : 0 < (1 + x / (2 * ↑M)) ^ M + (1 + -x / (2 * ↑M)) ^ M
  have c2 := Real.log_le_log c0 (add_le_add a2 b2)
  --> c2 : Real.log ((1 + x / (2 * ↑M)) ^ M + (1 + -x / (2 * ↑M)) ^ M) ≤ Real.log (Real.exp (x / 2 + 1e-15) + Real.exp (-x / 2 + 1e-15))
  replace c1 := Real.log_le_log (by positivity) c1
  --> c1 : Real.log (Real.exp (x / 2 - 1e-15) + Real.exp (-x / 2 - 1e-15)) ≤ Real.log ((1 + x / (2 * ↑M)) ^ M + (1 + -x / (2 * ↑M)) ^ M)
  have e (d : ℝ) : Real.log ((x / 2 + d).exp + (-x / 2 + d).exp) = Real.log (1 + (-x).exp) + (x / 2 + d) := by
    rw [← Real.exp_eq_exp, Real.exp_add (.log _), Real.exp_log (by positivity), Real.exp_log (by positivity), add_mul, ← Real.exp_add]; /-> ⊢ Real.exp (x / 2 + d) + Real.exp (-x / 2 + d) = 1 * Real.exp (x / 2 + d) + Real.exp (-x + (x / 2 + d)) -/ ring_nf
  have p := congrArg norm (prod_atom x)
  --> p : ‖(∏ n, (1 + atom n * ↑x)) * 2‖ = ‖↑((1 + x / (2 * ↑M)) ^ M + (1 + -x / (2 * ↑M)) ^ M)‖
  rw [Complex.norm_of_nonneg c0.le, norm_mul, Complex.norm_two, norm_prod] at p
  --> p : (∏ b, ‖1 + atom b * ↑x‖) * 2 = (1 + x / (2 * ↑M)) ^ M + (1 + -x / (2 * ↑M)) ^ M
  have n0 (n) (_ : n ∈ univ) := norm_ne_zero_iff.2 (one_add_atom_mul_ne n x)
  --> n0 : ∀ n ∈ univ, ‖1 + atom n * ↑x‖ ≠ 0
  have r (n) : ‖1 + atom (-1 - n) * x‖ = ‖1 + atom n * x‖ := by rw [← Complex.norm_conj]; /-> ⊢ ‖(starRingEnd ℂ) (1 + atom (-1 - n) * ↑x)‖ = ‖1 + atom n * ↑x‖ -/ simp [atom_rev, conj_atom]
  simp only [sub_eq_add_neg] at c1
  --> c1 : Real.log (Real.exp (x / 2 + -1e-15) + Real.exp (-x / 2 + -1e-15)) ≤ …
  rw [e, ← p, Real.log_mul (prod_ne_zero_iff.2 n0) two_ne_zero, Real.log_prod n0, sum_freq_level] at c1 c2
  --> c2 : ∑ l ∈ range (M / 2), (Real.log ‖1 + atom ↑l * ↑x‖ + Real.log ‖1 + atom (-1 - ↑l) * ↑x‖) + Real.log 2 ≤ Real.log (1 + Real.exp (-x)) + (x / 2 + 1e-15)
  --> c1 : Real.log (1 + Real.exp (-x)) + (x / 2 + -1e-15) ≤ ∑ l ∈ range (M / 2), (Real.log ‖1 + atom ↑l * ↑x‖ + Real.log ‖1 + atom (-1 - ↑l) * ↑x‖) + Real.log 2
  simp only [r, sum_add_distrib] at c1 c2
  --> c1 : … ≤ ∑ x_1 ∈ range (M / 2), Real.log ‖1 + atom ↑x_1 * ↑x‖ + ∑ x_1 ∈ range (M / 2), Real.log ‖1 + atom ↑x_1 * ↑x‖ + Real.log 2
  --> c2 : ∑ x_1 ∈ range (M / 2), Real.log ‖1 + atom ↑x_1 * ↑x‖ + ∑ x_1 ∈ range (M / 2), Real.log ‖1 + atom ↑x_1 * ↑x‖ + Real.log 2 ≤ …
  rw [abs_le]; /-> ⊢ -1e-15 ≤ … ∧ Real.log (1 + Real.exp (-x)) - (Real.log 2 - x / 2 + 2 * ∑ l ∈ range (M / 2), Real.log ‖1 + atom ↑l * ↑x‖) ≤ 1e-15 -/ constructor <;> linarith only [c1, c2]

theorem abs_xi (φ : ℝ) : |xi φ| ≤ 7 := by grw [xi, abs_add_le, abs_mul, Real.abs_cos_le_one]; /-> ⊢ |6| * 1 + |9 / 10| ≤ 7 -/ norm_num

theorem log_atom {n : Freq} (hn : 125000 ≤ chord n) {x r : ℝ} (h : |x| ≤ r) (hr : r ≤ 7) :
    |2 * Real.log ‖1 + atom n * x‖ - ‖atom n‖ ^ 2 * x ^ 2| ≤ 0.51 * ((1 / chord n) ^ 2 * r ^ 2) ^ 2 := by
  have r0 := (abs_nonneg _).trans h
  --> r0 : 0 ≤ r
  have := @log_lin (‖atom n‖ ^ 2 * x ^ 2 : ℝ) ((1 / chord n) ^ 2 * r ^ 2) (by grw [← norm_atom_le, ← h]; simp) (by grw [← hn, hr]; /-> ⊢ (1 / 125000) ^ 2 * 7 ^ 2 ≤ 1e-2 -/ norm_num)
  --> this : |Real.log ‖1 + ↑(‖atom n‖ ^ 2 * x ^ 2)‖ - (↑(‖atom n‖ ^ 2 * x ^ 2)).re| ≤ 0.51 * ((1 / chord n) ^ 2 * r ^ 2) ^ 2
  have e : 1 + ‖atom n‖ ^ 2 * x ^ 2 = ‖1 + atom n * x‖ ^ 2 := by simp [Complex.sq_norm, Complex.normSq_apply, atom_re]; /-> ⊢ (atom n).im * (atom n).im * x ^ 2 = (atom n).im * x * ((atom n).im * x) -/ ring
  rw [← Complex.ofReal_one, ← Complex.ofReal_add, e, Complex.ofReal_re] at this
  --> this : |Real.log ‖↑(‖1 + atom n * ↑x‖ ^ 2)‖ - ‖atom n‖ ^ 2 * x ^ 2| ≤ 0.51 * ((1 / chord n) ^ 2 * r ^ 2) ^ 2
  simpa using this

section
variable {L : ℕ} [NeZero L]

theorem mean_close {f g : Site L → ℝ} {e : ℝ} (h : ∀ k, |f k - g k| ≤ e) : |𝔼 k, f k - 𝔼 k, g k| ≤ e := by
  grw [← expect_sub_distrib, abs_expect_le]; /-> ⊢ 𝔼 i, |f i - g i| ≤ e -/ exact expect_le univ_nonempty fun k _ => h k

variable (hL : 63 < L) {φ : Site L → ℝ} (hφ : ∀ k, energy L k = 6 * (φ k).cos)
include hL hφ

theorem mean_poly (p : Polynomial ℂ) (hp : p.natDegree ≤ 63) (f : ℝ → ℝ) {m : ℝ} (hf : ∀ φ : ℝ, p.eval (6 * Complex.cos φ) = f φ)
    (hm : realSpace p 0 = m) : 𝔼 k, f (φ k) = m := by
  have := sum_energy L (hp.trans_lt hL)
  --> this : ∑ k, Polynomial.eval (↑(energy L k)) p = ↑L ^ 3 * realSpace p 0
  simp [hφ, hf, hm] at this; norm_cast at this
  --> this : ∑ i, f (φ i) = ↑(L ^ 3) * m
  simp [expect_eq_sum_div_card, this, NeZero.ne L]

theorem mean_cos (c : ℕ → ℝ) : 𝔼 k, ∑ j ∈ range 63, ((j + 1) * φ k).cos * c j = ∑ j ∈ range 63, md_mu (j + 1) * c j := by
  simp only [expect_sum_comm, ← expect_mul]
  --> ⊢ ∑ x ∈ range 63, (𝔼 i, Real.cos ((↑x + 1) * φ i)) * c x = ∑ j ∈ range 63, md_mu (j + 1) * c j
  refine sum_congr rfl fun j hj => ?_
  --> j : ℕ;  hj : j ∈ range 63  ⊢ (𝔼 i, Real.cos ((↑j + 1) * φ i)) * c j = md_mu (j + 1) * c j
  rw [mean_poly hL hφ _ ((natDegree_cheb (j + 1)).trans (mem_range.1 hj)) (fun φ => ((j + 1) * φ).cos) (by simp [eval_cheb]) (mu_eq _)]

open Polynomial in
theorem mean_xi : 𝔼 k, xi (φ k) = 0.9 ∧ 𝔼 k, xi (φ k) ^ 2 = 6.81 := by
  have (a b c : ℝ) (f : ℝ → ℝ) (e : ∀ φ, f φ = 6 * φ.cos * (6 * φ.cos * a + b) + c) : 𝔼 k, f (φ k) = 6 * a + c := by
    refine mean_poly hL hφ (X * (X * C (a : ℂ) + C (b : ℂ)) + C (c : ℂ)) (by compute_degree!) f (by simp [e, -X_mul_C]) ?_
    --> ⊢ realSpace (X * (X * C ↑a + C ↑b) + C ↑c) 0 = ↑(6 * a + c)
    simp [realSpace_add, realSpace_X_mul, realSpace_C, -X_mul_C, Fin.sum_univ_three, funext_iff, Fin.forall_fin_succ]; /-> ⊢ ↑a + ↑a + (↑a + ↑a + (↑a + ↑a)) = 6 * ↑a -/ ring
  rw [this 0 1 0.9 xi, this 1 1.8 0.81 (xi · ^ 2)] <;> norm_num [xi]; intro; /-> φ✝ : ℝ  ⊢ (6 * Real.cos φ✝ + 9 / 10) ^ 2 = 6 * Real.cos φ✝ * (6 * Real.cos φ✝ + 9 / 5) + 81 / 100 -/ ring

variable (h : NumLocal.Facts) (hf : NumModel.Facts)
include h hf

theorem mean_level {l : ℕ} (hl : l < M / 2) : |𝔼 k, (Real.log ‖1 + atom l * xi (φ k)‖ - Real.log ‖1 + tau (atom l) * Khat (atom l) (φ k)‖) -
    6.81 * Real.log ‖1 + atom l‖ - if l < 20000 then md_term l else 0| ≤
      if l < 20000 then 2 * (‖tau (atom l)‖ * err (atom l)) + ‖cr (atom l)‖ ^ 64 else 4e-9 * ((l : ℝ) ^ 2)⁻¹ := by
  have g := good h hf hl
  --> g : Good (atom ↑l)
  split_ifs with e
  --> e : l < 20000  ⊢ |… - md_term l| ≤ …
  · have := fun k => (g.main hf.2.1 (φ k)).2
    --> this : ∀ (k : Site L), |Real.log ‖1 + atom ↑l * ↑(xi (φ k))‖ - Real.log ‖1 + tau (atom ↑l) * Khat (atom ↑l) (φ k)‖ - Real.log (‖cw (atom ↑l)‖ / 2) + 2 * (∑ j ∈ range 63, ↑(Real.cos ((↑j + 1) * φ k)) * (cr (atom ↑l) ^ (j + 1) / (↑j + 1))).re| ≤ 2 * (‖tau (atom ↑l)‖ * err (atom ↑l)) + ‖cr (atom ↑l)‖ ^ 64
    simp only [sub_add] at this
    --> this : ∀ (k : Site L), |… - (Real.log (‖cw (atom ↑l)‖ / 2) - …)| ≤ …
    refine le_trans (le_of_eq ?_) (mean_close this)
    --> ⊢ … = |𝔼 k, (Real.log ‖1 + atom ↑l * ↑(xi (φ k))‖ - Real.log ‖1 + tau (atom ↑l) * Khat (atom ↑l) (φ k)‖) - 𝔼 k, (Real.log (‖cw (atom ↑l)‖ / 2) - 2 * (∑ j ∈ range 63, ↑(Real.cos ((↑j + 1) * φ k)) * (cr (atom ↑l) ^ (j + 1) / (↑j + 1))).re)|
    have m := congrArg Complex.re (cp_mean (md_atT l 0 0) (md_atT l 0 1) (md_atT l 0 0) (md_atT l 0 1) 63 1 1)
    --> m : (cp (md_mean 63 1 1 (md_atT l 0 0) (md_atT l 0 1) (md_atT l 0 0) (md_atT l 0 1) 0) (md_mean 63 1 1 (md_atT l 0 0) (md_atT l 0 1) (md_atT l 0 0) (md_atT l 0 1) 1)).re = (∑ i ∈ range 63, ↑(md_mu (i + 1)) / ↑(i + 1) ^ 1 * (cp (md_atT l 0 0) (md_atT l 0 1) * cp (md_atT l 0 0) (md_atT l 0 1) ^ i)).re
    simp only [cp_re, cp_atT, pow_one, ← pow_succ', div_mul_eq_mul_div, mul_div_assoc, Nat.cast_add_one] at m
    --> m : md_mean 63 1 1 (md_atT l 0 0) (md_atT l 0 1) (md_atT l 0 0) (md_atT l 0 1) 0 = (∑ x ∈ range 63, ↑(md_mu (x + 1)) * (cr (atom ↑l) ^ (x + 1) / (↑x + 1))).re
    cx_simp [md_term, m, cp_atT, cp_aT, Complex.re_sum, Complex.re_ofReal_mul, expect_sub_distrib, ← mul_expect, mean_cos hL hφ, Fintype.expect_const]
    congr 1; ring
  --> e : ¬l < 20000  ⊢ |… - 0| ≤ 4e-9 * (↑l ^ 2)⁻¹
  obtain ⟨hc, ha, -⟩ := far hf hl (not_lt.1 e)
  --> hc : 125000 ≤ chord ↑l;  ha : ‖atom ↑l‖ ≤ 8e-6
  have hK (φ) : ‖tau (atom l) * Khat (atom l) φ‖ ≤ 20 * (1 / chord l) ^ 2 := by
    grw [norm_mul, g.norm_Khat hf.2.1, (near_all h hf.2.1).2.2.1.le (by linarith), tau_atom, norm_div, norm_T₀_le h]
    --> ⊢ md_Tmax / ‖↑(chord ↑l) ^ 2‖ * (5 * (‖6‖ + 5e-4)) ≤ 20 * (1 / chord ↑l) ^ 2
    norm_num [md_Tmax]; field_simp; /-> ⊢ 29 * 12001 ≤ 50 * 400 * 20 -/ norm_num
  have b := @mean_close L _ (fun k => Real.log ‖1 + atom l * xi (φ k)‖ - Real.log ‖1 + tau (atom l) * Khat (atom l) (φ k)‖)
    (fun k => ‖atom l‖ ^ 2 / 2 * xi (φ k) ^ 2 - (tau (atom l) * Khat (atom l) (φ k)).re) (900 * (1 / chord l) ^ 4) fun k => by
      --> k : Site L
      --> ⊢ |… - … - (‖atom ↑l‖ ^ 2 / 2 * xi (φ k) ^ 2 - (tau (atom ↑l) * Khat (atom ↑l) (φ k)).re)| ≤ 900 * (1 / chord ↑l) ^ 4
      have b1 := log_lin (hK (φ k)) (by grw [← hc]; /-> ⊢ 20 * (1 / 125000) ^ 2 ≤ 1e-2 -/ norm_num)
      --> b1 : |Real.log ‖1 + tau (atom ↑l) * Khat (atom ↑l) (φ k)‖ - (tau (atom ↑l) * Khat (atom ↑l) (φ k)).re| ≤ 0.51 * (20 * (1 / chord ↑l) ^ 2) ^ 2
      have b2 := log_atom hc (abs_xi (φ k)) le_rfl
      --> b2 : |2 * Real.log ‖1 + atom ↑l * ↑(xi (φ k))‖ - ‖atom ↑l‖ ^ 2 * xi (φ k) ^ 2| ≤ 0.51 * ((1 / chord ↑l) ^ 2 * 7 ^ 2) ^ 2
      rw [abs_le] at b1 b2 ⊢; constructor <;> linarith
  --> b : |𝔼 k, (Real.log ‖1 + atom ↑l * ↑(xi (φ k))‖ - Real.log ‖1 + tau (atom ↑l) * Khat (atom ↑l) (φ k)‖) - 𝔼 k, (‖atom ↑l‖ ^ 2 / 2 * xi (φ k) ^ 2 - (tau (atom ↑l) * Khat (atom ↑l) (φ k)).re)| ≤ 900 * (1 / chord ↑l) ^ 4
  have m : 𝔼 k, (tau (atom l) * Khat (atom l) (φ k)).re = 0 := by
    simp only [Khat, mul_sum, mul_left_comm (tau _), Complex.re_sum, Complex.re_ofReal_mul, band, sub_mul, sum_sub_distrib, expect_sub_distrib,
      mean_cos hL hφ, Fintype.expect_const, sub_self]
  have b1 := log_atom hc abs_one.le (by norm_num)
  --> b1 : |2 * Real.log ‖1 + atom ↑l * ↑1‖ - ‖atom ↑l‖ ^ 2 * 1 ^ 2| ≤ 0.51 * ((1 / chord ↑l) ^ 2 * 1 ^ 2) ^ 2
  have q : (1 / chord l) ^ 2 * (1 / chord l) ^ 2 ≤ (1 / 125000) ^ 2 * (1 / (4 * l)) ^ 2 := by
    have : 0 < l := by omega
    gcongr; grw [← le_chord, level_natCast hl]; /-> ⊢ 4 * ↑l ≤ 2 * (2 * ↑l + 1) -/ linarith
  simp only [expect_sub_distrib, ← mul_expect, m, (mean_xi hL hφ).2, abs_le, Complex.ofReal_one, mul_one, one_div, mul_inv, ← inv_pow] at b b1 q ⊢
  --> b : -(900 * (chord ↑l)⁻¹ ^ 4) ≤ 𝔼 i, Real.log ‖1 + atom ↑l * ↑(xi (φ i))‖ - 𝔼 i, Real.log ‖1 + tau (atom ↑l) * Khat (atom ↑l) (φ i)‖ - (‖atom ↑l‖ ^ 2 / 2 * 6.81 - 0) ∧ 𝔼 i, Real.log ‖1 + atom ↑l * ↑(xi (φ i))‖ - 𝔼 i, Real.log ‖1 + tau (atom ↑l) * Khat (atom ↑l) (φ i)‖ - (‖atom ↑l‖ ^ 2 / 2 * 6.81 - 0) ≤ 900 * (chord ↑l)⁻¹ ^ 4
  --> b1 : -(0.51 * ((chord ↑l)⁻¹ ^ 2 * 1 ^ 2) ^ 2) ≤ 2 * Real.log ‖1 + atom ↑l‖ - ‖atom ↑l‖ ^ 2 * 1 ^ 2 ∧ 2 * Real.log ‖1 + atom ↑l‖ - ‖atom ↑l‖ ^ 2 * 1 ^ 2 ≤ 0.51 * ((chord ↑l)⁻¹ ^ 2 * 1 ^ 2) ^ 2
  --> q : (chord ↑l)⁻¹ ^ 2 * (chord ↑l)⁻¹ ^ 2 ≤ 125000⁻¹ ^ 2 * (4⁻¹ * (↑l)⁻¹) ^ 2
  --> ⊢ -(4e-9 * (↑l)⁻¹ ^ 2) ≤ 𝔼 i, Real.log ‖1 + atom ↑l * ↑(xi (φ i))‖ - 𝔼 i, Real.log ‖1 + tau (atom ↑l) * Khat (atom ↑l) (φ i)‖ - 6.81 * Real.log ‖1 + atom ↑l‖ - 0 ∧ 𝔼 i, Real.log ‖1 + atom ↑l * ↑(xi (φ i))‖ - 𝔼 i, Real.log ‖1 + tau (atom ↑l) * Khat (atom ↑l) (φ i)‖ - 6.81 * Real.log ‖1 + atom ↑l‖ - 0 ≤ 4e-9 * (↑l)⁻¹ ^ 2
  constructor <;> linarith

theorem base : |freePressure L - Real.log ‖model.denProd L md_z‖ / (L : ℝ) ^ 3 - md_base| ≤ 1e-12 := by
  have d (n k) : ‖model.den md_z n (energy L k)‖ = ‖1 + tau (atom (level n)) * Khat (atom (level n)) (φ k)‖ := by
    rw [hφ, (G_hat h hf.1.2.2.2.2.1 _ n _ rfl (Khat_eq hf.1.1 ..)).1, norm_signConj]
  have d0 (n k) (_ : k ∈ univ) : ‖model.den md_z n (energy L k)‖ ≠ 0 := by linarith [d n k, (good h hf (level_lt n)).le_den hf.2.1 (φ k)]
  have m (f : Site L → ℝ) : (∑ k, f k) / L ^ 3 = 𝔼 k, f k := by simp [expect_eq_sum_div_card]
  simp only [Family.denProd, norm_pow, Real.log_pow, norm_prod, Real.log_prod fun n _ => prod_ne_zero_iff.2 (d0 n), Real.log_prod (d0 _)]
  --> ⊢ |freePressure L - (↑2 * ∑ x, ∑ i, Real.log ‖model.den (↑md_z) x (energy L i)‖) / ↑L ^ 3 - md_base| ≤ 1e-12
  simp only [d]
  --> ⊢ |freePressure L - (↑2 * ∑ x, ∑ x_1, Real.log ‖1 + tau (atom ↑(level x)) * Khat (atom ↑(level x)) (φ x_1)‖) / ↑L ^ 3 - md_base| ≤ 1e-12
  rw [sum_freq_level, sum_congr rfl fun l hl => by rw [level_rev, level_natCast (mem_range.1 hl), ← two_mul], freePressure, m]
  --> ⊢ |9 / 20 + 𝔼 k, 2 * Real.log (1 + Real.exp (-(energy L k + 9 / 10))) - (↑2 * ∑ l ∈ range (M / 2), 2 * ∑ x, Real.log ‖1 + tau (atom ↑l) * Khat (atom ↑l) (φ x)‖) / ↑L ^ 3 - md_base| ≤ 1e-12
  simp only [hφ, ← xi.eq_1, ← mul_sum, mul_div_assoc, sum_div (range _), m, ← mul_expect]
  --> ⊢ |9 / 20 + 2 * 𝔼 i, Real.log (1 + Real.exp (-xi (φ i))) - ↑2 * (2 * ∑ x ∈ range (M / 2), 𝔼 x_1, Real.log ‖1 + tau (atom ↑x) * Khat (atom ↑x) (φ x_1)‖) - md_base| ≤ 1e-12
  have b1 := mean_close fun k => log_fermi (abs_xi (φ k))
  --> b1 : |𝔼 k, Real.log (1 + Real.exp (-xi (φ k))) - 𝔼 k, (Real.log 2 - xi (φ k) / 2 + 2 * ∑ l ∈ range (M / 2), Real.log ‖1 + atom ↑l * ↑(xi (φ k))‖)| ≤ 1e-15
  have b2 := @log_fermi 1 (by simp)
  --> b2 : |Real.log (1 + Real.exp (-1)) - (Real.log 2 - 1 / 2 + 2 * ∑ l ∈ range (M / 2), Real.log ‖1 + atom ↑l * ↑1‖)| ≤ 1e-15
  have b3 := (abs_sum_le_sum_abs _ _).trans (sum_le_sum fun l hl => mean_level hL hφ h hf (mem_range.1 hl))
  --> b3 : |∑ i ∈ range (M / 2), (𝔼 k, (Real.log ‖1 + atom ↑i * ↑(xi (φ k))‖ - Real.log ‖1 + tau (atom ↑i) * Khat (atom ↑i) (φ k)‖) - 6.81 * Real.log ‖1 + atom ↑i‖ - if i < 20000 then md_term i else 0)| ≤ ∑ i ∈ range (M / 2), if i < 20000 then 2 * (‖tau (atom ↑i)‖ * err (atom ↑i)) + ‖cr (atom ↑i)‖ ^ 64 else 4e-9 * (↑i ^ 2)⁻¹
  have b4 := hf.2.2.2.2.2.2.2.2.2.2.2.2.1
  --> b4 : |2 * Real.log 2 - 9 / 20 + 4 * ∑ l ∈ range 20000, md_term l + 13.62 * (Real.log (1 + Real.exp (-1)) + 1 / 2 - Real.log 2) - md_base| + 4 * ∑ l ∈ range 20000, (2 * (md_abs (md_tauT l 0) (md_tauT l 1) * md_err l) + md_abs (md_atT l 0 0) (md_atT l 0 1) ^ 64) ≤ 2e-14
  have b5 := (sum_Ioc_inv_sq_le_sub (α := ℝ) (k := 19999) (n := M) (by simp) (by simp [M_def])).trans (sub_le_self _ (by simp))
  --> b5 : ∑ i ∈ Ioc 19999 M, (↑i ^ 2)⁻¹ ≤ (↑19999)⁻¹
  grw [← show Ico 20000 (M / 2) ⊆ Ioc 19999 M by intro; simp; omega] at b5
  --> b5 : ∑ i ∈ Ico 20000 (M / 2), (↑i ^ 2)⁻¹ ≤ (↑19999)⁻¹
  simp only [abs_cp, cp_atT, cp_aT, err_eq] at b4
  --> b4 : … + 4 * ∑ x ∈ range 20000, (2 * (‖tau (atom ↑x)‖ * err (atom ↑x)) + ‖cr (atom ↑x)‖ ^ 64) ≤ 2e-14
  rw [← le_sub_iff_add_le] at b4
  --> b4 : … ≤ 2e-14 - …
  simp only [expect_add_distrib, expect_sub_distrib, Fintype.expect_const, ← expect_div, ← mul_expect, expect_sum_comm, (mean_xi hL hφ).1,
    sum_sub_distrib, sum_levels, sum_const_zero, ← mul_sum, Complex.ofReal_one, mul_one, abs_le, Nat.cast_ofNat] at b1 b2 b3 b4 b5 ⊢
  --> b5 : ∑ i ∈ Ico 20000 (M / 2), (↑i ^ 2)⁻¹ ≤ 19999⁻¹
  --> b1 : -1e-15 ≤ … - (Real.log 2 - 0.9 / 2 + 2 * ∑ j ∈ range (M / 2), 𝔼 i, Real.log ‖1 + atom ↑j * ↑(xi (φ i))‖) ∧ 𝔼 k, Real.log (1 + Real.exp (-xi (φ k))) - (Real.log 2 - 0.9 / 2 + 2 * ∑ j ∈ range (M / 2), 𝔼 i, Real.log ‖1 + atom ↑j * ↑(xi (φ i))‖) ≤ 1e-15
  --> b2 : -1e-15 ≤ Real.log (1 + Real.exp (-1)) - (Real.log 2 - 1 / 2 + 2 * ∑ x ∈ range (M / 2), Real.log ‖1 + atom ↑x‖) ∧ Real.log (1 + Real.exp (-1)) - (Real.log 2 - 1 / 2 + 2 * ∑ x ∈ range (M / 2), Real.log ‖1 + atom ↑x‖) ≤ 1e-15
  --> b4 : -(2e-14 - …) ≤ 2 * Real.log 2 - 9 / 20 + 4 * ∑ l ∈ range 20000, md_term l + 13.62 * (Real.log (1 + Real.exp (-1)) + 1 / 2 - Real.log 2) - md_base ∧ 2 * Real.log 2 - 9 / 20 + 4 * ∑ l ∈ range 20000, md_term l + 13.62 * (Real.log (1 + Real.exp (-1)) + 1 / 2 - Real.log 2) - md_base ≤ 2e-14 - 4 * ∑ x ∈ range 20000, (2 * (‖tau (atom ↑x)‖ * err (atom ↑x)) + ‖cr (atom ↑x)‖ ^ 64)
  --> ⊢ -1e-12 ≤ … - 2 * … - md_base ∧ 9 / 20 + 2 * 𝔼 i, Real.log (1 + Real.exp (-xi (φ i))) - 2 * (2 * ∑ x ∈ range (M / 2), 𝔼 x_1, Real.log ‖1 + tau (atom ↑x) * Khat (atom ↑x) (φ x_1)‖) - md_base ≤ 1e-12
  constructor <;> linarith only [b1, b2, b3, b4, b5]

end

theorem modelOK (h : NumLocal.Facts) (hf : NumModel.Facts) : ModelOK where
  loc := h
  z_pos := hf.1.1
  z_lt := hf.1.2.1
  beta_pos := one_pos.trans_le hf.1.2.2.1
  inBall := inBall h hf
  close := close h hf
  base := (Filter.eventually_ge_atTop 63).mono fun L hL => by
    --> ⊢ |freePressure (L + 1) - Real.log ‖model.denProd (L + 1) ↑md_z‖ / (↑L + 1) ^ 3 - md_base| ≤ 1e-12
    choose φ _ hφ using fun k => exists_angle (abs_energy_le (L + 1) k)
    --> φ : Site (L + 1) → ℝ;  h✝ : ∀ (k : Site (L + 1)), φ k ∈ Set.Icc 0 Real.pi
    --> hφ : ∀ (k : Site (L + 1)), energy (L + 1) k = 6 * Real.cos (φ k)
    exact_mod_cast base (by omega) hφ h hf
  line s hs ζ hζ _ hx n := (lines h hf hx n).2 s hs ζ hζ
  line0 _ hx n := (lines h hf hx n).1 0 (Nat.zero_le _) (Nat.zero_le _)
  env _ hx n := (lines h hf hx n).1
  K_eq _ hx := K_eq hf (mem_reach.1 hx).1
  K_rev := K_rev hf

end
end Hub.Model
end

section -- Hub.Hyper.Poly
/-! Polynomial functions, and the stability of `pairing`. -/

namespace Hub.Hyper
open Finset Matrix Fock Function
open scoped Polynomial ComplexConjugate

variable {α ι : Type}

@[fun_prop] inductive Poly : ((α → ℂ) → ℂ) → Prop
  | const (c : ℂ) : Poly fun _ => c
  | coord (i : α) : Poly fun x => x i
  | add {F G} : Poly F → Poly G → Poly fun x => F x + G x
  | mul {F G} : Poly F → Poly G → Poly fun x => F x * G x

namespace Poly
variable {F : (α → ℂ) → ℂ} {G : ι → (α → ℂ) → ℂ} {s : Finset ι}

attribute [fun_prop] const coord add mul

@[fun_prop] theorem neg (h : Poly F) : Poly fun x => -F x := by simpa using (const (-1)).mul h

@[fun_prop] theorem sum (h : ∀ i, Poly (G i)) : Poly fun x => ∑ i ∈ s, G i x :=
  sum_fn s G ▸ sum_induction G Poly (fun _ _ => add) (const 0) fun i _ => h i

@[fun_prop] theorem prod (h : ∀ i, Poly (G i)) : Poly fun x => ∏ i ∈ s, G i x :=
  prod_fn s G ▸ prod_induction G Poly (fun _ _ => mul) (const 1) fun i _ => h i

theorem det [Fintype ι] [DecidableEq ι] {A : (α → ℂ) → Matrix ι ι ℂ} (h : ∀ i j, Poly (A · i j)) : Poly fun x => (A x).det := by
  simp only [det_apply']; /-> ⊢ Poly fun x => ∑ σ, ↑↑(Equiv.Perm.sign σ) * ∏ i, A x (σ i) i -/ exact sum fun _ => mul (const _) (prod fun _ => h _ _)

theorem diff [Fintype α] (h : Poly F) : Differentiable ℂ F := by induction h <;> fun_prop

theorem line (h : Poly F) (a b : α → ℂ) : ∃ p : ℂ[X], ∀ t, p.eval t = F fun i => a i + t * b i := by
  induction h with
  --> c : ℂ  ⊢ ∃ p, ∀ (t : ℂ), Polynomial.eval t p = (fun x => c) fun i => a i + t * b i
  | const c => exact ⟨.C c, by simp⟩
  --> i : α  ⊢ ∃ p, ∀ (t : ℂ), Polynomial.eval t p = (fun x => x i) fun i => a i + t * b i
  | coord i => exact ⟨.C (a i) + .X * .C (b i), fun t => by simp; /-> t : ℂ  ⊢ b i * t = t * b i -/ ring⟩
  --> a✝¹ : Poly F✝;  a✝ : Poly G✝;  p : ∃ p, ∀ (t : ℂ), Polynomial.eval t p = F✝ fun i => a i + t * b i
  --> q : ∃ p, ∀ (t : ℂ), Polynomial.eval t p = G✝ fun i => a i + t * b i
  --> ⊢ ∃ p, ∀ (t : ℂ), Polynomial.eval t p = (fun x => F✝ x + G✝ x) fun i => a i + t * b i
  | add _ _ p q => exact ⟨p.choose + q.choose, by simp [p.choose_spec, q.choose_spec]⟩
  --> a✝¹ : Poly F✝;  a✝ : Poly G✝;  p : ∃ p, ∀ (t : ℂ), Polynomial.eval t p = F✝ fun i => a i + t * b i
  --> q : ∃ p, ∀ (t : ℂ), Polynomial.eval t p = G✝ fun i => a i + t * b i
  --> ⊢ ∃ p, ∀ (t : ℂ), Polynomial.eval t p = (fun x => F✝ x * G✝ x) fun i => a i + t * b i
  | mul _ _ p q => exact ⟨p.choose * q.choose, by simp [p.choose_spec, q.choose_spec]⟩

end Poly

theorem root_induction {P : ℂ[X] → Prop} (const : ∀ c, P (.C c)) (root : ∀ z p, P p → P ((.X - .C z) * p)) (p : ℂ[X]) : P p := by
  rw [(IsAlgClosed.splits p).eq_prod_roots]
  --> ⊢ P (Polynomial.C p.leadingCoeff * (Multiset.map (fun x => Polynomial.X - Polynomial.C x) p.roots).prod)
  induction p.roots using Multiset.induction with
  --> ⊢ P (Polynomial.C p.leadingCoeff * (Multiset.map (fun x => Polynomial.X - Polynomial.C x) 0).prod)
  | empty => simp [const]
  --> z : ℂ;  s : Multiset ℂ
  --> ih : P (Polynomial.C p.leadingCoeff * (Multiset.map (fun x => Polynomial.X - Polynomial.C x) s).prod)
  --> ⊢ P (Polynomial.C p.leadingCoeff * (Multiset.map (fun x => Polynomial.X - Polynomial.C x) (z ::ₘ s)).prod)
  | cons z s ih => simpa [mul_left_comm] using root z _ ih

theorem norm_eval_le {p : ℂ[X]} {a b : ℂ} (h : ∀ z, p.eval z = 0 → ‖a - z‖ ≤ ‖b - z‖) : ‖p.eval a‖ ≤ ‖p.eval b‖ := by
  induction p using root_induction with
  --> h : ∀ (z : ℂ), Polynomial.eval z (Polynomial.C c✝) = 0 → ‖a - z‖ ≤ ‖b - z‖
  --> ⊢ ‖Polynomial.eval a (Polynomial.C c✝)‖ ≤ ‖Polynomial.eval b (Polynomial.C c✝)‖
  | const => simp
  --> z : ℂ
  --> ih : (∀ (z : ℂ), Polynomial.eval z p = 0 → ‖a - z‖ ≤ ‖b - z‖) → ‖Polynomial.eval a p‖ ≤ ‖Polynomial.eval b p‖
  --> h : ∀ (z_1 : ℂ), Polynomial.eval z_1 ((Polynomial.X - Polynomial.C z) * p) = 0 → ‖a - z_1‖ ≤ ‖b - z_1‖
  --> ⊢ ‖Polynomial.eval a ((Polynomial.X - Polynomial.C z) * p)‖ ≤ ‖Polynomial.eval b ((Polynomial.X - Polynomial.C z) * p)‖
  | root z p ih => simp at h ⊢; /-> h : ∀ (z_1 : ℂ), z_1 - z = 0 ∨ Polynomial.eval z_1 p = 0 → ‖a - z_1‖ ≤ ‖b - z_1‖  ⊢ ‖a - z‖ * ‖Polynomial.eval a p‖ ≤ ‖b - z‖ * ‖Polynomial.eval b p‖ -/ grw [h z (by simp), ih (by grind)]

theorem eval_add_ne {p : ℂ[X]} {a b : ℂ} (h : ∀ z, p.eval z = 0 → ‖a - z‖ < ‖b - z‖) : p.eval a + p.eval b ≠ 0 := by
  have hb : p.eval b ≠ 0 := fun e => (h b e).not_ge (by simp)
  induction p using root_induction with
  --> h : ∀ (z : ℂ), Polynomial.eval z (Polynomial.C c✝) = 0 → ‖a - z‖ < ‖b - z‖
  --> hb : Polynomial.eval b (Polynomial.C c✝) ≠ 0
  --> ⊢ Polynomial.eval a (Polynomial.C c✝) + Polynomial.eval b (Polynomial.C c✝) ≠ 0
  | const => simpa using hb
  | root z p _ =>
    --> z : ℂ
    --> a✝ : (∀ (z : ℂ), Polynomial.eval z p = 0 → ‖a - z‖ < ‖b - z‖) → Polynomial.eval b p ≠ 0 → Polynomial.eval a p + Polynomial.eval b p ≠ 0
    --> h : ∀ (z_1 : ℂ), Polynomial.eval z_1 ((Polynomial.X - Polynomial.C z) * p) = 0 → ‖a - z_1‖ < ‖b - z_1‖
    --> hb : Polynomial.eval b ((Polynomial.X - Polynomial.C z) * p) ≠ 0
    --> ⊢ Polynomial.eval a ((Polynomial.X - Polynomial.C z) * p) + Polynomial.eval b ((Polynomial.X - Polynomial.C z) * p) ≠ 0
    suffices ‖((.X - .C z) * p).eval a‖ < ‖((.X - .C z) * p).eval b‖ from fun e => by
      --> this : ‖Polynomial.eval a ((Polynomial.X - Polynomial.C z) * p)‖ < ‖Polynomial.eval b ((Polynomial.X - Polynomial.C z) * p)‖
      --> e : Polynomial.eval a ((Polynomial.X - Polynomial.C z) * p) + Polynomial.eval b ((Polynomial.X - Polynomial.C z) * p) = 0
      --> ⊢ False
      rw [eq_neg_of_add_eq_zero_left e] at this; /-> this : ‖-…‖ < ‖Polynomial.eval b ((Polynomial.X - Polynomial.C z) * p)‖ -/ simp at this
    simp at h hb ⊢
    --> h : ∀ (z_1 : ℂ), z_1 - z = 0 ∨ Polynomial.eval z_1 p = 0 → ‖a - z_1‖ < ‖b - z_1‖
    --> hb : ¬b - z = 0 ∧ ¬Polynomial.eval b p = 0
    --> ⊢ ‖a - z‖ * ‖Polynomial.eval a p‖ < ‖b - z‖ * ‖Polynomial.eval b p‖
    have := hb.2
    --> this : ¬Polynomial.eval b p = 0
    grw [norm_eval_le (p := p) (a := a) (b := b) (by grind)]
    --> ⊢ ‖a - z‖ * ‖Polynomial.eval b p‖ < ‖b - z‖ * ‖Polynomial.eval b p‖
    gcongr; /-> ⊢ ‖a - z‖ < ‖b - z‖ -/ exact h z (by simp)

variable [Fintype ι] [DecidableEq ι]

theorem sum_signs_ne {F : (ι → ℂ) → ℂ} (hF : Poly F) (h : ∀ x, (∀ i, 0 ≤ (x i).re) → F x ≠ 0) {r : ℝ} (hr : 0 < r) :
    ∑ σ : ι → Bool, F (fun i => if σ i then r else -r) ≠ 0 := by
  suffices ∀ (s : Finset ι) (x : ι → ℂ), (∀ i, 0 ≤ (x i).re) →
      ∑ σ : ι → Bool, F (fun i => if i ∈ s then if σ i then r else -r else x i) ≠ 0 by simpa using this univ 0
  intro s
  --> s : Finset ι  ⊢ ∀ (x : ι → ℂ), …
  induction s using Finset.induction with
  --> ⊢ ∀ (x : ι → ℂ), (∀ (i : ι), 0 ≤ (x i).re) → (∑ σ, F fun i => if i ∈ ∅ then if σ i = true then ↑r else -↑r else x i) ≠ 0
  | empty => simpa
  | insert a s ha ih =>
    --> a : ι;  ha : a ∉ s
    --> ih : ∀ (x : ι → ℂ), (∀ (i : ι), 0 ≤ (x i).re) → (∑ σ, F fun i => if i ∈ s then if σ i = true then ↑r else -↑r else x i) ≠ 0
    --> ⊢ ∀ (x : ι → ℂ), (∀ (i : ι), 0 ≤ (x i).re) → (∑ σ, F fun i => if i ∈ insert a s then if σ i = true then ↑r else -↑r else x i) ≠ 0
    intro x hx e
    --> x : ι → ℂ;  hx : ∀ (i : ι), 0 ≤ (x i).re
    --> e : (∑ σ, F fun i => if i ∈ insert a s then if σ i = true then ↑r else -↑r else x i) = 0  ⊢ False
    choose p hp using fun σ : ι → Bool => hF.line
      (fun i => if i = a then 0 else if i ∈ s then if σ i then r else -r else x i) (fun i => if i = a then 1 else 0)
    --> p : (ι → Bool) → ℂ[X]
    --> hp : ∀ (σ : ι → Bool) (t : ℂ), Polynomial.eval t (p σ) = F fun i => (if i = a then 0 else if i ∈ s then if σ i = true then ↑r else -↑r else x i) + t * if i = a then 1 else 0
    refine eval_add_ne (p := ∑ σ, p σ) (a := -r) (b := r) (fun z hz => ?_) ?_
    --> z : ℂ;  hz : Polynomial.eval z (∑ σ, p σ) = 0  ⊢ ‖-↑r - z‖ < ‖↑r - z‖
    · have : z.re < 0 := by
        by_contra! c
        --> c : 0 ≤ z.re  ⊢ False
        refine ih (update x a z) (by grind) (hz ▸ ?_)
        --> ⊢ (∑ σ, F fun i => if i ∈ s then if σ i = true then ↑r else -↑r else update x a z i) = Polynomial.eval z (∑ σ, p σ)
        simp only [Polynomial.eval_finset_sum, hp]
        --> ⊢ … = ∑ x_1, F fun i => (if i = a then 0 else if i ∈ s then if x_1 i = true then ↑r else -↑r else x i) + z * if i = a then 1 else 0
        congr! 3; /-> x✝¹ : ι → Bool;  a✝ : x✝¹ ∈ univ  ⊢ (if x✝ ∈ s then if x✝¹ x✝ = true then ↑r else -↑r else update x a z x✝) = (if x✝ = a then 0 else if x✝ ∈ s then if x✝¹ x✝ = true then ↑r else -↑r else x x✝) + z * if x✝ = a then 1 else 0 -/ grind
      rw [← sq_lt_sq₀ (norm_nonneg _) (norm_nonneg _)]
      --> ⊢ ‖-↑r - z‖ ^ 2 < ‖↑r - z‖ ^ 2
      simp [← Complex.normSq_eq_norm_sq, Complex.normSq_sub]; /-> ⊢ r * r + Complex.normSq z + 2 * (r * z.re) < r * r + Complex.normSq z - 2 * (r * z.re) -/ nlinarith
    --> ⊢ Polynomial.eval (-↑r) (∑ σ, p σ) + Polynomial.eval (↑r) (∑ σ, p σ) = 0
    · have f : Involutive fun σ : ι → Bool => update σ a !σ a := fun σ => by simp
      have := congrArg₂ (· + ·) e ((f.bijective.sum_comp _).trans e)
      --> this : ((∑ σ, F fun i => if i ∈ insert a s then if σ i = true then ↑r else -↑r else x i) + ∑ i, F fun i_1 => if i_1 ∈ insert a s then if update i a (!i a) i_1 = true then ↑r else -↑r else x i_1) = 0 + 0
      rw [add_zero] at this
      --> this : ((∑ σ, F fun i => if i ∈ insert a s then if σ i = true then ↑r else -↑r else x i) + ∑ i, F fun i_1 => if i_1 ∈ insert a s then if update i a (!i a) i_1 = true then ↑r else -↑r else x i_1) = 0
      rw [← this]
      --> ⊢ … = (∑ σ, F fun i => if i ∈ insert a s then if σ i = true then ↑r else -↑r else x i) + ∑ i, F fun i_1 => if i_1 ∈ insert a s then if update i a (!i a) i_1 = true then ↑r else -↑r else x i_1
      simp only [Polynomial.eval_finset_sum, hp, ← sum_add_distrib]
      refine sum_congr rfl fun σ _ => ?_
      --> σ : ι → Bool;  x✝ : σ ∈ univ
      --> ⊢ ((F fun i => (if i = a then 0 else if i ∈ s then if σ i = true then ↑r else -↑r else x i) + -↑r * if i = a then 1 else 0) + F fun i => (if i = a then 0 else if i ∈ s then if σ i = true then ↑r else -↑r else x i) + ↑r * if i = a then 1 else 0) = (F …) + F fun i => if i ∈ insert a s then if update σ a (!σ a) i = true then ↑r else -↑r else x i
      clear * - ha
      cases c : σ a
      on_goal 2 => rw [add_comm]
      --> c : σ a = false
      --> ⊢ … = … + F fun i => if i ∈ insert a s then if update σ a (!false) i = true then ↑r else -↑r else x i
      all_goals congr! 3 <;> grind

def Accretive (A : Matrix ι ι ℂ) : Prop := ∀ v, (star v ⬝ᵥ A *ᵥ v).re ≤ 0 → v = 0

theorem Accretive.det_ne {A : Matrix ι ι ℂ} (h : Accretive A) {x : ι → ℂ} (hx : ∀ i, 0 ≤ (x i).re) :
    (1 + diagonal x * A).det ≠ 0 := fun e => by
  --> ⊢ False
  obtain ⟨v, v0, hv⟩ := exists_mulVec_eq_zero_iff.2 e
  --> v : ι → ℂ;  v0 : v ≠ 0;  hv : (1 + diagonal x * A) *ᵥ v = 0
  refine v0 (h v ?_)
  --> ⊢ (star v ⬝ᵥ A *ᵥ v).re ≤ 0
  rw [add_mulVec, one_mulVec, ← mulVec_mulVec] at hv
  --> hv : v + diagonal x *ᵥ A *ᵥ v = 0
  generalize A *ᵥ v = w at *
  --> w : ι → ℂ;  hv : v + diagonal x *ᵥ w = 0  ⊢ (star v ⬝ᵥ w).re ≤ 0
  rw [eq_neg_of_add_eq_zero_left hv, dotProduct, Complex.re_sum]
  --> ⊢ ∑ i, (star (-(diagonal x *ᵥ w)) i * w i).re ≤ 0
  refine sum_nonpos fun i _ => ?_
  --> i : ι;  x✝ : i ∈ univ
  simp [mulVec_diagonal]
  --> ⊢ (-((x i).re * (w i).im) + -((x i).im * (w i).re)) * (w i).im ≤ ((x i).re * (w i).re - (x i).im * (w i).im) * (w i).re
  nlinarith [mul_nonneg (hx i) (sq_nonneg (w i).re), mul_nonneg (hx i) (sq_nonneg (w i).im)]

theorem pairing_ne {A B : Matrix ι ι ℂ} (hA : Accretive A) (hB : Accretive (-B)) : pairing A B ≠ 0 := by
  have u : 0 < coupling := by simp [coupling, M_def]
  rw [pairing_eq_mean A B (r := √coupling) (mod_cast Real.sq_sqrt u.le)]
  --> ⊢ (∑ σ, (1 + (diagonal fun i => if σ i = true then ↑√coupling else -↑√coupling) * A).det * (1 - (diagonal fun i => if σ i = true then ↑√coupling else -↑√coupling) * B).det) / 2 ^ Fintype.card ι ≠ 0
  simp only [sub_eq_add_neg, ← mul_neg]
  --> ⊢ (∑ x, (1 + (diagonal fun i => if x i = true then ↑√coupling else -↑√coupling) * A).det * (1 + (diagonal fun i => if x i = true then ↑√coupling else -↑√coupling) * -B).det) / 2 ^ Fintype.card ι ≠ 0
  have (A : Matrix ι ι ℂ) : Poly fun x => (1 + diagonal x * A).det := .det fun i j => by simp; /-> hA : Accretive A✝;  i j : ι  ⊢ Poly fun x => 1 i j + x i * A i j -/ fun_prop
  exact div_ne_zero (sum_signs_ne ((this A).mul (this (-B))) (fun x hx => mul_ne_zero (hA.det_ne hx) (hB.det_ne hx))
    (Real.sqrt_pos.2 u)) (by simp)


end Hub.Hyper
end

section -- Hub.Hyper.Pos
/-! Positive definite sequences. -/

namespace Hub.Hyper
open Finset Real Filter
open scoped Topology

def Pos (b : ℕ → ℝ) : Prop := ∀ ⦃ι : Type⦄ (s : Finset ι) (t : ι → ℝ) (m : ι → ℕ),
  (∀ θ, 0 ≤ ∑ i ∈ s, t i * cos (m i * θ)) → 0 ≤ ∑ i ∈ s, t i * b (m i)

variable {a b : ℕ → ℝ} {α : Type} {c : α → ℕ → ℝ} {x l : ℝ}

theorem pos_cos (θ : ℝ) : Pos fun m => cos (m * θ) := fun _ _ _ _ h => h θ

theorem Pos.congr (h : Pos a) (e : ∀ m, a m = b m) : Pos b := funext e ▸ h

theorem Pos.add (ha : Pos a) (hb : Pos b) : Pos fun m => a m + b m := fun _ s t m h => by
  --> ⊢ 0 ≤ ∑ i ∈ s, t i * (fun m => a m + b m) (m i)
  simpa [mul_add, sum_add_distrib] using add_nonneg (ha s t m h) (hb s t m h)

theorem Pos.sum (S : Finset α) (hc : ∀ j, Pos (c j)) : Pos fun m => ∑ j ∈ S, c j m := fun _ s t m h => by
  --> ⊢ 0 ≤ ∑ i ∈ s, t i * (fun m => ∑ j ∈ S, c j m) (m i)
  simp only [mul_sum]; rw [sum_comm]; /-> ⊢ 0 ≤ ∑ y ∈ S, ∑ x ∈ s, t x * c y (m x) -/ exact sum_nonneg fun j _ => hc j s t m h

theorem Pos.mul (ha : Pos a) (hb : Pos b) : Pos fun m => a m * b m := fun _ s t m h => by
  --> ⊢ 0 ≤ ∑ i ∈ s, t i * (fun m => a m * b m) (m i)
  simp only [← mul_assoc]
  --> ⊢ 0 ≤ ∑ x ∈ s, t x * a (m x) * b (m x)
  refine hb _ _ _ fun θ => ?_
  --> θ : ℝ  ⊢ 0 ≤ ∑ i ∈ s, t i * a (m i) * cos (↑(m i) * θ)
  simp only [mul_right_comm _ (a _)]
  --> ⊢ 0 ≤ ∑ x ∈ s, t x * cos (↑(m x) * θ) * a (m x)
  refine ha _ _ _ fun φ => (div_nonneg (add_nonneg (h (θ + φ)) (h (θ - φ))) two_pos.le).trans_eq ?_
  --> φ : ℝ
  --> ⊢ (∑ i ∈ s, t i * cos (↑(m i) * (θ + φ)) + ∑ i ∈ s, t i * cos (↑(m i) * (θ - φ))) / 2 = ∑ i ∈ s, t i * cos (↑(m i) * θ) * cos (↑(m i) * φ)
  simp only [← sum_add_distrib, sum_div, mul_add, mul_sub, cos_add, cos_sub]
  --> ⊢ ∑ i ∈ s, (t i * (cos (↑(m i) * θ) * cos (↑(m i) * φ)) - t i * (sin (↑(m i) * θ) * sin (↑(m i) * φ)) + (t i * (cos (↑(m i) * θ) * cos (↑(m i) * φ)) + t i * (sin (↑(m i) * θ) * sin (↑(m i) * φ)))) / 2 = …
  congr! 1; /-> s : Finset x✝¹;  t : x✝¹ → ℝ;  m : x✝¹ → ℕ;  x✝ : x✝¹;  a✝ : x✝ ∈ s  ⊢ (t x✝ * (cos (↑(m x✝) * θ) * cos (↑(m x✝) * φ)) - t x✝ * (sin (↑(m x✝) * θ) * sin (↑(m x✝) * φ)) + (t x✝ * (cos (↑(m x✝) * θ) * cos (↑(m x✝) * φ)) + t x✝ * (sin (↑(m x✝) * θ) * sin (↑(m x✝) * φ)))) / 2 = t x✝ * cos (↑(m x✝) * θ) * cos (↑(m x✝) * φ) -/ ring

theorem Pos.lim {F : Filter α} [F.NeBot] (hc : ∀ᶠ j in F, Pos (c j)) (e : ∀ m, Tendsto (c · m) F (𝓝 (b m))) : Pos b :=
  fun _ s t m h => ge_of_tendsto (tendsto_finset_sum _ fun _ _ => (e _).const_mul _) (hc.mono fun _ p => p s t m h)

theorem Pos.abs_le (h : Pos b) (m : ℕ) : |b m| ≤ b 0 := by
  have p := h univ ![1, 1] ![0, m] fun θ => by simp; /-> θ : ℝ  ⊢ 0 ≤ 1 + cos (↑m * θ) -/ linarith [neg_one_le_cos (m * θ)]
  --> p : 0 ≤ ∑ i, ![1, 1] i * b (![0, m] i)
  have q := h univ ![1, -1] ![0, m] (by simp [cos_le_one])
  --> q : 0 ≤ ∑ i, ![1, -1] i * b (![0, m] i)
  simp at p q; /-> p : 0 ≤ b 0 + b m;  q : b m ≤ b 0 -/ grind

theorem Pos.toeplitz (h : Pos b) (s : Finset ℕ) (x : ℕ → ℝ) : 0 ≤ ∑ i ∈ s, ∑ j ∈ s, x i * x j * b (i - j + (j - i)) := by
  rw [← sum_product']
  --> ⊢ 0 ≤ ∑ x_1 ∈ s ×ˢ s, x x_1.1 * x x_1.2 * b (x_1.1 - x_1.2 + (x_1.2 - x_1.1))
  refine h _ _ _ fun θ => (add_nonneg (mul_self_nonneg (∑ i ∈ s, x i * cos (i * θ))) (mul_self_nonneg (∑ i ∈ s, x i * sin (i * θ)))).trans_eq ?_
  --> θ : ℝ
  --> ⊢ (∑ i ∈ s, x i * cos (↑i * θ)) * ∑ i ∈ s, x i * cos (↑i * θ) + (∑ i ∈ s, x i * sin (↑i * θ)) * ∑ i ∈ s, x i * sin (↑i * θ) = ∑ i ∈ s ×ˢ s, x i.1 * x i.2 * cos (↑(i.1 - i.2 + (i.2 - i.1)) * θ)
  simp only [sum_product, sum_mul_sum, ← sum_add_distrib]
  --> ⊢ ∑ x_1 ∈ s, ∑ x_2 ∈ s, (x x_1 * cos (↑x_1 * θ) * (x x_2 * cos (↑x_2 * θ)) + x x_1 * sin (↑x_1 * θ) * (x x_2 * sin (↑x_2 * θ))) = ∑ x_1 ∈ s, ∑ x_2 ∈ s, x x_1 * x x_2 * cos (↑(x_1 - x_2 + (x_2 - x_1)) * θ)
  congr! 2 with i _ j
  --> i : ℕ;  a✝¹ : i ∈ s;  j : ℕ;  a✝ : j ∈ s
  --> ⊢ x i * cos (↑i * θ) * (x j * cos (↑j * θ)) + x i * sin (↑i * θ) * (x j * sin (↑j * θ)) = x i * x j * cos (↑(i - j + (j - i)) * θ)
  obtain e | e := le_total i j <;> simp [e, sub_mul, cos_sub] <;> ring

noncomputable def sh (m : ℕ) (x : ℝ) : ℝ := if m = 0 then x else sinh (m * x)

theorem sh_zero (m : ℕ) : sh m 0 = 0 := by simp [sh]

theorem sh_mono (m : ℕ) : StrictMono (sh m) := fun x y h => by unfold sh; /-> ⊢ (if m = 0 then x else sinh (↑m * x)) < if m = 0 then y else sinh (↑m * y) -/ split_ifs <;> simp [Nat.pos_iff_ne_zero, *]

theorem pos_sh (hl : 0 < l) (h0 : 0 ≤ x) (h1 : x ≤ l) : Pos fun m => sh m x / sh m l := fun _ s t m h => by
  --> ⊢ 0 ≤ ∑ i ∈ s, t i * (fun m => sh m x / sh m l) (m i)
  have p (m : ℕ) : 0 < sh m l := sh_zero m ▸ sh_mono m hl
  have (m : ℕ) : ∃ F : ℂ → ℂ, Differentiable ℂ F ∧ ∀ w, (F w).re = sh m w.re * cos (m * w.im) := by
    by_cases e : m = 0
    --> e : m = 0
    · exact ⟨id, by simp [sh, e]⟩
    --> e : ¬m = 0
    · exact ⟨fun w => (m * w).sinh, by fun_prop, fun w => by simp [sh, e, Complex.sinh, sinh_eq, Complex.exp_re]; /-> w : ℂ  ⊢ (rexp (↑m * w.re) * cos (↑m * w.im) - rexp (-(↑m * w.re)) * cos (↑m * w.im)) / 2 = (rexp (↑m * w.re) - rexp (-(↑m * w.re))) / 2 * cos (↑m * w.im) -/ ring⟩
  choose F d e using this
  --> F : ℕ → ℂ → ℂ;  d : ∀ (m : ℕ), Differentiable ℂ (F m)
  --> e : ∀ (m : ℕ) (w : ℂ), (F m w).re = sh m w.re * cos (↑m * w.im)
  have n (w : ℂ) : ‖(-∑ i ∈ s, (t i / sh (m i) l) • F (m i) w).exp‖ = exp (-∑ i ∈ s, t i * (sh (m i) w.re / sh (m i) l) * cos (m i * w.im)) := by
    simp only [Complex.norm_exp, Complex.neg_re, Complex.re_sum, Complex.smul_re, e, smul_eq_mul]; congr! 3; /-> s : Finset x✝¹;  t : x✝¹ → ℝ;  m : x✝¹ → ℕ;  x✝ : x✝¹;  a✝ : x✝ ∈ s  ⊢ t x✝ / sh (m x✝) l * (sh (m x✝) w.re * cos (↑(m x✝) * w.im)) = t x✝ * (sh (m x✝) w.re / sh (m x✝) l) * cos (↑(m x✝) * w.im) -/ ring
  have := PhragmenLindelof.vertical_strip (f := fun w => (-∑ i ∈ s, (t i / sh (m i) l) • F (m i) w).exp) (z := x) (C := 1)
    (Differentiable.diffContOnCl (by fun_prop)) ⟨0, div_pos pi_pos (sub_pos.2 hl), 0, .of_bound (exp (∑ i ∈ s, |t i|)) <|
      mem_inf_of_right fun w hw => by
        --> w : ℂ;  hw : w ∈ Complex.re ⁻¹' Set.Ioo 0 l
        --> ⊢ w ∈ {x | (fun x => ‖Complex.exp (-∑ i ∈ s, (t i / sh (m i) l) • F (m i) x)‖ ≤ rexp (∑ i ∈ s, |t i|) * ‖rexp (0 * rexp (0 * |x.im|))‖) x}
        grw [Set.mem_setOf, n, neg_le_abs, abs_sum_le_sum_abs]
        --> ⊢ rexp (∑ i ∈ s, |t i * (sh (m i) w.re / sh (m i) l) * cos (↑(m i) * w.im)|) ≤ rexp (∑ i ∈ s, |t i|) * ‖rexp (0 * rexp (0 * |w.im|))‖
        simp; gcongr with i
        --> i : x✝;  a✝ : i ∈ s  ⊢ |t i| * |sh (m i) w.re / sh (m i) l| * |cos (↑(m i) * w.im)| ≤ |t i|
        grw [abs_cos_le_one, abs_of_pos (div_pos (sh_zero (m i) ▸ sh_mono _ hw.1) (p _)), (div_lt_one (p _)).2 (sh_mono _ hw.2)]; /-> ⊢ |t i| * 1 * 1 ≤ |t i| -/ simp⟩
    (fun w hw => by rw [n]; simp [hw, sh_zero]) (fun w hw => by rw [n]; simp [hw, (p _).ne', h]) h0 h1
  --> this : ‖Complex.exp (-∑ i ∈ s, (t i / sh (m i) l) • F (m i) ↑x)‖ ≤ 1
  rw [n] at this; /-> this : rexp (-∑ i ∈ s, t i * (sh (m i) (↑x).re / sh (m i) l) * cos (↑(m i) * (↑x).im)) ≤ 1 -/ simpa using this

theorem pos_inv_sh (hl : 0 < l) : Pos fun m => (if m = 0 then 1 else m : ℝ) / sh m l := by
  refine Pos.lim (F := 𝓝[>] 0) (c := fun x m => x⁻¹ * (sh m x / sh m l)) ?_ fun m => ?_
  --> ⊢ ∀ᶠ (j : ℝ) in 𝓝[>] 0, Pos fun m => j⁻¹ * (sh m j / sh m l)
  · filter_upwards [Ioo_mem_nhdsGT hl] with x hx ι s t m h
    --> x : ℝ;  hx : x ∈ Set.Ioo 0 l;  ι : Type;  s : Finset ι;  t : ι → ℝ;  m : ι → ℕ
    --> h : ∀ (θ : ℝ), 0 ≤ ∑ i ∈ s, t i * cos (↑(m i) * θ)
    --> ⊢ 0 ≤ ∑ i ∈ s, t i * (fun m => x⁻¹ * (sh m x / sh m l)) (m i)
    simp only [mul_left_comm _ x⁻¹, ← mul_sum]
    --> ⊢ 0 ≤ x⁻¹ * ∑ i ∈ s, t i * (sh (m i) x / sh (m i) l)
    exact mul_nonneg (inv_pos.2 hx.1).le (pos_sh hl hx.1.le hx.2.le s t m h)
  --> m : ℕ  ⊢ Tendsto (fun x => x⁻¹ * (sh m x / sh m l)) (𝓝[>] 0) (𝓝 ((if m = 0 then 1 else ↑m) / sh m l))
  have : HasDerivAt (sh m) (if m = 0 then 1 else m) 0 := by
    unfold sh; split_ifs
    --> h✝ : m = 0  ⊢ HasDerivAt (fun x => x) 1 0
    exacts [hasDerivAt_id _, by simpa using ((hasDerivAt_id' (0 : ℝ)).const_mul (m : ℝ)).sinh]
  simpa [sh_zero] using (this.div_const (sh m l)).tendsto_slope_zero_right

end Hub.Hyper
end

section -- Hub.Hyper.Series
/-! Carathéodory's inequalities. -/

namespace Hub.Hyper
open Complex Metric MeasureTheory Filter
open scoped Topology ComplexConjugate

def Ser (f : ℂ → ℂ) (c : ℕ → ℂ) (ρ : ℝ) : Prop := ∀ ζ : ℂ, ‖ζ‖ < ρ → HasSum (fun m => c m * ζ ^ m) (f ζ)

variable {f : ℂ → ℂ} {c : ℕ → ℂ} {ρ r A : ℝ} {m : ℕ}

theorem exists_ser (h : DifferentiableOn ℂ f (ball 0 ρ)) : ∃ c, Ser f c ρ ∧ c 0 = f 0 ∧ c 1 = deriv f 0 :=
  ⟨fun n => iteratedDeriv n f 0 / n.factorial, fun ζ hζ =>
    (hasSum_taylorSeries_on_ball h (mem_ball_zero_iff.2 hζ)).congr_fun fun n => by simp; ring, by simp, by simp⟩

theorem Ser.pos_of_lt (h : Ser f c ρ) (hA : ∀ ζ : ℂ, ‖ζ‖ < ρ → (f ζ).re ≤ A) (h0 : 0 < r) (hr : r < ρ) :
    Pos fun m => if m = 0 then A - (c 0).re else -(c m).re * r ^ m / 2 := fun _ s t m ht => by
  --> ⊢ 0 ≤ ∑ i ∈ s, t i * (fun m => if m = 0 then A - (c 0).re else -(c m).re * r ^ m / 2) (m i)
  have hS := (h r (by simpa [abs_of_pos h0])).summable.norm
  --> hS : Summable fun x => ‖c x * ↑r ^ x‖
  obtain ⟨F, hF⟩ : Summable fun n : ℕ => (c n * r ^ n) • fourier (T := 1) n := .of_norm (by simpa [norm_smul, fourier_norm] using hS)
  let I : C(AddCircle (1 : ℝ), ℂ) →L[ℂ] ℂ := (L1.integralCLM' ℂ).comp (ContinuousMap.toLp 1 AddCircle.haarAddCircle ℂ)
  have hI (G : C(AddCircle (1 : ℝ), ℂ)) : I G = ∫ x, G x ∂AddCircle.haarAddCircle := by
    rw [← integral_congr_ae (ContinuousMap.coeFn_toLp (p := 1) (𝕜 := ℂ) _ G), ← L1.integral_eq_integral, L1.integral_eq' ℂ]; /-> ⊢ I G = (L1.integralCLM' ℂ) ((ContinuousMap.toLp 1 AddCircle.haarAddCircle ℂ) G) -/ rfl
  have h1 (j : ℤ) : I (fourier j) = if j = 0 then 1 else 0 := by
    simpa [hI, fourierCoeff, Pi.single_apply, eq_comm] using congrFun (fourierCoeff_fourier (T := 1) j) 0
  have h2 (j : ℤ) : HasSum (fun n : ℕ => if n + j = 0 then c n * r ^ n else 0) (I (F * fourier j)) :=
    ((hF.mul_right _).mapL I).congr_fun fun n => by
      --> j : ℤ;  n : ℕ
      --> ⊢ (if ↑n + j = 0 then c n * ↑r ^ n else 0) = I ((c n * ↑r ^ n) • fourier ↑n * fourier j)
      rw [smul_mul_assoc, show fourier (T := 1) n * fourier j = fourier (n + j) by ext; exact fourier_add.symm]; /-> ⊢ (if ↑n + j = 0 then c n * ↑r ^ n else 0) = I ((c n * ↑r ^ n) • fourier (↑n + j)) -/ simp [h1]
  have h3 (k : ℕ) : I (F * fourier (-k)) = c k * r ^ k := by simp [← (h2 _).tsum_eq, add_neg_eq_zero]
  have h4 (m : ℕ) (hm : m ≠ 0) : I (F * fourier m) = 0 := by rw [← (h2 _).tsum_eq]; norm_cast; /-> ⊢ (∑' (b : ℕ), if b + m = 0 then c b * ↑(r ^ b) else 0) = 0 -/ simp [hm]
  let G := ((A : ℂ) • 1 - F) * ∑ i ∈ s, ((t i / 2 : ℝ) : ℂ) • (fourier (-m i) + fourier (m i))
  have : 0 ≤ (I G).re := by
    rw [hI, ← RCLike.re_eq_complex_re, ← integral_re (G.continuous.integrable_of_hasCompactSupport (.of_compactSpace _))]
    --> ⊢ 0 ≤ ∫ (x : AddCircle 1), RCLike.re (G x) ∂AddCircle.haarAddCircle
    refine integral_nonneg fun x => ?_
    --> x : AddCircle 1  ⊢ 0 x ≤ RCLike.re (G x)
    have hx : ‖(r : ℂ) * x.toCircle‖ < ρ := by simpa [abs_of_pos h0, Circle.norm_coe]
    have a : F x = f (r * x.toCircle) := (ContinuousMap.hasSum_apply hF x).unique
      (by simpa [mul_pow, mul_assoc, AddCircle.toCircle_nsmul] using h _ hx)
    induction x using QuotientAddGroup.induction_on with | H x
    --> x : ℝ;  hx : ‖↑r * ↑(AddCircle.toCircle ↑x)‖ < ρ;  a : F ↑x = f (↑r * ↑(AddCircle.toCircle ↑x))
    --> ⊢ 0 ↑x ≤ RCLike.re (G ↑x)
    have b : G x = (A - F x) * (∑ i ∈ s, t i * Real.cos (m i * (2 * Real.pi * x)) : ℝ) := by
      simp [G, -fourier_apply, fourier_coe_apply, Complex.cos]; left; congr! 1; /-> s : Finset x✝¹;  t : x✝¹ → ℝ;  m : x✝¹ → ℕ;  x✝ : x✝¹;  a✝ : x✝ ∈ s  ⊢ ↑(t x✝) / 2 * cexp (-(2 * ↑Real.pi * Complex.I * ↑(m x✝) * ↑x)) + ↑(t x✝) / 2 * cexp (2 * ↑Real.pi * Complex.I * ↑(m x✝) * ↑x) = ↑(t x✝) * ((cexp (↑(m x✝) * (2 * ↑Real.pi * ↑x) * Complex.I) + cexp (-(↑(m x✝) * (2 * ↑Real.pi * ↑x) * Complex.I))) / 2) -/ ring_nf
    show 0 ≤ (G x).re
    rw [b, re_mul_ofReal, a]
    --> ⊢ 0 ≤ (↑A - f (↑r * ↑(AddCircle.toCircle ↑x))).re * ∑ i ∈ s, t i * Real.cos (↑(m i) * (2 * Real.pi * x))
    exact mul_nonneg (by simpa using hA _ hx) (ht _)
  simp only [G, Finset.mul_sum, map_sum, re_sum, mul_add, sub_mul, mul_smul_comm, smul_mul_assoc, one_mul, map_add, map_smul, map_sub, h1, h3] at this
  --> this : 0 ≤ ∑ i ∈ s, (↑(t i / 2) • ((↑A • if -↑(m i) = 0 then 1 else 0) - c (m i) * ↑r ^ m i + ((↑A • if ↑(m i) = 0 then 1 else 0) - I (F * fourier ↑(m i))))).re
  refine this.trans_eq (Finset.sum_congr rfl fun i _ => ?_)
  --> s : Finset x✝¹;  t : x✝¹ → ℝ;  m : x✝¹ → ℕ;  i : x✝¹;  x✝ : i ∈ s
  --> ⊢ (↑(t i / 2) • ((↑A • if -↑(m i) = 0 then 1 else 0) - c (m i) * ↑r ^ m i + ((↑A • if ↑(m i) = 0 then 1 else 0) - I (F * fourier ↑(m i))))).re = …
  have := h3 0
  --> this : I (F * fourier (-↑0)) = c 0 * ↑r ^ 0
  simp at this
  --> this : I (F * fourier 0) = c 0
  by_cases e : m i = 0 <;> simp [e, h4, this, ← ofReal_pow] <;> ring

theorem Ser.pos (h : Ser f c ρ) (hA : ∀ ζ : ℂ, ‖ζ‖ < ρ → (f ζ).re ≤ A) (h0 : 0 < ρ) :
    Pos fun m => if m = 0 then A - (c 0).re else -(c m).re * ρ ^ m / 2 :=
  Pos.lim (eventually_of_mem (Ioo_mem_nhdsLT h0) fun _ hr => h.pos_of_lt hA hr.1 hr.2) fun m =>
    (Continuous.continuousWithinAt (by split_ifs <;> fun_prop)).tendsto

theorem deriv_le_of_re_le (h : DifferentiableOn ℂ f (ball 0 1)) (hA : ∀ ζ : ℂ, ‖ζ‖ < 1 → (f ζ).re ≤ A) :
    ‖deriv f 0‖ ≤ 2 * (A - (f 0).re) := by
  obtain ⟨c, h, a, b⟩ := exists_ser h
  --> c : ℕ → ℂ;  h : Ser f c 1;  a : c 0 = f 0;  b : c 1 = deriv f 0
  obtain ⟨ω, hω, e⟩ := exists_norm_eq_mul_self (deriv f 0)
  --> ω : ℂ;  hω : ‖ω‖ = 1;  e : ↑‖deriv f 0‖ = ω * deriv f 0
  have : Ser (fun ζ => f (ω * ζ)) (fun m => ω ^ m * c m) 1 := fun ζ hζ => (h _ (by simpa [hω])).congr_fun fun m => by ring
  have := neg_le_of_abs_le (Pos.abs_le (this.pos (fun ζ hζ => hA _ (by simpa [hω])) one_pos) 1)
  --> this : (-if 0 = 0 then A - (ω ^ 0 * c 0).re else -(ω ^ 0 * c 0).re * 1 ^ 0 / 2) ≤ if 1 = 0 then A - (ω ^ 0 * c 0).re else -(ω ^ 1 * c 1).re * 1 ^ 1 / 2
  simp [a, b, ← e, -mul_re] at this; /-> this : (f 0).re ≤ -‖deriv f 0‖ / 2 + A -/ linarith

end Hub.Hyper
end

section -- Hub.Hyper.Stable
/-! Stable multi-affine polynomials: a zero-free polydisc, and a sharp Szász inequality. -/

namespace Hub.Hyper
noncomputable section
open Finset Function Complex Metric
open scoped ComplexConjugate

def Aff (f : ℂ → ℂ) : Prop := ∀ t, f t = f 0 + t * (f 1 - f 0)

variable {α : Type} [Fintype α] [DecidableEq α] {F : (α → ℂ) → ℂ} {x y : α → ℂ}

structure Multi (F : (α → ℂ) → ℂ) : Prop where
  diff : Differentiable ℂ F
  aff : ∀ x i, Aff fun t => F (update x i t)

def pd (F : (α → ℂ) → ℂ) (i : α) (x : α → ℂ) : ℂ := F (update x i 1) - F (update x i 0)

theorem pd_comm (i j : α) : pd (pd F i) j x = pd (pd F j) i x := by
  obtain rfl | h := eq_or_ne i j
  --> ⊢ pd (pd F i) i x = pd (pd F i) i x
  · rfl
  --> h : i ≠ j
  · simp only [pd, update_comm h]; /-> ⊢ F (update (update x j 1) i 1) - F (update (update x j 1) i 0) - (F (update (update x j 0) i 1) - F (update (update x j 0) i 0)) = F (update (update x j 1) i 1) - F (update (update x j 0) i 1) - (F (update (update x j 1) i 0) - F (update (update x j 0) i 0)) -/ ring

theorem Multi.update (h : Multi F) (x : α → ℂ) (i : α) (t : ℂ) : F (update x i t) = F x + (t - x i) * pd F i x := by
  have a := h.aff x i t
  --> a : (fun t => F (Function.update x i t)) t = (fun t => F (Function.update x i t)) 0 + t * ((fun t => F (Function.update x i t)) 1 - (fun t => F (Function.update x i t)) 0)
  have b := h.aff x i (x i)
  --> b : (fun t => F (Function.update x i t)) (x i) = (fun t => F (Function.update x i t)) 0 + x i * ((fun t => F (Function.update x i t)) 1 - (fun t => F (Function.update x i t)) 0)
  simp only [update_eq_self] at a b
  --> a : F (Function.update x i t) = F (Function.update x i 0) + t * (F (Function.update x i 1) - F (Function.update x i 0))
  --> b : F x = F (Function.update x i 0) + x i * (F (Function.update x i 1) - F (Function.update x i 0))
  rw [a, b, pd]; /-> ⊢ F (Function.update x i 0) + t * (F (Function.update x i 1) - F (Function.update x i 0)) = F (Function.update x i 0) + x i * (F (Function.update x i 1) - F (Function.update x i 0)) + (t - x i) * (F (Function.update x i 1) - F (Function.update x i 0)) -/ ring

theorem Multi.pd (h : Multi F) (i : α) : Multi (pd F i) := by
  have (t : ℂ) : Differentiable ℂ fun x : α → ℂ => Function.update x i t := differentiable_pi.2 fun j => by
    --> t : ℂ;  j : α  ⊢ Differentiable ℂ fun x => Function.update x i t j
    simp only [update_apply]; /-> ⊢ Differentiable ℂ fun x => if j = i then t else x j -/ split_ifs <;> fun_prop
  refine ⟨(h.1.comp (this 1)).sub (h.1.comp (this 0)), fun x j t => ?_⟩
  --> x : α → ℂ;  j : α;  t : ℂ
  --> ⊢ (fun t => Hyper.pd F i (Function.update x j t)) t = (fun t => Hyper.pd F i (Function.update x j t)) 0 + t * ((fun t => Hyper.pd F i (Function.update x j t)) 1 - (fun t => Hyper.pd F i (Function.update x j t)) 0)
  obtain rfl | e := eq_or_ne j i
  --> this : ∀ (t : ℂ), Differentiable ℂ fun x => Function.update x j t
  --> ⊢ (fun t => Hyper.pd F j (Function.update x j t)) t = (fun t => Hyper.pd F j (Function.update x j t)) 0 + t * ((fun t => Hyper.pd F j (Function.update x j t)) 1 - (fun t => Hyper.pd F j (Function.update x j t)) 0)
  · simp [Hyper.pd]
  --> e : j ≠ i
  · simp only [Hyper.pd, update_comm e]; /-> ⊢ F (Function.update (Function.update x i 1) j t) - F (Function.update (Function.update x i 0) j t) = F (Function.update (Function.update x i 1) j 0) - F (Function.update (Function.update x i 0) j 0) + t * (F (Function.update (Function.update x i 1) j 1) - F (Function.update (Function.update x i 0) j 1) - (F (Function.update (Function.update x i 1) j 0) - F (Function.update (Function.update x i 0) j 0))) -/ linear_combination h.aff (Function.update x i 1) j t - h.aff (Function.update x i 0) j t

variable {𝕜 : Type} [NontriviallyNormedField 𝕜] [NormedAlgebra 𝕜 ℂ] {γ : 𝕜 → α → ℂ} {v : α → ℂ} {t : 𝕜}

theorem Multi.hasDerivAt (h : Multi F) (hγ : ∀ i, HasDerivAt (γ · i) (v i) t) :
    HasDerivAt (fun t => F (γ t)) (∑ i, Hyper.pd F i (γ t) * v i) t := by
  have d := (h.1 (γ t)).hasFDerivAt
  --> d : HasFDerivAt F (fderiv ℂ F (γ t)) (γ t)
  have (i : α) : fderiv ℂ F (γ t) (Pi.single i 1) = Hyper.pd F i (γ t) := by
    simpa [comp_def, h.update] using (d.comp_hasDerivAt_of_eq _ (hasDerivAt_update (γ t) i (γ t i)) (by simp)).deriv.symm
  refine ((d.restrictScalars 𝕜).comp_hasDerivAt t (hasDerivAt_pi.2 hγ)).congr_deriv ?_
  --> ⊢ (ContinuousLinearMap.restrictScalars 𝕜 (fderiv ℂ F (γ t))) v = ∑ i, Hyper.pd F i (γ t) * v i
  conv_lhs => rw [pi_eq_sum_univ' v]
  --> ⊢ … (∑ i, v i • Pi.single i 1) = ∑ i, Hyper.pd F i (γ t) * v i
  simp [this, mul_comm]

def ld (F : (α → ℂ) → ℂ) (i : α) (x : α → ℂ) : ℂ := pd F i x / F x

def ld₂ (F : (α → ℂ) → ℂ) (i j : α) (x : α → ℂ) : ℂ := pd (pd F i) j x / F x - ld F i x * ld F j x

theorem Multi.hasDerivAt_ld (h : Multi F) (hγ : ∀ i, HasDerivAt (γ · i) (v i) t) (h0 : F (γ t) ≠ 0) (i : α) :
    HasDerivAt (fun t => ld F i (γ t)) (∑ j, ld₂ F i j (γ t) * v j) t := by
  refine (((h.pd i).hasDerivAt hγ).div (h.hasDerivAt hγ) h0).congr_deriv ?_
  --> ⊢ ((∑ i_1, Hyper.pd (Hyper.pd F i) i_1 (γ t) * v i_1) * F (γ t) - Hyper.pd F i (γ t) * ∑ i, Hyper.pd F i (γ t) * v i) / F (γ t) ^ 2 = ∑ j, ld₂ F i j (γ t) * v j
  simp only [sum_mul, mul_sum, ← sum_sub_distrib, sum_div, ld₂, ld]
  --> ⊢ ∑ i_1, (… * F (γ t) - Hyper.pd F i (γ t) * (Hyper.pd F i_1 (γ t) * v i_1)) / F (γ t) ^ 2 = ∑ j, (Hyper.pd (Hyper.pd F i) j (γ t) / F (γ t) - Hyper.pd F i (γ t) / F (γ t) * (Hyper.pd F j (γ t) / F (γ t))) * v j
  congr! 1; /-> a✝ : x✝ ∈ univ  ⊢ (Hyper.pd (Hyper.pd F i) x✝ (γ t) * v x✝ * F (γ t) - Hyper.pd F i (γ t) * (Hyper.pd F x✝ (γ t) * v x✝)) / F (γ t) ^ 2 = (Hyper.pd (Hyper.pd F i) x✝ (γ t) / F (γ t) - Hyper.pd F i (γ t) / F (γ t) * (Hyper.pd F x✝ (γ t) / F (γ t))) * v x✝ -/ field_simp

structure Stable (F : (α → ℂ) → ℂ) : Prop extends Multi F where
  poly : Poly F
  upper : ∀ {x}, (∀ i, 0 < (x i).im) → F x ≠ 0
  lower : ∀ {x}, (∀ i, (x i).im < 0) → F x ≠ 0

theorem homotopy_ne {φ : ℝ → ℂ → ℂ} (hc : ContinuousOn ↿φ (Set.Icc 0 1 ×ˢ closedBall 0 1))
    (hd : ∀ t ∈ Set.Icc 0 1, DifferentiableOn ℂ (φ t) (closedBall 0 1))
    (hb : ∀ t ∈ Set.Icc 0 1, ∀ s ∈ sphere 0 1, φ t s ≠ 0) (h0 : ∀ s ∈ closedBall 0 1, φ 0 s ≠ 0) : φ 1 0 ≠ 0 := by
  obtain ⟨m, m0, hm⟩ := (isCompact_Icc.prod (isCompact_sphere 0 1)).exists_forall_le'
    (hc.norm.mono (Set.prod_mono le_rfl sphere_subset_closedBall)) fun p hp => norm_pos_iff.2 (hb _ hp.1 _ hp.2)
  --> m : ℝ;  m0 : 0 < m;  hm : ∀ b ∈ Set.Icc 0 1 ×ˢ sphere 0 1, m ≤ ‖↿φ b‖
  let ψ (p : unitInterval × closedBall (0 : ℂ) 1) := φ p.1 p.2
  have c : Continuous ψ := hc.comp_continuous (f := Prod.map Subtype.val Subtype.val) (by fun_prop) fun p => ⟨p.1.2, p.2.2⟩
  have e : {t | ∀ s, ψ (t, s) ≠ 0} = ⋂ s, {t | m ≤ ‖ψ (t, s)‖} := by
    ext t
    --> t : ↑unitInterval
    --> ⊢ t ∈ {t | ∀ (s : ↑(closedBall 0 1)), ψ (t, s) ≠ 0} ↔ t ∈ ⋂ s, {t | m ≤ ‖ψ (t, s)‖}
    rw [Set.mem_iInter]
    --> ⊢ t ∈ {t | ∀ (s : ↑(closedBall 0 1)), ψ (t, s) ≠ 0} ↔ ∀ (i : ↑(closedBall 0 1)), t ∈ {t | m ≤ ‖ψ (t, i)‖}
    refine ⟨fun h s => ?_, fun h s => norm_pos_iff.1 (m0.trans_le (h s))⟩
    --> h : t ∈ {t | ∀ (s : ↑(closedBall 0 1)), ψ (t, s) ≠ 0};  s : ↑(closedBall 0 1)
    --> ⊢ t ∈ {t | m ≤ ‖ψ (t, s)‖}
    have := norm_le_of_forall_mem_frontier_norm_le (C := m⁻¹) (z := s.1) isBounded_ball
      (((hd t t.2).inv fun s hs => h ⟨s, hs⟩).diffContOnCl_ball subset_rfl)
      (fun s hs => by simpa using! inv_anti₀ m0 (hm (t, s) ⟨t.2, frontier_ball_subset_sphere hs⟩)) (by simp [closure_ball])
    --> this : ‖(φ ↑t)⁻¹ ↑s‖ ≤ m⁻¹
    rwa [Pi.inv_apply, norm_inv, inv_le_inv₀ (norm_pos_iff.2 (h s)) m0] at this
  have : IsClopen {t | ∀ s, ψ (t, s) ≠ 0} := by
    refine ⟨e ▸ isClosed_iInter fun s => isClosed_le continuous_const (by fun_prop), ?_⟩
    --> ⊢ IsOpen {t | ∀ (s : ↑(closedBall 0 1)), ψ (t, s) ≠ 0}
    convert (isClosedMap_fst_of_compactSpace _ (isClosed_eq c continuous_zero)).isOpen_compl
    --> ⊢ {t | ∀ (s : ↑(closedBall 0 1)), ψ (t, s) ≠ 0} = (Prod.fst '' {y | ψ y = 0 y})ᶜ
    ext; /-> x✝ : ↑unitInterval  ⊢ x✝ ∈ {t | ∀ (s : ↑(closedBall 0 1)), ψ (t, s) ≠ 0} ↔ x✝ ∈ (Prod.fst '' {y | ψ y = 0 y})ᶜ -/ simp
  exact Set.eq_univ_iff_forall.1 (this.eq_univ ⟨0, fun s => h0 s s.2⟩) 1 ⟨0, by simp⟩

theorem one_add_ne {z : ℂ} (h : ‖z‖ < 1) : 1 + z ≠ 0 := slitPlane_ne_zero (mem_slitPlane_of_norm_lt_one h)

theorem Stable.polydisc (h : Stable F) (h0 : ∀ s : ℂ, ‖s‖ ≤ 1 → F (fun _ => s) ≠ 0) (hx : ∀ i, ‖x i‖ < 1) : F x ≠ 0 := by
  have a (t : ℝ) (ht : t ∈ Set.Icc 0 1) (i) : ‖t * x i‖ < 1 := by grw [norm_mul, Complex.norm_of_nonneg ht.1, ht.2]; /-> ⊢ 1 * ‖x i‖ < 1 -/ simp [hx]
  have b (t : ℝ) (ht : t ∈ Set.Icc 0 1) (s) (hs : s ∈ closedBall 0 1) (i) : 1 + s * (t * x i) ≠ 0 :=
    one_add_ne (by grw [norm_mul, mem_closedBall_zero_iff.1 hs, one_mul]; /-> t : ℝ;  ht : t ∈ Set.Icc 0 1;  s : ℂ;  hs : s ∈ closedBall 0 1;  i : α  ⊢ ‖↑t * x i‖ < 1 -/ exact a t ht i)
  refine fun e => homotopy_ne (φ := fun t s => F fun i => (t * x i + s) / (1 + s * (t * x i))) ?_ (fun t ht => ?_)
    (fun t ht s hs => ?_) (by simpa) (by simpa)
  --> e : F x = 0
  --> ⊢ ContinuousOn (↿fun t s => F fun i => (↑t * x i + s) / (1 + s * (↑t * x i))) (Set.Icc 0 1 ×ˢ closedBall 0 1)
  · exact h.diff.continuous.comp_continuousOn (continuousOn_pi.2 fun i => .div (by fun_prop) (by fun_prop) fun p hp => b _ hp.1 _ hp.2 i)
  --> e : F x = 0;  t : ℝ;  ht : t ∈ Set.Icc 0 1
  --> ⊢ DifferentiableOn ℂ (fun s => F fun i => (↑t * x i + s) / (1 + s * (↑t * x i))) (closedBall 0 1)
  · exact h.diff.comp_differentiableOn (differentiableOn_pi.2 fun i => .div (by fun_prop) (by fun_prop) fun s hs => b _ ht _ hs i)
  --> e : F x = 0;  t : ℝ;  ht : t ∈ Set.Icc 0 1;  s : ℂ;  hs : s ∈ sphere 0 1
  --> ⊢ (F fun i => (↑t * x i + s) / (1 + s * (↑t * x i))) ≠ 0
  specialize b t ht s (sphere_subset_closedBall hs)
  --> b : ∀ (i : α), 1 + s * (↑t * x i) ≠ 0
  specialize a t ht
  --> a : ∀ (i : α), ‖↑t * x i‖ < 1
  rw [mem_sphere_zero_iff_norm] at hs
  --> hs : ‖s‖ = 1
  have s1 : s.re * s.re + s.im * s.im = 1 := by simp [← normSq_apply, normSq_eq_norm_sq, hs]
  have e (w : ℂ) : ((w + s) / (1 + s * w)).im = s.im * ((1 - ‖w‖ ^ 2) / normSq (1 + s * w)) := by
    rw [div_im, ← sub_div, ← mul_div_assoc, ← normSq_eq_norm_sq, normSq_apply w]
    --> ⊢ ((w + s).im * (1 + s * w).re - (w + s).re * (1 + s * w).im) / normSq (1 + s * w) = s.im * (1 - (w.re * w.re + w.im * w.im)) / normSq (1 + s * w)
    congr 1; simp; /-> ⊢ (w.im + s.im) * (1 + (s.re * w.re - s.im * w.im)) - (w.re + s.re) * (s.re * w.im + s.im * w.re) = … -/ linear_combination (-w.im) * s1
  have p (i : α) := div_pos (sub_pos.2 (pow_lt_one₀ (norm_nonneg _) (a i) two_ne_zero)) (normSq_pos.2 (b i))
  --> p : ∀ (i : α), 0 < (1 - ‖↑t * x i‖ ^ 2) / normSq (1 + s * (↑t * x i))
  obtain c | c | c := lt_trichotomy s.im 0
  --> c : s.im < 0
  · exact h.lower fun i => e _ ▸ mul_neg_of_neg_of_pos c (p i)
  --> c : s.im = 0
  · convert h0 s hs.le with i
    --> i : α  ⊢ (↑t * x i + s) / (1 + s * (↑t * x i)) = s
    rw [div_eq_iff (b i)]
    --> ⊢ ↑t * x i + s = s * (1 + s * (↑t * x i))
    have : s * s = 1 := by simpa [Complex.ext_iff, c] using s1
    linear_combination (-t * x i) * this
  --> c : 0 < s.im
  · exact h.upper fun i => e _ ▸ mul_pos c (p i)

theorem Multi.root (h : Multi F) {i : α} (h0 : ld F i x ≠ 0) : F (Function.update x i (x i - (ld F i x)⁻¹)) = 0 := by
  simp [h.update, ld, (div_ne_zero_iff.1 h0).1]

theorem Multi.log_le (h : Multi F) (h0 : ∀ x, (∀ i, ‖x i‖ < 1) → F x ≠ 0) {r : α → ℝ} (hr : ∀ {i}, r i < 1) (hx : ∀ i, ‖x i‖ ≤ r i)
    (hy : ∀ i, ‖y i‖ ≤ r i) : Real.log ‖F x‖ - Real.log ‖F y‖ ≤ ∑ i, ‖x i - y i‖ / (1 - r i) := by
  suffices ∀ s : Finset α, Real.log ‖F (s.piecewise x y)‖ - Real.log ‖F y‖ ≤ ∑ i ∈ s, ‖x i - y i‖ / (1 - r i) by simpa using this univ
  have b (s : Finset α) (i) : ‖s.piecewise x y i‖ ≤ r i := piecewise_cases s x y (‖·‖ ≤ r i) (hx i) (hy i)
  have n (s : Finset α) := h0 _ fun i => (b s i).trans_lt hr
  --> n : ∀ (s : Finset α), F (s.piecewise x y) ≠ 0
  intro s
  --> s : Finset α
  induction s using Finset.induction with
  --> ⊢ Real.log ‖F (∅.piecewise x y)‖ - Real.log ‖F y‖ ≤ ∑ i ∈ ∅, ‖x i - y i‖ / (1 - r i)
  | empty => simp
  | insert i s hi ih =>
    --> i : α;  hi : i ∉ s
    --> ih : Real.log ‖F (s.piecewise x y)‖ - Real.log ‖F y‖ ≤ ∑ i ∈ s, ‖x i - y i‖ / (1 - r i)
    --> ⊢ Real.log ‖F ((insert i s).piecewise x y)‖ - Real.log ‖F y‖ ≤ ∑ i ∈ insert i s, ‖x i - y i‖ / (1 - r i)
    have l : ‖ld F i (s.piecewise x y)‖ ≤ (1 - r i)⁻¹ := by
      by_contra! c
      --> c : (1 - r i)⁻¹ < ‖ld F i (s.piecewise x y)‖  ⊢ False
      have r0 := sub_pos.2 (@hr i)
      --> r0 : 0 < 1 - r i
      refine h0 _ ((forall_update_iff _ fun _ w => ‖w‖ < 1).2 ⟨?_, fun j _ => (b s j).trans_lt hr⟩)
        (h.root (norm_pos_iff.1 ((inv_pos.2 r0).trans c)))
      --> ⊢ ‖s.piecewise x y i - (ld F i (s.piecewise x y))⁻¹‖ < 1
      grw [norm_sub_le, b, norm_inv]; /-> ⊢ r i + ‖ld F i (s.piecewise x y)‖⁻¹ < 1 -/ linarith [inv_lt_of_inv_lt₀ r0 c]
    have := Real.log_le_sub_one_of_pos (norm_pos_iff.2 (div_ne_zero (n (insert i s)) (n s)))
    --> this : Real.log ‖F ((insert i s).piecewise x y) / F (s.piecewise x y)‖ ≤ ‖F ((insert i s).piecewise x y) / F (s.piecewise x y)‖ - 1
    nth_rw 1 [norm_div, Real.log_div (by simp [n]) (by simp [n])] at this
    --> this : Real.log ‖F ((insert i s).piecewise x y)‖ - Real.log ‖F (s.piecewise x y)‖ ≤ …
    nth_rw 2 [piecewise_insert] at this
    --> this : … ≤ ‖F (Function.update (s.piecewise x y) i (x i)) / F (s.piecewise x y)‖ - 1
    grw [h.update, add_div, div_self (n s), mul_div_assoc, ← ld, norm_add_le, norm_mul, l] at this
    --> this : … ≤ ‖1‖ + ‖x i - s.piecewise x y i‖ * (1 - r i)⁻¹ - 1
    simp only [sum_insert hi, piecewise_eq_of_notMem _ _ _ hi, norm_one] at this ⊢
    --> this : Real.log ‖F ((insert i s).piecewise x y)‖ - Real.log ‖F (s.piecewise x y)‖ ≤ 1 + ‖x i - y i‖ * (1 - r i)⁻¹ - 1
    --> ⊢ … ≤ ‖x i - y i‖ / (1 - r i) + ∑ i ∈ s, ‖x i - y i‖ / (1 - r i)
    linear_combination this + ih

theorem Stable.im_ld (h : Stable F) (hx : ∀ i, 0 < (x i).im) (i : α) : (x i).im * ‖ld F i x‖ ^ 2 ≤ -(ld F i x).im := by
  by_cases h0 : ld F i x = 0
  --> h0 : ld F i x = 0
  · simp [h0]
  --> h0 : ¬ld F i x = 0
  by_contra! c
  --> c : -(ld F i x).im < (x i).im * ‖ld F i x‖ ^ 2  ⊢ False
  refine h.upper ((forall_update_iff _ fun _ w => 0 < im w).2 ⟨?_, fun j _ => hx j⟩) (h.root h0)
  --> ⊢ 0 < (x i - (ld F i x)⁻¹).im
  rwa [sub_im, inv_im, sub_pos, div_lt_iff₀ (normSq_pos.2 h0), normSq_eq_norm_sq]

theorem Stable.schwarz_pick (h : Stable F) (hx : ∀ i, 0 < (x i).im) (i : α) : ∑ j, ‖ld₂ F i j x‖ * (x j).im ≤ -(ld F i x).im := by
  choose ω hω e using fun j => exists_norm_eq_mul_self (ld₂ F i j x)
  --> ω : α → ℂ;  hω : ∀ (j : α), ‖ω j‖ = 1;  e : ∀ (j : α), ↑‖ld₂ F i j x‖ = ω j * ld₂ F i j x
  let γ (w : ℂ) (j : α) := x j - I * ((2 * (x j).im : ℝ) * (ω j * w / (1 + ω j * w)))
  have n (w : ℂ) (hw : ‖w‖ < 1) (j) : ‖ω j * w‖ < 1 := by simpa [hω]
  have p (w : ℂ) (hw : ‖w‖ < 1) (j) : 0 < (γ w j).im := by
    suffices ∀ z : ℂ, ‖z‖ < 1 → (z / (1 + z)).re < 1 / 2 by
      --> this : ∀ (z : ℂ), ‖z‖ < 1 → (z / (1 + z)).re < 1 / 2
      simp only [γ, sub_im, I_mul_im, re_ofReal_mul]; /-> ⊢ 0 < (x j).im - 2 * (x j).im * (ω j * w / (1 + ω j * w)).re -/ nlinarith [hx j, this _ (n w hw j)]
    intro z hz
    --> z : ℂ;  hz : ‖z‖ < 1
    have := pow_lt_one₀ (norm_nonneg _) hz two_ne_zero
    --> this : ‖z‖ ^ 2 < 1
    rw [div_re, ← add_div, div_lt_iff₀ (normSq_pos.2 (one_add_ne hz))]
    --> ⊢ z.re * (1 + z).re + z.im * (1 + z).im < 1 / 2 * normSq (1 + z)
    simp [← normSq_eq_norm_sq, normSq_apply] at this ⊢; /-> this : z.re * z.re + z.im * z.im < 1  ⊢ z.re * (1 + z.re) + z.im * z.im < 2⁻¹ * ((1 + z.re) * (1 + z.re) + z.im * z.im) -/ linarith
  have d (w : ℂ) (hw : ‖w‖ < 1) := h.hasDerivAt_ld (γ := γ) (fun j => have a := (hasDerivAt_id' w).const_mul (ω j)
    (((a.fun_div (a.const_add 1) (one_add_ne (n w hw j))).const_mul _).const_mul I).const_sub _) (h.upper (p w hw)) i |>.const_mul (-I)
  --> d : ∀ (w : ℂ), ‖w‖ < 1 → HasDerivAt (fun y => -I * ld F i (γ y)) (-I * ∑ j, ld₂ F i j (γ w) * -(I * (↑(2 * (x j).im) * ((ω j * 1 * (1 + ω j * w) - ω j * w * (ω j * 1)) / (1 + ω j * w) ^ 2)))) w
  have := deriv_le_of_re_le (A := 0) (fun w hw => (d w (by simpa using hw)).differentiableAt.differentiableWithinAt)
    fun w hw => by simpa using (mul_nonneg (p w hw i).le (sq_nonneg _)).trans (h.im_ld (p w hw) i)
  --> this : ‖deriv (fun y => -I * ld F i (γ y)) 0‖ ≤ 2 * (0 - (-I * ld F i (γ 0)).re)
  grw [(d 0 (by simp)).deriv, ← norm_neg, ← re_le_norm, show γ 0 = x by simp [γ],
    sum_congr rfl (g := fun j => -2 * I * (‖ld₂ F i j x‖ * (x j).im)) fun j _ => by simp [e]; ring, ← mul_sum] at this
  --> this : (-(-I * (-2 * I * ∑ i_1, ↑‖ld₂ F i i_1 x‖ * ↑(x i_1).im))).re ≤ 2 * (0 - (-I * ld F i x).re)
  simp at this; /-> this : 2 * ∑ x_1, ‖ld₂ F i x_1 x‖ * (x x_1).im ≤ -(2 * (ld F i x).im) -/ linarith

theorem Stable.hessian (h : Stable F) (hx : ∀ i, 0 < (x i).im) (v : α → ℂ) (c : α → ℝ) :
    ∑ i, (((∑ j, ld₂ F i j x * v j) * v i + ld F i x * ((-(‖v i‖ ^ 2 / (x i).im) : ℝ) * I - 2 * c i * v i)).re + -c i ^ 2 / 2) ≤ 0 := by
  let a (i j : α) := ‖ld₂ F i j x‖ * (x j).im * (‖v i‖ ^ 2 / (x i).im)
  have am (i j : α) : (ld₂ F i j x * v j * v i).re ≤ (a i j + a j i) / 2 - if i = j then 2 * (ld F i x * v i).re ^ 2 else 0 := by
    have := hx i; have := hx j
    --> this✝ : 0 < (x i).im;  this : 0 < (x j).im
    obtain rfl | e := eq_or_ne i j
    --> this : 0 < (x i).im
    --> ⊢ (ld₂ F i i x * v i * v i).re ≤ (a i i + a i i) / 2 - if i = i then 2 * (ld F i x * v i).re ^ 2 else 0
    · have : ld₂ F i i x = -ld F i x ^ 2 := by simp [ld₂, pd, sq]
      simp [a, this, Complex.sq_norm, normSq_apply]; simp [sq]; apply le_of_eq; field
    --> e : i ≠ j
    grw [re_le_norm, if_neg e]
    --> ⊢ ‖ld₂ F i j x * v j * v i‖ ≤ (a i j + a j i) / 2 - 0
    simp only [a, show ld₂ F j i x = ld₂ F i j x by rw [ld₂, pd_comm, mul_comm, ld₂], norm_mul]
    --> ⊢ ‖ld₂ F i j x‖ * ‖v j‖ * ‖v i‖ ≤ (‖ld₂ F i j x‖ * (x j).im * (‖v i‖ ^ 2 / (x i).im) + ‖ld₂ F i j x‖ * (x i).im * (‖v j‖ ^ 2 / (x j).im)) / 2 - 0
    field_simp
    --> ⊢ ‖ld₂ F i j x‖ * ‖v j‖ * ‖v i‖ * (x j).im * (x i).im * 2 ≤ ‖ld₂ F i j x‖ * (‖v i‖ ^ 2 * (x j).im ^ 2 + ‖v j‖ ^ 2 * (x i).im ^ 2) - (x j).im * (x i).im * 2 * 0
    nlinarith [mul_nonneg (norm_nonneg (ld₂ F i j x)) (sq_nonneg ((x j).im * ‖v i‖ - (x i).im * ‖v j‖))]
  trans ∑ i, (∑ j, (a i j + a j i) / 2 - ∑ j, a i j)
  --> ⊢ … ≤ ∑ i, (∑ j, (a i j + a j i) / 2 - ∑ j, a i j)
  · gcongr with i
    --> i : α;  a✝ : i ∈ univ  ⊢ … + -c i ^ 2 / 2 ≤ ∑ j, (a i j + a j i) / 2 - ∑ j, a i j
    have := hx i
    --> this : 0 < (x i).im
    grw [add_re, sum_mul, re_sum, sum_le_sum fun j _ => am i j, ← sum_mul, h.schwarz_pick hx]
    --> ⊢ ∑ i_1, ((a i i_1 + a i_1 i) / 2 - if i = i_1 then 2 * (ld F i x * v i).re ^ 2 else 0) + (ld F i x * …).re + -c i ^ 2 / 2 ≤ ∑ j, (a i j + a j i) / 2 - -(ld F i x).im * (‖v i‖ ^ 2 / (x i).im)
    have := sq_nonneg (c i + 2 * (ld F i x * v i).re)
    --> this : 0 ≤ (c i + 2 * (ld F i x * v i).re) ^ 2
    simp [-ofReal_div] at this ⊢; /-> this : 0 ≤ (c i + 2 * ((ld F i x).re * (v i).re - (ld F i x).im * (v i).im)) ^ 2  ⊢ ∑ x, (a i x + a x i) / 2 - 2 * ((ld F i x).re * (v i).re - (ld F i x).im * (v i).im) ^ 2 + (-((ld F i x).re * (2 * c i * (v i).re)) - (ld F i x).im * (-(‖v i‖ ^ 2 / (x i).im) - 2 * c i * (v i).im)) + -c i ^ 2 / 2 ≤ ∑ x, (a i x + a x i) / 2 + (ld F i x).im * (‖v i‖ ^ 2 / (x i).im) -/ linarith
  --> ⊢ ∑ i, (∑ j, (a i j + a j i) / 2 - ∑ j, a i j) ≤ 0
  · simp only [sum_sub_distrib, ← sum_div, sum_add_distrib]
    --> ⊢ (∑ x, ∑ x_1, a x x_1 + ∑ x, ∑ x_1, a x_1 x) / 2 - ∑ x, ∑ x_1, a x x_1 ≤ 0
    rw [sum_comm (f := fun i j => a j i)]; /-> ⊢ (∑ x, ∑ x_1, a x x_1 + ∑ y, ∑ x, a y x) / 2 - ∑ x, ∑ x_1, a x x_1 ≤ 0 -/ simp

/-- The derivative, at `a`, of the path to `b` along which `re` and `normSq` are affine. -/
def tangent (a b : ℂ) : ℂ := (b.re - a.re : ℝ) + ((b.im ^ 2 - a.im ^ 2 + (b.re - a.re) ^ 2) / (2 * a.im) : ℝ) * I

theorem exists_path {a b : ℂ} (ha : 0 < a.im) (hb : 0 < b.im) : ∃ γ v : ℝ → ℂ, γ 0 = a ∧ γ 1 = b ∧ v 0 = tangent a b ∧
    ∀ t ∈ Set.Icc 0 1, 0 < (γ t).im ∧ HasDerivAt γ (v t) t ∧ HasDerivAt v ((-(‖v t‖ ^ 2 / (γ t).im) : ℝ) * I) t := by
  let d := b.re - a.re
  let c := b.im ^ 2 - a.im ^ 2 + d ^ 2
  let q (t : ℝ) := a.im ^ 2 + t * (c - t * d ^ 2)
  refine ⟨fun t => (a.re + t * d : ℝ) + √(q t) * I, fun t => d + ((c - t * (2 * d ^ 2)) / (2 * √(q t)) : ℝ) * I,
    by simp [q, ha.le], by simp [q, c, d, hb.le], by simp [q, c, d, ha.le, tangent], fun t ⟨t0, t1⟩ => ?_⟩
  --> t : ℝ;  x✝ : t ∈ Set.Icc 0 1;  t0 : 0 ≤ t;  t1 : t ≤ 1
  --> ⊢ 0 < ((fun t => ↑(a.re + t * d) + ↑√(q t) * I) t).im ∧ HasDerivAt (fun t => ↑(a.re + t * d) + ↑√(q t) * I) ((fun t => ↑d + ↑((c - t * (2 * d ^ 2)) / (2 * √(q t))) * I) t) t ∧ HasDerivAt (fun t => ↑d + ↑((c - t * (2 * d ^ 2)) / (2 * √(q t))) * I) (↑(-(‖(fun t => ↑d + ↑((c - t * (2 * d ^ 2)) / (2 * √(q t))) * I) t‖ ^ 2 / ((fun t => ↑(a.re + t * d) + ↑√(q t) * I) t).im)) * I) t
  have q0 : 0 < q t := by
    have := convex_Ioi (0 : ℝ) (pow_pos hb 2) (pow_pos ha 2) t0 (sub_nonneg.2 t1) (by ring)
    --> this : t • b.im ^ 2 + (1 - t) • a.im ^ 2 ∈ Set.Ioi 0
    simp [q, c] at this ⊢
    --> this : 0 < t * b.im ^ 2 + (1 - t) * a.im ^ 2
    --> ⊢ 0 < a.im ^ 2 + t * (b.im ^ 2 - a.im ^ 2 + d ^ 2 - t * d ^ 2)
    linarith [mul_nonneg (mul_nonneg t0 (sub_nonneg.2 t1)) (sq_nonneg d)]
  have i := hasDerivAt_id' t
  --> i : HasDerivAt (fun x => x) 1 t
  have dq : HasDerivAt q (c - t * (2 * d ^ 2)) t := ((i.mul ((i.mul_const _).const_sub c)).const_add _).congr_deriv (by ring)
  have ds := dq.sqrt q0.ne'
  --> ds : HasDerivAt (fun y => √(q y)) ((c - t * (2 * d ^ 2)) / (2 * √(q t))) t
  refine ⟨by simpa, (((i.mul_const d).const_add _).ofReal_comp.add (ds.ofReal_comp.mul_const I)).congr_deriv (by simp),
    (((((i.mul_const _).const_sub c).div (ds.const_mul 2) (by positivity)).ofReal_comp.mul_const I).const_add _).congr_deriv ?_⟩
  --> ⊢ ↑((-(1 * (2 * d ^ 2)) * (2 * √(q t)) - (c - t * (2 * d ^ 2)) * (2 * …)) / (2 * √(q t)) ^ 2) * I = … * I
  congr 2
  --> ⊢ … / (2 * √(q t)) ^ 2 = -…
  simp only [← normSq_eq_norm_sq, normSq_add_mul_I]; simp; field_simp; /-> ⊢ -(2 ^ 2 * d ^ 2 * √(q t) ^ 2) - (c - 2 * d ^ 2 * t) ^ 2 = -(2 ^ 2 * d ^ 2 * √(q t) ^ 2 + (c - 2 * d ^ 2 * t) ^ 2) -/ ring

theorem exists_path' {a b : ℂ} {p : ℝ} (ha : 0 < a.im) (hb : 0 < b.im) (hp : 0 < p) : ∃ (γ v : ℝ → ℂ) (l c : ℝ → ℝ),
    (γ 0 = a ∧ γ 1 = b ∧ v 0 = p * tangent a b ∧ l 0 = 0 ∧ l 1 = Real.log p ∧ c 0 = p - 1) ∧
    ∀ t ∈ Set.Icc 0 1, 0 < (γ t).im ∧ HasDerivAt γ (v t) t ∧ HasDerivAt v ((-(‖v t‖ ^ 2 / (γ t).im) : ℝ) * I - 2 * c t * v t) t ∧
      HasDerivAt l (c t) t ∧ HasDerivAt c (-c t ^ 2) t := by
  obtain ⟨γ, v, γ0, γ1, v0, h⟩ := exists_path ha hb
  --> γ v : ℝ → ℂ;  γ0 : γ 0 = a;  γ1 : γ 1 = b;  v0 : v 0 = tangent a b
  --> h : ∀ t ∈ Set.Icc 0 1, 0 < (γ t).im ∧ HasDerivAt γ (v t) t ∧ HasDerivAt v (↑(-(‖v t‖ ^ 2 / (γ t).im)) * I) t
  let q (t : ℝ) := 1 + t * (p - 1)
  refine ⟨fun t => γ (t * p / q t), fun t => (p / q t ^ 2) • v (t * p / q t), fun t => Real.log (q t), fun t => (p - 1) / q t,
    by simp [q, γ0, γ1, v0, hp.ne'], fun t ⟨t0, t1⟩ => ?_⟩
  --> t : ℝ;  x✝ : t ∈ Set.Icc 0 1;  t0 : 0 ≤ t;  t1 : t ≤ 1  ⊢ (long)
  have q0 : 0 < q t := by simp only [q]; /-> ⊢ 0 < 1 + t * (p - 1) -/ cases le_total p 1 <;> nlinarith
  obtain ⟨h0, dγ, dv⟩ := h (t * p / q t) ⟨by positivity, (div_le_one q0).2 (by linarith)⟩
  --> h0 : 0 < (γ (t * p / q t)).im;  dγ : HasDerivAt γ (v (t * p / q t)) (t * p / q t)
  --> dv : HasDerivAt v (↑(-(‖v (t * p / q t)‖ ^ 2 / (γ (t * p / q t)).im)) * I) (t * p / q t)  ⊢ (long)
  have dq : HasDerivAt q (p - 1) t := (hasDerivAt_mul_const _).const_add 1
  have d : HasDerivAt (fun t => t * p / q t) (p / q t ^ 2) t := ((hasDerivAt_mul_const p).div dq q0.ne').congr_deriv (by ring)
  refine ⟨h0, dγ.scomp t d, (((hasDerivAt_const t p).fun_div (dq.fun_pow 2) (by positivity)).fun_smul (dv.scomp t d)).congr_deriv ?_,
    dq.log q0.ne', ((hasDerivAt_const t _).div dq q0.ne').congr_deriv (by field)⟩
  --> ⊢ (p / q t ^ 2) • (p / q t ^ 2) • (↑(-(‖v (t * p / q t)‖ ^ 2 / (γ (t * p / q t)).im)) * I) + ((0 * q t ^ 2 - p * (↑2 * q t ^ (2 - 1) * (p - 1))) / (q t ^ 2) ^ 2) • (v ∘ fun t => t * p / q t) t = ↑(-(‖(fun t => (p / q t ^ 2) • v (t * p / q t)) t‖ ^ 2 / ((fun t => γ (t * p / q t)) t).im)) * I - 2 * ↑((fun t => (p - 1) / q t) t) * (fun t => (p / q t ^ 2) • v (t * p / q t)) t
  simp [abs_of_pos hp]; /-> ⊢ -(↑p / ↑(q t) ^ 2 * (↑p / ↑(q t) ^ 2 * (↑‖v (t * p / q t)‖ ^ 2 / ↑(γ (t * p / q t)).im * I))) + -(↑p * (2 * ↑(q t) * (↑p - 1))) / (↑(q t) ^ 2) ^ 2 * v (t * p / q t) = -((↑p / ↑(q t) ^ 2 * ↑‖v (t * p / q t)‖) ^ 2 / ↑(γ (t * p / q t)).im * I) - 2 * ((↑p - 1) / ↑(q t)) * (↑p / ↑(q t) ^ 2 * v (t * p / q t)) -/ field

theorem Stable.concave (h : Stable F) (hx : ∀ i, 0 < (x i).im) (hy : ∀ i, 0 < (y i).im) {d : α → ℝ} (hd : ∀ i, 0 < d i) :
    ‖F y‖ * ∏ i, d i ≤ ‖F x‖ * Real.exp (∑ i, ((ld F i x * ((d i ^ 2 : ℝ) * tangent (x i) (y i))).re + (d i ^ 2 - 1) / 2)) := by
  choose γ v l c ends p dγ dv dl dc using fun i => exists_path' (hx i) (hy i) (pow_pos (hd i) 2)
  --> γ v : α → ℝ → ℂ;  l c : α → ℝ → ℝ
  --> ends : ∀ (i : α), γ i 0 = x i ∧ γ i 1 = y i ∧ v i 0 = ↑(d i ^ 2) * tangent (x i) (y i) ∧ l i 0 = 0 ∧ l i 1 = Real.log (d i ^ 2) ∧ c i 0 = d i ^ 2 - 1
  --> p : ∀ (i : α), ∀ t ∈ Set.Icc 0 1, 0 < (γ i t).im
  --> dγ : ∀ (i : α), ∀ t ∈ Set.Icc 0 1, HasDerivAt (γ i) (v i t) t
  --> dv : ∀ (i : α), ∀ t ∈ Set.Icc 0 1, HasDerivAt (v i) (↑(-(‖v i t‖ ^ 2 / (γ i t).im)) * I - 2 * ↑(c i t) * v i t) t
  --> dl : ∀ (i : α), ∀ t ∈ Set.Icc 0 1, HasDerivAt (l i) (c i t) t
  --> dc : ∀ (i : α), ∀ t ∈ Set.Icc 0 1, HasDerivAt (c i) (-c i t ^ 2) t
  have d1 (t : ℝ) (ht : t ∈ Set.Icc 0 1) :
      HasDerivAt (fun t => Real.log ‖F (γ · t)‖ + ∑ i, l i t / 2) (∑ i, ((ld F i (γ · t) * v i t).re + c i t / 2)) t := by
    have := h.upper (p · t ht)
    --> this : (F fun x => γ x t) ≠ 0
    rw [sum_add_distrib, ← re_sum]
    --> ⊢ HasDerivAt … ((∑ i, (ld F i fun x => γ x t) * v i t).re + ∑ x, c x t / 2) t
    refine .fun_add ?_ (.fun_sum fun i _ => (dl i t ht).div_const 2)
    --> ⊢ HasDerivAt (fun t => Real.log ‖F fun x => γ x t‖) (∑ i, (ld F i fun x => γ x t) * v i t).re t
    convert ((h.hasDerivAt (γ := fun t i => γ i t) (dγ · t ht)).norm_sq.log (by simpa)).div_const 2 using 1 <;> try rfl
    --> ⊢ (fun t => Real.log ‖F fun x => γ x t‖) = fun x => Real.log (‖F fun i => γ i x‖ ^ 2) / 2
    · simp
    --> ⊢ … = 2 * inner ℝ (F fun i => γ i t) (∑ i, (pd F i fun i => γ i t) * v i t) / ‖F fun i => γ i t‖ ^ 2 / 2
    · simp only [ld, div_mul_eq_mul_div, ← sum_div, div_re, normSq_eq_norm_sq, Complex.inner, mul_re, conj_re, conj_im]; /-> ⊢ (∑ i, (pd F i fun x => γ x t) * v i t).re * (F fun x => γ x t).re / ‖F fun x => γ x t‖ ^ 2 + (∑ i, (pd F i fun x => γ x t) * v i t).im * (F fun x => γ x t).im / ‖F fun x => γ x t‖ ^ 2 = 2 * (….re * (F fun x => γ x t).re - (∑ i, (pd F i fun i => γ i t) * v i t).im * -(F fun x => γ x t).im) / ‖F fun x => γ x t‖ ^ 2 / 2 -/ ring
  have d2 (t : ℝ) (ht : t ∈ Set.Icc 0 1) := HasDerivAt.fun_sum (u := univ) fun i _ => (reCLM.hasFDerivAt.comp_hasDerivAt t <|
    (h.hasDerivAt_ld (γ := fun t i => γ i t) (dγ · t ht) (h.upper (p · t ht)) i).fun_mul (dv i t ht)).fun_add ((dc i t ht).div_const 2)
  --> d2 : ∀ t ∈ Set.Icc 0 1, HasDerivAt (fun y => ∑ i, ((⇑reCLM ∘ fun i_1 => (ld F i fun i => γ i i_1) * v i i_1) y + c i y / 2)) (∑ i, (reCLM ((∑ j, (ld₂ F i j fun i => γ i t) * v j t) * v i t + (ld F i fun i => γ i t) * (↑(-(‖v i t‖ ^ 2 / (γ i t).im)) * I - 2 * ↑(c i t) * v i t)) + -c i t ^ 2 / 2)) t
  obtain ⟨t, ht, e⟩ := exists_hasDerivAt_eq_slope _ _ one_pos (HasDerivAt.continuousOn d1) fun t ht => d1 t (Set.Ioo_subset_Icc_self ht)
  --> t : ℝ;  ht : t ∈ Set.Ioo 0 1
  --> e : ∑ i, (((ld F i fun x => γ x t) * v i t).re + c i t / 2) = (Real.log ‖F fun x => γ x 1‖ + ∑ i, l i 1 / 2 - (Real.log ‖F fun x => γ x 0‖ + ∑ i, l i 0 / 2)) / (1 - 0)
  have := antitoneOn_of_hasDerivWithinAt_nonpos (convex_Icc 0 1) (HasDerivAt.continuousOn d2)
    (fun t ht => (d2 t (interior_subset ht)).hasDerivWithinAt) (fun t ht => h.hessian (p · t (interior_subset ht)) _ _)
    (by simp) (Set.Ioo_subset_Icc_self ht) ht.1.le
  --> this : (fun y => ∑ i, ((⇑reCLM ∘ fun i_1 => (ld F i fun i => γ i i_1) * v i i_1) y + c i y / 2)) t ≤ (fun y => ∑ i, ((⇑reCLM ∘ fun i_1 => (ld F i fun i => γ i i_1) * v i i_1) y + c i y / 2)) 0
  simp only [comp, reCLM_apply, e, ends] at this
  --> this : (Real.log ‖F fun x => y x‖ + ∑ x, Real.log (d x ^ 2) / 2 - (Real.log ‖F fun x_1 => x x_1‖ + ∑ x, 0 / 2)) / (1 - 0) ≤ ∑ x_1, (((ld F x_1 fun x_2 => x x_2) * (↑(d x_1 ^ 2) * tangent (x x_1) (y x_1))).re + (d x_1 ^ 2 - 1) / 2)
  grw [← this]
  --> ⊢ ‖F y‖ * ∏ i, d i ≤ ‖F x‖ * Real.exp ((Real.log ‖F fun x => y x‖ + ∑ x, Real.log (d x ^ 2) / 2 - (Real.log ‖F fun x_1 => x x_1‖ + ∑ x, 0 / 2)) / (1 - 0))
  simp [Real.exp_sub, Real.exp_add, Real.exp_sum, hd, Real.exp_log, h.upper hx, h.upper hy, mul_div_cancel₀]

theorem Stable.reflect (h : Stable F) (hx : ∀ i, (x i).im ≠ 0) : ‖F x‖ ≤ ‖F fun i => ⟨(x i).re, |(x i).im|⟩‖ := by
  obtain ⟨p, hp⟩ := h.poly.line (fun i => ⟨(x i).re, max (x i).im 0⟩) fun i => ⟨max (-(x i).im) 0, 0⟩
  --> p : Polynomial ℂ
  --> hp : ∀ (t : ℂ), Polynomial.eval t p = F fun i => { re := (x i).re, im := max (x i).im 0 } + t * { re := max (-(x i).im) 0, im := 0 }
  have := norm_eval_le (p := p) (a := -I) (b := I) fun z hz => by
    --> z : ℂ;  hz : Polynomial.eval z p = 0  ⊢ ‖-I - z‖ ≤ ‖I - z‖
    have : z.im ≤ 0 := by
      by_contra! c
      --> c : 0 < z.im  ⊢ False
      refine h.upper (fun i => ?_) (hp z ▸ hz)
      --> i : α  ⊢ 0 < ({ re := (x i).re, im := max (x i).im 0 } + z * { re := max (-(x i).im) 0, im := 0 }).im
      obtain a | a := (hx i).lt_or_gt <;> simp [a.le, a, mul_neg_iff, c]
    rw [← sq_le_sq₀ (norm_nonneg _) (norm_nonneg _)]
    --> ⊢ ‖-I - z‖ ^ 2 ≤ ‖I - z‖ ^ 2
    simp [← normSq_eq_norm_sq, normSq_sub]; /-> ⊢ 1 + normSq z + 2 * z.im ≤ 1 + normSq z - 2 * z.im -/ linarith
  --> this : ‖Polynomial.eval (-I) p‖ ≤ ‖Polynomial.eval I p‖
  rw [hp, hp] at this
  --> this : ‖F fun i => { re := (x i).re, im := max (x i).im 0 } + -I * { re := max (-(x i).im) 0, im := 0 }‖ ≤ ‖F fun i => { re := (x i).re, im := max (x i).im 0 } + I * { re := max (-(x i).im) 0, im := 0 }‖
  convert this using 4 <;> simp [Complex.ext_iff] <;> grind

def form (h u v : ℂ) : ℝ := h.re * (v * conj u).re - h.im * (normSq v - normSq u) / 2 + normSq u / 2

theorem Stable.szasz (h : Stable F) {d : α → ℂ} (hd : ∀ i, d i ≠ 0) : ∀ x,
    ‖F x * ∏ i, d i‖ ≤ ‖F fun _ => I‖ * Real.exp (∑ i, (form (ld F i fun _ => I) (d i) (x i * d i) - 1 / 2)) := by
  have := h.diff.continuous
  --> this : Continuous F
  refine (dense_pi .univ fun _ _ => (dense_compl_singleton 0).preimage isOpenMap_im).induction (fun x hx => ?_)
    (isClosed_le (by fun_prop) (by unfold form; /-> ⊢ Continuous fun x => ‖F fun x => I‖ * Real.exp (∑ i, ((ld F i fun x => I).re * (x i * d i * (starRingEnd ℂ) (d i)).re - (ld F i fun x => I).im * (normSq (x i * d i) - normSq (d i)) / 2 + normSq (d i) / 2 - 1 / 2)) -/ fun_prop))
  --> x : α → ℂ;  hx : x ∈ Set.univ.pi fun x => im ⁻¹' {0}ᶜ
  grw [norm_mul, norm_prod, h.reflect (x := x) (hx · trivial),
    h.concave (x := fun _ => I) (by simp) (fun i => abs_pos.2 (hx i trivial)) (by simpa)]
  --> ⊢ ‖F fun x => I‖ * Real.exp (∑ i, (((ld F i fun x => I) * (↑(‖d i‖ ^ 2) * tangent I { re := (x i).re, im := |(x i).im| })).re + (‖d i‖ ^ 2 - 1) / 2)) ≤ …
  gcongr 3
  --> i : α;  a✝ : i ∈ univ  ⊢ … + (‖d i‖ ^ 2 - 1) / 2 ≤ … - 1 / 2
  simp only [tangent, ← mk_eq_add_mul_I, Complex.sq_norm, form, normSq_apply]
  simp; linarith

end
end Hub.Hyper
end

section -- Hub.Hyper.Psi
/-! The partition function as a stable polynomial in the coordinates of the ball. -/

namespace Hub.Hyper
noncomputable section
open Finset Matrix Fock Function Numerics
open scoped Kronecker Polynomial

def probe (x : ℝ) : ℝ := ∑ k ∈ range 5, hy_probe k * Real.log (1 + x / (k + 1))

theorem probe_mono : MonotoneOn probe (.Ici 0) := by
  have d (x : ℝ) (h : 0 ≤ x) : HasDerivAt probe (((x - hy_m 0) * (x - hy_m 1)) ^ 2 / ∏ k ∈ range 5, (k + 1 + x)) x := by
    refine (HasDerivAt.fun_sum fun (k : ℕ) _ => ((((hasDerivAt_id' x).div_const (k + 1 : ℝ)).const_add 1).log (by positivity)).const_mul (hy_probe k)).congr_deriv ?_
    --> ⊢ ∑ i ∈ range 5, hy_probe i * (1 / (↑i + 1) / (1 + x / (↑i + 1))) = ((x - hy_m 0) * (x - hy_m 1)) ^ 2 / ∏ k ∈ range 5, (↑k + 1 + x)
    norm_num [sum_range_succ, prod_range_succ, hy_probe]; /-> ⊢ ((1 + hy_m 0) * (1 + hy_m 1)) ^ 2 / 24 * (1 + x)⁻¹ + -((2 + hy_m 0) * (2 + hy_m 1)) ^ 2 / 6 * (1 / 2 / (1 + x / 2)) + ((3 + hy_m 0) * (3 + hy_m 1)) ^ 2 / 4 * (1 / 3 / (1 + x / 3)) + -((4 + hy_m 0) * (4 + hy_m 1)) ^ 2 / 6 * (1 / 4 / (1 + x / 4)) + ((5 + hy_m 0) * (5 + hy_m 1)) ^ 2 / 24 * (1 / 5 / (1 + x / 5)) = ((x - hy_m 0) * (x - hy_m 1)) ^ 2 / ((1 + x) * (2 + x) * (3 + x) * (4 + x) * (5 + x)) -/ field
  exact monotoneOn_of_hasDerivWithinAt_nonneg (convex_Ici _) (fun x h => (d x h).continuousAt.continuousWithinAt)
    (fun x h => (d x (interior_subset h)).hasDerivWithinAt) fun x h => by have : 0 ≤ x := interior_subset h; /-> x : ℝ;  h : x ∈ interior (Set.Ici 0)  ⊢ 0 ≤ ((x - hy_m 0) * (x - hy_m 1)) ^ 2 / ∏ k ∈ range 5, (↑k + 1 + x) -/ positivity

open Polynomial in
/-- Roots in `[-1, 1]` of a real-rooted polynomial show on the imaginary axis. -/
theorem probe_le (h : 0 < hy_m 2) {p : ℂ[X]} (H : ∀ z, p.eval z = 0 → z.im = 0 ∧ z ≠ 0) {t : ℂ} (t1 : ‖t‖ ≤ 1) (ht : p.eval t = 0) (ht' : p.eval (-t) = 0) :
    let F (p : ℂ[X]) := ∑ k ∈ range 5, hy_probe k * Real.log (‖p.eval (√(hy_m 2 / (k + 1)) * .I : ℂ)‖ / ‖p.eval 0‖)
    probe (hy_m 2) ≤ F p := by
  intro F
  --> F : ℂ[X] → ℝ  ⊢ probe (hy_m 2) ≤ F p
  have a (z : ℂ) (q : ℂ[X]) (H : ∀ w, ((X - C z) * q).eval w = 0 → w.im = 0 ∧ w ≠ 0) :
      (∀ w, q.eval w = 0 → w.im = 0 ∧ w ≠ 0) ∧ F ((X - C z) * q) = probe (hy_m 2 / ‖z‖ ^ 2) / 2 + F q := by
    have Q (w) (e : q.eval w = 0) := H w (by simp [e])
    --> Q : ∀ (w : ℂ), Polynomial.eval w q = 0 → w.im = 0 ∧ w ≠ 0
    have n (w : ℂ) (e : w.re = 0) : q.eval w ≠ 0 := fun k => (Q w k).2 (Complex.ext e (Q w k).1)
    obtain ⟨r, z0⟩ := H z (by simp)
    --> r : z.im = 0;  z0 : z ≠ 0
    lift z to ℝ using r
    --> z : ℝ;  H : ∀ (w : ℂ), Polynomial.eval w ((X - C ↑z) * q) = 0 → w.im = 0 ∧ w ≠ 0;  z0 : ↑z ≠ 0
    --> ⊢ … ∧ F ((X - C ↑z) * q) = probe (hy_m 2 / ‖↑z‖ ^ 2) / 2 + F q
    rw [Complex.ofReal_ne_zero] at z0
    --> z0 : z ≠ 0
    refine ⟨Q, ?_⟩
    --> ⊢ F ((X - C ↑z) * q) = probe (hy_m 2 / ‖↑z‖ ^ 2) / 2 + F q
    simp only [F, probe, sum_div, ← sum_add_distrib, eval_mul, norm_mul, mul_div_mul_comm, eval_sub, eval_X, eval_C]
    --> ⊢ ∑ x ∈ range 5, hy_probe x * Real.log (‖↑√(hy_m 2 / (↑x + 1)) * Complex.I - ↑z‖ / ‖0 - ↑z‖ * (‖Polynomial.eval (↑√(hy_m 2 / (↑x + 1)) * Complex.I) q‖ / ‖Polynomial.eval 0 q‖)) = ∑ x ∈ range 5, (hy_probe x * Real.log (1 + hy_m 2 / ‖↑z‖ ^ 2 / (↑x + 1)) / 2 + hy_probe x * Real.log (‖Polynomial.eval (↑√(hy_m 2 / (↑x + 1)) * Complex.I) q‖ / ‖Polynomial.eval 0 q‖))
    congr! 1 with k
    --> k : ℕ;  a✝ : k ∈ range 5
    --> ⊢ hy_probe k * Real.log (‖↑√(hy_m 2 / (↑k + 1)) * Complex.I - ↑z‖ / ‖0 - ↑z‖ * (‖Polynomial.eval (↑√(hy_m 2 / (↑k + 1)) * Complex.I) q‖ / ‖Polynomial.eval 0 q‖)) = hy_probe k * Real.log (1 + hy_m 2 / ‖↑z‖ ^ 2 / (↑k + 1)) / 2 + hy_probe k * Real.log (‖Polynomial.eval (↑√(hy_m 2 / (↑k + 1)) * Complex.I) q‖ / ‖Polynomial.eval 0 q‖)
    have : ‖√(hy_m 2 / (k + 1)) * Complex.I - z‖ / ‖0 - (z : ℂ)‖ = √(1 + hy_m 2 / ‖(z : ℂ)‖ ^ 2 / (k + 1)) := by
      rw [eq_comm, Real.sqrt_eq_iff_eq_sq (by positivity) (by positivity), div_pow, Complex.sq_norm (_ - _), div_right_comm]
      --> ⊢ 1 + hy_m 2 / (↑k + 1) / ‖↑z‖ ^ 2 = Complex.normSq (↑√(hy_m 2 / (↑k + 1)) * Complex.I - ↑z) / ‖0 - ↑z‖ ^ 2
      nth_rw 1 [← Real.sq_sqrt (x := hy_m 2 / _) (by positivity)]
      --> ⊢ 1 + √(hy_m 2 / (↑k + 1)) ^ 2 / ‖↑z‖ ^ 2 = …
      generalize √_ = y
      --> y : ℝ  ⊢ 1 + y ^ 2 / ‖↑z‖ ^ 2 = Complex.normSq (↑y * Complex.I - ↑z) / ‖0 - ↑z‖ ^ 2
      simp [Complex.normSq_apply]; /-> ⊢ 1 + y ^ 2 / z ^ 2 = (z * z + y * y) / z ^ 2 -/ field
    rw [this, Real.log_mul (by positivity) (by simp [n]), Real.log_sqrt (by positivity)]; /-> ⊢ hy_probe k * (… / 2 + …) = hy_probe k * Real.log (1 + hy_m 2 / ‖↑z‖ ^ 2 / (↑k + 1)) / 2 + hy_probe k * Real.log (‖Polynomial.eval (↑√(hy_m 2 / (↑k + 1)) * Complex.I) q‖ / ‖Polynomial.eval 0 q‖) -/ ring
  have le (q : ℂ[X]) (H : ∀ w, q.eval w = 0 → w.im = 0 ∧ w ≠ 0) : 0 ≤ F q := by
    induction q using root_induction with
    --> H : ∀ (w : ℂ), Polynomial.eval w (C c✝) = 0 → w.im = 0 ∧ w ≠ 0  ⊢ 0 ≤ F (C c✝)
    | const => simp [F]
    | root z q ih =>
      --> z : ℂ;  ih : (∀ (w : ℂ), Polynomial.eval w q = 0 → w.im = 0 ∧ w ≠ 0) → 0 ≤ F q
      --> H : ∀ (w : ℂ), Polynomial.eval w ((X - C z) * q) = 0 → w.im = 0 ∧ w ≠ 0  ⊢ 0 ≤ F ((X - C z) * q)
      have : 0 ≤ hy_m 2 / ‖z‖ ^ 2 := by positivity
      grw [(a z q H).2, ← ih (a z q H).1, ← probe_mono Set.self_mem_Ici this this]; /-> ⊢ 0 ≤ probe 0 / 2 + 0 -/ simp [probe]
  have t0 := (H t ht).2
  --> t0 : t ≠ 0
  have l : hy_m 2 ≤ hy_m 2 / ‖t‖ ^ 2 := by grw [t1]; /-> ⊢ hy_m 2 ≤ hy_m 2 / 1 ^ 2 -/ simp
  obtain ⟨q, rfl⟩ := dvd_iff_isRoot.2 ht
  --> q : ℂ[X];  H : ∀ (z : ℂ), Polynomial.eval z ((X - C t) * q) = 0 → z.im = 0 ∧ z ≠ 0
  --> ht : Polynomial.eval t ((X - C t) * q) = 0;  ht' : Polynomial.eval (-t) ((X - C t) * q) = 0
  --> ⊢ probe (hy_m 2) ≤ F ((X - C t) * q)
  obtain ⟨q, rfl⟩ := dvd_iff_isRoot.2 (show q.eval (-t) = 0 by simpa [sub_eq_zero, CharZero.neg_eq_self_iff, t0] using ht')
  --> H : ∀ (z : ℂ), Polynomial.eval z ((X - C t) * ((X - C (-t)) * q)) = 0 → z.im = 0 ∧ z ≠ 0
  --> ht : Polynomial.eval t ((X - C t) * ((X - C (-t)) * q)) = 0
  --> ht' : Polynomial.eval (-t) ((X - C t) * ((X - C (-t)) * q)) = 0
  --> ⊢ probe (hy_m 2) ≤ F ((X - C t) * ((X - C (-t)) * q))
  have b := a _ _ (a _ _ H).1
  --> b : (∀ (w : ℂ), Polynomial.eval w q = 0 → w.im = 0 ∧ w ≠ 0) ∧ F ((X - C (-t)) * q) = probe (hy_m 2 / ‖-t‖ ^ 2) / 2 + F q
  rw [(a _ _ H).2, b.2, norm_neg]
  --> ⊢ probe (hy_m 2) ≤ probe (hy_m 2 / ‖t‖ ^ 2) / 2 + (probe (hy_m 2 / ‖t‖ ^ 2) / 2 + F q)
  linarith only [le q b.1, probe_mono h.le (h.le.trans l) l]

theorem Aff.sum {ι : Type} {s : Finset ι} {f : ι → ℂ → ℂ} (h : ∀ i, Aff (f i)) : Aff fun t => ∑ i ∈ s, f i t := fun t => by
  --> ⊢ (fun t => ∑ i ∈ s, f i t) t = (fun t => ∑ i ∈ s, f i t) 0 + t * ((fun t => ∑ i ∈ s, f i t) 1 - (fun t => ∑ i ∈ s, f i t) 0)
  simp [h _ t, sum_add_distrib, ← mul_sum]

theorem Aff.mul_const {f : ℂ → ℂ} (h : Aff f) (c : ℂ) : Aff fun t => f t * c := fun t => by linear_combination c * h t

theorem Aff.const_mul {f : ℂ → ℂ} (h : Aff f) (c : ℂ) : Aff fun t => c * f t := fun t => by linear_combination c * h t

theorem aff_det {ι κ : Type} [Fintype ι] [Fintype κ] [DecidableEq ι] [DecidableEq κ] (A : Matrix κ ι ℂ) (B : ℂ → Matrix ι κ ℂ) (a : ι)
    (h : ∀ k, Aff (B · a k)) (e : ∀ t k, ∀ i ≠ a, B t i k = B 0 i k) : Aff fun t => (A * B t).det := by
  simp only [det_mul_expand]
  --> ⊢ Aff fun t => ∑ f, (A.submatrix id f).det * ∏ k, B t (f k) k
  refine .sum fun f => ?_
  --> f : κ → ι  ⊢ Aff fun t => (A.submatrix id f).det * ∏ k, B t (f k) k
  by_cases! hf : ¬f.Injective
  --> hf : ¬Injective f
  · simp [det_submatrix_of_not_injective _ _ hf, Aff]
  --> hf : Injective f
  refine .const_mul (fun t => ?_) _
  --> t : ℂ  ⊢ ∏ k, B t (f k) k = ∏ k, B 0 (f k) k + t * (∏ k, B 1 (f k) k - ∏ k, B 0 (f k) k)
  by_cases! c : ∃ k, f k = a
  --> c : ∃ k, f k = a
  · obtain ⟨k, rfl⟩ := c
    --> k : κ;  h : ∀ (k_1 : κ), Aff fun x => B x (f k) k_1
    --> e : ∀ (t : ℂ) (k_1 : κ) (i : ι), i ≠ f k → B t i k_1 = B 0 i k_1
    have (t : ℂ) := prod_congr (s₁ := univ.erase k) rfl fun j hj => e t j (f j) (hf.ne (ne_of_mem_erase hj))
    --> this : ∀ (t : ℂ), ∏ j ∈ univ.erase k, B t (f j) j = ∏ j ∈ univ.erase k, B 0 (f j) j
    simp only [← mul_prod_erase _ _ (mem_univ k), this t, this 1, h k t]; /-> ⊢ (B 0 (f k) k + t * (B 1 (f k) k - B 0 (f k) k)) * ∏ j ∈ univ.erase k, B 0 (f j) j = B 0 (f k) k * ∏ j ∈ univ.erase k, B 0 (f j) j + t * (B 1 (f k) k * ∏ j ∈ univ.erase k, B 0 (f j) j - B 0 (f k) k * ∏ j ∈ univ.erase k, B 0 (f j) j) -/ ring
  --> c : ∀ (k : κ), f k ≠ a
  · simp [e t _ _ (c _), e 1 _ _ (c _)]

variable (L : ℕ) [NeZero L]

def basis : Matrix (Time × Site L) (Freq × Site L) ℂ := (of fun (t : Time) n => wave n t) ⊗ₖ modes L

theorem modes_mul : modes L * (modes L)ᴴ = 1 := mul_eq_one_comm.1 (Model.modes_unitary L)

theorem basis_mul : basis L * (basis L)ᴴ = (M : ℂ) • 1 := by
  rw [basis, conjTranspose_kronecker, ← mul_kronecker_mul, modes_mul, ← one_kronecker_one, ← smul_kronecker]
  --> ⊢ kroneckerMap (fun x1 x2 => x1 * x2) ((of fun t n => wave n ↑t) * (of fun t n => wave n ↑t)ᴴ) 1 = kroneckerMap (fun x1 x2 => x1 * x2) (↑M • 1) 1
  congr 1; ext; /-> i✝ j✝ : Time  ⊢ ((of fun t n => wave n ↑t) * (of fun t n => wave n ↑t)ᴴ) i✝ j✝ = (↑M • 1) i✝ j✝ -/ simp [mul_apply, sum_wave_freq, one_apply]

def ker (g : Freq × Site L → ℂ) := basis L * diagonal g * (basis L)ᴴ

theorem ker_eq (g : Freq × Site L → ℂ) : ker L g = fullKer fun n => modes L * diagonal (fun k => g (n, k)) * (modes L)ᴴ := by
  ext
  --> i✝ j✝ : Time × Site L
  --> ⊢ ker L g i✝ j✝ = fullKer (fun n => (modes L * diagonal fun k => g (n, k)) * (modes L)ᴴ) i✝ j✝
  simp [ker, fullKer, timeKer, mul_apply (N := _ᴴ), basis, Fintype.sum_prod_type, sum_mul]
  --> ⊢ ∑ x, ∑ x_1, wave x ↑i✝.1 * modes L i✝.2 x_1 * g (x, x_1) * ((starRingEnd ℂ) (wave x ↑j✝.1) * (starRingEnd ℂ) (modes L j✝.2 x_1)) = ∑ x, ∑ i, modes L i✝.2 i * g (x, i) * (starRingEnd ℂ) (modes L j✝.2 i) * wave x ↑i✝.1 * (starRingEnd ℂ) (wave x ↑j✝.1)
  congr! 2; /-> x✝¹ : Freq;  a✝¹ : x✝¹ ∈ univ;  x✝ : Site L;  a✝ : x✝ ∈ univ  ⊢ wave x✝¹ ↑i✝.1 * modes L i✝.2 x✝ * g (x✝¹, x✝) * ((starRingEnd ℂ) (wave x✝¹ ↑j✝.1) * (starRingEnd ℂ) (modes L j✝.2 x✝)) = modes L i✝.2 x✝ * g (x✝¹, x✝) * (starRingEnd ℂ) (modes L j✝.2 x✝) * wave x✝¹ ↑i✝.1 * (starRingEnd ℂ) (wave x✝¹ ↑j✝.1) -/ ring

theorem ker_accretive {g : Freq × Site L → ℂ} (h : ∀ a, 0 < (g a).re) : Accretive (ker L g) := fun v hv => by
  --> ⊢ v = 0
  suffices (basis L)ᴴ *ᵥ v = 0 by simpa [basis_mul, smul_mulVec, M_pos.ne'] using congrArg (basis L *ᵥ ·) this
  rw [ker, ← mulVec_mulVec, ← mulVec_mulVec, dotProduct_mulVec, show star v ᵥ* basis L = star ((basis L)ᴴ *ᵥ v) by simp [star_mulVec]] at hv
  --> hv : (star ((basis L)ᴴ *ᵥ v) ⬝ᵥ diagonal g *ᵥ (basis L)ᴴ *ᵥ v).re ≤ 0
  generalize (basis L)ᴴ *ᵥ v = w at *
  --> w : Freq × Site L → ℂ;  hv : (star w ⬝ᵥ diagonal g *ᵥ w).re ≤ 0  ⊢ w = 0
  rw [dotProduct, Complex.re_sum, sum_congr rfl (g := fun a => (g a).re * (w a).normSq) fun a _ => by
    --> hv : ∑ i, (star w i * (diagonal g *ᵥ w) i).re ≤ 0;  a : Freq × Site L;  x✝ : a ∈ univ
    --> ⊢ (star w a * (diagonal g *ᵥ w) a).re = (g a).re * Complex.normSq (w a)
    simp [mulVec_diagonal, Complex.normSq_apply]; ring] at hv
  --> hv : ∑ a, (g a).re * Complex.normSq (w a) ≤ 0
  have p (a) (_ : a ∈ univ) := mul_nonneg (h a).le (w a).normSq_nonneg
  --> p : ∀ a ∈ univ, 0 ≤ (g a).re * Complex.normSq (w a)
  ext a
  --> a : Freq × Site L  ⊢ w a = 0 a
  simpa [(h a).ne'] using ((single_le_sum p (mem_univ a)).trans hv).antisymm (p a (mem_univ a))

theorem ker_neg (g : Freq × Site L → ℂ) : -ker L g = ker L fun a => -g a := by simp [ker, ← diagonal_neg]

def sgn (b : Bool) : ℂ := if b then 1 else -1

variable (c r : Freq → ℝ)

def point (t : ℂ) (n : Freq) : ℂ := .I * (c n + t * r n)

def zb (t : ℂ) : ℂ := zloc (point c r t) (point c r (-t))

def spinKer (b : Bool) (x : Bool × Freq × Site L → ℂ) := ker L fun a => point c r (sgn b * x (b, a)) a.1

def Psi (x : Bool × Freq × Site L → ℂ) : ℂ := pairing (spinKer L c r true x) (spinKer L c r false x)

theorem Psi_local (x : Bool → Freq → ℂ) : Psi L c r (fun i => x i.1 i.2.1) =
    zloc (fun n => point c r (x true n) n) (fun n => point c r (-x false n) n) ^ L ^ 3 := by
  simp [Psi, spinKer, ker_eq, ← smul_one_eq_diagonal, modes_mul, pairing_local, sgn]

theorem Psi_const (t : ℂ) : Psi L c r (fun _ => t) = zb c r t ^ L ^ 3 := Psi_local L c r fun _ _ => t

theorem re_point (t : ℂ) (n : Freq) : (point c r t n).re = -t.im * r n := by simp [point]

theorem Psi_poly : Poly (Psi L c r) := by
  have p (b S) : Poly fun x => pm (spinKer L c r b x) S := .det fun i j => by
    --> b : Bool;  S : Finset (Time × Site L);  i j : ↥S
    --> ⊢ Poly fun x => (spinKer L c r b x).submatrix Subtype.val Subtype.val i j
    simp only [spinKer, ker, submatrix_apply, mul_apply (N := _ᴴ), mul_diagonal, point]; /-> ⊢ Poly fun x => ∑ x_1, basis L (↑i) x_1 * (Complex.I * (↑(c x_1.1) + sgn b * x (b, x_1) * ↑(r x_1.1))) * (basis L)ᴴ x_1 ↑j -/ fun_prop
  exact .sum fun S => ((Poly.const _).mul (p _ S)).mul (p _ S)

theorem Psi_multi : Multi (Psi L c r) := by
  refine ⟨(Psi_poly L c r).diff, fun x (b, a) => .sum fun S => ?_⟩
  --> x : Bool × Freq × Site L → ℂ;  x✝ : Bool × Freq × Site L;  b : Bool;  a : Freq × Site L
  --> S : Finset (Time × Site L)
  --> ⊢ Aff fun t => (-↑coupling) ^ #S * pm (spinKer L c r true (update x (b, a) t)) S * pm (spinKer L c r false (update x (b, a) t)) S
  have : Aff fun t => pm (spinKer L c r b (update x (b, a) t)) S := by
    simp only [pm, spinKer, ker, Matrix.mul_assoc, submatrix_mul (basis L) _ _ id _ bijective_id]
    --> ⊢ Aff fun t => ((basis L).submatrix Subtype.val id * ((diagonal fun a_1 => point c r (sgn b * update x (b, a) t (b, a_1)) a_1.1) * (basis L)ᴴ).submatrix id Subtype.val).det
    exact aff_det _ _ a (fun k t => by simp [point]; ring) fun t k i hi => by simp [hi]
  have e (t : ℂ) : spinKer L c r (!b) (update x (b, a) t) = spinKer L c r (!b) x := by simp [spinKer]
  cases b <;> simp only [Bool.not_false, Bool.not_true] at e <;> simp only [e]
  --> this : Aff fun t => pm (spinKer L c r false (update x (false, a) t)) S
  --> e : ∀ (t : ℂ), spinKer L c r true (update x (false, a) t) = spinKer L c r true x
  --> ⊢ Aff fun t => (-↑coupling) ^ #S * pm (spinKer L c r true x) S * pm (spinKer L c r false (update x (false, a) t)) S
  exacts [this.const_mul _, (this.const_mul _).mul_const _]

variable {r} (hr : ∀ n, 0 < r n)
include hr

theorem Psi_stable : Stable (Psi L c r) := by
  refine ⟨Psi_multi L c r, Psi_poly L c r, fun h => ?_, fun h => ?_⟩
  --> x✝ : Bool × Freq × Site L → ℂ;  h : ∀ (i : Bool × Freq × Site L), 0 < (x✝ i).im  ⊢ Psi L c r x✝ ≠ 0
  · rw [Psi, ← pairing_neg]
    --> ⊢ pairing (-spinKer L c r true x✝) (-spinKer L c r false x✝) ≠ 0
    apply pairing_ne <;> simp only [spinKer, ker_neg] <;> exact ker_accretive L (by simp [re_point, sgn, hr, h])
  --> x✝ : Bool × Freq × Site L → ℂ;  h : ∀ (i : Bool × Freq × Site L), (x✝ i).im < 0  ⊢ Psi L c r x✝ ≠ 0
  · apply pairing_ne <;> simp only [spinKer, ker_neg] <;> exact ker_accretive L (by simp [re_point, sgn, hr, h, mul_neg_iff])

def coord (r : Freq → ℝ) (G : Freq → ℝ → ℂ) (i : Bool × Freq × Site L) : ℂ :=
  sgn i.1 / (.I * r i.2.1) * (G i.2.1 (energy L i.2.2) - .I * c i.2.1)

theorem Psi_coord (G : Freq → ℝ → ℂ) : Psi L c r (coord L c r G) = zlattice L G := by
  have (b : Bool) (a) : point c r (sgn b * coord L c r G (b, a)) a.1 = G a.1 (energy L a.2) := by
    have := Complex.ofReal_ne_zero.2 (hr a.1).ne'
    --> this : ↑(r a.1) ≠ 0
    cases b <;> simp [point, coord, sgn] <;> field_simp <;> grind [Complex.I_sq]
  simp only [Psi, spinKer, this, ker_eq, zlattice, ofEnergy]

theorem norm_slope (b : Bool) (n : Freq) : ‖sgn b / (.I * r n)‖ = (r n)⁻¹ := by
  cases b <;> simp [sgn, (hr n).le]

theorem zb_ne (h : 0 < hy_m 2 ∧ zb c r 0 ≠ 0 ∧ ∑ k ∈ range 5, hy_probe k * Real.log (‖zb c r (√(hy_m 2 / (k + 1)) * .I)‖ / ‖zb c r 0‖) < probe (hy_m 2))
    (t : ℂ) (ht : ‖t‖ ≤ 1) : zb c r t ≠ 0 := fun e => by
  --> ⊢ False
  have s := Psi_stable 1 c hr
  --> s : Stable (Psi 1 c r)
  obtain ⟨p, hp⟩ := s.poly.line 0 1
  --> p : ℂ[X];  hp : ∀ (t : ℂ), Polynomial.eval t p = Psi 1 c r fun i => 0 i + t * 1 i
  simp [Psi_const] at hp
  --> hp : ∀ (t : ℂ), Polynomial.eval t p = zb c r t
  simp only [← hp] at h e
  --> h : 0 < hy_m 2 ∧ Polynomial.eval 0 p ≠ 0 ∧ ∑ x ∈ range 5, hy_probe x * Real.log (‖Polynomial.eval (↑√(hy_m 2 / (↑x + 1)) * Complex.I) p‖ / ‖Polynomial.eval 0 p‖) < probe (hy_m 2)
  --> e : Polynomial.eval t p = 0
  have neg (t : ℂ) : p.eval (-t) = p.eval t := by rw [hp, hp, zb, zloc, pairing_comm, neg_neg]; /-> ⊢ pairing (timeKer (point c r t)) (timeKer (point c r (-t))) = zb c r t -/ rfl
  have real (z) (hz : p.eval z = 0) : z.im = 0 :=
    have : Psi 1 c r (fun _ => z) = 0 := by simpa [Psi_const, hp] using hz
    le_antisymm (not_lt.1 fun c => s.upper (fun _ => c) this) (not_lt.1 fun c => s.lower (fun _ => c) this)
  exact h.2.2.not_ge (probe_le h.1 (fun z hz => ⟨real z hz, fun e => h.2.1 (by rwa [e] at hz)⟩) ht e (by rwa [neg]))

end
end Hub.Hyper
end

section -- Hub.Hyper.Growth
/-! The growth bound for `dualZ`. -/

namespace Hub.Hyper
noncomputable section
open Finset Complex Fock
open scoped ComplexConjugate

structure GoodBall (c r : Freq → ℝ) : Prop where
  pos : ∀ n, 0 < r n
  ne : ∀ t, ‖t‖ ≤ 1 → zb c r t ≠ 0

def Inside (F : Family) (c r : Freq → ℝ) (ρ : ℝ) (R : Freq → ℝ) : Prop := ∀ ζ : ℂ, ‖ζ‖ ≤ ρ → ∀ n, ∀ ε : ℝ, |ε| ≤ 6 →
  F.den ζ n ε ≠ 0 ∧ ‖F.G ζ n ε - I * c n‖ ≤ R n * r n

variable {F : Family} {c r w R : Freq → ℝ} {ρ : ℝ} {ζ : ℂ} (L : ℕ) [NeZero L]

theorem GoodBall.polydisc (h : GoodBall c r) (x) (hx : ∀ i, ‖x i‖ < 1) : Psi L c r x ≠ 0 :=
  (Psi_stable L c h.pos).polydisc (fun s hs => by simp [Psi_const, h.ne s hs]) hx

theorem norm_coord_le (hr : ∀ n, 0 < r n) (h : Inside F c r ρ R) (hζ : ‖ζ‖ ≤ ρ) (i) : ‖coord L c r (F.G ζ) i‖ ≤ R i.2.1 := by
  rw [coord, norm_mul, norm_slope hr, inv_mul_le_iff₀' (hr _)]
  --> ⊢ ‖F.G ζ i.2.1 (energy L i.2.2) - I * ↑(c i.2.1)‖ ≤ R i.2.1 * r i.2.1
  exact (h ζ hζ _ _ (Model.abs_energy_le L _)).2

theorem denProd_ne (h : Inside F c r ρ R) (hζ : ‖ζ‖ ≤ ρ) : F.denProd L ζ ≠ 0 := by
  simp [Family.denProd, prod_eq_zero_iff, fun n k => (h ζ hζ n _ (Model.abs_energy_le L k)).1]

theorem GoodBall.zlattice_ne (g : GoodBall c r) (h : Inside F c r ρ R) (hR : ∀ {n}, R n < 1) (hζ : ‖ζ‖ ≤ ρ) : zlattice L (F.G ζ) ≠ 0 :=
  Psi_coord L c g.pos _ ▸ g.polydisc L _ fun i => (norm_coord_le L g.pos h hζ i).trans_lt hR

theorem G_zero : F.G 0 = fun n _ => F.g n := by ext; /-> x✝¹ : Freq;  x✝ : ℝ  ⊢ F.G 0 x✝¹ x✝ = F.g x✝¹ -/ simp [Family.G, Family.poly]

theorem zlattice_zero : zlattice L (F.G 0) = zloc F.g F.g ^ L ^ 3 := by
  simp [G_zero, zlattice, Model.ofEnergy_const, Fock.pairing_local]

theorem GoodBall.close {z δ : ℝ} (g : GoodBall c r) (h : Inside F c r ρ R) (hz : ‖(z : ℂ)‖ ≤ ρ) (hd : ∑ n, w n ≤ δ)
    (e : ∀ n, ∃ d, R n + d < 1 ∧ d / (1 - (R n + d)) ≤ w n ∧ ∀ ε : ℝ, |ε| ≤ 6 → ‖F.G z n ε - trueG n ε‖ ≤ d * r n) :
    |Real.log ‖zlattice L (F.G z)‖ - Real.log ‖zlattice L trueG‖| ≤ L ^ 3 * (2 * δ) := by
  choose d hR hw e using e
  --> d : Freq → ℝ;  hR : ∀ (n : Freq), R n + d n < 1;  hw : ∀ (n : Freq), d n / (1 - (R n + d n)) ≤ w n
  --> e : ∀ (n : Freq) (ε : ℝ), |ε| ≤ 6 → ‖F.G (↑z) n ε - trueG n ε‖ ≤ d n * r n
  have a (i : Bool × Freq × Site L) : ‖coord L c r (F.G z) i - coord L c r trueG i‖ ≤ d i.2.1 := by
    rw [coord, coord, ← mul_sub, sub_sub_sub_cancel_right, norm_mul, norm_slope g.pos, inv_mul_le_iff₀' (g.pos _)]
    --> ⊢ ‖F.G (↑z) i.2.1 (energy L i.2.2) - trueG i.2.1 (energy L i.2.2)‖ ≤ d i.2.1 * r i.2.1
    exact e _ _ (Model.abs_energy_le L _)
  have d0 (n) (_ : n ∈ univ) : 0 ≤ d n := (norm_nonneg _).trans (a (true, n, 0))
  have b := norm_coord_le L g.pos h hz
  --> b : ∀ (i : Bool × Freq × Site L), ‖coord L c r (F.G ↑z) i‖ ≤ R i.2.1
  have x := fun i => le_add_of_le_of_nonneg (b i) (d0 i.2.1 (mem_univ _))
  --> x : ∀ (i : Bool × Freq × Site L), ‖coord L c r (F.G ↑z) i‖ ≤ R i.2.1 + d i.2.1
  have y : ∀ i, ‖coord L c r trueG i‖ ≤ R i.2.1 + d i.2.1 := fun i => by grw [norm_le_insert (coord L c r (F.G z) i), a, b]
  have s : ∑ i, ‖coord L c r (F.G z) i - coord L c r trueG i‖ / (1 - (R i.2.1 + d i.2.1)) ≤ L ^ 3 * (2 * δ) := by
    grw [sum_le_sum fun i _ => (div_le_div_of_nonneg_right (a i) (sub_pos.2 (hR _)).le).trans (hw _), ← hd]
    --> ⊢ ∑ i, w i.2.1 ≤ ↑L ^ 3 * (2 * ∑ n, w n)
    simp [Fintype.sum_prod_type, ← mul_sum]; /-> ⊢ 2 * (↑L ^ 3 * ∑ i, w i) ≤ ↑L ^ 3 * (2 * ∑ i, w i) -/ linarith
  have l {x y} := (Psi_stable L c g.pos).log_le (x := x) (y := y) (g.polydisc L) fun {i} => hR i.2.1
  --> l : ∀ {x y : Bool × Freq × Site L → ℂ}, (∀ (i : Bool × Freq × Site L), ‖x i‖ ≤ R i.2.1 + d i.2.1) → (∀ (i : Bool × Freq × Site L), ‖y i‖ ≤ R i.2.1 + d i.2.1) → Real.log ‖Psi L c r x‖ - Real.log ‖Psi L c r y‖ ≤ ∑ i, ‖x i - y i‖ / (1 - (R i.2.1 + d i.2.1))
  simp only [← Psi_coord L c g.pos]
  --> ⊢ |Real.log ‖Psi L c r (coord L c r (F.G ↑z))‖ - Real.log ‖Psi L c r (coord L c r trueG)‖| ≤ ↑L ^ 3 * (2 * δ)
  exact abs_sub_le_iff.2 ⟨(l x y).trans s, (l y x).trans (by simpa only [norm_sub_rev] using s)⟩

theorem deriv_of_invariant {X : Type} [Fintype X] [DecidableEq X] [Zero X] {Φ : (X × X → ℂ) → ℂ} (d : Differentiable ℂ Φ)
    (hs : ∀ s : X → ℂ, (∀ x, s x * s x = 1) → ∀ B, Φ (fun p => s p.1 * B p * s p.2) = Φ B)
    (hp : ∀ (e : X ≃ X) B, Φ (fun p => B (e p.1, e p.2)) = Φ B) : ∃ a, ∀ B, deriv (fun t : ℂ => Φ (t • B)) 0 = (∑ x, B (x, x)) * a := by
  obtain ⟨l, hl⟩ := d 0
  --> l : (X × X → ℂ) →L[ℂ] ℂ;  hl : HasFDerivAt Φ l 0
  have e (B : X × X → ℂ) : deriv (fun t : ℂ => Φ (t • B)) 0 = l B := by
    simpa using! (hl.comp_hasDerivAt_of_eq _ ((hasDerivAt_id' (0 : ℂ)).smul_const B) (by simp)).deriv
  have (x y : X) : l (Pi.single (x, y) 1) = if x = y then l (Pi.single (0, 0) 1) else 0 := by
    split_ifs with h
    --> h : x = y  ⊢ l (Pi.single (x, y) 1) = l (Pi.single (0, 0) 1)
    · simp only [← e]; congr! 2
      --> x✝ : ℂ  ⊢ Φ (x✝ • Pi.single (x, y) 1) = Φ (x✝ • Pi.single (0, 0) 1)
      rw [← hp (.swap x 0)]; congr 1; ext p; simp [Pi.single_apply]; /-> p : X × X  ⊢ (if (Equiv.swap x 0) p.1 = x ∧ (Equiv.swap x 0) p.2 = y then x✝ else 0) = if p = (0, 0) then x✝ else 0 -/ grind
    --> h : ¬x = y  ⊢ l (Pi.single (x, y) 1) = 0
    · rw [← neg_eq_self, ← map_neg]
      --> ⊢ l (-Pi.single (x, y) 1) = l (Pi.single (x, y) 1)
      simp only [← e]; congr! 2
      --> x✝ : ℂ  ⊢ Φ (x✝ • -Pi.single (x, y) 1) = Φ (x✝ • Pi.single (x, y) 1)
      rw [← hs (fun w => if w = x then -1 else 1) (by grind)]; congr 1; ext p; simp [Pi.single_apply]; /-> p : X × X  ⊢ (if p.2 = x then if p = (x, y) then if p.1 = x then -x✝ else x✝ else 0 else -if p = (x, y) then if p.1 = x then -x✝ else x✝ else 0) = if p = (x, y) then x✝ else 0 -/ grind
  generalize l (Pi.single (0, 0) 1) = a at this
  --> a : ℂ;  this : ∀ (x y : X), l (Pi.single (x, y) 1) = if x = y then a else 0
  refine ⟨a, fun B => ?_⟩
  --> B : X × X → ℂ
  conv_lhs => rw [e, pi_eq_sum_univ' B]
  --> ⊢ l (∑ i, B i • Pi.single i 1) = (∑ x, B (x, x)) * a
  simp [Fintype.sum_prod_type, this, sum_mul]

open Matrix in
theorem pd_const (w : ℂ) (b : Bool) (n : Freq) : ∃ a, ∀ k, pd (Psi L c r) (b, n, k) (fun _ => w) = a := by
  let G (B : Site L × Site L → ℂ) (s : Bool) := fullKer fun m => of fun x y =>
    (if x = y then point c r (sgn s * w) m else 0) + (if s = b ∧ m = n then I * sgn s * r m else 0) * B (x, y)
  have p (b S) : Poly fun B => pm (G B b) S := .det fun i j => by simp only [G, fullKer, timeKer, submatrix_apply, of_apply]; /-> S : Finset (Time × Site L);  i j : ↥S  ⊢ Poly fun x => ∑ n_1, ((if (↑i).2 = (↑j).2 then point c r (sgn b * w) n_1 else 0) + (if b = b✝ ∧ n_1 = n then I * sgn b * ↑(r n_1) else 0) * x ((↑i).2, (↑j).2)) * wave n_1 ↑(↑i).1 * (starRingEnd ℂ) (wave n_1 ↑(↑j).1) -/ fun_prop
  obtain ⟨a, ha⟩ := deriv_of_invariant (Φ := fun B => pairing (G B true) (G B false))
    (Poly.sum fun S => ((Poly.const _).mul (p _ S)).mul (p _ S)).diff
    (fun s hs B => by
      --> s : Site L → ℂ;  hs : ∀ (x : Site L), s x * s x = 1;  B : Site L × Site L → ℂ
      --> ⊢ pairing (G (fun p => s p.1 * B p * s p.2) true) (G (fun p => s p.1 * B p * s p.2) false) = pairing (G B true) (G B false)
      have (b : Bool) : G (fun p => s p.1 * B p * s p.2) b = diagonal (s ·.2) * G B b * diagonal (s ·.2) := by
        ext; simp only [mul_diagonal, diagonal_mul, G, fullKer, timeKer, of_apply, Finset.mul_sum, Finset.sum_mul]
        --> i✝ j✝ : Time × Site L
        --> ⊢ ∑ x, ((if i✝.2 = j✝.2 then point c r (sgn b * w) x else 0) + (if b = b✝ ∧ x = n then I * sgn b * ↑(r x) else 0) * (s i✝.2 * B (i✝.2, j✝.2) * s j✝.2)) * wave x ↑i✝.1 * (starRingEnd ℂ) (wave x ↑j✝.1) = ∑ i, s i✝.2 * (((if i✝.2 = j✝.2 then point c r (sgn b * w) i else 0) + (if b = b✝ ∧ i = n then I * sgn b * ↑(r i) else 0) * B (i✝.2, j✝.2)) * wave i ↑i✝.1 * (starRingEnd ℂ) (wave i ↑j✝.1)) * s j✝.2
        congr! 1; clear * - hs; /-> ⊢ ((if i✝.2 = j✝.2 then point c r (sgn b * w) x✝ else 0) + (if b = b✝ ∧ x✝ = n then I * sgn b * ↑(r x✝) else 0) * (s i✝.2 * B (i✝.2, j✝.2) * s j✝.2)) * wave x✝ ↑i✝.1 * (starRingEnd ℂ) (wave x✝ ↑j✝.1) = s i✝.2 * (((if i✝.2 = j✝.2 then point c r (sgn b * w) x✝ else 0) + (if b = b✝ ∧ x✝ = n then I * sgn b * ↑(r x✝) else 0) * B (i✝.2, j✝.2)) * wave x✝ ↑i✝.1 * (starRingEnd ℂ) (wave x✝ ↑j✝.1)) * s j✝.2 -/ grind
      simp only [pairing, this, pm_mul_diagonal, pm_diagonal_mul, ← mul_assoc (∏ _ ∈ _, _), ← prod_mul_distrib, hs, prod_const_one, one_mul])
    fun e B => by
      --> e : Site L ≃ Site L;  B : Site L × Site L → ℂ
      --> ⊢ pairing (G (fun p => B (e p.1, e p.2)) true) (G (fun p => B (e p.1, e p.2)) false) = pairing (G B true) (G B false)
      rw [← pairing_submatrix (G B _) _ ((Equiv.refl _).prodCongr e)]
      --> ⊢ … = pairing ((G B true).submatrix ⇑((Equiv.refl Time).prodCongr e) ⇑((Equiv.refl Time).prodCongr e)) ((G B false).submatrix ⇑((Equiv.refl Time).prodCongr e) ⇑((Equiv.refl Time).prodCongr e))
      congr 1 <;> ext <;> simp [G, fullKer]
  --> a : ℂ
  --> ha : ∀ (B : Site L × Site L → ℂ), deriv (fun t => pairing (G (t • B) true) (G (t • B) false)) 0 = (∑ x, B (x, x)) * a
  refine ⟨a, fun k => ?_⟩
  --> k : Site L
  have u : ∑ x, modes L x k * conj (modes L x k) = 1 := by simpa [mul_apply, mul_comm] using congrFun₂ (Model.modes_unitary L) k k
  specialize ha fun p => modes L p.1 k * conj (modes L p.2 k)
  --> ha : deriv (fun t => pairing (G (t • fun p => modes L p.1 k * (starRingEnd ℂ) (modes L p.2 k)) true) (G (t • fun p => modes L p.1 k * (starRingEnd ℂ) (modes L p.2 k)) false)) 0 = (∑ x, modes L (x, x).1 k * (starRingEnd ℂ) (modes L (x, x).2 k)) * a
  have (t : ℂ) (s) : G (t • fun p => modes L p.1 k * conj (modes L p.2 k)) s = spinKer L c r s (Function.update (fun _ => w) (b, n, k) (w + t)) := by
    rw [spinKer, ker_eq]
    --> ⊢ … = fullKer fun n_1 => (modes L * diagonal fun k_1 => point c r (sgn s * Function.update (fun x => w) (b, n, k) (w + t) (s, n_1, k_1)) (n_1, k_1).1) * (modes L)ᴴ
    refine congrArg fullKer (funext fun m => ?_)
    --> m : Freq
    --> ⊢ (of fun x y => (if x = y then point c r (sgn s * w) m else 0) + (if s = b ∧ m = n then I * sgn s * ↑(r m) else 0) * … (x, y)) = (modes L * diagonal fun k_1 => point c r (sgn s * Function.update (fun x => w) (b, n, k) (w + t) (s, m, k_1)) (m, k_1).1) * (modes L)ᴴ
    trans modes L * (point c r (sgn s * w) m • 1 + diagonal (Pi.single k ((if s = b ∧ m = n then I * sgn s * r m else 0) * t))) * (modes L)ᴴ
    --> ⊢ … = modes L * (point c r (sgn s * w) m • 1 + diagonal (Pi.single k ((if s = b ∧ m = n then I * sgn s * ↑(r m) else 0) * t))) * (modes L)ᴴ
    · ext; simp [mul_add, add_mul, modes_mul, mul_apply (M := _ * _), one_apply, Pi.single_apply]; /-> ⊢ (if s = b ∧ m = n then I * sgn s * ↑(r m) * (t * (modes L i✝ k * (starRingEnd ℂ) (modes L j✝ k))) else 0) = if s = b ∧ m = n then modes L i✝ k * (I * sgn s * ↑(r m) * t) * (starRingEnd ℂ) (modes L j✝ k) else 0 -/ ring_nf
    --> ⊢ modes L * (point c r (sgn s * w) m • 1 + diagonal (Pi.single k (… * t))) * (modes L)ᴴ = …
    · rw [smul_one_eq_diagonal, diagonal_add]; congr! 4
      --> ⊢ point c r (sgn s * w) m + Pi.single k … x✝ = point c r (sgn s * Function.update (fun x => w) (b, n, k) (w + t) (s, m, x✝)) (m, x✝).1
      simp only [point, Pi.single_apply]; clear * -; /-> ⊢ (I * (↑(c m) + sgn s * w * ↑(r m)) + if x✝ = k then … * t else 0) = I * (↑(c m) + sgn s * … * ↑(r m)) -/ grind
  --> this : ∀ (t : ℂ) (s : Bool), G (t • fun p => modes L p.1 k * (starRingEnd ℂ) (modes L p.2 k)) s = spinKer L c r s (Function.update (fun x => w) (b, n, k) (w + t))
  simpa [u, this, ← Psi.eq_1, (Psi_multi L c r).update] using ha

theorem sum_form {ι : Type} [Fintype ι] {K : ι → ℂ} (h0 : ∑ k, K k = 0) (h y T w : ℂ) :
    ∑ k, form h (1 + T * K k) (y + w * K k) = Fintype.card ι * form h 1 y + (∑ k, ‖K k‖ ^ 2) * form h T w := by
  have (K : ℂ) : form h (1 + T * K) (y + w * K) =
      form h 1 y + ‖K‖ ^ 2 * form h T w + ((h.re * (w + conj y * T) - h.im * (conj y * w - T) + T) * K).re := by
    simp [form, Complex.sq_norm, normSq_apply]; ring
  simp only [this, sum_add_distrib, ← re_sum, ← mul_sum, h0, ← sum_mul]; /-> ⊢ ∑ x, form h 1 y + (∑ i, ‖K i‖ ^ 2) * form h T w + ((↑h.re * (w + (starRingEnd ℂ) y * T) - ↑h.im * ((starRingEnd ℂ) y * w - T) + T) * 0).re = ↑(Fintype.card ι) * form h 1 y + (∑ i, ‖K i‖ ^ 2) * form h T w -/ simp

/-- The cost of a frequency at which `G - centre = (y + e K) / (1 + t K)` in units of the radius, and `K` has mean square at most 1. -/
def Cost (y t e : ℂ) (b : ℝ) : Prop := 0 < 1 - ‖y‖ ^ 2 - ‖e‖ ^ 2 ∧ ‖t‖ ^ 2 + (y + e * conj t).im ^ 2 / (1 - ‖y‖ ^ 2 - ‖e‖ ^ 2) ≤ b

theorem Cost.le {y t e h : ℂ} {b : ℝ} (c : Cost y t e b) (l : ‖h‖ ^ 2 ≤ -h.im) (s : Bool) :
    form h 1 (sgn s / I * y) + form h t (sgn s / I * e) ≤ (1 + b) / 2 := by
  have a (x : ℝ) : 2 * x * (y + e * conj t).im - x ^ 2 * (1 - ‖y‖ ^ 2 - ‖e‖ ^ 2) ≤ (y + e * conj t).im ^ 2 / (1 - ‖y‖ ^ 2 - ‖e‖ ^ 2) :=
    (le_div_iff₀ c.1).2 (by linarith [sq_nonneg ((y + e * conj t).im - x * (1 - ‖y‖ ^ 2 - ‖e‖ ^ 2))])
  have := c.1
  --> this : 0 < 1 - ‖y‖ ^ 2 - ‖e‖ ^ 2
  grw [← c.2, ← a (if s then h.re else -h.re), show ite _ _ _ ^ 2 ≤ -h.im by simp [Complex.sq_norm, normSq_apply] at l ⊢; /-> l : h.re * h.re + h.im * h.im ≤ -h.im  ⊢ h.re ^ 2 ≤ -h.im -/ nlinarith]
  --> ⊢ … ≤ (1 + (‖t‖ ^ 2 + ((2 * if s = true then h.re else -h.re) * (y + e * (starRingEnd ℂ) t).im - -h.im * (1 - ‖y‖ ^ 2 - ‖e‖ ^ 2)))) / 2
  have := mul_nonneg ((sq_nonneg _).trans l) (normSq_nonneg t)
  --> this : 0 ≤ -h.im * normSq t
  rw [normSq_apply] at this
  --> this : 0 ≤ -h.im * (t.re * t.re + t.im * t.im)
  cases s <;> simp [form, sgn, Complex.sq_norm, normSq_apply] <;> linarith

theorem form_nonneg {h : ℂ} (l : ‖h‖ ^ 2 ≤ -h.im) (u v : ℂ) : 0 ≤ form h u v := by
  have := sub_nonneg.2 l
  --> this : 0 ≤ -h.im - ‖h‖ ^ 2
  trans ((-h.im - ‖h‖ ^ 2) * ‖u + I * v‖ ^ 2 + ‖u + h * (v - I * u)‖ ^ 2 + (-h.im - ‖h‖ ^ 2) * ‖u - I * v‖ ^ 2 + ‖u + conj h * (v + I * u)‖ ^ 2) / 4
  --> ⊢ 0 ≤ ((-h.im - ‖h‖ ^ 2) * ‖u + I * v‖ ^ 2 + ‖u + h * (v - I * u)‖ ^ 2 + (-h.im - ‖h‖ ^ 2) * ‖u - I * v‖ ^ 2 + ‖u + (starRingEnd ℂ) h * (v + I * u)‖ ^ 2) / 4
  · positivity
  --> ⊢ ((-h.im - ‖h‖ ^ 2) * ‖u + I * v‖ ^ 2 + ‖u + h * (v - I * u)‖ ^ 2 + (-h.im - ‖h‖ ^ 2) * ‖u - I * v‖ ^ 2 + ‖u + (starRingEnd ℂ) h * (v + I * u)‖ ^ 2) / 4 ≤ form h u v
  · simp [form, Complex.sq_norm, normSq_apply]; linarith

theorem growth (hr : ∀ n, 0 < r n) (hL : 63 < L) (h0 : F.denProd L ζ ≠ 0) {σ b : Freq → ℝ} {y : Freq → ℂ}
    (hy : ∀ n, F.g n = I * c n + y n * r n) (hσ : ∀ n, ∑ k, ‖(F.poly ζ n).eval (energy L k : ℂ)‖ ^ 2 ≤ L ^ 3 * σ n ^ 2)
    (hb : ∀ n, Cost (y n) (σ n * F.T n) (σ n * (y n * F.T n + 1 / r n)) (b n)) :
    ‖zlattice L (F.G ζ) * F.denProd L ζ‖ ≤ Real.exp (L ^ 3 * (Real.log ‖zb c r I‖ + ∑ n, b n)) := by
  have st := Psi_stable L c hr
  --> st : Stable (Psi L c r)
  have : F.denProd L ζ = ∏ i : Bool × Freq × Site L, F.den ζ i.2.1 (energy L i.2.2) := by simp [Fintype.prod_prod_type, Family.denProd]
  rw [this, prod_ne_zero_iff] at h0
  --> h0 : ∀ a ∈ univ, F.den ζ a.2.1 (energy L a.2.2) ≠ 0
  grw [this, ← Psi_coord L c hr, st.szasz (h0 · (mem_univ _)), Psi_const, norm_pow, mul_add, Real.exp_add]
  --> ⊢ ‖zb c r I‖ ^ L ^ 3 * Real.exp (∑ i, (form (ld (Psi L c r) i fun x => I) (F.den ζ i.2.1 (energy L i.2.2)) (coord L c r (F.G ζ) i * F.den ζ i.2.1 (energy L i.2.2)) - 1 / 2)) ≤ Real.exp (↑L ^ 3 * Real.log ‖zb c r I‖) * Real.exp (↑L ^ 3 * ∑ n, b n)
  gcongr ?_ * Real.exp ?_
  --> ⊢ ‖zb c r I‖ ^ L ^ 3 ≤ Real.exp (↑L ^ 3 * Real.log ‖zb c r I‖)
  · grw [← Nat.cast_pow, Real.exp_nat_mul, ← Real.le_exp_log]
  --> ⊢ ∑ i, … ≤ ↑L ^ 3 * ∑ n, b n
  refine le_of_le_of_eq (b := ∑ s : Bool, ∑ n, L ^ 3 * (b n / 2)) ?_ (by simp [← mul_sum, ← sum_div]; /-> ⊢ 2 * (↑L ^ 3 * ((∑ i, b i) / 2)) = ↑L ^ 3 * ∑ i, b i -/ ring)
  --> ⊢ … ≤ ∑ s, ∑ n, ↑L ^ 3 * (b n / 2)
  simp only [Fintype.sum_prod_type]
  --> ⊢ ∑ x, ∑ x_1, ∑ x_2, (form (ld (Psi L c r) (x, x_1, x_2) fun x => I) (F.den ζ x_1 (energy L x_2)) (coord L c r (F.G ζ) (x, x_1, x_2) * F.den ζ x_1 (energy L x_2)) - 1 / 2) ≤ ∑ s, ∑ n, ↑L ^ 3 * (b n / 2)
  gcongr with s _ n
  --> s : Bool;  a✝¹ : s ∈ univ;  n : Freq;  a✝ : n ∈ univ
  --> ⊢ ∑ x, (form (ld (Psi L c r) (s, n, x) fun x => I) (F.den ζ n (energy L x)) (coord L c r (F.G ζ) (s, n, x) * F.den ζ n (energy L x)) - 1 / 2) ≤ ↑L ^ 3 * (b n / 2)
  have l := st.im_ld (x := fun _ => I) (by simp) (s, n, 0)
  --> l : I.im * ‖ld (Psi L c r) (s, n, 0) fun x => I‖ ^ 2 ≤ -(ld (Psi L c r) (s, n, 0) fun x => I).im
  obtain ⟨a, ha⟩ := pd_const (c := c) (r := r) L I s n
  --> a : ℂ;  ha : ∀ (k : Site L), (pd (Psi L c r) (s, n, k) fun x => I) = a
  have r0 := ofReal_ne_zero.2 (hr n).ne'
  --> r0 : ↑(r n) ≠ 0
  have (k : Site L) : coord L c r (F.G ζ) (s, n, k) * F.den ζ n (energy L k) =
      sgn s / I * y n + sgn s / I * (y n * F.T n + 1 / r n) * (F.poly ζ n).eval (energy L k : ℂ) := by
    have := h0 (s, n, k) (mem_univ _)
    --> this : F.den ζ (s, n, k).2.1 (energy L (s, n, k).2.2) ≠ 0
    simp only [coord, Family.G, hy] at this ⊢
    --> this : F.den ζ n (energy L k) ≠ 0
    --> ⊢ sgn s / (I * ↑(r n)) * (I * ↑(c n) + y n * ↑(r n) + … / F.den ζ n (energy L k) - I * ↑(c n)) * F.den ζ n (energy L k) = sgn s / I * y n + sgn s / I * (y n * F.T n + 1 / ↑(r n)) * Polynomial.eval (↑(energy L k)) (F.poly ζ n)
    field_simp; rw [Family.den]; /-> ⊢ sgn s * ((I * ↑(c n) + ↑(r n) * y n) * (1 + F.T n * …) + … - I * ↑(c n) * (1 + F.T n * Polynomial.eval (↑(energy L k)) (F.poly ζ n))) = sgn s * (↑(r n) * y n + Polynomial.eval (↑(energy L k)) (F.poly ζ n) * (↑(r n) * y n * F.T n + 1)) -/ ring
  simp only [ld, ha, this, I_im, one_mul] at l ⊢
  --> l : ‖a / Psi L c r fun x => I‖ ^ 2 ≤ -(a / Psi L c r fun x => I).im
  --> ⊢ ∑ x, (form (a / Psi L c r fun x => I) (F.den ζ n (energy L x)) (sgn s / I * y n + sgn s / I * (y n * F.T n + 1 / ↑(r n)) * Polynomial.eval (↑(energy L x)) (F.poly ζ n)) - 1 / 2) ≤ ↑L ^ 3 * (b n / 2)
  generalize a / _ = h at l ⊢
  --> h : ℂ;  l : ‖h‖ ^ 2 ≤ -h.im  ⊢ ∑ x, (form h (F.den ζ n (energy L x)) … - 1 / 2) ≤ ↑L ^ 3 * (b n / 2)
  simp only [Family.den, sum_sub_distrib]
  --> ⊢ ∑ x, form h (1 + F.T n * …) (sgn s / I * y n + sgn s / I * (y n * F.T n + 1 / ↑(r n)) * Polynomial.eval (↑(energy L x)) (F.poly ζ n)) - ∑ x, 1 / 2 ≤ ↑L ^ 3 * (b n / 2)
  grw [sum_form (by rw [Model.sum_energy L ((Model.natDegree_poly ..).trans_lt hL), ← Family.K, Model.K_zero, mul_zero]),
    mul_le_mul_of_nonneg_right (hσ n) (form_nonneg l ..), ← show _ - 1 / 2 ≤ b n / 2 from (sub_le_sub_right ((hb n).le l s) _).trans_eq (by ring)]
  --> ⊢ ↑(Fintype.card (Site L)) * form h 1 (sgn s / I * y n) + ↑L ^ 3 * σ n ^ 2 * form h (F.T n) (sgn s / I * (y n * F.T n + 1 / ↑(r n))) - ∑ x, 1 / 2 ≤ ↑L ^ 3 * (form h 1 (sgn s / I * y n) + form h (↑(σ n) * F.T n) (sgn s / I * (↑(σ n) * (y n * F.T n + 1 / ↑(r n)))) - 1 / 2)
  rw [mul_left_comm _ (σ n : ℂ), show ∀ u v, form h (σ n * u) (σ n * v) = σ n ^ 2 * form h u v by intros; simp [form]; /-> ⊢ h.re * (σ n * v✝.re * (σ n * u✝.re) + σ n * v✝.im * (σ n * u✝.im)) - h.im * (σ n * σ n * normSq v✝ - σ n * σ n * normSq u✝) / 2 + σ n * σ n * normSq u✝ / 2 = σ n ^ 2 * (h.re * (v✝.re * u✝.re + v✝.im * u✝.im) - h.im * (normSq v✝ - normSq u✝) / 2 + normSq u✝ / 2) -/ ring]
  --> ⊢ … ≤ ↑L ^ 3 * (form h 1 (sgn s / I * y n) + σ n ^ 2 * form h (F.T n) (sgn s / I * (y n * F.T n + 1 / ↑(r n))) - 1 / 2)
  simp; /-> ⊢ ↑L ^ 3 * form h 1 (-(sgn s * I * y n)) + ↑L ^ 3 * σ n ^ 2 * form h (F.T n) (-(sgn s * I * (y n * F.T n + (↑(r n))⁻¹))) ≤ ↑L ^ 3 * (form h 1 (-(sgn s * I * y n)) + σ n ^ 2 * form h (F.T n) (-(sgn s * I * (y n * F.T n + (↑(r n))⁻¹))) - 2⁻¹) + ↑L ^ 3 * 2⁻¹ -/ linarith

end
end Hub.Hyper
end

section -- Hub.Lib.Power
namespace Hub
noncomputable section
open Finset Numerics

section
variable {R : Type} [NormedRing R] [NormOneClass R] {X A B : R} {x m e : ℝ}

theorem binomial_near (h : ‖X‖ ≤ x) (n K : ℕ) : ‖∑ k ∈ range K, n.choose k • X ^ k‖ ≤ (1 + x) ^ n ∧
    ‖(1 + X) ^ n - ∑ k ∈ range K, n.choose k • X ^ k‖ ≤ n.choose K * x ^ K * (1 + x) ^ n := by
  have x0 := (norm_nonneg _).trans h
  --> x0 : 0 ≤ x
  rcases K with _ | K
  --> ⊢ ‖∑ k ∈ range 0, n.choose k • X ^ k‖ ≤ (1 + x) ^ n ∧ ‖(1 + X) ^ n - ∑ k ∈ range 0, n.choose k • X ^ k‖ ≤ ↑(n.choose 0) * x ^ 0 * (1 + x) ^ n
  · simp; /-> ⊢ 0 ≤ (1 + x) ^ n ∧ ‖(1 + X) ^ n‖ ≤ (1 + x) ^ n -/ exact ⟨by positivity, by grw [norm_pow_le, norm_add_le, h, norm_one]⟩
  --> ⊢ ‖∑ k ∈ range (K + 1), n.choose k • X ^ k‖ ≤ (1 + x) ^ n ∧ ‖(1 + X) ^ n - ∑ k ∈ range (K + 1), n.choose k • X ^ k‖ ≤ ↑(n.choose (K + 1)) * x ^ (K + 1) * (1 + x) ^ n
  match n with
  --> ⊢ ‖∑ k ∈ range (K + 1), Nat.choose 0 k • X ^ k‖ ≤ (1 + x) ^ 0 ∧ ‖(1 + X) ^ 0 - ∑ k ∈ range (K + 1), Nat.choose 0 k • X ^ k‖ ≤ ↑(Nat.choose 0 (K + 1)) * x ^ (K + 1) * (1 + x) ^ 0
  | 0 => simp [sum_range_succ']
  | n + 1 =>
    --> ⊢ ‖∑ k ∈ range (K + 1), (n + 1).choose k • X ^ k‖ ≤ (1 + x) ^ (n + 1) ∧ ‖(1 + X) ^ (n + 1) - ∑ k ∈ range (K + 1), (n + 1).choose k • X ^ k‖ ≤ ↑((n + 1).choose (K + 1)) * x ^ (K + 1) * (1 + x) ^ (n + 1)
    have : ∑ k ∈ range (K + 1), (n + 1).choose k • X ^ k = ∑ k ∈ range (K + 1), n.choose k • X ^ k + (∑ k ∈ range K, n.choose k • X ^ k) * X := by
      simp [sum_range_succ', Nat.choose_succ_succ, add_mul, sum_add_distrib, sum_mul, pow_succ, mul_assoc]; /-> ⊢ ∑ x ∈ range K, ↑(n.choose x) * (X ^ x * X) + ∑ x ∈ range K, ↑(n.choose (x + 1)) * (X ^ x * X) + 1 = ∑ x ∈ range K, ↑(n.choose (x + 1)) * (X ^ x * X) + 1 + ∑ x ∈ range K, ↑(n.choose x) * (X ^ x * X) -/ abel
    have a := binomial_near h n K
    --> a : ‖∑ k ∈ range K, n.choose k • X ^ k‖ ≤ (1 + x) ^ n ∧ ‖(1 + X) ^ n - ∑ k ∈ range K, n.choose k • X ^ k‖ ≤ ↑(n.choose K) * x ^ K * (1 + x) ^ n
    have b := binomial_near h n (K + 1)
    --> b : ‖∑ k ∈ range (K + 1), n.choose k • X ^ k‖ ≤ (1 + x) ^ n ∧ ‖(1 + X) ^ n - ∑ k ∈ range (K + 1), n.choose k • X ^ k‖ ≤ ↑(n.choose (K + 1)) * x ^ (K + 1) * (1 + x) ^ n
    rw [this, pow_succ (1 + X), mul_one_add, add_sub_add_comm, ← sub_mul]
    --> ⊢ ‖∑ k ∈ range (K + 1), n.choose k • X ^ k + (∑ k ∈ range K, n.choose k • X ^ k) * X‖ ≤ (1 + x) ^ (n + 1) ∧ ‖(1 + X) ^ n - ∑ k ∈ range (K + 1), n.choose k • X ^ k + ((1 + X) ^ n - ∑ k ∈ range K, n.choose k • X ^ k) * X‖ ≤ …
    constructor <;> grw [norm_add_le, norm_mul_le, h]
    --> ⊢ ‖∑ k ∈ range (K + 1), n.choose k • X ^ k‖ + ‖∑ k ∈ range K, n.choose k • X ^ k‖ * x ≤ (1 + x) ^ (n + 1)
    · grw [a.1, b.1, pow_succ, mul_one_add]
    --> ⊢ ‖…‖ + ‖(1 + X) ^ n - ∑ k ∈ range K, n.choose k • X ^ k‖ * x ≤ …
    · grw [a.2, b.2, ← pow_le_pow_right₀ (le_add_of_nonneg_right x0) n.le_succ, Nat.choose_succ_succ]; apply le_of_eq; push_cast; /-> ⊢ ↑(n.choose (K + 1)) * x ^ (K + 1) * (1 + x) ^ n + ↑(n.choose K) * x ^ K * (1 + x) ^ n * x = (↑(n.choose K) + ↑(n.choose K.succ)) * x ^ (K + 1) * (1 + x) ^ n -/ ring

theorem squares_near (a : ‖A‖ ≤ m) (b : ‖B‖ ≤ m) (h : ‖A - B‖ ≤ e * m) (s : ℕ) : ‖A ^ 2 ^ s - B ^ 2 ^ s‖ ≤ 2 ^ s * e * m ^ 2 ^ s := by
  have := (norm_nonneg _).trans a
  --> this : 0 ≤ m
  induction s with
  --> ⊢ ‖A ^ 2 ^ 0 - B ^ 2 ^ 0‖ ≤ 2 ^ 0 * e * m ^ 2 ^ 0
  | zero => simpa
  | succ s ih =>
    --> ih : ‖A ^ 2 ^ s - B ^ 2 ^ s‖ ≤ 2 ^ s * e * m ^ 2 ^ s
    --> ⊢ ‖A ^ 2 ^ (s + 1) - B ^ 2 ^ (s + 1)‖ ≤ 2 ^ (s + 1) * e * m ^ 2 ^ (s + 1)
    have e (A B : R) : A ^ 2 - B ^ 2 = A * (A - B) + (A - B) * B := by noncomm_ring
    --> ⊢ ‖A ^ 2 ^ (s + 1) - B ^ 2 ^ (s + 1)‖ ≤ 2 ^ (s + 1) * e✝ * m ^ 2 ^ (s + 1)
    simp only [pow_succ _ s, pow_mul, e]
    --> ⊢ ‖A ^ 2 ^ s * (A ^ 2 ^ s - B ^ 2 ^ s) + (A ^ 2 ^ s - B ^ 2 ^ s) * B ^ 2 ^ s‖ ≤ 2 ^ s * 2 * e✝ * (m ^ 2 ^ s) ^ 2
    grw [norm_add_le, norm_mul_le, norm_mul_le, norm_pow_le, norm_pow_le, a, b, ih]; /-> ⊢ m ^ 2 ^ s * (2 ^ s * e✝ * m ^ 2 ^ s) + 2 ^ s * e✝ * m ^ 2 ^ s * m ^ 2 ^ s ≤ 2 ^ s * 2 * e✝ * (m ^ 2 ^ s) ^ 2 -/ linarith
end

variable {ι : Type} [Fintype ι] [DecidableEq ι] (X : Matrix ι ι ℝ)

def horner (s : ℕ) : ℕ → Matrix ι ι ℝ
  | 0 => X
  | t + 1 => u_horner s (t + 1) • 1 + if t = 0 then 0 else horner s t * if t < 12 then X else horner s t

open scoped Matrix.Norms.Operator in
theorem trace_horner (c : Fintype.card ι ≤ 256) {e : ℝ} (he : 0 ≤ e) {s : ℕ} (hs : u_squarings (∑ i, (∑ j, |X i j|) ^ 64) e = s) :
    |((1 + X) ^ M).trace - (horner X s (s + 12)).trace| ≤ e := by
  cases isEmpty_or_nonempty ι
  --> h✝ : IsEmpty ι
  · simpa [Matrix.trace]
  --> h✝ : Nonempty ι
  unfold u_squarings at hs
  --> hs : (have x := Real.exp (Real.log (∑ i, (∑ j, |X i j|) ^ 64 + Real.exp (-2800)) / 64); u_depth x (e / (256 * (1 + x) ^ 72057594037927936)) 56) = s
  extract_lets x at hs
  --> x : ℝ;  hs : u_depth x (e / (256 * (1 + x) ^ 72057594037927936)) 56 = s
  rw [← M_lit] at hs
  --> hs : u_depth x (e / (256 * (1 + x) ^ M)) 56 = s
  have x0 : 0 < x := Real.exp_pos _
  have n (A : Matrix ι ι ℝ) {x : ℝ} (h : 0 ≤ x) : ‖A‖ ≤ x ↔ ∀ i, ∑ j, |A i j| ≤ x := by
    lift x to NNReal using h
    --> x : NNReal  ⊢ ‖A‖ ≤ ↑x ↔ ∀ (i : ι), ∑ j, |A i j| ≤ ↑x
    rw [Matrix.linfty_opNorm_def, NNReal.coe_le_coe, Finset.sup_le_iff]; /-> ⊢ (∀ b ∈ univ, ∑ j, ‖A b j‖₊ ≤ x) ↔ ∀ (i : ι), ∑ j, |A i j| ≤ ↑x -/ simp [← NNReal.coe_le_coe]
  have h : ‖X‖ ≤ x := (n X x0.le).2 fun i => le_of_pow_le_pow_left₀ (n := 64) (by omega) x0.le (by
    --> i : ι  ⊢ (∑ j, |X i j|) ^ 64 ≤ x ^ 64
    rw [← Real.exp_nat_mul, Nat.cast_ofNat, mul_div_cancel₀ _ (by norm_num), Real.exp_log (by positivity)]
    --> ⊢ (∑ j, |X i j|) ^ 64 ≤ ∑ i, (∑ j, |X i j|) ^ 64 + Real.exp (-2800)
    grw [← Real.exp_nonneg, ← single_le_sum (f := fun i => (∑ j, |X i j|) ^ 64) (fun _ _ => by positivity) (mem_univ i), add_zero])
  clear_value x
  have d (e) (s : ℕ) : let P (s : ℕ) := s ≤ 56 ∧ 2 ^ s * (u_horner s 0 * x ^ 12) ≤ e; P s → P (u_depth x e s) := by
    induction s <;> rw [u_depth] <;> grind
  obtain ⟨s1, s2⟩ := hs ▸ d _ 56 ⟨le_rfl, by simp [u_horner, Nat.choose_eq_zero_of_lt]; /-> ⊢ 0 ≤ e / (256 * (1 + x) ^ M) -/ positivity⟩
  --> s1 : s ≤ 56;  s2 : 2 ^ s * (u_horner s 0 * x ^ 12) ≤ e / (256 * (1 + x) ^ M)
  have H (t) : horner X s (t + 12) = (∑ k ∈ range 12, (2 ^ (56 - s)).choose k • X ^ k) ^ 2 ^ t := by
    induction t with
    --> ⊢ horner X s (0 + 12) = (∑ k ∈ range 12, (2 ^ (56 - s)).choose k • X ^ k) ^ 2 ^ 0
    | zero => simp [horner, u_horner, sum_range_succ, add_mul, pow_succ, add_assoc, ← Nat.cast_smul_eq_nsmul ℝ]
    --> ih : horner X s (t + 12) = (∑ k ∈ range 12, (2 ^ (56 - s)).choose k • X ^ k) ^ 2 ^ t
    --> ⊢ horner X s (t + 1 + 12) = (∑ k ∈ range 12, (2 ^ (56 - s)).choose k • X ^ k) ^ 2 ^ (t + 1)
    | succ t ih => rw [horner]; /-> ⊢ (u_horner s (t + 12 + 1) • 1 + if t + 12 = 0 then 0 else horner X s (t + 12) * if t + 12 < 12 then X else horner X s (t + 12)) = … -/ simp [ih, u_horner, pow_succ _ t, pow_mul, sq]
  rw [u_horner, if_neg (by omega)] at s2
  --> s2 : 2 ^ s * (↑((2 ^ (56 - s)).choose (12 - 0)) * x ^ 12) ≤ e / (256 * (1 + x) ^ M)
  have b := binomial_near h (2 ^ (56 - s))
  --> b : ∀ (K : ℕ), ‖∑ k ∈ range K, (2 ^ (56 - s)).choose k • X ^ k‖ ≤ (1 + x) ^ 2 ^ (56 - s) ∧ ‖(1 + X) ^ 2 ^ (56 - s) - ∑ k ∈ range K, (2 ^ (56 - s)).choose k • X ^ k‖ ≤ ↑((2 ^ (56 - s)).choose K) * x ^ K * (1 + x) ^ 2 ^ (56 - s)
  have := squares_near (by simpa using (b 0).2) (b 12).1 (b 12).2 s
  --> this : ‖((1 + X) ^ 2 ^ (56 - s)) ^ 2 ^ s - (∑ k ∈ range 12, (2 ^ (56 - s)).choose k • X ^ k) ^ 2 ^ s‖ ≤ 2 ^ s * (↑((2 ^ (56 - s)).choose 12) * x ^ 12) * ((1 + x) ^ 2 ^ (56 - s)) ^ 2 ^ s
  grw [← H, ← pow_mul, ← pow_mul, pow_sub_mul_pow _ s1, ← M_def, s2, ← div_div, div_mul_cancel₀ _ (by positivity)] at this
  --> this : ‖(1 + X) ^ M - horner X s (s + 12)‖ ≤ e / 256
  grw [← Matrix.trace_sub, Matrix.trace, abs_sum_le_sum_abs, sum_le_card_nsmul _ _ (e / 256), card_univ, c]
  --> ⊢ 256 • (e / 256) ≤ e
  · simp; /-> ⊢ 256 * (e / 256) ≤ e -/ linarith
  --> ⊢ ∀ x ∈ univ, |((1 + X) ^ M - horner X s (s + 12)).diag x| ≤ e / 256
  · exact fun i hi => le_trans (by grw [← single_le_sum (fun _ _ => abs_nonneg _) hi, Matrix.diag]) ((n _ (by positivity)).1 this i)

end
end Hub
end

section -- Hub.Hyper.Ball
/-! The two balls with four poles, and how the family sits in them. -/

namespace Hub.Hyper
noncomputable section
open Finset Numerics Model
open scoped ComplexConjugate

def cen (b : ℕ) (n : Freq) : ℝ := (atom n).im * (1 - hy_gap b ‖atom n‖ / chord n ^ 2)

def rad (b : ℕ) (n : Freq) : ℝ := hy_rad b ‖atom n‖ / chord n ^ 2

def off (b : ℕ) (a : ℂ) : ℂ := gh a + hy_gap b ‖a‖ * a

theorem cen_eq (b : ℕ) (n : Freq) : Complex.I * cen b n = atom n * (1 - hy_gap b ‖atom n‖ / chord n ^ 2) := by
  simp only [cen, Complex.ofReal_mul, ← mul_assoc]; congr 1
  --> ⊢ Complex.I * ↑(atom n).im = atom n
  exacts [by simp [Complex.ext_iff, atom_re], by simp]

theorem atom_level (n : Freq) : atom n = signConj n (atom (level n)) := signConj_level (by simp [atom_rev, conj_atom]) n

theorem rad_level (b : ℕ) (n : Freq) : rad b n = hy_rad b ‖atom (level n)‖ / chord n ^ 2 := by rw [rad, atom_level n, norm_signConj]

theorem sub_cen (b : ℕ) (n : Freq) (x : ℂ) : signConj n (atom (level n) + (gh (atom (level n)) + x) / chord n ^ 2) - Complex.I * cen b n =
    signConj n (off b (atom (level n)) + x) / chord n ^ 2 := by
  rw [cen_eq, atom_level n]; simp [norm_signConj, signConj_real, off]; /-> ⊢ (signConj n) (atom ↑(level n)) + ((signConj n) (gh (atom ↑(level n))) + (signConj n) x) / ↑(chord n) ^ 2 - (signConj n) (atom ↑(level n)) * (1 - ↑(hy_gap b ‖atom ↑(level n)‖) / ↑(chord n) ^ 2) = ((signConj n) (gh (atom ↑(level n))) + ↑(hy_gap b ‖atom ↑(level n)‖) * (signConj n) (atom ↑(level n)) + (signConj n) x) / ↑(chord n) ^ 2 -/ ring

theorem cp_off (b l : ℕ) : cp (hy_off b l 0) (hy_off b l 1) = off b (atom l) := by cx_simp [hy_off, cp_aT, off]

def Block (A : Matrix (Fin 256) (Fin 256) ℝ) : Prop := ∀ i j : Fin 256, fk_sector 4 i ≠ fk_sector 4 j → A i j = 0

theorem Block.mul {A B} (a : Block A) (b : Block B) : Block (A * B) := fun i j h => Matrix.mul_apply.trans <| sum_eq_zero fun k _ => by grind [a i k, b k j]

def squares (T : ℕ → ℕ → ℝ) (r i j : ℕ) : ℝ := if fk_sector 4 i = fk_sector 4 j then match r with
  | 0 => ∑ k ∈ range 256, if fk_sector 4 i = fk_sector 4 k then if i = k then T i j else 0 else 0
  | r + 1 => ∑ k ∈ range 256, if fk_sector 4 i = fk_sector 4 k then squares T r i k * squares T r k j else 0 else 0

theorem squares_zero (T) (i j : Fin 256) : squares T 0 i j = if fk_sector 4 i = fk_sector 4 j then T i j else 0 := by
  rw [squares, sum_eq_single_of_mem i.1 (by simp) (by grind)]; /-> ⊢ (if fk_sector 4 ↑i = fk_sector 4 ↑j then if fk_sector 4 ↑i = fk_sector 4 ↑i then if ↑i = ↑i then T ↑i ↑j else 0 else 0 else 0) = … -/ simp

theorem squares_eq {T} {A : Matrix (Fin 256) (Fin 256) ℝ} (h : ∀ i j, A i j = squares T 0 i j) (r) : ∀ i j, (A ^ 2 ^ r) i j = squares T r i j := by
  induction r with
  --> ⊢ ∀ (i j : Fin 256), (A ^ 2 ^ 0) i j = squares T 0 ↑i ↑j
  | zero => simpa
  | succ r ih =>
    --> ih : ∀ (i j : Fin 256), (A ^ 2 ^ r) i j = squares T r ↑i ↑j
    --> ⊢ ∀ (i j : Fin 256), (A ^ 2 ^ (r + 1)) i j = squares T (r + 1) ↑i ↑j
    have b : Block (A ^ 2 ^ r) := fun i j h => by rw [ih, squares.eq_def, if_neg h]
    intro i j
    --> i j : Fin 256
    rw [pow_succ, pow_mul, sq, squares, sum_range]; split
    --> h✝ : fk_sector 4 ↑i = fk_sector 4 ↑j
    --> ⊢ (A ^ 2 ^ r * A ^ 2 ^ r) i j = ∑ i_1, if fk_sector 4 ↑i = fk_sector 4 ↑i_1 then squares T r ↑i ↑i_1 * squares T r ↑i_1 ↑j else 0
    exacts [Matrix.mul_apply.trans <| sum_congr rfl fun k _ => by grind [b i k], b.mul b i j ‹_›]

variable (f : NumHyper.Facts) {b l : ℕ}
include f

theorem ball_ok (hb : b < 2) : 0 ≤ hy_mix b ∧ 0 ≤ 1 - hy_mix b ∧
    (0 < hy_E b 0 ∧ hy_E b 0 ≤ 30 ∧ 0 < hy_beta b 0) ∧ 0 < hy_E b 1 ∧ hy_E b 1 ≤ 30 ∧ 0 < hy_beta b 1 :=
  have ⟨p, q, r⟩ := f.1 b hb
  ⟨p, sub_nonneg.2 q, r 0 two_pos, r 1 one_lt_two⟩

theorem sum_sector {i : ℕ} {F : Fin 256 → ℝ} {G : ℕ → ℝ} (h0 : ∀ k : Fin 256, fk_sector 4 i ≠ fk_sector 4 k → F k = 0)
    (h : ∀ u < hy_mates i, ∀ k : Fin 256, hy_mate i u = k → fk_sector 4 i = fk_sector 4 k → G u = F k) : ∑ u ∈ range (hy_mates i), G u = ∑ k, F k := by
  have c (s) : fk_count s 4 ≤ 4 := Fock.card_bitset s ▸ card_le_univ _
  obtain ⟨a, b⟩ := f.2.2.2.2.2.2.2.2.1 (fk_sector 4 i) (by grw [fk_sector, c, c]; /-> ⊢ 4 + (4 + 1) * 4 < 25 -/ decide)
  --> a : ∀ u < hy_size (fk_sector 4 i), hy_state (fk_sector 4 i) u < 256
  --> b : ∀ k < 256, (if fk_sector 4 i = fk_sector 4 k then 1 else 0) = ∑ u ∈ range (hy_size (fk_sector 4 i)), if hy_state (fk_sector 4 i) u = k then 1 else 0
  rw [hy_mates, ← sum_fiberwise_of_maps_to fun u hu => mem_range.2 (a u (mem_range.1 hu)), sum_range]
  --> ⊢ ∑ i_1, ∑ i ∈ range (hy_size (fk_sector 4 i)) with hy_state (fk_sector 4 i) i = ↑i_1, G i = ∑ k, F k
  refine sum_congr rfl fun k _ => ?_
  --> k : Fin 256;  x✝ : k ∈ univ
  --> ⊢ ∑ i ∈ range (hy_size (fk_sector 4 i)) with hy_state (fk_sector 4 i) i = ↑k, G i = F k
  replace b := (b k k.2).symm
  --> b : (∑ u ∈ range (hy_size (fk_sector 4 i)), if hy_state (fk_sector 4 i) u = ↑k then 1 else 0) = if fk_sector 4 i = fk_sector 4 ↑k then 1 else 0
  rw [← card_filter] at b
  --> b : #({i_1 ∈ range (hy_size (fk_sector 4 i)) | hy_state (fk_sector 4 i) i_1 = ↑k}) = …
  split at b
  --> h✝ : fk_sector 4 i = fk_sector 4 ↑k
  --> b : #({i_1 ∈ range (hy_size (fk_sector 4 i)) | hy_state (fk_sector 4 i) i_1 = ↑k}) = 1
  · exact (sum_eq_card_nsmul fun u hu => h u (mem_range.1 (mem_filter.1 hu).1) k (mem_filter.1 hu).2 ‹_›).trans ((congrArg (· • _) b).trans (one_smul ..))
  --> h✝ : ¬fk_sector 4 i = fk_sector 4 ↑k
  --> b : #({i_1 ∈ range (hy_size (fk_sector 4 i)) | hy_state (fk_sector 4 i) i_1 = ↑k}) = 0
  · rw [card_eq_zero.1 b, h0 k ‹_›, sum_empty]

open Fock in
theorem hy_ball_eq (hb : b < 2) (t : ℝ) : ‖zb (cen b) (rad b) (t * .I) - hy_ball b t‖ ≤ 1e-14 := by
  obtain ⟨-, -, ⟨e0, _, -⟩, e1, _, -⟩ := ball_ok f hb
  --> e0 : 0 < hy_E b 0;  left✝¹ : hy_E b 0 ≤ 30;  e1 : 0 < hy_E b 1;  left✝ : hy_E b 1 ≤ 30
  unfold hy_ball
  extract_lets d w B hf kick E z n
  --> d : ℕ → ℝ;  w : ℕ → ℕ → ℝ;  B : ℕ → ℝ;  hf : ℕ → ℕ → ℕ → ℝ;  kick E : ℕ → ℕ → ℝ;  z : ℝ;  n : ℕ
  --> ⊢ ‖zb (cen b) (rad b) (↑t * Complex.I) - ↑((∑ i ∈ range 256, ∑ v ∈ range (hy_mates i), if i = hy_mate i v then hy_ball.step E n (n + 12) i v else 0) / z)‖ ≤ 1e-14
  have hG (σ : ℕ) : green (fun j : Fin 4 => (-1) ^ j.val * hy_E b (j / 2)) (fun (_ : Fin 1) _ => 1) (fun _ j => w σ j) =
      fun n => point (cen b) (rad b) ((-1) ^ σ * (t * .I)) n • 1 := by
    ext n x y
    --> n : Freq;  x y : Fin 1  ⊢ green … (fun x x_1 => 1) (fun x j => ↑(w σ ↑j)) n x y = (… • 1) x y
    have c (j : ℕ) := (ball_hat (hy_E b j) 0 n rfl).1
    --> c : ∀ (j : ℕ), ballCentre (hy_E b j) n = atom n - ↑(hy_E b j) ^ 2 / ↑(1 + (hy_E b j * ‖atom n‖) ^ 2) * atom n / ↑(chord n) ^ 2
    have r (j) (e : 0 < hy_E b j) := ballRadius_eq e.ne' (hy_beta b j) n
    --> r : ∀ (j : ℕ), 0 < hy_E b j → ↑(ballRadius (hy_E b j) (hy_beta b j) n) = ↑(hy_beta b j) * (prop (hy_E b j) n - prop (-hy_E b j) n) / (2 * ↑(hy_E b j))
    simp [(ball_hat _ _ n rfl).2, ballCentre] at c r
    --> c : ∀ (j : ℕ), (prop (hy_E b j) n + prop (-hy_E b j) n) / 2 = atom n - ↑(hy_E b j) ^ 2 / (1 + (↑(hy_E b j) * ↑‖atom n‖) ^ 2) * atom n / ↑(chord n) ^ 2
    --> r : ∀ (j : ℕ), 0 < hy_E b j → ↑(hy_beta b j) / (1 + (↑(hy_E b j) * ↑‖atom n‖) ^ 2) / ↑(chord n) ^ 2 = …
    rw [point, mul_add, cen_eq]
    --> ⊢ … = ((atom n * (1 - ↑(hy_gap b ‖atom n‖) / ↑(chord n) ^ 2) + Complex.I * ((-1) ^ σ * (↑t * Complex.I) * ↑(rad b n))) • 1) x y
    simp [green_apply, Subsingleton.elim x y, w, Fin.sum_univ_four, rad, hy_rad, hy_gap, pow_three]
    linear_combination hy_mix b * c 0 + (1 - hy_mix b) * c 1 + (-1) ^ σ * t * (r 0 e0 + r 1 e1 -
      (hy_beta b 0 / (1 + (hy_E b 0 * ‖atom n‖) ^ 2) + hy_beta b 1 / (1 + (hy_E b 1 * ‖atom n‖) ^ 2)) / chord n ^ 2 * Complex.I_sq)
  --> hG : ∀ (σ : ℕ), (green (fun j => (-1) ^ ↑j * hy_E b (↑j / 2)) (fun x x_1 => 1) fun x j => ↑(w σ ↑j)) = fun n => point (cen b) (rad b) ((-1) ^ σ * (↑t * Complex.I)) n • 1
  have := pairing_of_steps 4 1 (fun j => (-1) ^ j * hy_E b (j / 2)) (fun _ _ _ => 1) (fun σ _ j => w σ j)
    (fun r i j => (if r = 0 then if i = j then B i * B (i / 16) else 0 else squares kick (r - 1) i j : ℝ))
    (fun σ => ⟨fun j => by fin_cases j <;> simp <;> linarith [M_real], by simp [w, dotProduct, Fin.sum_univ_four]; ring⟩) (fun i j => ?_) fun r i j => ?_
  --> this : (∑ i ∈ range (4 ^ 4), ↑(if 1 + 56 = 0 then if i = i then B i * B (i / 16) else 0 else squares kick (1 + 56 - 1) i i)) / (∏ j ∈ range 4, (1 + ↑(decay ((-1) ^ j * hy_E b (j / 2))) ^ M)) ^ 2 = pairing ((fun σ => fullKer (green (fun j => (-1) ^ ↑j * hy_E b (↑j / 2)) (fun x j => 1) fun x j => ↑(w σ ↑j))) 0) ((fun σ => fullKer (green (fun j => (-1) ^ ↑j * hy_E b (↑j / 2)) (fun x j => 1) fun x j => ↑(w σ ↑j))) 1)
  · simp only [hG, pairing_local] at this
    --> this : (∑ x ∈ range (4 ^ 4), ↑(if 1 + 56 = 0 then if True then B x * B (x / 16) else 0 else squares kick (1 + 56 - 1) x x)) / … = zloc (point (cen b) (rad b) ((-1) ^ 0 * (↑t * Complex.I))) (point (cen b) (rad b) ((-1) ^ 1 * (↑t * Complex.I))) ^ Fintype.card (Fin 1)
    have z0 : 0 < z := pow_pos (prod_pos fun j _ => by positivity) 2
    obtain ⟨X, x⟩ : ∃ X : Matrix (Fin 256) (Fin 256) ℝ, ∀ i j, X i j = squares kick 0 i j - if i = j then 1 else 0 := ⟨_, fun _ _ => rfl⟩
    have b0 : Block X := fun i j h => by simp [x, squares_zero, h]; /-> i j : Fin 256;  h : fk_sector 4 ↑i ≠ fk_sector 4 ↑j  ⊢ ¬i = j -/ grind
    have bl (t) : Block (horner X n t) := by
      induction t with
      --> t : ℝ;  hG : ∀ (σ : ℕ), … = fun n => point (cen b) (rad b) ((-1) ^ σ * (↑t * Complex.I)) n • 1
      --> this : … = zloc (point (cen b) (rad b) ((-1) ^ 0 * (↑t * Complex.I))) (point (cen b) (rad b) ((-1) ^ 1 * (↑t * Complex.I))) ^ Fintype.card (Fin 1)
      --> ⊢ Block (horner X n 0)
      | zero => exact b0
      --> ih : Block (horner X n t)  ⊢ Block (horner X n (t + 1))
      | succ t ih => intro i j h; rw [horner]; /-> i j : Fin 256;  h : fk_sector 4 ↑i ≠ fk_sector 4 ↑j  ⊢ (u_horner n (t + 1) • 1 + if t = 0 then 0 else horner X n t * if t < 12 then X else horner X n t) i j = 0 -/ split_ifs <;> simp [ih.mul ih i j h, ih.mul b0 i j h, Matrix.one_apply_ne (show i ≠ j by rintro rfl; exact h rfl)]
    have st (t) (i : Fin 256) (v) (hv : v < hy_mates i) (j : Fin 256) (e : hy_mate i v = j) (s : fk_sector 4 i = fk_sector 4 j)
        (h : t < n + 12 ∨ t = n + 12 ∧ i = j) : hy_ball.step E n t i v = horner X n t i j := by
      clear this hG
      induction t using Nat.strong_induction_on generalizing i v j with | _ t ih
      --> ih : ∀ m < t, ∀ (i : Fin 256), ∀ v < hy_mates ↑i, ∀ (j : Fin 256), hy_mate (↑i) v = ↑j → fk_sector 4 ↑i = fk_sector 4 ↑j → m < n + 12 ∨ m = n + 12 ∧ i = j → hy_ball.step E n m (↑i) v = horner X n m i j
      rw [hy_ball.step]
      --> ⊢ (if t = 0 then E (↑i) v else if hy_mates ↑i ≤ v ∨ t = n + 12 ∧ ↑i ≠ hy_mate (↑i) v then 0 else (if ↑i = hy_mate (↑i) v then u_horner n t else 0) + if t = 1 then 0 else ∑ u ∈ range (hy_mates ↑i), hy_ball.step E n (t - 1) (↑i) u * hy_ball.step E n (min (t - 1) (12 * (t - 12))) (hy_mate (↑i) u) v) = horner X n t i j
      rcases t with _ | t
      --> t : ℝ
      --> ih : ∀ m < 0, ∀ (i : Fin 256), ∀ v < hy_mates ↑i, ∀ (j : Fin 256), hy_mate (↑i) v = ↑j → fk_sector 4 ↑i = fk_sector 4 ↑j → m < n + 12 ∨ m = n + 12 ∧ i = j → hy_ball.step E n m (↑i) v = horner X n m i j
      --> h : 0 < n + 12 ∨ 0 = n + 12 ∧ i = j
      --> ⊢ (if 0 = 0 then E (↑i) v else if hy_mates ↑i ≤ v ∨ 0 = n + 12 ∧ ↑i ≠ hy_mate (↑i) v then 0 else (if ↑i = hy_mate (↑i) v then u_horner n 0 else 0) + if 0 = 1 then 0 else ∑ u ∈ range (hy_mates ↑i), hy_ball.step E n (0 - 1) (↑i) u * hy_ball.step E n (min (0 - 1) (12 * (0 - 12))) (hy_mate (↑i) u) v) = horner X n 0 i j
      · simp [horner, x, E, hv, e, squares_zero, s, Fin.ext_iff]
      --> ih : ∀ m < t + 1, …;  h : t + 1 < n + 12 ∨ t + 1 = n + 12 ∧ i = j
      --> ⊢ (if t + 1 = 0 then E (↑i) v else if hy_mates ↑i ≤ v ∨ t + 1 = n + 12 ∧ ↑i ≠ hy_mate (↑i) v then 0 else (if ↑i = hy_mate (↑i) v then u_horner n (t + 1) else 0) + if t + 1 = 1 then 0 else ∑ u ∈ range (hy_mates ↑i), hy_ball.step E n (t + 1 - 1) (↑i) u * hy_ball.step E n (min (t + 1 - 1) (12 * (t + 1 - 12))) (hy_mate (↑i) u) v) = horner X n (t + 1) i j
      have : (if t < 12 then X else horner X n t) = horner X n (min t (12 * (t + 1 - 12))) := by rw [show min _ _ = if t < 12 then 0 else t by split <;> omega]; /-> ⊢ (if t < 12 then X else horner X n t) = horner X n (if t < 12 then 0 else t) -/ split <;> rfl
      rw [horner, this, if_neg t.succ_ne_zero, if_neg (by omega), Nat.add_sub_cancel, sum_sector f (i := i) (F := fun k => horner X n t i k * horner X n (min t (12 * (t + 1 - 12))) k j)
        (fun k h => by simp [bl t i k h]) fun u hu k e' s' => by
          --> u : ℕ;  hu : u < hy_mates ↑i;  k : Fin 256;  e' : hy_mate (↑i) u = ↑k
          --> s' : fk_sector 4 ↑i = fk_sector 4 ↑k
          --> ⊢ hy_ball.step E n t (↑i) u * hy_ball.step E n (min t (12 * (t + 1 - 12))) (hy_mate (↑i) u) v = horner X n t i k * horner X n (min t (12 * (t + 1 - 12))) k j
          rw [ih t (by omega) i u hu k e' s' (by omega), e', ih _ (by omega) k v (by rwa [hy_mates, ← s']) j (by rwa [hy_mate, ← s']) (by omega) (by omega)]]
      --> ⊢ (… + if t + 1 = 1 then 0 else ∑ k, horner X n t i k * horner X n (min t (12 * (t + 1 - 12))) k j) = (u_horner n (t + 1) • 1 + if t = 0 then 0 else horner X n t * horner X n (min t (12 * (t + 1 - 12)))) i j
      by_cases t0 : t = 0 <;> simp [t0, e, Matrix.mul_apply, Matrix.one_apply, Fin.ext_iff]
    have key := trace_horner X (by simp) (e := 1e-14 * z) (by positivity) (s := n) (by
      --> ⊢ u_squarings (∑ i, (∑ j, |X i j|) ^ 64) (1e-14 * z) = n
      unfold n; rw [sum_range]; congr! 3 with i
      --> i : Fin 256;  a✝ : i ∈ univ  ⊢ ∑ j, |X i j| = ∑ v ∈ range (hy_mates ↑i), |E (↑i) v|
      exact (sum_sector f (fun k h => by simp [b0 i k h]) fun u hu k e s => congrArg abs (.trans (by rw [hy_ball.step]; rfl) (show _ = X i k from st 0 i u hu k e s (by omega)))).symm)
    --> key : |((1 + X) ^ M).trace - (horner X n (n + 12)).trace| ≤ 1e-14 * z
    replace : zb (cen b) (rad b) (t * .I) = (((1 + X) ^ M).trace / z : ℝ) := by
      simp only [M_def, Matrix.trace, Matrix.diag, @squares_eq kick (1 + X) (by simp [x, Matrix.one_apply])]
      --> ⊢ zb (cen b) (rad b) (↑t * Complex.I) = ↑((∑ i, squares kick 56 ↑i ↑i) / z)
      simpa [z, d, u_decay_eq, ← M_lit, zb, sum_range] using this.symm
    rw [this, ← Complex.ofReal_sub, Complex.norm_real, ← sub_div, norm_div, Real.norm_of_nonneg z0.le, div_le_iff₀ z0, sum_range]
    --> ⊢ ‖((1 + X) ^ M).trace - ∑ i, ∑ v ∈ range (hy_mates ↑i), if ↑i = hy_mate (↑i) v then hy_ball.step E n (n + 12) (↑i) v else 0‖ ≤ 1e-14 * z
    refine le_of_eq_of_le (congrArg (|_ - ·|) (sum_congr rfl fun i _ => ?_)) key
    --> i : Fin 256;  x✝ : i ∈ univ  ⊢ (∑ v ∈ range (hy_mates ↑i), …) = (horner X n (n + 12)).diag i
    refine (sum_sector f (fun k h => if_neg (by grind)) fun u hu k e s => ?_).trans (Fintype.sum_ite_eq i (horner X n _ i))
    --> u : ℕ;  hu : u < hy_mates ↑i;  k : Fin 256;  e : hy_mate (↑i) u = ↑k
    --> s : fk_sector 4 ↑i = fk_sector 4 ↑k
    --> ⊢ (if ↑i = hy_mate (↑i) u then hy_ball.step E n (n + 12) (↑i) u else 0) = if i = k then horner X n (n + 12) i k else 0
    exact ite_congr (by simp [e, Fin.ext_iff]) (fun h => st _ i u hu k e s (by omega)) fun _ => rfl
  --> i j : ℕ
  --> ⊢ ↑(if 0 = 0 then if i = j then B i * B (i / 16) else 0 else squares kick (0 - 1) i j) = if i = j then (fun s => ∏ j ∈ range 4, ↑(decay ((-1) ^ j * hy_E b (j / 2))) ^ fk_bit s j) i * (fun s => ∏ j ∈ range 4, ↑(decay ((-1) ^ j * hy_E b (j / 2))) ^ fk_bit s j) (i / 2 ^ 4) else 0
  · simp [B, d, u_decay_eq, apply_ite Complex.ofReal]
  --> r i j : ℕ  ⊢ (long)
  · rw [if_neg r.succ_ne_zero, squares.eq_def]
    generalize squares kick = P
    --> P : ℕ → ℕ → ℕ → ℝ  ⊢ (long)
    have this (σ s t) : hf σ s t = fk_one 4 s t / 2 - ∑ i ∈ range 4, ∑ j ∈ range 4, fk_hop 4 i j s t * w σ j := by
      unfold hf fk_hop; congr! 3; /-> a✝¹ : x✝¹ ∈ range 4;  a✝ : x✝ ∈ range 4  ⊢ (if fk_bit s x✝¹ = 1 ∧ fk_bit t x✝ = 1 ∧ fk_differ 4 x✝¹ x✝ s t = 0 then (if fk_bit s x✝¹ = 1 ∧ fk_bit t x✝ = 1 ∧ fk_differ 4 x✝¹ x✝ s t = 0 then (-1) ^ (fk_count s x✝¹ + fk_count t x✝) else 0) * w σ x✝ else 0) = (if fk_bit s x✝¹ = 1 ∧ fk_bit t x✝ = 1 ∧ fk_differ 4 x✝¹ x✝ s t = 0 then (-1) ^ (fk_count s x✝¹ + fk_count t x✝) else 0) * w σ x✝ -/ split <;> simp
    cases r <;> norm_num +contextual [kick, this, coupling, M_lit, apply_ite Complex.ofReal]

theorem hy_rad_pos (hb : b < 2) (y : ℝ) : 0 < hy_rad b y := by
  obtain ⟨-, -, ⟨-, -, _⟩, -, -, _⟩ := ball_ok f hb
  --> right✝¹ : 0 < hy_beta b 0;  right✝ : 0 < hy_beta b 1
  unfold hy_rad; /-> ⊢ 0 < hy_beta b 0 / (1 + (hy_E b 0 * y) ^ 2) + hy_beta b 1 / (1 + (hy_E b 1 * y) ^ 2) -/ positivity

theorem rad_pos (hb : b < 2) (n : Freq) : 0 < rad b n := div_pos (hy_rad_pos f hb _) (pow_pos (chord_pos n) 2)

theorem log_balls {k t} (hk : k < 7) (hb : b < 2) (e : hy_balls k = hy_ball b t) :
    zb (cen b) (rad b) (t * .I) ≠ 0 ∧ |Real.log ‖zb (cen b) (rad b) (t * .I)‖ - Real.log (hy_balls k)| ≤ 1e-13 := by
  have p := f.2.1.2.1 k hk
  --> p : 0.2 < hy_balls k
  have := (abs_norm_sub_norm_le _ _).trans (hy_ball_eq f hb t)
  --> this : |‖zb (cen b) (rad b) (↑t * Complex.I)‖ - ‖↑(hy_ball b t)‖| ≤ 1e-14
  rw [← e, Complex.norm_of_nonneg (by linarith), abs_le] at this
  --> this : -1e-14 ≤ … - hy_balls k ∧ ‖zb (cen b) (rad b) (↑t * Complex.I)‖ - hy_balls k ≤ 1e-14
  have l {x y : ℝ} (a : 0 < x) (b : 0 < y) (h : x ≤ (1e-13 + 1) * y) : x.log - y.log ≤ 1e-13 := by
    grw [← Real.log_div a.ne' b.ne', Real.log_le_sub_one_of_pos (div_pos a b), sub_le_iff_le_add, div_le_iff₀ b, h]
  refine ⟨norm_pos_iff.1 ?_, abs_sub_le_iff.2 ⟨l ?_ ?_ ?_, l ?_ ?_ ?_⟩⟩ <;> linarith

theorem goodBall : GoodBall (cen 0) (rad 0) := by
  have z := log_balls f (k := 5) (t := 0) (by omega) two_pos (by simp [hy_balls])
  --> z : zb (cen 0) (rad 0) (↑0 * Complex.I) ≠ 0 ∧ |Real.log ‖zb (cen 0) (rad 0) (↑0 * Complex.I)‖ - Real.log (hy_balls 5)| ≤ 1e-13
  rw [Complex.ofReal_zero, zero_mul] at z
  --> z : zb (cen 0) (rad 0) 0 ≠ 0 ∧ |Real.log ‖zb (cen 0) (rad 0) 0‖ - Real.log (hy_balls 5)| ≤ 1e-13
  refine ⟨rad_pos f two_pos, zb_ne _ (rad_pos f two_pos) ⟨f.2.1.1, z.1, sub_neg.1 (lt_of_le_of_lt ?_ f.2.1.2.2)⟩⟩
  --> ⊢ ∑ k ∈ range 5, hy_probe k * Real.log (‖zb (cen 0) (rad 0) (↑√(hy_m 2 / (↑k + 1)) * Complex.I)‖ / ‖zb (cen 0) (rad 0) 0‖) - probe (hy_m 2) ≤ ∑ k ∈ range 5, (hy_probe k * (Real.log (hy_balls k) - Real.log (hy_balls 5) - Real.log (1 + hy_m 2 / ↑(k + 1))) + |hy_probe k| * 2e-13)
  rw [probe, ← sum_sub_distrib]; gcongr 1 with k hk
  --> k : ℕ;  hk : k ∈ range 5
  --> ⊢ … - hy_probe k * Real.log (1 + hy_m 2 / (↑k + 1)) ≤ … + |hy_probe k| * 2e-13
  rw [mem_range] at hk
  --> hk : k < 5
  have y := log_balls f (k := k) (t := √(hy_m 2 / (k + 1))) (by omega) two_pos (by simp [hy_balls, hk, (by omega : k / 6 = 0 ∧ k < 7)])
  --> y : zb (cen 0) (rad 0) (↑√(hy_m 2 / (↑k + 1)) * Complex.I) ≠ 0 ∧ |Real.log ‖zb (cen 0) (rad 0) (↑√(hy_m 2 / (↑k + 1)) * Complex.I)‖ - Real.log (hy_balls k)| ≤ 1e-13
  rw [Real.log_div (norm_ne_zero_iff.2 y.1) (norm_ne_zero_iff.2 z.1)]
  --> ⊢ hy_probe k * (Real.log … - Real.log ‖zb (cen 0) (rad 0) 0‖) - … ≤ …
  have := mul_le_mul_of_nonneg_left ((abs_sub _ _).trans (add_le_add y.2 z.2)) (abs_nonneg (hy_probe k))
  --> this : |hy_probe k| * |Real.log ‖zb (cen 0) (rad 0) (↑√(hy_m 2 / (↑k + 1)) * Complex.I)‖ - Real.log (hy_balls k) - (Real.log ‖zb (cen 0) (rad 0) 0‖ - Real.log (hy_balls 5))| ≤ |hy_probe k| * (1e-13 + 1e-13)
  grw [← abs_mul, ← le_abs_self] at this
  --> this : hy_probe k * (… - …) ≤ |hy_probe k| * (1e-13 + 1e-13)
  push_cast; /-> ⊢ … ≤ hy_probe k * (… - Real.log (1 + hy_m 2 / (↑k + 1))) + |hy_probe k| * 2e-13 -/ linarith

theorem gap_le (hb : b < 2) (y : ℝ) : |hy_gap b y| ≤ hy_gap b 0 := by
  obtain ⟨_, _, -⟩ := ball_ok f hb
  --> left✝¹ : 0 ≤ hy_mix b;  left✝ : 0 ≤ 1 - hy_mix b
  rw [hy_gap, hy_gap, abs_of_nonneg (by positivity)]; /-> ⊢ hy_mix b * (hy_E b 0 ^ 2 / (1 + (hy_E b 0 * y) ^ 2)) + (1 - hy_mix b) * (hy_E b 1 ^ 2 / (1 + (hy_E b 1 * y) ^ 2)) ≤ hy_mix b * (hy_E b 0 ^ 2 / (1 + (hy_E b 0 * 0) ^ 2)) + (1 - hy_mix b) * (hy_E b 1 ^ 2 / (1 + (hy_E b 1 * 0) ^ 2)) -/ gcongr 4 <;> simp [sq_nonneg]

variable (h : NumLocal.Facts) (hf : NumModel.Facts)
include h

theorem far_ball (hb : b < 2) {a : ℂ} (ha : ‖a‖ ≤ 8e-6) : ‖off b a - 9 / 10‖ ≤ 0.012 ∧ 0.9999 * hy_rad b 0 ≤ hy_rad b ‖a‖ := by
  obtain ⟨_, _, ⟨_, e0, _⟩, _, e1, _⟩ := ball_ok f hb
  --> left✝³ : 0 ≤ hy_mix b;  left✝² : 0 ≤ 1 - hy_mix b;  left✝¹ : 0 < hy_E b 0;  e0 : hy_E b 0 ≤ 30
  --> right✝¹ : 0 < hy_beta b 0;  left✝ : 0 < hy_E b 1;  e1 : hy_E b 1 ≤ 30;  right✝ : 0 < hy_beta b 1
  have : hy_gap b 0 ≤ 900 := by simp [hy_gap]; grw [e0, e1]; /-> ⊢ hy_mix b * 30 ^ 2 + (1 - hy_mix b) * 30 ^ 2 ≤ 900 -/ linarith
  constructor
  --> ⊢ ‖off b a - 9 / 10‖ ≤ 12e-3
  · grw [off, add_sub_right_comm, norm_add_le, (near_gh h a (by linarith)).2, norm_mul, ha, Complex.norm_real, Real.norm_eq_abs, gap_le f hb, this]
    --> ⊢ 46e-4 + 900 * 8e-6 ≤ 12e-3
    norm_num
  --> ⊢ 0.9999 * hy_rad b 0 ≤ hy_rad b ‖a‖
  · simp [hy_rad]; grw [ha, e0, e1]; norm_num; /-> ⊢ 9999 / 10000 * (hy_beta b 0 + hy_beta b 1) ≤ hy_beta b 0 / (156250009 / 156250000) + hy_beta b 1 / (156250009 / 156250000) -/ linarith

theorem im_off (n : Freq) : |(off 1 (atom n)).im| ≤ 5 * hy_rad 1 0 * ‖atom n‖ := by
  grw [← f.2.2.2.2.2.2.1.2.2, off, Complex.add_im, abs_add_le, Complex.im_ofReal_mul, abs_mul, (atom n).abs_im_le_norm, gap_le f one_lt_two,
    add_mul, sum_mul, gh, Complex.im_sum, abs_sum_le_sum_abs]
  --> ⊢ ∑ i ∈ range md_np, |(↑(md_w i) * ↑(md_e i) / (1 + ↑(md_e i) * atom n)).im| + hy_gap 1 0 * ‖atom n‖ ≤ ∑ i ∈ range md_np, md_w i * md_e i ^ 2 * ‖atom n‖ + hy_gap 1 0 * ‖atom n‖
  · gcongr with j hj
    --> j : ℕ;  hj : j ∈ range md_np
    --> ⊢ |(↑(md_w j) * ↑(md_e j) / (1 + ↑(md_e j) * atom n)).im| ≤ md_w j * md_e j ^ 2 * ‖atom n‖
    have := w_pos h (mem_range.1 hj)
    --> this : 0 < md_w j
    simp [Complex.div_im, Complex.normSq_apply, atom_re, abs_div, abs_of_pos this]
    --> ⊢ md_w j * |md_e j| * (|md_e j| * |(atom n).im|) / |1 + md_e j * (atom n).im * (md_e j * (atom n).im)| ≤ md_w j * md_e j ^ 2 * ‖atom n‖
    grw [div_le_self (by positivity) (le_trans (by simp [mul_self_nonneg]) (le_abs_self _)), (atom n).abs_im_le_norm, ← sq_abs]; /-> ⊢ md_w j * |md_e j| * (|md_e j| * ‖atom n‖) ≤ md_w j * |md_e j| ^ 2 * ‖atom n‖ -/ linarith

include hf

theorem disc (hl : l < M / 2) {s : ℕ} (hs : s < 2) {K : ℂ} (hK : ‖K - cx (md_cen (grp l) (s + 1))‖ ≤ md_rad (grp l) (s + 1)) :
    1 + tau (atom l) * (1 / md_unit l * K) ≠ 0 ∧
      ‖off 0 (atom l) + 1 / md_unit l * K / (1 + tau (atom l) * (1 / md_unit l * K))‖ ≤ hy_Rl s l * hy_rad 0 ‖atom l‖ := by
  have u0 := unit_pos l
  --> u0 : 0 < md_unit l
  rcases lt_or_ge l 20000 with e | e
  --> e : l < 20000
  · have := f.2.2.1 l e s hs
    --> this : hy_disc l (1 / md_unit l * md_cen (md_grp l) (s + 1) 0) (1 / md_unit l * md_cen (md_grp l) (s + 1) 1) (1 / md_unit l * md_rad (md_grp l) (s + 1)) (hy_Rl s l) = 1
    cx_simp [hy_disc, one_ne_zero.ite_eq_left_iff, cp_aT, cp_off, grp, min_eq_left e.le] at this hK
    --> hK : ‖K - cp (md_cen (md_grp l) (s + 1) 0) (md_cen (md_grp l) (s + 1) 1)‖ ≤ md_rad (md_grp l) (s + 1)
    refine (moebius_disc (r := 1 / md_unit l * md_rad (md_grp l) (s + 1)) ?_ rfl this.1).imp_right fun d => ?_
    --> ⊢ ‖1 / ↑(md_unit l) * K - 1 / ↑(md_unit l) * cp (md_cen (md_grp l) (s + 1) 0) (md_cen (md_grp l) (s + 1) 1)‖ ≤ 1 / md_unit l * md_rad (md_grp l) (s + 1)
    · grw [← mul_sub, norm_mul, hK]; /-> ⊢ ‖1 / ↑(md_unit l)‖ * md_rad (md_grp l) (s + 1) ≤ 1 / md_unit l * md_rad (md_grp l) (s + 1) -/ simp [abs_of_pos u0]
    --> ⊢ ‖off 0 (atom ↑l) + 1 / ↑(md_unit l) * K / (1 + tau (atom ↑l) * (1 / ↑(md_unit l) * K))‖ ≤ hy_Rl s l * hy_rad 0 ‖atom ↑l‖
    · grw [← this.2, ← d, ← norm_add_le]; simp
  --> e : 20000 ≤ l
  rw [hy_Rl, if_neg (by omega)]
  --> ⊢ … ∧ … ≤ hy_R (s + 1) * hy_rad 0 ‖atom ↑l‖
  obtain ⟨-, ha, hv⟩ := far hf hl e
  --> ha : ‖atom ↑l‖ ≤ 8e-6;  hv : ‖↑(md_unit l) - 1‖ ≤ 1e-9
  have ha' : ‖atom l‖ ≤ 2e-5 := by linarith
  obtain ⟨⟨h1, h2⟩, _⟩ := (f.2.2.2.1 s hs).imp_left le_min_iff.1
  --> right✝ : 0 < hy_R (s + 1)
  --> h1 : md_abs (md_cx (9 / 10) 0 0 + md_cen (md_grp 20000) (s + 1) 0) (md_cx (9 / 10) 0 1 + md_cen (md_grp 20000) (s + 1) 1) + md_rad (md_grp 20000) (s + 1) + 15e-3 ≤ 99
  --> h2 : md_abs (md_cx (9 / 10) 0 0 + md_cen (md_grp 20000) (s + 1) 0) (md_cx (9 / 10) 0 1 + md_cen (md_grp 20000) (s + 1) 1) + md_rad (md_grp 20000) (s + 1) + 15e-3 ≤ hy_R (s + 1) * (0.9999 * hy_rad 0 0)
  cx_simp [grp, min_eq_right e] at h1 h2 hK
  --> h1 : ‖9 / 10 + cp (md_cen (md_grp 20000) (s + 1) 0) (md_cen (md_grp 20000) (s + 1) 1)‖ + md_rad (md_grp 20000) (s + 1) + 15e-3 ≤ 99
  --> h2 : ‖9 / 10 + cp (md_cen (md_grp 20000) (s + 1) 0) (md_cen (md_grp 20000) (s + 1) 1)‖ + md_rad (md_grp 20000) (s + 1) + 15e-3 ≤ …
  --> hK : ‖K - cp (md_cen (md_grp 20000) (s + 1) 0) (md_cen (md_grp 20000) (s + 1) 1)‖ ≤ md_rad (md_grp 20000) (s + 1)
  grw [← hK, ← norm_add_le, add_add_sub_cancel] at h1 h2
  --> h1 : ‖9 / 10 + K‖ + 15e-3 ≤ 99;  h2 : ‖9 / 10 + K‖ + 15e-3 ≤ hy_R (s + 1) * (0.9999 * hy_rad 0 0)
  have K1 : ‖K‖ ≤ 100 := by grw [norm_le_add_norm_add' (9 / 10) K]; norm_num; linarith
  have u3 : (md_unit l : ℂ) ≠ 0 := by simpa using u0.ne'
  obtain ⟨d, d1, d2⟩ : ∃ d, ‖d‖ ≤ 1e-6 ∧ 1 + tau (atom l) * (1 / md_unit l * K) = (1 + d) / md_unit l :=
    ⟨md_unit l - 1 + tau (atom l) * K, by grw [norm_add_le, norm_mul, hv, K1, (near_tau h).le ha']; norm_num, by field⟩
  have d3 := le_norm_one_add d1
  --> d3 : 1 - 1e-6 ≤ ‖1 + d‖
  have d4 : 1 + d ≠ 0 := norm_pos_iff.1 (by linarith)
  rw [d2]
  --> ⊢ (1 + d) / ↑(md_unit l) ≠ 0 ∧ ‖off 0 (atom ↑l) + 1 / ↑(md_unit l) * K / ((1 + d) / ↑(md_unit l))‖ ≤ hy_R (s + 1) * hy_rad 0 ‖atom ↑l‖
  refine ⟨div_ne_zero d4 u3, ?_⟩
  --> ⊢ ‖off 0 (atom ↑l) + 1 / ↑(md_unit l) * K / ((1 + d) / ↑(md_unit l))‖ ≤ hy_R (s + 1) * hy_rad 0 ‖atom ↑l‖
  trans ‖(off 0 (atom l) - 9 / 10) + (9 / 10 + K) - K * d / (1 + d)‖
  --> ⊢ … ≤ ‖off 0 (atom ↑l) - 9 / 10 + (9 / 10 + K) - K * d / (1 + d)‖
  · apply le_of_eq; congr 1; /-> ⊢ off 0 (atom ↑l) + 1 / ↑(md_unit l) * K / ((1 + d) / ↑(md_unit l)) = off 0 (atom ↑l) - 9 / 10 + (9 / 10 + K) - K * d / (1 + d) -/ field
  --> ⊢ ‖off 0 (atom ↑l) - 9 / 10 + (9 / 10 + K) - K * d / (1 + d)‖ ≤ hy_R (s + 1) * hy_rad 0 ‖atom ↑l‖
  grw [norm_sub_le, norm_add_le, (far_ball f h two_pos ha).1, ← (far_ball f h two_pos ha).2]
  --> ⊢ 12e-3 + ‖9 / 10 + K‖ + ‖K * d / (1 + d)‖ ≤ hy_R (s + 1) * (0.9999 * hy_rad 0 0)
  simp only [norm_mul, norm_div, norm_pow, Complex.norm_real, Real.norm_eq_abs]
  --> ⊢ 12e-3 + ‖9 / 10 + K‖ + ‖K‖ * ‖d‖ / ‖1 + d‖ ≤ hy_R (s + 1) * (0.9999 * hy_rad 0 0)
  grw [K1, d1, ← d3]
  --> ⊢ 12e-3 + ‖9 / 10 + K‖ + 100 * 1e-6 / (1 - 1e-6) ≤ hy_R (s + 1) * (0.9999 * hy_rad 0 0)
  norm_num at h2 ⊢; /-> h2 : ‖9 / 10 + K‖ + 3 / 200 ≤ hy_R (s + 1) * (9999 / 10000 * hy_rad 0 0)  ⊢ 3 / 250 + ‖9 / 10 + K‖ + 100 / 999999 ≤ hy_R (s + 1) * (9999 / 10000 * hy_rad 0 0) -/ linarith

theorem inside {s : ℕ} (hs : s < 2) : Inside model (cen 0) (rad 0) (md_rho (s + 1)) (hy_Rl s <| level ·) := by
  intro ζ hζ n ε hε
  --> ζ : ℂ;  hζ : ‖ζ‖ ≤ md_rho (s + 1);  n : Freq;  ε : ℝ;  hε : |ε| ≤ 6
  --> ⊢ model.den ζ n ε ≠ 0 ∧ ‖model.G ζ n ε - Complex.I * ↑(cen 0 n)‖ ≤ (fun x => hy_Rl s (level x)) n * rad 0 n
  obtain ⟨φ, hφ, rfl⟩ := exists_angle hε
  --> φ : ℝ;  hφ : φ ∈ Set.Icc 0 Real.pi;  hε : |6 * Real.cos φ| ≤ 6
  --> ⊢ model.den ζ n (6 * Real.cos φ) ≠ 0 ∧ ‖model.G ζ n (6 * Real.cos φ) - Complex.I * ↑(cen 0 n)‖ ≤ …
  obtain ⟨g1, -, g3⟩ := grp_ok hf (level n)
  --> g1 : grp (level n) < md_ng;  g3 : md_J (grp (level n)) ≤ 63
  obtain ⟨b1, b2⟩ := hf.2.2.2.2.2.2.2.2.1 _ g1 (s + 1) (by omega)
  --> b1 : 0 < md_ste (grp (level n)) (s + 1)
  --> b2 : ∀ u < 2520 / md_ste (grp (level n)) (s + 1) + 2, md_circle (grp (level n)) 1 (u * md_ste (grp (level n)) (s + 1)) 0 0 (md_rho (s + 1)) (md_cen (grp (level n)) (s + 1) 0) (md_cen (grp (level n)) (s + 1) 1) (md_room (grp (level n)) (s + 1)) (md_stz (grp (level n)) (s + 1)) = 1
  rw [← norm_signConj n] at hζ
  --> hζ : ‖(signConj n) ζ‖ ≤ md_rho (s + 1)
  have := norm_sub_ref h hf (level_lt n) hζ (norm_band φ) (cx (md_cen (grp (level n)) (s + 1)))
  --> this : ‖∑ j ∈ range 63, ↑(band φ j) * coef ((signConj n) ζ) (level n) j - cx (md_cen (grp (level n)) (s + 1))‖ ≤ ‖∑ j ∈ range 63, ↑(band φ j) * refAt (grp (level n)) ((signConj n) ζ) j - cx (md_cen (grp (level n)) (s + 1))‖ + md_gain (md_rho (s + 1)) * ∑ j ∈ range 63, (1 + |md_mu (j + 1)|) * md_res (grp (level n)) j
  have b := band_bound b1 b2 g3 hζ hφ
  --> b : ‖∑ j ∈ range 63, ↑(band φ j) * refAt (grp (level n)) ((signConj n) ζ) j - cp (md_cen (grp (level n)) (s + 1) 0) (md_cen (grp (level n)) (s + 1) 1)‖ ≤ md_room (grp (level n)) (s + 1) + (↑(md_ste (grp (level n)) (s + 1)) * (Real.pi / 2520)) ^ 2 / 8 * ∑ j ∈ range 63, ↑((j + 1) ^ 2) * ∑ m ∈ range md_D, md_rho (s + 1) ^ (m + 1) * ‖ref (grp (level n)) m j‖
  obtain ⟨d1, d2⟩ := disc f h hf (level_lt n) hs (this.trans (by cx_simp [md_room, ref] at b ⊢; /-> ⊢ ‖∑ j ∈ range 63, ↑(band φ j) * refAt (grp (level n)) ((signConj n) ζ) j - cp (md_cen (grp (level n)) (s + 1) 0) (md_cen (grp (level n)) (s + 1) 1)‖ + md_gain (md_rho (s + 1)) * ∑ j ∈ range 63, (1 + |md_mu (j + 1)|) * md_res (grp (level n)) j ≤ md_rad (grp (level n)) (s + 1) -/ linarith only [b]))
  --> d1 : 1 + tau (atom ↑(level n)) * (1 / ↑(md_unit (level n)) * ∑ j ∈ range 63, ↑(band φ j) * coef ((signConj n) ζ) (level n) j) ≠ 0
  --> d2 : ‖off 0 (atom ↑(level n)) + (1 / ↑(md_unit (level n)) * ∑ j ∈ range 63, ↑(band φ j) * coef ((signConj n) ζ) (level n) j) / (1 + tau (atom ↑(level n)) * (1 / ↑(md_unit (level n)) * ∑ j ∈ range 63, ↑(band φ j) * coef ((signConj n) ζ) (level n) j))‖ ≤ hy_Rl s (level n) * hy_rad 0 ‖atom ↑(level n)‖
  obtain ⟨e1, e2⟩ := G_hat h hf.1.2.2.2.2.1 ζ n φ rfl rfl
  --> e1 : model.den ζ n (6 * Real.cos φ) = (signConj n) (1 + tau (atom ↑(level n)) * (1 / ↑(md_unit (level n)) * ∑ j ∈ range 63, ↑(band φ j) * coef ((signConj n) ζ) (level n) j))
  --> e2 : model.G ζ n (6 * Real.cos φ) = (signConj n) (atom ↑(level n) + (gh (atom ↑(level n)) + (1 / ↑(md_unit (level n)) * ∑ j ∈ range 63, ↑(band φ j) * coef ((signConj n) ζ) (level n) j) / (1 + tau (atom ↑(level n)) * (1 / ↑(md_unit (level n)) * ∑ j ∈ range 63, ↑(band φ j) * coef ((signConj n) ζ) (level n) j))) / ↑(chord n) ^ 2)
  grw [e1, e2, map_ne_zero, sub_cen, norm_div, norm_signConj, d2, rad_level]
  --> ⊢ 1 + tau (atom ↑(level n)) * (1 / ↑(md_unit (level n)) * ∑ j ∈ range 63, ↑(band φ j) * coef ((signConj n) ζ) (level n) j) ≠ 0 ∧ hy_Rl s (level n) * hy_rad 0 ‖atom ↑(level n)‖ / ‖↑(chord n) ^ 2‖ ≤ (fun x => hy_Rl s (level x)) n * (hy_rad 0 ‖atom ↑(level n)‖ / chord n ^ 2)
  exact ⟨d1, by simp [mul_div_assoc]⟩

def cost (l : ℕ) : ℝ := if l < 20000 then hy_level l 1 else 70 * ((l : ℝ) ^ 2)⁻¹

theorem cost_level (hl : l < M / 2) {r s : ℝ} {y : ℂ} (hr : r = 1 / hy_rad 1 ‖atom l‖) (hs : s = hy_sig (grp l) / md_unit l)
    (hy : y = r * off 1 (atom l)) : Cost y (s * tau (atom l)) (s * (y * tau (atom l) + r)) (cost l) := by
  rcases lt_or_ge l 20000 with e | e
  --> e : l < 20000
  · have key (a b c d u v) (p : 0 < hy_cost a b c d u v 0) : Cost (cp a b) (cp c d) (cp u v) (hy_cost a b c d u v 1) := by
      simp [hy_cost, Cost, abs_cp, cp_re, cp_im] at p ⊢
      --> p : ‖cp u v‖ ^ 2 < 1 - ‖cp a b‖ ^ 2
      --> ⊢ ‖cp u v‖ ^ 2 < 1 - ‖cp a b‖ ^ 2 ∧ (b + (-(u * d) + v * c)) ^ 2 / (1 - ‖cp a b‖ ^ 2 - ‖cp u v‖ ^ 2) ≤ (b + v * c - u * d) ^ 2 / (1 - ‖cp a b‖ ^ 2 - ‖cp u v‖ ^ 2)
      exact ⟨p, le_of_eq (by ring)⟩
    have : Cost _ _ _ (hy_level l 1) := key _ _ _ _ _ _ (f.2.2.2.2.2.1 l e)
    cx_simp [cp_aT, cp_off, hy, hr, hs, cost, if_pos e, grp, min_eq_left e.le] at this ⊢
    --> this : Cost (1 / ↑(hy_rad 1 ‖atom ↑l‖) * off 1 (atom ↑l)) (↑(hy_sig (md_grp l)) / ↑(md_unit l) * tau (atom ↑l)) (↑(hy_sig (md_grp l)) / ↑(md_unit l) * (1 / ↑(hy_rad 1 ‖atom ↑l‖) * off 1 (atom ↑l) * tau (atom ↑l) + 1 / ↑(hy_rad 1 ‖atom ↑l‖))) (hy_level l 1)
    --> ⊢ Cost (1 / ↑(hy_rad 1 ‖atom ↑l‖) * off 1 (atom ↑l)) (↑(hy_sig (md_grp l)) / ↑(md_unit l) * tau (atom ↑l)) (↑(hy_sig (md_grp l)) / ↑(md_unit l) * (1 / ↑(hy_rad 1 ‖atom ↑l‖) * off 1 (atom ↑l) * tau (atom ↑l) + 1 / ↑(hy_rad 1 ‖atom ↑l‖))) (hy_level l 1)
    exact this
  --> e : 20000 ≤ l
  obtain ⟨c0, ha, -⟩ := far hf hl e
  --> c0 : 125000 ≤ chord ↑l;  ha : ‖atom ↑l‖ ≤ 8e-6
  obtain ⟨o, r1⟩ := far_ball f h one_lt_two ha
  --> o : ‖off 1 (atom ↑l) - 9 / 10‖ ≤ 12e-3;  r1 : 0.9999 * hy_rad 1 0 ≤ hy_rad 1 ‖atom ↑l‖
  obtain ⟨r9, s1, -⟩ := f.2.2.2.2.2.2.1
  --> r9 : 9 ≤ hy_rad 1 0;  s1 : hy_sig (md_grp 20000) ≤ min 99 (0.98 * hy_rad 1 0)
  obtain ⟨-, s0, -⟩ := f.2.2.2.2.1 _ (grp_ok hf l).1
  --> s0 : 0 ≤ hy_sig (grp l)
  rw [grp, min_eq_right e] at hs s0
  --> hs : s = hy_sig (md_grp 20000) / md_unit l;  s0 : 0 ≤ hy_sig (md_grp 20000)
  rw [le_min_iff] at s1
  --> s1 : hy_sig (md_grp 20000) ≤ 99 ∧ hy_sig (md_grp 20000) ≤ 0.98 * hy_rad 1 0
  have s2 : ‖s‖ ≤ hy_sig (md_grp 20000) := by
    rw [hs, unit_eq, Real.norm_of_nonneg (by positivity)]; /-> ⊢ hy_sig (md_grp 20000) / (1 + 23 / 2 / chord ↑l ^ 2) ≤ hy_sig (md_grp 20000) -/ exact div_le_self s0 (le_add_of_nonneg_right (by positivity))
  have r2 : ‖r‖ ≤ 1 / (0.9999 * hy_rad 1 0) := by grw [hr, norm_div, norm_one, ← r1.trans (Real.le_norm_self _)]
  have y1 : ‖y‖ ≤ 0.11 := by grw [hy, norm_mul, Complex.norm_real, r2, ← r9, norm_le_insert' (off ..), o]; /-> ⊢ 1 / (0.9999 * 9) * (12e-3 + ‖off 1 (atom ↑l) - (off 1 (atom ↑l) - 9 / 10)‖) ≤ 0.11 -/ norm_num
  have y2 : |y.im| ≤ 5.01 * (1 / chord l) := by
    grw [hy, Complex.im_ofReal_mul, abs_mul, im_off f h, ← Real.norm_eq_abs, r2, norm_atom_le]; field_simp; /-> ⊢ 5 ≤ 0.9999 * 5.01 -/ norm_num
  have t1 : ‖s * tau (atom l)‖ ≤ 0.01 * (1 / chord l) := by
    simp only [tau_atom, norm_mul, norm_div, norm_pow, Complex.norm_real, Real.norm_of_nonneg (chord_pos _).le]
    --> ⊢ ‖s‖ * (‖T₀ ↑l‖ / chord ↑l ^ 2) ≤ 1e-2 * (1 / chord ↑l)
    grw [norm_T₀_le h, md_Tmax, s2, s1.1]; field_simp; /-> ⊢ 99 * 0.58 ≤ chord ↑l * 1e-2 -/ linarith
  have e1 : ‖s * (y * tau (atom l) + r)‖ ≤ 0.981 := by
    grw [mul_add, mul_left_comm, norm_add_le, norm_mul, y1, t1, ← c0, norm_mul, Complex.norm_real, Complex.norm_real, s2, s1.2, r2]
    --> ⊢ 0.11 * (1e-2 * (1 / 125000)) + 0.98 * hy_rad 1 0 * (1 / (0.9999 * hy_rad 1 0)) ≤ 0.981
    field_simp; /-> ⊢ 0.11 * 1e-2 * 0.9999 + 125000 * 0.98 ≤ 125000 * 0.9999 * 0.981 -/ norm_num
  have d : 0.025 ≤ 1 - ‖y‖ ^ 2 - ‖s * (y * tau (atom l) + r)‖ ^ 2 := by grw [y1, e1]; /-> ⊢ 25e-3 ≤ 1 - 0.11 ^ 2 - 0.981 ^ 2 -/ norm_num
  have c1 : 4 * l ≤ chord l := by grw [← le_chord, level_natCast hl]; linarith
  refine ⟨by linarith, ?_⟩
  --> ⊢ ‖↑s * tau (atom ↑l)‖ ^ 2 + (y + ↑s * (y * tau (atom ↑l) + ↑r) * (starRingEnd ℂ) (↑s * tau (atom ↑l))).im ^ 2 / (1 - ‖y‖ ^ 2 - ‖↑s * (y * tau (atom ↑l) + ↑r)‖ ^ 2) ≤ cost l
  grw [← d, ← sq_abs (Complex.im _), Complex.add_im, abs_add_le, y2, Complex.abs_im_le_norm, norm_mul _ (conj _), e1, Complex.norm_conj, t1,
    ← c1, cost, if_neg e.not_gt]
  --> ⊢ (1e-2 * (1 / (4 * ↑l))) ^ 2 + (5.01 * (1 / (4 * ↑l)) + 0.981 * (1e-2 * (1 / (4 * ↑l)))) ^ 2 / 25e-3 ≤ 70 * (↑l ^ 2)⁻¹
  field_simp; /-> ⊢ 1e-2 ^ 2 * 25e-3 + (5.01 + 1e-2 * 0.981) ^ 2 ≤ 4 ^ 2 * 25e-3 * 70 -/ norm_num

omit f h hf in
theorem sum_cost : ∑ n, cost (level n) ≤ 2 * ∑ l ∈ range 20000, hy_level l 1 + 0.014 := by
  rw [sum_freq_level, sum_congr rfl fun l hl => by rw [level_rev, level_natCast (mem_range.1 hl), ← two_mul, cost]]
  --> ⊢ (∑ l ∈ range (M / 2), 2 * if l < 20000 then hy_level l 1 else 70 * (↑l ^ 2)⁻¹) ≤ …
  grw [← mul_sum, sum_levels, ← mul_sum, show Ico 20000 _ = _ from Ico_add_one_left_eq_Ioo 19999 _, sum_Ioo_inv_sq_le]
  --> ⊢ 2 * (∑ l ∈ range 20000, hy_level l 1 + 70 * (2 / (↑19999 + 1))) ≤ 2 * ∑ l ∈ range 20000, hy_level l 1 + 14e-3
  push_cast; /-> ⊢ 2 * (∑ l ∈ range 20000, hy_level l 1 + 70 * (2 / (19999 + 1))) ≤ 2 * ∑ l ∈ range 20000, hy_level l 1 + 14e-3 -/ linarith

theorem model_growth {L : ℕ} [NeZero L] (hL : 63 < L) {ζ : ℂ} (h0 : model.denProd L ζ ≠ 0)
    (hσ : ∀ n, ∑ k, ‖(model.poly ζ n).eval (energy L k : ℂ)‖ ^ 2 ≤ L ^ 3 * (weight n * hy_sig (grp (level n))) ^ 2) :
    ‖zlattice L (model.G ζ) * model.denProd L ζ‖ ≤ Real.exp (L ^ 3 * hy_A) := by
  have r0 (y : ℝ) := Complex.ofReal_ne_zero.2 (hy_rad_pos f one_lt_two y).ne'
  --> r0 : ∀ (y : ℝ), ↑(hy_rad 1 y) ≠ 0
  refine (growth L (c := cen 1) (b := fun n => cost (level n)) (rad_pos f one_lt_two) hL h0
    (y := fun n => signConj n ((1 / hy_rad 1 ‖atom (level n)‖ : ℝ) * off 1 (atom (level n)))) (fun n => ?_) hσ fun n => ?_).trans ?_
  --> n : Freq
  --> ⊢ model.g n = Complex.I * ↑(cen 1 n) + (signConj n) (↑(1 / hy_rad 1 ‖atom ↑(level n)‖) * off 1 (atom ↑(level n))) * ↑(rad 1 n)
  · rw [← sub_eq_iff_eq_add', model_g, signConj_level g₀_rev, g₀_hat h, chord_level, ← add_zero (gh _), sub_cen, rad_level]
    --> ⊢ (signConj n) (off 1 (atom ↑(level n)) + 0) / ↑(chord n) ^ 2 = … * ↑(hy_rad 1 ‖atom ↑(level n)‖ / chord n ^ 2)
    simp [signConj_real]; /-> ⊢ (signConj n) (off 1 (atom ↑(level n))) / ↑(chord n) ^ 2 = (↑(hy_rad 1 ‖atom ↑(level n)‖))⁻¹ * (signConj n) (off 1 (atom ↑(level n))) * (↑(hy_rad 1 ‖atom ↑(level n)‖) / ↑(chord n) ^ 2) -/ field [r0 _]
  --> n : Freq
  --> ⊢ Cost ((signConj n) (↑(1 / hy_rad 1 ‖atom ↑(level n)‖) * off 1 (atom ↑(level n)))) (↑(weight n * hy_sig (grp (level n))) * model.T n) (↑(weight n * hy_sig (grp (level n))) * ((signConj n) (↑(1 / hy_rad 1 ‖atom ↑(level n)‖) * off 1 (atom ↑(level n))) * model.T n + 1 / ↑(rad 1 n))) (cost (level n))
  · have key {y t e b} (c : Cost y t e b) : Cost (signConj n y) (signConj n t) (signConj n e) b := by
      unfold signConj; split_ifs
      --> h✝ : ZMod.val n = level n  ⊢ Cost ((RingHom.id ℂ) y) ((RingHom.id ℂ) t) ((RingHom.id ℂ) e) b
      exacts [c, by simpa only [Cost, ← map_mul, ← map_add, Complex.norm_conj, Complex.conj_im, neg_sq] using c]
    have := chord_pos n
    --> this : 0 < chord n
    have w : weight n = 1 / md_unit (level n) / chord n ^ 2 := by rw [weight, unit_eq, chord_level]; field
    have := Complex.ofReal_ne_zero.2 this.ne'
    --> this : ↑(chord n) ≠ 0
    convert key (cost_level f h hf (level_lt n) rfl rfl rfl) using 1 <;>
      simp [w, model_T, signConj_level T₀_rev n, tau_atom, chord_level, signConj_real, rad_level] <;> field
  --> ⊢ Real.exp (↑L ^ 3 * (Real.log ‖zb (cen 1) (rad 1) Complex.I‖ + ∑ n, cost (level n))) ≤ Real.exp (↑L ^ 3 * hy_A)
  · have := le_of_abs_le (log_balls f (k := 6) (t := 1) (by omega) one_lt_two (by simp [hy_balls])).2
    --> this : Real.log ‖zb (cen 1) (rad 1) (↑1 * Complex.I)‖ - Real.log (hy_balls 6) ≤ 1e-13
    rw [Complex.ofReal_one, one_mul, sub_le_iff_le_add'] at this
    --> this : Real.log ‖zb (cen 1) (rad 1) Complex.I‖ ≤ Real.log (hy_balls 6) + 1e-13
    grw [sum_cost, hy_A, add_assoc, this]

end
end Hub.Hyper
end

section -- Hub.Hyper.Mean
/-! The mean square of `K` over the band. -/

namespace Hub.Hyper
open Finset Numerics Model
open scoped ComplexConjugate BigOperators

section
variable {L : ℕ} [NeZero L] (hL : 63 < L) {φ : Site L → ℝ} (hφ : ∀ k, energy L k = 6 * (φ k).cos)
include hL hφ

theorem mean_band {i j : ℕ} (hi : i < 31) (hj : j < 31) : 𝔼 k, band (φ k) i * band (φ k) j = hy_gram i j := by
  have m (j : ℕ) (hj : j ≤ 63) := mean_poly hL hφ (cheb j) ((natDegree_cheb j).trans hj) (fun φ => (j * φ).cos) (by simp [eval_cheb]) (mu_eq j)
  --> m : ∀ j ≤ 63, 𝔼 k, Real.cos (↑j * φ k) = md_mu j
  have (φ : ℝ) : ((i + 1 : ℕ) * φ).cos * ((j + 1 : ℕ) * φ).cos = (((i + j + 2 : ℕ) * φ).cos + ((i - j + (j - i) : ℕ) * φ).cos) / 2 := by
    rw [eq_div_iff two_ne_zero, mul_comm, ← mul_assoc, Real.two_mul_cos_mul_cos, add_comm]
    --> ⊢ Real.cos (↑(i + 1) * φ + ↑(j + 1) * φ) + Real.cos (↑(i + 1) * φ - ↑(j + 1) * φ) = Real.cos (↑(i + j + 2) * φ) + Real.cos (↑(i - j + (j - i)) * φ)
    obtain e | e := le_total i j <;> simp [e]
    --> e : i ≤ j
    --> ⊢ Real.cos ((↑i + 1) * φ + (↑j + 1) * φ) + Real.cos ((↑i + 1) * φ - (↑j + 1) * φ) = Real.cos ((↑i + ↑j + 2) * φ) + Real.cos ((↑j - ↑i) * φ)
    rw [← Real.cos_neg (_ - _)]
    --> ⊢ … + Real.cos (-((↑i + 1) * φ - (↑j + 1) * φ)) = …
    all_goals ring_nf
  simp (disch := omega) only [band, ← Nat.cast_add_one, sub_mul, mul_sub, this, expect_sub_distrib, ← expect_div, expect_add_distrib,
    ← expect_mul, ← mul_expect, m, Fintype.expect_const, hy_gram]
  --> ⊢ (md_mu (i + j + 2) + md_mu (i - j + (j - i))) / 2 - md_mu (i + 1) * md_mu (j + 1) - (md_mu (i + 1) * md_mu (j + 1) - md_mu (i + 1) * md_mu (j + 1)) = (md_mu (i + j + 2) + md_mu (i - j + (j - i))) / 2 - md_mu (i + 1) * md_mu (j + 1)
  ring

theorem mean_ref {i : ℕ} {B : ℝ} (hJ : md_J i ≤ 31) (h : hy_mean i B = 1) {ζ : ℂ} (hζ : ‖ζ‖ = hy_rho) (h0 : 0 < hy_rho) :
    𝔼 k, ‖∑ j ∈ range 63, band (φ k) j * refAt i ζ j‖ ^ 2 ≤ B := by
  unfold hy_mean at h
  extract_lets +onlyGivenNames Q at h
  --> Q : ℕ → ℕ → ℝ
  have hQ : ∑ d ∈ range (2 * md_D), ζ ^ (d + 1) * cx (Q d) = (𝔼 k, ‖∑ j ∈ range 63, band (φ k) j * refAt i ζ j‖ ^ 2 : ℝ) * ζ ^ md_D := by
    cx_simp [Q, sum_refAt (hJ.trans (by simp)), Complex.ofReal_expect, ← Complex.mul_conj']
    simp only [mul_sum (range md_D), map_sum _ _ (range md_D), sum_mul (range md_D), expect_sum_comm]
    rw [← sum_comm_cycle, sum_comm]
    congr! 2 with n hn m hm
    --> n : ℕ;  hn : n ∈ range md_D;  m : ℕ;  hm : m ∈ range md_D  ⊢ (long)
    rw [mem_range] at hn hm
    --> hn : n < md_D;  hm : m < md_D  ⊢ (long)
    simp only [mul_ite, mul_zero, sum_ite_eq, map_mul, mul_mul_mul_comm _ (∑ _ ∈ _, _), ← mul_expect]
    rw [if_pos (mem_range.2 (by omega)), ← mul_assoc, mul_right_comm _ _ (ζ ^ md_D)]
    congr 1
    --> ⊢ ζ ^ (m + (md_D - 1 - n) + 1) * (↑hy_rho ^ 2) ^ (n + 1) = ζ ^ (m + 1) * (starRingEnd ℂ) (ζ ^ (n + 1)) * ζ ^ md_D
    · obtain ⟨e, he⟩ := Nat.exists_eq_add_of_lt hn
      --> e : ℕ;  he : md_D = n + e + 1
      simp [he, ← hζ, ← Complex.mul_conj']; /-> ⊢ ζ ^ (m + e + 1) * (ζ * (starRingEnd ℂ) ζ) ^ (n + 1) = ζ ^ (m + 1) * (starRingEnd ℂ) ζ ^ (n + 1) * ζ ^ (n + e + 1) -/ ring
    --> ⊢ ∑ x ∈ range (md_J i), ∑ x_1 ∈ range (md_J i), ↑(hy_gram x x_1) * (cp (md_ref i m x 0) (md_ref i m x 1) * (starRingEnd ℂ) (cp (md_ref i n x_1 0) (md_ref i n x_1 1))) = 𝔼 i_1, (∑ x ∈ range (md_J i), ↑(band (φ i_1) x) * cp (md_ref i m x 0) (md_ref i m x 1)) * (starRingEnd ℂ) (∑ x ∈ range (md_J i), ↑(band (φ i_1) x) * cp (md_ref i n x 0) (md_ref i n x 1))
    simp only [map_sum, sum_mul_sum, expect_sum_comm]
    --> ⊢ … = ∑ x ∈ range (md_J i), ∑ j ∈ range (md_J i), 𝔼 i_1, … * (starRingEnd ℂ) (↑(band (φ i_1) j) * cp (md_ref i n j 0) (md_ref i n j 1))
    congr! 2 with j hj k hk
    --> j : ℕ;  hj : j ∈ range (md_J i);  k : ℕ;  hk : k ∈ range (md_J i)
    --> ⊢ ↑(hy_gram j k) * (cp (md_ref i m j 0) (md_ref i m j 1) * (starRingEnd ℂ) (cp (md_ref i n k 0) (md_ref i n k 1))) = 𝔼 i_1, ↑(band (φ i_1) j) * cp (md_ref i m j 0) (md_ref i m j 1) * (starRingEnd ℂ) (↑(band (φ i_1) k) * cp (md_ref i n k 0) (md_ref i n k 1))
    rw [← mean_band hL hφ ((mem_range.1 hj).trans_le hJ) ((mem_range.1 hk).trans_le hJ), Complex.ofReal_expect, expect_mul]
    --> ⊢ 𝔼 i_1, ↑(band (φ i_1) j * band (φ i_1) k) * … = …
    congr! 1; simp; /-> i✝ : Site L;  a✝ : i✝ ∈ univ  ⊢ ↑(band (φ i✝) j) * ↑(band (φ i✝) k) * … = ↑(band (φ i✝) j) * … * (↑(band (φ i✝) k) * (starRingEnd ℂ) (cp (md_ref i n k 0) (md_ref i n k 1))) -/ ring
  clear_value Q
  cx_simp [one_ne_zero.ite_eq_left_iff, cp_cis, cis_mul (_ + 1), ← mul_pow] at h hQ
  --> h : ∀ v < 506, ‖∑ x ∈ range (2 * md_D), (↑hy_rho * cis (v * 10)) ^ (x + 1) * cp (Q x 0) (Q x 1)‖ ≤ B * hy_rho ^ md_D - (10 * (Real.pi / 2520)) ^ 2 / 8 * ∑ x ∈ range (2 * md_D), ↑((x + 1) ^ 2) * hy_rho ^ (x + 1) * ‖cp (Q x 0) (Q x 1)‖
  --> hQ : ∑ x ∈ range (2 * md_D), ζ ^ (x + 1) * cp (Q x 0) (Q x 1) = …
  have := @grid_disc (fun z => ∑ d ∈ range (2 * md_D), z ^ (d + 1) * cp (Q d 0) (Q d 1) - 0) hy_rho
    (∑ d ∈ range (2 * md_D), ((d + 1) ^ 2 : ℕ) * hy_rho ^ (d + 1) * ‖cp (Q d 0) (Q d 1)‖) _ 10 (by intros; fun_prop) (fun z hz => by
      --> z : ℂ;  hz : ‖z‖ = hy_rho
      --> ⊢ ‖euler (euler fun z => ∑ d ∈ range (2 * md_D), z ^ (d + 1) * cp (Q d 0) (Q d 1) - 0) z‖ ≤ ∑ d ∈ range (2 * md_D), ↑((d + 1) ^ 2) * hy_rho ^ (d + 1) * ‖cp (Q d 0) (Q d 1)‖
      simp only [euler_poly]
      --> ⊢ ‖∑ m ∈ range (2 * md_D), z ^ (m + 1) * (↑(m + 1) * (↑(m + 1) * cp (Q m 0) (Q m 1))) - 0‖ ≤ …
      grw [sub_zero, norm_sum_le]; gcongr 1
      --> hJ : md_J i✝ ≤ 31;  hQ : … = ↑(𝔼 k, ‖∑ j ∈ range 63, ↑(band (φ k) j) * refAt i✝ ζ j‖ ^ 2) * ζ ^ md_D
      --> a✝ : i ∈ range (2 * md_D)
      --> ⊢ ‖z ^ (i + 1) * (↑(i + 1) * (↑(i + 1) * cp (Q i 0) (Q i 1)))‖ ≤ ↑((i + 1) ^ 2) * hy_rho ^ (i + 1) * ‖cp (Q i 0) (Q i 1)‖
      simp only [norm_mul, norm_pow, hz, Complex.norm_natCast, Nat.cast_pow]; linarith) (by simp)
    (fun v hv => le_trans (by simp) (h v hv)) ζ hζ.le
  --> this : ‖∑ d ∈ range (2 * md_D), ζ ^ (d + 1) * cp (Q d 0) (Q d 1) - 0‖ ≤ B * hy_rho ^ md_D - (10 * (Real.pi / 2520)) ^ 2 / 8 * ∑ x ∈ range (2 * md_D), ↑((x + 1) ^ 2) * hy_rho ^ (x + 1) * ‖cp (Q x 0) (Q x 1)‖ + (↑10 * (Real.pi / 2520)) ^ 2 / 8 * ∑ d ∈ range (2 * md_D), ↑((d + 1) ^ 2) * hy_rho ^ (d + 1) * ‖cp (Q d 0) (Q d 1)‖
  rw [Nat.cast_ofNat, sub_add_cancel, sub_zero, hQ, norm_mul, norm_pow, hζ, mul_le_mul_iff_left₀ (by positivity), Complex.norm_real] at this
  --> this : ‖𝔼 k, ‖∑ j ∈ range 63, ↑(band (φ k) j) * refAt i ζ j‖ ^ 2‖ ≤ B
  exact le_of_abs_le this

end

theorem mean_sq (f : NumHyper.Facts) (h : NumLocal.Facts) (hf : NumModel.Facts) {L : ℕ} [NeZero L] (hL : 63 < L) {ζ : ℂ}
    (hζ : ‖ζ‖ = hy_rho) (h0 : 0 < hy_rho) (n : Freq) :
    ∑ k, ‖(model.poly ζ n).eval (energy L k : ℂ)‖ ^ 2 ≤ L ^ 3 * (weight n * hy_sig (grp (level n))) ^ 2 := by
  choose φ _ hφ using fun k => exists_angle (abs_energy_le L k)
  --> φ : Site L → ℝ;  h✝ : ∀ (k : Site L), φ k ∈ Set.Icc 0 Real.pi
  --> hφ : ∀ (k : Site L), energy L k = 6 * Real.cos (φ k)
  obtain ⟨hJ, -, m⟩ := f.2.2.2.2.1 _ (grp_ok hf (level n)).1
  --> hJ : md_J (grp (level n)) ≤ 31
  --> m : hy_mean (grp (level n)) (hy_sig (grp (level n)) ^ 2 / 1.004 - 250 * hy_res (grp (level n)) ^ 2) = 1
  rw [← norm_signConj n] at hζ
  --> hζ : ‖(signConj n) ζ‖ = hy_rho
  have (k : Site L) : ‖(model.poly ζ n).eval (energy L k : ℂ)‖ ≤
      ‖weight n‖ * (‖∑ j ∈ range 63, band (φ k) j * refAt (grp (level n)) (signConj n ζ) j - 0‖ + hy_res (grp (level n))) := by
    grw [hy_res, ← norm_sub_ref h hf (level_lt n) hζ.le (norm_band (φ k)), sub_zero, ← norm_signConj n (∑ _ ∈ _, _), ← Complex.norm_real,
      ← norm_mul, poly_eq hf.1.2.2.2.2.1, hφ, eval_series]
    --> ⊢ ‖∑ j ∈ range 63, ↑(band (φ k) j) * (↑(weight n) * (signConj n) (coef ((signConj n) ζ) (level n) j))‖ ≤ ‖↑(weight n) * (signConj n) (∑ x ∈ range 63, ↑(band (φ k) x) * coef ((signConj n) ζ) (level n) x)‖
    simp only [map_sum, map_mul, signConj_real, mul_sum, mul_left_comm, le_rfl]
  have a (x y : ℝ) : (x + y) ^ 2 ≤ 1.004 * x ^ 2 + 251 * y ^ 2 := by linarith [sq_nonneg (x - 250 * y)]
  grw [sum_le_sum fun k _ => pow_le_pow_left₀ (norm_nonneg _) (this k) 2]
  --> ⊢ ∑ i, (‖weight n‖ * (‖∑ j ∈ range 63, ↑(band (φ i) j) * refAt (grp (level n)) ((signConj n) ζ) j - 0‖ + hy_res (grp (level n)))) ^ 2 ≤ …
  simp only [mul_pow, ← mul_sum, sub_zero]
  --> ⊢ ‖weight n‖ ^ 2 * ∑ i, (‖…‖ + hy_res (grp (level n))) ^ 2 ≤ ↑L ^ 3 * (weight n ^ 2 * hy_sig (grp (level n)) ^ 2)
  grw [sum_le_sum fun k _ => a .., ← card_mul_expect, expect_add_distrib, ← mul_expect, mean_ref hL hφ hJ m hζ h0]
  --> ⊢ ‖weight n‖ ^ 2 * (↑(#univ) * (1.004 * (hy_sig (grp (level n)) ^ 2 / 1.004 - 250 * hy_res (grp (level n)) ^ 2) + 𝔼 i, 251 * hy_res (grp (level n)) ^ 2)) ≤ …
  norm_num; /-> ⊢ weight n ^ 2 * (↑L ^ 3 * (251 / 250 * (hy_sig (grp (level n)) ^ 2 / (251 / 250) - 250 * hy_res (grp (level n)) ^ 2) + 251 * hy_res (grp (level n)) ^ 2)) ≤ … -/ linarith

end Hub.Hyper
end

section -- Hub.Hyper.Base
/-! `Model.base` with a sharper constant. -/

namespace Hub.Hyper
open Finset Numerics Model
open scoped BigOperators

theorem sharp_close {a : ℂ} (h : Good a) (hμ : ∑ j ∈ range 63, (1 + |md_mu (j + 1)|) * 0.6 ^ j ≤ 3) (t : ‖tau a‖ * ‖ck a‖ ≤ 0.037) (φ : ℝ) :
    ‖gh a + Khat a φ / (1 + tau a * Khat a φ) - xi φ / (1 + a * xi φ)‖ ≤ 1.27 * err a := by
  obtain ⟨P, K, P0, e1, e2, e3, -⟩ := h.exact φ
  --> P K : ℂ;  P0 : P ≠ 0;  e1 : K * P = cA a * ↑(xi φ) - gh a;  e2 : (1 + tau a * K) * P = 1 + a * ↑(xi φ)
  --> e3 : ‖K - Khat a φ‖ ≤ err a
  have k : ‖Khat a φ‖ ≤ 3 * ‖ck a‖ := by
    grw [← hμ, sum_mul]
    --> ⊢ ‖Khat a φ‖ ≤ ∑ i ∈ range 63, (1 + |md_mu (i + 1)|) * 0.6 ^ i * ‖ck a‖
    exact norm_sum_le_of_le _ fun j _ => by grw [norm_mul, norm_band, norm_mul, norm_pow, h.r]; /-> j : ℕ;  x✝ : j ∈ range 63  ⊢ (1 + |md_mu (j + 1)|) * (‖ck a‖ * 0.6 ^ j) ≤ (1 + |md_mu (j + 1)|) * 0.6 ^ j * ‖ck a‖ -/ linarith only
  have d1 := le_norm_one_add (show ‖tau a * Khat a φ‖ ≤ 0.111 by grw [norm_mul, k]; /-> ⊢ ‖tau a‖ * (3 * ‖ck a‖) ≤ 0.111 -/ linarith)
  --> d1 : 1 - 0.111 ≤ ‖1 + tau a * Khat a φ‖
  generalize Khat a φ = Q at *
  --> Q : ℂ;  e3 : ‖K - Q‖ ≤ err a;  k : ‖Q‖ ≤ 3 * ‖ck a‖;  d1 : 1 - 0.111 ≤ ‖1 + tau a * Q‖
  --> ⊢ ‖gh a + Q / (1 + tau a * Q) - ↑(xi φ) / (1 + a * ↑(xi φ))‖ ≤ 1.27 * err a
  have d2 : ‖(1 + tau a * K) - (1 + tau a * Q)‖ ≤ ‖tau a‖ * err a := by grw [add_sub_add_left_eq_sub, ← mul_sub, norm_mul, e3]
  have d3 : 0.888 ≤ ‖1 + tau a * K‖ := by linarith [norm_le_norm_add_norm_sub (1 + tau a * K) (1 + tau a * Q), h.e]
  have n1 : 1 + tau a * Q ≠ 0 := norm_pos_iff.1 (by linarith)
  have n2 : 1 + tau a * K ≠ 0 := norm_pos_iff.1 (by linarith)
  have : xi φ = (gh a * (1 + tau a * K) + K) * P := by rw [cA] at e1; linear_combination -e1 - gh a * e2
  rw [← e2, this, mul_div_mul_right _ _ P0, ← add_div' _ _ _ n2, norm_sub_rev, add_sub_add_left_eq_sub, div_sub_div _ _ n2 n1,
    show K * (1 + tau a * Q) - (1 + tau a * K) * Q = K - Q by ring]
  --> ⊢ ‖(K - Q) / ((1 + tau a * K) * (1 + tau a * Q))‖ ≤ 1.27 * err a
  grw [norm_div, norm_mul, ← d1, ← d3, ← e3]; norm_num; /-> ⊢ ‖K - Q‖ / (98679 / 125000) ≤ 127 / 100 * ‖K - Q‖ -/ linarith [norm_nonneg (K - Q)]

section
variable {L : ℕ} [NeZero L] (hL : 63 < L) {φ : Site L → ℝ} (hφ : ∀ k, energy L k = 6 * (φ k).cos) (h : NumLocal.Facts) (hf : NumModel.Facts)
include hL hφ h hf

theorem sharp_level {l : ℕ} (hl : l < M / 2) : |𝔼 k, (Real.log ‖1 + atom l * xi (φ k)‖ - Real.log ‖1 + tau (atom l) * Khat (atom l) (φ k)‖) -
    6.81 * Real.log ‖1 + atom l‖ - if l < 20000 then md_term l else 0| ≤
      if l < 20000 then 2 * (‖tau (atom l)‖ * err (atom l)) + ‖cr (atom l)‖ ^ 64 else 1.72e-10 * ((l : ℝ) ^ 2)⁻¹ := by
  have g := good h hf hl
  --> g : Good (atom ↑l)
  split_ifs with e
  --> e : l < 20000  ⊢ |… - md_term l| ≤ …
  · have := fun k => (g.main hf.2.1 (φ k)).2
    --> this : ∀ (k : Site L), |Real.log ‖1 + atom ↑l * ↑(xi (φ k))‖ - Real.log ‖1 + tau (atom ↑l) * Khat (atom ↑l) (φ k)‖ - Real.log (‖cw (atom ↑l)‖ / 2) + 2 * (∑ j ∈ range 63, ↑(Real.cos ((↑j + 1) * φ k)) * (cr (atom ↑l) ^ (j + 1) / (↑j + 1))).re| ≤ 2 * (‖tau (atom ↑l)‖ * err (atom ↑l)) + ‖cr (atom ↑l)‖ ^ 64
    simp only [sub_add] at this
    --> this : ∀ (k : Site L), |… - (Real.log (‖cw (atom ↑l)‖ / 2) - …)| ≤ …
    refine le_trans (le_of_eq ?_) (mean_close this)
    --> ⊢ … = |𝔼 k, (Real.log ‖1 + atom ↑l * ↑(xi (φ k))‖ - Real.log ‖1 + tau (atom ↑l) * Khat (atom ↑l) (φ k)‖) - 𝔼 k, (Real.log (‖cw (atom ↑l)‖ / 2) - 2 * (∑ j ∈ range 63, ↑(Real.cos ((↑j + 1) * φ k)) * (cr (atom ↑l) ^ (j + 1) / (↑j + 1))).re)|
    have m := congrArg Complex.re (cp_mean (md_atT l 0 0) (md_atT l 0 1) (md_atT l 0 0) (md_atT l 0 1) 63 1 1)
    --> m : (cp (md_mean 63 1 1 (md_atT l 0 0) (md_atT l 0 1) (md_atT l 0 0) (md_atT l 0 1) 0) (md_mean 63 1 1 (md_atT l 0 0) (md_atT l 0 1) (md_atT l 0 0) (md_atT l 0 1) 1)).re = (∑ i ∈ range 63, ↑(md_mu (i + 1)) / ↑(i + 1) ^ 1 * (cp (md_atT l 0 0) (md_atT l 0 1) * cp (md_atT l 0 0) (md_atT l 0 1) ^ i)).re
    simp only [cp_re, cp_atT, pow_one, ← pow_succ', div_mul_eq_mul_div, mul_div_assoc, Nat.cast_add_one] at m
    --> m : md_mean 63 1 1 (md_atT l 0 0) (md_atT l 0 1) (md_atT l 0 0) (md_atT l 0 1) 0 = (∑ x ∈ range 63, ↑(md_mu (x + 1)) * (cr (atom ↑l) ^ (x + 1) / (↑x + 1))).re
    cx_simp [md_term, m, cp_atT, cp_aT, Complex.re_sum, Complex.re_ofReal_mul, expect_sub_distrib, ← mul_expect, mean_cos hL hφ, Fintype.expect_const]
    congr 1; ring
  --> e : ¬l < 20000  ⊢ |… - 0| ≤ 172e-12 * (↑l ^ 2)⁻¹
  obtain ⟨hc, ha, -⟩ := far hf hl (not_lt.1 e)
  --> hc : 125000 ≤ chord ↑l;  ha : ‖atom ↑l‖ ≤ 8e-6
  have hK (φ) : ‖tau (atom l) * Khat (atom l) φ‖ ≤ 5.2 * (1 / chord l) ^ 2 := by
    have : ‖T₀ l‖ ≤ 0.171 := by
      grw [norm_le_insert' _ (md_Tinf : ℂ), norm_T₀_sub_le h, ← hc, Complex.norm_real, Real.norm_eq_abs, abs_Tinf_le h]; /-> ⊢ 0.17 + 0.811 / 125000 ≤ 0.171 -/ norm_num
    grw [norm_mul, g.norm_Khat hf.2.1, (near_all h hf.2.1).2.2.1.le (by linarith), tau_atom, norm_div, this]
    --> ⊢ 0.171 / ‖↑(chord ↑l) ^ 2‖ * (5 * (‖6‖ + 5e-4)) ≤ 5.2 * (1 / chord ↑l) ^ 2
    norm_num [md_Tmax]; field_simp; /-> ⊢ 171 * 12001 * 5 ≤ 1000 * 400 * 26 -/ norm_num
  have b (k : Site L) (_ : k ∈ univ) : |Real.log ‖1 + atom l * xi (φ k)‖ - Real.log ‖1 + tau (atom l) * Khat (atom l) (φ k)‖ -
    (‖atom l‖ ^ 2 / 2 * xi (φ k) ^ 2 - (tau (atom l) * Khat (atom l) (φ k)).re)| ≤ (1 / chord l) ^ 4 * (12.5 * xi (φ k) ^ 2 + 14) := by
      have b1 := log_lin (hK (φ k)) (by grw [← hc]; /-> ⊢ 5.2 * (1 / 125000) ^ 2 ≤ 1e-2 -/ norm_num)
      --> b1 : |Real.log ‖1 + tau (atom ↑l) * Khat (atom ↑l) (φ k)‖ - (tau (atom ↑l) * Khat (atom ↑l) (φ k)).re| ≤ 0.51 * (5.2 * (1 / chord ↑l) ^ 2) ^ 2
      have b2 := log_atom hc le_rfl (abs_xi (φ k))
      --> b2 : |2 * Real.log ‖1 + atom ↑l * ↑(xi (φ k))‖ - ‖atom ↑l‖ ^ 2 * xi (φ k) ^ 2| ≤ 0.51 * ((1 / chord ↑l) ^ 2 * |xi (φ k)| ^ 2) ^ 2
      grw [mul_pow, show (|xi (φ k)| ^ 2) ^ 2 ≤ 7 ^ 2 * xi (φ k) ^ 2 by grw [← abs_xi (φ k)]; simp [sq]] at b2
      --> b2 : … ≤ 0.51 * (((1 / chord ↑l) ^ 2) ^ 2 * (7 ^ 2 * xi (φ k) ^ 2))
      rw [abs_le] at b1 b2 ⊢; constructor <;> linarith
  have b := (abs_expect_le _ _).trans (expect_le_expect b)
  --> b : |𝔼 i, (Real.log ‖1 + atom ↑l * ↑(xi (φ i))‖ - Real.log ‖1 + tau (atom ↑l) * Khat (atom ↑l) (φ i)‖ - (‖atom ↑l‖ ^ 2 / 2 * xi (φ i) ^ 2 - (tau (atom ↑l) * Khat (atom ↑l) (φ i)).re))| ≤ 𝔼 i, (1 / chord ↑l) ^ 4 * (12.5 * xi (φ i) ^ 2 + 14)
  have m : 𝔼 k, (tau (atom l) * Khat (atom l) (φ k)).re = 0 := by
    simp only [Khat, mul_sum, mul_left_comm (tau _), Complex.re_sum, Complex.re_ofReal_mul, band, sub_mul, sum_sub_distrib, expect_sub_distrib,
      mean_cos hL hφ, Fintype.expect_const, sub_self]
  have b1 := log_atom hc abs_one.le (by norm_num)
  --> b1 : |2 * Real.log ‖1 + atom ↑l * ↑1‖ - ‖atom ↑l‖ ^ 2 * 1 ^ 2| ≤ 0.51 * ((1 / chord ↑l) ^ 2 * 1 ^ 2) ^ 2
  have q : (1 / chord l) ^ 2 * (1 / chord l) ^ 2 ≤ (1 / 125000) ^ 2 * (1 / (6.2 * l)) ^ 2 := by
    have : 0 < l := by omega
    simp only [← mul_pow, one_div_mul_one_div]
    --> ⊢ (1 / (chord ↑l * chord ↑l)) ^ 2 ≤ (1 / (125000 * (6.2 * ↑l))) ^ 2
    gcongr (1 / ?_) ^ 2
    --> ⊢ 125000 * (6.2 * ↑l) ≤ chord ↑l * chord ↑l
    obtain c | c := le_total (50000 : ℝ) l
    --> c : 50000 ≤ ↑l
    · have := le_chord l; rw [level_natCast hl] at this; /-> this : 2 * (2 * ↑l + 1) ≤ chord ↑l -/ nlinarith only [c, this]
    --> c : ↑l ≤ 50000
    gcongr
    --> ⊢ 6.2 * ↑l ≤ chord ↑l
    have s {x : ℝ} (a : 0 < x) (b : x ≤ 0.1) : 0.99 * x ≤ Real.sin x := by
      nlinarith only [Real.sin_gt_sub_cube a, a, b, mul_pos a a]
    have := M_real_pos
    --> this : 0 < ↑M
    grw [chord_eq, level_natCast hl, ← s (by positivity) (by grw [Real.pi_le_four, c]; norm_num [M_def]), ← Real.pi_gt_d2]
    --> ⊢ 6.2 * ↑l ≤ 2 * ↑M * (0.99 * (3.14 * (2 * ↑l + 1) / (2 * ↑M)))
    field_simp; /-> ⊢ 6.2 * ↑l ≤ 0.99 * 3.14 * (↑l * 2 + 1) -/ linarith only [l.cast_nonneg (α := ℝ)]
  simp only [expect_sub_distrib, ← mul_expect, m, expect_add_distrib, Fintype.expect_const, (mean_xi hL hφ).2, abs_le, Complex.ofReal_one, mul_one, one_div, mul_inv, ← inv_pow] at b b1 q ⊢
  --> b : -((chord ↑l)⁻¹ ^ 4 * (12.5 * 6.81 + 14)) ≤ 𝔼 i, … - 𝔼 i, … - (‖atom ↑l‖ ^ 2 / 2 * 6.81 - 0) ∧ 𝔼 i, Real.log ‖1 + atom ↑l * ↑(xi (φ i))‖ - 𝔼 i, Real.log ‖1 + tau (atom ↑l) * Khat (atom ↑l) (φ i)‖ - (‖atom ↑l‖ ^ 2 / 2 * 6.81 - 0) ≤ (chord ↑l)⁻¹ ^ 4 * (12.5 * 6.81 + 14)
  --> b1 : -(0.51 * ((chord ↑l)⁻¹ ^ 2 * 1 ^ 2) ^ 2) ≤ 2 * Real.log ‖1 + atom ↑l‖ - ‖atom ↑l‖ ^ 2 * 1 ^ 2 ∧ 2 * Real.log ‖1 + atom ↑l‖ - ‖atom ↑l‖ ^ 2 * 1 ^ 2 ≤ 0.51 * ((chord ↑l)⁻¹ ^ 2 * 1 ^ 2) ^ 2
  --> q : (chord ↑l)⁻¹ ^ 2 * (chord ↑l)⁻¹ ^ 2 ≤ 125000⁻¹ ^ 2 * (6.2⁻¹ * (↑l)⁻¹) ^ 2
  --> ⊢ -(172e-12 * (↑l)⁻¹ ^ 2) ≤ 𝔼 i, Real.log ‖1 + atom ↑l * ↑(xi (φ i))‖ - 𝔼 i, Real.log ‖1 + tau (atom ↑l) * Khat (atom ↑l) (φ i)‖ - 6.81 * Real.log ‖1 + atom ↑l‖ - 0 ∧ 𝔼 i, Real.log ‖1 + atom ↑l * ↑(xi (φ i))‖ - 𝔼 i, Real.log ‖1 + tau (atom ↑l) * Khat (atom ↑l) (φ i)‖ - 6.81 * Real.log ‖1 + atom ↑l‖ - 0 ≤ 172e-12 * (↑l)⁻¹ ^ 2
  constructor <;> linarith

theorem sharp_base : |freePressure L - Real.log ‖model.denProd L md_z‖ / (L : ℝ) ^ 3 - md_base| ≤ 7.5e-14 := …  -- left out, as it's much like another proof

end
end Hub.Hyper
end

section -- Hub.Hyper.Cut
/-! The smooth version of `truncAt md_N md_z`. -/

namespace Hub.Hyper
open Finset Polynomial Numerics

variable {p : ℂ[X]}

noncomputable def cut : ℂ[X] →ₗ[ℂ] ℂ := ∑ k ∈ range (hy_n + 1), (hy_a 0 k : ℂ) • lcoeff ℂ k

theorem cut_eq_zero (h : X ^ (md_N + 1) ∣ p) : cut p = 0 := by
  simp only [cut, LinearMap.sum_apply, hy_a]
  --> ⊢ ∑ d ∈ range (hy_n + 1), (↑((if d ≤ md_N then hy_w d else 0) - ↑0 * md_z ^ d) • lcoeff ℂ d) p = 0
  refine sum_eq_zero fun k _ => ?_
  --> k : ℕ;  x✝ : k ∈ range (hy_n + 1)
  --> ⊢ (↑((if k ≤ md_N then hy_w k else 0) - ↑0 * md_z ^ k) • lcoeff ℂ k) p = 0
  split_ifs with e <;> simp [X_pow_dvd_iff.1 h k, e]

end Hub.Hyper
end

section -- Hub.Hyper.Zeros
/-! The Taylor tail of the logarithm of a polynomial with no zeros in the unit disc, and a growth bound outside. -/

namespace Hub.Hyper
noncomputable section
open Complex Metric Finset Polynomial
open scoped ComplexConjugate

variable {n m N : ℕ} {ρ A B : ℝ}

theorem exists_prod {Z : ℂ[X]} (h : Z.eval 0 = 1) : ∃ (n : ℕ) (μ : Fin n → ℂ), Z = ∏ j, (1 - C (μ j) * X) := by
  have e (ζ : ℂ) : Z.eval ζ = Z.leadingCoeff * ∏ j : Fin Z.roots.toList.length, (ζ - Z.roots.toList[j.1]) := by
    rw [(IsAlgClosed.splits Z).eval_eq_prod_roots, Fin.prod_univ_fun_getElem _ (ζ - ·)]; /-> ⊢ Z.leadingCoeff * (Multiset.map (fun x => ζ - x) Z.roots).prod = Z.leadingCoeff * (List.map (fun x => ζ - x) Z.roots.toList).prod -/ simp
  refine ⟨_, fun j : Fin Z.roots.toList.length => (Z.roots.toList[j.1])⁻¹, Polynomial.funext fun ζ => ?_⟩
  --> ζ : ℂ  ⊢ eval ζ Z = eval ζ (∏ j, (1 - C ((fun j => Z.roots.toList[↑j]⁻¹) j) * X))
  refine Eq.trans ?_ (one_mul _)
  --> ⊢ eval ζ Z = 1 * eval ζ (∏ j, (1 - C ((fun j => Z.roots.toList[↑j]⁻¹) j) * X))
  rw [e] at h ⊢
  --> h : Z.leadingCoeff * ∏ j, (0 - Z.roots.toList[↑j]) = 1
  --> ⊢ Z.leadingCoeff * ∏ j, (ζ - Z.roots.toList[↑j]) = …
  rw [← h, mul_assoc, eval_prod, ← prod_mul_distrib]
  --> ⊢ … = Z.leadingCoeff * ∏ x, (0 - Z.roots.toList[↑x]) * eval ζ (1 - C ((fun j => Z.roots.toList[↑j]⁻¹) x) * X)
  refine congrArg _ (prod_congr rfl fun j hj => ?_)
  --> j : Fin Z.roots.toList.length;  hj : j ∈ univ
  --> ⊢ ζ - Z.roots.toList[↑j] = (0 - Z.roots.toList[↑j]) * eval ζ (1 - C ((fun j => Z.roots.toList[↑j]⁻¹) j) * X)
  have := (sub_ne_zero.1 (prod_ne_zero_iff.1 (right_ne_zero_of_mul_eq_one h) j hj)).symm
  --> this : Z.roots.toList[↑j] ≠ 0
  simp; field_simp; /-> ⊢ ζ - Z.roots.toList[↑j] = -(Z.roots.toList[↑j] - ζ) -/ ring

def logCoeff (μ : Fin n → ℂ) (m : ℕ) : ℂ := ∑ j, -(μ j ^ m / m)

theorem norm_mul_lt {μ ζ : ℂ} (h : ‖μ‖ * ρ ≤ 1) (hζ : ‖ζ‖ < ρ) : ‖μ * ζ‖ < 1 := by
  obtain rfl | h0 := eq_or_ne μ 0
  --> h : ‖0‖ * ρ ≤ 1  ⊢ ‖0 * ζ‖ < 1
  · simp
  --> h0 : μ ≠ 0
  · grw [norm_mul, ← h]; /-> ⊢ ‖μ‖ * ‖ζ‖ < ‖μ‖ * ρ -/ gcongr

theorem ser_log {μ : Fin n → ℂ} (h : ∀ j, ‖μ j‖ * ρ ≤ 1) :
    ∃ f, Ser f (logCoeff μ) ρ ∧ ∀ ζ : ℂ, ‖ζ‖ < ρ → ‖∏ j, (1 - μ j * ζ)‖ = Real.exp (f ζ).re := by
  refine ⟨fun ζ => ∑ j, log (1 - μ j * ζ), fun ζ hζ => ?_, fun ζ hζ => ?_⟩
  --> ζ : ℂ;  hζ : ‖ζ‖ < ρ  ⊢ HasSum (fun m => logCoeff μ m * ζ ^ m) ((fun ζ => ∑ j, log (1 - μ j * ζ)) ζ)
  · simp only [logCoeff, sum_mul]
    --> ⊢ HasSum (fun m => ∑ i, -(μ i ^ m / ↑m) * ζ ^ m) (∑ j, log (1 - μ j * ζ))
    exact hasSum_sum fun j _ => by
      --> j : Fin n;  x✝ : j ∈ univ  ⊢ HasSum (fun m => -(μ j ^ m / ↑m) * ζ ^ m) (log (1 - μ j * ζ))
      simpa [mul_pow, div_mul_eq_mul_div] using (hasSum_taylorSeries_neg_log (norm_mul_lt (h j) hζ)).neg
  --> ζ : ℂ;  hζ : ‖ζ‖ < ρ  ⊢ ‖∏ j, (1 - μ j * ζ)‖ = Real.exp ((fun ζ => ∑ j, log (1 - μ j * ζ)) ζ).re
  · rw [← norm_exp, exp_sum]
    --> ⊢ ‖∏ j, (1 - μ j * ζ)‖ = ‖∏ x, cexp (log (1 - μ x * ζ))‖
    refine congrArg _ (prod_congr rfl fun j _ => (exp_log fun e => ?_).symm)
    --> j : Fin n;  x✝ : j ∈ univ;  e : 1 - μ j * ζ = 0  ⊢ False
    simpa [← sub_eq_zero.1 e] using norm_mul_lt (h j) hζ

theorem newton_coeff {μ : Fin n → ℂ} {Q : ℂ[X]}
    (h : X ^ N ∣ derivative (∏ j, (1 - C (μ j) * X)) - derivative Q * ∏ j, (1 - C (μ j) * X)) (hm : m < N) :
    Q.coeff (m + 1) = logCoeff μ (m + 1) := by
  have key (s : Finset (Fin n)) : X ^ N ∣ derivative (∏ j ∈ s, (1 - C (μ j) * X)) +
      (∑ j ∈ s, C (μ j) * ∑ i ∈ range N, (C (μ j) * X) ^ i) * ∏ j ∈ s, (1 - C (μ j) * X) := by
    induction s using Finset.cons_induction with
    --> ⊢ X ^ N ∣ derivative (∏ j ∈ ∅, (1 - C (μ j) * X)) + (∑ j ∈ ∅, …) * ∏ j ∈ ∅, (1 - C (μ j) * X)
    | empty => simp
    | cons a s ha ih =>
      --> a : Fin n;  ha : a ∉ s
      --> ih : X ^ N ∣ derivative (∏ j ∈ s, (1 - C (μ j) * X)) + (∑ j ∈ s, C (μ j) * ∑ i ∈ range N, (C (μ j) * X) ^ i) * ∏ j ∈ s, (1 - C (μ j) * X)
      --> ⊢ X ^ N ∣ derivative (∏ j ∈ cons a s ha, (1 - C (μ j) * X)) + (∑ j ∈ cons a s ha, …) * ∏ j ∈ cons a s ha, (1 - C (μ j) * X)
      obtain ⟨q, hq⟩ := ih
      --> q : ℂ[X]
      --> hq : derivative (∏ j ∈ s, (1 - C (μ j) * X)) + (∑ j ∈ s, C (μ j) * ∑ i ∈ range N, (C (μ j) * X) ^ i) * ∏ j ∈ s, (1 - C (μ j) * X) = X ^ N * q
      use q * (1 - C (μ a) * X) - C (μ a) ^ (N + 1) * ∏ j ∈ s, (1 - C (μ j) * X)
      --> ⊢ … = X ^ N * (q * (1 - C (μ a) * X) - C (μ a) ^ (N + 1) * ∏ j ∈ s, (1 - C (μ j) * X))
      simp only [prod_cons, sum_cons, derivative_mul, derivative_sub, derivative_one, derivative_C, derivative_X]
      --> ⊢ (0 - (0 * X + C (μ a) * 1)) * ∏ j ∈ s, (1 - C (μ j) * X) + (1 - C (μ a) * X) * derivative (∏ j ∈ s, (1 - C (μ j) * X)) + (C (μ a) * ∑ i ∈ range N, (C (μ a) * X) ^ i + ∑ j ∈ s, …) * ((1 - C (μ a) * X) * ∏ j ∈ s, (1 - C (μ j) * X)) = …
      linear_combination (1 - C (μ a) * X) * hq + C (μ a) * (∏ j ∈ s, (1 - C (μ j) * X)) * geom_sum_mul_neg (C (μ a) * X) N
  have := dvd_sub (key univ) h
  --> this : X ^ N ∣ derivative (∏ j, (1 - C (μ j) * X)) + (∑ j, C (μ j) * ∑ i ∈ range N, (C (μ j) * X) ^ i) * ∏ j, (1 - C (μ j) * X) - (derivative (∏ j, (1 - C (μ j) * X)) - derivative Q * ∏ j, (1 - C (μ j) * X))
  rw [add_sub_sub_cancel, ← add_mul] at this
  --> this : X ^ N ∣ (∑ j, C (μ j) * ∑ i ∈ range N, (C (μ j) * X) ^ i + derivative Q) * ∏ j, (1 - C (μ j) * X)
  have := X_pow_dvd_iff.1 (prime_X.pow_dvd_of_dvd_mul_right N (by simp [X_dvd_iff, coeff_zero_prod]) this) m hm
  --> this : (∑ j, C (μ j) * ∑ i ∈ range N, (C (μ j) * X) ^ i + derivative Q).coeff m = 0
  simp only [coeff_add, finset_sum_coeff, coeff_C_mul, mul_pow, ← C_pow, coeff_derivative] at this
  --> this : ∑ x, μ x * ∑ x_1 ∈ range N, μ x ^ x_1 * (X ^ x_1).coeff m + Q.coeff (m + 1) * (↑m + 1) = 0
  simp [hm] at this
  --> this : ∑ x, μ x * μ x ^ m + Q.coeff (m + 1) * (↑m + 1) = 0
  simp [logCoeff, ← sum_div, pow_succ', eq_neg_of_add_eq_zero_left this, neg_div, m.cast_add_one_ne_zero]

/-- Reflecting a zero in the circle of radius `ρ`. -/
theorem exists_reflect (hρ : 1 < ρ) {μ : ℂ} (hμ : ‖μ‖ ≤ 1) : ∃ (ν : ℂ) (t : ℝ), 0 ≤ t ∧ t ≤ Real.log ρ ∧ ‖ν‖ * ρ ≤ 1 ∧
    (∀ ζ : ℂ, ‖ζ‖ = ρ → ‖1 - μ * ζ‖ = Real.exp t * ‖1 - ν * ζ‖) ∧
    ∀ m : ℕ, (μ ^ m - ν ^ m).re * ρ ^ m / 2 = Real.sinh (m * t) * Real.cos (m * μ.arg) := by
  by_cases! h : ‖μ‖ * ρ ≤ 1
  --> h : ‖μ‖ * ρ ≤ 1
  · exact ⟨μ, 0, by simpa [Real.log_nonneg hρ.le]⟩
  --> h : 1 < ‖μ‖ * ρ
  have h0 : 0 < ρ := by linarith
  obtain ⟨t, ht⟩ : ∃ t, ‖μ‖ = Real.exp t / ρ := ⟨Real.log (‖μ‖ * ρ), by rw [Real.exp_log (by linarith)]; /-> ⊢ ‖μ‖ = ‖μ‖ * ρ / ρ -/ field_simp⟩
  have t0 : 0 < t := by simpa [ht, h0.ne'] using h
  have t1 : t ≤ Real.log ρ := by rwa [Real.le_log_iff_exp_le h0, ← div_le_one h0, ← ht]
  have l0 := t0.trans_le t1
  --> l0 : 0 < Real.log ρ
  refine ⟨(1 / Real.exp t ^ 2 : ℝ) * μ, t, t0.le, t1, ?_, fun ζ hζ => ?_, fun m => ?_⟩
  --> ⊢ ‖↑(1 / Real.exp t ^ 2) * μ‖ * ρ ≤ 1
  · simp [ht]; field_simp; /-> ⊢ 1 ≤ Real.exp t -/ simp [t0.le]
  --> ζ : ℂ;  hζ : ‖ζ‖ = ρ  ⊢ ‖1 - μ * ζ‖ = Real.exp t * ‖1 - ↑(1 / Real.exp t ^ 2) * μ * ζ‖
  · have : normSq (μ * ζ) = Real.exp t ^ 2 := by simp [normSq_eq_norm_sq, ht, hζ, h0.ne']
    rw [← sq_eq_sq₀ (by positivity) (by positivity), mul_pow, mul_assoc]
    --> ⊢ ‖1 - μ * ζ‖ ^ 2 = Real.exp t ^ 2 * ‖1 - ↑(1 / Real.exp t ^ 2) * (μ * ζ)‖ ^ 2
    generalize μ * ζ = w at *
    --> w : ℂ;  this : normSq w = Real.exp t ^ 2
    --> ⊢ ‖1 - w‖ ^ 2 = Real.exp t ^ 2 * ‖1 - ↑(1 / Real.exp t ^ 2) * w‖ ^ 2
    simp only [← normSq_eq_norm_sq, normSq_sub, normSq_mul, this, one_mul, conj_re, re_ofReal_mul, normSq_ofReal, normSq_one]
    --> ⊢ 1 + Real.exp t ^ 2 - 2 * w.re = Real.exp t ^ 2 * (1 + 1 / Real.exp t ^ 2 * (1 / Real.exp t ^ 2) * Real.exp t ^ 2 - 2 * (1 / Real.exp t ^ 2 * w.re))
    field_simp; /-> ⊢ 1 + Real.exp t ^ 2 - 2 * w.re = Real.exp t ^ 2 + 1 - 2 * w.re -/ ring
  --> m : ℕ
  --> ⊢ (μ ^ m - (↑(1 / Real.exp t ^ 2) * μ) ^ m).re * ρ ^ m / 2 = Real.sinh (↑m * t) * Real.cos (↑m * μ.arg)
  · rw [mul_pow, ← one_sub_mul]
    --> ⊢ ((1 - ↑(1 / Real.exp t ^ 2) ^ m) * μ ^ m).re * ρ ^ m / 2 = Real.sinh (↑m * t) * Real.cos (↑m * μ.arg)
    nth_rw 1 [← norm_mul_exp_arg_mul_I μ, mul_pow, ← exp_nat_mul, ← mul_assoc (m : ℂ), ht]
    --> ⊢ ((1 - ↑(1 / Real.exp t ^ 2) ^ m) * (↑(Real.exp t / ρ) ^ m * cexp (↑m * ↑μ.arg * I))).re * ρ ^ m / 2 = …
    norm_cast
    --> ⊢ (↑(1 - (1 / Real.exp t ^ 2) ^ m) * (↑((Real.exp t / ρ) ^ m) * cexp (↑(↑m * μ.arg) * I))).re * ρ ^ m / 2 = …
    rw [re_ofReal_mul, re_ofReal_mul, exp_ofReal_mul_I_re]
    --> ⊢ (1 - (1 / Real.exp t ^ 2) ^ m) * ((Real.exp t / ρ) ^ m * Real.cos (↑m * μ.arg)) * ρ ^ m / 2 = …
    simp [div_pow, Real.sinh_eq, Real.exp_neg, Real.exp_nat_mul]; /-> ⊢ (1 - ((Real.exp t ^ 2) ^ m)⁻¹) * (Real.exp t ^ m / ρ ^ m * Real.cos (↑m * μ.arg)) * ρ ^ m / 2 = (Real.exp t ^ m - (Real.exp t ^ m)⁻¹) / 2 * Real.cos (↑m * μ.arg) -/ field

/-- The Fourier coefficients of the zeros, swept onto the unit circle. -/
def swept (ρ A : ℝ) (φ : ℕ → ℝ) (m : ℕ) : ℝ := if m = 0 then A / Real.log ρ else -φ m * (m / (1 - 1 / (ρ ^ m) ^ 2))

theorem pos_swept {μ : Fin n → ℂ} (hμ : ∀ j, ‖μ j‖ ≤ 1) (hρ : 1 < ρ) (h : ∀ ζ : ℂ, ‖ζ‖ = ρ → ‖∏ j, (1 - μ j * ζ)‖ ≤ Real.exp A) :
    Pos (swept ρ A fun m => (logCoeff μ m).re) := by
  have h0 : 0 < ρ := by linarith
  have l0 := Real.log_pos hρ
  --> l0 : 0 < Real.log ρ
  choose ν t t0 t1 hν e hd using fun j => exists_reflect hρ (hμ j)
  --> ν : Fin n → ℂ;  t : Fin n → ℝ;  t0 : ∀ (j : Fin n), 0 ≤ t j;  t1 : ∀ (j : Fin n), t j ≤ Real.log ρ
  --> hν : ∀ (j : Fin n), ‖ν j‖ * ρ ≤ 1
  --> e : ∀ (j : Fin n) (ζ : ℂ), ‖ζ‖ = ρ → ‖1 - μ j * ζ‖ = Real.exp (t j) * ‖1 - ν j * ζ‖
  --> hd : ∀ (j : Fin n) (m : ℕ), (μ j ^ m - ν j ^ m).re * ρ ^ m / 2 = Real.sinh (↑m * t j) * Real.cos (↑m * (μ j).arg)
  obtain ⟨f, hf, ef⟩ := ser_log hν
  --> f : ℂ → ℂ;  hf : Ser f (logCoeff ν) ρ
  --> ef : ∀ (ζ : ℂ), ‖ζ‖ < ρ → ‖∏ j, (1 - ν j * ζ)‖ = Real.exp (f ζ).re
  have max (ζ : ℂ) (hζ : ‖ζ‖ < ρ) : (f ζ).re ≤ A - ∑ j, t j := by
    rw [← Real.exp_le_exp, ← ef ζ hζ]
    --> ⊢ ‖∏ j, (1 - ν j * ζ)‖ ≤ Real.exp (A - ∑ j, t j)
    refine norm_le_of_forall_mem_frontier_norm_le (f := fun ζ => ∏ j, (1 - ν j * ζ)) isBounded_ball
      (Differentiable.diffContOnCl (by fun_prop)) (fun ζ hζ => ?_) (subset_closure (mem_ball_zero_iff.2 hζ))
    --> hζ✝ : ‖ζ✝‖ < ρ;  hζ : ζ ∈ frontier (ball 0 ρ)
    rw [frontier_ball _ h0.ne', mem_sphere_zero_iff_norm] at hζ
    --> hζ : ‖ζ‖ = ρ
    grw [Real.exp_sub, ← h ζ hζ]
    --> ⊢ ‖∏ j, (1 - ν j * ζ)‖ ≤ ‖∏ j, (1 - μ j * ζ)‖ / Real.exp (∑ j, t j)
    simp [e _ _ hζ, prod_mul_distrib, ← Real.exp_sum]
  refine (((hf.pos max h0).mul (pos_inv_sh l0)).add (Pos.sum univ fun j => (pos_sh l0 (t0 j) (t1 j)).mul (pos_cos (μ j).arg))).congr fun m => ?_
  --> m : ℕ
  --> ⊢ (if m = 0 then A - ∑ j, t j - (logCoeff ν 0).re else -(logCoeff ν m).re * ρ ^ m / 2) * ((if m = 0 then 1 else ↑m) / sh m (Real.log ρ)) + ∑ j, sh m (t j) / sh m (Real.log ρ) * Real.cos (↑m * (μ j).arg) = swept ρ A (fun m => (logCoeff μ m).re) m
  obtain rfl | m0 := eq_or_ne m 0
  --> ⊢ (if 0 = 0 then A - ∑ j, t j - (logCoeff ν 0).re else -(logCoeff ν 0).re * ρ ^ 0 / 2) * ((if 0 = 0 then 1 else ↑0) / sh 0 (Real.log ρ)) + ∑ j, sh 0 (t j) / sh 0 (Real.log ρ) * Real.cos (↑0 * (μ j).arg) = swept ρ A (fun m => (logCoeff μ m).re) 0
  · simp [sh, swept, logCoeff, ← sum_div]; /-> ⊢ (A - ∑ j, t j) * (Real.log ρ)⁻¹ + (∑ j, t j) / Real.log ρ = A / Real.log ρ -/ ring
  --> m0 : m ≠ 0
  have := sub_pos.2 (one_lt_pow₀ (one_lt_pow₀ hρ m0) two_ne_zero)
  --> this : 0 < (ρ ^ m) ^ 2 - 1
  simp only [sh, swept, if_neg m0, div_mul_eq_mul_div (Real.sinh _), ← hd]
  --> ⊢ -(logCoeff ν m).re * ρ ^ m / 2 * (↑m / Real.sinh (↑m * Real.log ρ)) + ∑ x, (μ x ^ m - ν x ^ m).re * ρ ^ m / 2 / Real.sinh (↑m * Real.log ρ) = -(logCoeff μ m).re * (↑m / (1 - 1 / (ρ ^ m) ^ 2))
  simp [logCoeff, ← sum_div, ← sum_mul, Real.sinh_eq, Real.exp_neg, Real.exp_nat_mul, Real.exp_log h0]; /-> ⊢ (∑ i, (ν i ^ m).re) / ↑m * ρ ^ m / 2 * (↑m / ((ρ ^ m - (ρ ^ m)⁻¹) / 2)) + (∑ x, (μ x ^ m).re - ∑ i, (ν i ^ m).re) * ρ ^ m / 2 / ((ρ ^ m - (ρ ^ m)⁻¹) / 2) = (∑ x, (μ x ^ m).re) / ↑m * (↑m / (1 - ((ρ ^ m) ^ 2)⁻¹)) -/ field

theorem exists_swept {Z Q : ℂ[X]} {z : ℝ} (Z0 : Z.eval 0 = 1) (Q0 : Q.coeff 0 = 0)
    (hZ : ∀ ζ : ℂ, ‖ζ‖ < 1 → Z.eval ζ ≠ 0) (hQ : X ^ N ∣ derivative Z - derivative Q * Z)
    (hρ : 1 < ρ) (h : ∀ ζ : ℂ, ‖ζ‖ = ρ → ‖Z.eval ζ‖ ≤ Real.exp A) (z0 : 0 ≤ z) (z1 : z < 1) : ∃ φ : ℕ → ℝ,
    HasSum (fun m => φ m * z ^ m) (Real.log ‖Z.eval (z : ℂ)‖) ∧ (∀ m ≤ N, φ m = (Q.coeff m).re) ∧ Pos (swept ρ A φ) := by
  obtain ⟨n, μ, rfl⟩ := exists_prod Z0
  --> n : ℕ;  μ : Fin n → ℂ;  Z0 : eval 0 (∏ j, (1 - C (μ j) * X)) = 1
  --> hZ : ∀ (ζ : ℂ), ‖ζ‖ < 1 → eval ζ (∏ j, (1 - C (μ j) * X)) ≠ 0
  --> hQ : X ^ N ∣ derivative (∏ j, (1 - C (μ j) * X)) - derivative Q * ∏ j, (1 - C (μ j) * X)
  --> h : ∀ (ζ : ℂ), ‖ζ‖ = ρ → ‖eval ζ (∏ j, (1 - C (μ j) * X))‖ ≤ Real.exp A
  --> ⊢ ∃ φ, HasSum (fun m => φ m * z ^ m) (Real.log ‖eval (↑z) (∏ j, (1 - C (μ j) * X))‖) ∧ …
  simp only [eval_prod, eval_sub, eval_one, eval_mul, eval_C, eval_X] at hZ h ⊢
  --> hZ : ∀ (ζ : ℂ), ‖ζ‖ < 1 → ∏ x, (1 - μ x * ζ) ≠ 0
  --> h : ∀ (ζ : ℂ), ‖ζ‖ = ρ → ‖∏ x, (1 - μ x * ζ)‖ ≤ Real.exp A
  --> ⊢ ∃ φ, HasSum (fun m => φ m * z ^ m) (Real.log ‖∏ x, (1 - μ x * ↑z)‖) ∧ …
  have hμ (j : Fin n) : ‖μ j‖ ≤ 1 := by
    by_contra! c
    --> c : 1 < ‖μ j‖  ⊢ False
    have : μ j ≠ 0 := norm_pos_iff.1 (by linarith)
    exact hZ (μ j)⁻¹ (by simpa using inv_lt_one_of_one_lt₀ c) (prod_eq_zero (mem_univ j) (by simp [this]))
  obtain ⟨f, hf, e⟩ := ser_log (μ := μ) (ρ := 1) (by simpa)
  --> f : ℂ → ℂ;  hf : Ser f (logCoeff μ) 1
  --> e : ∀ (ζ : ℂ), ‖ζ‖ < 1 → ‖∏ j, (1 - μ j * ζ)‖ = Real.exp (f ζ).re
  have hz : ‖(z : ℂ)‖ < 1 := by simpa [abs_of_nonneg z0]
  refine ⟨_, by simpa only [e z hz, Real.log_exp, ← ofReal_pow, re_mul_ofReal] using hasSum_re (hf z hz), ?_, pos_swept hμ hρ h⟩
  --> ⊢ ∀ m ≤ N, (logCoeff μ m).re = (Q.coeff m).re
  rintro (_ | m) hm
  --> hm : 0 ≤ N  ⊢ (logCoeff μ 0).re = (Q.coeff 0).re
  · simp [Q0, logCoeff]
  --> m : ℕ;  hm : m + 1 ≤ N  ⊢ (logCoeff μ (m + 1)).re = (Q.coeff (m + 1)).re
  · rw [newton_coeff hQ (by grind)]

end
end Hub.Hyper
end

section -- Hub.Hyper.Outer
/-! The error of `cut` on the logarithm of a polynomial. -/

namespace Hub.Hyper
open Finset Polynomial Numerics

theorem log_sub_cut_le {Z Q : ℂ[X]} {A : ℝ} (Z0 : Z.eval 0 = 1) (Q0 : Q.coeff 0 = 0)
    (hZ : ∀ ζ : ℂ, ‖ζ‖ < 1 → Z.eval ζ ≠ 0) (hQ : X ^ md_N ∣ derivative Z - derivative Q * Z)
    (hρ : 1 < hy_rho) (h : ∀ ζ : ℂ, ‖ζ‖ = hy_rho → ‖Z.eval ζ‖ ≤ Real.exp A) (z0 : 0 ≤ md_z) (z1 : md_z < 1) :
    |Real.log ‖Z.eval (md_z : ℂ)‖| ≤ A / Real.log hy_rho / (1 - md_z) ∧
    (-1) ^ hy_side * (Real.log ‖Z.eval (md_z : ℂ)‖ - (cut Q).re) ≤ A * hy_outer := by
  obtain ⟨φ, s, e, p⟩ := exists_swept Z0 Q0 hZ hQ hρ h z0 z1
  --> φ : ℕ → ℝ;  s : HasSum (fun m => φ m * md_z ^ m) (Real.log ‖eval (↑md_z) Z‖)
  --> e : ∀ m ≤ md_N, φ m = (Q.coeff m).re;  p : Pos (swept hy_rho A φ)
  have b (m : ℕ) : |φ m| ≤ A / Real.log hy_rho := by
    refine le_trans ?_ (p.abs_le m)
    --> ⊢ |φ m| ≤ |swept hy_rho A φ m|
    obtain rfl | hm := eq_or_ne m 0
    --> ⊢ |φ 0| ≤ |swept hy_rho A φ 0|
    · simp [e, Q0]
    --> hm : m ≠ 0
    have : 0 < 1 - 1 / (hy_rho ^ m) ^ 2 := by simpa using inv_lt_one_of_one_lt₀ (one_lt_pow₀ (one_lt_pow₀ hρ hm) two_ne_zero)
    rw [swept, if_neg hm, abs_mul, abs_neg]
    --> ⊢ |φ m| ≤ |φ m| * |↑m / (1 - 1 / (hy_rho ^ m) ^ 2)|
    refine le_mul_of_one_le_right (abs_nonneg _) (le_trans ((one_le_div this).2 ?_) (le_abs_self _))
    --> ⊢ 1 - 1 / (hy_rho ^ m) ^ 2 ≤ ↑m
    grw [sub_le_self _ (by positivity)]; norm_cast; /-> ⊢ 1 ≤ m -/ omega
  have t (n : ℕ) := ((hasSum_nat_add_iff' n).2 s).norm_le_of_bounded
    ((hasSum_geometric_of_lt_one z0 z1).mul_left (A / Real.log hy_rho * md_z ^ n)) fun i => by
      --> n i : ℕ  ⊢ ‖φ (i + n) * md_z ^ (i + n)‖ ≤ A / Real.log hy_rho * md_z ^ n * md_z ^ i
      grw [norm_mul, Real.norm_eq_abs, b]
      --> ⊢ A / Real.log hy_rho * ‖md_z ^ (i + n)‖ ≤ A / Real.log hy_rho * md_z ^ n * md_z ^ i
      simp [abs_of_nonneg z0]; apply le_of_eq; /-> ⊢ A / Real.log hy_rho * md_z ^ (i + n) = A / Real.log hy_rho * md_z ^ n * md_z ^ i -/ ring
  --> t : ∀ (n : ℕ), ‖Real.log ‖eval (↑md_z) Z‖ - ∑ i ∈ range n, φ i * md_z ^ i‖ ≤ A / Real.log hy_rho * md_z ^ n * (1 - md_z)⁻¹
  refine ⟨by simpa using! t 0, ?_⟩
  --> ⊢ (-1) ^ hy_side * (Real.log ‖eval (↑md_z) Z‖ - (cut Q).re) ≤ A * hy_outer
  specialize t (hy_n + 1)
  --> t : ‖Real.log ‖eval (↑md_z) Z‖ - ∑ i ∈ range (hy_n + 1), φ i * md_z ^ i‖ ≤ A / Real.log hy_rho * md_z ^ (hy_n + 1) * (1 - md_z)⁻¹
  have l (x : ℝ) : (-1) ^ hy_side * x ≤ |x| := (le_abs_self _).trans (by simp)
  have q : 0 ≤ ∑ m ∈ range (hy_n + 1), hy_t m * swept hy_rho A φ m := by
    refine (p.toeplitz (range (hy_n + 1)) (hy_x hy_side)).trans_eq ?_
    --> ⊢ ∑ i ∈ range (hy_n + 1), ∑ j ∈ range (hy_n + 1), hy_x hy_side i * hy_x hy_side j * swept hy_rho A φ (i - j + (j - i)) = …
    simp only [hy_t, sum_mul]
    --> ⊢ … = ∑ m ∈ range (hy_n + 1), ∑ x ∈ range (hy_n + 1), ∑ i ∈ range (hy_n + 1), (if x - i + (i - x) = m then hy_x hy_side x * hy_x hy_side i else 0) * swept hy_rho A φ m
    conv_rhs => rw [← sum_comm_cycle]
    --> ⊢ … = ∑ x ∈ range (hy_n + 1), ∑ y ∈ range (hy_n + 1), ∑ z ∈ range (hy_n + 1), (if x - y + (y - x) = z then hy_x hy_side x * hy_x hy_side y else 0) * swept hy_rho A φ z
    congr! 2 with i hi j hj
    --> i : ℕ;  hi : i ∈ range (hy_n + 1);  j : ℕ;  hj : j ∈ range (hy_n + 1)
    --> ⊢ … = ∑ z ∈ range (hy_n + 1), (if i - j + (j - i) = z then hy_x hy_side i * hy_x hy_side j else 0) * swept hy_rho A φ z
    simp only [ite_mul, zero_mul, sum_ite_eq]
    --> ⊢ … = if i - j + (j - i) ∈ range (hy_n + 1) then hy_x hy_side i * hy_x hy_side j * swept hy_rho A φ (i - j + (j - i)) else 0
    rw [if_pos (by clear * - hi hj; /-> ⊢ i - j + (j - i) ∈ range (hy_n + 1) -/ grind)]
  have r (m : ℕ) (_ : m ∈ range (hy_n + 1)) : (-1) ^ hy_side * (φ m * md_z ^ m - hy_a 0 m * (Q.coeff m).re) + hy_t m * swept hy_rho A φ m ≤
      ((if m = 0 then hy_t 0 else 0) + if m ≤ md_N then 0 else |hy_w m|) * (A / Real.log hy_rho) := by
    obtain rfl | m0 := eq_or_ne m 0
    --> x✝ : 0 ∈ range (hy_n + 1)
    --> ⊢ (-1) ^ hy_side * (φ 0 * md_z ^ 0 - hy_a 0 0 * (Q.coeff 0).re) + hy_t 0 * swept hy_rho A φ 0 ≤ ((if 0 = 0 then hy_t 0 else 0) + if 0 ≤ md_N then 0 else |hy_w 0|) * (A / Real.log hy_rho)
    · simp [e, Q0, swept]
    --> m0 : m ≠ 0
    have : hy_t m * swept hy_rho A φ m = (-1) ^ hy_side * (hy_w m - md_z ^ m) * φ m := by
      obtain c | c := neg_one_pow_eq_or ℝ hy_side <;> simp only [swept, hy_w, if_neg m0, c] <;> ring
    by_cases c : m ≤ md_N <;> simp [this, hy_a, c, m0, e]
    --> c : m ≤ md_N
    --> ⊢ (-1) ^ hy_side * ((Q.coeff m).re * md_z ^ m - hy_w m * (Q.coeff m).re) + (-1) ^ hy_side * (hy_w m - md_z ^ m) * (Q.coeff m).re ≤ 0
    · linarith
    --> c : ¬m ≤ md_N
    --> ⊢ (-1) ^ hy_side * (φ m * md_z ^ m) + (-1) ^ hy_side * (hy_w m - md_z ^ m) * φ m ≤ |hy_w m| * (A / Real.log hy_rho)
    · grw [← b m, ← abs_mul, ← l]; /-> ⊢ … ≤ (-1) ^ hy_side * (hy_w m * φ m) -/ linarith
  have r := sum_le_sum r
  --> r : ∑ i ∈ range (hy_n + 1), ((-1) ^ hy_side * (φ i * md_z ^ i - hy_a 0 i * (Q.coeff i).re) + hy_t i * swept hy_rho A φ i) ≤ ∑ i ∈ range (hy_n + 1), ((if i = 0 then hy_t 0 else 0) + if i ≤ md_N then 0 else |hy_w i|) * (A / Real.log hy_rho)
  simp only [← sum_mul, sum_add_distrib, ← mul_sum, sum_sub_distrib] at r
  --> r : (-1) ^ hy_side * (∑ x ∈ range (hy_n + 1), φ x * md_z ^ x - ∑ x ∈ range (hy_n + 1), hy_a 0 x * (Q.coeff x).re) + ∑ x ∈ range (hy_n + 1), hy_t x * swept hy_rho A φ x ≤ ((∑ x ∈ range (hy_n + 1), if x = 0 then hy_t 0 else 0) + ∑ x ∈ range (hy_n + 1), if x ≤ md_N then 0 else |hy_w x|) * (A / Real.log hy_rho)
  simp [cut, hy_outer] at r ⊢
  --> r : … ≤ (hy_t 0 + …) * (A / Real.log hy_rho)
  --> ⊢ (-1) ^ hy_side * (Real.log ‖eval (↑md_z) Z‖ - ∑ x ∈ range (hy_n + 1), hy_a 0 x * (Q.coeff x).re) ≤ A * (((hy_t 0 + ∑ m ∈ range (hy_n + 1), if m ≤ md_N then 0 else |hy_w m|) + md_z ^ (hy_n + 1) / (1 - md_z)) / Real.log hy_rho)
  linear_combination q + r + (l _).trans t

end Hub.Hyper
end

section -- Hub.Hyper.Span
/-! An expansion is homogeneous and polynomial in the lines. -/

namespace Hub.Hyper
open Finset Hub.Graph

variable {f : Legs → ℂ}

theorem card_fan {d e k} {s : Finset Vec} (he : e ∈ counts k) (hd : d ∈ tuples s e) (G y) :
    k - ∑ i, e i + (G + fan y d).card = k + G.card := by
  simp only [tuples, Fintype.mem_piFinset, mem_lists, mem_counts] at hd he
  --> hd : ∀ (a : Fin 4), (d a).length = e a ∧ ∀ a_1 ∈ d a, a_1 ∈ s;  he : ∑ i, e i ≤ k
  simp [fan, hd]; /-> ⊢ k - ∑ i, e i + (G.card + ∑ i, e i) = k + G.card -/ omega

theorem expansion_smul {K C} (h : Expansion K f C) (c : ℂ) :
    ∃ C', Expansion (fun x n => c * K x n) f C' ∧ ∀ k, rootSum C' k = c ^ k * rootSum C k := by
  have v (G) : latticeValue (fun x n => c * K x n) f G = c ^ G.card * latticeValue K f G := by
    simp only [latticeValue, graphValue_eq, ← G.length_toList]
    --> ⊢ integ (List.map (fun e => (e, fun n => c * K (e.dst - e.src) n)) G.toList) (term fun x => f) = c ^ G.toList.length * integ (List.map (fun e => (e, K (e.dst - e.src))) G.toList) (term fun x => f)
    generalize term (fun _ : Vec => f) = φ
    --> φ : List (Edge Vec × Freq) → ℂ  ⊢ integ … φ = c ^ G.toList.length * integ … φ
    induction G.toList generalizing φ <;> simp [integ, *, mul_sum, pow_succ', mul_mul_mul_comm]
  let C' : Coeffs := fun k X G => c ^ (k + G.card) * C k X G
  have g (k X G y e) (he : e ∈ counts k) : grow C' k X G y e = c ^ (k + G.card) * grow C k X G y e := by
    rw [grow, grow, ← mul_div_assoc, mul_sum]
    --> ⊢ (∑ d ∈ tuples ({x ∈ reach | y + x ∉ X}) e, C' (k - ∑ i, e i) (insert y X) (G + fan y d)) / ↑(symFactor e) = (∑ i ∈ tuples ({x ∈ reach | y + x ∉ X}) e, c ^ (k + G.card) * C (k - ∑ i, e i) (insert y X) (G + fan y i)) / ↑(symFactor e)
    congr! 2 with d hd
    --> d : Fin 4 → List Vec;  hd : d ∈ tuples ({x ∈ reach | y + x ∉ X}) e
    --> ⊢ C' (k - ∑ i, e i) (insert y X) (G + fan y d) = c ^ (k + G.card) * C (k - ∑ i, e i) (insert y X) (G + fan y d)
    rw [← card_fan he hd]
  refine ⟨C', ⟨by simp [C', v, h.zero], by simp [C', h.empty], fun k X G y hy => ?_, fun k X G e => ?_,
    fun k X G y hy e => by simp [C', h.charged k X G y hy e]⟩, by simp +contextual only [rootSum, g, mul_sum, mul_left_comm, implies_true, Multiset.card_zero, add_zero]⟩
  --> k : ℕ;  X : Finset Vec;  G : Multiset (Edge Vec);  y : Vec;  hy : y ∉ X
  --> ⊢ C' k X G = ∑ e ∈ counts k, grow C' k X G y e
  · rw [sum_congr rfl (g k X G y), ← mul_sum, ← h.step k X G y hy]
  --> k : ℕ;  X : Finset Vec;  G : Multiset (Edge Vec);  e : verts G ⊆ X
  --> ⊢ C' k X G = latticeValue (fun x n => c * K x n) f G * C' k X 0
  · simp [C', v, h.close k X G e]; /-> ⊢ c ^ (k + G.card) * (latticeValue K f G * C k X 0) = c ^ G.card * latticeValue K f G * (c ^ k * C k X 0) -/ ring

theorem rootSum_mem {ι : Type} {K : ι → _} {C : ι → Coeffs} (h : ∀ ζ, Expansion (K ζ) f (C ζ)) {V : Submodule ℂ (ι → ℂ)}
    (hK : ∀ x n, (K · x n) ∈ V) (k : ℕ) : (fun ζ => rootSum (C ζ) k) ∈ V ^ k := by
  have sum {α : Type} {s : Finset α} {a : α → ι → ℂ} {n : ℕ} (h : ∀ i ∈ s, a i ∈ V ^ n) : (∑ i ∈ s, a i ·) ∈ V ^ n :=
    sum_fn s a ▸ sum_mem h
  have v (G) : (fun ζ => latticeValue (K ζ) f G) ∈ V ^ G.card := by
    simp only [latticeValue, graphValue_eq, ← G.length_toList]
    --> ⊢ (fun ζ => integ (List.map (fun e => (e, K ζ (e.dst - e.src))) G.toList) (term fun x => f)) ∈ V ^ G.toList.length
    generalize term (fun _ : Vec => f) = φ
    --> φ : List (Edge Vec × Freq) → ℂ
    --> ⊢ (fun ζ => integ (List.map (fun e => (e, K ζ (e.dst - e.src))) G.toList) φ) ∈ V ^ G.toList.length
    induction G.toList generalizing φ with
    --> ⊢ (fun ζ => integ (List.map (fun e => (e, K ζ (e.dst - e.src))) []) φ) ∈ V ^ [].length
    | nil => exact Submodule.algebraMap_mem (φ [])
    --> e : Edge Vec;  l : List (Edge Vec)
    --> ih : ∀ (φ : List (Edge Vec × Freq) → ℂ), (fun ζ => integ (List.map (fun e => (e, K ζ (e.dst - e.src))) l) φ) ∈ V ^ l.length
    --> ⊢ (fun ζ => integ (List.map (fun e => (e, K ζ (e.dst - e.src))) (e :: l)) φ) ∈ V ^ (e :: l).length
    | cons e l ih => exact sum fun n _ => pow_succ' V _ ▸ Submodule.mul_mem_mul (hK _ n) (ih fun A => φ ((e, n) :: A))
  have g {k X G y e} (he : e ∈ counts k) (h : ∀ X G, (C · (k - ∑ i, e i) X G) ∈ V ^ (k - ∑ i, e i + G.card)) :
      (fun ζ => grow (C ζ) k X G y e) ∈ V ^ (k + G.card) := by
    simp only [grow, div_eq_inv_mul]
    --> ⊢ (fun ζ => (↑(symFactor e))⁻¹ * ∑ d ∈ tuples ({x ∈ reach | y + x ∉ X}) e, C ζ (k - ∑ i, e i) (insert y X) (G + fan y d)) ∈ V ^ (k + G.card)
    exact Submodule.smul_mem _ _ (sum fun d hd => card_fan he hd G y ▸ h _ _)
  refine sum fun e he => Submodule.smul_mem _ _ (g (G := 0) he fun X G => ?_)
  --> e : Count;  he : e ∈ counts k;  X : Finset Vec;  G : Multiset (Edge Vec)
  --> ⊢ (fun x => C x (k - ∑ i, e i) X G) ∈ V ^ (k - ∑ i, e i + G.card)
  induction k - ∑ i, e i using Nat.strong_induction_on generalizing X G with | _ k ih
  --> he : e ∈ counts k✝
  --> ih : ∀ m < k, ∀ (X : Finset Vec) (G : Multiset (Edge Vec)), (fun x => C x m X G) ∈ V ^ (m + G.card)
  --> ⊢ (fun x => C x k X G) ∈ V ^ (k + G.card)
  have diff (X G) : (C · k X G) ∈ V ^ (k + G.card) ↔ (C · k ∅ G) ∈ V ^ (k + G.card) := by
    induction X using Finset.induction with
    --> ⊢ (fun x => C x k ∅ G) ∈ V ^ (k + G.card) ↔ (fun x => C x k ∅ G) ∈ V ^ (k + G.card)
    | empty => rfl
    | insert y X hy i =>
      --> y : Vec;  hy : y ∉ X
      --> i : (fun x => C x k X G) ∈ V ^ (k + G.card) ↔ (fun x => C x k ∅ G) ∈ V ^ (k + G.card)
      --> ⊢ (fun x => C x k (insert y X) G) ∈ V ^ (k + G.card) ↔ (fun x => C x k ∅ G) ∈ V ^ (k + G.card)
      simp only [← i, (h _).step k X G y hy, ← add_sum_erase _ _ (show 0 ∈ counts k by simp [mem_counts]), grow_zero]
      --> ⊢ … ↔ (fun x => C x k (insert y X) G + ∑ e ∈ (counts k).erase 0, grow (C x) k X G y e) ∈ V ^ (k + G.card)
      refine (Submodule.add_mem_iff_left _ (sum fun e he => g (mem_of_mem_erase he) (ih _ ?_))).symm
      --> he✝ : e✝ ∈ counts k✝;  he : e ∈ (counts k).erase 0  ⊢ k - ∑ i, e i < k
      have : ∑ i, e i ≠ 0 ∧ ∑ i, e i ≤ k := by simpa [funext_iff, mem_counts] using he
      omega
  rw [diff, ← diff (verts G)]
  --> ⊢ (fun x => C x k (verts G) G) ∈ V ^ (k + G.card)
  simp only [(h _).close k _ G subset_rfl, add_comm k, pow_add]
  --> ⊢ (fun x => latticeValue (K x) f G * C x k (verts G) 0) ∈ V ^ G.card * V ^ k
  refine Submodule.mul_mem_mul (v G) ((diff _ 0).2 ?_)
  --> ⊢ (fun x => C x k ∅ 0) ∈ V ^ (k + Multiset.card 0)
  cases k <;> simp only [(h _).zero, (h _).empty]
  --> he : e ∈ counts k
  --> ih : ∀ m < 0, ∀ (X : Finset Vec) (G : Multiset (Edge Vec)), (fun x => C x m X G) ∈ V ^ (m + G.card)
  --> diff : ∀ (X : Finset Vec) (G : Multiset (Edge Vec)), (fun x => C x 0 X G) ∈ V ^ (0 + G.card) ↔ (fun x => C x 0 ∅ G) ∈ V ^ (0 + G.card)
  --> ⊢ (fun x => latticeValue (K x) f 0) ∈ V ^ (0 + Multiset.card 0)
  exacts [v 0, zero_mem _]

open Polynomial in
theorem natDegree_rootSum {K : ℂ → _} {C : ℂ → Coeffs} (h : ∀ ζ, Expansion (K ζ) f (C ζ)) {D k : ℕ}
    (hK : ∀ x n, ∃ p : ℂ[X], p.natDegree ≤ D ∧ ∀ ζ, p.eval ζ = K ζ x n) {P : ℂ[X]} (hP : ∀ ζ, P.eval ζ = rootSum (C ζ) k) :
    P.natDegree ≤ k * D := by
  have := rootSum_mem h (V := (degreeLE ℂ D).map (aeval (R := ℂ) (@id ℂ)).toLinearMap) (by
    --> ⊢ ∀ (x : Vec) (n : Freq), (fun x_1 => K x_1 x n) ∈ Submodule.map (aeval id).toLinearMap (degreeLE ℂ ↑D)
    simpa [mem_degreeLE, natDegree_le_iff_degree_le, funext_iff] using hK) k
  --> this : (fun ζ => rootSum (C ζ) k) ∈ Submodule.map (aeval id).toLinearMap (degreeLE ℂ ↑D) ^ k
  simp only [← Submodule.map_pow, ← hP] at this
  --> this : (fun ζ => eval ζ P) ∈ Submodule.map (aeval id).toLinearMap (degreeLE ℂ ↑D ^ k)
  obtain ⟨p, hp, e⟩ := this
  --> p : ℂ[X];  hp : p ∈ ↑(degreeLE ℂ ↑D ^ k);  e : (aeval id).toLinearMap p = fun ζ => eval ζ P
  obtain rfl : p = P := Polynomial.funext (by simpa [funext_iff] using e)
  --> ⊢ p.natDegree ≤ k * D
  clear e hP
  induction hp using Submodule.pow_induction_on_left' with
  --> r✝ : ℂ  ⊢ ((algebraMap ℂ ℂ[X]) r✝).natDegree ≤ 0 * D
  | algebraMap => simp
  --> hx✝ : x✝ ∈ degreeLE ℂ ↑D ^ i✝;  hy✝ : y✝ ∈ degreeLE ℂ ↑D ^ i✝;  a : x✝.natDegree ≤ i✝ * D
  --> b : y✝.natDegree ≤ i✝ * D  ⊢ (x✝ + y✝).natDegree ≤ i✝ * D
  | add _ _ _ _ _ a b => exact natDegree_add_le_of_degree_le a b
  --> a : m✝ ∈ degreeLE ℂ ↑D;  hx✝ : x✝ ∈ degreeLE ℂ ↑D ^ i✝;  b : x✝.natDegree ≤ i✝ * D
  --> ⊢ (m✝ * x✝).natDegree ≤ i✝.succ * D
  | mem_mul _ a _ _ _ b => grw [natDegree_mul_le, b, natDegree_le_of_degree_le (mem_degreeLE.1 a), Nat.succ_mul, add_comm]

end Hub.Hyper
end

section -- Hub.Hyper.Contour
namespace Hub.Hyper
noncomputable section
open Finset Numerics Model
open scoped ComplexConjugate

def root : ℂ := Complex.exp (2 * Real.pi * .I / hy_nv)

def node (c v : ℕ) : ℂ := if c = 0 then md_z else hy_s c * root ^ v

theorem hy_unit_pos (k : ℕ) : 0 < hy_unit k := by unfold hy_unit md_abs; /-> ⊢ 0 < (∑ v ∈ range hy_nv, √(hy_omega k v 0 * hy_omega k v 0 + hy_omega k v 1 * hy_omega k v 1)) / 1000000000 + 0.1 ^ 300 -/ positivity

theorem hy_cum_eq (k v : ℕ) : hy_cum k v = ∑ i ∈ range v, hy_count k i := by
  induction v <;> rw [hy_cum] <;> simp [*, sum_range_succ]

variable (s : NumShape.Facts)
include s

theorem nv_ne : hy_nv ≠ 0 := Nat.ne_zero_of_lt s.1.1

theorem root_prim : IsPrimitiveRoot root hy_nv := Complex.isPrimitiveRoot_exp _ (nv_ne s)

theorem norm_root : ‖root‖ = 1 := (root_prim s).norm'_eq_one (nv_ne s)

theorem cp_hy_cis (v : ℕ) : cp (hy_cis (v % hy_nv) 0) (hy_cis (v % hy_nv) 1) = root ^ v := by
  rw [pow_eq_pow_mod v (root_prim s).1, root, ← Complex.exp_nat_mul]
  --> ⊢ … = Complex.exp (↑(v % hy_nv) * (2 * ↑Real.pi * Complex.I / ↑hy_nv))
  simp [Complex.ext_iff, Complex.exp_re, Complex.exp_im, cp, hy_cis, md_cx, mul_comm]

theorem cp_hy_pow (c v m : ℕ) : cp (hy_pow c v m 0) (hy_pow c v m 1) = node c v ^ m := by
  cx_simp [hy_pow, cp_hy_cis s, node, ite_pow, mul_pow, pow_mul]

theorem scan_le {q i a b c v : ℕ} {r e : ℝ} (h : hy_scan q i a b c r e = 1) (q0 : q ≠ 0) (hv : v < hy_nv + 1) :
    ‖∑ m ∈ range md_D, node q v ^ (m + 1) * cx (hy_refT i a b c m)‖ ≤ e / hy_scale q v - r := by
  unfold hy_scan at h
  extract_lets P S E Q k x at h
  --> P : ℕ → ℕ → ℝ;  S : ℝ;  E : ℕ → ℕ → ℝ;  Q k : ℕ → ℕ → ℕ;  x : ℕ
  --> h : (if ∀ v < hy_nv + 1, ↑(md_dist (k v 0) x + md_dist (k v 1) x) < max 0 (100000000 * (e / hy_scale q v - r) / S) ^ 2 ∨ md_abs (E v 0) (E v 1) ≤ e / hy_scale q v - r then 1 else 0) = 1
  have : _ = cp (E v 0) (E v 1) := (sub_zero _).trans (cp_sum ..).symm
  --> this : ∑ i ∈ range md_D, cp (md_mul (P i 0) (P i 1) (hy_cis (v * (i + 1) % hy_nv) 0) (hy_cis (v * (i + 1) % hy_nv) 1) 0) (md_mul (P i 0) (P i 1) (hy_cis (v * (i + 1) % hy_nv) 0) (hy_cis (v * (i + 1) % hy_nv) 1) 1) - 0 = cp (E v 0) (E v 1)
  convert (one_ne_zero.ite_eq_left_iff.1 h v hv).symm.elim id fun h => (congrArg norm this).symm.trans_le <|
    quick_le (P := fun m => cx (P m)) (c := fun m => cx (hy_cis (v * (m + 1) % hy_nv))) (z := 0) (S := S) (q := k v)
    (by simp [cx_cp, cp_hy_cis s, norm_root s]) (by rw [norm_zero, add_zero]; rfl) (by simpa only [Complex.zero_re, Complex.zero_im, zero_div]) fun _ => rfl
  --> ⊢ ‖∑ m ∈ range md_D, node q v ^ (m + 1) * cx (hy_refT i a b c m)‖ = md_abs (E v 0) (E v 1)
  cx_simp [E, P, cp_hy_cis s, node, if_neg q0, mul_pow, pow_mul, mul_right_comm]

theorem quadrature {p : Polynomial ℂ} (hp : p.natDegree < hy_nv) {r : ℂ} (r0 : r ≠ 0) {m : ℕ} (hm : m < hy_nv) :
    p.coeff m = ∑ v ∈ range hy_nv, p.eval (r * root ^ v) / (r * root ^ v) ^ m / hy_nv := by
  have n0 := nv_ne s
  --> n0 : hy_nv ≠ 0
  have μ := root_prim s
  --> μ : IsPrimitiveRoot root hy_nv
  simp only [p.eval_eq_sum_range' hp, sum_div]
  --> ⊢ p.coeff m = ∑ x ∈ range hy_nv, ∑ i ∈ range hy_nv, p.coeff i * (r * root ^ x) ^ i / (r * root ^ x) ^ m / ↑hy_nv
  rw [sum_comm, sum_eq_single_of_mem m (mem_range.2 hm) fun i hi e => ?_]
  --> ⊢ p.coeff m = ∑ x ∈ range hy_nv, p.coeff m * (r * root ^ x) ^ m / (r * root ^ x) ^ m / ↑hy_nv
  · simp [r0, μ.ne_zero, n0, mul_div_cancel₀]
  --> i : ℕ;  hi : i ∈ range hy_nv;  e : i ≠ m
  --> ⊢ ∑ x ∈ range hy_nv, p.coeff i * (r * root ^ x) ^ i / (r * root ^ x) ^ m / ↑hy_nv = 0
  have := geom_sum_eq (div_ne_one_of_ne fun h => e (μ.pow_inj (mem_range.1 hi) hm h)) hy_nv
  --> this : ∑ i_1 ∈ range hy_nv, (root ^ i / root ^ m) ^ i_1 = ((root ^ i / root ^ m) ^ hy_nv - 1) / (root ^ i / root ^ m - 1)
  simp only [div_pow, pow_right_comm root i, pow_right_comm root m, μ.1] at this
  --> this : ∑ x ∈ range hy_nv, (root ^ x) ^ i / (root ^ x) ^ m = (1 ^ i / 1 ^ m - 1) / (root ^ i / root ^ m - 1)
  simp [← mul_assoc, mul_pow, mul_div_mul_comm, ← mul_sum, ← sum_div, this]

theorem cut_eq_sum {p : Polynomial ℂ} (hp : p.natDegree < hy_nv) {k : ℕ} (hk : k < md_N + 1) :
    cut p = (if k ≤ md_k1 then p.eval (md_z : ℂ) else 0) +
      ∑ v ∈ range hy_nv, cx (hy_omega k v) * (hy_scale (hy_circle k) v ^ k * p.eval (node (hy_circle k) v)) := by
  obtain ⟨c0, hc⟩ := s.2.1 k hk
  --> c0 : 0 < hy_circle k;  hc : hy_circle k < hy_nc
  cx_simp [hy_omega]
  --> ⊢ cut p = … + ∑ x ∈ range hy_nv, 1 / ↑(hy_scale (hy_circle k) x) ^ k / ↑↑hy_nv * (cp (hy_kernel (hy_circle k) x 0) (hy_kernel (hy_circle k) x 1) - if k ≤ md_k1 then cp (hy_cauchy (hy_circle k) x 0) (hy_cauchy (hy_circle k) x 1) else 0) * (↑(hy_scale (hy_circle k) x) ^ k * Polynomial.eval (node (hy_circle k) x) p)
  generalize hy_circle k = c at c0 hc
  --> c : ℕ;  c0 : 0 < c;  hc : c < hy_nc
  --> ⊢ cut p = … + ∑ x ∈ range hy_nv, 1 / ↑(hy_scale c x) ^ k / ↑↑hy_nv * (cp (hy_kernel c x 0) (hy_kernel c x 1) - if k ≤ md_k1 then cp (hy_cauchy c x 0) (hy_cauchy c x 1) else 0) * (↑(hy_scale c x) ^ k * Polynomial.eval (node c x) p)
  obtain ⟨r0, rz, -, sc⟩ := (s.2.2.1 c hc).resolve_left c0.ne'
  --> r0 : 0 < hy_s c;  rz : 0 < |hy_s c - md_z|
  --> sc : ∀ v < hy_nv + 1, 0 < hy_scale c v ∧ hy_scale c v ≤ hy_top c
  have q := @quadrature s p hp (hy_s c) (by simp [r0.ne'])
  --> q : ∀ {m : ℕ}, m < hy_nv → p.coeff m = ∑ v ∈ range hy_nv, Polynomial.eval (↑(hy_s c) * root ^ v) p / (↑(hy_s c) * root ^ v) ^ m / ↑hy_nv
  have a : cut p = ∑ v ∈ range hy_nv, cx (hy_kernel c v) * (p.eval (node c v) / hy_nv) := by
    cx_simp [hy_kernel, cp_hy_cis s, map_sum, sum_mul, cut, LinearMap.sum_apply]
    --> ⊢ ∑ d ∈ range (hy_n + 1), (↑(hy_a 0 d) • Polynomial.lcoeff ℂ d) p = ∑ x ∈ range hy_nv, ∑ i ∈ range (hy_n + 1), (starRingEnd ℂ) (↑(hy_as c i) * root ^ (x * i)) * (Polynomial.eval (node c x) p / ↑hy_nv)
    rw [sum_comm]; congr! 1 with m hm
    --> m : ℕ;  hm : m ∈ range (hy_n + 1)
    --> ⊢ (↑(hy_a 0 m) • Polynomial.lcoeff ℂ m) p = ∑ x ∈ range hy_nv, (starRingEnd ℂ) (↑(hy_as c m) * root ^ (x * m)) * …
    simp [q ((mem_range.1 hm).trans_le s.1.1), mul_sum, node, c0.ne', hy_as, ← Complex.inv_eq_conj (norm_root s)]
    --> ⊢ ∑ i ∈ range hy_nv, ↑(hy_a 0 m) * (Polynomial.eval (↑(hy_s c) * root ^ i) p / (↑(hy_s c) * root ^ i) ^ m / ↑hy_nv) = ∑ x ∈ range hy_nv, ↑(hy_a 0 m) / ↑(hy_s c) ^ m * (root ^ (x * m))⁻¹ * (Polynomial.eval (↑(hy_s c) * root ^ x) p / ↑hy_nv)
    congr! 1; /-> a✝ : x✝ ∈ range hy_nv  ⊢ ↑(hy_a 0 m) * (Polynomial.eval (↑(hy_s c) * root ^ x✝) p / (↑(hy_s c) * root ^ x✝) ^ m / ↑hy_nv) = ↑(hy_a 0 m) / ↑(hy_s c) ^ m * (root ^ (x✝ * m))⁻¹ * (Polynomial.eval (↑(hy_s c) * root ^ x✝) p / ↑hy_nv) -/ ring
  have b : p.eval (md_z : ℂ) = ∑ v ∈ range hy_nv, cx (hy_cauchy c v) * (p.eval (node c v) / hy_nv) := by
    have (v : ℕ) : cx (hy_cauchy c v) = ∑ m ∈ range hy_nv, (md_z / node c v) ^ m := by
      rw [geom_sum_eq fun e => by
        --> e : ↑md_z / node c v = 1  ⊢ False
        simp [show md_z = hy_s c by simpa [node, c0.ne', norm_root s, abs_of_pos, r0, s.2.2.2.2.2.1] using congrArg norm (eq_of_div_eq_one e)] at rz]
      --> ⊢ cx (hy_cauchy c v) = ((↑md_z / node c v) ^ hy_nv - 1) / (↑md_z / node c v - 1)
      cx_simp [hy_cauchy, cp_hy_pow s]
      --> ⊢ ↑((md_z / hy_s c) ^ hy_nv - 1) / (↑md_z / node c v ^ 1 - 1) = …
      simp [node, c0.ne', div_pow, mul_pow, pow_right_comm root v, (root_prim s).1]
    simp only [this, sum_mul]
    --> ⊢ Polynomial.eval (↑md_z) p = ∑ x ∈ range hy_nv, ∑ i ∈ range hy_nv, (↑md_z / node c x) ^ i * (Polynomial.eval (node c x) p / ↑hy_nv)
    rw [sum_comm, p.eval_eq_sum_range' hp]; congr! 1 with m hm
    --> m : ℕ;  hm : m ∈ range hy_nv
    --> ⊢ p.coeff m * ↑md_z ^ m = ∑ x ∈ range hy_nv, (↑md_z / node c x) ^ m * (Polynomial.eval (node c x) p / ↑hy_nv)
    simp [q (mem_range.1 hm), sum_mul, node, c0.ne']
    --> ⊢ ∑ i ∈ range hy_nv, Polynomial.eval (↑(hy_s c) * root ^ i) p / (↑(hy_s c) * root ^ i) ^ m / ↑hy_nv * ↑md_z ^ m = ∑ x ∈ range hy_nv, (↑md_z / (↑(hy_s c) * root ^ x)) ^ m * (Polynomial.eval (↑(hy_s c) * root ^ x) p / ↑hy_nv)
    congr! 1; /-> a✝ : x✝ ∈ range hy_nv  ⊢ Polynomial.eval (↑(hy_s c) * root ^ x✝) p / (↑(hy_s c) * root ^ x✝) ^ m / ↑hy_nv * ↑md_z ^ m = (↑md_z / (↑(hy_s c) * root ^ x✝)) ^ m * (Polynomial.eval (↑(hy_s c) * root ^ x✝) p / ↑hy_nv) -/ ring
  rw [a, b, ← sum_const_zero (s := range hy_nv), ← sum_ite_irrel, ← sum_add_distrib]
  --> ⊢ ∑ v ∈ range hy_nv, cx (hy_kernel c v) * (Polynomial.eval (node c v) p / ↑hy_nv) = ∑ x ∈ range hy_nv, ((if k ≤ md_k1 then cx (hy_cauchy c x) * (Polynomial.eval (node c x) p / ↑hy_nv) else 0) + 1 / ↑(hy_scale c x) ^ k / ↑↑hy_nv * (… - if k ≤ md_k1 then … else ∑ _x ∈ range hy_nv, 0) * …)
  congr! 1 with v hv
  --> v : ℕ;  hv : v ∈ range hy_nv
  --> ⊢ … = (if k ≤ md_k1 then cx (hy_cauchy c v) * (Polynomial.eval (node c v) p / ↑hy_nv) else 0) + 1 / ↑(hy_scale c v) ^ k / ↑↑hy_nv * (cp (hy_kernel c v 0) (hy_kernel c v 1) - if k ≤ md_k1 then cp (hy_cauchy c v 0) (hy_cauchy c v 1) else ∑ _x ∈ range hy_nv, 0) * (↑(hy_scale c v) ^ k * Polynomial.eval (node c v) p)
  have := Complex.ofReal_ne_zero.2 (sc v (mem_range.1 hv).step).1.ne'
  --> this : ↑(hy_scale c v) ≠ 0
  split_ifs <;> simp [cx_cp] <;> field

theorem cut_eq_contourSum {p : Polynomial ℂ} (hp : p.natDegree < hy_nv) {k : ℕ} (hk : k < md_N + 1) :
    cut p = contourSum k fun q => hy_scale (q / 4096) (q % 4096 % hy_nv) ^ k * p.eval (cx (hy_pow (q / 4096) (q % 4096 % hy_nv) 1)) := by
  rw [cut_eq_sum s hp hk, contourSum]
  congr 1
  --> ⊢ (if k ≤ md_k1 then Polynomial.eval (↑md_z) p else 0) = if k ≤ md_k1 then ↑(hy_scale (0 / 4096) (0 % 4096 % hy_nv)) ^ k * Polynomial.eval (cx (hy_pow (0 / 4096) (0 % 4096 % hy_nv) 1)) p else 0
  · simp [cx_cp, cp_hy_pow s, node, hy_scale]
  --> ⊢ ∑ v ∈ range hy_nv, cx (hy_omega k v) * (↑(hy_scale (hy_circle k) v) ^ k * Polynomial.eval (node (hy_circle k) v) p) = ↑(hy_W k) * Prob.avg (hy_tot k) fun r => cx (hy_phase k (hy_pick k r)) * (↑(hy_scale (hy_pick k r / 4096) (hy_pick k r % 4096 % hy_nv)) ^ k * Polynomial.eval (cx (hy_pow (hy_pick k r / 4096) (hy_pick k r % 4096 % hy_nv) 1)) p)
  have t : hy_tot k ≠ 0 := by simpa [hy_tot, hy_cum_eq, hy_count] using ⟨_, s.1.1⟩
  have p (r) (h : r < hy_tot k) : Prob.Picks (hy_cum k) hy_nv r (hy_find k r 0 hy_nv) :=
    Prob.picks_bisect _ (hy_find.eq_1 k r) (by simp [hy_cum_eq]) (by simpa) (by simp)
  --> ⊢ ∑ v ∈ range hy_nv, cx (hy_omega k v) * (↑(hy_scale (hy_circle k) v) ^ k * Polynomial.eval (node (hy_circle k) v) p✝) = ↑(hy_W k) * Prob.avg (hy_tot k) fun r => cx (hy_phase k (hy_pick k r)) * (… * Polynomial.eval … p✝)
  have u := Complex.ofReal_ne_zero.2 (hy_unit_pos k).ne'
  --> u : ↑(hy_unit k) ≠ 0
  convert (Prob.sum_pick (p := hy_count k) (hy_cum_eq k 0) (by simp [hy_cum_eq, sum_range_succ]) p fun v =>
    cx (hy_omega k v) * (hy_scale (hy_circle k) v ^ k * Polynomial.eval (node (hy_circle k) v) ‹_›) / hy_count k v).symm using 1
  --> ⊢ … = ∑ i ∈ range hy_nv, hy_count k i • (cx (hy_omega k i) * (↑(hy_scale (hy_circle k) i) ^ k * Polynomial.eval (node (hy_circle k) i) p✝) / ↑(hy_count k i))
  · simp [mul_div_cancel₀, show ∀ v, hy_count k v ≠ 0 from fun _ => Nat.succ_ne_zero _]
  --> ⊢ (↑(hy_W k) * …) = ∑ r ∈ range (hy_cum k hy_nv), cx (hy_omega k (hy_find k r 0 hy_nv)) * (↑(hy_scale (hy_circle k) (hy_find k r 0 hy_nv)) ^ k * Polynomial.eval (node (hy_circle k) (hy_find k r 0 hy_nv)) p✝) / ↑(hy_count k (hy_find k r 0 hy_nv))
  simp only [Prob.avg, smul_sum, mul_sum]
  --> ⊢ ∑ i ∈ range (hy_tot k), ↑(hy_W k) * (↑(hy_tot k))⁻¹ • (cx (hy_phase k (hy_pick k i)) * (↑(hy_scale (hy_pick k i / 4096) (hy_pick k i % 4096 % hy_nv)) ^ k * Polynomial.eval (cx (hy_pow (hy_pick k i / 4096) (hy_pick k i % 4096 % hy_nv) 1)) p✝)) = …
  refine sum_congr rfl fun r hr => ?_
  --> r : ℕ;  hr : r ∈ range (hy_cum k hy_nv)
  --> ⊢ ↑(hy_W k) * (↑(hy_tot k))⁻¹ • (cx (hy_phase k (hy_pick k r)) * (↑(hy_scale (hy_pick k r / 4096) (hy_pick k r % 4096 % hy_nv)) ^ k * Polynomial.eval (cx (hy_pow (hy_pick k r / 4096) (hy_pick k r % 4096 % hy_nv) 1)) p✝)) = …
  have a := (p r (mem_range.1 hr)).1
  --> a : hy_find k r 0 hy_nv < hy_nv
  have b := a.trans s.1.2.2.1
  --> b : hy_find k r 0 hy_nv < 4096
  cx_simp [hy_phase, cp_hy_pow s]
  --> ⊢ ↑(hy_W k) * (↑(hy_tot k))⁻¹ • (1 / (↑(hy_unit k) * ↑↑(hy_count k (hy_pick k r % 4096 % hy_nv))) * cp (hy_omega k (hy_pick k r % 4096 % hy_nv) 0) (hy_omega k (hy_pick k r % 4096 % hy_nv) 1) * (… * Polynomial.eval (node (hy_pick k r / 4096) (hy_pick k r % 4096 % hy_nv) ^ 1) p✝)) = cp (hy_omega k (hy_find k r 0 hy_nv) 0) (hy_omega k (hy_find k r 0 hy_nv) 1) * … / ↑(hy_count k (hy_find k r 0 hy_nv))
  simp [hy_pick, Nat.mul_add_div, Nat.mod_eq_of_lt, Nat.div_eq_of_lt, a, b, hy_W]; /-> ⊢ ↑(hy_unit k) * ↑(hy_tot k) * ((↑(hy_tot k))⁻¹ * ((↑(hy_count k (hy_find k r 0 hy_nv)))⁻¹ * (↑(hy_unit k))⁻¹ * … * …)) = cp (hy_omega k (hy_find k r 0 hy_nv) 0) (hy_omega k (hy_find k r 0 hy_nv) 1) * (↑(hy_scale (hy_circle k) (hy_find k r 0 hy_nv)) ^ k * Polynomial.eval (node (hy_circle k) (hy_find k r 0 hy_nv)) p✝) / ↑(hy_count k (hy_find k r 0 hy_nv)) -/ field

variable (hf : NumModel.Facts)
include hf

theorem cp_hy_Kl (r v a b c l : ℕ) : cp (hy_Kl r v a b c l 0) (hy_Kl r v a b c l 1) =
    hy_scale r v * ∑ j ∈ range 63, md_V (j + 1) a b c * coef (node r v) l j := by
  have := cx_Kl l a b c
  --> this : cx (md_Kl a b c l) = ∑ j ∈ range 63, ↑(md_V (j + 1) a b c) * trueCoeff l j
  rw [cx_cp] at this
  --> this : cp (md_Kl a b c l 0) (md_Kl a b c l 1) = ∑ j ∈ range 63, ↑(md_V (j + 1) a b c) * trueCoeff l j
  cx_simp [hy_Kl, hy_trueT, hy_refT, ite_self, hy_basis, hy_gain, cp_hy_pow s, hy_ref, this]
  simp only [coef, resid, mul_add, mul_sub, sub_mul, sum_add_distrib, sum_sub_distrib, mul_left_comm (md_V .. : ℂ), mul_assoc, mul_left_comm ((md_z : ℂ) ^ _) (_ / _),
    mul_left_comm ((md_z : ℂ) ^ _) (node r v ^ _), ← mul_sum,
    sum_refAt (grp_ok hf l).2.2]
  simp only [grp, cx_cp]; ring

theorem Kq_eq (q : ℕ) {x : Vec} (hx : x ∈ reach) (n : Freq) : Kq q x n = weight n *
    signConj n (cx (atAbs (hy_Kl (q / 4096) (if n.val = level n then q % 4096 % hy_nv else hy_nv - q % 4096 % hy_nv)) x (level n))) := by
  have := (Nat.mod_lt (q % 4096) (Nat.pos_of_ne_zero (nv_ne s))).le
  --> this : q % 4096 % hy_nv ≤ hy_nv
  cx_simp [Kq, model_K hf _ (mem_reach.1 hx).1, cp_hy_pow s, atAbs, cp_hy_Kl s hf, map_mul, signConj_real, pow_one]
  rw [← mul_assoc, mul_comm]
  split_ifs with e <;> simp [signConj, e, hy_scale, Nat.sub_sub_self this, min_comm, node, apply_ite conj,
    ← Complex.inv_eq_conj (norm_root s), pow_sub₀ _ ((root_prim s).ne_zero (nv_ne s)) this, (root_prim s).1]

variable (h : NumLocal.Facts)
include h

theorem norm_hy_Kl {r v l : ℕ} (r0 : r ≠ 0) (hr : r < hy_nc) (hv : v < hy_nv + 1) (hl : l < M / 2) (a b c : ℕ) (h0 : a + b + c ≠ 0) :
    ‖cx (hy_Kl r v a b c l)‖ ≤ max 0 (hy_envT (hy_shapeT r) (min (grp l) 16) (md_idx a b c)) := by
  rw [cx_cp, cp_hy_Kl s hf]
  --> ⊢ ‖↑(hy_scale r v) * ∑ j ∈ range 63, ↑(md_V (j + 1) a b c) * coef (node r v) l j‖ ≤ …
  wlog e : b ≤ a ∧ c ≤ b generalizing a b c
  --> this : ∀ (a b c : ℕ), a + b + c ≠ 0 → b ≤ a ∧ c ≤ b → ‖↑(hy_scale r v) * ∑ j ∈ range 63, ↑(md_V (j + 1) a b c) * coef (node r v) l j‖ ≤ max 0 (hy_envT (hy_shapeT r) (min (grp l) 16) (md_idx a b c))
  --> e : ¬(b ≤ a ∧ c ≤ b)
  · have s1 (j) : Sym3 (md_V j) := sym3_sorted fun s a b c => if s ≤ j then md_VT j a b c else 0
    have s2 : Sym3 md_idx := sym3_sorted fun _ a b c => a * (a + 1) * (a + 2) / 6 + b * (b + 1) / 2 + c
    specialize this (md_hi a b c) (md_mid a b c) (md_lo a b c)
    --> this : md_hi a b c + md_mid a b c + md_lo a b c ≠ 0 → md_mid a b c ≤ md_hi a b c ∧ md_lo a b c ≤ md_mid a b c → ‖↑(hy_scale r v) * ∑ j ∈ range 63, ↑(md_V (j + 1) (md_hi a b c) (md_mid a b c) (md_lo a b c)) * coef (node r v) l j‖ ≤ max 0 (hy_envT (hy_shapeT r) (min (grp l) 16) (md_idx (md_hi a b c) (md_mid a b c) (md_lo a b c)))
    simp only [(s1 _).sort, s2.sort] at this
    --> this : … → … → ‖↑(hy_scale r v) * ∑ x ∈ range 63, ↑(md_V (x + 1) a b c) * coef (node r v) l x‖ ≤ max 0 (hy_envT (hy_shapeT r) (min (grp l) 16) (md_idx a b c))
    apply this <;> simp only [md_mid, md_hi, md_lo] <;> omega
  --> e : b ≤ a ∧ c ≤ b
  by_cases h1 : 63 < a + b + c
  --> h1 : 63 < a + b + c
  · rw [sum_eq_zero fun j hj => by rw [mem_range] at hj; rw [md_V, if_neg (by omega)]; simp]; /-> ⊢ ‖↑(hy_scale r v) * 0‖ ≤ max 0 (hy_envT (hy_shapeT r) (min (grp l) 16) (md_idx a b c)) -/ simp
  --> h1 : ¬63 < a + b + c
  obtain ⟨g1, -, g3⟩ := grp_ok hf l
  --> g1 : grp l < md_ng;  g3 : md_J (grp l) ≤ 63
  obtain ⟨s0, -, -, sc⟩ := (s.2.2.1 r hr).resolve_left r0
  --> s0 : 0 < hy_s r;  sc : ∀ v < hy_nv + 1, 0 < hy_scale r v ∧ hy_scale r v ≤ hy_top r
  obtain ⟨t0, t1⟩ := sc v hv
  --> t0 : 0 < hy_scale r v;  t1 : hy_scale r v ≤ hy_top r
  have t2 := t0.trans_le t1
  --> t2 : 0 < hy_top r
  have n : ‖node r v‖ ≤ hy_s r := by simp [node, r0, norm_root s, abs_of_pos s0]
  have := ((s.2.2.2.2.1 _ g1 a (by omega) b (by omega) c (by omega)).resolve_left (by omega)).resolve_left h1
  --> this : hy_lines (grp l) a b c (∑ j ∈ range 63, |md_V (j + 1) a b c| * md_res (grp l) j) = 1
  replace := (one_ne_zero.ite_eq_left_iff.1 this r hr).resolve_left r0
  --> this : hy_line r (grp l) a b c (md_gain (hy_s r) * ∑ j ∈ range 63, …) (hy_envT (hy_shapeT r) (min (grp l) 16) (md_idx a b c)) = 1
  have key := norm_sub_ref h hf hl n (W := fun j => md_V (j + 1) a b c) (fun _ => le_rfl) 0
  --> key : ‖∑ j ∈ range 63, ↑(md_V (j + 1) a b c) * coef (node r v) l j - 0‖ ≤ ‖∑ j ∈ range 63, ↑(md_V (j + 1) a b c) * refAt (grp l) (node r v) j - 0‖ + md_gain (hy_s r) * ∑ j ∈ range 63, ‖↑(md_V (j + 1) a b c)‖ * md_res (grp l) j
  simp only [sub_zero, Complex.norm_real, Real.norm_eq_abs] at key
  --> key : ‖…‖ ≤ ‖…‖ + md_gain (hy_s r) * ∑ x ∈ range 63, |md_V (x + 1) a b c| * md_res (grp l) x
  grw [norm_mul, Complex.norm_of_nonneg t0.le, ← le_max_right]
  --> ⊢ hy_scale r v * ‖…‖ ≤ hy_envT (hy_shapeT r) (min (grp l) 16) (md_idx a b c)
  rw [hy_line] at this
  split_ifs at this with e i
  --> e : md_J (grp l) < a + b + c
  --> i : hy_top r * (md_gain (hy_s r) * ∑ j ∈ range 63, |md_V (j + 1) a b c| * md_res (grp l) j) ≤ hy_envT (hy_shapeT r) (min (grp l) 16) (md_idx a b c)
  --> this : 1 = 1
  · grw [t1, key, ← i, sum_refAt g3, sum_eq_zero fun m _ => by
      --> m : ℕ;  x✝ : m ∈ range md_D
      --> ⊢ node r v ^ (m + 1) * ∑ j ∈ range (md_J (grp l)), ↑(md_V (j + 1) a b c) * cx (md_ref (grp l) m j) = 0
      rw [sum_eq_zero fun j hj => by rw [mem_range] at hj; rw [md_V, if_neg (by omega)]; simp, mul_zero]]
    --> ⊢ hy_top r * (‖0‖ + md_gain (hy_s r) * ∑ x ∈ range 63, |md_V (x + 1) a b c| * md_res (grp l) x) ≤ hy_top r * (md_gain (hy_s r) * ∑ j ∈ range 63, |md_V (j + 1) a b c| * md_res (grp l) j)
    simp
  --> e : ¬md_J (grp l) < a + b + c;  h✝ : hy_near r (grp l) < a * a + b * b + c * c
  --> this : md_circle (grp l) 0 a b c (hy_s r) 0 0 (hy_envT (hy_shapeT r) (min (grp l) 16) (md_idx a b c) / hy_top r - md_gain (hy_s r) * …) (hy_stride (a + b + c)) = 1
  · have := circle_bound this g3 n
    --> this : ‖∑ j ∈ range 63, ↑(if 0 = 0 then md_V (j + 1) a b c else md_cis ((j + 1) * a) 0 - md_mu (j + 1)) * refAt (grp l) (node r v) j - cp 0 0‖ ≤ … - …
    simp only [if_true, cp_real, Complex.ofReal_zero, sub_zero] at this
    --> this : ‖∑ x ∈ range 63, ↑(md_V (x + 1) a b c) * refAt (grp l) (node r v) x‖ ≤ …
    grw [t1, key, this, sub_add_cancel, mul_div_cancel₀ _ t2.ne']
  --> e : ¬md_J (grp l) < a + b + c;  h✝ : ¬hy_near r (grp l) < a * a + b * b + c * c
  --> this : hy_scan r (grp l) a b c … … = 1
  · grw [key, ← le_div_iff₀' t0, ← le_sub_iff_add_le, ← scan_le s this r0 hv]
    --> ⊢ ‖∑ j ∈ range 63, ↑(md_V (j + 1) a b c) * refAt (grp l) (node r v) j‖ ≤ ‖∑ m ∈ range md_D, node r v ^ (m + 1) * cx (hy_refT (grp l) a b c m)‖
    cx_simp [hy_refT, hy_ref, sum_refAt g3, le_rfl]

theorem contourOK : ContourOK := by
  have Kw (q x) (hx : x ∈ reach) (n : ℕ) : Kq q x n = weight n * cx (atAbs (hy_Kw q) x n) := by
    rw [Kq_eq s hf q hx, signConj, ZMod.val_natCast]
    --> ⊢ ↑(weight ↑n) * (if n % M = level ↑n then RingHom.id ℂ else starRingEnd ℂ) (cx (atAbs (hy_Kl (q / 4096) (if n % M = level ↑n then q % 4096 % hy_nv else hy_nv - q % 4096 % hy_nv)) x (level ↑n))) = …
    split_ifs with e <;> simp [Complex.ext_iff, hy_Kw, atAbs, ← M_lit, u_level_eq, e]
  obtain ⟨-, -, -, ns, nc⟩ := s.1
  --> ns : 0 < hy_ns;  nc : 0 < hy_nc
  have t (k) : 0 < hy_tot k := by simpa [hy_tot, hy_cum_eq, hy_count, pos_iff_ne_zero] using ⟨_, s.1.1⟩
  refine ⟨fun q hq => ?_, fun q hq x hx n l l1 l2 => ?_, fun q x hx n => ?_, Kw, by omega, fun k hk r => ?_, t,
    fun k => mul_pos (hy_unit_pos k) (mod_cast t k), fun k q => ?_⟩
  --> q : ℕ;  hq : q < 4096 * hy_nc  ⊢ hy_shape q < hy_ns
  · rw [hy_shape]; split_ifs with e
    --> e : q / 4096 = 0  ⊢ 0 < hy_ns
    exacts [ns, ((s.2.2.1 _ (by omega)).resolve_left e).2.2.1]
  --> q : ℕ;  hq : q < 4096 * hy_nc;  x : Vec;  hx : x ∈ reach;  n : Freq;  l : ℕ;  l1 : l ≤ 16
  --> l2 : l ≤ level n  ⊢ ‖Kq q x n‖ ≤ atAbs (hy_env (hy_shape q)) x l * weight n
  · by_cases e : q / 4096 = 0
    --> e : q / 4096 = 0
    · simpa [Kq, e, hy_scale, cx_cp, cp_hy_pow s, node, hy_shape, hy_env, atAbs, max_mul_of_nonneg, (weight_pos n).le] using
        .inl ((lines h hf hx n).1 l l1 l2)
    --> e : ¬q / 4096 = 0
    have hq : q / 4096 < hy_nc := by omega
    rw [Kq_eq s hf q hx, norm_mul, norm_signConj, Complex.norm_of_nonneg (weight_pos n).le, mul_comm, hy_shape, if_neg e]
    --> ⊢ ‖cx (atAbs (hy_Kl (q / 4096) (if ZMod.val n = level n then q % 4096 % hy_nv else hy_nv - q % 4096 % hy_nv)) x (level n))‖ * weight n ≤ atAbs (hy_env (hy_shapeT (q / 4096))) x l * weight n
    refine mul_le_mul_of_nonneg_right ?_ (weight_pos n).le
    --> ⊢ ‖cx (atAbs (hy_Kl (q / 4096) (if ZMod.val n = level n then q % 4096 % hy_nv else hy_nv - q % 4096 % hy_nv)) x (level n))‖ ≤ atAbs (hy_env (hy_shapeT (q / 4096))) x l
    simp [mem_reach, funext_iff, Fin.forall_fin_succ, abs_le] at hx
    --> hx : (x 0 = 0 → x 1 = 0 → ¬x 2 = 0) ∧ (-63 ≤ x 0 ∧ x 0 ≤ 63) ∧ (-63 ≤ x 1 ∧ x 1 ≤ 63) ∧ -63 ≤ x 2 ∧ x 2 ≤ 63
    refine (norm_hy_Kl s hf h e hq (by have := Nat.mod_lt (q % 4096) (Nat.pos_of_ne_zero (nv_ne s)); /-> this : q % 4096 % hy_nv < hy_nv  ⊢ (if ZMod.val n = level n then q % 4096 % hy_nv else hy_nv - q % 4096 % hy_nv) < hy_nv + 1 -/ split_ifs <;> omega)
      (level_lt n) _ _ _ (by omega)).trans (max_le_max (by unfold md_env; positivity) ?_)
    --> ⊢ hy_envT (hy_shapeT (q / 4096)) (min (grp (level n)) 16) (md_idx (x 0).natAbs (x 1).natAbs (x 2).natAbs) ≤ hy_envT (hy_shapeT (q / 4096)) l (md_idx (x 0).natAbs (x 1).natAbs (x 2).natAbs)
    have i (a b c) (_ : a ≤ 63 ∧ b ≤ 63 ∧ c ≤ 63) : md_idx a b c < 45760 := by
      obtain ⟨a, b, c⟩ : md_hi a b c ≤ 63 ∧ md_mid a b c ≤ 63 ∧ md_lo a b c ≤ 63 := by simp only [md_mid, md_hi, md_lo]; /-> ⊢ max a (max b c) ≤ 63 ∧ a + b + c - max a (max b c) - min a (min b c) ≤ 63 ∧ min a (min b c) ≤ 63 -/ omega
      --> ⊢ md_idx a✝ b✝ c✝ < 45760
      grw [md_idx, a, b, c]; /-> ⊢ 63 * (63 + 1) * (63 + 2) / 6 + 63 * (63 + 1) / 2 + 63 < 45760 -/ decide
    have := grp_ok hf (level n)
    --> this : grp (level n) < md_ng ∧ min (level n) 16 ≤ grp (level n) ∧ md_J (grp (level n)) ≤ 63
    refine antitoneOn_of_add_one_le (s := .Iic 16) (f := (hy_envT _ · _)) Set.ordConnected_Iic (fun a _ _ h => ?_) (Set.mem_Iic.2 l1) (Set.mem_Iic.2 (min_le_right ..)) (by omega : l ≤ _)
    --> a : ℕ;  x✝¹ : ¬IsMax a;  x✝ : a ∈ Set.Iic 16;  h : a + 1 ∈ Set.Iic 16
    --> ⊢ hy_envT (hy_shapeT (q / 4096)) (a + 1) … ≤ hy_envT (hy_shapeT (q / 4096)) a …
    exact s.2.2.2.1 _ (i _ _ _ (by omega)) _ ((s.2.2.1 _ hq).resolve_left e).2.2.1 a h
  --> q : ℕ;  x : Vec;  hx : x ∈ reach;  n : ℕ  ⊢ Kq q x ↑n = cx (atAbs (hy_K q) x n)
  · cx_simp [Kw q x hx, atAbs, hy_K, u_weight_eq]
  --> k : ℕ;  hk : k ≤ md_N;  r : ℕ  ⊢ 0 < hy_pick k r ∧ hy_pick k r < 4096 * hy_nc
  · have := s.2.1 k
    --> this : k < md_N + 1 → 0 < hy_circle k ∧ hy_circle k < hy_nc
    rw [hy_pick]; /-> ⊢ 0 < 4096 * hy_circle k + hy_find k r 0 hy_nv % 4096 ∧ 4096 * hy_circle k + hy_find k r 0 hy_nv % 4096 < 4096 * hy_nc -/ omega
  --> k q : ℕ  ⊢ ‖cx (hy_phase k q)‖ ≤ 1
  · have u := hy_unit_pos k
    --> u : 0 < hy_unit k
    have v := Nat.mod_lt (q % 4096) (Nat.pos_of_ne_zero (nv_ne s))
    --> v : q % 4096 % hy_nv < hy_nv
    cx_simp [hy_phase, hy_count, norm_mul, norm_div, Complex.ofReal_natCast, Complex.norm_natCast, Complex.norm_of_nonneg u.le]
    --> ⊢ ‖1‖ / (hy_unit k * ↑(u_floor (‖cp (hy_omega k (q % 4096 % hy_nv) 0) (hy_omega k (q % 4096 % hy_nv) 1)‖ / hy_unit k) + 1)) * ‖cp (hy_omega k (q % 4096 % hy_nv) 0) (hy_omega k (q % 4096 % hy_nv) 1)‖ ≤ 1
    grw [u_floor_of_lt, norm_one, one_div_mul_eq_div, ← div_div, div_le_one (by positivity), Nat.cast_succ, ← Nat.lt_floor_add_one]
    --> ⊢ ‖cp (hy_omega k (q % 4096 % hy_nv) 0) (hy_omega k (q % 4096 % hy_nv) 1)‖ / hy_unit k < 2 ^ 64
    have := single_le_sum (fun v _ => norm_nonneg (cx (hy_omega k v))) (mem_range.2 v)
    --> this : ‖cx (hy_omega k (q % 4096 % hy_nv))‖ ≤ ∑ x ∈ range hy_nv, ‖cx (hy_omega k x)‖
    rw [div_lt_iff₀ u]
    --> ⊢ ‖cp (hy_omega k (q % 4096 % hy_nv) 0) (hy_omega k (q % 4096 % hy_nv) 1)‖ < 2 ^ 64 * hy_unit k
    cx_simp [hy_unit] at this u ⊢
    --> this : ‖cp (hy_omega k (q % 4096 % hy_nv) 0) (hy_omega k (q % 4096 % hy_nv) 1)‖ ≤ ∑ x ∈ range hy_nv, ‖cp (hy_omega k x 0) (hy_omega k x 1)‖
    --> u : 0 < (∑ x ∈ range hy_nv, ‖cp (hy_omega k x 0) (hy_omega k x 1)‖) / 1000000000 + 0.1 ^ 300
    --> ⊢ … < 2 ^ 64 * ((∑ x ∈ range hy_nv, ‖cp (hy_omega k x 0) (hy_omega k x 1)‖) / 1000000000 + 0.1 ^ 300)
    have : 0 < (0.1 : ℝ) ^ 300 := by positivity
    generalize (0.1 : ℝ) ^ 300 = x at *
    --> x : ℝ;  u : 0 < (∑ x ∈ range hy_nv, ‖cp (hy_omega k x 0) (hy_omega k x 1)‖) / 1000000000 + x
    --> this : 0 < x  ⊢ … < 2 ^ 64 * (… + x)
    linarith

end
end Hub.Hyper
end

section -- Hub.Graph.Majorant
namespace Hub.Graph
noncomputable section
open Finset

variable {X : Finset Vec} {G : Multiset (Edge Vec)} {y : Vec} {d : Fin 4 → List Vec} {e : Count} {K : Vec → Freq → ℂ}
  {f : Legs → ℂ} {κ : Vec → ℝ} {c : Count → Count → ℝ} {m b : ℝ} {k : ℕ} {S : Multiset Stub}
  {C : ℕ → Finset Vec → Multiset (Edge Vec) → ℂ} {N : ℕ → Finset Vec → Multiset Stub → ℝ}

/-- Each line of `G` has a finished end, and `m` bounds the product of the norms of its lines and finished vertices,
for some order `r` in which the finished sites come first. -/
def Past (K : Vec → Freq → ℂ) (f : Legs → ℂ) (X : Finset Vec) (G : Multiset (Edge Vec)) (m : ℝ) : Prop :=
  ∃ (r : Vec → ℕ) (c : Vec → ℝ), (∀ v ∈ X, ∀ w ∉ X, r v < r w) ∧ (∀ e ∈ G, (e.src ∈ X ∨ e.dst ∈ X) ∧ r e.src ≠ r e.dst) ∧
    (∀ v ∈ verts G ∩ X, OpBound f (legCount G v (r · < r v)) (legCount G v (r v < r ·)) (c v)) ∧
    (G.map fun e => lineNorm (K (e.dst - e.src))).prod * ∏ v ∈ verts G ∩ X, c v ≤ m

theorem Past.zero : Past K f X 0 1 := ⟨fun v => if v ∈ X then 0 else 1, 0, by simp +contextual [verts_zero]⟩

theorem Past.value (hf : Antisym f) (h : Past K f X G m) (hG : verts G ⊆ X) : ‖latticeValue K f G‖ ≤ m := by
  obtain ⟨r, c, -, h1, h2, h3⟩ := h
  --> r : Vec → ℕ;  c : Vec → ℝ;  h1 : ∀ e ∈ G, (e.src ∈ X ∨ e.dst ∈ X) ∧ r e.src ≠ r e.dst
  --> h2 : ∀ v ∈ verts G ∩ X, OpBound f (legCount G v fun x => r x < r v) (legCount G v fun x => r v < r x) (c v)
  --> h3 : (Multiset.map (fun e => lineNorm (K (e.dst - e.src))) G).prod * ∏ v ∈ verts G ∩ X, c v ≤ m
  rw [inter_eq_left.2 hG] at h2 h3
  --> h2 : ∀ v ∈ verts G, OpBound f (legCount G v fun x => r x < r v) (legCount G v fun x => r v < r x) (c v)
  --> h3 : (Multiset.map (fun e => lineNorm (K (e.dst - e.src))) G).prod * ∏ v ∈ verts G, c v ≤ m
  exact (latticeValue_bound hf r _ c (fun e he => (h1 e he).2) (fun _ _ => lineNorm_le.1 le_rfl) h2).trans h3

theorem legCount_congr {v : Vec} {p q : Vec → Prop} [DecidablePred p] [DecidablePred q]
    (h : ∀ e ∈ G, (e.src = v → (p e.dst ↔ q e.dst)) ∧ (e.dst = v → (p e.src ↔ q e.src))) :
    legCount G v p = legCount G v q :=
  funext fun i => Multiset.countP_congr rfl fun e he => by have := h e he; simp only [tip_mate]; /-> this : (e.src = v → (p e.dst ↔ q e.dst)) ∧ (e.dst = v → (p e.src ↔ q e.src))  ⊢ (e.At i v ∧ p (if ↑i % 2 = 0 then e.dst else e.src)) = (e.At i v ∧ q (if ↑i % 2 = 0 then e.dst else e.src)) -/ grind [Edge.tip]

theorem Past.step (h : Past K f X G m) (hK : ∀ x, K (-x) = K x) (hκ : LineBound K κ) (hy : y ∉ X)
    (hd : d ∈ tuples (reach.filter (y + · ∉ X)) e) (hb : OpBound f (legCount G y fun _ => True) e b)
    (ne : legCount G y (fun _ => True) + e ≠ 0) : Past K f (insert y X) (G + fan y d) (m * (b * legProd κ d)) := by
  obtain ⟨r, c, h0, h1, h2, h3⟩ := h
  --> r : Vec → ℕ;  c : Vec → ℝ;  h0 : ∀ v ∈ X, ∀ w ∉ X, r v < r w
  --> h1 : ∀ e ∈ G, (e.src ∈ X ∨ e.dst ∈ X) ∧ r e.src ≠ r e.dst
  --> h2 : ∀ v ∈ verts G ∩ X, OpBound f (legCount G v fun x => r x < r v) (legCount G v fun x => r v < r x) (c v)
  --> h3 : (Multiset.map (fun e => lineNorm (K (e.dst - e.src))) G).prod * ∏ v ∈ verts G ∩ X, c v ≤ m
  have fr := mem_free hd
  --> fr : ∀ (i : Fin 4), (d i).length = e i ∧ ∀ x ∈ d i, x ∈ reach ∧ y + x ∉ X ∧ y + x ≠ y
  have hF (a) (ha : a ∈ fan y d) : a.src ∉ X ∧ a.dst ∉ X ∧ a.src ≠ a.dst ∧ (a.src = y ∨ a.dst = y) := by
    obtain ⟨i, x, hx, rfl⟩ := mem_fan.1 ha
    --> i : Fin 4;  x : Vec;  hx : x ∈ d i;  ha : edge i y (y + x) ∈ fan y d
    --> ⊢ (edge i y (y + x)).src ∉ X ∧ (edge i y (y + x)).dst ∉ X ∧ (edge i y (y + x)).src ≠ (edge i y (y + x)).dst ∧ ((edge i y (y + x)).src = y ∨ (edge i y (y + x)).dst = y)
    have := (fr i).2 x hx
    --> this : x ∈ reach ∧ y + x ∉ X ∧ y + x ≠ y
    simp at this
    --> this : x ∈ reach ∧ y + x ∉ X ∧ ¬x = 0
    fin_cases i <;> simp [edge, hy, this]
  have hv : verts (G + fan y d) ∩ insert y X = insert y (verts G ∩ X) := by
    rw [inter_insert_of_mem (by rwa [mem_verts_iff, legCount_add, legCount_fan_self hd]), verts_add]
    --> ⊢ insert y ((verts G ∪ verts (fan y d)) ∩ X) = insert y (verts G ∩ X)
    ext; simp only [mem_insert, mem_inter, mem_union, mem_verts]; clear * - hF; /-> ⊢ a✝ = y ∨ ((∃ e ∈ G, e.src = a✝ ∨ e.dst = a✝) ∨ ∃ e ∈ fan y d, e.src = a✝ ∨ e.dst = a✝) ∧ a✝ ∈ X ↔ a✝ = y ∨ (∃ e ∈ G, e.src = a✝ ∨ e.dst = a✝) ∧ a✝ ∈ X -/ grind
  obtain ⟨r', hr⟩ : ∃ r' : Vec → ℕ, ∀ v, r' v = if v ∈ X ∨ v = y then r v else r y + 1 := ⟨_, fun _ => rfl⟩
  have h0y (v hv) := h0 v hv y hy
  --> h0y : ∀ v ∈ X, r v < r y
  have z (G : Multiset (Edge Vec)) (v) : legCount G v (fun _ => False) = 0 := by ext; /-> x✝ : Fin 4  ⊢ legCount G v (fun x => False) x✝ = 0 x✝ -/ simp [legCount]
  --> z : ∀ (G : Multiset (Edge Vec)) (v : Vec), (legCount G v fun x => False) = 0
  refine ⟨r', Function.update c y b, by clear * - hr h0y; grind, by simp only [Multiset.mem_add]; clear * - hr h0y h1 hF; grind, ?_, ?_⟩
  --> ⊢ ∀ v ∈ verts (G + fan y d) ∩ insert y X, OpBound f (legCount (G + fan y d) v fun x => r' x < r' v) (legCount (G + fan y d) v fun x => r' v < r' x) (Function.update c y b v)
  · simp only [hv, forall_mem_insert, legCount_add]
    refine ⟨?_, fun v hv => ?_⟩
    --> ⊢ OpBound f ((legCount G y fun x => r' x < r' y) + legCount (fan y d) y fun x => r' x < r' y) ((legCount G y fun x => r' y < r' x) + legCount (fan y d) y fun x => r' y < r' x) (Function.update c y b y)
    · rw [legCount_congr (G := G) (q := fun _ => True), legCount_congr (G := fan y d) (q := fun _ => False), z,
        legCount_congr (G := fan y d) (q := fun _ => True), legCount_congr (p := (r' y < r' ·)) (q := fun _ => False)]
      --> ⊢ OpBound f ((legCount G y fun x => True) + 0) ((legCount G y fun x => False) + legCount (fan y d) y fun x => True) (Function.update c y b y)
      · simpa [z, legCount_fan_self hd]
      --> ⊢ ∀ e ∈ G, (e.src = y → (r' y < r' e.dst ↔ False)) ∧ (e.dst = y → (r' y < r' e.src ↔ False))
      all_goals clear * - hr h0y h1 hF hy; grind
    --> v : Vec;  hv : v ∈ verts G ∩ X
    --> ⊢ OpBound f ((legCount G v fun x => r' x < r' v) + legCount (fan y d) v fun x => r' x < r' v) ((legCount G v fun x => r' v < r' x) + legCount (fan y d) v fun x => r' v < r' x) (Function.update c y b v)
    · have hX := (mem_inter.1 hv).2
      --> hX : v ∈ X
      rw [legCount_congr (G := G) (q := (r · < r v)), legCount_congr (G := fan y d) (q := fun _ => False), z,
        legCount_congr (G := fan y d) (q := fun _ => False), legCount_congr (p := (r' v < r' ·)) (q := (r v < r ·))]
      --> ⊢ OpBound f ((legCount G v fun x => r x < r v) + 0) ((legCount G v fun x => r v < r x) + legCount (fan y d) v fun x => False) (Function.update c y b v)
      · simpa [z, ne_of_mem_of_not_mem hX hy] using h2 v hv
      --> ⊢ ∀ e ∈ G, (e.src = v → (r' v < r' e.dst ↔ r v < r e.dst)) ∧ (e.dst = v → (r' v < r' e.src ↔ r v < r e.src))
      all_goals have := h0 v hX; clear * - hr this hF hy hX; grind
  --> ⊢ (Multiset.map (fun e => lineNorm (K (e.dst - e.src))) (G + fan y d)).prod * ∏ v ∈ verts (G + fan y d) ∩ insert y X, Function.update c y b v ≤ m * (b * legProd κ d)
  have hl : ((fan y d).map fun e => lineNorm (K (e.dst - e.src))).prod ≤ legProd κ d := by
    rw [fan, ← Multiset.coe_mapAddMonoidHom, map_sum, Multiset.prod_sum]
    --> ⊢ ∏ x, ((Multiset.mapAddMonoidHom fun e => lineNorm (K (e.dst - e.src))) (Multiset.map (fun x_1 => edge x y (y + x_1)) ↑(d x))).prod ≤ legProd κ d
    simp only [Multiset.coe_mapAddMonoidHom, Multiset.map_coe, List.map_map, Multiset.prod_coe]
    --> ⊢ ∏ x, (List.map ((fun e => lineNorm (K (e.dst - e.src))) ∘ fun x_1 => edge x y (y + x_1)) (d x)).prod ≤ legProd κ d
    refine prod_le_prod (fun _ _ => List.prod_nonneg (by simp [lineNorm_nonneg])) fun i _ =>
      List.prod_map_le_prod_map₀ _ _ (fun _ _ => lineNorm_nonneg _) fun x hx => lineNorm_le.2 ?_
    --> i : Fin 4;  x✝ : i ∈ univ;  x : Vec;  hx : x ∈ d i
    --> ⊢ ∀ (n : Freq), ‖K (((fun x => edge i y (y + x)) x).dst - ((fun x => edge i y (y + x)) x).src) n‖ ≤ κ x * weight n
    fin_cases i <;> simpa [edge, hK] using hκ x ((fr _).2 x hx).1
  have := hb.nonneg
  --> this : 0 ≤ b
  have := prod_nonneg fun v hv => (h2 v hv).nonneg
  --> this : 0 ≤ ∏ i ∈ verts G ∩ X, c i
  have p (G : Multiset (Edge Vec)) : 0 ≤ (G.map fun e => lineNorm (K (e.dst - e.src))).prod :=
    Multiset.prod_nonneg (by simp [lineNorm_nonneg])
  have := p G
  --> this : 0 ≤ (Multiset.map (fun e => lineNorm (K (e.dst - e.src))) G).prod
  have := (p _).trans hl
  --> this : 0 ≤ legProd κ d
  rw [hv, prod_insert (by simp [hy]), prod_update_of_notMem (by simp [hy]), Multiset.map_add, Multiset.prod_add,
    Function.update_self]
  --> ⊢ (Multiset.map … G).prod * (Multiset.map (fun e => lineNorm (K (e.dst - e.src))) (fan y d)).prod * (b * ∏ x ∈ verts G ∩ X, c x) ≤ m * (b * legProd κ d)
  grw [hl, ← h3]
  --> ⊢ … * legProd κ d * (b * ∏ x ∈ verts G ∩ X, c x) ≤ ((Multiset.map … G).prod * ∏ v ∈ verts G ∩ X, c v) * (b * legProd κ d)
  linarith

def Bd (f : Legs → ℂ) (κ : Vec → ℝ) (k : ℕ) (X : Finset Vec) (S : Multiset Stub) (b : ℝ) : Prop :=
  0 ≤ b ∧ ∀ K C G m, (∀ x, K (-x) = K x) → LineBound K κ → Expansion K f C → Past K f X G m → openStubs X G = S →
    ‖C k X G‖ ≤ m * b

def best (f κ k X S) := sInf {b | Bd f κ k X S b}

theorem Bd.ge (h : Bd f κ k X S b) : best f κ k X S ≤ b := csInf_le ⟨0, fun _ h => h.1⟩ h

theorem Bd.least (h : Bd f κ k X S b) : Bd f κ k X S (best f κ k X S) := by
  refine IsClosed.csInf_mem (s := {b | Bd f κ k X S b}) ?_ ⟨b, h⟩ ⟨0, fun _ h => h.1⟩
  --> ⊢ IsClosed {b | Bd f κ k X S b}
  simp only [Bd, Set.setOf_and, Set.setOf_forall]
  --> ⊢ IsClosed ({a | 0 ≤ a} ∩ ⋂ i, ⋂ i_1, ⋂ i_2, ⋂ i_3, ⋂ (_ : ∀ (x : Vec), i (-x) = i x), ⋂ (_ : LineBound i κ), ⋂ (_ : Expansion i f i_1), ⋂ (_ : Past i f X i_2 i_3), ⋂ (_ : openStubs X i_2 = S), {x | ‖i_1 k X i_2‖ ≤ i_3 * x})
  refine isClosed_Ici.inter ?_
  --> ⊢ IsClosed (⋂ i, …)
  iterate 9 refine isClosed_iInter fun _ => ?_
  --> x✝⁸ : Vec → Freq → ℂ;  x✝⁷ : ℕ → Finset Vec → Multiset (Edge Vec) → ℂ;  x✝⁶ : Multiset (Edge Vec)
  --> x✝⁴ : ∀ (x : Vec), x✝⁸ (-x) = x✝⁸ x;  x✝³ : LineBound x✝⁸ κ;  x✝² : Expansion x✝⁸ f x✝⁷
  --> x✝¹ : Past x✝⁸ f X x✝⁶ x✝⁵;  x✝ : openStubs X x✝⁶ = S  ⊢ IsClosed {x | ‖x✝⁷ k X x✝⁶‖ ≤ x✝⁵ * x}
  apply isClosed_le <;> fun_prop

theorem Bd.closed (hf : Antisym f) (hb : 0 ≤ b)
    (h : ∀ K C, (∀ x, K (-x) = K x) → LineBound K κ → Expansion K f C → ‖C k X 0‖ ≤ b) : Bd f κ k X 0 b := by
  refine ⟨hb, fun K C G m hK hκ hC hP hS => ?_⟩
  --> K : Vec → Freq → ℂ;  C : ℕ → Finset Vec → Multiset (Edge Vec) → ℂ;  G : Multiset (Edge Vec);  m : ℝ
  --> hK : ∀ (x : Vec), K (-x) = K x;  hκ : LineBound K κ;  hC : Expansion K f C;  hP : Past K f X G m
  --> hS : openStubs X G = 0  ⊢ ‖C k X G‖ ≤ m * b
  rw [openStubs_eq_zero] at hS
  --> hS : verts G ⊆ X
  rw [hC.close _ _ _ hS]
  --> ⊢ ‖latticeValue K f G * C k X 0‖ ≤ m * b
  exact norm_mul_le_of_le (hP.value hf hS) (h K C hK hκ hC)

theorem Bd.empty (hf : Antisym f) : Bd f κ k ∅ 0 (if k = 0 then 1 else 0) :=
  .closed hf (by positivity) fun K C _ _ hC => by cases k <;> simp [hC.zero, hC.empty, latticeValue_zero]

theorem Bd.blocked {s} (hs : s ∈ S) (h : s.2 ∈ X) : Bd f κ k X S 0 :=
  ⟨le_rfl, by rintro _ _ _ _ _ _ _ _ rfl; /-> K✝ : Vec → Freq → ℂ;  C✝ : ℕ → Finset Vec → Multiset (Edge Vec) → ℂ;  G✝ : Multiset (Edge Vec);  m✝ : ℝ;  a✝³ : ∀ (x : Vec), K✝ (-x) = K✝ x;  a✝² : LineBound K✝ κ;  a✝¹ : Expansion K✝ f C✝;  a✝ : Past K✝ f X G✝ m✝;  hs : s ∈ openStubs X G✝  ⊢ ‖C✝ k X G✝‖ ≤ m✝ * 0 -/ exact absurd h (Multiset.mem_filter.1 hs).2⟩

theorem spawn_nonneg (hc : NormBound f c) (κ0 : 0 ≤ κ) (h : Neutral (arrivals S y + e)) (ne : arrivals S y + e ≠ 0) :
    0 ≤ spawn κ c (best f κ) k X S y e :=
  mul_nonneg (div_nonneg (hc _ _ h ne).nonneg (by simp))
    (sum_nonneg fun _ _ => mul_nonneg (legProd_nonneg κ0 _) (Real.sInf_nonneg fun _ h => h.1))

abbrev Kids (f κ) (k : ℕ) (X : Finset Vec) (S : Multiset Stub) (y : Vec) (e : Count) :=
  ∀ d ∈ tuples reach e, ∃ b, Bd f κ (k - ∑ i, e i) (insert y X) (S.filter (·.2 ≠ y) + stubs y d) b

theorem grow_le (hc : NormBound f c) (κ0 : 0 ≤ κ) (hK : ∀ x, K (-x) = K x) (hκ : LineBound K κ) (hC : Expansion K f C)
    (hP : Past K f X G m) (hS : openStubs X G = S) (hy : y ∉ X) (h : Neutral (arrivals S y + e))
    (ne : arrivals S y + e ≠ 0) (ih : Kids f κ k X S y e) : ‖grow C k X G y e‖ ≤ m * spawn κ c (best f κ) k X S y e := by
  subst hS
  --> h : Neutral (arrivals (openStubs X G) y + e);  ne : arrivals (openStubs X G) y + e ≠ 0
  --> ih : Kids f κ k X (openStubs X G) y e
  --> ⊢ ‖grow C k X G y e‖ ≤ m * spawn κ c (best f κ) k X (openStubs X G) y e
  have hb := hc _ _ h ne
  --> hb : OpBound f (arrivals (openStubs X G) y) e (c (arrivals (openStubs X G) y) e)
  have m0 : 0 ≤ m := by
    obtain ⟨r, c, -, -, h2, h3⟩ := hP
    --> hc : NormBound f c✝
    --> hb : OpBound f (arrivals (openStubs X G) y) e (c✝ (arrivals (openStubs X G) y) e);  r : Vec → ℕ
    --> c : Vec → ℝ
    --> h2 : ∀ v ∈ verts G ∩ X, OpBound f (legCount G v fun x => r x < r v) (legCount G v fun x => r v < r x) (c v)
    --> h3 : (Multiset.map (fun e => lineNorm (K (e.dst - e.src))) G).prod * ∏ v ∈ verts G ∩ X, c v ≤ m
    exact (mul_nonneg (Multiset.prod_nonneg (by simp [lineNorm_nonneg])) (prod_nonneg fun v hv => (h2 v hv).nonneg)).trans h3
  have sub : tuples (reach.filter (y + · ∉ X)) e ⊆ tuples reach e := fun d => by simp only [mem_tuples]; clear * -; /-> d : Fin 4 → List Vec  ⊢ (∀ (i : Fin 4), (d i).length = e i ∧ ∀ a ∈ d i, a ∈ {x ∈ reach | y + x ∉ X}) → ∀ (i : Fin 4), (d i).length = e i ∧ ∀ a ∈ d i, a ∈ reach -/ grind
  rw [grow, spawn, norm_div, Complex.norm_natCast, div_mul_eq_mul_div, ← mul_div_assoc]
  --> ⊢ ‖∑ d ∈ tuples ({x ∈ reach | y + x ∉ X}) e, C (k - ∑ i, e i) (insert y X) (G + fan y d)‖ / ↑(symFactor e) ≤ m * (c (arrivals (openStubs X G) y) e * ∑ d ∈ tuples reach e, legProd κ d * best f κ (k - ∑ i, e i) (insert y X) (Multiset.filter (fun x => x.2 ≠ y) (openStubs X G) + stubs y d)) / ↑(symFactor e)
  rw [arrivals_openStubs hy] at hb ne ⊢
  --> ne : (legCount G y fun x => True) + e ≠ 0
  --> hb : OpBound f (legCount G y fun x => True) e (c (legCount G y fun x => True) e)
  --> ⊢ … ≤ m * (c (legCount G y fun x => True) e * …) / ↑(symFactor e)
  have := hb.nonneg
  --> this : 0 ≤ c (legCount G y fun x => True) e
  grw [← sum_le_sum_of_subset_of_nonneg (N := ℝ) sub ?_]
  --> ⊢ … ≤ m * (c (legCount G y fun x => True) e * ∑ i ∈ tuples ({x ∈ reach | y + x ∉ X}) e, legProd κ i * best f κ (k - ∑ i, e i) (insert y X) (… + stubs y i)) / ↑(symFactor e)
  · simp only [mul_sum]
    --> ⊢ … ≤ (∑ i ∈ tuples ({x ∈ reach | y + x ∉ X}) e, m * (c (legCount G y fun x => True) e * (legProd κ i * …))) / ↑(symFactor e)
    gcongr
    --> ⊢ … ≤ ∑ i ∈ tuples ({x ∈ reach | y + x ∉ X}) e, …
    refine norm_sum_le_of_le _ fun d hd => ?_
    --> d : Fin 4 → List Vec;  hd : d ∈ tuples ({x ∈ reach | y + x ∉ X}) e
    --> ⊢ ‖…‖ ≤ m * (c (legCount G y fun x => True) e * (legProd κ d * best f κ (k - ∑ i, e i) (insert y X) (… + stubs y d)))
    obtain ⟨b, ih⟩ := ih d (sub hd)
    --> b : ℝ
    --> ih : Bd f κ (k - ∑ i, e i) (insert y X) (Multiset.filter (fun x => x.2 ≠ y) (openStubs X G) + stubs y d) b
    exact (ih.least.2 K C _ _ hK hκ hC (hP.step hK hκ hy hd hb ne) (openStubs_fan hd)).trans_eq (by ring)
  --> ⊢ ∀ i ∈ tuples reach e, i ∉ tuples ({x ∈ reach | y + x ∉ X}) e → 0 ≤ legProd κ i * best f κ (k - ∑ i, e i) (insert y X) (… + stubs y i)
  exact fun _ _ _ => mul_nonneg (legProd_nonneg κ0 _) (Real.sInf_nonneg fun _ h => h.1)

theorem Bd.step (hc : NormBound f c) (κ0 : 0 ≤ κ) {s} (hs : s ∈ S) (ih : ∀ e ∈ counts k, Kids f κ k X S s.2 e) :
    Bd f κ k X S (∑ e ∈ counts k with Neutral (arrivals S s.2 + e), spawn κ c (best f κ) k X S s.2 e) := by
  have ne (e) : arrivals S s.2 + e ≠ 0 := fun h => by simpa [arrivals, hs] using congrFun h s.1
  refine ⟨sum_nonneg fun e he => spawn_nonneg hc κ0 (mem_filter.1 he).2 (ne e), fun K C G m hK hκ hC hP hS => ?_⟩
  --> K : Vec → Freq → ℂ;  C : ℕ → Finset Vec → Multiset (Edge Vec) → ℂ;  G : Multiset (Edge Vec);  m : ℝ
  --> hK : ∀ (x : Vec), K (-x) = K x;  hκ : LineBound K κ;  hC : Expansion K f C;  hP : Past K f X G m
  --> hS : openStubs X G = S
  --> ⊢ ‖C k X G‖ ≤ m * ∑ e ∈ counts k with Neutral (arrivals S s.2 + e), spawn κ c (best f κ) k X S s.2 e
  have hy : s.2 ∉ X := by subst hS; /-> hs : s ∈ openStubs X G;  ih : ∀ e ∈ counts k, Kids f κ k X (openStubs X G) s.2 e;  ne : ∀ (e : Count), arrivals (openStubs X G) s.2 + e ≠ 0 -/ exact (Multiset.mem_filter.1 hs).2
  rw [step_neutral hC k G hy, ← arrivals_openStubs hy, hS, mul_sum]
  --> ⊢ ‖∑ e ∈ counts k with Neutral (arrivals S s.2 + e), grow C k X G s.2 e‖ ≤ ∑ i ∈ counts k with Neutral (arrivals S s.2 + i), m * spawn κ c (best f κ) k X S s.2 i
  exact norm_sum_le_of_le _ fun e he => grow_le hc κ0 hK hκ hC hP hS hy (mem_filter.1 he).2 (ne e) (ih e (mem_filter.1 he).1)

theorem arrivals_zero_add : arrivals 0 y + e = e := zero_add e

theorem Bd.restart (hf : Antisym f) (hc : NormBound f c) (κ0 : 0 ≤ κ) (hy : y ∉ X) (h : Bd f κ k X 0 b)
    (ih : ∀ e ∈ counts k, e ≠ 0 → Kids f κ k X 0 y e) :
    Bd f κ k (insert y X) 0 (b + ∑ e ∈ counts k with Neutral e ∧ e ≠ 0, spawn κ c (best f κ) k X 0 y e) := by
  refine .closed hf (add_nonneg h.1 (sum_nonneg fun e he => ?_)) fun K C hK hκ hC => ?_
  --> e : Count;  he : e ∈ {e ∈ counts k | Neutral e ∧ e ≠ 0}  ⊢ 0 ≤ spawn κ c (best f κ) k X 0 y e
  · apply spawn_nonneg hc κ0 <;> rw [arrivals_zero_add] <;> simp [Neutral, mem_filter.1 he]
  --> K : Vec → Freq → ℂ;  C : ℕ → Finset Vec → Multiset (Edge Vec) → ℂ;  hK : ∀ (x : Vec), K (-x) = K x
  --> hκ : LineBound K κ;  hC : Expansion K f C
  --> ⊢ ‖C k (insert y X) 0‖ ≤ b + ∑ e ∈ counts k with Neutral e ∧ e ≠ 0, spawn κ c (best f κ) k X 0 y e
  rw [restart_eq hC k hy]
  --> ⊢ ‖C k X 0 - ∑ e ∈ counts k with Neutral e ∧ e ≠ 0, grow C k X 0 y e‖ ≤ …
  refine norm_sub_le_of_le (by simpa using h.2 K C 0 1 hK hκ hC .zero rfl) (norm_sum_le_of_le _ fun e he => ?_)
  --> e : Count;  he : e ∈ {e ∈ counts k | Neutral e ∧ e ≠ 0}
  --> ⊢ ‖grow C k X 0 y e‖ ≤ spawn κ c (best f κ) k X 0 y e
  obtain ⟨h1, h2, h3⟩ := mem_filter.1 he
  --> h1 : e ∈ counts k;  h2 : Neutral e;  h3 : e ≠ 0
  refine (grow_le (S := 0) hc κ0 hK hκ hC .zero rfl hy ?_ ?_ (ih e h1 h3)).trans_eq (one_mul _) <;> rwa [arrivals_zero_add]

theorem bd_exists (hf : Antisym f) (hc : NormBound f c) (κ0 : 0 ≤ κ) (k X S) : ∃ b, Bd f κ k X S b := by
  induction k using Nat.strong_induction_on generalizing X S with | _ k ih
  --> ih : ∀ m < k, ∀ (X : Finset Vec) (S : Multiset Stub), ∃ b, Bd f κ m X S b
  have kid (X S y e) (he : e ∈ counts k) (ne : e ≠ 0) : Kids f κ k X S y e := fun d _ => by
    --> y : Vec;  e : Count;  he : e ∈ counts k;  ne : e ≠ 0;  d : Fin 4 → List Vec;  x✝ : d ∈ tuples reach e
    --> ⊢ ∃ b, Bd f κ (k - ∑ i, e i) (insert y X) (Multiset.filter (fun x => x.2 ≠ y) S + stubs y d) b
    have : ∑ i, e i ≠ 0 := by simpa [funext_iff] using ne
    have := mem_counts.1 he
    --> this : ∑ i, e i ≤ k
    apply ih; /-> ⊢ k - ∑ i, e i < k -/ omega
  induction S using Multiset.strongInductionOn generalizing X with | _ S j
  --> j : ∀ t < S, ∀ (X : Finset Vec), ∃ b, Bd f κ k X t b
  obtain rfl | ⟨s, hs⟩ := S.empty_or_exists_mem
  --> j : ∀ t < 0, ∀ (X : Finset Vec), ∃ b, Bd f κ k X t b  ⊢ ∃ b, Bd f κ k X 0 b
  · induction X using Finset.induction with
    --> ⊢ ∃ b, Bd f κ k ∅ 0 b
    | empty => exact ⟨_, .empty hf⟩
    --> y : Vec;  hy : y ∉ X;  h : ∃ b, Bd f κ k X 0 b  ⊢ ∃ b, Bd f κ k (insert y X) 0 b
    | insert y X hy h => exact ⟨_, h.choose_spec.restart hf hc κ0 hy (kid _ _ _)⟩
  --> s : Stub;  hs : s ∈ S
  refine ⟨_, .step hc κ0 hs fun e he => ?_⟩
  --> e : Count;  he : e ∈ counts k  ⊢ Kids f κ k X S s.2 e
  obtain rfl | ne := eq_or_ne e 0
  --> he : 0 ∈ counts k  ⊢ Kids f κ k X S s.2 0
  · simpa [Kids, tuples_zero, stubs] using j (S.filter (·.2 ≠ s.2))
      ((Multiset.filter_le ..).lt_of_ne fun h => Multiset.filter_eq_self.1 h s hs rfl) _
  --> ne : e ≠ 0
  exact kid _ _ _ _ he ne

/-- `N` also bounds the continuations of any past. -/
theorem majorant_past (hf : Antisym f) (hc : NormBound f c) (κ0 : 0 ≤ κ) : ∃ N, Majorant κ c N ∧
    ∀ K C, (∀ x, K (-x) = K x) → LineBound K κ → Expansion K f C → (∀ k, ‖rootSum C k‖ ≤ rootMass κ c N k) ∧
      ∀ k X G m, Past K f X G m → ‖C k X G‖ ≤ m * N k X (openStubs X G) := by
  have ex := bd_exists hf hc κ0
  --> ex : ∀ (k : ℕ) (X : Finset Vec) (S : Multiset Stub), ∃ b, Bd f κ k X S b
  have bd (k X S) := (ex k X S).choose_spec.least
  --> bd : ∀ (k : ℕ) (X : Finset Vec) (S : Multiset Stub), Bd f κ k X S (best f κ k X S)
  refine ⟨best f κ, ⟨fun k X S => (bd k X S).1, fun k => (Bd.empty hf).ge,
    fun k X S s hs h => (Bd.blocked hs h).ge.antisymm (bd ..).1, fun k X S s hs => (Bd.step hc κ0 hs fun _ _ _ _ => ex ..).ge,
    fun k X y hy => ((bd k X 0).restart hf hc κ0 hy fun _ _ _ _ _ => ex ..).ge⟩,
    fun K C hK hκ hC => ⟨fun k => ?_, fun k X G m hP => (bd ..).2 K C G m hK hκ hC hP rfl⟩⟩
  --> K : Vec → Freq → ℂ;  C : ℕ → Finset Vec → Multiset (Edge Vec) → ℂ;  hK : ∀ (x : Vec), K (-x) = K x
  --> hκ : LineBound K κ;  hC : Expansion K f C;  k : ℕ  ⊢ ‖rootSum C k‖ ≤ rootMass κ c (best f κ) k
  rw [rootSum, rootMass, sum_filter]
  --> ⊢ ‖∑ e ∈ counts k, ↑(e 0 + e 2) / ↑k * grow C k ∅ 0 0 e‖ ≤ ∑ a ∈ counts k, if Neutral a then ↑(a 0 + a 2) / ↑k * spawn κ c (best f κ) k ∅ 0 0 a else 0
  refine norm_sum_le_of_le _ fun e _ => ?_
  --> e : Count;  x✝ : e ∈ counts k
  --> ⊢ ‖…‖ ≤ if Neutral e then ↑(e 0 + e 2) / ↑k * spawn κ c (best f κ) k ∅ 0 0 e else 0
  split_ifs with h
  --> h : Neutral e
  --> ⊢ ‖↑(e 0 + e 2) / ↑k * grow C k ∅ 0 0 e‖ ≤ ↑(e 0 + e 2) / ↑k * spawn κ c (best f κ) k ∅ 0 0 e
  · obtain rfl | ne := eq_or_ne e 0
    --> x✝ : 0 ∈ counts k;  h : Neutral 0
    --> ⊢ ‖↑(0 0 + 0 2) / ↑k * grow C k ∅ 0 0 0‖ ≤ ↑(0 0 + 0 2) / ↑k * spawn κ c (best f κ) k ∅ 0 0 0
    · simp
    --> ne : e ≠ 0
    simp only [norm_mul, norm_div, Complex.norm_natCast]
    --> ⊢ ↑(e 0 + e 2) / ↑k * ‖grow C k ∅ 0 0 e‖ ≤ ↑(e 0 + e 2) / ↑k * spawn κ c (best f κ) k ∅ 0 0 e
    gcongr
    --> ⊢ ‖grow C k ∅ 0 0 e‖ ≤ spawn κ c (best f κ) k ∅ 0 0 e
    refine (grow_le (S := 0) hc κ0 hK hκ hC .zero rfl (by simp) ?_ ?_ fun _ _ => ex ..).trans_eq (one_mul _) <;>
      rwa [arrivals_zero_add]
  --> h : ¬Neutral e  ⊢ ‖↑(e 0 + e 2) / ↑k * grow C k ∅ 0 0 e‖ ≤ 0
  rw [grow_charged hC (by rwa [legCount_zero, zero_add])]; /-> ⊢ ‖↑(e 0 + e 2) / ↑k * 0‖ ≤ 0 -/ simp

theorem majorant (hf : Antisym f) (hc : NormBound f c) (κ0 : 0 ≤ κ) : ∃ N, Majorant κ c N ∧
    ∀ K C, (∀ x, K (-x) = K x) → LineBound K κ → Expansion K f C → ∀ k, ‖rootSum C k‖ ≤ rootMass κ c N k :=
  (majorant_past hf hc κ0).imp fun _ h => ⟨h.1, fun K C a b c => (h.2 K C a b c).1⟩

end
end Hub.Graph
end

section -- Hub.Graph.Main
namespace Hub.Graph
noncomputable section
open Finset Filter
open scoped Polynomial

theorem newton_deriv {z q : ℕ → ℂ[X]} {N : ℕ} (z0 : z 0 = 1) (q0 : q 0 = 0)
    (h : ∀ k ≤ N, k * z k = ∑ p ∈ antidiagonal k, p.1 * q p.1 * z p.2) :
    ∀ k ≤ N, (z k).derivative = ∑ p ∈ antidiagonal k, (q p.1).derivative * z p.2 := by
  let θ (z : ℕ → ℂ[X]) (k : ℕ) := k * z k
  let D (z : ℕ → ℂ[X]) (k : ℕ) := (z k).derivative
  let m := PowerSeries.mk (R := ℂ[X])
  intro k
  --> k : ℕ
  --> ⊢ k ≤ N → Polynomial.derivative (z k) = ∑ p ∈ HasAntidiagonal.antidiagonal k, Polynomial.derivative (q p.1) * z p.2
  induction k using Nat.strong_induction_on with | _ k ih
  --> ih : ∀ m < k, m ≤ N → Polynomial.derivative (z m) = ∑ p ∈ HasAntidiagonal.antidiagonal m, Polynomial.derivative (q p.1) * z p.2
  intro hk
  --> hk : k ≤ N
  obtain rfl | k0 := eq_or_ne k 0
  --> ih : ∀ m < 0, m ≤ N → Polynomial.derivative (z m) = ∑ p ∈ HasAntidiagonal.antidiagonal m, Polynomial.derivative (q p.1) * z p.2
  --> hk : 0 ≤ N
  --> ⊢ Polynomial.derivative (z 0) = ∑ p ∈ HasAntidiagonal.antidiagonal 0, Polynomial.derivative (q p.1) * z p.2
  · simp [z0, q0]
  --> k0 : k ≠ 0
  have h1 := congrArg Polynomial.derivative (h k hk)
  --> h1 : Polynomial.derivative (↑k * z k) = Polynomial.derivative (∑ p ∈ HasAntidiagonal.antidiagonal k, ↑p.1 * q p.1 * z p.2)
  have h2 := congrArg (PowerSeries.coeff k) (mul_left_comm (m (θ q)) (m (D q)) (m z))
  --> h2 : (PowerSeries.coeff k) (m (θ q) * (m (D q) * m z)) = (PowerSeries.coeff k) (m (D q) * (m (θ q) * m z))
  simp only [m, θ, D, PowerSeries.coeff_mul, PowerSeries.coeff_mk] at h2
  --> h2 : ∑ x ∈ HasAntidiagonal.antidiagonal k, ↑x.1 * q x.1 * ∑ x ∈ HasAntidiagonal.antidiagonal x.2, Polynomial.derivative (q x.1) * z x.2 = ∑ x ∈ HasAntidiagonal.antidiagonal k, Polynomial.derivative (q x.1) * ∑ x ∈ HasAntidiagonal.antidiagonal x.2, ↑x.1 * q x.1 * z x.2
  simp only [map_sum, Polynomial.derivative_mul, Polynomial.derivative_natCast, zero_mul, zero_add] at h1
  --> h1 : ↑k * Polynomial.derivative (z k) = ∑ x ∈ HasAntidiagonal.antidiagonal k, (↑x.1 * Polynomial.derivative (q x.1) * z x.2 + ↑x.1 * q x.1 * Polynomial.derivative (z x.2))
  refine mul_left_cancel₀ (Nat.cast_ne_zero.2 k0) (h1.trans ?_)
  --> ⊢ ∑ x ∈ HasAntidiagonal.antidiagonal k, (↑x.1 * Polynomial.derivative (q x.1) * z x.2 + ↑x.1 * q x.1 * Polynomial.derivative (z x.2)) = ↑k * …
  rw [← sub_eq_zero, ← sub_eq_zero.2 h2, mul_sum, ← sum_sub_distrib, ← sum_sub_distrib]
  --> ⊢ ∑ x ∈ HasAntidiagonal.antidiagonal k, (… + … - ↑k * (Polynomial.derivative (q x.1) * z x.2)) = ∑ x ∈ HasAntidiagonal.antidiagonal k, (↑x.1 * q x.1 * ∑ x ∈ HasAntidiagonal.antidiagonal x.2, Polynomial.derivative (q x.1) * z x.2 - Polynomial.derivative (q x.1) * ∑ x ∈ HasAntidiagonal.antidiagonal x.2, ↑x.1 * q x.1 * z x.2)
  refine sum_congr rfl fun ⟨i, j⟩ hp => ?_
  --> x✝ : ℕ × ℕ;  i j : ℕ;  hp : (i, j) ∈ HasAntidiagonal.antidiagonal k
  --> ⊢ ↑(i, j).1 * Polynomial.derivative (q (i, j).1) * z (i, j).2 + ↑(i, j).1 * q (i, j).1 * Polynomial.derivative (z (i, j).2) - ↑k * (Polynomial.derivative (q (i, j).1) * z (i, j).2) = ↑(i, j).1 * q (i, j).1 * ∑ x ∈ HasAntidiagonal.antidiagonal (i, j).2, … - Polynomial.derivative (q (i, j).1) * ∑ x ∈ HasAntidiagonal.antidiagonal (i, j).2, ↑x.1 * q x.1 * z x.2
  obtain rfl : i + j = k := mem_antidiagonal.1 hp
  --> ⊢ … - ↑(i + j) * … = …
  rw [← h j (by omega)]
  --> ⊢ … = … - Polynomial.derivative (q (i, j).1) * (↑j * z j)
  obtain rfl | i0 := eq_or_ne i 0
  --> ih : ∀ m < 0 + j, …;  hk : 0 + j ≤ N;  k0 : 0 + j ≠ 0
  --> h2 : ∑ x ∈ HasAntidiagonal.antidiagonal (0 + j), … = ∑ x ∈ HasAntidiagonal.antidiagonal (0 + j), …
  --> h1 : ↑(0 + j) * Polynomial.derivative (z (0 + j)) = ∑ x ∈ HasAntidiagonal.antidiagonal (0 + j), …
  --> hp : (0, j) ∈ HasAntidiagonal.antidiagonal (0 + j)
  --> ⊢ ↑(0, j).1 * Polynomial.derivative (q (0, j).1) * z (0, j).2 + ↑(0, j).1 * q (0, j).1 * Polynomial.derivative (z (0, j).2) - ↑(0 + j) * (Polynomial.derivative (q (0, j).1) * z (0, j).2) = ↑(0, j).1 * q (0, j).1 * ∑ x ∈ HasAntidiagonal.antidiagonal (0, j).2, … - Polynomial.derivative (q (0, j).1) * (↑j * z j)
  · push_cast; /-> ⊢ 0 * Polynomial.derivative (q 0) * z j + 0 * q 0 * Polynomial.derivative (z j) - (0 + ↑j) * (Polynomial.derivative (q 0) * z j) = 0 * q 0 * ∑ x ∈ HasAntidiagonal.antidiagonal j, … - Polynomial.derivative (q 0) * (↑j * z j) -/ ring
  --> i0 : i ≠ 0
  rw [← ih j (by omega) (by omega)]; push_cast; /-> ⊢ ↑i * Polynomial.derivative (q i) * z j + ↑i * q i * Polynomial.derivative (z j) - (↑i + ↑j) * (Polynomial.derivative (q i) * z j) = ↑i * q i * Polynomial.derivative (z j) - Polynomial.derivative (q i) * (↑j * z j) -/ ring

theorem sum_nilpotent {R : Type} [CommRing R] {a b c : ℕ → R} {N n : ℕ} (hn : N < n)
    (h : ∀ k ≤ N, c k = ∑ p ∈ antidiagonal k, a p.1 * b p.2) (hc : ∀ k > N, c k = 0) (hab : ∀ i j, N < i + j → a i * b j = 0) :
    ∑ k ∈ range n, c k = (∑ i ∈ range (N + 1), a i) * ∑ j ∈ range n, b j := by
  rw [eventually_constant_sum (N := N + 1) hc hn, sum_congr rfl fun k hk => h k (mem_range_succ_iff.1 hk), sum_mul_sum]
  --> ⊢ ∑ k ∈ range N.succ, ∑ p ∈ HasAntidiagonal.antidiagonal k, a p.1 * b p.2 = ∑ i ∈ range (N + 1), ∑ j ∈ range n, a i * b j
  simp only [Nat.sum_antidiagonal_eq_sum_range_succ_mk]
  --> ⊢ ∑ x ∈ range N.succ, ∑ x_1 ∈ range x.succ, a x_1 * b (x - x_1) = ∑ i ∈ range (N + 1), ∑ j ∈ range n, a i * b j
  exact (sum_range_diag_flip _ (a · * b ·)).trans
    (sum_congr rfl fun i _ => (eventually_constant_sum (fun j _ => hab i j (by omega)) (by omega)).symm)

/-- Eventually a fixed polynomial that is divisible by `X ^ n`. -/
def Good (n : ℕ) (a : ℕ → ℂ → ℂ) : Prop := ∃ p : ℂ[X], .X ^ n ∣ p ∧ ∀ᶠ L in atTop, ∀ ζ, p.eval ζ = a L ζ

namespace Good
variable {n m : ℕ} {a b : ℕ → ℂ → ℂ}

theorem congr (h : Good n a) (e : ∀ᶠ L in atTop, ∀ ζ, b L ζ = a L ζ) : Good n b :=
  h.imp fun _ h => ⟨h.1, (h.2.and e).mono fun _ h => by simp [h]⟩

theorem mono (h : Good n a) (e : m ≤ n) : Good m a := h.imp fun _ => .imp_left (pow_dvd_pow _ e).trans

theorem const (c : ℂ) : Good 0 fun _ _ => c := ⟨.C c, by simp⟩

theorem zero : Good n fun _ _ => 0 := ⟨0, by simp⟩

theorem add : Good n a → Good n b → Good n fun L ζ => a L ζ + b L ζ :=
  fun ⟨p, d, e⟩ ⟨q, d', e'⟩ => ⟨p + q, d.add d', (e.and e').mono fun _ h => by simp [h]⟩

theorem sub : Good n a → Good n b → Good n fun L ζ => a L ζ - b L ζ :=
  fun ⟨p, d, e⟩ ⟨q, d', e'⟩ => ⟨p - q, d.sub d', (e.and e').mono fun _ h => by simp [h]⟩

theorem mul : Good n a → Good m b → Good (n + m) fun L ζ => a L ζ * b L ζ :=
  fun ⟨p, d, e⟩ ⟨q, d', e'⟩ => ⟨p * q, by rw [pow_add]; gcongr, (e.and e').mono fun _ h => by simp [h]⟩

theorem sum {ι : Type} {s : Finset ι} {a : ι → ℕ → ℂ → ℂ} (h : ∀ i ∈ s, Good n (a i)) : Good n fun L ζ => ∑ i ∈ s, a i L ζ := by
  simpa only [sum_fn] using sum_induction a (Good n) (fun _ _ => add) zero h

end Good

def proj (L : ℕ) : Vec →+ Site (L + 1) := .mk' (toSite _) (Model.toSite_add _)

theorem proj_inj (x y : Vec) : ∀ᶠ L in atTop, proj L x = proj L y → x = y :=
  (eventually_all.2 fun i => eventually_ge_atTop (y i - x i).natAbs).mono fun L h e => funext fun i => by
    --> ⊢ x i = y i
    have := h i
    --> this : (y i - x i).natAbs ≤ L
    have := Int.eq_zero_of_dvd_of_natAbs_lt_natAbs ((ZMod.intCast_eq_intCast_iff_dvd_sub (x i) (y i) (L + 1)).1 (congrFun e i))
    --> this : (y i - x i).natAbs < (↑(L + 1)).natAbs → y i - x i = 0
    omega

theorem proj_injOn (X : Finset Vec) : ∀ᶠ L in atTop, Set.InjOn (proj L) X :=
  X.eventually_all.2 fun x _ => X.eventually_all.2 fun y _ => proj_inj x y

theorem proj_far (X y) : ∀ᶠ L in atTop, Far (proj L) X y := by
  simp only [Far, Finset.eventually_all, proj_inj, implies_true]

variable (F : Family) {f : Legs → ℂ}

theorem good_lines {α V : Type} [DecidableEq V] (f) (e : α → Edge V) (x : α → Vec) (l : List α) :
    Good l.length fun _ ζ => graphValue f (l.map fun a => (e a, F.K ζ (x a))) := by
  simp only [graphValue_eq]
  --> ⊢ Good l.length fun x_1 ζ => integ (List.map (fun a => (e a, F.K ζ (x a))) l) (term f)
  generalize term f = φ
  --> φ : List (Edge V × Freq) → ℂ
  --> ⊢ Good l.length fun x_1 ζ => integ (List.map (fun a => (e a, F.K ζ (x a))) l) φ
  induction l generalizing φ with
  --> ⊢ Good [].length fun x_1 ζ => integ (List.map (fun a => (e a, F.K ζ (x a))) []) φ
  | nil => exact .const _
  | cons e l ih =>
    --> e : α
    --> ih : ∀ (φ : List (Edge V × Freq) → ℂ), Good l.length fun x_1 ζ => integ (List.map (fun a => (e✝ a, F.K ζ (x a))) l) φ
    --> ⊢ Good (e :: l).length fun x_1 ζ => integ (List.map (fun a => (e✝ a, F.K ζ (x a))) (e :: l)) φ
    simp only [List.map_cons, integ, Model.K_eq_sum]
    --> ⊢ Good (e :: l).length fun x_1 ζ => ∑ x_2, (∑ m ∈ range F.D, ζ ^ (m + 1) * realSpace (F.coeff m x_2) (x e)) * integ (List.map (fun a => (e✝ a, F.K ζ (x a))) l) fun A => φ ((e✝ e, x_2) :: A)
    exact .sum fun n _ => (Good.mul (n := 1) (.sum fun m _ => .mul (m := 0) ⟨.X ^ (m + 1), by simp⟩ (.const _)) (ih _)).mono (by grind)

theorem good_grow {C : ℕ → ℂ → Coeffs} {k X G y e} (h : ∀ X G, Good (k - ∑ i, e i + G.card) fun L ζ => C L ζ (k - ∑ i, e i) X G) :
    Good (k + G.card) fun L ζ => grow (C L ζ) k X G y e := by
  simp only [grow, div_eq_mul_inv]
  --> ⊢ Good (k + G.card) fun L ζ => (∑ d ∈ tuples ({x ∈ reach | y + x ∉ X}) e, C L ζ (k - ∑ i, e i) (insert y X) (G + fan y d)) * (↑(symFactor e))⁻¹
  refine .mul (m := 0) (.sum fun d hd => (h _ _).mono ?_) (.const _)
  --> d : Fin 4 → List Vec;  hd : d ∈ tuples ({x ∈ reach | y + x ∉ X}) e
  --> ⊢ k.add G.card ≤ k - ∑ i, e i + (G + fan y d).card
  simp [fan, (mem_free hd _).1]; /-> ⊢ k + G.card ≤ k - ∑ i, e i + (G.card + ∑ i, e i) -/ omega

theorem good_tC (hf : Antisym f) (k X G) : Good (k + Multiset.card G) fun L ζ => tC (proj L) (F.K ζ) f k X G := by
  induction k using Nat.strong_induction_on generalizing X G with | _ k ih
  --> ih : ∀ m < k, ∀ (X : Finset Vec) (G : Multiset (Edge Vec)), Good (m + G.card) fun L ζ => tC (proj L) (F.K ζ) f m X G
  have diff (X G) : Good (k + Multiset.card G) fun L ζ => tC (proj L) (F.K ζ) f k ∅ G - tC (proj L) (F.K ζ) f k X G := by
    induction X using Finset.induction with
    --> ⊢ Good (k + G.card) fun L ζ => tC (proj L) (F.K ζ) f k ∅ G - tC (proj L) (F.K ζ) f k ∅ G
    | empty => simp only [sub_self, Good.zero]
    | insert y X hy h =>
      --> y : Vec;  hy : y ∉ X
      --> h : Good (k + G.card) fun L ζ => tC (proj L) (F.K ζ) f k ∅ G - tC (proj L) (F.K ζ) f k X G
      --> ⊢ Good (k + G.card) fun L ζ => tC (proj L) (F.K ζ) f k ∅ G - tC (proj L) (F.K ζ) f k (insert y X) G
      have g (e) (he : e ∈ (counts k).erase 0) : Good (k + G.card) fun L ζ => grow (tC (proj L) (F.K ζ) f) k X G y e := by
        have : ∑ i, e i ≠ 0 ∧ ∑ i, e i ≤ k := by simpa [funext_iff, mem_counts] using he
        exact good_grow (ih _ (by omega))
      refine (h.add (.sum g)).congr ((proj_far X y).mono fun L h ζ => ?_)
      --> L : ℕ;  h : Far (proj L) X y;  ζ : ℂ
      --> ⊢ … = tC (proj L) (F.K ζ) f k ∅ G - tC (proj L) (F.K ζ) f k X G + ∑ i ∈ (counts k).erase 0, grow (tC (proj L) (F.K ζ) f) k X G y i
      rw [sum_erase_eq_sub (by simp [mem_counts]), ← tC_step hy h, grow_zero, sub_add_sub_cancel]
  have h : Good (k + 0) fun L ζ => tC (proj L) (F.K ζ) f k ∅ 0 := by
    cases k
    --> ih : ∀ m < 0, ∀ (X : Finset Vec) (G : Multiset (Edge Vec)), Good (m + G.card) fun L ζ => tC (proj L) (F.K ζ) f m X G
    --> diff : ∀ (X : Finset Vec) (G : Multiset (Edge Vec)), Good (0 + G.card) fun L ζ => tC (proj L) (F.K ζ) f 0 ∅ G - tC (proj L) (F.K ζ) f 0 X G
    --> ⊢ Good (0 + 0) fun L ζ => tC (proj L) (F.K ζ) f 0 ∅ 0
    · exact ⟨1, by simp, .of_forall fun L ζ => by simp [tC_zero hf, verts_zero, latticeValue_zero]⟩
    --> ih : ∀ m < n✝ + 1, …
    --> diff : ∀ (X : Finset Vec) (G : Multiset (Edge Vec)), Good (n✝ + 1 + G.card) fun L ζ => tC (proj L) (F.K ζ) f (n✝ + 1) ∅ G - tC (proj L) (F.K ζ) f (n✝ + 1) X G
    --> ⊢ Good (n✝ + 1 + 0) fun L ζ => tC (proj L) (F.K ζ) f (n✝ + 1) ∅ 0
    · simp only [tC_empty, Good.zero]
  have v : Good G.card fun _ ζ => latticeValue (F.K ζ) f G := (good_lines F _ _ _ _).mono G.length_toList.ge
  --> v : Good G.card fun x ζ => latticeValue (F.K ζ) f G
  have := (((h.sub (diff (verts G) 0)).mul v).add (diff (verts G) G)).sub (diff X G)
  --> this : Good (k + 0 + G.card) fun L ζ => (tC (proj L) (F.K ζ) f k ∅ 0 - (tC (proj L) (F.K ζ) f k ∅ 0 - tC (proj L) (F.K ζ) f k (verts G) 0)) * latticeValue (F.K ζ) f G + (tC (proj L) (F.K ζ) f k ∅ G - tC (proj L) (F.K ζ) f k (verts G) G) - (tC (proj L) (F.K ζ) f k ∅ G - tC (proj L) (F.K ζ) f k X G)
  refine this.congr ((proj_injOn (verts G)).mono fun L h ζ => ?_)
  --> L : ℕ;  h : Set.InjOn ⇑(proj L) ↑(verts G);  ζ : ℂ
  --> ⊢ tC (proj L) (F.K ζ) f k X G = (tC (proj L) (F.K ζ) f k ∅ 0 - (tC (proj L) (F.K ζ) f k ∅ 0 - tC (proj L) (F.K ζ) f k (verts G) 0)) * latticeValue (F.K ζ) f G + (tC (proj L) (F.K ζ) f k ∅ G - tC (proj L) (F.K ζ) f k (verts G) G) - (tC (proj L) (F.K ζ) f k ∅ G - tC (proj L) (F.K ζ) f k X G)
  rw [tC_close hf h subset_rfl]
  --> ⊢ tC (proj L) (F.K ζ) f k X G = … + (tC (proj L) (F.K ζ) f k ∅ G - latticeValue (F.K ζ) f G * tC (proj L) (F.K ζ) f k (verts G) 0) - …
  generalize tC (proj L) (F.K ζ) f = C
  --> C : Coeffs
  --> ⊢ C k X G = (C k ∅ 0 - (C k ∅ 0 - C k (verts G) 0)) * latticeValue (F.K ζ) f G + (C k ∅ G - latticeValue (F.K ζ) f G * C k (verts G) 0) - (C k ∅ G - C k X G)
  ring

theorem dualZ_eq (hz : zloc F.g F.g ≠ 0) {L n ζ} (hn : #(avail (proj L) ∅) * M < n) (h : F.denProd (L + 1) ζ ≠ 0) :
    F.dualZ (L + 1) ζ = ∑ k ∈ range n, tZ (proj L) (F.K ζ) (vertex F.g F.T) k ∅ 0 := by
  have hd (n) : 1 + F.T n • ofEnergy (L + 1) (fun ε => (F.poly ζ n).eval (ε : ℂ)) = ofEnergy _ (F.den ζ n) := by
    unfold Family.den; /-> ⊢ … = ofEnergy (L + 1) fun ε => 1 + F.T n * Polynomial.eval (↑ε) (F.poly ζ n) -/ simp [Model.ofEnergy_add, Model.ofEnergy_mul, Model.ofEnergy_const]
  --> hd : ∀ (n : Freq), (1 + F.T n • ofEnergy (L + 1) fun ε => Polynomial.eval (↑ε) (F.poly ζ n)) = ofEnergy (L + 1) (F.den ζ n)
  have := pairing_expand F.g F.T hz _ (tline (proj L) (F.K ζ)) (fun n => ofEnergy _ fun ε => (F.poly ζ n).eval (ε : ℂ))
    (fun n => ofEnergy _ fun ε => (F.poly ζ n).eval (ε : ℂ) / F.den ζ n ε) (fun s n x y => ?_) (fun n => ?_) hn
  · simp only [tZ, ex, Multiset.map_zero, zero_add, tv_coe (vertex_antisym _ _), ← this, hd, Model.det_ofEnergy,
      ← Model.ofEnergy_const, ← Model.ofEnergy_add, Fintype.card_fun, ZMod.card, Fintype.card_fin]
    --> ⊢ F.dualZ (L + 1) ζ = (∏ x, ∏ k, F.den ζ x (energy (L + 1) k)) ^ 2 * pairing (fullKer fun n => ofEnergy (L + 1) fun ε => F.g n + Polynomial.eval (↑ε) (F.poly ζ n) / F.den ζ n ε) (fullKer fun n => ofEnergy (L + 1) fun ε => F.g n + Polynomial.eval (↑ε) (F.poly ζ n) / F.den ζ n ε) / zloc F.g F.g ^ (L + 1) ^ 3
    rfl
  --> hn : #(avail (proj L) ∅) * M < n✝;  s : Fin 2;  n : Freq;  x y : Site (L + 1)
  --> ⊢ ofEnergy (L + 1) (fun ε => Polynomial.eval (↑ε) (F.poly ζ n)) x y = ∑ e ∈ avail (proj L) ∅, if { spin := s, src := x, dst := y } = (tline (proj L) (F.K ζ) e).1 then (tline (proj L) (F.K ζ) e).2 n else 0
  · rw [Model.ofEnergy_poly_apply, avail, filter_true_of_mem (by simp), sum_product, Fintype.sum_eq_single s, sum_product,
      Fintype.sum_eq_single x] <;> simp +contextual [tline, proj, eq_comm]
  --> hn : #(avail (proj L) ∅) * M < n✝;  n : Freq
  --> ⊢ (ofEnergy (L + 1) fun ε => Polynomial.eval (↑ε) (F.poly ζ n) / F.den ζ n ε) * (1 + F.T n • ofEnergy (L + 1) fun ε => Polynomial.eval (↑ε) (F.poly ζ n)) = ofEnergy (L + 1) fun ε => Polynomial.eval (↑ε) (F.poly ζ n)
  simp only [Family.denProd, ne_eq, pow_eq_zero_iff two_ne_zero, prod_eq_zero_iff, mem_univ, true_and, not_exists] at h
  --> h : ∀ (x : Freq) (x_1 : Site (L + 1)), ¬F.den ζ x (energy (L + 1) x_1) = 0
  rw [hd, ← Model.ofEnergy_mul]
  --> ⊢ (ofEnergy (L + 1) fun ε => … * F.den ζ n ε) = …
  simp [ofEnergy, h]

theorem exists_expansion (hf : Antisym f) (ζ) :
    ∃ C, Expansion (F.K ζ) f C ∧ ∀ k, ∀ᶠ L in atTop, rootSum C k = rootSum (tC (proj L) (F.K ζ) f) k := by
  choose C _ hC using good_tC F hf
  --> C : ℕ → Finset Vec → Multiset (Edge Vec) → ℂ[X]
  --> h✝ : ∀ (k : ℕ) (X : Finset Vec) (G : Multiset (Edge Vec)), Polynomial.X ^ (k + G.card) ∣ C k X G
  --> hC : ∀ (k : ℕ) (X : Finset Vec) (G : Multiset (Edge Vec)), ∀ᶠ (L : ℕ) in atTop, ∀ (ζ : ℂ), Polynomial.eval ζ (C k X G) = (fun L ζ => tC (proj L) (F.K ζ) f k X G) L ζ
  have hg (k X G y) : ∀ᶠ L in atTop, ∀ e ∈ counts k,
      grow (fun k X G => (C k X G).eval ζ) k X G y e = grow (tC (proj L) (F.K ζ) f) k X G y e := by
    refine (Finset.eventually_all _).2 fun e _ => ?_
    --> e : Count;  x✝ : e ∈ counts k  ⊢ ∀ᶠ (x : ℕ) in atTop, … = grow (tC (proj x) (F.K ζ) f) k X G y e
    unfold grow
    --> ⊢ ∀ᶠ (x : ℕ) in atTop, (∑ d ∈ tuples ({x ∈ reach | y + x ∉ X}) e, … (k - ∑ i, e i) (insert y X) (G + fan y d)) / ↑(symFactor e) = (∑ d ∈ tuples ({x ∈ reach | y + x ∉ X}) e, tC (proj x) (F.K ζ) f (k - ∑ i, e i) (insert y X) (G + fan y d)) / ↑(symFactor e)
    exact ((Finset.eventually_all _).2 fun d _ => hC _ _ (G + fan y d)).mono fun L h =>
      congrArg (· / _) (sum_congr rfl fun d hd => h d hd ζ)
  refine ⟨fun k X G => (C k X G).eval ζ, ⟨fun X G => ?_, fun k => ?_, fun k X G y hy => ?_, fun k X G hG => ?_,
    fun k X G y hy hG => ?_⟩, fun k => (hg k ∅ 0 0).mono fun L g => by simp +contextual only [rootSum, g]⟩ <;>
    refine (eventually_const (f := atTop (α := ℕ))).1 ?_
  --> X : Finset Vec;  G : Multiset (Edge Vec)
  --> ⊢ ∀ᶠ (x : ℕ) in atTop, Polynomial.eval ζ (C 0 X G) = latticeValue (F.K ζ) f G
  · filter_upwards [hC 0 X G, proj_injOn (verts G)] with L h i using (h ζ).trans (tC_zero hf i)
  --> k : ℕ  ⊢ ∀ᶠ (x : ℕ) in atTop, Polynomial.eval ζ (C (k + 1) ∅ 0) = 0
  · filter_upwards [hC (k + 1) ∅ 0] with L h using (h ζ).trans tC_empty
  --> k : ℕ;  X : Finset Vec;  G : Multiset (Edge Vec);  y : Vec;  hy : y ∉ X
  --> ⊢ ∀ᶠ (x : ℕ) in atTop, Polynomial.eval ζ (C k X G) = ∑ e ∈ counts k, grow (fun k X G => Polynomial.eval ζ (C k X G)) k X G y e
  · filter_upwards [hC k X G, proj_far X y, hg k X G y] with L h i g
    --> L : ℕ;  h : ∀ (ζ : ℂ), Polynomial.eval ζ (C k X G) = tC (proj L) (F.K ζ) f k X G
    --> i : Far (proj L) X y
    --> g : ∀ e ∈ counts k, grow (fun k X G => Polynomial.eval ζ (C k X G)) k X G y e = grow (tC (proj L) (F.K ζ) f) k X G y e
    rw [h, tC_step hy i, sum_congr rfl g]
  --> k : ℕ;  X : Finset Vec;  G : Multiset (Edge Vec);  hG : verts G ⊆ X
  --> ⊢ ∀ᶠ (x : ℕ) in atTop, Polynomial.eval ζ (C k X G) = latticeValue (F.K ζ) f G * Polynomial.eval ζ (C k X 0)
  · filter_upwards [hC k X G, proj_injOn (verts G), hC k X 0] with L h i g
    --> L : ℕ;  h : ∀ (ζ : ℂ), Polynomial.eval ζ (C k X G) = tC (proj L) (F.K ζ) f k X G
    --> i : Set.InjOn ⇑(proj L) ↑(verts G)
    --> g : ∀ (ζ : ℂ), Polynomial.eval ζ (C k X 0) = tC (proj L) (F.K ζ) f k X 0
    rw [h, g, tC_close hf i hG]
  --> k : ℕ;  X : Finset Vec;  G : Multiset (Edge Vec);  y : Vec;  hy : y ∈ X
  --> hG : ¬Neutral (legCount G y fun x => True)  ⊢ ∀ᶠ (x : ℕ) in atTop, Polynomial.eval ζ (C k X G) = 0
  · filter_upwards [hC k X G, proj_injOn (insert y (verts G))] with L h i using (h ζ).trans (tC_charged hf i hy hG)

theorem expansion (hz : zloc F.g F.g ≠ 0) :
    ∃ P, F.IsLog P ∧ ∀ ζ, ∃ C, Expansion (F.K ζ) (vertex F.g F.T) C ∧ ∀ k, (P k).eval ζ = rootSum C k := by
  have hf := vertex_antisym F.g F.T
  --> hf : Antisym (vertex F.g F.T)
  have (k : _) : Good k fun L ζ => rootSum (tC (proj L) (F.K ζ) (vertex F.g F.T)) k :=
    .sum fun e _ => ((Good.const _).mul (good_grow (C := fun L ζ => tC (proj L) (F.K ζ) _) (good_tC F hf _))).mono (by simp)
  choose P dP hP using this
  --> P : ℕ → ℂ[X];  dP : ∀ (k : ℕ), Polynomial.X ^ k ∣ P k
  --> hP : ∀ (k : ℕ), ∀ᶠ (L : ℕ) in atTop, ∀ (ζ : ℂ), Polynomial.eval ζ (P k) = (fun L ζ => rootSum (tC (proj L) (F.K ζ) (vertex F.g F.T)) k) L ζ
  have P0 : P 0 = 0 := Polynomial.funext fun ζ => by simpa [rootSum] using (hP 0).exists.choose_spec ζ
  refine ⟨P, ⟨P0, dP, fun N => ?_⟩, fun ζ => ?_⟩
  --> N : ℕ
  --> ⊢ ∀ᶠ (L : ℕ) in atTop, ∃ Z, (∀ (ζ : ℂ), F.denProd (L + 1) ζ ≠ 0 → Polynomial.eval ζ Z = F.dualZ (L + 1) ζ) ∧ Polynomial.X ^ N ∣ Polynomial.derivative Z - (L + 1) ^ 3 • Polynomial.derivative (∑ k ∈ range (N + 1), P k) * Z
  · filter_upwards [(Iic N).eventually_all.2 fun k _ => hP k, proj_far ∅ 0] with L hL far
    --> L : ℕ
    --> hL : ∀ i ∈ Iic N, ∀ (ζ : ℂ), Polynomial.eval ζ (P i) = rootSum (tC (proj L) (F.K ζ) (vertex F.g F.T)) i
    --> far : Far (proj L) ∅ 0
    have (k : _) : Good k fun _ ζ => tZ (proj L) (F.K ζ) (vertex F.g F.T) k ∅ 0 := by
      simp only [tZ, ex, div_eq_mul_inv]
      --> ⊢ Good k fun x ζ => (∑ x ∈ lists (avail (proj L) ∅) k, tv (proj L) (F.K ζ) (vertex F.g F.T) (Multiset.map (lab (proj L)) 0 + ↑x)) * (↑k.factorial)⁻¹
      exact .mul (m := 0) (.sum fun H h => (good_lines F _ _ _ _).mono (by simp [mem_lists.1 h])) (.const _)
    --> this : ∀ (k : ℕ), Good k fun x ζ => tZ (proj L) (F.K ζ) (vertex F.g F.T) k ∅ 0
    simp only [Good, eventually_const] at this
    --> this : ∀ (k : ℕ), ∃ p, Polynomial.X ^ k ∣ p ∧ ∀ (ζ : ℂ), Polynomial.eval ζ p = …
    choose z dz ez using this
    --> z : ℕ → ℂ[X];  dz : ∀ (k : ℕ), Polynomial.X ^ k ∣ z k
    --> ez : ∀ (k : ℕ) (ζ : ℂ), Polynomial.eval ζ (z k) = tZ (proj L) (F.K ζ) (vertex F.g F.T) k ∅ 0
    obtain ⟨n, hn, hN⟩ : ∃ n, #(avail (proj L) ∅) * M < n ∧ N < n := exists_ge_ge (_ + 1) (N + 1)
    refine ⟨∑ k ∈ range n, z k, fun ζ h => by simp only [dualZ_eq F hz hn h, Polynomial.eval_finset_sum, ez], ?_⟩
    --> ⊢ Polynomial.X ^ N ∣ Polynomial.derivative (∑ k ∈ range n, z k) - … * ∑ k ∈ range n, z k
    have := newton_deriv (z := z) (q := fun k => (L + 1) ^ 3 • P k) (N := N) (Polynomial.funext (by simp [ez, tZ_one]))
      (by simp [P0]) fun k hk => Polynomial.funext fun ζ => by
        --> k : ℕ;  hk : k ≤ N;  ζ : ℂ
        --> ⊢ Polynomial.eval ζ (↑k * z k) = Polynomial.eval ζ (∑ p ∈ HasAntidiagonal.antidiagonal k, ↑p.1 * (L + 1) ^ 3 • P p.1 * z p.2)
        rw [Polynomial.eval_natCast_mul, ez, tC_root hf far, Polynomial.eval_finset_sum]
        --> ⊢ ∑ p ∈ HasAntidiagonal.antidiagonal k, ↑p.1 * (↑(Fintype.card (Site (L + 1))) * rootSum (tC (proj L) (F.K ζ) (vertex F.g F.T)) p.1) * tZ (proj L) (F.K ζ) (vertex F.g F.T) p.2 ∅ 0 = ∑ i ∈ HasAntidiagonal.antidiagonal k, Polynomial.eval ζ (↑i.1 * (L + 1) ^ 3 • P i.1 * z i.2)
        exact sum_congr rfl fun p hp => by simp [ez, hL p.1 (by simp at hp ⊢; /-> p : ℕ × ℕ;  hp : p.1 + p.2 = k  ⊢ p.1 ≤ N -/ omega)]
    --> this : ∀ k ≤ N, Polynomial.derivative (z k) = ∑ p ∈ HasAntidiagonal.antidiagonal k, Polynomial.derivative ((L + 1) ^ 3 • P p.1) * z p.2
    rw [← AdjoinRoot.mk_eq_mk, map_sum Polynomial.derivative P, smul_sum, map_mul]
    --> ⊢ (AdjoinRoot.mk (Polynomial.X ^ N)) (Polynomial.derivative (∑ k ∈ range n, z k)) = (AdjoinRoot.mk (Polynomial.X ^ N)) (∑ x ∈ range (N + 1), (L + 1) ^ 3 • Polynomial.derivative (P x)) * (AdjoinRoot.mk (Polynomial.X ^ N)) (∑ k ∈ range n, z k)
    simp only [map_sum]
    --> ⊢ ∑ x ∈ range n, (AdjoinRoot.mk (Polynomial.X ^ N)) (Polynomial.derivative (z x)) = (∑ x ∈ range (N + 1), (AdjoinRoot.mk (Polynomial.X ^ N)) ((L + 1) ^ 3 • Polynomial.derivative (P x))) * ∑ x ∈ range n, (AdjoinRoot.mk (Polynomial.X ^ N)) (z x)
    refine sum_nilpotent hN (fun k hk => by simp only [this k hk, map_sum, map_mul, map_nsmul]) (fun k hk => ?_) fun i j h => ?_
    --> k : ℕ;  hk : k > N  ⊢ (AdjoinRoot.mk (Polynomial.X ^ N)) (Polynomial.derivative (z k)) = 0
    · exact AdjoinRoot.mk_eq_zero.2 ((pow_dvd_pow _ (by omega)).trans (Polynomial.pow_sub_one_dvd_derivative_of_pow_dvd (dz k)))
    --> i j : ℕ;  h : N < i + j
    --> ⊢ (AdjoinRoot.mk (Polynomial.X ^ N)) ((L + 1) ^ 3 • Polynomial.derivative (P i)) * (AdjoinRoot.mk (Polynomial.X ^ N)) (z j) = 0
    rw [← map_mul, AdjoinRoot.mk_eq_zero, nsmul_eq_mul]
    --> ⊢ Polynomial.X ^ N ∣ ↑((L + 1) ^ 3) * Polynomial.derivative (P i) * z j
    refine (pow_dvd_pow _ (by omega : N ≤ i - 1 + j)).trans ?_
    --> ⊢ Polynomial.X ^ (i - 1 + j) ∣ ↑((L + 1) ^ 3) * Polynomial.derivative (P i) * z j
    rw [pow_add]
    --> ⊢ Polynomial.X ^ (i - 1) * Polynomial.X ^ j ∣ ↑((L + 1) ^ 3) * Polynomial.derivative (P i) * z j
    exact mul_dvd_mul ((Polynomial.pow_sub_one_dvd_derivative_of_pow_dvd (dP i)).mul_left _) (dz j)
  --> ζ : ℂ
  exact (exists_expansion F hf ζ).imp fun C h => ⟨h.1, fun k =>
    have ⟨L, a, b⟩ := ((hP k).and (h.2 k)).exists
    (a ζ).trans b.symm⟩

theorem K_neg (ζ x) : F.K ζ (-x) = F.K ζ x := funext fun _ => Model.realSpace_neg ..

/-- What Tail starts from. -/
theorem tail_input {P : ℕ → ℂ[X]} {c} (hc : NormBound (vertex F.g F.T) c)
    (h : ∀ ζ, ∃ C, Expansion (F.K ζ) (vertex F.g F.T) C ∧ ∀ k, (P k).eval ζ = rootSum C k) :
    ∀ κ ≥ 0, ∃ N, Majorant κ c N ∧ ∀ ζ, LineBound (F.K ζ) κ → ∀ k, ‖(P k).eval ζ‖ ≤ rootMass κ c N k :=
  fun κ κ0 => (majorant (vertex_antisym _ _) hc κ0).imp fun N hN => ⟨hN.1, fun ζ hκ k =>
    have ⟨C, hC, e⟩ := h ζ
    e k ▸ hN.2 _ C (K_neg F ζ) hκ hC k⟩

end
end Hub.Graph
end

section -- Hub.Fock.Trotter

namespace Hub.Fock
noncomputable section
open Matrix Finset NormedSpace
open scoped Matrix.Norms.L2Operator

theorem log_near {x y a b : ℝ} (h1 : |x - 1| ≤ a) (ha : a ≤ 1 / 2) (h2 : |x - 1 - y| + 2 * a ^ 2 ≤ b) :
    ∃ l, |y - l| ≤ b ∧ x = Real.exp l := by
  obtain ⟨_, _⟩ := abs_le.1 h1
  --> left✝ : -a ≤ x - 1;  right✝ : x - 1 ≤ a
  have h : 0 < x := by linarith
  refine ⟨Real.log x, ?_, (Real.exp_log h).symm⟩
  --> ⊢ |y - Real.log x| ≤ b
  have := Real.log_le_sub_one_of_pos h
  --> this : Real.log x ≤ x - 1
  have := Real.one_sub_inv_le_log_of_pos h
  --> this : 1 - x⁻¹ ≤ Real.log x
  have : x⁻¹ ≤ 2 - x + 2 * a ^ 2 := by rw [inv_le_iff_one_le_mul₀ h]; /-> ⊢ 1 ≤ (2 - x + 2 * a ^ 2) * x -/ nlinarith [sq_nonneg a]
  rw [abs_le]; /-> ⊢ -b ≤ y - Real.log x ∧ y - Real.log x ≤ b -/ constructor <;> nlinarith [le_abs_self (x - 1 - y), neg_abs_le (x - 1 - y), sq_nonneg a]

theorem decay_near {e : ℝ} (h : |e| ≤ 7) : ∃ l, |(M : ℝ)⁻¹ * -e - l| ≤ 200 / M ^ 2 ∧ decay e = Real.exp l := by
  obtain ⟨_, _⟩ := abs_le.1 h
  --> left✝ : -7 ≤ e;  right✝ : e ≤ 7
  have hM := M_real
  --> hM : ↑M = 2 ^ 56
  have h0 : M ≤ 2 * M + e := by linarith
  have h1 : 0 < 2 * M + e := by linarith
  have : decay e - 1 - (M : ℝ)⁻¹ * -e = e ^ 2 / (M * (2 * M + e)) := by
    have := M_real_pos
    --> this : 0 < ↑M
    unfold decay; field_simp; /-> ⊢ ↑M * (2 * ↑M - e - (2 * ↑M + e)) - -(e * (2 * ↑M + e)) = e ^ 2 -/ ring
  have : |decay e - 1 - (M : ℝ)⁻¹ * -e| ≤ 7 ^ 2 / (M * M) := by
    rw [this, abs_of_nonneg (by positivity), ← sq_abs]
    --> ⊢ |e| ^ 2 / (↑M * (2 * ↑M + e)) ≤ 7 ^ 2 / (↑M * ↑M)
    have := M_real_pos
    --> this : 0 < ↑M
    gcongr
  rw [hM] at this ⊢
  --> this : |decay e - 1 - (2 ^ 56)⁻¹ * -e| ≤ 7 ^ 2 / (2 ^ 56 * 2 ^ 56)
  --> ⊢ ∃ l, |(2 ^ 56)⁻¹ * -e - l| ≤ 200 / (2 ^ 56) ^ 2 ∧ decay e = Real.exp l
  refine log_near (a := 8 / 2 ^ 56) ?_ (by norm_num) (by grw [this]; /-> ⊢ 7 ^ 2 / (2 ^ 56 * 2 ^ 56) + 2 * (8 / 2 ^ 56) ^ 2 ≤ 200 / (2 ^ 56) ^ 2 -/ norm_num)
  --> ⊢ |decay e - 1| ≤ 8 / 2 ^ 56
  rw [abs_le] at this ⊢; /-> this : -(7 ^ 2 / (2 ^ 56 * 2 ^ 56)) ≤ decay e - 1 - (2 ^ 56)⁻¹ * -e ∧ decay e - 1 - (2 ^ 56)⁻¹ * -e ≤ 7 ^ 2 / (2 ^ 56 * 2 ^ 56)  ⊢ -(8 / 2 ^ 56) ≤ decay e - 1 ∧ decay e - 1 ≤ 8 / 2 ^ 56 -/ constructor <;> linarith

section
variable {J : Type} [LinearOrder J] [DecidableEq J] [Fintype J]

def gen (a : J × Bool) : Op J := if a.2 then cr a.1 else an a.1

theorem norm_gen (a : J × Bool) : ‖gen a‖ ≤ 1 := by
  have : ‖an a.1‖ * ‖an a.1‖ ≤ 1 := by
    rw [← l2_opNorm_conjTranspose_mul_self, an_conjTranspose, cr_an, l2_opNorm_diagonal,
      pi_norm_le_iff_of_nonneg zero_le_one]
    --> ⊢ ∀ (i : Finset J), ‖if a.1 ∈ i then 1 else 0‖ ≤ 1
    intro S; /-> S : Finset J  ⊢ ‖if a.1 ∈ S then 1 else 0‖ ≤ 1 -/ split_ifs <;> simp
  simp only [gen, apply_ite norm, ← an_conjTranspose, l2_opNorm_conjTranspose, ite_self]
  --> ⊢ ‖an a.1‖ ≤ 1
  nlinarith

theorem loc_quad (i j : J) (a : J × Bool) : Loc gen (cr i * an j * gen a - gen a * (cr i * an j))
    ((if i = a.1 then 2 else 0) + if j = a.1 then 2 else 0) := by
  have h (p : Prop) [Decidable p] (b : J × Bool) : Loc gen (if p then gen b else 0) (if p then 2 else 0) := by
    split_ifs; /-> h✝ : p  ⊢ Loc gen (gen b) 2 -/ exacts [.gen b, .zero]
  obtain ⟨k, _ | _⟩ := a
  --> k : J
  --> ⊢ Loc gen (cr i * an j * gen (k, false) - gen (k, false) * (cr i * an j)) ((if i = (k, false).1 then 2 else 0) + if j = (k, false).1 then 2 else 0)
  · refine (h (i = k) (j, false)).neg.mono ?_ (by grind)
    --> ⊢ cr i * an j * gen (k, false) - gen (k, false) * (cr i * an j) = -if i = k then gen (j, false) else 0
    change _ * an k - an k * _ = _
    --> ⊢ cr i * an j * an k - an k * (cr i * an j) = -if i = k then gen (j, false) else 0
    rw [mul_assoc, an_an, ← mul_assoc, an_cr]; simp [sub_mul, mul_assoc, gen, eq_comm]; /-> ⊢ (-if i = k then an j else 0) = -(cr i * (an k * an j)) - ((if i = k then an j else 0) - cr i * (an k * an j)) -/ abel
  --> k : J
  --> ⊢ Loc gen (cr i * an j * gen (k, true) - gen (k, true) * (cr i * an j)) ((if i = (k, true).1 then 2 else 0) + if j = (k, true).1 then 2 else 0)
  · refine (h (j = k) (i, true)).mono ?_ (by grind)
    --> ⊢ cr i * an j * gen (k, true) - gen (k, true) * (cr i * an j) = if j = k then gen (i, true) else 0
    change _ * cr k - cr k * _ = _
    --> ⊢ cr i * an j * cr k - cr k * (cr i * an j) = if j = k then gen (i, true) else 0
    rw [← mul_assoc, cr_cr, mul_assoc, an_cr]; /-> ⊢ cr i * ((if j = k then 1 else 0) - cr k * an j) - -(cr i * cr k) * an j = if j = k then gen (i, true) else 0 -/ simp [mul_sub, mul_assoc, gen]

def dΓ (h : Matrix J J ℂ) : Op J := ∑ i, ∑ j, h i j • (cr i * an j)

theorem loc_dΓ {h : Matrix J J ℂ} (hs : h.IsHermitian) (hh : ∀ i, ∑ j, ‖h i j‖ ≤ 7) (a : J × Bool) :
    Loc gen (dΓ h * gen a - gen a * dΓ h) 30 := by
  refine (Loc.sum fun i => Loc.sum fun j => (loc_quad i j a).smul (h i j)).mono
    (by simp [dΓ, sum_mul, mul_sum, smul_sub]) ?_
  --> ⊢ ∑ k, ∑ k_1, ‖h k k_1‖ * ((if k = a.1 then 2 else 0) + if k_1 = a.1 then 2 else 0) ≤ 30
  have (i : J) : ‖h i a.1‖ = ‖h a.1 i‖ := by rw [← hs.apply, norm_star]
  simp [mul_add, sum_add_distrib, this, ← sum_mul]
  --> ⊢ (∑ i, ‖h a.1 i‖) * 2 + (∑ i, ‖h a.1 i‖) * 2 ≤ 30
  linarith [hh a.1]

theorem dΓ_hermitian {h : Matrix J J ℂ} (hs : h.IsHermitian) : (dΓ h).IsHermitian := by
  simp only [IsHermitian, dΓ, conjTranspose_sum, conjTranspose_smul, hs.apply, conjTranspose_mul, an_conjTranspose,
    cr_conjTranspose]
  --> ⊢ ∑ x, ∑ x_1, h x_1 x • (cr x_1 * an x) = ∑ i, ∑ j, h i j • (cr i * an j)
  exact sum_comm

def hole (i : J) : Op J := (2⁻¹ : ℂ) • 1 - cr i * an i

theorem loc_hole (i : J) : Loc gen (hole i) 5 :=
  ((Loc.one.smul 2⁻¹).add ((Loc.gen (i, true)).mul (.gen (i, false))).neg).mono (sub_eq_add_neg ..) (by norm_num)

theorem loc_hole_comm {i : J} {G : Op J} {a : ℝ} (h : Loc gen (cr i * an i * G - G * (cr i * an i)) a) :
    Loc gen (hole i * G - G * hole i) a := by simpa [hole, sub_mul, mul_sub] using h.swap

def rot (U : unitaryGroup J ℂ) : Op J ≃⋆ₐ[ℂ] Op J := Unitary.conjStarAlgAut ℂ _ ⟨Γ U, mem_unitaryGroup_iff.2 <| by
  --> ⊢ Γ ↑U * star (Γ ↑U) = 1
  rw [star_eq_conjTranspose, ← Γ_conjTranspose, ← Γ_mul, ← Γ_one, ← U.2.2]; /-> ⊢ Γ (↑U * (↑U)ᴴ) = Γ (↑U * star ↑U) -/ rfl⟩

theorem rot_apply (U : unitaryGroup J ℂ) (X : Op J) : rot U X = Γ U * X * Γ (star U.1) :=
  congrArg (Γ U * X * ·) (Γ_conjTranspose U.1).symm

theorem rot_cre (U : unitaryGroup J ℂ) (v : J → ℂ) : rot U (cre v) = cre (U.1 *ᵥ v) := by
  simp [rot_apply, Γ_cre, mul_assoc, ← Γ_mul, Γ_one]

theorem rot_ann (U : unitaryGroup J ℂ) (w : J → ℂ) : rot U (ann w) = ann (w ᵥ* star U.1) := by
  rw [rot_apply, mul_assoc, ann_Γ]; /-> ⊢ Γ ↑U * (Γ (star ↑U) * ann (w ᵥ* star ↑U)) = ann (w ᵥ* star ↑U) -/ simp [← mul_assoc, ← Γ_mul, Γ_one]

theorem trace_rot (U : unitaryGroup J ℂ) (X : Op J) : (rot U X).trace = X.trace := by
  rw [rot_apply, trace_mul_cycle]; /-> ⊢ (Γ (star ↑U) * Γ ↑U * X).trace = trace X -/ simp [← Γ_mul, Γ_one]

theorem rot_half (V : unitaryGroup J ℂ) (a : J) : rot V (half (star (V.1 a)) (V.1 a)) = hole a := by
  have h1 : V.1 *ᵥ star (V.1 a) = Pi.single a 1 := funext fun b => by rw [Pi.single_apply]; /-> b : J  ⊢ (↑V *ᵥ star (↑V a)) b = if b = a then 1 else 0 -/ exact congrFun₂ V.2.2 b a
  have h2 : V.1 a ᵥ* star V.1 = Pi.single a 1 := funext fun b => (congrFun₂ V.2.2 a b).trans one_eq_pi_single
  rw [half, map_sub, map_smul, map_one, map_mul, rot_cre, rot_ann, hole, h1, h2, cre_single, ann_single]

theorem orbitals_unitary (V : unitaryGroup J ℂ) {e : J → ℝ} (he : ∀ j, |e j| ≤ 7) :
    Orbitals e (fun a => star (V.1 a)) fun a => V.1 a :=
  ⟨fun j => by linarith [M_real, abs_le.1 (he j)], fun a b => congrFun₂ V.2.2 a b⟩

theorem dΓ_rot (U : unitaryGroup J ℂ) (d : J → ℂ) :
    dΓ (U.1 * diagonal d * U.1ᴴ) = rot U (diagonal fun S => ∑ i ∈ S, d i) := by
  have : (diagonal fun S => ∑ i ∈ S, d i) = ∑ i, d i • (cre (Pi.single i 1) * ann (Pi.single i 1)) := by
    ext; /-> i✝ j✝ : Finset J  ⊢ diagonal (fun S => ∑ i ∈ S, d i) i✝ j✝ = (∑ i, d i • (cre (Pi.single i 1) * ann (Pi.single i 1))) i✝ j✝ -/ simp [cre_single, ann_single, cr_an, Matrix.sum_apply, diagonal_apply]
  simp only [this, map_sum, map_smul, map_mul, rot_cre, rot_ann]
  --> ⊢ dΓ (↑U * diagonal d * (↑U)ᴴ) = ∑ x, d x • (cre (↑U *ᵥ Pi.single x 1) * ann (Pi.single x 1 ᵥ* star ↑U))
  simp only [cre, ann, sum_mul_sum, smul_sum, dΓ, mul_apply (N := U.1ᴴ), sum_smul, smul_mul_smul, smul_smul]
  --> ⊢ ∑ x, ∑ x_1, ∑ i, ((↑U * diagonal d) x i * (↑U)ᴴ i x_1) • (cr x * an x_1) = ∑ x, ∑ x_1, ∑ x_2, (d x * ((↑U *ᵥ Pi.single x 1) x_1 * (Pi.single x 1 ᵥ* star ↑U) x_2)) • (cr x_1 * an x_2)
  rw [sum_comm_cycle]
  --> ⊢ ∑ z, ∑ x, ∑ y, ((↑U * diagonal d) x z * (↑U)ᴴ z y) • (cr x * an y) = …
  congr! 4; simp; /-> x✝² : J;  a✝² : x✝² ∈ univ;  x✝¹ : J;  a✝¹ : x✝¹ ∈ univ;  x✝ : J;  a✝ : x✝ ∈ univ  ⊢ ↑U x✝¹ x✝² * d x✝² * (starRingEnd ℂ) (↑U x✝ x✝²) = d x✝² * (↑U x✝¹ x✝² * (starRingEnd ℂ) (↑U x✝ x✝²)) -/ ring

theorem near_sum {n X : Type} [Fintype n] [DecidableEq n] [Fintype X] {a b : X → n → ℝ} {δ : ℝ}
    (h : ∀ x S, ∃ l, |a x S - l| ≤ δ ∧ b x S = Real.exp l) :
    Near (Fintype.card X * δ) (exp (diagonal fun S => ∑ x, (a x S : ℂ))) (diagonal fun S => ∏ x, (b x S : ℂ)) := by
  choose l h1 h2 using h
  --> l : X → n → ℝ;  h1 : ∀ (x : X) (S : n), |a x S - l x S| ≤ δ
  --> h2 : ∀ (x : X) (S : n), b x S = Real.exp (l x S)
  have := near_diagonal (a := fun S => ∑ x, a x S) (b := fun S => ∑ x, l x S) (δ := Fintype.card X * δ) fun S => by
    --> S : n  ⊢ |∑ x, a x S - ∑ x, l x S| ≤ ↑(Fintype.card X) * δ
    grw [← sum_sub_distrib, abs_sum_le_sum_abs, sum_le_sum fun x _ => h1 x S]; /-> ⊢ ∑ i, δ ≤ ↑(Fintype.card X) * δ -/ simp
  --> this : Near (↑(Fintype.card X) * δ) (diagonal fun i => ↑(Real.exp (∑ x, a x i))) (diagonal fun i => ↑(Real.exp (∑ x, l x i)))
  simpa [exp_diagonal, Pi.exp_def, h2, ← Complex.exp_eq_exp_ℂ, Complex.exp_sum] using this

theorem near_free (U : unitaryGroup J ℂ) {e : J → ℝ} (he : ∀ j, |e j| ≤ 7) : Near (Fintype.card J * (200 / M ^ 2))
    (exp ((M : ℝ)⁻¹ • dΓ (U.1 * diagonal (fun j => -(e j : ℂ)) * U.1ᴴ))) (rot U (boltz e)) := by
  have : Near _ (rot U _) (rot U _) := (near_sum (a := fun j (S : Finset J) => if j ∈ S then (M : ℝ)⁻¹ * -e j else 0)
    (b := fun j S => if j ∈ S then decay (e j) else 1) (δ := 200 / M ^ 2) fun j S => by
      --> j : J;  S : Finset J
      --> ⊢ ∃ l, |(if j ∈ S then (↑M)⁻¹ * -e j else 0) - l| ≤ 200 / ↑M ^ 2 ∧ (if j ∈ S then decay (e j) else 1) = Real.exp l
      split_ifs; exacts [decay_near (he j), ⟨0, by simp; positivity, by simp⟩]).conj (Γ U)
  --> this : Near (↑(Fintype.card J) * (200 / ↑M ^ 2)) ((rot U) (exp (diagonal fun S => ∑ x, ↑(if x ∈ S then (↑M)⁻¹ * -e x else 0)))) ((rot U) (diagonal fun S => ∏ x, ↑(if x ∈ S then decay (e x) else 1)))
  let _ := NormedAlgebra.restrictScalars ℚ ℂ (Op J)
  have h (X : Op J) : rot U (exp X) = exp (rot U X) := map_exp (rot U) (by rw [funext (rot_apply U)]; fun_prop) X
  rw [h] at this
  --> this : Near … (exp ((rot U) …)) …
  rw [dΓ_rot, ← Complex.coe_smul, ← map_smul, ← diagonal_smul, boltz, Γ_diagonal]
  --> ⊢ Near … (exp ((rot U) (diagonal (↑(↑M)⁻¹ • fun S => ∑ i ∈ S, -↑(e i))))) ((rot U) (diagonal fun S => ∏ i ∈ S, ↑(decay (e i))))
  simpa [apply_ite Complex.ofReal, mul_sum, Pi.smul_def] using this

end

section
variable {X : Type} [DecidableEq X] [Fintype X] [LinearOrder (X × Fin 2)]

variable (X) in
def inter : Op (X × Fin 2) := ∑ x, (-9 / 5 : ℂ) • (hole (x, 0) * hole (x, 1))

theorem loc_inter {G : Op (X × Fin 2)} {b : X × Fin 2 → ℝ} (h : ∀ i, Loc gen (cr i * an i * G - G * (cr i * an i)) (b i)) :
    Loc gen (inter X * G - G * inter X) (9 * ∑ i, b i) := by
  refine (Loc.sum fun x => ((loc_hole (x, 0)).leibniz (loc_hole (x, 1)) (loc_hole_comm (h _))
    (loc_hole_comm (h _))).smul (-9 / 5)).mono (by simp [inter, sum_mul, mul_sum, smul_sub]) ?_
  --> ⊢ ∑ k, ‖-9 / 5‖ * (b (k, 0) * 5 + 5 * b (k, 1)) ≤ 9 * ∑ i, b i
  rw [Fintype.sum_prod_type, mul_sum]
  --> ⊢ ∑ k, ‖-9 / 5‖ * (b (k, 0) * 5 + 5 * b (k, 1)) ≤ ∑ i, 9 * ∑ y, b (i, y)
  gcongr 1; norm_num; /-> k : X;  a✝ : k ∈ univ  ⊢ 9 / 5 * (b (k, 0) * 5 + 5 * b (k, 1)) ≤ 9 * (b (k, 0) + b (k, 1)) -/ linarith

theorem near_inter : (inter X).IsHermitian ∧ Near (Fintype.card X * (1 / M ^ 2)) (exp ((M : ℝ)⁻¹ • inter X))
    (univ.toList.map fun x : X => 1 - (coupling : ℂ) • (hole (x, (0 : Fin 2)) * hole (x, 1))).prod := by
  let ν (x : X) (S : Finset (X × Fin 2)) : ℝ := if (x, 0) ∈ S ↔ (x, 1) ∈ S then 1 / 4 else -1 / 4
  have h (x : X) : hole (x, 0) * hole (x, 1) = diagonalAlgHom ℂ fun S => (ν x S : ℂ) := by
    simp only [hole, cr_an, smul_one_eq_diagonal, diagonal_sub, diagonal_mul_diagonal, diagonalAlgHom_apply, ν]
    --> ⊢ (diagonal fun i => (2⁻¹ - if (x, 0) ∈ i then 1 else 0) * (2⁻¹ - if (x, 1) ∈ i then 1 else 0)) = diagonal fun S => ↑(if (x, 0) ∈ S ↔ (x, 1) ∈ S then 1 / 4 else -1 / 4)
    congr! 2; /-> x✝ : Finset (X × Fin 2)  ⊢ (2⁻¹ - if (x, 0) ∈ x✝ then 1 else 0) * (2⁻¹ - if (x, 1) ∈ x✝ then 1 else 0) = ↑(if (x, 0) ∈ x✝ ↔ (x, 1) ∈ x✝ then 1 / 4 else -1 / 4) -/ split_ifs <;> first | tauto | norm_num
  have := near_sum (a := fun x S => -coupling * ν x S) (b := fun x S => 1 - coupling * ν x S) (δ := 1 / M ^ 2) fun x S => by
    --> x : X;  S : Finset (X × Fin 2)
    --> ⊢ ∃ l, |-coupling * ν x S - l| ≤ 1 / ↑M ^ 2 ∧ 1 - coupling * ν x S = Real.exp l
    unfold ν; /-> ⊢ ∃ l, |(-coupling * if (x, 0) ∈ S ↔ (x, 1) ∈ S then 1 / 4 else -1 / 4) - l| ≤ 1 / ↑M ^ 2 ∧ (1 - coupling * if (x, 0) ∈ S ↔ (x, 1) ∈ S then 1 / 4 else -1 / 4) = Real.exp l -/ split_ifs <;> apply log_near (a := 1 / 2 / M) <;> norm_num [coupling, M_real]
  --> this : Near (↑(Fintype.card X) * (1 / ↑M ^ 2)) (exp (diagonal fun S => ∑ x, ↑(-coupling * ν x S))) (diagonal fun S => ∏ x, ↑(1 - coupling * ν x S))
  simp only [inter, h, ← Complex.coe_smul, ← map_smul, ← map_sum, ← map_one (diagonalAlgHom (α := ℂ) ℂ), ← map_sub]
  --> ⊢ IsHermitian ((diagonalAlgHom ℂ) (∑ x, (-9 / 5) • fun S => ↑(ν x S))) ∧ Near (↑(Fintype.card X) * (1 / ↑M ^ 2)) (exp ((diagonalAlgHom ℂ) (↑(↑M)⁻¹ • ∑ x, (-9 / 5) • fun S => ↑(ν x S)))) (List.map (fun x => (diagonalAlgHom ℂ) (1 - ↑coupling • fun S => ↑(ν x S))) univ.toList).prod
  refine ⟨isHermitian_diagonal_iff.2 fun S => by simp [IsSelfAdjoint], ?_⟩
  --> ⊢ Near (↑(Fintype.card X) * (1 / ↑M ^ 2)) (exp ((diagonalAlgHom ℂ) (↑(↑M)⁻¹ • ∑ x, (-9 / 5) • fun S => ↑(ν x S)))) (List.map (fun x => (diagonalAlgHom ℂ) (1 - ↑coupling • fun S => ↑(ν x S))) univ.toList).prod
  rw [← Function.comp_def (diagonalAlgHom ℂ), ← List.map_map, ← map_list_prod, prod_map_toList]
  --> ⊢ Near (↑(Fintype.card X) * (1 / ↑M ^ 2)) … ((diagonalAlgHom ℂ) (∏ x, (1 - ↑coupling • fun S => ↑(ν x S))))
  simp only [diagonalAlgHom_apply]
  --> ⊢ Near (↑(Fintype.card X) * (1 / ↑M ^ 2)) (exp (diagonal …)) (diagonal …)
  refine (congrArg₂ (fun a b => Near _ (exp (diagonal a)) (diagonal b)) ?_ ?_).mp this <;> ext <;>
    simp [mul_sum, coupling, ← sum_neg_distrib]
  --> x✝ : Finset (X × Fin 2)  ⊢ ∑ x, -(9 / (5 * ↑M) * ↑(ν x x✝)) = ∑ i, (↑M)⁻¹ * (-9 / 5 * ↑(ν i x✝))
  congr! 1; /-> x✝ : X;  a✝ : x✝ ∈ univ  ⊢ -(9 / (5 * ↑M) * ↑(ν x✝ x✝¹)) = (↑M)⁻¹ * (-9 / 5 * ↑(ν x✝ x✝¹)) -/ ring

theorem trotter_general {U h : Matrix X X ℂ} (hU : Uᴴ * U = 1) {e : X → ℝ} (he : ∀ j, |e j| ≤ 7)
    (hh : h = U * diagonal (fun j => -(e j : ℂ)) * Uᴴ) (h7 : ∀ x, ∑ y, ‖h x y‖ ≤ 7) :
    let Z := ‖(exp (dΓ (blockDiagonal fun _ => h) + inter X)).trace‖
    let G := fullKer fun n => U * diagonal (fun j => prop (e j) n) * Uᴴ
    Z ≠ 0 ∧ ∃ r : ℝ, |r| ≤ 3000 / M * Fintype.card X ∧ Z = Real.exp r * zfree e ^ 2 * ‖pairing G G‖ := by
  intro Z G
  --> Z : ℝ;  G : Matrix (Time × X) (Time × X) ℂ
  --> ⊢ Z ≠ 0 ∧ ∃ r, |r| ≤ 3000 / ↑M * ↑(Fintype.card X) ∧ Z = Real.exp r * zfree e ^ 2 * ‖pairing G G‖
  have hs : h.IsHermitian := hh ▸ isHermitian_mul_mul_conjTranspose _ (by simp [isHermitian_diagonal_iff, IsSelfAdjoint])
  replace hs : (blockDiagonal fun _ : Fin 2 => h).IsHermitian := by simp [IsHermitian, hs.eq]
  --> hs : (blockDiagonal fun x => h).IsHermitian
  refine ⟨norm_ne_zero_iff.2 (trace_exp_ne_zero ((dΓ_hermitian hs).add near_inter.1)), ?_⟩
  --> ⊢ ∃ r, |r| ≤ 3000 / ↑M * ↑(Fintype.card X) ∧ Z = Real.exp r * zfree e ^ 2 * ‖pairing G G‖
  have hA := loc_dΓ hs (by simpa [Fintype.sum_prod_type, blockDiagonal_apply, apply_ite norm])
  --> hA : ∀ (a : (X × Fin 2) × Bool), Loc gen (dΓ (blockDiagonal fun x => h) * gen a - gen a * dΓ (blockDiagonal fun x => h)) 30
  let V : unitaryGroup (X × Fin 2) ℂ := ⟨blockDiagonal fun _ => U, mem_unitaryGroup_iff'.2 <| by
    --> ⊢ (star (blockDiagonal fun x => U) * blockDiagonal fun x => U) = 1
    rw [star_eq_conjTranspose, blockDiagonal_conjTranspose, ← blockDiagonal_mul, hU]; /-> ⊢ (blockDiagonal fun k => 1) = 1 -/ exact blockDiagonal_one⟩
  have hV (d : X → ℂ) : V.1 * diagonal (fun j => d j.1) * V.1ᴴ = blockDiagonal fun _ => U * diagonal d * Uᴴ := by simp [V]
  --> hV : ∀ (d : X → ℂ), (↑V * diagonal fun j => d j.1) * (↑V)ᴴ = blockDiagonal fun x => U * diagonal d * Uᴴ
  have hW := fun a => (loc_inter (X := X) fun i => loc_quad i i a).mono (b := 60) rfl (by norm_num [sum_add_distrib])
  --> hW : ∀ (a : (X × Fin 2) × Bool), Loc gen (inter X * gen a - gen a * inter X) 60
  have hC := loc_inter fun i => ((Loc.gen (g := gen) (i, true)).leibniz (.gen (i, false)) (hA _).swap (hA _).swap :)
  --> hC : Loc gen (inter X * dΓ (blockDiagonal fun x => h) - dΓ (blockDiagonal fun x => h) * inter X) (9 * ∑ i, (30 * 2 + 2 * 30))
  obtain ⟨r1, b1, e1⟩ := trotter_local (s := (M : ℝ)⁻¹) norm_gen hA hW hC
    (dΓ_hermitian hs) near_inter.1 (by positivity) (by positivity) (by norm_num [M_real])
  --> r1 : ℝ;  b1 : |r1| ≤ ↑M * ((9 * ∑ i, (30 * 2 + 2 * 30)) * (↑M)⁻¹ ^ 2)
  --> e1 : trPow (exp ((↑M)⁻¹ • (dΓ (blockDiagonal fun x => h) + inter X))) = Real.exp r1 * trPow (exp ((↑M)⁻¹ • dΓ (blockDiagonal fun x => h)) * exp ((↑M)⁻¹ • inter X))
  have n2 := near_free V fun j => he j.1
  --> n2 : Near (↑(Fintype.card (X × Fin 2)) * (200 / ↑M ^ 2)) (exp ((↑M)⁻¹ • dΓ ((↑V * diagonal fun j => -↑(e j.1)) * (↑V)ᴴ))) ((rot V) (boltz fun j => e j.1))
  rw [hV fun j => -(e j : ℂ), ← hh] at n2
  --> n2 : Near … (exp ((↑M)⁻¹ • dΓ (blockDiagonal fun x => h))) ((rot V) (boltz fun j => e j.1))
  obtain ⟨r2, b2, e2⟩ := n2.log_mul (by positivity) near_inter.2.1
  --> r2 : ℝ;  b2 : |r2| ≤ ↑M * (↑(Fintype.card (X × Fin 2)) * (200 / ↑M ^ 2))
  --> e2 : trPow (exp ((↑M)⁻¹ • inter X) * exp ((↑M)⁻¹ • dΓ (blockDiagonal fun x => h))) = Real.exp r2 * trPow (exp ((↑M)⁻¹ • inter X) * (rot V) (boltz fun j => e j.1))
  obtain ⟨r3, b3, e3⟩ := near_inter.2.log_mul (by positivity) n2.2.1
  --> r3 : ℝ;  b3 : |r3| ≤ ↑M * (↑(Fintype.card X) * (1 / ↑M ^ 2))
  --> e3 : trPow ((rot V) (boltz fun j => e j.1) * exp ((↑M)⁻¹ • inter X)) = Real.exp r3 * trPow ((rot V) (boltz fun j => e j.1) * (List.map (fun x => 1 - ↑coupling • (hole (x, 0) * hole (x, 1))) univ.toList).prod)
  have e4 := transfer_joint (orbitals_unitary V fun j => he j.1) (fun n => U * diagonal (fun j => prop (e j) n) * Uᴴ)
    (fun n => by rw [← hV]; rfl) univ.nodup_toList (by simp)
  --> e4 : (((boltz fun j => e j.1) * (List.map (fun x => 1 - ↑coupling • (half (star (↑V (x, 0))) (↑V (x, 0)) * half (star (↑V (x, 1))) (↑V (x, 1)))) univ.toList).prod) ^ M).trace = ↑(zfree fun j => e j.1) * pairing (fullKer fun n => (U * diagonal fun j => prop (e j) n) * Uᴴ) (fullKer fun n => (U * diagonal fun j => prop (e j) n) * Uᴴ)
  rw [← trace_rot V] at e4
  --> e4 : trace ((rot V) …) = …
  simp only [map_pow, map_mul, map_list_prod, List.map_map, Function.comp_def, map_sub, map_one, map_smul, rot_half] at e4
  --> e4 : trace (((rot V) (boltz fun j => e j.1) * (List.map (fun x => 1 - ↑coupling • (hole (x, 0) * hole (x, 1))) univ.toList).prod) ^ M) = …
  rw [trPow_comm, e2, trPow_comm, e3, trPow, trPow, exp_slice, e4] at e1
  --> e1 : ‖(exp …).trace‖ = Real.exp r1 * (Real.exp r2 * (Real.exp r3 * ‖↑(zfree fun j => e j.1) * pairing (fullKer fun n => (U * diagonal fun j => prop (e j) n) * Uᴴ) (fullKer fun n => (U * diagonal fun j => prop (e j) n) * Uᴴ)‖))
  refine ⟨r1 + r2 + r3, ?_, e1.trans ?_⟩
  --> ⊢ |r1 + r2 + r3| ≤ 3000 / ↑M * ↑(Fintype.card X)
  · grw [abs_add_three, b1, b2, b3]
    --> ⊢ ↑M * ((9 * ∑ i, (30 * 2 + 2 * 30)) * (↑M)⁻¹ ^ 2) + ↑M * (↑(Fintype.card (X × Fin 2)) * (200 / ↑M ^ 2)) + ↑M * (↑(Fintype.card X) * (1 / ↑M ^ 2)) ≤ 3000 / ↑M * ↑(Fintype.card X)
    norm_num [M_real]; /-> ⊢ 72057594037927936 * (9 * (↑(Fintype.card X) * 2 * 120) * (1 / 5192296858534827628530496329220096)) + 72057594037927936 * (↑(Fintype.card X) * 2 * (25 / 649037107316853453566312041152512)) + 72057594037927936 * (↑(Fintype.card X) * (1 / 5192296858534827628530496329220096)) ≤ 375 / 9007199254740992 * ↑(Fintype.card X) -/ linarith [(Fintype.card X).cast_nonneg (α := ℝ)]
  --> ⊢ Real.exp r1 * (Real.exp r2 * (Real.exp r3 * ‖↑(zfree fun j => e j.1) * pairing (fullKer fun n => (U * diagonal fun j => prop (e j) n) * Uᴴ) (fullKer fun n => (U * diagonal fun j => prop (e j) n) * Uᴴ)‖)) = Real.exp (r1 + r2 + r3) * zfree e ^ 2 * ‖pairing G G‖
  · rw [show zfree (fun j : X × Fin 2 => e j.1) = zfree e ^ 2 by simp [zfree, Fintype.prod_prod_type, prod_pow]]
    --> ⊢ Real.exp r1 * (Real.exp r2 * (Real.exp r3 * ‖↑(zfree e ^ 2) * …‖)) = …
    simp [Real.exp_add, mul_assoc, G]

end

variable (L : ℕ) [NeZero L]

theorem rank_injective : (Problem.rank L).Injective := fun a b h => by
  --> ⊢ a = b
  have key {x y : ZMod L} {m n : ℕ} (h : x.val + L * m = y.val + L * n) : x = y ∧ m = n := by
    obtain rfl : x = y := by simpa using congrArg (Nat.cast (R := ZMod L)) h
    --> ⊢ x = x ∧ m = n
    simpa [NeZero.ne] using h
  unfold Problem.rank at h
  --> h : ↑a.2 + 2 * ((a.1 0).val + L * ((a.1 1).val + L * (a.1 2).val)) = ↑b.2 + 2 * ((b.1 0).val + L * ((b.1 1).val + L * (b.1 2).val))
  have hs : a.2 = b.2 := by omega
  obtain ⟨h0, h⟩ := key (Nat.mul_left_cancel two_pos (Nat.add_left_cancel (hs ▸ h)))
  --> h0 : a.1 0 = b.1 0;  h : (a.1 1).val + L * (a.1 2).val = (b.1 1).val + L * (b.1 2).val
  obtain ⟨h1, h⟩ := key h
  --> h1 : a.1 1 = b.1 1;  h : (a.1 2).val = (b.1 2).val
  refine Prod.ext (funext fun i => ?_) hs
  --> i : Fin 3  ⊢ a.1 i = b.1 i
  fin_cases i; /-> ⊢ a.1 ((fun i => i) ⟨0, ⋯⟩) = b.1 ((fun i => i) ⟨0, ⋯⟩) -/ exacts [h0, h1, ZMod.val_injective _ h]

abbrev modeOrder : LinearOrder (Problem.Mode L) := .lift' _ (rank_injective L)

attribute [local instance] modeOrder

theorem hamiltonian_eq : Complex.ofRealAm.mapMatrix (-Problem.hamiltonian L) = algebraMap ℂ _ (9 / 20 * L ^ 3 : ℝ) +
    (dΓ (blockDiagonal fun _ => -(hopping L + (9 / 10 : ℂ) • 1)) + inter (Site L)) := by
  have h1 (a) : Complex.ofRealAm.mapMatrix (Problem.c L a) = an a := by
    ext; simp [Problem.c, an, sgn, apply_ite Complex.ofReal]; /-> i✝ j✝ : Finset (Problem.Mode L)  ⊢ (if a ∉ i✝ ∧ j✝ = insert a i✝ then (-1) ^ #({b ∈ i✝ | Problem.rank L b < Problem.rank L a}) else 0) = if a ∉ i✝ ∧ j✝ = insert a i✝ then (-1) ^ #({j ∈ i✝ | j < a}) else 0 -/ rfl
  have h2 (a) : Complex.ofRealAm.mapMatrix (Problem.c L a)ᵀ = cr a := congrArg transpose (h1 a)
  have h3 (f : Site L → Site L → Op (Problem.Mode L)) :
      ∑ x, ∑ y, hopping L x y • f x y = -∑ x, ∑ i, (f x (x + Pi.single i 1) + f (x + Pi.single i 1) x) := by
    simp only [hopping, of_apply, neg_smul, sum_neg_distrib, sum_add_distrib, add_smul]
    --> ⊢ -(∑ x, ∑ x_1, (∑ x_2, if x_1 = x + Pi.single x_2 1 then 1 else 0) • f x x_1 + ∑ x, ∑ x_1, (∑ x_2, if x = x_1 + Pi.single x_2 1 then 1 else 0) • f x x_1) = -(∑ x, ∑ x_1, f x (x + Pi.single x_1 1) + ∑ x, ∑ x_1, f (x + Pi.single x_1 1) x)
    nth_rw 2 [sum_comm]
    --> ⊢ -(… + ∑ y, ∑ x, (∑ x_1, if x = y + Pi.single x_1 1 then 1 else 0) • f x y) = …
    simp only [Fin.sum_univ_three]; simp [add_smul, sum_add_distrib]
  have h4 (h : Matrix (Site L) (Site L) ℂ) :
      dΓ (blockDiagonal fun _ : Fin 2 => h) = ∑ x, ∑ y, h x y • ∑ s, cr (x, s) * an (y, s) := by
    simp [dΓ, Fintype.sum_prod_type, blockDiagonal_apply, sum_add_distrib]
  --> h4 : ∀ (h : Matrix (Site L) (Site L) ℂ), dΓ (blockDiagonal fun x => h) = ∑ x, ∑ y, h x y • ∑ s, cr (x, s) * an (y, s)
  have h5 : algebraMap ℂ (Op (Problem.Mode L)) (9 / 20 * L ^ 3 : ℝ) = ∑ _x : Site L, (9 / 20 : ℂ) • 1 := by
    rw [← sum_smul]; /-> ⊢ (algebraMap ℂ (Op (Problem.Mode L))) ↑(9 / 20 * ↑L ^ 3) = (∑ i, 9 / 20) • 1 -/ simp [Algebra.algebraMap_eq_smul_one, mul_comm]
  simp only [Problem.hamiltonian, Problem.hop, Problem.occupation, map_neg, map_sum, map_sub, map_smul, map_mul, map_add,
    h1, h2, h4, h5, Matrix.neg_apply, Matrix.add_apply, neg_smul, add_smul, sum_neg_distrib]
  --> ⊢ -∑ x, ((9 / 5) • (cr (x, 0) * an (x, 0) * (cr (x, 1) * an (x, 1))) - ∑ x_1, ∑ x_2, (cr (x, x_2) * an (x + Pi.single x_1 1, x_2) + cr (x + Pi.single x_1 1, x_2) * an (x, x_2))) = ∑ _x, (9 / 20) • 1 + (-∑ x, ∑ x_1, (hopping L x x_1 • ∑ s, cr (x, s) * an (x_1, s) + ((9 / 10) • 1) x x_1 • ∑ s, cr (x, s) * an (x_1, s)) + inter (Site L))
  simp only [sum_add_distrib, h3, smul_one_eq_diagonal (m := Site L), diagonal_apply, ite_smul, zero_smul, Fintype.sum_ite_eq]
  --> ⊢ -∑ x, (… - (∑ x_1, ∑ x_2, … + ∑ x_1, ∑ x_2, …)) = ∑ _x, (9 / 20) • 1 + (-(-(∑ x, ∑ x_1, ∑ s, cr (x, s) * an (x + Pi.single x_1 1, s) + ∑ x, ∑ x_1, ∑ s, cr (x + Pi.single x_1 1, s) * an (x, s)) + ∑ x, (9 / 10) • ∑ s, cr (x, s) * an (x, s)) + inter (Site L))
  simp only [inter, ← sum_neg_distrib, ← sum_add_distrib]
  --> ⊢ ∑ x, -(… - ∑ x_1, ∑ x_2, (… + …)) = ∑ x, ((9 / 20) • 1 + (-(∑ x_1, ∑ x_2, -(cr (x, x_2) * an (x + Pi.single x_1 1, x_2) + cr (x + Pi.single x_1 1, x_2) * an (x, x_2)) + …) + (-9 / 5) • (hole (x, 0) * hole (x, 1))))
  refine sum_congr rfl fun x _ => ?_
  --> x : Site L;  x✝ : x ∈ univ  ⊢ … = (9 / 20) • 1 + …
  simp only [hole, sub_mul, mul_sub, smul_one_mul, mul_smul_one, Fin.sum_univ_two, sum_add_distrib, sum_neg_distrib]
  module

theorem trotter_torus :
    |Real.log (Problem.partition L) / L ^ 3 - freePressure L - Real.log ‖zlattice L trueG‖ / L ^ 3| ≤ 5e-14 := by
  obtain ⟨h0, r, hr, h⟩ := trotter_general (Model.modes_unitary L) (h := -(hopping L + (9 / 10 : ℂ) • 1))
    (e := fun k => energy L k + 9 / 10) (fun k => by grw [abs_add_le, Model.abs_energy_le]; /-> k : Site L  ⊢ 6 + |9 / 10| ≤ 7 -/ norm_num)
    (by rw [← Model.ofEnergy_id, ← Model.ofEnergy_const, ← Model.ofEnergy_add, ← diagonal_neg, mul_neg, neg_mul]
        --> ⊢ (-ofEnergy L fun ε => ↑ε + 9 / 10) = -((modes L * diagonal fun j => ↑(energy L j + 9 / 10)) * (modes L)ᴴ)
        simp [ofEnergy])
    fun x => by
      --> x : Site L  ⊢ ∑ y, ‖(-(hopping L + (9 / 10) • 1)) x y‖ ≤ 7
      simp only [Matrix.neg_apply, norm_neg, Matrix.add_apply]
      --> ⊢ ∑ y, ‖hopping L x y + ((9 / 10) • 1) x y‖ ≤ 7
      grw [sum_le_sum fun y _ => norm_add_le (hopping L x y) _, sum_add_distrib]
      --> ⊢ ∑ x_1, ‖hopping L x x_1‖ + ∑ x_1, ‖((9 / 10) • 1) x x_1‖ ≤ 7
      simp only [hopping, of_apply, norm_neg, ← sub_eq_iff_eq_add (a := x)]
      --> ⊢ ∑ x_1, ‖∑ x_2, ((if x_1 = x + Pi.single x_2 1 then 1 else 0) + if x - Pi.single x_2 1 = x_1 then 1 else 0)‖ + ∑ x_1, ‖((9 / 10) • 1) x x_1‖ ≤ 7
      grw [sum_le_sum fun y _ => norm_sum_le_of_le _ fun i _ => norm_add_le _ _, sum_comm]
      --> ⊢ ∑ y, ∑ x_1, (‖if x_1 = x + Pi.single y 1 then 1 else 0‖ + ‖if x - Pi.single y 1 = x_1 then 1 else 0‖) + ∑ x_1, ‖((9 / 10) • 1) x x_1‖ ≤ 7
      norm_num [sum_add_distrib, apply_ite norm, one_apply]
  --> h0 : ‖trace (exp (dΓ (blockDiagonal fun x => -(hopping L + (9 / 10) • 1)) + inter (Site L)))‖ ≠ 0
  --> r : ℝ;  hr : |r| ≤ 3000 / ↑M * ↑(Fintype.card (Site L))
  --> h : ‖trace (exp (dΓ (blockDiagonal fun x => -(hopping L + (9 / 10) • 1)) + inter (Site L)))‖ = Real.exp r * (zfree fun k => energy L k + 9 / 10) ^ 2 * ‖pairing (fullKer fun n => (modes L * diagonal fun j => prop (energy L j + 9 / 10) n) * (modes L)ᴴ) (fullKer fun n => (modes L * diagonal fun j => prop (energy L j + 9 / 10) n) * (modes L)ᴴ)‖
  have e : Problem.partition L = (exp (Complex.ofRealAm.mapMatrix (-Problem.hamiltonian L))).trace := by
    let _ := NormedAlgebra.restrictScalars ℚ ℝ (Problem.Operator L)
    refine .trans ?_ (congrArg trace (map_exp Complex.ofRealAm.mapMatrix
      (continuous_id.matrix_map Complex.continuous_ofReal) _))
    --> ⊢ ↑(Problem.partition L) = (Complex.ofRealAm.mapMatrix (exp (-Problem.hamiltonian L))).trace
    exact Complex.ofReal_sum ..
  rw [hamiltonian_eq, Matrix.exp_add_of_commute _ _ (Algebra.commute_algebraMap_left _ _), ← algebraMap_exp_comm, ← Algebra.smul_def,
    trace_smul, ← Complex.exp_eq_exp_ℂ] at e
  --> e : ↑(Problem.partition L) = Complex.exp ↑(9 / 20 * ↑L ^ 3) • (exp (dΓ (blockDiagonal fun x => -(hopping L + (9 / 10) • 1)) + inter (Site L))).trace
  replace e := congrArg (Real.log ‖·‖) e
  --> e : Real.log ‖↑(Problem.partition L)‖ = Real.log ‖…‖
  rw [h] at h0
  --> h0 : Real.exp r * (zfree fun k => energy L k + 9 / 10) ^ 2 * ‖pairing (fullKer fun n => (modes L * diagonal fun j => prop (energy L j + 9 / 10) n) * (modes L)ᴴ) (fullKer fun n => (modes L * diagonal fun j => prop (energy L j + 9 / 10) n) * (modes L)ᴴ)‖ ≠ 0
  simp only [norm_smul, h, Complex.norm_exp_ofReal, Complex.norm_real, Real.norm_eq_abs, Real.log_abs] at e
  --> e : Real.log (Problem.partition L) = Real.log (Real.exp (9 / 20 * ↑L ^ 3) * (Real.exp r * (zfree fun k => energy L k + 9 / 10) ^ 2 * ‖pairing (fullKer fun n => (modes L * diagonal fun j => prop (energy L j + 9 / 10) n) * (modes L)ᴴ) (fullKer fun n => (modes L * diagonal fun j => prop (energy L j + 9 / 10) n) * (modes L)ᴴ)‖))
  have hz := zfree_pos fun k => energy L k + 9 / 10
  --> hz : 0 < zfree fun k => energy L k + 9 / 10
  have hp : ‖zlattice L trueG‖ ≠ 0 := right_ne_zero_of_mul h0
  change _ = Real.log (_ * (_ * ‖zlattice L trueG‖)) at e
  --> e : Real.log (Problem.partition L) = Real.log (Real.exp (9 / 20 * ↑L ^ 3) * (… * ‖zlattice L trueG‖))
  simp (disch := positivity) only [Real.log_mul, Real.log_exp, Real.log_pow] at e
  --> e : Real.log (Problem.partition L) = 9 / 20 * ↑L ^ 3 + (r + ↑2 * Real.log … + Real.log ‖zlattice L trueG‖)
  have key {e : ℝ} (he : |e| ≤ 7) : |Real.log (1 + decay e ^ M) - Real.log (1 + Real.exp (-e))| ≤ 200 / M := by
    have {a b : ℝ} (h : a ≤ 200 / M + b) : Real.log (1 + a.exp) - Real.log (1 + b.exp) ≤ 200 / M := by
      grw [sub_le_iff_le_add, Real.log_le_iff_le_exp (by positivity), h, Real.exp_add, Real.exp_add,
        Real.exp_log (by positivity)]
      --> ⊢ 1 + Real.exp (200 / ↑M) * Real.exp b ≤ Real.exp (200 / ↑M) * (1 + Real.exp b)
      simp [mul_add]; /-> ⊢ 0 ≤ 200 / ↑M -/ positivity
    obtain ⟨l, h1, h2⟩ := decay_near he
    --> l : ℝ;  h1 : |(↑M)⁻¹ * -e - l| ≤ 200 / ↑M ^ 2;  h2 : decay e = Real.exp l
    rw [h2, ← Real.exp_nat_mul, abs_sub_le_iff]
    --> ⊢ Real.log (1 + Real.exp (↑M * l)) - Real.log (1 + Real.exp (-e)) ≤ 200 / ↑M ∧ Real.log (1 + Real.exp (-e)) - Real.log (1 + Real.exp (↑M * l)) ≤ 200 / ↑M
    rw [abs_le, M_real] at h1
    --> h1 : -(200 / (2 ^ 56) ^ 2) ≤ (2 ^ 56)⁻¹ * -e - l ∧ (2 ^ 56)⁻¹ * -e - l ≤ 200 / (2 ^ 56) ^ 2
    constructor <;> apply this <;> rw [M_real] <;> linarith
  replace key := (abs_sum_le_sum_abs _ univ).trans (sum_le_sum fun k _ =>
    key (e := energy L k + 9 / 10) (by grw [abs_add_le, Model.abs_energy_le]; /-> k : Site L;  x✝ : k ∈ univ  ⊢ 6 + |9 / 10| ≤ 7 -/ norm_num))
  --> key : |∑ i, (Real.log (1 + decay (energy L i + 9 / 10) ^ M) - Real.log (1 + Real.exp (-(energy L i + 9 / 10))))| ≤ ∑ i, 200 / ↑M
  rw [zfree, Real.log_prod (prod_ne_zero_iff.1 hz.ne')] at e
  --> e : Real.log (Problem.partition L) = 9 / 20 * ↑L ^ 3 + (r + ↑2 * ∑ i, Real.log (1 + decay ((fun k => energy L k + 9 / 10) i) ^ M) + Real.log ‖zlattice L trueG‖)
  have hL : (0 : ℝ) < L ^ 3 := by have := NeZero.pos L; /-> this : 0 < L -/ positivity
  have hc : (Fintype.card (Site L) : ℝ) = L ^ 3 := by simp
  rw [sum_sub_distrib, sum_const, nsmul_eq_mul, card_univ] at key
  --> key : |∑ x, Real.log (1 + decay (energy L x + 9 / 10) ^ M) - ∑ x, Real.log (1 + Real.exp (-(energy L x + 9 / 10)))| ≤ ↑(Fintype.card (Site L)) * (200 / ↑M)
  rw [hc, M_real, abs_le] at key hr
  --> hr : -(3000 / 2 ^ 56 * ↑L ^ 3) ≤ r ∧ r ≤ 3000 / 2 ^ 56 * ↑L ^ 3
  --> key : -(↑L ^ 3 * (200 / 2 ^ 56)) ≤ … ∧ ∑ x, Real.log (1 + decay (energy L x + 9 / 10) ^ M) - ∑ x, Real.log (1 + Real.exp (-(energy L x + 9 / 10))) ≤ ↑L ^ 3 * (200 / 2 ^ 56)
  rw [e, freePressure, ← mul_sum, add_div' _ _ _ hL.ne', ← sub_div, ← sub_div, abs_le, le_div_iff₀ hL, div_le_iff₀ hL]
  constructor <;> push_cast <;> linarith

theorem trotter : ∀ᶠ L : ℕ in Filter.atTop, |Real.log (Problem.partition (L + 1)) / (L + 1) ^ 3 - freePressure (L + 1)
    - Real.log ‖zlattice (L + 1) trueG‖ / (L + 1) ^ 3| ≤ 1e-12 := .of_forall fun L => by
  --> ⊢ |Real.log (Problem.partition (L + 1)) / (↑L + 1) ^ 3 - freePressure (L + 1) - Real.log ‖zlattice (L + 1) trueG‖ / (↑L + 1) ^ 3| ≤ 1e-12
  grw [← Nat.cast_add_one, trotter_torus]; /-> ⊢ 5e-14 ≤ 1e-12 -/ norm_num

end
end Hub.Fock
end

section -- Hub.Hyper.Main
namespace Hub.Hyper
open Finset Numerics Model

theorem dense_denProd (F : Family) (L : ℕ) [NeZero L] {ρ : ℝ} (h0 : 0 < ρ) {S : Set ℂ} (c : IsClosed S)
    (h : ∀ ζ, ‖ζ‖ = ρ → F.denProd L ζ ≠ 0 → ζ ∈ S) (ζ : ℂ) (hζ : ‖ζ‖ = ρ) : ζ ∈ S := by
  have d : Differentiable ℂ (F.denProd L) := by
    unfold Family.denProd; simp only [Family.den, Family.poly, Polynomial.eval_finset_sum, Polynomial.eval_smul]; /-> ⊢ Differentiable ℂ fun ζ => (∏ x, ∏ k, (1 + F.T x * ∑ x_1 ∈ range F.D, ζ ^ (x_1 + 1) • Polynomial.eval (↑(energy L k)) (F.coeff x_1 x))) ^ 2 -/ fun_prop
  have p := (isPreconnected_sphere (by simp) (0 : ℂ) ρ).preperfect_of_nontrivial (U := Metric.sphere (0 : ℂ) ρ)
    ⟨-ρ, by simp [h0.le], ρ, by simp [h0.le], by simp [neg_eq_self, h0.ne']⟩ ζ (by simpa)
  --> p : AccPt ζ (Filter.principal (Metric.sphere 0 ρ))
  have q : ∀ᶠ w in nhdsWithin ζ {ζ}ᶜ, F.denProd L w ≠ 0 := Filter.not_frequently.1 fun e => by
    --> e : ∃ᶠ (x : ℂ) in nhdsWithin ζ {ζ}ᶜ, F.denProd L x = 0  ⊢ False
    simpa [Family.denProd, Family.den, Family.poly] using
      congrFun (AnalyticOnNhd.eq_of_frequently_eq (fun z _ => d.analyticAt z) analyticOnNhd_const e) 0
  exact Filter.Frequently.mem_of_closed ((((accPt_iff_frequently_nhdsNE.1 p).and_eventually q).mono
    fun w hw => h w (by simpa using hw.1) hw.2).filter_mono nhdsWithin_le_nhds) c

theorem sign_limsup {u : ℕ → ℝ} {c e B : ℝ} (s : ℕ) (h : ∀ᶠ n in .atTop, |u n - c| ≤ B ∧ (-1) ^ s * (u n - c) ≤ e) :
    (-1) ^ s * (Filter.limsup u .atTop - c) ≤ e := by
  obtain p | p := neg_one_pow_eq_or ℝ s <;>
    simp only [p, one_mul, neg_one_mul, neg_le (b := e), abs_le, le_sub_iff_add_le, sub_le_iff_le_add, Filter.eventually_and] at h ⊢
  --> p : (-1) ^ s = 1
  --> h : ((∀ᶠ (x : ℕ) in Filter.atTop, -B + c ≤ u x) ∧ ∀ᶠ (x : ℕ) in Filter.atTop, u x ≤ B + c) ∧ ∀ᶠ (x : ℕ) in Filter.atTop, u x ≤ e + c
  --> ⊢ Filter.limsup u Filter.atTop ≤ e + c
  exacts [Filter.limsup_le_of_le (.of_frequently_ge h.1.1.frequently) h.2, Filter.le_limsup_of_frequently_le h.2.frequently ⟨_, h.1.2⟩]

theorem K_poly (F : Family) (x n) : ∃ p : Polynomial ℂ, p.natDegree ≤ F.D ∧ ∀ ζ, p.eval ζ = F.K ζ x n := by
  refine ⟨∑ m ∈ range F.D, .monomial (m + 1) (realSpace (F.coeff m n) x), ?_, by simp [K_eq_sum, Polynomial.eval_finset_sum, mul_comm]⟩
  --> ⊢ (∑ m ∈ range F.D, (Polynomial.monomial (m + 1)) (realSpace (F.coeff m n) x)).natDegree ≤ F.D
  apply Polynomial.natDegree_sum_le_of_forall_le
  --> ⊢ ∀ i ∈ range F.D, ((Polynomial.monomial (i + 1)) (realSpace (F.coeff i n) x)).natDegree ≤ F.D
  exact fun m hm => (Polynomial.natDegree_monomial_le _).trans (mem_range.1 hm)

variable (f : NumHyper.Facts) (h : NumLocal.Facts) (hf : NumModel.Facts)
include f h hf

theorem zlattice_ne (L : ℕ) [NeZero L] {ζ : ℂ} (hζ : ‖ζ‖ ≤ 1) : zlattice L (model.G ζ) ≠ 0 ∧ model.denProd L ζ ≠ 0 :=
  have ⟨_, ρ, _, _, R, _⟩ := f.2.2.2.2.2.2.2.1
  have b := inside f h hf one_lt_two
  ⟨(goodBall f).zlattice_ne L b (by simpa [hy_Rl]) (hζ.trans ρ), denProd_ne L b (hζ.trans ρ)⟩

theorem zloc_ne : zloc g₀ g₀ ≠ 0 := by simpa [zlattice_zero, model_g] using (zlattice_ne f h hf 1 (ζ := 0) (by simp)).1

theorem partition_near : ∀ᶠ L : ℕ in .atTop, |Real.log (Problem.partition (L + 1)) / ((L : ℝ) + 1) ^ 3 - md_base - Real.log ‖zloc g₀ g₀‖
    - Real.log ‖model.dualZ (L + 1) md_z‖ / ((L : ℝ) + 1) ^ 3| ≤ hy_err - hy_A * hy_outer := by
  obtain ⟨ρ, -, -, R, -, r, m, t⟩ := f.2.2.2.2.2.2.2.1
  --> ρ : md_z ≤ md_rho 1;  R : hy_R 1 ≤ 0.92;  r : 8 ≤ hy_rad 0 0
  --> m : ∑ j ∈ range 63, (1 + |md_mu (j + 1)|) * 0.6 ^ j ≤ 3
  --> t : ∀ l < 20000, md_abs (md_tauT l 0) (md_tauT l 1) * md_abs (md_atT l 1 0) (md_atT l 1 1) ≤ 37e-3 ∧ hy_Rl 0 l + hy_d l < 1
  obtain ⟨z0, z1, -, -, hm, -⟩ := hf.1
  --> z0 : 0 < md_z;  z1 : md_z < 1;  hm : md_m0 < md_D
  filter_upwards [Filter.eventually_ge_atTop 63] with L hL
  --> L : ℕ;  hL : 63 ≤ L
  choose φ _ hφ using fun k => exists_angle (abs_energy_le (L + 1) k)
  --> φ : Site (L + 1) → ℝ;  h✝ : ∀ (k : Site (L + 1)), φ k ∈ Set.Icc 0 Real.pi
  --> hφ : ∀ (k : Site (L + 1)), energy (L + 1) k = 6 * Real.cos (φ k)
  have b := sharp_base (by omega) hφ h hf
  --> b : |freePressure (L + 1) - Real.log ‖model.denProd (L + 1) ↑md_z‖ / ↑(L + 1) ^ 3 - md_base| ≤ 75e-15
  have c := (goodBall f).close (L + 1) (z := md_z) (δ := hy_delta) (inside f h hf two_pos)
    (w := fun n => if level n < 20000 then hy_d (level n) / (1 - (hy_Rl 0 (level n) + hy_d (level n))) else 2.25e-31)
    (by rwa [Complex.norm_of_nonneg z0.le]) (by
      --> ⊢ (∑ n, if level n < 20000 then hy_d (level n) / (1 - (hy_Rl 0 (level n) + hy_d (level n))) else 225e-33) ≤ hy_delta
      rw [sum_freq_level, sum_congr rfl fun l hl => by rw [level_rev, level_natCast (mem_range.1 hl), ← two_mul], ← mul_sum, sum_levels, mul_add]
      --> ⊢ 2 * ∑ l ∈ range 20000, hy_d l / (1 - (hy_Rl 0 l + hy_d l)) + 2 * ∑ l ∈ Ico 20000 (M / 2), 225e-33 ≤ hy_delta
      simp only [hy_delta, add_le_add_iff_left]
      --> ⊢ 2 * ∑ l ∈ Ico 20000 (M / 2), 225e-33 ≤ 17e-15
      norm_num [M_def]) (fun n => by
      --> n : Freq
      --> ⊢ ∃ d, hy_Rl 0 (level n) + d < 1 ∧ (d / (1 - (hy_Rl 0 (level n) + d)) ≤ if level n < 20000 then hy_d (level n) / (1 - (hy_Rl 0 (level n) + hy_d (level n))) else 225e-33) ∧ ∀ (ε : ℝ), |ε| ≤ 6 → ‖model.G (↑md_z) n ε - trueG n ε‖ ≤ d * rad 0 n
      refine ⟨if level n < 20000 then hy_d (level n) else 1.76e-32, and_assoc.1 ⟨?_, fun ε hε => ?_⟩⟩
      --> ⊢ (hy_Rl 0 (level n) + if level n < 20000 then hy_d (level n) else 176e-34) < 1 ∧ (if level n < 20000 then hy_d (level n) else 176e-34) / (1 - (hy_Rl 0 (level n) + if level n < 20000 then hy_d (level n) else 176e-34)) ≤ …
      · split_ifs with e
        --> e : level n < 20000
        --> ⊢ hy_Rl 0 (level n) + hy_d (level n) < 1 ∧ … ≤ hy_d (level n) / (1 - (hy_Rl 0 (level n) + hy_d (level n)))
        · exact ⟨(t _ e).2, le_rfl⟩
        --> e : ¬level n < 20000
        --> ⊢ hy_Rl 0 (level n) + 176e-34 < 1 ∧ 176e-34 / (1 - (hy_Rl 0 (level n) + 176e-34)) ≤ 225e-33
        rw [hy_Rl, if_neg (by omega), zero_add, div_le_iff₀ (by linarith only [R])]
        --> ⊢ hy_R 1 + 176e-34 < 1 ∧ 176e-34 ≤ 225e-33 * (1 - (hy_R 1 + 176e-34))
        constructor <;> linarith only [R]
      --> ε : ℝ;  hε : |ε| ≤ 6
      --> ⊢ ‖model.G (↑md_z) n ε - trueG n ε‖ ≤ (if level n < 20000 then hy_d (level n) else 176e-34) * rad 0 n
      have g := good h hf (level_lt n)
      --> g : Good (atom ↑(level n))
      obtain ⟨φ, -, rfl⟩ := exists_angle hε
      --> h✝ : ∀ (k : Site (L + 1)), φ✝ k ∈ Set.Icc 0 Real.pi
      --> hφ : ∀ (k : Site (L + 1)), energy (L + 1) k = 6 * Real.cos (φ✝ k);  φ : ℝ;  hε : |6 * Real.cos φ| ≤ 6
      --> ⊢ ‖model.G (↑md_z) n (6 * Real.cos φ) - trueG n (6 * Real.cos φ)‖ ≤ …
      grw [(G_hat h hm _ n φ rfl (Khat_eq z0 ..)).2, trueG, ← xi, signConj_level (prop_rev _), ← map_sub, norm_signConj, prop_hat, chord_level,
        add_sub_add_left_eq_sub, ← sub_div, norm_div, rad_level, ← mul_div_assoc,
        norm_pow, Complex.norm_of_nonneg (chord_pos n).le]
      --> ⊢ ‖gh (atom ↑(level n)) + Khat (atom ↑(level n)) φ / (1 + tau (atom ↑(level n)) * Khat (atom ↑(level n)) φ) - ↑(xi φ) / (1 + atom ↑(level n) * ↑(xi φ))‖ / chord n ^ 2 ≤ … * hy_rad 0 ‖atom ↑(level n)‖ / chord n ^ 2
      gcongr 1; split_ifs with e
      --> e : level n < 20000  ⊢ … ≤ hy_d (level n) * hy_rad 0 ‖atom ↑(level n)‖
      · have := (t _ e).1
        --> this : md_abs (md_tauT (level n) 0) (md_tauT (level n) 1) * md_abs (md_atT (level n) 1 0) (md_atT (level n) 1 1) ≤ 37e-3
        cx_simp [cp_atT, cp_aT, md_tauT, cp_tau] at this
        --> this : ‖tau (atom ↑(level n))‖ * ‖ck (atom ↑(level n))‖ ≤ 37e-3
        grw [sharp_close g m this]
        --> ⊢ 1.27 * err (atom ↑(level n)) ≤ hy_d (level n) * hy_rad 0 ‖atom ↑(level n)‖
        simp [hy_d, err_eq, abs_cp, cp_aT, (hy_rad_pos f two_pos _).ne']
      --> e : ¬level n < 20000  ⊢ … ≤ 176e-34 * hy_rad 0 ‖atom ↑(level n)‖
      have ha := (far hf (level_lt n) (not_lt.1 e)).2.1
      --> ha : ‖atom ↑(level n)‖ ≤ 8e-6
      have ha' : ‖atom (level n)‖ ≤ 2e-5 := by linarith only [ha]
      grw [sharp_close g m (by grw [(near_tau h).le ha', (near_all h hf.2.1).2.2.1.le ha']; norm_num), err_small h hf ha, ← (far_ball f h two_pos ha).2, ← r]; /-> ⊢ 1.27 * 11e-32 ≤ 176e-34 * (0.9999 * 8) -/ norm_num)
  --> c : |Real.log ‖zlattice (L + 1) (model.G ↑md_z)‖ - Real.log ‖zlattice (L + 1) trueG‖| ≤ ↑(L + 1) ^ 3 * (2 * hy_delta)
  have a := Fock.trotter_torus (L + 1)
  --> a : |Real.log (Problem.partition (L + 1)) / ↑(L + 1) ^ 3 - freePressure (L + 1) - Real.log ‖zlattice (L + 1) trueG‖ / ↑(L + 1) ^ 3| ≤ 5e-14
  rw [Nat.cast_succ, ← div_le_iff₀' (by positivity), ← abs_of_pos (show 0 < ((L : ℝ) + 1) ^ 3 by positivity), ← abs_div] at c
  --> c : |(… - Real.log ‖zlattice (L + 1) trueG‖) / (↑L + 1) ^ 3| ≤ 2 * hy_delta
  simp [Family.dualZ, zlattice_ne f h hf _ ((Complex.norm_of_nonneg z0.le).trans_le z1.le), model_g, zloc_ne f h hf,
    Real.log_div, Real.log_mul, sub_div, add_div, L.cast_add_one_ne_zero, hy_err] at a b c ⊢
  --> a : |… / (↑L + 1) ^ 3 - freePressure (L + 1) - Real.log ‖zlattice (L + 1) trueG‖ / (↑L + 1) ^ 3| ≤ 5e-14
  --> b : |freePressure (L + 1) - Real.log ‖model.denProd (L + 1) ↑md_z‖ / (↑L + 1) ^ 3 - md_base| ≤ 75e-15
  --> c : |… / (↑L + 1) ^ 3 - Real.log ‖zlattice (L + 1) trueG‖ / (↑L + 1) ^ 3| ≤ 2 * hy_delta
  --> ⊢ |… - (Real.log ‖model.denProd (L + 1) ↑md_z‖ / (↑L + 1) ^ 3 + Real.log ‖zlattice (L + 1) (model.G ↑md_z)‖ / (↑L + 1) ^ 3)| ≤ hy_A * hy_outer + 2 * hy_delta + 125e-15 - hy_A * hy_outer
  rw [abs_le] at a b c ⊢
  --> a : -5e-14 ≤ … ∧ Real.log (Problem.partition (L + 1)) / (↑L + 1) ^ 3 - freePressure (L + 1) - Real.log ‖zlattice (L + 1) trueG‖ / (↑L + 1) ^ 3 ≤ 5e-14
  --> b : -75e-15 ≤ … ∧ freePressure (L + 1) - Real.log ‖model.denProd (L + 1) ↑md_z‖ / (↑L + 1) ^ 3 - md_base ≤ 75e-15
  --> c : -(2 * hy_delta) ≤ … ∧ Real.log ‖zlattice (L + 1) (model.G ↑md_z)‖ / (↑L + 1) ^ 3 - Real.log ‖zlattice (L + 1) trueG‖ / (↑L + 1) ^ 3 ≤ 2 * hy_delta
  --> ⊢ (long)
  constructor <;> linarith

/-- `hy_side` is 0 in the upper hand-in and 1 in the lower. -/
theorem value_near (z1 : 1 ≤ ‖zloc g₀ g₀‖) {P : ℕ → Polynomial ℂ} (hP : model.IsLog P) :
    (-1) ^ hy_side * (value - (md_base + Real.log ‖zloc g₀ g₀‖ + (∑ k ∈ range (md_N + 1), cut (P k)).re)) ≤ hy_err := by
  have ρ := f.2.2.2.2.2.2.2.1.2.2.1
  --> ρ : 1 < hy_rho
  generalize hs : Complex.re _ = s
  --> s : ℝ;  hs : (∑ k ∈ range (md_N + 1), cut (P k)).re = s
  --> ⊢ (-1) ^ hy_side * (value - (md_base + Real.log ‖zloc g₀ g₀‖ + s)) ≤ hy_err
  apply sign_limsup (B := hy_err - hy_A * hy_outer + hy_A / Real.log hy_rho / (1 - md_z) + |s|)
  --> ⊢ ∀ᶠ (n : ℕ) in Filter.atTop, |Real.log (Problem.partition (n + 1)) / (↑n + 1) ^ 3 - …| ≤ hy_err - hy_A * hy_outer + hy_A / Real.log hy_rho / (1 - md_z) + |s| ∧ (-1) ^ hy_side * (Real.log (Problem.partition (n + 1)) / (↑n + 1) ^ 3 - (md_base + Real.log ‖zloc g₀ g₀‖ + s)) ≤ hy_err
  filter_upwards [partition_near f h hf, hP.newton md_N, Filter.eventually_ge_atTop 63] with L a ⟨Z, hZ, hQ⟩ hL
  --> L : ℕ
  --> a : |Real.log (Problem.partition (L + 1)) / (↑L + 1) ^ 3 - md_base - Real.log ‖zloc g₀ g₀‖ - Real.log ‖model.dualZ (L + 1) ↑md_z‖ / (↑L + 1) ^ 3| ≤ hy_err - hy_A * hy_outer
  --> Z : Polynomial ℂ
  --> hZ : ∀ (ζ : ℂ), model.denProd (L + 1) ζ ≠ 0 → Polynomial.eval ζ Z = model.dualZ (L + 1) ζ
  --> hQ : Polynomial.X ^ md_N ∣ Polynomial.derivative Z - (L + 1) ^ 3 • Polynomial.derivative (∑ k ∈ range (md_N + 1), P k) * Z
  --> hL : 63 ≤ L
  --> ⊢ |Real.log (Problem.partition (L + 1)) / (↑L + 1) ^ 3 - …| ≤ … ∧ (-1) ^ hy_side * (Real.log (Problem.partition (L + 1)) / (↑L + 1) ^ 3 - …) ≤ hy_err
  rw [← Polynomial.derivative_smul] at hQ
  --> hQ : Polynomial.X ^ md_N ∣ Polynomial.derivative Z - Polynomial.derivative ((L + 1) ^ 3 • ∑ k ∈ range (md_N + 1), P k) * Z
  obtain ⟨b, c⟩ := log_sub_cut_le (A := (L + 1 : ℕ) ^ 3 * hy_A)
    (by rw [hZ] <;> simp [Family.dualZ, Family.denProd, Family.den, Family.poly, zlattice_zero, model_g, zloc_ne f h hf])
    (by
      --> ⊢ ((L + 1) ^ 3 • ∑ k ∈ range (md_N + 1), P k).coeff 0 = 0
      rw [Polynomial.coeff_smul, Polynomial.finset_sum_coeff, sum_range_succ']
      --> ⊢ (L + 1) ^ 3 • (∑ k ∈ range md_N, (P (k + 1)).coeff 0 + (P 0).coeff 0) = 0
      simp [hP.zero, Polynomial.X_pow_dvd_iff.1 (hP.dvd _)])
    (fun ζ hζ => by simp [hZ, Family.dualZ, zlattice_ne f h hf _ hζ.le, model_g, zloc_ne f h hf]) hQ ρ
    (dense_denProd model (L + 1) (by linarith) (isClosed_le Z.continuous.norm continuous_const) fun ζ hζ n => by
      --> ζ : ℂ;  hζ : ‖ζ‖ = hy_rho;  n : model.denProd (L + 1) ζ ≠ 0
      --> ⊢ ζ ∈ fun ζ => Real.le✝ ‖Polynomial.eval ζ Z‖ (Real.exp (↑(L + 1) ^ 3 * hy_A))
      show ‖_‖ ≤ _
      --> ⊢ ‖Polynomial.eval ζ Z‖ ≤ Real.exp (↑(L + 1) ^ 3 * hy_A)
      grw [ ← model_growth f h hf (by omega) n (mean_sq f h hf (by omega) hζ (by linarith)), hZ ζ n, Family.dualZ,
        norm_div, norm_pow, model_g, ← z1, one_pow, div_one, mul_comm]) hf.1.1.le hf.1.2.1
  --> b : |Real.log ‖Polynomial.eval (↑md_z) Z‖| ≤ ↑(L + 1) ^ 3 * hy_A / Real.log hy_rho / (1 - md_z)
  --> c : (-1) ^ hy_side * (Real.log ‖Polynomial.eval (↑md_z) Z‖ - (cut ((L + 1) ^ 3 • ∑ k ∈ range (md_N + 1), P k)).re) ≤ ↑(L + 1) ^ 3 * hy_A * hy_outer
  have V : 0 < ((L : ℝ) + 1) ^ 3 := by positivity
  rw [← hZ _ (zlattice_ne f h hf _ ((Complex.norm_of_nonneg hf.1.1.le).trans_le hf.1.2.1.le)).2] at a
  --> a : |… - Real.log ‖Polynomial.eval (↑md_z) Z‖ / (↑L + 1) ^ 3| ≤ hy_err - hy_A * hy_outer
  obtain ⟨x, e⟩ : ∃ x, Real.log ‖Z.eval (md_z : ℂ)‖ = ((L : ℝ) + 1) ^ 3 * x := V.ne'.isUnit.dvd
  rw [map_nsmul, map_sum, Complex.re_nsmul, hs] at c
  --> c : (-1) ^ hy_side * (Real.log ‖Polynomial.eval (↑md_z) Z‖ - (L + 1) ^ 3 • s) ≤ ↑(L + 1) ^ 3 * hy_A * hy_outer
  simp [e, V.ne', ← mul_sub, mul_left_comm ((-1 : ℝ) ^ _), mul_assoc, mul_div_assoc, V, abs_of_pos V, -abs_pow] at a b c
  --> a : |… - x| ≤ hy_err - hy_A * hy_outer;  b : |x| ≤ hy_A / Real.log hy_rho / (1 - md_z)
  --> c : (-1) ^ hy_side * (x - s) ≤ hy_A * hy_outer
  have (x : ℝ) : (-1) ^ hy_side * x ≤ |x| := (le_abs_self _).trans (by simp)
  have := (this _).trans a
  --> this : (-1) ^ hy_side * (Real.log (Problem.partition (L + 1)) / (↑L + 1) ^ 3 - md_base - Real.log ‖zloc g₀ g₀‖ - x) ≤ hy_err - hy_A * hy_outer
  rw [abs_le] at a b ⊢
  --> a : -(hy_err - hy_A * hy_outer) ≤ … ∧ Real.log (Problem.partition (L + 1)) / (↑L + 1) ^ 3 - md_base - Real.log ‖zloc g₀ g₀‖ - x ≤ hy_err - hy_A * hy_outer
  --> b : -(hy_A / Real.log hy_rho / (1 - md_z)) ≤ x ∧ x ≤ hy_A / Real.log hy_rho / (1 - md_z)
  --> ⊢ (-(… + |s|) ≤ … - … ∧ Real.log (Problem.partition (L + 1)) / (↑L + 1) ^ 3 - (md_base + Real.log ‖zloc g₀ g₀‖ + s) ≤ hy_err - hy_A * hy_outer + hy_A / Real.log hy_rho / (1 - md_z) + |s|) ∧ (-1) ^ hy_side * (Real.log (Problem.partition (L + 1)) / (↑L + 1) ^ 3 - (md_base + Real.log ‖zloc g₀ g₀‖ + s)) ≤ hy_err
  refine ⟨⟨?_, ?_⟩, ?_⟩ <;> linarith [le_abs_self s, neg_le_abs s]

theorem contourBound (s : NumShape.Facts) (z1 : 1 ≤ ‖zloc g₀ g₀‖) : ContourBound hy_err := by
  obtain ⟨P, hP, e⟩ := Graph.expansion model (zloc_ne f h hf)
  --> P : ℕ → Polynomial ℂ;  hP : model.IsLog P
  --> e : ∀ (ζ : ℂ), ∃ C, Expansion (model.K ζ) (vertex model.g model.T) C ∧ ∀ (k : ℕ), Polynomial.eval ζ (P k) = rootSum C k
  rw [model_g, model_T] at e
  --> e : ∀ (ζ : ℂ), ∃ C, Expansion (model.K ζ) (vertex g₀ T₀) C ∧ ∀ (k : ℕ), Polynomial.eval ζ (P k) = rootSum C k
  choose C hC e using e
  --> C : ℂ → ℕ → Finset Vec → Multiset (Edge Vec) → ℂ
  --> hC : ∀ (ζ : ℂ), Expansion (model.K ζ) (vertex g₀ T₀) (C ζ)
  --> e : ∀ (ζ : ℂ) (k : ℕ), Polynomial.eval ζ (P k) = rootSum (C ζ) k
  choose C' hC' e' using fun q : ℕ =>
    expansion_smul (hC (cx (hy_pow (q / 4096) (q % 4096 % hy_nv) 1))) (hy_scale (q / 4096) (q % 4096 % hy_nv))
  --> C' : ℕ → ℕ → Finset Vec → Multiset (Edge Vec) → ℂ
  --> hC' : ∀ (q : ℕ), Expansion (fun x n => ↑(hy_scale (q / 4096) (q % 4096 % hy_nv)) * model.K (cx (hy_pow (q / 4096) (q % 4096 % hy_nv) 1)) x n) (vertex g₀ T₀) (C' q)
  --> e' : ∀ (q k : ℕ), rootSum (C' q) k = ↑(hy_scale (q / 4096) (q % 4096 % hy_nv)) ^ k * rootSum (C (cx (hy_pow (q / 4096) (q % 4096 % hy_nv) 1))) k
  refine ⟨C', by unfold Kq; exact hC', ?_⟩
  --> ⊢ (-1) ^ hy_side * (value - (md_base + Real.log ‖zloc g₀ g₀‖ + (∑ k ∈ range (md_N + 1), contourSum k fun q => rootSum (C' q) k).re)) ≤ hy_err
  suffices ∀ k ∈ range (md_N + 1), contourSum k (fun q => rootSum (C' q) k) = cut (P k) by
    --> this : ∀ k ∈ range (md_N + 1), (contourSum k fun q => rootSum (C' q) k) = cut (P k)
    rw [sum_congr rfl this]; /-> ⊢ (-1) ^ hy_side * (value - (md_base + Real.log ‖zloc g₀ g₀‖ + (∑ x ∈ range (md_N + 1), cut (P x)).re)) ≤ hy_err -/ exact value_near f h hf z1 hP
  intro k hk
  --> k : ℕ;  hk : k ∈ range (md_N + 1)
  rw [cut_eq_contourSum s (lt_of_le_of_lt (le_trans ?_ (Nat.mul_le_mul_right _ (mem_range_succ_iff.1 hk))) s.1.2.1) (mem_range.1 hk)]
  --> ⊢ … = contourSum k fun q => ↑(hy_scale (q / 4096) (q % 4096 % hy_nv)) ^ k * Polynomial.eval (cx (hy_pow (q / 4096) (q % 4096 % hy_nv) 1)) (P k)
  · simp only [e, e']
  --> ⊢ (P k).natDegree ≤ k * md_D
  exact natDegree_rootSum hC (K_poly model) (e · k)

end Hub.Hyper
end

section -- Hub.Oracle.Main
/-! The lookup is right, and `VertexOK`. -/

namespace Hub.Oracle
noncomputable section
open Numerics Matrix Finset
open scoped ComplexConjugate

open Model Prob Chance

variable {s0 s1 s2 s3 a b c h z w n : ℕ} {ν : Legs}

theorem pattern_lt (ν : Legs) : pattern ν < 256 := by grind [pattern, low_lt]

theorem handle_parts (hc : c < 65536) (hz : c + 131072 * z = w) (e : w + 65536 * (n % 2) = h) :
    w % 65536 = c ∧ h % 65536 = c ∧ w / 131072 = h / 131072 ∧ w / 262144 = h / 262144 ∧ h / 65536 % 2 = n % 2 := by lia

theorem le_rows (hc : c < n) (hz : z < 256) : vx_height w (vx_classAt a b c z) ≤ vx_rows w a b n := by
  have (n : ℕ) (h : z < n) : vx_height w (vx_classAt a b c z) ≤ vx_max w a b c n := by fun_induction vx_max <;> grind
  have : _ ≤ vx_row w a b c := this 256 hz
  --> this : vx_height w (vx_classAt a b c z) ≤ vx_row w a b c
  fun_induction vx_rows <;> grind

theorem Good.entry (G : Handle s0 s1 s2 s3 h (J ν)) (lt : h % 65536 < vx_classes)
    (e : h = 0 ∧ J ν = 0 ∨ h % 65536 ≠ 0 ∧ h % 65536 = vx_classAt a b (min (cost ν) 127) (pattern ν)) : Entry s0 s1 s2 s3 a b h (vx_class h) ν := by
  have (w x : ℕ) (hx : min (cost ν) 127 ≤ x) : vx_height w (h % 65536) ≤ vx_rows w a b (min x 127 + 1) := by
    rcases e with e | e
    --> e : h = 0 ∧ J ν = 0
    · simp [e, vx_height, vx_unit, vx_range, vx_err, vx_bias]
      --> ⊢ 0 ≤ vx_rows w a b (min x 127 + 1)
      generalize _ + 1 = n; /-> n : ℕ  ⊢ 0 ≤ vx_rows w a b n -/ fun_induction vx_rows <;> positivity
    --> e : h % 65536 ≠ 0 ∧ h % 65536 = vx_classAt a b (min (cost ν) 127) (pattern ν)
    · exact e.2 ▸ le_rows (by omega) (pattern_lt ν)
  exact ⟨e.imp_left fun e => by simp [e, vx_class, approx, vx_unit], lt, G.1.le, this 0, this 1, G.2.1,
    fun n => (G.2.2 n).imp fun _ => .imp_left (·.imp fun _ => le_of_lt)⟩

theorem J_eq_zero (T : HasType s0 s1 s2 s3 a b) (h : ¬(vx_total s0 + vx_total s2 = vx_total s1 + vx_total s3 ∧
    ((dg s0).Nodup ∧ (dg s1).Nodup) ∧ (dg s2).Nodup ∧ (dg s3).Nodup)) : J (legs s0 s1 s2 s3) = 0 := by
  refine div_eq_zero_iff.2 (.inl ?_)
  --> ⊢ moment g₀ T₀ (legs s0 s1 s2 s3) = 0
  rcases not_and_or.1 h with h | h
  --> h : ¬vx_total s0 + vx_total s2 = vx_total s1 + vx_total s3
  · have key {s a : ℕ} (h : (word s).length = a) (ha : a ≤ 4) : (word s).sum = vx_total s - a * 32768 ∧ vx_total s ≤ 300000 := by
      subst h; rw [word, List.length_map] at ha; /-> T : HasType s0 s1 s2 s3 a b;  h : ¬vx_total s0 + vx_total s2 = vx_total s1 + vx_total s3;  ha : (Nat.digits 65536 s).length ≤ 4  ⊢ (word s).sum = ↑(vx_total s) - ↑(word s).length * 32768 ∧ vx_total s ≤ 300000 -/ exact (word_sum ha).imp_right (by grind)
    obtain ⟨⟨ha, hb⟩, h0, h1, h2, h3⟩ := T
    --> ha : a ≤ 4;  hb : b ≤ 4;  h0 : (word s0).length = a;  h1 : (word s1).length = a
    --> h2 : (word s2).length = b;  h3 : (word s3).length = b
    replace h0 := key h0 ha; replace h1 := key h1 ha; replace h2 := key h2 hb; replace h3 := key h3 hb
    --> h0 : (word s0).sum = ↑(vx_total s0) - ↑a * 32768 ∧ vx_total s0 ≤ 300000
    --> h1 : (word s1).sum = ↑(vx_total s1) - ↑a * 32768 ∧ vx_total s1 ≤ 300000
    --> h2 : (word s2).sum = ↑(vx_total s2) - ↑b * 32768 ∧ vx_total s2 ≤ 300000
    --> h3 : (word s3).sum = ↑(vx_total s3) - ↑b * 32768 ∧ vx_total s3 ≤ 300000
    refine moment_conserve _ _ fun e => h (CharP.natCast_injOn_Iio Freq M ?_ ?_ ?_)
    --> e : (legs s0 s1 s2 s3 0).sum + (legs s0 s1 s2 s3 2).sum = (legs s0 s1 s2 s3 1).sum + (legs s0 s1 s2 s3 3).sum
    --> ⊢ vx_total s0 + vx_total s2 ∈ Set.Iio M
    iterate 2 simp [M_lit]; omega
    --> e : (legs s0 s1 s2 s3 0).sum + (legs s0 s1 s2 s3 2).sum = (legs s0 s1 s2 s3 1).sum + (legs s0 s1 s2 s3 3).sum
    --> ⊢ ↑(vx_total s0 + vx_total s2) = ↑(vx_total s1 + vx_total s3)
    simp [legs, h0, h1, h2, h3] at e ⊢; /-> e : ↑(vx_total s0) - ↑a * 32768 + (↑(vx_total s2) - ↑b * 32768) = ↑(vx_total s1) - ↑a * 32768 + (↑(vx_total s3) - ↑b * 32768)  ⊢ ↑(vx_total s0) + ↑(vx_total s2) = ↑(vx_total s1) + ↑(vx_total s3) -/ linear_combination e
  --> h : ¬(((dg s0).Nodup ∧ (dg s1).Nodup) ∧ (dg s2).Nodup ∧ (dg s3).Nodup)
  have key {s d k : ℕ} (h : ¬((dg s).Nodup ∧ (dg d).Nodup)) (t : Fin k → Time) : bd g₀ T₀ (word s) (word d) t = 0 :=
    bd_dup _ _ fun e => h ⟨e.1.of_map, e.2.of_map⟩
  refine (moment_series g₀ g₀ (lt_add_one M)).trans ?_
  --> ⊢ ∑ k ∈ range (M + 1), (-1) ^ k * ↑(vx_uk k) * ((∑ t, pr2 g₀ g₀ (legs s0 s1 s2 s3) t) / ↑M ^ k) = 0
  rcases not_and_or.1 h with h | h <;> simp [pr2, legs, key h]

variable (H : GivenZ) (hT : NumVxTable.Facts) (hF : NumVxFind.Facts)

include hF in
theorem classAt_cases (hc : c < 128) (hz : z < 256) (e : n = vx_classAt a b c z) :
    n = vx_plain a b z ∨ c < min (vx_cut a b) 127 ∧ n < min 65536 vx_classes ∧ (n = 0 ∨ 2401 < n) := by
  unfold vx_classAt at e; split_ifs at e with h; swap; /-> h : ¬max a b ≤ 4;  e : n = vx_plain a b z -/ exact .inl e
  --> h : max a b ≤ 4;  e : n = vx_cells (163840 * a + 32768 * b + 128 * z + c)
  have := (hF.2.1 a (by omega) b (by omega)).1
  --> this : vx_cut a b < 128
  generalize hx : _ + c = x at e
  --> x : ℕ;  hx : 163840 * a + 32768 * b + 128 * z + c = x;  e : n = vx_cells x
  have q : x % 128 = c ∧ x / 163840 = a ∧ x / 32768 % 5 = b ∧ x / 128 % 256 = z := by omega
  simp only [vx_cells, q] at e this
  --> e : n = if c < vx_cut a b ∧ vx_cell x < min 65536 vx_classes ∧ (vx_cell x = 0 ∨ 2401 < vx_cell x) then vx_cell x else vx_plain a b z
  clear q hx; split_ifs at e <;> omega

include hT

theorem of_check (T : HasType s0 s1 s2 s3 a b) (e : vx_find s0 s1 s2 s3 = h) (C : vx_check s0 s1 s2 s3 = 0) : h % 65536 ≠ 0 ∧ (2401 < h % 65536 →
    (h / 262144 < vx_slots ∧ vx_owner (h / 262144) = h % 65536) ∧ J (legs s0 s1 s2 s3) = cj (h / 131072) (J (stored (h / 262144)))) := by
  unfold vx_check at C; rewrite [e] at C; extract_lets h' far at C
  --> h' : ℕ;  far : ℕ → ℕ → ℕ → ℕ → ℕ
  --> C : (if h' % 65536 ≤ 2401 then 1 - h' % 65536 else if h' / 262144 < vx_slots ∧ vx_owner (h' / 262144) = h' % 65536 then if far s0 s1 s2 s3 = 0 ∨ far s1 s0 s3 s2 = 0 ∨ far s2 s3 s0 s1 = 0 then 0 else far s3 s2 s1 s0 else 1) = 0
  simp only [h'] at C
  --> C : (if h % 65536 ≤ 2401 then 1 - h % 65536 else if h / 262144 < vx_slots ∧ vx_owner (h / 262144) = h % 65536 then … else 1) = 0
  obtain ⟨h1, C⟩ | ⟨h1, C⟩ := ite_eq_iff.1 C; /-> h1 : h % 65536 ≤ 2401;  C : 1 - h % 65536 = 0 -/ exact ⟨by omega, by omega⟩
  --> h1 : ¬h % 65536 ≤ 2401;  C : (if … then … else 1) = 0
  obtain ⟨h2, C⟩ := (ite_eq_iff.1 C).resolve_right (one_ne_zero ·.2)
  --> h2 : h / 262144 < vx_slots ∧ vx_owner (h / 262144) = h % 65536
  --> C : (if far s0 s1 s2 s3 = 0 ∨ far s1 s0 s3 s2 = 0 ∨ far s2 s3 s0 s1 = 0 then 0 else far s3 s2 s1 s0) = 0
  refine ⟨by omega, fun _ => ⟨h2, ?_⟩⟩
  --> x✝ : 2401 < h % 65536  ⊢ J (legs s0 s1 s2 s3) = cj (h / 131072) (J (stored (h / 262144)))
  have key {w x y z : ℕ} (e : far w x y z = 0) (l : ∀ s ∈ [w, x, y, z], (word s).length ≤ 4) : J (legs w x y z) = cj (h / 131072) (J (stored (h / 262144))) := by
    have T := (of_kindOf ((Nat.mod_lt _ (by simp)).trans (by simp)) ((hT.1 _ h2.1).1.trans (congrArg (· + 1) (Nat.mod_mod ..).symm))).1
    --> T : HasType (vx_word (h / 262144) 0) (vx_word (h / 262144) 1) (vx_word (h / 262144) 2) (vx_word (h / 262144) 3) (vx_len (vx_word (h / 262144) 0)) (vx_len (vx_word (h / 262144) 2))
    refine .trans (congrArg J ?_) (J_tw ..)
    --> ⊢ legs w x y z = ![tw (h / 131072) (word (vx_word (h / 262144) 0)), tw (h / 131072) (word (vx_word (h / 262144) 1)), tw (h / 131072) (word (vx_word (h / 262144) 2)), tw (h / 131072) (word (vx_word (h / 262144) 3))]
    simp only [far, h', legs, vecCons_inj, and_true, ite_eq_iff (a := 1) (c := 0), one_ne_zero, and_false, false_or, not_not, add_eq_zero] at e ⊢
    --> e : vx_differ (h / 131072) w (vx_word (h / 262144) 0) = 0 ∧ (vx_differ (h / 131072) x (vx_word (h / 262144) 1) = 0 ∧ vx_differ (h / 131072) y (vx_word (h / 262144) 2) = 0) ∧ vx_differ (h / 131072) z (vx_word (h / 262144) 3) = 0
    --> ⊢ word w = … ∧ word x = … ∧ word y = … ∧ word z = …
    split_ands <;> exact of_differ (l _ (by simp)) (by simp only [T.le, T.len]) (by simp only [e])
  have z {P} [Decidable P] {n : ℕ} (h : (if P then 0 else n) = 0) := or_iff_not_imp_left.2 (ite_eq_left_iff.1 h)
  --> z : ∀ {P : Prop} [inst : Decidable P] {n : ℕ}, (if P then 0 else n) = 0 → P ∨ n = 0
  rcases z C with (e | e | e) | e <;> rw [← key e (by simp [T.le, T.len])] <;> simp only [J, vertex]
  --> e : far s1 s0 s3 s2 = 0
  --> ⊢ moment g₀ T₀ (legs s0 s1 s2 s3) / zloc g₀ g₀ = moment g₀ T₀ (legs s1 s0 s3 s2) / zloc g₀ g₀
  exacts [by rewrite [← moment_reverse]; rfl, by rewrite [← moment_flip]; rfl, by rewrite [← moment_flip, ← moment_reverse]; rfl]

include H hF

theorem entry_ok (T : HasType s0 s1 s2 s3 a b) : Entry s0 s1 s2 s3 a b (vx_find s0 s1 s2 s3) (vx_class (vx_find s0 s1 s2 s3)) (legs s0 s1 s2 s3) := by
  have len : (dg s0).length = a ∧ (dg s1).length = a ∧ (dg s2).length = b ∧ (dg s3).length = b := by simpa [word] using T.len
  have le := T.le
  --> le : a ≤ 4 ∧ b ≤ 4
  have cl := hT.2.1.1
  --> cl : 2401 < vx_classes
  generalize e : vx_find s0 s1 s2 s3 = h
  --> h : ℕ;  e : vx_find s0 s1 s2 s3 = h  ⊢ Entry s0 s1 s2 s3 a b h (vx_class h) (legs s0 s1 s2 s3)
  simp only [vx_find, max_lt_iff, scan_lt, len, le, ← ite_and] at e
  --> e : (if vx_total s0 + vx_total s2 = vx_total s1 + vx_total s3 ∧ ((dg s0).Nodup ∧ (dg s1).Nodup) ∧ (dg s2).Nodup ∧ (dg s3).Nodup then vx_lookup (163840 * vx_len s0 + 32768 * vx_len s2) (vx_scan s0 / 64) (vx_scan s1 / 64) (vx_scan s2 / 64) (vx_scan s3 / 64) + 65536 * ((vx_scan s0 % 8 + vx_scan s1 % 8 + vx_scan s2 % 8 + vx_scan s3 % 8) % 2) else 0) = h
  split_ifs at e with ok; swap
  --> ok : ¬(vx_total s0 + vx_total s2 = vx_total s1 + vx_total s3 ∧ ((dg s0).Nodup ∧ (dg s1).Nodup) ∧ (dg s2).Nodup ∧ (dg s3).Nodup)
  --> e : 0 = h
  · subst e; /-> ⊢ Entry s0 s1 s2 s3 a b 0 (vx_class 0) (legs s0 s1 s2 s3) -/ exact Good.entry (J_eq_zero T ok ▸ handle_zero) (by omega) (.inl ⟨rfl, J_eq_zero T ok⟩)
  --> ok : vx_total s0 + vx_total s2 = vx_total s1 + vx_total s3 ∧ ((dg s0).Nodup ∧ (dg s1).Nodup) ∧ (dg s2).Nodup ∧ (dg s3).Nodup
  --> e : vx_lookup (163840 * vx_len s0 + 32768 * vx_len s2) (vx_scan s0 / 64) (vx_scan s1 / 64) (vx_scan s2 / 64) (vx_scan s3 / 64) + 65536 * ((vx_scan s0 % 8 + vx_scan s1 % 8 + vx_scan s2 % 8 + vx_scan s3 % 8) % 2) = h
  generalize eL : vx_lookup _ _ _ _ _ = L at e
  --> L : ℕ
  --> eL : vx_lookup (163840 * vx_len s0 + 32768 * vx_len s2) (vx_scan s0 / 64) (vx_scan s1 / 64) (vx_scan s2 / 64) (vx_scan s3 / 64) = L
  --> e : L + 65536 * ((vx_scan s0 % 8 + vx_scan s1 % 8 + vx_scan s2 % 8 + vx_scan s3 % 8) % 2) = h
  have ec : cost (legs s0 s1 s2 s3) = costL (dg s0) + costL (dg s1) + costL (dg s2) + costL (dg s3) := by simp [cost, legs, Fin.sum_univ_four, cost_word]
  obtain ⟨c, y, hc, hy⟩ : ∃ c y, c = vx_classAt a b (min (cost (legs s0 s1 s2 s3)) 127) (pattern (legs s0 s1 s2 s3)) ∧ c + 131072 * y = L :=
    ⟨_, _, by rw [ec]; simp [vx_classAt, le, len, T.len, ok, scan_fields hF, vx_len_eq, pattern, legs], eL⟩
  rcases classAt_cases hF (by omega) (pattern_lt _) hc with p | p
  --> p : c = vx_plain a b (pattern (legs s0 s1 s2 s3))
  · have := p ▸ plain_mem (by omega) (by omega) _
    --> this : c ≠ 0 ∧ c ≤ 2401
    exact (handle_plain H hT (by omega) (by omega) T.legs_eq (by omega)).entry (by omega) (.inr (by omega))
  --> p : min (cost (legs s0 s1 s2 s3)) 127 < min (vx_cut a b) 127 ∧ c < min 65536 vx_classes ∧ (c = 0 ∨ 2401 < c)
  obtain ⟨t0, S0⟩ := exists_sorts (by omega) ok.2.1.1; obtain ⟨t1, S1⟩ := exists_sorts (by omega) ok.2.1.2
  --> t0 : ℕ;  S0 : Sorts s0 t0;  t1 : ℕ;  S1 : Sorts s1 t1
  obtain ⟨t2, S2⟩ := exists_sorts (by omega) ok.2.2.1; obtain ⟨t3, S3⟩ := exists_sorts (by omega) ok.2.2.2
  --> t2 : ℕ;  S2 : Sorts s2 t2;  t3 : ℕ;  S3 : Sorts s3 t3
  obtain ⟨C0, C⟩ := of_check (s0 := t0) (s1 := t1) (s2 := t2) (s3 := t3) (h := L) hT ⟨le, by simp [word, S0.length, S1.length, S2.length, S3.length, len]⟩
    (by simp [vx_find, S0.same, S1.same, S2.same, S3.same, ok, eL]) <| by
    --> ⊢ vx_check t0 t1 t2 t3 = 0
    clear e hy hc
    obtain ⟨w0, w⟩ := hF.2.1 a (by omega) b (by omega)
    --> w0 : vx_cut a b < 128
    --> w : vx_walk 3 (150 * a + 6 * b) (2 * (a + b)) 65536 (vx_cut a b) 0 0 0 0 0 0 = 0
    have : (150 * a + 6 * b) / 5 = 30 * a + b := by omega
    have : (150 * a + 6 * b) / 5 / 5 = 6 * a := by omega
    have : (150 * a + 6 * b) / 5 / 5 / 5 = a := by omega
    refine (S3.walk hF ?_ ?_).2 w; swap; /-> ⊢ (150 * a + 6 * b) % 5 = (dg s3).length ∧ costL (dg s3) < vx_cut a b ∧ vx_cut a b < 128 ∧ (dg s3).length ≤ 2 * (a + b) -/ omega
    --> ⊢ vx_stuck (2 * (a + b) - (dg s3).length) (vx_cut a b - costL (dg s3)) (0 + 2 * vx_total s3) (65535 * (dg s3).length + 0) = 0 ∧ ((if 3 = 0 then vx_check t3 0 0 0 else vx_walk (3 - 1) ((150 * a + 6 * b) / 5) (2 * (a + b) - (dg s3).length) 65536 (vx_cut a b - costL (dg s3)) (65535 * (dg s3).length + 0) (0 + 2 * vx_total s3) 0 t3 0 0) = 0 → vx_check t0 t1 t2 t3 = 0)
    rewrite [if_neg (by simp)]; refine S2.walk hF ?_
    rewrite [if_neg (by simp)]; refine S1.walk hF ?_
    rewrite [if_neg (by simp)]; refine S0.walk hF ⟨?_, (if_pos rfl).symm.trans⟩
    --> ⊢ vx_stuck (2 * (a + b) - (dg s3).length - (dg s2).length - (dg s1).length - (dg s0).length) (vx_cut a b - costL (dg s3) - costL (dg s2) - costL (dg s1) - costL (dg s0)) (65535 * (dg s1).length + (65535 * (dg s3).length + 0 + 2 * vx_total s2) + 2 * vx_total s0) (65535 * (dg s0).length + (65535 * (dg s2).length + (0 + 2 * vx_total s3) + 2 * vx_total s1)) = 0
    have k (c j l : ℕ) : vx_stuck j l (c * a + (c * b + 0 + 2 * vx_total s2) + 2 * vx_total s0) (c * a + (c * b + (0 + 2 * vx_total s3) + 2 * vx_total s1)) = 0 := by
      clear * - ok; rewrite [vx_stuck]; /-> ⊢ … + 2 * vx_total s0 - … + (c * a + (c * b + (0 + 2 * vx_total s3) + 2 * vx_total s1) - (c * a + (c * b + 0 + 2 * vx_total s2) + 2 * vx_total s0)) - vx_play j l = 0 -/ omega
    rewrite [len.1, len.2.1, len.2.2.1, len.2.2.2]; /-> ⊢ vx_stuck (2 * (a + b) - b - b - a - a) … (65535 * a + (65535 * b + 0 + 2 * vx_total s2) + 2 * vx_total s0) (65535 * a + (65535 * b + (0 + 2 * vx_total s3) + 2 * vx_total s1)) = 0 -/ exact k ..
  --> C0 : L % 65536 ≠ 0
  --> C : 2401 < L % 65536 → (L / 262144 < vx_slots ∧ vx_owner (L / 262144) = L % 65536) ∧ J (legs t0 t1 t2 t3) = cj (L / 131072) (J (stored (L / 262144)))
  have q := handle_parts (by omega) hy e
  --> q : L % 65536 = c ∧ h % 65536 = c ∧ L / 131072 = h / 131072 ∧ L / 262144 = h / 262144 ∧ h / 65536 % 2 = (vx_scan s0 % 8 + vx_scan s1 % 8 + vx_scan s2 % 8 + vx_scan s3 % 8) % 2
  simp only [q] at C0 C
  --> C0 : c ≠ 0
  --> C : 2401 < c → (h / 262144 < vx_slots ∧ vx_owner (h / 262144) = c) ∧ J (legs t0 t1 t2 t3) = cj (h / 131072) (J (stored (h / 262144)))
  obtain ⟨-, q1, -, -, q2⟩ := q; clear hy e
  --> q1 : h % 65536 = c
  --> q2 : h / 65536 % 2 = (vx_scan s0 % 8 + vx_scan s1 % 8 + vx_scan s2 % 8 + vx_scan s3 % 8) % 2
  obtain ⟨C1, C2⟩ := C (by omega)
  --> C1 : h / 262144 < vx_slots ∧ vx_owner (h / 262144) = c
  --> C2 : J (legs t0 t1 t2 t3) = cj (h / 131072) (J (stored (h / 262144)))
  refine Good.entry ?_ (by omega) (.inr (by omega))
  --> ⊢ Handle s0 s1 s2 s3 h (J (legs s0 s1 s2 s3))
  refine (?_ : J (legs s0 s1 s2 s3) = ori h (J (stored (h / 262144)))) ▸ handle_slot H hT C1.1 (by omega) (by omega) (by omega)
  --> ⊢ J (legs s0 s1 s2 s3) = (ori h) (J (stored (h / 262144)))
  show _ = _ * cj ..
  --> ⊢ J (legs s0 s1 s2 s3) = (-1) ^ (h / 65536) * cj (h / 131072) (J (stored (h / 262144)))
  have sg := S0.sign (legs 0 t1 t2 t3) 0; have := S1.sign (legs s0 0 t2 t3) 1; have := S2.sign (legs s0 s1 0 t3) 2; have := S3.sign (legs s0 s1 s2 0) 3
  --> sg : J (Function.update (legs 0 t1 t2 t3) 0 (word t0)) = (-1) ^ (vx_scan s0 % 8) * J (Function.update (legs 0 t1 t2 t3) 0 (word s0))
  --> this✝¹ : J (Function.update (legs s0 0 t2 t3) 1 (word t1)) = (-1) ^ (vx_scan s1 % 8) * J (Function.update (legs s0 0 t2 t3) 1 (word s1))
  --> this✝ : J (Function.update (legs s0 s1 0 t3) 2 (word t2)) = (-1) ^ (vx_scan s2 % 8) * J (Function.update (legs s0 s1 0 t3) 2 (word s2))
  --> this : J (Function.update (legs s0 s1 s2 0) 3 (word t3)) = (-1) ^ (vx_scan s3 % 8) * J (Function.update (legs s0 s1 s2 0) 3 (word s3))
  have up (w x y z s : ℕ) (i) : Function.update (legs w x y z) i (word s) =
    legs (if i = 0 then s else w) (if i = 1 then s else x) (if i = 2 then s else y) (if i = 3 then s else z) := by funext j; /-> j : Fin 4  ⊢ Function.update (legs w x y z) i (word s) j = legs (if i = 0 then s else w) (if i = 1 then s else x) (if i = 2 then s else y) (if i = 3 then s else z) j -/ fin_cases i <;> fin_cases j <;> rfl
  rewrite [← C2, neg_one_pow_eq_pow_mod_two, q2, ← neg_one_pow_eq_pow_mod_two]
  --> ⊢ J (legs s0 s1 s2 s3) = (-1) ^ (vx_scan s0 % 8 + vx_scan s1 % 8 + vx_scan s2 % 8 + vx_scan s3 % 8) * J (legs t0 t1 t2 t3)
  rename_i x y; simp only [up, Fin.reduceEq, reduceIte] at sg x y this
  --> sg : J (legs t0 t1 t2 t3) = (-1) ^ (vx_scan s0 % 8) * J (legs s0 t1 t2 t3)
  --> x : J (legs s0 t1 t2 t3) = (-1) ^ (vx_scan s1 % 8) * J (legs s0 s1 t2 t3)
  --> y : J (legs s0 s1 t2 t3) = (-1) ^ (vx_scan s2 % 8) * J (legs s0 s1 s2 t3)
  --> this : J (legs s0 s1 s2 t3) = (-1) ^ (vx_scan s3 % 8) * J (legs s0 s1 s2 s3)
  simp [sg, x, y, this, ← mul_assoc, ← pow_add]; ring_nf; /-> ⊢ J (legs s0 s1 s2 s3) = J (legs s0 s1 s2 s3) * (-1) ^ (vx_scan s0 % 8 * 2) * (-1) ^ (vx_scan s1 % 8 * 2) * (-1) ^ (vx_scan s2 % 8 * 2) * (-1) ^ (vx_scan s3 % 8 * 2) -/ simp

theorem vertexOK : VertexOK := by
  have plain (a : ℕ) (ha : a ≤ 6) (b) (hb : b ≤ 6) (ν : Legs) (h : ν ∈ tuples .univ ![a, a, b, b]) :=
    plain_spec (ν := ν) H hT ha hb (by simp [Lens, mem_tuples.1 h]) rfl
  --> plain : ∀ a ≤ 6, ∀ b ≤ 6, ∀ ν ∈ tuples univ ![a, a, b, b], vx_plain a b (pattern ν) < vx_classes ∧ vx_plain a b (pattern ν) ≠ 0 ∧ Kind (vx_kind (vx_plain a b (pattern ν))) ν ∧ ‖↑(vx_unit (vx_plain a b (pattern ν))) * 0 - (moment g₀ T₀ ν - target (vx_kind (vx_plain a b (pattern ν)) / 2401) ν) / ↑vx_z‖ ≤ vx_fixed (vx_plain a b (pattern ν))
  have err (a : ℕ) (ha : a ≤ 6) (b) (hb : b ≤ 6) (ν : Legs) (h : ν ∈ tuples .univ ![a, a, b, b]) : ‖J ν‖ ≤ vx_err (vx_plain a b (pattern ν)) := by
    obtain ⟨h1, h2, h3, h4⟩ := plain a ha b hb ν h
    --> h1 : vx_plain a b (pattern ν) < vx_classes;  h2 : vx_plain a b (pattern ν) ≠ 0
    --> h3 : Kind (vx_kind (vx_plain a b (pattern ν))) ν
    --> h4 : ‖↑(vx_unit (vx_plain a b (pattern ν))) * 0 - (moment g₀ T₀ ν - target (vx_kind (vx_plain a b (pattern ν)) / 2401) ν) / ↑vx_z‖ ≤ vx_fixed (vx_plain a b (pattern ν))
    simpa using (drift_le H hT h1 h2 h3 (by simp) h4).2
  refine ⟨entry_ok H hT hF, fun a ha b hb h s0 s1 s2 s3 => ?_, err, fun a ha b hb ν h _ => ?_, fun c h => (hT.2.2.1 c h).1,
    fun _ => logz_safe H, norm_zloc H ▸ one_le_zr H⟩
  --> a : ℕ;  ha : a ≤ 6;  b : ℕ;  hb : b ≤ 6;  h : 4 < max a b;  s0 s1 s2 s3 : ℕ
  --> ⊢ Entry s0 s1 s2 s3 a b (vx_findWide a b s0 s1 s2 s3) (vx_class (vx_findWide a b s0 s1 s2 s3)) (wideLegs a b s0 s1 s2 s3)
  · have e : wideLegs a b s0 s1 s2 s3 = legsOf a b s0 s1 s2 s3 := by simp only [wideLegs, wideWord, legsOf, lg, vx_leg, if_neg h.not_ge]
    have := plain_mem ha hb (pattern (wideLegs a b s0 s1 s2 s3)); have := hT.2.1.1
    --> this✝ : vx_plain a b (pattern (wideLegs a b s0 s1 s2 s3)) ≠ 0 ∧ vx_plain a b (pattern (wideLegs a b s0 s1 s2 s3)) ≤ 2401
    --> this : 2401 < vx_classes
    rewrite [findWide_eq, ← e]
    --> ⊢ Entry s0 s1 s2 s3 a b (vx_plain a b (pattern (wideLegs a b s0 s1 s2 s3))) (vx_class (vx_plain a b (pattern (wideLegs a b s0 s1 s2 s3)))) (wideLegs a b s0 s1 s2 s3)
    exact (handle_plain H hT ha hb e (by omega)).entry (by omega) (.inr (by rewrite [vx_classAt, if_neg h.not_ge]; /-> ⊢ vx_plain a b … % 65536 ≠ 0 ∧ vx_plain a b … % 65536 = vx_plain a b (pattern (wideLegs a b s0 s1 s2 s3)) -/ omega))
  --> a : ℕ;  ha : a ≤ 6;  b : ℕ;  hb : b ≤ 6;  ν : Fin 4 → List Freq;  h : ν ∈ tuples univ ![a, a, b, b]
  --> x✝ : ℕ  ⊢ ‖J ν‖ ≤ vx_sup a b x✝
  refine le_trans ?_ (le_rows (c := 127) (by simp) (pattern_lt ν))
  --> ⊢ ‖J ν‖ ≤ vx_height 1 (vx_classAt a b 127 (pattern ν))
  rewrite [(classAt_cases hF (by simp) (pattern_lt ν) rfl).resolve_right (by simp), vx_height, if_neg one_ne_zero]
  --> ⊢ ‖J ν‖ ≤ vx_unit (vx_plain a b (pattern ν)) + vx_err (vx_plain a b (pattern ν)) + vx_bias (vx_plain a b (pattern ν))
  linarith [err a ha b hb ν h, (hT.2.2.1 _ (plain a ha b hb ν h).1).1]

end
end Hub.Oracle
end

section -- Hub.Norms.Wedge
/-! `nm_pairing` is the partition function of any model with 4 orbitals and 2 sites. -/

namespace Hub.Norms
noncomputable section
open Finset Matrix Numerics
open Fock (chron)
open scoped Kronecker ComplexConjugate

def mat (m n : ℕ) (f : ℕ → ℕ → ℝ) : Matrix (Fin m) (Fin n) ℂ := of fun i j => f i j

abbrev M4 := Matrix (Fin 4) (Fin 4) ℂ

def digs (n c : ℕ) (q : Fin n) : Fin 4 := .ofNat 4 (c / 4 ^ q.1)

theorem minor_eq (j X n r c) (hn : n < 5) :
    nm_minor j X n r c = ((mat 4 4 (nm_kick j X)).submatrix (digs n r) (digs n c)).det := by
  induction n generalizing r c with rw [nm_minor]
  --> hn : 0 < 5
  --> ⊢ ↑(if 0 = 0 then 1 else ∑ q ∈ range 0, (-1) ^ q * nm_kick j X (r % 4) (c / 4 ^ q % 4) * nm_minor j X (0 - 1) (r / 4) (c % 4 ^ q + c / 4 ^ (q + 1) * 4 ^ q)) = ((mat 4 4 (nm_kick j X)).submatrix (digs 0 r) (digs 0 c)).det
  | zero => simp
  | succ n ih =>
    --> ih : ∀ (r c : ℕ), n < 5 → ↑(nm_minor j X n r c) = ((mat 4 4 (nm_kick j X)).submatrix (digs n r) (digs n c)).det
    --> hn : n + 1 < 5
    --> ⊢ ↑(if n + 1 = 0 then 1 else ∑ q ∈ range (n + 1), (-1) ^ q * nm_kick j X (r % 4) (c / 4 ^ q % 4) * nm_minor j X (n + 1 - 1) (r / 4) (c % 4 ^ q + c / 4 ^ (q + 1) * 4 ^ q)) = ((mat 4 4 (nm_kick j X)).submatrix (digs (n + 1) r) (digs (n + 1) c)).det
    rw [det_succ_row_zero]
    --> ⊢ … = ∑ j_1, (-1) ^ ↑j_1 * (mat 4 4 (nm_kick j X)).submatrix (digs (n + 1) r) (digs (n + 1) c) 0 j_1 * (….submatrix Fin.succ j_1.succAbove).det
    simp [sum_range, ih _ _ (by omega)]
    --> ⊢ ∑ x, (-1) ^ ↑x * ↑(nm_kick j X (r % 4) (c / 4 ^ ↑x % 4)) * ((mat 4 4 (nm_kick j X)).submatrix (digs n (r / 4)) (digs n (c % 4 ^ ↑x + c / 4 ^ (↑x + 1) * 4 ^ ↑x))).det = ∑ j_1, (-1) ^ ↑j_1 * mat 4 4 (nm_kick j X) (digs (n + 1) r 0) (digs (n + 1) c j_1) * ((mat 4 4 (nm_kick j X)).submatrix (digs (n + 1) r ∘ Fin.succ) (digs (n + 1) c ∘ j_1.succAbove)).det
    congr! 4 with q
    --> q : Fin (n + 1);  a✝ : q ∈ univ
    --> ⊢ ↑(nm_kick j X (r % 4) (c / 4 ^ ↑q % 4)) = mat 4 4 (nm_kick j X) (digs (n + 1) r 0) (digs (n + 1) c q)
    · simp [mat, digs]
    --> q : Fin (n + 1);  a✝ : q ∈ univ  ⊢ digs n (r / 4) = digs (n + 1) r ∘ Fin.succ
    all_goals ext p; simp only [Function.comp, digs, Fin.val_ofNat]
    --> p : Fin n  ⊢ r / 4 / 4 ^ ↑p % 4 = r / 4 ^ ↑p.succ % 4
    · simp [Nat.div_div_eq_div_mul, pow_succ']
    --> p : Fin n  ⊢ (c % 4 ^ ↑q + c / 4 ^ (↑q + 1) * 4 ^ ↑q) / 4 ^ ↑p % 4 = c / 4 ^ ↑(q.succAbove p) % 4
    clear ih
    replace hn : n < 4 := by omega
    interval_cases n <;> fin_cases p <;> fin_cases q <;> simp [Fin.succAbove] <;> first | omega | grind

def sect (n i : ℕ) : Finset (Fin 4) := univ.image (digs n (nm_set n i))

theorem sect_spec : ∀ n < 5, (∀ i < nm_dim n, #(sect n i) = n ∧ ∀ p q, p < q → digs n (nm_set n i) p < digs n (nm_set n i) q) ∧
    (∀ S, #S = n → ∃ i : Fin (nm_dim n), sect n i = S) ∧ ∀ i j : Fin (nm_dim n), sect n i = sect n j → i = j := by
  decide +kernel

theorem sum_sect (n : Fin 5) (F : Finset (Fin 4) → ℂ) (h : ∀ S, #S ≠ n → F S = 0) : ∑ i : Fin (nm_dim n), F (sect n i) = ∑ S, F S :=
  Fintype.sum_of_injective _ (sect_spec n n.2).2.2 _ _ (fun S e => h S (mt ((sect_spec n n.2).2.1 S) e)) fun _ => rfl

theorem card_sect (n : Fin 5) (i : Fin (nm_dim n)) : #(sect n i) = n := ((sect_spec n n.2).1 i i.2).1

def Λ (n : Fin 5) : M4 →* Matrix (Fin (nm_dim n)) (Fin (nm_dim n)) ℂ where
  toFun A := (Fock.Γ A).submatrix (sect n ·) (sect n ·)
  map_one' := by rw [Fock.Γ_one]; /-> ⊢ (submatrix 1 (fun x => sect ↑n ↑x) fun x => sect ↑n ↑x) = 1 -/ exact submatrix_one _ (sect_spec n n.2).2.2
  map_mul' A B := by
    --> ⊢ (submatrix (Fock.Γ (A * B)) (fun x => sect ↑n ↑x) fun x => sect ↑n ↑x) = (submatrix (Fock.Γ A) (fun x => sect ↑n ↑x) fun x => sect ↑n ↑x) * submatrix (Fock.Γ B) (fun x => sect ↑n ↑x) fun x => sect ↑n ↑x
    ext i j; rw [Fock.Γ_mul]
    --> i j : Fin (nm_dim ↑n)
    --> ⊢ (Fock.Γ A * Fock.Γ B).submatrix (fun x => sect ↑n ↑x) (fun x => sect ↑n ↑x) i j = (… * …) i j
    exact (sum_sect n (fun S => _ * Fock.Γ B S (sect n j)) fun S h => by simp [Fock.Γ_of_ne B, card_sect, h]).symm

theorem wedge_eq (j X) (n : Fin 5) (r c : Fin (nm_dim n)) : nm_wedge j X n r c = Λ n (mat 4 4 (nm_kick j X)) r c := by
  have e (r : Fin (nm_dim n)) := orderEmbOfFin_unique (card_sect n r) (by simp [sect]) ((sect_spec n n.2).1 r r.2).2
  --> e : ∀ (r : Fin (nm_dim ↑n)), digs (↑n) (nm_set ↑n ↑r) = ⇑((sect ↑n ↑r).orderEmbOfFin ⋯)
  rw [nm_wedge, minor_eq _ _ _ _ _ n.2, e, e, ← Fock.Γ_apply]; /-> ⊢ Fock.Γ (mat 4 4 (nm_kick j X)) (sect ↑n ↑r) (sect ↑n ↑c) = (Λ n) (mat 4 4 (nm_kick j X)) r c -/ rfl

theorem sum_trace_Λ (A : M4) : ∑ n, (Λ n A).trace = (1 + A).det := by
  rw [← Fock.trace_Γ, trace, ← sum_fiberwise univ fun S : Finset (Fin 4) => (⟨#S, Nat.lt_succ_of_le S.card_le_univ⟩ : Fin 5)]
  --> ⊢ ∑ n, ((Λ n) A).trace = ∑ j, ∑ i with ⟨#i, ⋯⟩ = j, Matrix.diag (Fock.Γ A) i
  congr! 1 with n
  --> n : Fin 5;  a✝ : n ∈ univ  ⊢ ((Λ n) A).trace = ∑ i with ⟨#i, ⋯⟩ = n, Matrix.diag (Fock.Γ A) i
  rw [sum_filter, ← sum_sect n _ (by simp +contextual [Fin.ext_iff])]
  --> ⊢ ((Λ n) A).trace = ∑ i, if ⟨#(sect ↑n ↑i), ⋯⟩ = n then Matrix.diag (Fock.Γ A) (sect ↑n ↑i) else 0
  simp [card_sect]; /-> ⊢ ((Λ n) A).trace = ∑ i, Fock.Γ A (sect ↑n ↑i) (sect ↑n ↑i) -/ rfl

def mask : (Fin 2 → Bool) ≃ Fin 4 := ⟨fun f => .ofNat 4 ((f 0).toNat + 2 * (f 1).toNat), fun X x => X.1 / 2 ^ x.1 % 2 = 1, by decide, by decide⟩

def masks : Finset (Time × Fin 2) ≃ (Time → Fin 4) :=
  ⟨fun S t => mask fun x => (t, x) ∈ S, fun f => univ.filter fun p => mask.symm (f p.1) p.2, fun _ => by simp, fun _ => by simp⟩

def evolve (j : ℕ) (S : Finset (Time × Fin 2)) : M4 := chron fun t => mat 4 4 (nm_kick j (masks S t))

def transfer (j k : ℕ) (u : ℝ) (n m : ℕ) : Matrix (Fin (nm_dim n * nm_dim m)) (Fin (nm_dim n * nm_dim m)) ℝ := of fun a b =>
  ∑ X ∈ range 4, u ^ (X % 2 + X / 2) * (nm_wedge j X n (a / nm_dim m) (b / nm_dim m) * nm_wedge k X m (a % nm_dim m) (b % nm_dim m))

theorem trace_near (j k u) (n m : Fin 5) {e} (he : 0 ≤ e) : |(transfer j k u n m ^ M).trace - nm_trace j k u n m e| ≤ e := by
  unfold nm_trace
  --> ⊢ |(transfer j k u ↑n ↑m ^ M).trace - have w := nm_dim ↑m; have N := nm_dim ↑n * w; have entry := fun a b => ∑ X ∈ range 4, u ^ (X % 2 + X / 2) * (nm_wedge j X (↑n) (a / w) (b / w) * nm_wedge k X (↑m) (a % w) (b % w)) - ↑(if a = b then 1 else 0); have s := u_squarings (∑ a ∈ range N, (∑ b ∈ range N, |entry a b|) ^ 64) e; ∑ a ∈ range N, nm_trace.step N entry s (s + 12) a a| ≤ e
  extract_lets w N E s
  --> w N : ℕ;  E : ℕ → ℕ → ℝ;  s : ℕ
  --> ⊢ |(transfer j k u ↑n ↑m ^ M).trace - ∑ a ∈ range N, nm_trace.step N E s (s + 12) a a| ≤ e
  obtain ⟨X, hX⟩ := add_left_surjective 1 (transfer j k u n m)
  --> X : Matrix (Fin (nm_dim ↑n * nm_dim ↑m)) (Fin (nm_dim ↑n * nm_dim ↑m)) ℝ
  --> hX : (fun x => 1 + x) X = transfer j k u ↑n ↑m
  have x (a b) : X a b = E a b := by simp [eq_sub_of_add_eq' hX, transfer, E, w, one_apply, Fin.ext_iff]
  have h (t) (a b) (h : t < s + 12 ∨ t = s + 12 ∧ a = b) : horner X s t a b = nm_trace.step N E s t a b := by
    induction t using Nat.strong_induction_on generalizing a b with | _ t ih
    --> ih : ∀ m_1 < t, ∀ (a b : Fin (nm_dim ↑n * nm_dim ↑m)), m_1 < s + 12 ∨ m_1 = s + 12 ∧ a = b → horner X s m_1 a b = nm_trace.step N E s m_1 ↑a ↑b
    rw [nm_trace.step]
    --> ⊢ horner X s t a b = if t = 0 then E ↑a ↑b else if t = s + 12 ∧ ↑a ≠ ↑b then 0 else (if ↑a = ↑b then u_horner s t else 0) + if t = 1 then 0 else ∑ x ∈ range N, nm_trace.step N E s (t - 1) (↑a) x * nm_trace.step N E s (min (t - 1) (12 * (t - 12))) x ↑b
    rcases t with _ | t
    --> ih : ∀ m_1 < 0, …;  h : 0 < s + 12 ∨ 0 = s + 12 ∧ a = b
    --> ⊢ horner X s 0 a b = if 0 = 0 then E ↑a ↑b else if 0 = s + 12 ∧ ↑a ≠ ↑b then 0 else (if ↑a = ↑b then u_horner s 0 else 0) + if 0 = 1 then 0 else ∑ x ∈ range N, nm_trace.step N E s (0 - 1) (↑a) x * nm_trace.step N E s (min (0 - 1) (12 * (0 - 12))) x ↑b
    · exact x a b
    --> ih : ∀ m_1 < t + 1, …;  h : t + 1 < s + 12 ∨ t + 1 = s + 12 ∧ a = b
    --> ⊢ horner X s (t + 1) a b = if t + 1 = 0 then E ↑a ↑b else if t + 1 = s + 12 ∧ ↑a ≠ ↑b then 0 else (if ↑a = ↑b then u_horner s (t + 1) else 0) + if t + 1 = 1 then 0 else ∑ x ∈ range N, nm_trace.step N E s (t + 1 - 1) (↑a) x * nm_trace.step N E s (min (t + 1 - 1) (12 * (t + 1 - 12))) x ↑b
    have : (if t < 12 then X else horner X s t) = horner X s (min t (12 * (t + 1 - 12))) := by rw [show min _ _ = if t < 12 then 0 else t by grind]; /-> ⊢ (if t < 12 then X else horner X s t) = horner X s (if t < 12 then 0 else t) -/ split <;> rfl
    rw [horner, this, if_neg t.succ_ne_zero, if_neg (show ¬(_ ∧ _) by grind)]
    --> ⊢ (u_horner s (t + 1) • 1 + if t = 0 then 0 else horner X s t * horner X s (min t (12 * (t + 1 - 12)))) a b = …
    have (r) (e : r ≤ t) (a b) := ih r (by omega) a b (by omega)
    --> this : ∀ r ≤ t, ∀ (a b : Fin (nm_dim ↑n * nm_dim ↑m)), horner X s r a b = nm_trace.step N E s r ↑a ↑b
    by_cases e : t = 0 <;> simp [e, mul_apply, one_apply, Fin.ext_iff, this, sum_range, N]; /-> he : 0 ≤ e✝;  e : ¬t = 0  ⊢ ∑ x, nm_trace.step (nm_dim ↑n * w) E s t ↑a ↑x * nm_trace.step (nm_dim ↑n * w) E s (min t (12 * (t - 11))) ↑x ↑b = ∑ i, nm_trace.step (nm_dim ↑n * w) E s t ↑a ↑i * nm_trace.step (nm_dim ↑n * w) E s (min t (12 * (t - 11))) ↑i ↑b -/ rfl
  convert trace_horner X (by clear * -; rw [Fintype.card_fin]; revert n m; decide) he (s := s) (by simp only [x, s, sum_range, N]; /-> ⊢ u_squarings (∑ x, (∑ x_1, |E ↑x ↑x_1|) ^ 64) e = u_squarings (∑ i, (∑ i_1, |E ↑i ↑i_1|) ^ 64) e -/ rfl)
  --> ⊢ transfer j k u ↑n ↑m = 1 + X
  exacts [hX.symm, by simp [trace, h, sum_range, N]; /-> ⊢ ∑ i, nm_trace.step (nm_dim ↑n * w) E s (s + 12) ↑i ↑i = ∑ i, nm_trace.step (nm_dim ↑n * w) E s (s + 12) ↑i ↑i -/ rfl]

theorem trace_eq (j k u) (n m : Fin 5) : (transfer j k u n m ^ M).trace = ∑ S, u ^ #S * ((Λ n (evolve j S)).trace * (Λ m (evolve k S)).trace) := by
  let P := ∑ X : Fin 4, (u : ℂ) ^ (X.1 % 2 + X / 2) • Λ n (mat 4 4 (nm_kick j X)) ⊗ₖ Λ m (mat 4 4 (nm_kick k X))
  let F := reindexAlgEquiv ℂ ℂ (@finProdFinEquiv (nm_dim n) (nm_dim m))
  have h : Complex.ofRealHom.mapMatrix (transfer j k u n m) = F P := by ext; simp [F, transfer, P, sum_range, Matrix.sum_apply]; /-> i✝ j✝ : Fin (nm_dim ↑n * nm_dim ↑m)  ⊢ ∑ x, ↑u ^ (↑x % 2 + ↑x / 2) * (↑(nm_wedge j (↑x) (↑n) (↑i✝ / nm_dim ↑m) (↑j✝ / nm_dim ↑m)) * ↑(nm_wedge k (↑x) (↑m) (↑i✝ % nm_dim ↑m) (↑j✝ % nm_dim ↑m))) = ∑ x, ↑u ^ (↑x % 2 + ↑x / 2) * ((Λ n) (mat 4 4 (nm_kick j ↑x)) i✝.divNat j✝.divNat * (Λ m) (mat 4 4 (nm_kick k ↑x)) i✝.modNat j✝.modNat) -/ congr! 3 with x <;> exact wedge_eq _ _ _ ⟨_, _⟩ ⟨_, _⟩
  trans (P ^ M).trace
  --> ⊢ ↑(transfer j k u ↑n ↑m ^ M).trace = (P ^ M).trace
  · have := congrArg (fun A => trace (A ^ M)) h
    --> this : (Complex.ofRealHom.mapMatrix (transfer j k u ↑n ↑m) ^ M).trace = (F P ^ M).trace
    simp only [← map_pow] at this
    --> this : (Complex.ofRealHom.mapMatrix (transfer j k u ↑n ↑m ^ M)).trace = (F (P ^ M)).trace
    exact (Complex.ofReal_sum ..).trans (this.trans (finProdFinEquiv.symm.sum_comp (P ^ M).diag))
  --> ⊢ (P ^ M).trace = ∑ S, ↑u ^ #S * (((Λ n) (evolve j S)).trace * ((Λ m) (evolve k S)).trace)
  rw [Fock.sum_pow_chron, trace_sum, ← masks.sum_comp]
  --> ⊢ ∑ i, (chron fun t => ↑u ^ (↑(masks i t) % 2 + ↑(masks i t) / 2) • kroneckerMap (fun x1 x2 => x1 * x2) ((Λ n) (mat 4 4 (nm_kick j ↑(masks i t)))) ((Λ m) (mat 4 4 (nm_kick k ↑(masks i t))))).trace = …
  simp only [Fock.chron_smul, Fock.chron_kron, trace_smul, trace_kronecker, prod_pow_eq_pow_sum, evolve, Fock.map_chron, smul_eq_mul]
  --> ⊢ ∑ x, (↑u ^ ∑ i, (↑(masks x i) % 2 + ↑(masks x i) / 2)) * ((chron fun t => (Λ n) (mat 4 4 (nm_kick j ↑(masks x t)))).trace * (chron fun t => (Λ m) (mat 4 4 (nm_kick k ↑(masks x t)))).trace) = ∑ x, ↑u ^ #x * ((chron fun t => (Λ n) (mat 4 4 (nm_kick j ↑(masks x t)))).trace * (chron fun t => (Λ m) (mat 4 4 (nm_kick k ↑(masks x t)))).trace)
  refine sum_congr rfl fun S _ => congrArg (_ ^ · * _) ?_
  --> S : Finset (Time × Fin 2);  x✝ : S ∈ univ  ⊢ ∑ i, (↑(masks S i) % 2 + ↑(masks S i) / 2) = #S
  have : ∀ f, (mask f).1 % 2 + mask f / 2 = ∑ x, if f x then 1 else 0 := by decide
  simp only [masks, Equiv.coe_fn_mk, this, ← Fintype.sum_prod_type']; /-> ⊢ (∑ x, if decide ((x.1, x.2) ∈ S) = true then 1 else 0) = #S -/ simp

/-- `G` is the propagator of model `j`. -/
def Solves (j : ℕ) (G : Freq → Matrix (Fin 2) (Fin 2) ℂ) : Prop := ∀ n, ∃ P : M4,
  conj (wave n 1) • (mat 4 4 (nm_D j) * (P + (M : ℂ)⁻¹ • 1)) = P ∧
    mat 2 4 (nm_W j) * P * mat 4 2 (nm_V j) = G n + (M : ℂ)⁻¹ • (-2⁻¹ : ℂ) • 1

theorem pow_eq (j k) (r c : Fin 4) : nm_pow j k r c = (mat 4 4 (nm_H j) ^ k) r c := by
  induction k generalizing c <;> rw [nm_pow] <;>
    simp [one_apply, Fin.val_inj, apply_ite Complex.ofReal, pow_succ, mul_apply, sum_range, *]; /-> a✝ : ∀ (c : Fin 4), ↑(nm_pow j n✝ ↑r ↑c) = (mat 4 4 (nm_H j) ^ n✝) r c  ⊢ ∑ x, (mat 4 4 (nm_H j) ^ n✝) r x * ↑(nm_H j ↑x ↑c) = ∑ j_1, (mat 4 4 (nm_H j) ^ n✝) r j_1 * mat 4 4 (nm_H j) j_1 c -/ rfl

def free (j : ℕ) : ℝ := ∑ n : Fin 5, (transfer j j 0 n 0 ^ M).trace

theorem Solves.det {j G} (h : Solves j G) (S) : (1 + evolve j S).det = 2 ^ #S * (free j * pm (fullKer G) S) := by
  suffices e : ∀ S, (1 + evolve j S).det = 2 ^ #S * ((1 + mat 4 4 (nm_D j) ^ M).det * pm (fullKer G) S) by
    --> e : ∀ (S : Finset (Time × Fin 2)), Matrix.det (1 + evolve j S) = 2 ^ #S * ((1 + mat 4 4 (nm_D j) ^ M).det * pm (fullKer G) S)
    have z (A) : (Λ 0 A).trace = 1 := (Fin.sum_univ_one _).trans ((Fock.Γ_self A ∅).trans (Fock.pm_empty _))
    have t (n : Fin 5) : (transfer j j 0 n 0 ^ M).trace = (Λ n (evolve j ∅)).trace :=
      (trace_eq j j 0 n 0).trans (by simp only [z]; /-> n : Fin 5  ⊢ ∑ x, ↑0 ^ #x * (((Λ n) (evolve j x)).trace * 1) = ((Λ n) (evolve j ∅)).trace -/ simp [zero_pow_eq])
    simp [free, t, sum_trace_Λ, e, Fock.pm_empty]
  intro S
  choose P h1 h2 using h
  --> P : Freq → M4
  --> h1 : ∀ (n : Freq), (starRingEnd ℂ) (wave n 1) • (mat 4 4 (nm_D j) * (P n + (↑M)⁻¹ • 1)) = P n
  --> h2 : ∀ (n : Freq), mat 2 4 (nm_W j) * P n * mat 4 2 (nm_V j) = G n + (↑M)⁻¹ • -2⁻¹ • 1
  have := Fock.det_kicks _ P (mat 4 2 (nm_V j)) (mat 2 4 (nm_W j)) (fun a => if a ∈ S then 2 else 0) h1
  --> this : (1 + chron fun t => mat 4 4 (nm_D j) * (1 - (mat 4 2 (nm_V j) * diagonal fun x => if (t, x) ∈ S then 2 else 0) * mat 2 4 (nm_W j))).det = (1 + mat 4 4 (nm_D j) ^ M).det * (1 + (diagonal fun a => if a ∈ S then 2 else 0) * fullKer fun n => mat 2 4 (nm_W j) * P n * mat 4 2 (nm_V j)).det
  simp only [h2, Fock.fullKer_add, Fock.fullKer_const, kronecker_smul, one_kronecker_one] at this
  --> this : … = (1 + mat 4 4 (nm_D j) ^ M).det * (1 + … * (fullKer G + -2⁻¹ • 1)).det
  refine (congrArg (fun f => (1 + chron f : M4).det) ?_).trans (this.trans ?_)
  --> ⊢ (fun t => mat 4 4 (nm_kick j ↑(masks S t))) = fun t => mat 4 4 (nm_D j) * (1 - (mat 4 2 (nm_V j) * diagonal fun x => if (t, x) ∈ S then 2 else 0) * mat 2 4 (nm_W j))
  · ext t r c
    --> t : Fin M;  r c : Fin 4  ⊢ mat 4 4 (nm_kick j ↑(masks S t)) r c = (mat 4 4 (nm_D j) * …) r c
    have : ∀ f (x : Fin 2), (mask f).1 / 2 ^ x.1 % 2 = 1 ↔ f x := by decide
    simp [mul_apply, diagonal_apply, mat, nm_kick, sum_range, pow_eq, masks, this, apply_ite Complex.ofReal, -Fin.sum_univ_two]
  --> ⊢ (1 + mat 4 4 (nm_D j) ^ M).det * (1 + (diagonal fun a => if a ∈ S then 2 else 0) * (fullKer G + -2⁻¹ • 1)).det = …
  rw [mul_left_comm, ← prod_const (2 : ℂ), ← Fintype.prod_ite_mem, Fock.pm_eq_pad, ← det_mul_column]
  --> ⊢ … = (1 + mat 4 4 (nm_D j) ^ M).det * (of fun i j => (if i ∈ S then 2 else 1) * of (fun i j => if i ∈ S then fullKer G i j else if i = j then 1 else 0) i j).det
  congr 2; ext a b
  --> a b : Time × Fin 2  ⊢ … a b = of (fun i j => …) a b
  by_cases ha : a ∈ S <;> simp [ha, one_apply]
  --> ha : a ∈ S
  --> ⊢ (if a = b then 1 else 0) + 2 * (fullKer G a b + -if a = b then 2⁻¹ else 0) = 2 * fullKer G a b
  split <;> ring

theorem Solves.pairing {j k G G'} (h : Solves j G) (h' : Solves k G') (z : 0 < nm_free j) (z' : 0 < nm_free k) (p : 0 < nm_pairing j k) :
    (pairing (fullKer G) (fullKer G')).re ≤ nm_pairing j k := by
  have l (j) : nm_free j ≤ free j := by
    rw [nm_free, sum_range, free]; gcongr with n; /-> n : Fin 5;  a✝ : n ∈ univ  ⊢ nm_trace j j 0 (↑n) 0 1e-9 - 1e-9 ≤ (transfer j j 0 (↑n) 0 ^ M).trace -/ exact sub_le_of_abs_sub_le_left (trace_near j j 0 n 0 (by norm_num))
  have := z.trans_le (l j)
  --> this : 0 < free j
  have := z'.trans_le (l k)
  --> this : 0 < free k
  suffices e : Hub.pairing (fullKer G) (fullKer G') * ↑(free j * free k) = (∑ n : Fin 5, ∑ m : Fin 5, (transfer j k (-(9 / (5 * 72057594037927936)) / 4) n m ^ M).trace : ℝ) by
    --> e : Hub.pairing (fullKer G) (fullKer G') * ↑(free j * free k) = ↑(∑ n, ∑ m, (transfer j k (-(9 / (5 * 72057594037927936)) / 4) ↑n ↑m ^ M).trace)
    refine le_of_mul_le_mul_right (a := free j * free k) ?_ (by positivity)
    --> ⊢ (Hub.pairing (fullKer G) (fullKer G')).re * (free j * free k) ≤ nm_pairing j k * (free j * free k)
    grw [← Complex.re_mul_ofReal, e, Complex.ofReal_re, ← l, ← l, nm_pairing, div_mul_cancel₀ _ (by positivity)]
    --> ⊢ ∑ n, ∑ m, (transfer j k (-(9 / (5 * 72057594037927936)) / 4) ↑n ↑m ^ M).trace ≤ ∑ n ∈ range 5, ∑ m ∈ range 5, (nm_trace j k (-(9 / (5 * 72057594037927936)) / 4) n m (1e-8 * (nm_free j * nm_free k)) + 1e-8 * (nm_free j * nm_free k))
    simp only [sum_range]; gcongr; /-> n : Fin 5;  a✝¹ : n ∈ univ;  m : Fin 5;  a✝ : m ∈ univ  ⊢ … ≤ nm_trace j k … (↑n) (↑m) (1e-8 * (nm_free j * nm_free k)) + 1e-8 * (nm_free j * nm_free k) -/ exact sub_le_iff_le_add'.1 (le_of_abs_le (trace_near _ _ _ _ _ (by positivity)))
  rw [Hub.pairing, sum_mul]
  --> ⊢ ∑ i, (-↑coupling) ^ #i * pm (fullKer G) i * pm (fullKer G') i * ↑(free j * free k) = …
  simp only [sum_range, Complex.ofReal_sum, trace_eq, sum_comm (β := ℂ) (α := Finset (Time × Fin 2))]
  --> ⊢ … = ∑ y, ∑ x, ∑ x_1, ↑… ^ #y * (((Λ x) (evolve j y)).trace * ((Λ x_1) (evolve k y)).trace)
  simp only [← mul_sum, ← sum_mul, sum_trace_Λ, h.det, h'.det]
  --> ⊢ (∑ i, …) * ↑(free j * free k) = ∑ x, … ^ #x * (2 ^ #x * (↑(free j) * pm (fullKer G) x) * (2 ^ #x * (↑(free k) * pm (fullKer G') x)))
  rw [sum_mul]
  --> ⊢ ∑ i, … * ↑(free j * free k) = …
  refine sum_congr rfl fun S _ => ?_
  --> S : Finset (Time × Fin 2);  x✝ : S ∈ univ
  --> ⊢ (-↑coupling) ^ #S * pm (fullKer G) S * pm (fullKer G') S * ↑(free j * free k) = … ^ #S * (2 ^ #S * (↑(free j) * pm (fullKer G) S) * (2 ^ #S * (↑(free k) * pm (fullKer G') S)))
  rw [mul_mul_mul_comm (2 ^ _), ← mul_assoc _ (2 ^ _ * _), ← mul_pow, ← mul_pow, coupling, M_real]
  --> ⊢ (-↑(9 / (5 * 2 ^ 56))) ^ #S * pm (fullKer G) S * pm (fullKer G') S * ↑(free j * free k) = (… * (2 * 2)) ^ #S * (↑(free j) * pm (fullKer G) S * (↑(free k) * pm (fullKer G') S))
  norm_num; /-> ⊢ (-(9 / 360287970189639680)) ^ #S * pm (fullKer G) S * pm (fullKer G') S * (↑(free j) * ↑(free k)) = (-(9 / 360287970189639680)) ^ #S * … -/ ring

end
end Hub.Norms
end

section -- Hub.Norms.Kernel
/-! The sum of `border * conj border` over all legs is a minor of a two-site propagator. -/

namespace Hub.Norms
noncomputable section
open Finset Matrix
open Hub.Graph hiding Skew
open scoped ComplexConjugate List

variable {α β R : Type} [CommRing R]

def Alt (F : List α → ℂ) : Prop := ∀ l a b r, F (l ++ a :: b :: r) = -F (l ++ b :: a :: r)

namespace Alt
variable {F : List α → ℂ} (h : Alt F)
include h

theorem dup (a l) : F (a :: a :: l) = 0 := CharZero.eq_neg_self_iff.1 (h [] ..)

theorem front (a y r) : F (y ++ a :: r) = (-1) ^ y.length * F (a :: (y ++ r)) := by
  induction y generalizing F with
  --> ⊢ F ([] ++ a :: r) = (-1) ^ [].length * F (a :: ([] ++ r))
  | nil => simp
  --> b : α;  ih : ∀ {F : List α → ℂ}, Alt F → F (y ++ a :: r) = (-1) ^ y.length * F (a :: (y ++ r))
  --> ⊢ F (b :: y ++ a :: r) = (-1) ^ (b :: y).length * F (a :: (b :: y ++ r))
  | cons b y ih => simp [@ih (fun l => F (b :: l)) fun l => h (b :: l), show F (b :: a :: _) = _ from h [] .., pow_succ]

theorem comm (l x y r) : F (l ++ (y ++ (x ++ r))) = (-1) ^ (y.length * x.length) * F (l ++ (x ++ (y ++ r))) := by
  induction x generalizing l with
  --> ⊢ F (l ++ (y ++ ([] ++ r))) = (-1) ^ (y.length * [].length) * F (l ++ ([] ++ (y ++ r)))
  | nil => simp
  | cons a x ih =>
    --> a : α
    --> ih : ∀ (l : List α), F (l ++ (y ++ (x ++ r))) = (-1) ^ (y.length * x.length) * F (l ++ (x ++ (y ++ r)))
    --> ⊢ F (l ++ (y ++ (a :: x ++ r))) = (-1) ^ (y.length * (a :: x).length) * F (l ++ (a :: x ++ (y ++ r)))
    have := ih (l ++ [a])
    --> this : F (l ++ [a] ++ (y ++ (x ++ r))) = (-1) ^ (y.length * x.length) * F (l ++ [a] ++ (x ++ (y ++ r)))
    simp at this
    --> this : F (l ++ a :: (y ++ (x ++ r))) = (-1) ^ (y.length * x.length) * F (l ++ a :: (x ++ (y ++ r)))
    simp [front (F := fun m => F (l ++ m)) (fun m => by simpa using h (l ++ m)), this]; /-> ⊢ (-1) ^ y.length * ((-1) ^ (y.length * x.length) * F (l ++ a :: (x ++ (y ++ r)))) = (-1) ^ (y.length * (x.length + 1)) * F (l ++ a :: (x ++ (y ++ r))) -/ ring

end Alt

variable (k : Matrix α α ℂ)

@[elab_as_elim] theorem pair_cases {P : List α → List α → Prop} (s d) (ne : ∀ s d, s.length ≠ d.length → P s d)
    (eq : ∀ a (s d : Fin a → α), P (.ofFn s) (.ofFn d)) : P s d := by
  induction s using List.ofFnRec with | _ a s
  --> a : ℕ;  s : Fin a → α  ⊢ P (List.ofFn s) d
  induction d using List.ofFnRec with | _ b d
  --> b : ℕ;  d : Fin b → α  ⊢ P (List.ofFn s) (List.ofFn d)
  rcases eq_or_ne a b with rfl | h
  --> d : Fin a → α
  exacts [eq .., ne _ _ (by simpa)]

theorem wick_map {k : Matrix α α ℂ} {k' : Matrix β β ℂ} (f : β → α) {s d : List β} (h : ∀ i ∈ s, ∀ j ∈ d, k (f i) (f j) = k' i j) :
    wick k (s.map f) (d.map f) = wick k' s d := by
  induction s, d using pair_cases with
  --> e : s.length ≠ d.length
  | ne s d e => simp [wick_of_ne, e]
  --> a : ℕ;  s d : Fin a → β;  h : ∀ i ∈ List.ofFn s, ∀ j ∈ List.ofFn d, k (f i) (f j) = k' i j
  --> ⊢ wick k (List.map f (List.ofFn s)) (List.map f (List.ofFn d)) = wick k' (List.ofFn s) (List.ofFn d)
  | eq a s d => simp only [List.map_ofFn, wick_ofFn]; congr 1; ext1; /-> i✝ j✝ : Fin a  ⊢ k.submatrix (f ∘ s) (f ∘ d) i✝ j✝ = k'.submatrix s d i✝ j✝ -/ simp_all

theorem wick_congr {k k' : Matrix α α ℂ} {s d} (h : ∀ i ∈ s, ∀ j ∈ d, k i j = k' i j) : wick k s d = wick k' s d := by
  simpa using wick_map id h

theorem wick_conj (s d) : wick kᴴ s d = conj (wick k d s) := by
  induction s, d using pair_cases with
  --> h : s.length ≠ d.length
  | ne s d h => simp [wick_of_ne, h, h.symm]
  --> a : ℕ;  s d : Fin a → α
  --> ⊢ wick kᴴ (List.ofFn s) (List.ofFn d) = (starRingEnd ℂ) (wick k (List.ofFn d) (List.ofFn s))
  | eq a s d => simp only [wick_ofFn]; /-> ⊢ (kᴴ.submatrix s d).det = (starRingEnd ℂ) (k.submatrix d s).det -/ exact det_conjTranspose (k.submatrix d s)

theorem wick_alt (s) : Alt (wick k s) := by
  intro l a b r
  --> l : List α;  a b : α;  r : List α  ⊢ wick k s (l ++ a :: b :: r) = -wick k s (l ++ b :: a :: r)
  generalize h : l ++ b :: a :: r = d
  --> d : List α;  h : l ++ b :: a :: r = d  ⊢ wick k s (l ++ a :: b :: r) = -wick k s d
  induction s, d using pair_cases with
  --> e : s.length ≠ d.length
  | ne s d e => subst h; /-> e : s.length ≠ (l ++ b :: a :: r).length  ⊢ wick k s (l ++ a :: b :: r) = -wick k s (l ++ b :: a :: r) -/ rw [wick_of_ne _ e, wick_of_ne _ (by simpa using e), neg_zero]
  | eq m s d =>
    --> m : ℕ;  s d : Fin m → α;  h : l ++ b :: a :: r = List.ofFn d
    --> ⊢ wick k (List.ofFn s) (l ++ a :: b :: r) = -wick k (List.ofFn s) (List.ofFn d)
    obtain ⟨σ, hσ, h⟩ := ofFn_swap h.symm
    --> σ : Equiv.Perm (Fin m);  hσ : Equiv.Perm.sign σ = -1;  h : l ++ a :: b :: r = List.ofFn (d ∘ ⇑σ)
    simpa [h, wick_ofFn, hσ] using det_permute' σ (k.submatrix s d)

theorem wick_alt' (d) : Alt (wick k · d) := fun l a b r => by
  --> ⊢ (fun x => wick k x d) (l ++ a :: b :: r) = -(fun x => wick k x d) (l ++ b :: a :: r)
  simpa [wick_conj] using congrArg conj (wick_alt kᴴ d l a b r)

theorem wick_rank (w : ℂ) (a b s d) :
    wick (of fun i j => k i j - w * k i a * k b j) s d = (1 - w * k b a) * wick k s d + w * wick k (b :: s) (a :: d) := by
  induction s, d using pair_cases with
  --> h : s.length ≠ d.length
  | ne s d h => simp [wick_of_ne, h]
  | eq m s d =>
    --> m : ℕ;  s d : Fin m → α
    --> ⊢ wick … (List.ofFn s) (List.ofFn d) = (1 - w * k b a) * wick k (List.ofFn s) (List.ofFn d) + w * wick k (b :: List.ofFn s) (a :: List.ofFn d)
    let A (x y : ℂ) : Matrix (Fin 1 ⊕ Fin m) (Fin 1 ⊕ Fin m) ℂ :=
      fromBlocks (x • 1) (of fun _ j => y * k b (d j)) (of fun i _ => k (s i) a) (k.submatrix s d)
    have e (x y) : (A x y).det = x * (A 1 0).det + y * (A 0 1).det := by
      have (x y : ℂ) : A x y = (A 0 0).updateRow (.inl 0) (x • A 1 0 (.inl 0) + y • A 0 1 (.inl 0)) := by
        simp [← Matrix.ext_iff, A]
      rw [this, det_updateRow_add, det_updateRow_smul, det_updateRow_smul]
      --> ⊢ x * ((A 0 0).updateRow (Sum.inl 0) (A 1 0 (Sum.inl 0))).det + y * ((A 0 0).updateRow (Sum.inl 0) (A 0 1 (Sum.inl 0))).det = x * (A 1 0).det + y * (A 0 1).det
      congr 3 <;> simp [← Matrix.ext_iff, A]
    have : wick k (b :: .ofFn s) (a :: .ofFn d) = (A (k b a) 1).det :=
      (wick_append k (Sum.elim ![b] s) (Sum.elim ![a] d)).symm.trans (congrArg _ (by simp [← Matrix.ext_iff, A]))
    rw [this, e, wick_ofFn, wick_ofFn, show (k.submatrix s d).det = (A 1 0).det by simp [A]; congr 1; ext1; /-> i✝ j✝ : Fin m  ⊢ k.submatrix s d i✝ j✝ = (k.submatrix s d - (of fun i x => k (s i) a) * of fun x j => 0) i✝ j✝ -/ simp [mul_apply]]
    --> ⊢ (….submatrix s d).det = (1 - w * k b a) * (A 1 0).det + w * (k b a * (A 1 0).det + 1 * (A 0 1).det)
    refine .trans ?_ ((e 1 w).trans (by ring))
    --> ⊢ ((of fun i j => k i j - w * k i a * k b j).submatrix s d).det = (A 1 w).det
    simp [A]; congr 1; ext1; simp [mul_apply]; /-> i✝ j✝ : Fin m  ⊢ w * k (s i✝) a * k b (d j✝) = k (s i✝) a * (w * k b (d j✝)) -/ ring

theorem wick_blocks (k' : Matrix α α ℂ) (s d s' d' : List α) :
    wick (fromBlocks k 0 0 k') (s.map .inl ++ s'.map .inr) (d.map .inl ++ d'.map .inr) = wick k s d * wick k' s' d' := by
  induction s generalizing d with
  | nil =>
    --> ⊢ wick (fromBlocks k 0 0 k') (List.map Sum.inl [] ++ List.map Sum.inr s') … = wick k [] d * wick k' s' d'
    rcases d with _ | ⟨a, d⟩
    --> ⊢ wick (fromBlocks k 0 0 k') … (List.map Sum.inl [] ++ List.map Sum.inr d') = wick k [] [] * wick k' s' d'
    · simpa [wick] using wick_map (k := fromBlocks k 0 0 k') (k' := k') .inr (by simp)
    --> a : α
    --> ⊢ wick (fromBlocks k 0 0 k') … (List.map Sum.inl (a :: d) ++ List.map Sum.inr d') = wick k [] (a :: d) * wick k' s' d'
    rw [← (starRingEnd ℂ).injective.eq_iff, ← wick_conj]
    --> ⊢ wick (fromBlocks k 0 0 k')ᴴ … (List.map Sum.inl [] ++ List.map Sum.inr s') = (starRingEnd ℂ) (wick k [] (a :: d) * wick k' s' d')
    simp [wick]
    --> ⊢ contr ((fromBlocks k 0 0 k')ᴴ (Sum.inl a)) (List.map Sum.inr s') (wick (fromBlocks k 0 0 k')ᴴ (List.map Sum.inl d ++ List.map Sum.inr d')) = 0
    generalize wick _ _ = F
    --> F : List (α ⊕ α) → ℂ  ⊢ contr ((fromBlocks k 0 0 k')ᴴ (Sum.inl a)) (List.map Sum.inr s') F = 0
    induction s' generalizing F <;> simp [contr, *]
  | cons a s ih =>
    --> a : α
    --> ih : ∀ (d : List α), wick (fromBlocks k 0 0 k') (List.map Sum.inl s ++ List.map Sum.inr s') (List.map Sum.inl d ++ List.map Sum.inr d') = wick k s d * wick k' s' d'
    --> ⊢ wick (fromBlocks k 0 0 k') (List.map Sum.inl (a :: s) ++ List.map Sum.inr s') … = wick k (a :: s) d * wick k' s' d'
    simp only [List.map_cons, List.cons_append, wick]
    --> ⊢ contr (fromBlocks k 0 0 k' (Sum.inl a)) … (wick (fromBlocks k 0 0 k') (List.map Sum.inl s ++ List.map Sum.inr s')) = contr (k a) d (wick k s) * wick k' s' d'
    generalize wick k s = G, wick (fromBlocks k 0 0 k') (_ ++ _) = F at ih ⊢
    --> G : List α → ℂ;  F : List (α ⊕ α) → ℂ
    --> ih : ∀ (d : List α), F (List.map Sum.inl d ++ List.map Sum.inr d') = G d * wick k' s' d'
    --> ⊢ contr (fromBlocks k 0 0 k' (Sum.inl a)) … F = contr (k a) d G * wick k' s' d'
    induction d generalizing F G with
    --> ⊢ contr (fromBlocks k 0 0 k' (Sum.inl a)) (List.map Sum.inl [] ++ List.map Sum.inr d') F = contr (k a) [] G * wick k' s' d'
    | nil => clear ih; simp [contr]; /-> ⊢ contr (fromBlocks k 0 0 k' (Sum.inl a)) (List.map Sum.inr d') F = 0 -/ induction d' generalizing F <;> simp [contr, *]
    --> b : α
    --> j : ∀ (G : List α → ℂ) (F : List (α ⊕ α) → ℂ), (∀ (d : List α), F (List.map Sum.inl d ++ List.map Sum.inr d') = G d * wick k' s' d') → contr (fromBlocks k 0 0 k' (Sum.inl a)) (List.map Sum.inl d ++ List.map Sum.inr d') F = contr (k a) d G * wick k' s' d'
    --> ⊢ contr (fromBlocks k 0 0 k' (Sum.inl a)) (List.map Sum.inl (b :: d) ++ List.map Sum.inr d') F = contr (k a) (b :: d) G * wick k' s' d'
    | cons b d j => simp [contr, ih, j _ (fun l => F (.inl b :: l)) fun l => ih (b :: l)]; /-> ⊢ k a b * (G d * wick k' s' d') - (contr (k a) d fun l => G (b :: l)) * wick k' s' d' = (k a b * G d - contr (k a) d fun l => G (b :: l)) * wick k' s' d' -/ ring

def subsum (Ω : Finset Freq) (w : Freq → R) (F : List Freq → R) : R := ∑ s ∈ Ω.powerset, (∏ n ∈ s, w n) * F s.toList

theorem subsum_insert {Ω n} (h : n ∉ Ω) (w : Freq → R) {F} (hF : ∀ s t, s ~ t → F s = F t) :
    subsum (insert n Ω) w F = subsum Ω w fun s => F s + w n * F (n :: s) := by
  rw [subsum, sum_powerset_insert h, ← sum_add_distrib]
  --> ⊢ ∑ x ∈ Ω.powerset, ((∏ n ∈ x, w n) * F x.toList + (∏ n ∈ insert n x, w n) * F (insert n x).toList) = …
  refine sum_congr rfl fun s hs => ?_
  --> s : Finset Freq;  hs : s ∈ Ω.powerset
  --> ⊢ (∏ n ∈ s, w n) * F s.toList + (∏ n ∈ insert n s, w n) * F (insert n s).toList = (∏ n ∈ s, w n) * (fun s => F s + w n * F (n :: s)) s.toList
  have := notMem_of_mem_powerset_of_notMem hs h
  --> this : n ∉ s
  rw [prod_insert this, hF _ _ (toList_insert this)]; /-> ⊢ (∏ n ∈ s, w n) * F s.toList + (w n * ∏ x ∈ s, w x) * F (n :: s.toList) = … -/ ring

theorem wick_lines (a b : Freq → α) (h : ∀ m n, k (b m) (a n) = 0) (w : Freq → ℂ) (Ω s d) :
    wick (of fun i j => k i j - ∑ n ∈ Ω, w n * k i (a n) * k (b n) j) s d =
      subsum Ω w fun l => wick k (l.map b ++ s) (l.map a ++ d) := by
  induction Ω using Finset.induction generalizing k with
  --> ⊢ wick (of fun i j => k i j - ∑ n ∈ ∅, w n * k i (a n) * k (b n) j) s d = subsum ∅ w …
  | empty => simp [subsum]; /-> ⊢ wick (of fun i j => k i j) s d = wick k s d -/ rfl
  | insert n Ω hn ih =>
    --> n : Freq;  hn : n ∉ Ω
    --> ih : ∀ (k : Matrix α α ℂ), (∀ (m n : Freq), k (b m) (a n) = 0) → wick (of fun i j => k i j - ∑ n ∈ Ω, w n * k i (a n) * k (b n) j) s d = subsum Ω w fun l => wick k (List.map b l ++ s) (List.map a l ++ d)
    --> ⊢ wick (of fun i j => k i j - ∑ n ∈ insert n Ω, w n * k i (a n) * k (b n) j) s d = subsum (insert n Ω) w …
    rw [subsum_insert hn _ fun _ _ => perm_invariant fun l x y r => by
      --> x✝¹ x✝ l : List Freq;  x y : Freq;  r : List Freq
      --> ⊢ wick k (List.map b (l ++ x :: y :: r) ++ s) (List.map a (l ++ x :: y :: r) ++ d) = wick k (List.map b (l ++ y :: x :: r) ++ s) (List.map a (l ++ y :: x :: r) ++ d)
      simp [wick_alt k _ _ (a x), show ∀ d l y r, wick k (l ++ b x :: y :: r) d = _ from fun d l => wick_alt' k d l _]]
    --> ⊢ … = subsum Ω w fun s_1 => wick k (List.map b s_1 ++ s) (List.map a s_1 ++ d) + w n * wick k (List.map b (n :: s_1) ++ s) (List.map a (n :: s_1) ++ d)
    convert ih (of fun i j => k i j - w n * k i (a n) * k (b n) j) (by simp [h]) using 2
    --> ⊢ … = of fun i j => of (fun i j => k i j - w n * k i (a n) * k (b n) j) i j - ∑ n_1 ∈ Ω, w n_1 * of (fun i j => k i j - w n * k i (a n) * k (b n) j) i (a n_1) * of (fun i j => k i j - w n * k i (a n) * k (b n) j) (b n_1) j
    · simp [h, hn, sub_sub]
    --> ⊢ (fun s_1 => …) = fun l => wick (of fun i j => k i j - w n * k i (a n) * k (b n) j) (List.map b l ++ s) (List.map a l ++ d)
    · simp [wick_rank, h]

variable (g T : Freq → ℂ) (S : Finset Time)

theorem border_wick (s d) : border g T S s d =
    wick (borderMat g T id id id) (d.map .inr ++ S.toList.map .inl) (s.map .inr ++ S.toList.map .inl) := by
  rcases ne_or_eq s.length d.length with h | h
  --> h : s.length ≠ d.length
  · simp [border_of_ne, wick_of_ne, h, h.symm]
  --> h : s.length = d.length
  have e := fun s x y => (wick_alt (borderMat g T id id id) s).comm [] x y []
  --> e : ∀ (s x y : List (Time ⊕ Freq)), wick (borderMat g T id id id) s ([] ++ (y ++ (x ++ []))) = (-1) ^ (y.length * x.length) * wick (borderMat g T id id id) s ([] ++ (x ++ (y ++ [])))
  have f := fun s x y => (wick_alt' (borderMat g T id id id) s).comm [] x y []
  --> f : ∀ (s x y : List (Time ⊕ Freq)), wick (borderMat g T id id id) ([] ++ (y ++ (x ++ []))) s = (-1) ^ (y.length * x.length) * wick (borderMat g T id id id) ([] ++ (x ++ (y ++ []))) s
  simp only [List.append_nil, List.nil_append] at e f
  --> e : ∀ (s x y : List (Time ⊕ Freq)), wick (borderMat g T id id id) s (y ++ x) = (-1) ^ (y.length * x.length) * wick (borderMat g T id id id) s (x ++ y)
  --> f : ∀ (s x y : List (Time ⊕ Freq)), wick (borderMat g T id id id) (y ++ x) s = (-1) ^ (y.length * x.length) * wick (borderMat g T id id id) (x ++ y) s
  rw [e, f, ← wick_border _ _ S.nodup_toList]; /-> ⊢ border g T S s d = (-1) ^ ((List.map Sum.inr s).length * (List.map Sum.inl S.toList).length) * ((-1) ^ ((List.map Sum.inr d).length * (List.map Sum.inl S.toList).length) * border g T S.toList.toFinset s d) -/ simp [h, ← mul_assoc, ← mul_pow]

theorem border_alt (s) : Alt (border g T S s) := fun _ _ _ _ => (border_swap ..).2 rfl

theorem border_alt' (d) : Alt (border g T S · d) := fun _ _ _ _ => (border_swap ..).1 rfl

theorem border_change {g T g' T' : Freq → ℂ} {n s d} (e : ∀ m ≠ n, g' m = g m ∧ T' m = T m)
    (h : n ∈ s ∨ n ∈ d → T n = 0) (h' : n ∉ s ∨ n ∉ d) (S) : border g' T' S s d =
      (1 - (g' n - g n) * T n) * border g T S s d + (g' n - g n) * border g T S (n :: s) (n :: d) := by
  simp only [border_wick]
  refine .trans (wick_congr ?_) ((wick_rank (borderMat g T id id id) (g' n - g n) (.inr n) (.inr n) _ _).trans ?_)
  --> ⊢ ∀ i ∈ List.map Sum.inr d ++ List.map Sum.inl S.toList, ∀ j ∈ List.map Sum.inr s ++ List.map Sum.inl S.toList, borderMat g' T' id id id i j = of (fun i j => borderMat g T id id id i j - (g' n - g n) * borderMat g T id id id i (Sum.inr n) * borderMat g T id id id (Sum.inr n) j) i j
  · rintro (t | i) hi (u | j) hj <;> simp [borderMat] at hi hj ⊢
    --> t u : Time;  hi : t ∈ S;  hj : u ∈ S
    --> ⊢ timeKer g' t u = timeKer g t u + (g' n - g n) * wave n ↑t * (starRingEnd ℂ) (wave n ↑u)
    · rw [← sub_eq_iff_eq_add', timeKer, timeKer, of_apply, of_apply, ← sum_sub_distrib,
        Fintype.sum_eq_single n (by simp +contextual [e])]
      --> ⊢ g' n * wave n ↑t * (starRingEnd ℂ) (wave n ↑u) - g n * wave n ↑t * (starRingEnd ℂ) (wave n ↑u) = …
      ring
    --> t : Time;  j : Freq;  hi : t ∈ S;  hj : j ∈ s
    --> ⊢ wave j ↑t = wave j ↑t - if n = j then (g' n - g n) * wave n ↑t * T j else 0
    all_goals grind
  · congr 4; /-> ⊢ borderMat g T id id id (Sum.inr n) (Sum.inr n) = T n -/ simp [borderMat]

def twoSite (A B C : Freq → ℂ) (n : Freq) : Matrix (Fin 2) (Fin 2) ℂ := !![A n, B n; C n, -conj (A n)]

theorem pm_twoSite (B C : Freq → ℂ) (S : Finset (Time × Fin 2)) : pm (fullKer (twoSite g B C)) S =
    (∏ x ∈ S, (-1) ^ x.2.1) * subsum univ B fun s => subsum univ C fun d =>
      border g 0 (Fock.slices S 0) s d * conj (border g 0 (Fock.slices S 1) s d) := by
  let k := borderMat g 0 id id id
  let K := fromBlocks k 0 0 kᴴ
  let φ (x : Time × Fin 2) : (Time ⊕ Freq) ⊕ Time ⊕ Freq := ![.inl (.inl x.1), .inr (.inl x.1)] x.2
  let L := (Fock.slices S 0).toList.map (·, (0 : Fin 2)) ++ (Fock.slices S 1).toList.map (·, 1)
  have p (A) : pm A S = wick A L L := by
    rw [Fock.pm_eq_det A L.get (List.Nodup.injective_get ?_), ← wick_ofFn, List.ofFn_get]
    --> ⊢ ∀ (i : Time × Fin 2), i ∈ S ↔ ∃ k, L.get k = i
    · simp only [← List.mem_iff_get]; /-> ⊢ ∀ (i : Time × Fin 2), i ∈ S ↔ i ∈ L -/ simp [L, Fock.slices]
    --> ⊢ L.Nodup
    · simp [L, List.nodup_append, List.nodup_map_iff (Prod.mk_left_injective _), nodup_toList]
  have e := wick_lines K (.inr <| .inr ·) (.inl <| .inr ·) (by simp [K]) C univ
  --> e : ∀ (s d : List ((Time ⊕ Freq) ⊕ Time ⊕ Freq)), wick (of fun i j => K i j - ∑ n, C n * K i (Sum.inr (Sum.inr n)) * K (Sum.inl (Sum.inr n)) j) s d = subsum univ C fun l => wick K (List.map (fun x => Sum.inl (Sum.inr x)) l ++ s) (List.map (fun x => Sum.inr (Sum.inr x)) l ++ d)
  have f := wick_lines (of fun i j => K i j - ∑ n, C n * K i (.inr (.inr n)) * K (.inl (.inr n)) j)
    (.inl <| .inr ·) (.inr <| .inr ·) (by simp [K, k, borderMat]) (-B) univ (L.map φ) (L.map φ)
  rw [wick_map (k' := diagonal (fun x => (-1) ^ x.2.1) * fullKer (twoSite g B C)) φ fun ⟨t, x⟩ _ ⟨u, y⟩ _ => by
    --> x✝³ x✝² : Time × Fin 2;  t : Time;  x : Fin 2;  x✝¹ : (t, x) ∈ L;  u : Time;  y : Fin 2
    --> x✝ : (u, y) ∈ L  ⊢ (long)
    fin_cases x <;> fin_cases y <;> simp [φ, K, k, borderMat, fullKer, twoSite, timeKer, mul_right_comm],
    ← p, Fock.pm_diagonal_mul] at f
  --> f : (∏ i ∈ S, (-1) ^ ↑i.2) * pm (fullKer (twoSite g B C)) S = subsum univ (-B) fun l => wick (of fun i j => K i j - ∑ n, C n * K i (Sum.inr (Sum.inr n)) * K (Sum.inl (Sum.inr n)) j) (List.map (fun x => Sum.inr (Sum.inr x)) l ++ List.map φ L) (List.map (fun x => Sum.inl (Sum.inr x)) l ++ List.map φ L)
  refine .trans ?_ (congrArg _ (f.trans (sum_congr rfl fun s _ => ?_)))
  --> ⊢ pm (fullKer (twoSite g B C)) S = (∏ x ∈ S, (-1) ^ ↑x.2) * ((∏ i ∈ S, (-1) ^ ↑i.2) * pm (fullKer (twoSite g B C)) S)
  · simp [← mul_assoc, ← prod_mul_distrib, ← mul_pow]
  --> s : Finset Freq;  x✝ : s ∈ univ.powerset
  --> ⊢ (∏ n ∈ s, (-B) n) * (fun l => wick (of fun i j => K i j - ∑ n, C n * K i (Sum.inr (Sum.inr n)) * K (Sum.inl (Sum.inr n)) j) (List.map (fun x => Sum.inr (Sum.inr x)) l ++ List.map φ L) (List.map (fun x => Sum.inl (Sum.inr x)) l ++ List.map φ L)) s.toList = (∏ n ∈ s, B n) * (fun s => …) s.toList
  simp only [e, subsum, mul_sum]
  refine sum_congr rfl fun d _ => ?_
  --> d : Finset Freq;  x✝ : d ∈ univ.powerset  ⊢ (long)
  have b := wick_blocks k kᴴ (d.toList.map .inr ++ (Fock.slices S 0).toList.map .inl) (s.toList.map .inr ++ (Fock.slices S 0).toList.map .inl)
    (s.toList.map .inr ++ (Fock.slices S 1).toList.map .inl) (d.toList.map .inr ++ (Fock.slices S 1).toList.map .inl)
  rw [wick_conj, ← border_wick, ← border_wick] at b
  have c := fun s => (wick_alt K s).comm []
  --> c : ∀ (s x y r : List ((Time ⊕ Freq) ⊕ Time ⊕ Freq)), wick K s ([] ++ (y ++ (x ++ r))) = (-1) ^ (y.length * x.length) * wick K s ([] ++ (x ++ (y ++ r)))
  --> ⊢ (long)
  simp only [List.nil_append] at c
  --> c : ∀ (s x y r : List ((Time ⊕ Freq) ⊕ Time ⊕ Freq)), wick K s (y ++ (x ++ r)) = (-1) ^ (y.length * x.length) * wick K s (x ++ (y ++ r))
  --> ⊢ (long)
  rw [List.map_append, (wick_alt' K _).comm, c, (wick_alt K _).comm]
  simp [Function.comp_def, φ] at b ⊢
  rw [b, prod_neg]
  --> ⊢ ((-1) ^ #s * ∏ x ∈ s, B x) * ((∏ n ∈ d, C n) * ((-1) ^ (#s * #(Fock.slices S 0)) * ((-1) ^ (#d * #s) * ((-1) ^ (#d * #(Fock.slices S 0)) * (border g 0 (Fock.slices S 0) s.toList d.toList * (starRingEnd ℂ) (border g 0 (Fock.slices S 1) s.toList d.toList)))))) = (∏ n ∈ s, B n) * ((∏ n ∈ d, C n) * (border g 0 (Fock.slices S 0) s.toList d.toList * (starRingEnd ℂ) (border g 0 (Fock.slices S 1) s.toList d.toList)))
  rcases ne_or_eq #s #d with h | h
  --> h : #s ≠ #d
  · simp [border_of_ne, h]
  --> h : #s = #d
  rcases neg_one_pow_eq_or ℂ #d with i | i <;> simp [h, pow_mul, i]
  --> i : (-1) ^ #d = -1
  --> ⊢ ((-1) ^ #(Fock.slices S 0) * ((-1) ^ #(Fock.slices S 0) * …) = … * … ∨ ∏ n ∈ d, C n = 0) ∨ ∏ x ∈ s, B x = 0
  simp [← mul_assoc, ← mul_pow]

/-! ## Changing `g` and `T`, one frequency at a time -/

structure Mode (δ T : ℂ) (W B C lam : ℝ) : Prop where
  pos : 0 < W ∧ 0 < B ∧ 0 < C ∧ 0 < lam
  one : W ≤ lam * B ∧ W ≤ lam * C
  two : ∀ x y, ‖x + δ * y‖ ^ 2 + W * W * ‖y + T * (x + δ * y)‖ ^ 2 ≤ lam * (‖x‖ ^ 2 + B * C * ‖y‖ ^ 2)

def fockSq (B C : Freq → ℝ) (F : List Freq → List Freq → ℝ) : ℝ := subsum univ B fun s => subsum univ C (F s)

def amp (c : Finset Time → ℂ) (s d : List Freq) : ℂ := ∑ S, c S * border g T S s d

theorem subsum_le {Ω} {w w' : Freq → ℝ} {F G} {c : ℝ} (hw : ∀ n ∈ Ω, 0 ≤ w n ∧ w' n = w n)
    (h : ∀ s : List Freq, (∀ n ∈ s, n ∈ Ω) → F s ≤ c * G s) : subsum Ω w' F ≤ c * subsum Ω w G := by
  rw [subsum, subsum, mul_sum]
  --> ⊢ ∑ s ∈ Ω.powerset, (∏ n ∈ s, w' n) * F s.toList ≤ ∑ i ∈ Ω.powerset, c * ((∏ n ∈ i, w n) * G i.toList)
  refine sum_le_sum fun s hs => ?_
  --> s : Finset Freq;  hs : s ∈ Ω.powerset
  --> ⊢ (∏ n ∈ s, w' n) * F s.toList ≤ c * ((∏ n ∈ s, w n) * G s.toList)
  rw [mem_powerset] at hs
  --> hs : s ⊆ Ω
  have := prod_nonneg fun n h => (hw n (hs h)).1
  --> this : 0 ≤ ∏ i ∈ s, w i
  grw [prod_congr rfl fun n h => (hw n (hs h)).2, h _ (by simpa), mul_left_comm]

theorem fockSq_split (B C c n) : fockSq B C (‖amp g T c · ·‖ ^ 2) = subsum {n}ᶜ B fun s => subsum {n}ᶜ C fun d =>
    ‖amp g T c s d‖ ^ 2 + B n * C n * ‖amp g T c (n :: s) (n :: d)‖ ^ 2 +
      B n * ‖amp g T c (n :: s) d‖ ^ 2 + C n * ‖amp g T c s (n :: d)‖ ^ 2 := by
  rw [fockSq, ← insert_compl_self n, subsum_insert (by simp) _ fun _ _ => perm_invariant fun l a b r => by
    --> x✝¹ x✝ l : List Freq;  a b : Freq;  r : List Freq
    --> ⊢ (subsum (insert n {n}ᶜ) C fun x2 => ‖amp g T c (l ++ a :: b :: r) x2‖ ^ 2) = subsum (insert n {n}ᶜ) C fun x2 => ‖amp g T c (l ++ b :: a :: r) x2‖ ^ 2
    simp [amp, (border_swap g T _ l r a b _ _).1 rfl]]
  --> ⊢ (subsum {n}ᶜ B fun s => (subsum (insert n {n}ᶜ) C fun x2 => ‖amp g T c s x2‖ ^ 2) + B n * subsum (insert n {n}ᶜ) C fun x2 => ‖amp g T c (n :: s) x2‖ ^ 2) = …
  congr 1; ext s
  --> s : List Freq
  --> ⊢ ((subsum (insert n {n}ᶜ) C fun x2 => ‖amp g T c s x2‖ ^ 2) + B n * subsum (insert n {n}ᶜ) C fun x2 => ‖amp g T c (n :: s) x2‖ ^ 2) = subsum {n}ᶜ C fun d => ‖amp g T c s d‖ ^ 2 + B n * C n * ‖amp g T c (n :: s) (n :: d)‖ ^ 2 + B n * ‖amp g T c (n :: s) d‖ ^ 2 + C n * ‖amp g T c s (n :: d)‖ ^ 2
  iterate 2 rw [subsum_insert (by simp) _ fun _ _ => perm_invariant fun l a b r => by simp [amp, border_alt g T _ _ l a]]
  --> ⊢ ((subsum {n}ᶜ C fun s_1 => ‖amp g T c s s_1‖ ^ 2 + C n * ‖amp g T c s (n :: s_1)‖ ^ 2) + B n * subsum {n}ᶜ C fun s_1 => ‖amp g T c (n :: s) s_1‖ ^ 2 + C n * ‖amp g T c (n :: s) (n :: s_1)‖ ^ 2) = …
  simp only [subsum, mul_sum, ← sum_add_distrib]
  congr! 1; ring

variable {g T} {A : Freq → ℂ} {W B C lam : Freq → ℝ}

theorem fockSq_le (h : ∀ n, Mode (g n - A n) (T n) (W n) (B n) (C n) (lam n)) (c) :
    fockSq W W (‖amp g T c · ·‖ ^ 2) ≤ (∏ n, lam n) * fockSq B C (‖amp A 0 c · ·‖ ^ 2) := by
  suffices ∀ Ω : Finset Freq, fockSq (Ω.piecewise W B) (Ω.piecewise W C) (‖amp (Ω.piecewise g A) (Ω.piecewise T 0) c · ·‖ ^ 2) ≤
    (∏ n ∈ Ω, lam n) * fockSq B C (‖amp A 0 c · ·‖ ^ 2) by simpa using this univ
  intro Ω
  --> Ω : Finset Freq
  induction Ω using Finset.induction with
  --> ⊢ (fockSq (∅.piecewise W B) (∅.piecewise W C) fun x1 x2 => ‖amp (∅.piecewise g A) (∅.piecewise T 0) c x1 x2‖ ^ 2) ≤ (∏ n ∈ ∅, lam n) * …
  | empty => simp
  | insert n Ω hn ih =>
    --> n : Freq;  hn : n ∉ Ω
    --> ih : (fockSq (Ω.piecewise W B) (Ω.piecewise W C) fun x1 x2 => ‖amp (Ω.piecewise g A) (Ω.piecewise T 0) c x1 x2‖ ^ 2) ≤ (∏ n ∈ Ω, lam n) * fockSq B C fun x1 x2 => ‖amp A 0 c x1 x2‖ ^ 2
    --> ⊢ (fockSq ((insert n Ω).piecewise W B) ((insert n Ω).piecewise W C) fun x1 x2 => ‖amp ((insert n Ω).piecewise g A) ((insert n Ω).piecewise T 0) c x1 x2‖ ^ 2) ≤ (∏ n ∈ insert n Ω, lam n) * …
    obtain ⟨⟨-, -, -, _⟩, ⟨h1, h2⟩, h3⟩ := h n
    --> h3 : ∀ (x y : ℂ), ‖x + (g n - A n) * y‖ ^ 2 + W n * W n * ‖y + T n * (x + (g n - A n) * y)‖ ^ 2 ≤ lam n * (‖x‖ ^ 2 + B n * C n * ‖y‖ ^ 2)
    --> right✝ : 0 < lam n;  h1 : W n ≤ lam n * B n;  h2 : W n ≤ lam n * C n
    grw [prod_insert hn, mul_assoc, ← ih, fockSq_split (n := n), fockSq_split (n := n)]
    refine subsum_le (fun m => ?_) fun s hs => subsum_le (fun m => ?_) fun d hd => ?_
    --> m : Freq  ⊢ m ∈ {n}ᶜ → 0 ≤ Ω.piecewise W B m ∧ (insert n Ω).piecewise W B m = Ω.piecewise W B m
    iterate 2 have := (h m).pos; clear * - this; simp [piecewise]; grind
    --> s : List Freq;  hs : ∀ n_1 ∈ s, n_1 ∈ {n}ᶜ;  d : List Freq;  hd : ∀ n_1 ∈ d, n_1 ∈ {n}ᶜ  ⊢ (long)
    replace hs : n ∉ s := by simpa using hs n
    replace hd : n ∉ d := by simpa using hd n
    generalize e1 : Ω.piecewise g A = g₁, e2 : (insert n Ω).piecewise g A = g₂, e3 : Ω.piecewise T 0 = T₁,
      e4 : (insert n Ω).piecewise T 0 = T₂
    --> g₁ g₂ T₁ T₂ : Freq → ℂ;  e1 : Ω.piecewise g A = g₁;  e2 : (insert n Ω).piecewise g A = g₂
    --> e3 : Ω.piecewise T 0 = T₁;  e4 : (insert n Ω).piecewise T 0 = T₂  ⊢ (long)
    obtain ⟨e, v⟩ : (∀ m ≠ n, g₂ m = g₁ m ∧ T₂ m = T₁ m) ∧ g₂ n = g n ∧ g₁ n = A n ∧ T₂ n = T n ∧ T₁ n = 0 := by
      simp +contextual [← e1, ← e2, ← e3, ← e4, piecewise, hn]
    have b (s d) := border_change (s := s) (d := d) e (by simp [v])
    --> b : ∀ (s d : List Freq), n ∉ s ∨ n ∉ d → ∀ (S : Finset Time), border g₂ T₂ S s d = (1 - (g₂ n - g₁ n) * T₁ n) * border g₁ T₁ S s d + (g₂ n - g₁ n) * border g₁ T₁ S (n :: s) (n :: d)
    --> ⊢ (long)
    have b2 (S) : border g₂ T₂ S (n :: s) (n :: d) = border g₁ T₁ S (n :: s) (n :: d) + T n * border g₂ T₂ S s d := by
      have q (g T e) := @border_change g T (g₂ + Pi.single n 1) T₂ n s d e (by simp [hs, hd]) (.inl hs) S
      --> q : ∀ (g T : Freq → ℂ), (∀ (m : Freq), m ≠ n → (g₂ + Pi.single n 1) m = g m ∧ T₂ m = T m) → border (g₂ + Pi.single n 1) T₂ S s d = (1 - ((g₂ + Pi.single n 1) n - g n) * T n) * border g T S s d + ((g₂ + Pi.single n 1) n - g n) * border g T S (n :: s) (n :: d)
      have := (q g₂ T₂ (by simp +contextual)).symm.trans (q g₁ T₁ (by simp +contextual [e]))
      --> this : (1 - ((g₂ + Pi.single n 1) n - g₂ n) * T₂ n) * border g₂ T₂ S s d + ((g₂ + Pi.single n 1) n - g₂ n) * border g₂ T₂ S (n :: s) (n :: d) = (1 - ((g₂ + Pi.single n 1) n - g₁ n) * T₁ n) * border g₁ T₁ S s d + ((g₂ + Pi.single n 1) n - g₁ n) * border g₁ T₁ S (n :: s) (n :: d)
      have b := b s d (.inl hs) S
      --> b : border g₂ T₂ S s d = (1 - (g₂ n - g₁ n) * T₁ n) * border g₁ T₁ S s d + (g₂ n - g₁ n) * border g₁ T₁ S (n :: s) (n :: d)
      simp [v] at this b
      --> this : (1 - T n) * border g₂ T₂ S s d + border g₂ T₂ S (n :: s) (n :: d) = border g₁ T₁ S s d + (g n + 1 - A n) * border g₁ T₁ S (n :: s) (n :: d)
      --> b : border g₂ T₂ S s d = border g₁ T₁ S s d + (g n - A n) * border g₁ T₁ S (n :: s) (n :: d)
      linear_combination this - b
    have a0 : amp g₂ T₂ c s d = amp g₁ T₁ c s d + (g n - A n) * amp g₁ T₁ c (n :: s) (n :: d) := by
      simp [amp, b, hs, v, mul_add, sum_add_distrib, mul_sum, mul_left_comm]
    have a2 : amp g₂ T₂ c (n :: s) (n :: d) = amp g₁ T₁ c (n :: s) (n :: d) + T n * amp g₂ T₂ c s d := by
      simp [amp, b2, mul_add, sum_add_distrib, mul_sum, mul_left_comm]
    have a1 : amp g₂ T₂ c (n :: s) d = amp g₁ T₁ c (n :: s) d ∧ amp g₂ T₂ c s (n :: d) = amp g₁ T₁ c s (n :: d) := by
      simp [amp, b, hs, hd, v, (border_alt _ _ _ _).dup, (border_alt' _ _ _ _).dup]
    simp only [piecewise_insert_self, piecewise_eq_of_notMem _ _ _ hn, a2, a0, a1]
    linear_combination h3 (amp g₁ T₁ c s d) (amp g₁ T₁ c (n :: s) (n :: d)) + ‖amp g₁ T₁ c (n :: s) d‖ ^ 2 * h1 +
      ‖amp g₁ T₁ c s (n :: d)‖ ^ 2 * h2

theorem fockSq_comm (B C B' C') (F : _ → _ → _ → _ → ℝ) : (fockSq B C fun s d => fockSq B' C' fun s' d' => F s d s' d') =
    fockSq B' C' fun s' d' => fockSq B C fun s d => F s d s' d' := by
  simp only [fockSq, subsum, mul_sum, powerset_univ]
  --> ⊢ ∑ x, ∑ x_1, ∑ x_2, ∑ i, (∏ n ∈ x, B n) * ((∏ n ∈ x_1, C n) * ((∏ n ∈ x_2, B' n) * ((∏ n ∈ i, C' n) * F x.toList x_1.toList x_2.toList i.toList))) = ∑ x, ∑ x_1, ∑ x_2, ∑ i, (∏ n ∈ x, B' n) * ((∏ n ∈ x_1, C' n) * ((∏ n ∈ x_2, B n) * ((∏ n ∈ i, C n) * F x_2.toList i.toList x.toList x_1.toList)))
  rw [sum_comm_cycle]; congr! 1; rw [sum_comm_cycle]; congr! 3; /-> x✝³ : Finset Freq;  a✝³ : x✝³ ∈ univ;  x✝² : Finset Freq;  a✝² : x✝² ∈ univ;  x✝¹ : Finset Freq;  a✝¹ : x✝¹ ∈ univ;  x✝ : Finset Freq;  a✝ : x✝ ∈ univ  ⊢ (∏ n ∈ x✝¹, B n) * ((∏ n ∈ x✝, C n) * ((∏ n ∈ x✝³, B' n) * ((∏ n ∈ x✝², C' n) * F x✝¹.toList x✝.toList x✝³.toList x✝².toList))) = (∏ n ∈ x✝³, B' n) * ((∏ n ∈ x✝², C' n) * ((∏ n ∈ x✝¹, B n) * ((∏ n ∈ x✝, C n) * F x✝¹.toList x✝.toList x✝³.toList x✝².toList))) -/ ring

theorem fockSq_pairing (A A' : Freq → ℂ) (B C B' C' : Freq → ℝ) :
    (fockSq B C fun s d => fockSq B' C' (‖amp A' 0 (fun S => (-coupling) ^ #S * border A 0 S s d) · ·‖ ^ 2)) =
      pairing (fullKer (twoSite A (B ·) (C ·))) (fullKer (twoSite A' (B' ·) (C' ·))) := by
  simp only [pairing, pm_twoSite, fockSq, subsum, powerset_univ, Complex.ofReal_sum, Complex.ofReal_mul, Complex.ofReal_pow,
    ← Complex.mul_conj', amp, map_sum, sum_mul_sum (ι := Finset Time), Complex.ofReal_prod]
  have (S : Finset (Time × Fin 2)) (c x y : ℂ) : c * ((∏ x ∈ S, (-1) ^ x.2.1) * x) * ((∏ x ∈ S, (-1) ^ x.2.1) * y) = c * y * x := by
    have : (∏ x ∈ S, (-1 : ℂ) ^ x.2.1) * ∏ x ∈ S, (-1) ^ x.2.1 = 1 := by simp [← prod_mul_distrib, ← mul_pow]
    linear_combination c * x * y * this
  simp only [this]
  simp only [mul_sum, sum_mul, sum_comm (γ := Finset (Time × Fin 2))]
  congr! 4
  --> x✝³ : Finset Freq;  a✝³ : x✝³ ∈ univ;  x✝² : Finset Freq;  a✝² : x✝² ∈ univ;  x✝¹ : Finset Freq
  --> a✝¹ : x✝¹ ∈ univ;  x✝ : Finset Freq;  a✝ : x✝ ∈ univ  ⊢ (long)
  rw [← Fintype.sum_prod_type', ← (Fock.slices.trans (finTwoArrowEquiv _)).sum_comp]
  congr! 1 with S
  --> S : Finset (Time × Fin 2);  a✝ : S ∈ univ  ⊢ (long)
  have : ∑ x, #(Fock.slices S x) = #S := by
    simp only [Fock.slices, Equiv.coe_fn_mk, card_filter, ← Fintype.sum_prod_type_right']; simp
  simp [← this]; ring

theorem lists_le {F : List Freq → ℝ} (hW : ∀ n, 0 ≤ W n) (h0 : ∀ l, 0 ≤ F l) (h : ∀ l a b r, F (l ++ a :: b :: r) = F (l ++ b :: a :: r))
    (hd : ∀ a l, F (a :: a :: l) = 0) (a : ℕ) : ∑ l ∈ lists univ a, (l.map W).prod * F l ≤ a.factorial * subsum univ W F := by
  have := Fock.sum_injective (fun v : Fin a → Freq => (((List.ofFn v).map W).prod * F (.ofFn v) : ℝ))
    (fun s => ((∏ n ∈ s, W n) * F s.toList : ℝ)) (fun v hv => ?_) fun v hv => ?_
  --> this : ∑ f, ↑((List.map W (List.ofFn f)).prod * F (List.ofFn f)) = ↑(Fintype.card (Fin a)).factorial * ∑ S ∈ powersetCard (Fintype.card (Fin a)) univ, ↑((∏ n ∈ S, W n) * F S.toList)
  · norm_cast at this
    --> this : ∑ i, (List.map W (List.ofFn i)).prod * F (List.ofFn i) = ↑(Fintype.card (Fin a)).factorial * ∑ i ∈ …, (∏ n ∈ i, W n) * F i.toList
    rw [sum_lists, Fintype.piFinset_univ, this, subsum, Fintype.card_fin]
    --> ⊢ ↑a.factorial * ∑ i ∈ powersetCard a univ, (∏ n ∈ i, W n) * F i.toList ≤ ↑a.factorial * ∑ s ∈ univ.powerset, (∏ n ∈ s, W n) * F s.toList
    gcongr
    --> ⊢ ∀ i ∈ univ.powerset, i ∉ powersetCard a univ → 0 ≤ (∏ n ∈ i, W n) * F i.toList
    exacts [fun _ _ _ => mul_nonneg (prod_nonneg fun _ _ => hW _) (h0 _), by simp]
  --> v : Fin a → Freq;  hv : ¬Function.Injective v
  --> ⊢ ↑((List.map W (List.ofFn v)).prod * F (List.ofFn v)) = 0
  · obtain ⟨x, hx⟩ := not_forall_not.1 (mt (List.nodup_ofFn.1 ∘ List.nodup_iff_sublist.2) hv)
    --> x : Freq;  hx : [x, x] <+ List.ofFn v
    obtain ⟨l, p⟩ := hx.exists_perm_append
    --> l : List Freq;  p : List.ofFn v ~ [x, x] ++ l
    simp [perm_invariant h p, hd]
  --> v : Fin a → Freq;  hv : Function.Injective v
  --> ⊢ ↑((List.map W (List.ofFn v)).prod * F (List.ofFn v)) = ↑((∏ n ∈ image v univ, W n) * F (image v univ).toList)
  · rw [prod_image hv.injOn, List.map_ofFn, List.prod_ofFn, Fin.univ_image_def,
      perm_invariant h (List.toFinset_toList (List.nodup_ofFn.2 hv))]; /-> ⊢ ↑((∏ i, (W ∘ v) i) * F (List.ofFn v)) = ↑((∏ x, W (v x)) * F (List.ofFn v)) -/ rfl

theorem hsSq_le {A' : Freq → ℂ} {B' C' lam' : Freq → ℝ} {x y : ℝ} (h : ∀ n, Mode (g n - A n) (T n) (x * weight n) (B n) (C n) (lam n))
    (h' : ∀ n, Mode (g n - A' n) (T n) (y * weight n) (B' n) (C' n) (lam' n)) (a b : ℕ) :
    (x ^ a * y ^ b) ^ 2 * hsSq (moment g T) ![a, a, b, b] ≤ (a.factorial * b.factorial) ^ 2 * ((∏ n, lam' n) * ((∏ n, lam n) *
      (pairing (fullKer (twoSite A (B ·) (C ·))) (fullKer (twoSite A' (B' ·) (C' ·)))).re)) := by
  have p (n) := (h n).pos.1.le
  --> p : ∀ (n : Freq), 0 ≤ x * weight n
  have p' (n) := (h' n).pos.1.le
  --> p' : ∀ (n : Freq), 0 ≤ y * weight n
  have := prod_pos (s := univ) fun n _ => (h' n).pos.2.2.2
  --> this : 0 < ∏ i, lam' i
  trans (a.factorial * b.factorial) ^ 2 * fockSq (x * weight ·) (x * weight ·) fun s d =>
    fockSq (y * weight ·) (y * weight ·) (‖amp g T (fun S => (-coupling) ^ #S * border g T S s d) · ·‖ ^ 2)
  --> ⊢ … ≤ (↑a.factorial * ↑b.factorial) ^ 2 * fockSq (fun x_1 => x * weight x_1) (fun x_1 => x * weight x_1) fun s d => fockSq (fun x => y * weight x) (fun x => y * weight x) fun x1 x2 => ‖amp g T (fun S => (-↑coupling) ^ #S * border g T S s d) x1 x2‖ ^ 2
  · have nn {W : Freq → ℝ} {F} (hW : ∀ n, 0 ≤ W n) (h0 : ∀ l, 0 ≤ F l) : 0 ≤ subsum univ W F :=
      sum_nonneg fun _ _ => mul_nonneg (prod_nonneg fun _ _ => hW _) (h0 _)
    have k {x c e : ℝ} {a} {F G : List Freq → ℝ} (hW : ∀ n, 0 ≤ x * weight n) (i : ∀ l, c * G l ≤ e * F l) (h0 : ∀ l, 0 ≤ F l)
        (h : ∀ l a b r, F (l ++ a :: b :: r) = F (l ++ b :: a :: r)) (hd : ∀ a l, F (a :: a :: l) = 0) (he : 0 ≤ e) :
        x ^ a * c * ∑ l ∈ lists univ a, (l.map weight).prod * G l ≤ e * a.factorial * subsum univ (x * weight ·) F := by
      grw [mul_assoc e, ← lists_le (F := F) hW h0 h hd, mul_sum, mul_sum]
      --> ⊢ ∑ i ∈ lists univ a, x ^ a * c * ((List.map weight i).prod * G i) ≤ ∑ i ∈ lists univ a, e * ((List.map (fun n => x * weight n) i).prod * F i)
      refine sum_le_sum fun l hl => ?_
      --> l : List Freq;  hl : l ∈ lists univ a
      --> ⊢ x ^ a * c * ((List.map weight l).prod * G l) ≤ e * ((List.map (fun n => x * weight n) l).prod * F l)
      have : 0 ≤ (l.map (x * weight ·)).prod := List.prod_nonneg (by simp [hW])
      grw [mul_left_comm e, ← i]; simp [mem_lists.1 hl]; /-> ⊢ x ^ a * c * ((List.map weight l).prod * G l) ≤ x ^ a * (List.map weight l).prod * (c * G l) -/ linarith
    simp only [hsSq, sum_tuples, legProd, Fin.prod_univ_four, Matrix.cons_val, mul_assoc, ← mul_sum]
    --> ⊢ (x ^ a * y ^ b) ^ 2 * ∑ a_1 ∈ lists univ a, (List.map weight a_1).prod * ∑ i ∈ lists univ a, (List.map weight i).prod * ∑ i_1 ∈ lists univ b, (List.map weight i_1).prod * ∑ i_2 ∈ lists univ b, (List.map weight i_2).prod * ‖moment g T ![a_1, i, i_1, i_2]‖ ^ 2 ≤ …
    refine le_of_eq_of_le (congrArg (· * _) ?_) ((k p (fun _ => k p (fun _ => k p' (fun _ => k p' (c := 1) (fun _ => le_rfl)
      ?_ ?_ ?_ ?_) ?_ ?_ ?_ ?_) ?_ ?_ ?_ ?_) ?_ ?_ ?_ ?_).trans_eq (congrArg (· * _) ?_))
    any_goals positivity
    --> ⊢ (x ^ a * y ^ b) ^ 2 = x ^ a * (x ^ a * (y ^ b * (y ^ b * 1)))
    any_goals ring1
    --> x✝² x✝¹ x✝ : List Freq  ⊢ ∀ (l : List Freq), 0 ≤ ‖moment g T ![x✝², x✝¹, x✝, l]‖ ^ 2
    any_goals (intro; repeat refine nn ‹_› fun _ => ?_); positivity
    --> x✝² x✝¹ x✝ : List Freq
    --> ⊢ ∀ (l : List Freq) (a b : Freq) (r : List Freq), ‖moment g T ![x✝², x✝¹, x✝, l ++ a :: b :: r]‖ ^ 2 = ‖moment g T ![x✝², x✝¹, x✝, l ++ b :: a :: r]‖ ^ 2
    any_goals intro l a b r; simp [moment, (border_swap g T _ l r a b _ _).1 rfl, border_alt g T _ _ l a]
    --> x✝² x✝¹ x✝ : List Freq
    --> ⊢ ∀ (a : Freq) (l : List Freq), ‖moment g T ![x✝², x✝¹, x✝, a :: a :: l]‖ ^ 2 = 0
    all_goals simp [moment, subsum, -powerset_univ, (border_alt _ _ _ _).dup, (border_alt' _ _ _ _).dup]
  --> ⊢ ((↑a.factorial * ↑b.factorial) ^ 2 * fockSq (fun x_1 => x * weight x_1) (fun x_1 => x * weight x_1) fun s d => fockSq (fun x => y * weight x) (fun x => y * weight x) fun x1 x2 => ‖amp g T (fun S => (-↑coupling) ^ #S * border g T S s d) x1 x2‖ ^ 2) ≤ …
  gcongr
  --> ⊢ (fockSq (fun x_1 => x * weight x_1) (fun x_1 => x * weight x_1) …) ≤ (∏ n, lam' n) * …
  refine (subsum_le (fun n _ => ⟨p n, rfl⟩) fun s _ => subsum_le (fun n _ => ⟨p n, rfl⟩) fun d _ => fockSq_le h' _).trans ?_
  --> ⊢ ((∏ n, lam' n) * subsum univ (fun n => x * weight n) fun s => subsum univ (fun n => x * weight n) fun d => fockSq B' C' fun x1 x2 => ‖amp A' 0 … x1 x2‖ ^ 2) ≤ …
  have sw (g T g' T' s d s' d') : amp g' T' (fun S => (-coupling) ^ #S * border g T S s d) s' d' =
      amp g T (fun S => (-coupling) ^ #S * border g' T' S s' d') s d := sum_congr rfl fun _ _ => mul_right_comm ..
  rw [← fockSq_pairing, Complex.ofReal_re, fockSq_comm]
  --> ⊢ … ≤ (∏ n, lam' n) * ((∏ n, lam n) * fockSq B' C' fun s' d' => fockSq B C fun s d => ‖amp A' 0 (fun S => (-↑coupling) ^ #S * border A 0 S s d) s' d'‖ ^ 2)
  gcongr
  --> ⊢ (subsum univ (fun n => x * weight n) …) ≤ (∏ n, lam n) * …
  refine (fockSq_comm ..).trans_le (subsum_le (fun n _ => ⟨(h' n).pos.2.1.le, rfl⟩) fun s _ =>
    subsum_le (fun n _ => ⟨(h' n).pos.2.2.1.le, rfl⟩) fun d _ => ?_)
  --> s : List Freq;  x✝¹ : ∀ n ∈ s, n ∈ univ;  d : List Freq;  x✝ : ∀ n ∈ d, n ∈ univ
  --> ⊢ (fun s' d' => fockSq (fun n => x * weight n) (fun n => x * weight n) fun s d => ‖amp A' 0 … s' d'‖ ^ 2) s d ≤ (∏ n, lam n) * (fun s' d' => …) s d
  simp only [sw _ _ A' 0]
  --> ⊢ (fockSq (fun n => x * weight n) (fun n => x * weight n) fun s_1 d_1 => ‖amp g T (fun S => (-↑coupling) ^ #S * border A' 0 S s d) s_1 d_1‖ ^ 2) ≤ (∏ n, lam n) * fockSq B C fun s_1 d_1 => ‖amp A 0 (fun S => (-↑coupling) ^ #S * border A' 0 S s d) s_1 d_1‖ ^ 2
  apply fockSq_le h

end
end Hub.Norms
end

section -- Hub.Norms.Gen
/-! HS norms of all types. -/

namespace Hub.Norms
noncomputable section
open Finset Matrix Numerics Model Complex
open scoped ComplexConjugate

variable {j : ℕ}

theorem quartic (j) : mat 4 4 (nm_H j) ^ 4 = (nm_d1 j : ℂ) • mat 4 4 (nm_H j) ^ 2 - (nm_d0 j : ℂ) • 1 := by
  have e (k) : (nm_pow j k 0 0 : ℂ) = _ ∧ (nm_pow j k 1 1 : ℂ) = _ := ⟨pow_eq j k 0 0, pow_eq j k 1 1⟩
  --> e : ∀ (k : ℕ), ↑(nm_pow j k 0 0) = (mat 4 4 (nm_H j) ^ k) 0 0 ∧ ↑(nm_pow j k 1 1) = (mat 4 4 (nm_H j) ^ k) 1 1
  push_cast [nm_d0, nm_d1, e, show (_ : M4) ^ 4 = _ from pow_add _ 2 2]
  --> ⊢ mat 4 4 (nm_H j) ^ 2 * mat 4 4 (nm_H j) ^ 2 = ((mat 4 4 (nm_H j) ^ 2) 0 0 + (mat 4 4 (nm_H j) ^ 2) 1 1) • mat 4 4 (nm_H j) ^ 2 - (((mat 4 4 (nm_H j) ^ 2) 0 0 + (mat 4 4 (nm_H j) ^ 2) 1 1) * (mat 4 4 (nm_H j) ^ 2) 0 0 - (mat 4 4 (nm_H j) ^ 2 * mat 4 4 (nm_H j) ^ 2) 0 0) • 1
  generalize h : mat 4 4 (nm_H j) ^ 2 = A
  --> A : Matrix (Fin 4) (Fin 4) ℂ;  h : mat 4 4 (nm_H j) ^ 2 = A
  --> ⊢ A * A = (A 0 0 + A 1 1) • A - ((A 0 0 + A 1 1) * A 0 0 - (A * A) 0 0) • 1
  have : A = !![A 0 0, A 0 1, 0, A 0 3; A 1 0, A 1 1, -A 0 3, 0; 0, A 2 1, A 0 0, A 1 0; -A 2 1, 0, A 0 1, A 1 1] := by
    ext r c; /-> r c : Fin 4  ⊢ A r c = … r c -/ fin_cases r <;> fin_cases c <;> simp <;> simp [← h, sq, mul_apply, Fin.sum_univ_four, mat, nm_H] <;> ring
  rw [this]
  ext r c; /-> r c : Fin 4  ⊢ (long) -/ fin_cases r <;> fin_cases c <;> simp <;> ring

theorem m_eq (j k) : mat 2 4 (nm_W j) * mat 4 4 (nm_H j) ^ k * mat 4 2 (nm_V j) = mat 2 2 (nm_m j k) := by
  ext; /-> i✝ j✝ : Fin 2  ⊢ (mat 2 4 (nm_W j) * mat 4 4 (nm_H j) ^ k * mat 4 2 (nm_V j)) i✝ j✝ = mat 2 2 (nm_m j k) i✝ j✝ -/ simp [mul_apply, mat, nm_m, sum_range, pow_eq]

theorem m_symm (j k) (x y : Fin 2) : (nm_m j k (1 - y) (1 - x) : ℂ) = (-1) ^ (k + x + y) * nm_m j k x y := by
  let φ (v : Matrix (Fin 4) (Fin 2) ℂ) : Matrix (Fin 2) (Fin 4) ℂ := of fun x c => (-1) ^ (x.1 + c / 2) * v (c + 2) x.rev / nm_vol j
  have : mat 2 4 (nm_W j) * mat 4 4 (nm_H j) ^ k = (-1 : ℂ) ^ k • φ (mat 4 4 (nm_H j) ^ k * mat 4 2 (nm_V j)) := by
    induction k with
    --> ⊢ mat 2 4 (nm_W j) * mat 4 4 (nm_H j) ^ 0 = (-1) ^ 0 • φ (mat 4 4 (nm_H j) ^ 0 * mat 4 2 (nm_V j))
    | zero => ext; /-> j✝ : Fin 4  ⊢ (mat 2 4 (nm_W j) * mat 4 4 (nm_H j) ^ 0) i✝ j✝ = ((-1) ^ 0 • …) i✝ j✝ -/ simp [φ, mat, nm_W, Fin.val_add]
    | succ k ih =>
      --> ih : mat 2 4 (nm_W j) * mat 4 4 (nm_H j) ^ k = (-1) ^ k • φ (mat 4 4 (nm_H j) ^ k * mat 4 2 (nm_V j))
      --> ⊢ mat 2 4 (nm_W j) * mat 4 4 (nm_H j) ^ (k + 1) = (-1) ^ (k + 1) • φ (mat 4 4 (nm_H j) ^ (k + 1) * mat 4 2 (nm_V j))
      nth_rw 1 [pow_succ, ← Matrix.mul_assoc, ih, pow_succ' (mat _ _ _), Matrix.mul_assoc]
      --> ⊢ (-1) ^ k • φ (mat 4 4 (nm_H j) ^ k * mat 4 2 (nm_V j)) * mat 4 4 (nm_H j) = (-1) ^ (k + 1) • φ (mat 4 4 (nm_H j) * (mat 4 4 (nm_H j) ^ k * mat 4 2 (nm_V j)))
      generalize (_ : M4) * mat 4 2 _ = v
      --> v : Matrix (Fin 4) (Fin 2) ℂ
      --> ⊢ (-1) ^ k • φ v * mat 4 4 (nm_H j) = (-1) ^ (k + 1) • φ (mat 4 4 (nm_H j) * v)
      ext x c; /-> c : Fin 4  ⊢ ((-1) ^ k • φ v * mat 4 4 (nm_H j)) x c = ((-1) ^ (k + 1) • φ (mat 4 4 (nm_H j) * v)) x c -/ fin_cases c <;> simp [φ, mul_apply, Fin.sum_univ_four, mat, nm_H] <;> ring
  have e := m_eq j k
  --> e : mat 2 4 (nm_W j) * mat 4 4 (nm_H j) ^ k * mat 4 2 (nm_V j) = mat 2 2 (nm_m j k)
  have f := e
  --> f : mat 2 4 (nm_W j) * mat 4 4 (nm_H j) ^ k * mat 4 2 (nm_V j) = mat 2 2 (nm_m j k)
  rw [this] at e
  --> e : (-1) ^ k • φ (mat 4 4 (nm_H j) ^ k * mat 4 2 (nm_V j)) * mat 4 2 (nm_V j) = mat 2 2 (nm_m j k)
  rw [Matrix.mul_assoc] at f
  --> f : mat 2 4 (nm_W j) * (mat 4 4 (nm_H j) ^ k * mat 4 2 (nm_V j)) = mat 2 2 (nm_m j k)
  generalize (_ : M4) * mat 4 2 _ = v at e f
  --> v : Matrix (Fin 4) (Fin 2) ℂ;  e : (-1) ^ k • φ v * mat 4 2 (nm_V j) = mat 2 2 (nm_m j k)
  --> f : mat 2 4 (nm_W j) * v = mat 2 2 (nm_m j k)
  convert (congrFun₂ e y.rev x.rev).symm using 1
  --> ⊢ ↑(nm_m j k (1 - ↑y) (1 - ↑x)) = mat 2 2 (nm_m j k) y.rev x.rev
  · simp [mat]
  --> ⊢ (-1) ^ (k + ↑x + ↑y) * ↑(nm_m j k ↑x ↑y) = ((-1) ^ k • φ v * mat 4 2 (nm_V j)) y.rev x.rev
  rw [show (nm_m j k x y : ℂ) = _ from (congrFun₂ f x y).symm]
  --> ⊢ (-1) ^ (k + ↑x + ↑y) * (mat 2 4 (nm_W j) * v) x y = ((-1) ^ k • φ v * mat 4 2 (nm_V j)) y.rev x.rev
  fin_cases x <;> fin_cases y <;> simp [φ, mul_apply, Fin.sum_univ_four, mat, nm_W] <;> ring

def res (j : ℕ) (a : ℂ) : M4 := (1 / (1 - nm_d1 j * a ^ 2 + nm_d0 j * a ^ 4)) • ((1 - nm_d1 j * a ^ 2) • mat 4 4 (nm_H j) ^ 1 +
  a ^ 2 • mat 4 4 (nm_H j) ^ 3 - a • mat 4 4 (nm_H j) ^ 2 + (nm_d0 j * a ^ 3) • mat 4 4 (nm_H j) ^ 0)

theorem res_mul {a : ℂ} (h : 1 - nm_d1 j * a ^ 2 + nm_d0 j * a ^ 4 ≠ 0) :
    res j a * (1 + a • mat 4 4 (nm_H j) ^ 1) = mat 4 4 (nm_H j) ^ 1 ∧ (1 + a • mat 4 4 (nm_H j) ^ 1) * res j a = mat 4 4 (nm_H j) ^ 1 := by
  simp only [res, smul_mul_assoc, mul_smul_comm, one_div, inv_smul_eq_iff₀ h]
  simp only [smul_mul_assoc, mul_smul_comm, mul_add, add_mul, mul_sub, sub_mul, ← pow_add, Nat.reduceAdd, quartic, pow_zero, mul_one, one_mul]
  constructor <;> module

def fitG (j r c : ℕ) (n : Freq) : ℝ := nm_G j r c (atom n).im / chord n ^ 2

def fitA (j : ℕ) (n : Freq) : ℂ := ⟨fitG j 0 0 n, (atom n).im - nm_Gi j (atom n).im / chord n ^ 2⟩

theorem atom_eq (n) : atom n = (atom n).im * I := by simp [Complex.ext_iff, atom_re]

theorem den_ge (h0 : 0 < nm_d0 j) (h1 : 0 < nm_d1 j) (y) : 1 ≤ nm_den j y := by
  rw [nm_den, add_assoc, le_add_iff_nonneg_right]; /-> ⊢ 0 ≤ nm_d1 j * y ^ 2 + nm_d0 j * y ^ 4 -/ positivity

theorem solves (hv : 0 < nm_vol j) (h0 : 0 < nm_d0 j) (h1 : 0 < nm_d1 j) (h2 : nm_d1 j < 1e9) :
    Solves j (twoSite (fitA j) (fitG j 0 1 ·) (fitG j 1 0 ·)) := by
  intro n
  --> n : Freq
  --> ⊢ ∃ P, (starRingEnd ℂ) (wave n 1) • (mat 4 4 (nm_D j) * (P + (↑M)⁻¹ • 1)) = P ∧ mat 2 4 (nm_W j) * P * mat 4 2 (nm_V j) = twoSite (fitA j) (fun x => ↑(fitG j 0 1 x)) (fun x => ↑(fitG j 1 0 x)) n + (↑M)⁻¹ • -2⁻¹ • 1
  obtain ⟨ε, hε⟩ : ∃ ε : ℂ, ε = 1 / (2 * M) := ⟨_, rfl⟩
  have hM : (M : ℂ)⁻¹ = 2 * ε := by rw [hε]; /-> ⊢ (↑M)⁻¹ = 2 * (1 / (2 * ↑M)) -/ ring
  have hD : mat 4 4 (nm_D j) = 1 - (2 * ε) • res j ε := by
    ext; /-> i✝ j✝ : Fin 4  ⊢ mat 4 4 (nm_D j) i✝ j✝ = (1 - (2 * ε) • res j ε) i✝ j✝ -/ simp [nm_D, res, mat, pow_eq, hε, M_lit, -smul_add]
  have hw : conj (wave n 1) * (atom n + ε) = atom n - ε := by
    have := prop_mul (e := 0) (by simp [M_pos]) n
    --> this : 2 * ↑M * prop 0 n * (1 - ↑(decay 0) * (starRingEnd ℂ) (wave n 1)) = 1 + ↑(decay 0) * (starRingEnd ℂ) (wave n 1)
    norm_num [prop, decay, hε, M_lit] at this ⊢; clear * - this; /-> this : 144115188075855872 * atom n * (1 - (starRingEnd ℂ) (wave n 1)) = 1 + (starRingEnd ℂ) (wave n 1)  ⊢ (starRingEnd ℂ) (wave n 1) * (atom n + 1 / 144115188075855872) = atom n - 1 / 144115188075855872 -/ grind
  have hd : 1 - nm_d1 j * atom n ^ 2 + nm_d0 j * atom n ^ 4 = nm_den j (atom n).im := by
    rw [atom_eq]; /-> ⊢ 1 - ↑(nm_d1 j) * (↑(atom n).im * I) ^ 2 + ↑(nm_d0 j) * (↑(atom n).im * I) ^ 4 = ↑(nm_den j (↑(atom n).im * I).im) -/ simp [nm_den, mul_pow]
  have d0 : (nm_den j (atom n).im : ℂ) ≠ 0 := mod_cast (one_pos.trans_le (den_ge h0 h1 _)).ne'
  have q1 := (res_mul (hd ▸ d0)).2
  --> q1 : (1 + atom n • mat 4 4 (nm_H j) ^ 1) * res j (atom n) = mat 4 4 (nm_H j) ^ 1
  have q2 := (res_mul (j := j) (a := ε) (ne_of_apply_ne re (by norm_num [hε, M_lit]; linarith))).1
  --> q2 : res j ε * (1 + ε • mat 4 4 (nm_H j) ^ 1) = mat 4 4 (nm_H j) ^ 1
  have r1 := congrArg (res j ε * ·) q1
  --> r1 : res j ε * ((1 + atom n • mat 4 4 (nm_H j) ^ 1) * res j (atom n)) = res j ε * mat 4 4 (nm_H j) ^ 1
  have r2 := congrArg (· * res j (atom n)) q2
  --> r2 : res j ε * (1 + ε • mat 4 4 (nm_H j) ^ 1) * res j (atom n) = mat 4 4 (nm_H j) ^ 1 * res j (atom n)
  refine ⟨(atom n - ε) • (1 - (ε + atom n) • res j (atom n)), ?_, ?_⟩
  --> ⊢ (starRingEnd ℂ) (wave n 1) • (mat 4 4 (nm_D j) * ((atom n - ε) • (1 - (ε + atom n) • res j (atom n)) + (↑M)⁻¹ • 1)) = (atom n - ε) • (1 - (ε + atom n) • res j (atom n))
  · conv_rhs => rw [← hw, mul_smul]
    --> ⊢ … = (starRingEnd ℂ) (wave n 1) • (atom n + ε) • (1 - (ε + atom n) • res j (atom n))
    congr 1
    --> ⊢ mat 4 4 (nm_D j) * … = …
    simp only [hD, hM, smul_mul_assoc, mul_smul_comm, mul_add, add_mul, mul_sub, sub_mul, mul_one, one_mul, mul_assoc] at q1 q2 r1 r2 ⊢
    --> q1 : res j (atom n) + atom n • (mat 4 4 (nm_H j) ^ 1 * res j (atom n)) = mat 4 4 (nm_H j) ^ 1
    --> q2 : res j ε + ε • (res j ε * mat 4 4 (nm_H j) ^ 1) = mat 4 4 (nm_H j) ^ 1
    --> r1 : res j ε * res j (atom n) + atom n • (res j ε * (mat 4 4 (nm_H j) ^ 1 * res j (atom n))) = res j ε * mat 4 4 (nm_H j) ^ 1
    --> r2 : res j ε * res j (atom n) + ε • (res j ε * (mat 4 4 (nm_H j) ^ 1 * res j (atom n))) = …
    --> ⊢ (atom n - ε) • (1 - (2 * ε) • res j ε - (ε + atom n) • (res j (atom n) - (2 * ε) • (res j ε * res j (atom n)))) + (2 * ε) • (1 - (2 * ε) • res j ε) = …
    linear_combination (norm := module) (2 * ε * (atom n + ε)) • (q1 - q2 + atom n • r2 - ε • r1)
  --> ⊢ mat 2 4 (nm_W j) * (atom n - ε) • (1 - (ε + atom n) • res j (atom n)) * mat 4 2 (nm_V j) = …
  have m0 : nm_m j 0 0 0 = 1 := by
    have (r c : ℕ) := (nm_pow.eq_1 j 0 r c).trans (if_pos rfl)
    --> this : ∀ (r c : ℕ), nm_pow j 0 r c = if r = c then 1 else 0
    simp [nm_m, this, sum_range_succ, nm_W]; field_simp; rw [nm_vol]; /-> ⊢ nm_V j 2 1 * nm_V j 0 0 + nm_V j 3 1 * nm_V j 1 0 + -(nm_V j 0 1 * nm_V j 2 0) + -(nm_V j 1 1 * nm_V j 3 0) = nm_V j 0 0 * nm_V j 2 1 + nm_V j 1 0 * nm_V j 3 1 - nm_V j 2 0 * nm_V j 0 1 - nm_V j 3 0 * nm_V j 1 1 -/ ring
  have s (k) (e : Even k) : (nm_m j k 0 1 : ℂ) = 0 ∧ (nm_m j k 1 0 : ℂ) = 0 := by
    simpa [pow_succ, e.neg_one_pow, CharZero.eq_neg_self_iff] using And.intro (m_symm j k 0 1) (m_symm j k 1 0)
  have t (k) : (nm_m j k 1 1 : ℂ) = _ := m_symm j k 0 0
  --> t : ∀ (k : ℕ), ↑(nm_m j k 1 1) = (-1) ^ (k + ↑0 + ↑0) * ↑(nm_m j k ↑0 ↑0)
  rw [smul_sub, smul_smul, show (atom n - ε) * (ε + atom n) = -1 / chord n ^ 2 by rw [hε]; /-> ⊢ (atom n - 1 / (2 * ↑M)) * (1 / (2 * ↑M) + atom n) = -1 / ↑(chord n) ^ 2 -/ linear_combination atom_sq n,
    ← pow_zero (mat 4 4 (nm_H j)), res, hd]
  --> ⊢ mat 2 4 (nm_W j) * ((atom n - ε) • mat 4 4 (nm_H j) ^ 0 - (-1 / ↑(chord n) ^ 2) • (1 / ↑(nm_den j (atom n).im)) • ((1 - ↑(nm_d1 j) * atom n ^ 2) • mat 4 4 (nm_H j) ^ 1 + atom n ^ 2 • mat 4 4 (nm_H j) ^ 3 - atom n • mat 4 4 (nm_H j) ^ 2 + (↑(nm_d0 j) * atom n ^ 3) • mat 4 4 (nm_H j) ^ 0)) * mat 4 2 (nm_V j) = …
  simp only [Matrix.smul_mul, Matrix.mul_smul, Matrix.mul_add, Matrix.add_mul, Matrix.mul_sub, Matrix.sub_mul, m_eq, hM,
    twoSite, fitA, fitG, mk_eq_add_mul_I]
  have := atom_eq n
  --> this : atom n = ↑(atom n).im * I  ⊢ (long)
  generalize (atom n).im = y at this
  --> y : ℝ;  this : atom n = ↑y * I  ⊢ (long)
  ext r c
  --> r c : Fin 2  ⊢ (long)
  fin_cases r <;> fin_cases c <;> simp [mat, s, t, m0, nm_G, nm_Gi, this, mul_pow] <;> ring

theorem mode_exact (δ T : ℂ) {W B C : ℝ} (hW : 0 < W) (hB : 0 < B) (hC : 0 < C) : Mode δ T W B C (nm_mode δ.re δ.im T.re T.im W B C) := by
  unfold nm_mode; extract_lets f
  --> f : ℝ  ⊢ Mode δ T W B C (max (max (W / B) (W / C)) ((f + √(f * f - 4 * W * W / (B * C))) / 2))
  generalize hl : max _ (_ : ℝ) = l
  --> l : ℝ;  hl : max (max (W / B) (W / C)) ((f + √(f * f - 4 * W * W / (B * C))) / 2) = l
  --> ⊢ Mode δ T W B C l
  obtain ⟨⟨h1, h2⟩, h3⟩ := (max_le_iff.1 hl.le).imp_left max_le_iff.1
  --> h3 : (f + √(f * f - 4 * W * W / (B * C))) / 2 ≤ l;  h1 : W / B ≤ l;  h2 : W / C ≤ l
  refine ⟨⟨hW, hB, hC, (div_pos hW hB).trans_le h1⟩, ⟨(div_le_iff₀ hB).1 h1, (div_le_iff₀ hC).1 h2⟩, fun x y => ?_⟩
  --> x y : ℂ  ⊢ ‖x + δ * y‖ ^ 2 + W * W * ‖y + T * (x + δ * y)‖ ^ 2 ≤ l * (‖x‖ ^ 2 + B * C * ‖y‖ ^ 2)
  set p := 1 + W * W * ‖T‖ ^ 2 with hp
  set r := δ + W * W * conj T * (1 + T * δ) with hr
  have e : f * f - 4 * W * W / (B * C) = (f - 2 * p) ^ 2 + 4 * ‖r‖ ^ 2 / (B * C) := by
    simp [f, p, r, Complex.sq_norm, normSq_apply]; field_simp; ring
  have q : ‖x + δ * y‖ ^ 2 + W * W * ‖y + T * (x + δ * y)‖ ^ 2 = p * ‖x‖ ^ 2 + (f - p) * (B * C) * ‖y‖ ^ 2 + 2 * (r * conj x * y).re := by
    simp [f, p, r, Complex.sq_norm, normSq_apply]; field_simp; ring
  grw [q, re_le_norm, ← h3]
  --> ⊢ p * ‖x‖ ^ 2 + (f - p) * (B * C) * ‖y‖ ^ 2 + 2 * ‖r * (starRingEnd ℂ) x * y‖ ≤ (f + √(f * f - 4 * W * W / (B * C))) / 2 * (‖x‖ ^ 2 + B * C * ‖y‖ ^ 2)
  generalize f * f - _ = D at e
  --> D : ℝ;  e : D = (f - 2 * p) ^ 2 + 4 * ‖r‖ ^ 2 / (B * C)
  --> ⊢ … ≤ (f + √D) / 2 * (‖x‖ ^ 2 + B * C * ‖y‖ ^ 2)
  have s := Real.sq_sqrt (x := D) (by rw [e]; /-> ⊢ 0 ≤ (f - 2 * p) ^ 2 + 4 * ‖r‖ ^ 2 / (B * C) -/ positivity)
  --> s : √D ^ 2 = D
  obtain ⟨a, b⟩ := abs_le.1 (Real.abs_le_sqrt (e ▸ le_add_of_nonneg_right (by positivity) : (f - 2 * p) ^ 2 ≤ D))
  --> a : -√D ≤ f - 2 * p;  b : f - 2 * p ≤ √D
  rw [← sub_nonneg] at a b
  --> a : 0 ≤ f - 2 * p - -√D;  b : 0 ≤ √D - (f - 2 * p)
  have := two_mul_le_add_of_sq_le_mul (r := 2 * ‖r * conj x * y‖) (mul_nonneg a (sq_nonneg ‖x‖))
    (mul_nonneg b (by positivity : 0 ≤ B * C * ‖y‖ ^ 2)) (by
      --> ⊢ (2 * ‖r * (starRingEnd ℂ) x * y‖) ^ 2 ≤ (f - 2 * p - -√D) * ‖x‖ ^ 2 * ((√D - (f - 2 * p)) * (B * C * ‖y‖ ^ 2))
      field_simp at e; simp only [norm_mul, norm_conj]
      --> e : D * B * C = (f - 2 * p) ^ 2 * B * C + 4 * ‖r‖ ^ 2
      --> ⊢ (2 * (‖r‖ * ‖x‖ * ‖y‖)) ^ 2 ≤ (f - 2 * p - -√D) * ‖x‖ ^ 2 * ((√D - (f - 2 * p)) * (B * C * ‖y‖ ^ 2))
      linear_combination -(‖x‖ * ‖y‖) ^ 2 * (B * C * s + e))
  --> this : 2 * (2 * ‖r * (starRingEnd ℂ) x * y‖) ≤ (f - 2 * p - -√D) * ‖x‖ ^ 2 + (√D - (f - 2 * p)) * (B * C * ‖y‖ ^ 2)
  linarith

theorem sq_norm_add (x y : ℂ) {k : ℝ} (h : 0 < k) : ‖x + y‖ ^ 2 ≤ (1 + k) * ‖x‖ ^ 2 + (1 + 1 / k) * ‖y‖ ^ 2 := by
  grw [norm_add_le]; field_simp; /-> ⊢ (‖x‖ + ‖y‖) ^ 2 * k ≤ ‖x‖ ^ 2 * k * (1 + k) + ‖y‖ ^ 2 * (k + 1) -/ linarith [sq_nonneg (k * ‖x‖ - ‖y‖)]

theorem mode_crude {δ T : ℂ} {W B C w k s : ℝ} (hW : 0 < W) (hw : W ≤ w) (hk : 0 < k) (hB : (1 + k) * w ≤ B) (hC : (1 + k) * w ≤ C)
    (hT : ‖T‖ ≤ 1) (hs : (1 + 1 / k) * w ^ 2 + ‖δ‖ ^ 2 / (k * w ^ 2) ≤ s) : Mode δ T W B C (.exp s) := by
  have w0 := hW.trans_le hw
  --> w0 : 0 < w
  have := mul_pos hk w0
  --> this : 0 < k * w
  have B0 : 0 < B := by linarith
  have C0 : 0 < C := by linarith
  have s0 : 0 ≤ s := le_trans (by positivity) hs
  refine ⟨⟨hW, B0, C0, s.exp_pos⟩, by grw [← s0, Real.exp_zero]; constructor <;> linarith, fun x y => ?_⟩
  --> x y : ℂ
  --> ⊢ ‖x + δ * y‖ ^ 2 + W * W * ‖y + T * (x + δ * y)‖ ^ 2 ≤ Real.exp s * (‖x‖ ^ 2 + B * C * ‖y‖ ^ 2)
  have : ‖x + δ * y‖ ^ 2 ≤ (‖δ‖ ^ 2 / (k * w ^ 2) + 1) * (‖x‖ ^ 2 + k * w ^ 2 * ‖y‖ ^ 2) := by
    grw [norm_add_le, norm_mul]; field_simp; /-> ⊢ (‖x‖ + ‖δ‖ * ‖y‖) ^ 2 * k * w ^ 2 ≤ (‖δ‖ ^ 2 + k * w ^ 2) * (‖x‖ ^ 2 + ‖y‖ ^ 2 * k * w ^ 2) -/ linarith [sq_nonneg (‖δ‖ * ‖x‖ - k * w ^ 2 * ‖y‖)]
  have e : ((1 + 1 / k) * w ^ 2 + 1) * ‖x + δ * y‖ ^ 2 ≤ s.exp * (‖x‖ ^ 2 + k * w ^ 2 * ‖y‖ ^ 2) := by
    grw [this, ← hs, Real.add_one_le_exp, Real.add_one_le_exp, Real.exp_add, mul_assoc (Real.exp _)]
  grw [sq_norm_add y _ hk, norm_mul, hT, hw, hw, ← hB, ← hC]
  --> ⊢ ‖x + δ * y‖ ^ 2 + w * w * ((1 + k) * ‖y‖ ^ 2 + (1 + 1 / k) * (1 * ‖x + δ * y‖) ^ 2) ≤ Real.exp s * (‖x‖ ^ 2 + (1 + k) * w * ((1 + k) * w) * ‖y‖ ^ 2)
  linear_combination e + (1 + k) * w ^ 2 * ‖y‖ ^ 2 * Real.one_le_exp s0 + s.exp * sq_nonneg (k * w * ‖y‖)

theorem g_large (h : NumLocal.Facts) (n) : ‖chord n ^ 2 * (g₀ n - atom n) - (9 / 10 - atom n * nm_mu)‖ ≤
    ‖atom n‖ * (‖atom n‖ * ∑ i ∈ range md_np, |md_w i * md_e i ^ 3|) := by
  rw [show g₀ n - atom n = g₀ n - (∑ i ∈ range md_np, md_w i : ℝ) * atom n by simp [sum_w h],
    show (9 / 10 : ℂ) = (9 / 10 : ℝ) by simp, ← sum_we h]
  --> ⊢ ‖↑(chord n) ^ 2 * (g₀ n - ↑(∑ i ∈ range md_np, md_w i) * atom n) - (↑(∑ j ∈ range md_np, md_w j * md_e j) - atom n * ↑nm_mu)‖ ≤ …
  push_cast [g₀, poles, nm_mu, mul_sum, sum_mul, ← sum_sub_distrib]
  --> ⊢ ‖∑ x ∈ range md_np, (↑(chord n) ^ 2 * (↑(md_w x) * prop (md_e x) n - ↑(md_w x) * atom n) - (↑(md_w x) * ↑(md_e x) - atom n * (↑(md_w x) * ↑(md_e x) ^ 2)))‖ ≤ ∑ i ∈ range md_np, ‖atom n‖ * (‖atom n‖ * |md_w i * md_e i ^ 3|)
  refine norm_sum_le_of_le _ fun i _ => ?_
  --> i : ℕ;  x✝ : i ∈ range md_np
  --> ⊢ ‖↑(chord n) ^ 2 * (↑(md_w i) * prop (md_e i) n - ↑(md_w i) * atom n) - (↑(md_w i) * ↑(md_e i) - atom n * (↑(md_w i) * ↑(md_e i) ^ 2))‖ ≤ …
  have := one_add_atom_mul_ne n (md_e i)
  --> this : 1 + atom n * ↑(md_e i) ≠ 0
  have : (chord n : ℂ) ≠ 0 := mod_cast (chord_pos n).ne'
  have : 1 ≤ ‖1 + atom n * md_e i‖ := le_trans (by simp [atom_re]) (re_le_norm _)
  refine (congrArg _ (?_ : _ = atom n * (atom n * (md_w i * md_e i ^ 3)) / (1 + atom n * md_e i))).trans_le ?_
  --> ⊢ … = atom n * (atom n * (↑(md_w i) * ↑(md_e i) ^ 3)) / (1 + atom n * ↑(md_e i))
  · unfold prop; clear this; /-> this : ↑(chord n) ≠ 0  ⊢ ↑(chord n) ^ 2 * (↑(md_w i) * (atom n + ↑(md_e i) / (↑(chord n) ^ 2 * (1 + atom n * ↑(md_e i)))) - ↑(md_w i) * atom n) - … = … -/ grind
  --> ⊢ ‖atom n * (atom n * (↑(md_w i) * ↑(md_e i) ^ 3)) / (1 + atom n * ↑(md_e i))‖ ≤ …
  grw [norm_div, ← this]; /-> ⊢ ‖atom n * (atom n * (↑(md_w i) * ↑(md_e i) ^ 3))‖ / 1 ≤ ‖atom n‖ * (‖atom n‖ * |md_w i * md_e i ^ 3|) -/ simp

theorem mode_large (h : NumLocal.Facts) (f : NumGen.Facts) (hj : j < 2 * nm_pts) {n} (hn : nm_L ≤ level n) :
    Mode (g₀ n - fitA j n) (T₀ n) (nm_x j * weight n) (fitG j 0 1 n) (fitG j 1 0 n) (.exp (nm_t0 j + nm_t1 j / chord n ^ 2)) := by
  obtain ⟨-, d0, d1, -, x0, k0, -⟩ := f.2.1 j hj
  --> d0 : 0 < nm_d0 j;  d1 : 0 < nm_d1 j;  x0 : 0 < nm_x j;  k0 : 0 < nm_kap j
  have L := f.1
  --> L : 0 < nm_L
  have c0 := chord_pos n
  --> c0 : 0 < chord n
  have Y0 : 0 < nm_Y := by unfold nm_Y; /-> ⊢ 0 < 1 / (4 * ↑nm_L) -/ positivity
  have hY : 1 / chord n ≤ nm_Y := by unfold nm_Y; gcongr; grw [← le_chord, hn]; /-> ⊢ 4 * ↑(level n) ≤ 2 * (2 * ↑(level n) + 1) -/ linarith
  have a1 : ‖atom n‖ ≤ 1 / chord n := by simpa [prop] using norm_prop_le (e := 0) (by simp) n
  have g := g_large h n
  --> g : ‖↑(chord n) ^ 2 * (g₀ n - atom n) - (9 / 10 - atom n * ↑nm_mu)‖ ≤ ‖atom n‖ * (‖atom n‖ * ∑ i ∈ range md_np, |md_w i * md_e i ^ 3|)
  have ha := atom_eq n
  --> ha : atom n = ↑(atom n).im * I
  have hd := den_ge d0 d1 (atom n).im
  --> hd : 1 ≤ nm_den j (atom n).im
  unfold fitA fitG
  --> ⊢ Mode (g₀ n - { re := nm_G j 0 0 (atom n).im / chord n ^ 2, im := (atom n).im - nm_Gi j (atom n).im / chord n ^ 2 }) (T₀ n) (nm_x j * weight n) (nm_G j 0 1 (atom n).im / chord n ^ 2) (nm_G j 1 0 (atom n).im / chord n ^ 2) …
  generalize (atom n).im = y at *
  --> y : ℝ;  ha : atom n = ↑y * I;  hd : 1 ≤ nm_den j y
  --> ⊢ Mode (g₀ n - { re := nm_G j 0 0 y / chord n ^ 2, im := y - nm_Gi j y / chord n ^ 2 }) (T₀ n) (nm_x j * weight n) (nm_G j 0 1 y / chord n ^ 2) (nm_G j 1 0 y / chord n ^ 2) …
  have hy : |y| ≤ nm_Y := by simpa [ha] using a1.trans hY
  have D0 := one_pos.trans_le hd
  --> D0 : 0 < nm_den j y
  have G (r c) : nm_inf j r c ≤ nm_G j r c y := by
    rw [show nm_G j r c y = nm_m j 1 r c - y ^ 2 * (nm_m j 3 r c + y ^ 2 * (nm_d0 j * nm_m j 1 r c)) / nm_den j y by
      rw [nm_G]; field_simp; rw [nm_den]; ring, nm_inf]
    --> ⊢ nm_m j 1 r c - nm_Y ^ 2 * (|nm_m j 3 r c| + nm_Y ^ 2 * |nm_d0 j * nm_m j 1 r c|) ≤ nm_m j 1 r c - y ^ 2 * (nm_m j 3 r c + y ^ 2 * (nm_d0 j * nm_m j 1 r c)) / nm_den j y
    gcongr 1
    --> ⊢ … ≤ nm_Y ^ 2 * (|nm_m j 3 r c| + nm_Y ^ 2 * |nm_d0 j * nm_m j 1 r c|)
    grw [le_abs_self (_ / _), abs_div, ← le_abs_self (nm_den j y), ← hd, div_one, abs_mul, abs_add_le, abs_mul, abs_pow, hy, hy]
  have hk : (1 + nm_kap j) * (nm_x j / chord n ^ 2) = min (nm_inf j 0 1) (nm_inf j 1 0) / chord n ^ 2 := by rw [nm_kap]; field_simp; /-> ⊢ nm_x j + (min (nm_inf j 0 1) (nm_inf j 1 0) - nm_x j) = min (nm_inf j 0 1) (nm_inf j 1 0) -/ ring
  refine mode_crude (w := nm_x j / chord n ^ 2) (mul_pos x0 (weight_pos n)) (by rw [weight, mul_one_div]; gcongr; norm_num) k0
    (by grw [hk, min_le_left, G]) (by grw [hk, min_le_right, G]) ((norm_T₀_le h n).trans (by norm_num [md_Tmax])) ?_
  --> ⊢ (1 + 1 / nm_kap j) * (nm_x j / chord n ^ 2) ^ 2 + ‖g₀ n - …‖ ^ 2 / (nm_kap j * (nm_x j / chord n ^ 2) ^ 2) ≤ nm_t0 j + nm_t1 j / chord n ^ 2
  generalize hδ : g₀ n - _ = δ
  --> δ : ℂ;  hδ : g₀ n - { re := nm_G j 0 0 y / chord n ^ 2, im := y - nm_Gi j y / chord n ^ 2 } = δ
  --> ⊢ … + ‖δ‖ ^ 2 / … ≤ nm_t0 j + nm_t1 j / chord n ^ 2
  have H (p : ℝ) {q : ℂ} {b} (h : ‖q‖ ≤ b) : ‖p + atom n * q‖ ≤ |p| + nm_Y * b :=
    norm_add_le_of_le (by simp) (norm_mul_le_of_le (a1.trans hY) h)
  have : ‖δ‖ ≤ (|nm_m j 1 0 0 - 9 / 10| + 1 / chord n * nm_slope j) / chord n ^ 2 := by
    nth_grw 2 [a1.trans hY] at g; grw [a1] at g
    --> g : … ≤ 1 / chord n * (nm_Y * …)
    rw [le_div_iff₀ (by positivity), nm_slope, mul_add, add_left_comm, ← one_mul (|_| + _)]
    --> ⊢ ‖δ‖ * chord n ^ 2 ≤ 1 / chord n * (nm_Y * ∑ i ∈ range md_np, |md_w i * md_e i ^ 3|) + 1 * (|nm_m j 1 0 0 - 9 / 10| + 1 / chord n * (|nm_mu - nm_m j 2 0 0| + nm_Y * (|nm_m j 3 0 0 - nm_d1 j * (nm_m j 1 0 0 - 9 / 10)| + nm_Y * (|nm_d0 j - nm_mu * nm_d1 j| + nm_Y * (|-(9 / 10) * nm_d0 j| + nm_Y * |nm_mu * nm_d0 j|)))))
    refine le_of_eq_of_le ?_ (norm_add_le_of_le g (norm_mul_le_of_le (a₁ := -1 / (nm_den j y : ℂ)) ?_
      (norm_add_le_of_le (norm_real _).le (norm_mul_le_of_le a1 (H _ (H _ (H _ (H _ (norm_real _).le))))))))
    --> ⊢ ‖δ‖ * chord n ^ 2 = ‖↑(chord n) ^ 2 * (g₀ n - atom n) - (9 / 10 - atom n * ↑nm_mu) + -1 / ↑(nm_den j y) * (↑(nm_m j 1 0 0 - 9 / 10) + atom n * (↑(nm_mu - nm_m j 2 0 0) + atom n * (↑(nm_m j 3 0 0 - nm_d1 j * (nm_m j 1 0 0 - 9 / 10)) + atom n * (↑(nm_d0 j - nm_mu * nm_d1 j) + atom n * (↑(-(9 / 10) * nm_d0 j) + atom n * ↑(nm_mu * nm_d0 j))))))‖
    · refine .trans (b := ‖δ * chord n ^ 2‖) (by simp) (congrArg _ ?_)
      --> ⊢ δ * ↑(chord n) ^ 2 = …
      have := ofReal_ne_zero.2 c0.ne'
      --> this : ↑(chord n) ≠ 0
      have := ofReal_ne_zero.2 D0.ne'
      --> this : ↑(nm_den j y) ≠ 0
      push_cast [← hδ, mk_eq_add_mul_I, nm_G, nm_Gi, ha]; field_simp; push_cast [nm_den]
      clear * -; grind only [I_sq]
    --> ⊢ ‖-1 / ↑(nm_den j y)‖ ≤ 1
    · simpa [abs_of_pos D0] using inv_le_one_of_one_le₀ hd
  grw [this, nm_t0, nm_t1, ← hY, div_pow (_ + _), add_sq_le, sq_abs]
  --> ⊢ … + 2 * ((nm_m j 1 0 0 - 9 / 10) ^ 2 + (1 / chord n * nm_slope j) ^ 2) / (chord n ^ 2) ^ 2 / … ≤ 2 * (nm_m j 1 0 0 - 9 / 10) ^ 2 / (nm_kap j * nm_x j ^ 2) + ((1 + 1 / nm_kap j) * (nm_x j * (1 / chord n)) ^ 2 + 2 * nm_slope j ^ 2 / (nm_kap j * nm_x j ^ 2)) / chord n ^ 2
  apply le_of_eq; field_simp; /-> ⊢ (nm_kap j + 1) * nm_x j ^ 4 * 10 ^ 2 + chord n ^ 2 * 2 * (chord n ^ 2 * (nm_m j 1 0 0 * 10 - 9) ^ 2 + 10 ^ 2 * nm_slope j ^ 2) = chord n ^ 4 * 2 * (nm_m j 1 0 0 * 10 - 9) ^ 2 + 10 ^ 2 * ((nm_kap j + 1) * nm_x j ^ 4 + chord n ^ 2 * 2 * nm_slope j ^ 2) -/ ring

theorem sum_large {L : ℕ} (h : 0 < L) (N : ℕ) : ∑ l ∈ Ico L N, (1 : ℝ) / (2 * (2 * (l : ℝ) + 1)) ^ 2 ≤ 1 / (16 * (L : ℝ)) := by
  rw [sum_Ico_eq_sum_range]
  --> ⊢ ∑ k ∈ range (N - L), 1 / (2 * (2 * ↑(L + k) + 1)) ^ 2 ≤ 1 / (16 * ↑L)
  refine (sum_le_sum fun l _ => ?_).trans ((sum_range_sub' (fun l => 1 / (16 * (L + l : ℝ))) _).trans_le (by simp; /-> ⊢ 0 ≤ ↑L + ↑(N - L) -/ positivity))
  --> l : ℕ;  x✝ : l ∈ range (N - L)
  --> ⊢ 1 / (2 * (2 * ↑(L + l) + 1)) ^ 2 ≤ 1 / (16 * (↑L + ↑l)) - 1 / (16 * (↑L + ↑(l + 1)))
  push_cast; field_simp; /-> ⊢ (↑L + ↑l) * 16 * (↑L + (↑l + 1)) ≤ 2 ^ 2 * (2 * (↑L + ↑l) + 1) ^ 2 * (↑L + (↑l + 1) - (↑L + ↑l)) -/ linarith

theorem sum_freq_le {L : ℕ} (h : 0 < L) (hL : L ≤ M / 2) {f : Freq → ℝ} {a b} (ha : 0 ≤ a) (hb : 0 ≤ b)
    (hf : ∀ n, L ≤ level n → f n ≤ a + b / chord n ^ 2) : ∑ n, f n ≤ ∑ l ∈ range L, (f l + f (-1 - l)) + (M * a + b / (8 * L)) := by
  rw [sum_freq_level, ← sum_range_add_sum_Ico _ hL]
  --> ⊢ ∑ k ∈ range L, (f ↑k + f (-1 - ↑k)) + ∑ k ∈ Ico L (M / 2), (f ↑k + f (-1 - ↑k)) ≤ …
  gcongr
  --> ⊢ ∑ k ∈ Ico L (M / 2), (f ↑k + f (-1 - ↑k)) ≤ ↑M * a + b / (8 * ↑L)
  refine (sum_le_sum (g := fun l : ℕ => 2 * (a + b * (1 / (2 * (2 * l + 1)) ^ 2))) fun l hl => ?_).trans ?_
  --> l : ℕ;  hl : l ∈ Ico L (M / 2)  ⊢ f ↑l + f (-1 - ↑l) ≤ 2 * (a + b * (1 / (2 * (2 * ↑l + 1)) ^ 2))
  · rw [mem_Ico] at hl
    --> hl : L ≤ l ∧ l < M / 2
    have e := level_natCast hl.2
    --> e : level ↑l = l
    grw [hf _ (by omega), hf _ (by rw [level_rev]; omega), chord_rev, ← le_chord, e]; apply le_of_eq; /-> ⊢ a + b / (2 * (2 * ↑l + 1)) ^ 2 + (a + b / (2 * (2 * ↑l + 1)) ^ 2) = 2 * (a + b * (1 / (2 * (2 * ↑l + 1)) ^ 2)) -/ ring
  --> ⊢ ∑ i ∈ Ico L (M / 2), 2 * (a + b * (1 / (2 * (2 * ↑i + 1)) ^ 2)) ≤ ↑M * a + b / (8 * ↑L)
  grw [← mul_sum, sum_add_distrib, ← mul_sum, sum_large h, sum_const, Nat.card_Ico, nsmul_eq_mul, Nat.sub_le]
  --> ⊢ 2 * (↑(M / 2) * a + b * (1 / (16 * ↑L))) ≤ ↑M * a + b / (8 * ↑L)
  apply le_of_eq; norm_num [M_lit]; /-> ⊢ 2 * (36028797018963968 * a + b * ((↑L)⁻¹ * (1 / 16))) = 72057594037927936 * a + b / (8 * ↑L) -/ ring

theorem exists_lam (h : NumLocal.Facts) (f : NumGen.Facts) (hj : j < 2 * nm_pts) : ∃ lam : Freq → ℝ,
    (∀ n, Mode (g₀ n - fitA j n) (T₀ n) (nm_x j * weight n) (fitG j 0 1 n) (fitG j 1 0 n) (lam n)) ∧ ∏ n, lam n ≤ nm_loss j := by
  obtain ⟨-, -, -, -, x0, k0, -, G⟩ := f.2.1 j hj
  --> x0 : 0 < nm_x j;  k0 : 0 < nm_kap j
  --> G : ∀ l < nm_L, ∀ s < 2, 0 < nm_G j 0 1 (nm_at l s 4) ∧ 0 < nm_G j 1 0 (nm_at l s 4)
  obtain ⟨lam, e⟩ : ∃ lam : Freq → ℝ, ∀ n, lam n = if level n < nm_L then nm_lam j (level n) (if n.val = level n then 0 else 1)
    else .exp (nm_t0 j + nm_t1 j / chord n ^ 2) := ⟨_, fun _ => rfl⟩
  refine ⟨lam, (and_iff_left_of_imp fun m => ?_).2 fun n => ?_⟩
  --> m : ∀ (n : Freq), Mode (g₀ n - fitA j n) (T₀ n) (nm_x j * weight n) (fitG j 0 1 n) (fitG j 1 0 n) (lam n)
  --> ⊢ ∏ n, lam n ≤ nm_loss j
  · have p (n) := Real.exp_log (m n).pos.2.2.2
    --> p : ∀ (n : Freq), Real.exp (Real.log (lam n)) = lam n
    have L : nm_L ≤ M / 2 := f.2.2.2.1.trans (by simp [M_lit])
    grw [← prod_congr rfl fun n _ => p n, ← Real.exp_sum, sum_freq_le f.1 L (a := nm_t0 j) (b := nm_t1 j) (by unfold nm_t0; /-> ⊢ 0 ≤ 2 * (nm_m j 1 0 0 - 9 / 10) ^ 2 / (nm_kap j * nm_x j ^ 2) -/ positivity)
      (by unfold nm_t1; positivity) fun n h => by simp [e, h.not_gt], Real.exp_add, Real.exp_sum]
    --> ⊢ (∏ x ∈ range nm_L, Real.exp (Real.log (lam ↑x) + Real.log (lam (-1 - ↑x)))) * Real.exp (↑M * nm_t0 j + nm_t1 j / (8 * ↑nm_L)) ≤ nm_loss j
    refine (congrArg₂ _ (prod_congr rfl fun l hl => ?_) (congrArg _ (by rw [nm_Y, M_real]; ring))).le
    --> l : ℕ;  hl : l ∈ range nm_L
    --> ⊢ Real.exp (Real.log (lam ↑l) + Real.log (lam (-1 - ↑l))) = nm_lam j l 0 * nm_lam j l 1
    rw [mem_range] at hl
    --> hl : l < nm_L
    rw [Real.exp_add, p, p]
    --> ⊢ lam ↑l * lam (-1 - ↑l) = nm_lam j l 0 * nm_lam j l 1
    simp only [e, level_rev, val_rev, level_natCast (hl.trans_le L), ZMod.val_natCast_of_lt (by omega : l < M), hl, if_true]
    --> ⊢ nm_lam j l 0 * nm_lam j l (if M - 1 - l = l then 0 else 1) = nm_lam j l 0 * nm_lam j l 1
    rw [if_neg (by omega)]
  --> n : Freq  ⊢ Mode (g₀ n - fitA j n) (T₀ n) (nm_x j * weight n) (fitG j 0 1 n) (fitG j 1 0 n) (lam n)
  rw [e]
  --> ⊢ Mode (g₀ n - fitA j n) (T₀ n) (nm_x j * weight n) (fitG j 0 1 n) (fitG j 1 0 n) (if level n < nm_L then nm_lam j (level n) (if ZMod.val n = level n then 0 else 1) else Real.exp (nm_t0 j + nm_t1 j / chord n ^ 2))
  split
  swap; /-> h✝ : ¬level n < nm_L  ⊢ Mode (g₀ n - fitA j n) (T₀ n) (nm_x j * weight n) (fitG j 0 1 n) (fitG j 1 0 n) (Real.exp (nm_t0 j + nm_t1 j / chord n ^ 2)) -/ exact mode_large h f hj (by omega)
  --> h✝ : level n < nm_L
  --> ⊢ Mode (g₀ n - fitA j n) (T₀ n) (nm_x j * weight n) (fitG j 0 1 n) (fitG j 1 0 n) (nm_lam j (level n) …)
  have G := G _ ‹_› (if n.val = level n then 0 else 1) (by split <;> simp)
  --> G : 0 < nm_G j 0 1 (nm_at (level n) (if ZMod.val n = level n then 0 else 1) 4) ∧ 0 < nm_G j 1 0 (nm_at (level n) (if ZMod.val n = level n then 0 else 1) 4)
  have : nm_freq (level n) (if n.val = level n then 0 else 1) = n.val := by
    have := n.val_lt; have := M_lit; unfold nm_freq level; /-> this✝ : ZMod.val n < M;  this : M = 72057594037927936  ⊢ (if (if ZMod.val n = min (ZMod.val n) (M - 1 - ZMod.val n) then 0 else 1) = 0 then min (ZMod.val n) (M - 1 - ZMod.val n) else 72057594037927935 - min (ZMod.val n) (M - 1 - ZMod.val n)) = ZMod.val n -/ split_ifs <;> first | omega | contradiction
  have c := pow_pos (chord_pos n) 2
  --> c : 0 < chord n ^ 2
  simp [nm_lam, nm_at, this, u_atom_eq, u_chord_eq, g₀_eq, T₀_eq] at G ⊢
  --> G : 0 < nm_G j 0 1 (atom n).im ∧ 0 < nm_G j 1 0 (atom n).im
  --> ⊢ Mode (cx (md_g (ZMod.val n)) - fitA j n) (cx (md_T (ZMod.val n))) (nm_x j * weight n) (fitG j 0 1 n) (fitG j 1 0 n) (nm_mode (md_g (ZMod.val n) 0 - nm_G j 0 0 (atom n).im / chord n ^ 2) (md_g (ZMod.val n) 1 - ((atom n).im - nm_Gi j (atom n).im / chord n ^ 2)) (md_T (ZMod.val n) 0) (md_T (ZMod.val n) 1) (nm_x j * (chord n ^ 2 + 23 / 2)⁻¹) (nm_G j 0 1 (atom n).im / chord n ^ 2) (nm_G j 1 0 (atom n).im / chord n ^ 2))
  rw [← one_div]
  --> ⊢ Mode (cx (md_g (ZMod.val n)) - fitA j n) (cx (md_T (ZMod.val n))) (nm_x j * weight n) (fitG j 0 1 n) (fitG j 1 0 n) (nm_mode … … (md_T (ZMod.val n) 0) (md_T (ZMod.val n) 1) (nm_x j * (1 / (chord n ^ 2 + 23 / 2))) … …)
  exact mode_exact (cx _ - fitA j n) (cx _) (mul_pos x0 (weight_pos n)) (div_pos G.1 c) (div_pos G.2 c)

theorem hsSq_flip (a b) : hsSq (moment g₀ T₀) ![a, a, b, b] = hsSq (moment g₀ T₀) ![b, b, a, a] := by
  simp only [hsSq, sum_tuples, legProd, Fin.prod_univ_four, Matrix.cons_val]
  rw [sum_comm_cycle]; congr! 1; rw [sum_comm_cycle]; congr! 3; rw [← moment_flip]; simp only [Matrix.cons_val]; ring

theorem hs_bound (h : NumLocal.Facts) (f : NumGen.Facts) (a b) : 0 < nm_hs a b ∧ hsSq (moment g₀ T₀) ![a, a, b, b] ≤ nm_hs a b ^ 2 := by
  wlog l : b ≤ a
  --> this : NumLocal.Facts → NumGen.Facts → ∀ (a b : ℕ), b ≤ a → 0 < nm_hs a b ∧ hsSq (moment g₀ T₀) ![a, a, b, b] ≤ nm_hs a b ^ 2
  --> l : ¬b ≤ a
  · simpa [hsSq_flip, nm_hs, max_comm, min_comm, mul_comm] using this h f b a (by omega)
  --> l : b ≤ a
  let P (x : ℝ) := 0 < a.factorial * b.factorial * x ∧ hsSq (moment g₀ T₀) ![a, a, b, b] ≤ (a.factorial * b.factorial * x) ^ 2
  suffices k : ∀ i < nm_pts, P (nm_point i a b) by
    --> k : ∀ i < nm_pts, P (nm_point i a b)
    have e (i) : i < nm_pts → P (nm_env a b i) := by
      clear_value P; clear * - k; fun_induction nm_env a b i <;> grind
    simpa [nm_hs, l, P] using e _ (Nat.sub_lt f.2.2.1.1 one_pos)
  intro i hi
  --> i : ℕ;  hi : i < nm_pts
  have F := f.2.2.1.2 i hi
  --> F : 0 < nm_F i
  obtain ⟨v, d0, d1, d2, x, -, z, -⟩ := f.2.1 (2 * i) (by omega)
  --> v : 0 < nm_vol (2 * i);  d0 : 0 < nm_d0 (2 * i);  d1 : 0 < nm_d1 (2 * i)
  --> d2 : nm_d1 (2 * i) < 1000000000;  x : 0 < nm_x (2 * i);  z : 0 < nm_free (2 * i)
  obtain ⟨v', d0', d1', d2', x', -, z', -⟩ := f.2.1 (2 * i + 1) (by omega)
  --> v' : 0 < nm_vol (2 * i + 1);  d0' : 0 < nm_d0 (2 * i + 1);  d1' : 0 < nm_d1 (2 * i + 1)
  --> d2' : nm_d1 (2 * i + 1) < 1000000000;  x' : 0 < nm_x (2 * i + 1);  z' : 0 < nm_free (2 * i + 1)
  obtain ⟨l, m, p⟩ := exists_lam h f (j := 2 * i) (by omega)
  --> l : Freq → ℝ
  --> m : ∀ (n : Freq), Mode (g₀ n - fitA (2 * i) n) (T₀ n) (nm_x (2 * i) * weight n) (fitG (2 * i) 0 1 n) (fitG (2 * i) 1 0 n) (l n)
  --> p : ∏ n, l n ≤ nm_loss (2 * i)
  obtain ⟨l', m', p'⟩ := exists_lam h f (j := 2 * i + 1) (by omega)
  --> l' : Freq → ℝ
  --> m' : ∀ (n : Freq), Mode (g₀ n - fitA (2 * i + 1) n) (T₀ n) (nm_x (2 * i + 1) * weight n) (fitG (2 * i + 1) 0 1 n) (fitG (2 * i + 1) 1 0 n) (l' n)
  --> p' : ∏ n, l' n ≤ nm_loss (2 * i + 1)
  have q := prod_pos (s := univ) fun n _ => (m n).pos.2.2.2
  --> q : 0 < ∏ i, l i
  have q' := prod_pos (s := univ) fun n _ => (m' n).pos.2.2.2
  --> q' : 0 < ∏ i, l' i
  have r := q'.trans_le p'
  --> r : 0 < nm_loss (2 * i + 1)
  have := pos_of_mul_pos_right (pos_of_mul_pos_right F r.le) (q.le.trans p)
  --> this : 0 < nm_pairing (2 * i) (2 * i + 1)
  have e := hsSq_le m m' a b
  --> e : (nm_x (2 * i) ^ a * nm_x (2 * i + 1) ^ b) ^ 2 * hsSq (moment g₀ T₀) ![a, a, b, b] ≤ (↑a.factorial * ↑b.factorial) ^ 2 * ((∏ n, l' n) * ((∏ n, l n) * (pairing (fullKer (twoSite (fitA (2 * i)) (fun x => ↑(fitG (2 * i) 0 1 x)) fun x => ↑(fitG (2 * i) 1 0 x))) (fullKer (twoSite (fitA (2 * i + 1)) (fun x => ↑(fitG (2 * i + 1) 0 1 x)) fun x => ↑(fitG (2 * i + 1) 1 0 x)))).re))
  grw [(solves v d0 d1 (by linarith)).pairing (solves v' d0' d1' (by linarith)) z z' this, p', p, ← nm_F] at e
  --> e : … ≤ (↑a.factorial * ↑b.factorial) ^ 2 * nm_F i
  refine ⟨by unfold nm_point; positivity, ?_⟩
  --> ⊢ hsSq (moment g₀ T₀) ![a, a, b, b] ≤ (↑a.factorial * ↑b.factorial * nm_point i a b) ^ 2
  rwa [mul_pow, nm_point, div_pow, Real.sq_sqrt F.le, ← mul_div_assoc, le_div_iff₀' (by positivity)]

end
end Hub.Norms
end

section -- Hub.Norms.Conv
/-! The weights of the classes, and the search. -/

namespace Hub.Norms
noncomputable section
open Finset Numerics

theorem w0_eq : nm_w0 = weight 0 := by simp [nm_w0, u_weight_eq]

theorem w0_pos : 0 < nm_w0 := w0_eq ▸ weight_pos 0

theorem cls_lt (v) : nm_cls v < 6 := by unfold nm_cls; /-> ⊢ (if v = 0 then 4 else if v = 72057594037927935 then 5 else (v + 2) % 4) < 6 -/ split_ifs <;> omega

theorem cls_low (n : Freq) : (nm_cls n.val = 4 ↔ n = 0) ∧ (nm_cls n.val = 5 ↔ n = -1) := by
  simp only [← (ZMod.val_injective M).eq_iff]
  --> ⊢ (nm_cls (ZMod.val n) = 4 ↔ ZMod.val n = ZMod.val 0) ∧ (nm_cls (ZMod.val n) = 5 ↔ ZMod.val n = ZMod.val (-1))
  rw [← sub_zero (-1), val_rev, ZMod.val_zero, nm_cls]
  --> ⊢ ((if ZMod.val n = 0 then 4 else if ZMod.val n = 72057594037927935 then 5 else (ZMod.val n + 2) % 4) = 4 ↔ ZMod.val n = 0) ∧ ((if ZMod.val n = 0 then 4 else if ZMod.val n = 72057594037927935 then 5 else (ZMod.val n + 2) % 4) = 5 ↔ ZMod.val n = M - 1 - 0)
  have := M_lit
  --> this : M = 72057594037927936
  split_ifs <;> omega

theorem half_le {r} (hr : r < 1024) : ∑ l ∈ range (M / 2), (if l % 1024 = r ∧ l ≠ 0 then weight l else 0) ≤ nm_half r := by
  obtain ⟨K, h⟩ : ∃ K, M / 2 = (33 + K) * 1024 := ⟨2 ^ 45 - 33, by simp [M_lit]⟩
  have := Prob.sum_div_mod (33 + K) 1024 fun k s => if s = r then if s + 1024 * k = 0 then 0 else u_weight (s + 1024 * k) else 0
  --> this : (∑ r_1 ∈ range ((33 + K) * 1024), if r_1 % 1024 = r then if r_1 % 1024 + 1024 * (r_1 / 1024) = 0 then 0 else u_weight (r_1 % 1024 + 1024 * (r_1 / 1024)) else 0) = ∑ q ∈ range (33 + K), ∑ s ∈ range 1024, if s = r then if s + 1024 * q = 0 then 0 else u_weight (s + 1024 * q) else 0
  simp only [Nat.mod_add_div, sum_ite_eq', mem_range, hr, if_true] at this
  --> this : (∑ x ∈ range ((33 + K) * 1024), if x % 1024 = r then if x = 0 then 0 else u_weight x else 0) = ∑ x ∈ range (33 + K), if r + 1024 * x = 0 then 0 else u_weight (r + 1024 * x)
  simp only [h, ite_and, ite_not, ← u_weight_eq, this, sum_range_add, nm_half]
  --> ⊢ ((∑ x ∈ range 33, if r + 1024 * x = 0 then 0 else u_weight (r + 1024 * x)) + ∑ x ∈ range K, if r + 1024 * (33 + x) = 0 then 0 else u_weight (r + 1024 * (33 + x))) ≤ (∑ x ∈ range 33, if r + 1024 * x = 0 then 0 else u_weight (r + 1024 * x)) + 19e-10
  gcongr
  --> ⊢ (∑ x ∈ range K, if r + 1024 * (33 + x) = 0 then 0 else u_weight (r + 1024 * (33 + x))) ≤ 19e-10
  have := sum_large (L := 32) (by simp) (32 + K)
  --> this : ∑ l ∈ Ico 32 (32 + K), 1 / (2 * (2 * ↑l + 1)) ^ 2 ≤ 1 / (16 * ↑32)
  rw [sum_Ico_eq_sum_range, Nat.add_sub_cancel_left] at this
  --> this : ∑ k ∈ range K, 1 / (2 * (2 * ↑(32 + k) + 1)) ^ 2 ≤ 1 / (16 * ↑32)
  refine le_trans ?_ ((div_le_div_of_nonneg_right this (sq_nonneg 1024)).trans (by norm_num))
  --> ⊢ … ≤ (∑ k ∈ range K, 1 / (2 * (2 * ↑(32 + k) + 1)) ^ 2) / 1024 ^ 2
  rw [sum_div]; gcongr with k hk
  --> k : ℕ;  hk : k ∈ range K
  --> ⊢ (if r + 1024 * (33 + k) = 0 then 0 else u_weight (r + 1024 * (33 + k))) ≤ 1 / (2 * (2 * ↑(32 + k) + 1)) ^ 2 / 1024 ^ 2
  rw [mem_range] at hk
  --> hk : k < K
  grw [if_neg (by omega), u_weight_eq, weight_le, level_natCast (by omega), div_div, ← mul_pow]
  --> ⊢ 1 / (2 * (2 * ↑(r + 1024 * (33 + k)) + 1)) ^ 2 ≤ 1 / (2 * (2 * ↑(32 + k) + 1) * 1024) ^ 2
  gcongr 2; norm_cast; /-> ⊢ 2 * (2 * (32 + k) + 1) * 1024 ≤ 2 * (2 * (r + 1024 * (33 + k)) + 1) -/ omega

theorem wt_le (f : NumConv.Facts) {c j} (hc : c < 6) (hj : j < 256) :
    ∑ n : Freq with nm_cls n.val = c ∧ nm_step n.val = j, weight n ≤ nm_wt c j * (nm_w0 / 268435456) := by
  have m := M_lit
  --> m : M = 72057594037927936
  by_cases h : c < 4
  --> h : c < 4
  · obtain ⟨r, hr, rfl, rfl⟩ : ∃ r < 1024, (r + 2) % 4 = c ∧ nm_step r = j := ⟨(c + 4 * j + 1022) % 1024, by unfold nm_step; /-> ⊢ (c + 4 * j + 1022) % 1024 < 1024 ∧ ((c + 4 * j + 1022) % 1024 + 2) % 4 = c ∧ ((c + 4 * j + 1022) % 1024 + 2) / 4 % 256 = j -/ omega⟩
    --> ⊢ ∑ n with nm_cls (ZMod.val n) = (r + 2) % 4 ∧ nm_step (ZMod.val n) = nm_step r, weight n ≤ ↑(nm_wt ((r + 2) % 4) (nm_step r)) * (nm_w0 / 268435456)
    refine le_trans ?_ ((add_le_add (half_le hr) (half_le (by omega))).trans (f.1 r hr))
    --> ⊢ … ≤ (∑ l ∈ range (M / 2), if l % 1024 = r ∧ l ≠ 0 then weight ↑l else 0) + ∑ l ∈ range (M / 2), if l % 1024 = 1023 - r ∧ l ≠ 0 then weight ↑l else 0
    rw [sum_filter, sum_freq_level, ← sum_add_distrib]
    --> ⊢ ∑ l ∈ range (M / 2), ((if nm_cls (ZMod.val ↑l) = (r + 2) % 4 ∧ nm_step (ZMod.val ↑l) = nm_step r then weight ↑l else 0) + if nm_cls (ZMod.val (-1 - ↑l)) = (r + 2) % 4 ∧ nm_step (ZMod.val (-1 - ↑l)) = nm_step r then weight (-1 - ↑l) else 0) ≤ ∑ x ∈ range (M / 2), ((if x % 1024 = r ∧ x ≠ 0 then weight ↑x else 0) + if x % 1024 = 1023 - r ∧ x ≠ 0 then weight ↑x else 0)
    refine sum_le_sum fun l hl => ?_
    --> l : ℕ;  hl : l ∈ range (M / 2)
    --> ⊢ … ≤ (if l % 1024 = r ∧ l ≠ 0 then weight ↑l else 0) + if l % 1024 = 1023 - r ∧ l ≠ 0 then weight ↑l else 0
    rw [mem_range] at hl
    --> hl : l < M / 2
    rw [weight_rev, val_rev, ZMod.val_natCast_of_lt (by omega)]
    --> ⊢ ((if nm_cls l = (r + 2) % 4 ∧ nm_step l = nm_step r then weight ↑l else 0) + if nm_cls (M - 1 - l) = (r + 2) % 4 ∧ nm_step (M - 1 - l) = nm_step r then weight ↑l else 0) ≤ …
    have := (weight_pos l).le
    --> this : 0 ≤ weight ↑l
    unfold nm_cls nm_step
    --> ⊢ ((if (if l = 0 then 4 else if l = 72057594037927935 then 5 else (l + 2) % 4) = (r + 2) % 4 ∧ (l + 2) / 4 % 256 = (r + 2) / 4 % 256 then weight ↑l else 0) + if (if M - 1 - l = 0 then 4 else if M - 1 - l = 72057594037927935 then 5 else (M - 1 - l + 2) % 4) = (r + 2) % 4 ∧ (M - 1 - l + 2) / 4 % 256 = (r + 2) / 4 % 256 then weight ↑l else 0) ≤ …
    apply add_le_add <;> split_ifs <;> first | with_reducible rfl | with_reducible exact this | omega
  --> h : ¬c < 4
  have e (n : Freq) (h : nm_step n.val = 0) (w : weight n = nm_w0) : ∑ x : Freq with x = n ∧ nm_step x.val = j, weight x ≤
      (if j = 0 then 268435456 else 0 : ℕ) * (nm_w0 / 268435456) := by
    simp [sum_filter, ite_and, h, w, eq_comm, mul_div_cancel₀]
  rw [nm_wt, if_neg h]
  --> ⊢ … ≤ ↑(if j = 0 then 268435456 else 0) * (nm_w0 / 268435456)
  obtain rfl | rfl : c = 4 ∨ c = 5 := by omega
  --> ⊢ ∑ n with nm_cls (ZMod.val n) = 4 ∧ nm_step (ZMod.val n) = j, weight n ≤ …
  all_goals simp only [cls_low]
  --> ⊢ ∑ x with x = 0 ∧ nm_step (ZMod.val x) = j, weight x ≤ ↑(if j = 0 then 268435456 else 0) * (nm_w0 / 268435456)
  · exact e 0 (by simp [nm_step]) w0_eq.symm
  --> hc : 5 < 6;  h : ¬5 < 4
  --> ⊢ ∑ x with x = -1 ∧ nm_step (ZMod.val x) = j, weight x ≤ ↑(if j = 0 then 268435456 else 0) * (nm_w0 / 268435456)
  rw [← sub_zero (-1)]
  --> ⊢ ∑ x with x = -1 - 0 ∧ nm_step (ZMod.val x) = j, weight x ≤ …
  exact e _ (by rw [val_rev, ZMod.val_zero, nm_step]; omega) (by rw [weight_rev, w0_eq])

theorem state_live (f : NumConv.Facts) (k x) : nm_state k x < 6561 ∧ nm_live (nm_state k x) ≠ 0 := by
  fun_induction nm_state k x with
  --> ⊢ 0 < 6561 ∧ nm_live 0 ≠ 0
  | case1 => simp [nm_live, nm_high]
  --> h✝ : ¬k = 0;  ih : nm_state (k - 1) (x / 6) < 6561 ∧ nm_live (nm_state (k - 1) (x / 6)) ≠ 0
  --> ⊢ nm_next (nm_state (k - 1) (x / 6)) (x % 6) < 6561 ∧ nm_live (nm_next (nm_state (k - 1) (x / 6)) (x % 6)) ≠ 0
  | case2 k x _ ih => exact ((f.2.2.1 _ ih.1).resolve_left ih.2 _ (by omega)).1

theorem conv_le (f : NumConv.Facts) (k x) {Q} (hQ : Q < 256) : ∑ n : Freq with nm_cls n.val = x % 6,
    weight n * nm_conv (nm_state k (x / 6)) ((Q + nm_step n.val) % 256) ≤ nm_w0 * nm_conv (nm_state (k + 1) x) Q := by
  have s := state_live f k (x / 6)
  --> s : nm_state k (x / 6) < 6561 ∧ nm_live (nm_state k (x / 6)) ≠ 0
  have h := (Nat.cast_le (α := ℝ)).2 (((f.2.2.1 _ s.1).resolve_left s.2 (x % 6) (by omega)).2 Q hQ)
  --> h : ↑(∑ j ∈ range 256, nm_wt (x % 6) j * nm_conv (nm_state k (x / 6)) ((Q + j) % 256)) ≤ ↑(268435456 * nm_conv (nm_next (nm_state k (x / 6)) (x % 6)) Q)
  rw [nm_state.eq_1 (k + 1), if_neg (by simp), Nat.add_sub_cancel,
    ← sum_fiberwise_of_maps_to (g := fun n : Freq => nm_step n.val) (t := range 256) (by simp [nm_step, Nat.mod_lt])]
  --> ⊢ ∑ j ∈ range 256, ∑ i ∈ {n | nm_cls (ZMod.val n) = x % 6} with nm_step (ZMod.val i) = j, weight i * ↑(nm_conv (nm_state k (x / 6)) ((Q + nm_step (ZMod.val i)) % 256)) ≤ nm_w0 * ↑(nm_conv (nm_next (nm_state k (x / 6)) (x % 6)) Q)
  refine le_trans ?_ ((mul_le_mul_of_nonneg_right h (by linarith [w0_pos] : 0 ≤ nm_w0 / 268435456)).trans_eq (by push_cast; /-> ⊢ 268435456 * … * (nm_w0 / 268435456) = nm_w0 * ↑(nm_conv (nm_next (nm_state k (x / 6)) (x % 6)) Q) -/ ring))
  --> ⊢ … ≤ ↑(∑ j ∈ range 256, nm_wt (x % 6) j * nm_conv (nm_state k (x / 6)) ((Q + j) % 256)) * (nm_w0 / 268435456)
  push_cast [sum_mul]
  --> ⊢ … ≤ ∑ i ∈ range 256, ↑(nm_wt (x % 6) i) * ↑(nm_conv (nm_state k (x / 6)) ((Q + i) % 256)) * (nm_w0 / 268435456)
  refine sum_le_sum fun j hj => ?_
  --> j : ℕ;  hj : j ∈ range 256
  --> ⊢ … ≤ ↑(nm_wt (x % 6) j) * ↑(nm_conv (nm_state k (x / 6)) ((Q + j) % 256)) * (nm_w0 / 268435456)
  rw [sum_congr rfl fun n h => by rw [(mem_filter.1 h).2], ← sum_mul, filter_filter, mul_right_comm]
  --> ⊢ (∑ i with nm_cls (ZMod.val i) = x % 6 ∧ nm_step (ZMod.val i) = j, weight i) * … ≤ ↑(nm_wt (x % 6) j) * (nm_w0 / 268435456) * ↑(nm_conv (nm_state k (x / 6)) ((Q + j) % 256))
  grw [wt_le f (by omega) (mem_range.1 hj)]

def code : List Freq → ℕ
  | [] => 0
  | n :: l => nm_cls n.val + 6 * code l

theorem code_cons (n l) : code (n :: l) % 6 = nm_cls n.val ∧ code (n :: l) / 6 = code l := by
  have := cls_lt n.val; rw [code]; /-> this : nm_cls (ZMod.val n) < 6  ⊢ (nm_cls (ZMod.val n) + 6 * code l) % 6 = nm_cls (ZMod.val n) ∧ (nm_cls (ZMod.val n) + 6 * code l) / 6 = code l -/ omega

def small (m : ℕ) : Freq := nm_val m

theorem val_small (m) : (small m).val = nm_val m := ZMod.val_natCast_of_lt (by rw [M_lit, nm_val]; /-> ⊢ (72057594037927808 + m) % 72057594037927936 < 72057594037927936 -/ omega)

/-- `P` holds of the word got by pushing `l` onto `s`, if the levels allow it. -/
def Push (P : ℕ → Prop) : List Freq → ℕ → Prop
  | [], s => P s
  | n :: l, s => ∀ m < 256, small m = n → Push P l (m + 256 * s)

theorem gain_succ (f : NumConv.Facts) {a b D k x Q s thr} {G : Freq → ℝ} (G0 : ∀ n, 0 ≤ G n)
    (h : ∀ m < 256, ∀ thr, nm_gain a b D k (x / 6) ((Q + nm_step (nm_val m)) % 256) (m + 256 * s) thr ≤ G (small m)) :
    nm_w0 * nm_gain a b D (k + 1) x Q s thr ≤ ∑ n : Freq with nm_cls n.val = x % 6, weight n * G n := by
  rw [nm_gain]; generalize nm_try _ _ _ _ = t
  --> t : ℕ  ⊢ (long)
  have := w0_pos
  --> this : 0 < nm_w0  ⊢ (long)
  rw [if_neg k.add_one_ne_zero, ← sum_filter, Nat.add_sub_cancel]
  grw [Nat.cast_div_le, Nat.cast_sum, sum_div, mul_sum]
  refine (sum_le_sum fun i hi => ?_).trans ((sum_image (g := fun i => small (t % 256 + 4 * i)) fun i hi j hj e => ?_).ge.trans
    (sum_le_sum_of_subset_of_nonneg ?_ fun n _ _ => mul_nonneg (weight_pos n).le (G0 n)))
  rotate_left
  --> i : ℕ
  --> hi : i ∈ ↑({a ∈ range (t / 256) | t % 256 + 4 * a < 256 ∧ nm_cls (nm_val (t % 256 + 4 * a)) = x % 6 ∧ 268435456 * thr ≤ nm_wl (t % 256 + 4 * a) * nm_conv (nm_state k (x / 6)) ((Q + nm_step (nm_val (t % 256 + 4 * a))) % 256)})
  --> j : ℕ
  --> hj : j ∈ ↑({a ∈ range (t / 256) | t % 256 + 4 * a < 256 ∧ nm_cls (nm_val (t % 256 + 4 * a)) = x % 6 ∧ 268435456 * thr ≤ nm_wl (t % 256 + 4 * a) * nm_conv (nm_state k (x / 6)) ((Q + nm_step (nm_val (t % 256 + 4 * a))) % 256)})
  --> e : (fun i => small (t % 256 + 4 * i)) i = (fun i => small (t % 256 + 4 * i)) j  ⊢ i = j
  · have := congrArg ZMod.val e
    --> this : ZMod.val ((fun i => small (t % 256 + 4 * i)) i) = ZMod.val ((fun i => small (t % 256 + 4 * i)) j)
    simp only [val_small, nm_val] at this
    --> this : (72057594037927808 + (t % 256 + 4 * i)) % 72057594037927936 = (72057594037927808 + (t % 256 + 4 * j)) % 72057594037927936
    have := (mem_filter.1 hi).2.1; have := (mem_filter.1 hj).2.1; /-> this✝ : t % 256 + 4 * i < 256;  this : t % 256 + 4 * j < 256 -/ omega
  --> ⊢ image (fun i => small (t % 256 + 4 * i)) ({a ∈ range (t / 256) | t % 256 + 4 * a < 256 ∧ nm_cls (nm_val (t % 256 + 4 * a)) = x % 6 ∧ 268435456 * thr ≤ nm_wl (t % 256 + 4 * a) * nm_conv (nm_state k (x / 6)) ((Q + nm_step (nm_val (t % 256 + 4 * a))) % 256)}) ⊆ {n | nm_cls (ZMod.val n) = x % 6}
  · simp +contextual [image_subset_iff, val_small]
  --> i : ℕ
  --> hi : i ∈ {a ∈ range (t / 256) | t % 256 + 4 * a < 256 ∧ nm_cls (nm_val (t % 256 + 4 * a)) = x % 6 ∧ 268435456 * thr ≤ nm_wl (t % 256 + 4 * a) * nm_conv (nm_state k (x / 6)) ((Q + nm_step (nm_val (t % 256 + 4 * a))) % 256)}
  --> ⊢ nm_w0 * (↑(nm_wl (t % 256 + 4 * i) * nm_gain a b D k (x / 6) ((Q + nm_step (nm_val (t % 256 + 4 * i))) % 256) (t % 256 + 4 * i + 256 * s) (if nm_state k (x / 6) = 0 ∨ 4 ≤ x % 6 then thr else 268435456 * thr / nm_wl (t % 256 + 4 * i))) / ↑268435456) ≤ weight (small (t % 256 + 4 * i)) * G (small (t % 256 + 4 * i))
  have l := (mem_filter.1 hi).2.1
  --> l : t % 256 + 4 * i < 256
  generalize @ite ℕ _ (_) thr _ = r
  --> r : ℕ
  --> ⊢ nm_w0 * (↑(nm_wl (t % 256 + 4 * i) * nm_gain a b D k (x / 6) … (t % 256 + 4 * i + 256 * s) r) / ↑268435456) ≤ …
  have := mul_le_mul ((f.2.1 _ l).trans_eq (u_weight_eq _)) (h _ l r) (by simp) (weight_pos _).le
  --> this : ↑(nm_wl (t % 256 + 4 * i)) * (nm_w0 / 268435456) * ↑(nm_gain a b D k (x / 6) ((Q + nm_step (nm_val (t % 256 + 4 * i))) % 256) (t % 256 + 4 * i + 256 * s) r) ≤ weight ↑(nm_val (t % 256 + 4 * i)) * G (small (t % 256 + 4 * i))
  exact le_of_eq_of_le (by push_cast; ring) this

def steps (l : List Freq) : ℕ := (l.map fun n => nm_step n.val).sum

theorem search (f : NumConv.Facts) (a b D k x Q s thr) (hQ : Q < 256) (on : Bool) (S : Finset Legs) (φ : Legs → List Freq) (F : Legs → ℝ)
    (hφ : Set.InjOn φ S) (h : ∀ i ∈ S, (φ i).length = k ∧ code (φ i) = x ∧ (Q + steps (φ i)) % 256 = 0 ∧ F i ≤ 2 ^ 35 ∧
      (on → Push (fun s => F i + nm_last a b D 0 s ≤ 2 ^ 35) (φ i) s)) :
    ∑ i ∈ S, ((φ i).map weight).prod * F i ≤ nm_w0 ^ k * (nm_conv (nm_state k x) Q - if on then (nm_gain a b D k x Q s thr : ℝ) else 0) := by
  induction k generalizing x Q s thr on S φ with
  | zero =>
    --> h : ∀ i ∈ S, (φ i).length = 0 ∧ …
    --> ⊢ … ≤ nm_w0 ^ 0 * (↑(nm_conv (nm_state 0 x) Q) - if on = true then ↑(nm_gain a b D 0 x Q s thr) else 0)
    rw [nm_state, nm_gain, if_pos rfl, if_pos (rfl : 0 = 0)]
    --> ⊢ … ≤ nm_w0 ^ 0 * (↑(nm_conv 0 Q) - if on = true then ↑(nm_last a b D Q s) else 0)
    rcases S.eq_empty_or_nonempty with rfl | ⟨i, hi⟩
    --> hφ : Set.InjOn φ ↑∅
    --> h : ∀ i ∈ ∅, (φ i).length = 0 ∧ code (φ i) = x ∧ (Q + steps (φ i)) % 256 = 0 ∧ F i ≤ 2 ^ 35 ∧ (on = true → Push (fun s => F i + ↑(nm_last a b D 0 s) ≤ 2 ^ 35) (φ i) s)
    --> ⊢ ∑ i ∈ ∅, (List.map weight (φ i)).prod * F i ≤ …
    · cases on <;> simp
      --> h : ∀ i ∈ ∅, (φ i).length = 0 ∧ code (φ i) = x ∧ (Q + steps (φ i)) % 256 = 0 ∧ F i ≤ 2 ^ 35 ∧ (true = true → …)
      --> ⊢ nm_last a b D Q s ≤ nm_conv 0 Q
      rw [nm_last]; split
      --> h✝ : Q = 0  ⊢ 34359738367 - nm_leaf a b s ^ 2 / D ≤ nm_conv 0 Q
      · subst Q; rw [f.2.2.2.1]; /-> hQ : 0 < 256;  h : ∀ i ∈ ∅, (φ i).length = 0 ∧ code (φ i) = x ∧ (0 + steps (φ i)) % 256 = 0 ∧ …  ⊢ 34359738367 - nm_leaf a b s ^ 2 / D ≤ 34359738368 -/ exact (Nat.sub_le ..).trans (by simp)
      --> h✝ : ¬Q = 0  ⊢ 0 ≤ nm_conv 0 Q
      · simp
    --> i : Legs;  hi : i ∈ S
    have e (i hi) := List.length_eq_zero_iff.1 (h i hi).1
    --> e : ∀ i ∈ S, φ i = []
    obtain ⟨-, -, q, p⟩ := h i hi
    --> q : (Q + steps (φ i)) % 256 = 0
    --> p : F i ≤ 2 ^ 35 ∧ (on = true → Push (fun s => F i + ↑(nm_last a b D 0 s) ≤ 2 ^ 35) (φ i) s)
    obtain rfl : Q = 0 := by simpa [e i hi, steps, Nat.mod_eq_of_lt hQ] using q
    --> ⊢ … ≤ nm_w0 ^ 0 * (↑(nm_conv 0 0) - if on = true then ↑(nm_last a b D 0 s) else 0)
    rw [sum_eq_single_of_mem i hi fun j hj n => (n (hφ hj hi (by rw [e i hi, e j hj]))).elim, f.2.2.2.1]
    --> ⊢ (List.map weight (φ i)).prod * F i ≤ nm_w0 ^ 0 * (↑34359738368 - …)
    cases on <;> norm_num [e i hi, Push] at p ⊢ <;> linarith
  | succ k ih =>
  --> ih : ∀ (x Q s thr : ℕ), Q < 256 → ∀ (on : Bool) (S : Finset Legs) (φ : Legs → List Freq), Set.InjOn φ ↑S → (∀ i ∈ S, (φ i).length = k ∧ code (φ i) = x ∧ (Q + steps (φ i)) % 256 = 0 ∧ F i ≤ 2 ^ 35 ∧ (on = true → Push (fun s => F i + ↑(nm_last a b D 0 s) ≤ 2 ^ 35) (φ i) s)) → ∑ i ∈ S, (List.map weight (φ i)).prod * F i ≤ nm_w0 ^ k * (↑(nm_conv (nm_state k x) Q) - if on = true then ↑(nm_gain a b D k x Q s thr) else 0)
  --> h : ∀ i ∈ S, (φ i).length = k + 1 ∧ …
  --> ⊢ … ≤ nm_w0 ^ (k + 1) * (↑(nm_conv (nm_state (k + 1) x) Q) - if on = true then ↑(nm_gain a b D (k + 1) x Q s thr) else 0)
  have w := pow_pos w0_pos k
  --> w : 0 < nm_w0 ^ k
  have e (i) (hi : i ∈ S) : φ i = (φ i).headI :: (φ i).tail := by have := (h i hi).1; /-> this : (φ i).length = k + 1 -/ cases h : φ i <;> simp [h] at this ⊢
  obtain ⟨T, hT⟩ : ∃ T : Freq → ℝ, ∀ n, ∑ i ∈ S with (φ i).headI = n, ((φ i).tail.map weight).prod * F i = nm_w0 ^ k * T n :=
    ⟨_, fun _ => (mul_div_cancel₀ _ w.ne').symm⟩
  have key (n : Freq) (m thr) (o : Bool) (ho : o → on ∧ m < 256 ∧ small m = n) :=
    ih (x / 6) ((Q + nm_step n.val) % 256) (m + 256 * s) thr (by omega) o {i ∈ S | (φ i).headI = n} (fun i => (φ i).tail)
    (fun i hi j hj t => by simp at hi hj t; exact hφ hi.1 hj.1 (by rw [e i hi.1, e j hj.1, hi.2, hj.2, t])) fun i hi => by
      --> n : Freq;  m : ℕ;  o : Bool;  ho : o = true → on = true ∧ m < 256 ∧ small m = n;  i : Legs
      --> hi : i ∈ {i ∈ S | (φ i).headI = n}
      --> ⊢ (φ i).tail.length = k ∧ code (φ i).tail = x / 6 ∧ ((Q + nm_step (ZMod.val n)) % 256 + steps (φ i).tail) % 256 = 0 ∧ F i ≤ 2 ^ 35 ∧ (o = true → Push (fun s => F i + ↑(nm_last a b D 0 s) ≤ 2 ^ 35) (φ i).tail (m + 256 * s))
      rw [mem_filter] at hi; obtain ⟨hi, rfl⟩ := hi
      --> hi : i ∈ S;  ho : o = true → on = true ∧ m < 256 ∧ small m = (φ i).headI
      --> ⊢ (φ i).tail.length = k ∧ code (φ i).tail = x / 6 ∧ ((Q + nm_step (ZMod.val (φ i).headI)) % 256 + steps (φ i).tail) % 256 = 0 ∧ …
      obtain ⟨h1, rfl, h3, h4, h5⟩ := e i hi ▸ h i hi
      --> h1 : ((φ i).headI :: (φ i).tail).length = k + 1
      --> h : ∀ i_1 ∈ S, (φ i_1).length = k + 1 ∧ code (φ i_1) = code ((φ i).headI :: (φ i).tail) ∧ (Q + steps (φ i_1)) % 256 = 0 ∧ F i_1 ≤ 2 ^ 35 ∧ (on = true → Push (fun s => F i_1 + ↑(nm_last a b D 0 s) ≤ 2 ^ 35) (φ i_1) s)
      --> h3 : (Q + steps ((φ i).headI :: (φ i).tail)) % 256 = 0;  h4 : F i ≤ 2 ^ 35
      --> h5 : on = true → Push (fun s => F i + ↑(nm_last a b D 0 s) ≤ 2 ^ 35) ((φ i).headI :: (φ i).tail) s
      --> ⊢ (φ i).tail.length = k ∧ code (φ i).tail = code ((φ i).headI :: (φ i).tail) / 6 ∧ …
      exact ⟨Nat.succ.inj h1, (code_cons ..).2.symm, by simpa [steps, add_assoc] using h3, h4, fun o => h5 (ho o).1 m (ho o).2.1 (ho o).2.2⟩
  --> key : ∀ (n : Freq) (m thr : ℕ) (o : Bool), (o = true → on = true ∧ m < 256 ∧ small m = n) → ∑ i ∈ S with (φ i).headI = n, (List.map weight (φ i).tail).prod * F i ≤ nm_w0 ^ k * (↑(nm_conv (nm_state k (x / 6)) ((Q + nm_step (ZMod.val n)) % 256)) - if o = true then ↑(nm_gain a b D k (x / 6) ((Q + nm_step (ZMod.val n)) % 256) (m + 256 * s) thr) else 0)
  simp only [hT, mul_le_mul_iff_right₀ w] at key
  --> key : ∀ (n : Freq) (m thr : ℕ) (o : Bool), … → T n ≤ … - …
  have k0 (n) := (key n 0 0 false nofun).trans_eq (sub_zero _)
  --> k0 : ∀ (n : Freq), T n ≤ ↑(nm_conv (nm_state k (x / 6)) ((Q + nm_step (ZMod.val n)) % 256))
  rw [← sum_fiberwise_of_maps_to (g := fun i => (φ i).headI) (t := {n | nm_cls n.val = x % 6}) fun i hi => by
    --> i : Legs;  hi : i ∈ S  ⊢ (φ i).headI ∈ {n | nm_cls (ZMod.val n) = x % 6}
    rw [← (h i hi).2.1, e i hi]; simp [code_cons], sum_congr rfl (g := fun n => nm_w0 ^ k * (weight n * T n)) fun n _ => by
    --> n : Freq;  x✝ : n ∈ {n | nm_cls (ZMod.val n) = x % 6}
    --> ⊢ ∑ i ∈ S with (φ i).headI = n, (List.map weight (φ i)).prod * F i = nm_w0 ^ k * (weight n * T n)
    rw [mul_left_comm, ← hT, mul_sum]; refine sum_congr rfl fun i hi => ?_
    --> i : Legs;  hi : i ∈ {i ∈ S | (φ i).headI = n}
    --> ⊢ (List.map weight (φ i)).prod * F i = weight n * ((List.map weight (φ i).tail).prod * F i)
    rw [mem_filter] at hi; obtain ⟨hi, rfl⟩ := hi
    --> hi : i ∈ S;  x✝ : (φ i).headI ∈ {n | nm_cls (ZMod.val n) = x % 6}
    --> ⊢ (List.map weight (φ i)).prod * F i = weight (φ i).headI * ((List.map weight (φ i).tail).prod * F i)
    rw [e i hi]; simp [mul_assoc], ← mul_sum, pow_succ, mul_assoc, mul_le_mul_iff_right₀ w, mul_sub, le_sub_comm]
  --> ⊢ (nm_w0 * …) ≤ nm_w0 * ↑(nm_conv (nm_state (k + 1) x) Q) - ∑ i with nm_cls (ZMod.val i) = x % 6, weight i * T i
  grw [← conv_le f k x hQ]
  --> ⊢ … ≤ ∑ n with nm_cls (ZMod.val n) = x % 6, weight n * ↑(nm_conv (nm_state k (x / 6)) ((Q + nm_step (ZMod.val n)) % 256)) - …
  simp only [← sum_sub_distrib, ← mul_sub]
  --> ⊢ … ≤ ∑ x_1 with nm_cls (ZMod.val x_1) = x % 6, weight x_1 * (↑(nm_conv (nm_state k (x / 6)) ((Q + nm_step (ZMod.val x_1)) % 256)) - T x_1)
  split
  --> h✝ : on = true  ⊢ nm_w0 * ↑(nm_gain a b D (k + 1) x Q s thr) ≤ …
  · exact gain_succ f (fun n => sub_nonneg.2 (k0 n)) fun m hm thr => le_sub_comm.1 (by
      --> m : ℕ;  hm : m < 256
      --> ⊢ T (small m) ≤ ↑(nm_conv (nm_state k (x / 6)) ((Q + nm_step (ZMod.val (small m))) % 256)) - ↑(nm_gain a b D k (x / 6) ((Q + nm_step (nm_val m)) % 256) (m + 256 * s) thr)
      simpa [val_small] using key _ m thr true fun _ => ⟨‹_›, hm, rfl⟩)
  --> h✝ : ¬on = true  ⊢ nm_w0 * 0 ≤ …
  rw [mul_zero]; /-> ⊢ 0 ≤ ∑ x_1 with nm_cls (ZMod.val x_1) = x % 6, weight x_1 * (↑(nm_conv (nm_state k (x / 6)) ((Q + nm_step (ZMod.val x_1)) % 256)) - T x_1) -/ exact sum_nonneg fun n _ => mul_nonneg (weight_pos n).le (sub_nonneg.2 (k0 n))

theorem newton_le (s g : ℕ) : s ≤ nm_newton s g ^ 2 := by
  have a := Nat.lt_mul_div_succ s g.add_one_pos
  --> a : s < (g + 1) * (s / (g + 1) + 1)
  have b := four_mul_le_sq_add (g + 1) (s / (g + 1) + 1)
  --> b : 4 * (g + 1) * (s / (g + 1) + 1) ≤ (g + 1 + (s / (g + 1) + 1)) ^ 2
  grw [show g + 1 + (s / (g + 1) + 1) ≤ 2 * nm_newton s g by unfold nm_newton; omega] at b
  --> b : 4 * (g + 1) * (s / (g + 1) + 1) ≤ (2 * nm_newton s g) ^ 2
  linarith

theorem code_lt (l) : code l < 6 ^ l.length := by
  induction l with
  --> ⊢ code [] < 6 ^ [].length
  | nil => simp [code]
  --> n : Freq;  tail_ih✝ : code l < 6 ^ l.length  ⊢ code (n :: l) < 6 ^ (n :: l).length
  | cons n l => have := cls_lt n.val; rw [code, List.length_cons]; /-> this : nm_cls (ZMod.val n) < 6  ⊢ nm_cls (ZMod.val n) + 6 * code l < 6 ^ (l.length + 1) -/ omega

theorem code_append (l r) : code (l ++ r) = code l + 6 ^ l.length * code r := by
  induction l <;> simp [code, *]; /-> head✝ : Freq;  tail_ih✝ : code (tail✝ ++ r) = code tail✝ + 6 ^ tail✝.length * code r  ⊢ nm_cls (ZMod.val head✝) + 6 * (code tail✝ + 6 ^ tail✝.length * code r) = nm_cls (ZMod.val head✝) + 6 * code tail✝ + 6 ^ (tail✝.length + 1) * code r -/ ring

theorem code_split {l k} (h : l.length = k) (r) : code (l ++ r) % 6 ^ k = code l ∧ code (l ++ r) / 6 ^ k = code r := by
  simp [← h, code_append, Nat.mod_eq_of_lt, code_lt, Nat.add_mul_div_left]

theorem drop_eq (B k s) : nm_drop B k s = s / B ^ k := by unfold nm_drop; /-> ⊢ (if k = 0 then s else if k = 1 then s / B else if k = 2 then s / (B * B) else if k = 3 then s / (B * B * B) else s / B ^ k) = s / B ^ k -/ split_ifs <;> simp [*, pow_succ]

theorem count_code {l k} (h : l.length = k) (r) : nm_count 4 k (code (l ++ r)) = l.count 0 ∧ nm_count 5 k (code (l ++ r)) = l.count (-1) := by
  subst h; /-> ⊢ nm_count 4 l.length (code (l ++ r)) = List.count 0 l ∧ nm_count 5 l.length (code (l ++ r)) = List.count (-1) l -/ induction l <;> unfold nm_count <;> simp [code_cons, cls_low, List.count_cons, add_comm, *]

theorem count_res (l) : (nm_count 0 l.length (code l) + 4 * steps l) % 1024 = (l.sum.val + 2 * l.length) % 1024 := by
  induction l with unfold nm_count steps
  --> ⊢ ((if [].length = 0 then 0 else (if 0 = 0 then nm_res (code [] % 6) else if code [] % 6 = 0 then 1 else 0) + nm_count 0 ([].length - 1) (code [] / 6)) + 4 * (List.map (fun n => nm_step (ZMod.val n)) []).sum) % 1024 = (ZMod.val [].sum + 2 * [].length) % 1024
  | nil => simp
  | cons n l ih =>
    --> n : Freq
    --> ih : (nm_count 0 l.length (code l) + 4 * steps l) % 1024 = (ZMod.val l.sum + 2 * l.length) % 1024
    --> ⊢ ((if (n :: l).length = 0 then 0 else (if 0 = 0 then nm_res (code (n :: l) % 6) else if code (n :: l) % 6 = 0 then 1 else 0) + nm_count 0 ((n :: l).length - 1) (code (n :: l) / 6)) + 4 * (List.map (fun n => nm_step (ZMod.val n)) (n :: l)).sum) % 1024 = (ZMod.val (n :: l).sum + 2 * (n :: l).length) % 1024
    have : nm_res (nm_cls n.val) = (n.val + 2) % 4 := by unfold nm_res nm_cls; /-> ⊢ (if (if ZMod.val n = 0 then 4 else if ZMod.val n = 72057594037927935 then 5 else (ZMod.val n + 2) % 4) < 4 then if ZMod.val n = 0 then 4 else if ZMod.val n = 72057594037927935 then 5 else (ZMod.val n + 2) % 4 else 6 - if ZMod.val n = 0 then 4 else if ZMod.val n = 72057594037927935 then 5 else (ZMod.val n + 2) % 4) = (ZMod.val n + 2) % 4 -/ split_ifs <;> omega
    simp [code_cons, ZMod.val_add, steps] at ih ⊢
    --> ih : (nm_count 0 l.length (code l) + 4 * (List.map (fun n => nm_step (ZMod.val n)) l).sum) % 1024 = …
    --> ⊢ (nm_res (nm_cls (ZMod.val n)) + nm_count 0 l.length (code l) + 4 * (nm_step (ZMod.val n) + (List.map (fun n => nm_step (ZMod.val n)) l).sum)) % 1024 = ((ZMod.val n + ZMod.val l.sum) % M + 2 * (l.length + 1)) % 1024
    generalize n.val = x, l.sum.val = y at *
    --> x y : ℕ;  ih : … = (y + 2 * l.length) % 1024;  this : nm_res (nm_cls x) = (x + 2) % 4
    --> ⊢ (nm_res (nm_cls x) + nm_count 0 l.length (code l) + 4 * (nm_step x + …)) % 1024 = ((x + y) % M + 2 * (l.length + 1)) % 1024
    rw [this, nm_step]; simp only [M_lit]; /-> ⊢ ((x + 2) % 4 + nm_count 0 l.length (code l) + 4 * ((x + 2) / 4 % 256 + …)) % 1024 = ((x + y) % 72057594037927936 + 2 * (l.length + 1)) % 1024 -/ omega

theorem Push.imp {P R : ℕ → Prop} {l s} (h : Push P l s) (g : ∀ s, P s → R s) : Push R l s := by
  induction l generalizing s <;> grind [Push]

theorem push_append {P l r s} : Push P (l ++ r) s ↔ Push (Push P r) l s := by induction l generalizing s <;> simp [Push, *]

def side (e : ℕ) (l : List Freq) := l.map fun n => if e = 0 then n else -1 - n

theorem push_side {P : ℕ → Prop} {e l s} (k : ℕ) (h : ∀ t, t / 256 ^ l.length = s →
    Oracle.word (nm_word e (l.length + k) t) = l.reverse ++ Oracle.word (nm_word e k s) → P t) : Push P (side e l) s := by
  induction l generalizing s k with
  --> h : ∀ (t : ℕ), t / 256 ^ [].length = s → Oracle.word (nm_word e ([].length + k) t) = [].reverse ++ Oracle.word (nm_word e k s) → P t
  --> ⊢ Push P (side e []) s
  | nil => exact h s (by simp) (by simp)
  | cons n l ih =>
    --> n : Freq
    --> ih : ∀ {s : ℕ} (k : ℕ), (∀ (t : ℕ), t / 256 ^ l.length = s → Oracle.word (nm_word e (l.length + k) t) = l.reverse ++ Oracle.word (nm_word e k s) → P t) → Push P (side e l) s
    --> h : ∀ (t : ℕ), t / 256 ^ (n :: l).length = s → Oracle.word (nm_word e ((n :: l).length + k) t) = (n :: l).reverse ++ Oracle.word (nm_word e k s) → P t
    --> ⊢ Push P (side e (n :: l)) s
    refine fun m hm hn => ih (k + 1) fun t a b => h t ?_ ?_
    --> m : ℕ;  hm : m < 256;  hn : small m = (fun n => if e = 0 then n else -1 - n) n;  t : ℕ
    --> a : t / 256 ^ l.length = m + 256 * s
    --> b : Oracle.word (nm_word e (l.length + (k + 1)) t) = l.reverse ++ Oracle.word (nm_word e (k + 1) (m + 256 * s))
    --> ⊢ t / 256 ^ (n :: l).length = s
    · rw [List.length_cons, pow_succ, ← Nat.div_div_eq_div_mul, a]; /-> ⊢ (m + 256 * s) / 256 = s -/ omega
    --> m : ℕ;  hm : m < 256;  hn : small m = (fun n => if e = 0 then n else -1 - n) n;  t : ℕ
    --> a : t / 256 ^ l.length = m + 256 * s
    --> b : Oracle.word (nm_word e (l.length + (k + 1)) t) = l.reverse ++ Oracle.word (nm_word e (k + 1) (m + 256 * s))
    --> ⊢ Oracle.word (nm_word e ((n :: l).length + k) t) = (n :: l).reverse ++ Oracle.word (nm_word e k s)
    rw [List.length_cons, add_right_comm, add_assoc, b, nm_word, if_neg (by simp), show (m + 256 * s) % 256 = m by omega,
      show (m + 256 * s) / 256 = s by omega, Oracle.word_cons (by split <;> omega) (by split <;> omega)]
    --> ⊢ l.reverse ++ Oracle.freq (if e = 0 then 32640 + m else 32895 - m) :: Oracle.word (nm_word e (k + 1 - 1) s) = …
    have z : ((72057594037927936 : ℕ) : Freq) = 0 := M_lit ▸ ZMod.natCast_self M
    rw [small, nm_val, ← M_lit, ZMod.natCast_mod] at hn
    --> hn : ↑(72057594037927808 + m) = (fun n => if e = 0 then n else -1 - n) n
    simp [Oracle.freq, Nat.cast_sub (by omega : m ≤ 32895)] at hn z ⊢
    --> z : 72057594037927936 = 0;  hn : 72057594037927808 + ↑m = if e = 0 then n else -1 - n
    --> ⊢ (if e = 0 then 32640 + ↑m else 32895 - ↑m) - 32768 = n
    split_ifs at hn ⊢
    --> h✝ : e = 0;  hn : 72057594037927808 + ↑m = n  ⊢ 32640 + ↑m - 32768 = n
    · linear_combination hn - z
    --> h✝ : ¬e = 0;  hn : 72057594037927808 + ↑m = -1 - n  ⊢ 32895 - ↑m - 32768 = n
    · linear_combination z - hn

end
end Hub.Norms
end

section -- Hub.Norms.Op
/-! General bounds on operator norms. -/

namespace Hub.Norms
noncomputable section
open Finset

variable {f : Legs → ℂ} {β e : Count} {c : ℝ}

def mass (f : Legs → ℂ) (ν : Legs) : ℝ := legProd weight ν * ‖f ν‖ ^ 2

theorem mass_nonneg (f ν) : 0 ≤ mass f ν := mul_nonneg (legProd_weight_pos ν).le (sq_nonneg _)

theorem op_lumps {I J : Finset ℕ} {A B : Legs → ℕ} {N : ℕ → ℕ → ℝ} {u v : ℕ → ℝ} (hc : 0 < c)
    (hA : ∀ μ ∈ tuples univ β, A μ ∈ I) (hB : ∀ ν ∈ tuples univ e, B ν ∈ J) (N0 : ∀ y z, 0 ≤ N y z) (u0 : ∀ y, 0 < u y) (v0 : ∀ z, 0 < v z)
    (hN : ∀ y z, ∑ μ ∈ tuples univ β with A μ = y, ∑ ν ∈ tuples univ e with B ν = z, mass f (fun i => μ i ++ ν i) ≤ N y z ^ 2)
    (hv : ∀ z, ∑ y ∈ I, N y z * u y ≤ v z) (hu : ∀ y ∈ I, ∑ z ∈ J, N y z * v z ≤ c ^ 2 * u y) : OpBound f β e c := by
  obtain ⟨r, hr⟩ : ∃ r : Legs → ℕ → ℝ, ∀ μ z, ∑ ν ∈ tuples univ e with B ν = z,
    legProd weight ν * ‖f fun i => μ i ++ ν i‖ ^ 2 = r μ z := ⟨_, fun _ _ => rfl⟩
  have t0 (μ ν : Legs) := mass_nonneg (fun ν => f fun i => μ i ++ ν i) ν
  --> t0 : ∀ (μ ν : Legs), 0 ≤ mass (fun ν => f fun i => μ i ++ ν i) ν
  have r0 (μ z) : 0 ≤ r μ z := hr μ z ▸ sum_nonneg fun ν _ => t0 μ ν
  simp only [mass, legProd_append, mul_assoc, ← mul_sum, hr] at hN
  --> hN : ∀ (y z : ℕ), ∑ x ∈ tuples univ β with A x = y, legProd weight x * r x z ≤ N y z ^ 2
  refine ⟨fun μ ν => ‖f fun i => μ i ++ ν i‖ ^ 2 * ((r μ (B ν))⁻¹ * (N (A μ) (B ν) * v (B ν))) / (c * u (A μ)),
    fun μ ν => r μ (B ν) * (u (A μ) / N (A μ) (B ν)) / (v (B ν) / c), fun μ ν => ?_, fun μ hμ ν hν => ?_, fun μ hμ => ?_, fun ν hν => ?_⟩
  --> μ ν : Legs
  --> ⊢ 0 ≤ (fun μ ν => ‖f fun i => μ i ++ ν i‖ ^ 2 * ((r μ (B ν))⁻¹ * (N (A μ) (B ν) * v (B ν))) / (c * u (A μ))) μ ν ∧ 0 ≤ (fun μ ν => r μ (B ν) * (u (A μ) / N (A μ) (B ν)) / (v (B ν) / c)) μ ν
  · have := u0 (A μ); have := v0 (B ν); have := r0 μ (B ν); have := N0 (A μ) (B ν); /-> this✝² : 0 < u (A μ);  this✝¹ : 0 < v (B ν);  this✝ : 0 ≤ r μ (B ν);  this : 0 ≤ N (A μ) (B ν) -/ constructor <;> positivity
  --> μ : Fin 4 → List Freq;  hμ : μ ∈ tuples univ β;  ν : Fin 4 → List Freq;  hν : ν ∈ tuples univ e
  --> ⊢ ‖f fun i => μ i ++ ν i‖ ^ 2 ≤ (fun μ ν => ‖f fun i => μ i ++ ν i‖ ^ 2 * ((r μ (B ν))⁻¹ * (N (A μ) (B ν) * v (B ν))) / (c * u (A μ))) μ ν * (fun μ ν => r μ (B ν) * (u (A μ) / N (A μ) (B ν)) / (v (B ν) / c)) μ ν
  · by_cases hf : (f fun i => μ i ++ ν i) = 0
    --> hf : (f fun i => μ i ++ ν i) = 0
    · simp [hf]
    --> hf : ¬(f fun i => μ i ++ ν i) = 0
    have p : 0 < r μ (B ν) := hr .. ▸ sum_pos' (fun ν _ => t0 μ ν) ⟨ν, mem_filter.2 ⟨hν, rfl⟩, mul_pos (legProd_weight_pos ν) (by positivity)⟩
    have : N (A μ) (B ν) ≠ 0 := by
      refine sq_pos_iff.1 (lt_of_lt_of_le ?_ (hN _ _))
      --> ⊢ 0 < ∑ x ∈ tuples univ β with A x = A μ, legProd weight x * r x (B ν)
      exact sum_pos' (fun x _ => mul_nonneg (legProd_weight_pos x).le (r0 x (B ν))) ⟨μ, mem_filter.2 ⟨hμ, rfl⟩, mul_pos (legProd_weight_pos μ) p⟩
    have := u0 (A μ); have := v0 (B ν)
    --> this✝ : 0 < u (A μ);  this : 0 < v (B ν)
    clear hN hr hA hB hμ hν t0
    field_simp; rfl
  --> μ : Fin 4 → List Freq;  hμ : μ ∈ tuples univ β
  --> ⊢ ∑ ν ∈ tuples univ e, legProd weight ν * (fun μ ν => ‖f fun i => μ i ++ ν i‖ ^ 2 * ((r μ (B ν))⁻¹ * (N (A μ) (B ν) * v (B ν))) / (c * u (A μ))) μ ν ≤ c
  · simp only [← mul_div_assoc, ← sum_div]
    --> ⊢ (∑ i ∈ tuples univ e, legProd weight i * (‖f fun i_1 => μ i_1 ++ i i_1‖ ^ 2 * ((r μ (B i))⁻¹ * (N (A μ) (B i) * v (B i))))) / (c * u (A μ)) ≤ c
    rw [div_le_iff₀ (mul_pos hc (u0 _)), ← mul_assoc, ← sq, ← sum_fiberwise_of_maps_to hB]
    --> ⊢ ∑ j ∈ J, ∑ i ∈ tuples univ e with B i = j, … ≤ c ^ 2 * u (A μ)
    refine le_trans ?_ (hu _ (hA μ hμ))
    --> ⊢ … ≤ ∑ z ∈ J, N (A μ) z * v z
    gcongr with z
    --> z : ℕ;  a✝ : z ∈ J  ⊢ ∑ i ∈ tuples univ e with B i = z, … ≤ N (A μ) z * v z
    rw [sum_congr rfl fun ν h => by rw [(mem_filter.1 h).2, ← mul_assoc], ← sum_mul, hr, ← mul_assoc]
    --> ⊢ r μ z * (r μ z)⁻¹ * (N (A μ) z * v z) ≤ N (A μ) z * v z
    exact mul_le_of_le_one_left (mul_nonneg (N0 ..) (v0 _).le) mul_inv_le_one
  --> ν : Fin 4 → List Freq;  hν : ν ∈ tuples univ e
  --> ⊢ ∑ μ ∈ tuples univ β, legProd weight μ * (fun μ ν => r μ (B ν) * (u (A μ) / N (A μ) (B ν)) / (v (B ν) / c)) μ ν ≤ c
  · simp only [← mul_div_assoc (legProd _ _), ← sum_div]
    --> ⊢ (∑ i ∈ tuples univ β, legProd weight i * (r i (B ν) * (u (A i) / N (A i) (B ν)))) / (v (B ν) / c) ≤ c
    grw [div_le_iff₀ (div_pos (v0 _) hc), mul_div_cancel₀ _ hc.ne', ← hv, ← sum_fiberwise_of_maps_to hA]
    --> ⊢ ∑ j ∈ I, ∑ i ∈ tuples univ β with A i = j, … ≤ ∑ y ∈ I, N y (B ν) * u y
    gcongr with y
    --> y : ℕ;  a✝ : y ∈ I
    --> ⊢ ∑ i ∈ tuples univ β with A i = y, legProd weight i * (r i (B ν) * (u (A i) / N (A i) (B ν))) ≤ N y (B ν) * u y
    have := u0 y; have := N0 y (B ν)
    --> this✝ : 0 < u y;  this : 0 ≤ N y (B ν)
    rw [sum_congr rfl fun ν h => by rw [(mem_filter.1 h).2, ← mul_assoc], ← sum_mul]
    --> ⊢ (∑ i ∈ tuples univ β with A i = y, legProd weight i * r i (B ν)) * (u y / N y (B ν)) ≤ N y (B ν) * u y
    grw [hN]; apply le_of_eq; clear * -; /-> ⊢ N y (B ν) ^ 2 * (u y / N y (B ν)) = N y (B ν) * u y -/ grind

theorem legProd_perm {μ ν : Legs} (h : ∀ i, (μ i).Perm (ν i)) : legProd weight μ = legProd weight ν :=
  prod_congr rfl fun i _ => ((h i).map _).prod_eq

theorem op_symm (hf : Antisym f) : OpBound f β e c → OpBound f e β c := fun ⟨p, q, h0, h1, h2, h3⟩ =>
  ⟨flip q, flip p, fun _ _ => (h0 ..).symm, fun μ hμ ν hν => by
    --> ⊢ ‖f fun i => μ i ++ ν i‖ ^ 2 ≤ flip q μ ν * flip p μ ν
    rw [mul_comm, hf.norm_perm fun _ => List.perm_append_comm]; exact h1 _ hν _ hμ, h3, h2⟩

theorem op_perm (σ : Equiv.Perm (Fin 4)) (hf : ∀ ν, f (ν ∘ σ) = f ν) : OpBound f (β ∘ σ) (e ∘ σ) c → OpBound f β e c := by
  have m {t} (ν : Legs) : ν ∈ tuples univ t ↔ ν ∘ σ ∈ tuples univ (t ∘ σ) := by
    simp only [mem_tuples]; /-> ⊢ (∀ (i : Fin 4), (ν i).length = t i ∧ ∀ a ∈ ν i, a ∈ univ) ↔ ∀ (i : Fin 4), ((ν ∘ ⇑σ) i).length = (t ∘ ⇑σ) i ∧ ∀ a ∈ (ν ∘ ⇑σ) i, a ∈ univ -/ exact σ.surjective.forall
  have s (t) (g : Legs → ℝ) : ∑ ν ∈ tuples univ t, legProd weight ν * g (ν ∘ σ) = ∑ ν ∈ tuples univ (t ∘ σ), legProd weight ν * g ν :=
    sum_bijective _ σ.bijective.comp_right m fun ν _ => congrArg (· * _) (Equiv.prod_comp σ _).symm
  exact fun ⟨p, q, h0, h1, h2, h3⟩ => ⟨fun μ ν => p (μ ∘ σ) (ν ∘ σ), fun μ ν => q (μ ∘ σ) (ν ∘ σ), fun _ _ => h0 ..,
    fun μ hμ ν hν => by rw [← hf]; exact h1 _ ((m _).1 hμ) _ ((m _).1 hν),
    fun _ h => (s ..).trans_le (h2 _ ((m _).1 h)), fun _ h => (s _ (q · _)).trans_le (h3 _ ((m _).1 h))⟩

theorem nodup_of_ne (hf : Antisym f) {ν} (h : f ν ≠ 0) (i) : (ν i).Nodup := List.nodup_iff_sublist.2 fun a s => by
  --> ⊢ False
  obtain ⟨r, p⟩ := s.exists_perm_append
  --> r : List Freq;  p : (ν i).Perm ([a, a] ++ r)
  have := CharZero.eq_neg_self_iff.1 (hf ν i [] a a r)
  --> this : f (Function.update ν i ([] ++ a :: a :: r)) = 0
  have := hf.norm_update ν i p []
  --> this : ‖f (Function.update ν i ([] ++ ν i))‖ = ‖f (Function.update ν i ([] ++ ([a, a] ++ r)))‖
  simp_all

theorem sum_count (i : Fin 4) (x : Freq) (k) (hk : e i = k) (H : Legs → ℝ) (h : ∀ μ ν : Legs, (∀ i, (μ i).Perm (ν i)) → H μ = H ν) :
    ∑ ν ∈ tuples univ (e + Pi.single i 1), (ν i).count x * H ν = (k + 1) * ∑ ν ∈ tuples univ e, H (Function.update ν i (x :: ν i)) := by
  induction k generalizing e H with simp [sum_tuples_succ, List.count_cons, add_mul, sum_add_distrib]
  --> hk : e i = 0
  --> ⊢ ∑ x_1, ∑ x_2 ∈ tuples univ e, ↑(List.count x (x_2 i)) * H (Function.update x_2 i (x_1 :: x_2 i)) = 0
  | zero => exact sum_eq_zero fun _ _ => sum_eq_zero fun ν h => by simp [List.length_eq_zero_iff.1 ((mem_tuples.1 h i).1.trans hk)]
  | succ k ih =>
    --> ih : ∀ {e : Count}, e i = k → ∀ (H : Legs → ℝ), (∀ (μ ν : Legs), (∀ (i : Fin 4), (μ i).Perm (ν i)) → H μ = H ν) → ∑ ν ∈ tuples univ (e + Pi.single i 1), ↑(List.count x (ν i)) * H ν = (↑k + 1) * ∑ ν ∈ tuples univ e, H (Function.update ν i (x :: ν i))
    --> hk : e i = k + 1
    --> ⊢ ∑ x_1, ∑ x_2 ∈ tuples univ e, ↑(List.count x (x_2 i)) * H (Function.update x_2 i (x_1 :: x_2 i)) = ↑k * ∑ x_1 ∈ tuples univ e, H (Function.update x_1 i (x :: x_1 i)) + ∑ x_1 ∈ tuples univ e, H (Function.update x_1 i (x :: x_1 i))
    obtain ⟨e, rfl⟩ : ∃ e', e = e' + Pi.single i 1 := ⟨Function.update e i k, by ext j; simp; /-> j : Fin 4  ⊢ e j = Function.update e i k j + Pi.single i 1 j -/ grind⟩
    --> ⊢ ∑ x_1, ∑ x_2 ∈ tuples univ (e + Pi.single i 1), … = ↑k * ∑ x_1 ∈ tuples univ (e + Pi.single i 1), … + ∑ x_1 ∈ tuples univ (e + Pi.single i 1), …
    rw [← add_one_mul, sum_tuples_succ, mul_sum]
    --> ⊢ … = ∑ i_1, (↑k + 1) * ∑ ν ∈ tuples univ e, H (Function.update (Function.update ν i (i_1 :: ν i)) i (x :: Function.update ν i (i_1 :: ν i) i))
    refine sum_congr rfl fun a _ => (ih (by simpa using hk) (fun ν => H (Function.update ν i (a :: ν i))) fun μ ν p => h _ _ fun j => by grind).trans ?_
    --> a : Freq;  x✝ : a ∈ univ
    --> ⊢ (↑k + 1) * ∑ ν ∈ tuples univ e, H (Function.update (Function.update ν i (x :: ν i)) i (a :: Function.update ν i (x :: ν i) i)) = (↑k + 1) * ∑ ν ∈ tuples univ e, H (Function.update (Function.update ν i (a :: ν i)) i (x :: Function.update ν i (a :: ν i) i))
    congr! 2; refine h _ _ fun j => ?_
    --> x✝ : Fin 4 → List Freq;  a✝ : x✝ ∈ tuples univ e;  j : Fin 4
    --> ⊢ (Function.update (Function.update x✝ i (x :: x✝ i)) i (a :: Function.update x✝ i (x :: x✝ i) i) j).Perm (Function.update (Function.update x✝ i (a :: x✝ i)) i (x :: Function.update x✝ i (a :: x✝ i) i) j)
    by_cases j = i <;> simp [*, List.Perm.swap]

def Legal (ν : Legs) : Prop := (ν 0).sum + (ν 2).sum = (ν 1).sum + (ν 3).sum ∧ ∀ i, (ν i).Nodup

theorem op_pauli (hf : ∀ {μ ν : Legs}, (∀ i, (μ i).Perm (ν i)) → ‖f μ‖ = ‖f ν‖) (hs : ∀ {ν}, f ν ≠ 0 → Legal ν) (hc : 0 < c)
    (h : hsSq f (β + e) ≤ c ^ 2) (i) (hi : β i ≠ 0) : OpBound f β e (c / √(e i + 1)) := by
  let A (μ : Legs) := (μ 0).sum + (μ 2).sum - (μ 1).sum - (μ 3).sum
  refine .of_blocks A (-A) (by positivity) (fun μ _ ν _ h => ?_) fun q => ?_
  --> μ : Fin 4 → List Freq;  x✝¹ : μ ∈ tuples univ β;  ν : Fin 4 → List Freq;  x✝ : ν ∈ tuples univ e
  --> h : (f fun i => μ i ++ ν i) ≠ 0  ⊢ A μ = (-A) ν
  · have := (hs h).1; simp [A] at this ⊢; /-> this : (μ 0).sum + (ν 0).sum + ((μ 2).sum + (ν 2).sum) = (μ 1).sum + (ν 1).sum + ((μ 3).sum + (ν 3).sum)  ⊢ (μ 0).sum + (μ 2).sum - (μ 1).sum - (μ 3).sum = (ν 3).sum - ((ν 0).sum + (ν 2).sum - (ν 1).sum) -/ linear_combination this
  --> q : Freq
  --> ⊢ ∑ μ ∈ tuples univ β with A μ = q, legProd weight μ * ∑ ν ∈ tuples univ e, legProd weight ν * ‖f fun i => μ i ++ ν i‖ ^ 2 ≤ (c / √(↑(e i) + 1)) ^ 2
  grw [div_pow, Real.sq_sqrt (by positivity), le_div_iff₀' (by positivity), ← h]
  --> ⊢ (↑(e i) + 1) * … ≤ hsSq f (β + e)
  obtain ⟨β, rfl⟩ : ∃ e', β = e' + Pi.single i 1 := ⟨β - Pi.single i 1, by ext j; simp; clear * - hi; /-> j : Fin 4  ⊢ β j = β j - Pi.single i 1 j + Pi.single i 1 j -/ grind⟩
  --> ⊢ (↑(e i) + 1) * ∑ μ ∈ tuples univ (β + Pi.single i 1) with A μ = q, … ≤ hsSq f (β + Pi.single i 1 + e)
  simp only [mul_sum _ _ (legProd _ _), ← mul_assoc, ← legProd_append, hsSq, ← mass.eq_1]
  --> ⊢ ((↑(e i) + 1) * ∑ x ∈ tuples univ (β + Pi.single i 1) with A x = q, ∑ x_1 ∈ tuples univ e, mass f fun i => x i ++ x_1 i) ≤ ∑ x ∈ tuples univ (β + Pi.single i 1 + e), mass f x
  rw [sum_filter, sum_tuples_succ, sum_comm, mul_sum, add_assoc, sum_tuples_add, add_comm _ e]
  --> ⊢ (∑ i_1 ∈ tuples univ β, (↑(e i) + 1) * ∑ x, if A (Function.update i_1 i (x :: i_1 i)) = q then ∑ x_1 ∈ tuples univ e, mass f fun i_2 => Function.update i_1 i (x :: i_1 i) i_2 ++ x_1 i_2 else 0) ≤ ∑ μ ∈ tuples univ β, ∑ ν ∈ tuples univ (e + Pi.single i 1), mass f fun i => μ i ++ ν i
  gcongr with μ
  --> μ : Fin 4 → List Freq;  a✝ : μ ∈ tuples univ β
  --> ⊢ ((↑(e i) + 1) * ∑ x, if A (Function.update μ i (x :: μ i)) = q then ∑ x_1 ∈ tuples univ e, mass f fun i_1 => Function.update μ i (x :: μ i) i_1 ++ x_1 i_1 else 0) ≤ …
  have a (x) : A (Function.update μ i (x :: μ i)) = q ↔ x = (-1) ^ i.1 * (q - A μ) := by
    clear * -; fin_cases i <;> simp [A] <;> grind
  have p (μ ν : Legs) (h : ∀ i, (μ i).Perm (ν i)) : mass f μ = mass f ν := by rw [mass, legProd_perm h, hf h, mass]
  simp only [a, sum_ite_eq', mem_univ, if_true]
  --> ⊢ ((↑(e i) + 1) * ∑ x ∈ tuples univ e, mass f fun i_1 => Function.update μ i ((-1) ^ ↑i * (q - A μ) :: μ i) i_1 ++ x i_1) ≤ …
  generalize _ * (q - _) = x
  --> x : Freq
  --> ⊢ ((↑(e i) + 1) * ∑ x_1 ∈ tuples univ e, mass f fun i_1 => Function.update μ i (x :: μ i) i_1 ++ x_1 i_1) ≤ …
  refine le_of_eq_of_le ?_ ((sum_count (e := e) i x _ rfl (fun ν => mass f fun i => μ i ++ ν i)
    fun _ _ h => p _ _ fun i => (h i).append_left _).ge.trans (sum_le_sum fun ν _ => ?_))
  --> ⊢ … = (↑(e i) + 1) * ∑ ν ∈ tuples univ e, mass f fun i_1 => μ i_1 ++ Function.update ν i (x :: ν i) i_1
  · congr! 2; refine p _ _ fun j => ?_
    --> a✝ : x✝ ∈ tuples univ e;  j : Fin 4
    --> ⊢ (Function.update μ i (x :: μ i) j ++ x✝ j).Perm (μ j ++ Function.update x✝ i (x :: x✝ i) j)
    by_cases h : j = i <;> simp [h, List.perm_middle.symm]
  --> ν : Fin 4 → List Freq;  x✝ : ν ∈ tuples univ (e + Pi.single i 1)
  --> ⊢ (↑(List.count x (ν i)) * mass f fun i => μ i ++ ν i) ≤ mass f fun i => μ i ++ ν i
  by_cases h : (f fun i => μ i ++ ν i) = 0
  --> h : (f fun i => μ i ++ ν i) = 0
  · simp [mass, h]
  --> h : ¬(f fun i => μ i ++ ν i) = 0
  exact mul_le_of_le_one_left (mass_nonneg ..) (mod_cast List.nodup_iff_count.1 ((hs h).2 i).of_append_right x)

end
end Hub.Norms
end

section -- Hub.Norms.Major
/-! A symmetric guess at a majorant of `‖J‖`, and an estimator of the squared excess at one tuple. -/

namespace Hub.Norms
noncomputable section
open Finset Numerics Oracle Prob Chance

variable {a b : ℕ} {μ ν : Legs}

theorem J_antisym : Antisym J := vertex_antisym _ _

theorem J_legal (h : J ν ≠ 0) : Legal ν :=
  ⟨by_contra fun n => h (by rw [J, vertex, moment_conserve _ _ n, zero_div]), nodup_of_ne J_antisym h⟩

irreducible_def near : Finset Freq := {n | level n < 32767}

theorem mem_near {n} : n ∈ near ↔ level n < 32767 := by simp [near_def]

theorem sort_pack {l} (h : ∀ n ∈ l, n ∈ near) : nm_sort (pack l) = if l.length ≤ 2 then min (pack l) (pack l.reverse) else pack l := by
  replace h (n hn) := digit_mem (mem_near.1 (h n hn))
  --> h : ∀ n ∈ l, 0 < digit n ∧ digit n < 65536
  rcases l with _ | ⟨x, _ | ⟨y, _ | ⟨z, l⟩⟩⟩ <;> simp at h <;>
    simp [pack, Nat.ofDigits_cons, nm_sort, Nat.add_mul_div_left, Nat.div_eq_of_lt, Nat.mod_eq_of_lt, *] <;> omega

def key (ν : Legs) (i) := nm_sort (pack (ν i))

def handle (ν : Legs) := vx_find (key ν 0) (key ν 1) (key ν 2) (key ν 3)

theorem handle_perm (o : nm_on a b ≠ 0) (h : ν ∈ tuples near ![a, a, b, b]) (p : ∀ i, (μ i).Perm (ν i)) : handle μ = handle ν := by
  suffices ∀ i, key μ i = key ν i by simp only [handle, this]
  intro i
  --> i : Fin 4
  obtain ⟨l, n⟩ := mem_tuples.1 h i
  --> l : (ν i).length = ![a, a, b, b] i;  n : ∀ a ∈ ν i, a ∈ near
  replace l : (ν i).length ≤ 2 := by rw [l]; clear * - o; /-> ⊢ ![a, a, b, b] i ≤ 2 -/ fin_cases i <;> simp <;> grind [nm_on]
  replace p := p i
  --> p : (μ i).Perm (ν i)
  rw [key, key, sort_pack n, sort_pack fun x h => n x (p.subset h), p.length_eq, if_pos l, if_pos l]
  --> ⊢ min (pack (μ i)) (pack (μ i).reverse) = min (pack (ν i)) (pack (ν i).reverse)
  clear n; revert p l
  --> ⊢ (ν i).length ≤ 2 → (μ i).Perm (ν i) → …
  rcases ν i with _ | ⟨x, _ | ⟨y, _ | _⟩⟩ <;> simp +contextual [List.perm_pair, or_imp, min_comm]

theorem handle_entry (ok : VertexOK) (l : a ≤ 4 ∧ b ≤ 4) (h : ν ∈ tuples near ![a, a, b, b]) : ∃ μ, ‖J μ‖ = ‖J ν‖ ∧
    Entry (key ν 0) (key ν 1) (key ν 2) (key ν 3) a b (handle ν) (vx_class (handle ν)) μ ∧
    (J ν ≠ 0 → vx_class (handle ν) ≠ 0) ∧ (vx_class (handle ν) ≠ 0 → vx_class (handle ν) = vx_classAt a b (min (cost ν) 127) (pattern ν)) := by
  rw [mem_tuples] at h
  --> h : ∀ (i : Fin 4), (ν i).length = ![a, a, b, b] i ∧ ∀ a ∈ ν i, a ∈ near
  have k (i) : (word (key ν i)).Perm (ν i) := by
    have n (x hx) := mem_near.1 ((h i).2 x hx)
    --> n : ∀ x ∈ ν i, level x < 32767
    rw [key, sort_pack (h i).2, min_def]; split_ifs <;> rw [word_pack (by simpa using n)]; /-> h✝¹ : (ν i).length ≤ 2;  h✝ : ¬pack (ν i) ≤ pack (ν i).reverse  ⊢ (ν i).reverse.Perm (ν i) -/ simp
  have p (i) : (legs (key ν 0) (key ν 1) (key ν 2) (key ν 3) i).Perm (ν i) := by fin_cases i <;> simp [legs, k]
  have e := @ok.entry (key ν 0) (key ν 1) (key ν 2) (key ν 3) a b ⟨l, by simp [(k _).length_eq, (h _).1]⟩
  --> e : Entry (key ν 0) (key ν 1) (key ν 2) (key ν 3) a b (vx_find (key ν 0) (key ν 1) (key ν 2) (key ν 3)) (vx_class (vx_find (key ν 0) (key ν 1) (key ν 2) (key ν 3))) (legs (key ν 0) (key ν 1) (key ν 2) (key ν 3))
  refine ⟨_, J_antisym.norm_perm p, e, ?_⟩
  --> ⊢ (J ν ≠ 0 → vx_class (handle ν) ≠ 0) ∧ (vx_class (handle ν) ≠ 0 → vx_class (handle ν) = vx_classAt a b (min (cost ν) 127) (pattern ν))
  replace e := e.cls
  --> e : vx_class … = 0 ∧ J … = 0 ∧ approx (vx_find (key ν 0) (key ν 1) (key ν 2) (key ν 3)) = 0 ∨ vx_class (vx_find (key ν 0) (key ν 1) (key ν 2) (key ν 3)) ≠ 0 ∧ vx_class (vx_find (key ν 0) (key ν 1) (key ν 2) (key ν 3)) = vx_classAt a b (min (cost (legs (key ν 0) (key ν 1) (key ν 2) (key ν 3))) 127) (pattern (legs (key ν 0) (key ν 1) (key ν 2) (key ν 3)))
  rw [← norm_eq_zero (a := J _), J_antisym.norm_perm p, norm_eq_zero, ← handle, show cost _ = cost ν from sum_congr rfl fun i _ => ((p i).map _).sum_eq,
    show pattern (legs _ _ _ _) = pattern ν by simp only [pattern, low, (p _).mem_iff]] at e
  --> e : vx_class (handle ν) = 0 ∧ J ν = 0 ∧ approx (handle ν) = 0 ∨ vx_class (handle ν) ≠ 0 ∧ vx_class (handle ν) = vx_classAt a b (min (cost ν) 127) (pattern ν)
  clear * - e; tauto

def major (a b : ℕ) (ν : Legs) : ℝ := if ν ∈ tuples near ![a, a, b, b] then nm_major (nm_on a b) (handle ν) else 0

def excess (a b : ℕ) (ν : Legs) : ℝ := max 0 (‖J ν‖ - major a b ν)

theorem excess_perm (p : ∀ i, (μ i).Perm (ν i)) : excess a b μ = excess a b ν := by
  have : μ ∈ tuples near ![a, a, b, b] ↔ ν ∈ tuples near ![a, a, b, b] := by simp only [mem_tuples, (p _).length_eq, (p _).mem_iff]
  simp only [excess, major, J_antisym.norm_perm p, this]
  --> ⊢ max 0 (‖J ν‖ - if ν ∈ tuples near ![a, a, b, b] then nm_major (nm_on a b) (handle μ) else 0) = max 0 (‖J ν‖ - if ν ∈ tuples near ![a, a, b, b] then nm_major (nm_on a b) (handle ν) else 0)
  congr! 3 with h
  --> h : ν ∈ tuples near ![a, a, b, b]
  --> ⊢ nm_major (nm_on a b) (handle μ) = nm_major (nm_on a b) (handle ν)
  by_cases o : nm_on a b = 0
  --> o : nm_on a b = 0
  · simp [nm_major, o]
  --> o : ¬nm_on a b = 0
  rw [handle_perm o h p]

theorem sq_eq (z) : nm_sq z = ‖unpack z‖ ^ 2 := by simp [← cx_unpack, Complex.sq_norm, cx, nm_sq, ← sq]

theorem major_eq (ok : VertexOK) {h} (c : vx_class h < vx_classes) (e) :
    nm_major e h = if e = 0 then 0 else ‖approx h‖ + nm_tol (vx_class h) / 4194304 := by
  simp [nm_major, approx, sq_eq, abs_of_nonneg (ok.nonneg _ c).1]

theorem le_peak {C G Q s g : ℝ} (c : 0 < C) (s0 : 0 ≤ s) (s1 : s ≤ 1) (h : g ≤ G) : 1.5 * C * s * g + (Q - C / 2) * s ^ 2 ≤ nm_peak C G Q := by
  have p : 0 < max (C / 4) (C / 2 - Q) := by positivity
  have q := mul_le_of_le_one_right (sub_nonneg.2 (le_max_right (C / 4) (C / 2 - Q))) (pow_le_one₀ s0 s1 (n := 2))
  --> q : (max (C / 4) (C / 2 - Q) - (C / 2 - Q)) * s ^ 2 ≤ max (C / 4) (C / 2 - Q) - (C / 2 - Q)
  have := two_mul_le_add_mul_sq (a := s) (b := 0.75 * C * max 0 G) p
  --> this : 2 * s * (0.75 * C * max 0 G) ≤ max (C / 4) (C / 2 - Q) * s ^ 2 + (max (C / 4) (C / 2 - Q))⁻¹ * (0.75 * C * max 0 G) ^ 2
  grw [h.trans (le_max_right 0 G), nm_peak]; /-> ⊢ 1.5 * C * s * max 0 G + (Q - C / 2) * s ^ 2 ≤ (0.75 * C * max 0 G) ^ 2 / max (C / 4) (C / 2 - Q) + (max (C / 4) (C / 2 - Q) - (C / 2 - Q)) -/ linear_combination this + q

theorem up_le {t s r : ℝ} (s1 : s ≤ 1) (r0 : 0 ≤ r) (r1 : r ≤ 1) (h : |t| ≤ s / 1.1 * r) : pr_up t ≤ t + (1.21 / (1.21 - r ^ 2) - 1) * s ^ 2 := by
  have p : 0 < 1.21 - r ^ 2 := by nlinarith
  have m := (max_le (le_abs_self t) (abs_nonneg t)).trans h
  --> m : max t 0 ≤ s / 1.1 * r
  have : (1.21 - r ^ 2) / 1.21 ≤ 2 * (1 - max t 0) := by grw [m, s1]; /-> ⊢ (1.21 - r ^ 2) / 1.21 ≤ 2 * (1 - 1 / 1.1 * r) -/ linear_combination sq_nonneg (r / 1.1 - 1)
  grw [pr_up, ← sq, ← this, ← sq_abs t, h]
  --> ⊢ t + (s / 1.1 * r) ^ 2 / ((1.21 - r ^ 2) / 1.21) ≤ t + (1.21 / (1.21 - r ^ 2) - 1) * s ^ 2
  apply le_of_eq; field_simp; /-> ⊢ t * 1.1 ^ 2 * (1.21 - r ^ 2) + s ^ 2 * r ^ 2 * 1.21 = 1.1 ^ 2 * (t * (1.21 - r ^ 2) + s ^ 2 * (1.21 - (1.21 - r ^ 2))) -/ ring

theorem peak_safe {Y : Draw → ℂ} {v z : ℂ} (hY : Mean .univ Y v (‖·‖ ≤ 1)) {n : ℕ} {R G A s C : ℝ} (n0 : 0 < n) (R0 : 0 < R) (G0 : 0 < G)
    (s0 : 0 ≤ s) (s1 : s ≤ 1) (hs : s * (s * G) ≤ s * (‖z + R * v‖ + A)) (hC : C = n * G / (1.65 * R)) :
    Safe .univ (fun d => nm_peak C ((‖z + (R / n : ℝ) * ∑ i ∈ range n, Y (part d i)‖ + A) / G)
      (∑ i ∈ range n, (1.21 / (1.21 - ‖Y (part d i)‖ ^ 2) - 1))) (C * s ^ 2) := by
  obtain ⟨u, u1, e⟩ := Complex.exists_norm_eq_mul_self (z + R * v)
  --> u : ℂ;  u1 : ‖u‖ = 1;  e : ↑‖z + ↑R * v‖ = u * (z + ↑R * v)
  have k (y) : |(u * y).re| ≤ ‖y‖ := (Complex.abs_re_le_norm _).trans (by simp [u1])
  have l (y) := le_of_abs_le (k y)
  --> l : ∀ (y : ℂ), (u * y).re ≤ ‖y‖
  have L : Lin _ _ (s / 1.1 * (u * v).re) (1 / 1.1 * 1) := hY.lin (fun y => s / 1.1 * (u * y).re) fun y h => by grw [l, h, s1]
  --> L : Lin Set.univ (fun d => s / 1.1 * (u * Y d).re) (s / 1.1 * (u * v).re) (1 / 1.1 * 1)
  subst hC
  --> ⊢ Safe Set.univ (fun d => nm_peak (↑n * G / (1.65 * R)) … …) (↑n * G / (1.65 * R) * s ^ 2)
  have S := (Simple.sum (S := .univ) (s := range n) fun i _ => hY.1.part i).map₂ (γ := ℝ)
    (Simple.sum (s := range n) fun i _ => (hY.1.part i).map fun y => 1.21 / (1.21 - ‖y‖ ^ 2) - 1)
  --> S : ∀ (f : ℂ → ℝ → ℝ), Simple Set.univ fun d => f (∑ i ∈ range n, Y (part d i)) (∑ i ∈ range n, (1.21 / (1.21 - ‖Y (part d i)‖ ^ 2) - 1))
  have T := ((L.safe (by norm_num)).iid n).const_add (n * s / (1.1 * R) * ((u * z).re + A - s * G / 3))
  --> T : Safe {k | k.1 = true ∧ k.2 < n} (fun d => ↑n * s / (1.1 * R) * ((u * z).re + A - s * G / 3) + ∑ i ∈ range n, pr_up (s / 1.1 * (u * Y (part d i)).re)) (↑n * s / (1.1 * R) * ((u * z).re + A - s * G / 3) + ↑n * (s / 1.1 * (u * v).re))
  refine (T.imp ?_).of_le (S fun x => nm_peak (n * G / (1.65 * R)) ((‖z + (R / n : ℝ) * x‖ + A) / G) :) fun d => ?_
  --> ⊢ ↑n * G / (1.65 * R) * s ^ 2 ≤ ↑n * s / (1.1 * R) * ((u * z).re + A - s * G / 3) + ↑n * (s / 1.1 * (u * v).re)
  · rw [← Complex.ofReal_re ‖_‖, e] at hs
    --> hs : s * (s * G) ≤ s * ((u * (z + ↑R * v)).re + A)
    simp at hs ⊢; field_simp; /-> hs : s * (s * G) ≤ s * (u.re * (z.re + R * v.re) - u.im * (z.im + R * v.im) + A)  ⊢ G * s ^ 2 * 1.1 * 3 ≤ 1.65 * s * ((u.re * z.re - u.im * z.im + A) * 3 - G * s + R * 3 * (u.re * v.re - u.im * v.im)) -/ linarith
  --> d : Draw
  --> ⊢ ↑n * s / (1.1 * R) * ((u * z).re + A - s * G / 3) + ∑ i ∈ range n, pr_up (s / 1.1 * (u * Y (part d i)).re) ≤ …
  clear S T L hs e
  refine le_trans ?_ (le_peak (by positivity) s0 s1 (div_le_div_of_nonneg_right (add_le_add (l (z + _)) le_rfl) G0.le))
  --> ⊢ … ≤ 1.5 * (↑n * G / (1.65 * R)) * s * (((u * (z + …)).re + A) / G) + (∑ i ∈ range n, … - ↑n * G / (1.65 * R) / 2) * s ^ 2
  grw [sum_le_sum fun i _ => up_le s1 (norm_nonneg _) (hY.2 (part d i)) (t := s / 1.1 * (u * Y (part d i)).re)
    (by grw [abs_mul, k, abs_of_nonneg (by positivity)]), sum_add_distrib, ← mul_sum, ← sum_mul, ← Complex.re_sum, ← mul_sum,
    mul_add u, mul_left_comm u, Complex.add_re, Complex.re_ofReal_mul]
  --> ⊢ … + (s / 1.1 * (u * ∑ i ∈ range n, Y (part d i)).re + (∑ i ∈ range n, …) * s ^ 2) ≤ 1.5 * (↑n * G / (1.65 * R)) * s * (((u * z).re + R / ↑n * (u * ∑ i ∈ range n, Y (part d i)).re + A) / G) + (∑ i ∈ range n, (1.21 / (1.21 - ‖Y (part d i)‖ ^ 2) - 1) - ↑n * G / (1.65 * R) / 2) * s ^ 2
  apply le_of_eq; field_simp; /-> ⊢ s * (↑n * (((u * z).re + A) * 3 - s * G) + R * 3 * (… + s * 1.1 * ∑ x ∈ range n, (1.21 / (1.21 - ‖Y (part d x)‖ ^ 2) - 1))) * 1.65 * 2 = s * 1.1 * 3 * (1.5 * (↑n * (u * z).re + R * … + ↑n * A) * 2 + s * ((R * ∑ x ∈ range n, (1.21 / (1.21 - ‖Y (part d x)‖ ^ 2) - 1)) * 1.65 * 2 - ↑n * G)) -/ ring

theorem value_lin (ok : VertexOK) {s0 s1 s2 s3 h c e B} (H : Entry s0 s1 s2 s3 a b h c ν) (hc : vx_class h = c) (R0 : 0 < vx_range c)
    (hB : nm_gap e c ^ 2 * (1 + 1 / nm_power e c) ≤ B) :
    0 < B ∧ Lin .univ (nm_value · e s0 s1 s2 s3 h c B) (max 0 (‖J ν‖ - nm_major e h) ^ 2 / B) 1 := by
  have m := major_eq ok (hc ▸ H.lt)
  --> m : ∀ (e : ℕ), nm_major e h = if e = 0 then 0 else ‖approx h‖ + ↑(nm_tol (vx_class h)) / 4194304
  have t := (norm_sub_norm_le ..).trans H.err
  --> t : ‖J ν‖ - ‖approx h‖ ≤ vx_err c
  have G0 : 0 < nm_gap e c := by unfold nm_gap; /-> ⊢ 0 < max 1e-9 (if e = 0 then vx_err c + vx_unit c else vx_err c - ↑(nm_tol c) / 4194304) -/ positivity
  have C0 : 0 < nm_power e c := by unfold nm_power; /-> ⊢ 0 < ↑(nm_plan 1 c + 1) * nm_gap e c / (1.65 * vx_range c) -/ positivity
  have B0 : 0 < B := hB.trans_lt' (by positivity)
  have g : max 0 (‖J ν‖ - nm_major e h) ≤ nm_gap e c := max_le_max (by norm_num) (by
    --> ⊢ ‖J ν‖ - nm_major e h ≤ if e = 0 then vx_err c + vx_unit c else vx_err c - ↑(nm_tol c) / 4194304
    have u := (ok.nonneg _ H.lt).1
    --> u : 0 ≤ vx_unit c
    have : ‖approx h‖ ≤ vx_unit c := by grw [approx, norm_mul, H.norm, hc, Complex.norm_of_nonneg u, mul_one]
    rw [m, hc]; /-> ⊢ (‖J ν‖ - if e = 0 then 0 else ‖approx h‖ + ↑(nm_tol c) / 4194304) ≤ … -/ split <;> linarith)
  refine ⟨B0, ?_⟩
  --> ⊢ Lin Set.univ (fun x => nm_value x e s0 s1 s2 s3 h c B) (max 0 (‖J ν‖ - nm_major e h) ^ 2 / B) 1
  unfold nm_value; split_ifs
  --> h✝ : nm_plan 2 c = 255
  --> ⊢ Lin Set.univ (fun x => min 1 ((nm_major 1 h + vx_err c) ^ 2 / B)) (max 0 (‖J ν‖ - nm_major e h) ^ 2 / B) 1
  · refine .const (le_min ?_ ?_) (min_le_left ..)
    --> ⊢ max 0 (‖J ν‖ - nm_major e h) ^ 2 / B ≤ 1
    · grw [g, div_le_one B0, ← hB]; /-> ⊢ nm_gap e c ^ 2 ≤ nm_gap e c ^ 2 * (1 + 1 / nm_power e c) -/ simp [G0, C0.le]
    --> ⊢ max 0 (‖J ν‖ - nm_major e h) ^ 2 / B ≤ (nm_major 1 h + vx_err c) ^ 2 / B
    have : 0 ≤ (nm_tol (vx_class h) : ℝ) := by simp
    gcongr; simp [m]; /-> ⊢ 0 ≤ ‖approx h‖ + ↑(nm_tol (vx_class h)) / 4194304 + vx_err c ∧ ‖J ν‖ ≤ ‖approx h‖ + ↑(nm_tol (vx_class h)) / 4194304 + vx_err c + if e = 0 then 0 else ‖approx h‖ + ↑(nm_tol (vx_class h)) / 4194304 -/ split_ifs <;> constructor <;> linarith [norm_nonneg (J ν), norm_nonneg (approx h)]
  --> h✝ : ¬nm_plan 2 c = 255
  --> ⊢ Lin Set.univ (fun x => pr_down (nm_inner x e s0 s1 s2 s3 h (nm_plan 1 c + 1) (nm_power e c) (nm_gap e c)) (nm_power e c * B / nm_gap e c ^ 2)) … 1
  obtain ⟨v, hv, r⟩ := H.resid (nm_plan 2 c)
  --> v : ℂ
  --> hv : Mean Set.univ (fun d => unpack (vx_resid d s0 s1 s2 s3 h (nm_plan 2 c))) v fun x => ‖x‖ ≤ 1
  --> r : ‖J ν - approx h - ↑(vx_range c) * v‖ ≤ vx_bias c
  refine Safe.lin (((peak_safe (z := approx h) (A := vx_bias c - nm_major e h) hv (Nat.add_one_pos _) R0 G0 (by positivity) ((div_le_one G0).2 g) ?_
    (nm_power.eq_1 e c)).congr fun d => ?_).imp (le_of_eq (by field_simp))) (by positivity) ?_
  --> ⊢ max 0 (‖J ν‖ - nm_major e h) / nm_gap e c * (max 0 (‖J ν‖ - nm_major e h) / nm_gap e c * nm_gap e c) ≤ max 0 (‖J ν‖ - nm_major e h) / nm_gap e c * (‖approx h + ↑(vx_range c) * v‖ + (vx_bias c - nm_major e h))
  · rw [sub_sub] at r
    --> r : ‖J ν - (approx h + ↑(vx_range c) * v)‖ ≤ vx_bias c
    have := (norm_sub_norm_le ..).trans r
    --> this : ‖J ν‖ - ‖approx h + ↑(vx_range c) * v‖ ≤ vx_bias c
    rw [div_mul_cancel₀ _ G0.ne', max_def]; split
    --> h✝ : 0 ≤ ‖J ν‖ - nm_major e h
    --> ⊢ (‖J ν‖ - nm_major e h) / nm_gap e c * (‖J ν‖ - nm_major e h) ≤ (‖J ν‖ - nm_major e h) / nm_gap e c * …
    · gcongr _ * ?_; /-> ⊢ ‖J ν‖ - nm_major e h ≤ ‖approx h + ↑(vx_range c) * v‖ + (vx_bias c - nm_major e h) -/ linarith
    --> h✝ : ¬0 ≤ ‖J ν‖ - nm_major e h
    --> ⊢ 0 / nm_gap e c * 0 ≤ 0 / nm_gap e c * (‖approx h + ↑(vx_range c) * v‖ + (vx_bias c - nm_major e h))
    · simp
  --> d : Draw
  --> ⊢ nm_inner d e s0 s1 s2 s3 h (nm_plan 1 c + 1) (nm_power e c) (nm_gap e c) = nm_peak (nm_power e c) ((‖approx h + ↑(vx_range c / ↑(nm_plan 1 c + 1)) * ∑ i ∈ range (nm_plan 1 c + 1), unpack (vx_resid (part d i) s0 s1 s2 s3 h (nm_plan 2 c))‖ + (vx_bias c - nm_major e h)) / nm_gap e c) (∑ i ∈ range (nm_plan 1 c + 1), (1.21 / (1.21 - ‖unpack (vx_resid (part d i) s0 s1 s2 s3 h (nm_plan 2 c))‖ ^ 2) - 1))
  · simp only [nm_inner, sq_eq, hc, add_sub_assoc]
    congr 3
    --> ⊢ √(∑ x ∈ range 2, (vx_unit c * vx_unpack (vx_approx h) x + vx_range c / ↑(nm_plan 1 c + 1) * ∑ x_1 ∈ range (nm_plan 1 c + 1), vx_unpack (vx_resid (part d x_1) s0 s1 s2 s3 h (nm_plan 2 c)) x) ^ 2) = …
    simp [Complex.norm_eq_sqrt_sq_add_sq, sum_range_succ _ 1, approx, hc, ← cx_unpack, cx, -Complex.ofReal_div]
  --> ⊢ nm_power e c * B / nm_gap e c ^ 2 * … ≤ nm_power e c * B / nm_gap e c ^ 2 - 1
  grw [g]; field_simp at hB ⊢; /-> hB : nm_gap e c ^ 2 * (nm_power e c + 1) ≤ nm_power e c * B  ⊢ nm_gap e c ^ 2 * nm_power e c ≤ nm_power e c * B - nm_gap e c ^ 2 -/ linarith

end
end Hub.Norms
end

section -- Hub.Norms.Rest
/-! The sampler of tuples, and the HS norm of the excess. -/

namespace Hub.Norms
noncomputable section
open Finset Numerics Oracle Prob Chance

variable {a b k left Q : ℕ} {ν : Legs} {s : Finset Freq}

def Est (S : Set Src) (X : Draw → ℝ) (x c : ℝ) : Prop := Lin S X 0 1 ∧ x ≤ c * E X

theorem est_rand {S j N x} {F : ℕ → Draw → ℝ} (h : ∀ r, Lin (S \ {slot j}) (F r) 0 1) (N0 : 0 < N) (hj : slot j ∈ S)
    (hx : x ≤ ∑ r ∈ range N, E (F r)) : Est S (fun d => F (randint d j N) d) x N := by
  have := Lin.rand N0 (E <| F ·) (fun r _ => ⟨(h r).1, (h r).2, le_rfl⟩) (avg_eq ..).ge hj
  --> this : Lin S (andThen (fun x => randint x j N) F) ((∑ r ∈ range N, E (F r)) / ↑N) 1
  exact ⟨this.imp (div_nonneg (sum_nonneg fun r _ => (h r).3) N.cast_nonneg), hx.trans ((div_le_iff₀' (by simpa)).1 this.3)⟩

theorem est_pick {S j N n} {F : ℕ → Draw → ℝ} (h : ∀ r, Lin (S \ {slot j}) (F r) 0 1) (N0 : 0 < N) (hj : slot j ∈ S)
    (hN : ∑ i ∈ range n, nm_prob k left Q i ≤ N) :
    Est S (fun d => F (nm_pick k left Q n (randint d j N)) d) (∑ i ∈ range n, nm_prob k left Q i * E (F i)) N := by
  refine est_rand (F := fun r => F (nm_pick k left Q n r)) (fun _ => h _) N0 hj ?_
  --> ⊢ ∑ i ∈ range n, ↑(nm_prob k left Q i) * E (F i) ≤ ∑ r ∈ range N, E (F (nm_pick k left Q n r))
  clear N0
  induction n generalizing N with
  --> hN : ∑ i ∈ range 0, nm_prob k left Q i ≤ N
  --> ⊢ ∑ i ∈ range 0, ↑(nm_prob k left Q i) * E (F i) ≤ ∑ r ∈ range N, E (F (nm_pick k left Q 0 r))
  | zero => rw [sum_range_zero]; /-> ⊢ 0 ≤ ∑ r ∈ range N, E (F (nm_pick k left Q 0 r)) -/ exact sum_nonneg fun _ _ => (h _).3
  | succ n ih =>
    --> ih : ∀ {N : ℕ}, ∑ i ∈ range n, nm_prob k left Q i ≤ N → ∑ i ∈ range n, ↑(nm_prob k left Q i) * E (F i) ≤ ∑ r ∈ range N, E (F (nm_pick k left Q n r))
    --> hN : ∑ i ∈ range (n + 1), nm_prob k left Q i ≤ N
    --> ⊢ ∑ i ∈ range (n + 1), ↑(nm_prob k left Q i) * E (F i) ≤ ∑ r ∈ range N, E (F (nm_pick k left Q (n + 1) r))
    rw [sum_range_succ_comm] at hN ⊢
    --> hN : nm_prob k left Q n + ∑ x ∈ range n, nm_prob k left Q x ≤ N
    --> ⊢ ↑(nm_prob k left Q n) * E (F n) + ∑ x ∈ range n, ↑(nm_prob k left Q x) * E (F x) ≤ …
    obtain ⟨N, rfl⟩ := Nat.le.dest (le_of_add_le_left hN)
    --> hN : nm_prob k left Q n + ∑ x ∈ range n, nm_prob k left Q x ≤ nm_prob k left Q n + N
    --> ⊢ … ≤ ∑ r ∈ range (nm_prob k left Q n + N), E (F (nm_pick k left Q (n + 1) r))
    unfold nm_pick
    --> ⊢ … ≤ ∑ x ∈ range (nm_prob k left Q n + N), E (F (have p := nm_prob k left Q (n + 1 - 1); if n + 1 = 0 then 0 else if x < p then n + 1 - 1 else nm_pick k left Q (n + 1 - 1) (x - p)))
    rw [sum_range_add, sum_eq_card_nsmul (s := range (nm_prob ..)) (b := E (F n)) (by simp +contextual)]
    --> ⊢ … ≤ #(range (nm_prob k left Q n)) • E (F n) + ∑ x ∈ range N, E (F (have p := nm_prob k left Q (n + 1 - 1); if n + 1 = 0 then 0 else if nm_prob k left Q n + x < p then n + 1 - 1 else nm_pick k left Q (n + 1 - 1) (nm_prob k left Q n + x - p)))
    simpa using ih (N := N) (by omega)

def tw (n : Freq) : ℝ := nm_tilted (level n)

theorem tw_eq (n) : tw n = weight n / if level n = 0 then 1.75 else 1 := by rw [tw, nm_tilted, u_weight_eq, weight_level]

theorem tw_pos (n) : 0 < tw n := tw_eq n ▸ div_pos (weight_pos n) (by positivity)

theorem tw_le (n) : tw n ≤ weight n := tw_eq n ▸ div_le_self (weight_pos n).le (by split <;> norm_num)

theorem sum_tw (f : NumRest.Facts) (s : Finset Freq) : ∑ n ∈ s, tw n ≤ 0.1 := by
  grw [sum_le_univ_sum_of_nonneg fun n => (tw_pos n).le, sum_freq_le (L := 256) (f := tw) (by simp) (by simp [M_lit]) le_rfl zero_le_one fun n _ => by
    --> n : Freq;  x✝ : 256 ≤ level n  ⊢ tw n ≤ 0 + 1 / chord n ^ 2
    have := chord_pos n; grw [tw_le, zero_add, weight]; gcongr; norm_num, sum_congr rfl (g := (2 * nm_tilted ·)) fun l h => by
    --> l : ℕ;  h : l ∈ range 256  ⊢ tw ↑l + tw (-1 - ↑l) = 2 * nm_tilted l
    rw [tw, tw, level_rev, level_natCast (by simp [M_lit] at h ⊢; omega), two_mul], ← mul_sum, f.2.2.1]
  --> ⊢ 2 * 49e-3 + (↑M * 0 + 1 / (8 * ↑256)) ≤ 0.1
  norm_num

seal nm_odds nm_cell nm_toll nm_pot nm_byte in
theorem est_leg (f : NumRest.Facts) (hk : k < 10) (hl : left < 84) (hQ : Q < 256) {F : ℕ → Draw → ℝ} (h : ∀ m, Lin .univ (F m) 0 1) :
    Est .univ (fun d => F (nm_lift d (nm_pick (k + 1) left Q 512 (randint d 0 (10000000000 * nm_pot (k + 1) left Q)))) (part d 0))
      (∑ n ∈ near, tw n * (nm_pot k (left - nm_toll (nm_cell (digit n))) ((Q + digit n) % 256) * E (F (digit n)))) (0.1 * nm_pot (k + 1) left Q) := by
  obtain ⟨p, q⟩ := (f.2.1 _ hl).2 _ hk _ hQ
  --> p : 0 < nm_pot (k + 1) left Q
  --> q : ∑ j ∈ range 512, nm_prob (k + 1) left Q j ≤ 10000000000 * nm_pot (k + 1) left Q
  have l (j) := est_pick (k := 0) (left := 0) (Q := j) (S := .univ \ {slot 0}) (j := 1) (N := nm_alias j) (n := 256)
    (fun i => (h (nm_digit j i)).part 0) (by simp [nm_alias]) (by pr_side) (by simp [nm_alias, nm_prob])
  --> l : ∀ (j : ℕ), Est (Set.univ \ {slot 0}) (fun d => F (nm_digit j (nm_pick 0 0 j 256 (randint d 1 (nm_alias j)))) (part d 0)) (∑ i ∈ range 256, ↑(nm_prob 0 0 j i) * E fun d => F (nm_digit j i) (part d 0)) ↑(nm_alias j)
  obtain ⟨u, v⟩ := est_pick (fun j => (l j).1) (by omega) trivial q
  --> u : Lin Set.univ (fun d => F (nm_digit (nm_pick (k + 1) left Q 512 (randint d 0 (10000000000 * nm_pot (k + 1) left Q))) (nm_pick 0 0 (nm_pick (k + 1) left Q 512 (randint d 0 (10000000000 * nm_pot (k + 1) left Q))) 256 (randint d 1 (nm_alias (nm_pick (k + 1) left Q 512 (randint d 0 (10000000000 * nm_pot (k + 1) left Q))))))) (part d 0)) 0 1
  refine ⟨u, le_trans ?_ ((mul_le_mul_of_nonneg_left v (by norm_num : (0 : ℝ) ≤ 1e-11)).trans_eq (by simp only [nm_lift]; push_cast; ring))⟩
  --> ⊢ ∑ n ∈ near, … ≤ 1e-11 * ∑ i ∈ range 512, ↑(nm_prob (k + 1) left Q i) * E fun d => F (nm_digit i (nm_pick 0 0 i 256 (randint d 1 (nm_alias i)))) (part d 0)
  have m (n) (h : n ∈ near) := f.1 _ (digit_mem (mem_near.1 h)).2
  --> m : ∀ n ∈ near, (nm_cell (digit n) < 512 ∧ nm_digit (nm_cell (digit n)) (nm_zag (digit n / 256)) = digit n) ∧ vx_cost (vx_level (digit n)) ≤ nm_toll (nm_cell (digit n)) ∧ nm_tilted (vx_level (digit n)) ≤ 1e-11 * ↑(nm_odds (nm_cell (digit n)) (nm_zag (digit n / 256)))
  have p (m) := (h m).3
  --> p : ∀ (m : ℕ), 0 ≤ E (F m)
  refine (sum_le_sum fun n h => ?_).trans ((sum_image (g := fun n => (nm_cell (digit n), nm_zag (digit n / 256)))
    (f := fun x => 1e-11 * (nm_pot k (left - nm_toll x.1) ((Q + nm_byte x.1) % 256) * (nm_odds x.1 x.2 * E (F (nm_digit x.1 x.2)))))
    fun x hx y hy e => ?_).ge.trans ((sum_le_sum_of_subset_of_nonneg (t := range 512 ×ˢ range 256) (image_subset_iff.2 fun n h => ?_) fun x _ _ => ?_).trans ?_))
  rotate_left
  --> x : Freq;  hx : x ∈ ↑near;  y : Freq;  hy : y ∈ ↑near
  --> e : (fun n => (nm_cell (digit n), nm_zag (digit n / 256))) x = (fun n => (nm_cell (digit n), nm_zag (digit n / 256))) y
  --> ⊢ x = y
  · simpa only [(m x hx).1, (m y hy).1, freq_digit] using congr(freq (nm_digit ($e).1 ($e).2))
  --> n : Freq;  h : n ∈ near  ⊢ (nm_cell (digit n), nm_zag (digit n / 256)) ∈ range 512 ×ˢ range 256
  · simp [(m n h).1, nm_zag]; /-> ⊢ 2 * (digit n / 256) < 256 ∨ 511 - 2 * (digit n / 256) < 256 -/ omega
  --> x : ℕ × ℕ;  x✝¹ : x ∈ range 512 ×ˢ range 256
  --> x✝ : x ∉ image (fun n => (nm_cell (digit n), nm_zag (digit n / 256))) near
  --> ⊢ 0 ≤ 1e-11 * (↑(nm_pot k (left - nm_toll x.1) ((Q + nm_byte x.1) % 256)) * (↑(nm_odds x.1 x.2) * E (F (nm_digit x.1 x.2))))
  · have := p (nm_digit x.1 x.2); /-> this : 0 ≤ E (F (nm_digit x.1 x.2)) -/ positivity
  --> ⊢ ∑ i ∈ range 512 ×ˢ range 256, 1e-11 * (↑(nm_pot k (left - nm_toll i.1) ((Q + nm_byte i.1) % 256)) * (↑(nm_odds i.1 i.2) * E (F (nm_digit i.1 i.2)))) ≤ …
  · simp only [sum_product, ← mul_sum]
    --> ⊢ 1e-11 * ∑ x ∈ range 512, ↑(nm_pot k (left - nm_toll x) ((Q + nm_byte x) % 256)) * ∑ i ∈ range 256, ↑(nm_odds x i) * E (F (nm_digit x i)) ≤ …
    gcongr _ * ∑ _ ∈ _, ?_ with j
    --> j : ℕ;  a✝ : j ∈ range 512
    --> ⊢ ↑(nm_pot k (left - nm_toll j) ((Q + nm_byte j) % 256)) * ∑ i ∈ range 256, ↑(nm_odds j i) * E (F (nm_digit j i)) ≤ ↑(nm_prob (k + 1) left Q j) * E fun d => F (nm_digit j (nm_pick 0 0 j 256 (randint d 1 (nm_alias j)))) (part d 0)
    have := (l j).2
    --> this : (∑ i ∈ range 256, ↑(nm_prob 0 0 j i) * E fun d => F (nm_digit j i) (part d 0)) ≤ ↑(nm_alias j) * E fun d => F (nm_digit j (nm_pick 0 0 j 256 (randint d 1 (nm_alias j)))) (part d 0)
    simp only [nm_prob, if_true, E_part (h _).1, k.add_one_ne_zero, if_false, Nat.add_sub_cancel] at this ⊢
    --> this : ∑ x ∈ range 256, ↑(nm_odds j x) * E (F (nm_digit j x)) ≤ …
    --> ⊢ … ≤ ↑(nm_alias j * nm_pot k (left - nm_toll j) ((Q + nm_byte j) % 256)) * …
    grw [this, Nat.cast_mul]; apply le_of_eq; /-> ⊢ … * (↑(nm_alias j) * …) = ↑(nm_alias j) * ↑(nm_pot k (left - nm_toll j) ((Q + nm_byte j) % 256)) * E fun d => F (nm_digit j (nm_pick 0 0 j 256 (randint d 1 (nm_alias j)))) (part d 0) -/ ring
  --> n : Freq;  h : n ∈ near
  --> ⊢ … ≤ 1e-11 * (↑(nm_pot k (left - nm_toll (nm_cell (digit n), nm_zag (digit n / 256)).1) ((Q + nm_byte (nm_cell (digit n), nm_zag (digit n / 256)).1) % 256)) * (↑(nm_odds (nm_cell (digit n), nm_zag (digit n / 256)).1 (nm_cell (digit n), nm_zag (digit n / 256)).2) * E (F (nm_digit (nm_cell (digit n), nm_zag (digit n / 256)).1 (nm_cell (digit n), nm_zag (digit n / 256)).2))))
  obtain ⟨⟨-, e⟩, -, w⟩ := m n h
  --> e : nm_digit (nm_cell (digit n)) (nm_zag (digit n / 256)) = digit n
  --> w : nm_tilted (vx_level (digit n)) ≤ 1e-11 * ↑(nm_odds (nm_cell (digit n)) (nm_zag (digit n / 256)))
  rw [← level_freq (digit_mem (mem_near.1 h)).2, freq_digit] at w
  --> w : nm_tilted (level n) ≤ 1e-11 * ↑(nm_odds (nm_cell (digit n)) (nm_zag (digit n / 256)))
  have := p (digit n)
  --> this : 0 ≤ E (F (digit n))
  dsimp only
  --> ⊢ … ≤ 1e-11 * (↑(nm_pot k (left - nm_toll (nm_cell (digit n))) ((Q + nm_byte (nm_cell (digit n))) % 256)) * (↑(nm_odds (nm_cell (digit n)) (nm_zag (digit n / 256))) * E (F (nm_digit (nm_cell (digit n)) (nm_zag (digit n / 256))))))
  grw [e, tw, w, show (Q + nm_byte (nm_cell (digit n))) % 256 = (Q + digit n) % 256 by clear * - e; unfold nm_digit at e; /-> e : nm_byte (nm_cell (digit n)) + 256 * nm_zig (nm_zag (digit n / 256)) = digit n -/ omega]
  --> ⊢ 1e-11 * … * (↑(nm_pot k (left - nm_toll (nm_cell (digit n))) ((Q + digit n) % 256)) * E (F (digit n))) ≤ 1e-11 * (↑(nm_pot k (left - nm_toll (nm_cell (digit n))) ((Q + digit n) % 256)) * (↑(nm_odds (nm_cell (digit n)) (nm_zag (digit n / 256))) * E (F (digit n))))
  apply le_of_eq; /-> ⊢ 1e-11 * ↑(nm_odds (nm_cell (digit n)) (nm_zag (digit n / 256))) * (↑(nm_pot k (left - nm_toll (nm_cell (digit n))) ((Q + digit n) % 256)) * E (F (digit n))) = 1e-11 * (↑(nm_pot k (left - nm_toll (nm_cell (digit n))) ((Q + digit n) % 256)) * (↑(nm_odds (nm_cell (digit n)) (nm_zag (digit n / 256))) * E (F (digit n)))) -/ ring

def turn (i : Fin 4) : Freq ≃ Freq := if i.1 % 2 = 0 then 1 else .subLeft (-1)

theorem level_turn (i n) : level (turn i n) = level n := by unfold turn; /-> ⊢ level ((if ↑i % 2 = 0 then 1 else Equiv.subLeft (-1)) n) = level n -/ split <;> simp [level_rev]

def charge (ν : Legs) : Freq := ∑ i, ((ν i).map (turn i).symm).sum

def flav (a b k : ℕ) : Fin 4 := ⟨nm_flavour a b k, by grind [nm_flavour]⟩

def put (i : Fin 4) (n : Freq) (ν : Legs) : Legs := Function.update ν i (turn i n :: ν i)

def got (a b k : ℕ) : Count := ![a - k, a - (k - a), b - (k - a - a), b - (k - a - a - b)]

theorem got_succ (h : k < 2 * (a + b)) : got a b k = got a b (k + 1) + Pi.single (flav a b k) 1 := by
  unfold flav nm_flavour; /-> ⊢ got a b k = got a b (k + 1) + Pi.single ⟨if k < a then 0 else if k < a + a then 1 else if k < a + a + b then 2 else 3, ⋯⟩ 1 -/ split_ifs <;> simp [funext_iff, Fin.forall_fin_succ, got, -Matrix.cons_add] <;> omega

theorem put_mem (h : k < 2 * (a + b)) (t : ν ∈ tuples s (got a b (k + 1))) {n} (m : turn (flav a b k) n ∈ s) :
    put (flav a b k) n ν ∈ tuples s (got a b k) := by
  rw [got_succ h]; rw [mem_tuples] at *
  --> t : ∀ (i : Fin 4), (ν i).length = got a b (k + 1) i ∧ ∀ a ∈ ν i, a ∈ s
  --> ⊢ ∀ (i : Fin 4), (put (flav a b k) n ν i).length = (got a b (k + 1) + Pi.single (flav a b k) 1) i ∧ ∀ a_1 ∈ put (flav a b k) n ν i, a_1 ∈ s
  intro i; /-> i : Fin 4 -/ by_cases e : i = flav a b k <;> simpa [put, e, m] using t i

theorem put_eq (i n) : charge (put i n ν) = charge ν + n ∧ cost (put i n ν) = cost ν + vx_cost (level n) ∧
    legProd tw (put i n ν) = legProd tw ν * tw n := by
  fin_cases i <;> simp [charge, put, cost, legProd, Fin.sum_univ_four, Fin.prod_univ_four, tw, level_turn] <;> and_intros <;> ring

/-- The sum over the `k` legs still to come. -/
def total (a b : ℕ) : ℕ → Legs → ℝ
  | 0, ν => 1.75 ^ nm_lows (pattern ν) * excess a b ν ^ 2
  | k + 1, ν => ∑ n, tw n * total a b k (put (flav a b k) n ν)

theorem low_lt (l) : low l < 4 := by unfold low; split_ifs <;> simp

theorem pattern_lt (ν) : pattern ν < 256 := by grind [low_lt, pattern]

theorem tilt_le (h : ∀ i, (ν i).Nodup) : legProd weight ν = legProd tw ν * 1.75 ^ nm_lows (pattern ν) := by
  have : nm_lows (pattern ν) = ∑ i, (low (ν i) + 1) / 2 := by
    have := low_lt (ν 0); have := low_lt (ν 1); have := low_lt (ν 2); rw [nm_lows, pattern, Fin.sum_univ_four]; omega
  rw [this, ← prod_pow_eq_pow_sum, legProd, legProd, ← prod_mul_distrib]
  --> ⊢ ∏ i, (List.map weight (ν i)).prod = ∏ x, (List.map tw (ν x)).prod * 1.75 ^ ((low (ν x) + 1) / 2)
  congr! with i
  --> i : Fin 4;  a✝ : i ∈ univ
  --> ⊢ (List.map weight (ν i)).prod = (List.map tw (ν i)).prod * 1.75 ^ ((low (ν i) + 1) / 2)
  rw [show (low (ν i) + 1) / 2 = (ν i).count 0 + (ν i).count (-1) by simp only [low, (h i).count]; /-> ⊢ (((if 0 ∈ ν i then 1 else 0) + if -1 ∈ ν i then 2 else 0) + 1) / 2 = (if 0 ∈ ν i then 1 else 0) + if -1 ∈ ν i then 1 else 0 -/ split_ifs <;> rfl]
  --> ⊢ (List.map weight (ν i)).prod = (List.map tw (ν i)).prod * 1.75 ^ (List.count 0 (ν i) + List.count (-1) (ν i))
  have z (n) : (if n = 0 then 1 else 0) + (if n = -1 - 0 then 1 else 0) = if level n = 0 then 1 else 0 := by
    have := n.val_lt; have := M_lit
    --> this✝ : ZMod.val n < M;  this : M = 72057594037927936
    simp only [← (ZMod.val_injective M).eq_iff, val_rev, ZMod.val_zero]; unfold level; /-> ⊢ ((if ZMod.val n = 0 then 1 else 0) + if ZMod.val n = M - 1 - 0 then 1 else 0) = if min (ZMod.val n) (M - 1 - ZMod.val n) = 0 then 1 else 0 -/ split_ifs <;> omega
  induction ν i with simp [List.count_cons]
  --> n : Freq;  l : List Freq
  --> ih : (List.map weight l).prod = (List.map tw l).prod * 1.75 ^ (List.count 0 l + List.count (-1) l)
  --> ⊢ weight n * (List.map weight l).prod = tw n * (List.map tw l).prod * 1.75 ^ ((List.count 0 l + if n = 0 then 1 else 0) + (List.count (-1) l + if n = -1 then 1 else 0))
  | cons n l ih => rw [ih, add_add_add_comm, ← sub_zero (-1), z, tw_eq]; /-> ⊢ weight n * ((List.map tw l).prod * 1.75 ^ (List.count 0 l + List.count (-1 - 0) l)) = (weight n / if level n = 0 then 1.75 else 1) * (List.map tw l).prod * 1.75 ^ (List.count 0 l + List.count (-1 - 0) l + if level n = 0 then 1 else 0) -/ split <;> ring

structure Job (a b : ℕ) : Prop where
  f : NumRest.Facts
  ok : VertexOK
  ha : a < 4
  hb : b < min a 2 + 1

namespace Job
variable (H : Job a b)
include H

theorem le : a ≤ 4 ∧ b ≤ 4 := by cases H; /-> f✝ : NumRest.Facts;  ok✝ : VertexOK;  ha✝ : a < 4;  hb✝ : b < min a 2 + 1 -/ omega

theorem excess_le (ν) : excess a b ν ^ 2 ≤ ‖J ν‖ ^ 2 := by
  unfold excess major; gcongr; simp; split
  --> h✝ : ν ∈ tuples near ![a, a, b, b]  ⊢ 0 ≤ nm_major (nm_on a b) (handle ν)
  · obtain ⟨_, -, e, -⟩ := handle_entry H.ok H.le ‹_›
    --> e : Entry (key ν 0) (key ν 1) (key ν 2) (key ν 3) a b (handle ν) (vx_class (handle ν)) w✝
    rw [major_eq H.ok e.lt]; /-> ⊢ 0 ≤ if nm_on a b = 0 then 0 else ‖approx (handle ν)‖ + ↑(nm_tol (vx_class (handle ν))) / 4194304 -/ positivity
  --> h✝ : ν ∉ tuples near ![a, a, b, b]  ⊢ 0 ≤ 0
  · rfl

theorem ne_zero (h : excess a b ν ≠ 0) : J ν ≠ 0 := fun e => by simpa [h, e] using H.excess_le ν

theorem charge_eq (t : ν ∈ tuples s (got a b 0)) (h : excess a b ν ≠ 0) : charge ν + (a + b : ℕ) = 0 := by
  have k (i) (l : List Freq) : (l.map (turn i).symm).sum = if i.1 % 2 = 0 then l.sum else -l.length - l.sum := by
    unfold turn; split <;> induction l <;> simp only [List.map, List.sum_cons, *] <;> simp [Equiv.Perm.one_def]; /-> h✝ : ¬↑i % 2 = 0;  head✝ : Freq;  tail_ih✝ : (List.map (⇑(Equiv.subLeft (-1)).symm) tail✝).sum = -↑tail✝.length - tail✝.sum  ⊢ -head✝ + -1 + (-↑tail✝.length - tail✝.sum) = -1 + -↑tail✝.length - (head✝ + tail✝.sum) -/ ring
  simp [charge, k, Fin.sum_univ_four, (mem_tuples.1 t _).1, got]
  --> ⊢ (ν 0).sum + (-↑a - (ν 1).sum) + (ν 2).sum + (-↑b - (ν 3).sum) + (↑a + ↑b) = 0
  linear_combination (J_legal (H.ne_zero h)).1

theorem par_nonneg : 0 ≤ nm_par 2 a b := le_trans (by positivity) ((H.f.2.2.2.1 a H.ha b H.hb).2 0 (by simp)).1

theorem far (hk : k ≤ 2 * (a + b)) {ν : Freq → Legs} (t : ∀ x, ν x ∈ tuples univ (got a b k)) (q) (c : ∀ x, charge (ν x) = q + x) :
    ∑ x, total a b k (ν x) ≤ 0.1 ^ k * nm_par 2 a b := by
  have p := H.par_nonneg
  --> p : 0 ≤ nm_par 2 a b
  induction k generalizing ν q with simp only [total]
  | zero =>
    --> hk : 0 ≤ 2 * (a + b);  t : ∀ (x : Freq), ν x ∈ tuples univ (got a b 0)
    --> ⊢ ∑ x, 1.75 ^ nm_lows (pattern (ν x)) * excess a b (ν x) ^ 2 ≤ 0.1 ^ 0 * nm_par 2 a b
    have := H.le
    --> this : a ≤ 4 ∧ b ≤ 4
    rw [Fintype.sum_eq_single (-(a + b : ℕ) - q) fun x h => by
      --> x : Freq;  h : x ≠ -↑(a + b) - q  ⊢ 1.75 ^ nm_lows (pattern (ν x)) * excess a b (ν x) ^ 2 = 0
      simp [not_imp_comm.1 (H.charge_eq (t x)) fun e => h (by linear_combination e - c x)]]
    --> ⊢ 1.75 ^ nm_lows (pattern (ν (-↑(a + b) - q))) * excess a b (ν (-↑(a + b) - q)) ^ 2 ≤ 0.1 ^ 0 * nm_par 2 a b
    grw [H.excess_le, H.ok.plain a (by omega) b (by omega) (ν _) (by simpa [got] using t _), ((H.f.2.2.2.1 a H.ha b H.hb).2 _ (pattern_lt _)).1]
    --> ⊢ nm_par 2 a b ≤ 0.1 ^ 0 * nm_par 2 a b
    simp
  | succ k ih =>
    --> ih : k ≤ 2 * (a + b) → ∀ {ν : Freq → Legs}, (∀ (x : Freq), ν x ∈ tuples univ (got a b k)) → ∀ (q : Freq), (∀ (x : Freq), charge (ν x) = q + x) → ∑ x, total a b k (ν x) ≤ 0.1 ^ k * nm_par 2 a b
    --> hk : k + 1 ≤ 2 * (a + b);  t : ∀ (x : Freq), ν x ∈ tuples univ (got a b (k + 1))
    --> ⊢ ∑ x, ∑ n, tw n * total a b k (put (flav a b k) n (ν x)) ≤ 0.1 ^ (k + 1) * nm_par 2 a b
    rw [sum_comm]; simp only [← mul_sum]
    --> ⊢ ∑ x, tw x * ∑ i, total a b k (put (flav a b k) x (ν i)) ≤ 0.1 ^ (k + 1) * nm_par 2 a b
    grw [pow_succ', mul_assoc, ← mul_le_mul_of_nonneg_right (sum_tw H.f univ) (by positivity), sum_mul]
    --> ⊢ ∑ x, tw x * ∑ i, total a b k (put (flav a b k) x (ν i)) ≤ ∑ i, tw i * (0.1 ^ k * nm_par 2 a b)
    exact sum_le_sum fun n _ => mul_le_mul_of_nonneg_left (ih (by omega) (fun x => put_mem hk (t x) (mem_univ _)) (q + n)
      (by simp [put_eq, c, add_right_comm])) (tw_pos n).le

theorem accept (t : ν ∈ tuples near ![a, a, b, b]) (hl : left ≤ nm_job 1 a b - cost ν) : Est .univ (nm_accept · (nm_on a b)
    (key ν 0) (key ν 1) (key ν 2) (key ν 3) (nm_goal left) (nm_par 0 a b)) (total a b 0 ν / nm_par 0 a b) (nm_goal left) := by
  obtain ⟨μ, j, e, z, c⟩ := handle_entry H.ok H.le t
  --> μ : Legs;  j : ‖J μ‖ = ‖J ν‖
  --> e : Entry (key ν 0) (key ν 1) (key ν 2) (key ν 3) a b (handle ν) (vx_class (handle ν)) μ
  --> z : J ν ≠ 0 → vx_class (handle ν) ≠ 0
  --> c : vx_class (handle ν) ≠ 0 → vx_class (handle ν) = vx_classAt a b (min (cost ν) 127) (pattern ν)
  obtain ⟨⟨-, u, -⟩, f⟩ := H.f.2.2.2.1 a H.ha b H.hb
  --> f : ∀ z < 256, 1.75 ^ nm_lows z * vx_err (vx_plain a b z) ^ 2 ≤ nm_par 2 a b ∧ ∀ y < 128, nm_fits (nm_on a b) (nm_par 0 a b) (nm_goal (nm_job 1 a b - y)) (nm_lows z) (vx_classAt a b y z) = 0
  --> u : 0 < nm_par 0 a b
  simp only [nm_accept, ← handle.eq_1, total]
  --> ⊢ Est Set.univ (fun x => if vx_class (handle ν) = 0 then 0 else if randint x 0 (nm_goal left) < nm_plan 0 (vx_class (handle ν)) then nm_value (part x 0) (nm_on a b) (key ν 0) (key ν 1) (key ν 2) (key ν 3) (handle ν) (vx_class (handle ν)) (nm_cap (nm_par 0 a b) (vx_class (handle ν))) else 0) (1.75 ^ nm_lows (pattern ν) * excess a b ν ^ 2 / nm_par 0 a b) ↑(nm_goal left)
  by_cases h : vx_class (handle ν) = 0
  --> h : vx_class (handle ν) = 0
  · simpa [h, not_imp_not.1 (z ∘ H.ne_zero) h, Est] using Lin.const le_rfl zero_le_one
  --> h : ¬vx_class (handle ν) = 0
  replace f := (f _ (pattern_lt ν)).2 (min (cost ν) 127) (by omega)
  --> f : nm_fits (nm_on a b) (nm_par 0 a b) (nm_goal (nm_job 1 a b - min (cost ν) 127)) (nm_lows (pattern ν)) (vx_classAt a b (min (cost ν) 127) (pattern ν)) = 0
  rw [← c h, nm_fits, zero_ne_one.ite_eq_left_iff] at f
  --> f : vx_class (handle ν) = 0 ∨ nm_plan 0 (vx_class (handle ν)) ≤ nm_goal (nm_job 1 a b - min (cost ν) 127) ∧ nm_lows (pattern ν) ≤ nm_plan 3 (vx_class (handle ν)) ∧ 0 < vx_range (vx_class (handle ν)) ∧ nm_gap (nm_on a b) (vx_class (handle ν)) ^ 2 * (1 + 1 / nm_power (nm_on a b) (vx_class (handle ν))) ≤ nm_cap (nm_par 0 a b) (vx_class (handle ν))
  obtain ⟨W, n, R, B⟩ := f.resolve_left h
  --> W : nm_plan 0 (vx_class (handle ν)) ≤ nm_goal (nm_job 1 a b - min (cost ν) 127)
  --> n : nm_lows (pattern ν) ≤ nm_plan 3 (vx_class (handle ν));  R : 0 < vx_range (vx_class (handle ν))
  --> B : nm_gap (nm_on a b) (vx_class (handle ν)) ^ 2 * (1 + 1 / nm_power (nm_on a b) (vx_class (handle ν))) ≤ nm_cap (nm_par 0 a b) (vx_class (handle ν))
  obtain ⟨B, L⟩ := value_lin H.ok e rfl R B
  --> B : 0 < nm_cap (nm_par 0 a b) (vx_class (handle ν))
  --> L : Lin Set.univ (fun x => nm_value x (nm_on a b) (key ν 0) (key ν 1) (key ν 2) (key ν 3) (handle ν) (vx_class (handle ν)) (nm_cap (nm_par 0 a b) (vx_class (handle ν)))) (max 0 (‖J μ‖ - nm_major (nm_on a b) (handle ν)) ^ 2 / nm_cap (nm_par 0 a b) (vx_class (handle ν))) 1
  simp only [h, if_false, excess, major, if_pos t, ← j]
  --> ⊢ Est Set.univ (fun x => …) (1.75 ^ nm_lows (pattern ν) * max 0 (‖J μ‖ - nm_major (nm_on a b) (handle ν)) ^ 2 / nm_par 0 a b) ↑(nm_goal left)
  replace W := W.trans (show _ ≤ nm_goal left by clear * - hl; grind [nm_goal])
  --> W : nm_plan 0 (vx_class (handle ν)) ≤ nm_goal left
  clear * - W n B L u
  generalize vx_class _ = c, max 0 (_ : ℝ) = x at *
  --> c : ℕ;  x : ℝ;  n : nm_lows (pattern ν) ≤ nm_plan 3 c;  B : 0 < nm_cap (nm_par 0 a b) c
  --> L : Lin Set.univ (fun x => nm_value x (nm_on a b) (key ν 0) (key ν 1) (key ν 2) (key ν 3) (handle ν) c (nm_cap (nm_par 0 a b) c)) (x ^ 2 / nm_cap (nm_par 0 a b) c) 1
  --> W : nm_plan 0 c ≤ nm_goal left
  --> ⊢ Est Set.univ (fun x => if randint x 0 (nm_goal left) < nm_plan 0 c then nm_value (part x 0) (nm_on a b) (key ν 0) (key ν 1) (key ν 2) (key ν 3) (handle ν) c (nm_cap (nm_par 0 a b) c) else 0) (1.75 ^ nm_lows (pattern ν) * x ^ 2 / nm_par 0 a b) ↑(nm_goal left)
  refine est_rand (S := .univ) (N := nm_goal left) (F := fun r d => if r < nm_plan 0 c then nm_value (part d 0) .. else 0) (fun r => ?_) (by unfold nm_goal; positivity) trivial ?_
  --> r : ℕ
  --> ⊢ Lin (Set.univ \ {slot 0}) (fun d => if r < nm_plan 0 c then nm_value (part d 0) (nm_on a b) (key ν 0) (key ν 1) (key ν 2) (key ν 3) (handle ν) c (nm_cap (nm_par 0 a b) c) else 0) 0 1
  · split_ifs; /-> h✝ : r < nm_plan 0 c  ⊢ Lin (Set.univ \ {slot 0}) (fun d => …) 0 1 -/ exacts [(L.part 0).imp (by positivity), .const le_rfl zero_le_one]
  --> ⊢ 1.75 ^ nm_lows (pattern ν) * x ^ 2 / nm_par 0 a b ≤ ∑ r ∈ range (nm_goal left), E fun d => if r < nm_plan 0 c then nm_value (part d 0) (nm_on a b) (key ν 0) (key ν 1) (key ν 2) (key ν 3) (handle ν) c (nm_cap (nm_par 0 a b) c) else 0
  have (p) [Decidable p] (X : Draw → ℝ) : E (fun d => if p then X d else 0) = if p then E X else 0 := by split_ifs <;> simp
  simp only [this, sum_lt_ite, min_eq_left W, sum_const, card_range, nsmul_eq_mul]
  --> ⊢ … ≤ ↑(nm_plan 0 c) * E fun d => …
  grw [← (L.part (S := .univ) 0).3, pow_le_pow_right₀ (by norm_num) n]
  --> ⊢ 1.75 ^ nm_plan 3 c * x ^ 2 / nm_par 0 a b ≤ ↑(nm_plan 0 c) * (x ^ 2 / nm_cap (nm_par 0 a b) c)
  have : nm_plan 0 c ≠ 0 := fun h => by simp [nm_cap, h] at B
  rw [nm_cap]; field_simp; /-> ⊢ x ^ 2 ≤ x ^ 2 -/ rfl

seal nm_cell nm_toll nm_pot nm_lift in
theorem trial (hk : k ≤ 2 * (a + b)) (t : ν ∈ tuples near (got a b k)) (hl : left ≤ nm_job 1 a b - cost ν) (hQ : Q = (charge ν + (a + b : ℕ)).val % 256) :
    Est .univ (nm_trial · a b k left Q (pack (ν 0)) (pack (ν 1)) (pack (ν 2)) (pack (ν 3)))
      ((total a b k ν / 0.1 ^ k - 6e-10 * k * nm_par 2 a b) / nm_par 0 a b) (nm_pot k left Q) := by
  obtain ⟨l, u, -⟩ := (H.f.2.2.2.1 a H.ha b H.hb).1
  --> l : nm_job 1 a b < 84;  u : 0 < nm_par 0 a b
  induction k generalizing ν left Q with unfold nm_trial
  | zero =>
    --> hk : 0 ≤ 2 * (a + b);  t : ν ∈ tuples near (got a b 0)  ⊢ (long)
    obtain ⟨p, q⟩ := H.accept (by simpa only [got, Nat.zero_sub, Nat.sub_zero] using t) hl
    --> p : Lin Set.univ (fun x => nm_accept x (nm_on a b) (key ν 0) (key ν 1) (key ν 2) (key ν 3) (nm_goal left) (nm_par 0 a b)) 0 1
    --> q : total a b 0 ν / nm_par 0 a b ≤ ↑(nm_goal left) * E fun x => nm_accept x (nm_on a b) (key ν 0) (key ν 1) (key ν 2) (key ν 3) (nm_goal left) (nm_par 0 a b)
    --> ⊢ (long)
    simp only [if_true, ← key.eq_1]
    --> ⊢ Est Set.univ (fun x => nm_accept x (nm_on a b) (key ν 0) (key ν 1) (key ν 2) (key ν 3) (nm_goal left) (nm_par 0 a b)) ((total a b 0 ν / 0.1 ^ 0 - 6e-10 * ↑0 * nm_par 2 a b) / nm_par 0 a b) ↑(nm_pot 0 left Q)
    refine ⟨p, ?_⟩
    --> ⊢ … / nm_par 0 a b ≤ ↑(nm_pot 0 left Q) * E fun x => nm_accept x (nm_on a b) (key ν 0) (key ν 1) (key ν 2) (key ν 3) (nm_goal left) (nm_par 0 a b)
    by_cases h : excess a b ν = 0
    --> h : excess a b ν = 0
    · simpa [total, h] using mul_nonneg (Nat.cast_nonneg _) p.3
    --> h : ¬excess a b ν = 0
    rw [hQ, H.charge_eq t h]; /-> ⊢ … ≤ ↑(nm_pot 0 left (ZMod.val 0 % 256)) * … -/ simpa [(H.f.2.1 left (by omega)).1] using q
  | succ k ih =>
  --> ih : ∀ {left Q : ℕ} {ν : Legs}, k ≤ 2 * (a + b) → ν ∈ tuples near (got a b k) → left ≤ nm_job 1 a b - cost ν → Q = ZMod.val (charge ν + ↑(a + b)) % 256 → Est Set.univ (fun x => nm_trial x a b k left Q (pack (ν 0)) (pack (ν 1)) (pack (ν 2)) (pack (ν 3))) ((total a b k ν / 0.1 ^ k - 6e-10 * ↑k * nm_par 2 a b) / nm_par 0 a b) ↑(nm_pot k left Q)
  --> hk : k + 1 ≤ 2 * (a + b);  t : ν ∈ tuples near (got a b (k + 1))  ⊢ (long)
  have i (m) (h : ¬32767 ≤ vx_level m) := ih (ν := put (flav a b k) (freq m) ν) (left := left - nm_toll (nm_cell m)) (Q := (Q + m) % 256) (by omega)
    (put_mem hk t (by rw [mem_near, level_turn, level_freq] <;> unfold vx_level at * <;> omega)) (by
      --> m : ℕ;  h : ¬32767 ≤ vx_level m
      --> ⊢ left - nm_toll (nm_cell m) ≤ nm_job 1 a b - cost (put (flav a b k) (freq m) ν)
      have c : m < 65536 := by unfold vx_level at h; /-> h : ¬32767 ≤ m - 32768 + (32767 - m) -/ omega
      have := (H.f.1 m c).2.1
      --> this : vx_cost (vx_level m) ≤ nm_toll (nm_cell m)
      simp only [put_eq, level_freq c]; omega) (by
      --> m : ℕ;  h : ¬32767 ≤ vx_level m
      --> ⊢ (Q + m) % 256 = ZMod.val (charge (put (flav a b k) (freq m) ν) + ↑(a + b)) % 256
      have c : m < 65536 := by unfold vx_level at h; omega
      rw [(put_eq ..).1, add_right_comm, ZMod.val_add, val_freq c]
      --> ⊢ (Q + m) % 256 = (ZMod.val (charge ν + ↑(a + b)) + (m + (M - 32768)) % M) % M % 256
      generalize ZMod.val _ = x at hQ ⊢; simp only [M_lit]; /-> x : ℕ;  hQ : Q = x % 256  ⊢ (Q + m) % 256 = (x + (m + (72057594037927936 - 32768)) % 72057594037927936) % 72057594037927936 % 256 -/ omega)
  have p (m) (h : ¬32767 ≤ vx_level m) (f j) : pack (put f (freq m) ν j) = nm_push f m j (pack (ν j)) := by
    unfold vx_level at h; unfold put nm_push turn
    --> h : ¬32767 ≤ m - 32768 + (32767 - m)
    --> ⊢ pack (Function.update ν f ((if ↑f % 2 = 0 then 1 else Equiv.subLeft (-1)) (freq m) :: ν f) j) = if ↑j = ↑f then (if ↑f % 2 = 0 then m else 65535 - m) + 65536 * pack (ν j) else pack (ν j)
    by_cases e : j = f <;> simp [e, Fin.val_inj, pack_cons]
    --> e : j = f
    --> ⊢ digit ((if ↑f % 2 = 0 then 1 else Equiv.subLeft (-1)) (freq m)) = if ↑f % 2 = 0 then m else 65535 - m
    split <;> refine .trans ?_ (digit_freq (by omega)) <;> simp [freq, Nat.cast_sub (by omega : m ≤ 65535)]; /-> h✝ : ¬↑f % 2 = 0  ⊢ digit (-1 - (↑m - 32768)) = digit (65535 - ↑m - 32768) -/ ring_nf
  simp +contextual only [p, not_false_iff] at i
  obtain ⟨L, e⟩ := est_leg (k := k) (left := left) (Q := Q) H.f (by cases H; omega) (by omega) (by omega)
    (F := fun m d => if 32767 ≤ vx_level m then 0 else nm_trial d a b k (left - nm_toll (nm_cell m)) ((Q + m) % 256) (nm_push (flav a b k) m 0 (pack (ν 0)))
      (nm_push (flav a b k) m 1 (pack (ν 1))) (nm_push (flav a b k) m 2 (pack (ν 2))) (nm_push (flav a b k) m 3 (pack (ν 3))))
    fun m => by split_ifs with h; /-> m : ℕ;  h : 32767 ≤ vx_level m  ⊢ Lin Set.univ (fun d => 0) 0 1 -/ exacts [.const le_rfl zero_le_one, (i m h).1]
  simp only [k.add_one_ne_zero, if_false, Nat.add_sub_cancel]
  rw [mul_assoc, ← div_le_iff₀' (by norm_num)] at e
  refine ⟨L, le_trans ?_ e⟩
  clear L e ih p
  have p := H.par_nonneg
  --> p : 0 ≤ nm_par 2 a b  ⊢ (long)
  trans (∑ n ∈ near, tw n * ((total a b k (put (flav a b k) n ν) / 0.1 ^ k - 6e-10 * k * nm_par 2 a b) / nm_par 0 a b)) / 0.1
  swap
  · refine div_le_div_of_nonneg_right (sum_le_sum fun n h => mul_le_mul_of_nonneg_left ?_ (tw_pos n).le) (by norm_num)
    --> n : Freq;  h : n ∈ near  ⊢ (long)
    rw [mem_near] at h
    --> h : level n < 32767  ⊢ (long)
    replace h := (level_freq (digit_mem h).2 ▸ (freq_digit n).symm ▸ h : vx_level (digit n) < _).not_ge
    --> h : ¬32767 ≤ vx_level (digit n)  ⊢ (long)
    simp only [h, if_false]; nth_rw 1 [← freq_digit n]; exact (i _ h).2
  --> ⊢ (total a b (k + 1) ν / 0.1 ^ (k + 1) - 6e-10 * ↑(k + 1) * nm_par 2 a b) / nm_par 0 a b ≤ (∑ n ∈ near, tw n * ((total a b k (put (flav a b k) n ν) / 0.1 ^ k - 6e-10 * ↑k * nm_par 2 a b) / nm_par 0 a b)) / 0.1
  have T0 (k ν) : 0 ≤ total a b k ν := by
    clear * -; induction k generalizing ν with rw [total]
    --> ⊢ 0 ≤ 1.75 ^ nm_lows (pattern ν) * excess a b ν ^ 2
    | zero => positivity
    --> ih : ∀ (ν : Legs), 0 ≤ total a b k ν  ⊢ 0 ≤ ∑ n, tw n * total a b k (put (flav a b k) n ν)
    | succ k ih => exact sum_nonneg fun n _ => mul_nonneg (tw_pos n).le (ih _)
  have F : ∑ n ∈ nearᶜ, tw n * total a b k (put (flav a b k) n ν) ≤ 6e-11 * (0.1 ^ k * nm_par 2 a b) := by
    grw [← H.far (by omega) (fun x => put_mem (n := x) hk (mem_tuples.2 fun i => ⟨(mem_tuples.1 t i).1, fun _ _ => mem_univ _⟩) (mem_univ _)) _
      fun _ => (put_eq ..).1, ← sum_le_univ_sum_of_nonneg (s := nearᶜ) fun n => T0 k (put (flav a b k) n ν), mul_sum]
    --> ⊢ … ≤ ∑ i ∈ nearᶜ, 6e-11 * total a b k (put (flav a b k) i ν)
    refine sum_le_sum fun n h => mul_le_mul_of_nonneg_right ?_ (T0 ..)
    --> n : Freq;  h : n ∈ nearᶜ  ⊢ tw n ≤ 6e-11
    rw [mem_compl, mem_near, not_lt] at h
    --> h : 32767 ≤ level n
    grw [tw_le, weight_le, ← h]; /-> ⊢ 1 / (2 * (2 * ↑32767 + 1)) ^ 2 ≤ 6e-11 -/ norm_num
  simp only [← mul_div_assoc, ← sum_div, mul_sub, sum_sub_distrib, ← sum_mul]
  --> ⊢ … ≤ ((∑ i ∈ near, tw i * total a b k (put (flav a b k) i ν)) / 0.1 ^ k - (∑ i ∈ near, tw i) * (6e-10 * ↑k * nm_par 2 a b)) / nm_par 0 a b / 0.1
  grw [sum_tw H.f, total, ← sum_add_sum_compl near, F]
  --> ⊢ ((∑ i ∈ near, … + 6e-11 * (0.1 ^ k * nm_par 2 a b)) / 0.1 ^ (k + 1) - 6e-10 * ↑(k + 1) * nm_par 2 a b) / nm_par 0 a b ≤ ((∑ i ∈ near, tw i * total a b k (put (flav a b k) i ν)) / 0.1 ^ k - 0.1 * (6e-10 * ↑k * nm_par 2 a b)) / nm_par 0 a b / 0.1
  apply le_of_eq; generalize ∑ _ ∈ near, (_ : ℝ) = x; push_cast [pow_succ]; field_simp; /-> x : ℝ  ⊢ x + 6e-11 * 0.1 ^ k * nm_par 2 a b - 0.1 ^ k * nm_par 2 a b * 0.1 * 6e-10 * (↑k + 1) = x - 0.1 ^ k * nm_par 2 a b * 0.1 * 6e-10 * ↑k -/ ring

theorem test {S v} (h : Safe S (nm_batch · a b) v) : v ≤ nm_par 1 a b := by
  by_contra! hv
  --> hv : nm_par 1 a b < v  ⊢ False
  suffices ∀ n y, Safe .univ (nm_test · n a b y) y by
    --> this : ∀ (n : ℕ) (y : ℝ), Safe Set.univ (fun x => nm_test x n a b y) y
    have := (this ..).final H.f.2.2.2.2.1 fun _ h => h a H.ha b H.hb
    --> this : 20.7501 ≤ 0 + 20.73
    norm_num at this
  intro n y
  --> n : ℕ;  y : ℝ
  replace h := h.part (S := {sub 0}) 0
  --> h : Safe {sub 0} (fun d => nm_batch (part d 0) a b) v
  induction n using Nat.strong_induction_on generalizing y with | _ n ih
  --> ih : ∀ m < n, ∀ (y : ℝ), Safe Set.univ (fun x => nm_test x m a b y) y
  unfold nm_test; split_ifs with c
  --> c : n = 0 ∨ y ≤ 0  ⊢ Safe Set.univ (fun x => y) y
  · exact .const le_rfl
  --> c : ¬(n = 0 ∨ y ≤ 0)
  --> ⊢ Safe Set.univ (fun x => nm_test (part x 1) (n - 1) a b (y - nm_par 1 a b + nm_batch (part x 0) a b)) y
  pr_bind fun d => nm_batch (part d 0) _ _
  --> ⊢ Safe Set.univ (andThen (fun d => nm_batch (part d 0) a b) fun r d => nm_test (part d 1) (n - 1) a b (y - nm_par 1 a b + r)) y
  exact .bind (U := {sub 0}) h.1 (y - nm_par 1 a b + ·) (fun d => (ih _ (Nat.sub_one_lt (c <| .inl ·)) _).part 1) ((h.const_add _).imp (by linarith))

theorem rest_le : 0 < nm_rest a b ∧ hsSq (excess a b ·) ![a, a, b, b] ≤ nm_rest a b ^ 2 := by
  obtain ⟨-, u, p, q⟩ := (H.f.2.2.2.1 a H.ha b H.hb).1
  --> u : 0 < nm_par 0 a b;  p : 0 < nm_par 3 a b;  q : nm_par 3 a b < 1
  have z : got a b (2 * (a + b)) = 0 := by simp [got]; /-> ⊢ a - 2 * (a + b) = 0 ∧ a - (2 * (a + b) - a) = 0 ∧ b - (2 * (a + b) - a - a) = 0 ∧ b - (2 * (a + b) - a - a - b) = 0 -/ omega
  obtain ⟨L, e⟩ := H.trial (ν := fun _ => []) (left := nm_job 1 a b) (Q := a + b) le_rfl (by simp [z, tuples_zero]) (by simp [cost]) (by
    --> ⊢ a + b = ZMod.val ((charge fun x => []) + ↑(a + b)) % 256
    have := H.le; simp [charge, -Nat.cast_add, M_lit]; /-> this : a ≤ 4 ∧ b ≤ 4  ⊢ a + b = (a + b) % 256 -/ omega)
  --> L : Lin Set.univ (fun x => nm_trial x a b (2 * (a + b)) (nm_job 1 a b) (a + b) (pack []) (pack []) (pack []) (pack [])) 0 1
  --> e : ((total a b (2 * (a + b)) fun x => []) / 0.1 ^ (2 * (a + b)) - 6e-10 * ↑(2 * (a + b)) * nm_par 2 a b) / nm_par 0 a b ≤ ↑(nm_pot (2 * (a + b)) (nm_job 1 a b) (a + b)) * E fun x => nm_trial x a b (2 * (a + b)) (nm_job 1 a b) (a + b) (pack []) (pack []) (pack []) (pack [])
  have T := H.test (((Lin.const_mul ⟨L.1, L.2, le_rfl⟩ p.le).safe (by simpa)).iid (nm_job 0 a b + 1))
  --> T : ↑(nm_job 0 a b + 1) * (nm_par 3 a b * E fun x => nm_trial x a b (2 * (a + b)) (nm_job 1 a b) (a + b) (pack []) (pack []) (pack []) (pack [])) ≤ nm_par 1 a b
  rw [← mul_assoc, ← le_div_iff₀' (by positivity)] at T
  --> T : (E …) ≤ nm_par 1 a b / (↑(nm_job 0 a b + 1) * nm_par 3 a b)
  grw [T, div_le_iff₀' u, sub_le_iff_le_add, div_le_iff₀' (by positivity)] at e
  --> e : … ≤ 0.1 ^ (2 * (a + b)) * (nm_par 0 a b * (… * (nm_par 1 a b / (↑(nm_job 0 a b + 1) * nm_par 3 a b))) + 6e-10 * ↑(2 * (a + b)) * nm_par 2 a b)
  have S (k) (h : k ≤ 2 * (a + b)) : hsSq (excess a b ·) ![a, a, b, b] = ∑ ν ∈ tuples univ (got a b k), legProd tw ν * total a b k ν := by
    clear T e L
    induction k with
    | zero =>
      --> h : 0 ≤ 2 * (a + b)
      --> ⊢ hsSq (fun x => ↑(excess a b x)) ![a, a, b, b] = ∑ ν ∈ tuples univ (got a b 0), legProd tw ν * total a b 0 ν
      simp only [hsSq, got, Nat.zero_sub, Nat.sub_zero, total]
      --> ⊢ ∑ x ∈ tuples univ ![a, a, b, b], legProd weight x * ‖↑(excess a b x)‖ ^ 2 = ∑ ν ∈ tuples univ ![a, a, b, b], legProd tw ν * (1.75 ^ nm_lows (pattern ν) * excess a b ν ^ 2)
      refine sum_congr rfl fun ν _ => ?_
      --> ν : Fin 4 → List Freq;  x✝ : ν ∈ tuples univ ![a, a, b, b]
      --> ⊢ legProd weight ν * ‖↑(excess a b ν)‖ ^ 2 = legProd tw ν * (1.75 ^ nm_lows (pattern ν) * excess a b ν ^ 2)
      by_cases h : excess a b ν = 0
      --> h : excess a b ν = 0
      · simp [h]
      --> h : ¬excess a b ν = 0
      simp [tilt_le (J_legal (H.ne_zero h)).2, mul_assoc]
    | succ k ih =>
      --> ih : k ≤ 2 * (a + b) → hsSq (fun x => ↑(excess a b x)) ![a, a, b, b] = ∑ ν ∈ tuples univ (got a b k), legProd tw ν * total a b k ν
      --> h : k + 1 ≤ 2 * (a + b)
      --> ⊢ … = ∑ ν ∈ tuples univ (got a b (k + 1)), legProd tw ν * total a b (k + 1) ν
      rw [ih (by omega), got_succ h, sum_tuples_succ, ← (turn (flav a b k)).sum_comp, sum_comm]
      --> ⊢ ∑ y ∈ tuples univ (got a b (k + 1)), ∑ x, legProd tw (Function.update y (flav a b k) ((turn (flav a b k)) x :: y (flav a b k))) * total a b k (Function.update y (flav a b k) ((turn (flav a b k)) x :: y (flav a b k))) = …
      simp only [← put.eq_1, put_eq, total, mul_sum, mul_assoc]
  rw [S _ le_rfl, z, tuples_zero, sum_singleton, show legProd tw (fun _ => []) = 1 by simp [legProd], one_mul, nm_rest]
  refine ⟨by positivity, (Real.sqrt_le_left (by positivity)).1 (le_add_of_nonneg_of_le (by norm_num) (Real.sqrt_le_sqrt (e.trans_eq ?_)))⟩
  --> ⊢ 0.1 ^ (2 * (a + b)) * (nm_par 0 a b * (↑(nm_pot (2 * (a + b)) (nm_job 1 a b) (a + b)) * (nm_par 1 a b / (↑(nm_job 0 a b + 1) * nm_par 3 a b))) + 6e-10 * ↑(2 * (a + b)) * nm_par 2 a b) = 0.1 ^ (2 * (a + b)) * (nm_par 0 a b * ↑(nm_pot (2 * (a + b)) (nm_job 1 a b) (a + b)) * (nm_par 1 a b / (↑(nm_job 0 a b + 1) * nm_par 3 a b)) + 12e-10 * ↑(a + b) * nm_par 2 a b)
  congr 1; push_cast; /-> ⊢ nm_par 0 a b * (… * (nm_par 1 a b / ((↑(nm_job 0 a b) + 1) * nm_par 3 a b))) + 6e-10 * (2 * (↑a + ↑b)) * nm_par 2 a b = … * (nm_par 1 a b / ((↑(nm_job 0 a b) + 1) * nm_par 3 a b)) + 12e-10 * (↑a + ↑b) * nm_par 2 a b -/ ring

end Job
end
end Hub.Norms
end

section -- Hub.Norms.Light
/-! The light types, from Oracle's tables. -/

namespace Hub.Norms
noncomputable section
open Finset Numerics Oracle

structure Light : Prop where
  conv : NumConv.Facts
  light : NumLight.Facts
  ok : VertexOK

variable {a b : ℕ} {ν : Legs}

def under (a b : ℕ) (ν : Legs) : ℂ := (min ‖J ν‖ (major a b ν) : ℝ)

theorem on_le (h : nm_on a b ≠ 0) : a < 3 ∧ b < a + 1 := by grind [nm_on]

theorem hypot_le (z) : ‖unpack z‖ ≤ nm_hypot (nm_dev (z / 4294967296)) (nm_dev (z % 4294967296)) / 2 ^ 31 := by
  have e (x) : (nm_dev x * nm_dev x : ℝ) = (x - 2 ^ 31) ^ 2 := by
    rw [nm_dev, Nat.cast_sub min_le_max, Nat.cast_max, Nat.cast_min, max_sub_min_eq_abs, ← sq, sq_abs]; push_cast; /-> ⊢ (2147483648 - ↑x) ^ 2 = (↑x - 2 ^ 31) ^ 2 -/ ring
  rw [Complex.norm_eq_sqrt_sq_add_sq, Real.sqrt_le_left (by positivity), div_pow, ← Nat.cast_pow, nm_hypot]
  grw [← newton_le, Nat.cast_add, Nat.cast_mul, Nat.cast_mul, e, e, unpack]
  --> ⊢ { re := ↑(z / 2 ^ 32) / 2 ^ 31 - 1, im := ↑(z % 2 ^ 32) / 2 ^ 31 - 1 }.re ^ 2 + { re := ↑(z / 2 ^ 32) / 2 ^ 31 - 1, im := ↑(z % 2 ^ 32) / 2 ^ 31 - 1 }.im ^ 2 ≤ ((↑(z / 4294967296) - 2 ^ 31) ^ 2 + (↑(z % 4294967296) - 2 ^ 31) ^ 2) / (2 ^ 31) ^ 2
  apply le_of_eq; /-> ⊢ { re := ↑(z / 2 ^ 32) / 2 ^ 31 - 1, im := ↑(z % 2 ^ 32) / 2 ^ 31 - 1 }.re ^ 2 + { re := ↑(z / 2 ^ 32) / 2 ^ 31 - 1, im := ↑(z % 2 ^ 32) / 2 ^ 31 - 1 }.im ^ 2 = ((↑(z / 4294967296) - 2 ^ 31) ^ 2 + (↑(z % 4294967296) - 2 ^ 31) ^ 2) / (2 ^ 31) ^ 2 -/ ring_nf

theorem under_le (H : Light) (o : nm_on a b ≠ 0) (n : under a b ν ≠ 0) : J ν ≠ 0 ∧ ν ∈ tuples near ![a, a, b, b] ∧
    ‖under a b ν‖ ≤ nm_sup a b (pattern ν) / 4194304 ∧ ‖under a b ν‖ ≤ nm_abs (handle ν) / 4194304 := by
  have t : ν ∈ tuples near ![a, a, b, b] := by_contra fun h => n (by rw [under, major, if_neg h]; /-> h : ν ∉ tuples near ![a, a, b, b]  ⊢ ↑(min ‖J ν‖ 0) = 0 -/ simp)
  have l := on_le o
  --> l : a < 3 ∧ b < a + 1
  obtain ⟨_, -, e, z, c⟩ := handle_entry H.ok (by omega) t
  --> e : Entry (key ν 0) (key ν 1) (key ν 2) (key ν 3) a b (handle ν) (vx_class (handle ν)) w✝
  --> z : J ν ≠ 0 → vx_class (handle ν) ≠ 0
  --> c : vx_class (handle ν) ≠ 0 → vx_class (handle ν) = vx_classAt a b (min (cost ν) 127) (pattern ν)
  have u0 := (H.ok.nonneg _ e.lt).1
  --> u0 : 0 ≤ vx_unit (vx_class (handle ν))
  rw [under, major, if_pos t, major_eq H.ok e.lt, if_neg o, approx, norm_mul, Complex.norm_of_nonneg u0] at n ⊢
  --> n : ↑(min ‖J ν‖ (vx_unit (vx_class (handle ν)) * ‖unpack (vx_approx (handle ν))‖ + ↑(nm_tol (vx_class (handle ν))) / 4194304)) ≠ 0
  --> ⊢ J ν ≠ 0 ∧ ν ∈ tuples near ![a, a, b, b] ∧ ‖↑(min ‖J ν‖ (vx_unit (vx_class (handle ν)) * ‖unpack (vx_approx (handle ν))‖ + ↑(nm_tol (vx_class (handle ν))) / 4194304))‖ ≤ ↑(nm_sup a b (pattern ν)) / 4194304 ∧ ‖↑(min ‖J ν‖ (vx_unit (vx_class (handle ν)) * ‖unpack (vx_approx (handle ν))‖ + ↑(nm_tol (vx_class (handle ν))) / 4194304))‖ ≤ ↑(nm_abs (handle ν)) / 4194304
  have j : J ν ≠ 0 := fun h => n (by rw [h, norm_zero, min_eq_left (by positivity)]; /-> h : J ν = 0  ⊢ ↑0 = 0 -/ simp)
  have u := H.light.1 _ e.lt
  --> u : 4194304 * vx_unit (vx_class (handle ν)) ≤ ↑(nm_fix (vx_class (handle ν)))
  refine ⟨j, t, ?_, ?_⟩ <;> grw [Complex.norm_of_nonneg (by positivity), min_le_right]
  --> ⊢ … + … ≤ ↑(nm_sup a b (pattern ν)) / 4194304
  · grw [← H.light.2.1 _ (pattern_lt ν) (min (cost ν) 127) (by omega) a l.1 b l.2, ← c (z j), e.norm]; push_cast; /-> ⊢ vx_unit (vx_class (handle ν)) * 1 + … ≤ (↑(nm_fix (vx_class (handle ν))) + ↑(nm_tol (vx_class (handle ν)))) / 4194304 -/ linarith
  --> ⊢ … + … ≤ ↑(nm_abs (handle ν)) / 4194304
  have p := mul_le_mul u (hypot_le (vx_approx (handle ν))) (by simp) (by simp)
  --> p : 4194304 * vx_unit (vx_class (handle ν)) * ‖unpack (vx_approx (handle ν))‖ ≤ ↑(nm_fix (vx_class (handle ν))) * (↑(nm_hypot (nm_dev (vx_approx (handle ν) / 4294967296)) (nm_dev (vx_approx (handle ν) % 4294967296))) / 2 ^ 31)
  rw [nm_abs, nm_norm, if_pos (Nat.pos_of_ne_zero (z j))]
  --> ⊢ … ≤ ↑(nm_fix (vx_class (handle ν)) * nm_hypot (nm_dev (vx_approx (handle ν) / 4294967296)) (nm_dev (vx_approx (handle ν) % 4294967296)) / 2147483648 + 1 + nm_tol (vx_class (handle ν))) / 4194304
  clear * - p
  generalize nm_hypot _ _ = x, nm_fix _ = y at *
  --> x y : ℕ
  --> p : 4194304 * vx_unit (vx_class (handle ν)) * ‖unpack (vx_approx (handle ν))‖ ≤ ↑y * (↑x / 2 ^ 31)
  --> ⊢ … ≤ ↑(y * x / 2147483648 + 1 + nm_tol (vx_class (handle ν))) / 4194304
  have : (y * x : ℝ) ≤ 2 ^ 31 * ((y * x / 2147483648 : ℕ) + 1) := by norm_cast; /-> ⊢ y * x ≤ 2 ^ 31 * (y * x / 2147483648 + 1) -/ omega
  push_cast; /-> ⊢ … ≤ (↑(y * x / 2147483648) + 1 + ↑(nm_tol (vx_class (handle ν)))) / 4194304 -/ linarith

def cat (ν : Legs) := side 0 (ν 0) ++ (side 1 (ν 1) ++ (side 0 (ν 2) ++ side 1 (ν 3)))

theorem lens {t} (h : ν ∈ tuples univ t) (e i) : (side e (ν i)).length = t i := by simp [side, (mem_tuples.1 h i).1]

theorem length_cat {t} (h : ν ∈ tuples univ t) : (cat ν).length = t 0 + t 1 + t 2 + t 3 := by simp [cat, lens h, add_assoc]

theorem cat_inj (t) : Set.InjOn cat (tuples (univ : Finset Freq) t) := fun μ hμ ν hν e => by
  --> ⊢ μ = ν
  have s {e l r} (h : side e l = side e r) : l = r := List.map_injective_iff.2 (fun _ _ => by by_cases e = 0 <;> simp [*]) h
  have k {e i l r} (h : _ ++ l = _ ++ r) := (List.append_inj h ((lens hμ e i).trans (lens hν e i).symm)).imp_left s
  --> k : ∀ {e : ℕ} {i : Fin 4} {l r : List Freq}, side e (μ i) ++ l = side e (ν i) ++ r → μ i = ν i ∧ l = r
  ext1 i; fin_cases i
  --> ⊢ μ ((fun i => i) ⟨0, ⋯⟩) = ν ((fun i => i) ⟨0, ⋯⟩)
  exacts [(k e).1, (k (k e).2).1, (k (k (k e).2).2).1, s (k (k (k e).2).2).2]

theorem pack_word (s) : pack (word s) = s := by
  rw [pack, word, List.map_map, List.map_congr_left (f := digit ∘ freq) (g := id) fun _ h => digit_freq (Nat.digits_lt_base (by simp) h),
    List.map_id, Nat.ofDigits_digits]

theorem leaf_le (o : nm_on a b ≠ 0) (h : ν ∈ tuples near ![a, a, b, b]) : Push (fun s => nm_abs (handle ν) = nm_leaf a b s) (cat ν) 0 := by
  rw [← handle_perm o h fun i => (ν i).reverse_perm]
  --> ⊢ Push (fun s => nm_abs (handle fun i => (ν i).reverse) = nm_leaf a b s) (cat ν) 0
  iterate 3 refine push_append.2 (push_side 0 fun _ _ _ => ?_)
  --> x✝⁷ : x✝⁸ / 256 ^ (ν 0).length = 0
  --> x✝⁶ : word (nm_word 0 ((ν 0).length + 0) x✝⁸) = (ν 0).reverse ++ word (nm_word 0 0 0)
  --> x✝⁴ : x✝⁵ / 256 ^ (ν 1).length = x✝⁸
  --> x✝³ : word (nm_word 1 ((ν 1).length + 0) x✝⁵) = (ν 1).reverse ++ word (nm_word 1 0 x✝⁸)
  --> x✝¹ : x✝² / 256 ^ (ν 2).length = x✝⁵
  --> x✝ : word (nm_word 0 ((ν 2).length + 0) x✝²) = (ν 2).reverse ++ word (nm_word 0 0 x✝⁵)
  --> ⊢ Push (fun s => nm_abs (handle fun i => (ν i).reverse) = nm_leaf a b s) (side 1 (ν 3)) x✝²
  refine push_side 0 fun s _ _ => ?_
  --> x✝⁹ : x✝¹⁰ / 256 ^ (ν 0).length = 0
  --> x✝⁸ : word (nm_word 0 ((ν 0).length + 0) x✝¹⁰) = (ν 0).reverse ++ word (nm_word 0 0 0)
  --> x✝⁶ : x✝⁷ / 256 ^ (ν 1).length = x✝¹⁰
  --> x✝⁵ : word (nm_word 1 ((ν 1).length + 0) x✝⁷) = (ν 1).reverse ++ word (nm_word 1 0 x✝¹⁰)
  --> x✝³ : x✝⁴ / 256 ^ (ν 2).length = x✝⁷
  --> x✝² : word (nm_word 0 ((ν 2).length + 0) x✝⁴) = (ν 2).reverse ++ word (nm_word 0 0 x✝⁷);  s : ℕ
  --> x✝¹ : s / 256 ^ (ν 3).length = x✝⁴
  --> x✝ : word (nm_word 1 ((ν 3).length + 0) s) = (ν 3).reverse ++ word (nm_word 1 0 x✝⁴)
  --> ⊢ nm_abs (handle fun i => (ν i).reverse) = nm_leaf a b s
  have w (e s) : word (nm_word e 0 s) = [] := by rw [nm_word, if_pos rfl, word_zero]
  replace h (i) := (mem_tuples.1 h i).1
  --> h : ∀ (i : Fin 4), (ν i).length = ![a, a, b, b] i
  rename_i w0 _ e1 w1 _ e2 w2 e3 w3
  --> x✝² : x✝³ / 256 ^ (ν 0).length = 0
  --> w0 : word (nm_word 0 ((ν 0).length + 0) x✝³) = (ν 0).reverse ++ word (nm_word 0 0 0)
  --> e1 : x✝¹ / 256 ^ (ν 1).length = x✝³
  --> w1 : word (nm_word 1 ((ν 1).length + 0) x✝¹) = (ν 1).reverse ++ word (nm_word 1 0 x✝³)
  --> e2 : x✝ / 256 ^ (ν 2).length = x✝¹
  --> w2 : word (nm_word 0 ((ν 2).length + 0) x✝) = (ν 2).reverse ++ word (nm_word 0 0 x✝¹)
  --> e3 : s / 256 ^ (ν 3).length = x✝
  --> w3 : word (nm_word 1 ((ν 3).length + 0) s) = (ν 3).reverse ++ word (nm_word 1 0 x✝)
  simp only [h, Matrix.cons_val, add_zero, w, List.append_nil] at w0 w1 w2 w3 e1 e2 e3
  --> w0 : word (nm_word 0 a x✝³) = (ν 0).reverse;  w1 : word (nm_word 1 a x✝¹) = (ν 1).reverse
  --> w2 : word (nm_word 0 b x✝) = (ν 2).reverse;  w3 : word (nm_word 1 b s) = (ν 3).reverse
  --> e1 : x✝¹ / 256 ^ a = x✝³;  e2 : x✝ / 256 ^ b = x✝¹;  e3 : s / 256 ^ b = x✝
  simp only [nm_leaf, drop_eq, e1, e2, e3, handle, key, ← w0, ← w1, ← w2, ← w3, pack_word]

theorem pattern_eq (h : ν ∈ tuples univ ![a, a, b, b]) (n : J ν ≠ 0) : nm_pattern a b (code (cat ν)) = pattern ν := by
  have k (e i r) : nm_low e (![a, a, b, b] i) (code (side e (ν i) ++ r)) = low (ν i) ∧ code (side e (ν i) ++ r) / 6 ^ ![a, a, b, b] i = code r := by
    simp only [nm_low, count_code (lens h e i), code_split (lens h e i), low]
    --> ⊢ ((if List.count 0 (side e (ν i)) ≤ 1 ∧ List.count (-1) (side e (ν i)) ≤ 1 then if e = 0 then List.count 0 (side e (ν i)) + 2 * List.count (-1) (side e (ν i)) else List.count (-1) (side e (ν i)) + 2 * List.count 0 (side e (ν i)) else 256) = (if 0 ∈ ν i then 1 else 0) + if -1 ∈ ν i then 2 else 0) ∧ True
    have c (x) := List.count_map_of_injective (ν i) _ (sub_right_injective (b := -1)) (-1 - x)
    --> c : ∀ (x : Freq), List.count (-1 - (-1 - x)) (List.map (fun a => -1 - a) (ν i)) = List.count (-1 - x) (ν i)
    simp only [sub_sub_cancel] at c
    --> c : ∀ (x : Freq), List.count x (List.map (fun a => -1 - a) (ν i)) = List.count (-1 - x) (ν i)
    by_cases e = 0 <;> by_cases 0 ∈ ν i <;> by_cases -1 ∈ ν i <;> simp [*, side, (nodup_of_ne J_antisym n i).count]
  have l := (k 1 3 []).1
  --> l : nm_low 1 (![a, a, b, b] 3) (code (side 1 (ν 3) ++ [])) = low (ν 3)
  simp [Fin.forall_fin_succ] at k l
  --> l : nm_low 1 b (code (side 1 (ν 3))) = low (ν 3)
  simp only [nm_pattern, drop_eq, cat, k, l, pattern]

theorem steps_eq (h : ν ∈ tuples univ ![a, a, b, b]) (n : J ν ≠ 0) :
    (nm_count 0 (2 * (a + b)) (code (cat ν)) + 1021 * (a + b) + 4 * steps (cat ν)) % 1024 = 0 := by
  have r := count_res (cat ν)
  --> r : (nm_count 0 (cat ν).length (code (cat ν)) + 4 * steps (cat ν)) % 1024 = (ZMod.val (cat ν).sum + 2 * (cat ν).length) % 1024
  rw [show (cat ν).length = 2 * (a + b) by simp [length_cat h]; ring] at r
  --> r : (nm_count 0 (2 * (a + b)) (code (cat ν)) + 4 * steps (cat ν)) % 1024 = (ZMod.val (cat ν).sum + 2 * (2 * (a + b))) % 1024
  have s (l) : (side 0 l).sum = l.sum ∧ (side 1 l).sum = -(side 1 l).length - l.sum := by induction l <;> simp_all [side]; /-> head✝ : Freq;  n : ¬J ν = 0;  tail_ih✝ : (List.map (fun n => -1 - n) tail✝).sum = -↑tail✝.length - tail✝.sum  ⊢ -1 - head✝ + (-↑tail✝.length - tail✝.sum) = -1 + -↑tail✝.length - (head✝ + tail✝.sum) -/ ring
  have : M ∣ (cat ν).sum.val + a + b := by
    simp [← ZMod.natCast_eq_zero_iff, cat, s, lens h]; /-> ⊢ (ν 0).sum + (-↑a - (ν 1).sum + ((ν 2).sum + (-↑b - (ν 3).sum))) + ↑a + ↑b = 0 -/ linear_combination (J_legal n).1
  generalize (cat ν).sum.val = x at *
  --> x : ℕ
  --> r : (nm_count 0 (2 * (a + b)) (code (cat ν)) + 4 * steps (cat ν)) % 1024 = (x + 2 * (2 * (a + b))) % 1024
  --> this : M ∣ x + a + b
  simp only [M_lit] at this; /-> this : 72057594037927936 ∣ x + a + b -/ omega

theorem lump_le (H : Light) (o : nm_on a b ≠ 0) (x) :
    ∑ ν ∈ tuples univ ![a, a, b, b] with code (cat ν) = x, mass (under a b) ν ≤ (nm_w0 ^ (a + b) / 4194304 * nm_lump a b x) ^ 2 := by
  rw [← sum_filter_of_ne (p := (under a b · ≠ 0)) (by simp +contextual [mass])]
  --> ⊢ ∑ x ∈ {ν ∈ tuples univ ![a, a, b, b] | code (cat ν) = x} with under a b x ≠ 0, mass (under a b) x ≤ …
  generalize hS : @filter Legs _ (_) _ = S
  --> S : Finset Legs;  hS : {x ∈ {ν ∈ tuples univ ![a, a, b, b] | code (cat ν) = x} | under a b x ≠ 0} = S
  --> ⊢ ∑ x ∈ S, mass (under a b) x ≤ (nm_w0 ^ (a + b) / 4194304 * ↑(nm_lump a b x)) ^ 2
  replace hS (ν) (h : ν ∈ S) := (mem_filter.1 (hS ▸ h)).imp_left mem_filter.1
  --> hS : ∀ ν ∈ S, (ν ∈ tuples univ ![a, a, b, b] ∧ code (cat ν) = x) ∧ under a b ν ≠ 0
  replace hS (ν h) := (hS ν h).imp_right (under_le H o)
  --> hS : ∀ ν ∈ S, … ∧ J ν ≠ 0 ∧ ν ∈ tuples near ![a, a, b, b] ∧ ‖under a b ν‖ ≤ ↑(nm_sup a b (pattern ν)) / 4194304 ∧ ‖under a b ν‖ ≤ ↑(nm_abs (handle ν)) / 4194304
  rcases S.eq_empty_or_nonempty with rfl | ⟨μ, hμ⟩
  --> hS : ∀ ν ∈ ∅, (ν ∈ tuples univ ![a, a, b, b] ∧ code (cat ν) = x) ∧ J ν ≠ 0 ∧ ν ∈ tuples near ![a, a, b, b] ∧ ‖under a b ν‖ ≤ ↑(nm_sup a b (pattern ν)) / 4194304 ∧ ‖under a b ν‖ ≤ ↑(nm_abs (handle ν)) / 4194304
  --> ⊢ ∑ x ∈ ∅, mass (under a b) x ≤ (nm_w0 ^ (a + b) / 4194304 * ↑(nm_lump a b x)) ^ 2
  · exact sum_empty.trans_le (sq_nonneg _)
  --> μ : Legs;  hμ : μ ∈ S
  have p (ν h) := (hS ν h).1.2 ▸ pattern_eq (hS ν h).1.1 (hS ν h).2.1
  --> p : ∀ ν ∈ S, nm_pattern a b x = pattern ν
  have q (ν h) := (hS ν h).1.2 ▸ steps_eq (hS ν h).1.1 (hS ν h).2.1
  --> q : ∀ ν ∈ S, (nm_count 0 (2 * (a + b)) x + 1021 * (a + b) + 4 * steps (cat ν)) % 1024 = 0
  have z := (p μ hμ).trans_lt (pattern_lt μ)
  --> z : nm_pattern a b x < 256
  rw [nm_lump]
  --> ⊢ ∑ x ∈ S, mass (under a b) x ≤ (nm_w0 ^ (a + b) / 4194304 * ↑(if (if (nm_count 0 (2 * (a + b)) x + 1021 * (a + b)) % 4 = 0 then nm_pattern a b x else 256) < 256 then nm_root a b x ((nm_count 0 (2 * (a + b)) x + 1021 * (a + b)) / 4 % 256) (nm_sup a b (if (nm_count 0 (2 * (a + b)) x + 1021 * (a + b)) % 4 = 0 then nm_pattern a b x else 256) ^ 2 / 34359738368 + 1) else 0)) ^ 2
  generalize nm_count _ _ _ + _ = Q, nm_pattern a b x = y at *
  --> Q y : ℕ;  p : ∀ ν ∈ S, y = pattern ν;  q : ∀ ν ∈ S, (Q + 4 * steps (cat ν)) % 1024 = 0;  z : y < 256
  --> ⊢ ∑ x ∈ S, mass (under a b) x ≤ (nm_w0 ^ (a + b) / 4194304 * ↑(if (if Q % 4 = 0 then y else 256) < 256 then nm_root a b x (Q / 4 % 256) (nm_sup a b (if Q % 4 = 0 then y else 256) ^ 2 / 34359738368 + 1) else 0)) ^ 2
  rw [if_pos (by have := q μ hμ; omega : Q % 4 = 0), if_pos z]
  --> ⊢ ∑ x ∈ S, mass (under a b) x ≤ (nm_w0 ^ (a + b) / 4194304 * ↑(nm_root a b x (Q / 4 % 256) (nm_sup a b y ^ 2 / 34359738368 + 1))) ^ 2
  have e (ν h) := p ν h ▸ (hS ν h).2.2.2.1
  --> e : ∀ ν ∈ S, ‖under a b ν‖ ≤ ↑(nm_sup a b y) / 4194304
  generalize nm_sup a b y = E at *
  --> E : ℕ;  e : ∀ ν ∈ S, ‖under a b ν‖ ≤ ↑E / 4194304
  --> ⊢ ∑ x ∈ S, mass (under a b) x ≤ (nm_w0 ^ (a + b) / 4194304 * ↑(nm_root a b x (Q / 4 % 256) (E ^ 2 / 34359738368 + 1))) ^ 2
  generalize hD : E ^ 2 / _ + 1 = D
  --> D : ℕ;  hD : E ^ 2 / 34359738368 + 1 = D
  --> ⊢ ∑ x ∈ S, mass (under a b) x ≤ (nm_w0 ^ (a + b) / 4194304 * ↑(nm_root a b x (Q / 4 % 256) D)) ^ 2
  have D0 : 0 < D := by omega
  have k := search H.conv a b D (2 * (a + b)) x (Q / 4 % 256) 0 (nm_thr a b) (by omega) true S cat (fun ν => 2 ^ 44 * ‖under a b ν‖ ^ 2 / D)
    ((cat_inj _).mono fun ν h => (hS ν h).1.1) fun ν h => ?_
  --> k : ∑ i ∈ S, (List.map weight (cat i)).prod * (2 ^ 44 * ‖under a b i‖ ^ 2 / ↑D) ≤ nm_w0 ^ (2 * (a + b)) * (↑(nm_conv (nm_state (2 * (a + b)) x) (Q / 4 % 256)) - if true = true then ↑(nm_gain a b D (2 * (a + b)) x (Q / 4 % 256) 0 (nm_thr a b)) else 0)
  · have w (ν) : ((cat ν).map weight).prod * (2 ^ 44 * ‖under a b ν‖ ^ 2 / D) = mass (under a b) ν / (D / 2 ^ 44) := by
      simp [cat, side, Function.comp_def, weight_rev, mass, legProd, Fin.prod_univ_four]; /-> ⊢ (List.map weight (ν 0)).prod * ((List.map (fun x => weight x) (ν 1)).prod * ((List.map weight (ν 2)).prod * (List.map (fun x => weight x) (ν 3)).prod)) * (2 ^ 44 * ‖under a b ν‖ ^ 2 / ↑D) = (List.map weight (ν 0)).prod * (List.map weight (ν 1)).prod * (List.map weight (ν 2)).prod * (List.map weight (ν 3)).prod * ‖under a b ν‖ ^ 2 / (↑D / 2 ^ 44) -/ field_simp
    simp only [w, ← sum_div, if_true, pow_mul'] at k
    --> k : (∑ i ∈ S, mass (under a b) i) / (↑D / 2 ^ 44) ≤ (nm_w0 ^ (a + b)) ^ 2 * (… - …)
    rw [div_le_iff₀ (by positivity)] at k
    --> k : ∑ i ∈ S, mass (under a b) i ≤ … * (↑D / 2 ^ 44)
    rw [nm_root]
    --> ⊢ ∑ x ∈ S, mass (under a b) x ≤ (nm_w0 ^ (a + b) / 4194304 * ↑(nm_newton ((nm_conv (nm_state (2 * (a + b)) x) (Q / 4 % 256) - nm_gain a b D (2 * (a + b)) x (Q / 4 % 256) 0 (nm_thr a b)) * D) (nm_guess ((nm_conv (nm_state (2 * (a + b)) x) (Q / 4 % 256) - nm_gain a b D (2 * (a + b)) x (Q / 4 % 256) 0 (nm_thr a b)) * D) 16))) ^ 2
    generalize nm_conv _ _ = W, nm_gain _ _ _ _ _ _ _ _ = G at *
    --> W G : ℕ;  k : ∑ i ∈ S, mass (under a b) i ≤ (nm_w0 ^ (a + b)) ^ 2 * (↑W - ↑G) * (↑D / 2 ^ 44)
    --> ⊢ ∑ x ∈ S, mass (under a b) x ≤ (nm_w0 ^ (a + b) / 4194304 * ↑(nm_newton ((W - G) * D) (nm_guess ((W - G) * D) 16))) ^ 2
    grw [k, mul_pow, ← Nat.cast_pow, ← newton_le, show (W - G : ℝ) ≤ (W - G : ℕ) from sub_le_iff_le_add.2 (mod_cast le_tsub_add)]
    --> ⊢ (nm_w0 ^ (a + b)) ^ 2 * ↑(W - G) * (↑D / 2 ^ 44) ≤ (nm_w0 ^ (a + b) / 4194304) ^ 2 * ↑((W - G) * D)
    apply le_of_eq; push_cast; /-> ⊢ (nm_w0 ^ (a + b)) ^ 2 * ↑(W - G) * (↑D / 2 ^ 44) = (nm_w0 ^ (a + b) / 4194304) ^ 2 * (↑(W - G) * ↑D) -/ ring
  --> ν : Legs;  h : ν ∈ S
  --> ⊢ (cat ν).length = 2 * (a + b) ∧ code (cat ν) = x ∧ (Q / 4 % 256 + steps (cat ν)) % 256 = 0 ∧ 2 ^ 44 * ‖under a b ν‖ ^ 2 / ↑D ≤ 2 ^ 35 ∧ (true = true → Push (fun s => 2 ^ 44 * ‖under a b ν‖ ^ 2 / ↑D + ↑(nm_last a b D 0 s) ≤ 2 ^ 35) (cat ν) 0)
  obtain ⟨⟨t, c⟩, -, n, -, u⟩ := hS ν h
  --> t : ν ∈ tuples univ ![a, a, b, b];  c : code (cat ν) = x;  n : ν ∈ tuples near ![a, a, b, b]
  --> u : ‖under a b ν‖ ≤ ↑(nm_abs (handle ν)) / 4194304
  have s : 2 ^ 44 * ‖under a b ν‖ ^ 2 / D ≤ 2 ^ 35 := by
    grw [e ν h, div_le_iff₀ (by positivity)]
    --> ⊢ 2 ^ 44 * (↑E / 4194304) ^ 2 ≤ 2 ^ 35 * ↑D
    linarith [show (E ^ 2 : ℝ) ≤ 2 ^ 35 * D by norm_cast; /-> ⊢ E ^ 2 ≤ 2 ^ 35 * D -/ omega]
  refine ⟨by simp [length_cat t]; ring, c, by have := q ν h; omega, s, fun _ => (leaf_le o n).imp fun w h => ?_⟩
  --> x✝ : true = true;  w : ℕ;  h : nm_abs (handle ν) = nm_leaf a b w
  --> ⊢ 2 ^ 44 * ‖under a b ν‖ ^ 2 / ↑D + ↑(nm_last a b D 0 w) ≤ 2 ^ 35
  replace h := h ▸ u
  --> h : ‖under a b ν‖ ≤ ↑(nm_leaf a b w) / 4194304
  rw [nm_last, if_pos rfl]
  --> ⊢ 2 ^ 44 * ‖under a b ν‖ ^ 2 / ↑D + ↑(34359738367 - nm_leaf a b w ^ 2 / D) ≤ 2 ^ 35
  generalize nm_leaf a b w = B at *
  --> B : ℕ;  h : ‖under a b ν‖ ≤ ↑B / 4194304
  --> ⊢ 2 ^ 44 * ‖under a b ν‖ ^ 2 / ↑D + ↑(34359738367 - B ^ 2 / D) ≤ 2 ^ 35
  have : 2 ^ 44 * ‖under a b ν‖ ^ 2 / D ≤ (B ^ 2 / D : ℕ) + 1 := by
    grw [h, ← Nat.floor_div_eq_div (K := ℝ), ← Nat.lt_floor_add_one]; apply le_of_eq; push_cast; /-> ⊢ 2 ^ 44 * (↑B / 4194304) ^ 2 / ↑D = ↑B ^ 2 / ↑D -/ ring
  generalize B ^ 2 / D = n at *
  --> n : ℕ;  this : 2 ^ 44 * ‖under a b ν‖ ^ 2 / ↑D ≤ ↑n + 1
  --> ⊢ 2 ^ 44 * ‖under a b ν‖ ^ 2 / ↑D + ↑(34359738367 - n) ≤ 2 ^ 35
  rcases le_total n 34359738367 with h | h
  --> h : n ≤ 34359738367
  · push_cast [h]; /-> ⊢ 2 ^ 44 * ‖under a b ν‖ ^ 2 / ↑D + (34359738367 - ↑n) ≤ 2 ^ 35 -/ linarith
  --> h : 34359738367 ≤ n
  · simpa [h] using s

theorem code_mem {t} (h : ν ∈ tuples univ t) : code (cat ν) ∈ range (6 ^ (t 0 + t 1 + t 2 + t 3)) := mem_range.2 (length_cat h ▸ code_lt _)

theorem code_mem' (ν) (h : ν ∈ tuples univ ![a, a, b, b]) : code (cat ν) ∈ range (6 ^ (2 * (a + b))) := by
  convert code_mem h using 3; simp; /-> ⊢ 2 * (a + b) = a + a + b + b -/ ring

theorem canon_le (H : Light) (o : nm_on 2 2 ≠ 0) (x) : ∑ ν ∈ tuples univ ![2, 2, 2, 2] with code (cat ν) = x, mass (under 2 2) ν ≤
    ∑ ν ∈ tuples univ ![2, 2, 2, 2] with code (cat ν) = nm_canon x, mass (under 2 2) ν := by
  let y := ![x % 6 ^ 2, x / 6 ^ 2 % 6 ^ 2, x / 6 ^ 2 / 6 ^ 2 % 6 ^ 2, x / 6 ^ 2 / 6 ^ 2 / 6 ^ 2]
  obtain ⟨σ, s⟩ : ∃ σ : Legs → Legs, ∀ ν i, σ ν i = if y i / 6 ≤ y i % 6 then ν i else (ν i).reverse := ⟨_, fun _ _ => rfl⟩
  have p (ν i) : (σ ν i).Perm (ν i) := by rw [s]; /-> ⊢ (if y i / 6 ≤ y i % 6 then ν i else (ν i).reverse).Perm (ν i) -/ split <;> simp
  have u (ν) : under 2 2 ν = (‖J ν‖ - excess 2 2 ν : ℝ) := by rw [under, excess, ← min_sub_sub_left, sub_zero, sub_sub_cancel]
  refine le_of_eq_of_le ((sum_image (g := σ) (Function.Involutive.injective fun ν => ?_).injOn).trans (sum_congr rfl fun ν _ => ?_)).symm
    (sum_le_sum_of_subset_of_nonneg (image_subset_iff.2 fun ν h => ?_) fun _ _ _ => mass_nonneg ..)
  --> ν : Legs  ⊢ σ (σ ν) = ν
  · ext1 i; rw [s, s]; /-> i : Fin 4  ⊢ (if y i / 6 ≤ y i % 6 then if y i / 6 ≤ y i % 6 then ν i else (ν i).reverse else (if y i / 6 ≤ y i % 6 then ν i else (ν i).reverse).reverse) = ν i -/ split <;> simp
  --> ν : Legs;  x✝ : ν ∈ {ν ∈ tuples univ ![2, 2, 2, 2] | code (cat ν) = x}
  --> ⊢ mass (under 2 2) (σ ν) = mass (under 2 2) ν
  · rw [mass, mass, u, u, excess_perm (p ν), J_antisym.norm_perm (p ν), legProd_perm (p ν)]
  --> ν : Legs;  h : ν ∈ {ν ∈ tuples univ ![2, 2, 2, 2] | code (cat ν) = x}
  --> ⊢ σ ν ∈ {ν ∈ tuples univ ![2, 2, 2, 2] | code (cat ν) = nm_canon x}
  obtain ⟨t, rfl⟩ := mem_filter.1 h
  --> t : ν ∈ tuples univ ![2, 2, 2, 2]
  --> h : ν ∈ {ν_1 ∈ tuples univ ![2, 2, 2, 2] | code (cat ν_1) = code (cat ν)}
  --> ⊢ σ ν ∈ {ν_1 ∈ tuples univ ![2, 2, 2, 2] | code (cat ν_1) = nm_canon (code (cat ν))}
  have m : σ ν ∈ tuples univ ![2, 2, 2, 2] := by simpa [mem_tuples, (p _ _).length_eq] using t
  have two : ∀ i, ![2, 2, 2, 2] i = 2 := by decide
  have k (e i) (h : y i = code (side e (ν i))) : code (side e (σ ν i)) = nm_order (y i) := by
    obtain ⟨n, m, l⟩ := List.length_eq_two.1 ((lens t e i).trans (two i))
    --> n m : Freq;  l : side e (ν i) = [n, m]
    rw [s, h, nm_order]; split; /-> h✝ : code (side e (ν i)) / 6 ≤ code (side e (ν i)) % 6  ⊢ code (side e (ν i)) = code (side e (ν i)) -/ rfl
    --> h✝ : ¬code (side e (ν i)) / 6 ≤ code (side e (ν i)) % 6
    --> ⊢ code (side e (ν i).reverse) = code (side e (ν i)) / 6 + 6 * (code (side e (ν i)) % 6)
    rw [side, List.map_reverse, ← side, l]; simp only [code_cons]; /-> ⊢ code [n, m].reverse = code [m] + 6 * nm_cls (ZMod.val n) -/ rfl
  refine mem_filter.2 ⟨m, ?_⟩
  --> ⊢ code (cat (σ ν)) = nm_canon (code (cat ν))
  rw [cat]; simp only [code_append, lens m, two]
  --> ⊢ code (side 0 (σ ν 0)) + 6 ^ 2 * (code (side 1 (σ ν 1)) + 6 ^ 2 * (code (side 0 (σ ν 2)) + 6 ^ 2 * code (side 1 (σ ν 3)))) = nm_canon (code (cat ν))
  rw [k, k, k, k]; /-> ⊢ nm_order (y 0) + 6 ^ 2 * (nm_order (y 1) + 6 ^ 2 * (nm_order (y 2) + 6 ^ 2 * nm_order (y 3))) = nm_canon (code (cat ν)) -/ rfl
  --> ⊢ y 3 = code (side 1 (ν 3))
  all_goals simp only [y, cat, fun e i => code_split ((lens t e i).trans (two i)), Matrix.cons_val]

theorem N_le (H : Light) (h : nm_on a b ≠ 0) (x) :
    ∑ ν ∈ tuples univ ![a, a, b, b] with code (cat ν) = x, mass (under a b) ν ≤ (nm_w0 ^ (a + b) / 4194304 * nm_N a b x) ^ 2 := by
  rw [nm_N, nm_size, if_neg h]; split
  --> h✝ : x < 6 ^ (2 * (a + b))
  --> ⊢ … ≤ (nm_w0 ^ (a + b) / 4194304 * ↑(if b = 2 then nm_recall (nm_canon x) else nm_lump a b x)) ^ 2
  · split
    swap; /-> h✝ : ¬b = 2  ⊢ … ≤ (nm_w0 ^ (a + b) / 4194304 * ↑(nm_lump a b x)) ^ 2 -/ exact lump_le H h x
    --> h✝ : b = 2  ⊢ … ≤ (nm_w0 ^ (a + b) / 4194304 * ↑(nm_recall (nm_canon x))) ^ 2
    obtain ⟨rfl, rfl⟩ : a = 2 ∧ b = 2 := by have := on_le h; /-> this : a < 3 ∧ b < a + 1 -/ omega
    --> ⊢ ∑ ν ∈ tuples univ ![2, 2, 2, 2] with code (cat ν) = x, mass (under 2 2) ν ≤ (nm_w0 ^ (2 + 2) / 4194304 * ↑(nm_recall (nm_canon x))) ^ 2
    grw [canon_le H h, lump_le H h]; /-> ⊢ (nm_w0 ^ (2 + 2) / 4194304 * ↑(nm_lump 2 2 (nm_canon x))) ^ 2 ≤ … -/ simp +contextual [nm_recall, nm_memo]
  --> h✝ : ¬x < 6 ^ (2 * (a + b))  ⊢ … ≤ (nm_w0 ^ (a + b) / 4194304 * ↑0) ^ 2
  rw [filter_false_of_mem fun ν h e => by have := mem_range.1 (code_mem' ν h); /-> ν : Legs;  h : ν ∈ tuples univ ![a, a, b, b];  e : code (cat ν) = x;  this : code (cat ν) < 6 ^ (2 * (a + b))  ⊢ False -/ omega]
  --> ⊢ ∑ ν ∈ ∅, mass (under a b) ν ≤ (nm_w0 ^ (a + b) / 4194304 * ↑0) ^ 2
  exact sum_empty.trans_le (sq_nonneg _)

theorem spread_eq {t} (h : ν ∈ tuples univ t) (i j k l) : nm_spread (t 0) (t 1) (t 2) i j k l (code (cat ν)) =
    6 ^ i * code (side 0 (ν 0)) + 6 ^ j * code (side 1 (ν 1)) + 6 ^ k * code (side 0 (ν 2)) + 6 ^ l * code (side 1 (ν 3)) := by
  simp only [nm_spread, cat, fun e i => code_split (lens h e i)]

theorem schur_le (H : Light) (h : nm_on a b ≠ 0) {β e} (t : β + e = ![a, a, b, b]) :
    OpBound (under a b) β e (nm_w0 ^ (a + b) / 4194304 * √(nm_schur a b (β 0) (β 1) (β 2) (β 3))) := by
  have N := t ▸ N_le H h
  --> N : ∀ (x : ℕ), ∑ ν ∈ tuples univ (β + e) with code (cat ν) = x, mass (under a b) ν ≤ (nm_w0 ^ (a + b) / 4194304 * ↑(nm_N a b x)) ^ 2
  have w0 : 0 < nm_w0 ^ (a + b) / 4194304 := by have := w0_pos; /-> this : 0 < nm_w0 -/ positivity
  generalize nm_w0 ^ _ / _ = w at *
  --> w : ℝ
  --> N : ∀ (x : ℕ), ∑ ν ∈ tuples univ (β + e) with code (cat ν) = x, mass (under a b) ν ≤ (w * ↑(nm_N a b x)) ^ 2
  --> w0 : 0 < w  ⊢ OpBound (under a b) β e (w * √(nm_schur a b (β 0) (β 1) (β 2) (β 3)))
  simp [funext_iff, Fin.forall_fin_succ] at t
  --> t : β 0 + e 0 = a ∧ β 1 + e 1 = a ∧ β 2 + e 2 = b ∧ β 3 + e 3 = b
  have s : a - β 0 = e 0 ∧ a - β 1 = e 1 ∧ b - β 2 = e 2 ∧ b - β 3 = e 3 := by omega
  unfold nm_schur; extract_lets m n row col u v
  --> m n : ℕ;  row col u v : ℕ → ℕ
  --> ⊢ OpBound (under a b) β e (w * √(↑(u m) * nm_schur.best a b n row col u v m))
  have k (x) : 0 < nm_schur.best a b n row col u v x ∧
      ∀ y < x, (∑ z ∈ range n, nm_N a b (row y + col z) * v z : ℕ) / (u y : ℝ) ≤ nm_schur.best a b n row col u v x := by
    clear_value n row col u v
    induction x with rw [nm_schur.best]
    --> ⊢ (0 < if 0 = 0 then 1e-6 else max (nm_schur.best a b n row col u v (0 - 1)) (↑(∑ z ∈ range n, nm_N a b (row (0 - 1) + col z) * v z) / ↑(u (0 - 1)))) ∧ ∀ y < 0, … ≤ if 0 = 0 then 1e-6 else max (nm_schur.best a b n row col u v (0 - 1)) (↑(∑ z ∈ range n, nm_N a b (row (0 - 1) + col z) * v z) / ↑(u (0 - 1)))
    | zero => norm_num
    | succ x ih =>
      --> ih : 0 < nm_schur.best a b n row col u v x ∧ ∀ y < x, ↑(∑ z ∈ range n, nm_N a b (row y + col z) * v z) / ↑(u y) ≤ nm_schur.best a b n row col u v x
      --> ⊢ (0 < if x + 1 = 0 then 1e-6 else max (nm_schur.best a b n row col u v (x + 1 - 1)) (↑(∑ z ∈ range n, nm_N a b (row (x + 1 - 1) + col z) * v z) / ↑(u (x + 1 - 1)))) ∧ ∀ y < x + 1, … ≤ if x + 1 = 0 then 1e-6 else max (nm_schur.best a b n row col u v (x + 1 - 1)) (↑(∑ z ∈ range n, nm_N a b (row (x + 1 - 1) + col z) * v z) / ↑(u (x + 1 - 1)))
      rw [if_neg x.add_one_ne_zero, Nat.add_sub_cancel, Nat.forall_lt_succ_right]
      exact ⟨lt_max_of_lt_left ih.1, fun y h => le_max_of_le_left (ih.2 y h), le_max_right ..⟩
  obtain ⟨B0, k⟩ := k m
  --> B0 : 0 < nm_schur.best a b n row col u v m
  --> k : ∀ y < m, ↑(∑ z ∈ range n, nm_N a b (row y + col z) * v z) / ↑(u y) ≤ nm_schur.best a b n row col u v m
  generalize nm_schur.best a b n row col u v m = B at B0 k ⊢
  --> B : ℝ;  B0 : 0 < B;  k : ∀ y < m, ↑(∑ z ∈ range n, nm_N a b (row y + col z) * v z) / ↑(u y) ≤ B
  --> ⊢ OpBound (under a b) β e (w * √(↑(u m) * B))
  have u0 (y) : (0 : ℝ) < u y := Nat.cast_pos.2 (Nat.add_one_pos _)
  have hv (z) : v z = (∑ y ∈ range m, nm_N a b (row y + col z) * u y) / u m + 1 := rfl
  clear_value u v
  have := u0 m
  --> this : 0 < ↑(u m)
  refine op_lumps (I := range m) (J := range n) (A := (code <| cat ·)) (B := (code <| cat ·)) (N := fun y z => w * nm_N a b (row y + col z))
    (v := fun z => w * (u m * v z)) (by positivity) (fun _ => code_mem) (fun _ h => by simpa only [n, s] using code_mem h)
    (fun _ _ => by positivity) u0 (fun _ => by rw [hv]; positivity) (fun y z => le_trans ?_ (N _)) (fun z => ?_) fun y h => ?_
  --> y z : ℕ
  --> ⊢ (∑ μ ∈ tuples univ β with code (cat μ) = y, ∑ ν ∈ tuples univ e with code (cat ν) = z, mass (under a b) fun i => μ i ++ ν i) ≤ ∑ ν ∈ tuples univ (β + e) with code (cat ν) = row y + col z, mass (under a b) ν
  · simp only [sum_filter, sum_tuples_add, ite_sum_zero, ← ite_and]
    --> ⊢ (∑ x ∈ tuples univ β, ∑ x_1 ∈ tuples univ e, if code (cat x) = y ∧ code (cat x_1) = z then mass (under a b) fun i => x i ++ x_1 i else 0) ≤ ∑ μ ∈ tuples univ β, ∑ ν ∈ tuples univ e, if code (cat fun i => μ i ++ ν i) = row y + col z then … else 0
    refine sum_le_sum fun μ hμ => sum_le_sum fun ν hν => ?_
    --> μ : Legs;  hμ : μ ∈ tuples univ β;  ν : Legs;  hν : ν ∈ tuples univ e
    --> ⊢ (if code (cat μ) = y ∧ code (cat ν) = z then … else 0) ≤ if code (cat fun i => μ i ++ ν i) = row y + col z then mass (under a b) fun i => μ i ++ ν i else 0
    split
    swap; /-> h✝ : ¬(code (cat μ) = y ∧ code (cat ν) = z)  ⊢ 0 ≤ if code (cat fun i => μ i ++ ν i) = row y + col z then mass (under a b) fun i => μ i ++ ν i else 0 -/ exact ite_nonneg (mass_nonneg ..) le_rfl
    --> h✝ : code (cat μ) = y ∧ code (cat ν) = z  ⊢ (mass (under a b) fun i => μ i ++ ν i) ≤ …
    obtain ⟨rfl, rfl⟩ := ‹_ = y ∧ _›
    --> h✝ : code (cat μ) = code (cat μ) ∧ code (cat ν) = code (cat ν)
    --> ⊢ … ≤ if code (cat fun i => μ i ++ ν i) = row (code (cat μ)) + col (code (cat ν)) then … else 0
    refine (if_pos ?_).ge
    --> ⊢ code (cat fun i => μ i ++ ν i) = row (code (cat μ)) + col (code (cat ν))
    have d (e l r) : side e (l ++ r) = side e l ++ side e r := List.map_append
    simp only [row, col, s, spread_eq hμ, spread_eq hν]
    --> ⊢ code (cat fun i => μ i ++ ν i) = 6 ^ 0 * code (side 0 (μ 0)) + 6 ^ a * code (side 1 (μ 1)) + 6 ^ (a + a) * code (side 0 (μ 2)) + 6 ^ (a + a + b) * code (side 1 (μ 3)) + (6 ^ β 0 * code (side 0 (ν 0)) + 6 ^ (a + β 1) * code (side 1 (ν 1)) + 6 ^ (a + a + β 2) * code (side 0 (ν 2)) + 6 ^ (a + a + b + β 3) * code (side 1 (ν 3)))
    obtain ⟨t0, t1, t2, -⟩ := t
    --> t0 : β 0 + e 0 = a;  t1 : β 1 + e 1 = a;  t2 : β 2 + e 2 = b
    rw [show a + a + b = β 0 + e 0 + β 1 + e 1 + β 2 + e 2 by omega, show a + a = β 0 + e 0 + β 1 + e 1 by omega, ← t0]
    simp only [cat, d, code_append, List.length_append, lens hμ, lens hν]; ring
  --> z : ℕ  ⊢ ∑ y ∈ range m, w * ↑(nm_N a b (row y + col z)) * ↑(u y) ≤ w * (↑(u m) * ↑(v z))
  · simp only [mul_assoc, ← mul_sum, hv]; gcongr
    --> ⊢ ∑ i ∈ range m, ↑(nm_N a b (row i + col z)) * ↑(u i) ≤ ↑(u m) * ↑((∑ y ∈ range m, nm_N a b (row y + col z) * u y) / u m + 1)
    exact_mod_cast (Nat.lt_mul_div_succ _ (Nat.cast_pos.1 this)).le
  --> y : ℕ;  h : y ∈ range m
  --> ⊢ ∑ z ∈ range n, w * ↑(nm_N a b (row y + col z)) * (w * (↑(u m) * ↑(v z))) ≤ (w * √(↑(u m) * B)) ^ 2 * ↑(u y)
  rw [mul_pow, Real.sq_sqrt (by positivity), mul_assoc, mul_assoc]
  --> ⊢ ∑ z ∈ range n, w * ↑(nm_N a b (row y + col z)) * (w * (↑(u m) * ↑(v z))) ≤ w ^ 2 * (↑(u m) * (B * ↑(u y)))
  grw [← (div_le_iff₀ (u0 y)).1 (k y (mem_range.1 h))]
  --> ⊢ … ≤ w ^ 2 * (↑(u m) * ↑(∑ z ∈ range n, nm_N a b (row y + col z) * v z))
  push_cast [mul_sum]; /-> ⊢ … ≤ ∑ i ∈ range n, w ^ 2 * (↑(u m) * (↑(nm_N a b (row y + col i)) * ↑(v i))) -/ exact sum_le_sum fun _ _ => le_of_eq (by ring)

theorem ten_le (H : Light) : hsSq J ![1, 1, 0, 0] ≤ nm_ten := by
  have e (n) : ∑ m, legProd weight ![[n], [m], [], []] * ‖J ![[n], [m], [], []]‖ ^ 2 = (weight n * ‖J ![[n], [n], [], []]‖) ^ 2 := by
    rw [Fintype.sum_eq_single n fun m h => by simp [not_imp_comm.1 (And.left ∘ @J_legal ![[n], [m], [], []]) (by simpa using h.symm)]]
    --> ⊢ legProd weight ![[n], [n], [], []] * ‖J ![[n], [n], [], []]‖ ^ 2 = (weight n * ‖J ![[n], [n], [], []]‖) ^ 2
    simp [legProd, Fin.prod_univ_four]; /-> ⊢ weight n * weight n * ‖J ![[n], [n], [], []]‖ ^ 2 = (weight n * ‖J ![[n], [n], [], []]‖) ^ 2 -/ ring
  have k (m) (h : 0 < m ∧ m < 65536) {n} (e : freq m = n) : (weight n * ‖J ![[n], [n], [], []]‖) ^ 2 ≤ nm_two m := by
    have w : word m = [n] := by simpa [word_zero, e] using word_cons h.1 h.2 0
    have := weight_pos n
    --> this : 0 < weight n
    have k := @H.ok.entry m m 0 0 1 0 ⟨by simp, by simp [w, word_zero]⟩
    --> k : Entry m m 0 0 1 0 (vx_find m m 0 0) (vx_class (vx_find m m 0 0)) (legs m m 0 0)
    rw [legs, w, word_zero] at k
    --> k : Entry m m 0 0 1 0 (vx_find m m 0 0) (vx_class (vx_find m m 0 0)) ![[n], [n], [], []]
    grw [nm_two, ← level_freq h.2, u_weight_eq, weight_level, e, major_eq H.ok k.lt, if_neg one_ne_zero]
    --> ⊢ … ≤ (weight n * (‖approx (vx_find m m 0 0)‖ + ↑(nm_tol (vx_class (vx_find m m 0 0))) / 4194304 + vx_err (vx_class (vx_find m m 0 0)))) ^ 2
    gcongr; grw [← k.err, ← norm_sub_norm_le, ← Nat.cast_nonneg]; /-> ⊢ ‖J ![[n], [n], [], []]‖ ≤ ‖approx (vx_find m m 0 0)‖ + 0 / 4194304 + (‖J ![[n], [n], [], []]‖ - ‖approx (vx_find m m 0 0)‖) -/ simp
  simp only [hsSq, sum_tuples, Matrix.cons_val, sum_lists_succ, lists_zero, sum_singleton, e]
  --> ⊢ ∑ x, (weight x * ‖J ![[x], [x], [], []]‖) ^ 2 ≤ nm_ten
  have := weight_pos (8192 : ℕ)
  --> this : 0 < weight ↑8192
  rw [nm_ten, u_weight_eq]
  --> ⊢ … ≤ ∑ l ∈ range 8192, (nm_two (32768 + l) + nm_two (32767 - l)) + weight ↑8192 * vx_sup 1 0 0 ^ 2 / 65536
  refine (sum_freq_le (L := 8192) (by simp) (by simp [M_lit]) le_rfl (mul_nonneg this.le (sq_nonneg (vx_sup 1 0 0))) fun n h => ?_).trans
    (add_le_add (sum_le_sum fun l hl => ?_) (le_of_eq (by ring)))
  --> n : Freq;  h : 8192 ≤ level n
  --> ⊢ (weight n * ‖J ![[n], [n], [], []]‖) ^ 2 ≤ 0 + weight ↑8192 * vx_sup 1 0 0 ^ 2 / chord n ^ 2
  · have := weight_pos n; have := chord_pos n
    --> this✝ : 0 < weight n;  this : 0 < chord n
    grw [H.ok.sup 1 (by simp) 0 (by simp) _ (by simp [mem_tuples, Fin.forall_fin_succ]) 0, mul_pow, sq, mul_assoc, zero_add, div_eq_inv_mul]
    --> ⊢ weight n * (weight n * vx_sup 1 0 0 ^ 2) ≤ (chord n ^ 2)⁻¹ * (weight ↑8192 * vx_sup 1 0 0 ^ 2)
    gcongr
    --> ⊢ weight n ≤ (chord n ^ 2)⁻¹
    · rw [weight, one_div]; gcongr; norm_num
    --> ⊢ weight n ≤ weight ↑8192
    · exact weight_anti (by rwa [level_natCast (by simp [M_lit])])
  --> l : ℕ;  hl : l ∈ range 8192
  --> ⊢ (weight ↑l * ‖J ![[↑l], [↑l], [], []]‖) ^ 2 + (weight (-1 - ↑l) * ‖J ![[-1 - ↑l], [-1 - ↑l], [], []]‖) ^ 2 ≤ nm_two (32768 + l) + nm_two (32767 - l)
  rw [mem_range] at hl
  --> hl : l < 8192
  exact add_le_add (k _ (by omega) (by simp [freq])) (k _ (by omega) (by rw [freq, Nat.cast_sub (by omega)]; /-> ⊢ ↑32767 - ↑l - 32768 = -1 - ↑l -/ ring))

end
end Hub.Norms
end

section -- Hub.Norms.Main
namespace Hub.Norms
open Finset Numerics Oracle Model

structure Input : Prop extends Light where
  loc : NumLocal.Facts
  gen : NumGen.Facts
  rest : NumRest.Facts

variable {a b : ℕ} {β e : Count}

theorem hs_le (H : Input) (a b) : 0 < nm_hs a b ∧ hsSq J ![a, a, b, b] ≤ nm_hs a b ^ 2 :=
  (hs_bound H.loc H.gen a b).imp_right (le_trans (sum_le_sum fun ν _ => by
    --> ⊢ legProd weight ν * ‖J ν‖ ^ 2 ≤ legProd weight ν * ‖moment g₀ T₀ ν‖ ^ 2
    have := legProd_weight_pos ν
    --> this : 0 < legProd weight ν
    grw [J, vertex, norm_div, ← H.ok.one_le, div_one]))

theorem h0_le (H : Input) (a b) : 0 < nm_h0 a b ∧ hsSq J ![a, a, b, b] ≤ nm_h0 a b ^ 2 := by
  rw [nm_h0]; split_ifs with h
  --> h : a = 1 ∧ b = 0  ⊢ 0 < √nm_ten + 1e-12 ∧ hsSq J ![a, a, b, b] ≤ (√nm_ten + 1e-12) ^ 2
  · refine ⟨by positivity, ?_⟩
    --> ⊢ hsSq J ![a, a, b, b] ≤ (√nm_ten + 1e-12) ^ 2
    grw [h.1, h.2, ten_le H.1, ← Real.sqrt_le_left (by positivity)]; /-> ⊢ √nm_ten ≤ √nm_ten + 1e-12 -/ norm_num
  --> h : ¬(a = 1 ∧ b = 0)  ⊢ 0 < nm_hs a b ∧ hsSq J ![a, a, b, b] ≤ nm_hs a b ^ 2
  exact hs_le H a b

theorem op_min {f c d} (h : OpBound f β e c) (k : OpBound f β e d) : OpBound f β e (min c d) := min_rec' _ h k

theorem one_le (H : Input) (t : β + e = ![a, a, b, b]) : OpBound J β e (nm_one a b (β 0) (β 1) (β 2) (β 3)) := by
  unfold nm_one; extract_lets m
  --> m : ℝ
  --> ⊢ OpBound J β e (if a < 4 ∧ b < min a 2 + 1 then min (nm_h0 a b / m) (nm_light (β 0) (β 1) (β 2) (β 3) a b + nm_rest a b / m) else nm_h0 a b / m)
  have k {f c} (p : ∀ {μ ν : Legs}, (∀ i, (μ i).Perm (ν i)) → ‖f μ‖ = ‖f ν‖) (l : ∀ {ν}, f ν ≠ 0 → Legal ν)
      (h : 0 < c ∧ hsSq f ![a, a, b, b] ≤ c ^ 2) : OpBound f β e (c / m) := by
    rw [← t] at h
    --> h : 0 < c ∧ hsSq f (β + e) ≤ c ^ 2
    let P (n : ℕ) := OpBound f β e (c / √(n + 1 : ℕ))
    have q (i) : P (nm_pauli (![a, a, b, b] i) (β i)) := by
      rw [nm_pauli, ← t]; split
      --> h✝ : β i = 0  ⊢ P 0
      · simpa [P] using OpBound.of_hsSq h.1 h.2
      --> h✝ : ¬β i = 0  ⊢ P ((β + e) i - β i)
      · simpa [P] using op_pauli p l h.1 h.2 i ‹_›
    exact max_rec' P (max_rec' P (q 0) (q 1)) (max_rec' P (q 2) (q 3))
  have h := h0_le H a b
  --> h : 0 < nm_h0 a b ∧ hsSq J ![a, a, b, b] ≤ nm_h0 a b ^ 2
  have j := k J_antisym.norm_perm J_legal h
  --> j : OpBound J β e (nm_h0 a b / m)
  split_ifs with l
  swap; /-> l : ¬(a < 4 ∧ b < min a 2 + 1)  ⊢ OpBound J β e (nm_h0 a b / m) -/ exact j
  --> l : a < 4 ∧ b < min a 2 + 1
  --> ⊢ OpBound J β e (min (nm_h0 a b / m) (nm_light (β 0) (β 1) (β 2) (β 3) a b + nm_rest a b / m))
  have G : Job a b := ⟨H.rest, H.ok, l.1, l.2⟩
  have r := k (fun p => by rw [excess_perm p]) (fun h => J_legal (G.ne_zero (by simpa using h))) G.rest_le
  --> r : OpBound (fun x => ↑(excess a b x)) β e (nm_rest a b / m)
  refine op_min j ?_
  --> ⊢ OpBound J β e (nm_light (β 0) (β 1) (β 2) (β 3) a b + nm_rest a b / m)
  rw [nm_light]; split_ifs with o
  --> o : nm_on a b = 0  ⊢ OpBound J β e (0 + nm_rest a b / m)
  · exact r.mono zero_le_one (by simp [excess, major, nm_major, o]) (by simp)
  --> o : ¬nm_on a b = 0
  --> h✝ : max (β 0) (β 1) ≤ a ∧ max (β 2) (β 3) ≤ b ∧ nm_rank (β 0) (β 1) (β 2) (β 3) = min (nm_least (a - b) (β 0) (β 1) (β 2) (β 3)) (nm_least (a - b) (a - β 0) (a - β 1) (b - β 2) (b - β 3))
  --> ⊢ OpBound J β e (nm_w0 ^ (a + b) / 4194304 * √(nm_schur a b (β 0) (β 1) (β 2) (β 3)) + nm_rest a b / m)
  · refine (schur_le H.1 o t).add r fun ν _ => ?_
    --> ν : Fin 4 → List Freq;  x✝ : ν ∈ tuples univ (β + e)  ⊢ ‖J ν‖ ≤ ‖under a b ν‖ + ‖↑(excess a b ν)‖
    grw [← Complex.re_le_norm (under ..), ← Complex.re_le_norm (excess ..)]; clear * -; simp [under, excess]; /-> ⊢ ‖J ν‖ ≤ min ‖J ν‖ (major a b ν) + max 0 (‖J ν‖ - major a b ν) -/ grind
  --> o : ¬nm_on a b = 0
  --> h✝ : ¬(max (β 0) (β 1) ≤ a ∧ max (β 2) (β 3) ≤ b ∧ nm_rank (β 0) (β 1) (β 2) (β 3) = min (nm_least (a - b) (β 0) (β 1) (β 2) (β 3)) (nm_least (a - b) (a - β 0) (a - β 1) (b - β 2) (b - β 3)))
  --> ⊢ OpBound J β e (nm_h0 a b + nm_rest a b / m)
  exact (OpBound.of_hsSq h.1 (t ▸ h.2)).add r (by simp)

theorem both_le (H : Input) (t : β + e = ![a, a, b, b]) : OpBound J β e (nm_both a b (β 0) (β 1) (β 2) (β 3)) := by
  refine op_min (one_le H t) (op_symm J_antisym ?_)
  --> ⊢ OpBound J e β (nm_one a b (a - β 0) (a - β 1) (b - β 2) (b - β 3))
  have := one_le H ((add_comm ..).trans t)
  --> this : OpBound J e β (nm_one a b (e 0) (e 1) (e 2) (e 3))
  simp [funext_iff, Fin.forall_fin_succ] at t
  --> t : β 0 + e 0 = a ∧ β 1 + e 1 = a ∧ β 2 + e 2 = b ∧ β 3 + e 3 = b
  convert this using 2 <;> omega

theorem four_le (H : Input) (t : β + e = ![a, a, b, b]) : OpBound J β e (nm_four a b (β 0) (β 1) (β 2) (β 3)) := by
  refine op_min (both_le H t) (op_perm (.subLeft 1) (fun ν => congrArg (· / _) (moment_reverse g₀ T₀ ν)) (both_le H (a := a) (b := b) ?_))
  --> ⊢ β ∘ ⇑(Equiv.subLeft 1) + e ∘ ⇑(Equiv.subLeft 1) = ![a, a, b, b]
  rw [← Pi.add_comp, t]; ext i; /-> i : Fin 4  ⊢ (![a, a, b, b] ∘ ⇑(Equiv.subLeft 1)) i = ![a, a, b, b] i -/ fin_cases i <;> rfl

theorem any_le (H : Input) (t : β + e = ![a, a, b, b]) : OpBound J β e (nm_any a b (β 0) (β 1) (β 2) (β 3)) := by
  refine op_min (four_le H t) (op_perm (.addRight 2) (fun ν => congrArg (· / _) (moment_flip g₀ T₀ ν)) (four_le H (a := b) (b := a) ?_))
  --> ⊢ β ∘ ⇑(Equiv.addRight 2) + e ∘ ⇑(Equiv.addRight 2) = ![b, b, a, a]
  rw [← Pi.add_comp, t]; ext i; /-> i : Fin 4  ⊢ (![a, a, b, b] ∘ ⇑(Equiv.addRight 2)) i = ![b, b, a, a] i -/ fin_cases i <;> rfl

theorem normsOK (loc : NumLocal.Facts) (gen : NumGen.Facts) (conv : NumConv.Facts) (rest : NumRest.Facts) (light : NumLight.Facts) (f : NumSplit.Facts)
    (ok : VertexOK) : NormsOK := by
  have H : Input := ⟨⟨conv, light, ok⟩, loc, gen, rest⟩
  have k {a b p q r t} (h : max (max a b) (max (max p q) (max r t)) < 7) :
      nm_any a b (min p a) (min q a) (min r b) (min t b) ≤ nm_c0 a b p q r t ∧ 0 < nm_c0 a b p q r t ∧ nm_c0 a b p q r t ≤ nm_h a b := by
    have := f.1 (7 * a + b) (by omega) p (by omega) q (by omega) r (by omega) t (by omega)
    --> this : nm_any ((7 * a + b) / 7) ((7 * a + b) % 7) (min p ((7 * a + b) / 7)) (min q ((7 * a + b) / 7)) (min r ((7 * a + b) % 7)) (min t ((7 * a + b) % 7)) ≤ nm_c0 ((7 * a + b) / 7) ((7 * a + b) % 7) p q r t ∧ 0 < nm_c0 ((7 * a + b) / 7) ((7 * a + b) % 7) p q r t ∧ nm_c0 ((7 * a + b) / 7) ((7 * a + b) % 7) p q r t ≤ nm_h ((7 * a + b) / 7) ((7 * a + b) % 7)
    rwa [show (7 * a + b) / 7 = a by omega, show (7 * a + b) % 7 = b by omega] at this
  have p (a b) : 0 < nm_h a b := by rw [nm_h]; split; /-> h✝ : max a b < 7  ⊢ 0 < nm_c0 a b 0 0 0 0 -/ exacts [(k (by omega)).2.1, (hs_le H a b).1]
  refine ⟨fun β e n _ => ?_, ?_, ?_, p⟩
  --> β e : Count;  n : Neutral (β + e);  x✝ : β + e ≠ 0  ⊢ OpBound (vertex g₀ T₀) β e (c₀ β e)
  · have t : β + e = ![β 0 + e 0, β 0 + e 0, β 2 + e 2, β 2 + e 2] := by ext i; fin_cases i; /-> ⊢ (β + e) ((fun i => i) ⟨0, ⋯⟩) = ![β 0 + e 0, β 0 + e 0, β 2 + e 2, β 2 + e 2] ((fun i => i) ⟨0, ⋯⟩) -/ exacts [rfl, n.1.symm, rfl, n.2.symm]
    rw [c₀, nm_c]; split
    --> h✝ : max (max (β 0 + e 0) (β 2 + e 2)) (max (max (β 0) (β 1)) (max (β 2) (β 3))) < 7
    --> ⊢ OpBound (vertex g₀ T₀) β e (nm_c0 (β 0 + e 0) (β 2 + e 2) (β 0) (β 1) (β 2) (β 3))
    · exact (any_le H t).mono zero_le_one (by simp [J]) ((k ‹_›).1.trans_eq' (by simp [Neutral] at n ⊢; /-> n : β 0 + e 0 = β 1 + e 1 ∧ β 2 + e 2 = β 3 + e 3  ⊢ nm_any (β 0 + e 0) (β 2 + e 2) (β 0) (min (β 1) (β 0 + e 0)) (β 2) (min (β 3) (β 2 + e 2)) = nm_any (β 0 + e 0) (β 2 + e 2) (β 0) (β 1) (β 2) (β 3) -/ congr 1 <;> omega))
    --> h✝ : ¬max (max (β 0 + e 0) (β 2 + e 2)) (max (max (β 0) (β 1)) (max (β 2) (β 3))) < 7
    --> ⊢ OpBound (vertex g₀ T₀) β e (nm_h (β 0 + e 0) (β 2 + e 2))
    rw [nm_h, if_neg (by simp [Neutral] at n; /-> n : β 0 + e 0 = β 1 + e 1 ∧ β 2 + e 2 = β 3 + e 3  ⊢ ¬max (β 0 + e 0) (β 2 + e 2) < 7 -/ omega)]
    --> ⊢ OpBound (vertex g₀ T₀) β e (nm_hs (β 0 + e 0) (β 2 + e 2))
    exact .of_hsSq (hs_le H ..).1 (t ▸ (hs_le H ..).2)
  --> ⊢ ∀ (a b p q r t : ℕ), 0 ≤ nm_c a b p q r t
  all_goals intros; rw [nm_c]; split
  --> a✝ b✝ p✝ q✝ r✝ t✝ : ℕ;  h✝ : max (max a✝ b✝) (max (max p✝ q✝) (max r✝ t✝)) < 7
  --> ⊢ 0 ≤ nm_c0 a✝ b✝ p✝ q✝ r✝ t✝
  exacts [(k ‹_›).2.1.le, (p ..).le, (k ‹_›).2.2, le_rfl]

end Hub.Norms
end

section -- Hub.Leaf.Mirror
/-! Each local definition `f` of `lf_graph` becomes an opaque constant with an equation `f_def`. -/

namespace Hub.Leaf

class Gr where
  (q bulk : ℕ) (x y b : ℝ) (k : ℕ) (e : ℕ → ℕ)

export Gr (k)

/-- A finished term: its weight, a guess at it, its cells and their lifts. -/
structure Tm where
  (t guess : ℝ) (cell z : ℕ → ℕ)

open Lean Meta

def define (name : Name) (v : Expr) : MetaM Simp.Result := do
  let ctx ← (← getLCtx).getFVars.filterM fun x => pure (v.containsFVar x.fvarId!)
  let value ← mkLambdaFVars ctx v
  let type ← inferType value
  let p := mkApp2 (.const ``Eq [1]) type value
  let app (n : Name) := mkApp2 (.const n [1]) type p
  let w := mkConst (name ++ `wrapped)
  addDecl <| .opaqueDecl <| mkOpaqueValEx w.constName [] (app ``Subtype) (mkApp2 (app ``Subtype.mk) value (← mkEqRefl value)) false []
  addDecl <| .defnDecl <| mkDefinitionValEx name [] type (.app (app ``Subtype.val) w) (.regular 1) .safe [name]
  let proof := (← ctx.foldlM mkCongrFun <| ← mkExpectedTypeHint (.app (app ``Subtype.property) w) (← mkEq value (mkConst name)))
  lambdaTelescope v fun xs b => do
    addDecl <| .thmDecl <| mkTheoremValEx (name.appendAfter "_def") [] (← mkForallFVars (ctx ++ xs) (← mkEq (mkAppN (mkConst name) (ctx ++ xs)) b))
      (← mkLambdaFVars (ctx ++ xs) (← mkEqSymm (← xs.foldlM mkCongrFun proof))) []
  modifyEnv (addNoncomputable · name)
  setIrreducibleAttribute name
  enableRealizationsForConst name
  eqnsAttribute.add name #[name.appendAfter "_def"]
  return {expr := mkAppN (mkConst name) ctx, proof? := proof}

def under (n : Name) (v : Expr) (f : Expr → MetaM (Array Expr)) : MetaM (Array Expr) := do
  withLocalDecl (n.updatePrefix .anonymous) (if n == ``Gr then .instImplicit else .default) (← inferType v) fun x => return (← f x).map (·.replaceFVar x v)

/-- Unification would expand the `let`s. -/
def bindVar (x : Expr) (r : Expr × Simp.Result) : MetaM (Expr × Simp.Result) := do
  let as ← #[mkConst ``Real, r.1, r.2.expr, ← r.2.getProof].set! 0 (← inferType r.2.expr) |>.mapM (mkLambdaFVars #[x] ·)
  return (as[1]!, {expr := as[2]!, proof? := mkAppN (.app (.const ``funext [1, 1]) (← inferType x)) as})

/-- `σ` has the variables to replace, and their values. -/
def replace (σ : List (Expr × Simp.Result)) (e : Expr) : MetaM Simp.Result := do
  let (xs, rs) := (σ.filter (e.containsFVar ·.1.fvarId!)).toArray.unzip
  let r ← rs.foldlM Simp.mkCongr {expr := ← mkLambdaFVars xs e}
  let e' := e.replaceFVars xs (rs.map (·.expr))
  return {expr := e', proof? := ← mkExpectedTypeHint (← r.getProof) (← mkEq e e')}

def Each {α : Type} (p q : α → Prop) : Prop := ∀ x, p x → q x

/-- The second kernel expands `let`s, and can take exponential time to compare a term with a copy of it. So values stay at their
original de Bruijn depth, and all reasoning is in a lemma about abstract `pairs` (variable, equation), which `use` applies. -/
structure Lets where
  ns : Name
  σ : List (Expr × Simp.Result)
  (vars pairs hyps : Array Expr)
  use : Expr

mutual
/-- A fact about `x`, its proof for `x = v`, a value, and a proof from `hole` (the fact) that `x` has that value. -/
partial def mirrorFun (c : Lets) (x v hole : Expr) : MetaM (Expr × Expr × Simp.Result) := lambdaTelescope v fun xs e => do
  let σ := c.σ.toArray.filter (v.containsFVar ·.1.fvarId!)
  withLocalDeclsDND (← σ.mapM fun (x, r) => return (`h, ← mkEq x r.expr)) fun hs => do
    let vars := c.vars ++ xs
    let r ← mirror ⟨c.ns, (σ.zipWith (fun (x, r) h => (x, {r with proof? := some h})) hs).toList, vars, #[], hs, mkAppN hole vars⟩ e
    let f := mkLambda `H .default (← mkForallFVars vars r[3]!) ((← mkLambdaFVars vars r[4]!).abstract #[hole])
    let p ← xs.foldrM bindVar (mkAppN x xs, {expr := r[0]!, proof? := mkAppN hole (xs ++ (← σ.mapM (·.2.getProof)))})
    return (← mkForallFVars xs (r[1]!.beta #[mkAppN x xs]), mkAppN (.app f (← mkLambdaFVars vars r[2]!)) c.vars, p.2)

/-- The new value, the conclusion, the lemma's proof and statement, and its use. -/
partial def mirror (c : Lets) : Expr → MetaM (Array Expr)
  | .letE n t v b _ => withLocalDeclD n t fun x => do
    let hole := mkFVar (← mkFreshFVarId)
    let (p, q, a) ← if n ∈ [`run, `term, `slow, `once] then (fun (p, r) => (mkLambda n .default t (p.abstract #[x]), r)) <$> mirrorFun c x v hole else do
      let a ← replace c.σ v
      pure (mkApp2 (.const ``Eq [1]) t v, ← mkEqRefl x, {a with proof? := mkApp6 (.const ``Eq.trans [1]) t x v a.expr (mkApp4 (.const ``Eq.symm [1]) t v x hole) (← a.getProof)})
    withLocalDeclD `g (.app p x) fun g => do
    let a ← {a with proof? := (← a.getProof).replaceFVar hole g : Simp.Result}.mkEqTrans (← define (c.ns ++ if n ∈ [`e, `cell, `z, `coin] then n.appendAfter "Of" else n) a.expr)
    withLetDecl `h (← mkEq x a.expr) (← a.getProof) fun h => do
    let go ns σ := mirror ⟨ns, σ, c.vars.push x, c.pairs ++ #[x, g], c.hyps.push h, mkApp2 c.use x q⟩ (b.instantiate1 x)
    let add (e : Expr) := (x, {expr := e, proof? := some h}) :: c.σ
    let r ← if n == `coin then under n a.expr (go c.ns ∘ add) else id do
      let σ := add a.expr
      let some S := [(`e, ``Gr), (`z, ``Tm)].lookup n | go c.ns σ
      let fields := getStructureFields (← getEnv) S
      let xs ← fields.mapM getFVarFromUserName
      let rs := xs.map fun x => (σ.lookup x).getD {expr := x}
      under S (mkAppN (mkConst (S ++ `mk)) (rs.map (·.expr))) fun s => do
        let τ ← (xs.zip (rs.zip fields)).mapM fun (x, r, n) => do
          let p := Expr.app (mkConst (S ++ n)) s
          return (x, {expr := p, proof? := ← mkExpectedTypeHint (← r.getProof) (← mkEq x p)})
        go (if n == `z then S else c.ns) (τ.toList ++ σ.filter (!xs.contains ·.1))
    return r.extract 0 3 ++ #[mkApp3 (mkConst ``Each) t p (← mkLambdaFVars #[x] r[3]!), .letE n t v (r[4]!.abstract #[x]) false]
  | .mdata _ e => mirror c e
  | e => do
    let mut r ← replace c.σ e
    if c.ns == ``Tm && e.isAppOf ``ite then
      let d ← getFVarFromUserName `d2
      r ← r.mkEqTrans (← Simp.mkCongrFun (← define (c.ns ++ `finish) (← mkLambdaFVars #[d] r.expr)) d)
    let p ← withLocalDeclD `t (mkConst ``Real) fun t => do mkLambdaFVars #[t] (← mkForallFVars (← c.hyps.filterM (not <$> ·.fvarId!.isLetVar)) (← mkEq t r.expr))
    return #[r.expr, p, ← mkLambdaFVars (c.pairs ++ c.hyps) (← r.getProof) false false, .app p e, c.use]
end

run_meta do
  let (p, q, _) ← mirrorFun ⟨`Hub.Leaf, [], #[], #[], #[], default⟩ (mkConst ``Numerics.lf_graph) (← getConstInfo ``Numerics.lf_graph).value! (.fvar ⟨`H⟩)
  addDecl <| .thmDecl <| mkTheoremValEx `Hub.Leaf.graph_eq [] p q []

open Lean Elab.Tactic in
/-- Applies `t` to the definitions of `f1`, .., `fn`, starting from `this`. -/
scoped elab "climb" f:ident n:num t:term : tactic => do
  for i in [:n.getNat] do
    let name (s : String) := mkIdent (f.getId.appendAfter s!"{i + 1}{s}")
    evalTactic (← `(tactic| replace $(mkIdent `this) := $(⟨t.raw.rewriteBottomUp fun s =>
      if s.getId == `FN then name "" else if s.getId == `DEF then name "_def" else s⟩)))

end Hub.Leaf
end

section -- Hub.Leaf.Struct
namespace Hub.Leaf
noncomputable section
open Finset Numerics Prob Chance

variable [Gr] {h v c i l : ℕ}

class OK : Prop where
  base : NumLfBase.Facts
  env : NumLfEnv.Facts
  line : NumLfLine.Facts
  vertex : Oracle.VertexOK
  contour : ContourOK
  q_lt : Gr.q < 4096 * hy_nc
  k_le : k ≤ 48
  b_le : Gr.b ≤ 0.99
  good : bad = 0

abbrev mate (h : ℕ) := h + 1 - 2 * (h % 2)
def pre (v c i : ℕ) : Multiset ℕ := (Multiset.range i).map (nth v c)
abbrev grp (v c : ℕ) := pre v c (cnt v c)
def all (v : ℕ) : Multiset ℕ := (Multiset.range (2 * k)).filter (vtx · = v)

theorem fl_lt (h) : fl h < 4 := by rw [fl]; /-> ⊢ 2 * (Gr.e (h / 2) % 2) + h % 2 < 4 -/ omega
theorem role_eq (h) : role h = 4 ∨ role h = 5 := by rw [role]; /-> ⊢ (if vtx (h + 1 - 2 * (h % 2)) < vtx h then 5 else 4) = 4 ∨ (if vtx (h + 1 - 2 * (h % 2)) < vtx h then 5 else 4) = 5 -/ grind
theorem count_eq (s c n) : count s c n = n.count (key s · = c) := by simp [count, Nat.count_eq_card_filter_range]

theorem key_iff (hc : c < 6) : key (c / 4) h = 6 * v + c ↔ vtx h = v ∧ (fl h = c ∨ role h = c) := by
  rw [key]; /-> ⊢ (6 * vtx h + if c / 4 = 0 then fl h else role h) = 6 * v + c ↔ vtx h = v ∧ (fl h = c ∨ role h = c) -/ grind [fl_lt, role_eq]

theorem nth_pos (hh : h < 2 * k) (e : key (c / 4) h = 6 * v + c) : pos (c / 4) h < cnt v c ∧ nth v c (pos (c / 4) h) = h := by
  have : pos (c / 4) h < cnt v c := by simp only [pos, cnt, count_eq, e]; /-> ⊢ Nat.count (fun x => key (c / 4) x = 6 * v + c) h < Nat.count (fun x => key (c / 4) x = 6 * v + c) (2 * k) -/ exact Nat.count_strict_mono e hh
  rw [nth, if_pos this, sum_eq_single h] <;> simp [e, this, hh]
  --> ⊢ ∀ b < 2 * k, ¬b = h → key (c / 4) b = 6 * v + c → pos (c / 4) b = pos (c / 4) h → b = 0
  intro b _ n a; simp only [pos, count_eq, e, a]; /-> b : ℕ;  a✝ : b < 2 * k;  n : ¬b = h;  a : key (c / 4) b = 6 * v + c  ⊢ Nat.count (fun x => key (c / 4) x = 6 * v + c) b = Nat.count (fun x => key (c / 4) x = 6 * v + c) h → b = 0 -/ exact fun h => (n (Nat.count_injective (p := (key _ · = _)) a e h)).elim

theorem map_nth (hc : c < 6) : (List.range (cnt v c)).map (nth v c) = (List.range (2 * k)).filter fun h => vtx h = v ∧ (fl h = c ∨ role h = c) := by
  suffices ∀ n ≤ 2 * k, (List.range (count (c / 4) (6 * v + c) n)).map (nth v c) = (List.range n).filter (key (c / 4) · = 6 * v + c) by
    --> this : ∀ n ≤ 2 * k, List.map (nth v c) (List.range (count (c / 4) (6 * v + c) n)) = List.filter (fun x => decide (key (c / 4) x = 6 * v + c)) (List.range n)
    simp [cnt, this, key_iff hc]
  intro n hn
  --> n : ℕ;  hn : n ≤ 2 * k
  induction n with
  --> hn : 0 ≤ 2 * k
  --> ⊢ List.map (nth v c) (List.range (count (c / 4) (6 * v + c) 0)) = List.filter … (List.range 0)
  | zero => simp [count]
  | succ n ih =>
    --> ih : n ≤ 2 * k → List.map (nth v c) (List.range (count (c / 4) (6 * v + c) n)) = List.filter (fun x => decide (key (c / 4) x = 6 * v + c)) (List.range n)
    --> hn : n + 1 ≤ 2 * k
    --> ⊢ List.map (nth v c) (List.range (count (c / 4) (6 * v + c) (n + 1))) = List.filter … (List.range (n + 1))
    rw [count, sum_range_succ, ← count]
    --> ⊢ List.map (nth v c) (List.range (count (c / 4) (6 * v + c) n + if key (c / 4) n = 6 * v + c then 1 else 0)) = …
    have := @nth_pos _ n v c hn
    --> this : key (c / 4) n = 6 * v + c → pos (c / 4) n < cnt v c ∧ nth v c (pos (c / 4) n) = n
    split_ifs with e <;> simp [List.range_succ, e, ih (by omega), pos] at this ⊢
    --> e : key (c / 4) n = 6 * v + c
    --> this : count (c / 4) (6 * v + c) n < cnt v c ∧ nth v c (count (c / 4) (6 * v + c) n) = n
    --> ⊢ nth v c (count (c / 4) (6 * v + c) n) = n
    exact this.2

theorem grp_eq (hc : c < 6) : grp v c = (all v).filter fun h => fl h = c ∨ role h = c :=
  (congrArg Multiset.ofList (map_nth hc)).trans (by simp [all, Multiset.range, Bool.and_comm])

theorem all_eq (v) : all v = grp v 4 + grp v 5 ∧ all v = ∑ i : Fin 4, grp v i := by
  constructor <;> ext h <;> simp [Fin.sum_univ_four, grp_eq, Multiset.count_filter] <;> grind [fl_lt, role_eq]

theorem mem_grp (hc : c < 6) : h ∈ grp v c ↔ h < 2 * k ∧ vtx h = v ∧ (fl h = c ∨ role h = c) := by simp [grp_eq hc, all]; /-> ⊢ h < 2 * k → ((fl h = c ∨ role h = c) ∧ vtx h = v ↔ vtx h = v ∧ (fl h = c ∨ role h = c)) -/ tauto

theorem card_pre : (pre v c i).card = i := by simp [pre]
theorem pre_succ : pre v c (i + 1) = nth v c i ::ₘ pre v c i := by simp [pre]
theorem pre_le (h : i ≤ cnt v c) (hc : c < 6 := by omega) : pre v c i ≤ all v :=
  (Multiset.map_le_map (Multiset.range_le.2 h)).trans ((grp_eq hc).trans_le (Multiset.filter_le ..))

theorem nth_mem (h : i < cnt v c) (hc : c = 4 ∨ c = 5 := by simp) : nth v c i < 2 * k ∧ vtx (nth v c i) = v ∧ role (nth v c i) = c := by
  have := (@mem_grp _ (nth v c i) v c (by omega)).1 (Multiset.mem_map_of_mem _ (Multiset.mem_range.2 h))
  --> this : nth v c i < 2 * k ∧ vtx (nth v c i) = v ∧ (fl (nth v c i) = c ∨ role (nth v c i) = c)
  grind [fl_lt]

theorem nth_sent (hh : h < 2 * k) (e : role h = 5) : pos 1 h < cnt (vtx h) 5 ∧ nth (vtx h) 5 (pos 1 h) = h :=
  nth_pos (c := 5) hh (by simp [key, e])

theorem pos_nth (h : i < cnt v 5) : pos 1 (nth v 5 i) = i := by
  obtain ⟨a, b, c⟩ := nth_mem h
  --> a : nth v 5 i < 2 * k;  b : vtx (nth v 5 i) = v;  c : role (nth v 5 i) = 5
  have := b ▸ nth_sent a c
  --> this : pos 1 (nth v 5 i) < cnt v 5 ∧ nth v 5 (pos 1 (nth v 5 i)) = nth v 5 i
  refine Multiset.inj_on_of_nodup_map (show (grp v 5).Nodup from ?_) _ ?_ _ ?_ this.2 <;> simp [this, h, grp_eq, all, Multiset.Nodup.filter, Multiset.nodup_range]

theorem head_half : head l / 2 = l := by grind [head_def, role_eq]

variable [OK]

theorem half_ok (hh : h < 2 * k) : vtx h < nv ∧ label (vtx h) = tip h ∧ vtx (mate h) ≠ vtx h ∧ Gr.e (h / 2) / 8192 % 262144 ≠ 0 := by
  have := sum_eq_zero_iff.1 (Nat.add_eq_zero.1 (bad_def ▸ OK.good)).1 h (mem_range.2 hh)
  --> this : (if vtx h < nv ∧ label (vtx h) = tip h ∧ vtx (h + 1 - 2 * (h % 2)) ≠ vtx h ∧ Gr.e (h / 2) / 8192 % 262144 ≠ 0 then 0 else 1) = 0
  grind

theorem vec_ok (h : l ∈ range k) : vec (Gr.e l) ∈ reach := by
  have := (half_ok (h := 2 * l) (by simpa using h)).2.2.2
  --> this : Gr.e (2 * l / 2) / 8192 % 262144 ≠ 0
  simp [vec, mem_reach, Fin.forall_fin_succ, abs_le] at this ⊢; /-> this : ¬Gr.e l / 8192 % 262144 = 0  ⊢ (64 ∣ ↑(Gr.e l) / 8192 → 64 ∣ ↑(Gr.e l) / 524288 → ¬64 ∣ ↑(Gr.e l) / 33554432) ∧ (-63 ≤ ↑(Gr.e l) / 8192 % 64 ∧ ↑(Gr.e l) / 8192 % 64 ≤ 63) ∧ (-63 ≤ ↑(Gr.e l) / 524288 % 64 ∧ ↑(Gr.e l) / 524288 % 64 ≤ 63) ∧ -63 ≤ ↑(Gr.e l) / 33554432 % 64 ∧ ↑(Gr.e l) / 33554432 % 64 ≤ 63 -/ omega

theorem vert_ok (hv : v < nv) : (cnt v 0 = ty v / 7 ∧ cnt v 1 = ty v / 7 ∧ cnt v 2 = ty v % 7 ∧ cnt v 3 = ty v % 7) ∧ 0 < ty v ∧ ty v < 49 := by
  have := sum_eq_zero_iff.1 (Nat.add_eq_zero.1 (bad_def ▸ OK.good)).2 v (mem_range.2 hv)
  --> this : (if cnt v 1 = cnt v 0 ∧ cnt v 3 = cnt v 2 ∧ 0 < cnt v 0 + cnt v 2 ∧ cnt v 0 ≤ 6 ∧ cnt v 2 ≤ 6 then 0 else 1) = 0
  rw [ty]; split_ifs at this; /-> h✝ : cnt v 1 = cnt v 0 ∧ cnt v 3 = cnt v 2 ∧ 0 < cnt v 0 + cnt v 2 ∧ cnt v 0 ≤ 6 ∧ cnt v 2 ≤ 6;  this : 0 = 0  ⊢ (cnt v 0 = (7 * cnt v 0 + cnt v 2) / 7 ∧ cnt v 1 = (7 * cnt v 0 + cnt v 2) / 7 ∧ cnt v 2 = (7 * cnt v 0 + cnt v 2) % 7 ∧ cnt v 3 = (7 * cnt v 0 + cnt v 2) % 7) ∧ 0 < 7 * cnt v 0 + cnt v 2 ∧ 7 * cnt v 0 + cnt v 2 < 49 -/ omega

theorem card_all (hv : v < nv) : (all v).card = 2 * (ty v / 7 + ty v % 7) ∧ cnt v 4 + cnt v 5 = (all v).card ∧ (all v).card ≤ 24 := by
  have := (all_eq v).imp (congrArg Multiset.card) (congrArg Multiset.card)
  --> this : (all v).card = (grp v 4 + grp v 5).card ∧ (all v).card = (∑ i, grp v ↑i).card
  simp [Fin.sum_univ_four, card_pre] at this
  --> this : (all v).card = cnt v 4 + cnt v 5 ∧ (all v).card = cnt v 0 + cnt v 1 + cnt v 2 + cnt v 3
  have := vert_ok hv; /-> this : (cnt v 0 = ty v / 7 ∧ cnt v 1 = ty v / 7 ∧ cnt v 2 = ty v % 7 ∧ cnt v 3 = ty v % 7) ∧ 0 < ty v ∧ ty v < 49 -/ omega

theorem role_mate (hh : h < 2 * k) : role (mate h) + role h = 9 := by
  have := half_ok hh
  --> this : vtx h < nv ∧ label (vtx h) = tip h ∧ vtx (mate h) ≠ vtx h ∧ Gr.e (h / 2) / 8192 % 262144 ≠ 0
  simp only [role, show mate (mate h) = h by grind]; /-> ⊢ ((if vtx h < vtx (mate h) then 5 else 4) + if vtx (h + 1 - 2 * (h % 2)) < vtx h then 5 else 4) = 9 -/ grind

theorem head_ok (h : l < k) : role (head l) = 5 ∧ role (mate (head l)) = 4 := by
  have := role_mate (h := 2 * l) (by omega)
  --> this : role (mate (2 * l)) + role (2 * l) = 9
  rcases role_eq (2 * l) with e | e <;> simp [head, e, mate] at this ⊢ <;> omega

theorem head_eq (hh : h < 2 * k) : head (h / 2) = if role h = 5 then h else mate h := by
  have := role_mate hh; have := role_eq h
  --> this✝ : role (mate h) + role h = 9;  this : role h = 4 ∨ role h = 5
  rw [head]; obtain e | e : 2 * (h / 2) = h ∨ 2 * (h / 2) = mate h := by grind
  --> ⊢ 2 * (h / 2) + (5 - role (2 * (h / 2))) = if role h = 5 then h else mate h
  all_goals rw [e]; grind

theorem prod_all (g : ℕ → ℕ → ℝ) : ∏ v ∈ range nv, ((all v).map (g v)).prod =
    ∏ l ∈ range k, g (vtx (head l)) (head l) * g (vtx (mate (head l))) (mate (head l)) := by
  refine .trans (prod_congr rfl fun v _ => prod_congr rfl (by simp +contextual) (s₁ := {h ∈ range (2 * k) | vtx h = v})) <|
    (prod_fiberwise_of_maps_to (by simp +contextual [half_ok]) fun h => g (vtx h) h).trans ?_
  --> ⊢ ∏ i ∈ range (2 * k), g (vtx i) i = …
  induction k with
  --> ⊢ ∏ i ∈ range (2 * 0), g (vtx i) i = ∏ l ∈ range 0, …
  | zero => rfl
  --> n : ℕ
  --> ih : ∏ i ∈ range (2 * n), g (vtx i) i = ∏ l ∈ range n, g (vtx (head l)) (head l) * g (vtx (mate (head l))) (mate (head l))
  --> ⊢ ∏ i ∈ range (2 * (n + 1)), g (vtx i) i = ∏ l ∈ range (n + 1), …
  | succ n ih => rcases role_eq (2 * n) with e | e <;> simp [mul_add, prod_range_succ, ih, head, e, mate] <;> ring

end
end Hub.Leaf
end

section -- Hub.Leaf.Two
namespace Hub.Leaf
noncomputable section
open Finset Numerics Prob Chance

variable {α : Type} {S T : Set Src} {Y Y' : Draw → ℝ} {v w b c B : ℝ} {n : ℕ}

/-- `Y` is safe for a random value with mean `v` and bound `b`. -/
def Two (S : Set Src) (Y : Draw → ℝ) (v b : ℝ) : Prop := ∃ V, Lin S V v b ∧ Safe S (fun d => Y d - V d) 0

theorem two (h : Safe S Y v) (hb : v ≤ b) : Two S Y v b :=
  ⟨_, .const le_rfl hb, by simpa [neg_add_eq_sub] using h.const_add (-v)⟩

theorem exp_both (y : ℝ) (hc : 1 ≤ c) (h : v ≤ c - 1) : Real.exp (-lf_both y c) ≤ 1 - (v + 1 - Real.exp (v - y)) / c := by
  have e := Real.add_one_le_exp
  --> e : ∀ (x : ℝ), x + 1 ≤ Real.exp x
  have c0 : 0 < c := by linarith
  have h1 : v + 1 - Real.exp (v - y) ≤ y := by linarith [e (v - y)]
  unfold lf_both; split_ifs with hy
  --> hy : |y| < 1e-14  ⊢ Real.exp (-2e-14) ≤ 1 - (v + 1 - Real.exp (v - y)) / c
  · grw [h1, le_abs_self y, hy, ← hc, ← exp_neg_up] <;> norm_num [pr_up]
  --> hy : ¬|y| < 1e-14
  --> ⊢ Real.exp (-(pr_up (min y (c - 1) / c) + max (y - (c - 1)) 0)) ≤ 1 - (v + 1 - Real.exp (v - y)) / c
  grw [neg_add, Real.exp_add, exp_neg_up (by rw [div_lt_one c0]; /-> ⊢ min y (c - 1) < c -/ simp)]
  --> ⊢ (1 - min y (c - 1) / c) * Real.exp (-max (y - (c - 1)) 0) ≤ 1 - (v + 1 - Real.exp (v - y)) / c
  rcases le_total y (c - 1) with hy | hy
  --> hy : y ≤ c - 1
  · grw [h1]; /-> ⊢ (1 - min y (c - 1) / c) * Real.exp (-max (y - (c - 1)) 0) ≤ 1 - y / c -/ simp [hy]
  --> hy : c - 1 ≤ y
  have : Real.exp (v - y) = Real.exp (c - 1 - y) * Real.exp (v - (c - 1)) := by rw [← Real.exp_add]; /-> ⊢ Real.exp (v - y) = Real.exp (c - 1 - y + (v - (c - 1))) -/ ring_nf
  simp [hy]; field_simp
  --> ⊢ (c - (c - 1)) * Real.exp (c - 1 - y) ≤ c - (v + 1 - Real.exp (v - y))
  nlinarith [e (v - (c - 1)), Real.exp_le_one_iff.2 (sub_nonpos.2 hy), Real.exp_le_one_iff.2 (sub_nonpos.2 h)]

namespace Two

theorem simple : Two S Y v b → Simple S Y
  | ⟨_, a, b⟩ => (a.1.map₂ b.1 (· + ·)).congr (by simp)

theorem mono (h : Two T Y v b) (hT : T ⊆ S := by pr_side) : Two S Y v b := h.imp fun _ => .imp (·.mono hT) (·.mono hT)

theorem part (h : Two T Y v b) (j : ℕ) (hj : sub j ∈ S := by pr_side) : Two S (fun d => Y (Chance.part d j)) v b :=
  let ⟨_, a, b⟩ := h; ⟨_, a.part j hj, b.part j hj⟩

theorem cast (h : Two S Y v b) (hv : v = w) (hb : b = c) : Two S Y w c := hv ▸ hb ▸ h

theorem add (h : Two T Y v b) (h' : Two (S \ T) Y' w c) (hT : T ⊆ S := by pr_side) : Two S (fun d => Y d + Y' d) (v + w) (b + c) :=
  let ⟨_, a, b⟩ := h; let ⟨_, c, d⟩ := h'
  ⟨_, (a.mono hT).add (c.mono Set.diff_subset), by simpa [add_sub_add_comm] using b.add d hT⟩

theorem bind {X : Draw → α} {F : α → Draw → ℝ} (hX : Simple T X) (w : α → ℝ)
    (hF : ∀ d, Two (S \ T) (F (X d)) (w (X d)) b) (hv : v = E fun d => w (X d)) (hT : T ⊆ S := by pr_side) :
    Two S (andThen X F) v b := by
  choose! V a b using (Set.forall_mem_range (p := fun a => Two _ (F a) (w a) b)).2 hF
  --> hF : ∀ (d : Draw), Two (S \ T) (F (X d)) (w (X d)) b✝;  V : α → Draw → ℝ
  --> a : ∀ a ∈ Set.range X, Lin (S \ T) (V a) (w a) b✝
  --> b : ∀ a ∈ Set.range X, Safe (S \ T) (fun d => F a d - V a d) 0  ⊢ Two S (andThen X F) v b✝
  exact ⟨andThen X V, .bind hX w (fun d => a _ ⟨d, rfl⟩) hv.le hT,
    .bind (F := fun a d => F a d - V a d) (U := T) hX (fun _ => 0) (fun d => b _ ⟨d, rfl⟩) (.const le_rfl) hT⟩

theorem lin (h : Two S Y (c * v) (c - 1)) (hc : 1 ≤ c) : Lin S (fun d => 1 - Real.exp (-lf_both (Y d) c)) v 1 := by
  have s := h.simple.map fun y => Real.exp (-lf_both y c)
  --> s : Simple S fun d => Real.exp (-lf_both (Y d) c)
  obtain ⟨V, a, b⟩ := h
  --> V : Draw → ℝ;  a : Lin S V (c * v) (c - 1);  b : Safe S (fun d => Y d - V d) 0
  refine ⟨s.map _, by simp [Real.exp_nonneg], ?_⟩
  --> ⊢ v ≤ E fun d => 1 - Real.exp (-lf_both (Y d) c)
  grw [E_sub, E_mono s (a.1.map₂ b.1 fun v y => 1 - (v + 1 - Real.exp (-y)) / c) fun d => by simpa using exp_both (Y d) hc (a.2 d)]
  --> ⊢ v ≤ (E fun d => 1) - E fun d => 1 - (V d + 1 - Real.exp (-(Y d - V d))) / c
  simp [-neg_sub]; grw [b.2, ← a.3]; simp; field_simp; rfl

theorem soft (h : Two S Y v B) (hB : 0 ≤ B) : Lin S (fun d => lf_soft (Y d) B) v (B + 1) := by
  have s := h.simple.map (lf_soft · B)
  --> s : Simple S fun d => lf_soft (Y d) B
  have e := Real.add_one_le_exp
  --> e : ∀ (x : ℝ), x + 1 ≤ Real.exp x
  obtain ⟨V, a, b⟩ := h
  --> V : Draw → ℝ;  a : Lin S V v B;  b : Safe S (fun d => Y d - V d) 0
  refine ⟨s, fun d => ?_, le_trans ?_ (E_mono (a.1.map₂ b.1 fun v y => v + 1 - Real.exp (-y)) s fun d => ?_)⟩
  --> d : Draw  ⊢ lf_soft (Y d) B ≤ B + 1
  · unfold lf_soft; /-> ⊢ (if Y d < 0.3123 then Y d else min (Y d) B + 1 - Real.exp (min (Y d) B - Y d)) ≤ B + 1 -/ split_ifs <;> linarith [min_le_right (Y d) B, Real.exp_pos (min (Y d) B - Y d)]
  --> ⊢ v ≤ E fun d => V d + 1 - Real.exp (-(Y d - V d))
  · simp [-neg_sub]; grw [b.2, ← a.3]; /-> ⊢ v ≤ v + 1 - Real.exp (-0) -/ simp
  --> d : Draw  ⊢ V d + 1 - Real.exp (-(Y d - V d)) ≤ lf_soft (Y d) B
  have h := a.2 d
  --> h : V d ≤ B
  simp only [lf_soft, neg_sub]
  --> ⊢ V d + 1 - Real.exp (V d - Y d) ≤ if Y d < 0.3123 then Y d else min (Y d) B + 1 - Real.exp (min (Y d) B - Y d)
  generalize Y d = y, V d = v at *
  --> a : Lin S V v✝ B;  y : ℝ;  h : v ≤ B
  --> ⊢ v + 1 - Real.exp (v - y) ≤ if y < 0.3123 then y else min y B + 1 - Real.exp (min y B - y)
  split_ifs; /-> h✝ : y < 0.3123  ⊢ v + 1 - Real.exp (v - y) ≤ y -/ linarith [e (v - y)]
  --> h✝ : ¬y < 0.3123  ⊢ v + 1 - Real.exp (v - y) ≤ min y B + 1 - Real.exp (min y B - y)
  rcases le_total y B with k | k <;> simp only [min_eq_left, min_eq_right, k, sub_self, Real.exp_zero]
  --> k : y ≤ B  ⊢ v + 1 - Real.exp (v - y) ≤ y + 1 - 1
  · linarith [e (v - y)]
  --> k : B ≤ y  ⊢ v + 1 - Real.exp (v - y) ≤ B + 1 - Real.exp (B - y)
  rw [← sub_add_sub_cancel v B y, Real.exp_add]
  --> ⊢ v + 1 - Real.exp (v - B) * Real.exp (B - y) ≤ B + 1 - Real.exp (B - y)
  nlinarith only [e (v - B), Real.exp_le_one_iff.2 (sub_nonpos.2 k), Real.exp_le_one_iff.2 (sub_nonpos.2 h)]

end Two

/-- Each step stakes the lesser of `f · 0`, so as to stay nonnegative, and the budget `f · 1`. -/
theorem lin_purse {s} {f : Draw → ℕ → ℕ → ℝ} {Y : Draw → ℕ → ℝ} (h : ∀ i, Lin T (Y · i) v (s + b)) (hv : v ≤ b) (hb : b ≤ c) (hs : 0 < s)
    (e0 : ∀ d p, f d 0 p = if p = 0 then c - b else s) (e : ∀ d i p, f d (i + 1) p = if f d i 1 < w then f d i p else
      f d i p + min (f d i 0) (f d i 1) * if p = 0 then (b - Y (part d i) i) / s else -1) (n) : Lin .univ (c - f · n 0) v c := by
  suffices Simple {k | k.2 < n} (f · n) ∧ (∀ d, 0 ≤ min (f d n 0) (f d n 1)) ∧ E (f · n 0) + E (f · n 1) * ((b - v) / s) ≤ c - v by
    --> this : (Simple {k | k.2 < n} fun x => f x n) ∧ (∀ (d : Draw), 0 ≤ min (f d n 0) (f d n 1)) ∧ (E fun x => f x n 0) + (E fun x => f x n 1) * ((b - v) / s) ≤ c - v
    obtain ⟨a, p, m⟩ := this
    --> a : Simple {k | k.2 < n} fun x => f x n;  p : ∀ (d : Draw), 0 ≤ min (f d n 0) (f d n 1)
    --> m : (E fun x => f x n 0) + (E fun x => f x n 1) * ((b - v) / s) ≤ c - v
    simp only [le_min_iff] at p
    --> p : ∀ (d : Draw), 0 ≤ f d n 0 ∧ 0 ≤ f d n 1
    grw [← a.E_le (fun _ => 0) (· 1) (p · |>.2)] at m
    --> m : (E fun x => f x n 0) + (E fun d => 0) * ((b - v) / s) ≤ c - v
    exacts [⟨(a.map (c - · 0)).mono, by simp [p], by simp at m ⊢; linarith⟩, by bound]
  induction n with
  --> ⊢ (Simple {k | k.2 < 0} fun x => f x 0) ∧ (∀ (d : Draw), 0 ≤ min (f d 0 0) (f d 0 1)) ∧ (E fun x => f x 0 0) + (E fun x => f x 0 1) * ((b - v) / s) ≤ c - v
  | zero => simp [funext (e0 _), hb, hs.le, Simple.const, mul_div_cancel₀, hs.ne']
  | succ n ih =>
  --> ih : (Simple {k | k.2 < n} fun x => f x n) ∧ (∀ (d : Draw), 0 ≤ min (f d n 0) (f d n 1)) ∧ (E fun x => f x n 0) + (E fun x => f x n 1) * ((b - v) / s) ≤ c - v
  --> ⊢ (Simple {k | k.2 < n + 1} fun x => f x (n + 1)) ∧ (∀ (d : Draw), 0 ≤ min (f d (n + 1) 0) (f d (n + 1) 1)) ∧ (E fun x => f x (n + 1) 0) + (E fun x => f x (n + 1) 1) * ((b - v) / s) ≤ c - v
  obtain ⟨a, p, m⟩ := ih
  --> a : Simple {k | k.2 < n} fun x => f x n;  p : ∀ (d : Draw), 0 ≤ min (f d n 0) (f d n 1)
  --> m : (E fun x => f x n 0) + (E fun x => f x n 1) * ((b - v) / s) ≤ c - v
  have y := (h n).part (S := {sub n}) n
  --> y : Lin {sub n} (fun d => Y (part d n) n) v (s + b)
  let g (x : ℕ → ℝ) := if x 1 < w then 0 else min (x 0) (x 1)
  replace e (d p) : f d (n + 1) p = f d n p + g (f d n) * if p = 0 then (b - Y (part d n) n) / s else -1 := by simp only [e, g]; /-> ⊢ (if f d n 1 < w then f d n p else f d n p + min (f d n 0) (f d n 1) * …) = f d n p + (if f d n 1 < w then 0 else min (f d n 0) (f d n 1)) * if p = 0 then (b - Y (part d n) n) / s else -1 -/ split_ifs <;> simp
  have l (d) : 0 ≤ g (f d n) ∧ g (f d n) ≤ min (f d n 0) (f d n 1) := by unfold g; /-> ⊢ (0 ≤ if f d n 1 < w then 0 else min (f d n 0) (f d n 1)) ∧ (if f d n 1 < w then 0 else min (f d n 0) (f d n 1)) ≤ min (f d n 0) (f d n 1) -/ split_ifs <;> simp only [p, le_rfl, and_self]
  refine ⟨(Simple.map₂ a.mono y.1.mono fun x y p => x p + g x * if p = 0 then (b - y) / s else -1).congr fun d => funext (e d), fun d => ?_, m.trans' ?_⟩ <;>
    simp only [e, if_true, one_ne_zero, if_false, le_min_iff] at l ⊢
  --> d : Draw;  l : ∀ (d : Draw), 0 ≤ g (f d n) ∧ g (f d n) ≤ f d n 0 ∧ g (f d n) ≤ f d n 1
  --> ⊢ 0 ≤ f d n 0 + g (f d n) * ((b - Y (part d n) n) / s) ∧ 0 ≤ f d n 1 + g (f d n) * -1
  · have := l d; have := this.1
    --> this✝ : 0 ≤ g (f d n) ∧ g (f d n) ≤ f d n 0 ∧ g (f d n) ≤ f d n 1;  this : 0 ≤ g (f d n)
    grw [y.2]; /-> ⊢ 0 ≤ f d n 0 + g (f d n) * ((b - (s + b)) / s) ∧ 0 ≤ f d n 1 + g (f d n) * -1 -/ simp [hs.ne', l]
  --> l : ∀ (d : Draw), 0 ≤ g (f d n) ∧ g (f d n) ≤ f d n 0 ∧ g (f d n) ≤ f d n 1
  --> ⊢ (E fun x => f x n 0 + g (f x n) * ((b - Y (part x n) n) / s)) + (E fun x => f x n 1 + g (f x n) * -1) * ((b - v) / s) ≤ (E fun x => f x n 0) + (E fun x => f x n 1) * ((b - v) / s)
  have := a.E_le (fun _ => 0) g (l · |>.1)
  --> this : (E fun d => 0) ≤ E fun d => g (f d n)
  simp only [E_add, E_mul (a.map g) (y.1.map fun y => (b - y) / s), E_const, E_div_const, E_sub, E_mul_const] at this ⊢
  --> this : 0 ≤ E fun d => g (f d n)
  --> ⊢ (E fun d => f d n 0) + (E fun d => g (f d n)) * ((b - E fun d => Y (part d n) n) / s) + ((E fun d => f d n 1) + (E fun d => g (f d n)) * -1) * ((b - v) / s) ≤ (E fun d => f d n 0) + (E fun d => f d n 1) * ((b - v) / s)
  grw [← y.3]; /-> ⊢ (E fun d => f d n 0) + (E fun d => g (f d n)) * ((b - v) / s) + … ≤ … -/ exact le_of_eq (by ring)

theorem safe_exp (h : Lin S (fun d => 1 - Real.exp (-Y d)) v 1) : Safe S Y v :=
  h.safe_of ((h.1.map fun x => -Real.log (1 - x)).congr (by simp)) (by simp)

theorem Two.skip {x u} (h : Two T Y (n / u * v) (n / u * B)) (hn : 0 < n) (e : u = 1 - n * |B - x|) (u0 : 0 < u) :
    Safe .univ (fun d => x + if randint d 0 n = 0 then lf_both (Y (Chance.part d 0) - n / u * x) (1 / u) else 2e-14) v := by
  obtain ⟨V, l, s⟩ := h
  --> V : Draw → ℝ;  l : Lin T V (↑n / u * v) (↑n / u * B);  s : Safe T (fun d => Y d - V d) 0
  have a : Two T (Y · - n / u * x) (1 / u * (n * (v - x))) (1 / u - 1) := by
    refine ⟨(V · - n / u * x), ⟨l.1.map (· - _), fun d => ?_, ?_⟩, by simpa using s⟩
    --> d : Draw  ⊢ V d - ↑n / u * x ≤ 1 / u - 1
    · grw [l.2, ← mul_sub, le_abs_self (B - x)]; field_simp; /-> ⊢ ↑n * |B - x| ≤ 1 - u -/ linarith
    --> ⊢ 1 / u * (↑n * (v - x)) ≤ E fun x_1 => V x_1 - ↑n / u * x
    · grw [E_sub, ← l.3, E_const]; /-> ⊢ 1 / u * (↑n * (v - x)) ≤ ↑n / u * v - ↑n / u * x -/ exact le_of_eq (by ring)
  refine ((safe_exp (v := v - x) ?_).const_add x).imp (by simp)
  --> ⊢ Lin Set.univ (fun d => 1 - Real.exp (-…)) (v - x) 1
  pr_bind
  --> ⊢ Lin Set.univ (andThen (fun d => randint d 0 n) fun r d => 1 - Real.exp (-if r = 0 then … else 2e-14)) (v - x) 1
  refine .rand hn (fun r => if r < 1 then n * (v - x) else 0) (fun r _ => ?_) (by rw [avg_lt, min_eq_left hn]; /-> ⊢ v - x ≤ (↑1 / ↑n) • (↑n * (v - x)) -/ simp [hn.ne'])
  --> r : ℕ;  x✝ : r < n  ⊢ Lin (Set.univ \ {slot 0}) (fun d => …) (if r < 1 then ↑n * (v - x) else 0) 1
  simp only [Nat.lt_one_iff]; split_ifs
  --> h✝ : r = 0  ⊢ Lin (Set.univ \ {slot 0}) (fun d => 1 - Real.exp (-…)) (↑n * (v - x)) 1
  · exact (a.part 0).lin (one_le_one_div u0 (e.trans_le (sub_le_self _ (by positivity))))
  --> h✝ : ¬r = 0  ⊢ Lin (Set.univ \ {slot 0}) (fun d => 1 - Real.exp (-2e-14)) 0 1
  · exact .const (by norm_num) (by simp [Real.exp_nonneg])

theorem Two.iid (h : Two T Y (v / (n - B)) (B / (n - B))) (h0 : 0 ≤ B) (hB : B < n) :
    Safe .univ (fun d => ∑ i ∈ range n, lf_both (Y (Chance.part d i)) (n / (n - B))) v := by
  have := sub_pos.2 hB
  --> this : 0 < ↑n - B
  have := h0.trans_lt hB
  --> this : 0 < ↑n
  refine ((safe_exp ((h.cast ?_ ?_).lin (c := n / (n - B)) (v := v / n) ?_)).iid n).mono.imp ?_ <;> field_simp <;> linarith

theorem lt_above (h : lf_above B n ≠ 0) : B < lf_above B n := by grind [lf_above]

theorem safe_reps {a j} (hn : n = lf_reps B j) (hB : B = b + |a|) (h0 : 0 ≤ b) (hv : v ≤ b) (h : 0 < n - B → Two .univ Y (v / (n - B)) (b / (n - B))) :
    Safe .univ (fun d => if n = 0 then B else ∑ i ∈ range n, lf_nth1 (Y (part d i)) a n B) v := by
  split_ifs with e
  --> e : n = 0  ⊢ Safe Set.univ (fun d => B) v
  · exact .const (by grw [hv, hB]; /-> ⊢ b ≤ b + |a| -/ simp)
  --> e : ¬n = 0  ⊢ Safe Set.univ (fun d => ∑ i ∈ range n, lf_nth1 (Y (part d i)) a n B) v
  suffices B < n by
    --> this : B < ↑n
    have p := sub_pos.2 this
    --> p : 0 < ↑n - B
    obtain ⟨V, l, s⟩ := h p
    --> V : Draw → ℝ;  l : Lin Set.univ V (v / (↑n - B)) (b / (↑n - B))
    --> s : Safe Set.univ (fun d => Y d - V d) 0
    have k : Two .univ (Y · - a / (n - B)) ((v - a) / (n - B)) (B / (n - B)) :=
      ⟨(V · - a / (n - B)), ⟨l.1.map (· - _), fun d => by grw [l.2, ← sub_div, sub_eq_add_neg b, neg_le_abs, ← hB], by simpa [sub_div] using l.3⟩, by simpa using s⟩
    simpa [lf_nth1, sum_add_distrib, mul_div_cancel₀, e] using (k.iid (by rw [hB]; positivity) this).const_add a
  clear hB
  rw [hn, lf_reps] at e ⊢
  --> e : ¬(if 1e-15 < B then lf_above B (if B * ↑j < 16 then 1 else u_search (B * ↑j / 16 + 1.00123) 0 20) else 0) = 0
  --> ⊢ B < ↑(if 1e-15 < B then lf_above B (if B * ↑j < 16 then 1 else u_search (B * ↑j / 16 + 1.00123) 0 20) else 0)
  obtain ⟨c, e⟩ := ite_ne_right_iff.1 e
  --> c : 1e-15 < B;  e : lf_above B (if B * ↑j < 16 then 1 else u_search (B * ↑j / 16 + 1.00123) 0 20) ≠ 0
  rw [if_pos c]; /-> ⊢ B < ↑(lf_above B (if B * ↑j < 16 then 1 else u_search (B * ↑j / 16 + 1.00123) 0 20)) -/ exact lt_above e

theorem simple_fam {X : Draw → ℕ → ℕ} (n) (h : ∀ i, Simple S (X · i)) (h1 : ∀ d i, n ≤ i → X d i = 1) : Simple S X :=
  ((Simple.pi fun i : Fin n => h i).map fun f i => if h : i < n then f ⟨i, h⟩ else 1).congr fun d => by ext; /-> ⊢ X d x✝ = if h : x✝ < n then X d ↑⟨x✝, h⟩ else 1 -/ grind

scoped macro "rands" : tactic => `(tactic| ((repeat (pr_bind; refine Simple.rand fun _ => ?_)); exact .const _))

open Classical in
def ind (p : Prop) : ℝ := if p then 1 else 0

theorem ind_eq (p : Prop) [Decidable p] : ind p = if p then 1 else 0 := by grind [ind]

theorem ind_and (p q : Prop) : ind (p ∧ q) = ind p * ind q := by grind [ind]

/-- `p` has probability `w / n`. -/
def Hit (S : Set Src) (p : Draw → Prop) (n w : ℝ) : Prop := Simple S p ∧ E (fun d => ind (p d)) * n = w

variable {p q r : Draw → Prop}

theorem Hit.rand (j n lo w : ℕ) (h : ∀ d, p d ↔ lo ≤ randint d j n ∧ randint d j n < lo + w) (hn : lo + w ≤ n) :
    Hit {slot j} p n w := by
  obtain rfl := funext fun d => propext (h d)
  --> h : ∀ (d : Draw), (fun d => …) d ↔ lo ≤ randint d j n ∧ randint d j n < lo + w
  --> ⊢ Hit {slot j} (fun d => lo ≤ randint d j n ∧ randint d j n < lo + w) ↑n ↑w
  refine ⟨by rands, ?_⟩
  --> ⊢ (E fun d => ind ((fun d => lo ≤ randint d j n ∧ randint d j n < lo + w) d)) * ↑n = ↑w
  obtain rfl | h := n.eq_zero_or_pos
  --> hn : lo + w ≤ 0
  --> h : ∀ (d : Draw), (fun d => lo ≤ randint d j 0 ∧ randint d j 0 < lo + w) d ↔ lo ≤ randint d j 0 ∧ randint d j 0 < lo + w
  --> ⊢ (E fun d => ind ((fun d => lo ≤ randint d j 0 ∧ randint d j 0 < lo + w) d)) * ↑0 = ↑w
  · simp_all
  --> h : n > 0
  rw [E_randint (fun r => ind (lo ≤ r ∧ r < lo + w)) j h]
  --> ⊢ (avg n fun r => ind (lo ≤ r ∧ r < lo + w)) * ↑n = ↑w
  simp [avg_eq, h.ne', ind_eq, show {r ∈ range n | lo ≤ r ∧ r < lo + w} = Ico lo (lo + w) by grind]

theorem Hit.ge (j w lo : ℕ) : Hit {slot j} (lo ≤ randint · j (w + lo)) ↑(w + lo) w := by
  obtain h | h := (w + lo).eq_zero_or_pos
  --> h : w + lo = 0
  exacts [⟨by rands, by simp_all⟩, .rand j (w + lo) lo w (by simp [add_comm lo, randint_lt _ j h]) (by omega)]

theorem Hit.mono (h : Hit T p v w) (hT : T ⊆ S := by pr_side) : Hit S p v w := ⟨h.1.mono hT, h.2⟩

theorem Hit.const (P : Prop) (h : ∀ d, p d ↔ P) (e : ind P * v = w) : Hit S p v w :=
  ⟨(Simple.const P).congr (by simp [h]), by simp [h, e]⟩

theorem Hit.mul (h : Hit S p v w) (c) (e : b = c * v ∧ B = c * w) : Hit S p b B := ⟨h.1, by grind [h.2]⟩

theorem Hit.and {n u : ℝ} (h : Hit T p n w) (h' : Hit (S \ T) q b v) (c) (e : ∀ d, r d ↔ p d ∧ q d) (hc : w = c * b ∧ u = c * v)
    (hT : T ⊆ S := by pr_side) : Hit S r n u := by
  obtain rfl := funext fun d => propext (e d)
  --> e : ∀ (d : Draw), (fun d => p d ∧ q d) d ↔ p d ∧ q d  ⊢ Hit S (fun d => p d ∧ q d) n u
  refine ⟨(h.1.mono hT).map₂ (h'.1.mono Set.diff_subset) _, ?_⟩
  --> ⊢ (E fun d => ind ((fun d => p d ∧ q d) d)) * n = u
  simp only [ind_and, E_mul (h.1.map ind) (h'.1.map ind) Set.disjoint_sdiff_right]
  --> ⊢ ((E fun d => ind (p d)) * E fun d => ind (q d)) * n = u
  rw [mul_right_comm, h.2, hc.1, hc.2, ← h'.2]; /-> ⊢ (c * b * E fun d => ind (q d)) = c * ((E fun d => ind (q d)) * b) -/ ring

end
end Hub.Leaf
end

section -- Hub.Leaf.Pick
namespace Hub.Leaf
noncomputable section
open Finset Numerics Prob Chance

variable {i j n s y o z r p u ty c : ℕ}

abbrev slots (j n : ℕ) : Set Src := {s | s.1 = false ∧ j ≤ s.2 ∧ s.2 < j + n}

theorem lift_pos (d) : 0 < lf_lift d n := by fun_induction lf_lift <;> omega

theorem lift_simple (n) : Simple (Below (n + 1)) (lf_lift · n) := by
  induction n <;> unfold lf_lift <;> simp [Simple.const]
  --> a✝ : Simple (Below (n✝ + 1)) fun x => lf_lift x n✝
  --> ⊢ Simple (Below (n✝ + 1 + 1)) fun x => if 2 ≤ randint x (n✝ + 1) 63 / 16 then 1 else 2 * lf_lift x n✝ + randint x (n✝ + 1) 63 / 16
  pr_bind (lf_lift · _); /-> ⊢ Simple (Below (n✝ + 1 + 1)) (andThen (fun x => lf_lift x n✝) fun r d => if 2 ≤ randint d (n✝ + 1) 63 / 16 then 1 else 2 * r + randint d (n✝ + 1) 63 / 16) -/ exact .bind (Simple.mono ‹_›) fun _ => by rands

theorem lift_hit (h0 : 0 < z) (h : z < 2 ^ n) : Hit (Below (n + 1)) (lf_lift · n = z) 1 (lf_liftP z) := by
  induction n generalizing z with
  --> h : z < 2 ^ 0  ⊢ Hit (Below (0 + 1)) (fun x => lf_lift x 0 = z) 1 (lf_liftP z)
  | zero => omega
  | succ n ih =>
  --> ih : ∀ {z : ℕ}, 0 < z → z < 2 ^ n → Hit (Below (n + 1)) (fun x => lf_lift x n = z) 1 (lf_liftP z)
  --> h : z < 2 ^ (n + 1)  ⊢ Hit (Below (n + 1 + 1)) (fun x => lf_lift x (n + 1) = z) 1 (lf_liftP z)
  have := @lift_pos n
  --> this : ∀ (d : Draw), 0 < lf_lift d n
  unfold lf_lift lf_liftP; split_ifs
  --> h✝ : z ≤ 1
  --> ⊢ Hit (Below (n + 1 + 1)) (fun x => (have r := randint x (n + 1) 63; if False ∨ 2 ≤ r / 16 then 1 else 2 * lf_lift x (n + 1 - 1) + r / 16) = z) 1 (31 / 63)
  · exact .mul (.mono (by convert Hit.ge (n + 1) 31 32 using 2 <;> grind) (T := {slot (n + 1)})) (v := 63) (w := 31) (1 / 63) (by norm_num)
  --> h✝ : ¬z ≤ 1
  --> ⊢ Hit (Below (n + 1 + 1)) (fun x => (have r := randint x (n + 1) 63; if False ∨ 2 ≤ r / 16 then 1 else 2 * lf_lift x (n + 1 - 1) + r / 16) = z) 1 (16 / 63 * lf_liftP (z / 2))
  exact (Hit.mul (.rand (n + 1) 63 (16 * (z % 2)) 16 (fun _ => .rfl) (by omega)) (1 / 63) ⟨by simp, rfl⟩).and
    (@ih (z / 2) (by omega) (by omega)).mono (16 / 63) (by grind) (by norm_num)

def wt (w p : ℕ) : ℕ := if p = 0 then 4096 else if p = 1 then 64 * (w % 32768) else w / 32768

abbrev kids (f : ℕ → ℕ → ℕ → ℕ → ℕ) (w : ℕ) (t : ℕ → ℕ) := f w (t 0) (if w = 0 then 0 else t 1) (if w < 32768 then 0 else t 2)

abbrev three (j w t d) := if w = 0 then 0 else kids (lf_three d j) w t

theorem three_hit (j w t) (h : p < 3) : Hit {slot j} (three j w t · = p) ↑(lf_tot w * kids lf_mix w t) ↑(wt w p * t p) := by
  by_cases e : w = 0
  --> e : w = 0
  · exact .const (0 = p) (by simp [three, e]) (by interval_cases p <;> simp [e, ind, wt, lf_tot, kids, lf_mix])
  --> e : ¬w = 0
  have a : w / 32768 * (if w < 32768 then 0 else t 2) = w / 32768 * t 2 := by simp +contextual
  refine .rand j _ (∑ i ∈ range p, wt w i * t i) _ (fun d => ?_) ?_ <;> simp only [three, kids, lf_three, lf_mix, if_neg e, a]
  --> d : Draw  ⊢ (long)
  · interval_cases p <;> simp [sum_range_succ, wt] <;> grind
  --> ⊢ ∑ i ∈ range p, wt w i * t i + wt w p * t p ≤ lf_tot w * ((4096 * t 0 + 64 * (w % 32768) * t 1 + w / 32768 * t 2) / lf_tot w + 1)
  · grw [← Nat.lt_mul_div_succ _ (by simp [lf_tot])]
    --> ⊢ ∑ i ∈ range p, wt w i * t i + wt w p * t p ≤ 4096 * t 0 + 64 * (w % 32768) * t 1 + w / 32768 * t 2
    interval_cases p <;> simp [sum_range_succ, wt, add_assoc]

structure PickOK (j : ℕ) (W : ℕ → ℕ) (i : ℕ) (T : ℕ → ℕ) (f : Draw → ℕ → ℕ) : Prop where
  simple : ∀ b, Simple (slots j i) (f · b)
  eq : ∀ d b x, f d b = x + 1 → b = x / 3 ^ i
  hit : ∀ x, Hit (slots j i) (f · (x / 3 ^ i) = x + 1) (T (x / 3 ^ i)) ((∏ n ∈ range i, (wt (W n) (x / 3 ^ n % 3) / lf_tot (W n) : ℝ)) * lf_T0 x)

theorem tot_pos (w) : 0 < lf_tot w := by simp [lf_tot]

theorem PickOK.succ {W T f} (h : PickOK j W i T f) : PickOK j W (i + 1) (fun b => kids lf_mix (W i) (T <| 3 * b + ·))
    fun d b => andThen (three (j + i) (W i) (T <| 3 * b + ·)) (fun p d => if p = 3 then 0 else f d (3 * b + p)) d := by
  have (t d : _) : three (j + i) (W i) t d ≤ 3 := by grind [lf_three]
  obtain ⟨a, e, h⟩ := h
  --> a : ∀ (b : ℕ), Simple (slots j i) fun x => f x b
  --> e : ∀ (d : Draw) (b x : ℕ), f d b = x + 1 → b = x / 3 ^ i
  --> h : ∀ (x : ℕ), Hit (slots j i) (fun x_1 => f x_1 (x / 3 ^ i) = x + 1) (↑(T (x / 3 ^ i))) ((∏ n ∈ range i, ↑(wt (W n) (x / 3 ^ n % 3)) / ↑(lf_tot (W n))) * ↑(lf_T0 x))
  refine ⟨fun b => .bind ?_ fun _ => (a _).mono.map (ite _ _), ?_, fun x => ?_⟩
  --> b : ℕ  ⊢ Simple (slots j (i + 1)) (three (j + i) (W i) fun x => T (3 * b + x))
  · unfold three kids lf_three; rands
  --> ⊢ ∀ (d : Draw) (b x : ℕ), … = x + 1 → b = x / 3 ^ (i + 1)
  all_goals simp only [pow_succ, ← Nat.div_div_eq_div_mul, andThen]
  --> ⊢ ∀ (d : Draw) (b x : ℕ), (if three (j + i) (W i) (fun x => T (3 * b + x)) d = 3 then 0 else f d (3 * b + three (j + i) (W i) (fun x => T (3 * b + x)) d)) = x + 1 → b = x / 3 ^ i / 3
  · intro d b x h; split at h; cases h; rw [← e _ _ _ h]; have := this (T <| 3 * b + ·) d; /-> d : Draw;  b x : ℕ;  h✝ : ¬three (j + i) (W i) (fun x => T (3 * b + x)) d = 3;  h : f d (3 * b + three (j + i) (W i) (fun x => T (3 * b + x)) d) = x + 1;  this : three (j + i) (W i) (fun x => T (3 * b + x)) d ≤ 3  ⊢ b = (3 * b + three (j + i) (W i) (fun x => T (3 * b + x)) d) / 3 -/ omega
  --> x : ℕ
  --> ⊢ Hit (slots j (i + 1)) (fun x_1 => (if three (j + i) (W i) (fun x_2 => T (3 * (x / 3 ^ i / 3) + x_2)) x_1 = 3 then 0 else f x_1 (3 * (x / 3 ^ i / 3) + three (j + i) (W i) (fun x_2 => T (3 * (x / 3 ^ i / 3) + x_2)) x_1)) = x + 1) (↑(kids lf_mix (W i) fun x_1 => T (3 * (x / 3 ^ i / 3) + x_1))) ((∏ n ∈ range (i + 1), ↑(wt (W n) (x / 3 ^ n % 3)) / ↑(lf_tot (W n))) * ↑(lf_T0 x))
  have := (tot_pos (W i)).ne'
  --> this : lf_tot (W i) ≠ 0
  exact (Hit.mul (three_hit (j + i) (W i) (T <| 3 * (x / 3 ^ i / 3) + ·) ((x / 3 ^ i).mod_lt three_pos)) (lf_tot (W i))⁻¹ ⟨by simp [this], rfl⟩).and
    (h x).mono (wt (W i) (x / 3 ^ i % 3) / lf_tot (W i)) (fun d => by
      --> d : Draw
      --> ⊢ (if three (j + i) (W i) (fun x_1 => T (3 * (x / 3 ^ i / 3) + x_1)) d = 3 then 0 else f d (3 * (x / 3 ^ i / 3) + three (j + i) (W i) (fun x_1 => T (3 * (x / 3 ^ i / 3) + x_1)) d)) = x + 1 ↔ three (j + i) (W i) (fun x_1 => T (3 * (x / 3 ^ i / 3) + x_1)) d = x / 3 ^ i % 3 ∧ f d (x / 3 ^ i) = x + 1
      have := (e d · x); clear e h; generalize x / 3 ^ i = y at *; grind) (by simp [Nat.div_add_mod, prod_range_succ]; grind)

theorem pick_ok (j W) : PickOK j W 4 (lf_T4 · (W 3) (W 2) (W 1) (W 0)) (lf_pick4 · j · (W 3) (W 2) (W 1) (W 0)) :=
  have : PickOK j W 0 lf_T0 fun _ b => b + 1 := ⟨fun _ => .const _, by simp, fun _ => .const True (by simp) (by simp [ind])⟩
  have : PickOK j W 1 (lf_T1 · (W 0)) (lf_pick1 · j · (W 0)) := this.succ
  have : PickOK j W 2 (lf_T2 · (W 1) (W 0)) (lf_pick2 · j · (W 1) (W 0)) := this.succ
  have : PickOK j W 3 (lf_T3 · (W 2) (W 1) (W 0)) (lf_pick3 · j · (W 2) (W 1) (W 0)) := this.succ
  this.succ

theorem le_maxOf {f g : ℕ → ℕ} (e : ∀ n, g n = if n = 0 then 0 else max (f (n - 1)) (g (n - 1))) (h : i < n) : f i ≤ g n := by
  induction n <;> rw [e] <;> clear e <;> grind

def planned (r u z : ℕ) := z + 1024 * (r - lf_pop z) + 32768 * ((u + lf_neg z) % 128)

def share (ty r y u z : ℕ) := lf_join ty y z * lf_H (lf_prof ty) (r - lf_pop z) ((u + lf_neg z) % 128)

theorem signs_iff (F : NumLfBase.Facts) (ty y u) (hr : r < 25) (hz : z < 256) (hp : p < 81) (hn : n ≤ lf_ways p) :
    ∃ lo w, (w = if lf_tern z = p ∧ lf_before p z < n then share ty r y u z else 0) ∧ lo + w ≤ ∑ i ∈ range n, share ty r y u (lf_way p i) ∧
    ∀ x, lf_signs ty r y u p n x = planned r u z ↔ lo ≤ x ∧ x < lo + w := by
  induction n with
  --> hn : 0 ≤ lf_ways p
  --> ⊢ ∃ lo w, (w = if lf_tern z = p ∧ lf_before p z < 0 then share ty r y u z else 0) ∧ lo + w ≤ ∑ i ∈ range 0, share ty r y u (lf_way p i) ∧ ∀ (x : ℕ), lf_signs ty r y u p 0 x = planned r u z ↔ lo ≤ x ∧ x < lo + w
  | zero => simp [lf_signs, planned]; /-> ⊢ ¬4194304 = z + 1024 * (r - lf_pop z) + 32768 * ((u + lf_neg z) % 128) -/ omega
  | succ n ih =>
  --> ih : n ≤ lf_ways p → ∃ lo w, (w = if lf_tern z = p ∧ lf_before p z < n then share ty r y u z else 0) ∧ lo + w ≤ ∑ i ∈ range n, share ty r y u (lf_way p i) ∧ ∀ (x : ℕ), lf_signs ty r y u p n x = planned r u z ↔ lo ≤ x ∧ x < lo + w
  --> hn : n + 1 ≤ lf_ways p
  --> ⊢ ∃ lo w, (w = if lf_tern z = p ∧ lf_before p z < n + 1 then share ty r y u z else 0) ∧ lo + w ≤ ∑ i ∈ range (n + 1), share ty r y u (lf_way p i) ∧ ∀ (x : ℕ), lf_signs ty r y u p (n + 1) x = planned r u z ↔ lo ≤ x ∧ x < lo + w
  obtain ⟨lo, w, a, b, c⟩ := ih (by omega)
  --> lo w : ℕ;  a : w = if lf_tern z = p ∧ lf_before p z < n then share ty r y u z else 0
  --> b : lo + w ≤ ∑ i ∈ range n, share ty r y u (lf_way p i)
  --> c : ∀ (x : ℕ), lf_signs ty r y u p n x = planned r u z ↔ lo ≤ x ∧ x < lo + w
  have := F.2.2.1 p hp n hn
  --> this : lf_way p n < 256 ∧ lf_tern (lf_way p n) = p ∧ lf_before p (lf_way p n) = n
  have := (F.2.1 z hz).2.2.2
  --> this : lf_way (lf_tern z) (lf_before (lf_tern z) z) = z
  unfold lf_signs
  --> ⊢ ∃ lo w, … ∧ … ∧ ∀ (x : ℕ), (have z := lf_way p (n + 1 - 1); have w := lf_join ty y z * lf_H (lf_prof ty) (r - lf_pop z) ((u + lf_neg z) % 128); if n + 1 = 0 then 4194304 else if x < w then z + 1024 * (r - lf_pop z) + 32768 * ((u + lf_neg z) % 128) else lf_signs ty r y u p (n + 1 - 1) (x - w)) = planned r u z ↔ lo ≤ x ∧ x < lo + w
  simp only [Nat.add_sub_cancel, n.succ_ne_zero, if_false, ← share.eq_1, ← planned.eq_1, sum_range_succ]
  --> ⊢ ∃ lo w, … ∧ lo + w ≤ ∑ i ∈ range n, share ty r y u (lf_way p i) + share ty r y u (lf_way p n) ∧ ∀ (x : ℕ), (if x < share ty r y u (lf_way p n) then planned r u (lf_way p n) else lf_signs ty r y u p n (x - share ty r y u (lf_way p n))) = planned r u z ↔ lo ≤ x ∧ x < lo + w
  by_cases e : lf_way p n = z
  --> e : lf_way p n = z
  · use 0, share ty r y u z; /-> ⊢ (share ty r y u z = …) ∧ 0 + share ty r y u z ≤ … ∧ ∀ (x : ℕ), … ↔ 0 ≤ x ∧ x < 0 + share ty r y u z -/ grind
  --> e : ¬lf_way p n = z
  have : planned r u (lf_way p n) ≠ planned r u z := by simp only [planned]; /-> ⊢ lf_way p n + 1024 * (r - lf_pop (lf_way p n)) + 32768 * ((u + lf_neg (lf_way p n)) % 128) ≠ z + 1024 * (r - lf_pop z) + 32768 * ((u + lf_neg z) % 128) -/ omega
  use lo + share ty r y u (lf_way p n), w; /-> ⊢ … ∧ lo + share ty r y u (lf_way p n) + w ≤ … ∧ ∀ (x : ℕ), … ↔ lo + share ty r y u (lf_way p n) ≤ x ∧ x < lo + share ty r y u (lf_way p n) + w -/ grind

theorem plan_simple (j ty r c) (W : ℕ → ℕ) : Simple (slots j 5) (lf_plan · j ty r c (W 3) (W 2) (W 1) (W 0)) := by
  simp only [lf_plan]; pr_bind (lf_pick4 · j (162 * (25 * ty + r) + lf_rowOf ty r c) (W 3) (W 2) (W 1) (W 0))
  --> ⊢ Simple (slots j 5) (andThen (fun x => lf_pick4 x j (162 * (25 * ty + r) + lf_rowOf ty r c) (W 3) (W 2) (W 1) (W 0)) fun r_1 d => if r_1 = 0 then 4194304 else lf_signs ty r (c % 1024) (lf_owed ty c) ((r_1 - 1) % 81) (lf_ways ((r_1 - 1) % 81)) (randint d (j + 4) (lf_T0 (r_1 - 1))))
  exact .bind ((pick_ok j W).1 _).mono fun _ => by rands

theorem rowOf_eq (ty r c) : lf_rowOf ty r c / 2 = lf_tern (c % 1024) ∧ lf_rowOf ty r c % 2 = lf_outer r (lf_zone r (lf_owed ty c)) := by
  grind [lf_rowOf, lf_outer]

theorem plan_hit (F : NumLfBase.Facts) (j) (W : ℕ → ℕ) (hy : c % 1024 = y) (hr : r < 25) (h : y + z < 256)
    (h1 : lf_pop (y + z) = lf_pop y + lf_pop z) (h2 : lf_tern y + lf_tern z = lf_tern (y + z))
    (h3 : lf_pop y + r ≤ 2 * (ty / 7 + ty % 7)) (h4 : lf_pop z ≤ r) :
    Hit (slots j 5) (lf_plan · j ty r c (W 3) (W 2) (W 1) (W 0) = planned r (lf_owed ty c) z)
      (lf_T4 (162 * (25 * ty + r) + lf_rowOf ty r c) (W 3) (W 2) (W 1) (W 0))
      ((∏ n ∈ range 4, (wt (W n) (lf_tern z / 3 ^ n % 3) / lf_tot (W n) : ℝ)) * share ty r y (lf_owed ty c) z) := by
  have e := rowOf_eq ty r c
  --> e : lf_rowOf ty r c / 2 = lf_tern (c % 1024) ∧ lf_rowOf ty r c % 2 = lf_outer r (lf_zone r (lf_owed ty c))
  have hu : lf_owed ty c < 128 := Nat.mod_lt _ (by simp)
  simp only [lf_plan, hy] at e ⊢
  --> e : lf_rowOf ty r c / 2 = lf_tern y ∧ lf_rowOf ty r c % 2 = lf_outer r (lf_zone r (lf_owed ty c))
  --> ⊢ (long)
  generalize lf_owed ty c = u, lf_rowOf ty r c = row at *
  --> u row : ℕ;  hu : u < 128;  e : row / 2 = lf_tern y ∧ row % 2 = lf_outer r (lf_zone r u)  ⊢ (long)
  have Y := F.2.1 y (by omega)
  --> Y : lf_tern y < 81 ∧ lf_pop3 (lf_tern y) = lf_pop y ∧ lf_before (lf_tern y) y < lf_ways (lf_tern y) ∧ lf_way (lf_tern y) (lf_before (lf_tern y) y) = y
  --> ⊢ (long)
  have Z := F.2.1 z (by omega)
  --> Z : lf_tern z < 81 ∧ lf_pop3 (lf_tern z) = lf_pop z ∧ lf_before (lf_tern z) z < lf_ways (lf_tern z) ∧ lf_way (lf_tern z) (lf_before (lf_tern z) z) = z
  --> ⊢ (long)
  have s p hp := signs_iff (p := p) (z := z) F ty y u hr (by omega) hp le_rfl
  --> s : ∀ p < 81, ∃ lo w, (w = if lf_tern z = p ∧ lf_before p z < lf_ways p then share ty r y u z else 0) ∧ lo + w ≤ ∑ i ∈ range (lf_ways p), share ty r y u (lf_way p i) ∧ ∀ (x : ℕ), lf_signs ty r y u p (lf_ways p) x = planned r u z ↔ lo ≤ x ∧ x < lo + w
  --> ⊢ (long)
  obtain ⟨lo, w, a, b, c⟩ := s _ Z.1
  --> hy : c✝ % 1024 = y;  lo w : ℕ
  --> a : w = if lf_tern z = lf_tern z ∧ lf_before (lf_tern z) z < lf_ways (lf_tern z) then share ty r y u z else 0
  --> b : lo + w ≤ ∑ i ∈ range (lf_ways (lf_tern z)), share ty r y u (lf_way (lf_tern z) i)
  --> c : ∀ (x : ℕ), lf_signs ty r y u (lf_tern z) (lf_ways (lf_tern z)) x = planned r u z ↔ lo ≤ x ∧ x < lo + w
  --> ⊢ (long)
  obtain ⟨x, hx, hp⟩ : ∃ x, 162 * (25 * ty + r) + row = x / 81 ∧ x % 81 = lf_tern z := ⟨81 * (162 * (25 * ty + r) + row) + lf_tern z, by omega⟩
  rw [hx]
  refine ((pick_ok j W).3 x).and (Hit.rand (j + 4) (lf_T0 x) lo w (fun _ => .rfl) (b.trans ?_)).mono _ (fun d => ?_) ⟨rfl, ?_⟩
  --> ⊢ ∑ i ∈ range (lf_ways (lf_tern z)), share ty r y u (lf_way (lf_tern z) i) ≤ lf_T0 x
  · have q : lf_zone r u < 11 := by simp [lf_zone]
    rw [show lf_T0 x = lf_G ty r row (lf_tern z) by rw [lf_T0]; congr 1 <;> omega, lf_G, if_pos (by simp [F.2.1 _ h, *])]
    --> ⊢ … ≤ lf_maxGat ty r row (lf_tern z) (11 * lf_ways (row / 2))
    grw [← le_maxOf (i := 11 * lf_before (lf_tern y) y + lf_zone r u) (lf_maxGat.eq_1 _ _ _ _) (by rw [e.1]; /-> ⊢ 11 * lf_before (lf_tern y) y + lf_zone r u < 11 * lf_ways (lf_tern y) -/ omega)]
    --> ⊢ … ≤ lf_Gat ty r row (lf_tern z) (11 * lf_before (lf_tern y) y + lf_zone r u)
    simp [lf_Gat, Nat.mul_add_div, Nat.div_eq_of_lt q, Nat.mod_eq_of_lt q, e, Y, share, lf_HZ]
    --> ⊢ ∑ i ∈ range (lf_ways (lf_tern z)), lf_join ty y (lf_way (lf_tern z) i) * lf_H (lf_prof ty) (r - lf_pop (lf_way (lf_tern z) i)) ((u + lf_neg (lf_way (lf_tern z) i)) % 128) ≤ ∑ x ∈ range (lf_ways (lf_tern z)), lf_join ty y (lf_way (lf_tern z) x) * lf_maxHat (lf_prof ty) r (lf_zone r u) (lf_pop (lf_way (lf_tern z) x)) (lf_neg (lf_way (lf_tern z) x)) 128
    gcongr; grw [← le_maxOf (lf_maxHat.eq_1 _ _ _ _ _) hu]; /-> i : ℕ;  a✝ : i ∈ range (lf_ways (lf_tern z))  ⊢ … ≤ lf_Hat (lf_prof ty) r (lf_zone r u) (lf_pop (lf_way (lf_tern z) i)) (lf_neg (lf_way (lf_tern z) i)) u -/ simp [lf_Hat]
  --> d : Draw  ⊢ (long)
  · have := (pick_ok j W).2 d (x / 81)
    --> this : ∀ (x_1 : ℕ), lf_pick4 d j (x / 81) (W 3) (W 2) (W 1) (W 0) = x_1 + 1 → x / 81 = x_1 / 3 ^ 4
    --> ⊢ (long)
    simp only [Nat.reducePow] at this ⊢
    --> this : ∀ (x_1 : ℕ), lf_pick4 d j (x / 81) (W 3) (W 2) (W 1) (W 0) = x_1 + 1 → x / 81 = x_1 / 81
    --> ⊢ (long)
    generalize lf_pick4 .. = v at *
    --> v : ℕ;  this : ∀ (x_1 : ℕ), v = x_1 + 1 → x / 81 = x_1 / 81
    --> ⊢ (if v = 0 then 4194304 else lf_signs ty r y u ((v - 1) % 81) (lf_ways ((v - 1) % 81)) (randint d (j + 4) (lf_T0 (v - 1)))) = planned r u z ↔ v = x + 1 ∧ lo ≤ randint d (j + 4) (lf_T0 x) ∧ randint d (j + 4) (lf_T0 x) < lo + w
    rcases v with _ | v
    --> this : ∀ (x_1 : ℕ), 0 = x_1 + 1 → x / 81 = x_1 / 81
    --> ⊢ (if 0 = 0 then 4194304 else lf_signs ty r y u ((0 - 1) % 81) (lf_ways ((0 - 1) % 81)) (randint d (j + 4) (lf_T0 (0 - 1)))) = planned r u z ↔ 0 = x + 1 ∧ …
    · simp [planned]; omega
    --> this : ∀ (x_1 : ℕ), v + 1 = x_1 + 1 → x / 81 = x_1 / 81
    --> ⊢ (if v + 1 = 0 then 4194304 else lf_signs ty r y u ((v + 1 - 1) % 81) (lf_ways ((v + 1 - 1) % 81)) (randint d (j + 4) (lf_T0 (v + 1 - 1)))) = planned r u z ↔ v + 1 = x + 1 ∧ …
    by_cases e : v = x
    --> e : v = x
    · simp [e, hp, c]
    --> e : ¬v = x
    obtain ⟨_, _, a, -, c⟩ := s (v % 81) (by omega)
    --> hy : c✝¹ % 1024 = y
    --> a : w✝ = if lf_tern z = v % 81 ∧ lf_before (v % 81) z < lf_ways (v % 81) then share ty r y u z else 0
    --> c : ∀ (x : ℕ), lf_signs ty r y u (v % 81) (lf_ways (v % 81)) x = planned r u z ↔ w✝¹ ≤ x ∧ x < w✝¹ + w✝
    simp [e, c] at this ⊢
    --> this : x / 81 = v / 81  ⊢ w✝¹ ≤ randint d (j + 4) (lf_T0 v) → w✝¹ + w✝ ≤ randint d (j + 4) (lf_T0 v)
    rw [if_neg (by omega)] at a; /-> a : w✝ = 0 -/ omega
  --> ⊢ … * ↑(share ty r y u z) = (∏ n ∈ range 4, ↑(wt (W n) (x / 3 ^ n % 3)) / ↑(lf_tot (W n))) * ↑w
  · simp [a, Z]; left; congr! 4 with n hn; simp at hn; /-> n : ℕ;  hn : n < 4  ⊢ lf_tern z / 3 ^ n % 3 = x / 3 ^ n % 3 -/ interval_cases n <;> omega

theorem cum_succ : lf_cum s (j + 1) y (o + 1) = lf_cum s (j + 1) y o + lf_hi s o * lf_H s j ((y + 256 - o) % 128) := by
  rw [lf_cum]; /-> ⊢ (if j + 1 = 0 ∨ o + 1 = 0 then 0 else lf_cum s (j + 1) y (o + 1 - 1) + lf_hi s (o + 1 - 1) * if j + 1 - 1 = 0 then if (y + 256 - (o + 1 - 1)) % 128 = 0 then 32768 else 0 else min (lf_cum s (j + 1 - 1) ((y + 256 - (o + 1 - 1)) % 128) 256 / 16777216) 1048576 + 1) = … -/ simp [lf_H]

theorem cum_le (h : o ≤ p) : lf_cum s (j + 1) y o ≤ lf_cum s (j + 1) y p := cum_mono (by simp [cum_succ]) h le_rfl

theorem high_iff (d) (h : o < 256) : lf_high d i s (j + 1) y = o ↔
    randint d i (16777216 * lf_H s (j + 1) y) ∈ Set.Ico (lf_cum s (j + 1) y o) (lf_cum s (j + 1) y (o + 1)) := by
  unfold lf_high; generalize randint .. = r; extract_lets r' g; subst r'
  --> r g : ℕ
  --> ⊢ (if r < lf_cum s (j + 1) y (g + 1) then lf_scan s (j + 1) y r g else if r < lf_cum s (j + 1) y 256 then lf_scan s (j + 1) y r 255 else 256) = o ↔ r ∈ …
  have a {i} := picks_down (m := 256) (i := i) _ (lf_scan.eq_1 s (j + 1) y r) (by rw [lf_cum]; /-> ⊢ (if j + 1 = 0 ∨ 0 = 0 then 0 else lf_cum s (j + 1) y (0 - 1) + lf_hi s (0 - 1) * if j + 1 - 1 = 0 then if (y + 256 - (0 - 1)) % 128 = 0 then 32768 else 0 else min (lf_cum s (j + 1 - 1) ((y + 256 - (0 - 1)) % 128) 256 / 16777216) 1048576 + 1) = 0 -/ simp)
  --> a : ∀ {i : ℕ}, r < lf_cum s (j + 1) y (i + 1) → i < 256 → Picks (lf_cum s (j + 1) y) 256 r (lf_scan s (j + 1) y r i)
  have b o p := @cum_le j s y o p
  --> b : ∀ (o p : ℕ), o ≤ p → lf_cum s (j + 1) y o ≤ lf_cum s (j + 1) y p
  have c {p} (h : Picks (lf_cum s (j + 1) y) 256 r p) : p = o ↔ r ∈ Set.Ico (lf_cum s (j + 1) y o) (lf_cum s (j + 1) y (o + 1)) := by
    have := b (o + 1) p; have := b (p + 1) o; clear a b g; /-> this✝ : o + 1 ≤ p → lf_cum s (j + 1) y (o + 1) ≤ lf_cum s (j + 1) y p;  this : p + 1 ≤ o → lf_cum s (j + 1) y (p + 1) ≤ lf_cum s (j + 1) y o -/ grind [Picks]
  split_ifs
  --> h✝ : r < lf_cum s (j + 1) y (g + 1)
  --> ⊢ lf_scan s (j + 1) y r g = o ↔ r ∈ Set.Ico (lf_cum s (j + 1) y o) (lf_cum s (j + 1) y (o + 1))
  exacts [c (a ‹_› (by omega)), c (a ‹_› (by omega)), by have := b (o + 1) 256; simp; /-> h✝¹ : ¬r < lf_cum s (j + 1) y (g + 1);  h✝ : ¬r < lf_cum s (j + 1) y 256;  this : o + 1 ≤ 256 → lf_cum s (j + 1) y (o + 1) ≤ lf_cum s (j + 1) y 256  ⊢ 256 = o ↔ lf_cum s (j + 1) y o ≤ r ∧ r < lf_cum s (j + 1) y (o + 1) -/ omega]

theorem emit_hit (i low rest) (ho : o < 256) (hz : z < 4) (h1 : o = 128 → z % 2 = 1) (h2 : o = 127 → 2 ≤ z)
    (hj : c / 1024 % 32 = j) (hy : c / 32768 = y) (h : lf_lv o ≠ 0 → j ≠ 0 ∧ lf_cum s j y 256 ≤ 16777216 * lf_H s j y) :
    Hit (slots i 2) (lf_emit · i s z c low rest = o) (↑(16777216 * lf_H s j y) * ↑(rest + (z + 1) / 2 * low))
      (if lf_lv o = 0 then ↑(16777216 * lf_H s j y) * low else rest * ↑(lf_hi s o * lf_H s (j - 1) ((y + 256 - o) % 128))) := by
  simp -zeta only [lf_emit, hj, hy]
  --> ⊢ Hit (slots i 2) (fun x => (have r := if z = 0 ∨ z ≠ 3 ∧ rest = 0 then 0 else randint x i (rest + (z + 1) / 2 * low); if r < (z + 1) / 2 * low then if r < low ∧ z ≠ 2 then 128 else 127 else lf_high x (i + 1) s j y) = o) … …
  by_cases e : lf_lv o = 0
  --> e : lf_lv o = 0
  · have (d : _) : lf_high d (i + 1) s j y ≠ o := by
      cases j
      --> hj : c / 1024 % 32 = 0;  h : lf_lv o ≠ 0 → 0 ≠ 0 ∧ lf_cum s 0 y 256 ≤ 16777216 * lf_H s 0 y
      --> ⊢ lf_high d (i + 1) s 0 y ≠ o
      · simp [lf_high, lf_cum.eq_1 s 0]; /-> ⊢ ¬256 = o -/ omega
      --> hj : c / 1024 % 32 = n✝ + 1
      --> h : lf_lv o ≠ 0 → n✝ + 1 ≠ 0 ∧ lf_cum s (n✝ + 1) y 256 ≤ 16777216 * lf_H s (n✝ + 1) y
      --> ⊢ lf_high d (i + 1) s (n✝ + 1) y ≠ o
      · simp [high_iff d ho, cum_succ, lf_hi, e]
    refine (Hit.mono (T := {slot i}) ?_).mul _ ⟨rfl, if_pos e⟩
    --> ⊢ Hit {slot i} … ↑(rest + (z + 1) / 2 * low) ↑low
    rw [lf_lv] at e
    --> e : o - 128 + (127 - o) = 0
    split_ifs
    --> h✝ : z = 0 ∨ z ≠ 3 ∧ rest = 0
    --> ⊢ Hit {slot i} (fun x => (have r := 0; …) = o) ↑(rest + (z + 1) / 2 * low) ↑low
    · exact .const (0 < low) (by interval_cases z <;> grind) (by interval_cases z <;> simp_all [ind]; /-> h : ¬lf_lv o = 0 → ¬j = 0 ∧ lf_cum s j y 256 ≤ 16777216 * lf_H s j y;  e : o - 128 = 0 ∧ 127 - o = 0;  this : ∀ (d : Draw), ¬lf_high d (i + 1) s j y = o;  h1 : ¬o = 128;  h2 : ¬o = 127  ⊢ (if 0 < low then ↑rest else 0) = ↑low -/ omega)
    --> h✝ : ¬(z = 0 ∨ z ≠ 3 ∧ rest = 0)
    --> ⊢ Hit {slot i} (fun x => (have r := …; …) = o) ↑(rest + (z + 1) / 2 * low) ↑low
    · refine .rand _ _ (if z = 3 ∧ o = 127 then low else 0) _ ?_ ?_ <;> interval_cases z <;> grind
  --> e : ¬lf_lv o = 0
  obtain ⟨j, rfl⟩ := Nat.exists_eq_add_one_of_ne_zero (h e).1
  --> hj : c / 1024 % 32 = j + 1
  --> h : lf_lv o ≠ 0 → j + 1 ≠ 0 ∧ lf_cum s (j + 1) y 256 ≤ 16777216 * lf_H s (j + 1) y
  --> ⊢ Hit (slots i 2) (fun x => (have r := …; if r < (z + 1) / 2 * low then … else lf_high x (i + 1) s (j + 1) y) = o) (↑(16777216 * lf_H s (j + 1) y) * ↑(rest + (z + 1) / 2 * low)) (if lf_lv o = 0 then ↑(16777216 * lf_H s (j + 1) y) * ↑low else ↑rest * ↑(lf_hi s o * lf_H s (j + 1 - 1) ((y + 256 - o) % 128)))
  refine .and (T := {slot i}) (p := fun d => (z + 1) / 2 * low ≤ if z = 0 ∨ z ≠ 3 ∧ rest = 0 then 0 else randint d i (rest + (z + 1) / 2 * low))
    (.mul (w := rest) ?_ _ ⟨rfl, rfl⟩) (Hit.rand (i + 1) _ _ _ (fun d => cum_succ ▸ high_iff d ho) (cum_succ ▸ (cum_le ho).trans (h e).2)).mono
    rest (by grind [lf_lv]) ⟨mul_comm .., if_neg e⟩
  --> ⊢ Hit {slot i} (fun d => (z + 1) / 2 * low ≤ if z = 0 ∨ z ≠ 3 ∧ rest = 0 then 0 else randint d i (rest + (z + 1) / 2 * low)) ↑(rest + (z + 1) / 2 * low) ↑rest
  split_ifs
  --> h✝ : z = 0 ∨ z ≠ 3 ∧ rest = 0
  --> ⊢ Hit {slot i} (fun d => (z + 1) / 2 * low ≤ 0) ↑(rest + (z + 1) / 2 * low) ↑rest
  · exact .const _ (fun _ => .rfl) (by interval_cases z <;> simp_all [ind])
  --> h✝ : ¬(z = 0 ∨ z ≠ 3 ∧ rest = 0)
  --> ⊢ Hit {slot i} (fun d => (z + 1) / 2 * low ≤ …) ↑(rest + (z + 1) / 2 * low) ↑rest
  · exact .ge ..

end
end Hub.Leaf
end

section -- Hub.Leaf.Code
namespace Hub.Leaf
noncomputable section
open Finset Numerics Prob Chance

variable [Gr] (o : ℕ → ℕ) (A B : Multiset ℕ)

def num (x f : ℕ) := A.countP fun h => fl h = f ∧ o h = x
def Pauli : Prop := ∀ f < 4, num o A 128 f ≤ 1 ∧ num o A 127 f ≤ 1
def lows (f : ℕ) := num o A 128 f + num o A 127 f
def pat := ∑ f ∈ range 4, 4 ^ f * (num o A 128 f + 2 * num o A 127 f)
def highs := (A.map o).filter (lf_lv · ≠ 0)
def code := (A.map fun h => lf_inc (fl h) (o h)).sum

omit [Gr] in
theorem lv_zero {x} : lf_lv x = 0 ↔ x = 128 ∨ x = 127 := by rw [lf_lv]; /-> ⊢ x - 128 + (127 - x) = 0 ↔ x = 128 ∨ x = 127 -/ omega

theorem code_eq : code o A = pat o A + 1024 * (highs o A).card + 32768 * (highs o A).sum ∧
    A.card = ∑ f ∈ range 4, lows o A f + (highs o A).card ∧
    ((A.map o).sum + ∑ f ∈ range 4, num o A 127 f) % 128 = (highs o A).sum % 128 := by
  induction A using Multiset.induction with
  --> ⊢ code o 0 = pat o 0 + 1024 * (highs o 0).card + 32768 * (highs o 0).sum ∧ Multiset.card 0 = ∑ f ∈ range 4, lows o 0 f + (highs o 0).card ∧ ((Multiset.map o 0).sum + ∑ f ∈ range 4, num o 0 127 f) % 128 = (highs o 0).sum % 128
  | empty => exact ⟨rfl, rfl, rfl⟩
  | cons h A ih =>
    --> h : ℕ
    --> ih : code o A = pat o A + 1024 * (highs o A).card + 32768 * (highs o A).sum ∧ A.card = ∑ f ∈ range 4, lows o A f + (highs o A).card ∧ ((Multiset.map o A).sum + ∑ f ∈ range 4, num o A 127 f) % 128 = (highs o A).sum % 128
    --> ⊢ code o (h ::ₘ A) = pat o (h ::ₘ A) + 1024 * (highs o (h ::ₘ A)).card + 32768 * (highs o (h ::ₘ A)).sum ∧ (h ::ₘ A).card = ∑ f ∈ range 4, lows o (h ::ₘ A) f + (highs o (h ::ₘ A)).card ∧ ((Multiset.map o (h ::ₘ A)).sum + ∑ f ∈ range 4, num o (h ::ₘ A) 127 f) % 128 = (highs o (h ::ₘ A)).sum % 128
    obtain e | e | e : o h = 128 ∨ o h = 127 ∨ o h ≠ 128 ∧ o h ≠ 127 := by omega
    all_goals simp [code, pat, highs, lows, num, Multiset.countP_cons, lv_zero, e, lf_inc, mul_add, sum_add_distrib, fl_lt] at ih ⊢; omega

theorem lows_add (f) : lows o (A + B) f = lows o A f + lows o B f := by simp [lows, num]; /-> ⊢ Multiset.countP (fun h => fl h = f ∧ o h = 128) A + Multiset.countP (fun h => fl h = f ∧ o h = 128) B + (Multiset.countP (fun h => fl h = f ∧ o h = 127) A + Multiset.countP (fun h => fl h = f ∧ o h = 127) B) = Multiset.countP (fun h => fl h = f ∧ o h = 128) A + Multiset.countP (fun h => fl h = f ∧ o h = 127) A + (Multiset.countP (fun h => fl h = f ∧ o h = 128) B + Multiset.countP (fun h => fl h = f ∧ o h = 127) B) -/ omega

theorem lows_cons (h f) : lows o (h ::ₘ A) f = lows o A f + if fl h = f ∧ lf_lv (o h) = 0 then 1 else 0 := by
  simp only [lows, num, Multiset.countP_cons, lv_zero]; /-> ⊢ (Multiset.countP (fun h => fl h = f ∧ o h = 128) A + if fl h = f ∧ o h = 128 then 1 else 0) + (Multiset.countP (fun h => fl h = f ∧ o h = 127) A + if fl h = f ∧ o h = 127 then 1 else 0) = Multiset.countP (fun h => fl h = f ∧ o h = 128) A + Multiset.countP (fun h => fl h = f ∧ o h = 127) A + if fl h = f ∧ (o h = 128 ∨ o h = 127) then 1 else 0 -/ grind

theorem pat_add : pat o (A + B) = pat o A + pat o B := by simp [pat, num, sum_range_succ]; ring

variable {o A B} {f : ℕ} (h : Pauli o A)
include h
namespace Pauli

theorem mono (e : B ≤ A) : Pauli o B := fun f hf => (h f hf).imp (Multiset.countP_le_of_le _ e).trans (Multiset.countP_le_of_le _ e).trans

theorem lt : pat o A < 256 := by simp only [Pauli, Nat.forall_lt_succ_right] at h; simp [pat, sum_range_succ]; /-> h : ((((∀ m < 0, num o A 128 m ≤ 1 ∧ num o A 127 m ≤ 1) ∧ num o A 128 0 ≤ 1 ∧ num o A 127 0 ≤ 1) ∧ num o A 128 1 ≤ 1 ∧ num o A 127 1 ≤ 1) ∧ num o A 128 2 ≤ 1 ∧ num o A 127 2 ≤ 1) ∧ num o A 128 3 ≤ 1 ∧ num o A 127 3 ≤ 1  ⊢ num o A 128 0 + 2 * num o A 127 0 + 4 * (num o A 128 1 + 2 * num o A 127 1) + 16 * (num o A 128 2 + 2 * num o A 127 2) + 64 * (num o A 128 3 + 2 * num o A 127 3) < 256 -/ omega

theorem le_two (hf : f ∈ range 4) : lows o A f ≤ 2 := by have := h f (mem_range.1 hf); rw [lows]; /-> this : num o A 128 f ≤ 1 ∧ num o A 127 f ≤ 1  ⊢ num o A 128 f + num o A 127 f ≤ 2 -/ omega

theorem dig (hf : f < 4) : lf_dig (pat o A) f = num o A 128 f + 2 * num o A 127 f := by
  simp only [Pauli, Nat.forall_lt_succ_right] at h; simp [pat, sum_range_succ, lf_dig]; interval_cases f <;> omega

theorem digs (hf : f ∈ range 4) : (lf_dig (pat o A) f + 1) / 2 = lows o A f ∧ lf_dig (pat o A) f / 2 = num o A 127 f := by
  simp at hf; have := h f hf; rw [h.dig hf, lows]; /-> hf : f < 4;  this : num o A 128 f ≤ 1 ∧ num o A 127 f ≤ 1  ⊢ (num o A 128 f + 2 * num o A 127 f + 1) / 2 = num o A 128 f + num o A 127 f ∧ (num o A 128 f + 2 * num o A 127 f) / 2 = num o A 127 f -/ omega

theorem sums : lf_pop (pat o A) = ∑ f ∈ range 4, lows o A f ∧ lf_neg (pat o A) = ∑ f ∈ range 4, num o A 127 f ∧
    lf_tern (pat o A) = ∑ f ∈ range 4, 3 ^ f * lows o A f := by simp +contextual only [lf_pop, lf_neg, lf_tern, h.digs, and_self]

theorem tern (hf : f ∈ range 4) : lf_tern (pat o A) / 3 ^ f % 3 = lows o A f := by
  simp [h.sums, sum_range_succ, lows] at hf ⊢; simp only [Pauli, Nat.forall_lt_succ_right] at h; interval_cases f <;> omega

theorem eq : pat o A < 256 ∧ code o A = pat o A + 1024 * (highs o A).card + 32768 * (highs o A).sum ∧
    A.card = lf_pop (pat o A) + (highs o A).card ∧ ((A.map o).sum + lf_neg (pat o A)) % 128 = (highs o A).sum % 128 := by
  simpa only [h.sums] using ⟨h.lt, code_eq o A⟩

end Pauli

end
end Hub.Leaf
end

section -- Hub.Leaf.Local
namespace Hub.Leaf
noncomputable section
open Finset Numerics Prob Chance

variable [Gr] {o : ℕ → ℕ} {v i f p : ℕ}

/-- Cells of half-lines that the sampler can hit. -/
structure Valid (o : ℕ → ℕ) : Prop where
  mate : ∀ h, o h + o (mate h) = 255
  pauli : ∀ v < nv, Pauli o (all v)
  sum : ∀ v < nv, (((all v).map o).sum + (ty v / 7 + ty v % 7)) % 128 = 0

def sym (v f i p : ℕ) := if p = 0 then 1 else if p = 1 then sum1 v f i else sum2 v f i

def Φ (o : ℕ → ℕ) (v i : ℕ) : ℝ := lf_H (lf_prof (ty v)) (highs o (pre v 5 i)).card ((highs o (pre v 5 i)).sum % 128) *
  ∏ f ∈ range 4, (64 ^ (2 - lows o (pre v 5 i) f) * sym v f i (lows o (pre v 5 i) f) : ℝ)

def fac (o : ℕ → ℕ) (v h : ℕ) : ℝ :=
  if role h = 5 then if lf_lv (o h) = 0 then odds h / 64 else lf_hi (lf_prof (ty v)) (o h) / 16777216
  else if lf_lv (o h) = 0 then lf_tv (info v) (fl h) / lf_tu (info v) (fl h) else 1

def sent (j v i c d) := let h := nth v 5 i; let w := lf_dig (c % 1024) (fl h)
  lf_emit d j (lf_prof (ty v)) w c (odds h * later h ((w + 1) / 2 - 1)) (later h ((w + 1) / 2))

def chosen (j v c d) := if lf_pop (c % 1024) + c / 1024 % 32 = cnt v 4 ∧ randint d (j + 5) (F v) < acc v (lf_rowOf (ty v) (cnt v 5) c)
  then lf_plan d j (ty v) (cnt v 5) c (W v 3) (W v 2) (W v 1) (W v 0) else 4194304

theorem odds_mem (h) : 0 < odds h ∧ odds h ≤ 1024 := by rw [odds]; omega

theorem fac_pos (o v h) : 0 < fac o v h := by have := (odds_mem h).1; unfold fac lf_hi lf_tv lf_tu; /-> this : 0 < odds h  ⊢ 0 < if role h = 5 then if lf_lv (o h) = 0 then ↑(odds h) / 64 else ↑(if lf_lv (o h) = 0 then 0 else u_floor (lf_mass (lf_prof (ty v)) (o h) + 1e-2) + 1) / 16777216 else if lf_lv (o h) = 0 then ↑(info v / lf_p256 (fl h) / 16 % 16 + 1) / ↑(info v / lf_p256 (fl h) % 16 + 1) else 1 -/ split_ifs <;> positivity

theorem sym_succ (h : fl (nth v 5 i) = f → p ≤ 2) :
    sym v f (i + 1) p = sym v f i p + if fl (nth v 5 i) = f then p * (odds (nth v 5 i) * sym v f i (p - 1)) else 0 := by
  rw [sym, sum1, sum2, sum_range_succ, sum_range_succ, ← sum1, ← sum2]; unfold sym; /-> ⊢ (if p = 0 then 1 else if p = 1 then sum1 v f i + if fl (nth v 5 i) = f then odds (nth v 5 i) else 0 else sum2 v f i + if fl (nth v 5 i) = f then 2 * odds (nth v 5 i) * sum1 v f i else 0) = (if p = 0 then 1 else if p = 1 then sum1 v f i else sum2 v f i) + if fl (nth v 5 i) = f then p * (odds (nth v 5 i) * if p - 1 = 0 then 1 else if p - 1 = 1 then sum1 v f i else sum2 v f i) else 0 -/ grind

theorem acc_lt (h : i / 2 < 81) : acc v i < F v := by
  have s {f g : ℕ → ℕ} (e : ∀ i, g i = max (f (3 * i)) (max (f (3 * i + 1)) (f (3 * i + 2)))) (i) : f i ≤ g (i / 3) := by
    rw [e]; clear e; /-> ⊢ f i ≤ max (f (3 * (i / 3))) (max (f (3 * (i / 3) + 1)) (f (3 * (i / 3) + 2))) -/ grind
  grw [show acc v i ≤ top0 v (i / 2) by rw [top0]; clear s; grind, s (top1_def v), s (top2_def v), s (top3_def v), s (top4_def v)]
  --> ⊢ top4 v (i / 2 / 3 / 3 / 3 / 3) < F v
  simp [F, show i / 2 / 3 / 3 / 3 / 3 = 0 by omega]

theorem gain_eq {A} (h : Pauli o A) (hA : ∀ h ∈ A, role h = 4) :
    lf_gain (info v) (lf_tern (pat o A)) = (∏ f ∈ range 4, (lf_tu (info v) f ^ 2 : ℝ)) * (A.map (fac o v)).prod := by
  have : (A.map (fac o v)).prod = ∏ f ∈ range 4, (lf_tv (info v) f / lf_tu (info v) f : ℝ) ^ lows o A f := by
    clear h
    induction A using Multiset.induction
    --> hA : ∀ h ∈ 0, role h = 4
    --> ⊢ (Multiset.map (fac o v) 0).prod = ∏ f ∈ range 4, (↑(lf_tv (info v) f) / ↑(lf_tu (info v) f)) ^ lows o 0 f
    · simp [lows, num]
    --> a✝ : (∀ h ∈ s✝, role h = 4) → (Multiset.map (fac o v) s✝).prod = ∏ f ∈ range 4, (↑(lf_tv (info v) f) / ↑(lf_tu (info v) f)) ^ lows o s✝ f
    --> hA : ∀ h ∈ a✝¹ ::ₘ s✝, role h = 4
    --> ⊢ (Multiset.map (fac o v) (a✝¹ ::ₘ s✝)).prod = ∏ f ∈ range 4, … ^ lows o (a✝¹ ::ₘ s✝) f
    · simp_all [lows_cons, pow_add, prod_mul_distrib, fac, ite_and, fl_lt, -mul_ite, -ite_mul, mul_comm]
  rw [this, ← prod_mul_distrib, lf_gain, Nat.cast_prod]; unfold lf_toll lf_dig3
  --> ⊢ ∏ i ∈ range 4, ↑(lf_tu (info v) i ^ (2 - lf_tern (pat o A) / 3 ^ i % 3) * lf_tv (info v) i ^ (lf_tern (pat o A) / 3 ^ i % 3)) = ∏ x ∈ range 4, ↑(lf_tu (info v) x) ^ 2 * (↑(lf_tv (info v) x) / ↑(lf_tu (info v) x)) ^ lows o A x
  congr! 1 with f hf
  --> f : ℕ;  hf : f ∈ range 4
  --> ⊢ ↑(lf_tu (info v) f ^ (2 - lf_tern (pat o A) / 3 ^ f % 3) * lf_tv (info v) f ^ (lf_tern (pat o A) / 3 ^ f % 3)) = ↑(lf_tu (info v) f) ^ 2 * (↑(lf_tv (info v) f) / ↑(lf_tu (info v) f)) ^ lows o A f
  have : (lf_tu (info v) f : ℝ) ≠ 0 := by unfold lf_tu; /-> ⊢ ↑(info v / lf_p256 f % 16 + 1) ≠ 0 -/ positivity
  simp [h.tern hf, pow_sub₀ _ this (h.le_two hf)]; /-> ⊢ ↑(lf_tu (info v) f) ^ 2 * (↑(lf_tu (info v) f) ^ lows o A f)⁻¹ * ↑(lf_tv (info v) f) ^ lows o A f = … -/ ring

variable [OK] (V : Valid o) (hv : v < nv)
include hv

theorem wt_eq (hp : p ≤ 2) : wt (W v f) p = 64 ^ (2 - p) * sym v f (cnt v 5) p := by
  have := card_all hv
  --> this : (all v).card = 2 * (ty v / 7 + ty v % 7) ∧ cnt v 4 + cnt v 5 = (all v).card ∧ (all v).card ≤ 24
  have : sum1 v f (cnt v 5) ≤ cnt v 5 * 1024 := by grw [sum1_def, sum_le_card_nsmul _ _ 1024 (by grind [odds_mem])]; /-> ⊢ #(range (cnt v 5)) • 1024 ≤ cnt v 5 * 1024 -/ simp
  interval_cases p <;> simp [wt, W, sym] <;> omega

include V

theorem sent_hit (hi : i < cnt v 5) (j) : Hit (slots j 2) (sent j v i (code o (pre v 5 (i + 1)) % 4194304) · = o (nth v 5 i))
    (Φ o v (i + 1)) (fac o v (nth v 5 i) * Φ o v i) := by
  have P := (V.2 v hv).mono (pre_le hi)
  --> P : Pauli o (pre v 5 i.succ)
  have L (p) : later (nth v 5 i) p = sym v (fl (nth v 5 i)) i p := by simp [later, sym, nth_mem hi, pos_nth hi]
  have S := @sym_succ _ v i
  --> S : ∀ {f p : ℕ}, (fl (nth v 5 i) = f → p ≤ 2) → sym v f (i + 1) p = sym v f i p + if fl (nth v 5 i) = f then p * (odds (nth v 5 i) * sym v f i (p - 1)) else 0
  have e := card_pre ▸ P.eq
  --> e : pat o (pre v 5 i.succ) < 256 ∧ code o (pre v 5 i.succ) = pat o (pre v 5 i.succ) + 1024 * (highs o (pre v 5 i.succ)).card + 32768 * (highs o (pre v 5 i.succ)).sum ∧ i.succ = lf_pop (pat o (pre v 5 i.succ)) + (highs o (pre v 5 i.succ)).card ∧ ((Multiset.map o (pre v 5 i.succ)).sum + lf_neg (pat o (pre v 5 i.succ))) % 128 = (highs o (pre v 5 i.succ)).sum % 128
  have n := card_all hv
  --> n : (all v).card = 2 * (ty v / 7 + ty v % 7) ∧ cnt v 4 + cnt v 5 = (all v).card ∧ (all v).card ≤ 24
  simp only [sent, L, Φ, pre_succ, fac, nth_mem hi, if_true] at P e ⊢
  --> P : Pauli o (nth v 5 i ::ₘ pre v 5 i)  ⊢ (long)
  clear L
  generalize nth v 5 i = h, pre v 5 i = A at *
  --> h : ℕ;  A : Multiset ℕ
  --> S : ∀ {f p : ℕ}, (fl h = f → p ≤ 2) → sym v f (i + 1) p = sym v f i p + if fl h = f then p * (odds h * sym v f i (p - 1)) else 0
  --> P : Pauli o (h ::ₘ A)
  --> e : pat o (h ::ₘ A) < 256 ∧ code o (h ::ₘ A) = pat o (h ::ₘ A) + 1024 * (highs o (h ::ₘ A)).card + 32768 * (highs o (h ::ₘ A)).sum ∧ i.succ = lf_pop (pat o (h ::ₘ A)) + (highs o (h ::ₘ A)).card ∧ ((Multiset.map (fun x => o x) (h ::ₘ A)).sum + lf_neg (pat o (h ::ₘ A))) % 128 = (highs o (h ::ₘ A)).sum % 128
  --> ⊢ (long)
  have hf := mem_range.2 (fl_lt h)
  --> hf : fl h ∈ range 4  ⊢ (long)
  have ho := V.1 h
  --> ho : o h + o (mate h) = 255  ⊢ (long)
  have a := And.intro (P _ (fl_lt h)) (P.dig (fl_lt h))
  --> a : (num o (h ::ₘ A) 128 (fl h) ≤ 1 ∧ num o (h ::ₘ A) 127 (fl h) ≤ 1) ∧ lf_dig (pat o (h ::ₘ A)) (fl h) = num o (h ::ₘ A) 128 (fl h) + 2 * num o (h ::ₘ A) 127 (fl h)
  --> ⊢ (long)
  simp only [num, Multiset.countP_cons] at a
  rw [show code o (h ::ₘ A) % 4194304 % 1024 = pat o (h ::ₘ A) by omega]
  refine (emit_hit (j := (highs o (h ::ₘ A)).card) (y := (highs o (h ::ₘ A)).sum % 128) j _ _ (by omega) (by omega)
    (fun e => by simp [e] at a; omega) (fun e => by simp [e] at a; omega) (by omega) (by omega) fun l => ?_).mul
    (64 ^ (2 - lows o (h ::ₘ A) (fl h)) / 16777216 * ∏ f ∈ (range 4).erase (fl h), (64 ^ (2 - lows o A f) * sym v f i (lows o A f) : ℝ)) ?_
  --> l : lf_lv (o h) ≠ 0
  --> ⊢ (highs o (h ::ₘ A)).card ≠ 0 ∧ lf_cum (lf_prof (ty v)) (highs o (h ::ₘ A)).card ((highs o (h ::ₘ A)).sum % 128) 256 ≤ 16777216 * lf_H (lf_prof (ty v)) (highs o (h ::ₘ A)).card ((highs o (h ::ₘ A)).sum % 128)
  · simp [highs, l] at e ⊢
    --> ⊢ lf_cum (lf_prof (ty v)) ((Multiset.filter (fun x => ¬lf_lv x = 0) (Multiset.map o A)).card + 1) ((o h + (Multiset.filter (fun x => ¬lf_lv x = 0) (Multiset.map o A)).sum) % 128) 256 ≤ 16777216 * lf_H (lf_prof (ty v)) ((Multiset.filter (fun x => ¬lf_lv x = 0) (Multiset.map o A)).card + 1) ((o h + (Multiset.filter (fun x => ¬lf_lv x = 0) (Multiset.map o A)).sum) % 128)
    exact OK.env.2.2.1 _ (vert_ok hv).2.2 _ (by omega) _ (by omega)
  simp only [P.digs hf, ← mul_prod_erase _ _ hf]
  constructor
  · rw [prod_congr rfl fun f hf => by rw [S, lows_cons, if_neg, if_neg] <;> simp [(ne_of_mem_erase hf).symm], S fun _ => P.le_two hf]
    simp; ring
  have := P.le_two hf
  --> this : lows o (h ::ₘ A) (fl h) ≤ 2  ⊢ (long)
  split_ifs with l <;> simp [lows_cons, highs, l] at this ⊢
  --> l : lf_lv (o h) = 0;  this : lows o A (fl h) ≤ 1  ⊢ (long)
  · rw [Nat.succ_sub this, pow_succ]; ring
  --> l : ¬lf_lv (o h) = 0;  this : lows o A (fl h) ≤ 2  ⊢ (long)
  · simp only [show ∀ x, ((o h + x) % 128 + 256 - o h) % 128 = x % 128 by omega]; ring

def bigAt (v : ℕ) : ℝ := F v * (∏ f ∈ range 4, (lf_tot (W v f) / lf_tu (info v) f ^ 2 : ℝ)) / 2 ^ 63

theorem chosen_hit (j) : Hit (slots j 6) (chosen j v (code o (grp v 4)) · = code o (grp v 5) % 4194304) 1
    (lf_E (ty v) (pat o (all v)) / bigAt v * ((grp v 4).map (fac o v)).prod * Φ o v (cnt v 5) / 2 ^ 63) := by
  have P := V.2 v hv
  --> P : Pauli o (all v)
  have A : Pauli o (grp v 4) := P.mono (pre_le le_rfl)
  have B : Pauli o (grp v 5) := P.mono (pre_le le_rfl)
  have n := card_all hv
  --> n : (all v).card = 2 * (ty v / 7 + ty v % 7) ∧ cnt v 4 + cnt v 5 = (all v).card ∧ (all v).card ≤ 24
  have s := V.3 v hv
  --> s : ((Multiset.map o (all v)).sum + (ty v / 7 + ty v % 7)) % 128 = 0
  have a := A.eq; have b := B.eq
  --> a : pat o (grp v 4) < 256 ∧ code o (grp v 4) = pat o (grp v 4) + 1024 * (highs o (grp v 4)).card + 32768 * (highs o (grp v 4)).sum ∧ (grp v 4).card = lf_pop (pat o (grp v 4)) + (highs o (grp v 4)).card ∧ ((Multiset.map o (grp v 4)).sum + lf_neg (pat o (grp v 4))) % 128 = (highs o (grp v 4)).sum % 128
  --> b : pat o (grp v 5) < 256 ∧ code o (grp v 5) = pat o (grp v 5) + 1024 * (highs o (grp v 5)).card + 32768 * (highs o (grp v 5)).sum ∧ (grp v 5).card = lf_pop (pat o (grp v 5)) + (highs o (grp v 5)).card ∧ ((Multiset.map o (grp v 5)).sum + lf_neg (pat o (grp v 5))) % 128 = (highs o (grp v 5)).sum % 128
  simp only [(all_eq v).1, card_pre, Multiset.map_add, Multiset.sum_add] at P s a b
  --> P : Pauli o (grp v 4 + grp v 5)
  --> s : ((Multiset.map (fun x => o x) (grp v 4)).sum + (Multiset.map (fun x => o x) (grp v 5)).sum + (ty v / 7 + ty v % 7)) % 128 = 0
  --> a : pat o (grp v 4) < 256 ∧ … ∧ cnt v 4 = … ∧ …;  b : pat o (grp v 5) < 256 ∧ … ∧ cnt v 5 = … ∧ …
  have y : code o (grp v 4) % 1024 = pat o (grp v 4) := by omega
  have t : lf_pop (pat o (grp v 4) + pat o (grp v 5)) = lf_pop (pat o (grp v 4)) + lf_pop (pat o (grp v 5)) := by
    simp [← pat_add, P.sums, A.sums, B.sums, lows_add, sum_add_distrib]
  have H := plan_hit (ty := ty v) (r := cnt v 5) OK.base j (W v) y (by omega) (pat_add .. ▸ P.lt) t
    (by simp [← pat_add, P.sums, A.sums, B.sums, lows_add, mul_add, sum_add_distrib]) (by omega) (by omega)
  have u : (lf_owed (ty v) (code o (grp v 4)) + lf_neg (pat o (grp v 5))) % 128 = (highs o (grp v 5)).sum % 128 := by
    rw [lf_owed, y, show code o (grp v 4) / 32768 = (highs o (grp v 4)).sum by omega]
    --> ⊢ ((lf_neg (pat o (grp v 4)) + 127 * ((highs o (grp v 4)).sum + (ty v / 7 + ty v % 7))) % 128 + lf_neg (pat o (grp v 5))) % 128 = (highs o (grp v 5)).sum % 128
    have m {a b} := ZMod.natCast_eq_natCast_iff' a b 128
    --> m : ∀ {a b : ℕ}, ↑a = ↑b ↔ a % 128 = b % 128
    have := And.intro (m.2 a.2.2.2) (And.intro (m.2 b.2.2.2) ((@m _ 0).2 s))
    --> this : ↑((Multiset.map o (grp v 4)).sum + lf_neg (pat o (grp v 4))) = ↑(highs o (grp v 4)).sum ∧ ↑((Multiset.map o (grp v 5)).sum + lf_neg (pat o (grp v 5))) = ↑(highs o (grp v 5)).sum ∧ ↑((Multiset.map (fun x => o x) (grp v 4)).sum + (Multiset.map (fun x => o x) (grp v 5)).sum + (ty v / 7 + ty v % 7)) = ↑0
    apply m.1; clear * - this; simp only [Nat.cast_add, Nat.cast_mul] at this ⊢; /-> this : ↑(Multiset.map o (grp v 4)).sum + ↑(lf_neg (pat o (grp v 4))) = ↑(highs o (grp v 4)).sum ∧ ↑(Multiset.map o (grp v 5)).sum + ↑(lf_neg (pat o (grp v 5))) = ↑(highs o (grp v 5)).sum ∧ ↑… + ↑… + (↑(ty v / 7) + ↑(ty v % 7)) = ↑0  ⊢ ↑(… % 128) + ↑(lf_neg (pat o (grp v 5))) = ↑(highs o (grp v 5)).sum -/ grind
  rw [show planned .. = code o (grp v 5) % 4194304 by rw [planned, u]; omega] at H
  have r := y ▸ (rowOf_eq (ty v) (cnt v 5) _).1
  --> r : lf_rowOf (ty v) (cnt v 5) (code o (grp v 4)) / 2 = lf_tern (pat o (grp v 4))
  have : F v ≠ 0 := by simp [F]
  refine (Hit.mul (.rand (j + 5) (F v) 0 (acc v (lf_rowOf (ty v) (cnt v 5) (code o (grp v 4)))) (fun _ => .rfl) ?_) (F v)⁻¹ ⟨by simp [this], rfl⟩).and H.mono
    (lf_gain (info v) (lf_tern (pat o (grp v 4))) / F v) (fun d => ?_) ⟨?_, ?_⟩
  --> ⊢ 0 + acc v (lf_rowOf (ty v) (cnt v 5) (code o (grp v 4))) ≤ F v
  · simpa using (acc_lt (r.trans_lt (OK.base.2.1 _ A.lt).1)).le
  --> d : Draw
  --> ⊢ chosen j v (code o (grp v 4)) d = code o (grp v 5) % 4194304 ↔ (0 ≤ randint d (j + 5) (F v) ∧ randint d (j + 5) (F v) < 0 + acc v (lf_rowOf (ty v) (cnt v 5) (code o (grp v 4)))) ∧ lf_plan d j (ty v) (cnt v 5) (code o (grp v 4)) (W v 3) (W v 2) (W v 1) (W v 0) = code o (grp v 5) % 4194304
  · rw [chosen, y]; /-> ⊢ (if lf_pop (pat o (grp v 4)) + code o (grp v 4) / 1024 % 32 = cnt v 4 ∧ randint d (j + 5) (F v) < … then … else 4194304) = code o (grp v 5) % 4194304 ↔ (0 ≤ randint d (j + 5) (F v) ∧ randint d (j + 5) (F v) < 0 + acc v (lf_rowOf (ty v) (cnt v 5) (code o (grp v 4)))) ∧ lf_plan d j (ty v) (cnt v 5) (code o (grp v 4)) (W v 3) (W v 2) (W v 1) (W v 0) = code o (grp v 5) % 4194304 -/ split_ifs <;> omega
  --> ⊢ (↑(F v))⁻¹ * ↑(acc v (lf_rowOf (ty v) (cnt v 5) (code o (grp v 4)))) = ↑(lf_gain (info v) (lf_tern (pat o (grp v 4)))) / ↑(F v) * ↑(lf_T4 (162 * (25 * ty v + cnt v 5) + lf_rowOf (ty v) (cnt v 5) (code o (grp v 4))) (W v 3) (W v 2) (W v 1) (W v 0))
  · rw [acc, r, if_pos]
    --> ⊢ (↑(F v))⁻¹ * ↑(lf_gain (info v) (lf_tern (pat o (grp v 4))) * lf_T4 … (W v 3) (W v 2) (W v 1) (W v 0)) = ↑(lf_gain (info v) (lf_tern (pat o (grp v 4)))) / ↑(F v) * ↑(lf_T4 (162 * (25 * ty v + cnt v 5) + lf_rowOf (ty v) (cnt v 5) (code o (grp v 4))) (W v 3) (W v 2) (W v 1) (W v 0))
    · simp; /-> ⊢ (↑(F v))⁻¹ * (… * …) = ↑(lf_gain (info v) (lf_tern (pat o (grp v 4)))) / ↑(F v) * ↑(lf_T4 (162 * (25 * ty v + cnt v 5) + lf_rowOf (ty v) (cnt v 5) (code o (grp v 4))) (W v 3) (W v 2) (W v 1) (W v 0)) -/ ring
    --> ⊢ lf_fits (room v) (lf_tern (pat o (grp v 4))) = 1
    refine congrArg (1 - ·) (sum_eq_zero fun f hf => ?_)
    --> f : ℕ;  hf : f ∈ range 4  ⊢ lf_tern (pat o (grp v 4)) / 3 ^ f % 3 - room v / 3 ^ f % 3 = 0
    have : lows o (grp v 4) f ≤ ∑ i ∈ range (cnt v 4), if fl (nth v 4 i) = f then 1 else 0 := by
      unfold grp; induction cnt v 4
      --> ⊢ lows o (pre v 4 0) f ≤ ∑ i ∈ range 0, if fl (nth v 4 i) = f then 1 else 0
      · rfl
      --> a✝ : lows o (pre v 4 n✝) f ≤ ∑ i ∈ range n✝, if fl (nth v 4 i) = f then 1 else 0
      --> ⊢ lows o (pre v 4 (n✝ + 1)) f ≤ ∑ i ∈ range (n✝ + 1), if fl (nth v 4 i) = f then 1 else 0
      · rw [pre_succ, lows_cons, sum_range_succ]; /-> ⊢ (lows o (pre v 4 n✝) f + if fl (nth v 4 n✝) = f ∧ lf_lv (o (nth v 4 n✝)) = 0 then 1 else 0) ≤ (∑ x ∈ range n✝, if fl (nth v 4 x) = f then 1 else 0) + if fl (nth v 4 n✝) = f then 1 else 0 -/ split_ifs <;> omega
    have := A.le_two hf
    --> this : lows o (grp v 4) f ≤ 2
    rw [A.tern hf]; simp only [room, sum_range_succ, sum_range_zero]; simp at hf; clear a b s u y t r; /-> hf : f < 4  ⊢ lows o (grp v 4) f - (0 + 3 ^ 0 * min (∑ i ∈ range (cnt v 4), if fl (nth v 4 i) = 0 then 1 else 0) 2 + 3 ^ 1 * min (∑ i ∈ range (cnt v 4), if fl (nth v 4 i) = 1 then 1 else 0) 2 + 3 ^ 2 * min (∑ i ∈ range (cnt v 4), if fl (nth v 4 i) = 2 then 1 else 0) 2 + 3 ^ 3 * min (∑ i ∈ range (cnt v 4), if fl (nth v 4 i) = 3 then 1 else 0) 2) / 3 ^ f % 3 = 0 -/ interval_cases f <;> omega
  --> ⊢ … / 2 ^ 63 = ↑(lf_gain (info v) (lf_tern (pat o (grp v 4)))) / ↑(F v) * ((∏ n ∈ range 4, ↑(wt (W v n) (lf_tern (pat o (grp v 5)) / 3 ^ n % 3)) / ↑(lf_tot (W v n))) * ↑(share (ty v) (cnt v 5) (pat o (grp v 4)) (lf_owed (ty v) (code o (grp v 4))) (pat o (grp v 5))))
  simp +contextual only [gain_eq A (by simp +contextual [pre, nth_mem]), B.tern, wt_eq hv, B.le_two]
  --> ⊢ … = (∏ f ∈ range 4, ↑(lf_tu (info v) f) ^ 2) * (Multiset.map (fac o v) (grp v 4)).prod / ↑(F v) * ((∏ x ∈ range 4, ↑(64 ^ (2 - lows o (grp v 5) x) * sym v x (cnt v 5) (lows o (grp v 5) x)) / ↑(lf_tot (W v x))) * …)
  simp [share, lf_join, t, u, bigAt, Φ, (all_eq v).1, pat_add, Nat.sub_eq_of_eq_add' b.2.2.1]
  field_simp

end
end Hub.Leaf
end

section -- Hub.Leaf.Track
namespace Hub.Leaf
noncomputable section
open Finset Numerics Prob Chance

variable {o r : ℕ → ℕ} {v i c l x s j : ℕ} {U : ℕ → (ℕ → ℕ) → ℝ}

abbrev ap {α : Type} (f : ℕ → ℕ → ℕ → ℕ → ℕ → ℕ → α) (r : ℕ → ℕ) := f (r 0) (r 1) (r 2) (r 3) (r 4) (r 5)
def put (r : ℕ → ℕ) (t i : ℕ) := if t / 8192 % 8 = i then lf_put (r i) t else r i
def move (v i c l x : ℕ) := 4 * (256 * (64 * (4194304 * (32 * v + i) + c) + l) + x) + 3

theorem digit_put (hx : x < 256) (a l j : ℕ) :
    (a - a / 256 ^ l % 256 * 256 ^ l + x * 256 ^ l) / 256 ^ j % 256 = if l = j then x else a / 256 ^ j % 256 := by
  induction l generalizing a j with
  --> ⊢ (a - a / 256 ^ 0 % 256 * 256 ^ 0 + x * 256 ^ 0) / 256 ^ j % 256 = if 0 = j then x else a / 256 ^ j % 256
  | zero => cases j <;> simp [pow_succ', ← Nat.div_div_eq_div_mul]; omega; congr 2; /-> ⊢ (a - a % 256 + x) / 256 = a / 256 -/ omega
  | succ l ih =>
    --> ih : ∀ (a j : ℕ), (a - a / 256 ^ l % 256 * 256 ^ l + x * 256 ^ l) / 256 ^ j % 256 = if l = j then x else a / 256 ^ j % 256
    --> ⊢ (a - a / 256 ^ (l + 1) % 256 * 256 ^ (l + 1) + x * 256 ^ (l + 1)) / 256 ^ j % 256 = if l + 1 = j then x else a / 256 ^ j % 256
    have := (Nat.mul_le_mul_right _ (Nat.mod_le _ 256)).trans ((a / 256).div_mul_le_self (256 ^ l))
    --> this : a / 256 / 256 ^ l % 256 * 256 ^ l ≤ a / 256
    cases j <;> simp [pow_succ', ← Nat.div_div_eq_div_mul, mul_left_comm _ 256, ← ih]; omega; congr 2; /-> ⊢ (a - 256 * (a / 256 / 256 ^ l % 256 * 256 ^ l) + 256 * (x * 256 ^ l)) / 256 = a / 256 - a / 256 / 256 ^ l % 256 * 256 ^ l + x * 256 ^ l -/ omega

theorem get_put (hl : l < 64) (hx : x < 256) (hj : j < 48) : ap cellOf (put r (move v i c l x)) j = if j = l then x else ap cellOf r j := by
  have e (r) : ap cellOf r j = r (j / 8) / 256 ^ (j % 8) % 256 := by rw [ap, cellOf, lf_p256]; /-> ⊢ (if j / 8 < 3 then if j / 8 < 1 then r 0 else if j / 8 < 2 then r 1 else r 2 else if j / 8 < 4 then r 3 else if j / 8 < 5 then r 4 else r 5) / 256 ^ (j % 8) % 256 = r (j / 8) / 256 ^ (j % 8) % 256 -/ split_ifs <;> congr 3 <;> omega
  have : move v i c l x / 8192 % 8 = l / 8 ∧ move v i c l x / 1024 % 8 = l % 8 ∧ move v i c l x / 4 % 256 = x := by rw [move]; /-> ⊢ (4 * (256 * (64 * (4194304 * (32 * v + i) + c) + l) + x) + 3) / 8192 % 8 = l / 8 ∧ (4 * (256 * (64 * (4194304 * (32 * v + i) + c) + l) + x) + 3) / 1024 % 8 = l % 8 ∧ (4 * (256 * (64 * (4194304 * (32 * v + i) + c) + l) + x) + 3) / 4 % 256 = x -/ omega
  simp only [e, put, lf_put, this, lf_p256, show j = l ↔ l / 8 = j / 8 ∧ l % 8 = j % 8 by omega, ite_and]
  --> ⊢ (if l / 8 = j / 8 then r (j / 8) - r (j / 8) / 256 ^ (l % 8) % 256 * 256 ^ (l % 8) + x * 256 ^ (l % 8) else r (j / 8)) / 256 ^ (j % 8) % 256 = if l / 8 = j / 8 then if l % 8 = j % 8 then x else r (j / 8) / 256 ^ (j % 8) % 256 else r (j / 8) / 256 ^ (j % 8) % 256
  clear * - hx
  by_cases h : l / 8 = j / 8 <;> simp only [h, ↓reduceIte]
  --> h : l / 8 = j / 8  ⊢ (… + x * 256 ^ (l % 8)) / 256 ^ (j % 8) % 256 = …
  exact digit_put hx ..

variable [Gr]

def Agree (o : ℕ → ℕ) (n : ℕ) (r : ℕ → ℕ) : Prop := ∀ h < 2 * k, role h = 5 → n ≤ 32 * vtx h + pos 1 h → ap cellOf r (h / 2) = o h

def Rv (o v) := lf_E (ty v) (pat o (all v)) / bigAt v * ((all v).map (fac o v)).prod
def R (o v i) := (∏ u ∈ range v, Rv o u) * ((pre v 5 i).map (fac o v)).prod * (2 ^ 63 / Φ o v i)

/-- The probability of ending in the cells `o`, from the state `s` and the record `r`. -/
@[irreducible] def P (o : ℕ → ℕ) (s : ℕ) (r : ℕ → ℕ) : ℝ := let n := s / 4194304
  ind (s % 4194304 = code o (pre (n / 32) 5 (n % 32)) % 4194304 ∧ Agree o n r) * R o (n / 32) (n % 32)

def after (U : ℕ → (ℕ → ℕ) → ℝ) (r t) := if t = 0 then 0 else U (t / 65536) (put r t)

def Fit (s : ℕ) : Prop := s / 4194304 % 32 ≤ cnt (s / 134217728) 5

structure Harm (j : ℕ) (X : Draw → ℕ) (s r) : Prop where
  simple : Simple (slots j 6) X
  lt : ∀ d, X d = 0 ∨ 2 < X d ∧ X d / 65536 < s ∧ Fit (X d / 65536)
  mean : ∀ o, Valid o → P o s r = E fun d => after (P o) r (X d)

theorem R_zero : R o v 0 = ∏ u ∈ range v, Rv o u := by norm_num [R, Φ, pre, highs, lows, num, sym, lf_H]

theorem P_eq (hi : i < 32) (hc : c < 4194304) (e : s = 4194304 * (32 * v + i) + c) :
    P o s r = ind (c = code o (pre v 5 i) % 4194304 ∧ Agree o (32 * v + i) r) * R o v i := by
  simp only [P, show s / 4194304 = 32 * v + i ∧ s % 4194304 = c ∧ (32 * v + i) / 32 = v ∧ (32 * v + i) % 32 = i by omega]

theorem harm_of {X : Draw → ℕ} {n} (c x : ℕ → ℕ) (hi : i < 32) (hv : i ≤ cnt v 5) (hX : Simple (slots j 6) X) (hc : ∀ a < n, c a < 4194304)
    (hs : 32 * v + i < s / 4194304) (h : ∀ o, Valid o → ∃ (a : _) (q : Prop) (w : _), (q → Hit (slots j 6) (X · = a) 1 w) ∧ P o s r = ind q * (w * R o v i) ∧
      ∀ b, b < n ∧ c b = code o (pre v 5 i) % 4194304 ∧ Agree o (32 * v + i) (put r (move v i (c b) l (x b))) ↔ q ∧ b = a) :
    Harm j (fun d => if X d < n then move v i (c (X d)) l (x (X d)) else 0) s r ∨ ¬(l < 64 ∧ ∀ a < n, x a < 256) := by
  refine or_iff_not_imp_right.2 fun hx => ⟨hX.map fun a => if a < n then move v i (c a) l (x a) else 0, fun d => ?_, fun o V => ?_⟩
  --> hx : ¬¬(l < 64 ∧ ∀ a < n, x a < 256);  d : Draw
  --> ⊢ (if X d < n then move v i (c (X d)) l (x (X d)) else 0) = 0 ∨ (2 < …) ∧ (if X d < n then move v i (c (X d)) l (x (X d)) else 0) / 65536 < s ∧ Fit ((if X d < n then move v i (c (X d)) l (x (X d)) else 0) / 65536)
  all_goals have m a (b : a < n) : move v i (c a) l (x a) / 65536 = 4194304 * (32 * v + i) + c a := by clear * - hx b; grind [move]
  --> m : ∀ a < n, move v i (c a) l (x a) / 65536 = 4194304 * (32 * v + i) + c a
  · split_ifs with b; swap; /-> b : ¬X d < n  ⊢ 0 = 0 ∨ 2 < 0 ∧ 0 / 65536 < s ∧ Fit (0 / 65536) -/ simp
    --> b : X d < n
    --> ⊢ move v i (c (X d)) l (x (X d)) = 0 ∨ 2 < move v i (c (X d)) l (x (X d)) ∧ move v i (c (X d)) l (x (X d)) / 65536 < s ∧ Fit (move v i (c (X d)) l (x (X d)) / 65536)
    have := hc _ b
    --> this : c (X d) < 4194304
    rw [m _ b, Fit, show (_ : ℕ) / 134217728 = v by omega, move]; /-> ⊢ 4 * (256 * (64 * (4194304 * (32 * v + i) + c (X d)) + l) + x (X d)) + 3 = 0 ∨ 2 < 4 * (256 * (64 * (4194304 * (32 * v + i) + c (X d)) + l) + x (X d)) + 3 ∧ 4194304 * (32 * v + i) + c (X d) < s ∧ (4194304 * (32 * v + i) + c (X d)) / 4194304 % 32 ≤ cnt v 5 -/ omega
  --> o : ℕ → ℕ;  V : Valid o;  m : ∀ a < n, move v i (c a) l (x a) / 65536 = 4194304 * (32 * v + i) + c a
  --> ⊢ P o s r = E fun d => after (P o) r (if X d < n then move v i (c (X d)) l (x (X d)) else 0)
  obtain ⟨a, q, w, H, e, h⟩ := h o V
  --> a : ℕ;  q : Prop;  w : ℝ;  H : q → Hit (slots j 6) (fun x => X x = a) 1 w
  --> e : P o s r = ind q * (w * R o v i)
  --> h : ∀ (b : ℕ), b < n ∧ c b = code o (pre v 5 i) % 4194304 ∧ Agree o (32 * v + i) (put r (move v i (c b) l (x b))) ↔ q ∧ b = a
  refine e.trans (.trans (b := E fun d => ind (q ∧ X d = a) * R o v i) (by
    --> ⊢ ind q * (w * R o v i) = E fun d => ind (q ∧ X d = a) * R o v i
    by_cases h : q <;> simp only [ind_and]; simp [← (H h).2, mul_assoc]; simp [h, ind]) ?_)
  --> ⊢ (E fun d => ind (q ∧ X d = a) * R o v i) = …
  congr! 2 with d
  --> ⊢ ind (q ∧ X d = a) * R o v i = after (P o) r (if X d < n then move v i (c (X d)) l (x (X d)) else 0)
  rw [← h, ind_and, ind_eq]
  --> ⊢ (if X d < n then 1 else 0) * ind (c (X d) = code o (pre v 5 i) % 4194304 ∧ Agree o (32 * v + i) (put r (move v i (c (X d)) l (x (X d))))) * R o v i = …
  split_ifs with b
  --> b : X d < n  ⊢ 1 * … * R o v i = after (P o) r (move v i (c (X d)) l (x (X d)))
  · rw [after, if_neg (by simp [move]), P_eq (v := v) hi (hc _ b) (m _ b), one_mul]
  --> b : ¬X d < n  ⊢ 0 * … * R o v i = after (P o) r 0
  · simp [after]

variable [OK]

theorem Φ_ne (V : Valid o) (hv : v < nv) (hi : i ≤ cnt v 5) : Φ o v i ≠ 0 := by
  induction i with
  --> hi : 0 ≤ cnt v 5  ⊢ Φ o v 0 ≠ 0
  | zero => simp [Φ, pre, highs, lows, num, sym, lf_H]
  --> ih : i ≤ cnt v 5 → Φ o v i ≠ 0;  hi : i + 1 ≤ cnt v 5  ⊢ Φ o v (i + 1) ≠ 0
  | succ i ih => exact right_ne_zero_of_mul ((sent_hit V hv hi 0).2.trans_ne (mul_ne_zero (fac_pos ..).ne' (ih (by omega))))

theorem send_harm (hv : v < nv) (hi : i < cnt v 5) (hc : c < 4194304) (e : s = 4194304 * (32 * v + (i + 1)) + c) :
    Harm j (send · j v i c) s r := by
  have n := card_all hv; have := OK.k_le; have m := nth_mem hi
  --> n : (all v).card = 2 * (ty v / 7 + ty v % 7) ∧ cnt v 4 + cnt v 5 = (all v).card ∧ (all v).card ≤ 24
  --> this : k ≤ 48;  m : nth v 5 i < 2 * k ∧ vtx (nth v 5 i) = v ∧ role (nth v 5 i) = 5
  simp only [send]
  refine (harm_of (X := sent j v i c) (n := 256) (v := v) (i := i) (l := nth v 5 i / 2) (fun x => (c + 16777216 - lf_inc (fl (nth v 5 i)) x) % 4194304) (·)
    (by omega) hi.le ?_ (by omega) (by omega) fun o V => ?_).resolve_right (by simp; /-> ⊢ nth v 5 i / 2 < 64 -/ omega)
  --> ⊢ Simple (slots j 6) (sent j v i c)
  · unfold sent; simp only [lf_emit, lf_high]; rands
  --> o : ℕ → ℕ;  V : Valid o
  --> ⊢ ∃ a q w, (q → Hit (slots j 6) (fun x => sent j v i c x = a) 1 w) ∧ P o s r = ind q * (w * R o v i) ∧ ∀ (b : ℕ), b < 256 ∧ (c + 16777216 - lf_inc (fl (nth v 5 i)) b) % 4194304 = code o (pre v 5 i) % 4194304 ∧ Agree o (32 * v + i) (put r (move v i ((c + 16777216 - lf_inc (fl (nth v 5 i)) b) % 4194304) (nth v 5 i / 2) b)) ↔ q ∧ b = a
  have a := Φ_ne V hv hi; have b := Φ_ne V hv hi.le
  --> a : Φ o v i.succ ≠ 0;  b : Φ o v i ≠ 0
  refine ⟨o (nth v 5 i), _, (Φ o v (i + 1))⁻¹ * (fac o v (nth v 5 i) * Φ o v i), fun h => ?_, (P_eq (by omega) hc e).trans (congrArg _ ?_), fun x => ?_⟩
  --> h : c = code o (pre v 5 (i + 1)) % 4194304 ∧ Agree o (32 * v + (i + 1)) r
  --> ⊢ Hit (slots j 6) (fun x => sent j v i c x = o (nth v 5 i)) 1 ((Φ o v (i + 1))⁻¹ * (fac o v (nth v 5 i) * Φ o v i))
  · exact h.1 ▸ (sent_hit V hv hi j).mono.mul _ ⟨by simp [a], rfl⟩
  --> ⊢ R o v (i + 1) = (Φ o v (i + 1))⁻¹ * (fac o v (nth v 5 i) * Φ o v i) * R o v i
  · simp [R, pre_succ]; /-> ⊢ (∏ u ∈ range v, Rv o u) * (fac o v (nth v 5 i) * (Multiset.map (fun x => fac o v x) (pre v 5 i)).prod) * (2 ^ 63 / Φ o v (i + 1)) = … * ((∏ u ∈ range v, Rv o u) * (Multiset.map (fac o v) (pre v 5 i)).prod * (2 ^ 63 / Φ o v i)) -/ field_simp
  --> x : ℕ
  --> ⊢ x < 256 ∧ (c + 16777216 - lf_inc (fl (nth v 5 i)) x) % 4194304 = code o (pre v 5 i) % 4194304 ∧ Agree o (32 * v + i) (put r (move v i ((c + 16777216 - lf_inc (fl (nth v 5 i)) x) % 4194304) (nth v 5 i / 2) x)) ↔ (c = code o (pre v 5 (i + 1)) % 4194304 ∧ Agree o (32 * v + (i + 1)) r) ∧ x = o (nth v 5 i)
  have := V.1 (nth v 5 i)
  --> this : o (nth v 5 i) + o (mate (nth v 5 i)) = 255
  refine (and_congr_right fun hx => and_congr_right' (c := x = o (nth v 5 i) ∧ Agree o (32 * v + (i + 1)) r) ?_).trans ?_
  --> hx : x < 256  ⊢ … ↔ x = o (nth v 5 i) ∧ Agree o (32 * v + (i + 1)) r
  · have g h (hh : h < 2 * k) c := @get_put r v i c (nth v 5 i / 2) x (h / 2) (by omega) hx (by omega)
    --> g : ∀ h < 2 * k, ∀ (c : ℕ), ap cellOf (put r (move v i c (nth v 5 i / 2) x)) (h / 2) = if h / 2 = nth v 5 i / 2 then x else ap cellOf r (h / 2)
    simp +contextual only [Agree, g]
    --> ⊢ (∀ h < 2 * k, role h = 5 → 32 * v + i ≤ 32 * vtx h + pos 1 h → (if h / 2 = nth v 5 i / 2 then x else ap cellOf r (h / 2)) = o h) ↔ x = o (nth v 5 i) ∧ ∀ h < 2 * k, role h = 5 → 32 * v + (i + 1) ≤ 32 * vtx h + pos 1 h → ap cellOf r (h / 2) = o h
    have p := pos_nth hi; have q := role_mate m.1
    --> p : pos 1 (nth v 5 i) = i;  q : role (mate (nth v 5 i)) + role (nth v 5 i) = 9
    have u h (hh : h < 2 * k) (e : role h = 5) : h = nth v 5 i ∨ h / 2 ≠ nth v 5 i / 2 ∧ 32 * vtx h + pos 1 h ≠ 32 * v + i := by
      clear * - n hi q m hh e
      have := nth_sent hh e; have := card_all (half_ok hh).1; /-> this✝ : pos 1 h < cnt (vtx h) 5 ∧ nth (vtx h) 5 (pos 1 h) = h;  this : (all (vtx h)).card = 2 * (ty (vtx h) / 7 + ty (vtx h) % 7) ∧ cnt (vtx h) 4 + cnt (vtx h) 5 = (all (vtx h)).card ∧ (all (vtx h)).card ≤ 24 -/ grind
    clear * - u p m
    exact ⟨fun H => ⟨by grind [H _ m.1], fun h a b => by grind [H h a b, u h a b]⟩, fun H h a b => by grind [u h a b]⟩
  --> ⊢ x < 256 ∧ … ∧ x = o (nth v 5 i) ∧ Agree o (32 * v + (i + 1)) r ↔ …
  have : 4 ^ fl (nth v 5 i) ≤ 4 ^ 4 := by grw [fl_lt]; simp
  have : lf_inc (fl (nth v 5 i)) (o (nth v 5 i)) < 16777216 := by rw [lf_inc]; /-> ⊢ (if o (nth v 5 i) = 128 then 4 ^ fl (nth v 5 i) else if o (nth v 5 i) = 127 then 2 * 4 ^ fl (nth v 5 i) else 1024 + 32768 * o (nth v 5 i)) < 16777216 -/ split_ifs <;> omega
  by_cases e : x = o (nth v 5 i) <;> by_cases A : Agree o (32 * v + (i + 1)) r <;> simp [e, A, code, pre_succ]; /-> e : x = o (nth v 5 i);  A : Agree o (32 * v + (i + 1)) r  ⊢ o (nth v 5 i) < 256 ∧ (c + 16777216 - lf_inc (fl (nth v 5 i)) (o (nth v 5 i))) % 4194304 = (Multiset.map (fun h => lf_inc (fl h) (o h)) (pre v 5 i)).sum % 4194304 ↔ c = (lf_inc (fl (nth v 5 i)) (o (nth v 5 i)) + (Multiset.map (fun h => lf_inc (fl h) (o h)) (pre v 5 i)).sum) % 4194304 -/ omega

def heard (v r) := ∑ n ∈ range (cnt v 4), lf_inc (fl (nth v 4 n)) (255 - ap cellOf r (nth v 4 n / 2))

theorem start_harm (hv : v < nv) (e : s = 4194304 * (32 * (v + 1) + 0) + 0) : Harm j (start · j v (heard v r)) s r := by
  have n := card_all hv; have := OK.k_le
  --> n : (all v).card = 2 * (ty v / 7 + ty v % 7) ∧ cnt v 4 + cnt v 5 = (all v).card ∧ (all v).card ≤ 24
  --> this : k ≤ 48
  simp only [start]
  refine (harm_of (X := chosen j v (heard v r)) (n := 4194304) (v := v) (i := cnt v 5) (l := 63) (·) (fun _ => 0)
    (by omega) le_rfl ?_ (by omega) (by omega) fun o V => ?_).resolve_right (by simp)
  --> ⊢ Simple (slots j 6) (chosen j v (heard v r))
  · unfold chosen; pr_bind (lf_plan · _ _ _ _ _ _ _ _); /-> ⊢ Simple (slots j 6) (andThen (fun x => lf_plan x j (ty v) (cnt v 5) (heard v r) (W v 3) (W v 2) (W v 1) (W v 0)) fun r_1 d => if lf_pop (heard v r % 1024) + heard v r / 1024 % 32 = cnt v 4 ∧ randint d (j + 5) (F v) < acc v (lf_rowOf (ty v) (cnt v 5) (heard v r)) then r_1 else 4194304) -/ exact .bind (plan_simple ..).mono fun _ => by rands
  --> o : ℕ → ℕ;  V : Valid o
  --> ⊢ ∃ a q w, (q → Hit (slots j 6) (fun x => chosen j v (heard v r) x = a) 1 w) ∧ P o s r = ind q * (w * R o v (cnt v 5)) ∧ ∀ (b : ℕ), b < 4194304 ∧ b = code o (pre v 5 (cnt v 5)) % 4194304 ∧ Agree o (32 * v + cnt v 5) (put r (move v (cnt v 5) b 63 0)) ↔ q ∧ b = a
  refine ⟨code o (grp v 5) % 4194304, Agree o (32 * (v + 1)) r, _, fun h => (?_ : code o (grp v 4) = heard v r).subst
    (motive := fun c => Hit _ (chosen j v c · = _) 1 (_ / bigAt v * ((grp v 4).map (fac o v)).prod * Φ o v (cnt v 5) / 2 ^ 63)) (chosen_hit V hv j), ?_, fun b => ?_⟩
  --> h : Agree o (32 * (v + 1)) r  ⊢ code o (grp v 4) = heard v r
  · rw [code, grp, pre, Multiset.map_map]
    --> ⊢ (Multiset.map ((fun h => lf_inc (fl h) (o h)) ∘ nth v 4) (Multiset.range (cnt v 4))).sum = heard v r
    refine sum_congr (M := ℕ) (s₁ := range (cnt v 4)) rfl fun i hi => congrArg (lf_inc _) ?_
    --> i : ℕ;  hi : i ∈ range (cnt v 4)  ⊢ o (nth v 4 i) = 255 - ap cellOf r (nth v 4 i / 2)
    have m := nth_mem (mem_range.1 hi)
    --> m : nth v 4 i < 2 * k ∧ vtx (nth v 4 i) = v ∧ role (nth v 4 i) = 4
    generalize nth v 4 i = a at *
    --> a : ℕ;  m : a < 2 * k ∧ vtx a = v ∧ role a = 4  ⊢ o a = 255 - ap cellOf r (a / 2)
    have e : role (mate a) = 5 := by have := role_mate m.1; /-> this : role (mate a) + role a = 9 -/ omega
    have := h (mate a) (by grind) e (by rw [role] at e; grind); have := V.1 a; /-> this✝ : ap cellOf r (mate a / 2) = o (mate a);  this : o a + o (mate a) = 255 -/ grind
  --> ⊢ P o s r = ind (Agree o (32 * (v + 1)) r) * (↑(lf_E (ty v) (pat o (all v))) / bigAt v * (Multiset.map (fac o v) (grp v 4)).prod * Φ o v (cnt v 5) / 2 ^ 63 * R o v (cnt v 5))
  · have := Φ_ne V hv le_rfl
    --> this : Φ o v (cnt v 5) ≠ 0
    rw [P_eq (by simp) (by simp) e, R_zero]; congr 1
    --> ⊢ ind (0 = code o (pre (v + 1) 5 0) % 4194304 ∧ Agree o (32 * (v + 1) + 0) r) = ind (Agree o (32 * (v + 1)) r)
    · simp [code, pre]
    --> ⊢ ∏ u ∈ range (v + 1), Rv o u = … * R o v (cnt v 5)
    · simp [R, prod_range_succ, Rv.eq_1 o v, (all_eq v).1]; /-> ⊢ (∏ u ∈ range v, Rv o u) * (↑(lf_E (ty v) (pat o (grp v 4 + grp v 5))) / bigAt v * ((Multiset.map (fun x => fac o v x) (grp v 4)).prod * (Multiset.map (fun x => fac o v x) (grp v 5)).prod)) = ↑(lf_E (ty v) (pat o (grp v 4 + grp v 5))) / bigAt v * … * Φ o v (cnt v 5) / 2 ^ 63 * ((∏ u ∈ range v, Rv o u) * (Multiset.map (fac o v) (pre v 5 (cnt v 5))).prod * (2 ^ 63 / Φ o v (cnt v 5))) -/ field_simp
  --> b : ℕ  ⊢ … ↔ Agree o (32 * (v + 1)) r ∧ b = code o (grp v 5) % 4194304
  suffices Agree o (32 * v + cnt v 5) (put r (move v (cnt v 5) b 63 0)) ↔ Agree o (32 * (v + 1)) r by grind
  refine forall₃_congr fun h hh e => imp_congr ?_ (by rw [get_put, if_neg] <;> omega)
  --> h : ℕ;  hh : h < 2 * k;  e : role h = 5
  --> ⊢ 32 * v + cnt v 5 ≤ 32 * vtx h + pos 1 h ↔ 32 * (v + 1) ≤ 32 * vtx h + pos 1 h
  have := nth_sent hh e; have := card_all (half_ok hh).1; grind

theorem step_ok (hs : s ≤ 134217728 * nv) (f : Fit s) (j m g r) : m < mult (s / 134217728 - 1) g ∧ (∀ d, ap (step d j s m g) r = 1) ∨
    s = 0 ∧ (∀ d, ap (step d j s m g) r = 2) ∨ Harm j (fun d => ap (step d j s m g) r) s r := by
  simp only [ap, step, Fit, ← cellOf_def] at f ⊢
  --> f : s / 4194304 % 32 ≤ cnt (s / 134217728) 5  ⊢ (long)
  split_ifs with a b
  --> a : s / 4194304 % 32 ≠ 0
  --> ⊢ (m < mult (s / 134217728 - 1) g ∧ ∀ (d : Draw), send d j (s / 134217728) (s / 4194304 % 32 - 1) (s % 4194304) = 1) ∨ (s = 0 ∧ ∀ (d : Draw), send d j (s / 134217728) (s / 4194304 % 32 - 1) (s % 4194304) = 2) ∨ Harm j (fun d => send d j (s / 134217728) (s / 4194304 % 32 - 1) (s % 4194304)) s r
  · exact .inr <| .inr <| send_harm (by omega) (by omega) (by omega) (by omega)
  --> a : ¬s / 4194304 % 32 ≠ 0;  b : s % 4194304 ≠ 0
  --> ⊢ (m < mult (s / 134217728 - 1) g ∧ ∀ (d : Draw), False) ∨ (s = 0 ∧ ∀ (d : Draw), False) ∨ Harm j (fun d => 0) s r
  · exact .inr <| .inr ⟨.const _, by simp, by simp_all [P, after, code, pre, ind]⟩
  --> a : ¬s / 4194304 % 32 ≠ 0;  b : ¬s % 4194304 ≠ 0;  h✝ : s / 134217728 = 0
  --> ⊢ (m < mult (s / 134217728 - 1) g ∧ ∀ (d : Draw), 2 = 1) ∨ (s = 0 ∧ ∀ (d : Draw), 2 = 2) ∨ Harm j (fun d => 2) s r
  · simp; /-> ⊢ s = 0 ∨ Harm j (fun d => 2) s r -/ omega
  --> a : ¬s / 4194304 % 32 ≠ 0;  b : ¬s % 4194304 ≠ 0;  h✝¹ : ¬s / 134217728 = 0
  --> h✝ : m < mult (s / 134217728 - 1) g
  --> ⊢ (m < mult (s / 134217728 - 1) g ∧ ∀ (d : Draw), 1 = 1) ∨ (s = 0 ∧ ∀ (d : Draw), 1 = 2) ∨ Harm j (fun d => 1) s r
  · simp [*]
  --> a : ¬s / 4194304 % 32 ≠ 0;  b : ¬s % 4194304 ≠ 0;  h✝¹ : ¬s / 134217728 = 0
  --> h✝ : ¬m < mult (s / 134217728 - 1) g  ⊢ (long)
  · exact .inr <| .inr <| start_harm (by omega) (by omega)

structure Value (U : ℕ → (ℕ → ℕ) → ℝ) : Prop where
  nonneg : 0 ≤ B0
  mean : ∀ {j X s r}, Harm j X s r → U s r = E fun d => after U r (X d)
  term : ∀ m a r, Two .univ (fun d => ap (fast d m a) r) (U 0 r / m) (B0 / m)

def GoOK (U : ℕ → (ℕ → ℕ) → ℝ) (j : ℕ) (f : Draw → ℕ → ℕ → ℕ → ℕ → ℕ → ℕ → ℕ → ℕ → ℕ → ℝ) : Prop :=
  ∀ s ≤ 134217728 * nv, Fit s → ∀ m a r, Two (Below j) (fun d => ap (f d s m a) r) (U s r / m) (B0 / m)

theorem Value.le (H : Value U) (hs : s ≤ 134217728 * nv) (f : Fit s) : U s r ≤ B0 := by
  induction s using Nat.strong_induction_on generalizing r with | _ s ih => ?_
  --> ih : ∀ m < s, ∀ {r : ℕ → ℕ}, m ≤ 134217728 * nv → Fit m → U m r ≤ B0
  obtain h | ⟨rfl, -⟩ | h := step_ok hs f 0 (mult _ 0) 0 r
  --> h : mult (?m.72 s ih hs f) 0 < mult (s / 134217728 - 1) 0 ∧ ∀ (d : Draw), ap (step d 0 s (mult (?m.72 s ih hs f) 0) 0) r = 1
  · cases lt_irrefl _ h.1
  --> ih : ∀ m < 0, ∀ {r : ℕ → ℕ}, m ≤ 134217728 * nv → Fit m → U m r ≤ B0;  hs : 0 ≤ 134217728 * nv
  --> f : Fit 0  ⊢ U 0 r ≤ B0
  · obtain ⟨_, h, -⟩ := H.term 1 0 r; /-> w✝ : Draw → ℝ;  h : Lin Set.univ w✝ (U 0 r / ↑1) (B0 / ↑1) -/ simpa using h.value_le
  --> h : Harm 0 (fun d => ap (step d 0 s (mult (s / 134217728 - 1) 0) 0) r) s r
  refine Lin.value_le ⟨h.1.map _, fun d => ?_, (H.2 h).le⟩
  --> d : Draw  ⊢ after U r (ap (step d 0 s (mult (s / 134217728 - 1) 0) 0) r) ≤ B0
  unfold after; split; /-> h✝ : ap (step d 0 s (mult (s / 134217728 - 1) 0) 0) r = 0  ⊢ 0 ≤ B0 -/ exact H.1
  --> h✝ : ¬ap (step d 0 s (mult (s / 134217728 - 1) 0) 0) r = 0
  --> ⊢ U (ap … r / 65536) (put r (ap (step d 0 s (mult (s / 134217728 - 1) 0) 0) r)) ≤ B0
  obtain ⟨-, a, b⟩ := (h.2 d).resolve_left ‹_›
  --> a : ap (step d 0 s (mult (s / 134217728 - 1) 0) 0) r / 65536 < s
  --> b : Fit (ap (step d 0 s (mult (s / 134217728 - 1) 0) 0) r / 65536)
  exact ih _ a (by omega) b

theorem Value.succ (H : Value U) {f g n} (h : GoOK U n f) (e : ∀ d s m a r, ap (g d s m a) r = have t := ap (step d j s m a) r
    if t = 0 then 0 else if t = 1 then ap (f (part d j) s (2 * m) a) r + ap (f d s (2 * m) a) r
    else if t = 2 then ap (fast (part d j) m a) r else ap (f d (t / 65536) m (ap (note t a) r)) (put r t)) (hj : n = j) : GoOK U (j + 6) g := by
  subst hj
  --> e : ∀ (d : Draw) (s m a : ℕ) (r : ℕ → ℕ), ap (g d s m a) r = have t := ap (step d n s m a) r; if t = 0 then 0 else if t = 1 then ap (f (part d n) s (2 * m) a) r + ap (f d s (2 * m) a) r else if t = 2 then ap (fast (part d n) m a) r else …
  --> ⊢ GoOK U (n + 6) g
  intro s hs F m x r
  --> s : ℕ;  hs : s ≤ 134217728 * nv;  F : Fit s;  m x : ℕ;  r : ℕ → ℕ
  --> ⊢ Two (Below (n + 6)) (fun d => ap (g d s m x) r) (U s r / ↑m) (B0 / ↑m)
  obtain ⟨-, a⟩ | ⟨rfl, a⟩ | a := step_ok hs F n m x r <;> simp only [e, a]
  --> a : ∀ (d : Draw), ap (step d n s m x) r = 1
  --> ⊢ Two (Below (n + 6)) (fun d => if 1 = 0 then 0 else if True then ap (f (part d n) s (2 * m) x) r + ap (f d s (2 * m) x) r else if 1 = 2 then ap (fast (part d n) m x) r else ap (f d (1 / 65536) m (ap (note 1 x) r)) (put r 1)) (U s r / ↑m) (B0 / ↑m)
  · exact (((h s hs F (2 * m) x r).part (S := {sub n}) n).add (h s hs F (2 * m) x r).mono).cast (by push_cast; ring) (by push_cast; /-> ⊢ B0 / (2 * ↑m) + B0 / (2 * ↑m) = B0 / ↑m -/ ring)
  --> hs : 0 ≤ 134217728 * nv;  F : Fit 0;  a : ∀ (d : Draw), ap (step d n 0 m x) r = 2
  --> ⊢ Two (Below (n + 6)) (fun d => if 2 = 0 then 0 else if 2 = 1 then ap (f (part d n) 0 (2 * m) x) r + ap (f d 0 (2 * m) x) r else if True then ap (fast (part d n) m x) r else ap (f d (2 / 65536) m (ap (note 2 x) r)) (put r 2)) (U 0 r / ↑m) (B0 / ↑m)
  · exact (H.3 m x r).part n
  --> a : Harm n (fun d => ap (step d n s m x) r) s r
  --> ⊢ Two (Below (n + 6)) (fun d => if ap (step d n s m x) r = 0 then 0 else if ap (step d n s m x) r = 1 then ap (f (part d n) s (2 * m) x) r + ap (f d s (2 * m) x) r else if ap (step d n s m x) r = 2 then ap (fast (part d n) m x) r else ap (f d (ap (step d n s m x) r / 65536) m (ap (note (ap (step d n s m x) r) x) r)) (put r (ap (step d n s m x) r))) (U s r / ↑m) (B0 / ↑m)
  pr_bind fun d => ap (step d n s m x) r
  --> ⊢ Two (Below (n + 6)) (andThen (fun d => ap (step d n s m x) r) fun r_1 d => if r_1 = 0 then 0 else if r_1 = 1 then … else if r_1 = 2 then ap (fast (part d n) m x) r else ap (f d (r_1 / 65536) m (ap (note r_1 x) r)) (put r r_1)) (U s r / ↑m) (B0 / ↑m)
  refine .bind a.1 (after U r · / m) (fun d => ?_) (by simp [H.2 a])
  --> d : Draw  ⊢ (long)
  have := a.2 d
  --> this : ap (step d n s m x) r = 0 ∨ 2 < ap (step d n s m x) r ∧ ap (step d n s m x) r / 65536 < s ∧ Fit (ap (step d n s m x) r / 65536)
  --> ⊢ (long)
  generalize ap (step d n s m x) r = t at *
  --> t : ℕ;  this : t = 0 ∨ 2 < t ∧ t / 65536 < s ∧ Fit (t / 65536)
  --> ⊢ Two (Below (n + 6) \ slots n 6) (fun d => if t = 0 then 0 else if t = 1 then … else if t = 2 then ap (fast (part d n) m x) r else ap (f d (t / 65536) m (ap (note t x) r)) (put r t)) (after U r t / ↑m) (B0 / ↑m)
  unfold after; split_ifs
  --> h✝ : t = 0  ⊢ Two (Below (n + 6) \ slots n 6) (fun d => 0) (0 / ↑m) (B0 / ↑m)
  exacts [two (.const (by simp)) (by grw [H.1]), by omega, by omega, (h _ (by omega) (this.resolve_left ‹_›).2.2 ..).mono]

theorem Value.go (H : Value U) : GoOK U 504 go84 := by
  have : GoOK U 0 go0 := fun s hs f m _ r => by simp only [ap, go0]; /-> s : ℕ;  hs : s ≤ 134217728 * nv;  f : Fit s;  m x✝ : ℕ;  r : ℕ → ℕ  ⊢ Two (Below 0) (fun d => B0 / ↑m) (U s r / ↑m) (B0 / ↑m) -/ refine two (.const ?_) ?_ <;> grw [H.le hs f]
  climb go 84 H.succ (g := FN) this (fun _ _ _ _ _ => DEF ..) rfl
  --> this : GoOK U (498 + 6) go84
  exact this

theorem P_start (V : Valid o) (r) : P o (134217728 * nv) r =
    (∏ l ∈ range k, (meas l (o (head l)) : ℝ)) * (∏ v ∈ range nv, (lf_E (ty v) (pat o (all v)) : ℝ)) / big := by
  have : Agree o (32 * nv) r := fun h hh e => by have := nth_sent hh e; have a := half_ok hh; have := card_all a.1; /-> h : ℕ;  hh : h < 2 * k;  e : role h = 5;  this✝ : pos 1 h < cnt (vtx h) 5 ∧ nth (vtx h) 5 (pos 1 h) = h;  a : vtx h < nv ∧ label (vtx h) = tip h ∧ vtx (mate h) ≠ vtx h ∧ Gr.e (h / 2) / 8192 % 262144 ≠ 0;  this : (all (vtx h)).card = 2 * (ty (vtx h) / 7 + ty (vtx h) % 7) ∧ cnt (vtx h) 4 + cnt (vtx h) 5 = (all (vtx h)).card ∧ (all (vtx h)).card ≤ 24  ⊢ 32 * nv ≤ 32 * vtx h + pos 1 h → ap cellOf r (h / 2) = o h -/ omega
  rw [P_eq (v := nv) (i := 0) (c := 0) (by simp) (by simp) (by omega), R_zero, ind, if_pos ⟨rfl, this⟩, big]
  --> ⊢ 1 * ∏ u ∈ range nv, Rv o u = … / ((∏ v ∈ range nv, (↑(F v) * ∏ f ∈ range 4, ↑(lf_tot (W v f)) / ↑(lf_tu (info v) f ^ 2)) / 9223372036854775808) * ∏ l ∈ range k, ↑(16777216 * mhi l))
  simp only [Rv]
  --> ⊢ 1 * ∏ u ∈ range nv, ↑(lf_E (ty u) (pat o (all u))) / bigAt u * (Multiset.map (fac o u) (all u)).prod = …
  rw [prod_mul_distrib, prod_all, prod_congr (s₁ := range k) rfl (g := fun l => (meas l (o (head l)) : ℝ) / ↑(16777216 * mhi l)) fun l hl => ?_]
  --> ⊢ 1 * ((∏ x ∈ range nv, ↑(lf_E (ty x) (pat o (all x))) / bigAt x) * ∏ l ∈ range k, ↑(meas l (o (head l))) / ↑(16777216 * mhi l)) = …
  · rw [prod_div_distrib, prod_div_distrib]; simp only [bigAt, show (2 : ℝ) ^ 63 = 9223372036854775808 by norm_num, Nat.cast_pow]; ring
  --> l : ℕ;  hl : l ∈ range k
  --> ⊢ fac o (vtx (head l)) (head l) * fac o (vtx (mate (head l))) (mate (head l)) = ↑(meas l (o (head l))) / ↑(16777216 * mhi l)
  have : lf_lv (o (mate (head l))) = lf_lv (o (head l)) := by have := V.1 (head l); unfold lf_lv; /-> this : o (head l) + o (mate (head l)) = 255  ⊢ o (mate (head l)) - 128 + (127 - o (mate (head l))) = o (head l) - 128 + (127 - o (head l)) -/ omega
  simp [fac, head_ok (mem_range.1 hl), this, meas, mlo, mhi, lprof, lf_tu]
  split_ifs <;> field_simp; /-> h✝ : lf_lv (o (head l)) = 0  ⊢ ↑(odds (head l)) * ↑(lf_tv (info (vtx (mate (head l)))) (fl (mate (head l)))) * 16777216 = ↑(odds (head l)) * 64 * ↑(lf_tv (info (vtx (mate (head l)))) (fl (mate (head l)))) * 262144 -/ ring

end
end Hub.Leaf
end

section -- Hub.Leaf.Freq
namespace Hub.Leaf
noncomputable section
open Finset Numerics Prob Chance

variable {o z m : ℕ} {n : Freq}

def cell (n : Freq) : ℕ := n.val % 128 + if level n < 64 ↔ n.val % 128 < 64 then 128 else 0
def lift (n : Freq) : ℕ := 2 * (level n / 128) + if 64 ≤ level n % 128 ∨ level n < 64 then 1 else 0
def Lift (o z : ℕ) : Prop := o < 256 ∧ 0 < z ∧ z < 562949953421312 ∧ (lf_lv o < 64 → z = 1)
def lp (o z : ℕ) : ℝ := if lf_lv o < 64 then 1 else if z < 562949953421312 then lf_liftP z else 0

theorem level_val (n : Freq) : level n < 2 ^ 55 ∧ (n.val = level n ∨ n.val + level n = 2 ^ 56 - 1) := by
  have := n.val_lt; have := M_lit; rw [level]; /-> this✝ : ZMod.val n < M;  this : M = 72057594037927936  ⊢ min (ZMod.val n) (M - 1 - ZMod.val n) < 2 ^ 55 ∧ (ZMod.val n = min (ZMod.val n) (M - 1 - ZMod.val n) ∨ ZMod.val n + min (ZMod.val n) (M - 1 - ZMod.val n) = 2 ^ 56 - 1) -/ omega

theorem level_cast (h : lf_level m < 2 ^ 55) : level m = lf_level m := by rw [← u_level_eq, u_level]; rw [lf_level] at *; /-> h : m - 72057594037927936 + (72057594037927935 - m) < 2 ^ 55  ⊢ min (m % 72057594037927936) (72057594037927935 - m % 72057594037927936) = m - 72057594037927936 + (72057594037927935 - m) -/ omega

theorem lv_cell (n) : min (lf_lv (cell n)) 64 = min (level n) 64 := by have := level_val n; /-> this : level n < 2 ^ 55 ∧ (ZMod.val n = level n ∨ ZMod.val n + level n = 2 ^ 56 - 1) -/ grind [cell, lf_lv]

theorem cell_rev (n) : cell n + cell (-1 - n) = 255 := by
  have := n.val_lt; have := M_lit; have := val_rev n; simp only [cell, level_rev]; /-> this✝¹ : ZMod.val n < M;  this✝ : M = 72057594037927936;  this : ZMod.val (-1 - n) = M - 1 - ZMod.val n  ⊢ (ZMod.val n % 128 + if level n < 64 ↔ ZMod.val n % 128 < 64 then 128 else 0) + (ZMod.val (-1 - n) % 128 + if level n < 64 ↔ ZMod.val (-1 - n) % 128 < 64 then 128 else 0) = 255 -/ grind

theorem cell_low (n) : (cell n = 128 ↔ n = 0) ∧ (cell n = 127 ↔ n = -1) := by
  have h (n) : cell n = 128 ↔ n = 0 := by have := level_val n; rw [← ZMod.val_eq_zero, cell]; /-> this : level n < 2 ^ 55 ∧ (ZMod.val n = level n ∨ ZMod.val n + level n = 2 ^ 56 - 1)  ⊢ (ZMod.val n % 128 + if level n < 64 ↔ ZMod.val n % 128 < 64 then 128 else 0) = 128 ↔ ZMod.val n = 0 -/ split_ifs <;> omega
  exact ⟨h n, by have := h (-1 - n); have := cell_rev n; clear h; /-> this✝ : cell (-1 - n) = 128 ↔ -1 - n = 0;  this : cell n + cell (-1 - n) = 255  ⊢ cell n = 127 ↔ n = -1 -/ grind⟩

theorem lift_cell (n) : Lift (cell n) (lift n) := by
  have := lv_cell n; have := cell_rev n; have := (level_val n).1; rw [Lift, lift]; /-> this✝¹ : min (lf_lv (cell n)) 64 = min (level n) 64;  this✝ : cell n + cell (-1 - n) = 255;  this : level n < 2 ^ 55  ⊢ cell n < 256 ∧ (0 < 2 * (level n / 128) + if 64 ≤ level n % 128 ∨ level n < 64 then 1 else 0) ∧ (2 * (level n / 128) + if 64 ≤ level n % 128 ∨ level n < 64 then 1 else 0) < 562949953421312 ∧ (lf_lv (cell n) < 64 → (2 * (level n / 128) + if 64 ≤ level n % 128 ∨ level n < 64 then 1 else 0) = 1) -/ split_ifs <;> omega

theorem Lift.level (h : Lift o z) : level (lf_freq o z) = lf_level (lf_freq o z) := level_cast (by grind [Lift, lf_freq, lf_level])

theorem freq_iff : Lift o z ∧ lf_freq o z = n ↔ o = cell n ∧ z = lift n := by
  constructor
  --> ⊢ Lift o z ∧ ↑(lf_freq o z) = n → o = cell n ∧ z = lift n
  · rintro ⟨h, rfl⟩
    --> h : Lift o z  ⊢ o = cell ↑(lf_freq o z) ∧ z = lift ↑(lf_freq o z)
    rw [cell, lift, h.level, ZMod.val_natCast, Nat.mod_mod_of_dvd _ (by simp [M_lit])]
    --> ⊢ (o = lf_freq o z % 128 + if lf_level (lf_freq o z) < 64 ↔ lf_freq o z % 128 < 64 then 128 else 0) ∧ z = 2 * (lf_level (lf_freq o z) / 128) + if 64 ≤ lf_level (lf_freq o z) % 128 ∨ lf_level (lf_freq o z) < 64 then 1 else 0
    unfold Lift lf_lv at h; unfold lf_level lf_freq; /-> h : o < 256 ∧ 0 < z ∧ z < 562949953421312 ∧ (o - 128 + (127 - o) < 64 → z = 1)  ⊢ (long) -/ split_ifs <;> omega
  --> ⊢ o = cell n ∧ z = lift n → Lift o z ∧ ↑(lf_freq o z) = n
  · rintro ⟨rfl, rfl⟩
    --> ⊢ Lift (cell n) (lift n) ∧ ↑(lf_freq (cell n) (lift n)) = n
    refine ⟨lift_cell n, ZMod.val_injective _ ?_⟩
    --> ⊢ ZMod.val ↑(lf_freq (cell n) (lift n)) = ZMod.val n
    have := level_val n
    --> this : level n < 2 ^ 55 ∧ (ZMod.val n = level n ∨ ZMod.val n + level n = 2 ^ 56 - 1)
    rw [ZMod.val_natCast, lf_freq, cell, lift]; generalize n.val = v at *; rw [M_lit]; /-> v : ℕ;  this : level n < 2 ^ 55 ∧ (v = level n ∨ v + level n = 2 ^ 56 - 1)  ⊢ (long) -/ split_ifs <;> omega

theorem lp_pos (h : z < 562949953421312) : 0 < lp o z := by
  have : 0 < lf_liftP z := by clear h; fun_induction lf_liftP <;> positivity
  grind [lp]

theorem weight_cell (F : NumLfBase.Facts) (n) : weight n ≤ lf_wcell (cell n) * lp (cell n) (lift n) := by
  have := lv_cell n
  --> this : min (lf_lv (cell n)) 64 = min (level n) 64
  obtain ⟨-, a, b, -⟩ := lift_cell n
  --> a : 0 < lift n;  b : lift n < 562949953421312
  rw [lf_wcell, lp, if_pos b]; split_ifs
  --> h✝ : lf_lv (cell n) < 64  ⊢ weight n ≤ u_weight (lf_lv (cell n)) * 1
  · simp [show lf_lv (cell n) = level n by omega, u_weight_eq, weight_level]
  --> h✝ : ¬lf_lv (cell n) < 64  ⊢ weight n ≤ 124e-7 * lf_liftP (lift n)
  have : 64 * lift n ≤ level n := by rw [lift]; /-> ⊢ 64 * (2 * (level n / 128) + if 64 ≤ level n % 128 ∨ level n < 64 then 1 else 0) ≤ level n -/ split_ifs <;> omega
  generalize lift n = z at *
  --> z : ℕ;  a : 0 < z;  b : z < 562949953421312;  this : 64 * z ≤ level n
  --> ⊢ weight n ≤ 124e-7 * lf_liftP z
  obtain ⟨i, h, e⟩ : ∃ i, 2 ^ i ≤ z ∧ lf_liftP z = lf_liftP (2 ^ i) := by
    clear * - a
    fun_induction lf_liftP z with
    --> h✝ : x✝ ≤ 1;  a : 0 < x✝  ⊢ ∃ i, 2 ^ i ≤ x✝ ∧ 31 / 63 = lf_liftP (2 ^ i)
    | case1 => exact ⟨0, a, by simp [lf_liftP]⟩
    | case2 z _ ih =>
      --> h✝ : ¬z ≤ 1;  ih : 0 < z / 2 → ∃ i, 2 ^ i ≤ z / 2 ∧ lf_liftP (z / 2) = lf_liftP (2 ^ i)
      --> ⊢ ∃ i, 2 ^ i ≤ z ∧ 16 / 63 * lf_liftP (z / 2) = lf_liftP (2 ^ i)
      obtain ⟨i, h, e⟩ := ih (by omega)
      --> i : ℕ;  h : 2 ^ i ≤ z / 2;  e : lf_liftP (z / 2) = lf_liftP (2 ^ i)
      exact ⟨i + 1, by omega, by rw [e, lf_liftP.eq_1 (2 ^ (i + 1)), if_neg (by simp)]; /-> ⊢ 16 / 63 * lf_liftP (2 ^ i) = 16 / 63 * lf_liftP (2 ^ (i + 1) / 2) -/ simp [pow_succ]⟩
  have := (level_val n).1
  --> this : level n < 2 ^ 55
  grw [weight_anti (n := (64 * 2 ^ i : ℕ)) (by rw [← u_level_eq, u_level]; omega), ← u_weight_eq,
    F.1 i ((Nat.pow_lt_pow_iff_right one_lt_two).1 (by omega)), e]
  --> ⊢ lf_wcell 0 * lf_liftP (2 ^ i) ≤ 124e-7 * lf_liftP (2 ^ i)
  rfl

theorem vec_mem {a b c : ℕ} : (![a, b, c] : Vec) ∈ reach ↔ a + b + c ≠ 0 ∧ a < 64 ∧ b < 64 ∧ c < 64 := by
  simp [mem_reach, Fin.forall_fin_succ]; /-> ⊢ (a = 0 → b = 0 → ¬c = 0) → (a ≤ 63 ∧ b ≤ 63 ∧ c ≤ 63 ↔ a < 64 ∧ b < 64 ∧ c < 64) -/ omega

theorem K_eq (F : NumLfLine.Facts) (C : ContourOK) {e} (h : vec e ∈ reach) (q m) : cx (lf_K q e (lf_slot e) m) = Kq q (vec e) m := by
  unfold lf_K lf_slot; rw [vec] at *
  --> h : ![↑(e / 8192 % 64), ↑(e / 524288 % 64), ↑(e / 33554432 % 64)] ∈ reach  ⊢ (long)
  generalize e / 8192 % 64 = a, e / 524288 % 64 = b, e / 33554432 % 64 = c at *
  --> a b c : ℕ;  h : ![↑a, ↑b, ↑c] ∈ reach  ⊢ (long)
  have s : Model.Sym3 fun a b c => Kq q ![a, b, c] := fun _ _ _ =>
    ⟨Kq_symm q (.swap 0 1) fun i => by fin_cases i <;> rfl, Kq_symm q (.swap 1 2) fun i => by fin_cases i <;> rfl⟩
  obtain ⟨_, x, y, z⟩ := vec_mem.1 h
  --> left✝ : a + b + c ≠ 0;  x : a < 64;  y : b < 64;  z : c < 64  ⊢ (long)
  have v := (F.1 a x b y c z).resolve_left
  --> v : ¬286 ≤ md_idx a b c → lf_vec (md_idx a b c) 0 = md_hi a b c ∧ lf_vec (md_idx a b c) 1 = md_mid a b c ∧ lf_vec (md_idx a b c) 2 = md_lo a b c
  --> ⊢ (long)
  split_ifs with i i i
  rotate_right; /-> i✝¹ : ¬(md_idx a b c < 286 ∧ q = 0 ∧ lf_level m < 64);  i✝ : ¬(md_idx a b c < 5 ∧ q = 0 ∧ lf_level m < 512);  i : ¬(md_idx a b c < min lf_near 286 ∧ q % 4096 < hy_nv ∧ lf_level m < lf_few)  ⊢ (cx fun p => hy_K q a b c m p) = Kq q ![↑a, ↑b, ↑c] ↑m -/ exact (C.K_eq q _ h m).symm
  --> i : md_idx a b c < 286 ∧ q = 0 ∧ lf_level m < 64
  --> ⊢ (cx fun p => lf_K0 (md_idx a b c) (m - 72057594037927872) p) = Kq q ![↑a, ↑b, ↑c] ↑m
  all_goals
    rw [← s.sort, C.K_eq q _ (vec_mem.2 (by simp only [md_hi, md_mid, md_lo]; clear v; omega))]
    simp only [lf_K0, lf_K2, lf_K1, v (by omega)]
    rw [lf_level] at i; clear v
    exact congrArg₂ (fun q m => cx (hy_K q _ _ _ m)) (by omega) (by omega)

end
end Hub.Leaf
end

section -- Hub.Leaf.Vertex
namespace Hub.Leaf
noncomputable section
open Finset Numerics Prob Chance

open Oracle (J Entry pattern cost)

theorem J_ne {ν} (h : J ν ≠ 0) : (∀ i, (ν i).Nodup) ∧ (ν 0).sum + (ν 2).sum = (ν 1).sum + (ν 3).sum := by
  refine ⟨fun i => List.nodup_iff_sublist.2 fun a s => h ?_, by contrapose! h; /-> h : (ν 0).sum + (ν 2).sum ≠ (ν 1).sum + (ν 3).sum  ⊢ J ν = 0 -/ simp [J, vertex, moment_conserve _ _ h]⟩
  --> i : Fin 4;  a : Freq;  s : [a, a].Sublist (ν i)  ⊢ J ν = 0
  obtain ⟨r, p⟩ := s.exists_perm_append
  --> r : List Freq;  p : (ν i).Perm ([a, a] ++ r)
  have A : Antisym J := vertex_antisym _ _
  have := A.norm_update ν i p []
  --> this : ‖J (Function.update ν i ([] ++ ν i))‖ = ‖J (Function.update ν i ([] ++ ([a, a] ++ r)))‖
  erw [CharZero.eq_neg_self_iff.1 (A ν i [] a a r)] at this
  --> this : ‖J (Function.update ν i ([] ++ ν i))‖ = ‖0‖
  simpa using this

theorem word_sum (w a) (n : ℕ → ℕ) (ha : w = 0 → a ≤ 4) (h : ∀ i < a, lf_level (n i) < if w = 0 then 32767 else 512) :
    (if w = 0 then Oracle.word else Oracle.wideWord a) (∑ i ∈ range a, lf_digit w (n i) * lf_place w i) = (List.range a).map fun i => (n i : Freq) := by
  rw [sum_congr rfl fun i hi => by rw [show lf_place w i = (if w = 0 then 65536 else 1024) ^ i by clear h; /-> i : ℕ;  hi : i ∈ range a -/ grind [lf_place]]]
  --> ⊢ … (∑ i ∈ range a, lf_digit w (n i) * (if w = 0 then 65536 else 1024) ^ i) = …
  have e {x m : ℕ} (h : x + 2 ^ 56 = m + 32768) : Oracle.freq x = m := sub_eq_of_eq_add (by
    --> x m : ℕ;  h : x + 2 ^ 56 = m + 32768  ⊢ ↑x = ↑m + 32768
    rw [← M_def] at h; /-> h : x + M = m + 32768 -/ simpa using congrArg (Nat.cast (R := Freq)) h)
  induction a generalizing n with
  --> ha : w = 0 → 0 ≤ 4;  h : ∀ i < 0, lf_level (n i) < if w = 0 then 32767 else 512
  --> ⊢ (if w = 0 then Oracle.word else Oracle.wideWord 0) (∑ i ∈ range 0, …) = List.map (fun i => ↑(n i)) (List.range 0)
  | zero => split_ifs <;> simp [Oracle.word_zero, Oracle.wideWord]
  | succ a ih =>
    --> ih : ∀ (n : ℕ → ℕ), (w = 0 → a ≤ 4) → (∀ i < a, lf_level (n i) < if w = 0 then 32767 else 512) → (if w = 0 then Oracle.word else Oracle.wideWord a) (∑ i ∈ range a, lf_digit w (n i) * (if w = 0 then 65536 else 1024) ^ i) = List.map (fun i => ↑(n i)) (List.range a)
    --> ha : w = 0 → a + 1 ≤ 4;  h : ∀ i < a + 1, lf_level (n i) < if w = 0 then 32767 else 512
    --> ⊢ (if w = 0 then Oracle.word else Oracle.wideWord (a + 1)) (∑ i ∈ range (a + 1), …) = List.map (fun i => ↑(n i)) (List.range (a + 1))
    simp only [sum_range_succ', pow_succ', mul_left_comm (lf_digit ..), ← mul_sum, List.range_succ_eq_map, List.map_cons, List.map_map, Function.comp_def]
    --> ⊢ … ((if w = 0 then 65536 else 1024) * ∑ i ∈ range a, lf_digit w (n (i + 1)) * (if w = 0 then 65536 else 1024) ^ i + lf_digit w (n 0) * (if w = 0 then 65536 else 1024) ^ 0) = ↑(n 0) :: List.map (fun x => ↑(n x.succ)) (List.range a)
    rw [← ih _ (by omega) fun i _ => h _ (by omega), add_comm (_ * _), pow_zero, mul_one, lf_digit]
    --> ⊢ … ((if w = 0 then min (max (n 0 - 72057594037895168) 1) 65535 else min (n 0 - 72057594037927424) 1023) + …) = ↑(n 0) :: (if w = 0 then Oracle.word else Oracle.wideWord a) (∑ i ∈ range a, lf_digit w (n i.succ) * (if w = 0 then 65536 else 1024) ^ i)
    have := h 0 (by simp)
    --> this : lf_level (n 0) < if w = 0 then 32767 else 512
    rw [lf_level] at this; split_ifs at this ⊢
    --> h✝ : w = 0;  this : n 0 - 72057594037927936 + (72057594037927935 - n 0) < 32767
    --> ⊢ Oracle.word (… + 65536 * ∑ x ∈ range a, lf_digit w (n (x + 1)) * 65536 ^ x) = ↑(n 0) :: Oracle.word (∑ x ∈ range a, lf_digit w (n x.succ) * 65536 ^ x)
    · rw [Oracle.word_cons, e] <;> omega
    --> h✝ : ¬w = 0;  this : n 0 - 72057594037927936 + (72057594037927935 - n 0) < 512
    --> ⊢ Oracle.wideWord (a + 1) (min (n 0 - 72057594037927424) 1023 + 1024 * ∑ x ∈ range a, lf_digit w (n (x + 1)) * 1024 ^ x) = ↑(n 0) :: Oracle.wideWord a (∑ x ∈ range a, lf_digit w (n x.succ) * 1024 ^ x)
    · rw [Oracle.wideWord_cons, e] <;> omega

theorem Entry.le [Gr] [OK] {s t u w a b h c ν} (e : Entry s t u w a b h c ν) (hc : c = vx_class h) : ‖Oracle.approx h‖ ≤ vx_unit c ∧ ‖J ν‖ ≤ lf_peak c := by
  have : ‖Oracle.approx h‖ ≤ vx_unit c := by grw [Oracle.approx, norm_mul, e.norm]; /-> ⊢ ‖↑(vx_unit (vx_class h))‖ * 1 ≤ vx_unit c -/ simp [← hc, abs_of_nonneg (OK.vertex.nonneg _ e.lt).1]
  exact ⟨this, by grw [norm_le_norm_add_norm_sub' _ (Oracle.approx h), e.err, this]; /-> ⊢ vx_unit c + vx_err c ≤ lf_peak c -/ rfl⟩

theorem needs_mono {t z j m n} (h : m ≤ n) : lf_needs t z j m ≤ lf_needs t z j n :=
  monotone_nat_of_le_succ (fun n => by simp [lf_needs.eq_1 _ _ _ (n + 1)]) h

def side (i : ℕ) (n : Freq) := if i % 2 = 0 then n else -1 - n

theorem level_side (i n) : level (side i n) = level n := by grind [side, level_rev]

theorem lv_side (i n) : lf_lv (cell (side i n)) = lf_lv (cell n) := by have := cell_rev n; /-> this : cell n + cell (-1 - n) = 255 -/ grind [side, lf_lv]

variable [Gr] {f : ℕ → Freq} {v : ℕ}

def cells (f : ℕ → Freq) (h : ℕ) := cell (side (fl h) (f (h / 2)))
def legs (f : ℕ → Freq) (v : ℕ) : Legs := fun i => (List.range (cnt v i)).map fun n => f (nth v i n / 2)
def Tm.ν (T : Tm) (l : ℕ) : Freq := T.fr l

theorem cells_mate (f a) : cells f a + cells f (mate a) = 255 := by
  have := cell_rev (f (a / 2))
  --> this : cell (f (a / 2)) + cell (-1 - f (a / 2)) = 255
  simp only [cells, side, fl, show mate a / 2 = a / 2 by grind]; /-> ⊢ cell (if (2 * (Gr.e (a / 2) % 2) + a % 2) % 2 = 0 then f (a / 2) else -1 - f (a / 2)) + cell (if (2 * (Gr.e (a / 2) % 2) + mate a % 2) % 2 = 0 then f (a / 2) else -1 - f (a / 2)) = 255 -/ grind

theorem legs_eq (i) : legs f v i = ((all v).filter (fl · = i.1)).map fun h => f (h / 2) := by
  rw [Multiset.filter_congr (q := fun h => fl h = i ∨ role h = i) (by grind [role_eq]), ← grp_eq (by omega), grp, pre, Multiset.map_map]; /-> ⊢ ↑(legs f v i) = Multiset.map ((fun h => f (h / 2)) ∘ nth v ↑i) (Multiset.range (cnt v ↑i)) -/ rfl

theorem sum_legs {A} [AddCommMonoid A] (G : ℕ → Freq → A) :
    ((all v).map fun h => G (fl h) (f (h / 2))).sum = ∑ i, ((legs f v i).map (G i)).sum := by
  simp only [← Multiset.sum_coe, ← Multiset.map_coe, legs_eq]
  --> ⊢ … = ∑ i, (Multiset.map (fun x => G (↑i) x) (Multiset.map (fun h => f (h / 2)) (Multiset.filter (fun x => fl x = ↑i) (all v)))).sum
  induction all v using Multiset.induction with
  --> ⊢ (Multiset.map (fun h => G (fl h) (f (h / 2))) 0).sum = ∑ i, (Multiset.map (fun x => G (↑i) x) (Multiset.map (fun h => f (h / 2)) (Multiset.filter (fun x => fl x = ↑i) 0))).sum
  | empty => simp
  | cons h A ih =>
    --> G : ℕ → Freq → A✝;  h : ℕ;  A : Multiset ℕ
    --> ih : (Multiset.map (fun h => G (fl h) (f (h / 2))) A).sum = ∑ i, (Multiset.map (fun x => G (↑i) x) (Multiset.map (fun h => f (h / 2)) (Multiset.filter (fun x => fl x = ↑i) A))).sum
    --> ⊢ (Multiset.map (fun h => G (fl h) (f (h / 2))) (h ::ₘ A)).sum = ∑ i, (Multiset.map (fun x => G (↑i) x) (Multiset.map (fun h => f (h / 2)) (Multiset.filter (fun x => fl x = ↑i) (h ::ₘ A)))).sum
    obtain ⟨i, e⟩ : ∃ i : Fin 4, fl h = i := ⟨⟨_, fl_lt h⟩, rfl⟩
    simp [ih, Multiset.filter_cons, sum_add_distrib, e, Fin.val_inj, apply_ite (Multiset.map _), apply_ite Multiset.sum]

theorem num_eq (h : J (legs f v) ≠ 0) {i} (hi : i < 4) : num (cells f) (all v) 128 i = (if side i 0 ∈ legs f v ⟨i, hi⟩ then 1 else 0) ∧
    num (cells f) (all v) 127 i = if side i (-1) ∈ legs f v ⟨i, hi⟩ then 1 else 0 := by
  simp only [← ((J_ne h).1 _).count, ← Multiset.coe_count, legs_eq, Multiset.count_map, Multiset.filter_filter, num, Multiset.countP_eq_card_filter, cells, cell_low]
  --> ⊢ (Multiset.filter (fun x => fl x = i ∧ side (fl x) (f (x / 2)) = 0) (all v)).card = (Multiset.filter (fun a => side i 0 = f (a / 2) ∧ fl a = i) (all v)).card ∧ (Multiset.filter (fun x => fl x = i ∧ side (fl x) (f (x / 2)) = -1) (all v)).card = (Multiset.filter (fun a => side i (-1) = f (a / 2) ∧ fl a = i) (all v)).card
  constructor <;> congr! 2 <;> grind [side]

variable [OK]

theorem sum_side (hv : v < nv) (h : J (legs f v) ≠ 0) : ((all v).map fun h => side (fl h) (f (h / 2))).sum + (ty v / 7 + ty v % 7 : ℕ) = 0 := by
  have s (i) (l : List Freq) : (l.map (side i)).sum = if i % 2 = 0 then l.sum else -l.length - l.sum := by induction l <;> simp <;> grind [side]
  simp only [sum_legs, s]
  --> ⊢ (∑ x, if ↑x % 2 = 0 then (legs f v x).sum else -↑(legs f v x).length - (legs f v x).sum) + ↑(ty v / 7 + ty v % 7) = 0
  simp [Fin.sum_univ_four, eq_sub_of_add_eq (J_ne h).2]; simp [legs, vert_ok hv]; ring

theorem valid (h : ∀ v < nv, J (legs f v) ≠ 0) : Valid (cells f) := by
  refine ⟨cells_mate f, fun v hv i hi => by grind [num_eq (h v hv) hi], fun v hv => ?_⟩
  --> v : ℕ;  hv : v < nv  ⊢ ((Multiset.map (cells f) (all v)).sum + (ty v / 7 + ty v % 7)) % 128 = 0
  let φ := ZMod.castHom (show 128 ∣ M by simp [M_lit]) (ZMod 128)
  have e (n) : cell n = φ n := by
    rw [ZMod.castHom_apply, ZMod.cast_eq_val, ZMod.natCast_eq_natCast_iff']; /-> ⊢ cell n % 128 = ZMod.val n % 128 -/ grind [cell]
  exact (ZMod.natCast_eq_natCast_iff' _ 0 _).1 (by simpa [Function.comp_def, cells, e, map_multiset_sum] using congrArg φ (sum_side hv (h v hv)))

theorem Tm.entry (T : Tm) (hv : v < nv) (h : ∀ h ∈ all v, lf_level (T.fr (h / 2)) < if lf_wide (ty v) = 0 then 32767 else 512) :
    Entry (T.word v 0) (T.word v 1) (T.word v 2) (T.word v 3) (ty v / 7) (ty v % 7) (T.hd v) (T.cls v) (legs T.ν v) := by
  have V := vert_ok hv
  --> V : (cnt v 0 = ty v / 7 ∧ cnt v 1 = ty v / 7 ∧ cnt v 2 = ty v % 7 ∧ cnt v 3 = ty v % 7) ∧ 0 < ty v ∧ ty v < 49
  have w : lf_wide (ty v) = 0 ↔ ty v / 7 ≤ 4 ∧ ty v % 7 ≤ 4 := by simp [lf_wide]
  have e (i) : _ = legs T.ν v i := word_sum (lf_wide (ty v)) (cnt v i) (fun n => T.fr (nth v i n / 2)) (by fin_cases i <;> simp +contextual [w, V]) fun n hn =>
    h _ (Multiset.mem_of_le (pre_le hn) (by simp [pre_succ]))
  --> e : ∀ (i : Fin 4), (if lf_wide (ty v) = 0 then Oracle.word else Oracle.wideWord (cnt v ↑i)) (∑ i_1 ∈ range (cnt v ↑i), lf_digit (lf_wide (ty v)) (T.fr (nth v (↑i) i_1 / 2)) * lf_place (lf_wide (ty v)) i_1) = legs T.ν v i
  simp only [← T.word_def] at e
  --> e : ∀ (i : Fin 4), … (T.word v ↑i) = legs T.ν v i
  rw [Tm.cls, Tm.hd, lf_find]; split_ifs at e ⊢ with a
  --> a : lf_wide (ty v) = 0;  e : ∀ (i : Fin 4), Oracle.word (T.word v ↑i) = legs T.ν v i
  --> ⊢ Entry (T.word v 0) (T.word v 1) (T.word v 2) (T.word v 3) (ty v / 7) (ty v % 7) (vx_find (T.word v 0) (T.word v 1) (T.word v 2) (T.word v 3)) (vx_class (vx_find (T.word v 0) (T.word v 1) (T.word v 2) (T.word v 3))) (legs T.ν v)
  · convert OK.vertex.entry ⟨w.1 a, ?_⟩
    --> ⊢ legs T.ν v = Oracle.legs (T.word v 0) (T.word v 1) (T.word v 2) (T.word v 3)
    · ext1 i; rw [← e]; /-> i : Fin 4  ⊢ Oracle.word (T.word v ↑i) = Oracle.legs (T.word v 0) (T.word v 1) (T.word v 2) (T.word v 3) i -/ fin_cases i <;> rfl
    --> ⊢ (Oracle.word (T.word v 0)).length = ty v / 7 ∧ (Oracle.word (T.word v 1)).length = ty v / 7 ∧ (Oracle.word (T.word v 2)).length = ty v % 7 ∧ (Oracle.word (T.word v 3)).length = ty v % 7
    · erw [e 0, e 1, e 2, e 3]; /-> ⊢ (legs T.ν v 0).length = ty v / 7 ∧ (legs T.ν v 1).length = ty v / 7 ∧ (legs T.ν v 2).length = ty v % 7 ∧ (legs T.ν v 3).length = ty v % 7 -/ simp [legs, V]
  --> a : ¬lf_wide (ty v) = 0;  e : ∀ (i : Fin 4), Oracle.wideWord (cnt v ↑i) (T.word v ↑i) = legs T.ν v i
  --> ⊢ Entry (T.word v 0) (T.word v 1) (T.word v 2) (T.word v 3) (ty v / 7) (ty v % 7) (vx_findWide (ty v / 7) (ty v % 7) (T.word v 0) (T.word v 1) (T.word v 2) (T.word v 3)) (vx_class (vx_findWide (ty v / 7) (ty v % 7) (T.word v 0) (T.word v 1) (T.word v 2) (T.word v 3))) (legs T.ν v)
  · convert OK.vertex.wide (ty v / 7) (by omega) (ty v % 7) (by omega) (by omega) ..
    --> ⊢ legs T.ν v = Oracle.wideLegs (ty v / 7) (ty v % 7) (T.word v 0) (T.word v 1) (T.word v 2) (T.word v 3)
    ext1 i; rw [← e]; /-> i : Fin 4  ⊢ Oracle.wideWord (cnt v ↑i) (T.word v ↑i) = Oracle.wideLegs (ty v / 7) (ty v % 7) (T.word v 0) (T.word v 1) (T.word v 2) (T.word v 3) i -/ fin_cases i <;> simp [V, Oracle.wideLegs]

theorem one_le_gam (hv : v < nv) (o) : 1 ≤ lf_gam (lf_prof (ty v)) o := by
  obtain ⟨a, b, -⟩ := OK.env.1.2 _ (vert_ok hv).2.2
  --> a : 1 ≤ lf_base (lf_prof (ty v));  b : 1 ≤ lf_tail (lf_prof (ty v))
  rw [lf_gam]; split; /-> h✝ : lf_lv o < 64  ⊢ 1 ≤ lf_base (lf_prof (ty v)) ^ (vx_cost (lf_lv o) - lf_hinge (lf_prof (ty v))) -/ exacts [one_le_pow₀ a, b]

theorem J_le (T : Tm) (hv : v < nv) (L : ∀ l < k, level (T.ν l) = lf_level (T.fr l)) (h : ∀ v < nv, J (legs T.ν v) ≠ 0) :
    ‖J (legs T.ν v)‖ ≤ lf_Es (ty v) * lf_E (ty v) (pat (cells T.ν) (all v)) * ((all v).map fun h => lf_gam (lf_prof (ty v)) (cell (T.ν (h / 2)))).prod := by
  have P := (valid h).2 v hv
  --> P : Pauli (cells T.ν) (all v)
  have V := vert_ok hv; have n := (card_all hv).1
  --> V : (cnt v 0 = ty v / 7 ∧ cnt v 1 = ty v / 7 ∧ cnt v 2 = ty v % 7 ∧ cnt v 3 = ty v % 7) ∧ 0 < ty v ∧ ty v < 49
  --> n : (all v).card = 2 * (ty v / 7 + ty v % 7)
  obtain ⟨hb, ht, -⟩ := OK.env.1.2 _ V.2.2
  --> hb : 1 ≤ lf_base (lf_prof (ty v));  ht : 1 ≤ lf_tail (lf_prof (ty v))
  have Q := OK.vertex.plain (ty v / 7) (by omega) (ty v % 7) (by omega) (legs T.ν v) (by simp [mem_tuples, Fin.forall_fin_succ, legs, V])
  --> Q : ‖J (legs T.ν v)‖ ≤ vx_err (vx_plain (ty v / 7) (ty v % 7) (pattern (legs T.ν v)))
  have G (A : Multiset ℕ) := A.one_le_prod_map fun h _ => one_le_gam hv (cell (T.ν (h / 2)))
  --> G : ∀ (A : Multiset ℕ), 1 ≤ (Multiset.map (fun h => lf_gam (lf_prof (ty v)) (cell (T.ν (h / 2)))) A).prod
  have := G (all v)
  --> this : 1 ≤ (Multiset.map (fun h => lf_gam (lf_prof (ty v)) (cell (T.ν (h / 2)))) (all v)).prod
  have N {j n} : 0 ≤ lf_needs (ty v) (pattern (legs T.ν v)) j n := by
    have := (norm_nonneg _).trans Q
    --> this : 0 ≤ vx_err (vx_plain (ty v / 7) (ty v % 7) (pattern (legs T.ν v)))
    grw [← needs_mono n.zero_le, lf_needs, if_pos rfl]; /-> ⊢ 0 ≤ if j = 0 then 0 else vx_err (vx_plain (ty v / 7) (ty v % 7) (pattern (legs T.ν v))) / lf_tail (lf_prof (ty v)) ^ if ty v / 7 + ty v % 7 = 1 then 2 else 1 -/ positivity
  have p : lf_swap (pat (cells T.ν) (all v)) = pattern (legs T.ν v) := by
    have (p q : Prop) [Decidable p] [Decidable q] : 2 * (((if p then 1 else 0) + if q then 2 else 0) % 2) +
      ((if p then 1 else 0) + if q then 2 else 0) / 2 = (if q then 1 else 0) + if p then 2 else 0 := by split_ifs <;> rfl
    simp [lf_swap, sum_range_succ, P.dig, num_eq (h v hv), pattern, Oracle.low, side, this]
  grw [← (OK.env.2.1 _ V.2.2).2 _ P.lt, lf_need, p, ← n, P.eq.2.2.1]
  --> ⊢ ‖J (legs T.ν v)‖ ≤ lf_needs (ty v) (pattern (legs T.ν v)) (lf_pop (pat (cells T.ν) (all v)) + (highs (cells T.ν) (all v)).card - lf_pop (pat (cells T.ν) (all v))) (if lf_pop (pat (cells T.ν) (all v)) < lf_pop (pat (cells T.ν) (all v)) + (highs (cells T.ν) (all v)).card then 128 else 1) * …
  simp only [add_tsub_cancel_left, lt_add_iff_pos_right, highs, Multiset.filter_map, Multiset.card_map, Function.comp_def, cells, lv_side]
  --> ⊢ ‖J (legs T.ν v)‖ ≤ lf_needs (ty v) (pattern (legs T.ν v)) (Multiset.filter (fun x => lf_lv (cell (T.ν (x / 2))) ≠ 0) (all v)).card (if 0 < (Multiset.filter (fun x => lf_lv (cell (T.ν (x / 2))) ≠ 0) (all v)).card then 128 else 1) * …
  by_cases! H : ∀ h ∈ all v, level (T.ν (h / 2)) < 64
  --> H : ∀ h ∈ all v, level (T.ν (h / 2)) < 64
  · have e := T.entry hv fun a ha => by have := H a ha; simp [all] at ha; rw [← L _ (by omega)]; /-> a : ℕ;  this : level (T.ν (a / 2)) < 64;  ha : a < 2 * k ∧ vtx a = v  ⊢ level (T.ν (a / 2)) < if lf_wide (ty v) = 0 then 32767 else 512 -/ split <;> omega
    --> e : Entry (T.word v 0) (T.word v 1) (T.word v 2) (T.word v 3) (ty v / 7) (ty v % 7) (T.hd v) (T.cls v) (legs T.ν v)
    obtain z | ⟨-, z⟩ := e.cls
    --> z : T.cls v = 0 ∧ J (legs T.ν v) = 0 ∧ Oracle.approx (T.hd v) = 0
    · cases h v hv z.2.1
    --> z : T.cls v = vx_classAt (ty v / 7) (ty v % 7) (min (cost (legs T.ν v)) 127) (pattern (legs T.ν v))
    have l h (hh : h ∈ all v) : lf_lv (cell (T.ν (h / 2))) = level (T.ν (h / 2)) := by have := H h hh; have := lv_cell (T.ν (h / 2)); /-> this✝ : level (T.ν (h / 2)) < 64;  this : min (lf_lv (cell (T.ν (h / 2)))) 64 = min (level (T.ν (h / 2))) 64 -/ omega
    simp +contextual only [lf_gam, l, H, if_true]
    --> ⊢ ‖J (legs T.ν v)‖ ≤ lf_needs (ty v) (pattern (legs T.ν v)) (Multiset.filter (fun x => level (T.ν (x / 2)) ≠ 0) (all v)).card (if 0 < (Multiset.filter (fun x => level (T.ν (x / 2)) ≠ 0) (all v)).card then 128 else 1) * (Multiset.map (fun x => lf_base (lf_prof (ty v)) ^ (vx_cost (level (T.ν (x / 2))) - lf_hinge (lf_prof (ty v)))) (all v)).prod
    have c : _ = cost (legs T.ν v) := sum_legs fun _ n => vx_cost (level n)
    --> c : (Multiset.map (fun h => vx_cost (level (T.ν (h / 2)))) (all v)).sum = cost (legs T.ν v)
    generalize hj : Multiset.card _ = j, hx : (Multiset.prod _ : ℝ) = x
    --> j : ℕ;  x : ℝ;  hj : (Multiset.filter (fun x => level (T.ν (x / 2)) ≠ 0) (all v)).card = j
    --> hx : (Multiset.map (fun x => lf_base (lf_prof (ty v)) ^ (vx_cost (level (T.ν (x / 2))) - lf_hinge (lf_prof (ty v)))) (all v)).prod = x
    --> ⊢ ‖J (legs T.ν v)‖ ≤ lf_needs (ty v) (pattern (legs T.ν v)) j (if 0 < j then 128 else 1) * x
    have : (j = 0 → cost (legs T.ν v) = 0) ∧ lf_base (lf_prof (ty v)) ^ (cost (legs T.ν v) - lf_hinge (lf_prof (ty v)) * j) ≤ x := by
      rw [← hj, ← hx, ← c]; clear * - hb l; revert l
      induction all v using Multiset.induction with
      | empty => simp
      | cons h A ih =>
        --> h : ℕ;  A : Multiset ℕ  ⊢ (long)
        rw [Multiset.forall_mem_cons]; rintro ⟨a, b⟩
        --> a : lf_lv (cell (T.ν (h / 2))) = level (T.ν (h / 2))
        --> b : ∀ x ∈ A, lf_lv (cell (T.ν (x / 2))) = level (T.ν (x / 2))  ⊢ (long)
        obtain ⟨x, y⟩ := ih b
        --> x : (Multiset.filter (fun x => level (T.ν (x / 2)) ≠ 0) A).card = 0 → (Multiset.map (fun h => vx_cost (level (T.ν (h / 2)))) A).sum = 0
        --> y : lf_base (lf_prof (ty v)) ^ ((Multiset.map (fun h => vx_cost (level (T.ν (h / 2)))) A).sum - lf_hinge (lf_prof (ty v)) * (Multiset.filter (fun x => level (T.ν (x / 2)) ≠ 0) A).card) ≤ (Multiset.map (fun x => lf_base (lf_prof (ty v)) ^ (vx_cost (level (T.ν (x / 2))) - lf_hinge (lf_prof (ty v)))) A).prod
        --> ⊢ (long)
        simp only [Multiset.map_cons, Multiset.sum_cons, Multiset.prod_cons, Multiset.filter_cons, a]
        grw [← y, ← pow_add]
        refine ⟨?_, pow_le_pow_right₀ hb ?_⟩ <;> by_cases e : level (T.ν (h / 2)) = 0 <;> simp [e, OK.env.1.1, mul_add] at x ⊢
        --> e : level (T.ν (h / 2)) = 0
        --> x : (∀ a ∈ A, level (T.ν (a / 2)) = 0) → (Multiset.map (fun h => vx_cost (level (T.ν (h / 2)))) A).sum = 0
        --> ⊢ (∀ a ∈ A, level (T.ν (a / 2)) = 0) → (Multiset.map (fun h => vx_cost (level (T.ν (h / 2)))) A).sum = 0
        all_goals first | exact x | omega
    grw [← this.2, ← needs_mono (m := min (cost (legs T.ν v)) 127 + 1) (by split <;> omega), lf_needs, if_neg (by simp), ← le_max_right,
      Nat.add_sub_cancel, ← z, ← (Entry.le e (T.cls_def v)).2, min_le_left, div_mul_cancel₀]
    --> ⊢ lf_base (lf_prof (ty v)) ^ (cost (legs T.ν v) - lf_hinge (lf_prof (ty v)) * j) ≠ 0
    exacts [by positivity, N]
  --> H : ∃ h ∈ all v, 64 ≤ level (T.ν (h / 2))
  obtain ⟨a, ha, H⟩ := H
  --> a : ℕ;  ha : a ∈ all v;  H : 64 ≤ level (T.ν (a / 2))
  have t {n} (h : 64 ≤ level n) : lf_gam (lf_prof (ty v)) (cell n) = lf_tail (lf_prof (ty v)) := if_neg (by have := lv_cell n; /-> n : Freq;  h : 64 ≤ level n;  this : min (lf_lv (cell n)) 64 = min (level n) 64  ⊢ ¬lf_lv (cell n) < 64 -/ omega)
  grw [← needs_mono (Nat.zero_le _), lf_needs, if_pos rfl, if_neg (by simpa using ⟨a, ha, by have := lv_cell (T.ν (a / 2)); /-> this : min (lf_lv (cell (T.ν (a / 2)))) 64 = min (level (T.ν (a / 2))) 64  ⊢ ¬lf_lv (cell (T.ν (a / 2))) = 0 -/ omega⟩),
    ← Q, mul_comm_div]
  --> ⊢ ‖J (legs T.ν v)‖ ≤ ‖J (legs T.ν v)‖ * (… / lf_tail (lf_prof (ty v)) ^ if ty v / 7 + ty v % 7 = 1 then 2 else 1)
  refine le_mul_of_one_le_right (norm_nonneg _) ((one_le_div (by positivity)).2 ?_)
  --> ⊢ (lf_tail (lf_prof (ty v)) ^ …) ≤ (Multiset.map (fun h => lf_gam (lf_prof (ty v)) (cell (T.ν (h / 2)))) (all v)).prod
  obtain ⟨A, e⟩ := Multiset.exists_cons_of_mem ha
  --> A : Multiset ℕ;  e : all v = a ::ₘ A
  have s := sum_side hv (h v hv)
  --> s : (Multiset.map (fun h => side (fl h) (T.ν (h / 2))) (all v)).sum + ↑(ty v / 7 + ty v % 7) = 0
  simp [e, t H, -Nat.cast_add] at n s ⊢; split_ifs with o
  --> n : A.card + 1 = 2 * (ty v / 7 + ty v % 7)
  --> s : side (fl a) (T.ν (a / 2)) + (Multiset.map (fun x => side (fl x) (T.ν (x / 2))) A).sum + ↑(ty v / 7 + ty v % 7) = 0
  --> o : ty v / 7 + ty v % 7 = 1
  --> ⊢ lf_tail (lf_prof (ty v)) ^ 2 ≤ lf_tail (lf_prof (ty v)) * (Multiset.map (fun x => lf_gam (lf_prof (ty v)) (cell (T.ν (x / 2)))) A).prod
  · obtain ⟨b, rfl⟩ := A.card_eq_one.1 (by omega)
    --> b : ℕ;  e : all v = a ::ₘ {b};  n : {b}.card + 1 = 2 * (ty v / 7 + ty v % 7)
    --> s : side (fl a) (T.ν (a / 2)) + (Multiset.map … {b}).sum + ↑(ty v / 7 + ty v % 7) = 0
    --> ⊢ lf_tail (lf_prof (ty v)) ^ 2 ≤ lf_tail (lf_prof (ty v)) * (Multiset.map … {b}).prod
    simp [o] at s ⊢
    --> s : side (fl a) (T.ν (a / 2)) + side (fl b) (T.ν (b / 2)) + 1 = 0
    --> ⊢ lf_tail (lf_prof (ty v)) ^ 2 ≤ lf_tail (lf_prof (ty v)) * lf_gam (lf_prof (ty v)) (cell (T.ν (b / 2)))
    rw [t, sq]
    --> ⊢ 64 ≤ level (T.ν (b / 2))
    rw [← level_side (fl b)]; rw [← level_side (fl a), ← level_rev] at H; /-> H : 64 ≤ level (-1 - side (fl a) (T.ν (a / 2)))  ⊢ 64 ≤ level (side (fl b) (T.ν (b / 2))) -/ exact H.trans_eq (congrArg _ (by linear_combination -s))
  --> n : A.card + 1 = 2 * (ty v / 7 + ty v % 7)
  --> s : side (fl a) (T.ν (a / 2)) + (Multiset.map (fun x => side (fl x) (T.ν (x / 2))) A).sum + ↑(ty v / 7 + ty v % 7) = 0
  --> o : ¬ty v / 7 + ty v % 7 = 1
  --> ⊢ lf_tail (lf_prof (ty v)) ≤ lf_tail (lf_prof (ty v)) * (Multiset.map (fun x => lf_gam (lf_prof (ty v)) (cell (T.ν (x / 2)))) A).prod
  · grw [← G, mul_one]

end
end Hub.Leaf
end

section -- Hub.Leaf.Slow
namespace Hub.Leaf
noncomputable section
open Finset Numerics Prob Chance

open Oracle (J Entry approx unpack)

theorem mul_eq (a b x y) : cx (lf_mul a b x y) = ⟨a, b⟩ * ⟨x, y⟩ := rfl
theorem norm_eq (x y) : lf_norm x y = ‖(⟨x, y⟩ : ℂ)‖ := rfl

theorem lines_eq (x y s f n) : cx (lf_graph.lines x y s f n) = ⟨x, y⟩ * s * ∏ l ∈ range n, cx (f l) := by
  induction n with
  --> ⊢ cx (lf_graph.lines x y s f 0) = { re := x, im := y } * ↑s * ∏ l ∈ range 0, cx (f l)
  | zero => simp [lf_graph.lines, Complex.ext_iff, mul_comm]
  --> ih : cx (lf_graph.lines x y s f n) = { re := x, im := y } * ↑s * ∏ l ∈ range n, cx (f l)
  --> ⊢ cx (lf_graph.lines x y s f (n + 1)) = { re := x, im := y } * ↑s * ∏ l ∈ range (n + 1), cx (f l)
  | succ n ih => rw [prod_range_succ, ← mul_assoc, ← ih, funext (lf_graph.lines.eq_1 _ _ _ _ _)]; /-> ⊢ (cx fun x_1 => if n + 1 = 0 then s * if x_1 = 0 then x else y else lf_mul (lf_graph.lines x y s f (n + 1 - 1) 0) (lf_graph.lines x y s f (n + 1 - 1) 1) (f (n + 1 - 1) 0) (f (n + 1 - 1) 1) x_1) = cx (lf_graph.lines x y s f n) * cx (f n) -/ rfl

theorem prod_near {a b : ℕ → ℂ} {p e : ℕ → ℝ} {n} (h : ∀ i < n, ‖a i‖ ≤ p i ∧ ‖a i - b i‖ ≤ e i) :
    ‖∏ i ∈ range n, a i - ∏ i ∈ range n, b i‖ ≤ ∏ i ∈ range n, (p i + e i) - ∏ i ∈ range n, p i ∧ ‖∏ i ∈ range n, a i‖ ≤ ∏ i ∈ range n, p i := by
  induction n with
  --> h : ∀ i < 0, ‖a i‖ ≤ p i ∧ ‖a i - b i‖ ≤ e i
  --> ⊢ ‖∏ i ∈ range 0, a i - ∏ i ∈ range 0, b i‖ ≤ ∏ i ∈ range 0, (p i + e i) - ∏ i ∈ range 0, p i ∧ ‖∏ i ∈ range 0, a i‖ ≤ ∏ i ∈ range 0, p i
  | zero => simp
  | succ n ih =>
    --> ih : (∀ i < n, ‖a i‖ ≤ p i ∧ ‖a i - b i‖ ≤ e i) → ‖∏ i ∈ range n, a i - ∏ i ∈ range n, b i‖ ≤ ∏ i ∈ range n, (p i + e i) - ∏ i ∈ range n, p i ∧ ‖∏ i ∈ range n, a i‖ ≤ ∏ i ∈ range n, p i
    --> h : ∀ i < n + 1, ‖a i‖ ≤ p i ∧ ‖a i - b i‖ ≤ e i
    --> ⊢ ‖∏ i ∈ range (n + 1), a i - ∏ i ∈ range (n + 1), b i‖ ≤ ∏ i ∈ range (n + 1), (p i + e i) - ∏ i ∈ range (n + 1), p i ∧ ‖∏ i ∈ range (n + 1), a i‖ ≤ ∏ i ∈ range (n + 1), p i
    obtain ⟨h, x, y⟩ := Nat.forall_lt_succ_right.1 h
    --> h : ∀ m < n, ‖a m‖ ≤ p m ∧ ‖a m - b m‖ ≤ e m;  x : ‖a n‖ ≤ p n;  y : ‖a n - b n‖ ≤ e n
    obtain ⟨u, w⟩ := ih h
    --> u : ‖∏ i ∈ range n, a i - ∏ i ∈ range n, b i‖ ≤ ∏ i ∈ range n, (p i + e i) - ∏ i ∈ range n, p i
    --> w : ‖∏ i ∈ range n, a i‖ ≤ ∏ i ∈ range n, p i
    have m := @norm_mul_le_of_le ℂ _
    --> m : ∀ {a₁ a₂ : ℂ} {r₁ r₂ : ℝ}, ‖a₁‖ ≤ r₁ → ‖a₂‖ ≤ r₂ → ‖a₁ * a₂‖ ≤ r₁ * r₂
    simp only [prod_range_succ]
    --> ⊢ ‖(∏ i ∈ range n, a i) * a n - (∏ i ∈ range n, b i) * b n‖ ≤ (∏ i ∈ range n, (p i + e i)) * (p n + e n) - (∏ i ∈ range n, p i) * p n ∧ ‖(∏ i ∈ range n, a i) * a n‖ ≤ (∏ i ∈ range n, p i) * p n
    exact ⟨by convert norm_add_le_of_le (m u (norm_sub_le_of_le x y)) (m w y) using 1 <;> ring_nf, m w x⟩

variable [Gr] {T : Tm} {μ : ℕ → ℂ} {coin : ℕ → ℕ} {v : ℕ}

def amp (g : Legs → ℂ) (f : ℕ → Freq) : ℂ := sign * ((∏ l ∈ range k, Kq Gr.q (vec (Gr.e l)) (f l)) * ∏ v ∈ range nv, g (legs f v))
def reAmp (f : ℕ → Freq) : ℝ := (⟨Gr.x, Gr.y⟩ * amp J f).re

namespace Tm

def told (T : Tm) (v) (z : ℂ) := approx (T.hd v) + T.Q v * (vx_range (T.cls v) * z)
def L (T : Tm) := cx (lf_graph.lines Gr.x Gr.y sign T.line k)

def Res (T : Tm) (v : ℕ) (μ : ℂ) : Prop := ‖T.told v μ‖ ≤ T.lid v ∧
  Mean .univ (fun d => unpack (T.ask d v)) μ (‖T.told v ·‖ ≤ vx_unit (T.cls v) + T.Q v * vx_range (T.cls v)) ∧ ‖approx (T.hd v)‖ ≤ T.lid v

def asked (T : Tm) (μ : ℕ → ℂ) (coin : ℕ → ℕ) (v) := ∏ u ∈ range v, if coin u = 0 then T.told u (μ u) else 1

def HardOK (T : Tm) (μ coin) (f : Draw → ℕ → ℝ → ℝ → ℝ) :=
  ∀ v ≤ nv, ∀ z : ℂ, Safe .univ (f · (lf_graph.next coin v) z.re z.im) (z * T.asked μ coin v).re

theorem hard_of (H : ∀ v < nv, T.Res v (μ v)) {g} (e : ∀ d x y, g d 0 x y = x) (h : ∀ v < nv, ∀ z : ℂ,
    letI B := T.bound coin (v + 1) z.re z.im; letI w y := (z * T.told v y * T.asked μ coin v).re; letI X d := w (unpack (T.ask (part d 0) v))
    (∀ d, X d ≤ B) → E X = w (μ v) → 0 ≤ B → w (μ v) ≤ B → Safe .univ (g · (v + 1) z.re z.im) (w (μ v))) : T.HardOK μ coin g := by
  intro v hv z
  --> v : ℕ;  hv : v ≤ nv;  z : ℂ
  --> ⊢ Safe Set.univ (fun x => g x (lf_graph.next coin v) z.re z.im) (z * T.asked μ coin v).re
  induction v with
  --> hv : 0 ≤ nv
  --> ⊢ Safe Set.univ (fun x => g x (lf_graph.next coin 0) z.re z.im) (z * T.asked μ coin 0).re
  | zero => simpa [e, lf_graph.next, asked] using .const le_rfl
  | succ v ih =>
  --> ih : v ≤ nv → Safe Set.univ (fun x => g x (lf_graph.next coin v) z.re z.im) (z * T.asked μ coin v).re
  --> hv : v + 1 ≤ nv
  --> ⊢ Safe Set.univ (fun x => g x (lf_graph.next coin (v + 1)) z.re z.im) (z * T.asked μ coin (v + 1)).re
  rw [lf_graph.next, asked, prod_range_succ, ← asked, if_neg v.succ_ne_zero, Nat.add_sub_cancel]
  --> ⊢ Safe Set.univ (fun x => g x (if coin v = 0 then v + 1 else lf_graph.next coin v) z.re z.im) (z * (T.asked μ coin v * if coin v = 0 then T.told v (μ v) else 1)).re
  split_ifs; swap; /-> h✝ : ¬coin v = 0  ⊢ Safe Set.univ (fun x => g x (lf_graph.next coin v) z.re z.im) (z * (T.asked μ coin v * 1)).re -/ simpa using ih (by omega)
  --> h✝ : coin v = 0
  --> ⊢ Safe Set.univ (fun x => g x (v + 1) z.re z.im) (z * (T.asked μ coin v * T.told v (μ v))).re
  have M := (H v hv).2.1.part (S := {sub 0}) 0
  --> M : Mean {sub 0} (fun d => unpack (T.ask (part d 0) v)) (μ v) fun x => ‖T.told v x‖ ≤ vx_unit (T.cls v) + ↑(T.Q v) * vx_range (T.cls v)
  have b (d) : ‖z * T.told v (unpack (T.ask (part d 0) v)) * T.asked μ coin v‖ ≤ T.bound coin (v + 1) z.re z.im := by
    rw [Tm.bound, if_neg v.succ_ne_zero]
    --> ⊢ … ≤ lf_norm z.re z.im * (vx_unit (T.cls (v + 1 - 1)) + ↑(T.Q (v + 1 - 1)) * vx_range (T.cls (v + 1 - 1))) * ∏ u ∈ range (v + 1 - 1), if coin u = 0 then T.lid u else 1
    refine norm_mul_le_of_le (norm_mul_le_of_le le_rfl (M.2 d)) ((norm_prod ..).trans_le (prod_le_prod (by simp) fun u hu => ?_))
    --> u : ℕ;  hu : u ∈ range v
    --> ⊢ ‖if coin u = 0 then T.told u (μ u) else 1‖ ≤ if coin u = 0 then T.lid u else 1
    split; /-> h✝ : coin u = 0  ⊢ ‖T.told u (μ u)‖ ≤ T.lid u -/ exacts [(H u ((mem_range.1 hu).trans hv)).1, by simp]
  have c d := (Complex.re_le_norm _).trans (b d)
  --> c : ∀ (d : Draw), (z * T.told v (unpack (T.ask (part d 0) v)) * T.asked μ coin v).re ≤ T.bound coin (v + 1) z.re z.im
  rw [← mul_assoc, mul_right_comm]
  --> ⊢ Safe Set.univ (fun x => g x (v + 1) z.re z.im) (z * T.told v (μ v) * T.asked μ coin v).re
  refine h v hv z c ?_ ((norm_nonneg _).trans (b 0)) (Lin.value_le ⟨M.1.map fun y => (z * T.told v y * _).re, c, ?_⟩) <;> simp [told, M.3]

theorem hard_succ (H : ∀ v < nv, T.Res v (μ v)) {f g} {c : ℕ → ℕ} (h : T.HardOK μ coin f) (e : ∀ d v x y, g d v x y =
    have B := T.bound coin v x y + |T.mean coin v x y|; have n := lf_reps B (c v)
    if v = 0 then x else if n = 0 then B else ∑ i ∈ range n,
      have u p := lf_value (T.hd (v - 1)) (T.Q (v - 1)) (T.ask (part (part d i) 0) (v - 1)) p / (n - B)
      lf_nth1 (f (part (part d i) 1) (lf_graph.next coin (v - 1)) (lf_mul x y (u 0) (u 1) 0) (lf_mul x y (u 0) (u 1) 1)) (T.mean coin v x y) n B) :
    T.HardOK μ coin g := by
  refine hard_of H (by simp [e]) fun v hv z b m h0 h1 => ?_
  --> v : ℕ;  hv : v < nv;  z : ℂ
  --> b : ∀ (d : Draw), (fun d => (fun y => (z * T.told v y * T.asked μ coin v).re) (unpack (T.ask (part d 0) v))) d ≤ T.bound coin (v + 1) z.re z.im
  --> m : (E fun d => (fun y => (z * T.told v y * T.asked μ coin v).re) (unpack (T.ask (part d 0) v))) = (fun y => (z * T.told v y * T.asked μ coin v).re) (μ v)
  --> h0 : 0 ≤ T.bound coin (v + 1) z.re z.im
  --> h1 : (fun y => (z * T.told v y * T.asked μ coin v).re) (μ v) ≤ T.bound coin (v + 1) z.re z.im
  --> ⊢ Safe Set.univ (fun x => g x (v + 1) z.re z.im) ((fun y => (z * T.told v y * T.asked μ coin v).re) (μ v))
  simp only [e, v.succ_ne_zero, if_false, Nat.add_sub_cancel]
  generalize hB : T.bound coin (v + 1) z.re z.im + _ = B
  --> B : ℝ;  hB : T.bound coin (v + 1) z.re z.im + |T.mean coin (v + 1) z.re z.im| = B  ⊢ (long)
  generalize hn : lf_reps B _ = n
  --> n : ℕ;  hn : lf_reps B (c (v + 1)) = n  ⊢ (long)
  let u a p := lf_value (T.hd v) (T.Q v) a p / (n - B)
  have hu (a) : cx (u a) = T.told v (unpack a) / (n - B : ℝ) := by
    simp [u, told, lf_value, approx, ← Oracle.cx_unpack, cls, Complex.ext_iff, mul_assoc, -Complex.ofReal_sub]
  refine safe_reps (Y := andThen (fun d => unpack (T.ask (part d 0) v)) fun w d => let y := z * (T.told v w / (n - B : ℝ)); f (part d 1) (lf_graph.next coin v) y.re y.im)
    hn.symm hB.symm h0 h1 (fun p => ?_) |>.congr fun d => by
      --> d : Draw  ⊢ (long)
      simp only [andThen, ← hu]; rfl
  --> p : 0 < ↑n - B
  --> ⊢ Two Set.univ (andThen (fun d => unpack (T.ask (part d 0) v)) fun w d => let y := z * (T.told v w / ↑(↑n - B)); f (part d 1) (lf_graph.next coin v) y.re y.im) (… (μ v) / (↑n - B)) (T.bound coin (v + 1) z.re z.im / (↑n - B))
  refine .bind ((H v hv).2.1.1.part (S := {sub 0}) 0) (fun w => (z * T.told v w * T.asked μ coin v).re / (n - B))
    (fun d => two (((h v (by omega) _).part 1).imp ?_) (by gcongr; exact b d)) (by rw [E_div_const, m])
  --> d : Draw
  --> ⊢ (z * T.told v (unpack (T.ask (part d 0) v)) * T.asked μ coin v).re / (↑n - B) ≤ (z * (T.told v (unpack (T.ask (part d 0) v)) / ↑(↑n - B)) * T.asked μ coin v).re
  rw [← Complex.div_ofReal_re, mul_div, div_mul_eq_mul_div]

theorem hard_ok (H : ∀ v < nv, T.Res v (μ v)) (coin) : T.HardOK μ coin (T.hard10 coin) := by
  have : T.HardOK μ coin (T.hard0 coin) := hard_of H (by simp [hard0]) fun _ _ _ _ _ _ h => by simp only [hard0]; exact .const h
  climb Tm.hard 10 hard_succ (g := FN T coin) (c := fun v => lf_knob (10 + min (lf_graph.next coin (v - 1)) 1)) H this (DEF T coin)
  --> this : T.HardOK μ coin (T.hard10 coin)
  exact this

theorem easy_eq (n) : (∏ v ∈ range n, if coin v = 0 then 1 else vx_unit (T.cls v) : ℝ) * cx (lf_graph.easy Gr.x Gr.y k sign T.hd T.line coin n) *
    T.asked μ coin n = T.L * ∏ v ∈ range n, if coin v = 0 then T.told v (μ v) else approx (T.hd v) := by
  induction n with
  --> ⊢ ↑(∏ v ∈ range 0, …) * cx (lf_graph.easy Gr.x Gr.y k sign T.hd T.line coin 0) * T.asked μ coin 0 = T.L * ∏ v ∈ range 0, …
  | zero => rw [funext (lf_graph.easy.eq_1 _ _ _ _ _ _ _ _)]; /-> ⊢ (… * cx fun x => if 0 = 0 then lf_graph.lines Gr.x Gr.y sign T.line k x else if coin (0 - 1) = 0 then lf_graph.easy Gr.x Gr.y k sign T.hd T.line coin (0 - 1) x else lf_mul (lf_graph.easy Gr.x Gr.y k sign T.hd T.line coin (0 - 1) 0) (lf_graph.easy Gr.x Gr.y k sign T.hd T.line coin (0 - 1) 1) (vx_unpack (vx_approx (T.hd (0 - 1))) 0) (vx_unpack (vx_approx (T.hd (0 - 1))) 1) x) * T.asked μ coin 0 = … -/ simp [asked, L]
  | succ n ih =>
    --> ih : ↑(∏ v ∈ range n, if coin v = 0 then 1 else vx_unit (T.cls v)) * cx (lf_graph.easy Gr.x Gr.y k sign T.hd T.line coin n) * T.asked μ coin n = T.L * ∏ v ∈ range n, if coin v = 0 then T.told v (μ v) else approx (T.hd v)
    --> ⊢ ↑(∏ v ∈ range (n + 1), …) * cx (lf_graph.easy Gr.x Gr.y k sign T.hd T.line coin (n + 1)) * T.asked μ coin (n + 1) = T.L * ∏ v ∈ range (n + 1), …
    rw [funext (lf_graph.easy.eq_1 _ _ _ _ _ _ _ _)]
    simp only [prod_range_succ, ← mul_assoc, ← ih, asked]
    by_cases h : coin n = 0 <;> simp [h, mul_eq, ← cx.eq_1, approx, Oracle.cx_unpack, ← cls_def] <;> ring

theorem Q_pos (T : Tm) (v) : 0 < T.Q v := by simp [Q]

theorem once_ok (H : ∀ v < nv, T.Res v (μ v)) : Safe .univ (fun d => if T.n1 = 0 then T.B1 else ∑ i ∈ range (T.n1), T.once (part d i))
    (T.S * (T.L * ∏ v ∈ range nv, (approx (T.hd v) + vx_range (T.cls v) * μ v))).re := by
  let u (v r : ℕ) := if r = 0 then T.told v (μ v) else approx (T.hd v)
  let w (c : ℕ → ℕ) := T.S * (T.L * ∏ v ∈ range nv, u v (c v))
  have b (c) : ‖w c‖ ≤ T.size * ∏ v ∈ range nv, T.lid v := by
    simp only [w, B1, size, norm_eq, norm_mul, norm_prod, mul_assoc, Complex.norm_real, Real.norm_eq_abs]
    --> ⊢ |T.S| * (‖T.L‖ * ∏ b ∈ range nv, ‖u b (c b)‖) ≤ |T.S| * (‖{ re := lf_graph.lines Gr.x Gr.y sign T.line k 0, im := lf_graph.lines Gr.x Gr.y sign T.line k 1 }‖ * ∏ v ∈ range nv, T.lid v)
    gcongr with v hv; /-> ⊢ ‖T.L‖ ≤ ‖{ re := lf_graph.lines Gr.x Gr.y sign T.line k 0, im := lf_graph.lines Gr.x Gr.y sign T.line k 1 }‖ -/ rfl
    --> v : ℕ;  hv : v ∈ range nv  ⊢ ‖u v (c v)‖ ≤ T.lid v
    have := H v (mem_range.1 hv)
    --> this : T.Res v (μ v)
    unfold u; split; /-> h✝ : c v = 0  ⊢ ‖T.told v (μ v)‖ ≤ T.lid v -/ exacts [this.1, this.2.2]
  have s : Simple {s | s.1 = false} T.coinOf := simple_fam nv (fun v => by simp only [coinOf]; rands) (by simp +contextual [coinOf, ← not_le])
  have e : E (fun d => w (T.coinOf d)) = T.S * (T.L * ∏ v ∈ range nv, (approx (T.hd v) + vx_range (T.cls v) * μ v)) := by
    simp +contextual only [w, coinOf, ← mem_range, if_true, E_const_mul]
    --> ⊢ ↑T.S * (T.L * E fun d => ∏ x ∈ range nv, u x (randint d x (T.Q x))) = …
    rw [E_prod (S := .univ) ({slot ·}) (fun v _ => (Simple.randint v _).map (u v)) (by pr_side)]
    --> ⊢ ↑T.S * (T.L * ∏ i ∈ range nv, E fun d => u i (randint d i (T.Q i))) = …
    congr! 3 with v
    --> v : ℕ;  a✝ : v ∈ range nv
    --> ⊢ (E fun d => u v (randint d v (T.Q v))) = approx (T.hd v) + ↑(vx_range (T.cls v)) * μ v
    have := T.Q_pos v
    --> this : 0 < T.Q v
    rw [E_randint _ _ this]; simp only [u, ← Nat.lt_one_iff, avg_ite this this]
    --> ⊢ (↑(Nat.succ 0) / ↑(T.Q v)) • T.told v (μ v) + (1 - ↑(Nat.succ 0) / ↑(T.Q v)) • approx (T.hd v) = …
    have : (T.Q v : ℂ) ≠ 0 := mod_cast this.ne'
    simp [told]; field_simp; /-> ⊢ approx (T.hd v) + ↑(T.Q v) * ↑(vx_range (T.cls v)) * μ v + approx (T.hd v) * (↑(T.Q v) - 1) = ↑(T.Q v) * (approx (T.hd v) + ↑(vx_range (T.cls v)) * μ v) -/ ring
  simp only [once, ← e, ← E_re]
  refine safe_reps (Y := andThen T.coinOf fun c d => let y p := T.S1 c * lf_graph.easy Gr.x Gr.y k sign T.hd T.line c nv p
    T.hard10 c (part d 0) (lf_graph.next c nv) (y 0) (y 1)) (T.n1_def) (T.B1_def) ((norm_nonneg _).trans (b 0))
    (Lin.value_le ⟨s.map fun c => (w c).re, fun d => (Complex.re_le_norm _).trans (b _), le_rfl⟩) fun p => ?_
  --> p : 0 < ↑T.n1 - T.B1
  --> ⊢ Two Set.univ (andThen T.coinOf fun c d => let y := fun p => T.S1 c * lf_graph.easy Gr.x Gr.y k sign T.hd T.line c nv p; T.hard10 c (part d 0) (lf_graph.next c nv) (y 0) (y 1)) ((E fun d => (w (T.coinOf d)).re) / (↑T.n1 - T.B1)) ((T.size * ∏ v ∈ range nv, T.lid v) / (↑T.n1 - T.B1))
  refine .bind s (fun c => (w c).re / (T.n1 - T.B1))
    (fun d => two (((hard_ok H _ nv le_rfl ⟨_, _⟩).part 0).imp (le_of_eq ?_)) (by grw [Complex.re_le_norm, b])) (by rw [E_div_const])
  --> d : Draw
  --> ⊢ (w (T.coinOf d)).re / (↑T.n1 - T.B1) = ({ re := T.S1 (T.coinOf d) * lf_graph.easy Gr.x Gr.y k sign T.hd T.line (T.coinOf d) nv 0, im := T.S1 (T.coinOf d) * lf_graph.easy Gr.x Gr.y k sign T.hd T.line (T.coinOf d) nv 1 } * T.asked μ (T.coinOf d) nv).re
  have (a : ℝ) (f : ℕ → ℝ) : ⟨a * f 0, a * f 1⟩ = a * cx f := by simp [Complex.ext_iff]
  simp only [this, w, u, ← easy_eq, ← Complex.div_ofReal_re]
  --> ⊢ (↑T.S * (↑(∏ v ∈ range nv, if T.coinOf d v = 0 then 1 else vx_unit (T.cls v)) * cx (lf_graph.easy Gr.x Gr.y k sign T.hd T.line (T.coinOf d) nv) * T.asked μ (T.coinOf d) nv) / ↑(↑T.n1 - T.B1)).re = (↑(T.S1 (T.coinOf d)) * cx (lf_graph.easy Gr.x Gr.y k sign T.hd T.line (T.coinOf d) nv) * T.asked μ (T.coinOf d) nv).re
  congr 1; rw [S1]; push_cast; /-> ⊢ ↑T.S * ((∏ i ∈ range nv, ↑(if T.coinOf d i = 0 then 1 else vx_unit (T.cls i))) * … * T.asked μ (T.coinOf d) nv) / (↑T.n1 - ↑T.B1) = (↑T.S / (↑T.n1 - ↑T.B1) * ∏ i ∈ range nv, ↑(if T.coinOf d i = 0 then 1 else vx_unit (T.cls i))) * … * T.asked μ (T.coinOf d) nv -/ ring

variable [OK]

def Known (T : Tm) := ∀ v < nv, Entry (T.word v 0) (T.word v 1) (T.word v 2) (T.word v 3) (ty v / 7) (ty v % 7) (T.hd v) (T.cls v) (legs T.ν v)

theorem slow_ok (H : T.Known) : Safe .univ (T.slow ·) (T.S * reAmp T.ν) := by
  choose! μ a b using fun v hv => (H v hv).resid (T.effort v)
  --> μ : ℕ → ℂ
  --> a : ∀ v < nv, Mean Set.univ (fun d => unpack (vx_resid d (T.word v 0) (T.word v 1) (T.word v 2) (T.word v 3) (T.hd v) (T.effort v))) (μ v) fun x => ‖x‖ ≤ 1
  --> b : ∀ v < nv, ‖J (legs T.ν v) - approx (T.hd v) - ↑(vx_range (T.cls v)) * μ v‖ ≤ vx_bias (T.cls v)
  have l v hv := Entry.le (H v hv) (T.cls_def v)
  --> l : ∀ v < nv, ‖approx (T.hd v)‖ ≤ vx_unit (T.cls v) ∧ ‖J (legs T.ν v)‖ ≤ lf_peak (T.cls v)
  simp only [slow]
  --> ⊢ Safe Set.univ (fun x => T.size * (∏ v ∈ range nv, (lf_peak (T.cls v) + vx_bias (T.cls v)) - ∏ v ∈ range nv, lf_peak (T.cls v)) + if T.n1 = 0 then T.B1 else ∑ i ∈ range T.n1, T.once (part x i)) (T.S * reAmp T.ν)
  refine ((once_ok (μ := μ) (fun v hv => ?_)).const_add _).imp ?_
  --> v : ℕ;  hv : v < nv  ⊢ T.Res v (μ v)
  · obtain ⟨_, _, r, _⟩ := OK.vertex.nonneg _ (H v hv).lt
    --> left✝¹ : 0 ≤ vx_unit (T.cls v);  left✝ : 0 ≤ vx_err (T.cls v);  r : 0 ≤ vx_range (T.cls v)
    --> right✝ : 0 ≤ vx_bias (T.cls v)
    have e := norm_sub_le_of_le (H v hv).err (b v hv)
    --> e : ‖J (legs T.ν v) - approx (T.hd v) - (J (legs T.ν v) - approx (T.hd v) - ↑(vx_range (T.cls v)) * μ v)‖ ≤ vx_err (T.cls v) + vx_bias (T.cls v)
    have (z : ℂ) : ‖T.told v z‖ ≤ vx_unit (T.cls v) + T.Q v * ‖vx_range (T.cls v) * z‖ := norm_add_le_of_le (l v hv).1 (by simp)
    simp only [Res, ask, lid, lf_eps]
    --> ⊢ ‖T.told v (μ v)‖ ≤ vx_unit (T.cls v) + ↑(T.Q v) * (vx_err (T.cls v) + vx_bias (T.cls v)) ∧ (Mean Set.univ (fun d => unpack (vx_resid d (T.word v 0) (T.word v 1) (T.word v 2) (T.word v 3) (T.hd v) (T.effort v))) (μ v) fun x => ‖T.told v x‖ ≤ vx_unit (T.cls v) + ↑(T.Q v) * vx_range (T.cls v)) ∧ ‖approx (T.hd v)‖ ≤ vx_unit (T.cls v) + ↑(T.Q v) * (vx_err (T.cls v) + vx_bias (T.cls v))
    exact ⟨by grw [this, ← e, sub_sub_cancel], (a v hv).imp fun z h => by grw [this, norm_mul, h]; /-> z : ℂ;  h : ‖z‖ ≤ 1  ⊢ vx_unit (T.cls v) + ↑(T.Q v) * (‖↑(vx_range (T.cls v))‖ * 1) ≤ … -/ simp [abs_of_nonneg r],
      le_add_of_le_of_nonneg (l v hv).1 (by positivity)⟩
  --> ⊢ T.S * reAmp T.ν ≤ … + (↑T.S * (T.L * ∏ v ∈ range nv, (approx (T.hd v) + ↑(vx_range (T.cls v)) * μ v))).re
  have : T.S * reAmp T.ν = (T.S * (T.L * ∏ v ∈ range nv, J (legs T.ν v))).re := by
    simp +contextual only [Complex.re_ofReal_mul, L, lines_eq, funext (T.line_def _), idx, K_eq OK.line OK.contour, vec_ok, reAmp, amp, S, ν, mul_assoc]
  grw [this, size, norm_eq, ← (prod_near (b := fun v => approx (T.hd v) + vx_range (T.cls v) * μ v) fun v hv => ⟨(l v hv).2, by grw [← sub_sub, b v hv]⟩).1,
    ← sub_le_iff_le_add, ← Complex.sub_re, Complex.re_le_norm]
  --> ⊢ ‖↑T.S * (T.L * ∏ v ∈ range nv, J (legs T.ν v)) - ↑T.S * …‖ ≤ |T.S| * ‖{ re := lf_graph.lines Gr.x Gr.y sign T.line k 0, im := lf_graph.lines Gr.x Gr.y sign T.line k 1 }‖ * ‖∏ i ∈ range nv, J (legs T.ν i) - ∏ i ∈ range nv, (approx (T.hd i) + ↑(vx_range (T.cls i)) * μ i)‖
  simp [← mul_sub, mul_assoc, L, cx]

theorem finish_ok (h : T.S * reAmp T.ν ≤ T.t * B0) : Safe {sub 0} (fun d => T.finish d) (T.S * reAmp T.ν) := by
  have z {v} (hv : v < nv) (e : J (legs T.ν v) = 0) : Safe {sub 0} (fun _ => 0) (T.S * reAmp T.ν) :=
    .const (by rw [reAmp, amp, prod_eq_zero (mem_range.2 hv) e]; /-> v : ℕ;  hv : v < nv;  e : J (legs T.ν v) = 0  ⊢ T.S * ({ re := Gr.x, im := Gr.y } * (↑sign * ((∏ l ∈ range k, Kq Gr.q (vec (Gr.e l)) (T.ν l)) * 0))).re ≤ 0 -/ simp)
  --> z : ∀ {v : ℕ}, v < nv → J (legs T.ν v) = 0 → Safe {sub 0} (fun x => 0) (T.S * reAmp T.ν)
  have H (a : ∑ l ∈ range k, (if lf_level (T.fr l) < lim then 0 else 1) = 0) : T.Known := fun v hv => T.entry hv fun h hh => by
    --> a : (∑ l ∈ range k, if lf_level (T.fr l) < lim then 0 else 1) = 0;  v : ℕ;  hv : v < nv;  h : ℕ
    --> hh : h ∈ all v  ⊢ lf_level (T.fr (h / 2)) < if lf_wide (ty v) = 0 then 32767 else 512
    simp [all, lim] at a hh; have := a (h / 2) (by omega); clear * - this hv; /-> this : lf_level (T.fr (h / 2)) < if ∀ i < nv, lf_wide (ty i) = 0 then 32767 else 512 -/ grind
  simp only [finish]; split_ifs with a b b
  rotate_left 2; /-> a : ¬(∑ l ∈ range k, if lf_level (T.fr l) < lim then 0 else 1) = 0;  b : (∑ v ∈ range nv, if (T.flow v 0 + T.flow v 2) % 72057594037927936 = (T.flow v 1 + T.flow v 3) % 72057594037927936 then 0 else 1) = 0  ⊢ Safe {sub 0} (fun d => T.t * B0) (T.S * reAmp T.ν) -/ exact .const h
  --> a : ¬(∑ l ∈ range k, if lf_level (T.fr l) < lim then 0 else 1) = 0
  --> b : ¬(∑ v ∈ range nv, if (T.flow v 0 + T.flow v 2) % 72057594037927936 = (T.flow v 1 + T.flow v 3) % 72057594037927936 then 0 else 1) = 0
  --> ⊢ Safe {sub 0} (fun d => 0) (T.S * reAmp T.ν)
  · obtain ⟨v, hv, e⟩ := exists_ne_zero_of_sum_ne_zero b
    --> v : ℕ;  hv : v ∈ range nv
    --> e : (if (T.flow v 0 + T.flow v 2) % 72057594037927936 = (T.flow v 1 + T.flow v 3) % 72057594037927936 then 0 else 1) ≠ 0
    refine z (mem_range.1 hv) (by_contra fun h => e (if_pos ?_))
    --> h : ¬J (legs T.ν v) = 0
    --> ⊢ (T.flow v 0 + T.flow v 2) % 72057594037927936 = (T.flow v 1 + T.flow v 3) % 72057594037927936
    rw [← M_lit, ← ZMod.natCast_eq_natCast_iff']; simp only [flow]; push_cast; /-> ⊢ ∑ x ∈ range (cnt v 0), ↑(T.fr (nth v 0 x / 2)) + ∑ x ∈ range (cnt v 2), ↑(T.fr (nth v 2 x / 2)) = ∑ x ∈ range (cnt v 1), ↑(T.fr (nth v 1 x / 2)) + ∑ x ∈ range (cnt v 3), ↑(T.fr (nth v 3 x / 2)) -/ exact (J_ne h).2
  --> a : (∑ l ∈ range k, if lf_level (T.fr l) < lim then 0 else 1) = 0
  --> b : ∏ v ∈ range nv, min (T.cls v) 1 = 0  ⊢ Safe {sub 0} (fun d => 0) (T.S * reAmp T.ν)
  all_goals have H := H a
  --> H : T.Known
  · simp [prod_eq_zero_iff] at b
    --> b : ∃ a < nv, T.cls a = 0
    obtain ⟨v, hv, e⟩ := b
    --> v : ℕ;  hv : v < nv;  e : T.cls v = 0
    exact z hv ((H v hv).cls.resolve_right (·.1 e)).2.1
  --> b : ¬∏ v ∈ range nv, min (T.cls v) 1 = 0;  H : T.Known
  --> ⊢ Safe {sub 0} (fun d => T.slow (part d 0)) (T.S * reAmp T.ν)
  · exact (slow_ok H).part 0

end Tm

end
end Hub.Leaf
end

section -- Hub.Leaf.Sum
namespace Hub.Leaf
noncomputable section
open Finset Numerics Prob Chance

open Hub.Graph

def parity : List ℕ → ℤ
  | [] => 1
  | a :: l => (-1) ^ (l.map fun b => if b < a then 1 else 0).sum * parity l

theorem parity_skew : Skew parity := fun l a b r e => by
  --> ⊢ parity (l ++ a :: b :: r) = -parity (l ++ b :: a :: r)
  induction l with
  --> ⊢ parity ([] ++ a :: b :: r) = -parity ([] ++ b :: a :: r)
  | nil => rcases e.lt_or_gt with h | h <;> simp [parity, h, h.not_gt] <;> ring
  --> c : ℕ;  ih : parity (l ++ a :: b :: r) = -parity (l ++ b :: a :: r)
  --> ⊢ parity (c :: l ++ a :: b :: r) = -parity (c :: l ++ b :: a :: r)
  | cons c l ih => simp [parity, ih, add_left_comm]

theorem parity_range (f : ℕ → ℕ) (n) : parity ((List.range n).map f) = (-1) ^ ∑ l ∈ range n, ∑ i ∈ range l, if f l < f i then 1 else 0 := by
  induction n generalizing f with
  --> ⊢ parity (List.map f (List.range 0)) = (-1) ^ ∑ l ∈ range 0, ∑ i ∈ range l, if f l < f i then 1 else 0
  | zero => rfl
  | succ n ih =>
    --> ih : ∀ (f : ℕ → ℕ), parity (List.map f (List.range n)) = (-1) ^ ∑ l ∈ range n, ∑ i ∈ range l, if f l < f i then 1 else 0
    --> ⊢ parity (List.map f (List.range (n + 1))) = (-1) ^ ∑ l ∈ range (n + 1), …
    simp only [List.range_succ_eq_map, List.map_cons, List.map_map, parity, ih, sum_range_succ', sum_add_distrib, ← pow_add]
    --> ⊢ (-1) ^ ((List.map ((fun b => if b < f 0 then 1 else 0) ∘ f ∘ Nat.succ) (List.range n)).sum + ∑ l ∈ range n, ∑ i ∈ range l, if (f ∘ Nat.succ) l < (f ∘ Nat.succ) i then 1 else 0) = (-1) ^ (((∑ x ∈ range n, ∑ k ∈ range x, if f (x + 1) < f (k + 1) then 1 else 0) + ∑ x ∈ range n, if f (x + 1) < f 0 then 1 else 0) + ∑ i ∈ range 0, if f 0 < f i then 1 else 0)
    exact congrArg _ (add_comm ..)

theorem matchSign_eq {s d : List ℕ} (p : s.Perm d) : matchSign s d = parity s * parity d := by
  have a := perm_invariant (F := fun d => matchSign s d * parity d) (fun l a b r => by
    --> l : List ℕ;  a b : ℕ;  r : List ℕ
    --> ⊢ matchSign s (l ++ a :: b :: r) * parity (l ++ a :: b :: r) = matchSign s (l ++ b :: a :: r) * parity (l ++ b :: a :: r)
    rw [(matchSign_skew _).swap, parity_skew.swap]; split <;> ring) p
  --> a : matchSign s s * parity s = matchSign s d * parity d
  have b : parity d * parity d = 1 := by clear a p; induction d <;> simp [parity, mul_mul_mul_comm _ (parity _), ← mul_pow, *]
  grind [matchSign_self]

variable [Gr]

def edgeOf (l : ℕ) : Edge ℕ := ⟨.ofNat 2 (Gr.e l), vtx (2 * l), vtx (2 * l + 1)⟩
def graph : Placed := (List.range k).map fun l => line (Gr.e l)

theorem legsAt_eq (f v) : legsAt ((List.range k).map fun l => (edgeOf l, f l)) v = legs f v := by
  ext1 i
  --> i : Fin 4  ⊢ legsAt (List.map (fun l => (edgeOf l, f l)) (List.range k)) v i = legs f v i
  refine .trans ?_ ((congrArg (List.map fun h => f (h / 2)) (map_nth (by omega)).symm).trans List.map_map)
  --> ⊢ … = List.map (fun h => f (h / 2)) (List.filter (fun h => decide (vtx h = v ∧ (fl h = ↑i ∨ role h = ↑i))) (List.range (2 * k)))
  unfold legsAt
  --> ⊢ List.map (fun x => x.2) (List.filter (fun l => decide (l.1.At i v)) …) = …
  induction k with
  --> ⊢ List.map (fun x => x.2) (List.filter (fun l => decide (l.1.At i v)) (List.map (fun l => (edgeOf l, f l)) (List.range 0))) = List.map (fun h => f (h / 2)) (List.filter … (List.range (2 * 0)))
  | zero => rfl
  | succ n ih =>
    --> n : ℕ
    --> ih : List.map (fun x => x.2) (List.filter (fun l => decide (l.1.At i v)) (List.map (fun l => (edgeOf l, f l)) (List.range n))) = List.map (fun h => f (h / 2)) (List.filter (fun h => decide (vtx h = v ∧ (fl h = ↑i ∨ role h = ↑i))) (List.range (2 * n)))
    --> ⊢ List.map (fun x => x.2) (List.filter (fun l => decide (l.1.At i v)) (List.map (fun l => (edgeOf l, f l)) (List.range (n + 1)))) = List.map (fun h => f (h / 2)) (List.filter … (List.range (2 * (n + 1))))
    simp only [mul_add, List.range_succ, List.map_append, List.filter_append, ih, List.append_assoc]
    have : (2 * n + 1) / 2 = n := by omega
    congr 1; clear ih; simp [List.filter_cons, edgeOf, Edge.tip, fl, this]; grind (splits := 30) [role_eq]

variable [OK]

theorem verts_eq : verts (V := ℕ) ((List.range k).map edgeOf) = range nv := by
  ext v; constructor
  --> v : ℕ  ⊢ v ∈ verts ↑(List.map edgeOf (List.range k)) → v ∈ range nv
  · simp [mem_verts, edgeOf]; /-> ⊢ ∀ x < k, vtx (2 * x) = v ∨ vtx (2 * x + 1) = v → v < nv -/ rintro l h (rfl | rfl) <;> exact (half_ok (by omega)).1
  --> v : ℕ  ⊢ v ∈ range nv → v ∈ verts ↑(List.map edgeOf (List.range k))
  intro h; by_contra e
  --> h : v ∈ range nv;  e : v ∉ verts ↑(List.map edgeOf (List.range k))  ⊢ False
  have := legsAt_eq_nil (A := (List.range k).map fun l => (edgeOf l, 0)) (v := v) (by rwa [List.map_map])
  --> this : ∀ (i : Fin 4), legsAt (List.map (fun l => (edgeOf l, 0)) (List.range k)) v i = []
  simp [legsAt_eq, legs, Fin.forall_fin_succ] at this
  --> this : cnt v 0 = 0 ∧ cnt v 1 = 0 ∧ cnt v 2 = 0 ∧ cnt v 3 = 0
  have := vert_ok (mem_range.1 h); omega

theorem sign_eq : graphSign ((List.range k).map edgeOf) = sign := by
  rw [graphSign, ← matchSign_map (fun p => p.1.1 + 2 * p.2) (by rintro _ - _ - _; ext <;> omega), matchSign_eq (.map _ ?_)]
  --> ⊢ ↑(parity (List.map (fun p => ↑p.1 + 2 * p.2) (List.map (fun e => (e.spin, e.src)) (List.map edgeOf (List.range k)))) * parity (List.map (fun p => ↑p.1 + 2 * p.2) (List.map (fun e => (e.spin, e.dst)) (List.map edgeOf (List.range k))))) = sign
  · simp [parity_range, sign, odd_def, inv, ord, pow_add, edgeOf, Nat.mul_add_div, -sum_boole]; rfl
  --> ⊢ (List.map (fun e => (e.spin, e.src)) (List.map edgeOf (List.range k))).Perm (List.map (fun e => (e.spin, e.dst)) (List.map edgeOf (List.range k)))
  refine List.perm_iff_count.2 fun (s, v) => ?_
  --> x✝ : Fin 2 × ℕ;  s : Fin 2;  v : ℕ  ⊢ List.count (s, v) … = List.count (s, v) …
  have (i : _) := (mem_tuples.1 (legsAt_mem ((List.range k).map fun l => (edgeOf l, 0)) v) i).1
  --> this : ∀ (i : Fin 4), (legsAt (List.map (fun l => (edgeOf l, 0)) (List.range k)) v i).length = legCount (↑(List.map (fun x => x.1) (List.map (fun l => (edgeOf l, 0)) (List.range k)))) v (fun x => True) i
  have e : cnt v 0 = cnt v 1 ∧ cnt v 2 = cnt v 3 := by
    by_cases h : v < nv
    --> h : v < nv
    · simp [vert_ok h]
    --> h : ¬v < nv
    have := legsAt_eq_nil (A := (List.range k).map fun l => (edgeOf l, 0)) (v := v) (by erw [List.map_map, verts_eq, mem_range]; /-> ⊢ ¬v < nv -/ exact h)
    --> this : ∀ (i : Fin 4), legsAt (List.map (fun l => (edgeOf l, 0)) (List.range k)) v i = []
    simp [legsAt_eq, legs, Fin.forall_fin_succ] at this; /-> this : cnt v 0 = 0 ∧ cnt v 1 = 0 ∧ cnt v 2 = 0 ∧ cnt v 3 = 0 -/ omega
  simp [legsAt_eq, legs, Fin.forall_fin_succ, legCount, Edge.At, Edge.tip, Function.comp_def, -Fin.val_eq_zero_iff] at this
  fin_cases s <;> simp [List.count, Function.comp_def, Bool.beq_eq_decide_eq, Fin.ext_iff, -Fin.val_eq_zero_iff] <;> omega

theorem map_getD {ν : List Freq} (h : ν ∈ lists univ k) : (List.range k).map (ν.getD · 0) = ν := by
  rw [← (mem_lists.1 h).1]; /-> ⊢ List.map (fun x => ν.getD x 0) (List.range ν.length) = ν -/ apply List.ext_getElem <;> simp +contextual

theorem value_eq (g) : graph.value (Kq Gr.q) g = ∑ ν ∈ lists univ k, amp g (ν.getD · 0) := by
  have t (l) : (line (Gr.e l)).1 = ⟨.ofNat 2 (Gr.e l), tip (2 * l), tip (2 * l + 1)⟩ := by simp [line, tip, Nat.mul_add_div]
  rw [Placed.value, ← graphValue_emap (fun _ => g) (ψ := rank) (Set.LeftInvOn.injOn (f₁' := label) fun v => ?_)]
  --> ⊢ graphValue (fun x => g) (List.map (fun l => (emap rank l.1, l.2)) (List.map (fun l => (l.1, Kq Gr.q l.2)) graph)) = …
  · simp only [graph, List.map_map, Function.comp_def, t, emap, ← vtx_def, ← edgeOf.eq_1, graphValue, verts_eq, List.length_map, List.length_range, mul_sum]
    --> ⊢ ∑ i ∈ lists univ k, ↑(graphSign (List.map (fun x => edgeOf x) (List.range k))) * ((List.zipWith (fun l n => l.2 n) (List.map (fun x => (edgeOf x, Kq Gr.q (line (Gr.e x)).2)) (List.range k)) i).prod * ∏ x ∈ range nv, g (legsAt ((List.map (fun x => edgeOf x) (List.range k)).zip i) x)) = …
    congr! 1 with ν h
    --> ν : List Freq;  h : ν ∈ lists univ k
    --> ⊢ … * ((List.zipWith (fun l n => l.2 n) … ν).prod * ∏ x ∈ range nv, g (legsAt (… ν) x)) = amp g fun x => ν.getD x 0
    conv_lhs => rw [← map_getD h]
    --> ⊢ … * ((List.zipWith (fun l n => l.2 n) … (List.map (fun x => ν.getD x 0) (List.range k))).prod * ∏ x ∈ range nv, g (legsAt (… (List.map (fun x => ν.getD x 0) (List.range k))) x)) = amp g fun x => ν.getD x 0
    simp only [List.zip_map', List.zipWith_map, List.zipWith_self, legsAt_eq, amp, ← sign_eq]; /-> ⊢ … * ((List.map (fun a => Kq Gr.q (line (Gr.e a)).2 (ν.getD a 0)) (List.range k)).prod * ∏ x ∈ range nv, g (legs (fun x => ν.getD x 0) x)) = ↑↑(graphSign (List.map edgeOf (List.range k))) * ((∏ x ∈ range k, Kq Gr.q (vec (Gr.e x)) (ν.getD x 0)) * ∏ x ∈ range nv, g (legs (fun x => ν.getD x 0) x)) -/ rfl
  --> v : ℕ
  --> ⊢ v ∈ ↑(verts ↑(List.map (fun x => x.1) (List.map (fun l => (l.1, Kq Gr.q l.2)) graph))) → label (rank v) = v
  simp [mem_verts, graph, t]; /-> ⊢ ∀ x < k, tip (2 * x) = v ∨ tip (2 * x + 1) = v → label (rank v) = v -/ rintro l h (rfl | rfl) <;> exact vtx_def _ ▸ (half_ok (by omega)).2.1

theorem target_eq : target Gr.q Gr.bulk graph =
    if Gr.bulk ≠ 0 ∧ ∑ v ∈ range nv, (k - bk_lim (cnt v 0) (cnt v 2)) = 0 then 0 else graph.value (Kq Gr.q) Oracle.J := by
  have (f : _) (v : _) (i : _) : (legs f v i).length = cnt v i := by simp [legs]
  simp [target, value_eq, amp, Bulk.f₁, prod_ite_zero, this, show graph.length = k by simp [graph], Nat.sub_eq_zero_iff_le, ite_and, Oracle.J]
  split_ifs <;> simp

end
end Hub.Leaf
end

section -- Hub.Leaf.Term
namespace Hub.Leaf
noncomputable section
open Finset Numerics Prob Chance

open Oracle (J)
variable [Gr] {T : Tm} {f g : ℕ → Freq} {l : ℕ}

def den (f : ℕ → Freq) : ℝ := (∏ l ∈ range k, (meas l (cells f (head l)) : ℝ)) * ∏ v ∈ range nv, (lf_E (ty v) (pat (cells f) (all v)) : ℝ)
def lps (f : ℕ → Freq) := ∏ l ∈ range k, lp (cell (f l)) (lift (f l))
def Is (T : Tm) (f) := ∀ l ∈ range k, T.cell l = cells f (head l) ∧ T.z l = lift (f l)

theorem m_pos (l) : 0 < mlo l ∧ 0 < mhi l := by simp [mlo, mhi, odds_mem, lf_tu, lf_tv]

theorem den_pos (f) : 0 < den f ∧ 0 < lps f :=
  ⟨mul_pos (prod_pos fun l _ => by cases m_pos l; rw [meas, lf_hi]; split_ifs <;> positivity) (by unfold lf_E; /-> ⊢ 0 < ∏ v ∈ range nv, ↑(u_floor (lf_need (ty v) (pat (cells f) (all v)) / lf_Es (ty v) + 1e-2) + 1) -/ positivity),
    prod_pos fun _ _ => lp_pos (lift_cell _).2.2.1⟩

omit [Gr] in
theorem unit_pos : 0 < lf_unit := by simp [lf_unit, u_weight_eq, weight_pos]

theorem kappa_nonneg (l) : 0 ≤ kappa l := by grw [kappa_def, ← le_max_left, lf_env, ← hy_env_nonneg] <;> simp [unit_pos.le]

theorem amp_congr (h : ∀ l < k, f l = g l) : reAmp f = reAmp g := by
  have a : (List.range k).map (fun l => (edgeOf l, f l)) = (List.range k).map fun l => (edgeOf l, g l) := by simpa
  simp +contextual only [reAmp, amp, ← legsAt_eq, a, fun l hl => h l (mem_range.1 hl)]

theorem amp_cases (f) : reAmp f = 0 ∨ ∀ v < nv, J (legs f v) ≠ 0 :=
  or_iff_not_imp_left.2 fun h v hv e => h (by rw [reAmp, amp, prod_eq_zero (mem_range.2 hv) e]; /-> ⊢ ({ re := Gr.x, im := Gr.y } * (↑sign * ((∏ l ∈ range k, Kq Gr.q (vec (Gr.e l)) (f l)) * 0))).re = 0 -/ simp)

theorem fr_iff (h : T.cell l < 256) : Lift (T.cell l) (T.z l) ∧ T.ν l = f l ↔ T.cell l = cells f (head l) ∧ T.z l = lift (f l) := by
  rw [Tm.ν, Tm.fr]
  --> ⊢ Lift (T.cell l) (T.z l) ∧ ↑(lf_freq (if role (2 * l) = 5 then T.cell l else 255 - T.cell l) (T.z l)) = f l ↔ …
  refine ((and_congr_left' ?_).trans freq_iff).trans (and_congr_left' ?_)
  --> ⊢ Lift (T.cell l) (T.z l) ↔ Lift (if role (2 * l) = 5 then T.cell l else 255 - T.cell l) (T.z l)
  · simp only [Lift, lf_lv]; /-> ⊢ T.cell l < 256 ∧ 0 < T.z l ∧ T.z l < 562949953421312 ∧ (T.cell l - 128 + (127 - T.cell l) < 64 → T.z l = 1) ↔ … < 256 ∧ 0 < T.z l ∧ T.z l < 562949953421312 ∧ ((if role (2 * l) = 5 then T.cell l else 255 - T.cell l) - 128 + (127 - if role (2 * l) = 5 then T.cell l else 255 - T.cell l) < 64 → T.z l = 1) -/ split <;> omega
  --> ⊢ (if role (2 * l) = 5 then T.cell l else 255 - T.cell l) = cell (f l) ↔ T.cell l = cells f (head l)
  have := cell_rev (f l)
  --> this : cell (f l) + cell (-1 - f l) = 255
  rw [cells, head_half]
  --> ⊢ … ↔ T.cell l = cell (side (fl (head l)) (f l))
  rcases role_eq (2 * l) with e | e <;> simp [e, side, fl, head]; /-> e : role (2 * l) = 4  ⊢ 255 - T.cell l = cell (f l) ↔ T.cell l = cell (-1 - f l) -/ omega

variable [OK]

theorem line_le (hl : l ∈ range k) (i n) : ‖Kq Gr.q (vec (Gr.e l)) n‖ * (lf_gam (lf_prof (ty (vtx (head l)))) (cell n) *
    lf_gam (lf_prof (ty (vtx (mate (head l))))) (cell n)) ≤ kappa l * (meas l (cell (side i n)) * lp (cell n) (lift n)) := by
  have hh := @head_half _ l
  --> hh : head l / 2 = l
  have a := (half_ok (h := head l) (by grind)).1
  --> a : vtx (head l) < nv
  have b := (half_ok (h := mate (head l)) (by grind)).1
  --> b : vtx (mate (head l)) < nv
  have K j h g : _ ≤ lf_env Gr.q (Gr.e l) j * _ := OK.contour.env _ OK.q_lt _ (vec_ok hl) n j h g
  --> K : ∀ j ≤ 16, j ≤ level n → ‖Kq Gr.q (vec (Gr.e l)) n‖ ≤ lf_env Gr.q (Gr.e l) j * weight n
  have := lv_cell n; have := unit_pos; have := one_le_gam a (cell n); have := one_le_gam b (cell n)
  --> this✝² : min (lf_lv (cell n)) 64 = min (level n) 64;  this✝¹ : 0 < lf_unit
  --> this✝ : 1 ≤ lf_gam (lf_prof (ty (vtx (head l)))) (cell n)
  --> this : 1 ≤ lf_gam (lf_prof (ty (vtx (mate (head l))))) (cell n)
  have := lp_pos (o := cell n) (lift_cell n).2.2.1
  --> this : 0 < lp (cell n) (lift n)
  have : 0 ≤ lf_env Gr.q (Gr.e l) 1 := hy_env_nonneg ..
  cases m_pos l
  --> left✝ : 0 < mlo l;  right✝ : 0 < mhi l
  rw [kappa, meas, lv_side]; split_ifs with e
  --> e : lf_lv (cell n) = 0
  --> ⊢ … ≤ lf_unit * max (16777216 * lf_env Gr.q (Gr.e l) 0 / ↑(mlo l)) (lf_exc (lf_prof (ty (vtx (head l + 1 - 2 * (head l % 2))))) * lf_env Gr.q (Gr.e l) 1 / ↑(mhi l)) * (↑(mlo l) * lp (cell n) (lift n))
  · grw [K 0 (by simp) (by simp), ← le_max_left, ← weight_level]
    --> ⊢ lf_env Gr.q (Gr.e l) 0 * weight ↑(level n) * … ≤ lf_unit * … * (↑(mlo l) * lp (cell n) (lift n))
    simp [lf_gam, lp, e, OK.env.1.1, lf_unit, u_weight_eq, show level n = 0 by omega]; field_simp; /-> ⊢ lf_env Gr.q (Gr.e l) 0 * weight 0 ≤ lf_env Gr.q (Gr.e l) 0 * weight 0 -/ rfl
  --> e : ¬lf_lv (cell n) = 0
  --> ⊢ … ≤ lf_unit * max (16777216 * lf_env Gr.q (Gr.e l) 0 / ↑(mlo l)) (lf_exc (lf_prof (ty (vtx (head l + 1 - 2 * (head l % 2))))) * lf_env Gr.q (Gr.e l) 1 / ↑(mhi l)) * (↑(mhi l * lf_hi (lprof l) (cell (side i n))) * lp (cell n) (lift n))
  have F {v} hv := (OK.env.1.2 _ (vert_ok (v := v) hv).2.2).2.2 _ (lift_cell n).1
  --> F : ∀ {v : ℕ}, v < nv → lf_gam (lf_prof (ty v)) (cell n) ≤ lf_exc (lf_prof (ty v)) * lf_gam 0 (cell n) ∧ (lf_lv (cell n) = 0 ∨ lf_mass (lf_prof (ty v)) (cell n) ≤ ↑(lf_hi (lf_prof (ty v)) (cell n)))
  have : 0 < lf_exc (lf_prof (ty (vtx (mate (head l))))) := by unfold lf_exc; /-> ⊢ 0 < 1.000001 * max (lf_tail (lf_prof (ty (vtx (mate (head l))))) / lf_tail 0) 1 -/ positivity
  have w := weight_pos n
  --> w : 0 < weight n
  rw [Nat.cast_mul]
  --> ⊢ … ≤ … * (↑(mhi l) * ↑(lf_hi (lprof l) (cell (side i n))) * lp (cell n) (lift n))
  grw [show lf_hi (lprof l) (cell (side i n)) = lf_hi (lprof l) (cell n) by simp only [lf_hi, lf_mass, lf_gam, lf_wcell, lv_side],
    K 1 (by simp) (by omega), ← le_max_right, (F b).1, lprof_def, ← (F a).2.resolve_left e, weight_cell OK.base, lf_mass]
  --> ⊢ lf_env Gr.q (Gr.e l) 1 * (lf_wcell (cell n) * lp (cell n) (lift n)) * (… * (lf_exc … * lf_gam 0 (cell n))) ≤ lf_unit * … * (↑(mhi l) * (lf_gam (lf_prof (ty (vtx (head l)))) (cell n) * lf_gam 0 (cell n) * lf_wcell (cell n) / lf_unit) * lp (cell n) (lift n))
  · field_simp; /-> ⊢ lf_env Gr.q (Gr.e l) 1 * lf_wcell (cell n) * lf_gam 0 (cell n) ≤ lf_env Gr.q (Gr.e l) 1 * lf_wcell (cell n) * lf_gam 0 (cell n) -/ rfl
  --> ⊢ 0 ≤ … * (lf_exc … * lf_gam 0 (cell n))
  · grw [← (F b).1]; /-> ⊢ 0 ≤ lf_gam (lf_prof (ty (vtx (head l)))) (cell n) * lf_gam (lf_prof (ty (vtx (mate (head l))))) (cell n) -/ positivity

theorem Es_pos : 0 < ∏ v ∈ range nv, lf_Es (ty v) := prod_pos fun _ h => (OK.env.2.1 _ (vert_ok (mem_range.1 h)).2.2).1

def top : ℝ := lf_norm Gr.x Gr.y * ((∏ l ∈ range k, kappa l) * ∏ v ∈ range nv, lf_Es (ty v))

theorem top_nonneg : 0 ≤ top := mul_nonneg (Real.sqrt_nonneg _) (mul_nonneg (prod_nonneg fun _ _ => kappa_nonneg _) Es_pos.le)

theorem amp_le (L : ∀ l < k, Lift (T.cell l) (T.z l)) : reAmp T.ν / (den T.ν * lps T.ν) ≤ top := by
  obtain h | h := amp_cases T.ν
  --> h : reAmp T.ν = 0
  · simp [h, top_nonneg]
  --> h : ∀ v < nv, J (legs T.ν v) ≠ 0
  have a := prod_le_prod (s := range nv) (fun _ _ => norm_nonneg _) fun v hv => J_le T (mem_range.1 hv) (fun l hl => by
    --> v : ℕ;  hv : v ∈ range nv;  l : ℕ;  hl : l < k  ⊢ level (T.ν l) = lf_level (T.fr l)
    rw [Tm.ν, Tm.fr]; apply Lift.level; have := L l hl; simp only [Lift, lf_lv] at this ⊢; split <;> omega) h
  --> a : ∏ i ∈ range nv, ‖J (legs T.ν i)‖ ≤ ∏ i ∈ range nv, lf_Es (ty i) * ↑(lf_E (ty i) (pat (cells T.ν) (all i))) * (Multiset.map (fun h => lf_gam (lf_prof (ty i)) (cell (T.ν (h / 2)))) (all i)).prod
  have b := prod_le_prod (s := range k) (fun l hl => by
    --> l : ℕ;  hl : l ∈ range k
    --> ⊢ 0 ≤ ‖Kq Gr.q (vec (Gr.e l)) (T.ν l)‖ * (lf_gam (lf_prof (ty (vtx (head l)))) (cell (T.ν l)) * lf_gam (lf_prof (ty (vtx (mate (head l))))) (cell (T.ν l)))
    have := @head_half _ l
    --> this : head l / 2 = l
    refine mul_nonneg (norm_nonneg _) (mul_nonneg ?_ ?_) <;> exact zero_le_one.trans (one_le_gam (half_ok (by clear * - hl this; grind)).1 _))
    fun l hl => line_le hl (fl (head l)) (T.ν l)
  --> b : ∏ i ∈ range k, ‖Kq Gr.q (vec (Gr.e i)) (T.ν i)‖ * (lf_gam (lf_prof (ty (vtx (head i)))) (cell (T.ν i)) * lf_gam (lf_prof (ty (vtx (mate (head i))))) (cell (T.ν i))) ≤ ∏ i ∈ range k, kappa i * (↑(meas i (cell (side (fl (head i)) (T.ν i)))) * lp (cell (T.ν i)) (lift (T.ν i)))
  rw [prod_mul_distrib, prod_all] at a
  --> a : ∏ i ∈ range nv, ‖J (legs T.ν i)‖ ≤ (∏ x ∈ range nv, lf_Es (ty x) * ↑(lf_E (ty x) (pat (cells T.ν) (all x)))) * ∏ l ∈ range k, lf_gam (lf_prof (ty (vtx (head l)))) (cell (T.ν (head l / 2))) * lf_gam (lf_prof (ty (vtx (mate (head l))))) (cell (T.ν (mate (head l) / 2)))
  have (l : _) : mate (head l) / 2 = l := by clear a b; grind [head_half]
  simp only [prod_mul_distrib, head_half, this] at a b
  --> a : ∏ i ∈ range nv, ‖J (legs T.ν i)‖ ≤ ((∏ x ∈ range nv, lf_Es (ty x)) * ∏ x ∈ range nv, …) * ((∏ x ∈ range k, lf_gam (lf_prof (ty (vtx (head x)))) (cell (T.ν x))) * ∏ x ∈ range k, lf_gam (lf_prof (ty (vtx (mate (head x))))) (cell (T.ν x)))
  --> b : (∏ x ∈ range k, ‖Kq Gr.q (vec (Gr.e x)) (T.ν x)‖) * ((∏ x ∈ range k, lf_gam (lf_prof (ty (vtx (head x)))) (cell (T.ν x))) * ∏ x ∈ range k, lf_gam (lf_prof (ty (vtx (mate (head x))))) (cell (T.ν x))) ≤ (∏ x ∈ range k, kappa x) * ((∏ x ∈ range k, ↑(meas x (cell (side (fl (head x)) (T.ν x))))) * ∏ x ∈ range k, lp (cell (T.ν x)) (lift (T.ν x)))
  have := Es_pos
  --> this : 0 < ∏ v ∈ range nv, lf_Es (ty v)
  grw [div_le_iff₀ (mul_pos (den_pos _).1 (den_pos _).2), reAmp, Complex.re_le_norm]
  --> ⊢ ‖{ re := Gr.x, im := Gr.y } * amp J T.ν‖ ≤ top * (den T.ν * lps T.ν)
  simp [amp, sign, top, den, lps, cells, head_half, norm_eq]
  --> ⊢ ‖{ re := Gr.x, im := Gr.y }‖ * ((∏ b ∈ range k, ‖Kq Gr.q (vec (Gr.e b)) (T.ν b)‖) * ∏ b ∈ range nv, ‖J (legs T.ν b)‖) ≤ ‖{ re := Gr.x, im := Gr.y }‖ * ((∏ l ∈ range k, kappa l) * ∏ v ∈ range nv, lf_Es (ty v)) * (((∏ x ∈ range k, ↑(meas x (cell (side (fl (head x)) (T.ν x))))) * ∏ v ∈ range nv, ↑(lf_E (ty v) (pat (cells T.ν) (all v)))) * ∏ l ∈ range k, lp (cell (T.ν l)) (lift (T.ν l)))
  grw [a]
  --> ⊢ ‖{ re := Gr.x, im := Gr.y }‖ * (… * (((∏ x ∈ range nv, lf_Es (ty x)) * ∏ x ∈ range nv, ↑(lf_E (ty x) (pat (cells T.ν) (all x)))) * ((∏ x ∈ range k, lf_gam (lf_prof (ty (vtx (head x)))) (cell (T.ν x))) * ∏ x ∈ range k, lf_gam (lf_prof (ty (vtx (mate (head x))))) (cell (T.ν x))))) ≤ …
  linear_combination (‖(⟨Gr.x, Gr.y⟩ : ℂ)‖ * (∏ v ∈ range nv, lf_Es (ty v)) * ∏ v ∈ range nv, (lf_E (ty v) (pat (cells T.ν) (all v)) : ℝ)) * b

theorem Is.S (h : Is T f) : T.S * reAmp f = S0 * (reAmp f / (den f * lps f)) * T.t := by
  obtain e | V := amp_cases f
  --> e : reAmp f = 0
  · simp [e]
  --> V : ∀ v < nv, J (legs f v) ≠ 0
  have a l (hl : l ∈ range k) : T.prob l = meas l (cells f (head l)) * lp (cell (f l)) (lift (f l)) := by
    simp [Tm.prob, lp, h l hl, cells, lv_side, head_half]
  have b v : T.Ev v = lf_E (ty v) (pat (cells f) (all v) % 256) := by
    rw [Tm.Ev, show pat .. % 256 = code (cells f) (all v) % 256 by rw [(code_eq ..).1]; omega, (all_eq v).1]
    --> ⊢ lf_E (ty v) ((∑ i ∈ range (cnt v 4), lf_inc (fl (nth v 4 i)) (255 - T.cell (nth v 4 i / 2)) + ∑ i ∈ range (cnt v 5), lf_inc (fl (nth v 5 i)) (T.cell (nth v 5 i / 2))) % 256) = lf_E (ty v) (code (cells f) (grp v 4 + grp v 5) % 256)
    simp only [code, Multiset.map_add, Multiset.sum_add, pre, Multiset.map_map]
    --> ⊢ … = lf_E (ty v) (((Multiset.map ((fun x => lf_inc (fl x) (cells f x)) ∘ nth v 4) (Multiset.range (cnt v 4))).sum + (Multiset.map ((fun x => lf_inc (fl x) (cells f x)) ∘ nth v 5) (Multiset.range (cnt v 5))).sum) % 256)
    congr 3 <;> refine sum_congr rfl fun i hi => congrArg (lf_inc _) ?_ <;> have m := nth_mem (mem_range.1 hi) <;>
      rw [(h _ (mem_range.2 (by omega))).1, head_eq m.1] <;> simp [m]
    --> i : ℕ;  hi : i ∈ range (cnt v 4);  m : nth v 4 i < 2 * k ∧ vtx (nth v 4 i) = v ∧ role (nth v 4 i) = 4
    --> ⊢ 255 - cells f (mate (nth v 4 i)) = cells f (nth v 4 i)
    have := cells_mate f (nth v 4 i); /-> this : cells f (nth v 4 i) + cells f (mate (nth v 4 i)) = 255 -/ omega
  have c v hv := Nat.mod_eq_of_lt ((valid V).2 v (mem_range.1 hv)).lt
  --> c : ∀ v ∈ range nv, pat (cells f) (all v) % 256 = pat (cells f) (all v)
  simp +contextual only [Tm.S, a, b, c, prod_mul_distrib, den, lps]; /-> ⊢ T.t * S0 / (((∏ x ∈ range k, ↑(meas x (cells f (head x)))) * ∏ x ∈ range k, lp (cell (f x)) (lift (f x))) * ∏ x ∈ range nv, ↑(lf_E (ty x) (pat (cells f) (all x)))) * reAmp f = S0 * (reAmp f / (((∏ x ∈ range k, ↑(meas x (cells f (head x)))) * ∏ x ∈ range nv, ↑(lf_E (ty x) (pat (cells f) (all x)))) * ∏ x ∈ range k, lp (cell (f x)) (lift (f x)))) * T.t -/ ring

theorem term_eq (h0 : 0 ≤ S0) (ht : 0 ≤ T.t) (h : ∀ l, T.cell l < 256 ∧ 0 < T.z l ∧ (lf_lv (T.cell l) < 64 → T.z l = 1)) :
    T.S * reAmp T.ν ≤ S0 * top * T.t ∧ T.S * reAmp T.ν =
    ∑ ν ∈ lists univ k, letI f := (ν.getD · 0); ind (Is T f) * (S0 * (reAmp f / (den f * lps f)) * T.t) := by
  have e f : Is T f ↔ (∀ l < k, Lift (T.cell l) (T.z l)) ∧ ∀ l < k, T.ν l = f l := by
    simp only [Is, ← fr_iff (h _).1]; /-> ⊢ (∀ l ∈ range k, Lift (T.cell l) (T.z l) ∧ T.ν l = f l) ↔ … -/ simp [forall_and]
  by_cases L : ∀ l < k, Lift (T.cell l) (T.z l)
  --> L : ∀ l < k, Lift (T.cell l) (T.z l)
  · have m : (List.range k).map T.ν ∈ lists univ k := by simp [mem_lists]
    have g : ∀ l < k, T.ν l = ((List.range k).map T.ν).getD l 0 := by simp +contextual
    have i := (e _).2 ⟨L, g⟩
    --> i : Is T fun l => (List.map T.ν (List.range k)).getD l 0
    refine ⟨by grw [((e _).2 ⟨L, fun _ _ => rfl⟩).S, amp_le L], ?_⟩
    --> ⊢ T.S * reAmp T.ν = ∑ ν ∈ lists univ k, ind (Is T fun x => ν.getD x 0) * (S0 * ((reAmp fun x => ν.getD x 0) / ((den fun x => ν.getD x 0) * lps fun x => ν.getD x 0)) * T.t)
    rw [sum_eq_single_of_mem _ m fun ν a b => ?_, amp_congr g, i.S, ind, if_pos i, one_mul]
    --> ν : List Freq;  a : ν ∈ lists univ k;  b : ν ≠ List.map T.ν (List.range k)
    --> ⊢ ind (Is T fun x => ν.getD x 0) * (S0 * ((reAmp fun x => ν.getD x 0) / ((den fun x => ν.getD x 0) * lps fun x => ν.getD x 0)) * T.t) = 0
    rw [ind, if_neg fun i => b (by rw [← map_getD a, eq_comm]; simpa using ((e _).1 i).2), zero_mul]
  --> L : ¬∀ l < k, Lift (T.cell l) (T.z l)
  suffices T.S = 0 by simp [this, e, L, ind]; have := top_nonneg; /-> this✝ : T.S = 0;  this : 0 ≤ top  ⊢ 0 ≤ S0 * top * T.t -/ positivity
  obtain ⟨l, a, b⟩ := not_forall₂.1 L
  --> l : ℕ;  a : l < k;  b : ¬Lift (T.cell l) (T.z l)
  rw [Tm.S, prod_eq_zero (mem_range.2 a) (by clear e L; rw [Tm.prob]; grind [Lift])]; /-> ⊢ T.t * S0 / (0 * ∏ v ∈ range nv, ↑(T.Ev v)) = 0 -/ simp

def U (s r) := ∑ ν ∈ lists univ k, letI f := (ν.getD · 0); S0 * (reAmp f / den f) * P (cells f) s r

theorem z_simple (r l) : Simple {sub (l + 1)} fun d => ap (zOf d) r l := by
  simp only [ap, zOf]; /-> ⊢ Simple {sub (l + 1)} fun d => if lf_lv (cellOf (r 0) (r 1) (r 2) (r 3) (r 4) (r 5) l) < 64 ∨ k ≤ l then 1 else lf_lift (part d (l + 1)) 49 -/ exact ((lift_simple 49).part _).map (ite _ _)

theorem E_is (t g r f) : E (fun d => ind (Is ⟨t, g, ap cellOf r, ap (zOf d) r⟩ f)) = P (cells f) 0 r * lps f := by
  have a : Agree (cells f) 0 r ↔ ∀ l ∈ range k, ap cellOf r l = cells f (head l) :=
    ⟨fun h l hl => by simpa [head_half] using h (head l) (by grind [@head_half _ l]) (head_ok (mem_range.1 hl)).1,
      fun h a b c _ => by rw [h _ (by grind), head_eq b, if_pos c]⟩
  have i (p : ℕ → Prop) : ind (∀ l ∈ range k, p l) = ∏ l ∈ range k, ind (p l) := by classical simp [ind_eq, prod_boole]
  rw [P_eq (v := 0) (i := 0) (c := 0) (by simp) (by simp) rfl, R_zero, and_iff_right (by rfl)]
  --> ⊢ … = (ind (Agree (cells f) (32 * 0 + 0) r) * ∏ u ∈ range 0, Rv (cells f) u) * lps f
  simp only [a, Is, i, prod_range_zero, mul_one, lps, ← prod_mul_distrib]
  --> ⊢ (E fun d => ∏ l ∈ range k, ind (ap cellOf r l = cells f (head l) ∧ ap (zOf d) r l = lift (f l))) = ∏ x ∈ range k, ind (ap cellOf r x = cells f (head x)) * lp (cell (f x)) (lift (f x))
  rw [E_prod (S := .univ) _ (fun l _ => (z_simple r l).map fun z => ind (_ ∧ z = _)) (by pr_side)]
  --> ⊢ (∏ i ∈ range k, E fun d => ind (ap cellOf r i = cells f (head i) ∧ ap (zOf d) r i = lift (f i))) = …
  congr! 1 with l hl
  --> l : ℕ;  hl : l ∈ range k
  --> ⊢ (E fun d => ind (ap cellOf r l = cells f (head l) ∧ ap (zOf d) r l = lift (f l))) = ind (ap cellOf r l = cells f (head l)) * lp (cell (f l)) (lift (f l))
  by_cases e : ap cellOf r l = cells f (head l); swap; /-> e : ¬ap cellOf r l = cells f (head l) -/ simp [e, ind]
  --> e : ap cellOf r l = cells f (head l)
  obtain ⟨-, x, y, z⟩ := lift_cell (f l)
  --> x : 0 < lift (f l);  y : lift (f l) < 562949953421312;  z : lf_lv (cell (f l)) < 64 → lift (f l) = 1
  simp [zOf, e, cells, lv_side, head_half, (mem_range.1 hl).not_ge, lp, y]; split_ifs with h
  --> h : lf_lv (cell (f l)) < 64  ⊢ (E fun d => ind (1 = lift (f l))) = ind True
  · simp [z h]
  --> h : ¬lf_lv (cell (f l)) < 64
  --> ⊢ (E fun d => ind (lf_lift (part d (l + 1)) 49 = lift (f l))) = ind True * lf_liftP (lift (f l))
  · simpa [ind_eq, E_part ((lift_simple 49).map fun z => if z = lift (f l) then (1 : ℝ) else 0)] using (lift_hit (n := 49) x y).2

omit [OK] in
theorem B0_eq : B0 = S0 * top := by rw [B0, Z, S0, top]; /-> ⊢ lf_norm Gr.x Gr.y * big * ((∏ l ∈ range k, kappa l) * ∏ v ∈ range nv, lf_Es (ty v)) / slack = big / slack * (lf_norm Gr.x Gr.y * ((∏ l ∈ range k, kappa l) * ∏ v ∈ range nv, lf_Es (ty v))) -/ ring

theorem term_ok (h0 : 0 ≤ S0) {t} (ht : 0 ≤ t) (g r) : Two .univ (fun d => ap (term d t g) r) (t * U 0 r) (t * B0) := by
  let T z : Tm := ⟨t, g, ap cellOf r, z⟩
  have e d := term_eq (T := T (ap (zOf d) r)) h0 ht fun l => by
    --> d : Draw;  l : ℕ
    --> ⊢ (T (ap (zOf d) r)).cell l < 256 ∧ 0 < (T (ap (zOf d) r)).z l ∧ (lf_lv ((T (ap (zOf d) r)).cell l) < 64 → (T (ap (zOf d) r)).z l = 1)
    simp +contextual [T, zOf, apply_ite (0 < ·), lift_pos]; rw [ap, cellOf]; /-> ⊢ (if l / 8 < 3 then if l / 8 < 1 then r 0 else if l / 8 < 2 then r 1 else r 2 else if l / 8 < 4 then r 3 else if l / 8 < 5 then r 4 else r 5) / lf_p256 (l % 8) % 256 < 256 -/ exact Nat.mod_lt _ (by simp)
  --> e : ∀ (d : Draw), (T (ap (zOf d) r)).S * reAmp (T (ap (zOf d) r)).ν ≤ S0 * top * (T (ap (zOf d) r)).t ∧ (T (ap (zOf d) r)).S * reAmp (T (ap (zOf d) r)).ν = ∑ ν ∈ lists univ k, ind (Is (T (ap (zOf d) r)) fun x => ν.getD x 0) * (S0 * ((reAmp fun x => ν.getD x 0) / ((den fun x => ν.getD x 0) * lps fun x => ν.getD x 0)) * (T (ap (zOf d) r)).t)
  simp only [ap, term, ← B0_eq, mul_comm B0] at e ⊢
  --> ⊢ Two Set.univ (fun d => { t := t, guess := g, cell := cellOf (r 0) (r 1) (r 2) (r 3) (r 4) (r 5), z := zOf d (r 0) (r 1) (r 2) (r 3) (r 4) (r 5) }.finish d) (t * U 0 r) (t * B0)
  refine .bind (X := fun d => ap (zOf d) r) (F := fun z d => (T z).finish d) (T := From 1)
    (simple_fam k (fun l => (z_simple r l).mono) (by simp +contextual [zOf])) (fun z => (T z).S * reAmp (T z).ν)
    (fun d => two (Tm.finish_ok (e d).1).mono (e d).1) ?_
  --> ⊢ t * U 0 r = E fun d => (T (ap (zOf d) r)).S * reAmp (T (ap (zOf d) r)).ν
  simp only [e]; simp only [E_sum, E_mul_const, T, U, mul_sum]; refine sum_congr rfl fun ν _ => ?_
  --> ν : List Freq;  x✝ : ν ∈ lists univ k
  --> ⊢ t * (S0 * ((reAmp fun x => ν.getD x 0) / den fun x => ν.getD x 0) * P (cells fun x => ν.getD x 0) 0 r) = (E fun d => ind (Is { t := t, guess := g, cell := ap cellOf r, z := zOf d (r 0) (r 1) (r 2) (r 3) (r 4) (r 5) } fun x => ν.getD x 0)) * (S0 * ((reAmp fun x => ν.getD x 0) / ((den fun x => ν.getD x 0) * lps fun x => ν.getD x 0)) * t)
  cases den_pos (ν.getD · 0)
  --> left✝ : 0 < den fun x => ν.getD x 0;  right✝ : 0 < lps fun x => ν.getD x 0
  rw [E_is]; /-> ⊢ … = (P (cells fun x => ν.getD x 0) 0 r * lps fun x => ν.getD x 0) * … -/ field_simp

theorem U_value (h0 : 0 ≤ S0) : Value U := by
  refine ⟨B0_eq ▸ mul_nonneg h0 top_nonneg, fun {j X s r} h => ?_, fun m a r => ?_⟩
  --> j : ℕ;  X : Draw → ℕ;  s : ℕ;  r : ℕ → ℕ;  h : Harm j X s r  ⊢ U s r = E fun d => after U r (X d)
  · have (t : _) : after U r t = ∑ ν ∈ lists univ k, letI f := (ν.getD · 0); S0 * (reAmp f / den f) * after (P (cells f)) r t := by simp [after, U]
    simp only [this, E_sum, E_const_mul, U]; congr! 1 with ν
    --> ν : List Freq;  a✝ : ν ∈ lists univ k
    --> ⊢ S0 * ((reAmp fun x => ν.getD x 0) / den fun x => ν.getD x 0) * P (cells fun x => ν.getD x 0) s r = S0 * ((reAmp fun x => ν.getD x 0) / den fun x => ν.getD x 0) * E fun d => after (P (cells fun x => ν.getD x 0)) r (X d)
    obtain e | V := amp_cases (ν.getD · 0)
    --> e : (reAmp fun x => ν.getD x 0) = 0
    exacts [by rw [e]; simp, congrArg _ (h.3 _ (valid V))]
  --> m a : ℕ;  r : ℕ → ℕ  ⊢ Two Set.univ (fun d => ap (fast d m a) r) (U 0 r / ↑m) (B0 / ↑m)
  have H (t : ℝ) (h : 0 ≤ t) g := (term_ok h0 (t := t / m) (by positivity) g r).cast (w := t * (U 0 r / m)) (c := t * (B0 / m)) (by ring) (by ring)
  --> H : ∀ (t : ℝ), 0 ≤ t → ∀ (g : ℝ), Two Set.univ (fun d => ap (term d (t / ↑m) g) r) (t * (U 0 r / ↑m)) (t * (B0 / ↑m))
  have s := (H 1 zero_le_one (bet m a)).cast (one_mul _) (one_mul _)
  --> s : Two Set.univ (fun d => ap (term d (1 / ↑m) (bet m a)) r) (U 0 r / ↑m) (B0 / ↑m)
  have ⟨_, l, _⟩ := s
  --> w✝ : Draw → ℝ;  l : Lin Set.univ w✝ (U 0 r / ↑m) (B0 / ↑m)
  --> right✝ : Safe Set.univ (fun d => (fun d => ap (term d (1 / ↑m) (bet m a)) r) d - w✝ d) 0
  by_cases c : skip m a = 1 ∨ 1 - skip m a * |B0 / m - bet m a| < 0.1 <;> simp only [ap, fast, c, if_true, if_false]
  --> c : skip m a = 1 ∨ 1 - ↑(skip m a) * |B0 / ↑m - bet m a| < 0.1
  --> ⊢ Two Set.univ (fun d => term d (1 / ↑m) (bet m a) (r 0) (r 1) (r 2) (r 3) (r 4) (r 5)) (U 0 r / ↑m) (B0 / ↑m)
  · exact s
  --> c : ¬(skip m a = 1 ∨ 1 - ↑(skip m a) * |B0 / ↑m - bet m a| < 0.1)
  --> ⊢ Two Set.univ (fun d => bet m a + if randint d 0 (skip m a) = 0 then lf_both (term (part d 0) (↑(skip m a) / (1 - ↑(skip m a) * |B0 / ↑m - bet m a|) / ↑m) (↑(skip m a) / (1 - ↑(skip m a) * |B0 / ↑m - bet m a|) * bet m a) (r 0) (r 1) (r 2) (r 3) (r 4) (r 5) - ↑(skip m a) / (1 - ↑(skip m a) * |B0 / ↑m - bet m a|) * bet m a) (1 / (1 - ↑(skip m a) * |B0 / ↑m - bet m a|)) else 2e-14) (U 0 r / ↑m) (B0 / ↑m)
  have u : 0 < 1 - skip m a * |B0 / m - bet m a| := by linarith only [not_lt.1 (not_or.1 c).2]
  exact two ((H _ (by positivity) _).skip (by simp [skip_def]) rfl u) l.value_le

end
end Hub.Leaf
end

section -- Hub.Leaf.Main
namespace Hub.Leaf
noncomputable section
open Finset Numerics Prob Chance

theorem run_ok [Gr] [OK] {v} (e : v = (⟨Gr.x, Gr.y⟩ * graph.value (Kq Gr.q) Oracle.J).re) (h : v ≤ Gr.b) : Lin .univ (fun d => run d) v 0.999 := by
  have := OK.b_le
  --> this : Gr.b ≤ 0.99
  have s : 0 < slack := by rw [slack]; /-> ⊢ 0 < max (max (Z * (1 / lf_theta k - 1)) (0.9989 - Z)) 0.1 -/ positivity
  have z : 0.9989 - Z ≤ slack := by rw [slack]; /-> ⊢ 0.9989 - Z ≤ max (max (Z * (1 / lf_theta k - 1)) (0.9989 - Z)) 0.1 -/ exact le_max_of_le_left (le_max_right ..)
  have : 0 < big := by simp only [big, F, mhi, lf_tu, lf_tot]; /-> ⊢ 0 < (∏ x ∈ range nv, (↑(top4 x 0 + 1) * ∏ f ∈ range 4, ↑(4096 + 64 * (W x f % 32768) + W x f / 32768) / ↑((info x / lf_p256 f % 16 + 1) ^ 2)) / 9223372036854775808) * ∏ x ∈ range k, ↑(16777216 * (info (vtx (head x + 1 - 2 * (head x % 2))) / lf_p256 (fl (head x + 1 - 2 * (head x % 2))) % 16 + 1)) -/ positivity
  have V := U_value (by rw [S0]; /-> ⊢ 0 ≤ big / slack -/ positivity)
  --> V : Value U
  have G a := (((V.go (134217728 * nv) le_rfl (by unfold Fit; omega) 1 a 0).cast (w := v / slack) ?_ (c := B0) (by simp)).soft V.1).const_mul s.le
  --> G : ∀ (a : ℕ), Lin (Below 504) (fun d => slack * lf_soft (ap (go84 d (134217728 * nv) 1 a) 0) B0) (slack * (v / slack)) (slack * (B0 + 1))
  · simp only [run]
    --> ⊢ Lin Set.univ (fun d => 0.999 - lf_graph.purse Gr.b d span trial N 0) v 0.999
    refine lin_purse (s := span) (w := 1e-13) (f := fun d => lf_graph.purse Gr.b d span trial) (Y := trial) (T := Below 504) (fun i => by
      --> i : ℕ  ⊢ Lin (Below 504) (fun x => trial x i) v (span + Gr.b)
      simp only [trial]; /-> ⊢ Lin (Below 504) (fun x => slack * lf_soft (go84 x (134217728 * nv) 1 (a0 + if i = 0 ∨ 7 < N0 then min (32 + min i N0 * lrise / N0) 127 else min ((lf_lg (max (min ((0.999 - Gr.b) * (1 + Gr.b / span) ^ i) ((0.999 - (0.999 - Gr.b) * (1 + Gr.b / span) ^ i) * span / Gr.b)) 0 / (0.999 - Gr.b)) - 261632) / 16) 127) 0 0 0 0 0 0) B0) v (span + Gr.b) -/ exact (G _).imp (le_of_eq (by field)) (le_of_eq (by rw [span, B0]; /-> ⊢ slack * (Z / slack + 1) = slack + Z - Gr.b + Gr.b -/ field)))
      h (by linarith) (by rw [span]; linarith) ?_ ?_ _ <;> intros <;> rw [lf_graph.purse] <;> rfl
  --> a : ℕ  ⊢ U (134217728 * nv) 0 / ↑1 = v / slack
  · simp only [e, value_eq, U, mul_sum, Complex.re_sum, sum_div, ← reAmp.eq_1]; congr! 1 with ν
    --> ν : List Freq;  a✝ : ν ∈ lists univ k
    --> ⊢ S0 * ((reAmp fun x => ν.getD x 0) / den fun x => ν.getD x 0) * P (cells fun x => ν.getD x 0) (134217728 * nv) 0 / ↑1 = (reAmp fun x => ν.getD x 0) / slack
    obtain e | V := amp_cases (ν.getD · 0)
    --> e : (reAmp fun x => ν.getD x 0) = 0
    · rw [e]; /-> ⊢ S0 * (0 / den fun x => ν.getD x 0) * P (cells fun x => ν.getD x 0) (134217728 * nv) 0 / ↑1 = 0 / slack -/ simp
    --> V : ∀ v < nv, Oracle.J (legs (fun x => ν.getD x 0) v) ≠ 0
    cases den_pos (ν.getD · 0)
    --> left✝ : 0 < den fun x => ν.getD x 0;  right✝ : 0 < lps fun x => ν.getD x 0
    rw [P_start (valid V), ← den, S0]; push_cast; /-> ⊢ big / slack * … * ((den fun x => ν.getD x 0) / big) / 1 = (reAmp fun x => ν.getD x 0) / slack -/ field_simp

theorem graph_ok [Gr] (H : bad = 0 → OK) (hb : Gr.b ≤ 0.99) {v} (e : v = (⟨Gr.x, Gr.y⟩ * target Gr.q Gr.bulk graph).re) (h : v ≤ Gr.b) :
    Lin .univ (fun d => if bad ≠ 0 then Gr.b else if Gr.bulk ≠ 0 ∧ ∑ v ∈ range nv, (k - bk_lim (cnt v 0) (cnt v 2)) = 0 then 0 else run d) v 0.999 := by
  split; /-> h✝ : bad ≠ 0  ⊢ Lin Set.univ (fun d => Gr.b) v 0.999 -/ exact .const h (by linarith)
  --> h✝ : ¬bad ≠ 0  ⊢ Lin Set.univ (fun d => …) v 0.999
  have := H (by omega)
  --> this : OK
  rw [target_eq] at e; split_ifs at e ⊢
  --> h✝ : Gr.bulk ≠ 0 ∧ ∑ v ∈ range nv, (k - bk_lim (cnt v 0) (cnt v 2)) = 0
  --> e : v = ({ re := Gr.x, im := Gr.y } * 0).re  ⊢ Lin Set.univ (fun d => 0) v 0.999
  exacts [.const (by simp [e]) (by norm_num), run_ok e h]

theorem leafOK (A : NumLfBase.Facts) (B : NumLfEnv.Facts) (C : NumLfLine.Facts) (V : Oracle.VertexOK) (K : ContourOK) : LeafOK := by
  intro q hq bulk x y b k e v hv h hb
  --> q : ℕ;  hq : q < 4096 * hy_nc;  bulk : ℕ;  x y b : ℝ;  k : ℕ;  e : ℕ → ℕ;  v : ℝ
  --> hv : v = ({ re := x, im := y } * target q bulk (List.map (fun l => line (e l)) (List.range k))).re
  --> h : v ≤ b;  hb : b ≤ 0.99  ⊢ Lin Set.univ (leaf q bulk x y b k e) v 0.999
  unfold leaf lf_leaf; split_ifs with hk; swap; /-> hk : ¬k ≤ 48  ⊢ Lin Set.univ (fun d => b) v 0.999 -/ exact .const h (by linarith)
  --> hk : k ≤ 48
  --> ⊢ Lin Set.univ (fun d => lf_graph d q bulk x y b k (e 0) (e 1) (e 2) (e 3) (e 4) (e 5) (e 6) (e 7) (e 8) (e 9) (e 10) (e 11) (e 12) (e 13) (e 14) (e 15) (e 16) (e 17) (e 18) (e 19) (e 20) (e 21) (e 22) (e 23) (e 24) (e 25) (e 26) (e 27) (e 28) (e 29) (e 30) (e 31) (e 32) (e 33) (e 34) (e 35) (e 36) (e 37) (e 38) (e 39) (e 40) (e 41) (e 42) (e 43) (e 44) (e 45) (e 46) (e 47)) v 0.999
  simp only [graph_eq]
  --> ⊢ Lin Set.univ (fun d => if bad ≠ 0 then b else if bulk ≠ 0 ∧ ∑ x_1 ∈ range nv, (k - bk_lim (cnt x_1 0) (cnt x_1 2)) = 0 then 0 else run d) v 0.999
  refine @graph_ok ⟨q, bulk, x, y, b, k, _⟩ (@OK.mk ⟨q, _, _, _, b, k, _⟩ A B C V K hq hk hb) hb v (hv.trans ?_) h
  --> ⊢ ({ re := x, im := y } * target q bulk (List.map (fun l => line (e l)) (List.range k))).re = ({ re := Gr.x, im := Gr.y } * target Gr.q Gr.bulk graph).re
  congr 3
  --> ⊢ List.map (fun l => line (e l)) (List.range k) = graph
  refine List.map_congr_left fun l hl => congrArg line (Eq.symm <| (eOf_def ..).trans ?_)
  --> l : ℕ;  hl : l ∈ List.range k
  --> ⊢ lf_sel l (e 0) (e 1) (e 2) (e 3) (e 4) (e 5) (e 6) (e 7) (e 8) (e 9) (e 10) (e 11) (e 12) (e 13) (e 14) (e 15) (e 16) (e 17) (e 18) (e 19) (e 20) (e 21) (e 22) (e 23) (e 24) (e 25) (e 26) (e 27) (e 28) (e 29) (e 30) (e 31) (e 32) (e 33) (e 34) (e 35) (e 36) (e 37) (e 38) (e 39) (e 40) (e 41) (e 42) (e 43) (e 44) (e 45) (e 46) (e 47) = e l
  have := (List.mem_range.1 hl).trans_le hk
  --> this : l < 48
  clear * - this; interval_cases l <;> rfl

end
end Hub.Leaf
end

section -- Hub.Final.Glue
namespace Hub.Final
open Numerics Prob Finset

theorem lam_abs (A : NumAll.Facts) (m : ℕ) : |m / 64 * fn_lam| = m / 64 * er_lam0 := by simp [fn_lam, abs_div, abs_of_pos A.1.2.1]

theorem lam_le (A : NumAll.Facts) {m : ℕ} (h : m ≤ 64) : |m / 64 * fn_lam| ≤ er_lam0 := by
  have := A.1.2.1
  --> this : 0 < er_lam0
  grw [lam_abs A, h]; /-> ⊢ ↑64 / 64 * er_lam0 ≤ er_lam0 -/ simp

theorem glue (A : NumAll.Facts) (G : Ear.Given) (W : NumErWalk.Facts) (V : Oracle.VertexOK) (K : ContourOK) (L : Leaf.LeafOK)
    (H : ContourBound hy_err) {X} {C : ℕ → _} (hC : ∀ k, Expansion (model.K md_z) (Bulk.f₁ k) (C k))
    (bad : (-1) ^ fn_side * fn_bound < (-1) ^ fn_side * value) {m : ℕ} (hm : m ≤ 64)
    (hX : Safe .univ X (m / 64 * fn_lam * ∑ k ∈ range (md_N + 1) with k ≤ md_k1, (rootSum (C k) k).re)) :
    Safe (Below 3) (fun d => fn_stage d m (X (Chance.part d 0))) 0 := by
  have ⟨⟨s, p, l⟩, _⟩ := A
  --> s : hy_side = fn_side;  p : 0 < er_lam0;  l : er_lam0 ≤ ↑(10 ^ 13);  right✝ : True
  obtain ⟨D, hD, e⟩ := H
  --> D : ℕ → ℕ → Finset Vec → Multiset (Edge Vec) → ℂ
  --> hD : ∀ (q : ℕ), Expansion (Kq q) (vertex Model.g₀ Model.T₀) (D q)
  --> e : (-1) ^ hy_side * (value - (md_base + Real.log ‖zloc Model.g₀ Model.g₀‖ + (∑ k ∈ range (md_N + 1), contourSum k fun q => rootSum (D q) k).re)) ≤ hy_err
  have a : |fn_lam| ≤ er_lam0 := by simp [fn_lam, abs_of_pos p]
  refine ((Safe.add (T := {sub 0}) (hX.part 0) (.add (T := {sub 1}) ((V.logz (m / 64 * fn_lam) (by norm_num at l; linarith [lam_le A hm])).part 1)
    ((Ear.main_safe G K L hD hC W a m).part 2))).const_add _).imp ?_
  --> ⊢ 0 ≤ ↑m / 64 * (fn_lam * (md_base - fn_bound) + er_lam0 * hy_err) + (↑m / 64 * fn_lam * ∑ k ∈ range (md_N + 1) with k ≤ md_k1, (rootSum (C k) k).re + (↑m / 64 * fn_lam * Real.log ‖zloc Model.g₀ Model.g₀‖ + ↑m / 64 * fn_lam * (∑ k ∈ range (md_N + 1), ((contourSum k fun q => rootSum (D q) k) - if k ≤ md_k1 then rootSum (C k) k else 0)).re))
  replace e := mul_le_mul_of_nonneg_left (add_le_add bad.le e) (a := m / 64 * er_lam0) (by positivity)
  --> e : ↑m / 64 * er_lam0 * ((-1) ^ fn_side * fn_bound + …) ≤ ↑m / 64 * er_lam0 * ((-1) ^ fn_side * value + hy_err)
  simp only [s, fn_lam, sum_sub_distrib, ← sum_filter, Complex.sub_re, Complex.re_sum] at e ⊢
  --> e : ↑m / 64 * er_lam0 * ((-1) ^ fn_side * fn_bound + (-1) ^ fn_side * (value - (… + ∑ i ∈ range (md_N + 1), (contourSum i fun q => rootSum (D q) i).re))) ≤ …
  --> ⊢ 0 ≤ ↑m / 64 * ((-1) ^ fn_side * er_lam0 * (md_base - fn_bound) + er_lam0 * hy_err) + (↑m / 64 * ((-1) ^ fn_side * er_lam0) * … + (↑m / 64 * ((-1) ^ fn_side * er_lam0) * Real.log ‖zloc Model.g₀ Model.g₀‖ + ↑m / 64 * ((-1) ^ fn_side * er_lam0) * (∑ i ∈ range (md_N + 1), (contourSum i fun q => rootSum (D q) i).re - ∑ k ∈ range (md_N + 1) with k ≤ md_k1, (rootSum (C k) k).re)))
  linarith only [e]

end Hub.Final
end

section -- Hub.Final.Main
namespace Hub.Final
open Numerics Prob Finset

theorem total_safe (h : ∀ m ≤ 64, Safe (Below 3) (fun d => fn_stage d m (bk_sum (Chance.part d 0) (m / 64 * fn_lam))) 0) (n y) :
    Safe .univ (fn_total · n y) y := by
  induction n using Nat.strong_induction_on generalizing y with | _ n ih
  --> ih : ∀ m < n, ∀ (y : ℝ), Safe Set.univ (fun x => fn_total x m y) y
  refine .congr ?_ fun d => fn_total.eq_1 ..
  --> ⊢ Safe Set.univ (fun d => if n = 0 ∨ y ≤ 0 then y else fn_total (Chance.part d 3) (n - 1) (y + fn_stage d (min (fn_size n) 64) (bk_sum (Chance.part d 0) (↑(min (fn_size n) 64) / 64 * fn_lam)))) y
  by_cases c : n = 0 ∨ y ≤ 0 <;> simp only [c, if_true, if_false]
  --> c : n = 0 ∨ y ≤ 0  ⊢ Safe Set.univ (fun d => y) y
  · exact .const le_rfl
  --> c : ¬(n = 0 ∨ y ≤ 0)  ⊢ Safe Set.univ (fun d => …) y
  have s := (h _ (min_le_right (fn_size n) _)).const_add y
  --> s : Safe (Below 3) (fun d => y + fn_stage d (min (fn_size n) 64) (bk_sum (Chance.part d 0) (↑(min (fn_size n) 64) / 64 * fn_lam))) (y + 0)
  exact .bind (F := fun x d => fn_total (Chance.part d 3) (n - 1) x) s.1 id (fun _ => (ih _ (by omega) _).part 3) (s.imp (by simp))

theorem both (h : Facts) : (-1) ^ fn_side * value ≤ (-1) ^ fn_side * fn_bound := by
  have l := NumLocal.of_facts h
  --> l : NumLocal.Facts
  have m := NumModel.of_facts h
  --> m : NumModel.Facts
  have s := NumShape.of_facts h
  --> s : NumShape.Facts
  have V := Oracle.vertexOK ⟨⟨l, NumVxFix.of_facts h, NumVxSup.of_facts h, NumVxMean.of_facts h⟩, NumVxKind.of_facts h, NumVxZ.of_facts h,
    ED.edOK l (NumPoles.of_facts h) (NumEig.of_facts h) (NumTrie.of_facts h) (NumCell.of_facts h) (NumQuick.of_facts h)⟩ (NumVxTable.of_facts h) (NumVxFind.of_facts h)
  --> V : Oracle.VertexOK
  have K := Hyper.contourOK s m l
  --> K : ContourOK
  have N := Norms.normsOK l (NumGen.of_facts h) (NumConv.of_facts h) (NumRest.of_facts h) (NumLight.of_facts h) (NumSplit.of_facts h) V
  --> N : Norms.NormsOK
  have g := @glue (NumAll.of_facts h) ⟨NumErSite.of_facts h, NumErSub.of_facts h, NumErDP.of_facts h, N⟩ (NumErWalk.of_facts h) V K
    (Leaf.leafOK (NumLfBase.of_facts h) (NumLfEnv.of_facts h) (NumLfLine.of_facts h) V K) (Hyper.contourBound (NumHyper.of_facts h) l m s V.one_le)
  --> g : ∀ {X : Chance.Draw → ℝ} {C : ℕ → ℕ → Finset Vec → Multiset (Edge Vec) → ℂ}, (∀ (k : ℕ), Expansion (model.K ↑md_z) (Bulk.f₁ k) (C k)) → (-1) ^ fn_side * fn_bound < (-1) ^ fn_side * value → ∀ {m : ℕ}, m ≤ 64 → Safe Set.univ X (↑m / 64 * fn_lam * ∑ k ∈ range (md_N + 1) with k ≤ md_k1, (rootSum (C k) k).re) → Safe (Below 3) (fun d => fn_stage d m (X (Chance.part d 0))) 0
  have t := Top.of_facts h
  --> t : Top.Facts
  choose C hC _ using fun k => Graph.exists_expansion model (Bulk.f₁_antisym k) md_z
  --> C : ℕ → ℕ → Finset Vec → Multiset (Edge Vec) → ℂ
  --> hC : ∀ (k : ℕ), Expansion (model.K ↑md_z) (Bulk.f₁ k) (C k)
  --> a✝ : ∀ (k k_1 : ℕ), ∀ᶠ (L : ℕ) in Filter.atTop, rootSum (C k) k_1 = rootSum (Graph.tC (Graph.proj L) (model.K ↑md_z) (Bulk.f₁ k)) k_1
  have := @Bulk.Ready.mk ⟨Model.modelOK l m⟩ ⟨V⟩ ⟨NumBkBase.of_facts h⟩ ⟨NumBkLine.of_facts h⟩ ⟨NumBkVert.of_facts h⟩ ⟨NumBkLegs.of_facts h⟩ ⟨NumBkCell.of_facts h⟩
    ⟨NumBkCopy.of_facts h⟩ ⟨NumBkList.of_facts h⟩ ⟨NumBkSite.of_facts h⟩ ⟨NumBkRows.of_facts h⟩ ⟨NumBkPlace.of_facts h⟩ ⟨NumBkTerm.of_facts h⟩
  --> this : Bulk.Ready
  have A := NumAll.of_facts h
  --> A : NumAll.Facts
  obtain ⟨⟨_, _, n⟩, p, -⟩ := t
  --> left✝¹ : 18 ≤ md_k1;  left✝ : 18 ≤ md_N;  n : bk_neg = fn_side
  --> p : 1 / 10 ^ 9 < Chance.law.real {draw | fn_total draw 12 20.725 ≤ 0}
  refine le_of_not_gt fun bad => absurd ((total_safe (fun m hm => ?_) 12 20.725).final' p fun _ => id) (by norm_num)
  --> bad : (-1) ^ fn_side * fn_bound < (-1) ^ fn_side * value;  m : ℕ;  hm : m ≤ 64
  --> ⊢ Safe (Below 3) (fun d => fn_stage d m (bk_sum (Chance.part d 0) (↑m / 64 * fn_lam))) 0
  exact g hC bad hm (Bulk.sum_safe (NumBkSkel.of_facts h) (NumSkList.of_facts h) (NumSkParts.of_facts h) hC (fun k _ => by simp; omega) (by rw [lam_abs A, n, fn_lam]; /-> ⊢ ↑m / 64 * ((-1) ^ fn_side * er_lam0) = (-1) ^ fn_side * (↑m / 64 * er_lam0) -/ ring))

theorem upper {b : ℝ} (h : (fn_side = 0 ∧ fn_bound ≤ b) ∧ Facts) : Upper b := le_trans (by simpa [h.1.1] using both h.2) h.1.2

theorem lower {b : ℝ} (h : (fn_side = 1 ∧ b ≤ fn_bound) ∧ Facts) : Lower b := h.1.2.trans (by simpa [h.1.1] using both h.2)

end Hub.Final
end

section -- Hub.Prob.Example
/-! A worked example, about NumExample.py. Not part of the hand-in. -/

namespace Hub.Prob.Example
open Chance Finset Numerics

noncomputable def val : ℕ → ℕ → ℝ
  | 0, x => (x % 2 : ℕ)
  | k + 1, x => ∑ i ∈ range 4, (i + 1) / 16 * val k (x + i)

theorem cum_succ (i : ℕ) : prx_cum (i + 1) = prx_cum i + (i + 1) := by rw [prx_cum]; /-> ⊢ (if i + 1 = 0 then 0 else prx_cum (i + 1 - 1) + (i + 1)) = prx_cum i + (i + 1) -/ simp
theorem cum_zero : prx_cum 0 = 0 := by rw [prx_cum]; /-> ⊢ (if 0 = 0 then 0 else prx_cum (0 - 1) + 0) = 0 -/ simp

theorem walk (fuel j x : ℕ) : Lin (From j) (fun d => prx_walk d j fuel x) (val fuel x) 1 := by
  induction fuel generalizing j x with
  --> ⊢ Lin (From j) (fun d => ↑(prx_walk d j 0 x)) (val 0 x) 1
  | zero => unfold prx_walk; /-> ⊢ Lin (From j) (fun d => ↑(have n := 16; have r := randint d j n; have y := x + prx_pick r 3; if 0 = 0 then x % 2 else if r < prx_cum 4 then prx_walk d (j + 1) (0 - 1) y else 0)) (val 0 x) 1 -/ exact .const le_rfl (Nat.cast_le_one.2 (by omega : x % 2 ≤ 1))
  | succ k ih =>
    --> k : ℕ;  ih : ∀ (j x : ℕ), Lin (From j) (fun d => ↑(prx_walk d j k x)) (val k x) 1
    --> ⊢ Lin (From j) (fun d => ↑(prx_walk d j (k + 1) x)) (val (k + 1) x) 1
    unfold prx_walk
    --> ⊢ Lin (From j) (fun d => ↑(have n := 16; have r := randint d j n; have y := x + prx_pick r 3; if k + 1 = 0 then x % 2 else if r < prx_cum 4 then prx_walk d (j + 1) (k + 1 - 1) y else 0)) (val (k + 1) x) 1
    extract_lets n
    --> n : ℕ  ⊢ Lin (From j) (fun d => ↑(have r := randint d j n; …)) (val (k + 1) x) 1
    pr_bind
    --> ⊢ Lin (From j) (andThen (fun d => randint d j n) fun r d => ↑(have r := r; …)) (val (k + 1) x) 1
    refine .rand (by decide) (fun r => if r < prx_cum 4 then val k (x + prx_pick r 3) else 0) (fun r hr => ?_) ?_
    --> r : ℕ;  hr : r < n
    --> ⊢ Lin (From j \ {slot j}) (fun d => …) (if r < prx_cum 4 then val k (x + prx_pick r 3) else 0) 1
    · simp only [k.succ_ne_zero, if_false]
      --> ⊢ Lin (From j \ {slot j}) (fun d => ↑(if r < prx_cum 4 then prx_walk d (j + 1) (k + 1 - 1) (x + prx_pick r 3) else 0)) … 1
      split_ifs
      --> h✝ : r < prx_cum 4
      --> ⊢ Lin (From j \ {slot j}) (fun d => ↑(prx_walk d (j + 1) (k + 1 - 1) (x + prx_pick r 3))) (val k (x + prx_pick r 3)) 1
      · exact (ih _ _).mono
      --> h✝ : ¬r < prx_cum 4  ⊢ Lin (From j \ {slot j}) (fun d => ↑0) 0 1
      · exact .const (by simp) (by simp)
    --> ⊢ val (k + 1) x ≤ avg n fun r => if r < prx_cum 4 then val k (x + prx_pick r 3) else 0
    · rw [avg_pick cum_zero (fun i _ => cum_succ i)
        (fun r hr => picks_down (prx_pick r) (prx_pick.eq_1 r) cum_zero hr (by simp))
        (by simp [cum_succ, cum_zero, n]) (fun i => val k (x + i))]
      --> ⊢ val (k + 1) x ≤ ∑ i ∈ range (3 + 1), (↑(i + 1) / ↑n) • val k (x + i)
      simp [val, n]

theorem two (h : 0 ≤ val 3 0) : Lin (From 0) (fun d => prx_two d) (val 2 0 * val 3 0) 1 := by
  unfold prx_two
  --> ⊢ Lin (From 0) (fun d => have a := prx_walk (part d 0) 0 2 0; ↑a * ↑(prx_walk d 1 3 0)) (val 2 0 * val 3 0) 1
  pr_bind fun d => prx_walk (part d _) _ _ _
  --> ⊢ Lin (From 0) (andThen (fun d => prx_walk (part d 0) 0 2 0) fun r d => have a := r; ↑a * ↑(prx_walk d 1 3 0)) (val 2 0 * val 3 0) 1
  have a := (walk 2 0 0).part (S := {sub 0}) 0
  --> a : Lin {sub 0} (fun d => ↑(prx_walk (part d 0) 0 2 0)) (val 2 0) 1
  refine .bind a.simple.ofCast (fun a => a * val 3 0) (fun d => ?_) ?_
  --> d : Draw
  --> ⊢ Lin (From 0 \ {sub 0}) (fun d_1 => have a := prx_walk (part d 0) 0 2 0; ↑a * ↑(prx_walk d_1 1 3 0)) (↑(prx_walk (part d 0) 0 2 0) * val 3 0) 1
  · exact ((walk 3 1 0).const_mul (Nat.cast_nonneg _)).mono.imp le_rfl (by simpa using a.le d)
  --> ⊢ val 2 0 * val 3 0 ≤ E fun d => ↑(prx_walk (part d 0) 0 2 0) * val 3 0
  · simp; /-> ⊢ val 2 0 * val 3 0 ≤ (E fun d => ↑(prx_walk (part d 0) 0 2 0)) * val 3 0 -/ grw [a.mean]

example (j n : ℕ) (f : ℕ → ℝ) (h : ∀ j, Safe {slot j} (fun d => f (randint d j 5)) 1) :
    Safe ((From j \ {slot j}) \ {sub j}) (fun d => ∑ i ∈ range n, f (randint d (j + 1 + 2 * i) 5)) (∑ i ∈ range n, 1) :=
  .sum (fun i => {slot (j + 1 + 2 * i)}) fun i _ => h _

example (j : ℕ) : Below (3 * j) ⊆ (Below (3 * (j + 1)) \ {slot (3 * j + 1)}) \ {sub (3 * j)} := by pr_side
example (j : ℕ) : Disjoint (Below j) (From (j + 1)) := by pr_side
example (j : ℕ) : slot (j + 1) ∈ From j \ {slot j} := by pr_side

example (h : NumExample.Facts) : 1000 * val 50 0 ≤ 20.73 := by
  simpa using Lin.none (n := 1000) (fun _ _ => walk 50 0 0) (by simp) h.1 (by simp)

example (h : NumExample.Facts) (h0 : 0 ≤ val 3 0) : (1000000 : ℕ) * (0.01 * (val 2 0 * val 3 0)) ≤ 260 + 20.73 :=
  ((((two h0).const_mul (by norm_num)).safe (by norm_num)).iid _).final h.2.1

end Hub.Prob.Example
end

section -- Hub.Tail.Site
/-! Choosing the site of a new vertex. -/

namespace Hub.Tail
noncomputable section
open Finset Numerics Prob Chance

variable {h n q e p u v x side p0 p1 m : ℕ} {y : Vec} {z : Fin 3 → ℕ}

def dig (p : ℕ) (i : Fin 3) : ℕ := p / 65536 ^ i.val % 65536
def vec (p : ℕ) : Vec := fun i => dig p i - 32768
def Bd (n p : ℕ) : Prop := ∀ i, (vec p i).natAbs ≤ n
def L3 (h : ℕ) (z : Fin 3 → ℕ) : ℕ := tl_L h (z 0) (z 1) (z 2)
def len (h : ℕ) (x : Vec) : ℕ := L3 h fun i => min (x i).natAbs 63
def code (u v : ℕ) (y : Vec) (i : Fin 3) : ℕ :=
  2 * (y i - vec u i).natAbs - if (if vec u i ≤ vec v i then vec u i < y i else y i < vec u i) then 1 else 0
def cell (d : Fin 3 → ℕ) : ℕ := if d 0 < 8 ∧ d 1 < 8 ∧ d 2 < 8 then 1 * d 0 + 8 * d 1 + 64 * d 2 else 512

theorem gap_eq (i) : ((vec u - vec v) i).natAbs = tl_dist (dig u i) (dig v i) := by simp only [vec, tl_dist, Pi.sub_apply]; /-> ⊢ (↑(dig u i) - 32768 - (↑(dig v i) - 32768)).natAbs = max (dig u i) (dig v i) - min (dig u i) (dig v i) -/ omega
theorem cost_eq : tl_cost h u v = len h (vec u - vec v) := by simp only [len, gap_eq]; /-> ⊢ tl_cost h u v = L3 h fun i => min (tl_dist (dig u i) (dig v i)) 63 -/ rfl
theorem cell_eq : tl_cell u v = cell fun i => ((vec u - vec v) i).natAbs := by simp only [gap_eq]; /-> ⊢ tl_cell u v = cell fun i => tl_dist (dig u i) (dig v i) -/ rfl

theorem cell_zero : tl_cell u v = 0 ↔ vec u = vec v := by
  simp only [cell_eq, cell, funext_iff, Fin.forall_fin_succ]; simp; /-> ⊢ (if (vec u 0 - vec v 0).natAbs < 8 ∧ (vec u 1 - vec v 1).natAbs < 8 ∧ (vec u 2 - vec v 2).natAbs < 8 then (vec u 0 - vec v 0).natAbs + 8 * (vec u 1 - vec v 1).natAbs + 64 * (vec u 2 - vec v 2).natAbs else 512) = 0 ↔ vec u 0 = vec v 0 ∧ vec u 1 = vec v 1 ∧ vec u 2 = vec v 2 -/ grind only

theorem inside_iff (h : vec u ≠ vec v) : tl_inside u v ≠ 0 ↔ vec u - vec v ∈ reach := by
  have (a : ℤ) : |a| ≤ 63 ↔ a.natAbs < 64 := by grind
  simp only [mem_reach, this, gap_eq]
  --> ⊢ tl_inside u v ≠ 0 ↔ vec u - vec v ≠ 0 ∧ ∀ (i : Fin 3), tl_dist (dig u i) (dig v i) < 64
  simp [tl_inside, sub_eq_zero, h, Fin.forall_fin_succ, dig]

theorem code_eq (i) : code u v (vec p) i = tl_code1 (dig u i) (dig v i) (dig p i) := by
  simp [code, tl_code1, ← gap_eq, vec]

theorem move_spec (hu : Bd 30000 u) (hz : ∀ i, z i < 127) (v) :
    tl_move u v (z 0) (z 1) (z 2) ≠ 0 ∧ ∀ y, code u v y = z ↔ y = vec (tl_move u v (z 0) (z 1) (z 2)) := by
  have a (i) : 0 < tl_move1 (dig u i) (dig v i) (z i) ∧ tl_move1 (dig u i) (dig v i) (z i) < 65536 := by
    have := hu i; have := hz i; unfold tl_move1 vec at *; /-> this✝ : (↑(dig u i) - 32768).natAbs ≤ 30000;  this : z i < 127  ⊢ (0 < if (z i + min (dig u i - dig v i) 1) % 2 = 1 then dig u i + (z i + 1) / 2 else dig u i - (z i + 1) / 2) ∧ (if (z i + min (dig u i - dig v i) 1) % 2 = 1 then dig u i + (z i + 1) / 2 else dig u i - (z i + 1) / 2) < 65536 -/ split_ifs <;> omega
  have b (f : Fin 3 → ℕ) (h : ∀ i, 0 < f i ∧ f i < 65536) (p) (e : p = 1 * f 0 + 65536 * f 1 + 4294967296 * f 2) : p ≠ 0 ∧ ∀ i, dig p i = f i := by
    simp [Fin.forall_fin_succ, dig] at h ⊢; /-> h : (0 < f 0 ∧ f 0 < 65536) ∧ (0 < f 1 ∧ f 1 < 65536) ∧ 0 < f 2 ∧ f 2 < 65536  ⊢ ¬p = 0 ∧ p % 65536 = f 0 ∧ p / 65536 % 65536 = f 1 ∧ p / 4294967296 % 65536 = f 2 -/ omega
  refine (b _ a (tl_move u v (z 0) (z 1) (z 2)) rfl).imp_right fun b y => ?_
  --> b : ∀ (i : Fin 3), dig (tl_move u v (z 0) (z 1) (z 2)) i = tl_move1 (dig u i) (dig v i) (z i)
  --> y : Vec
  simp only [funext_iff]
  --> ⊢ (∀ (x : Fin 3), code u v y x = z x) ↔ ∀ (x : Fin 3), y x = vec (tl_move u v (z 0) (z 1) (z 2)) x
  refine forall_congr' fun i => ?_
  --> i : Fin 3  ⊢ code u v y i = z i ↔ y i = vec (tl_move u v (z 0) (z 1) (z 2)) i
  have := hu i; have := hz i
  --> this✝ : (vec u i).natAbs ≤ 30000;  this : z i < 127
  simp only [code, vec, b, tl_move1] at *
  --> a : ∀ (i : Fin 3), (0 < if (z i + min (dig u i - dig v i) 1) % 2 = 1 then dig u i + (z i + 1) / 2 else dig u i - (z i + 1) / 2) ∧ (if (z i + min (dig u i - dig v i) 1) % 2 = 1 then dig u i + (z i + 1) / 2 else dig u i - (z i + 1) / 2) < 65536
  --> this✝ : (↑(dig u i) - 32768).natAbs ≤ 30000;  b : ∀ (i : Fin 3), True
  --> ⊢ (2 * (y i - (↑(dig u i) - 32768)).natAbs - if if ↑(dig u i) - 32768 ≤ ↑(dig v i) - 32768 then ↑(dig u i) - 32768 < y i else y i < ↑(dig u i) - 32768 then 1 else 0) = z i ↔ y i = ↑(if (z i + min (dig u i - dig v i) 1) % 2 = 1 then dig u i + (z i + 1) / 2 else dig u i - (z i + 1) / 2) - 32768
  grind only [= Nat.min_def]

abbrev Near (z0 z1 z2 : ℕ) : Prop := (z0 + 1) / 2 < 4 ∧ (z1 + 1) / 2 < 4 ∧ (z2 + 1) / 2 < 4 ∧
  (z0 + 1) / 2 * ((z0 + 1) / 2) + (z1 + 1) / 2 * ((z1 + 1) / 2) + (z2 + 1) / 2 * ((z2 + 1) / 2) ≤ tl_ball

theorem tF_lt (t : tl_tF h n u x ≠ 0) : x < 127 := not_le.1 fun a => t (if_pos a)
theorem tF_eq (a : x < 127) (b : u < 4096) : tl_tF h n u x = tl_vF h n (64 * u + (x + 1) / 2) := (if_neg a.not_ge).trans (if_pos b)
theorem tF_last {z0 z1 z2} (a : z0 < 127 ∧ z1 < 127 ∧ z2 < 127) : tl_tF h n (64 * (64 + (z0 + 1) / 2) + (z1 + 1) / 2) z2 =
    if Near z0 z1 z2 then 0 else 4294967296 - n * tl_L h ((z0 + 1) / 2) ((z1 + 1) / 2) ((z2 + 1) / 2) + 1 := by
  rw [tl_tF, if_neg a.2.2.not_ge, if_neg (c := _ < 4096) (by omega)]
  --> ⊢ tl_vF3 h n (64 * … + (z2 + 1) / 2) = …
  generalize hx : 64 * (64 * _ + _) + _ = x
  --> x : ℕ;  hx : 64 * (64 * (64 + (z0 + 1) / 2) + (z1 + 1) / 2) + (z2 + 1) / 2 = x  ⊢ tl_vF3 h n x = …
  obtain ⟨e0, e1, e2⟩ : x / 4096 % 64 = (z0 + 1) / 2 ∧ x / 64 % 64 = (z1 + 1) / 2 ∧ x % 64 = (z2 + 1) / 2 := by omega
  rw [tl_vF3, e0, e1, e2]
theorem vF_ne : tl_vF h n u ≠ 0 := Nat.succ_ne_zero _
theorem tN_near (t : tl_tN h n q e x ≠ 0) : Near (x / 2 % 8) (x / 16 % 8) (x / 128) := not_not.1 fun a => t (if_pos (.inl a))

attribute [local irreducible] tl_tF tl_tN tl_vF3 tl_L tl_Lfar tl_X tl_freq tl_down tl_ex tl_cost tl_cell tl_move code len dec

variable (F : NumTlSite.Facts) (hh : h < hy_ns)
include F hh

theorem nodeF (hn : n < 4) (hu : u = 1 ∨ u / 64 = 1 ∨ u / 4096 = 1) :
    Node 2097152 (tl_pF h (n + 1) u) (tl_fF h (n + 1) u) (tl_tF h (n + 1) u) (tl_vF h (n + 1) u) :=
  .of_scan 524288 65536 (tl_sF · h (n + 1) u) ((F.2.1 u (by omega) h hh n hn).neg_resolve_left hu) (fun _ _ => tl_sF.eq_1 ..) (fun _ => rfl) (fun _ => rfl) rfl
    (fun r => by simp only [tl_GF, tl_gF]; split_ifs <;> simp [le_of_lt, *]) fun x t => count_range (by grind [tF_lt t])

theorem nodeN (hn : n < 5) (hq : q < 4) (he : e < 513) (dom : 0 < q ∧ (q < n ∨ q = 1 ∧ n = 1 ∧ e = 0)) :
    Node 524288 (tl_pN h n q e) (tl_fN h n q e) (tl_tN h n q e) (tl_X h (min e 1) n) :=
  .of_scan 2097152 4096 (tl_sN · h n q e) ((F.2.2.2.1 e he h hh n hn q hq).neg_resolve_left dom) (fun _ _ => tl_sN.eq_1 ..) (fun _ => rfl) (fun _ => rfl) rfl
    (fun r => by rw [tl_GN, if_neg (not_not.2 dom)]; split_ifs with a; /-> a : r / 4096 * 4096 < tl_totN h n q e  ⊢ tl_gN h n q e (r / 4096) = 0 ∨ tl_gN h n q e (r / 4096) = tl_sN tl_lenN h n q e (tl_X h (min e 1) n) tl_lenN (r / 4096 * 4096) ∨ tl_gN h n q e (r / 4096) = 1152921504606846976 ∧ ∑ i ∈ range tl_lenN, tl_fN h n q e (tl_listN i) ≤ r / 4096 * 4096 -/ exacts [.inr (.inl rfl), .inr (.inr ⟨rfl, not_lt.1 a⟩)])
    fun x t => have := tN_near t; ⟨by omega, (F.2.2.2.2.1 x (by omega)).neg_resolve_left this⟩

omit F hh in
def Term (h n q e side c : ℕ) (z : Fin 3 → ℕ) : Prop := 0 < z 0 + z 1 + z 2 ∧
  if Near (z 0) (z 1) (z 2) then 4294967296 - c < tl_tN h n q e (side + 2 * z 0 + 16 * z 1 + 128 * z 2)
  else tl_tN h n q e side = tl_vF h n 1 ∧ 4294967296 - c < tl_tF h n (64 * (64 + (z 0 + 1) / 2) + (z 1 + 1) / 2) (z 2)

theorem term_aux {d : Fin 3 → ℕ} {a b} (hq : q ≤ n) (hs : side < 2) (hz : ∀ i, z i < 127 ∧ tl_off (z i) (d i) < 64) (h0 : 0 < z 0 + z 1 + z 2)
    (ha : (L3 h fun i => (z i + 1) / 2) = a) (hb : (L3 h fun i => tl_off (z i) (d i)) = b) (le : a + side ≤ b) :
    Term h n q (cell d) side (if side = 0 then (n - q) * a + q * b else (n - q) * b + q * a) z := by
  have off (i) : d i ≤ tl_off (z i) (d i) + (z i + 1) / 2 ∧ tl_off (z i) 0 = (z i + 1) / 2 := by grind only [tl_off, tl_dist, Nat.min_def, Nat.max_def]
  have := hz 0; have := hz 1; have := hz 2; have := off 0; have := off 1; have := off 2
  --> this✝⁴ : z 0 < 127 ∧ tl_off (z 0) (d 0) < 64;  this✝³ : z 1 < 127 ∧ tl_off (z 1) (d 1) < 64
  --> this✝² : z 2 < 127 ∧ tl_off (z 2) (d 2) < 64
  --> this✝¹ : d 0 ≤ tl_off (z 0) (d 0) + (z 0 + 1) / 2 ∧ tl_off (z 0) 0 = (z 0 + 1) / 2
  --> this✝ : d 1 ≤ tl_off (z 1) (d 1) + (z 1 + 1) / 2 ∧ tl_off (z 1) 0 = (z 1 + 1) / 2
  --> this : d 2 ≤ tl_off (z 2) (d 2) + (z 2 + 1) / 2 ∧ tl_off (z 2) 0 = (z 2 + 1) / 2
  simp only [L3] at ha hb
  --> ha : tl_L h ((z 0 + 1) / 2) ((z 1 + 1) / 2) ((z 2 + 1) / 2) = a
  --> hb : tl_L h (tl_off (z 0) (d 0)) (tl_off (z 1) (d 1)) (tl_off (z 2) (d 2)) = b
  refine ⟨h0, ?_⟩
  --> ⊢ if Near (z 0) (z 1) (z 2) then (4294967296 - if side = 0 then (n - q) * a + q * b else (n - q) * b + q * a) < tl_tN h n q (cell d) (side + 2 * z 0 + 16 * z 1 + 128 * z 2) else tl_tN h n q (cell d) side = tl_vF h n 1 ∧ (4294967296 - if side = 0 then (n - q) * a + q * b else (n - q) * b + q * a) < tl_tF h n (64 * (64 + (z 0 + 1) / 2) + (z 1 + 1) / 2) (z 2)
  by_cases c : Near (z 0) (z 1) (z 2)
  --> c : Near (z 0) (z 1) (z 2)
  · rw [if_pos c]
    --> ⊢ (4294967296 - if side = 0 then (n - q) * a + q * b else (n - q) * b + q * a) < tl_tN h n q (cell d) (side + 2 * z 0 + 16 * z 1 + 128 * z 2)
    generalize hx : side + _ + _ + _ = x
    --> x : ℕ;  hx : side + 2 * z 0 + 16 * z 1 + 128 * z 2 = x
    --> ⊢ (4294967296 - if side = 0 then (n - q) * a + q * b else (n - q) * b + q * a) < tl_tN h n q (cell d) x
    obtain ⟨e0, e1, e2, e3⟩ : x / 2 % 8 = z 0 ∧ x / 16 % 8 = z 1 ∧ x / 128 = z 2 ∧ x % 2 = side := by omega
    simp only [tl_tN, e0, e1, e2, e3, ha]
    rw [if_neg (not_or.2 ⟨not_not.2 c, by omega⟩), if_neg (c := x < 2) (by omega)]
    by_cases f : d 0 < 8 ∧ d 1 < 8 ∧ d 2 < 8
    --> f : d 0 < 8 ∧ d 1 < 8 ∧ d 2 < 8  ⊢ (long)
    · have : cell d % 8 = d 0 ∧ cell d / 8 % 8 = d 1 ∧ cell d / 64 = d 2 ∧ cell d ≠ 512 := by rw [cell, if_pos f]; /-> ⊢ (1 * d 0 + 8 * d 1 + 64 * d 2) % 8 = d 0 ∧ (1 * d 0 + 8 * d 1 + 64 * d 2) / 8 % 8 = d 1 ∧ (1 * d 0 + 8 * d 1 + 64 * d 2) / 64 = d 2 ∧ 1 * d 0 + 8 * d 1 + 64 * d 2 ≠ 512 -/ omega
      simp [this, hb, le.not_gt]
    --> f : ¬(d 0 < 8 ∧ d 1 < 8 ∧ d 2 < 8)  ⊢ (long)
    · have := hb ▸ (((F.1 _ (hz 0).2 h hh).2 _ (hz 1).2 _ (hz 2).2).resolve_left (by omega)).2.resolve_left (by omega)
      --> this : tl_Lfar h ≤ b  ⊢ (long)
      simp only [show cell d = 512 from if_neg f, if_true, ne_self_iff_false, false_and, if_false, Nat.lt_succ_iff]
      --> ⊢ … ≤ 4294967296 - if side = 0 then (n - q) * a + q * tl_Lfar h else (n - q) * tl_Lfar h + q * a
      split_ifs <;> gcongr
  --> c : ¬Near (z 0) (z 1) (z 2)
  rw [if_neg c]
  --> ⊢ tl_tN h n q (cell d) side = tl_vF h n 1 ∧ (4294967296 - if side = 0 then (n - q) * a + q * b else (n - q) * b + q * a) < tl_tF h n (64 * (64 + (z 0 + 1) / 2) + (z 1 + 1) / 2) (z 2)
  constructor
  --> ⊢ tl_tN h n q (cell d) side = tl_vF h n 1
  · have : cell d = 0 → side = 0 := fun e => by
      --> e : cell d = 0  ⊢ side = 0
      have : d 0 = 0 ∧ d 1 = 0 ∧ d 2 = 0 := by unfold cell at e; /-> e : (if d 0 < 8 ∧ d 1 < 8 ∧ d 2 < 8 then 1 * d 0 + 8 * d 1 + 64 * d 2 else 512) = 0 -/ split_ifs at e <;> omega
      simp only [this, (off _).2] at hb; /-> hb : tl_L h ((z 0 + 1) / 2) ((z 1 + 1) / 2) ((z 2 + 1) / 2) = b -/ omega
    interval_cases side <;> simp at this <;> simp [tl_tN, this]
  --> ⊢ (4294967296 - if side = 0 then (n - q) * a + q * b else (n - q) * b + q * a) < tl_tF h n (64 * (64 + (z 0 + 1) / 2) + (z 1 + 1) / 2) (z 2)
  rw [tF_last (by omega), if_neg c, ha, Nat.lt_succ_iff]
  --> ⊢ (4294967296 - if side = 0 then (n - q) * a + q * b else (n - q) * b + q * a) ≤ 4294967296 - n * a
  gcongr
  --> ⊢ n * a ≤ if side = 0 then (n - q) * a + q * b else (n - q) * b + q * a
  split_ifs <;> grw [← le_of_add_le_left le, ← add_mul, Nat.sub_add_cancel hq]

omit F hh
def own (h p0 p1 : ℕ) (y : Vec) : ℕ := if len h (y - vec p0) ≤ len h (y - vec p1) then 0 else 1
def codes (p0 p1 side : ℕ) := code (if side = 0 then p0 else p1) (if side = 0 then p1 else p0)

theorem own_lt : own h p0 p1 y < 2 := by grind [own]
theorem owner_eq : tl_owner h p p0 p1 = own h p0 p1 (vec p) := by simp only [tl_owner, cost_eq, own]

theorem siteP_eq (a : own h p0 p1 (vec p) = side) (b : codes p0 p1 side (vec p) = z) :
    tl_siteP h n q p0 p1 p = tl_aroundP h n q (tl_cell p0 p1) side (z 0) (z 1) (z 2) := by
  simp only [← b, codes, code_eq, ← a, ← owner_eq]; rfl

include F hh

theorem term (hq : q ≤ n) (hy : y - vec p0 ∈ reach ∧ y - vec p1 ∈ reach) : (∀ i, codes p0 p1 (own h p0 p1 y) y i < 127) ∧
    Term h n q (tl_cell p0 p1) (own h p0 p1 y) ((n - q) * len h (y - vec p0) + q * len h (y - vec p1)) (codes p0 p1 (own h p0 p1 y) y) := by
  have a {u v} (hy : y - vec u ∈ reach ∧ y - vec v ∈ reach) (i) : (code u v y i + 1) / 2 = min ((y - vec u) i).natAbs 63 ∧
      tl_off (code u v y i) ((vec u - vec v) i).natAbs = min ((y - vec v) i).natAbs 63 := by
    have a := (mem_reach.1 hy.1).2 i; have b := (mem_reach.1 hy.2).2 i
    --> a : |(y - vec u) i| ≤ 63;  b : |(y - vec v) i| ≤ 63
    simp only [code, tl_off, tl_dist, Pi.sub_apply, abs_le] at a b ⊢
    --> a : -63 ≤ y i - vec u i ∧ y i - vec u i ≤ 63;  b : -63 ≤ y i - vec v i ∧ y i - vec v i ≤ 63  ⊢ (long)
    clear * - a b
    by_cases c : vec u i ≤ vec v i <;> simp only [c, if_true, if_false] <;> split_ifs <;> omega
  have b {u v} (hy : y - vec u ∈ reach ∧ y - vec v ∈ reach) (side hs le) := And.intro (fun i => show code u v y i < 127 by have := a hy i; omega) <|
    cell_eq ▸ term_aux F hh (side := side) (z := code u v y) (d := fun i => ((vec u - vec v) i).natAbs) (a := len h (y - vec u)) (b := len h (y - vec v)) hq hs
    (fun i => by have := a hy i; omega) (by
      --> u v : ℕ;  hy : y - vec u ∈ reach ∧ y - vec v ∈ reach;  side : ℕ;  hs : side < 2
      --> le : len h (y - vec u) + side ≤ len h (y - vec v)  ⊢ 0 < code u v y 0 + code u v y 1 + code u v y 2
      obtain ⟨i, hi⟩ := Function.ne_iff.1 (mem_reach.1 hy.1).1
      --> i : Fin 3;  hi : (y - vec u) i ≠ 0 i
      rw [← Fin.sum_univ_three]
      --> ⊢ 0 < ∑ i, code u v y i
      exact sum_pos' (by simp) ⟨i, by simp, by have := a hy i; simp only [Pi.zero_apply] at hi; /-> hi : (y - vec u) i ≠ 0;  this : (code u v y i + 1) / 2 = min ((y - vec u) i).natAbs 63 ∧ tl_off (code u v y i) ((vec u - vec v) i).natAbs = min ((y - vec v) i).natAbs 63  ⊢ 0 < code u v y i -/ omega⟩)
    (by simp only [a hy, len]) (by simp only [a hy, len]) le
  --> b : ∀ {u v : ℕ}, y - vec u ∈ reach ∧ y - vec v ∈ reach → ∀ side < 2, len h (y - vec u) + side ≤ len h (y - vec v) → (∀ (i : Fin 3), code u v y i < 127) ∧ Term h n q (tl_cell u v) side (if side = 0 then (n - q) * len h (y - vec u) + q * len h (y - vec v) else (n - q) * len h (y - vec v) + q * len h (y - vec u)) (code u v y)
  unfold own; split_ifs with c
  --> c : len h (y - vec p0) ≤ len h (y - vec p1)
  --> ⊢ (∀ (i : Fin 3), codes p0 p1 0 y i < 127) ∧ Term h n q (tl_cell p0 p1) 0 … (codes p0 p1 0 y)
  · exact b hy 0 (by simp) c
  --> c : ¬len h (y - vec p0) ≤ len h (y - vec p1)
  --> ⊢ (∀ (i : Fin 3), codes p0 p1 1 y i < 127) ∧ Term h n q (tl_cell p0 p1) 1 … (codes p0 p1 1 y)
  · rw [show tl_cell p0 p1 = tl_cell p1 p0 by simp only [cell_eq, Pi.sub_apply]; congr; ext; /-> x✝ : Fin 3  ⊢ (vec p0 x✝ - vec p1 x✝).natAbs = (vec p1 x✝ - vec p0 x✝).natAbs -/ omega]
    --> ⊢ … ∧ Term h n q (tl_cell p1 p0) 1 … (codes p0 p1 1 y)
    exact b hy.symm 1 (by simp) (by omega)

omit F hh in
theorem cell_lt : tl_cell u v < 513 := by rw [cell_eq, cell]; /-> ⊢ (if ((vec u - vec v) 0).natAbs < 8 ∧ ((vec u - vec v) 1).natAbs < 8 ∧ ((vec u - vec v) 2).natAbs < 8 then 1 * ((vec u - vec v) 0).natAbs + 8 * ((vec u - vec v) 1).natAbs + 64 * ((vec u - vec v) 2).natAbs else 512) < 513 -/ split_ifs <;> omega

variable (hn : n < 4) (dom : 0 < q ∧ (q < n + 1 ∨ q = 1 ∧ n + 1 = 1 ∧ tl_cell p0 p1 = 0))
include hn dom

theorem site_bound (hy : vec p - vec p0 ∈ reach ∧ vec p - vec p1 ∈ reach) :
    dec ((n + 1 - q) * tl_cost h p p0 + q * tl_cost h p p1) ≤ tl_siteP h (n + 1) q p0 p1 p / 524288 * tl_ex (tl_X h (min (tl_cell p0 p1) 1) (n + 1)) := by
  obtain ⟨hz, -, t⟩ := term F hh (n := n + 1) (q := q) (by omega) hy
  --> hz : ∀ (i : Fin 3), codes p0 p1 (own h p0 p1 (vec p)) (vec p) i < 127
  have N := (nodeN F hh (by omega) (by omega) cell_lt dom).bound
  --> N : ∀ (x : ℕ), tl_tN h (n + 1) q (tl_cell p0 p1) x ≠ 0 → tl_ex (tl_tN h (n + 1) q (tl_cell p0 p1) x) ≤ ↑(tl_fN h (n + 1) q (tl_cell p0 p1) x) / ↑524288 * tl_ex (tl_X h (min (tl_cell p0 p1) 1) (n + 1))
  rw [siteP_eq rfl rfl, cost_eq, cost_eq, tl_aroundP]
  generalize codes _ _ _ _ = z at *
  --> z : Fin 3 → ℕ;  hz : ∀ (i : Fin 3), z i < 127  ⊢ (long)
  split_ifs at t ⊢
  --> h✝ : (z 0 + 1) / 2 < 4 ∧ (z 1 + 1) / 2 < 4 ∧ (z 2 + 1) / 2 < 4 ∧ (z 0 + 1) / 2 * ((z 0 + 1) / 2) + (z 1 + 1) / 2 * ((z 1 + 1) / 2) + (z 2 + 1) / 2 * ((z 2 + 1) / 2) ≤ tl_ball
  --> t : 4294967296 - ((n + 1 - q) * len h (vec p - vec p0) + q * len h (vec p - vec p1)) < tl_tN h (n + 1) q (tl_cell p0 p1) (own h p0 p1 (vec p) + 2 * z 0 + 16 * z 1 + 128 * z 2)
  --> ⊢ dec ((n + 1 - q) * len h (vec p - vec p0) + q * len h (vec p - vec p1)) ≤ ↑(tl_fN h (n + 1) q (tl_cell p0 p1) (own h p0 p1 (vec p) + 2 * z 0 + 16 * z 1 + 128 * z 2)) / 524288 * …
  · exact (dec_le_ex (by omega)).trans (N _ t.ne_bot)
  --> h✝ : ¬((z 0 + 1) / 2 < 4 ∧ (z 1 + 1) / 2 < 4 ∧ (z 2 + 1) / 2 < 4 ∧ (z 0 + 1) / 2 * ((z 0 + 1) / 2) + (z 1 + 1) / 2 * ((z 1 + 1) / 2) + (z 2 + 1) / 2 * ((z 2 + 1) / 2) ≤ tl_ball)
  --> t : tl_tN h (n + 1) q (tl_cell p0 p1) (own h p0 p1 (vec p)) = tl_vF h (n + 1) 1 ∧ 4294967296 - ((n + 1 - q) * len h (vec p - vec p0) + q * len h (vec p - vec p1)) < tl_tF h (n + 1) (64 * (64 + (z 0 + 1) / 2) + (z 1 + 1) / 2) (z 2)
  --> ⊢ dec ((n + 1 - q) * len h (vec p - vec p0) + q * len h (vec p - vec p1)) ≤ ↑(tl_fN h (n + 1) q (tl_cell p0 p1) (own h p0 p1 (vec p)) * tl_fF h (n + 1) 1 (z 0)) * ↑(tl_fF h (n + 1) (64 + (z 0 + 1) / 2) (z 1) * tl_fF h (n + 1) (64 * (64 + (z 0 + 1) / 2) + (z 1 + 1) / 2) (z 2)) / 9223372036854775808 / 524288 * …
  have := hz 0; have := hz 1
  --> this✝ : z 0 < 127;  this : z 1 < 127
  have b (u hu x hx) (h2 : u < 4096) := tF_eq hx h2 ▸ (nodeF F hh (u := u) hn hu).bound x <| vF_ne
  --> b : ∀ (u : ℕ), u = 1 ∨ u / 64 = 1 ∨ u / 4096 = 1 → ∀ x < 127, u < 4096 → tl_ex (tl_vF h (n + 1) (64 * u + (x + 1) / 2)) ≤ ↑(tl_fF h (n + 1) u x) / ↑2097152 * tl_ex (tl_vF h (n + 1) u)
  refine (dec_le_ex ?_).trans (((nodeF F hh hn (by omega)).bound _ t.2.ne_bot).trans ?_)
  --> ⊢ 4294967296 ≤ … + q * len h (vec p - vec p1) + tl_tF h (n + 1) … (z 2)
  · omega
  --> ⊢ ↑(tl_fF h (n + 1) … (z 2)) / ↑2097152 * tl_ex (tl_vF h (n + 1) (64 * (64 + (z 0 + 1) / 2) + (z 1 + 1) / 2)) ≤ ↑(tl_fN h (n + 1) q (tl_cell p0 p1) (own h p0 p1 (vec p)) * tl_fF h (n + 1) 1 (z 0)) * ↑(tl_fF h (n + 1) (64 + (z 0 + 1) / 2) (z 1) * tl_fF h (n + 1) (64 * (64 + (z 0 + 1) / 2) + (z 1 + 1) / 2) (z 2)) / 9223372036854775808 / 524288 * …
  grw [b _ (by omega) _ (hz 1) (by omega), b 1 (by simp) _ (hz 0) (by simp), ← t.1, N _ (t.1 ▸ vF_ne)]
  apply le_of_eq; push_cast; ring

theorem site_wp (j) (b0 : Bd 30000 p0) (b1 : Bd 30000 p1) (s : Finset Vec) (hs : ∀ y ∈ s, y - vec p0 ∈ reach ∧ y - vec p1 ∈ reach) (g : Vec → ℂ) :
    Avg 524288 (fun r => WP j (j + 1) (tl_site · j h (n + 1) q p0 p1 r) fun z u => u =
      if z / 2 ≠ 0 ∧ z % 2 = tl_owner h (z / 2) p0 p1 ∧ vec (z / 2) ∈ s then g (vec (z / 2)) / (tl_siteP h (n + 1) q p0 p1 (z / 2) / 524288 : ℝ) else 0)
      (∑ y ∈ s, g y) := by
  generalize hP : (fun (z : ℕ) (u : ℂ) => u = _) = P
  --> P : ℕ → ℂ → Prop
  --> hP : (fun z u => u = if z / 2 ≠ 0 ∧ z % 2 = tl_owner h (z / 2) p0 p1 ∧ vec (z / 2) ∈ s then g (vec (z / 2)) / ↑(tl_siteP h (n + 1) q p0 p1 (z / 2) / 524288) else 0) = P
  --> ⊢ Avg 524288 (fun r => WP j (j + 1) (fun x => tl_site x j h (n + 1) q p0 p1 r) P) (∑ y ∈ s, g y)
  have dead : P 0 0 := by simp [← hP]
  have fin (side z) {s'} {c : ℝ} (h2 : side < 2) (hz : ∀ i, z i < 127) (hm : ∀ y, y ∈ s' ↔ y ∈ s ∧ own h p0 p1 y = side ∧ codes p0 p1 (own h p0 p1 y) y = z)
      (hc : c = tl_aroundP h (n + 1) q (tl_cell p0 p1) side (z 0) (z 1) (z 2) / 524288) :
      P (2 * tl_move (if side = 0 then p0 else p1) (if side = 0 then p1 else p0) (z 0) (z 1) (z 2) + side) ((∑ y ∈ s', g y) / c) := by
    obtain ⟨a, b⟩ := move_spec (u := if side = 0 then p0 else p1) (by split_ifs <;> assumption) hz (if side = 0 then p1 else p0)
    --> a : tl_move (if side = 0 then p0 else p1) (if side = 0 then p1 else p0) (z 0) (z 1) (z 2) ≠ 0
    --> b : ∀ (y : Vec), code (if side = 0 then p0 else p1) (if side = 0 then p1 else p0) y = z ↔ y = vec (tl_move (if side = 0 then p0 else p1) (if side = 0 then p1 else p0) (z 0) (z 1) (z 2))
    generalize tl_move .. = p at *
    --> p : ℕ;  a : p ≠ 0
    --> b : ∀ (y : Vec), code (if side = 0 then p0 else p1) (if side = 0 then p1 else p0) y = z ↔ y = vec p
    --> ⊢ P (2 * p + side) ((∑ y ∈ s', g y) / ↑c)
    simp only [← hP, show (2 * p + side) / 2 = p ∧ (2 * p + side) % 2 = side by omega, owner_eq]
    --> ⊢ (∑ y ∈ s', g y) / ↑c = if p ≠ 0 ∧ side = own h p0 p1 (vec p) ∧ vec p ∈ s then g (vec p) / ↑(tl_siteP h (n + 1) q p0 p1 p / 524288) else 0
    rw [← codes] at b
    --> b : ∀ (y : Vec), codes p0 p1 side y = z ↔ y = vec p
    clear hP dom hs
    split_ifs with e
    --> e : p ≠ 0 ∧ side = own h p0 p1 (vec p) ∧ vec p ∈ s
    --> ⊢ (∑ y ∈ s', g y) / ↑c = g (vec p) / ↑(tl_siteP h (n + 1) q p0 p1 p / 524288)
    · rw [siteP_eq e.2.1.symm ((b _).2 rfl), hc, show s' = {vec p} by ext y; rw [hm, mem_singleton]; grind only, sum_singleton]
    --> e : ¬(p ≠ 0 ∧ side = own h p0 p1 (vec p) ∧ vec p ∈ s)  ⊢ (∑ y ∈ s', g y) / ↑c = 0
    · rw [eq_empty_of_forall_notMem (s := s') fun y => by rw [hm]; grind only]; /-> ⊢ (∑ y ∈ ∅, g y) / ↑c = 0 -/ simp
  clear hP
  have T (y hy) := term F hh (n := n + 1) (q := q) (by omega) (hs y hy)
  --> T : ∀ y ∈ s, (∀ (i : Fin 3), codes p0 p1 (own h p0 p1 y) y i < 127) ∧ Term h (n + 1) q (tl_cell p0 p1) (own h p0 p1 y) ((n + 1 - q) * len h (y - vec p0) + q * len h (y - vec p1)) (codes p0 p1 (own h p0 p1 y) y)
  have lt (y) : own h p0 p1 y < 2 := own_lt
  obtain ⟨Z, hZ⟩ : ∃ Z : Vec → _, ∀ y, codes p0 p1 (own h p0 p1 y) y = Z y := ⟨_, fun _ => rfl⟩
  --> Z : Vec → Fin 3 → ℕ;  hZ : ∀ (y : Vec), codes p0 p1 (own h p0 p1 y) y = Z y
  simp only [hZ, Term] at T fin
  --> fin : ∀ (side : ℕ) (z : Fin 3 → ℕ) {s' : Finset Vec} {c : ℝ}, side < 2 → (∀ (i : Fin 3), z i < 127) → (∀ (y : Vec), y ∈ s' ↔ y ∈ s ∧ own h p0 p1 y = side ∧ Z y = z) → …
  generalize own h p0 p1 = S at *
  --> S : Vec → ℕ;  lt : ∀ (y : Vec), S y < 2;  hZ : ∀ (y : Vec), codes p0 p1 (S y) y = Z y
  --> T : ∀ y ∈ s, (∀ (i : Fin 3), Z y i < 127) ∧ 0 < Z y 0 + Z y 1 + Z y 2 ∧ if Near (Z y 0) (Z y 1) (Z y 2) then 4294967296 - … < tl_tN h (n + 1) q (tl_cell p0 p1) (S y + 2 * Z y 0 + 16 * Z y 1 + 128 * Z y 2) else tl_tN h (n + 1) q (tl_cell p0 p1) (S y) = tl_vF h (n + 1) 1 ∧ 4294967296 - ((n + 1 - q) * len h (y - vec p0) + q * len h (y - vec p1)) < tl_tF h (n + 1) (64 * (64 + (Z y 0 + 1) / 2) + (Z y 1 + 1) / 2) (Z y 2)
  --> fin : ∀ (side : ℕ) (z : Fin 3 → ℕ) {s' : Finset Vec} {c : ℝ}, side < 2 → (∀ (i : Fin 3), z i < 127) → (∀ (y : Vec), y ∈ s' ↔ y ∈ s ∧ S y = side ∧ Z y = z) → …
  clear hZ hs
  rw [← div_one (∑ y ∈ s, g y), ← Complex.ofReal_one]
  --> ⊢ Avg 524288 (fun r => WP j (j + 1) (fun x => tl_site x j h (n + 1) q p0 p1 r) P) ((∑ y ∈ s, g y) / ↑1)
  refine (nodeN F hh (by omega) (by omega) cell_lt dom).avg (fun y => if Near (Z y 0) (Z y 1) (Z y 2) then S y + 2 * Z y 0 + 16 * Z y 1 + 128 * Z y 2 else S y)
    (fun y hy => ?_) (fun r e => by simpa [tl_site, e] using .const dead) fun r x p e t hp _ _ => ?_
  --> y : Vec;  hy : y ∈ s
  --> ⊢ tl_tN h (n + 1) q (tl_cell p0 p1) (if Near (Z y 0) (Z y 1) (Z y 2) then S y + 2 * Z y 0 + 16 * Z y 1 + 128 * Z y 2 else S y) ≠ 0
  · have t := (T y hy).2.2
    --> t : if Near (Z y 0) (Z y 1) (Z y 2) then 4294967296 - ((n + 1 - q) * len h (y - vec p0) + q * len h (y - vec p1)) < tl_tN h (n + 1) q (tl_cell p0 p1) (S y + 2 * Z y 0 + 16 * Z y 1 + 128 * Z y 2) else tl_tN h (n + 1) q (tl_cell p0 p1) (S y) = tl_vF h (n + 1) 1 ∧ 4294967296 - ((n + 1 - q) * len h (y - vec p0) + q * len h (y - vec p1)) < tl_tF h (n + 1) (64 * (64 + (Z y 0 + 1) / 2) + (Z y 1 + 1) / 2) (Z y 2)
    split_ifs at t ⊢
    --> h✝ : Near (Z y 0) (Z y 1) (Z y 2)
    --> t : 4294967296 - ((n + 1 - q) * len h (y - vec p0) + q * len h (y - vec p1)) < tl_tN h (n + 1) q (tl_cell p0 p1) (S y + 2 * Z y 0 + 16 * Z y 1 + 128 * Z y 2)
    --> ⊢ tl_tN h (n + 1) q (tl_cell p0 p1) (S y + 2 * Z y 0 + 16 * Z y 1 + 128 * Z y 2) ≠ 0
    exacts [t.ne_bot, t.1 ▸ vF_ne]
  --> r x : ℕ;  p : ℝ;  e : tl_pN h (n + 1) q (tl_cell p0 p1) r = x + 1
  --> t : tl_tN h (n + 1) q (tl_cell p0 p1) x ≠ 0
  --> hp : ↑(tl_fN h (n + 1) q (tl_cell p0 p1) x) = ↑524288 * p;  x✝¹ : 0 < p
  --> x✝ : tl_ex (tl_tN h (n + 1) q (tl_cell p0 p1) x) ≤ p * tl_ex (tl_X h (min (tl_cell p0 p1) 1) (n + 1))
  --> ⊢ WP j (j + 1) … P ((∑ o ∈ s with (if Near (Z o 0) (Z o 1) (Z o 2) then S o + 2 * Z o 0 + 16 * Z o 1 + 128 * Z o 2 else S o) = x, g o) / ↑(1 * p))
  simp only [tl_site, e, Nat.succ_ne_zero, if_false, Nat.add_sub_cancel, tl_around]
  --> ⊢ WP j (j + 1) (fun x_1 => if x < 2 then tl_farR h (n + 1) x (if x % 2 = 0 then p0 else p1) (if x % 2 = 0 then p1 else p0) (randint x_1 j 9223372036854775808) else 2 * tl_move (if x % 2 = 0 then p0 else p1) (if x % 2 = 0 then p1 else p0) (x / 2 % 8) (x / 16 % 8) (x / 128) + x % 2) P …
  have N := tN_near t
  --> N : Near (x / 2 % 8) (x / 16 % 8) (x / 128)
  have vec3 (z : Fin 3 → ℕ) (a b c) : z = ![a, b, c] ↔ z 0 = a ∧ z 1 = b ∧ z 2 = c := by simp [funext_iff, Fin.forall_fin_succ]
  by_cases hx : x < 2 <;> simp only [hx, if_true, if_false]
  swap
  --> hx : ¬x < 2  ⊢ WP j (j + 1) (fun x_1 => …) P …
  · refine .const (fin _ ![x / 2 % 8, x / 16 % 8, x / 128] (by omega) (by simp [Fin.forall_fin_succ]; omega) (fun y => ?_) ?_)
    --> y : Vec  ⊢ y ∈ {o ∈ s | …} ↔ y ∈ s ∧ S y = x % 2 ∧ Z y = ![x / 2 % 8, x / 16 % 8, x / 128]
    · rw [mem_filter, vec3]
      --> ⊢ y ∈ s ∧ (if Near (Z y 0) (Z y 1) (Z y 2) then S y + 2 * Z y 0 + 16 * Z y 1 + 128 * Z y 2 else S y) = x ↔ y ∈ s ∧ S y = x % 2 ∧ Z y 0 = x / 2 % 8 ∧ Z y 1 = x / 16 % 8 ∧ Z y 2 = x / 128
      refine and_congr_right' ⟨fun e => ?_, fun e => ?_⟩
      --> e : (if Near (Z y 0) (Z y 1) (Z y 2) then S y + 2 * Z y 0 + 16 * Z y 1 + 128 * Z y 2 else S y) = x
      --> ⊢ S y = x % 2 ∧ Z y 0 = x / 2 % 8 ∧ Z y 1 = x / 16 % 8 ∧ Z y 2 = x / 128
      · split_ifs at e with c; /-> c : Near (Z y 0) (Z y 1) (Z y 2);  e : S y + 2 * Z y 0 + 16 * Z y 1 + 128 * Z y 2 = x -/ exacts [by om (lt y) e c.1 c.2.1, by om (lt y) e hx]
      --> e : S y = x % 2 ∧ Z y 0 = x / 2 % 8 ∧ Z y 1 = x / 16 % 8 ∧ Z y 2 = x / 128
      --> ⊢ (if Near (Z y 0) (Z y 1) (Z y 2) then S y + 2 * Z y 0 + 16 * Z y 1 + 128 * Z y 2 else S y) = x
      · simp only [e, if_pos N]; /-> ⊢ x % 2 + 2 * (x / 2 % 8) + 16 * (x / 16 % 8) + 128 * (x / 128) = x -/ omega
    --> ⊢ 1 * p = tl_aroundP h (n + 1) q (tl_cell p0 p1) (x % 2) (![x / 2 % 8, x / 16 % 8, x / 128] 0) (![x / 2 % 8, x / 16 % 8, x / 128] 1) (![x / 2 % 8, x / 16 % 8, x / 128] 2) / 524288
    · simp [tl_aroundP, if_pos N, show x % 2 + 2 * (x / 2 % 8) + 16 * (x / 16 % 8) + 128 * (x / 128) = x by omega, hp]
  --> hx : x < 2  ⊢ WP j (j + 1) (fun x_1 => …) P …
  rw [Nat.mod_eq_of_lt hx]
  --> ⊢ WP j (j + 1) (fun x_1 => tl_farR h (n + 1) x (if x = 0 then p0 else p1) (if x = 0 then p1 else p0) (randint x_1 j 9223372036854775808)) P …
  pr_bind
  --> ⊢ WP j (j + 1) (andThen (fun d => randint d j 9223372036854775808) fun r d => tl_farR h (n + 1) x (if x = 0 then p0 else p1) (if x = 0 then p1 else p0) r) P …
  refine .rand (.split3 2097152 2097152 2097152 (fun a b c => WP _ _ (fun _ => tl_far _ _ _ _ _ a b c) P) ?_)
  --> ⊢ Avg 2097152 (fun x_1 => Avg 2097152 fun y => Avg 2097152 fun c => WP (j + 1) (j + 1) (fun x_2 => tl_far h (n + 1) x (if x = 0 then p0 else p1) (if x = 0 then p1 else p0) x_1 y c) P) …
  refine (nodeF F hh hn (.inl rfl)).avg (Z · 0) (fun y hy => ?_) (fun r e => .const fun _ => .const fun _ => .const (by simpa [tl_far, e])) fun r0 z0 q0 e0 t0 f0 _ _ => ?_
  --> y : Vec
  --> hy : y ∈ {o ∈ s | (if Near (Z o 0) (Z o 1) (Z o 2) then S o + 2 * Z o 0 + 16 * Z o 1 + 128 * Z o 2 else S o) = x}
  --> ⊢ tl_tF h (n + 1) 1 (Z y 0) ≠ 0
  · simp [tF_eq ((T y (mem_filter.1 hy).1).1 0), vF_ne]
  --> r0 z0 : ℕ;  q0 : ℝ;  e0 : tl_pF h (n + 1) 1 r0 = z0 + 1;  t0 : tl_tF h (n + 1) 1 z0 ≠ 0
  --> f0 : ↑(tl_fF h (n + 1) 1 z0) = ↑2097152 * q0;  x✝¹ : 0 < q0
  --> x✝ : tl_ex (tl_tF h (n + 1) 1 z0) ≤ q0 * tl_ex (tl_vF h (n + 1) 1)
  --> ⊢ Avg 2097152 (fun y => Avg 2097152 fun c => WP (j + 1) (j + 1) (fun x_1 => tl_far h (n + 1) x (if x = 0 then p0 else p1) (if x = 0 then p1 else p0) r0 y c) P) ((∑ o ∈ {o ∈ s | …} with Z o 0 = z0, g o) / ↑(1 * p * q0))
  replace t0 := tF_lt t0
  --> t0 : z0 < 127
  refine (nodeF F hh hn (u := 64 + (z0 + 1) / 2) (by omega)).avg (Z · 1) (fun y hy => ?_) (fun r e => .const fun _ => .const (by simpa [tl_far, e0, e])) fun r1 z1 q1 e1 t1 f1 _ _ => ?_
  --> y : Vec
  --> hy : y ∈ {o ∈ {o ∈ s | (if Near (Z o 0) (Z o 1) (Z o 2) then S o + 2 * Z o 0 + 16 * Z o 1 + 128 * Z o 2 else S o) = x} | Z o 0 = z0}
  --> ⊢ tl_tF h (n + 1) (64 + (z0 + 1) / 2) (Z y 1) ≠ 0
  · simp only [mem_filter] at hy
    --> hy : (y ∈ s ∧ (if Near (Z y 0) (Z y 1) (Z y 2) then S y + 2 * Z y 0 + 16 * Z y 1 + 128 * Z y 2 else S y) = x) ∧ Z y 0 = z0
    exact tF_eq ((T y hy.1.1).1 1) (u := 64 + (z0 + 1) / 2) (by omega) ▸ vF_ne
  --> r1 z1 : ℕ;  q1 : ℝ;  e1 : tl_pF h (n + 1) (64 + (z0 + 1) / 2) r1 = z1 + 1
  --> t1 : tl_tF h (n + 1) (64 + (z0 + 1) / 2) z1 ≠ 0
  --> f1 : ↑(tl_fF h (n + 1) (64 + (z0 + 1) / 2) z1) = ↑2097152 * q1;  x✝¹ : 0 < q1
  --> x✝ : tl_ex (tl_tF h (n + 1) (64 + (z0 + 1) / 2) z1) ≤ q1 * tl_ex (tl_vF h (n + 1) (64 + (z0 + 1) / 2))
  --> ⊢ Avg 2097152 (fun c => WP (j + 1) (j + 1) (fun x_1 => tl_far h (n + 1) x (if x = 0 then p0 else p1) (if x = 0 then p1 else p0) r0 r1 c) P) ((∑ o ∈ {o ∈ … | Z o 0 = z0} with Z o 1 = z1, g o) / ↑(1 * p * q0 * q1))
  replace t1 := tF_lt t1
  --> t1 : z1 < 127
  refine (nodeF F hh hn (u := 64 * (64 + (z0 + 1) / 2) + (z1 + 1) / 2) (by omega)).avg (Z · 2) (fun y hy => ?_)
    (fun r e => .const (by simpa [tl_far, e0, e1, e])) fun r2 z2 q2 e2 t2 f2 _ _ => .const ?_
  --> y : Vec
  --> hy : y ∈ {o ∈ {o ∈ {o ∈ s | (if Near (Z o 0) (Z o 1) (Z o 2) then S o + 2 * Z o 0 + 16 * Z o 1 + 128 * Z o 2 else S o) = x} | Z o 0 = z0} | Z o 1 = z1}
  --> ⊢ tl_tF h (n + 1) (64 * (64 + (z0 + 1) / 2) + (z1 + 1) / 2) (Z y 2) ≠ 0
  · simp only [mem_filter] at hy
    --> hy : ((y ∈ s ∧ (if Near (Z y 0) (Z y 1) (Z y 2) then S y + 2 * Z y 0 + 16 * Z y 1 + 128 * Z y 2 else S y) = x) ∧ Z y 0 = z0) ∧ Z y 1 = z1
    obtain ⟨⟨⟨hy, e⟩, rfl⟩, rfl⟩ := hy
    --> hy : y ∈ s
    --> e : (if Near (Z y 0) (Z y 1) (Z y 2) then S y + 2 * Z y 0 + 16 * Z y 1 + 128 * Z y 2 else S y) = x
    --> e0 : tl_pF h (n + 1) 1 r0 = Z y 0 + 1;  f0 : ↑(tl_fF h (n + 1) 1 (Z y 0)) = ↑2097152 * q0
    --> x✝¹ : tl_ex (tl_tF h (n + 1) 1 (Z y 0)) ≤ q0 * tl_ex (tl_vF h (n + 1) 1);  t0 : Z y 0 < 127
    --> t1 : Z y 1 < 127;  e1 : tl_pF h (n + 1) (64 + (Z y 0 + 1) / 2) r1 = Z y 1 + 1
    --> f1 : ↑(tl_fF h (n + 1) (64 + (Z y 0 + 1) / 2) (Z y 1)) = ↑2097152 * q1
    --> x✝ : tl_ex (tl_tF h (n + 1) (64 + (Z y 0 + 1) / 2) (Z y 1)) ≤ q1 * tl_ex (tl_vF h (n + 1) (64 + (Z y 0 + 1) / 2))
    --> ⊢ tl_tF h (n + 1) (64 * (64 + (Z y 0 + 1) / 2) + (Z y 1 + 1) / 2) (Z y 2) ≠ 0
    obtain ⟨-, a, t⟩ := T y hy
    --> a : 0 < Z y 0 + Z y 1 + Z y 2
    --> t : if Near (Z y 0) (Z y 1) (Z y 2) then 4294967296 - ((n + 1 - q) * len h (y - vec p0) + q * len h (y - vec p1)) < tl_tN h (n + 1) q (tl_cell p0 p1) (S y + 2 * Z y 0 + 16 * Z y 1 + 128 * Z y 2) else tl_tN h (n + 1) q (tl_cell p0 p1) (S y) = tl_vF h (n + 1) 1 ∧ 4294967296 - ((n + 1 - q) * len h (y - vec p0) + q * len h (y - vec p1)) < tl_tF h (n + 1) (64 * (64 + (Z y 0 + 1) / 2) + (Z y 1 + 1) / 2) (Z y 2)
    split_ifs at e t
    --> h✝ : Near (Z y 0) (Z y 1) (Z y 2);  e : S y + 2 * Z y 0 + 16 * Z y 1 + 128 * Z y 2 = x
    --> t : 4294967296 - ((n + 1 - q) * len h (y - vec p0) + q * len h (y - vec p1)) < tl_tN h (n + 1) q (tl_cell p0 p1) (S y + 2 * Z y 0 + 16 * Z y 1 + 128 * Z y 2)
    exacts [by omega, t.2.ne_bot]
  --> r2 z2 : ℕ;  q2 : ℝ;  e2 : tl_pF h (n + 1) (64 * (64 + (z0 + 1) / 2) + (z1 + 1) / 2) r2 = z2 + 1
  --> t2 : tl_tF h (n + 1) (64 * (64 + (z0 + 1) / 2) + (z1 + 1) / 2) z2 ≠ 0
  --> f2 : ↑(tl_fF h (n + 1) (64 * (64 + (z0 + 1) / 2) + (z1 + 1) / 2) z2) = ↑2097152 * q2;  x✝¹ : 0 < q2
  --> x✝ : tl_ex (tl_tF h (n + 1) (64 * (64 + (z0 + 1) / 2) + (z1 + 1) / 2) z2) ≤ q2 * tl_ex (tl_vF h (n + 1) (64 * (64 + (z0 + 1) / 2) + (z1 + 1) / 2))
  --> ⊢ P (tl_far h (n + 1) x (if x = 0 then p0 else p1) (if x = 0 then p1 else p0) r0 r1 r2) ((∑ o ∈ {o ∈ … | Z o 1 = z1} with Z o 2 = z2, g o) / ↑(1 * p * q0 * q1 * q2))
  have l := And.intro t0 (And.intro t1 (tF_lt t2))
  --> l : z0 < 127 ∧ z1 < 127 ∧ z2 < 127
  have far : ¬Near z0 z1 z2 := fun c => t2 ((tF_last l).trans (if_pos c))
  simp only [tl_far, e0, e1, e2, Nat.add_sub_cancel, Nat.succ_ne_zero, or_self, if_false]
  --> ⊢ P (2 * tl_move (if x = 0 then p0 else p1) (if x = 0 then p1 else p0) z0 z1 z2 + x) …
  refine fin x ![z0, z1, z2] hx (by simpa [Fin.forall_fin_succ] using l) (fun y => ?_) ?_
  --> y : Vec  ⊢ y ∈ {o ∈ … | Z o 2 = z2} ↔ y ∈ s ∧ S y = x ∧ Z y = ![z0, z1, z2]
  · simp only [mem_filter, vec3, and_assoc]
    --> ⊢ y ∈ s ∧ (if Near (Z y 0) (Z y 1) (Z y 2) then S y + 2 * Z y 0 + 16 * Z y 1 + 128 * Z y 2 else S y) = x ∧ Z y 0 = z0 ∧ Z y 1 = z1 ∧ Z y 2 = z2 ↔ y ∈ s ∧ S y = x ∧ Z y 0 = z0 ∧ Z y 1 = z1 ∧ Z y 2 = z2
    exact and_congr_right' (and_congr_left fun e => by simp only [e, if_neg far])
  --> ⊢ 1 * p * q0 * q1 * q2 = tl_aroundP h (n + 1) q (tl_cell p0 p1) x (![z0, z1, z2] 0) (![z0, z1, z2] 1) (![z0, z1, z2] 2) / 524288
  · simp [tl_aroundP, if_neg far, hp, f0, f1, f2]; /-> ⊢ p * q0 * q1 * q2 = 524288 * p * (2097152 * q0) * (2097152 * q1 * (2097152 * q2)) / 9223372036854775808 / 524288 -/ ring

omit F hh hn dom

def Alive {α : Type} (P : α → ℂ → Prop) : Option α → ℂ → Prop
  | none, u => u = 0
  | some a, u => P a u

theorem keep_le {c : ℕ → ℕ} {x0 x1 x2} (hq : 1 < q ∧ q ≤ 3) (hc : ∀ i < q, tl_cost h p (tl_sel i x0 x1 x2 0) = c i) (r) :
    q * dec (∑ i ∈ range q, c i + r) * 1048576 ≤ tl_keep h q p x0 x1 x2 r * ∑ i ∈ range q, dec (q * c i) := by
  have pos := dec_pos
  --> pos : ∀ (n : ℕ), 0 < dec n
  obtain ⟨i, hi, le, e⟩ : ∃ i < q, q * c i ≤ ∑ i ∈ range q, c i ∧
      tl_keep h q p x0 x1 x2 r = min (q * tl_down (∑ i ∈ range q, c i + r - q * c i) / 1048576 + 1) 1048576 := by
    obtain ⟨i, hi, le⟩ := exists_min_image (range q) c ⟨0, by grind⟩
    --> i : ℕ;  hi : i ∈ range q;  le : ∀ x' ∈ range q, c i ≤ c x'
    refine ⟨i, mem_range.1 hi, by simpa using card_nsmul_le_sum _ _ _ le, ?_⟩
    --> ⊢ tl_keep h q p x0 x1 x2 r = min (q * tl_down (∑ i ∈ range q, c i + r - q * c i) / 1048576 + 1) 1048576
    obtain rfl | rfl : q = 2 ∨ q = 3 := by omega
    --> ⊢ tl_keep h 2 p x0 x1 x2 r = min (2 * tl_down (∑ i ∈ range 2, c i + r - 2 * c i) / 1048576 + 1) 1048576
    all_goals
      simp only [mem_range, Nat.forall_lt_succ_right] at le hc hi
      simp [tl_sel] at hc
      simp only [tl_keep, sum_range_succ, hc]
      refine congrArg (fun x => min (_ * tl_down x / 1048576 + 1) 1048576) ?_
      interval_cases i <;> simp <;> omega
  rw [e, Nat.cast_min, min_mul_of_nonneg _ _ (sum_nonneg fun _ _ => (pos _).le)]
  --> ⊢ … ≤ min (↑(q * tl_down (∑ i ∈ range q, c i + r - q * c i) / 1048576 + 1) * ∑ i ∈ range q, dec (q * c i)) (↑1048576 * ∑ i ∈ range q, dec (q * c i))
  refine le_min ?_ ?_
  --> ⊢ … ≤ … * ∑ i ∈ range q, dec (q * c i)
  · obtain ⟨k, hk⟩ := Nat.exists_eq_add_of_le (le_add_right (c := r) le)
    --> k : ℕ;  hk : ∑ i ∈ range q, c i + r = q * c i + k
    have := pos (q * c i)
    --> this : 0 < dec (q * c i)
    grw [← single_le_sum (fun i _ => (pos (q * c i)).le) (mem_range.2 hi), hk, Nat.add_sub_cancel_left, dec_add]
    --> ⊢ ↑q * (dec (q * c i) * dec k) * 1048576 ≤ ↑(q * tl_down k / 1048576 + 1) * dec (q * c i)
    have a := le_div_succ (q * tl_down k) (b := 1048576) (by simp)
    --> a : ↑(q * tl_down k) ≤ ↑1048576 * ↑(q * tl_down k / 1048576 + 1)
    grw [Nat.cast_mul, ← le_down] at a
    --> a : ↑q * (1099511627776 * dec k) ≤ ↑1048576 * ↑(q * tl_down k / 1048576 + 1)
    generalize q * tl_down k / 1048576 + 1 = f at a
    --> f : ℕ;  a : ↑q * (1099511627776 * dec k) ≤ ↑1048576 * ↑f
    --> ⊢ ↑q * (dec (q * c i) * dec k) * 1048576 ≤ ↑f * dec (q * c i)
    rw [Nat.cast_ofNat] at a
    --> a : ↑q * (1099511627776 * dec k) ≤ 1048576 * ↑f
    linarith only [mul_le_mul_of_nonneg_left a this.le]
  --> ⊢ ↑q * dec (∑ i ∈ range q, c i + r) * 1048576 ≤ ↑1048576 * ∑ i ∈ range q, dec (q * c i)
  grw [dec_anti (Nat.le_add_right _ r)]
  --> ⊢ ↑q * dec (∑ i ∈ range q, c i) * 1048576 ≤ ↑1048576 * ∑ i ∈ range q, dec (q * c i)
  obtain rfl | rfl : q = 2 ∨ q = 3 := by omega
  --> ⊢ ↑2 * dec (∑ i ∈ range 2, c i) * 1048576 ≤ ↑1048576 * ∑ i ∈ range 2, dec (2 * c i)
  all_goals simp [sum_range_succ, dec_add, dec_mul]
  --> ⊢ 2 * (dec (c 0) * dec (c 1)) * 1048576 ≤ 1048576 * (dec (c 0) ^ 2 + dec (c 1) ^ 2)
  · linarith [sq_nonneg (dec (c 0) - dec (c 1))]
  --> hq : 1 < 3 ∧ 3 ≤ 3;  hc : ∀ i < 3, tl_cost h p (tl_sel i x0 x1 x2 0) = c i;  hi : i < 3
  --> le : 3 * c i ≤ ∑ i ∈ range 3, c i
  --> e : tl_keep h 3 p x0 x1 x2 r = min (3 * tl_down (∑ i ∈ range 3, c i + r - 3 * c i) / 1048576 + 1) 1048576
  --> ⊢ 3 * (dec (c 0) * dec (c 1) * dec (c 2)) * 1048576 ≤ 1048576 * (dec (c 0) ^ 3 + dec (c 1) ^ 3 + dec (c 2) ^ 3)
  · have (a b c : ℝ) (_ : 0 < a) (_ : 0 < b) (_ : 0 < c) : 0 ≤ (a + b + c) * ((a - b) ^ 2 + (b - c) ^ 2 + (a - c) ^ 2) := by positivity
    linarith [this _ _ _ (pos (c 0)) (pos (c 1)) (pos (c 2))]

variable (h n m) (X : ℕ → ℕ)

def three {α : Type} (f : ℕ → ℕ → ℕ → α) : α :=
  f (X m) (if 1 < min (n - m) 3 then X (m + 1) else 0) (if 2 < min (n - m) 3 then X (m + 2) else 0)

def kept (y : ℕ) : ℕ := if min (n - m) 3 ≤ 1 then 1048576 else
  three n m X (tl_keep h (min (n - m) 3) y) (∑ i ∈ range (n - m - 3), tl_cost h y (X (m + 3 + i)))

def propose (j a r : ℕ) (d : Draw) : ℕ := tl_site d (j + 12) h (min n 4) (min (n - m) 3) (X 0) (three n m X (tl_sel a) 0) r

/-- The site and weight of a vertex whose `n` lines come from the sites `X`. -/
def spot (ok : ℕ → ℕ) (j r : ℕ) (d : Draw) : Option (ℕ × ℝ) :=
  let a := tl_rand d (j + 11) (min (n - m) 3)
  let z := propose h n m X j a r d
  if z / 2 ≠ 0 ∧ z % 2 = tl_owner h (z / 2) (X 0) (three n m X (tl_sel a) 0) ∧ ok (z / 2) ≠ 0 then
    if tl_coin d (j + 13) (kept h n m X (z / 2)) = 0 then none
    else some (z / 2, three n m X (tl_siteW h (min n 4) (min (n - m) 3) a (z / 2) (kept h n m X (z / 2)) (X 0)))
  else none

variable {h n m X}

theorem three_sel {a} (ha : a < min (n - m) 3) : three n m X (tl_sel a) 0 = X (m + a) := by
  obtain rfl | rfl | rfl : a = 0 ∨ a = 1 ∨ a = 2 := by omega
  --> ⊢ three n m X (tl_sel 0) 0 = X (m + 0)
  exacts [rfl, if_pos ha, if_pos ha]

theorem kept_le (hm : m < n) (hq : min (n - m) 3 = q) (p) : q * dec (∑ i ∈ range (n - m), tl_cost h p (X (m + i))) * 1048576 ≤
    kept h n m X p * ∑ i ∈ range q, dec (q * tl_cost h p (X (m + i))) := by
  rw [kept, hq]
  --> ⊢ … ≤ ↑(if q ≤ 1 then 1048576 else three n m X (tl_keep h q p) (∑ i ∈ range (n - m - 3), tl_cost h p (X (m + 3 + i)))) * …
  split_ifs
  --> h✝ : q ≤ 1  ⊢ … ≤ ↑1048576 * …
  · simp [show q = 1 ∧ n - m = 1 by omega, mul_comm]
  --> h✝ : ¬q ≤ 1  ⊢ … ≤ ↑(three n m X (tl_keep h q p) …) * …
  refine le_trans (le_of_eq ?_) (keep_le (by omega) (fun i hi => congrArg _ (three_sel (hq ▸ hi))) _)
  --> ⊢ … = ↑q * dec (∑ i ∈ range q, tl_cost h p (X (m + i)) + ∑ i ∈ range (n - m - 3), tl_cost h p (X (m + 3 + i))) * 1048576
  obtain a | ⟨rfl, a⟩ : n - m = q ∧ q ≤ 3 ∨ q = 3 ∧ n - m = 3 + (n - m - 3) := by omega
  · simp [a]
  --> ⊢ ↑3 * … * 1048576 = ↑3 * dec (∑ i ∈ range 3, tl_cost h p (X (m + i)) + …) * 1048576
  · nth_rw 1 [a]; /-> ⊢ ↑3 * dec (∑ i ∈ range (3 + (n - m - 3)), tl_cost h p (X (m + i))) * 1048576 = … -/ simp only [sum_range_add, add_assoc]

include F hh in
theorem spot_wp {ok mode} (j) (hm : m < n ∧ (m = 0 → n = 1)) (hX : ∀ i < m, X i = X 0) (hb : ∀ i, Bd 30000 (X i))
    (hmode : mode = 0 ∨ mode = 1 ∧ ∀ a < n - m, vec (X 0) ≠ vec (X (m + a))) (s : Finset Vec)
    (hs : ∀ y ∈ s, ∀ i < n, y - vec (X i) ∈ reach) (hok : ∀ p, ok p ≠ 0 ↔ vec p ∈ s) (g : Vec → ℂ) :
    Avg 524288 (fun r => WP (j + 11) (j + 14) (spot h n m X ok j r) <| Alive fun x u => x.1 ≠ 0 ∧ vec x.1 ∈ s ∧ u = x.2 * g (vec x.1) ∧
      |x.2| * dec (∑ i ∈ range n, tl_cost h x.1 (X i)) ≤ tl_ex (tl_X h mode (min n 4))) (∑ y ∈ s, g y) := by
  obtain ⟨q, hq⟩ : ∃ q, min (n - m) 3 = q := ⟨_, rfl⟩
  obtain ⟨k, hk⟩ : ∃ k, min n 4 = k + 1 := ⟨min n 4 - 1, by omega⟩
  have sel {a} (ha : a < q) := three_sel (X := X) (hq ▸ ha)
  --> sel : ∀ {a : ℕ}, a < q → three n m X (tl_sel a) 0 = X (m + a)
  let c (y i) := dec (q * len h (y - vec (X (m + i))))
  have pos (y) : 0 < ∑ i ∈ range q, c y i := sum_pos (fun _ _ => dec_pos _) ⟨0, mem_range.2 (by omega)⟩
  have : ∑ y ∈ s, g y = ∑ a ∈ range q, ∑ y ∈ s, (c y a / ∑ i ∈ range q, c y i : ℝ) * g y := by
    rw [sum_comm]; simp only [← sum_mul, ← Complex.ofReal_sum, ← sum_div, div_self (pos _).ne']; /-> ⊢ ∑ y ∈ s, g y = ∑ x ∈ s, ↑1 * g x -/ simp
  unfold spot
  simp only [this, hq]
  pr_bind (tl_rand · _ _)
  refine (WP.uniform _ (by omega) _).bindAvg fun a u ⟨ha, e⟩ => ?_
  --> a : ℕ;  u : ℂ;  x✝ : a < q ∧ u = ↑q * ∑ y ∈ s, ↑(c y a / ∑ i ∈ range q, c y i) * g y;  ha : a < q
  --> e : u = ↑q * ∑ y ∈ s, ↑(c y a / ∑ i ∈ range q, c y i) * g y  ⊢ (long)
  simp only [e, propose, hq, hk, sel ha, mul_sum]
  have dom : 0 < q ∧ (q < k + 1 ∨ q = 1 ∧ k + 1 = 1 ∧ tl_cell (X 0) (X (m + a)) = 0) := by
    have : m + a = 0 → tl_cell (X 0) (X (m + a)) = 0 := fun e => cell_zero.2 (by rw [e])
    omega
  replace hs (y hy) := And.intro (hs y hy 0 (by omega)) (hs y hy (m + a) (by omega))
  --> hs : ∀ y ∈ s, y - vec (X 0) ∈ reach ∧ y - vec (X (m + a)) ∈ reach  ⊢ (long)
  refine (site_wp F hh (by omega) dom (j + 12) (hb _) (hb _) s hs _).imp fun r u w => ?_
  --> x✝ : a < q ∧ u✝ = ↑q * ∑ y ∈ s, ↑(c y a / ∑ i ∈ range q, c y i) * g y
  --> e : u✝ = ↑q * ∑ y ∈ s, ↑(c y a / ∑ i ∈ range q, c y i) * g y;  r : ℕ
  --> w : WP (j + 12) (j + 12 + 1) (fun x => tl_site x (j + 12) h (k + 1) q (X 0) (X (m + a)) r) (fun z u => u = if z / 2 ≠ 0 ∧ z % 2 = tl_owner h (z / 2) (X 0) (X (m + a)) ∧ vec (z / 2) ∈ s then ↑q * (↑(c (vec (z / 2)) a / ∑ i ∈ range q, c (vec (z / 2)) i) * g (vec (z / 2))) / ↑(tl_siteP h (k + 1) q (X 0) (X (m + a)) (z / 2) / 524288) else 0) u
  --> ⊢ (long)
  pr_bind (tl_site · _ _ _ _ _ _ _)
  refine w.bind fun z u e => ?_
  --> x✝ : a < q ∧ u✝¹ = ↑q * ∑ y ∈ s, ↑(c y a / ∑ i ∈ range q, c y i) * g y
  --> e✝ : u✝¹ = ↑q * ∑ y ∈ s, ↑(c y a / ∑ i ∈ range q, c y i) * g y;  w : WP (j + 12) (j + 12 + 1) … … u✝
  --> z : ℕ
  --> e : u = if z / 2 ≠ 0 ∧ z % 2 = tl_owner h (z / 2) (X 0) (X (m + a)) ∧ vec (z / 2) ∈ s then ↑q * (↑(c (vec (z / 2)) a / ∑ i ∈ range q, c (vec (z / 2)) i) * g (vec (z / 2))) / ↑(tl_siteP h (k + 1) q (X 0) (X (m + a)) (z / 2) / 524288) else 0
  --> ⊢ WP (j + 12 + 1) (j + 14) (fun d => if z / 2 ≠ 0 ∧ z % 2 = tl_owner h (z / 2) (X 0) (X (m + a)) ∧ ok (z / 2) ≠ 0 then if tl_coin d (j + 13) (kept h n m X (z / 2)) = 0 then none else some (z / 2, three n m X (tl_siteW h (k + 1) q a (z / 2) (kept h n m X (z / 2)) (X 0))) else none) (Alive fun x u => x.1 ≠ 0 ∧ vec x.1 ∈ s ∧ u = ↑x.2 * g (vec x.1) ∧ … ≤ tl_ex (tl_X h mode (k + 1))) u
  simp only [e, hok]
  --> ⊢ WP (j + 12 + 1) (j + 14) (fun d => if z / 2 ≠ 0 ∧ … ∧ vec (z / 2) ∈ s then … else none) … (if z / 2 ≠ 0 ∧ z % 2 = tl_owner h (z / 2) (X 0) (X (m + a)) ∧ vec (z / 2) ∈ s then ↑q * (↑(c (vec (z / 2)) a / ∑ i ∈ range q, c (vec (z / 2)) i) * g (vec (z / 2))) / ↑(tl_siteP h (k + 1) q (X 0) (X (m + a)) (z / 2) / 524288) else 0)
  generalize z / 2 = p
  --> p : ℕ  ⊢ (long)
  split_ifs with hp
  swap; /-> hp : ¬(p ≠ 0 ∧ z % 2 = tl_owner h p (X 0) (X (m + a)) ∧ vec p ∈ s)  ⊢ WP (j + 12 + 1) (j + 14) (fun d => none) … 0 -/ exact .const rfl
  --> hp : p ≠ 0 ∧ z % 2 = tl_owner h p (X 0) (X (m + a)) ∧ vec p ∈ s
  --> ⊢ WP (j + 12 + 1) (j + 14) (fun d => if tl_coin d (j + 13) (kept h n m X p) = 0 then none else some (p, three n m X (tl_siteW h (k + 1) q a p (kept h n m X p) (X 0)))) … (↑q * (↑(c (vec p) a / ∑ i ∈ range q, c (vec p) i) * g (vec p)) / ↑(tl_siteP h (k + 1) q (X 0) (X (m + a)) p / 524288))
  obtain ⟨k0, k1⟩ : 0 < kept h n m X p ∧ kept h n m X p ≤ 1048576 := by unfold kept; /-> ⊢ (0 < if min (n - m) 3 ≤ 1 then 1048576 else three n m X (tl_keep h (min (n - m) 3) p) (∑ i ∈ range (n - m - 3), tl_cost h p (X (m + 3 + i)))) ∧ (if min (n - m) 3 ≤ 1 then 1048576 else three n m X (tl_keep h (min (n - m) 3) p) (∑ i ∈ range (n - m - 3), tl_cost h p (X (m + 3 + i)))) ≤ 1048576 -/ split_ifs <;> simp [three, tl_keep]
  refine (WP.coin (j + 13) _ k0 k1).map (fun r => if r = 0 then _ else _) fun r u e => ?_
  --> x✝ : a < q ∧ u✝² = ↑q * ∑ y ∈ s, ↑(c y a / ∑ i ∈ range q, c y i) * g y
  --> e✝¹ : u✝² = ↑q * ∑ y ∈ s, ↑(c y a / ∑ i ∈ range q, c y i) * g y
  --> w : WP (j + 12) (j + 12 + 1) (fun x => tl_site x (j + 12) h (k + 1) q (X 0) (X (m + a)) r✝) … u✝¹
  --> e✝ : u✝ = if z / 2 ≠ 0 ∧ z % 2 = tl_owner h (z / 2) (X 0) (X (m + a)) ∧ vec (z / 2) ∈ s then ↑q * (↑(c (vec (z / 2)) a / ∑ i ∈ range q, c (vec (z / 2)) i) * g (vec (z / 2))) / ↑(tl_siteP h (k + 1) q (X 0) (X (m + a)) (z / 2) / 524288) else 0
  --> e : u = if r = 0 then 0 else 1048576 / ↑(kept h n m X p) * (↑q * (↑(c (vec p) a / ∑ i ∈ range q, c (vec p) i) * g (vec p)) / ↑(tl_siteP h (k + 1) q (X 0) (X (m + a)) p / 524288))
  --> ⊢ Alive (fun x u => …) (if r = 0 then none else some (p, three n m X (tl_siteW h (k + 1) q a p (kept h n m X p) (X 0)))) u
  rw [e]; split_ifs; /-> h✝ : r = 0  ⊢ Alive … none 0 -/ rfl
  --> h✝ : ¬r = 0
  --> ⊢ Alive … (some …) (1048576 / ↑(kept h n m X p) * (↑q * (↑(c (vec p) a / ∑ i ∈ range q, c (vec p) i) * g (vec p)) / ↑(tl_siteP h (k + 1) q (X 0) (X (m + a)) p / 524288)))
  have pos := pos (vec p)
  --> pos : 0 < ∑ i ∈ range q, c (vec p) i
  have sh : three n m X (tl_share h q a p) = q * (c (vec p) a / ∑ i ∈ range q, c (vec p) i) := by
    unfold three at sel ⊢
    --> sel : ∀ {a : ℕ}, a < q → tl_sel a (X m) (if 1 < min (n - m) 3 then X (m + 1) else 0) (if 2 < min (n - m) 3 then X (m + 2) else 0) 0 = X (m + a)
    --> ⊢ tl_share h q a p (X m) (if 1 < min (n - m) 3 then X (m + 1) else 0) (if 2 < min (n - m) 3 then X (m + 2) else 0) = …
    by_cases e : q = 1
    --> e : q = 1
    · simp [e, tl_share, show a = 0 by omega, c, (dec_pos _).ne']
    --> e : ¬q = 1
    rw [tl_share, if_neg e, ← mul_div_assoc, ← div_div_eq_mul_div, sum_div]
    --> ⊢ ↑q / ∑ i ∈ range q, Real.exp ((↑(q * tl_cost h p (tl_sel a (X m) … … 0)) - ↑(q * tl_cost h p (tl_sel i (X m) (if 1 < min (n - m) 3 then X (m + 1) else 0) (if 2 < min (n - m) 3 then X (m + 2) else 0) 0))) / 1048576) = ↑q / ∑ i ∈ range q, c (vec p) i / c (vec p) a
    refine congrArg _ (sum_congr rfl fun i hi => ?_)
    --> i : ℕ;  hi : i ∈ range q  ⊢ … = c (vec p) i / c (vec p) a
    simp only [sel ha, sel (mem_range.1 hi), c, dec, cost_eq, ← Real.exp_sub]; /-> ⊢ Real.exp ((↑(q * len h (vec p - vec (X (m + a)))) - ↑(q * len h (vec p - vec (X (m + i))))) / 1048576) = Real.exp (-(↑(q * len h (vec p - vec (X (m + i)))) / 1048576) - -(↑(q * len h (vec p - vec (X (m + a)))) / 1048576)) -/ ring_nf
  unfold three at sh sel
  --> sel : ∀ {a : ℕ}, a < q → tl_sel a (X m) (if 1 < min (n - m) 3 then X (m + 1) else 0) (if 2 < min (n - m) 3 then X (m + 2) else 0) 0 = X (m + a)
  --> sh : tl_share h q a p (X m) (if 1 < min (n - m) 3 then X (m + 1) else 0) (if 2 < min (n - m) 3 then X (m + 2) else 0) = …
  simp only [Alive, three, tl_siteW, sh, sel ha]
  --> ⊢ p ≠ 0 ∧ vec p ∈ s ∧ 1048576 / ↑(kept h n m X p) * … = ↑(↑q * (c (vec p) a / ∑ i ∈ range q, c (vec p) i) * 549755813888 / (↑(kept h n m X p) * tl_siteP h (k + 1) q (X 0) (X (m + a)) p)) * g (vec p) ∧ |↑q * (c (vec p) a / ∑ i ∈ range q, c (vec p) i) * 549755813888 / (↑(kept h n m X p) * tl_siteP h (k + 1) q (X 0) (X (m + a)) p)| * dec (∑ x ∈ range n, tl_cost h p (X x)) ≤ tl_ex (tl_X h mode (k + 1))
  refine ⟨hp.1, hp.2.2, by push_cast; ring, le_trans ?_ (ex_mono (a := tl_X h (min (tl_cell (X 0) (X (m + a))) 1) (k + 1)) ?_)⟩
  --> ⊢ … ≤ tl_ex (tl_X h (min (tl_cell (X 0) (X (m + a))) 1) (k + 1))
  · have b := site_bound F hh (by omega) dom (hs _ hp.2.2)
    --> b : dec ((k + 1 - q) * tl_cost h p (X 0) + q * tl_cost h p (X (m + a))) ≤ tl_siteP h (k + 1) q (X 0) (X (m + a)) p / 524288 * tl_ex (tl_X h (min (tl_cell (X 0) (X (m + a))) 1) (k + 1))
    have P : 0 < tl_siteP h (k + 1) q (X 0) (X (m + a)) p := by simpa [ex_pos] using (dec_pos _).trans_le b
    have K := kept_le (h := h) (X := X) hm.1 hq p
    --> K : ↑q * dec (∑ i ∈ range (n - m), tl_cost h p (X (m + i))) * 1048576 ≤ ↑(kept h n m X p) * ∑ i ∈ range q, dec (q * tl_cost h p (X (m + i)))
    have le : (k + 1 - q) * tl_cost h p (X 0) + ∑ i ∈ range (n - m), tl_cost h p (X (m + i)) ≤ ∑ i ∈ range n, tl_cost h p (X i) := by
      conv_rhs => rw [← Nat.add_sub_cancel' hm.1.le, sum_range_add, sum_const_nat fun i hi => congrArg _ (hX i (mem_range.1 hi)), card_range]
      --> ⊢ … ≤ m * tl_cost h p (X 0) + ∑ x ∈ range (n - m), tl_cost h p (X (m + x))
      gcongr; /-> ⊢ k + 1 - q ≤ m -/ omega
    simp only [c, ← cost_eq] at pos ⊢
    --> pos : 0 < ∑ x ∈ range q, dec (q * tl_cost h p (X (m + x)))
    --> ⊢ |↑q * (dec (q * tl_cost h p (X (m + a))) / ∑ x ∈ range q, dec (q * tl_cost h p (X (m + x)))) * 549755813888 / …| * … ≤ …
    have (q a S f P x y e : ℝ) (_ : 0 ≤ q) (_ : 0 < a) (_ : 0 < x) (_ : 0 < S) (_ : 0 < f) (_ : 0 < P) (K : q * y * 1048576 ≤ f * S)
        (b : x * a ≤ P / 524288 * e) : |q * (a / S) * 549755813888 / (f * P)| * (x * y) ≤ e := by
      clear! n m c F
      have := mul_le_mul K b (by positivity) (by positivity)
      --> this : q * y * 1048576 * (x * a) ≤ f * S * (P / 524288 * e)
      rw [abs_of_nonneg (by positivity)]
      --> ⊢ q * (a / S) * 549755813888 / (f * P) * (x * y) ≤ e
      field_simp; /-> ⊢ q * a * 549755813888 * x * y ≤ S * f * P * e -/ linarith only [this]
    rw [dec_add] at b
    --> b : dec ((k + 1 - q) * tl_cost h p (X 0)) * dec (q * tl_cost h p (X (m + a))) ≤ …
    exact (mul_le_mul_of_nonneg_left ((dec_anti le).trans_eq dec_add) (abs_nonneg _)).trans
      (this _ _ _ _ _ _ _ _ q.cast_nonneg (dec_pos _) (dec_pos _) pos (Nat.cast_pos.2 k0) P K b)
  --> ⊢ tl_X h (min (tl_cell (X 0) (X (m + a))) 1) (k + 1) ≤ tl_X h mode (k + 1)
  obtain rfl | ⟨rfl, e⟩ := hmode
  --> ⊢ tl_X h (min (tl_cell (X 0) (X (m + a))) 1) (k + 1) ≤ tl_X h 0 (k + 1)
  · obtain e | e := Nat.le_one_iff_eq_zero_or_eq_one.1 (min_le_right (tl_cell (X 0) (X (m + a))) 1) <;> rw [e]
    --> e : min (tl_cell (X 0) (X (m + a))) 1 = 1  ⊢ tl_X h 1 (k + 1) ≤ tl_X h 0 (k + 1)
    exact (F.2.2.1 h hh k (by omega)).2.1
  --> e : ∀ a < n - m, vec (X 0) ≠ vec (X (m + a))
  --> ⊢ tl_X h (min (tl_cell (X 0) (X (m + a))) 1) (k + 1) ≤ tl_X h 1 (k + 1)
  · rw [min_eq_right (Nat.pos_of_ne_zero (mt cell_zero.1 (e a (by omega))))]

end
end Hub.Tail
end
```
